# Pressure of an electrolyte on the cubic lattice: bounds proved in Lean

## Problem

Each site of an L by L by L cube of the cubic lattice is empty or holds an ion of charge +1 or −1. The energy E is the sum of q(x) q(y) / |x − y| over the unordered pairs of ions, where q is the charge and |x − y| the Euclidean distance. A configuration with n ions has weight (1/4)ⁿ exp(−(3/2) E), and needn't be neutral. Let Z(L) be the total weight. The number is the pressure: the limit of log Z(L) / L³.

## Result

The exact value is between 0.668028877930750987 and 0.668028877930782850. The gap is 4.8e-14 of its size. This result is probabilistic: some of the numerical facts use random numbers, and the proof shows that the chance of a false bound passing is at most 10⁻⁹.

## The claim in Lean 4

```lean
import Mathlib

namespace Problem

noncomputable section

abbrev Site (L : ℕ) := Fin 3 → Fin L

def distance {L : ℕ} (x y : Site L) : ℝ :=
  Real.sqrt (∑ k : Fin 3, (((x k).val : ℝ) - (y k).val) ^ 2)

def charge : Fin 3 → ℝ := ![0, 1, -1]

def activity : Fin 3 → ℝ := ![1, 1 / 4, 1 / 4]

/-- The double sum counts each pair twice. -/
def energy {L : ℕ} (s : Site L → Fin 3) : ℝ :=
  (∑ x : Site L, ∑ y : Site L, if x = y then 0 else charge (s x) * charge (s y) / distance x y) / 2

def partition (L : ℕ) : ℝ :=
  ∑ s : Site L → Fin 3, (∏ x : Site L, activity (s x)) * Real.exp (-(3 / 2) * energy s)

end

end Problem

noncomputable def value : ℝ :=
  Filter.limsup (fun L : ℕ => Real.log (Problem.partition L) / (L : ℝ) ^ 3) Filter.atTop

def Lower (b : ℝ) : Prop := b ≤ value

def Upper (b : ℝ) : Prop := value ≤ b
```

## Numerical facts

The proof assumes some finite numerical facts, as the proposition `Facts`, with their definitions in the namespace `Numerics`. They were checked in ball arithmetic by a generated program, which isn't shown.

Some assertions are random. `Passes d` says that those hold for a draw `d` of independent uniform numbers, whose law is `Chance.law`. Of them, `Facts` says only that they hold with probability above 10⁻⁹.

## Proof

These are the proof's source modules, each compiled separately. Generated modules, and some other modules and declarations, are left out, often including the final theorem. Some of these lemmas weren't needed in the end, and some belong to baselines or tests with numerical facts of their own. Only the facts behind the result above were checked. Comments that start with `-->` or `/->` are Lean's own output: what is new in the first goal and its hypotheses before the next tactic, apart from very long entries. In them, … is a subterm that hasn't changed since that goal or hypothesis was last shown.

```lean
section -- Core.Defs
/-! Shared definitions; see DESIGN.md. Float reference: tools/ref.py. -/

noncomputable section
namespace Cb
open Real Finset

/-- Periodic, antiperiodic, or Dirichlet (walls at 0 and L, sites at x + 1/2). -/
inductive BC | per | anti | dir
  deriving DecidableEq

def BC.sgn : BC → ℝ | .per => 1 | .anti => -1 | .dir => 0

/-- The code used in numerics. -/
def BC.code (i : ℕ) : BC := if i = 0 then .per else if i = 1 then .anti else .dir

/-! ## Coulomb kernel and free-field normalisation of a box -/

def heat (t x : ℝ) : ℝ := exp (-x ^ 2 / (4 * t)) / √(4 * π * t)

def pheat (L t x : ℝ) : ℝ := ∑' n : ℤ, heat t (x + n * L)

/-- Heat kernel of one axis. -/
def theta (bc : BC) (L : ℕ) (t : ℝ) (x y : ℕ) : ℝ :=
  match bc with
  | .per => pheat L t (x - y)
  | .anti => pheat (2 * L) t (x - y) - pheat (2 * L) t (x - y + L)
  | .dir => pheat (2 * L) t (x - y) - pheat (2 * L) t (x + y + 1)

/-- Its trace. -/
def Theta (bc : BC) (L : ℕ) (t : ℝ) : ℝ :=
  match bc with
  | .per => L * pheat L t 0
  | .anti => L * (pheat (2 * L) t 0 - pheat (2 * L) t L)
  | .dir => L * pheat (2 * L) t 0 - 1 / 2

def Theta0 (bc : BC) (L : ℕ) (t : ℝ) : ℝ := L * heat t 0 - if bc = .dir then 1 / 2 else 0

def G (bc : Fin 3 → BC) (L x y : Fin 3 → ℕ) : ℝ :=
  4 * π * ∫ t in Set.Ioi 0, ((∏ k, theta (bc k) (L k) t (x k) (y k))
    - (if x = y then heat t 0 ^ 3 else 0) - if ∀ k, bc k = .per then 1 / ∏ k, (L k : ℝ) else 0)

def cinf (bc : Fin 3 → BC) : ℝ :=
  if ∀ k, bc k = .per then 1 else if ∀ k, bc k = .dir then 1 / 8 else 0

def logF (bc : Fin 3 → BC) (L : Fin 3 → ℕ) : ℝ :=
  (∫ t in Set.Ioi 0, ((∏ k, Theta (bc k) (L k) t) - (∏ k, Theta0 (bc k) (L k) t)
    - cinf bc * (pheat 1 t 0 - heat t 0)) / t) / 2
  + if ∀ k, bc k = .per then log ((∏ k, (L k : ℝ)) / 3) / 2 else 0

/-- The neutral gas on the cubic torus. -/
def Ztor (L : ℕ) : ℝ :=
  exp (logF (fun _ => .per) fun _ => L) * ∑ s : Problem.Site L → Fin 3,
    if ∑ x, Problem.charge (s x) = 0 then (∏ x, Problem.activity (s x)) * exp (-(3 / 4) *
      ∑ x, ∑ y, Problem.charge (s x) * Problem.charge (s y) *
        G (fun _ => .per) (fun _ => L) (fun k => x k) fun k => y k)
    else 0

/-! ## Expansion along axis 0 in lateral modes -/

def oscG (bc : BC) (L : ℕ) (k : ℝ) (x y : ℕ) : ℝ :=
  (if bc = .dir then
    (exp (-k * |(x : ℝ) - y|) + exp (-k * (2 * L - |(x : ℝ) - y|))
      - exp (-k * (x + y + 1)) - exp (-k * (2 * L - (x + y + 1)))) / (1 - exp (-k * (2 * L)))
  else (exp (-k * |(x : ℝ) - y|) + bc.sgn * exp (-k * (L - |(x : ℝ) - y|))) / (1 - bc.sgn * exp (-k * L)))
  - if x = y then 1 else 0

def oscF (bc : BC) (L : ℕ) (k : ℝ) : ℝ :=
  if bc = .dir then -log (1 - exp (-k * (2 * L))) / 2 else -log (1 - bc.sgn * exp (-k * L))

def zeroG (bc : BC) (L x y : ℕ) : ℝ :=
  -|(x : ℝ) - y| / 2 +
    if bc = .dir then ((x : ℝ) + y + 1) / 2 - (x + 1 / 2) * (y + 1 / 2) / L
    else (L : ℝ) / 12 + ((x : ℝ) - y) ^ 2 / (2 * L)

def ModeExpansion : Prop :=
  ∀ (b1 b2 : BC) (L1 L2 : ℕ), 0 < L1 → 0 < L2 →
    ∃ (ι : Type) (k : ι → ℝ) (φ : ι → ℕ → ℕ → ℝ) (D : ℕ → ℕ → ℕ → ℕ → ℝ) (e c : ℝ), (∀ i, 0 < k i) ∧
      ∀ (bc : BC) (L : ℕ), 0 < L → (b1 = .per ∧ b2 = .per → bc ≠ .anti) →
        HasSum (fun i => oscF bc L (k i))
          (logF ![bc, b1, b2] ![L, L1, L2] - L * e - (if bc = .dir then c else 0)
            - if b1 = .per ∧ b2 = .per then log (L1 * L2 / (3 * L)) / 2 else 0) ∧
        ∀ x < L, ∀ y < L, ∀ x1 < L1, ∀ y1 < L1, ∀ x2 < L2, ∀ y2 < L2,
          HasSum (fun i => φ i x1 x2 * φ i y1 y2 * oscG bc L (k i) x y)
            (G ![bc, b1, b2] ![L, L1, L2] ![x, x1, x2] ![y, y1, y2] - (if x = y then D x1 x2 y1 y2 else 0)
              - if b1 = .per ∧ b2 = .per then 4 * π / (L1 * L2) * zeroG bc L x y else 0)

/-! ## Spectral families -/

/-- A boundary condition and a number of cells. -/
abbrev Axis := BC × ℕ
abbrev Geo := Fin 3 → Axis

/-- Finite spectral data: `l` are the even eigenvalues, `l'` the odd ones. -/
def FinSpec (Z : Axis → ℝ) : Prop :=
  ∃ (N : ℕ) (l l' w : Fin N → ℝ), (∀ i, 0 ≤ w i) ∧ ∀ n, 2 ≤ n →
    Z (.per, n) = ∑ i, l i ^ n + ∑ i, l' i ^ n ∧ Z (.anti, n) = ∑ i, l i ^ n - ∑ i, l' i ^ n ∧
    Z (.dir, n) = ∑ i, w i * l i ^ (n - 2)

def IsSpec (Z : Axis → ℝ) : Prop := Z ∈ closure {Z | FinSpec Z}

/-- A bound for `2 ∑_{j ≥ 1} exp (-π A j² / (3 L))`. -/
def eta (A L : ℕ) : ℝ := 2 / (exp (π * A / (3 * L)) - 1)

def pad (m : ℕ) (a : Axis) : ℕ := if a.1 = .dir then m else 0

/-- Length of an axis, with `m` ghost layers at each wall. -/
def len (m : ℕ) (a : Axis) : ℕ := a.2 + 2 * pad m a

/-- With a doubly periodic cross-section of area `A`, a mixture over the fractional flux `θ`. -/
def IsRotor (m A : ℕ) (Z : Axis → ℝ) : Prop :=
  ∃ Y : ℝ → Axis → ℝ, (∀ θ, IsSpec (Y θ)) ∧
    (∀ θ a, 2 ≤ a.2 → a.1 ≠ .anti → |Y θ a - Z a| ≤ eta A (len m a) * Z a) ∧
    ∀ n, 2 ≤ n → ∫ θ in (0 : ℝ)..1, Y θ (.per, n) = Z (.per, n)

/-- Transfer-operator structure in the first argument. -/
def AxisOK (m : ℕ) (Z : Axis → Axis → Axis → ℝ) : Prop :=
  ∀ b c : Axis, 2 ≤ b.2 → 2 ≤ c.2 →
    if b.1 = .per ∧ c.1 = .per then IsRotor m (b.2 * c.2) (Z · b c) else IsSpec (Z · b c)

structure Admissible (m : ℕ) (Z : Geo → ℝ) : Prop where
  pos : ∀ γ : Geo, (∀ k, 2 ≤ (γ k).2) → 0 < Z γ
  torus : ∀ L, 2 ≤ L → Z (fun _ => (.per, L)) = Ztor L
  ax0 : AxisOK m fun a b c => Z ![a, b, c]
  ax1 : AxisOK m fun b a c => Z ![a, b, c]
  ax2 : AxisOK m fun c a b => Z ![a, b, c]

/-- What remains when the Gaussian variables are integrated out. The activity is in the diagonal of `J`. -/
def Zq (n : ℕ) (J : ℕ → ℕ → ℝ) : ℝ :=
  ∑ s : Fin n → Fin 3, exp (-(∑ i : Fin n, ∑ j : Fin n, J i j * Problem.charge (s i) * Problem.charge (s j)) / 2)

end Cb
end
end

section -- Temple.Spec
/-! Inequalities for spectral families: monotonicity, convexity, Temple. -/

noncomputable section
namespace Cb.Temple
open Real Finset Filter Topology

lemma sum_pow_le {ι} (s : Finset ι) (l : ι → ℝ) {n A : ℕ} (hn : Even n) (h0 : 2 ≤ n) (hA : n ≤ A) {x : ℝ}
    (hx : 0 ≤ x) (h : ∑ i ∈ s, l i ^ n ≤ x ^ n) : (∀ i ∈ s, |l i| ≤ x) ∧ ∑ i ∈ s, l i ^ A ≤ x ^ A := by
  have h1 : ∀ i ∈ s, |l i| ≤ x := fun i hi => le_of_pow_le_pow_left₀ (n := n) (by omega) hx <| by
    --> i : ι;  hi : i ∈ s  ⊢ |l i| ^ n ≤ x ^ n
    rw [hn.pow_abs]; /-> ⊢ l i ^ n ≤ x ^ n -/ exact (single_le_sum (fun i _ => hn.pow_nonneg (l i)) hi).trans h
  obtain ⟨k, rfl⟩ := Nat.exists_eq_add_of_le hA
  --> k : ℕ;  hA : n ≤ n + k  ⊢ (∀ i ∈ s, |l i| ≤ x) ∧ ∑ i ∈ s, l i ^ (n + k) ≤ x ^ (n + k)
  refine ⟨h1, ?_⟩
  --> ⊢ ∑ i ∈ s, l i ^ (n + k) ≤ x ^ (n + k)
  grw [pow_add x, ← h, sum_mul]
  --> ⊢ ∑ i ∈ s, l i ^ (n + k) ≤ ∑ i ∈ s, l i ^ n * x ^ k
  refine sum_le_sum fun i hi => ?_
  --> i : ι;  hi : i ∈ s  ⊢ l i ^ (n + k) ≤ l i ^ n * x ^ k
  have := hn.pow_nonneg (l i)
  --> this : 0 ≤ l i ^ n
  grw [pow_add, le_abs_self (l i ^ k), abs_pow, h1 i hi]

lemma sum_quad {N : ℕ} (w l : Fin N → ℝ) (a b : ℝ) : ∑ i, w i * ((l i - a) * (l i - b)) =
    ∑ i, w i * l i ^ 2 - (a + b) * ∑ i, w i * l i ^ 1 + a * b * ∑ i, w i * l i ^ 0 := by
  simp only [mul_sum, ← sum_sub_distrib, ← sum_add_distrib]; congr! 1; /-> x✝ : Fin N;  a✝ : x✝ ∈ univ  ⊢ w x✝ * ((l x✝ - a) * (l x✝ - b)) = w x✝ * l x✝ ^ 2 - (a + b) * (w x✝ * l x✝ ^ 1) + a * b * (w x✝ * l x✝ ^ 0) -/ ring

variable {Z : Axis → ℝ} {x : BC} {n n' A n0 n1 n2 n3 : ℕ} {r r' δ a b k f0 f1 f2 f3 : ℝ}

lemma amgm {ι} [Fintype ι] {w l : ι → ℝ} (hw : ∀ i, 0 ≤ w i) (e1 : Even n1) (e2 : Even n2) (e3 : Even n3)
    (ha : 0 ≤ a) (hb : 0 ≤ b) (hk : 0 ≤ k) (ab : a + b = 1) (e : n0 = n1 * a + n2 * b + n3 * k)
    (h0 : ∑ i, w i * l i ^ n0 = exp f0) (h1 : ∑ i, w i * l i ^ n1 = exp f1) (h2 : ∑ i, w i * l i ^ n2 = exp f2)
    (h3 : ∀ i, l i ^ n3 ≤ exp f3) : f0 ≤ f1 * a + f2 * b + f3 * k := by
  have this (i) : l i ^ n0 ≤ exp (f1 * a + f2 * b + f3 * k) * (a * (l i ^ n1 / exp f1) + b * (l i ^ n2 / exp f2)) := by
    rw [← e1.pow_abs, ← e2.pow_abs]
    --> ⊢ l i ^ n0 ≤ rexp (f1 * a + f2 * b + f3 * k) * (a * (|l i| ^ n1 / rexp f1) + b * (|l i| ^ n2 / rexp f2))
    grw [← geom_mean_le_arith_mean2_weighted ha hb (by positivity) (by positivity) ab, le_abs_self (_ ^ n0), abs_pow]
    --> ⊢ |l i| ^ n0 ≤ rexp (f1 * a + f2 * b + f3 * k) * ((|l i| ^ n1 / rexp f1) ^ a * (|l i| ^ n2 / rexp f2) ^ b)
    simp (disch := positivity) only [← rpow_natCast _ n0, e, rpow_add_of_nonneg, rpow_natCast_mul, exp_add, exp_mul, div_rpow]
    --> ⊢ (|l i| ^ n1) ^ a * (|l i| ^ n2) ^ b * (|l i| ^ n3) ^ k ≤ rexp f1 ^ a * rexp f2 ^ b * rexp f3 ^ k * ((|l i| ^ n1) ^ a / rexp f1 ^ a * ((|l i| ^ n2) ^ b / rexp f2 ^ b))
    grw [(e3.pow_abs _).trans_le (h3 i)]
    --> ⊢ (|l i| ^ n1) ^ a * (|l i| ^ n2) ^ b * rexp f3 ^ k ≤ …
    apply le_of_eq; /-> ⊢ (|l i| ^ n1) ^ a * (|l i| ^ n2) ^ b * rexp f3 ^ k = rexp f1 ^ a * rexp f2 ^ b * rexp f3 ^ k * ((|l i| ^ n1) ^ a / rexp f1 ^ a * ((|l i| ^ n2) ^ b / rexp f2 ^ b)) -/ field
  grw [← exp_le_exp, ← h0, sum_le_sum fun i _ => mul_le_mul_of_nonneg_left (this i) (hw i)]
  --> ⊢ ∑ i, w i * (rexp (f1 * a + f2 * b + f3 * k) * (a * (l i ^ n1 / rexp f1) + b * (l i ^ n2 / rexp f2))) ≤ rexp (f1 * a + f2 * b + f3 * k)
  simp only [mul_left_comm (w _), mul_add (w _), ← mul_div_assoc (w _), ← mul_sum, sum_add_distrib, ← sum_div, h1, h2]
  --> ⊢ rexp (f1 * a + f2 * b + f3 * k) * (a * (rexp f1 / rexp f1) + b * (rexp f2 / rexp f2)) ≤ rexp (f1 * a + f2 * b + f3 * k)
  simp [ab]

theorem holder (h : FinSpec Z) (hx : x ≠ .anti) (n : 2 ≤ n0 ∧ 2 ≤ n1 ∧ 2 ≤ n2 ∧ 2 ≤ n3 ∧ Even n1 ∧ Even n2 ∧ Even n3)
    (h0 : Z (x, n0) = exp f0) (h1 : Z (x, n1) = exp f1) (h2 : Z (x, n2) = exp f2) (h3 : Z (.per, n3) = exp f3)
    (ha : 0 ≤ a) (hb : 0 ≤ b) (hk : 0 ≤ k) (ab : a + b = 1) (e : n0 = n1 * a + n2 * b + n3 * k) :
    f0 ≤ f1 * a + f2 * b + f3 * k := by
  obtain ⟨N, l, l', w, hw, h⟩ := h
  --> N : ℕ;  l l' w : Fin N → ℝ;  hw : ∀ (i : Fin N), 0 ≤ w i
  --> h : ∀ (n : ℕ), 2 ≤ n → Z (BC.per, n) = ∑ i, l i ^ n + ∑ i, l' i ^ n ∧ Z (BC.anti, n) = ∑ i, l i ^ n - ∑ i, l' i ^ n ∧ Z (BC.dir, n) = ∑ i, w i * l i ^ (n - 2)
  obtain ⟨p0, p1, p2, p3, e1, e2, e3⟩ := n
  --> p0 : 2 ≤ n0;  p1 : 2 ≤ n1;  p2 : 2 ≤ n2;  p3 : 2 ≤ n3;  e1 : Even n1;  e2 : Even n2;  e3 : Even n3
  have this (i) : Sum.elim l l' i ^ n3 ≤ exp f3 := by
    simpa [← h3, h _ p3] using single_le_sum (fun i _ => e3.pow_nonneg (Sum.elim l l' i)) (mem_univ i)
  cases x <;> simp only [h _ p0, h _ p1, h _ p2] at h0 h1 h2
  --> hx : BC.per ≠ BC.anti;  h0 : ∑ i, l i ^ n0 + ∑ i, l' i ^ n0 = rexp f0
  --> h1 : ∑ i, l i ^ n1 + ∑ i, l' i ^ n1 = rexp f1;  h2 : ∑ i, l i ^ n2 + ∑ i, l' i ^ n2 = rexp f2
  · exact amgm (w := 1) (by simp) e1 e2 e3 ha hb hk ab e (by simpa) (by simpa) (by simpa) this
  --> hx : BC.anti ≠ BC.anti;  h0 : ∑ i, l i ^ n0 - ∑ i, l' i ^ n0 = rexp f0
  --> h1 : ∑ i, l i ^ n1 - ∑ i, l' i ^ n1 = rexp f1;  h2 : ∑ i, l i ^ n2 - ∑ i, l' i ^ n2 = rexp f2
  · simp at hx
  --> hx : BC.dir ≠ BC.anti;  h0 : ∑ i, w i * l i ^ (n0 - 2) = rexp f0
  --> h1 : ∑ i, w i * l i ^ (n1 - 2) = rexp f1;  h2 : ∑ i, w i * l i ^ (n2 - 2) = rexp f2
  · exact amgm hw (by grind) (by grind) e3 ha hb hk ab (by push_cast [p0, p1, p2]; linarith) h0 h1 h2 fun i => this (.inl i)

lemma exists_top {N : ℕ} {w l : Fin N → ℝ} (hw : ∀ i, 0 ≤ w i) {D μ : ℝ} (hD : 0 < D) (hμ : 0 < μ)
    (h0 : ∑ i, w i * l i ^ 0 = D) (h1 : ∑ i, w i * l i ^ 1 = D * μ) : ∃ i, μ ≤ l i := by
  obtain ⟨j, -, hj⟩ := exists_max_image univ l (nonempty_of_sum_ne_zero (h0 ▸ hD.ne'))
  --> j : Fin N;  hj : ∀ x' ∈ univ, l x' ≤ l j
  refine ⟨j, le_of_mul_le_mul_left ?_ hD⟩
  --> ⊢ D * μ ≤ D * l j
  rw [← h1, ← h0, sum_mul]
  --> ⊢ ∑ i, w i * l i ^ 1 ≤ ∑ i, w i * l i ^ 0 * l j
  exact sum_le_sum fun i hi => by simpa using mul_le_mul_of_nonneg_left (hj i hi) (hw i)

/-- The top eigenvalue is `exp g`; the others, `y`, and their weights, `v`, are relative to it. -/
def Gap (Z : Axis → ℝ) (n n' : ℕ) (r r' δ : ℝ) : Prop :=
  ∃ (α g : ℝ) (N : ℕ) (s : Finset (Fin N)) (v y : Fin N → ℝ), (∀ i, 0 ≤ v i) ∧ (∀ i ∈ s, |y i| ≤ r) ∧
    r < 1 ∧ 3 * δ ≤ 1 ∧ ∑ i ∈ s, v i ≤ 3 / 2 * δ ∧
    (∀ j, Z (.dir, j + 2) = exp (α + (j + 2) * g) * (1 + ∑ i ∈ s, v i * y i ^ j)) ∧
    ∀ A, Even A → n ≤ A → n' ≤ A → exp (A * g) ≤ Z (.per, A) ∧ Z (.per, A) ≤ exp (A * g + (r ^ A + r' ^ A))

theorem gap (h : FinSpec Z) (hx : x ≠ .dir) (hn : Even n) (n2 : 2 ≤ n) (hn' : Even n') (n2' : 2 ≤ n')
    (r0 : 0 ≤ r) (r1 : r < 1) (r0' : 0 ≤ r') (hδ : 3 * δ ≤ 1)
    (h0 : Z (.dir, 2) = exp f0) (h1 : Z (.dir, 3) = exp f1) (h2 : Z (.dir, 4) = exp f2)
    (g : Z (.per, n) + Z (x, n) ≤ exp (f1 - f0) ^ n * (2 * (1 + r ^ n)))
    (g' : Z (.per, n') ≤ exp (f1 - f0) ^ n' * (1 + r' ^ n')) (hC : exp (f2 - 2 * f1 + f0) ≤ 1 + δ * (1 - r) ^ 2) :
    Gap Z n n' r r' δ := by
  obtain ⟨N, l, l', w, hw, h⟩ := h
  --> N : ℕ;  l l' w : Fin N → ℝ;  hw : ∀ (i : Fin N), 0 ≤ w i
  --> h : ∀ (n : ℕ), 2 ≤ n → Z (BC.per, n) = ∑ i, l i ^ n + ∑ i, l' i ^ n ∧ Z (BC.anti, n) = ∑ i, l i ^ n - ∑ i, l' i ^ n ∧ Z (BC.dir, n) = ∑ i, w i * l i ^ (n - 2)
  rw [(h _ (by simp)).2.2] at h0 h1 h2
  --> h2 : ∑ i, w i * l i ^ (4 - 2) = rexp f2;  h1 : ∑ i, w i * l i ^ (3 - 2) = rexp f1
  --> h0 : ∑ i, w i * l i ^ (2 - 2) = rexp f0
  replace h1 := h1.trans (show _ = exp f0 * exp (f1 - f0) by simp [← exp_add])
  --> h1 : ∑ i, w i * l i ^ (3 - 2) = rexp f0 * rexp (f1 - f0)
  replace h2 := h2.trans (show _ = exp f0 * exp (f1 - f0) ^ 2 * exp (f2 - 2 * f1 + f0) by simp [sq, ← exp_add]; /-> ⊢ f2 = f0 + (f1 - f0 + (f1 - f0)) + (f2 - 2 * f1 + f0) -/ ring)
  --> h2 : ∑ i, w i * l i ^ (4 - 2) = rexp f0 * rexp (f1 - f0) ^ 2 * rexp (f2 - 2 * f1 + f0)
  have hμ := exp_pos (f1 - f0)
  --> hμ : 0 < rexp (f1 - f0)
  generalize exp (f1 - f0) = μ at *
  --> μ : ℝ;  g : Z (BC.per, n) + Z (x, n) ≤ μ ^ n * (2 * (1 + r ^ n))
  --> g' : Z (BC.per, n') ≤ μ ^ n' * (1 + r' ^ n');  h1 : ∑ i, w i * l i ^ (3 - 2) = rexp f0 * μ
  --> h2 : ∑ i, w i * l i ^ (4 - 2) = rexp f0 * μ ^ 2 * rexp (f2 - 2 * f1 + f0);  hμ : 0 < μ
  obtain ⟨j, hj⟩ := exists_top hw (exp_pos _) hμ h0 h1
  --> j : Fin N;  hj : μ ≤ l j
  have hl := hμ.trans_le hj
  --> hl : 0 < l j
  have sp (f : Fin N → ℝ) := (add_sum_erase univ f (mem_univ j)).symm
  --> sp : ∀ (f : Fin N → ℝ), ∑ x, f x = f j + ∑ x ∈ univ.erase j, f x
  have nn {n} (hn : Even n) (s) (l : Fin N → ℝ) : 0 ≤ ∑ i ∈ s, l i ^ n := sum_nonneg fun i _ => hn.pow_nonneg _
  have S {A} (nA : n ≤ A) := sum_pow_le (univ.erase j) l hn n2 nA (x := μ * r) (by positivity) (by
    --> A : ℕ;  nA : n ≤ A  ⊢ ∑ i ∈ univ.erase j, l i ^ n ≤ (μ * r) ^ n
    have := pow_le_pow_left₀ hμ.le hj n
    --> this : μ ^ n ≤ l j ^ n
    rw [mul_pow]; /-> ⊢ ∑ i ∈ univ.erase j, l i ^ n ≤ μ ^ n * r ^ n -/ cases x <;> first | linarith [h n n2, nn hn univ l', sp (l · ^ n)] | simp at hx)
  --> S : ∀ {A : ℕ}, n ≤ A → (∀ i ∈ univ.erase j, |l i| ≤ μ * r) ∧ ∑ i ∈ univ.erase j, l i ^ A ≤ (μ * r) ^ A
  have r1' := sub_pos.2 r1
  --> r1' : 0 < 1 - r
  have W : ∑ i ∈ univ.erase j, w i ≤ δ * exp f0 := by
    refine le_of_mul_le_mul_right (a := μ * (1 - r) * (μ * (1 - r))) ?_ (by positivity)
    --> ⊢ (∑ i ∈ univ.erase j, w i) * (μ * (1 - r) * (μ * (1 - r))) ≤ δ * rexp f0 * (μ * (1 - r) * (μ * (1 - r)))
    trans ∑ i, w i * ((l i - μ) * (l i - μ))
    --> ⊢ (∑ i ∈ univ.erase j, w i) * (μ * (1 - r) * (μ * (1 - r))) ≤ ∑ i, w i * ((l i - μ) * (l i - μ))
    · rw [sp, sum_mul]
      --> ⊢ ∑ i ∈ univ.erase j, w i * (μ * (1 - r) * (μ * (1 - r))) ≤ w j * ((l j - μ) * (l j - μ)) + ∑ x ∈ univ.erase j, w x * ((l x - μ) * (l x - μ))
      refine le_add_of_nonneg_of_le (mul_nonneg (hw j) (mul_self_nonneg _)) (sum_le_sum fun i hi => ?_)
      --> i : Fin N;  hi : i ∈ univ.erase j
      --> ⊢ w i * (μ * (1 - r) * (μ * (1 - r))) ≤ w i * ((l i - μ) * (l i - μ))
      have := hw i
      --> this : 0 ≤ w i
      rw [← neg_mul_neg (l i - μ), ← sq, ← sq]; gcongr; /-> ⊢ μ * (1 - r) ≤ -(l i - μ) -/ linarith [abs_le.1 ((S le_rfl).1 i hi)]
    --> ⊢ ∑ i, w i * ((l i - μ) * (l i - μ)) ≤ δ * rexp f0 * (μ * (1 - r) * (μ * (1 - r)))
    · grw [sum_quad, h0, h1, h2, hC]; /-> ⊢ rexp f0 * μ ^ 2 * (1 + δ * (1 - r) ^ 2) - (μ + μ) * (rexp f0 * μ) + μ * μ * rexp f0 ≤ … -/ linarith
  have W0 := sum_nonneg fun i (_ : i ∈ univ.erase j) => hw i
  --> W0 : 0 ≤ ∑ i ∈ univ.erase j, w i
  simp only [Nat.sub_self, pow_zero, mul_one, sp] at h0
  --> h0 : w j + ∑ x ∈ univ.erase j, w x = rexp f0
  have hD := exp_pos f0
  --> hD : 0 < rexp f0
  have d0 : 0 ≤ δ := nonneg_of_mul_nonneg_left (W0.trans W) hD
  have wj : 2 / 3 * exp f0 ≤ w j := by linear_combination W - h0 + exp f0 / 3 * hδ
  have w0 : 0 < w j := by linarith
  refine ⟨log (w j) - 2 * log (l j), log (l j), N, univ.erase j, (w · / w j), (l · / l j), fun i => div_nonneg (hw i) w0.le,
    fun i hi => ?_, r1, hδ, ?_, fun k => ?_, fun A hA nA nA' => ?_⟩
  --> i : Fin N;  hi : i ∈ univ.erase j  ⊢ |(fun x => l x / l j) i| ≤ r
  · grw [abs_div, abs_of_pos hl, div_le_iff₀' hl, (S le_rfl).1 i hi, hj]
  --> ⊢ ∑ i ∈ univ.erase j, (fun x => w x / w j) i ≤ 3 / 2 * δ
  · grw [← sum_div, div_le_iff₀ w0, W, ← wj]; /-> ⊢ δ * rexp f0 ≤ 3 / 2 * δ * (2 / 3 * rexp f0) -/ linarith
  --> k : ℕ
  --> ⊢ Z (BC.dir, k + 2) = rexp (log (w j) - 2 * log (l j) + (↑k + 2) * log (l j)) * (1 + ∑ i ∈ univ.erase j, (fun x => w x / w j) i * (fun x => l x / l j) i ^ k)
  · rw [(h _ (by simp)).2.2, add_mul, sub_add_add_cancel, exp_add, exp_nat_mul, exp_log hl, exp_log w0, sp, mul_one_add, mul_sum]
    --> ⊢ w j * l j ^ (k + 2 - 2) + ∑ x ∈ univ.erase j, w x * l x ^ (k + 2 - 2) = w j * l j ^ k + ∑ i ∈ univ.erase j, w j * l j ^ k * ((fun x => w x / w j) i * (fun x => l x / l j) i ^ k)
    simp only [add_tsub_cancel_right, div_pow]; congr! 2; /-> a✝ : x✝ ∈ univ.erase j  ⊢ w x✝ * l x✝ ^ k = w j * l j ^ k * (w x✝ / w j * (l x✝ ^ k / l j ^ k)) -/ field
  --> A : ℕ;  hA : Even A;  nA : n ≤ A;  nA' : n' ≤ A
  --> ⊢ rexp (↑A * log (l j)) ≤ Z (BC.per, A) ∧ Z (BC.per, A) ≤ rexp (↑A * log (l j) + (r ^ A + r' ^ A))
  have S' := (sum_pow_le univ l' hn' n2' nA' (x := μ * r') (by positivity) (by
    --> ⊢ ∑ i, l' i ^ n' ≤ (μ * r') ^ n'
    rw [mul_pow]; linarith [h n' n2', nn hn' (univ.erase j) l, sp (l · ^ n'), pow_le_pow_left₀ hμ.le hj n'])).2
  --> S' : ∑ i, l' i ^ A ≤ (μ * r') ^ A
  rw [(h A (by omega)).1, exp_add, exp_nat_mul, exp_log hl, sp]
  --> ⊢ l j ^ A ≤ l j ^ A + ∑ x ∈ univ.erase j, l x ^ A + ∑ i, l' i ^ A ∧ l j ^ A + ∑ x ∈ univ.erase j, l x ^ A + ∑ i, l' i ^ A ≤ l j ^ A * rexp (r ^ A + r' ^ A)
  refine ⟨by linarith [nn hA univ l', nn hA (univ.erase j) l], ?_⟩
  --> ⊢ l j ^ A + ∑ x ∈ univ.erase j, l x ^ A + ∑ i, l' i ^ A ≤ l j ^ A * rexp (r ^ A + r' ^ A)
  grw [S', (S nA).2, hj, ← add_one_le_exp, mul_pow, mul_pow]; /-> ⊢ l j ^ A + l j ^ A * r ^ A + l j ^ A * r' ^ A ≤ l j ^ A * (r ^ A + r' ^ A + 1) -/ linarith

theorem Gap.row (h : Gap Z n n' r r' δ) {c f : ℕ → ℝ} {j : ℕ} (hj : Even j) (hA : Even A) (nA : n ≤ A) (nA' : n' ≤ A)
    (hf : ∀ t < 5, Z (.dir, j + t + 2) = exp (f t)) (h5 : Z (.per, A) = exp (f 5))
    (c0 : ∑ t ∈ range 5, c t = 0) (c1 : ∑ t ∈ range 5, c t * (j + t + 2) + c 5 * A = 0)
    (hp : ∀ y, |y| ≤ r → ∑ t ∈ range 5, (c t * y ^ t + 3 * δ * |c t|) ≤ 0) :
    ∑ t ∈ range 6, c t * f t ≤ max (c 5) 0 * (r ^ A + r' ^ A) := by
  obtain ⟨α, g, N, s, v, y, hv, hy, r1, hδ, hV, hd, hP⟩ := h
  --> α g : ℝ;  N : ℕ;  s : Finset (Fin N);  v y : Fin N → ℝ;  hv : ∀ (i : Fin N), 0 ≤ v i
  --> hy : ∀ i ∈ s, |y i| ≤ r;  r1 : r < 1;  hδ : 3 * δ ≤ 1;  hV : ∑ i ∈ s, v i ≤ 3 / 2 * δ
  --> hd : ∀ (j : ℕ), Z (BC.dir, j + 2) = rexp (α + (↑j + 2) * g) * (1 + ∑ i ∈ s, v i * y i ^ j)
  --> hP : ∀ (A : ℕ), Even A → n ≤ A → n' ≤ A → rexp (↑A * g) ≤ Z (BC.per, A) ∧ Z (BC.per, A) ≤ rexp (↑A * g + (r ^ A + r' ^ A))
  have hP := hP A hA nA nA'
  --> hP : rexp (↑A * g) ≤ Z (BC.per, A) ∧ Z (BC.per, A) ≤ rexp (↑A * g + (r ^ A + r' ^ A))
  simp only [h5, exp_le_exp] at hP
  --> hP : ↑A * g ≤ f 5 ∧ f 5 ≤ ↑A * g + (r ^ A + r' ^ A)
  have p (i) := mul_nonneg (hv i) (hj.pow_nonneg (y i))
  --> p : ∀ (i : Fin N), 0 ≤ v i * y i ^ j
  have b {v : Fin N → ℝ} (hv : ∀ i, 0 ≤ v i) (t : ℕ) : |∑ i ∈ s, v i * y i ^ t| ≤ ∑ i ∈ s, v i :=
    (abs_sum_le_sum_abs ..).trans (sum_le_sum fun i hi => by
      --> hv✝ : ∀ (i : Fin N), 0 ≤ v✝ i;  hV : ∑ i ∈ s, v✝ i ≤ 3 / 2 * δ
      --> hd : ∀ (j : ℕ), Z (BC.dir, j + 2) = rexp (α + (↑j + 2) * g) * (1 + ∑ i ∈ s, v✝ i * y i ^ j)
      --> p : ∀ (i : Fin N), 0 ≤ v✝ i * y i ^ j;  t : ℕ;  i : Fin N;  hi : i ∈ s  ⊢ |v i * y i ^ t| ≤ v i
      have := hv i; grw [abs_mul, abs_pow, (hy i hi).trans r1.le, abs_of_nonneg this]; /-> this : 0 ≤ v i  ⊢ v i * 1 ^ t ≤ v i -/ simp)
  have ν := ((le_abs_self _).trans (b hv j)).trans hV
  --> ν : ∑ i ∈ s, v i * y i ^ j ≤ 3 / 2 * δ
  have T (t) (ht : t ∈ range 5) : c t * f t ≤ α * c t + g * (c t * (j + t + 2)) +
      ∑ i ∈ s, v i * y i ^ j * (c t * y i ^ t + 3 * δ * |c t|) := by
    have e := (hf t (mem_range.1 ht)).symm.trans (hd _)
    --> e : rexp (f t) = rexp (α + (↑(j + t) + 2) * g) * (1 + ∑ i ∈ s, v i * y i ^ (j + t))
    have b := b p t
    --> b : |∑ i ∈ s, v i * y i ^ j * y i ^ t| ≤ ∑ i ∈ s, v i * y i ^ j
    simp only [pow_add, ← mul_assoc] at e
    --> e : rexp (f t) = rexp (α + (↑(j + t) + 2) * g) * (1 + ∑ x ∈ s, v x * y x ^ j * y x ^ t)
    simp only [mul_add (v _ * _), sum_add_distrib, ← sum_mul, mul_left_comm (v _ * _) (c t), ← mul_sum]
    --> ⊢ c t * f t ≤ α * c t + g * (c t * (↑j + ↑t + 2)) + (c t * ∑ i ∈ s, v i * y i ^ j * y i ^ t + (∑ i ∈ s, v i * y i ^ j) * (3 * δ * |c t|))
    generalize ∑ i ∈ s, v i * y i ^ j * y i ^ t = u, ∑ i ∈ s, v i * y i ^ j = U at *
    --> u U : ℝ;  ν : U ≤ 3 / 2 * δ;  b : |u| ≤ U;  e : rexp (f t) = rexp (α + (↑(j + t) + 2) * g) * (1 + u)
    --> ⊢ c t * f t ≤ α * c t + g * (c t * (↑j + ↑t + 2)) + (c t * u + U * (3 * δ * |c t|))
    have b := abs_le.1 b
    --> b : -U ≤ u ∧ u ≤ U
    have u0 : 0 < 1 + u := by linarith
    have : |log (1 + u) - u| ≤ U * (3 * δ) := by
      rw [abs_of_nonpos (by linarith [log_le_sub_one_of_pos u0])]
      --> ⊢ -(log (1 + u) - u) ≤ U * (3 * δ)
      have U0 : 0 ≤ U := by linarith
      grw [← one_sub_inv_le_log_of_pos u0, ← show 2 * U ≤ 3 * δ by linarith]
      --> ⊢ -(1 - (1 + u)⁻¹ - u) ≤ U * (2 * U)
      field_simp; /-> ⊢ -(1 + u - 1 - u * (1 + u)) ≤ (1 + u) * U ^ 2 * 2 -/ nlinarith only [sq_le_sq' b.1 b.2, sq_nonneg U, show 0 ≤ 1 + 2 * u by linarith]
    replace := (le_abs_self (c t * _)).trans ((abs_mul ..).trans_le (mul_le_mul_of_nonneg_left this (abs_nonneg _)))
    --> this : c t * (log (1 + u) - u) ≤ |c t| * (U * (3 * δ))
    rw [← log_exp (f t), e, log_mul (by simp) u0.ne', log_exp]; push_cast; /-> ⊢ c t * (α + (↑j + ↑t + 2) * g + log (1 + u)) ≤ … -/ linarith
  replace T := sum_le_sum T
  --> T : ∑ i ∈ range 5, c i * f i ≤ ∑ i ∈ range 5, (α * c i + g * (c i * (↑j + ↑i + 2)) + ∑ i_1 ∈ s, v i_1 * y i_1 ^ j * (c i * y i_1 ^ i + 3 * δ * |c i|))
  rw [sum_add_distrib, sum_add_distrib, sum_comm] at T
  --> T : ∑ i ∈ range 5, c i * f i ≤ ∑ x ∈ range 5, α * c x + ∑ x ∈ range 5, g * (c x * (↑j + ↑x + 2)) + ∑ y_1 ∈ s, ∑ x ∈ range 5, v y_1 * y y_1 ^ j * (c x * y y_1 ^ x + 3 * δ * |c x|)
  simp only [← mul_sum] at T
  --> T : ∑ i ∈ range 5, c i * f i ≤ α * ∑ i ∈ range 5, c i + g * ∑ i ∈ range 5, c i * (↑j + ↑i + 2) + ∑ x ∈ s, v x * y x ^ j * ∑ i ∈ range 5, (c i * y x ^ i + 3 * δ * |c i|)
  have := sum_nonpos fun i hi => mul_nonpos_of_nonneg_of_nonpos (p i) (hp _ (hy i hi))
  --> this : ∑ i ∈ s, v i * y i ^ j * ∑ t ∈ range 5, (c t * y i ^ t + 3 * δ * |c t|) ≤ 0
  have := mul_le_mul (le_max_left (c 5) 0) (sub_left_le_of_le_add hP.2) (sub_nonneg.2 hP.1) (by simp)
  --> this : c 5 * (f 5 - ↑A * g) ≤ max (c 5) 0 * (r ^ A + r' ^ A)
  rw [sum_range_succ]; /-> ⊢ ∑ x ∈ range 5, c x * f x + c 5 * f 5 ≤ max (c 5) 0 * (r ^ A + r' ^ A) -/ linarith [congr(α * $c0 + g * $c1)]

lemma spec_mono (h : IsSpec Z) (hn : Even n) (n2 : 2 ≤ n) (nA : n ≤ A) {x : ℝ} (hx : Z (.per, n) ≤ exp x) :
    Z (.per, A) ≤ exp (x * (A / n)) := by
  have c : Continuous fun Y : Axis → ℝ => max (Y (.per, n)) 0 ^ (A / n : ℝ) := by fun_prop (disch := positivity)
  refine (le_on_closure (f := (· (.per, A))) ?_ (continuous_apply _).continuousOn c.continuousOn h).trans ?_
  --> ⊢ ∀ x ∈ {Z | FinSpec Z}, x (BC.per, A) ≤ max (x (BC.per, n)) 0 ^ (↑A / ↑n)
  · rintro Y ⟨N, l, l', w, -, h⟩
    --> Y : Axis → ℝ;  N : ℕ;  l l' w : Fin N → ℝ
    --> h : ∀ (n : ℕ), 2 ≤ n → Y (BC.per, n) = ∑ i, l i ^ n + ∑ i, l' i ^ n ∧ Y (BC.anti, n) = ∑ i, l i ^ n - ∑ i, l' i ^ n ∧ Y (BC.dir, n) = ∑ i, w i * l i ^ (n - 2)
    --> ⊢ Y (BC.per, A) ≤ max (Y (BC.per, n)) 0 ^ (↑A / ↑n)
    rw [div_eq_inv_mul, rpow_mul_natCast (by simp), (h A (by omega)).1]
    --> ⊢ ∑ i, l i ^ A + ∑ i, l' i ^ A ≤ (max (Y (BC.per, n)) 0 ^ (↑n)⁻¹) ^ A
    simpa using (sum_pow_le univ (Sum.elim l l') hn n2 nA (x := max (Y (.per, n)) 0 ^ (n : ℝ)⁻¹) (by positivity)
      (by rw [rpow_inv_natCast_pow (by simp) (by omega)]; simp [(h n n2).1])).2
  --> ⊢ max (Z (BC.per, n)) 0 ^ (↑A / ↑n) ≤ rexp (x * (↑A / ↑n))
  · rw [exp_mul]; gcongr; /-> ⊢ max (Z (BC.per, n)) 0 ≤ rexp x -/ exact max_le hx (exp_nonneg _)

end Cb.Temple
end
end

section -- Torus.Defs
namespace Cb
open Real Filter

def TorUp (U : ℝ) : Prop := ∃ c, ∀ᶠ L : ℕ in atTop, Even L → log (Ztor L) ≤ U * L ^ 3 + c * L ^ 2

def TorLo (b : ℝ) : Prop := ∃ c, ∀ᶠ L : ℕ in atTop, Even L → b * L ^ 3 ≤ log (Ztor L) + c * L ^ 2

end Cb
end

section -- Temple.Log
/-! Rotors, finite approximations, and the limit of a large torus. -/

noncomputable section
namespace Cb.Temple
open Real Filter MeasureTheory

def IsLog (P : (Axis → ℝ) → Prop) (F : Axis → ℝ) : Prop :=
  ∃ Z, P Z ∧ (∀ b n, 2 ≤ n → 0 < Z (b, n)) ∧ F = fun a => log (Z a)

def Ro (m S : ℕ) := IsLog (IsRotor m S)

variable {F : Axis → ℝ} {m S n A : ℕ} {η : ℝ}

lemma eta_pos (hS : 0 < S) (hn : 0 < n) : 0 < eta S n := div_pos two_pos (sub_pos.2 (one_lt_exp_iff.2 (by positivity)))

lemma eta_le (hn : 0 < n) (h : 2 * n ≤ S) : eta S n ≤ 2⁻¹ := by
  have : 2 ≤ π * S / (3 * n) := by grw [← h, ← pi_gt_three]; push_cast; field_simp; /-> ⊢ 1 ≤ 1 -/ rfl
  grw [eta, ← show 4 ≤ exp (π * S / (3 * n)) - 1 by grw [← this, ← quadratic_le_exp_of_nonneg] <;> norm_num]
  --> ⊢ 2 / 4 ≤ 2⁻¹
  norm_num

lemma rotor_int {f : ℝ → ℝ} {z : ℝ} (h : ∫ θ in (0 : ℝ)..1, f θ = z) (hz : 0 < z) :
    IntervalIntegrable f volume 0 1 := intervalIntegral.intervalIntegrable_of_integral_ne_zero (h ▸ hz.ne')

lemma Ro.cosh (h : Ro m S F) (e : Even n ∧ 2 ≤ n ∧ n ≤ A) (k0 : 0 < η) (hS : eta S n ≤ η) :
    F (.per, A) ≤ F (.per, n) * (A / n) + log (cosh (η * (A / n))) := by
  obtain ⟨Z, ⟨Y, hY, hd, hI⟩, p, rfl⟩ := h
  --> Z : Axis → ℝ;  Y : ℝ → Axis → ℝ;  hY : ∀ (θ : ℝ), IsSpec (Y θ)
  --> hd : ∀ (θ : ℝ) (a : Axis), 2 ≤ a.2 → a.1 ≠ BC.anti → |Y θ a - Z a| ≤ eta S (len m a) * Z a
  --> hI : ∀ (n : ℕ), 2 ≤ n → ∫ (θ : ℝ) in 0..1, Y θ (BC.per, n) = Z (BC.per, n)
  --> p : ∀ (b : BC) (n : ℕ), 2 ≤ n → 0 < Z (b, n)
  --> ⊢ (fun a => log (Z a)) (BC.per, A) ≤ (fun a => log (Z a)) (BC.per, n) * (↑A / ↑n) + log (Real.cosh (η * (↑A / ↑n)))
  have pn := p .per n e.2.1
  --> pn : 0 < Z (BC.per, n)
  have pA := p .per A (by omega)
  --> pA : 0 < Z (BC.per, A)
  have In := hI n e.2.1
  --> In : ∫ (θ : ℝ) in 0..1, Y θ (BC.per, n) = Z (BC.per, n)
  have IA := hI A (by omega)
  --> IA : ∫ (θ : ℝ) in 0..1, Y θ (BC.per, A) = Z (BC.per, A)
  rw [log_le_iff_le_exp pA, exp_add, exp_log (cosh_pos _), ← IA]
  --> ⊢ ∫ (θ : ℝ) in 0..1, Y θ (BC.per, A) ≤ rexp ((fun a => log (Z a)) (BC.per, n) * (↑A / ↑n)) * Real.cosh (η * (↑A / ↑n))
  set x := η * (A / n)
  --> ⊢ ∫ (θ : ℝ) in 0..1, Y θ (BC.per, A) ≤ rexp ((fun a => log (Z a)) (BC.per, n) * (↑A / ↑n)) * Real.cosh x
  set z := Z (.per, n)
  have i1 := rotor_int In pn
  --> i1 : IntervalIntegrable (fun θ => Y θ (BC.per, n)) volume 0 1
  have i2 := ((i1.sub (intervalIntegrable_const (c := z))).div_const (η * z)).mul_const (sinh x)
  --> i2 : IntervalIntegrable (fun x_1 => (Y x_1 (BC.per, n) - z) / (η * z) * sinh x) volume 0 1
  refine (intervalIntegral.integral_mono zero_le_one (rotor_int IA pA)
    (((intervalIntegrable_const (c := Real.cosh x)).add i2).const_mul (exp (log z * (A / n)))) fun θ => ?_).trans ?_
  --> θ : ℝ
  --> ⊢ Y θ (BC.per, A) ≤ rexp (log z * (↑A / ↑n)) * (Real.cosh x + (Y θ (BC.per, n) - z) / (η * z) * sinh x)
  · have := hd θ (.per, n) e.2.1 (by simp)
    --> this : |Y θ (BC.per, n) - Z (BC.per, n)| ≤ eta S (len m (BC.per, n)) * Z (BC.per, n)
    grw [show len m (.per, n) = n from rfl, hS] at this
    --> this : |Y θ (BC.per, n) - Z (BC.per, n)| ≤ η * Z (BC.per, n)
    dsimp only
    grw [← exp_mul_le_cosh_add_mul_sinh (by rwa [abs_div, abs_of_pos (mul_pos k0 pn), div_le_one (mul_pos k0 pn)]),
      ← exp_add, spec_mono (hY θ) e.1 e.2.1 e.2.2 (x := log z + (Y θ (.per, n) - z) / z)]
    --> ⊢ rexp ((log z + (Y θ (BC.per, n) - z) / z) * (↑A / ↑n)) ≤ rexp (log z * (↑A / ↑n) + (Y θ (BC.per, n) - z) / (η * z) * x)
    · gcongr; unfold x; field_simp; /-> ⊢ (log z * z + (Y θ (BC.per, n) - z)) * ↑A / ↑n ≤ (log z * z + (Y θ (BC.per, n) - z)) * ↑A / ↑n -/ rfl
    --> ⊢ Y θ (BC.per, n) ≤ rexp (log z + (Y θ (BC.per, n) - z) / z)
    grw [exp_add, exp_log pn, ← add_one_le_exp]; field_simp; /-> ⊢ Y θ (BC.per, n) ≤ Y θ (BC.per, n) - z + z -/ simp
  --> ⊢ ∫ (u : ℝ) in 0..1, rexp (log z * (↑A / ↑n)) * (Real.cosh x + (Y u (BC.per, n) - z) / (η * z) * sinh x) ≤ …
  · rw [intervalIntegral.integral_const_mul, intervalIntegral.integral_add (by simp) i2]
    --> ⊢ rexp (log z * (↑A / ↑n)) * ((∫ (x_1 : ℝ) in 0..1, Real.cosh x) + ∫ (x_1 : ℝ) in 0..1, (Y x_1 (BC.per, n) - z) / (η * z) * sinh x) ≤ …
    simp [intervalIntegral.integral_sub i1, In, z]

lemma Ro.mono (h : Ro m S F) (e : Even n ∧ 2 ≤ n ∧ n ≤ A) (k0 : 0 < η) (hS : eta S n ≤ η) :
    F (.per, A) ≤ F (.per, n) * (A / n) + η * (A / n) := by
  grw [h.cosh e k0 hS]
  --> ⊢ F (BC.per, n) * (↑A / ↑n) + log (Real.cosh (η * (↑A / ↑n))) ≤ F (BC.per, n) * (↑A / ↑n) + η * (↑A / ↑n)
  gcongr; rw [log_le_iff_le_exp (cosh_pos _), ← cosh_add_sinh, le_add_iff_nonneg_right]; /-> ⊢ 0 ≤ sinh (η * (↑A / ↑n)) -/ positivity

structure Ax (m : ℕ) (F : Axis → Axis → Axis → ℝ) : Prop where
  sp (b c : Axis) : 2 ≤ b.2 ∧ 2 ≤ c.2 ∧ ¬(b.1 = .per ∧ c.1 = .per) → IsLog IsSpec (F · b c)
  ro (b c : ℕ) : 2 ≤ b ∧ 2 ≤ c → Ro m (b * c) (F · (.per, b) (.per, c))

structure Adm (m : ℕ) (F : Axis → Axis → Axis → ℝ) : Prop where
  tor (L) : 2 ≤ L → F (.per, L) (.per, L) (.per, L) = log (Ztor L)
  a0 : Ax m F
  a1 : Ax m fun b a c => F a b c
  a2 : Ax m fun c a b => F a b c

lemma ax {Z} (h : AxisOK m Z) (p : ∀ a b c : Axis, 2 ≤ a.2 → 2 ≤ b.2 → 2 ≤ c.2 → 0 < Z a b c) :
    Ax m fun a b c => log (Z a b c) :=
  ⟨fun b c e => ⟨(Z · b c), by simpa only [if_neg e.2.2] using h b c e.1 e.2.1, by grind, rfl⟩,
   fun b c e => ⟨(Z · _ _), by simpa using h (.per, b) (.per, c) e.1 e.2, fun _ _ h => p _ _ _ h e.1 e.2, rfl⟩⟩

lemma adm {Z} (h : Admissible m Z) : Adm m fun a b c => log (Z ![a, b, c]) := by
  refine ⟨fun L hL => ?_, ax h.ax0 ?_, ax h.ax1 ?_, ax h.ax2 ?_⟩
  --> L : ℕ;  hL : 2 ≤ L  ⊢ log (Z ![(BC.per, L), (BC.per, L), (BC.per, L)]) = log (Ztor L)
  · rw [← h.torus L hL]; congr; funext i; /-> i : Fin (Nat.succ 2)  ⊢ ![(BC.per, L), (BC.per, L), (BC.per, L)] i = (BC.per, L) -/ fin_cases i <;> rfl
  --> ⊢ ∀ (a b c : Axis), 2 ≤ a.2 → 2 ≤ b.2 → 2 ≤ c.2 → 0 < Z ![a, b, c]
  all_goals intros; apply h.pos; simp [Fin.forall_fin_succ, *]

variable {F : Axis → Axis → Axis → ℝ} {B C L i I j J k K : ℕ} {b c : Axis}

theorem Ax.approx (h : Ax m F) (k0 : 0 < η) (k1 : 2 * η ≤ 1) (hb : 2 ≤ b.2) (hc : 2 ≤ c.2) (X : Finset Axis)
    (hX : ∀ a ∈ X, 2 ≤ a.2 ∧ (b.1 = .per ∧ c.1 = .per → a.1 ≠ .anti ∧ eta (b.2 * c.2) (len m a) ≤ η)) :
    ∃ Y f : Axis → ℝ, FinSpec Y ∧ ∀ a ∈ X, Y a = exp (f a) ∧ |f a - F a b c| ≤ 3 * η := by
  obtain ⟨Y, hY, H⟩ : ∃ Y, IsSpec Y ∧ ∀ a ∈ X, 0 < Y a ∧ |log (Y a) - F a b c| ≤ 2 * η := by
    by_cases r : b.1 = .per ∧ c.1 = .per
    --> r : b.1 = BC.per ∧ c.1 = BC.per
    · obtain ⟨Z, ⟨Y, hY, hd, -⟩, p, e⟩ := h.ro _ _ ⟨hb, hc⟩
      --> Z : Axis → ℝ;  Y : ℝ → Axis → ℝ;  hY : ∀ (θ : ℝ), IsSpec (Y θ)
      --> hd : ∀ (θ : ℝ) (a : Axis), 2 ≤ a.2 → a.1 ≠ BC.anti → |Y θ a - Z a| ≤ eta (b.2 * c.2) (len m a) * Z a
      --> p : ∀ (b : BC) (n : ℕ), 2 ≤ n → 0 < Z (b, n)
      --> e : (fun x => F x (BC.per, b.2) (BC.per, c.2)) = fun a => log (Z a)
      refine ⟨Y 0, hY 0, fun a ha => ?_⟩
      --> a : Axis;  ha : a ∈ X  ⊢ 0 < Y 0 a ∧ |log (Y 0 a) - F a b c| ≤ 2 * η
      obtain ⟨n2, H⟩ := hX a ha
      --> n2 : 2 ≤ a.2;  H : b.1 = BC.per ∧ c.1 = BC.per → a.1 ≠ BC.anti ∧ eta (b.2 * c.2) (len m a) ≤ η
      have pn := p a.1 _ n2
      --> pn : 0 < Z (a.1, a.2)
      have := hd 0 a n2 (H r).1
      --> this : |Y 0 a - Z a| ≤ eta (b.2 * c.2) (len m a) * Z a
      grw [(H r).2, abs_le] at this
      --> this : -(η * Z a) ≤ Y 0 a - Z a ∧ Y 0 a - Z a ≤ η * Z a
      have py : 0 < Y 0 a := by nlinarith
      rw [show F a b c = log (Z a) by refine .trans ?_ (congrFun e a); congr <;> ext <;> simp [r], abs_sub_le_iff]
      --> ⊢ 0 < Y 0 a ∧ log (Y 0 a) - log (Z a) ≤ 2 * η ∧ log (Z a) - log (Y 0 a) ≤ 2 * η
      refine ⟨py, ?_, ?_⟩ <;> rw [sub_le_iff_le_add', log_le_iff_le_exp ‹_›, exp_add, exp_log ‹_›] <;>
        grw [← add_one_le_exp] <;> nlinarith [mul_pos k0 pn]
    --> r : ¬(b.1 = BC.per ∧ c.1 = BC.per)
    · obtain ⟨Z, hZ, p, e⟩ := h.sp b c ⟨hb, hc, r⟩
      --> Z : Axis → ℝ;  hZ : IsSpec Z;  p : ∀ (b : BC) (n : ℕ), 2 ≤ n → 0 < Z (b, n)
      --> e : (fun x => F x b c) = fun a => log (Z a)
      exact ⟨Z, hZ, fun a ha => ⟨p _ _ (hX a ha).1, by simp [congr($e a), k0.le]⟩⟩
  obtain ⟨Y, hY, H⟩ := ((mem_closure_iff_frequently.1 hY).and_eventually (X.eventually_all.2 fun a ha =>
    ((continuousAt_apply a Y).eventually_const_lt (H a ha).1).and
    ((((continuousAt_apply a Y).log (H a ha).1.ne').tendsto.sub_const _).abs.eventually_le_const
      ((H a ha).2.trans_lt (show _ < 3 * η by linarith))))).exists
  --> hY✝ : IsSpec Y✝;  H✝ : ∀ a ∈ X, 0 < Y✝ a ∧ |log (Y✝ a) - F a b c| ≤ 2 * η;  hY : Y ∈ {Z | FinSpec Z}
  --> H : ∀ i ∈ X, 0 < Y i ∧ |log (Y i) - F i b c| ≤ 3 * η
  exact ⟨Y, fun a => log (Y a), hY, fun a ha => ⟨(exp_log (H a ha).1).symm, (H a ha).2⟩⟩

lemma Ax.low (h : Ax m F) (k0 : 0 < η) (k1 : 2 * η ≤ 1) (b c : Axis) (hL : Even L) (hj : Even j)
    (e : 2 ≤ b.2 ∧ 2 ≤ c.2 ∧ 2 ≤ j ∧ j < J ∧ J + 2 * m ≤ L) (r : b.1 = .per ∧ c.1 = .per → η = 2⁻¹ ∧ 2 * L ≤ b.2 * c.2) :
    L * (F (.dir, J) b c - F (.dir, j) b c - 6 * η) / (J - j) ≤ F (.per, L) b c + 3 * η := by
  obtain ⟨Y, f, hY, H⟩ := h.approx k0 k1 e.1 e.2.1 {(.dir, J), (.dir, j), (.per, L)} (by
    --> ⊢ ∀ a ∈ {(BC.dir, J), (BC.dir, j), (BC.per, L)}, 2 ≤ a.2 ∧ (b.1 = BC.per ∧ c.1 = BC.per → a.1 ≠ BC.anti ∧ eta (b.2 * c.2) (len m a) ≤ η)
    simp only [Finset.forall_mem_insert, Finset.mem_singleton, forall_eq]
    --> ⊢ (2 ≤ J ∧ (b.1 = BC.per ∧ c.1 = BC.per → BC.dir ≠ BC.anti ∧ eta (b.2 * c.2) (len m (BC.dir, J)) ≤ η)) ∧ (2 ≤ j ∧ (b.1 = BC.per ∧ c.1 = BC.per → BC.dir ≠ BC.anti ∧ eta (b.2 * c.2) (len m (BC.dir, j)) ≤ η)) ∧ 2 ≤ L ∧ (b.1 = BC.per ∧ c.1 = BC.per → BC.per ≠ BC.anti ∧ eta (b.2 * c.2) (len m (BC.per, L)) ≤ η)
    refine ⟨?_, ?_, ?_⟩ <;> refine ⟨by omega, fun p => ⟨by simp, ?_⟩⟩ <;> obtain ⟨rfl, _⟩ := r p <;>
      apply eta_le <;> simp [len, pad] <;> omega)
  --> Y f : Axis → ℝ;  hY : FinSpec Y
  --> H : ∀ a ∈ {(BC.dir, J), (BC.dir, j), (BC.per, L)}, Y a = rexp (f a) ∧ |f a - F a b c| ≤ 3 * η
  simp only [Finset.forall_mem_insert, Finset.mem_singleton, forall_eq, abs_le] at H
  --> H : (Y (BC.dir, J) = rexp (f (BC.dir, J)) ∧ -(3 * η) ≤ f (BC.dir, J) - F (BC.dir, J) b c ∧ f (BC.dir, J) - F (BC.dir, J) b c ≤ 3 * η) ∧ (Y (BC.dir, j) = rexp (f (BC.dir, j)) ∧ -(3 * η) ≤ f (BC.dir, j) - F (BC.dir, j) b c ∧ f (BC.dir, j) - F (BC.dir, j) b c ≤ 3 * η) ∧ Y (BC.per, L) = rexp (f (BC.per, L)) ∧ -(3 * η) ≤ f (BC.per, L) - F (BC.per, L) b c ∧ f (BC.per, L) - F (BC.per, L) b c ≤ 3 * η
  obtain ⟨⟨a0, b0, -⟩, ⟨a1, -, b1⟩, a2, -, b2⟩ := H
  --> a0 : Y (BC.dir, J) = rexp (f (BC.dir, J));  b0 : -(3 * η) ≤ f (BC.dir, J) - F (BC.dir, J) b c
  --> a1 : Y (BC.dir, j) = rexp (f (BC.dir, j));  b1 : f (BC.dir, j) - F (BC.dir, j) b c ≤ 3 * η
  --> a2 : Y (BC.per, L) = rexp (f (BC.per, L));  b2 : f (BC.per, L) - F (BC.per, L) b c ≤ 3 * η
  have d : (0 : ℝ) < J - j := by simp [e]
  have L0 : 0 < L := by omega
  have := holder hY (by simp) (by grind) a0 a1 a1 a2 zero_le_one le_rfl (k := (J - j) / L) (by positivity) (by simp) (by field)
  --> this : f (BC.dir, J) ≤ f (BC.dir, j) * 1 + f (BC.dir, j) * 0 + f (BC.per, L) * ((↑J - ↑j) / ↑L)
  linear_combination (norm := (apply le_of_eq; field)) L / (J - j) * (this + b0 + b1) + b2

theorem Adm.upper (h : Adm m F) (a : Even A) (b : Even B) (c : Even C) (a2 : 2 ≤ A) (b2 : 2 ≤ B) (c2 : 2 ≤ C) :
    TorUp ((F (.per, A) (.per, B) (.per, C) + eta (A * B) C) / A / B / C) := by
  use 1 / 2 / A / B + 1 / 2 / A
  --> ⊢ ∀ᶠ (L : ℕ) in atTop, Even L → log (Ztor L) ≤ … / ↑C * ↑L ^ 3 + (1 / 2 / ↑A / ↑B + 1 / 2 / ↑A) * ↑L ^ 2
  filter_upwards [eventually_ge_atTop A, eventually_ge_atTop B, eventually_ge_atTop C] with L hA hB hC hL
  --> L : ℕ;  hA : A ≤ L;  hB : B ≤ L;  hC : C ≤ L;  hL : Even L
  have l : (L : ℝ) ≤ L * L := mod_cast L.le_mul_self
  linear_combination (h.a0.ro L L (by omega)).mono ⟨a, a2, hA⟩ (by simp) (eta_le (by omega) (by gcongr; omega)) +
    L / A * ((h.a1.ro A L (by omega)).mono ⟨b, b2, hB⟩ (by simp) (eta_le (by omega) (by gcongr)) +
      L / B * (h.a2.ro A B (by omega)).mono ⟨c, c2, hC⟩ (eta_pos (by positivity) (by omega)) le_rfl) +
    1 / 2 / A * l - h.tor L (by omega)

lemma mono {F} (h : IsLog IsSpec F) (e : Even n) (n2 : 2 ≤ n) (A) (nA : n ≤ A) : F (.per, A) ≤ F (.per, n) * (A / n) := by
  obtain ⟨Z, h, p, rfl⟩ := h
  --> Z : Axis → ℝ;  h : IsSpec Z;  p : ∀ (b : BC) (n : ℕ), 2 ≤ n → 0 < Z (b, n)
  --> ⊢ (fun a => log (Z a)) (BC.per, A) ≤ (fun a => log (Z a)) (BC.per, n) * (↑A / ↑n)
  exact (log_le_iff_le_exp (p _ _ (by omega))).2 (spec_mono h e n2 nA (le_exp_log _))

theorem Adm.lower (h : Adm m F) (a : Even A) (b : Even B) (hi : Even i) (hj : Even j) (hk : Even k)
    (e : 2 ≤ A ∧ 2 ≤ B ∧ 2 ≤ i ∧ 2 ≤ j ∧ 2 ≤ k ∧ i < I ∧ j < J ∧ k < K) :
    TorLo ((((F (.dir, I) (.dir, J) (.dir, K) - F (.dir, i) (.dir, J) (.dir, K) - 6e-30) / (I - i)
      - F (.per, A) (.dir, j) (.dir, K) / A) / (J - j) - F (.per, A) (.per, B) (.dir, k) / A / B) / (K - k)) := by
  use (3 + 3e-30 + 9e-30 / (J - j)) / (K - k) + 3 / 2
  --> ⊢ ∀ᶠ (L : ℕ) in atTop, Even L → … / (↑K - ↑k) * ↑L ^ 3 ≤ log (Ztor L) + ((3 + 3e-30 + 9e-30 / (↑J - ↑j)) / (↑K - ↑k) + 3 / 2) * ↑L ^ 2
  filter_upwards [eventually_ge_atTop (A + B + I + J + K + 2 * m)] with L hA hL
  --> L : ℕ;  hA : A + B + I + J + K + 2 * m ≤ L;  hL : Even L
  have l : (L : ℝ) ≤ L * L := mod_cast L.le_mul_self
  have l1 : 1 ≤ (L : ℝ) := by norm_cast; /-> ⊢ 1 ≤ L -/ omega
  have : (0 : ℝ) < J - j := by simp [e]
  have : (0 : ℝ) < K - k := by simp [e]
  obtain ⟨k0, k1⟩ : (0 : ℝ) < 1e-30 ∧ (2 : ℝ) * 1e-30 ≤ 1 := by norm_num
  have h0 := h.a0.low (J := I) k0 k1 (.dir, J) (.dir, K) hL hi (by omega) (by simp)
  --> h0 : ↑L * (F (BC.dir, I) (BC.dir, J) (BC.dir, K) - F (BC.dir, i) (BC.dir, J) (BC.dir, K) - 6 * 1e-30) / (↑I - ↑i) ≤ F (BC.per, L) (BC.dir, J) (BC.dir, K) + 3 * 1e-30
  have h1 := h.a1.low (J := J) k0 k1 (.per, L) (.dir, K) hL hj (by omega) (by simp)
  --> h1 : ↑L * (F (BC.per, L) (BC.dir, J) (BC.dir, K) - F (BC.per, L) (BC.dir, j) (BC.dir, K) - 6 * 1e-30) / (↑J - ↑j) ≤ F (BC.per, L) (BC.per, L) (BC.dir, K) + 3 * 1e-30
  have h2 := h.a2.low (J := K) (η := 2⁻¹) (by simp) (by simp) (.per, L) (.per, L) hL hk (by omega) (by simp; gcongr; /-> ⊢ 2 ≤ L -/ omega)
  --> h2 : ↑L * (F (BC.per, L) (BC.per, L) (BC.dir, K) - F (BC.per, L) (BC.per, L) (BC.dir, k) - 6 * 2⁻¹) / (↑K - ↑k) ≤ F (BC.per, L) (BC.per, L) (BC.per, L) + 3 * 2⁻¹
  linear_combination h2 + L / (K - k) * (h1 +
      L / (J - j) * (h0 + mono (h.a0.sp (.dir, j) (.dir, K) (by simp; omega)) a e.1 L (by omega)) +
      mono (h.a0.sp (.per, L) (.dir, k) (by simp; omega)) a e.1 L (by omega) +
      L / A * mono (h.a1.sp (.per, A) (.dir, k) (by simp [e])) b e.2.1 L (by omega)) +
    ((3 + 3e-30) / (K - k) + 3 / 2) * l + 3 / 2 * l1 + h.tor L (by omega)

end Cb.Temple
end
end

section -- Torus.Gas
/-! Partition functions for a general kernel: Jensen over random signs. -/

noncomputable section
namespace Cb.Torus
open Real Finset Problem MeasureTheory ProbabilityTheory
variable {X Y : Type} [Fintype X] [Fintype Y] {K K' : X → X → ℝ} {P : (X → Fin 3) → Prop} {δ : ℝ}

def en (K : X → X → ℝ) (s : X → Fin 3) : ℝ := ∑ x, ∑ y, charge (s x) * charge (s y) * K x y

lemma abs_charge (a) : |charge a| ≤ 1 := by fin_cases a <;> simp [charge]

lemma wt_pos (s : X → Fin 3) : 0 < ∏ x, activity (s x) :=
  prod_pos fun x _ => by generalize s x = a; /-> a : Fin 3  ⊢ 0 < activity a -/ fin_cases a <;> simp [activity]

lemma en_le {E : X → X → ℝ} (h : ∀ x y, |K x y - K' x y| ≤ E x y) (s) : en K s ≤ en K' s + ∑ x, ∑ y, E x y := by
  simp only [en, ← sum_add_distrib]
  --> ⊢ ∑ x, ∑ y, charge (s x) * charge (s y) * K x y ≤ ∑ x, ∑ x_1, (charge (s x) * charge (s x_1) * K' x x_1 + E x x_1)
  gcongr with x _ y
  --> x : X;  a✝¹ : x ∈ univ;  y : X;  a✝ : y ∈ univ
  --> ⊢ charge (s x) * charge (s y) * K x y ≤ charge (s x) * charge (s y) * K' x y + E x y
  grw [← sub_le_iff_le_add', ← mul_sub, le_abs_self (_ * _), abs_mul, abs_mul, abs_charge, abs_charge, h]; /-> ⊢ 1 * 1 * E x y ≤ E x y -/ simp

variable [DecidableEq X] [DecidableEq Y]

open Classical in
def ZS (P : (X → Fin 3) → Prop) (K : X → X → ℝ) : ℝ :=
  ∑ s, (if P s then ∏ x, activity (s x) else 0) * exp (-(3 / 4) * en K s)

lemma ZS_nonneg : 0 ≤ ZS P K := sum_nonneg fun s _ => by have := wt_pos s; /-> this : 0 < ∏ x, activity (s x)  ⊢ 0 ≤ (if P s then ∏ x, activity (s x) else 0) * rexp (-(3 / 4) * en K s) -/ positivity

lemma ZS_le (h : ∀ s, P s → en K' s ≤ en K s + δ) : ZS P K ≤ exp (3 / 4 * δ) * ZS P K' := by
  rw [ZS, ZS, mul_sum]
  --> ⊢ ∑ s, (if P s then ∏ x, activity (s x) else 0) * rexp (-(3 / 4) * en K s) ≤ ∑ i, rexp (3 / 4 * δ) * ((if P i then ∏ x, activity (i x) else 0) * rexp (-(3 / 4) * en K' i))
  refine sum_le_sum fun s _ => ?_
  --> s : X → Fin 3;  x✝ : s ∈ univ
  --> ⊢ … ≤ rexp (3 / 4 * δ) * ((if P s then ∏ x, activity (s x) else 0) * rexp (-(3 / 4) * en K' s))
  have := wt_pos s
  --> this : 0 < ∏ x, activity (s x)
  split_ifs with p
  --> p : P s
  --> ⊢ (∏ x, activity (s x)) * rexp (-(3 / 4) * en K s) ≤ rexp (3 / 4 * δ) * ((∏ x, activity (s x)) * rexp (-(3 / 4) * en K' s))
  · rw [mul_left_comm, ← exp_add]; gcongr; /-> ⊢ -(3 / 4) * en K s ≤ 3 / 4 * δ + -(3 / 4) * en K' s -/ linarith [h s p]
  --> p : ¬P s  ⊢ 0 * rexp (-(3 / 4) * en K s) ≤ rexp (3 / 4 * δ) * (0 * rexp (-(3 / 4) * en K' s))
  · simp

def Below (P : (X → Fin 3) → Prop) (K : X → X → ℝ) (M : ℝ) : Set (X → X → ℝ) := {h | ZS P (h * K) ≤ M}

lemma convex_below {M : ℝ} : Convex ℝ (Below P K M) := by
  intro h (hh : _ ≤ M) k (hk : _ ≤ M) a b ha hb ab
  --> h : X → X → ℝ;  hh : ZS P (h * K) ≤ M;  k : X → X → ℝ;  hk : ZS P (k * K) ≤ M;  a b : ℝ;  ha : 0 ≤ a
  --> hb : 0 ≤ b;  ab : a + b = 1  ⊢ a • h + b • k ∈ Below P K M
  refine le_trans ?_ (Set.mem_Iic.1 (convex_Iic M hh hk ha hb ab))
  --> ⊢ ZS P ((a • h + b • k) * K) ≤ a • ZS P (h * K) + b • ZS P (k * K)
  simp only [ZS, smul_sum, ← sum_add_distrib, ← mul_smul_comm, ← mul_add]
  --> ⊢ ∑ s, (if P s then ∏ x, activity (s x) else 0) * rexp (-(3 / 4) * en ((a • h + b • k) * K) s) ≤ ∑ x, (if P x then ∏ x_1, activity (x x_1) else 0) * (a • rexp (-(3 / 4) * en (h * K) x) + b • rexp (-(3 / 4) * en (k * K) x))
  gcongr with s
  --> s : X → Fin 3;  a✝ : s ∈ univ  ⊢ 0 ≤ if P s then ∏ x, activity (s x) else 0
  · have := wt_pos s; /-> this : 0 < ∏ x, activity (s x) -/ positivity
  --> s : X → Fin 3;  a✝ : s ∈ univ
  --> ⊢ … ≤ a • rexp (-(3 / 4) * en (h * K) s) + b • rexp (-(3 / 4) * en (k * K) s)
  refine le_of_eq_of_le (congrArg _ ?_) (convexOn_exp.2 trivial trivial ha hb ab)
  --> ⊢ -(3 / 4) * en ((a • h + b • k) * K) s = a • (-(3 / 4) * en (h * K) s) + b • (-(3 / 4) * en (k * K) s)
  simp only [en, mul_sum, smul_sum, ← sum_add_distrib]
  --> ⊢ ∑ x, ∑ i, -(3 / 4) * (charge (s x) * charge (s i) * ((a • h + b • k) * K) x i) = ∑ x, ∑ x_1, (a • (-(3 / 4) * (charge (s x) * charge (s x_1) * (h * K) x x_1)) + b • (-(3 / 4) * (charge (s x) * charge (s x_1) * (k * K) x x_1)))
  congr! 2; simp; /-> x✝¹ : X;  a✝¹ : x✝¹ ∈ univ;  x✝ : X;  a✝ : x✝ ∈ univ  ⊢ -(3 / 4 * (charge (s x✝¹) * charge (s x✝) * ((a * h x✝¹ x✝ + b * k x✝¹ x✝) * K x✝¹ x✝))) = -(a * (3 / 4 * (charge (s x✝¹) * charge (s x✝) * (h x✝¹ x✝ * K x✝¹ x✝)))) + -(b * (3 / 4 * (charge (s x✝¹) * charge (s x✝) * (k x✝¹ x✝ * K x✝¹ x✝)))) -/ ring

def sg (b : Bool) : ℝ := if b then -1 else 1

@[simp] lemma sg_sq (b) : sg b * sg b = 1 := by cases b <;> simp [sg]
@[simp] lemma abs_sg (b) : |sg b| = 1 := by cases b <;> simp [sg]
@[simp] lemma sg_not (b) : sg (!b) = -sg b := by cases b <;> simp [sg]
@[simp] lemma sg_xor (a b) : sg (a ^^ b) = sg a * sg b := by cases a <;> cases b <;> simp [sg]

lemma flip_mem {R : (Y → Fin 3) → Prop} (e : Y ≃ X) (ε : Y → Bool)
    (h : ∀ s t, (∀ y, charge (s (e y)) = sg (ε y) * charge (t y)) → R t → P s) :
    (fun x y => sg (ε x) * sg (ε y)) ∈ Below R (fun x y => K (e x) (e y)) (ZS P K) := by
  obtain ⟨E, hE⟩ : ∃ E : (Y → Fin 3) ≃ (X → Fin 3), ∀ t y,
      charge (E t (e y)) = sg (ε y) * charge (t y) ∧ activity (E t (e y)) = activity (t y) := by
    refine ⟨e.piCongr fun y => if ε y then .swap 1 2 else 1, fun t y => ?_⟩
    --> t : Y → Fin 3;  y : Y
    --> ⊢ charge ((e.piCongr fun y => if ε y = true then Equiv.swap 1 2 else 1) t (e y)) = sg (ε y) * charge (t y) ∧ activity ((e.piCongr fun y => if ε y = true then Equiv.swap 1 2 else 1) t (e y)) = activity (t y)
    rw [Equiv.piCongr_apply_apply]
    --> ⊢ charge ((if ε y = true then Equiv.swap 1 2 else 1) (t y)) = sg (ε y) * charge (t y) ∧ activity ((if ε y = true then Equiv.swap 1 2 else 1) (t y)) = activity (t y)
    generalize t y = a
    --> a : Fin 3  ⊢ charge (… a) = sg (ε y) * charge a ∧ activity (… a) = activity a
    cases ε y <;> fin_cases a <;> simp [sg, charge, activity, Equiv.swap_apply_def]
  rw [Below, Set.mem_ofPred, ZS, ZS, ← E.sum_comp]
  --> ⊢ ∑ s, (if R s then ∏ x, activity (s x) else 0) * rexp (-(3 / 4) * en ((fun x y => sg (ε x) * sg (ε y)) * fun x y => K (e x) (e y)) s) ≤ ∑ i, (if P (E i) then ∏ x, activity (E i x) else 0) * rexp (-(3 / 4) * en K (E i))
  refine sum_le_sum fun t _ => ?_
  --> t : Y → Fin 3;  x✝ : t ∈ univ
  --> ⊢ (if R t then ∏ x, activity (t x) else 0) * rexp (-(3 / 4) * en … t) ≤ (if P (E t) then ∏ x, activity (E t x) else 0) * rexp (-(3 / 4) * en K (E t))
  simp only [en, ← e.sum_comp, ← e.prod_comp, hE, Pi.mul_apply]
  --> ⊢ … * rexp (-(3 / 4) * ∑ x, ∑ x_1, charge (t x) * charge (t x_1) * (sg (ε x) * sg (ε x_1) * K (e x) (e x_1))) ≤ (if P (E t) then ∏ x, activity (t x) else 0) * rexp (-(3 / 4) * ∑ x, ∑ x_1, sg (ε x) * charge (t x) * (sg (ε x_1) * charge (t x_1)) * K (e x) (e x_1))
  have := wt_pos t
  --> this : 0 < ∏ x, activity (t x)
  gcongr ?_ * exp ?_
  --> ⊢ (if R t then ∏ x, activity (t x) else 0) ≤ if P (E t) then ∏ x, activity (t x) else 0
  · have := h (E t) t (hE t · |>.1); /-> this : R t → P (E t) -/ grind
  --> ⊢ -(3 / 4) * … ≤ -(3 / 4) * …
  · apply le_of_eq; congr! 3; /-> x✝¹ : Y;  a✝¹ : x✝¹ ∈ univ;  x✝ : Y;  a✝ : x✝ ∈ univ  ⊢ charge (t x✝¹) * charge (t x✝) * (sg (ε x✝¹) * sg (ε x✝) * K (e x✝¹) (e x✝)) = sg (ε x✝¹) * charge (t x✝¹) * (sg (ε x✝) * charge (t x✝)) * K (e x✝¹) (e x✝) -/ ring

def cone (X : Type) [Fintype X] [DecidableEq X] : ProperCone ℝ (X → X → ℝ) where
  carrier := {D | ∀ m ≥ 0, ∀ K, (fun x y => exp (-m * D x y)) ∈ Below ⊤ K (ZS ⊤ K)}
  zero_mem' := by simp [Below, Pi.mul_def]
  add_mem' h k m hm K := by simpa [Below, Pi.mul_def, mul_add, exp_add, mul_assoc] using le_trans (α := ℝ) (h m hm _) (k m hm K)
  smul_mem' c D h m hm := by simpa [← Nonneg.coe_smul, mul_assoc] using h (m * c) (mul_nonneg hm c.2)
  isClosed' := by
    --> ⊢ IsClosed {D | ∀ m ≥ 0, ∀ (K : X → X → ℝ), (fun x y => rexp (-m * D x y)) ∈ Below ⊤ K (ZS ⊤ K)}
    simp only [Set.ofPred_forall, Below, Set.mem_ofPred]
    --> ⊢ IsClosed (⋂ i, ⋂ (_ : i ≥ 0), ⋂ i_1, {x | ZS ⊤ ((fun x_1 y => rexp (-i * x x_1 y)) * i_1) ≤ ZS ⊤ i_1})
    refine isClosed_iInter fun _ => isClosed_iInter fun _ => isClosed_iInter fun _ => isClosed_le ?_ continuous_const
    --> x✝¹ : x✝² ≥ 0;  x✝ : X → X → ℝ
    --> ⊢ Continuous fun x => ZS ⊤ ((fun x_1 y => rexp (-x✝² * x x_1 y)) * x✝)
    simp only [ZS, en, Pi.mul_apply]; /-> ⊢ Continuous fun x => ∑ x_1, (if ⊤ x_1 then ∏ x, activity (x_1 x) else 0) * rexp (-(3 / 4) * ∑ x_2, ∑ x_3, charge (x_1 x_2) * charge (x_1 x_3) * (rexp (-x✝² * x x_2 x_3) * x✝ x_2 x_3)) -/ fun_prop

lemma cut_mem (ε : X → Bool) : (fun x y => if ε x = ε y then 0 else 1) ∈ cone X := by
  show ∀ m ≥ 0, _
  --> ⊢ ∀ m ≥ 0, ∀ (K : X → X → ℝ), (fun x y => rexp (-m * … x y)) ∈ Below ⊤ K (ZS ⊤ K)
  intro m hm K
  --> m : ℝ;  hm : m ≥ 0;  K : X → X → ℝ
  have f (ε) := flip_mem (P := ⊤) (R := ⊤) (K := K) (.refl X) ε (by simp)
  --> f : ∀ (ε : X → Bool), (fun x y => sg (ε x) * sg (ε y)) ∈ Below ⊤ (fun x y => K ((Equiv.refl X) x) ((Equiv.refl X) y)) (ZS ⊤ K)
  convert! convex_below (f fun _ => true) (f ε) (a := (1 + exp (-m)) / 2) (b := (1 - exp (-m)) / 2) (by positivity)
    (by linarith [exp_le_one_iff.2 (neg_nonpos.2 hm)]) (by ring) using 1
  --> ⊢ … = (((1 + rexp (-m)) / 2) • fun x y => sg true * sg true) + ((1 - rexp (-m)) / 2) • fun x y => sg (ε x) * sg (ε y)
  ext x y; dsimp
  --> x y : X
  --> ⊢ rexp (-m * if ε x = ε y then 0 else 1) = (1 + rexp (-m)) / 2 * (sg true * sg true) + (1 - rexp (-m)) / 2 * (sg (ε x) * sg (ε y))
  cases ε x <;> cases ε y <;> simp [sg] <;> ring

lemma int_mem {Ω} [MeasurableSpace Ω] {μ : Measure Ω} {f : Ω → X → X → ℝ} {D : X → X → ℝ} (h : ∀ ω, f ω ∈ cone X)
    (H : ∀ x y, Integrable (f · x y) μ ∧ ∫ ω, f ω x y ∂μ = D x y) : D ∈ cone X := by
  have i (x) := Integrable.of_eval (H x · |>.1)
  --> i : ∀ (x : X), Integrable (fun x_1 => f x_1 x) μ
  obtain rfl : D = ∫ ω, f ω ∂μ := by ext x y; /-> x y : X  ⊢ D x y = (∫ (ω : Ω), f ω ∂μ) x y -/ rw [eval_integral i, eval_integral (H x · |>.1), (H x y).2]
  --> ⊢ ∫ (ω : Ω), f ω ∂μ ∈ cone X
  by_contra n
  --> n : ¬∫ (ω : Ω), f ω ∂μ ∈ cone X  ⊢ False
  obtain ⟨l, p, q⟩ := (cone X).hyperplane_separation_point n
  --> l : StrongDual ℝ (X → X → ℝ);  p : ∀ x ∈ cone X, 0 ≤ l x;  q : l (∫ (ω : Ω), f ω ∂μ) < 0
  rw [← l.integral_comp_comm (.of_eval i)] at q
  --> q : ∫ (x : Ω), l (f x) ∂μ < 0
  exact q.not_ge (integral_nonneg fun ω => p _ (h ω))

lemma abs_mem (a : X → ℝ) : (fun x y => |a y - a x|) ∈ cone X := by
  refine int_mem (μ := volume) (fun t => cut_mem (a · < t)) fun x y => ?_
  --> x y : X
  --> ⊢ Integrable (fun x_1 => if decide (a x < x_1) = decide (a y < x_1) then 0 else 1) ℙ ∧ (∫ (ω : ℝ), if decide (a x < ω) = decide (a y < ω) then 0 else 1) = |a y - a x|
  rw [show (fun t => ite _ 0 1) = (Set.uIoc (a x) (a y)).indicator fun _ => (1 : ℝ) by
    ext t; /-> t : ℝ  ⊢ (if decide (a x < t) = decide (a y < t) then 0 else 1) = (Set.uIoc (a x) (a y)).indicator (fun x => 1) t -/ grind [Set.indicator, Set.mem_uIoc]]
  --> ⊢ Integrable ((Set.uIoc (a x) (a y)).indicator fun x => 1) ℙ ∧ integral ℙ ((Set.uIoc (a x) (a y)).indicator fun x => 1) = |a y - a x|
  simp [integrable_indicator_iff, measurableSet_uIoc, Measure.real]

lemma dist_mem (p : X → EuclideanSpace ℝ (Fin 3)) : (fun x y => ‖p y - p x‖) ∈ cone X := by
  obtain ⟨u, n⟩ := exists_norm_eq (EuclideanSpace ℝ (Fin 3)) zero_le_one
  --> u : EuclideanSpace ℝ (Fin 3);  n : ‖u‖ = 1
  let f (d g : EuclideanSpace ℝ (Fin 3)) := max (2 - ‖g‖) 0 * |inner ℝ d g|
  have a (d) : Continuous (f d) := by fun_prop
  have b (d) : HasCompactSupport (f d) := .intro (isCompact_closedBall 0 2) (by simp +contextual [f, le_of_lt])
  have c : 0 < ∫ g, f u g := (a u).integral_pos_of_hasCompactSupport_nonneg_nonzero (x := u) (b u) (fun _ => by positivity) (by norm_num [f, n])
  rw [← inv_smul_smul₀ c.ne' fun x y => ‖p y - p x‖]
  --> ⊢ ((∫ (g : EuclideanSpace ℝ (Fin 3)), f u g)⁻¹ • (∫ (g : EuclideanSpace ℝ (Fin 3)), f u g) • fun x y => ‖p y - p x‖) ∈ cone X
  refine (cone X).smul_mem (int_mem (μ := volume) (f := fun g x y => f (p y - p x) g) (fun g => ?_) fun x y => ⟨(a _).integrable_of_hasCompactSupport (b _), ?_⟩) (by positivity)
  --> g : EuclideanSpace ℝ (Fin 3)  ⊢ (fun x y => f (p y - p x) g) ∈ cone X
  · simp only [f, inner_sub_left]; /-> ⊢ (fun x y => max (2 - ‖g‖) 0 * |inner ℝ (p y) g - inner ℝ (p x) g|) ∈ cone X -/ exact (cone X).smul_mem (abs_mem _) (le_max_right ..)
  --> x y : X  ⊢ ∫ (ω : EuclideanSpace ℝ (Fin 3)), f (p y - p x) ω = (… • fun x y => ‖p y - p x‖) x y
  simp only [Pi.smul_apply]
  --> ⊢ ∫ (ω : EuclideanSpace ℝ (Fin 3)), f (p y - p x) ω = (∫ (g : EuclideanSpace ℝ (Fin 3)), f u g) • ‖p y - p x‖
  generalize p y - p x = d
  --> d : EuclideanSpace ℝ (Fin 3)
  --> ⊢ ∫ (ω : EuclideanSpace ℝ (Fin 3)), f d ω = (∫ (g : EuclideanSpace ℝ (Fin 3)), f u g) • ‖d‖
  obtain ⟨R, e⟩ : ∃ R : _ ≃ₗᵢ[ℝ] _, R d = ‖d‖ • u := ⟨_, Submodule.reflection_sub (by simp [norm_smul, n])⟩
  --> R : EuclideanSpace ℝ (Fin 3) ≃ₗᵢ[ℝ] EuclideanSpace ℝ (Fin 3);  e : R d = ‖d‖ • u
  rw [← R.measurePreserving.integral_comp R.toHomeomorph.measurableEmbedding (f u), smul_eq_mul, ← integral_mul_const]
  --> ⊢ ∫ (ω : EuclideanSpace ℝ (Fin 3)), f d ω = ∫ (a : EuclideanSpace ℝ (Fin 3)), f u (R a) * ‖d‖ ∂ℙ
  simp only [f, ← R.inner_map_map d, e, R.norm_map, real_inner_smul_left, abs_mul, abs_norm]; congr with g; /-> g : EuclideanSpace ℝ (Fin 3)  ⊢ max (2 - ‖g‖) 0 * (‖d‖ * |inner ℝ u (R g)|) = max (2 - ‖g‖) 0 * |inner ℝ u (R g)| * ‖d‖ -/ ring

lemma partition_eq (L) : partition L = ZS ⊤ fun x y : Site L => 1 / distance x y := by
  refine sum_congr rfl fun s _ => ?_
  --> s : Site L → Fin 3;  x✝ : s ∈ univ
  --> ⊢ (∏ x, activity (s x)) * rexp (-(3 / 2) * energy s) = (if ⊤ s then ∏ x, activity (s x) else 0) * rexp (-(3 / 4) * en (fun x y => 1 / distance x y) s)
  have : energy s = en (fun x y => 1 / distance x y) s / 2 := by
    unfold energy en; congr! 3; /-> x✝¹ : Site L;  a✝¹ : x✝¹ ∈ univ;  x✝ : Site L;  a✝ : x✝ ∈ univ  ⊢ (if x✝¹ = x✝ then 0 else charge (s x✝¹) * charge (s x✝) / distance x✝¹ x✝) = charge (s x✝¹) * charge (s x✝) * (fun x y => 1 / distance x y) x✝¹ x✝ -/ split_ifs <;> simp [*, distance, div_eq_mul_inv]
  rw [this, if_pos (by trivial)]; /-> ⊢ (∏ x, activity (s x)) * rexp (-(3 / 2) * (en (fun x y => 1 / distance x y) s / 2)) = (∏ x, activity (s x)) * … -/ ring_nf

theorem yukawa_le {L} {m : ℝ} (hm : 0 ≤ m) (P) :
    ZS P (fun x y : Site L => exp (-m * distance x y) / distance x y) ≤ partition L := by
  rw [partition_eq]
  --> ⊢ (ZS P fun x y => rexp (-m * distance x y) / distance x y) ≤ ZS ⊤ fun x y => 1 / distance x y
  refine le_trans ?_ (Set.mem_ofPred.1 ((show ∀ m : ℝ, _ from dist_mem fun x : Site L => .toLp 2 fun k => x k) m hm _))
  --> ⊢ … ≤ ZS ⊤ ((fun x y => rexp (-m * (fun x y => ‖(WithLp.toLp 2 fun k => ↑↑(y k)) - WithLp.toLp 2 fun k => ↑↑(x k)‖) x y)) * fun x y => 1 / distance x y)
  simpa [Below, Pi.mul_def, ← dist_eq_norm', EuclideanSpace.dist_eq, Real.dist_eq, distance, div_eq_mul_inv] using
    flip_mem (P := ⊤) (R := P) (K := fun x y => exp (-m * distance x y) / distance x y) (.refl _) (fun _ => true) (by simp)

lemma ZS_pow : ZS P K ^ Fintype.card Y =
    ZS (fun s : Y × X → Fin 3 => ∀ c, P (s.curry c)) fun x y => if x.1 = y.1 then K x.2 y.2 else 0 := by
  classical
  rw [← card_univ, ← prod_const, ZS, Fintype.prod_sum, ← (Equiv.curry ..).sum_comp]
  --> ⊢ ∑ i, ∏ i_1, (if P ((Equiv.curry Y X (Fin 3)) i i_1) then ∏ x, activity ((Equiv.curry Y X (Fin 3)) i i_1 x) else 0) * rexp (-(3 / 4) * en K ((Equiv.curry Y X (Fin 3)) i i_1)) = …
  refine sum_congr rfl fun s _ => ?_
  --> s : Y × X → Fin 3;  x✝ : s ∈ univ
  --> ⊢ ∏ i, (if P ((Equiv.curry Y X (Fin 3)) s i) then ∏ x, activity ((Equiv.curry Y X (Fin 3)) s i x) else 0) * rexp (-(3 / 4) * en K ((Equiv.curry Y X (Fin 3)) s i)) = (if … s then ∏ x, activity (s x) else 0) * rexp (-(3 / 4) * en (fun x y => if x.1 = y.1 then K x.2 y.2 else 0) s)
  rw [prod_mul_distrib, Fintype.prod_ite_zero, ← exp_sum, ← mul_sum]
  --> ⊢ (if ∀ (i : Y), P ((Equiv.curry Y X (Fin 3)) s i) then ∏ i, … else 0) * rexp (-(3 / 4) * ∑ i, …) = …
  simp [en, Fintype.prod_prod_type, Fintype.sum_prod_type]

lemma sum_sg (a b : Y) : ∑ ε : Y → Bool, sg (ε a) * sg (ε b) = if a = b then 2 ^ Fintype.card Y else 0 := by
  split_ifs with h
  --> h : a = b  ⊢ ∑ ε, sg (ε a) * sg (ε b) = 2 ^ Fintype.card Y
  · simp [h]
  --> h : ¬a = b  ⊢ ∑ ε, sg (ε a) * sg (ε b) = 0
  exact sum_ninvolution (fun ε => Function.update ε b (!ε b)) (by simp [h]) (by simp) (by simp) (by simp)

theorem tile {I S : Type} [Fintype I] [Fintype S] [DecidableEq I] [DecidableEq S] (e : (Y × I) × S ≃ X) (σ : I → Bool)
    (hσ : ∑ i, sg (σ i) = 0) {V : S → S → ℝ} (Q : ℝ)
    (h : ∀ b i j x y, |K (e ((b, i), x)) (e ((b, j), y)) - if i = j then V x y else 0| ≤ δ) :
    ZS (fun s => ∑ x, charge (s x) = Q) V ^ Fintype.card (Y × I) ≤
      exp (3 / 4 * (Fintype.card Y * (Fintype.card I * Fintype.card S) ^ 2 * δ)) * ZS (fun s => ∑ x, charge (s x) = 0) K := by
  have := convex_below.sum_mem (t := univ) (w := fun _ : Y → Bool => (2 ^ Fintype.card Y)⁻¹) (by simp) (by simp)
    fun ε _ => flip_mem (K := K) (P := fun s => ∑ x, charge (s x) = 0) (R := fun s => ∀ c, ∑ x, charge (s (c, x)) = Q) e
      (fun x => ε x.1.1 ^^ σ x.1.2) fun s t a b => by simp [← e.sum_comp, a, Fintype.sum_prod_type, ← mul_sum, b, ← sum_mul, hσ]
  --> this : (∑ i, (2 ^ Fintype.card Y)⁻¹ • fun x y => sg (i x.1.1 ^^ σ x.1.2) * sg (i y.1.1 ^^ σ y.1.2)) ∈ Below (fun s => ∀ (c : Y × I), ∑ x, charge (s (c, x)) = Q) (fun x y => K (e x) (e y)) (ZS (fun s => ∑ x, charge (s x) = 0) K)
  grw [← show _ ≤ ZS _ K from this, ZS_pow]
  --> ⊢ (ZS (fun s => ∀ (c : Y × I), ∑ x, charge (Function.curry s c x) = Q) fun x y => if x.1 = y.1 then V x.2 y.2 else 0) ≤ … * ZS (fun s => ∀ (c : Y × I), ∑ x, charge (s (c, x)) = Q) ((∑ i, (2 ^ Fintype.card Y)⁻¹ • fun x y => sg (i x.1.1 ^^ σ x.1.2) * sg (i y.1.1 ^^ σ y.1.2)) * fun x y => K (e x) (e y))
  refine ZS_le fun s _ => (en_le (E := fun x y => if x.1.1 = y.1.1 then δ else 0) ?_ s).trans_eq (congrArg _ ?_)
  --> s : (Y × I) × S → Fin 3;  x✝ : ∀ (c : Y × I), ∑ x, charge (Function.curry s c x) = Q
  --> ⊢ ∀ (x y : (Y × I) × S), |… x y - if x.1 = y.1 then V x.2 y.2 else 0| ≤ if x.1.1 = y.1.1 then δ else 0
  · rintro ⟨⟨a, i⟩, x⟩ ⟨⟨b, j⟩, y⟩
    --> x : S;  a : Y;  i : I;  y : S;  b : Y;  j : I
    --> ⊢ |… ((a, i), x) ((b, j), y) - if ((a, i), x).1 = ((b, j), y).1 then V ((a, i), x).2 ((b, j), y).2 else 0| ≤ if ((a, i), x).1.1 = ((b, j), y).1.1 then δ else 0
    have := h b i j x y
    --> this : |K (e ((b, i), x)) (e ((b, j), y)) - if i = j then V x y else 0| ≤ δ
    simp only [Pi.mul_apply, Finset.sum_apply, Pi.smul_apply, ← smul_sum, sg_xor, mul_mul_mul_comm _ (sg (σ i)), ← sum_mul, sum_sg]
    --> ⊢ |(2 ^ Fintype.card Y)⁻¹ • ((if a = b then 2 ^ Fintype.card Y else 0) * (sg (σ i) * sg (σ j))) * K (e ((a, i), x)) (e ((b, j), y)) - if (a, i) = (b, j) then V x y else 0| ≤ if a = b then δ else 0
    by_cases p : a = b <;> by_cases q : i = j <;> simp [p, q] at this ⊢ <;> exact this
  --> s : (Y × I) × S → Fin 3;  x✝ : ∀ (c : Y × I), ∑ x, charge (Function.curry s c x) = Q
  --> ⊢ (∑ x, ∑ y, if x.1.1 = y.1.1 then δ else 0) = … * δ
  · simp [Fintype.sum_prod_type_right]; /-> ⊢ ↑(Fintype.card Y) * ↑(Fintype.card I) * ↑(Fintype.card S) * (↑(Fintype.card S) * (↑(Fintype.card I) * δ)) = … -/ ring

end Cb.Torus
end
end

section -- Ker.Int
/-! `HasInt`, and the integrals of the free heat kernel. -/

noncomputable section
namespace Cb.Ker
open Real MeasureTheory Set Filter Topology

def HasInt (s : Set ℝ) (f : ℝ → ℝ) (v : ℝ) : Prop := IntegrableOn f s ∧ ∫ t in s, f t = v

namespace HasInt
variable {s : Set ℝ} {f g e : ℝ → ℝ} {v w T : ℝ}

theorem zero : HasInt s (fun _ => 0) 0 := by simp [HasInt]

theorem add (h : HasInt s f v) (k : HasInt s g w) : HasInt s (fun t => f t + g t) (v + w) :=
  ⟨h.1.add k.1, by rw [integral_add h.1 k.1, h.2, k.2]⟩

theorem sub (h : HasInt s f v) (k : HasInt s g w) : HasInt s (fun t => f t - g t) (v - w) :=
  ⟨h.1.sub k.1, by rw [integral_sub h.1 k.1, h.2, k.2]⟩

theorem mul (h : HasInt s f v) (c : ℝ) : HasInt s (fun t => c * f t) (c * v) :=
  ⟨h.1.const_mul c, by rw [integral_const_mul, h.2]⟩

theorem sum {ι : Type} {f : ι → ℝ → ℝ} {v : ι → ℝ} (I : Finset ι) (h : ∀ i ∈ I, HasInt s (f i) (v i)) :
    HasInt s (fun t => ∑ i ∈ I, f i t) (∑ i ∈ I, v i) := by
  induction I using Finset.cons_induction with
  --> h : ∀ i ∈ ∅, HasInt s (f i) (v i)  ⊢ HasInt s (fun t => ∑ i ∈ ∅, f i t) (∑ i ∈ ∅, v i)
  | empty => exact zero
  --> i : ι;  hi : i ∉ I
  --> ih : (∀ i ∈ I, HasInt s (f i) (v i)) → HasInt s (fun t => ∑ i ∈ I, f i t) (∑ i ∈ I, v i)
  --> h : ∀ i_1 ∈ Finset.cons i I hi, HasInt s (f i_1) (v i_1)
  --> ⊢ HasInt s (fun t => ∑ i ∈ Finset.cons i I hi, f i t) (∑ i ∈ Finset.cons i I hi, v i)
  | cons i I hi ih => simpa using (h i (by simp)).add (ih fun j hj => h j (by simp [hj]))

theorem congr (h : HasInt s f v) (hf : ∀ t ∈ s, f t = g t) (hv : v = w) (hs : MeasurableSet s := by simp) :
    HasInt s g w :=
  ⟨h.1.congr_fun hf hs, by rw [← setIntegral_congr_fun hs hf, h.2, hv]⟩

theorem approx (h : HasInt s g v) (k : HasInt s e w) (hm : Measurable f) (hb : ∀ t ∈ s, |f t - g t| ≤ e t)
    (hs : MeasurableSet s := by simp) : ∃ u, HasInt s f u ∧ |u - v| ≤ w := by
  have b : ∀ᵐ t ∂volume.restrict s, ‖f t - g t‖ ≤ e t := ae_restrict_of_forall_mem hs hb
  have i : HasInt s (fun t => f t - g t) _ := ⟨k.1.mono' (hm.aestronglyMeasurable.sub h.1.1) b, rfl⟩
  --> i : HasInt s (fun t => f t - g t) (∫ (t : ℝ) in s, (fun t => f t - g t) t)
  exact ⟨_, (i.add h).congr (by simp) rfl hs, by simpa [k.2] using norm_integral_le_of_norm_le k.1 b⟩

theorem join (hT : 0 < T) (h : HasInt (Ioc 0 T) f v) (k : HasInt (Ioi T) f w) : HasInt (Ioi 0) f (v + w) := by
  rw [← Ioc_union_Ioi_eq_Ioi hT.le]
  --> ⊢ HasInt (Ioc 0 T ∪ Ioi T) f (v + w)
  exact ⟨h.1.union k.1, by rw [setIntegral_union (by simp) (by simp) h.1 k.1, h.2, k.2]⟩

theorem diff (hT : 0 < T) (h : HasInt (Ioi 0) f v) (k : HasInt (Ioi T) f w) : HasInt (Ioc 0 T) f (v - w) := by
  have i := h.1.mono_set (Ioc_subset_Ioi_self : Ioc 0 T ⊆ _)
  --> i : IntegrableOn f (Ioc 0 T) volume
  exact ⟨i, by linarith [(join hT ⟨i, rfl⟩ k).2, h.2]⟩

theorem scale {c : ℝ} (hc : 0 < c) (h : HasInt (Ioi (c * T)) f v) : HasInt (Ioi T) (fun t => c * f (c * t)) v :=
  ⟨((integrableOn_Ioi_comp_mul_left_iff f T hc).2 h.1).const_mul c, by
    --> ⊢ ∫ (t : ℝ) in Ioi T, (fun t => c * f (c * t)) t = v
    simp [integral_const_mul, integral_comp_mul_left_Ioi f T hc, h.2, hc.ne']⟩

theorem scale0 {c : ℝ} (hc : 0 < c) (h : HasInt (Ioi 0) f v) : HasInt (Ioi 0) (fun t => f (t / c) / c) v := by
  simpa [div_eq_inv_mul] using scale (T := 0) (inv_pos.2 hc) (by simpa using h)

/-- Monotone convergence. -/
theorem hasSum {ι : Type} [Countable ι] {F : ι → ℝ → ℝ} {V : ι → ℝ} (h : ∀ i, HasInt s (F i) (V i))
    (hv : HasSum V v) (hf : ∀ t ∈ s, HasSum (F · t) (f t)) (h0 : ∀ i, ∀ t ∈ s, 0 ≤ F i t)
    (hs : MeasurableSet s := by simp) : HasInt s f v := by
  have n (i) : ∫ t in s, ‖F i t‖ = V i := ((h i).congr (fun t ht => (norm_of_nonneg (h0 i t ht)).symm) rfl hs).2
  have S : Summable fun i => ∫ t in s, ‖F i t‖ := by simpa only [n] using hv.summable
  have := hasSum_integral_of_summable_integral_norm (fun i => (h i).1) S
  --> this : HasSum (fun x => ∫ (a : ℝ) in s, F x a) (∫ (a : ℝ) in s, ∑' (i : ι), F i a)
  simp only [(h _).2] at this
  --> this : HasSum (fun x => V x) (∫ (a : ℝ) in s, ∑' (i : ι), F i a)
  refine congr ⟨⟨.tsum fun i => (h i).1.1, ?_⟩, this.unique hv⟩ (fun t ht => (hf t ht).tsum_eq) rfl hs
  --> ⊢ HasFiniteIntegral (fun x => ∑' (i : ι), F i x) (volume.restrict s)
  refine (lintegral_mono fun t => enorm_tsum_le_tsum_enorm).trans_lt ?_
  --> ⊢ ∫⁻ (a : ℝ) in s, ∑' (i : ι), ‖F i a‖ₑ < ⊤
  rw [lintegral_tsum fun i => (h i).1.1.enorm]
  --> ⊢ ∑' (i : ι), ∫⁻ (a : ℝ) in s, ‖F i a‖ₑ < ⊤
  simp only [← ofReal_integral_norm_eq_lintegral_enorm (h _).1]
  --> ⊢ ∑' (i : ι), ENNReal.ofReal (∫ (x : ℝ) in s, ‖F i x‖) < ⊤
  exact S.tsum_ofReal_lt_top

theorem ftc (hd : ∀ t > T, HasDerivAt g (f t) t) (h0 : ∀ t > T, 0 ≤ f t) (ha : Tendsto g (𝓝[>] T) (𝓝 v))
    (hb : Tendsto g atTop (𝓝 w)) : HasInt (Ioi T) f (w - v) := by
  have c : ContinuousWithinAt (Function.update g T v) (Ici T) T := by simpa using ha
  have d (t) (ht : t ∈ Ioi T) : HasDerivAt (Function.update g T v) (f t) t :=
    (hd t ht).congr_of_eventuallyEq ((eventually_ne_nhds (ne_of_gt ht)).mono fun _ h => by simp [h])
  have b : Tendsto (Function.update g T v) atTop (𝓝 w) :=
    hb.congr' ((eventually_ne_atTop T).mono fun _ h => by simp [h])
  exact ⟨integrableOn_Ioi_deriv_of_nonneg c d h0 b, by simpa using integral_Ioi_of_hasDerivAt_of_nonneg c d h0 b⟩

end HasInt

open Numerics (erf)
variable {t x k T : ℝ}

theorem hasDerivAt_erf (x : ℝ) : HasDerivAt erf (2 / √π * exp (-x ^ 2)) x :=
  (Continuous.integral_hasStrictDerivAt (by fun_prop) 0 x).hasDerivAt.const_mul _

theorem erf_neg (x : ℝ) : erf (-x) = -erf x := by
  have := intervalIntegral.integral_comp_neg (a := x) (b := 0) fun t => exp (-t ^ 2)
  --> this : ∫ (x : ℝ) in x..0, rexp (-(-x) ^ 2) = ∫ (x : ℝ) in -0..-x, rexp (-x ^ 2)
  simp only [neg_zero, even_two.neg_pow] at this
  --> this : ∫ (x : ℝ) in x..0, rexp (-x ^ 2) = ∫ (x : ℝ) in 0..-x, rexp (-x ^ 2)
  rw [erf, erf, ← this, intervalIntegral.integral_symm, mul_neg]

theorem tendsto_erf : Tendsto erf atTop (𝓝 1) := by
  have := (intervalIntegral_tendsto_integral_Ioi 0 (integrable_exp_neg_mul_sq one_pos).integrableOn
    tendsto_id).const_mul (2 / √π)
  --> this : Tendsto (fun x => 2 / √π * ∫ (x : ℝ) in 0..id x, rexp (-1 * x ^ 2)) atTop (𝓝 (2 / √π * ∫ (x : ℝ) in Ioi 0, rexp (-1 * x ^ 2) ∂volume))
  rw [integral_gaussian_Ioi, show 2 / √π * (√(π / 1) / 2) = 1 by rw [div_one]; field_simp] at this
  --> this : Tendsto (fun x => 2 / √π * ∫ (x : ℝ) in 0..id x, rexp (-1 * x ^ 2)) atTop (𝓝 1)
  exact this.congr (by simp [erf])

theorem tendsto_erf_sign (a b : ℝ) : Tendsto (fun u => erf (a * u + b / u)) atTop (𝓝 (Real.sign a)) := by
  have z (b : ℝ) : Tendsto (b / ·) atTop (𝓝 0) := tendsto_id.const_div_atTop b
  have p {a} (b) (h : 0 < a) := tendsto_erf.comp ((tendsto_id.const_mul_atTop h).atTop_add (z b))
  --> p : ∀ {a : ℝ} (b : ℝ), 0 < a → Tendsto (erf ∘ fun x => a * id x + b / x) atTop (𝓝 1)
  obtain h | rfl | h := lt_trichotomy a 0
  --> h : a < 0
  · simpa [Real.sign_of_neg h, ← erf_neg, neg_div, add_comm] using (p (-b) (neg_pos.2 h)).neg
  --> ⊢ Tendsto (fun u => erf (0 * u + b / u)) atTop (𝓝 (sign 0))
  · simpa [erf, Function.comp_def] using (hasDerivAt_erf 0).continuousAt.tendsto.comp (z b)
  --> h : 0 < a
  · exact Real.sign_of_pos h ▸ p b h

theorem heat_nonneg (t x : ℝ) : 0 ≤ heat t x := by unfold heat; /-> ⊢ 0 ≤ rexp (-x ^ 2 / (4 * t)) / √(4 * π * t) -/ positivity

theorem heat_pos (ht : 0 < t) (x : ℝ) : 0 < heat t x := by unfold heat; /-> ⊢ 0 < rexp (-x ^ 2 / (4 * t)) / √(4 * π * t) -/ positivity

theorem heat_neg (t x : ℝ) : heat t (-x) = heat t x := by simp [heat]

theorem heat_abs (t x : ℝ) : heat t |x| = heat t x := by simp [heat]

theorem heat_eq (t x : ℝ) : heat t x = heat t 0 * exp (-(x ^ 2 / (4 * t))) := by
  simp [heat, div_eq_inv_mul]

theorem heat_zero (t : ℝ) : heat t 0 = 1 / (2 * √π * √t) := by
  rw [heat, sqrt_mul (by positivity)]; /-> ⊢ rexp (-0 ^ 2 / (4 * t)) / (√(4 * π) * √t) = 1 / (2 * √π * √t) -/ norm_num

theorem heat_zero_sq (ht : 0 < t) : heat t 0 ^ 2 = 1 / (4 * π * t) := by
  rw [heat_zero, div_pow, mul_pow, mul_pow, sq_sqrt ht.le, sq_sqrt pi_pos.le]; /-> ⊢ 1 ^ 2 / (2 ^ 2 * π * t) = 1 / (4 * π * t) -/ norm_num

@[fun_prop] theorem measurable_heat (x : ℝ) : Measurable (heat · x) := by unfold heat; /-> ⊢ Measurable fun x_1 => rexp (-x ^ 2 / (4 * x_1)) / √(4 * π * x_1) -/ fun_prop

theorem heat_mono {y : ℝ} (ht : 0 < t) (h0 : 0 ≤ y) (h : y ≤ |x|) : heat t x ≤ heat t y := by
  rw [← heat_abs t x]; unfold heat; /-> ⊢ rexp (-|x| ^ 2 / (4 * t)) / √(4 * π * t) ≤ rexp (-y ^ 2 / (4 * t)) / √(4 * π * t) -/ gcongr

theorem heat_scale {L : ℝ} (hL : 0 < L) (t x : ℝ) : heat (t / L ^ 2) (x / L) = L * heat t x := by
  rw [heat_eq, heat_eq t, heat_zero, heat_zero, sqrt_div' _ (sq_nonneg L), sqrt_sq hL.le]
  --> ⊢ 1 / (2 * √π * (√t / L)) * rexp (-((x / L) ^ 2 / (4 * (t / L ^ 2)))) = L * (1 / (2 * √π * √t) * rexp (-(x ^ 2 / (4 * t))))
  field_simp

theorem heat_mul3 (ht : 0 < t) (x y z : ℝ) :
    heat t x * heat t y * heat t z = heat t √(x ^ 2 + y ^ 2 + z ^ 2) / t / (4 * π) := by
  rw [heat_eq t x, heat_eq t y, heat_eq t z, heat_eq t √_, sq_sqrt (by positivity), div_div, mul_comm t,
    div_eq_mul_one_div _ (4 * π * t), ← heat_zero_sq ht]
  --> ⊢ heat t 0 * rexp (-(x ^ 2 / (4 * t))) * (heat t 0 * rexp (-(y ^ 2 / (4 * t)))) * (heat t 0 * rexp (-(z ^ 2 / (4 * t)))) = heat t 0 * rexp (-((x ^ 2 + y ^ 2 + z ^ 2) / (4 * t))) * heat t 0 ^ 2
  simp only [add_div, neg_add, exp_add]; /-> ⊢ … = heat t 0 * (rexp (-(x ^ 2 / (4 * t))) * rexp (-(y ^ 2 / (4 * t))) * rexp (-(z ^ 2 / (4 * t)))) * heat t 0 ^ 2 -/ ring

theorem hasDerivAt_prim (k x : ℝ) (ht : 0 < t) : HasDerivAt (fun t => exp (k * x) * erf (k * √t + x / 2 / √t))
    (exp (-k ^ 2 * t) * heat t x * (2 * k - x / t)) t := by
  have s := hasDerivAt_sqrt ht.ne'
  --> s : HasDerivAt (fun x => √x) (1 / (2 * √t)) t
  have p := sqrt_pos.2 ht
  --> p : 0 < √t
  refine (((hasDerivAt_erf _).comp t ((s.const_mul k).fun_add
    ((hasDerivAt_const t (x / 2)).fun_div s p.ne'))).const_mul _).congr_deriv ?_
  --> ⊢ rexp (k * x) * (2 / √π * rexp (-(k * √t + x / 2 / √t) ^ 2) * (k * (1 / (2 * √t)) + (0 * √t - x / 2 * (1 / (2 * √t))) / √t ^ 2)) = rexp (-k ^ 2 * t) * heat t x * (2 * k - x / t)
  rw [heat_eq, heat_zero]
  --> ⊢ … = rexp (-k ^ 2 * t) * (1 / (2 * √π * √t) * rexp (-(x ^ 2 / (4 * t)))) * (2 * k - x / t)
  have e := sq_sqrt ht.le
  --> e : √t ^ 2 = t
  generalize √t = u at p e
  --> u : ℝ;  p : 0 < u;  e : u ^ 2 = t
  --> ⊢ rexp (k * x) * (2 / √π * rexp (-(k * u + x / 2 / u) ^ 2) * (k * (1 / (2 * u)) + (0 * u - x / 2 * (1 / (2 * u))) / u ^ 2)) = rexp (-k ^ 2 * t) * (1 / (2 * √π * u) * rexp (-(x ^ 2 / (4 * t)))) * (2 * k - x / t)
  subst e
  --> ht : 0 < u ^ 2;  s : HasDerivAt (fun x => √x) (1 / (2 * √(u ^ 2))) (u ^ 2)
  --> ⊢ … = rexp (-k ^ 2 * u ^ 2) * (1 / (2 * √π * u) * rexp (-(x ^ 2 / (4 * u ^ 2)))) * (2 * k - x / u ^ 2)
  rw [show -(k * u + x / 2 / u) ^ 2 = -k ^ 2 * u ^ 2 + -(x ^ 2 / (4 * u ^ 2)) - k * x by field, exp_sub, exp_add]
  --> ⊢ rexp (k * x) * (2 / √π * (rexp (-k ^ 2 * u ^ 2) * rexp (-(x ^ 2 / (4 * u ^ 2))) / rexp (k * x)) * …) = …
  field

theorem tendsto_prim (k x : ℝ) :
    Tendsto (fun t => exp (k * x) * erf (k * √t + x / 2 / √t)) atTop (𝓝 (exp (k * x) * k.sign)) :=
  ((tendsto_erf_sign _ _).comp tendsto_sqrt_atTop).const_mul _

theorem hasInt_prim (k x p q : ℝ) (h1 : 0 ≤ k * (p + q)) (h2 : 0 ≤ x * (q - p)) :
    HasInt (Ioi 0) (fun t => exp (-k ^ 2 * t) * heat t x * (2 * (k * (p + q)) + x * (q - p) / t))
      (p * exp (k * x) * (k.sign - x.sign) + q * exp (-k * x) * (k.sign + x.sign)) := by
  have z (x) : Tendsto (fun t => exp (k * x) * erf (k * √t + x / 2 / √t)) (𝓝[>] 0) (𝓝 (exp (k * x) * x.sign)) := by
    refine (((tendsto_erf_sign x (k / 2)).comp
      ((tendsto_sqrt_atTop.comp tendsto_inv_nhdsGT_zero).atTop_div_const two_pos)).congr fun t => ?_).const_mul _
    --> t : ℝ
    --> ⊢ ((fun u => erf (x * u + k / 2 / u)) ∘ fun x => ((fun x => √x) ∘ fun x => x⁻¹) x / 2) t = erf (k * √t + x / 2 / √t)
    simp only [Function.comp, sqrt_inv]; congr 1; /-> ⊢ x * ((√t)⁻¹ / 2) + k / 2 / ((√t)⁻¹ / 2) = k * √t + x / 2 / √t -/ field
  refine (HasInt.ftc (fun t ht => ?_) (fun t ht => ?_) (((z x).const_mul p).add ((z (-x)).const_mul q))
    (((tendsto_prim k x).const_mul p).add ((tendsto_prim k (-x)).const_mul q))).congr (fun _ _ => rfl) ?_
  --> t : ℝ;  ht : t > 0
  --> ⊢ HasDerivAt (fun x_1 => p * (rexp (k * x) * erf (k * √x_1 + x / 2 / √x_1)) + q * (rexp (k * -x) * erf (k * √x_1 + -x / 2 / √x_1))) (rexp (-k ^ 2 * t) * heat t x * …) t
  · refine (((hasDerivAt_prim k x ht).const_mul p).add ((hasDerivAt_prim k (-x) ht).const_mul q)).congr_deriv ?_
    --> ⊢ p * (rexp (-k ^ 2 * t) * heat t x * (2 * k - x / t)) + q * (rexp (-k ^ 2 * t) * heat t (-x) * (2 * k - -x / t)) = rexp (-k ^ 2 * t) * heat t x * …
    rw [heat_neg]; /-> ⊢ … + q * (rexp (-k ^ 2 * t) * heat t x * (2 * k - -x / t)) = … -/ ring
  --> t : ℝ;  ht : t > 0  ⊢ 0 ≤ rexp (-k ^ 2 * t) * heat t x * (2 * (k * (p + q)) + x * (q - p) / t)
  · have := heat_nonneg t x; /-> this : 0 ≤ heat t x -/ positivity
  --> ⊢ p * (rexp (k * x) * k.sign) + q * (rexp (k * -x) * k.sign) - (p * (rexp (k * x) * x.sign) + q * (rexp (k * -x) * (-x).sign)) = … + …
  · rw [Real.sign_neg]; /-> ⊢ … - (p * (rexp (k * x) * x.sign) + q * (rexp (k * -x) * -x.sign)) = … -/ ring_nf

theorem hasInt_heat (hk : 0 < k) (x : ℝ) :
    HasInt (Ioi 0) (fun t => exp (-k ^ 2 * t) * heat t x) (exp (-k * |x|) / (2 * k)) := by
  refine (hasInt_prim k |x| (1 / (4 * k)) (1 / (4 * k)) (by positivity) (by simp)).congr (fun t _ => ?_) ?_
  --> t : ℝ;  x✝ : t ∈ Ioi 0
  --> ⊢ rexp (-k ^ 2 * t) * heat t |x| * (2 * (k * (1 / (4 * k) + 1 / (4 * k))) + |x| * (1 / (4 * k) - 1 / (4 * k)) / t) = rexp (-k ^ 2 * t) * heat t x
  · rw [heat_abs]; /-> ⊢ rexp (-k ^ 2 * t) * heat t x * … = rexp (-k ^ 2 * t) * heat t x -/ field
  --> ⊢ 1 / (4 * k) * rexp (k * |x|) * (k.sign - |x|.sign) + 1 / (4 * k) * rexp (-k * |x|) * (k.sign + |x|.sign) = rexp (-k * |x|) / (2 * k)
  · obtain h | h := (abs_nonneg x).eq_or_lt
    --> h : 0 = |x|
    · simp [← h, Real.sign_of_pos hk]; /-> ⊢ k⁻¹ * 4⁻¹ + k⁻¹ * 4⁻¹ = k⁻¹ * 2⁻¹ -/ ring
    --> h : 0 < |x|
    · rw [Real.sign_of_pos hk, Real.sign_of_pos h]; /-> ⊢ 1 / (4 * k) * rexp (k * |x|) * (1 - 1) + 1 / (4 * k) * rexp (-k * |x|) * (1 + 1) = rexp (-k * |x|) / (2 * k) -/ ring

theorem hasInt_heat_div (hk : 0 ≤ k) (hx : 0 < x) :
    HasInt (Ioi 0) (fun t => exp (-k ^ 2 * t) * (heat t x / t)) (exp (-k * x) / x) := by
  refine (hasInt_prim k x (-(1 / (2 * x))) (1 / (2 * x)) (by simp) (by rw [sub_neg_eq_add]; positivity)).congr
    (fun t _ => by field) ?_
  --> ⊢ -(1 / (2 * x)) * rexp (k * x) * (k.sign - x.sign) + 1 / (2 * x) * rexp (-k * x) * (k.sign + x.sign) = rexp (-k * x) / x
  obtain h | h := hk.eq_or_lt
  --> h : 0 = k
  · simp [← h, Real.sign_of_pos hx]; /-> ⊢ x⁻¹ * 2⁻¹ + x⁻¹ * 2⁻¹ = x⁻¹ -/ ring
  --> h : 0 < k
  · rw [Real.sign_of_pos hx, Real.sign_of_pos h]; /-> ⊢ -(1 / (2 * x)) * rexp (k * x) * (1 - 1) + 1 / (2 * x) * rexp (-k * x) * (1 + 1) = rexp (-k * x) / x -/ ring

/-- The Yukawa and Coulomb potentials, with the value 0 at the origin. -/
theorem hasInt_yukawa (hk : 0 ≤ k) (x : Fin 3 → ℝ) :
    HasInt (Ioi 0) (fun t => exp (-k ^ 2 * t) * (∏ i, heat t (x i) - if x = 0 then heat t 0 ^ 3 else 0))
      (exp (-k * √(∑ i, x i ^ 2)) / √(∑ i, x i ^ 2) / (4 * π)) := by
  by_cases h : x = 0
  --> h : x = 0
  · simpa [h] using .zero
  --> h : ¬x = 0
  obtain ⟨i, hi : _ ≠ (0 : ℝ)⟩ := Function.ne_iff.1 h
  --> i : Fin 3;  hi : x i ≠ 0
  have : 0 < ∑ i, x i ^ 2 := Finset.sum_pos' (fun _ _ => sq_nonneg _) ⟨i, by simp, by positivity⟩
  refine ((hasInt_heat_div hk (sqrt_pos.2 this)).mul (1 / (4 * π))).congr (fun t ht => ?_) (by ring)
  --> t : ℝ;  ht : t ∈ Ioi 0  ⊢ 1 / (4 * π) * (rexp (-k ^ 2 * t) * (heat t √(∑ i, x i ^ 2) / t)) = …
  rw [if_neg h, Fin.prod_univ_three, Fin.sum_univ_three, heat_mul3 ht]; /-> ⊢ 1 / (4 * π) * (rexp (-k ^ 2 * t) * (heat t √(x 0 ^ 2 + x 1 ^ 2 + x 2 ^ 2) / t)) = rexp (-k ^ 2 * t) * (heat t √(x 0 ^ 2 + x 1 ^ 2 + x 2 ^ 2) / t / (4 * π) - 0) -/ ring

theorem hasInt_erfc (hT : 0 < T) (hx : 0 < x) :
    HasInt (Ioc 0 T) (fun t => heat t x / t) ((1 - erf (x / 2 / √T)) / x) := by
  have := HasInt.ftc (fun t ht => hasDerivAt_prim 0 (-x) (hT.trans ht)) (fun t ht => by
    --> t : ℝ;  ht : t > T  ⊢ 0 ≤ rexp (-0 ^ 2 * t) * heat t (-x) * (2 * 0 - -x / t)
    have := heat_nonneg t (-x); have := hT.trans ht; simp [neg_div]; /-> this✝ : 0 ≤ heat t (-x);  this : 0 < t  ⊢ 0 ≤ heat t (-x) * (x / t) -/ positivity)
    (hasDerivAt_prim 0 (-x) hT).continuousAt.continuousWithinAt (tendsto_prim _ _)
  --> this : HasInt (Ioi T) (fun t => rexp (-0 ^ 2 * t) * heat t (-x) * (2 * 0 - -x / t)) (rexp (0 * -x) * sign 0 - (fun t => rexp (0 * -x) * erf (0 * √t + -x / 2 / √t)) T)
  refine (HasInt.diff hT (hasInt_heat_div le_rfl hx) ((this.mul (1 / x)).congr (fun t _ => ?_) rfl)).congr (by simp) ?_
  --> t : ℝ;  x✝ : t ∈ Ioi T
  --> ⊢ 1 / x * (rexp (-0 ^ 2 * t) * heat t (-x) * (2 * 0 - -x / t)) = rexp (-0 ^ 2 * t) * (heat t x / t)
  · rw [heat_neg]; /-> ⊢ 1 / x * (rexp (-0 ^ 2 * t) * heat t x * (2 * 0 - -x / t)) = rexp (-0 ^ 2 * t) * (heat t x / t) -/ field
  --> ⊢ rexp (-0 * x) / x - 1 / x * (rexp (0 * -x) * sign 0 - (fun t => rexp (0 * -x) * erf (0 * √t + -x / 2 / √t)) T) = (1 - erf (x / 2 / √T)) / x
  · simp [neg_div, erf_neg]; /-> ⊢ x⁻¹ - x⁻¹ * erf (x / 2 / √T) = (1 - erf (x / 2 / √T)) / x -/ ring

theorem hasInt_zpow (hT : 0 < T) (n : ℤ) (hn : n < -2) :
    HasInt (Ioi T) (fun t => √t ^ n) (-(√T ^ n * T) / (n / 2 + 1)) := by
  have h : (n : ℝ) / 2 < -1 := by rify at hn; /-> hn : ↑n < -2 -/ linarith
  refine HasInt.congr ⟨integrableOn_Ioi_rpow_of_lt h hT, integral_Ioi_rpow_of_lt h hT⟩ (fun t ht => ?_) ?_
  --> t : ℝ;  ht : t ∈ Ioi T  ⊢ t ^ (↑n / 2) = √t ^ n
  · simp [rpow_div_two_eq_sqrt _ (hT.trans ht).le]
  --> ⊢ -T ^ (↑n / 2 + 1) / (↑n / 2 + 1) = -(√T ^ n * T) / (↑n / 2 + 1)
  · simp [rpow_add hT, rpow_div_two_eq_sqrt _ hT.le]

theorem hasInt_inv_sq (hT : 0 < T) : HasInt (Ioi T) (fun t => (T / t) ^ 2) T := by
  have e {t} (h : 0 < t) : √t ^ (-4 : ℤ) = 1 / t ^ 2 := by nth_rw 2 [← sq_sqrt h.le]; /-> ⊢ √t ^ (-4) = 1 / (√t ^ 2) ^ 2 -/ simp [← pow_mul, zpow_ofNat]
  exact ((hasInt_zpow hT (-4) (by decide)).mul (T ^ 2)).congr (fun t ht => by rw [e (hT.trans ht)]; /-> t : ℝ;  ht : t ∈ Ioi T  ⊢ T ^ 2 * (1 / t ^ 2) = (T / t) ^ 2 -/ ring)
    (by rw [e hT]; norm_num; /-> ⊢ T ^ 2 * ((T ^ 2)⁻¹ * T) = T -/ field)

theorem hasInt_cube (hT : 0 < T) : HasInt (Ioi T) (fun t => heat t 0 ^ 3) (2 * T * heat T 0 ^ 3) := by
  refine ((hasInt_zpow hT (-3) (by decide)).mul (1 / (2 * √π) ^ 3)).congr (fun t ht => ?_) ?_ <;>
    simp [heat_zero, zpow_ofNat] <;> ring

theorem hasInt_exp (T : ℝ) (hk : 0 < k) : HasInt (Ioi T) (fun t => exp (-k * t)) (exp (-k * T) / k) :=
  ⟨exp_neg_integrableOn_Ioi T hk, by rw [integral_exp_mul_Ioi (by linarith), neg_div_neg_eq]⟩

end Cb.Ker
end
end

section -- Ker.Heat
/-! The periodic heat kernel: images, modes, truncation errors. -/

noncomputable section
namespace Cb.Ker
open Real Finset
variable {L t x d u v R T B : ℝ} {m : ℕ}

@[fun_prop] theorem measurable_pheat (L x : ℝ) : Measurable (pheat L · x) := .tsum fun _ => measurable_heat _

theorem pheat_nonneg (L t x : ℝ) : 0 ≤ pheat L t x := tsum_nonneg fun _ => heat_nonneg _ _

theorem pheat_neg (L t x : ℝ) : pheat L t (-x) = pheat L t x := by
  rw [pheat, ← (Equiv.neg ℤ).tsum_eq]
  --> ⊢ ∑' (c : ℤ), heat t (-x + ↑((Equiv.neg ℤ) c) * L) = pheat L t x
  exact tsum_congr fun n => by rw [← heat_neg]; /-> n : ℤ  ⊢ heat t (-(-x + ↑((Equiv.neg ℤ) n) * L)) = heat t (x + ↑n * L) -/ simp [add_comm]

theorem pheat_abs (L t x : ℝ) : pheat L t |x| = pheat L t x := by
  obtain h | h := abs_choice x <;> simp [h, pheat_neg]

theorem pheat_add (L t x : ℝ) (n : ℤ) : pheat L t (x + n * L) = pheat L t x := by
  rw [pheat, ← (Equiv.subRight n).tsum_eq]
  --> ⊢ ∑' (c : ℤ), heat t (x + ↑n * L + ↑((Equiv.subRight n) c) * L) = pheat L t x
  exact tsum_congr fun n => by simp [sub_mul]

theorem pheat_scale (hL : 0 < L) (t x : ℝ) : pheat 1 (t / L ^ 2) (x / L) = L * pheat L t x := by
  rw [pheat, pheat, ← tsum_mul_left]
  --> ⊢ ∑' (n : ℤ), heat (t / L ^ 2) (x / L + ↑n * 1) = ∑' (x_1 : ℤ), L * heat t (x + ↑x_1 * L)
  exact tsum_congr fun n => by rw [← heat_scale hL]; congr 1; /-> n : ℤ  ⊢ x / L + ↑n * 1 = (x + ↑n * L) / L -/ field

theorem hasSum_cosKernel (hL : 0 < L) (ht : 0 < t) (x : ℝ) :
    HasSum (fun n : ℤ => heat t (x + n * L)) (HurwitzZeta.cosKernel (x / L : ℝ) (4 * π * t / L ^ 2) / L) := by
  have p := heat_pos ht 0
  --> p : 0 < heat t 0
  have := (HurwitzZeta.hasSum_int_evenKernel (x / L) (t := (L * heat t 0) ^ 2) (by positivity)).mul_left (heat t 0)
  --> this : HasSum (fun i => heat t 0 * rexp (-π * (↑i + x / L) ^ 2 * (L * heat t 0) ^ 2)) (heat t 0 * HurwitzZeta.evenKernel (↑(x / L)) ((L * heat t 0) ^ 2))
  rw [HurwitzZeta.evenKernel_functional_equation, ← sqrt_eq_rpow, sqrt_sq (by positivity), mul_pow, heat_zero_sq ht] at this
  --> this : HasSum (fun i => heat t 0 * rexp (-π * (↑i + x / L) ^ 2 * (L ^ 2 * (1 / (4 * π * t))))) (heat t 0 * (1 / (L * heat t 0) * HurwitzZeta.cosKernel (↑(x / L)) (1 / (L ^ 2 * (1 / (4 * π * t))))))
  convert! this using 1
  --> ⊢ (fun n => heat t (x + ↑n * L)) = fun i => heat t 0 * rexp (-π * (↑i + x / L) ^ 2 * (L ^ 2 * (1 / (4 * π * t))))
  · ext n; rw [heat_eq]; congr 2; /-> n : ℤ  ⊢ -((x + ↑n * L) ^ 2 / (4 * t)) = -π * (↑n + x / L) ^ 2 * (L ^ 2 * (1 / (4 * π * t))) -/ field
  --> ⊢ … / L = heat t 0 * (1 / (L * heat t 0) * HurwitzZeta.cosKernel (↑(x / L)) (1 / (L ^ 2 * (1 / (4 * π * t)))))
  · field_simp

theorem hasSum_pheat (hL : 0 < L) (ht : 0 < t) (x : ℝ) : HasSum (fun n : ℤ => heat t (x + n * L)) (pheat L t x) :=
  (hasSum_cosKernel hL ht x).summable.hasSum

/-- Poisson summation. -/
theorem hasSum_pheat_cos (hL : 0 < L) (ht : 0 < t) (x : ℝ) :
    HasSum (fun j : ℤ => cos (2 * π * j / L * x) / L * exp (-(2 * π * j / L) ^ 2 * t)) (pheat L t x) := by
  rw [pheat, (hasSum_cosKernel hL ht x).tsum_eq]
  --> ⊢ HasSum … (HurwitzZeta.cosKernel (↑(x / L)) (4 * π * t / L ^ 2) / L)
  refine ((Complex.hasSum_re (HurwitzZeta.hasSum_int_cosKernel (x / L) (by positivity))).div_const L).congr_fun fun j => ?_
  --> j : ℤ
  --> ⊢ … = (Complex.exp (2 * ↑π * Complex.I * ↑(x / L) * ↑j) * ↑(rexp (-π * ↑j ^ 2 * (4 * π * t / L ^ 2)))).re / L
  rw [Complex.re_mul_ofReal, ← Complex.exp_ofReal_mul_I_re]
  --> ⊢ (Complex.exp (↑(2 * π * ↑j / L * x) * Complex.I)).re / L * rexp (-(2 * π * ↑j / L) ^ 2 * t) = (Complex.exp …).re * rexp (-π * ↑j ^ 2 * (4 * π * t / L ^ 2)) / L
  push_cast; /-> ⊢ (Complex.exp (2 * ↑π * ↑j / ↑L * ↑x * Complex.I)).re / L * rexp (-(2 * π * ↑j / L) ^ 2 * t) = (Complex.exp (2 * ↑π * Complex.I * (↑x / ↑L) * ↑j)).re * … / L -/ ring_nf

def coef (L x : ℝ) (j : ℕ) : ℝ := (if j = 0 then 1 else 2) * cos (2 * π * j / L * x) / L

theorem hasSum_pheat_nat (hL : 0 < L) (ht : 0 < t) (x : ℝ) :
    HasSum (fun j : ℕ => coef L x j * exp (-(2 * π * j / L) ^ 2 * t)) (pheat L t x) := by
  convert! (hasSum_pheat_cos hL ht x).nat_add_neg.sub (hasSum_ite_eq 0 L⁻¹) using 1
  --> ⊢ … = fun b => cos (2 * π * ↑↑b / L * x) / L * rexp (-(2 * π * ↑↑b / L) ^ 2 * t) + cos (2 * π * ↑(-↑b) / L * x) / L * rexp (-(2 * π * ↑(-↑b) / L) ^ 2 * t) - if b = 0 then L⁻¹ else 0
  · ext j; unfold coef; split_ifs with h <;> simp [h, neg_div]; /-> j : ℕ;  h : ¬j = 0  ⊢ 2 * cos (2 * π * ↑j / L * x) / L * rexp (-((2 * π * ↑j / L) ^ 2 * t)) = cos (2 * π * ↑j / L * x) / L * rexp (-((2 * π * ↑j / L) ^ 2 * t)) + cos (2 * π * ↑j / L * x) / L * rexp (-((2 * π * ↑j / L) ^ 2 * t)) -/ ring
  --> ⊢ pheat L t x = pheat L t x + cos (2 * π * ↑0 / L * x) / L * rexp (-(2 * π * ↑0 / L) ^ 2 * t) - L⁻¹
  · simp

theorem abs_coef_le (hL : 0 < L) (x : ℝ) (j : ℕ) : |coef L x j| ≤ 2 / L := by
  grw [coef, abs_div, abs_mul, abs_cos_le_one, abs_of_pos hL]
  --> ⊢ |if j = 0 then 1 else 2| * 1 / L ≤ 2 / L
  gcongr; /-> ⊢ |if j = 0 then 1 else 2| * 1 ≤ 2 -/ split_ifs <;> norm_num

/-- A bound for `exp (-u)`. -/
def bnd (m : ℕ) (u : ℝ) : ℝ := m.factorial / u ^ m

theorem bnd_pos (m : ℕ) (hu : 0 < u) : 0 < bnd m u := by unfold bnd; /-> ⊢ 0 < ↑m.factorial / u ^ m -/ positivity

theorem exp_le_bnd (m : ℕ) (hu : 0 < u) (h : u ≤ v) : exp (-v) ≤ bnd m u := by
  grw [← h, exp_neg, bnd, ← inv_div]
  --> ⊢ (rexp u)⁻¹ ≤ (u ^ m / ↑m.factorial)⁻¹
  exact inv_anti₀ (by positivity) (pow_div_factorial_le_exp _ hu.le m)

theorem bnd_div {n : ℕ} (hm : n ≤ m) (hu : 0 < u) (h0 : 0 ≤ v) (h1 : v ≤ 1) : bnd m (u / v) ≤ bnd m u * v ^ n := by
  have := bnd_pos m hu
  --> this : 0 < bnd m u
  grw [← pow_le_pow_of_le_one h0 h1 hm, bnd, bnd, div_pow, div_div_eq_mul_div, mul_div_right_comm]

theorem heat_le_bnd (m : ℕ) (ht : 0 < t) (hR : 0 < R) (h : R ≤ |x|) : heat t x ≤ heat t 0 * bnd m (R ^ 2 / (4 * t)) := by
  have := heat_pos ht 0
  --> this : 0 < heat t 0
  grw [heat_mono ht hR.le h, heat_eq, exp_le_bnd m (by positivity) le_rfl]

theorem tail_le {f : ℕ → ℝ} {S a : ℝ} {J : ℕ} (hm : 1 ≤ m) (hu : 0 < u) (ha : u ≤ a * J ^ 2) (hB : 0 ≤ B)
    (hf : HasSum f S) (h : ∀ n, |f n| ≤ B * exp (-(a * n ^ 2))) :
    |S - ∑ n ∈ range J, f n| ≤ 2 * J ^ 2 * B * bnd m u := by
  have hJ : 0 < J := Nat.pos_of_ne_zero fun h => by simp [h] at ha; /-> h : J = 0;  ha : u ≤ 0  ⊢ False -/ linarith
  have := bnd_pos m hu
  --> this : 0 < bnd m u
  refine (((hasSum_nat_add_iff' J).2 hf).norm_le_of_bounded
    (((hasSum_nat_add_iff' J).2 hasSum_zeta_two).mul_left (J ^ 2 * B * bnd m u)) fun n => ?_).trans ?_
  --> n : ℕ  ⊢ ‖f (n + J)‖ ≤ ↑J ^ 2 * B * bnd m u * (1 / ↑(n + J) ^ 2)
  · grw [norm_eq_abs, h, exp_le_bnd m (u := u / (J / (n + J : ℕ)) ^ 2) (by positivity)
      (by grw [ha]; exact le_of_eq (by field)), bnd_div hm hu (by positivity)]
    --> ⊢ B * (bnd m u * ((↑J / ↑(n + J)) ^ 2) ^ 1) ≤ ↑J ^ 2 * B * bnd m u * (1 / ↑(n + J) ^ 2)
    · exact le_of_eq (by ring)
    --> ⊢ (↑J / ↑(n + J)) ^ 2 ≤ 1
    · exact pow_le_one₀ (by positivity) (div_le_one_of_le₀ (by simp) (by positivity))
  --> ⊢ ↑J ^ 2 * B * bnd m u * (π ^ 2 / 6 - ∑ i ∈ range J, 1 / ↑i ^ 2) ≤ 2 * ↑J ^ 2 * B * bnd m u
  · grw [sub_le_self _ (by positivity), show π ^ 2 / 6 ≤ 2 by nlinarith [pi_pos, pi_lt_d2]]; /-> ⊢ ↑J ^ 2 * B * bnd m u * 2 ≤ 2 * ↑J ^ 2 * B * bnd m u -/ linarith

theorem pheat_near (hm : 1 ≤ m) (ht : 0 < t) (hR : 0 < R) (hL : R ≤ L) (h0 : 0 ≤ d) (h1 : d ≤ L) :
    |pheat L t d - (heat t d + heat t (L - d))| ≤ 4 * heat t 0 * bnd m (R ^ 2 / (4 * t)) := by
  have p := heat_pos ht 0
  --> p : 0 < heat t 0
  have b (n : ℕ) {x} (h : n * L ≤ |x|) : |heat t x| ≤ heat t 0 * exp (-(R ^ 2 / (4 * t) * n ^ 2)) := by
    grw [abs_of_pos (heat_pos ht _), heat_mono ht (y := n * R) (by positivity) (by grw [hL, h]), heat_eq]
    --> ⊢ heat t 0 * rexp (-((↑n * R) ^ 2 / (4 * t))) ≤ heat t 0 * rexp (-(R ^ 2 / (4 * t) * ↑n ^ 2))
    exact le_of_eq (by ring_nf)
  convert! tail_le (J := 1) (a := R ^ 2 / (4 * t)) (u := R ^ 2 / (4 * t)) (B := 2 * heat t 0) hm (by positivity) (by simp)
    (by positivity) (hasSum_pheat (hR.trans_le hL) ht d).nat_add_neg_add_one (fun n => ?_) using 1
  --> ⊢ … = |pheat L t d - ∑ n ∈ range 1, (heat t (d + ↑↑n * L) + heat t (d + ↑(-(↑n + 1)) * L))|
  · rw [← heat_neg t (L - d)]; /-> ⊢ |pheat L t d - (heat t d + heat t (-(L - d)))| = … -/ simp [sub_eq_add_neg]
  --> ⊢ 4 * heat t 0 * bnd m (R ^ 2 / (4 * t)) = 2 * ↑1 ^ 2 * (2 * heat t 0) * bnd m (R ^ 2 / (4 * t))
  · ring
  --> n : ℕ
  --> ⊢ |heat t (d + ↑↑n * L) + heat t (d + ↑(-(↑n + 1)) * L)| ≤ 2 * heat t 0 * rexp (-(R ^ 2 / (4 * t) * ↑n ^ 2))
  · grw [abs_add_le, b n (le_abs.2 (.inl (by simpa))), b n (le_abs.2 (.inr (by push_cast; linarith)))]; /-> ⊢ heat t 0 * rexp (-(R ^ 2 / (4 * t) * ↑n ^ 2)) + heat t 0 * rexp (-(R ^ 2 / (4 * t) * ↑n ^ 2)) ≤ … -/ linarith

theorem pheat_near1 (hm : 1 ≤ m) (ht : 0 < t) (hR : 0 < R) (hL : R + |d| ≤ L) :
    |pheat L t d - heat t d| ≤ 5 * heat t 0 * bnd m (R ^ 2 / (4 * t)) := by
  have z := abs_nonneg d
  --> z : 0 ≤ |d|
  have a := pheat_near (L := L) hm ht hR (by linarith) z (by linarith)
  --> a : |pheat L t |d| - (heat t |d| + heat t (L - |d|))| ≤ 4 * heat t 0 * bnd m (R ^ 2 / (4 * t))
  have b := heat_le_bnd (x := L - |d|) m ht hR (le_abs.2 (.inl (by linarith)))
  --> b : heat t (L - |d|) ≤ heat t 0 * bnd m (R ^ 2 / (4 * t))
  have := heat_pos ht (L - |d|)
  --> this : 0 < heat t (L - |d|)
  rw [pheat_abs, heat_abs] at a
  --> a : |pheat L t d - (heat t d + heat t (L - |d|))| ≤ 4 * heat t 0 * bnd m (R ^ 2 / (4 * t))
  rw [abs_le] at *
  --> a : -(4 * heat t 0 * bnd m (R ^ 2 / (4 * t))) ≤ … ∧ pheat L t d - (heat t d + heat t (L - |d|)) ≤ …
  --> ⊢ -(5 * heat t 0 * bnd m (R ^ 2 / (4 * t))) ≤ pheat L t d - heat t d ∧ pheat L t d - heat t d ≤ …
  constructor <;> linarith

theorem modes_far {a : ℕ → ℝ} {S : ℝ} {J : ℕ} (hm : 1 ≤ m) (hu : 0 < u) (hJ : u ≤ (2 * π * J / L) ^ 2 * t)
    (hf : HasSum (fun j : ℕ => a j * exp (-(2 * π * j / L) ^ 2 * t)) S) (h : ∀ j, |a j| ≤ B) :
    |S - ∑ j ∈ range J, a j * exp (-(2 * π * j / L) ^ 2 * t)| ≤ 2 * J ^ 2 * B * bnd m u :=
  tail_le (a := (2 * π / L) ^ 2 * t) hm hu (hJ.trans_eq (by ring)) ((abs_nonneg _).trans (h 0)) hf fun n => by
    --> ⊢ |a n * rexp (-(2 * π * ↑n / L) ^ 2 * t)| ≤ B * rexp (-((2 * π / L) ^ 2 * t * ↑n ^ 2))
    grw [abs_mul, h, abs_exp]; /-> ⊢ B * rexp (-(2 * π * ↑n / L) ^ 2 * t) ≤ B * rexp (-((2 * π / L) ^ 2 * t * ↑n ^ 2)) -/ exact le_of_eq (by ring_nf)

theorem pheat_far (hm : 1 ≤ m) (hL : 0 < L) (ht : 0 < t) (x : ℝ) :
    |pheat L t x - 1 / L| ≤ 4 / L * bnd m ((2 * π / L) ^ 2 * t) := by
  convert! modes_far (J := 1) (u := (2 * π / L) ^ 2 * t) hm (by positivity) (by simp)
    (hasSum_pheat_nat hL ht x) (abs_coef_le hL x) using 1
  --> ⊢ |pheat L t x - 1 / L| = |pheat L t x - ∑ j ∈ range 1, coef L x j * rexp (-(2 * π * ↑j / L) ^ 2 * t)|
  · simp [coef]
  --> ⊢ 4 / L * bnd m ((2 * π / L) ^ 2 * t) = 2 * ↑1 ^ 2 * (2 / L) * bnd m ((2 * π / L) ^ 2 * t)
  · ring

/-- Relative error of a product of three factors. -/
def err (m : ℕ) (u : ℝ) : ℝ := 3 * (1 + bnd m u) ^ 2 * bnd m u

theorem err_pos (m : ℕ) (hu : 0 < u) : 0 < err m u := by have := bnd_pos m hu; unfold err; /-> this : 0 < bnd m u  ⊢ 0 < 3 * (1 + bnd m u) ^ 2 * bnd m u -/ positivity

theorem prod_err {f g : Fin 3 → ℝ} (hm : 3 ≤ m) (hu : 0 < u) (h0 : 0 < v) (h1 : v ≤ 1) (hg : ∀ k, |g k| ≤ B)
    (hd : ∀ k, |f k - g k| ≤ B * bnd m (u / v)) : |∏ k, f k - ∏ k, g k| ≤ B ^ 3 * err m u * v ^ 3 := by
  have hB := (abs_nonneg _).trans (hg 0)
  --> hB : 0 ≤ B
  have := bnd_pos m hu
  --> this : 0 < bnd m u
  have G (k) : |g k| ≤ B * (1 + bnd m u) := by grw [hg]; /-> ⊢ B ≤ B * (1 + bnd m u) -/ nlinarith
  have F (k) : |f k| ≤ B * (1 + bnd m u) := by
    grw [← sub_add_cancel (f k) (g k), abs_add_le, hd, hg, bnd_div m.zero_le hu h0.le h1]; /-> ⊢ B * (bnd m u * v ^ 0) + B ≤ B * (1 + bnd m u) -/ linarith
  rw [show ∏ k, f k - ∏ k, g k = (f 0 - g 0) * f 1 * f 2 + (f 1 - g 1) * g 0 * f 2 + (f 2 - g 2) * g 0 * g 1 by
    simp only [Fin.prod_univ_three]; /-> ⊢ f 0 * f 1 * f 2 - g 0 * g 1 * g 2 = … -/ ring]
  --> ⊢ |(f 0 - g 0) * f 1 * f 2 + (f 1 - g 1) * g 0 * f 2 + (f 2 - g 2) * g 0 * g 1| ≤ B ^ 3 * err m u * v ^ 3
  have D (k) := (hd k).trans (mul_le_mul_of_nonneg_left (bnd_div hm hu h0.le h1) hB)
  --> D : ∀ (k : Fin 3), |f k - g k| ≤ B * (bnd m u * v ^ 3)
  grw [abs_add_le, abs_add_le]
  --> ⊢ |(f 0 - g 0) * f 1 * f 2| + |(f 1 - g 1) * g 0 * f 2| + |(f 2 - g 2) * g 0 * g 1| ≤ B ^ 3 * err m u * v ^ 3
  simp only [abs_mul]
  --> ⊢ |f 0 - g 0| * |f 1| * |f 2| + |f 1 - g 1| * |g 0| * |f 2| + |f 2 - g 2| * |g 0| * |g 1| ≤ B ^ 3 * err m u * v ^ 3
  grw [D, D, D, F 1, F 2, G 0, G 1, err]
  --> ⊢ B * (bnd m u * v ^ 3) * (B * (1 + bnd m u)) * (B * (1 + bnd m u)) + B * (bnd m u * v ^ 3) * (B * (1 + bnd m u)) * (B * (1 + bnd m u)) + B * (bnd m u * v ^ 3) * (B * (1 + bnd m u)) * (B * (1 + bnd m u)) ≤ B ^ 3 * (3 * (1 + bnd m u) ^ 2 * bnd m u) * v ^ 3
  linarith

theorem near_prod {f g : Fin 3 → ℝ} (hm : 3 ≤ m) (hR : 0 < R) (ht : t ∈ Set.Ioc 0 T) (hg : ∀ k, |g k| ≤ B * heat t 0)
    (hd : ∀ k, |f k - g k| ≤ B * heat t 0 * bnd m (R ^ 2 / (4 * t))) :
    |∏ k, f k - ∏ k, g k| ≤ (B * heat T 0) ^ 3 * err m (R ^ 2 / (4 * T)) * (t / T) := by
  obtain ⟨ht, l⟩ := ht
  --> ht : 0 < t;  l : t ≤ T
  have hT := ht.trans_le l
  --> hT : 0 < T
  have hB : 0 ≤ B := nonneg_of_mul_nonneg_left ((abs_nonneg _).trans (hg 0)) (heat_pos ht 0)
  have hu : 0 < R ^ 2 / (4 * T) := by positivity
  have l1 := (div_le_one hT).2 l
  --> l1 : t / T ≤ 1
  have := err_pos m hu
  --> this : 0 < err m (R ^ 2 / (4 * T))
  have := heat_pos hT 0
  --> this : 0 < heat T 0
  grw [prod_err hm hu (div_pos ht hT) l1 hg fun k => (hd k).trans_eq (by congr 2; /-> k : Fin 3  ⊢ R ^ 2 / (4 * t) = R ^ 2 / (4 * T) / (t / T) -/ field)]
  --> ⊢ (B * heat t 0) ^ 3 * err m (R ^ 2 / (4 * T)) * (t / T) ^ 3 ≤ …
  refine le_trans (le_of_eq ?_) (mul_le_of_le_one_right (by positivity) (sqrt_le_one.2 l1))
  --> ⊢ … = … * √(t / T)
  generalize err _ _ = e
  --> e : ℝ  ⊢ (B * heat t 0) ^ 3 * e * (t / T) ^ 3 = (B * heat T 0) ^ 3 * e * (t / T) * √(t / T)
  rw [heat_zero, heat_zero, sqrt_div ht.le, show t / T = √t ^ 2 / √T ^ 2 by rw [sq_sqrt ht.le, sq_sqrt hT.le]]
  --> ⊢ (B * (1 / (2 * √π * √t))) ^ 3 * e * (√t ^ 2 / √T ^ 2) ^ 3 = (B * (1 / (2 * √π * √T))) ^ 3 * e * (√t ^ 2 / √T ^ 2) * (√t / √T)
  field

theorem near_prod' {f g : Fin 3 → ℝ} (hm : 3 ≤ m) (hR : 0 < R) (ht : t ∈ Set.Ioc 0 T) (hg : ∀ k, |g k| ≤ B * heat t 0)
    (hd : ∀ k, |f k - g k| ≤ B * heat t 0 * bnd m (R ^ 2 / (4 * t))) :
    |∏ k, f k - ∏ k, g k| ≤ (B * heat T 0) ^ 3 * err m (R ^ 2 / (4 * T)) := by
  have h := near_prod hm hR ht hg hd
  --> h : |∏ k, f k - ∏ k, g k| ≤ (B * heat T 0) ^ 3 * err m (R ^ 2 / (4 * T)) * (t / T)
  have hT := ht.1.trans_le ht.2
  --> hT : 0 < T
  exact h.trans (mul_le_of_le_one_right (nonneg_of_mul_nonneg_left ((abs_nonneg _).trans h) (div_pos ht.1 hT))
    ((div_le_one hT).2 ht.2))

theorem far_prod {f g : Fin 3 → ℝ} (hm : 3 ≤ m) (hu : 0 < u) (hT : 0 < T) (l : T < t) (hg : ∀ k, |g k| ≤ B)
    (hd : ∀ k, |f k - g k| ≤ B * bnd m (u * t)) : |∏ k, f k - ∏ k, g k| ≤ B ^ 3 * err m (u * T) * (T / t) ^ 2 := by
  have ht := hT.trans l
  --> ht : 0 < t
  have hB := (abs_nonneg _).trans (hg 0)
  --> hB : 0 ≤ B
  have l1 := (div_le_one ht).2 l.le
  --> l1 : T / t ≤ 1
  have := err_pos m (mul_pos hu hT)
  --> this : 0 < err m (u * T)
  grw [prod_err hm (mul_pos hu hT) (div_pos hT ht) l1 hg fun k => (hd k).trans_eq (by congr 2; /-> k : Fin 3  ⊢ u * t = u * T / (T / t) -/ field),
    pow_le_pow_of_le_one (by positivity) l1 (show 2 ≤ 3 by decide)]

theorem abs_heat_le (ht : 0 < t) (x : ℝ) : |heat t x| ≤ heat t 0 := by
  rw [abs_of_pos (heat_pos ht _)]; /-> ⊢ heat t x ≤ heat t 0 -/ exact heat_mono ht le_rfl (abs_nonneg _)

theorem hasInt_const (hT : 0 < T) (c : ℝ) : HasInt (Set.Ioc 0 T) (fun _ => c) (T * c) := by
  simp [HasInt, hT.le]

/-- The periodic Green function is `1 / (4 π r) + O(1 / L)`, uniformly in the fundamental domain. -/
theorem green_regular : ∃ C, ∀ L : ℝ, 0 < L → ∀ x : Fin 3 → ℝ, (∀ k, |x k| ≤ L / 2) →
    ∃ v, HasInt (Set.Ioi 0) (fun t => ∏ k, pheat L t (x k) - ∏ k, heat t (x k) - 1 / L ^ 3) v ∧ |v| ≤ C / L := by
  suffices ∃ C, ∀ x : Fin 3 → ℝ, (∀ k, |x k| ≤ 1 / 2) →
      ∃ v, HasInt (Set.Ioi 0) (fun t => ∏ k, pheat 1 t (x k) - ∏ k, heat t (x k) - 1) v ∧ |v| ≤ C by
    --> this : ∃ C, ∀ (x : Fin 3 → ℝ), (∀ (k : Fin 3), |x k| ≤ 1 / 2) → ∃ v, HasInt (Set.Ioi 0) (fun t => ∏ k, pheat 1 t (x k) - ∏ k, heat t (x k) - 1) v ∧ |v| ≤ C
    refine this.imp fun C h L hL x hx => ?_
    --> C : ℝ
    --> h : ∀ (x : Fin 3 → ℝ), (∀ (k : Fin 3), |x k| ≤ 1 / 2) → ∃ v, HasInt (Set.Ioi 0) (fun t => ∏ k, pheat 1 t (x k) - ∏ k, heat t (x k) - 1) v ∧ |v| ≤ C
    --> L : ℝ;  hL : 0 < L;  x : Fin 3 → ℝ;  hx : ∀ (k : Fin 3), |x k| ≤ L / 2
    obtain ⟨v, i, b⟩ := h (x · / L) fun k => by rw [abs_div, abs_of_pos hL, div_le_iff₀ hL]; /-> k : Fin 3  ⊢ |x k| ≤ 1 / 2 * L -/ linarith [hx k]
    --> v : ℝ;  i : HasInt (Set.Ioi 0) (fun t => ∏ k, pheat 1 t (x k / L) - ∏ k, heat t (x k / L) - 1) v
    --> b : |v| ≤ C
    refine ⟨v / L, ((i.scale0 (sq_pos_of_pos hL)).mul (1 / L)).congr (fun t _ => ?_) (by ring), ?_⟩
    --> t : ℝ;  x✝ : t ∈ Set.Ioi 0
    --> ⊢ 1 / L * ((∏ k, pheat 1 (t / L ^ 2) (x k / L) - ∏ k, heat (t / L ^ 2) (x k / L) - 1) / L ^ 2) = …
    · simp only [pheat_scale hL, heat_scale hL, Fin.prod_univ_three]; /-> ⊢ 1 / L * ((L * pheat L t (x 0) * (L * pheat L t (x 1)) * (L * pheat L t (x 2)) - L * heat t (x 0) * (L * heat t (x 1)) * (L * heat t (x 2)) - 1) / L ^ 2) = pheat L t (x 0) * pheat L t (x 1) * pheat L t (x 2) - heat t (x 0) * heat t (x 1) * heat t (x 2) - 1 / L ^ 3 -/ field
    --> ⊢ |v / L| ≤ C / L
    · grw [abs_div, b, abs_of_pos hL]
  apply Exists.intro
  --> ⊢ ∀ (x : Fin 3 → ℝ), (∀ (k : Fin 3), |x k| ≤ 1 / 2) → ∃ v, … ∧ |v| ≤ ?w
  intro x hx
  --> x : Fin 3 → ℝ;  hx : ∀ (k : Fin 3), |x k| ≤ 1 / 2
  obtain ⟨a, ia, ba⟩ := (hasInt_const one_pos (-1)).approx (hasInt_const one_pos _)
    (f := fun t => ∏ k, pheat 1 t (x k) - ∏ k, heat t (x k) - 1) (by fun_prop) fun t ht =>
    le_trans (by simp) (near_prod' (f := (pheat 1 t <| x ·)) (g := (heat t <| x ·)) le_rfl one_half_pos ht
      (fun k => by linarith [abs_heat_le ht.1 (x k), heat_pos ht.1 0])
      fun k => pheat_near1 (by decide) ht.1 one_half_pos (by linarith [hx k]))
  --> a : ℝ;  ia : HasInt (Set.Ioc 0 1) (fun t => ∏ k, pheat 1 t (x k) - ∏ k, heat t (x k) - 1) a
  --> ba : |a - 1 * -1| ≤ 1 * ((5 * heat 1 0) ^ 3 * err 3 ((1 / 2) ^ 2 / (4 * 1)))
  obtain ⟨b, ib, bb⟩ := HasInt.zero.approx ((hasInt_inv_sq one_pos).mul _)
    (f := fun t => ∏ k, pheat 1 t (x k) - 1) (by fun_prop) fun t ht =>
    le_trans (by simp) (far_prod le_rfl (by positivity) one_pos ht (by norm_num)
      fun k => pheat_far (by decide) one_pos (one_pos.trans ht) (x k))
  --> b : ℝ;  ib : HasInt (Set.Ioi 1) (fun t => ∏ k, pheat 1 t (x k) - 1) b
  --> bb : |b - 0| ≤ (4 / 1) ^ 3 * err 3 ((2 * π / 1) ^ 2 * 1) * 1
  obtain ⟨c, ic, bc⟩ := HasInt.zero.approx (hasInt_cube one_pos) (f := fun t => ∏ k, heat t (x k)) (by fun_prop)
    fun t ht => by
      --> t : ℝ;  ht : t ∈ Set.Ioi 1  ⊢ |∏ k, heat t (x k) - 0| ≤ heat t 0 ^ 3
      grw [sub_zero, abs_prod, prod_le_prod (fun _ _ => abs_nonneg _) fun k _ => abs_heat_le (one_pos.trans ht) _]; /-> ⊢ ∏ i, heat t 0 ≤ heat t 0 ^ 3 -/ simp
  --> c : ℝ;  ic : HasInt (Set.Ioi 1) (fun t => ∏ k, heat t (x k)) c;  bc : |c - 0| ≤ 2 * 1 * heat 1 0 ^ 3
  refine ⟨_, ia.join one_pos ((ib.sub ic).congr (fun _ _ => by ring) rfl),
    le_trans ?_ (add_le_add (add_le_add_three ba bb bc) (le_refl 1))⟩
  --> ⊢ |a + (b - c)| ≤ |a - 1 * -1| + |b - 0| + |c - 0| + 1
  grind [abs]

end Cb.Ker
end
end

section -- Ker.Asy
/-! Orders of magnitude at `t → 0` and `t → ∞`, integrability, Frullani. -/

noncomputable section
namespace Cb.Ker
open Real Set
variable {σ : Bool} {f g f' g' : ℝ → ℝ} {a b n : ℤ} {c d c' d' M x : ℝ} {L : ℕ}

/-- `f = O(√t ^ n)` for small (`σ`) or large `t`. -/
def Big (σ : Bool) (f : ℝ → ℝ) (n : ℤ) : Prop :=
  Measurable f ∧ ∃ C ≥ 0, ∀ t > 0, (if σ then t ≤ 1 else 1 ≤ t) → |f t| ≤ C * √t ^ n

namespace Big

theorem congr (h : Big σ f a) (e : ∀ t, f t = g t := by intro; ring)
    (l : if σ then b ≤ a else a ≤ b := by first | decide | simp) : Big σ g b := by
  obtain rfl := funext e
  --> e : ∀ (t : ℝ), f t = f t  ⊢ Big σ f b
  obtain ⟨m, C, p, h⟩ := h
  --> m : Measurable f;  C : ℝ;  p : C ≥ 0
  --> h : ∀ t > 0, (if σ = true then t ≤ 1 else 1 ≤ t) → |f t| ≤ C * √t ^ a
  refine ⟨m, C, p, fun t ht s => (h t ht s).trans (mul_le_mul_of_nonneg_left ?_ p)⟩
  --> t : ℝ;  ht : t > 0;  s : if σ = true then t ≤ 1 else 1 ≤ t  ⊢ √t ^ a ≤ √t ^ b
  cases σ
  --> l : if false = true then b ≤ a else a ≤ b
  --> h : ∀ t > 0, (if false = true then t ≤ 1 else 1 ≤ t) → |f t| ≤ C * √t ^ a
  --> s : if false = true then t ≤ 1 else 1 ≤ t
  · exact zpow_le_zpow_right₀ (one_le_sqrt.2 s) l
  --> l : if true = true then b ≤ a else a ≤ b
  --> h : ∀ t > 0, (if true = true then t ≤ 1 else 1 ≤ t) → |f t| ≤ C * √t ^ a
  --> s : if true = true then t ≤ 1 else 1 ≤ t
  · exact zpow_le_zpow_right_of_le_one₀ (sqrt_pos.2 ht) (sqrt_le_one.2 s) l

theorem add : Big σ f a → Big σ g a → Big σ (fun t => f t + g t) a
  | ⟨m, C, p, h⟩, ⟨m', D, q, k⟩ => ⟨m.add m', C + D, by positivity, fun t ht s => by
    --> ⊢ |(fun t => f t + g t) t| ≤ (C + D) * √t ^ a
    grw [abs_add_le, h t ht s, k t ht s, add_mul]⟩

theorem mul : Big σ f a → Big σ g b → Big σ (fun t => f t * g t) (a + b)
  | ⟨m, C, p, h⟩, ⟨m', D, q, k⟩ => ⟨m.mul m', C * D, by positivity, fun t ht s => by
    --> ⊢ |(fun t => f t * g t) t| ≤ C * D * √t ^ (a + b)
    grw [abs_mul, h t ht s, k t ht s, zpow_add₀ (by positivity)]; /-> ⊢ C * √t ^ a * (D * √t ^ b) ≤ C * D * (√t ^ a * √t ^ b) -/ linarith⟩

theorem const (σ) (c : ℝ) : Big σ (fun _ => c) 0 := ⟨by fun_prop, |c|, by simp⟩

theorem smul (h : Big σ f a) (c : ℝ) : Big σ (fun t => c * f t) a := ((const σ c).mul h).congr

theorem sub (h : Big σ f a) (k : Big σ g a) : Big σ (fun t => f t - g t) a := (h.add (k.smul (-1))).congr

theorem heat0 (σ) : Big σ (heat · 0) (-1) :=
  ⟨by fun_prop, 1 / (2 * √π), by positivity, fun t ht _ => (abs_heat_le ht 0).trans_eq (by rw [heat_zero]; /-> ⊢ 1 / (2 * √π * √t) = 1 / (2 * √π) * √t ^ (-1) -/ field)⟩

theorem div (h : Big σ f a) : Big σ (fun t => f t / t) (a + -2) :=
  h.mul ⟨by fun_prop, 1, by simp, fun t ht _ => by simp [zpow_ofNat, ht.le, abs_of_pos ht]⟩

theorem int (e : ∀ t ∈ Ioc 0 1, g t = f t) (e' : ∀ t > 1, g' t = f t) :
    Big true g (-1) → Big false g' (-3) → ∃ v, HasInt (Ioi 0) f v
  | ⟨m, C, _, h⟩, ⟨m', D, _, k⟩ => by
    --> ⊢ ∃ v, HasInt (Ioi 0) f v
    have : HasInt (Ioc 0 1) (fun t => √t ^ (-1 : ℤ)) _ :=
      .congr ⟨(intervalIntegral.intervalIntegrable_rpow' (r := -1 / 2) (by norm_num)).1, rfl⟩
        (fun t ht => by simp [rpow_div_two_eq_sqrt _ ht.1.le, rpow_neg_one]) rfl
    --> this : HasInt (Ioc 0 1) (fun t => √t ^ (-1)) (∫ (t : ℝ) in Ioc 0 1, t ^ (-1 / 2))
    obtain ⟨_, i, -⟩ := HasInt.zero.approx (this.mul C) m fun t ht => by simpa using h t ht.1 ht.2
    --> i : HasInt (Ioc 0 1) g w✝
    obtain ⟨_, j, -⟩ := HasInt.zero.approx ((hasInt_zpow one_pos (-3) (by decide)).mul D) m' fun t ht => by
      --> t : ℝ;  ht : t ∈ Ioi 1  ⊢ |g' t - 0| ≤ D * √t ^ (-3)
      simpa using k t (one_pos.trans ht) (le_of_lt ht)
    --> i : HasInt (Ioc 0 1) g w✝¹;  j : HasInt (Ioi 1) g' w✝
    exact ⟨_, (i.congr e rfl).join one_pos (j.congr e' rfl)⟩

theorem hasInt (h : Big true f (-1)) (k : Big false f (-3)) : HasInt (Ioi 0) f (∫ t in Ioi 0, f t) :=
  ⟨(h.int (fun _ _ => rfl) (fun _ _ => rfl) k).choose_spec.1, rfl⟩

theorem frullani (h : Big true f 1) (k : Big false (f · - c) (-1)) : ∃ K, ∀ M ≥ 1,
    HasInt (Ioi 0) (fun t => (f (t / M ^ 2) - c * if 1 < t then 1 else 0) / t) (K - 2 * c * log M) := by
  obtain ⟨K, i⟩ := h.div.int (f := fun t => (f t - c * if 1 < t then 1 else 0) / t)
    (fun t ht => by simp [ht.2.not_gt]) (fun t ht => by simp [ht]) k.div
  --> K : ℝ;  i : HasInt (Ioi 0) (fun t => (f t - c * if 1 < t then 1 else 0) / t) K
  refine ⟨K, fun M hM => ?_⟩
  --> M : ℝ;  hM : M ≥ 1
  have l : 1 ≤ M ^ 2 := by nlinarith
  have p : 0 < M ^ 2 := by positivity
  have j : HasInt (Ioi 0) ((Ioc 1 (M ^ 2)).indicator (·⁻¹)) (2 * log M) := by
    refine ⟨((intervalIntegral.intervalIntegrable_inv (fun _ h => ne_of_mem_of_not_mem h (notMem_uIcc_of_lt one_pos p)) continuousOn_id).1.integrable_indicator
      (by simp)).integrableOn, ?_⟩
    --> ⊢ ∫ (t : ℝ) in Ioi 0, (Ioc 1 (M ^ 2)).indicator (fun x => x⁻¹) t = 2 * log M
    rw [MeasureTheory.setIntegral_indicator (by simp), inter_eq_right.2 (by grind),
      ← intervalIntegral.integral_of_le l, integral_inv_of_pos one_pos p]
    --> ⊢ log (M ^ 2 / 1) = 2 * log M
    simp
  refine ((i.scale0 p).add (j.mul (-c))).congr (fun t (ht : 0 < t) => ?_) (by ring)
  --> t : ℝ;  ht : 0 < t
  --> ⊢ (f (t / M ^ 2) - c * if 1 < t / M ^ 2 then 1 else 0) / (t / M ^ 2) / M ^ 2 + -c * (Ioc 1 (M ^ 2)).indicator (fun x => x⁻¹) t = …
  simp only [one_lt_div p, indicator, mem_Ioc]
  --> ⊢ ((f (t / M ^ 2) - c * if M ^ 2 < t then 1 else 0) / (t / M ^ 2) / M ^ 2 + -c * if 1 < t ∧ t ≤ M ^ 2 then t⁻¹ else 0) = …
  rw [div_div, div_mul_cancel₀ _ p.ne']
  --> ⊢ ((f (t / M ^ 2) - c * if M ^ 2 < t then 1 else 0) / t + -c * if 1 < t ∧ t ≤ M ^ 2 then t⁻¹ else 0) = (f (t / M ^ 2) - c * if 1 < t then 1 else 0) / t
  split_ifs <;> first | ring1 | grind

theorem mul_sub (h : Big σ (fun t => f t - g t) (n + a)) (k : Big σ g a) (h' : Big σ (fun t => f' t - g' t) (n + b))
    (k' : Big σ g' b) (l : if σ then 0 ≤ n else n ≤ 0) : Big σ (fun t => f t * f' t - g t * g' t) (n + (a + b)) := by
  have F : Big σ f a := ((h.congr (fun _ => rfl) (by simpa)).add k).congr
  exact (((add_assoc n a b) ▸ h.mul k').add ((add_left_comm a n b) ▸ F.mul h')).congr

theorem heat (σ) (hx : x ≠ 0) : Big σ (heat · x) 3 :=
  ⟨by fun_prop, 16 / √π / |x| ^ 4, by positivity, fun t ht _ => by
    --> ⊢ |(fun x_1 => Cb.heat x_1 x) t| ≤ 16 / √π / |x| ^ 4 * √t ^ 3
    grw [abs_of_pos (heat_pos ht _), heat_le_bnd 2 ht (abs_pos.2 hx) le_rfl, heat_zero, bnd]
    --> ⊢ 1 / (2 * √π * √t) * (↑(Nat.factorial 2) / (|x| ^ 2 / (4 * t)) ^ 2) ≤ 16 / √π / |x| ^ 4 * √t ^ 3
    nth_rw 2 [← sq_sqrt ht.le]; /-> ⊢ 1 / (2 * √π * √t) * (↑(Nat.factorial 2) / (|x| ^ 2 / (4 * √t ^ 2)) ^ 2) ≤ 16 / √π / |x| ^ 4 * √t ^ 3 -/ exact le_of_eq (by field_simp; /-> ⊢ ↑(Nat.factorial 2) * 4 ^ 2 = 2 * 16 -/ norm_num)⟩

theorem near (σ) (hx : |x| < M) : Big σ (fun t => pheat M t x - Cb.heat t x) 3 := by
  obtain ⟨R, hR, rfl⟩ := exists_pos_add_of_lt' hx
  --> R : ℝ;  hR : 0 < R;  hx : |x| < |x| + R  ⊢ Big σ (fun t => pheat (|x| + R) t x - Cb.heat t x) 3
  refine ⟨by fun_prop, 80 / √π / R ^ 4, by positivity, fun t ht _ => ?_⟩
  --> t : ℝ;  ht : t > 0;  x✝ : if σ = true then t ≤ 1 else 1 ≤ t
  --> ⊢ |(fun t => pheat (|x| + R) t x - Cb.heat t x) t| ≤ 80 / √π / R ^ 4 * √t ^ 3
  grw [pheat_near1 one_le_two ht hR (add_comm _ _).le, heat_zero, bnd]
  --> ⊢ 5 * (1 / (2 * √π * √t)) * (↑(Nat.factorial 2) / (R ^ 2 / (4 * t)) ^ 2) ≤ 80 / √π / R ^ 4 * √t ^ 3
  nth_rw 2 [← sq_sqrt ht.le]; /-> ⊢ 5 * (1 / (2 * √π * √t)) * (↑(Nat.factorial 2) / (R ^ 2 / (4 * √t ^ 2)) ^ 2) ≤ 80 / √π / R ^ 4 * √t ^ 3 -/ exact le_of_eq (by field_simp; /-> ⊢ 5 * ↑(Nat.factorial 2) * 4 ^ 2 = 2 * 80 -/ norm_num)

theorem far (σ) (hM : 0 < M) (x : ℝ) : Big σ (fun t => pheat M t x - 1 / M) (-4) :=
  ⟨by fun_prop, M ^ 3 / 2 / π ^ 4, by positivity, fun t ht _ => by
    --> ⊢ |(fun t => pheat M t x - 1 / M) t| ≤ M ^ 3 / 2 / π ^ 4 * √t ^ (-4)
    grw [pheat_far one_le_two hM ht, bnd]
    --> ⊢ 4 / M * (↑(Nat.factorial 2) / ((2 * π / M) ^ 2 * t) ^ 2) ≤ M ^ 3 / 2 / π ^ 4 * √t ^ (-4)
    nth_rw 1 [← sq_sqrt ht.le]; /-> ⊢ 4 / M * (↑(Nat.factorial 2) / ((2 * π / M) ^ 2 * √t ^ 2) ^ 2) ≤ M ^ 3 / 2 / π ^ 4 * √t ^ (-4) -/ exact le_of_eq (by field_simp; /-> ⊢ 4 * ↑(Nat.factorial 2) = 2 ^ 3 -/ norm_num)⟩

end Big

/-- `f ≈ g = O(√t ^ n)` at 0, and `f → c`, `g → d` at infinity. -/
structure Asy (f g : ℝ → ℝ) (c d : ℝ) (n : ℤ) : Prop where
  f0 : Big true (fun t => f t - g t) (4 + n)
  g0 : Big true g n
  f1 : Big false (f · - c) (-4)
  g1 : Big false (g · - d) (-1)

theorem Asy.mul (h : Asy f g c d a) (k : Asy f' g' c' d' b) :
    Asy (fun t => f t * f' t) (fun t => g t * g' t) (c * c') (d * d') (a + b) :=
  ⟨h.f0.mul_sub h.g0 k.f0 k.g0 (by decide), h.g0.mul k.g0,
    h.f1.mul_sub (n := -4) (.const _ c) k.f1 (.const _ c') (by decide),
    h.g1.mul_sub (n := -1) (.const _ d) k.g1 (.const _ d') (by decide)⟩

theorem Asy.lin {F G : ℝ → ℝ} {C D : ℝ} (h : Asy f g c d (-1)) (k : Asy f' g' c' d' (-1)) (p q r : ℝ)
    (e : ∀ t, F t = p * f t + q * f' t + r ∧ G t = p * g t + q * g' t + r ∧ C = p * c + q * c' + r ∧ D = p * d + q * d' + r) :
    Asy F G C D (-1) := by
  rw [funext fun t => (e t).1, funext fun t => (e t).2.1, (e 0).2.2.1, (e 0).2.2.2]
  --> ⊢ Asy (fun t => p * f t + q * f' t + r) (fun t => p * g t + q * g' t + r) (p * c + q * c' + r) (p * d + q * d' + r) (-1)
  exact ⟨((h.f0.smul p).add (k.f0.smul q)).congr, ((h.g0.smul p).add (k.g0.smul q)).add (Big.const _ r).congr,
    ((h.f1.smul p).add (k.f1.smul q)).congr, ((h.g1.smul p).add (k.g1.smul q)).congr⟩

theorem Asy.frullani (h : Asy f g c d n) (hn : 1 ≤ 4 + n := by decide) : ∃ K, ∀ M ≥ 1,
    HasInt (Ioi 0) (fun t => (f (t / M ^ 2) - g (t / M ^ 2) - (c - d) * if 1 < t then 1 else 0) / t)
      (K - 2 * (c - d) * log M) :=
  (h.f0.congr (fun _ => rfl) hn).frullani ((h.f1.congr fun _ => rfl).sub h.g1).congr

theorem asy_pheat (h1 : -M < x) (h2 : x < M) :
    Asy (pheat M · x) (fun t => (if x = 0 then 1 else 0) * heat t 0) (1 / M) 0 (-1) := by
  refine ⟨?_, (Big.heat0 _).smul _, .far _ (by linarith) x, by simpa only [sub_zero] using (Big.heat0 _).smul _⟩
  --> ⊢ Big true (fun t => pheat M t x - (if x = 0 then 1 else 0) * heat t 0) (4 + -1)
  have := Big.near true (abs_lt.2 ⟨h1, h2⟩)
  --> this : Big true (fun t => pheat M t x - heat t x) 3
  split_ifs with h
  --> h : x = 0  ⊢ Big true (fun t => pheat M t x - 1 * heat t 0) (4 + -1)
  · simpa [h] using this
  --> h : ¬x = 0  ⊢ Big true (fun t => pheat M t x - 0 * heat t 0) (4 + -1)
  · exact (this.add (.heat _ h)).congr

/-- The limits of `Theta` and `Theta0`. -/
def isPer (bc : BC) : ℝ := if bc = .per then 1 else 0
def wall (bc : BC) : ℝ := if bc = .dir then -1 / 2 else 0

theorem asy_theta (bc : BC) {x y : ℕ} (hx : x < L) (hy : y < L) :
    Asy (theta bc L · x y) (fun t => (if x = y then 1 else 0) * heat t 0) (isPer bc / L) 0 (-1) := by
  have a : (x : ℝ) + 1 ≤ L := mod_cast hx
  have b : (y : ℝ) + 1 ≤ L := mod_cast hy
  have := x.cast_nonneg (α := ℝ)
  --> this : 0 ≤ ↑x
  have := y.cast_nonneg (α := ℝ)
  --> this : 0 ≤ ↑y
  have h (M : ℝ) (h : L ≤ M) := asy_pheat (M := M) (x := x - y) (by linarith) (by linarith)
  --> h : ∀ (M : ℝ), ↑L ≤ M → Asy (fun x_1 => pheat M x_1 (↑x - ↑y)) (fun t => (if ↑x - ↑y = 0 then 1 else 0) * heat t 0) (1 / M) 0 (-1)
  simp only [sub_eq_zero, Nat.cast_inj] at h
  --> h : ∀ (M : ℝ), ↑L ≤ M → Asy (fun x_1 => pheat M x_1 (↑x - ↑y)) (fun t => (if x = y then 1 else 0) * heat t 0) (1 / M) 0 (-1)
  have k (z : ℝ) (h0 : 0 < z) (h1 : z < 2 * L) := (h (2 * L) (by linarith)).lin (asy_pheat (by linarith) h1) 1 (-1) 0
    (F := fun t => pheat (2 * L) t (x - y) - pheat (2 * L) t z) (G := fun t => (if x = y then 1 else 0) * heat t 0)
    (C := 0 / L) (D := 0) (by simp [h0.ne', sub_eq_add_neg])
  --> k : ∀ (z : ℝ), 0 < z → z < 2 * ↑L → Asy (fun t => pheat (2 * ↑L) t (↑x - ↑y) - pheat (2 * ↑L) t z) (fun t => (if x = y then 1 else 0) * heat t 0) (0 / ↑L) 0 (-1)
  cases bc
  --> ⊢ Asy (fun x_1 => theta BC.per L x_1 x y) … (isPer BC.per / ↑L) 0 (-1)
  exacts [h L le_rfl, k _ (by linarith) (by linarith), k _ (by linarith) (by linarith)]

theorem asy_Theta (bc : BC) (hL : 0 < L) : Asy (Theta bc L) (Theta0 bc L) (isPer bc) (wall bc) (-1) := by
  rify at hL
  --> hL : 0 < ↑L
  have h (M : ℝ) (h : L ≤ M) := asy_pheat (M := M) (x := 0) (by linarith) (by linarith)
  --> h : ∀ (M : ℝ), ↑L ≤ M → Asy (fun x => pheat M x 0) (fun t => (if 0 = 0 then 1 else 0) * heat t 0) (1 / M) 0 (-1)
  have k := asy_pheat (M := 2 * L) (x := L) (by linarith) (by linarith)
  --> k : Asy (fun x => pheat (2 * ↑L) x ↑L) (fun t => (if ↑L = 0 then 1 else 0) * heat t 0) (1 / (2 * ↑L)) 0 (-1)
  cases bc
  --> ⊢ Asy (Theta BC.per L) (Theta0 BC.per L) (isPer BC.per) (wall BC.per) (-1)
  · exact (h L le_rfl).lin k L 0 0 (by simp [Theta, Theta0, isPer, wall, hL.ne'])
  --> ⊢ Asy (Theta BC.anti L) (Theta0 BC.anti L) (isPer BC.anti) (wall BC.anti) (-1)
  · exact (h (2 * L) (by linarith)).lin k L (-L) 0 fun t => by simp [Theta, Theta0, isPer, wall, hL.ne']; /-> t : ℝ  ⊢ ↑L * (pheat (2 * ↑L) t 0 - pheat (2 * ↑L) t ↑L) = ↑L * pheat (2 * ↑L) t 0 + -(↑L * pheat (2 * ↑L) t ↑L) -/ ring
  --> ⊢ Asy (Theta BC.dir L) (Theta0 BC.dir L) (isPer BC.dir) (wall BC.dir) (-1)
  · exact (h (2 * L) (by linarith)).lin k L 0 (-1 / 2) fun t => by simp [Theta, Theta0, isPer, wall, hL.ne']; /-> t : ℝ  ⊢ ↑L * pheat (2 * ↑L) t 0 - 2⁻¹ = ↑L * pheat (2 * ↑L) t 0 + -1 / 2 ∧ ↑L * heat t 0 - 2⁻¹ = ↑L * heat t 0 + -1 / 2 ∧ 0 = 2⁻¹ + -1 / 2 -/ grind

theorem hasInt_G (bc : Fin 3 → BC) {L x y : Fin 3 → ℕ} (hx : ∀ k, x k < L k) (hy : ∀ k, y k < L k) :
    HasInt (Ioi 0) (fun t => (∏ k, theta (bc k) (L k) t (x k) (y k)) - (if x = y then heat t 0 ^ 3 else 0)
      - if ∀ k, bc k = .per then 1 / ∏ k, (L k : ℝ) else 0) (G bc L x y / (4 * π)) := by
  refine ⟨?_, (mul_div_cancel_left₀ _ (by positivity)).symm⟩
  --> ⊢ MeasureTheory.IntegrableOn … (Ioi 0) MeasureTheory.volume
  have a (k) := asy_theta (bc k) (hx k) (hy k)
  --> a : ∀ (k : Fin 3), Asy (fun x_1 => theta (bc k) (L k) x_1 (x k) (y k)) (fun t => (if x k = y k then 1 else 0) * heat t 0) (isPer (bc k) / ↑(L k)) 0 (-1)
  have b := ((a 0).mul (a 1)).mul (a 2)
  --> b : Asy (fun t => theta (bc 0) (L 0) t (x 0) (y 0) * theta (bc 1) (L 1) t (x 1) (y 1) * theta (bc 2) (L 2) t (x 2) (y 2)) (fun t => (if x 0 = y 0 then 1 else 0) * heat t 0 * ((if x 1 = y 1 then 1 else 0) * heat t 0) * ((if x 2 = y 2 then 1 else 0) * heat t 0)) (isPer (bc 0) / ↑(L 0) * (isPer (bc 1) / ↑(L 1)) * (isPer (bc 2) / ↑(L 2))) (0 * 0 * 0) (-1 + -1 + -1)
  refine ((((b.f0.congr fun _ => rfl).sub ((Big.const _ (∏ k, isPer (bc k) / L k)).congr fun _ => rfl)).hasInt
    (((b.f1.congr fun _ => rfl).sub ((((a 0).g1.mul (a 1).g1).mul (a 2).g1))).congr fun t => ?_)).congr (fun t _ => ?_) rfl).1
  --> t : ℝ  ⊢ (long)
  · rw [Fin.prod_univ_three]; ring
  --> t : ℝ;  x✝ : t ∈ Ioi 0
  --> ⊢ theta (bc 0) (L 0) t (x 0) (y 0) * theta (bc 1) (L 1) t (x 1) (y 1) * theta (bc 2) (L 2) t (x 2) (y 2) - (if x 0 = y 0 then 1 else 0) * heat t 0 * ((if x 1 = y 1 then 1 else 0) * heat t 0) * ((if x 2 = y 2 then 1 else 0) * heat t 0) - ∏ k, isPer (bc k) / ↑(L k) = …
  · rw [← Fin.prod_univ_three fun k => (if x k = y k then 1 else 0) * heat t 0]
    --> ⊢ … - ∏ i, (if x i = y i then 1 else 0) * heat t 0 - ∏ k, isPer (bc k) / ↑(L k) = …
    simp only [Finset.prod_mul_distrib, Finset.prod_div_distrib, isPer, Finset.prod_boole]
    --> ⊢ … - (if ∀ i ∈ Finset.univ, x i = y i then 1 else 0) * ∏ x, heat t 0 - (if ∀ i ∈ Finset.univ, bc i = BC.per then 1 else 0) / ∏ x, ↑(L x) = …
    simp [Fin.prod_univ_three, funext_iff, ite_div]

theorem G_torus : ∃ C : ℝ, ∀ (L : ℕ) (x y : Problem.Site L) (d : Fin 3 → ℝ), (∀ k, |d k| ≤ L / 2) →
    (∀ k, ∃ n : ℤ, (x k : ℝ) - y k = d k + n * L) →
    |G (fun _ => .per) (fun _ => L) (x ·) (y ·) - 1 / √(∑ k, d k ^ 2)| ≤ C / L := by
  obtain ⟨C, h⟩ := green_regular
  --> C : ℝ
  --> h : ∀ (L : ℝ), 0 < L → ∀ (x : Fin 3 → ℝ), (∀ (k : Fin 3), |x k| ≤ L / 2) → ∃ v, HasInt (Ioi 0) (fun t => ∏ k, pheat L t (x k) - ∏ k, heat t (x k) - 1 / L ^ 3) v ∧ |v| ≤ C / L
  refine ⟨4 * π * C, fun L x y d hd hn => ?_⟩
  --> L : ℕ;  x y : Problem.Site L;  d : Fin 3 → ℝ;  hd : ∀ (k : Fin 3), |d k| ≤ ↑L / 2
  --> hn : ∀ (k : Fin 3), ∃ n, ↑↑(x k) - ↑↑(y k) = d k + ↑n * ↑L  ⊢ … ≤ 4 * π * C / ↑L
  choose n hn using hn
  --> n : Fin 3 → ℤ;  hn : ∀ (k : Fin 3), ↑↑(x k) - ↑↑(y k) = d k + ↑(n k) * ↑L
  have p : (0 : ℝ) < L := mod_cast (x 0).pos
  obtain ⟨v, i, b⟩ := h L p d hd
  --> v : ℝ;  i : HasInt (Ioi 0) (fun t => ∏ k, pheat (↑L) t (d k) - ∏ k, heat t (d k) - 1 / ↑L ^ 3) v
  --> b : |v| ≤ C / ↑L
  have e (k) : (x k : ℕ) = y k ↔ d k = 0 := by
    have := hn k; have := abs_le.1 (hd k)
    --> this✝ : ↑↑(x k) - ↑↑(y k) = d k + ↑(n k) * ↑L;  this : -(↑L / 2) ≤ d k ∧ d k ≤ ↑L / 2
    have a (z : Fin L) : 0 ≤ (z : ℝ) ∧ (z : ℝ) < L := by simp
    have := a (x k); have := a (y k)
    --> this✝ : 0 ≤ ↑↑(x k) ∧ ↑↑(x k) < ↑L;  this : 0 ≤ ↑↑(y k) ∧ ↑↑(y k) < ↑L
    obtain l | l | l : n k ≤ -1 ∨ n k = 0 ∨ 1 ≤ n k := by omega
    all_goals rify at l ⊢; constructor <;> intro <;> nlinarith
  rw [G, ((i.add (hasInt_yukawa le_rfl d)).congr (fun t _ => ?_) (w := v + 1 / √(∑ k, d k ^ 2) / (4 * π)) (by simp)).2]
  --> ⊢ |4 * π * (v + 1 / √(∑ k, d k ^ 2) / (4 * π)) - 1 / √(∑ k, d k ^ 2)| ≤ 4 * π * C / ↑L
  · grw [mul_add, mul_div_cancel₀ _ (by positivity), add_sub_cancel_right, abs_mul, b, abs_of_pos (by positivity), mul_div_assoc]
  --> t : ℝ;  x✝ : t ∈ Ioi 0
  --> ⊢ ∏ k, pheat (↑L) t (d k) - ∏ k, heat t (d k) - 1 / ↑L ^ 3 + rexp (-0 ^ 2 * t) * (∏ i, heat t (d i) - if d = 0 then heat t 0 ^ 3 else 0) = (∏ k, theta BC.per L t ↑(x k) ↑(y k) - if (fun x_1 => ↑(x x_1)) = fun x => ↑(y x) then heat t 0 ^ 3 else 0) - if ∀ (k : Fin 3), BC.per = BC.per then 1 / ∏ k, ↑L else 0
  · simp [theta, hn, pheat_add, funext_iff, e]; /-> ⊢ … - (↑L ^ 3)⁻¹ + (∏ k, heat t (d k) - if ∀ (x : Fin 3), d x = 0 then heat t 0 ^ 3 else 0) = (∏ k, pheat (↑L) t (d k) - if ∀ (x : Fin 3), d x = 0 then heat t 0 ^ 3 else 0) - (↑L ^ 3)⁻¹ -/ ring

theorem frullani_pheat : ∃ K, ∀ M ≥ 1,
    HasInt (Ioi 0) (fun t => (M * pheat M t 0 - M * heat t 0 - if 1 < t then 1 else 0) / t) (K - 2 * log M) := by
  refine (asy_Theta .per one_pos).frullani.imp fun K h M hM => ?_
  --> K : ℝ
  --> h : ∀ M ≥ 1, HasInt (Ioi 0) (fun t => (Theta BC.per 1 (t / M ^ 2) - Theta0 BC.per 1 (t / M ^ 2) - (isPer BC.per - wall BC.per) * if 1 < t then 1 else 0) / t) (K - 2 * (isPer BC.per - wall BC.per) * log M)
  --> M : ℝ;  hM : M ≥ 1
  have p : 0 < M := by positivity
  simpa [Theta, Theta0, isPer, wall, ← pheat_scale p, ← heat_scale p] using h M hM

theorem logF_torus : ∃ K, ∀ L : ℕ, 0 < L → logF (fun _ => .per) (fun _ => L) = K + log L / 2 := by
  have a := asy_Theta .per one_pos
  --> a : Asy (Theta BC.per 1) (Theta0 BC.per 1) (isPer BC.per) (wall BC.per) (-1)
  obtain ⟨K, h⟩ := ((a.mul a).mul a).frullani
  --> K : ℝ
  obtain ⟨K', k⟩ := frullani_pheat
  --> K' : ℝ
  --> k : ∀ M ≥ 1, HasInt (Ioi 0) (fun t => (M * pheat M t 0 - M * heat t 0 - if 1 < t then 1 else 0) / t) (K' - 2 * log M)
  refine ⟨(K - K' - log 3) / 2, fun L hL => ?_⟩
  --> L : ℕ;  hL : 0 < L  ⊢ (logF (fun x => BC.per) fun x => L) = (K - K' - log 3) / 2 + log ↑L / 2
  have p : (0 : ℝ) < L := by positivity
  rw [logF, (((h L (mod_cast hL)).sub (k 1 le_rfl)).congr (fun t _ => ?_) rfl).2]
  --> ⊢ ((K - 2 * (isPer BC.per * isPer BC.per * isPer BC.per - wall BC.per * wall BC.per * wall BC.per) * log ↑L - (K' - 2 * log 1)) / 2 + if ∀ (k : Fin 3), BC.per = BC.per then log ((∏ k, ↑L) / 3) / 2 else 0) = (K - K' - log 3) / 2 + log ↑L / 2
  · simp [isPer, wall, log_div, hL.ne']; /-> ⊢ (K - 2 * log ↑L - K') / 2 + (3 * log ↑L - log 3) / 2 = (K - K' - log 3) / 2 + log ↑L / 2 -/ ring
  --> t : ℝ;  x✝ : t ∈ Ioi 0  ⊢ (long)
  · simp [Theta, Theta0, isPer, wall, cinf, ← pheat_scale p, ← heat_scale p]; /-> ⊢ (pheat 1 (t / ↑L ^ 2) 0 * pheat 1 (t / ↑L ^ 2) 0 * pheat 1 (t / ↑L ^ 2) 0 - heat (t / ↑L ^ 2) 0 * heat (t / ↑L ^ 2) 0 * heat (t / ↑L ^ 2) 0 - if 1 < t then 1 else 0) / t - (pheat 1 t 0 - heat t 0 - if 1 < t then 1 else 0) / t = (pheat 1 (t / ↑L ^ 2) 0 ^ 3 - heat (t / ↑L ^ 2) 0 ^ 3 - (pheat 1 t 0 - heat t 0)) / t -/ ring

end Cb.Ker
end
end

section -- Torus.Main
/-! The neutral torus and the free cube have the same pressure. -/

noncomputable section
namespace Cb.Torus
open Real Finset Problem Filter Topology Ker
variable {L l : ℕ} {t m U b : ℝ}

def Gt (L : ℕ) (x y : Site L) : ℝ := G (fun _ => .per) (fun _ => L) (x ·) (y ·)

lemma Ztor_eq : ∃ K, ∀ L : ℕ, 0 < L → Ztor L = exp (K + log L / 2) * ZS (fun s => ∑ x, charge (s x) = 0) (Gt L) :=
  logF_torus.imp fun K h L hL => by simp [Ztor, h L hL, ZS, en, Gt]

def siteMul {a b : ℕ} : Site a × Site b ≃ Site (a * b) :=
  (Equiv.arrowProdEquivProdArrow ..).symm.trans (.piCongrRight fun _ => finProdFinEquiv)

lemma fin_mem (x : Fin L) : 0 ≤ (x : ℝ) ∧ (x : ℝ) + 1 ≤ L := ⟨by simp, mod_cast x.2⟩

lemma reduce {z h : ℝ} (H : |z| ≤ h / 2) (i j : Fin 2) : ∃ (n : ℤ) (d : ℝ), d = z + (i - j - 2 * n) * h ∧ |d| ≤ h ∧
    (i = j → d = z) ∧ (i ≠ j → h / 2 ≤ |d|) := by
  refine ⟨if 0 ≤ z then if j < i then 1 else 0 else if i < j then -1 else 0, _, rfl, ?_⟩
  --> ⊢ |z + (↑↑i - ↑↑j - 2 * ↑(if 0 ≤ z then if j < i then 1 else 0 else if i < j then -1 else 0)) * h| ≤ h ∧ (i = j → z + (↑↑i - ↑↑j - 2 * ↑(if 0 ≤ z then if j < i then 1 else 0 else if i < j then -1 else 0)) * h = z) ∧ (i ≠ j → h / 2 ≤ |z + (↑↑i - ↑↑j - 2 * ↑(if 0 ≤ z then if j < i then 1 else 0 else if i < j then -1 else 0)) * h|)
  by_cases p : 0 ≤ z <;> fin_cases i <;> fin_cases j <;> simp [p] <;> grind [abs]

lemma sector_le (h : TorUp U) (hl : 0 < l) (Q : ℝ) :
    ZS (fun s => ∑ x, charge (s x) = Q) (fun x y : Site l => 1 / distance x y) ≤ exp (U * l ^ 3) := by
  obtain ⟨c, h⟩ := h
  --> c : ℝ;  h : ∀ᶠ (L : ℕ) in atTop, Even L → log (Ztor L) ≤ U * ↑L ^ 3 + c * ↑L ^ 2
  obtain ⟨C, hC⟩ := G_torus
  --> C : ℝ
  --> hC : ∀ (L : ℕ) (x y : Site L) (d : Fin 3 → ℝ), (∀ (k : Fin 3), |d k| ≤ ↑L / 2) → (∀ (k : Fin 3), ∃ n, ↑↑(x k) - ↑↑(y k) = d k + ↑n * ↑L) → |(G (fun x => BC.per) (fun x => L) (fun x_1 => ↑(x x_1)) fun x => ↑(y x)) - 1 / √(∑ k, d k ^ 2)| ≤ C / ↑L
  obtain ⟨K, hK⟩ := Ztor_eq
  --> K : ℝ
  --> hK : ∀ (L : ℕ), 0 < L → Ztor L = rexp (K + log ↑L / 2) * ZS (fun s => ∑ x, charge (s x) = 0) (Gt L)
  refine ge_of_tendsto ((Continuous.tendsto' (f := fun u => exp (U * l ^ 3 +
    u * (3 * l ^ 5 * (C + 4) + c * l ^ 2 / 2 - K / 8 * u ^ 2))) (by fun_prop) _ _ (by simp)).comp
    tendsto_inv_atTop_nhds_zero_nat) ?_
  --> ⊢ ∀ᶠ (c_1 : ℕ) in atTop, … ≤ ((fun u => rexp (U * ↑l ^ 3 + u * (3 * ↑l ^ 5 * (C + 4) + c * ↑l ^ 2 / 2 - K / 8 * u ^ 2))) ∘ fun n => (↑n)⁻¹) c_1
  filter_upwards [eventually_forall_ge_atTop.2 h, eventually_ge_atTop 2] with n h hn
  --> n : ℕ;  h : ∀ (y : ℕ), n ≤ y → Even y → log (Ztor y) ≤ U * ↑y ^ 3 + c * ↑y ^ 2;  hn : 2 ≤ n
  --> ⊢ (ZS (fun s => ∑ x, charge (s x) = Q) fun x y => 1 / distance x y) ≤ ((fun u => rexp (U * ↑l ^ 3 + u * (3 * ↑l ^ 5 * (C + 4) + c * ↑l ^ 2 / 2 - K / 8 * u ^ 2))) ∘ fun n => (↑n)⁻¹) n
  have n2 : (2 : ℝ) ≤ n := mod_cast hn
  have h := le_exp_of_log_le (h (2 * n * l) (by nlinarith) (by simp))
  --> h : Ztor (2 * n * l) ≤ rexp (U * ↑(2 * n * l) ^ 3 + c * ↑(2 * n * l) ^ 2)
  rw [hK _ (by positivity), ← le_div_iff₀' (exp_pos _), ← exp_sub] at h
  --> h : ZS (fun s => ∑ x, charge (s x) = 0) (Gt (2 * n * l)) ≤ rexp (U * ↑(2 * n * l) ^ 3 + c * ↑(2 * n * l) ^ 2 - (K + log ↑(2 * n * l) / 2))
  refine le_of_pow_le_pow_left₀ (by simp; omega) (exp_nonneg _) ((tile (K := Gt (2 * n * l)) (δ := (C + 4) / (2 * n * l))
    ((((Equiv.prodComm ..).trans siteMul).prodCongr (.refl _)).trans siteMul) (· 0 = 0) ?_ Q fun b i j x y => ?_).trans ?_)
  --> ⊢ ∑ i, sg (decide (i 0 = 0)) = 0
  · norm_num [← (Fin.consEquiv _).sum_comp, Fintype.sum_prod_type, sg]
  --> b : Site n;  i j : Site 2;  x y : Site l
  --> ⊢ |Gt (2 * n * l) (((((Equiv.prodComm (Site n) (Site 2)).trans siteMul).prodCongr (Equiv.refl (Site l))).trans siteMul) ((b, i), x)) (((((Equiv.prodComm (Site n) (Site 2)).trans siteMul).prodCongr (Equiv.refl (Site l))).trans siteMul) ((b, j), y)) - if i = j then 1 / distance x y else 0| ≤ (C + 4) / (2 * ↑n * ↑l)
  · choose N d h1 h2 h3 h4 using fun k => reduce (z := x k - y k) (h := n * l)
      (by grw [← n2]; grind [abs, fin_mem (x k), fin_mem (y k)]) (i k) (j k)
    --> N : Fin 3 → ℤ;  d : Fin 3 → ℝ
    --> h1 : ∀ (k : Fin 3), d k = ↑↑(x k) - ↑↑(y k) + (↑↑(i k) - ↑↑(j k) - 2 * ↑(N k)) * (↑n * ↑l)
    --> h2 : ∀ (k : Fin 3), |d k| ≤ ↑n * ↑l;  h3 : ∀ (k : Fin 3), i k = j k → d k = ↑↑(x k) - ↑↑(y k)
    --> h4 : ∀ (k : Fin 3), i k ≠ j k → ↑n * ↑l / 2 ≤ |d k|
    refine (abs_sub_le _ _ _).trans (le_trans (add_le_add (hC _ _ _ d (fun k => by push_cast; /-> k : Fin 3  ⊢ |d k| ≤ 2 * ↑n * ↑l / 2 -/ linarith [h2 k])
      fun k => ⟨N k, by simp [siteMul, h1]; ring⟩) (?_ : _ ≤ 1 / (n * l / 2 : ℝ))) (le_of_eq (by push_cast; /-> ⊢ C / (2 * ↑n * ↑l) + 1 / (↑n * ↑l / 2) = (C + 4) / (2 * ↑n * ↑l) -/ field)))
    --> ⊢ |1 / √(∑ k, d k ^ 2) - if i = j then 1 / distance x y else 0| ≤ 1 / (↑n * ↑l / 2)
    split_ifs with e
    --> e : i = j  ⊢ |1 / √(∑ k, d k ^ 2) - 1 / distance x y| ≤ 1 / (↑n * ↑l / 2)
    · simp [distance, h3, e]; /-> ⊢ 0 ≤ 2 / (↑n * ↑l) -/ positivity
    --> e : ¬i = j  ⊢ |1 / √(∑ k, d k ^ 2) - 0| ≤ 1 / (↑n * ↑l / 2)
    obtain ⟨k, hk⟩ := Function.ne_iff.1 e
    --> k : Fin 3;  hk : i k ≠ j k
    rw [sub_zero, abs_of_nonneg (by positivity)]
    --> ⊢ 1 / √(∑ k, d k ^ 2) ≤ 1 / (↑n * ↑l / 2)
    gcongr
    --> ⊢ ↑n * ↑l / 2 ≤ √(∑ k, d k ^ 2)
    exact (h4 k hk).trans (abs_le_sqrt (single_le_sum (fun k _ => sq_nonneg (d k)) (mem_univ k)))
  --> ⊢ rexp (3 / 4 * (↑(Fintype.card (Site n)) * (↑(Fintype.card (Site 2)) * ↑(Fintype.card (Site l))) ^ 2 * ((C + 4) / (2 * ↑n * ↑l)))) * ZS (fun s => ∑ x, charge (s x) = 0) (Gt (2 * n * l)) ≤ … ^ Fintype.card (Site n × Site 2)
  · grw [h, ← log_natCast_nonneg, Function.comp, ← exp_nat_mul, ← exp_add]
    --> ⊢ rexp (3 / 4 * … + (U * ↑(2 * n * l) ^ 3 + c * ↑(2 * n * l) ^ 2 - (K + 0 / 2))) ≤ rexp (↑(Fintype.card (Site n × Site 2)) * (U * ↑l ^ 3 + (↑n)⁻¹ * (… - K / 8 * (↑n)⁻¹ ^ 2)))
    simp; apply le_of_eq; /-> ⊢ 3 / 4 * (↑n ^ 3 * (8 * ↑l ^ 3) ^ 2 * ((C + 4) / (2 * ↑n * ↑l))) + (U * (2 * ↑n * ↑l) ^ 3 + c * (2 * ↑n * ↑l) ^ 2 - K) = ↑n ^ 3 * 8 * (U * ↑l ^ 3 + (↑n)⁻¹ * (… - K / 8 * (↑n ^ 2)⁻¹)) -/ field

lemma partition_pos (L) : 0 < partition L := sum_pos (fun s _ => mul_pos (wt_pos s) (exp_pos _)) univ_nonempty

lemma partition_le (h : TorUp U) (hl : 0 < l) : log (partition l) / l ^ 3 ≤ U + 6 / l := by
  have : partition l = ∑ Q ∈ Icc (-l ^ 3 : ℤ) (l ^ 3),
      ZS (fun s => ∑ x, charge (s x) = Q) fun x y : Site l => 1 / distance x y := by
    simp only [partition_eq, ZS]
    --> ⊢ ∑ s, (if ⊤ s then ∏ x, activity (s x) else 0) * rexp (-(3 / 4) * en (fun x y => 1 / distance x y) s) = ∑ Q ∈ Icc (-↑l ^ 3) (↑l ^ 3), ∑ x, (if ∑ x_1, charge (x x_1) = ↑Q then ∏ x_1, activity (x x_1) else 0) * rexp (-(3 / 4) * en (fun x y => 1 / distance x y) x)
    rw [sum_comm]
    --> ⊢ … = ∑ y, ∑ x ∈ Icc (-↑l ^ 3) (↑l ^ 3), (if ∑ x, charge (y x) = ↑x then ∏ x, activity (y x) else 0) * rexp (-(3 / 4) * en (fun x y => 1 / distance x y) y)
    congr! 1 with s
    --> s : Site l → Fin 3;  a✝ : s ∈ univ
    --> ⊢ … = ∑ x ∈ Icc (-↑l ^ 3) (↑l ^ 3), (if ∑ x, charge (s x) = ↑x then ∏ x, activity (s x) else 0) * rexp (-(3 / 4) * en (fun x y => 1 / distance x y) s)
    have : ∀ a, ∃ z : ℤ, charge a = z := by simp [Fin.forall_fin_succ, charge]; /-> ⊢ (∃ z, 0 = ↑z) ∧ (∃ z, 1 = ↑z) ∧ ∃ z, -1 = ↑z -/ exact ⟨⟨0, by simp⟩, ⟨1, by simp⟩, -1, by simp⟩
    choose z hz using this
    --> z : Fin 3 → ℤ;  hz : ∀ (a : Fin 3), charge a = ↑(z a)
    have : |∑ x, charge (s x)| ≤ (l ^ 3 : ℤ) := by grw [abs_sum_le_sum_abs, abs_charge]; /-> ⊢ ∑ i, 1 ≤ ↑(↑l ^ 3) -/ simp
    simp only [hz, ← Int.cast_sum, Int.cast_inj, ← Int.cast_abs, Int.cast_le] at this ⊢
    --> this : |∑ x, z (s x)| ≤ ↑l ^ 3
    --> ⊢ … = ∑ x ∈ Icc (-↑l ^ 3) (↑l ^ 3), (if ∑ x, z (s x) = x then ∏ x, activity (s x) else 0) * …
    simp [abs_le.1 this]
  have l0 : (0 : ℝ) < l := by positivity
  grw [div_le_iff₀ (by positivity), log_le_iff_le_exp (partition_pos l), this, sector_le h hl, add_mul, exp_add,
    sum_const, nsmul_eq_mul', ← Int.cast_natCast (card _), Int.card_Icc_of_le _ _ (by linarith [pow_nonneg (Int.natCast_nonneg l) 3])]
  --> ⊢ rexp (U * ↑l ^ 3) * ↑(↑l ^ 3 + 1 - -↑l ^ 3) ≤ rexp (U * ↑l ^ 3) * rexp (6 / ↑l * ↑l ^ 3)
  gcongr
  --> ⊢ ↑(↑l ^ 3 + 1 - -↑l ^ 3) ≤ rexp (6 / ↑l * ↑l ^ 3)
  have : (l : ℝ) ≤ l * l := mod_cast l.le_mul_self
  grw [← show (3 : ℕ) * (2 * l) ≤ (6 / l * l ^ 3 : ℝ) by field_simp; push_cast; nlinarith, exp_nat_mul, ← add_one_le_exp]
  --> ⊢ ↑(↑l ^ 3 + 1 - -↑l ^ 3) ≤ (2 * ↑l + 1) ^ 3
  push_cast; /-> ⊢ ↑l ^ 3 + 1 - -↑l ^ 3 ≤ (2 * ↑l + 1) ^ 3 -/ nlinarith

lemma psd_mul {X} [Fintype X] {K : X → X → ℝ} (hL : 0 < L) (ht : 0 < t) (a : X → ℝ)
    (h : ∀ q : X → ℝ, 0 ≤ ∑ x, ∑ y, q x * q y * K x y) (q : X → ℝ) :
    0 ≤ ∑ x, ∑ y, q x * q y * (K x y * pheat L t (a x - a y)) := by
  refine (hasSum_sum fun x _ => hasSum_sum fun y _ =>
    ((hasSum_pheat_cos (by positivity) ht _).mul_left _).mul_left _).nonneg fun j => ?_
  --> j : ℤ
  --> ⊢ 0 ≤ ∑ i, ∑ i_1, q i * q i_1 * (K i i_1 * (cos (2 * π * ↑j / ↑L * (a i - a i_1)) / ↑L * rexp (-(2 * π * ↑j / ↑L) ^ 2 * t)))
  generalize 2 * π * j / L = k
  --> k : ℝ  ⊢ 0 ≤ ∑ i, ∑ i_1, q i * q i_1 * (K i i_1 * (cos (k * (a i - a i_1)) / ↑L * rexp (-k ^ 2 * t)))
  convert! mul_nonneg (a := exp (-k ^ 2 * t) / L) (by positivity)
    (add_nonneg (h fun x => q x * cos (k * a x)) (h fun x => q x * sin (k * a x))) using 1
  --> ⊢ … = rexp (-k ^ 2 * t) / ↑L * (∑ x, ∑ y, q x * cos (k * a x) * (q y * cos (k * a y)) * K x y + ∑ x, ∑ y, q x * sin (k * a x) * (q y * sin (k * a y)) * K x y)
  simp only [← sum_add_distrib, mul_sum, mul_sub, cos_sub]
  --> ⊢ ∑ x, ∑ x_1, q x * q x_1 * (K x x_1 * ((cos (k * a x) * cos (k * a x_1) + sin (k * a x) * sin (k * a x_1)) / ↑L * rexp (-k ^ 2 * t))) = ∑ x, ∑ i, rexp (-k ^ 2 * t) / ↑L * (q x * cos (k * a x) * (q i * cos (k * a i)) * K x i + q x * sin (k * a x) * (q i * sin (k * a i)) * K x i)
  congr! 2; /-> x✝¹ : X;  a✝¹ : x✝¹ ∈ univ;  x✝ : X;  a✝ : x✝ ∈ univ  ⊢ q x✝¹ * q x✝ * (K x✝¹ x✝ * ((cos (k * a x✝¹) * cos (k * a x✝) + sin (k * a x✝¹) * sin (k * a x✝)) / ↑L * rexp (-k ^ 2 * t))) = rexp (-k ^ 2 * t) / ↑L * (q x✝¹ * cos (k * a x✝¹) * (q x✝ * cos (k * a x✝)) * K x✝¹ x✝ + q x✝¹ * sin (k * a x✝¹) * (q x✝ * sin (k * a x✝)) * K x✝¹ x✝) -/ ring

lemma heat_le_pheat (hL : 0 < L) (ht : 0 < t) (x : ℝ) : heat t x ≤ pheat L t x := by
  simpa using le_hasSum (hasSum_pheat (L := L) (by positivity) ht x) 0 fun _ _ => heat_nonneg _ _

lemma pheat_le {M d : ℝ} (ht : 0 < t) (h : |d| < M) :
    pheat M t d ≤ heat t d + 160 * heat t 0 * t ^ 2 * (1 / (M - |d|) ^ 2 * (1 / (M - |d|) ^ 2)) := by
  grw [← sub_le_iff_le_add', le_abs_self (_ - heat t d), pheat_near1 one_le_two ht (sub_pos.2 h) (by simp), bnd]
  --> ⊢ 5 * heat t 0 * (↑(Nat.factorial 2) / ((M - |d|) ^ 2 / (4 * t)) ^ 2) ≤ …
  apply le_of_eq; field_simp; norm_num; /-> ⊢ 5 * heat t 0 * 2 * 16 / (M - |d|) ^ 4 = heat t 0 * 160 / (M - |d|) ^ 4 -/ ring

lemma images (hL : 0 < L) (ht : 0 < t) :
    ∑ x : Site L, ∑ y : Site L, |∏ k, heat t (x k - y k) - ∏ k, pheat L t (x k - y k)| ≤
      7680 * L ^ 2 * (heat t 0 ^ 3 * t ^ 2 * (1 + 2720 * t ^ 2) ^ 2) := by
  have p := heat_pos ht 0
  --> p : 0 < heat t 0
  have e (f : ℝ → ℝ) : ∑ x : Site L, ∑ y : Site L, ∏ k, f (x k - y k) = (∑ x : Fin L, ∑ y : Fin L, f (x - y)) ^ 3 := by
    simp only [Fintype.sum_pow, Fintype.prod_sum]
  simp only [abs_of_nonpos (sub_nonpos.2 (prod_le_prod (s := (univ : Finset (Fin 3))) (fun _ _ => heat_nonneg _ _)
    fun _ _ => heat_le_pheat hL ht _)), neg_sub, sum_sub_distrib, e]
  --> ⊢ (∑ x, ∑ y, pheat (↑L) t (↑↑x - ↑↑y)) ^ 3 - (∑ x, ∑ y, heat t (↑↑x - ↑↑y)) ^ 3 ≤ …
  let w (x : Fin L) : ℝ := 1 / (x + 1) ^ 2
  have hw : ∑ x, w x ≤ 2 := by
    simpa [← Ico_add_one_left_eq_Ioo, sum_Ico_eq_sum_range, sum_range, w, add_comm] using sum_Ioo_inv_sq_le (α := ℝ) 0 (L + 1)
  have hv (x y : Fin L) : 1 / (L - |(x - y : ℝ)|) ^ 2 ≤ w x + w x.rev := by
    have := fin_mem y
    --> this : 0 ≤ ↑↑y ∧ ↑↑y + 1 ≤ ↑L
    obtain h | h := abs_choice (x - y : ℝ)
    --> h : |↑↑x - ↑↑y| = ↑↑x - ↑↑y
    · refine le_add_of_nonneg_of_le (by positivity) ?_; unfold w; gcongr; simp [h]; /-> ⊢ ↑L - (↑↑x + 1) + 1 ≤ ↑L - (↑↑x - ↑↑y) -/ linarith
    --> h : |↑↑x - ↑↑y| = -(↑↑x - ↑↑y)
    · refine le_add_of_le_of_nonneg ?_ (by positivity); unfold w; gcongr; /-> ⊢ ↑↑x + 1 ≤ ↑L - |↑↑x - ↑↑y| -/ linarith
  have a : ∑ x : Fin L, ∑ y : Fin L, pheat L t (x - y) ≤
      ∑ x : Fin L, ∑ y : Fin L, (heat t (x - y) + 160 * heat t 0 * t ^ 2 * ((w x + w x.rev) * (w y + w y.rev))) := by
    gcongr with x _ y
    --> x : Fin L;  a✝¹ : x ∈ univ;  y : Fin L;  a✝ : y ∈ univ
    --> ⊢ pheat (↑L) t (↑↑x - ↑↑y) ≤ heat t (↑↑x - ↑↑y) + 160 * heat t 0 * t ^ 2 * ((w x + w x.rev) * (w y + w y.rev))
    grw [pheat_le ht (by grind [abs, fin_mem x, fin_mem y]), ← hv x y, ← hv y x, abs_sub_comm]
  simp only [sum_add_distrib, ← mul_sum, ← sum_mul, Fin.rev_bijective.sum_comp] at a
  --> a : ∑ x, ∑ y, pheat (↑L) t (↑↑x - ↑↑y) ≤ ∑ x, ∑ x_1, heat t (↑↑x - ↑↑x_1) + 160 * heat t 0 * t ^ 2 * ((∑ x, w x + ∑ x, w x) * (∑ x, w x + ∑ x, w x))
  have b : ∑ x : Fin L, ∑ y : Fin L, heat t (x - y) ≤ ∑ x : Fin L, pheat 1 t 0 := sum_le_sum fun x _ =>
    hasSum_le_inj (fun y : Fin L => (x - y : ℤ)) (fun _ _ => by grind) (fun _ _ => heat_nonneg _ _) (by simp)
      (hasSum_fintype _) (hasSum_pheat one_pos ht 0)
  grw [pheat_le ht (by simp)] at b
  --> b : ∑ x, ∑ y, heat t (↑↑x - ↑↑y) ≤ ∑ x, (heat t 0 + 160 * heat t 0 * t ^ 2 * (1 / (1 - |0|) ^ 2 * (1 / (1 - |0|) ^ 2)))
  have a0 : 0 ≤ ∑ x : Fin L, ∑ y : Fin L, pheat L t (x - y) := by unfold pheat heat; /-> ⊢ 0 ≤ ∑ x, ∑ y, ∑' (n : ℤ), rexp (-(↑↑x - ↑↑y + ↑n * ↑L) ^ 2 / (4 * t)) / √(4 * π * t) -/ positivity
  have b0 : 0 ≤ ∑ x : Fin L, ∑ y : Fin L, heat t (x - y) := by unfold heat; /-> ⊢ 0 ≤ ∑ x, ∑ y, rexp (-(↑↑x - ↑↑y) ^ 2 / (4 * t)) / √(4 * π * t) -/ positivity
  generalize ∑ x : Fin L, ∑ y : Fin L, heat t (x - y) = B at *
  --> B : ℝ;  a : ∑ x, ∑ y, pheat (↑L) t (↑↑x - ↑↑y) ≤ B + …
  --> b : B ≤ ∑ x, (heat t 0 + 160 * heat t 0 * t ^ 2 * (1 / (1 - |0|) ^ 2 * (1 / (1 - |0|) ^ 2)))
  --> b0 : 0 ≤ B
  --> ⊢ (∑ x, ∑ y, pheat (↑L) t (↑↑x - ↑↑y)) ^ 3 - B ^ 3 ≤ 7680 * ↑L ^ 2 * (heat t 0 ^ 3 * t ^ 2 * (1 + 2720 * t ^ 2) ^ 2)
  grw [a, hw, hw, show ∀ E ≥ 0, (B + E) ^ 3 - B ^ 3 ≤ 3 * E * (B + L * E) ^ 2 from fun E h => by
    --> E : ℝ;  h : E ≥ 0  ⊢ (B + E) ^ 3 - B ^ 3 ≤ 3 * E * (B + ↑L * E) ^ 2
    grw [← Nat.succ_le_of_lt hL]; push_cast; linarith [show 0 ≤ E ^ 2 * (3 * B + 2 * E) by positivity], b]
  --> ⊢ 3 * (160 * heat t 0 * t ^ 2 * ((2 + 2) * (2 + 2))) * (∑ x, (heat t 0 + 160 * heat t 0 * t ^ 2 * (1 / (1 - |0|) ^ 2 * (1 / (1 - |0|) ^ 2))) + ↑L * (160 * heat t 0 * t ^ 2 * ((2 + 2) * (2 + 2)))) ^ 2 ≤ …
  · simp; /-> ⊢ … * (↑L * heat t 0 + ↑L * (160 * heat t 0 * t ^ 2) + …) ^ 2 ≤ … -/ linarith
  --> ⊢ 160 * heat t 0 * t ^ 2 * ((2 + 2) * (2 + 2)) ≥ 0
  · positivity

lemma hasInt_self : ∃ c, ∀ m > 0, HasInt (Set.Ioi 0) (fun t => (1 - exp (-m ^ 2 * t)) * heat t 0 ^ 3) (m * c) := by
  have b (σ) : Big σ (fun t => 1 - exp (-t)) (if σ then 2 else 0) := ⟨by fun_prop, 1, by simp, fun t ht _ => by
    --> σ : Bool;  t : ℝ;  ht : t > 0;  x✝ : if σ = true then t ≤ 1 else 1 ≤ t
    --> ⊢ |(fun t => 1 - rexp (-t)) t| ≤ 1 * √t ^ if σ = true then 2 else 0
    rw [abs_of_pos (by simpa)]; cases σ <;> simp [ht.le, exp_nonneg, zpow_ofNat]; /-> x✝ : if true = true then t ≤ 1 else 1 ≤ t  ⊢ 1 ≤ t + rexp (-t) -/ linarith [add_one_le_exp (-t)]⟩
  have k (σ) := (((b σ).mul (.heat0 _)).mul (.heat0 _)).mul (.heat0 _)
  --> k : ∀ (σ : Bool), Big σ (fun t => (1 - rexp (-t)) * heat t 0 * heat t 0 * heat t 0) ((if σ = true then 2 else 0) + -1 + -1 + -1)
  refine ⟨_, fun m hm => (((Big.hasInt (f := fun t => (1 - exp (-t)) * heat t 0 ^ 3) (k _).congr (k _).congr).scale0
    (sq_pos_of_pos (inv_pos.2 hm))).mul m).congr (fun t _ => ?_) rfl⟩
  --> m : ℝ;  hm : m > 0;  t : ℝ;  x✝ : t ∈ Set.Ioi 0
  --> ⊢ m * ((1 - rexp (-(t / m⁻¹ ^ 2))) * heat (t / m⁻¹ ^ 2) 0 ^ 3 / m⁻¹ ^ 2) = …
  rw [← zero_div m⁻¹, heat_scale (inv_pos.2 hm), zero_div]
  --> ⊢ m * ((1 - rexp (-(t / m⁻¹ ^ 2))) * (m⁻¹ * heat t 0) ^ 3 / m⁻¹ ^ 2) = (1 - rexp (-m ^ 2 * t)) * heat t 0 ^ 3
  field_simp

lemma hasInt_images (hm : 0 < m) :
    ∃ c, HasInt (Set.Ioi 0) (fun t => exp (-m * t) * (heat t 0 ^ 3 * t ^ 2 * (1 + 2720 * t ^ 2) ^ 2)) c := by
  have h (n : ℕ) : HasInt _ _ _ :=
    ⟨integrableOn_rpow_mul_exp_neg_mul_rpow (s := n / 2) (by linarith [n.cast_nonneg (α := ℝ)]) one_pos hm, rfl⟩
  --> h : ∀ (n : ℕ), HasInt (Set.Ioi 0) (fun x => x ^ (↑n / 2) * rexp (-m * x ^ 1)) (∫ (t : ℝ) in Set.Ioi 0, t ^ (↑n / 2) * rexp (-m * t ^ 1))
  refine ⟨_, ((((h 1).add ((h 5).mul 5440)).add ((h 9).mul (2720 ^ 2))).mul (1 / (2 * √π) ^ 3)).congr (fun t ht => ?_) rfl⟩
  --> t : ℝ;  ht : t ∈ Set.Ioi 0
  --> ⊢ 1 / (2 * √π) ^ 3 * (t ^ (↑1 / 2) * rexp (-m * t ^ 1) + 5440 * (t ^ (↑5 / 2) * rexp (-m * t ^ 1)) + 2720 ^ 2 * (t ^ (↑9 / 2) * rexp (-m * t ^ 1))) = …
  simp only [rpow_div_two_eq_sqrt _ (le_of_lt ht), rpow_natCast, rpow_one, heat_zero]
  --> ⊢ 1 / (2 * √π) ^ 3 * (√t ^ 1 * rexp (-m * t) + 5440 * (√t ^ 5 * rexp (-m * t)) + 2720 ^ 2 * (√t ^ 9 * rexp (-m * t))) = rexp (-m * t) * ((1 / (2 * √π * √t)) ^ 3 * t ^ 2 * (1 + 2720 * t ^ 2) ^ 2)
  have := sqrt_pos.2 ht
  --> this : 0 < √t
  rw [← congr($(sq_sqrt (le_of_lt ht)) ^ 2)]; /-> ⊢ … = rexp (-m * t) * ((1 / (2 * √π * √t)) ^ 3 * (√t ^ 2) ^ 2 * (1 + 2720 * (√t ^ 2) ^ 2) ^ 2) -/ field

lemma energy_le : ∃ c, ∀ m > 0, ∃ c', ∀ L > 0, ∀ s : Site L → Fin 3, ∑ x, charge (s x) = 0 →
    en (fun x y => exp (-m * distance x y) / distance x y) s ≤ en (Gt L) s + 4 * π * (m * c * L ^ 3 + c' * L ^ 2) := by
  obtain ⟨c, hc⟩ := hasInt_self
  --> c : ℝ;  hc : ∀ m > 0, HasInt (Set.Ioi 0) (fun t => (1 - rexp (-m ^ 2 * t)) * heat t 0 ^ 3) (m * c)
  refine ⟨c, fun m hm => ?_⟩
  --> m : ℝ;  hm : m > 0
  obtain ⟨c', hc'⟩ := hasInt_images (sq_pos_of_pos hm)
  --> c' : ℝ
  --> hc' : HasInt (Set.Ioi 0) (fun t => rexp (-m ^ 2 * t) * (heat t 0 ^ 3 * t ^ 2 * (1 + 2720 * t ^ 2) ^ 2)) c'
  refine ⟨7680 * c', fun L hL s hs => ?_⟩
  --> L : ℕ;  hL : L > 0;  s : Site L → Fin 3;  hs : ∑ x, charge (s x) = 0
  --> ⊢ … ≤ en (Gt L) s + 4 * π * (m * c * ↑L ^ 3 + 7680 * c' * ↑L ^ 2)
  have I {f : Site L → Site L → ℝ → ℝ} {K : Site L → Site L → ℝ} (h : ∀ x y, HasInt (Set.Ioi 0) (f x y) (K x y / (4 * π))) :
      HasInt (Set.Ioi 0) (fun t => en (f · · t) s) (en K s / (4 * π)) := by
    simp only [en, sum_div, mul_div_assoc]
    --> ⊢ HasInt (Set.Ioi 0) (fun t => ∑ x, ∑ x_1, charge (s x) * charge (s x_1) * f x x_1 t) (∑ x, ∑ x_1, charge (s x) * charge (s x_1) * (K x x_1 / (4 * π)))
    exact .sum _ fun x _ => .sum _ fun y _ => (h x y).mul _
  have := ((((I (K := Gt L) fun x y => hasInt_G _ (x · |>.2) (y · |>.2)).sub
    (I fun x y => hasInt_yukawa hm.le fun k => x k - y k)).add ((hc m hm).mul (L ^ 3))).add (hc'.mul (7680 * L ^ 2))).2
  replace := (MeasureTheory.setIntegral_nonneg measurableSet_Ioi fun t (ht : 0 < t) => ?_).trans_eq this
  --> this : 0 ≤ en (Gt L) s / (4 * π) - en (fun x y => rexp (-m * √(∑ i, (↑↑(x i) - ↑↑(y i)) ^ 2)) / √(∑ i, (↑↑(x i) - ↑↑(y i)) ^ 2)) s / (4 * π) + ↑L ^ 3 * (m * c) + 7680 * ↑L ^ 2 * c'
  · linear_combination (norm := (unfold distance; field_simp; linarith)) 4 * π * this
  --> t : ℝ;  ht : 0 < t  ⊢ (long)
  have p := heat_pos ht 0
  --> p : 0 < heat t 0  ⊢ (long)
  have e0 := exp_pos (-m ^ 2 * t)
  --> e0 : 0 < rexp (-m ^ 2 * t)  ⊢ (long)
  have e1 : 0 ≤ 1 - exp (-m ^ 2 * t) := by simp; /-> ⊢ 0 ≤ m ^ 2 * t -/ positivity
  generalize exp _ = e at *
  --> e : ℝ;  e0 : 0 < e;  e1 : 0 ≤ 1 - e  ⊢ (long)
  have h1 := psd_mul hL ht (fun x : Site L => x 2) (psd_mul hL ht (· 1) (psd_mul (K := 1) hL ht (· 0) fun q => by
    --> q : Site L → ℝ  ⊢ 0 ≤ ∑ x, ∑ y, q x * q y * 1 x y
    simp [← sum_mul_sum, mul_self_nonneg])) fun x => charge (s x)
  --> h1 : 0 ≤ ∑ x, ∑ y, charge (s x) * charge (s y) * (1 x y * pheat (↑L) t (↑↑(x 0) - ↑↑(y 0)) * pheat (↑L) t (↑↑(x 1) - ↑↑(y 1)) * pheat (↑L) t (↑↑(x 2) - ↑↑(y 2)))
  --> ⊢ (long)
  have h2 := (en_le (fun _ _ => le_rfl) s).trans (add_le_add le_rfl (images hL ht))
  --> h2 : en (fun x y => ∏ k, heat t (↑↑(x k) - ↑↑(y k))) s ≤ en (fun x y => ∏ k, pheat (↑L) t (↑↑(x k) - ↑↑(y k))) s + 7680 * ↑L ^ 2 * (heat t 0 ^ 3 * t ^ 2 * (1 + 2720 * t ^ 2) ^ 2)
  --> ⊢ (long)
  have h3 := en_le (K := fun x y => if x = y then 1 else 0) (K' := 0) (E := fun x y => if x = y then 1 else 0) (by simp [apply_ite abs]) s
  --> h3 : en (fun x y => if x = y then 1 else 0) s ≤ en 0 s + ∑ x, ∑ y, if x = y then 1 else 0  ⊢ (long)
  conv_rhs at h3 => simp [en]
  --> h3 : en (fun x y => if x = y then 1 else 0) s ≤ ↑L ^ 3  ⊢ (long)
  have h4 : en 1 s = 0 := by simp [en, ← mul_sum, hs]
  linear_combination (norm := skip) (1 - e) * (h1 + heat t 0 ^ 3 * h3) + e * h2 + h4 / (L ^ 3 : ℝ)
  have E (x y : Site L) : (((fun k => (x k - y k : ℝ)) = 0) ↔ x = y) ∧ (((fun k => (x k : ℕ)) = fun k => (y k).1) ↔ x = y) := by
    simp [funext_iff, sub_eq_zero, Fin.val_inj]
  simp [E, en, theta, Fin.prod_univ_three, mul_sub, mul_left_comm _ e, ← mul_sum, ← sum_mul]
  apply le_of_eq; ring

lemma eventually_le (h : TorUp U) (hb : U < b) : ∀ᶠ L : ℕ in atTop, log (partition L) / L ^ 3 ≤ b := by
  filter_upwards [(tendsto_const_div_atTop_nhds_zero_nat 6).eventually_le_const (sub_pos.2 hb), eventually_gt_atTop 0] with L a p
  --> L : ℕ;  a : 6 / ↑L ≤ b - U;  p : 0 < L
  linarith [partition_le h p]

theorem upper (h : TorUp U) (hb : U < b) : Upper b :=
  limsup_le_of_le (isCoboundedUnder_le_of_le _ fun L => div_nonneg (log_nonneg <| le_trans (by simp [activity, energy, charge])
    (single_le_sum (fun s _ => (mul_pos (wt_pos s) (exp_pos _)).le) (mem_univ 0))) (by positivity)) (eventually_le h hb)

theorem lower (hU : ∃ U, TorUp U) (h : TorLo U) (hb : b < U) : Lower b := by
  obtain ⟨_, hU⟩ := hU
  --> hU : TorUp w✝
  refine le_limsup_of_frequently_le (Nat.frequently_even.mp ?_) ⟨_, eventually_le hU (lt_add_one _)⟩
  --> ⊢ ∀ᶠ (x : ℕ) in atTop, Even x → b ≤ log (partition x) / ↑x ^ 3
  obtain ⟨c0, h⟩ := h
  --> c0 : ℝ;  h : ∀ᶠ (L : ℕ) in atTop, Even L → U * ↑L ^ 3 ≤ log (Ztor L) + c0 * ↑L ^ 2
  obtain ⟨K, hK⟩ := Ztor_eq
  --> K : ℝ
  --> hK : ∀ (L : ℕ), 0 < L → Ztor L = rexp (K + log ↑L / 2) * ZS (fun s => ∑ x, charge (s x) = 0) (Gt L)
  obtain ⟨c, hc⟩ := energy_le
  --> c : ℝ
  --> hc : ∀ m > 0, ∃ c', ∀ L > 0, ∀ (s : Site L → Fin 3), ∑ x, charge (s x) = 0 → en (fun x y => rexp (-m * distance x y) / distance x y) s ≤ en (Gt L) s + 4 * π * (m * c * ↑L ^ 3 + c' * ↑L ^ 2)
  obtain ⟨m, hm, e⟩ := exists_pos_mul_lt (sub_pos.2 hb) (3 * π * c)
  --> m : ℝ;  hm : 0 < m;  e : 3 * π * c * m < U - b
  obtain ⟨c', hc⟩ := hc m hm
  --> c' : ℝ
  --> hc : ∀ L > 0, ∀ (s : Site L → Fin 3), ∑ x, charge (s x) = 0 → en (fun x y => rexp (-m * distance x y) / distance x y) s ≤ en (Gt L) s + 4 * π * (m * c * ↑L ^ 3 + c' * ↑L ^ 2)
  filter_upwards [h, (tendsto_const_div_atTop_nhds_zero_nat (|K| + 1 / 2 + 3 * π * c' + c0)).eventually_le_const (sub_pos.2 e),
    eventually_gt_atTop 0] with L h a p hL
  --> L : ℕ;  h : Even L → U * ↑L ^ 3 ≤ log (Ztor L) + c0 * ↑L ^ 2
  --> a : (|K| + 1 / 2 + 3 * π * c' + c0) / ↑L ≤ U - b - 3 * π * c * m;  p : 0 < L;  hL : Even L
  --> ⊢ b ≤ log (partition L) / ↑L ^ 3
  have z : 0 < ZS (fun s => ∑ x, charge (s x) = 0) (Gt L) :=
    sum_pos' (fun s _ => by have := wt_pos s; positivity) ⟨0, by simp [charge, activity, exp_pos]⟩
  have h := h hL
  --> h : U * ↑L ^ 3 ≤ log (Ztor L) + c0 * ↑L ^ 2
  grw [hK L p, (ZS_le (hc L p)).trans (mul_le_mul_of_nonneg_left (yukawa_le hm.le _) (exp_nonneg _))] at h
  --> h : U * ↑L ^ 3 ≤ log (rexp (K + log ↑L / 2) * (rexp (3 / 4 * (4 * π * (m * c * ↑L ^ 3 + c' * ↑L ^ 2))) * partition L)) + c0 * ↑L ^ 2
  rw [← mul_assoc, ← exp_add, log_mul (by simp) (partition_pos L).ne', log_exp] at h
  --> h : U * ↑L ^ 3 ≤ K + log ↑L / 2 + 3 / 4 * … + log (partition L) + c0 * ↑L ^ 2
  have l : 1 ≤ (L : ℝ) := mod_cast p
  have l2 : (L : ℝ) ≤ L ^ 2 := by nlinarith
  rw [div_le_iff₀ (by positivity)] at a
  --> a : |K| + 1 / 2 + 3 * π * c' + c0 ≤ (U - b - 3 * π * c * m) * ↑L
  rw [le_div_iff₀ (by positivity)]
  --> ⊢ b * ↑L ^ 3 ≤ log (partition L)
  linear_combination h + (L : ℝ) ^ 2 * a + le_abs_self K + |K| * (l + l2) + (log_le_self L.cast_nonneg + l2) / 2

end Cb.Torus
end
end

section -- Boot.Limit
/-! The tori 48³ and 36·48² bound the value. -/

noncomputable section
namespace Cb.Boot
open Real Finset Filter Temple

variable {m S n L : ℕ} {Z f : Axis → ℝ}

lemma eta_small (h : 0 < n ∧ 36 * n ≤ S) : eta S n ≤ eta 36 1 := by
  obtain ⟨_, h⟩ := h
  --> left✝ : 0 < n;  h : 36 * n ≤ S
  refine div_le_div_of_nonneg_left zero_le_two (sub_pos.2 (one_lt_exp_iff.2 (by positivity))) ?_
  --> ⊢ rexp (π * ↑36 / (3 * ↑1)) - 1 ≤ rexp (π * ↑S / (3 * ↑n)) - 1
  grw [← h]; push_cast; field_simp; rfl

lemma unrotor (h : Ro m S f) (hL : 2 ≤ L) : ∃ Y, IsSpec Y ∧ Y (.per, L) < exp (f (.per, L) + 1) ∧
    ∀ a : Axis, 2 ≤ a.2 → a.1 ≠ .anti → 2 * eta S (len m a) ≤ 1 → 0 < Y a ∧ |log (Y a) - f a| ≤ 2 * eta S (len m a) := by
  obtain ⟨Z, ⟨Y, hY, hd, hI⟩, p, rfl⟩ := h
  --> Z : Axis → ℝ;  Y : ℝ → Axis → ℝ;  hY : ∀ (θ : ℝ), IsSpec (Y θ)
  --> hd : ∀ (θ : ℝ) (a : Axis), 2 ≤ a.2 → a.1 ≠ BC.anti → |Y θ a - Z a| ≤ eta S (len m a) * Z a
  --> hI : ∀ (n : ℕ), 2 ≤ n → ∫ (θ : ℝ) in 0..1, Y θ (BC.per, n) = Z (BC.per, n)
  --> p : ∀ (b : BC) (n : ℕ), 2 ≤ n → 0 < Z (b, n)
  --> ⊢ ∃ Y, IsSpec Y ∧ Y (BC.per, L) < rexp ((fun a => log (Z a)) (BC.per, L) + 1) ∧ ∀ (a : Axis), 2 ≤ a.2 → a.1 ≠ BC.anti → 2 * eta S (len m a) ≤ 1 → 0 < Y a ∧ |log (Y a) - (fun a => log (Z a)) a| ≤ 2 * eta S (len m a)
  obtain ⟨θ, e⟩ : ∃ θ, Y θ (.per, L) < exp (log (Z (.per, L)) + 1) := by
    by_contra! e
    --> e : ∀ (θ : ℝ), rexp (log (Z (BC.per, L)) + 1) ≤ Y θ (BC.per, L)  ⊢ False
    have := intervalIntegral.integral_mono zero_le_one intervalIntegrable_const (rotor_int (hI L hL) (p _ _ hL)) e
    --> this : ∫ (u : ℝ) in 0..1, rexp (log (Z (BC.per, L)) + 1) ≤ ∫ (u : ℝ) in 0..1, Y u (BC.per, L)
    simp [hI L hL, ← le_log_iff_exp_le (p _ _ hL)] at this; /-> this : 1 ≤ 0 -/ linarith
  refine ⟨_, hY θ, e, fun a n2 b e => ?_⟩
  --> a : Axis;  n2 : 2 ≤ a.2;  b : a.1 ≠ BC.anti;  e : 2 * eta S (len m a) ≤ 1
  --> ⊢ 0 < Y θ a ∧ |log (Y θ a) - (fun a => log (Z a)) a| ≤ 2 * eta S (len m a)
  have pn := p a.1 _ n2
  --> pn : 0 < Z (a.1, a.2)
  have := abs_le.1 (hd θ a n2 b)
  --> this : -(eta S (len m a) * Z a) ≤ Y θ a - Z a ∧ Y θ a - Z a ≤ eta S (len m a) * Z a
  have py : 0 < Y θ a := by nlinarith
  refine ⟨py, abs_sub_le_iff.2 ⟨?_, ?_⟩⟩ <;> rw [sub_le_iff_le_add', log_le_iff_le_exp ‹_›, exp_add, exp_log ‹_›] <;>
    grw [← add_one_le_exp] <;> nlinarith [show 0 ≤ eta S (len m a) by nlinarith]

lemma spec_top (h : IsSpec Z) (hL : Even L) (L2 : 2 ≤ L) {x : ℝ} (hx : 0 ≤ x) :
    x ^ L ≤ Z (.per, L) ∨ Z (.per, 48) ≤ Z (.per, 36) * x ^ 12 := by
  refine closure_minimal (t := {Z : Axis → ℝ | x ^ L ≤ Z (.per, L)} ∪ {Z | Z (.per, 48) ≤ Z (.per, 36) * x ^ 12}) ?_
    (by apply IsClosed.union <;> apply isClosed_le <;> fun_prop) h
  --> ⊢ {Z | FinSpec Z} ⊆ {Z | x ^ L ≤ Z (BC.per, L)} ∪ {Z | Z (BC.per, 48) ≤ Z (BC.per, 36) * x ^ 12}
  refine fun Y ⟨N, l, l', _, _, h⟩ => (le_total (x ^ L) (Y (.per, L))).imp_right fun e => ?_
  --> Y : Axis → ℝ;  x✝ : Y ∈ {Z | FinSpec Z};  N : ℕ;  l l' w✝ : Fin N → ℝ
  --> left✝ : ∀ (i : Fin N), 0 ≤ w✝ i
  --> h : ∀ (n : ℕ), 2 ≤ n → Y (BC.per, n) = ∑ i, l i ^ n + ∑ i, l' i ^ n ∧ Y (BC.anti, n) = ∑ i, l i ^ n - ∑ i, l' i ^ n ∧ Y (BC.dir, n) = ∑ i, w✝ i * l i ^ (n - 2)
  --> e : Y (BC.per, L) ≤ x ^ L  ⊢ Y ∈ {Z | Z (BC.per, 48) ≤ Z (BC.per, 36) * x ^ 12}
  have b := (sum_pow_le univ (Sum.elim l l') hL L2 le_rfl hx (by simpa [h L L2] using e)).1
  --> b : ∀ i ∈ univ, |Sum.elim l l' i| ≤ x
  have : ∑ i, Sum.elim l l' i ^ 48 ≤ (∑ i, Sum.elim l l' i ^ 36) * x ^ 12 := by
    rw [sum_mul]; refine sum_le_sum fun i hi => ?_
    --> i : Fin N ⊕ Fin N;  hi : i ∈ univ  ⊢ Sum.elim l l' i ^ 48 ≤ Sum.elim l l' i ^ 36 * x ^ 12
    grw [← b i hi, Even.pow_abs (by decide), ← pow_add]
  simpa [h] using this

lemma ro_low (h : Ro m S f) (hL : Even L) (L2 : 2 ≤ L) (hS : 36 * 48 ≤ S) :
    L * (f (.per, 48) - f (.per, 36) - 4 * eta 36 1) / 12 ≤ f (.per, L) + 1 := by
  obtain ⟨Y, hY, e, H⟩ := unrotor h L2
  --> Y : Axis → ℝ;  hY : IsSpec Y;  e : Y (BC.per, L) < rexp (f (BC.per, L) + 1)
  --> H : ∀ (a : Axis), 2 ≤ a.2 → a.1 ≠ BC.anti → 2 * eta S (len m a) ≤ 1 → 0 < Y a ∧ |log (Y a) - f a| ≤ 2 * eta S (len m a)
  have s (n) (h : 2 ≤ n ∧ n ≤ 48) : eta S (len m (.per, n)) ≤ _ := eta_small (n := n) (by omega)
  --> s : ∀ (n : ℕ), 2 ≤ n ∧ n ≤ 48 → eta S (len m (BC.per, n)) ≤ eta 36 1
  replace H (n) (h : 2 ≤ n ∧ n ≤ 48) := (H (.per, n) h.1 (by simp) (by grw [s n h, eta_le] <;> simp)).imp_right abs_le.1
  --> H : ∀ (n : ℕ), 2 ≤ n ∧ n ≤ 48 → 0 < Y (BC.per, n) ∧ -(2 * eta S (len m (BC.per, n))) ≤ log (Y (BC.per, n)) - f (BC.per, n) ∧ log (Y (BC.per, n)) - f (BC.per, n) ≤ 2 * eta S (len m (BC.per, n))
  obtain ⟨p, a, -⟩ := H 48 (by simp)
  --> p : 0 < Y (BC.per, 48);  a : -(2 * eta S (len m (BC.per, 48))) ≤ log (Y (BC.per, 48)) - f (BC.per, 48)
  obtain ⟨q, -, b⟩ := H 36 (by simp)
  --> q : 0 < Y (BC.per, 36);  b : log (Y (BC.per, 36)) - f (BC.per, 36) ≤ 2 * eta S (len m (BC.per, 36))
  have := log_le_log p ((spec_top hY hL L2 (exp_nonneg ((f (.per, L) + 1) / L))).resolve_left
    (by rwa [← exp_nat_mul, mul_div_cancel₀ _ (by positivity), not_le]))
  --> this : log (Y (BC.per, 48)) ≤ log (Y (BC.per, 36) * rexp ((f (BC.per, L) + 1) / ↑L) ^ 12)
  rw [log_mul q.ne' (by simp), log_pow, log_exp] at this
  --> this : log (Y (BC.per, 48)) ≤ log (Y (BC.per, 36)) + ↑12 * ((f (BC.per, L) + 1) / ↑L)
  linear_combination (norm := (apply le_of_eq; field)) L / 12 * (this + a + b + 2 * s 48 (by simp) + 2 * s 36 (by simp))

structure Fam (m : ℕ) (F : Axis → Axis → Axis → ℝ) : Prop extends Ax m F where
  tor (L : ℕ) : 2 ≤ L → F (.per, L) (.per, L) (.per, L) = log (Ztor L)
  l (a b c : _) : F a b c = F b a c
  r (a b c : _) : F a b c = F a c b

theorem Fam.value {F} (h : Fam m F) : let f (n) := F (.per, n) (.per, 48) (.per, 48)
    (16 * f 48 - 21 * f 36 - 69 * eta 36 1) / 27648 ≤ value ∧ value ≤ (f 48 + eta 36 1) / 110592 := by
  intro f
  --> f : ℕ → ℝ
  --> ⊢ (16 * f 48 - 21 * f 36 - 69 * eta 36 1) / 27648 ≤ _root_.value ∧ _root_.value ≤ (f 48 + eta 36 1) / 110592
  have p : 0 < eta 36 1 := by apply eta_pos <;> simp
  suffices k : TorLo _ ∧ TorUp _ from
    ⟨le_of_forall_lt_imp_le_of_dense fun _ => Torus.lower ⟨_, k.2⟩ k.1, le_of_forall_gt_imp_ge_of_dense fun _ => Torus.upper k.2⟩
  --> ⊢ TorLo ((16 * f 48 - 21 * f 36 - 69 * eta 36 1) / 27648) ∧ TorUp ((f 48 + eta 36 1) / 110592)
  refine ⟨⟨157 / 144 + 209 / 576 * eta 36 1, ?_⟩, 49 / 2304 * eta 36 1, ?_⟩
  --> ⊢ ∀ᶠ (L : ℕ) in atTop, Even L → … / 27648 * ↑L ^ 3 ≤ log (Ztor L) + (157 / 144 + 209 / 576 * eta 36 1) * ↑L ^ 2
  all_goals
    filter_upwards [eventually_ge_atTop 48] with L hA hL
    have u (b c) (e : 36 ≤ b ∧ 48 ≤ c) := (h.ro b c (by omega)).mono ⟨by decide, by simp, hA⟩ p (eta_small ⟨by simp, Nat.mul_le_mul e.1 e.2⟩)
    have d (b c) (e : 36 ≤ b ∧ 48 ≤ c) := ro_low (h.ro b c (by omega)) hL (by omega) (Nat.mul_le_mul e.1 e.2)
    have s (b c) : F (.per, L) (.per, b) (.per, c) = F (.per, b) (.per, c) (.per, L) := by rw [h.l, h.r]
    have l : 1 ≤ (L : ℝ) ∧ (L : ℝ) ≤ L * L := mod_cast ⟨by omega, L.le_mul_self⟩
    have t (b c) := h.l (.per, 48) (.per, b) (.per, c)
    simp only [s, f] at u d ⊢
  --> L : ℕ;  hA : 48 ≤ L;  hL : Even L
  --> s : ∀ (b c : ℕ), F (BC.per, L) (BC.per, b) (BC.per, c) = F (BC.per, b) (BC.per, c) (BC.per, L)
  --> l : 1 ≤ ↑L ∧ ↑L ≤ ↑L * ↑L
  --> t : ∀ (b c : ℕ), F (BC.per, 48) (BC.per, b) (BC.per, c) = F (BC.per, b) (BC.per, 48) (BC.per, c)
  --> u : ∀ (b c : ℕ), 36 ≤ b ∧ 48 ≤ c → F (BC.per, b) (BC.per, c) (BC.per, L) ≤ F (BC.per, 48) (BC.per, b) (BC.per, c) * (↑L / ↑48) + eta 36 1 * (↑L / ↑48)
  --> d : ∀ (b c : ℕ), 36 ≤ b ∧ 48 ≤ c → ↑L * (F (BC.per, 48) (BC.per, b) (BC.per, c) - F (BC.per, 36) (BC.per, b) (BC.per, c) - 4 * eta 36 1) / 12 ≤ F (BC.per, b) (BC.per, c) (BC.per, L) + 1
  --> ⊢ (16 * F (BC.per, 48) (BC.per, 48) (BC.per, 48) - 21 * F (BC.per, 36) (BC.per, 48) (BC.per, 48) - 69 * eta 36 1) / 27648 * ↑L ^ 3 ≤ …
  · linear_combination d L L (by omega) + L / 12 * (d 48 L (by omega) + u 36 L (by omega) + L / 12 * d 48 48 (by simp) + L / 48 * t 36 L
      + 5 * L / 48 * (u 36 48 (by simp) + L / 48 * t 36 48)) + h.tor L (by omega) + l.1 + (13 / 12 + eta 36 1 / 3) * l.2
  --> L : ℕ;  hA : 48 ≤ L;  hL : Even L
  --> s : ∀ (b c : ℕ), F (BC.per, L) (BC.per, b) (BC.per, c) = F (BC.per, b) (BC.per, c) (BC.per, L)
  --> l : 1 ≤ ↑L ∧ ↑L ≤ ↑L * ↑L
  --> t : ∀ (b c : ℕ), F (BC.per, 48) (BC.per, b) (BC.per, c) = F (BC.per, b) (BC.per, 48) (BC.per, c)
  --> u : ∀ (b c : ℕ), 36 ≤ b ∧ 48 ≤ c → F (BC.per, b) (BC.per, c) (BC.per, L) ≤ F (BC.per, 48) (BC.per, b) (BC.per, c) * (↑L / ↑48) + eta 36 1 * (↑L / ↑48)
  --> d : ∀ (b c : ℕ), 36 ≤ b ∧ 48 ≤ c → ↑L * (F (BC.per, 48) (BC.per, b) (BC.per, c) - F (BC.per, 36) (BC.per, b) (BC.per, c) - 4 * eta 36 1) / 12 ≤ F (BC.per, b) (BC.per, c) (BC.per, L) + 1
  --> ⊢ log (Ztor L) ≤ (F (BC.per, 48) (BC.per, 48) (BC.per, 48) + eta 36 1) / 110592 * ↑L ^ 3 + 49 / 2304 * eta 36 1 * ↑L ^ 2
  · linear_combination u L L (by omega) + L / 48 * (u 48 L (by omega) + L / 48 * u 48 48 (by simp)) - h.tor L (by omega) + eta 36 1 / 48 * l.2

end Cb.Boot
end
end

section -- Core.Eff
noncomputable section
namespace Cb
open Numerics

def geo (g : ℕ) : Geo := fun k => (BC.code (geoBC g k), geoN g k)

/-- What the Monte Carlo, the enumeration and the engine bound. -/
def effLog (g : ℕ) : ℝ := effC g + Real.log (Zq (geoSites g) (effJ g))

/-- The conclusion of the Gaussian elimination. On a full torus, `effJ` has a penalty in place of neutrality. -/
def Realises (Z : Geo → ℝ) : Prop :=
  (∀ γ (σ : Equiv.Perm (Fin 3)), Z (γ ∘ σ) = Z γ) ∧ ∀ g < geoCount, Real.log (Z (geo g)) ≤ effLog g + effErr g ∧
    ((¬∀ k, (geo g k).1 = .per) → effLog g - effErr g ≤ Real.log (Z (geo g)))
theorem effJ_symm (g i j : ℕ) : effJ g i j = effJ g j i := by
  simp only [effJ, max_comm, min_comm]

end Cb
end
end

section -- Core.Res
/-! The interface between Boot and the layer operator, which may assume `Given`; see also Core/Spec.lean. -/

noncomputable section
namespace Cb
open Real Finset Numerics

/-- The top eigenvalue is `exp g`. Relative to it, the other even ones are `y 0` and the odd ones `y 1`. -/
structure Spectrum where
  (N : ℕ) (g w0 : ℝ) (w : Fin N → ℝ) (y : ℕ → Fin N → ℝ)
  ok : ∀ i, 0 ≤ w i ∧ y 0 i ≤ 1

/-- The axis with `n` cells and boundary code `b` is `x = 3 n + b`. -/
def Spectrum.Y (S : Spectrum) (x : ℕ) : ℝ := exp S.g ^ (x / 3) *
  if x % 3 = 2 then S.w0 + ∑ i, S.w i * S.y 0 i ^ (x / 3 - 2) else 1 + ∑ i, S.y 0 i ^ (x / 3) + (-1) ^ (x % 3) * ∑ i, S.y 1 i ^ (x / 3)

def Given : Prop := ∀ g < geoCount, givenRad g < 1 → |effLog g - givenMid g| ≤ givenRad g

end Cb
end
end

section -- Core.Spec
/-! The interface between Tr and Boot. -/

namespace Cb
open Real Finset Numerics

def Spectrum.Rows (S : Spectrum) (e : ℕ) : Prop :=
  ∀ i < resRows, resProb i / 2 = e → ∑ t ∈ range 7, resF i t * ∑ j, S.y (resProb i % 2) j ^ (t + 2) ≤ resTop i

def Spectra : Prop := ∀ e < resSecs, ∃ S : Spectrum, S.Rows e ∧
  ∀ x < 26, resAt e x < geoCount → 0 < S.Y x ∧ |log (S.Y x) + resOff e x - effLog (resAt e x)| ≤ resErr e x

end Cb
end

section -- Boot.Sec
/-! Every section has a finite approximant, whose spectrum gives a meaning to its atoms. -/

noncomputable section
namespace Cb.Boot
open Real Finset Temple Numerics

def axis (x : ℕ) : Axis := (.code (x % 3), x / 3)

def along (F : Axis → Axis → Axis → ℝ) (s x : ℕ) := F (axis x) (axis (s % 256)) (axis (s / 256 % 256))

lemma one {p : Prop} [Decidable p] (h : (if p then 1 else 0) = 1) : p := by simpa using h

variable {F : Axis → Axis → Axis → ℝ} {s : ℕ}

lemma approximant (h : Ax geoM F) (e : btRotor s 8 < 1) :
    ∃ Y, FinSpec Y ∧ ∀ x, btRotor s x < 1 → 0 < Y (axis x) ∧ |log (Y (axis x)) - along F s x| ≤ btRotor s x := by
  have v {x} (e : btRotor s x < 1) : ¬(x < 6 ∨ 256 ≤ x ∨ s % 256 < 6 ∨ s / 256 % 256 < 6) := fun h => e.ne (if_pos h)
  have v8 := v e
  --> v8 : ¬(8 < 6 ∨ 256 ≤ 8 ∨ s % 256 < 6 ∨ s / 256 % 256 < 6)
  have c (x) : (axis x).1 = .per ↔ x % 3 = 0 := by grind [axis, BC.code]
  obtain ⟨Y, hY, H⟩ : ∃ Y, IsSpec Y ∧ ∀ x, btRotor s x < 1 → 0 < Y (axis x) ∧ |log (Y (axis x)) - along F s x| < btRotor s x := by
    by_cases r : s % 256 % 3 + s / 256 % 256 % 3 ≠ 0
    --> r : s % 256 % 3 + s / 256 % 256 % 3 ≠ 0
    · obtain ⟨Z, hZ, p, e⟩ := h.sp (axis (s % 256)) (axis (s / 256 % 256)) (by simp only [c]; simp only [axis]; /-> ⊢ 2 ≤ s % 256 / 3 ∧ 2 ≤ s / 256 % 256 / 3 ∧ ¬(s % 256 % 3 = 0 ∧ s / 256 % 256 % 3 = 0) -/ omega)
      --> Z : Axis → ℝ;  hZ : IsSpec Z;  p : ∀ (b : BC) (n : ℕ), 2 ≤ n → 0 < Z (b, n)
      --> e : (fun x => F x (axis (s % 256)) (axis (s / 256 % 256))) = fun a => log (Z a)
      refine ⟨Z, hZ, fun x hx => ⟨p _ _ (by have := v hx; omega), ?_⟩⟩
      --> x : ℕ;  hx : btRotor s x < 1  ⊢ |log (Z (axis x)) - along F s x| < btRotor s x
      simp only [along, congr($e (axis x)), btRotor, if_neg (v hx), if_pos r]; /-> ⊢ |log (Z (axis x)) - log (Z (axis x))| < 1e-30 -/ norm_num
    --> r : ¬s % 256 % 3 + s / 256 % 256 % 3 ≠ 0
    obtain ⟨Y, hY, -, H⟩ := unrotor (h.ro (s % 256 / 3) (s / 256 % 256 / 3) (by omega)) le_rfl
    --> Y : Axis → ℝ;  hY : IsSpec Y
    --> H : ∀ (a : Axis), 2 ≤ a.2 → a.1 ≠ BC.anti → 2 * eta (s % 256 / 3 * (s / 256 % 256 / 3)) (len geoM a) ≤ 1 → 0 < Y a ∧ |log (Y a) - F a (BC.per, s % 256 / 3) (BC.per, s / 256 % 256 / 3)| ≤ 2 * eta (s % 256 / 3 * (s / 256 % 256 / 3)) (len geoM a)
    refine ⟨Y, hY, fun x hx => ?_⟩
    --> x : ℕ;  hx : btRotor s x < 1
    have v := v hx
    --> v : ¬(x < 6 ∨ 256 ≤ x ∨ s % 256 < 6 ∨ s / 256 % 256 < 6)
    simp only [btRotor, if_neg v, if_neg r] at hx ⊢
    --> hx : (if x % 3 = 1 then 1 else 1e-30 + 2 * btEta (s % 256 / 3 * (s / 256 % 256 / 3)) (x / 3 + x % 3 * geoM)) < 1
    --> ⊢ 0 < Y (axis x) ∧ |log (Y (axis x)) - along F s x| < if x % 3 = 1 then 1 else 1e-30 + 2 * btEta (s % 256 / 3 * (s / 256 % 256 / 3)) (x / 3 + x % 3 * geoM)
    have a : x % 3 ≠ 1 := fun h => hx.ne (if_pos h)
    have l : (axis x).1 ≠ .anti ∧ x / 3 + x % 3 * geoM = len geoM (axis x) := by
      obtain b | b : x % 3 = 0 ∨ x % 3 = 2 := by omega
      all_goals simp [len, pad, axis, BC.code, b]
    rw [if_neg a, l.2, show btEta = eta from rfl] at hx ⊢
    --> hx : 1e-30 + 2 * eta (s % 256 / 3 * (s / 256 % 256 / 3)) (len geoM (axis x)) < 1
    --> ⊢ 0 < Y (axis x) ∧ |log (Y (axis x)) - along F s x| < 1e-30 + 2 * eta (s % 256 / 3 * (s / 256 % 256 / 3)) (len geoM (axis x))
    refine (H _ (show 2 ≤ x / 3 by omega) l.1 (by linarith)).imp_right fun h => lt_add_of_pos_of_le (by norm_num) ?_
    --> h : |log (Y (axis x)) - F (axis x) (BC.per, s % 256 / 3) (BC.per, s / 256 % 256 / 3)| ≤ 2 * eta (s % 256 / 3 * (s / 256 % 256 / 3)) (len geoM (axis x))
    --> ⊢ |log (Y (axis x)) - along F s x| ≤ 2 * eta (s % 256 / 3 * (s / 256 % 256 / 3)) (len geoM (axis x))
    simp at r; /-> r : s % 256 % 3 = 0 ∧ s / 256 % 256 % 3 = 0 -/ simpa [along, axis, r] using! h
  exact ⟨_, (((mem_closure_iff_frequently.1 hY).and_eventually (((Set.finite_Iio 256).subset (t := {x | btRotor s x < 1})
    fun x hx => by have := v hx; grind).eventually_all.2 fun a ha => ((continuousAt_apply _ Y).eventually_const_lt (H a ha).1).and
    ((((continuousAt_apply _ Y).log (H a ha).1.ne').tendsto.sub_const _).abs.eventually_le_const (H a ha).2))).exists).choose_spec⟩

lemma normal {Y} (h : FinSpec Y) (p : 0 < Y (.dir, 3)) : ∃ S : Spectrum, ∀ x, 2 ≤ x / 3 → S.Y x = Y (axis x) := by
  obtain ⟨N, l, l', w, hw, hY⟩ := h
  --> N : ℕ;  l l' w : Fin N → ℝ;  hw : ∀ (i : Fin N), 0 ≤ w i
  --> hY : ∀ (n : ℕ), 2 ≤ n → Y (BC.per, n) = ∑ i, l i ^ n + ∑ i, l' i ^ n ∧ Y (BC.anti, n) = ∑ i, l i ^ n - ∑ i, l' i ^ n ∧ Y (BC.dir, n) = ∑ i, w i * l i ^ (n - 2)
  obtain ⟨i, hi, p⟩ := exists_lt_of_sum_lt (s := univ) (f := 0) (g := w * l) (by simpa [hY] using p)
  --> i : Fin N;  hi : i ∈ univ;  p : 0 i < (w * l) i
  obtain ⟨j, -, hj⟩ := exists_max_image univ l ⟨i, hi⟩
  --> j : Fin N;  hj : ∀ x' ∈ univ, l x' ≤ l j
  replace p := (pos_of_mul_pos_right p (hw i)).trans_le (hj i hi)
  --> p : 0 < l j
  refine ⟨⟨N, log (l j), w j / l j ^ 2, fun i => if i = j then 0 else w i / l j ^ 2, fun k i => (if k = 0 then if i = j then 0 else l i else l' i) / l j,
    fun i => ⟨by positivity [hw i], (div_le_one p).2 (by grind)⟩⟩, fun x h => ?_⟩
  --> x : ℕ;  h : 2 ≤ x / 3
  --> ⊢ { N := N, g := log (l j), w0 := w j / l j ^ 2, w := fun i => if i = j then 0 else w i / l j ^ 2, y := fun k i => (if k = 0 then if i = j then 0 else l i else l' i) / l j, ok := ⋯ }.Y x = Y (axis x)
  obtain ⟨n, e⟩ := Nat.exists_eq_add_of_le' h
  --> n : ℕ;  e : x / 3 = n + 2
  obtain b | b | b : x % 3 = 0 ∨ x % 3 = 1 ∨ x % 3 = 2 := by omega
  all_goals
    simp +contextual [Spectrum.Y, b, e, axis, BC.code, hY, exp_log p, div_pow, div_mul_div_comm, ← sum_div]
    simp [sum_ite, filter_ne', ← sum_div]; field

variable (S : Spectrum) {x : ℕ}

def base (x : ℕ) := ((x / 3 : ℕ) - 2 * (x % 3 / 2 : ℕ)) * S.g + (x % 3 / 2 : ℕ) * log (S.Y 8)

def excess (x) := S.Y x / exp (base S x) - 1

def moment (x) := excess S (btEnd x 0) + btSgn (x % 3) * excess S (btEnd x 1)

def reach (x) := ⨆ i, btSgn (x / 3) * S.y (x % 3) i

def mass (x i) := (if x % 3 < 2 then 2 else S.w i * exp S.g ^ 2 / S.Y 8 * (1 - S.y 0 i)) * S.y (x % 3 % 2) i ^ (x / 3)

lemma moment_eq (p : 0 < S.Y 8) (x) : moment S x = ∑ i, mass S x i := by
  simp only [moment, excess, base, mass, Spectrum.Y.eq_1 _ (btEnd _ _)]
  obtain b | b | b : x % 3 = 0 ∨ x % 3 = 1 ∨ x % 3 = 2 := by omega
  all_goals simp [btEnd, btSgn, b, Nat.mul_add_div, exp_add, add_mul, exp_nat_mul, exp_log p, ← mul_sum]
  --> ⊢ 1 + ∑ x_1, S.y 0 x_1 ^ (x / 3) + ∑ x_1, S.y 1 x_1 ^ (x / 3) - 1 + (1 + ∑ x_1, S.y 0 x_1 ^ (x / 3) + -∑ x_1, S.y 1 x_1 ^ (x / 3) - 1) = 2 * ∑ x_1, S.y 0 x_1 ^ (x / 3)
  · field
  --> b : x % 3 = 1
  --> ⊢ ∑ x_1, S.y 1 x_1 ^ (x / 3) + ∑ x_1, S.y 1 x_1 ^ (x / 3) = 2 * ∑ x_1, S.y 1 x_1 ^ (x / 3)
  · field
  --> b : x % 3 = 2
  --> ⊢ rexp S.g ^ (x / 3 + 2) * (S.w0 + ∑ x_1, S.w x_1 * S.y 0 x_1 ^ (x / 3)) / (rexp S.g ^ (x / 3) * S.Y 8) - rexp S.g ^ (x / 3 + 1 + 2) * (S.w0 + ∑ x_1, S.w x_1 * S.y 0 x_1 ^ (x / 3 + 1)) / (rexp S.g ^ (x / 3) * rexp S.g * S.Y 8) = ∑ x_1, S.w x_1 * rexp S.g ^ 2 / S.Y 8 * (1 - S.y 0 x_1) * S.y 0 x_1 ^ (x / 3)
  trans exp S.g ^ 2 / S.Y 8 * ∑ i, (S.w i * S.y 0 i ^ (x / 3) - S.w i * S.y 0 i ^ (x / 3 + 1))
  --> ⊢ … = rexp S.g ^ 2 / S.Y 8 * ∑ i, (S.w i * S.y 0 i ^ (x / 3) - S.w i * S.y 0 i ^ (x / 3 + 1))
  · rw [sum_sub_distrib]; /-> ⊢ … = rexp S.g ^ 2 / S.Y 8 * (∑ x_1, S.w x_1 * S.y 0 x_1 ^ (x / 3) - ∑ x_1, S.w x_1 * S.y 0 x_1 ^ (x / 3 + 1)) -/ field
  --> ⊢ rexp S.g ^ 2 / S.Y 8 * ∑ i, (S.w i * S.y 0 i ^ (x / 3) - S.w i * S.y 0 i ^ (x / 3 + 1)) = …
  · rw [mul_sum]; congr! 1; /-> x✝ : Fin S.N;  a✝ : x✝ ∈ univ  ⊢ rexp S.g ^ 2 / S.Y 8 * (S.w x✝ * S.y 0 x✝ ^ (x / 3) - S.w x✝ * S.y 0 x✝ ^ (x / 3 + 1)) = S.w x✝ * rexp S.g ^ 2 / S.Y 8 * (1 - S.y 0 x✝) * S.y 0 x✝ ^ (x / 3) -/ ring

structure Good (F) (s : ℕ) : Prop where
  near {x : ℕ} : btErr s x < 1 → 0 < S.Y x ∧ |log (S.Y x) + btShift s x - along F s x| ≤ btErr s x
  e8 : btErr s 8 < 1
  encl : 65536 ≤ s → S.Rows (s / 65536 - 1)

lemma Good.pos {S} (G : Good S F s) (e : btPos x = 1) : ∃ (N : ℕ) (w y : Fin N → ℝ), (∀ i, 0 ≤ w i) ∧ (∀ t, moment S (x + 3 * t) = ∑ i, w i * y i ^ t) ∧
    (x % 3 < 2 → ∀ i, w i = 2 * y i ^ (x / 3)) ∧ ∀ h, reach S (3 * h + x % 3 % 2) = ⨆ i, btSgn h * y i := by
  have p := (G.near G.e8).1
  --> p : 0 < S.Y 8
  refine ⟨_, mass S x, S.y (x % 3 % 2), fun i => mul_nonneg (by positivity [(S.ok i).1, sub_nonneg.2 (S.ok i).2]) ((Nat.even_iff.2 (one e)).pow_nonneg _),
    by simp [moment_eq S p, mass, Nat.add_mul_div_left, pow_add, mul_assoc], fun h i => by rw [mass, if_pos h], fun h => ?_⟩
  --> h : ℕ  ⊢ reach S (3 * h + x % 3 % 2) = ⨆ i, btSgn h * S.y (x % 3 % 2) i
  unfold reach; /-> ⊢ ⨆ i, btSgn ((3 * h + x % 3 % 2) / 3) * S.y ((3 * h + x % 3 % 2) % 3) i = ⨆ i, btSgn h * S.y (x % 3 % 2) i -/ congr! 4 <;> omega

end Cb.Boot
end
end

section -- Boot.Rules
/-! Soundness of the rules. -/

noncomputable section
namespace Cb.Boot
open Real Finset Temple Numerics

structure World where
  F : Axis → Axis → Axis → ℝ
  S : ℕ → Spectrum
  fam : Fam geoM F

namespace World
variable (W : World) {i p a s k x t h : ℕ} {c R : ℝ}

def u (s : ℕ) : ℕ → ℕ → ℝ
  | 0, x => along W.F s x
  | 1, x => log ((W.S s).Y x) - base (W.S s) x
  | 2, x => excess (W.S s) x
  | 3, x => moment (W.S s) x
  | 4, x => reach (W.S s) x
  | _, _ => (W.S s).g

def v (a : ℕ) := W.u (a / 2048) (a % 8) (a / 8 % 256)

def lhs (i) := ∑ t ∈ range (btLen i), btC i t * W.v (btA i t)

def Row (i) := W.lhs i ≤ btRhs i

abbrev Fine (i) := Good (W.S (btP i 0)) W.F (btP i 0)

lemma atom (e : btAt a s k x = 1) : W.v a = W.u s k x := by
  obtain ⟨e, h | ⟨rfl, h⟩⟩ := one e
  --> e : a % 8 = k;  h : a / 2048 = s ∧ a / 8 % 256 = x
  · simp only [v, e, h]
  --> e✝ : btAt a s 0 x = 1;  e : a % 8 = 0  ⊢ W.v a = W.u s 0 x
  obtain ⟨h, k⟩ | ⟨h, k⟩ | ⟨h, k⟩ := h <;> obtain k | k := one k <;>
    simp only [v, e, h, k, u, along, W.fam.l _ (axis x), W.fam.r _ _ (axis x), W.fam.r _ (axis (s / 256 % 256)) (axis (s % 256))]

lemma is (e : btIs i t k x c = 1) : btC i t * W.v (btA i t) = c * W.u (btP i 0) k x := by rw [W.atom (one e).1, (one e).2]

def form (i) := ∑ t ∈ range (btLen i), Finsupp.single (btA i t) (btC i t)

lemma sum (H : ∀ p < i, W.Row p) (e : btSum i = 1) : W.Row i := by
  obtain ⟨c, h, r, p⟩ := one e
  --> c : btCancel i i = 1;  h : ∀ u < btArgs i, btP i u < i ∧ 0 ≤ btY i u ∧ btCancel i (btP i u) = 1
  --> r : ∑ u ∈ range (btArgs i), btY i u * btRhs (btP i u) ≤ btScale i * btRhs i;  p : 0 < btScale i
  have f (i a) : form i a = btCo i a := by simp [form, btCo, Finsupp.single_apply]
  have : btScale i • form i = ∑ u ∈ range (btArgs i), btY i u • form (btP i u) := by
    ext a; simp [f]; by_contra e
    --> a : ℕ;  e : ¬btScale i * btCo i a = ∑ x ∈ range (btArgs i), btY i x * btCo (btP i x) a  ⊢ False
    have z {p} (h : btCancel i p = 1) : btCo p a = 0 := sum_eq_zero fun t ht => if_neg fun (k : btA p t = a) => e (k ▸ one h t (mem_range.1 ht))
    exact e ((mul_eq_zero_of_right _ (z c)).trans (sum_eq_zero fun u hu => by simp [z (h u (mem_range.1 hu)).2.2]).symm)
  have l (i) : (form i).linearCombination ℝ W.v = W.lhs i := by simp [form, lhs]
  refine le_of_smul_le_smul_left ?_ p
  --> ⊢ btScale i • W.lhs i ≤ btScale i • btRhs i
  grw [← l, ← map_smul, this, smul_eq_mul, ← r, map_sum]
  --> ⊢ ∑ x ∈ range (btArgs i), (Finsupp.linearCombination ℝ W.v) (btY i x • form (btP i x)) ≤ ∑ u ∈ range (btArgs i), btY i u * btRhs (btP i u)
  gcongr with u hu
  --> u : ℕ;  hu : u ∈ range (btArgs i)
  --> ⊢ (Finsupp.linearCombination ℝ W.v) (btY i u • form (btP i u)) ≤ btY i u * btRhs (btP i u)
  obtain ⟨a, b, -⟩ := h u (mem_range.1 hu)
  --> a : btP i u < i;  b : 0 ≤ btY i u
  simpa [l] using mul_le_mul_of_nonneg_left (H _ a) b

lemma flux (e : btFlux i (btP i 0 % 256) (btP i 0 / 256 % 256) x t = 1) : W.Row i := by
  obtain ⟨l, a0, a1, r, b, c, b2, c2, ev, n2, le⟩ := one e
  --> l : btLen i = 2;  a0 : btIs i 0 0 (3 * x) ↑t = 1;  a1 : btIs i 1 0 (3 * t) (-↑x) = 1
  --> r : btEta (btP i 0 % 256 / 3 * (btP i 0 / 256 % 256 / 3)) t * ↑x ≤ btRhs i;  b : btP i 0 % 256 % 3 = 0
  --> c : btP i 0 / 256 % 256 % 3 = 0;  b2 : 2 ≤ btP i 0 % 256 / 3;  c2 : 2 ≤ btP i 0 / 256 % 256 / 3
  --> ev : t % 2 = 0;  n2 : 2 ≤ t;  le : t ≤ x
  have := (W.fam.ro _ _ ⟨b2, c2⟩).mono (η := btEta _ _) ⟨Nat.even_iff.2 ev, n2, le⟩ (eta_pos (by positivity) (by omega)) le_rfl
  --> this : W.F (BC.per, x) (BC.per, btP i 0 % 256 / 3) (BC.per, btP i 0 / 256 % 256 / 3) ≤ W.F (BC.per, t) (BC.per, btP i 0 % 256 / 3) (BC.per, btP i 0 / 256 % 256 / 3) * (↑x / ↑t) + btEta (btP i 0 % 256 / 3 * (btP i 0 / 256 % 256 / 3)) t * (↑x / ↑t)
  simp [Row, lhs, l, sum_range_succ, W.is a0, W.is a1, u, along, axis, b, c, BC.code]
  --> ⊢ ↑t * W.F (BC.per, x) (BC.per, btP i 0 % 256 / 3) (BC.per, btP i 0 / 256 % 256 / 3) ≤ btRhs i + ↑x * W.F (BC.per, t) (BC.per, btP i 0 % 256 / 3) (BC.per, btP i 0 / 256 % 256 / 3)
  linear_combination (norm := (apply le_of_eq; field)) (t : ℝ) * this + r

lemma link (G : W.Fine i) (e : btLink i (btP i 0) x c = 1) : W.Row i := by
  obtain ⟨l, a0, a1, a2, a3, e, r⟩ := one e
  --> l : btLen i = 4;  a0 : btIs i 0 0 x c = 1;  a1 : btIs i 1 1 x (-c) = 1
  --> a2 : btIs i 2 5 0 (c * (2 * ↑(x % 3 / 2) - ↑(x / 3))) = 1;  a3 : btIs i 3 0 8 (-c * ↑(x % 3 / 2)) = 1
  --> e : btErr (btP i 0) x < 1
  --> r : |c| * btErr (btP i 0) x + |-c * ↑(x % 3 / 2)| * btErr (btP i 0) 8 + c * (btShift (btP i 0) x - ↑(x % 3 / 2) * btShift (btP i 0) 8) ≤ btRhs i
  grw [← (G.near e).2, ← (G.near G.e8).2, ← abs_mul, ← abs_mul, ← neg_le_abs, ← neg_le_abs] at r
  --> r : -(c * (log ((W.S (btP i 0)).Y x) + btShift (btP i 0) x - along W.F (btP i 0) x)) + -(-c * ↑(x % 3 / 2) * (log ((W.S (btP i 0)).Y 8) + btShift (btP i 0) 8 - along W.F (btP i 0) 8)) + … ≤ btRhs i
  simp only [Row, lhs, l, sum_range_succ, sum_range_zero, W.is a0, W.is a1, W.is a2, W.is a3, u, base]
  --> ⊢ 0 + c * along W.F (btP i 0) x + -c * (log ((W.S (btP i 0)).Y x) - ((↑(x / 3) - 2 * ↑(x % 3 / 2)) * (W.S (btP i 0)).g + ↑(x % 3 / 2) * log ((W.S (btP i 0)).Y 8))) + c * (2 * ↑(x % 3 / 2) - ↑(x / 3)) * (W.S (btP i 0)).g + -c * ↑(x % 3 / 2) * along W.F (btP i 0) 8 ≤ btRhs i
  linarith

lemma defn (e : btDef i x c = 1) : W.Row i := by
  obtain ⟨l, a0, a1, a2, r⟩ := one e
  --> l : btLen i = 3;  a0 : btIs i 0 3 x c = 1;  a1 : btIs i 1 2 (btEnd x 0) (-c) = 1
  --> a2 : btIs i 2 2 (btEnd x 1) (-c * btSgn (x % 3)) = 1;  r : btRhs i = 0
  simp only [Row, lhs, l, sum_range_succ, sum_range_zero, W.is a0, W.is a1, W.is a2, u, moment]
  --> ⊢ 0 + c * (excess (W.S (btP i 0)) (btEnd x 0) + btSgn (x % 3) * excess (W.S (btP i 0)) (btEnd x 1)) + -c * excess (W.S (btP i 0)) (btEnd x 0) + -c * btSgn (x % 3) * excess (W.S (btP i 0)) (btEnd x 1) ≤ btRhs i
  linarith

lemma single (H : ∀ p < i, W.Row p) (e : btOne i t k x c = 1) : c * W.u (btP i 0) k x ≤ btRhs (btP i t) := by
  obtain ⟨p, l, a, c⟩ := one e
  --> e : btOne i t k x c✝ = 1;  p : btP i t < i;  l : btLen (btP i t) = 1
  --> a : btAt (btA (btP i t) 0) (btP i 0) k x = 1;  c : btC (btP i t) 0 = c✝
  --> ⊢ c✝ * W.u (btP i 0) k x ≤ btRhs (btP i t)
  simpa [Row, lhs, l, W.atom a, c] using H _ p

lemma expo (G : W.Fine i) (H : ∀ p < i, W.Row p) (e : btExp i x = 1) : W.Row i := by
  obtain ⟨l, a0, a1, e, r⟩ := one e
  --> l : btLen i = 2;  a0 : btIs i 0 1 x (btC i 0) = 1;  a1 : btIs i 1 2 x (btC i 1) = 1
  --> e : btErr (btP i 0) x < 1
  --> r : if btC i 1 < 0 then 0 < btC i 0 ∧ btH i (log (btC i 0 / -btC i 1)) ≤ btRhs i else btOne i 2 2 x (-1) = 1 ∧ btOne i 3 1 x 1 = 1 ∧ btRhs (btP i 2) < 1 ∧ max (btH i (log (1 - btRhs (btP i 2)))) (btH i (btRhs (btP i 3))) ≤ btRhs i
  have V : W.u (btP i 0) 2 x = exp (W.u (btP i 0) 1 x) - 1 := by simp [u, excess, exp_sub, exp_log, G.near e]
  simp only [Row, lhs, l, sum_range_succ, sum_range_zero, W.is a0, W.is a1, V]
  --> ⊢ 0 + btC i 0 * W.u (btP i 0) 1 x + btC i 1 * (rexp (W.u (btP i 0) 1 x) - 1) ≤ btRhs i
  generalize Z : W.u _ 1 x = z at V ⊢
  --> z : ℝ;  Z : W.u (btP i 0) 1 x = z;  V : W.u (btP i 0) 2 x = rexp z - 1
  --> ⊢ 0 + btC i 0 * z + btC i 1 * (rexp z - 1) ≤ btRhs i
  have T (a b) : exp a * (b - a + 1) ≤ exp b := by grw [add_one_le_exp, ← exp_add]; /-> ⊢ rexp (a + (b - a)) ≤ rexp b -/ simp
  unfold btH at r
  --> r : if btC i 1 < 0 then 0 < btC i 0 ∧ btC i 0 * log (btC i 0 / -btC i 1) + btC i 1 * (rexp (log (btC i 0 / -btC i 1)) - 1) ≤ btRhs i else btOne i 2 2 x (-1) = 1 ∧ btOne i 3 1 x 1 = 1 ∧ btRhs (btP i 2) < 1 ∧ max (btC i 0 * log (1 - btRhs (btP i 2)) + btC i 1 * (rexp (log (1 - btRhs (btP i 2))) - 1)) (btC i 0 * btRhs (btP i 3) + btC i 1 * (rexp (btRhs (btP i 3)) - 1)) ≤ btRhs i
  split_ifs at r with b
  --> b : btC i 1 < 0
  --> r : 0 < btC i 0 ∧ btC i 0 * log (btC i 0 / -btC i 1) + btC i 1 * (rexp (log (btC i 0 / -btC i 1)) - 1) ≤ btRhs i
  · have := T (log (btC i 0 / -btC i 1)) z
    --> this : rexp (log (btC i 0 / -btC i 1)) * (z - log (btC i 0 / -btC i 1) + 1) ≤ rexp z
    replace b := neg_pos.2 b
    --> b : 0 < -btC i 1
    have e := (eq_div_iff b.ne').1 (exp_log (div_pos r.1 b))
    --> e : rexp (log (btC i 0 / -btC i 1)) * -btC i 1 = btC i 0
    linear_combination r.2 + -btC i 1 * this + (log (btC i 0 / -btC i 1) - z) * e
  --> b : ¬btC i 1 < 0
  --> r : btOne i 2 2 x (-1) = 1 ∧ btOne i 3 1 x 1 = 1 ∧ btRhs (btP i 2) < 1 ∧ max (btC i 0 * log (1 - btRhs (btP i 2)) + btC i 1 * (rexp (log (1 - btRhs (btP i 2))) - 1)) (btC i 0 * btRhs (btP i 3) + btC i 1 * (rexp (btRhs (btP i 3)) - 1)) ≤ btRhs i
  obtain ⟨p, q, l, r⟩ := r
  --> p : btOne i 2 2 x (-1) = 1;  q : btOne i 3 1 x 1 = 1;  l : btRhs (btP i 2) < 1
  --> r : max (btC i 0 * log (1 - btRhs (btP i 2)) + btC i 1 * (rexp (log (1 - btRhs (btP i 2))) - 1)) (btC i 0 * btRhs (btP i 3) + btC i 1 * (rexp (btRhs (btP i 3)) - 1)) ≤ btRhs i
  replace p := V ▸ W.single H p
  --> p : -1 * (rexp z - 1) ≤ btRhs (btP i 2)
  replace q := Z ▸ W.single H q
  --> q : 1 * z ≤ btRhs (btP i 3)
  replace l : log (1 - btRhs (btP i 2)) ≤ z := by rw [log_le_iff_le_exp] <;> linarith
  obtain ⟨y, r, h⟩ : ∃ y, btC i 0 * y + btC i 1 * (exp y - 1) ≤ btRhs i ∧ 0 ≤ (btC i 0 + btC i 1 * exp z) * (y - z) :=
    (le_total (btC i 0 + btC i 1 * exp z) 0).elim (fun h => ⟨_, le_of_max_le_left r, mul_nonneg_of_nonpos_of_nonpos h (by simpa)⟩)
      fun h => ⟨_, le_of_max_le_right r, mul_nonneg h (by linarith)⟩
  linear_combination r + h + mul_le_mul_of_nonneg_left (T z y) (not_lt.1 b)

lemma side {N} {y : Fin N → ℝ} (H : ∀ p < i, W.Row p) (e : btOne i t 4 x 1 = 1) (E : W.u (btP i 0) 4 x = iSup y) (j) : y j ≤ btRhs (btP i t) := by
  grw [← W.single H e, one_mul, E, ← Finite.le_ciSup y j]

lemma power (G : W.Fine i) (H : ∀ p < i, W.Row p) (e : btPower i (btP i 1) t c R = 1) : W.Row i := by
  obtain ⟨l, a0, a1, r, p, R0, e⟩ := one e
  --> l : btLen i = 2;  a0 : btIs i 0 3 (btP i 1 + 3 * t) c = 1;  a1 : btIs i 1 3 (btP i 1 + 3 * 0) (-R) = 1
  --> r : btRhs i = 0;  p : btPos (btP i 1) = 1;  R0 : 0 ≤ R
  --> e : ∀ h < 2, btSide i h = 1 ∧ c * btSgn h ^ t * btRhs (btP i (h + 2)) ^ t ≤ R
  obtain ⟨N, w, y, hw, M, -, E⟩ := G.pos p
  --> N : ℕ;  w y : Fin N → ℝ;  hw : ∀ (i : Fin N), 0 ≤ w i
  --> M : ∀ (t : ℕ), moment (W.S (btP i 0)) (btP i 1 + 3 * t) = ∑ i, w i * y i ^ t
  --> E : ∀ (h : ℕ), reach (W.S (btP i 0)) (3 * h + btP i 1 % 3 % 2) = ⨆ i, btSgn h * y i
  simp only [Row, lhs, l, sum_range_succ, sum_range_zero, W.is a0, W.is a1, u, M, r, zero_add, mul_sum, ← sum_add_distrib]
  --> ⊢ ∑ x, (c * (w x * y x ^ t) + -R * (w x * y x ^ 0)) ≤ 0
  refine sum_nonpos fun j _ => ?_
  --> j : Fin N;  x✝ : j ∈ univ  ⊢ c * (w j * y j ^ t) + -R * (w j * y j ^ 0) ≤ 0
  suffices c * y j ^ t ≤ R by nlinarith only [this, hw j]
  obtain ⟨h, l, p, s⟩ : ∃ h < 2, 0 ≤ btSgn h * y j ∧ y j = btSgn h * (btSgn h * y j) := by simp [↓Nat.exists_lt_succ_right, btSgn, le_total]
  have b := W.side H (e h l).1 (E h) j
  --> b : btSgn h * y j ≤ btRhs (btP i (h + 2))
  rw [s, mul_pow, ← mul_assoc]
  --> ⊢ c * btSgn h ^ t * (btSgn h * y j) ^ t ≤ R
  obtain q | q := le_total (c * btSgn h ^ t) 0
  --> q : c * btSgn h ^ t ≤ 0
  · grw [q]; /-> ⊢ 0 * (btSgn h * y j) ^ t ≤ R -/ simpa
  --> q : 0 ≤ c * btSgn h ^ t
  · grw [b, (e h l).2]

lemma poly (y : ℝ) : ∀ f n, f < n → ∑ t ∈ range n, btPoly i f t * y ^ t = ∏ f ∈ range f, (btF i f 0 + btF i f 1 * y)
  | 0, n + 1, _ => by unfold btPoly; /-> ⊢ ∑ x ∈ range (n + 1), (if 0 = 0 then 0 ^ x else btF i (0 - 1) 0 * btPoly i (0 - 1) x + btF i (0 - 1) 1 * if x = 0 then 0 else btPoly i (0 - 1) (x - 1)) * y ^ x = ∏ f ∈ range 0, (btF i f 0 + btF i f 1 * y) -/ simp [sum_range_succ']
  | f + 1, n + 1, h => by
    --> ⊢ ∑ t ∈ range (n + 1), btPoly i (f + 1) t * y ^ t = ∏ f ∈ range (f + 1), (btF i f 0 + btF i f 1 * y)
    unfold btPoly
    --> ⊢ ∑ x ∈ range (n + 1), (if f + 1 = 0 then 0 ^ x else btF i (f + 1 - 1) 0 * btPoly i (f + 1 - 1) x + btF i (f + 1 - 1) 1 * if x = 0 then 0 else btPoly i (f + 1 - 1) (x - 1)) * y ^ x = …
    simp only [f.succ_ne_zero, if_false, add_mul, sum_add_distrib, mul_assoc, ← mul_sum, Nat.add_sub_cancel, poly y f (n + 1) (by omega)]
    --> ⊢ btF i f 0 * ∏ f ∈ range f, (btF i f 0 + btF i f 1 * y) + btF i f 1 * ∑ i_1 ∈ range (n + 1), (if i_1 = 0 then 0 else btPoly i f (i_1 - 1)) * y ^ i_1 = …
    simp [sum_range_succ', pow_succ, ← mul_assoc, ← sum_mul, poly y f n (by omega), prod_range_succ]; /-> ⊢ … + (btF i f 1 * ∏ f ∈ range f, (btF i f 0 + btF i f 1 * y)) * y = (∏ f ∈ range f, (btF i f 0 + btF i f 1 * y)) * (btF i f 0 + btF i f 1 * y) -/ ring

lemma mom (G : W.Fine i) (H : ∀ p < i, W.Row p) (e : btMom i p c = 1) : ∃ (N : ℕ) (w y : Fin N → ℝ), (∀ j, 0 ≤ w j) ∧ W.lhs p = c * ∑ j, w j ∧
    (btP i 1 % 3 < 2 → ∀ j, w j = 2 * y j ^ (btP i 1 / 3) * ∏ f ∈ range 6, (btF i f 0 + btF i f 1 * y j)) ∧
    ∀ h, W.u (btP i 0) 4 (3 * h + btP i 1 % 3 % 2) = ⨆ j, btSgn h * y j := by
  obtain ⟨l, a, p, e⟩ := one e
  --> e✝ : btMom i p✝ c = 1;  l : btLen p✝ = 7
  --> a : ∀ t < 7, btAt (btA p✝ t) (btP i 0) 3 (btP i 1 + 3 * t) = 1 ∧ btC p✝ t = c * btPoly i 6 t
  --> p : btPos (btP i 1) = 1;  e : ∀ h < 2, btP i (h + 2) = 0 ∨ btSide i h = 1
  --> ⊢ ∃ N w y, (∀ (j : Fin N), 0 ≤ w j) ∧ W.lhs p✝ = c * ∑ j, w j ∧ …
  obtain ⟨N, w, y, hw, M, D, E⟩ := G.pos p
  --> N : ℕ;  w y : Fin N → ℝ;  hw : ∀ (i : Fin N), 0 ≤ w i
  --> M : ∀ (t : ℕ), moment (W.S (btP i 0)) (btP i 1 + 3 * t) = ∑ i, w i * y i ^ t
  --> D : btP i 1 % 3 < 2 → ∀ (i_1 : Fin N), w i_1 = 2 * y i_1 ^ (btP i 1 / 3)
  --> E : ∀ (h : ℕ), reach (W.S (btP i 0)) (3 * h + btP i 1 % 3 % 2) = ⨆ i, btSgn h * y i
  refine ⟨N, fun j => w j * ∏ f ∈ range 6, (btF i f 0 + btF i f 1 * y j), y, fun j => mul_nonneg (hw j) ?_, ?_, fun h => by simp [D h], E⟩
  --> j : Fin N  ⊢ 0 ≤ ∏ f ∈ range 6, (btF i f 0 + btF i f 1 * y j)
  · have b (h) (l : h < 2) : 0 ≤ btF i h 0 + btF i h 1 * y j := by
      by_cases z : btP i (h + 2) = 0 <;> simp [btF, l.not_ge, z]
      --> z : ¬btP i (h + 2) = 0  ⊢ btSgn h * y j ≤ btRhs (btP i (h + 2))
      exact W.side H ((e h l).resolve_left z) (E h) j
    have q (h) : btF i 4 h = btF i 2 h ∧ btF i 5 h = btF i 3 h := ⟨rfl, rfl⟩
    simp only [prod_range_succ, prod_range_zero, q]
    --> ⊢ 0 ≤ 1 * (btF i 0 0 + btF i 0 1 * y j) * (btF i 1 0 + btF i 1 1 * y j) * (btF i 2 0 + btF i 2 1 * y j) * (btF i 3 0 + btF i 3 1 * y j) * (btF i 2 0 + btF i 2 1 * y j) * (btF i 3 0 + btF i 3 1 * y j)
    linear_combination ((btF i 2 0 + btF i 2 1 * y j) * (btF i 3 0 + btF i 3 1 * y j)) ^ 2 * mul_nonneg (b 0 two_pos) (b 1 one_lt_two)
  --> ⊢ W.lhs p✝ = c * ∑ j, (fun j => w j * ∏ f ∈ range 6, (btF i f 0 + btF i f 1 * y j)) j
  · simp only [← poly _ 6 7 (by simp), mul_sum]
    --> ⊢ W.lhs p✝ = ∑ x, ∑ i_1 ∈ range 7, c * (w x * (btPoly i 6 i_1 * y x ^ i_1))
    rw [sum_comm, lhs, l]
    --> ⊢ ∑ t ∈ range 7, btC p✝ t * W.v (btA p✝ t) = ∑ y_1 ∈ range 7, ∑ x, c * (w x * (btPoly i 6 y_1 * y x ^ y_1))
    congr! 1 with t ht
    --> t : ℕ;  ht : t ∈ range 7  ⊢ btC p✝ t * W.v (btA p✝ t) = ∑ x, c * (w x * (btPoly i 6 t * y x ^ t))
    simp only [W.atom (a t (mem_range.1 ht)).1, a t (mem_range.1 ht), u, M, mul_sum]
    --> ⊢ ∑ i_1, c * btPoly i 6 t * (w i_1 * y i_1 ^ t) = ∑ x, c * (w x * (btPoly i 6 t * y x ^ t))
    congr! 1; /-> x✝ : Fin N;  a✝ : x✝ ∈ univ  ⊢ c * btPoly i 6 t * (w x✝ * y x✝ ^ t) = c * (w x✝ * (btPoly i 6 t * y x✝ ^ t)) -/ ring

lemma edge (G : W.Fine i) (H : ∀ p < i, W.Row p) (e : btEdge i (btP i 1) h (btRhs i) = 1) : W.Row i := by
  obtain ⟨l, a, m, p, k, R0, f, r⟩ := one e
  --> l : btLen i = 1;  a : btIs i 0 4 (3 * h + btP i 1 % 3 % 2) 1 = 1;  m : btMom i (btP i 4) 1 = 1
  --> p : btP i 4 < i;  k : btP i 1 % 3 < 2;  R0 : 0 ≤ btRhs i
  --> f : ∀ f < 6, 0 ≤ btF i f 0 + btF i f 1 * btSgn h * btRhs i ∧ 0 ≤ btF i f 1 * btSgn h
  --> r : btRhs (btP i 4) < 2 * btRhs i ^ (btP i 1 / 3) * ∏ f ∈ range 6, (btF i f 0 + btF i f 1 * btSgn h * btRhs i)
  obtain ⟨N, w, y, hw, M, D, E⟩ := W.mom G H m
  --> N : ℕ;  w y : Fin N → ℝ;  hw : ∀ (j : Fin N), 0 ≤ w j;  M : W.lhs (btP i 4) = 1 * ∑ j, w j
  --> D : btP i 1 % 3 < 2 → ∀ (j : Fin N), w j = 2 * y j ^ (btP i 1 / 3) * ∏ f ∈ range 6, (btF i f 0 + btF i f 1 * y j)
  --> E : ∀ (h : ℕ), W.u (btP i 0) 4 (3 * h + btP i 1 % 3 % 2) = ⨆ j, btSgn h * y j
  simp [Row, lhs, l, W.is a, E]
  --> ⊢ ⨆ j, btSgn h * y j ≤ btRhs i
  refine Real.iSup_le (fun j => ?_) R0
  --> j : Fin N
  contrapose! r
  --> r : btRhs i < btSgn h * y j
  --> ⊢ 2 * btRhs i ^ (btP i 1 / 3) * ∏ f ∈ range 6, (btF i f 0 + btF i f 1 * btSgn h * btRhs i) ≤ btRhs (btP i 4)
  grw [← show _ ≤ _ from H _ p, M, one_mul, ← single_le_sum (fun j _ => hw j) (mem_univ j), D k, ← (Nat.even_iff.2 (one (one m).2.2.1)).pow_abs (y j)]
  --> ⊢ … ≤ 2 * |y j| ^ (btP i 1 / 3) * ∏ f ∈ range 6, (btF i f 0 + btF i f 1 * y j)
  gcongr 2 * ?_ ^ _ * ∏ t ∈ _, (_ + ?_) with t ht
  --> ⊢ 0 ≤ ∏ t ∈ range 6, (btF i t 0 + btF i t 1 * btSgn h * btRhs i)
  · exact prod_nonneg fun t ht => (f t (mem_range.1 ht)).1
  --> ⊢ btRhs i ≤ |y j|
  · grw [r, le_abs_self (_ * _), btSgn]; /-> ⊢ |(if h = 0 then 1 else -1) * y j| ≤ |y j| -/ split <;> simp
  --> ⊢ ∀ i_1 ∈ range 6, 0 ≤ btF i i_1 0 + btF i i_1 1 * btSgn h * btRhs i
  · exact fun t ht => (f t (mem_range.1 ht)).1
  --> t : ℕ;  ht : t ∈ range 6  ⊢ btF i t 1 * btSgn h * btRhs i ≤ btF i t 1 * y j
  · have := (f t (mem_range.1 ht)).2
    --> this : 0 ≤ btF i t 1 * btSgn h
    grw [r, btSgn]; /-> ⊢ (btF i t 1 * if h = 0 then 1 else -1) * ((if h = 0 then 1 else -1) * y j) ≤ btF i t 1 * y j -/ split <;> simp

lemma oracle (G : W.Fine i) (e : btOracle i (btP i 0) k = 1) : W.Row i := by
  obtain ⟨l, a, s, j, q, r⟩ := one e
  --> l : btLen i = 7;  a : ∀ t < 7, btIs i t 3 (3 * (t + 2) + resProb k % 2) (resF k t) = 1
  --> s : 65536 ≤ btP i 0;  j : k < resRows;  q : resProb k / 2 = btP i 0 / 65536 - 1
  --> r : 2 * resTop k ≤ btRhs i
  grw [Row, lhs, l, ← r, ← G.encl s k j q, mul_sum]
  --> ⊢ ∑ t ∈ range 7, btC i t * W.v (btA i t) ≤ ∑ i_1 ∈ range 7, 2 * (resF k i_1 * ∑ j, (W.S (btP i 0)).y (resProb k % 2) j ^ (i_1 + 2))
  refine sum_le_sum fun t ht => ?_
  --> t : ℕ;  ht : t ∈ range 7
  --> ⊢ btC i t * W.v (btA i t) ≤ 2 * (resF k t * ∑ j, (W.S (btP i 0)).y (resProb k % 2) j ^ (t + 2))
  rw [W.is (a t (mem_range.1 ht)), u, moment_eq _ (G.near G.e8).1]
  --> ⊢ resF k t * ∑ i_1, mass (W.S (btP i 0)) (3 * (t + 2) + resProb k % 2) i_1 ≤ …
  have k2 := (resProb k).mod_lt two_pos
  --> k2 : resProb k % 2 < 2
  generalize resProb k % 2 = k at k2
  --> e : btOracle i (btP i 0) k✝ = 1
  --> a : ∀ t < 7, btIs i t 3 (3 * (t + 2) + resProb k✝ % 2) (resF k✝ t) = 1;  j : k✝ < resRows
  --> q : resProb k✝ / 2 = btP i 0 / 65536 - 1;  r : 2 * resTop k✝ ≤ btRhs i;  k2 : k < 2
  --> ⊢ resF k✝ t * ∑ i_1, mass (W.S (btP i 0)) (3 * (t + 2) + k) i_1 ≤ 2 * (resF k✝ t * ∑ j, (W.S (btP i 0)).y k j ^ (t + 2))
  have : (3 * (t + 2) + k) % 3 = k ∧ (3 * (t + 2) + k) / 3 = t + 2 ∧ k % 2 = k := by omega
  simp only [mass, this, if_pos k2, ← mul_sum]; /-> ⊢ resF k✝ t * (2 * ∑ i_1, (W.S (btP i 0)).y k i_1 ^ (t + 2)) ≤ 2 * (resF k✝ t * ∑ i_1, (W.S (btP i 0)).y k i_1 ^ (t + 2)) -/ linarith

theorem step (G : W.Fine i) (H : ∀ p < i, W.Row p) (e : btOk i = 1) : W.Row i := by
  obtain e | e | e | e | e | e | e | e := one e
  --> e : btKind i = 1 ∧ btFlux i (btP i 0 % 256) (btP i 0 / 256 % 256) (btP i 1) (btP i 2) = 1
  exacts [W.flux e.2, W.link G e.2, W.defn e.2, W.expo G H e.2, let ⟨_, _, _, w, M, _⟩ := W.mom G H e.2.1; by simp [Row, M, e, sum_nonneg, w],
    W.power G H e.2, W.edge G H e.2, W.oracle G e.2]

theorem final (F : _root_.Boot.Num.facts) (H : ∀ i < btRows, W.Row i) : btLower ≤ value ∧ value ≤ btUpper := by
  obtain ⟨-, ⟨n, e⟩, -⟩ := F
  --> n : 0 < btRows
  --> e : ∀ h < 2, btLen (btRows - (h + 1)) = 2 ∧ (∀ t < 2, btAt (btA (btRows - (h + 1)) t) 37008 0 (144 - 36 * t) = 1 ∧ btC (btRows - (h + 1)) t = btV h * if h = 0 then ↑(1 - t) else if t = 0 then -16 else 21) ∧ 0 < btV h
  have r (h) (l : h < 2) := And.intro (H (btRows - (h + 1)) (by omega)) (e h l)
  --> r : ∀ h < 2, W.Row (btRows - (h + 1)) ∧ btLen (btRows - (h + 1)) = 2 ∧ (∀ t < 2, btAt (btA (btRows - (h + 1)) t) 37008 0 (144 - 36 * t) = 1 ∧ btC (btRows - (h + 1)) t = btV h * if h = 0 then ↑(1 - t) else if t = 0 then -16 else 21) ∧ 0 < btV h
  simp only [Nat.forall_lt_succ_right] at r
  obtain ⟨⟨-, r, l, ⟨⟨-, a, b⟩, c, d⟩, p⟩, r', l', ⟨⟨-, a', b'⟩, c', d'⟩, p'⟩ := r
  --> r : W.Row (btRows - (0 + 1));  l : btLen (btRows - (0 + 1)) = 2;  p : 0 < btV 0
  --> a : btAt (btA (btRows - (0 + 1)) 0) 37008 0 (144 - 36 * 0) = 1
  --> b : btC (btRows - (0 + 1)) 0 = btV 0 * if True then ↑(1 - 0) else if True then -16 else 21
  --> c : btAt (btA (btRows - (0 + 1)) 1) 37008 0 (144 - 36 * 1) = 1
  --> d : btC (btRows - (0 + 1)) 1 = btV 0 * if True then ↑(1 - 1) else if 1 = 0 then -16 else 21
  --> r' : W.Row (btRows - (1 + 1));  l' : btLen (btRows - (1 + 1)) = 2;  p' : 0 < btV 1
  --> a' : btAt (btA (btRows - (1 + 1)) 0) 37008 0 (144 - 36 * 0) = 1
  --> b' : btC (btRows - (1 + 1)) 0 = btV 1 * if 1 = 0 then ↑(1 - 0) else if True then -16 else 21
  --> c' : btAt (btA (btRows - (1 + 1)) 1) 37008 0 (144 - 36 * 1) = 1
  --> d' : btC (btRows - (1 + 1)) 1 = btV 1 * if 1 = 0 then ↑(1 - 1) else if 1 = 0 then -16 else 21
  simp [Row, lhs, l, l', sum_range_succ, W.atom a, W.atom a', W.atom c, W.atom c', b, b', d, d', u, along, axis, BC.code, -neg_add_le_iff_le_add] at r r'
  --> r : btV 0 * W.F (BC.per, 48) (BC.per, 48) (BC.per, 48) ≤ btRhs (btRows - 1)
  --> r' : -(btV 1 * 16 * W.F (BC.per, 48) (BC.per, 48) (BC.per, 48)) + btV 1 * 21 * W.F (BC.per, 36) (BC.per, 48) (BC.per, 48) ≤ btRhs (btRows - 2)
  refine ⟨W.fam.value.1.trans' ?_, W.fam.value.2.trans ?_⟩ <;> rw [show eta = btEta from rfl]
  --> ⊢ btLower ≤ (16 * (fun n => W.F (BC.per, n) (BC.per, 48) (BC.per, 48)) 48 - 21 * (fun n => W.F (BC.per, n) (BC.per, 48) (BC.per, 48)) 36 - 69 * btEta 36 1) / 27648
  · grw [btLower, ← r']; apply le_of_eq; /-> ⊢ -((-(btV 1 * 16 * W.F (BC.per, 48) (BC.per, 48) (BC.per, 48)) + btV 1 * 21 * W.F (BC.per, 36) (BC.per, 48) (BC.per, 48)) / btV 1 + 69 * btEta 36 1) / 27648 = … -/ field
  --> ⊢ ((fun n => W.F (BC.per, n) (BC.per, 48) (BC.per, 48)) 48 + btEta 36 1) / 110592 ≤ btUpper
  · grw [btUpper, ← r]; apply le_of_eq; /-> ⊢ … = (btV 0 * W.F (BC.per, 48) (BC.per, 48) (BC.per, 48) / btV 0 + btEta 36 1) / 110592 -/ field

end World
end Cb.Boot
end
end

section -- Enum.Basic
/-! General facts about `Zq`. -/

noncomputable section
namespace Cb.Enum
open Real Finset Problem

theorem Zq_pos (n : ℕ) (J : ℕ → ℕ → ℝ) : 0 < Zq n J := sum_pos (fun _ _ => exp_pos _) univ_nonempty

theorem log_Zq_sub_le (n : ℕ) (J J' : ℕ → ℕ → ℝ) :
    log (Zq n J) - log (Zq n J') ≤ (∑ i ∈ range n, ∑ j ∈ range n, |J i j - J' i j|) / 2 := by
  rw [sub_le_iff_le_add, log_le_iff_le_exp (Zq_pos ..), exp_add, exp_log (Zq_pos ..), Zq, Zq, mul_sum]
  --> ⊢ ∑ s, rexp ((-∑ i, ∑ j, J ↑i ↑j * charge (s i) * charge (s j)) / 2) ≤ ∑ i, rexp (… / 2) * rexp ((-∑ i_1, ∑ j, J' ↑i_1 ↑j * charge (i i_1) * charge (i j)) / 2)
  refine sum_le_sum fun s _ => ?_
  --> s : Fin n → Fin 3;  x✝ : s ∈ univ
  --> ⊢ … ≤ … * rexp ((-∑ i, ∑ j, J' ↑i ↑j * charge (s i) * charge (s j)) / 2)
  simp only [← exp_add, ← add_div, sum_range, ← sum_neg_distrib, ← sum_add_distrib]
  --> ⊢ rexp ((∑ x, ∑ x_1, -(J ↑x ↑x_1 * charge (s x) * charge (s x_1))) / 2) ≤ rexp ((∑ x, ∑ x_1, (|J ↑x ↑x_1 - J' ↑x ↑x_1| + -(J' ↑x ↑x_1 * charge (s x) * charge (s x_1)))) / 2)
  gcongr with i _ j _
  --> i : Fin n;  a✝¹ : i ∈ univ;  j : Fin n;  a✝ : j ∈ univ
  --> ⊢ -(J ↑i ↑j * charge (s i) * charge (s j)) ≤ |J ↑i ↑j - J' ↑i ↑j| + -(J' ↑i ↑j * charge (s i) * charge (s j))
  have := abs_le.1 (le_refl |J i j - J' i j|)
  --> this : -|J ↑i ↑j - J' ↑i ↑j| ≤ J ↑i ↑j - J' ↑i ↑j ∧ J ↑i ↑j - J' ↑i ↑j ≤ |J ↑i ↑j - J' ↑i ↑j|
  generalize s i = a, s j = b
  --> a b : Fin 3
  --> ⊢ -(J ↑i ↑j * charge a * charge b) ≤ |J ↑i ↑j - J' ↑i ↑j| + -(J' ↑i ↑j * charge a * charge b)
  fin_cases a <;> fin_cases b <;> simp [charge] <;> linarith

theorem abs_log_Zq_sub_le (n : ℕ) (J J' : ℕ → ℕ → ℝ) :
    |log (Zq n J) - log (Zq n J')| ≤ (∑ i ∈ range n, ∑ j ∈ range n, |J i j - J' i j|) / 2 :=
  abs_sub_le_iff.2 ⟨log_Zq_sub_le .., by simpa only [abs_sub_comm] using log_Zq_sub_le n J' J⟩

def wt {n : ℕ} (J : ℕ → ℕ → ℝ) (s : Fin n → Fin 3) : ℝ :=
  exp (-(∑ i : Fin n, ∑ j : Fin n, J i j * charge (s i) * charge (s j)) / 2)

theorem wt_perm {n : ℕ} {J J' : ℕ → ℕ → ℝ} (σ : Equiv.Perm (Fin n)) (h : ∀ i j, J (σ i) (σ j) = J' i j)
    (s : Fin n → Fin 3) : wt J' (s ∘ σ) = wt J s := by
  unfold wt
  --> ⊢ rexp ((-∑ i, ∑ j, J' ↑i ↑j * charge ((s ∘ ⇑σ) i) * charge ((s ∘ ⇑σ) j)) / 2) = rexp ((-∑ i, ∑ j, J ↑i ↑j * charge (s i) * charge (s j)) / 2)
  congr 3
  --> ⊢ ∑ i, ∑ j, J' ↑i ↑j * charge ((s ∘ ⇑σ) i) * charge ((s ∘ ⇑σ) j) = ∑ i, ∑ j, J ↑i ↑j * charge (s i) * charge (s j)
  exact Fintype.sum_equiv σ _ _ fun i => Fintype.sum_equiv σ _ _ fun j => by simp [h]

theorem Zq_perm {n : ℕ} {J J' : ℕ → ℕ → ℝ} (σ : Equiv.Perm (Fin n)) (h : ∀ i j, J (σ i) (σ j) = J' i j) :
    Zq n J = Zq n J' :=
  Fintype.sum_bijective _ σ.bijective.comp_right _ _ fun s => (wt_perm σ h s).symm

theorem exists_perm {n : ℕ} {f : ℕ → ℕ} (h : ∀ i < n, f i < n ∧ ∀ j < n, i = j ∨ f i ≠ f j) :
    ∃ σ : Equiv.Perm (Fin n), ∀ i, σ i = f i :=
  ⟨.ofBijective (fun i => ⟨f i, (h i i.2).1⟩) (Finite.injective_iff_bijective.1 fun i j e =>
    Fin.ext (((h i i.2).2 j j.2).neg_resolve_right (Fin.ext_iff.1 e))), fun _ => rfl⟩

theorem sum_mod_div (a b : ℕ) (f : ℕ → ℕ → ℝ) :
    ∑ j ∈ range (a * b), f (j % a) (j / a) = ∑ y ∈ range b, ∑ x ∈ range a, f x y := by
  induction b with
  --> ⊢ ∑ j ∈ range (a * 0), f (j % a) (j / a) = ∑ y ∈ range 0, ∑ x ∈ range a, f x y
  | zero => simp
  | succ b ih =>
    --> ih : ∑ j ∈ range (a * b), f (j % a) (j / a) = ∑ y ∈ range b, ∑ x ∈ range a, f x y
    --> ⊢ ∑ j ∈ range (a * (b + 1)), f (j % a) (j / a) = ∑ y ∈ range (b + 1), ∑ x ∈ range a, f x y
    rw [mul_add_one, sum_range_add, ih, sum_range_succ]
    --> ⊢ ∑ y ∈ range b, ∑ x ∈ range a, f x y + ∑ x ∈ range a, f ((a * b + x) % a) ((a * b + x) / a) = ∑ x ∈ range b, ∑ x_1 ∈ range a, f x_1 x + ∑ x ∈ range a, f x b
    refine congrArg _ (sum_congr rfl fun x hx => ?_)
    --> x : ℕ;  hx : x ∈ range a  ⊢ f ((a * b + x) % a) ((a * b + x) / a) = f x b
    rw [mem_range] at hx
    --> hx : x < a
    simp [Nat.mul_add_div (Nat.zero_lt_of_lt hx), Nat.mod_eq_of_lt hx, Nat.div_eq_of_lt hx]

def pack (m : ℕ) (f : ℕ → ℕ) : ℕ := ∑ k ∈ range m, f k * 3 ^ k

theorem pack_congr {m : ℕ} {f g : ℕ → ℕ} (h : ∀ k < m, f k = g k) : pack m f = pack m g :=
  sum_congr rfl fun k hk => by rw [h k (mem_range.1 hk)]

theorem pack_spec {m : ℕ} {f : ℕ → ℕ} (h : ∀ k < m, f k < 3) :
    pack m f < 3 ^ m ∧ ∀ k < m, pack m f / 3 ^ k % 3 = f k := by
  induction m generalizing f with
  --> h : ∀ k < 0, f k < 3  ⊢ pack 0 f < 3 ^ 0 ∧ ∀ k < 0, pack 0 f / 3 ^ k % 3 = f k
  | zero => simp [pack]
  | succ m ih =>
    --> ih : ∀ {f : ℕ → ℕ}, (∀ k < m, f k < 3) → pack m f < 3 ^ m ∧ ∀ k < m, pack m f / 3 ^ k % 3 = f k
    --> h : ∀ k < m + 1, f k < 3
    --> ⊢ pack (m + 1) f < 3 ^ (m + 1) ∧ ∀ k < m + 1, pack (m + 1) f / 3 ^ k % 3 = f k
    obtain ⟨h1, h2⟩ := @ih (fun k => f (k + 1)) fun k hk => h _ (by omega)
    --> h1 : (pack m fun k => f (k + 1)) < 3 ^ m
    --> h2 : ∀ k < m, (pack m fun k => f (k + 1)) / 3 ^ k % 3 = f (k + 1)
    have := h 0 (by omega)
    --> this : f 0 < 3
    have : pack (m + 1) f = pack m (fun k => f (k + 1)) * 3 + f 0 := by
      simp [pack, sum_range_succ', sum_mul, pow_succ, mul_assoc]
    refine ⟨by omega, fun k hk => ?_⟩
    --> k : ℕ;  hk : k < m + 1
    rcases k with _ | k
    --> hk : 0 < m + 1  ⊢ pack (m + 1) f / 3 ^ 0 % 3 = f 0
    · omega
    --> hk : k + 1 < m + 1  ⊢ pack (m + 1) f / 3 ^ (k + 1) % 3 = f (k + 1)
    · rw [← h2 k (by omega), pow_succ', ← Nat.div_div_eq_div_mul]
      --> ⊢ pack (m + 1) f / 3 / 3 ^ k % 3 = (pack m fun k => f (k + 1)) / 3 ^ k % 3
      congr 2
      --> ⊢ pack (m + 1) f / 3 = pack m fun k => f (k + 1)
      omega

end Cb.Enum
end
end

section -- Enum.Row
/-! Gates as elements of a group algebra, and the identities of the rows. -/

noncomputable section
namespace Cb.Enum
open Real Finset Numerics

abbrev Alg := AddMonoidAlgebra ℝ (ℕ → ℝ)
def mono (x : ℕ → ℝ) : Alg := AddMonoidAlgebra.basis _ ℝ x
theorem mono_mul (x y : ℕ → ℝ) : mono x * mono y = mono (x + y) := by simp [mono]

def cf (g a : ℕ) : ℝ := (-1) ^ enumSgn (enumPtr g + a) * enumMag (enumPtr g + a)
def sc (w : ℕ) : ℝ := (-1) ^ enumS w * 2 ^ enumE w
def poly (p o g : ℕ) : Alg := ∑ a ∈ range (enumLen g), cf g a • mono (enumVec p o (enumCd g a))

theorem find_eq {n a : ℕ} {p : ℕ → Prop} [DecidablePred p] {f : ℕ → ℕ} (h : ∀ b < n, p b → a = b) :
    (if a < n ∧ p a then f a else 0) = ∑ b ∈ range n, if p b then f b else 0 := by
  split_ifs
  --> h✝ : a < n ∧ p a  ⊢ f a = ∑ b ∈ range n, if p b then f b else 0
  exacts [by rw [sum_eq_single a] <;> grind, (sum_eq_zero (by grind)).symm]

theorem coef_eq (g d c s : ℕ) : enumCoef g d c s = ∑ b ∈ range (enumLen g),
    if enumAdd d (enumCd g b) = c ∧ (s + enumSgn (enumPtr g + b)) % 2 = 0 then enumMag (enumPtr g + b) else 0 := by
  have S : enumSeek g d c s = _ := ite_eq_right_iff.2 fun ⟨h, l, k⟩ => (if_congr (and_iff_right l).symm rfl rfl).trans <|
    find_eq (p := fun b => enumAdd d (enumCd g b) = c ∧ (s + enumSgn (enumPtr g + b)) % 2 = 0) (f := fun b => enumMag (enumPtr g + b)) fun b hb ⟨(e : _ - _ = _), _⟩ =>
      (congrArg _ (by unfold enumCd at e; omega)).trans ((ite_ne_right_iff.1 k).1 b hb)
  --> S : enumSeek g d c s = ∑ b ∈ range (enumLen g), enumHit (enumPtr g + b) d c s
  refine (ite_eq_right_iff.2 fun ⟨h, h'⟩ => (S.trans <| sum_eq_zero fun b hb => if_neg fun ⟨e, _⟩ => ?_).symm).trans S
  --> x✝¹ : 0 < c ∧ enumHas g ((c + enumNil - d) % 4093) = 0;  h : 0 < c
  --> h' : enumHas g ((c + enumNil - d) % 4093) = 0;  b : ℕ;  hb : b ∈ range (enumLen g)
  --> x✝ : enumAdd d (enumCode (enumPtr g + b)) = c ∧ (s + enumSgn (enumPtr g + b)) % 2 = 0
  --> e : enumAdd d (enumCode (enumPtr g + b)) = c;  right✝ : (s + enumSgn (enumPtr g + b)) % 2 = 0
  --> ⊢ False
  have := sum_eq_zero_iff.1 h' b hb
  --> this : (if enumCode (enumPtr g + b) % 4093 = (c + enumNil - d) % 4093 then 1 else 0) = 0
  unfold enumAdd at e
  --> e : d + enumCode (enumPtr g + b) - enumNil = c
  split_ifs at this with h
  --> h : ¬enumCode (enumPtr g + b) % 4093 = (c + enumNil - d) % 4093;  this : 0 = 0
  exact h (by congr 1; /-> ⊢ enumCode (enumPtr g + b) = c + enumNil - d -/ omega)

theorem coef_sub (g d c s : ℕ) : (enumCoef g d c s : ℝ) - enumCoef g d c (s + 1) =
    ∑ b ∈ range (enumLen g), if enumAdd d (enumCd g b) = c then (-1) ^ s * cf g b else 0 := by
  simp only [coef_eq, Nat.cast_sum, ← sum_sub_distrib, cf, ← mul_assoc, ← pow_add]
  --> ⊢ ∑ x ∈ range (enumLen g), (↑(if enumAdd d (enumCd g x) = c ∧ (s + enumSgn (enumPtr g + x)) % 2 = 0 then enumMag (enumPtr g + x) else 0) - ↑(if enumAdd d (enumCd g x) = c ∧ (s + 1 + enumSgn (enumPtr g + x)) % 2 = 0 then enumMag (enumPtr g + x) else 0)) = ∑ x ∈ range (enumLen g), if enumAdd d (enumCd g x) = c then (-1) ^ (s + enumSgn (enumPtr g + x)) * ↑(enumMag (enumPtr g + x)) else 0
  refine sum_congr rfl fun b _ => ?_
  --> b : ℕ;  x✝ : b ∈ range (enumLen g)
  --> ⊢ ↑(if enumAdd d (enumCd g b) = c ∧ (s + enumSgn (enumPtr g + b)) % 2 = 0 then enumMag (enumPtr g + b) else 0) - ↑(if enumAdd d (enumCd g b) = c ∧ (s + 1 + enumSgn (enumPtr g + b)) % 2 = 0 then enumMag (enumPtr g + b) else 0) = if enumAdd d (enumCd g b) = c then (-1) ^ (s + enumSgn (enumPtr g + b)) * ↑(enumMag (enumPtr g + b)) else 0
  simp only [neg_one_pow_eq_ite, Nat.even_iff]
  --> ⊢ … = if enumAdd d (enumCd g b) = c then (if (s + enumSgn (enumPtr g + b)) % 2 = 0 then 1 else -1) * ↑(enumMag (enumPtr g + b)) else 0
  split_ifs <;> first | omega | simp

theorem side_sub (r c : ℕ) : (enumSide r c 0 : ℝ) - enumSide r c 1 =
    (∑ j ∈ range (enumCnt r), ∑ a ∈ range (enumLen (enumGL (enumTm r j))), ∑ b ∈ range (enumLen (enumGR (enumTm r j))),
      Finsupp.single (enumCd2 (enumTm r j) a b) (sc (enumTm r j) * (cf (enumGL (enumTm r j)) a * cf (enumGR (enumTm r j)) b))
    - ∑ a ∈ range (enumLen (enumOut r)), Finsupp.single (enumCd (enumOut r) a) (cf (enumOut r) a)) c := by
  simp only [enumSide, Finsupp.sub_apply, Finsupp.finsetSum_apply, Finsupp.single_apply, enumCoef2]
  push_cast
  rw [show ∀ a b c d : ℝ, a + b - (c + d) = b - d - (c - a) by intros; /-> a✝ b✝ c✝ d✝ : ℝ  ⊢ a✝ + b✝ - (c✝ + d✝) = b✝ - d✝ - (c✝ - a✝) -/ ring]
  congr 1
  · simp only [← sum_sub_distrib, ← mul_sub, coef_sub]
    simp only [mul_sum, mul_ite, mul_zero]
    refine sum_congr rfl fun j _ => sum_comm.trans <| sum_congr rfl fun a _ => sum_congr rfl fun b _ => if_congr (by rw [enumAdd, add_comm]; rfl) ?_ rfl
    --> j : ℕ;  x✝² : j ∈ range (enumCnt r);  a : ℕ;  x✝¹ : a ∈ range (enumLen (enumGL (enumTm r j)));  b : ℕ
    --> x✝ : b ∈ range (enumLen (enumGR (enumTm r j)))
    --> ⊢ 2 ^ enumE (enumTerm (enumFrom r + j)) * (↑(enumMag (enumPtr (enumGR (enumTerm (enumFrom r + j))) + b)) * ((-1) ^ (enumS (enumTerm (enumFrom r + j)) + enumSgn (enumPtr (enumGR (enumTerm (enumFrom r + j))) + b) + 0) * cf (enumGL (enumTerm (enumFrom r + j))) a)) = …
    unfold sc cf enumTm
    ring
  --> ⊢ ↑(enumCoef (enumOut r) enumNil c 2) - ↑(enumCoef (enumOut r) enumNil c 1) = ∑ x ∈ range (enumLen (enumOut r)), if enumCd (enumOut r) x = c then cf (enumOut r) x else 0
  · convert coef_sub (enumOut r) enumNil c 0 using 2 <;> simp [coef_eq, enumAdd]

theorem row_eq (hF : _root_.Enum.Num.facts) (p o : ℕ) {i r : ℕ} (hi : i < enumRows) (e : enumRow i = r) :
    poly p o (enumOut r) = ∑ j ∈ range (enumCnt r),
      sc (enumTm r j) • (poly p o (enumGL (enumTm r j)) * poly p o (enumGR (enumTm r j))) := by
  obtain ⟨h1, h2⟩ := e ▸ hF.2.1 i hi
  --> h1 : ∀ a < enumLen (enumOut r), enumSide r (enumCd (enumOut r) a) 0 = enumSide r (enumCd (enumOut r) a) 1
  --> h2 : ∀ j < enumCnt r, ∀ a < enumLen (enumGL (enumTm r j)), ∀ b < enumLen (enumGR (enumTm r j)), enumSide r (enumCd2 (enumTm r j) a b) 0 = enumSide r (enumCd2 (enumTm r j) a b) 1 ∧ ∀ k < 8, enumDig (enumCd2 (enumTm r j) a b) k + 32 = enumDig (enumCd (enumGL (enumTm r j)) a) k + enumDig (enumCd (enumGR (enumTm r j)) b) k
  have key (c : ℕ) : (enumSide r c 0 : ℝ) - enumSide r c 1 = (0 : ℕ →₀ ℝ) c := by
    by_cases h : enumSide r c 0 = enumSide r c 1
    --> h : enumSide r c 0 = enumSide r c 1
    · simp [h]
    --> h : ¬enumSide r c 0 = enumSide r c 1
    simp only [side_sub, Finsupp.sub_apply, Finsupp.finsetSum_apply, Finsupp.single_apply, sum_range]
    --> ⊢ ((∑ x, ∑ x_1, ∑ x_2, if enumCd2 (enumTm r ↑x) ↑x_1 ↑x_2 = c then sc (enumTm r ↑x) * (cf (enumGL (enumTm r ↑x)) ↑x_1 * cf (enumGR (enumTm r ↑x)) ↑x_2) else 0) - ∑ x, if enumCd (enumOut r) ↑x = c then cf (enumOut r) ↑x else 0) = 0 c
    rw [sum_eq_zero, sum_eq_zero, sub_zero, Finsupp.zero_apply]
    --> ⊢ ∀ x ∈ univ, (if enumCd (enumOut r) ↑x = c then cf (enumOut r) ↑x else 0) = 0
    · exact fun a _ => if_neg fun (e : _ = c) => h (e ▸ h1 a a.2)
    --> ⊢ ∀ x ∈ univ, (∑ x_1, …) = 0
    · exact fun j _ => sum_eq_zero fun a _ => sum_eq_zero fun b _ => if_neg fun (e : _ = c) => h (e ▸ (h2 j j.2 a a.2 b b.2).1)
  simp only [side_sub] at key
  --> key : ∀ (c : ℕ), ((∑ j ∈ range (enumCnt r), ∑ a ∈ range (enumLen (enumGL (enumTm r j))), ∑ b ∈ range (enumLen (enumGR (enumTm r j))), fun₀ | enumCd2 (enumTm r j) a b => sc (enumTm r j) * (cf (enumGL (enumTm r j)) a * cf (enumGR (enumTm r j)) b)) - ∑ a ∈ range (enumLen (enumOut r)), fun₀ | enumCd (enumOut r) a => cf (enumOut r) a) c = 0 c
  have := congrArg (Finsupp.linearCombination ℝ fun c => mono (enumVec p o c)) (sub_eq_zero.1 (Finsupp.ext key))
  simp only [map_sum, Finsupp.linearCombination_single] at this
  --> this : ∑ x ∈ range (enumCnt r), ∑ x_1 ∈ range (enumLen (enumGL (enumTm r x))), ∑ x_2 ∈ range (enumLen (enumGR (enumTm r x))), (sc (enumTm r x) * (cf (enumGL (enumTm r x)) x_1 * cf (enumGR (enumTm r x)) x_2)) • mono (enumVec p o (enumCd2 (enumTm r x) x_1 x_2)) = ∑ x ∈ range (enumLen (enumOut r)), cf (enumOut r) x • mono (enumVec p o (enumCd (enumOut r) x))
  simp only [poly, ← this, sum_mul_sum, smul_sum, smul_mul_smul, smul_smul, mono_mul]
  congr! 5 with j hj a ha b hb
  --> j : ℕ;  hj : j ∈ range (enumCnt r);  a : ℕ;  ha : a ∈ range (enumLen (enumGL (enumTm r j)));  b : ℕ
  --> hb : b ∈ range (enumLen (enumGR (enumTm r j)))
  --> ⊢ enumVec p o (enumCd2 (enumTm r j) a b) = enumVec p o (enumCd (enumGL (enumTm r j)) a) + enumVec p o (enumCd (enumGR (enumTm r j)) b)
  ext i
  --> hi : i✝ < enumRows;  e : enumRow i✝ = r  ⊢ enumVec p o (enumCd2 (enumTm r j) a b) i = (… + …) i
  have := congrArg (Nat.cast (R := ℝ))
    ((h2 j (mem_range.1 hj) a (mem_range.1 ha) b (mem_range.1 hb)).2 (enumPos p i % 8) (by omega))
  --> this : ↑(enumDig (enumCd2 (enumTm r j) a b) (enumPos p i % 8) + 32) = ↑(enumDig (enumCd (enumGL (enumTm r j)) a) (enumPos p i % 8) + enumDig (enumCd (enumGR (enumTm r j)) b) (enumPos p i % 8))
  push_cast at this
  --> this : ↑(enumDig (enumCd2 (enumTm r j) a b) (enumPos p i % 8)) + 32 = ↑(enumDig (enumCd (enumGL (enumTm r j)) a) (enumPos p i % 8)) + ↑(enumDig (enumCd (enumGR (enumTm r j)) b) (enumPos p i % 8))
  simp only [enumVec, Pi.add_apply]
  --> ⊢ (if enumOwn p i = o then (↑(enumDig (enumCd2 (enumTm r j) a b) (enumPos p i % 8)) - 32) / 8 else 0) = (if enumOwn p i = o then (↑(enumDig (enumCd (enumGL (enumTm r j)) a) (enumPos p i % 8)) - 32) / 8 else 0) + if enumOwn p i = o then (↑(enumDig (enumCd (enumGR (enumTm r j)) b) (enumPos p i % 8)) - 32) / 8 else 0
  split_ifs <;> linarith

def form (m : ℕ) (x y : ℕ → ℝ) : ℝ := ∑ i ∈ range (enumSites m), x i * ∑ j ∈ range (enumSites m), enumJ m i j * y j

theorem form_comm (m : ℕ) (x y : ℕ → ℝ) : form m x y = form m y x := by
  simp only [form, mul_sum]
  --> ⊢ ∑ x_1 ∈ range (enumSites m), ∑ i ∈ range (enumSites m), x x_1 * (enumJ m x_1 i * y i) = ∑ x_1 ∈ range (enumSites m), ∑ i ∈ range (enumSites m), y x_1 * (enumJ m x_1 i * x i)
  rw [sum_comm]
  --> ⊢ ∑ y_1 ∈ range (enumSites m), ∑ x_1 ∈ range (enumSites m), x x_1 * (enumJ m x_1 y_1 * y y_1) = …
  congr! 2 with i _ j _
  --> i : ℕ;  a✝¹ : i ∈ range (enumSites m);  j : ℕ;  a✝ : j ∈ range (enumSites m)
  --> ⊢ x j * (enumJ m j i * y i) = y i * (enumJ m i j * x j)
  simp only [enumJ, effJ, max_comm i j, min_comm i j]
  ring

theorem form_add (m : ℕ) (x y z : ℕ → ℝ) : form m (x + y) z = form m x z + form m y z := by
  simp [form, add_mul, sum_add_distrib]

theorem form_add' (m : ℕ) (x y z : ℕ → ℝ) : form m z (x + y) = form m z x + form m z y := by
  simp only [form_comm m z, form_add]

def ev (m : ℕ) : Alg →ₗ[ℝ] ℝ := (AddMonoidAlgebra.basis _ ℝ).constr ℝ fun x => exp (-form m x x / 2)

theorem ev_mono (m : ℕ) (x : ℕ → ℝ) : ev m (mono x) = exp (-form m x x / 2) := Module.Basis.constr_basis ..

def sector (p f : ℕ) : Submodule ℝ Alg := .span ℝ
  (mono '' {x | ∀ b < 16, ∀ s < 2, enumProp f b s = 1 → ∀ i : Fin (enumN p), x (enumPerm p b i) = (-1) ^ s * x i})

theorem perm_spec (hF : _root_.Enum.Num.facts) {m b : ℕ} (hm : m < enumAll) (hb : b < 16) :
    ∃ σ : Equiv.Perm (Fin (enumSites m)), (∀ i, σ i = enumPerm (enumPlan m) b i) ∧ ∀ i j, enumJ m (σ i) (σ j) = enumJ m i j := by
  obtain ⟨hp, h⟩ := hF.2.2.2.2.2.1 m hm
  --> hp : enumPlan m < enumPlans
  --> h : ∀ b < 16, ∀ i < enumSites m, ∀ j < enumSites m, enumJ m (enumPerm (enumPlan m) b i) (enumPerm (enumPlan m) b j) = enumJ m i j
  obtain ⟨σ, e⟩ := exists_perm (n := enumSites m) (hF.2.2.2.2.1 _ hp b hb)
  --> σ : Equiv.Perm (Fin (enumSites m))
  --> e : ∀ (i : Fin (enumSites m)), ↑(σ i) = enumPerm (enumPlan m) b ↑i
  exact ⟨σ, e, fun i j => by rw [e, e, h b hb i i.2 j j.2]⟩

theorem ev_mul (hF : _root_.Enum.Num.facts) {m f b : ℕ} (hm : m < enumAll) (hb : b < 16) (k : ℕ → ℕ)
    (h : ∀ s < 2, enumProp (k s) b s = 1 ∧ ∀ b < 16, ∀ e < 2, enumProp f b e ≠ 1 ∨ enumProp (k s) b e = 1) {μ ν : Alg}
    (hμ : μ ∈ sector (enumPlan m) (k 0)) (hν : ν ∈ sector (enumPlan m) (k 1)) :
    μ * ν ∈ sector (enumPlan m) f ∧ ev m (μ * ν) = ev m μ * ev m ν := by
  induction hμ, hν using Submodule.span_induction₂ with
  | mem_mem _ _ hμ hν =>
    --> hμ : x✝ ∈ mono '' {x | ∀ b < 16, ∀ s < 2, enumProp (k 0) b s = 1 → ∀ (i : Fin (enumN (enumPlan m))), x (enumPerm (enumPlan m) b ↑i) = (-1) ^ s * x ↑i}
    --> hν : y✝ ∈ mono '' {x | ∀ b < 16, ∀ s < 2, enumProp (k 1) b s = 1 → ∀ (i : Fin (enumN (enumPlan m))), x (enumPerm (enumPlan m) b ↑i) = (-1) ^ s * x ↑i}
    --> ⊢ x✝ * y✝ ∈ sector (enumPlan m) f ∧ (ev m) (x✝ * y✝) = (ev m) x✝ * (ev m) y✝
    obtain ⟨⟨x, hx, rfl⟩, y, hy, rfl⟩ := And.intro hμ hν
    --> x : ℕ → ℝ
    --> hx : x ∈ {x | ∀ b < 16, ∀ s < 2, enumProp (k 0) b s = 1 → ∀ (i : Fin (enumN (enumPlan m))), x (enumPerm (enumPlan m) b ↑i) = (-1) ^ s * x ↑i}
    --> hμ : mono x ∈ …;  y : ℕ → ℝ
    --> hy : y ∈ {x | ∀ b < 16, ∀ s < 2, enumProp (k 1) b s = 1 → ∀ (i : Fin (enumN (enumPlan m))), x (enumPerm (enumPlan m) b ↑i) = (-1) ^ s * x ↑i}
    --> hν : mono y ∈ …
    --> ⊢ mono x * mono y ∈ sector (enumPlan m) f ∧ (ev m) (mono x * mono y) = (ev m) (mono x) * (ev m) (mono y)
    obtain ⟨⟨a0, b0⟩, a1, b1⟩ := And.intro (h 0 two_pos) (h 1 one_lt_two)
    --> a0 : enumProp (k 0) b 0 = 1;  b0 : ∀ b < 16, ∀ e < 2, enumProp f b e ≠ 1 ∨ enumProp (k 0) b e = 1
    --> a1 : enumProp (k 1) b 1 = 1;  b1 : ∀ b < 16, ∀ e < 2, enumProp f b e ≠ 1 ∨ enumProp (k 1) b e = 1
    rw [mono_mul]
    --> ⊢ mono (x + y) ∈ sector (enumPlan m) f ∧ (ev m) (mono (x + y)) = (ev m) (mono x) * (ev m) (mono y)
    refine ⟨Submodule.subset_span ⟨_, fun b hb s hs e i => ?_, rfl⟩, ?_⟩
    --> hb✝ : b✝ < 16
    --> h : ∀ s < 2, enumProp (k s) b✝ s = 1 ∧ ∀ b < 16, ∀ e < 2, enumProp f b e ≠ 1 ∨ enumProp (k s) b e = 1
    --> a0 : enumProp (k 0) b✝ 0 = 1;  a1 : enumProp (k 1) b✝ 1 = 1;  s : ℕ;  hs : s < 2
    --> e : enumProp f b s = 1;  i : Fin (enumN (enumPlan m))
    --> ⊢ (x + y) (enumPerm (enumPlan m) b ↑i) = (-1) ^ s * (x + y) ↑i
    · simp [hx b hb s hs ((b0 b hb s hs).neg_resolve_left e), hy b hb s hs ((b1 b hb s hs).neg_resolve_left e), mul_add]
    --> ⊢ (ev m) (mono (x + y)) = (ev m) (mono x) * (ev m) (mono y)
    obtain ⟨σ, e, hJ⟩ := perm_spec hF hm hb
    --> σ : Equiv.Perm (Fin (enumSites m))
    --> e : ∀ (i : Fin (enumSites m)), ↑(σ i) = enumPerm (enumPlan m) b ↑i
    --> hJ : ∀ (i j : Fin (enumSites m)), enumJ m ↑(σ i) ↑(σ j) = enumJ m ↑i ↑j
    have : -form m x y = form m x y := by
      simp only [form, mul_sum, sum_range, ← sum_neg_distrib]
      --> ⊢ ∑ x_1, ∑ x_2, -(x ↑x_1 * (enumJ m ↑x_1 ↑x_2 * y ↑x_2)) = ∑ i, ∑ i_1, x ↑i * (enumJ m ↑i ↑i_1 * y ↑i_1)
      refine Fintype.sum_equiv σ _ _ fun i => Fintype.sum_equiv σ _ _ fun j => ?_
      --> i j : Fin (enumSites m)
      --> ⊢ -(x ↑i * (enumJ m ↑i ↑j * y ↑j)) = x ↑(σ i) * (enumJ m ↑(σ i) ↑(σ j) * y ↑(σ j))
      rw [hJ, e, e, hx b hb 0 two_pos a0 i, hy b hb 1 one_lt_two a1 j]
      --> ⊢ -(x ↑i * (enumJ m ↑i ↑j * y ↑j)) = (-1) ^ 0 * x ↑i * (enumJ m ↑i ↑j * ((-1) ^ 1 * y ↑j))
      ring
    simp only [ev_mono, ← exp_add, form_add, form_add', form_comm m y x, exp_eq_exp]
    --> ⊢ -(form m x x + form m x y + (form m x y + form m y y)) / 2 = -form m x x / 2 + -form m y y / 2
    linarith
  | _ => simp_all [add_mul, mul_add, Submodule.add_mem, Submodule.smul_mem, mul_assoc, mul_left_comm]

theorem gauss_eq {g : ℕ} {t : ℕ → ℕ} (h : ∀ o < 5, t o < enumSlots (enumOf g) o) :
    enumGauss g (t 0) (t 1) (t 2) (t 3) (t 4) = ev (enumInst g) (mono (∑ o ∈ range 5, enumX (enumOf g) o (t o))) := by
  have (o k : ℕ) (ho : o ≤ k) (hk : k < 5) : enumExp g o (t o) k (t k) =
      exp (-form (enumInst g) (enumX (enumOf g) k (t k)) (enumX (enumOf g) o (t o)) / if o = k then 2 else 1) := by
    simp [enumExp, enumJX, ho, h k hk, h o (by omega), form, sum_range]
  simp only [enumGauss, ev_mono, sum_range_succ]
  split_ifs with k
  --> k : t 4 = 0 ∧ enumBigOf (enumBig g) = g  ⊢ (long)
  on_goal 1 => have a (o) := this o 4; have b := a 4; simp only [k] at a b
  --> a : ∀ o ≤ 4, 4 < 5 → enumExp g o (t o) 4 0 = rexp (-form (enumInst g) (enumX (enumOf g) 4 0) (enumX (enumOf g) o (t o)) / if o = 4 then 2 else 1)
  --> b : 4 ≤ 4 → 4 < 5 → enumExp g 4 0 4 0 = rexp (-form (enumInst g) (enumX (enumOf g) 4 0) (enumX (enumOf g) 4 0) / if True then 2 else 1)
  --> ⊢ (long)
  all_goals simp [enumTri, enumPair, enumDuo, enumOne, *, ← exp_add, form_add', form_comm]; ring

end Cb.Enum
end
end

section -- Enum.Run
/-! Correctness of the table in `enumRun`. -/

noncomputable section
namespace Cb.Enum
open Real Finset Numerics

def box5 (c : ℕ → ℕ) := range (c 4) ×ˢ range (c 3) ×ˢ range (c 2) ×ˢ range (c 1) ×ˢ range (c 0)
def sel (j : ℕ × ℕ × ℕ × ℕ × ℕ) : ℕ → ℕ := enumSel j.2.2.2.2 j.2.2.2.1 j.2.2.1 j.2.1 j.1

theorem sel_lt {c j} (h : j ∈ box5 c) {o : ℕ} (ho : o < 5) : sel j o < c o := by
  interval_cases o <;> simp_all [box5, sel, enumSel]

theorem prod_sum5 {A : Type} [CommSemiring A] (c : ℕ → ℕ) (f : ℕ → ℕ → A) :
    ∏ o ∈ range 5, ∑ j ∈ range (c o), f o j = ∑ j ∈ box5 c, ∏ o ∈ range 5, f o (sel j o) := by
  simp [prod_range_succ, box5, sel, enumSel, sum_product, ← sum_mul, ← mul_sum]

def idx (h : ℕ) (t : ℕ → ℕ) := t 0 + enumDim h 0 * (t 1 + enumDim h 1 * (t 2 + enumDim h 2 * (t 3 + enumDim h 3 * t 4)))
def adr (v : ℕ) (t : ℕ → ℕ) := 1024 * enumOff (enumShape v) + idx (enumShape v) t

theorem idx_lt {h : ℕ} {t : ℕ → ℕ} (ht : ∀ o < 5, t o < enumDim h o) : idx h t < enumSize h := by
  have {a b c d : ℕ} (h : a < b) (h : c < d) : a + b * c < b * d := by nlinarith
  iterate 4 apply this (ht _ (by decide))
  --> ⊢ t 4 < enumDim h 4
  exact ht _ (by decide)

def term (T : ℕ → ℝ) (i w : ℕ) : ℝ :=
  let a := w % 67108864; let b := w / 67108864 % 67108864; let s := w / 4503599627370496
  if a < i ∧ b < i then
    if b = 0 then if s = 0 ∨ s = 2 then T a else if s = 1 ∨ s = 3 then -T a else enumScale s * T a
    else if s = 0 then T a * T b else enumScale s * (T a * T b)
  else 0

theorem term_eq {T : ℕ → ℝ} (h0 : T 0 = 1) {i a b s e : ℕ} (ha : a < i ∧ a < 67108864) (hb : b < i ∧ b < 67108864) (hs : s < 8) :
    term T i (a + 67108864 * (b + 67108864 * (s + 8 * e))) = (-1) ^ s * 2 ^ e * (T a * T b) := by
  rw [show (-1) ^ s * 2 ^ e = enumScale (s + 8 * e) by unfold enumScale; /-> ⊢ (-1) ^ s * 2 ^ e = (-1) ^ ((s + 8 * e) % 8) * 2 ^ ((s + 8 * e) / 8) -/ congr 2 <;> omega]
  --> ⊢ term T i (a + 67108864 * (b + 67108864 * (s + 8 * e))) = enumScale (s + 8 * e) * (T a * T b)
  generalize s + 8 * e = s
  --> hs : s✝ < 8  ⊢ term T i (a + 67108864 * (b + 67108864 * s)) = enumScale s * (T a * T b)
  generalize hw : a + 67108864 * (b + 67108864 * s) = w
  --> w : ℕ;  hw : a + 67108864 * (b + 67108864 * s) = w  ⊢ term T i w = enumScale s * (T a * T b)
  have : w % 67108864 = a ∧ w / 67108864 % 67108864 = b ∧ w / 4503599627370496 = s := by omega
  simp only [term, this, ha, hb, and_self, if_true]
  --> ⊢ (if b = 0 then if s = 0 ∨ s = 2 then T a else if s = 1 ∨ s = 3 then -T a else enumScale s * T a else if s = 0 then T a * T b else enumScale s * (T a * T b)) = enumScale s * (T a * T b)
  clear this hw
  split_ifs <;> (try casesm _ ∨ _) <;> norm_num [*, enumScale]

theorem sum_eq (p n f) : enumSum p n f = ∑ j ∈ range n, f (p + j) := by
  unfold enumSum; /-> ⊢ (if n = 1 then f (p + 0) else if n = 2 then f (p + 0) + f (p + 1) else if n = 4 then f (p + 0) + f (p + 1) + f (p + 2) + f (p + 3) else ∑ j ∈ range n, f (p + j)) = ∑ j ∈ range n, f (p + j) -/ split_ifs <;> simp [*, sum_range_succ]

def level (r : ℕ) (f : ℕ → ℝ) : ℝ := enumSum (enumList r) (enumList (r + 1) - enumList r) fun p => f (enumWord p)

theorem level_eq {v s n t} (h : enumOwns (2 * v + s) n ≠ 0) (hs : s < 2) (ht : t < n) (f) :
    level (enumLists (2 * v + s) + t) f = ∑ j ∈ range (enumMerge v s t 0), f (enumMerge v s t (j + 1)) := by
  obtain ⟨a, b⟩ := (ite_ne_right_iff.1 h).1 t ht
  --> a : enumHalf (enumLists (2 * v + s) + t) = 2 * v + s
  --> b : ∀ j < enumItem (enumLists (2 * v + s) + t) 0, enumOwner (enumList (enumLists (2 * v + s) + t) + j) = enumLists (2 * v + s) + t
  have this (j) : enumItem (enumLists (2 * v + s) + t) j = enumMerge v s t j := by
    simp [enumItem, a, Nat.mod_eq_of_lt hs, show (2 * v + s) / 2 = v by omega]
  rw [level, sum_eq, enumList.eq_1 (_ + 1), if_neg (by simp), Nat.add_sub_cancel, Nat.add_sub_cancel_left, ← this]
  --> ⊢ ∑ j ∈ range (enumItem (enumLists (2 * v + s) + t) 0), f (enumWord (enumList (enumLists (2 * v + s) + t) + j)) = ∑ j ∈ range (enumItem (enumLists (2 * v + s) + t) 0), f (enumMerge v s t (j + 1))
  exact sum_congr rfl fun j hj => by rw [enumWord, b j (mem_range.1 hj), Nat.add_sub_cancel_left, this]

theorem T_def (g base i : ℕ) : enumRun.T g base i =
    let v := enumPage (base + i / 1024); let h := enumShape v
    let u := (i - 1024 * enumOff h) / enumLow h; let t := (i - 1024 * enumOff h) % enumLow h
    if u < enumHigh h then
      if enumKind v < enumInner then enumLeafAt (g + enumKind v) v t u
      else level (if u < enumHigh h then enumLists (2 * v + 1) + u else 0) fun w => level (enumLists (2 * v) + t) fun x => term (enumRun.T g base) i (w + x)
    else 0 := enumRun.T.eq_def g base i

theorem T_eq (hF : _root_.Enum.Num.facts) (g : ℕ) {v : ℕ} (hv : v < enumNodes) {t : ℕ → ℕ}
    (ht : ∀ o < 5, t o < enumDim (enumShape v) o) : enumRun.T g (enumBase v) (adr v t) =
    if enumKind v < enumLeaves then letI s o := enumSl v o (t o); enumGauss (g + enumKind v) (s 0) (s 1) (s 2) (s 3) (s 4)
    else ∑ j ∈ box5 fun o => enumCnt (enumRw v o (t o)),
      term (enumRun.T g (enumBase v)) (adr v t) (∑ o ∈ range 5, enumPack v o (enumTm (enumRw v o (t o)) (sel j o))) := by
  have := idx_lt ht
  --> this : idx (enumShape v) t < enumSize (enumShape v)
  have h1 : enumPage (enumBase v + adr v t / 1024) = v := by
    rw [adr, Nat.mul_add_div (by decide), (hF.2.2.2.2.2.2.2.2.1 v hv).1 _ (by omega)]
  have h2 : adr v t - 1024 * enumOff (enumShape v) = idx (enumShape v) t := Nat.add_sub_cancel_left ..
  have h3 (o x : ℕ) (ho : o < 5) := (Nat.div_mod_unique (d := x) (Nat.zero_lt_of_lt (ht o ho))).2 ⟨rfl, ht o ho⟩
  --> h3 : ∀ (o x : ℕ), o < 5 → (t o + enumDim (enumShape v) o * x) / enumDim (enumShape v) o = x ∧ (t o + enumDim (enumShape v) o * x) % enumDim (enumShape v) o = t o
  have a := ((hF.2.2.2.2.2.2.2.2.1 v hv).2).2
  --> a : enumOwns (2 * v) (enumLow (enumShape v)) ≠ 0 ∧ enumOwns (2 * v + 1) (enumHigh (enumShape v)) ≠ 0
  simp only [T_def, h1, h2]
  generalize e : enumShape v = h at a h3 ht
  --> h : ℕ;  e : enumShape v = h
  --> a : enumOwns (2 * v) (enumLow h) ≠ 0 ∧ enumOwns (2 * v + 1) (enumHigh h) ≠ 0
  --> h3 : ∀ (o x : ℕ), o < 5 → (t o + enumDim h o * x) / enumDim h o = x ∧ (t o + enumDim h o * x) % enumDim h o = t o
  --> ht : ∀ o < 5, t o < enumDim h o  ⊢ (long)
  have L (o) (ho : o < 5) {c d : ℕ} (_ : c < d) : t o + enumDim h o * c < enumDim h o * d := by nlinarith only [ht o ho, ‹c < d›]
  have l : _ < enumLow h := L 0 (by simp) (ht 1 (by simp))
  --> l : t 0 + enumDim h 0 * t 1 < enumLow h  ⊢ (long)
  have u : _ < enumHigh h := L 2 (by simp) (L 3 (by simp) (ht 4 (by simp)))
  --> u : t 2 + enumDim h 2 * (t 3 + enumDim h 3 * t 4) < enumHigh h  ⊢ (long)
  have d := (Nat.div_mod_unique (a := idx h t) (d := t 2 + enumDim h 2 * (t 3 + enumDim h 3 * t 4)) (Nat.zero_lt_of_lt l)).2 ⟨by rw [idx, show enumLow h = enumDim h 0 * enumDim h 1 from rfl]; ring, l⟩
  --> d : idx h t / enumLow h = t 2 + enumDim h 2 * (t 3 + enumDim h 3 * t 4) ∧ idx h t % enumLow h = t 0 + enumDim h 0 * t 1
  --> ⊢ (long)
  have b := level_eq (s := 0) a.1 two_pos l
  --> b : ∀ (f : ℕ → ℝ), level (enumLists (2 * v + 0) + (t 0 + enumDim h 0 * t 1)) f = ∑ j ∈ range (enumMerge v 0 (t 0 + enumDim h 0 * t 1) 0), f (enumMerge v 0 (t 0 + enumDim h 0 * t 1) (j + 1))
  --> ⊢ (long)
  rw [add_zero] at b
  --> b : ∀ (f : ℕ → ℝ), level (enumLists (2 * v) + (t 0 + enumDim h 0 * t 1)) f = …  ⊢ (long)
  simp (disch := decide) only [d, u, if_true, b, level_eq a.2 one_lt_two u, enumMerge, enumLeafAt, e, h3, Nat.succ_ne_zero, if_false, Nat.add_sub_cancel, Nat.reduceMul, box5, sum_product, enumC]
  refine if_congr .rfl rfl ?_
  iterate 2 rw [← sum_mod_div (enumCnt _)]
  congr! 1; rw [← sum_mod_div]; congr! 2
  --> a✝¹ : x✝¹ ∈ range (enumCnt (enumRw v 2 (t 2)) * (enumCnt (enumRw v 3 (t 3)) * enumCnt (enumRw v 4 (t 4))))
  --> a✝ : x✝ ∈ range (enumCnt (enumRw v 0 (t 0)) * enumCnt (enumRw v 1 (t 1)))  ⊢ (long)
  simp [sum_range_succ, sel, enumSel, enumP]
  ring

def prod5 (p v : ℕ) (t : ℕ → ℕ) : Alg := ∏ o ∈ range 5, poly p o (enumOut (enumRw v o (t o)))

theorem T_spec (hF : _root_.Enum.Num.facts) {m : ℕ} (hm : m < enumAll) (v : ℕ) (hv : v < enumNodes)
    (hp : enumProb (enumKind v) = enumPlan m) (h0 : enumRun.T (enumShift m) (enumBase v) 0 = 1) (t : ℕ → ℕ)
    (ht : ∀ o < 5, t o < enumDim (enumShape v) o) : prod5 (enumPlan m) v t ∈ sector (enumPlan m) (enumKind v) ∧
      enumRun.T (enumShift m) (enumBase v) (adr v t) = ev m (prod5 (enumPlan m) v t) := by
  induction v using Nat.strong_induction_on generalizing t with | _ v ih =>
  --> ih : ∀ m_1 < v, m_1 < enumNodes → enumProb (enumKind m_1) = enumPlan m → enumRun.T (enumShift m) (enumBase m_1) 0 = 1 → ∀ (t : ℕ → ℕ), (∀ o < 5, t o < enumDim (enumShape m_1) o) → prod5 (enumPlan m) m_1 t ∈ sector (enumPlan m) (enumKind m_1) ∧ enumRun.T (enumShift m) (enumBase m_1) (adr m_1 t) = (ev m) (prod5 (enumPlan m) m_1 t)
  obtain ⟨hI, hX, hP, hL, hN, -⟩ := hF.2.2.2.2.2.2
  --> hI : ∀ m < enumAll, ∀ f < enumLeaves, enumProb f ≠ enumPlan m ∨ enumInst (enumShift m + f) = m ∧ enumOf (enumShift m + f) = f
  --> hX : ∀ f < enumLeaves, ∀ b < 16, ∀ s < 2, enumProp f b s ≠ 1 ∨ ∀ o < 5, ∀ t < enumSlots f o, ∀ i < enumN (enumProb f), enumX f o t (enumPerm (enumProb f) b i) = (-1) ^ s * enumX f o t i
  --> hP : ∀ v < enumNodes, (∀ i < enumSize (enumShape v) / 1024 + 1, enumPage (enumBase v + (enumOff (enumShape v) + i)) = v) ∧ (∀ o < 5, enumFirst (5 * v + o) + enumDim (enumShape v) o ≤ enumRows) ∧ enumOwns (2 * v) (enumLow (enumShape v)) ≠ 0 ∧ enumOwns (2 * v + 1) (enumHigh (enumShape v)) ≠ 0
  --> hL : ∀ v < enumNodes, ¬enumKind v < enumLeaves ∨ ∀ o < 5, ∀ t < enumDim (enumShape v) o, enumSlot (enumRw v o t) < enumSlots (enumKind v) o ∧ enumLen (enumOut (enumRw v o t)) = 1 ∧ enumMag (enumPtr (enumOut (enumRw v o t))) = 1 ∧ enumSgn (enumPtr (enumOut (enumRw v o t))) = 0 ∧ enumCd (enumOut (enumRw v o t)) 0 = enumLeaf (enumKind v) o (enumSlot (enumRw v o t))
  rw [T_eq hF _ hv ht]
  split_ifs with hk
  --> hk : enumKind v < enumLeaves
  --> ⊢ … ∧ enumGauss (enumShift m + enumKind v) ((fun o => enumSl v o (t o)) 0) ((fun o => enumSl v o (t o)) 1) ((fun o => enumSl v o (t o)) 2) ((fun o => enumSl v o (t o)) 3) ((fun o => enumSl v o (t o)) 4) = (ev m) (prod5 (enumPlan m) v t)
  · have h o ho := (hL v hv).neg_resolve_left hk o ho _ (ht o ho)
    --> h : ∀ o < 5, enumSlot (enumRw v o (t o)) < enumSlots (enumKind v) o ∧ enumLen (enumOut (enumRw v o (t o))) = 1 ∧ enumMag (enumPtr (enumOut (enumRw v o (t o)))) = 1 ∧ enumSgn (enumPtr (enumOut (enumRw v o (t o)))) = 0 ∧ enumCd (enumOut (enumRw v o (t o))) 0 = enumLeaf (enumKind v) o (enumSlot (enumRw v o (t o)))
    simp only [enumSl, hk, if_true]
    --> ⊢ … ∧ enumGauss (enumShift m + enumKind v) (enumSlot (enumRw v 0 (t 0))) (enumSlot (enumRw v 1 (t 1))) (enumSlot (enumRw v 2 (t 2))) (enumSlot (enumRw v 3 (t 3))) (enumSlot (enumRw v 4 (t 4))) = (ev m) (prod5 (enumPlan m) v t)
    obtain ⟨e1, e2⟩ := (hI m hm _ hk).neg_resolve_left hp
    --> e1 : enumInst (enumShift m + enumKind v) = m;  e2 : enumOf (enumShift m + enumKind v) = enumKind v
    have : prod5 (enumPlan m) v t = mono (∑ o ∈ range 5, enumX (enumKind v) o (enumSlot (enumRw v o (t o)))) := by
      unfold enumX
      --> ⊢ prod5 (enumPlan m) v t = mono (∑ o ∈ range 5, fun i => enumVec (enumProb (enumKind v)) o (enumLeaf (enumKind v) o (enumSlot (enumRw v o (t o)))) i)
      simp [prod5, prod_range_succ, sum_range_succ, poly, cf, h, mono_mul, hp]
    rw [this, gauss_eq (t := fun o => enumSlot (enumRw v o (t o))) fun o ho => by rw [e2]; exact (h o ho).1, e1, e2]
    --> ⊢ mono (∑ o ∈ range 5, enumX (enumKind v) o (enumSlot (enumRw v o (t o)))) ∈ sector (enumPlan m) (enumKind v) ∧ (ev m) (mono (∑ o ∈ range 5, enumX (enumKind v) o (enumSlot (enumRw v o (t o))))) = (ev m) (mono (∑ o ∈ range 5, enumX (enumKind v) o (enumSlot (enumRw v o (t o)))))
    refine ⟨Submodule.subset_span ⟨_, fun b hb s hs e i => ?_, rfl⟩, rfl⟩
    --> b : ℕ;  hb : b < 16;  s : ℕ;  hs : s < 2;  e : enumProp (enumKind v) b s = 1
    --> i : Fin (enumN (enumPlan m))  ⊢ … (enumPerm (enumPlan m) b ↑i) = (-1) ^ s * … ↑i
    have := hp ▸ (hX _ hk b hb s hs).neg_resolve_left e
    --> this : ∀ o < 5, ∀ t < enumSlots (enumKind v) o, ∀ i < enumN (enumPlan m), enumX (enumKind v) o t (enumPerm (enumPlan m) b i) = (-1) ^ s * enumX (enumKind v) o t i
    simp only [Finset.sum_apply, mul_sum, sum_range]
    --> ⊢ ∑ i_1, enumX (enumKind v) (↑i_1) (enumSlot (enumRw v (↑i_1) (t ↑i_1))) (enumPerm (enumPlan m) b ↑i) = ∑ i_1, (-1) ^ s * enumX (enumKind v) (↑i_1) (enumSlot (enumRw v (↑i_1) (t ↑i_1))) ↑i
    exact sum_congr rfl fun o _ => this o o.2 _ (h o o.2).1 i i.2
  --> hk : ¬enumKind v < enumLeaves
  --> ⊢ … ∧ ∑ j ∈ box5 fun o => enumCnt (enumRw v o (t o)), term (enumRun.T (enumShift m) (enumBase v)) (adr v t) (∑ o ∈ range 5, enumPack v o (enumTm (enumRw v o (t o)) (sel j o))) = (ev m) (prod5 (enumPlan m) v t)
  obtain ⟨hb, ho, hK, hT⟩ := (hN v hv).resolve_left hk
  --> hb : enumSplit (enumKind v) < 16;  ho : enumOff (enumShape v) ≤ 65536
  --> hK : ∀ s < 2, enumKid v s < v ∧ enumBase (enumKid v s) = enumBase v ∧ enumProb (enumKind (enumKid v s)) = enumProb (enumKind v) ∧ 1024 * enumOff (enumShape (enumKid v s)) + enumSize (enumShape (enumKid v s)) ≤ 1024 * enumOff (enumShape v) ∧ enumProp (enumKind (enumKid v s)) (enumSplit (enumKind v)) s = 1 ∧ ∀ b < 16, ∀ e < 2, enumProp (enumKind v) b e ≠ 1 ∨ enumProp (enumKind (enumKid v s)) b e = 1
  have kid (s : ℕ) (hs : s < 2) (u : ℕ → ℕ) (hu : ∀ o < 5, u o < enumDim (enumShape (enumKid v s)) o) :
      (adr (enumKid v s) u < adr v t ∧ adr (enumKid v s) u < 67108864) ∧
      prod5 (enumPlan m) (enumKid v s) u ∈ sector (enumPlan m) (enumKind (enumKid v s)) ∧
      enumRun.T (enumShift m) (enumBase v) (adr (enumKid v s) u) = ev m (prod5 (enumPlan m) (enumKid v s) u) := by
    obtain ⟨h1, h2, h3, h4, -⟩ := hK s hs
    --> h1 : enumKid v s < v;  h2 : enumBase (enumKid v s) = enumBase v
    --> h3 : enumProb (enumKind (enumKid v s)) = enumProb (enumKind v)
    --> h4 : 1024 * enumOff (enumShape (enumKid v s)) + enumSize (enumShape (enumKid v s)) ≤ 1024 * enumOff (enumShape v)
    have := idx_lt hu
    --> this : idx (enumShape (enumKid v s)) u < enumSize (enumShape (enumKid v s))
    rw [← h2] at h0 ⊢
    --> h0 : enumRun.T (enumShift m) (enumBase (enumKid v s)) 0 = 1
    --> ⊢ … ∧ … ∧ enumRun.T (enumShift m) (enumBase (enumKid v s)) (adr (enumKid v s) u) = …
    exact ⟨by unfold adr; omega, ih _ h1 (h1.trans hv) (h3.trans hp) h0 u hu⟩
  rw [prod5, prod_congr rfl fun o ho => row_eq hF _ o (r := enumRw v o (t o))
    ((Nat.add_lt_add_left (ht o (mem_range.1 ho)) _).trans_le ((hP v hv).2.1 o (mem_range.1 ho))) rfl, prod_sum5, map_sum]
  refine (fun h : ∀ j ∈ box5 _, _ ∧ _ => ⟨Submodule.sum_mem _ fun j hj => (h j hj).1, sum_congr rfl fun j hj => (h j hj).2⟩) fun j hj => ?_
  --> j : ℕ × ℕ × ℕ × ℕ × ℕ;  hj : j ∈ box5 fun o => enumCnt (enumRw v o (t o))  ⊢ (long)
  have h o ho := hT o ho _ (ht o ho) _ (sel_lt hj ho)
  obtain ⟨l1, l2, l3⟩ := kid 0 two_pos _ fun o ho => (h o ho).1
  --> l1 : (adr (enumKid v 0) fun o => enumL (enumTm (enumRw v o (t o)) (sel j o))) < adr v t ∧ (adr (enumKid v 0) fun o => enumL (enumTm (enumRw v o (t o)) (sel j o))) < 67108864
  --> l2 : (prod5 (enumPlan m) (enumKid v 0) fun o => enumL (enumTm (enumRw v o (t o)) (sel j o))) ∈ sector (enumPlan m) (enumKind (enumKid v 0))
  --> l3 : enumRun.T (enumShift m) (enumBase v) (adr (enumKid v 0) fun o => enumL (enumTm (enumRw v o (t o)) (sel j o))) = (ev m) (prod5 (enumPlan m) (enumKid v 0) fun o => enumL (enumTm (enumRw v o (t o)) (sel j o)))
  --> ⊢ (long)
  obtain ⟨r1, r2, r3⟩ := kid 1 one_lt_two _ fun o ho => (h o ho).2.1
  --> r1 : (adr (enumKid v 1) fun o => enumR (enumTm (enumRw v o (t o)) (sel j o))) < adr v t ∧ (adr (enumKid v 1) fun o => enumR (enumTm (enumRw v o (t o)) (sel j o))) < 67108864
  --> r2 : (prod5 (enumPlan m) (enumKid v 1) fun o => enumR (enumTm (enumRw v o (t o)) (sel j o))) ∈ sector (enumPlan m) (enumKind (enumKid v 1))
  --> r3 : enumRun.T (enumShift m) (enumBase v) (adr (enumKid v 1) fun o => enumR (enumTm (enumRw v o (t o)) (sel j o))) = (ev m) (prod5 (enumPlan m) (enumKid v 1) fun o => enumR (enumTm (enumRw v o (t o)) (sel j o)))
  --> ⊢ (long)
  obtain ⟨m1, m2⟩ := ev_mul hF hm hb (fun s => enumKind (enumKid v s)) (fun s hs => (hK s hs).2.2.2.2) l2 r2
  --> m1 : ((prod5 (enumPlan m) (enumKid v 0) fun o => enumL (enumTm (enumRw v o (t o)) (sel j o))) * prod5 (enumPlan m) (enumKid v 1) fun o => enumR (enumTm (enumRw v o (t o)) (sel j o))) ∈ sector (enumPlan m) (enumKind v)
  --> m2 : (ev m) ((prod5 (enumPlan m) (enumKid v 0) fun o => enumL (enumTm (enumRw v o (t o)) (sel j o))) * prod5 (enumPlan m) (enumKid v 1) fun o => enumR (enumTm (enumRw v o (t o)) (sel j o))) = (ev m) (prod5 (enumPlan m) (enumKid v 0) fun o => enumL (enumTm (enumRw v o (t o)) (sel j o))) * (ev m) (prod5 (enumPlan m) (enumKid v 1) fun o => enumR (enumTm (enumRw v o (t o)) (sel j o)))
  --> ⊢ (long)
  rw [prod_smul, prod_mul_distrib, ← prod_congr rfl fun o ho => congrArg (poly _ o) (h o (mem_range.1 ho)).2.2.1,
    ← prod_congr rfl fun o ho => congrArg (poly _ o) (h o (mem_range.1 ho)).2.2.2.1, map_smul]
  refine ⟨Submodule.smul_mem _ _ m1, Eq.trans ?_ (congrArg _ m2.symm)⟩
  --> ⊢ … = (∏ i ∈ range 5, sc (enumTm (enumRw v i (t i)) (sel j i))) • ((ev m) (prod5 (enumPlan m) (enumKid v 0) fun o => enumL (enumTm (enumRw v o (t o)) (sel j o))) * (ev m) (prod5 (enumPlan m) (enumKid v 1) fun o => enumR (enumTm (enumRw v o (t o)) (sel j o))))
  have (v : ℕ) (t : ℕ → ℕ) : ∑ o ∈ range 5, enumPlace (enumShape v) o (t o) = adr v t := by
    simp [sum_range_succ, enumPlace, prod_range_succ, adr, idx]
    ring
  simp only [enumPack, sum_add_distrib, ← mul_sum, this, sc, prod_mul_distrib, prod_pow_eq_pow_sum, ← l3, ← r3]
  exact term_eq h0 l1 r1 ((sum_le_sum fun o ho => Nat.le_of_lt_succ (h o (mem_range.1 ho)).2.2.2.2).trans_lt (by decide))

end Cb.Enum
end
end

section -- Enum.Main
/-! The jobs cover all configurations evenly. -/

noncomputable section
namespace Cb.Enum
open Real Finset Numerics Problem

def spin {n : ℕ} (s : Fin n → Fin 3) (i : ℕ) : Fin 3 := if h : i < n then s ⟨i, h⟩ else 0
def state {n : ℕ} (p o : ℕ) (s : Fin n → Fin 3) : ℕ := pack (enumM p o) fun k => spin s (enumSite p o k)

theorem state_spec {n : ℕ} (p o : ℕ) (s : Fin n → Fin 3) :
    state p o s < 3 ^ enumM p o ∧ ∀ k < enumM p o, state p o s / 3 ^ k % 3 = spin s (enumSite p o k) :=
  pack_spec fun _ _ => Fin.is_lt _

theorem state_own (hF : _root_.Enum.Num.facts) {p : ℕ} (hp : p < enumPlans) (s : Fin (enumN p) → Fin 3) (i : Fin (enumN p)) :
    state p (enumOwn p i) s / 3 ^ enumPos p i % 3 = s i := by
  simp [state_spec, hF.2.2.1 p hp i i.2, spin]

theorem top_eq (hF : _root_.Enum.Num.facts) {m p : ℕ} (e : enumPlan m = p) (hp : p < enumPlans) {c : ℕ → ℕ} (hc : ∀ o < 5, c o < 6) :
    ev m (∏ o ∈ range 5, poly p o (enumTop p o (c o))) =
      ∑ s : Fin (enumN p) → Fin 3, (∏ o ∈ range 5, enumW p o (c o) (state p o s) : ℕ) * wt (enumJ m) s := by
  have W (u : ℕ → ℕ) : ∏ o ∈ range 5, enumW p o (c o) (u o) = _ := prod_congr rfl fun o ho =>
    find_eq (p := fun a => enumIdx (enumM p o) (enumPtr (enumTop p o (c o)) + a) = u o) (f := fun a => enumMag (enumPtr (enumTop p o (c o)) + a)) fun a ha e =>
      e ▸ (hF.2.2.2.2.2.2.2.2.2.2.2.1 p hp o (mem_range.1 ho) _ (hc o (mem_range.1 ho)) a ha).1.2
  --> W : ∀ (u : ℕ → ℕ), ∏ o ∈ range 5, enumW p o (c o) (u o) = ∏ o ∈ range 5, ∑ b ∈ range (enumLen (enumTop p o (c o))), if enumIdx (enumM p o) (enumPtr (enumTop p o (c o)) + b) = u o then enumMag (enumPtr (enumTop p o (c o)) + b) else 0
  simp only [poly, W, prod_sum5, map_sum, Nat.cast_sum, sum_mul, prod_ite_zero, prod_smul, mem_range]
  rw [sum_comm]
  --> ⊢ ∑ x ∈ box5 fun o => enumLen (enumTop p o (c o)), (ev m) ((∏ i ∈ range 5, cf (enumTop p i (c i)) (sel x i)) • ∏ i ∈ range 5, mono (enumVec p i (enumCd (enumTop p i (c i)) (sel x i)))) = ∑ y ∈ box5 fun o => enumLen (enumTop p o (c o)), ∑ x, ↑(if ∀ i < 5, enumIdx (enumM p i) (enumPtr (enumTop p i (c i)) + sel y i) = state p i x then ∏ i ∈ range 5, enumMag (enumPtr (enumTop p i (c i)) + sel y i) else 0) * wt (enumJ m) x
  refine sum_congr rfl fun a ha => ?_
  --> a : ℕ × ℕ × ℕ × ℕ × ℕ;  ha : a ∈ box5 fun o => enumLen (enumTop p o (c o))
  --> ⊢ (ev m) ((∏ i ∈ range 5, cf (enumTop p i (c i)) (sel a i)) • ∏ i ∈ range 5, mono (enumVec p i (enumCd (enumTop p i (c i)) (sel a i)))) = ∑ x, ↑(if ∀ i < 5, enumIdx (enumM p i) (enumPtr (enumTop p i (c i)) + sel a i) = state p i x then ∏ i ∈ range 5, enumMag (enumPtr (enumTop p i (c i)) + sel a i) else 0) * wt (enumJ m) x
  have hT o ho := hF.2.2.2.2.2.2.2.2.2.2.2.1 p hp o ho _ (hc o ho) _ (sel_lt ha ho)
  --> hT : ∀ o < 5, (enumSgn (enumPtr (enumTop p o (c o)) + sel a o) = 0 ∧ enumAt (enumTop p o (c o)) (enumIdx (enumM p o) (enumPtr (enumTop p o (c o)) + sel a o)) = sel a o) ∧ ∀ k < enumM p o, enumTrit (enumCd (enumTop p o (c o)) (sel a o)) k < 3
  have hO (i : Fin (enumN p)) := hF.2.2.1 p hp i i.2
  --> hO : ∀ (i : Fin (enumN p)), enumOwn p ↑i < 5 ∧ enumPos p ↑i < enumM p (enumOwn p ↑i) ∧ enumSite p (enumOwn p ↑i) (enumPos p ↑i) = ↑i
  have hS := hF.2.2.2.1 p hp
  --> hS : ∀ o < 5, enumM p o ≤ 8 ∧ ∀ k < enumM p o, enumSite p o k < enumN p ∧ enumOwn p (enumSite p o k) = o ∧ enumPos p (enumSite p o k) = k ∧ ∀ b < 16, enumOwn p (enumPerm p b (enumSite p o k)) = enumPi p b o
  let x o := enumCd (enumTop p o (c o)) (sel a o)
  obtain ⟨s, hs⟩ : ∃ s : Fin (enumN p) → Fin 3, ∀ i, s i = enumTrit (x (enumOwn p i)) (enumPos p i) :=
    ⟨fun i => ⟨_, (hT _ (hO i).1).2 _ (hO i).2.1⟩, fun _ => rfl⟩
  have h1 (t : Fin (enumN p) → Fin 3) :
      (∀ o < 5, enumIdx (enumM p o) (enumPtr (enumTop p o (c o)) + sel a o) = state p o t) ↔ t = s := by
    refine ⟨fun h => ?_, fun h o ho => pack_congr fun k hk => by simp [h, spin, (hS o ho).2 k hk, hs, x, enumCd]⟩
    --> h : ∀ o < 5, enumIdx (enumM p o) (enumPtr (enumTop p o (c o)) + sel a o) = state p o t  ⊢ t = s
    ext i
    --> i : Fin (enumN p)  ⊢ ↑(t i) = ↑(s i)
    rw [← state_own hF hp, ← h _ (hO i).1, hs]
    --> ⊢ enumIdx (enumM p (enumOwn p ↑i)) (enumPtr (enumTop p (enumOwn p ↑i) (c (enumOwn p ↑i))) + sel a (enumOwn p ↑i)) / 3 ^ enumPos p ↑i % 3 = enumTrit (x (enumOwn p ↑i)) (enumPos p ↑i)
    exact (pack_spec (hT _ (hO i).1).2).2 _ (hO i).2.1
  have h2 (y : ℕ → ℕ → ℝ) : ∏ o ∈ range 5, mono (y o) = mono (∑ o ∈ range 5, y o) := by
    simp [prod_range_succ, sum_range_succ, mono_mul]
  have h3 (i : Fin (enumN p)) : (∑ o ∈ range 5, enumVec p o (x o)) i = charge (s i) := by
    simp only [Finset.sum_apply, enumVec, sum_ite_eq, mem_range, hO, if_true, Nat.mod_eq_of_lt ((hO i).2.1.trans_le (hS _ (hO i).1).1)]
    --> ⊢ (↑(enumDig (x (enumOwn p ↑i)) (enumPos p ↑i)) - 32) / 8 = charge (s i)
    have := hs i
    --> this : ↑(s i) = enumTrit (x (enumOwn p ↑i)) (enumPos p ↑i)
    generalize s i = u at this
    --> u : Fin 3;  this : ↑u = enumTrit (x (enumOwn p ↑i)) (enumPos p ↑i)
    --> ⊢ (↑(enumDig (x (enumOwn p ↑i)) (enumPos p ↑i)) - 32) / 8 = charge u
    unfold enumTrit at this
    --> this : ↑u = if enumDig (x (enumOwn p ↑i)) (enumPos p ↑i) = 32 then 0 else if enumDig (x (enumOwn p ↑i)) (enumPos p ↑i) = 40 then 1 else if enumDig (x (enumOwn p ↑i)) (enumPos p ↑i) = 24 then 2 else 3
    split_ifs at this with h h h <;> fin_cases u <;> cases this <;> norm_num [h, charge]
  simp only [h1, h2, map_smul, ev_mono, Nat.cast_ite, ite_mul, Nat.cast_zero, zero_mul, sum_ite_eq', mem_univ, if_true,
    Nat.cast_prod, smul_eq_mul, wt, form, enumSites, e, sum_range (n := enumN p), mul_sum]
  --> ⊢ … * rexp ((-∑ i, ∑ i_1, (∑ o ∈ range 5, enumVec p o (enumCd (enumTop p o (c o)) (sel a o))) ↑i * (enumJ m ↑i ↑i_1 * (∑ o ∈ range 5, enumVec p o (enumCd (enumTop p o (c o)) (sel a o))) ↑i_1)) / 2) = (∏ i ∈ range 5, ↑(enumMag …)) * rexp ((-∑ i, ∑ j, enumJ m ↑i ↑j * charge (s i) * charge (s j)) / 2)
  refine congrArg₂ _ (prod_congr rfl fun o ho => by simp [cf, hT o (mem_range.1 ho)]) ?_
  --> ⊢ rexp ((-∑ i, ∑ i_1, (∑ o ∈ range 5, enumVec p o (enumCd (enumTop p o (c o)) (sel a o))) ↑i * (enumJ m ↑i ↑i_1 * (∑ o ∈ range 5, enumVec p o (enumCd (enumTop p o (c o)) (sel a o))) ↑i_1)) / 2) = rexp ((-∑ i, ∑ j, enumJ m ↑i ↑j * charge (s i) * charge (s j)) / 2)
  congr! 5
  --> x✝¹ : Fin (enumN p);  a✝¹ : x✝¹ ∈ univ;  x✝ : Fin (enumN p);  a✝ : x✝ ∈ univ
  --> ⊢ … ↑x✝¹ * (enumJ m ↑x✝¹ ↑x✝ * … ↑x✝) = enumJ m ↑x✝¹ ↑x✝ * charge (s x✝¹) * charge (s x✝)
  rw [h3, h3]
  --> ⊢ charge (s x✝¹) * (enumJ m ↑x✝¹ ↑x✝ * charge (s x✝)) = enumJ m ↑x✝¹ ↑x✝ * charge (s x✝¹) * charge (s x✝)
  ring

theorem sum_act (hF : _root_.Enum.Num.facts) {m p b e : ℕ} (hm : m < enumAll) (hp : enumPlan m = p) (hb : b < 16) (he : e < 2)
    (f : ℕ → ℕ → ℕ) : ∑ s : Fin (enumN p) → Fin 3, (∏ o ∈ range 5, f o (enumAct p b e o (state p (enumPi p b o) s)) : ℕ) * wt (enumJ m) s =
      ∑ s : Fin (enumN p) → Fin 3, (∏ o ∈ range 5, f o (state p o s) : ℕ) * wt (enumJ m) s := by
  subst hp
  --> ⊢ ∑ s, ↑(∏ o ∈ range 5, f o (enumAct (enumPlan m) b e o (state (enumPlan m) (enumPi (enumPlan m) b o) s))) * wt (enumJ m) s = ∑ s, ↑(∏ o ∈ range 5, f o (state (enumPlan m) o s)) * wt (enumJ m) s
  have hp := (hF.2.2.2.2.2.1 m hm).1
  --> hp : enumPlan m < enumPlans
  obtain ⟨(σ : Equiv.Perm (Fin (enumN _))), hσ, hJ⟩ := perm_spec hF hm hb
  --> σ : Equiv.Perm (Fin (enumN (enumPlan m)))
  --> hσ : ∀ (i : Fin (enumSites m)), ↑(σ i) = enumPerm (enumPlan m) b ↑i
  --> hJ : ∀ (i j : Fin (enumSites m)), enumJ m ↑(σ i) ↑(σ j) = enumJ m ↑i ↑j
  obtain ⟨τ, h1, h2⟩ : ∃ τ : Equiv.Perm (Fin 3), (∀ a, τ a = (e + 1) * a % 3) ∧ ∀ a b, charge (τ a) * charge (τ b) = charge a * charge b := by
    interval_cases e
    --> he : 0 < 2  ⊢ ∃ τ, (∀ (a : Fin 3), ↑(τ a) = (0 + 1) * ↑a % 3) ∧ …
    · exact ⟨1, by decide, by simp⟩
    --> he : 1 < 2  ⊢ ∃ τ, (∀ (a : Fin 3), ↑(τ a) = (1 + 1) * ↑a % 3) ∧ …
    · exact ⟨.swap 1 2, by decide, by simp [Fin.forall_fin_succ, Equiv.swap_apply_def, charge]⟩
  refine Fintype.sum_equiv (σ.symm.arrowCongr τ) _ _ fun s => ?_
  --> s : Fin (enumN (enumPlan m)) → Fin 3
  --> ⊢ … = ↑(∏ o ∈ range 5, f o (state (enumPlan m) o (((Equiv.symm σ).arrowCongr τ) s))) * wt (enumJ m) (((Equiv.symm σ).arrowCongr τ) s)
  refine congrArg₂ _ (congrArg _ (prod_congr rfl fun o ho => congrArg _ ?_)) ?_
  --> o : ℕ;  ho : o ∈ range 5
  --> ⊢ enumAct (enumPlan m) b e o … = state (enumPlan m) o (((Equiv.symm σ).arrowCongr τ) s)
  · refine pack_congr fun k hk => ?_
    --> k : ℕ;  hk : k < enumM (enumPlan m) o
    --> ⊢ (e + 1) * (state (enumPlan m) (enumPi (enumPlan m) b o) s / enumDiv (enumPlan m) b o k % 3) % 3 = ↑(spin (((Equiv.symm σ).arrowCongr τ) s) (enumSite (enumPlan m) o k))
    obtain ⟨hi, -, -, h⟩ := (hF.2.2.2.1 _ hp o (mem_range.1 ho)).2 k hk
    --> hi : enumSite (enumPlan m) o k < enumN (enumPlan m)
    --> h : ∀ b < 16, enumOwn (enumPlan m) (enumPerm (enumPlan m) b (enumSite (enumPlan m) o k)) = enumPi (enumPlan m) b o
    have := state_own hF hp s (σ ⟨_, hi⟩)
    --> this : state (enumPlan m) (enumOwn (enumPlan m) ↑(σ ⟨enumSite (enumPlan m) o k, hi⟩)) s / 3 ^ enumPos (enumPlan m) ↑(σ ⟨enumSite (enumPlan m) o k, hi⟩) % 3 = ↑(s (σ ⟨enumSite (enumPlan m) o k, hi⟩))
    erw [hσ, h b hb] at this
    --> this : state (enumPlan m) (enumPi (enumPlan m) b o) s / 3 ^ enumPos (enumPlan m) (enumPerm (enumPlan m) b ↑⟨enumSite (enumPlan m) o k, hi⟩) % 3 = …
    simp [spin, hi, h1, ← this, enumPow, enumDiv]
  --> ⊢ wt (enumJ m) s = wt (enumJ m) (((Equiv.symm σ).arrowCongr τ) s)
  · rw [← wt_perm σ hJ s]
    --> ⊢ wt (enumJ m) (s ∘ ⇑σ) = wt (enumJ m) (((Equiv.symm σ).arrowCongr τ) s)
    simp [wt, mul_assoc, h2]

theorem job_eq (hF : _root_.Enum.Num.facts) {m j : ℕ} (hm : m < enumAll) (hj : j < enumJobs (enumPlan m)) : enumVal (enumTask m + j) =
    ev m (∏ o ∈ range 5, poly (enumPlan m) o (enumTop (enumPlan m) o (enumSlice (enumJob (enumPlan m) + j) o))) := by
  obtain ⟨hR, hV, -⟩ := hF.2.2.2.2.2.2.2.2.2.2.2.2.2.2.2
  --> hR : ∀ p < enumPlans, ∀ j < enumJobs p, enumRoot (enumJob p + j) < enumNodes ∧ enumProb (enumKind (enumRoot (enumJob p + j))) = p ∧ ∀ o < 5, 0 < enumDim (enumShape (enumRoot (enumJob p + j))) o ∧ enumSlice (enumJob p + j) o < 6 ∧ enumOut (enumRw (enumRoot (enumJob p + j)) o 0) = enumTop p o (enumSlice (enumJob p + j) o)
  --> hV : ∀ m < enumAll, ∀ j < enumJobs (enumPlan m), enumFor (enumTask m + j) = m ∧ 0 < enumVal (enumTask m + j)
  obtain ⟨hv, hp, h⟩ := hR _ (hF.2.2.2.2.2.1 m hm).1 j hj
  --> hv : enumRoot (enumJob (enumPlan m) + j) < enumNodes
  --> hp : enumProb (enumKind (enumRoot (enumJob (enumPlan m) + j))) = enumPlan m
  --> h : ∀ o < 5, 0 < enumDim (enumShape (enumRoot (enumJob (enumPlan m) + j))) o ∧ enumSlice (enumJob (enumPlan m) + j) o < 6 ∧ enumOut (enumRw (enumRoot (enumJob (enumPlan m) + j)) o 0) = enumTop (enumPlan m) o (enumSlice (enumJob (enumPlan m) + j) o)
  obtain ⟨e, pos⟩ := hV m hm j hj
  --> e : enumFor (enumTask m + j) = m;  pos : 0 < enumVal (enumTask m + j)
  simp only [enumVal, e, Nat.add_sub_cancel_left, enumRun] at pos ⊢
  --> pos : 0 < if enumRun.T (enumShift m) (enumBase (enumRoot (enumJob (enumPlan m) + j))) 0 = 1 then enumRun.T (enumShift m) (enumBase (enumRoot (enumJob (enumPlan m) + j))) (1024 * enumOff (enumShape (enumRoot (enumJob (enumPlan m) + j)))) else -1
  --> ⊢ (if enumRun.T (enumShift m) (enumBase (enumRoot (enumJob (enumPlan m) + j))) 0 = 1 then enumRun.T (enumShift m) (enumBase (enumRoot (enumJob (enumPlan m) + j))) (1024 * enumOff (enumShape (enumRoot (enumJob (enumPlan m) + j)))) else -1) = …
  split_ifs at pos ⊢ with h0
  --> h0 : enumRun.T (enumShift m) (enumBase (enumRoot (enumJob (enumPlan m) + j))) 0 = 1
  --> pos : 0 < enumRun.T (enumShift m) (enumBase (enumRoot (enumJob (enumPlan m) + j))) (1024 * enumOff (enumShape (enumRoot (enumJob (enumPlan m) + j))))
  --> ⊢ enumRun.T (enumShift m) (enumBase (enumRoot (enumJob (enumPlan m) + j))) (1024 * enumOff (enumShape (enumRoot (enumJob (enumPlan m) + j)))) = (ev m) (∏ o ∈ range 5, poly (enumPlan m) o (enumTop (enumPlan m) o (enumSlice (enumJob (enumPlan m) + j) o)))
  · exact (T_spec hF hm _ hv hp h0 (fun _ => 0) fun o ho => (h o ho).1).2.trans
      (congrArg _ (prod_congr rfl fun o ho => congrArg _ (h o (mem_range.1 ho)).2.2))
  --> h0 : ¬enumRun.T (enumShift m) (enumBase (enumRoot (enumJob (enumPlan m) + j))) 0 = 1;  pos : 0 < -1
  --> ⊢ -1 = (ev m) (∏ o ∈ range 5, poly (enumPlan m) o (enumTop (enumPlan m) o (enumSlice (enumJob (enumPlan m) + j) o)))
  · linarith

/-- The main theorem: every instance is computed exactly. -/
theorem Zq_eq (hF : _root_.Enum.Num.facts) {m : ℕ} (hm : m < enumAll) : Zq (enumSites m) (enumJ m) = enumZ m := by
  obtain ⟨hC, hW, hT, hR, -⟩ := hF.2.2.2.2.2.2.2.2.2.2.2.2
  --> hC : ∀ p < enumPlans, ∀ o < 5, ∀ u < 3 ^ enumM p o, enumClass p o u < enumClasses p o
  --> hW : ∀ p < enumPlans, ∀ b < 16, ∀ o < 5, enumPi p b o < 5 ∧ ∀ s < 2, ∀ u < 3 ^ enumM p (enumPi p b o), enumDiff p o (enumAct p b s o u) (enumImg p b s o (enumClass p (enumPi p b o) u)) = 0
  --> hT : ∀ p < enumPlans, 0 < enumCover p ∧ ∀ c0 < enumClasses p 0, ∀ c1 < enumClasses p 1, ∀ c2 < enumClasses p 2, ∀ c3 < enumClasses p 3, ∀ c4 < enumClasses p 4, ∑ b ∈ range 16, ∑ s ∈ range 2, enumTot p b s c0 c1 c2 c3 c4 = enumCover p
  --> hR : ∀ p < enumPlans, ∀ j < enumJobs p, enumRoot (enumJob p + j) < enumNodes ∧ enumProb (enumKind (enumRoot (enumJob p + j))) = p ∧ ∀ o < 5, 0 < enumDim (enumShape (enumRoot (enumJob p + j))) o ∧ enumSlice (enumJob p + j) o < 6 ∧ enumOut (enumRw (enumRoot (enumJob p + j)) o 0) = enumTop p o (enumSlice (enumJob p + j) o)
  have hp := (hF.2.2.2.2.2.1 m hm).1
  --> hp : enumPlan m < enumPlans
  have hJ j := job_eq hF hm (j := j)
  --> hJ : ∀ j < enumJobs (enumPlan m), enumVal (enumTask m + j) = (ev m) (∏ o ∈ range 5, poly (enumPlan m) o (enumTop (enumPlan m) o (enumSlice (enumJob (enumPlan m) + j) o)))
  unfold enumZ enumSites
  --> ⊢ Zq (enumN (enumPlan m)) (enumJ m) = (32 * ∑ j ∈ range (enumJobs (enumPlan m)), ↑(enumMult (enumJob (enumPlan m) + j)) * enumVal (enumTask m + j)) / ↑(enumCover (enumPlan m))
  generalize e : enumPlan m = p at hp hJ ⊢
  --> p : ℕ;  e : enumPlan m = p;  hp : p < enumPlans
  --> hJ : ∀ j < enumJobs p, enumVal (enumTask m + j) = (ev m) (∏ o ∈ range 5, poly p o (enumTop p o (enumSlice (enumJob p + j) o)))
  --> ⊢ Zq (enumN p) (enumJ m) = (32 * ∑ j ∈ range (enumJobs p), ↑(enumMult (enumJob p + j)) * enumVal (enumTask m + j)) / ↑(enumCover p)
  have hc j hj o ho := ((hR p hp j (mem_range.1 hj)).2.2 o ho).2.1
  --> hc : ∀ j ∈ range (enumJobs p), ∀ o < 5, enumSlice (enumJob p + j) o < 6
  let c (s : Fin (enumN p) → Fin 3) o := enumClass p o (state p o s)
  have tot b (hb : b < 16) ε (hε : ε < 2) s : enumTot p b ε (c s 0) (c s 1) (c s 2) (c s 3) (c s 4) = ∑ j ∈ range (enumJobs p),
      enumMult (enumJob p + j) * ∏ o ∈ range 5, enumW p o (enumSlice (enumJob p + j) o) (enumAct p b ε o (state p (enumPi p b o) s)) := by
    have h1 o (ho : o < 5) : enumSel (c s 0) (c s 1) (c s 2) (c s 3) (c s 4) o = c s o := by interval_cases o <;> rfl
    have h2 j hj o ho := ((Ne.ite_eq_left_iff zero_ne_one).1 <| sum_eq_zero_iff.1 ((hW p hp b hb o ho).2 ε hε _ (state_spec p _ s).1) _ (mem_range.2 (hc j hj o ho))).trans
      (congrArg _ (congrArg _ (h1 _ (hW p hp b hb o ho).1).symm))
    --> h2 : ∀ j ∈ range (enumJobs p), ∀ o < 5, enumW p o (enumSlice (enumJob p + j) o) (enumAct p b ε o (state p (enumPi p b o) s)) = enumW p o (enumSlice (enumJob p + j) o) (enumImg p b ε o (enumSel (c s 0) (c s 1) (c s 2) (c s 3) (c s 4) (enumPi p b o)))
    rw [sum_congr rfl fun j hj => congrArg (_ * ·) (prod_congr rfl fun o ho => h2 j hj o (mem_range.1 ho))]
    --> ⊢ … = ∑ j ∈ range (enumJobs p), enumMult (enumJob p + j) * ∏ o ∈ range 5, enumW p o (enumSlice (enumJob p + j) o) (enumImg p b ε o (enumSel (c s 0) (c s 1) (c s 2) (c s 3) (c s 4) (enumPi p b o)))
    simp only [enumTot, enumTotal]
    split_ifs with h
    --> h : enumAny p b ε (enumSel (c s 0) (c s 1) (c s 2) (c s 3) (c s 4) (enumPi p b 0)) = 0
    --> ⊢ 0 = ∑ j ∈ range (enumJobs p), enumMult (enumJob p + j) * ∏ o ∈ range 5, enumW p o (enumSlice (enumJob p + j) o) (enumImg p b ε o (enumSel (c s 0) (c s 1) (c s 2) (c s 3) (c s 4) (enumPi p b o)))
    · exact (sum_eq_zero fun j hj => by simp [prod_range_succ, sum_eq_zero_iff.1 h _ (mem_range.2 (hc j hj 0 (by decide)))]).symm
    --> h : ¬enumAny p b ε (enumSel (c s 0) (c s 1) (c s 2) (c s 3) (c s 4) (enumPi p b 0)) = 0  ⊢ (long)
    · exact sum_congr rfl fun j _ => ite_eq_right_iff.2 (by rintro (h | h) <;> simp [prod_range_succ, h])
  have h0 := (hT p hp).1
  --> h0 : 0 < enumCover p
  rw [eq_div_iff (by positivity), Zq, sum_mul, show ∀ x : ℝ, 32 * x = ∑ b ∈ range 16, ∑ ε ∈ range 2, x by simp [← mul_assoc]; /-> ⊢ ∀ (x : ℝ), 32 = 16 * 2 ∨ x = 0 -/ norm_num]
  --> ⊢ ∑ i, rexp ((-∑ i_1, ∑ j, enumJ m ↑i_1 ↑j * charge (i i_1) * charge (i j)) / 2) * ↑(enumCover p) = ∑ b ∈ range 16, ∑ ε ∈ range 2, …
  trans ∑ s, ∑ b ∈ range 16, ∑ ε ∈ range 2, enumTot p b ε (c s 0) (c s 1) (c s 2) (c s 3) (c s 4) * wt (enumJ m) s
  --> ⊢ … = ∑ s, ∑ b ∈ range 16, ∑ ε ∈ range 2, ↑(enumTot p b ε (c s 0) (c s 1) (c s 2) (c s 3) (c s 4)) * wt (enumJ m) s
  · refine sum_congr rfl fun s _ => ?_
    --> s : Fin (enumN p) → Fin 3;  x✝ : s ∈ univ
    --> ⊢ rexp ((-∑ i, ∑ j, enumJ m ↑i ↑j * charge (s i) * charge (s j)) / 2) * ↑(enumCover p) = …
    simp only [← sum_mul, ← Nat.cast_sum]
    --> ⊢ … = ↑(∑ x ∈ range 16, ∑ x_1 ∈ range 2, enumTot p x x_1 (c s 0) (c s 1) (c s 2) (c s 3) (c s 4)) * wt (enumJ m) s
    rw [(hT p hp).2, mul_comm, wt] <;> exact hC p hp _ (by decide) _ (state_spec ..).1
  --> ⊢ ∑ s, ∑ b ∈ range 16, ∑ ε ∈ range 2, ↑(enumTot p b ε (c s 0) (c s 1) (c s 2) (c s 3) (c s 4)) * wt (enumJ m) s = …
  refine sum_comm.trans (sum_congr rfl fun b hb => sum_comm.trans (sum_congr rfl fun ε hε => ?_))
  --> b : ℕ;  hb : b ∈ range 16;  ε : ℕ;  hε : ε ∈ range 2
  --> ⊢ ∑ x, ↑(enumTot p b ε (c x 0) (c x 1) (c x 2) (c x 3) (c x 4)) * wt (enumJ m) x = …
  rw [mem_range] at hb hε
  --> hb : b < 16;  hε : ε < 2
  simp only [tot b hb ε hε, Nat.cast_sum, sum_mul, Nat.cast_mul, mul_assoc]
  --> ⊢ ∑ x, ∑ x_1 ∈ range (enumJobs p), ↑(enumMult (enumJob p + x_1)) * (↑(∏ o ∈ range 5, enumW p o (enumSlice (enumJob p + x_1) o) (enumAct p b ε o (state p (enumPi p b o) x))) * wt (enumJ m) x) = …
  refine sum_comm.trans (sum_congr rfl fun j hj => ?_)
  --> j : ℕ;  hj : j ∈ range (enumJobs p)
  --> ⊢ ∑ x, ↑(enumMult (enumJob p + j)) * (↑(∏ o ∈ range 5, enumW p o (enumSlice (enumJob p + j) o) …) * wt (enumJ m) x) = …
  rw [← mul_sum, sum_act hF hm e hb hε fun o => enumW p o (enumSlice _ o), hJ j (mem_range.1 hj), top_eq hF e hp (hc j hj)]

theorem effLog_eq (hF : _root_.Enum.Num.facts) {m : ℕ} (hm : m < enumCount) : effLog (enumGeo m) = enumLog m := by
  rw [enumLog, ← Zq_eq hF (hF.1 m hm).1, (hF.1 m hm).2, effLog]
  --> ⊢ effC (enumGeo m) + log (Zq (geoSites (enumGeo m)) (effJ (enumGeo m))) = effC (enumGeo m) + log (Zq (geoSites (enumGeo m)) (enumJ m))
  congr
  --> ⊢ effJ (enumGeo m) = enumJ m
  exact funext₂ fun _ _ => (if_pos hm).symm

theorem bounds (hF : _root_.Enum.Num.facts) : ∀ m < enumCount, enumLo m ≤ effLog (enumGeo m) ∧ effLog (enumGeo m) ≤ enumHi m :=
  fun _ h => ⟨(effLog_eq hF h).ge, (effLog_eq hF h).le⟩

theorem log_Zq_near (hF : _root_.Enum.Num.facts) {m : ℕ} (hm : m < enumAll) (J : ℕ → ℕ → ℝ) :
    |log (Zq (enumSites m) J) - log (enumZ m)| ≤ (∑ i ∈ range (enumSites m), ∑ j ∈ range (enumSites m), |J i j - enumJ m i j|) / 2 :=
  Zq_eq hF hm ▸ abs_log_Zq_sub_le ..

end Cb.Enum
end
end

section -- MC.Weight
/-! The fixed-point weights bound Gaussians from above, and their sum is bounded. -/

noncomputable section
namespace Cb.MC
open Finset Real Numerics

def pairW (b c r y l : ℕ) : ℕ := mcA b y (l / 3) * mcA c (y / 1073741824 + mcSg r (l / 3)) (l % 3)

def stepW (i k m : ℕ) : ℕ → ℕ := pairW (mcSite (512 * i + 2 * k)) (mcSite (512 * i + (2 * k + 1)))
  (536870912 + mcRd i (2 * k + 1) (2 * k)) (576460752840294400 + m % 1152921504606846976)

def field (i k : ℕ) (σ : ℕ → ℕ) : ℕ := ∑ j ∈ range k, mcTwo i k j (σ j)

def φ (y : ℝ) : ℝ := exp (-y ^ 2 / 2)

def q (s : ℕ) : ℤ := if s = 0 then 0 else if s = 1 then 1 else -1

lemma sg (x s : ℕ) : mcSg x s ≡ x * q s [ZMOD 2 ^ 60] := by
  unfold mcSg q Int.ModEq; /-> ⊢ ↑(if s = 0 then 0 else if s = 1 then x else 1152921504606846976 - x % 1152921504606846976) % 2 ^ 60 = (↑x * if s = 0 then 0 else if s = 1 then 1 else -1) % 2 ^ 60 -/ split_ifs <;> omega

lemma interp (x h : ℝ) {θ : ℝ} (h0 : 0 ≤ θ) (h1 : 0 ≤ 1 - θ) :
    φ (x + θ * h) * (1 - h ^ 2 / 8) ≤ (1 - θ) * φ x + θ * φ (x + h) := by
  have e (y z) : φ y * ((y ^ 2 - z ^ 2) / 2 + 1) ≤ φ z := by
    unfold φ; grw [add_one_le_exp]; rw [← exp_add]; gcongr; /-> ⊢ -y ^ 2 / 2 + (y ^ 2 - z ^ 2) / 2 ≤ -z ^ 2 / 2 -/ linarith
  grw [← e (x + θ * h) x, ← e (x + θ * h) (x + h)]
  --> ⊢ φ (x + θ * h) * (1 - h ^ 2 / 8) ≤ (1 - θ) * (φ (x + θ * h) * (((x + θ * h) ^ 2 - x ^ 2) / 2 + 1)) + θ * (φ (x + θ * h) * (((x + θ * h) ^ 2 - (x + h) ^ 2) / 2 + 1))
  linarith [show 0 ≤ φ (x + θ * h) * ((θ - 1 / 2) * h) ^ 2 by unfold φ; /-> ⊢ 0 ≤ rexp (-(x + θ * h) ^ 2 / 2) * ((θ - 1 / 2) * h) ^ 2 -/ positivity]

lemma A_ge (F : _root_.MC.Num.facts) (c s : ℕ) {z : ℕ} {m : ℤ} (h : (z - m) % 2 ^ 30 = 2 ^ 29) :
    mcC c s * 1024 * φ ((m + 32768 * (mcD c * q s) : ℤ) / 2 ^ 25) ≤ mcA c z s := by
  have g := sg (mcD c) s
  --> g : ↑(mcSg (mcD c) s) ≡ ↑(mcD c) * q s [ZMOD 2 ^ 60]
  simp only [mcA, Int.ModEq] at g ⊢
  --> g : ↑(mcSg (mcD c) s) % 2 ^ 60 = ↑(mcD c) * q s % 2 ^ 60
  --> ⊢ … ≤ ↑(mcC c s * (mcP ((z / 32768 + mcSg (mcD c) s) % 32768) % 4294967296 * (32768 - z % 32768) + mcP ((z / 32768 + mcSg (mcD c) s) % 32768) / 4294967296 * (z % 32768)) / 8589934592 + 1)
  generalize hp : (z / 32768 + mcSg (mcD c) s) % 32768 = p, hf : z % 32768 = f
  --> p f : ℕ;  hp : (z / 32768 + mcSg (mcD c) s) % 32768 = p;  hf : z % 32768 = f
  --> ⊢ … ≤ ↑(mcC c s * (mcP p % 4294967296 * (32768 - f) + mcP p / 4294967296 * f) / 8589934592 + 1)
  obtain ⟨t, ht⟩ : 2 ^ 30 ∣ m + 32768 * (mcD c * q s) - (32768 * p + f - 2 ^ 29) := by omega
  obtain ⟨a, b⟩ := F.1 p (by omega)
  --> a : 268435489 * rexp (-(↑p / 1024 - 16) ^ 2 / 2) ≤ ↑(mcP p % 4294967296)
  --> b : 268435489 * rexp (-(↑(p + 1) / 1024 - 16) ^ 2 / 2) ≤ ↑(mcP p / 4294967296)
  generalize mcP p % 4294967296 = P, mcP p / 4294967296 = Q at a b
  --> P Q : ℕ;  a : 268435489 * rexp (-(↑p / 1024 - 16) ^ 2 / 2) ≤ ↑P
  --> b : 268435489 * rexp (-(↑(p + 1) / 1024 - 16) ^ 2 / 2) ≤ ↑Q
  --> ⊢ … ≤ ↑(mcC c s * (P * (32768 - f) + Q * f) / 8589934592 + 1)
  have f1 : f ≤ 32768 := by omega
  have p1 : p ≤ 32767 := by omega
  have up (x : ℕ) : (x : ℝ) / 2 ^ 33 ≤ (x / 8589934592 + 1 : ℕ) := by
    rw [div_le_iff₀ (by positivity)]; norm_cast; clear * -; /-> ⊢ x ≤ (x / 8589934592 + 1) * 2 ^ 33 -/ omega
  grw [← up, eq_add_of_sub_eq ht]
  --> ⊢ ↑(mcC c s) * 1024 * φ (↑(2 ^ 30 * t + (32768 * ↑p + ↑f - 2 ^ 29)) / 2 ^ 25) ≤ ↑(mcC c s * (P * (32768 - f) + Q * f)) / 2 ^ 33
  push_cast [f1] at b ⊢
  --> b : 268435489 * rexp (-((↑p + 1) / 1024 - 16) ^ 2 / 2) ≤ ↑Q
  --> ⊢ ↑(mcC c s) * 1024 * φ ((1073741824 * ↑t + (32768 * ↑p + ↑f - 536870912)) / 2 ^ 25) ≤ ↑(mcC c s) * (↑P * (32768 - ↑f) + ↑Q * ↑f) / 2 ^ 33
  rify at f1 p1
  --> f1 : ↑f ≤ 32768;  p1 : ↑p ≤ 32767
  have f0 : (0 : ℝ) ≤ f / 32768 := by positivity
  have f2 : (0 : ℝ) ≤ 1 - f / 32768 := by linarith
  have e := interp (p / 1024 - 16) (1 / 1024) f0 f2
  --> e : φ (↑p / 1024 - 16 + ↑f / 32768 * (1 / 1024)) * (1 - (1 / 1024) ^ 2 / 8) ≤ (1 - ↑f / 32768) * φ (↑p / 1024 - 16) + ↑f / 32768 * φ (↑p / 1024 - 16 + 1 / 1024)
  rw [show (p / 1024 - 16 + 1 / 1024 : ℝ) = (p + 1) / 1024 - 16 by ring] at e
  --> e : … ≤ … + ↑f / 32768 * φ ((↑p + 1) / 1024 - 16)
  trans mcC c s * 1024 * φ (p / 1024 - 16 + f / 32768 * (1 / 1024)) <;> unfold φ at e ⊢
  --> e : rexp (-… ^ 2 / 2) * (1 - (1 / 1024) ^ 2 / 8) ≤ (1 - ↑f / 32768) * rexp (-(↑p / 1024 - 16) ^ 2 / 2) + ↑f / 32768 * rexp (-((↑p + 1) / 1024 - 16) ^ 2 / 2)
  --> ⊢ ↑(mcC c s) * 1024 * rexp (-… ^ 2 / 2) ≤ ↑(mcC c s) * 1024 * rexp (-(↑p / 1024 - 16 + ↑f / 32768 * (1 / 1024)) ^ 2 / 2)
  · have : (0 : ℝ) ≤ t * (t + 1) ∧ (0 : ℝ) ≤ t * (t - 1) := by
      norm_cast; /-> ⊢ 0 ≤ t * (t + 1) ∧ 0 ≤ t * (t - 1) -/ constructor <;> linarith [Int.le_self_sq t, Int.le_self_sq (-t)]
    gcongr _ * exp (-?_ / _)
    --> ⊢ … ≤ ((1073741824 * ↑t + (32768 * ↑p + ↑f - 536870912)) / 2 ^ 25) ^ 2
    linarith [mul_nonneg this.1 (add_nonneg p.cast_nonneg f0), mul_nonneg this.2 (add_nonneg (sub_nonneg.2 p1) f2)]
  --> e : rexp (-… ^ 2 / 2) * (1 - (1 / 1024) ^ 2 / 8) ≤ (1 - ↑f / 32768) * rexp (-(↑p / 1024 - 16) ^ 2 / 2) + ↑f / 32768 * rexp (-((↑p + 1) / 1024 - 16) ^ 2 / 2)
  --> ⊢ ↑(mcC c s) * 1024 * rexp (-(↑p / 1024 - 16 + ↑f / 32768 * (1 / 1024)) ^ 2 / 2) ≤ …
  · linear_combination 1024 * mcC c s * (1 + 33 / 2 ^ 28) * e + mcC c s / 2 ^ 18 * ((1 - f / 32768) * a + f / 32768 * b)
      + mcC c s * (8388575 / 2 ^ 41) * exp_nonneg (-(p / 1024 - 16 + f / 32768 * (1 / 1024)) ^ 2 / 2)

lemma pairW_pos (b c r y l : ℕ) : 0 < pairW b c r y l := by
  simp only [pairW, mcA]; positivity

lemma pairW_le {b c : ℕ} (r y : ℕ) (hb : ∀ p < 32768, ∑ s ∈ range 3, mcMax b p s ≤ 1073741824)
    (hc : ∀ p < 32768, ∑ s ∈ range 3, mcMax c p s ≤ 1073741824) : ∑ l ∈ range 9, pairW b c r y l ≤ 2 ^ 60 := by
  have e {c} (h : ∀ p < 32768, ∑ s ∈ range 3, mcMax c p s ≤ 1073741824) (z) : ∑ s ∈ range 3, mcA c z s ≤ 1073741824 := by
    refine (sum_le_sum fun s _ => ?_).trans (h (z / 32768 % 32768) (by omega))
    --> s : ℕ;  x✝ : s ∈ range 3  ⊢ mcA c z s ≤ mcMax c (z / 32768 % 32768) s
    have this (P Q) : P * (32768 - z % 32768) + Q * (z % 32768) ≤ 32768 * max P Q := by
      refine (add_le_add (Nat.mul_le_mul_right _ (le_max_left P Q)) (Nat.mul_le_mul_right _ (le_max_right P Q))).trans ?_
      --> ⊢ max P Q * (32768 - z % 32768) + max P Q * (z % 32768) ≤ 32768 * max P Q
      rw [← mul_add, Nat.sub_add_cancel (by omega), mul_comm]
    simp only [mcA, mcMax, Nat.mod_add_mod]
    --> ⊢ mcC c s * (mcP ((z / 32768 + mcSg (mcD c) s) % 32768) % 4294967296 * (32768 - z % 32768) + mcP ((z / 32768 + mcSg (mcD c) s) % 32768) / 4294967296 * (z % 32768)) / 8589934592 + 1 ≤ mcC c s * (32768 * max (mcP ((z / 32768 + mcSg (mcD c) s) % 32768) % 4294967296) (mcP ((z / 32768 + mcSg (mcD c) s) % 32768) / 4294967296)) / 8589934592 + 1
    grw [this]
  calc _ = ∑ s ∈ range 3, mcA b y s * ∑ t ∈ range 3, mcA c (y / 1073741824 + mcSg r s) t := by
        simp only [pairW, sum_range_succ, sum_range_zero, Nat.reduceDiv, Nat.reduceMod]; ring
    _ ≤ _ := sum_le_sum fun s _ => Nat.mul_le_mul_left _ (e hc _)
    _ ≤ _ := by grw [← sum_mul, e hb]; /-> ⊢ 1073741824 * 1073741824 ≤ 2 ^ 60 -/ norm_num

lemma pairW_ge (F : _root_.MC.Num.facts) (b c l : ℕ) {r y : ℕ} {m m' R : ℤ} (hr : r ≡ R [ZMOD 2 ^ 30])
    (h : (y - (m + 2 ^ 30 * m')) % 2 ^ 60 = 2 ^ 29 + 2 ^ 59) :
    mcC b (l / 3) * 1024 * φ ((m + 32768 * (mcD b * q (l / 3)) : ℤ) / 2 ^ 25) *
      (mcC c (l % 3) * 1024 * φ ((m' + R * q (l / 3) + 32768 * (mcD c * q (l % 3)) : ℤ) / 2 ^ 25)) ≤ pairW b c r y l := by
  by_cases e : -2 ^ 29 ≤ m ∧ m < 2 ^ 29
  --> e : -2 ^ 29 ≤ m ∧ m < 2 ^ 29
  · have g : _ % (2 ^ 30 : ℤ) = _ := ((sg r (l / 3)).of_dvd (by norm_num)).trans (hr.mul_right _)
    --> g : ↑(mcSg r (l / 3)) % 2 ^ 30 = R * q (l / 3) % 2 ^ 30
    rw [pairW, Nat.cast_mul]
    --> ⊢ … ≤ ↑(mcA b y (l / 3)) * ↑(mcA c (y / 1073741824 + mcSg r (l / 3)) (l % 3))
    exact mul_le_mul (A_ge F _ _ (by omega)) (A_ge F _ _ (by omega)) (by unfold φ; positivity) (by positivity)
  --> e : ¬(-2 ^ 29 ≤ m ∧ m < 2 ^ 29)
  · have D : mcD b ≤ 7000 := min_le_right _ _
    have C (c s) : (mcC c s : ℝ) ≤ 2 ^ 20 := by norm_cast; unfold mcC; /-> ⊢ (if s = 0 then c else c / 1048576) % 1048576 + 1 ≤ 2 ^ 20 -/ omega
    have x : 307000000 ≤ |m + 32768 * (mcD b * q (l / 3))| := by rw [le_abs, q]; /-> ⊢ 307000000 ≤ m + 32768 * (↑(mcD b) * if l / 3 = 0 then 0 else if l / 3 = 1 then 1 else -1) ∨ 307000000 ≤ -(m + 32768 * (↑(mcD b) * if l / 3 = 0 then 0 else if l / 3 = 1 then 1 else -1)) -/ split_ifs <;> omega
    generalize m + 32768 * (mcD b * q (l / 3)) = u, m' + R * q (l / 3) + 32768 * (mcD c * q (l % 3)) = v at x
    --> u v : ℤ;  x : 307000000 ≤ |u|
    --> ⊢ ↑(mcC b (l / 3)) * 1024 * φ (↑u / 2 ^ 25) * (↑(mcC c (l % 3)) * 1024 * φ (↑v / 2 ^ 25)) ≤ ↑(pairW b c r y l)
    rify at x
    --> x : 307000000 ≤ |↑u|
    have a : -(u / 2 ^ 25 : ℝ) ^ 2 / 2 ≤ -log (2 ^ 60) := by
      rw [log_pow]; push_cast; /-> ⊢ -(↑u / 2 ^ 25) ^ 2 / 2 ≤ -(60 * log 2) -/ nlinarith [sq_abs (u : ℝ), log_two_lt_d9]
    have b : -(v / 2 ^ 25 : ℝ) ^ 2 / 2 ≤ 0 := by linarith [sq_nonneg (v : ℝ)]
    --> ⊢ ↑(mcC b✝ (l / 3)) * 1024 * φ (↑u / 2 ^ 25) * (↑(mcC c (l % 3)) * 1024 * φ (↑v / 2 ^ 25)) ≤ ↑(pairW b✝ c r y l)
    refine le_trans ?_ (Nat.one_le_cast.2 (pairW_pos ..))
    --> ⊢ ↑(mcC b✝ (l / 3)) * 1024 * φ (↑u / 2 ^ 25) * (↑(mcC c (l % 3)) * 1024 * φ (↑v / 2 ^ 25)) ≤ 1
    unfold φ
    --> ⊢ ↑(mcC b✝ (l / 3)) * 1024 * rexp (-(↑u / 2 ^ 25) ^ 2 / 2) * (↑(mcC c (l % 3)) * 1024 * rexp (-(↑v / 2 ^ 25) ^ 2 / 2)) ≤ 1
    grw [a, b, C, C, exp_neg, exp_log] <;> norm_num

end Cb.MC
end
end

section -- MC.Prob
/-! Sequential importance sampling, and a betting test for the mean of its weight. -/

noncomputable section
namespace Cb.MC
open Finset MeasureTheory ProbabilityTheory Chance

lemma law_mem (j : ℕ) {T : ℕ} {S : Finset ℕ} (h : ∀ u ∈ S, u < T) :
    law.real ((randint · j T) ⁻¹' S) = #S / T := by
  rw [← sum_measureReal_preimage_singleton S fun u _ => measurable_randint j T (measurableSet_singleton u)]
  --> ⊢ ∑ b ∈ S, law.real ((fun x => randint x j T) ⁻¹' {b}) = ↑(#S) / ↑T
  exact (sum_congr rfl fun u hu => law_randint j (h u hu)).trans (by simp [div_eq_mul_inv])

lemma law_all (n : ℕ) (T : ℕ → ℕ) (S : ℕ → Finset ℕ) (h : ∀ k, ∀ u ∈ S k, u < T k) :
    law.real (⋂ k ∈ range n, (randint · k (T k)) ⁻¹' S k) = ∏ k ∈ range n, (#(S k) / T k : ℝ) := by
  simp only [← fun k => law_mem k (h k), Measure.real, ← ENNReal.toReal_prod]
  --> ⊢ (law …).toReal = (∏ i ∈ range n, law ((fun x => randint x i (T i)) ⁻¹' ↑(S i))).toReal
  exact congrArg _ (indep_uniform.measure_inter_preimage_eq_mul (range n)
    (sets := fun k => (fun u : ℝ => ⌊T k * u⌋₊ % T k) ⁻¹' S k) fun k _ =>
    (measurable_from_nat (f := … (left out)

lemma markov {X : Draw → ℝ} (hm : Measurable X) {B : ℝ} (hX : ∀ d, X d ∈ Set.Icc 0 B) (h : ∫ d, X d ∂law ≤ 1) (i N : ℕ) :
    law.real {d | 10 ^ 9 ≤ ∏ t ∈ range N, X (part (part d i) t)} ≤ 1 / 10 ^ 9 := by
  have h0 (d) : 0 ≤ ∏ t ∈ range N, X (part d t) := prod_nonneg fun _ _ => (hX _).1
  have m : Measurable fun d => ∏ t ∈ range N, X (part d t) := by fun_prop
  refine ((law_part i).measureReal_preimage (m (measurableSet_Ici (a := 10 ^ 9))).nullMeasurableSet).trans_le ?_
  --> ⊢ law.real ((fun d => ∏ t ∈ range N, X (part d t)) ⁻¹' Set.Ici (10 ^ 9)) ≤ 1 / 10 ^ 9
  rw [le_div_iff₀' (by positivity)]
  --> ⊢ 10 ^ 9 * law.real ((fun d => ∏ t ∈ range N, X (part d t)) ⁻¹' Set.Ici (10 ^ 9)) ≤ 1
  refine (mul_meas_ge_le_integral_of_nonneg (.of_forall h0) (.of_mem_Icc 0 (∏ t ∈ range N, B) m.aemeasurable
    (.of_forall fun d => ⟨h0 d, prod_le_prod (fun _ _ => (hX _).1) fun _ _ => (hX _).2⟩)) _).trans ?_
  --> ⊢ ∫ (x : Draw), ∏ t ∈ range N, X (part x t) ∂law ≤ 1
  simp only [prod_range]
  --> ⊢ ∫ (x : Draw), ∏ i, X (part x ↑i) ∂law ≤ 1
  rw [(indep_part.precomp (Fin.val_injective (n := N))).integral_fun_prod_comp (f := fun _ => X)
    (fun _ => by fun_prop) fun _ => hm.aestronglyMeasurable]
  --> ⊢ ∏ i, ∫ (ω : Draw), X (part ω ↑i) ∂law ≤ 1
  refine prod_le_one (fun _ _ => integral_nonneg fun _ => (hX _).1) fun t _ => ?_
  --> t : Fin N;  x✝ : t ∈ univ  ⊢ ∫ (ω : Draw), X (part ω ↑t) ∂law ≤ 1
  … (left out)

def Wins (f : Draw → ℕ) (K N i : ℕ) (μ : ℝ) : Prop :=
  1 / 10 ^ 9 < law.real {d | 10 ^ 9 ≤ (∏ t ∈ range N, ((K - f (part (part d i) t) : ℕ) : ℝ)) / (K - μ) ^ N}

variable {ι : Type} [Fintype ι] {f : Draw → ℕ} {K N i : ℕ} {μ : ℝ}

lemma bet (h : Wins f K N i μ) (hμ : μ < K) (E : ι → Set Draw) (w : ι → ℝ) (hE : ∀ s, MeasurableSet (E s))
    (hd : ∀ s t, ∀ d ∈ E s, d ∈ E t → s = t) (hw : ∀ s, w s ∈ Set.Icc (0 : ℝ) K) (hf : ∀ s, ∀ d ∈ E s, w s ≤ f d) :
    ∑ s, law.real (E s) * w s ≤ μ := by
  let Y (d) := ∑ s, (E s).indicator (fun _ => w s) d
  have hY (d) : Y d ∈ Set.Icc (0 : ℝ) K ∧ Y d ≤ f d := by
    by_cases! e : ∃ s, d ∈ E s
    --> e : ∃ s, d ∈ E s
    · obtain ⟨s, e⟩ := e
      --> s : ι;  e : d ∈ E s
      have : Y d = w s := (Fintype.sum_eq_single s fun t ht =>
        Set.indicator_of_notMem (fun h => ht (hd t s d h e)) _).trans (by simp [e])
      exact this ▸ ⟨hw s, hf s d e⟩
    --> e : ∀ (s : ι), d ∉ E s
    · simp [Y, e]
  have m : Measurable Y := Finset.measurable_sum _ fun s _ => measurable_const.indicator (hE s)
  have I (s) (_ : s ∈ univ) := (integrable_const (μ := law) (w s)).indicator (hE s)
  --> I : ∀ s ∈ univ, Integrable ((E s).indicator fun x => w s) law
  have p := sub_pos.2 hμ
  --> p : 0 < ↑K - μ
  by_contra! c
  --> c : μ < ∑ s, law.real (E s) * w s  ⊢ False
  refine not_le_of_gt h (le_trans (measureReal_mono ?_) (markov (X := fun d => (K - Y d) / (K - μ))
    (B := K / (K - μ)) (by fun_prop) (fun d => ⟨div_nonneg (sub_nonneg.2 (hY d).1.2) p.le, ?_⟩) ?_ i N))
  --> ⊢ {d | 10 ^ 9 ≤ (∏ t ∈ range N, ↑(K - f (part (part d i) t))) / (↑K - μ) ^ N} ⊆ {d | 10 ^ 9 ≤ ∏ t ∈ range N, (↑K - Y (part (part d i) t)) / (↑K - μ)}
  · refine fun d e => le_trans (α := ℝ) e ?_
    --> d : Draw;  e : d ∈ {d | 10 ^ 9 ≤ (∏ t ∈ range N, ↑(K - f (part (part d i) t))) / (↑K - μ) ^ N}
    --> ⊢ (∏ t ∈ range N, ↑(K - f (part (part d i) t))) / (↑K - μ) ^ N ≤ ∏ t ∈ range N, (↑K - Y (part (part d i) t)) / (↑K - μ)
    rw [prod_div_distrib, prod_const, card_range]
    --> ⊢ … ≤ (∏ x ∈ range N, (↑K - Y (part (part d i) x))) / (↑K - μ) ^ N
    gcongr with t
    --> t : ℕ;  a✝ : t ∈ range N  ⊢ ↑(K - f (part (part d i) t)) ≤ ↑K - Y (part (part d i) t)
    obtain ⟨⟨-, a⟩, b⟩ := hY (part (part d i) t)
    --> b : Y (part (part d i) t) ≤ ↑(f (part (part d i) t));  a : Y (part (part d i) t) ≤ ↑K
    obtain l | l := le_total K (f (part (part d i) t))
    --> l : K ≤ f (part (part d i) t)
    · simpa [Nat.sub_eq_zero_of_le l]
    --> l : f (part (part d i) t) ≤ K
    · push_cast [l]; /-> ⊢ ↑K - ↑(f (part (part d i) t)) ≤ ↑K - Y (part (part d i) t) -/ linarith
  --> d : Draw  ⊢ (↑K - Y d) / (↑K - μ) ≤ ↑K / (↑K - μ)
  · gcongr; /-> ⊢ ↑K - Y d ≤ ↑K -/ linarith [(hY d).1.1]
  --> ⊢ ∫ (d : Draw), (↑K - Y d) / (↑K - μ) ∂law ≤ 1
  · rw [integral_div, div_le_one p, integral_sub (by fun_prop) (integrable_finsetSum _ I), integral_finsetSum _ I]
    --> ⊢ ∫ (a : Draw), ↑K ∂law - ∑ i, ∫ (a : Draw), (E i).indicator (fun x => w i) a ∂law ≤ ↑K - μ
    simp only [integral_indicator_const _ (hE _), integral_const, probReal_univ, smul_eq_mul]
    --> ⊢ 1 * ↑K - ∑ x, law.real (E x) * w x ≤ ↑K - μ
    linarith

def Picks (a : ℕ → ℕ) (k l : ℕ) : Set Draw :=
  (randint · k (∑ l ∈ range 9, a l)) ⁻¹' Ico (∑ l ∈ range l, a l) (∑ l ∈ range (l + 1), a l)

lemma sample (h : Wins f K N i μ) (hμ : μ < K) (hK : 2 ^ 31 ≤ K) (n : ℕ) (a : ℕ → (ℕ → ℕ) → ℕ → ℕ) (L : ι → ℕ → ℕ)
    (hL : ∀ s k, L s k < 9) (inj : ∀ s t, (∀ k < n, L s k = L t k) → s = t)
    (ha : ∀ k σ τ, (∀ j < k, σ j = τ j) → a k σ = a k τ) (hb : ∀ k < n, ∀ σ, ∑ l ∈ range 9, a k σ l ∈ Set.Ioc 0 (2 ^ 60))
    (hf : ∀ s d, (∀ k < n, d ∈ Picks (a k (L s)) k (L s k)) →
      2 ^ 31 * ∏ k ∈ range n, ((∑ l ∈ range 9, a k (L s) l : ℕ) / 2 ^ 60 : ℝ) ≤ f d) :
    ∑ s, 2 ^ 31 * ∏ k ∈ range n, (a k (L s) (L s k) / 2 ^ 60 : ℝ) ≤ μ := by
  have mono (a : ℕ → ℕ) {l m} (h : l < m) : ∑ l ∈ range (l + 1), a l ≤ ∑ l ∈ range m, a l :=
    sum_le_sum_of_subset (range_mono h)
  refine (bet h hμ (fun s => ⋂ k ∈ range n, Picks (a k (L s)) k (L s k)) _
    (fun s => measurableSet_biInter _ fun k _ => measurable_randint _ _ (Finset.measurableSet _))
    (fun s t d hs ht => inj s t fun k => ?_) (fun s => ?_) fun s d e => hf s d (by simpa using e)).trans_eq'
    (sum_congr rfl fun s _ => ?_)
  --> s t : ι;  d : Draw;  hs : d ∈ ⋂ k ∈ range n, Picks (a k (L s)) k (L s k)
  --> ht : d ∈ ⋂ k ∈ range n, Picks (a k (L t)) k (L t k);  k : ℕ  ⊢ k < n → L s k = L t k
  · induction k using Nat.strong_induction_on with | _ k ih => ?_
    --> ih : ∀ m < k, m < n → L s m = L t m
    intro hk
    --> hk : k < n
    simp only [Picks, Set.mem_iInter, mem_range, Set.mem_preimage, coe_Ico, Set.mem_Ico] at hs ht
    --> hs : ∀ i < n, ∑ l ∈ range (L s i), a i (L s) l ≤ randint d i (∑ l ∈ range 9, a i (L s) l) ∧ randint d i (∑ l ∈ range 9, a i (L s) l) < ∑ l ∈ range (L s i + 1), a i (L s) l
    --> ht : ∀ i < n, ∑ l ∈ range (L t i), a i (L t) l ≤ randint d i (∑ l ∈ range 9, a i (L t) l) ∧ randint d i (∑ l ∈ range 9, a i (L t) l) < ∑ l ∈ range (L t i + 1), a i (L t) l
    have x := hs k hk
    --> x : ∑ l ∈ range (L s k), a k (L s) l ≤ randint d k (∑ l ∈ range 9, a k (L s) l) ∧ randint d k (∑ l ∈ range 9, a k (L s) l) < ∑ l ∈ range (L s k + 1), a k (L s) l
    have y := ht k hk
    --> y : ∑ l ∈ range (L t k), a k (L t) l ≤ randint d k (∑ l ∈ range 9, a k (L t) l) ∧ randint d k (∑ l ∈ range 9, a k (L t) l) < ∑ l ∈ range (L t k + 1), a k (L t) l
    rw [ha k _ (L t) fun j hj => ih j hj (by omega)] at x
    --> x : ∑ l ∈ range (L s k), a k (L t) l ≤ randint d k (∑ l ∈ range 9, a k (L t) l) ∧ randint d k (∑ l ∈ range 9, a k (L t) l) < ∑ l ∈ range (L s k + 1), a k (L t) l
    have := @mono (a k (L t)) (L s k) (L t k)
    --> this : L s k < L t k → ∑ l ∈ range (L s k + 1), a k (L t) l ≤ ∑ l ∈ range (L t k), a k (L t) l
    have := @mono (a k (L t)) (L t k) (L s k)
    --> this : L t k < L s k → ∑ l ∈ range (L t k + 1), a k (L t) l ≤ ∑ l ∈ range (L s k), a k (L t) l
    omega
  --> s : ι  ⊢ 2 ^ 31 * ∏ k ∈ range n, ↑(∑ l ∈ range 9, a k (L s) l) / 2 ^ 60 ∈ Set.Icc 0 ↑K
  · refine ⟨by positivity, (mul_le_of_le_one_right (by positivity) (prod_le_one (fun _ _ => by positivity)
      fun k hk => div_le_one_of_le₀ ?_ (by positivity))).trans (by exact_mod_cast hK)⟩
    --> k : ℕ;  hk : k ∈ range n  ⊢ ↑(∑ l ∈ range 9, a k (L s) l) ≤ 2 ^ 60
    exact_mod_cast (hb k (mem_range.1 hk) _).2
  --> s : ι;  x✝ : s ∈ univ
  --> ⊢ law.real (⋂ k ∈ range n, Picks (a k (L s)) k (L s k)) * (2 ^ 31 * ∏ k ∈ range n, ↑(∑ l ∈ range 9, a k (L s) l) / 2 ^ 60) = …
  · unfold Picks
    --> ⊢ law.real (⋂ k ∈ range n, (fun x => randint x k (∑ l ∈ range 9, a k (L s) l)) ⁻¹' ↑(Ico (∑ l ∈ range (L s k), a k (L s) l) (∑ l ∈ range (L s k + 1), a k (L s) l))) * … = …
    rw [law_all _ _ _ fun k u hu => (mem_Ico.1 hu).2.trans_le (mono _ (hL s k)), mul_left_comm, ← prod_mul_distrib]
    --> ⊢ 2 ^ 31 * ∏ x ∈ range n, ↑(#(Ico (∑ l ∈ range (L s x), a x (L s) l) (∑ l ∈ range (L s x + 1), a x (L s) l))) / ↑(∑ l ∈ range 9, a x (L s) l) * (↑(∑ l ∈ range 9, a x (L s) l) / 2 ^ 60) = …
    congr! 2 with k hk
    --> k : ℕ;  hk : k ∈ range n
    --> ⊢ ↑(#(Ico (∑ l ∈ range (L s k), a k (L s) l) (∑ l ∈ range (L s k + 1), a k (L s) l))) / ↑(∑ l ∈ range 9, a k (L s) l) * (↑(∑ l ∈ range 9, a k (L s) l) / 2 ^ 60) = ↑(a k (L s) (L s k)) / 2 ^ 60
    rw [div_mul_div_cancel₀ (Nat.cast_ne_zero.2 (hb k (mem_range.1 hk) _).1.ne'), sum_range_succ]
    --> ⊢ ↑(#(Ico (∑ l ∈ range (L s k), a k (L s) l) (∑ x ∈ range (L s k), a k (L s) x + a k (L s) (L s k)))) / 2 ^ 60 = ↑(a k (L s) (L s k)) / 2 ^ 60
    simp

end Cb.MC
end
end

section -- MC.Run
/-! What one trial computes. -/

noncomputable section
namespace Cb.MC
open Finset Chance Numerics

lemma sum_blocks {M} [AddCommMonoid M] (F : ℕ → M) (b n : ℕ) :
    ∑ j ∈ range (b * n), F j = ∑ g ∈ range n, ∑ r ∈ range b, F (b * g + r) := by
  induction n <;> simp [mul_add, sum_range_add, *]

lemma step_eq {i k m l d} (hl : l < 9) (h : d ∈ Picks (stepW i k m) k l) :
    mcStep i k m d = 16 * ((∑ l ∈ range 9, stepW i k m l) / 1073741824 + 1) + l := by
  have e (j) : ∑ l ∈ range (j + 1), stepW i k m l ≤ randint d k (∑ l ∈ range 9, stepW i k m l) ↔ j < l := by
    have mono {a b} (h : a ≤ b) := sum_le_sum_of_subset (f := stepW i k m) (range_mono h)
    --> mono : ∀ {a b : ℕ}, a ≤ b → ∑ x ∈ range a, stepW i k m x ≤ ∑ x ∈ range b, stepW i k m x
    obtain ⟨a, b⟩ := mem_Ico.1 (mem_coe.1 (Set.mem_preimage.1 h))
    --> a : ∑ l ∈ range l, stepW i k m l ≤ randint d k (∑ l ∈ range 9, stepW i k m l)
    --> b : randint d k (∑ l ∈ range 9, stepW i k m l) < ∑ l ∈ range (l + 1), stepW i k m l
    exact ⟨fun c => not_le.1 fun e => (c.trans_lt b).not_ge (mono (by omega)), fun c => (mono c).trans a⟩
  have : l = ∑ j ∈ range 8, if j < l then 1 else 0 := by clear e h; revert l; /-> ⊢ ∀ {l : ℕ}, l < 9 → l = ∑ j ∈ range 8, if j < l then 1 else 0 -/ decide
  simp only [← e] at this
  --> this : l = ∑ x ∈ range 8, if ∑ l ∈ range (x + 1), stepW i k m l ≤ randint d k (∑ l ∈ range 9, stepW i k m l) then 1 else 0
  rw [this]
  --> ⊢ mcStep i k m d = … + ∑ x ∈ range 8, if ∑ l ∈ range (x + 1), stepW i k m l ≤ randint d k (∑ l ∈ range 9, stepW i k m l) then 1 else 0
  simp only [mcStep, sum_range_succ, sum_range_zero, zero_add, stepW, pairW, mcA, Nat.reduceDiv, Nat.reduceMod]

def code (σ : ℕ → ℕ) (a m : ℕ) : ℕ := ∑ r ∈ range m, 9 ^ r * σ (a + r)

lemma code_spec {σ} (h : ∀ k, σ k < 9) (a m : ℕ) :
    code σ a m < 9 ^ m ∧ ∀ r, code σ a m / 9 ^ r % 9 = if r < m then σ (a + r) else 0 := by
  induction m generalizing a with
  --> ⊢ code σ a 0 < 9 ^ 0 ∧ ∀ (r : ℕ), code σ a 0 / 9 ^ r % 9 = if r < 0 then σ (a + r) else 0
  | zero => simp [code]
  | succ m ih =>
    --> ih : ∀ (a : ℕ), code σ a m < 9 ^ m ∧ ∀ (r : ℕ), code σ a m / 9 ^ r % 9 = if r < m then σ (a + r) else 0
    --> ⊢ code σ a (m + 1) < 9 ^ (m + 1) ∧ ∀ (r : ℕ), code σ a (m + 1) / 9 ^ r % 9 = if r < m + 1 then σ (a + r) else 0
    have e : code σ a (m + 1) = 9 * code σ (a + 1) m + σ a := by
      simp only [code, sum_range_succ', mul_sum, add_assoc, add_comm 1, pow_succ', mul_assoc]; /-> ⊢ ∑ x ∈ range m, 9 * (9 ^ x * σ (a + (x + 1))) + 9 ^ 0 * σ (a + 0) = ∑ i ∈ range m, 9 * (9 ^ i * σ (a + (i + 1))) + σ a -/ simp
    obtain ⟨x, y⟩ := ih (a + 1)
    --> x : code σ (a + 1) m < 9 ^ m
    --> y : ∀ (r : ℕ), code σ (a + 1) m / 9 ^ r % 9 = if r < m then σ (a + 1 + r) else 0
    have := h a
    --> this : σ a < 9
    refine ⟨by omega, ?_⟩
    --> ⊢ ∀ (r : ℕ), code σ a (m + 1) / 9 ^ r % 9 = if r < m + 1 then σ (a + r) else 0
    rintro (_ | r)
    --> ⊢ code σ a (m + 1) / 9 ^ 0 % 9 = if 0 < m + 1 then σ (a + 0) else 0
    · simp; /-> ⊢ code σ a (m + 1) % 9 = σ a -/ omega
    --> r : ℕ  ⊢ code σ a (m + 1) / 9 ^ (r + 1) % 9 = if r + 1 < m + 1 then σ (a + (r + 1)) else 0
    · rw [pow_succ', ← Nat.div_div_eq_div_mul, show code σ a (m + 1) / 9 = code σ (a + 1) m by omega, y]
      --> ⊢ (if r < m then σ (a + 1 + r) else 0) = if r + 1 < m + 1 then σ (a + (r + 1)) else 0
      simp [add_assoc, add_comm 1]

lemma code_lt {σ} (h : ∀ k, σ k < 9) (a : ℕ) {m} (hm : m ≤ 9) : code σ a m < 9 ^ 9 :=
  (code_spec h a m).1.trans_le (Nat.pow_le_pow_right (by omega) hm)

def far (i n a : ℕ) : ℕ := mcFar i (a % (n + 8)) (a / (n + 8))

def nine (i n k g c : ℕ) : ℕ :=
  let f (a) := far i n (k + (n + 8) * (2187 * g + a))
  (f (c % 729) + f (729 + c / 729 % 729) + f (1458 + c / 531441)) % 1152921504606846976

lemma nine_eq {i n k g c} (hk : k < n + 8) (hc : c < 9 ^ 9) :
    nine i n k g c = (∑ r ∈ range 9, mcTwo i k (9 * g + r) (c / 9 ^ r % 9)) % 1152921504606846976 := by
  have e (a) : far i n (k + (n + 8) * a) = mcFar i k a := by
    simp [far, Nat.mod_eq_of_lt hk, Nat.add_mul_div_left, Nat.div_eq_of_lt hk]
  rw [sum_blocks _ 3 3, sum_nat_mod]
  --> ⊢ nine i n k g c = (∑ i_1 ∈ range 3, (∑ r ∈ range 3, mcTwo i k (9 * g + (3 * i_1 + r)) (c / 9 ^ (3 * i_1 + r) % 9)) % 1152921504606846976) % 1152921504606846976
  simp only [nine, e, mcFar, sum_range_succ, sum_range_zero, zero_add]
  repeat' with_reducible first | apply congrArg₂ (mcTwo i k) <;> omega | apply congrArg (· % _) | apply congrArg₂ (· + ·)

lemma pull_eq {i n k σ} (h : ∀ k, σ k < 9) (hk : k < n) :
    (∑ g ∈ range ((k + 1 + 7) / 9), nine i n k g (code σ (9 * g) (min 9 (k - 9 * g)))) % 1152921504606846976
      = field i k σ % 1152921504606846976 := by
  have : field i k σ = ∑ j ∈ range (9 * ((k + 1 + 7) / 9)), if j < k then mcTwo i k j (σ j) else 0 := by
    rw [← sum_filter, field]; congr 1; ext; simp; /-> ⊢ a✝ < k → a✝ < 9 * ((k + 1 + 7) / 9) -/ omega
  simp only [fun g => @nine_eq i n k g _ (by omega) (code_lt h (9 * g) (min_le_left 9 (k - 9 * g))), (code_spec h _ _).2]
  --> ⊢ (∑ x ∈ range ((k + 1 + 7) / 9), (∑ x_1 ∈ range 9, mcTwo i k (9 * x + x_1) (if x_1 < min 9 (k - 9 * x) then σ (9 * x + x_1) else 0)) % 1152921504606846976) % 1152921504606846976 = field i k σ % 1152921504606846976
  rw [← sum_nat_mod, this, sum_blocks]
  --> ⊢ (∑ i_1 ∈ range ((k + 1 + 7) / 9), ∑ x ∈ range 9, mcTwo i k (9 * i_1 + x) (if x < min 9 (k - 9 * i_1) then σ (9 * i_1 + x) else 0)) % 1152921504606846976 = (∑ g ∈ range ((k + 1 + 7) / 9), ∑ r ∈ range 9, if 9 * g + r < k then mcTwo i k (9 * g + r) (σ (9 * g + r)) else 0) % 1152921504606846976
  refine congrArg (· % _) (sum_congr rfl fun g _ => sum_congr rfl fun r hr => ?_)
  --> g : ℕ;  x✝ : g ∈ range ((k + 1 + 7) / 9);  r : ℕ;  hr : r ∈ range 9
  --> ⊢ mcTwo i k (9 * g + r) (if r < min 9 (k - 9 * g) then σ (9 * g + r) else 0) = …
  simp only [show r < min 9 (k - 9 * g) ↔ 9 * g + r < k by grind]
  --> ⊢ mcTwo i k (9 * g + r) (if 9 * g + r < k then σ (9 * g + r) else 0) = …
  split_ifs <;> simp only [mcTwo, mcTerm, mcSg, Nat.zero_div, if_true]

def sum15 (n : ℕ) (f : ℕ → ℕ) := (∑ g ∈ range (n - 15), f g) % 1152921504606846976 + ∑ g ∈ range (n - (n - 15)), f (n - 15 + g)

lemma run {i n σ d} (h : ∀ k, σ k < 9) (hd : ∀ k < n, d ∈ Picks (stepW i k (field i k σ)) k (σ k)) (st : ℕ → ℕ)
    (h0 : st 0 = 9223372036854775808) (hs : ∀ k, st (k + 1) = mcNext k (st k) (mcStep i k (sum15 ((k + 1 + 7) / 9) fun g =>
      nine i n k g ((if 9 * g + 9 < k + 1 then st (9 * g + 9) else st k) % 4294967296)) d)) :
    2 ^ 31 * ∏ k ∈ range n, ((∑ l ∈ range 9, stepW i k (field i k σ) l : ℕ) / 2 ^ 60 : ℝ) ≤ (st n / 4294967296 : ℕ) := by
  suffices ∀ k ≤ n, 2 ^ 31 * ∏ k ∈ range k, ((∑ l ∈ range 9, stepW i k (field i k σ) l : ℕ) / 2 ^ 60 : ℝ) ≤ (st k / 4294967296 : ℕ) ∧
    ∀ j g m, j ≤ k ∧ 0 < m ∧ m ≤ 9 ∧ j = 9 * g + m → st j % 4294967296 = code σ (9 * g) m from (this n le_rfl).1
  intro k hk
  --> k : ℕ;  hk : k ≤ n
  induction k with
  --> hk : 0 ≤ n
  --> ⊢ 2 ^ 31 * ∏ k ∈ range 0, … ≤ ↑(st 0 / 4294967296) ∧ ∀ (j g m : ℕ), j ≤ 0 ∧ 0 < m ∧ m ≤ 9 ∧ j = 9 * g + m → …
  | zero => exact ⟨by norm_num [h0], by omega⟩
  | succ k ih =>
    --> ih : k ≤ n → 2 ^ 31 * ∏ k ∈ range k, ↑(∑ l ∈ range 9, stepW i k (field i k σ) l) / 2 ^ 60 ≤ ↑(st k / 4294967296) ∧ ∀ (j g m : ℕ), j ≤ k ∧ 0 < m ∧ m ≤ 9 ∧ j = 9 * g + m → st j % 4294967296 = code σ (9 * g) m
    --> hk : k + 1 ≤ n
    --> ⊢ 2 ^ 31 * ∏ k ∈ range (k + 1), … ≤ ↑(st (k + 1) / 4294967296) ∧ ∀ (j g m : ℕ), j ≤ k + 1 ∧ 0 < m ∧ m ≤ 9 ∧ j = 9 * g + m → …
    obtain ⟨w, c⟩ := ih (by omega)
    --> w : 2 ^ 31 * ∏ k ∈ range k, ↑(∑ l ∈ range 9, stepW i k (field i k σ) l) / 2 ^ 60 ≤ ↑(st k / 4294967296)
    --> c : ∀ (j g m : ℕ), j ≤ k ∧ 0 < m ∧ m ≤ 9 ∧ j = 9 * g + m → st j % 4294967296 = code σ (9 * g) m
    have e := hs k
    --> e : st (k + 1) = mcNext k (st k) (mcStep i k (sum15 ((k + 1 + 7) / 9) fun g => nine i n k g ((if 9 * g + 9 < k + 1 then st (9 * g + 9) else st k) % 4294967296)) d)
    have x (g) (hg : g ∈ range ((k + 1 + 7) / 9)) :
        (if 9 * g + 9 < k + 1 then st (9 * g + 9) else st k) % 4294967296 = code σ (9 * g) (min 9 (k - 9 * g)) := by
      rw [mem_range] at hg; /-> hg : g < (k + 1 + 7) / 9 -/ split_ifs <;> apply c <;> omega
    have p := pull_eq (i := i) h hk
    --> p : (∑ g ∈ range ((k + 1 + 7) / 9), nine i n k g (code σ (9 * g) (min 9 (k - 9 * g)))) % 1152921504606846976 = field i k σ % 1152921504606846976
    rw [← sum_congr rfl fun g hg => congrArg _ (x g hg), ← Nat.add_sub_of_le (Nat.sub_le (_ / 9) 15), sum_range_add, ← Nat.mod_add_mod] at p
    --> p : ((∑ x ∈ range ((k + 1 + 7) / 9 - 15), nine i n k x ((if 9 * x + 9 < k + 1 then st (9 * x + 9) else st k) % 4294967296)) % 1152921504606846976 + ∑ x ∈ range ((k + 1 + 7) / 9 - ((k + 1 + 7) / 9 - 15)), nine i n k ((k + 1 + 7) / 9 - 15 + x) ((if 9 * ((k + 1 + 7) / 9 - 15 + x) + 9 < k + 1 then st (9 * ((k + 1 + 7) / 9 - 15 + x) + 9) else st k) % 4294967296)) % 1152921504606846976 = field i k σ % 1152921504606846976
    generalize q : sum15 _ _ = m at e
    --> m : ℕ
    --> q : (sum15 ((k + 1 + 7) / 9) fun g => nine i n k g ((if 9 * g + 9 < k + 1 then st (9 * g + 9) else st k) % 4294967296)) = m
    --> e : st (k + 1) = mcNext k (st k) (mcStep i k m d)
    replace p := (congrArg (· % _) q).symm.trans p
    --> p : m % 1152921504606846976 = field i k σ % 1152921504606846976
    replace p : stepW i k m = stepW i k (field i k σ) := by rw [stepW, p, stepW]
    replace x : (if k % 9 = 0 then 0 else st k % 4294967296) + 9 ^ (k % 9) * σ k = code σ (9 * (k / 9)) (k % 9 + 1) := by
      rw [code, sum_range_succ, Nat.div_add_mod]
      --> ⊢ … = ∑ x ∈ range (k % 9), 9 ^ x * σ (9 * (k / 9) + x) + 9 ^ (k % 9) * σ k
      split_ifs with z
      --> z : k % 9 = 0
      --> ⊢ 0 + 9 ^ (k % 9) * σ k = ∑ x ∈ range (k % 9), 9 ^ x * σ (9 * (k / 9) + x) + 9 ^ (k % 9) * σ k
      · simp [z]
      --> z : ¬k % 9 = 0
      --> ⊢ st k % 4294967296 + 9 ^ (k % 9) * σ k = ∑ x ∈ range (k % 9), 9 ^ x * σ (9 * (k / 9) + x) + 9 ^ (k % 9) * σ k
      · rw [c k (k / 9) (k % 9) (by omega), code]
    have y (t) : (16 * t + σ k) / 16 = t ∧ (16 * t + σ k) % 16 = σ k := by have := h k; /-> this : σ k < 9 -/ omega
    rw [step_eq (h k) (p ▸ hd k hk), p, mcNext, (y _).1, (y _).2, x] at e
    --> e : st (k + 1) = 4294967296 * (st k / 4294967296 * ((∑ l ∈ range 9, stepW i k (field i k σ) l) / 1073741824 + 1) / 1073741824 + 1) + code σ (9 * (k / 9)) (k % 9 + 1)
    have l := @code_lt σ h (9 * (k / 9)) (k % 9 + 1) (by omega)
    --> l : code σ (9 * (k / 9)) (k % 9 + 1) < 9 ^ 9
    rw [prod_range_succ, ← mul_assoc]
    --> ⊢ (2 ^ 31 * ∏ x ∈ range k, ↑(∑ l ∈ range 9, stepW i x (field i x σ) l) / 2 ^ 60) * (… / 2 ^ 60) ≤ ↑(st (k + 1) / 4294967296) ∧ …
    grw [w]
    --> ⊢ ↑(st k / 4294967296) * … ≤ ↑(st (k + 1) / 4294967296) ∧ …
    generalize ∑ l ∈ range 9, stepW i k (field i k σ) l = t, st k / 4294967296 = v at e ⊢
    --> t v : ℕ
    --> e : st (k + 1) = 4294967296 * (v * (t / 1073741824 + 1) / 1073741824 + 1) + code σ (9 * (k / 9)) (k % 9 + 1)
    --> ⊢ ↑v * (↑t / 2 ^ 60) ≤ ↑(st (k + 1) / 4294967296) ∧ …
    clear * - e l c
    refine ⟨?_, fun j g m hj => ?_⟩
    --> ⊢ ↑v * (↑t / 2 ^ 60) ≤ ↑(st (k + 1) / 4294967296)
    · have := Nat.mul_le_mul_left v (show t ≤ (t / 1073741824 + 1) * 2 ^ 30 by omega)
      --> this : v * t ≤ v * ((t / 1073741824 + 1) * 2 ^ 30)
      rw [← mul_assoc] at this
      --> this : v * t ≤ v * (t / 1073741824 + 1) * 2 ^ 30
      replace : v * t ≤ 2 ^ 60 * (st (k + 1) / 4294967296) := by omega
      replace := (Nat.cast_le (α := ℝ)).2 this
      --> this : ↑(v * t) ≤ ↑(2 ^ 60 * (st (k + 1) / 4294967296))
      push_cast at this; /-> this : ↑v * ↑t ≤ 1152921504606846976 * ↑(st (k + 1) / 4294967296) -/ linarith
    --> j g : ℕ;  hj : j ≤ k + 1 ∧ 0 < m ∧ m ≤ 9 ∧ j = 9 * g + m
    · by_cases z : j ≤ k
      --> z : j ≤ k
      · exact c _ _ _ ⟨z, hj.2⟩
      --> z : ¬j ≤ k
      · rw [show j = k + 1 by omega, show g = k / 9 by omega, show m = k % 9 + 1 by omega]; /-> ⊢ st (k + 1) % 4294967296 = code σ (9 * (k / 9)) (k % 9 + 1) -/ omega

end Cb.MC
end
end

section -- MC.Main
noncomputable section
namespace Cb.MC
open Finset Real Numerics

def R (i k j : ℕ) : ℤ := mcU i k j - 2 ^ 29

def Y (i N k : ℕ) (s : ℕ → ℕ) : ℤ := ∑ j ∈ range N, R i k j * q (s j)

def letter (s : ℕ → ℕ) (k : ℕ) : ℕ := 3 * s (2 * k) + s (2 * k + 1)

lemma Y_eq {i N k s} (h : k < N) :
    Y i N k s = Y i k k s + 32768 * (mcD (mcSite (512 * i + k)) * q (s k)) := by
  rw [Y, ← sum_subset (range_mono h) fun j _ e => ?_]
  --> ⊢ ∑ x ∈ range k.succ, R i k x * q (s x) = Y i k k s + 32768 * (↑(mcD (mcSite (512 * i + k))) * q (s k))
  · simp [sum_range_succ, Y, R, mcU, mul_assoc]
  --> j : ℕ;  x✝ : j ∈ range N;  e : j ∉ range k.succ  ⊢ R i k j * q (s j) = 0
  · simp [R, mcU, show ¬j < k ∧ j ≠ k by grind]

lemma step_ge (F : _root_.MC.Num.facts) {i n k s} (h : ∀ j, s j < 3) (hk : k < n) :
    ∏ r ∈ range 2, mcC (mcSite (512 * i + (2 * k + r))) (s (2 * k + r)) / 1048576 * φ (Y i (2 * n) (2 * k + r) s / 2 ^ 25)
      ≤ stepW i k (field i k (letter s)) (letter s k) / 2 ^ 60 := by
  have l (j) : letter s j / 3 = s (2 * j) ∧ letter s j % 3 = s (2 * j + 1) := by
    have := h (2 * j + 1); unfold letter; /-> this : s (2 * j + 1) < 3  ⊢ (3 * s (2 * j) + s (2 * j + 1)) / 3 = s (2 * j) ∧ (3 * s (2 * j) + s (2 * j + 1)) % 3 = s (2 * j + 1) -/ omega
  have e : field i k (letter s) ≡ Y i (2 * k) (2 * k) s + 2 ^ 30 * Y i (2 * k) (2 * k + 1) s [ZMOD 2 ^ 60] := by
    have : field i k (letter s) = ∑ j ∈ range (2 * k), mcTerm i k j (s j) := by
      simp [field, sum_blocks, mcTwo, l, sum_range_succ]
    rw [this, Y, Y, mul_sum, ← sum_add_distrib, Nat.cast_sum]
    --> ⊢ ∑ x ∈ range (2 * k), ↑(mcTerm i k x (s x)) ≡ ∑ x ∈ range (2 * k), (R i (2 * k) x * q (s x) + 2 ^ 30 * (R i (2 * k + 1) x * q (s x))) [ZMOD 2 ^ 60]
    refine .sum fun j _ => (sg _ _).trans (Int.modEq_iff_dvd.2 ⟨-q (s j), ?_⟩)
    --> j : ℕ;  x✝ : j ∈ range (2 * k)
    --> ⊢ R i (2 * k) j * q (s j) + 2 ^ 30 * (R i (2 * k + 1) j * q (s j)) - ↑(576460751766552576 + mcU i (2 * k) j + 1073741824 * mcU i (2 * k + 1) j) * q (s j) = 2 ^ 60 * -q (s j)
    push_cast [R]; /-> ⊢ (↑(mcU i (2 * k) j) - 536870912) * q (s j) + 1073741824 * ((↑(mcU i (2 * k + 1) j) - 536870912) * q (s j)) - (576460751766552576 + ↑(mcU i (2 * k) j) + 1073741824 * ↑(mcU i (2 * k + 1) j)) * q (s j) = 1152921504606846976 * -q (s j) -/ ring
  grw [stepW, ← pairW_ge F _ _ _ (m := Y i (2 * k) (2 * k) s) (m' := Y i (2 * k) (2 * k + 1) s) (R := R i (2 * k + 1) (2 * k))]
  --> ⊢ … ≤ ↑(mcC (mcSite (512 * i + 2 * k)) (letter s k / 3)) * 1024 * φ (↑(Y i (2 * k) (2 * k) s + 32768 * (↑(mcD (mcSite (512 * i + 2 * k))) * q (letter s k / 3))) / 2 ^ 25) * (↑(mcC (mcSite (512 * i + (2 * k + 1))) (letter s k % 3)) * 1024 * φ (↑(Y i (2 * k) (2 * k + 1) s + R i (2 * k + 1) (2 * k) * q (letter s k / 3) + 32768 * (↑(mcD (mcSite (512 * i + (2 * k + 1)))) * q (letter s k % 3))) / 2 ^ 25)) / 2 ^ 60
  · rw [prod_range_succ, prod_range_one, add_zero, Y_eq (by omega), Y_eq (N := 2 * n) (by omega)]
    simp only [l, Y, sum_range_succ]; linarith
  --> ⊢ ↑(536870912 + mcRd i (2 * k + 1) (2 * k)) ≡ R i (2 * k + 1) (2 * k) [ZMOD 2 ^ 30]
  · rw [R, mcU, if_pos (by omega), Int.ModEq]; /-> ⊢ ↑(536870912 + mcRd i (2 * k + 1) (2 * k)) % 2 ^ 30 = (↑(mcRd i (2 * k + 1) (2 * k)) - 2 ^ 29) % 2 ^ 30 -/ omega
  --> ⊢ (↑(576460752840294400 + field i k (letter s) % 1152921504606846976) - (Y i (2 * k) (2 * k) s + 2 ^ 30 * Y i (2 * k) (2 * k + 1) s)) % 2 ^ 60 = 2 ^ 29 + 2 ^ 59
  · rw [Int.ModEq] at e; /-> e : ↑(field i k (letter s)) % 2 ^ 60 = (Y i (2 * k) (2 * k) s + 2 ^ 30 * Y i (2 * k) (2 * k + 1) s) % 2 ^ 60 -/ omega

lemma gram (i a b : ℕ) : mcGram i a b 0 - mcGram i a b 1 = ∑ k ∈ range (geoSites (mcGeo i)), (R i k a * R i k b : ℝ) := by
  have e (k j) : R i k j = (mcU i k j - 536870912 : ℕ) - (536870912 - mcU i k j : ℕ) := by rw [R]; /-> ⊢ ↑(mcU i k j) - 2 ^ 29 = ↑(mcU i k j - 536870912) - ↑(536870912 - mcU i k j) -/ omega
  rw [mcGram, mcGram, Nat.cast_sum, Nat.cast_sum, ← sum_sub_distrib, ← sum_subset (s₁ := Ico (max a b) (geoSites (mcGeo i))) (s₂ := range (geoSites _))
    (by grind) fun k _ _ => by obtain h | h : k < a ∨ k < b := (by grind) <;> simp [R, mcU, h.not_gt, h.ne'], sum_Ico_eq_sum_range]
  --> ⊢ ∑ x ∈ range (geoSites (mcGeo i) - max a b), (↑(mcPos (mcU i (max a b + x) a) (mcU i (max a b + x) b) 0) - ↑(mcPos (mcU i (max a b + x) a) (mcU i (max a b + x) b) 1)) = ∑ k ∈ range (geoSites (mcGeo i) - max a b), ↑(R i (max a b + k) a) * ↑(R i (max a b + k) b)
  refine sum_congr rfl fun k _ => ?_
  --> k : ℕ;  x✝ : k ∈ range (geoSites (mcGeo i) - max a b)
  --> ⊢ ↑(mcPos (mcU i (max a b + k) a) (mcU i (max a b + k) b) 0) - ↑(mcPos (mcU i (max a b + k) a) (mcU i (max a b + k) b) 1) = …
  delta mcPos
  rw [e, e]
  generalize 536870912 = u
  --> u : ℕ  ⊢ (long)
  simp; /-> ⊢ ↑(mcU i (max a b + k) a - u) * ↑(mcU i (max a b + k) b - u) + ↑(u - mcU i (max a b + k) a) * ↑(u - mcU i (max a b + k) b) - (↑(mcU i (max a b + k) a - u) * ↑(u - mcU i (max a b + k) b) + ↑(u - mcU i (max a b + k) a) * ↑(mcU i (max a b + k) b - u)) = (↑(mcU i (max a b + k) a - u) - ↑(u - mcU i (max a b + k) a)) * (↑(mcU i (max a b + k) b - u) - ↑(u - mcU i (max a b + k) b)) -/ ring

lemma weight_le (F : _root_.MC.Num.facts) {i N} (hi : i < mcCount) (hN : geoSites (mcGeo i) = N) (s : ℕ → ℕ) :
    (∏ k ∈ range N, (mcC (mcSite (512 * i + k)) 0 / 1048576 : ℝ)) *
      exp (-(∑ a ∈ range N, ∑ b ∈ range N, effJ (mcGeo i) a b * q (s a) * q (s b)) / 2)
      ≤ ∏ k ∈ range N, mcC (mcSite (512 * i + k)) (s k) / 1048576 * φ (Y i N k s / 2 ^ 25) := by
  have p := (F.2.2.1 i hi).2.2.2.2 fun j => q (s j)
  --> p : 0 ≤ ∑ i_1 ∈ range (geoSites (mcGeo i)), ∑ j ∈ range (geoSites (mcGeo i)), ↑(q (s i_1)) * (fun a b => (effJ (mcGeo i) a b + if a = b then 2 * log (↑(mcC (mcSite (512 * i + a)) 1) / ↑(mcC (mcSite (512 * i + a)) 0)) else 0) - (mcGram i a b 0 - mcGram i a b 1) / 1125899906842624) i_1 j * ↑(q (s j))
  have e (c k) : (mcC c (s k) / 1048576 : ℝ) = mcC c 0 / 1048576 * exp (q (s k) * (2 * log (mcC c 1 / mcC c 0)) * q (s k) / 2) := by
    by_cases z : s k = 0
    --> z : s k = 0
    · simp [z, q]
    --> z : ¬s k = 0
    have p : 0 < mcC c 0 ∧ 0 < mcC c 1 ∧ mcC c (s k) = mcC c 1 := by simp [mcC, z]
    obtain ⟨_, _, p⟩ := p
    --> left✝¹ : 0 < mcC c 0;  left✝ : 0 < mcC c 1;  p : mcC c (s k) = mcC c 1
    have x (x : ℝ) : q (s k) * (2 * x) * q (s k) / 2 = x := by rw [q, if_neg z]; /-> ⊢ ↑(if s k = 1 then 1 else -1) * (2 * x) * ↑(if s k = 1 then 1 else -1) / 2 = x -/ split_ifs <;> simp
    rw [x, p, exp_log (by positivity)]; /-> ⊢ ↑(mcC c 1) / 1048576 = ↑(mcC c 0) / 1048576 * (↑(mcC c 1) / ↑(mcC c 0)) -/ field_simp
  simp only [e, φ, prod_mul_distrib, ← exp_sum, ← sum_div, sum_neg_distrib, div_pow]
  --> ⊢ … ≤ (∏ k ∈ range N, ↑(mcC (mcSite (512 * i + k)) 0) / 1048576) * rexp ((∑ i_1 ∈ range N, ↑(q (s i_1)) * (2 * log (↑(mcC (mcSite (512 * i + i_1)) 1) / ↑(mcC (mcSite (512 * i + i_1)) 0))) * ↑(q (s i_1))) / 2) * rexp (-((∑ i_1 ∈ range N, ↑(Y i N i_1 s) ^ 2) / (2 ^ 25) ^ 2) / 2)
  have y : ∑ k ∈ range N, (Y i N k s : ℝ) ^ 2 =
      ∑ a ∈ range N, ∑ b ∈ range N, q (s a) * (∑ k ∈ range N, (R i k a * R i k b : ℝ)) * q (s b) := by
    simp only [Y, sq, Int.cast_sum, sum_mul, mul_sum]
    --> ⊢ ∑ x ∈ range N, ∑ x_1 ∈ range N, ∑ i_1 ∈ range N, ↑(R i x i_1 * q (s i_1)) * ↑(R i x x_1 * q (s x_1)) = ∑ x ∈ range N, ∑ x_1 ∈ range N, ∑ i_1 ∈ range N, ↑(q (s x)) * (↑(R i i_1 x) * ↑(R i i_1 x_1)) * ↑(q (s x_1))
    refine sum_comm.trans (sum_congr rfl fun a _ => sum_comm.trans ?_)
    --> a : ℕ;  x✝ : a ∈ range N
    --> ⊢ ∑ y ∈ range N, ∑ x ∈ range N, ↑(R i x y * q (s y)) * ↑(R i x a * q (s a)) = ∑ x ∈ range N, ∑ i_1 ∈ range N, ↑(q (s a)) * (↑(R i i_1 a) * ↑(R i i_1 x)) * ↑(q (s x))
    congr! 2; push_cast; /-> a✝¹ : x✝¹ ∈ range N;  a✝ : x✝ ∈ range N  ⊢ ↑(R i x✝ x✝¹) * ↑(q (s x✝¹)) * (↑(R i x✝ a) * ↑(q (s a))) = ↑(q (s a)) * (↑(R i x✝ a) * ↑(R i x✝ x✝¹)) * ↑(q (s x✝¹)) -/ ring
  simp only [gram, hN] at p
  --> p : 0 ≤ ∑ x ∈ range N, ∑ x_1 ∈ range N, ↑(q (s x)) * ((effJ (mcGeo i) x x_1 + if x = x_1 then 2 * log (↑(mcC (mcSite (512 * i + x)) 1) / ↑(mcC (mcSite (512 * i + x)) 0)) else 0) - (∑ x_2 ∈ range N, ↑(R i x_2 x) * ↑(R i x_2 x_1)) / 1125899906842624) * ↑(q (s x_1))
  simp +contextual only [mul_sub, mul_add, sub_mul, add_mul, sum_sub_distrib, sum_add_distrib, mul_ite, ite_mul, mul_zero,
    zero_mul, sum_ite_eq, if_true, ← mul_div_assoc, div_mul_eq_mul_div, ← sum_div, ← y] at p
  --> p : 0 ≤ ∑ x ∈ range N, ∑ x_1 ∈ range N, ↑(q (s x)) * effJ (mcGeo i) x x_1 * ↑(q (s x_1)) + ∑ x ∈ range N, ↑(q (s x)) * (2 * …) * ↑(q (s x)) - (∑ k ∈ range N, ↑(Y i N k s) ^ 2) / 1125899906842624
  rw [mul_assoc, ← exp_add]
  --> ⊢ … ≤ … * rexp (… / 2 + … / 2)
  simp only [mul_comm (effJ _ _ _)]
  --> ⊢ … * rexp ((-∑ x ∈ range N, ∑ x_1 ∈ range N, ↑(q (s x)) * effJ (mcGeo i) x x_1 * ↑(q (s x_1))) / 2) ≤ …
  gcongr; /-> ⊢ (-∑ x ∈ range N, ∑ x_1 ∈ range N, ↑(q (s x)) * effJ (mcGeo i) x x_1 * ↑(q (s x_1))) / 2 ≤ (∑ i_1 ∈ range N, ↑(q (s i_1)) * (2 * log (↑(mcC (mcSite (512 * i + i_1)) 1) / ↑(mcC (mcSite (512 * i + i_1)) 0))) * ↑(q (s i_1))) / 2 + -((∑ i_1 ∈ range N, ↑(Y i N i_1 s) ^ 2) / (2 ^ 25) ^ 2) / 2 -/ linarith

def ext {N} (s : Fin N → Fin 3) (j : ℕ) : ℕ := if h : j < N then s ⟨j, h⟩ else 0

theorem bounds (F : _root_.MC.Num.facts) : ∀ i < mcCount, effLog (mcGeo i) ≤ mcBound i := by
  intro i hi
  --> i : ℕ;  hi : i < mcCount
  obtain ⟨hn, hK, hμ, hm, -⟩ := F.2.2.1 i hi
  --> hn : geoSites (mcGeo i) % 2 = 0;  hK : 2147483648 ≤ mcK i;  hμ : mcMean i < ↑(mcK i)
  --> hm : ∀ k < geoSites (mcGeo i), ∀ p < 32768, ∑ s ∈ range 3, mcMax (mcSite (512 * i + k)) p s ≤ 1073741824
  obtain ⟨n, hn⟩ := Nat.dvd_of_mod_eq_zero hn
  --> n : ℕ;  hn : geoSites (mcGeo i) = 2 * n
  have W : 1 / 10 ^ 9 < Chance.law.real {d | 10 ^ 9 ≤ mcWealth i n (Chance.part d i)} := by
    refine F.2.2.2.1.trans_le (MeasureTheory.measureReal_mono fun d (h : _root_.MC.Num.passes d) => ?_)
    --> d : Chance.Draw;  h : MC.Num.passes d  ⊢ d ∈ {d | 10 ^ 9 ≤ mcWealth i n (Chance.part d i)}
    have := h.1 (i / 7) (by have := F.2.1; omega) (i % 7) (by omega)
    --> this : mcCount ≤ 7 * (i / 7) + i % 7 ∨ 1000000000 ≤ mcWealth (7 * (i / 7) + i % 7) (geoSites (mcGeo (7 * (i / 7) + i % 7)) / 2) (Chance.part d (7 * (i / 7) + i % 7))
    norm_num [Nat.div_add_mod, hn, hi.not_ge] at this ⊢
    --> this : 1000000000 ≤ mcWealth i n (Chance.part d i)  ⊢ 1000000000 ≤ mcWealth i n (Chance.part d i)
    exact this
  have l (s : Fin (2 * n) → Fin 3) (j) : ext s j < 3 := by unfold ext; /-> ⊢ (if h : j < 2 * n then ↑(s ⟨j, h⟩) else 0) < 3 -/ split_ifs <;> omega
  have l9 (s : Fin (2 * n) → Fin 3) (k) : letter (ext s) k < 9 := by grind [letter]
  have e (s : Fin (2 * n) → Fin 3) (j : Fin (2 * n)) : ext s j = s j := by simp [ext]
  simp only [mcWealth] at W
  have h := sample (f := fun d => mcWealth.st i (nine i n) d n / 4294967296) W hμ (by omega) n (fun k σ => stepW i k (field i k σ))
    (fun s => letter (ext s)) l9 (fun s t h => ?_) (fun k σ τ h => congrArg _ (sum_congr rfl fun j e => by rw [h j (mem_range.1 e)]))
    (fun k hk σ => ⟨sum_pos (fun _ _ => pairW_pos ..) (by simp), pairW_le _ _ (hm _ (by omega)) (hm _ (by omega))⟩)
    fun s d h => run (l9 s) h _ ?_ fun k => ?_
  --> h : ∑ s, 2 ^ 31 * ∏ k ∈ range n, ↑(stepW i k (field i k (letter (ext s))) (letter (ext s) k)) / 2 ^ 60 ≤ mcMean i
  · have p (f : ℕ → ℝ) (n) : ∏ j ∈ range (2 * n), f j = ∏ k ∈ range n, ∏ r ∈ range 2, f (2 * k + r) :=
      sum_blocks (M := Additive ℝ) f 2 n
    have c (s : Fin 3) : Problem.charge s = q s := by fin_cases s <;> simp [Problem.charge, q]
    rw [effLog, ← le_sub_iff_add_le', hn, Zq, log_le_iff_le_exp (by positivity)]
    --> ⊢ ∑ s, rexp ((-∑ i_1, ∑ j, effJ (mcGeo i) ↑i_1 ↑j * Problem.charge (s i_1) * Problem.charge (s j)) / 2) ≤ rexp (mcBound i - effC (mcGeo i))
    rw [mcMean, hn] at h
    --> h : … ≤ (2147483648 * ∏ k ∈ range (2 * n), ↑(mcC (mcSite (512 * i + k)) 0) / 1048576) * rexp (mcBound i - effC (mcGeo i))
    refine le_of_mul_le_mul_left (le_trans ?_ h) (by unfold mcC; /-> ⊢ 0 < 2147483648 * ∏ k ∈ range (2 * n), ↑((if 0 = 0 then mcSite (512 * i + k) else mcSite (512 * i + k) / 1048576) % 1048576 + 1) / 1048576 -/ positivity)
    --> ⊢ (2147483648 * ∏ k ∈ range (2 * n), ↑(mcC (mcSite (512 * i + k)) 0) / 1048576) * … ≤ ∑ s, 2 ^ 31 * ∏ k ∈ range n, ↑(stepW i k (field i k (letter (ext s))) (letter (ext s) k)) / 2 ^ 60
    rw [mul_sum]
    --> ⊢ ∑ i_1, … * rexp ((-∑ i_2, ∑ j, effJ (mcGeo i) ↑i_2 ↑j * Problem.charge (i_1 i_2) * Problem.charge (i_1 j)) / 2) ≤ …
    refine sum_le_sum fun s _ => ?_
    --> s : Fin (2 * n) → Fin 3;  x✝ : s ∈ univ
    --> ⊢ … * rexp ((-∑ i_1, ∑ j, effJ (mcGeo i) ↑i_1 ↑j * Problem.charge (s i_1) * Problem.charge (s j)) / 2) ≤ …
    have := (weight_le F hi hn (ext s)).trans ((p _ n).trans_le
      (prod_le_prod (fun _ _ => by unfold φ; positivity) fun k hk => step_ge F (l s) (mem_range.1 hk)))
    --> this : (∏ k ∈ range (2 * n), ↑(mcC (mcSite (512 * i + k)) 0) / 1048576) * rexp ((-∑ a ∈ range (2 * n), ∑ b ∈ range (2 * n), effJ (mcGeo i) a b * ↑(q (ext s a)) * ↑(q (ext s b))) / 2) ≤ ∏ i_1 ∈ range n, ↑(stepW i i_1 (field i i_1 (letter (ext s))) (letter (ext s) i_1)) / 2 ^ 60
    simp only [sum_range, e, ← c] at this
    --> this : … * rexp ((-∑ x, ∑ x_1, effJ (mcGeo i) ↑x ↑x_1 * Problem.charge (s x) * Problem.charge (s x_1)) / 2) ≤ …
    linarith
  --> s t : Fin (2 * n) → Fin 3;  h : ∀ k < n, letter (ext s) k = letter (ext t) k  ⊢ s = t
  · ext j
    --> j : Fin (2 * n)  ⊢ ↑(s j) = ↑(t j)
    have := h (j / 2) (by omega)
    --> this : letter (ext s) (↑j / 2) = letter (ext t) (↑j / 2)
    rw [← e, ← e]
    --> ⊢ ext s ↑j = ext t ↑j
    grind [letter, Nat.even_or_odd' j]
  --> s : Fin (2 * n) → Fin 3;  d : Chance.Draw
  --> h : ∀ k < n, d ∈ Picks (stepW i k (field i k (letter (ext s)))) k (letter (ext s) k)
  --> ⊢ mcWealth.st i (nine i n) d 0 = 9223372036854775808
  · rw [mcWealth.st]; simp
  --> s : Fin (2 * n) → Fin 3;  d : Chance.Draw
  --> h : ∀ k < n, d ∈ Picks (stepW i k (field i k (letter (ext s)))) k (letter (ext s) k);  k : ℕ
  --> ⊢ mcWealth.st i (nine i n) d (k + 1) = mcNext k (mcWealth.st i (nine i n) d k) (mcStep i k (sum15 ((k + 1 + 7) / 9) fun g => nine i n k g ((if 9 * g + 9 < k + 1 then mcWealth.st i (nine i n) d (9 * g + 9) else mcWealth.st i (nine i n) d k) % 4294967296)) d)
  · rw [mcWealth.st]; simp; rfl

end Cb.MC
end
end

section -- Boot.Main
/-! The inputs, and the induction over the rows. -/

namespace Cb.Boot
open Real Finset Temple Numerics

lemma fam {Z} (h : Admissible geoM Z) (R : Realises Z) : Fam geoM fun a b c => log (Z ![a, b, c]) := by
  refine ⟨ax h.ax0 fun _ _ _ _ _ _ => h.pos _ (by simp [Fin.forall_fin_succ, *]), fun L hL => congrArg _ (.trans ?_ (h.torus L hL)),
    fun a b c => congrArg _ (.trans ?_ (R.1 _ (.swap 0 1))), fun a b c => congrArg _ (.trans ?_ (R.1 _ (.swap 1 2)))⟩
  --> L : ℕ;  hL : 2 ≤ L  ⊢ Z ![(BC.per, L), (BC.per, L), (BC.per, L)] = Z fun x => (BC.per, L)
  all_goals refine congrArg Z (funext fun i => ?_); fin_cases i <;> rfl

theorem bounds (F0 : Num.Geo.facts) (F1 : _root_.Enum.Num.facts) (F2 : _root_.MC.Num.facts) (F3 : _root_.Boot.Num.facts) (F4 : _root_.Boot.In.facts)
    (hZ : ∃ Z, Admissible geoM Z ∧ Realises Z) (hC : ∀ i < claimCount, ∑ t ∈ range 6, claimC i t * effLog (claimGeo i t) ≤ claimBound i)
    (hL : Given → (∀ i < resCount, ∑ t ∈ range 6, resC i t * effLog (resGeo i t) ≤ resBound i) ∧ Spectra) : btLower ≤ value ∧ value ≤ btUpper := by
  obtain ⟨Z, h, R⟩ := hZ
  --> Z : Geo → ℝ;  h : Admissible geoM Z;  R : Realises Z
  let F a b c := log (Z ![a, b, c])
  have hF : Fam _ F := fam h R
  --> hF : Fam geoM F
  have E {g} (hg : g < geoCount) (c : ℝ) (h : 0 ≤ c ∨ geoBC g 2 = 2) :
      c * F (axis (btCode g 0)) (axis (btCode g 1)) (axis (btCode g 2)) ≤ c * effLog g + |c| * effErr g := by
    have a (k : Fin 3) : axis (btCode g k) = geo g k := by have := F0.1 g hg k k.2; unfold axis btCode geo; /-> this : geoBC g ↑k < 3 ∧ 2 ≤ geoN g ↑k  ⊢ (BC.code ((3 * geoN g ↑k + geoBC g ↑k) % 3), (3 * geoN g ↑k + geoBC g ↑k) / 3) = (BC.code (geoBC g ↑k), geoN g ↑k) -/ congr <;> omega
    erw [a 0, a 1, a 2, show F (geo g 0) (geo g 1) (geo g 2) = log (Z (geo g)) from congrArg (log <| Z ·) (FinVec.etaExpand_eq (geo g))]
    --> ⊢ c * log (Z (geo g)) ≤ c * effLog g + |c| * effErr g
    obtain ⟨u, d⟩ := R.2 g hg
    --> u : log (Z (geo g)) ≤ effLog g + effErr g
    --> d : (¬∀ (k : Fin 3), (geo g k).1 = BC.per) → effLog g - effErr g ≤ log (Z (geo g))
    obtain ⟨e, p⟩ | ⟨e, p⟩ := abs_cases c <;> rw [e]
    --> e : |c| = c;  p : 0 ≤ c  ⊢ c * log (Z (geo g)) ≤ c * effLog g + c * effErr g
    · linear_combination c * u
    --> e : |c| = -c;  p : c < 0  ⊢ c * log (Z (geo g)) ≤ c * effLog g + -c * effErr g
    · nlinarith only [p, d fun k => by simpa [geo, BC.code, h.resolve_left p.not_ge] using k 2]
  have this (s) : ∃ S, btErr s 8 < 1 ∧ btErr s 11 < 1 ∧ (s < 65536 ∨ Given) → Good S F s := by
    have : Nonempty Spectrum := ⟨0, 0, 0, 0, 0, by simp⟩
    simp only [imp_iff_not_or, exists_or, exists_const]
    --> ⊢ ¬(btErr s 8 < 1 ∧ btErr s 11 < 1 ∧ (s < 65536 ∨ Given)) ∨ ∃ x, Good x F s
    refine not_or_of_imp fun ⟨e8, e11, g⟩ => ?_
    --> x✝ : btErr s 8 < 1 ∧ btErr s 11 < 1 ∧ (s < 65536 ∨ Given);  e8 : btErr s 8 < 1;  e11 : btErr s 11 < 1
    --> g : s < 65536 ∨ Given  ⊢ ∃ x, Good x F s
    by_cases l : s < 65536
    --> l : s < 65536
    · have e : btErr s = btRotor s := funext fun _ => if_pos l
      obtain ⟨Y, hY, H⟩ := approximant hF.1 (e ▸ e8)
      --> Y : Axis → ℝ;  hY : FinSpec Y
      --> H : ∀ (x : ℕ), btRotor s x < 1 → 0 < Y (axis x) ∧ |log (Y (axis x)) - along F s x| ≤ btRotor s x
      obtain ⟨S, hS⟩ := normal hY (H 11 (e ▸ e11)).1
      --> S : Spectrum;  hS : ∀ (x : ℕ), 2 ≤ x / 3 → S.Y x = Y (axis x)
      refine ⟨S, e ▸ fun h => ?_, e8, by omega⟩
      --> h : btRotor s x✝ < 1  ⊢ 0 < S.Y x✝ ∧ |log (S.Y x✝) + btShift s x✝ - along F s x✝| ≤ btRotor s x✝
      rw [hS _ (by contrapose! h; exact (if_pos (by omega)).ge), btShift, if_pos l, add_zero]; /-> ⊢ 0 < Y (axis x✝) ∧ |log (Y (axis x✝)) - along F s x✝| ≤ btRotor s x✝ -/ exact H _ h
    --> l : ¬s < 65536
    have v {x} (h : btErr s x < 1) := (ite_ne_right_iff.1 ((if_neg l).symm.trans_ne h.ne)).1
    --> v : ∀ {x : ℕ}, btErr s x < 1 → s / 65536 - 1 < resSecs ∧ x < 26 ∧ resAt (s / 65536 - 1) x < geoCount ∧ geoBC (resAt (s / 65536 - 1) x) 2 = 2 ∧ btCode (resAt (s / 65536 - 1) x) 0 = x ∧ btCode (resAt (s / 65536 - 1) x) 1 = s % 256 ∧ btCode (resAt (s / 65536 - 1) x) 2 = s / 256 % 256
    obtain ⟨S, e, H⟩ := (hL (g.resolve_left l)).2 _ (v e8).1
    --> S : Spectrum;  e : S.Rows (s / 65536 - 1)
    --> H : ∀ x < 26, resAt (s / 65536 - 1) x < geoCount → 0 < S.Y x ∧ |log (S.Y x) + resOff (s / 65536 - 1) x - effLog (resAt (s / 65536 - 1) x)| ≤ resErr (s / 65536 - 1) x
    refine ⟨S, fun h => ?_, e8, fun _ => e⟩
    --> h : btErr s x✝ < 1  ⊢ 0 < S.Y x✝ ∧ |log (S.Y x✝) + btShift s x✝ - along F s x✝| ≤ btErr s x✝
    obtain ⟨-, x, g, d, c⟩ := v h
    --> x : x✝ < 26;  g : resAt (s / 65536 - 1) x✝ < geoCount;  d : geoBC (resAt (s / 65536 - 1) x✝) 2 = 2
    --> c : btCode (resAt (s / 65536 - 1) x✝) 0 = x✝ ∧ btCode (resAt (s / 65536 - 1) x✝) 1 = s % 256 ∧ btCode (resAt (s / 65536 - 1) x✝) 2 = s / 256 % 256
    refine (H _ x g).imp_right fun k => ?_
    --> k : |log (S.Y x✝) + resOff (s / 65536 - 1) x✝ - effLog (resAt (s / 65536 - 1) x✝)| ≤ resErr (s / 65536 - 1) x✝
    --> ⊢ |log (S.Y x✝) + btShift s x✝ - along F s x✝| ≤ btErr s x✝
    have := And.intro (E g 1 (.inr d)) (E g (-1) (.inr d))
    simp only [btErr, btLay, btShift, if_neg l, if_pos (v h), along, abs_le] at k ⊢
    --> k : -resErr (s / 65536 - 1) x✝ ≤ … ∧ log (S.Y x✝) + resOff (s / 65536 - 1) x✝ - effLog (resAt (s / 65536 - 1) x✝) ≤ resErr (s / 65536 - 1) x✝
    --> ⊢ -(resErr (s / 65536 - 1) x✝ + effErr (resAt (s / 65536 - 1) x✝)) ≤ log (S.Y x✝) + resOff (s / 65536 - 1) x✝ - F (axis x✝) (axis (s % 256)) (axis (s / 256 % 256)) ∧ log (S.Y x✝) + resOff (s / 65536 - 1) x✝ - F (axis x✝) (axis (s % 256)) (axis (s / 256 % 256)) ≤ resErr (s / 65536 - 1) x✝ + effErr (resAt (s / 65536 - 1) x✝)
    simp [c] at this; /-> this : F (axis x✝) (axis (s % 256)) (axis (s / 256 % 256)) ≤ effLog (resAt (s / 65536 - 1) x✝) + effErr (resAt (s / 65536 - 1) x✝) ∧ effLog (resAt (s / 65536 - 1) x✝) ≤ effErr (resAt (s / 65536 - 1) x✝) + F (axis x✝) (axis (s % 256)) (axis (s / 256 % 256)) -/ constructor <;> linarith
  choose S hS using this
  --> S : ℕ → Spectrum
  --> hS : ∀ (s : ℕ), btErr s 8 < 1 ∧ btErr s 11 < 1 ∧ (s < 65536 ∨ Given) → Good (S s) F s
  let W : World := ⟨F, S, hF⟩
  have T {a g c} (e : btGeo a g c = 1) : c * W.v a ≤ c * effLog g + |c| * effErr g := by
    obtain ⟨g, a, b, c, d⟩ := one e
    --> e : btGeo a✝ g✝ c✝ = 1;  g : g✝ < geoCount
    --> a : btAt a✝ (btCode g✝ 1 + 256 * btCode g✝ 2) 0 (btCode g✝ 0) = 1
    --> b : (btCode g✝ 1 + 256 * btCode g✝ 2) % 256 = btCode g✝ 1
    --> c : (btCode g✝ 1 + 256 * btCode g✝ 2) / 256 % 256 = btCode g✝ 2;  d : 0 ≤ c✝ ∨ geoBC g✝ 2 = 2
    --> ⊢ c✝ * W.v a✝ ≤ c✝ * effLog g✝ + |c✝| * effErr g✝
    rw [W.atom a, World.u, along, b, c]; /-> ⊢ c✝ * W.F (axis (btCode g✝ 0)) (axis (btCode g✝ 1)) (axis (btCode g✝ 2)) ≤ c✝ * effLog g✝ + |c✝| * effErr g✝ -/ exact E g _ d
  refine W.final F3 fun i => i.strong_induction_on fun i ih hi => ?_
  --> i✝ i : ℕ;  ih : ∀ m < i, m < btRows → W.Row m;  hi : i < btRows  ⊢ W.Row i
  have H (p) (hp : p < i) := ih p hp (by omega)
  --> H : ∀ p < i, W.Row p
  have G (l : btStage ≤ i) : Given := fun g hg r => by
    --> l : btStage ≤ i;  g : ℕ;  hg : g < geoCount;  r : givenRad g < 1
    --> ⊢ |effLog g - givenMid g| ≤ givenRad g
    have this {p c} (e : btGives g p c = 1) : c * (effLog g - givenMid g) ≤ givenRad g := by
      obtain ⟨_, l, a, e, r⟩ := one e
      --> left✝ : p < btStage;  l : btLen p = 1;  a : btGeo (btA p 0) g (-c) = 1;  e : btC p 0 = c
      --> r : btRhs p + |(-c)| * effErr g ≤ c * givenMid g + givenRad g
      have := H p (by omega)
      --> this : W.Row p
      simp [World.Row, World.lhs, l, e] at this; /-> this : c * W.v (btA p 0) ≤ btRhs p -/ linarith [T a]
    simpa [abs_sub_le_iff] using ((F4.2.1 g hg).resolve_left r.not_ge).imp this this
  obtain e | e | ⟨s, e⟩ := F3.1 i hi
  on_goal 3 => exact W.step (hS _ ((one s).imp_right (.imp_right (.imp_right G)))) H e
  --> e : btKind i = 0 ∧ btSum i = 1
  · exact W.sum H e.2
  --> e : 9 ≤ btKind i
  obtain ⟨a, e⟩ := one ((F4.1 i hi).resolve_left e.not_gt)
  --> a : ∀ t < btLen i, btGeo (btA i t) (btP i (t + 1)) (btC i t) = 1
  grw [World.Row, World.lhs, sum_le_sum fun t ht => T (a t (mem_range.1 ht)), sum_add_distrib, ← le_sub_iff_add_le]
  --> ⊢ ∑ x ∈ range (btLen i), btC i x * effLog (btP i (x + 1)) ≤ btRhs i - ∑ x ∈ range (btLen i), |btC i x| * effErr (btP i (x + 1))
  obtain e | e | e | e := e <;> obtain ⟨k, l, j, r, e⟩ := e <;> refine le_trans ?_ r <;> rw [l]
  --> k : btKind i = 9;  l : btLen i = 1;  j : btP i 0 < enumCount
  --> r : btC i 0 * enumLog (btP i 0) ≤ btNeed i;  e : btP i 1 = enumGeo (btP i 0)
  --> ⊢ ∑ x ∈ range 1, btC i x * effLog (btP i (x + 1)) ≤ btC i 0 * enumLog (btP i 0)
  · simp [e, Enum.effLog_eq F1 j]
  --> k : btKind i = 10;  l : btLen i = 1;  j : btP i 0 < mcCount;  r : mcBound (btP i 0) ≤ btNeed i
  --> e : btP i 1 = mcGeo (btP i 0) ∧ btC i 0 = 1
  --> ⊢ ∑ x ∈ range 1, btC i x * effLog (btP i (x + 1)) ≤ mcBound (btP i 0)
  · simp [e, MC.bounds F2 _ j]
  --> k : btKind i = 11;  l : btLen i = 6;  j : btP i 0 < claimCount;  r : claimBound (btP i 0) ≤ btNeed i
  --> e : ∀ t < 6, btC i t = claimC (btP i 0) t ∧ btP i (t + 1) = claimGeo (btP i 0) t
  --> ⊢ ∑ x ∈ range 6, btC i x * effLog (btP i (x + 1)) ≤ claimBound (btP i 0)
  on_goal 1 => grw [← hC _ j]
  on_goal 2 => grw [← (hL (G k)).1 _ j]
  --> ⊢ … ≤ ∑ t ∈ range 6, claimC (btP i 0) t * effLog (claimGeo (btP i 0) t)
  all_goals exact sum_le_sum fun t ht => by simp [e t (mem_range.1 ht)]

end Cb.Boot
end

section -- Cheap.Main
/-! Proofs of Mathlib theorems that depend on less of Mathlib, which shortens the replay. tools/pack substitutes `Cheap.X` for `X`. -/

open Lean Elab Command in
local elab "cheap " n:ident " := " "by" t:tacticSeq : command => do
  let us := (← getConstInfo n.getId).levelParams.toArray.map mkIdent
  let (m, n) := (mkIdent (`Cheap ++ n.getId), mkCIdent n.getId)
  let t ← `(by (unhygienic intros); ($t))
  elabCommand (← if us.isEmpty then `(theorem $m : type_of% @$n := $t) else `(theorem $m.{$us,*} : type_of% @$n.{$(← us.mapM fun u => `(level| $u:ident)),*} := $t))

open Real Filter Topology MeasureTheory Set

cheap Complex.hasStrictDerivAt_exp := by
  --> ⊢ HasStrictDerivAt Complex.exp (Complex.exp x) x
  exact hasStrictDerivAt_of_hasDerivAt_of_continuousAt (.of_forall Complex.hasDerivAt_exp) Complex.continuous_exp.continuousAt

cheap Real.hasStrictDerivAt_sqrt := by
  --> ⊢ HasStrictDerivAt (fun x => √x) (1 / (2 * √x)) x
  obtain h | h := hx.lt_or_gt
  --> h : x < 0
  · simpa [sqrt_eq_zero_of_nonpos h.le] using (hasStrictDerivAt_const x 0).congr_of_eventuallyEq ((eventually_le_nhds h).mono fun _ h => (sqrt_eq_zero_of_nonpos h).symm)
  --> h : 0 < x
  rw [one_div]
  --> ⊢ HasStrictDerivAt (fun x => √x) (2 * √x)⁻¹ x
  exact .of_local_left_inverse continuous_sqrt.continuousAt (((hasStrictDerivAt_id _).mul (hasStrictDerivAt_id _)).congr_deriv (by simp [two_mul])) (by positivity)
    ((eventually_ge_nhds h).mono fun _ => mul_self_sqrt)

cheap Real.hasDerivAt_rpow_const := by
  --> ⊢ HasDerivAt (fun x => x ^ p) (p * x ^ (p - 1)) x
  obtain rfl | hx := eq_or_ne x 0
  --> h : 0 ≠ 0 ∨ 1 ≤ p  ⊢ HasDerivAt (fun x => x ^ p) (p * 0 ^ (p - 1)) 0
  · have h := h.neg_resolve_left rfl
    --> h : 1 ≤ p
    rw [hasDerivAt_iff_tendsto_slope, show p * 0 ^ (p - 1) = 0 ^ (p - 1) by by_cases p = 1 <;> simp [sub_eq_zero, *]]
    --> ⊢ Tendsto (slope (fun x => x ^ p) 0) (𝓝[≠] 0) (𝓝 (0 ^ (p - 1)))
    refine tendsto_nhdsWithin_congr (fun y k => ?_) (continuous_rpow_const (sub_nonneg.2 h)).continuousWithinAt
    --> y : ℝ;  k : y ∈ {0}ᶜ  ⊢ y ^ (p - 1) = slope (fun x => x ^ p) 0 y
    simp [slope_def_field, rpow_sub_one k, (one_pos.trans_le h).ne']
  --> hx : x ≠ 0
  obtain ⟨c, e⟩ : ∃ c, ∀ᶠ y in 𝓝 x, y ^ p = exp (log y * p) * c := hx.lt_or_gt.elim (fun h => ⟨_, (eventually_lt_nhds h).mono fun _ h => rpow_def_of_neg h p⟩)
    fun h => ⟨1, (eventually_gt_nhds h).mono fun _ h => by rw [rpow_def_of_pos h, mul_one]⟩
  exact ((((hasDerivAt_log hx).mul_const p).exp.mul_const c).congr_of_eventuallyEq e).congr_deriv (by rw [rpow_sub_one hx, e.self_of_nhds]; /-> ⊢ rexp (log x * p) * (x⁻¹ * p) * c = p * (rexp (log x * p) * c / x) -/ ring)

cheap integrableOn_rpow_mul_exp_neg_rpow := by
  --> ⊢ IntegrableOn (fun x => x ^ s * rexp (-x ^ p)) (Ioi 0) volume
  rw [← Ioc_union_Ioi_eq_Ioi zero_le_one]
  --> ⊢ IntegrableOn (fun x => x ^ s * rexp (-x ^ p)) (Ioc 0 1 ∪ Ioi 1) volume
  have c := (continuous_rpow_const hp.le).neg.rexp
  --> c : Continuous fun y => rexp ((-fun x => x ^ p) y)
  refine ((intervalIntegral.intervalIntegrable_rpow' hs).mul_continuousOn c.continuousOn).1.union (.mono_set ?_ Ioi_subset_Ici_self)
  --> ⊢ IntegrableOn (fun x => x ^ s * rexp ((-fun x => x ^ p) x)) (Ici 1) volume
  refine (((continuousOn_id.rpow_const fun x h => .inl (one_pos.trans_le h).ne').mul c.continuousOn).locallyIntegrableOn measurableSet_Ici).integrableOn_of_isBigO_atTop
    (((Asymptotics.isBigO_refl ..).mul (((isLittleO_exp_neg_mul_rpow_atTop one_pos ((-2 - s) / p)).isBigO.comp_tendsto (tendsto_rpow_atTop hp)).congr_left (by simp))).trans_eventuallyEq
    ((eventually_gt_atTop 0).mono fun x h => ?_)) ⟨_, Ioi_mem_atTop 1, integrableOn_Ioi_rpow_of_lt (neg_lt_neg one_lt_two) one_pos⟩
  --> x : ℝ;  h : 0 < x
  --> ⊢ (fun x => x ^ s * ((fun x => x ^ ((-2 - s) / p)) ∘ fun x => x ^ p) x) x = x ^ (-2)
  simp only [Function.comp, ← rpow_mul h.le, ← rpow_add h, mul_div_cancel₀ _ hp.ne', add_sub_cancel]

cheap Matrix.det_conj_of_mul_eq_one := by
  --> ⊢ (M * N * M').det = N.det
  have := Matrix.det_one_add_mul_comm M ((N - 1) * M')
  --> this : (1 + M * ((N - 1) * M')).det = (1 + (N - 1) * M' * M).det
  rwa [Matrix.mul_assoc, hM'M, mul_one, Matrix.sub_mul, Matrix.mul_sub, Matrix.one_mul, hMM', add_sub_cancel, add_sub_cancel, ← Matrix.mul_assoc] at this

theorem Cheap.torsionFree (M : Type*) [AddCommMonoid M] [Module ℝ M] : Module.IsTorsionFree ℝ M := DivisionSemiring.to_moduleIsTorsionFree

open Complex hiding exp log

cheap integral_gaussian_sq_complex := by
  --> ⊢ (∫ (x : ℝ), cexp (-b * ↑x ^ 2)) ^ 2 = ↑π / b
  let f (b : ℂ) (x s : ℝ) := x * cexp (-(b * (1 + s ^ 2 : ℝ)) * x ^ 2)
  let g (x : ℝ) := cexp (-b * x ^ 2)
  have i : Integrable g := integrable_cexp_neg_mul_sq hb
  have e (x s) : f b x s = g (x * s) * (x * g x) := by simp only [f, g, mul_left_comm _ (x : ℂ), ← Complex.exp_add]; push_cast; /-> ⊢ ↑x * cexp (-(b * (1 + ↑s ^ 2)) * ↑x ^ 2) = ↑x * cexp (-b * (↑x * ↑s) ^ 2 + -b * ↑x ^ 2) -/ ring_nf
  have a : ∀ᵐ x : ℝ ∂volume.restrict (Ioi 0), 0 < x := ae_restrict_mem measurableSet_Ioi
  have := integral_integral_swap (f := f b) <| (integrable_prod_iff (Continuous.aestronglyMeasurable (by fun_prop))).2
    ⟨a.mono fun x h => by simpa only [Function.uncurry, e] using (i.comp_mul_left' h.ne').mul_const (μ := volume) _, (i.norm.const_mul (∫ x, ‖g x‖)).integrableOn.congr
      (a.mono fun x h => by simp [e, integral_mul_const, Measure.integral_comp_mul_left (‖g ·‖)]; /-> x : ℝ;  h : 0 < x  ⊢ (∫ (x : ℝ), ‖g x‖) * ‖g x‖ = (|x|⁻¹ * ∫ (x : ℝ), ‖g x‖) * (|x| * ‖g x‖) -/ field)⟩
  --> this : ∫ (x : ℝ) in Ioi 0, ∫ (y : ℝ), f b x y ∂volume ∂volume = ∫ (y : ℝ), ∫ (x : ℝ) in Ioi 0, f b x y ∂volume ∂volume
  rw [integral_congr_ae (g := fun x => (∫ x, g x) * g x) (a.mono fun x h => by
    --> x : ℝ;  h : 0 < x  ⊢ ∫ (y : ℝ), f b x y ∂volume = (fun x => (∫ (x : ℝ), g x) * g x) x
    have := ofReal_ne_zero.2 h.ne'; simp [e, integral_mul_const, Measure.integral_comp_mul_left, abs_of_pos h]; field)] at this
  --> this : ∫ (a : ℝ) in Ioi 0, (∫ (x : ℝ), g x) * g a = ∫ (y : ℝ), ∫ (x : ℝ) in Ioi 0, f b x y ∂volume ∂volume
  have k (s : ℝ) : ∫ x in Ioi 0, f b x s = _ := integral_mul_cexp_neg_mul_sq (by rw [re_mul_ofReal]; /-> s : ℝ  ⊢ 0 < b.re * (1 + s ^ 2) -/ positivity)
  --> k : ∀ (s : ℝ), ∫ (x : ℝ) in Ioi 0, f b x s = (2 * (b * ↑(1 + s ^ 2)))⁻¹
  simp only [k, mul_inv, integral_const_mul, ← ofReal_inv, integral_complex_ofReal, integral_univ_inv_one_add_sq] at this
  --> this : (∫ (x : ℝ), g x) * ∫ (x : ℝ) in Ioi 0, g x = 2⁻¹ * (b⁻¹ * ↑π)
  have l := intervalIntegral.integral_Iic_add_Ioi (b := -0) i.integrableOn i.integrableOn
  --> l : ∫ (x : ℝ) in Iic (-0), g x ∂volume + ∫ (x : ℝ) in Ioi (-0), g x ∂volume = ∫ (x : ℝ), g x ∂volume
  rw [← integral_comp_neg_Ioi] at l
  --> l : (∫ (x : ℝ) in Ioi 0, g (-x)) + ∫ (x : ℝ) in Ioi (-0), g x ∂volume = ∫ (x : ℝ), g x ∂volume
  simp only [g, ofReal_neg, neg_sq, neg_zero] at l
  --> l : (∫ (x : ℝ) in Ioi 0, cexp (-b * ↑x ^ 2)) + ∫ (x : ℝ) in Ioi 0, cexp (-b * ↑x ^ 2) ∂volume = ∫ (x : ℝ), cexp (-b * ↑x ^ 2) ∂volume
  linear_combination 2 * this - (∫ x, g x) * l

theorem Cheap.rect {f g : ℂ → ℂ} (h : ∀ z, HasDerivAt f (g z) z) (c : Continuous g) (z w : ℂ) :
    (∫ x : ℝ in z.re..w.re, f (x + z.im * I)) - (∫ x : ℝ in z.re..w.re, f (x + w.im * I))
      + I • (∫ y : ℝ in z.im..w.im, f (re w + y * I)) - I • ∫ y : ℝ in z.im..w.im, f (re z + y * I) = 0 := by
  have : Continuous f := continuous_iff_continuousAt.2 (h · |>.continuousAt)
  have a (y : ℝ) := intervalIntegral.integral_eq_sub_of_hasDerivAt (fun x _ => ((h _).comp_add_const _ (y * I)).comp_ofReal) (Continuous.intervalIntegrable (by fun_prop) z.re w.re)
  --> a : ∀ (y : ℝ), ∫ (y_1 : ℝ) in z.re..w.re, g (↑y_1 + ↑y * I) = f (↑w.re + ↑y * I) - f (↑z.re + ↑y * I)
  have b (x : ℝ) := intervalIntegral.integral_eq_sub_of_hasDerivAt (fun y _ => ((h _).comp _ ((hasDerivAt_mul_const I).const_add (x : ℂ))).comp_ofReal)
    (Continuous.intervalIntegrable (by fun_prop) z.im w.im)
  --> b : ∀ (x : ℝ), ∫ (y : ℝ) in z.im..w.im, g (↑x + ↑y * I) * I = (f ∘ fun x_1 => ↑x + x_1 * I) ↑w.im - (f ∘ fun x_1 => ↑x + x_1 * I) ↑z.im
  have s := intervalIntegral_intervalIntegral_swap (F := fun x y => g (x + y * I) * I) <| (ContinuousOn.integrableOn_compact
    ((isCompact_uIcc (a := z.re) (b := w.re)).prod (isCompact_uIcc (a := z.im) (b := w.im))) (by fun_prop)).mono_set (prod_mono uIoc_subset_uIcc uIoc_subset_uIcc)
  --> s : ∫ (x : ℝ) in z.re..w.re, ∫ (y : ℝ) in z.im..w.im, g (↑x + ↑y * I) * I = ∫ (y : ℝ) in z.im..w.im, ∫ (x : ℝ) in z.re..w.re, g (↑x + ↑y * I) * I
  simp only [b] at s
  --> s : ∫ (x : ℝ) in z.re..w.re, (f ∘ fun x_1 => ↑x + x_1 * I) ↑w.im - (f ∘ fun x_1 => ↑x + x_1 * I) ↑z.im = …
  simp (disch := exact Continuous.intervalIntegrable (by fun_prop) ..) only [intervalIntegral.integral_mul_const, a, intervalIntegral.integral_sub, Function.comp] at s
  --> s : (∫ (x : ℝ) in z.re..w.re, f (↑x + ↑w.im * I)) - ∫ (x : ℝ) in z.re..w.re, f (↑x + ↑z.im * I) = ((∫ (x : ℝ) in z.im..w.im, f (↑w.re + ↑x * I)) - ∫ (x : ℝ) in z.im..w.im, f (↑z.re + ↑x * I)) * I
  linear_combination (norm := (simp only [smul_eq_mul]; ring)) -s

open GaussianFourier in
cheap GaussianFourier.integral_cexp_neg_mul_sq_add_real_mul_I := by
  -- Mathlib's proof, with `Cheap.rect`.
  --> ⊢ ∫ (x : ℝ), cexp (-b * (↑x + ↑c * I) ^ 2) = (↑π / b) ^ (1 / 2)
  refine
    tendsto_nhds_unique
      (intervalIntegral_tendsto_integral (integrable_cexp_neg_mul_sq_add_real_mul_I hb c)
        tendsto_neg_atTop_atBot tendsto_id)
      ?_
  --> ⊢ Tendsto (fun i => ∫ (x : ℝ) in -i..id i, cexp (-b * (↑x + ↑c * I) ^ 2)) atTop (𝓝 ((↑π / b) ^ (1 / 2)))
  set I₁ := fun T => ∫ x : ℝ in -T..T, cexp (-b * (x + c * I) ^ 2) with HI₁
  let I₂ := fun T : ℝ => ∫ x : ℝ in -T..T, cexp (-b * (x : ℂ) ^ 2)
  let I₄ := fun T : ℝ => ∫ y : ℝ in (0 : ℝ)..c, cexp (-b * (T + y * I) ^ 2)
  let I₅ := fun T : ℝ => ∫ y : ℝ in (0 : ℝ)..c, cexp (-b * (-T + y * I) ^ 2)
  have C : ∀ T : ℝ, I₂ T - I₁ T + I * I₄ T - I * I₅ T = 0 := by
    intro T
    --> T : ℝ
    have :=
      Cheap.rect (fun z => ((hasDerivAt_pow 2 z).const_mul (-b)).cexp) (by fun_prop) (-T) (T + c * I)
    --> this : (((∫ (x : ℝ) in (-↑T).re..(↑T + ↑c * I).re, cexp (-b * (↑x + ↑(-↑T).im * I) ^ 2)) - ∫ (x : ℝ) in (-↑T).re..(↑T + ↑c * I).re, cexp (-b * (↑x + ↑(↑T + ↑c * I).im * I) ^ 2)) + I • ∫ (y : ℝ) in (-↑T).im..(↑T + ↑c * I).im, cexp (-b * (↑(↑T + ↑c * I).re + ↑y * I) ^ 2)) - I • ∫ (y : ℝ) in (-↑T).im..(↑T + ↑c * I).im, cexp (-b * (↑(-↑T).re + ↑y * I) ^ 2) = 0
    simpa only [neg_im, ofReal_im, neg_zero, ofReal_zero, zero_mul, add_zero, neg_re,
      ofReal_re, add_re, mul_re, I_re, mul_zero, I_im, tsub_zero, add_im, mul_im,
      mul_one, zero_add, smul_eq_mul, ofReal_neg] using this
  simp_rw [id, ← HI₁]
  --> ⊢ Tendsto I₁ atTop (𝓝 ((↑π / b) ^ (1 / 2)))
  have : I₁ = fun T : ℝ => I₂ T + verticalIntegral b c T := by
    ext1 T
    --> T : ℝ  ⊢ I₁ T = I₂ T + verticalIntegral b c T
    specialize C T
    --> C : I₂ T - I₁ T + I * I₄ T - I * I₅ T = 0
    rw [sub_eq_zero] at C
    --> C : I₂ T - I₁ T + I * I₄ T = I * I₅ T
    unfold verticalIntegral
    --> ⊢ I₁ T = I₂ T + ∫ (y : ℝ) in 0..c, I * (cexp (-b * (↑T + ↑y * I) ^ 2) - cexp (-b * (↑T - ↑y * I) ^ 2))
    rw [intervalIntegral.integral_const_mul, intervalIntegral.integral_sub]
    --> ⊢ I₁ T = I₂ T + I * ((∫ (x : ℝ) in 0..c, cexp (-b * (↑T + ↑x * I) ^ 2)) - ∫ (x : ℝ) in 0..c, cexp (-b * (↑T - ↑x * I) ^ 2))
    · simp_rw [(fun a b => by rw [sq]; ring_nf : ∀ a b : ℂ, (a - b * I) ^ 2 = (-a + b * I) ^ 2)]
      --> ⊢ I₁ T = I₂ T + I * (… - ∫ (x : ℝ) in 0..c, cexp (-b * (-↑T + ↑x * I) ^ 2))
      change I₁ T = I₂ T + I * (I₄ T - I₅ T)
      rw [mul_sub, ← C]
      --> ⊢ I₁ T = I₂ T + (I * I₄ T - (I₂ T - I₁ T + I * I₄ T))
      abel
    --> ⊢ IntervalIntegrable (fun x => cexp (-b * (↑T + ↑x * I) ^ 2)) volume 0 c
    all_goals apply Continuous.intervalIntegrable; fun_prop
  rw [this, ← add_zero ((π / b : ℂ) ^ (1 / 2 : ℂ)), ← integral_gaussian_complex hb]
  --> ⊢ Tendsto (fun T => I₂ T + verticalIntegral b c T) atTop (𝓝 ((∫ (x : ℝ), cexp (-b * ↑x ^ 2)) + 0))
  refine Tendsto.add ?_ (tendsto_verticalIntegral hb c)
  --> ⊢ Tendsto I₂ atTop (𝓝 (∫ (x : ℝ), cexp (-b * ↑x ^ 2)))
  exact
    intervalIntegral_tendsto_integral (integrable_cexp_neg_mul_sq hb) tendsto_neg_atTop_atBot
      tendsto_id

open AddCircle ComplexConjugate

theorem Cheap.int {T} [Fact (0 < T)] {g : AddCircle T → ℂ} (c : Continuous g) : Integrable g haarAddCircle := c.integrable_of_hasCompactSupport (.of_compactSpace _)

theorem Cheap.unique {T} [t : Fact (0 < T)] {g : AddCircle T → ℂ} (c : Continuous g) (h : ∀ k, fourierCoeff g k = 0) (x) : g x = 0 := by
  let p (y : AddCircle T) := 4 - ‖(toCircle y - toCircle x : ℂ)‖ ^ 2
  have e (y) : p y = 2 + conj (toCircle x : ℂ) * fourier (- -1) y + toCircle x * fourier (-1) y := by
    simp [p, ← mul_conj', ← Circle.coe_inv_eq_conj, toCircle_neg]; /-> ⊢ 4 - (↑y.toCircle - ↑x.toCircle) * ((↑y.toCircle)⁻¹ - (↑x.toCircle)⁻¹) = 2 + (↑x.toCircle)⁻¹ * ↑y.toCircle + ↑x.toCircle * (↑y.toCircle)⁻¹ -/ field
  have : Continuous p := by have := continuous_subtype_val.comp (@continuous_toCircle T); /-> this : Continuous (Subtype.val ∘ toCircle) -/ exact continuous_const.sub ((this.sub continuous_const).norm.pow 2)
  have o (k) := (@fourier T k).continuous
  --> o : ∀ (k : ℤ), Continuous ⇑(fourier k)
  have z (n : ℕ) (k) : ∫ y, fourier (-k) y * (p y ^ n * g y) ∂haarAddCircle = 0 := by
    induction n generalizing k with
    --> ⊢ ∫ (y : AddCircle T), (fourier (-k)) y * (↑(p y) ^ 0 * g y) ∂haarAddCircle = 0
    | zero => simpa [fourierCoeff] using h k
    | succ n h =>
      --> h : ∀ (k : ℤ), ∫ (y : AddCircle T), (fourier (-k)) y * (↑(p y) ^ n * g y) ∂haarAddCircle = 0
      --> ⊢ ∫ (y : AddCircle T), (fourier (-k)) y * (↑(p y) ^ (n + 1) * g y) ∂haarAddCircle = 0
      refine .trans ?_ (congr(2 * $(h k) + conj (toCircle x : ℂ) * $(h (k + -1)) + toCircle x * $(h (k + 1))).trans (by simp))
      --> ⊢ … = 2 * ∫ (y : AddCircle T), (fourier (-k)) y * (↑(p y) ^ n * g y) ∂haarAddCircle + (starRingEnd ℂ) ↑x.toCircle * ∫ (y : AddCircle T), (fourier (-(k + -1))) y * (↑(p y) ^ n * g y) ∂haarAddCircle + ↑x.toCircle * ∫ (y : AddCircle T), (fourier (-(k + 1))) y * (↑(p y) ^ n * g y) ∂haarAddCircle
      simp (disch := exact Cheap.int (by fun_prop)) only [← integral_const_mul, ← integral_add]
      --> ⊢ … = ∫ (a : AddCircle T), 2 * ((fourier (-k)) a * (↑(p a) ^ n * g a)) + (starRingEnd ℂ) ↑x.toCircle * ((fourier (-(k + -1))) a * (↑(p a) ^ n * g a)) + ↑x.toCircle * ((fourier (-(k + 1))) a * (↑(p a) ^ n * g a)) ∂haarAddCircle
      simp only [e, neg_add, fourier_add]; congr with y; /-> y : AddCircle T  ⊢ (long) -/ ring
  refine tendsto_nhds_unique (tendsto_setIntegral_pow_smul_of_unique_maximum_of_isCompact_of_continuousOn (μ := haarAddCircle) (c := p) isCompact_univ (by fun_prop)
    (fun y _ h => by simpa [p, sq_pos_iff, sub_eq_zero, Circle.coe_inj, (injective_toCircle t.1.ne').eq_iff]) (fun y _ => by unfold p; grw [norm_sub_le]; norm_num [Circle.norm_coe]) (by simp [p]) (by simp) c.continuousOn) ?_
  --> ⊢ Tendsto (fun n => (∫ (x : AddCircle T) in univ, p x ^ n ∂haarAddCircle)⁻¹ • ∫ (x : AddCircle T) in univ, p x ^ n • g x ∂haarAddCircle) atTop (𝓝 0)
  simp [show ∀ n : ℕ, ∫ y, p y ^ n * g y ∂haarAddCircle = 0 by simpa using (z · 0)]

cheap fourierCoeff_fourier := by
  --> ⊢ fourierCoeff ⇑(fourier n) = Pi.single n 1
  ext m; simp only [fourierCoeff, smul_eq_mul, ← fourier_add, Pi.single_apply]; split_ifs with h
  --> m : ℤ;  h : m = n  ⊢ ∫ (t : AddCircle T), (fourier (-m + n)) t ∂haarAddCircle = 1
  · simp [h]
  --> m : ℤ;  h : ¬m = n  ⊢ ∫ (t : AddCircle T), (fourier (-m + n)) t ∂haarAddCircle = 0
  exact integral_eq_zero_of_add_right_eq_neg (fourier_add_half_inv_index (by omega) hT.elim)

cheap has_pointwise_sum_fourier_series_of_summable := by
  --> ⊢ HasSum (fun i => fourierCoeff (⇑f) i • (fourier i) x) (f x)
  have n (i) (x : AddCircle T) : ‖fourier i x‖ = 1 := Circle.norm_coe _
  have b (i) (x : AddCircle T) : ‖fourierCoeff f i • fourier i x‖ ≤ ‖fourierCoeff f i‖ := by rw [norm_smul, n, mul_one]
  have c := continuous_tsum (by fun_prop) h.norm b
  --> c : Continuous fun x => ∑' (n : ℤ), fourierCoeff (⇑f) n • (fourier n) x
  have o (k) := (@fourier T k).continuous
  --> o : ∀ (k : ℤ), Continuous ⇑(fourier k)
  refine (h.norm.of_norm_bounded (b · x)).hasSum_iff.2 (sub_eq_zero.1 (Cheap.unique (c.sub f.continuous) (fun k => ?_) x))
  --> k : ℤ  ⊢ fourierCoeff ((fun x => ∑' (n : ℤ), fourierCoeff (⇑f) n • (fourier n) x) - ⇑f) k = 0
  simp only [fourierCoeff.eq_1 _ k, Pi.sub_apply, smul_sub]
  --> ⊢ ∫ (t : AddCircle T), (fourier (-k)) t • ∑' (n : ℤ), fourierCoeff (⇑f) n • (fourier n) t - (fourier (-k)) t • f t ∂haarAddCircle = 0
  rw [integral_sub (Cheap.int (by fun_prop)) (Cheap.int (by fun_prop)), sub_eq_zero]
  --> ⊢ ∫ (a : AddCircle T), (fourier (-k)) a • ∑' (n : ℤ), fourierCoeff (⇑f) n • (fourier n) a ∂haarAddCircle = ∫ (a : AddCircle T), (fourier (-k)) a • f a ∂haarAddCircle
  simp only [smul_eq_mul, ← tsum_mul_left, mul_left_comm (fourier (-k) _)]
  --> ⊢ ∫ (a : AddCircle T), ∑' (x : ℤ), fourierCoeff (⇑f) x * ((fourier (-k)) a * (fourier x) a) ∂haarAddCircle = ∫ (a : AddCircle T), (fourier (-k)) a * f a ∂haarAddCircle
  rw [← integral_tsum_of_summable_integral_norm (fun _ => Cheap.int (by fun_prop)) (by simpa [-fourier_apply, n] using h.norm)]
  --> ⊢ ∑' (i : ℤ), ∫ (a : AddCircle T), fourierCoeff (⇑f) i * ((fourier (-k)) a * (fourier i) a) ∂haarAddCircle = …
  have o (j) : ∫ y : AddCircle T, fourier (-k) y * fourier j y ∂haarAddCircle = _ := congrFun (fourierCoeff_fourier j) k
  --> o : ∀ (j : ℤ), ∫ (y : AddCircle T), (fourier (-k)) y * (fourier j) y ∂haarAddCircle = Pi.single j 1 k
  simp only [integral_const_mul, o, Pi.single_apply, mul_boole, eq_comm (a := k), tsum_ite_eq]; /-> ⊢ fourierCoeff (⇑f) k = ∫ (a : AddCircle T), (fourier (-k)) a * f a ∂haarAddCircle -/ rfl
end

section -- Core.Macro
/-! `env_elim% F` packs the inner definitions of `F` into `F.Env`; see macro.py. It only builds a term for the kernel to check. -/

namespace Cb.Macro
open Lean Meta Elab

partial def pack (f : Name) (pre : String) (ty : Expr) : MetaM Expr := do
  let mut e := mkAppN (mkConst (ty.getAppFn.constName! ++ `mk)) ty.getAppArgs
  let mut rest ← inferType e
  repeat
    let .forallE n t b _ := rest | break
    let n := pre ++ n.getString!
    if (`Numerics).isPrefixOf t.getAppFn.constName then
      let x ← pack f (n ++ "_") t
      e := e.app x; rest := b.instantiate1 x
    else
      let c := (← getEnv).find? (f.str n)
      let x ← match c with
        | some c => mkAppN (mkConst c.name) <$>
          (c.type.getForallBinderNames.take (c.type.getForallArity - t.getForallArity)).toArray.mapM getFVarFromUserName
        | none => getFVarFromUserName (.mkSimple n)
      let .forallE _ t b _ := b.instantiate1 x | break
      let h ← forallTelescope t fun ys _ => do
        mkLambdaFVars ys <| ← match c with
          | some c => do pure <| mkAppN (mkConst (← getUnfoldEqnFor? c.name true).get!) (x.getAppArgs ++ ys)
          | none => mkEqRefl (mkAppN x ys)
      e := mkApp2 e x h; rest := b.instantiate1 h
  return e

/-- The parameters and inner definitions, looking into the continuations that fast.py adds. -/
partial def flat (ys : Array Expr) (e : Expr) (k : Array Expr → Expr → MetaM Expr) : MetaM Expr :=
  lambdaLetTelescope e (preserveNondepLet := false) fun xs ret => do
    if let .fvar x := ret then
      if (← x.getUserName).toString.startsWith "fastRest" then return ← flat (ys ++ xs.pop) (← x.getDecl).value k
    k (ys ++ xs) ret

elab "env_elim% " f:ident : term => do
  let f ← getConstInfo (← realizeGlobalConstNoOverload f)
  flat #[] f.value! fun xs ret => do
    let n := f.type.getForallArity
    withLetDecl `ret f.type.getForallBody ret fun r => do
      let ty := mkAppN (mkConst (f.name ++ `Env)) (xs.take n)
      let e ← pack f.name "" ty
      withLocalDeclD `P (← mkArrow f.type.getForallBody (.sort 0)) fun P => do
        withLocalDeclD `h (.forallE `E ty (P.app (mkAppN (mkConst (f.name ++ `Env.ret)) ((xs.take n).push (.bvar 0)))) .default) fun h => do
          let hint (t e : Expr) := mkApp2 (mkConst ``id [0]) (P.app t) e
          let e ← mkLetFVars ((xs.drop n).push r) (hint r (h.app e)) (usedLetOnly := false)
          let e ← mkLambdaFVars (xs.take n ++ #[P, h]) (hint (mkAppN (mkConst f.name) (xs.take n)) e)
          mkConst <$> mkAuxLemma [] (← inferType e) e

end Cb.Macro
end

section -- Core.Model
/-! Cell models with finite alphabets. Only the proof of `Model.admissible` and the Gaussian elimination see this. -/

noncomputable section
namespace Cb
open Real Finset

/-- The axes along which a cell touches a wall. -/
abbrev Ty := Fin 3 → Bool

abbrev Ty.bulk : Ty := fun _ => false

/-- A cell of type `τ` has a state `s ∈ A τ` of weight `w τ s`, point charges `q τ i s` for `i < nq τ`
at depths `dep τ i` inside the ghost region, and along each axis `k` a bond vector `u τ k · s` of length `r`. -/
structure Model where
  (m r : ℕ)
  A : Ty → Finset (ℕ → ℝ)
  w : Ty → (ℕ → ℝ) → ℝ
  nq : Ty → ℕ
  dep : Ty → ℕ → Fin 3 → ℕ
  q : Ty → ℕ → (ℕ → ℝ) → ℝ
  u : Ty → Fin 3 → ℕ → (ℕ → ℝ) → ℝ

def ionState (a : Fin 3) : ℕ → ℝ := fun i => if i = 0 then Problem.charge a else 0

structure Model.Valid (M : Model) : Prop where
  nonempty : ∀ τ, (M.A τ).Nonempty
  neg_mem : ∀ τ, ∀ s ∈ M.A τ, -s ∈ M.A τ
  w_pos : ∀ τ s, 0 < M.w τ s
  w_neg : ∀ τ s, M.w τ (-s) = M.w τ s
  q_neg : ∀ τ i s, M.q τ i (-s) = -M.q τ i s
  u_neg : ∀ τ k i s, M.u τ k i (-s) = -M.u τ k i s
  dep_le : ∀ τ, ∀ i < M.nq τ, ∀ k, M.dep τ i k ≤ if τ k then M.m else 0
  bulk_A : ∀ s, s ∈ M.A .bulk ↔ ∃ a, ionState a = s
  bulk_w : ∀ a, M.w .bulk (ionState a) = Problem.activity a
  bulk_nq : M.nq .bulk = 1
  bulk_q : ∀ a, M.q .bulk 0 (ionState a) = Problem.charge a
  bulk_u : ∀ k, ∀ i < M.r, ∀ a, M.u .bulk k i (ionState a) = 0

abbrev Cell (γ : Geo) := (k : Fin 3) → Fin (γ k).2

def atWall (a : Axis) (x : ℕ) : Bool := a.1 = .dir ∧ (x = 0 ∨ x + 1 = a.2)

def Cell.ty {γ : Geo} (c : Cell γ) : Ty := fun k => atWall (γ k) (c k)

/-- The coordinate of the point at depth `d` of cell `x`. -/
def place (m : ℕ) (a : Axis) (x d : ℕ) : ℕ := if x = 0 then pad m a - d else pad m a + x + d

def link (a : Axis) (x y : ℕ) : ℝ :=
  if y = x + 1 then 1 else if x + 1 = a.2 ∧ y = 0 then a.1.sgn else 0

/-- The energy (times β) of the ordered pair of cells `c`, `d` in states `s`, `t`. -/
def Model.pair (M : Model) (γ : Geo) (c d : Cell γ) (s t : ℕ → ℝ) : ℝ :=
  3 / 4 * (∑ i ∈ range (M.nq c.ty), ∑ j ∈ range (M.nq d.ty), M.q c.ty i s * M.q d.ty j t *
    G (fun k => (γ k).1) (fun k => len M.m (γ k))
      (fun k => place M.m (γ k) (c k) (M.dep c.ty i k)) (fun k => place M.m (γ k) (d k) (M.dep d.ty j k)))
  + ∑ k, if ∀ j ≠ k, c j = d j then
      link (γ k) (c k) (d k) * ∑ i ∈ range M.r, M.u c.ty k i s * M.u d.ty k i t else 0

def Model.Z (M : Model) (γ : Geo) : ℝ :=
  exp (logF (fun k => (γ k).1) fun k => len M.m (γ k)) *
    ∑ s ∈ Fintype.piFinset fun c : Cell γ => M.A c.ty,
      if (∀ k, (γ k).1 = .per) → ∑ c, s c 0 = 0 then
        (∏ c : Cell γ, M.w c.ty (s c)) * exp (-∑ c, ∑ d, M.pair γ c d (s c) (s d))
      else 0

end Cb
end
end

section -- Core.Spectral
open Matrix in
/-- Mathlib's spectral theorem takes 30 s to replay. Here `U` maximises a weighted trace, and is compared with its reflections. -/
theorem Cb.diagonalise {ι : Type} [Fintype ι] [DecidableEq ι] {A : Matrix ι ι ℝ} (h : Aᵀ = A) : ∃ (U : Matrix ι ι ℝ) (d : ι → ℝ), Uᵀ * U = 1 ∧ A = U * diagonal d * Uᵀ := by
  obtain ⟨w, e⟩ : ∃ w : ι → ℝ, w.Injective := ⟨_, Nat.cast_injective.comp (exists_injective_nat ι).choose_spec⟩
  have c : IsCompact {U : Matrix ι ι ℝ | Uᵀ * U = 1 ∧ U * Uᵀ = 1} := (isCompact_Icc (a := (-1 : ℝ)) (b := 1)).matrix.of_isClosed_subset
    (.and (isClosed_eq (by fun_prop) continuous_const) (isClosed_eq (by fun_prop) continuous_const)) fun U u i j => abs_le.1 <| abs_le_one_iff_mul_self_le_one.2 <|
      (Finset.single_le_sum (fun i _ => mul_self_nonneg (U i j)) (Finset.mem_univ i)).trans_eq (congr($(u.1) j j).trans (one_apply_eq j))
  obtain ⟨U, ⟨u, v⟩, m⟩ := c.exists_isMaxOn ⟨1, by simp⟩ (f := fun U => (Uᵀ * A * U * diagonal w).trace) (Continuous.continuousOn (by fun_prop))
  --> U : Matrix ι ι ℝ
  --> m : IsMaxOn (fun U => (Uᵀ * A * U * diagonal w).trace) {U | Uᵀ * U = 1 ∧ U * Uᵀ = 1} U
  --> u : Uᵀ * U = 1;  v : U * Uᵀ = 1
  obtain ⟨B, s, rfl⟩ : ∃ B, Bᵀ = B ∧ A = U * B * Uᵀ := ⟨Uᵀ * A * U, by simp [h, mul_assoc], by simp [mul_assoc, v]; /-> ⊢ A = U * (Uᵀ * A) -/ simp [← mul_assoc, v]⟩
  --> ⊢ ∃ U_1 d, U_1ᵀ * U_1 = 1 ∧ U * B * Uᵀ = U_1 * diagonal d * U_1ᵀ
  refine ⟨U, B.diag, u, congrArg (U * · * Uᵀ) (IsDiag.diagonal_diag fun i j n => ?_).symm⟩
  --> i j : ι;  n : i ≠ j  ⊢ (fun i j => B i j = 0) i j
  have k (x) (n : ℝ) (l : x ⬝ᵥ x = n) (p : 0 < n) : (x ⬝ᵥ B *ᵥ x) * (x ⬝ᵥ x ᵥ* diagonal w) ≤ n * (B *ᵥ x ⬝ᵥ x ᵥ* diagonal w) := by
    obtain ⟨H, a, b, c⟩ : ∃ H, H = 1 - (2 / n) • vecMulVec x x ∧ Hᵀ = H ∧ H * H = 1 :=
      ⟨_, rfl, by simp, by ext; simp [mul_sub, sub_mul, vecMulVec_mul_vecMulVec, l]; /-> ⊢ 1 i✝ j✝ - 2 / n * vecMulVec x x i✝ j✝ - (2 / n * vecMulVec x x i✝ j✝ - 2 / n * (2 / n * (n * vecMulVec x x i✝ j✝))) = 1 i✝ j✝ -/ field⟩
    have : (H * B * H * diagonal w).trace ≤ (B * diagonal w).trace := by
      have f {P Q : Matrix ι ι ℝ} (h : P * Q = 1) (X : Matrix ι ι ℝ) : P * (Q * X) = X := by rw [← mul_assoc, h, one_mul]
      simpa [mul_assoc, f u, b] using @m (U * H) (by simp [mul_assoc, f u, f c, v, b, c])
    have y : x ᵥ* B = B *ᵥ x := by rw [← mulVec_transpose, s]
    have z (y) : x ⬝ᵥ y ᵥ* diagonal w = y ⬝ᵥ x ᵥ* diagonal w := by simp only [dotProduct, vecMul_diagonal, mul_left_comm]
    simp only [a, mul_sub, sub_mul, one_mul, mul_one, smul_mul, Matrix.mul_smul, vecMulVec_mul, mul_vecMulVec B, vecMul_vecMulVec, trace_sub, trace_smul,
      trace_vecMulVec, y, smul_vecMul, dotProduct_smul, z, dotProduct_comm _ x, smul_eq_mul] at this
    --> this : (B * diagonal w).trace - 2 / n * B *ᵥ x ⬝ᵥ x ᵥ* diagonal w - (2 / n * B *ᵥ x ⬝ᵥ x ᵥ* diagonal w - 2 / n * (2 / n * (x ⬝ᵥ B *ᵥ x * x ⬝ᵥ x ᵥ* diagonal w))) ≤ (B * diagonal w).trace
    field_simp at this; /-> this : n * ((B * diagonal w).trace * n - 2 * B *ᵥ x ⬝ᵥ x ᵥ* diagonal w) - 2 * (n * B *ᵥ x ⬝ᵥ x ᵥ* diagonal w - 2 * x ⬝ᵥ B *ᵥ x * x ⬝ᵥ x ᵥ* diagonal w) ≤ (B * diagonal w).trace * n ^ 2 -/ linarith only [this]
  have q (t : ℝ) : 0 ≤ t * ((w j - w i) * (B i j * (1 - t ^ 2) + t * (B j j - B i i))) := by
    have := k (Pi.single i 1 + Pi.single j t) (1 + t * t) (by simp [n, n.symm]) (by nlinarith only)
    --> this : (Pi.single i 1 + Pi.single j t) ⬝ᵥ B *ᵥ (Pi.single i 1 + Pi.single j t) * (Pi.single i 1 + Pi.single j t) ⬝ᵥ (Pi.single i 1 + Pi.single j t) ᵥ* diagonal w ≤ (1 + t * t) * B *ᵥ (Pi.single i 1 + Pi.single j t) ⬝ᵥ (Pi.single i 1 + Pi.single j t) ᵥ* diagonal w
    simp [mulVec_add, add_vecMul, n, n.symm, IsSymm.apply s i j] at this; /-> this : (B i i + t * B i j + t * (B i j + t * B j j)) * (w i + t * (t * w j)) ≤ (1 + t * t) * ((B i i + t * B i j) * w i + t * ((B i j + t * B j j) * w j)) -/ linarith only [this]
  have c : ContinuousAt (fun t => (w j - w i) * (B i j * (1 - t ^ 2) + t * (B j j - B i i))) 0 := by fun_prop
  simpa [sub_eq_zero, e.eq_iff, n.symm] using (le_of_tendsto c.continuousWithinAt (eventually_nhdsWithin_of_forall (s := .Iio 0) fun t => nonpos_of_mul_nonneg_right (q t))).antisymm
    (ge_of_tendsto c.continuousWithinAt (eventually_nhdsWithin_of_forall (s := .Ioi 0) fun t => nonneg_of_mul_nonneg_right (q t)))
end

section -- Ctr.Exact
/-! `conExact` is a sum over states: expand each field in deltas, on which every stage factors. -/

noncomputable section
namespace Cb.Ctr
open Numerics Finset
set_option maxHeartbeats 200000

abbrev Lab := Fin 4 → ℕ

def lab (z m a : ℕ) : Lab := fun i => conLabD i (conRow z m a)

def leg (z k r : ℕ) (q : Lab) : Lab := fun i => conLeg (conBase z i) k r (q i)

def states (z k : ℕ) : Finset Lab := Fintype.piFinset fun i => range (3 ^ conIons (conBase z i) k)

def kap (z : ℕ) : ℝ := ∏ k ∈ range 2, ∏ i ∈ range 4, conKap (conBase z i) k

def pv (z m : ℕ) (f : Fin 4 → ℕ → ℝ) (a : ℕ) : ℝ := ∏ i, f i (lab z m a i)

def del (s l : ℕ) : ℝ := if l = s then 1 else 0

def comb {ι : Type} (s : Finset ι) (c f : ι → ℝ) : ℝ := ∑ i ∈ s, c i * f i

def t2 (x y : ℝ) : ℝ := x * y

theorem exact_ex (z x) : Nonempty (conExact z x) := ⟨by
  --> ⊢ conExact z x
  apply conExact.mk <;> try first | exact fun _ => rfl | exact fun _ _ => rfl | exact fun _ _ _ => rfl⟩

theorem ap_mul (c : ℝ) (f : ℕ → ℕ → ℝ) (r) : conAp (fun u v => c * f u v) r = c * conAp f r := by
  simp only [conAp, mul_sum, mul_left_comm c]

variable {z m : ℕ} (F : _root_.Ctr.Plan.facts) (hz : z < 4)
include F hz

theorem kap_pos : 0 < kap z := prod_pos fun k hk => prod_pos fun i hi =>
  (F.2.1 _ (F.2.2.2.1 z hz i (mem_range.1 hi)).1 k (mem_range.1 hk) 0 (by simp)).2.2.2

theorem all_rows (hm : m < 20) (P : ℕ → Prop) (h : ∀ a < conN z m, P (conRow z m a)) (a) : P (conRow z m a) := by
  simpa [conRow] using h _ (a.mod_lt (F.2.2.1 z hz m hm).1)

theorem row_ok (hm : m < 20) (a) : conRowOk z m (conRow z m a) := all_rows F hz hm _ (F.2.2.1 z hz m hm).2 a

theorem kron (hm : m < 20) (f : Fin 4 → ℕ → ℕ → ℝ) (a) : conAp (fun u v => ∏ i, f i (lab z (m - 1) u i) (lab z (conIn m 1) v i)) (conRow z m a)
    = pv z m (fun i => conAp1 (conBase z i) m (f i)) a := by
  obtain ⟨c, h⟩ := row_ok F hz hm a
  --> c : conCnt (conRow z m a) = ∏ i ∈ range 4, conCnt1 (conBase z i) m (conLabD i (conRow z m a))
  simp only [pv, conAp1, prod_univ_sum, conAp, lab]
  generalize conRow z m a = r at *
  --> r : ℕ;  c : conCnt r = ∏ i ∈ range 4, conCnt1 (conBase z i) m (conLabD i r)  ⊢ (long)
  have inj : Set.InjOn (fun j (i : Fin 4) => conCh (conAt r + j) i) (range (conCnt r)) := fun j hj k hk e => by
    --> j : ℕ;  hj : j ∈ ↑(range (conCnt r));  k : ℕ;  hk : k ∈ ↑(range (conCnt r))
    --> e : (fun j i => conCh (conAt r + j) ↑i) j = (fun j i => conCh (conAt r + j) ↑i) k  ⊢ j = k
    have : conKey (conAt r + j) = conKey (conAt r + k) := by simp only [conKey, sum_range, funext_iff.1 e]
    have := (h j (mem_range.1 hj)).2.1 k; have := (h k (mem_range.1 hk)).2.1 j
    --> this✝ : k < j → conKey (conAt r + k) ≠ conKey (conAt r + j)
    --> this : j < k → conKey (conAt r + j) ≠ conKey (conAt r + k)
    omega
  refine sum_nbij _ ?a inj (surjOn_of_injOn_of_card_le _ ?a inj (by simp [c, prod_range])) ?_ <;> intro j hj <;>
    obtain ⟨e, -, l, s⟩ := h j (mem_range.1 hj)
  --> j : ℕ;  hj : j ∈ range (conCnt r)
  --> e : conCo (conAt r + j) = ∏ i ∈ range 4, conCo1 (conBase z i) m (conLabD i r) (conCh (conAt r + j) i)
  --> l : ∀ i < 4, conCh (conAt r + j) i < conCnt1 (conBase z i) m (conLabD i r)
  --> s : ∀ h < 2, conSrc (2 * (conAt r + j) + h) < conN z (conIn m h) ∧ ∀ i < 4, conLabD i (conRow z (conIn m h) (conSrc (2 * (conAt r + j) + h))) = conSrc1 (conBase z i) m (conLabD i r) (conCh (conAt r + j) i) h
  --> ⊢ (fun i => conCh (conAt r + j) ↑i) ∈ Fintype.piFinset fun i => range (conCnt1 (conBase z ↑i) m (conLabD (↑i) r))
  · simp [l]
  --> j : ℕ;  hj : j ∈ range (conCnt r)
  --> e : conCo (conAt r + j) = ∏ i ∈ range 4, conCo1 (conBase z i) m (conLabD i r) (conCh (conAt r + j) i)
  --> l : ∀ i < 4, conCh (conAt r + j) i < conCnt1 (conBase z i) m (conLabD i r)
  --> s : ∀ h < 2, conSrc (2 * (conAt r + j) + h) < conN z (conIn m h) ∧ ∀ i < 4, conLabD i (conRow z (conIn m h) (conSrc (2 * (conAt r + j) + h))) = conSrc1 (conBase z i) m (conLabD i r) (conCh (conAt r + j) i) h
  --> ⊢ (long)
  simp only [prod_mul_distrib, e, prod_range, ← (s 0 two_pos).2 _ (Fin.is_lt _), ← (s 1 one_lt_two).2 _ (Fin.is_lt _)]; rfl

theorem exact_eq (G : ℕ → Lab × Lab → ℝ) {x} (E : conExact z x) (hx : ∀ r < 5, ∀ a b, x r a b = G r (lab z (conRaw r 0) a, lab z (conRaw r 1) b)) (w) :
    E.om w = kap z * ∑ q ∈ states z 0 ×ˢ states z 1, (∏ r ∈ range 5, G r (leg z 0 r q.1, leg z 1 r q.2)) * if leg z 0 5 q.1 = lab z 10 w then 1 else 0 := by
  obtain ⟨B, hB⟩ : ∃ B : Finset Lab, ∀ a, a ∈ B ↔ ∀ i, a i < 9 := ⟨Fintype.piFinset fun _ => range 9, by simp⟩
  have ex (r) {a b : Lab} (ha : ∀ i, a i < 9) (hb : ∀ i, b i < 9) :
      G r (a, b) = comb (B ×ˢ B) (G r) fun v => t2 (∏ i, del (v.1 i) (a i)) (∏ i, del (v.2 i) (b i)) := by
    simp [comb, t2, del, prod_boole, ← funext_iff, sum_product, hB, ha, hb]
  have L (i : Fin 4) := F.2.2.2.1 z hz i i.2
  --> L : ∀ (i : Fin 4), conBase z ↑i < conBases ∧ conLabD (↑i) (conRow z 19 0) = 0 ∧ ∀ r < 6, ∀ k < 2, ∀ a < conN z (conRaw r k), conLabD (↑i) (conRow z (conRaw r k) a) < min 9 (conN1 (conBase z ↑i) (conRaw r k))
  have l {r} (hr : r < 6) (k hk a i) := lt_min_iff.1 (all_rows F hz (show conRaw r k < _ by unfold conRaw; split_ifs <;> simp) (conLabD i.1 · < min 9 (conN1 (conBase z i.1) (conRaw r k))) ((L i).2.2 r hr k hk) a)
  --> l : ∀ {r : ℕ}, r < 6 → ∀ k < 2, ∀ (a : ℕ) (i : Fin 4), conLabD (↑i) (conRow z (conRaw r k) a) < 9 ∧ conLabD (↑i) (conRow z (conRaw r k) a) < conN1 (conBase z ↑i) (conRaw r k)
  replace hx (r hr a b) : x r a b = comb (B ×ˢ B) (G r) fun v => t2 (pv z (conRaw r 0) (del <| v.1 ·) a) (pv z (conRaw r 1) (del <| v.2 ·) b) :=
    (hx r hr a b).trans (ex r (fun i => (@l r (by omega) 0 two_pos a i).1) fun i => (@l r (by omega) 1 one_lt_two b i).1)
  have c1 {ι κ} (s : Finset ι) (t : Finset κ) (c d f g) : comb s c f * comb t d g = comb (s ×ˢ t) (fun p => c p.1 * d p.2) fun p => f p.1 * g p.2 := by
    simp only [comb, sum_mul_sum, sum_product]; congr! 2; /-> x✝¹ : ι;  a✝¹ : x✝¹ ∈ s;  x✝ : κ;  a✝ : x✝ ∈ t  ⊢ c x✝¹ * f x✝¹ * (d x✝ * g x✝) = c x✝¹ * d x✝ * (f x✝¹ * g x✝) -/ ring
  have c2 {ι} (s : Finset ι) (c) (f : ℕ → ℕ → ι → ℝ) (r) : conAp (fun u v => comb s c (f u v)) r = comb s c fun j => conAp (f · · j) r := by
    simp only [comb, ← ap_mul]; simp only [conAp, mul_sum]; /-> ⊢ ∑ x ∈ range (conCnt r), ∑ i ∈ s, conCo (conAt r + x) * (c i * f (conSrc (2 * (conAt r + x))) (conSrc (2 * (conAt r + x) + 1)) i) = ∑ x ∈ s, ∑ x_1 ∈ range (conCnt r), conCo (conAt r + x_1) * (c x * f (conSrc (2 * (conAt r + x_1))) (conSrc (2 * (conAt r + x_1) + 1)) x) -/ exact sum_comm
  have t0 (a b c d) : t2 a b * t2 c d = t2 (a * c) (b * d) := mul_mul_mul_comm ..
  have tl (c) (f : ℕ → ℕ → ℝ) (r) : conAp (fun u v => t2 c (f u v)) r = t2 c (conAp f r) := ap_mul ..
  have tr (c) (f : ℕ → ℕ → ℝ) (r) : conAp (fun u v => t2 (f u v) c) r = t2 (conAp f r) c := by simp only [t2, mul_comm _ c, ap_mul]
  have p0 (m f g a) : pv z m f a * pv z m g a = pv z m (fun i l => f i l * g i l) a := prod_mul_distrib.symm
  have p1 (m k f a) (h : m < 20 ∧ m - 1 = k) : conAp (fun u _ => pv z k f u) (conRow z m a) = pv z m (fun i => conAp1 (conBase z i) m fun u _ => f i u) a :=
    h.2 ▸ kron F hz h.1 (fun i u _ => f i u) a
  --> p1 : ∀ (m k : ℕ) (f : Fin 4 → ℕ → ℝ) (a : ℕ), m < 20 ∧ m - 1 = k → conAp (fun u x => pv z k f u) (conRow z m a) = pv z m (fun i => conAp1 (conBase z ↑i) m fun u x => f i u) a
  have p2 (m k l f g a) (h : m < 20 ∧ m - 1 = k ∧ conIn m 1 = l) :
      conAp (fun u v => pv z k f u * pv z l g v) (conRow z m a) = pv z m (fun i => conAp1 (conBase z i) m (f i · * g i ·)) a := by
    rw [← kron F hz h.1]; /-> ⊢ … = conAp (fun u v => ∏ i, f i (lab z (m - 1) u i) * g i (lab z (conIn m 1) v i)) (conRow z m a) -/ simp only [h, pv, prod_mul_distrib]
  have (r) (q : Lab × Lab) := @ex r (leg z 0 r q.1) (leg z 1 r q.2) (fun _ => Nat.mod_lt _ (by simp)) fun _ => Nat.mod_lt _ (by simp)
  --> this : ∀ (r : ℕ) (q : Lab × Lab), G r (leg z 0 r q.1, leg z 1 r q.2) = comb (B ×ˢ B) (G r) fun v => t2 (∏ i, del (v.1 i) (leg z 0 r q.1 i)) (∏ i, del (v.2 i) (leg z 1 r q.2 i))
  simp (disch := decide) only [E.om_eq, E.bz_eq, E.z1_eq, E.ky_eq, E.y_eq, E.f_eq, E.u3_eq, E.u2_eq, E.u1_eq, E.s3_eq, E.s2_eq, E.s1_eq, E.a1_eq, E.a0_eq,
    hx, conRaw, Nat.reduceAdd, Nat.reduceLT, Nat.reduceEqDiff, if_true, if_false, c1, c2, t0, tl, tr, p0, p1, p2, this, prod_range_succ, prod_range_zero, one_mul]
  have c3 {ι κ : Type} {s : Finset ι} {t : Finset κ} {c f k} {g : κ → ι → ℝ} {d : κ → ℝ} (h : ∀ v ∈ s, f v = k * ∑ q ∈ t, g q v * d q) :
      comb s c f = k * ∑ q ∈ t, comb s c (g q) * d q := by
    simp +contextual only [comb, h, mul_sum, sum_mul, sum_comm (s := t)]; congr! 2; /-> x✝¹ : ι;  a✝¹ : x✝¹ ∈ s;  x✝ : κ;  a✝ : x✝ ∈ t  ⊢ c x✝¹ * (k * (g x✝ x✝¹ * d x✝)) = k * (c x✝¹ * g x✝ x✝¹ * d x✝) -/ ring
  refine c3 fun ⟨⟨⟨⟨A, A'⟩, U⟩, V⟩, Z⟩ hv => ?_
  --> x✝ : ((((Lab × Lab) × Lab × Lab) × Lab × Lab) × Lab × Lab) × Lab × Lab;  A A' U V Z : Lab × Lab
  --> hv : ((((A, A'), U), V), Z) ∈ ((((B ×ˢ B) ×ˢ B ×ˢ B) ×ˢ B ×ˢ B) ×ˢ B ×ˢ B) ×ˢ B ×ˢ B  ⊢ (long)
  clear * - F l L hv hB
  simp only [hB, mem_product] at hv
  --> hv : (((((∀ (i : Fin 4), A.1 i < 9) ∧ ∀ (i : Fin 4), A.2 i < 9) ∧ (∀ (i : Fin 4), A'.1 i < 9) ∧ ∀ (i : Fin 4), A'.2 i < 9) ∧ (∀ (i : Fin 4), U.1 i < 9) ∧ ∀ (i : Fin 4), U.2 i < 9) ∧ (∀ (i : Fin 4), V.1 i < 9) ∧ ∀ (i : Fin 4), V.2 i < 9) ∧ (∀ (i : Fin 4), Z.1 i < 9) ∧ ∀ (i : Fin 4), Z.2 i < 9
  --> ⊢ (long)
  let h (k) (p : Lab × Lab → Lab) (i : Fin 4) (q) : ℝ := ∏ r : Fin 5, del (p (![A, A', U, V, Z] r) i) (conLeg (conBase z i) k r q)
  let S (k) (f : Fin 4 → ℕ → ℝ) := ∏ i : Fin 4, conKap (conBase z i) k * ∑ q ∈ range (3 ^ conIons (conBase z i) k), f i q
  trans t2 (S 0 fun i q => h 0 (·.1) i q * del (lab z 10 w i) (conLeg (conBase z i) 0 5 q)) (S 1 (h 1 (·.2)))
  swap
  · simp only [S, prod_mul_distrib, prod_univ_sum, sum_product]
    rw [t2, mul_mul_mul_comm, sum_mul_sum]
    refine congrArg₂ _ (by rw [kap, prod_range_succ]; simp [prod_range]) ?_
    refine sum_congr rfl fun a _ => sum_congr rfl fun b _ => (mul_right_comm ..).trans (congrArg₂ _ ?_ (by simp [del, prod_boole, funext_iff, leg]))
    --> a : Fin 4 → ℕ;  x✝¹ : a ∈ states z 0;  b : Fin 4 → ℕ;  x✝ : b ∈ states z 1  ⊢ (long)
    simp [h, t2, Fin.prod_univ_five, prod_mul_distrib, leg, mul_assoc]
  have z0 (y m l) : conAp1 y m (fun _ _ => 0) l = 0 := by simp [conAp1]
  --> z0 : ∀ (y m l : ℕ), conAp1 y m (fun x x_1 => 0) l = 0  ⊢ (long)
  have d0 (y m s l) : conAp1 y m (fun u _ => del s u) l = conDel y m s l := by simp [conAp1, conDel, del]
  --> d0 : ∀ (y m s l : ℕ), conAp1 y m (fun u x => del s u) l = conDel y m s l  ⊢ (long)
  refine congrArg₂ _ ?_ ?_ <;> refine prod_congr rfl fun i _ => ?_ <;> have K := F.1 _ (L i).1 <;> beta_reduce
  --> i : Fin 4;  x✝ : i ∈ univ  ⊢ (long)
  all_goals have M (k q) (hq : q ∈ range (3 ^ conIons (conBase z i) k)) (hk : k < 2) := F.2.1 _ (L i).1 k hk q (mem_range.1 hq)
  --> M : ∀ (k q : ℕ), q ∈ range (3 ^ conIons (conBase z ↑i) k) → k < 2 → conLeg (conBase z ↑i) 0 1 q = conLeg (conBase z ↑i) 0 0 q ∧ conLeg (conBase z ↑i) 1 4 q = 0 ∧ conLeg (conBase z ↑i) 1 5 q = 0 ∧ 0 < conKap (conBase z ↑i) k
  --> ⊢ (long)
  · obtain ⟨l, l'⟩ := l (r := 5) (by simp) 0 two_pos w i
    --> l : conLabD (↑i) (conRow z (conRaw 5 0) w) < 9
    --> l' : conLabD (↑i) (conRow z (conRaw 5 0) w) < conN1 (conBase z ↑i) (conRaw 5 0)  ⊢ (long)
    have this (a b u) : del a u * del b u = if a = b then del a u else 0 := by grind [del]
    by_cases e : A.1 i = A'.1 i <;> simp only [this, e, if_true, if_false, z0, zero_mul, d0]
    --> e : A.1 i = A'.1 i  ⊢ (long)
    · refine (if_pos l').symm.trans (((K _ (hv.1.1.1.2.1 i) _ (hv.1.1.2.1 i) _ (hv.1.2.1 i) _ (hv.2.1 i)).1 _ l).trans ?_)
      push_cast; congr! 2 with q hq
      --> q : ℕ;  hq : q ∈ range (3 ^ conIons (conBase z ↑i) 0)
      --> ⊢ (if conLeg (conBase z ↑i) 0 0 q = A'.1 i ∧ conLeg (conBase z ↑i) 0 2 q = U.1 i ∧ conLeg (conBase z ↑i) 0 3 q = V.1 i ∧ conLeg (conBase z ↑i) 0 4 q = Z.1 i ∧ conLeg (conBase z ↑i) 0 5 q = conLabD (↑i) (conRow z (conRaw 5 0) w) then 1 else 0) = h 0 (fun x => x.1) i q * del (lab z 10 w i) (conLeg (conBase z ↑i) 0 5 q)
      simp only [h, Fin.prod_univ_five, del, ite_zero_mul_ite_zero]
      --> ⊢ … = if ((((conLeg (conBase z ↑i) 0 (↑0) q = (![A, A', U, V, Z] 0).1 i ∧ conLeg (conBase z ↑i) 0 (↑1) q = (![A, A', U, V, Z] 1).1 i) ∧ conLeg (conBase z ↑i) 0 (↑2) q = (![A, A', U, V, Z] 2).1 i) ∧ conLeg (conBase z ↑i) 0 (↑3) q = (![A, A', U, V, Z] 3).1 i) ∧ conLeg (conBase z ↑i) 0 (↑4) q = (![A, A', U, V, Z] 4).1 i) ∧ conLeg (conBase z ↑i) 0 5 q = lab z 10 w i then 1 * 1 * 1 * 1 * 1 * 1 else 0
      simp [M 0 q hq, e, and_assoc, lab, conRaw]
    --> e : ¬A.1 i = A'.1 i
    --> ⊢ 0 = conKap (conBase z ↑i) 0 * ∑ q ∈ range (3 ^ conIons (conBase z ↑i) 0), h 0 (fun x => x.1) i q * del (lab z 10 w i) (conLeg (conBase z ↑i) 0 5 q)
    rw [sum_eq_zero fun q hq => _, mul_zero]
    --> ⊢ ∀ q ∈ …, … = 0
    intro q hq; /-> q : ℕ;  hq : q ∈ range (3 ^ conIons (conBase z ↑i) 0) -/ simp [h, Fin.prod_univ_five, M 0 q hq, this, e]
  --> M : ∀ (k q : ℕ), q ∈ range (3 ^ conIons (conBase z ↑i) k) → k < 2 → conLeg (conBase z ↑i) 0 1 q = conLeg (conBase z ↑i) 0 0 q ∧ conLeg (conBase z ↑i) 1 4 q = 0 ∧ conLeg (conBase z ↑i) 1 5 q = 0 ∧ 0 < conKap (conBase z ↑i) k
  --> ⊢ (long)
  simp only [lab, (L i).2.1, d0]
  refine (congrArg (· * _) (K _ (hv.1.1.1.1.2 i) _ (hv.1.1.2.2 i) _ (hv.1.2.2 i) _ (hv.1.1.1.2.2 i)).2).trans ?_
  --> ⊢ conKap (conBase z ↑i) 1 * ↑(∑ q ∈ range (3 ^ conIons (conBase z ↑i) 1), if conLeg (conBase z ↑i) 1 0 q = A.2 i ∧ conLeg (conBase z ↑i) 1 1 q = A'.2 i ∧ conLeg (conBase z ↑i) 1 2 q = U.2 i ∧ conLeg (conBase z ↑i) 1 3 q = V.2 i then 1 else 0) * del (Z.2 i) 0 = conKap (conBase z ↑i) 1 * ∑ q ∈ range (3 ^ conIons (conBase z ↑i) 1), h 1 (fun x => x.2) i q
  push_cast [mul_assoc, sum_mul]; congr! 2 with q hq
  --> q : ℕ;  hq : q ∈ range (3 ^ conIons (conBase z ↑i) 1)
  --> ⊢ (if … then 1 else 0) * del (Z.2 i) 0 = h 1 (fun x => x.2) i q
  simp only [h, Fin.prod_univ_five, del, ite_zero_mul_ite_zero]
  --> ⊢ (if (conLeg (conBase z ↑i) 1 0 q = A.2 i ∧ …) ∧ 0 = Z.2 i then 1 * 1 else 0) = if (((conLeg (conBase z ↑i) 1 (↑0) q = (![A, A', U, V, Z] 0).2 i ∧ conLeg (conBase z ↑i) 1 (↑1) q = (![A, A', U, V, Z] 1).2 i) ∧ conLeg (conBase z ↑i) 1 (↑2) q = (![A, A', U, V, Z] 2).2 i) ∧ conLeg (conBase z ↑i) 1 (↑3) q = (![A, A', U, V, Z] 3).2 i) ∧ conLeg (conBase z ↑i) 1 (↑4) q = (![A, A', U, V, Z] 4).2 i then 1 * 1 * 1 * 1 * 1 else 0
  simp [M 1 q hq, and_assoc]

end Cb.Ctr
end
end

section -- Ctr.Kernels
/-! The three fixed-point kernels. -/

namespace Cb.Ctr
open Numerics Finset
set_option maxHeartbeats 200000

def Rep (n : ℕ) (x δ : ℝ) : Prop := n < 2 ^ 64 → |n - x| ≤ δ

theorem below {x n} (h : x < n) : conBelow x n = x := if_pos h

namespace Rep
variable {a b n : ℕ} {x y δ ε : ℝ}

theorem refl (n) : Rep n n 0 := by simp [Rep]

theorem mono (h : Rep n x δ) (e : x = y) (l : δ ≤ ε) : Rep n y ε := fun k => e ▸ (h k).trans l

theorem guard (h : a ≤ b → b < 2 ^ 64 → Rep n x δ) : Rep (conIf a b n) x δ := by
  unfold conIf; split_ifs with k
  --> k : a ≤ b ∧ b ≤ 18446744073709551615  ⊢ Rep n x δ
  exacts [h k.1 (by omega), by simp [Rep]]

theorem add (h : Rep a x δ) (k : Rep b y ε) : Rep (a + b) (x + y) (δ + ε) := fun _ => by
  --> ⊢ |↑(a + b) - (x + y)| ≤ δ + ε
  grw [Nat.cast_add, add_sub_add_comm, abs_add_le, h (by omega), k (by omega)]

theorem add0 (h : Rep a x 0) (k : Rep b y 0) : Rep (a + b) (x + y) 0 := by simpa using h.add k

theorem sub (h : Rep a x δ) (k : Rep b y ε) : Rep (conIf b a (a - b)) (x - y) (δ + ε) := guard fun l m _ => by
  --> ⊢ |↑(a - b) - (x - y)| ≤ δ + ε
  grw [Nat.cast_sub l, sub_sub_sub_comm, abs_sub, h m, k (by omega)]

theorem mul (h : Rep a x δ) (k : 0 < n) : Rep (n * a) (n * x) (n * δ) := fun l => by
  --> ⊢ |↑(n * a) - ↑n * x| ≤ ↑n * δ
  grw [Nat.cast_mul, ← mul_sub, abs_mul, h ((Nat.le_mul_of_pos_left a k).trans_lt l), Nat.abs_cast]

theorem sum {s : Finset ℕ} {f : ℕ → ℕ} {x δ : ℕ → ℝ} (h : ∀ j ∈ s, Rep (f j) (x j) (δ j)) : Rep (∑ j ∈ s, f j) (∑ j ∈ s, x j) (∑ j ∈ s, δ j) := by
  induction s using Finset.induction with
  --> h : ∀ j ∈ ∅, Rep (f j) (x j) (δ j)  ⊢ Rep (∑ j ∈ ∅, f j) (∑ j ∈ ∅, x j) (∑ j ∈ ∅, δ j)
  | empty => simp [Rep]
  --> a✝² : ℕ;  a✝¹ : a✝² ∉ s✝
  --> a✝ : (∀ j ∈ s✝, Rep (f j) (x j) (δ j)) → Rep (∑ j ∈ s✝, f j) (∑ j ∈ s✝, x j) (∑ j ∈ s✝, δ j)
  --> h : ∀ j ∈ insert a✝² s✝, Rep (f j) (x j) (δ j)
  --> ⊢ Rep (∑ j ∈ insert a✝² s✝, f j) (∑ j ∈ insert a✝² s✝, x j) (∑ j ∈ insert a✝² s✝, δ j)
  | insert => simp_all [add]

theorem half (h : Rep a x 0.501) : Rep (conIf 0 a (a / 2)) (x / 2 - 1 / 4) 0.501 := guard fun _ l _ => by
  --> ⊢ |↑(a / 2) - (x / 2 - 1 / 4)| ≤ 0.501
  have : 2 * (a / 2) ≤ a ∧ a ≤ 2 * (a / 2) + 1 := by omega
  generalize a / 2 = b at *; rify at this; obtain ⟨_, _⟩ := abs_le.1 (h l); rw [abs_le]; /-> b : ℕ;  x✝ : b < 2 ^ 64;  this : 2 * ↑b ≤ ↑a ∧ ↑a ≤ 2 * ↑b + 1;  left✝ : -0.501 ≤ ↑a - x;  right✝ : ↑a - x ≤ 0.501  ⊢ -0.501 ≤ ↑b - (x / 2 - 1 / 4) ∧ ↑b - (x / 2 - 1 / 4) ≤ 0.501 -/ constructor <;> linarith

theorem limbs (a : ℕ) : ((a / 4294967296 : ℕ) : ℝ) = (a - (a % 4294967296 : ℕ)) / 2 ^ 32 := by
  have := a.div_add_mod 4294967296
  --> this : 4294967296 * (a / 4294967296) + a % 4294967296 = a
  generalize a / _ = b, a % _ = c at *; rify at this; /-> b c : ℕ;  this : 4294967296 * ↑b + ↑c = ↑a  ⊢ ↑b = (↑a - ↑c) / 2 ^ 32 -/ linarith

theorem limb (a : ℕ) : ((a % 4294967296 : ℕ) : ℝ) ∈ Set.Icc 0 (2 ^ 32) := ⟨by simp, by norm_cast; /-> ⊢ a % 4294967296 ≤ 2 ^ 32 -/ omega⟩

theorem limb2 (a b : ℕ) : ((a % 4294967296 : ℕ) * (b % 4294967296 : ℕ) : ℝ) ∈ Set.Icc 0 (2 ^ 32 * 2 ^ 32) :=
  ⟨by positivity, by grw [(limb a).2, (limb b).2]⟩

theorem hi (h : Rep a x 0) (k : Rep b y 0) : Rep (conHi a b n) (x * y / 2 ^ 64 + n / 2 ^ 32 - 1 / 2) 0.501 := guard fun _ l => guard fun _ m _ => by
  --> ⊢ |↑(a / 4294967296 * (b / 4294967296) + (a / 4294967296 * (b % 4294967296) + a % 4294967296 * (b / 4294967296) + (a % 4294967296 * (b % 4294967296) / 4294967296 + n)) / 4294967296) - (x * y / 2 ^ 64 + ↑n / 2 ^ 32 - 1 / 2)| ≤ 0.501
  rw [← eq_of_abs_sub_nonpos (h l), ← eq_of_abs_sub_nonpos (k m), abs_le]
  --> ⊢ -0.501 ≤ … - (↑a * ↑b / 2 ^ 64 + ↑n / 2 ^ 32 - 1 / 2) ∧ ↑(a / 4294967296 * (b / 4294967296) + (a / 4294967296 * (b % 4294967296) + a % 4294967296 * (b / 4294967296) + (a % 4294967296 * (b % 4294967296) / 4294967296 + n)) / 4294967296) - (↑a * ↑b / 2 ^ 64 + ↑n / 2 ^ 32 - 1 / 2) ≤ 0.501
  obtain ⟨_, _⟩ := limb (a % 4294967296 * (b % 4294967296))
  --> left✝ : 0 ≤ ↑(a % 4294967296 * (b % 4294967296) % 4294967296)
  --> right✝ : ↑(a % 4294967296 * (b % 4294967296) % 4294967296) ≤ 2 ^ 32
  obtain ⟨_, _⟩ := limb (a / 4294967296 * (b % 4294967296) + a % 4294967296 * (b / 4294967296) + (a % 4294967296 * (b % 4294967296) / 4294967296 + n))
  --> left✝ : 0 ≤ ↑((a / 4294967296 * (b % 4294967296) + a % 4294967296 * (b / 4294967296) + (a % 4294967296 * (b % 4294967296) / 4294967296 + n)) % 4294967296)
  --> right✝ : ↑((a / 4294967296 * (b % 4294967296) + a % 4294967296 * (b / 4294967296) + (a % 4294967296 * (b % 4294967296) / 4294967296 + n)) % 4294967296) ≤ 2 ^ 32
  push_cast [limbs]; constructor <;> linarith

theorem term (h : Rep a (2 ^ 63 + x) δ) (k : |(if b % 2 = 0 then b else -b : ℝ) - y| ≤ 2) :
    Rep (conTerm a b) (b / 2 - 3 / 2 + y * x / 2 ^ 64) (5 / 2 + (b + (b + 2) * δ) / 2 ^ 64) := guard fun _ l _ => by
  --> ⊢ |↑((if b % 2 = 0 then a else 18446744073709551615 - a) / 4294967296 * (b / 4294967296) + ((if b % 2 = 0 then a else 18446744073709551615 - a) / 4294967296 * (b % 4294967296) / 4294967296 + (if b % 2 = 0 then a else 18446744073709551615 - a) % 4294967296 * (b / 4294967296) / 4294967296)) - (↑b / 2 - 3 / 2 + y * x / 2 ^ 64)| ≤ 5 / 2 + (↑b + (↑b + 2) * δ) / 2 ^ 64
  have A : |y * (a - (2 ^ 63 + x))| ≤ (b + 2) * δ := by grw [abs_mul, show |y| ≤ b + 2 by have := b.cast_nonneg (α := ℝ); grind, h l]
  have B := (abs_mul ..).trans_le (mul_le_mul k (show |(a - 2 ^ 63 : ℝ)| ≤ 2 ^ 63 by
    rify at l; have := a.cast_nonneg (α := ℝ); grind) (abs_nonneg _) two_pos.le)
  --> B : |((if b % 2 = 0 then ↑b else -↑b) - y) * (↑a - 2 ^ 63)| ≤ 2 * 2 ^ 63
  generalize e : (if b % 2 = 0 then a else 18446744073709551615 - a) = f
  --> f : ℕ;  e : (if b % 2 = 0 then a else 18446744073709551615 - a) = f
  --> ⊢ |↑(f / 4294967296 * (b / 4294967296) + (f / 4294967296 * (b % 4294967296) / 4294967296 + f % 4294967296 * (b / 4294967296) / 4294967296)) - (↑b / 2 - 3 / 2 + y * x / 2 ^ 64)| ≤ …
  obtain ⟨_, _⟩ := limb2 f b
  --> left✝ : 0 ≤ ↑(f % 4294967296) * ↑(b % 4294967296)
  --> right✝ : ↑(f % 4294967296) * ↑(b % 4294967296) ≤ 2 ^ 32 * 2 ^ 32
  obtain ⟨_, _⟩ := limb (f / 4294967296 * (b % 4294967296))
  --> left✝ : 0 ≤ ↑(f / 4294967296 * (b % 4294967296) % 4294967296)
  --> right✝ : ↑(f / 4294967296 * (b % 4294967296) % 4294967296) ≤ 2 ^ 32
  obtain ⟨_, _⟩ := limb (f % 4294967296 * (b / 4294967296))
  --> left✝ : 0 ≤ ↑(f % 4294967296 * (b / 4294967296) % 4294967296)
  --> right✝ : ↑(f % 4294967296 * (b / 4294967296) % 4294967296) ≤ 2 ^ 32
  apply congrArg fun n : ℕ => (n * b : ℝ) at e
  --> e : ↑(if b % 2 = 0 then a else 18446744073709551615 - a) * ↑b = ↑f * ↑b
  push_cast [limbs, abs_le, show a ≤ 18446744073709551615 by omega] at e A B ⊢
  --> e : (if b % 2 = 0 then ↑a else 18446744073709551615 - ↑a) * ↑b = ↑f * ↑b
  --> A : -((↑b + 2) * δ) ≤ y * (↑a - (2 ^ 63 + x)) ∧ y * (↑a - (2 ^ 63 + x)) ≤ (↑b + 2) * δ
  --> B : -(2 * 2 ^ 63) ≤ … ∧ ((if b % 2 = 0 then ↑b else -↑b) - y) * (↑a - 2 ^ 63) ≤ 2 * 2 ^ 63  ⊢ (long)
  split_ifs at e B <;> constructor <;> linarith

end Rep

variable {size last i : ℕ} (F : _root_.Ctr.Plan.facts) (G : _root_.Ctr.Fast.facts)

theorem dot {u x n a b} {W : conWeights u} (D : conDot n x W.w W.rest) (ha : a < n) (hb : b < 8192) {X U : ℕ → ℝ} {δ : ℕ}
    (hx : ∀ t < 81, Rep (x (81 * a + t)) (2 ^ 63 + X t) (conAlpha t * δ)) (hu : ∀ t < 81, Rep (u (81 * b + t)) (2 ^ 63 + 2 * U t) 0) :
    Rep (D.out a b) (2 ^ 63 + (∑ t ∈ range 81, X t * U t) / W.inv b) (δ * W.norm b + 210) := by
  have e (k) (h : k ≤ 9) : ∑ t ∈ range k, D.nine (81 * a + 9 * t) (81 * b + 9 * t) = ∑ t ∈ range (9 * k), conTerm (x (81 * a + t)) (W.w (81 * b + t)) := by
    induction k with
    --> h : 0 ≤ 9  ⊢ ∑ t ∈ range 0, … = ∑ t ∈ range (9 * 0), …
    | zero => rfl
    --> ih : k ≤ 9 → ∑ t ∈ range k, D.nine (81 * a + 9 * t) (81 * b + 9 * t) = ∑ t ∈ range (9 * k), conTerm (x (81 * a + t)) (W.w (81 * b + t))
    --> h : k + 1 ≤ 9  ⊢ ∑ t ∈ range (k + 1), … = ∑ t ∈ range (9 * (k + 1)), …
    | succ k ih => rw [sum_range_succ, ih (by omega)]; /-> ⊢ ∑ t ∈ range (9 * k), … + D.nine (81 * a + 9 * k) (81 * b + 9 * k) = ∑ t ∈ range (9 * (k + 1)), conTerm (x (81 * a + t)) (W.w (81 * b + t)) -/ simp (disch := omega) only [D.nine_eq, below, Nat.mul_succ, sum_range_succ, add_assoc]
  rw [D.out_eq, e 9 le_rfl, W.rest_eq, W.norm_eq, W.inv_eq]
  --> ⊢ Rep (∑ t ∈ range (9 * 9), conTerm (x (81 * a + t)) (W.w (81 * b + t)) + let s := ∑ t ∈ range 81, W.w (81 * b + t); conIf 0 s (9223372036854775930 - s / 2)) (2 ^ 63 + (∑ t ∈ range 81, X t * U t) / (147573952589676412928 / ↑(W.mul b))) (↑δ * ↑((∑ t ∈ range 81, conAlpha t * (W.w (81 * b + t) / 4294967296 + 2)) / 4294967296 + 1) + 210)
  generalize hs : ∑ t ∈ range 81, W.w (81 * b + t) = s
  --> s : ℕ;  hs : ∑ t ∈ range 81, W.w (81 * b + t) = s  ⊢ Rep (… + let s := s; …) … …
  generalize hr : ∑ t ∈ range 81, conAlpha t * _ = r
  --> r : ℕ;  hr : ∑ t ∈ range 81, conAlpha t * (W.w (81 * b + t) / 4294967296 + 2) = r
  --> ⊢ Rep … … (↑δ * ↑(r / 4294967296 + 1) + 210)
  intro L
  --> L : (∑ t ∈ range (9 * 9), conTerm (x (81 * a + t)) (W.w (81 * b + t)) + let s := s; conIf 0 s (9223372036854775930 - s / 2)) < 2 ^ 64
  --> ⊢ |↑… - …| ≤ ↑δ * ↑(r / 4294967296 + 1) + 210
  have l : s < 2 ^ 64 := by simp only [conIf] at L; /-> L : (… + if 0 ≤ s ∧ s ≤ 18446744073709551615 then 9223372036854775930 - s / 2 else 4294967296 * 4294967296) < 2 ^ 64 -/ split_ifs at L <;> omega
  have R : Rep (conIf 0 s (9223372036854775930 - s / 2)) (2 ^ 63 + (243 - s) / 2) 1 := .guard fun _ _ _ => by
    --> x✝² : 0 ≤ s;  x✝ : 9223372036854775930 - s / 2 < 2 ^ 64
    --> ⊢ |↑(9223372036854775930 - s / 2) - (2 ^ 63 + (243 - ↑s) / 2)| ≤ 1
    generalize h : _ - s / 2 = c
    --> c : ℕ;  h : 9223372036854775930 - s / 2 = c  ⊢ |↑c - (2 ^ 63 + (243 - ↑s) / 2)| ≤ 1
    have : 2 ^ 64 + 244 ≤ 2 * c + s ∧ 2 * c + s ≤ 2 ^ 64 + 245 := by omega
    rify at this; rw [abs_le]; /-> this : 2 ^ 64 + 244 ≤ 2 * ↑c + ↑s ∧ 2 * ↑c + ↑s ≤ 2 ^ 64 + 245  ⊢ -1 ≤ ↑c - (2 ^ 63 + (243 - ↑s) / 2) ∧ ↑c - (2 ^ 63 + (243 - ↑s) / 2) ≤ 1 -/ constructor <;> linarith
  refine ((Rep.sum fun t ht => (hx t (mem_range.1 ht)).term (y := W.mul b * U t / 8) ?_).add R).mono ?_ ?_ L
  --> t : ℕ;  ht : t ∈ range 81
  --> ⊢ |(if W.w (81 * b + t) % 2 = 0 then ↑(W.w (81 * b + t)) else -↑(W.w (81 * b + t))) - ↑(W.mul b) * U t / 8| ≤ 2
  · have k := (single_le_sum (fun _ _ => Nat.zero_le _) ht).trans_lt (hs.trans_lt l)
    --> k : W.w (81 * b + t) < 2 ^ 64
    rw [mem_range] at ht
    --> ht : t < 81
    simp only [W.w_eq, W.mag_eq, conIf, show (81 * b + t) / 81 = b by omega] at k ⊢
    --> k : (if 0 ≤ u (81 * b + t) ∧ u (81 * b + t) ≤ 18446744073709551615 then ((max (u (81 * b + t)) 9223372036854775808 - min (u (81 * b + t)) 9223372036854775808) / 16 * W.mul b + (max (u (81 * b + t)) 9223372036854775808 - min (u (81 * b + t)) 9223372036854775808) % 16 * W.mul b / 16) / 2 * 2 + (1 - u (81 * b + t) / 9223372036854775808) else 4294967296 * 4294967296) < 2 ^ 64
    --> ⊢ (long)
    have h := hu t ht
    --> h : Rep (u (81 * b + t)) (2 ^ 63 + 2 * U t) 0  ⊢ (long)
    generalize u _ = v, W.mul b = m, U t = y at h k ⊢; clear * - h k
    --> v m : ℕ;  y : ℝ;  h : Rep v (2 ^ 63 + 2 * y) 0
    --> k : (if 0 ≤ v ∧ v ≤ 18446744073709551615 then ((max v 9223372036854775808 - min v 9223372036854775808) / 16 * m + (max v 9223372036854775808 - min v 9223372036854775808) % 16 * m / 16) / 2 * 2 + (1 - v / 9223372036854775808) else 4294967296 * 4294967296) < 2 ^ 64
    --> ⊢ (long)
    have l : v < 2 ^ 64 := by split_ifs at k <;> omega
    replace h := congrArg (· * (m : ℝ)) (eq_of_abs_sub_nonpos (h l))
    --> h : ↑v * ↑m = (2 ^ 63 + 2 * y) * ↑m  ⊢ (long)
    rw [if_pos (show _ ∧ _ by omega)]
    generalize hg : max v _ - _ = g
    --> g : ℕ;  hg : max v 9223372036854775808 - min v 9223372036854775808 = g
    --> ⊢ |(if ((g / 16 * m + g % 16 * m / 16) / 2 * 2 + (1 - v / 9223372036854775808)) % 2 = 0 then ↑((g / 16 * m + g % 16 * m / 16) / 2 * 2 + (1 - v / 9223372036854775808)) else -↑((g / 16 * m + g % 16 * m / 16) / 2 * 2 + (1 - v / 9223372036854775808))) - ↑m * y / 8| ≤ 2
    generalize hw : _ * 2 + (1 - v / _) = w
    --> w : ℕ;  hw : (g / 16 * m + g % 16 * m / 16) / 2 * 2 + (1 - v / 9223372036854775808) = w
    --> ⊢ |(if w % 2 = 0 then ↑w else -↑w) - ↑m * y / 8| ≤ 2
    have : g * m = 16 * (g / 16 * m) + g % 16 * m := by nth_rw 1 [← g.div_add_mod 16]; /-> ⊢ (16 * (g / 16) + g % 16) * m = 16 * (g / 16 * m) + g % 16 * m -/ ring
    have : 16 * w ≤ g * m + 32 ∧ g * m ≤ 16 * w + 32 := by omega
    split_ifs
    --> h✝ : w % 2 = 0  ⊢ |↑w - ↑m * y / 8| ≤ 2
    on_goal 1 => have e : v = g + 2 ^ 63 := by omega
    on_goal 2 => have e : v + g = 2 ^ 63 := by omega
    all_goals apply congrArg (· * m) at e; rify at e this; rw [abs_le]; constructor <;> linarith
  --> ⊢ ∑ j ∈ range 81, (↑(W.w (81 * b + j)) / 2 - 3 / 2 + ↑(W.mul b) * U j / 8 * X j / 2 ^ 64) + (2 ^ 63 + (243 - ↑s) / 2) = 2 ^ 63 + …
  · simp only [sum_add_distrib, sum_sub_distrib, ← sum_div, ← Nat.cast_sum, hs, div_mul_eq_mul_div, mul_assoc, ← mul_sum, mul_comm (U _)]
    --> ⊢ ↑s / 2 - (∑ i ∈ range 81, 3) / 2 + (↑(W.mul b) * ∑ i ∈ range 81, X i * U i) / 8 / 2 ^ 64 + (2 ^ 63 + (243 - ↑s) / 2) = …
    simp [div_div_eq_mul_div]; /-> ⊢ ↑s / 2 - 81 * 3 / 2 + … + (2 ^ 63 + (243 - ↑s) / 2) = 2 ^ 63 + (∑ t ∈ range 81, X t * U t) * ↑(W.mul b) / 147573952589676412928 -/ ring
  --> ⊢ ∑ j ∈ range 81, (5 / 2 + (↑(W.w (81 * b + j)) + (↑(W.w (81 * b + j)) + 2) * (↑(conAlpha j) * ↑δ)) / 2 ^ 64) + 1 ≤ ↑δ * ↑(r / 4294967296 + 1) + 210
  have : ∑ t ∈ range 81, (W.w (81 * b + t) + 2) * conAlpha t ≤ r * 2 ^ 32 := by
    rw [← hr, sum_mul]; gcongr 1; rw [mul_comm, mul_assoc]; gcongr; /-> t : ℕ;  a✝ : t ∈ range 81  ⊢ W.w (81 * b + t) + 2 ≤ (W.w (81 * b + t) / 4294967296 + 2) * 2 ^ 32 -/ omega
  replace := this.trans (show _ ≤ (r / 4294967296 + 1) * 2 ^ 64 by omega)
  --> this : ∑ t ∈ range 81, (W.w (81 * b + t) + 2) * conAlpha t ≤ (r / 4294967296 + 1) * 2 ^ 64
  generalize r / _ + 1 = r at this ⊢; rify at this l
  --> hr : ∑ t ∈ range 81, conAlpha t * (W.w (81 * b + t) / 4294967296 + 2) = r✝
  --> this : ∑ x ∈ range 81, (↑(W.w (81 * b + x)) + 2) * ↑(conAlpha x) ≤ ↑r * 2 ^ 64;  l : ↑s < 2 ^ 64
  --> ⊢ … ≤ ↑δ * ↑r + 210
  simp only [sum_add_distrib, ← sum_div, ← Nat.cast_sum, hs, ← mul_assoc, ← sum_mul]
  --> ⊢ (∑ i ∈ range 81, 5) / 2 + (↑s + (∑ i ∈ range 81, (↑(W.w (81 * b + i)) + 2) * ↑(conAlpha i)) * ↑δ) / 2 ^ 64 + 1 ≤ ↑δ * ↑r + 210
  grw [this]; simp; /-> ⊢ 81 * 5 / 2 + (↑s + ↑r * 2 ^ 64 * ↑δ) / 2 ^ 64 + 1 ≤ ↑δ * ↑r + 210 -/ linarith

include F

theorem src_lt {z m a j} (hj : j < conCnt (conRow z m a)) (hz : z < 4 := by omega) (hm : m < 20 := by omega) :
    conSrc (2 * (conAt (conRow z m a) + j)) < conN z (m - 1) ∧ conSrc (2 * (conAt (conRow z m a) + j) + 1) < conN z (conIn m 1) :=
  have h := ((row_ok F hz hm a).2 j hj).2.2.2
  ⟨(h 0 two_pos).1, (h 1 one_lt_two).1⟩

theorem ball {z m x} (B : conBall z m x) {X : ℕ → ℕ → ℝ} (h : ∀ u < conN z (m - 1), ∀ v, |x u v 0 - X u v| ≤ x u v 1) {a}
    (hz : z < 4 := by omega) (hm : m < 20 := by omega) : |B.out a 0 - conAp X (conRow z m a)| ≤ B.out a 1 := by
  simp only [B.out_eq, if_true, one_ne_zero, if_false, conAp, ← sum_sub_distrib, ← mul_sub]
  --> ⊢ |∑ x_1 ∈ range (conCnt (conRow z m a)), conCo (conAt (conRow z m a) + x_1) * (x (conSrc (2 * (conAt (conRow z m a) + x_1))) (conSrc (2 * (conAt (conRow z m a) + x_1) + 1)) 0 - X (conSrc (2 * (conAt (conRow z m a) + x_1))) (conSrc (2 * (conAt (conRow z m a) + x_1) + 1)))| ≤ conAbs (fun u v => x u v 1) (conRow z m a)
  exact (abs_sum_le_sum_abs ..).trans (sum_le_sum fun j hj => by grw [abs_mul, h _ (src_lt F (mem_range.1 hj)).1])

include G

theorem lin {mask row base x} (L : conLin mask size last row base x) (z k m a) (X δ : ℕ → ℝ)
    (hx : ∀ o s, o ≤ (if k = 1 then 6545 else 0) → o + s < conN (2 * z) m → Rep (x (base i (6561 * o)) s) (2 ^ 59 + X (o + s)) (δ (o + s)))
    (h : z < 2 ∧ a < conN (2 * z) (m + 1) ∧ row i = 13122 * k + 6561 * z + a := by simp only [Nat.reduceAdd, Nat.reduceMul]; omega)
    (hk : k < 6 ∧ m < 19 ∧ conPass k = m + 1 ∧ mask = if k = 1 then 16 else 8192 := by decide) :
    Rep (L.out i) (conMid k + conGain k * conAp (fun u _ => X u) (conRow (2 * z) (m + 1) a)) (conGain k * conAbs (fun u _ => δ u) (conRow (2 * z) (m + 1) a)) := by
  obtain ⟨hk, m2, hm, M⟩ := hk
  --> hk : k < 6;  m2 : m < 19;  hm : conPass k = m + 1;  M : mask = if k = 1 then 16 else 8192
  obtain ⟨l, c, w0, w1, w2, w3, o, T⟩ := G.1 z h.1 k hk a (hm ▸ h.2.1)
  --> l : a < 6561
  --> c : conCnt (conRow (2 * z) (conPass k) a) = 1 ∨ conCnt (conRow (2 * z) (conPass k) a) = 2 ∨ conCnt (conRow (2 * z) (conPass k) a) = 4 ∨ conCnt (conRow (2 * z) (conPass k) a) = 8 ∨ conCnt (conRow (2 * z) (conPass k) a) = 16
  --> w0 : conDesc (8 * (13122 * k + 6561 * z + a)) % 256 = conCnt (conRow (2 * z) (conPass k) a)
  --> w1 : conDesc (8 * (13122 * k + 6561 * z + a)) / 256 = 6561 * conFrom k (conRow (2 * z) (conPass k) a)
  --> w2 : conFrom k (conRow (2 * z) (conPass k) a) ≤ 6545
  --> w3 : 0 < conDesc (8 * (13122 * k + 6561 * z + a) + 2) ∧ conDesc (8 * (13122 * k + 6561 * z + a) + 2) * conDesc (8 * (13122 * k + 6561 * z + a) + 3) = conMid k
  --> o : conDesc (8 * (13122 * k + 6561 * z + a) + 1) = 576460752303423488 * conCnt (conRow (2 * z) (conPass k) a) ∨ conDesc (8 * (13122 * k + 6561 * z + a) + 1) = 0 ∧ conCnt (conRow (2 * z) (conPass k) a) ≠ 1
  have S (j hj) := (@src_lt F (2 * z) (m + 1) a j hj (by omega) (by omega)).1
  --> S : ∀ j < conCnt (conRow (2 * z) (m + 1) a), conSrc (2 * (conAt (conRow (2 * z) (m + 1) a) + j)) < conN (2 * z) (m + 1 - 1)
  simp only [hm, ← h.2.2, ← M] at c w0 w1 w2 w3 o T
  --> c : conCnt (conRow (2 * z) (m + 1) a) = 1 ∨ conCnt (conRow (2 * z) (m + 1) a) = 2 ∨ conCnt (conRow (2 * z) (m + 1) a) = 4 ∨ conCnt (conRow (2 * z) (m + 1) a) = 8 ∨ conCnt (conRow (2 * z) (m + 1) a) = 16
  --> w0 : conDesc (8 * row i) % 256 = conCnt (conRow (2 * z) (m + 1) a)
  --> w1 : conDesc (8 * row i) / 256 = 6561 * conFrom k (conRow (2 * z) (m + 1) a)
  --> w2 : conFrom k (conRow (2 * z) (m + 1) a) ≤ 6545
  --> w3 : 0 < conDesc (8 * row i + 2) ∧ conDesc (8 * row i + 2) * conDesc (8 * row i + 3) = conMid k
  --> o : conDesc (8 * row i + 1) = 576460752303423488 * conCnt (conRow (2 * z) (m + 1) a) ∨ conDesc (8 * row i + 1) = 0 ∧ conCnt (conRow (2 * z) (m + 1) a) ≠ 1
  --> T : ∀ j_1 < conCnt (conRow (2 * z) (m + 1) a), (↑(conGain k) * conCo (conAt (conRow (2 * z) (m + 1) a) + j_1) = ↑(conDesc (8 * row i + 2)) * if j_1 % 2 = 1 ∧ conDesc (8 * row i + 1) = 0 then -1 else 1) ∧ conSrc (2 * (conAt (conRow (2 * z) (m + 1) a) + j_1)) = conFrom k (conRow (2 * z) (m + 1) a) + conDesc (8 * row i + (4 + j_1 % 2 + j_1 / 8 * 2)) / 65536 ^ (j_1 / 2 % 4) % mask
  simp only [L.out_eq, below (show 8 * row i < 629849 by omega), w0, w1, conAp, conAbs, mul_sum]
  generalize conRow _ _ _ = r, 8 * row i = p at *
  --> r p : ℕ;  S : ∀ j < conCnt r, conSrc (2 * (conAt r + j)) < conN (2 * z) (m + 1 - 1)
  --> c : conCnt r = 1 ∨ conCnt r = 2 ∨ conCnt r = 4 ∨ conCnt r = 8 ∨ conCnt r = 16
  --> w0 : conDesc p % 256 = conCnt r;  w1 : conDesc p / 256 = 6561 * conFrom k r;  w2 : conFrom k r ≤ 6545
  --> w3 : 0 < conDesc (p + 2) ∧ conDesc (p + 2) * conDesc (p + 3) = conMid k
  --> o : conDesc (p + 1) = 576460752303423488 * conCnt r ∨ conDesc (p + 1) = 0 ∧ conCnt r ≠ 1
  --> T : ∀ j_1 < conCnt r, (↑(conGain k) * conCo (conAt r + j_1) = ↑(conDesc (p + 2)) * if j_1 % 2 = 1 ∧ conDesc (p + 1) = 0 then -1 else 1) ∧ conSrc (2 * (conAt r + j_1)) = conFrom k r + conDesc (p + (4 + j_1 % 2 + j_1 / 8 * 2)) / 65536 ^ (j_1 / 2 % 4) % mask
  --> ⊢ (long)
  have R (j) (hj : j ∈ range (conCnt r)) := hx _ _ (by unfold conFrom at *; grind only) ((T j (mem_range.1 hj)).2 ▸ S j (mem_range.1 hj))
  --> R : ∀ j ∈ range (conCnt r), Rep (x (base i (6561 * conFrom k r)) (conDesc (p + (4 + j % 2 + j / 8 * 2)) / 65536 ^ (j / 2 % 4) % mask)) (2 ^ 59 + X (conFrom k r + conDesc (p + (4 + j % 2 + j / 8 * 2)) / 65536 ^ (j / 2 % 4) % mask)) (δ (conFrom k r + conDesc (p + (4 + j % 2 + j / 8 * 2)) / 65536 ^ (j / 2 % 4) % mask))
  --> ⊢ (long)
  let N (j) := j % 2 = 1 ∧ conDesc (p + 1) = 0
  have := (((Rep.sum fun j h => R j (filter_subset (¬N ·) _ h)).add (.refl (conDesc (p + 3)))).sub
    ((Rep.sum fun j h => R j (filter_subset N _ h)).add (.refl (conDesc (p + 1))))).mul w3.1
  refine (congrArg (Rep · _ _) ?_).mp (this.mono ?_ (le_of_eq ?_)) <;> clear * - c o T w3 <;> simp only [sum_filter, N]
  · refine congrArg _ (congrArg₂ (fun a b => conIf b a (a - b)) ?_ ?_) <;> generalize conDesc (p + 1) = v <;> cases v <;>
      rcases c with c | c | c | c | c <;> simp [c, sum_range_succ, conHalf] <;> omega
  · have : conDesc (p + 1) = ∑ j ∈ range (conCnt r), (if N j then -2 ^ 59 else 2 ^ 59 : ℝ) := by
      rcases o with o | o
      --> o : conDesc (p + 1) = 576460752303423488 * conCnt r
      · norm_num [N, o, mul_comm, show conCnt r ≠ 0 by omega]
      --> o : conDesc (p + 1) = 0 ∧ conCnt r ≠ 1
      rcases c.resolve_left o.2 with c | c | c | c <;> simp [N, o, c, sum_range_succ]
    rw [← w3.2, this, ← sum_add_distrib, add_sub_right_comm, ← sum_sub_distrib, mul_add, mul_sum, add_comm, Nat.cast_mul]
    refine congrArg _ (sum_congr rfl fun j hj => ?_)
    --> j : ℕ;  hj : j ∈ range (conCnt r)  ⊢ (long)
    simp only [← mul_assoc, T j (mem_range.1 hj), N]; split_ifs <;> ring
  simp only [add_zero, ← sum_add_distrib, mul_sum]
  --> ⊢ ∑ i ∈ range (conCnt r), ↑(conDesc (p + 2)) * ((if ¬(i % 2 = 1 ∧ conDesc (p + 1) = 0) then δ (conFrom k r + conDesc (p + (4 + i % 2 + i / 8 * 2)) / 65536 ^ (i / 2 % 4) % mask) else 0) + if i % 2 = 1 ∧ conDesc (p + 1) = 0 then δ (conFrom k r + conDesc (p + (4 + i % 2 + i / 8 * 2)) / 65536 ^ (i / 2 % 4) % mask) else 0) = ∑ i ∈ range (conCnt r), ↑(conGain k) * (|conCo (conAt r + i)| * δ (conSrc (2 * (conAt r + i))))
  refine sum_congr rfl fun j hj => ?_
  --> j : ℕ;  hj : j ∈ range (conCnt r)
  --> ⊢ ↑(conDesc (p + 2)) * ((if ¬(j % 2 = 1 ∧ conDesc (p + 1) = 0) then δ (conFrom k r + conDesc (p + (4 + j % 2 + j / 8 * 2)) / 65536 ^ (j / 2 % 4) % mask) else 0) + if j % 2 = 1 ∧ conDesc (p + 1) = 0 then δ (conFrom k r + conDesc (p + (4 + j % 2 + j / 8 * 2)) / 65536 ^ (j / 2 % 4) % mask) else 0) = ↑(conGain k) * (|conCo (conAt r + j)| * δ (conSrc (2 * (conAt r + j))))
  rw [← mul_assoc, ← Nat.abs_cast (conGain k), ← abs_mul]
  --> ⊢ … = |↑(conGain k) * conCo (conAt r + j)| * δ (conSrc (2 * (conAt r + j)))
  simp only [T j (mem_range.1 hj)]; /-> ⊢ … = |↑(conDesc (p + 2)) * if j % 2 = 1 ∧ conDesc (p + 1) = 0 then -1 else 1| * δ (conFrom k r + conDesc (p + (4 + j % 2 + j / 8 * 2)) / 65536 ^ (j / 2 % 4) % mask) -/ split_ifs <;> simp

theorem quad {rows x y less a b p} (K : conQuad size last rows x y less) {X : ℕ → ℝ} {L ε}
    (hx : ∀ s < 4096, Rep (conBoth x y a b s) (X s) 0) (hl : Rep (less (6561 * a + p) + less (6561 * b + p)) L ε)
    (h : a < 578 ∧ b < 578 ∧ i % 6561 = p ∧ rows (i / 6561) % 4294967296 = a ∧ rows (i / 6561) / 4294967296 = b) :
    Rep (K.out i) (9 * 2 ^ 59 - L + conAp (X · * X · - 2 ^ 124) (conRow 2 16 p) / 2 ^ 65) (((conCnt (conRow 2 16 p) + 1) / 2 : ℕ) * 0.501 + ε) := by
  have hp : p < 6561 := by omega
  obtain ⟨c, T⟩ := G.2.2.1 p hp
  --> c : conCnt (conRow 2 16 p) = 1 ∨ conCnt (conRow 2 16 p) = 2 ∨ conCnt (conRow 2 16 p) = 4 ∨ conCnt (conRow 2 16 p) = 8 ∨ conCnt (conRow 2 16 p) = 16
  --> T : ∀ j_1 < conCnt (conRow 2 16 p), conCo (conAt (conRow 2 16 p) + j_1) = 1 ∧ conSrc (2 * (conAt (conRow 2 16 p) + j_1) + 1) = conSrc (2 * (conAt (conRow 2 16 p) + (conCnt (conRow 2 16 p) - 1 - j_1)))
  have S (j hj) := @src_lt F 2 16 p j hj (by simp) (by simp)
  --> S : ∀ j < conCnt (conRow 2 16 p), conSrc (2 * (conAt (conRow 2 16 p) + j)) < conN 2 (16 - 1) ∧ conSrc (2 * (conAt (conRow 2 16 p) + j) + 1) < conN 2 (conIn 16 1)
  have P (k) (hk : k % 6561 = 0) := conPair.eq_1 (p + k)
  --> P : ∀ (k : ℕ), k % 6561 = 0 → conPair (p + k) = if p + k < 6561 then 576460752303423488 * conCnt (conRow 2 16 ((p + k) % 6561)) - 1 else conSrc (2 * (conAt (conRow 2 16 ((p + k) % 6561)) + ((p + k) / 6561 - 1))) + 4503599627370496 * conSrc (2 * (conAt (conRow 2 16 ((p + k) % 6561)) + ((p + k) / 6561 - 1)) + 1)
  simp +contextual [conIn, G.2.2.2.2.2.1, Nat.add_mod, Nat.mod_eq_of_lt hp] at S P
  --> S : ∀ j < conCnt (conRow 2 16 p), … < 4096 ∧ … < 4096
  --> P : ∀ (k : ℕ), k % 6561 = 0 → conPair (p + k) = if p + k < 6561 then 576460752303423488 * conCnt (conRow 2 16 p) - 1 else conSrc (2 * (conAt (conRow 2 16 p) + ((p + k) / 6561 - 1))) + 4503599627370496 * conSrc (2 * (conAt (conRow 2 16 p) + ((p + k) / 6561 - 1)) + 1)
  generalize conRow 2 16 p = r at *
  --> r : ℕ;  c : conCnt r = 1 ∨ conCnt r = 2 ∨ conCnt r = 4 ∨ conCnt r = 8 ∨ conCnt r = 16
  --> T : ∀ j_1 < conCnt r, conCo (conAt r + j_1) = 1 ∧ conSrc (2 * (conAt r + j_1) + 1) = conSrc (2 * (conAt r + (conCnt r - 1 - j_1)))
  --> S : ∀ j < conCnt r, conSrc (2 * (conAt r + j)) < 4096 ∧ conSrc (2 * (conAt r + j) + 1) < 4096
  --> P : ∀ (k : ℕ), k % 6561 = 0 → conPair (p + k) = if p + k < 6561 then 576460752303423488 * conCnt r - 1 else conSrc (2 * (conAt r + ((p + k) / 6561 - 1))) + 4503599627370496 * conSrc (2 * (conAt r + ((p + k) / 6561 - 1)) + 1)
  --> ⊢ Rep (K.out i) (9 * 2 ^ 59 - L + conAp … r / 2 ^ 65) (↑((conCnt r + 1) / 2) * 0.501 + ε)
  have R (k) {o} (hk : k % 6561 = 0 ∧ k ≠ 0 ∧ k / 6561 - 1 < conCnt r) : Rep (conHi (conBoth x y a b (conPair (p + k) % 4096)) (conBoth x y a b (conPair (p + k) / 4503599627370496)) o)
      (X (conSrc (2 * (conAt r + (k / 6561 - 1)))) * X (conSrc (2 * (conAt r + (k / 6561 - 1)) + 1)) / 2 ^ 64 + o / 2 ^ 32 - 1 / 2) 0.501 := by
    have := S _ hk.2.2
    --> this : conSrc (2 * (conAt r + (k / 6561 - 1))) < 4096 ∧ conSrc (2 * (conAt r + (k / 6561 - 1)) + 1) < 4096
    rw [P k hk.1, if_neg (by omega), show (p + k) / 6561 = k / 6561 by omega]
    --> ⊢ Rep (conHi (conBoth x y a b ((conSrc (2 * (conAt r + (k / 6561 - 1))) + 4503599627370496 * conSrc …) % 4096)) (conBoth x y a b ((conSrc (2 * (conAt r + (k / 6561 - 1))) + 4503599627370496 * conSrc (2 * (conAt r + (k / 6561 - 1)) + 1)) / 4503599627370496)) o) (X (conSrc (2 * (conAt r + (k / 6561 - 1)))) * X (conSrc (2 * (conAt r + (k / 6561 - 1)) + 1)) / 2 ^ 64 + ↑o / 2 ^ 32 - 1 / 2) 0.501
    convert (hx _ this.1).hi (hx _ this.2) using 3 <;> omega
  replace P := (P 0 rfl).trans (if_pos hp)
  --> P : conPair (p + 0) = 576460752303423488 * conCnt r - 1
  rw [add_zero] at P
  --> P : conPair p = 576460752303423488 * conCnt r - 1
  simp (disch := omega) only [K.out_eq, K.four_eq, K.eight_eq, h, below, P, conAp]
  clear * - c T R hl
  generalize less _ + _ = l, conCnt r = n at *
  --> l n : ℕ;  hl : Rep l L ε;  c : n = 1 ∨ n = 2 ∨ n = 4 ∨ n = 8 ∨ n = 16
  --> T : ∀ j_1 < n, conCo (conAt r + j_1) = 1 ∧ conSrc (2 * (conAt r + j_1) + 1) = conSrc (2 * (conAt r + (n - 1 - j_1)))
  --> R : ∀ (k : ℕ) {o : ℕ}, k % 6561 = 0 ∧ k ≠ 0 ∧ k / 6561 - 1 < n → …  ⊢ (long)
  rcases c with rfl | rfl | rfl | rfl | rfl <;> simp only [Nat.reduceAdd, Nat.reduceMul, Nat.reduceDiv, Nat.reduceSub, Nat.reduceLT, if_true, if_false]
  --> T : ∀ j_1 < 1, conCo (conAt r + j_1) = 1 ∧ conSrc (2 * (conAt r + j_1) + 1) = conSrc (2 * (conAt r + (1 - 1 - j_1)))
  --> R : ∀ (k : ℕ) {o : ℕ}, k % 6561 = 0 ∧ k ≠ 0 ∧ k / 6561 - 1 < 1 → …  ⊢ (long)
  all_goals
    apply (((Rep.refl _).add ?_).sub ((Rep.refl _).add hl)).mono
    rotate_right
    · with_reducible repeat first | exact R _ (by with_unfolding_all decide) | apply Rep.add | apply Rep.half | exact .refl 0
    · simp [sum_range_succ, T, show _ ∧ _ from add_zero (conAt r) ▸ T 0 (by simp)]; ring
    norm_num

end Cb.Ctr
end

section -- Ctr.Fixed
/-! `conFast` encloses `conExact`. -/

namespace Cb.Ctr
open Numerics Finset
set_option maxHeartbeats 200000

theorem only_eq (r) : conOnly (2 * r) = conSrc (2 * conAt r) ∧ conOnly (2 * r + 1) = conSrc (2 * conAt r + 1) := by simp [conOnly, Nat.mul_add_div]

theorem ap_dot {r a} (h : conDotOk r a) (f) : conAp f r = ∑ t ∈ range 81, f (81 * a + t) t := sum_congr (by rw [h.1]) (by simp +contextual [h.2])

theorem ap_one {r c} (h : conCnt r = 1 ∧ conCo (conAt r) = c) (f) : conAp f r = c * f (conSrc (2 * conAt r)) (conSrc (2 * conAt r + 1)) := by simp [conAp, h]

variable {z : ℕ} {x : ℕ → ℕ → ℕ → ℕ} (F : _root_.Ctr.Plan.facts) (G : _root_.Ctr.Fast.facts) (hz : z < 2)
  (A : conFast z x) (E : conExact (2 * z) (conInp z fun s a b => conVal (x s a b)))
  (hs : z = 1 → ∀ h < 2, ∀ a < 6561, ∀ b, x h (conRep (conShare (2 * a + h)) / 2) b = x h a b)
include F G hz

theorem u3_spec (h) {l} (c : h < 2 ∧ l < 4096) (t) (ht : t < 81) : Rep (A.u3.out (81 * (2 * l + h) + t)) (2 ^ 63 + 2 * E.u3 h l t) 0 := by
  obtain ⟨_, _, _, _, -⟩ := G.2.2.2.2.1 z hz
  --> left✝³ : conN (2 * z) 0 = 6561;  left✝² : conN (2 * z) 1 = 4096;  left✝¹ : conN (2 * z) 12 = 81
  --> left✝ : conN (2 * z) 13 = 81
  have u1 {i a b} (c : a < 6561 ∧ b < 81 ∧ i = 6561 * (81 * h + b) + a) : Rep (A.u1.out i) (2 ^ 59 + E.u1 h a b) 0 := by
    refine (lin F G A.u1 z 3 11 b (conVal <| x (h + 2) a ·) 0 fun o s k _ => ?_).mono ?_ (by simp [conAbs])
    --> o s : ℕ;  k : o ≤ if 3 = 1 then 6545 else 0;  x✝ : o + s < conN (2 * z) 11
    --> ⊢ Rep (x (i / 531441 + 2) (i % 6561) s) (2 ^ 59 + conVal (x (h + 2) a (o + s))) (0 (o + s))
    · norm_num [Nat.le_zero.1 k, Rep, conVal, show i / 531441 = h ∧ i % 6561 = a by omega]
    --> ⊢ ↑(conMid 3) + ↑(conGain 3) * conAp (fun u x_1 => conVal (x (h + 2) a u)) (conRow (2 * z) (11 + 1) b) = 2 ^ 59 + E.u1 h a b
    norm_num [conMid, conGain, E.u1_eq, conInp, conField, show (h + 2) % 4 = h + 2 ∧ h + 2 ≠ 4 by omega]
  have u2 {i a} (c : a < 6561 ∧ i = 6561 * (81 * h + t) + a) : Rep (A.u2.out i) (2 ^ 59 + E.u2 h a t) 0 :=
    (lin F G A.u2 z 4 12 t (E.u1 h a) 0 fun o s (_ : o ≤ 0) _ => u1 (by omega)).mono (by norm_num [conMid, conGain, E.u2_eq]) (by simp [conAbs])
  exact (lin F G A.u3 z 5 0 l (E.u2 h · t) 0 fun o s (_ : o ≤ 0) _ => u2 (by omega)).mono (by norm_num [conMid, conGain, E.u3_eq]) (by simp [conAbs])

include hs

theorem s3_spec (e : z = 1) {k a} (c : k < 4096 ∧ a < 81) (t) (ht : t < 81) :
    Rep (A.s3.out (81 * (81 * k + a) + t)) (2 ^ 63 + A.once⁻¹ * E.s3 k (81 * a + t)) (conAlpha t * (conAlpha a * conCnt (conRow 2 5 k) : ℕ)) := by
  subst e
  --> hz : 1 < 2;  A : conFast 1 x;  E : conExact (2 * 1) (conInp 1 fun s a b => conVal (x s a b))
  --> hs : 1 = 1 → ∀ h < 2, ∀ a < 6561, ∀ (b : ℕ), x h (conRep (conShare (2 * a + h)) / 2) b = x h a b
  obtain ⟨_, _, _, _, _, _⟩ := G.2.2.2.2.2.1
  --> left✝⁴ : conN 2 4 = 6561;  left✝³ : conN 2 5 = 4096;  left✝² : conN 2 14 = 6561
  --> left✝¹ : conN 2 15 = 4096;  left✝ : conN 2 16 = 6561;  right✝ : conN 2 17 = 6561
  let B (h) := if h = 0 then A.ga else A.gb
  have a1 (h) {a b} (c : h < 2 ∧ a < 6561 ∧ b < 4096) : Rep (A.big (4096 * conShare (2 * a + h) + b)) (2 ^ 61 + B h * E.a1 h a b) 0 := by
    have S := G.2.1 (2 * a + h) (by omega)
    --> S : conShare (2 * a + h) < 578 ∧ conRep (conShare (2 * a + h)) % 2 = (2 * a + h) % 2
    specialize hs rfl h c.1 a c.2.1
    --> hs : ∀ (b : ℕ), x h (conRep (conShare (2 * a + h)) / 2) b = x h a b
    generalize conShare _ = n at *
    --> n : ℕ;  hs : ∀ (b : ℕ), x h (conRep n / 2) b = x h a b;  S : n < 578 ∧ conRep n % 2 = (2 * a + h) % 2
    --> ⊢ Rep (A.big (4096 * n + b)) (2 ^ 61 + ↑(B h) * E.a1 h a b) 0
    have e : (4096 * n + b) / 4096 = n := by omega
    suffices R : Rep (A.a1.out (4096 * n + b)) (2 ^ 61 + E.a1 h a b) 0 by
      --> R : Rep (A.a1.out (4096 * n + b)) (2 ^ 61 + E.a1 h a b) 0
      have p : 0 < B h := by simp only [B, A.ga_eq, A.gb_eq]; /-> ⊢ 0 < if h = 0 then conBoost (A.power 0) else conBoost (A.power 1) -/ split <;> exact Nat.succ_pos _
      simp only [A.big_eq, e, show conRep n % 2 = h by omega, B] at p ⊢
      --> p : 0 < if h = 0 then A.ga else A.gb  ⊢ (long)
      generalize A.a1.out _ = v, ite (h = 0) A.ga _ = m at R p ⊢; clear * - R p
      --> v m : ℕ;  R : Rep v (2 ^ 61 + E.a1 h a b) 0;  p : 0 < m
      --> ⊢ Rep (conIf (m * (2305843009213693952 - v)) (2305843009213693952 + m * (v - 2305843009213693952)) (2305843009213693952 + m * (v - 2305843009213693952) - m * (2305843009213693952 - v))) (2 ^ 61 + ↑m * E.a1 h a b) 0
      refine .guard fun l k _ => ?_
      --> l : m * (2305843009213693952 - v) ≤ 2305843009213693952 + m * (v - 2305843009213693952)
      --> k : 2305843009213693952 + m * (v - 2305843009213693952) < 2 ^ 64
      --> x✝ : 2305843009213693952 + m * (v - 2305843009213693952) - m * (2305843009213693952 - v) < 2 ^ 64
      --> ⊢ |↑… - (2 ^ 61 + ↑m * E.a1 h a b)| ≤ 0
      have := Nat.le_mul_of_pos_left (v - 2305843009213693952) p
      --> this : v - 2305843009213693952 ≤ m * (v - 2305843009213693952)
      have s := congrArg (Nat.cast (R := ℝ)) (show v + (2305843009213693952 - v) = 2 ^ 61 + (v - 2305843009213693952) by omega)
      --> s : ↑(v + (2305843009213693952 - v)) = ↑(2 ^ 61 + (v - 2305843009213693952))
      push_cast [l, abs_nonpos_iff] at s ⊢; /-> s : ↑v + ↑(2305843009213693952 - v) = 2305843009213693952 + ↑(v - 2305843009213693952)  ⊢ 2305843009213693952 + ↑m * ↑(v - 2305843009213693952) - ↑m * ↑(2305843009213693952 - v) - (2 ^ 61 + ↑m * E.a1 h a b) = 0 -/ linear_combination m * (eq_of_abs_sub_nonpos (R (by omega)) - s)
    refine (lin F G A.a1 1 0 14 b (E.a0 h a) 0 fun o s k (_ : _ < conN 2 14) => ?_).mono (by norm_num [conGain, conMid, E.a1_eq]) (by simp [conAbs])
    --> c✝ : k✝ < 4096 ∧ a✝ < 81;  o s : ℕ;  k : o ≤ if 0 = 1 then 6545 else 0;  x✝ : o + s < conN 2 14
    --> ⊢ Rep (A.a0 (6561 * conBelow ((4096 * n + b) / 4096) 578 + s)) (2 ^ 59 + E.a0 h a (o + s)) (0 (o + s))
    obtain rfl : o = 0 := by simpa using k
    --> ⊢ Rep (A.a0 (6561 * conBelow ((4096 * n + b) / 4096) 578 + s)) (2 ^ 59 + E.a0 h a (0 + s)) (0 (0 + s))
    simp only [e, below S.1, A.a0_eq, hs, show (6561 * n + s) / 6561 % 578 = n ∧ (6561 * n + s) % 6561 = s ∧ conRep n % 2 = h by omega]
    --> ⊢ Rep (x h a s) (2 ^ 59 + E.a0 h a (0 + s)) (0 (0 + s))
    norm_num [Rep, E.a0_eq, conVal, conInp, conField, show h % 4 = h ∧ h ≠ 4 by omega]
  have s0 (h) {a p} (c : h < 2 ∧ a < 6561 ∧ p < 6561) := quad F G A.s0 (i := 6561 * conShare (2 * a + h) + p) (a := conShare (2 * a + h)) (b := 0) (p := p)
    (fun s l => (a1 h ⟨c.1, c.2.1, l⟩).add0 (.refl _)) (.refl _) (by have := G.2.1 (2 * a + h); /-> c✝ : k < 4096 ∧ a✝ < 81;  h p : ℕ;  c : h < 2 ∧ a < 6561 ∧ p < 6561;  this : 2 * a + h < 13122 → conShare (2 * a + h) < 578 ∧ conRep (conShare (2 * a + h)) % 2 = (2 * a + h) % 2  ⊢ conShare (2 * a + h) < 578 ∧ 0 < 578 ∧ (6561 * conShare (2 * a + h) + p) % 6561 = p ∧ (6561 * conShare (2 * a + h) + p) / 6561 % 4294967296 = conShare (2 * a + h) ∧ (6561 * conShare (2 * a + h) + p) / 6561 / 4294967296 = 0 -/ omega)
  let g : ℝ := B 0 * B 1 / 2 ^ 64
  let δ (p) : ℝ := 1.503 * ((conCnt (conRow 2 16 p) + 1) / 2 : ℕ)
  have s1 {i a p} (c : (a < 6561 ∧ p < 6561) ∧ i = 6561 * a + p) : Rep (A.s1.out i) (2 ^ 59 + g * E.s1 a p) (δ p * 1) := by
    refine (quad F G A.s1 (p := p) (fun s l => (a1 0 ⟨two_pos, c.1.1, l⟩).add0 (a1 1 ⟨one_lt_two, c.1.1, l⟩))
      ((s0 0 ⟨two_pos, c.1⟩).add (s0 1 ⟨one_lt_two, c.1⟩)) ?_).mono ?_ (by simp only [δ]; /-> ⊢ ↑((conCnt (conRow 2 16 p) + 1) / 2) * 0.501 + (↑((conCnt (conRow 2 16 p) + 1) / 2) * 0.501 + 0 + (↑((conCnt (conRow 2 16 p) + 1) / 2) * 0.501 + 0)) ≤ 1.503 * ↑((conCnt (conRow 2 16 p) + 1) / 2) * 1 -/ linarith)
    --> ⊢ conShare (2 * a + 0) < 578 ∧ conShare (2 * a + 1) < 578 ∧ i % 6561 = p ∧ conRows2 (i / 6561) % 4294967296 = conShare (2 * a + 0) ∧ conRows2 (i / 6561) / 4294967296 = conShare (2 * a + 1)
    · have := G.2.1 (2 * a); have := G.2.1 (2 * a + 1)
      --> this✝ : 2 * a < 13122 → conShare (2 * a) < 578 ∧ conRep (conShare (2 * a)) % 2 = 2 * a % 2
      --> this : 2 * a + 1 < 13122 → conShare (2 * a + 1) < 578 ∧ conRep (conShare (2 * a + 1)) % 2 = (2 * a + 1) % 2
      simp only [conRows2, show i / 6561 = a by omega, add_zero]; /-> ⊢ conShare (2 * a) < 578 ∧ conShare (2 * a + 1) < 578 ∧ i % 6561 = p ∧ (conShare (2 * a) + 4294967296 * conShare (2 * a + 1)) % 4294967296 = conShare (2 * a) ∧ (conShare (2 * a) + 4294967296 * conShare (2 * a + 1)) / 4294967296 = conShare (2 * a + 1) -/ omega
    have T := (G.2.2.1 p c.1.2).2
    --> T : ∀ j_1 < conCnt (conRow 2 16 p), conCo (conAt (conRow 2 16 p) + j_1) = 1 ∧ conSrc (2 * (conAt (conRow 2 16 p) + j_1) + 1) = conSrc (2 * (conAt (conRow 2 16 p) + (conCnt (conRow 2 16 p) - 1 - j_1)))
    --> ⊢ (long)
    have : E.s1 a p = conAp (fun u v => E.a1 0 a v * E.a1 1 a u) (conRow 2 16 p) := by
      rw [E.s1_eq, conAp, ← sum_range_reflect]
      --> ⊢ ∑ j ∈ range (conCnt (conRow (2 * 1) 16 p)), conCo (conAt (conRow (2 * 1) 16 p) + (conCnt (conRow (2 * 1) 16 p) - 1 - j)) * (E.a1 0 a (conSrc (2 * (conAt (conRow (2 * 1) 16 p) + (conCnt (conRow (2 * 1) 16 p) - 1 - j)))) * E.a1 1 a (conSrc (2 * (conAt (conRow (2 * 1) 16 p) + (conCnt (conRow (2 * 1) 16 p) - 1 - j)) + 1))) = …
      refine sum_congr rfl fun j hj => ?_
      --> j : ℕ;  hj : j ∈ range (conCnt (conRow 2 16 p))
      --> ⊢ … = conCo (conAt (conRow 2 16 p) + j) * … (conSrc (2 * (conAt (conRow 2 16 p) + j))) (conSrc (2 * (conAt (conRow 2 16 p) + j) + 1))
      simp only [mem_range, mul_one] at hj ⊢
      --> hj : j < conCnt (conRow 2 16 p)
      --> ⊢ conCo (conAt (conRow 2 16 p) + (conCnt (conRow 2 16 p) - 1 - j)) * (E.a1 0 a (conSrc (2 * (conAt (conRow 2 16 p) + (conCnt (conRow 2 16 p) - 1 - j)))) * E.a1 1 a (conSrc (2 * (conAt (conRow 2 16 p) + (conCnt (conRow 2 16 p) - 1 - j)) + 1))) = conCo (conAt (conRow 2 16 p) + j) * (E.a1 0 a … * E.a1 1 a (conSrc (2 * (conAt (conRow 2 16 p) + j))))
      simp (disch := omega) only [T, Nat.sub_sub_self]
    have K {f g h k l : ℕ → ℕ → ℝ} {c s r} (hk : s = conAp k r) (hl : s = conAp l r) (e : ∀ u v, h u v = f u v + g u v + 2 ^ 64 * c * (k u v + l u v)) :
        9 * 2 ^ 59 - (9 * 2 ^ 59 - 2882303761517117440 + conAp f r / 2 ^ 65 + (9 * 2 ^ 59 - 2882303761517117440 + conAp g r / 2 ^ 65)) + conAp h r / 2 ^ 65 = 2 ^ 59 + c * s := by
      simp only [conAp, e, mul_add, sum_add_distrib, mul_left_comm _ (_ * c), ← mul_sum] at hk hl ⊢
      --> hk : s = ∑ x ∈ range (conCnt r), conCo (conAt r + x) * k (conSrc (2 * conAt r + 2 * x)) (conSrc (2 * conAt r + 2 * x + 1))
      --> hl : s = ∑ x ∈ range (conCnt r), conCo (conAt r + x) * l (conSrc (2 * conAt r + 2 * x)) (conSrc (2 * conAt r + 2 * x + 1))
      --> ⊢ (long)
      rw [← hk, ← hl]; ring
    exact K this (E.s1_eq a p) fun _ _ => by unfold g; ring
  have s2 {i p} (c : p < 6561 ∧ i = 6561 * k + p) : Rep (A.s2.out i) (2 ^ 59 + g * E.s2 k p) (conCnt (conRow 2 5 k) * δ p) := by
    refine (lin F G A.s2 1 1 4 k (g * E.s1 · p) (fun _ => δ p * 1) fun o s (_ : o ≤ 6545) (_ : _ < conN 2 4) => s1 (by rw [below] <;> omega)).mono
      (by norm_num [conMid, conGain, E.s2_eq, ap_mul]) ?_
    --> ⊢ ↑(conGain 1) * conAbs (fun u x => δ p * 1) (conRow (2 * 1) (4 + 1) k) ≤ ↑(conCnt (conRow 2 5 k)) * δ p
    simp [conAbs, conGain, ← G.2.2.2.1.2 k (by omega), sum_mul]
  refine (lin F G A.s3 1 2 16 (81 * a + t) (g * E.s2 k ·) (conCnt (conRow 2 5 k) * δ ·) fun o s (_ : o ≤ 0) (_ : _ < conN 2 16) => s2 (by omega)).mono ?_ ?_
  --> ⊢ ↑(conMid 2) + ↑(conGain 2) * conAp (fun u x_1 => g * E.s2 k u) (conRow (2 * 1) (16 + 1) (81 * a + t)) = 2 ^ 63 + A.once⁻¹ * E.s3 k (81 * a + t)
  · norm_num [conMid, conGain, E.s3_eq, ap_mul, A.once_eq, g, B, div_div_eq_mul_div]; /-> ⊢ 2 * (↑A.ga * ↑A.gb / 18446744073709551616 * conAp (fun u v => E.s2 k u) (conRow 2 17 (81 * a + t))) = ↑A.gb * ↑A.ga / 9223372036854775808 * conAp (fun u v => E.s2 k u) (conRow 2 17 (81 * a + t)) -/ ring
  --> ⊢ ↑(conGain 2) * conAbs (fun u x => ↑(conCnt (conRow 2 5 k)) * δ u) (conRow (2 * 1) (16 + 1) (81 * a + t)) ≤ ↑(conAlpha t) * …
  have := mul_le_mul_of_nonneg_left (G.2.2.2.1.1 a c.2 t ht).2 (conCnt (conRow 2 5 k)).cast_nonneg
  --> this : ↑(conCnt (conRow 2 5 k)) * (↑(conGain 2) * ∑ j_0 ∈ range (conCnt (conRow 2 17 (81 * a + t))), |conCo (conAt (conRow 2 17 (81 * a + t)) + j_0)| * (1.503 * ↑((conCnt (conRow 2 16 (conSrc (2 * (conAt (conRow 2 17 (81 * a + t)) + j_0)))) + 1) / 2))) ≤ ↑(conCnt (conRow 2 5 k)) * (↑(conAlpha a) * ↑(conAlpha t))
  simp only [conAbs, mul_left_comm _ (conCnt _ : ℝ), ← mul_sum, Nat.cast_mul, δ, mul_one]; /-> ⊢ ↑(conCnt (conRow 2 5 k)) * (↑(conGain 2) * ∑ i ∈ range (conCnt (conRow 2 (16 + 1) (81 * a + t))), |conCo (conAt (conRow 2 (16 + 1) (81 * a + t)) + i)| * (1.503 * ↑((conCnt (conRow 2 16 (conSrc (2 * (conAt (conRow 2 (16 + 1) (81 * a + t)) + i)))) + 1) / 2))) ≤ ↑(conAlpha t) * (↑(conAlpha a) * ↑(conCnt (conRow 2 5 k))) -/ linarith

theorem f_spec {a} (ha : a < conN (2 * z) 6) (t) (ht : t < 81) : ∃ X,
    E.f a t = (if z = 0 then A.once else A.once * A.wt.inv (2 * conSrc (2 * conAt (conRow 2 6 a) + 1))) * X ∧ Rep (A.f (81 * a + t)) (2 ^ 63 + X)
    (conAlpha t * (z * (conCnt (conRow 2 5 (conSrc (2 * conAt (conRow 2 6 a)))) * A.wt.norm (2 * conSrc (2 * conAt (conRow 2 6 a) + 1)) + 30) : ℕ)) := by
  obtain ⟨-, n, -, -, -, O⟩ := G.2.2.2.2.1 z hz
  --> n : conN (2 * z) 1 = 4096
  --> O : ∀ m < 2, ∀ a < conN (2 * z) (6 + m), conCnt (conRow (2 * z) (6 + m) a) = 1 ∧ conCo (conAt (conRow (2 * z) (6 + m) a)) = 1
  specialize O 0 two_pos a ha
  --> O : conCnt (conRow (2 * z) (6 + 0) a) = 1 ∧ conCo (conAt (conRow (2 * z) (6 + 0) a)) = 1
  have S : _ ∧ _ < conN _ 1 := src_lt F O.1.ge
  --> S : conSrc (2 * (conAt (conRow (2 * z) (6 + 0) a) + 0)) < conN (2 * z) (6 + 0 - 1) ∧ conSrc (2 * (conAt (conRow (2 * z) (6 + 0) a) + 0) + 1) < conN (2 * z) 1
  simp only [add_zero, n] at S O
  --> S : conSrc (2 * conAt (conRow (2 * z) 6 a)) < conN (2 * z) (6 - 1) ∧ conSrc (2 * conAt (conRow (2 * z) 6 a) + 1) < 4096
  --> O : conCnt (conRow (2 * z) 6 a) = 1 ∧ conCo (conAt (conRow (2 * z) 6 a)) = 1
  have U := u3_spec F G hz A E 0 ⟨two_pos, S.2⟩
  --> U : ∀ t < 81, Rep (A.u3.out (81 * (2 * conSrc (2 * conAt (conRow (2 * z) 6 a) + 1) + 0) + t)) (2 ^ 63 + 2 * E.u3 0 (conSrc (2 * conAt (conRow (2 * z) 6 a) + 1)) t) 0
  obtain ⟨⟨-, n5, -⟩, D, T, -⟩ := G.2.2.2.2.2
  --> n5 : conN 2 5 = 4096
  --> D : ∀ a < 81, (conCnt (conRow 2 18 a) = 81 ∧ ∀ j_0 < 81, conCo (conAt (conRow 2 18 a) + j_0) = 1 ∧ conSrc (2 * (conAt (conRow 2 18 a) + j_0)) = 81 * a + j_0 ∧ conSrc (2 * (conAt (conRow 2 18 a) + j_0) + 1) = j_0) ∧ conCnt (conRow 0 18 a) = 1 ∧ conSrc (2 * conAt (conRow 0 18 a) + 1) = a ∧ conCo (conAt (conRow 0 18 a)) = if conOdd (conRow 0 18 a) = 0 then 1 else -1
  --> T : ∀ m < 20, m ≠ 5 ∧ m / 3 ≠ 5 ∨ conN 0 m = 1 ∧ conCnt (conRow0 0 m) = 1 ∧ conCo (conAt (conRow0 0 m)) = 1 ∧ conSrc (2 * conAt (conRow0 0 m)) = 0 ∧ conSrc (2 * conAt (conRow0 0 m) + 1) = 0
  specialize D t ht
  --> D : (conCnt (conRow 2 18 t) = 81 ∧ ∀ j_0 < 81, conCo (conAt (conRow 2 18 t) + j_0) = 1 ∧ conSrc (2 * (conAt (conRow 2 18 t) + j_0)) = 81 * t + j_0 ∧ conSrc (2 * (conAt (conRow 2 18 t) + j_0) + 1) = j_0) ∧ conCnt (conRow 0 18 t) = 1 ∧ conSrc (2 * conAt (conRow 0 18 t) + 1) = t ∧ conCo (conAt (conRow 0 18 t)) = if conOdd (conRow 0 18 t) = 0 then 1 else -1
  simp only [E.f_eq, ap_one O, A.f_eq, only_eq, one_mul, show (81 * a + t) / 81 = a ∧ (81 * a + t) % 81 = t by omega]
  obtain rfl | rfl : z = 0 ∨ z = 1 := by omega
  · have this (m a c) (h : m < 20 ∧ ¬(m ≠ 5 ∧ m / 3 ≠ 5)) : conAp c (conRow 0 m a) = c 0 0 := by
      have := (T m h.1).resolve_left h.2
      --> this : conN 0 m = 1 ∧ conCnt (conRow0 0 m) = 1 ∧ conCo (conAt (conRow0 0 m)) = 1 ∧ conSrc (2 * conAt (conRow0 0 m)) = 0 ∧ conSrc (2 * conAt (conRow0 0 m) + 1) = 0
      simp [conAp, conRow, this, Nat.mod_one]
    refine ⟨2 * conCo (conAt (conRow 0 18 t)) * E.u3 0 (conSrc (2 * conAt (conRow 0 6 a) + 1)) t, ?_, ?_⟩
    --> ⊢ conAp (fun u v => E.s3 (conSrc (2 * conAt (conRow (2 * 0) 6 a))) u * E.u3 0 (conSrc (2 * conAt (conRow (2 * 0) 6 a) + 1)) v) (conRow (2 * 0) 18 t) = (if 0 = 0 then A.once else …) * (2 * conCo (conAt (conRow 0 18 t)) * E.u3 0 (conSrc (2 * conAt (conRow 0 6 a) + 1)) t)
    · simp [ap_one ⟨D.2.1, rfl⟩, D.2.2.1, E.s3_eq, E.s2_eq, E.s1_eq, E.a1_eq, E.a0_eq, this, conInp, conField, A.once_eq]; /-> ⊢ conCo (conAt (conRow 0 18 t)) * (conVal (x 1 0 0) * …) = conVal (x 1 0 0) / 2 * (2 * conCo (conAt (conRow 0 18 t)) * E.u3 0 (conSrc (2 * conAt (conRow 0 6 a) + 1)) t) -/ ring
    simp only [D.2.2.2, ne_eq, not_true, false_or, if_true]
    split_ifs
    --> h✝ : conOdd (conRow 0 18 t) = 0
    --> ⊢ Rep (A.u3.out (81 * (2 * conSrc (2 * conAt (conRow (2 * 0) 6 a) + 1)) + t)) (2 ^ 63 + 2 * 1 * E.u3 0 (conSrc (2 * conAt (conRow 0 6 a) + 1)) t) (↑(conAlpha t) * ↑(0 * …))
    · simpa using U t ht
    --> h✝ : ¬conOdd (conRow 0 18 t) = 0
    --> ⊢ Rep (conIf 0 (A.u3.out (81 * (2 * conSrc (2 * conAt (conRow (2 * 0) 6 a) + 1)) + t)) (18446744073709551615 - A.u3.out (81 * (2 * conSrc (2 * conAt (conRow (2 * 0) 6 a) + 1)) + t) + 1)) (2 ^ 63 + 2 * -1 * E.u3 0 (conSrc (2 * conAt (conRow 0 6 a) + 1)) t) (↑(conAlpha t) * ↑(0 * …))
    refine .guard fun _ l _ => ?_
    --> x✝¹ : 0 ≤ A.u3.out (81 * (2 * conSrc (2 * conAt (conRow (2 * 0) 6 a) + 1)) + t)
    --> l : A.u3.out (81 * (2 * conSrc (2 * conAt (conRow (2 * 0) 6 a) + 1)) + t) < 2 ^ 64
    --> x✝ : 18446744073709551615 - A.u3.out (81 * (2 * conSrc (2 * conAt (conRow (2 * 0) 6 a) + 1)) + t) + 1 < 2 ^ 64
    --> ⊢ |↑… - …| ≤ ↑(conAlpha t) * …
    have := eq_of_abs_sub_nonpos (U t ht l)
    --> this : ↑(A.u3.out (81 * (2 * conSrc (2 * conAt (conRow (2 * 0) 6 a) + 1) + 0) + t)) = 2 ^ 63 + 2 * E.u3 0 (conSrc (2 * conAt (conRow (2 * 0) 6 a) + 1)) t
    rw [Nat.cast_succ, Nat.cast_sub (by omega)]; norm_num at this ⊢; /-> this : ↑(A.u3.out (81 * (2 * conSrc (2 * conAt (conRow 0 6 a) + 1)) + t)) = 9223372036854775808 + 2 * E.u3 0 (conSrc (2 * conAt (conRow 0 6 a) + 1)) t  ⊢ 18446744073709551615 - ↑(A.u3.out (81 * (2 * conSrc (2 * conAt (conRow 0 6 a) + 1)) + t)) + 1 - (9223372036854775808 + -(2 * …)) = 0 -/ linarith
  replace S := S.imp_left (·.trans_eq n5)
  --> S : conSrc (2 * conAt (conRow (2 * 1) 6 a)) < 4096 ∧ conSrc (2 * conAt (conRow (2 * 1) 6 a) + 1) < 4096
  --> ⊢ (long)
  have this (b) : A.wt.inv b ≠ 0 := by simp only [A.wt.inv_eq, A.wt.mul_eq]; /-> ⊢ 147573952589676412928 / ↑(max 1 (1152921504606846912 / ∑ t ∈ range 81, (A.wt.mag (81 * b + t) / 256 + 1))) ≠ 0 -/ positivity
  have o : A.once ≠ 0 := by simp [A.once_eq, A.ga_eq, A.gb_eq, show ∀ s, conBoost s ≠ 0 from fun _ => Nat.succ_ne_zero _]
  refine ⟨_, ?_, (dot A.ds (by omega) (by omega) (s3_spec F G hz A E hs rfl ⟨S.1, ht⟩) U).mono rfl ?_⟩
  --> ⊢ conAp (fun u v => E.s3 (conSrc (2 * conAt (conRow (2 * 1) 6 a))) u * E.u3 0 (conSrc (2 * conAt (conRow (2 * 1) 6 a) + 1)) v) (conRow (2 * 1) 18 t) = (if 1 = 0 then A.once else …) * ((∑ t_1 ∈ range 81, A.once⁻¹ * E.s3 (conSrc (2 * conAt (conRow (2 * 1) 6 a))) (81 * t + t_1) * E.u3 0 (conSrc (2 * conAt (conRow (2 * 1) 6 a) + 1)) t_1) / A.wt.inv (2 * conSrc (2 * conAt (conRow (2 * 1) 6 a) + 1) + 0))
  · simp [ap_dot D.1, mul_assoc, ← mul_sum, mul_div_cancel₀, this, o]
  --> ⊢ ↑(conAlpha t * conCnt (conRow 2 5 (conSrc (2 * conAt (conRow (2 * 1) 6 a))))) * ↑(A.wt.norm (2 * conSrc (2 * conAt (conRow (2 * 1) 6 a) + 1) + 0)) + 210 ≤ ↑(conAlpha t) * ↑(1 * …)
  have := (G.2.2.2.1.1 t ht t ht).1
  --> this : 7 ≤ conAlpha t
  norm_cast; simp only [mul_one, add_zero]; /-> ⊢ conAlpha t * … * … + 210 ≤ conAlpha t * (1 * (conCnt (conRow 2 5 (conSrc (2 * conAt (conRow 2 6 a)))) * A.wt.norm (2 * conSrc (2 * conAt (conRow 2 6 a) + 1)) + 30)) -/ linarith

theorem fast_spec (ok : A.ok = 1) (w) : |A.om.out w 0 - E.om w| ≤ A.om.out w 1 := by
  rw [E.om_eq]; refine ball F A.om fun a _ _ => ?_
  --> a : ℕ;  x✝¹ : a < conN (2 * z) (10 - 1)  ⊢ |A.bz.out a 0 - E.bz a| ≤ A.bz.out a 1
  rw [E.bz_eq]; refine ball F A.bz fun a _ v => ?_
  --> x✝² : a✝ < conN (2 * z) (10 - 1);  x✝ : a < conN (2 * z) (9 - 1);  v : ℕ
  --> ⊢ |(A.ky.out a 0 * if 0 = 0 then A.z1 v else |A.z1 v|) - E.ky a * E.z1 v| ≤ A.ky.out a 1 * if 1 = 0 then A.z1 v else |A.z1 v|
  simp only [if_true, one_ne_zero, if_false, A.z1_eq, E.z1_eq, A.z0_eq, ← sub_mul, abs_mul, E.ky_eq]
  --> ⊢ |A.ky.out a 0 - conAp (fun u v => E.y u) (conRow (2 * z) 8 a)| * |conAp (fun u v => conInp z (fun s u v => conVal (x s u v)) 4 u 0) (conRow (2 * z) 3 v)| ≤ A.ky.out a 1 * |conAp (fun u v => conInp z (fun s u v => conVal (x s u v)) 4 u 0) (conRow (2 * z) 3 v)|
  gcongr; refine ball F A.ky fun i hi _ => ?_
  --> i : ℕ;  hi : i < conN (2 * z) (8 - 1)  ⊢ |A.yr i 0 - E.y i| ≤ A.yr i 1
  have l : A.y i 0 < 2 ^ 64 := by
    have := single_le_sum (f := (A.y · 0 - 18446744073709551615)) (by simp) (mem_range.2 hi)
    --> this : A.y i 0 - 18446744073709551615 ≤ ∑ x_1 ∈ range (conN (2 * z) (8 - 1)), (A.y x_1 0 - 18446744073709551615)
    simp only [A.ok_eq, Nat.reduceSub] at ok this; /-> this : A.y i 0 - 18446744073709551615 ≤ ∑ x_1 ∈ range (conN (2 * z) 7), (A.y x_1 0 - 18446744073709551615);  ok : 1 - ∑ i ∈ range (conN (2 * z) 7), (A.y i 0 - 18446744073709551615) = 1 -/ omega
  obtain ⟨-, n, -, -, D, O⟩ := G.2.2.2.2.1 z hz
  --> n : conN (2 * z) 1 = 4096
  --> D : conCnt (conRow (2 * z) 19 0) = 81 ∧ ∀ j_0 < 81, conCo (conAt (conRow (2 * z) 19 0) + j_0) = 1 ∧ conSrc (2 * (conAt (conRow (2 * z) 19 0) + j_0)) = 81 * 0 + j_0 ∧ conSrc (2 * (conAt (conRow (2 * z) 19 0) + j_0) + 1) = j_0
  --> O : ∀ m < 2, ∀ a < conN (2 * z) (6 + m), conCnt (conRow (2 * z) (6 + m) a) = 1 ∧ conCo (conAt (conRow (2 * z) (6 + m) a)) = 1
  specialize O 1 one_lt_two i hi
  --> O : conCnt (conRow (2 * z) (6 + 1) i) = 1 ∧ conCo (conAt (conRow (2 * z) (6 + 1) i)) = 1
  have S : _ ∧ _ < conN _ 1 := src_lt F O.1.ge
  --> S : conSrc (2 * (conAt (conRow (2 * z) (6 + 1) i) + 0)) < conN (2 * z) (6 + 1 - 1) ∧ conSrc (2 * (conAt (conRow (2 * z) (6 + 1) i) + 0) + 1) < conN (2 * z) 1
  simp only [add_zero, n, Nat.reduceAdd] at S O
  --> O : conCnt (conRow (2 * z) 7 i) = 1 ∧ conCo (conAt (conRow (2 * z) 7 i)) = 1
  --> S : conSrc (2 * conAt (conRow (2 * z) 7 i)) < conN (2 * z) (7 - 1) ∧ conSrc (2 * conAt (conRow (2 * z) 7 i) + 1) < 4096
  choose! X e R using f_spec F G hz A E hs S.1
  --> X : ℕ → ℝ
  --> e : ∀ t < 81, E.f (conSrc (2 * conAt (conRow (2 * z) 7 i))) t = (if z = 0 then A.once else A.once * A.wt.inv (2 * conSrc (2 * conAt (conRow 2 6 (conSrc (2 * conAt (conRow (2 * z) 7 i)))) + 1))) * X t
  --> R : ∀ t < 81, Rep (A.f (81 * conSrc (2 * conAt (conRow (2 * z) 7 i)) + t)) (2 ^ 63 + X t) (↑(conAlpha t) * ↑(z * (conCnt (conRow 2 5 (conSrc (2 * conAt (conRow 2 6 (conSrc (2 * conAt (conRow (2 * z) 7 i))))))) * A.wt.norm (2 * conSrc (2 * conAt (conRow 2 6 (conSrc (2 * conAt (conRow (2 * z) 7 i)))) + 1)) + 30)))
  have := dot A.df (A.n_eq ▸ S.1) (by omega) R (u3_spec F G hz A E 1 ⟨one_lt_two, S.2⟩)
  simp only [A.yr_eq, A.y_eq, A.unit_eq, only_eq, if_true, one_ne_zero, if_false, E.y_eq, ap_one O, ap_dot D, mul_zero, zero_add] at l ⊢
  --> l : A.df.out (conSrc (2 * conAt (conRow (2 * z) 7 i))) (2 * conSrc (2 * conAt (conRow (2 * z) 7 i) + 1) + 1) < 2 ^ 64
  --> ⊢ (long)
  grw [Nat.cast_add, Nat.cast_mul, Nat.cast_ofNat, ← this l, ← abs_mul, sum_congr rfl fun t ht => by rw [e t (mem_range.1 ht), mul_assoc], ← mul_sum]
  have this (b) : A.wt.inv b ≠ 0 := by simp only [A.wt.inv_eq, A.wt.mul_eq]; positivity
  exact (congrArg _ (by field [this])).le

end Cb.Ctr
end

section -- Fock.Tay
/-! Taylor coefficients of `exp (½ zAz + b·z)`. -/

noncomputable section
namespace Cb.Eng

/-- Taylor coefficients of `exp (a z² / 2 + y z)`. -/
def herm (a y : ℝ) : ℕ → ℝ
  | 0 => 1
  | 1 => y
  | k + 2 => (y * herm a y (k + 1) + a * herm a y k) / (k + 2)

theorem herm_rec (a y : ℝ) (k : ℕ) : k * herm a y k =
    y * (if 1 ≤ k then herm a y (k - 1) else 0) + a * if 2 ≤ k then herm a y (k - 2) else 0 := by
  rcases k with _ | _ | k <;> simp [herm]; field_simp; /-> ⊢ (↑k + 1 + 1) * (y * herm a y (k + 1) + a * herm a y k) = (y * herm a y (k + 1) + a * herm a y k) * (↑k + 2) -/ ring

theorem herm_zero (y : ℝ) (k : ℕ) : herm 0 y k = y ^ k / k.factorial := by
  fun_induction herm <;> simp [*, Nat.factorial_succ]; field_simp; /-> ih2✝ : herm 0 y (k✝ + 1) = y ^ (k✝ + 1) / ↑(k✝ + 1).factorial;  ih1✝ : herm 0 y k✝ = y ^ k✝ / ↑k✝.factorial  ⊢ y * y ^ (k✝ + 1) * (↑k✝ + 1 + 1) = (↑k✝ + 2) * y ^ (k✝ + 1 + 1) -/ ring

end Cb.Eng

namespace Cb.Fock
open Finset

export Eng (herm herm_rec herm_zero)

variable {ι : Type} [Fintype ι] [DecidableEq ι]

abbrev unit (m : ι) : ι → ℕ := Pi.single m 1

open Classical in
/-- Multiplication by `z ^ u`. -/
def sh (u : ι → ℕ) (f : (ι → ℕ) → ℝ) (n : ι → ℕ) : ℝ := if u ≤ n then f (n - u) else 0

/-- Multiplication by `exp (c z ^ u)`. -/
def step (c : ℝ) (u : ι → ℕ) (f : (ι → ℕ) → ℝ) (n : ι → ℕ) : ℝ := ∑' k : ℕ, c ^ k / k.factorial * sh (k • u) f n

def IsTay (A : ι → ι → ℝ) (b : ι → ℝ) (f : (ι → ℕ) → ℝ) : Prop :=
  f 0 = 1 ∧ ∀ m n, n m * f n = b m * sh (unit m) f n + ∑ j, (A m j + A j m) / 2 * sh (unit m + unit j) f n

def tay (A : ι → ι → ℝ) (b : ι → ℝ) : (ι → ℕ) → ℝ := Classical.epsilon (IsTay A b)

def fact (n : ι → ℕ) : ℝ := ∏ m, ((n m).factorial : ℝ)

/-- Coordinates in the orthonormal basis `zⁿ / √n!`. -/
def fock (A : ι → ι → ℝ) (b : ι → ℝ) (n : ι → ℕ) : ℝ := √(fact n) * tay A b n

variable {A A' : ι → ι → ℝ} {b : ι → ℝ} {f g : (ι → ℕ) → ℝ} {u n : ι → ℕ}

theorem fact_pos (n : ι → ℕ) : 0 < fact n := by unfold fact; /-> ⊢ 0 < ∏ m, ↑(n m).factorial -/ positivity

theorem sh_sh (u v : ι → ℕ) (f) : sh u (sh v f) = sh (u + v) f := by
  ext n
  --> n : ι → ℕ  ⊢ sh u (sh v f) n = sh (u + v) f n
  classical
  simp only [sh, tsub_tsub, ← ite_and]
  --> ⊢ (if u ≤ n ∧ v ≤ n - u then f (n - (u + v)) else 0) = if u + v ≤ n then f (n - (u + v)) else 0
  exact if_congr ⟨fun h => add_le_of_le_tsub_left_of_le h.1 h.2, fun h => ⟨le_self_add.trans h, le_tsub_of_add_le_left h⟩⟩ rfl rfl

theorem hasSum_step (c f) {i N} (h : n i < N * u i) : HasSum (fun k : ℕ => c ^ k / k.factorial * sh (k • u) f n)
    (∑ k ∈ range N, c ^ k / k.factorial * sh (k • u) f n) :=
  hasSum_sum_of_ne_finset_zero fun k hk => mul_eq_zero_of_right _ <| if_neg fun l =>
    hk (mem_range.2 (Nat.lt_of_mul_lt_mul_right ((l i).trans_lt h)))

theorem step_eq (c f) {i N} (h : n i < N * u i) : step c u f n = ∑ k ∈ range N, c ^ k / k.factorial * sh (k • u) f n :=
  (hasSum_step c f h).tsum_eq

theorem sh_step (v : ι → ℕ) (c u f) : sh v (step c u f) = step c u (sh v f) := by
  ext n
  --> n : ι → ℕ  ⊢ sh v (step c u f) n = step c u (sh v f) n
  simp only [step, sh_sh, add_comm _ v]; simp only [← sh_sh v, sh.eq_1 v]
  --> ⊢ (if v ≤ n then step c u f (n - v) else 0) = ∑' (k : ℕ), c ^ k / ↑k.factorial * if v ≤ n then sh (k • u) f (n - v) else 0
  split_ifs <;> simp [step]

theorem IsTay.step (h : IsTay A b f) (c : ℝ) (i j : ι) (e : ∀ x y, (A' x y + A' y x) / 2 = (A x y + A y x) / 2
    + (if x = i ∧ y = j then c else 0) + if x = j ∧ y = i then c else 0) : IsTay A' b (step c (unit i + unit j) f) := by
  have lt (n : ι → ℕ) : n i < (n i + 1) * (unit i + unit j) i := Nat.le_mul_of_pos_right _ (by simp)
  refine ⟨by simp [step_eq _ _ (lt 0), sh, h.1], fun m n => ?_⟩
  --> m : ι;  n : ι → ℕ
  --> ⊢ ↑(n m) * Fock.step c (unit i + unit j) f n = b m * sh (unit m) (Fock.step c (unit i + unit j) f) n + ∑ j_1, (A' m j_1 + A' j_1 m) / 2 * sh (unit m + unit j_1) (Fock.step c (unit i + unit j) f) n
  have e' (F : (ι → ℕ) → ℝ) : ∑ y, (A' m y + A' y m) / 2 * F (unit m + unit y)
      = ∑ y, (A m y + A y m) / 2 * F (unit m + unit y) + c * (unit i + unit j) m * F (unit i + unit j) := by
    simp [e, add_mul, sum_add_distrib, ite_and, Pi.single_apply]; /-> ⊢ ((∑ x, (A m x + A x m) / 2 * F (unit m + unit x) + if m = i then c * F (unit m + unit j) else 0) + if m = j then c * F (unit m + unit i) else 0) = ∑ x, (A m x + A x m) / 2 * F (unit m + unit x) + c * ((if m = i then 1 else 0) + if m = j then 1 else 0) * F (unit i + unit j) -/ grind [add_comm (unit i) (unit j)]
  rw [e' (sh · _ n), ← add_assoc]
  --> ⊢ … = … + ∑ y, (A m y + A y m) / 2 * sh (unit m + unit y) (Fock.step c (unit i + unit j) f) n + c * ↑((unit i + unit j) m) * sh (unit i + unit j) (Fock.step c (unit i + unit j) f) n
  clear e e'
  generalize unit i + unit j = u at *
  --> u : ι → ℕ;  lt : ∀ (n : ι → ℕ), n i < (n i + 1) * u i
  --> ⊢ ↑(n m) * Fock.step c u f n = b m * sh (unit m) (Fock.step c u f) n + ∑ y, (A m y + A y m) / 2 * sh (unit m + unit y) (Fock.step c u f) n + c * ↑(u m) * sh u (Fock.step c u f) n
  have H (f) := (hasSum_step c f (lt n)).summable.hasSum
  --> H : ∀ (f : (ι → ℕ) → ℝ), HasSum (fun k => c ^ k / ↑k.factorial * sh (k • u) f n) (∑' (b : ℕ), c ^ b / ↑b.factorial * sh (b • u) f n)
  simp only [sh_step]
  --> ⊢ ↑(n m) * Fock.step c u f n = b m * Fock.step c u (sh (unit m) f) n + ∑ x, (A m x + A x m) / 2 * Fock.step c u (sh (unit m + unit x) f) n + c * ↑(u m) * Fock.step c u (sh u f) n
  have h1 : HasSum (fun k : ℕ => k * u m * (c ^ k / k.factorial * sh (k • u) f n)) (c * u m * Fock.step c u (sh u f) n) := by
    rw [← hasSum_nat_add_iff' 1]
    --> ⊢ HasSum (fun n_1 => ↑(n_1 + 1) * ↑(u m) * (c ^ (n_1 + 1) / ↑(n_1 + 1).factorial * sh ((n_1 + 1) • u) f n)) (c * ↑(u m) * Fock.step c u (sh u f) n - ∑ i ∈ range 1, ↑i * ↑(u m) * (c ^ i / ↑i.factorial * sh (i • u) f n))
    convert! (H (sh u f)).mul_left (c * u m) using 1
    --> ⊢ … = fun i => c * ↑(u m) * (c ^ i / ↑i.factorial * sh (i • u) (sh u f) n)
    · ext k; rw [sh_sh, succ_nsmul, k.factorial_succ]; push_cast; field_simp; /-> k : ℕ  ⊢ ↑(u m) * c ^ (k + 1) * sh (k • u + u) f n = ↑(u m) * sh (k • u + u) f n * c * c ^ k -/ ring
    --> ⊢ … - … = c * ↑(u m) * ∑' (b : ℕ), c ^ b / ↑b.factorial * sh (b • u) (sh u f) n
    · simp [Fock.step]
  refine ((H f).mul_left _).unique (((((H _).mul_left _).add (hasSum_sum fun _ _ => (H _).mul_left _)).add h1).congr_fun fun k => ?_)
  --> k : ℕ
  --> ⊢ ↑(n m) * (c ^ k / ↑k.factorial * sh (k • u) f n) = b m * (c ^ k / ↑k.factorial * sh (k • u) (sh (unit m) f) n) + ∑ i, (A m i + A i m) / 2 * (c ^ k / ↑k.factorial * sh (k • u) (sh (unit m + unit i) f) n) + ↑k * ↑(u m) * (c ^ k / ↑k.factorial * sh (k • u) f n)
  simp only [sh.eq_1 (k • u), mul_left_comm _ (c ^ k / _), ← mul_sum, ← mul_add]
  --> ⊢ c ^ k / ↑k.factorial * (↑(n m) * if k • u ≤ n then f (n - k • u) else 0) = c ^ k / ↑k.factorial * (((b m * if k • u ≤ n then sh (unit m) f (n - k • u) else 0) + ∑ i, (A m i + A i m) / 2 * if k • u ≤ n then sh (unit m + unit i) f (n - k • u) else 0) + ↑k * ↑(u m) * if k • u ≤ n then f (n - k • u) else 0)
  split_ifs with l
  --> l : k • u ≤ n
  --> ⊢ c ^ k / ↑k.factorial * (↑(n m) * f (n - k • u)) = c ^ k / ↑k.factorial * (b m * sh (unit m) f (n - k • u) + ∑ x, (A m x + A x m) / 2 * sh (unit m + unit x) f (n - k • u) + ↑k * ↑(u m) * f (n - k • u))
  · rw [← h.2, Pi.sub_apply, Nat.cast_sub (l m)]; /-> ⊢ … = c ^ k / ↑k.factorial * ((↑(n m) - ↑((k • u) m)) * f (n - k • u) + ↑k * ↑(u m) * f (n - k • u)) -/ simp [← add_mul]
  --> l : ¬k • u ≤ n
  --> ⊢ c ^ k / ↑k.factorial * (↑(n m) * 0) = c ^ k / ↑k.factorial * (b m * 0 + ∑ x, (A m x + A x m) / 2 * 0 + ↑k * ↑(u m) * 0)
  · simp

theorem IsTay.unique (h : IsTay A b f) (h' : IsTay A b g) : f = g := by
  ext n
  --> n : ι → ℕ  ⊢ f n = g n
  induction n using WellFoundedLT.induction with | _ n ih
  --> ih : ∀ y < n, f y = g y
  obtain rfl | hn := eq_or_ne n 0
  --> ih : ∀ y < 0, f y = g y  ⊢ f 0 = g 0
  · rw [h.1, h'.1]
  --> hn : n ≠ 0
  obtain ⟨m, hm⟩ := Function.ne_iff.1 hn
  --> m : ι;  hm : n m ≠ 0 m
  have e (u : ι → ℕ) (hu : 0 < u m) : sh u f n = sh u g n := by
    rw [sh, sh, ih _ (Pi.lt_def.2 ⟨tsub_le_self, m, Nat.sub_lt (Nat.pos_of_ne_zero hm) hu⟩)]
  exact mul_left_cancel₀ (Nat.cast_ne_zero.2 hm) (by rw [h.2, h'.2]; /-> ⊢ b m * sh (unit m) f n + ∑ j, (A m j + A j m) / 2 * sh (unit m + unit j) f n = b m * sh (unit m) g n + ∑ j, (A m j + A j m) / 2 * sh (unit m + unit j) g n -/ simp [e])

theorem coe_ne {m : ι} (j : {j // j ≠ m}) : j.1 ≠ m := j.2

theorem isTay_diag (h : ∀ i j, i ≠ j → A i j = 0) : IsTay A b fun n => ∏ m, herm (A m m) (b m) (n m) := by
  refine ⟨by simp [herm], fun m n => ?_⟩
  --> m : ι;  n : ι → ℕ
  --> ⊢ ↑(n m) * (fun n => ∏ m, herm (A m m) (b m) (n m)) n = b m * sh (unit m) (fun n => ∏ m, herm (A m m) (b m) (n m)) n + ∑ j, (A m j + A j m) / 2 * sh (unit m + unit j) (fun n => ∏ m, herm (A m m) (b m) (n m)) n
  have e (k) (g : ι → ℕ → ℝ) : sh (Pi.single m k) (fun n => ∏ m, g m (n m)) n
      = (if k ≤ n m then g m (n m - k) else 0) * ∏ j : {j // j ≠ m}, g j (n j) := by
    simp [sh, Fintype.prod_eq_mul_prod_subtype_ne _ m, coe_ne, Pi.single, update_le_iff]
  rw [sum_eq_single m (fun j _ l => by simp [h, l, l.symm]) (by simp), ← Pi.single_add]
  --> ⊢ … = … + (A m m + A m m) / 2 * sh (Pi.single m (1 + 1)) … n
  simp only [e _ fun m => herm (A m m) (b m)]
  --> ⊢ ↑(n m) * ∏ m, herm (A m m) (b m) (n m) = b m * ((if 1 ≤ n m then herm (A m m) (b m) (n m - 1) else 0) * ∏ j, herm (A ↑j ↑j) (b ↑j) (n ↑j)) + (A m m + A m m) / 2 * ((if 1 + 1 ≤ n m then herm (A m m) (b m) (n m - (1 + 1)) else 0) * ∏ j, herm (A ↑j ↑j) (b ↑j) (n ↑j))
  rw [Fintype.prod_eq_mul_prod_subtype_ne _ m, ← mul_assoc, herm_rec]; /-> ⊢ ((b m * if 1 ≤ n m then herm (A m m) (b m) (n m - 1) else 0) + A m m * if 2 ≤ n m then herm (A m m) (b m) (n m - 2) else 0) * ∏ i, herm (A ↑i ↑i) (b ↑i) (n ↑i) = … -/ ring

theorem isTay_tay (A) (b : ι → ℝ) : IsTay A b (tay A b) := by
  refine Classical.epsilon_spec ?_
  --> ⊢ ∃ y, IsTay A b y
  suffices ∀ s : Finset (ι × ι), ∃ f, IsTay (fun i j => if (i, j) ∈ s then A i j else 0) b f by
    --> this : ∀ (s : Finset (ι × ι)), ∃ f, IsTay (fun i j => if (i, j) ∈ s then A i j else 0) b f
    simpa using this univ
  refine Finset.induction ⟨_, isTay_diag (by simp)⟩ fun ⟨i, j⟩ s hs ⟨f, h⟩ => ⟨_, h.step (A i j / 2) i j ?_⟩
  --> x✝¹ : ι × ι;  s : Finset (ι × ι);  x✝ : ∃ f, IsTay (fun i j => if (i, j) ∈ s then A i j else 0) b f
  --> i j : ι;  hs : (i, j) ∉ s;  f : (ι → ℕ) → ℝ
  --> h : IsTay (fun i j => if (i, j) ∈ s then A i j else 0) b f
  --> ⊢ ∀ (x y : ι), ((if (x, y) ∈ insert (i, j) s then A x y else 0) + if (y, x) ∈ insert (i, j) s then A y x else 0) / 2 = (((if (x, y) ∈ s then A x y else 0) + if (y, x) ∈ s then A y x else 0) / 2 + if x = i ∧ y = j then A i j / 2 else 0) + if x = j ∧ y = i then A i j / 2 else 0
  have e (x y) : (if (x, y) ∈ insert (i, j) s then A x y else 0)
      = (if (x, y) ∈ s then A x y else 0) + 2 * if x = i ∧ y = j then A i j / 2 else 0 := by grind
  intro x y; simp only [e, and_comm (a := y = i)]; /-> x y : ι  ⊢ (((if (x, y) ∈ s then A x y else 0) + 2 * …) + ((if (y, x) ∈ s then A y x else 0) + 2 * …)) / 2 = (((if (x, y) ∈ s then A x y else 0) + if (y, x) ∈ s then A y x else 0) / 2 + if x = i ∧ y = j then A i j / 2 else 0) + if x = j ∧ y = i then A i j / 2 else 0 -/ ring

theorem IsTay.eq (h : IsTay A b f) : tay A b = f := (isTay_tay A b).unique h

theorem tay_diag (h : ∀ i j, i ≠ j → A i j = 0) (b n) : tay A b n = ∏ m, herm (A m m) (b m) (n m) :=
  congrFun (isTay_diag h).eq n

/-- Adding `c zᵢ zⱼ` to the exponent. -/
theorem tay_step (c : ℝ) (i j : ι) (e : ∀ x y, (A' x y + A' y x) / 2 = (A x y + A y x) / 2
    + (if x = i ∧ y = j then c else 0) + if x = j ∧ y = i then c else 0) (b) :
    tay A' b = step c (unit i + unit j) (tay A b) := ((isTay_tay A b).step c i j e).eq

end Cb.Fock
end
end

section -- Eng.Tay
/-! Taylor coefficients of `exp (½ zAz + b·z)` in eight variables; see Fock/Tay.lean. -/

namespace Cb.Eng

abbrev Idx := Fin 8 → ℕ

export Fock (unit sh step IsTay tay fact fock fact_pos sh_sh hasSum_step step_eq sh_step isTay_diag isTay_tay tay_diag tay_step)

end Cb.Eng
end

section -- Eng.Defs
/-! The half-box vectors; see ENGINE.md. Problem `e`, half-box `t` (0 = A, 1 = B), sector `σ`, orbit `x`, ion `i`. -/

noncomputable section
namespace Cb.Eng
open Real Finset Numerics

/-- The states of an orbit of `k` ions. -/
def orbit (k : ℕ) : Finset (Fin 4 → ℤ) := Fintype.piFinset fun i => if i.1 < k then {0, 1, -1} else {0}

/-- The variables of sector `σ`. -/
def sec (e σ : ℕ) (q : Fin 8 → Fin 4 → ℤ) (j : Fin 8) : ℤ := ∑ x : Fin 8, ∑ i : Fin 4, (engP e σ j x i - 1 : ℤ) * q x i

def confs (e t : ℕ) : Finset (Fin 8 → Fin 4 → ℤ) := Fintype.piFinset fun x => orbit (engSize e t x)

def vec (e t σ : ℕ) (p : Fin 8 → ℤ) (n : Idx) : ℝ :=
  exp (-(∑ x : Fin 8, ∑ y : Fin 8, engC e t σ x y * p x * p y) / 2) *
    fock (fun i j : Fin 8 => engA e t σ i j) (fun m => ∑ x : Fin 8, engY e t σ m x * p x) n

/-- `Σ_q ∏_σ G σ (p_σ q)`. -/
def contract (e t : ℕ) (G : Fin 5 → (Fin 8 → ℤ) → ℝ) : ℝ :=
  ∑ q ∈ confs e t, ∏ σ, G σ (sec e σ q)

def V (e t : ℕ) (n : Fin 5 → Idx) : ℝ := exp (engL e t) * contract e t fun σ p => vec e t σ p (n σ)

def dvec (e : ℕ) (n : Fin 5 → Idx) : ℝ := V e 0 n - V e 1 n

def deg (e σ : ℕ) (n : Idx) : ℕ := ∑ m : Fin 8, engW e σ m * n m

/-- Mode `m` exists in sector `σ` iff `0 < engR e σ m`. The others are never excited. -/
def S (e σ : ℕ) : Finset Idx :=
  {n ∈ Fintype.piFinset fun m : Fin 8 => range (if 0 < engR e σ m then engD e σ + 1 else 1) | deg e σ n ≤ engD e σ}

/-- What the probing must prove. -/
def NormIn (e : ℕ) (lo hi : ℝ) : Prop := ∃ T : Fin 5 → Finset Idx, (∀ σ : Fin 5, S e σ ⊆ T σ) ∧
  ∑ n ∈ Fintype.piFinset T, dvec e n ^ 2 ∈ Set.Icc lo hi

def Gen (e t σ : ℕ) (T : Finset Idx) (ξ : Idx → ℝ) (p : Fin 8 → ℤ) : ℝ := ∑ n ∈ T, ξ n * vec e t σ p n

theorem probe_V (e t : ℕ) (T : Fin 5 → Finset Idx) (ξ : Fin 5 → Idx → ℝ) :
    ∑ n ∈ Fintype.piFinset T, (∏ σ, ξ σ (n σ)) * V e t n = exp (engL e t) * contract e t fun σ => Gen e t σ (T σ) (ξ σ) := by
  simp only [V, contract, Gen, prod_univ_sum, prod_mul_distrib, mul_sum, mul_left_comm (exp _)]
  --> ⊢ ∑ x ∈ Fintype.piFinset T, ∑ i ∈ confs e t, (∏ σ, ξ σ (x σ)) * (rexp (engL e t) * ∏ x_1, vec e t (↑x_1) (sec e (↑x_1) i) (x x_1)) = ∑ x ∈ confs e t, ∑ x_1 ∈ Fintype.piFinset T, (∏ x, ξ x (x_1 x)) * (rexp (engL e t) * ∏ x_2, vec e t (↑x_2) (sec e (↑x_2) x) (x_1 x_2))
  exact sum_comm

theorem engA_symm (e t σ i j : ℕ) : engA e t σ i j = engA e t σ j i := by simp only [engA, max_comm, min_comm, ne_comm]

theorem engC_symm (e t σ i j : ℕ) : engC e t σ i j = engC e t σ j i := by simp only [engC, max_comm, min_comm]

theorem engA_diag (e σ : ℕ) {i j : ℕ} (h : i ≠ j) : engA e 0 σ i j = 0 := if_pos ⟨rfl, h⟩

theorem engY_tri (e σ : ℕ) {m x : ℕ} (h : m < x) : engY e 0 σ m x = 0 := if_pos ⟨rfl, h⟩

theorem vec_A (e σ : ℕ) (p : Fin 8 → ℤ) (n : Idx) : vec e 0 σ p n =
    exp (-(∑ x : Fin 8, ∑ y : Fin 8, engC e 0 σ x y * p x * p y) / 2) *
      (√(fact n) * ∏ m : Fin 8, herm (engA e 0 σ m m) (∑ x : Fin 8, engY e 0 σ m x * p x) (n m)) := by
  rw [vec, fock, tay_diag fun i j h => engA_diag e σ (Fin.val_ne_of_ne h)]

end Cb.Eng
end
end

section -- Gen.Defs
/-! Numbering of exponents and of points; see README.md. -/

noncomputable section
namespace Cb.Gen
open Finset Numerics Cb.Eng

def idx (j i : ℕ) : Idx := fun m => genExp j i m

def pt (j t p : ℕ) (x : Fin 8) : ℤ := if 4 * t ≤ x.1 then genSub j p 8 x (x + 1) - genR j x else 0

def ve (j t p i : ℕ) : ℝ := vec (genE j) t (j % 5) (pt j t p) (idx j i)

def field (j t : ℕ) (ξ : ℕ → ℝ) (p : ℕ) : ℝ := ∑ i ∈ range (genN j), ξ i * ve j t p i

variable {j a b c d e p q i m x t : ℕ}

theorem cnt_pos (j a c) : 0 < genCnt j a c := by unfold genCnt; /-> ⊢ 0 < ∏ x ∈ range (c - a), (2 * genR j (a + x) + 1) -/ positivity

theorem cnt_nil (h : c ≤ a) : genCnt j a c = 1 := by simp [genCnt, h]

theorem cnt_one : genCnt j a (a + 1) = 2 * genR j a + 1 := by simp [genCnt]

theorem cnt_odd (j a c) : genCnt j a c % 2 = 1 := by simp [genCnt, prod_nat_mod]

theorem cnt_mul (j) (h : a ≤ b) (k : b ≤ c) : genCnt j a b * genCnt j b c = genCnt j a c := by
  simpa only [prod_Ico_eq_prod_range, genCnt] using prod_Ico_consecutive (2 * genR j · + 1) h k

theorem sub_lt (j p d a c) : genSub j p d a c < genCnt j a c := Nat.mod_lt _ (cnt_pos ..)

theorem sub_quot (h : c ≤ d) (k : d ≤ e) : genSub j (p / genCnt j d e) d a c = genSub j p e a c := by
  rw [genSub, genSub, Nat.div_div_eq_div_mul, mul_comm, cnt_mul j h k]

theorem sub_rem (h : b ≤ a) (k : c ≤ d) : genSub j (p % genCnt j b d) d a c = genSub j p d a c := by
  obtain l | l := le_total c a
  --> l : c ≤ a
  · simp [genSub, cnt_nil l, Nat.mod_one]
  --> l : a ≤ c
  rw [genSub, genSub, ← cnt_mul j (h.trans l) k, Nat.mod_mul_left_div_self, ← cnt_mul j h l, Nat.mod_mul_left_mod]

theorem sub_twice (h : b ≤ a) (k : c ≤ d) (l : d ≤ e) : genSub j (genSub j p e b d) d a c = genSub j p e a c :=
  (sub_rem h k).trans (sub_quot k l)

theorem var_sub (h : b ≤ x) (k : x < d) (l : d ≤ e) : genVar j (genSub j p e b d) d x = genVar j p e x := by
  rw [genVar, sub_twice h k l, genVar]

theorem var_quot (k : x < d) (l : d ≤ e) : genVar j (p / genCnt j d e) d x = genVar j p e x := by
  rw [genVar, sub_quot k l, genVar]

theorem quot_lt (h : c * p < genCnt j a e) (k : a ≤ d) (l : d ≤ e) : c * (p / genCnt j d e) < genCnt j a d := by
  rw [← cnt_mul j k l, ← Nat.div_lt_iff_lt_mul (cnt_pos ..)] at h
  --> h : c * p / genCnt j d e < genCnt j a d
  exact (Nat.mul_div_le_mul_div_assoc ..).trans_lt h

theorem sub_used (h : 2 * p < genCnt j 0 8) (k : c ≤ 8) (t) : (2 - t) * genSub j p 8 (4 * t) c < genCnt j (4 * t) c := by
  rcases t with _ | t
  --> ⊢ (2 - 0) * genSub j p 8 (4 * 0) c < genCnt j (4 * 0) c
  · exact (Nat.mul_le_mul_left _ (Nat.mod_le ..)).trans_lt (quot_lt h c.zero_le k)
  --> ⊢ (2 - (t + 1)) * genSub j p 8 (4 * (t + 1)) c < genCnt j (4 * (t + 1)) c
  · grw [show 2 - (t + 1) ≤ 1 by omega, one_mul]; /-> ⊢ genSub j p 8 (4 * (t + 1)) c < genCnt j (4 * (t + 1)) c -/ apply sub_lt

theorem divMod (h : b < c) (a) : (c * a + b) / c = a ∧ (c * a + b) % c = b :=
  (Nat.div_mod_unique (by omega)).2 ⟨add_comm .., h⟩

theorem mirror (h : p + q + 1 = a * b) : p / b + q / b + 1 = a ∧ p % b + q % b + 1 = b := by
  have hb : 0 < b := by nlinarith
  have := p.mod_lt hb; have := q.mod_lt hb; have := p.div_add_mod b; have := q.div_add_mod b
  --> this✝² : p % b < b;  this✝¹ : q % b < b;  this✝ : b * (p / b) + p % b = p
  --> this : b * (q / b) + q % b = q
  have : p / b + q / b < a := by nlinarith [(p % b).zero_le, (q % b).zero_le]
  have : a < p / b + q / b + 2 := by nlinarith
  obtain rfl : p / b + q / b + 1 = a := by omega
  --> ⊢ p / b + q / b + 1 = p / b + q / b + 1 ∧ p % b + q % b + 1 = b
  exact ⟨rfl, by linarith⟩

theorem var_mirror (h : p + q + 1 = genCnt j 0 8) (k : x < 8) : genVar j p 8 x = -genVar j q 8 x := by
  rw [← cnt_mul j (x + 1).zero_le k, ← cnt_mul j x.zero_le x.le_succ] at h
  --> h : p + q + 1 = genCnt j 0 x * genCnt j x x.succ * genCnt j (x + 1) 8
  have := congrArg (Nat.cast (R := ℝ)) ((mirror (mirror h).1).2.trans cnt_one)
  --> this : ↑(p / genCnt j (x + 1) 8 % genCnt j x x.succ + q / genCnt j (x + 1) 8 % genCnt j x x.succ + 1) = ↑(2 * genR j x + 1)
  push_cast [genVar, genSub] at this ⊢; /-> this : ↑(p / genCnt j (x + 1) 8 % genCnt j x x.succ) + ↑(q / genCnt j (x + 1) 8 % genCnt j x x.succ) + 1 = 2 * ↑(genR j x) + 1  ⊢ ↑(p / genCnt j (x + 1) 8 % genCnt j x (x + 1)) - ↑(genR j x) = -(↑(q / genCnt j (x + 1) 8 % genCnt j x (x + 1)) - ↑(genR j x)) -/ linarith

/-- The number of the point whose variable `x ∈ [a, d)` is `z x - genR j x`. -/
def num (j a d : ℕ) (z : ℕ → ℕ) : ℕ := ∑ x ∈ Ico a d, z x * genCnt j (x + 1) d

theorem sub_num {z : ℕ → ℕ} (k : a ≤ d) (h : ∀ x < d, a ≤ x → z x ≤ 2 * genR j x) :
    num j a d z < genCnt j a d ∧ ∀ x < d, a ≤ x → genSub j (num j a d z) d x (x + 1) = z x := by
  induction d, k using Nat.le_induction with
  --> h : ∀ x < a, a ≤ x → z x ≤ 2 * genR j x
  --> ⊢ num j a a z < genCnt j a a ∧ ∀ x < a, a ≤ x → genSub j (num j a a z) a x (x + 1) = z x
  | base => simp [num, cnt_pos]; /-> ⊢ ∀ x < a, a ≤ x → genSub j 0 a x (x + 1) = z x -/ omega
  | succ d k ih =>
  --> ih : (∀ x < d, a ≤ x → z x ≤ 2 * genR j x) → num j a d z < genCnt j a d ∧ ∀ x < d, a ≤ x → genSub j (num j a d z) d x (x + 1) = z x
  --> h : ∀ x < d + 1, a ≤ x → z x ≤ 2 * genR j x
  --> ⊢ num j a (d + 1) z < genCnt j a (d + 1) ∧ ∀ x < d + 1, a ≤ x → genSub j (num j a (d + 1) z) (d + 1) x (x + 1) = z x
  obtain ⟨l, ih⟩ := ih fun x _ => h x (by omega)
  --> l : num j a d z < genCnt j a d;  ih : ∀ x < d, a ≤ x → genSub j (num j a d z) d x (x + 1) = z x
  have e : num j a (d + 1) z = genCnt j d (d + 1) * num j a d z + z d := by
    rw [num, sum_Ico_succ_top k, cnt_nil le_rfl, mul_one, num, mul_sum]
    --> ⊢ ∑ k ∈ Ico a d, z k * genCnt j (k + 1) (d + 1) + z d = ∑ i ∈ Ico a d, genCnt j d (d + 1) * (z i * genCnt j (i + 1) d) + z d
    congr! 2 with x hx
    --> x : ℕ;  hx : x ∈ Ico a d
    --> ⊢ z x * genCnt j (x + 1) (d + 1) = genCnt j d (d + 1) * (z x * genCnt j (x + 1) d)
    rw [← cnt_mul j (mem_Ico.1 hx).2 d.le_succ]; /-> ⊢ z x * (genCnt j x.succ d * genCnt j d d.succ) = genCnt j d (d + 1) * (z x * genCnt j (x + 1) d) -/ ring!
  have hz : z d < genCnt j d (d + 1) := by have := h d; rw [cnt_one]; /-> this : d < d + 1 → a ≤ d → z d ≤ 2 * genR j d  ⊢ z d < 2 * genR j d + 1 -/ omega
  refine ⟨by rw [← cnt_mul j k d.le_succ]; nlinarith, fun x hx ha => ?_⟩
  --> x : ℕ;  hx : x < d + 1;  ha : a ≤ x
  obtain l | rfl := Nat.lt_succ_iff_lt_or_eq.1 hx
  --> l : x < d
  · rw [← sub_quot l d.le_succ, e, (divMod hz _).1, ih x l ha]
  --> k : a ≤ x
  --> ih✝ : (∀ x_1 < x, a ≤ x_1 → z x_1 ≤ 2 * genR j x_1) → num j a x z < genCnt j a x ∧ ∀ x_1 < x, a ≤ x_1 → genSub j (num j a x z) x x_1 (x_1 + 1) = z x_1
  --> h : ∀ x_1 < x + 1, a ≤ x_1 → z x_1 ≤ 2 * genR j x_1;  l : num j a x z < genCnt j a x
  --> ih : ∀ x_1 < x, a ≤ x_1 → genSub j (num j a x z) x x_1 (x_1 + 1) = z x_1
  --> e : num j a (x + 1) z = genCnt j x (x + 1) * num j a x z + z x;  hz : z x < genCnt j x (x + 1)
  --> hx : x < x + 1  ⊢ genSub j (num j a (x + 1) z) (x + 1) x (x + 1) = z x
  · rw [genSub, cnt_nil le_rfl, Nat.div_one, e, (divMod hz _).2]

theorem pt_num {z : ℕ → ℕ} (ht : t < 2) (h : ∀ x < 8, 4 * t ≤ x → z x ≤ 2 * genR j x) :
    num j (4 * t) 8 z < genCnt j (4 * t) 8 ∧ pt j t (num j (4 * t) 8 z) = fun x : Fin 8 => if 4 * t ≤ x.1 then (z x - genR j x : ℤ) else 0 :=
  (sub_num (by omega) h).imp_right fun h => by ext x; /-> x : Fin 8  ⊢ pt j t (num j (4 * t) 8 z) x = if 4 * t ≤ ↑x then ↑(z ↑x) - ↑(genR j ↑x) else 0 -/ simp +contextual [pt, h]

def var (j t p x : ℕ) : ℝ := if 4 * t ≤ x then genVar j p 8 x else 0

def arg (j t p m : ℕ) : ℝ := ∑ x ∈ range 8, engY (genE j) t (j % 5) m x * var j t p x

def env (j t p : ℕ) : ℝ := Real.exp (-(∑ x ∈ range 8, ∑ y ∈ range 8, engC (genE j) t (j % 5) x y * var j t p x * var j t p y) / 2)

theorem cast_pt (x) : (pt j t p x : ℝ) = var j t p x := by simp [pt, var, genVar]

theorem var_zero : var j 0 p x = genVar j p 8 x := if_pos x.zero_le

/-- A Gaussian moment. -/
def mom (j t p i : ℕ) : ℝ := fact (idx j i) * tay (fun a b : Fin 8 => engA (genE j) t (j % 5) a b) (arg j t p ·) (idx j i)

theorem ve_mom : ve j t p i = env j t p * ((√(fact (idx j i)))⁻¹ * mom j t p i) := by
  rw [mom, ← mul_assoc _ (fact _), inv_mul_eq_div, Real.div_sqrt]
  --> ⊢ ve j t p i = env j t p * (√(fact (idx j i)) * tay (fun a b => engA (genE j) t (j % 5) ↑a ↑b) (fun x => arg j t p ↑x) (idx j i))
  simp only [ve, vec, fock, env, arg, sum_range, cast_pt]

theorem inj_of_steps {f : ℕ → ℕ} {n} (h : ∀ i, i + 1 < n → f i < f (i + 1)) : Set.InjOn f (range n) := by
  rw [coe_range]; /-> ⊢ Set.InjOn f (Set.Iio n) -/ exact (strictMonoOn_of_lt_succ Set.ordConnected_Iio fun i _ _ => h i).injOn

variable (I : _root_.Gen.Index.facts) (hj : j < genJobs)
include I hj

theorem N_pos : 0 < genN j := (I.1 j hj).1

theorem idx_zero : idx j 0 = 0 := funext fun m => ((I.1 j hj).2 m m.2).1

theorem idx_inj : Set.InjOn (idx j) (range (genN j)) := fun a ha b hb h =>
  inj_of_steps (f := fun i => genKey (genAt (8 * j + 6) + i)) (fun i h => ((I.2.1 j hj i (by omega)).1.resolve_left h.ne).1) ha hb <| by
    --> ⊢ (fun i => genKey (genAt (8 * j + 6) + i)) a = (fun i => genKey (genAt (8 * j + 6) + i)) b
    exact sum_congr rfl fun m hm => congrArg _ (congrFun h ⟨m, mem_range.1 hm⟩)

theorem sum_perm (f : ℕ → ℝ) : ∑ i ∈ range (genN j), f (genPerm j i) = ∑ i ∈ range (genN j), f i := by
  have := (inj_of_steps (f := genOrder j ∘ genPerm j) fun i h => ((I.2.1 j hj i (Nat.lt_of_succ_lt h)).1.resolve_left h.ne).2).of_comp
  --> this : Set.InjOn (genPerm j) ↑(range (genN j))
  rw [← sum_image this, eq_of_subset_of_card_le (image_subset_iff.2 fun i h => _) (card_image_of_injOn this).ge]
  --> ⊢ ∀ i ∈ range (genN j), genPerm j i ∈ range (genN j)
  exact fun i h => mem_range.2 (I.2.1 j hj i (mem_range.1 h)).2.1

theorem dn_spec (hi : i < genN j) (hm : m < 8) :
    genExp j i m = 0 ∧ genDn j m i = genN j ∨ genExp j i m ≠ 0 ∧ genDn j m i < i ∧ genUp j m (genDn j m i) = i :=
  ite_prop_iff_or.1 (I.2.2.1 j hj i hi m hm).1

theorem up_N (hm : m < 8) : genUp j m (genN j) = genN j := ((I.1 j hj).2 m hm).2.1

theorem up_spec (hi : i < genN j) (m : Fin 8) : genUp j m i < genN j ∧ idx j (genUp j m i) = idx j i + unit m ∨ genUp j m i = genN j :=
  (ite_prop_iff_or.1 (I.2.2.1 j hj i hi m m.2).2).imp (.imp_right fun h => by ext x; simp [idx, h, Pi.single_apply, Fin.ext_iff]) (·.2.1)

theorem idx_dn (hi : i < genN j) (m : Fin 8) (h : genExp j i m ≠ 0) : idx j i = idx j (genDn j m i) + unit m := by
  obtain ⟨-, l, e⟩ := (dn_spec I hj hi m.2).resolve_left (h ·.1)
  --> l : genDn j (↑m) i < i;  e : genUp j (↑m) (genDn j (↑m) i) = i
  simpa [e, hi, hi.ne] using up_spec I hj (l.trans hi) m

theorem S_subset (h : j / 5 < engCount) : S (j / 5) (j % 5) ⊆ (range (genN j)).image (idx j) := by
  intro n
  --> n : Idx  ⊢ n ∈ S (j / 5) (j % 5) → n ∈ image (idx j) (range (genN j))
  simp only [S, mem_filter, Fintype.mem_piFinset, mem_range, mem_image]
  --> ⊢ (∀ (a : Fin 8), n a < if 0 < engR (j / 5) (j % 5) ↑a then engD (j / 5) (j % 5) + 1 else 1) ∧ deg (j / 5) (j % 5) n ≤ engD (j / 5) (j % 5) → ∃ a < genN j, idx j a = n
  induction n using WellFoundedLT.induction with | _ n ih
  --> ih : ∀ y < n, (∀ (a : Fin 8), y a < if 0 < engR (j / 5) (j % 5) ↑a then engD (j / 5) (j % 5) + 1 else 1) ∧ deg (j / 5) (j % 5) y ≤ engD (j / 5) (j % 5) → ∃ a < genN j, idx j a = y
  rintro ⟨r, d⟩
  --> r : ∀ (a : Fin 8), n a < if 0 < engR (j / 5) (j % 5) ↑a then engD (j / 5) (j % 5) + 1 else 1
  --> d : deg (j / 5) (j % 5) n ≤ engD (j / 5) (j % 5)
  obtain rfl | hn := eq_or_ne n 0
  --> ih : ∀ y < 0, (∀ (a : Fin 8), y a < if 0 < engR (j / 5) (j % 5) ↑a then engD (j / 5) (j % 5) + 1 else 1) ∧ deg (j / 5) (j % 5) y ≤ engD (j / 5) (j % 5) → ∃ a < genN j, idx j a = y
  --> r : ∀ (a : Fin 8), 0 a < if 0 < engR (j / 5) (j % 5) ↑a then engD (j / 5) (j % 5) + 1 else 1
  --> d : deg (j / 5) (j % 5) 0 ≤ engD (j / 5) (j % 5)  ⊢ ∃ a < genN j, idx j a = 0
  · exact ⟨0, N_pos I hj, idx_zero I hj⟩
  --> hn : n ≠ 0
  obtain ⟨m, hm⟩ := Function.ne_iff.1 hn
  --> m : Fin 8;  hm : n m ≠ 0 m
  obtain ⟨n, rfl⟩ := le_iff_exists_add'.1 (show unit m ≤ n by simpa [Pi.single, update_le_iff, Nat.one_le_iff_ne_zero])
  --> n : Fin 8 → ℕ;  ih : ∀ y < n + unit m, …
  --> r : ∀ (a : Fin 8), (n + unit m) a < if 0 < engR (j / 5) (j % 5) ↑a then engD (j / 5) (j % 5) + 1 else 1
  --> d : deg (j / 5) (j % 5) (n + unit m) ≤ engD (j / 5) (j % 5);  hn : n + unit m ≠ 0
  --> hm : (n + unit m) m ≠ 0 m  ⊢ ∃ a < genN j, idx j a = n + unit m
  replace d : deg (j / 5) (j % 5) n + engW (j / 5) (j % 5) m ≤ engD (j / 5) (j % 5) := by simpa [deg, mul_add, sum_add_distrib, Pi.single_apply] using d
  obtain ⟨i, hi, rfl⟩ := ih n (by simp) ⟨fun x => le_self_add.trans_lt (r x), by omega⟩
  --> i : ℕ;  hi : i < genN j;  ih : ∀ y < idx j i + unit m, …
  --> r : ∀ (a : Fin 8), (idx j i + unit m) a < if 0 < engR (j / 5) (j % 5) ↑a then engD (j / 5) (j % 5) + 1 else 1
  --> hn : idx j i + unit m ≠ 0;  hm : (idx j i + unit m) m ≠ 0 m
  --> d : deg (j / 5) (j % 5) (idx j i) + engW (j / 5) (j % 5) ↑m ≤ engD (j / 5) (j % 5)
  --> ⊢ ∃ a < genN j, idx j a = idx j i + unit m
  obtain k | k := up_spec I hj hi m
  --> k : genUp j (↑m) i < genN j ∧ idx j (genUp j (↑m) i) = idx j i + unit m
  · exact ⟨_, k⟩
  --> k : genUp j (↑m) i = genN j
  have := (I.2.2.1 j hj i hi m m.2).2
  --> this : if genUp j (↑m) i < genN j then ∀ x < 8, genExp j (genUp j (↑m) i) x = genExp j i x + if x = ↑m then 1 else 0 else genUp j (↑m) i = genN j ∧ (engCount ≤ j / 5 ∨ genR j ↑m = 0 ∨ engD (j / 5) (j % 5) < ∑ x ∈ range 8, engW (j / 5) (j % 5) x * genExp j i x + engW (j / 5) (j % 5) ↑m)
  specialize r m
  --> r : (idx j i + unit m) m < if 0 < engR (j / 5) (j % 5) ↑m then engD (j / 5) (j % 5) + 1 else 1
  simp [k, genR, genE, Nat.mod_eq_of_lt h, sum_range, deg, idx] at this d r
  --> d : ∑ m, engW (j / 5) (j % 5) ↑m * genExp j i ↑m + engW (j / 5) (j % 5) ↑m ≤ engD (j / 5) (j % 5)
  --> this : engCount ≤ j / 5 ∨ engR (j / 5) (j % 5) ↑m = 0 ∨ engD (j / 5) (j % 5) < ∑ i_1, engW (j / 5) (j % 5) ↑i_1 * genExp j i ↑i_1 + engW (j / 5) (j % 5) ↑m
  --> r : genExp j i ↑m + 1 < if 0 < engR (j / 5) (j % 5) ↑m then engD (j / 5) (j % 5) + 1 else 1
  split_ifs at r <;> omega

theorem mom_zero : mom j t p 0 = 1 := by simp [mom, idx_zero I hj, fact, (isTay_tay ..).1]

theorem stein (hi : i < genN j) (hm : m < 8) (h : genUp j m i < genN j) : mom j t p (genUp j m i)
    = arg j t p m * mom j t p i + ∑ k ∈ range 8, engA (genE j) t (j % 5) m k * genExp j i k * mom j t p (genDn j k i) := by
  lift m to Fin 8 using hm
  --> m : Fin 8;  h : genUp j (↑m) i < genN j
  --> ⊢ mom j t p (genUp j (↑m) i) = arg j t p ↑m * mom j t p i + ∑ k ∈ range 8, engA (genE j) t (j % 5) (↑m) k * ↑(genExp j i k) * mom j t p (genDn j k i)
  have f (n : Idx) (m) : fact (n + unit m) = fact n * (n + unit m) m := by
    simp [fact, Fintype.prod_eq_mul_prod_subtype_ne _ m, Fock.coe_ne, Nat.factorial_succ]; /-> ⊢ (↑(n m) + 1) * ↑(n m).factorial * ∏ x, ↑(n ↑x).factorial = (↑(n m).factorial * ∏ x, ↑(n ↑x).factorial) * (↑(n m) + 1) -/ ring
  rw [mom, ((up_spec I hj hi m).resolve_right h.ne).2, f, mul_assoc, (isTay_tay ..).2, mul_add, mul_sum, sum_range]
  simp only [← sh_sh]; simp only [sh, le_add_self, if_true, add_tsub_cancel_right]
  congr! 1
  --> ⊢ fact (idx j i) * (arg j t p ↑m * tay (fun a b => engA (genE j) t (j % 5) ↑a ↑b) (fun x => arg j t p ↑x) (idx j i)) = arg j t p ↑m * mom j t p i
  · rw [mom]; /-> ⊢ … = arg j t p ↑m * (fact (idx j i) * tay (fun a b => engA (genE j) t (j % 5) ↑a ↑b) (fun x => arg j t p ↑x) (idx j i)) -/ ring
  --> ⊢ ∑ x, fact (idx j i) * ((engA (genE j) t (j % 5) ↑m ↑x + engA (genE j) t (j % 5) ↑x ↑m) / 2 * if unit x ≤ idx j i + unit m - unit m then tay (fun a b => engA (genE j) t (j % 5) ↑a ↑b) (fun x => arg j t p ↑x) (idx j i - unit x) else 0) = ∑ i_1, engA (genE j) t (j % 5) ↑m ↑i_1 * ↑(genExp j i ↑i_1) * mom j t p (genDn j (↑i_1) i)
  congr! 1 with k
  --> k : Fin 8;  a✝ : k ∈ univ
  --> ⊢ fact (idx j i) * ((engA (genE j) t (j % 5) ↑m ↑k + engA (genE j) t (j % 5) ↑k ↑m) / 2 * if unit k ≤ idx j i + unit m - unit m then tay … (fun x => arg j t p ↑x) (idx j i - unit k) else 0) = engA (genE j) t (j % 5) ↑m ↑k * ↑(genExp j i ↑k) * mom j t p (genDn j (↑k) i)
  by_cases z : genExp j i k = 0
  --> z : genExp j i ↑k = 0
  · simp [Pi.single, update_le_iff, idx, z]
  --> z : ¬genExp j i ↑k = 0
  rw [show genExp j i k = idx j i k from rfl, idx_dn I hj hi k z, f, engA_symm _ _ _ k]
  --> ⊢ fact (idx j (genDn j (↑k) i)) * ↑((idx j (genDn j (↑k) i) + unit k) k) * ((engA (genE j) t (j % 5) ↑m ↑k + engA (genE j) t (j % 5) ↑m ↑k) / 2 * if unit k ≤ idx j (genDn j (↑k) i) + unit k + unit m - unit m then tay … (fun x => arg j t p ↑x) (idx j (genDn j (↑k) i) + unit k - unit k) else 0) = engA (genE j) t (j % 5) ↑m ↑k * ↑((idx j (genDn j (↑k) i) + unit k) k) * mom j t p (genDn j (↑k) i)
  simp [mom]; /-> ⊢ fact (idx j (genDn j (↑k) i)) * (↑(idx j (genDn j (↑k) i) k) + 1) * (engA (genE j) t (j % 5) ↑m ↑k * tay … (fun x => arg j t p ↑x) (idx j (genDn j (↑k) i))) = engA (genE j) t (j % 5) ↑m ↑k * (↑(idx j (genDn j (↑k) i) k) + 1) * (fact (idx j (genDn j (↑k) i)) * tay (fun a b => engA (genE j) t (j % 5) ↑a ↑b) (fun x => arg j t p ↑x) (idx j (genDn j (↑k) i))) -/ ring

end Cb.Gen
end
end

section -- Ctr.States
/-! From the plans' states and labels to configurations and points. -/

noncomputable section
namespace Cb.Ctr
open Numerics Finset Cb.Eng Cb.Gen
set_option maxHeartbeats 200000

def chg (q : ℕ) (i : Fin 4) : ℤ := ((q / 3 ^ i.1 + 1) % 3 : ℕ) - 1

def Q (j t : ℕ) : Finset (Fin 8 → ℕ) := Fintype.piFinset fun x => range (3 ^ engSize (genE j) t x)

def pnt (j t : ℕ) (q : Fin 8 → ℕ) : ℕ := ∑ x : Fin 8, conShift j t x (q x)

theorem chg_spec : ∀ k < 5, ∀ q < 3 ^ k, (∀ i, chg q i ∈ if i.1 < k then {0, 1, -1} else ({0} : Finset ℤ)) ∧ ∑ i, chg q i % 3 * 3 ^ i.1 = q := by
  decide +kernel

theorem point_eq {j t} (ht : t < 2) (a b) : conPoint j t a b = conPart j t 0 a + conPart j t 1 b :=
  ite_eq_right_iff.2 fun h => by unfold conPt; /-> ⊢ conPart ((26244 * j + 13122 * t + a) / 26244) ((26244 * j + 13122 * t + a) / 13122 % 2) ((26244 * j + 13122 * t + a) / 6561 % 2) ((26244 * j + 13122 * t + a) % 6561) + conPart ((26244 * j + 13122 * t + (6561 + b)) / 26244) ((26244 * j + 13122 * t + (6561 + b)) / 13122 % 2) ((26244 * j + 13122 * t + (6561 + b)) / 6561 % 2) ((26244 * j + 13122 * t + (6561 + b)) % 6561) = conPart j t 0 a + conPart j t 1 b -/ congr 2 <;> omega

theorem genE_add {e s} (h : s < 5) : genE (5 * e + s) = genE (5 * e) := by unfold genE; congr 1; /-> ⊢ (5 * e + s) / 5 = 5 * e / 5 -/ omega

variable {e j t : ℕ} {q : Fin 8 → ℕ} (P : _root_.Ctr.Point.facts) (ht : t < 2)
include P ht

theorem size_lt (hj : j < genJobs) (x : Fin 8) : engSize (genE j) t x < 5 := by
  convert (P.2.1 j hj t ht (x / 2 % 2) (by omega) (x / 4 * 2 + x % 2) (by omega)).1
  --> ⊢ ↑x = conOrbit (↑x / 2 % 2) (↑x / 4 * 2 + ↑x % 2)
  unfold conOrbit; /-> ⊢ ↑x = (↑x / 4 * 2 + ↑x % 2) / 2 * 4 + 2 * (↑x / 2 % 2) + (↑x / 4 * 2 + ↑x % 2) % 2 -/ omega

theorem sum_confs (hj : j < genJobs) (f : _ → ℝ) : ∑ q ∈ Q j t, f (chg <| q ·) = ∑ q ∈ confs (genE j) t, f q := by
  have c {q} (h : q ∈ Q j t) (x) := chg_spec _ (size_lt P ht hj x) _ (mem_range.1 (Fintype.mem_piFinset.1 h x))
  --> c : ∀ {q : Fin 8 → ℕ}, q ∈ Q j t → ∀ (x : Fin 8), (∀ (i : Fin 4), chg (q x) i ∈ if ↑i < engSize (genE j) t ↑x then {0, 1, -1} else {0}) ∧ ∑ i, chg (q x) i % 3 * 3 ^ ↑i = ↑(q x)
  have inj : Set.InjOn (fun q x => chg (q x)) (Q j t : Set (Fin 8 → ℕ)) := fun p hp q hq h => funext fun x => by
    --> p : Fin 8 → ℕ;  hp : p ∈ ↑(Q j t);  q : Fin 8 → ℕ;  hq : q ∈ ↑(Q j t)
    --> h : (fun q x => chg (q x)) p = (fun q x => chg (q x)) q;  x : Fin 8  ⊢ p x = q x
    zify; rw [← (c hp x).2, ← (c hq x).2]; /-> ⊢ ∑ i, chg (p x) i % 3 * 3 ^ ↑i = ∑ i, chg (q x) i % 3 * 3 ^ ↑i -/ simp only [congrFun h x]
  have m (q) (h : q ∈ Q j t) : (chg <| q ·) ∈ confs (genE j) t := Fintype.mem_piFinset.2 fun x => Fintype.mem_piFinset.2 (c h x).1
  have : ∀ k < 5, #(orbit k) = 3 ^ k := by simp only [orbit, Fintype.card_piFinset]; /-> ⊢ ∀ k < 5, ∏ i, #(if ↑i < k then {0, 1, -1} else {0}) = 3 ^ k -/ decide
  exact sum_nbij _ m inj (surjOn_of_injOn_of_card_le _ m inj (by simp [confs, Q, this, size_lt P ht hj])) fun _ _ => rfl

theorem pnt_spec (hj : j < genJobs) (hq : q ∈ Q j t) : pnt j t q < genCnt j (4 * t) 8 ∧ pt j t (pnt j t q) = sec (genE j) (j % 5) (chg <| q ·) := by
  have K := P.1 j hj t ht
  --> K : ∀ m < 8, (∑ x ∈ range 8, conDigit j t m x 0 = if 4 * t ≤ m then genR j m else 0) ∧ ∀ x < 8, ∀ i < 4, engP (genE j) (j % 5) m x i < 3
  simp only [sum_range] at K
  --> K : ∀ m < 8, (∑ i, conDigit j t m (↑i) 0 = if 4 * t ≤ m then genR j m else 0) ∧ …
  have d {m} (hm : m < 8) (x : Fin 8) : conDigit j t m x (q x) ≤ 2 * conDigit j t m x 0 ∧
      (conDigit j t m x (q x) - conDigit j t m x 0 : ℤ) = ∑ i : Fin 4, (engP (genE j) (j % 5) m x i - 1 : ℤ) * chg (q x) i := by
    simp only [conDigit, sum_range, mul_sum, Nat.cast_sum, ← sum_sub_distrib, Nat.zero_div, conIon]
    refine ⟨sum_le_sum fun i _ => by split_ifs <;> omega, sum_congr rfl fun i _ => ?_⟩
    --> i : Fin 4;  x✝ : i ∈ univ
    --> ⊢ ↑(if ↑i < engSize (genE j) t ↑x then if engP (genE j) (j % 5) m ↑x ↑i = 1 then 0 else if engP (genE j) (j % 5) m ↑x ↑i = 0 then 2 - (q x / 3 ^ ↑i + 1) % 3 else (q x / 3 ^ ↑i + 1) % 3 else 0) - ↑(if ↑i < engSize (genE j) t ↑x then if engP (genE j) (j % 5) m ↑x ↑i = 1 then 0 else if engP (genE j) (j % 5) m ↑x ↑i = 0 then 2 - (0 + 1) % 3 else (0 + 1) % 3 else 0) = …
    have c := (chg_spec _ (size_lt P ht hj x) _ (mem_range.1 (Fintype.mem_piFinset.1 hq x))).1 i
    --> c : chg (q x) i ∈ if ↑i < engSize (genE j) t ↑x then {0, 1, -1} else {0}
    have := (K m hm).2 x x.2 i i.2
    --> this : engP (genE j) (j % 5) m ↑x ↑i < 3
    split_ifs at c with h <;> simp only [h, if_true, if_false]
    --> h : ↑i < engSize (genE j) t ↑x;  c : chg (q x) i ∈ {0, 1, -1}
    --> ⊢ ↑(if engP (genE j) (j % 5) m ↑x ↑i = 1 then 0 else …) - ↑(if engP (genE j) (j % 5) m ↑x ↑i = 1 then 0 else …) = …
    · unfold chg; /-> ⊢ … = … * (↑((q x / 3 ^ ↑i + 1) % 3) - 1) -/ interval_cases engP (genE j) (j % 5) m x i <;> simp only [Nat.reduceEqDiff, if_true, if_false] <;> omega
    --> h : ¬↑i < engSize (genE j) t ↑x;  c : chg (q x) i ∈ {0}
    --> ⊢ ↑0 - ↑0 = (↑(engP (genE j) (j % 5) m ↑x ↑i) - 1) * chg (q x) i
    simp [mem_singleton.1 c]
  have l {m} (hm : m < 8) := sum_le_sum (s := univ) fun x _ => (d hm x).1
  --> l : ∀ {m : ℕ}, m < 8 → ∑ i, conDigit j t m (↑i) (q i) ≤ ∑ i, 2 * conDigit j t m (↑i) 0
  simp +contextual only [← mul_sum, K] at l
  --> l : ∀ {m : ℕ}, m < 8 → ∑ i, conDigit j t m (↑i) (q i) ≤ 2 * if 4 * t ≤ m then genR j m else 0
  have e : pnt j t q = num j (4 * t) 8 fun m => ∑ x : Fin 8, conDigit j t m x (q x) := by
    simp only [pnt, conShift, sum_comm (s := univ), ← sum_mul, num]
    --> ⊢ ∑ x ∈ range 8, (∑ i, conDigit j t x (↑i) (q i)) * genCnt j (x + 1) 8 = ∑ x ∈ Ico (4 * t) 8, (∑ x_1, conDigit j t x (↑x_1) (q x_1)) * genCnt j (x + 1) 8
    refine (sum_subset (fun _ => by simp) fun m hm k => ?_).symm
    --> m : ℕ;  hm : m ∈ range 8;  k : m ∉ Ico (4 * t) 8
    --> ⊢ (∑ i, conDigit j t m (↑i) (q i)) * genCnt j (m + 1) 8 = 0
    rw [mem_range] at hm
    --> hm : m < 8
    rw [Nat.le_zero.1 ((l hm).trans (by simp_all only [mem_Ico, and_true]; rfl)), zero_mul]
  rw [e]
  --> ⊢ (num j (4 * t) 8 fun m => ∑ x, conDigit j t m (↑x) (q x)) < genCnt j (4 * t) 8 ∧ pt j t (num j (4 * t) 8 fun m => ∑ x, conDigit j t m (↑x) (q x)) = …
  refine (pt_num ht fun m hm k => by grw [l hm, if_pos k]).imp_right (·.trans <| funext fun m => ?_)
  --> x✝ : pt j t (num j (4 * t) 8 fun m => ∑ x, conDigit j t m (↑x) (q x)) = fun x => if 4 * t ≤ ↑x then ↑(∑ x_1, conDigit j t (↑x) (↑x_1) (q x_1)) - ↑(genR j ↑x) else 0
  --> m : Fin 8
  --> ⊢ (if 4 * t ≤ ↑m then ↑(∑ x, conDigit j t (↑m) (↑x) (q x)) - ↑(genR j ↑m) else 0) = sec (genE j) (j % 5) (fun x => chg (q x)) m
  simp only [sec, ← (d m.2 _).2, sum_sub_distrib, ← Nat.cast_sum, K m m.2]
  --> ⊢ … = ↑(∑ x, conDigit j t (↑m) (↑x) (q x)) - ↑(if 4 * t ≤ ↑m then genR j ↑m else 0)
  have := l m.2
  --> this : ∑ i, conDigit j t (↑m) (↑i) (q i) ≤ 2 * if 4 * t ≤ ↑m then genR j ↑m else 0
  split_ifs at this ⊢ <;> omega

theorem om_eq (F : _root_.Ctr.Plan.facts) (he : 5 * e + 4 < genJobs) (T : ℕ → ℕ → ℝ) (W : ℕ → ℝ) {z x} (E : conExact (2 * z + t) (conInp z x))
    (hz : z = conFour (5 * e)) (hx : ∀ s a b, x s a b = T s (conPoint (5 * e + s) t a b)) : ∑ p ∈ range (genCnt (5 * e + 4) (4 * t) 8), E.om p * W p
      = kap (2 * z + t) * ∑ q ∈ Q (5 * e) t, (∏ s ∈ range 4, T s (pnt (5 * e + s) t q)) * W (pnt (5 * e + 4) t q) := by
  have z2 : z < 2 := hz ▸ Nat.mod_lt _ two_pos
  have J {s} (h : s < 5) : conFour (5 * e + s) = z ∧ (5 * e + s) % 5 = s := ⟨by simp only [hz, conFour, genE_add h], by omega⟩
  have K {s} (h : s < 5) (k hk) (i : Fin 4) := (P.2.1 (5 * e + s) (by omega) t ht k hk i i.2).2
  --> K : ∀ {s : ℕ}, s < 5 → ∀ k < 2, ∀ (i : Fin 4), conIons (conBase (conPlan (5 * e + s) t) ↑i) k = engSize (genE (5 * e + s)) t (conOrbit k ↑i) ∧ ∀ q < 3 ^ conIons (conBase (conPlan (5 * e + s) t) ↑i) k, conOff (5 * e + s) t k (↑i) (conArg (5 * e + s) t k (↑i) q) = conShift (5 * e + s) t (conOrbit k ↑i) q
  obtain ⟨A, B⟩ := (P.2.2.1 _ he t ht).resolve_left (by omega)
  --> A : ∀ a < genCnt (5 * e + 4) (4 * t) 8, (if a < 6561 ∧ 0 < 6561 then conPt (26244 * (5 * e + 4) + 13122 * t + a) + conPt (26244 * (5 * e + 4) + 13122 * t + (6561 + 0)) else conPart (5 * e + 4) t 0 a + conPart (5 * e + 4) t 1 0) = a
  replace A (a h) := (point_eq ht a 0).symm.trans (A a h)
  --> A : ∀ a < genCnt (5 * e + 4) (4 * t) 8, conPart (5 * e + 4) t 0 a + conPart (5 * e + 4) t 1 0 = a
  simp +contextual only [conPart, conArg, conPlan, J, genE_add, Nat.reduceLT] at K A B
  --> K : ∀ {s : ℕ}, s < 5 → ∀ k < 2, ∀ (i : Fin 4), conIons (conBase (2 * z + t) ↑i) k = engSize (genE (5 * e)) t (conOrbit k ↑i) ∧ ∀ q < 3 ^ conIons (conBase (2 * z + t) ↑i) k, conOff (5 * e + s) t k (↑i) (conLeg (conBase (2 * z + t) ↑i) k (conField z s) q) = …
  --> A : ∀ a < genCnt (5 * e + 4) (4 * t) 8, ∑ x ∈ range 4, conOff (5 * e + 4) t 0 x (conLabD x (conRow (2 * z + t) (conRaw (conField z 4) 0) a)) + ∑ x ∈ range 4, conOff (5 * e + 4) t 1 x (conLabD x (conRow (2 * z + t) (conRaw (conField z 4) 1) 0)) = a
  generalize hy : 2 * z + t = y at *
  --> y : ℕ;  hy : 2 * z + t = y;  E : conExact y (conInp z x)
  --> K : ∀ {s : ℕ}, s < 5 → ∀ k < 2, ∀ (i : Fin 4), conIons (conBase y ↑i) k = … ∧ ∀ q < 3 ^ conIons (conBase y ↑i) k, conOff (5 * e + s) t k (↑i) (conLeg (conBase y ↑i) k (conField z s) q) = …
  --> A : ∀ a < genCnt (5 * e + 4) (4 * t) 8, ∑ x ∈ range 4, conOff (5 * e + 4) t 0 x (conLabD x (conRow y (conRaw (conField z 4) 0) a)) + ∑ x ∈ range 4, conOff (5 * e + 4) t 1 x (conLabD x (conRow y (conRaw (conField z 4) 1) 0)) = a
  --> ⊢ … = kap y * …
  let o (k) (q : Fin 8 → ℕ) : Lab := fun i => q (.mk (conOrbit k i % 8) (by omega))
  let p (s) (l : Lab × Lab) := ∑ i : Fin 4, conOff (5 * e + s) t 0 i (l.1 i) + ∑ i : Fin 4, conOff (5 * e + s) t 1 i (l.2 i)
  have mem (q) : q ∈ Q (5 * e) t ↔ (o 0 q, o 1 q) ∈ states y 0 ×ˢ states y 1 := by
    simp [Q, states, K (s := 0), o, conOrbit, Fin.forall_fin_succ]; omega
  have bij : Function.Bijective fun q => (o 0 q, o 1 q) := Function.bijective_iff_has_inverse.2
    ⟨fun (a, b) => ![a 0, a 1, b 0, b 1, a 2, a 3, b 2, b 3], fun q => by ext x; fin_cases x <;> rfl, fun q => by ext x <;> fin_cases x <;> rfl⟩
  have X := exact_eq F (by omega) (fun r l => if conField z (r % 4) = r then T (r % 4) (p (r % 4) l) else 1) E fun r _ a b =>
    ite_congr rfl (fun h => by simp only [hx, point_eq ht, conPart, conPlan, J (show r % 4 < 5 by omega), h, hy, sum_range, p, lab]) fun _ => rfl
  --> X : ∀ (w : ℕ), E.om w = kap y * ∑ q ∈ states y 0 ×ˢ states y 1, (∏ r ∈ range 5, if conField z (r % 4) = r then T (r % 4) (p (r % 4) (leg y 0 r q.1, leg y 1 r q.2)) else 1) * if leg y 0 5 q.1 = lab y 10 w then 1 else 0
  simp only [X, mul_assoc, ← mul_sum, sum_mul]
  --> ⊢ kap y * ∑ i ∈ …, ∑ x ∈ states y 0 ×ˢ states y 1, (∏ r ∈ range 5, if conField z (r % 4) = r then T (r % 4) (p (r % 4) (leg y 0 r x.1, leg y 1 r x.2)) else 1) * ((if leg y 0 5 x.1 = lab y 10 i then 1 else 0) * W i) = …
  rw [sum_comm]
  --> ⊢ kap y * ∑ y_1 ∈ states y 0 ×ˢ states y 1, ∑ x ∈ …, (∏ r ∈ range 5, if conField z (r % 4) = r then T (r % 4) (p (r % 4) (leg y 0 r y_1.1, leg y 1 r y_1.2)) else 1) * ((if leg y 0 5 y_1.1 = lab y 10 x then 1 else 0) * W x) = …
  refine congrArg _ (sum_bijective _ bij mem fun q hq => ?_).symm
  --> q : Fin 8 → ℕ;  hq : q ∈ Q (5 * e) t
  --> ⊢ … = ∑ x ∈ range (genCnt (5 * e + 4) (4 * t) 8), (∏ r ∈ range 5, if conField z (r % 4) = r then T (r % 4) (p (r % 4) (leg y 0 r (o 0 q, o 1 q).1, leg y 1 r (o 0 q, o 1 q).2)) else 1) * ((if leg y 0 5 (o 0 q, o 1 q).1 = lab y 10 x then 1 else 0) * W x)
  have l := (pnt_spec P ht he (q := q) (by rwa [Q, genE_add (by simp)])).1
  --> l : pnt (5 * e + 4) t q < genCnt (5 * e + 4) (4 * t) 8
  simp only [mem, mem_product, states, Fintype.mem_piFinset, mem_range] at hq
  --> hq : (∀ (a : Fin 4), o 0 q a < 3 ^ conIons (conBase y ↑a) 0) ∧ ∀ (a : Fin 4), o 1 q a < 3 ^ conIons (conBase y ↑a) 1
  have S (s) (h : s < 5) : pnt (5 * e + s) t q = p s (leg y 0 (conField z s) (o 0 q), leg y 1 (conField z s) (o 1 q)) := by
    simp only [p, leg, (K h 0 two_pos _).2 _ (hq.1 _), (K h 1 one_lt_two _).2 _ (hq.2 _)]
    --> ⊢ pnt (5 * e + s) t q = ∑ i, conShift (5 * e + s) t (conOrbit 0 ↑i) (o 0 q i) + ∑ i, conShift (5 * e + s) t (conOrbit 1 ↑i) (o 1 q i)
    simp [pnt, Fin.sum_univ_four, Fin.sum_univ_eight, o, conOrbit]; ring
  have Z : leg y 1 5 (o 1 q) = 0 := funext fun i => (F.2.1 _ (F.2.2.2.1 y (by omega) i i.2).1 1 one_lt_two _ (hq.2 i)).2.2.1
  have S4 := S 4 (by simp)
  --> S4 : pnt (5 * e + 4) t q = p 4 (leg y 0 (conField z 4) (o 0 q), leg y 1 (conField z 4) (o 1 q))
  simp only [conField, if_true, Z] at S4 A B
  --> S4 : pnt (5 * e + 4) t q = p 4 (leg y 0 5 (o 0 q), 0)
  --> A : ∀ a < genCnt (5 * e + 4) (4 * t) 8, ∑ x ∈ range 4, conOff (5 * e + 4) t 0 x (conLabD x (conRow y (conRaw 5 0) a)) + ∑ x ∈ range 4, conOff (5 * e + 4) t 1 x (conLabD x (conRow y (conRaw 5 1) 0)) = a
  --> B : ∀ i < 4, (∀ q < 3 ^ conIons (conBase y i) 0, conLeg (conBase y i) 0 5 q < conN1 (conBase y i) 10) ∧ ∀ a < conN1 (conBase y 0) 10, ∀ b < conN1 (conBase y 1) 10, ∀ c < 9, ∀ d < 9, conLabD i (conRow y 10 (∑ x ∈ range 4, (conOff (5 * e + 4) t 0 x (if x = 0 then a else if x = 1 then b else if x = 2 then c else d) + conOff (5 * e + 4) t 1 x 0))) = if i = 0 then a else if i = 1 then b else if i = 2 then c else d
  rw [← mul_sum, sum_eq_single_of_mem _ (mem_range.2 l), if_pos, one_mul]
  --> ⊢ … = … * W (pnt (5 * e + 4) t q)
  · refine congrArg₂ _ ?_ rfl; clear * - S z2
    --> ⊢ ∏ s ∈ range 4, T s (pnt (5 * e + s) t q) = ∏ r ∈ range 5, …
    interval_cases z <;> simp (disch := decide) only [prod_range_succ, prod_range_zero, S] <;> simp [conField]; ring
  --> ⊢ leg y 0 5 (o 0 q, o 1 q).1 = lab y 10 (pnt (5 * e + 4) t q)
  · ext i
    --> i : Fin 4  ⊢ leg y 0 5 (o 0 q, o 1 q).1 i = lab y 10 (pnt (5 * e + 4) t q) i
    have := (B i i.2).2 _ ((B 0 (by simp)).1 _ (hq.1 0)) _ ((B 1 (by simp)).1 _ (hq.1 1))
      (leg y 0 5 (o 0 q) 2) (Nat.mod_lt _ (by simp)) (leg y 0 5 (o 0 q) 3) (Nat.mod_lt _ (by simp))
    rw [sum_add_distrib] at this
    rw [S4]; symm; apply this.trans; /-> ⊢ (if ↑i = 0 then conLeg (conBase y 0) 0 5 (o 0 q 0) else if ↑i = 1 then conLeg (conBase y 1) 0 5 (o 0 q 1) else if ↑i = 2 then leg y 0 5 (o 0 q) 2 else leg y 0 5 (o 0 q) 3) = leg y 0 5 (o 0 q, o 1 q).1 i -/ fin_cases i <;> rfl
  --> ⊢ ∀ b ∈ …, b ≠ pnt (5 * e + 4) t q → (if leg y 0 5 (o 0 q, o 1 q).1 = lab y 10 b then 1 else 0) * W b = 0
  intro w hw n
  --> w : ℕ;  hw : w ∈ range (genCnt (5 * e + 4) (4 * t) 8);  n : w ≠ pnt (5 * e + 4) t q
  --> ⊢ (if leg y 0 5 (o 0 q, o 1 q).1 = lab y 10 w then 1 else 0) * W w = 0
  rw [if_neg fun h => n ?_, zero_mul]
  --> h : leg y 0 5 (o 0 q, o 1 q).1 = lab y 10 w  ⊢ w = pnt (5 * e + 4) t q
  rw [S4, h]; refine (A w (mem_range.1 hw)).symm.trans ?_
  --> ⊢ ∑ x ∈ range 4, conOff (5 * e + 4) t 0 x (conLabD x (conRow y (conRaw 5 0) w)) + ∑ x ∈ range 4, conOff (5 * e + 4) t 1 x (conLabD x (conRow y (conRaw 5 1) 0)) = p 4 (lab y 10 w, 0)
  simp [p, sum_range, conRaw, lab, F.2.2.2.1 y (by omega)]

end Cb.Ctr
end
end

section -- Fock.Mehler
/-! Inner products of Gaussian states as real Gaussian integrals. -/

noncomputable section
namespace Cb.Fock
open Real Finset MeasureTheory

def gam (x : ℝ) : ℝ := exp (-x ^ 2 / 2) / √(2 * π)

theorem gam_pos (x : ℝ) : 0 < gam x := by unfold gam; /-> ⊢ 0 < rexp (-x ^ 2 / 2) / √(2 * π) -/ positivity

@[local fun_prop] theorem gam_cont : Continuous gam := by unfold gam; /-> ⊢ Continuous fun x => rexp (-x ^ 2 / 2) / √(2 * π) -/ fun_prop

theorem integrable_gam {α : ℝ} (h : α < 1) (β γ : ℝ) : Integrable fun x => gam x * exp (α * x ^ 2 / 2 + β * |x| + γ) := by
  obtain ⟨ε, hε, rfl⟩ : ∃ ε, 0 < ε ∧ α = 1 - 4 * ε := ⟨(1 - α) / 4, by linarith, by ring⟩
  --> ⊢ Integrable (fun x => gam x * rexp ((1 - 4 * ε) * x ^ 2 / 2 + β * |x| + γ)) volume
  refine (((integrable_exp_neg_mul_sq hε).mul_const (exp (γ + β ^ 2 / (4 * ε)))).div_const √(2 * π)).mono'
    (Continuous.aestronglyMeasurable (by fun_prop)) (.of_forall fun x => ?_)
  --> x : ℝ  ⊢ ‖…‖ ≤ rexp (-ε * x ^ 2) * rexp (γ + β ^ 2 / (4 * ε)) / √(2 * π)
  rw [gam, norm_of_nonneg (by positivity), div_mul_eq_mul_div, ← exp_add, ← exp_add, ← sq_abs x]
  --> ⊢ rexp (-|x| ^ 2 / 2 + ((1 - 4 * ε) * |x| ^ 2 / 2 + β * |x| + γ)) / √(2 * π) ≤ rexp (-ε * |x| ^ 2 + (γ + β ^ 2 / (4 * ε))) / √(2 * π)
  gcongr exp ?_ / _
  --> ⊢ -|x| ^ 2 / 2 + ((1 - 4 * ε) * |x| ^ 2 / 2 + β * |x| + γ) ≤ -ε * |x| ^ 2 + (γ + β ^ 2 / (4 * ε))
  exact (le_add_of_nonneg_right (show 0 ≤ (2 * ε * |x| - β) ^ 2 / (4 * ε) by positivity)).trans_eq (by field_simp; /-> ⊢ 4 * ε * (-|x| ^ 2 + (|x| * (|x| * (1 - 4 * ε) + 2 * β) + 2 * γ)) + 2 * (|x| * 2 * ε - β) ^ 2 = 2 * (-(|x| ^ 2 * 4 * ε ^ 2) + (4 * ε * γ + β ^ 2)) -/ ring)

theorem integral_gam_cexp {α : ℝ} (h : α < 1) (β γ : ℂ) :
    ∫ x : ℝ, gam x * Complex.exp (α * x ^ 2 / 2 + β * x + γ) = Complex.exp (γ + β ^ 2 / (2 * (1 - α))) / √(1 - α) := by
  obtain ⟨ε, hε, rfl⟩ : ∃ ε, 0 < ε ∧ α = 1 - ε := ⟨1 - α, by linarith, by ring⟩
  --> ⊢ ∫ (x : ℝ), ↑(gam x) * Complex.exp (↑(1 - ε) * ↑x ^ 2 / 2 + β * ↑x + γ) = Complex.exp (γ + β ^ 2 / (2 * (1 - ↑(1 - ε)))) / ↑√(1 - (1 - ε))
  have H := integral_cexp_quadratic (b := -(ε / 2 : ℝ)) (by simpa) β γ
  --> H : ∫ (x : ℝ), Complex.exp (-↑(ε / 2) * ↑x ^ 2 + β * ↑x + γ) = (↑π / - -↑(ε / 2)) ^ (1 / 2) * Complex.exp (γ - β ^ 2 / (4 * -↑(ε / 2)))
  have e : (π / (ε / 2 : ℝ) : ℂ) ^ (1 / 2 : ℂ) = (√(2 * π) / √ε : ℝ) := by
    rw [← sqrt_div' _ hε.le, sqrt_eq_rpow, Complex.ofReal_cpow (by positivity)]; push_cast; /-> ⊢ (↑π / (↑ε / 2)) ^ (1 / 2) = (2 * ↑π / ↑ε) ^ (1 / 2) -/ ring_nf
  have : (√(2 * π) : ℂ) ≠ 0 := Complex.ofReal_ne_zero.2 (by positivity)
  rw [neg_neg, e] at H
  --> H : … = ↑(√(2 * π) / √ε) * …
  rw [← mul_left_inj' this, ← integral_mul_const]
  --> ⊢ ∫ (a : ℝ), ↑(gam a) * Complex.exp (↑(1 - ε) * ↑a ^ 2 / 2 + β * ↑a + γ) * ↑√(2 * π) = … * ↑√(2 * π)
  convert H using 1
  --> ⊢ … = ∫ (x : ℝ), Complex.exp (-↑(ε / 2) * ↑x ^ 2 + β * ↑x + γ)
  · congr with x; push_cast [gam]; field_simp; rw [← Complex.exp_add]; /-> x : ℝ  ⊢ Complex.exp (-(↑x ^ 2 / 2) + (↑x * (↑x * (1 - ↑ε) + 2 * β) + 2 * γ) / 2) = Complex.exp ((↑x * (-(↑x * ↑ε) + 2 * β) + 2 * γ) / 2) -/ ring_nf
  --> ⊢ … = ↑(√(2 * π) / √ε) * Complex.exp (γ - β ^ 2 / (4 * -↑(ε / 2)))
  · push_cast; /-> ⊢ Complex.exp (γ + β ^ 2 / (2 * (1 - (1 - ↑ε)))) / ↑√(1 - (1 - ε)) * ↑√(2 * π) = ↑√(2 * π) / ↑√ε * Complex.exp (γ - β ^ 2 / (4 * -(↑ε / 2))) -/ ring_nf

theorem norm_gam_mul (x : ℝ) (z : ℂ) : ‖gam x * z‖ = gam x * ‖z‖ := by simp [(gam_pos x).le]

theorem norm_lin (x z : ℝ) (c : ℂ) : ‖x + c * z‖ ≤ |x| + ‖c‖ * |z| := (norm_add_le ..).trans (by simp)

theorem integrable_mom (x : ℝ) (c : ℂ) (k : ℕ) : Integrable fun z : ℝ => gam z * (x + c * z) ^ k := by
  refine ((integrable_gam one_pos ‖c‖ |x|).mul_const k.factorial).mono'
    (Continuous.aestronglyMeasurable (by fun_prop)) (.of_forall fun z => ?_)
  --> z : ℝ
  --> ⊢ ‖↑(gam z) * (↑x + c * ↑z) ^ k‖ ≤ gam z * rexp (0 * z ^ 2 / 2 + ‖c‖ * |z| + |x|) * ↑k.factorial
  rw [norm_gam_mul, mul_assoc, mul_le_mul_iff_right₀ (gam_pos z), norm_pow, ← div_le_iff₀ (by positivity)]
  --> ⊢ ‖↑x + c * ↑z‖ ^ k / ↑k.factorial ≤ rexp (0 * z ^ 2 / 2 + ‖c‖ * |z| + |x|)
  exact (pow_div_factorial_le_exp _ (norm_nonneg _) _).trans (exp_le_exp.2 (by linarith [norm_lin x z c]))

theorem mom {a : ℝ} {c : ℂ} (h : a = c ^ 2) (x : ℝ) (k : ℕ) : ∫ z : ℝ, gam z * (x + c * z) ^ k = k.factorial * herm a x k := by
  have I := integrable_mom x c
  --> I : ∀ (k : ℕ), Integrable (fun z => ↑(gam z) * (↑x + c * ↑z) ^ k) volume
  have r (k : ℕ) : ∫ z : ℝ, gam z * (x + c * z) ^ (k + 1)
      = x * (∫ z : ℝ, gam z * (x + c * z) ^ k) + a * k * ∫ z : ℝ, gam z * (x + c * z) ^ (k - 1) := by
    have I1 := (I k).const_mul (x : ℂ)
    --> I1 : Integrable (fun x_1 => ↑x * (↑(gam x_1) * (↑x + c * ↑x_1) ^ k)) volume
    have I2 := (I (k - 1)).const_mul (a * k : ℂ)
    --> I2 : Integrable (fun x_1 => ↑a * ↑k * (↑(gam x_1) * (↑x + c * ↑x_1) ^ (k - 1))) volume
    rw [eq_comm, ← sub_eq_zero, ← integral_const_mul, ← integral_const_mul, ← integral_add' I1 I2, ← integral_sub' (I1.add I2) (I _)]
    --> ⊢ ∫ (a_1 : ℝ), (((fun x_1 => ↑x * (↑(gam x_1) * (↑x + c * ↑x_1) ^ k)) + fun x_1 => ↑a * ↑k * (↑(gam x_1) * (↑x + c * ↑x_1) ^ (k - 1))) - fun z => ↑(gam z) * (↑x + c * ↑z) ^ (k + 1)) a_1 = 0
    refine integral_eq_zero_of_hasDerivAt_of_integrable (fun z => ?_) ((I1.add I2).sub (I _)) ((I k).const_mul c)
    --> z : ℝ  ⊢ HasDerivAt (fun x_1 => c * (↑(gam x_1) * (↑x + c * ↑x_1) ^ k)) (… z) z
    refine (((((hasDerivAt_pow 2 z).fun_neg.div_const 2).exp.div_const _).ofReal_comp.fun_mul
      ((((hasDerivAt_id' z).ofReal_comp.const_mul c).const_add _).fun_pow k)).const_mul c).congr_deriv ?_
    --> ⊢ c * (↑(rexp (-z ^ 2 / 2) * (-(↑2 * z ^ (2 - 1)) / 2) / √(2 * π)) * (↑x + c * ↑z) ^ k + ↑(rexp (-z ^ 2 / 2) / √(2 * π)) * (↑k * (↑x + c * ↑z) ^ (k - 1) * (c * ↑1))) = … z
    push_cast [Pi.sub_apply, Pi.add_apply, gam, h]; /-> ⊢ c * (Complex.exp (-↑z ^ 2 / 2) * (-(2 * ↑z ^ 1) / 2) / ↑√(2 * π) * (↑x + c * ↑z) ^ k + Complex.exp (-↑z ^ 2 / 2) / ↑√(2 * π) * (↑k * (↑x + c * ↑z) ^ (k - 1) * (c * 1))) = ↑x * (Complex.exp (-↑z ^ 2 / 2) / ↑√(2 * π) * (↑x + c * ↑z) ^ k) + c ^ 2 * ↑k * (Complex.exp (-↑z ^ 2 / 2) / ↑√(2 * π) * (↑x + c * ↑z) ^ (k - 1)) - Complex.exp (-↑z ^ 2 / 2) / ↑√(2 * π) * (↑x + c * ↑z) ^ (k + 1) -/ ring
  have z : ∫ z : ℝ, gam z * (x + c * z) ^ 0 = 1 := by simpa using integral_gam_cexp one_pos 0 0
  induction k using Nat.twoStepInduction with
  --> ⊢ ∫ (z : ℝ), ↑(gam z) * (↑x + c * ↑z) ^ 0 = ↑(Nat.factorial 0) * ↑(herm a x 0)
  | zero => rw [z]; /-> ⊢ 1 = ↑(Nat.factorial 0) * ↑(herm a x 0) -/ simp [herm]
  --> ⊢ ∫ (z : ℝ), ↑(gam z) * (↑x + c * ↑z) ^ 1 = ↑(Nat.factorial 1) * ↑(herm a x 1)
  | one => rw [r, z]; /-> ⊢ ↑x * 1 + ↑a * ↑0 * 1 = ↑(Nat.factorial 1) * ↑(herm a x 1) -/ simp [herm]
  | more k h1 h2 =>
    --> h1 : ∫ (z : ℝ), ↑(gam z) * (↑x + c * ↑z) ^ k = ↑k.factorial * ↑(herm a x k)
    --> h2 : ∫ (z : ℝ), ↑(gam z) * (↑x + c * ↑z) ^ (k + 1) = ↑(k + 1).factorial * ↑(herm a x (k + 1))
    --> ⊢ ∫ (z : ℝ), ↑(gam z) * (↑x + c * ↑z) ^ (k + 2) = ↑(k + 2).factorial * ↑(herm a x (k + 2))
    have : (k + 2 : ℂ) ≠ 0 := by norm_cast
    rw [r, h2, Nat.add_sub_cancel, h1]; push_cast [herm, Nat.factorial_succ]; field_simp; /-> ⊢ ↑k.factorial * (↑x * ↑(herm a x (k + 1)) + ↑a * ↑(herm a x k)) * (↑k + 2) = ↑k.factorial * (↑x * ↑(herm a x (k + 1)) + ↑a * ↑(herm a x k)) * (↑k + 1 + 1) -/ ring

theorem mehler_of {a a' : ℝ} (h : |a * a'| < 1) (x : ℝ) (y : ℂ) {β : ℝ} {u : ℕ → ℂ} {v : ℕ → ℝ}
    (hu : ∀ w : ℂ, HasSum (fun k => w ^ k * u k) (Complex.exp (a' * w ^ 2 / 2 + y * w)))
    (hv : ∀ r : ℝ, HasSum (fun k => r ^ k * v k) (exp (|a'| * r ^ 2 / 2 + β * r))) (huv : ∀ k, ‖u k‖ ≤ v k) :
    HasSum (fun k => k.factorial * herm a x k * u k)
      (Complex.exp ((a' * x ^ 2 / 2 + a * y ^ 2 / 2 + x * y) / (1 - a * a')) / √(1 - a * a')) := by
  obtain ⟨c, hc⟩ : ∃ c : ℂ, a = c ^ 2 := ⟨_, (Complex.cpow_nat_inv_pow _ two_ne_zero).symm⟩
  have hn : |a| = ‖c‖ ^ 2 := by simpa using congrArg norm hc
  have H := hasSum_integral_of_dominated_convergence (μ := volume) (fun k z => gam z * ((|x| + ‖c‖ * |z|) ^ k * v k))
    (F := fun k z => gam z * ((x + c * z) ^ k * u k)) (fun _ => Continuous.aestronglyMeasurable (by fun_prop))
    (fun k => .of_forall fun z => ?_) (.of_forall fun z => (hv _).summable.mul_left _) ?_ (.of_forall fun z => (hu _).mul_left _)
  --> H : HasSum (fun n => ∫ (a : ℝ), ↑(gam a) * ((↑x + c * ↑a) ^ n * u n)) (∫ (a : ℝ), ↑(gam a) * Complex.exp (↑a' * (↑x + c * ↑a) ^ 2 / 2 + y * (↑x + c * ↑a)))
  · have h1 : (1 - a * a' : ℂ) ≠ 0 := mod_cast (sub_pos.2 (lt_of_abs_lt h)).ne'
    have e (z : ℂ) : a' * (x + c * z) ^ 2 / 2 + y * (x + c * z)
        = (a * a' : ℝ) * z ^ 2 / 2 + c * (a' * x + y) * z + (a' * x ^ 2 / 2 + x * y) := by push_cast [hc]; /-> ⊢ … = c ^ 2 * ↑a' * z ^ 2 / 2 + c * (↑a' * ↑x + y) * z + (↑a' * ↑x ^ 2 / 2 + ↑x * y) -/ ring
    simp only [e, integral_gam_cexp (lt_of_abs_lt h)] at H
    --> H : HasSum … (Complex.exp (↑a' * ↑x ^ 2 / 2 + ↑x * y + (c * (↑a' * ↑x + y)) ^ 2 / (2 * (1 - ↑(a * a')))) / ↑√(1 - a * a'))
    simp only [← mul_assoc, integral_mul_const, mom hc, mul_pow, ← hc] at H
    --> H : HasSum (fun n => ↑n.factorial * ↑(herm a x n) * u n) (Complex.exp (↑a' * ↑x ^ 2 / 2 + ↑x * y + ↑a * (↑a' * ↑x + y) ^ 2 / (2 * (1 - ↑(a * a')))) / ↑√(1 - a * a'))
    refine (congrArg (fun z => HasSum _ (Complex.exp z / _)) ?_).mp H
    --> ⊢ ↑a' * ↑x ^ 2 / 2 + ↑x * y + ↑a * (↑a' * ↑x + y) ^ 2 / (2 * (1 - ↑(a * a'))) = … / (1 - ↑a * ↑a')
    push_cast; rw [mul_comm] at h1; field_simp; /-> h1 : 1 - ↑a' * ↑a ≠ 0  ⊢ ↑x * (↑a' * ↑x + 2 * y) * (1 - ↑a' * ↑a) + ↑a * (↑a' * ↑x + y) ^ 2 = ↑a' * ↑x ^ 2 + y ^ 2 * ↑a + ↑x * 2 * y -/ ring
  --> k : ℕ;  z : ℝ  ⊢ ‖↑(gam z) * ((↑x + c * ↑z) ^ k * u k)‖ ≤ gam z * ((|x| + ‖c‖ * |z|) ^ k * v k)
  · have := gam_pos z
    --> this : 0 < gam z
    rw [norm_gam_mul, norm_mul, norm_pow]; gcongr; /-> ⊢ ‖↑x + c * ↑z‖ ≤ |x| + ‖c‖ * |z| -/ exacts [norm_lin .., huv _]
  --> ⊢ Integrable (fun a => ∑' (n : ℕ), gam a * ((|x| + ‖c‖ * |a|) ^ n * v n)) volume
  · simp only [tsum_mul_left, (hv _).tsum_eq]
    --> ⊢ Integrable (fun a => gam a * rexp (|a'| * (|x| + ‖c‖ * |a|) ^ 2 / 2 + β * (|x| + ‖c‖ * |a|))) volume
    convert integrable_gam h (‖c‖ * (|a'| * |x| + β)) (|a'| * |x| ^ 2 / 2 + β * |x|) using 4 with z
    --> z : ℝ
    --> ⊢ |a'| * (|x| + ‖c‖ * |z|) ^ 2 / 2 + β * (|x| + ‖c‖ * |z|) = |a * a'| * z ^ 2 / 2 + ‖c‖ * (|a'| * |x| + β) * |z| + (|a'| * |x| ^ 2 / 2 + β * |x|)
    rw [abs_mul, hn, ← sq_abs z]; /-> ⊢ … = ‖c‖ ^ 2 * |a'| * |z| ^ 2 / 2 + ‖c‖ * (|a'| * |x| + β) * |z| + (|a'| * |x| ^ 2 / 2 + β * |x|) -/ ring

theorem hasSum_herm (a x : ℝ) (w : ℂ) : HasSum (fun k => w ^ k * herm a x k) (Complex.exp (a * w ^ 2 / 2 + x * w)) := by
  have e (y w : ℂ) : HasSum (fun k => w ^ k * (y ^ k / k.factorial)) (Complex.exp (y * w)) := by
    simpa [Complex.exp_eq_exp_ℂ, mul_pow, mul_div_assoc, mul_comm y] using NormedSpace.expSeries_div_hasSum_exp (w * y)
  convert mehler_of (a := a) (a' := 0) (β := ‖w‖) (v := fun k => ‖w‖ ^ k / k.factorial) (by simp) x w (by simpa using e w)
    (fun r => Complex.hasSum_ofReal.1 (by simpa using e ‖w‖ r)) (by simp) using 1
  --> ⊢ (fun k => w ^ k * ↑(herm a x k)) = fun k => ↑k.factorial * ↑(herm a x k) * (w ^ k / ↑k.factorial)
  · ext k; /-> k : ℕ  ⊢ w ^ k * ↑(herm a x k) = ↑k.factorial * ↑(herm a x k) * (w ^ k / ↑k.factorial) -/ field_simp [k.factorial_ne_zero]
  --> ⊢ Complex.exp (↑a * w ^ 2 / 2 + ↑x * w) = Complex.exp ((↑0 * ↑x ^ 2 / 2 + ↑a * w ^ 2 / 2 + ↑x * w) / (1 - ↑a * ↑0)) / ↑√(1 - a * 0)
  · simp

def meh (τ x y : ℝ) : ℝ := exp ((x * y - τ * (x ^ 2 + y ^ 2) / 2) / (1 - τ ^ 2)) / √(1 - τ ^ 2)

theorem mehler_one {τ : ℝ} (h : τ ^ 2 < 1) (x y : ℝ) :
    HasSum (fun k => k.factorial * herm (-τ) x k * herm (-τ) y k) (meh τ x y) := by
  have := mehler_of (a := -τ) (β := |y|) (v := herm |(-τ)| |y|) (by simpa [sq] using h) x y (hasSum_herm (-τ) y)
    (fun r => Complex.hasSum_ofReal.1 (by simpa using hasSum_herm |τ| |y| r)) fun k => ?_
  --> this : HasSum (fun k => ↑k.factorial * ↑(herm (-τ) x k) * ↑(herm (-τ) y k)) (Complex.exp ((↑(-τ) * ↑x ^ 2 / 2 + ↑(-τ) * ↑y ^ 2 / 2 + ↑x * ↑y) / (1 - ↑(-τ) * ↑(-τ))) / ↑√(1 - -τ * -τ))
  · rw [← Complex.hasSum_ofReal]; push_cast [meh] at this ⊢; convert this using 1; /-> this : HasSum … (Complex.exp ((-↑τ * ↑x ^ 2 / 2 + -↑τ * ↑y ^ 2 / 2 + ↑x * ↑y) / (1 - -↑τ * -↑τ)) / ↑√(1 - -τ * -τ))  ⊢ Complex.exp ((↑x * ↑y - ↑τ * (↑x ^ 2 + ↑y ^ 2) / 2) / (1 - ↑τ ^ 2)) / ↑√(1 - τ ^ 2) = Complex.exp ((-↑τ * ↑x ^ 2 / 2 + -↑τ * ↑y ^ 2 / 2 + ↑x * ↑y) / (1 - -↑τ * -↑τ)) / ↑√(1 - -τ * -τ) -/ ring_nf
  --> k : ℕ  ⊢ ‖↑(herm (-τ) y k)‖ ≤ herm |(-τ)| |y| k
  · rw [Complex.norm_real, norm_eq_abs]
    --> ⊢ |herm (-τ) y k| ≤ herm |(-τ)| |y| k
    induction k using Nat.twoStepInduction with
    --> h1 : |herm (-τ) y k| ≤ herm |(-τ)| |y| k;  h2 : |herm (-τ) y (k + 1)| ≤ herm |(-τ)| |y| (k + 1)
    --> ⊢ |herm (-τ) y (k + 2)| ≤ herm |(-τ)| |y| (k + 2)
    | more k h1 h2 => grw [herm, herm, abs_div, abs_of_pos (a := (k + 2 : ℝ)) (by positivity), abs_add_le, abs_mul, abs_mul, h1, h2]
    | _ => simp [herm]

theorem hasSum_fin {β : Type} {k : ℕ} {f : Fin k → β → ℝ} {a : Fin k → ℝ} (h : ∀ i, HasSum (f i) (a i)) :
    HasSum (fun n : Fin k → β => ∏ i, f i (n i)) (∏ i, a i) := by
  induction k with
  --> f : Fin 0 → β → ℝ;  a : Fin 0 → ℝ;  h : ∀ (i : Fin 0), HasSum (f i) (a i)
  | zero => exact hasSum_unique _
  | succ k ih =>
    --> ih : ∀ {f : Fin k → β → ℝ} {a : Fin k → ℝ}, (∀ (i : Fin k), HasSum (f i) (a i)) → HasSum (fun n => ∏ i, f i (n i)) (∏ i, a i)
    --> f : Fin (k + 1) → β → ℝ;  a : Fin (k + 1) → ℝ;  h : ∀ (i : Fin (k + 1)), HasSum (f i) (a i)
    have h1 := ih fun i => h i.succ
    --> h1 : HasSum (fun n => ∏ i, f i.succ (n i)) (∏ i, a i.succ)
    have h2 := summable_mul_of_summable_norm (h 0).summable.norm h1.summable.norm
    --> h2 : Summable fun x => f 0 x.1 * ∏ i, f i.succ (x.2 i)
    have := (h 0).mul h1 h2
    --> this : HasSum (fun x => f 0 x.1 * ∏ i, f i.succ (x.2 i)) (a 0 * ∏ i, a i.succ)
    rw [← (Fin.consEquiv fun _ => β).hasSum_iff]
    --> ⊢ HasSum ((fun n => ∏ i, f i (n i)) ∘ ⇑(Fin.consEquiv fun x => β)) (∏ i, a i)
    simpa [Fin.prod_univ_succ, Function.comp_def] using this

variable {ι : Type} [Fintype ι]

theorem hasSum_pi {β : Type} {f : ι → β → ℝ} {a : ι → ℝ} (h : ∀ i, HasSum (f i) (a i)) :
    HasSum (fun n : ι → β => ∏ i, f i (n i)) (∏ i, a i) := by
  have e := (Fintype.equivFin ι).symm
  --> e : Fin (Fintype.card ι) ≃ ι
  rw [← (e.arrowCongr (.refl β)).hasSum_iff]
  --> ⊢ HasSum ((fun n => ∏ i, f i (n i)) ∘ ⇑(e.arrowCongr (Equiv.refl β))) (∏ i, a i)
  simpa [← e.prod_comp, Function.comp_def] using hasSum_fin fun i => h (e i)

variable [DecidableEq ι]

def Gam (z : ι → ℝ) : ℝ := ∏ k, gam (z k)

def HasE (f : (ι → ℝ) → ℝ) (v : ℝ) : Prop := Integrable (fun z => Gam z * f z) ∧ ∫ z, Gam z * f z = v

namespace HasE
variable {f g : (ι → ℝ) → ℝ} {v w : ℝ}

theorem zero : HasE (fun _ : ι → ℝ => 0) 0 := by simp [HasE]

theorem add (h : HasE f v) (k : HasE g w) : HasE (fun z => f z + g z) (v + w) := by
  simp only [HasE, mul_add, integral_add h.1 k.1, h.2, k.2, and_true]; /-> ⊢ Integrable (fun z => Gam z * f z + Gam z * g z) volume -/ exact h.1.add k.1

theorem smul (h : HasE f v) (c : ℝ) : HasE (fun z => c * f z) (c * v) := by
  simp only [HasE, mul_left_comm _ c, integral_const_mul, h.2, h.1.const_mul, and_true]

theorem sum {f : ι → (ι → ℝ) → ℝ} {v : ι → ℝ} (h : ∀ i, HasE (f i) (v i)) : HasE (fun z => ∑ i, f i z) (∑ i, v i) := by
  induction (univ : Finset ι) using Finset.cons_induction with
  --> ⊢ HasE (fun z => ∑ i ∈ ∅, f i z) (∑ i ∈ ∅, v i)
  | empty => exact zero
  --> i : ι;  s : Finset ι;  h✝ : i ∉ s;  ih : HasE (fun z => ∑ i ∈ s, f i z) (∑ i ∈ s, v i)
  --> ⊢ HasE (fun z => ∑ i ∈ cons i s h✝, f i z) (∑ i ∈ cons i s h✝, v i)
  | cons i s _ ih => simpa only [sum_cons] using (h i).add ih

theorem sh {f : (ι → ℝ) → (ι → ℕ) → ℝ} {v : (ι → ℕ) → ℝ} (h : ∀ n, HasE (f · n) (v n)) (u n) : HasE (fun z => sh u (f z) n) (sh u v n) := by
  unfold Fock.sh; split_ifs; /-> h✝ : u ≤ n  ⊢ HasE (fun z => f z (n - u)) (v (n - u)) -/ exacts [h _, zero]

theorem eq (h : HasE f v) (k : HasE g w) (e : ∀ z, f z = g z) : v = w := by rw [← h.2, ← k.2, funext e]

theorem mono (n : ι → ℕ) : HasE (fun z => ∏ k, z k ^ n k) (∏ k, (n k).factorial * herm 1 0 (n k)) := by
  simp only [HasE, Gam, ← prod_mul_distrib]
  --> ⊢ Integrable (fun z => ∏ x, gam (z x) * z x ^ n x) volume ∧ ∫ (z : ι → ℝ), ∏ x, gam (z x) * z x ^ n x = ∏ k, ↑(n k).factorial * herm 1 0 (n k)
  refine ⟨.fintype_prod (f := fun k x => gam x * x ^ n k) fun k => ?_,
    (integral_fintype_prod_volume_eq_prod fun k x => gam x * x ^ n k).trans (prod_congr rfl fun k _ => ?_)⟩
  --> k : ι  ⊢ Integrable (fun x => gam x * x ^ n k) volume
  · simpa [← Complex.ofReal_pow] using (integrable_mom 0 1 (n k)).re
  --> k : ι;  x✝ : k ∈ univ  ⊢ ∫ (x : ℝ), gam x * x ^ n k = ↑(n k).factorial * herm 1 0 (n k)
  · rw [← Complex.ofReal_inj, ← integral_complex_ofReal]; /-> ⊢ ∫ (x : ℝ), ↑(gam x * x ^ n k) = ↑(↑(n k).factorial * herm 1 0 (n k)) -/ simpa using mom (a := 1) (c := 1) (by simp) 0 (n k)

end HasE

theorem stein (p : MvPolynomial ι ℝ) (k : ι) : ∃ v w,
    HasE (p.eval ·) v ∧ HasE (fun z => z k * p.eval z) w ∧ HasE ((p.pderiv k).eval ·) w := by
  induction p using MvPolynomial.induction_on' with
  | add p q h h' =>
    --> q : MvPolynomial ι ℝ
    --> h : ∃ v w, HasE (fun x => (MvPolynomial.eval x) p) v ∧ HasE (fun z => z k * (MvPolynomial.eval z) p) w ∧ HasE (fun x => (MvPolynomial.eval x) ((MvPolynomial.pderiv k) p)) w
    --> h' : ∃ v w, HasE (fun x => (MvPolynomial.eval x) q) v ∧ HasE (fun z => z k * (MvPolynomial.eval z) q) w ∧ HasE (fun x => (MvPolynomial.eval x) ((MvPolynomial.pderiv k) q)) w
    --> ⊢ ∃ v w, HasE (fun x => (MvPolynomial.eval x) (p + q)) v ∧ HasE (fun z => z k * (MvPolynomial.eval z) (p + q)) w ∧ HasE (fun x => (MvPolynomial.eval x) ((MvPolynomial.pderiv k) (p + q))) w
    obtain ⟨⟨v, w, h⟩, v', w', h'⟩ := h, h'
    --> v w : ℝ
    --> h : HasE (fun x => (MvPolynomial.eval x) p) v ∧ HasE (fun z => z k * (MvPolynomial.eval z) p) w ∧ HasE (fun x => (MvPolynomial.eval x) ((MvPolynomial.pderiv k) p)) w
    --> v' w' : ℝ;  h' : HasE (fun x => (MvPolynomial.eval x) q) v' ∧ HasE … w' ∧ HasE … w'
    simp only [map_add, mul_add]
    --> ⊢ ∃ v w, HasE (fun x => (MvPolynomial.eval x) p + (MvPolynomial.eval x) q) v ∧ HasE (fun z => z k * (MvPolynomial.eval z) p + z k * (MvPolynomial.eval z) q) w ∧ HasE (fun x => (MvPolynomial.eval x) ((MvPolynomial.pderiv k) p) + (MvPolynomial.eval x) ((MvPolynomial.pderiv k) q)) w
    exact ⟨_, _, h.1.add h'.1, h.2.1.add h'.2.1, h.2.2.add h'.2.2⟩
  | monomial n c =>
    --> n : ι →₀ ℕ;  c : ℝ
    --> ⊢ ∃ v w, HasE (fun x => (MvPolynomial.eval x) ((MvPolynomial.monomial n) c)) v ∧ HasE (fun z => z k * (MvPolynomial.eval z) ((MvPolynomial.monomial n) c)) w ∧ HasE (fun x => (MvPolynomial.eval x) ((MvPolynomial.pderiv k) ((MvPolynomial.monomial n) c))) w
    simp only [MvPolynomial.pderiv_monomial, MvPolynomial.eval_monomial, Finsupp.prod_pow]
    --> ⊢ ∃ v w, HasE (fun x => c * ∏ a, x a ^ n a) v ∧ HasE (fun z => z k * (c * ∏ a, z a ^ n a)) w ∧ HasE (fun x => c * ↑(n k) * ∏ a, x a ^ (n - fun₀ | k => 1) a) w
    refine ⟨_, _, (HasE.mono _).smul _, ?_, (HasE.mono _).smul _⟩
    --> ⊢ HasE … (c * ↑(n k) * ∏ k_1, ↑((n - fun₀ | k => 1) k_1).factorial * herm 1 0 ((n - fun₀ | k => 1) k_1))
    convert (HasE.mono (⇑n + unit k)).smul c using 1
    --> ⊢ (fun z => z k * (c * ∏ a, z a ^ n a)) = fun z => c * ∏ k_1, z k_1 ^ (⇑n + unit k) k_1
    · ext z; simp [Fintype.prod_eq_mul_prod_subtype_ne _ k, coe_ne]; /-> z : ι → ℝ  ⊢ z k * (c * (z k ^ n k * ∏ x, z ↑x ^ n ↑x)) = c * (z k ^ (n k + 1) * ∏ x, z ↑x ^ n ↑x) -/ ring
    --> ⊢ c * ↑(n k) * … = c * ∏ k_1, ↑((⇑n + unit k) k_1).factorial * herm 1 0 ((⇑n + unit k) k_1)
    · simp [Fintype.prod_eq_mul_prod_subtype_ne _ k, coe_ne]
      --> ⊢ c * ↑(n k) * (↑(n k - 1).factorial * herm 1 0 (n k - 1) * ∏ x, ↑(n ↑x).factorial * herm 1 0 (n ↑x)) = c * (↑(n k + 1).factorial * herm 1 0 (n k + 1) * ∏ x, ↑(n ↑x).factorial * herm 1 0 (n ↑x))
      cases n k <;> simp [herm, Nat.factorial_succ]; field_simp; /-> n✝ : ℕ  ⊢ (c * herm 1 0 n✝ * …) * (↑n✝ + 2) = (c * herm 1 0 n✝ * …) * (↑n✝ + 1 + 1) -/ ring

open Polynomial in
def hermP (a : ℝ) : ℕ → ℝ[X]
  | 0 => 1
  | 1 => X
  | k + 2 => (X * hermP a (k + 1) + C a * hermP a k) * C (k + 2 : ℝ)⁻¹

theorem hermP_spec (a y : ℝ) (k : ℕ) :
    (hermP a k).eval y = herm a y k ∧ (hermP a k).derivative.eval y = if 1 ≤ k then herm a y (k - 1) else 0 := by
  induction k using Nat.twoStepInduction with
  | more k h1 h2 =>
    --> h1 : Polynomial.eval y (hermP a k) = herm a y k ∧ Polynomial.eval y (Polynomial.derivative (hermP a k)) = if 1 ≤ k then herm a y (k - 1) else 0
    --> h2 : Polynomial.eval y (hermP a (k + 1)) = herm a y (k + 1) ∧ Polynomial.eval y (Polynomial.derivative (hermP a (k + 1))) = if 1 ≤ k + 1 then herm a y (k + 1 - 1) else 0
    --> ⊢ Polynomial.eval y (hermP a (k + 2)) = herm a y (k + 2) ∧ Polynomial.eval y (Polynomial.derivative (hermP a (k + 2))) = if 1 ≤ k + 2 then herm a y (k + 2 - 1) else 0
    have := herm_rec a y (k + 1)
    --> this : ↑(k + 1) * herm a y (k + 1) = (y * if 1 ≤ k + 1 then herm a y (k + 1 - 1) else 0) + a * if 2 ≤ k + 1 then herm a y (k + 1 - 2) else 0
    simp [hermP, herm, h1, h2, -mul_ite, div_eq_mul_inv] at this ⊢
    --> this : (↑k + 1) * herm a y (k + 1) = y * herm a y k + a * if 1 ≤ k then herm a y (k - 1) else 0
    --> ⊢ (herm a y (k + 1) + y * herm a y k + a * if 1 ≤ k then herm a y (k - 1) else 0) * (↑k + 2)⁻¹ = herm a y (k + 1)
    field_simp; /-> ⊢ (herm a y (k + 1) + y * herm a y k + a * if 1 ≤ k then herm a y (k - 1) else 0) = herm a y (k + 1) * (↑k + 2) -/ linarith
  | _ => simp [hermP, herm]

def scal (a : ℝ) (i j : ι) : ℝ := if i = j then a else 0

theorem tay_scal (a) (b : ι → ℝ) (n) : tay (scal a) b n = ∏ m, herm a (b m) (n m) := by
  rw [tay_diag (A := scal a) fun _ _ h => if_neg h]; /-> ⊢ ∏ m, herm (scal a m m) (b m) (n m) = ∏ m, herm a (b m) (n m) -/ simp [scal]

theorem tay_mix {A L : ι → ι → ℝ} {a : ℝ} (hA : ∀ i j, A i j = scal a i j + ∑ k, L i k * L j k) (b : ι → ℝ) (n : ι → ℕ) :
    HasE (fun z => tay (scal a) (fun m => b m + ∑ k, L m k * z k) n) (tay A b n) := by
  obtain _ | ⟨⟨o⟩⟩ := isEmpty_or_nonempty ι
  --> h✝ : IsEmpty ι
  · simpa [Subsingleton.elim n 0, (isTay_tay ..).1] using HasE.mono n
  --> o : ι
  let F (z : ι → ℝ) := tay (scal a) fun m => b m + ∑ k, L m k * z k
  have H (n k) : ∃ v w, HasE (F · n) v ∧ HasE (fun z => z k * F z n) w ∧ HasE (fun z => ∑ j, L j k * sh (unit j) (F z) n) w := by
    have d (f : ι → MvPolynomial ι ℝ) (s : Finset ι) :
        (∏ i ∈ s, f i).pderiv k = ∑ i ∈ s, (f i).pderiv k * ∏ j ∈ s.erase i, f j := by
      induction s using Finset.induction with
      --> ⊢ (MvPolynomial.pderiv k) (∏ i ∈ ∅, f i) = ∑ i ∈ ∅, (MvPolynomial.pderiv k) (f i) * ∏ j ∈ ∅.erase i, f j
      | empty => simp
      | insert i s hi ih =>
        --> i : ι;  hi : i ∉ s
        --> ih : (MvPolynomial.pderiv k) (∏ i ∈ s, f i) = ∑ i ∈ s, (MvPolynomial.pderiv k) (f i) * ∏ j ∈ s.erase i, f j
        --> ⊢ (MvPolynomial.pderiv k) (∏ i ∈ insert i s, f i) = ∑ i_1 ∈ insert i s, (MvPolynomial.pderiv k) (f i_1) * ∏ j ∈ (insert i s).erase i_1, f j
        rw [sum_insert hi, sum_congr rfl fun j hj => by rw [erase_insert_of_ne (ne_of_mem_of_not_mem hj hi).symm]]
        --> ⊢ … = (MvPolynomial.pderiv k) (f i) * ∏ j ∈ (insert i s).erase i, f j + ∑ j ∈ s, (MvPolynomial.pderiv k) (f j) * ∏ j ∈ insert i (s.erase j), f j
        simp [hi, ih, mul_sum, mul_left_comm (f i)]; /-> ⊢ ∑ x ∈ s, (MvPolynomial.pderiv k) (f x) * (f i * ∏ i ∈ s.erase x, f i) + (∏ i ∈ s, f i) * (MvPolynomial.pderiv k) (f i) = (MvPolynomial.pderiv k) (f i) * ∏ i ∈ s, f i + ∑ x ∈ s, (MvPolynomial.pderiv k) (f x) * (f i * ∏ i ∈ s.erase x, f i) -/ ring
    have e (z : ι → ℝ) (q p) : MvPolynomial.eval z (Polynomial.aeval q p) = Polynomial.eval (q.eval z) p :=
      (Polynomial.aeval_algHom_apply (MvPolynomial.aeval z) q p).symm
    convert stein (∏ m, (hermP a (n m)).aeval (.C (b m) + ∑ k, .C (L m k) * .X k)) k using 6 with v w <;>
      simp only [d, map_prod, map_sum, Derivation.map_aeval, smul_eq_mul, map_mul, e, hermP_spec]
    --> v w : ℝ
    --> ⊢ (fun x => F x n) = fun x => ∏ x_1, herm a ((MvPolynomial.eval x) (MvPolynomial.C (b x_1) + ∑ k, MvPolynomial.C (L x_1 k) * MvPolynomial.X k)) (n x_1)
    · simp [F, tay_scal]
    --> v w : ℝ
    --> ⊢ HasE (fun z => z k * F z n) w ↔ HasE (fun z => z k * ∏ x, herm a ((MvPolynomial.eval z) (MvPolynomial.C (b x) + ∑ k, MvPolynomial.C (L x k) * MvPolynomial.X k)) (n x)) w
    · simp [F, tay_scal]
    --> v w : ℝ  ⊢ (long)
    · congr! 3 with z j
      --> z : ι → ℝ;  j : ι;  a✝ : j ∈ univ
      --> ⊢ L j k * sh (unit j) (F z) n = (if 1 ≤ n j then herm a ((MvPolynomial.eval z) (MvPolynomial.C (b j) + ∑ k, MvPolynomial.C (L j k) * MvPolynomial.X k)) (n j - 1) else 0) * (MvPolynomial.eval z) ((MvPolynomial.pderiv k) (MvPolynomial.C (b j) + ∑ k, MvPolynomial.C (L j k) * MvPolynomial.X k)) * ∏ x ∈ univ.erase j, herm a ((MvPolynomial.eval z) (MvPolynomial.C (b x) + ∑ k, MvPolynomial.C (L x k) * MvPolynomial.X k)) (n x)
      simp +contextual [F, sh, tay_scal, Pi.single, update_le_iff, Function.update_apply, ← mul_prod_erase _ _ (mem_univ j)]
      --> ⊢ (if 1 ≤ n j then L j k * (herm a (b j + ∑ k, L j k * z k) (n j - 1) * ∏ x ∈ univ.erase j, herm a (b x + ∑ k, L x k * z k) (n x - if x = j then 1 else 0)) else 0) = if 1 ≤ n j then herm a (b j + ∑ x, L j x * z x) (n j - 1) * L j k * ∏ x ∈ univ.erase j, herm a (b x + ∑ x_1, L x x_1 * z x_1) (n x) else 0
      rw [prod_congr rfl fun x hx => by rw [if_neg (ne_of_mem_erase hx), Nat.sub_zero]]
      --> ⊢ (if 1 ≤ n j then L j k * (… * ∏ x ∈ univ.erase j, herm a (b x + ∑ k, L x k * z k) (n x)) else 0) = …
      ring_nf
  choose f g hf hg hd using H
  --> f g : (ι → ℕ) → ι → ℝ;  hf : ∀ (n : ι → ℕ) (k : ι), HasE (fun x => F x n) (f n k)
  --> hg : ∀ (n : ι → ℕ) (k : ι), HasE (fun z => z k * F z n) (g n k)
  --> hd : ∀ (n : ι → ℕ) (k : ι), HasE (fun z => ∑ j, L j k * sh (unit j) (F z) n) (g n k)
  suffices IsTay A b (f · o) by rw [this.eq]; /-> this : IsTay A b fun x => f x o  ⊢ HasE (fun z => tay (scal a) (fun m => b m + ∑ k, L m k * z k) n) ((fun x => f x o) n) -/ exact hf ..
  replace hf (n) := hf n o
  --> hf : ∀ (n : ι → ℕ), HasE (fun x => F x n) (f n o)
  refine ⟨(hf 0).eq (f := (F · 0)) (g := fun _ => 1) (by simpa [herm] using HasE.mono (0 : ι → ℕ)) fun _ => (isTay_tay ..).1, fun m n => ?_⟩
  --> m : ι
  --> ⊢ ↑(n m) * (fun x => f x o) n = b m * sh (unit m) (fun x => f x o) n + ∑ j, (A m j + A j m) / 2 * sh (unit m + unit j) (fun x => f x o) n
  refine (((hf n).smul _).eq ((((HasE.sh hf (unit m) n).smul (b m)).add (.sum fun k => (HasE.sh (hg · k) (unit m) n).smul (L m k))).add
    ((HasE.sh hf (unit m + unit m) n).smul a)) fun z => ?_).trans ?_
  --> z : ι → ℝ
  --> ⊢ ↑(n m) * F z n = b m * sh (unit m) (F z) n + ∑ i, L m i * sh (unit m) (fun x => z i * F z x) n + a * sh (unit m + unit m) (F z) n
  · have this (k) : sh (unit m) (fun n => z k * F z n) n = z k * sh (unit m) (F z) n := by simp [sh]
    rw [(isTay_tay ..).2, sum_eq_single m (f := fun _ => _ / _ * _) (by simp +contextual [scal, eq_comm]) (by simp)]
    --> ⊢ (b m + ∑ k, L m k * z k) * sh (unit m) (tay (scal a) fun m => b m + ∑ k, L m k * z k) n + (scal a m m + scal a m m) / 2 * sh (unit m + unit m) (tay (scal a) fun m => b m + ∑ k, L m k * z k) n = …
    simp only [this]; /-> ⊢ … = b m * sh (unit m) (F z) n + ∑ x, L m x * (z x * sh (unit m) (F z) n) + a * sh (unit m + unit m) (F z) n -/ simp [F, scal, add_mul, sum_mul, mul_assoc]
  --> ⊢ b m * sh (unit m) (fun n => f n o) n + ∑ i, L m i * sh (unit m) (fun x => g x i) n + a * sh (unit m + unit m) (fun n => f n o) n = …
  · have this (k) : sh (unit m) (g · k) n = ∑ j, L j k * sh (unit m + unit j) (f · o) n := by
      simp only [← sh_sh, sh.eq_1 (unit m), (hd _ k).eq (.sum fun _ => (HasE.sh hf ..).smul _) fun _ => rfl]; /-> ⊢ (if unit m ≤ n then ∑ i, L i k * sh (unit i) (fun n => f n o) (n - unit m) else 0) = ∑ x, L x k * if unit m ≤ n then sh (unit x) (fun n => f n o) (n - unit m) else 0 -/ simp
    have s (j) : A j m = A m j := by simp only [hA, scal, eq_comm, mul_comm]
    simp only [this, s, add_self_div_two, mul_sum]
    --> ⊢ … + ∑ x, ∑ i, L m x * (L i x * sh (unit m + unit i) (fun n => f n o) n) + … = b m * sh (unit m) (fun n => f n o) n + ∑ x, A m x * sh (unit m + unit x) (fun n => f n o) n
    rw [sum_comm]; simp [hA, scal, add_mul, sum_add_distrib, sum_mul, mul_assoc]; /-> ⊢ … + ∑ y, ∑ x, L m x * (L y x * sh (unit m + unit y) (fun n => f n o) n) + … = … + (a * sh (unit m + unit m) (fun n => f n o) n + ∑ x, ∑ x_1, L m x_1 * (L x x_1 * …)) -/ ring

theorem hasSum_mix {f g : (ι → ℕ) → (ι → ℝ) → ℝ} {F G : (ι → ℝ) → ℝ} {K : (ι → ℝ) × (ι → ℝ) → ℝ}
    (hf : (∀ n, Integrable (f n)) ∧ Integrable F ∧ ∀ x, 0 < F x ∧ HasSum (fun n => f n x * f n x) (F x ^ 2))
    (hg : (∀ n, Integrable (g n)) ∧ Integrable G ∧ ∀ x, 0 < G x ∧ HasSum (fun n => g n x * g n x) (G x ^ 2))
    (h : ∀ z : (ι → ℝ) × (ι → ℝ), HasSum (fun n => f n z.1 * g n z.2) (K z)) :
    HasSum (fun n => (∫ x, f n x) * ∫ x, g n x) (∫ z, K z) := by
  obtain ⟨⟨f1, f2, f3⟩, g1, g2, g3⟩ := hf, hg
  --> f1 : ∀ (n : ι → ℕ), Integrable (f n) volume;  f2 : Integrable F volume
  --> f3 : ∀ (x : ι → ℝ), 0 < F x ∧ HasSum (fun n => f n x * f n x) (F x ^ 2)
  --> g1 : ∀ (n : ι → ℕ), Integrable (g n) volume;  g2 : Integrable G volume
  --> g3 : ∀ (x : ι → ℝ), 0 < G x ∧ HasSum (fun n => g n x * g n x) (G x ^ 2)
  have H (z : (ι → ℝ) × (ι → ℝ)) := ((f3 z.1).2.mul_left (G z.2 / F z.1)).add ((g3 z.2).2.mul_left (F z.1 / G z.2))
  --> H : ∀ (z : (ι → ℝ) × (ι → ℝ)), HasSum (fun b => G z.2 / F z.1 * (f b z.1 * f b z.1) + F z.1 / G z.2 * (g b z.2 * g b z.2)) (G z.2 / F z.1 * F z.1 ^ 2 + F z.1 / G z.2 * G z.2 ^ 2)
  simp only [← integral_prod_mul]
  --> ⊢ HasSum (fun n => ∫ (z : (ι → ℝ) × (ι → ℝ)), f n z.1 * g n z.2 ∂volume.prod volume) (∫ (z : (ι → ℝ) × (ι → ℝ)), K z)
  refine hasSum_integral_of_dominated_convergence _ (fun n => ((f1 n).mul_prod (g1 n)).1) (fun n => .of_forall fun z => ?_)
    (.of_forall fun z => (H z).summable) (((f2.mul_prod g2).const_mul 2).congr (.of_forall fun z => ?_)) (.of_forall h) <;>
    have := (f3 z.1).1 <;> have := (g3 z.2).1
  --> n : ι → ℕ;  z : (ι → ℝ) × (ι → ℝ);  this✝ : 0 < F z.1;  this : 0 < G z.2
  --> ⊢ ‖f n z.1 * g n z.2‖ ≤ G z.2 / F z.1 * (f n z.1 * f n z.1) + F z.1 / G z.2 * (g n z.2 * g n z.2)
  · simp only [norm_mul, norm_eq_abs, ← sq, ← sq_abs (f ..), ← sq_abs (g ..)]; field_simp
    --> ⊢ |f n z.1| * |g n z.2| * G z.2 * F z.1 ≤ |f n z.1| ^ 2 * G z.2 ^ 2 + |g n z.2| ^ 2 * F z.1 ^ 2
    linarith [sq_nonneg (G z.2 * |f n z.1| - F z.1 * |g n z.2|), sq_nonneg (G z.2 * |f n z.1|), sq_nonneg (F z.1 * |g n z.2|)]
  --> z : (ι → ℝ) × (ι → ℝ);  this✝ : 0 < F z.1;  this : 0 < G z.2
  --> ⊢ (fun x => 2 * (F x.1 * G x.2)) z = (fun a => ∑' (n : ι → ℕ), (G a.2 / F a.1 * (f n a.1 * f n a.1) + F a.1 / G a.2 * (g n a.2 * g n a.2))) z
  · simp only [(H z).tsum_eq]; field_simp; /-> ⊢ 2 = 1 + 1 -/ ring

/-- `A + τ = L Lᵀ ≤ 2τ`. -/
def Factors (τ : ℝ) (A L : ι → ι → ℝ) : Prop := (∀ i j, A i j = scal (-τ) i j + ∑ k, L i k * L j k) ∧
  ∀ z : ι → ℝ, ∑ m, (∑ k, L m k * z k) ^ 2 ≤ 2 * τ * ∑ k, z k ^ 2

theorem mehler {τ : ℝ} (h : τ ^ 2 < 1) {A L A' L' : ι → ι → ℝ} (hA : Factors τ A L) (hA' : Factors τ A' L') (b b' : ι → ℝ) :
    HasSum (fun n => fock A b n * fock A' b' n)
      (∫ z : (ι → ℝ) × (ι → ℝ), Gam z.1 * Gam z.2 * ∏ m, meh τ (b m + ∑ k, L m k * z.1 k) (b' m + ∑ k, L' m k * z.2 k)) := by
  let f (n) (z x : ι → ℝ) := Gam z * (√(fact n) * tay (scal (-τ)) x n)
  have H (z w x y) : HasSum (fun n => f n z x * f n w y) (Gam z * Gam w * ∏ m, meh τ (x m) (y m)) := by
    refine ((hasSum_pi fun m => mehler_one h (x m) (y m)).mul_left _).congr_fun fun n => ?_
    --> n : ι → ℕ
    --> ⊢ f n z x * f n w y = Gam z * Gam w * ∏ i, ↑(n i).factorial * herm (-τ) (x i) (n i) * herm (-τ) (y i) (n i)
    simp only [f, tay_scal, prod_mul_distrib]
    --> ⊢ Gam z * (√(fact n) * ∏ m, herm (-τ) (x m) (n m)) * (Gam w * (√(fact n) * ∏ m, herm (-τ) (y m) (n m))) = Gam z * Gam w * (((∏ x, ↑(n x).factorial) * ∏ m, herm (-τ) (x m) (n m)) * ∏ m, herm (-τ) (y m) (n m))
    conv_rhs => rw [← fact, ← mul_self_sqrt (fact_pos n).le]
    --> ⊢ … = Gam z * Gam w * ((√(fact n) * √(fact n) * ∏ m, herm (-τ) (x m) (n m)) * ∏ m, herm (-τ) (y m) (n m))
    ring
  have h1 : 0 < 1 + τ := by nlinarith
  have h2 : 0 < 1 - τ ^ 2 := by linarith
  have gp (z : ι → ℝ) : 0 < Gam z := prod_pos fun _ _ => gam_pos _
  let F (z x : ι → ℝ) := Gam z * exp ((∑ m, x m ^ 2 / (1 + τ)) / 2) / √(∏ _ : ι, √(1 - τ ^ 2))
  have N (z x) : 0 < F z x ∧ HasSum (fun n => f n z x * f n z x) (F z x ^ 2) := by
    refine ⟨by have := gp z; positivity, ?_⟩
    --> ⊢ HasSum (fun n => f n z x * f n z x) (F z x ^ 2)
    have e (x) : (x * x - τ * (x ^ 2 + x ^ 2) / 2) / (1 - τ ^ 2) = x ^ 2 / (1 + τ) := by field_simp; /-> ⊢ x ^ 2 * (2 - τ * (1 + 1)) * (1 + τ) = x ^ 2 * 2 * (1 - τ ^ 2) -/ ring
    convert H z z x x using 1
    --> ⊢ F z x ^ 2 = Gam z * Gam z * ∏ m, meh τ (x m) (x m)
    simp only [F, meh, e, prod_div_distrib, ← exp_sum, div_pow, mul_pow, exp_half, sq_sqrt (exp_nonneg _),
      sq_sqrt (prod_nonneg fun _ _ => sqrt_nonneg _)]; /-> ⊢ Gam z ^ 2 * rexp (∑ m, x m ^ 2 / (1 + τ)) / ∏ x, √(1 - τ ^ 2) = Gam z * Gam z * (rexp (∑ m, x m ^ 2 / (1 + τ)) / ∏ x, √(1 - τ ^ 2)) -/ ring
  have I {A L} (hA : Factors τ A L) (b : ι → ℝ) : Integrable fun z => F z fun m => b m + ∑ k, L m k * z k := by
    refine .div_const (((Integrable.fintype_prod fun k => integrable_gam (α := 2 * τ / (1 + τ))
      ((div_lt_one h1).2 (by nlinarith)) (|∑ m, b m * L m k| / (1 + τ)) (b k ^ 2 / (1 + τ) / 2))).mono'
      (Continuous.aestronglyMeasurable (by unfold Gam; fun_prop)) (.of_forall fun z => ?_)) _
    --> z : ι → ℝ
    --> ⊢ ‖Gam z * rexp ((∑ m, (fun m => b m + ∑ k, L m k * z k) m ^ 2 / (1 + τ)) / 2)‖ ≤ ∏ i, gam (z i) * rexp (2 * τ / (1 + τ) * z i ^ 2 / 2 + |∑ m, b m * L m i| / (1 + τ) * |z i| + b i ^ 2 / (1 + τ) / 2)
    rw [norm_of_nonneg (mul_pos (gp z) (exp_pos _)).le, prod_mul_distrib, ← exp_sum]
    --> ⊢ … ≤ (∏ x, gam (z x)) * rexp (∑ x, (2 * τ / (1 + τ) * z x ^ 2 / 2 + |∑ m, b m * L m x| / (1 + τ) * |z x| + b x ^ 2 / (1 + τ) / 2))
    refine mul_le_mul_of_nonneg_left (exp_le_exp.2 ?_) (gp z).le
    --> ⊢ … / 2 ≤ ∑ x, …
    have : ∑ m, b m * ∑ k, L m k * z k ≤ ∑ k, |∑ m, b m * L m k| * |z k| := by
      grw [← sum_le_sum fun k _ => (le_abs_self _).trans (abs_mul _ (z k)).le]
      --> ⊢ ∑ m, b m * ∑ k, L m k * z k ≤ ∑ i, (∑ m, b m * L m i) * z i
      simp only [mul_sum, sum_mul, mul_assoc]; /-> ⊢ ∑ x, ∑ i, b x * (L x i * z i) ≤ ∑ x, ∑ x_1, b x_1 * (L x_1 x * z x) -/ exact sum_comm.le
    simp only [add_sq, div_mul_eq_mul_div, sum_add_distrib, ← sum_div, mul_assoc, ← mul_sum]
    --> ⊢ (∑ x, b x ^ 2 + 2 * ∑ i, b i * ∑ k, L i k * z k + ∑ x, (∑ k, L x k * z k) ^ 2) / (1 + τ) / 2 ≤ 2 * (τ * ∑ i, z i ^ 2) / (1 + τ) / 2 + (∑ i, |∑ m, b m * L m i| * |z i|) / (1 + τ) + (∑ i, b i ^ 2) / (1 + τ) / 2
    field_simp; /-> ⊢ ∑ x, b x ^ 2 + 2 * ∑ x, b x * ∑ x_1, L x x_1 * z x_1 + ∑ x, (∑ x_1, L x x_1 * z x_1) ^ 2 ≤ 2 * (τ * ∑ x, z x ^ 2 + ∑ x, |∑ x_1, b x_1 * L x_1 x| * |z x|) + ∑ x, b x ^ 2 -/ linarith [hA.2 z]
  have M {A L} (hA : Factors τ A L) (b : ι → ℝ) (n) := (tay_mix hA.1 b n).smul √(fact n)
  --> M : ∀ {A L : ι → ι → ℝ}, Factors τ A L → ∀ (b : ι → ℝ) (n : ι → ℕ), HasE (fun z => √(fact n) * tay (scal (-τ)) (fun m => b m + ∑ k, L m k * z k) n) (√(fact n) * tay A b n)
  simp only [fock, ← (M hA ..).2, ← (M hA' ..).2]
  --> ⊢ HasSum (fun n => (∫ (z : ι → ℝ), Gam z * (√(fact n) * tay (scal (-τ)) (fun m => b m + ∑ k, L m k * z k) n)) * ∫ (z : ι → ℝ), Gam z * (√(fact n) * tay (scal (-τ)) (fun m => b' m + ∑ k, L' m k * z k) n)) …
  exact hasSum_mix ⟨fun _ => (M hA ..).1, I hA b, fun _ => N ..⟩ ⟨fun _ => (M hA' ..).1, I hA' b', fun _ => N ..⟩ fun _ => H _ _ _ _

end Cb.Fock
end
end

section -- Gen.Herm
namespace Cb.Gen
open Finset Numerics Cb.Eng

variable {j p q i m : ℕ}

open PowerSeries in
theorem herm_add (a y t : ℝ) (n) : herm a (y + t) n = ∑ k ∈ range (n + 1), t ^ k / k.factorial * herm a y (n - k) := by
  have ode (a y) : letI G := PowerSeries.mk (herm a y); d⁄dX ℝ G = C y * G + C a * (X * G) := by
    ext (_ | n) <;> simp [coeff_derivative, herm, coeff_zero_X_mul, -coeff_zero_eq_constantCoeff]; /-> ⊢ (y * herm a y (n + 1) + a * herm a y n) / (↑n + 2) * (↑n + 1 + 1) = y * herm a y (n + 1) + a * herm a y n -/ field
  obtain ⟨G, g⟩ : ∃ G : ℝ⟦X⟧, G = PowerSeries.mk (herm 0 t) * PowerSeries.mk (herm a y) := ⟨_, rfl⟩
  have e : d⁄dX ℝ G = C (y + t) * G + C a * (X * G) := by simp [g, ode]; /-> ⊢ PowerSeries.mk (herm 0 t) * (C y * PowerSeries.mk (herm a y) + C a * (X * PowerSeries.mk (herm a y))) + PowerSeries.mk (herm a y) * (C t * PowerSeries.mk (herm 0 t)) = (C y + C t) * (PowerSeries.mk (herm 0 t) * PowerSeries.mk (herm a y)) + C a * (X * (PowerSeries.mk (herm 0 t) * PowerSeries.mk (herm a y))) -/ ring
  suffices coeff n G = herm a (y + t) n by simp [← this, g, coeff_mul, Nat.sum_antidiagonal_eq_sum_range_succ_mk, herm_zero]
  have z : coeff 0 G = 1 := by simp [g, herm]
  simp only [PowerSeries.ext_iff, coeff_derivative, (coeff _).map_add, coeff_C_mul] at e
  --> e : ∀ (n : ℕ), (coeff (n + 1)) G * (↑n + 1) = (y + t) * (coeff n) G + a * (coeff n) (X * G)
  induction n using Nat.twoStepInduction with
  --> ⊢ (coeff 0) G = herm a (y + t) 0
  | zero => exact z
  --> ⊢ (coeff 1) G = herm a (y + t) 1
  | one => simpa [↓z, herm] using e 0
  --> g : G = PowerSeries.mk (herm 0 t) * PowerSeries.mk (herm a✝ y)
  --> e : ∀ (n : ℕ), (coeff (n + 1)) G * (↑n + 1) = (y + t) * (coeff n) G + a✝ * (coeff n) (X * G)
  --> a : (coeff n) G = herm a✝ (y + t) n;  b : (coeff (n + 1)) G = herm a✝ (y + t) (n + 1)
  --> ⊢ (coeff (n + 2)) G = herm a✝ (y + t) (n + 2)
  | more n a b => specialize e (n + 1); rw [coeff_succ_X_mul, a, b] at e; rw [herm, ← e]; push_cast; /-> e : (coeff (n + 1 + 1)) G * (↑(n + 1) + 1) = (y + t) * herm a✝ (y + t) (n + 1) + a✝ * herm a✝ (y + t) n  ⊢ (coeff (n + 2)) G = (coeff (n + 1 + 1)) G * (↑n + 1 + 1) / (↑n + 2) -/ field

theorem herm_neg (a y : ℝ) (n) : herm a (-y) n = (-1) ^ n * herm a y n := by
  fun_induction herm a y n <;> simp [herm, *]; /-> ih2✝ : herm a (-y) (k✝ + 1) = (-1) ^ (k✝ + 1) * herm a y (k✝ + 1);  ih1✝ : herm a (-y) k✝ = (-1) ^ k✝ * herm a y k✝  ⊢ (-(y * ((-1) ^ (k✝ + 1) * herm a y (k✝ + 1))) + a * ((-1) ^ k✝ * herm a y k✝)) / (↑k✝ + 2) = (-1) ^ (k✝ + 1 + 1) * ((y * herm a y (k✝ + 1) + a * herm a y k✝) / (↑k✝ + 2)) -/ ring

theorem genHerm_eq (y k) : genHerm j m y k = √k.factorial * herm (genDiag j m) y k := by
  suffices ∀ a n k u, (k ≠ 0 → u = (k - 1).factorial * herm a y (k - 1)) →
      genClimb a y n k u (k.factorial * herm a y k) = √(k + n).factorial * herm a y (k + n) by
    --> this : ∀ (a : ℝ) (n k : ℕ) (u : ℝ), (k ≠ 0 → u = ↑(k - 1).factorial * herm a y (k - 1)) → genClimb a y n k u (↑k.factorial * herm a y k) = √↑(k + n).factorial * herm a y (k + n)
    simpa [herm, genHerm] using this (genDiag j m) k 0 0
  intro a n
  --> a : ℝ;  n : ℕ  ⊢ ∀ (k : ℕ) (u : ℝ), …
  induction n with (intro k u h; rw [genClimb])
  --> u : ℝ;  h : k ≠ 0 → u = ↑(k - 1).factorial * herm a y (k - 1)
  --> ⊢ (if 0 = 0 then ↑k.factorial * herm a y k / genRoot k else genClimb a y (0 - 1) (k + 1) (↑k.factorial * herm a y k) (y * (↑k.factorial * herm a y k) + a * ↑k * u)) = √↑(k + 0).factorial * herm a y (k + 0)
  | zero => simp [genRoot, mul_div_right_comm]
  | succ n ih =>
    --> ih : ∀ (k : ℕ) (u : ℝ), (k ≠ 0 → u = ↑(k - 1).factorial * herm a y (k - 1)) → genClimb a y n k u (↑k.factorial * herm a y k) = √↑(k + n).factorial * herm a y (k + n)
    --> u : ℝ;  h : k ≠ 0 → u = ↑(k - 1).factorial * herm a y (k - 1)
    --> ⊢ (if n + 1 = 0 then ↑k.factorial * herm a y k / genRoot k else genClimb a y (n + 1 - 1) (k + 1) (↑k.factorial * herm a y k) (y * (↑k.factorial * herm a y k) + a * ↑k * u)) = √↑(k + (n + 1)).factorial * herm a y (k + (n + 1))
    rw [if_neg (by simp), show k + (n + 1) = k + 1 + n by omega, ← ih _ _ fun _ => rfl]; congr 1
    --> ⊢ y * (↑k.factorial * herm a y k) + a * ↑k * u = ↑(k + 1).factorial * herm a y (k + 1)
    cases k <;> simp [herm, h, Nat.factorial_succ]; /-> h : n✝ + 1 ≠ 0 → u = ↑(n✝ + 1 - 1).factorial * herm a y (n✝ + 1 - 1)  ⊢ y * ((↑n✝ + 1) * ↑n✝.factorial * herm a y (n✝ + 1)) + a * (↑n✝ + 1) * (↑n✝.factorial * herm a y n✝) = (↑n✝ + 1 + 1) * ((↑n✝ + 1) * ↑n✝.factorial) * ((y * herm a y (n✝ + 1) + a * herm a y n✝) / (↑n✝ + 2)) -/ field

theorem ve_herm : ve j 0 p i = env j 0 p * ∏ m ∈ range 8, genHerm j m (arg j 0 p m) (genExp j i m) := by
  simp only [ve, vec_A, env, arg, sum_range, prod_range, cast_pt, genHerm_eq, prod_mul_distrib, fact, idx, genDiag, Real.sqrt_prod _ fun _ _ => Nat.cast_nonneg _]

theorem ve_mirror (h : p + q + 1 = genCnt j 0 8) : ve j 0 p i = (-1) ^ (∑ m ∈ range 8, genExp j i m) * ve j 0 q i := by
  simp [ve_herm, env, arg, var_zero, var_mirror h, genHerm_eq, herm_neg, prod_mul_distrib, prod_pow_eq_pow_sum, sum_range]; ring

noncomputable def gauss (j c p : ℕ) : ℝ := genConst j c - (∑ x ∈ range 8, ∑ y ∈ range 8, genQuad j c x y * genVar j p 8 x * genVar j p 8 y) / 2

open Real in
theorem exp_gauss (h : 0 < genScale j) (c) : exp (gauss j c p) = genScale j / 2 ^ 59 * env j 0 p *
    exp (c * ∑ m ∈ range 8, (arg j 0 p m ^ 2 / (1 - genDiag j m) / 2 - log (1 - genDiag j m ^ 2) / 4)) := by
  have : ∑ m ∈ range 8, arg j 0 p m ^ 2 / (1 - genDiag j m) = ∑ x ∈ range 8, ∑ y ∈ range 8,
      (∑ m ∈ range 8, engY (genE j) 0 (j % 5) m x * engY (genE j) 0 (j % 5) m y / (1 - genDiag j m)) * genVar j p 8 x * genVar j p 8 y := by
    simp only [arg, sq, sum_mul_sum, var_zero]; simp only [sum_mul, sum_div]; rw [← sum_comm_cycle]; congr! 3; /-> a✝² : x✝² ∈ range 8;  a✝¹ : x✝¹ ∈ range 8;  a✝ : x✝ ∈ range 8  ⊢ engY (genE j) 0 (j % 5) x✝ x✝² * genVar j p 8 x✝² * (engY (genE j) 0 (j % 5) x✝ x✝¹ * genVar j p 8 x✝¹) / (1 - genDiag j x✝) = engY (genE j) 0 (j % 5) x✝ x✝² * engY (genE j) 0 (j % 5) x✝ x✝¹ / (1 - genDiag j x✝) * genVar j p 8 x✝² * genVar j p 8 x✝¹ -/ ring
  rw [← exp_log (x := genScale j / 2 ^ 59) (by positivity), env, ← exp_add, ← exp_add]
  --> ⊢ rexp (gauss j c p) = rexp (log (↑(genScale j) / 2 ^ 59) + (-∑ x ∈ range 8, ∑ y ∈ range 8, engC (genE j) 0 (j % 5) x y * var j 0 p x * var j 0 p y) / 2 + ↑c * …)
  simp only [gauss, genQuad, genConst, sub_mul, sum_sub_distrib, ← sum_div, this, mul_assoc (c : ℝ), ← mul_sum, var_zero]; ring_nf

open Real in
theorem norm_le_gauss (I : _root_.Gen.Index.facts) (hj : j < genJobs) (h : 0 < genScale j) (d : ∀ m < 8, genDiag j m ^ 2 < 1) :
    genScale j ^ 2 * ∑ i ∈ range (genN j), ve j 0 p i ^ 2 ≤ (2 ^ 59 * exp (gauss j 1 p)) ^ 2 := by
  have (m : Fin 8) (y) : HasSum (genHerm j m y · ^ 2) (exp (y ^ 2 / (1 - genDiag j m) / 2 - log (1 - genDiag j m ^ 2) / 4) ^ 2) := by
    replace d := sub_pos.2 (d m m.2)
    --> d : 0 < 1 - genDiag j ↑m ^ 2
    have : 0 < 1 - genDiag j m := by nlinarith
    convert Fock.mehler_one (τ := -genDiag j m) (by linarith) y y using 1
    --> ⊢ (fun x => genHerm j (↑m) y x ^ 2) = fun k => ↑k.factorial * herm (- -genDiag j ↑m) y k * herm (- -genDiag j ↑m) y k
    · ext; simp [genHerm_eq, mul_pow]; /-> ⊢ ↑x✝.factorial * herm (genDiag j ↑m) y x✝ ^ 2 = ↑x✝.factorial * herm (genDiag j ↑m) y x✝ * herm (genDiag j ↑m) y x✝ -/ ring
    --> ⊢ rexp (y ^ 2 / (1 - genDiag j ↑m) / 2 - log (1 - genDiag j ↑m ^ 2) / 4) ^ 2 = Fock.meh (-genDiag j ↑m) y y
    rw [Fock.meh, neg_sq, sqrt_eq_rpow, rpow_def_of_pos d, ← exp_sub, ← exp_nat_mul]; congr 1; /-> ⊢ ↑2 * … = (y * y - -genDiag j ↑m * (y ^ 2 + y ^ 2) / 2) / (1 - genDiag j ↑m ^ 2) - log (1 - genDiag j ↑m ^ 2) * (1 / 2) -/ field
  have := sum_le_hasSum ((range (genN j)).image (idx j)) (fun _ _ => by positivity) (Fock.hasSum_pi fun m => this m (arg j 0 p m))
  --> this : ∑ i ∈ image (idx j) (range (genN j)), ∏ i_1, genHerm j (↑i_1) (arg j 0 p ↑i_1) (i i_1) ^ 2 ≤ ∏ i, rexp (arg j 0 p ↑i ^ 2 / (1 - genDiag j ↑i) / 2 - log (1 - genDiag j ↑i ^ 2) / 4) ^ 2
  simp only [sum_image (idx_inj I hj), prod_pow, ← exp_sum, idx] at this
  --> this : ∑ x ∈ range (genN j), (∏ x_1, genHerm j (↑x_1) (arg j 0 p ↑x_1) (genExp j x ↑x_1)) ^ 2 ≤ rexp (∑ x, (arg j 0 p ↑x ^ 2 / (1 - genDiag j ↑x) / 2 - log (1 - genDiag j ↑x ^ 2) / 4)) ^ 2
  simp only [ve_herm, mul_pow, ← mul_sum, prod_range]
  --> ⊢ ↑(genScale j) ^ 2 * (env j 0 p ^ 2 * ∑ i ∈ range (genN j), (∏ i_1, genHerm j (↑i_1) (arg j 0 p ↑i_1) (genExp j i ↑i_1)) ^ 2) ≤ (2 ^ 59) ^ 2 * rexp (gauss j 1 p) ^ 2
  grw [this, exp_gauss h, sum_range, Nat.cast_one, one_mul]; /-> ⊢ ↑(genScale j) ^ 2 * (env j 0 p ^ 2 * rexp (∑ x, (arg j 0 p ↑x ^ 2 / (1 - genDiag j ↑x) / 2 - log (1 - genDiag j ↑x ^ 2) / 4)) ^ 2) ≤ (2 ^ 59) ^ 2 * (↑(genScale j) / 2 ^ 59 * env j 0 p * rexp (∑ i, (arg j 0 p ↑i ^ 2 / (1 - genDiag j ↑i) / 2 - log (1 - genDiag j ↑i ^ 2) / 4))) ^ 2 -/ linarith

theorem arg_split (hp : 2 * p < genCnt j 0 8) (hm : m < 8) :
    arg j 0 p m = genY j m 0 (genSub j p 8 0 (genEnd m 0)) + genY j m 1 (genSub j p 8 4 (genEnd m 1)) := by
  have e (h) : genY j m h (genSub j p 8 (4 * h) (genEnd m h)) = ∑ x ∈ range 4, engY (genE j) 0 (j % 5) m (4 * h + x) * var j 0 p (4 * h + x) := by
    rw [genY, genEnd, if_pos (sub_used hp (by omega) h)]
    --> ⊢ ∑ x ∈ range 4, … * genVar j (genSub j p 8 (4 * h) (min (m + 1) (4 * h + 4))) (min (m + 1) (4 * h + 4)) (4 * h + x) = ∑ x ∈ range 4, engY (genE j) 0 (j % 5) m (4 * h + x) * var j 0 p (4 * h + x)
    refine sum_congr rfl fun x hx => ?_
    --> x : ℕ;  hx : x ∈ range 4
    --> ⊢ engY (genE j) 0 (j % 5) m (4 * h + x) * genVar j (genSub j p 8 (4 * h) (min (m + 1) (4 * h + 4))) (min (m + 1) (4 * h + 4)) (4 * h + x) = engY (genE j) 0 (j % 5) m (4 * h + x) * var j 0 p (4 * h + x)
    obtain l | l := lt_or_ge m (4 * h + x)
    --> l : m < 4 * h + x
    · simp [engY_tri _ _ l]
    --> l : 4 * h + x ≤ m
    rw [var_sub, var_zero] <;> grind
  rw [e 0, e 1, arg, sum_range_add _ 4 4]; /-> ⊢ ∑ x ∈ range 4, engY (genE j) 0 (j % 5) m x * var j 0 p x + ∑ x ∈ range 4, engY (genE j) 0 (j % 5) m (4 + x) * var j 0 p (4 + x) = ∑ x ∈ range 4, engY (genE j) 0 (j % 5) m (4 * 0 + x) * var j 0 p (4 * 0 + x) + ∑ x ∈ range 4, engY (genE j) 0 (j % 5) m (4 * 1 + x) * var j 0 p (4 * 1 + x) -/ simp

theorem gauss_split (c) : 2 ^ 56 * (58 - gauss j c p) = ∑ a ∈ range 2, (genSelfR j c a (genSub j p 8 (4 * a) (4 * a + 4))
    + ∑ b ∈ range 2, genCrossR j c a b (genSub j p 8 (2 * a) (2 * a + 2)) (genSub j p 8 (4 + 2 * b) (4 + 2 * b + 2))) := by
  have s (x y) (_ : y < x) : genQuad j c x y = genQuad j c y x := by simp only [genQuad, engC_symm, mul_comm]
  simp [gauss, genSelfR, genCrossR, genForm, sum_range_succ, var_sub, s]; ring

end Cb.Gen
end

section -- Gen.Near
/-! Fixed-point arithmetic. Errors are in units of `2^-63`. -/

noncomputable section
namespace Cb.Gen
open Finset Numerics

def dec (v : ℕ) : ℝ := (2 * v + 1) / 2 ^ 64 - 1

def sm (w : ℕ) : ℝ := (-1) ^ w * w / 2 ^ 64

def Near (v : ℕ) (x e : ℝ) : Prop := v < 2 ^ 64 ∧ |dec v - x| ≤ e / 2 ^ 63

def NearW (w : ℕ) (c f : ℝ) : Prop := w < 2 ^ 64 ∧ |sm w - c| ≤ f / 2 ^ 63

variable {v w n : ℕ} {x c e f : ℝ}

theorem cle (h : v ≤ w) : (v : ℝ) ≤ w := Nat.cast_le.2 h

theorem ceq (h : v = w) : (v : ℝ) = w := congrArg _ h

theorem Near.mono (h : Near v x e) (l : e ≤ f) : Near v x f := ⟨h.1, by grw [h.2, l]⟩

theorem hi_nat (a b) : 2 ^ 64 * genHi a b ≤ a * b ∧ a * b ≤ 2 ^ 64 * (genHi a b + 3) := by
  have := Nat.mul_lt_mul'' (a.mod_lt (y := 4294967296) (by simp)) (b.mod_lt (y := 4294967296) (by simp))
  --> this : a % 4294967296 * (b % 4294967296) < 4294967296 * 4294967296
  have e (n) : a * b = n * n * (a / n * (b / n)) + n * (a / n * (b % n) + a % n * (b / n)) + a % n * (b % n) := by
    linear_combination (a.div_add_mod n).symm * b + (n * (a / n) + a % n) * (b.div_add_mod n).symm
  specialize e 4294967296; unfold genHi; omega

theorem hi_spec (a b) : |(genHi a b : ℝ) + 1.5 - a * b / 2 ^ 64| ≤ 1.5 := by
  have := (hi_nat a b).imp cle cle
  --> this : ↑(2 ^ 64 * genHi a b) ≤ ↑(a * b) ∧ ↑(a * b) ≤ ↑(2 ^ 64 * (genHi a b + 3))
  push_cast at this; rw [abs_le]; /-> this : 18446744073709551616 * ↑(genHi a b) ≤ ↑a * ↑b ∧ ↑a * ↑b ≤ 18446744073709551616 * (↑(genHi a b) + 3)  ⊢ -1.5 ≤ ↑(genHi a b) + 1.5 - ↑a * ↑b / 2 ^ 64 ∧ ↑(genHi a b) + 1.5 - ↑a * ↑b / 2 ^ 64 ≤ 1.5 -/ constructor <;> linarith

theorem flip_spec (h : v < 2 ^ 64) (w) : genFlip v w < 2 ^ 64 ∧ dec (genFlip v w) = (-1) ^ w * dec v := by
  rw [neg_one_pow_eq_pow_mod_two]
  --> ⊢ genFlip v w < 2 ^ 64 ∧ dec (genFlip v w) = (-1) ^ (w % 2) * dec v
  obtain ⟨a, b⟩ | ⟨a, b⟩ : w % 2 = 0 ∧ genFlip v w = v ∨ w % 2 = 1 ∧ genFlip v w + v + 1 = 2 ^ 64 := by unfold genFlip; /-> ⊢ w % 2 = 0 ∧ (if w % 2 = 0 then v else 18446744073709551615 - v) = v ∨ w % 2 = 1 ∧ (if w % 2 = 0 then v else 18446744073709551615 - v) + v + 1 = 2 ^ 64 -/ split <;> omega
  all_goals have := ceq b; exact ⟨by omega, by push_cast [a, dec] at this ⊢; linarith⟩

theorem Near.flip (h : Near v x e) (w) : Near (genFlip v w) ((-1) ^ w * x) e :=
  (flip_spec h.1 w).imp_right fun k => by simpa [k, ← mul_sub] using h.2

theorem weight_lt : genWeight v < 2 ^ 64 ↔ v < 2 ^ 64 := by unfold genWeight; /-> ⊢ (if v < 9223372036854775808 then 18446744073709551615 - 2 * v else 2 * (v - 9223372036854775808)) < 2 ^ 64 ↔ v < 2 ^ 64 -/ split <;> omega

theorem Near.weight (h : Near v x e) : NearW (genWeight v) x (e + 0.5) := by
  refine ⟨weight_lt.2 h.1, ?_⟩
  --> ⊢ |sm (genWeight v) - x| ≤ (e + 0.5) / 2 ^ 63
  have := abs_le.1 h.2
  --> this : -(e / 2 ^ 63) ≤ dec v - x ∧ dec v - x ≤ e / 2 ^ 63
  rw [sm, neg_one_pow_eq_pow_mod_two, abs_le]
  --> ⊢ -((e + 0.5) / 2 ^ 63) ≤ (-1) ^ (genWeight v % 2) * ↑(genWeight v) / 2 ^ 64 - x ∧ (-1) ^ (genWeight v % 2) * ↑(genWeight v) / 2 ^ 64 - x ≤ (e + 0.5) / 2 ^ 63
  obtain ⟨a, b⟩ | ⟨a, b⟩ : genWeight v % 2 = 0 ∧ 2 ^ 64 + genWeight v = 2 * v ∨ genWeight v % 2 = 1 ∧ genWeight v + 2 * v + 1 = 2 ^ 64 := by unfold genWeight; split <;> omega
  all_goals apply ceq at b; push_cast [a, dec] at b this ⊢; constructor <;> linarith

theorem term_eq : genTerm v w = genHi (genFlip v w) w := by simp only [genTerm, genHi, genFlip]

theorem term_le (h : v < 2 ^ 64) (w) : genTerm v w ≤ w := by
  rw [term_eq]; /-> ⊢ genHi (genFlip v w) w ≤ w -/ nlinarith [hi_nat (genFlip v w) w, (flip_spec h w).1]

theorem Near.term (h : Near v x e) (k : NearW w c f) :
    |(genTerm v w : ℝ) + 1.5 - w / 2 - 2 ^ 63 * (x * c)| ≤ (e + 0.5) * w / 2 ^ 64 + f + e * f / 2 ^ 63 + 1.5 := by
  have a : |dec v| ≤ 1 := by have := cle h.1; push_cast [dec, abs_le] at this ⊢; /-> this : ↑v + 1 ≤ 18446744073709551616  ⊢ -1 ≤ (2 * ↑v + 1) / 2 ^ 64 - 1 ∧ (2 * ↑v + 1) / 2 ^ 64 - 1 ≤ 1 -/ constructor <;> linarith [v.cast_nonneg (α := ℝ)]
  have b : |(dec v - x) * sm w + (dec v - (dec v - x)) * (sm w - c)| ≤ e / 2 ^ 63 * |sm w| + (1 + e / 2 ^ 63) * (f / 2 ^ 63) := by
    have := (abs_nonneg _).trans h.2
    --> this : 0 ≤ e / 2 ^ 63
    grw [abs_add_le, abs_mul, abs_mul, abs_sub _ (_ - _), h.2, a, k.2]
  rw [show |sm w| = w / 2 ^ 64 by simp [sm, abs_div]] at b
  --> b : … ≤ e / 2 ^ 63 * (↑w / 2 ^ 64) + (1 + e / 2 ^ 63) * (f / 2 ^ 63)
  have u := congrArg (· * (w : ℝ)) (flip_spec h.1 w).2
  --> u : dec (genFlip v w) * ↑w = (-1) ^ w * dec v * ↑w
  have t := hi_spec (genFlip v w) w
  --> t : |↑(genHi (genFlip v w) w) + 1.5 - ↑(genFlip v w) * ↑w / 2 ^ 64| ≤ 1.5
  have m := cle k.1
  --> m : ↑w.succ ≤ ↑(2 ^ 64)
  push_cast [term_eq, abs_le, sm, dec] at b u t m ⊢
  --> u : ((2 * ↑(genFlip v w) + 1) / 2 ^ 64 - 1) * ↑w = (-1) ^ w * ((2 * ↑v + 1) / 2 ^ 64 - 1) * ↑w
  --> b : -(e / 2 ^ 63 * (↑w / 2 ^ 64) + (1 + e / 2 ^ 63) * (f / 2 ^ 63)) ≤ ((2 * ↑v + 1) / 2 ^ 64 - 1 - x) * ((-1) ^ w * ↑w / 2 ^ 64) + ((2 * ↑v + 1) / 2 ^ 64 - 1 - ((2 * ↑v + 1) / 2 ^ 64 - 1 - x)) * ((-1) ^ w * ↑w / 2 ^ 64 - c) ∧ ((2 * ↑v + 1) / 2 ^ 64 - 1 - x) * ((-1) ^ w * ↑w / 2 ^ 64) + ((2 * ↑v + 1) / 2 ^ 64 - 1 - ((2 * ↑v + 1) / 2 ^ 64 - 1 - x)) * ((-1) ^ w * ↑w / 2 ^ 64 - c) ≤ …
  --> t : -1.5 ≤ … ∧ ↑(genHi (genFlip v w) w) + 1.5 - ↑(genFlip v w) * ↑w / 2 ^ 64 ≤ 1.5
  --> m : ↑w + 1 ≤ 18446744073709551616
  --> ⊢ -(… + 1.5) ≤ ↑(genHi (genFlip v w) w) + 1.5 - ↑w / 2 - 2 ^ 63 * (x * c) ∧ ↑(genHi (genFlip v w) w) + 1.5 - ↑w / 2 - 2 ^ 63 * (x * c) ≤ (e + 0.5) * ↑w / 2 ^ 64 + f + e * f / 2 ^ 63 + 1.5
  constructor <;> linarith [w.cast_nonneg (α := ℝ)]

theorem Near.mul (h : Near v x e) (k : NearW w c f) (l : e * f ≤ 2 ^ 62) : Near (genMul v w) (x * c) (e * w / 2 ^ 64 + f + 4.5) := by
  have := k.1; have := term_le h.1 w
  --> this✝ : w < 2 ^ 64;  this : genTerm v w ≤ w
  have a : 2 * genMul v w + w + 1 ≤ 2 ^ 64 + 2 * genTerm v w ∧ 2 ^ 64 + 2 * genTerm v w ≤ 2 * genMul v w + w + 2 := by
    rw [show genMul v w = genTerm v w + (18446744073709551615 - w) / 2 by simp only [genMul, genTerm]]; /-> ⊢ 2 * (genTerm v w + (18446744073709551615 - w) / 2) + w + 1 ≤ 2 ^ 64 + 2 * genTerm v w ∧ 2 ^ 64 + 2 * genTerm v w ≤ 2 * (genTerm v w + (18446744073709551615 - w) / 2) + w + 2 -/ omega
  refine ⟨by omega, ?_⟩
  --> ⊢ |dec (genMul v w) - x * c| ≤ (e * ↑w / 2 ^ 64 + f + 4.5) / 2 ^ 63
  have t := h.term k; have := cle k.1; replace a := a.imp cle cle
  --> t : |↑(genTerm v w) + 1.5 - ↑w / 2 - 2 ^ 63 * (x * c)| ≤ (e + 0.5) * ↑w / 2 ^ 64 + f + e * f / 2 ^ 63 + 1.5
  --> this : ↑w.succ ≤ ↑(2 ^ 64)
  --> a : ↑(2 * genMul v w + w + 1) ≤ ↑(2 ^ 64 + 2 * genTerm v w) ∧ ↑(2 ^ 64 + 2 * genTerm v w) ≤ ↑(2 * genMul v w + w + 2)
  push_cast [abs_le, dec] at a t this ⊢; constructor <;> linarith

theorem NearW.refl (h : w < 2 ^ 64) : NearW w (sm w) 0 := ⟨h, by simp⟩

theorem near_dot {v w : ℕ → ℕ} {x : ℕ → ℝ} (hn : n ≤ 128) (hw : 1024 + ∑ k ∈ range n, w k < 2 ^ 64) (he : 0 ≤ e) (h : ∀ k < n, Near (v k) (x k) e) :
    Near (∑ k ∈ range n, genTerm (v k) (w k) + ((18446744073709551615 - ∑ k ∈ range n, w k) / 2 + 3 * n / 2)) (∑ k ∈ range n, x k * sm (w k)) (e + 2 + (3 * n / 2 : ℕ)) := by
  simp only [← mem_range] at h
  --> h : ∀ k ∈ range n, Near (v k) (x k) e
  have a := sum_le_sum fun k hk => term_le (h k hk).1 (w k)
  --> a : ∑ i ∈ range n, genTerm (v i) (w i) ≤ ∑ i ∈ range n, w i
  have b := (abs_sum_le_sum_abs ..).trans (sum_le_sum fun k hk => (h k hk).term (.refl (w := w k) (by grw [← single_le_sum (by simp) hk] at hw; /-> k : ℕ;  hw : 1024 + w k < 2 ^ 64;  hk : k ∈ range n  ⊢ w k < 2 ^ 64 -/ omega)))
  --> b : |∑ i ∈ range n, (↑(genTerm (v i) (w i)) + 1.5 - ↑(w i) / 2 - 2 ^ 63 * (x i * sm (w i)))| ≤ ∑ i ∈ range n, ((e + 0.5) * ↑(w i) / 2 ^ 64 + 0 + e * 0 / 2 ^ 63 + 1.5)
  simp only [sum_add_distrib, sum_sub_distrib, ← sum_div, ← mul_sum, sum_const, card_range, nsmul_eq_mul, ← Nat.cast_sum] at b
  --> b : |↑(∑ x ∈ range n, genTerm (v x) (w x)) + ↑n * 1.5 - ↑(∑ x ∈ range n, w x) / 2 - 2 ^ 63 * ∑ i ∈ range n, x i * sm (w i)| ≤ (e + 0.5) * ↑(∑ x ∈ range n, w x) / 2 ^ 64 + ↑n * 0 + e * (↑n * 0) / 2 ^ 63 + ↑n * 1.5
  generalize ∑ k ∈ range n, w k = W at *
  --> W : ℕ;  hw : 1024 + W < 2 ^ 64;  a : ∑ i ∈ range n, genTerm (v i) (w i) ≤ W
  --> b : |… - ↑W / 2 - …| ≤ (e + 0.5) * ↑W / 2 ^ 64 + ↑n * 0 + e * (↑n * 0) / 2 ^ 63 + ↑n * 1.5
  --> ⊢ Near (∑ k ∈ range n, genTerm (v k) (w k) + ((18446744073709551615 - W) / 2 + 3 * n / 2)) (∑ k ∈ range n, x k * sm (w k)) (e + 2 + ↑(3 * n / 2))
  refine ⟨by omega, ?_⟩
  --> ⊢ |dec … - ∑ k ∈ range n, x k * sm (w k)| ≤ (e + 2 + ↑(3 * n / 2)) / 2 ^ 63
  generalize hr : (18446744073709551615 - W) / 2 = r, hm : 3 * n / 2 = m
  --> r m : ℕ;  hr : (18446744073709551615 - W) / 2 = r;  hm : 3 * n / 2 = m
  --> ⊢ |dec (∑ k ∈ range n, genTerm (v k) (w k) + (r + m)) - ∑ k ∈ range n, x k * sm (w k)| ≤ (e + 2 + ↑m) / 2 ^ 63
  have r := (show 2 * (r + m) + W + 1 ≤ 2 ^ 64 + 3 * n ∧ 2 ^ 64 + 3 * n ≤ 2 * (r + m) + W + 3 by omega).imp cle cle
  --> hr : (18446744073709551615 - W) / 2 = r✝
  --> r : ↑(2 * (r✝ + m) + W + 1) ≤ ↑(2 ^ 64 + 3 * n) ∧ ↑(2 ^ 64 + 3 * n) ≤ ↑(2 * (r✝ + m) + W + 3)
  --> ⊢ |dec (∑ k ∈ range n, genTerm (v k) (w k) + (r✝ + m)) - ∑ k ∈ range n, x k * sm (w k)| ≤ (e + 2 + ↑m) / 2 ^ 63
  have o := cle (show 3 * n ≤ 2 * m + 1 by omega)
  --> o : ↑(3 * n) ≤ ↑(2 * m + 1)
  have m := mul_le_mul_of_nonneg_left (cle hw) (show 0 ≤ e + 0.5 by positivity)
  --> hm : 3 * n / 2 = m✝
  --> r : ↑(2 * (r✝ + m✝) + W + 1) ≤ ↑(2 ^ 64 + 3 * n) ∧ ↑(2 ^ 64 + 3 * n) ≤ ↑(2 * (r✝ + m✝) + W + 3)
  --> o : ↑(3 * n) ≤ ↑(2 * m✝ + 1);  m : (e + 0.5) * ↑(1024 + W).succ ≤ (e + 0.5) * ↑(2 ^ 64)
  --> ⊢ |dec (∑ k ∈ range n, genTerm (v k) (w k) + (r✝ + m✝)) - ∑ k ∈ range n, x k * sm (w k)| ≤ (e + 2 + ↑m✝) / 2 ^ 63
  push_cast [abs_le, dec] at b r m o ⊢; constructor <;> linarith [n.cast_nonneg (α := ℝ)]

theorem expN_spec (F : _root_.Gen.Fix.facts) (n k q : ℕ) (h : n + k < 5) (hq : q < 8192 * 8192 ^ n) : genExpN n k q < 2 ^ 64 ∧
    |(genExpN n k q : ℝ) - 2 ^ 64 * Real.exp (-(q * 8192 ^ k) / 72057594037927936)| ≤ 5.1 + 4.1 * (n : ℝ) := by
  have s {k q b : ℕ} {e : ℝ} (h : k < 5) (hb : b < 2 ^ 64 ∧ |b - 2 ^ 64 * Real.exp (-((q / 8192 : ℕ) * 8192 ^ (k + 1)) / 72057594037927936)| ≤ e - 4.1) :
      genHi (genExpT k (q % 8192)) b < 2 ^ 64 ∧ |genHi (genExpT k (q % 8192)) b - 2 ^ 64 * Real.exp (-(q * 8192 ^ k) / 72057594037927936)| ≤ e := by
    have t := F.1 k h _ (q.mod_lt (by simp))
    --> t : ↑(genExpT k (q % 8192)) ≤ 18446744073709551616 * Real.exp (-(↑(q % 8192) * 8192 ^ k) / 72057594037927936) + 1e-2 ∧ 18446744073709551616 * Real.exp (-(↑(q % 8192) * 8192 ^ k) / 72057594037927936) - 1.01 ≤ ↑(genExpT k (q % 8192))
    have l : genExpT k (q % 8192) < 2 ^ 64 := by unfold genExpT; /-> ⊢ min (genRound (18446744073709551616 * Real.exp (-(↑(q % 8192) * 8192 ^ k) / 72057594037927936))) 18446744073709551615 < 2 ^ 64 -/ omega
    generalize genExpT _ _ = a at *
    --> a : ℕ;  t : ↑a ≤ … ∧ … ≤ ↑a;  l : a < 2 ^ 64
    --> ⊢ genHi a b < 2 ^ 64 ∧ |↑(genHi a b) - 2 ^ 64 * Real.exp (-(↑q * 8192 ^ k) / 72057594037927936)| ≤ e
    refine ⟨by have := hi_nat a b; have := Nat.mul_lt_mul'' l hb.1; omega, ?_⟩
    --> ⊢ |↑(genHi a b) - 2 ^ 64 * Real.exp (-(↑q * 8192 ^ k) / 72057594037927936)| ≤ e
    have s (c : ℝ) : -(q * 8192 ^ k) / c = -((q % 8192 : ℕ) * 8192 ^ k) / c + -((q / 8192 : ℕ) * 8192 ^ (k + 1)) / c := by
      rw [← ceq (q.div_add_mod 8192)]; push_cast; /-> ⊢ -((8192 * ↑(q / 8192) + ↑(q % 8192)) * 8192 ^ k) / c = … -/ ring
    have o : Real.exp (-((q % 8192 : ℕ) * 8192 ^ k) / 72057594037927936) ∈ Set.Ioc 0 1 := ⟨Real.exp_pos _, by simp [neg_div]; /-> ⊢ 0 ≤ ↑(q % 8192) * 8192 ^ k / 72057594037927936 -/ positivity⟩
    have u := hi_spec a b; replace hb := hb.imp_left cle
    --> u : |↑(genHi a b) + 1.5 - ↑a * ↑b / 2 ^ 64| ≤ 1.5
    --> hb : ↑b.succ ≤ ↑(2 ^ 64) ∧ |↑b - 2 ^ 64 * Real.exp (-(↑(q / 8192) * 8192 ^ (k + 1)) / 72057594037927936)| ≤ e - 4.1
    push_cast [s, Real.exp_add, abs_le] at hb u ⊢
    --> hb : ↑b + 1 ≤ 18446744073709551616 ∧ -(e - 4.1) ≤ … ∧ ↑b - 2 ^ 64 * Real.exp (-(↑(q / 8192) * 8192 ^ (k + 1)) / 72057594037927936) ≤ e - 4.1
    --> u : -1.5 ≤ ↑(genHi a b) + 1.5 - ↑a * ↑b / 2 ^ 64 ∧ ↑(genHi a b) + 1.5 - ↑a * ↑b / 2 ^ 64 ≤ 1.5
    --> ⊢ -e ≤ ↑(genHi a b) - 2 ^ 64 * (Real.exp (-(↑(q % 8192) * 8192 ^ k) / 72057594037927936) * Real.exp (-(↑(q / 8192) * 8192 ^ (k + 1)) / 72057594037927936)) ∧ ↑(genHi a b) - 2 ^ 64 * (Real.exp (-(↑(q % 8192) * 8192 ^ k) / 72057594037927936) * Real.exp (-(↑(q / 8192) * 8192 ^ (k + 1)) / 72057594037927936)) ≤ e
    constructor <;> nlinarith only [o.1, o.2, t, u, hb, b.cast_nonneg (α := ℝ)]
  simp only [genHi] at s
  induction n generalizing k q with rw [genExpN]
  --> h : 0 + k < 5;  hq : q < 8192 * 8192 ^ 0  ⊢ (long)
  | zero => exact s (k := k) (q := q) (b := 18446744073709551615) (e := 5.1 + 4.1 * (0 : ℕ)) (by omega) (by norm_num [show q / 8192 = 0 by omega])
  --> ih : ∀ (k q : ℕ), n + k < 5 → q < 8192 * 8192 ^ n → genExpN n k q < 2 ^ 64 ∧ |↑(genExpN n k q) - 2 ^ 64 * Real.exp (-(↑q * 8192 ^ k) / 72057594037927936)| ≤ 5.1 + 4.1 * ↑n
  --> h : n + 1 + k < 5;  hq : q < 8192 * 8192 ^ (n + 1)  ⊢ (long)
  | succ n ih => exact s (k := k) (q := q) (by omega) ((ih _ _ (by omega) (by omega)).imp_right (·.trans (by push_cast; /-> x✝ : |↑(genExpN n (k + 1) (q / 8192)) - 2 ^ 64 * Real.exp (-(↑(q / 8192) * 8192 ^ (k + 1)) / 72057594037927936)| ≤ 5.1 + 4.1 * ↑n  ⊢ 5.1 + 4.1 * ↑n ≤ 5.1 + 4.1 * (↑n + 1) - 4.1 -/ linarith)))

end Cb.Gen
end
end

section -- Gen.Value
/-! The tables of Coef.py, at a point `p` of the first half. -/

noncomputable section
namespace Cb.Gen
open Finset Numerics Cb.Eng

variable {j p i m n b g t r : ℕ}

def horner (t : ℕ → ℝ) (z : ℝ) : ℕ → ℕ → ℝ
  | 0, _ => 0
  | n + 1, k => t k + z * horner t z n (k + 1)

theorem horner_eq (t z n k) : horner t z n k = ∑ i ∈ range n, z ^ i * t (k + i) := by
  fun_induction horner <;> simp [*, sum_range_succ', mul_sum]; ring_nf; /-> ih1✝ : horner t z n✝ (k✝ + 1) = ∑ i ∈ range n✝, z ^ i * t (k✝ + 1 + i)  ⊢ t k✝ + ∑ x ∈ range n✝, z * z ^ x * t (1 + x + k✝) = t k✝ + ∑ x ∈ range n✝, z * z ^ x * t (1 + k✝ + x) -/ simp only [add_right_comm]

theorem horner_le {t z B} (hz : |z| ≤ 0.3) (n k) (h : ∀ i ≥ k, |t i| ≤ 0.7 * B) : |horner t z n k| ≤ B := by
  fun_induction horner with
  --> ⊢ |0| ≤ B
  | case1 k => simp; /-> ⊢ 0 ≤ B -/ linarith [abs_le.1 (h k le_rfl)]
  --> ih : (∀ i ≥ k + 1, |t i| ≤ 0.7 * B) → |horner t z n (k + 1)| ≤ B
  --> ⊢ |t k + z * horner t z n (k + 1)| ≤ B
  | case2 n k ih => grw [abs_add_le, abs_mul, hz, h k le_rfl, ih fun i _ => h i (by omega)]; /-> ⊢ 0.7 * B + 0.3 * B ≤ B -/ linarith

theorem horner_step {Z T V : ℕ} {z t x d : ℝ} (hZ : Z < 2 ^ 60) (hz : |Z - 2 ^ 62 * z| ≤ 1.02) (ht : genClose T (4611686018427387904 * (1 + t)))
    (l : -0.7 ≤ t) (hx : |x| ≤ 1) (h : |V + 0.5 - 2 ^ 62 * (1 + x)| ≤ 4.54 + 4 * d) (hd : 0 ≤ d) :
    |genHorner Z T V + 0.5 - 2 ^ 62 * (1 + (t + z * x))| ≤ 4.54 + d := by
  have a := hi_spec V (4 * Z)
  --> a : |↑(genHi V (4 * Z)) + 1.5 - ↑V * ↑(4 * Z) / 2 ^ 64| ≤ 1.5
  have b : |(Z - 2 ^ 62 * z) * x| ≤ 1.02 * 1 := by grw [abs_mul, hz, hx]
  have p := Z.cast_nonneg (α := ℝ); apply cle at hZ
  --> p : 0 ≤ ↑Z;  hZ : ↑Z.succ ≤ ↑(2 ^ 60)
  push_cast [abs_le, genClose] at *
  --> ht : ↑T ≤ 4611686018427387904 * (1 + t) + 1e-2 ∧ 4611686018427387904 * (1 + t) - 1.01 ≤ ↑T
  --> hz : -1.02 ≤ ↑Z - 2 ^ 62 * z ∧ ↑Z - 2 ^ 62 * z ≤ 1.02;  hx : -1 ≤ x ∧ x ≤ 1
  --> h : -(4.54 + 4 * d) ≤ ↑V + 0.5 - 2 ^ 62 * (1 + x) ∧ ↑V + 0.5 - 2 ^ 62 * (1 + x) ≤ 4.54 + 4 * d
  --> a : -1.5 ≤ ↑(genHi V (4 * Z)) + 1.5 - ↑V * (4 * ↑Z) / 2 ^ 64 ∧ ↑(genHi V (4 * Z)) + 1.5 - ↑V * (4 * ↑Z) / 2 ^ 64 ≤ 1.5
  --> b : -(1.02 * 1) ≤ (↑Z - 2 ^ 62 * z) * x ∧ (↑Z - 2 ^ 62 * z) * x ≤ 1.02 * 1
  --> hZ : ↑Z + 1 ≤ 1152921504606846976
  --> ⊢ -(4.54 + d) ≤ … ∧ ↑(genHorner Z T V) + 0.5 - 2 ^ 62 * (1 + (t + z * x)) ≤ 4.54 + d
  have u : T + 2 + genHi V (4 * Z) - Z + 0.5 - 2 ^ 62 * (1 + (t + z * x)) ∈ Set.Icc (-4.54 - d) (4.54 + d) := by
    constructor <;> nlinarith only [a, b, ht, hZ, hd, mul_le_mul_of_nonneg_left h.1 p, mul_le_mul_of_nonneg_left h.2 p]
  rw [genHorner]
  --> ⊢ -(4.54 + d) ≤ ↑(T + 2 + genHi V (4 * Z) - Z) + 0.5 - 2 ^ 62 * (1 + (t + z * x)) ∧ ↑(T + 2 + genHi V (4 * Z) - Z) + 0.5 - 2 ^ 62 * (1 + (t + z * x)) ≤ 4.54 + d
  obtain k | k := le_total Z (T + 2 + genHi V (4 * Z))
  --> k : Z ≤ T + 2 + genHi V (4 * Z)
  · push_cast [k]; /-> ⊢ -(4.54 + d) ≤ ↑T + 2 + ↑(genHi V (4 * Z)) - ↑Z + 0.5 - 2 ^ 62 * (1 + (t + z * x)) ∧ ↑T + 2 + ↑(genHi V (4 * Z)) - ↑Z + 0.5 - 2 ^ 62 * (1 + (t + z * x)) ≤ 4.54 + d -/ constructor <;> linarith [u.1, u.2]
  --> k : T + 2 + genHi V (4 * Z) ≤ Z
  rw [Nat.sub_eq_zero_of_le k]; apply cle at k; push_cast at k ⊢
  --> k : ↑T + 2 + ↑(genHi V (4 * Z)) ≤ ↑Z
  --> ⊢ -(4.54 + d) ≤ 0 + 0.5 - 2 ^ 62 * (1 + (t + z * x)) ∧ 0 + 0.5 - 2 ^ 62 * (1 + (t + z * x)) ≤ 4.54 + d
  constructor <;> linarith [u.1, mul_le_mul_of_nonneg_left hx.1 p]

theorem taylor_sum (h : n < 32) (y) : horner (genTaylorR b n) (16 * (y - (b - genMid (genHome b)) / 64)) 32 0
    = genDamp b * genHerm (genHome b / 8) (genHome b % 8) y n ∨ genLong b ≤ n := by
  refine (lt_or_ge ..).imp_left fun l => ?_
  --> l : n < genLong b
  --> ⊢ horner (genTaylorR b n) (16 * (y - (↑b - ↑(genMid (genHome b))) / 64)) 32 0 = genDamp b * genHerm (genHome b / 8) (genHome b % 8) y n
  rw [horner_eq, ← sum_subset (range_mono h) (by grind [genTaylorR]), genHerm_eq]
  --> ⊢ ∑ x ∈ range n.succ, … ^ x * genTaylorR b n (0 + x) = genDamp b * (√↑n.factorial * herm (genDiag (genHome b / 8) (genHome b % 8)) y n)
  conv_rhs => rw [← add_sub_cancel ((b - genMid (genHome b)) / 64 : ℝ) y, herm_add, mul_sum, mul_sum]
  --> ⊢ … = ∑ i ∈ range (n + 1), genDamp b * (√↑n.factorial * ((y - (↑b - ↑(genMid (genHome b))) / 64) ^ i / ↑i.factorial * herm … ((↑b - ↑(genMid (genHome b))) / 64) (n - i)))
  refine sum_congr rfl fun k hk => ?_
  --> k : ℕ;  hk : k ∈ range (n + 1)
  --> ⊢ … ^ k * genTaylorR b n (0 + k) = genDamp b * (√↑n.factorial * (… ^ k / ↑k.factorial * herm … ((↑b - ↑(genMid (genHome b))) / 64) (n - k)))
  rw [zero_add, genTaylorR, if_pos (by grind), genEdge, if_pos (by omega), genBin, genRoot, genRoot, genHerm_eq, mul_pow, add_zero]; /-> ⊢ 16 ^ k * … * (genDamp b * (√↑n.factorial / √↑(n - k).factorial / ↑k.factorial / 16 ^ k) * (√↑(n - k).factorial * …)) = genDamp b * (√↑n.factorial * ((y - (↑b - ↑(genMid (genHome b))) / 64) ^ k / ↑k.factorial * herm (genDiag (genHome b / 8) (genHome b % 8)) ((↑b - ↑(genMid (genHome b))) / 64) (n - k))) -/ field_simp

def bk (j p m : ℕ) : ℕ := genBucket (genBase 0 (8 * j + m) + p / genCnt j (m + 1) 8)

def co (j p m n : ℕ) : ℝ := genDamp (bk j p m) * genHerm j m (arg j 0 p m) n

variable (C : _root_.Gen.Coef.facts)
include C

theorem owner (hg : g < 8 * genJobs) (h : r < genRoom (4 * g + t)) (ht : t < 4 := by simp) : genPage (4 * ((4096 * genOff (4 * g + t) + r) / 4096) + t) = g := by
  convert C.1 g hg t ht (r / 4096) (by omega); /-> ⊢ (4096 * genOff (4 * g + t) + r) / 4096 = genOff (4 * g + t) + r / 4096 -/ omega

theorem value_taylor {z : ℝ} (hb : genBucket i < genTotal 5) (hn : n < genLong (genBucket i)) (hz : |genFrac i - 2 ^ 62 * z| ≤ 1.02) :
    |dec (genValue i n) - horner (genTaylorR (genBucket i) n) z 32 0| ≤ 10 / 2 ^ 63 := by
  have hZ : genFrac i < 2 ^ 60 := by simp only [genFrac, genSplit, one_ne_zero, if_false]; omega
  have l : |z| ≤ 0.3 := by have := cle hZ; push_cast [abs_le] at this hz ⊢; /-> this : ↑(genFrac i) + 1 ≤ 1152921504606846976;  hz : -1.02 ≤ ↑(genFrac i) - 2 ^ 62 * z ∧ ↑(genFrac i) - 2 ^ 62 * z ≤ 1.02  ⊢ -0.3 ≤ z ∧ z ≤ 0.3 -/ constructor <;> linarith [(genFrac i).cast_nonneg (α := ℝ)]
  obtain ⟨a, b, c⟩ := C.2.2.1 _ hb n hn
  --> a : ∀ k < 11, ↑(genTaylor (352 * genBucket i + 11 * n + k)) ≤ 4611686018427387904 * (1 + genTaylorR (genBucket i) n k) + 1e-2 ∧ 4611686018427387904 * (1 + genTaylorR (genBucket i) n k) - 1.01 ≤ ↑(genTaylor (352 * genBucket i + 11 * n + k))
  --> b : ∀ k < n, |genTaylorR (genBucket i) n (k + 1)| ≤ if k < 10 then 0.7 else 7e-14
  --> c : -0.7 ≤ genTaylorR (genBucket i) n 0
  set t := genTaylorR (genBucket i) n
  --> ⊢ |dec (genValue i n) - horner t z 32 0| ≤ 10 / 2 ^ 63
  replace b (k) (h : 1 ≤ k) : |t k| ≤ 0.7 * if k < 11 then 1 else 1e-13 := by
    by_cases e : k ≤ n
    --> e : k ≤ n
    · have := b (k - 1) (by omega); rw [Nat.sub_add_cancel h] at this; /-> this : |t k| ≤ if k - 1 < 10 then 0.7 else 7e-14 -/ split_ifs at this ⊢ <;> first | omega | linarith
    --> e : ¬k ≤ n
    · simp only [t, genTaylorR, if_neg e, abs_zero]; /-> ⊢ 0 ≤ 0.7 * if k < 11 then 1 else 1e-13 -/ positivity
  have B (n k) := horner_le (t := t) (B := 1) l n (k + 1) fun i h => (b i (by omega)).trans (by split <;> norm_num)
  --> B : ∀ (n k : ℕ), |horner t z n (k + 1)| ≤ 1
  let P (k V : ℕ) := |V + 0.5 - 2 ^ 62 * (1 + horner t z (32 - k) k)| ≤ (4.54 + 0.14 * 4 ^ k : ℝ)
  have s {k V} (h : P (k + 1) V) (l : k < 11 := by decide) : P k (genHorner (genFrac i) (genTaylor (352 * genBucket i + 11 * n + k)) V) := by
    unfold P; rw [show 32 - k = 32 - (k + 1) + 1 by omega]
    --> ⊢ |↑… + 0.5 - 2 ^ 62 * (1 + horner t z (32 - (k + 1) + 1) k)| ≤ 4.54 + 0.14 * 4 ^ k
    exact horner_step hZ hz (a k l) (by have := b k; grind) (B ..) (h.trans_eq (by ring)) (by positivity)
  have : P 10 (genTaylor (352 * genBucket i + 11 * n + 10)) := by
    have : |z * horner t z 21 11| ≤ 0.3 * 1e-13 := by grw [abs_mul, l, horner_le l _ _ fun i h => if_neg h.not_gt ▸ b i (by omega)]
    unfold P; rw [horner]; rw [abs_le] at this ⊢; /-> this : -(0.3 * 1e-13) ≤ z * horner t z 21 11 ∧ z * horner t z 21 11 ≤ 0.3 * 1e-13  ⊢ -(4.54 + 0.14 * 4 ^ 10) ≤ ↑… + 0.5 - 2 ^ 62 * (1 + (t 10 + z * horner t z 21 (10 + 1))) ∧ ↑(genTaylor (352 * genBucket i + 11 * n + 10)) + 0.5 - 2 ^ 62 * (1 + (t 10 + z * horner t z 21 (10 + 1))) ≤ 4.54 + 0.14 * 4 ^ 10 -/ constructor <;> linarith [a 10 (by simp)]
  iterate 10 replace := s this
  unfold P at this
  generalize e : genHorner .. = V at this
  --> V : ℕ;  this : |↑V + 0.5 - 2 ^ 62 * (1 + horner t z (32 - 0) 0)| ≤ 4.54 + 0.14 * 4 ^ 0
  rw [show genValue i n = 2 * V by simp only [← e, genValue, genHorner, genHi]]
  --> ⊢ |dec (2 * V) - horner t z 32 0| ≤ 10 / 2 ^ 63
  push_cast [abs_le, dec] at this ⊢; /-> this : -(4.54 + 0.14 * 4 ^ 0) ≤ ↑V + 0.5 - 2 ^ 62 * (1 + horner t z 32 0) ∧ ↑V + 0.5 - 2 ^ 62 * (1 + horner t z 32 0) ≤ 4.54 + 0.14 * 4 ^ 0  ⊢ -(10 / 2 ^ 63) ≤ (2 * (2 * ↑V) + 1) / 2 ^ 64 - 1 - horner t z 32 0 ∧ (2 * (2 * ↑V) + 1) / 2 ^ 64 - 1 - horner t z 32 0 ≤ 10 / 2 ^ 63 -/ constructor <;> linarith

variable (I : _root_.Gen.Index.facts) (hj : j < genJobs) (hp : 2 * p < genCnt j 0 8)
include hj hp

theorem gauss_spec (F : _root_.Gen.Fix.facts) {c} (hc : c < 2) (h : genGauss j c p ≠ 1) : genGauss j c p % 2 = 0 ∧
    NearW (genGauss j c p) (Real.exp (gauss j c p) / ∏ m ∈ range (8 - 8 * c), genDamp (bk j p m)) (400 * genGauss j c p / 2 ^ 64 + 11.5) := by
  obtain ⟨-, s, x⟩ := C.2.2.2.2.1 j hj c hc
  --> s : ∀ h < 2, ∀ p < genCnt j (4 * h) (4 * h + 4), ¬(2 - h) * p < genCnt j (4 * h) (4 * h + 4) ∨ ↑(genSelf j c h p) ≤ genSelfR j c h p + 1e-2 ∧ genSelfR j c h p - 1.01 ≤ ↑(genSelf j c h p)
  --> x : ∀ a < 2, ∀ b < 2, ∀ p < genCnt j (2 * a) (2 * a + 2), ∀ q < genCnt j (4 + 2 * b) (4 + 2 * b + 2), ↑(genCross j c a b p q) ≤ genCrossR j c a b p q + 1e-2 ∧ genCrossR j c a b p q - 1.01 ≤ ↑(genCross j c a b p q)
  replace s (a h) := (s a h _ (sub_lt j p 8 ..)).neg_resolve_left (sub_used hp (by omega) a)
  --> s : ∀ a < 2, ↑(genSelf j c a (genSub j p 8 (4 * a) (4 * a + 4))) ≤ genSelfR j c a (genSub j p 8 (4 * a) (4 * a + 4)) + 1e-2 ∧ genSelfR j c a (genSub j p 8 (4 * a) (4 * a + 4)) - 1.01 ≤ ↑(genSelf j c a (genSub j p 8 (4 * a) (4 * a + 4)))
  replace x (a b) (h : a < 2 ∧ b < 2 := by simp) := x a h.1 b h.2 _ (sub_lt j p 8 ..) _ (sub_lt j p 8 ..)
  have S := And.intro (s 0 (by simp)) <| And.intro (s 1 (by simp)) <| And.intro (x 0 0) <| And.intro (x 0 1) <| And.intro (x 1 0) (x 1 1)
  have G := gauss_split (j := j) (p := p) c
  --> G : 2 ^ 56 * (58 - gauss j c p) = ∑ a ∈ range 2, (genSelfR j c a (genSub j p 8 (4 * a) (4 * a + 4)) + ∑ b ∈ range 2, genCrossR j c a b (genSub j p 8 (2 * a) (2 * a + 2)) (genSub j p 8 (4 + 2 * b) (4 + 2 * b + 2)))
  simp only [sum_range_succ, sum_range_zero, Nat.reduceMul, Nat.reduceAdd] at S G
  --> G : 2 ^ 56 * (58 - gauss j c p) = 0 + (genSelfR j c 0 (genSub j p 8 0 4) + (0 + genCrossR j c 0 0 (genSub j p 8 0 2) (genSub j p 8 4 6) + genCrossR j c 0 1 (genSub j p 8 0 2) (genSub j p 8 6 8))) + (genSelfR j c 1 (genSub j p 8 4 8) + (0 + genCrossR j c 1 0 (genSub j p 8 2 4) (genSub j p 8 4 6) + genCrossR j c 1 1 (genSub j p 8 2 4) (genSub j p 8 6 8)))
  simp only [genDamp, ← Real.exp_sum, ← Real.exp_sub, sum_neg_distrib, ← sum_div, ← Nat.cast_sum, bk, genBase]
  --> ⊢ genGauss j c p % 2 = 0 ∧ NearW (genGauss j c p) (Real.exp (gauss j c p - -(↑(∑ x ∈ range (8 - 8 * c), genLam (genBucket (4096 * genOff (4 * (8 * j + x) + 0) + p / genCnt j (x + 1) 8))) / 72057594037927936))) …
  generalize e : genGauss j c p = w at *
  --> w : ℕ;  e : genGauss j c p = w;  h : w ≠ 1  ⊢ w % 2 = 0 ∧ NearW w … (400 * ↑w / 2 ^ 64 + 11.5)
  simp only [genGauss] at e
  generalize ∑ m ∈ _, genLam _ = L at *
  --> L : ℕ
  --> ⊢ w % 2 = 0 ∧ NearW w (Real.exp (gauss j c p - -(↑L / 72057594037927936))) (400 * ↑w / 2 ^ 64 + 11.5)
  generalize hq : genSelf .. + _ + _ + _ = q at e
  --> q : ℕ
  --> hq : genSelf j c 0 (genSub j p 8 0 4) + genSelf j c 1 (genSub j p 8 4 8) + (genCross j c 0 0 (genSub j p 8 0 2) (genSub j p 8 4 6) + genCross j c 0 1 (genSub j p 8 0 2) (genSub j p 8 6 8)) + (genCross j c 1 0 (genSub j p 8 2 4) (genSub j p 8 4 6) + genCross j c 1 1 (genSub j p 8 2 4) (genSub j p 8 6 8)) = q
  --> e : (if 4179340454199820285 + L ≤ q ∧ q ≤ 18446744073709551615 then genExpN 4 0 (q - (4179340454199820285 + L)) / 2 * 2 else 1) = w
  generalize ho : _ + L = o at e
  --> o : ℕ;  ho : 4179340454199820285 + L = o
  --> e : (if o ≤ q ∧ q ≤ 18446744073709551615 then genExpN 4 0 (q - o) / 2 * 2 else 1) = w
  obtain ⟨l, e⟩ := (ite_eq_iff.1 e).resolve_right (h ·.2.symm)
  --> l : o ≤ q ∧ q ≤ 18446744073709551615;  e : genExpN 4 0 (q - o) / 2 * 2 = w
  obtain ⟨a, b⟩ := expN_spec F 4 0 (q - o) (by simp) (by omega)
  --> a : genExpN 4 0 (q - o) < 2 ^ 64
  --> b : |↑(genExpN 4 0 (q - o)) - 2 ^ 64 * Real.exp (-(↑(q - o) * 8192 ^ 0) / 72057594037927936)| ≤ 5.1 + 4.1 * ↑4
  generalize genExpN .. = v at *
  --> v : ℕ;  e✝ : (if o ≤ q ∧ q ≤ 18446744073709551615 then v / 2 * 2 else 1) = w;  e : v / 2 * 2 = w
  --> a : v < 2 ^ 64
  --> b : |↑v - 2 ^ 64 * Real.exp (-(↑(q - o) * 8192 ^ 0) / 72057594037927936)| ≤ 5.1 + 4.1 * ↑4
  have ev : w % 2 = 0 := by omega
  refine ⟨ev, by omega, ?_⟩
  --> ⊢ |sm w - Real.exp (gauss j c p - -(↑L / 72057594037927936))| ≤ (400 * ↑w / 2 ^ 64 + 11.5) / 2 ^ 63
  have r := (show w ≤ v ∧ v ≤ w + 1 by omega).imp cle cle
  --> r : ↑w ≤ ↑v ∧ ↑v ≤ ↑(w + 1)
  apply ceq at hq; apply ceq at ho
  --> hq : ↑(genSelf j c 0 (genSub j p 8 0 4) + genSelf j c 1 (genSub j p 8 4 8) + (genCross j c 0 0 (genSub j p 8 0 2) (genSub j p 8 4 6) + genCross j c 0 1 (genSub j p 8 0 2) (genSub j p 8 6 8)) + (genCross j c 1 0 (genSub j p 8 2 4) (genSub j p 8 4 6) + genCross j c 1 1 (genSub j p 8 2 4) (genSub j p 8 6 8))) = ↑q
  --> ho : ↑(4179340454199820285 + L) = ↑o
  push_cast [l.1] at hq ho b r
  --> hq : ↑(genSelf j c 0 (genSub j p 8 0 4)) + ↑(genSelf j c 1 (genSub j p 8 4 8)) + (↑(genCross j c 0 0 (genSub j p 8 0 2) (genSub j p 8 4 6)) + ↑(genCross j c 0 1 (genSub j p 8 0 2) (genSub j p 8 6 8))) + (↑(genCross j c 1 0 (genSub j p 8 2 4) (genSub j p 8 4 6)) + ↑(genCross j c 1 1 (genSub j p 8 2 4) (genSub j p 8 6 8))) = ↑q
  --> ho : 4179340454199820285 + ↑L = ↑o
  --> b : |↑v - 2 ^ 64 * Real.exp (-((↑q - ↑o) * 8192 ^ 0) / 72057594037927936)| ≤ 5.1 + 4.1 * 4
  --> r : ↑w ≤ ↑v ∧ ↑v ≤ ↑w + 1
  generalize hy : -_ / (72057594037927936 : ℝ) = y at b
  --> y : ℝ;  hy : -((↑q - ↑o) * 8192 ^ 0) / 72057594037927936 = y
  --> b : |↑v - 2 ^ 64 * Real.exp y| ≤ 5.1 + 4.1 * 4
  have d : |gauss j c p - -(L / 72057594037927936) - y| ≤ 3.06 / 2 ^ 56 := by rw [abs_le]; /-> ⊢ -(3.06 / 2 ^ 56) ≤ … ∧ gauss j c p - -(↑L / 72057594037927936) - y ≤ 3.06 / 2 ^ 56 -/ constructor <;> linarith
  rw [← add_sub_cancel y (gauss .. - _), Real.exp_add, sm, neg_one_pow_eq_pow_mod_two, ev]
  --> ⊢ |(-1) ^ 0 * ↑w / 2 ^ 64 - Real.exp y * Real.exp (gauss j c p - -(↑L / 72057594037927936) - y)| ≤ (400 * ↑w / 2 ^ 64 + 11.5) / 2 ^ 63
  generalize _ - y = z at *
  --> z : ℝ;  d : |z| ≤ 3.06 / 2 ^ 56
  --> ⊢ |(-1) ^ 0 * ↑w / 2 ^ 64 - Real.exp y * Real.exp z| ≤ (400 * ↑w / 2 ^ 64 + 11.5) / 2 ^ 63
  have E : |Real.exp z - 1 - z + z| ≤ 3.1 / 2 ^ 56 := by grw [abs_add_le, Real.abs_exp_sub_one_sub_id_le (by linarith), ← sq_abs, d]; /-> ⊢ (3.06 / 2 ^ 56) ^ 2 + 3.06 / 2 ^ 56 ≤ 3.1 / 2 ^ 56 -/ norm_num
  rw [abs_le] at E b ⊢; /-> b : -(5.1 + 4.1 * 4) ≤ ↑v - 2 ^ 64 * Real.exp y ∧ ↑v - 2 ^ 64 * Real.exp y ≤ 5.1 + 4.1 * 4;  E : -(3.1 / 2 ^ 56) ≤ Real.exp z - 1 - z + z ∧ Real.exp z - 1 - z + z ≤ 3.1 / 2 ^ 56  ⊢ -((400 * ↑w / 2 ^ 64 + 11.5) / 2 ^ 63) ≤ … ∧ (-1) ^ 0 * ↑w / 2 ^ 64 - Real.exp y * Real.exp z ≤ (400 * ↑w / 2 ^ 64 + 11.5) / 2 ^ 63 -/ constructor <;> nlinarith only [E, b, r, y.exp_pos]

include I

theorem value_spec (hm : m < 8) (hn : n < genLen j m) : |dec (genValue (genBase 0 (8 * j + m) + p / genCnt j (m + 1) 8) n) - co j p m n| ≤ 10 / 2 ^ 63 := by
  obtain ⟨-, l, H, c⟩ := C.2.1 j hj m hm
  --> l : genCnt j 0 (m + 1) ≤ 2 * genRoom (4 * (8 * j + m) + 0)
  --> H : ∀ p < genRoom (4 * (8 * j + m) + 0), genHome (genBucket (4096 * genOff (4 * (8 * j + m) + 0) + p)) = 8 * j + m
  --> c : ∀ h < 2, ∀ p < genCnt j (4 * h) (min (m + 1) (4 * h + 4)), ¬(2 - h) * p < genCnt j (4 * h) (min (m + 1) (4 * h + 4)) ∨ ↑(genPart j m h p) ≤ 1152921504606846976 * (genFixed j m h p - ↑(genWhole j m h p)) + 1e-2 ∧ 1152921504606846976 * (genFixed j m h p - ↑(genWhole j m h p)) - 1.01 ≤ ↑(genPart j m h p)
  replace l := Nat.lt_of_mul_lt_mul_left ((quot_lt hp (Nat.zero_le _) hm).trans_le l)
  --> l : p / genCnt j m.succ 8 < genRoom (4 * (8 * j + m) + 0)
  replace H : genHome (bk j p m) = _ := H _ l
  --> H : genHome (bk j p m) = 8 * j + m
  replace c (a h) := (c a h _ (sub_lt j p 8 ..)).neg_resolve_left (sub_used hp (by omega) a)
  have hg : 8 * j + m < 8 * genJobs := by omega
  have L : n < genLong (bk j p m) := by simpa only [genLong, H, divMod hm]
  have e := (taylor_sum (hn.trans_le ((I.1 j hj).2 m hm).2.2) (arg j 0 p m)).resolve_right L.not_ge
  --> e : horner (genTaylorR (bk j p m) n) (16 * (arg j 0 p m - (↑(bk j p m) - ↑(genMid (genHome (bk j p m)))) / 64)) 32 0 = genDamp (bk j p m) * genHerm (genHome (bk j p m) / 8) (genHome (bk j p m) % 8) (arg j 0 p m) n
  simp only [H, divMod hm] at e
  --> e : horner (genTaylorR (bk j p m) n) (16 * (arg j 0 p m - (↑(bk j p m) - ↑(genMid (8 * j + m))) / 64)) 32 0 = genDamp (bk j p m) * genHerm j m (arg j 0 p m) n
  rw [co, ← e]
  --> ⊢ |… - horner (genTaylorR (bk j p m) n) (16 * (arg j 0 p m - (↑(bk j p m) - ↑(genMid (8 * j + m))) / 64)) 32 0| ≤ 10 / 2 ^ 63
  apply value_taylor C (C.2.2.2.1 _ hg _ l) L
  --> ⊢ |↑(genFrac (4096 * genOff (4 * (8 * j + m) + 0) + p / genCnt j m.succ 8)) - 2 ^ 62 * …| ≤ 1.02
  have a := c 0 (by simp); have b := c 1 (by simp)
  simp only [genFrac, bk, genBucket, genSplit, genBase, owner C hg l, divMod hm, Nat.add_sub_cancel_left, sub_quot (min_le_left ..) hm,
    if_true, one_ne_zero, if_false, arg_split hp hm, genEnd, genFixed, Nat.reduceMul] at a b ⊢
  generalize hz : genPart .. + _ + 1 = z
  --> z : ℕ
  --> hz : genPart j m 0 (genSub j p 8 0 (min m.succ (0 + 4))) + genPart j m 1 (genSub j p 8 4 (min m.succ (4 + 4))) + 1 = z
  --> ⊢ |↑(z % 1152921504606846976) - 2 ^ 62 * (16 * (genY j m 0 (genSub j p 8 0 (min (m + 1) (0 + 4))) + genY j m 1 (genSub j p 8 4 (min (m + 1) (4 + 4))) - (↑(genWhole j m 0 (genSub j p 8 0 (min m.succ (0 + 4))) + genWhole j m 1 (genSub j p 8 4 (min m.succ (4 + 4))) + z / 1152921504606846976) - ↑(genMid (8 * j + m))) / 64))| ≤ 1.02
  have := ceq (hz.trans (z.div_add_mod 1152921504606846976).symm)
  --> this : ↑(genPart j m 0 (genSub j p 8 0 (min m.succ (0 + 4))) + genPart j m 1 (genSub j p 8 4 (min m.succ (4 + 4))) + 1) = ↑(1152921504606846976 * (z / 1152921504606846976) + z % 1152921504606846976)
  push_cast [abs_le] at this a b ⊢; /-> this : ↑(genPart j m 0 (genSub j p 8 0 (min m.succ 4))) + ↑(genPart j m 1 (genSub j p 8 4 (min m.succ 8))) + 1 = 1152921504606846976 * ↑(z / 1152921504606846976) + ↑(z % 1152921504606846976)  ⊢ (long) -/ constructor <;> linarith

theorem modes_spec (a b n) (hm : b + n < 8) (hn : ∀ m < 8, genDig m a < genLen j m) (h : genModes j a (b + n) (p / genCnt j (b + n + 1) 8) n < 2 ^ 64) :
    Near (genModes j a (b + n) (p / genCnt j (b + n + 1) 8) n) (∏ m ∈ Ico b (b + n + 1), co j p m (genDig m a)) (10 + 15 * n) := by
  induction n with have v := value_spec C I hj hp hm (hn _ hm)
  --> hm : b + 0 < 8;  h : genModes j a (b + 0) (p / genCnt j (b + 0 + 1) 8) 0 < 2 ^ 64
  --> v : |dec (genValue (genBase 0 (8 * j + (b + 0)) + p / genCnt j (b + 0 + 1) 8) (genDig (b + 0) a)) - co j p (b + 0) (genDig (b + 0) a)| ≤ 10 / 2 ^ 63
  --> ⊢ Near (genModes j a (b + 0) (p / genCnt j (b + 0 + 1) 8) 0) (∏ m ∈ Ico b (b + 0 + 1), co j p m (genDig m a)) (10 + 15 * ↑0)
  | zero => exact ⟨h, by rw [genModes]; simpa [genBase] using v⟩
  | succ n ih =>
  --> ih : b + n < 8 → genModes j a (b + n) (p / genCnt j (b + n + 1) 8) n < 2 ^ 64 → Near (genModes j a (b + n) (p / genCnt j (b + n + 1) 8) n) (∏ m ∈ Ico b (b + n + 1), co j p m (genDig m a)) (10 + 15 * ↑n)
  --> hm : b + (n + 1) < 8
  --> h : genModes j a (b + (n + 1)) (p / genCnt j (b + (n + 1) + 1) 8) (n + 1) < 2 ^ 64
  --> v : |dec (genValue (genBase 0 (8 * j + (b + (n + 1))) + p / genCnt j (b + (n + 1) + 1) 8) (genDig (b + (n + 1)) a)) - co j p (b + (n + 1)) (genDig (b + (n + 1)) a)| ≤ 10 / 2 ^ 63
  --> ⊢ Near (genModes j a (b + (n + 1)) (p / genCnt j (b + (n + 1) + 1) 8) (n + 1)) (∏ m ∈ Ico b (b + (n + 1) + 1), co j p m (genDig m a)) (10 + 15 * ↑(n + 1))
  rw [prod_Ico_succ_top (by simp), mul_comm]; rw [genModes] at h ⊢
  simp only [genBase, n.succ_ne_zero, false_or, if_false, ← add_assoc, Nat.add_sub_cancel, Nat.div_div_eq_div_mul, mul_comm (genCnt j _ 8),
    cnt_mul j (b + n + 1).le_succ hm] at h v ⊢
  --> v : |dec (genValue (4096 * genOff (4 * (8 * j + b + n + 1) + 0) + p / genCnt j (b + n + 1 + 1) 8) (genDig (b + n + 1) a)) - co j p (b + n + 1) (genDig (b + n + 1) a)| ≤ 10 / 2 ^ 63
  --> ⊢ (long)
  split_ifs at h ⊢
  --> h✝ : 18446744073709551615 < max (genModes j a (b + n) (p / genCnt j (b + n + 1) 8) n) (genValue (4096 * genOff (4 * (8 * j + b + n + 1) + 0) + p / genCnt j (b + n + 1 + 1) 8) (genDig (b + n + 1) a))
  --> h : max (genModes j a (b + n) (p / genCnt j (b + n + 1) 8) n) (genValue (4096 * genOff (4 * (8 * j + b + n + 1) + 0) + p / genCnt j (b + n + 1 + 1) 8) (genDig (b + n + 1) a)) < 2 ^ 64
  --> ⊢ Near (max (genModes j a (b + n) (p / genCnt j (b + n + 1) 8) n) (genValue (4096 * genOff (4 * (8 * j + b + n + 1) + 0) + p / genCnt j (b + n + 1 + 1) 8) (genDig (b + n + 1) a))) (co j p (b + n + 1) (genDig (b + n + 1) a) * ∏ x ∈ Ico b (b + n + 1), co j p x (genDig x a)) (10 + 15 * ↑(n + 1))
  · omega
  --> h✝ : ¬18446744073709551615 < max (genModes j a (b + n) (p / genCnt j (b + n + 1) 8) n) (genValue (4096 * genOff (4 * (8 * j + b + n + 1) + 0) + p / genCnt j (b + n + 1 + 1) 8) (genDig (b + n + 1) a))
  --> h : genMul (genValue (4096 * genOff (4 * (8 * j + b + n + 1) + 0) + p / genCnt j (b + n + 1 + 1) 8) (genDig (b + n + 1) a)) (genWeight (genModes j a (b + n) (p / genCnt j (b + n + 1) 8) n)) < 2 ^ 64
  --> ⊢ Near (genMul (genValue (4096 * genOff (4 * (8 * j + b + n + 1) + 0) + p / genCnt j (b + n + 1 + 1) 8) (genDig (b + n + 1) a)) (genWeight (genModes j a (b + n) (p / genCnt j (b + n + 1) 8) n))) (co j p (b + n + 1) (genDig (b + n + 1) a) * ∏ x ∈ Ico b (b + n + 1), co j p x (genDig x a)) (10 + 15 * ↑(n + 1))
  have w := (ih (by omega) (by omega)).weight
  --> w : NearW (genWeight (genModes j a (b + n) (p / genCnt j (b + n + 1) 8) n)) (∏ m ∈ Ico b (b + n + 1), co j p m (genDig m a)) (10 + 15 * ↑n + 0.5)
  have := cle hm; have l := cle w.1; push_cast at this l ⊢
  --> this : ↑b + (↑n + 1) + 1 ≤ 8
  --> l : ↑(genWeight (genModes j a (b + n) (p / genCnt j (b + n + 1) 8) n)) + 1 ≤ 18446744073709551616
  --> ⊢ Near … … (10 + 15 * (↑n + 1))
  exact (Near.mul ⟨by omega, v⟩ w (by linarith [b.cast_nonneg (α := ℝ)])).mono (by linarith)

end Cb.Gen
end
end

section -- Tre.Basic
/-! Graded near-isometries, changes of basis for multilinear forms, and Euclidean rounding errors. -/

noncomputable section
namespace Cb.Tre
set_option maxHeartbeats 200000
open Finset Real

variable {α β γ δ : Type} {s : Finset α} {t : Finset β} {u : Finset γ} {f x x' : α → ℝ} {y y' : β → ℝ} {a b c c' : ℝ} {j : β → α}

abbrev nrm (s : Finset α) (f : α → ℝ) : ℝ := √(∑ i ∈ s, f i ^ 2)

theorem nrm_sq : nrm s f ^ 2 = ∑ i ∈ s, f i ^ 2 := sq_sqrt (by positivity)

theorem nrm_comm : nrm s (fun i => x i - x' i) = nrm s fun i => x' i - x i := by simp only [nrm, sub_sq_comm (x _)]

theorem nrm_mul_le (h : nrm s x ≤ a) (k : nrm t y ≤ b) : nrm s x * nrm t y ≤ a * b := mul_le_mul h k (sqrt_nonneg _) ((sqrt_nonneg _).trans h)

theorem dot_le (h : nrm s f ≤ a) (k : nrm s x ≤ b) : ∑ i ∈ s, f i * x i ≤ a * b := (sum_mul_le_sqrt_mul_sqrt ..).trans (nrm_mul_le h k)

theorem nrm_le (b0 : 0 ≤ b) (h : ∀ v, ∑ i ∈ s, v i * f i ≤ nrm s v * b) : nrm s f ≤ b :=
  le_of_not_gt fun l => (h f).not_gt ((mul_lt_mul_of_pos_left l (b0.trans_lt l)).trans_eq (by simp only [← sq, nrm_sq]))

theorem nrm_add (h : nrm s x ≤ a) (k : nrm s x' ≤ b) (e : ∀ i, f i = x i + x' i) : nrm s f ≤ a + b :=
  le_trans (nrm_le (by positivity) fun v => by simpa only [e, mul_add, sum_add_distrib] using add_le_add (dot_le le_rfl le_rfl) (dot_le le_rfl le_rfl)) (add_le_add h k)

theorem nrm_mono (x : α → ℝ) (c0 : 0 ≤ c) (h : ∀ i ∈ s, |f i| ≤ c * |x i|) : nrm s f ≤ c * nrm s x := by
  refine sqrt_le_iff.2 ⟨by positivity, ?_⟩
  --> ⊢ ∑ i ∈ s, f i ^ 2 ≤ (c * nrm s x) ^ 2
  rw [mul_pow, nrm_sq, mul_sum]
  --> ⊢ ∑ i ∈ s, f i ^ 2 ≤ ∑ i ∈ s, c ^ 2 * x i ^ 2
  exact sum_le_sum fun i hi => by grw [← sq_abs, h i hi, mul_pow, sq_abs]

theorem nrm_const {n} {f : ℕ → ℝ} (c0 : 0 ≤ c) (h : ∀ i < n, |f i| ≤ c) : nrm (range n) f ≤ c * √n :=
  (nrm_mono 1 c0 (by simpa using h)).trans_eq (by simp [nrm])

def Inj (t : Finset β) (s : Finset α) (j : β → α) : Prop := Set.InjOn j t ∧ ∀ i ∈ t, j i ∈ s

theorem Inj.of (q : α → β) (h : ∀ i ∈ t, j i ∈ s ∧ q (j i) = i) : Inj t s j := ⟨Set.LeftInvOn.injOn (h · · |>.2), (h · · |>.1)⟩

theorem Inj.le (h : Inj t s j) (x) : nrm t (fun i => x (j i)) ≤ nrm s x := by
  classical exact sqrt_le_sqrt ((sum_image (f := (x · ^ 2)) h.1).ge.trans (sum_le_sum_of_subset_of_nonneg (image_subset_iff.2 h.2) fun _ _ _ => sq_nonneg _))

theorem inj_tail {k} (s : Fin (k + 1) → Finset α) : Inj (Fintype.piFinset s) (s 0 ×ˢ Fintype.piFinset (s ·.succ)) fun n => (n 0, Fin.tail n) :=
  .of (fun p => Fin.cons p.1 p.2) fun n h => ⟨by simpa [Fin.forall_fin_succ, Fin.tail] using h, Fin.cons_self_tail n⟩

theorem nrm_open {k} (s : Fin (k + 1) → Finset ℕ) (g : (Fin k → ℕ) → ℝ) (D : _ → ℝ) :
    nrm (s (.last k)) (fun w => ∑ n ∈ Fintype.piFinset s with n (.last k) = w, g (n ·.castSucc) * D n)
      ≤ nrm (Fintype.piFinset (s ·.castSucc)) g * nrm (Fintype.piFinset s) D := by
  refine sqrt_le_iff.2 ⟨by positivity, ?_⟩
  --> ⊢ ∑ i ∈ s (Fin.last k), (fun w => …) i ^ 2 ≤ (… * nrm (Fintype.piFinset s) D) ^ 2
  rw [mul_pow, nrm_sq, nrm_sq, ← sum_fiberwise_of_maps_to (s := Fintype.piFinset s) (g := (· (.last k))) (t := s (.last k)) (by simp +contextual), mul_sum]
  --> ⊢ … ≤ ∑ i ∈ s (Fin.last k), (∑ i ∈ Fintype.piFinset fun x => s x.castSucc, g i ^ 2) * ∑ i ∈ Fintype.piFinset s with i (Fin.last k) = i, D i ^ 2
  gcongr with w hw
  --> w : ℕ;  hw : w ∈ s (Fin.last k)
  --> ⊢ … w ^ 2 ≤ … * ∑ i ∈ Fintype.piFinset s with i (Fin.last k) = w, D i ^ 2
  grw [sum_mul_sq_le_sq_mul_sq]; gcongr 1
  --> ⊢ ∑ i ∈ Fintype.piFinset s with i (Fin.last k) = w, (g fun x => i x.castSucc) ^ 2 ≤ ∑ i ∈ …, g i ^ 2
  refine le_of_eq (sum_nbij' Fin.init (Fin.snoc (α := fun _ => ℕ) · w) ?_ ?_ ?_ ?_ fun _ _ => rfl) <;> simp +contextual [Fin.forall_fin_succ', Fin.init, hw]
  --> ⊢ ∀ (a : Fin (k + 1) → ℕ), (∀ (i : Fin k), a i.castSucc ∈ s i.castSucc) → a (Fin.last k) ∈ s (Fin.last k) → a (Fin.last k) = w → Fin.snoc (Fin.init a) w = a
  rintro a - - rfl; /-> a : Fin (k + 1) → ℕ;  hw : a (Fin.last k) ∈ s (Fin.last k)  ⊢ Fin.snoc (Fin.init a) (a (Fin.last k)) = a -/ simp

def Close (c a b : ℝ) : Prop := a ≤ exp c ^ 2 * b ∧ b ≤ exp c ^ 2 * a

theorem Close.of_eq (h : a = b) : Close 0 a b := by simp [Close, h]

theorem Close.trans {x} (h : Close c a x) (k : Close c' x b) : Close (c + c') a b :=
  ⟨by grw [h.1, k.1, exp_add, mul_pow, mul_assoc], by grw [k.2, h.2, add_comm, exp_add, mul_pow, mul_assoc]⟩

theorem Close.mono (h : Close c a b) (l : c ≤ c') (a0 : 0 ≤ a := by positivity) (b0 : 0 ≤ b := by positivity) : Close c' a b :=
  ⟨h.1.trans (by gcongr), h.2.trans (by gcongr)⟩

theorem Close.sum (h : ∀ i ∈ s, Close c (f i) (x i)) : Close c (∑ i ∈ s, f i) (∑ i ∈ s, x i) := by
  simp only [Close, mul_sum]
  --> ⊢ ∑ i ∈ s, f i ≤ ∑ i ∈ s, rexp c ^ 2 * x i ∧ ∑ i ∈ s, x i ≤ ∑ i ∈ s, rexp c ^ 2 * f i
  exact ⟨sum_le_sum (h · · |>.1), sum_le_sum (h · · |>.2)⟩

abbrev wsq (s : Finset α) (g : α → ℕ) (w : ℕ → ℝ) (x : α → ℝ) : ℝ := ∑ i ∈ s, w (g i) ^ 2 * x i ^ 2

/-- `R` has the adjoint `R'`, and both nearly preserve the norm in each class. -/
structure Iso (s : Finset α) (c : ℝ) (g g' : α → ℕ) (R R' : (α → ℝ) → α → ℝ) : Prop where
  adj (x y : α → ℝ) : ∑ i ∈ s, R x i * y i = ∑ i ∈ s, x i * R' y i
  fwd (w x) : Close c (wsq s g' w (R x)) (wsq s g w x)
  bwd (w y) : Close c (wsq s g w (R' y)) (wsq s g' w y)

variable {R R' Q Q' : (α → ℝ) → α → ℝ} {g g' g'' : α → ℕ}

theorem Iso.symm (h : Iso s c g g' R R') : Iso s c g' g R' R := ⟨fun x y => by simpa only [mul_comm] using (h.adj y x).symm, h.bwd, h.fwd⟩

theorem Iso.flat (h : Iso s c g g' R R') : Iso s c 0 0 R R' := ⟨h.adj, fun w => h.fwd fun _ => w 0, fun w => h.bwd fun _ => w 0⟩

theorem Iso.mono (h : Iso s c g g' R R') (l : c ≤ c') : Iso s c' g g' R R' := ⟨h.adj, fun w x => (h.fwd w x).mono l, fun w x => (h.bwd w x).mono l⟩

theorem Iso.comp (h : Iso s c g g' R R') (k : Iso s c' g' g'' Q Q') : Iso s (c + c') g g'' (fun x => Q (R x)) fun y => R' (Q' y) :=
  ⟨fun x y => by rw [k.adj, h.adj], fun w x => add_comm c c' ▸ (k.fwd ..).trans (h.fwd w x), fun w y => (h.bwd ..).trans (k.bwd w y)⟩

theorem Iso.le (h : Iso s c g g' R R') (k : nrm s x ≤ a) : nrm s (R x) ≤ exp c * a := by
  grw [← k]; /-> ⊢ nrm s (R x) ≤ rexp c * nrm s x -/ exact sqrt_le_iff.2 ⟨by positivity, by simpa [mul_pow, nrm_sq, wsq] using (h.fwd 1 x).1⟩

theorem iso_perm {p q : α → α} (h : ∀ i ∈ s, p i ∈ s ∧ q (p i) = i ∧ g' i = g (p i)) : Iso s 0 g g' (fun x i => x (p i)) fun y i => y (q i) := by
  have I := Inj.of q fun i k => (h i k).imp_right And.left
  --> I : Inj s s p
  have S {f f' : α → ℝ} := sum_nbij (f := f) (g := f') p I.2 I.1 (surjOn_of_injOn_of_card_le p I.2 I.1 le_rfl)
  --> S : ∀ {f f' : α → ℝ}, (∀ a ∈ s, f a = f' (p a)) → ∑ x ∈ s, f x = ∑ x ∈ s, f' x
  refine ⟨fun x y => S ?_, fun w x => .of_eq (S ?_), fun w x => .of_eq (S ?_).symm⟩ <;> simp +contextual only [h, implies_true]

def Gram (n : ℕ) (B : ℕ → ℕ → ℝ) : Prop := ∑ a ∈ range n, ∑ b ∈ range n, (∑ k ∈ range n, B k a * B k b - if a = b then 1 else 0) ^ 2 ≤ 1e-16

theorem Gram.close {n B} (h : Gram n B) (y : ℕ → ℝ) : Close 1e-8 (∑ k ∈ range n, c ^ 2 * (∑ a ∈ range n, B k a * y a) ^ 2) (∑ a ∈ range n, c ^ 2 * y a ^ 2) := by
  have e : ∑ k ∈ range n, (∑ a ∈ range n, B k a * y a) ^ 2 - ∑ a ∈ range n, y a ^ 2
      = ∑ p ∈ range n ×ˢ range n, (∑ k ∈ range n, B k p.1 * B k p.2 - if p.1 = p.2 then 1 else 0) * (y p.1 * y p.2) := by
    simp [sum_product, sub_mul, sq, sum_ite_of_true, sum_mul, mul_sum]
    --> ⊢ ∑ x ∈ range n, ∑ x_1 ∈ range n, ∑ i ∈ range n, B x i * y i * (B x x_1 * y x_1) = ∑ x ∈ range n, ∑ x_1 ∈ range n, ∑ x_2 ∈ range n, B x_2 x * B x_2 x_1 * (y x * y x_1)
    rw [← sum_comm_cycle]; congr! 3; /-> a✝² : x✝² ∈ range n;  a✝¹ : x✝¹ ∈ range n;  a✝ : x✝ ∈ range n  ⊢ B x✝ x✝¹ * y x✝¹ * (B x✝ x✝² * y x✝²) = B x✝ x✝² * B x✝ x✝¹ * (y x✝² * y x✝¹) -/ ring
  have p : 0 ≤ ∑ a ∈ range n, y a ^ 2 := by positivity
  obtain ⟨l, r⟩ := abs_le_of_sq_le_sq' (b := 1e-8 * ∑ a ∈ range n, y a ^ 2) ((congr($e ^ 2).trans_le (sum_mul_sq_le_sq_mul_sq ..)).trans (by
    --> ⊢ (∑ i ∈ range n ×ˢ range n, (∑ k ∈ range n, B k i.1 * B k i.2 - if i.1 = i.2 then 1 else 0) ^ 2) * ∑ i ∈ range n ×ˢ range n, (y i.1 * y i.2) ^ 2 ≤ (1e-8 * ∑ a ∈ range n, y a ^ 2) ^ 2
    simp only [sum_product, mul_pow, ← sum_mul_sum, ← sq]; exact mul_le_mul_of_nonneg_right (le_trans h (by norm_num)) (sq_nonneg _))) (by positivity)
  --> l : -(1e-8 * ∑ a ∈ range n, y a ^ 2) ≤ ∑ k ∈ range n, (∑ a ∈ range n, B k a * y a) ^ 2 - ∑ a ∈ range n, y a ^ 2
  --> r : ∑ k ∈ range n, (∑ a ∈ range n, B k a * y a) ^ 2 - ∑ a ∈ range n, y a ^ 2 ≤ 1e-8 * ∑ a ∈ range n, y a ^ 2
  simp only [Close, ← mul_sum, mul_left_comm _ (c ^ 2)]
  --> ⊢ c ^ 2 * ∑ i ∈ range n, (∑ a ∈ range n, B i a * y a) ^ 2 ≤ c ^ 2 * (rexp 1e-8 ^ 2 * ∑ i ∈ range n, y i ^ 2) ∧ c ^ 2 * ∑ i ∈ range n, y i ^ 2 ≤ c ^ 2 * (rexp 1e-8 ^ 2 * ∑ i ∈ range n, (∑ a ∈ range n, B i a * y a) ^ 2)
  constructor <;> gcongr 1 <;> grw [← add_one_le_exp] <;> linarith only [l, r, p]

/-- A block diagonal matrix. Position `q` is number `r q % 64` of a block of type `r q / 64`. -/
def bd (L : ℕ → ℕ) (B : ℕ → ℕ → ℕ → ℝ) (r : ℕ → ℕ) (x : ℕ → ℝ) (q : ℕ) : ℝ := ∑ k ∈ range (L (r q / 64)), B (r q / 64) (r q % 64) k * x (q - r q % 64 + k)

theorem iso_bd {m} (g L r : ℕ → ℕ) (B : ℕ → ℕ → ℕ → ℝ)
    (h : ∀ q < m, r q % 64 < L (r q / 64) ∧ r q % 64 ≤ q ∧ q - r q % 64 + L (r q / 64) ≤ m ∧ ∀ k < L (r q / 64), r (q - r q % 64 + k) = 64 * (r q / 64) + k)
    (G : ∀ q < m, L (r q / 64) ≤ 64 ∧ Gram (L (r q / 64)) (B (r q / 64)) ∧ Gram (L (r q / 64)) fun a b => B (r q / 64) b a) :
    Iso (range m) 1e-8 (fun q => g (r q / 64)) (fun q => g (r q / 64)) (bd L B r) (bd L (fun t a b => B t b a) r) := by
  let H := {q ∈ range m | r q % 64 = 0}
  replace G (q) (hq : q ∈ H) := G q (mem_range.1 (mem_filter.1 hq).1)
  --> G : ∀ q ∈ H, L (r q / 64) ≤ 64 ∧ Gram (L (r q / 64)) (B (r q / 64)) ∧ Gram (L (r q / 64)) fun a b => B (r q / 64) b a
  have R (q) (hq : q ∈ H) (k) (hk : k ∈ range (L (r q / 64))) : q + k < m ∧ r (q + k) / 64 = r q / 64 ∧ r (q + k) % 64 = k := by
    have := (G q hq).1
    --> this : L (r q / 64) ≤ 64
    simp only [H, mem_filter, mem_range] at hq hk
    --> hq : q < m ∧ r q % 64 = 0;  hk : k < L (r q / 64)
    have := (h q hq.1).2.2.imp_right (· k hk)
    --> this : q - r q % 64 + L (r q / 64) ≤ m ∧ r (q - r q % 64 + k) = 64 * (r q / 64) + k
    rw [hq.2, Nat.sub_zero] at this; /-> this : q + L (r q / 64) ≤ m ∧ r (q + k) = 64 * (r q / 64) + k -/ omega
  have S (f : ℕ → ℝ) : ∑ q ∈ range m, f q = ∑ q ∈ H, ∑ k ∈ range (L (r q / 64)), f (q + k) := by
    rw [sum_sigma']
    --> ⊢ ∑ q ∈ range m, f q = ∑ x ∈ H.sigma fun q => range (L (r q / 64)), f (x.fst + x.snd)
    have K (q) (k : q ∈ range m) := Nat.sub_add_cancel (h q (mem_range.1 k)).2.1
    --> K : ∀ q ∈ range m, q - r q % 64 + r q % 64 = q
    have R' (p) (h : p ∈ H.sigma fun q => range (L (r q / 64))) := R _ (mem_sigma.1 h).1 _ (mem_sigma.1 h).2
    --> R' : ∀ p ∈ H.sigma fun q => range (L (r q / 64)), p.fst + p.snd < m ∧ r (p.fst + p.snd) / 64 = r p.fst / 64 ∧ r (p.fst + p.snd) % 64 = p.snd
    refine sum_nbij' (fun q => ⟨q - r q % 64, r q % 64⟩) (fun p => p.1 + p.2) ?_ (fun p h => mem_range.2 (R' p h).1) K (by simp +contextual only [R']; simp) (by simp +contextual only [K]; /-> ⊢ ∀ a ∈ range m, True -/ simp)
    --> ⊢ ∀ a ∈ range m, ⟨a - r a % 64, r a % 64⟩ ∈ H.sigma fun q => range (L (r q / 64))
    intro q hq; simp only [H, mem_sigma, mem_filter, mem_range] at hq ⊢
    --> q : ℕ;  hq : q < m
    --> ⊢ (q - r q % 64 < m ∧ r (q - r q % 64) % 64 = 0) ∧ r q % 64 < L (r (q - r q % 64) / 64)
    obtain ⟨a, -, b, c⟩ := h q hq
    --> a : r q % 64 < L (r q / 64);  b : q - r q % 64 + L (r q / 64) ≤ m
    --> c : ∀ k < L (r q / 64), r (q - r q % 64 + k) = 64 * (r q / 64) + k
    simp only [show r (q - r q % 64) = _ * _ from c 0 a.pos, Nat.mul_mod_right, Nat.mul_div_right _ (Nat.succ_pos _), a, and_true]; /-> ⊢ q - r q % 64 < m -/ omega
  have E (B x q) (hq : q ∈ H) (k) (hk : k ∈ range (L (r q / 64))) : bd L B r x (q + k) = ∑ j ∈ range (L (r q / 64)), B (r q / 64) k j * x (q + j) := by
    simp [bd, R q hq k hk]
  constructor <;> intro x y <;> simp +contextual only [wsq, S, E, R]
  --> x y : ℕ → ℝ
  --> ⊢ ∑ x_1 ∈ H, ∑ x_2 ∈ range (L (r x_1 / 64)), (∑ j ∈ range (L (r x_1 / 64)), B (r x_1 / 64) x_2 j * x (x_1 + j)) * y (x_1 + x_2) = ∑ x_1 ∈ H, ∑ x_2 ∈ range (L (r x_1 / 64)), x (x_1 + x_2) * ∑ j ∈ range (L (r x_1 / 64)), B (r x_1 / 64) j x_2 * y (x_1 + j)
  · simp only [sum_mul, mul_sum]
    --> ⊢ ∑ x_1 ∈ H, ∑ x_2 ∈ range (L (r x_1 / 64)), ∑ i ∈ range (L (r x_1 / 64)), B (r x_1 / 64) x_2 i * x (x_1 + i) * y (x_1 + x_2) = ∑ x_1 ∈ H, ∑ x_2 ∈ range (L (r x_1 / 64)), ∑ i ∈ range (L (r x_1 / 64)), x (x_1 + x_2) * (B (r x_1 / 64) i x_2 * y (x_1 + i))
    congr! 1; rw [sum_comm]; congr! 2; /-> a✝² : x✝² ∈ H;  a✝¹ : x✝¹ ∈ range (L (r x✝² / 64));  a✝ : x✝ ∈ range (L (r x✝² / 64))  ⊢ B (r x✝² / 64) x✝ x✝¹ * x (x✝² + x✝¹) * y (x✝² + x✝) = x (x✝² + x✝¹) * (B (r x✝² / 64) x✝ x✝¹ * y (x✝² + x✝)) -/ ring
  --> x y : ℕ → ℝ
  --> ⊢ Close 1e-8 (∑ x_1 ∈ H, ∑ x_2 ∈ range (L (r x_1 / 64)), x (g (r x_1 / 64)) ^ 2 * (∑ j ∈ range (L (r x_1 / 64)), B (r x_1 / 64) x_2 j * y (x_1 + j)) ^ 2) (∑ x_1 ∈ H, ∑ x_2 ∈ range (L (r x_1 / 64)), x (g (r x_1 / 64)) ^ 2 * y (x_1 + x_2) ^ 2)
  exacts [.sum fun q hq => (G q hq).2.1.close _, .sum fun q hq => (G q hq).2.2.close _]

/-- A finite family of functions of the sectors' vectors, with classes. -/
structure Fam (α : Type) where
  s : Finset α
  g : α → ℕ
  f : (ℕ → ℕ → ℝ) → α → ℝ

abbrev Fam.mul (A : Fam α) (B : Fam β) : Fam (α × β) := ⟨A.s ×ˢ B.s, fun p => A.g p.1 + B.g p.2, fun x p => A.f x p.1 * B.f x p.2⟩

abbrev Fam.pi {k} (A : Fin k → Fam α) : Fam (Fin k → α) := ⟨Fintype.piFinset fun σ => (A σ).s, fun n => ∑ σ, (A σ).g (n σ), fun x n => ∏ σ, (A σ).f x (n σ)⟩

/-- A combination of `B` is a combination of `A`, with nearly the same norm in each class. -/
def Rep (c : ℝ) (A : Fam α) (B : Fam β) : Prop := ∀ C, ∃ T, (∀ x, ∑ j ∈ B.s, B.f x j * C j = ∑ i ∈ A.s, A.f x i * T i) ∧ ∀ w, Close c (wsq A.s A.g w T) (wsq B.s B.g w C)

section
variable {A : Fam α} {B : Fam β} {A' : Fam γ} {B' : Fam δ}

theorem Rep.mono (h : Rep c A B) (l : c ≤ c' := by norm_num) : Rep c' A B := fun C => (h C).imp fun _ k => ⟨k.1, fun w => (k.2 w).mono l⟩

theorem Rep.trans (h : Rep c A B) (k : Rep c' B B') : Rep (c + c') A B' := fun C =>
  have ⟨U, e, l⟩ := k C
  (h U).imp fun _ k => ⟨fun x => (e x).trans (k.1 x), fun w => (k.2 w).trans (l w)⟩

theorem Iso.rep (h : Iso s c g g' R R') (f) : Rep c ⟨s, g, f⟩ ⟨s, g', fun x => R (f x)⟩ := fun _ => ⟨_, fun _ => h.adj .., fun _ => h.bwd ..⟩

theorem Inj.rep (h : Inj B.s A.s j) (e : ∀ i ∈ B.s, B.g i = A.g (j i) ∧ ∀ x, B.f x i = A.f x (j i)) : Rep 0 A B := fun C => by
  --> ⊢ ∃ T, (∀ (x : ℕ → ℕ → ℝ), ∑ j ∈ B.s, B.f x j * C j = ∑ i ∈ A.s, A.f x i * T i) ∧ ∀ (w : ℕ → ℝ), Close 0 (wsq A.s A.g w T) (wsq B.s B.g w C)
  have S (f : α → ℝ → ℝ) (z : ∀ n, f n 0 = 0) : ∑ k ∈ B.s, f (j k) (C k) = ∑ n ∈ A.s, f n (Function.extend (fun i : B.s => j i) (C ·) 0 n) := by
    refine sum_of_injOn j h.1 h.2 (fun i _ n => ?_) fun i k => congrArg _ (h.1.injective.extend_apply (C ·) 0 ⟨i, k⟩).symm
    --> i : α;  x✝ : i ∈ A.s;  n : i ∉ j '' ↑B.s
    --> ⊢ f i (Function.extend (fun i => j ↑i) (fun x => C ↑x) 0 i) = 0
    rw [Function.extend_apply' _ _ _ (by simpa using n)]; /-> ⊢ f i (0 i) = 0 -/ exact z i
  refine ⟨_, fun x => .trans ?_ (S (A.f x · * ·) (by simp)), fun w => .of_eq (.symm (.trans ?_ (S (fun i v => w (A.g i) ^ 2 * v ^ 2) (by simp))))⟩ <;> simp +contextual only [wsq, e]

theorem Rep.mul (h : Rep c A B) (k : Rep c' A' B') : Rep (c + c') (A.mul A') (B.mul B') := fun C => by
  --> ⊢ ∃ T, (∀ (x : ℕ → ℕ → ℝ), ∑ j ∈ (B.mul B').s, (B.mul B').f x j * C j = ∑ i ∈ (A.mul A').s, (A.mul A').f x i * T i) ∧ ∀ (w : ℕ → ℝ), Close (c + c') (wsq (A.mul A').s (A.mul A').g w T) (wsq (B.mul B').s (B.mul B').g w C)
  choose U e l using fun i => k fun j => C (i, j)
  --> U : β → γ → ℝ
  --> e : ∀ (i : β) (x : ℕ → ℕ → ℝ), ∑ j ∈ B'.s, B'.f x j * C (i, j) = ∑ i_1 ∈ A'.s, A'.f x i_1 * U i i_1
  --> l : ∀ (i : β) (w : ℕ → ℝ), Close c' (wsq A'.s A'.g w (U i)) (wsq B'.s B'.g w fun j => C (i, j))
  choose T e' l' using fun j => h (U · j)
  --> T : γ → α → ℝ
  --> e' : ∀ (j : γ) (x : ℕ → ℕ → ℝ), ∑ j_1 ∈ B.s, B.f x j_1 * U j_1 j = ∑ i ∈ A.s, A.f x i * T j i
  --> l' : ∀ (j : γ) (w : ℕ → ℝ), Close c (wsq A.s A.g w (T j)) (wsq B.s B.g w fun x => U x j)
  refine ⟨fun p => T p.2 p.1, fun x => ?_, fun w => ?_⟩ <;> simp only [wsq, sum_product]
  --> x : ℕ → ℕ → ℝ
  --> ⊢ ∑ x_1 ∈ B.s, ∑ x_2 ∈ B'.s, B.f x x_1 * B'.f x x_2 * C (x_1, x_2) = ∑ x_1 ∈ A.s, ∑ x_2 ∈ A'.s, A.f x x_1 * A'.f x x_2 * T x_2 x_1
  · conv_lhs => simp only [mul_assoc, ← mul_sum, e]
    --> ⊢ ∑ x_1 ∈ B.s, B.f x x_1 * ∑ i ∈ A'.s, A'.f x i * U x_1 i = …
    simp only [mul_sum, mul_assoc, sum_comm (t := A'.s), mul_left_comm _ (A'.f x _)]
    --> ⊢ ∑ y ∈ A'.s, ∑ x_1 ∈ B.s, A'.f x y * (B.f x x_1 * U x_1 y) = ∑ y ∈ A'.s, ∑ x_1 ∈ A.s, A'.f x y * (A.f x x_1 * T y x_1)
    simp only [← mul_sum, e']
  --> w : ℕ → ℝ
  --> ⊢ Close (c + c') (∑ x ∈ A.s, ∑ x_1 ∈ A'.s, w (A.g x + A'.g x_1) ^ 2 * T x_1 x ^ 2) (∑ x ∈ B.s, ∑ x_1 ∈ B'.s, w (B.g x + B'.g x_1) ^ 2 * C (x, x_1) ^ 2)
  refine .trans ?_ (.sum fun i _ => l i fun n => w (B.g i + n))
  --> ⊢ Close c … (∑ i ∈ B.s, wsq A'.s A'.g (fun n => w (B.g i + n)) (U i))
  simp only [wsq, sum_comm (t := A'.s)]
  --> ⊢ Close c (∑ y ∈ A'.s, ∑ x ∈ A.s, w (A.g x + A'.g y) ^ 2 * T y x ^ 2) (∑ y ∈ A'.s, ∑ x ∈ B.s, w (B.g x + A'.g y) ^ 2 * U x y ^ 2)
  exact .sum fun j _ => l' j fun n => w (n + A'.g j)

theorem Rep.pi {k} {A B : Fin k → Fam α} (h : ∀ σ, Rep c (A σ) (B σ)) : Rep (k * c) (.pi A) (.pi B) := by
  induction k with
  --> A B : Fin 0 → Fam α;  h : ∀ (σ : Fin 0), Rep c (A σ) (B σ)  ⊢ Rep (↑0 * c) (Fam.pi A) (Fam.pi B)
  | zero => exact (Inj.rep (j := id) (.of id (by simp)) (by simp)).mono
  | succ k ih =>
    --> ih : ∀ {A B : Fin k → Fam α}, (∀ (σ : Fin k), Rep c (A σ) (B σ)) → Rep (↑k * c) (Fam.pi A) (Fam.pi B)
    --> A B : Fin (k + 1) → Fam α;  h : ∀ (σ : Fin (k + 1)), Rep c (A σ) (B σ)
    --> ⊢ Rep (↑(k + 1) * c) (Fam.pi A) (Fam.pi B)
    refine (((Inj.rep (j := fun p => Fin.cons p.1 p.2) (.of (fun n => (n 0, Fin.tail n)) ?_) ?_).trans ((h 0).mul (ih (h ·.succ)))).trans
      (Inj.rep (B := .pi B) (inj_tail _) ?_)).mono (by push_cast; linarith) <;>
      clear ih <;> simp_all [Fin.forall_fin_succ, Fin.sum_univ_succ, Fin.prod_univ_succ, Fin.tail]
end

/-- `x'` is the computed value of `x`. -/
def Apx (s : Finset α) (x' x : α → ℝ) (B : ℝ → ℝ) : Prop := nrm s x ≤ B 0 ∧ nrm s (fun i => x i - x' i) ≤ B 1 - B 0

variable {A B : ℝ → ℝ}

theorem Apx.const (h : nrm s x ≤ a) : Apx s x x fun _ => a := ⟨h, by simp [nrm]⟩

theorem Apx.comp (h : Apx s x' x B) (k : Inj t s j) : Apx t (fun i => x' (j i)) (fun i => x (j i)) B := ⟨(k.le _).trans h.1, (k.le fun i => x i - x' i).trans h.2⟩

theorem Apx.near (h : Apx s x' x B) (k : nrm s (fun i => x' i - f i) ≤ c) : Apx s f x fun z => B z + z * c :=
  ⟨by simpa using h.1, (nrm_add h.2 k (by simp)).trans_eq (by ring)⟩

theorem Apx.iso (k : Apx s x' x B) (h : Iso s c g g' R R') : Apx s (R x') (R x) fun z => exp c * B z := by
  refine ⟨h.le k.1, ?_⟩
  --> ⊢ (nrm s fun i => R x i - R x' i) ≤ (fun z => rexp c * B z) 1 - (fun z => rexp c * B z) 0
  grw [← mul_sub, ← k.2]
  --> ⊢ (nrm s fun i => R x i - R x' i) ≤ rexp c * nrm s fun i => x i - x' i
  refine nrm_le (by positivity) fun v => ?_
  --> v : α → ℝ  ⊢ ∑ i ∈ s, v i * (R x i - R x' i) ≤ nrm s v * (rexp c * nrm s fun i => x i - x' i)
  have := dot_le (f := fun i => x i - x' i) le_rfl (h.symm.le (x := v) le_rfl)
  --> this : ∑ i ∈ s, (x i - x' i) * R' v i ≤ (nrm s fun i => x i - x' i) * (rexp c * nrm s v)
  simp only [mul_comm (v _), sub_mul, sum_sub_distrib, h.adj] at this ⊢
  --> this : ∑ x_1 ∈ s, x x_1 * R' v x_1 - ∑ x ∈ s, x' x * R' v x ≤ (nrm s fun i => x i - x' i) * (rexp c * nrm s v)
  --> ⊢ ∑ i ∈ s, x i * R' v i - ∑ i ∈ s, x' i * R' v i ≤ nrm s v * (rexp c * nrm s fun i => x i - x' i)
  linarith

theorem Apx.bil (h : Apx s x' x A) (k : Apx t y' y B) (M : _ → _ → γ → ℝ) (l : ∀ x y, ∑ i ∈ u, M x y i ^ 2 ≤ (∑ i ∈ s, x i ^ 2) * ∑ i ∈ t, y i ^ 2)
    (e : ∀ i, M x y i - M x' y' i = M (fun i => x i - x' i) y' i + M x (fun i => y i - y' i) i) : Apx u (M x' y') (M x y) fun z => A z * B z := by
  have L {x y a b} (h : nrm s x ≤ a) (k : nrm t y ≤ b) := ((sqrt_le_sqrt (l x y)).trans_eq (sqrt_mul (by positivity) _)).trans (nrm_mul_le h k)
  --> L : ∀ {x : α → ℝ} {y : β → ℝ} {a b : ℝ}, nrm s x ≤ a → nrm t y ≤ b → √(∑ i ∈ u, M x y i ^ 2) ≤ a * b
  exact ⟨L h.1 k.1, (nrm_add (L h.2 (nrm_add k.1 (nrm_comm.trans_le k.2) (by simp))) (L h.1 k.2) e).trans_eq (by ring)⟩

theorem Apx.mul (h : Apx s x' x A) (k : Apx t y' y B) : Apx (s ×ˢ t) (fun p => x' p.1 * y' p.2) (fun p => x p.1 * y p.2) fun z => A z * B z :=
  h.bil k (fun x y (p : α × β) => x p.1 * y p.2) (by simp [sum_product, mul_pow, sum_mul_sum]) fun _ => by ring

theorem Apx.rows {K : γ → Finset ℕ} {j : γ → ℕ → β} {x' x} (h : Apx (u.sigma K) x' x A) (k : Apx t y' y B) (J : ∀ i ∈ u, Inj (K i) t (j i)) :
    Apx u (fun i => ∑ k ∈ K i, x' ⟨i, k⟩ * y' (j i k)) (fun i => ∑ k ∈ K i, x ⟨i, k⟩ * y (j i k)) fun z => A z * B z := by
  refine h.bil k (fun x y i => ∑ k ∈ K i, x ⟨i, k⟩ * y (j i k)) (fun x y => ?_) (by simp [sub_mul, mul_sub])
  --> h : Apx (u.sigma K) x' x✝ A;  k : Apx t y' y✝ B
  --> ⊢ ∑ i ∈ u, (∑ k ∈ K i, x ⟨i, k⟩ * y (j i k)) ^ 2 ≤ (∑ i ∈ u.sigma K, x i ^ 2) * ∑ i ∈ t, y i ^ 2
  rw [sum_sigma, sum_mul]; gcongr with i hi
  --> i : γ;  hi : i ∈ u
  --> ⊢ (∑ k ∈ K i, x ⟨i, k⟩ * y (j i k)) ^ 2 ≤ (∑ s ∈ K i, x ⟨i, s⟩ ^ 2) * ∑ i ∈ t, y i ^ 2
  grw [sum_mul_sq_le_sq_mul_sq, ← (sqrt_le_sqrt_iff (by positivity)).1 ((J i hi).le y)]

theorem Apx.pi {k} {s : Fin k → Finset α} {x' x : Fin k → α → ℝ} {B : Fin k → ℝ → ℝ} (h : ∀ σ, Apx (s σ) (x' σ) (x σ) (B σ)) :
    Apx (Fintype.piFinset s) (fun n => ∏ σ, x' σ (n σ)) (fun n => ∏ σ, x σ (n σ)) fun z => ∏ σ, B σ z := by
  induction k with
  --> s : Fin 0 → Finset α;  x' x : Fin 0 → α → ℝ;  B : Fin 0 → ℝ → ℝ
  --> h : ∀ (σ : Fin 0), Apx (s σ) (x' σ) (x σ) (B σ)
  | zero => simp [Apx, nrm]
  | succ k ih =>
    --> ih : ∀ {s : Fin k → Finset α} {x' x : Fin k → α → ℝ} {B : Fin k → ℝ → ℝ}, (∀ (σ : Fin k), Apx (s σ) (x' σ) (x σ) (B σ)) → Apx (Fintype.piFinset s) (fun n => ∏ σ, x' σ (n σ)) (fun n => ∏ σ, x σ (n σ)) fun z => ∏ σ, B σ z
    --> s : Fin (k + 1) → Finset α;  x' x : Fin (k + 1) → α → ℝ;  B : Fin (k + 1) → ℝ → ℝ
    --> h : ∀ (σ : Fin (k + 1)), Apx (s σ) (x' σ) (x σ) (B σ)
    simp only [Fin.prod_univ_succ]
    --> ⊢ Apx (Fintype.piFinset s) (fun n => x' 0 (n 0) * ∏ i, x' i.succ (n i.succ)) (fun n => x 0 (n 0) * ∏ i, x i.succ (n i.succ)) fun z => B 0 z * ∏ i, B i.succ z
    exact (((h 0).mul (ih (h ·.succ))).comp (inj_tail s) :)

end Cb.Tre
end
end

section -- Gen.Tree
namespace Cb.Gen
open Finset Numerics
open Tre (nrm nrm_sq nrm_add)
set_option maxHeartbeats 200000

variable {j p i l n u z r s : ℕ} {x : ℕ → ℕ} {post : ℕ → ℕ → ℕ → ℕ} {Z : ℕ → ℕ → ℝ}

theorem stage_out (S : genStage u z l x post) {a b} (hi : i < genSeat (40 * u + (l + 1) + 32)) (hn : n < 128) (ha : a < 2 ^ 27)
    (h : genDesc (genBase 2 (40 * u + (l + 1)) + i) = n + 128 * a + 17179869184 * b) :
    S.out i = post (genBase 2 (40 * u + (l + 1)) + i) (b + n) (∑ k ∈ range (n + 1), genTerm (x (a + k)) (genCoef (b + k))) := by
  let D (a b n) := ∑ k ∈ range n, genTerm (x (a + k)) (genCoef (b + k))
  have B (x n) : genBelow x n = x := by rw [genBelow, min_eq_left le_self_add, ite_self]
  have s (a b n m) : D a b (n + 1) = D a b (min (n + 1) m) + if n < m then 0 else D (a + m) (b + m) (n - m + 1) := by
    split
    --> h✝ : n < m  ⊢ D a b (n + 1) = D a b (min (n + 1) m) + 0
    · rw [min_eq_left (by omega)]; /-> ⊢ D a b (n + 1) = D a b (n + 1) + 0 -/ rfl
    --> h✝ : ¬n < m  ⊢ D a b (n + 1) = D a b (min (n + 1) m) + D (a + m) (b + m) (n - m + 1)
    rw [show n + 1 = m + (n - m + 1) by omega, min_eq_right le_self_add]; /-> ⊢ D a b (m + (n - m + 1)) = D a b m + D (a + m) (b + m) (n - m + 1) -/ simp only [D, sum_range_add _ m, add_assoc]
  have N (a b n) : S.eleven a b n = D a b (min (n + 1) 11) := by
    simp only [S.eleven_eq, B, genEleven, D]
    rcases n with _ | _ | _ | _ | _ | _ | _ | _ | _ | _ | n <;> simp [sum_range_succ, add_assoc]
  have F (a b n) : S.far a b n = D a b (n + 1) := by
    rw [S.far_eq]
    --> ⊢ ∑ gk ∈ range (n / 11 + 1), S.eleven (a + 11 * gk) (b + 11 * gk) (n - 11 * gk) = D a b (n + 1)
    induction e : n / 11 generalizing a b n with rw [s a b n 11, sum_range_succ', ← N, add_comm]
    --> e : n / 11 = 0
    --> ⊢ S.eleven (a + 11 * 0) (b + 11 * 0) (n - 11 * 0) + ∑ k ∈ range 0, S.eleven (a + 11 * (k + 1)) (b + 11 * (k + 1)) (n - 11 * (k + 1)) = S.eleven a b n + if n < 11 then 0 else D (a + 11) (b + 11) (n - 11 + 1)
    | zero => rw [if_pos (by omega)]; /-> ⊢ … = S.eleven a b n + 0 -/ rfl
    --> m : ℕ
    --> ih : ∀ (a b n : ℕ), n / 11 = m → ∑ gk ∈ range (m + 1), S.eleven (a + 11 * gk) (b + 11 * gk) (n - 11 * gk) = D a b (n + 1)
    --> e : n / 11 = m + 1
    --> ⊢ S.eleven (a + 11 * 0) (b + 11 * 0) (n - 11 * 0) + ∑ k ∈ range (m + 1), S.eleven (a + 11 * (k + 1)) (b + 11 * (k + 1)) (n - 11 * (k + 1)) = S.eleven a b n + if n < 11 then 0 else D (a + 11) (b + 11) (n - 11 + 1)
    | succ m ih => rw [if_neg (by omega), ← ih _ _ _ (by omega)]; /-> ⊢ … = S.eleven a b n + ∑ gk ∈ range (m + 1), S.eleven (a + 11 + 11 * gk) (b + 11 + 11 * gk) (n - 11 - 11 * gk) -/ congr! 3 <;> omega
  generalize e : n + _ + _ = d at h
  --> d : ℕ;  e : n + 128 * a + 17179869184 * b = d;  h : genDesc (genBase 2 (40 * u + (l + 1)) + i) = d
  have : d % 128 = n ∧ d / 128 % 134217728 = a ∧ d / 17179869184 = b := by omega
  simp only [S.out_eq, S.size_eq, S.start_eq, if_pos hi, if_neg hi.not_ge, h, this, F]
  --> ⊢ post (genBase 2 (40 * u + (l + 1)) + i) (b + n) (S.eleven a b n + if n < 11 then 0 else S.eleven (a + 11) (b + 11) (n - 11) + if n < 22 then 0 else D (a + 22) (b + 22) (n - 22 + 1)) = …
  congr 1; change _ = D a b (n + 1)
  --> ⊢ … = D a b (n + 1)
  rw [s a b n 11, s (a + 11) _ _ 11, ← N, ← N]
  --> ⊢ … = S.eleven a b n + if n < 11 then 0 else S.eleven (a + 11) (b + 11) (n - 11) + if n - 11 < 11 then 0 else D (a + 11 + 11) (b + 11 + 11) (n - 11 - 11 + 1)
  simp only [show n - 11 < 11 ↔ n < 22 by omega, Nat.sub_sub]

noncomputable def fold (g : ℕ) (c x : ℕ → ℝ) (i : ℕ) : ℝ := ∑ k ∈ range (genKids (genAt (g + 1) + i)), x (genFirst (genAt (g + 1) + i) + k) * c k

/-- The levels in exact arithmetic, with the tabulated weights `tab` or the true ones `cof`. -/
noncomputable def flow (j : ℕ) (c : ℕ → ℕ → ℝ) (ξ : ℕ → ℝ) : ℕ → ℕ → ℝ
  | 0 => fun i => ξ (genPerm j i)
  | l + 1 => fold (8 * j + l) (c (8 * j + l)) (flow j c ξ l)

noncomputable def tab (j p g k : ℕ) : ℝ := sm (genCoef (genBase 1 g + genK g * (p / genCnt j (genCut (g + 1)) 8) + k))

noncomputable def cof (j p g k : ℕ) : ℝ := ∏ m ∈ Ico (genCut g) (genCut (g + 1)), co j p m (genNode g k m)

def Level (j l : ℕ) (x : ℕ → ℕ → ℕ → ℕ) (Z : ℕ → ℕ → ℝ) : Prop := ∀ p, 2 * p < genCnt j 0 8 → ∀ s < 2,
  ∀ i < genNodes (8 * j + l), Near (x (p / genCnt j (genCut (8 * j + l)) 8) s i) (flow j (tab j p) (Z s) l i) (genUlps j 0 l)

theorem ulps_succ (j h l) : genUlps j h (l + 1) = genUlps j h l + 2 +
    if h = 0 then 3 * genK (8 * j + l) / 2 else (genK (8 * j + l) + 49) * (15 * (genCut (8 * j + l + 1) - 1 - genCut (8 * j + l)) + 11) / 14 := by
  simp only [genUlps, sum_range_succ, add_assoc]

noncomputable def cell (x : ℕ → ℕ) (g p s i : ℕ) : ℕ := x (genSeat g + (genNodes g * (2 * p + s) + i))

noncomputable def dot (x : ℕ → ℕ) (g p s i : ℕ) : ℕ := ∑ k ∈ range (genKids (genAt (g + 1) + i)),
  genTerm (cell x g (p / genFan g) s (genFirst (genAt (g + 1) + i) + k)) (genCoef (genBase 1 g + genK g * p + k))

theorem row_spec (hp : p < genCnt j 0 8) : ∃ q s, 2 * q < genCnt j 0 8 ∧ s < 2 ∧ (if 2 * p < genCnt j 0 8 then 2 * p else 2 * (genCnt j 0 8 - 1 - p) + 1) = 2 * q + s ∧
    ∀ i, ve j 0 p i = (-1) ^ (s * ∑ m ∈ range 8, genExp j i m) * ve j 0 q i := by
  split
  --> h✝ : 2 * p < genCnt j 0 8  ⊢ ∃ q s, 2 * q < genCnt j 0 8 ∧ s < 2 ∧ 2 * p = 2 * q + s ∧ …
  · exact ⟨p, 0, by simpa⟩
  --> h✝ : ¬2 * p < genCnt j 0 8
  --> ⊢ ∃ q s, 2 * q < genCnt j 0 8 ∧ s < 2 ∧ 2 * (genCnt j 0 8 - 1 - p) + 1 = 2 * q + s ∧ …
  exact ⟨_, 1, by omega, one_lt_two, rfl, fun i => by rw [one_mul, ve_mirror]; /-> i : ℕ  ⊢ p + (genCnt j 0 8 - 1 - p) + 1 = genCnt j 0 8 -/ omega⟩

variable (R : _root_.Gen.Run.facts) (C : _root_.Gen.Coef.facts) (hj : j < genJobs)
include R hj

theorem level_ok (hl : l < 5) : genLevelOk j (8 * j + l) (genCnt j 0 (genCut (8 * j + l + 1)) / 2 + 1) := (R.1 j hj).2.2.2.2.2.2 l hl

theorem Level.congr {x y} (h : Level j (l + 1) x Z) (hl : l < 5)
    (e : ∀ p s i, 2 * p < genCnt j 0 (genCut (8 * j + l + 1)) → s < 2 → i < genNodes (8 * j + l + 1) → y p s i = x p s i) : Level j (l + 1) y Z :=
  fun p hp s hs i hi => e _ s i (quot_lt hp (Nat.zero_le _) (level_ok R hj hl).2.1) hs hi ▸ h p hp s hs i hi

theorem kids_le (hl : l < 5) (hi : i < genNodes (8 * j + l + 1)) : genFirst (genAt (8 * j + l + 1) + i) + genKids (genAt (8 * j + l + 1) + i) ≤ genNodes (8 * j + l) := by
  induction d : genNodes (8 * j + l + 1) - i generalizing i with
  --> d : genNodes (8 * j + l + 1) - i = 0
  | zero => omega
  --> ih : ∀ {i : ℕ}, i < genNodes (8 * j + l + 1) → genNodes (8 * j + l + 1) - i = n✝ → genFirst (genAt (8 * j + l + 1) + i) + genKids (genAt (8 * j + l + 1) + i) ≤ genNodes (8 * j + l)
  --> d : genNodes (8 * j + l + 1) - i = n✝ + 1
  | succ _ ih => have := @ih (i + 1); rw [((level_ok R hj hl).2.2.2.2.2.2.2.2 i hi).1]; /-> this : i + 1 < genNodes (8 * j + l + 1) → genNodes (8 * j + l + 1) - (i + 1) = n✝ → genFirst (genAt (8 * j + l + 1) + (i + 1)) + genKids (genAt (8 * j + l + 1) + (i + 1)) ≤ genNodes (8 * j + l)  ⊢ (if i + 1 < genNodes (8 * j + l + 1) then genFirst (genAt (8 * j + l + 1) + (i + 1)) else genNodes (8 * j + l)) ≤ genNodes (8 * j + l) -/ split <;> omega

theorem sum_kids (hl : l < 5) (f : ℕ → ℝ) : ∑ i ∈ range (genNodes (8 * j + l)), f i
    = ∑ i ∈ range (genNodes (8 * j + l + 1)), ∑ k ∈ range (genKids (genAt (8 * j + l + 1) + i)), f (genFirst (genAt (8 * j + l + 1) + i) + k) := by
  obtain ⟨-, -, -, -, -, -, pos, z, kid⟩ := level_ok R hj hl
  --> pos : 0 < genNodes (8 * j + l + 1);  z : genFirst (genAt (8 * j + l + 1) + 0) = 0
  --> kid : ∀ i < genNodes (8 * j + l + 1), genKidsOk (8 * j + l) i (genFirst (genAt (8 * j + l + 1) + i)) (genKids (genAt (8 * j + l + 1) + i))
  generalize 8 * j + l = g at *
  --> g : ℕ;  pos : 0 < genNodes (g + 1);  z : genFirst (genAt (g + 1) + 0) = 0
  --> kid : ∀ i < genNodes (g + 1), genKidsOk g i (genFirst (genAt (g + 1) + i)) (genKids (genAt (g + 1) + i))
  --> ⊢ ∑ i ∈ range (genNodes g), f i = ∑ i ∈ range (genNodes (g + 1)), ∑ k ∈ range (genKids (genAt (g + 1) + i)), f (genFirst (genAt (g + 1) + i) + k)
  have (n) (h : n ≤ genNodes (g + 1)) : ∑ i ∈ range (if n < genNodes (g + 1) then genFirst (genAt (g + 1) + n) else genNodes g), f i
      = ∑ i ∈ range n, ∑ k ∈ range (genKids (genAt (g + 1) + i)), f (genFirst (genAt (g + 1) + i) + k) := by
    induction n with
    --> h : 0 ≤ genNodes (g + 1)
    --> ⊢ ∑ i ∈ range (if 0 < genNodes (g + 1) then genFirst (genAt (g + 1) + 0) else genNodes g), f i = ∑ i ∈ range 0, …
    | zero => rw [if_pos pos, z]; /-> ⊢ ∑ i ∈ range 0, f i = … -/ rfl
    --> ih : n ≤ genNodes (g + 1) → ∑ i ∈ range (if n < genNodes (g + 1) then genFirst (genAt (g + 1) + n) else genNodes g), f i = ∑ i ∈ range n, ∑ k ∈ range (genKids (genAt (g + 1) + i)), f (genFirst (genAt (g + 1) + i) + k)
    --> h : n + 1 ≤ genNodes (g + 1)
    --> ⊢ ∑ i ∈ range (if n + 1 < genNodes (g + 1) then genFirst (genAt (g + 1) + (n + 1)) else genNodes g), f i = ∑ i ∈ range (n + 1), …
    | succ n ih => rw [sum_range_succ, ← ih (by omega), ← (kid n h).1, sum_range_add, if_pos (by omega)]
  rw [← this _ le_rfl, if_neg (lt_irrefl _)]

theorem flow_cof (hl : l ≤ 5) (p ξ) : ∑ i ∈ range (genNodes (8 * j + l)), flow j (cof j p) ξ l i * ∏ m ∈ Ico (genCut (8 * j + l)) 8, co j p m (genNode (8 * j + l) i m)
    = ∑ i ∈ range (genN j), ξ (genPerm j i) * ∏ m ∈ range 8, co j p m (genNode (8 * j) i m) := by
  induction l with
  --> hl : 0 ≤ 5
  --> ⊢ ∑ i ∈ range (genNodes (8 * j + 0)), flow j (cof j p) ξ 0 i * ∏ m ∈ Ico (genCut (8 * j + 0)) 8, co j p m (genNode (8 * j + 0) i m) = …
  | zero => rw [add_zero, (R.1 j hj).1, ← range_eq_Ico]; /-> ⊢ ∑ i ∈ range (genNodes (8 * j)), flow j (cof j p) ξ 0 i * … = ∑ i ∈ range (genN j), ξ (genPerm j i) * ∏ m ∈ range 8, co j p m (genNode (8 * j) i m) -/ rfl
  | succ l ih =>
  --> ih : l ≤ 5 → ∑ i ∈ range (genNodes (8 * j + l)), flow j (cof j p) ξ l i * ∏ m ∈ Ico (genCut (8 * j + l)) 8, co j p m (genNode (8 * j + l) i m) = ∑ i ∈ range (genN j), ξ (genPerm j i) * ∏ m ∈ range 8, co j p m (genNode (8 * j) i m)
  --> hl : l + 1 ≤ 5
  --> ⊢ ∑ i ∈ range (genNodes (8 * j + (l + 1))), flow j (cof j p) ξ (l + 1) i * ∏ m ∈ Ico (genCut (8 * j + (l + 1))) 8, co j p m (genNode (8 * j + (l + 1)) i m) = …
  obtain ⟨c, c8, -, -, -, -, -, -, kid⟩ := level_ok R hj hl
  --> c : genCut (8 * j + l) < genCut (8 * j + l + 1);  c8 : genCut (8 * j + l + 1) ≤ 8
  --> kid : ∀ i < genNodes (8 * j + l + 1), genKidsOk (8 * j + l) i (genFirst (genAt (8 * j + l + 1) + i)) (genKids (genAt (8 * j + l + 1) + i))
  simp only [← ih (Nat.le_of_lt hl), sum_kids R hj hl, flow, fold, cof, ← add_assoc, sum_mul, mul_assoc, ← prod_Ico_consecutive _ c.le c8]
  refine sum_congr rfl fun i hi => sum_congr rfl fun k hk => ?_
  --> i : ℕ;  hi : i ∈ range (genNodes (8 * j + l + 1));  k : ℕ
  --> hk : k ∈ range (genKids (genAt (8 * j + l + 1) + i))  ⊢ (long)
  have := (kid i (mem_range.1 hi)).2.2.2 k (mem_range.1 hk)
  --> this : ∀ m < 8, genNode (8 * j + l) (genFirst (genAt (8 * j + l + 1) + i) + k) m = if m < genCut (8 * j + l + 1) then genNode (8 * j + l) k m else genNode (8 * j + l + 1) i m
  --> ⊢ (long)
  congr! 4 with m hm m hm <;> rw [mem_Ico] at hm <;> rw [this m (by omega)] <;> split <;> omega

theorem flow_lin (I : _root_.Gen.Index.facts) (hl : l ≤ 5) (hi : i < genNodes (8 * j + l)) (c ξ) :
    flow j c ξ l i = ∑ n ∈ range (genN j), ξ n * flow j c (Pi.single n 1) l i := by
  induction l generalizing i with
  --> hl : 0 ≤ 5;  hi : i < genNodes (8 * j + 0)
  --> ⊢ flow j c ξ 0 i = ∑ n ∈ range (genN j), ξ n * flow j c (Pi.single n 1) 0 i
  | zero => simp [flow, Pi.single_apply, (I.2.1 j hj i hi).2.1]
  | succ l ih =>
  --> ih : ∀ {i : ℕ}, l ≤ 5 → i < genNodes (8 * j + l) → flow j c ξ l i = ∑ n ∈ range (genN j), ξ n * flow j c (Pi.single n 1) l i
  --> hl : l + 1 ≤ 5;  hi : i < genNodes (8 * j + (l + 1))
  --> ⊢ flow j c ξ (l + 1) i = ∑ n ∈ range (genN j), ξ n * flow j c (Pi.single n 1) (l + 1) i
  have := kids_le R hj hl hi
  --> this : genFirst (genAt (8 * j + l + 1) + i) + genKids (genAt (8 * j + l + 1) + i) ≤ genNodes (8 * j + l)
  simp only [flow, fold, mul_sum, sum_comm (s := range (genN j)), ← mul_assoc, ← sum_mul]
  --> ⊢ ∑ k ∈ range (genKids (genAt (8 * j + l + 1) + i)), flow j c ξ l (genFirst (genAt (8 * j + l + 1) + i) + k) * c (8 * j + l) k = ∑ x ∈ range (genKids (genAt (8 * j + l + 1) + i)), (∑ i_1 ∈ range (genN j), ξ i_1 * flow j c (Pi.single i_1 1) l (genFirst (genAt (8 * j + l + 1) + i) + x)) * c (8 * j + l) x
  exact sum_congr rfl fun k hk => by rw [mem_range] at hk; /-> k : ℕ;  hk : k < genKids (genAt (8 * j + l + 1) + i)  ⊢ … = (∑ i_1 ∈ range (genN j), ξ i_1 * flow j c (Pi.single i_1 1) l (… + k)) * c (8 * j + l) k -/ rw [ih] <;> omega

theorem fold_le (hl : l < 5) {c x a b} (h : nrm (range (genNodes (8 * j + l))) x ≤ a) (k : nrm (range (genK (8 * j + l))) c ≤ b) :
    nrm (range (genNodes (8 * j + l + 1))) (fold (8 * j + l) c x) ≤ a * b := by
  rw [← Real.sqrt_sq (le_trans (by positivity) (Tre.nrm_mul_le h k))]; apply Real.sqrt_le_sqrt
  --> ⊢ ∑ i ∈ range (genNodes (8 * j + l + 1)), fold (8 * j + l) c x i ^ 2 ≤ (a * b) ^ 2
  grw [← Tre.nrm_mul_le h k, mul_pow, nrm_sq, nrm_sq, sum_kids R hj hl, sum_mul]
  --> ⊢ … ≤ ∑ i ∈ range (genNodes (8 * j + l + 1)), (∑ k ∈ range (genKids (genAt (8 * j + l + 1) + i)), x (genFirst (genAt (8 * j + l + 1) + i) + k) ^ 2) * ∑ i ∈ range (genK (8 * j + l)), c i ^ 2
  gcongr with i hi
  --> i : ℕ;  hi : i ∈ range (genNodes (8 * j + l + 1))  ⊢ fold (8 * j + l) c x i ^ 2 ≤ …
  grw [fold, sum_mul_sq_le_sq_mul_sq]; gcongr
  --> ⊢ genKids (genAt (8 * j + l + 1) + i) ≤ genK (8 * j + l)
  exact ((level_ok R hj hl).2.2.2.2.2.2.2.2 i (mem_range.1 hi)).2.1

include C

theorem last_spec (hp : 2 * p < genCnt j 0 8) : letI i := 4096 * genOff (4 * (8 * j + 5) + 2) / 2 + p
    genLast i = genRest0 (genBase 1 (8 * j + 4) + genK (8 * j + 4) * p) (genKids (genAt (8 * j + 5))) ∧ ∀ c, genGaussAt c i = genGauss j c p := by
  obtain ⟨-, c, n, -, -, h, -⟩ := R.1 j hj
  --> c : genCut (8 * j + 5) = 8;  n : genNodes (8 * j + 5) = 1
  --> h : ∀ l < 6, genNodes (8 * j + l) * (genCnt j 0 (genCut (8 * j + l)) + 1) = genRoom (4 * (8 * j + l) + 2) ∧ 4096 * genOff (4 * (40 * (j / 5) + l) + 2) + genSeat (8 * j + l) = 4096 * genOff (4 * (8 * j + l) + 2) ∧ (j % 5 = 4 ∨ genSeat (8 * j + l) + genRoom (4 * (8 * j + l) + 2) ≤ min 134217728 (genSeat (40 * (j / 5) + l + 32)))
  have r : 2 * p < genRoom (4 * (8 * j + 5) + 2) := by rw [← (h 5 (by simp)).1, c, n]; /-> ⊢ 2 * p < 1 * (genCnt j 0 8 + 1) -/ omega
  have e (a) : 2 * (4096 * a / 2 + p) = 4096 * a + 2 * p := by omega
  simp [genLast, genGaussAt, e, owner C (by omega) r, r, divMod, genK, genBase]

theorem Level.next (I : _root_.Gen.Index.facts) (h : Level j l (cell x (8 * j + l)) Z) (hl : l < 5) : Level j (l + 1)
    (fun p s i => dot x (8 * j + l) p s i + genRest0 (genBase 1 (8 * j + l) + genK (8 * j + l) * p) (genKids (genAt (8 * j + l + 1) + i))) Z := by
  intro p hp s hs i hi
  --> p : ℕ;  hp : 2 * p < genCnt j 0 8;  s : ℕ;  hs : s < 2;  i : ℕ;  hi : i < genNodes (8 * j + (l + 1))
  --> ⊢ Near (… (p / genCnt j (genCut (8 * j + (l + 1))) 8) s i) (flow j (tab j p) (Z s) (l + 1) i) ↑(genUlps j 0 (l + 1))
  obtain ⟨c, c8, K, -, W, -, -, -, kid⟩ := level_ok R hj hl
  --> c : genCut (8 * j + l) < genCut (8 * j + l + 1);  c8 : genCut (8 * j + l + 1) ≤ 8
  --> K : genK (8 * j + l) ≤ 128
  --> W : ∀ p < genCnt j 0 (genCut (8 * j + l + 1)) / 2 + 1, 1024 + genSum (genBase 1 (8 * j + l) + genK (8 * j + l) * p) (genK (8 * j + l)) ≤ 18446744073709551615
  --> kid : ∀ i < genNodes (8 * j + l + 1), genKidsOk (8 * j + l) i (genFirst (genAt (8 * j + l + 1) + i)) (genKids (genAt (8 * j + l + 1) + i))
  obtain ⟨-, le, -⟩ := kid i hi
  --> le : genKids (genAt (8 * j + l + 1) + i) ≤ genK (8 * j + l)
  have := kids_le R hj hl hi; have := quot_lt hp (Nat.zero_le _) c8
  --> this✝ : genFirst (genAt (8 * j + l + 1) + i) + genKids (genAt (8 * j + l + 1) + i) ≤ genNodes (8 * j + l)
  --> this : 2 * (p / genCnt j (genCut (8 * j + l + 1)) 8) < genCnt j 0 (genCut (8 * j + l + 1))
  specialize W (p / genCnt j (genCut (8 * j + l + 1)) 8) (by omega)
  --> W : 1024 + genSum (genBase 1 (8 * j + l) + genK (8 * j + l) * (p / genCnt j (genCut (8 * j + l + 1)) 8)) (genK (8 * j + l)) ≤ 18446744073709551615
  simp only [genSum, ← add_assoc (8 * j), ulps_succ, if_true] at W ⊢
  --> W : 1024 + ∑ x ∈ range (genK (8 * j + l)), genCoef (genBase 1 (8 * j + l) + … + x) ≤ 18446744073709551615
  --> ⊢ Near (dot x (8 * j + l) (p / genCnt j (genCut (8 * j + l + 1)) 8) s i + genRest0 (genBase 1 (8 * j + l) + genK (8 * j + l) * (p / genCnt j (genCut (8 * j + l + 1)) 8)) …) (flow j (tab j p) (Z s) (l + 1) i) ↑(genUlps j 0 l + 2 + 3 * genK (8 * j + l) / 2)
  refine (near_dot (e := genUlps j 0 l) (le.trans K) (by grw [le, W]; simp) (by simp) fun k hk => ?_).mono (by norm_cast; /-> ⊢ genUlps j 0 l + 2 + 3 * genKids (genAt (8 * j + l + 1) + i) / 2 ≤ genUlps j 0 l + 2 + 3 * genK (8 * j + l) / 2 -/ omega)
  --> k : ℕ;  hk : k < genKids (genAt (8 * j + l + 1) + i)
  --> ⊢ Near (cell x (8 * j + l) (p / genCnt j (genCut (8 * j + l + 1)) 8 / genFan (8 * j + l)) s (genFirst (genAt (8 * j + l + 1) + i) + k)) (flow j (tab j p) (Z s) l (genFirst (genAt (8 * j + l + 1) + i) + k)) ↑(genUlps j 0 l)
  rw [genFan, show (8 * j + l) / 8 = j by omega, Nat.div_div_eq_div_mul, mul_comm (genCnt ..), cnt_mul j c.le c8]; /-> ⊢ Near (cell x (8 * j + l) (p / genCnt j (genCut (8 * j + l)) 8) s …) … ↑(genUlps j 0 l) -/ exact h p hp s hs _ (by omega)

theorem flow_tab (I : _root_.Gen.Index.facts) (hp : 2 * p < genCnt j 0 8) (hl : l ≤ 5) {ξ a} (h : nrm (range (genN j)) ξ = a) :
    nrm (range (genNodes (8 * j + l))) (flow j (tab j p) ξ l) ≤ a ∧
    nrm (range (genNodes (8 * j + l))) (flow j (tab j p) ξ l - flow j (cof j p) ξ l) ≤ a * genUlps j 1 l / 2 ^ 63 := by
  have a0 : 0 ≤ a := h ▸ Real.sqrt_nonneg _
  induction l with
  --> hl : 0 ≤ 5
  --> ⊢ nrm (range (genNodes (8 * j + 0))) (flow j (tab j p) ξ 0) ≤ a ∧ nrm (range (genNodes (8 * j + 0))) (flow j (tab j p) ξ 0 - flow j (cof j p) ξ 0) ≤ a * ↑(genUlps j 1 0) / 2 ^ 63
  | zero => exact ⟨((congrArg _ (sum_perm I hj (ξ · ^ 2))).trans h).le, by simp [flow, nrm]; /-> ⊢ 0 ≤ a * ↑(genUlps j 1 0) / 2 ^ 63 -/ positivity⟩
  | succ l ih =>
  --> ih : l ≤ 5 → nrm (range (genNodes (8 * j + l))) (flow j (tab j p) ξ l) ≤ a ∧ nrm (range (genNodes (8 * j + l))) (flow j (tab j p) ξ l - flow j (cof j p) ξ l) ≤ a * ↑(genUlps j 1 l) / 2 ^ 63
  --> hl : l + 1 ≤ 5
  --> ⊢ nrm (range (genNodes (8 * j + (l + 1)))) (flow j (tab j p) ξ (l + 1)) ≤ a ∧ nrm (range (genNodes (8 * j + (l + 1)))) (flow j (tab j p) ξ (l + 1) - flow j (cof j p) ξ (l + 1)) ≤ a * ↑(genUlps j 1 (l + 1)) / 2 ^ 63
  obtain ⟨A, B⟩ := ih (by omega)
  --> A : nrm (range (genNodes (8 * j + l))) (flow j (tab j p) ξ l) ≤ a
  --> B : nrm (range (genNodes (8 * j + l))) (flow j (tab j p) ξ l - flow j (cof j p) ξ l) ≤ a * ↑(genUlps j 1 l) / 2 ^ 63
  obtain ⟨c, c8, K, room, W, len, -⟩ := level_ok R hj hl
  --> c : genCut (8 * j + l) < genCut (8 * j + l + 1);  c8 : genCut (8 * j + l + 1) ≤ 8
  --> K : genK (8 * j + l) ≤ 128
  --> room : genK (8 * j + l) * (genCnt j 0 (genCut (8 * j + l + 1)) / 2 + 1) ≤ genRoom (4 * (8 * j + l) + 1)
  --> W : ∀ p < genCnt j 0 (genCut (8 * j + l + 1)) / 2 + 1, 1024 + genSum (genBase 1 (8 * j + l) + genK (8 * j + l) * p) (genK (8 * j + l)) ≤ 18446744073709551615
  --> len : ∀ k < genK (8 * j + l), ∀ m < 8, genNode (8 * j + l) k m < genLen j m
  obtain ⟨n, hn⟩ := Nat.exists_eq_add_of_lt c
  --> n : ℕ;  hn : genCut (8 * j + l + 1) = genCut (8 * j + l) + n + 1
  have U := cle (le_trans (by unfold genUlps; gcongr; omega) (R.1 j hj).2.2.2.1 : genUlps j 1 l ≤ _)
  --> U : ↑(genUlps j 1 l) ≤ ↑1000000
  have L := @fold_le j l R hj hl
  --> L : ∀ {c x : ℕ → ℝ} {a b : ℝ}, nrm (range (genNodes (8 * j + l))) x ≤ a → nrm (range (genK (8 * j + l))) c ≤ b → nrm (range (genNodes (8 * j + l + 1))) (fold (8 * j + l) c x) ≤ a * b
  have hg : (8 * j + l) / 8 = j := by omega
  simp only [← add_assoc (8 * j), ulps_succ, flow, one_ne_zero, if_false, show genCut (8 * j + l + 1) - 1 - genCut (8 * j + l) = n by omega]
  --> ⊢ nrm (range (genNodes (8 * j + l + 1))) (fold (8 * j + l) (tab j p (8 * j + l)) (flow j (tab j p) ξ l)) ≤ a ∧ nrm (range (genNodes (8 * j + l + 1))) (fold (8 * j + l) (tab j p (8 * j + l)) (flow j (tab j p) ξ l) - fold (8 * j + l) (cof j p (8 * j + l)) (flow j (cof j p) ξ l)) ≤ a * ↑(genUlps j 1 l + 2 + (genK (8 * j + l) + 49) * (15 * n + 11) / 14) / 2 ^ 63
  clear ih h; generalize 8 * j + l = g at *
  --> g : ℕ;  A : nrm (range (genNodes g)) (flow j (tab j p) ξ l) ≤ a
  --> B : nrm (range (genNodes g)) (flow j (tab j p) ξ l - flow j (cof j p) ξ l) ≤ a * ↑(genUlps j 1 l) / 2 ^ 63
  --> c : genCut g < genCut (g + 1);  c8 : genCut (g + 1) ≤ 8;  K : genK g ≤ 128
  --> room : genK g * (genCnt j 0 (genCut (g + 1)) / 2 + 1) ≤ genRoom (4 * g + 1)
  --> W : ∀ p < genCnt j 0 (genCut (g + 1)) / 2 + 1, 1024 + genSum (genBase 1 g + genK g * p) (genK g) ≤ 18446744073709551615
  --> len : ∀ k < genK g, ∀ m < 8, genNode g k m < genLen j m;  hn : genCut (g + 1) = genCut g + n + 1
  --> L : ∀ {c x : ℕ → ℝ} {a b : ℝ}, nrm (range (genNodes g)) x ≤ a → nrm (range (genK g)) c ≤ b → nrm (range (genNodes (g + 1))) (fold g c x) ≤ a * b
  --> hg : g / 8 = j
  --> ⊢ nrm (range (genNodes (g + 1))) (fold g (tab j p g) (flow j (tab j p) ξ l)) ≤ a ∧ nrm (range (genNodes (g + 1))) (fold g (tab j p g) (flow j (tab j p) ξ l) - fold g (cof j p g) (flow j (cof j p) ξ l)) ≤ a * ↑(genUlps j 1 l + 2 + (genK g + 49) * (15 * n + 11) / 14) / 2 ^ 63
  have P := quot_lt hp (Nat.zero_le _) c8
  --> P : 2 * (p / genCnt j (genCut (g + 1)) 8) < genCnt j 0 (genCut (g + 1))
  specialize W (p / genCnt j (genCut (g + 1)) 8) (by omega)
  --> W : 1024 + genSum (genBase 1 g + genK g * (p / genCnt j (genCut (g + 1)) 8)) (genK g) ≤ 18446744073709551615
  simp only [genSum] at W
  --> W : 1024 + ∑ x ∈ range (genK g), genCoef (genBase 1 g + … + x) ≤ 18446744073709551615
  have T : nrm (range (genK g)) (tab j p g) ≤ 1 := by
    grw [nrm, sum_congr rfl fun _ _ => (sq_abs _).symm, sum_sq_le_sq_sum_of_nonneg (by simp), Real.sqrt_sq (by positivity)]
    --> ⊢ ∑ i ∈ range (genK g), |tab j p g i| ≤ 1
    simp only [tab, sm, abs_div, abs_mul, abs_neg_one_pow, Nat.abs_cast, one_mul, ← sum_div]
    --> ⊢ (∑ i ∈ range (genK g), ↑(genCoef (genBase 1 g + genK g * (p / genCnt j (genCut (g + 1)) 8) + i))) / |2 ^ 64| ≤ 1
    apply cle at W; norm_num at W ⊢; /-> W : 1024 + ∑ x ∈ range (genK g), ↑(genCoef …) ≤ 18446744073709551615  ⊢ … / 18446744073709551616 ≤ 1 -/ linarith only [W]
  have D : nrm (range (genK g)) (fun k => tab j p g k - cof j p g k) ≤ (10 + 15 * n + 0.5) / 2 ^ 63 * ((genK g + 49) / 14) := by
    refine (Tre.nrm_const (by positivity) fun k hk => ?_).trans (mul_le_mul_of_nonneg_left (Real.sqrt_le_iff.2 ⟨by positivity, by linarith only [sq_nonneg (genK g - 49 : ℝ)]⟩) (by positivity))
    --> k : ℕ;  hk : k < genK g  ⊢ |tab j p g k - cof j p g k| ≤ (10 + 15 * ↑n + 0.5) / 2 ^ 63
    grw [← single_le_sum (fun _ _ => Nat.zero_le _) (mem_range.2 hk)] at W
    --> W : 1024 + genCoef (genBase 1 g + genK g * (p / genCnt j (genCut (g + 1)) 8) + k) ≤ 18446744073709551615
    have r : genK g * (p / genCnt j (genCut (g + 1)) 8) + k < genRoom (4 * g + 1) := by
      grw [← room, show p / _ ≤ genCnt j 0 (genCut (g + 1)) / 2 from (Nat.le_div_iff_mul_le two_pos).2 (mul_comm 2 _ ▸ P.le)]; /-> ⊢ genK g * (genCnt j 0 (genCut (g + 1)) / 2) + k < genK g * (genCnt j 0 (genCut (g + 1)) / 2 + 1) -/ linarith only [hk]
    unfold tab cof; rw [add_assoc _ _ k] at W ⊢
    --> W : 1024 + genCoef (genBase 1 g + (genK g * (p / genCnt j (genCut (g + 1)) 8) + k)) ≤ 18446744073709551615
    --> ⊢ |sm (genCoef (genBase 1 g + (genK g * (p / genCnt j (genCut (g + 1)) 8) + k))) - ∏ m ∈ Ico (genCut g) (genCut (g + 1)), co j p m (genNode g k m)| ≤ (10 + 15 * ↑n + 0.5) / 2 ^ 63
    simp only [genCoef, genBase, owner C (by omega) r, Nat.add_sub_cancel_left, if_pos r, divMod hk, hg] at W ⊢
    --> W : 1024 + genWeight (genModes j (genAt g + k) (genCut (g + 1) - 1) (p / genCnt j (genCut (g + 1)) 8) (genCut (g + 1) - 1 - genCut g)) ≤ 18446744073709551615
    --> ⊢ |sm (genWeight (genModes j (genAt g + k) (genCut (g + 1) - 1) (p / genCnt j (genCut (g + 1)) 8) (genCut (g + 1) - 1 - genCut g))) - …| ≤ (10 + 15 * ↑n + 0.5) / 2 ^ 63
    simp only [hn, Nat.add_sub_cancel, Nat.add_sub_cancel_left] at W ⊢
    --> W : 1024 + genWeight (genModes j (genAt g + k) (genCut g + n) (p / genCnt j (genCut g + n + 1) 8) n) ≤ 18446744073709551615
    --> ⊢ |sm (genWeight (genModes j (genAt g + k) (genCut g + n) (p / genCnt j (genCut g + n + 1) 8) n)) - ∏ x ∈ Ico (genCut g) (genCut g + n + 1), co j p x (genNode g k x)| ≤ (10 + 15 * ↑n + 0.5) / 2 ^ 63
    exact (modes_spec C I hj hp _ _ _ (by omega) (len k hk) (weight_lt.1 (by omega))).weight.2
  refine ⟨mul_one a ▸ L A T, (nrm_add (L A D) (L (c := cof j p g) B (nrm_add T (Tre.nrm_comm.trans_le D) (by simp))) (by simp [fold, mul_sub, sub_mul])).trans ?_⟩
  --> ⊢ a * ((10 + 15 * ↑n + 0.5) / 2 ^ 63 * ((↑(genK g) + 49) / 14)) + a * ↑(genUlps j 1 l) / 2 ^ 63 * (1 + (10 + 15 * ↑n + 0.5) / 2 ^ 63 * ((↑(genK g) + 49) / 14)) ≤ …
  have d := cle (Nat.lt_mul_div_succ ((genK g + 49) * (15 * n + 11)) (b := 14) (by simp)).le
  --> d : ↑((genK g + 49) * (15 * n + 11)) ≤ ↑(14 * ((genK g + 49) * (15 * n + 11) / 14 + 1))
  have m : (10 + 15 * n + 0.5 : ℝ) * (genK g + 49) * genUlps j 1 l ≤ 1e11 := by grw [U, K, show n ≤ 8 by omega]; /-> ⊢ (10 + 15 * ↑8 + 0.5) * (↑128 + 49) * ↑1000000 ≤ 1e11 -/ norm_num
  generalize _ * (_ + 11) / 14 = v at d ⊢
  --> v : ℕ;  d : ↑((genK g + 49) * (15 * n + 11)) ≤ ↑(14 * (v + 1))
  --> ⊢ … ≤ a * ↑(genUlps j 1 l + 2 + v) / 2 ^ 63
  push_cast at d ⊢; /-> d : (↑(genK g) + 49) * (15 * ↑n + 11) ≤ 14 * (↑v + 1)  ⊢ … ≤ a * (↑(genUlps j 1 l) + 2 + ↑v) / 2 ^ 63 -/ linear_combination a * (d + (genK g).cast_nonneg (α := ℝ) / 2 + m / 2 ^ 63) / 14 / 2 ^ 63 + (38.5 - 1e11 / 2 ^ 63) / 14 / 2 ^ 63 * a0

variable (h4 : j % 5 < 4)
include h4

theorem desc_spec (hl : l < 6) (hr : r ≤ genCnt j 0 (genCut (8 * j + l))) (hi : i < genNodes (8 * j + l)) :
    letI a := genSeat (8 * j + l) + (genNodes (8 * j + l) * r + i)
    a < 2 ^ 27 ∧ a < genSeat (40 * (j / 5) + l + 32) ∧ genDesc (genBase 2 (40 * (j / 5) + l) + a) = if l = 0 then genInput j r i else genDot (8 * j + l - 1) r i := by
  obtain ⟨a, b, c⟩ := (R.1 j hj).2.2.2.2.2.1 l hl
  --> a : genNodes (8 * j + l) * (genCnt j 0 (genCut (8 * j + l)) + 1) = genRoom (4 * (8 * j + l) + 2)
  --> b : 4096 * genOff (4 * (40 * (j / 5) + l) + 2) + genSeat (8 * j + l) = 4096 * genOff (4 * (8 * j + l) + 2)
  --> c : j % 5 = 4 ∨ genSeat (8 * j + l) + genRoom (4 * (8 * j + l) + 2) ≤ min 134217728 (genSeat (40 * (j / 5) + l + 32))
  have r : genNodes (8 * j + l) * r + i < genRoom (4 * (8 * j + l) + 2) := by grw [hr]; /-> ⊢ genNodes (8 * j + l) * genCnt j 0 (genCut (8 * j + l)) + i < genRoom (4 * (8 * j + l) + 2) -/ linarith
  --> ⊢ genSeat (8 * j + l) + (genNodes (8 * j + l) * r✝ + i) < 2 ^ 27 ∧ genSeat (8 * j + l) + (genNodes (8 * j + l) * r✝ + i) < genSeat (40 * (j / 5) + l + 32) ∧ genDesc (genBase 2 (40 * (j / 5) + l) + (genSeat (8 * j + l) + (genNodes (8 * j + l) * r✝ + i))) = if l = 0 then genInput j r✝ i else genDot (8 * j + l - 1) r✝ i
  refine ⟨by omega, by omega, ?_⟩
  --> ⊢ genDesc (genBase 2 (40 * (j / 5) + l) + (genSeat (8 * j + l) + (genNodes (8 * j + l) * r✝ + i))) = if l = 0 then genInput j r✝ i else genDot (8 * j + l - 1) r✝ i
  rw [← add_assoc, genBase, b]
  --> ⊢ genDesc (4096 * genOff (4 * (8 * j + l) + 2) + (genNodes (8 * j + l) * r✝ + i)) = …
  simp only [genDesc, genDot, owner C (by omega) r, Nat.add_sub_cancel_left, if_pos r, divMod hi, divMod (show l < 8 by omega)]

theorem stage_cell (S : genStage (j / 5) z l x post) (hl : l < 5) (hp : 2 * p < genCnt j 0 (genCut (8 * j + l + 1))) (hs : s < 2) (hi : i < genNodes (8 * j + l + 1)) :
    cell S.out (8 * j + (l + 1)) p s i = post (genBase 2 (8 * j + (l + 1)) + (genNodes (8 * j + (l + 1)) * (2 * p + s) + i))
      (genBase 1 (8 * j + l) + genK (8 * j + l) * p + (genKids (genAt (8 * j + l + 1) + i) - 1)) (dot x (8 * j + l) p s i) := by
  obtain ⟨-, a, b⟩ := desc_spec R C hj h4 (l := l + 1) (r := 2 * p + s) (by omega) (by rw [← add_assoc]; omega) hi
  --> a : genSeat (8 * j + (l + 1)) + (genNodes (8 * j + (l + 1)) * (2 * p + s) + i) < genSeat (40 * (j / 5) + (l + 1) + 32)
  --> b : genDesc (genBase 2 (40 * (j / 5) + (l + 1)) + (genSeat (8 * j + (l + 1)) + (genNodes (8 * j + (l + 1)) * (2 * p + s) + i))) = if l + 1 = 0 then genInput j (2 * p + s) i else genDot (8 * j + (l + 1) - 1) (2 * p + s) i
  obtain ⟨c, -, K, -, -, -, -, -, kid⟩ := level_ok R hj hl
  --> c : genCut (8 * j + l) < genCut (8 * j + l + 1);  K : genK (8 * j + l) ≤ 128
  --> kid : ∀ i < genNodes (8 * j + l + 1), genKidsOk (8 * j + l) i (genFirst (genAt (8 * j + l + 1) + i)) (genKids (genAt (8 * j + l + 1) + i))
  obtain ⟨-, le, pos, -⟩ := kid i hi
  --> le : genKids (genAt (8 * j + l + 1) + i) ≤ genK (8 * j + l)
  --> pos : 0 < genKids (genAt (8 * j + l + 1) + i)
  have := kids_le R hj hl hi; have := quot_lt hp (Nat.zero_le _) c.le
  --> this✝ : genFirst (genAt (8 * j + l + 1) + i) + genKids (genAt (8 * j + l + 1) + i) ≤ genNodes (8 * j + l)
  --> this : 2 * (p / genCnt j (genCut (8 * j + l)) (genCut (8 * j + l + 1))) < genCnt j 0 (genCut (8 * j + l))
  have m := (desc_spec R C hj h4 (l := l) (r := 2 * (p / genFan (8 * j + l)) + s) (i := genFirst (genAt (8 * j + l + 1) + i)) (by omega)
    (by simp only [genFan, divMod (show l < 8 by omega)]; omega) (by omega)).1
  --> m : genSeat (8 * j + l) + (genNodes (8 * j + l) * (2 * (p / genFan (8 * j + l)) + s) + genFirst (genAt (8 * j + l + 1) + i)) < 2 ^ 27
  simp only [l.succ_ne_zero, if_false, Nat.add_succ_sub_one, genDot, divMod hs] at b
  --> b : … = genKids (genAt (8 * j + l + 1) + i) - 1 + 128 * (genSeat (8 * j + l) + (genNodes (8 * j + l) * (2 * (p / genFan (8 * j + l)) + s) + genFirst (genAt (8 * j + l + 1) + i))) + 17179869184 * (4096 * genOff (4 * (8 * j + l) + 1) + genK (8 * j + l) * p)
  rw [cell, stage_out S a (by omega) m b, ← add_assoc, genBase, ((R.1 j hj).2.2.2.2.2.1 _ (by omega)).2.1, Nat.sub_add_cancel pos]
  simp only [dot, cell, genBase, add_assoc]

variable (I : _root_.Gen.Index.facts)
include I

theorem Level.stage (S : genStage (j / 5) z l x fun _ q v => v + genRest q) (h : Level j l (cell x (8 * j + l)) Z) (hl : l < 5 := by simp) :
    Level j (l + 1) (cell S.out (8 * j + (l + 1))) Z := (h.next R C hj I hl).congr R hj hl fun p s i hp hs hi => by
  --> ⊢ cell S.out (8 * j + (l + 1)) p s i = dot x (8 * j + l) p s i + genRest0 (genBase 1 (8 * j + l) + genK (8 * j + l) * p) (genKids (genAt (8 * j + l + 1) + i))
  obtain ⟨-, -, K, room, -, -, -, -, kid⟩ := level_ok R hj hl
  --> K : genK (8 * j + l) ≤ 128
  --> room : genK (8 * j + l) * (genCnt j 0 (genCut (8 * j + l + 1)) / 2 + 1) ≤ genRoom (4 * (8 * j + l) + 1)
  --> kid : ∀ i < genNodes (8 * j + l + 1), genKidsOk (8 * j + l) i (genFirst (genAt (8 * j + l + 1) + i)) (genKids (genAt (8 * j + l + 1) + i))
  obtain ⟨-, le, pos, -⟩ := kid i hi
  --> le : genKids (genAt (8 * j + l + 1) + i) ≤ genK (8 * j + l)
  --> pos : 0 < genKids (genAt (8 * j + l + 1) + i)
  obtain ⟨n, e⟩ := Nat.exists_eq_add_one.2 pos
  --> n : ℕ;  e : genKids (genAt (8 * j + l + 1) + i) = n + 1
  have r : genK (8 * j + l) * p + n < genRoom (4 * (8 * j + l) + 1) := by grw [show p ≤ genCnt j 0 (genCut (8 * j + l + 1)) / 2 by omega]; /-> ⊢ genK (8 * j + l) * (genCnt j 0 (genCut (8 * j + l + 1)) / 2) + n < genRoom (4 * (8 * j + l) + 1) -/ linarith
  rw [stage_cell R C hj h4 S hl hp hs hi, e, n.add_sub_cancel, add_assoc]
  --> ⊢ dot x (8 * j + l) p s i + genRest (genBase 1 (8 * j + l) + (genK (8 * j + l) * p + n)) = dot x (8 * j + l) p s i + genRest0 … (n + 1)
  simp only [genRest, genBase, owner C (by omega) r, Nat.add_sub_cancel_left, divMod (e ▸ le)]
  --> ⊢ dot x (8 * j + l) p s i + genRest0 (4096 * genOff (4 * (8 * j + l) + 1) + (genK (8 * j + l) * p + n) - n % 128) (n % 128 + 1) = dot x (8 * j + l) p s i + genRest0 (4096 * genOff (4 * (8 * j + l) + 1) + genK (8 * j + l) * p) (n + 1)
  congr 2 <;> omega

theorem level_zero {xi} (a : genA (j / 5) z xi) (h : ∀ i < genN j, xi (j % 5) i ≤ 2 ^ 61) : Level j 0 (cell a.x (8 * j + 0)) fun s i => (-1) ^ (s * ∑ m ∈ range 8, genExp j i m) * (xi (j % 5) i / 2 ^ 60 - 1) := fun p hp s hs i hi => by
  --> ⊢ Near (cell a.x (8 * j + 0) (p / genCnt j (genCut (8 * j + 0)) 8) s i) (flow j (tab j p) ((fun s i => (-1) ^ (s * ∑ m ∈ range 8, genExp j i m) * (↑(xi (j % 5) i) / 2 ^ 60 - 1)) s) 0 i) ↑(genUlps j 0 0)
  have c := (R.1 j hj).1
  --> c : genCut (8 * j) = 0
  · obtain ⟨-, l, d⟩ := desc_spec R C hj h4 (r := s) (by simp) (le_trans (by omega) (cnt_pos ..)) hi
    --> l : genSeat (8 * j + 0) + (genNodes (8 * j + 0) * s + i) < genSeat (40 * (j / 5) + 0 + 32)
    --> d : genDesc (genBase 2 (40 * (j / 5) + 0) + (genSeat (8 * j + 0) + (genNodes (8 * j + 0) * s + i))) = if 0 = 0 then genInput j s i else genDot (8 * j + 0 - 1) s i
    rw [p.div_eq_of_lt (by rw [add_zero, c]; omega), cell, mul_zero, zero_add, a.x_eq, if_pos l, ← add_zero (40 * _), d, if_pos rfl, genInput]
    --> ⊢ Near (let gd := j % 5 % 4 + 4 * ((s * ∑ m ∈ range 8, genExp j (genPerm j i) m) % 2) + 8 * genPerm j i; let gv := xi (gd % 4) (gd / 8); genFlip (if gv < 2305843009213693952 then 8 * gv else 18446744073709551615) (gd / 4)) … ↑(genUlps j 0 0)
    specialize h _ (I.2.1 j hj i hi).2.1
    --> h : xi (j % 5) (genPerm j i) ≤ 2 ^ 61
    dsimp only [flow]
    generalize s * _ = n; generalize genPerm j i = k at *; generalize e : _ + 8 * k = d
    --> n k : ℕ;  h : xi (j % 5) k ≤ 2 ^ 61;  d : ℕ;  e : j % 5 % 4 + 4 * (n % 2) + 8 * k = d
    --> ⊢ Near (genFlip (if xi (d % 4) (d / 8) < 2305843009213693952 then 8 * xi (d % 4) (d / 8) else 18446744073709551615) (d / 4)) ((-1) ^ n * (↑(xi (j % 5) k) / 2 ^ 60 - 1)) ↑(genUlps j 0 0)
    rw [show d % 4 = j % 5 by omega, show d / 8 = k by omega, neg_one_pow_eq_pow_mod_two, show n % 2 = d / 4 % 2 by omega, ← neg_one_pow_eq_pow_mod_two]
    --> ⊢ Near (genFlip (if xi (j % 5) k < 2305843009213693952 then 8 * xi (j % 5) k else 18446744073709551615) (d / 4)) ((-1) ^ (d / 4) * (↑(xi (j % 5) k) / 2 ^ 60 - 1)) ↑(genUlps j 0 0)
    generalize e : ite (xi (j % 5) k < _) _ _ = v
    --> v : ℕ
    --> e : (if xi (j % 5) k < 2305843009213693952 then 8 * xi (j % 5) k else 18446744073709551615) = v
    --> ⊢ Near (genFlip v (d / 4)) ((-1) ^ (d / 4) * (↑(xi (j % 5) k) / 2 ^ 60 - 1)) ↑(genUlps j 0 0)
    have := (show v ≤ 8 * xi (j % 5) k ∧ 8 * xi (j % 5) k ≤ v + 1 by split at e <;> omega).imp cle cle
    --> this : ↑v ≤ ↑(8 * xi (j % 5) k) ∧ ↑(8 * xi (j % 5) k) ≤ ↑(v + 1)
    refine Near.flip ⟨by split at e <;> omega, ?_⟩ _
    --> ⊢ |dec v - (↑(xi (j % 5) k) / 2 ^ 60 - 1)| ≤ ↑(genUlps j 0 0) / 2 ^ 63
    push_cast [abs_le, dec, genUlps, sum_range_zero] at this ⊢; /-> this : ↑v ≤ 8 * ↑(xi (j % 5) k) ∧ 8 * ↑(xi (j % 5) k) ≤ ↑v + 1  ⊢ -(1 / 2 ^ 63) ≤ (2 * ↑v + 1) / 2 ^ 64 - 1 - (↑(xi (j % 5) k) / 2 ^ 60 - 1) ∧ (2 * ↑v + 1) / 2 ^ 64 - 1 - (↑(xi (j % 5) k) / 2 ^ 60 - 1) ≤ 1 / 2 ^ 63 -/ constructor <;> linarith

theorem run_spec (X : _root_.Gen.Fix.facts) (hp : p < genCnt j 0 8) : ∃ δ, nrm (range (genN j)) δ ≤ genErr j 1 p / 2 ^ 40 ∧
    ∀ {u z xi} (a : genA u z xi), j / 5 = u → (∀ i < genN j, xi (j % 5) i ≤ 2 ^ 61) →
    |(a.out (genSlot j p) : ℝ) - 576460752303423488 - genScale j * field j 0 (fun i => xi (j % 5) i / 2 ^ 60 - 1) p|
      ≤ |∑ i ∈ range (genN j), (xi (j % 5) i / 2 ^ 60 - 1) * δ i| + genErr j 0 p / 2 ^ 40 := by
  obtain ⟨q, s, hq, hs, e, m⟩ := row_spec hp
  --> q s : ℕ;  hq : 2 * q < genCnt j 0 8;  hs : s < 2
  --> e : (if 2 * p < genCnt j 0 8 then 2 * p else 2 * (genCnt j 0 8 - 1 - p) + 1) = 2 * q + s
  --> m : ∀ (i : ℕ), ve j 0 p i = (-1) ^ (s * ∑ m ∈ range 8, genExp j i m) * ve j 0 q i
  obtain ⟨-, c, n, U, g, -⟩ := R.1 j hj
  --> c : genCut (8 * j + 5) = 8;  n : genNodes (8 * j + 5) = 1;  U : genUlps j 1 5 ≤ 1000000
  --> g : ∀ p < genCnt j 0 8 / 2 + 1, genEnv (4096 * genOff (4 * (8 * j + 5) + 2) / 2 + p) ≠ 1 ∧ genLength (4096 * genOff (4 * (8 * j + 5) + 2) / 2 + p) ≠ 1
  have L := last_spec R C hj hq
  --> L : genLast (4096 * genOff (4 * (8 * j + 5) + 2) / 2 + q) = genRest0 (genBase 1 (8 * j + 4) + genK (8 * j + 4) * q) (genKids (genAt (8 * j + 5))) ∧ ∀ (c : ℕ), genGaussAt c (4096 * genOff (4 * (8 * j + 5) + 2) / 2 + q) = genGauss j c q
  obtain ⟨ev, lt, W⟩ := gauss_spec C hj hq X two_pos (by simpa only [genEnv, L] using (g q (by omega)).1)
  --> ev : genGauss j 0 q % 2 = 0;  lt : genGauss j 0 q < 2 ^ 64
  --> W : |sm (genGauss j 0 q) - Real.exp (gauss j 0 q) / ∏ m ∈ range (8 - 8 * 0), genDamp (bk j q m)| ≤ (400 * ↑(genGauss j 0 q) / 2 ^ 64 + 11.5) / 2 ^ 63
  have E (h) (k : h < 2) : (genUlps j h 5 + h * 400) * genGauss j 0 q + 13 * 2 ^ 64 ≤ 2 ^ 28 * genErr j h p := by
    simp only [genErr, genLoss, e, divMod hs, divMod k, genEnv, L]
    --> ⊢ … ≤ 2 ^ 28 * (900000000000 + (genUlps j h 5 + h * 400) * (genGauss j 0 q / 268435456 + 1))
    linarith only [Nat.mul_le_mul_left (genUlps j h 5 + h * 400) (Nat.lt_mul_div_succ (genGauss j 0 q) (b := 268435456) (by simp)).le]
  let Z (ξ : ℕ → ℝ) (i) := (-1) ^ (s * ∑ m ∈ range 8, genExp j i m) * ξ i
  have V (ξ) : genScale j * field j 0 ξ p = 2 ^ 59 * (Real.exp (gauss j 0 q) / ∏ m ∈ range 8, genDamp (bk j q m)) * flow j (cof j q) (Z ξ) 5 0 := by
    have F := flow_cof R hj le_rfl q (Z ξ)
    --> F : ∑ i ∈ range (genNodes (8 * j + 5)), flow j (cof j q) (Z ξ) 5 i * ∏ m ∈ Ico (genCut (8 * j + 5)) 8, co j q m (genNode (8 * j + 5) i m) = ∑ i ∈ range (genN j), Z ξ (genPerm j i) * ∏ m ∈ range 8, co j q m (genNode (8 * j) i m)
    rw [n, c, sum_range_one, Ico_self, prod_empty, mul_one] at F
    --> F : flow j (cof j q) (Z ξ) 5 0 = …
    have : 0 < ∏ m ∈ range 8, genDamp (bk j q m) := by unfold genDamp; /-> ⊢ 0 < ∏ m ∈ range 8, Real.exp (-(↑(genLam (bk j q m)) / 72057594037927936)) -/ positivity
    rw [F, exp_gauss (C.2.2.2.2.1 j hj 0 two_pos).1, field, ← sum_perm I hj, Nat.cast_zero, zero_mul, mul_sum, mul_sum, Real.exp_zero]; congr! 1 with i hi
    --> i : ℕ;  hi : i ∈ range (genN j)
    --> ⊢ ↑(genScale j) * (ξ (genPerm j i) * ve j 0 p (genPerm j i)) = 2 ^ 59 * (↑(genScale j) / 2 ^ 59 * env j 0 q * 1 / ∏ m ∈ range 8, genDamp (bk j q m)) * (Z ξ (genPerm j i) * ∏ m ∈ range 8, co j q m (genNode (8 * j) i m))
    rw [m, ve_herm]; simp +contextual only [co, Z, prod_mul_distrib, fun m h => ((I.2.1 j hj i (mem_range.1 hi)).2.2 m (mem_range.1 h)).1]; /-> ⊢ ↑(genScale j) * (ξ (genPerm j i) * ((-1) ^ (s * ∑ x ∈ range 8, genNode (8 * j) i x) * (env j 0 q * ∏ x ∈ range 8, genHerm j x (arg j 0 q x) (genNode (8 * j) i x)))) = … * ((-1) ^ (s * ∑ x ∈ range 8, genNode (8 * j) i x) * ξ (genPerm j i) * ((∏ m ∈ range 8, genDamp (bk j q m)) * ∏ x ∈ range 8, genHerm j x (arg j 0 q x) (genNode (8 * j) i x))) -/ field_simp
  obtain ⟨δ, D⟩ : ∃ δ : ℕ → ℝ, ∀ ξ, ∑ i ∈ range (genN j), ξ i * δ i = flow j (tab j q) (Z ξ) 5 0 * (2 ^ 59 * sm (genGauss j 0 q)) - genScale j * field j 0 ξ p :=
    ⟨_, fun ξ => by rw [flow_lin R hj I le_rfl n.ge]; simp only [field, sum_mul, mul_sum _ _ (genScale j : ℝ), ← sum_sub_distrib, Z, mul_assoc, mul_left_comm _ (ξ _), ← mul_sub]; /-> ξ : ℕ → ℝ  ⊢ ∑ i ∈ range (genN j), ξ i * ?m.830 i = ∑ x ∈ range (genN j), ξ x * ((-1) ^ (s * ∑ m ∈ range 8, genExp j x m) * (flow j (tab j q) (Pi.single x 1) 5 0 * (2 ^ 59 * sm (genGauss j 0 q))) - ↑(genScale j) * ve j 0 p x) -/ rfl⟩
  have S : sm (genGauss j 0 q) = genGauss j 0 q / 2 ^ 64 := by rw [sm, neg_one_pow_eq_pow_mod_two, ev]; /-> ⊢ (-1) ^ 0 * ↑(genGauss j 0 q) / 2 ^ 64 = ↑(genGauss j 0 q) / 2 ^ 64 -/ simp
  refine ⟨δ, Tre.nrm_le (by positivity) fun ξ => ?_, ?_⟩
  --> ξ : ℕ → ℝ  ⊢ ∑ i ∈ range (genN j), ξ i * δ i ≤ nrm (range (genN j)) ξ * (↑(genErr j 1 p) / 2 ^ 40)
  · have F := flow_tab R C hj I hq le_rfl (ξ := Z ξ) (a := nrm (range (genN j)) ξ) (by simp [nrm, Z, mul_pow, pow_right_comm (-1 : ℝ) _ 2])
    --> F : nrm (range (genNodes (8 * j + 5))) (flow j (tab j q) (Z ξ) 5) ≤ nrm (range (genN j)) ξ ∧ nrm (range (genNodes (8 * j + 5))) (flow j (tab j q) (Z ξ) 5 - flow j (cof j q) (Z ξ) 5) ≤ nrm (range (genN j)) ξ * ↑(genUlps j 1 5) / 2 ^ 63
    have a0 : 0 ≤ nrm (range (genN j)) ξ := by positivity
    replace E := cle (E 1 one_lt_two); apply cle at U; apply cle at lt
    --> E : ↑((genUlps j 1 5 + 1 * 400) * genGauss j 0 q + 13 * 2 ^ 64) ≤ ↑(2 ^ 28 * genErr j 1 p)
    --> U : ↑(genUlps j 1 5) ≤ ↑1000000;  lt : ↑(genGauss j 0 q).succ ≤ ↑(2 ^ 64)
    generalize nrm _ ξ = a at F a0 ⊢
    --> a : ℝ;  F : … ≤ a ∧ … ≤ a * ↑(genUlps j 1 5) / 2 ^ 63;  a0 : 0 ≤ a
    --> ⊢ ∑ i ∈ range (genN j), ξ i * δ i ≤ a * (↑(genErr j 1 p) / 2 ^ 40)
    simp only [n, nrm, sum_range_one, Real.sqrt_sq_eq_abs, Pi.sub_apply, mul_zero, Nat.sub_zero, D, V, S] at F W ⊢
    --> F : |flow j (tab j q) (Z ξ) 5 0| ≤ a ∧ |flow j (tab j q) (Z ξ) 5 0 - flow j (cof j q) (Z ξ) 5 0| ≤ a * ↑(genUlps j 1 5) / 2 ^ 63
    --> W : |↑(genGauss j 0 q) / 2 ^ 64 - Real.exp (gauss j 0 q) / ∏ x ∈ range 8, genDamp (bk j q x)| ≤ …
    --> ⊢ flow j (tab j q) (Z ξ) 5 0 * (2 ^ 59 * (↑(genGauss j 0 q) / 2 ^ 64)) - 2 ^ 59 * (Real.exp (gauss j 0 q) / ∏ m ∈ range 8, genDamp (bk j q m)) * flow j (cof j q) (Z ξ) 5 0 ≤ a * (↑(genErr j 1 p) / 2 ^ 40)
    have K (x y w c : ℝ) : x * (2 ^ 59 * w) - 2 ^ 59 * c * y ≤ 2 ^ 59 * (|x| * |w - c| + |x - y| * (|w| + |w - c|)) := by
      grw [← abs_sub, ← abs_mul, ← abs_mul, ← le_abs_self, ← le_abs_self]; /-> ⊢ x * (2 ^ 59 * w) - 2 ^ 59 * c * y ≤ 2 ^ 59 * (x * (w - c) + (x - y) * (w - (w - c))) -/ linarith only []
    generalize genGauss j 0 q = w, genUlps j 1 5 = u, genErr j 1 p = b at F W E U lt ⊢; clear * - F W K a0 lt E U
    --> w u b : ℕ
    --> F : |flow j (tab j q) (Z ξ) 5 0| ≤ a ∧ |flow j (tab j q) (Z ξ) 5 0 - flow j (cof j q) (Z ξ) 5 0| ≤ a * ↑u / 2 ^ 63
    --> W : |↑w / 2 ^ 64 - …| ≤ (400 * ↑w / 2 ^ 64 + 11.5) / 2 ^ 63
    --> E : ↑((u + 1 * 400) * w + 13 * 2 ^ 64) ≤ ↑(2 ^ 28 * b);  U : ↑u ≤ ↑1000000;  lt : ↑w.succ ≤ ↑(2 ^ 64)
    --> ⊢ flow j (tab j q) (Z ξ) 5 0 * (2 ^ 59 * (↑w / 2 ^ 64)) - … ≤ a * (↑b / 2 ^ 40)
    grw [K, F.1, F.2, W, abs_of_nonneg (by positivity)]
    --> ⊢ 2 ^ 59 * (a * ((400 * ↑w / 2 ^ 64 + 11.5) / 2 ^ 63) + a * ↑u / 2 ^ 63 * (↑w / 2 ^ 64 + (400 * ↑w / 2 ^ 64 + 11.5) / 2 ^ 63)) ≤ a * (↑b / 2 ^ 40)
    push_cast at E U lt
    --> U : ↑u ≤ 1000000;  E : (↑u + 400) * ↑w + 239807672958224171008 ≤ 268435456 * ↑b
    --> lt : ↑w + 1 ≤ 18446744073709551616
    have : u * (400 * w / 2 ^ 64 + 11.5 : ℝ) ≤ 1.5 * 2 ^ 63 := by grw [U]; /-> ⊢ 1000000 * (400 * ↑w / 2 ^ 64 + 11.5) ≤ 1.5 * 2 ^ 63 -/ linarith only [lt]
    linear_combination a * (E / 2 ^ 68 + this / 2 ^ 67)
  --> ⊢ ∀ {u z : ℕ} {xi : ℕ → ℕ → ℕ} (a : genA u z xi), j / 5 = u → (∀ i < genN j, xi (j % 5) i ≤ 2 ^ 61) → |↑(a.out (genSlot j p)) - 576460752303423488 - ↑(genScale j) * field j 0 (fun i => ↑(xi (j % 5) i) / 2 ^ 60 - 1) p| ≤ |∑ i ∈ range (genN j), (↑(xi (j % 5) i) / 2 ^ 60 - 1) * δ i| + ↑(genErr j 0 p) / 2 ^ 40
  rintro _ z xi a rfl h
  --> z : ℕ;  xi : ℕ → ℕ → ℕ;  a : genA (j / 5) z xi;  h : ∀ i < genN j, xi (j % 5) i ≤ 2 ^ 61
  have N := ((((level_zero R C hj h4 I a h).stage R C hj h4 I a.s0).stage R C hj h4 I a.s1).stage R C hj h4 I a.s2).stage R C hj h4 I a.s3
    |>.next R C hj I (by simp) q hq s hs 0 n.ge
  --> N : Near ((fun p s i => dot a.s3.out (8 * j + (3 + 1)) p s i + genRest0 (genBase 1 (8 * j + (3 + 1)) + genK (8 * j + (3 + 1)) * p) (genKids (genAt (8 * j + (3 + 1) + 1) + i))) (q / genCnt j (genCut (8 * j + (3 + 1 + 1))) 8) s 0) (flow j (tab j q) ((fun s i => (-1) ^ (s * ∑ m ∈ range 8, genExp j i m) * (↑(xi (j % 5) i) / 2 ^ 60 - 1)) s) (3 + 1 + 1) 0) ↑(genUlps j 0 (3 + 1 + 1))
  have o := stage_cell R C hj h4 a.s4 (by simp) (c ▸ hq) hs (i := 0) n.ge
  --> o : cell a.s4.out (8 * j + (4 + 1)) q s 0 = (genMul (dot a.s3.out (8 * j + 4) q s 0 + genLast ((genBase 2 (8 * j + (4 + 1)) + (genNodes (8 * j + (4 + 1)) * (2 * q + s) + 0)) / 2)) (genEnv ((genBase 2 (8 * j + (4 + 1)) + (genNodes (8 * j + (4 + 1)) * (2 * q + s) + 0)) / 2)) + 8) / 16
  simp only [Nat.reduceAdd, add_assoc (8 * j), c, n, cnt_nil le_rfl, Nat.div_one, cell, one_mul, add_zero] at N o
  --> N : Near (dot a.s3.out (8 * j + 4) q s 0 + genRest0 (genBase 1 (8 * j + 4) + genK (8 * j + 4) * q) (genKids (genAt (8 * j + 5)))) (flow j (tab j q) (fun i => …) 5 0) ↑(genUlps j 0 5)
  --> o : a.s4.out (genSeat (8 * j + 5) + (2 * q + s)) = (genMul (dot a.s3.out (8 * j + 4) q s 0 + genLast ((genBase 2 (8 * j + 5) + (2 * q + s)) / 2)) (genEnv ((genBase 2 (8 * j + 5) + (2 * q + s)) / 2)) + 8) / 16
  rw [show (genBase 2 (8 * j + 5) + (2 * q + s)) / 2 = 4096 * genOff (4 * (8 * j + 5) + 2) / 2 + q by unfold genBase; omega] at o
  --> o : … = (genMul (dot a.s3.out (8 * j + 4) q s 0 + genLast (4096 * genOff (4 * (8 * j + 5) + 2) / 2 + q)) (genEnv (4096 * genOff (4 * (8 * j + 5) + 2) / 2 + q)) + 8) / 16
  simp only [a.out_eq, show genSlot j p = genSeat (8 * j + 5) + (2 * q + s) by simp only [genSlot, ← e]; rfl, o, genEnv, L, D]
  --> ⊢ |↑((genMul (dot a.s3.out (8 * j + 4) q s 0 + genRest0 (genBase 1 (8 * j + 4) + genK (8 * j + 4) * q) (genKids (genAt (8 * j + 5)))) (genGauss j 0 q) + 8) / 16) - 576460752303423488 - …| ≤ |flow j (tab j q) (Z fun i => ↑(xi (j % 5) i) / 2 ^ 60 - 1) 5 0 * (2 ^ 59 * sm (genGauss j 0 q)) - ↑(genScale j) * field j 0 (fun i => ↑(xi (j % 5) i) / 2 ^ 60 - 1) p| + ↑(genErr j 0 p) / 2 ^ 40
  have M := (N.mul (.refl lt) (by simp)).2
  --> M : |dec (genMul (dot a.s3.out (8 * j + 4) q s 0 + genRest0 (genBase 1 (8 * j + 4) + genK (8 * j + 4) * q) (genKids (genAt (8 * j + 5)))) (genGauss j 0 q)) - flow j (tab j q) (fun i => (-1) ^ (s * ∑ m ∈ range 8, genExp j i m) * (↑(xi (j % 5) i) / 2 ^ 60 - 1)) 5 0 * sm (genGauss j 0 q)| ≤ (↑(genUlps j 0 5) * ↑(genGauss j 0 q) / 2 ^ 64 + 0 + 4.5) / 2 ^ 63
  generalize genMul _ (genGauss j 0 q) = v at M ⊢
  --> v : ℕ;  M : |dec v - …| ≤ …  ⊢ |↑((v + 8) / 16) - 576460752303423488 - …| ≤ …
  grw [← sub_le_iff_le_add', abs_sub_abs_le_abs_sub]
  --> ⊢ |… - (… - …)| ≤ ↑(genErr j 0 p) / 2 ^ 40
  have := (show 16 * ((v + 8) / 16) ≤ v + 8 ∧ v ≤ 16 * ((v + 8) / 16) + 7 by omega).imp cle cle
  --> this : ↑(16 * ((v + 8) / 16)) ≤ ↑(v + 8) ∧ ↑v ≤ ↑(16 * ((v + 8) / 16) + 7)
  replace E := cle (E 0 two_pos)
  --> E : ↑((genUlps j 0 5 + 0 * 400) * genGauss j 0 q + 13 * 2 ^ 64) ≤ ↑(2 ^ 28 * genErr j 0 p)
  generalize genGauss j 0 q = w, genUlps j 0 5 = u, genErr j 0 p = b at E M ⊢
  --> w u b : ℕ;  E : ↑((u + 0 * 400) * w + 13 * 2 ^ 64) ≤ ↑(2 ^ 28 * b)
  --> M : |dec v - … * sm w| ≤ (↑u * ↑w / 2 ^ 64 + 0 + 4.5) / 2 ^ 63
  --> ⊢ |… - (… * (2 ^ 59 * sm w) - …)| ≤ ↑b / 2 ^ 40
  push_cast [abs_le, dec, Z] at this E M ⊢; /-> this : 16 * ↑((v + 8) / 16) ≤ ↑v + 8 ∧ ↑v ≤ 16 * ↑((v + 8) / 16) + 7;  E : (↑u + 0) * ↑w + 239807672958224171008 ≤ 268435456 * ↑b;  M : -((↑u * ↑w / 2 ^ 64 + 0 + 4.5) / 2 ^ 63) ≤ (2 * ↑v + 1) / 2 ^ 64 - 1 - … ∧ (2 * ↑v + 1) / 2 ^ 64 - 1 - flow j (tab j q) (fun i => (-1) ^ (s * ∑ m ∈ range 8, genExp j i m) * (↑(xi (j % 5) i) / 2 ^ 60 - 1)) 5 0 * sm w ≤ …  ⊢ (long) -/ constructor <;> linarith only [this, E, M]

end Cb.Gen
end

section -- Gen.Stein
noncomputable section
namespace Cb.Gen
open Finset Numerics Cb.Eng

variable {j p i m k t : ℕ} {xi : ℕ → ℕ}

def fac (j m p i t : ℕ) : ℝ := if t = 8 then genBeta j m p else genFactor j m t (if t < 8 then 0 else genExp j i (16 - t))

def pre (j p m : ℕ) : ℕ := p / genCnt j (max 4 (m + 1)) 8

theorem pre_lt (hp : p < genCnt j 4 8) (hm : m < 8) : pre j p m < genCnt j 4 (m + 1) := by
  simpa [genCnt, pre, show max 4 (m + 1) - 4 = m - 3 by omega] using quot_lt (c := 1) (by simpa) (le_max_left 4 (m + 1)) (by omega)

theorem L_tri (s) (h : k ≤ m) : genL s j m k = if k = m then 1 else 0 := by
  induction s generalizing m <;> rw [genL] <;> grind

theorem envR_eq : genEnvR j t p = env j t p := rfl

theorem unit_eq : genUnit (genAt (8 * j + 6) + i) = (√(fact (idx j i)))⁻¹ / 1152921504606846976 := by
  simp [genUnit, genRootB, prod_range, fact, idx, genExp, Real.sqrt_prod]

theorem block_mono : Monotone (genBlock j) := fun _ _ _ => by unfold genBlock; /-> ⊢ ∑ k ∈ range x✝², genCnt j 4 (k + 1) * genFree j k ≤ ∑ k ∈ range x✝¹, genCnt j 4 (k + 1) * genFree j k -/ gcongr

theorem pos_lt (hp : p < genCnt j 4 (m + 1)) (hi : i < genFree j m) : genPos j m p i < genBlock j (m + 1) := by
  have : genFree j m - 1 - i < genFree j m := by omega
  simp only [genPos, genBlock, sum_range_succ]; /-> ⊢ ∑ k ∈ range m, genCnt j 4 (k + 1) * genFree j k + (genFree j m * p + (genFree j m - 1 - i)) < ∑ k ∈ range m, genCnt j 4 (k + 1) * genFree j k + genCnt j 4 (m + 1) * genFree j m -/ nlinarith

variable (I : _root_.Gen.Index.facts) (hj : j < genJobs) (B : _root_.Gen.B.facts)
include hj

include I in
theorem sum_up {f g : ℕ → ℝ} (hk : k < 8) (hf : ∀ i < genN j, genUp j k i = genN j → f i = 0) (hg : ∀ i, genExp j i k = 0 ∧ genDn j k i = genN j → g i = 0)
    (h : ∀ i, genExp j i k = genExp j (genDn j k i) k + 1 → genUp j k (genDn j k i) = i → g i = f (genDn j k i)) :
    ∑ i ∈ range (genN j), g i = ∑ i ∈ range (genN j), f i := by
  lift k to Fin 8 using hk
  --> k : Fin 8;  hf : ∀ i < genN j, genUp j (↑k) i = genN j → f i = 0
  --> hg : ∀ (i : ℕ), genExp j i ↑k = 0 ∧ genDn j (↑k) i = genN j → g i = 0
  --> h : ∀ (i : ℕ), genExp j i ↑k = genExp j (genDn j (↑k) i) ↑k + 1 → genUp j (↑k) (genDn j (↑k) i) = i → g i = f (genDn j (↑k) i)
  have D (i) (hi : i < genN j) := dn_spec I hj hi k.2
  --> D : ∀ i < genN j, genExp j i ↑k = 0 ∧ genDn j (↑k) i = genN j ∨ genExp j i ↑k ≠ 0 ∧ genDn j (↑k) i < i ∧ genUp j (↑k) (genDn j (↑k) i) = i
  have E (i) (hi : i < genN j) (z : genExp j i k ≠ 0) : genExp j i k = genExp j (genDn j k i) k + 1 := by simpa [idx] using congrFun (idx_dn I hj hi k z) k
  refine sum_bij_ne_zero (fun i _ _ => genDn j k i) (by grind) (by grind) (fun i hi z => ?_) (by grind)
  --> i : ℕ;  hi : i ∈ range (genN j);  z : f i ≠ 0
  --> ⊢ ∃ a, ∃ (_ : a ∈ range (genN j)) (_ : g a ≠ 0), genDn j (↑k) a = i
  obtain ⟨l, e⟩ := (up_spec I hj (mem_range.1 hi) k).resolve_right (z <| hf i (mem_range.1 hi) ·)
  --> l : genUp j (↑k) i < genN j;  e : idx j (genUp j (↑k) i) = idx j i + unit k
  have n : idx j (genUp j k i) k ≠ 0 := by simp [e]
  obtain ⟨-, a, b⟩ := (D _ l).resolve_left (n ·.1)
  --> a : genDn j (↑k) (genUp j (↑k) i) < genUp j (↑k) i
  --> b : genUp j (↑k) (genDn j (↑k) (genUp j (↑k) i)) = genUp j (↑k) i
  have := idx_inj I hj (mem_range.2 (a.trans l)) hi (add_right_cancel ((idx_dn I hj l k n).symm.trans e))
  --> this : genDn j (↑k) (genUp j (↑k) i) = i
  exact ⟨_, mem_range.2 l, by rwa [h _ (E _ l n) b, this], this⟩

include B

theorem L_clear (s) (hs : s ≤ 4) {x} (h : m < x) (l : x < 8) (k : 8 ≤ x + s) (r : genR j x ≠ 0) : ∑ l ∈ range 8, genL s j m l * genYB j l x = 0 := by
  induction s generalizing m with
  --> hs : 0 ≤ 4;  k : 8 ≤ x + 0  ⊢ ∑ l ∈ range 8, genL 0 j m l * genYB j l x = 0
  | zero => omega
  | succ s ih =>
  --> ih : ∀ {m : ℕ}, s ≤ 4 → m < x → 8 ≤ x + s → ∑ l ∈ range 8, genL s j m l * genYB j l x = 0
  --> hs : s + 1 ≤ 4;  k : 8 ≤ x + (s + 1)  ⊢ ∑ l ∈ range 8, genL (s + 1) j m l * genYB j l x = 0
  simp only [genL.eq_1 (s + 1), s.succ_ne_zero, if_false, Nat.add_sub_cancel, sub_mul, sum_sub_distrib, mul_assoc, ← mul_sum, Nat.reduceSubDiff]
  --> ⊢ ∑ x_1 ∈ range 8, genL s j m x_1 * genYB j x_1 x - (if m < 7 - s ∧ genR j (7 - s) ≠ 0 then (∑ x ∈ range 8, genL s j m x * genYB j x (7 - s)) / ∑ x ∈ range 8, genL s j (7 - s) x * genYB j x (7 - s) else 0) * ∑ i ∈ range 8, genL s j (7 - s) i * genYB j i x = 0
  obtain rfl | k : x = 7 - s ∨ 8 ≤ x + s := by omega
  --> ⊢ ∑ x ∈ range 8, genL s j m x * genYB j x (7 - s) - … * ∑ i ∈ range 8, genL s j (7 - s) i * genYB j i (7 - s) = 0
  · rw [if_pos ⟨h, r⟩, div_mul_cancel₀ _ ((B.1 j hj s hs).resolve_left r), sub_self]
  rw [ih, ih, mul_zero, sub_self] <;> omega

theorem beta_eq (hp : p < genCnt j 4 8) (hm : m < 8) : genBeta j m (pre j p m) = ∑ k ∈ range 8, genL 4 j m k * arg j 1 p k := by
  simp only [arg, mul_sum, ← mul_assoc, ← genYB.eq_1]
  --> ⊢ genBeta j m (pre j p m) = ∑ x ∈ range 8, ∑ x_1 ∈ range 8, genL 4 j m x * genYB j x x_1 * var j 1 p x_1
  rw [sum_comm, sum_range_add _ 4 4, sum_eq_zero (s := range 4) fun x h => by simp [var, (mem_range.1 h).not_ge], zero_add, genBeta, if_pos (pre_lt hp hm)]
  --> ⊢ ∑ x ∈ range (m - 3), (∑ k ∈ range 8, genL 4 j m k * genYB j k (4 + x)) * genVar j (pre j p m) (m + 1) (4 + x) = ∑ x ∈ range 4, ∑ x_1 ∈ range 8, genL 4 j m x_1 * genYB j x_1 (4 + x) * var j 1 p (4 + x)
  simp only [← sum_mul, var, le_self_add, if_true]
  --> ⊢ … = ∑ x ∈ range 4, (∑ i ∈ range 8, genL 4 j m i * genYB j i (4 + x)) * genVar j p 8 (4 + x)
  refine sum_subset_zero_on_sdiff (by grind) (fun x h => ?_) fun x h => by rw [pre, max_eq_right, var_quot] <;> grind
  --> x : ℕ;  h : x ∈ range 4 \ range (m - 3)
  --> ⊢ (∑ i ∈ range 8, genL 4 j m i * genYB j i (4 + x)) * genVar j p 8 (4 + x) = 0
  by_cases r : genR j (4 + x) = 0
  --> r : genR j (4 + x) = 0
  · simp [genVar, genSub, cnt_one, r, Nat.mod_one]
  --> r : ¬genR j (4 + x) = 0
  rw [L_clear hj B, zero_mul] <;> grind

theorem q_rec (b : genB j xi) (hm : m < 8) (hp : p < genCnt j 4 (m + 1)) (hi : i < genFree j m) : b.q (genPos j m p i)
    = (if m = 0 then (xi i - 1152921504606846976) * genUnit (genAt (8 * j + 6) + i) else b.q (genPos j (m - 1) (p / genStep j m) i))
      + ∑ t ∈ Ico (m + 1) 17, fac j m p i t * if genSrc j m i t < genFree j m then b.q (genPos j m p (genSrc j m i t)) else 0 := by
  have F := (B.2.1 j hj).2.2
  obtain ⟨-, -, -, u, v, S⟩ := (F m hm).2.2 i (hi.trans_le (F m hm).2.1)
  --> u : m + genSpan (genAt (8 * j + 6) + i) m 0 < 8;  v : genSpan (genAt (8 * j + 6) + i) m 1 ≤ 9
  --> S : ∀ t_0 < 17, t_0 ≤ m ∨ genFree j m ≤ genSrc j m i t_0 ∨ i < genSrc j m i t_0 ∧ 8 ≤ t_0 + genSpan (genAt (8 * j + 6) + i) m 0 ∧ t_0 < 8 + genSpan (genAt (8 * j + 6) + i) m 1
  have w (n) (h : m ≤ n) : genWhich j (genPos j m p i) n = m := by
    have := pos_lt hp hi; have : genBlock j m ≤ genPos j m p i := le_self_add
    induction n with rw [genWhich]
    --> h : m ≤ 0
    --> ⊢ (if 0 = 0 then 0 else if genBlock j 0 ≤ genPos j m p i then 0 else genWhich j (genPos j m p i) (0 - 1)) = m
    | zero => simp; /-> ⊢ 0 = m -/ omega
    --> ih : m ≤ n → genWhich j (genPos j m p i) n = m;  h : m ≤ n + 1
    --> ⊢ (if n + 1 = 0 then 0 else if genBlock j (n + 1) ≤ genPos j m p i then n + 1 else genWhich j (genPos j m p i) (n + 1 - 1)) = m
    | succ n ih => have := @block_mono j (m + 1) (n + 1); clear F S; /-> this : m + 1 ≤ n + 1 → genBlock j (m + 1) ≤ genBlock j (n + 1) -/ grind
  have d : genPos j m p i - genBlock j m = _ := Nat.add_sub_cancel_left ..
  --> d : genPos j m p i - genBlock j m = genFree j m * p + (genFree j m - 1 - i)
  have l (h : m ≠ 0) : genPos j (m - 1) (p / genStep j m) i < genPos j m p i := by
    obtain ⟨m, rfl⟩ := Nat.exists_eq_add_one_of_ne_zero h
    --> hm : m + 1 < 8;  hp : p < genCnt j 4 (m + 1 + 1);  hi : i < genFree j (m + 1)
    --> u : m + 1 + genSpan (genAt (8 * j + 6) + i) (m + 1) 0 < 8
    --> v : genSpan (genAt (8 * j + 6) + i) (m + 1) 1 ≤ 9
    --> S : ∀ t_0 < 17, t_0 ≤ m + 1 ∨ genFree j (m + 1) ≤ genSrc j (m + 1) i t_0 ∨ i < genSrc j (m + 1) i t_0 ∧ 8 ≤ t_0 + genSpan (genAt (8 * j + 6) + i) (m + 1) 0 ∧ t_0 < 8 + genSpan (genAt (8 * j + 6) + i) (m + 1) 1
    --> w : ∀ (n : ℕ), m + 1 ≤ n → genWhich j (genPos j (m + 1) p i) n = m + 1
    --> d : genPos j (m + 1) p i - genBlock j (m + 1) = genFree j (m + 1) * p + (genFree j (m + 1) - 1 - i)
    --> h : m + 1 ≠ 0  ⊢ genPos j (m + 1 - 1) (p / genStep j (m + 1)) i < genPos j (m + 1) p i
    refine (pos_lt (m := m) (Nat.div_lt_of_lt_mul (hp.trans_eq ?_)) (hi.trans_le (F m (by omega)).1)).trans_le le_self_add
    --> ⊢ genCnt j 4 (m + 1 + 1) = genStep j (m + 1) * genCnt j 4 (m + 1)
    unfold genStep; split
    --> h✝ : 4 ≤ m + 1  ⊢ genCnt j 4 (m + 1 + 1) = genCnt j (m + 1) (m + 1 + 1) * genCnt j 4 (m + 1)
    · rw [mul_comm, cnt_mul] <;> omega
    --> h✝ : ¬4 ≤ m + 1  ⊢ genCnt j 4 (m + 1 + 1) = 1 * genCnt j 4 (m + 1)
    rw [cnt_nil, cnt_nil] <;> omega
  rw [b.q_eq]
  simp only [w 7 (by omega), d, divMod (show genFree j m - 1 - i < genFree j m by omega), Nat.sub_sub_self (Nat.le_sub_one_of_lt hi)]
  rw [ite_congr rfl (fun _ => rfl) fun h => if_pos (l h), ← ite_add]
  congr 1
  generalize genSpan _ m 0 = x at *; generalize genSpan _ m 1 = y at *
  --> x : ℕ;  u : m + x < 8;  y : ℕ;  v : y ≤ 9
  --> S : ∀ t_0 < 17, t_0 ≤ m ∨ genFree j m ≤ genSrc j m i t_0 ∨ i < genSrc j m i t_0 ∧ 8 ≤ t_0 + x ∧ t_0 < 8 + y
  --> ⊢ (∑ x_1 ∈ range (x + y), if genPos j m p i + i - genSrc j m i (8 - x + x_1) < genPos j m p i then if genFree j m ≤ genSrc j m i (8 - x + x_1) then 0 else if 8 - x + x_1 = 8 then genBeta j m p * b.q (genPos j m p i + i - genSrc j m i (8 - x + x_1)) else genFactor j m (8 - x + x_1) (if 8 - x + x_1 < 8 then 0 else genExp j i (16 - (8 - x + x_1))) * b.q (genPos j m p i + i - genSrc j m i (8 - x + x_1)) else 0) = …
  rw [← sum_subset (Ico_subset_Ico (a₁ := 8 - x) (b₁ := 8 + y) (by omega) (by omega)) fun t h k => by
    --> t : ℕ;  h : t ∈ Ico (m + 1) 17;  k : t ∉ Ico (8 - x) (8 + y)
    --> ⊢ (fac j m p i t * if genSrc j m i t < genFree j m then b.q (genPos j m p (genSrc j m i t)) else 0) = 0
    have := S t; rw [mem_Ico] at h k; rw [if_neg (by omega), mul_zero], sum_Ico_eq_sum_range]
  --> ⊢ … = ∑ k ∈ range (8 + y - (8 - x)), fac j m p i (8 - x + k) * if genSrc j m i (8 - x + k) < genFree j m then b.q (genPos j m p (genSrc j m i (8 - x + k))) else 0
  refine sum_congr (congrArg _ (by omega)) fun t ht => ?_
  --> t : ℕ;  ht : t ∈ range (8 + y - (8 - x))  ⊢ (long)
  specialize S (8 - x + t); rw [mem_range] at ht
  --> S : 8 - x + t < 17 → 8 - x + t ≤ m ∨ genFree j m ≤ genSrc j m i (8 - x + t) ∨ i < genSrc j m i (8 - x + t) ∧ 8 ≤ 8 - x + t + x ∧ 8 - x + t < 8 + y
  --> ht : t < 8 + y - (8 - x)  ⊢ (long)
  generalize genSrc .. = s at *
  --> s : ℕ
  --> S : 8 - x + t < 17 → 8 - x + t ≤ m ∨ genFree j m ≤ s ∨ i < s ∧ 8 ≤ 8 - x + t + x ∧ 8 - x + t < 8 + y
  --> ⊢ (if genPos j m p i + i - s < genPos j m p i then if genFree j m ≤ s then 0 else if 8 - x + t = 8 then genBeta j m p * b.q (genPos j m p i + i - s) else genFactor j m (8 - x + t) (if 8 - x + t < 8 then 0 else genExp j i (16 - (8 - x + t))) * b.q (genPos j m p i + i - s) else 0) = fac j m p i (8 - x + t) * if s < genFree j m then b.q (genPos j m p s) else 0
  by_cases h : s < genFree j m
  --> h : s < genFree j m
  · rw [if_pos (by unfold genPos; omega), if_neg h.not_ge, if_pos h, fac, ite_mul]; /-> ⊢ (if 8 - x + t = 8 then … else …) = if 8 - x + t = 8 then genBeta j m p * b.q (genPos j m p s) else genFactor j m (8 - x + t) (if 8 - x + t < 8 then 0 else genExp j i (16 - (8 - x + t))) * b.q (genPos j m p s) -/ rw [show genPos j m p i + i - s = genPos j m p s by unfold genPos; /-> ⊢ genBlock j m + (genFree j m * p + (genFree j m - 1 - i)) + i - s = genBlock j m + (genFree j m * p + (genFree j m - 1 - s)) -/ omega]
  --> h : ¬s < genFree j m
  simp [h, not_lt.1 h]

include I

theorem stein_sum (hp : p < genCnt j 4 8) (hm : m < 8) {Q : ℕ → ℝ} (z : ∀ i ≥ genFree j m, Q i = 0) :
    ∑ i ∈ range (genN j), (∑ t ∈ range 17, fac j m (pre j p m) i t * Q (genSrc j m i t)) * mom j 1 p i = 0 := by
  obtain ⟨-, l, S⟩ := (B.2.1 j hj).2.2 m hm
  --> l : genFree j m ≤ genN j
  have N : Q (genUp j m (genN j)) = 0 := by rw [up_N I hj hm, z _ l]
  have e (f : ℕ → ℝ) : ∑ t ∈ range 17, f t = f 8 + ∑ k ∈ range 8, (f k + f (16 - k)) := by simp [sum_range_succ]; /-> ⊢ f 0 + f 1 + f 2 + f 3 + f 4 + f 5 + f 6 + f 7 + f 8 + f 9 + f 10 + f 11 + f 12 + f 13 + f 14 + f 15 + f 16 = f 8 + (f 0 + f 16 + (f 1 + f 15) + (f 2 + f 14) + (f 3 + f 13) + (f 4 + f 12) + (f 5 + f 11) + (f 6 + f 10) + (f 7 + f 9)) -/ ring
  simp only [sum_mul]
  --> ⊢ ∑ x ∈ range (genN j), ∑ i ∈ range 17, fac j m (pre j p m) x i * Q (genSrc j m x i) * mom j 1 p x = 0
  rw [sum_comm, e, sum_congr (s₁ := range 8) rfl (g := fun k => ∑ i ∈ range (genN j), Q (genUp j m i) * -(genL 4 j m k * mom j 1 p (genUp j k i))
    + ∑ i ∈ range (genN j), Q (genUp j m i) * ((∑ x ∈ range 8, genL 4 j m x * engA (genE j) 1 (j % 5) x k) * genExp j i k * mom j 1 p (genDn j k i))) fun k hk => ?_]
  --> ⊢ ∑ x ∈ range (genN j), fac j m (pre j p m) x 8 * Q (genSrc j m x 8) * mom j 1 p x + ∑ k ∈ range 8, (∑ i ∈ range (genN j), Q (genUp j m i) * -(genL 4 j m k * mom j 1 p (genUp j k i)) + ∑ i ∈ range (genN j), Q (genUp j m i) * ((∑ x ∈ range 8, genL 4 j m x * engA (genE j) 1 (j % 5) x k) * ↑(genExp j i k) * mom j 1 p (genDn j k i))) = 0
  · simp only [← sum_add_distrib, sum_comm (s := range 8), ← mul_add, ← mul_sum]
    --> ⊢ ∑ x ∈ range (genN j), (… + Q (genUp j m x) * ∑ i ∈ range 8, (-(genL 4 j m i * mom j 1 p (genUp j i x)) + (∑ x ∈ range 8, genL 4 j m x * engA (genE j) 1 (j % 5) x i) * ↑(genExp j x i) * mom j 1 p (genDn j i x))) = 0
    refine sum_eq_zero fun i hi => ?_
    --> i : ℕ;  hi : i ∈ range (genN j)
    --> ⊢ fac j m (pre j p m) i 8 * Q (genSrc j m i 8) * mom j 1 p i + Q (genUp j m i) * ∑ i_1 ∈ range 8, (-(genL 4 j m i_1 * mom j 1 p (genUp j i_1 i)) + (∑ x ∈ range 8, genL 4 j m x * engA (genE j) 1 (j % 5) x i_1) * ↑(genExp j i i_1) * mom j 1 p (genDn j i_1 i)) = 0
    change genBeta .. * Q (genUp j m i) * _ + _ = _
    --> ⊢ genBeta j m (pre j p m) * Q (genUp j m i) * mom j 1 p i + … = 0
    rw [mem_range] at hi
    --> hi : i < genN j
    obtain h | h := (S i hi).2.2.1
    --> h : genFree j m ≤ genUp j m i
    · simp [z _ h]
    --> h : ∀ k_0 < 8, genUp j k_0 i < genN j ∨ genL 4 j m k_0 = 0
    rw [mul_right_comm, mul_comm, ← mul_add, beta_eq hj B hp hm]
    --> ⊢ Q (genUp j m i) * ((∑ k ∈ range 8, genL 4 j m k * arg j 1 p k) * mom j 1 p i + …) = 0
    simp only [sum_add_distrib, sum_mul]; rw [sum_comm, ← sum_add_distrib, ← sum_add_distrib]
    --> ⊢ Q (genUp j m i) * ∑ x ∈ range 8, (genL 4 j m x * arg j 1 p x * mom j 1 p i + (-(genL 4 j m x * mom j 1 p (genUp j x i)) + ∑ x_1 ∈ range 8, genL 4 j m x * engA (genE j) 1 (j % 5) x x_1 * ↑(genExp j i x_1) * mom j 1 p (genDn j x_1 i))) = 0
    refine mul_eq_zero_of_right _ (sum_eq_zero fun k hk => ?_)
    --> k : ℕ;  hk : k ∈ range 8
    --> ⊢ genL 4 j m k * arg j 1 p k * mom j 1 p i + (-(genL 4 j m k * mom j 1 p (genUp j k i)) + ∑ x ∈ range 8, genL 4 j m k * engA (genE j) 1 (j % 5) k x * ↑(genExp j i x) * mom j 1 p (genDn j x i)) = 0
    obtain h | h := h k (mem_range.1 hk)
    --> h : genUp j k i < genN j
    · simp only [stein I hj hi (mem_range.1 hk) h, mul_assoc, ← mul_sum]; /-> ⊢ genL 4 j m k * (arg j 1 p k * mom j 1 p i) + (-(genL 4 j m k * (arg j 1 p k * mom j 1 p i + ∑ x ∈ range 8, engA (genE j) 1 (j % 5) k x * (↑(genExp j i x) * mom j 1 p (genDn j x i)))) + genL 4 j m k * ∑ x ∈ range 8, engA (genE j) 1 (j % 5) k x * (↑(genExp j i x) * mom j 1 p (genDn j x i))) = 0 -/ ring
    --> h : genL 4 j m k = 0
    simp [h]
  --> k : ℕ;  hk : k ∈ range 8
  --> ⊢ ∑ x ∈ range (genN j), fac j m (pre j p m) x k * Q (genSrc j m x k) * mom j 1 p x + ∑ x ∈ range (genN j), fac j m (pre j p m) x (16 - k) * Q (genSrc j m x (16 - k)) * mom j 1 p x = ∑ i ∈ range (genN j), Q (genUp j m i) * -(genL 4 j m k * mom j 1 p (genUp j k i)) + ∑ i ∈ range (genN j), Q (genUp j m i) * ((∑ x ∈ range 8, genL 4 j m x * engA (genE j) 1 (j % 5) x k) * ↑(genExp j i k) * mom j 1 p (genDn j k i))
  rw [mem_range] at hk
  --> hk : k < 8
  congr 1
  --> ⊢ ∑ x ∈ range (genN j), fac j m (pre j p m) x k * Q (genSrc j m x k) * mom j 1 p x = ∑ i ∈ range (genN j), Q (genUp j m i) * -(genL 4 j m k * mom j 1 p (genUp j k i))
  · simp only [fac, genFactor, genSrc, hk, hk.ne, if_true, if_false, ← genDn.eq_1 j k, ← genUp.eq_1]
    --> ⊢ ∑ x ∈ range (genN j), -genL 4 j m k * Q (genUp j m (genDn j k x)) * mom j 1 p x = …
    exact sum_up I hj hk (fun i hi h => by obtain s | s := (S i hi).2.2.1; simp [z _ s]; /-> i : ℕ;  hi : i < genN j;  h : genUp j k i = genN j;  s : ∀ k_0 < 8, genUp j k_0 i < genN j ∨ genL 4 j m k_0 = 0  ⊢ Q (genUp j m i) * -(genL 4 j m k * mom j 1 p (genUp j k i)) = 0 -/ simp [(s k hk).resolve_left h.not_lt])
      (by simp +contextual [N]) fun i _ h => by rw [h]; /-> i : ℕ;  x✝ : genExp j i k = genExp j (genDn j k i) k + 1;  h : genUp j k (genDn j k i) = i  ⊢ -genL 4 j m k * Q (genUp j m (genDn j k i)) * mom j 1 p i = Q (genUp j m (genDn j k i)) * -(genL 4 j m k * mom j 1 p i) -/ ring
  --> ⊢ ∑ x ∈ range (genN j), fac j m (pre j p m) x (16 - k) * Q (genSrc j m x (16 - k)) * mom j 1 p x = ∑ i ∈ range (genN j), Q (genUp j m i) * ((∑ x ∈ range 8, genL 4 j m x * engA (genE j) 1 (j % 5) x k) * ↑(genExp j i k) * mom j 1 p (genDn j k i))
  simp only [fac, genFactor, genSrc, show ¬16 - k = 8 ∧ ¬16 - k < 8 ∧ 16 - (16 - k) = k ∧ k % 8 = k by omega, if_false, ← genUp.eq_1]
  --> ⊢ ∑ x ∈ range (genN j), (↑(genExp j x k + 1) * ∑ x ∈ range 8, …) * Q (genUp j m (genUp j k x)) * mom j 1 p x = ∑ i ∈ range (genN j), Q (genUp j m i) * ((∑ x ∈ range 8, genL 4 j m x * engA (genE j) 1 (j % 5) x k) * ↑(genExp j i k) * mom j 1 p (genDn j k i))
  exact .symm <| sum_up I hj hk (by simp +contextual [N]) (by simp +contextual) fun i a b => by rw [a, b]; /-> i : ℕ;  a : genExp j i k = genExp j (genDn j k i) k + 1;  b : genUp j k (genDn j k i) = i  ⊢ Q (genUp j m i) * (… * ↑(genExp j (genDn j k i) k + 1) * mom j 1 p (genDn j k i)) = (↑(genExp j (genDn j k i) k + 1) * ∑ x ∈ range 8, genL 4 j m x * engA (genE j) 1 (j % 5) x k) * Q (genUp j m i) * mom j 1 p (genDn j k i) -/ ring

theorem divide (b : genB j xi) (hp : p < genCnt j 4 8) (hm : m < 8) : ∑ i ∈ range (genFree j (m + 1)), b.q (genPos j m (pre j p m) i) * mom j 1 p i
    = ∑ i ∈ range (genFree j m), (if m = 0 then (xi i - 1152921504606846976) * genUnit (genAt (8 * j + 6) + i)
      else b.q (genPos j (m - 1) (pre j p m / genStep j m) i)) * mom j 1 p i := by
  obtain ⟨k, l, S⟩ := (B.2.1 j hj).2.2 m hm
  --> k : genFree j (m + 1) ≤ genFree j m;  l : genFree j m ≤ genN j
  have e {n} (h : n ≤ genN j) (f : ℕ → ℝ) : ∑ i ∈ range n, f i = ∑ i ∈ range (genN j), if i < n then f i else 0 := by rw [← sum_filter]; congr; /-> ⊢ range n = {a ∈ range (genN j) | a < n} -/ grind
  rw [e (k.trans l), e l, ← sub_eq_zero, ← sum_sub_distrib]
  --> ⊢ ∑ x ∈ range (genN j), ((if x < genFree j (m + 1) then b.q (genPos j m (pre j p m) x) * mom j 1 p x else 0) - if x < genFree j m then (if m = 0 then (↑(xi x) - 1152921504606846976) * genUnit (genAt (8 * j + 6) + x) else b.q (genPos j (m - 1) (pre j p m / genStep j m) x)) * mom j 1 p x else 0) = 0
  refine .trans (sum_congr rfl fun i hi => ?_) (stein_sum I hj B hp hm (Q := fun i => if i < genFree j m then b.q (genPos j m (pre j p m) i) else 0) fun i h => if_neg h.not_gt)
  --> i : ℕ;  hi : i ∈ range (genN j)
  --> ⊢ ((if i < genFree j (m + 1) then b.q (genPos j m (pre j p m) i) * mom j 1 p i else 0) - if i < genFree j m then (if m = 0 then (↑(xi i) - 1152921504606846976) * genUnit (genAt (8 * j + 6) + i) else b.q (genPos j (m - 1) (pre j p m / genStep j m) i)) * mom j 1 p i else 0) = (∑ t ∈ range 17, fac j m (pre j p m) i t * if genSrc j m i t < genFree j m then b.q (genPos j m (pre j p m) (genSrc j m i t)) else 0) * mom j 1 p i
  obtain ⟨a, c, -, -, -, s⟩ := S i (mem_range.1 hi)
  --> a : genSrc j m i m = if genExp j i m = 0 then genN j else i
  --> c : genFree j m ≤ i ∨ if i < genFree j (m + 1) then genExp j i m = 0 else genExp j i m ≠ 0
  --> s : ∀ t_0 < 17, t_0 ≤ m ∨ genFree j m ≤ genSrc j m i t_0 ∨ i < genSrc j m i t_0 ∧ 8 ≤ t_0 + genSpan (genAt (8 * j + 6) + i) m 0 ∧ t_0 < 8 + genSpan (genAt (8 * j + 6) + i) m 1
  rw [← sum_range_add_sum_Ico _ (show m + 1 ≤ 17 by omega), sum_range_succ, sum_eq_zero (s := range m) (by clear S s e; grind [fac, genFactor, L_tri]), a,
    show fac j m _ i m = -1 by simp [fac, genFactor, hm, hm.ne, L_tri]]
  --> ⊢ … = ((0 + -1 * if (if genExp j i m = 0 then genN j else i) < genFree j m then b.q (genPos j m (pre j p m) (if genExp j i m = 0 then genN j else i)) else 0) + ∑ k ∈ Ico (m + 1) 17, fac j m (pre j p m) i k * if genSrc j m i k < genFree j m then b.q (genPos j m (pre j p m) (genSrc j m i k)) else 0) * mom j 1 p i
  by_cases h : i < genFree j m
  --> h : i < genFree j m
  · rw [← sub_eq_of_eq_add' (q_rec hj B b hm (pre_lt hp hm) h)]
    --> ⊢ … = (… + (b.q (genPos j m (pre j p m) i) - if m = 0 then (↑(xi i) - 1152921504606846976) * genUnit (genAt (8 * j + 6) + i) else b.q (genPos j (m - 1) (pre j p m / genStep j m) i))) * mom j 1 p i
    obtain c | c := ite_prop_iff_or.1 (c.resolve_left h.not_ge) <;> simp only [c, h, l.not_gt, if_true, if_false] <;> ring
  --> h : ¬i < genFree j m
  rw [sum_eq_zero fun t ht => by have := s t; rw [mem_Ico] at ht; rw [if_neg (by omega), mul_zero], if_neg (by omega), if_neg h, if_neg (by split <;> omega)]; /-> ⊢ 0 - 0 = (0 + -1 * 0 + 0) * mom j 1 p i -/ simp

theorem B_spec (b : genB j xi) (hp : p < genCnt j 4 8) : b.out p = field j 1 (fun i => xi i / 2 ^ 60 - 1) p := by
  have e (m) (hm : m + 1 < 8) : pre j p (m + 1) / genStep j (m + 1) = pre j p m := by
    rw [pre, pre, Nat.div_div_eq_div_mul, genStep]; split
    --> h✝ : 4 ≤ m + 1
    --> ⊢ p / (genCnt j (max 4 (m + 1 + 1)) 8 * genCnt j (m + 1) (m + 1 + 1)) = p / genCnt j (max 4 (m + 1)) 8
    · rw [max_eq_right, max_eq_right, mul_comm, cnt_mul] <;> omega
    --> h✝ : ¬4 ≤ m + 1  ⊢ p / (genCnt j (max 4 (m + 1 + 1)) 8 * 1) = p / genCnt j (max 4 (m + 1)) 8
    rw [max_eq_left, max_eq_left, mul_one] <;> omega
  have (m) (hm : m < 8) : ∑ i ∈ range (genFree j (m + 1)), b.q (genPos j m (pre j p m) i) * mom j 1 p i
      = ∑ i ∈ range (genN j), (xi i - 1152921504606846976) * genUnit (genAt (8 * j + 6) + i) * mom j 1 p i := by
    induction m with rw [divide I hj B b hp hm]
    --> hm : 0 < 8
    --> ⊢ ∑ i ∈ range (genFree j 0), (if 0 = 0 then … else b.q (genPos j (0 - 1) (pre j p 0 / genStep j 0) i)) * mom j 1 p i = ∑ i ∈ range (genN j), (↑(xi i) - 1152921504606846976) * genUnit (genAt (8 * j + 6) + i) * mom j 1 p i
    | zero => simp [(B.2.1 j hj).1]
    --> ih : m < 8 → ∑ i ∈ range (genFree j (m + 1)), b.q (genPos j m (pre j p m) i) * mom j 1 p i = ∑ i ∈ range (genN j), (↑(xi i) - 1152921504606846976) * genUnit (genAt (8 * j + 6) + i) * mom j 1 p i
    --> hm : m + 1 < 8
    --> ⊢ ∑ i ∈ range (genFree j (m + 1)), (if m + 1 = 0 then … else b.q (genPos j (m + 1 - 1) (pre j p (m + 1) / genStep j (m + 1)) i)) * mom j 1 p i = ∑ i ∈ range (genN j), (↑(xi i) - 1152921504606846976) * genUnit (genAt (8 * j + 6) + i) * mom j 1 p i
    | succ m ih => simpa [e m hm] using ih (by omega)
  specialize this 7
  --> this : 7 < 8 → ∑ i ∈ range (genFree j (7 + 1)), b.q (genPos j 7 (pre j p 7) i) * mom j 1 p i = …
  simp [(B.2.1 j hj).2.1, mom_zero I hj, pre, cnt_nil] at this
  --> this : b.q (genPos j 7 p 0) = …
  simp only [b.out_eq, this, genEnvB, if_pos hp, envR_eq, field, ve_mom, mul_sum, unit_eq]; congr! 1; /-> a✝ : x✝ ∈ range (genN j)  ⊢ env j 1 p * ((↑(xi x✝) - 1152921504606846976) * ((√(fact (idx j x✝)))⁻¹ / 1152921504606846976) * mom j 1 p x✝) = (↑(xi x✝) / 2 ^ 60 - 1) * (env j 1 p * ((√(fact (idx j x✝)))⁻¹ * mom j 1 p x✝)) -/ ring

end Cb.Gen
end
end

section -- Gen.Main
namespace Cb.Gen
open Finset Numerics Cb.Eng

structure Ok : Prop where
  I : _root_.Gen.Index.facts
  X : _root_.Gen.Fix.facts
  C : _root_.Gen.Coef.facts
  R : _root_.Gen.Run.facts
  B : _root_.Gen.B.facts
  W : _root_.Gen.W.facts

variable {j p i : ℕ} {xi : ℕ → ℕ} (F : Ok) (hj : j < genJobs)
include F hj

theorem scale_pos : 0 < genScale j := (F.C.2.2.2.2.1 j hj 0 two_pos).1

theorem genNorm_spec (hp : p < genCnt j 0 8) : genScale j ^ 2 * ∑ i ∈ range (genN j), ve j 0 p i ^ 2 ≤ (genNorm j p : ℝ) ^ 2 := by
  obtain ⟨q, s, hq, hs, e, m⟩ := row_spec hp
  --> q s : ℕ;  hq : 2 * q < genCnt j 0 8;  hs : s < 2
  --> e : (if 2 * p < genCnt j 0 8 then 2 * p else 2 * (genCnt j 0 8 - 1 - p) + 1) = 2 * q + s
  --> m : ∀ (i : ℕ), ve j 0 p i = (-1) ^ (s * ∑ m ∈ range 8, genExp j i m) * ve j 0 q i
  have g := ((F.R.1 j hj).2.2.2.2.1 q (by omega)).2
  --> g : genLength (4096 * genOff (4 * (8 * j + 5) + 2) / 2 + q) ≠ 1
  simp only [genNorm, e, divMod hs, genLength, last_spec F.R F.C hj hq, m, mul_pow, pow_right_comm (-1 : ℝ) _ 2, neg_one_sq, one_pow, one_mul] at g ⊢
  --> g : genGauss j 1 q ≠ 1
  --> ⊢ ↑(genScale j) ^ 2 * ∑ x ∈ range (genN j), ve j 0 q x ^ 2 ≤ ↑(genGauss j 1 q / 31 + 3) ^ 2
  obtain ⟨v, -, W⟩ := gauss_spec F.C hj hq F.X one_lt_two g
  --> v : genGauss j 1 q % 2 = 0
  --> W : |sm (genGauss j 1 q) - Real.exp (gauss j 1 q) / ∏ m ∈ range (8 - 8 * 1), genDamp (bk j q m)| ≤ (400 * ↑(genGauss j 1 q) / 2 ^ 64 + 11.5) / 2 ^ 63
  grw [norm_le_gauss F.I hj (scale_pos F hj) fun m hm => (F.C.2.1 j hj m hm).1]; gcongr
  --> ⊢ 2 ^ 59 * Real.exp (gauss j 1 q) ≤ ↑(genGauss j 1 q / 31 + 3)
  have := cle (Nat.lt_mul_div_succ (genGauss j 1 q) (b := 31) (by simp))
  --> this : ↑(genGauss j 1 q).succ ≤ ↑(31 * (genGauss j 1 q / 31 + 1))
  rw [sm, neg_one_pow_eq_pow_mod_two, v, abs_le] at W
  --> W : -(… / 2 ^ 63) ≤ (-1) ^ 0 * ↑(genGauss j 1 q) / 2 ^ 64 - Real.exp (gauss j 1 q) / ∏ m ∈ range (8 - 8 * 1), genDamp (bk j q m) ∧ (-1) ^ 0 * ↑(genGauss j 1 q) / 2 ^ 64 - Real.exp (gauss j 1 q) / ∏ m ∈ range (8 - 8 * 1), genDamp (bk j q m) ≤ (400 * ↑(genGauss j 1 q) / 2 ^ 64 + 11.5) / 2 ^ 63
  norm_num at W this ⊢; linarith [(genGauss j 1 q).cast_nonneg (α := ℝ)]

theorem genB_spec (b : genB j xi) (hp : p < genCnt j 4 8) : b.out p = field j 1 (fun i => xi i / 2 ^ 60 - 1) p := B_spec F.I hj F.B b hp

theorem WMom_eq {u} (h : 5 * u + 4 = j) (hp : p < genCnt j 4 8) (hi : i < genN j) : genWMom u p i = env j 1 p * mom j 1 p i := by
  induction i using Nat.strong_induction_on with | _ i ih
  --> ih : ∀ m < i, m < genN j → genWMom u p m = env j 1 p * mom j 1 p m
  have m : genLead j i < 8 := Nat.mod_lt _ (by simp)
  have L := h ▸ F.W.1 u (by omega) i <| hi
  --> L : i = 0 ∨ genExp j i (genLead j i) ≠ 0
  rw [genWMom]; simp only [h, min_eq_left hi.le]; rw [← sum_range_succ]
  --> ⊢ (if genDn j (genLead j i) i < i then genWArg u 1 p (genLead j i) * genWMom u p (genDn j (genLead j i) i) + ∑ x ∈ range (7 + 1), engA (genE j) 1 (j % 5) (genLead j i) x * ↑(genExp j (genDn j (genLead j i) i) x) * if genDn j x (genDn j (genLead j i) i) < i then genWMom u p (genDn j x (genDn j (genLead j i) i)) else 0 else genEnvB j p) = env j 1 p * mom j 1 p i
  obtain d | ⟨-, l, e⟩ := dn_spec F.I hj hi m
  --> d : genExp j i (genLead j i) = 0 ∧ genDn j (genLead j i) i = genN j
  · rw [if_neg (by omega), show i = 0 by omega, mom_zero F.I hj, genEnvB, if_pos hp, mul_one, envR_eq]
  --> l : genDn j (genLead j i) i < i;  e : genUp j (genLead j i) (genDn j (genLead j i) i) = i
  conv_rhs => rw [← e, stein F.I hj (l.trans hi) m (by omega), mul_add, mul_sum]
  --> ⊢ … = env j 1 p * (arg j 1 p (genLead j i) * mom j 1 p (genDn j (genLead j i) i)) + ∑ i_1 ∈ range 8, env j 1 p * (engA (genE j) 1 (j % 5) (genLead j i) i_1 * ↑(genExp j (genDn j (genLead j i) i) i_1) * mom j 1 p (genDn j i_1 (genDn j (genLead j i) i)))
  rw [if_pos l, ih _ l (l.trans hi), mul_left_comm]; congr! 2 with k hk
  --> ⊢ genWArg u 1 p (genLead j i) * mom j 1 p (genDn j (genLead j i) i) = arg j 1 p (genLead j i) * mom j 1 p (genDn j (genLead j i) i)
  · subst h; rfl
  --> k : ℕ;  hk : k ∈ range 8
  --> ⊢ (engA (genE j) 1 (j % 5) (genLead j i) k * ↑(genExp j (genDn j (genLead j i) i) k) * if genDn j k (genDn j (genLead j i) i) < i then genWMom u p (genDn j k (genDn j (genLead j i) i)) else 0) = env j 1 p * (engA (genE j) 1 (j % 5) (genLead j i) k * ↑(genExp j (genDn j (genLead j i) i) k) * mom j 1 p (genDn j k (genDn j (genLead j i) i)))
  obtain d | d := dn_spec F.I hj (l.trans hi) (mem_range.1 hk)
  --> d : genExp j (genDn j (genLead j i) i) k = 0 ∧ genDn j k (genDn j (genLead j i) i) = genN j
  · simp [d]
  --> d : genExp j (genDn j (genLead j i) i) k ≠ 0 ∧ genDn j k (genDn j (genLead j i) i) < genDn j (genLead j i) i ∧ genUp j k (genDn j k (genDn j (genLead j i) i)) = genDn j (genLead j i) i
  rw [if_pos, ih, mul_left_comm] <;> omega

theorem genW_spec {omA omB} (w : genW j omA omB) (h : j % 5 = 4) (hi : i < genN j) :
    w.out i = ∑ p ∈ range (genCnt j 0 8), omA p * ve j 0 p i - ∑ p ∈ range (genCnt j 4 8), omB p * ve j 1 p i := by
  have e : 5 * (j / 5) + 4 = j := by omega
  have s (f : ℕ → ℝ) (a b) : ∑ p ∈ range (a * b), f p = ∑ p ∈ range a, ∑ q ∈ range b, f (b * p + q) := by
    rw [mul_comm]; /-> ⊢ ∑ p ∈ range (b * a), f p = ∑ p ∈ range a, ∑ q ∈ range b, f (b * p + q) -/ induction a <;> simp [mul_add, sum_range_add, *]
  simp only [w.out_eq, w.x_eq, ← cnt_mul j (Nat.zero_le 7) (Nat.le_succ 7), s, sum_mul, mul_sum]
  congr! 2 with p hp p hp
  --> p : ℕ;  hp : p ∈ range (genCnt j 0 7)
  --> ⊢ ∑ i_1 ∈ range (genCnt j 7 8), omA (genCnt j 7 8 * p + i_1) * genWLast (j / 5) (genCnt j 7 8 * p + i_1) (genExp j i 7) * genWRest (j / 5) i p = ∑ q ∈ range (genCnt j 7 (Nat.succ 7)), omA (genCnt j 7 (Nat.succ 7) * p + q) * ve j 0 (genCnt j 7 (Nat.succ 7) * p + q) i
  · refine sum_congr rfl fun q hq => ?_
    --> q : ℕ;  hq : q ∈ range (genCnt j 7 (Nat.succ 7))
    --> ⊢ omA (genCnt j 7 8 * p + q) * genWLast (j / 5) (genCnt j 7 8 * p + q) (genExp j i 7) * genWRest (j / 5) i p = …
    have a (p m) : genWArg (j / 5) 0 p m = arg j 0 p m := by rw [genWArg, e]; /-> ⊢ (∑ x ∈ range 8, engY (genE j) 0 (j % 5) m x * if 4 * 0 ≤ x then genVar j p 8 x else 0) = arg j 0 p m -/ rfl
    have l (m h) := ((F.I.2.1 j hj i hi).2.2 m h).2
    --> l : ∀ m < 8, genExp j i m < genLen j m
    simp only [genWLast, genWRest, genWEnv, genWMode, e, a, l 7 (by simp), hi, if_true, envR_eq, ve_herm, prod_range_succ_comm _ 7, mul_assoc]
    congr! 4 with m hm
    --> m : ℕ;  hm : m ∈ range 7
    --> ⊢ (if genExp j i m < genLen j m then genHerm j m (arg j 0 (genCnt j 7 8 * p) m) (genExp j i m) else 0) = genHerm j m (arg j 0 (genCnt j 7 (Nat.succ 7) * p + q) m) (genExp j i m)
    rw [mem_range] at hm hq
    --> hq : q < genCnt j 7 (Nat.succ 7);  hm : m < 7
    rw [if_pos (l m (by omega)), arg, arg]; congr! 2 with x
    --> x : ℕ;  a✝ : x ∈ range 8
    --> ⊢ engY (genE j) 0 (j % 5) m x * var j 0 (genCnt j 7 8 * p) x = engY (genE j) 0 (j % 5) m x * var j 0 (genCnt j 7 (Nat.succ 7) * p + q) x
    obtain l | l := lt_or_ge m x
    --> l : m < x
    · simp [engY_tri _ _ l]
    --> l : x ≤ m
    simp only [var_zero, ← var_quot (l.trans_lt hm) (Nat.le_succ 7), divMod hq, Nat.mul_div_cancel_left _ (cnt_pos ..)]
  --> p : ℕ;  hp : p ∈ range (genCnt j 4 8)
  --> ⊢ 1152921504606846976 * genUnit (genAt (8 * j + 6) + i) * (omB p * genWMom (j / 5) p i) = omB p * ve j 1 p i
  rw [WMom_eq F hj e (mem_range.1 hp) hi, unit_eq, ve_mom]; /-> ⊢ 1152921504606846976 * ((√(fact (idx j i)))⁻¹ / 1152921504606846976) * (omB p * (env j 1 p * mom j 1 p i)) = omB p * (env j 1 p * ((√(fact (idx j i)))⁻¹ * mom j 1 p i)) -/ ring

end Cb.Gen
end

section -- Ctr.Run
/-! What `conProbe` computes. -/

noncomputable section
namespace Cb.Ctr
open Numerics Finset Cb.Eng Cb.Gen
set_option maxHeartbeats 200000

structure Ok : Prop where
  F : _root_.Ctr.Plan.facts
  G : _root_.Ctr.Fast.facts
  P : _root_.Ctr.Point.facts
  R : _root_.Ctr.Probe.facts
  gen : Gen.Ok

def wq (e : ℕ) (q : Fin 8 → ℕ) : ℝ := conUnit e 0 * kap (2 * conFour (5 * e)) * (genNorm (5 * e + 4) (pnt (5 * e + 4) 0 q) / genScale (5 * e + 4))

/-- The effect of the errors of `genA`. -/
def err (e : ℕ) (m c : ℕ → ℕ → ℝ) : ℝ := ∑ q ∈ Q (5 * e) 0, wq e q *
  (∏ s ∈ range 4, (m s (pnt (5 * e + s) 0 q) + c s (pnt (5 * e + s) 0 q)) - ∏ s ∈ range 4, m s (pnt (5 * e + s) 0 q))

def env (e mode : ℕ) (dev : ℕ → ℕ) : ℝ := ∑ q ∈ Q (5 * e) 0, wq e q * ∏ s ∈ range 4, conVal (conEnv (5 * e + s) mode (dev s) (pnt (5 * e + s) 0 q))

def half (e t : ℕ) (ξ : ℕ → ℕ → ℝ) (w : ℕ) : ℝ := Real.exp (engL e t) *
  ∑ q ∈ Q (5 * e) t, (∏ s ∈ range 4, field (5 * e + s) t (ξ s) (pnt (5 * e + s) t q)) * ve (5 * e + 4) t (pnt (5 * e + 4) t q) w

theorem prod_near {x y m d : ℕ → ℝ} {K : ℝ} (hK : 1 ≤ K) (n) (h : ∀ s < n, |y s| ≤ m s ∧ K * |x s - y s| ≤ d s) :
    K * |∏ s ∈ range n, x s - ∏ s ∈ range n, y s| ≤ ∏ s ∈ range n, (m s + d s) - ∏ s ∈ range n, m s := by
  induction n with
  --> h : ∀ s < 0, |y s| ≤ m s ∧ K * |x s - y s| ≤ d s
  --> ⊢ K * |∏ s ∈ range 0, x s - ∏ s ∈ range 0, y s| ≤ ∏ s ∈ range 0, (m s + d s) - ∏ s ∈ range 0, m s
  | zero => simp
  | succ n ih =>
  --> ih : (∀ s < n, |y s| ≤ m s ∧ K * |x s - y s| ≤ d s) → K * |∏ s ∈ range n, x s - ∏ s ∈ range n, y s| ≤ ∏ s ∈ range n, (m s + d s) - ∏ s ∈ range n, m s
  --> h : ∀ s < n + 1, |y s| ≤ m s ∧ K * |x s - y s| ≤ d s
  --> ⊢ K * |∏ s ∈ range (n + 1), x s - ∏ s ∈ range (n + 1), y s| ≤ ∏ s ∈ range (n + 1), (m s + d s) - ∏ s ∈ range (n + 1), m s
  obtain ⟨h, a, b⟩ := Nat.forall_lt_succ_right.1 h
  --> h : ∀ m_1 < n, |y m_1| ≤ m m_1 ∧ K * |x m_1 - y m_1| ≤ d m_1;  a : |y n| ≤ m n
  --> b : K * |x n - y n| ≤ d n
  have c : |∏ s ∈ range n, y s| ≤ ∏ s ∈ range n, m s := by rw [abs_prod]; gcongr with s hs; /-> s : ℕ;  hs : s ∈ range n  ⊢ |y s| ≤ m s -/ exact (h s (mem_range.1 hs)).1
  have : |x n| ≤ m n + d n := by nlinarith [abs_sub_abs_le_abs_sub (x n) (y n), abs_nonneg (x n - y n)]
  simp only [prod_range_succ, show ∀ a b c d : ℝ, a * b - c * d = (a - c) * b + c * (b - d) by intros; ring, add_sub_cancel_left]
  --> ⊢ K * |(∏ s ∈ range n, x s - ∏ s ∈ range n, y s) * x n + (∏ s ∈ range n, y s) * (x n - y n)| ≤ (∏ s ∈ range n, (m s + d s) - ∏ s ∈ range n, m s) * (m n + d n) + (∏ s ∈ range n, m s) * d n
  grw [abs_add_le, abs_mul, abs_mul]
  --> ⊢ K * (|∏ s ∈ range n, x s - ∏ s ∈ range n, y s| * |x n| + |∏ s ∈ range n, y s| * |x n - y n|) ≤ …
  linarith [mul_le_mul (ih h) this (by positivity) (le_trans (by positivity) (ih h)), mul_le_mul c b (by positivity) (le_trans (by positivity) c)]

variable {e mode : ℕ} {xi : ℕ → ℕ → ℕ} {dev : ℕ → ℕ} (O : Ok) (he : e < engCount)
include O he

theorem job_lt {s} (h : s < 5 := by omega) : 5 * e + s < genJobs := by have := O.R.2.1; /-> this : 5 * engCount ≤ genJobs -/ omega

theorem unit_eq (t) (ht : t < 2) :
    conUnit e t * kap (2 * conFour (5 * e) + t) * (if t = 0 then ∏ s ∈ range 4, (genScale (5 * e + s) : ℝ) else 1) = Real.exp (engL e t) ∧ 0 < conUnit e t ∧ 0 < kap (2 * conFour (5 * e) + t) := by
  have k := kap_pos O.F (show 2 * conFour (5 * e) + t < 4 by unfold conFour; /-> ⊢ 2 * (engSize (genE (5 * e)) 0 7 / 4 % 2) + t < 4 -/ omega)
  --> k : 0 < kap (2 * conFour (5 * e) + t)
  have : 0 < ∏ s ∈ range 4, (genScale (5 * e + s) : ℝ) := prod_pos fun s h => mod_cast scale_pos O.gen (job_lt O he (by grind))
  rw [show conUnit e t = _ / kap (2 * conFour (5 * e) + t) / _ from rfl]
  --> ⊢ ((Real.exp (engL e t) / kap (2 * conFour (5 * e) + t) / …) * kap (2 * conFour (5 * e) + t) * if t = 0 then ∏ s ∈ range 4, ↑(genScale (5 * e + s)) else 1) = Real.exp (engL e t) ∧ (0 < Real.exp (engL e t) / kap (2 * conFour (5 * e) + t) / if t = 0 then ∏ s ∈ range 4, ↑(genScale (5 * e + s)) else 1) ∧ 0 < kap (2 * conFour (5 * e) + t)
  exact ⟨by field_simp, by positivity, k⟩

theorem fa_spec (C : conProbe e mode xi dev) (ok : C.fa.ok = 1) : ∃ Ω : ℕ → ℝ, (∀ p, |C.fa.om.out p 0 - Ω p| ≤ C.fa.om.out p 1) ∧ ∀ W : ℕ → ℝ,
    ∑ p ∈ range (genCnt (5 * e + 4) 0 8), Ω p * W p = kap (2 * conFour (5 * e)) *
      ∑ q ∈ Q (5 * e) 0, (∏ s ∈ range 4, conVal (C.get s (pnt (5 * e + s) 0 q))) * W (pnt (5 * e + 4) 0 q) := by
  obtain ⟨E⟩ := exact_ex (2 * C.z) (conInp C.z fun s a b => conVal (C.xa s a b))
  --> E : conExact (2 * C.z) (conInp C.z fun s a b => conVal (C.xa s a b))
  refine ⟨_, fast_spec O.F O.G (C.z_eq.trans_lt (Nat.mod_lt _ two_pos)) C.fa E (fun z s hs a ha b => ?_) ok, fun W => C.z_eq ▸
    om_eq O.P two_pos O.F (job_lt O he) (conVal <| C.get · ·) W E C.z_eq fun _ _ _ => by rw [C.xa_eq]⟩
  --> z : C.z = 1;  s : ℕ;  hs : s < 2;  a : ℕ;  ha : a < 6561;  b : ℕ
  --> ⊢ C.xa s (conRep (conShare (2 * a + s)) / 2) b = C.xa s a b
  have := O.R.1 (5 * e + s) (job_lt O he) a ha
  --> this : 2 ≤ (5 * e + s) % 5 ∨ conFour (5 * e + s) = 0 ∨ conPart (5 * e + s) 0 0 (conRep (conShare (2 * a + (5 * e + s) % 5)) / 2) = conPart (5 * e + s) 0 0 a
  simp only [C.z_eq, conFour, genE_add (show s < 5 by omega), show (5 * e + s) % 5 = s by omega] at this z
  --> this : 2 ≤ s ∨ engSize (genE (5 * e)) 0 7 / 4 % 2 = 0 ∨ conPart (5 * e + s) 0 0 (conRep (conShare (2 * a + s)) / 2) = conPart (5 * e + s) 0 0 a
  --> z : engSize (genE (5 * e)) 0 7 / 4 % 2 = 1
  simp only [C.xa_eq, point_eq two_pos]
  --> ⊢ C.get s (conPart (5 * e + s) 0 0 (conRep (conShare (2 * a + s)) / 2) + conPart (5 * e + s) 0 1 b) = C.get s (conPart (5 * e + s) 0 0 a + conPart (5 * e + s) 0 1 b)
  exact congrArg _ (by omega)

theorem env_spec (C : conProbe e mode xi dev) (ok : C.fa.ok = 1) (h : mode ≠ 0) : |C.size 0 - env e mode dev| ≤ C.size 1 := by
  obtain ⟨Ω, l, E⟩ := fa_spec O he C ok
  --> Ω : ℕ → ℝ;  l : ∀ (p : ℕ), |C.fa.om.out p 0 - Ω p| ≤ C.fa.om.out p 1
  --> E : ∀ (W : ℕ → ℝ), ∑ p ∈ range (genCnt (5 * e + 4) 0 8), Ω p * W p = kap (2 * conFour (5 * e)) * ∑ q ∈ Q (5 * e) 0, (∏ s ∈ range 4, conVal (C.get s (pnt (5 * e + s) 0 q))) * W (pnt (5 * e + 4) 0 q)
  have : env e mode dev = conUnit e 0 / genScale (5 * e + 4) * ∑ p ∈ range (genCnt (5 * e + 4) 0 8), Ω p * genNorm (5 * e + 4) p := by
    simp only [E, env, mul_sum, C.get_eq, if_pos h, wq]; /-> ⊢ ∑ q ∈ Q (5 * e) 0, conUnit e 0 * kap (2 * conFour (5 * e)) * (↑(genNorm (5 * e + 4) (pnt (5 * e + 4) 0 q)) / ↑(genScale (5 * e + 4))) * ∏ s ∈ range 4, conVal (conEnv (5 * e + s) mode (dev s) (pnt (5 * e + s) 0 q)) = ∑ i ∈ Q (5 * e) 0, … * (kap (2 * conFour (5 * e)) * ((∏ x ∈ range 4, conVal (conEnv (5 * e + x) mode (dev x) (pnt (5 * e + x) 0 i))) * ↑(genNorm (5 * e + 4) (pnt (5 * e + 4) 0 i)))) -/ exact sum_congr rfl fun _ _ => by ring
  have u := (unit_eq O he 0 two_pos).2.1
  --> u : 0 < conUnit e 0
  simp only [this, C.size_eq, ← mul_sub, ← sum_sub_distrib, ← sub_mul]
  --> ⊢ |conUnit e 0 / ↑(genScale (5 * e + 4)) * ∑ x ∈ range (genCnt (5 * e + 4) 0 8), (C.fa.om.out x 0 - Ω x) * ↑(genNorm (5 * e + 4) x)| ≤ conUnit e 0 / ↑(genScale (5 * e + 4)) * ∑ p ∈ range (genCnt (5 * e + 4) 0 8), C.fa.om.out p 1 * ↑(genNorm (5 * e + 4) p)
  grw [abs_mul, abs_of_nonneg (by positivity), abs_sum_le_sum_abs]
  --> ⊢ … * ∑ i ∈ range (genCnt (5 * e + 4) 0 8), |(C.fa.om.out i 0 - Ω i) * ↑(genNorm (5 * e + 4) i)| ≤ …
  gcongr 2; /-> i : ℕ;  a✝ : i ∈ range (genCnt (5 * e + 4) 0 8)  ⊢ |(C.fa.om.out i 0 - Ω i) * ↑(genNorm (5 * e + 4) i)| ≤ C.fa.om.out i 1 * ↑(genNorm (5 * e + 4) i) -/ grw [abs_mul, l, Nat.abs_cast]

theorem probe_spec (C : conProbe e 0 xi dev) (ok : C.fa.ok = 1) {ξ : ℕ → ℕ → ℝ} (h : ∀ s < 4, ∀ i, ξ s i = xi s i / 2 ^ 60 - 1) :
    √(∑ w ∈ range (genN (5 * e + 4)), (C.w.out w - (half e 0 ξ w - half e 1 ξ w)) ^ 2)
      ≤ C.size 1 + err e (fun s p => |genScale (5 * e + s) * field (5 * e + s) 0 (ξ s) p|) fun s p => |conVal (C.get s p) - genScale (5 * e + s) * field (5 * e + s) 0 (ξ s) p| := by
  obtain ⟨Ω, l, E⟩ := fa_spec O he C ok
  --> Ω : ℕ → ℝ;  l : ∀ (p : ℕ), |C.fa.om.out p 0 - Ω p| ≤ C.fa.om.out p 1
  --> E : ∀ (W : ℕ → ℝ), ∑ p ∈ range (genCnt (5 * e + 4) 0 8), Ω p * W p = kap (2 * conFour (5 * e)) * ∑ q ∈ Q (5 * e) 0, (∏ s ∈ range 4, conVal (C.get s (pnt (5 * e + s) 0 q))) * W (pnt (5 * e + 4) 0 q)
  obtain ⟨u0, u, k⟩ := unit_eq O he 0 two_pos
  --> u0 : (conUnit e 0 * kap (2 * conFour (5 * e) + 0) * if 0 = 0 then ∏ s ∈ range 4, ↑(genScale (5 * e + s)) else 1) = Real.exp (engL e 0)
  --> u : 0 < conUnit e 0;  k : 0 < kap (2 * conFour (5 * e) + 0)
  simp only [add_zero, if_true] at u0 k
  --> u0 : conUnit e 0 * kap (2 * conFour (5 * e)) * ∏ s ∈ range 4, ↑(genScale (5 * e + s)) = Real.exp (engL e 0)
  --> k : 0 < kap (2 * conFour (5 * e))
  have L {t q} (hq : q ∈ Q (5 * e) t) (s) (hs : s < 5 := by omega) (ht : t < 2 := by omega) := (pnt_spec O.P ht (job_lt O he hs) (q := q) (by rwa [Q, genE_add hs])).1
  --> L : ∀ {t : ℕ} {q : Fin 8 → ℕ}, q ∈ Q (5 * e) t → ∀ (s : ℕ), autoParam (s < 5) probe_spec._auto_1_1 → autoParam (t < 2) probe_spec._auto_1_3 → pnt (5 * e + s) t q < genCnt (5 * e + s) (4 * t) 8
  have G {s} (hs : s < 4) : ∃ j, j = 5 * e + s ∧ ∃ h : genB j (xi s), ∀ p, C.getB s p = h.out p := by
    interval_cases s
    --> hs : 0 < 4  ⊢ ∃ j, j = 5 * e + 0 ∧ ∃ h, ∀ (p : ℕ), C.getB 0 p = h.out p
    exacts [⟨_, C.j0_eq, C.h0, C.getB_eq _⟩, ⟨_, C.j1_eq, C.h1, C.getB_eq _⟩, ⟨_, C.j2_eq, C.h2, C.getB_eq _⟩, ⟨_, C.j3_eq, C.h3, C.getB_eq _⟩]
  have B (w) : ∑ p ∈ range (genCnt (5 * e + 4) 4 8), conUnit e 1 * C.fb.om p * ve (5 * e + 4) 1 p w = half e 1 ξ w := by
    simp only [mul_assoc, ← mul_sum, half, ← (unit_eq O he 1 one_lt_two).1, one_ne_zero, if_false, one_mul]
    --> ⊢ conUnit e 1 * ∑ i ∈ range (genCnt (5 * e + 4) 4 8), C.fb.om i * ve (5 * e + 4) 1 i w = conUnit e 1 * (kap (2 * conFour (5 * e) + 1) * ∑ q ∈ Q (5 * e) 1, (∏ s ∈ range 4, field (5 * e + s) 1 (ξ s) (pnt (5 * e + s) 1 q)) * ve (5 * e + 4) 1 (pnt (5 * e + 4) 1 q) w)
    erw [om_eq O.P one_lt_two O.F (job_lt O he) C.getB _ C.fb C.z_eq C.xb_eq, C.z_eq, sum_congr rfl fun q hq => ?_]
    --> q : Fin 8 → ℕ;  hq : q ∈ Q (5 * e) 1
    --> ⊢ (∏ s ∈ range 4, C.getB s (pnt (5 * e + s) 1 q)) * … = (∏ s ∈ range 4, field (5 * e + s) 1 (ξ s) (pnt (5 * e + s) 1 q)) * ve (5 * e + 4) 1 (pnt (5 * e + 4) 1 q) w
    refine congrArg₂ _ (prod_congr rfl fun s hs => ?_) rfl
    --> s : ℕ;  hs : s ∈ range 4
    --> ⊢ C.getB s (pnt (5 * e + s) 1 q) = field (5 * e + s) 1 (ξ s) (pnt (5 * e + s) 1 q)
    rw [mem_range] at hs
    --> hs : s < 4
    obtain ⟨_, rfl, b, G⟩ := G hs
    --> b : genB (5 * e + s) (xi s);  G : ∀ (p : ℕ), C.getB s p = b.out p
    simp only [G, genB_spec O.gen (job_lt O he) b (L hq s), ← h s hs]
  let v (p) : EuclideanSpace ℝ (Fin (genN (5 * e + 4))) := .toLp 2 (ve (5 * e + 4) 0 p ·)
  have V {p} (hp : p < genCnt (5 * e + 4) 0 8) : ‖v p‖ ≤ genNorm (5 * e + 4) p / genScale (5 * e + 4) := by
    rw [le_div_iff₀' (mod_cast scale_pos O.gen (job_lt O he))]
    --> ⊢ ↑(genScale (5 * e + 4)) * ‖v p‖ ≤ ↑(genNorm (5 * e + 4) p)
    exact le_of_sq_le_sq (by simpa [mul_pow, EuclideanSpace.norm_sq_eq, v, sum_range] using genNorm_spec O.gen (job_lt O he) hp) (by simp)
  trans conUnit e 0 * ‖∑ p ∈ range (genCnt (5 * e + 4) 0 8), (C.fa.om.out p 0 - Ω p) • v p + ∑ q ∈ Q (5 * e) 0, kap (2 * conFour (5 * e)) •
    (∏ s ∈ range 4, conVal (C.get s (pnt (5 * e + s) 0 q)) - ∏ s ∈ range 4, genScale (5 * e + s) * field (5 * e + s) 0 (ξ s) (pnt (5 * e + s) 0 q)) • v (pnt (5 * e + 4) 0 q)‖
  --> ⊢ … ≤ conUnit e 0 * ‖∑ p ∈ range (genCnt (5 * e + 4) 0 8), (C.fa.om.out p 0 - Ω p) • v p + ∑ q ∈ Q (5 * e) 0, kap (2 * conFour (5 * e)) • (∏ s ∈ range 4, conVal (C.get s (pnt (5 * e + s) 0 q)) - ∏ s ∈ range 4, ↑(genScale (5 * e + s)) * field (5 * e + s) 0 (ξ s) (pnt (5 * e + s) 0 q)) • v (pnt (5 * e + 4) 0 q)‖
  · rw [← norm_smul_of_nonneg u.le, EuclideanSpace.norm_eq, sum_range]
    --> ⊢ √(∑ i, (C.w.out ↑i - (half e 0 ξ ↑i - half e 1 ξ ↑i)) ^ 2) ≤ √(∑ i, ‖(conUnit e 0 • (… + …)).ofLp i‖ ^ 2)
    refine (congrArg _ (sum_congr rfl fun w _ => (congrArg (· ^ 2) ?_).trans (sq_abs _).symm)).le
    --> w : Fin (genN (5 * e + 4));  x✝ : w ∈ univ  ⊢ C.w.out ↑w - (half e 0 ξ ↑w - half e 1 ξ ↑w) = … w
    rw [genW_spec O.gen (job_lt O he) C.w (by omega) w.2, B]
    --> ⊢ ∑ p ∈ range (genCnt (5 * e + 4) 0 8), conUnit e 0 * C.fa.om.out p 0 * ve (5 * e + 4) 0 p ↑w - half e 1 ξ ↑w - (half e 0 ξ ↑w - half e 1 ξ ↑w) = …
    simp [half, ← u0, v, sub_mul, prod_mul_distrib, mul_assoc, ← mul_sum, E]; ring
  --> ⊢ conUnit e 0 * ‖∑ p ∈ range (genCnt (5 * e + 4) 0 8), (C.fa.om.out p 0 - Ω p) • v p + ∑ q ∈ Q (5 * e) 0, kap (2 * conFour (5 * e)) • (∏ s ∈ range 4, conVal (C.get s (pnt (5 * e + s) 0 q)) - ∏ s ∈ range 4, ↑(genScale (5 * e + s)) * field (5 * e + s) 0 (ξ s) (pnt (5 * e + s) 0 q)) • v (pnt (5 * e + 4) 0 q)‖ ≤ …
  grw [norm_add_le, norm_sum_le, norm_sum_le]
  --> ⊢ conUnit e 0 * (∑ i ∈ range (genCnt (5 * e + 4) 0 8), ‖(C.fa.om.out i 0 - Ω i) • v i‖ + ∑ i ∈ Q (5 * e) 0, ‖kap (2 * conFour (5 * e)) • (∏ s ∈ range 4, conVal (C.get s (pnt (5 * e + s) 0 i)) - ∏ s ∈ range 4, ↑(genScale (5 * e + s)) * field (5 * e + s) 0 (ξ s) (pnt (5 * e + s) 0 i)) • v (pnt (5 * e + 4) 0 i)‖) ≤ …
  simp only [mul_add, mul_sum, C.size_eq, err, norm_smul, Real.norm_eq_abs, abs_of_pos k, wq]
  refine add_le_add (sum_le_sum fun p hp => ?_) (sum_le_sum fun q hq => ?_)
  --> p : ℕ;  hp : p ∈ range (genCnt (5 * e + 4) 0 8)
  --> ⊢ conUnit e 0 * (|C.fa.om.out p 0 - Ω p| * ‖v p‖) ≤ conUnit e 0 / ↑(genScale (5 * e + 4)) * (C.fa.om.out p 1 * ↑(genNorm (5 * e + 4) p))
  · grw [V (mem_range.1 hp), l]; apply le_of_eq; /-> ⊢ conUnit e 0 * (C.fa.om.out p 1 * (↑(genNorm (5 * e + 4) p) / ↑(genScale (5 * e + 4)))) = … -/ ring
  --> q : Fin 8 → ℕ;  hq : q ∈ Q (5 * e) 0  ⊢ (long)
  grw [V (L hq 4), ← one_mul |_|, prod_near le_rfl 4 fun s hs => ⟨le_rfl, (one_mul _).le⟩]
  apply le_of_eq; ring

end Cb.Ctr
end
end

section -- Elim.Gauss
/-! Integrals and grid sums over the coordinates in a finite set; Gaussian bounds. -/

noncomputable section
namespace Cb.Elim
open Real Finset MeasureTheory Filter Topology Matrix

section Matrices
variable {ι κ : Type} [Fintype ι] [Fintype κ] [DecidableEq κ]

theorem integral_vecMul (M : Matrix κ κ ℝ) (h : M.det ≠ 0) {F : (κ → ℝ) → ℝ} (hF : Continuous F) :
    ∫ x, F x = |M.det| * ∫ y, F (y ᵥ* M) := by
  have := integral_map (μ := volume) (toLin' Mᵀ).continuous_on_pi.aemeasurable hF.aestronglyMeasurable
  --> this : ∫ (y : κ → ℝ), F y ∂Measure.map (⇑(toLin' Mᵀ)) volume = ∫ (x : κ → ℝ), F ((toLin' Mᵀ) x)
  rw [Real.map_matrix_volume_pi_eq_smul_volume_pi (by simpa)] at this
  --> this : ∫ (y : κ → ℝ), F y ∂ENNReal.ofReal |Mᵀ.det⁻¹| • volume = ∫ (x : κ → ℝ), F ((toLin' Mᵀ) x)
  simp [mulVec_transpose] at this
  --> this : |M.det|⁻¹ * ∫ (y : κ → ℝ), F y ∂volume = ∫ (x : κ → ℝ), F (x ᵥ* M)
  simp [← this, h]

theorem integral_orth (H : Matrix κ ι ℝ) (e : κ ≃ ι) {N : κ → ℝ} (hN : ∀ k, 0 < N k)
    (h : H * Hᵀ = diagonal N) {F : (ι → ℝ) → ℝ} (hF : Continuous F) :
    ∫ x, F x = (∏ k, √(N k)) * ∫ y, F (y ᵥ* H) := by
  have hd : |(H.submatrix id e).det| = ∏ k, √(N k) := by
    rw [← Real.sqrt_prod _ fun k _ => (hN k).le, ← det_diagonal, ← h, ← sqrt_mul_self_eq_abs]
    --> ⊢ √((H.submatrix id ⇑e).det * (H.submatrix id ⇑e).det) = √(H * Hᵀ).det
    nth_rw 2 [← det_transpose]
    --> ⊢ √((H.submatrix id ⇑e).det * (H.submatrix id ⇑e)ᵀ.det) = √(H * Hᵀ).det
    simp [← det_mul]
  rw [← (volume_preserving_arrowCongr' e (.refl ℝ) (.id _)).integral_comp', ← hd,
    integral_vecMul (H.submatrix id e) (abs_pos.1 (hd ▸ prod_pos fun k _ => sqrt_pos.2 (hN k)))]
  --> ⊢ |(H.submatrix id ⇑e).det| * ∫ (y : κ → ℝ), F ((MeasurableEquiv.arrowCongr' e (MeasurableEquiv.refl ℝ)) (y ᵥ* H.submatrix id ⇑e)) = |(H.submatrix id ⇑e).det| * ∫ (y : κ → ℝ), F (y ᵥ* H)
  · congr! 4 with y
    --> y : κ → ℝ
    --> ⊢ (MeasurableEquiv.arrowCongr' e (MeasurableEquiv.refl ℝ)) (y ᵥ* H.submatrix id ⇑e) = y ᵥ* H
    ext i
    --> i : ι
    --> ⊢ (MeasurableEquiv.arrowCongr' e (MeasurableEquiv.refl ℝ)) (y ᵥ* H.submatrix id ⇑e) i = (y ᵥ* H) i
    exact congrArg (y ᵥ* H) (e.apply_symm_apply i)
  --> ⊢ Continuous fun x => F ((MeasurableEquiv.arrowCongr' e (MeasurableEquiv.refl ℝ)) x)
  · exact hF.comp (continuous_pi fun i => continuous_apply (e.symm i))

theorem exists_vecMul (H : Matrix κ ι ℝ) (e : κ ≃ ι) {N : κ → ℝ} (hN : ∀ k, 0 < N k)
    (h : H * Hᵀ = diagonal N) (x : ι → ℝ) : ∃ y, y ᵥ* H = x := by
  classical
  refine ⟨x ᵥ* (Hᵀ * diagonal N⁻¹), ?_⟩
  --> ⊢ x ᵥ* (Hᵀ * diagonal N⁻¹) ᵥ* H = x
  rw [vecMul_vecMul, (mul_eq_one_comm_of_equiv e).1, vecMul_one]
  --> ⊢ H * (Hᵀ * diagonal N⁻¹) = 1
  simp [← Matrix.mul_assoc, h, (hN _).ne']

theorem det_unitri (L : Matrix κ κ ℝ) (r : κ → ℕ) (h : ∀ i k, r i ≤ r k → L i k = if i = k then 1 else 0) :
    L.det = 1 := by
  rw [← det_transpose, BlockTriangular.det (M := Lᵀ) (b := r) fun i k l => (h k i l.le).trans (by grind)]
  --> ⊢ ∏ a ∈ image r univ, (Lᵀ.toSquareBlock r a).det = 1
  refine prod_eq_one fun a _ => .trans (congrArg _ ?_) det_one
  --> a : ℕ;  x✝ : a ∈ image r univ  ⊢ Lᵀ.toSquareBlock r a = 1
  ext ⟨i, hi⟩ ⟨k, hk⟩
  --> i : κ;  hi : r i = a;  k : κ;  hk : r k = a
  --> ⊢ Lᵀ.toSquareBlock r a ⟨i, hi⟩ ⟨k, hk⟩ = 1 ⟨i, hi⟩ ⟨k, hk⟩
  simp [toSquareBlock_def, h k i (by omega), Matrix.one_apply, eq_comm]

theorem integral_squares (L : Matrix κ κ ℝ) (h : L.det = 1) (d t : κ → ℝ) :
    ∫ y : κ → ℝ, exp (-∑ k, d k * ((y ᵥ* L) k + t k) ^ 2) = ∏ k, √(π / d k) := by
  have := integral_vecMul L (by simp [h]) (F := fun x => exp (-∑ k, d k * (x k + t k) ^ 2)) (by fun_prop)
  --> this : ∫ (x : κ → ℝ), rexp (-∑ k, d k * (x k + t k) ^ 2) = |L.det| * ∫ (y : κ → ℝ), rexp (-∑ k, d k * ((y ᵥ* L) k + t k) ^ 2)
  rw [h, abs_one, one_mul] at this
  --> this : ∫ (x : κ → ℝ), rexp (-∑ k, d k * (x k + t k) ^ 2) = ∫ (y : κ → ℝ), rexp (-∑ k, d k * ((y ᵥ* L) k + t k) ^ 2)
  rw [← this]
  --> ⊢ ∫ (x : κ → ℝ), rexp (-∑ k, d k * (x k + t k) ^ 2) = ∏ k, √(π / d k)
  simp only [← sum_neg_distrib, exp_sum, ← neg_mul]
  --> ⊢ ∫ (x : κ → ℝ), ∏ x_1, rexp (-d x_1 * (x x_1 + t x_1) ^ 2) = ∏ k, √(π / d k)
  rw [integral_fintype_prod_volume_eq_prod fun k x => exp (-d k * (x + t k) ^ 2)]
  --> ⊢ ∏ i, ∫ (x : ℝ), rexp (-d i * (x + t i) ^ 2) = ∏ k, √(π / d k)
  congr! with k
  --> k : κ;  a✝ : k ∈ univ  ⊢ ∫ (x : ℝ), rexp (-d k * (x + t k) ^ 2) = √(π / d k)
  rw [integral_add_right_eq_self fun x => exp (-d k * x ^ 2), integral_gaussian]

def grid (p : ℕ × ℕ) : Finset ℝ := (Icc (-(p.1 * (p.2 + 1)) : ℤ) (p.1 * (p.2 + 1))).image fun z : ℤ => (z / (p.2 + 1) : ℝ)

theorem mem_grid {p : ℕ × ℕ} {x : ℝ} : x ∈ grid p ↔ |x| ≤ p.1 ∧ ∃ z : ℤ, z = (p.2 + 1) * x := by
  have h : (0 : ℝ) < p.2 + 1 := by positivity
  simp only [grid, mem_image, mem_Icc, ← abs_le, div_eq_iff h.ne', ← exists_and_left, mul_comm x]
  --> ⊢ (∃ a, |a| ≤ ↑p.1 * (↑p.2 + 1) ∧ ↑a = (↑p.2 + 1) * x) ↔ ∃ x_1, |x| ≤ ↑p.1 ∧ ↑x_1 = (↑p.2 + 1) * x
  refine exists_congr fun z => and_congr_left fun e => ?_
  --> z : ℤ;  e : ↑z = (↑p.2 + 1) * x  ⊢ |z| ≤ ↑p.1 * (↑p.2 + 1) ↔ |x| ≤ ↑p.1
  rify
  --> ⊢ |↑z| ≤ ↑p.1 * (↑p.2 + 1) ↔ |x| ≤ ↑p.1
  rw [e, abs_mul, abs_of_pos h, mul_comm, mul_le_mul_iff_left₀ h]

open Pointwise in
theorem tendsto_grid {F : (κ → ℝ) → ℝ} (hF : Continuous F) (hi : Integrable F) :
    Tendsto (fun p => (∑ x ∈ Fintype.piFinset fun _ => grid p, F x) / (p.2 + 1) ^ Fintype.card κ)
      (atTop.curry atTop) (𝓝 (∫ x, F x)) := by
  refine tendsto_nhds.2 fun U ho hU => eventually_curry_iff.2 ?_
  --> U : Set ℝ;  ho : IsOpen U;  hU : ∫ (x : κ → ℝ), F x ∈ U  ⊢ ∀ᶠ (x : ℕ) (y : ℕ) in atTop, … (x, y) ∈ U
  filter_upwards [(aecover_closedBall (x := 0) tendsto_natCast_atTop_atTop).integral_tendsto_of_countably_generated
    hi (ho.mem_nhds hU), eventually_ne_atTop 0] with R hR z
  --> R : ℕ;  hR : R ∈ (fun i => ∫ (x : κ → ℝ) in Metric.closedBall 0 ↑i, F x) ⁻¹' U;  z : R ≠ 0
  --> ⊢ ∀ᶠ (y : ℕ) in atTop, (∑ x ∈ Fintype.piFinset fun x => grid (R, y), F x) / (↑y + 1) ^ Fintype.card κ ∈ U
  filter_upwards [(tendsto_tsum_div_pow_atTop_integral (Metric.closedBall 0 R) F hF Metric.isBounded_closedBall
    measurableSet_closedBall (measure_mono_null Metric.frontier_closedBall_subset_sphere (Measure.addHaar_sphere_of_ne_zero _ _ (by positivity)))).comp (tendsto_add_atTop_nat 1)
    (ho.mem_nhds hR)] with N hN
  --> N : ℕ
  --> hN : N ∈ ((fun n => (∑' (x : ↑(Metric.closedBall 0 ↑R ∩ (↑n)⁻¹ • ↑(Submodule.span ℤ (Set.range ⇑(Pi.basisFun ℝ κ))))), F ↑x) / ↑n ^ Fintype.card κ) ∘ fun a => a + 1) ⁻¹' U
  --> ⊢ (∑ x ∈ Fintype.piFinset fun x => grid (R, N), F x) / (↑N + 1) ^ Fintype.card κ ∈ U
  simp only [Set.mem_preimage, Function.comp] at hN
  --> hN : (∑' (x : ↑(Metric.closedBall 0 ↑R ∩ (↑(N + 1))⁻¹ • …)), F ↑x) / ↑(N + 1) ^ Fintype.card κ ∈ U
  rw [tsum_congr_set_coe F (t := ↑(Fintype.piFinset fun _ : κ => grid (R, N))), Finset.tsum_subtype'] at hN
  --> hN : (∑ x ∈ Fintype.piFinset fun x => grid (R, N), F x) / ↑(N + 1) ^ Fintype.card κ ∈ U
  · simpa using hN
  --> ⊢ Metric.closedBall 0 ↑R ∩ (↑(N + 1))⁻¹ • ↑(Submodule.span ℤ (Set.range ⇑(Pi.basisFun ℝ κ))) = ↑(Fintype.piFinset fun x => grid (R, N))
  · ext x
    --> x : κ → ℝ
    --> ⊢ x ∈ Metric.closedBall 0 ↑R ∩ (↑(N + 1))⁻¹ • ↑(Submodule.span ℤ (Set.range ⇑(Pi.basisFun ℝ κ))) ↔ x ∈ ↑(Fintype.piFinset fun x => grid (R, N))
    rw [Set.mem_inter_iff, ← Submodule.coe_pointwise_smul, SetLike.mem_coe, BoxIntegral.unitPartition.mem_smul_span_iff]
    --> ⊢ (x ∈ Metric.closedBall 0 ↑R ∧ ∀ (i : κ), ↑(N + 1) * x i ∈ Set.range ⇑(algebraMap ℤ ℝ)) ↔ …
    simp [mem_grid, forall_and, pi_norm_le_iff_of_nonneg]

end Matrices

variable {α β : Type} [DecidableEq α] [DecidableEq β]

def ex (S : Finset α) (ξ : S → ℝ) (a : α) : ℝ := if h : a ∈ S then ξ ⟨a, h⟩ else 0

@[fun_prop] theorem continuous_ex (S : Finset α) (a : α) : Continuous fun ξ => ex S ξ a := by
  unfold ex; /-> ⊢ Continuous fun ξ => if h : a ∈ S then ξ ⟨a, h⟩ else 0 -/ split_ifs <;> fun_prop

@[simp] theorem ex_coe {S : Finset α} (ξ : S → ℝ) (a : S) : ex S ξ a = ξ a := dif_pos a.2

theorem sum_ex {S T : Finset α} (h : S ⊆ T) (ξ : S → ℝ) (f : α → ℝ) :
    ∑ a ∈ T, ex S ξ a * f a = ∑ a : S, ξ a * f a := by
  rw [← sum_subset h fun a _ h => by simp [ex, h], ← sum_coe_sort]
  --> ⊢ ∑ i, ex S ξ ↑i * f ↑i = ∑ a, ξ a * f ↑a
  simp

def qf (T : Finset α) (B : α → α → ℝ) (x : α → ℝ) : ℝ := ∑ v ∈ T, ∑ w ∈ T, B v w * x v * x w

def lin (K : Finset β) (H : β → α → ℝ) (y : β → ℝ) (a : α) : ℝ := ∑ k ∈ K, y k * H k a

/-- The `H k` for `k ∈ K` are an orthogonal basis of the functions on `S`, with squared norms `N k`. -/
structure Orth (K : Finset β) (S : Finset α) (H : β → α → ℝ) (N : β → ℝ) : Prop where
  card : #K = #S
  pos : ∀ k ∈ K, 0 < N k
  supp : ∀ k ∈ K, ∀ a ∉ S, H k a = 0
  orth : ∀ k ∈ K, ∀ l ∈ K, ∑ a ∈ S, H k a * H l a = if k = l then N k else 0

namespace Orth
variable {K K' : Finset β} {S : Finset α} {H : β → α → ℝ} {N : β → ℝ} (h : Orth K S H N)
include h

omit [DecidableEq α] in
theorem mat : of (fun (k : K) (a : S) => H k a) * (of fun (k : K) (a : S) => H k a)ᵀ = diagonal fun k : K => N k := by
  ext k l
  --> k l : ↥K  ⊢ ((of fun k a => H ↑k ↑a) * (of fun k a => H ↑k ↑a)ᵀ) k l = diagonal (fun k => N ↑k) k l
  simpa [Matrix.mul_apply, diagonal_apply, ← sum_coe_sort S] using h.orth k k.2 l l.2

theorem ex_vecMul (hK : K ⊆ K') (y : K → ℝ) :
    ex S (y ᵥ* of fun (k : K) (a : S) => H k a) = lin K' H (ex K y) := by
  ext a
  --> a : α  ⊢ ex S (y ᵥ* of fun k a => H ↑k ↑a) a = lin K' H (ex K y) a
  rw [lin, sum_ex hK, ex]
  --> ⊢ (if h : a ∈ S then (y ᵥ* of fun k a => H ↑k ↑a) ⟨a, h⟩ else 0) = ∑ a_1, y a_1 * H (↑a_1) a
  split_ifs with ha
  --> ha : a ∈ S  ⊢ (y ᵥ* of fun k a => H ↑k ↑a) ⟨a, ha⟩ = ∑ a_1, y a_1 * H (↑a_1) a
  · rfl
  --> ha : a ∉ S  ⊢ 0 = ∑ a_1, y a_1 * H (↑a_1) a
  · simp [h.supp _ _ a ha]

theorem span (hK : K ⊆ K') (x : α → ℝ) (hx : ∀ a ∉ S, x a = 0) :
    ∃ y, lin K' H y = x ∧ ∑ k ∈ K, N k * y k ^ 2 = ∑ a ∈ S, x a ^ 2 := by
  obtain ⟨y, hy⟩ := exists_vecMul _ (Finset.equivOfCardEq h.card) (fun k => h.pos k k.2) h.mat fun a => x a
  --> y : ↥K → ℝ;  hy : (y ᵥ* of fun k a => H ↑k ↑a) = fun a => x ↑a
  refine ⟨ex K y, by rw [← h.ex_vecMul hK, hy]; grind [ex], ?_⟩
  --> ⊢ ∑ k ∈ K, N k * ex K y k ^ 2 = ∑ a ∈ S, x a ^ 2
  have := congrArg₂ dotProduct hy ((mulVec_transpose _ _).trans hy)
  --> this : (y ᵥ* of fun k a => H ↑k ↑a) ⬝ᵥ (of fun k a => H ↑k ↑a)ᵀ *ᵥ y = (fun a => x ↑a) ⬝ᵥ fun a => x ↑a
  rw [dotProduct_mulVec, vecMul_vecMul, h.mat] at this
  --> this : (y ᵥ* diagonal fun k => N ↑k) ⬝ᵥ y = (fun a => x ↑a) ⬝ᵥ fun a => x ↑a
  simpa [← sum_coe_sort K, ← sum_coe_sort S, dotProduct, sq, vecMul_diagonal, mul_comm _ (N _), mul_assoc] using this

theorem integral (hK : K ⊆ K') {F : (α → ℝ) → ℝ} (hF : Continuous F) :
    ∫ ξ, F (ex S ξ) = (∏ k : K, √(N k)) * ∫ y, F (lin K' H (ex K y)) := by
  simp only [← h.ex_vecMul hK]
  --> ⊢ ∫ (ξ : ↥S → ℝ), F (ex S ξ) = (∏ k, √(N ↑k)) * ∫ (y : ↥K → ℝ), F (ex S (y ᵥ* of fun k a => H ↑k ↑a))
  exact integral_orth _ (Finset.equivOfCardEq h.card) (fun k => h.pos k k.2) h.mat
    (hF.comp (continuous_pi (continuous_ex S)))

end Orth

/-- `f` is at least (`s = 0`) or at most (`s = 1`) a function whose exponential has integral `c`. -/
def Bnd {κ : Type} [Fintype κ] (s : ℕ) (f : (κ → ℝ) → ℝ) (c : ℝ) : Prop :=
  ∃ g : (κ → ℝ) → ℝ, (∀ y, 0 ≤ (-1) ^ s * (f y - g y)) ∧ ∫ y, exp (-g y) = c

theorem Bnd.sandwich {κ : Type} [Fintype κ] {f : (κ → ℝ) → ℝ} {a b : ℝ} (h0 : Bnd 0 f b) (h1 : Bnd 1 f a)
    (hf : Continuous f) (hb : b ≠ 0) : a ≤ ∫ y, exp (-f y) ∧ ∫ y, exp (-f y) ≤ b := by
  obtain ⟨g, h0, rfl⟩ := h0
  --> g : (κ → ℝ) → ℝ;  h0 : ∀ (y : κ → ℝ), 0 ≤ (-1) ^ 0 * (f y - g y);  hb : ∫ (y : κ → ℝ), rexp (-g y) ≠ 0
  --> ⊢ a ≤ ∫ (y : κ → ℝ), rexp (-f y) ∧ ∫ (y : κ → ℝ), rexp (-f y) ≤ ∫ (y : κ → ℝ), rexp (-g y)
  obtain ⟨g', h1, rfl⟩ := h1
  --> g' : (κ → ℝ) → ℝ;  h1 : ∀ (y : κ → ℝ), 0 ≤ (-1) ^ 1 * (f y - g' y)
  --> ⊢ ∫ (y : κ → ℝ), rexp (-g' y) ≤ ∫ (y : κ → ℝ), rexp (-f y) ∧ …
  have hg := Integrable.of_integral_ne_zero hb
  --> hg : Integrable (fun a => rexp (-g a)) volume
  have hi : Integrable fun y => exp (-f y) := hg.mono' (by fun_prop) (.of_forall (by simpa using h0))
  exact ⟨integral_mono_of_nonneg (.of_forall fun _ => (exp_pos _).le) hi (.of_forall (by simpa using h1)),
    integral_mono hi hg fun y => by simpa using h0 y⟩

end Cb.Elim
end
end

section -- Elim.Sector
/-! A reflection-invariant quadratic form splits into eight sectors; LDLᵀ certificates bound its integral. -/

noncomputable section
namespace Cb.Elim
open Real Finset MeasureTheory Matrix

variable {α β : Type}

theorem sum_lin (T : Finset α) (K : Finset β) (H : β → α → ℝ) (y : β → ℝ) (f : α → ℝ) :
    ∑ a ∈ T, lin K H y a * f a = ∑ k ∈ K, y k * ∑ a ∈ T, H k a * f a := by
  simp only [lin, sum_mul, mul_sum, mul_assoc]
  --> ⊢ ∑ a ∈ T, ∑ x ∈ K, y x * (H x a * f a) = ∑ x ∈ K, ∑ i ∈ T, y x * (H x i * f i)
  exact sum_comm

theorem qf_eq (T : Finset α) (B : α → α → ℝ) (x : α → ℝ) : qf T B x = ∑ a ∈ T, x a * ∑ b ∈ T, x b * B a b := by
  simp only [qf, mul_sum]
  --> ⊢ ∑ v ∈ T, ∑ w ∈ T, B v w * x v * x w = ∑ x_1 ∈ T, ∑ i ∈ T, x x_1 * (x i * B x_1 i)
  congr! 2
  --> x✝¹ : α;  a✝¹ : x✝¹ ∈ T;  x✝ : α;  a✝ : x✝ ∈ T  ⊢ B x✝¹ x✝ * x x✝¹ * x x✝ = x x✝¹ * (x x✝ * B x✝¹ x✝)
  ring

theorem qf_lin (T : Finset α) (K : Finset β) (H : β → α → ℝ) (y : β → ℝ) (B : α → α → ℝ) :
    qf T B (lin K H y) = qf K (fun k l => ∑ a ∈ T, H k a * ∑ b ∈ T, H l b * B a b) y := by
  simp only [qf_eq, sum_lin]
  --> ⊢ ∑ k ∈ K, y k * ∑ a ∈ T, H k a * ∑ k ∈ K, y k * ∑ a_1 ∈ T, H k a_1 * B a a_1 = ∑ a ∈ K, y a * ∑ b ∈ K, y b * ∑ a_1 ∈ T, H a a_1 * ∑ b_1 ∈ T, H b b_1 * B a_1 b_1
  congr! 2
  --> x✝ : β;  a✝ : x✝ ∈ K
  --> ⊢ ∑ a ∈ T, H x✝ a * … = ∑ b ∈ K, y b * ∑ a ∈ T, H x✝ a * ∑ b_1 ∈ T, H b b_1 * B a b_1
  simp only [mul_sum K]
  --> ⊢ ∑ x ∈ T, ∑ i ∈ K, H x✝ x * (y i * ∑ a ∈ T, H i a * B x a) = …
  rw [sum_comm]
  --> ⊢ ∑ y_1 ∈ K, ∑ x ∈ T, H x✝ x * (y y_1 * ∑ a ∈ T, H y_1 a * B x a) = …
  simp only [mul_left_comm _ (y _), ← mul_sum]

def Cert (s n : ℕ) (M : ℕ → ℕ → ℝ) (d w : ℕ → ℝ) : Prop :=
  ∃ L : ℕ → ℕ → ℝ, (∀ i k, i ≤ k → L i k = if i = k then 1 else 0) ∧
    ∀ y, 0 ≤ (-1) ^ s * (qf (range n) M y - ∑ k ∈ range n, d k * lin (range n) L y k ^ 2) + ∑ i ∈ range n, w i * y i ^ 2

theorem cert_of_ldl {s n : ℕ} {M : ℕ → ℕ → ℝ} (K T : ℕ → ℕ → ℝ) (q w : ℕ → ℝ) (ε : ℝ) (hε : 0 ≤ ε)
    (hT : ∀ i, ∀ j ≤ i, T i j = K i j + (if i = j then (-1) ^ s * (w i - ε * n * q i ^ 2) else 0)
      - ∑ k ∈ range j, T i k * (T j k / T k k))
    (h0 : ∀ i < n, T i i ≠ 0) (hM : ∀ i < n, ∀ j ≤ i, M j i = M i j ∧ |M i j - K i j| ≤ ε * q i * q j) :
    Cert s n M (fun k => T k k) w := by
  let L (i k : ℕ) : ℝ := if k < i then T i k / T k k else if i = k then 1 else 0
  refine ⟨L, by grind, fun y => ?_⟩
  --> y : ℕ → ℝ
  --> ⊢ 0 ≤ (-1) ^ s * (qf (range n) M y - ∑ k ∈ range n, (fun k => T k k) k * lin (range n) L y k ^ 2) + ∑ i ∈ range n, w i * y i ^ 2
  let P (i j : ℕ) := ∑ k ∈ range n, T k k * (L i k * L j k)
  have key (i j) (hi : i < n) (hj : j < n) : (if i = j then ε * (n * (q i * |y i|) ^ 2) - w i * y i ^ 2 else 0)
      - ε * (q i * |y i| * (q j * |y j|)) ≤ (-1) ^ s * ((M i j - P i j) * y i * y j) := by
    wlog l : j ≤ i
    --> l : ¬j ≤ i
    · convert this K T q w ε hε hT h0 hM y j i hj hi (by omega) using 1
      --> ⊢ … = (if j = i then ε * (↑n * (q j * |y j|) ^ 2) - w j * y j ^ 2 else 0) - ε * (q j * |y j| * (q i * |y i|))
      · grind
      --> ⊢ … = (-1) ^ s * ((M j i - (fun i j => ∑ k ∈ range n, T k k * ((fun i k => if k < i then T i k / T k k else if i = k then 1 else 0) i k * (fun i k => if k < i then T i k / T k k else if i = k then 1 else 0) j k)) j i) * y j * y i)
      · simp only [(hM j hj i (by omega)).1, P, mul_comm (L i _)]
        --> ⊢ (-1) ^ s * ((M j i - ∑ x ∈ range n, T x x * (L j x * L i x)) * y i * y j) = (-1) ^ s * ((M j i - ∑ x ∈ range n, T x x * ((if x < j then T j x / T x x else if j = x then 1 else 0) * if x < i then T i x / T x x else if i = x then 1 else 0)) * y j * y i)
        ring
    --> l : j ≤ i
    have e : P i j = T i j + ∑ k ∈ range j, T i k * (T j k / T k k) := by
      simp only [P]
      --> ⊢ ∑ k ∈ range n, T k k * (L i k * L j k) = T i j + ∑ k ∈ range j, T i k * (T j k / T k k)
      rw [← sum_subset (range_subset_range.2 hj) (by grind), sum_range_succ_comm]
      --> ⊢ T j j * (L i j * L j j) + ∑ x ∈ range j, T x x * (L i x * L j x) = …
      congr! 2 <;> grind
    have h1 : |(-1) ^ s * ((M i j - K i j) * y i * y j)| ≤ ε * q i * q j * |y i| * |y j| := by
      simp
      --> ⊢ |M i j - K i j| * |y i| * |y j| ≤ ε * q i * q j * |y i| * |y j|
      grw [(hM i hi j l).2]
    rw [e, hT i j l]
    --> ⊢ … ≤ (-1) ^ s * ((M i j - ((K i j + if i = j then (-1) ^ s * (w i - ε * ↑n * q i ^ 2) else 0) - ∑ k ∈ range j, T i k * (T j k / T k k) + ∑ k ∈ range j, T i k * (T j k / T k k))) * y i * y j)
    have := (abs_le.1 h1).1
    --> this : -(ε * q i * q j * |y i| * |y j|) ≤ (-1) ^ s * ((M i j - K i j) * y i * y j)
    rw [mul_pow, sq_abs]
    --> ⊢ (if i = j then ε * (↑n * (q i ^ 2 * y i ^ 2)) - w i * y i ^ 2 else 0) - ε * (q i * |y i| * (q j * |y j|)) ≤ …
    rcases neg_one_pow_eq_or ℝ s with h | h <;> rw [h] at this ⊢ <;> split_ifs <;> subst_vars <;> linarith
  have h1 := sum_le_sum fun i hi => sum_le_sum fun j hj => key i j (mem_range.1 hi) (mem_range.1 hj)
  --> h1 : ∑ i ∈ range n, ∑ i_1 ∈ range n, ((if i = i_1 then ε * (↑n * (q i * |y i|) ^ 2) - w i * y i ^ 2 else 0) - ε * (q i * |y i| * (q i_1 * |y i_1|))) ≤ ∑ i ∈ range n, ∑ i_1 ∈ range n, (-1) ^ s * ((M i i_1 - P i i_1) * y i * y i_1)
  simp +contextual only [sum_sub_distrib, sum_ite_eq, if_true, ← mul_sum, ← sum_mul] at h1
  --> h1 : ε * (↑n * ∑ i ∈ range n, (q i * |y i|) ^ 2) - ∑ x ∈ range n, w x * y x ^ 2 - ε * ((∑ i ∈ range n, q i * |y i|) * ∑ i ∈ range n, q i * |y i|) ≤ (-1) ^ s * ∑ i ∈ range n, ∑ i_1 ∈ range n, (M i i_1 - P i i_1) * y i * y i_1
  have h2 := sq_sum_le_card_mul_sum_sq (s := range n) (f := fun i => q i * |y i|)
  --> h2 : (∑ i ∈ range n, q i * |y i|) ^ 2 ≤ ↑(#(range n)) * ∑ i ∈ range n, (q i * |y i|) ^ 2
  rw [card_range] at h2
  --> h2 : (∑ i ∈ range n, q i * |y i|) ^ 2 ≤ ↑n * ∑ i ∈ range n, (q i * |y i|) ^ 2
  refine neg_le_iff_add_nonneg.1 (le_trans (by nlinarith) (h1.trans_eq ?_))
  --> ⊢ (-1) ^ s * ∑ i ∈ range n, ∑ i_1 ∈ range n, (M i i_1 - P i i_1) * y i * y i_1 = …
  simp only [sub_mul, sum_sub_distrib, qf, P, lin, sq, sum_mul_sum]
  --> ⊢ (-1) ^ s * (∑ x ∈ range n, ∑ x_1 ∈ range n, M x x_1 * y x * y x_1 - ∑ x ∈ range n, ∑ x_1 ∈ range n, (∑ k ∈ range n, T k k * (L x k * L x_1 k)) * y x * y x_1) = (-1) ^ s * (∑ v ∈ range n, ∑ w ∈ range n, M v w * y v * y w - ∑ x ∈ range n, T x x * ∑ i ∈ range n, ∑ j ∈ range n, y i * L i x * (y j * L j x))
  congr 2
  --> ⊢ ∑ x ∈ range n, ∑ x_1 ∈ range n, (∑ k ∈ range n, T k k * (L x k * L x_1 k)) * y x * y x_1 = ∑ x ∈ range n, T x x * ∑ i ∈ range n, ∑ j ∈ range n, y i * L i x * (y j * L j x)
  simp only [sum_mul, mul_sum]
  --> ⊢ ∑ x ∈ range n, ∑ x_1 ∈ range n, ∑ i ∈ range n, T i i * (L x i * L x_1 i) * y x * y x_1 = ∑ x ∈ range n, ∑ x_1 ∈ range n, ∑ i ∈ range n, T x x * (y x_1 * L x_1 x * (y i * L i x))
  rw [sum_comm_cycle]
  --> ⊢ ∑ z ∈ range n, ∑ x ∈ range n, ∑ y_1 ∈ range n, T z z * (L x z * L y_1 z) * y x * y y_1 = …
  congr! 3
  --> a✝² : x✝² ∈ range n;  a✝¹ : x✝¹ ∈ range n;  a✝ : x✝ ∈ range n
  --> ⊢ T x✝² x✝² * (L x✝¹ x✝² * L x✝ x✝²) * y x✝¹ * y x✝ = T x✝² x✝² * (y x✝¹ * L x✝¹ x✝² * (y x✝ * L x✝ x✝²))
  ring

def sg (u h : Ty) : ℤ := ∏ k, if u k ∧ h k then -1 else 1

theorem sg_add : ∀ u h h', sg u (h + h') = sg u h * sg u h' := by decide +kernel

theorem sg_orth : ∀ u u', ∑ h, sg u h * sg u' h = if u = u' then 8 else 0 := by decide +kernel

def sym (R : Ty → α → α) (B : α → α → ℝ) (u : Ty) (v w : α) : ℝ := ∑ h, sg u h * B v (R h w)

def vars [Fintype β] (n : β → ℕ) : Finset (Σ _ : β, ℕ) := univ.sigma fun c => range (n c)

@[simp] theorem mem_vars [Fintype β] {n : β → ℕ} {v} : v ∈ vars n ↔ v.2 < n v.1 := by simp [vars]

structure Act (R : Ty → α → α) : Prop where
  add : ∀ h h' a, R (h + h') a = R h (R h' a)
  inv : ∀ h, (R h).Involutive

variable {R : Ty → α → α} {B : α → α → ℝ} {T : Finset α}

theorem Act.sym_left (hR : Act R) (hB : ∀ h v w, B (R h v) (R h w) = B v w) (u h v w) :
    sym R B u (R h v) w = sg u h * sym R B u v w := by
  rw [sym, ← Equiv.sum_comp (.addLeft h)]
  --> ⊢ ∑ i, ↑(sg u ((Equiv.addLeft h) i)) * B (R h v) (R ((Equiv.addLeft h) i) w) = ↑(sg u h) * sym R B u v w
  simp [hR.add, hB, sg_add, sym, mul_sum, mul_assoc]

variable [DecidableEq α]

def dlt (v w : α) : ℝ := if v = w then 1 else 0

theorem sum_dlt (hT : ∀ h, ∀ v ∈ T, R h v ∈ T) {v} (hv : v ∈ T) (u) (f : α → ℝ) :
    ∑ a ∈ T, sym R dlt u a v * f a = ∑ h, sg u h * f (R h v) := by
  simp only [sym, sum_mul]
  --> ⊢ ∑ a ∈ T, ∑ i, ↑(sg u i) * dlt a (R i v) * f a = ∑ h, ↑(sg u h) * f (R h v)
  rw [sum_comm]
  --> ⊢ ∑ y, ∑ x ∈ T, ↑(sg u y) * dlt x (R y v) * f x = ∑ h, ↑(sg u h) * f (R h v)
  simp [dlt, hT _ v hv]

theorem Act.sum_sym (hR : Act R) (hB : ∀ h v w, B (R h v) (R h w) = B v w) (hT : ∀ h, ∀ v ∈ T, R h v ∈ T)
    {v} (hv : v ∈ T) (u u' w) :
    ∑ a ∈ T, sym R dlt u a v * sym R B u' a w = if u = u' then 8 * sym R B u' v w else 0 := by
  simp only [sum_dlt hT hv, hR.sym_left hB, ← mul_assoc, ← sum_mul, ← Int.cast_mul, ← Int.cast_sum, sg_orth]
  --> ⊢ ↑(if u = u' then 8 else 0) * sym R B u' v w = if u = u' then 8 * sym R B u' v w else 0
  simp

def basis (R : Ty → α → α) (v : Ty → ℕ → α) (k : Σ _ : Ty, ℕ) (a : α) : ℝ := sym R dlt k.1 a (v k.1 k.2)

/-- The lists `v u i`, `i < n u`, of the sectors. -/
structure Lists (R : Ty → α → α) (T : Finset α) (n : Ty → ℕ) (v : Ty → ℕ → α) : Prop where
  act : Act R
  inv : ∀ h, ∀ v ∈ T, R h v ∈ T
  mem : ∀ u, ∀ i < n u, v u i ∈ T
  pos : ∀ u, ∀ i < n u, 0 < sym R dlt u (v u i) (v u i)
  zero : ∀ u, ∀ i < n u, ∀ j < n u, i = j ∨ sym R dlt u (v u i) (v u j) = 0

namespace Lists
variable {n : Ty → ℕ} {v : Ty → ℕ → α} (hL : Lists R T n v) (p : α → Prop) [DecidablePred p]
include hL

theorem orth (hp : ∀ h a, p (R h a) ↔ p a) (hc : #{k ∈ vars n | p (v k.1 k.2)} = #{a ∈ T | p a}) :
    Orth {k ∈ vars n | p (v k.1 k.2)} {a ∈ T | p a} (basis R v) fun k => 8 * basis R v k (v k.1 k.2) := by
  obtain ⟨hR, hT, hm, h1, h0⟩ := hL
  --> hR : Act R;  hT : ∀ (h : Ty), ∀ v ∈ T, R h v ∈ T;  hm : ∀ (u : Ty), ∀ i < n u, v u i ∈ T
  --> h1 : ∀ (u : Ty), ∀ i < n u, 0 < sym R dlt u (v u i) (v u i)
  --> h0 : ∀ (u : Ty), ∀ i < n u, ∀ j < n u, i = j ∨ sym R dlt u (v u i) (v u j) = 0
  refine ⟨hc, ?_, ?_, ?_⟩ <;> rintro ⟨u, i⟩ hi <;> simp only [mem_filter, mem_vars] at hi
  --> u : Ty;  i : ℕ;  hi : i < n u ∧ p (v u i)  ⊢ 0 < 8 * basis R v ⟨u, i⟩ (v ⟨u, i⟩.fst ⟨u, i⟩.snd)
  · simpa [basis] using h1 u i hi.1
  --> u : Ty;  i : ℕ;  hi : i < n u ∧ p (v u i)  ⊢ ∀ a ∉ {a ∈ T | p a}, basis R v ⟨u, i⟩ a = 0
  · intro a ha
    --> a : α;  ha : a ∉ {a ∈ T | p a}
    have (h : _) : a ≠ R h (v u i) := by grind
    simp [basis, sym, dlt, this]
  --> u : Ty;  i : ℕ;  hi : i < n u ∧ p (v u i)
  --> ⊢ ∀ l ∈ {k ∈ vars n | p (v k.fst k.snd)}, ∑ a ∈ T with p a, basis R v ⟨u, i⟩ a * basis R v l a = if ⟨u, i⟩ = l then 8 * basis R v ⟨u, i⟩ (v ⟨u, i⟩.fst ⟨u, i⟩.snd) else 0
  · rintro ⟨u', j⟩ hj
    --> u' : Ty;  j : ℕ;  hj : ⟨u', j⟩ ∈ {k ∈ vars n | p (v k.fst k.snd)}
    --> ⊢ ∑ a ∈ T with p a, basis R v ⟨u, i⟩ a * basis R v ⟨u', j⟩ a = if ⟨u, i⟩ = ⟨u', j⟩ then … else 0
    simp only [basis, mem_filter, mem_vars] at *
    --> hj : j < n u' ∧ p (v u' j)
    --> ⊢ ∑ a ∈ T with p a, sym R dlt u a (v u i) * sym R dlt u' a (v u' j) = if ⟨u, i⟩ = ⟨u', j⟩ then 8 * sym R dlt u (v u i) (v u i) else 0
    rw [hR.sum_sym (by simp [dlt, (hR.inv _).injective.eq_iff]) (by grind) (by grind)]
    --> ⊢ (if u = u' then 8 * sym R dlt u' (v u i) (v u' j) else 0) = …
    grind

theorem qf_basis (hB : ∀ h v w, B (R h v) (R h w) = B v w) (y) : qf T B (lin (vars n) (basis R v) y) =
    ∑ u, 8 * qf (range (n u)) (fun i j => sym R B u (v u i) (v u j)) fun i => y ⟨u, i⟩ := by
  rw [qf_lin, qf, sum_congr rfl fun k hk => sum_congr rfl fun l hl => by
    --> k : (_ : Ty) × ℕ;  hk : k ∈ vars n;  l : (_ : Ty) × ℕ;  hl : l ∈ vars n
    --> ⊢ (∑ a ∈ T, basis R v k a * ∑ b ∈ T, basis R v l b * B a b) * y k * y l = ?m.81 k l
    simp only [basis, sum_dlt hL.inv (hL.mem _ _ (mem_vars.1 hl)), ← sym.eq_1]
    --> ⊢ (∑ a ∈ T, sym R dlt k.fst a (v k.fst k.snd) * sym R B l.fst a (v l.fst l.snd)) * y k * y l = ?m.81 k l
    rw [hL.act.sum_sym hB hL.inv (hL.mem _ _ (mem_vars.1 hk))]]
  --> ⊢ ∑ k ∈ vars n, ∑ l ∈ vars n, (if k.fst = l.fst then 8 * sym R B l.fst (v k.fst k.snd) (v l.fst l.snd) else 0) * y k * y l = …
  simp [qf, vars, sum_sigma, mul_sum, mul_assoc]

theorem bnd (hB : ∀ h v w, B (R h v) (R h w) = B v w) {s} {d w : Ty → ℕ → ℝ}
    (hd : ∀ u, Cert s (n u) (fun i j => sym R B u (v u i) (v u j)) (d u) (w u)) {K} (hK : K ⊆ vars n)
    (hs : ∀ k ∈ vars n \ K, 0 ≤ (-1) ^ s * d k.1 k.2) (t c)
    (hw : ∀ y, 4 * ∑ k ∈ vars n, w k.1 k.2 * (ex K y + t) k ^ 2 ≤ c) :
    Bnd s (fun y => qf T B (lin (vars n) (basis R v) (ex K y + t)) / 2)
      ((∏ k : K, √(π / (4 * d k.1.1 k.1.2))) * exp ((-1) ^ s * c)) := by
  choose L h1 h2 using hd
  --> L : Ty → ℕ → ℕ → ℝ;  h1 : ∀ (u : Ty) (i k : ℕ), i ≤ k → L u i k = if i = k then 1 else 0
  --> h2 : ∀ (u : Ty) (y : ℕ → ℝ), 0 ≤ (-1) ^ s * (qf (range (n u)) (fun i j => sym R B u (v u i) (v u j)) y - ∑ k ∈ range (n u), d u k * lin (range (n u)) (L u) y k ^ 2) + ∑ i ∈ range (n u), w u i * y i ^ 2
  let L' (i k : Σ _ : Ty, ℕ) := if i.1 = k.1 then L k.1 i.2 k.2 else 0
  rw [← integral_squares (of fun i k : K => L' i k) (det_unitri _ (·.1.2) ?_) _ fun k => lin (vars n) L' t k]
  --> ⊢ Bnd s … ((∫ (y : ↥K → ℝ), rexp (-∑ k, 4 * d (↑k).fst (↑k).snd * ((y ᵥ* of fun i k => L' ↑i ↑k) k + lin (vars n) L' t ↑k) ^ 2)) * rexp ((-1) ^ s * c))
  simp only [← integral_mul_const, ← exp_add, neg_add_eq_sub, ← neg_sub _ (_ * c)]
  --> ⊢ Bnd s … (∫ (a : ↥K → ℝ), rexp (-(∑ k, 4 * d (↑k).fst (↑k).snd * ((a ᵥ* of fun i k => L' ↑i ↑k) k + lin (vars n) L' t ↑k) ^ 2 - (-1) ^ s * c)))
  refine ⟨_, fun y => ?_, rfl⟩
  --> y : ↥K → ℝ
  --> ⊢ 0 ≤ (-1) ^ s * (… y - (∑ k, 4 * d (↑k).fst (↑k).snd * ((y ᵥ* of fun i k => L' ↑i ↑k) k + lin (vars n) L' t ↑k) ^ 2 - (-1) ^ s * c))
  · have e (k : K) : (y ᵥ* of fun i k : K => L' i k) k + lin (vars n) L' t k = lin (vars n) L' (ex K y + t) k := by
      simp [lin, add_mul, sum_add_distrib, sum_ex hK, vecMul, dotProduct]
    simp only [e, hL.qf_basis hB]
    --> ⊢ 0 ≤ (-1) ^ s * ((∑ u, 8 * qf (range (n u)) (fun i j => sym R B u (v u i) (v u j)) fun i => (ex K y + t) ⟨u, i⟩) / 2 - (∑ x, 4 * d (↑x).fst (↑x).snd * lin (vars n) L' (ex K y + t) ↑x ^ 2 - (-1) ^ s * c))
    specialize hw y
    --> hw : 4 * ∑ k ∈ vars n, w k.fst k.snd * (ex K y + t) k ^ 2 ≤ c
    generalize ex K y + t = z at *
    --> z : (_ : Ty) × ℕ → ℝ;  hw : 4 * ∑ k ∈ vars n, w k.fst k.snd * z k ^ 2 ≤ c
    --> e : ∀ (k : ↥K), (y ᵥ* of fun i k => L' ↑i ↑k) k + lin (vars n) L' t ↑k = lin (vars n) L' z ↑k
    --> ⊢ 0 ≤ (-1) ^ s * ((∑ u, 8 * qf (range (n u)) … fun i => z ⟨u, i⟩) / 2 - (∑ x, 4 * d (↑x).fst (↑x).snd * lin (vars n) L' z ↑x ^ 2 - (-1) ^ s * c))
    have e (u i) : lin (range (n u)) (L u) (fun i => z ⟨u, i⟩) i = lin (vars n) L' z ⟨u, i⟩ := by
      simp [lin, vars, sum_sigma, L']
    have h3 := sum_nonneg fun u (_ : u ∈ univ) => h2 u fun i => z ⟨u, i⟩
    --> h3 : 0 ≤ ∑ i, ((-1) ^ s * ((qf (range (n i)) (fun i_1 j => sym R B i (v i i_1) (v i j)) fun i_1 => z ⟨i, i_1⟩) - ∑ k ∈ range (n i), d i k * lin (range (n i)) (L i) (fun i_1 => z ⟨i, i_1⟩) k ^ 2) + ∑ i_1 ∈ range (n i), w i i_1 * z ⟨i, i_1⟩ ^ 2)
    have h4 := sum_nonneg fun k hk => mul_nonneg (hs k hk) (sq_nonneg (lin (vars n) L' z k))
    --> h4 : 0 ≤ ∑ i ∈ vars n \ K, (-1) ^ s * d i.fst i.snd * lin (vars n) L' z i ^ 2
    rw [sum_sdiff_eq_sub hK, ← sum_coe_sort K] at h4
    --> h4 : 0 ≤ ∑ x ∈ vars n, (-1) ^ s * d x.fst x.snd * lin (vars n) L' z x ^ 2 - ∑ i, (-1) ^ s * d (↑i).fst (↑i).snd * lin (vars n) L' z ↑i ^ 2
    simp only [e, vars, sum_sigma, mul_assoc, ← mul_sum, sum_sub_distrib, sum_add_distrib] at h3 h4 hw ⊢
    --> h3 : 0 ≤ (-1) ^ s * ((∑ x, qf (range (n x)) (fun i j => sym R B x (v x i) (v x j)) fun i => z ⟨x, i⟩) - ∑ x, ∑ x_1 ∈ range (n x), d x x_1 * lin (univ.sigma fun c => range (n c)) L' z ⟨x, x_1⟩ ^ 2) + ∑ x, ∑ i ∈ range (n x), w x i * z ⟨x, i⟩ ^ 2
    --> h4 : 0 ≤ (-1) ^ s * ∑ x, ∑ x_1 ∈ range (n x), d x x_1 * lin (univ.sigma fun c => range (n c)) L' z ⟨x, x_1⟩ ^ 2 - (-1) ^ s * ∑ i, d (↑i).fst (↑i).snd * lin (univ.sigma fun c => range (n c)) L' z ↑i ^ 2
    --> hw : 4 * ∑ x, ∑ x_1 ∈ range (n x), w x x_1 * z ⟨x, x_1⟩ ^ 2 ≤ c
    --> ⊢ 0 ≤ (-1) ^ s * ((8 * ∑ i, qf (range (n i)) (fun i_1 j => sym R B i (v i i_1) (v i j)) fun i_1 => z ⟨i, i_1⟩) / 2 - (4 * ∑ i, d (↑i).fst (↑i).snd * lin (univ.sigma fun c => range (n c)) L' z ↑i ^ 2 - (-1) ^ s * c))
    rcases neg_one_pow_eq_or ℝ s with h | h <;> rw [h] at h3 h4 ⊢ <;> linarith
  --> ⊢ ∀ (i k : ↥K), (↑i).snd ≤ (↑k).snd → of (fun i k => L' ↑i ↑k) i k = if i = k then 1 else 0
  · rintro ⟨⟨u, i⟩, _⟩ ⟨⟨u', k⟩, _⟩ l
    --> u : Ty;  i : ℕ;  property✝¹ : ⟨u, i⟩ ∈ K;  u' : Ty;  k : ℕ;  property✝ : ⟨u', k⟩ ∈ K
    --> l : (↑⟨⟨u, i⟩, property✝¹⟩).snd ≤ (↑⟨⟨u', k⟩, property✝⟩).snd
    --> ⊢ of (fun i k => L' ↑i ↑k) ⟨⟨u, i⟩, property✝¹⟩ ⟨⟨u', k⟩, property✝⟩ = if ⟨⟨u, i⟩, property✝¹⟩ = ⟨⟨u', k⟩, property✝⟩ then 1 else 0
    simp [L', h1 _ i k l, ite_and]

theorem integral (hB : ∀ h v w, B (R h v) (R h w) = B v w) (hp : ∀ h a, p (R h a) ↔ p a)
    (hc : #{k ∈ vars n | p (v k.1 k.2)} = #{a ∈ T | p a}) (hc' : #(vars n) = #T) (c : Ty → ℝ) (e δ : ℝ)
    (hd : ∀ s < 2, ∀ u, ∃ d, Cert s (n u) (fun i j => sym R B u (v u i) (v u j)) d
      (fun i => if p (v u i) then δ * sym R dlt u (v u i) (v u i) else 0) ∧
      (∀ i < n u, 0 < (if p (v u i) then (-1) ^ s else 1) * d i) ∧
      |∑ i ∈ range (n u), (if p (v u i) then 0 else log (sym R dlt u (v u i) (v u i) / d i) / 2) - c u| ≤ e)
    (x : α → ℝ) (hx : ∀ a ∉ {a ∈ T | p a}, x a = 0) (hδ : δ * ∑ a ∈ T with p a, x a ^ 2 ≤ 4 * e) :
    (∫ ξ, exp (-(qf T B (ex {a ∈ T | ¬p a} ξ + x) / 2))) / √(2 * π) ^ #{a ∈ T | ¬p a} ∈
      Set.Icc (exp (∑ u, c u - 10 * e)) (exp (∑ u, c u + 10 * e)) := by
  have hO := hL.orth (¬p ·) (by simp [hp]) (by simp only [filter_not, card_sdiff_of_subset (filter_subset _ _), hc, hc'])
  --> hO : Orth ({k ∈ vars n | ¬p (v k.fst k.snd)}) ({a ∈ T | ¬p a}) (basis R v) fun k => 8 * basis R v k (v k.fst k.snd)
  obtain ⟨t, rfl, ht⟩ := (hL.orth p hp hc).span (filter_subset _ _) x hx
  --> t : (_ : Ty) × ℕ → ℝ;  hx : ∀ a ∉ {a ∈ T | p a}, lin (vars n) (basis R v) t a = 0
  --> hδ : δ * ∑ a ∈ T with p a, lin (vars n) (basis R v) t a ^ 2 ≤ 4 * e
  --> ht : ∑ k ∈ vars n with p (v k.fst k.snd), 8 * basis R v k (v k.fst k.snd) * t k ^ 2 = ∑ a ∈ T with p a, lin (vars n) (basis R v) t a ^ 2
  --> ⊢ (∫ (ξ : ↥({a ∈ T | ¬p a}) → ℝ), rexp (-(qf T B (ex ({a ∈ T | ¬p a}) ξ + lin (vars n) (basis R v) t) / 2))) / √(2 * π) ^ #({a ∈ T | ¬p a}) ∈ …
  rw [hO.integral (filter_subset _ _) (F := fun z => exp (-(qf T B (z + _) / 2))) (by unfold qf; /-> ⊢ Continuous fun z => rexp (-((∑ v_1 ∈ T, ∑ w ∈ T, B v_1 w * (z + lin (vars n) (basis R v) t) v_1 * (z + lin (vars n) (basis R v) t) w) / 2)) -/ fun_prop),
    ← hO.card, mul_div_right_comm]
  --> ⊢ (∏ k, √(8 * basis R v (↑k) (v (↑k).fst (↑k).snd))) / √(2 * π) ^ #({k ∈ vars n | ¬p (v k.fst k.snd)}) * ∫ (y : ↥({k ∈ vars n | ¬p (v k.fst k.snd)}) → ℝ), rexp (-(qf T B (lin (vars n) (basis R v) (ex ({k ∈ vars n | ¬p (v k.fst k.snd)}) y) + lin (vars n) (basis R v) t) / 2)) ∈ …
  rw [← ht] at hδ
  --> hδ : δ * ∑ k ∈ vars n with p (v k.fst k.snd), 8 * basis R v k (v k.fst k.snd) * t k ^ 2 ≤ 4 * e
  generalize hK : {k ∈ vars n | ¬p (v k.1 k.2)} = K
  --> K : Finset ((_ : Ty) × ℕ);  hK : {k ∈ vars n | ¬p (v k.fst k.snd)} = K
  --> ⊢ … / √(2 * π) ^ #K * ∫ (y : ↥K → ℝ), rexp (-(qf T B (lin (vars n) (basis R v) (ex K y) + lin (vars n) (basis R v) t) / 2)) ∈ …
  generalize hW : (∏ k : K, √(8 * basis R v k (v k.1.1 k.1.2))) / √(2 * π) ^ #K = W
  --> W : ℝ;  hW : (∏ k, √(8 * basis R v (↑k) (v (↑k).fst (↑k).snd))) / √(2 * π) ^ #K = W
  --> ⊢ W * ∫ (y : ↥K → ℝ), rexp (-(qf T B (lin (vars n) (basis R v) (ex K y) + lin (vars n) (basis R v) t) / 2)) ∈ Set.Icc (rexp (∑ u, c u - 10 * e)) (rexp (∑ u, c u + 10 * e))
  have key (s) (hs : s < 2) : ∃ a r, Bnd s (fun y => qf T B (lin (vars n) (basis R v) (ex K y + t)) / 2) a ∧
      W * a = exp r ∧ |r - ∑ u, c u - (-1) ^ s * (2 * e)| ≤ 8 * e := by
    choose d h1 h2 h3 using hd s hs
    --> d : Ty → ℕ → ℝ
    --> h1 : ∀ (u : Ty), Cert s (n u) (fun i j => sym R B u (v u i) (v u j)) (d u) fun i => if p (v u i) then δ * sym R dlt u (v u i) (v u i) else 0
    --> h2 : ∀ (u : Ty), ∀ i < n u, 0 < (if p (v u i) then (-1) ^ s else 1) * d u i
    --> h3 : ∀ (u : Ty), |(∑ i ∈ range (n u), if p (v u i) then 0 else log (sym R dlt u (v u i) (v u i) / d u i) / 2) - c u| ≤ e
    refine ⟨_, ∑ k ∈ K, log (basis R v k (v k.1 k.2) / d k.1 k.2) / 2 + (-1) ^ s * (2 * e),
      hL.bnd hB h1 (hK ▸ filter_subset _ _) (fun k hk => ?_) t (2 * e) fun y => ?_, ?_, ?_⟩
    --> k : (_ : Ty) × ℕ;  hk : k ∈ vars n \ K  ⊢ 0 ≤ (-1) ^ s * d k.fst k.snd
    · simp [← hK] at hk
      --> hk : k.snd < n k.fst ∧ (k.snd < n k.fst → p (v k.fst k.snd))
      simpa [hk] using (h2 _ _ hk.1).le
    --> y : ↥K → ℝ
    --> ⊢ 4 * ∑ k ∈ vars n, (if p (v k.fst k.snd) then δ * sym R dlt k.fst (v k.fst k.snd) (v k.fst k.snd) else 0) * (ex K y + t) k ^ 2 ≤ 2 * e
    · refine le_trans (le_of_eq ?_) ((div_le_div_of_nonneg_right hδ zero_le_two).trans_eq (by ring))
      --> ⊢ … = (δ * ∑ k ∈ vars n with p (v k.fst k.snd), 8 * basis R v k (v k.fst k.snd) * t k ^ 2) / 2
      simp only [sum_filter, mul_sum, sum_div]
      --> ⊢ ∑ i ∈ vars n, 4 * ((if p (v i.fst i.snd) then δ * sym R dlt i.fst (v i.fst i.snd) (v i.fst i.snd) else 0) * (ex K y + t) i ^ 2) = ∑ i ∈ vars n, (δ * if p (v i.fst i.snd) then 8 * basis R v i (v i.fst i.snd) * t i ^ 2 else 0) / 2
      refine sum_congr rfl fun k _ => ?_
      --> k : (_ : Ty) × ℕ;  x✝ : k ∈ vars n
      --> ⊢ 4 * ((if p (v k.fst k.snd) then δ * sym R dlt k.fst (v k.fst k.snd) (v k.fst k.snd) else 0) * (ex K y + t) k ^ 2) = (δ * if p (v k.fst k.snd) then 8 * basis R v k (v k.fst k.snd) * t k ^ 2 else 0) / 2
      split_ifs with h <;> simp [ex, ← hK, h, basis]
      --> h : p (v k.fst k.snd)
      --> ⊢ 4 * (… * t k ^ 2) = δ * (8 * sym R dlt k.fst (v k.fst k.snd) (v k.fst k.snd) * t k ^ 2) / 2
      ring
    --> ⊢ W * ((∏ k, √(π / (4 * d (↑k).fst (↑k).snd))) * rexp ((-1) ^ s * (2 * e))) = rexp (∑ k ∈ K, log (basis R v k (v k.fst k.snd) / d k.fst k.snd) / 2 + (-1) ^ s * (2 * e))
    · rw [exp_add, ← mul_assoc W, mul_left_inj' (exp_ne_zero _), ← hW, exp_sum, ← prod_const, ← prod_coe_sort K, ← prod_coe_sort K, ← prod_div_distrib, ← prod_mul_distrib]
      --> ⊢ ∏ x, √(8 * basis R v (↑x) (v (↑x).fst (↑x).snd)) / √(2 * π) * √(π / (4 * d (↑x).fst (↑x).snd)) = ∏ i, rexp (log (basis R v (↑i) (v (↑i).fst (↑i).snd) / d (↑i).fst (↑i).snd) / 2)
      refine prod_congr rfl fun ⟨k, hk⟩ _ => ?_
      --> x✝¹ : ↥K;  k : (_ : Ty) × ℕ;  hk : k ∈ K;  x✝ : ⟨k, hk⟩ ∈ univ
      --> ⊢ √(8 * basis R v (↑⟨k, hk⟩) (v (↑⟨k, hk⟩).fst (↑⟨k, hk⟩).snd)) / √(2 * π) * √(π / (4 * d (↑⟨k, hk⟩).fst (↑⟨k, hk⟩).snd)) = rexp (log (basis R v (↑⟨k, hk⟩) (v (↑⟨k, hk⟩).fst (↑⟨k, hk⟩).snd) / d (↑⟨k, hk⟩).fst (↑⟨k, hk⟩).snd) / 2)
      simp [← hK] at hk
      --> x✝ : ⟨k, hk✝⟩ ∈ univ;  hk : k.snd < n k.fst ∧ ¬p (v k.fst k.snd)
      --> ⊢ √(8 * basis R v (↑⟨k, hk✝⟩) (v (↑⟨k, hk✝⟩).fst (↑⟨k, hk✝⟩).snd)) / √(2 * π) * √(π / (4 * d (↑⟨k, hk✝⟩).fst (↑⟨k, hk✝⟩).snd)) = rexp (log (basis R v (↑⟨k, hk✝⟩) (v (↑⟨k, hk✝⟩).fst (↑⟨k, hk✝⟩).snd) / d (↑⟨k, hk✝⟩).fst (↑⟨k, hk✝⟩).snd) / 2)
      have a : 0 < d k.1 k.2 := by simpa [hk] using h2 _ _ hk.1
      have b : 0 < basis R v k (v k.1 k.2) := hL.pos _ _ hk.1
      rw [exp_half, exp_log (by positivity), ← sqrt_div (by positivity), ← sqrt_mul (by positivity)]
      --> ⊢ √(8 * … / (2 * π) * …) = √…
      congr 1
      --> ⊢ … * … = … / d (↑⟨k, hk✝⟩).fst (↑⟨k, hk✝⟩).snd
      field
    --> ⊢ |∑ k ∈ K, log (basis R v k (v k.fst k.snd) / d k.fst k.snd) / 2 + (-1) ^ s * (2 * e) - ∑ u, c u - (-1) ^ s * (2 * e)| ≤ 8 * e
    · rw [sub_right_comm, add_sub_cancel_right]
      --> ⊢ |∑ k ∈ K, log (basis R v k (v k.fst k.snd) / d k.fst k.snd) / 2 - ∑ u, c u| ≤ 8 * e
      simp only [← hK, sum_filter, vars, sum_sigma, ite_not, ← sum_sub_distrib]
      --> ⊢ |∑ x, ((∑ x_1 ∈ range (n x), if p (v x x_1) then 0 else log (basis R v ⟨x, x_1⟩ (v x x_1) / d x x_1) / 2) - c x)| ≤ 8 * e
      exact (abs_sum_le_sum_abs _ _).trans ((sum_le_sum fun u _ => h3 u).trans (by simp))
  obtain ⟨⟨b, r, h0, e0, l0⟩, a, r', h1, e1, l1⟩ := And.intro (key 0 two_pos) (key 1 one_lt_two)
  --> b r : ℝ;  h0 : Bnd 0 (fun y => qf T B (lin (vars n) (basis R v) (ex K y + t)) / 2) b
  --> e0 : W * b = rexp r;  l0 : |r - ∑ u, c u - (-1) ^ 0 * (2 * e)| ≤ 8 * e;  a r' : ℝ
  --> h1 : Bnd 1 (fun y => qf T B (lin (vars n) (basis R v) (ex K y + t)) / 2) a;  e1 : W * a = rexp r'
  --> l1 : |r' - ∑ u, c u - (-1) ^ 1 * (2 * e)| ≤ 8 * e
  have e (y z) : lin (vars n) (basis R v) y + lin (vars n) (basis R v) z = lin (vars n) (basis R v) (y + z) := by
    ext; /-> x✝ : α  ⊢ (lin (vars n) (basis R v) y + lin (vars n) (basis R v) z) x✝ = lin (vars n) (basis R v) (y + z) x✝ -/ simp [lin, add_mul, sum_add_distrib]
  --> ⊢ … ∈ Set.Icc (rexp (∑ u, c u - 10 * e✝)) (rexp (∑ u, c u + 10 * e✝))
  obtain ⟨ha, hb⟩ := h0.sandwich h1 (by simp only [qf, lin, Pi.add_apply]; /-> ⊢ Continuous fun y => (∑ x ∈ T, ∑ x_1 ∈ T, (B x x_1 * ∑ x_2 ∈ vars n, (ex K y x_2 + t x_2) * basis R v x_2 x) * ∑ x ∈ vars n, (ex K y x + t x) * basis R v x x_1) / 2 -/ fun_prop)
    (right_ne_zero_of_mul (e0 ▸ exp_ne_zero r))
  --> ha : a ≤ ∫ (y : ↥K → ℝ), rexp (-(qf T B (lin (vars n) (basis R v) (ex K y + t)) / 2))
  --> hb : ∫ (y : ↥K → ℝ), rexp (-(qf T B (lin (vars n) (basis R v) (ex K y + t)) / 2)) ≤ b
  have : 0 ≤ W := by rw [← hW]; /-> ⊢ 0 ≤ (∏ k, √(8 * basis R v (↑k) (v (↑k).fst (↑k).snd))) / √(2 * π) ^ #K -/ positivity
  simp only [e]
  --> ⊢ W * ∫ (y : ↥K → ℝ), rexp (-(qf T B (lin (vars n) (basis R v) (ex K y + t)) / 2)) ∈ …
  rw [abs_le] at l0 l1
  --> l0 : -(8 * e✝) ≤ r - ∑ u, c u - (-1) ^ 0 * (2 * e✝) ∧ r - ∑ u, c u - (-1) ^ 0 * (2 * e✝) ≤ 8 * e✝
  --> l1 : -(8 * e✝) ≤ r' - ∑ u, c u - (-1) ^ 1 * (2 * e✝) ∧ r' - ∑ u, c u - (-1) ^ 1 * (2 * e✝) ≤ 8 * e✝
  constructor
  --> ⊢ rexp (∑ u, c u - 10 * e✝) ≤ W * ∫ (y : ↥K → ℝ), rexp (-(qf T B (lin (vars n) (basis R v) (ex K y + t)) / 2))
  · grw [← ha, e1, exp_le_exp]; /-> ⊢ ∑ u, c u - 10 * e✝ ≤ r' -/ linarith
  --> ⊢ W * ∫ (y : ↥K → ℝ), rexp (-(qf T B (lin (vars n) (basis R v) (ex K y + t)) / 2)) ≤ rexp (∑ u, c u + 10 * e✝)
  · grw [hb, e0, exp_le_exp]; /-> ⊢ r ≤ ∑ u, c u + 10 * e✝ -/ linarith

end Lists
end Cb.Elim
end
end

section -- Elim.GModel
/-! Gaussian cell models, and their discretisations as `Model`s. -/

noncomputable section
namespace Cb.Elim
open Real Finset MeasureTheory Filter Topology Problem

open Classical in
def box {α : Type} [DecidableEq α] (S : Finset α) (D : α → Finset ℝ) : Finset (α → ℝ) :=
  (Fintype.piFinset fun a : S => D a).image (ex S)

theorem mem_box {α : Type} [DecidableEq α] {S : Finset α} {D x} :
    x ∈ box S D ↔ ∀ a, if a ∈ S then x a ∈ D a else x a = 0 := by
  simp only [box, mem_image, Fintype.mem_piFinset]
  --> ⊢ (∃ a, (∀ (a_1 : ↥S), a a_1 ∈ D ↑a_1) ∧ ex S a = x) ↔ ∀ (a : α), if a ∈ S then x a ∈ D a else x a = 0
  exact ⟨by rintro ⟨w, h, rfl⟩ a; /-> w : ↥S → ℝ;  h : ∀ (a : ↥S), w a ∈ D ↑a;  a : α  ⊢ if a ∈ S then ex S w a ∈ D a else ex S w a = 0 -/ split_ifs with ha <;> simp [ex, ha, fun l => h ⟨a, l⟩],
    fun h => ⟨(x ·), fun a => by simpa using h a, by grind [ex]⟩⟩

/-- A cell has `d` variables, the first of which is its ion. -/
structure GModel where
  (m r : ℕ)
  d : Ty → ℕ
  Q : Ty → ℕ → (Fin 3 → ℕ) → ℝ
  A : Ty → ℕ → ℕ → ℝ
  U : Ty → Fin 3 → ℕ → ℕ → ℝ

abbrev Var (γ : Geo) := Σ _ : Cell γ, ℕ

abbrev Full (γ : Geo) := ∀ k, (γ k).1 = .per

def vals (p : ℕ × ℕ) (a : ℕ) : Finset ℝ := if a = 0 then univ.image charge else grid p

def wt (p : ℕ × ℕ) (a : ℕ) : ℝ := if a = 0 then 1 else ((p.2 + 1) * √(2 * π))⁻¹

def ions {γ} (σ : Cell γ → Fin 3) (v : Var γ) : ℝ := ionState (σ v.1) v.2

def onIons {γ} (J : Cell γ → Cell γ → ℝ) (v w : Var γ) : ℝ := if v.2 = 0 ∧ w.2 = 0 then J v.1 w.1 else 0

def ZJ {γ} (J : Cell γ → Cell γ → ℝ) : ℝ := ∑ σ : Cell γ → Fin 3, exp (-qf univ J (charge ∘ σ) / 2)

namespace GModel
variable (M : GModel) {γ : Geo} (p : ℕ × ℕ)

structure OK : Prop where
  d_pos : ∀ τ, 0 < M.d τ
  d : M.d .bulk = 1
  Q : M.Q .bulk 0 0 = 1
  A : M.A .bulk 0 0 = 0
  U : ∀ k, ∀ i < M.r, M.U .bulk k 0 i = 0

def deps (τ : Ty) : Finset (Fin 3 → ℕ) := Fintype.piFinset fun k => range ((if τ k then M.m else 0) + 1)

theorem mem_deps {τ e} : e ∈ M.deps τ ↔ ∀ k, e k ≤ if τ k then M.m else 0 := by simp [deps]

theorem deps_bulk : M.deps .bulk = {0} := by ext; /-> a✝ : Fin 3 → ℕ  ⊢ a✝ ∈ M.deps Ty.bulk ↔ a✝ ∈ {0} -/ simp [mem_deps, funext_iff]

def dep (τ : Ty) (i : ℕ) := (M.deps τ).toList.getD i 0

theorem sum_dep (τ) (f : _ → ℝ) : ∑ e ∈ M.deps τ, f e = ∑ i ∈ range #(M.deps τ), f (M.dep τ i) := by
  rw [← length_toList, sum_range, ← sum_map_toList _ f, ← Fin.sum_univ_fun_getElem]
  --> ⊢ ∑ i, f (M.deps τ).toList[↑i] = ∑ i, f (M.dep τ ↑i)
  simp only [dep, List.getD_eq_getElem, Fin.is_lt]

def A' (τ a b) := M.A τ a b + if a = 0 ∧ b = 0 then log 16 else 0

def disc : Model where
  m := M.m
  r := M.r
  A τ := box (range (M.d τ)) (vals p)
  w τ s := (∏ a ∈ range (M.d τ), wt p a) * exp (-(qf (range (M.d τ)) (M.A' τ) s / 2))
  nq τ := #(M.deps τ)
  dep := M.dep
  q τ i s := lin (range (M.d τ)) (M.Q τ) s (M.dep τ i)
  u τ k i s := lin (range (M.d τ)) (M.U τ k) s i

theorem valid (h : M.OK) : (M.disc p).Valid := by
  have v0 (a) : 0 ∈ vals p a := by
    unfold vals; /-> ⊢ 0 ∈ if a = 0 then image charge univ else grid p -/ split_ifs <;> simp [mem_grid, Fin.exists_fin_succ, charge]
  have vn (a x) : x ∈ vals p a → -x ∈ vals p a := by
    unfold vals; split_ifs <;> simp [mem_grid, Fin.exists_fin_succ, charge]
    --> h✝ : a = 0  ⊢ 0 = x ∨ 1 = x ∨ -1 = x → x = 0 ∨ 1 = -x ∨ 1 = x
    · grind
    --> h✝ : ¬a = 0
    --> ⊢ |x| ≤ ↑p.1 → ∀ (x_1 : ℤ), ↑x_1 = (↑p.2 + 1) * x → |x| ≤ ↑p.1 ∧ ∃ z, ↑z = -((↑p.2 + 1) * x)
    · exact fun h z e => ⟨h, -z, by simpa⟩
  refine ⟨fun τ => ⟨0, by simp [disc, mem_box, v0]⟩, ?_, fun τ s => ?_, by simp [disc, qf], by simp [disc, lin],
    by simp [disc, lin], fun τ i hi => M.mem_deps.1 ?_, fun s => ?_, fun a => ?_, by simp [disc, deps_bulk],
    by simp [disc, lin, h.d, dep, deps_bulk, h.Q, ionState], by simp +contextual [disc, lin, h.d, h.U]⟩
  --> ⊢ ∀ (τ : Ty), ∀ s ∈ (M.disc p).A τ, -s ∈ (M.disc p).A τ
  · simp only [disc, mem_box, Pi.neg_apply]
    --> ⊢ ∀ (τ : Ty) (s : ℕ → ℝ), (∀ (a : ℕ), if a ∈ range (M.d τ) then s a ∈ vals p a else s a = 0) → ∀ (a : ℕ), if a ∈ range (M.d τ) then -s a ∈ vals p a else -s a = 0
    intro τ s hs a
    --> τ : Ty;  s : ℕ → ℝ;  hs : ∀ (a : ℕ), if a ∈ range (M.d τ) then s a ∈ vals p a else s a = 0;  a : ℕ
    specialize hs a
    --> hs : if a ∈ range (M.d τ) then s a ∈ vals p a else s a = 0
    grind
  --> τ : Ty;  s : ℕ → ℝ  ⊢ 0 < (M.disc p).w τ s
  · exact mul_pos (prod_pos fun a _ => by unfold wt; positivity) (exp_pos _)
  --> τ : Ty;  i : ℕ;  hi : i < (M.disc p).nq τ  ⊢ (M.disc p).dep τ i ∈ M.deps τ
  · change i < #_ at hi
    --> hi : i < #(M.deps τ)
    simp [disc, dep, ← mem_toList, hi]
  --> s : ℕ → ℝ  ⊢ s ∈ (M.disc p).A Ty.bulk ↔ ∃ a, ionState a = s
  · simp only [disc, mem_box, h.d, vals, funext_iff, ionState]
    --> ⊢ (∀ (a : ℕ), if a ∈ range 1 then s a ∈ if a = 0 then image charge univ else grid p else s a = 0) ↔ ∃ a, ∀ (x : ℕ), (if x = 0 then charge a else 0) = s x
    refine ⟨fun h => ?_, by grind⟩
    --> h : ∀ (a : ℕ), if a ∈ range 1 then s a ∈ if a = 0 then image charge univ else grid p else s a = 0
    --> ⊢ ∃ a, ∀ (x : ℕ), (if x = 0 then charge a else 0) = s x
    obtain ⟨a, ha⟩ : ∃ a, charge a = s 0 := by simpa using h 0
    exact ⟨a, fun x => by specialize h x; /-> x : ℕ;  h : if x ∈ range 1 then s x ∈ if x = 0 then image charge univ else grid p else s x = 0 -/ grind⟩
  --> a : Fin 3  ⊢ (M.disc p).w Ty.bulk (ionState a) = activity a
  · have : √16 = 4 := by norm_num
    fin_cases a <;> simp [disc, h.d, wt, qf, A', h.A, ionState, charge, activity, exp_neg, exp_half, exp_log, this]

def T (γ : Geo) : Finset (Var γ) := vars fun c => M.d c.ty

def Gm (γ : Geo) := G (fun k => (γ k).1) fun k => len M.m (γ k)

def pos (c : Cell γ) (e : Fin 3 → ℕ) := fun k => place M.m (γ k) (c k) (e k)

def W (k τ τ' a b) := ∑ i ∈ range M.r, M.U τ k a i * M.U τ' k b i

def cou (K : (Fin 3 → ℕ) → (Fin 3 → ℕ) → ℝ) (v w : Var γ) : ℝ :=
  ∑ e ∈ M.deps v.1.ty, M.Q v.1.ty v.2 e * ∑ f ∈ M.deps w.1.ty, M.Q w.1.ty w.2 f * K (M.pos v.1 e) (M.pos w.1 f)

def bond (v w : Var γ) : ℝ :=
  ∑ k, if ∀ j ≠ k, v.1 j = w.1 j then link (γ k) (v.1 k) (w.1 k) * M.W k v.1.ty w.1.ty v.2 w.2 else 0

def loc (v w : Var γ) : ℝ := (if v.1 = w.1 then M.A' v.1.ty v.2 w.2 else 0) + (M.bond v w + M.bond w v)

/-- The whole quadratic form, with a constant added to the kernel. -/
def B (κ : ℝ) (v w : Var γ) : ℝ := 3 / 2 * M.cou (M.Gm γ · · + κ) v w + M.loc v w

theorem pair_eq (c d s t) : (M.disc p).pair γ c d s t = ∑ a ∈ range (M.d c.ty), ∑ b ∈ range (M.d d.ty),
    (3 / 4 * M.cou (M.Gm γ) ⟨c, a⟩ ⟨d, b⟩ + M.bond ⟨c, a⟩ ⟨d, b⟩) * s a * t b := by
  simp only [add_mul, sum_add_distrib, Model.pair]
  refine congrArg₂ _ ?_ ?_
  · simp only [cou, sum_dep, mul_sum (range #_), sum_mul (range #_), sum_comm (β := ℝ) (s := range (M.d _)) (t := range #_)]
    simp only [mul_sum]
    refine sum_congr rfl fun i _ => sum_congr rfl fun j _ => ?_
    --> i : ℕ;  x✝¹ : i ∈ range #(M.deps c.ty);  j : ℕ;  x✝ : j ∈ range #(M.deps d.ty)  ⊢ (long)
    simp only [disc, lin, sum_mul_sum]
    simp only [sum_mul, mul_sum]
    unfold Gm pos
    exact sum_congr rfl fun i _ => sum_congr rfl fun j _ => by ring
  --> ⊢ (∑ k, if ∀ (j : Fin 3), j ≠ k → c j = d j then link (γ k) ↑(c k) ↑(d k) * ∑ i ∈ range (M.disc p).r, (M.disc p).u c.ty k i s * (M.disc p).u d.ty k i t else 0) = ∑ x ∈ range (M.d c.ty), ∑ x_1 ∈ range (M.d d.ty), M.bond ⟨c, x⟩ ⟨d, x_1⟩ * s x * t x_1
  · simp only [bond, sum_mul univ, sum_comm (β := ℝ) (s := range _) (t := univ)]
    --> ⊢ … = ∑ y, ∑ x ∈ range (M.d c.ty), ∑ x_1 ∈ range (M.d d.ty), (if ∀ (j : Fin 3), j ≠ y → c j = d j then link (γ y) ↑(c y) ↑(d y) * M.W y c.ty d.ty x x_1 else 0) * s x * t x_1
    refine sum_congr rfl fun k _ => ?_
    --> k : Fin 3;  x✝ : k ∈ univ
    --> ⊢ (if ∀ (j : Fin 3), j ≠ k → c j = d j then … else 0) = ∑ x ∈ range (M.d c.ty), ∑ x_1 ∈ range (M.d d.ty), (if ∀ (j : Fin 3), j ≠ k → c j = d j then link (γ k) ↑(c k) ↑(d k) * M.W k c.ty d.ty x x_1 else 0) * s x * t x_1
    split_ifs
    --> h✝ : ∀ (j : Fin 3), j ≠ k → c j = d j
    --> ⊢ … = ∑ x ∈ range (M.d c.ty), ∑ x_1 ∈ range (M.d d.ty), … * s x * t x_1
    · simp only [disc, lin, sum_mul_sum]
      --> ⊢ link (γ k) ↑(c k) ↑(d k) * ∑ i ∈ range M.r, ∑ i_1 ∈ range (M.d c.ty), ∑ j ∈ range (M.d d.ty), s i_1 * M.U c.ty k i_1 i * (t j * M.U d.ty k j i) = …
      simp only [W, sum_mul, mul_sum, sum_comm (β := ℝ) (s := range M.r) (t := range (M.d _))]
      --> ⊢ ∑ x ∈ range (M.d c.ty), ∑ x_1 ∈ range (M.d d.ty), ∑ i ∈ range M.r, link (γ k) ↑(c k) ↑(d k) * (s x * M.U c.ty k x i * (t x_1 * M.U d.ty k x_1 i)) = ∑ x ∈ range (M.d c.ty), ∑ x_1 ∈ range (M.d d.ty), ∑ i ∈ range M.r, link (γ k) ↑(c k) ↑(d k) * (M.U c.ty k x i * M.U d.ty k x_1 i) * s x * t x_1
      congr! 3
      --> x✝² : ℕ;  a✝² : x✝² ∈ range (M.d c.ty);  x✝¹ : ℕ;  a✝¹ : x✝¹ ∈ range (M.d d.ty);  x✝ : ℕ
      --> a✝ : x✝ ∈ range M.r
      --> ⊢ link (γ k) ↑(c k) ↑(d k) * (s x✝² * M.U c.ty k x✝² x✝ * (t x✝¹ * M.U d.ty k x✝¹ x✝)) = link (γ k) ↑(c k) ↑(d k) * (M.U c.ty k x✝² x✝ * M.U d.ty k x✝¹ x✝) * s x✝² * t x✝¹
      ring
    --> h✝ : ¬∀ (j : Fin 3), j ≠ k → c j = d j
    --> ⊢ 0 = ∑ x ∈ range (M.d c.ty), ∑ x_1 ∈ range (M.d d.ty), 0 * s x * t x_1
    · simp

theorem Z_eq : (M.disc p).Z γ = exp (logF (fun k => (γ k).1) fun k => len M.m (γ k)) *
    ∑ x ∈ box (M.T γ) (vals p ·.2), if Full γ → ∑ c, x ⟨c, 0⟩ = 0 then
      (∏ v ∈ M.T γ, wt p v.2) * exp (-(qf (M.T γ) (M.B 0) x / 2)) else 0 := by
  unfold Model.Z
  --> ⊢ (rexp (logF (fun k => (γ k).1) fun k => len (M.disc p).m (γ k)) * ∑ s ∈ Fintype.piFinset fun c => (M.disc p).A c.ty, if (∀ (k : Fin 3), (γ k).1 = BC.per) → ∑ c, s c 0 = 0 then (∏ c, (M.disc p).w c.ty (s c)) * rexp (-∑ c, ∑ d, (M.disc p).pair γ c d (s c) (s d)) else 0) = …
  refine congrArg₂ _ rfl (sum_equiv (Equiv.piCurry fun _ _ => ℝ).symm ?_ fun s _ => if_congr .rfl ?_ rfl)
  --> ⊢ ∀ (i : Cell γ → ℕ → ℝ), (i ∈ …) ↔ (Equiv.piCurry fun x x_1 => ℝ).symm i ∈ box (M.T γ) fun x => vals p x.snd
  · simp [disc, mem_box, T, Sigma.uncurry, Sigma.forall]
  --> s : Cell γ → ℕ → ℝ;  x✝ : s ∈ Fintype.piFinset fun c => (M.disc p).A c.ty
  --> ⊢ … = (∏ v ∈ M.T γ, wt p v.snd) * rexp (-(qf (M.T γ) (M.B 0) ((Equiv.piCurry fun x x_1 => ℝ).symm s) / 2))
  simp only [pair_eq]
  --> ⊢ (∏ c, (M.disc p).w c.ty (s c)) * rexp (-∑ x, ∑ x_1, ∑ a ∈ range (M.d x.ty), ∑ b ∈ range (M.d x_1.ty), (3 / 4 * M.cou (M.Gm γ) ⟨x, a⟩ ⟨x_1, b⟩ + M.bond ⟨x, a⟩ ⟨x_1, b⟩) * s x a * s x_1 b) = …
  simp only [disc, prod_mul_distrib, ← exp_sum, mul_assoc (∏ _, _), ← exp_add]
  --> ⊢ (∏ x, ∏ a ∈ range (M.d x.ty), wt p a) * rexp (∑ x, -(qf (range (M.d x.ty)) (M.A' x.ty) (s x) / 2) + -…) = …
  congr 1
  --> ⊢ ∏ x, ∏ a ∈ range (M.d x.ty), wt p a = ∏ v ∈ M.T γ, wt p v.snd
  · simp [T, vars, prod_sigma]
  --> ⊢ rexp (∑ x, -(qf (range (M.d x.ty)) (M.A' x.ty) (s x) / 2) + -∑ x, ∑ x_1, ∑ a ∈ range (M.d x.ty), ∑ b ∈ range (M.d x_1.ty), (3 / 4 * M.cou (M.Gm γ) ⟨x, a⟩ ⟨x_1, b⟩ + M.bond ⟨x, a⟩ ⟨x_1, b⟩) * s x a * s x_1 b) = rexp (-(qf (M.T γ) (M.B 0) ((Equiv.piCurry fun x x_1 => ℝ).symm s) / 2))
  have e (x) : qf (M.T γ) (M.B 0) x = qf (M.T γ) (fun v w => if v.1 = w.1 then M.A' v.1.ty v.2 w.2 else 0) x
      + 2 * qf (M.T γ) (fun v w => 3 / 4 * M.cou (M.Gm γ) v w + M.bond v w) x := by
    have := sum_comm (s := M.T γ) (t := M.T γ) (f := fun v w => M.bond w v * (x v * x w))
    --> this : ∑ x_1 ∈ M.T γ, ∑ y ∈ M.T γ, M.bond y x_1 * (x x_1 * x y) = ∑ y ∈ M.T γ, ∑ x_1 ∈ M.T γ, M.bond y x_1 * (x x_1 * x y)
    conv_rhs at this => enter [2, _, 2, _, 2]; rw [mul_comm]
    --> this : … = ∑ x_1 ∈ M.T γ, ∑ x_2 ∈ M.T γ, M.bond x_1 x_2 * (x x_1 * x x_2)
    simp only [qf, B, loc, add_mul, sum_add_distrib, add_zero, mul_assoc, this, ← mul_sum]
    ring
  rw [e]
  --> ⊢ … = rexp (-((qf (M.T γ) (fun v w => if v.fst = w.fst then M.A' v.fst.ty v.snd w.snd else 0) … + 2 * qf (M.T γ) (fun v w => 3 / 4 * M.cou (M.Gm γ) v w + M.bond v w) ((Equiv.piCurry fun x x_1 => ℝ).symm s)) / 2))
  simp [qf, T, vars, sum_sigma, Sigma.uncurry, ← sum_div, sum_comm (β := ℝ) (s := univ) (t := range _)]
  ring

theorem sum_box (h : M.OK) (F : (Var γ → ℝ) → ℝ) : ∑ x ∈ box (M.T γ) (vals p ·.2), F x =
    ∑ σ, ∑ ξ ∈ Fintype.piFinset fun _ => grid p, F (ex {a ∈ M.T γ | ¬a.2 = 0} ξ + ions σ) := by
  rw [← sum_product', eq_comm]
  --> ⊢ ∑ x ∈ univ ×ˢ Fintype.piFinset fun x => grid p, F (ex ({a ∈ M.T γ | ¬a.snd = 0}) x.2 + ions x.1) = …
  refine sum_nbij _ ?_ ?_ (fun x hx => ?_) fun _ _ => rfl
  --> ⊢ ∀ a ∈ …, ex ({a ∈ M.T γ | ¬a.snd = 0}) a.2 + ions a.1 ∈ box (M.T γ) fun x => vals p x.snd
  · rintro ⟨σ, ξ⟩ hx
    --> σ : Cell γ → Fin 3;  ξ : ↥({a ∈ M.T γ | ¬a.snd = 0}) → ℝ
    --> hx : (σ, ξ) ∈ univ ×ˢ Fintype.piFinset fun x => grid p
    --> ⊢ ex ({a ∈ M.T γ | ¬a.snd = 0}) (σ, ξ).2 + ions (σ, ξ).1 ∈ box (M.T γ) fun x => vals p x.snd
    simp only [mem_product, Fintype.mem_piFinset] at hx
    --> hx : σ ∈ univ ∧ ∀ (a : ↥({a ∈ M.T γ | ¬a.snd = 0})), ξ a ∈ grid p
    refine mem_box.2 fun ⟨c, a⟩ => ?_
    --> x✝ : Var γ;  c : Cell γ;  a : ℕ
    --> ⊢ if ⟨c, a⟩ ∈ M.T γ then (… + ions (σ, ξ).1) ⟨c, a⟩ ∈ vals p ⟨c, a⟩.snd else (ex ({a ∈ M.T γ | ¬a.snd = 0}) (σ, ξ).2 + ions (σ, ξ).1) ⟨c, a⟩ = 0
    rcases a with _ | a
    --> ⊢ if ⟨c, 0⟩ ∈ M.T γ then … ⟨c, 0⟩ ∈ vals p ⟨c, 0⟩.snd else … ⟨c, 0⟩ = 0
    · simp [T, h.d_pos, vals, ex, ions, ionState]
    --> ⊢ if ⟨c, a + 1⟩ ∈ M.T γ then … ⟨c, a + 1⟩ ∈ vals p ⟨c, a + 1⟩.snd else … ⟨c, a + 1⟩ = 0
    · split_ifs with h <;> simp [h, vals, ex, ions, ionState, hx]
  --> ⊢ Set.InjOn (fun x => ex ({a ∈ M.T γ | ¬a.snd = 0}) x.2 + ions x.1) ↑(univ ×ˢ Fintype.piFinset fun x => grid p)
  · rintro ⟨σ, ξ⟩ - ⟨σ', ξ'⟩ - e
    --> σ : Cell γ → Fin 3;  ξ : ↥({a ∈ M.T γ | ¬a.snd = 0}) → ℝ;  σ' : Cell γ → Fin 3
    --> ξ' : ↥({a ∈ M.T γ | ¬a.snd = 0}) → ℝ
    --> e : (fun x => ex ({a ∈ M.T γ | ¬a.snd = 0}) x.2 + ions x.1) (σ, ξ) = (fun x => ex ({a ∈ M.T γ | ¬a.snd = 0}) x.2 + ions x.1) (σ', ξ')
    --> ⊢ (σ, ξ) = (σ', ξ')
    refine Prod.ext (funext fun c => ?_) (funext fun v => ?_)
    --> c : Cell γ  ⊢ (σ, ξ).1 c = (σ', ξ').1 c
    · have : ∀ a b, charge a = charge b → a = b := by norm_num [Fin.forall_fin_succ, charge]
      exact this _ _ (by simpa [ex, ions, ionState] using congrFun e ⟨c, 0⟩)
    --> v : ↥({a ∈ M.T γ | ¬a.snd = 0})  ⊢ (σ, ξ).2 v = (σ', ξ').2 v
    · simpa [ions, ionState, (mem_filter.1 v.2).2] using congrFun e v
  --> x : Var γ → ℝ;  hx : x ∈ ↑(box (M.T γ) fun x => vals p x.snd)
  --> ⊢ x ∈ (fun x => ex ({a ∈ M.T γ | ¬a.snd = 0}) x.2 + ions x.1) '' ↑(univ ×ˢ Fintype.piFinset fun x => grid p)
  · replace hx := mem_box.1 hx
    --> hx : ∀ (a : Var γ), if a ∈ M.T γ then x a ∈ vals p a.snd else x a = 0
    have (c : _) : ∃ a, charge a = x ⟨c, 0⟩ := by simpa [T, h.d_pos, vals] using hx ⟨c, 0⟩
    choose σ hσ using this
    --> σ : Cell γ → Fin 3;  hσ : ∀ (c : Cell γ), charge (σ c) = x ⟨c, 0⟩
    refine ⟨(σ, (x ·)), mem_product.2 ⟨mem_univ _, Fintype.mem_piFinset.2 fun v => ?_⟩, funext fun ⟨c, a⟩ => ?_⟩
    --> v : ↥({a ∈ M.T γ | ¬a.snd = 0})  ⊢ (σ, fun x_1 => x ↑x_1).2 v ∈ grid p
    · simpa [mem_filter.1 v.2, vals] using hx v
    --> x✝ : Var γ;  c : Cell γ;  a : ℕ
    --> ⊢ (fun x => ex ({a ∈ M.T γ | ¬a.snd = 0}) x.2 + ions x.1) (σ, fun x_1 => x ↑x_1) ⟨c, a⟩ = x ⟨c, a⟩
    · specialize hx ⟨c, a⟩
      --> hx : if ⟨c, a⟩ ∈ M.T γ then x ⟨c, a⟩ ∈ vals p ⟨c, a⟩.snd else x ⟨c, a⟩ = 0
      rcases a with _ | a <;> simp [ex, ions, ionState, hσ]
      --> hx : if ⟨c, a + 1⟩ ∈ M.T γ then x ⟨c, a + 1⟩ ∈ vals p ⟨c, a + 1⟩.snd else x ⟨c, a + 1⟩ = 0
      --> ⊢ ⟨c, a + 1⟩ ∉ M.T γ → 0 = x ⟨c, a + 1⟩
      grind

theorem tendsto (h : M.OK) {κ a b : ℝ} (hκ : ¬Full γ → κ = 0) (J)
    (hI : ∀ σ, (∫ ξ, exp (-(qf (M.T γ) (M.B κ - onIons J) (ex {a ∈ M.T γ | ¬a.2 = 0} ξ + ions σ) / 2)))
      / √(2 * π) ^ #{a ∈ M.T γ | ¬a.2 = 0} ∈ Set.Icc (exp a) (exp b)) :
    ∃ z, Tendsto (fun p => log ((M.disc p).Z γ)) (atTop.curry atTop)
      (𝓝 (logF (fun k => (γ k).1) (fun k => len M.m (γ k)) + z)) ∧
      z ≤ log (ZJ J) + b ∧ (¬Full γ → log (ZJ J) + a ≤ z) := by
  set S := {a ∈ M.T γ | ¬a.2 = 0} with hS
  let F σ ξ := exp (-(qf (M.T γ) (M.B κ - onIons J) (ex S ξ + ions σ) / 2))
  let z (f : (Cell γ → Fin 3) → ℝ) := ∑ σ, if Full γ → ∑ c, charge (σ c) = 0 then
    exp (-qf univ J (charge ∘ σ) / 2) * (f σ / √(2 * π) ^ #S) else 0
  have x0 (σ ξ c) : (ex S ξ + ions σ : Var γ → ℝ) ⟨c, 0⟩ = charge (σ c) := by simp [ex, S, ions, ionState]
  have key (x : Var γ → ℝ) (hx : Full γ → ∑ c, x ⟨c, 0⟩ = 0) :
      qf (M.T γ) (M.B 0) x = qf univ J (x ⟨·, 0⟩) + qf (M.T γ) (M.B κ - onIons J) x := by
    trans qf (M.T γ) (M.B κ) x
    --> ⊢ qf (M.T γ) (M.B 0) x = qf (M.T γ) (M.B κ) x
    · by_cases f : Full γ
      --> f : Full γ
      · have (c : Cell γ) : c.ty = .bulk := by ext k; /-> k : Fin 3  ⊢ c.ty k = Ty.bulk k -/ simp [Cell.ty, atWall, f k]
        simp [qf, T, vars, sum_sigma, this, h.d, B, cou, deps_bulk, h.Q, mul_add, add_mul, sum_add_distrib, ← mul_sum, hx f]
      --> f : ¬Full γ
      · rw [hκ f]
    --> ⊢ qf (M.T γ) (M.B κ) x = (qf univ J fun x_1 => x ⟨x_1, 0⟩) + qf (M.T γ) (M.B κ - onIons J) x
    · simp [qf, sub_mul, onIons, T, vars, sum_sigma, ite_and, h.d_pos]
  have e (p) : (M.disc p).Z γ = exp (logF (fun k => (γ k).1) fun k => len M.m (γ k)) *
      z fun σ => (∑ ξ ∈ Fintype.piFinset fun _ => grid p, F σ ξ) / (p.2 + 1) ^ Fintype.card S := by
    rw [Z_eq, M.sum_box p h, ← hS]
    --> ⊢ (… * ∑ σ, ∑ ξ ∈ Fintype.piFinset fun x => grid p, if Full γ → ∑ c, (ex S ξ + ions σ) ⟨c, 0⟩ = 0 then (∏ v ∈ M.T γ, wt p v.snd) * rexp (-(qf (M.T γ) (M.B 0) (ex S ξ + ions σ) / 2)) else 0) = rexp (logF (fun k => (γ k).1) fun k => len M.m (γ k)) * …
    refine congrArg _ (sum_congr rfl fun σ _ => ?_)
    --> σ : Cell γ → Fin 3;  x✝ : σ ∈ univ
    --> ⊢ (∑ ξ ∈ Fintype.piFinset fun x => grid p, …) = if Full γ → ∑ c, charge (σ c) = 0 then rexp (-qf univ J (charge ∘ σ) / 2) * ((fun σ => …) σ / √(2 * π) ^ #S) else 0
    simp only [x0, sum_ite_irrel, sum_const_zero, sum_div, mul_sum]
    --> ⊢ (if Full γ → ∑ x, charge (σ x) = 0 then ∑ x ∈ Fintype.piFinset fun x => grid p, (∏ v ∈ M.T γ, wt p v.snd) * rexp (-(qf (M.T γ) (M.B 0) (ex S x + ions σ) / 2)) else 0) = if Full γ → ∑ x, charge (σ x) = 0 then ∑ i ∈ Fintype.piFinset fun x => grid p, rexp (-qf univ J (charge ∘ σ) / 2) * (F σ i / (↑p.2 + 1) ^ Fintype.card ↥S / √(2 * π) ^ #S) else 0
    refine ite_congr rfl (fun n => sum_congr rfl fun ξ _ => ?_) fun _ => rfl
    --> n : Full γ → ∑ x, charge (σ x) = 0;  ξ : ↥S → ℝ;  x✝ : ξ ∈ Fintype.piFinset fun x => grid p
    --> ⊢ (∏ v ∈ M.T γ, wt p v.snd) * rexp (-(qf (M.T γ) (M.B 0) (ex S ξ + ions σ) / 2)) = rexp (-qf univ J (charge ∘ σ) / 2) * (F σ ξ / (↑p.2 + 1) ^ Fintype.card ↥S / √(2 * π) ^ #S)
    rw [key _ (by simpa only [x0])]
    --> ⊢ (∏ v ∈ M.T γ, wt p v.snd) * rexp (-(((qf univ J fun x => (ex S ξ + ions σ) ⟨x, 0⟩) + qf (M.T γ) (M.B κ - onIons J) (ex S ξ + ions σ)) / 2)) = …
    simp only [x0, wt, prod_ite, ← hS, prod_const, Fintype.card_coe, add_div, neg_add, exp_add, neg_div, F, Function.comp_def, inv_pow, mul_pow]
    --> ⊢ 1 ^ #({x ∈ M.T γ | x.snd = 0}) * ((↑p.2 + 1) ^ #S * √(2 * π) ^ #S)⁻¹ * (rexp (-((qf univ J fun x => charge (σ x)) / 2)) * rexp (-(… / 2))) = rexp (-((qf univ J fun x => charge (σ x)) / 2)) * (rexp (-(qf (M.T γ) (M.B κ - onIons J) (ex S ξ + ions σ) / 2)) / (↑p.2 + 1) ^ #S / √(2 * π) ^ #S)
    ring
  --> e : ∀ (p : ℕ × ℕ), (M.disc p).Z γ = rexp (logF (fun k => (γ k).1) fun k => len M.m (γ k)) * z fun σ => (∑ ξ ∈ Fintype.piFinset fun x => grid p, F σ ξ) / (↑p.2 + 1) ^ Fintype.card ↥S
  have I0 (σ) := (exp_pos a).trans_le (hI σ).1
  --> I0 : ∀ (σ : Cell γ → Fin 3), 0 < (∫ (ξ : ↥S → ℝ), rexp (-(qf (M.T γ) (M.B κ - onIons J) (ex S ξ + ions σ) / 2))) / √(2 * π) ^ #S
  have z0 : 0 < z fun σ => ∫ ξ, F σ ξ :=
    sum_pos' (fun σ _ => by have := I0 σ; positivity) ⟨0, mem_univ _, by simpa [charge, exp_pos] using I0 0⟩
  have J0 : 0 < ZJ J := by unfold ZJ; /-> ⊢ 0 < ∑ σ, rexp (-qf univ J (charge ∘ σ) / 2) -/ positivity
  refine ⟨log (z fun σ => ∫ ξ, F σ ξ), ?_, ?_, fun f => ?_⟩
  --> ⊢ Tendsto (fun p => log ((M.disc p).Z γ)) (atTop.curry atTop) (𝓝 (… + log (z fun σ => ∫ (ξ : ↥S → ℝ), F σ ξ)))
  · rw [← log_exp (logF _ _), ← log_mul (exp_ne_zero _) z0.ne']
    --> ⊢ Tendsto (fun p => log ((M.disc p).Z γ)) (atTop.curry atTop) (𝓝 (log (rexp … * z fun σ => ∫ (ξ : ↥S → ℝ), F σ ξ)))
    simp only [e]
    --> ⊢ Tendsto (fun p => log (… * z fun σ => (∑ ξ ∈ Fintype.piFinset fun x => grid p, F σ ξ) / (↑p.2 + 1) ^ Fintype.card ↥S)) (atTop.curry atTop) (𝓝 (log (rexp (logF (fun k => (γ k).1) fun k => len M.m (γ k)) * z fun σ => ∫ (ξ : ↥S → ℝ), F σ ξ)))
    refine (Tendsto.const_mul _ (tendsto_finsetSum _ fun σ _ => ?_)).log (mul_pos (exp_pos _) z0).ne'
    --> σ : Cell γ → Fin 3;  x✝ : σ ∈ univ
    --> ⊢ Tendsto (fun p => if Full γ → ∑ c, charge (σ c) = 0 then rexp (-qf univ J (charge ∘ σ) / 2) * ((fun σ => …) σ / √(2 * π) ^ #S) else 0) (atTop.curry atTop) (𝓝 (if Full γ → ∑ c, charge (σ c) = 0 then rexp (-qf univ J (charge ∘ σ) / 2) * ((fun σ => ∫ (ξ : ↥S → ℝ), F σ ξ) σ / √(2 * π) ^ #S) else 0))
    split_ifs
    --> h✝ : Full γ → ∑ c, charge (σ c) = 0
    --> ⊢ Tendsto (fun p => …) (atTop.curry atTop) (𝓝 (rexp (-qf univ J (charge ∘ σ) / 2) * …))
    · exact ((tendsto_grid (by simp only [F, qf, Pi.add_apply]; /-> ⊢ Continuous fun a => rexp (-((∑ x ∈ M.T γ, ∑ x_1 ∈ M.T γ, (M.B κ - onIons J) x x_1 * (ex S a x + ions σ x) * (ex S a x_1 + ions σ x_1)) / 2)) -/ fun_prop)
        (.of_integral_ne_zero (div_ne_zero_iff.1 (I0 σ).ne').1)).div_const _).const_mul _
    --> h✝ : ¬(Full γ → ∑ c, charge (σ c) = 0)  ⊢ Tendsto (fun p => 0) (atTop.curry atTop) (𝓝 0)
    · exact tendsto_const_nhds
  --> ⊢ log (z fun σ => ∫ (ξ : ↥S → ℝ), F σ ξ) ≤ log (ZJ J) + b
  · rw [log_le_iff_le_exp z0, exp_add, exp_log J0, ZJ, sum_mul]
    --> ⊢ (z fun σ => ∫ (ξ : ↥S → ℝ), F σ ξ) ≤ ∑ i, rexp (-qf univ J (charge ∘ i) / 2) * rexp b
    refine sum_le_sum fun σ _ => ?_
    --> σ : Cell γ → Fin 3;  x✝ : σ ∈ univ
    --> ⊢ (if Full γ → ∑ c, charge (σ c) = 0 then rexp (-qf univ J (charge ∘ σ) / 2) * ((fun σ => ∫ (ξ : ↥S → ℝ), F σ ξ) σ / √(2 * π) ^ #S) else 0) ≤ rexp (-qf univ J (charge ∘ σ) / 2) * rexp b
    split_ifs
    --> h✝ : Full γ → ∑ c, charge (σ c) = 0
    --> ⊢ rexp (-qf univ J (charge ∘ σ) / 2) * ((fun σ => ∫ (ξ : ↥S → ℝ), F σ ξ) σ / √(2 * π) ^ #S) ≤ rexp (-qf univ J (charge ∘ σ) / 2) * rexp b
    · grw [← (hI σ).2]
    --> h✝ : ¬(Full γ → ∑ c, charge (σ c) = 0)  ⊢ 0 ≤ rexp (-qf univ J (charge ∘ σ) / 2) * rexp b
    · positivity
  --> f : ¬Full γ  ⊢ log (ZJ J) + a ≤ log (z fun σ => ∫ (ξ : ↥S → ℝ), F σ ξ)
  · rw [le_log_iff_exp_le z0, exp_add, exp_log J0, ZJ, sum_mul]
    --> ⊢ ∑ i, rexp (-qf univ J (charge ∘ i) / 2) * rexp a ≤ z fun σ => ∫ (ξ : ↥S → ℝ), F σ ξ
    refine sum_le_sum fun σ _ => ?_
    --> σ : Cell γ → Fin 3;  x✝ : σ ∈ univ
    --> ⊢ rexp (-qf univ J (charge ∘ σ) / 2) * rexp a ≤ if Full γ → ∑ c, charge (σ c) = 0 then rexp (-qf univ J (charge ∘ σ) / 2) * ((fun σ => ∫ (ξ : ↥S → ℝ), F σ ξ) σ / √(2 * π) ^ #S) else 0
    grw [if_pos (absurd · f), (hI σ).1]

end GModel
end Cb.Elim
end
end

section -- Elim.Symm
/-! Reflections and permutations of the axes. -/

noncomputable section
namespace Cb.Elim
open Real Finset Function

theorem theta_symm (bc L t) {x y x' y' : ℕ} (h : x' = y ∧ y' = x ∨ x + x' + 1 = L ∧ y + y' + 1 = L) :
    theta bc L t x' y' = theta bc L t x y := by
  have key (L a b : ℝ) (h : a = b ∨ a = -b ∨ a = -b + (1 : ℤ) * L) : pheat L t a = pheat L t b := by
    rcases h with h | h | h <;> simp only [h, Ker.pheat_add, Ker.pheat_neg]
  rify at h
  --> h : ↑x' = ↑y ∧ ↑y' = ↑x ∨ ↑x + ↑x' + 1 = ↑L ∧ ↑y + ↑y' + 1 = ↑L
  cases bc
  --> ⊢ theta BC.per L t x' y' = theta BC.per L t x y
  · exact key _ _ _ (by clear key; /-> ⊢ ↑x' - ↑y' = ↑x - ↑y ∨ ↑x' - ↑y' = -(↑x - ↑y) ∨ ↑x' - ↑y' = -(↑x - ↑y) + ↑1 * ↑L -/ grind)
  --> ⊢ theta BC.anti L t x' y' = theta BC.anti L t x y
  all_goals refine congrArg₂ (· - · : ℝ → _) (key _ _ _ ?_) (key _ _ _ ?_) <;> clear key <;> grind

def flp (h : Ty) (L x : Fin 3 → ℕ) (k : Fin 3) : ℕ := if h k then L k - (x k + 1) else x k

theorem G_comm (bc L x y) : G bc L x y = G bc L y x := by
  simp only [G, fun t k => theta_symm (bc k) (L k) t (x := x k) (y := y k) (.inl ⟨rfl, rfl⟩), eq_comm (a := x)]

theorem G_flp (bc h) {L x y : Fin 3 → ℕ} (hx : ∀ k, x k < L k) (hy : ∀ k, y k < L k) :
    G bc L (flp h L x) (flp h L y) = G bc L x y := by
  have e : flp h L x = flp h L y ↔ x = y := by
    simp only [funext_iff, flp]
    --> ⊢ (∀ (x_1 : Fin 3), (if h x_1 = true then L x_1 - (x x_1 + 1) else x x_1) = if h x_1 = true then L x_1 - (y x_1 + 1) else y x_1) ↔ ∀ (x_1 : Fin 3), x x_1 = y x_1
    exact forall_congr' fun k => by grind
  have (t k : _) : theta (bc k) (L k) t (flp h L x k) (flp h L y k) = theta (bc k) (L k) t (x k) (y k) := by
    unfold flp
    --> ⊢ theta (bc k) (L k) t (if h k = true then L k - (x k + 1) else x k) (if h k = true then L k - (y k + 1) else y k) = theta (bc k) (L k) t (x k) (y k)
    split_ifs
    --> h✝ : h k = true
    --> ⊢ theta (bc k) (L k) t (L k - (x k + 1)) (L k - (y k + 1)) = theta (bc k) (L k) t (x k) (y k)
    exacts [theta_symm _ _ _ (by grind), rfl]
  simp only [G, e, this]

variable {γ : Geo} (σ : Equiv.Perm (Fin 3))

theorem forall_perm (bc : Fin 3 → BC) (b) : (∀ k, bc (σ k) = b) ↔ ∀ k, bc k = b :=
  σ.forall_congr_right (q := (bc · = b))

theorem G_perm (bc L x y) : G (bc ∘ σ) (L ∘ σ) (x ∘ σ) (y ∘ σ) = G bc L x y := by
  simp only [G, comp_apply, forall_perm, σ.surjective.injective_comp_right.eq_iff, Equiv.prod_comp σ fun k => (L k : ℝ),
    fun t => Equiv.prod_comp σ fun k => theta (bc k) (L k) t (x k) (y k)]

theorem logF_perm (bc L) : logF (bc ∘ σ) (L ∘ σ) = logF bc L := by
  simp only [logF, cinf, comp_apply, forall_perm, Equiv.prod_comp σ fun k => (L k : ℝ),
    fun (f : _ → _ → ℝ → ℝ) t => Equiv.prod_comp σ fun k => f (bc k) (L k) t]

def rf (h : Ty) (c : Cell γ) : Cell γ := fun k => if h k then (c k).rev else c k

def Rv (h : Ty) (v : Var γ) : Var γ := ⟨rf h v.1, v.2⟩

theorem rf_val (h) (c : Cell γ) (k) : (rf h c k : ℕ) = if h k then (γ k).2 - (c k + 1) else c k := apply_ite ..

theorem rf_apply_inj {h k} {c d : Cell γ} : rf h c k = rf h d k ↔ c k = d k := by grind [rf]

theorem rf_inj {h} {c d : Cell γ} : rf h c = rf h d ↔ c = d := by simp only [funext_iff, rf_apply_inj]

theorem ty_rf (h) (c : Cell γ) : (rf h c).ty = c.ty := by
  ext k
  --> k : Fin 3  ⊢ (rf h c).ty k = c.ty k
  grind [Cell.ty, atWall, rf]

theorem act_Rv : Act (Rv (γ := γ)) := by
  refine ⟨fun h h' v => ?_, fun h v => ?_⟩ <;> refine Sigma.ext (funext fun k => ?_) .rfl <;>
    simp only [Rv, rf, Pi.add_apply, Bool.add_eq_xor] <;> grind

def pc (c : Cell γ) : Cell (γ ∘ σ) := fun k => c (σ k)

theorem pc_bij : Bijective (pc (γ := γ) σ) := (Equiv.piCongrLeft' (fun k => Fin (γ k).2) σ.symm).bijective

theorem ty_pc (c : Cell γ) : (pc σ c).ty = c.ty ∘ σ := rfl

namespace GModel
variable (M : GModel)

theorem pos_lt {c : Cell γ} {e} (he : e ∈ M.deps c.ty) (k) : M.pos c e k < len M.m (γ k) := by
  have := M.mem_deps.1 he k
  --> this : e k ≤ if c.ty k = true then M.m else 0
  grind [pos, place, len, pad, Cell.ty, atWall]

theorem pos_rf (hγ : ∀ k, 2 ≤ (γ k).2) (h) {c : Cell γ} {e} (he : e ∈ M.deps c.ty) :
    M.pos (rf h c) e = flp h (fun k => len M.m (γ k)) (M.pos c e) := by
  ext k
  --> k : Fin 3  ⊢ M.pos (rf h c) e k = flp h (fun k => len M.m (γ k)) (M.pos c e) k
  have := M.mem_deps.1 he k
  --> this : e k ≤ if c.ty k = true then M.m else 0
  specialize hγ k
  --> hγ : 2 ≤ (γ k).2
  simp only [pos, place, len, pad, Cell.ty, atWall, flp, rf_val] at *
  --> this : e k ≤ if decide ((γ k).1 = BC.dir ∧ (↑(c k) = 0 ∨ ↑(c k) + 1 = (γ k).2)) = true then M.m else 0
  --> ⊢ (long)
  grind

theorem B_rf (hγ : ∀ k, 2 ≤ (γ k).2) (κ h) (v w : Var γ) : M.B κ (Rv h v) (Rv h w) = M.B κ v w := by
  simp only [B, cou, loc, bond, Rv, ty_rf, rf_inj, rf_apply_inj, ← sum_add_distrib]
  congr! 2
  --> ⊢ ∑ x ∈ M.deps v.fst.ty, M.Q v.fst.ty v.snd x * ∑ f ∈ M.deps w.fst.ty, M.Q w.fst.ty w.snd f * (M.Gm γ (M.pos (rf h v.fst) x) (M.pos (rf h w.fst) f) + κ) = ∑ x ∈ M.deps v.fst.ty, M.Q v.fst.ty v.snd x * ∑ x_1 ∈ M.deps w.fst.ty, M.Q w.fst.ty w.snd x_1 * (M.Gm γ (M.pos v.fst x) (M.pos w.fst x_1) + κ)
  · refine sum_congr rfl fun e he => congrArg _ (sum_congr rfl fun f hf => ?_)
    --> e : Fin 3 → ℕ;  he : e ∈ M.deps v.fst.ty;  f : Fin 3 → ℕ;  hf : f ∈ M.deps w.fst.ty
    --> ⊢ M.Q w.fst.ty w.snd f * (M.Gm γ (M.pos (rf h v.fst) e) (M.pos (rf h w.fst) f) + κ) = M.Q w.fst.ty w.snd f * (M.Gm γ (M.pos v.fst e) (M.pos w.fst f) + κ)
    rw [M.pos_rf hγ h he, M.pos_rf hγ h hf, Gm, G_flp _ _ (M.pos_lt he) (M.pos_lt hf)]
  · refine sum_congr rfl fun k _ => ?_
    --> k : Fin 3;  x✝ : k ∈ univ  ⊢ (long)
    have (x y : Fin (γ k).2) : link (γ k) x.rev y.rev = link (γ k) y x := by grind [link]
    simp only [rf, W, mul_comm (M.U v.1.ty k v.2 _), eq_comm (a := v.1 _)]
    split_ifs <;> simp only [this, add_comm]

theorem B_comm (hA : ∀ τ, ∀ a < M.d τ, ∀ b < M.d τ, M.A τ a b = M.A τ b a) (κ) {v w : Var γ}
    (hv : v ∈ M.T γ) (hw : w ∈ M.T γ) : M.B κ v w = M.B κ w v := by
  unfold B loc
  --> ⊢ 3 / 2 * M.cou (fun x1 x2 => M.Gm γ x1 x2 + κ) v w + ((if v.fst = w.fst then M.A' v.fst.ty v.snd w.snd else 0) + (M.bond v w + M.bond w v)) = 3 / 2 * M.cou (fun x1 x2 => M.Gm γ x1 x2 + κ) w v + ((if w.fst = v.fst then M.A' w.fst.ty w.snd v.snd else 0) + (M.bond w v + M.bond v w))
  refine congrArg₂ _ (congrArg _ ?_) (congrArg₂ _ ?_ (add_comm _ _))
  --> ⊢ M.cou (fun x1 x2 => M.Gm γ x1 x2 + κ) v w = M.cou (fun x1 x2 => M.Gm γ x1 x2 + κ) w v
  · simp only [cou, mul_sum, Gm]
    --> ⊢ ∑ e ∈ M.deps v.fst.ty, ∑ i ∈ M.deps w.fst.ty, M.Q v.fst.ty v.snd e * (M.Q w.fst.ty w.snd i * (G (fun k => (γ k).1) (fun k => len M.m (γ k)) (M.pos v.fst e) (M.pos w.fst i) + κ)) = ∑ e ∈ M.deps w.fst.ty, ∑ i ∈ M.deps v.fst.ty, M.Q w.fst.ty w.snd e * (M.Q v.fst.ty v.snd i * (G (fun k => (γ k).1) (fun k => len M.m (γ k)) (M.pos w.fst e) (M.pos v.fst i) + κ))
    rw [sum_comm]
    --> ⊢ ∑ y ∈ M.deps w.fst.ty, ∑ x ∈ M.deps v.fst.ty, M.Q v.fst.ty v.snd x * (M.Q w.fst.ty w.snd y * (G (fun k => (γ k).1) (fun k => len M.m (γ k)) (M.pos v.fst x) (M.pos w.fst y) + κ)) = …
    simp only [G_comm _ _ (M.pos v.1 _), mul_left_comm]
  --> ⊢ … = if w.fst = v.fst then M.A' w.fst.ty w.snd v.snd else 0
  · simp only [T, mem_vars, A'] at *
    --> hv : v.snd < M.d v.fst.ty;  hw : w.snd < M.d w.fst.ty
    --> ⊢ (if v.fst = w.fst then M.A v.fst.ty v.snd w.snd + if v.snd = 0 ∧ w.snd = 0 then log 16 else 0 else 0) = if w.fst = v.fst then M.A w.fst.ty w.snd v.snd + if w.snd = 0 ∧ v.snd = 0 then log 16 else 0 else 0
    grind

def Sym : Prop := ∃ P : Ty → ℕ → ℕ, ∀ τ, Bijective (P τ) ∧ P τ 0 = 0 ∧ (∀ a, P τ a < M.d (τ ∘ σ) ↔ a < M.d τ) ∧
  ∀ a < M.d τ, (∀ e ∈ M.deps τ, M.Q (τ ∘ σ) (P τ a) (e ∘ σ) = M.Q τ a e) ∧
    (∀ b < M.d τ, M.A (τ ∘ σ) (P τ a) (P τ b) = M.A τ a b) ∧
    ∀ k τ', (∀ j ≠ σ k, τ j = τ' j) → ∀ b < M.d τ', M.W k (τ ∘ σ) (τ' ∘ σ) (P τ a) (P τ' b) = M.W (σ k) τ τ' a b

theorem Z_perm (h : M.Sym σ) (p γ) : (M.disc p).Z (γ ∘ σ) = (M.disc p).Z γ := by
  choose P hP h0 hd hQ hA hW using h
  --> P : Ty → ℕ → ℕ;  hP : ∀ (τ : Ty), Bijective (P τ);  h0 : ∀ (τ : Ty), P τ 0 = 0
  --> hd : ∀ (τ : Ty) (a : ℕ), P τ a < M.d (τ ∘ ⇑σ) ↔ a < M.d τ
  --> hQ : ∀ (τ : Ty), ∀ a < M.d τ, ∀ e ∈ M.deps τ, M.Q (τ ∘ ⇑σ) (P τ a) (e ∘ ⇑σ) = M.Q τ a e
  --> hA : ∀ (τ : Ty), ∀ a < M.d τ, ∀ b < M.d τ, M.A (τ ∘ ⇑σ) (P τ a) (P τ b) = M.A τ a b
  --> hW : ∀ (τ : Ty), ∀ a < M.d τ, ∀ (k : Fin 3) (τ' : Ty), (∀ (j : Fin 3), j ≠ σ k → τ j = τ' j) → ∀ b < M.d τ', M.W k (τ ∘ ⇑σ) (τ' ∘ ⇑σ) (P τ a) (P τ' b) = M.W (σ k) τ τ' a b
  obtain ⟨e, he⟩ : ∃ e : Var γ ≃ Var (γ ∘ σ), ∀ v, e v = ⟨pc σ v.1, P v.1.ty v.2⟩ :=
    ⟨.sigmaCongr (.ofBijective _ (pc_bij σ)) fun c => .ofBijective _ (hP c.ty), fun _ => rfl⟩
  have hz (τ a) : P τ a = 0 ↔ a = 0 := (hP τ).1.eq_iff' (h0 τ)
  have hT (v) : v ∈ M.T γ ↔ e v ∈ M.T _ := by simp [T, he, ty_pc, hd]
  --> hT : ∀ (v : Var γ), v ∈ M.T γ ↔ e v ∈ M.T (γ ∘ ⇑σ)
  have hs (τ a) (ha : a < M.d τ) (f : _ → ℝ) :
      ∑ e ∈ M.deps (τ ∘ σ), M.Q (τ ∘ σ) (P τ a) e * f e = ∑ e ∈ M.deps τ, M.Q τ a e * f (e ∘ σ) := by
    refine (sum_bijective _ σ.bijective.comp_right (fun e => ?_) fun e he => by rw [hQ τ a ha e he]).symm
    --> he : ∀ (v : Var γ), e✝ v = ⟨pc σ v.fst, P v.fst.ty v.snd⟩
    --> hT : ∀ (v : Var γ), v ∈ M.T γ ↔ e✝ v ∈ M.T (γ ∘ ⇑σ);  e : Fin 3 → ℕ
    --> ⊢ e ∈ M.deps τ ↔ e ∘ ⇑σ ∈ M.deps (τ ∘ ⇑σ)
    simp only [mem_deps]
    --> ⊢ (∀ (k : Fin 3), e k ≤ if τ k = true then M.m else 0) ↔ ∀ (k : Fin 3), (e ∘ ⇑σ) k ≤ if (τ ∘ ⇑σ) k = true then M.m else 0
    exact σ.forall_congr_right.symm
  have hb {v w} (hv : v ∈ M.T γ) (hw : w ∈ M.T γ) : M.bond (e v) (e w) = M.bond v w := by
    rw [he, he]
    --> ⊢ M.bond ⟨pc σ v.fst, P v.fst.ty v.snd⟩ ⟨pc σ w.fst, P w.fst.ty w.snd⟩ = M.bond v w
    refine Fintype.sum_equiv σ _ _ fun k => if_ctx_congr (σ.forall_congr (by simp [pc])) (fun h => ?_) fun _ => rfl
    --> k : Fin 3;  h : ∀ (j : Fin 3), j ≠ σ k → v.fst j = w.fst j
    --> ⊢ link ((γ ∘ ⇑σ) k) ↑(⟨pc σ v.fst, P v.fst.ty v.snd⟩.fst k) ↑(⟨pc σ w.fst, P w.fst.ty w.snd⟩.fst k) * M.W k ⟨pc σ v.fst, P v.fst.ty v.snd⟩.fst.ty ⟨pc σ w.fst, P w.fst.ty w.snd⟩.fst.ty ⟨pc σ v.fst, P v.fst.ty v.snd⟩.snd ⟨pc σ w.fst, P w.fst.ty w.snd⟩.snd = link (γ (σ k)) ↑(v.fst (σ k)) ↑(w.fst (σ k)) * M.W (σ k) v.fst.ty w.fst.ty v.snd w.snd
    rw [T, mem_vars] at hv hw
    --> hv : v.snd < M.d v.fst.ty;  hw : w.snd < M.d w.fst.ty
    exact congrArg _ (hW _ _ hv k w.1.ty (fun j hj => by simp [Cell.ty, h j hj]) _ hw)
  have hB {v w} (hv : v ∈ M.T γ) (hw : w ∈ M.T γ) : M.B 0 (e v) (e w) = M.B 0 v w := by
    have (c d : Cell γ) (e f) : M.Gm (γ ∘ σ) (M.pos (pc σ c) (e ∘ σ)) (M.pos (pc σ d) (f ∘ σ)) =
      M.Gm γ (M.pos c e) (M.pos d f) := G_perm σ (fun k => (γ k).1) (fun k => len M.m (γ k)) (M.pos c e) (M.pos d f)
    simp only [B, loc, hb, hv, hw]
    --> ⊢ 3 / 2 * M.cou (fun x1 x2 => M.Gm (γ ∘ ⇑σ) x1 x2 + 0) (e v) (e w) + ((if (e v).fst = (e w).fst then M.A' (e v).fst.ty (e v).snd (e w).snd else 0) + (M.bond v w + M.bond w v)) = 3 / 2 * M.cou (fun x1 x2 => M.Gm γ x1 x2 + 0) v w + ((if v.fst = w.fst then M.A' v.fst.ty v.snd w.snd else 0) + (M.bond v w + M.bond w v))
    simp only [T, mem_vars] at hv hw
    --> hv : v.snd < M.d v.fst.ty;  hw : w.snd < M.d w.fst.ty
    simp only [he, cou, A', ty_pc, hs, hv, hw, this, hz, (pc_bij σ).1.eq_iff]
    by_cases h : w.1 = v.1
    --> h : w.fst = v.fst  ⊢ (long)
    · rw [h, hA _ _ hv _ (h ▸ hw)]
    --> h : ¬w.fst = v.fst  ⊢ (long)
    · simp only [if_neg (Ne.symm h)]
  rw [Z_eq, Z_eq, ← logF_perm σ fun k => (γ k).1]
  refine congrArg _ (sum_bijective _ e.bijective.comp_right (fun x => ?_) fun x _ => if_congr ?_ ?_ rfl)
  --> x : Var (γ ∘ ⇑σ) → ℝ
  --> ⊢ (x ∈ box (M.T (γ ∘ ⇑σ)) fun x => vals p x.snd) ↔ x ∘ ⇑e ∈ box (M.T γ) fun x => vals p x.snd
  · simp only [mem_box, e.surjective.forall, hT, comp_apply, he, vals, hz]
  --> x : Var (γ ∘ ⇑σ) → ℝ;  x✝ : x ∈ box (M.T (γ ∘ ⇑σ)) fun x => vals p x.snd
  --> ⊢ Full (γ ∘ ⇑σ) → ∑ c, x ⟨c, 0⟩ = 0 ↔ Full γ → ∑ c, (x ∘ ⇑e) ⟨c, 0⟩ = 0
  · simp only [← (pc_bij σ).sum_comp, comp_apply, he, h0, Full, forall_perm σ fun k => (γ k).1]
  --> x : Var (γ ∘ ⇑σ) → ℝ;  x✝ : x ∈ box (M.T (γ ∘ ⇑σ)) fun x => vals p x.snd
  --> ⊢ (∏ v ∈ M.T (γ ∘ ⇑σ), wt p v.snd) * rexp (-(qf (M.T (γ ∘ ⇑σ)) (M.B 0) x / 2)) = (∏ v ∈ M.T γ, wt p v.snd) * rexp (-(qf (M.T γ) (M.B 0) (x ∘ ⇑e) / 2))
  · simp only [qf, ← fun f : _ → ℝ => sum_equiv (g := f) e hT fun _ _ => rfl,
      ← fun f : _ → ℝ => prod_equiv (g := f) e hT fun _ _ => rfl]
    --> ⊢ (∏ i ∈ M.T γ, wt p (e i).snd) * rexp (-((∑ i ∈ M.T γ, ∑ i_1 ∈ M.T γ, M.B 0 (e i) (e i_1) * x (e i) * x (e i_1)) / 2)) = (∏ v ∈ M.T γ, wt p v.snd) * rexp (-((∑ v ∈ M.T γ, ∑ w ∈ M.T γ, M.B 0 v w * (x ∘ ⇑e) v * (x ∘ ⇑e) w) / 2))
    rw [sum_congr rfl fun v hv => sum_congr rfl fun w hw => by rw [hB hv hw]]
    --> ⊢ (∏ i ∈ M.T γ, wt p (e i).snd) * rexp (-((∑ v ∈ M.T γ, ∑ w ∈ M.T γ, M.B 0 v w * x (e v) * x (e w)) / 2)) = …
    simp only [comp_apply, he, wt, hz]

end GModel
end Cb.Elim
end
end

section -- Elim.Glue
/-! The model in the data, and what the functions of Data.py mean. -/

noncomputable section
namespace Cb.Elim
open Real Finset Function Numerics

def tc (τ : Ty) : ℕ := 4 * (if τ 0 then 1 else 0) + 2 * (if τ 1 then 1 else 0) + if τ 2 then 1 else 0

theorem tc_lt : ∀ τ, tc τ < 8 := by decide

theorem bit_tc : ∀ τ (k : Fin 3), elimBit (tc τ) k = 1 ↔ τ k := by decide

theorem sum_tc {R : Type} [AddCommMonoid R] (f : ℕ → R) : ∑ h ∈ range 8, f h = ∑ τ, f (tc τ) := by
  rw [show range 8 = univ.image tc by decide, sum_image (Injective.injOn (by decide))]

theorem sel_eq (x : Fin 3 → ℕ) (k : Fin 3) : elimSel k (x 0) (x 1) (x 2) = x k := by fin_cases k <;> rfl

def MM : GModel where
  m := geoM
  r := elimR
  d τ := elimD (tc τ)
  Q τ a e := elimQd (elimOff (tc τ) + a) (e 0) (e 1) (e 2)
  A τ a := elimAd (elimOff (tc τ) + a)
  U τ k a := elimUd k (elimOff (tc τ) + a)

theorem mem_deps' {τ e} : e ∈ MM.deps τ ↔ ∀ k : Fin 3, e k < elimE (tc τ) k := by
  simp [GModel.mem_deps, elimE, bit_tc, MM]

theorem sum_deps (τ) (f : ℕ → ℕ → ℕ → ℝ) : ∑ a ∈ range (elimE (tc τ) 0), ∑ b ∈ range (elimE (tc τ) 1),
    ∑ c ∈ range (elimE (tc τ) 2), f a b c = ∑ e ∈ MM.deps τ, f (e 0) (e 1) (e 2) := by
  simp only [← sum_product']
  --> ⊢ ∑ x ∈ range (elimE (tc τ) 0) ×ˢ range (elimE (tc τ) 1) ×ˢ range (elimE (tc τ) 2), f x.1 x.2.1 x.2.2 = …
  apply sum_nbij' (fun x => ![x.1, x.2.1, x.2.2]) fun e => (e 0, e 1, e 2) <;>
    simp [mem_deps', Fin.forall_fin_succ, funext_iff]

theorem W_eq (k : Fin 3) (τ τ' a b) : elimW k (elimOff (tc τ) + a) (elimOff (tc τ') + b) = MM.W k τ τ' a b := by
  unfold elimW elimWt
  --> ⊢ (if elimGrp (↑k) (elimOff (tc τ) + a) = elimGrp (↑k) (elimOff (tc τ') + b) then if elimGrp (↑k) (elimOff (tc τ) + a) = elimGrp (↑k) (elimOff (tc τ') + b) then elimDot (↑k) (elimOff (tc τ) + a) (elimOff (tc τ') + b) else 0 else elimDot (↑k) (elimOff (tc τ) + a) (elimOff (tc τ') + b)) = MM.W k τ τ' a b
  split_ifs <;> rfl

theorem ok (F : Elim.Data.facts) : MM.OK :=
  ⟨fun τ => F.2.2.1 _ (tc_lt τ), F.1.1, F.1.2.1, F.1.2.2, fun k => F.2.1 k k.2⟩

theorem sym_swap (F : Elim.Data.facts) (s) : MM.Sym (.subLeft s) := by
  obtain ⟨sw, ts, inv⟩ : (∀ k : Fin 3, elimSw s k = Equiv.subLeft s k) ∧
      (∀ τ, elimTs s (tc τ) = tc (τ ∘ Equiv.subLeft s)) ∧ ∀ τ : Ty, (τ ∘ Equiv.subLeft s) ∘ Equiv.subLeft s = τ := by
    revert s; /-> ⊢ ∀ (s : Fin 3), … -/ decide
  choose hd h0 using fun τ => F.2.2.2.1 s s.2 _ (tc_lt τ)
  --> hd : ∀ (τ : Ty), elimD (elimTs (↑s) (tc τ)) = elimD (tc τ);  h0 : ∀ (τ : Ty), elimPi (↑s) (tc τ) 0 = 0
  choose hl hi hQ hA hW using fun τ => F.2.2.2.2.1 s s.2 _ (tc_lt τ)
  --> hl : ∀ (τ : Ty), ∀ a < elimD (tc τ), elimPi (↑s) (tc τ) a < elimD (tc τ)
  --> hi : ∀ (τ : Ty), ∀ a < elimD (tc τ), elimPi (↑s) (elimTs (↑s) (tc τ)) (elimPi (↑s) (tc τ) a) = a
  --> hQ : ∀ (τ : Ty), ∀ a < elimD (tc τ), ∀ e0 < elimE (tc τ) 0, ∀ e1 < elimE (tc τ) 1, ∀ e2 < elimE (tc τ) 2, elimQd (elimVs (↑s) (tc τ) a) (elimSel (elimSw (↑s) 0) e0 e1 e2) (elimSel (elimSw (↑s) 1) e0 e1 e2) (elimSel (elimSw (↑s) 2) e0 e1 e2) = elimQd (elimOff (tc τ) + a) e0 e1 e2
  --> hA : ∀ (τ : Ty), ∀ a < elimD (tc τ), ∀ b < elimD (tc τ), elimAd (elimVs (↑s) (tc τ) a) (elimPi (↑s) (tc τ) b) = elimAd (elimOff (tc τ) + a) b ∧ elimAd (elimOff (tc τ) + a) b = elimAd (elimOff (tc τ) + b) a
  --> hW : ∀ (τ : Ty), ∀ a < elimD (tc τ), ∀ k < 3, ∀ t2 < 8, ∀ b < elimD t2, elimBit (tc τ) ((k + 1) % 3) ≠ elimBit t2 ((k + 1) % 3) ∨ elimBit (tc τ) ((k + 2) % 3) ≠ elimBit t2 ((k + 2) % 3) ∨ elimW (elimSw (↑s) k) (elimVs (↑s) (tc τ) a) (elimVs (↑s) t2 b) = elimW k (elimOff (tc τ) + a) (elimOff t2 + b)
  simp only [elimVs, ts] at hd hi hQ hA hW
  --> hd : ∀ (τ : Ty), elimD (tc (τ ∘ ⇑(Equiv.subLeft s))) = elimD (tc τ)
  --> hi : ∀ (τ : Ty), ∀ a < elimD (tc τ), elimPi (↑s) (tc (τ ∘ ⇑(Equiv.subLeft s))) (elimPi (↑s) (tc τ) a) = a
  --> hQ : ∀ (τ : Ty), ∀ a < elimD (tc τ), ∀ e0 < elimE (tc τ) 0, ∀ e1 < elimE (tc τ) 1, ∀ e2 < elimE (tc τ) 2, elimQd (elimOff (tc (τ ∘ ⇑(Equiv.subLeft s))) + elimPi (↑s) (tc τ) a) (elimSel (elimSw (↑s) 0) e0 e1 e2) (elimSel (elimSw (↑s) 1) e0 e1 e2) (elimSel (elimSw (↑s) 2) e0 e1 e2) = …
  --> hA : ∀ (τ : Ty), ∀ a < elimD (tc τ), ∀ b < elimD (tc τ), elimAd (elimOff (tc (τ ∘ ⇑(Equiv.subLeft s))) + elimPi (↑s) (tc τ) a) (elimPi (↑s) (tc τ) b) = elimAd (elimOff (tc τ) + a) b ∧ …
  --> hW : ∀ (τ : Ty), ∀ a < elimD (tc τ), ∀ k < 3, ∀ t2 < 8, ∀ b < elimD t2, … ∨ … ∨ elimW (elimSw (↑s) k) (elimOff (tc (τ ∘ ⇑(Equiv.subLeft s))) + elimPi (↑s) (tc τ) a) (elimOff (elimTs (↑s) t2) + elimPi (↑s) t2 b) = …
  let P (τ a) := if a < MM.d τ then elimPi s (tc τ) a else a
  have hP (τ) : LeftInverse (P (τ ∘ Equiv.subLeft s)) (P τ) := fun a => by
    --> τ : Fin 3 → Bool;  a : ℕ  ⊢ P (τ ∘ ⇑(Equiv.subLeft s)) (P τ a) = a
    by_cases h : a < elimD (tc τ) <;> simp [P, MM, h, hd, hl, hi]
  refine ⟨P, fun τ => ⟨⟨(hP τ).injective, (inv τ ▸ hP _ : LeftInverse (P τ) _).surjective⟩, by simp [P, h0],
    fun a => by by_cases h : a < elimD (tc τ) <;> simp [P, MM, h, hd, hl], fun a ha => ?_⟩⟩
  --> τ : Ty;  a : ℕ;  ha : a < MM.d τ
  --> ⊢ (∀ e ∈ MM.deps τ, MM.Q (τ ∘ ⇑(Equiv.subLeft s)) (P τ a) (e ∘ ⇑(Equiv.subLeft s)) = MM.Q τ a e) ∧ (∀ b < MM.d τ, MM.A (τ ∘ ⇑(Equiv.subLeft s)) (P τ a) (P τ b) = MM.A τ a b) ∧ ∀ (k : Fin 3) (τ' : Ty), (∀ (j : Fin 3), j ≠ (Equiv.subLeft s) k → τ j = τ' j) → ∀ b < MM.d τ', MM.W k (τ ∘ ⇑(Equiv.subLeft s)) (τ' ∘ ⇑(Equiv.subLeft s)) (P τ a) (P τ' b) = MM.W ((Equiv.subLeft s) k) τ τ' a b
  simp +contextual only [P, ha, if_true, ← W_eq, ← sw]
  refine ⟨fun e he => ?_, fun b hb => (hA τ a ha b hb).1,
    fun k τ' h b hb => ((hW τ a ha _ (Nat.mod_lt (3 - k + s) three_pos) _ (tc_lt τ') b hb).resolve_left ?_
      |>.resolve_left ?_ |> .trans (by rw [ts]; congr; unfold elimSw; /-> k : Fin 3;  τ' : Ty;  h : ∀ (j : Fin 3), j ≠ (Equiv.subLeft s) k → τ j = τ' j;  b : ℕ;  hb : b < MM.d τ'  ⊢ ↑k = (3 - (3 - ↑k + ↑s) % 3 + ↑s) % 3 -/ omega))⟩
  --> e : Fin 3 → ℕ;  he : e ∈ MM.deps τ
  --> ⊢ MM.Q (τ ∘ ⇑(Equiv.subLeft s)) (elimPi (↑s) (tc τ) a) (e ∘ ⇑(Equiv.subLeft s)) = MM.Q τ a e
  · rw [mem_deps'] at he
    --> he : ∀ (k : Fin 3), e k < elimE (tc τ) ↑k
    refine .trans ?_ (hQ τ a ha _ (he 0) _ (he 1) _ (he 2))
    --> ⊢ … = elimQd (elimOff (tc (τ ∘ ⇑(Equiv.subLeft s))) + elimPi (↑s) (tc τ) a) (elimSel (elimSw (↑s) 0) (e 0) (e 1) (e 2)) (elimSel (elimSw (↑s) 1) (e 0) (e 1) (e 2)) (elimSel (elimSw (↑s) 2) (e 0) (e 1) (e 2))
    exact congr (congrArg₂ _ (sw 0 ▸ sel_eq e _) (sw 1 ▸ sel_eq e _)) (sw 2 ▸ sel_eq e _) |>.symm
  --> k : Fin 3;  τ' : Ty;  h : ∀ (j : Fin 3), j ≠ (Equiv.subLeft s) k → τ j = τ' j;  b : ℕ
  --> hb : b < MM.d τ'
  --> ⊢ ¬elimBit (tc τ) (((3 - ↑k + ↑s) % 3 + 1) % 3) ≠ elimBit (tc τ') (((3 - ↑k + ↑s) % 3 + 1) % 3)
  all_goals clear * - h; revert s τ k τ'; decide

theorem Z_perm (F : Elim.Data.facts) (σ : Equiv.Perm (Fin 3)) (p γ) : (MM.disc p).Z (γ ∘ σ) = (MM.disc p).Z γ := by
  obtain ⟨s, rfl | rfl⟩ : ∃ s, σ = .subLeft s ∨ σ = Equiv.subLeft s * Equiv.subLeft 0 := by revert σ; /-> ⊢ ∀ (σ : Equiv.Perm (Fin 3)), ∃ s, σ = Equiv.subLeft s ∨ σ = Equiv.subLeft s * Equiv.subLeft 0 -/ decide
  --> ⊢ (MM.disc p).Z (γ ∘ ⇑(Equiv.subLeft s)) = (MM.disc p).Z γ
  all_goals simp only [Equiv.Perm.coe_mul, ← comp_assoc, MM.Z_perm _ (sym_swap F _)]

variable {g : ℕ}

def enc (c : Cell (geo g)) : ℕ := c 2 + geoN g 2 * (c 1 + geoN g 1 * c 0)

def encE (g) : Cell (geo g) ≃ Fin (geoSites g) :=
  .trans ⟨fun c => ((c 0, c 1), c 2), fun x => Fin.cons x.1.1 (Fin.cons x.1.2 (Fin.cons x.2 (·.elim0))),
    fun c => funext fun k => by fin_cases k <;> rfl, fun _ => rfl⟩
    ((finProdFinEquiv.prodCongr (.refl _)).trans finProdFinEquiv)

theorem enc_lt (c : Cell (geo g)) : enc c < geoSites g := (encE g c).2

theorem enc_inj {c d : Cell (geo g)} : enc c = enc d ↔ c = d := Fin.val_inj.trans (encE g).injective.eq_iff

theorem sum_enc (f : ℕ → ℕ) : ∑ c ∈ range (geoSites g), f c = ∑ c : Cell (geo g), f (enc c) := by
  rw [sum_range, ← (encE g).sum_comp]
  --> ⊢ ∑ i, f ↑((encE g) i) = ∑ c, f (enc c)
  rfl

theorem X_enc (c : Cell (geo g)) (k : Fin 3) : elimX g (enc c) k = c k :=
  .trans (by fin_cases k <;> rfl) (congrArg (fun c => (c k).1) ((encE g).symm_apply_apply c))

theorem dir_iff (k : Fin 3) : 2 ≤ geoBC g k ↔ (geo g k).1 = .dir := by grind [geo, BC.code]

theorem Ty_enc (c : Cell (geo g)) : elimTy g (enc c) = tc c.ty := by
  have (k : Fin 3) : (if c.ty k then 1 else 0) = elimWall g (enc c) k := by
    simp [elimWall, X_enc, dir_iff, Cell.ty, atWall]
    --> ⊢ (if (geo g k).1 = BC.dir ∧ (↑(c k) = 0 ∨ ↑(c k) + 1 = (geo g k).2) then 1 else 0) = if (geo g k).1 = BC.dir ∧ (↑(c k) = 0 ∨ ↑(c k) + 1 = geoN g ↑k) then 1 else 0
    rfl
  simp only [tc, this]
  --> ⊢ elimTy g (enc c) = 4 * elimWall g (enc c) ↑0 + 2 * elimWall g (enc c) ↑1 + elimWall g (enc c) ↑2
  rfl

theorem Flip_eq (h) (L x : Fin 3 → ℕ) (k : Fin 3) : flp h L x k = elimFlip (tc h) k (L k) (x k) := by
  simp only [elimFlip, flp, bit_tc]

theorem Rf_enc (h) (c : Cell (geo g)) : elimRf g (tc h) (enc c) = enc (rf h c) := by
  have (k : Fin 3) : rf h c k = elimFlip (tc h) k (geoN g k) (elimX g (enc c) k) := by
    simp only [elimFlip, rf_val, bit_tc, X_enc]
    --> ⊢ (if h k = true then (geo g k).2 - (↑(c k) + 1) else ↑(c k)) = if h k = true then geoN g ↑k - (↑(c k) + 1) else ↑(c k)
    rfl
  rw [enc.eq_1 (rf h c), this, this, this]
  --> ⊢ elimRf g (tc h) (enc c) = elimFlip (tc h) (↑2) (geoN g ↑2) (elimX g (enc c) ↑2) + geoN g 2 * (elimFlip (tc h) (↑1) (geoN g ↑1) (elimX g (enc c) ↑1) + geoN g 1 * elimFlip (tc h) (↑0) (geoN g ↑0) (elimX g (enc c) ↑0))
  rfl

theorem Pos_enc (c : Cell (geo g)) (e k) : MM.pos c e k = elimPos g (enc c) k (e k) := by
  simp only [elimPos, X_enc, dir_iff]
  --> ⊢ MM.pos c e k = if ↑(c k) = 0 then (if (geo g k).1 = BC.dir then geoM else 0) - e k else (if (geo g k).1 = BC.dir then geoM else 0) + ↑(c k) + e k
  rfl

theorem len_geo (hγ : ∀ k : Fin 3, geoBC g k < 3) (k) : len MM.m (geo g k) = geoLen g k := by
  simp only [geoLen, len, pad, ← dir_iff, show 2 ≤ geoBC g k ↔ geoBC g k = 2 by have := hγ k; /-> this : geoBC g ↑k < 3 -/ omega]
  --> ⊢ ((geo g k).2 + 2 * if geoBC g ↑k = 2 then MM.m else 0) = geoN g ↑k + 2 * if geoBC g ↑k = 2 then geoM else 0
  rfl

def JJ (g) (c d : Cell (geo g)) : ℝ := effJ g (enc c) (enc d)

theorem ZJ_eq : ZJ (JJ g) = Zq (geoSites g) (effJ g) := by
  refine (Fintype.sum_bijective _ (encE g).bijective.comp_right _ _ fun s => ?_).symm
  --> s : Fin (geoSites g) → Fin 3
  --> ⊢ rexp ((-∑ i, ∑ j, effJ g ↑i ↑j * Problem.charge (s i) * Problem.charge (s j)) / 2) = rexp (-qf univ (JJ g) (Problem.charge ∘ s ∘ ⇑(encE g)) / 2)
  simp only [← (encE g).sum_comp]
  --> ⊢ rexp ((-∑ i, ∑ i_1, effJ g ↑((encE g) i) ↑((encE g) i_1) * Problem.charge (s ((encE g) i)) * Problem.charge (s ((encE g) i_1))) / 2) = …
  rfl

theorem Loc_enc (c d : Cell (geo g)) (a b) :
    elimLoc g (enc c) a (enc d) b = MM.loc ⟨c, a⟩ ⟨d, b⟩ - onIons (JJ g) ⟨c, a⟩ ⟨d, b⟩ := by
  have h1 (k : Fin 3) (x y) : elimLink g k x y = link (geo g k) x y := by
    simp only [link, geo, BC.code, apply_ite BC.sgn]
    --> ⊢ elimLink g (↑k) x y = if y = x + 1 then 1 else if x + 1 = geoN g ↑k ∧ y = 0 then if geoBC g ↑k = 0 then BC.per.sgn else if geoBC g ↑k = 1 then BC.anti.sgn else BC.dir.sgn else 0
    rfl
  have h2 (k : Fin 3) : elimX g (enc c) ((k + 1) % 3) = elimX g (enc d) ((k + 1) % 3) ∧
      elimX g (enc c) ((k + 2) % 3) = elimX g (enc d) ((k + 2) % 3) ↔ ∀ j ≠ k, c j = d j := by
    simp only [Fin.ext_iff (a := c _), ← X_enc]
    --> ⊢ … ↔ ∀ (j : Fin 3), j ≠ k → elimX g (enc c) ↑j = elimX g (enc d) ↑j
    fin_cases k <;> simp [Fin.forall_fin_succ, and_comm]
  have h3 (k) : MM.W k d.ty c.ty b a = MM.W k c.ty d.ty a b := by simp only [GModel.W, mul_comm]
  simp only [elimLoc, sum_range, Ty_enc, enc_inj, W_eq, h1, h2, h3, GModel.loc, GModel.bond, GModel.A', onIons, JJ,
    eq_comm (a := d _), add_mul, ite_add_zero, sum_add_distrib]
  split_ifs <;> simp only [MM, X_enc] <;> ring

theorem Sgn_tc (u h) : elimSgn (tc u) (tc h) = sg u h := by simp [elimSgn, prod_range, bit_tc, sg]

theorem exists_lists (F : Elim.Data.facts) (hg : g < geoCount) (hγ : ∀ k, 2 ≤ (geo g k).2) :
    ∃ v : Ty → ℕ → Var (geo g), (∀ u i, elimVar g (tc u) i = (v u i).2) ∧
      (∀ u, ∀ i < elimN g (tc u), elimCell g (tc u) i = enc (v u i).1) ∧
      (∀ u, ∀ i < elimN g (tc u), ∀ j < elimN g (tc u), elimOv g (tc u) i j = sym Rv dlt u (v u i) (v u j)) ∧
      Lists Rv (MM.T _) (fun u => elimN g (tc u)) v := by
  choose h1 h2 h3 h4 using fun u => F.2.2.2.2.2.2.1 g hg _ (tc_lt u)
  --> h1 : ∀ (u : Ty), ∀ i < elimN g (tc u), elimCell g (tc u) i < geoSites g
  --> h2 : ∀ (u : Ty), ∀ i < elimN g (tc u), elimVar g (tc u) i < elimD (elimTy g (elimCell g (tc u) i))
  --> h3 : ∀ (u : Ty), ∀ i < elimN g (tc u), 0 < elimOv g (tc u) i i
  --> h4 : ∀ (u : Ty), ∀ i < elimN g (tc u), ∀ j < elimN g (tc u), i = j ∨ elimOv g (tc u) i j = 0
  have : Nonempty (Cell (geo g)) := ⟨fun k => ⟨1, hγ k⟩⟩
  have (u i hi : _) : ∃ c : Cell (geo g), elimCell g (tc u) i = enc c :=
    ⟨(encE g).symm ⟨_, h1 u i hi⟩, congrArg Fin.val ((encE g).apply_symm_apply ⟨_, h1 u i hi⟩).symm⟩
  choose! c hc using this
  --> this : Nonempty (Cell (geo g));  c : Ty → ℕ → Cell (geo g)
  --> hc : ∀ (u : Ty), ∀ i < elimN g (tc u), elimCell g (tc u) i = enc (c u i)
  let v (u i) : Var (geo g) := ⟨c u i, elimVar g (tc u) i⟩
  have e (u i) (hi : i < elimN g (tc u)) (j) (hj : j < elimN g (tc u)) : elimOv g (tc u) i j = sym Rv dlt u (v u i) (v u j) := by
    rw [elimOv, hc u i hi, hc u j hj]
    --> ⊢ (if elimVar g (tc u) i = elimVar g (tc u) j then ∑ h ∈ range 8, if enc (c u i) = elimRf g h (enc (c u j)) then elimSgn (tc u) h else 0 else 0) = sym Rv dlt u (v u i) (v u j)
    split_ifs with h <;> simp [sum_tc, Rf_enc, enc_inj, Sgn_tc, sym, dlt, Rv, v, h]
  refine ⟨v, fun _ _ => rfl, hc, e, act_Rv, by simp [GModel.T, Rv, ty_rf], ?_, ?_, ?_⟩ <;> intro u i hi
  --> u : Ty;  i : ℕ;  hi : i < elimN g (tc u)  ⊢ v u i ∈ MM.T (geo g)
  · simpa [GModel.T, hc u i hi, Ty_enc, MM] using h2 u i hi
  --> u : Ty;  i : ℕ;  hi : i < elimN g (tc u)  ⊢ 0 < sym Rv dlt u (v u i) (v u i)
  · exact e u i hi i hi ▸ h3 u i hi
  --> u : Ty;  i : ℕ;  hi : i < elimN g (tc u)
  --> ⊢ ∀ j < elimN g (tc u), i = j ∨ sym Rv dlt u (v u i) (v u j) = 0
  · exact fun j hj => e u i hi j hj ▸ h4 u i hi j hj

end Cb.Elim
end
end

section -- Elim.Entry
/-! The sums over the reflections factor over the axes. -/

namespace Cb.Elim
open Finset Numerics

theorem mix_eq (b x y) : kerMix b x y = x + kerMix b 0 1 * y := by grind [kerMix]

theorem sum_sgn (u) (f : ℕ → ℝ) : ∑ h ∈ range 8, elimSgn u h * f h = kerMix (elimBit u 0)
    (elimMix (elimBit u 1) (elimBit u 2) (f 0) (f 1) (f 2) (f 3)) (elimMix (elimBit u 1) (elimBit u 2) (f 4) (f 5) (f 6) (f 7)) := by
  have e (k) : elimBit u k = 0 ∨ elimBit u k = 1 := Nat.mod_two_eq_zero_or_one _
  rcases e 0, e 1, e 2 with ⟨a | a, b | b, c | c⟩ <;> simp +decide only [sum_range_succ, prod_range_succ, elimSgn, elimMix, kerMix, a, b, c, ↓reduceIte] <;> ring

theorem Gs_eq (g u a b c x y z) : elimGs g u a b c x y z = ∑ h ∈ range 8, elimSgn u h *
    (kerG g a b c (elimFlip h 0 (geoLen g 0) x) (elimFlip h 1 (geoLen g 1) y) (elimFlip h 2 (geoLen g 2) z) + elimPen g) := by
  simp only [mul_add, sum_add_distrib]
  --> ⊢ elimGs g u a b c x y z = ∑ x_1 ∈ range 8, elimSgn u x_1 * kerG g a b c (elimFlip x_1 0 (geoLen g 0) x) (elimFlip x_1 1 (geoLen g 1) y) (elimFlip x_1 2 (geoLen g 2) z) + ∑ x ∈ range 8, elimSgn u x * elimPen g
  refine congrArg (· + elimPu g u) ?_
  simp +decide only [sum_sgn, elimLine, elimMix, elimDist, kerG, elimFlip, ↓reduceIte]
  obtain ⟨s, e⟩ : ∃ s : ℕ → ℝ, ∀ b x y, kerMix b x y = x + s b * y := ⟨_, mix_eq⟩
  simp only [e]
  grind only

theorem Ls_eq {g} (u a b) (c d : Cell (geo g)) :
    elimLs g u (enc c) a (enc d) b = ∑ h ∈ range 8, elimSgn u h * elimLoc g (enc c) a (elimRf g h (enc d)) b := by
  refine ite_eq_left_iff.2 fun n => .trans (b := ∑ h ∈ range 8, elimSgn u h * ∑ r ∈ range 4,
    (∏ k ∈ range 3, elimNb g k r (elimX g (enc c) k) (elimFlip h k (geoN g k) (elimX g (enc d) k))) * elimCo g (enc c) a (enc d) b r) ?_ ?_
  --> n : ¬(a = 0 ∧ b = 0)  ⊢ (long)
  · simp only [mul_sum, sum_comm (s := range 8), show ∀ x y : ℝ, (if x = 0 then 0 else x * y) = x * y by grind]
    refine sum_congr rfl fun r _ => ?_
    --> r : ℕ;  x✝ : r ∈ range 4
    --> ⊢ elimAx g 0 (elimBit u 0) (elimX g (enc c) 0) (elimX g (enc d) 0) r * elimAx g 1 (elimBit u 1) (elimX g (enc c) 1) (elimX g (enc d) 1) r * elimAx g 2 (elimBit u 2) (elimX g (enc c) 2) (elimX g (enc d) 2) r * elimCo g (enc c) a (enc d) b r = ∑ x ∈ range 8, elimSgn u x * ((∏ k ∈ range 3, elimNb g k r (elimX g (enc c) k) (elimFlip x k (geoN g k) (elimX g (enc d) k))) * elimCo g (enc c) a (enc d) b r)
    obtain ⟨s, e⟩ : ∃ s : ℕ → ℝ, ∀ b x y, kerMix b x y = x + s b * y := ⟨_, mix_eq⟩
    simp +decide only [sum_sgn, elimAx, elimMix, prod_range_succ, elimFlip, ↓reduceIte, e]
    ring
  --> n : ¬(a = 0 ∧ b = 0)
  --> ⊢ ∑ h ∈ range 8, elimSgn u h * ∑ r ∈ range 4, (∏ k ∈ range 3, elimNb g k r (elimX g (enc c) k) (elimFlip h k (geoN g k) (elimX g (enc d) k))) * elimCo g (enc c) a (enc d) b r = …
  rw [sum_tc, sum_tc]
  --> ⊢ ∑ τ, elimSgn u (tc τ) * ∑ r ∈ range 4, (∏ k ∈ range 3, elimNb g k r (elimX g (enc c) k) (elimFlip (tc τ) k (geoN g k) (elimX g (enc d) k))) * elimCo g (enc c) a (enc d) b r = ∑ τ, elimSgn u (tc τ) * elimLoc g (enc c) a (elimRf g (tc τ) (enc d)) b
  refine sum_congr rfl fun h _ => congrArg _ ?_
  --> h : Ty;  x✝ : h ∈ univ
  --> ⊢ ∑ r ∈ range 4, (∏ k ∈ range 3, elimNb g k r (elimX g (enc c) k) (elimFlip (tc h) k (geoN g k) (elimX g (enc d) k))) * elimCo g (enc c) a (enc d) b r = elimLoc g (enc c) a (elimRf g (tc h) (enc d)) b
  have e (k : Fin 3) : elimFlip (tc h) k (geoN g k) (elimX g (enc d) k) = elimX g (enc (rf h d)) k := by
    simp only [elimFlip, rf_val, bit_tc, X_enc]
    --> ⊢ (if h k = true then geoN g ↑k - (↑(d k) + 1) else ↑(d k)) = if h k = true then (geo g k).2 - (↑(d k) + 1) else ↑(d k)
    rfl
  have t : elimTy g (enc (rf h d)) = elimTy g (enc d) := by simp only [Ty_enc, ty_rf]
  have i (d : Cell (geo g)) : enc c = enc d ↔ ∀ k : Fin 3, elimX g (enc c) k = elimX g (enc d) k := by
    simp only [enc_inj, X_enc, funext_iff, Fin.ext_iff]
  simp only [prod_range, e]
  --> ⊢ ∑ x ∈ range 4, (∏ x_1, elimNb g (↑x_1) x (elimX g (enc c) ↑x_1) (elimX g (enc (rf h d)) ↑x_1)) * elimCo g (enc c) a (enc d) b x = …
  simp [Rf_enc, elimLoc, t, i, elimCo, elimNb, sum_range_succ, Fin.prod_univ_three, Fin.forall_fin_succ, n]
  clear e t i n
  grind

theorem sum_Q (F : Elim.Num.facts) {τ a} (h : a < MM.d τ) (f : _ → ℝ) :
    ∑ e ∈ MM.deps τ, MM.Q τ a e * f e = elimQ (elimOff (tc τ) + a) * f (elimDep (elimOff (tc τ) + a) ·) := by
  obtain ⟨l, z⟩ := F.2.2.1 _ (tc_lt τ) a h
  --> l : ∀ k < 3, elimDep (elimOff (tc τ) + a) k < elimE (tc τ) k
  --> z : ∀ x < elimE (tc τ) 0, ∀ y < elimE (tc τ) 1, ∀ z < elimE (tc τ) 2, elimQd (elimOff (tc τ) + a) x y z = 0 ∨ x = elimDep (elimOff (tc τ) + a) 0 ∧ y = elimDep (elimOff (tc τ) + a) 1 ∧ z = elimDep (elimOff (tc τ) + a) 2
  refine sum_eq_single_of_mem _ (mem_deps'.2 fun k => l k k.2) fun e m n => mul_eq_zero_of_left ?_ _
  --> e : Fin 3 → ℕ;  m : e ∈ MM.deps τ;  n : e ≠ fun k => elimDep (elimOff (tc τ) + a) ↑k
  --> ⊢ MM.Q τ a e = 0
  rw [mem_deps'] at m
  --> m : ∀ (k : Fin 3), e k < elimE (tc τ) ↑k
  exact (z _ (m 0) _ (m 1) _ (m 2)).resolve_right fun h => n (funext fun k => by fin_cases k <;> simp [h])

end Cb.Elim
end

section -- Elim.Realise
/-! A fine enough discretisation of the model in the data realises `effLog`. -/

noncomputable section
namespace Cb.Elim
open Real Finset Filter Topology Numerics

variable {g : ℕ}

def KerG (g : ℕ) : Prop := ∀ x y : Fin 3 → ℕ, (∀ k, x k < geoLen g k) → (∀ k, y k < geoLen g k) →
  |G (fun k => BC.code (geoBC g k)) (fun k => geoLen g k) x y - kerG g (x 0) (x 1) (x 2) (y 0) (y 1) (y 2)| ≤ 4e-25

def KerF (g : ℕ) : Prop := |logF (fun k => BC.code (geoBC g k)) (fun k => geoLen g k) - kerF g| ≤ 1e-21

def KK (g) (x y : Fin 3 → ℕ) := kerG g (x 0) (x 1) (x 2) (y 0) (y 1) (y 2) + elimPen g

def BB (g) := MM.B (elimPen g) - onIons (JJ g)

theorem abs_sum_sub {α : Type} {S : Finset α} {q f f' : α → ℝ} {ε : ℝ} (h : ∀ a ∈ S, |f a - f' a| ≤ ε) :
    |∑ a ∈ S, q a * f a - ∑ a ∈ S, q a * f' a| ≤ (∑ a ∈ S, |q a|) * ε := by
  rw [← sum_sub_distrib, sum_mul]
  --> ⊢ |∑ x ∈ S, (q x * f x - q x * f' x)| ≤ ∑ i ∈ S, |q i| * ε
  exact (abs_sum_le_sum_abs _ _).trans (sum_le_sum fun a ha => by grw [← mul_sub, abs_mul, h a ha])

theorem sym_near (hb : ∀ k : Fin 3, geoBC g k < 3) (hγ : ∀ k, 2 ≤ (geo g k).2) (hG : KerG g) (u v w) :
    |sym Rv (BB g) u v w - (1.5 * MM.cou (sym (flp · (geoLen g ·)) (KK g) u) v w + sym Rv (MM.loc - onIons (JJ g)) u v w)|
      ≤ 48e-25 * elimQn (tc v.1.ty) v.2 * elimQn (tc w.1.ty) w.2 := by
  have e : sym Rv (BB g) u v w = 1.5 * MM.cou (sym (flp · (geoLen g ·)) (MM.Gm (geo g) · · + elimPen g) u) v w
      + sym Rv (MM.loc - onIons (JJ g)) u v w := by
    simp only [sym.eq_1 Rv, BB, GModel.B, Pi.sub_apply, add_sub_assoc, mul_add ((_ : ℤ) : ℝ), sum_add_distrib, add_left_inj]
    --> ⊢ ∑ x, ↑(sg u x) * (3 / 2 * MM.cou … v (Rv x w)) = 1.5 * MM.cou (sym (fun x => flp x fun x => geoLen g ↑x) (fun x1 x2 => MM.Gm (geo g) x1 x2 + elimPen g) u) v w
    simp only [sym, GModel.cou, Rv, ty_rf, mul_sum, fun τ f => sum_comm (β := ℝ) (s := (univ : Finset Ty)) (t := MM.deps τ) (f := f)]
    refine sum_congr rfl fun e _ => sum_congr rfl fun f hf => sum_congr rfl fun h _ => ?_
    --> e : Fin 3 → ℕ;  x✝¹ : e ∈ MM.deps v.fst.ty;  f : Fin 3 → ℕ;  hf : f ∈ MM.deps w.fst.ty;  h : Ty
    --> x✝ : h ∈ univ
    --> ⊢ ↑(sg u h) * (3 / 2 * (MM.Q v.fst.ty v.snd e * (MM.Q w.fst.ty w.snd f * (MM.Gm (geo g) (MM.pos v.fst e) (MM.pos (rf h w.fst) f) + elimPen g)))) = 1.5 * (MM.Q v.fst.ty v.snd e * (MM.Q w.fst.ty w.snd f * (↑(sg u h) * (MM.Gm (geo g) (MM.pos v.fst e) (flp h (fun x => geoLen g ↑x) (MM.pos w.fst f)) + elimPen g))))
    simp only [MM.pos_rf hγ h hf, len_geo hb]
    --> ⊢ ↑(sg u h) * (3 / 2 * (MM.Q v.fst.ty v.snd e * (MM.Q w.fst.ty w.snd f * (MM.Gm (geo g) (MM.pos v.fst e) (flp h (fun k => geoLen g ↑k) (MM.pos w.fst f)) + elimPen g)))) = 1.5 * (MM.Q v.fst.ty v.snd e * (MM.Q w.fst.ty w.snd f * (↑(sg u h) * (MM.Gm (geo g) (MM.pos v.fst e) (flp h (fun k => geoLen g ↑k) (MM.pos w.fst f)) + elimPen g))))
    ring
  rw [e, add_sub_add_right_eq_sub, ← mul_sub, abs_mul]
  --> ⊢ |1.5| * |MM.cou (sym … (fun x1 x2 => MM.Gm (geo g) x1 x2 + elimPen g) u) v w - MM.cou (sym (fun x => flp x fun x => geoLen g ↑x) (KK g) u) v w| ≤ …
  refine (mul_le_mul_of_nonneg_left (abs_sum_sub fun e he => abs_sum_sub fun f hf =>
    abs_sum_sub (ε := 4e-25) fun h _ => ?_) (abs_nonneg _)).trans_eq ?_
  --> e : Fin 3 → ℕ;  he : e ∈ MM.deps v.fst.ty;  f : Fin 3 → ℕ;  hf : f ∈ MM.deps w.fst.ty;  h : Ty
  --> x✝ : h ∈ univ
  --> ⊢ |… (MM.pos v.fst e) (… h (MM.pos w.fst f)) - KK g (MM.pos v.fst e) ((fun x => flp x fun x => geoLen g ↑x) h (MM.pos w.fst f))| ≤ 4e-25
  · simp only [KK, GModel.Gm, len_geo hb, add_sub_add_right_eq_sub]
    --> ⊢ |G (fun k => (geo g k).1) (fun k => geoLen g ↑k) (MM.pos v.fst e) (flp h (fun k => geoLen g ↑k) (MM.pos w.fst f)) - kerG g (MM.pos v.fst e 0) (MM.pos v.fst e 1) (MM.pos v.fst e 2) (flp h (fun k => geoLen g ↑k) (MM.pos w.fst f) 0) (flp h (fun k => geoLen g ↑k) (MM.pos w.fst f) 1) (flp h (fun k => geoLen g ↑k) (MM.pos w.fst f) 2)| ≤ 4e-25
    refine hG _ _ (fun k => len_geo hb k ▸ MM.pos_lt he k) fun k => ?_
    --> k : Fin 3  ⊢ flp h (fun k => geoLen g ↑k) (MM.pos w.fst f) k < geoLen g ↑k
    have := len_geo hb k ▸ MM.pos_lt hf k
    --> this : MM.pos w.fst f k < geoLen g ↑k
    simp only [flp]
    --> ⊢ (if h k = true then geoLen g ↑k - (MM.pos w.fst f k + 1) else MM.pos w.fst f k) < geoLen g ↑k
    split <;> omega
  --> ⊢ |1.5| * ((∑ a ∈ MM.deps v.fst.ty, |MM.Q v.fst.ty v.snd a|) * ((∑ a ∈ MM.deps w.fst.ty, |MM.Q w.fst.ty w.snd a|) * ((∑ a, |↑(sg u a)|) * 4e-25))) = …
  · have : ∑ h, |sg u h| = 8 := by clear e; revert u; /-> ⊢ ∀ (u : Ty), ∑ h, |sg u h| = 8 -/ decide
    rify at this
    --> this : ∑ x, |↑(sg u x)| = 8
    simp only [elimQn, sum_deps, this, MM]
    rw [abs_of_pos (by norm_num)]
    ring

theorem tendsto_geo (F : Elim.Data.facts) (F' : Elim.Num.facts) (hg : g < geoCount) (hb : ∀ k : Fin 3, geoBC g k < 3) (hγ : ∀ k, 2 ≤ (geo g k).2)
    (hG : KerG g) (hF : KerF g) : ∃ z, Tendsto (fun p => log ((MM.disc p).Z (geo g))) (atTop.curry atTop) (𝓝 z) ∧
      z < effLog g + effErr g ∧ (¬Full (geo g) → effLog g - effErr g < z) := by
  obtain ⟨v, hv, hc, ho, hL⟩ := exists_lists F hg hγ
  --> v : Ty → ℕ → Var (geo g);  hv : ∀ (u : Ty) (i : ℕ), elimVar g (tc u) i = (v u i).snd
  --> hc : ∀ (u : Ty), ∀ i < elimN g (tc u), elimCell g (tc u) i = enc (v u i).fst
  --> ho : ∀ (u : Ty), ∀ i < elimN g (tc u), ∀ j < elimN g (tc u), elimOv g (tc u) i j = sym Rv dlt u (v u i) (v u j)
  --> hL : Lists Rv (MM.T (geo g)) (fun u => elimN g (tc u)) v
  have he := F'.2.1 g hg
  --> he : |kerF g + ∑ u ∈ range 8, elimLog g u - effC g| + 1e-21 < effErr g / 6
  rw [sum_tc] at he
  --> he : |kerF g + ∑ τ, elimLog g (tc τ) - effC g| + 1e-21 < effErr g / 6
  refine (MM.tendsto (ok F) (κ := elimPen g) (fun h => if_neg fun e => h fun k => if_pos ?_) (JJ g) fun σ =>
    hL.integral (·.2 = 0) (fun h v w => ?_) (fun _ _ => .rfl) ?_ ?_ (fun u => elimLog g (tc u)) (effErr g / 12)
      (effErr g / 3 / geoSites g) (fun s hs u => ?_) _ ?_ ?_).elim fun z ⟨h, h1, h2⟩ => ⟨_, h, ?_⟩
  --> h : ¬Full (geo g);  e : geoBC g 0 + geoBC g 1 + geoBC g 2 = 0;  k : Fin 3  ⊢ geoBC g ↑k = 0
  · fin_cases k <;> dsimp only <;> omega
  --> hv : ∀ (u : Ty) (i : ℕ), elimVar g (tc u) i = (v✝ u i).snd
  --> hc : ∀ (u : Ty), ∀ i < elimN g (tc u), elimCell g (tc u) i = enc (v✝ u i).fst
  --> ho : ∀ (u : Ty), ∀ i < elimN g (tc u), ∀ j < elimN g (tc u), elimOv g (tc u) i j = sym Rv dlt u (v✝ u i) (v✝ u j)
  --> hL : Lists Rv (MM.T (geo g)) (fun u => elimN g (tc u)) v✝;  σ : Cell (geo g) → Fin 3;  h : Ty
  --> v w : Var (geo g)
  --> ⊢ (MM.B (elimPen g) - onIons (JJ g)) (Rv h v) (Rv h w) = (MM.B (elimPen g) - onIons (JJ g)) v w
  · simp only [Pi.sub_apply, MM.B_rf hγ]
    --> ⊢ MM.B (elimPen g) v w - onIons (JJ g) (Rv h v) (Rv h w) = MM.B (elimPen g) v w - onIons (JJ g) v w
    simp only [onIons, Rv, JJ, ← Rf_enc, F.2.2.2.2.2.1 g hg _ (tc_lt h) _ (enc_lt _) _ (enc_lt _)]
  --> σ : Cell (geo g) → Fin 3
  --> ⊢ #({k ∈ vars fun u => elimN g (tc u) | (v k.fst k.snd).snd = 0}) = #({a ∈ MM.T (geo g) | a.snd = 0})
  · simp only [card_filter, GModel.T, vars, sum_sigma]
    --> ⊢ (∑ x, ∑ x_1 ∈ range (elimN g (tc x)), if (v x x_1).snd = 0 then 1 else 0) = ∑ x, ∑ x_1 ∈ range (MM.d x.ty), if x_1 = 0 then 1 else 0
    simpa only [sum_tc, sum_enc, Ty_enc, hv, MM] using (F.2.2.2.2.2.2.2.1 g hg).1
  --> σ : Cell (geo g) → Fin 3  ⊢ #(vars fun u => elimN g (tc u)) = #(MM.T (geo g))
  · simpa [sum_tc, sum_enc, Ty_enc, MM, GModel.T, vars] using (F.2.2.2.2.2.2.2.1 g hg).2
  --> σ : Cell (geo g) → Fin 3;  s : ℕ;  hs : s < 2;  u : Ty  ⊢ (long)
  · obtain ⟨a, b, eg, eu⟩ := F'.2.2.2.1 g hg _ (tc_lt u)
    --> a : elimJob g (tc u) 0 < elimJobs;  b : elimJob g (tc u) 1 < elimSize (elimJob g (tc u) 0)
    --> eg : elimMem (elimJob g (tc u) 0) (elimJob g (tc u) 1) 0 = g
    --> eu : elimMem (elimJob g (tc u) 0) (elimJob g (tc u) 1) 1 = tc u  ⊢ (long)
    have h := F'.1 _ a
    --> h : elimSector (elimJob g (tc u) 0) ≠ 0  ⊢ (long)
    unfold elimSector at h
    extract_lets -merge G U K Ks ok at h
    --> G U : ℕ;  K : ℕ → ℕ → ℝ;  Ks : ℕ → ℕ → ℕ → ℝ;  ok : ℕ → ℕ → ℕ
    --> h : (if ∀ m < elimSize (elimJob g (tc u) 0), ok (elimMem (elimJob g (tc u) 0) m 0) (elimMem (elimJob g (tc u) 0) m 1) ≠ 0 then 1 else 0) ≠ 0
    --> ⊢ (long)
    let T := elimSector.T Ks
    replace h := (ite_ne_right_iff.1 h).1 _ b
    --> h : ok (elimMem (elimJob g (tc u) 0) (elimJob g (tc u) 1) 0) (elimMem (elimJob g (tc u) 0) (elimJob g (tc u) 1) 1) ≠ 0
    --> ⊢ (long)
    rw [eg, eu] at h
    --> h : ok g (tc u) ≠ 0  ⊢ (long)
    obtain ⟨h0, h2⟩ := (ite_ne_right_iff.1 h).1
    --> h0 : ∀ i < elimN g (tc u), 0 < elimSector.T Ks 0 i i 0 ∧ 0 < (if elimVar g (tc u) i = 0 then -1 else 1) * elimSector.T Ks 1 i i 0 ∧ (g = G ∧ tc u = U ∨ ∀ j < i + 1, (|elimK g (tc u) i j - K i j| + if i = j then |elimSlack g (tc u) i - elimSlack G U i| else 0) ≤ 2e-26 * elimLen g (tc u) i * elimLen g (tc u) j)
    --> h2 : ∀ s < 2, |(∑ i ∈ range (elimN g (tc u)), if elimVar g (tc u) i = 0 then 0 else log (elimOv g (tc u) i i / elimSector.T Ks s i i 0) / 2) - elimLog g (tc u)| ≤ effErr g / 12
    --> ⊢ (long)
    clear a b eg eu
    have h1 : ∀ i < elimN g (tc u), 0 < (if elimVar g (tc u) i = 0 then (-1) ^ s else 1) * T s i i 0 := fun i hi => by
      --> i : ℕ;  hi : i < elimN g (tc u)  ⊢ 0 < (if elimVar g (tc u) i = 0 then (-1) ^ s else 1) * T s i i 0
      interval_cases s <;> simp only [T, pow_zero, pow_one, ite_self, one_mul, h0 i hi]
    refine ⟨fun i => T s i i 0, ?_, by simpa only [hv] using h1, ?_⟩
    --> ⊢ Cert s (elimN g (tc u)) (fun i j => sym Rv (MM.B (elimPen g) - onIons (JJ g)) u (v u i) (v u j)) (fun i => T s i i 0) fun i => if (v u i).snd = 0 then effErr g / 3 / ↑(geoSites g) * sym Rv dlt u (v u i) (v u i) else 0
    · suffices Cert s _ _ _ fun i => if elimVar g (tc u) i = 0 then effErr g / 3 / geoSites g * elimOv g (tc u) i i else 0 from
        this.imp fun L h => ⟨h.1, fun y => (h.2 y).trans_eq (congrArg _ (sum_congr rfl fun i hi => by
          --> this : Cert s (elimN g (tc u)) (fun i j => sym Rv (MM.B (elimPen g) - onIons (JJ g)) u (v u i) (v u j)) (fun i => T s i i 0) fun i => if elimVar g (tc u) i = 0 then effErr g / 3 / ↑(geoSites g) * elimOv g (tc u) i i else 0
          --> L : ℕ → ℕ → ℝ
          --> h : (∀ (i k : ℕ), i ≤ k → L i k = if i = k then 1 else 0) ∧ ∀ (y : ℕ → ℝ), 0 ≤ (-1) ^ s * (qf (range (elimN g (tc u))) (fun i j => sym Rv (MM.B (elimPen g) - onIons (JJ g)) u (v u i) (v u j)) y - ∑ k ∈ range (elimN g (tc u)), T s k k 0 * lin (range (elimN g (tc u))) L y k ^ 2) + ∑ i ∈ range (elimN g (tc u)), (fun i => if elimVar g (tc u) i = 0 then effErr g / 3 / ↑(geoSites g) * elimOv g (tc u) i i else 0) i * y i ^ 2
          --> y : ℕ → ℝ;  i : ℕ;  hi : i ∈ range (elimN g (tc u))
          --> ⊢ (fun i => if elimVar g (tc u) i = 0 then effErr g / 3 / ↑(geoSites g) * elimOv g (tc u) i i else 0) i * y i ^ 2 = (fun i => …) i * y i ^ 2
          simp only [hv, ho, mem_range.1 hi]))⟩
      --> ⊢ Cert s (elimN g (tc u)) … (fun i => T s i i 0) fun i => if elimVar g (tc u) i = 0 then effErr g / 3 / ↑(geoSites g) * elimOv g (tc u) i i else 0
      refine cert_of_ldl (fun i j => Ks s i j - if i = j then (-1) ^ s * elimSlack g (tc u) i else 0) (T s · · 0) (elimLen g (tc u)) _ 482e-26
        (by norm_num) (fun i j l => ?_) (fun i hi => right_ne_zero_of_mul (h1 i hi).ne') fun i hi j l => ⟨?_, ?_⟩
      --> i j : ℕ;  l : j ≤ i
      --> ⊢ T s i j 0 = ((Ks s i j - if i = j then (-1) ^ s * elimSlack g (tc u) i else 0) + if i = j then (-1) ^ s * ((if elimVar g (tc u) i = 0 then … else 0) - 482e-26 * ↑(elimN g (tc u)) * elimLen g (tc u) i ^ 2) else 0) - ∑ k ∈ range j, T s i k 0 * (T s j k 0 / T s k k 0)
      · simp only [T]
        --> ⊢ elimSector.T Ks s i j 0 = … - ∑ x ∈ range j, elimSector.T Ks s i x 0 * (elimSector.T Ks s j x 0 / elimSector.T Ks s x x 0)
        rw [elimSector.T, if_neg l.not_gt, if_pos rfl]
        --> ⊢ Ks s i j - ∑ k ∈ range j, elimSector.T Ks s i k 0 * elimSector.T Ks s j k 1 = …
        refine congrArg₂ _ (sub_add_cancel _ _).symm (sum_congr rfl fun k hk => congrArg _ ?_)
        --> k : ℕ;  hk : k ∈ range j
        --> ⊢ elimSector.T Ks s j k 1 = elimSector.T Ks s j k 0 / elimSector.T Ks s k k 0
        rw [elimSector.T, if_neg (mem_range.1 hk).not_gt]
        --> ⊢ (if 1 = 0 then Ks s j k - ∑ k_1 ∈ range k, elimSector.T Ks s j k_1 0 * elimSector.T Ks s k k_1 1 else elimSector.T Ks s j k (1 - 1) / elimSector.T Ks s k k (1 - 1)) = …
        rfl
      --> i : ℕ;  hi : i < elimN g (tc u);  j : ℕ;  l : j ≤ i
      --> ⊢ sym Rv (MM.B (elimPen g) - onIons (JJ g)) u (v u j) (v u i) = …
      · refine sum_congr rfl fun h _ => congrArg _ (congrArg₂ (· - · : ℝ → _) ?_ ?_)
        --> h : Ty;  x✝ : h ∈ univ
        --> ⊢ MM.B (elimPen g) (v u j) (Rv h (v u i)) = MM.B (elimPen g) (v u i) (Rv h (v u j))
        · rw [← MM.B_rf hγ _ h, act_Rv.inv]
          --> ⊢ MM.B (elimPen g) (Rv h (v u j)) (v u i) = MM.B (elimPen g) (v u i) (Rv h (v u j))
          exact MM.B_comm (fun τ a ha b hb => ((F.2.2.2.2.1 0 three_pos _ (tc_lt τ) a ha).2.2.2.1 b hb).2) _
            (hL.inv _ _ (hL.mem u j (by omega))) (hL.mem u i hi)
        --> h : Ty;  x✝ : h ∈ univ  ⊢ onIons (JJ g) (v u j) (Rv h (v u i)) = onIons (JJ g) (v u i) (Rv h (v u j))
        · refine if_congr and_comm ((F.2.2.2.2.2.1 g hg _ (tc_lt h) _ (enc_lt _) _ (enc_lt _)).symm.trans ?_) rfl
          --> ⊢ effJ g (elimRf g (tc h) (enc (v u j).fst)) (elimRf g (tc h) (enc (Rv h (v u i)).fst)) = JJ g (v u i).fst (Rv h (v u j)).fst
          rw [Rf_enc, Rf_enc, effJ_symm, show rf h (Rv h (v u i)).1 = (v u i).1 from congrArg Sigma.fst (act_Rv.inv h (v u i))]
          --> ⊢ effJ g (enc (v u i).fst) (enc (rf h (v u j).fst)) = JJ g (v u i).fst (Rv h (v u j)).fst
          rfl
      --> i : ℕ;  hi : i < elimN g (tc u);  j : ℕ;  l : j ≤ i
      --> ⊢ |… - (Ks s i j - if i = j then (-1) ^ s * elimSlack g (tc u) i else 0)| ≤ 482e-26 * elimLen g (tc u) i * elimLen g (tc u) j
      · have e : elimK g (tc u) i j = 1.5 * MM.cou (sym (flp · (geoLen g ·)) (KK g) u) (v u i) (v u j)
            + sym Rv (MM.loc - onIons (JJ g)) u (v u i) (v u j) := by
          have q (i hi) := sum_Q F' (τ := (v u i).1.ty) ((mem_vars (v := v u i)).1 (hL.mem u i hi))
          --> q : ∀ i < elimN g (tc u), ∀ (f : (Fin 3 → ℕ) → ℝ), ∑ e ∈ MM.deps (v u i).fst.ty, MM.Q (v u i).fst.ty (v u i).snd e * f e = elimQ (elimOff (tc (v u i).fst.ty) + (v u i).snd) * f fun x => elimDep (elimOff (tc (v u i).fst.ty) + (v u i).snd) ↑x
          simp only [elimK, Gs_eq, Ls_eq, hv, hc u i hi, hc u j (by omega), Ty_enc, sum_tc, Sgn_tc, q i hi, q j (by omega),
            Rf_enc, Loc_enc, GModel.cou, sym, KK, Flip_eq, Pos_enc, Fin.val_zero, Fin.val_one, Fin.val_two, Pi.sub_apply, Rv,
            show ∀ x y : ℝ, (if x = 0 then 0 else x * y) = x * y by simp +contextual [-mul_eq_zero]]
          ring
        have a := sym_near hb hγ hG u (v u i) (v u j)
        --> a : |sym Rv (BB g) u (v u i) (v u j) - (1.5 * MM.cou (sym (fun x => flp x fun x => geoLen g ↑x) (KK g) u) (v u i) (v u j) + sym Rv (MM.loc - onIons (JJ g)) u (v u i) (v u j))| ≤ 48e-25 * elimQn (tc (v u i).fst.ty) (v u i).snd * elimQn (tc (v u j).fst.ty) (v u j).snd
        rw [← e, ← Ty_enc, ← Ty_enc, ← hc u i hi, ← hc u j (by omega), ← hv, ← hv, ← elimLen, ← elimLen, BB] at a
        --> a : |sym Rv (MM.B (elimPen g) - onIons (JJ g)) u (v u i) (v u j) - elimK g (tc u) i j| ≤ 48e-25 * elimLen g (tc u) i * elimLen g (tc u) j
        grw [abs_sub_le _ (elimK g (tc u) i j), a]
        --> ⊢ 48e-25 * elimLen g (tc u) i * elimLen g (tc u) j + |elimK g (tc u) i j - …| ≤ …
        have n : 0 ≤ elimLen g (tc u) i * elimLen g (tc u) j := by unfold elimLen elimQn; positivity
        have b := (h0 i hi).2.2.imp_right (· j (by omega))
        --> b : g = G ∧ tc u = U ∨ (|elimK g (tc u) i j - K i j| + if i = j then |elimSlack g (tc u) i - elimSlack G U i| else 0) ≤ 2e-26 * elimLen g (tc u) i * elimLen g (tc u) j
        simp only [Ks, K, if_neg l.not_gt] at b ⊢
        --> b : g = G ∧ tc u = U ∨ (|elimK g (tc u) i j - elimK G U i j| + …) ≤ …
        --> ⊢ … + |elimK g (tc u) i j - ((if i = j then elimK G U i j + (-1) ^ s * elimSlack G U i else elimK G U i j) - …)| ≤ …
        clear * - n b
        rcases neg_one_pow_eq_or ℝ s with h | h <;> rw [h] <;> grind
    --> ⊢ |(∑ i ∈ range (elimN g (tc u)), if (v u i).snd = 0 then 0 else log (sym Rv dlt u (v u i) (v u i) / (fun i => T s i i 0) i) / 2) - elimLog g (tc u)| ≤ effErr g / 12
    · convert h2 s hs using 4 with i hi
      --> i : ℕ;  hi : i ∈ range (elimN g (tc u))
      --> ⊢ (if (v u i).snd = 0 then 0 else …) = if elimVar g (tc u) i = 0 then 0 else log (elimOv g (tc u) i i / elimSector.T Ks s i i 0) / 2
      simp only [T, hv, ho, mem_range.1 hi]
  --> σ : Cell (geo g) → Fin 3  ⊢ ∀ a ∉ {a ∈ MM.T (geo g) | a.snd = 0}, ions σ a = 0
  · rintro ⟨c, _ | a⟩ <;> simp [GModel.T, (ok F).d_pos, ions, ionState]
  --> σ : Cell (geo g) → Fin 3
  --> ⊢ effErr g / 3 / ↑(geoSites g) * ∑ a ∈ MM.T (geo g) with a.snd = 0, ions σ a ^ 2 ≤ 4 * (effErr g / 12)
  · have : 0 ≤ effErr g := by linarith [abs_nonneg (kerF g + ∑ τ, elimLog g (tc τ) - effC g)]
    have h1 (a : _) : Problem.charge a ^ 2 ≤ 1 := by fin_cases a <;> simp [Problem.charge]
    have h2 : 0 < geoSites g := (encE g (v 0 0).1).pos
    simp [sum_filter, GModel.T, vars, sum_sigma, (ok F).d_pos, ions, ionState]
    --> ⊢ effErr g / 3 / ↑(geoSites g) * ∑ x, Problem.charge (σ x) ^ 2 ≤ 4 * (effErr g / 12)
    grw [h1]
    --> ⊢ effErr g / 3 / ↑(geoSites g) * ∑ x, 1 ≤ 4 * (effErr g / 12)
    simp [Fintype.card_congr (encE g)]
    --> ⊢ effErr g / 3 / ↑(geoSites g) * ↑(geoSites g) ≤ 4 * (effErr g / 12)
    exact le_of_eq (by field)
  --> z : ℝ
  --> x✝ : Tendsto (fun p => log ((MM.disc p).Z (geo g))) (atTop.curry atTop) (𝓝 ((logF (fun k => (geo g k).1) fun k => len MM.m (geo g k)) + z)) ∧ z ≤ log (ZJ (JJ g)) + (∑ u, elimLog g (tc u) + 10 * (effErr g / 12)) ∧ (¬Full (geo g) → log (ZJ (JJ g)) + (∑ u, elimLog g (tc u) - 10 * (effErr g / 12)) ≤ z)
  --> h : Tendsto (fun p => log ((MM.disc p).Z (geo g))) (atTop.curry atTop) (𝓝 ((logF (fun k => (geo g k).1) fun k => len MM.m (geo g k)) + z))
  --> h1 : z ≤ log (ZJ (JJ g)) + (∑ u, elimLog g (tc u) + 10 * (effErr g / 12))
  --> h2 : ¬Full (geo g) → log (ZJ (JJ g)) + (∑ u, elimLog g (tc u) - 10 * (effErr g / 12)) ≤ z
  --> ⊢ (logF (fun k => (geo g k).1) fun k => len MM.m (geo g k)) + z < effLog g + effErr g ∧ (¬Full (geo g) → effLog g - effErr g < (logF (fun k => (geo g k).1) fun k => len MM.m (geo g k)) + z)
  · simp only [len_geo hb, ZJ_eq, effLog] at h1 h2 ⊢
    --> h1 : z ≤ log (Zq (geoSites g) (effJ g)) + (∑ u, elimLog g (tc u) + 10 * (effErr g / 12))
    --> h2 : ¬Full (geo g) → log (Zq (geoSites g) (effJ g)) + (∑ u, elimLog g (tc u) - 10 * (effErr g / 12)) ≤ z
    --> ⊢ (logF (fun k => (geo g k).1) fun k => geoLen g ↑k) + z < effC g + log (Zq (geoSites g) (effJ g)) + effErr g ∧ (¬Full (geo g) → effC g + log (Zq (geoSites g) (effJ g)) - effErr g < (logF (fun k => (geo g k).1) fun k => geoLen g ↑k) + z)
    have h3 := abs_lt.1 (lt_sub_iff_add_lt.2 he)
    --> h3 : -(effErr g / 6 - 1e-21) < kerF g + ∑ τ, elimLog g (tc τ) - effC g ∧ kerF g + ∑ τ, elimLog g (tc τ) - effC g < effErr g / 6 - 1e-21
    have h4 := (abs_le (a := logF (fun k => (geo g k).1) _ - _)).1 hF
    --> h4 : -1e-21 ≤ (logF (fun k => (geo g k).1) fun k => geoLen g ↑k) - kerF g ∧ (logF (fun k => (geo g k).1) fun k => geoLen g ↑k) - kerF g ≤ 1e-21
    exact ⟨by linarith, fun f => by linarith [h2 f]⟩

theorem exists_model (F0 : Num.Geo.facts) (F : Elim.Data.facts) (F' : Elim.Num.facts)
    (hG : ∀ g < geoCount, KerG g) (hF : ∀ g < geoCount, KerF g) : ∃ M : Model, M.Valid ∧ M.m = geoM ∧ Realises M.Z := by
  suffices h : ∀ᶠ p in atTop.curry atTop, Realises (MM.disc p).Z from
    (eventually_curry_iff.1 h).exists.elim fun _ h => h.exists.elim fun _ h => ⟨_, MM.valid _ (ok F), rfl, h⟩
  --> ⊢ ∀ᶠ (p : ℕ × ℕ) in atTop.curry atTop, Realises (MM.disc p).Z
  refine .and (by simp [Z_perm F]) <| (Set.finite_Iio geoCount).eventually_all.2 fun g hg => ?_
  --> g : ℕ;  hg : g ∈ Set.Iio geoCount
  --> ⊢ ∀ᶠ (x : ℕ × ℕ) in atTop.curry atTop, log ((MM.disc x).Z (geo g)) ≤ effLog g + effErr g ∧ ((¬∀ (k : Fin 3), (geo g k).1 = BC.per) → effLog g - effErr g ≤ log ((MM.disc x).Z (geo g)))
  obtain ⟨z, h, h1, h2⟩ := tendsto_geo F F' hg (fun k => (F0.1 g hg k k.2).1) (fun k => (F0.1 g hg k k.2).2) (hG g hg) (hF g hg)
  --> z : ℝ;  h : Tendsto (fun p => log ((MM.disc p).Z (geo g))) (atTop.curry atTop) (𝓝 z)
  --> h1 : z < effLog g + effErr g;  h2 : ¬Full (geo g) → effLog g - effErr g < z
  exact (h.eventually_le_const h1).and (eventually_imp_distrib_left.2 fun d => h.eventually_const_le (h2 d))

end Cb.Elim
end
end

section -- Ker.Osc
/-! One axis: real modes and Laplace transforms. -/

noncomputable section
namespace Cb.Ker
open Real MeasureTheory Set
variable {M t k d : ℝ} {L x y : ℕ}

theorem hsum {ι : Type} {f g : ι → ℝ} {a b : ℝ} (h : HasSum f a) (e : ∀ i, f i = g i) (v : a = b) : HasSum g b :=
  funext e ▸ v ▸ h

theorem hsum_mul {ι κ : Type} {f : ι → ℝ} {g : κ → ℝ} {a b : ℝ} (h : HasSum f a) (k : HasSum g b) :
    HasSum (fun p : ι × κ => f p.1 * g p.2) (a * b) :=
  h.mul k (summable_mul_of_summable_norm h.summable.norm k.summable.norm)

theorem hasSum_modes {ι : Type} [Countable ι] {k a v : ι → ℝ} {P Q f : ℝ → ℝ} {C w : ℝ}
    (hQ : ∀ t > 0, HasSum (fun i => exp (-k i ^ 2 * t)) (Q t))
    (hP : ∀ t > 0, HasSum (fun i => a i * exp (-k i ^ 2 * t)) (P t)) (ha : ∀ i, |a i| ≤ C)
    (hi : HasInt (Ioi 0) (fun t => Q t * f t) w) (hv : ∀ i, HasInt (Ioi 0) (fun t => exp (-k i ^ 2 * t) * f t) (v i)) :
    HasSum (fun i => a i * v i) (∫ t in Ioi 0, P t * f t) := by
  have b (t ht) := ((hQ t ht).mul_right |f t|).mul_left C
  --> b : ∀ t > 0, HasSum (fun i => C * (rexp (-k i ^ 2 * t) * |f t|)) (C * (Q t * |f t|))
  have A {p} := ae_restrict_of_forall_mem (μ := volume) (p := p) (measurableSet_Ioi (a := (0 : ℝ)))
  --> A : ∀ {p : ℝ → Prop}, (∀ x ∈ Ioi 0, p x) → ∀ᵐ (x : ℝ) ∂volume.restrict (Ioi 0), p x
  refine hsum (hasSum_integral_of_dominated_convergence _ (fun i => ((hv i).mul (a i)).1.1) (fun i => A fun t _ => ?_)
    (A fun t ht => (b t ht).summable) ((hi.1.abs.const_mul C).congr (A fun t ht => ?_))
    (A fun t ht => hsum ((hP t ht).mul_right (f t)) (fun _ => mul_assoc ..) rfl)) (fun i => ((hv i).mul _).2) rfl
  --> i : ι;  t : ℝ;  x✝ : t ∈ Ioi 0
  --> ⊢ ‖a i * (rexp (-k i ^ 2 * t) * f t)‖ ≤ C * (rexp (-k i ^ 2 * t) * |f t|)
  · grw [norm_eq_abs, abs_mul, abs_mul, ha, abs_exp]
  --> t : ℝ;  ht : t ∈ Ioi 0
  --> ⊢ (fun x => C * |Q x * f x|) t = (fun a => ∑' (n : ι), C * (rexp (-k n ^ 2 * a) * |f a|)) t
  · simp only [(b t ht).tsum_eq, abs_mul, abs_of_nonneg ((hQ t ht).nonneg fun _ => exp_nonneg _)]

theorem hasSum_images (hM : 0 < M) (ht : 0 < t) (d : ℝ) :
    HasSum (fun n : ℕ => heat t (d + n * M) + heat t (M - d + n * M)) (pheat M t d) :=
  hsum (hasSum_pheat hM ht d).nat_add_neg_add_one (fun n => by rw [← heat_neg t (M - d + _)]; push_cast; ring_nf) rfl

theorem hasSum_images0 (hM : 0 < M) (ht : 0 < t) :
    HasSum (fun n : ℕ => 2 * heat t ((n + 1) * M)) (pheat M t 0 - heat t 0) :=
  hsum ((hasSum_nat_add_iff' 1).2 (hasSum_pheat hM ht 0).nat_add_neg)
    (fun n => by simp [-neg_add_rev, heat_neg, two_mul]) (by simp)

theorem pheat_half (hM : 0 < M) (ht : 0 < t) : pheat (2 * M) t M = pheat M t 0 - pheat (2 * M) t 0 := by
  have p : 0 < 2 * M := by positivity
  linarith [(hasSum_images0 hM ht).unique (.even_add_odd (hsum (hasSum_images p ht M) (by intro; push_cast; ring_nf) rfl)
    (hsum (hasSum_images0 p ht) (by intro; push_cast; ring_nf) rfl))]

theorem exp_lt (hk : 0 < k) (hM : 0 < M) : exp (-k * M) < 1 := by simp [hk, hM]

theorem hasInt_pheat (hk : 0 < k) (hM : 0 < M) (h : |d| ≤ M) : HasInt (Ioi 0) (fun t => exp (-k ^ 2 * t) * pheat M t d)
    ((exp (-k * |d|) + exp (-k * (M - |d|))) / (2 * k) * (1 - exp (-k * M))⁻¹) := by
  have := sub_nonneg.2 h
  --> this : 0 ≤ M - |d|
  refine .hasSum (fun n : ℕ => (hasInt_heat hk (|d| + n * M)).add (hasInt_heat hk (M - |d| + n * M)))
    (hsum ((hasSum_geometric_of_lt_one (exp_nonneg _) (exp_lt hk hM)).mul_left _) (fun n => ?_) rfl)
    (fun t ht => hsum ((hasSum_images hM ht |d|).mul_left _) (fun _ => mul_add ..) (by rw [pheat_abs]))
    fun n t _ => by unfold heat; /-> n : ℕ;  t : ℝ;  x✝ : t ∈ Ioi 0  ⊢ 0 ≤ rexp (-k ^ 2 * t) * (rexp (-(|d| + ↑n * M) ^ 2 / (4 * t)) / √(4 * π * t)) + rexp (-k ^ 2 * t) * (rexp (-(M - |d| + ↑n * M) ^ 2 / (4 * t)) / √(4 * π * t)) -/ positivity
  --> n : ℕ
  --> ⊢ … * rexp (-k * M) ^ n = rexp (-k * ||d| + ↑n * M|) / (2 * k) + rexp (-k * |M - |d| + ↑n * M|) / (2 * k)
  rw [abs_of_nonneg (a := _ + _) (by positivity), abs_of_nonneg (a := _ + _) (by positivity), ← exp_nat_mul]
  --> ⊢ … * rexp (↑n * (-k * M)) = rexp (-k * (|d| + ↑n * M)) / (2 * k) + rexp (-k * (M - |d| + ↑n * M)) / (2 * k)
  simp only [mul_add, exp_add]; /-> ⊢ … = rexp (-k * |d|) * rexp (-k * (↑n * M)) / (2 * k) + rexp (-k * (M - |d|)) * rexp (-k * (↑n * M)) / (2 * k) -/ ring_nf

theorem hasInt_pheat_div (hk : 0 < k) (hM : 0 < M) :
    HasInt (Ioi 0) (fun t => exp (-k ^ 2 * t) * ((pheat M t 0 - heat t 0) / t)) (2 / M * -log (1 - exp (-k * M))) := by
  refine .hasSum (fun n : ℕ => (hasInt_heat_div (x := (n + 1) * M) hk.le (by positivity)).mul 2)
    (hsum ((hasSum_pow_div_log_of_abs_lt_one ((abs_exp _).trans_lt (exp_lt hk hM))).mul_left _) (fun n => ?_) rfl)
    (fun t ht => hsum (((hasSum_images0 hM ht).div_const t).mul_left (exp (-k ^ 2 * t))) (fun _ => by ring) rfl)
    fun n t (_ : 0 < t) => by unfold heat; /-> n : ℕ;  t : ℝ;  x✝ : 0 < t  ⊢ 0 ≤ 2 * (rexp (-k ^ 2 * t) * (rexp (-((↑n + 1) * M) ^ 2 / (4 * t)) / √(4 * π * t) / t)) -/ positivity
  --> n : ℕ
  --> ⊢ 2 / M * (rexp (-k * M) ^ (n + 1) / (↑n + 1)) = 2 * (rexp (-k * ((↑n + 1) * M)) / ((↑n + 1) * M))
  rw [← exp_nat_mul]; push_cast; /-> ⊢ 2 / M * (rexp ((↑n + 1) * (-k * M)) / (↑n + 1)) = 2 * (rexp (-k * ((↑n + 1) * M)) / ((↑n + 1) * M)) -/ field_simp

theorem hasSum_pheat_succ (hM : 0 < M) (ht : 0 < t) (d : ℝ) :
    HasSum (fun j : ℕ => coef M d (j + 1) * exp (-(2 * π * (j + 1) / M) ^ 2 * t)) (pheat M t d - 1 / M) :=
  hsum ((hasSum_nat_add_iff' 1).2 (hasSum_pheat_nat hM ht d)) (by simp) (by simp [coef])

theorem hasSum_exp_succ (hM : 0 < M) (ht : 0 < t) :
    HasSum (fun j : ℕ => exp (-(2 * π * (j + 1) / M) ^ 2 * t)) (M / 2 * (pheat M t 0 - 1 / M)) :=
  hsum ((hasSum_pheat_succ hM ht 0).mul_left (M / 2)) (fun _ => by simp [coef]; field) rfl

theorem hasInt_pheat_sub (hM : 0 < M) (h : |d| < M) :
    HasInt (Ioi 0) (fun t => pheat M t d - 1 / M) (M / 12 - |d| / 2 + d ^ 2 / (2 * M)) := by
  have i {d} (h : |d| < M) : HasInt (Ioi 0) (fun t => pheat M t d - 1 / M) _ :=
    have a := asy_pheat (abs_lt.1 h).1 (abs_lt.1 h).2
    (((a.f0.congr fun _ => rfl).add a.g0).sub ((Big.const _ (1 / M)).congr fun _ => rfl)).congr.hasInt a.f1.congr
  --> i : ∀ {d : ℝ}, |d| < M → HasInt (Ioi 0) (fun t => pheat M t d - 1 / M) (∫ (t : ℝ) in Ioi 0, pheat M t d - 1 / M)
  have a := hasSum_modes (f := fun _ => 1) (fun _ => hasSum_exp_succ hM) (fun _ ht => hasSum_pheat_succ hM ht |d|)
    (fun _ => abs_coef_le hM _ _) (((i (d := 0) (by simpa)).mul (M / 2)).congr (by simp) rfl)
    fun j => (hasInt_exp 0 (by positivity)).congr (fun _ _ => (mul_one _).symm) rfl
  --> a : HasSum (fun i => coef M |d| (i + 1) * (rexp (-(2 * π * (↑i + 1) / M) ^ 2 * 0) / (2 * π * (↑i + 1) / M) ^ 2)) (∫ (t : ℝ) in Ioi 0, (pheat M t |d| - 1 / M) * 1)
  simp only [pheat_abs, mul_one] at a
  --> a : HasSum … (∫ (t : ℝ) in Ioi 0, pheat M t d - 1 / M)
  refine ⟨(i h).1, a.unique (hsum (((hasSum_nat_add_iff' 1).2 (hasSum_one_div_nat_pow_mul_cos one_ne_zero
    ⟨by positivity, (div_le_one hM).2 h.le⟩)).mul_left (M / 2 / π ^ 2)) (fun j => ?_) ?_)⟩
  --> j : ℕ
  --> ⊢ M / 2 / π ^ 2 * (1 / ↑(j + 1) ^ (2 * 1) * cos (2 * π * ↑(j + 1) * (|d| / M))) = coef M |d| (j + 1) * (rexp (-(2 * π * (↑j + 1) / M) ^ 2 * 0) / (2 * π * (↑j + 1) / M) ^ 2)
  · simp [coef]; /-> ⊢ M / 2 / π ^ 2 * (((↑j + 1) ^ 2)⁻¹ * cos (2 * π * (↑j + 1) * (|d| / M))) = 2 * cos (2 * π * (↑j + 1) / M * |d|) / M * ((2 * π * (↑j + 1) / M) ^ 2)⁻¹ -/ field_simp
  --> ⊢ M / 2 / π ^ 2 * ((-1) ^ (1 + 1) * (2 * π) ^ (2 * 1) / 2 / ↑(2 * 1).factorial * Polynomial.eval (|d| / M) (Polynomial.map (algebraMap ℚ ℝ) (Polynomial.bernoulli (2 * 1))) - ∑ i ∈ Finset.range 1, 1 / ↑i ^ (2 * 1) * cos (2 * π * ↑i * (|d| / M))) = M / 12 - |d| / 2 + d ^ 2 / (2 * M)
  · erw [← bernoulliFun, bernoulliFun_two]; simp [div_pow]; /-> ⊢ M / 2 / π ^ 2 * ((2 * π) ^ 2 / 2 / 2 * (d ^ 2 / M ^ 2 - |d| / M + 6⁻¹)) = M / 12 - |d| / 2 + d ^ 2 / (2 * M) -/ field

theorem dists (hx : x < L) (hy : y < L) : (0 : ℝ) < L ∧ (0 : ℝ) < 2 * L ∧ |(x - y : ℝ)| < L ∧ |(x - y : ℝ)| < 2 * L ∧
    |(x - y + L : ℝ)| < 2 * L ∧ |(x + y + 1 : ℝ)| < 2 * L ∧ |(x - y + L : ℝ)| = x - y + L ∧ |(x + y + 1 : ℝ)| = x + y + 1 := by
  norm_cast; simp only [Int.subNatNat_eq_coe, abs_lt, abs_eq_self, and_true]; /-> ⊢ 0 < L ∧ 0 < 2 * L ∧ (-↑L < ↑x - ↑y ∧ ↑x - ↑y < ↑L) ∧ (-↑(2 * L) < ↑x - ↑y ∧ ↑x - ↑y < ↑(2 * L)) ∧ (-↑(2 * L) < ↑x - ↑y + ↑L ∧ ↑x - ↑y + ↑L < ↑(2 * L)) ∧ x + y + 1 < 2 * L ∧ 0 ≤ ↑x - ↑y + ↑L -/ omega

theorem hasInt_zeroG {bc : BC} (h : bc ≠ .anti) (hx : x < L) (hy : y < L) :
    HasInt (Ioi 0) (fun t => theta bc L t x y - isPer bc / L) (zeroG bc L x y) := by
  obtain ⟨p, q, a, b, -, d, -, f⟩ := dists hx hy
  --> p : 0 < ↑L;  q : 0 < 2 * ↑L;  a : |↑x - ↑y| < ↑L;  b : |↑x - ↑y| < 2 * ↑L;  d : |↑x + ↑y + 1| < 2 * ↑L
  --> f : |↑x + ↑y + 1| = ↑x + ↑y + 1
  cases bc
  --> h : BC.per ≠ BC.anti
  --> ⊢ HasInt (Ioi 0) (fun t => theta BC.per L t x y - isPer BC.per / ↑L) (zeroG BC.per L x y)
  · exact (hasInt_pheat_sub p a).congr (fun _ _ => rfl) (by simp [zeroG]; /-> ⊢ ↑L / 12 - |↑x - ↑y| / 2 + (↑x - ↑y) ^ 2 / (2 * ↑L) = -|↑x - ↑y| / 2 + (↑L / 12 + (↑x - ↑y) ^ 2 / (2 * ↑L)) -/ ring)
  --> h : BC.anti ≠ BC.anti
  --> ⊢ HasInt (Ioi 0) (fun t => theta BC.anti L t x y - isPer BC.anti / ↑L) (zeroG BC.anti L x y)
  · contradiction
  --> h : BC.dir ≠ BC.anti
  --> ⊢ HasInt (Ioi 0) (fun t => theta BC.dir L t x y - isPer BC.dir / ↑L) (zeroG BC.dir L x y)
  · exact ((hasInt_pheat_sub q b).sub (hasInt_pheat_sub q d)).congr (by simp [theta, isPer]) (by simp [zeroG, f]; /-> ⊢ 2 * ↑L / 12 - |↑x - ↑y| / 2 + (↑x - ↑y) ^ 2 / (2 * (2 * ↑L)) - (2 * ↑L / 12 - (↑x + ↑y + 1) / 2 + (↑x + ↑y + 1) ^ 2 / (2 * (2 * ↑L))) = -|↑x - ↑y| / 2 + ((↑x + ↑y + 1) / 2 - (↑x + 2⁻¹) * (↑y + 2⁻¹) / ↑L) -/ ring)

theorem hasInt_oscG (bc : BC) (hk : 0 < k) (hx : x < L) (hy : y < L) :
    HasInt (Ioi 0) (fun t => exp (-k ^ 2 * t) * (theta bc L t x y - (if x = y then 1 else 0) * heat t 0))
      (oscG bc L k x y / (2 * k)) := by
  obtain ⟨p, q, a, b, c, d, e, f⟩ := dists hx hy
  --> p : 0 < ↑L;  q : 0 < 2 * ↑L;  a : |↑x - ↑y| < ↑L;  b : |↑x - ↑y| < 2 * ↑L
  --> c : |↑x - ↑y + ↑L| < 2 * ↑L;  d : |↑x + ↑y + 1| < 2 * ↑L;  e : |↑x - ↑y + ↑L| = ↑x - ↑y + ↑L
  --> f : |↑x + ↑y + 1| = ↑x + ↑y + 1
  have z := (hasInt_heat hk 0).mul (if x = y then 1 else 0)
  --> z : HasInt (Ioi 0) (fun t => (if x = y then 1 else 0) * (rexp (-k ^ 2 * t) * heat t 0)) ((if x = y then 1 else 0) * (rexp (-k * |0|) / (2 * k)))
  rw [abs_zero, mul_zero, exp_zero] at z
  --> z : HasInt (Ioi 0) … ((if x = y then 1 else 0) * (1 / (2 * k)))
  cases bc <;> simp only [theta, oscG, BC.sgn, reduceCtorEq, if_true, if_false]
  --> ⊢ HasInt (Ioi 0) (fun t => rexp (-k ^ 2 * t) * (pheat (↑L) t (↑x - ↑y) - (if x = y then 1 else 0) * heat t 0)) (((rexp (-k * |↑x - ↑y|) + 1 * rexp (-k * (↑L - |↑x - ↑y|))) / (1 - 1 * rexp (-k * ↑L)) - if x = y then 1 else 0) / (2 * k))
  · exact ((hasInt_pheat hk p a.le).sub z).congr (fun _ _ => by ring) (by ring)
  --> ⊢ HasInt (Ioi 0) (fun t => rexp (-k ^ 2 * t) * (pheat (2 * ↑L) t (↑x - ↑y) - pheat (2 * ↑L) t (↑x - ↑y + ↑L) - (if x = y then 1 else 0) * heat t 0)) (((rexp (-k * |↑x - ↑y|) + -1 * rexp (-k * (↑L - |↑x - ↑y|))) / (1 - -1 * rexp (-k * ↑L)) - if x = y then 1 else 0) / (2 * k))
  · refine (((hasInt_pheat hk q b.le).sub (hasInt_pheat hk q c.le)).sub z).congr (fun _ _ => by ring) ?_
    --> ⊢ (rexp (-k * |↑x - ↑y|) + rexp (-k * (2 * ↑L - |↑x - ↑y|))) / (2 * k) * (1 - rexp (-k * (2 * ↑L)))⁻¹ - (rexp (-k * |↑x - ↑y + ↑L|) + rexp (-k * (2 * ↑L - |↑x - ↑y + ↑L|))) / (2 * k) * (1 - rexp (-k * (2 * ↑L)))⁻¹ - (if x = y then 1 else 0) * (1 / (2 * k)) = … / (2 * k)
    have := sub_pos.2 (exp_lt hk p)
    --> this : 0 < 1 - rexp (-k * ↑L)
    rw [e, two_mul (L : ℝ), neg_one_mul, neg_one_mul, sub_neg_eq_add]
    --> ⊢ (rexp (-k * |↑x - ↑y|) + rexp (-k * (↑L + ↑L - |↑x - ↑y|))) / (2 * k) * (1 - rexp (-k * (↑L + ↑L)))⁻¹ - (rexp (-k * (↑x - ↑y + ↑L)) + rexp (-k * (↑L + ↑L - (↑x - ↑y + ↑L)))) / (2 * k) * (1 - rexp (-k * (↑L + ↑L)))⁻¹ - … = ((rexp (-k * |↑x - ↑y|) + -rexp (-k * (↑L - |↑x - ↑y|))) / (1 + rexp (-k * ↑L)) - if x = y then 1 else 0) / (2 * k)
    generalize (x - y : ℝ) = u, -k = s at this ⊢
    --> u s : ℝ;  this : 0 < 1 - rexp (s * ↑L)
    --> ⊢ (rexp (s * |u|) + rexp (s * (↑L + ↑L - |u|))) / (2 * k) * (1 - rexp (s * (↑L + ↑L)))⁻¹ - (rexp (s * (u + ↑L)) + rexp (s * (↑L + ↑L - (u + ↑L)))) / (2 * k) * (1 - rexp (s * (↑L + ↑L)))⁻¹ - … = ((rexp (s * |u|) + -rexp (s * (↑L - |u|))) / (1 + rexp (s * ↑L)) - if x = y then 1 else 0) / (2 * k)
    obtain h | h := abs_choice u <;> simp only [h, mul_add, mul_sub, mul_neg, exp_add, exp_sub, exp_neg] <;>
      rw [show 1 - exp (s * L) * exp (s * L) = (1 - exp (s * L)) * (1 + exp (s * L)) by ring] <;> field
  --> ⊢ HasInt (Ioi 0) (fun t => rexp (-k ^ 2 * t) * (pheat (2 * ↑L) t (↑x - ↑y) - pheat (2 * ↑L) t (↑x + ↑y + 1) - (if x = y then 1 else 0) * heat t 0)) (((rexp (-k * |↑x - ↑y|) + rexp (-k * (2 * ↑L - |↑x - ↑y|)) - rexp (-k * (↑x + ↑y + 1)) - rexp (-k * (2 * ↑L - (↑x + ↑y + 1)))) / (1 - rexp (-k * (2 * ↑L))) - if x = y then 1 else 0) / (2 * k))
  · exact (((hasInt_pheat hk q b.le).sub (hasInt_pheat hk q d.le)).sub z).congr (fun _ _ => by ring) (by rw [f]; /-> ⊢ (rexp (-k * |↑x - ↑y|) + rexp (-k * (2 * ↑L - |↑x - ↑y|))) / (2 * k) * (1 - rexp (-k * (2 * ↑L)))⁻¹ - (rexp (-k * (↑x + ↑y + 1)) + …) / (2 * k) * (1 - rexp (-k * (2 * ↑L)))⁻¹ - (if x = y then 1 else 0) * (1 / (2 * k)) = ((rexp (-k * |↑x - ↑y|) + rexp (-k * (2 * ↑L - |↑x - ↑y|)) - rexp (-k * (↑x + ↑y + 1)) - rexp (-k * (2 * ↑L - (↑x + ↑y + 1)))) / (1 - rexp (-k * (2 * ↑L))) - if x = y then 1 else 0) / (2 * k) -/ ring)

theorem hasInt_oscF (bc : BC) (hk : 0 < k) (hL : 0 < L) :
    HasInt (Ioi 0) (fun t => exp (-k ^ 2 * t) * ((Theta bc L t - Theta0 bc L t) / t)) (2 * oscF bc L k) := by
  obtain ⟨p, q, -⟩ := dists hL hL
  --> p : 0 < ↑L;  q : 0 < 2 * ↑L
  have a := (hasInt_pheat_div hk p).mul L
  --> a : HasInt (Ioi 0) (fun t => ↑L * (rexp (-k ^ 2 * t) * ((pheat (↑L) t 0 - heat t 0) / t))) (↑L * (2 / ↑L * -log (1 - rexp (-k * ↑L))))
  have b := (hasInt_pheat_div hk q).mul L
  --> b : HasInt (Ioi 0) (fun t => ↑L * (rexp (-k ^ 2 * t) * ((pheat (2 * ↑L) t 0 - heat t 0) / t))) (↑L * (2 / (2 * ↑L) * -log (1 - rexp (-k * (2 * ↑L)))))
  cases bc <;> simp only [Theta, Theta0, oscF, BC.sgn, reduceCtorEq, if_true, if_false]
  --> ⊢ HasInt (Ioi 0) (fun t => rexp (-k ^ 2 * t) * ((↑L * pheat (↑L) t 0 - (↑L * heat t 0 - 0)) / t)) (2 * -log (1 - 1 * rexp (-k * ↑L)))
  · exact a.congr (fun _ _ => by ring) (by field_simp)
  --> ⊢ HasInt (Ioi 0) (fun t => rexp (-k ^ 2 * t) * ((↑L * (pheat (2 * ↑L) t 0 - pheat (2 * ↑L) t ↑L) - (↑L * heat t 0 - 0)) / t)) (2 * -log (1 - -1 * rexp (-k * ↑L)))
  · refine ((b.add b).sub a).congr (fun t ht => by rw [pheat_half p ht]; ring) ?_
    --> ⊢ ↑L * (2 / (2 * ↑L) * -log (1 - rexp (-k * (2 * ↑L)))) + ↑L * (2 / (2 * ↑L) * -log (1 - rexp (-k * (2 * ↑L)))) - ↑L * (2 / ↑L * -log (1 - rexp (-k * ↑L))) = 2 * -log (1 - -1 * rexp (-k * ↑L))
    rw [neg_one_mul, sub_neg_eq_add, show 1 - exp (-k * (2 * L)) = (1 - exp (-k * L)) * (1 + exp (-k * L)) by
      rw [two_mul, mul_add, exp_add]; ring, log_mul (sub_pos.2 (exp_lt hk p)).ne' (by positivity)]
    --> ⊢ ↑L * (2 / (2 * ↑L) * -(log (1 - rexp (-k * ↑L)) + log (1 + rexp (-k * ↑L)))) + ↑L * (2 / (2 * ↑L) * -(log (1 - rexp (-k * ↑L)) + log (1 + rexp (-k * ↑L)))) - … = 2 * -log (1 + rexp (-k * ↑L))
    field
  --> ⊢ HasInt (Ioi 0) (fun t => rexp (-k ^ 2 * t) * ((↑L * pheat (2 * ↑L) t 0 - 1 / 2 - (↑L * heat t 0 - 1 / 2)) / t)) (2 * (-log (1 - rexp (-k * (2 * ↑L))) / 2))
  · exact b.congr (fun _ _ => by ring) (by field_simp)

theorem ring_modes {k : ℤ → ℝ} {F : ℝ → ℝ} (c : ℤ) (hM : 0 < M)
    (h : ∀ z, HasSum (fun j => cos (k j * z) / M * exp (-k j ^ 2 * t)) (F z)) (hk : ∀ j, k (c - j) = -k j) :
    HasSum (fun j => exp (-k j ^ 2 * t)) (M * F 0) ∧ ∀ x y : ℕ, HasSum (fun j =>
      (cos (k j * x) + sin (k j * x)) * (cos (k j * y) + sin (k j * y)) / M * exp (-k j ^ 2 * t)) (F (x - y)) := by
  have a : HasSum (fun j => exp (-k j ^ 2 * t)) (M * F 0) := by simpa [hM.ne'] using (h 0).mul_left M
  refine ⟨a, fun x y => ?_⟩
  --> x y : ℕ
  obtain ⟨s, b⟩ : Summable fun j => sin (k j * (x + y)) * exp (-k j ^ 2 * t) :=
    a.summable.of_norm_bounded (by simp [exp_pos, abs_sin_le_one])
  have := b.neg.unique (hsum ((Equiv.subLeft c).hasSum_iff.2 b) (by simp [hk]) rfl)
  --> this : -s = s
  exact hsum ((h (x - y)).add (b.div_const M)) (fun j => by rw [mul_sub, mul_add, cos_sub, sin_add]; /-> j : ℤ  ⊢ (cos (k j * ↑x) * cos (k j * ↑y) + sin (k j * ↑x) * sin (k j * ↑y)) / M * rexp (-k j ^ 2 * t) + (sin (k j * ↑x) * cos (k j * ↑y) + cos (k j * ↑x) * sin (k j * ↑y)) * rexp (-k j ^ 2 * t) / M = … -/ ring)
    (by simp [show s = 0 by linarith])

theorem axis_modes (bc : BC) (hL : 0 < L) : ∃ (k : ℤ → ℝ) (f : ℝ → ℕ → ℝ), (∀ t > 0,
      HasSum (fun j => exp (-k j ^ 2 * t)) (Theta bc L t) ∧
      ∀ x y, HasSum (fun j => f (k j) x * f (k j) y / L * exp (-k j ^ 2 * t)) (theta bc L t x y)) ∧
    (∀ j x, |f j x| ≤ 2) ∧ (∀ j, k j = 0 ↔ bc = .per ∧ j = 0) ∧ (bc = .per → ∀ x, f 0 x = 1) := by
  obtain ⟨p, q, -⟩ := dists hL hL
  --> p : 0 < ↑L;  q : 0 < 2 * ↑L
  let f (k : ℝ) (x : ℕ) := cos (k * x) + sin (k * x)
  have b (k x) : |f k x| ≤ 2 := by unfold f; grw [abs_add_le, abs_cos_le_one, abs_sin_le_one]; /-> ⊢ 1 + 1 ≤ 2 -/ norm_num
  cases bc
  --> ⊢ ∃ k f, (∀ t > 0, HasSum (fun j => rexp (-k j ^ 2 * t)) (Theta BC.per L t) ∧ ∀ (x y : ℕ), HasSum … (theta BC.per L t x y)) ∧ (∀ (j : ℝ) (x : ℕ), |f j x| ≤ 2) ∧ (∀ (j : ℤ), k j = 0 ↔ BC.per = BC.per ∧ j = 0) ∧ (BC.per = BC.per → ∀ (x : ℕ), f 0 x = 1)
  · exact ⟨_, f, fun t ht => ring_modes 0 p (hasSum_pheat_cos p ht) (by simp [neg_div]), b, by simp [hL.ne', f]⟩
  --> ⊢ ∃ k f, (∀ t > 0, HasSum (fun j => rexp (-k j ^ 2 * t)) (Theta BC.anti L t) ∧ ∀ (x y : ℕ), HasSum … (theta BC.anti L t x y)) ∧ (∀ (j : ℝ) (x : ℕ), |f j x| ≤ 2) ∧ (∀ (j : ℤ), k j = 0 ↔ BC.anti = BC.per ∧ j = 0) ∧ (BC.anti = BC.per → ∀ (x : ℕ), f 0 x = 1)
  · refine ⟨fun j => 2 * π * (2 * j + 1 : ℤ) / (2 * L), f, fun t ht => ?_, b, by simp [hL.ne', -Int.cast_add]; /-> ⊢ ∀ (j : ℤ), ¬2 * j + 1 = 0 -/ omega⟩
    --> t : ℝ;  ht : t > 0
    --> ⊢ HasSum (fun j => rexp (-(fun j => 2 * π * ↑(2 * j + 1) / (2 * ↑L)) j ^ 2 * t)) (Theta BC.anti L t) ∧ ∀ (x y : ℕ), HasSum (fun j => f ((fun j => 2 * π * ↑(2 * j + 1) / (2 * ↑L)) j) x * f ((fun j => 2 * π * ↑(2 * j + 1) / (2 * ↑L)) j) y / ↑L * rexp (-(fun j => 2 * π * ↑(2 * j + 1) / (2 * ↑L)) j ^ 2 * t)) (theta BC.anti L t x y)
    rw [Theta, show pheat _ t L = pheat _ t (0 + L) by rw [zero_add]]
    --> ⊢ HasSum … (↑L * (pheat (2 * ↑L) t 0 - pheat (2 * ↑L) t (0 + ↑L))) ∧ …
    refine ring_modes (F := fun z => pheat (2 * L) t z - pheat (2 * L) t (z + L)) (-1) p (fun z => ?_)
      (by intro; push_cast; /-> j✝ : ℤ  ⊢ 2 * π * (2 * (-1 - ↑j✝) + 1) / (2 * ↑L) = -(2 * π * (2 * ↑j✝ + 1) / (2 * ↑L)) -/ ring)
    --> z : ℝ
    --> ⊢ HasSum (fun j => cos (2 * π * ↑(2 * j + 1) / (2 * ↑L) * z) / ↑L * rexp (-(2 * π * ↑(2 * j + 1) / (2 * ↑L)) ^ 2 * t)) (pheat (2 * ↑L) t z - pheat (2 * ↑L) t (z + ↑L))
    have h := (hasSum_pheat_cos q ht z).sub (hasSum_pheat_cos q ht (z + L))
    --> h : HasSum (fun b => cos (2 * π * ↑b / (2 * ↑L) * z) / (2 * ↑L) * rexp (-(2 * π * ↑b / (2 * ↑L)) ^ 2 * t) - cos (2 * π * ↑b / (2 * ↑L) * (z + ↑L)) / (2 * ↑L) * rexp (-(2 * π * ↑b / (2 * ↑L)) ^ 2 * t)) (pheat (2 * ↑L) t z - pheat (2 * ↑L) t (z + ↑L))
    simp only [show ∀ j : ℝ, 2 * π * j / (2 * L) * (z + L) = 2 * π * j / (2 * L) * z + j * π by intro; /-> ⊢ 2 * π * j✝ / (2 * ↑L) * (z + ↑L) = 2 * π * j✝ / (2 * ↑L) * z + j✝ * π -/ field,
      cos_add_int_mul_pi] at h
    --> h : HasSum (fun b => … - (-1) ^ b * cos (2 * π * ↑b / (2 * ↑L) * z) / (2 * ↑L) * …) …
    refine hsum ((Function.Injective.hasSum_iff (g := fun j : ℤ => 2 * j + 1) (fun _ _ => by simp) fun j hj => ?_).2 h)
      (fun j => ?_) rfl
    --> j : ℤ;  hj : j ∉ range fun j => 2 * j + 1
    --> ⊢ cos (2 * π * ↑j / (2 * ↑L) * z) / (2 * ↑L) * rexp (-(2 * π * ↑j / (2 * ↑L)) ^ 2 * t) - (-1) ^ j * cos (2 * π * ↑j / (2 * ↑L) * z) / (2 * ↑L) * rexp (-(2 * π * ↑j / (2 * ↑L)) ^ 2 * t) = 0
    · simp [(j.even_or_odd.resolve_right fun ⟨i, e⟩ => hj ⟨i, e.symm⟩).neg_one_zpow]
    --> j : ℤ
    --> ⊢ ((fun b => cos (2 * π * ↑b / (2 * ↑L) * z) / (2 * ↑L) * rexp (-(2 * π * ↑b / (2 * ↑L)) ^ 2 * t) - (-1) ^ b * cos (2 * π * ↑b / (2 * ↑L) * z) / (2 * ↑L) * rexp (-(2 * π * ↑b / (2 * ↑L)) ^ 2 * t)) ∘ fun j => 2 * j + 1) j = …
    · simp only [Function.comp, (odd_two_mul_add_one j).neg_one_zpow]; /-> ⊢ … / (2 * ↑L) * … - -1 * cos (2 * π * ↑(2 * j + 1) / (2 * ↑L) * z) / (2 * ↑L) * rexp (-(2 * π * ↑(2 * j + 1) / (2 * ↑L)) ^ 2 * t) = cos (2 * π * ↑(2 * j + 1) / (2 * ↑L) * z) / ↑L * rexp (-(2 * π * ↑(2 * j + 1) / (2 * ↑L)) ^ 2 * t) -/ ring
  --> ⊢ ∃ k f, (∀ t > 0, HasSum (fun j => rexp (-k j ^ 2 * t)) (Theta BC.dir L t) ∧ ∀ (x y : ℕ), HasSum … (theta BC.dir L t x y)) ∧ (∀ (j : ℝ) (x : ℕ), |f j x| ≤ 2) ∧ (∀ (j : ℤ), k j = 0 ↔ BC.dir = BC.per ∧ j = 0) ∧ (BC.dir = BC.per → ∀ (x : ℕ), f 0 x = 1)
  · let e := Equiv.intEquivNat
    refine ⟨fun j => 2 * π * (e j + 1) / (2 * L), fun k x => √2 * sin (k * (x + 1 / 2)), fun t ht =>
      ⟨hsum (e.hasSum_iff.2 (hasSum_exp_succ q ht)) (fun _ => rfl) (by rw [Theta]; field), fun x y =>
        hsum (e.hasSum_iff.2 ((hasSum_pheat_succ q ht (x - y)).sub (hasSum_pheat_succ q ht (x + y + 1))))
          (fun j => ?_) (by simp [theta])⟩, fun k x => ?_, by simp [hL.ne', Nat.cast_add_one_ne_zero]⟩
    --> t : ℝ;  ht : t > 0;  x y : ℕ;  j : ℤ  ⊢ (long)
    · rw [mul_mul_mul_comm, mul_self_sqrt two_pos.le, ← mul_assoc, two_mul_sin_mul_sin]
      simp [coef]; ring_nf
    --> k : ℝ;  x : ℕ  ⊢ |(fun k x => √2 * sin (k * (↑x + 1 / 2))) k x| ≤ 2
    · grw [abs_mul, abs_sin_le_one, abs_of_pos (by simp), sqrt_two_lt_three_halves]; /-> ⊢ 3 / 2 * 1 ≤ 2 -/ norm_num

end Cb.Ker
end
end

section -- Ker.Quad
/-! Error analysis of the quadrature. `exp (-x t)` is a Poisson mixture of the powers of `1 - t / 2τ`. -/

noncomputable section
namespace Cb.Ker
open Real Finset Numerics
variable {s s' : Set ℝ} {f g : ℝ → ℝ} {v w δ ε τ : ℝ} {p : ℕ}

def Apx (s : Set ℝ) (f : ℝ → ℝ) (v δ : ℝ) : Prop := ∃ u, HasInt s f u ∧ |u - v| ≤ δ

theorem HasInt.apx (h : HasInt s f v) : Apx s f v 0 := ⟨v, h, by simp⟩

theorem Apx.add : Apx s f v δ → Apx s g w ε → Apx s (fun t => f t + g t) (v + w) (δ + ε)
  | ⟨_, i, a⟩, ⟨_, j, b⟩ => ⟨_, i.add j, by grw [add_sub_add_comm, abs_add_le, a, b]⟩

theorem Apx.mul (c : ℝ) : Apx s f v δ → Apx s (fun t => c * f t) (c * v) (|c| * δ)
  | ⟨_, i, a⟩ => ⟨_, i.mul c, by grw [← mul_sub, abs_mul, a]⟩

theorem Apx.congr (h : Apx s f v δ) (hf : ∀ t ∈ s, f t = g t) (hv : v = w) (hd : δ ≤ ε)
    (hs : MeasurableSet s := by simp) : Apx s g w ε :=
  h.imp fun _ h => ⟨h.1.congr hf rfl hs, hv ▸ h.2.trans hd⟩

theorem Apx.join {a b : ℝ} (h : a ≤ b) : Apx (.Ioc a b) f v δ → Apx (.Ioi b) f w ε → Apx (.Ioi a) f (v + w) (δ + ε)
  | ⟨_, i, a⟩, ⟨_, j, b⟩ => Set.Ioc_union_Ioi_eq_Ioi h ▸
    ⟨_, ⟨i.1.union j.1, MeasureTheory.setIntegral_union (by simp) (by simp) i.1 j.1⟩, by
      --> ⊢ |((∫ (x : ℝ) in Set.Ioc a✝ b✝, f x) + ∫ (x : ℝ) in Set.Ioi b✝, f x) - (v + w)| ≤ δ + ε
      grw [i.2, j.2, add_sub_add_comm, abs_add_le, a, b]⟩

def Qd (τ : ℝ) (f : ℝ → ℝ) (δ : ℝ) : Prop :=
  Apx (.Ioc τ (2 * τ)) (fun t => f t / t) (∑ q ∈ range kerQ, kerW q * f (τ * kerX q)) δ

theorem Qd.zero : Qd τ (fun _ => 0) 0 := by simpa [Qd] using HasInt.zero.apx

theorem Qd.lin {F : ℝ → ℝ} (h : Qd τ f δ) (k : Qd τ g ε) (a b : ℝ) (e : ∀ t, F t = a * f t + b * g t)
    (l : |a| * δ + |b| * ε ≤ w) : Qd τ F w :=
  ((Apx.mul a h).add (.mul b k)).congr (fun t _ => by rw [e]; ring) (by simp only [e, mul_sum, ← sum_add_distrib]; congr! 1; ring) l

theorem hasInt_Ioc (hτ : 0 < τ) (c : ContinuousOn f (.Ioi 0)) (d : ∀ t > 0, HasDerivAt g (f t) t) :
    HasInt (.Ioc τ (2 * τ)) f (g (2 * τ) - g τ) := by
  have s : Set.uIcc τ (2 * τ) ⊆ .Ioi 0 := by grind [Set.uIcc]
  have i := (c.mono s).intervalIntegrable (μ := MeasureTheory.volume)
  --> i : IntervalIntegrable f MeasureTheory.volume τ (2 * τ)
  exact ⟨i.1, by rw [← intervalIntegral.integral_of_le (by linarith),
    intervalIntegral.integral_eq_sub_of_hasDerivAt (fun t ht => d t (s ht)) i]⟩

theorem hasInt_moment (hτ : 0 < τ) (n : ℕ) : HasInt (.Ioc τ (2 * τ)) (fun t => (1 - t / τ / 2) ^ n / t)
    (log 2 - ∑ i ∈ range n, (1 / 2) ^ (i + 1) / (i + 1 : ℝ)) := by
  induction n with
  | zero =>
    --> ⊢ HasInt (Set.Ioc τ (2 * τ)) (fun t => (1 - t / τ / 2) ^ 0 / t) (log 2 - ∑ i ∈ range 0, (1 / 2) ^ (i + 1) / (↑i + 1))
    simpa [log_mul, hτ.ne'] using hasInt_Ioc hτ (continuousOn_inv₀.mono (by simp)) fun t ht => hasDerivAt_log ht.ne'
  | succ n ih =>
    --> ih : HasInt (Set.Ioc τ (2 * τ)) (fun t => (1 - t / τ / 2) ^ n / t) (log 2 - ∑ i ∈ range n, (1 / 2) ^ (i + 1) / (↑i + 1))
    --> ⊢ HasInt (Set.Ioc τ (2 * τ)) (fun t => (1 - t / τ / 2) ^ (n + 1) / t) (log 2 - ∑ i ∈ range (n + 1), (1 / 2) ^ (i + 1) / (↑i + 1))
    refine (ih.add (hasInt_Ioc hτ (by fun_prop) fun t _ => (((((hasDerivAt_id t).div_const τ).div_const 2).const_sub
      1).fun_pow (n + 1)).div_const (n + 1))).congr (fun t ht => ?_) ?_
    --> t : ℝ;  ht : t ∈ Set.Ioc τ (2 * τ)
    --> ⊢ (1 - t / τ / 2) ^ n / t + ↑(n + 1) * (1 - id t / τ / 2) ^ (n + 1 - 1) * -(1 / τ / 2) / (↑n + 1) = (1 - t / τ / 2) ^ (n + 1) / t
    · have := hτ.trans ht.1
      --> this : 0 < t
      simp [pow_succ]; generalize (_ : ℝ) ^ n = z; /-> z : ℝ  ⊢ z / t + -((↑n + 1) * z * (τ⁻¹ / 2)) / (↑n + 1) = z * (1 - t / τ / 2) / t -/ field
    --> ⊢ log 2 - ∑ i ∈ range n, (1 / 2) ^ (i + 1) / (↑i + 1) + ((1 - id (2 * τ) / τ / 2) ^ (n + 1) / (↑n + 1) - (1 - id τ / τ / 2) ^ (n + 1) / (↑n + 1)) = log 2 - …
    · norm_num [sum_range_succ, hτ.ne']; /-> ⊢ log 2 - ∑ x ∈ range n, (1 / 2) ^ (x + 1) / (↑x + 1) + -((1 / 2) ^ (n + 1) / (↑n + 1)) = log 2 - (∑ x ∈ range n, (1 / 2) ^ (x + 1) / (↑x + 1) + (1 / 2) ^ (n + 1) / (↑n + 1)) -/ ring

theorem kerT_pos (s : ℕ) : 0 < kerT s := by unfold kerT; /-> ⊢ 0 < 2 ^ s / 350 -/ positivity

theorem kerH_eq : kerH = heat (kerT 0) 0 := (heat_zero _).symm

/-- One factor of the integrand: `F` are its values at the nodes, `c` its limit, `α heat + γ` its form near 0. -/
structure Fac (f : ℝ → ℝ) (F : ℕ → ℕ → ℝ) (c α γ : ℝ) : Prop where
  meas : Measurable f
  hα : |α| ≤ 2 * kerL
  hγ : |γ| ≤ 1
  near : ∀ t > 0, |f t - (α * heat t 0 + γ)| ≤ 12 * kerL * heat t 0 * bnd kerM (1 ^ 2 / (4 * t))
  modes : ∃ (L : ℝ) (a : ℕ → ℝ), 0 < L ∧ L ≤ kerL ∧ (∀ j, |a j| ≤ 3) ∧ a 0 = c ∧
    (∀ t > 0, HasSum (fun j : ℕ => a j * exp (-(2 * π * j / (2 * L)) ^ 2 * t)) (f t)) ∧
    ∀ s q, F s q = ∑ j ∈ range (kerJ s), a j * exp (-(2 * π * j / (2 * L)) ^ 2 * (kerT s * kerX q))

theorem horner_eq (L d n j : ℕ) (a b : ℝ) :
    kerHorner L d n j (exp a) (exp (b + b)) = ∑ i ∈ range n, coef (2 * L) d (j + i) * exp (i * a + i * (i - 1) * b) := by
  induction n generalizing j a with
  --> ⊢ kerHorner L d 0 j (rexp a) (rexp (b + b)) = ∑ i ∈ range 0, …
  | zero => simp [kerHorner]
  | succ n ih =>
    --> ih : ∀ (j : ℕ) (a : ℝ), kerHorner L d n j (rexp a) (rexp (b + b)) = ∑ i ∈ range n, coef (2 * ↑L) (↑d) (j + i) * rexp (↑i * a + ↑i * (↑i - 1) * b)
    --> ⊢ kerHorner L d (n + 1) j (rexp a) (rexp (b + b)) = ∑ i ∈ range (n + 1), …
    rw [kerHorner, if_neg (by simp), ← exp_add, n.add_sub_cancel, ih, sum_range_succ', add_comm, mul_sum]
    --> ⊢ ∑ i ∈ range n, rexp a * (coef (2 * ↑L) (↑d) (j + 1 + i) * rexp (↑i * (a + (b + b)) + ↑i * (↑i - 1) * b)) + kerC L d j = ∑ k ∈ range n, coef (2 * ↑L) (↑d) (j + (k + 1)) * rexp (↑(k + 1) * a + ↑(k + 1) * (↑(k + 1) - 1) * b) + coef (2 * ↑L) (↑d) (j + 0) * rexp (↑0 * a + ↑0 * (↑0 - 1) * b)
    congr 1
    --> ⊢ ∑ i ∈ range n, rexp a * (coef (2 * ↑L) (↑d) (j + 1 + i) * rexp (↑i * (a + (b + b)) + ↑i * (↑i - 1) * b)) = ∑ k ∈ range n, coef (2 * ↑L) (↑d) (j + (k + 1)) * rexp (↑(k + 1) * a + ↑(k + 1) * (↑(k + 1) - 1) * b)
    · congr! 1; rw [mul_left_comm, ← exp_add]; push_cast; /-> a✝ : x✝ ∈ range n  ⊢ coef (2 * ↑L) (↑d) (j + 1 + x✝) * rexp (a + (↑x✝ * (a + (b + b)) + ↑x✝ * (↑x✝ - 1) * b)) = coef (2 * ↑L) (↑d) (j + (x✝ + 1)) * rexp ((↑x✝ + 1) * a + (↑x✝ + 1) * (↑x✝ + 1 - 1) * b) -/ ring_nf
    --> ⊢ kerC L d j = coef (2 * ↑L) (↑d) (j + 0) * rexp (↑0 * a + ↑0 * (↑0 - 1) * b)
    · simp [kerC, coef]

theorem fac_pheat {L d e : ℕ} {α β γ : ℝ} (hm : 1 ≤ kerM) (hL : 0 < L ∧ L ≤ kerL ∧ 0 < kerUse L) (hd : d ≤ L) (he : e ≤ L)
    (hα : |α| ≤ L) (hβ : |β| ≤ L) (hγ : |γ| ≤ 1) :
    Fac (fun t => α * pheat (2 * L) t d + β * pheat (2 * L) t e + γ) (fun s q => α * kerHeat L d s q + β * kerHeat L e s q + γ)
      ((α + β) / (2 * L) + γ) (α * kerZ d + β * kerZ e) γ := by
  obtain ⟨l, u⟩ : (1 : ℝ) ≤ L ∧ (L : ℝ) ≤ kerL := mod_cast hL.imp_right And.left
  have p : (0 : ℝ) < 2 * L := by linarith
  have z (d) : |kerZ d| ≤ 1 := by unfold kerZ; /-> ⊢ |if d = 0 then 1 else 0| ≤ 1 -/ split_ifs <;> simp
  refine ⟨by fun_prop, ?_, hγ, fun t ht => ?_, L, fun j => α * coef (2 * L) d j + β * coef (2 * L) e j + γ * kerZ j,
    by linarith, u, fun j => ?_, by simp [coef, kerZ]; ring, fun t ht => ?_, fun s q => ?_⟩
  --> ⊢ |α * kerZ d + β * kerZ e| ≤ 2 * ↑kerL
  · grw [abs_add_le, abs_mul, abs_mul, z, z, hα, hβ]; /-> ⊢ ↑L * 1 + ↑L * 1 ≤ 2 * ↑kerL -/ linarith
  --> t : ℝ;  ht : t > 0
  --> ⊢ |… - ((α * kerZ d + β * kerZ e) * heat t 0 + γ)| ≤ 12 * ↑kerL * heat t 0 * bnd kerM (1 ^ 2 / (4 * t))
  · have n {d} (hd : d ≤ L) : |pheat (2 * L) t d - kerZ d * heat t 0| ≤ 6 * heat t 0 * bnd kerM (1 ^ 2 / (4 * t)) := by
      have a := pheat_near1 (L := 2 * L) (d := d) hm ht one_pos (by norm_cast; /-> ⊢ 1 + d ≤ 2 * L -/ omega)
      --> a : |pheat (2 * ↑L) t ↑d - heat t ↑d| ≤ 5 * heat t 0 * bnd kerM (1 ^ 2 / (4 * t))
      have b {x} := heat_le_bnd (x := x) kerM ht one_pos
      --> b : ∀ {x : ℝ}, 1 ≤ |x| → heat t x ≤ heat t 0 * bnd kerM (1 ^ 2 / (4 * t))
      have c := heat_pos ht
      --> c : ∀ (x : ℝ), 0 < heat t x
      grw [abs_sub_le _ (heat t d), a, kerZ]
      --> ⊢ 5 * heat t 0 * bnd kerM (1 ^ 2 / (4 * t)) + |heat t ↑d - (if d = 0 then 1 else 0) * heat t 0| ≤ …
      split_ifs with h
      --> h : d = 0  ⊢ … + |heat t ↑d - 1 * heat t 0| ≤ …
      · subst h; rw [Nat.cast_zero, one_mul, sub_self, abs_zero]; /-> hd : 0 ≤ L;  a : |pheat (2 * ↑L) t ↑0 - heat t ↑0| ≤ 5 * heat t 0 * bnd kerM (1 ^ 2 / (4 * t))  ⊢ 5 * heat t 0 * bnd kerM (1 ^ 2 / (4 * t)) + 0 ≤ 6 * heat t 0 * bnd kerM (1 ^ 2 / (4 * t)) -/ linarith [b (le_abs_self 1), c 1]
      --> h : ¬d = 0  ⊢ … + |heat t ↑d - 0 * heat t 0| ≤ …
      · grw [zero_mul, sub_zero, abs_of_pos (c d), b (x := d) (by norm_cast; omega)]; /-> ⊢ … + heat t 0 * bnd kerM (1 ^ 2 / (4 * t)) ≤ … -/ linarith
    have := (abs_nonneg _).trans (n hd)
    --> this : 0 ≤ 6 * heat t 0 * bnd kerM (1 ^ 2 / (4 * t))
    grw [show ∀ a b c d h, α * a + β * b + γ - ((α * c + β * d) * h + γ) = α * (a - c * h) + β * (b - d * h) by
      intros; ring, abs_add_le, abs_mul, abs_mul, n hd, n he, hα, hβ, u]
    --> ⊢ ↑kerL * (6 * heat t 0 * bnd kerM (1 ^ 2 / (4 * t))) + ↑kerL * (6 * heat t 0 * bnd kerM (1 ^ 2 / (4 * t))) ≤ …
    linarith
  --> j : ℕ  ⊢ |(fun j => α * coef (2 * ↑L) (↑d) j + β * coef (2 * ↑L) (↑e) j + γ * kerZ j) j| ≤ 3
  · simp only
    --> ⊢ |α * coef (2 * ↑L) (↑d) j + β * coef (2 * ↑L) (↑e) j + γ * kerZ j| ≤ 3
    grw [abs_add_le, abs_add_le, abs_mul, abs_mul, abs_mul, z, abs_coef_le p, abs_coef_le p, hα, hβ, hγ]
    --> ⊢ ↑L * (2 / (2 * ↑L)) + ↑L * (2 / (2 * ↑L)) + 1 * 1 ≤ 3
    exact le_of_eq (by field)
  --> t : ℝ;  ht : t > 0
  --> ⊢ HasSum (fun j => (fun j => α * coef (2 * ↑L) (↑d) j + β * coef (2 * ↑L) (↑e) j + γ * kerZ j) j * rexp (-(2 * π * ↑j / (2 * ↑L)) ^ 2 * t)) (… + γ)
  · refine hsum ((((hasSum_pheat_nat p ht d).mul_left α).add ((hasSum_pheat_nat p ht e).mul_left β)).add
      (hasSum_ite_eq 0 γ)) (fun j => ?_) rfl
    --> j : ℕ
    --> ⊢ (α * (coef (2 * ↑L) (↑d) j * …) + β * (coef (2 * ↑L) (↑e) j * rexp (-(2 * π * ↑j / (2 * ↑L)) ^ 2 * t)) + if j = 0 then γ else 0) = (fun j => α * coef (2 * ↑L) (↑d) j + β * coef (2 * ↑L) (↑e) j + γ * kerZ j) j * rexp (-(2 * π * ↑j / (2 * ↑L)) ^ 2 * t)
    cases j <;> simp [kerZ]; /-> ⊢ α * (coef (2 * ↑L) (↑d) (n✝ + 1) * rexp (-((2 * π * (↑n✝ + 1) / (2 * ↑L)) ^ 2 * t))) + β * (coef (2 * ↑L) (↑e) (n✝ + 1) * rexp (-((2 * π * (↑n✝ + 1) / (2 * ↑L)) ^ 2 * t))) = (α * coef (2 * ↑L) (↑d) (n✝ + 1) + β * coef (2 * ↑L) (↑e) (n✝ + 1)) * rexp (-((2 * π * (↑n✝ + 1) / (2 * ↑L)) ^ 2 * t)) -/ ring
  --> s q : ℕ
  --> ⊢ … = ∑ j ∈ range (kerJ s), (fun j => α * coef (2 * ↑L) (↑d) j + β * coef (2 * ↑L) (↑e) j + γ * kerZ j) j * rexp (-(2 * π * ↑j / (2 * ↑L)) ^ 2 * (kerT s * kerX q))
  · have n {d} (hd : d ≤ L) : kerHeat L d s q =
        ∑ j ∈ range (kerJ s), coef (2 * L) d j * exp (-(2 * π * j / (2 * L)) ^ 2 * (kerT s * kerX q)) := by
      simp only [kerHeat, hd, hL, and_self, if_true, ← exp_add, horner_eq, zero_add]; congr! 3; /-> a✝ : x✝ ∈ range (kerJ s)  ⊢ ↑x✝ * (-(π / ↑L) ^ 2 * (kerT s * kerX q)) + ↑x✝ * (↑x✝ - 1) * (-(π / ↑L) ^ 2 * (kerT s * kerX q)) = -(2 * π * ↑x✝ / (2 * ↑L)) ^ 2 * (kerT s * kerX q) -/ ring
    simp [n hd, n he, add_mul, sum_add_distrib, mul_sum, mul_assoc, kerZ, kerJ]

variable (H : Ker.Num.facts)
include H

omit H in
theorem Apx.near (hτ : 0 < τ) (m : Measurable g) (b : ∀ t ∈ Set.Ioc τ (2 * τ), |g t - f t| ≤ ε) :
    Apx (.Ioc τ (2 * τ)) (fun t => f t / t) v δ → Apx (.Ioc τ (2 * τ)) (fun t => g t / t) v (ε + δ) := by
  rintro ⟨u, i, a⟩
  --> u : ℝ;  i : HasInt (Set.Ioc τ (2 * τ)) (fun t => f t / t) u;  a : |u - v| ≤ δ
  have e := (abs_nonneg _).trans (b _ ⟨by linarith, le_rfl⟩)
  --> e : 0 ≤ ε
  refine (i.approx (e := fun _ => ε / τ) (w := ε) ⟨by simp, by simp [two_mul, hτ.le]; field⟩ (by fun_prop)
    fun t ht => ?_).imp fun w h => ⟨h.1, by grw [abs_sub_le w u, a, h.2]⟩
  --> t : ℝ;  ht : t ∈ Set.Ioc τ (2 * τ)  ⊢ |g t / t - f t / t| ≤ ε / τ
  grw [← sub_div, abs_div, b t ht, ← ht.1.le.trans (le_abs_self t)]

theorem qd_small (hτ : 0 < τ) (m : Measurable g) (l : 2 * ε ≤ δ) (b : ∀ t ∈ Set.Ioc τ (2 * τ), |g t| ≤ ε) : Qd τ g δ := by
  obtain ⟨v, j, a⟩ := Apx.near (ε := ε) hτ m (by simpa only [sub_zero] using b) Qd.zero
  --> v : ℝ;  j : HasInt (Set.Ioc τ (2 * τ)) (fun t => g t / t) v
  --> a : |v - ∑ q ∈ range kerQ, kerW q * (fun x => 0) (τ * kerX q)| ≤ ε + 0
  obtain ⟨hx, hw, -⟩ := H.2.2.1
  --> hx : ∀ q < kerQ, 1 < kerX q ∧ kerX q ≤ 2;  hw : ∑ q ∈ range kerQ, |kerW q| ≤ 1
  have e := (abs_nonneg _).trans (b _ ⟨by linarith, le_rfl⟩)
  --> e : 0 ≤ ε
  have d : |∑ q ∈ range kerQ, kerW q * g (τ * kerX q)| ≤ 1 * ε := by
    grw [← hw, sum_mul, abs_sum_le_sum_abs]
    --> ⊢ ∑ i ∈ range kerQ, |kerW i * g (τ * kerX i)| ≤ ∑ i ∈ range kerQ, |kerW i| * ε
    refine sum_le_sum fun q hq => ?_
    --> q : ℕ;  hq : q ∈ range kerQ  ⊢ |kerW q * g (τ * kerX q)| ≤ |kerW q| * ε
    have := hx q (mem_range.1 hq)
    --> this : 1 < kerX q ∧ kerX q ≤ 2
    grw [abs_mul, b _ ⟨by nlinarith, by nlinarith⟩]
  exact ⟨v, j, by simp at a; grw [abs_sub]; /-> a : |v| ≤ ε  ⊢ |v| + |∑ q ∈ range kerQ, kerW q * g (τ * kerX q)| ≤ δ -/ linarith⟩

theorem qd_pow (hτ : 0 < τ) (n : ℕ) : Qd τ (fun t => (1 - t / τ / 2) ^ n) kerEps := by
  obtain h | h := lt_or_ge n 120
  --> h : n < 120
  · exact ⟨_, hasInt_moment hτ n, by simpa [hτ.ne'] using H.2.2.2.1 n h⟩
  --> h : 120 ≤ n
  refine qd_small H hτ (by fun_prop) H.2.2.1.2.2 fun t ht => ?_
  --> t : ℝ;  ht : t ∈ Set.Ioc τ (2 * τ)  ⊢ |(1 - t / τ / 2) ^ n| ≤ (1 / 2) ^ 120
  have := (one_lt_div hτ).2 ht.1
  --> this : 1 < t / τ
  have := (div_le_iff₀ hτ).2 ht.2
  --> this : t / τ ≤ 2
  grw [abs_pow, show |1 - t / τ / 2| ≤ 1 / 2 from abs_le.2 ⟨by linarith, by linarith⟩]
  --> ⊢ (1 / 2) ^ n ≤ (1 / 2) ^ 120
  exact pow_le_pow_of_le_one (by norm_num) (by norm_num) h

theorem qd_exp (hτ : 0 < τ) (hp : p ≤ 1) (x : ℝ) (hx : 0 ≤ x) :
    Qd τ (fun t => t ^ p * exp (-x * t)) (2 * (2 * τ) ^ p * kerEps) := by
  have (n : ℕ) : Qd τ (fun t => t ^ p * (1 - t / τ / 2) ^ n) (2 * (2 * τ) ^ p * kerEps) := by
    have h := qd_pow H hτ
    --> h : ∀ (n : ℕ), Qd τ (fun t => (1 - t / τ / 2) ^ n) kerEps
    interval_cases p
    --> hp : 0 ≤ 1  ⊢ Qd τ (fun t => t ^ 0 * (1 - t / τ / 2) ^ n) (2 * (2 * τ) ^ 0 * kerEps)
    · exact (h n).lin .zero 1 0 (by simp) (by simp; /-> ⊢ kerEps ≤ 2 * kerEps -/ linarith [H.2.2.1.2.2])
    --> hp : 1 ≤ 1  ⊢ Qd τ (fun t => t ^ 1 * (1 - t / τ / 2) ^ n) (2 * (2 * τ) ^ 1 * kerEps)
    · exact (h n).lin (h (n + 1)) (2 * τ) (-(2 * τ)) (fun t => by rw [pow_succ _ n]; generalize (_ : ℝ) ^ n = z; /-> t z : ℝ  ⊢ t ^ 1 * z = 2 * τ * z + -(2 * τ) * (z * (1 - t / τ / 2)) -/ field)
        (by simp [abs_of_pos hτ]; /-> ⊢ 2 * τ * kerEps + 2 * τ * kerEps ≤ 2 * (2 * τ) * kerEps -/ linarith)
  choose u i b using this
  --> u : ℕ → ℝ
  --> i : ∀ (n : ℕ), HasInt (Set.Ioc τ (2 * τ)) (fun t => (fun t => t ^ p * (1 - t / τ / 2) ^ n) t / t) (u n)
  --> b : ∀ (n : ℕ), |u n - ∑ q ∈ range kerQ, kerW q * (fun t => t ^ p * (1 - t / τ / 2) ^ n) (τ * kerX q)| ≤ 2 * (2 * τ) ^ p * kerEps
  let c (n : ℕ) := exp (-(2 * τ * x)) * (2 * τ * x) ^ n / n.factorial
  have c0 (n) : 0 ≤ c n := by positivity
  have s (p : ℕ) (t) : HasSum (fun n => c n * (t ^ p * (1 - t / τ / 2) ^ n)) (t ^ p * exp (-x * t)) :=
    hsum (((NormedSpace.expSeries_div_hasSum_exp (2 * τ * x * (1 - t / τ / 2))).mul_left (exp (-(2 * τ * x)))).mul_left (t ^ p))
      (fun n => by rw [mul_pow]; ring) (by rw [← exp_eq_exp_ℝ, ← exp_add]; congr 2; /-> hp : p✝ ≤ 1;  i : ∀ (n : ℕ), HasInt (Set.Ioc τ (2 * τ)) (fun t => (fun t => t ^ p✝ * (1 - t / τ / 2) ^ n) t / t) (u n);  b : ∀ (n : ℕ), |u n - ∑ q ∈ range kerQ, kerW q * (fun t => t ^ p✝ * (1 - t / τ / 2) ^ n) (τ * kerX q)| ≤ 2 * (2 * τ) ^ p✝ * kerEps;  t : ℝ  ⊢ -(2 * τ * x) + 2 * τ * x * (1 - t / τ / 2) = -x * t -/ field)
  have s1 := (show HasSum c 1 by simpa using s 0 0).mul_right (2 * (2 * τ) ^ p * kerEps)
  --> s1 : HasSum (fun i => c i * (2 * (2 * τ) ^ p * kerEps)) (1 * (2 * (2 * τ) ^ p * kerEps))
  have B (n) := norm_mul_le_of_le (norm_of_nonneg (c0 n)).le (b n)
  --> B : ∀ (n : ℕ), ‖c n * (u n - ∑ q ∈ range kerQ, kerW q * (fun t => t ^ p * (1 - t / τ / 2) ^ n) (τ * kerX q))‖ ≤ c n * (2 * (2 * τ) ^ p * kerEps)
  obtain ⟨D, d⟩ := s1.summable.of_norm_bounded B
  --> D : ℝ
  --> d : HasSum (fun i => c i * (u i - ∑ q ∈ range kerQ, kerW q * (fun t => t ^ p * (1 - t / τ / 2) ^ i) (τ * kerX q))) D
  refine ⟨_, .hasSum (fun n => (i n).mul (c n)) (hsum (d.add (hasSum_sum (s := range kerQ) fun q _ =>
    (s p (τ * kerX q)).mul_left (kerW q))) (fun n => ?_) rfl)
    (fun t _ => hsum ((s p t).div_const t) (fun _ => mul_div_assoc ..) rfl) fun n t ht => ?_, ?_⟩
  --> n : ℕ
  --> ⊢ c n * (u n - ∑ q ∈ range kerQ, kerW q * (fun t => t ^ p * (1 - t / τ / 2) ^ n) (τ * kerX q)) + ∑ i ∈ range kerQ, kerW i * (c n * ((τ * kerX i) ^ p * (1 - τ * kerX i / τ / 2) ^ n)) = c n * u n
  · simp [mul_sub, mul_sum, mul_left_comm (c n)]
  --> n : ℕ;  t : ℝ;  ht : t ∈ Set.Ioc τ (2 * τ)
  --> ⊢ 0 ≤ c n * ((fun t => t ^ p * (1 - t / τ / 2) ^ n) t / t)
  · have := hτ.trans ht.1
    --> this : 0 < t
    have : 0 ≤ 1 - t / τ / 2 := by linarith [(div_le_iff₀ hτ).2 ht.2]
    positivity
  --> ⊢ |D + ∑ i ∈ range kerQ, kerW i * ((τ * kerX i) ^ p * rexp (-x * (τ * kerX i))) - ∑ q ∈ range kerQ, kerW q * (fun t => t ^ p * rexp (-x * t)) (τ * kerX q)| ≤ 2 * (2 * τ) ^ p * kerEps
  · simpa using d.norm_le_of_bounded s1 B

omit H in
theorem qd_mul {a : ℕ → ℝ} (k : ℕ → ℝ) (J : ℕ) (ha : ∀ j, |a j| ≤ 3) (h : ∀ x ≥ 0, Qd τ (fun t => g t * exp (-x * t)) δ) :
    ∀ x ≥ 0, Qd τ (fun t => (g t * ∑ j ∈ range J, a j * exp (-k j ^ 2 * t)) * exp (-x * t)) (J * 3 * δ) := by
  intro x hx
  --> x : ℝ;  hx : x ≥ 0
  have := (abs_nonneg _).trans (h x hx).choose_spec.2
  --> this : 0 ≤ δ
  induction J with
  --> ⊢ Qd τ (fun t => (g t * ∑ j ∈ range 0, a j * rexp (-k j ^ 2 * t)) * rexp (-x * t)) (↑0 * 3 * δ)
  | zero => simpa using .zero
  | succ J ih =>
    --> ih : Qd τ (fun t => (g t * ∑ j ∈ range J, a j * rexp (-k j ^ 2 * t)) * rexp (-x * t)) (↑J * 3 * δ)
    --> ⊢ Qd τ (fun t => (g t * ∑ j ∈ range (J + 1), a j * rexp (-k j ^ 2 * t)) * rexp (-x * t)) (↑(J + 1) * 3 * δ)
    refine ih.lin (h (x + k J ^ 2) (by positivity)) 1 (a J) (fun t => ?_) (by grw [ha]; simp; /-> ⊢ ↑J * 3 * δ + 3 * δ ≤ (↑J + 1) * 3 * δ -/ linarith)
    --> t : ℝ
    --> ⊢ … = 1 * ((g t * ∑ j ∈ range J, a j * rexp (-k j ^ 2 * t)) * rexp (-x * t)) + a J * (g t * rexp (-(x + k J ^ 2) * t))
    simp only [sum_range_succ, neg_add, add_mul, exp_add]; /-> ⊢ g t * (… + a J * rexp (-k J ^ 2 * t)) * rexp (-x * t) = 1 * ((g t * ∑ j ∈ range J, a j * rexp (-k j ^ 2 * t)) * rexp (-x * t)) + a J * (g t * (rexp (-x * t) * rexp (-k J ^ 2 * t))) -/ ring

variable {f : Fin 3 → ℝ → ℝ} {F : Fin 3 → ℕ → ℕ → ℝ} {c α γ : Fin 3 → ℝ} (h : ∀ k, Fac (f k) (F k) (c k) (α k) (γ k))
include h

theorem apx_near (hp : p ≤ 1) :
    Apx (.Ioc 0 (kerT 0)) (fun t => t ^ p * (∏ k, f k t - ∏ k, (α k * heat t 0 + γ k)) / t) 0 kerNear := by
  have m (k) := (h k).meas
  --> m : ∀ (k : Fin 3), Measurable (f k)
  have T := kerT_pos 0
  --> T : 0 < kerT 0
  have T' : kerT 0 = 1 / 350 := by simp [kerT]
  refine HasInt.zero.approx ((hasInt_const T (kerNear / kerT 0)).congr (fun _ _ => rfl) (by field)) (by fun_prop) fun t ht => ?_
  --> t : ℝ;  ht : t ∈ Set.Ioc 0 (kerT 0)
  --> ⊢ |t ^ p * (∏ k, f k t - ∏ k, (α k * heat t 0 + γ k)) / t - 0| ≤ kerNear / kerT 0
  have ⟨t0, t1⟩ := ht
  --> t0 : 0 < t;  t1 : t ≤ kerT 0
  have a := heat_pos t0 0
  --> a : 0 < heat t 0
  have b : 1 ≤ heat t 0 := by
    rw [← one_le_sq_iff₀ a.le, heat_zero_sq t0, one_le_div (by positivity)]; /-> ⊢ 4 * π * t ≤ 1 -/ nlinarith [pi_le_four]
  have l : (2 : ℝ) ≤ kerL := mod_cast H.2.1.1
  grw [sub_zero, abs_div, abs_mul, abs_pow, abs_of_pos t0, pow_le_one₀ t0.le (by linarith),
    near_prod H.2.1.2 one_pos ht (fun k => by grw [abs_add_le, abs_mul, (h k).hα, (h k).hγ, abs_of_pos a]; /-> k : Fin 3  ⊢ 2 * ↑kerL * heat t 0 + 1 ≤ 12 * ↑kerL * heat t 0 -/ nlinarith)
      fun k => (h k).near t t0, one_pow, ← kerH_eq]
  --> ⊢ 1 * ((12 * ↑kerL * kerH) ^ 3 * err kerM (1 / (4 * kerT 0)) * (t / kerT 0)) / t ≤ kerNear / kerT 0
  exact le_of_eq (by change 1 * (kerNear * _) / t = _; /-> ⊢ 1 * (kerNear * (t / kerT 0)) / t = kerNear / kerT 0 -/ field)

theorem apx_far (hp : p ≤ 1) : Apx (.Ioi (kerT 0)) (fun t => t ^ p * (∏ k, f k t - ∏ k, c k) / t)
    (∑ s ∈ range kerS, ∑ q ∈ range kerQ, kerWt p s q * (∏ k, F k s q - ∏ k, c k)) (kerFar p) := by
  have m (k) := (h k).meas
  --> m : ∀ (k : Fin 3), Measurable (f k)
  obtain ⟨l, hm⟩ := H.2.1
  --> l : 2 ≤ kerL;  hm : 3 ≤ kerM
  choose L a L0 L1 ha a0 hs hF using fun k => (h k).modes
  --> L : Fin 3 → ℝ;  a : Fin 3 → ℕ → ℝ;  L0 : ∀ (k : Fin 3), 0 < L k;  L1 : ∀ (k : Fin 3), L k ≤ ↑kerL
  --> ha : ∀ (k : Fin 3) (j : ℕ), |a k j| ≤ 3;  a0 : ∀ (k : Fin 3), a k 0 = c k
  --> hs : ∀ (k : Fin 3), ∀ t > 0, HasSum (fun j => a k j * rexp (-(2 * π * ↑j / (2 * L k)) ^ 2 * t)) (f k t)
  --> hF : ∀ (k : Fin 3) (s q : ℕ), F k s q = ∑ j ∈ range (kerJ s), a k j * rexp (-(2 * π * ↑j / (2 * L k)) ^ 2 * (kerT s * kerX q))
  have tr (k) {J : ℕ} {τ t} (hJ : 0 < J) (hτ : 0 < τ) (l : τ ≤ t) :=
    modes_far (m := kerM) (J := J) (u := (π * J / kerL) ^ 2 * τ) (by omega) (by positivity)
      (by have := L0 k; have := hτ.trans_le l; grw [mul_assoc 2, mul_div_mul_left _ _ two_ne_zero, l, ← L1 k]) (hs k t (by linarith)) (ha k)
  --> tr : ∀ (k : Fin 3) {J : ℕ} {τ t : ℝ}, 0 < J → 0 < τ → τ ≤ t → |f k t - ∑ j ∈ range J, a k j * rexp (-(2 * π * ↑j / (2 * L k)) ^ 2 * t)| ≤ 2 * ↑J ^ 2 * 3 * bnd kerM ((π * ↑J / ↑kerL) ^ 2 * τ)
  have mid (s) : Apx (.Ioc (kerT s) (kerT (s + 1))) (fun t => t ^ p * (∏ k, f k t - ∏ k, c k) / t)
      (∑ q ∈ range kerQ, kerWt p s q * (∏ k, F k s q - ∏ k, c k)) (kerMid p (kerJ s) (kerT s)) := by
    have T := kerT_pos s
    --> T : 0 < kerT s
    have J0 : 0 < kerJ s := Nat.succ_pos _
    simp only [hF, kerWt, show kerT (s + 1) = 2 * kerT s by unfold kerT; /-> ⊢ 2 ^ (s + 1) / 350 = 2 * (2 ^ s / 350) -/ ring]
    --> ⊢ Apx (Set.Ioc (kerT s) (2 * kerT s)) … (∑ q ∈ range kerQ, kerW q * (kerT s * kerX q) ^ p * (∏ x, ∑ j ∈ range (kerJ s), a x j * rexp (-(2 * π * ↑j / (2 * L x)) ^ 2 * (kerT s * kerX q)) - ∏ k, c k)) (kerMid p (kerJ s) (kerT s))
    generalize kerT s = τ, kerJ s = J at T J0
    --> τ : ℝ;  J : ℕ;  T : 0 < τ;  J0 : 0 < J
    --> ⊢ Apx (Set.Ioc τ (2 * τ)) … (∑ q ∈ range kerQ, kerW q * (τ * kerX q) ^ p * (∏ x, ∑ j ∈ range J, a x j * rexp (-(2 * π * ↑j / (2 * L x)) ^ 2 * (τ * kerX q)) - ∏ k, c k)) (kerMid p J τ)
    have e := qd_exp H T hp
    --> e : ∀ (x : ℝ), 0 ≤ x → Qd τ (fun t => t ^ p * rexp (-x * t)) (2 * (2 * τ) ^ p * kerEps)
    have M (k) {g δ} := @qd_mul g δ τ _ (fun j => 2 * π * j / (2 * L k)) J (ha k)
    --> M : ∀ (k : Fin 3) {g : ℝ → ℝ} {δ : ℝ}, (∀ x ≥ 0, Qd τ (fun t => g t * rexp (-x * t)) δ) → ∀ x ≥ 0, Qd τ (fun t => (g t * ∑ j ∈ range J, a k j * rexp (-(2 * π * ↑j / (2 * L k)) ^ 2 * t)) * rexp (-x * t)) (↑J * 3 * δ)
    have C : |-∏ k, c k| ≤ 27 := by grw [abs_neg, abs_prod, Fin.prod_univ_three, ← a0, ← a0, ← a0, ha, ha, ha]; /-> ⊢ 3 * 3 * 3 ≤ 27 -/ norm_num
    have u : 0 < (π * J / kerL) ^ 2 * τ := by positivity
    have r := err_pos kerM u
    --> r : 0 < err kerM ((π * ↑J / ↑kerL) ^ 2 * τ)
    refine (Apx.near (g := fun t => t ^ p * (∏ k, f k t - ∏ k, c k))
      (f := fun t => t ^ p * (∏ k, ∑ j ∈ range J, a k j * exp (-(2 * π * j / (2 * L k)) ^ 2 * t) - ∏ k, c k))
      (ε := (2 * τ) ^ p * (2 * ((6 * J ^ 2) ^ 3 * err kerM ((π * J / kerL) ^ 2 * τ)))) T (by fun_prop) (fun t ht => ?_)
      ((M 2 (M 1 (M 0 e)) 0 le_rfl).lin (e 0 le_rfl) 1 (-∏ k, c k) (fun t => ?_) le_rfl)).congr
      (fun _ _ => rfl) (by simp only [mul_assoc]) ?_
    --> t : ℝ;  ht : t ∈ Set.Ioc τ (2 * τ)
    --> ⊢ |t ^ p * (∏ k, f k t - ∏ k, c k) - t ^ p * (∏ k, ∑ j ∈ range J, a k j * rexp (-(2 * π * ↑j / (2 * L k)) ^ 2 * t) - ∏ k, c k)| ≤ (2 * τ) ^ p * (2 * ((6 * ↑J ^ 2) ^ 3 * err kerM ((π * ↑J / ↑kerL) ^ 2 * τ)))
    · have t0 := T.trans ht.1
      --> t0 : 0 < t
      have J1 : (1 : ℝ) ≤ J := mod_cast J0
      grw [← mul_sub, sub_sub_sub_cancel_right, abs_mul, abs_pow, abs_of_pos t0,
        prod_err (B := 6 * J ^ 2) hm u one_pos le_rfl (fun k => ?_) fun k => (tr k J0 T ht.1.le).trans_eq (by ring_nf), ht.2]
      --> ⊢ (2 * τ) ^ p * ((6 * ↑J ^ 2) ^ 3 * err kerM ((π * ↑J / ↑kerL) ^ 2 * τ) * 1 ^ 3) ≤ …
      · rw [mul_comm _ (1 ^ 3)]; gcongr; /-> ⊢ 1 ^ 3 ≤ 2 -/ norm_num
      --> k : Fin 3  ⊢ |∑ j ∈ range J, a k j * rexp (-(2 * π * ↑j / (2 * L k)) ^ 2 * t)| ≤ 6 * ↑J ^ 2
      · grw [abs_sum_le_sum_abs, sum_le_card_nsmul _ _ (3 * 1) fun j _ => by
          --> j : ℕ;  x✝ : j ∈ range J  ⊢ |a k j * rexp (-(2 * π * ↑j / (2 * L k)) ^ 2 * t)| ≤ 3 * 1
          grw [abs_mul, ha, abs_exp, exp_le_one_iff.2 (by simp; /-> ⊢ 0 ≤ (2 * π * ↑j / (2 * L k)) ^ 2 * t -/ positivity)]]
        --> ⊢ #(range J) • (3 * 1) ≤ 6 * ↑J ^ 2
        simp; /-> ⊢ ↑J * 3 ≤ 6 * ↑J ^ 2 -/ nlinarith
    --> t : ℝ
    --> ⊢ t ^ p * (∏ k, ∑ j ∈ range J, a k j * rexp (-(2 * π * ↑j / (2 * L k)) ^ 2 * t) - ∏ k, c k) = 1 * ((((t ^ p * ∑ j ∈ range J, a 0 j * rexp (-(2 * π * ↑j / (2 * L 0)) ^ 2 * t)) * ∑ j ∈ range J, a 1 j * rexp (-(2 * π * ↑j / (2 * L 1)) ^ 2 * t)) * ∑ j ∈ range J, a 2 j * rexp (-(2 * π * ↑j / (2 * L 2)) ^ 2 * t)) * rexp (-0 * t)) + (-∏ k, c k) * (t ^ p * rexp (-0 * t))
    · simp only [Fin.prod_univ_three, neg_zero, zero_mul, exp_zero]; /-> ⊢ t ^ p * (((∑ j ∈ range J, …) * …) * … - c 0 * c 1 * c 2) = 1 * ((((t ^ p * ∑ j ∈ range J, a 0 j * rexp (-(2 * π * ↑j / (2 * L 0)) ^ 2 * t)) * ∑ j ∈ range J, a 1 j * rexp (-(2 * π * ↑j / (2 * L 1)) ^ 2 * t)) * ∑ j ∈ range J, a 2 j * rexp (-(2 * π * ↑j / (2 * L 2)) ^ 2 * t)) * 1) + -(c 0 * c 1 * c 2) * (t ^ p * 1) -/ ring
    --> ⊢ (2 * τ) ^ p * (2 * ((6 * ↑J ^ 2) ^ 3 * err kerM ((π * ↑J / ↑kerL) ^ 2 * τ))) + (|1| * (↑J * 3 * (↑J * 3 * (↑J * 3 * (2 * (2 * τ) ^ p * kerEps)))) + |(-∏ k, c k)| * (2 * (2 * τ) ^ p * kerEps)) ≤ kerMid p J τ
    · have : 0 ≤ kerEps := by linarith [H.2.2.1.2.2]
      grw [C, abs_one, kerMid, show kerRel = err kerM from rfl]; /-> ⊢ … + (1 * … + 27 * (2 * (2 * τ) ^ p * kerEps)) ≤ (2 * τ) ^ p * (54 * (↑J ^ 3 + 1) * kerEps + 2 * (6 * ↑J ^ 2) ^ 3 * err kerM ((π * ↑J / ↑kerL) ^ 2 * τ)) -/ linarith
  unfold kerFar
  --> ⊢ Apx (Set.Ioi (kerT 0)) … … (∑ s ∈ range kerS, kerMid p (kerJ s) (kerT s) + 216 * kerRel ((π / ↑kerL) ^ 2 * kerT kerS) * kerT kerS ^ p)
  generalize kerS = S
  --> S : ℕ
  --> ⊢ Apx (Set.Ioi (kerT 0)) … (∑ s ∈ range S, …) (∑ s ∈ range S, kerMid p (kerJ s) (kerT s) + 216 * kerRel ((π / ↑kerL) ^ 2 * kerT S) * kerT S ^ p)
  have T := kerT_pos S
  --> T : 0 < kerT S
  have : Apx (.Ioi (kerT S)) (fun t => t ^ p * (∏ k, f k t - ∏ k, c k) / t) 0 _ :=
    HasInt.zero.approx ((hasInt_inv_sq T).mul (kerT S ^ p / kerT S * (6 ^ 3 * err kerM ((π / kerL) ^ 2 * kerT S))))
      (by fun_prop) fun t (ht : _ < t) => by
      --> t : ℝ;  ht : kerT S < t
      --> ⊢ |t ^ p * (∏ k, f k t - ∏ k, c k) / t - 0| ≤ kerT S ^ p / kerT S * (6 ^ 3 * err kerM ((π / ↑kerL) ^ 2 * kerT S)) * (kerT S / t) ^ 2
      have t0 := T.trans ht
      --> t0 : 0 < t
      have : t ^ p / t ≤ kerT S ^ p / kerT S := by interval_cases p <;> simp [T.ne', t0.ne', inv_anti₀ T ht.le]
      grw [sub_zero, mul_div_right_comm, abs_mul, abs_of_pos (by positivity), this,
        far_prod (B := 6) (u := (π / kerL) ^ 2) hm (by positivity) T ht (fun k => by grw [← a0, ha]; /-> k : Fin 3  ⊢ 3 ≤ 6 -/ norm_num)
          fun k => by convert! tr k one_pos t0 le_rfl using 1 <;> norm_num [a0]]
      --> ⊢ kerT S ^ p / kerT S * (6 ^ 3 * err kerM ((π / ↑kerL) ^ 2 * kerT S) * (kerT S / t) ^ 2) ≤ …
      linarith
  --> this : Apx (Set.Ioi (kerT S)) (fun t => t ^ p * (∏ k, f k t - ∏ k, c k) / t) 0 (kerT S ^ p / kerT S * (6 ^ 3 * err kerM ((π / ↑kerL) ^ 2 * kerT S)) * kerT S)
  have j (S) : ∀ {v δ}, Apx (.Ioi (kerT S)) (fun t => t ^ p * (∏ k, f k t - ∏ k, c k) / t) v δ →
      Apx (.Ioi (kerT 0)) (fun t => t ^ p * (∏ k, f k t - ∏ k, c k) / t)
      (∑ s ∈ range S, ∑ q ∈ range kerQ, kerWt p s q * (∏ k, F k s q - ∏ k, c k) + v)
      (∑ s ∈ range S, kerMid p (kerJ s) (kerT s) + δ) := by
    induction S with
    --> T : 0 < kerT S
    --> this : Apx (Set.Ioi (kerT S)) … 0 (kerT S ^ p / kerT S * (6 ^ 3 * err kerM ((π / ↑kerL) ^ 2 * kerT S)) * kerT S)
    --> ⊢ ∀ {v δ : ℝ}, Apx (Set.Ioi (kerT 0)) … v δ → Apx (Set.Ioi (kerT 0)) … (∑ s ∈ range 0, … + v) (∑ s ∈ range 0, kerMid p (kerJ s) (kerT s) + δ)
    | zero => simp
    --> ih : ∀ {v δ : ℝ}, Apx (Set.Ioi (kerT S)) (fun t => t ^ p * (∏ k, f k t - ∏ k, c k) / t) v δ → Apx (Set.Ioi (kerT 0)) (fun t => t ^ p * (∏ k, f k t - ∏ k, c k) / t) (∑ s ∈ range S, ∑ q ∈ range kerQ, kerWt p s q * (∏ k, F k s q - ∏ k, c k) + v) (∑ s ∈ range S, kerMid p (kerJ s) (kerT s) + δ)
    --> ⊢ ∀ {v δ : ℝ}, Apx (Set.Ioi (kerT (S + 1))) … v δ → Apx (Set.Ioi (kerT 0)) … (∑ s ∈ range (S + 1), … + v) (∑ s ∈ range (S + 1), kerMid p (kerJ s) (kerT s) + δ)
    | succ S ih => exact fun h => by simpa only [sum_range_succ, add_assoc] using ih ((mid S).join (by unfold kerT; bound) h)
  exact (j S this).congr (fun _ _ => rfl) (add_zero _) (le_of_eq (by change _ = _ + _ * err _ _ * _; /-> ⊢ … + kerT S ^ p / kerT S * (6 ^ 3 * err kerM ((π / ↑kerL) ^ 2 * kerT S)) * kerT S = ∑ s ∈ range S, kerMid p (kerJ s) (kerT s) + 216 * err kerM ((π / ↑kerL) ^ 2 * kerT S) * kerT S ^ p -/ field))

end Cb.Ker
end
end

section -- Ker.Spec
/-! `kerG` and `kerF` approximate `G` and `logF`. -/

noncomputable section
namespace Cb.Ker
open Real Finset Numerics

theorem pheat_double {M : ℝ} (hM : 0 < M) (t x : ℝ) : pheat M t x = pheat (2 * M) t x + pheat (2 * M) t (x + M) := by
  obtain ht | ht := le_or_gt t 0
  --> ht : t ≤ 0
  · have this (x) : heat t x = 0 := by rw [heat_eq, heat_zero, sqrt_eq_zero'.2 ht]; /-> ⊢ 1 / (2 * √π * 0) * rexp (-(x ^ 2 / (4 * t))) = 0 -/ simp
    simp [pheat, this]
  --> ht : 0 < t
  have h := hasSum_pheat (mul_pos two_pos hM) ht
  --> h : ∀ (x : ℝ), HasSum (fun n => heat t (x + ↑n * (2 * M))) (pheat (2 * M) t x)
  exact (((Int.divModEquiv 2).symm.hasSum_iff.2 (hasSum_pheat hM ht x)).prod_fiberwise fun _ => hasSum_fintype _).unique
    (hsum ((h x).add (h (x + M))) (fun n => by simp; ring_nf) rfl)

theorem kerMix_eq (b : ℕ) (u v : ℝ) : kerMix b u v = u + (2 * kerZ b - 1) * v := by
  unfold kerMix kerZ; /-> ⊢ (if b = 0 then u + v else u - v) = u + ((2 * if b = 0 then 1 else 0) - 1) * v -/ split_ifs <;> ring

theorem theta_eq (b : ℕ) {L x y : ℕ} (hx : x < L) (hy : y < L) (t : ℝ) : theta (.code b) L t x y =
    kerMix b (pheat (2 * L) t (x - y + (y - x) : ℕ)) (pheat (2 * L) t (kerImage b L x y)) := by
  have e (a : ℕ) (c : ℤ) (h : a = c ∨ a = -c ∨ a = -c + 2 * L) : pheat (2 * L) t a = pheat (2 * L) t c := by
    have := pheat_add (2 * L) t (-c) 1
    --> this : pheat (2 * ↑L) t (-↑c + ↑1 * (2 * ↑L)) = pheat (2 * ↑L) t (-↑c)
    obtain h | h | h := h <;> rify at h <;> simp_all [pheat_neg]
  rw [e (x - y + _) (x - y) (by omega), e _ (if b < 2 then x - y + L else x + y + 1) (by unfold kerImage; /-> ⊢ (↑(if b < 2 then L - (x - y + (y - x)) else min (x + y + 1) (2 * L - (x + y + 1))) = if b < 2 then ↑x - ↑y + ↑L else ↑x + ↑y + 1) ∨ (↑(if b < 2 then L - (x - y + (y - x)) else min (x + y + 1) (2 * L - (x + y + 1))) = -if b < 2 then ↑x - ↑y + ↑L else ↑x + ↑y + 1) ∨ ↑(if b < 2 then L - (x - y + (y - x)) else min (x + y + 1) (2 * L - (x + y + 1))) = (-if b < 2 then ↑x - ↑y + ↑L else ↑x + ↑y + 1) + 2 * ↑L -/ split_ifs <;> omega)]
  --> ⊢ theta (BC.code b) L t x y = kerMix b (pheat (2 * ↑L) t ↑(↑x - ↑y)) (pheat (2 * ↑L) t ↑(if b < 2 then ↑x - ↑y + ↑L else ↑x + ↑y + 1))
  rcases b with _ | _ | b <;> simp [BC.code, theta, kerMix, pheat_double (dists hx hy).1]

theorem isPer_code (b : Fin 3 → ℕ) (a : ℝ) : (if ∀ k, BC.code (b k) = .per then a else 0) = (∏ k, kerZ (b k)) * a := by
  have this (b) : BC.code b = .per ↔ b = 0 := by grind [BC.code]
  simp [this, kerZ, prod_boole]

theorem kerGet_eq (n g A B C a b c) : kerGet n g A B C a b c = kerSum A B C a b c := by
  fun_induction kerGet <;> simp_all only [kerMemo, if_true, kerSum, kerHw] <;> congr! 2 <;> ring

variable (H : Ker.Num.facts)
include H

theorem kerG_spec {g : ℕ} (hg : g < geoCount) (x y : Fin 3 → ℕ) (hx : ∀ k, x k < geoLen g k) (hy : ∀ k, y k < geoLen g k) :
    |G (fun k => .code (geoBC g k)) (fun k => geoLen g k) x y - kerG g (x 0) (x 1) (x 2) (y 0) (y 1) (y 2)| ≤ 4e-25 := by
  have d (k) : x k - y k + (y k - x k) ≤ geoLen g k := by grind
  have e (k : Fin 3) : kerImage (geoBC g k) (geoLen g k) (x k) (y k) ≤ geoLen g k := by grind [kerImage]
  have d0 (k) : kerZ (x k - y k + (y k - x k)) = if x k = y k then 1 else 0 := if_congr (by omega) rfl rfl
  have e0 (k : Fin 3) : kerZ (kerImage (geoBC g k) (geoLen g k) (x k) (y k)) = 0 := if_neg (by grind [kerImage])
  have F (k : Fin 3) := fac_pheat (α := 1) (β := 2 * kerZ (geoBC g k) - 1) (γ := 0) (by linarith [H.2.1.2])
    (H.1 g hg k k.2) (d k) (e k) (by simp; grind) (by unfold kerZ; split_ifs <;> norm_num <;> grind) (by simp)
  have T := kerT_pos 0
  --> T : 0 < kerT 0
  let c : ℝ := if ∀ k : Fin 3, BC.code (geoBC g k) = .per then 1 / ∏ k : Fin 3, (geoLen g k : ℝ) else 0
  let z := ∏ k, kerZ (x k - y k + (y k - x k))
  have Z (a : ℝ) : (if x = y then a else 0) = z * a := by simp [z, d0, prod_boole, funext_iff]
  have i := hasInt_G (fun k => .code (geoBC g k)) hx hy
  --> i : HasInt (Set.Ioi 0) (fun t => (∏ k, theta (BC.code (geoBC g ↑k)) (geoLen g ↑k) t (x k) (y k) - if x = y then heat t 0 ^ 3 else 0) - if ∀ (k : Fin 3), BC.code (geoBC g ↑k) = BC.per then 1 / ∏ k, ↑(geoLen g ↑k) else 0) (G (fun k => BC.code (geoBC g ↑k)) (fun k => geoLen g ↑k) x y / (4 * π))
  generalize hf : (fun t : ℝ => (_ : ℝ) - (_ : ℝ)) = f at i
  --> f : ℝ → ℝ
  --> hf : (fun t => (∏ k, theta (BC.code (geoBC g ↑k)) (geoLen g ↑k) t (x k) (y k) - if x = y then heat t 0 ^ 3 else 0) - if ∀ (k : Fin 3), BC.code (geoBC g ↑k) = BC.per then 1 / ∏ k, ↑(geoLen g ↑k) else 0) = f
  --> i : HasInt (Set.Ioi 0) f (G (fun k => BC.code (geoBC g ↑k)) (fun k => geoLen g ↑k) x y / (4 * π))
  obtain ⟨u, j, b⟩ : Apx _ f (kerG g (x 0) (x 1) (x 2) (y 0) (y 1) (y 2) / (4 * π)) (4e-25 / 13) := by
    refine (Apx.join T.le (((apx_near H F le_rfl).add (hasInt_const T (-c)).apx).congr (fun t ht => ?_) rfl le_rfl)
      (((apx_far H F le_rfl).add ((hasInt_cube T).mul (-z)).apx).congr (fun t ht => ?_) rfl le_rfl)).congr
      (fun _ _ => rfl) ?v (by linarith [H.2.2.2.2.1.1])
    case v =>
      --> ⊢ 0 + kerT 0 * -c + (∑ s ∈ range kerS, ∑ q ∈ range kerQ, kerWt 1 s q * (∏ k, (1 * kerHeat (geoLen g ↑k) (x k - y k + (y k - x k)) s q + (2 * kerZ (geoBC g ↑k) - 1) * kerHeat (geoLen g ↑k) (kerImage (geoBC g ↑k) (geoLen g ↑k) (x k) (y k)) s q + 0) - ∏ k, ((1 + (2 * kerZ (geoBC g ↑k) - 1)) / (2 * ↑(geoLen g ↑k)) + 0)) + -z * (2 * kerT 0 * heat (kerT 0) 0 ^ 3)) = … / (4 * π)
      rw [eq_div_iff (by positivity)]
      --> ⊢ (0 + kerT 0 * -c + …) * (4 * π) = …
      simp only [Fin.forall_fin_succ] at d e e0
      --> d : x 0 - y 0 + (y 0 - x 0) ≤ geoLen g ↑0 ∧ x (Fin.succ 0) - y (Fin.succ 0) + (y (Fin.succ 0) - x (Fin.succ 0)) ≤ geoLen g ↑(Fin.succ 0) ∧ x (Fin.succ 0).succ - y (Fin.succ 0).succ + (y (Fin.succ 0).succ - x (Fin.succ 0).succ) ≤ geoLen g ↑(Fin.succ 0).succ ∧ ∀ (i : Fin 0), x i.succ.succ.succ - y i.succ.succ.succ + (y i.succ.succ.succ - x i.succ.succ.succ) ≤ geoLen g ↑i.succ.succ.succ
      dsimp at d e e0
      --> d : x 0 - y 0 + (y 0 - x 0) ≤ geoLen g 0 ∧ x 1 - y 1 + (y 1 - x 1) ≤ geoLen g 1 ∧ x 2 - y 2 + (y 2 - x 2) ≤ geoLen g 2 ∧ ∀ (i : Fin 0), … ≤ geoLen g (↑i + 1 + 1 + 1)
      --> e : kerImage (geoBC g 0) (geoLen g 0) (x 0) (y 0) ≤ geoLen g 0 ∧ kerImage (geoBC g 1) (geoLen g 1) (x 1) (y 1) ≤ geoLen g 1 ∧ kerImage (geoBC g 2) (geoLen g 2) (x 2) (y 2) ≤ geoLen g 2 ∧ ∀ (i : Fin 0), kerImage (geoBC g (↑i + 1 + 1 + 1)) (geoLen g (↑i + 1 + 1 + 1)) (x i.succ.succ.succ) (y i.succ.succ.succ) ≤ geoLen g (↑i + 1 + 1 + 1)
      --> e0 : kerZ (kerImage (geoBC g 0) (geoLen g 0) (x 0) (y 0)) = 0 ∧ kerZ (kerImage (geoBC g 1) (geoLen g 1) (x 1) (y 1)) = 0 ∧ kerZ (kerImage (geoBC g 2) (geoLen g 2) (x 2) (y 2)) = 0 ∧ ∀ (i : Fin 0), kerZ (kerImage (geoBC g (↑i + 1 + 1 + 1)) (geoLen g (↑i + 1 + 1 + 1)) (x i.succ.succ.succ) (y i.succ.succ.succ)) = 0
      simp only [kerG, kerMix_eq, kerP, kerGet_eq, kerSum, kerHw, kerTot, d, e, e0, and_self, if_true, c, z, isPer_code, Fin.prod_univ_three,
        ← sum_product', kerH_eq]
      generalize range kerS ×ˢ range kerQ = S
      --> S : Finset (ℕ × ℕ)  ⊢ (long)
      induction S using Finset.cons_induction with
      | empty => dsimp; ring
      --> i : ℕ × ℕ;  h✝ : i ∉ S  ⊢ (long)
      | cons i S _ ih => simp only [sum_cons]; dsimp at ih ⊢; linear_combination ih
    --> t : ℝ;  ht : t ∈ Set.Ioc 0 (kerT 0)
    --> ⊢ t ^ 1 * (∏ k, (1 * pheat (2 * ↑(geoLen g ↑k)) t ↑(x k - y k + (y k - x k)) + (2 * kerZ (geoBC g ↑k) - 1) * pheat (2 * ↑(geoLen g ↑k)) t ↑(kerImage (geoBC g ↑k) (geoLen g ↑k) (x k) (y k)) + 0) - ∏ k, ((1 * kerZ (x k - y k + (y k - x k)) + (2 * kerZ (geoBC g ↑k) - 1) * kerZ (kerImage (geoBC g ↑k) (geoLen g ↑k) (x k) (y k))) * heat t 0 + 0)) / t + -c = f t
    all_goals
      have : 0 < t := by grind
      simp only [← hf, c, Z, z, e0, isPer_code, theta_eq _ (hx _) (hy _), kerMix_eq, Fin.prod_univ_three, pow_one,
        mul_div_cancel_left₀ _ this.ne']
      ring
  --> u : ℝ;  j : HasInt (Set.Ioi 0) f u
  --> b : |u - kerG g (x 0) (x 1) (x 2) (y 0) (y 1) (y 2) / (4 * π)| ≤ 4e-25 / 13
  rw [← j.2, i.2, ← sub_div, abs_div, abs_of_pos (a := 4 * π) (by positivity), div_le_iff₀ (by positivity)] at b
  --> b : |G (fun k => BC.code (geoBC g ↑k)) (fun k => geoLen g ↑k) x y - …| ≤ 4e-25 / 13 * (4 * π)
  linarith [pi_lt_d2]

theorem kerI_spec (b L : Fin 3 → ℕ) (hL : ∀ k, 0 < L k ∧ L k ≤ kerL ∧ 0 < kerUse (L k)) :
    Apx (.Ioi 0) (fun t => (∏ k, Theta (.code (b k)) (L k) t - ∏ k, Theta0 (.code (b k)) (L k) t
      - (∏ k, kerZ (b k) - ∏ k, kerWall (b k)) * if kerT 0 < t then 1 else 0) / t)
      (kerI (b 0) (b 1) (b 2) (L 0) (L 1) (L 2)) 2e-22 := by
  have F (k) : Fac (Theta (.code (b k)) (L k)) (kerTheta (b k) (L k)) (kerZ (b k)) (L k) (kerWall (b k)) := by
    have l := (hL k).1
    --> l : 0 < L k
    have := fac_pheat (α := L k) (β := L k * kerSgn (b k)) (γ := kerWall (b k)) (by linarith [H.2.1.2]) (hL k) l.le le_rfl
      (by simp) (by unfold kerSgn; split_ifs <;> simp) (by unfold kerWall; /-> ⊢ |if b k < 2 then 0 else -1 / 2| ≤ 1 -/ split_ifs <;> norm_num)
    --> this : Fac (fun t => ↑(L k) * pheat (2 * ↑(L k)) t ↑0 + ↑(L k) * kerSgn (b k) * pheat (2 * ↑(L k)) t ↑(L k) + kerWall (b k)) (fun s q => ↑(L k) * kerHeat (L k) 0 s q + ↑(L k) * kerSgn (b k) * kerHeat (L k) (L k) s q + kerWall (b k)) ((↑(L k) + ↑(L k) * kerSgn (b k)) / (2 * ↑(L k)) + kerWall (b k)) (↑(L k) * kerZ 0 + ↑(L k) * kerSgn (b k) * kerZ (L k)) (kerWall (b k))
    convert! this using 2 <;> rcases b k with _ | _ | b <;>
      simp [BC.code, Theta, kerSgn, kerWall, kerZ, l.ne', pheat_double (Nat.cast_pos.2 l)] <;> field
  have e (b L t) : Theta0 (.code b) L t = L * heat t 0 + kerWall b := by
    rcases b with _ | _ | b <;> simp [Theta0, BC.code, kerWall]; /-> ⊢ ↑L * heat t 0 - 2⁻¹ = ↑L * heat t 0 + -1 / 2 -/ ring
  have T := kerT_pos 0
  --> T : 0 < kerT 0
  have P (n : ℕ) (hn : 0 < n := by decide) : HasInt (.Ioi (kerT 0)) (fun t => heat t 0 ^ n / t) (2 / n * kerH ^ n) := by
    have e {t} (h : 0 < t) : 1 / (2 * √π) ^ n * √t ^ (-(n + 2 : ℕ) : ℤ) = heat t 0 ^ n / t := by
      rw [zpow_neg, zpow_natCast, pow_add, sq_sqrt h.le, heat_zero, div_pow, mul_pow (2 * _)]; /-> ⊢ 1 / (2 * √π) ^ n * (√t ^ n * t)⁻¹ = 1 ^ n / ((2 * √π) ^ n * √t ^ n) / t -/ ring
    refine ((hasInt_zpow T _ (by omega)).mul _).congr (fun t ht => e (T.trans ht)) ?_
    --> ⊢ 1 / (2 * √π) ^ n * (-(√(kerT 0) ^ (-↑(n + 2)) * kerT 0) / (↑(-↑(n + 2)) / 2 + 1)) = 2 / ↑n * kerH ^ n
    rw [← mul_div_assoc, mul_neg, ← mul_assoc, e T, kerH_eq, div_mul_cancel₀ _ T.ne']; push_cast; /-> ⊢ -heat (kerT 0) 0 ^ n / (-(↑n + 2) / 2 + 1) = 2 / ↑n * heat (kerT 0) 0 ^ n -/ ring
  have i := ((((P 3).mul (L 0 * L 1 * L 2)).add
    ((P 2).mul (kerWall (b 0) * L 1 * L 2 + kerWall (b 1) * L 0 * L 2 + kerWall (b 2) * L 0 * L 1))).add
    ((P 1).mul (L 0 * kerWall (b 1) * kerWall (b 2) + kerWall (b 0) * (L 1 * kerWall (b 2) + L 2 * kerWall (b 1))))).mul (-1)
  refine (Apx.join T.le ((apx_near H F zero_le_one).congr (fun t ht => by simp [e, ht.2.not_gt]) rfl le_rfl)
    (((apx_far H F zero_le_one).add i.apx).congr (fun t (ht : _ < t) => ?_) rfl le_rfl)).congr
    (fun _ _ => rfl) ?_ (by linarith [H.2.2.2.2.1.2])
  --> t : ℝ;  ht : kerT 0 < t
  --> ⊢ t ^ 0 * (∏ k, Theta (BC.code (b k)) (L k) t - ∏ k, kerZ (b k)) / t + -1 * (↑(L 0) * ↑(L 1) * ↑(L 2) * (heat t 0 ^ 3 / t) + (kerWall (b 0) * ↑(L 1) * ↑(L 2) + kerWall (b 1) * ↑(L 0) * ↑(L 2) + kerWall (b 2) * ↑(L 0) * ↑(L 1)) * (heat t 0 ^ 2 / t) + (↑(L 0) * kerWall (b 1) * kerWall (b 2) + kerWall (b 0) * (↑(L 1) * kerWall (b 2) + ↑(L 2) * kerWall (b 1))) * (heat t 0 ^ 1 / t)) = …
  · simp only [e, if_pos ht, Fin.prod_univ_three]; ring
  · simp only [kerI, Fin.prod_univ_three]; ring

theorem kerF_spec {g : ℕ} (hg : g < geoCount) : |logF (fun k => .code (geoBC g k)) (fun k => geoLen g k) - kerF g| ≤ 1e-21 := by
  have I (b L : Fin 3 → ℕ) (h : ∀ k, 0 < L k ∧ L k ≤ 2 := by decide) := kerI_spec H b L fun k => (h k).imp id fun h => ⟨h.trans H.2.1.1, by unfold kerUse; /-> b L : Fin 3 → ℕ;  h✝ : ∀ (k : Fin 3), 0 < L k ∧ L k ≤ 2;  k : Fin 3;  h : L k ≤ 2  ⊢ 0 < 3 - L k + ∑ p ∈ range (3 * geoCount), if geoLen (p / 3) (p % 3) = L k then 1 else 0 -/ omega⟩
  --> I : ∀ (b L : Fin 3 → ℕ), autoParam (∀ (k : Fin 3), 0 < L k ∧ L k ≤ 2) kerF_spec._auto_1_1 → Apx (Set.Ioi 0) (fun t => (∏ k, Theta (BC.code (b k)) (L k) t - ∏ k, Theta0 (BC.code (b k)) (L k) t - (∏ k, kerZ (b k) - ∏ k, kerWall (b k)) * if kerT 0 < t then 1 else 0) / t) (kerI (b 0) (b 1) (b 2) (L 0) (L 1) (L 2)) 2e-22
  have C (b : Fin 3 → ℕ) : ∏ k, kerZ (b k) - ∏ k, kerWall (b k) = cinf fun k => .code (b k) := by
    simp only [cinf, Fin.prod_univ_three, Fin.forall_fin_succ, Fin.succ_zero_eq_one, Fin.succ_one_eq_two, IsEmpty.forall_iff]
    --> ⊢ kerZ (b 0) * kerZ (b 1) * kerZ (b 2) - kerWall (b 0) * kerWall (b 1) * kerWall (b 2) = if BC.code (b 0) = BC.per ∧ BC.code (b 1) = BC.per ∧ BC.code (b 2) = BC.per ∧ True then 1 else if BC.code (b 0) = BC.dir ∧ BC.code (b 1) = BC.dir ∧ BC.code (b 2) = BC.dir ∧ True then 1 / 8 else 0
    obtain ⟨x, y, z, h⟩ : ∃ x y z, b 0 = x ∧ b 1 = y ∧ b 2 = z := by simp
    simp only [h]
    --> ⊢ kerZ x * kerZ y * kerZ z - kerWall x * kerWall y * kerWall z = if BC.code x = BC.per ∧ BC.code y = BC.per ∧ BC.code z = BC.per ∧ True then 1 else if BC.code x = BC.dir ∧ BC.code y = BC.dir ∧ BC.code z = BC.dir ∧ True then 1 / 8 else 0
    rcases x with _ | _ | _ <;> rcases y with _ | _ | _ <;> rcases z with _ | _ | _ <;> simp [kerZ, kerWall, BC.code]
    --> h : b 0 = n✝² + 1 + 1 ∧ b 1 = n✝¹ + 1 + 1 ∧ b 2 = n✝ + 1 + 1  ⊢ -(-1 / 2 * (-1 / 2) * (-1 / 2)) = 8⁻¹
    norm_num
  have l (b) : |-cinf b| ≤ 1 := by unfold cinf; /-> ⊢ |(-if ∀ (k : Fin 3), b k = BC.per then 1 else if ∀ (k : Fin 3), b k = BC.dir then 1 / 8 else 0)| ≤ 1 -/ split_ifs <;> norm_num
  obtain ⟨u, i, a⟩ := (kerI_spec H (geoBC g ·) _ fun k => H.1 g hg k k.2).add
    ((((I ![0, 0, 0] ![1, 2, 2]).add ((I ![0, 0, 2] ![1, 2, 1]).mul (-4))).add ((I ![0, 2, 2] ![1, 1, 1]).mul 4)).mul
      (-cinf fun k => .code (geoBC g k)))
  --> u : ℝ
  rw [C] at i
  grw [l] at a
  rw [logF, (i.congr (fun t _ => ?_) rfl).2, isPer_code]
  --> ⊢ |u / 2 + (∏ k, kerZ (geoBC g ↑k)) * (log ((∏ k, ↑(geoLen g ↑k)) / 3) / 2) - kerF g| ≤ 1e-21
  · simp only [kerF, prod_range, C, kerGamma]
    --> ⊢ |… - (kerI (geoBC g 0) (geoBC g 1) (geoBC g 2) (geoLen g 0) (geoLen g 1) (geoLen g 2) - (cinf fun k => BC.code (geoBC g ↑k)) * (kerI 0 0 0 1 2 2 - 4 * kerI 0 0 2 1 2 1 + 4 * kerI 0 2 2 1 1 1) + (∏ k, kerZ (geoBC g ↑k)) * log ((∏ k, ↑(geoLen g ↑k)) / 3)) / 2| ≤ 1e-21
    norm_num [abs_le, Matrix.cons_val_two] at a ⊢
    constructor <;> linarith
  --> t : ℝ;  x✝ : t ∈ Set.Ioi 0  ⊢ (long)
  · generalize ite (kerT 0 < t) (1 : ℝ) 0 = z
    --> z : ℝ  ⊢ (long)
    simp [Fin.prod_univ_three, show BC.code 0 = .per from rfl, show BC.code 2 = .dir from rfl, Theta.eq_1, Theta.eq_3, Theta0, kerZ, kerWall]
    ring

end Cb.Ker
end
end

section -- Ker.Modes
noncomputable section
namespace Cb.Ker
open Real Set

theorem hsum_drop {ι : Type} {f : ι → ℝ} {s : ℝ} (P : Prop) [Decidable P] (a : ι) (h : HasSum f s) :
    HasSum (fun i : {i | ¬(P ∧ i = a)} => f i) (s - if P then f a else 0) := by
  classical
  refine hsum ((hasSum_subtype_iff_of_support_subset (s := {i | ¬(P ∧ i = a)}) ?_).2
    (h.sub (hasSum_ite_eq a _))) ?_ rfl <;> aesop (add simp subset_def)

theorem lateral_modes (b1 b2 : BC) {L1 L2 : ℕ} (h1 : 0 < L1) (h2 : 0 < L2) :
    ∃ (ι : Type) (_ : Countable ι) (k : ι → ℝ) (f : ι → ℕ → ℕ → ℝ), (∀ i, 0 < k i) ∧ (∀ i x y, |f i x y| ≤ 2 * 2) ∧
      (∀ t > 0, HasSum (fun i => exp (-k i ^ 2 * t)) (Theta b1 L1 t * Theta b2 L2 t - isPer b1 * isPer b2)) ∧
      ∀ x1 x2 y1 y2, ∀ t > 0, HasSum (fun i => f i x1 x2 * f i y1 y2 / (L1 * L2) * exp (-k i ^ 2 * t))
        (theta b1 L1 t x1 y1 * theta b2 L2 t x2 y2 - isPer b1 / L1 * (isPer b2 / L2)) := by
  obtain ⟨k, f, s, b, z, o⟩ := axis_modes b1 h1
  --> k : ℤ → ℝ;  f : ℝ → ℕ → ℝ
  --> s : ∀ t > 0, HasSum (fun j => rexp (-k j ^ 2 * t)) (Theta b1 L1 t) ∧ ∀ (x y : ℕ), HasSum (fun j => f (k j) x * f (k j) y / ↑L1 * rexp (-k j ^ 2 * t)) (theta b1 L1 t x y)
  --> b : ∀ (j : ℝ) (x : ℕ), |f j x| ≤ 2;  z : ∀ (j : ℤ), k j = 0 ↔ b1 = BC.per ∧ j = 0
  --> o : b1 = BC.per → ∀ (x : ℕ), f 0 x = 1
  obtain ⟨l, g, s', b', z', o'⟩ := axis_modes b2 h2
  --> l : ℤ → ℝ;  g : ℝ → ℕ → ℝ
  --> s' : ∀ t > 0, HasSum (fun j => rexp (-l j ^ 2 * t)) (Theta b2 L2 t) ∧ ∀ (x y : ℕ), HasSum (fun j => g (l j) x * g (l j) y / ↑L2 * rexp (-l j ^ 2 * t)) (theta b2 L2 t x y)
  --> b' : ∀ (j : ℝ) (x : ℕ), |g j x| ≤ 2;  z' : ∀ (j : ℤ), l j = 0 ↔ b2 = BC.per ∧ j = 0
  --> o' : b2 = BC.per → ∀ (x : ℕ), g 0 x = 1
  have e (a b t : ℝ) : exp (-√(a ^ 2 + b ^ 2) ^ 2 * t) = exp (-a ^ 2 * t) * exp (-b ^ 2 * t) := by
    rw [sq_sqrt (by positivity), ← exp_add]; /-> ⊢ rexp (-(a ^ 2 + b ^ 2) * t) = rexp (-a ^ 2 * t + -b ^ 2 * t) -/ ring_nf
  refine ⟨{i : ℤ × ℤ | ¬((b1 = .per ∧ b2 = .per) ∧ i = 0)}, inferInstance, fun i => √(k i.1.1 ^ 2 + l i.1.2 ^ 2),
    fun i x y => f (k i.1.1) x * g (l i.1.2) y, fun ⟨⟨i, j⟩, h⟩ => ?_, fun i x y => by grw [abs_mul, b, b'],
    fun t ht => hsum (hsum_drop _ _ (hsum_mul (s t ht).1 (s' t ht).1)) (fun i => by rw [e]) ?_,
    fun x1 x2 y1 y2 t ht => hsum (hsum_drop _ _ (hsum_mul ((s t ht).2 x1 y1) ((s' t ht).2 x2 y2)))
      (fun i => by rw [e]; ring) ?_⟩
  --> x✝ : ↑{i | ¬((b1 = BC.per ∧ b2 = BC.per) ∧ i = 0)};  i j : ℤ
  --> h : (i, j) ∈ {i | ¬((b1 = BC.per ∧ b2 = BC.per) ∧ i = 0)}
  --> ⊢ 0 < (fun i => √(k (↑i).1 ^ 2 + l (↑i).2 ^ 2)) ⟨(i, j), h⟩
  · obtain h | h : k i ≠ 0 ∨ l j ≠ 0 := by simp [z, z'] at h ⊢; /-> h : b1 = BC.per → b2 = BC.per → i = 0 → ¬j = 0  ⊢ (b1 = BC.per → ¬i = 0) ∨ (b2 = BC.per → ¬j = 0) -/ tauto
    --> ⊢ 0 < (fun i => √(k (↑i).1 ^ 2 + l (↑i).2 ^ 2)) ⟨(i, j), h✝⟩
    all_goals positivity
  --> t : ℝ;  ht : t > 0
  --> ⊢ (Theta b1 L1 t * Theta b2 L2 t - if b1 = BC.per ∧ b2 = BC.per then rexp (-k 0.1 ^ 2 * t) * rexp (-l 0.2 ^ 2 * t) else 0) = Theta b1 L1 t * Theta b2 L2 t - isPer b1 * isPer b2
  all_goals
    split_ifs with h
    · simp [isPer, h, (z 0).2, (z' 0).2, o, o']
    · obtain h | h := not_and_or.1 h <;> simp [isPer, h]

theorem Asy.damp {f g p : ℝ → ℝ} {c d : ℝ} (a : Asy f g c d (-2)) (h : ∀ σ, Big σ p 1) :
    HasInt (Ioi 0) (fun t => (f t - c) * p t) (∫ t in Ioi 0, (f t - c) * p t) :=
  ((((a.f0.congr fun _ => rfl).add a.g0).sub ((Big.const _ c).congr fun _ => rfl)).mul (h _)).congr.hasInt (a.f1.mul (h _))

theorem Asy.sub {f g : ℝ → ℝ} {c d : ℝ} {n : ℤ} (a : Asy f g c d n) (σ) (k : ℤ) (h : 0 ≤ k ∧ k ≤ 4 + n := by decide) :
    Big σ (fun t => f t - g t) k := by
  cases σ
  --> ⊢ Big false (fun t => f t - g t) k
  · exact (((a.f1.congr fun _ => rfl).sub (a.g1.congr fun _ => rfl)).add (.const _ (c - d))).congr (l := h.1)
  --> ⊢ Big true (fun t => f t - g t) k
  · exact a.f0.congr (l := h.2)

theorem modeExpansion : ModeExpansion := by
  intro b1 b2 L1 L2 h1 h2
  --> b1 b2 : BC;  L1 L2 : ℕ;  h1 : 0 < L1;  h2 : 0 < L2  ⊢ (long)
  obtain ⟨ι, _, k, f, hk, hf, hQ, hP⟩ := lateral_modes b1 b2 h1 h2
  --> ι : Type;  w✝ : Countable ι;  k : ι → ℝ;  f : ι → ℕ → ℕ → ℝ;  hk : ∀ (i : ι), 0 < k i
  --> hf : ∀ (i : ι) (x y : ℕ), |f i x y| ≤ 2 * 2
  --> hQ : ∀ t > 0, HasSum (fun i => rexp (-k i ^ 2 * t)) (Theta b1 L1 t * Theta b2 L2 t - isPer b1 * isPer b2)
  --> hP : ∀ (x1 x2 y1 y2 : ℕ), ∀ t > 0, HasSum (fun i => f i x1 x2 * f i y1 y2 / (↑L1 * ↑L2) * rexp (-k i ^ 2 * t)) (theta b1 L1 t x1 y1 * theta b2 L2 t x2 y2 - isPer b1 / ↑L1 * (isPer b2 / ↑L2))
  --> ⊢ (long)
  have A := (asy_Theta b1 h1).mul (asy_Theta b2 h2)
  --> A : Asy (fun t => Theta b1 L1 t * Theta b2 L2 t) (fun t => Theta0 b1 L1 t * Theta0 b2 L2 t) (isPer b1 * isPer b2) (wall b1 * wall b2) (-1 + -1)
  --> ⊢ (long)
  obtain ⟨e, he⟩ := (((Big.heat0 _).mul A.f0).div).int (fun _ _ => rfl) (fun _ _ => rfl) ((Big.heat0 _).mul (A.sub _ 0)).div
  --> e : ℝ
  --> he : HasInt (Ioi 0) (fun t => heat t 0 * (Theta b1 L1 t * Theta b2 L2 t - Theta0 b1 L1 t * Theta0 b2 L2 t) / t) e
  --> ⊢ (long)
  obtain ⟨c, hc⟩ := A.frullani
  --> c : ℝ
  --> hc : ∀ M ≥ 1, HasInt (Ioi 0) (fun t => (Theta b1 L1 (t / M ^ 2) * Theta b2 L2 (t / M ^ 2) - Theta0 b1 L1 (t / M ^ 2) * Theta0 b2 L2 (t / M ^ 2) - (isPer b1 * isPer b2 - wall b1 * wall b2) * if 1 < t then 1 else 0) / t) (c - 2 * (isPer b1 * isPer b2 - wall b1 * wall b2) * log M)
  --> ⊢ (long)
  obtain ⟨K, hK⟩ := frullani_pheat
  --> K : ℝ
  --> hK : ∀ M ≥ 1, HasInt (Ioi 0) (fun t => (M * pheat M t 0 - M * heat t 0 - if 1 < t then 1 else 0) / t) (K - 2 * log M)
  --> ⊢ (long)
  have Z (a : ℝ) : (if b1 = .per ∧ b2 = .per then a else 0) = isPer b1 * isPer b2 * a := by
    cases b1 <;> simp [isPer]
  have Z' (bc : BC) (a : ℝ) : (if ∀ k, ![bc, b1, b2] k = .per then a else 0) = isPer bc * (isPer b1 * isPer b2 * a) := by
    rw [← Z]; /-> ⊢ … = isPer bc * if b1 = BC.per ∧ b2 = BC.per then a else 0 -/ cases bc <;> simp [isPer, Fin.forall_fin_succ]
  refine ⟨ι, k, fun i x y => √(2 * π / (L1 * L2) / k i) * f i x y, fun x1 x2 y1 y2 => 4 * π * ∫ t in Ioi 0, heat t 0 *
    (theta b1 L1 t x1 y1 * theta b2 L2 t x2 y2 - isPer b1 / L1 * (isPer b2 / L2)
      - (if x1 = y1 then 1 else 0) * (if x2 = y2 then 1 else 0) * heat t 0 ^ 2), e / 2,
    ((isPer b1 * isPer b2 - wall b1 * wall b2) * K - c) / 4 - isPer b1 * isPer b2 * log (2 * L1 * L2 / 3) / 2, hk,
    fun bc L hL hb => ⟨?_, fun x hx y hy x1 hx1 y1 hy1 x2 hx2 y2 hy2 => ?_⟩⟩
  --> bc : BC;  L : ℕ;  hL : 0 < L;  hb : b1 = BC.per ∧ b2 = BC.per → bc ≠ BC.anti
  --> ⊢ HasSum (fun i => oscF bc L (k i)) ((logF ![bc, b1, b2] ![L, L1, L2] - ↑L * (e / 2) - if bc = BC.dir then ((isPer b1 * isPer b2 - wall b1 * wall b2) * K - c) / 4 - isPer b1 * isPer b2 * log (2 * ↑L1 * ↑L2 / 3) / 2 else 0) - if b1 = BC.per ∧ b2 = BC.per then log (↑L1 * ↑L2 / (3 * ↑L)) / 2 else 0)
  all_goals replace hb (h : bc = .anti) : isPer b1 * isPer b2 = 0 := by rw [← mul_one (_ * _), ← Z, if_neg (hb · h)]
  --> hb : bc = BC.anti → isPer b1 * isPer b2 = 0
  · have i := A.damp fun σ => ((asy_Theta bc hL).sub σ 3).div
    --> i : HasInt (Ioi 0) (fun t => (Theta b1 L1 t * Theta b2 L2 t - isPer b1 * isPer b2) * ((Theta bc L t - Theta0 bc L t) / t)) (∫ (t : ℝ) in Ioi 0, (Theta b1 L1 t * Theta b2 L2 t - isPer b1 * isPer b2) * ((Theta bc L t - Theta0 bc L t) / t))
    refine hsum ((hasSum_modes (a := 1) hQ (by simpa using hQ) (fun _ => le_refl |1|) i
      fun i => hasInt_oscF bc (hk i) hL).div_const 2) (by simp) ?_
    --> ⊢ (∫ (t : ℝ) in Ioi 0, (Theta b1 L1 t * Theta b2 L2 t - isPer b1 * isPer b2) * ((Theta bc L t - Theta0 bc L t) / t)) / 2 = … - …
    have l : (1 : ℝ) ≤ L := mod_cast hL
    have C : cinf ![bc, b1, b2] = isPer bc * (isPer b1 * isPer b2) - wall bc * (wall b1 * wall b2) := by
      cases bc <;> cases b1 <;> cases b2 <;> norm_num +decide [cinf, isPer, wall]
    rw [eq_comm, logF, Z', (((((i.add (he.mul L)).add ((hc 1 le_rfl).mul (wall bc))).sub ((hK 1 le_rfl).mul (cinf ![bc, b1, b2]))).add
      ((((hK L l).mul (isPer bc)).sub ((hK (2 * L) (by linarith)).mul (wall bc))).mul (isPer b1 * isPer b2))).congr
      (fun t _ => ?_) rfl).2, Z]
    all_goals
      rw [C]
      generalize isPer b1 * isPer b2 = z, wall b1 * wall b2 = w at hb ⊢
      cases bc <;> simp [-mul_ite, isPer, wall, hb, Fin.prod_univ_three, log_mul, log_div, hL.ne', h1.ne', h2.ne',
        Theta.eq_1, Theta.eq_2, Theta.eq_3, Theta0] <;> ring
  --> x : ℕ;  hx : x < L;  y : ℕ;  hy : y < L;  x1 : ℕ;  hx1 : x1 < L1;  y1 : ℕ;  hy1 : y1 < L1;  x2 : ℕ
  --> hx2 : x2 < L2;  y2 : ℕ;  hy2 : y2 < L2;  hb : bc = BC.anti → isPer b1 * isPer b2 = 0  ⊢ (long)
  · have a := asy_theta b1 hx1 hy1
    --> a : Asy (fun x => theta b1 L1 x x1 y1) (fun t => (if x1 = y1 then 1 else 0) * heat t 0) (isPer b1 / ↑L1) 0 (-1)
    --> ⊢ (long)
    have b := asy_theta b2 hx2 hy2
    --> b : Asy (fun x => theta b2 L2 x x2 y2) (fun t => (if x2 = y2 then 1 else 0) * heat t 0) (isPer b2 / ↑L2) 0 (-1)
    --> ⊢ (long)
    refine hsum ((hasSum_modes (C := 2 * 2 * (2 * 2) / |(L1 * L2 : ℝ)|) hQ (hP x1 x2 y1 y2)
      (fun i => by grw [abs_div, abs_mul, hf, hf]) (A.damp fun σ => (asy_theta bc hx hy).sub σ 1)
      fun i => hasInt_oscG bc (hk i) hx hy).mul_left (4 * π)) (fun i => ?_) ?_
    --> i : ι
    --> ⊢ 4 * π * (f i x1 x2 * f i y1 y2 / (↑L1 * ↑L2) * (oscG bc L (k i) x y / (2 * k i))) = (fun i x y => √(2 * π / (↑L1 * ↑L2) / k i) * f i x y) i x1 x2 * (fun i x y => √(2 * π / (↑L1 * ↑L2) / k i) * f i x y) i y1 y2 * oscG bc L (k i) x y
    · have := hk i
      --> this : 0 < k i
      rw [mul_mul_mul_comm √_, mul_self_sqrt (by positivity)]; /-> ⊢ … = 2 * π / (↑L1 * ↑L2) / k i * (f i x1 x2 * f i y1 y2) * oscG bc L (k i) x y -/ ring
    have z : HasInt (Ioi 0) (fun t => isPer b1 * isPer b2 * (theta bc L t x y - isPer bc / L))
        (isPer b1 * isPer b2 * zeroG bc L x y) := by
      by_cases h : bc = .anti
      --> h : bc = BC.anti
      · simpa [hb h] using .zero
      --> h : ¬bc = BC.anti
      · exact (hasInt_zeroG h hx hy).mul _
    beta_reduce
    generalize hD : (fun t => heat t 0 * _) = D
    --> D : ℝ → ℝ
    --> hD : (fun t => heat t 0 * (theta b1 L1 t x1 y1 * theta b2 L2 t x2 y2 - isPer b1 / ↑L1 * (isPer b2 / ↑L2) - ((if x1 = y1 then 1 else 0) * if x2 = y2 then 1 else 0) * heat t 0 ^ 2)) = D
    --> ⊢ 4 * π * ∫ (t : ℝ) in Ioi 0, (theta b1 L1 t x1 y1 * theta b2 L2 t x2 y2 - isPer b1 / ↑L1 * (isPer b2 / ↑L2)) * (theta bc L t x y - (if x = y then 1 else 0) * heat t 0) = (G ![bc, b1, b2] ![L, L1, L2] ![x, x1, x2] ![y, y1, y2] - if x = y then 4 * π * MeasureTheory.integral (MeasureTheory.volume.restrict (Ioi 0)) D else 0) - if b1 = BC.per ∧ b2 = BC.per then 4 * π / (↑L1 * ↑L2) * zeroG bc L x y else 0
    have d : HasInt (Ioi 0) D (MeasureTheory.integral (MeasureTheory.volume.restrict (Ioi 0)) D) := hD ▸ Big.hasInt
      ((Big.heat0 _).mul (((a.mul b).sub _ 0).sub (.const _ (isPer b1 / L1 * (isPer b2 / L2))))).congr
      ((Big.heat0 _).mul (((a.mul b).f1.congr fun _ => rfl).sub (a.g1.mul b.g1))).congr
    rw [Z, ((((hasInt_G ![bc, b1, b2] (L := ![L, L1, L2]) (x := ![x, x1, x2]) (y := ![y, y1, y2])
      (fun k => by fin_cases k <;> assumption) fun k => by fin_cases k <;> assumption).sub
      (d.mul (if x = y then 1 else 0))).sub (z.mul (1 / (L1 * L2)))).congr (fun t _ => ?_) rfl).2]
    --> ⊢ 4 * π * (… / (4 * π) - (if x = y then 1 else 0) * … - 1 / (↑L1 * ↑L2) * (isPer b1 * isPer b2 * zeroG bc L x y)) = (G ![bc, b1, b2] ![L, L1, L2] ![x, x1, x2] ![y, y1, y2] - if x = y then 4 * π * MeasureTheory.integral (MeasureTheory.volume.restrict (Ioi 0)) D else 0) - isPer b1 * isPer b2 * (4 * π / (↑L1 * ↑L2) * zeroG bc L x y)
    · split_ifs <;> field
    --> t : ℝ;  x✝ : t ∈ Ioi 0
    --> ⊢ ((∏ k, theta (![bc, b1, b2] k) (![L, L1, L2] k) t (![x, x1, x2] k) (![y, y1, y2] k) - if ![x, x1, x2] = ![y, y1, y2] then heat t 0 ^ 3 else 0) - if ∀ (k : Fin 3), ![bc, b1, b2] k = BC.per then 1 / ∏ k, ↑(![L, L1, L2] k) else 0) - (if x = y then 1 else 0) * D t - 1 / (↑L1 * ↑L2) * (isPer b1 * isPer b2 * (theta bc L t x y - isPer bc / ↑L)) = …
    · simp only [Z', ← hD, Fin.prod_univ_three, Matrix.cons_val, Matrix.vecCons_inj, and_true, ite_and]
      split_ifs <;> ring

end Cb.Ker
end
end

section -- RP.Rep
/-! Functions on words that are limits of traces of reflection-symmetric matrix products. -/

noncomputable section
namespace Cb.RP
open Real Finset Filter Topology

variable {α Ω Ω' : Type} {c : Prop}

/-- The kernel of `f 0 ∘ ⋯ ∘ f n`, where `I` integrates. -/
def chain (I : (Ω → ℝ) → ℝ) (f : ℕ → Ω → Ω → ℝ) : ℕ → Ω → Ω → ℝ
  | 0, x, z => f 0 x z
  | n + 1, x, z => I fun y => chain I f n x y * f (n + 1) y z

/-- Bulk and wall kernels. Charge conjugation is a symmetry if `c` holds. -/
structure Kern (c : Prop) (α Ω : Type) [InvolutiveNeg α] [InvolutiveNeg Ω] where
  (T V : α → Ω → Ω → ℝ)
  symm : ∀ s x y, T (-s) x y = T s y x
  negT : c → ∀ s x y, T (-s) (-x) (-y) = T s x y
  negV : c → ∀ s x y, V (-s) (-x) y = V s x y

theorem chain_prod [Fintype Ω] [Fintype Ω'] (f : ℕ → Ω → Ω → ℝ) (g : ℕ → Ω' → Ω' → ℝ) (n x z) :
    chain univ.sum (fun i (x y : Ω × Ω') => f i x.1 y.1 * g i x.2 y.2) n x z
      = chain univ.sum f n x.1 z.1 * chain univ.sum g n x.2 z.2 := by
  induction n generalizing z with
  --> ⊢ chain univ.sum … 0 x z = chain univ.sum f 0 x.1 z.1 * chain univ.sum g 0 x.2 z.2
  | zero => rfl
  --> ih : ∀ (z : Ω × Ω'), chain univ.sum (fun i x y => f i x.1 y.1 * g i x.2 y.2) n x z = chain univ.sum f n x.1 z.1 * chain univ.sum g n x.2 z.2
  --> ⊢ chain univ.sum … (n + 1) x z = chain univ.sum f (n + 1) x.1 z.1 * chain univ.sum g (n + 1) x.2 z.2
  | succ n ih => simp only [chain, ih, sum_mul_sum, Fintype.sum_prod_type, mul_mul_mul_comm]

variable [InvolutiveNeg α] [InvolutiveNeg Ω] [InvolutiveNeg Ω']

def Kern.cell (K : Kern c α Ω) (a : Axis) (i : ℕ) (s : α) (x y : Ω) : ℝ :=
  if atWall a i then if i = 0 then K.V (-s) y x else K.V s x y else K.T s x y

def Kern.val (K : Kern c α Ω) (I : (Ω → ℝ) → ℝ) (a : Axis) (s : ℕ → α) : ℝ :=
  I fun x => chain I (fun i => K.cell a i (s i)) (a.2 - 1) x (if a.1 = .anti then -x else x)

def Good (c : Prop) (a : Axis) : Prop := 2 ≤ a.2 ∧ (a.1 = .anti → c)

def FinRep (c : Prop) (α : Type) [InvolutiveNeg α] : Set ({a // Good c a} → (ℕ → α) → ℝ) :=
  {F | ∃ (Ω : Type) (_ : Fintype Ω) (_ : InvolutiveNeg Ω) (K : Kern c α Ω), F = fun a => K.val univ.sum a.1}

def Rep (c : Prop) (F : Axis → (ℕ → α) → ℝ) : Prop := (fun a => F a.1) ∈ closure (FinRep c α)

variable {F F' : Axis → (ℕ → α) → ℝ}

theorem Kern.rep [Fintype Ω] (K : Kern c α Ω) : Rep c (K.val univ.sum) :=
  subset_closure ⟨Ω, _, _, K, rfl⟩

theorem Rep.lim {ι : Type} {l : Filter ι} [l.NeBot] {f : ι → Axis → (ℕ → α) → ℝ} (h : ∀ i, Rep c (f i))
    (ht : ∀ a s, Good c a → Tendsto (f · a s) l (𝓝 (F a s))) : Rep c F :=
  isClosed_closure.mem_of_tendsto (b := l)
    (tendsto_pi_nhds.2 fun a => tendsto_pi_nhds.2 fun s => ht a.1 s a.2) (.of_forall h)

theorem Rep.congr (h : Rep c F) (e : ∀ a s, Good c a → F a s = F' a s) : Rep c F' :=
  .lim (l := (atTop : Filter ℕ)) (fun _ => h) fun a s ha => by simp [e a s ha]

theorem Rep.mul (h : Rep c F) (h' : Rep c F') : Rep c fun a s => F a s * F' a s := by
  refine map_mem_closure₂ (f := (· * ·)) continuous_mul h h' ?_
  --> ⊢ ∀ a ∈ FinRep c α, ∀ b ∈ FinRep c α, a * b ∈ FinRep c α
  rintro _ ⟨Ω, _, _, K, rfl⟩ _ ⟨Ω', _, _, K', rfl⟩
  --> Ω : Type;  w✝³ : Fintype Ω;  w✝² : InvolutiveNeg Ω;  K : Kern c α Ω;  Ω' : Type;  w✝¹ : Fintype Ω'
  --> w✝ : InvolutiveNeg Ω';  K' : Kern c α Ω'
  --> ⊢ ((fun a => K.val univ.sum ↑a) * fun a => K'.val univ.sum ↑a) ∈ FinRep c α
  let P : Kern c α (Ω × Ω') :=
    ⟨fun s x y => K.T s x.1 y.1 * K'.T s x.2 y.2, fun s x y => K.V s x.1 y.1 * K'.V s x.2 y.2,
      by simp [Kern.symm], fun h => by simp [Kern.negT _ h], fun h => by simp [Kern.negV _ h]⟩
  have this (a i s) : P.cell a i s = fun x y => K.cell a i s x.1 y.1 * K'.cell a i s x.2 y.2 := by
    unfold Kern.cell; /-> ⊢ (fun x y => if atWall a i = true then if i = 0 then P.V (-s) y x else P.V s x y else P.T s x y) = fun x y => (if atWall a i = true then if i = 0 then K.V (-s) y.1 x.1 else K.V s x.1 y.1 else K.T s x.1 y.1) * if atWall a i = true then if i = 0 then K'.V (-s) y.2 x.2 else K'.V s x.2 y.2 else K'.T s x.2 y.2 -/ split_ifs <;> rfl
  refine ⟨_, inferInstance, _, P, funext₂ fun a s => ?_⟩
  --> a : { a // Good c a };  s : ℕ → α
  --> ⊢ ((fun a => K.val univ.sum ↑a) * fun a => K'.val univ.sum ↑a) a s = P.val univ.sum (↑a) s
  simp only [Pi.mul_apply, Kern.val, this, sum_mul_sum, Fintype.sum_prod_type,
    chain_prod (fun i => K.cell a i (s i)) fun i => K'.cell a i (s i)]
  split_ifs <;> rfl

theorem Rep.scalar (f : Bool → α → ℝ) (h : ∀ b s, f b (-s) = f b s) :
    Rep c fun a s => ∏ x ∈ range a.2, f (atWall a x) (s x) := by
  let K : Kern c α Unit := ⟨fun s _ _ => f false s, fun s _ _ => f true s, by simp [h], by simp [h], by simp [h]⟩
  refine K.rep.congr fun a s ha => ?_
  --> a : Axis;  s : ℕ → α;  ha : Good c a  ⊢ K.val univ.sum a s = ∏ x ∈ range a.2, f (atWall a x) (s x)
  have e (i s x y) : K.cell a i s x y = f (atWall a i) s := by
    unfold Kern.cell; /-> ⊢ (if atWall a i = true then if i = 0 then K.V (-s) y x else K.V s x y else K.T s x y) = f (atWall a i) s -/ cases atWall a i <;> simp [K, h]
  have this (n x y) : chain univ.sum (fun i => K.cell a i (s i)) n x y = ∏ x ∈ range (n + 1), f (atWall a x) (s x) := by
    induction n with
    --> ⊢ chain univ.sum (fun i => K.cell a i (s i)) 0 x y = ∏ x ∈ range (0 + 1), f (atWall a x) (s x)
    | zero => simp [chain, e]
    --> ih : chain univ.sum (fun i => K.cell a i (s i)) n x y = ∏ x ∈ range (n + 1), f (atWall a x) (s x)
    --> ⊢ chain univ.sum (fun i => K.cell a i (s i)) (n + 1) x y = ∏ x ∈ range (n + 1 + 1), f (atWall a x) (s x)
    | succ n ih => rw [prod_range_succ, ← ih]; /-> ⊢ … = chain univ.sum (fun i => K.cell a i (s i)) n x y * f (atWall a (n + 1)) (s (n + 1)) -/ simp [chain, e]
  simp [Kern.val, ↓this, Nat.sub_add_cancel (one_le_two.trans ha.1)]

theorem Rep.exp_scalar (f : Bool → α → ℝ) (h : ∀ b s, f b (-s) = f b s) :
    Rep c fun a s => exp (∑ x ∈ range a.2, f (atWall a x) (s x)) := by
  simpa only [exp_sum] using Rep.scalar (fun b s => exp (f b s)) (by simp [h])

theorem Rep.exp_sum {ι : Type} (t : Finset ι) {f : ι → Axis → (ℕ → α) → ℝ}
    (h : ∀ i, Rep c fun a s => exp (f i a s)) : Rep c fun a s => exp (∑ i ∈ t, f i a s) := by
  induction t using Finset.cons_induction with
  --> ⊢ Rep c fun a s => rexp (∑ i ∈ ∅, f i a s)
  | empty => simpa using Rep.scalar (c := c) (α := α) 1 (by simp)
  --> i : ι;  hi : i ∉ t;  ih : Rep c fun a s => rexp (∑ i ∈ t, f i a s)
  --> ⊢ Rep c fun a s => rexp (∑ i ∈ cons i t hi, f i a s)
  | cons i t hi ih => simpa only [sum_cons, exp_add] using (h i).mul ih

end Cb.RP
end
end

section -- RP.Approx
/-! Continuous dominated kernels are limits of matrices. -/

noncomputable section
namespace Cb.RP
open Real Finset Filter Topology MeasureTheory

variable {α Ω : Type} {c : Prop} [MeasurableSpace Ω] [TopologicalSpace Ω] {μ : Measure Ω} {g : Ω → ℝ}

def Tame (g : Ω → ℝ) (f : Ω → Ω → ℝ) : Prop :=
  Continuous (fun p : Ω × Ω => f p.1 p.2) ∧ ∃ B, ∀ x y, |f x y| ≤ B * (g x * g y)

variable (r : ℕ → SimpleFunc Ω Ω) (hr : ∀ x, Tendsto (r · x) atTop (𝓝 x))
  (hg : ∀ x, 0 < g x) (gc : Continuous g) (gi : Integrable (fun x => g x ^ 2) μ)
include hr hg gc gi

theorem chain_tendsto (f : ℕ → Ω → Ω → ℝ) (hf : ∀ i, Tame g (f i)) (n : ℕ) (ν : Ω → Ω)
    (hν : ∀ N x, r N (ν x) = ν (r N x)) (gν : ∀ x, g (ν x) = g x) :
    Tendsto (fun N => ∫ x, g x ^ 2 * chain (fun u => ∫ y, g y ^ 2 * u (r N y) ∂μ)
      (fun i x y => f i x y / (g x * g y)) n (r N x) (ν (r N x)) ∂μ) atTop
      (𝓝 (∫ x, chain (integral μ) f n x (ν x) ∂μ)) := by
  have dom (u : ℕ → Ω → ℝ) (v : Ω → ℝ) (B) (hB : ∀ N x, |u N x| ≤ B)
      (h : ∀ x, Tendsto (fun N => u N (r N x)) atTop (𝓝 (v x / g x ^ 2))) :
      Tendsto (fun N => ∫ x, g x ^ 2 * u N (r N x) ∂μ) atTop (𝓝 (∫ x, v x ∂μ)) := by
    refine tendsto_integral_of_dominated_convergence _ (fun N => gi.1.mul ((r N).map (u N)).aestronglyMeasurable)
      (gi.norm.mul_const B) (fun N => .of_forall fun x => norm_mul_le_of_le le_rfl (hB _ _)) (.of_forall fun x => ?_)
    --> x : Ω  ⊢ Tendsto (fun n => g x ^ 2 * u n ((r n) x)) atTop (𝓝 (v x))
    have := (h x).const_mul (g x ^ 2)
    --> this : Tendsto (fun x_1 => g x ^ 2 * u x_1 ((r x_1) x)) atTop (𝓝 (g x ^ 2 * (v x / g x ^ 2)))
    rwa [mul_div_cancel₀ _ (pow_pos (hg x) 2).ne'] at this
  choose fc B hB using hf
  --> fc : ∀ (i : ℕ), Continuous[instTopologicalSpaceProd, _] fun p => f i p.1 p.2;  B : ℕ → ℝ
  --> hB : ∀ (i : ℕ) (x y : Ω), |f i x y| ≤ B i * (g x * g y)
  set f' := fun i x y => f i x y / (g x * g y)
  --> ⊢ Tendsto (fun N => ∫ (x : Ω), g x ^ 2 * chain … f' n ((r N) x) (ν ((r N) x)) ∂μ) atTop …
  have b (i x y) : |f' i x y| ≤ B i := by
    have := mul_pos (hg x) (hg y)
    --> this : 0 < g x * g y
    simpa only [f', abs_div, abs_of_pos this, div_le_iff₀ this] using hB i x y
  have t (i x y) : Tendsto (fun N => f' i (r N x) (r N y)) atTop (𝓝 (f i x y / (g x * g y))) :=
    (((fc i).tendsto (x, y)).comp ((hr x).prodMk_nhds (hr y))).div
      (((gc.tendsto x).comp (hr x)).mul ((gc.tendsto y).comp (hr y))) (mul_pos (hg x) (hg y)).ne'
  let C (N) := chain (fun u => ∫ y, g y ^ 2 * u (r N y) ∂μ) f'
  obtain ⟨D, h1, h2⟩ : ∃ D, (∀ N x y, |C N n x y| ≤ D) ∧ ∀ x y,
      Tendsto (fun N => C N n (r N x) (r N y)) atTop (𝓝 (chain (integral μ) f n x y / (g x * g y))) := by
    induction n with
    --> ⊢ ∃ D, (∀ (N : ℕ) (x y : Ω), |C N 0 x y| ≤ D) ∧ ∀ (x y : Ω), Tendsto (fun N => C N 0 ((r N) x) ((r N) y)) atTop (𝓝 (chain (integral μ) f 0 x y / (g x * g y)))
    | zero => exact ⟨_, fun _ => b 0, t 0⟩
    | succ n ih =>
      --> ih : ∃ D, (∀ (N : ℕ) (x y : Ω), |C N n x y| ≤ D) ∧ ∀ (x y : Ω), Tendsto (fun N => C N n ((r N) x) ((r N) y)) atTop (𝓝 (chain (integral μ) f n x y / (g x * g y)))
      --> ⊢ ∃ D, (∀ (N : ℕ) (x y : Ω), |C N (n + 1) x y| ≤ D) ∧ ∀ (x y : Ω), Tendsto (fun N => C N (n + 1) ((r N) x) ((r N) y)) atTop (𝓝 (chain (integral μ) f (n + 1) x y / (g x * g y)))
      obtain ⟨D, h1, h2⟩ := ih
      --> D : ℝ;  h1 : ∀ (N : ℕ) (x y : Ω), |C N n x y| ≤ D
      --> h2 : ∀ (x y : Ω), Tendsto (fun N => C N n ((r N) x) ((r N) y)) atTop (𝓝 (chain (integral μ) f n x y / (g x * g y)))
      have h (N x y z) : ‖C N n x y * f' (n + 1) y z‖ ≤ D * B (n + 1) := norm_mul_le_of_le (h1 ..) (b ..)
      refine ⟨∫ x, ‖g x ^ 2‖ * (D * B (n + 1)) ∂μ, fun N x z => norm_integral_le_of_norm_le (G := ℝ)
        (gi.norm.mul_const _) (.of_forall fun y => norm_mul_le_of_le le_rfl (h ..)), fun x z => ?_⟩
      --> x z : Ω
      --> ⊢ Tendsto (fun N => C N (n + 1) ((r N) x) ((r N) z)) atTop (𝓝 (chain (integral μ) f (n + 1) x z / (g x * g z)))
      rw [chain, ← integral_div]
      --> ⊢ Tendsto … atTop (𝓝 (∫ (a : Ω), chain (integral μ) f n x a * f (n + 1) a z / (g x * g z) ∂μ))
      refine dom (fun N y => C N n (r N x) y * f' (n + 1) y (r N z)) _ _ (fun _ _ => h ..) fun y => ?_
      --> y : Ω
      --> ⊢ Tendsto (fun N => C N n ((r N) x) ((r N) y) * f' (n + 1) ((r N) y) ((r N) z)) atTop (𝓝 (chain (integral μ) f n x y * f (n + 1) y z / (g x * g z) / g y ^ 2))
      convert (h2 x y).mul (t (n + 1) y z) using 2; /-> ⊢ … / g y ^ 2 = chain (integral μ) f n x y / (g x * g y) * (f (n + 1) y z / (g y * g z)) -/ ring
  exact dom (fun N x => C N n x (ν x)) _ D (fun _ _ => h1 ..) fun x => by simpa only [hν, gν, sq] using h2 x (ν x)

theorem Kern.rep_integral [InvolutiveNeg α] [AddGroup Ω] [MeasurableNeg Ω] [μ.IsNegInvariant] (K : Kern c α Ω)
    (ro : ∀ N x, r N (-x) = -r N x) (ge : c → ∀ x, g (-x) = g x)
    (hT : ∀ s, Tame g (K.T s)) (hV : ∀ s, Tame g (K.V s)) : Rep c (K.val (integral μ)) := by
  classical
  let K' : Kern c α Ω := ⟨fun s x y => K.T s x y / (g x * g y), fun s x y => K.V s x y / (g x * g y),
    by simp [K.symm, mul_comm], fun h => by simp [K.negT h, ge h], fun h => by simp [K.negV h, ge h]⟩
  let I (N) (u : Ω → ℝ) := ∫ y, g y ^ 2 * u (r N y) ∂μ
  refine .lim (l := atTop) (f := fun N => K'.val (I N)) (fun N => ?_) fun a s _ => ?_
  --> N : ℕ  ⊢ Rep c (K'.val (I N))
  · let _ : InvolutiveNeg (r N).range :=
      { neg := fun x => ⟨-x, by obtain ⟨y, h⟩ := SimpleFunc.mem_range.1 x.2; /-> x : ↥(r N).range;  y : Ω;  h : (r N) y = ↑x  ⊢ -↑x ∈ (r N).range -/ simp [← h, ← ro]⟩
        neg_neg := fun x => Subtype.ext (neg_neg _) }
    have cn (x : (r N).range) : (-x).1 = -x.1 := rfl
    let m (i) := √(I N fun x => if x = i then 1 else 0)
    have me (h : c) (i) : m (-i) = m i := by
      simp only [m, I]; rw [← integral_neg_eq_self]; /-> ⊢ √(∫ (x : Ω), g (-x) ^ 2 * if (r N) (-x) = -i then 1 else 0 ∂μ) = √(∫ (y : Ω), g y ^ 2 * if (r N) y = i then 1 else 0 ∂μ) -/ simp only [ge h, ro, neg_inj]
    have hI (u) : I N u = ∑ i : (r N).range, m i ^ 2 * u i := by
      have this (i) : m i ^ 2 = I N fun x => if x = i then 1 else 0 := sq_sqrt (integral_nonneg fun _ => by positivity)
      rw [sum_coe_sort _ fun i => m i ^ 2 * u i]
      --> ⊢ I N u = ∑ i ∈ (r N).range, m i ^ 2 * u i
      simp only [this, I, ← integral_mul_const]
      --> ⊢ ∫ (y : Ω), g y ^ 2 * u ((r N) y) ∂μ = ∑ x ∈ (r N).range, ∫ (a : Ω), (g a ^ 2 * if (r N) a = x then 1 else 0) * u x ∂μ
      rw [← integral_finsetSum]
      --> ⊢ ∫ (y : Ω), g y ^ 2 * u ((r N) y) ∂μ = ∫ (a : Ω), ∑ i ∈ (r N).range, (g a ^ 2 * if (r N) a = i then 1 else 0) * u i ∂μ
      · simp
      --> ⊢ ∀ i ∈ (r N).range, Integrable (fun a => (g a ^ 2 * if (r N) a = i then 1 else 0) * u i) μ
      · refine fun i _ => Integrable.mul_const ((gi.indicator ((r N).measurableSet_fiber i)).congr ?_) _
        --> i : Ω;  x✝ : i ∈ (r N).range
        --> ⊢ ((⇑(r N) ⁻¹' {i}).indicator fun x => g x ^ 2) =ᵐ[μ] fun a => g a ^ 2 * if (r N) a = i then 1 else 0
        exact .of_forall fun x => by simp [Set.indicator]
    let P : Kern c α (r N).range := ⟨fun s x y => m x * m y * K'.T s x y, fun s x y => m x * m y * K'.V s x y,
      by simp [K'.symm, mul_comm], fun h => by simp [K'.negT h, cn, me h], fun h => by simp [K'.negV h, cn, me h]⟩
    refine P.rep.congr fun a s _ => ?_
    --> a : Axis;  s : ℕ → α;  x✝ : Good c a  ⊢ P.val univ.sum a s = K'.val (I N) a s
    have e (i s x y) : P.cell a i s x y = m x * m y * K'.cell a i s x y := by
      unfold Kern.cell; /-> ⊢ (if atWall a i = true then if i = 0 then P.V (-s) y x else P.V s x y else P.T s x y) = m ↑x * m ↑y * if atWall a i = true then if i = 0 then K'.V (-s) ↑y ↑x else K'.V s ↑x ↑y else K'.T s ↑x ↑y -/ split_ifs <;> simp only [P, mul_comm]
    have this (n x y) : chain univ.sum (fun i => P.cell a i (s i)) n x y
        = m x * m y * chain (I N) (fun i => K'.cell a i (s i)) n x y := by
      induction n generalizing y with
      --> ⊢ chain univ.sum (fun i => P.cell a i (s i)) 0 x y = m ↑x * m ↑y * chain (I N) (fun i => K'.cell a i (s i)) 0 ↑x ↑y
      | zero => exact e ..
      --> ih : ∀ (y : ↥(r N).range), chain univ.sum (fun i => P.cell a i (s i)) n x y = m ↑x * m ↑y * chain (I N) (fun i => K'.cell a i (s i)) n ↑x ↑y
      --> ⊢ chain univ.sum (fun i => P.cell a i (s i)) (n + 1) x y = m ↑x * m ↑y * chain (I N) (fun i => K'.cell a i (s i)) (n + 1) ↑x ↑y
      | succ n ih => simp only [chain, ih, hI, e, mul_sum]; /-> ⊢ ∑ x_1, m ↑x * m ↑x_1 * chain (I N) (fun i => K'.cell a i (s i)) n ↑x ↑x_1 * (m ↑x_1 * m ↑y * K'.cell a (n + 1) (s (n + 1)) ↑x_1 ↑y) = ∑ i, m ↑x * m ↑y * (m ↑i ^ 2 * (chain (I N) (fun i => K'.cell a i (s i)) n ↑x ↑i * K'.cell a (n + 1) (s (n + 1)) ↑i ↑y)) -/ exact sum_congr rfl fun _ _ => by ring
    simp only [Kern.val, this, hI, sq]
    --> ⊢ ∑ x, m ↑x * m ↑(if a.1 = BC.anti then -x else x) * chain (I N) (fun i => K'.cell a i (s i)) (a.2 - 1) ↑x ↑(if a.1 = BC.anti then -x else x) = ∑ x, m ↑x * m ↑x * chain (I N) (fun i => K'.cell a i (s i)) (a.2 - 1) (↑x) (if a.1 = BC.anti then -↑x else ↑x)
    split_ifs with h
    --> h : a.1 = BC.anti
    --> ⊢ ∑ x, m ↑x * m ↑(-x) * chain (I N) (fun i => K'.cell a i (s i)) (a.2 - 1) ↑x ↑(-x) = ∑ x, m ↑x * m ↑x * chain (I N) (fun i => K'.cell a i (s i)) (a.2 - 1) (↑x) (-↑x)
    · simp only [cn, me (‹Good c a›.2 h)]
    --> h : ¬a.1 = BC.anti
    --> ⊢ ∑ x, m ↑x * m ↑x * chain (I N) (fun i => K'.cell a i (s i)) (a.2 - 1) ↑x ↑x = ∑ x, m ↑x * m ↑x * chain (I N) (fun i => K'.cell a i (s i)) (a.2 - 1) ↑x ↑x
    · rfl
  --> a : Axis;  s : ℕ → α;  x✝ : Good c a
  --> ⊢ Tendsto (fun x => K'.val (I x) a s) atTop (𝓝 (K.val (integral μ) a s))
  · have e (i s) : K'.cell a i s = fun x y => K.cell a i s x y / (g x * g y) := by
      unfold Kern.cell; /-> ⊢ (fun x y => if atWall a i = true then if i = 0 then K'.V (-s) y x else K'.V s x y else K'.T s x y) = fun x y => (if atWall a i = true then if i = 0 then K.V (-s) y x else K.V s x y else K.T s x y) / (g x * g y) -/ split_ifs <;> simp only [K', mul_comm]
    have t (i s) : Tame g (K.cell a i s) := by
      unfold Kern.cell; split_ifs
      --> h✝¹ : atWall a i = true;  h✝ : i = 0  ⊢ Tame g fun x y => K.V (-s) y x
      exacts [⟨(hV (-s)).1.comp continuous_swap, (hV (-s)).2.imp fun B h x y => mul_comm (g x) _ ▸ h y x⟩, hV s, hT s]
    simpa only [Kern.val, e] using chain_tendsto r hr hg gc gi _ (fun i => t i (s i)) (a.2 - 1)
      (fun x => if a.1 = .anti then -x else x) (fun N x => by rw [apply_ite (r N), ro])
      fun x => by split_ifs with h; /-> x : Ω;  h : a.1 = BC.anti  ⊢ g (-x) = g x -/ exacts [ge (‹Good c a›.2 h) x, rfl]

end Cb.RP
end
end

section -- RP.Mehler
/-! The operators `exp w · exp (P A†) S^N exp (-Q A)` of one oscillator, as Gaussian kernels on `ℝ`. -/

noncomputable section
namespace Cb.RP
open Real Finset Filter Topology MeasureTheory

def gk (v f : ℝ) : ℝ := exp f / √(2 * π * v)

theorem gauss_int {f : ℝ → ℝ} (a F : ℝ) (h : ∀ y, f y = F - a / 2 * (y - (f 1 - f (-1)) / (2 * a)) ^ 2) :
    ∫ y, exp (f y) = exp F * √(π / (a / 2)) := by
  rw [← integral_gaussian, ← integral_const_mul, eq_comm, ← integral_sub_right_eq_self _ ((f 1 - f (-1)) / (2 * a))]
  --> ⊢ ∫ (x : ℝ), rexp F * rexp (-(a / 2) * (x - (f 1 - f (-1)) / (2 * a)) ^ 2) ∂volume = ∫ (y : ℝ), rexp (f y)
  congr with y; rw [h y, ← exp_add, neg_mul]; /-> y : ℝ  ⊢ rexp (F + -(a / 2 * (y - (f 1 - f (-1)) / (2 * a)) ^ 2)) = rexp (F - a / 2 * (y - (f 1 - f (-1)) / (2 * a)) ^ 2) -/ rfl

theorem gk_conv {v v' w F : ℝ} {f f' : ℝ → ℝ} (hv : 0 < v) (hv' : 0 < v') (hw : 0 < w)
    (h : ∀ y, f y + f' y = F - w / (v * v') / 2 * (y - (f 1 + f' 1 - (f (-1) + f' (-1))) / (2 * (w / (v * v')))) ^ 2) :
    ∫ y, gk v (f y) * gk v' (f' y) = gk w F := by
  simp only [gk, div_mul_div_comm, ← exp_add, integral_div]
  --> ⊢ (∫ (a : ℝ), rexp (f a + f' a)) / (√(2 * π * v) * √(2 * π * v')) = rexp F / √(2 * π * w)
  rw [gauss_int _ _ h, ← sq_eq_sq₀ (by positivity) (by positivity)]
  --> ⊢ (rexp F * √(π / (w / (v * v') / 2)) / (√(2 * π * v) * √(2 * π * v'))) ^ 2 = (rexp F / √(2 * π * w)) ^ 2
  simp (disch := positivity) only [mul_pow, div_pow, sq_sqrt]; /-> ⊢ rexp F ^ 2 * (π / (w / (v * v') / 2)) / (2 * π * v * (2 * π * v')) = rexp F ^ 2 / (2 * π * w) -/ field_simp

theorem gk_int {v w F : ℝ} {f : ℝ → ℝ} (hv : 0 < v) (hw : 0 < w)
    (h : ∀ y, f y = F - w / v / 2 * (y - (f 1 - f (-1)) / (2 * (w / v))) ^ 2) :
    ∫ y, gk v (f y) = exp (F - log w / 2) := by
  simp only [gk, integral_div, exp_sub, exp_half, exp_log hw]
  --> ⊢ (∫ (a : ℝ), rexp (f a)) / √(2 * π * v) = rexp F / √w
  rw [gauss_int _ _ h, ← sq_eq_sq₀ (by positivity) (by positivity)]
  --> ⊢ (rexp F * √(π / (w / v / 2)) / √(2 * π * v)) ^ 2 = (rexp F / √w) ^ 2
  simp (disch := positivity) only [mul_pow, div_pow, sq_sqrt]; /-> ⊢ rexp F ^ 2 * (π / (w / v / 2)) / (2 * π * v) = rexp F ^ 2 / w -/ field_simp

theorem tame_gk {v ε ε' δ : ℝ} {f : ℝ → ℝ → ℝ} (h1 : 0 < ε) (h2 : 0 < ε') (h3 : 0 ≤ δ)
    (h : ∀ x y, f x y = f 0 0 + (f 1 0 - f (-1) 0) / 2 * x + (f 0 1 - f 0 (-1)) / 2 * y
      - ε * x ^ 2 - ε' * y ^ 2 - δ * (x - y) ^ 2) : Tame (fun x => exp (-|x|)) fun x y => gk v (f x y) := by
  have q {ε : ℝ} (h : 0 < ε) (b x) : b * x + |x| ≤ ε * x ^ 2 + (|b| + 1) ^ 2 / ε := by
    grw [le_abs_self (b * x), abs_mul, ← sq_abs x]; field_simp; /-> ⊢ |x| * (|b| + 1) * ε ≤ |x| ^ 2 * ε ^ 2 + (|b| + 1) ^ 2 -/ nlinarith [sq_nonneg (|x| * ε - (|b| + 1))]
  generalize f 0 0 = c, (f 1 0 - f (-1) 0) / 2 = b, (f 0 1 - f 0 (-1)) / 2 = b' at h
  --> c b b' : ℝ;  h : ∀ (x y : ℝ), f x y = c + b * x + b' * y - ε * x ^ 2 - ε' * y ^ 2 - δ * (x - y) ^ 2
  refine ⟨by simp only [h, gk]; fun_prop, gk v (c + (|b| + 1) ^ 2 / ε + (|b'| + 1) ^ 2 / ε'), fun x y => ?_⟩
  --> x y : ℝ
  --> ⊢ |(fun x y => gk v (f x y)) x y| ≤ gk v (c + (|b| + 1) ^ 2 / ε + (|b'| + 1) ^ 2 / ε') * ((fun x => rexp (-|x|)) x * (fun x => rexp (-|x|)) y)
  simp only [gk, div_mul_eq_mul_div, ← exp_add]
  --> ⊢ |rexp (f x y) / √(2 * π * v)| ≤ rexp (c + (|b| + 1) ^ 2 / ε + (|b'| + 1) ^ 2 / ε' + (-|x| + -|y|)) / √(2 * π * v)
  rw [abs_of_nonneg (by positivity), h]
  --> ⊢ rexp (c + b * x + b' * y - ε * x ^ 2 - ε' * y ^ 2 - δ * (x - y) ^ 2) / √(2 * π * v) ≤ …
  gcongr exp ?_ / _; /-> ⊢ … - δ * (x - y) ^ 2 ≤ … + (-|x| + -|y|) -/ linarith [q h1 b x, q h2 b' y, mul_nonneg h3 (sq_nonneg (x - y))]

structure Op where (w P S Q : ℝ)

namespace Op
variable (a b : Op) (x y z : ℝ)

def mul : Op := ⟨a.w + b.w - a.Q * b.P, a.P + a.S * b.P, a.S * b.S, a.Q * b.S + b.Q⟩

def bulk : ℝ := gk (1 - a.S ^ 2) (a.w + (x ^ 2 + y ^ 2) / 4
  - ((x - a.P) ^ 2 + (y + a.Q) ^ 2 - 2 * a.S * (x - a.P) * (y + a.Q)) / (2 * (1 - a.S ^ 2)))

def right : ℝ := gk (1 + a.S ^ 2)
  (a.w + a.Q ^ 2 / 2 + (x ^ 2 - y ^ 2) / 4 - (x - a.P + a.Q * a.S) ^ 2 / (2 * (1 + a.S ^ 2)))

def left : ℝ := right ⟨a.w, -a.Q, a.S, -a.P⟩ y x

def wall : ℝ := a.w + (a.P ^ 2 + a.Q ^ 2 - 2 * a.S * a.P * a.Q) / (2 * (1 - a.S ^ 2))

def both : ℝ := gk (1 - a.S ^ 2) (a.wall - (x ^ 2 + y ^ 2) / 4)

def val (bc : BC) : ℝ := if bc = .dir then a.wall - log (1 - a.S ^ 2) / 2
  else a.w - bc.sgn * a.P * a.Q / (1 - bc.sgn * a.S) - log ((1 - bc.sgn * a.S) ^ 2) / 2

variable {a b} (ha : 0 < 1 - a.S ^ 2) (hb : 0 < 1 - b.S ^ 2)
include ha

theorem int_both : ∫ x, a.both x x = exp (a.val .dir) := gk_int ha ha fun y => by field_simp; /-> ⊢ 4 * (a.wall * 4 - y ^ 2 * (1 + 1)) * 2 ^ 3 = a.wall * 4 ^ 2 * 2 ^ 3 - (y * 4 * 2 - (a.wall * 4 - (1 + 1)) * (1 - 1)) ^ 2 -/ ring

theorem int_per : ∫ x, a.bulk x x = exp (a.val .per) := by
  have : 0 < 1 - a.S := by nlinarith
  refine gk_int ha (by simp [BC.sgn, this]) fun y => ?_
  --> y : ℝ  ⊢ (long)
  simp only [BC.sgn]; field_simp; ring

theorem int_anti : ∫ x, a.bulk x (-x) = exp (a.val .anti) := by
  have : 0 < 1 + a.S := by nlinarith
  refine gk_int ha (by simp [BC.sgn, this]) fun y => ?_
  --> y : ℝ  ⊢ (long)
  simp only [BC.sgn, neg_mul, sub_neg_eq_add]; field_simp; ring

theorem tame_bulk (h : 0 ≤ a.S) : Tame (fun x => exp (-|x|)) a.bulk := by
  have : 0 < 1 - a.S := by nlinarith
  refine tame_gk (ε := (1 - a.S) ^ 2 / (4 * (1 - a.S ^ 2))) (δ := a.S / (2 * (1 - a.S ^ 2))) ?h ?h (by positivity) ?_
  --> ⊢ 0 < (1 - a.S) ^ 2 / (4 * (1 - a.S ^ 2))
  · positivity
  · intro x y; field_simp; /-> x y : ℝ  ⊢ (long) -/ ring

theorem tame_right : Tame (fun x => exp (-|x|)) a.right :=
  tame_gk (ε := (1 - a.S ^ 2) / (4 * (1 + a.S ^ 2))) (by positivity) (inv_pos.2 four_pos) le_rfl
    fun x y => by field_simp; ring

include hb

theorem mul_ok : 0 < 1 - a.S ^ 2 * b.S ^ 2 := by nlinarith

theorem bulk_bulk : ∫ y, a.bulk x y * b.bulk y z = (a.mul b).bulk x z := by
  have := mul_ok ha hb
  --> this : 0 < 1 - a.S ^ 2 * b.S ^ 2
  simp only [bulk, mul, mul_pow]
  exact gk_conv ha hb this fun y => by field_simp; /-> y : ℝ  ⊢ (long) -/ ring

omit ha in
theorem left_bulk : ∫ y, a.left x y * b.bulk y z = (a.mul b).left x z :=
  gk_conv (by positivity) hb (by positivity) fun y => by simp only [mul]; field_simp; ring

theorem left_right : ∫ y, a.left x y * b.right y z = (a.mul b).both x z := by
  have := mul_ok ha hb
  --> this : 0 < 1 - a.S ^ 2 * b.S ^ 2
  simp only [both, wall, left, right, mul, mul_pow]
  exact gk_conv (by positivity) (by positivity) this fun y => by field_simp; ring

end Op

variable {α : Type} {c : Prop} [InvolutiveNeg α]

def cellOp (S t u p q : ℝ) (a : Axis) (i : ℕ) : Op :=
  if atWall a i then if i = 0 then ⟨0, q, t, p⟩ else ⟨0, p, t, q⟩ else ⟨0, u, S, u⟩

theorem rep_mehler (S t : ℝ) (h0 : 0 ≤ S) (hS : 0 < 1 - S ^ 2) (ht : 0 < 1 - t ^ 2) (u p q : α → ℝ)
    (ho : ∀ s, u (-s) = -u s ∧ p (-s) = -p s ∧ q (-s) = -q s) {F : Axis → (ℕ → α) → ℝ}
    (h : ∀ a s, 2 ≤ a.2 → ∀ o : ℕ → Op, (∀ i, o i = cellOp S t (u (s i)) (p (s i)) (q (s i)) a i) →
      ∃ O : ℕ → Op, O 0 = o 0 ∧ (∀ i, i + 1 < a.2 → O (i + 1) = (O i).mul (o (i + 1))) ∧
        F a s = (O (a.2 - 1)).val a.1) : Rep c fun a s => exp (F a s) := by
  let K : Kern c α ℝ := by
    refine ⟨fun s => Op.bulk ⟨0, u s, S, u s⟩, fun s => Op.right ⟨0, p s, t, q s⟩, ?_, ?_, ?_⟩ <;>
    · intros; simp only [Op.bulk, Op.right, ho]; congr 1; ring
  obtain ⟨r, hr⟩ := stronglyMeasurable_id (α := ℝ)
  --> r : ℕ → SimpleFunc ℝ ℝ;  hr : ∀ (x : ℝ), Tendsto (fun n => (r n) x) atTop (𝓝 (id x))
  refine (K.rep_integral (μ := volume) (g := fun x => exp (-|x|))
    (fun N => (r N - (r N).comp _ measurable_neg).map (· / 2))
    (fun x => by simpa using ((hr x).sub (hr (-x))).div_const 2) (fun _ => exp_pos _) (by fun_prop)
    (.of_integral_ne_zero ?_) (fun N x => by simp [← neg_div]) (by simp)
    (fun _ => Op.tame_bulk hS h0) fun _ => Op.tame_right ht).congr fun a s ⟨ha, _⟩ => ?_
  --> ⊢ ∫ (a : ℝ), rexp (-|a|) ^ 2 ≠ 0
  · simp only [integral_comp_abs (f := fun x => exp (-x) ^ 2)]
    --> ⊢ 2 * ∫ (x : ℝ) in Set.Ioi 0, rexp (-x) ^ 2 ≠ 0
    simp only [← exp_nat_mul, ← neg_mul_comm]
    --> ⊢ 2 * ∫ (x : ℝ) in Set.Ioi 0, rexp (-↑2 * x) ≠ 0
    rw [integral_exp_mul_Ioi] <;> simp
  --> a : Axis;  s : ℕ → α;  x✝ : Good c a;  ha : 2 ≤ a.2;  right✝ : a.1 = BC.anti → c
  --> ⊢ K.val (integral volume) a s = rexp (F a s)
  let o (i) := cellOp S t (u (s i)) (p (s i)) (q (s i)) a i
  obtain ⟨O, e0, e1, e2⟩ := h a s ha o fun _ => rfl
  --> O : ℕ → Op;  e0 : O 0 = o 0;  e1 : ∀ (i : ℕ), i + 1 < a.2 → O (i + 1) = (O i).mul (o (i + 1))
  --> e2 : F a s = (O (a.2 - 1)).val a.1
  have ok (i) : 0 < 1 - (o i).S ^ 2 := by simp only [o, cellOp]; /-> ⊢ 0 < 1 - (if atWall a i = true then if i = 0 then { w := 0, P := q (s i), S := t, Q := p (s i) } else { w := 0, P := p (s i), S := t, Q := q (s i) } else { w := 0, P := u (s i), S := S, Q := u (s i) }).S ^ 2 -/ split_ifs <;> assumption
  have e (i) : K.cell a i (s i) = if atWall a i then if i = 0 then (o i).left else (o i).right else (o i).bulk := by
    unfold Kern.cell o cellOp Op.left; split_ifs <;> simp only [K, ho]
  have H (i) (hi : i < a.2) : 0 < 1 - (O i).S ^ 2 ∧ ∀ x y, chain (integral volume) (fun i => K.cell a i (s i)) i x y =
      if a.1 = .dir then if i + 1 = a.2 then (O i).both x y else (O i).left x y else (O i).bulk x y := by
    induction i with
    --> hi : 0 < a.2
    --> ⊢ 0 < 1 - (O 0).S ^ 2 ∧ ∀ (x y : ℝ), chain (integral volume) (fun i => K.cell a i (s i)) 0 x y = if a.1 = BC.dir then if 0 + 1 = a.2 then (O 0).both x y else (O 0).left x y else (O 0).bulk x y
    | zero => exact ⟨e0 ▸ ok 0, by simp [chain, e, e0, atWall, ite_apply, show 1 ≠ a.2 by omega]⟩
    | succ i ih =>
      --> ih : i < a.2 → 0 < 1 - (O i).S ^ 2 ∧ ∀ (x y : ℝ), chain (integral volume) (fun i => K.cell a i (s i)) i x y = if a.1 = BC.dir then if i + 1 = a.2 then (O i).both x y else (O i).left x y else (O i).bulk x y
      --> hi : i + 1 < a.2
      --> ⊢ 0 < 1 - (O (i + 1)).S ^ 2 ∧ ∀ (x y : ℝ), chain (integral volume) (fun i => K.cell a i (s i)) (i + 1) x y = if a.1 = BC.dir then if i + 1 + 1 = a.2 then (O (i + 1)).both x y else (O (i + 1)).left x y else (O (i + 1)).bulk x y
      obtain ⟨h1, h2⟩ := ih (by omega)
      --> h1 : 0 < 1 - (O i).S ^ 2
      --> h2 : ∀ (x y : ℝ), chain (integral volume) (fun i => K.cell a i (s i)) i x y = if a.1 = BC.dir then if i + 1 = a.2 then (O i).both x y else (O i).left x y else (O i).bulk x y
      simp only [e1 i hi, chain, h2]
      --> ⊢ 0 < 1 - ((O i).mul (o (i + 1))).S ^ 2 ∧ ∀ (x y : ℝ), ∫ (y_1 : ℝ), (if a.1 = BC.dir then if i + 1 = a.2 then (O i).both x y_1 else (O i).left x y_1 else (O i).bulk x y_1) * K.cell a (i + 1) (s (i + 1)) y_1 y = if a.1 = BC.dir then if i + 1 + 1 = a.2 then ((O i).mul (o (i + 1))).both x y else ((O i).mul (o (i + 1))).left x y else ((O i).mul (o (i + 1))).bulk x y
      refine ⟨by simpa only [Op.mul, mul_pow] using Op.mul_ok h1 (ok _), fun x y => ?_⟩
      --> x y : ℝ
      clear h2 h e1
      by_cases h3 : a.1 = .dir <;> by_cases h4 : i + 1 + 1 = a.2 <;>
        simp [e, atWall, hi.ne, h3, h4, Op.bulk_bulk _ _ h1 (ok _), Op.left_bulk _ _ (ok _), Op.left_right _ _ h1 (ok _)]
  obtain ⟨h1, h2⟩ := H (a.2 - 1) (by omega)
  --> h1 : 0 < 1 - (O (a.2 - 1)).S ^ 2
  --> h2 : ∀ (x y : ℝ), chain (integral volume) (fun i => K.cell a i (s i)) (a.2 - 1) x y = if a.1 = BC.dir then if a.2 - 1 + 1 = a.2 then (O (a.2 - 1)).both x y else (O (a.2 - 1)).left x y else (O (a.2 - 1)).bulk x y
  simp only [Kern.val, h2, e2, Nat.sub_add_cancel (one_le_two.trans ha), if_true]
  --> ⊢ (∫ (x : ℝ), if a.1 = BC.dir then (O (a.2 - 1)).both x (if a.1 = BC.anti then -x else x) else (O (a.2 - 1)).bulk x (if a.1 = BC.anti then -x else x)) = rexp ((O (a.2 - 1)).val a.1)
  cases a.1
  --> ⊢ (∫ (x : ℝ), if BC.per = BC.dir then (O (a.2 - 1)).both x (if BC.per = BC.anti then -x else x) else (O (a.2 - 1)).bulk x (if BC.per = BC.anti then -x else x)) = rexp ((O (a.2 - 1)).val BC.per)
  exacts [Op.int_per h1, Op.int_anti h1, Op.int_both h1]

theorem sum_link (b : BC) (n : ℕ) (f : ℕ → ℕ → ℝ) : ∑ x ∈ range (n + 1), ∑ y ∈ range (n + 1), link (b, n + 1) x y * f x y
    = ∑ x ∈ range n, f x (x + 1) + b.sgn * f n 0 := by
  rw [sum_range_succ]; congr 1
  --> ⊢ ∑ x ∈ range n, ∑ y ∈ range (n + 1), link (b, n + 1) x y * f x y = ∑ x ∈ range n, f x (x + 1)
  · exact sum_congr rfl fun x hx => by simp [link, mem_range.1 hx, (mem_range.1 hx).ne]
  --> ⊢ ∑ y ∈ range (n + 1), link (b, n + 1) n y * f n y = b.sgn * f n 0
  · rw [sum_eq_single 0] <;> simp +contextual [link]; /-> ⊢ ∀ b ≤ n, ¬b = 0 → b = n + 1 → f n (n + 1) = 0 -/ omega

theorem rep_bond (u : Bool → α → ℝ) (h : ∀ b s, u b (-s) = -u b s) : Rep c fun a s =>
    exp (-∑ x ∈ range a.2, ∑ y ∈ range a.2, link a x y * (u (atWall a x) (s x) * u (atWall a y) (s y))) := by
  refine rep_mehler 0 0 le_rfl (by simp) (by simp) (u false) (u true) 0 (by simp [h]) fun a s ha o ho => ?_
  --> a : Axis;  s : ℕ → α;  ha : 2 ≤ a.2;  o : ℕ → Op
  --> ho : ∀ (i : ℕ), o i = cellOp 0 0 (u false (s i)) (u true (s i)) (0 (s i)) a i
  --> ⊢ ∃ O, O 0 = o 0 ∧ (∀ (i : ℕ), i + 1 < a.2 → O (i + 1) = (O i).mul (o (i + 1))) ∧ -… = (O (a.2 - 1)).val a.1
  obtain ⟨U, hU⟩ : ∃ U : ℕ → ℝ, ∀ x, u (atWall a x) (s x) = U x := ⟨_, fun _ => rfl⟩
  have e (i) : o i = ⟨0, if a.1 = .dir ∧ i = 0 then 0 else U i, 0, if a.1 = .dir ∧ i + 1 = a.2 then 0 else U i⟩ := by
    simp only [ho, ← hU, cellOp, atWall, Pi.zero_apply]; grind
  refine ⟨fun i => ⟨-∑ x ∈ range i, U x * U (x + 1), (o 0).P, 0, (o i).Q⟩, by simp [e], fun i hi => ?_, ?_⟩
  --> i : ℕ;  hi : i + 1 < a.2
  --> ⊢ (fun i => { w := -∑ x ∈ range i, U x * U (x + 1), P := (o 0).P, S := 0, Q := (o i).Q }) (i + 1) = ((fun i => { w := -∑ x ∈ range i, U x * U (x + 1), P := (o 0).P, S := 0, Q := (o i).Q }) i).mul (o (i + 1))
  · simp [Op.mul, e, hi.ne, sum_range_succ]; /-> ⊢ -(U i * U (i + 1)) + -∑ x ∈ range i, U x * U (x + 1) = -∑ x ∈ range i, U x * U (x + 1) - U i * U (i + 1) -/ ring
  --> ⊢ … = ((fun i => { w := -∑ x ∈ range i, U x * U (x + 1), P := (o 0).P, S := 0, Q := (o i).Q }) (a.2 - 1)).val a.1
  obtain ⟨b, _ | n⟩ := a; simp at ha
  --> b : BC;  n : ℕ;  ha : 2 ≤ (b, n + 1).2
  --> ho : ∀ (i : ℕ), o i = cellOp 0 0 (u false (s i)) (u true (s i)) (0 (s i)) (b, n + 1) i
  --> hU : ∀ (x : ℕ), u (atWall (b, n + 1) x) (s x) = U x
  --> e : ∀ (i : ℕ), o i = { w := 0, P := if (b, n + 1).1 = BC.dir ∧ i = 0 then 0 else U i, S := 0, Q := if (b, n + 1).1 = BC.dir ∧ i + 1 = (b, n + 1).2 then 0 else U i }
  --> ⊢ -∑ x ∈ range (b, n + 1).2, ∑ y ∈ range (b, n + 1).2, link (b, n + 1) x y * (u (atWall (b, n + 1) x) (s x) * u (atWall (b, n + 1) y) (s y)) = (… ((b, n + 1).2 - 1)).val (b, n + 1).1
  simp only [hU, sum_link]
  --> ⊢ -(∑ x ∈ range n, U x * U (x + 1) + b.sgn * (U n * U 0)) = { w := -∑ x ∈ range (n + 1 - 1), U x * U (x + 1), P := (o 0).P, S := 0, Q := (o (n + 1 - 1)).Q }.val b
  cases b <;> simp [Op.val, Op.wall, e, BC.sgn] <;> ring

end Cb.RP
end
end

section -- RP.Layers
/-! Letters that carry point charges. The Coulomb weight without its zero mode is representable. -/

noncomputable section
namespace Cb.RP
open Real Finset Filter Topology

/-- The left end of cell `x`. -/
def bd (m : ℕ) (a : Axis) (x : ℕ) : ℕ := ∑ i ∈ range x, (1 + if atWall a i then m else 0)

theorem bd_eq (m : ℕ) {a : Axis} (ha : 2 ≤ a.2) {x : ℕ} (hx : x ≤ a.2) :
    bd m a x = if x = 0 then 0 else if x = a.2 then len m a else pad m a + x := by
  induction x with
  --> hx : 0 ≤ a.2  ⊢ bd m a 0 = if 0 = 0 then 0 else if 0 = a.2 then len m a else pad m a + 0
  | zero => rfl
  --> ih : x ≤ a.2 → bd m a x = if x = 0 then 0 else if x = a.2 then len m a else pad m a + x
  --> hx : x + 1 ≤ a.2
  --> ⊢ bd m a (x + 1) = if x + 1 = 0 then 0 else if x + 1 = a.2 then len m a else pad m a + (x + 1)
  | succ x ih => rw [bd, sum_range_succ, ← bd, ih (by omega)]; unfold len pad atWall; /-> ⊢ (if x = 0 then 0 else if x = a.2 then a.2 + 2 * if a.1 = BC.dir then m else 0 else (if a.1 = BC.dir then m else 0) + x) + (1 + if decide (a.1 = BC.dir ∧ (x = 0 ∨ x + 1 = a.2)) = true then m else 0) = if x + 1 = 0 then 0 else if x + 1 = a.2 then a.2 + 2 * if a.1 = BC.dir then m else 0 else (if a.1 = BC.dir then m else 0) + (x + 1) -/ grind

theorem bd_len (m : ℕ) {a : Axis} (ha : 2 ≤ a.2) : bd m a a.2 = len m a := by
  rw [bd_eq m ha le_rfl]; /-> ⊢ (if a.2 = 0 then 0 else if a.2 = a.2 then len m a else pad m a + a.2) = len m a -/ grind

theorem place_lt_len {m : ℕ} {a : Axis} {x d : ℕ} (hx : x < a.2) (hd : d ≤ if atWall a x then m else 0) :
    place m a x d < len m a := by
  unfold place len pad atWall at *; /-> hd : d ≤ if decide (a.1 = BC.dir ∧ (x = 0 ∨ x + 1 = a.2)) = true then m else 0  ⊢ (if x = 0 then (if a.1 = BC.dir then m else 0) - d else (if a.1 = BC.dir then m else 0) + x + d) < a.2 + 2 * if a.1 = BC.dir then m else 0 -/ grind

theorem osc_coef (bc : BC) {L : ℕ} {k : ℝ} (hL : 0 < L) (hk : 0 < k) : ∃ c1 c2 c3,
    (∀ w A B, Op.val ⟨w, A, (exp (k * L))⁻¹, (exp (k * L))⁻¹ * B⟩ bc
      = w + oscF bc L k - (2 * c1 * A * B + c2 * A ^ 2 + c3 * B ^ 2)) ∧
    ∀ X Y : ℕ, let u := exp (k * (X + 1 / 2)); let v := exp (k * (Y + 1 / 2))
      oscG bc L k X Y = exp (-k * |(X : ℝ) - Y|) - (if |(X : ℝ) - Y| = 0 then 1 else 0)
        + 2 * (c1 * (u / v + v / u) + c2 / (u * v) + c3 * (u * v)) := by
  obtain ⟨S, hS⟩ : ∃ S, exp (-k * L) = S := ⟨_, rfl⟩
  have h0 : 0 < S := hS ▸ exp_pos _
  have h1 : 0 < 1 - S := by simp [← hS, hk, hL]
  have h2 : 0 < 1 - S ^ 2 := by nlinarith
  have h3 : 0 < 1 - S * bc.sgn := by cases bc <;> simp [BC.sgn] <;> linarith
  have e2 : exp (-k * (2 * L)) = S ^ 2 := by rw [← hS, ← exp_nat_mul]; /-> ⊢ rexp (-k * (2 * ↑L)) = rexp (↑2 * (-k * ↑L)) -/ ring_nf
  refine ⟨if bc = .dir then S ^ 2 / (2 * (1 - S ^ 2)) else bc.sgn * S / (2 * (1 - S * bc.sgn)),
    if bc = .dir then -1 / (2 * (1 - S ^ 2)) else 0, if bc = .dir then -S ^ 2 / (2 * (1 - S ^ 2)) else 0,
    fun w A B => ?_, fun X Y => ?_⟩
  --> w A B : ℝ
  --> ⊢ … = w + oscF bc L k - ((2 * if bc = BC.dir then S ^ 2 / (2 * (1 - S ^ 2)) else bc.sgn * S / (2 * (1 - S * bc.sgn))) * A * B + (if bc = BC.dir then -1 / (2 * (1 - S ^ 2)) else 0) * A ^ 2 + (if bc = BC.dir then -S ^ 2 / (2 * (1 - S ^ 2)) else 0) * B ^ 2)
  · simp only [← exp_neg, ← neg_mul, hS, oscF, e2, Op.val, Op.wall, log_pow, mul_comm _ S]
    --> ⊢ (if bc = BC.dir then w + (A ^ 2 + (S * B) ^ 2 - S * 2 * A * (S * B)) / (2 * (1 - S ^ 2)) - log (1 - S ^ 2) / 2 else w - bc.sgn * A * (S * B) / (1 - S * bc.sgn) - ↑2 * log (1 - S * bc.sgn) / 2) = (w + if bc = BC.dir then -log (1 - S ^ 2) / 2 else -log (1 - S * bc.sgn)) - ((2 * if bc = BC.dir then S ^ 2 / (2 * (1 - S ^ 2)) else S * bc.sgn / (2 * (1 - S * bc.sgn))) * A * B + … + …)
    split_ifs <;> field_simp <;> ring
  --> X Y : ℕ
  --> ⊢ let u := rexp (k * (↑X + 1 / 2)); let v := rexp (k * (↑Y + 1 / 2)); oscG bc L k X Y = … + 2 * ((if bc = BC.dir then S ^ 2 / (2 * (1 - S ^ 2)) else bc.sgn * S / (2 * (1 - S * bc.sgn))) * (u / v + v / u) + (if bc = BC.dir then -1 / (2 * (1 - S ^ 2)) else 0) / (u * v) + (if bc = BC.dir then -S ^ 2 / (2 * (1 - S ^ 2)) else 0) * (u * v))
  intro u v
  --> u v : ℝ
  --> ⊢ oscG bc L k X Y = (rexp (-k * |↑X - ↑Y|) - if |↑X - ↑Y| = 0 then 1 else 0) + 2 * ((if bc = BC.dir then S ^ 2 / (2 * (1 - S ^ 2)) else bc.sgn * S / (2 * (1 - S * bc.sgn))) * (u / v + v / u) + (if bc = BC.dir then -1 / (2 * (1 - S ^ 2)) else 0) / (u * v) + (if bc = BC.dir then -S ^ 2 / (2 * (1 - S ^ 2)) else 0) * (u * v))
  have hu : 0 < u := exp_pos _
  have hv : 0 < v := exp_pos _
  have e3 (l) : exp (-k * (l - |(X : ℝ) - Y|)) = exp (-k * l) * (u / v + v / u - exp (-k * |(X : ℝ) - Y|)) := by
    simp only [u, v, ← exp_sub, mul_sub (exp _), mul_add (exp _), ← exp_add]
    --> ⊢ rexp (-k * (l - |↑X - ↑Y|)) = rexp (-k * l + (k * (↑X + 1 / 2) - k * (↑Y + 1 / 2))) + rexp (-k * l + (k * (↑Y + 1 / 2) - k * (↑X + 1 / 2))) - rexp (-k * l + -k * |↑X - ↑Y|)
    rcases abs_choice ((X : ℝ) - Y) with h | h <;> rw [h] <;> ring_nf
  have e4 : exp (-k * (X + Y + 1)) = (u * v)⁻¹ := by rw [← exp_add, ← exp_neg]; /-> ⊢ rexp (-k * (↑X + ↑Y + 1)) = rexp (-(k * (↑X + 1 / 2) + k * (↑Y + 1 / 2))) -/ ring_nf
  simp only [oscG, e3]
  --> ⊢ ((if bc = BC.dir then (rexp (-k * |↑X - ↑Y|) + rexp (-k * (2 * ↑L)) * (u / v + v / u - rexp (-k * |↑X - ↑Y|)) - rexp (-k * (↑X + ↑Y + 1)) - rexp (-k * (2 * ↑L - (↑X + ↑Y + 1)))) / (1 - rexp (-k * (2 * ↑L))) else (rexp (-k * |↑X - ↑Y|) + bc.sgn * (rexp (-k * ↑L) * (u / v + v / u - rexp (-k * |↑X - ↑Y|)))) / (1 - bc.sgn * rexp (-k * ↑L))) - if X = Y then 1 else 0) = …
  simp only [mul_sub (-k), exp_sub, e4, e2, hS, abs_eq_zero, sub_eq_zero, Nat.cast_inj, mul_comm _ S]
  --> ⊢ ((if bc = BC.dir then (rexp (-k * |↑X - ↑Y|) + S ^ 2 * … - (u * v)⁻¹ - S ^ 2 / (u * v)⁻¹) / (1 - S ^ 2) else (rexp (-k * |↑X - ↑Y|) + bc.sgn * (S * …)) / (1 - S * bc.sgn)) - if X = Y then 1 else 0) = (rexp (-k * |↑X - ↑Y|) - if X = Y then 1 else 0) + 2 * ((if bc = BC.dir then S ^ 2 / (2 * (1 - S ^ 2)) else S * bc.sgn / (2 * (1 - S * bc.sgn))) * (u / v + v / u) + … + …)
  clear_value u v
  generalize exp (-k * |(X : ℝ) - Y|) = e, (if X = Y then 1 else 0 : ℝ) = d
  --> e d : ℝ
  --> ⊢ (if bc = BC.dir then (e + S ^ 2 * (u / v + v / u - e) - (u * v)⁻¹ - S ^ 2 / (u * v)⁻¹) / (1 - S ^ 2) else (e + bc.sgn * (S * (u / v + v / u - e))) / (1 - S * bc.sgn)) - d = e - d + …
  split_ifs
  --> h✝ : bc = BC.dir
  --> ⊢ … - d = e - d + 2 * (S ^ 2 / (2 * (1 - S ^ 2)) * (u / v + v / u) + -1 / (2 * (1 - S ^ 2)) / (u * v) + -S ^ 2 / (2 * (1 - S ^ 2)) * (u * v))
  · field_simp; /-> ⊢ e * u * v + S ^ 2 * (u ^ 2 + v ^ 2 - e * u * v) - 1 - S ^ 2 * u ^ 2 * v ^ 2 - u * v * (1 - S ^ 2) * d = u * v * (1 - S ^ 2) * (e - d) + (S ^ 2 * (u ^ 2 + v ^ 2) + -1 + -(S ^ 2 * u ^ 2 * v ^ 2)) -/ ring
  --> h✝ : ¬bc = BC.dir
  --> ⊢ … - d = e - d + 2 * (S * bc.sgn / (2 * (1 - S * bc.sgn)) * (u / v + v / u) + 0 / (u * v) + 0 * (u * v))
  · rw [mul_left_comm bc.sgn, ← mul_assoc]; generalize S * bc.sgn = t at h3; field_simp; /-> t : ℝ;  h3 : 0 < 1 - t  ⊢ e * u * v + t * (u ^ 2 + v ^ 2 - e * u * v) - u * v * (1 - t) * d = u * v * (1 - t) * (e - d) + (t * (u ^ 2 + v ^ 2) + (1 - t) * 2 * 0 + u ^ 2 * v ^ 2 * (1 - t) * 2 * 0) -/ ring

structure Layers (α : Type) [InvolutiveNeg α] where
  m : ℕ
  ι : Type
  pts : Bool → Finset ι
  dep : Bool → ι → ℕ
  lat : Bool → ι → Fin 2 → ℕ
  q : Bool → ι → α → ℝ
  q_neg : ∀ b p s, q b p (-s) = -q b p s
  dep_le : ∀ b, ∀ p ∈ pts b, dep b p ≤ if b then m else 0

abbrev Fn (β : Type) := ℕ → (Fin 2 → ℕ) → β

namespace Layers
variable {α : Type} {c : Prop} [InvolutiveNeg α] (Λ : Layers α) (a : Axis) (s : ℕ → α)

def lin (b : Bool) (s : α) (f : Fn ℝ) : ℝ := ∑ p ∈ Λ.pts b, Λ.q b p s * f (Λ.dep b p) (Λ.lat b p)

def cel (x : ℕ) (f : Fn ℝ) : ℝ := Λ.lin (atWall a x) (s x) fun d => f (place Λ.m a x d)

def pair (x y : ℕ) (Γ : Fn (Fn ℝ)) : ℝ := Λ.cel a s x fun X l => Λ.cel a s y (Γ X l)

def quad (Γ : Fn (Fn ℝ)) : ℝ := ∑ x ∈ range a.2, ∑ y ∈ range a.2, Λ.pair a s x y Γ

theorem lin_neg (b s f) : Λ.lin b (-s) f = -Λ.lin b s f := by simp [lin, q_neg]

theorem lin_neg' (b s) (f : Fn ℝ) : Λ.lin b s (fun d l => -f d l) = -Λ.lin b s f := by simp [lin]

theorem lin_add (b s) (f g : Fn ℝ) : Λ.lin b s (fun d l => f d l + g d l) = Λ.lin b s f + Λ.lin b s g := by
  simp only [lin, mul_add, sum_add_distrib]

theorem lin_smul (b s r) (f : Fn ℝ) : Λ.lin b s (fun d l => r * f d l) = r * Λ.lin b s f := by
  simp only [lin, mul_sum, mul_left_comm]

theorem pair_add (x y) (f g : Fn (Fn ℝ)) :
    Λ.pair a s x y (fun X l Y l' => f X l Y l' + g X l Y l') = Λ.pair a s x y f + Λ.pair a s x y g := by
  simp only [pair, cel, lin_add]

theorem pair_mul (x y) (f g : Fn ℝ) :
    Λ.pair a s x y (fun X l Y l' => f X l * g Y l') = Λ.cel a s x f * Λ.cel a s y g := by
  simp only [pair, cel, lin_smul]; /-> ⊢ (Λ.lin (atWall a x) (s x) fun d l => f (place Λ.m a x d) l * Λ.lin (atWall a y) (s y) fun d => g (place Λ.m a y d)) = (Λ.lin (atWall a x) (s x) fun d => f (place Λ.m a x d)) * Λ.lin (atWall a y) (s y) fun d => g (place Λ.m a y d) -/ simp only [mul_comm _ (Λ.lin _ (s y) _), lin_smul]

theorem quad_add (f g : Fn (Fn ℝ)) :
    Λ.quad a s (fun X l Y l' => f X l Y l' + g X l Y l') = Λ.quad a s f + Λ.quad a s g := by
  simp only [quad, pair_add, sum_add_distrib]

theorem quad_smul (r) (f : Fn (Fn ℝ)) : Λ.quad a s (fun X l Y l' => r * f X l Y l') = r * Λ.quad a s f := by
  simp only [quad, pair, cel, lin_smul, mul_sum]

theorem quad_mul (f g : Fn ℝ) : Λ.quad a s (fun X l Y l' => f X l * g Y l')
    = (∑ x ∈ range a.2, Λ.cel a s x f) * ∑ x ∈ range a.2, Λ.cel a s x g := by
  simp only [quad, pair_mul, sum_mul_sum]

theorem quad_eq {f g h : Fn (Fn ℝ)} (r) (e : ∀ X l Y l', r * f X l Y l' = g X l Y l' + h X l Y l') :
    r * Λ.quad a s f = Λ.quad a s g + Λ.quad a s h := by
  simp only [← quad_smul, ← quad_add, e]

theorem lin_congr {b s} {f g : Fn ℝ} (h : ∀ d l, d ≤ (if b then Λ.m else 0) → f d l = g d l) :
    Λ.lin b s f = Λ.lin b s g := sum_congr rfl fun p hp => by rw [h _ _ (Λ.dep_le b p hp)]

variable {a} in
theorem cel_eq (ha : 2 ≤ a.2) {x} (hx : x < a.2) (f : ℝ → (Fin 2 → ℕ) → ℝ) :
    Λ.cel a s x (fun X => f X) = Λ.lin (atWall a x) (s x) fun d =>
      f (bd Λ.m a x + if atWall a x then if x = 0 then (Λ.m : ℝ) - d else d else 0) := by
  refine Λ.lin_congr fun d l hd => ?_
  --> d : ℕ;  l : Fin 2 → ℕ;  hd : d ≤ if atWall a x = true then Λ.m else 0
  --> ⊢ (fun X => f ↑X) (place Λ.m a x d) l = f … l
  refine congrArg (f · l) ?_
  --> ⊢ ↑(place Λ.m a x d) = ↑(bd Λ.m a x) + if atWall a x = true then if x = 0 then ↑Λ.m - ↑d else ↑d else 0
  suffices (place Λ.m a x d : ℤ) = bd Λ.m a x + if atWall a x then if x = 0 then (Λ.m : ℤ) - d else d else 0 by
    --> this : ↑(place Λ.m a x d) = ↑(bd Λ.m a x) + if atWall a x = true then if x = 0 then ↑Λ.m - ↑d else ↑d else 0
    simpa using congrArg (Int.cast (R := ℝ)) this
  rw [bd_eq _ ha hx.le]; unfold place pad atWall at *; /-> hd : d ≤ if decide (a.1 = BC.dir ∧ (x = 0 ∨ x + 1 = a.2)) = true then Λ.m else 0  ⊢ ↑(if x = 0 then (if a.1 = BC.dir then Λ.m else 0) - d else (if a.1 = BC.dir then Λ.m else 0) + x + d) = ↑(if x = 0 then 0 else if x = a.2 then len Λ.m a else (if a.1 = BC.dir then Λ.m else 0) + x) + if decide (a.1 = BC.dir ∧ (x = 0 ∨ x + 1 = a.2)) = true then if x = 0 then ↑Λ.m - ↑d else ↑d else 0 -/ grind

/-- For a translation-invariant kernel only the interactions between different cells matter. -/
theorem rep_short (f : ℝ → (Fin 2 → ℕ) → (Fin 2 → ℕ) → ℝ) (Γ : Fn (Fn ℝ))
    (h : ∀ (X Y : ℕ) l l', (Y : ℝ) - X ≠ 0 → f (Y - X) l l' + f (Y - X) l' l = Γ X l Y l') :
    Rep c fun a s => exp (∑ y ∈ range a.2, ∑ x ∈ range y, Λ.pair a s x y Γ
      - Λ.quad a s fun X l Y l' => f |(X : ℝ) - Y| l l') := by
  refine (Rep.exp_scalar (fun b s => -Λ.lin b s fun d l => Λ.lin b s fun d' l' => f |(d : ℝ) - d'| l l')
    (by simp [lin_neg, lin_neg'])).congr fun a s _ => ?_
  --> a : Axis;  s : ℕ → α;  x✝ : Good c a
  --> ⊢ rexp (∑ x ∈ range a.2, -Λ.lin (atWall a x) (s x) fun d l => Λ.lin (atWall a x) (s x) fun d' l' => f |↑d - ↑d'| l l') = …
  have sp (n) (g : ℕ → ℕ → ℝ) : ∑ x ∈ range n, ∑ y ∈ range n, g x y
      = ∑ y ∈ range n, (∑ x ∈ range y, (g x y + g y x) + g y y) := by
    induction n with
    --> ⊢ ∑ x ∈ range 0, ∑ y ∈ range 0, g x y = ∑ y ∈ range 0, (∑ x ∈ range y, (g x y + g y x) + g y y)
    | zero => rfl
    --> ih : ∑ x ∈ range n, ∑ y ∈ range n, g x y = ∑ y ∈ range n, (∑ x ∈ range y, (g x y + g y x) + g y y)
    --> ⊢ ∑ x ∈ range (n + 1), ∑ y ∈ range (n + 1), g x y = ∑ y ∈ range (n + 1), …
    | succ n ih => simp only [sum_range_succ, sum_add_distrib] at *; /-> ih : ∑ x ∈ range n, ∑ y ∈ range n, g x y = ∑ x ∈ range n, ∑ x_1 ∈ range x, g x_1 x + ∑ x ∈ range n, ∑ x_1 ∈ range x, g x x_1 + ∑ x ∈ range n, g x x  ⊢ ∑ x ∈ range n, ∑ y ∈ range n, g x y + ∑ y ∈ range n, g n y + (∑ x ∈ range n, g x n + g n n) = ∑ x ∈ range n, ∑ x_1 ∈ range x, g x_1 x + ∑ x ∈ range n, g x n + (∑ x ∈ range n, ∑ x_1 ∈ range x, g x x_1 + ∑ y ∈ range n, g n y) + (∑ x ∈ range n, g x x + g n n) -/ linarith
  rw [quad, sp, ← sum_sub_distrib, exp_eq_exp]
  --> ⊢ … = ∑ x ∈ range a.2, (∑ x_1 ∈ range x, Λ.pair a s x_1 x Γ - (∑ x_1 ∈ range x, ((Λ.pair a s x_1 x fun X l Y l' => f |↑X - ↑Y| l l') + Λ.pair a s x x_1 fun X l Y l' => f |↑X - ↑Y| l l') + Λ.pair a s x x fun X l Y l' => f |↑X - ↑Y| l l'))
  refine sum_congr rfl fun y hy => ?_
  --> y : ℕ;  hy : y ∈ range a.2
  --> ⊢ (-Λ.lin (atWall a y) (s y) fun d l => Λ.lin (atWall a y) (s y) fun d' l' => f |↑d - ↑d'| l l') = ∑ x ∈ range y, Λ.pair a s x y Γ - (∑ x ∈ range y, ((Λ.pair a s x y fun X l Y l' => f |↑X - ↑Y| l l') + Λ.pair a s y x fun X l Y l' => f |↑X - ↑Y| l l') + Λ.pair a s y y fun X l Y l' => f |↑X - ↑Y| l l')
  rw [← sub_sub, sub_eq_zero.2 (sum_congr rfl fun x hx => ?_), zero_sub, neg_inj]
  --> ⊢ (Λ.lin (atWall a y) (s y) …) = …
  · unfold pair cel
    --> ⊢ … = Λ.lin (atWall a y) (s y) fun d => (fun X l => Λ.lin (atWall a y) (s y) fun d => (fun X l Y l' => f |↑X - ↑Y| l l') X l (place Λ.m a y d)) (place Λ.m a y d)
    refine Λ.lin_congr fun d l hd => Λ.lin_congr fun d' l' hd' => ?_
    --> d : ℕ;  l : Fin 2 → ℕ;  hd : d ≤ if atWall a y = true then Λ.m else 0;  d' : ℕ;  l' : Fin 2 → ℕ
    --> hd' : d' ≤ if atWall a y = true then Λ.m else 0
    --> ⊢ f |↑d - ↑d'| l l' = (fun X l Y l' => f |↑X - ↑Y| l l') (place Λ.m a y d) l (place Λ.m a y d') l'
    refine congrArg (f · l l') ?_; norm_cast; simp only [Int.subNatNat_eq_coe]; unfold place pad atWall at *; /-> hd : d ≤ if decide (a.1 = BC.dir ∧ (y = 0 ∨ y + 1 = a.2)) = true then Λ.m else 0;  hd' : d' ≤ if decide (a.1 = BC.dir ∧ (y = 0 ∨ y + 1 = a.2)) = true then Λ.m else 0  ⊢ |↑d - ↑d'| = |↑(if y = 0 then (if a.1 = BC.dir then Λ.m else 0) - d else (if a.1 = BC.dir then Λ.m else 0) + y + d) - ↑(if y = 0 then (if a.1 = BC.dir then Λ.m else 0) - d' else (if a.1 = BC.dir then Λ.m else 0) + y + d')| -/ grind
  --> x : ℕ;  hx : x ∈ range y  ⊢ Λ.pair a s x y Γ = … + …
  have sw (g : Fn (Fn ℝ)) : Λ.pair a s y x g = Λ.pair a s x y fun X l Y l' => g Y l' X l := by
    simp only [pair, cel, lin, mul_sum]; rw [sum_comm]; simp only [mul_left_comm]
  rw [sw, ← pair_add]; unfold pair cel
  --> ⊢ (Λ.lin (atWall a x) (s x) fun d => (fun X l => Λ.lin (atWall a y) (s y) fun d => Γ X l (place Λ.m a y d)) (place Λ.m a x d)) = Λ.lin (atWall a x) (s x) fun d => (fun X l => Λ.lin (atWall a y) (s y) fun d => (fun X l Y l' => f |↑X - ↑Y| l l' + f |↑Y - ↑X| l' l) X l (place Λ.m a y d)) (place Λ.m a x d)
  refine Λ.lin_congr fun d l hd => Λ.lin_congr fun d' l' hd' => ?_
  --> d : ℕ;  l : Fin 2 → ℕ;  hd : d ≤ if atWall a x = true then Λ.m else 0;  d' : ℕ;  l' : Fin 2 → ℕ
  --> hd' : d' ≤ if atWall a y = true then Λ.m else 0
  --> ⊢ Γ (place Λ.m a x d) l (place Λ.m a y d') l' = … (place Λ.m a x d) l (place Λ.m a y d') l'
  have : 0 < (place Λ.m a y d' : ℝ) - place Λ.m a x d := by
    rw [sub_pos, Nat.cast_lt]; unfold place pad atWall at *; /-> hd : d ≤ if decide (a.1 = BC.dir ∧ (x = 0 ∨ x + 1 = a.2)) = true then Λ.m else 0;  hd' : d' ≤ if decide (a.1 = BC.dir ∧ (y = 0 ∨ y + 1 = a.2)) = true then Λ.m else 0  ⊢ (if x = 0 then (if a.1 = BC.dir then Λ.m else 0) - d else (if a.1 = BC.dir then Λ.m else 0) + x + d) < if y = 0 then (if a.1 = BC.dir then Λ.m else 0) - d' else (if a.1 = BC.dir then Λ.m else 0) + y + d' -/ grind
  simp only [← h _ _ _ _ this.ne', abs_sub_comm (place Λ.m a x d : ℝ), abs_of_pos this]

theorem rep_osc {k : ℝ} (hk : 0 < k) (φ : (Fin 2 → ℕ) → ℝ) : Rep c fun a s =>
    exp (oscF a.1 (len Λ.m a) k - 1 / 2 * Λ.quad a s fun X l Y l' => φ l * φ l' * oscG a.1 (len Λ.m a) k X Y) := by
  let A : Fn ℝ := fun X l => φ l / exp (k * (X + 1 / 2))
  let B : Fn ℝ := fun X l => φ l * exp (k * (X + 1 / 2))
  let τ (a x) := (exp (k * bd Λ.m a x))⁻¹
  let O (a s n) : Op := ⟨-∑ y ∈ range n, ∑ x ∈ range y, Λ.cel a s x B * Λ.cel a s y A,
    ∑ x ∈ range n, Λ.cel a s x A, τ a n, τ a n * ∑ x ∈ range n, Λ.cel a s x B⟩
  have lt (t) (h : 0 < t) : 0 < 1 - exp (-k * t) ^ 2 := by simp [hk, h]
  have h1 : Rep c fun a s => exp ((O a s a.2).val a.1) := by
    refine rep_mehler _ _ (exp_pos _).le (lt 1 one_pos) (lt (Λ.m + 1) (by positivity))
      (Λ.lin false · fun _ l => exp (-k / 2) * φ l) (Λ.lin true · fun d l => exp (-k * (d + 1 / 2)) * φ l)
      (Λ.lin true · fun d l => exp (-k * (Λ.m - d + 1 / 2)) * φ l) (by simp [lin_neg]) fun a s ha o ho => ?_
    --> a : Axis;  s : ℕ → α;  ha : 2 ≤ a.2;  o : ℕ → Op
    --> ho : ∀ (i : ℕ), o i = cellOp (rexp (-k * 1)) (rexp (-k * (↑Λ.m + 1))) (Λ.lin false (s i) fun x l => rexp (-k / 2) * φ l) (Λ.lin true (s i) fun d l => rexp (-k * (↑d + 1 / 2)) * φ l) (Λ.lin true (s i) fun d l => rexp (-k * (↑Λ.m - ↑d + 1 / 2)) * φ l) a i
    --> ⊢ ∃ O_1, O_1 0 = o 0 ∧ (∀ (i : ℕ), i + 1 < a.2 → O_1 (i + 1) = (O_1 i).mul (o (i + 1))) ∧ (O a s a.2).val a.1 = (O_1 (a.2 - 1)).val a.1
    have e (i) (hi : i < a.2) :
        o i = ⟨0, (τ a i)⁻¹ * Λ.cel a s i A, τ a (i + 1) / τ a i, τ a (i + 1) * Λ.cel a s i B⟩ := by
      rw [ho, Λ.cel_eq s ha hi fun X l => φ l / exp (k * (X + 1 / 2)),
        Λ.cel_eq s ha hi fun X l => φ l * exp (k * (X + 1 / 2))]
      simp only [← lin_smul, τ, div_eq_mul_inv, ← exp_neg, mul_comm (φ _), ← mul_assoc, ← exp_add, bd, sum_range_succ, cellOp]
      cases atWall a i <;> by_cases h : i = 0 <;> simp only [eq_true, h, if_true, if_false, Bool.false_eq_true] <;>
        push_cast <;> ring_nf
    refine ⟨fun i => O a s (i + 1), by simp [e 0 (by omega), O, τ, bd], fun i hi => ?_,
      by simp only [Nat.sub_add_cancel (one_le_two.trans ha)]⟩
    --> i : ℕ;  hi : i + 1 < a.2
    --> ⊢ (fun i => O a s (i + 1)) (i + 1) = ((fun i => O a s (i + 1)) i).mul (o (i + 1))
    have : 0 < τ a (i + 1) := by positivity
    simp only [e _ hi, O, Op.mul, sum_range_succ _ (i + 1), ← sum_mul]
    clear_value τ
    congr 1 <;> field_simp; /-> ⊢ -(∑ x ∈ range (i + 1), (∑ i ∈ range x, Λ.cel a s i B) * Λ.cel a s x A + (∑ i ∈ range (i + 1), Λ.cel a s i B) * Λ.cel a s (i + 1) A) = -∑ x ∈ range (i + 1), (∑ i ∈ range x, Λ.cel a s i B) * Λ.cel a s x A + 0 - (∑ i ∈ range (i + 1), Λ.cel a s i B) * Λ.cel a s (i + 1) A -/ ring
  let f (r l l') := φ l * φ l' * (exp (-k * r) - if r = 0 then 1 else 0) / 2
  refine (h1.mul (Λ.rep_short f (fun X l Y l' => B X l * A Y l') fun X Y l l' h => ?_)).congr fun a s ⟨ha, _⟩ => ?_
  --> X Y : ℕ;  l l' : Fin 2 → ℕ;  h : ↑Y - ↑X ≠ 0  ⊢ f (↑Y - ↑X) l l' + f (↑Y - ↑X) l' l = B X l * A Y l'
  · simp only [f, if_neg h, A, B, show -k * (Y - X) = k * (X + 1 / 2) - k * (Y + 1 / 2) by ring, exp_sub]; /-> ⊢ φ l * φ l' * (rexp (k * (↑X + 1 / 2)) / rexp (k * (↑Y + 1 / 2)) - 0) / 2 + φ l' * φ l * (rexp (k * (↑X + 1 / 2)) / rexp (k * (↑Y + 1 / 2)) - 0) / 2 = φ l * rexp (k * (↑X + 1 / 2)) * (φ l' / rexp (k * (↑Y + 1 / 2))) -/ ring
  --> a : Axis;  s : ℕ → α;  x✝ : Good c a;  ha : 2 ≤ a.2;  right✝ : a.1 = BC.anti → c
  --> ⊢ rexp ((O a s a.2).val a.1) * rexp ((∑ y ∈ range a.2, ∑ x ∈ range y, Λ.pair a s x y fun X l Y l' => B X l * A Y l') - Λ.quad a s fun X l Y l' => f |↑X - ↑Y| l l') = …
  obtain ⟨c1, c2, c3, e1, e2⟩ := osc_coef a.1 (L := len Λ.m a) (by unfold len; omega) hk
  --> c1 c2 c3 : ℝ
  --> e1 : ∀ (w A B : ℝ), { w := w, P := A, S := (rexp (k * ↑(len Λ.m a)))⁻¹, Q := (rexp (k * ↑(len Λ.m a)))⁻¹ * B }.val a.1 = w + oscF a.1 (len Λ.m a) k - (2 * c1 * A * B + c2 * A ^ 2 + c3 * B ^ 2)
  --> e2 : ∀ (X Y : ℕ), have u := rexp (k * (↑X + 1 / 2)); have v := rexp (k * (↑Y + 1 / 2)); oscG a.1 (len Λ.m a) k X Y = (rexp (-k * |↑X - ↑Y|) - if |↑X - ↑Y| = 0 then 1 else 0) + 2 * (c1 * (u / v + v / u) + c2 / (u * v) + c3 * (u * v))
  rw [← exp_add, exp_eq_exp, Λ.quad_eq a s (g := fun X l Y l' => f |(X : ℝ) - Y| l l') (h := fun X l Y l' =>
    c1 * (A X l * B Y l' + B X l * A Y l') + c2 * (A X l * A Y l') + c3 * (B X l * B Y l'))]
  --> ⊢ (O a s a.2).val a.1 + … = oscF a.1 (len Λ.m a) k - ((Λ.quad a s fun X l Y l' => f |↑X - ↑Y| l l') + Λ.quad a s fun X l Y l' => c1 * (A X l * B Y l' + B X l * A Y l') + c2 * (A X l * A Y l') + c3 * (B X l * B Y l'))
  · simp only [O, τ, bd_len _ ha, e1, quad_add, quad_smul]; simp only [quad_mul, pair_mul]; ring
  --> ⊢ ∀ (X : ℕ) (l : Fin 2 → ℕ) (Y : ℕ) (l' : Fin 2 → ℕ), 1 / 2 * (φ l * φ l' * oscG a.1 (len Λ.m a) k X Y) = f |↑X - ↑Y| l l' + (c1 * (A X l * B Y l' + B X l * A Y l') + c2 * (A X l * A Y l') + c3 * (B X l * B Y l'))
  · intro X l Y l'; simp only [e2 X Y, f, A, B]; /-> X : ℕ;  l : Fin 2 → ℕ;  Y : ℕ;  l' : Fin 2 → ℕ  ⊢ (long) -/ ring

def coulomb (b : Fin 2 → BC) (L : Fin 2 → ℕ) : ℝ :=
  logF ![a.1, b 0, b 1] ![len Λ.m a, L 0, L 1] - 3 / 4 * Λ.quad a s fun X l Y l' =>
    G ![a.1, b 0, b 1] ![len Λ.m a, L 0, L 1] ![X, l 0, l 1] ![Y, l' 0, l' 1]

def zero (A : ℝ) : ℝ :=
  log (A / (3 * len Λ.m a)) / 2 - 3 * π / A * Λ.quad a s fun X _ Y _ => zeroG a.1 (len Λ.m a) X Y

theorem rep_coulomb (h : ModeExpansion) (b : Fin 2 → BC) (L : Fin 2 → ℕ) (hL : ∀ j, 0 < L j)
    (hl : ∀ w, ∀ p ∈ Λ.pts w, ∀ j, Λ.lat w p j < L j) : Rep (¬(b 0 = .per ∧ b 1 = .per)) fun a s =>
      exp (Λ.coulomb a s b L - if b 0 = .per ∧ b 1 = .per then Λ.zero a s (L 0 * L 1) else 0) := by
  obtain ⟨ι, k, φ, D, e, c, hk, h⟩ := h (b 0) (b 1) _ _ (hL 0) (hL 1)
  --> ι : Type;  k : ι → ℝ;  φ : ι → ℕ → ℕ → ℝ;  D : ℕ → ℕ → ℕ → ℕ → ℝ;  e c : ℝ;  hk : ∀ (i : ι), 0 < k i
  let f (r : ℝ) (l l' : Fin 2 → ℕ) := 3 / 4 * if r = 0 then D (l 0) (l 1) (l' 0) (l' 1) else 0
  refine .lim (l := atTop) (fun t => (Rep.exp_sum t fun i => Λ.rep_osc (hk i) fun l => √(3 / 2) * φ i (l 0) (l 1)).mul
    ((Λ.rep_short f (fun _ _ _ _ => 0) fun _ _ _ _ h => by simp [f, h]).mul
    (.exp_scalar (fun w _ => e * (1 + if w then Λ.m else 0 : ℕ) + c / 2 * (1 + if w then 1 else 0 : ℕ) - c / 2)
      fun _ _ => rfl))) fun a s ⟨ha, hc⟩ => ?_
  --> a : Axis;  s : ℕ → α;  x✝ : Good (¬(b 0 = BC.per ∧ b 1 = BC.per)) a;  ha : 2 ≤ a.2
  --> hc : a.1 = BC.anti → ¬(b 0 = BC.per ∧ b 1 = BC.per)  ⊢ (long)
  obtain ⟨h1, h2⟩ := h a.1 (len Λ.m a) (by unfold len; omega) fun h h' => hc h' h
  --> h1 : HasSum (fun i => oscF a.1 (len Λ.m a) (k i)) ((logF ![a.1, b 0, b 1] ![len Λ.m a, L 0, L 1] - ↑(len Λ.m a) * e - if a.1 = BC.dir then c else 0) - if b 0 = BC.per ∧ b 1 = BC.per then log (↑(L 0) * ↑(L 1) / (3 * ↑(len Λ.m a))) / 2 else 0)
  --> h2 : ∀ x < len Λ.m a, ∀ y < len Λ.m a, ∀ x1 < L 0, ∀ y1 < L 0, ∀ x2 < L 1, ∀ y2 < L 1, HasSum (fun i => φ i x1 x2 * φ i y1 y2 * oscG a.1 (len Λ.m a) (k i) x y) ((G ![a.1, b 0, b 1] ![len Λ.m a, L 0, L 1] ![x, x1, x2] ![y, y1, y2] - if x = y then D x1 x2 y1 y2 else 0) - if b 0 = BC.per ∧ b 1 = BC.per then 4 * π / (↑(L 0) * ↑(L 1)) * zeroG a.1 (len Λ.m a) x y else 0)
  --> ⊢ (long)
  simp only [← exp_add, mul_mul_mul_comm √_ _ √_, mul_assoc (√_ * √_), quad_smul]
  have h3 := hasSum_sum fun x hx => hasSum_sum fun y hy => hasSum_sum fun p hp =>
    HasSum.mul_left (Λ.q (atWall a x) p (s x)) <| hasSum_sum fun p' hp' => HasSum.mul_left (Λ.q (atWall a y) p' (s y)) <|
      h2 _ (place_lt_len (mem_range.1 hx) (Λ.dep_le _ p hp)) _ (place_lt_len (mem_range.1 hy) (Λ.dep_le _ p' hp'))
        _ (hl (atWall a x) p hp 0) _ (hl (atWall a y) p' hp' 0) _ (hl _ p hp 1) _ (hl _ p' hp' 1)
  refine Tendsto.rexp ((Tendsto.add_const _ (h1.sub ((h3.mul_left _).mul_left _))).mono_right (congrArg _ ?_).le)
  clear h1 h2 h3 h
  simp only [sum_sub_distrib, sum_add_distrib, ← mul_sum, f, quad_smul]
  simp only [← Nat.cast_sum, ← bd.eq_1, bd_len _ ha, sum_const, card_range, nsmul_eq_mul]
  rw [show len 1 a = a.2 + 2 * if a.1 = .dir then 1 else 0 from rfl, mul_self_sqrt (by norm_num)]
  simp only [coulomb, zero, quad, pair, cel, lin, abs_eq_zero, sub_eq_zero, Nat.cast_inj]
  split_ifs <;> simp only [mul_sub, sum_sub_distrib, mul_left_comm _ (4 * π / _), ← mul_sum, mul_zero, sum_const_zero] <;>
    push_cast <;> ring

end Layers
end Cb.RP
end
end

section -- RP.Spec
/-! Summing a representable function over all words gives a spectral family. -/

noncomputable section
namespace Cb.RP
open Finset Matrix

variable {α Ω : Type} {c : Prop} [Fintype Ω] [DecidableEq Ω]

theorem spec_symm (T V : Matrix Ω Ω ℝ) (h : Tᵀ = T) : ∃ l w : Ω → ℝ, (∀ i, 0 ≤ w i) ∧
    ∀ n, ∑ i, l i ^ n = (T ^ n).trace ∧ ∑ i, w i * l i ^ n = (Vᵀ * T ^ n * V).trace := by
  obtain ⟨U, d, u, H⟩ := diagonalise h
  --> U : Matrix Ω Ω ℝ;  d : Ω → ℝ;  u : Uᵀ * U = 1;  H : T = U * diagonal d * Uᵀ
  refine ⟨d, fun i => ((Vᵀ * U)ᵀ * (Vᵀ * U)) i i,
    fun i => sum_nonneg fun _ _ => mul_self_nonneg _, fun n => ?_⟩
  --> n : ℕ
  --> ⊢ ∑ i, d i ^ n = (T ^ n).trace ∧ ∑ i, (fun i => ((Vᵀ * U)ᵀ * (Vᵀ * U)) i i) i * d i ^ n = (Vᵀ * T ^ n * V).trace
  have e : T ^ n = U * diagonal (d ^ n) * Uᵀ := by rw [H, ← diagonal_pow]; /-> ⊢ (U * diagonal d * Uᵀ) ^ n = U * diagonal d ^ n * Uᵀ -/ exact Units.conj_pow ⟨U, _, mul_eq_one_comm.1 u, u⟩ ..
  have v : Vᵀ * T ^ n * V = Vᵀ * U * diagonal (d ^ n) * (Vᵀ * U)ᵀ := by simp [e, mul_assoc]
  constructor
  --> ⊢ ∑ i, d i ^ n = (T ^ n).trace
  · rw [e, trace_mul_cycle, u]; /-> ⊢ ∑ i, d i ^ n = (1 * diagonal (d ^ n)).trace -/ simp
  --> ⊢ ∑ i, (fun i => ((Vᵀ * U)ᵀ * (Vᵀ * U)) i i) i * d i ^ n = (Vᵀ * T ^ n * V).trace
  · rw [v, trace_mul_cycle]; /-> ⊢ ∑ i, (fun i => ((Vᵀ * U)ᵀ * (Vᵀ * U)) i i) i * d i ^ n = ((Vᵀ * U)ᵀ * (Vᵀ * U) * diagonal (d ^ n)).trace -/ simp [trace]

theorem finSpec_matrix (T C V : Matrix Ω Ω ℝ) (hT : Tᵀ = T) (hC : Cᵀ = C) (hCC : C * C = 1) (hCT : Commute T C)
    (hV : C * V = V) (Z : Axis → ℝ) (h : ∀ n, Z (.per, n + 2) = (T ^ (n + 2)).trace ∧
      Z (.anti, n + 2) = (T ^ (n + 2) * C).trace ∧ Z (.dir, n + 2) = (Vᵀ * T ^ n * V).trace) : FinSpec Z := by
  let P (σ : ℝ) := (1 / 2 : ℝ) • (1 + σ • C)
  have hc (σ) : Commute T (P σ) := ((Commute.one_right T).add_right (hCT.smul_right σ)).smul_right _
  have hs (σ) : (T * P σ)ᵀ = T * P σ := by rw [transpose_mul, hc σ]; /-> ⊢ (P σ)ᵀ * Tᵀ = P σ * T -/ simp [P, hT, hC]
  have hp (σ) (hσ : σ * σ = 1) (n) :
      ((T * P σ) ^ (n + 1)).trace = ((T ^ (n + 1)).trace + σ * (T ^ (n + 1) * C).trace) / 2 := by
    have : IsIdempotentElem (P σ) := by
      simp only [IsIdempotentElem, P, smul_mul_smul, mul_add, add_mul, hCC, hσ, one_mul, mul_one]; /-> ⊢ (1 / 2 * (1 / 2)) • (1 + σ • C + (σ • C + 1 • 1)) = (1 / 2) • (1 + σ • C) -/ module
    rw [(hc σ).mul_pow, this.pow_succ_eq]; simp [P, mul_add]; /-> ⊢ 2⁻¹ * (T ^ (n + 1)).trace + 2⁻¹ * (σ * (T ^ (n + 1) * C).trace) = … -/ ring
  have hv (n) : P 1 ^ n * V = V := by
    have : P 1 * V = V := by simp [P, add_mul, hV]; /-> ⊢ 2⁻¹ • V + 2⁻¹ • V = V -/ module
    induction n <;> simp only [pow_zero, one_mul, pow_succ, mul_assoc, *]
  obtain ⟨l, w, hw, h1⟩ := spec_symm _ V (hs 1)
  --> l w : Ω → ℝ;  hw : ∀ (i : Ω), 0 ≤ w i
  --> h1 : ∀ (n : ℕ), ∑ i, l i ^ n = ((T * P 1) ^ n).trace ∧ ∑ i, w i * l i ^ n = (Vᵀ * (T * P 1) ^ n * V).trace
  obtain ⟨l', _, -, h2⟩ := spec_symm _ V (hs (-1))
  --> l' : Ω → ℝ
  --> h2 : ∀ (n : ℕ), ∑ i, l' i ^ n = ((T * P (-1)) ^ n).trace ∧ ∑ i, w✝ i * l' i ^ n = (Vᵀ * (T * P (-1)) ^ n * V).trace
  let e := (Fintype.equivFin Ω).symm
  refine ⟨_, l ∘ e, l' ∘ e, w ∘ e, fun _ => hw _, fun n hn => ?_⟩
  --> n : ℕ;  hn : 2 ≤ n
  --> ⊢ Z (BC.per, n) = ∑ i, (l ∘ ⇑e) i ^ n + ∑ i, (l' ∘ ⇑e) i ^ n ∧ Z (BC.anti, n) = ∑ i, (l ∘ ⇑e) i ^ n - ∑ i, (l' ∘ ⇑e) i ^ n ∧ Z (BC.dir, n) = ∑ i, (w ∘ ⇑e) i * (l ∘ ⇑e) i ^ (n - 2)
  simp only [Function.comp, e.sum_comp (l · ^ n), e.sum_comp (l' · ^ n), e.sum_comp fun i => w i * l i ^ (n - 2)]
  --> ⊢ Z (BC.per, n) = ∑ i, l i ^ n + ∑ i, l' i ^ n ∧ Z (BC.anti, n) = ∑ i, l i ^ n - ∑ i, l' i ^ n ∧ Z (BC.dir, n) = ∑ i, w i * l i ^ (n - 2)
  obtain ⟨n, rfl⟩ := Nat.exists_eq_add_of_le' hn
  --> hn : 2 ≤ n + 2
  --> ⊢ Z (BC.per, n + 2) = ∑ i, l i ^ (n + 2) + ∑ i, l' i ^ (n + 2) ∧ Z (BC.anti, n + 2) = ∑ i, l i ^ (n + 2) - ∑ i, l' i ^ (n + 2) ∧ Z (BC.dir, n + 2) = ∑ i, w i * l i ^ (n + 2 - 2)
  simp only [h, h1, h2, hp 1 (by simp), hp (-1) (by simp)]
  --> ⊢ (T ^ (n + 2)).trace = ((T ^ (n + 1 + 1)).trace + 1 * (T ^ (n + 1 + 1) * C).trace) / 2 + ((T ^ (n + 1 + 1)).trace + -1 * (T ^ (n + 1 + 1) * C).trace) / 2 ∧ (T ^ (n + 2) * C).trace = ((T ^ (n + 1 + 1)).trace + 1 * (T ^ (n + 1 + 1) * C).trace) / 2 - ((T ^ (n + 1 + 1)).trace + -1 * (T ^ (n + 1 + 1) * C).trace) / 2 ∧ (Vᵀ * T ^ n * V).trace = (Vᵀ * (T * P 1) ^ (n + 2 - 2) * V).trace
  exact ⟨by ring, by ring, by simp [(hc 1).mul_pow, mul_assoc, hv]⟩

theorem chain_matrix (f : ℕ → Ω → Ω → ℝ) (n x z) :
    chain univ.sum f n x z = (List.ofFn fun i : Fin (n + 1) => of (f i)).prod x z := by
  induction n generalizing z with
  --> ⊢ chain univ.sum f 0 x z = (List.ofFn fun i => of (f ↑i)).prod x z
  | zero => simp [chain]
  --> ih : ∀ (z : Ω), chain univ.sum f n x z = (List.ofFn fun i => of (f ↑i)).prod x z
  --> ⊢ chain univ.sum f (n + 1) x z = (List.ofFn fun i => of (f ↑i)).prod x z
  | succ n ih => rw [List.ofFn_succ', List.prod_concat]; simp only [chain, ih]; /-> ⊢ ∑ x_1, (List.ofFn fun i => of (f ↑i)).prod x x_1 * f (n + 1) x_1 z = ((List.ofFn fun i => of (f ↑i.castSucc)).prod * of (f ↑(Fin.last (n + 1)))) x z -/ rfl

variable [AddGroup α]

def word {n : ℕ} (s : Fin n → α) (i : ℕ) : α := if h : i < n then s ⟨i, h⟩ else 0

@[simp] theorem word_val {n : ℕ} (s : Fin n → α) (i : Fin n) : word s i = s i := dif_pos i.2

/-- The sum over all words. -/
def total (A : Bool → Finset α) (a : Axis) (F : (ℕ → α) → ℝ) : ℝ :=
  ∑ s ∈ Fintype.piFinset fun i : Fin a.2 => A (atWall a i), F (word s)

variable (A : Bool → Finset α) (hA : ∀ b, ∀ s ∈ A b, -s ∈ A b)
include hA

theorem Kern.finSpec [InvolutiveNeg Ω] (K : Kern c α Ω) (Z : Axis → ℝ)
    (h : ∀ a, Good c a → Z a = total A a (K.val univ.sum a))
    (h' : ¬c → ∀ n, Z (.anti, n + 2) = Z (.per, n + 2)) : FinSpec Z := by
  have ng (b) (f : α → ℝ) : ∑ s ∈ A b, f s = ∑ s ∈ A b, f (-s) :=
    sum_nbij' (- ·) (- ·) (hA b) (hA b) (by simp) (by simp) (by simp)
  let T := of fun x y => ∑ s ∈ A false, K.T s x y
  let V := of fun x y => ∑ s ∈ A true, K.V s x y
  let X (a i) : Matrix Ω Ω ℝ := if atWall a i then if i = 0 then Vᵀ else V else T
  have hX (a i) : X a i = ∑ s ∈ A (atWall a i), of (K.cell a i s) := by
    ext x y
    --> x y : Ω  ⊢ X a i x y = (∑ s ∈ A (atWall a i), of (K.cell a i s)) x y
    simp only [X, Matrix.sum_apply, of_apply, Kern.cell]
    --> ⊢ (if atWall a i = true then if i = 0 then Vᵀ else V else T) x y = ∑ c_1 ∈ A (atWall a i), if atWall a i = true then if i = 0 then K.V (-c_1) y x else K.V c_1 x y else K.T c_1 x y
    cases atWall a i; /-> ⊢ (if false = true then if i = 0 then Vᵀ else V else T) x y = ∑ c_1 ∈ A false, if false = true then … else K.T c_1 x y -/ rfl
    --> ⊢ (if true = true then if i = 0 then Vᵀ else V else T) x y = ∑ c_1 ∈ A true, if true = true then … else K.T c_1 x y
    cases i; /-> ⊢ (if true = true then if 0 = 0 then Vᵀ else V else T) x y = ∑ c_1 ∈ A true, if true = true then if 0 = 0 then K.V (-c_1) y x else K.V c_1 x y else K.T c_1 x y -/ exacts [ng _ _, rfl]
  have key (b n) (hb : b = .anti → c) : Z (b, n + 2) =
      ∑ x, ((List.ofFn fun i : Fin (n + 2) => X (b, n + 2) i).prod : Matrix Ω Ω ℝ) x (if b = .anti then -x else x) := by
    rw [h _ ⟨by simp, hb⟩, ← MultilinearMap.mkPiAlgebraFin_apply (R := ℝ)]
    --> ⊢ total A (b, n + 2) (K.val univ.sum (b, n + 2)) = ∑ x, (MultilinearMap.mkPiAlgebraFin ℝ (n + 2) (Matrix Ω Ω ℝ)) (fun i => X (b, n + 2) ↑i) x (if b = BC.anti then -x else x)
    simp only [hX, MultilinearMap.map_sum_finset, Matrix.sum_apply, total, Kern.val, chain_matrix]
    --> ⊢ ∑ s ∈ Fintype.piFinset fun i => A (atWall (b, n + 2) ↑i), ∑ x, (List.ofFn fun i => of (K.cell (b, n + 2) (↑i) (word s ↑i))).prod x (if b = BC.anti then -x else x) = ∑ x, ∑ c_1 ∈ Fintype.piFinset fun i => A (atWall (b, n + 2) ↑i), … (fun i => of (K.cell (b, n + 2) (↑i) (c_1 i))) x (if b = BC.anti then -x else x)
    rw [sum_comm]; simp only [word_val]; /-> ⊢ ∑ x, ∑ x_1 ∈ …, (List.ofFn fun i => of (K.cell (b, n + 2) (↑i) (x_1 i))).prod x (if b = BC.anti then -x else x) = … -/ rfl
  have h1 (n) : Z (.per, n + 2) = (T ^ (n + 2)).trace := by
    rw [key _ _ (by simp)]; /-> ⊢ ∑ x, (List.ofFn fun i => X (BC.per, n + 2) ↑i).prod x (if BC.per = BC.anti then -x else x) = (T ^ (n + 2)).trace -/ simp [X, atWall, trace, -List.ofFn_succ]
  have h3 (n) : Z (.dir, n + 2) = (Vᵀ * T ^ n * V).trace := by
    rw [key _ _ (by simp), List.ofFn_succ, List.ofFn_succ']
    --> ⊢ ∑ x, (X (BC.dir, n + 2) ↑0 :: (List.ofFn fun i => X (BC.dir, n + 2) ↑i.castSucc.succ).concat (X (BC.dir, n + 2) ↑(Fin.last n).succ)).prod x (if BC.dir = BC.anti then -x else x) = (Vᵀ * T ^ n * V).trace
    simp [X, atWall, trace, mul_assoc, fun i : Fin n => i.2.ne]
  have hT : Tᵀ = T := by ext x y; /-> x y : Ω  ⊢ Tᵀ x y = T x y -/ exact (ng _ _).trans (by simp [T, K.symm])
  by_cases hc : c
  swap; /-> hc : ¬c -/ exact finSpec_matrix T 1 V hT (by simp) (by simp) (by simp) (by simp) Z (by simp [h1, h3, h' hc])
  --> hc : c
  let C : Matrix Ω Ω ℝ := of fun x y => if -x = y then 1 else 0
  have l (M : Matrix Ω Ω ℝ) (x y) : (C * M) x y = M (-x) y := by simp [Matrix.mul_apply, C]
  have r (M : Matrix Ω Ω ℝ) (x y) : (M * C) x y = M x (-y) := by simp [Matrix.mul_apply, C, neg_eq_iff_eq_neg]
  refine finSpec_matrix T C V hT ?_ ?_ ?_ ?_ Z fun n => ⟨h1 n, ?_, h3 n⟩
  --> ⊢ Cᵀ = C
  · ext x y; /-> x y : Ω  ⊢ Cᵀ x y = C x y -/ exact if_congr (neg_eq_iff_eq_neg.trans eq_comm) rfl rfl
  --> ⊢ C * C = 1
  · ext x y; rw [l]; /-> x y : Ω  ⊢ C (-x) y = 1 x y -/ simp [C, Matrix.one_apply]
  --> ⊢ Commute T C
  · ext x y; rw [l, r]; /-> x y : Ω  ⊢ T x (-y) = T (-x) y -/ exact (ng _ _).trans (by simp [T, ← K.negT hc _ (-x) y])
  --> ⊢ C * V = V
  · ext x y; rw [l]; /-> x y : Ω  ⊢ V (-x) y = V x y -/ exact (ng _ _).trans (by simp [V, K.negV hc])
  --> n : ℕ  ⊢ Z (BC.anti, n + 2) = (T ^ (n + 2) * C).trace
  · rw [key _ _ fun _ => hc]; /-> ⊢ ∑ x, (List.ofFn fun i => X (BC.anti, n + 2) ↑i).prod x (if BC.anti = BC.anti then -x else x) = (T ^ (n + 2) * C).trace -/ simp [X, atWall, trace, r, -List.ofFn_succ]

theorem Rep.isSpec {F : Axis → (ℕ → α) → ℝ} (hF : Rep c F) (Z : Axis → ℝ)
    (h : ∀ a, Good c a → Z a = total A a (F a)) (h' : ¬c → ∀ n, Z (.anti, n) = Z (.per, n)) : IsSpec Z := by
  classical
  let Φ (F : {a // Good c a} → (ℕ → α) → ℝ) (a : Axis) : ℝ :=
    if h : Good c a then total A a (F ⟨a, h⟩)
    else if h : Good c (.per, a.2) then total A (.per, a.2) (F ⟨_, h⟩) else Z a
  have e : Z = Φ fun a => F a.1 := by
    ext ⟨b, n⟩
    --> b : BC;  n : ℕ  ⊢ Z (b, n) = Φ (fun a => F ↑a) (b, n)
    simp only [Φ]
    --> ⊢ Z (b, n) = if h : Good c (b, n) then total A (b, n) (F (b, n)) else if h : Good c (BC.per, n) then total A (BC.per, n) (F (BC.per, n)) else Z (b, n)
    split_ifs with h1 h2
    --> h1 : Good c (b, n)  ⊢ Z (b, n) = total A (b, n) (F (b, n))
    · exact h _ h1
    --> h1 : ¬Good c (b, n);  h2 : Good c (BC.per, n)  ⊢ Z (b, n) = total A (BC.per, n) (F (BC.per, n))
    · rw [← h _ h2]; unfold Good at h1 h2; /-> h1 : ¬(2 ≤ (b, n).2 ∧ ((b, n).1 = BC.anti → c));  h2 : 2 ≤ (BC.per, n).2 ∧ ((BC.per, n).1 = BC.anti → c)  ⊢ Z (b, n) = Z (BC.per, n) -/ grind
    --> h1 : ¬Good c (b, n);  h2 : ¬Good c (BC.per, n)  ⊢ Z (b, n) = Z (b, n)
    · rfl
  rw [e]
  --> ⊢ IsSpec (Φ fun a => F ↑a)
  refine map_mem_closure (continuous_pi fun a => ?_) hF ?_
  --> a : Axis  ⊢ Continuous fun a_1 => Φ a_1 a
  · simp only [Φ, total]; /-> ⊢ Continuous fun a_1 => if h : Good c a then ∑ s ∈ Fintype.piFinset fun i => A (atWall a ↑i), a_1 ⟨a, h⟩ (word s) else if h : Good c (BC.per, a.2) then ∑ x ∈ Fintype.piFinset fun i => A (atWall (BC.per, a.2) ↑i), a_1 ⟨(BC.per, a.2), h⟩ (word x) else Z a -/ split_ifs <;> fun_prop
  --> ⊢ Set.MapsTo Φ (FinRep c α) {Z | FinSpec Z}
  · rintro _ ⟨Ω, _, _, K, rfl⟩
    --> Ω : Type;  w✝¹ : Fintype Ω;  w✝ : InvolutiveNeg Ω;  K : Kern c α Ω
    --> ⊢ (Φ fun a => K.val univ.sum ↑a) ∈ {Z | FinSpec Z}
    exact K.finSpec A hA _ (fun a ha => dif_pos ha) fun hc n => by simp [Φ, Good, hc]

end Cb.RP
end
end

section -- RP.Rotor
/-! The zero mode of a doubly periodic cross-section, with the flux restricted to `θ + ℤ`. -/

noncomputable section
namespace Cb.RP
open Real Finset Filter Topology MeasureTheory HurwitzZeta

theorem cosKernel_facts {t : ℝ} (ht : 0 < t) (c : ℝ) :
    (∀ θ : ℝ, |cosKernel (θ + c : ℝ) t - 1| ≤ 2 / (exp (π * t) - 1)) ∧ ∫ θ in 0..1, cosKernel (θ + c : ℝ) t = 1 := by
  have h1 : 0 < exp (π * t) - 1 := by simp [pi_pos, ht]
  have hs := (hasSum_geometric_of_lt_one (exp_pos (-(π * t))).le (by simp [pi_pos, ht])).mul_left (2 * exp (-(π * t)))
  --> hs : HasSum (fun i => 2 * rexp (-(π * t)) * rexp (-(π * t)) ^ i) (2 * rexp (-(π * t)) * (1 - rexp (-(π * t)))⁻¹)
  have hb (θ) (n : ℕ) : ‖2 * cos θ * exp (-π * (n + 1) ^ 2 * t)‖ ≤ 2 * exp (-(π * t)) * exp (-(π * t)) ^ n := by
    grw [norm_eq_abs, abs_mul, abs_mul, abs_cos_le_one, abs_two, abs_exp, mul_one, mul_assoc 2, ← exp_nat_mul, ← exp_add]
    --> ⊢ 2 * rexp (-π * (↑n + 1) ^ 2 * t) ≤ 2 * rexp (-(π * t) + ↑n * -(π * t))
    gcongr; /-> ⊢ -π * (↑n + 1) ^ 2 * t ≤ -(π * t) + ↑n * -(π * t) -/ linarith [show 0 ≤ π * t * n * (n + 1) by positivity]
  have H (θ) := hasSum_nat_cosKernel₀ (θ + c) ht
  --> H : ∀ (θ : ℝ), HasSum (fun n => 2 * cos (2 * π * (θ + c) * (↑n + 1)) * rexp (-π * (↑n + 1) ^ 2 * t)) (cosKernel (↑(θ + c)) t - 1)
  refine ⟨fun θ => ((H θ).norm_le_of_bounded hs fun _ => hb ..).trans_eq (by rw [exp_neg]; field_simp), ?_⟩
  --> ⊢ ∫ (θ : ℝ) in 0..1, cosKernel (↑(θ + c)) t = 1
  have h2 := intervalIntegral.hasSum_integral_of_dominated_convergence (ι := ℕ) (a := 0) (b := 1) (μ := volume) _
    (fun _ => Continuous.aestronglyMeasurable (by fun_prop)) (fun n => .of_forall fun θ _ => hb (2 * π * (θ + c) * (n + 1)) n)
    (.of_forall fun _ _ => hs.summable) intervalIntegrable_const (.of_forall fun θ _ => H θ)
  --> h2 : HasSum (fun n => ∫ (t_1 : ℝ) in 0..1, 2 * cos (2 * π * (t_1 + c) * (↑n + 1)) * rexp (-π * (↑n + 1) ^ 2 * t)) (∫ (t_1 : ℝ) in 0..1, cosKernel (↑(t_1 + c)) t - 1)
  have h3 : Continuous fun θ => cosKernel (θ + c : ℝ) t - 1 := by
    simp only [← (H _).tsum_eq]; /-> ⊢ Continuous fun θ => ∑' (b : ℕ), 2 * cos (2 * π * (θ + c) * (↑b + 1)) * rexp (-π * (↑b + 1) ^ 2 * t) -/ exact continuous_tsum (by fun_prop) hs.summable fun _ _ => hb ..
  have h4 (n : ℕ) : ∫ θ in 0..1, cos (2 * π * (θ + c) * (n + 1)) = 0 := by
    simp only [fun θ => show 2 * π * (θ + c) * (n + 1) = 2 * π * c * (n + 1) + (n + 1 : ℕ) * (2 * π) * θ by push_cast; /-> ⊢ 2 * π * (θ + c) * (↑n + 1) = 2 * π * c * (↑n + 1) + (↑n + 1) * (2 * π) * θ -/ ring]
    --> ⊢ ∫ (θ : ℝ) in 0..1, cos (2 * π * c * (↑n + 1) + ↑(n + 1) * (2 * π) * θ) = 0
    rw [intervalIntegral.integral_comp_add_mul _ (by positivity), integral_cos, mul_one, sin_add_nat_mul_two_pi]; /-> ⊢ (↑(n + 1) * (2 * π))⁻¹ • (sin (2 * π * c * (↑n + 1)) - sin (2 * π * c * (↑n + 1) + ↑(n + 1) * (2 * π) * 0)) = 0 -/ simp
  simp only [intervalIntegral.integral_mul_const, intervalIntegral.integral_const_mul, h4, mul_zero, zero_mul] at h2
  --> h2 : HasSum (fun n => 0) (∫ (t_1 : ℝ) in 0..1, cosKernel (↑(t_1 + c)) t - 1)
  have := intervalIntegral.integral_add (h3.intervalIntegrable (μ := volume) 0 1) (intervalIntegrable_const (c := 1))
  --> this : ∫ (x : ℝ) in 0..1, cosKernel (↑(x + c)) t - 1 + 1 = (∫ (x : ℝ) in 0..1, cosKernel (↑(x + c)) t - 1) + ∫ (x : ℝ) in 0..1, 1
  rw [h2.unique hasSum_zero] at this
  --> this : ∫ (x : ℝ) in 0..1, cosKernel (↑(x + c)) t - 1 + 1 = 0 + ∫ (x : ℝ) in 0..1, 1
  simpa using this

theorem integral_count_int : integral (.count : Measure ℤ) = fun f : ℤ → ℝ => ∑' x, f x := by
  ext f
  --> f : ℤ → ℝ  ⊢ integral Measure.count f = ∑' (x : ℤ), f x
  have : Integrable f .count ↔ Summable f := integrable_count_iff.trans summable_norm_iff
  by_cases h : Summable f
  --> h : Summable f
  · simpa using integral_countable (this.2 h)
  --> h : ¬Summable f
  · rw [integral_undef (mt this.1 h), tsum_eq_zero_of_not_summable h]

theorem rot_chain {a : Axis} (ha : Good False a) (θ : ℝ) (Q : ℕ → ℝ) (W : ℕ → ℝ → ℝ) (h0 : ∀ E, W 0 E = 0)
    (hQ : ∀ i < a.2, atWall a i = false → ∃ n : ℤ, Q i = n) {f : ℕ → ℤ → ℤ → ℝ}
    (hf : ∀ i < a.2, ∀ x y, f i x y = if atWall a i ∧ i = 0 then if x = 0 then exp (W 1 (y + θ)) else 0
      else if (if atWall a i then y = 0 else y = x + Q i) then exp (W (i + 1) (x + θ + Q i) - W i (x + θ)) else 0) :
    ∑' x, chain (fun f => ∑' x, f x) f (a.2 - 1) x x = if a.1 = .per → ∑ i ∈ range a.2, Q i = 0 then
      ∑' j : ℤ, exp (W a.2 (j + θ + if a.1 = .dir then Q (a.2 - 1) else 0)) else 0 := by
  have H (i) (hi : i < a.2) (hd : a.1 = .dir → i + 1 < a.2) (x y) : chain (fun f => ∑' x, f x) f i x y =
      if (if a.1 = .dir then x = 0 else y = x + ∑ i ∈ range (i + 1), Q i) then exp (W (i + 1) (y + θ)) else 0 := by
    induction i generalizing y with
    --> hi : 0 < a.2;  hd : a.1 = BC.dir → 0 + 1 < a.2
    --> ⊢ chain (fun f => ∑' (x : ℤ), f x) f 0 x y = if if a.1 = BC.dir then x = 0 else ↑y = ↑x + ∑ i ∈ range (0 + 1), Q i then rexp (W (0 + 1) (↑y + θ)) else 0
    | zero => rw [chain, hf _ hi, h0]; clear hf hQ; by_cases h : a.1 = .dir <;> simp [atWall, h]; /-> h : ¬a.1 = BC.dir  ⊢ (if ↑y = ↑x + Q 0 then rexp (W 1 (↑x + θ + Q 0)) else 0) = if ↑y = ↑x + Q 0 then rexp (W 1 (↑y + θ)) else 0 -/ grind
    | succ i ih =>
      --> ih : i < a.2 → (a.1 = BC.dir → i + 1 < a.2) → ∀ (y : ℤ), chain (fun f => ∑' (x : ℤ), f x) f i x y = if if a.1 = BC.dir then x = 0 else ↑y = ↑x + ∑ i ∈ range (i + 1), Q i then rexp (W (i + 1) (↑y + θ)) else 0
      --> hi : i + 1 < a.2;  hd : a.1 = BC.dir → i + 1 + 1 < a.2
      --> ⊢ chain (fun f => ∑' (x : ℤ), f x) f (i + 1) x y = if if a.1 = BC.dir then x = 0 else ↑y = ↑x + ∑ i ∈ range (i + 1 + 1), Q i then rexp (W (i + 1 + 1) (↑y + θ)) else 0
      have hw : atWall a (i + 1) = false := by simpa [atWall] using fun h => (hd h).ne
      obtain ⟨n, hn⟩ := hQ _ hi hw
      --> n : ℤ;  hn : Q (i + 1) = ↑n
      simp only [chain, ih (by omega) fun _ => hi, hf _ hi, hw, sum_range_succ _ (i + 1), hn, Bool.false_eq_true, false_and, if_false]
      --> ⊢ (∑' (x_1 : ℤ), (if if a.1 = BC.dir then x = 0 else ↑x_1 = ↑x + ∑ i ∈ range (i + 1), Q i then rexp (W (i + 1) (↑x_1 + θ)) else 0) * if ↑y = ↑x_1 + ↑n then rexp (W (i + 1 + 1) (↑x_1 + θ + ↑n) - W (i + 1) (↑x_1 + θ)) else 0) = if if a.1 = BC.dir then x = 0 else ↑y = ↑x + (∑ i ∈ range (i + 1), Q i + ↑n) then rexp (W (i + 1 + 1) (↑y + θ)) else 0
      rw [tsum_eq_single (y - n) fun z hz => mul_eq_zero_of_right _ (if_neg (by norm_cast; /-> z : ℤ;  hz : z ≠ y - n  ⊢ ¬y = z + n -/ omega))]
      --> ⊢ ((if if a.1 = BC.dir then x = 0 else ↑(y - n) = ↑x + ∑ i ∈ range (i + 1), Q i then rexp (W (i + 1) (↑(y - n) + θ)) else 0) * if ↑y = ↑(y - n) + ↑n then rexp (W (i + 1 + 1) (↑(y - n) + θ + ↑n) - W (i + 1) (↑(y - n) + θ)) else 0) = …
      simp [← exp_add, add_right_comm _ θ, sub_eq_iff_eq_add, add_assoc (x : ℝ)]
  obtain ⟨b, n⟩ := a
  --> b : BC;  n : ℕ;  ha : Good False (b, n);  hQ : ∀ i < (b, n).2, atWall (b, n) i = false → ∃ n, Q i = ↑n
  --> hf : ∀ i < (b, n).2, ∀ (x y : ℤ), f i x y = if atWall (b, n) i = true ∧ i = 0 then … else if if atWall (b, n) i = true then y = 0 else ↑y = ↑x + Q i then … else 0
  --> H : ∀ i < (b, n).2, ((b, n).1 = BC.dir → i + 1 < (b, n).2) → ∀ (x y : ℤ), … = if if (b, n).1 = BC.dir then x = 0 else ↑y = ↑x + ∑ i ∈ range (i + 1), Q i then rexp (W (i + 1) (↑y + θ)) else 0
  --> ⊢ ∑' (x : ℤ), chain (fun f => ∑' (x : ℤ), f x) f ((b, n).2 - 1) x x = if (b, n).1 = BC.per → ∑ i ∈ range (b, n).2, Q i = 0 then ∑' (j : ℤ), rexp (W (b, n).2 (↑j + θ + if (b, n).1 = BC.dir then Q ((b, n).2 - 1) else 0)) else 0
  obtain ⟨n, rfl⟩ := Nat.exists_eq_add_of_le' (show 2 ≤ n from ha.1)
  --> ha : Good False (b, n + 2);  hQ : ∀ i < (b, n + 2).2, atWall (b, n + 2) i = false → ∃ n, Q i = ↑n
  --> hf : ∀ i < (b, n + 2).2, ∀ (x y : ℤ), f i x y = if atWall (b, n + 2) i = true ∧ i = 0 then … else if if atWall (b, n + 2) i = true then y = 0 else ↑y = ↑x + Q i then … else 0
  --> H : ∀ i < (b, n + 2).2, ((b, n + 2).1 = BC.dir → i + 1 < (b, n + 2).2) → ∀ (x y : ℤ), … = if if (b, n + 2).1 = BC.dir then x = 0 else ↑y = ↑x + ∑ i ∈ range (i + 1), Q i then rexp (W (i + 1) (↑y + θ)) else 0
  --> ⊢ ∑' (x : ℤ), chain (fun f => ∑' (x : ℤ), f x) f ((b, n + 2).2 - 1) x x = if (b, n + 2).1 = BC.per → ∑ i ∈ range (b, n + 2).2, Q i = 0 then ∑' (j : ℤ), rexp (W (b, n + 2).2 (↑j + θ + if (b, n + 2).1 = BC.dir then Q ((b, n + 2).2 - 1) else 0)) else 0
  cases b
  --> ha : Good False (BC.per, n + 2)
  --> hQ : ∀ i < (BC.per, n + 2).2, atWall (BC.per, n + 2) i = false → ∃ n, Q i = ↑n
  --> hf : ∀ i < (BC.per, n + 2).2, ∀ (x y : ℤ), f i x y = if atWall (BC.per, n + 2) i = true ∧ i = 0 then … else if if atWall (BC.per, n + 2) i = true then y = 0 else ↑y = ↑x + Q i then … else 0
  --> H : ∀ i < (BC.per, n + 2).2, ((BC.per, n + 2).1 = BC.dir → i + 1 < (BC.per, n + 2).2) → ∀ (x y : ℤ), … = if if (BC.per, n + 2).1 = BC.dir then x = 0 else ↑y = ↑x + ∑ i ∈ range (i + 1), Q i then rexp (W (i + 1) (↑y + θ)) else 0
  --> ⊢ ∑' (x : ℤ), chain (fun f => ∑' (x : ℤ), f x) f ((BC.per, n + 2).2 - 1) x x = if (BC.per, n + 2).1 = BC.per → ∑ i ∈ range (BC.per, n + 2).2, Q i = 0 then ∑' (j : ℤ), rexp (W (BC.per, n + 2).2 (↑j + θ + if (BC.per, n + 2).1 = BC.dir then Q ((BC.per, n + 2).2 - 1) else 0)) else 0
  · simp only [Nat.add_succ_sub_one, H (n + 1) (by simp) (by simp)]; simp; /-> ⊢ (∑' (x : ℤ), if ∑ i ∈ range (n + 1 + 1), Q i = 0 then rexp (W (n + 1 + 1) (↑x + θ)) else 0) = if ∑ i ∈ range (n + 2), Q i = 0 then ∑' (j : ℤ), rexp (W (n + 2) (↑j + θ)) else 0 -/ split_ifs <;> simp
  --> ha : Good False (BC.anti, n + 2)
  --> hQ : ∀ i < (BC.anti, n + 2).2, atWall (BC.anti, n + 2) i = false → ∃ n, Q i = ↑n
  --> hf : ∀ i < (BC.anti, n + 2).2, ∀ (x y : ℤ), f i x y = if atWall (BC.anti, n + 2) i = true ∧ i = 0 then … else if if atWall (BC.anti, n + 2) i = true then y = 0 else ↑y = ↑x + Q i then … else 0
  --> H : ∀ i < (BC.anti, n + 2).2, ((BC.anti, n + 2).1 = BC.dir → i + 1 < (BC.anti, n + 2).2) → ∀ (x y : ℤ), … = if if (BC.anti, n + 2).1 = BC.dir then x = 0 else ↑y = ↑x + ∑ i ∈ range (i + 1), Q i then rexp (W (i + 1) (↑y + θ)) else 0
  --> ⊢ ∑' (x : ℤ), chain (fun f => ∑' (x : ℤ), f x) f ((BC.anti, n + 2).2 - 1) x x = if (BC.anti, n + 2).1 = BC.per → ∑ i ∈ range (BC.anti, n + 2).2, Q i = 0 then ∑' (j : ℤ), rexp (W (BC.anti, n + 2).2 (↑j + θ + if (BC.anti, n + 2).1 = BC.dir then Q ((BC.anti, n + 2).2 - 1) else 0)) else 0
  · exact (ha.2 rfl).elim
  --> ha : Good False (BC.dir, n + 2)
  --> hQ : ∀ i < (BC.dir, n + 2).2, atWall (BC.dir, n + 2) i = false → ∃ n, Q i = ↑n
  --> hf : ∀ i < (BC.dir, n + 2).2, ∀ (x y : ℤ), f i x y = if atWall (BC.dir, n + 2) i = true ∧ i = 0 then … else if if atWall (BC.dir, n + 2) i = true then y = 0 else ↑y = ↑x + Q i then … else 0
  --> H : ∀ i < (BC.dir, n + 2).2, ((BC.dir, n + 2).1 = BC.dir → i + 1 < (BC.dir, n + 2).2) → ∀ (x y : ℤ), … = if if (BC.dir, n + 2).1 = BC.dir then x = 0 else ↑y = ↑x + ∑ i ∈ range (i + 1), Q i then rexp (W (i + 1) (↑y + θ)) else 0
  --> ⊢ ∑' (x : ℤ), chain (fun f => ∑' (x : ℤ), f x) f ((BC.dir, n + 2).2 - 1) x x = if (BC.dir, n + 2).1 = BC.per → ∑ i ∈ range (BC.dir, n + 2).2, Q i = 0 then ∑' (j : ℤ), rexp (W (BC.dir, n + 2).2 (↑j + θ + if (BC.dir, n + 2).1 = BC.dir then Q ((BC.dir, n + 2).2 - 1) else 0)) else 0
  · simp only [Nat.add_succ_sub_one, chain, H n (by simp) (by simp), hf (n + 1) (by simp)]
    rw [tsum_eq_single 0] <;> simp +contextual [atWall, ← exp_add]

namespace Layers
variable {α : Type} [AddGroup α] (Λ : Layers α)

def chg (b : Bool) (s : α) : ℝ := Λ.lin b s fun _ _ => 1

def dip (s : α) : ℝ := Λ.lin true s fun d _ => d + 1 / 2

def rotK (κ θ : ℝ) : Kern False α ℤ where
  T s x y := if y = x + Λ.chg false s then exp (-κ * (x + θ) ^ 2 / 2) * exp (-κ * (y + θ) ^ 2 / 2) else 0
  V s x y := if y = 0 then
    exp (-κ * ((Λ.m + 1) * (x + θ + Λ.chg true s) ^ 2 - Λ.dip s * (2 * (x + θ) + Λ.chg true s))) else 0
  symm _ _ _ := if_congr (by simp only [chg, lin_neg]; grind) (mul_comm ..) rfl
  negT := False.elim
  negV := False.elim

theorem rotK_rep {κ : ℝ} (hκ : 0 < κ) (θ : ℝ) : Rep False ((Λ.rotK κ θ).val fun f => ∑' x, f x) := by
  rw [← integral_count_int]
  --> ⊢ Rep False ((Λ.rotK κ θ).val (integral Measure.count))
  refine Kern.rep_integral (g := fun x : ℤ => exp (-κ * (x + θ) ^ 2 / 2))
    (fun N => ⟨fun x => max (-N) (min N x), fun _ => .of_discrete, (Set.finite_Icc (-N : ℤ) N).subset (by grind)⟩)
    (fun x => tendsto_atTop_of_eventually_const (i₀ := x.natAbs) fun N h => by simp; omega) (fun _ => exp_pos _)
    continuous_of_discreteTopology (integrable_count_iff.2 ?_) _ (fun N x => by simp; omega) False.elim
    (fun s => ⟨continuous_of_discreteTopology, 1, fun x y => ?_⟩) fun s => ⟨continuous_of_discreteTopology,
      exp (κ * (2 * (Λ.chg true s - Λ.dip s) ^ 2 + Λ.dip s * Λ.chg true s + θ ^ 2 / 2)), fun x y => ?_⟩
  --> ⊢ Summable fun x => ‖rexp (-κ * (↑x + θ) ^ 2 / 2) ^ 2‖
  · refine (hasSum_int_evenKernel θ (div_pos hκ pi_pos)).summable.norm.congr fun n => ?_
    --> n : ℤ  ⊢ ‖rexp (-π * (↑n + θ) ^ 2 * (κ / π))‖ = ‖rexp (-κ * (↑n + θ) ^ 2 / 2) ^ 2‖
    rw [← exp_nat_mul]; push_cast; /-> ⊢ ‖rexp (-π * (↑n + θ) ^ 2 * (κ / π))‖ = ‖rexp (2 * (-κ * (↑n + θ) ^ 2 / 2))‖ -/ field_simp
  --> s : α;  x y : ℤ
  --> ⊢ |(Λ.rotK κ θ).T s x y| ≤ 1 * ((fun x => rexp (-κ * (↑x + θ) ^ 2 / 2)) x * (fun x => rexp (-κ * (↑x + θ) ^ 2 / 2)) y)
  · simp only [rotK]; /-> ⊢ |if ↑y = ↑x + Λ.chg false s then rexp (-κ * (↑x + θ) ^ 2 / 2) * rexp (-κ * (↑y + θ) ^ 2 / 2) else 0| ≤ 1 * (rexp (-κ * (↑x + θ) ^ 2 / 2) * rexp (-κ * (↑y + θ) ^ 2 / 2)) -/ split_ifs <;> simp [exp_pos, exp_nonneg]
  --> s : α;  x y : ℤ
  --> ⊢ |(Λ.rotK κ θ).V s x y| ≤ rexp (κ * (2 * (Λ.chg true s - Λ.dip s) ^ 2 + Λ.dip s * Λ.chg true s + θ ^ 2 / 2)) * ((fun x => rexp (-κ * (↑x + θ) ^ 2 / 2)) x * (fun x => rexp (-κ * (↑x + θ) ^ 2 / 2)) y)
  · simp only [rotK]; split_ifs with h
    --> h : y = 0
    --> ⊢ |rexp (-κ * ((↑Λ.m + 1) * (↑x + θ + Λ.chg true s) ^ 2 - Λ.dip s * (2 * (↑x + θ) + Λ.chg true s)))| ≤ … * (rexp (-κ * (↑x + θ) ^ 2 / 2) * rexp (-κ * (↑y + θ) ^ 2 / 2))
    · simp only [abs_exp, ← exp_add, exp_le_exp, h, Int.cast_zero]
      --> ⊢ -κ * … ≤ κ * … + (-κ * (↑x + θ) ^ 2 / 2 + -κ * (0 + θ) ^ 2 / 2)
      generalize Λ.chg true s = Q, x + θ = E
      --> Q E : ℝ
      --> ⊢ -κ * ((↑Λ.m + 1) * (E + Q) ^ 2 - Λ.dip s * (2 * E + Q)) ≤ κ * (2 * (Q - Λ.dip s) ^ 2 + Λ.dip s * Q + θ ^ 2 / 2) + (-κ * E ^ 2 / 2 + -κ * (0 + θ) ^ 2 / 2)
      linarith [show 0 ≤ κ * (Λ.m * (E + Q) ^ 2 + Q ^ 2 + (E + 2 * (Q - Λ.dip s)) ^ 2 / 2) by positivity]
    --> h : ¬y = 0  ⊢ |0| ≤ … * (rexp (-κ * (↑x + θ) ^ 2 / 2) * rexp (-κ * (↑y + θ) ^ 2 / 2))
    · rw [abs_zero]; /-> ⊢ 0 ≤ rexp (κ * (2 * (Λ.chg true s - Λ.dip s) ^ 2 + Λ.dip s * Λ.chg true s + θ ^ 2 / 2)) * (rexp (-κ * (↑x + θ) ^ 2 / 2) * rexp (-κ * (↑y + θ) ^ 2 / 2)) -/ positivity

theorem rep_rotor {N : ℝ} (hN : 0 < N) : ∃ c : Axis → (ℕ → α) → ℝ, ∀ θ, ∃ R, Rep False R ∧ ∀ a s, Good False a →
    (∀ i < a.2, atWall a i = false → ∃ n : ℤ, Λ.chg false (s i) = n) →
    R a s = if a.1 = .per → ∑ i ∈ range a.2, Λ.chg (atWall a i) (s i) = 0 then
      exp (Λ.zero a s N) * cosKernel (θ + c a s : ℝ) (N / (3 * len Λ.m a)) else 0 := by
  let κ := 3 * π / N
  let Q (a s i) := Λ.cel a s i fun _ _ => 1
  let D (a s i) := Λ.cel a s i fun X _ => X + 1 / 2
  let c (a s) := (if a.1 = .dir then Q a s (a.2 - 1) else 0) - (∑ i ∈ range a.2, D a s i) / len Λ.m a
  refine ⟨c, fun θ => ⟨_, (Λ.rotK_rep (κ := κ) (by positivity) θ).mul (Λ.rep_short (fun r _ _ => -κ / 2 * r)
    (fun X _ Y _ => -κ * 1 * (Y + 1 / 2) + κ * (X + 1 / 2) * 1) fun _ _ _ _ _ => by ring), fun a s ha hQ => ?_⟩⟩
  --> θ : ℝ;  a : Axis;  s : ℕ → α;  ha : Good False a
  --> hQ : ∀ i < a.2, atWall a i = false → ∃ n, Λ.chg false (s i) = ↑n
  --> ⊢ (Λ.rotK κ θ).val (fun f => ∑' (x : ℤ), f x) a s * rexp ((∑ y ∈ range a.2, ∑ x ∈ range y, Λ.pair a s x y fun X x Y x_1 => -κ * 1 * (↑Y + 1 / 2) + κ * (↑X + 1 / 2) * 1) - Λ.quad a s fun X l Y l' => -κ / 2 * |↑X - ↑Y|) = …
  let U (n) := ∑ y ∈ range n, ∑ x ∈ range y, (-κ * Q a s x * D a s y + κ * D a s x * Q a s y)
  let W (n) (E : ℝ) := -κ * (bd Λ.m a n * E ^ 2 - (∑ i ∈ range n, D a s i) * (2 * E - ∑ i ∈ range n, Q a s i)) - U n
  have eQ (i) : Q a s i = Λ.chg (atWall a i) (s i) := rfl
  simp only [Kern.val, if_neg ha.2, ← eQ]
  --> ⊢ (∑' (x : ℤ), chain (fun f => ∑' (x : ℤ), f x) (fun i => (Λ.rotK κ θ).cell a i (s i)) (a.2 - 1) x x) * … = if a.1 = BC.per → ∑ x ∈ range a.2, Q a s x = 0 then … else 0
  rw [rot_chain ha θ (Q a s) W (by simp [W, U, bd]) (fun i h h' => by rw [eQ, h']; exact hQ i h h'), ite_zero_mul]
  --> ⊢ (if a.1 = BC.per → ∑ i ∈ range a.2, Q a s i = 0 then (∑' (j : ℤ), rexp (W a.2 (↑j + θ + if a.1 = BC.dir then Q a s (a.2 - 1) else 0))) * … else 0) = …
  · refine if_ctx_congr .rfl (fun h => ?_) fun _ => rfl
    --> h : a.1 = BC.per → ∑ x ∈ range a.2, Q a s x = 0
    --> ⊢ (∑' (j : ℤ), rexp (W a.2 (↑j + θ + if a.1 = BC.dir then Q a s (a.2 - 1) else 0))) * rexp ((∑ y ∈ range a.2, ∑ x ∈ range y, Λ.pair a s x y fun X x Y x_1 => -κ * 1 * (↑Y + 1 / 2) + κ * (↑X + 1 / 2) * 1) - Λ.quad a s fun X l Y l' => -κ / 2 * |↑X - ↑Y|) = rexp (Λ.zero a s N) * cosKernel (↑(θ + c a s)) (N / (3 * ↑(len Λ.m a)))
    have hL : 0 < len Λ.m a := by have := ha.1; unfold len; /-> this : 2 ≤ a.2  ⊢ 0 < a.2 + 2 * pad Λ.m a -/ omega
    have e (j : ℤ) : W a.2 (j + θ + if a.1 = .dir then Q a s (a.2 - 1) else 0) = -π * (j + (θ + c a s)) ^ 2 *
        (N / (3 * len Λ.m a))⁻¹ + W a.2 ((∑ i ∈ range a.2, D a s i) / len Λ.m a) := by
      simp only [W, c, κ, bd_len _ ha.1]; field_simp; ring
    have ht : 0 < N / (3 * len Λ.m a) := by positivity
    simp only [e, exp_add, tsum_mul_right, (hasSum_int_evenKernel _ (inv_pos.2 ht)).tsum_eq, evenKernel_functional_equation]
    --> ⊢ 1 / (N / (3 * ↑(len Λ.m a)))⁻¹ ^ (1 / 2) * cosKernel (↑(θ + c a s)) (1 / (N / (3 * ↑(len Λ.m a)))⁻¹) * rexp (W a.2 ((∑ i ∈ range a.2, D a s i) / ↑(len Λ.m a))) * … = …
    rw [rpow_def_of_pos (inv_pos.2 ht), one_div, one_div _⁻¹, inv_inv, log_inv, ← exp_neg]
    --> ⊢ rexp (-(-log (N / (3 * ↑(len Λ.m a))) * (1 / 2))) * … * rexp (W a.2 ((∑ i ∈ range a.2, D a s i) / ↑(len Λ.m a))) * rexp ((∑ y ∈ range a.2, ∑ x ∈ range y, Λ.pair a s x y fun X x Y x_1 => -κ * 1 * (↑Y + 1 / 2) + κ * (↑X + 1 / 2) * 1) - Λ.quad a s fun X l Y l' => -κ / 2 * |↑X - ↑Y|) = rexp (Λ.zero a s N) * cosKernel (↑(θ + c a s)) (N / (3 * ↑(len Λ.m a)))
    simp only [mul_right_comm _ (cosKernel ..), ← exp_add]
    --> ⊢ rexp (-… + W a.2 … + …) * … = rexp (Λ.zero a s N) * cosKernel (↑(θ + c a s)) (N / (3 * ↑(len Λ.m a)))
    congr 2
    --> ⊢ … + … = Λ.zero a s N
    let u (X : ℕ) : ℝ := len Λ.m a / 24 + (X + 1 / 2) ^ 2 / (2 * len Λ.m a) - (X + 1 / 2) / 2
    rw [zero, Λ.quad_eq a s (g := fun X _ Y _ => -κ / 2 * |(X : ℝ) - Y|) (h := fun X _ Y _ =>
      κ / 2 * (1 * (Y + 1 / 2) + (X + 1 / 2) * 1) + -κ / len Λ.m a * ((X + 1 / 2) * (Y + 1 / 2))
        + (if a.1 = .dir then 0 else κ) * (u X * 1 + 1 * u Y))]
    --> ⊢ … = log (N / (3 * ↑(len Λ.m a))) / 2 - ((Λ.quad a s fun X x Y x_1 => -κ / 2 * |↑X - ↑Y|) + Λ.quad a s fun X x Y x_1 => κ / 2 * (1 * (↑Y + 1 / 2) + (↑X + 1 / 2) * 1) + -κ / ↑(len Λ.m a) * ((↑X + 1 / 2) * (↑Y + 1 / 2)) + (if a.1 = BC.dir then 0 else κ) * (u X * 1 + 1 * u Y))
    · have m (r) (f : Fn ℝ) (x) : Λ.cel a s x (fun X l => r * f X l) = r * Λ.cel a s x f := lin_smul ..
      rw [quad_add, quad_add, quad_smul _ _ _ (κ / 2), quad_smul _ _ _ (_ / (len ..: ℝ)), quad_smul _ _ _ (ite ..)]
      --> ⊢ … = log (N / (3 * ↑(len Λ.m a))) / 2 - (… + (((κ / 2 * Λ.quad a s fun X x Y x_1 => 1 * (↑Y + 1 / 2) + (↑X + 1 / 2) * 1) + -κ / ↑(len Λ.m a) * Λ.quad a s fun X x Y x_1 => (↑X + 1 / 2) * (↑Y + 1 / 2)) + (if a.1 = BC.dir then 0 else κ) * Λ.quad a s fun X x Y x_1 => u X * 1 + 1 * u Y))
      simp only [quad_add, quad_mul, pair_add, pair_mul, m, W, bd_len _ ha.1]
      have : a.1 = .dir ∨ ∑ i ∈ range a.2, Q a s i = 0 := by have := ha.2; revert h this; /-> ⊢ (a.1 = BC.per → ∑ x ∈ range a.2, Q a s x = 0) → (a.1 = BC.anti → False) → … -/ cases a.1 <;> simp
      simp only [U, Q, D] at this ⊢
      --> this : a.1 = BC.dir ∨ (∑ x ∈ range a.2, Λ.cel a s x fun x x_1 => 1) = 0  ⊢ (long)
      clear_value κ
      rcases this with h | h <;> simp only [h, if_true] <;> field_simp <;> ring
    --> ⊢ ∀ (X : ℕ) (l : Fin 2 → ℕ) (Y : ℕ) (l' : Fin 2 → ℕ), 3 * π / N * zeroG a.1 (len Λ.m a) X Y = -κ / 2 * |↑X - ↑Y| + (κ / 2 * (1 * (↑Y + 1 / 2) + (↑X + 1 / 2) * 1) + -κ / ↑(len Λ.m a) * ((↑X + 1 / 2) * (↑Y + 1 / 2)) + (if a.1 = BC.dir then 0 else κ) * (u X * 1 + 1 * u Y))
    · intro X _ Y _; simp only [zeroG, u, κ]; /-> X : ℕ;  l✝ : Fin 2 → ℕ;  Y : ℕ;  l'✝ : Fin 2 → ℕ  ⊢ (long) -/ split_ifs <;> field_simp <;> ring
  --> ⊢ ∀ i < a.2, ∀ (x y : ℤ), (Λ.rotK κ θ).cell a i (s i) x y = if atWall a i = true ∧ i = 0 then if x = 0 then rexp (W 1 (↑y + θ)) else 0 else if if atWall a i = true then y = 0 else ↑y = ↑x + Q a s i then rexp (W (i + 1) (↑x + θ + Q a s i) - W i (↑x + θ)) else 0
  intro i hi x y
  --> i : ℕ;  hi : i < a.2;  x y : ℤ
  have eD : D a s i = if atWall a i then if i = 0 then (bd Λ.m a i + Λ.m + 1) * Λ.chg true (s i) + -Λ.dip (s i)
      else bd Λ.m a i * Λ.chg true (s i) + Λ.dip (s i) else (bd Λ.m a i + 1 / 2) * Λ.chg false (s i) := by
    simp only [D, Λ.cel_eq s ha.1 hi fun X _ => X + 1 / 2, chg, dip, ← lin_smul, ← lin_neg', ← lin_add]
    --> ⊢ (Λ.lin (atWall a i) (s i) fun d x => (↑(bd Λ.m a i) + if atWall a i = true then if i = 0 then ↑Λ.m - ↑d else ↑d else 0) + 1 / 2) = if atWall a i = true then if i = 0 then Λ.lin true (s i) fun d l => (↑(bd Λ.m a i) + ↑Λ.m + 1) * 1 + -(↑d + 1 / 2) else Λ.lin true (s i) fun d l => ↑(bd Λ.m a i) * 1 + (↑d + 1 / 2) else Λ.lin false (s i) fun d l => (↑(bd Λ.m a i) + 1 / 2) * 1
    cases atWall a i <;> cases i <;> simp <;> ring_nf
  have eb : bd Λ.m a (i + 1) = bd Λ.m a i + _ := sum_range_succ ..
  --> eb : bd Λ.m a (i + 1) = bd Λ.m a i + (1 + if atWall a i = true then Λ.m else 0)
  clear_value D Q κ
  by_cases h : atWall a i ∧ i = 0
  --> h : atWall a i = true ∧ i = 0
  · obtain ⟨h, rfl⟩ := h
    --> hi : 0 < a.2
    --> eD : D a s 0 = if atWall a 0 = true then if 0 = 0 then (↑(bd Λ.m a 0) + ↑Λ.m + 1) * Λ.chg true (s 0) + -Λ.dip (s 0) else ↑(bd Λ.m a 0) * Λ.chg true (s 0) + Λ.dip (s 0) else (↑(bd Λ.m a 0) + 1 / 2) * Λ.chg false (s 0)
    --> eb : bd Λ.m a (0 + 1) = bd Λ.m a 0 + (1 + if atWall a 0 = true then Λ.m else 0)
    --> h : atWall a 0 = true
    --> ⊢ (Λ.rotK κ θ).cell a 0 (s 0) x y = if atWall a 0 = true ∧ 0 = 0 then … else if if atWall a 0 = true then y = 0 else ↑y = ↑x + Q a s 0 then rexp (W (0 + 1) (↑x + θ + Q a s 0) - W 0 (↑x + θ)) else 0
    simp [Kern.cell, rotK, h, W, U, eD, eQ, bd, chg, dip, lin_neg]; /-> ⊢ (if x = 0 then rexp (-(κ * ((↑Λ.m + 1) * (↑y + θ + -Λ.lin true (s 0) fun x x_1 => 1) ^ 2 + (Λ.lin true (s 0) fun d x => ↑d + 2⁻¹) * (2 * (↑y + θ) + -Λ.lin true (s 0) fun x x_1 => 1)))) else 0) = if x = 0 then rexp (-(κ * ((1 + ↑Λ.m) * (↑y + θ) ^ 2 - (((↑Λ.m + 1) * Λ.lin true (s 0) fun x x_1 => 1) + -Λ.lin true (s 0) fun d x => ↑d + 2⁻¹) * (2 * (↑y + θ) - Λ.lin true (s 0) fun x x_1 => 1)))) else 0 -/ ring_nf
  --> h : ¬(atWall a i = true ∧ i = 0)
  simp only [if_neg h, W, U, eb, sum_range_succ, eD, eQ i, sum_add_distrib, ← sum_mul, ← mul_sum, Kern.cell, rotK]
  cases hw : atWall a i <;> simp [hw] at h <;> simp only [h, if_true, if_false, Bool.false_eq_true, ← exp_add] <;>
    refine if_ctx_congr .rfl (fun h => ?_) (fun _ => rfl) <;> push_cast [h] <;> ring_nf

theorem isRotor (A : Bool → Finset α) (hA : ∀ b, ∀ s ∈ A b, -s ∈ A b) {N : ℕ} (hN : 0 < N)
    {F : Axis → (ℕ → α) → ℝ} (hF : Rep False F) (h0 : ∀ a s, 0 ≤ F a s)
    (hQ : ∀ s ∈ A false, ∃ n : ℤ, Λ.chg false s = n) : IsRotor Λ.m N fun a => total A a fun s =>
      if a.1 = .per → ∑ i ∈ range a.2, Λ.chg (atWall a i) (s i) = 0 then F a s * exp (Λ.zero a s N) else 0 := by
  obtain ⟨c, h⟩ := Λ.rep_rotor (Nat.cast_pos.2 hN)
  --> c : Axis → (ℕ → α) → ℝ
  --> h : ∀ (θ : ℝ), ∃ R, Rep False R ∧ ∀ (a : Axis) (s : ℕ → α), Good False a → (∀ i < a.2, atWall a i = false → ∃ n, Λ.chg false (s i) = ↑n) → R a s = if a.1 = BC.per → ∑ i ∈ range a.2, Λ.chg (atWall a i) (s i) = 0 then rexp (Λ.zero a s ↑N) * cosKernel (↑(θ + c a s)) (↑N / (3 * ↑(len Λ.m a))) else 0
  choose R h1 h2 using h
  --> R : ℝ → Axis → (ℕ → α) → ℝ;  h1 : ∀ (θ : ℝ), Rep False (R θ)
  --> h2 : ∀ (θ : ℝ) (a : Axis) (s : ℕ → α), Good False a → (∀ i < a.2, atWall a i = false → ∃ n, Λ.chg false (s i) = ↑n) → R θ a s = if a.1 = BC.per → ∑ i ∈ range a.2, Λ.chg (atWall a i) (s i) = 0 then rexp (Λ.zero a s ↑N) * cosKernel (↑(θ + c a s)) (↑N / (3 * ↑(len Λ.m a))) else 0
  let Y (θ a) := total A a fun s => F a s * R θ a s
  let w (a : Axis) (s : ℕ → α) :=
    if a.1 = .per → ∑ i ∈ range a.2, Λ.chg (atWall a i) (s i) = 0 then F a s * exp (Λ.zero a s N) else 0
  have w0 (a s) : 0 ≤ w a s := by have := h0 a s; /-> this : 0 ≤ F a s -/ positivity
  have e (θ a) (ha : Good False a) :
      Y θ a = total A a fun s => w a s * cosKernel (θ + c a s : ℝ) (N / (3 * len Λ.m a)) := by
    refine sum_congr rfl fun s hs => ?_
    --> s : Fin a.2 → α;  hs : s ∈ Fintype.piFinset fun i => A (atWall a ↑i)
    --> ⊢ (fun s => F a s * R θ a s) (word s) = (fun s => …) (word s)
    beta_reduce
    --> ⊢ F a (word s) * R θ a (word s) = w a (word s) * cosKernel (↑(θ + c a (word s))) (↑N / (3 * ↑(len Λ.m a)))
    rw [h2 θ a _ ha fun i hi h => hQ _ (by simpa [word, hi, h] using Fintype.mem_piFinset.1 hs ⟨i, hi⟩)]
    --> ⊢ (F a (word s) * if a.1 = BC.per → ∑ i ∈ range a.2, Λ.chg (atWall a i) (word s i) = 0 then rexp (Λ.zero a (word s) ↑N) * … else 0) = w a (word s) * cosKernel (↑(θ + c a (word s))) (↑N / (3 * ↑(len Λ.m a)))
    simp [w, mul_assoc]
  have f (a s) (h : 2 ≤ a.2) := cosKernel_facts (t := N / (3 * len Λ.m a)) (by unfold len; positivity) (c a s)
  --> f : ∀ (a : Axis) (s : ℕ → α), 2 ≤ a.2 → (∀ (θ : ℝ), |cosKernel (↑(θ + c a s)) (↑N / (3 * ↑(len Λ.m a))) - 1| ≤ 2 / (rexp (π * (↑N / (3 * ↑(len Λ.m a)))) - 1)) ∧ ∫ (θ : ℝ) in 0..1, cosKernel (↑(θ + c a s)) (↑N / (3 * ↑(len Λ.m a))) = 1
  change IsRotor _ _ fun a => total A a (w a)
  --> ⊢ IsRotor Λ.m N fun a => total A a (w a)
  clear_value w
  refine ⟨fun θ a => Y θ (if a.1 = .anti then (.per, a.2) else a), fun θ => (hF.mul (h1 θ)).isSpec A hA _
    (fun a ha => by simp only [if_neg ha.2, Y]) fun _ _ => rfl, fun θ a h h' => ?_, fun n h => ?_⟩
  --> θ : ℝ;  a : Axis;  h : 2 ≤ a.2;  h' : a.1 ≠ BC.anti
  --> ⊢ |(fun θ a => Y θ (if a.1 = BC.anti then (BC.per, a.2) else a)) θ a - (fun a => total A a (w a)) a| ≤ eta N (len Λ.m a) * (fun a => total A a (w a)) a
  · simp only [if_neg h', e θ a ⟨h, h'⟩, total, ← sum_sub_distrib, mul_sum, ← mul_sub_one]
    --> ⊢ |∑ x ∈ Fintype.piFinset fun i => A (atWall a ↑i), w a (word x) * (cosKernel (↑(θ + c a (word x))) (↑N / (3 * ↑(len Λ.m a))) - 1)| ≤ ∑ i ∈ Fintype.piFinset fun i => A (atWall a ↑i), eta N (len Λ.m a) * w a (word i)
    refine (abs_sum_le_sum_abs ..).trans (sum_le_sum fun s _ => ?_)
    --> s : Fin a.2 → α;  x✝ : s ∈ Fintype.piFinset fun i => A (atWall a ↑i)
    --> ⊢ |w a (word s) * (cosKernel (↑(θ + c a (word s))) (↑N / (3 * ↑(len Λ.m a))) - 1)| ≤ eta N (len Λ.m a) * w a (word s)
    grw [abs_mul, (f a _ h).1, abs_of_nonneg (w0 ..), eta, mul_div_assoc, mul_comm]
  --> n : ℕ;  h : 2 ≤ n
  --> ⊢ ∫ (θ : ℝ) in 0..1, (fun θ a => Y θ (if a.1 = BC.anti then (BC.per, a.2) else a)) θ (BC.per, n) = (fun a => total A a (w a)) (BC.per, n)
  · simp only [ite_self, e _ (.per, n) ⟨h, nofun⟩, total]
    --> ⊢ ∫ (θ : ℝ) in 0..1, ∑ x ∈ Fintype.piFinset fun i => A (atWall (BC.per, n) ↑i), w (BC.per, n) (word x) * cosKernel (↑(θ + c (BC.per, n) (word x))) (↑N / (3 * ↑(len Λ.m (BC.per, n)))) = ∑ x ∈ Fintype.piFinset fun i => A (atWall (BC.per, n) ↑i), w (BC.per, n) (word x)
    rw [intervalIntegral.integral_finsetSum fun s _ => .const_mul
      (intervalIntegral.intervalIntegrable_of_integral_ne_zero (ne_zero_of_eq_one (f (.per, n) _ h).2)) _]
    --> ⊢ ∑ i ∈ …, ∫ (x : ℝ) in 0..1, w (BC.per, n) (word i) * cosKernel (↑(x + c (BC.per, n) (word i))) (↑N / (3 * ↑(len Λ.m (BC.per, n)))) = …
    simp only [intervalIntegral.integral_const_mul, (f (.per, n) _ h).2, mul_one]

end Layers
end Cb.RP
end
end

section -- RP.Main
/-! Slicing a cell model along an axis; `Model.admissible`. -/

noncomputable section
namespace Cb.RP
open Real Finset

abbrev Lat (β : Fin 2 → Axis) := (j : Fin 2) → Fin (β j).2

variable (M : Model) (hM : M.Valid) (k : Fin 3) (β : Fin 2 → Axis)

def lty (w : Bool) (l : Lat β) : Ty := k.insertNth w fun j => atWall (β j) (l j)

def alph (w : Bool) : Finset (Lat β → ℕ → ℝ) := Fintype.piFinset fun l => M.A (lty k β w l)

abbrev layers : Layers (Lat β → ℕ → ℝ) where
  m := M.m
  ι := (_ : Lat β) × ℕ
  pts w := univ.sigma fun l => range (M.nq (lty k β w l))
  dep w p := M.dep (lty k β w p.1) p.2 k
  lat w p j := place M.m (β j) (p.1 j) (M.dep (lty k β w p.1) p.2 (k.succAbove j))
  q w p s := M.q (lty k β w p.1) p.2 (s p.1)
  q_neg _ _ _ := hM.q_neg ..
  dep_le w p hp := by simpa [lty] using hM.dep_le _ _ (mem_range.1 (mem_sigma.1 hp).2) k

def bonds (w w' : Bool) (l l' : Lat β) (s t : ℕ → ℝ) : ℝ :=
  ∑ j, if ∀ i ≠ j, l i = l' i then link (β j) (l j) (l' j) *
    ∑ i ∈ range M.r, M.u (lty k β w l) (k.succAbove j) i s * M.u (lty k β w' l') (k.succAbove j) i t else 0

def short (a : Axis) (s : ℕ → Lat β → ℕ → ℝ) : ℝ :=
  (∏ x ∈ range a.2, ∏ l, M.w (lty k β (atWall a x) l) (s x l)) *
    exp (∑ x ∈ range a.2, -∑ l, ∑ l', bonds M k β (atWall a x) (atWall a x) l l' (s x l) (s x l')) *
    exp (∑ l, ∑ i ∈ range M.r, -∑ x ∈ range a.2, ∑ y ∈ range a.2, link a x y *
      (M.u (lty k β (atWall a x) l) k i (s x l) * M.u (lty k β (atWall a y) l) k i (s y l)))

include hM

theorem short_rep {c : Prop} : Rep c (short M k β) := by
  unfold short
  --> ⊢ Rep c fun a s => (∏ x ∈ range a.2, ∏ l, M.w (lty k β (atWall a x) l) (s x l)) * rexp (∑ x ∈ range a.2, -∑ l, ∑ l', bonds M k β (atWall a x) (atWall a x) l l' (s x l) (s x l')) * rexp (∑ l, ∑ i ∈ range M.r, -∑ x ∈ range a.2, ∑ y ∈ range a.2, link a x y * (M.u (lty k β (atWall a x) l) k i (s x l) * M.u (lty k β (atWall a y) l) k i (s y l)))
  refine (Rep.mul ?_ ?_).mul (.exp_sum _ fun l => .exp_sum _ fun i => ?_)
  --> ⊢ Rep c fun a s => ∏ x ∈ range a.2, ∏ l, M.w (lty k β (atWall a x) l) (s x l)
  · exact .scalar (fun w (s : Lat β → ℕ → ℝ) => ∏ l, M.w (lty k β w l) (s l)) (by simp [hM.w_neg])
  --> ⊢ Rep c fun a s => …
  · exact .exp_scalar (fun w (s : Lat β → ℕ → ℝ) => -∑ l, ∑ l', bonds M k β w w l l' (s l) (s l')) (by simp [bonds, hM.u_neg])
  --> l : Lat β;  i : ℕ  ⊢ Rep c fun a s => rexp (-…)
  · exact rep_bond (fun w (s : Lat β → ℕ → ℝ) => M.u (lty k β w l) k i (s l)) fun _ _ => hM.u_neg ..

def slice (a : Axis) : ℝ := total (alph M k β) a fun s =>
  if (β 0).1 = .per ∧ (β 1).1 = .per → a.1 = .per → ∑ i ∈ range a.2, (layers M hM k β).chg (atWall a i) (s i) = 0 then
    short M k β a s * exp ((layers M hM k β).coulomb a s (fun j => (β j).1) fun j => len M.m (β j)) else 0

omit hM in
theorem lty_per (h : (β 0).1 = .per ∧ (β 1).1 = .per) (l) : lty k β false l = .bulk := by
  simp [lty, Fin.insertNth_eq_iff]; /-> ⊢ (fun j => atWall (β j) ↑(l j)) = k.removeNth Ty.bulk -/ simp [funext_iff, atWall, h, Fin.removeNth]

theorem chg_per (h : (β 0).1 = .per ∧ (β 1).1 = .per) (s) (hs : s ∈ alph M k β false) :
    (layers M hM k β).chg false s = ∑ l, s l 0 ∧ ∃ n : ℤ, ∑ l, s l 0 = n := by
  simp only [alph, Fintype.mem_piFinset, lty_per k β h, hM.bulk_A] at hs
  --> hs : ∀ (a : Lat β), ∃ a_1, ionState a_1 = s a
  choose t ht using hs
  --> t : Lat β → Fin 3;  ht : ∀ (a : Lat β), ionState (t a) = s a
  obtain rfl := funext ht
  --> ht : ∀ (a : Lat β), ionState (t a) = (fun x => ionState (t x)) a
  --> ⊢ ((layers M hM k β).chg false fun x => ionState (t x)) = ∑ l, (fun x => ionState (t x)) l 0 ∧ ∃ n, ∑ l, (fun x => ionState (t x)) l 0 = ↑n
  have this (a) : ionState a 0 = (![0, 1, -1] a : ℤ) := by fin_cases a <;> simp [ionState, Problem.charge]
  exact ⟨by simp [Layers.chg, Layers.lin, sum_sigma, lty_per k β h, hM.bulk_nq, hM.bulk_q, ionState],
    _, (sum_congr rfl fun _ _ => this _).trans (Int.cast_sum ..).symm⟩

theorem Z_slice (γ : Geo) : M.Z γ = slice M hM k (fun j => γ (k.succAbove j)) (γ k) := by
  let e := Fin.insertNthEquiv (fun j => Fin (γ j).2) k
  have ty (x l) : Cell.ty (e (x, l)) = lty k (fun j => γ (k.succAbove j)) (atWall (γ k) x) l := by
    simp only [funext_iff, k.forall_iff_succAbove]; /-> ⊢ Cell.ty (e (x, l)) k = lty k (fun j => γ (k.succAbove j)) (atWall (γ k) ↑x) l k ∧ ∀ (i : Fin 2), Cell.ty (e (x, l)) (k.succAbove i) = lty k (fun j => γ (k.succAbove j)) (atWall (γ k) ↑x) l (k.succAbove i) -/ simp [e, Cell.ty, lty]
  have e1 (x l) : e (x, l) k = x := by simp [e]
  have e2 (x l j) : e (x, l) (k.succAbove j) = l j := by simp [e]
  have eG (b L x y) : G b L x y = G ![b k, b (k.succAbove 0), b (k.succAbove 1)] ![L k, L (k.succAbove 0), L (k.succAbove 1)]
      ![x k, x (k.succAbove 0), x (k.succAbove 1)] ![y k, y (k.succAbove 0), y (k.succAbove 1)] := by
    conv_lhs => simp only [G, funext_iff, k.forall_iff_succAbove, Fin.prod_univ_succAbove _ k]
    --> ⊢ (4 * π * ∫ (t : ℝ) in Set.Ioi 0, (theta (b k) (L k) t (x k) (y k) * ∏ i, theta (b (k.succAbove i)) (L (k.succAbove i)) t (x (k.succAbove i)) (y (k.succAbove i)) - if x k = y k ∧ ∀ (i : Fin 2), x (k.succAbove i) = y (k.succAbove i) then heat t 0 ^ 3 else 0) - if b k = BC.per ∧ ∀ (i : Fin 2), b (k.succAbove i) = BC.per then 1 / (↑(L k) * ∏ i, ↑(L (k.succAbove i))) else 0) = …
    simp [G, Fin.forall_fin_succ (n := 2), Fin.prod_univ_succ (n := 2)]
  have eF (b L) : logF b L =
      logF ![b k, b (k.succAbove 0), b (k.succAbove 1)] ![L k, L (k.succAbove 0), L (k.succAbove 1)] := by
    conv_lhs => simp only [logF, cinf, k.forall_iff_succAbove, Fin.prod_univ_succAbove _ k]
    simp [logF, cinf, Fin.forall_fin_succ (n := 2), Fin.prod_univ_succ (n := 2)]
  clear_value e
  rw [Model.Z, mul_sum]
  --> ⊢ (∑ i ∈ Fintype.piFinset fun c => M.A c.ty, rexp (logF (fun k => (γ k).1) fun k => len M.m (γ k)) * if (∀ (k : Fin 3), (γ k).1 = BC.per) → ∑ c, i c 0 = 0 then (∏ c, M.w c.ty (i c)) * rexp (-∑ c, ∑ d, M.pair γ c d (i c) (i d)) else 0) = …
  refine sum_equiv ((e.symm.arrowCongr (.refl _)).trans (.curry ..))
    (by simp [alph, ← e.forall_congr_right, ty]) fun s hs => ?_
  --> s : Cell γ → ℕ → ℝ;  hs : s ∈ Fintype.piFinset fun c => M.A c.ty  ⊢ (long)
  rw [mul_ite, mul_zero]
  refine if_congr ?_ ?_ rfl
  --> ⊢ (∀ (k : Fin 3), (γ k).1 = BC.per) → ∑ c, s c 0 = 0 ↔ ((fun j => γ (k.succAbove j)) 0).1 = BC.per ∧ ((fun j => γ (k.succAbove j)) 1).1 = BC.per → (γ k).1 = BC.per → ∑ i ∈ range (γ k).2, (layers M hM k fun j => γ (k.succAbove j)).chg (atWall (γ k) i) (word (((e.symm.arrowCongr (Equiv.refl (ℕ → ℝ))).trans (Equiv.curry (Fin (γ k).2) ((i : Fin 2) → Fin (γ (k.succAbove i)).2) (ℕ → ℝ))) s) i) = 0
  · rw [k.forall_iff_succAbove, Fin.forall_fin_two, and_comm, and_imp]
    --> ⊢ (γ (k.succAbove 0)).1 = BC.per ∧ (γ (k.succAbove 1)).1 = BC.per → (γ k).1 = BC.per → ∑ c, s c 0 = 0 ↔ …
    refine forall₂_congr fun h h' => ?_
    --> h : (γ (k.succAbove 0)).1 = BC.per ∧ (γ (k.succAbove 1)).1 = BC.per;  h' : (γ k).1 = BC.per
    --> ⊢ ∑ c, s c 0 = 0 ↔ …
    have w (x) : atWall (γ k) x = false := by simp [atWall, h']
    rw [← e.sum_comp, Fintype.sum_prod_type, sum_range, sum_congr rfl fun x _ => ?_]
    --> x : Fin (γ k).2;  x✝ : x ∈ univ  ⊢ ∑ y, s (e (x, y)) 0 = … (atWall (γ k) ↑x) (word … ↑x)
    rw [w, (chg_per M hM k _ h _ ?_).1, word_val]; /-> ⊢ ∑ y, s (e (x, y)) 0 = ∑ l, … s x l 0 -/ rfl
    --> ⊢ word … ↑x ∈ alph M k (fun j => γ (k.succAbove j)) false
    simpa [alph, ty, w] using fun l => Fintype.mem_piFinset.1 hs (e (x, l))
  simp only [short, ← e.prod_comp, Fintype.prod_prod_type, prod_range, word_val, ty, mul_left_comm (exp _), mul_assoc, ← exp_add]
  congr 2
  have c1 (x y l l') : (∀ j ≠ k, e (x, l) j = e (y, l') j) ↔ l = l' := by
    simp [k.forall_iff_succAbove, e2, funext_iff]
  have c2 (x y l l' i) : (∀ j ≠ k.succAbove i, e (x, l) j = e (y, l') j) ↔ x = y ∧ ∀ j ≠ i, l j = l' j := by
    simp [k.forall_iff_succAbove, e1, e2]
  simp only [Model.pair, ← e.sum_comp, Fintype.sum_prod_type, Fin.sum_univ_succAbove _ k, c1, c2, sum_add_distrib, ← mul_sum]
  simp +singlePass only [eG, eF]
  simp only [ty, e1, e2]
  have this (a b c d b' c' d' : ℝ) (h : b = b' ∧ c = -c' ∧ d = -d') :
      a + -(3 / 4 * b + (c + d)) = d' + c' + (a - 3 / 4 * b') := by simp only [h]; /-> ⊢ a + -(3 / 4 * b' + (-c' + -d')) = d' + c' + (a - 3 / 4 * b') -/ ring
  refine this _ _ _ _ _ _ _ ⟨?_, ?_, ?_⟩
  · simp only [Layers.quad, Layers.pair, Layers.cel, Layers.lin, sum_range (n := (γ k).2), sum_sigma, mul_sum, word_val, mul_assoc]
    exact sum_congr rfl fun _ _ => sum_comm.trans (sum_congr rfl fun _ _ => sum_congr rfl fun _ _ => sum_comm)
  · simp only [sum_ite_eq, mem_univ, if_true, sum_neg_distrib, neg_neg, sum_range (n := (γ k).2), word_val, mul_sum, sum_comm (s := range _) (t := univ)]
    exact sum_comm
  · simp [ite_and, sum_range (n := (γ k).2), bonds, -Fin.sum_univ_two]

theorem axisOK (h : ModeExpansion) : AxisOK M.m fun a b c => slice M hM k ![b, c] a := by
  intro b c hb hc
  --> b c : Axis;  hb : 2 ≤ b.2;  hc : 2 ≤ c.2
  --> ⊢ if b.1 = BC.per ∧ c.1 = BC.per then IsRotor M.m (b.2 * c.2) fun x => (fun a b c => slice M hM k ![b, c] a) x b c else IsSpec fun x => (fun a b c => slice M hM k ![b, c] a) x b c
  have H := (short_rep M hM k _).mul ((layers M hM k ![b, c]).rep_coulomb h (fun j => (![b, c] j).1)
    (fun j => len M.m (![b, c] j)) (by simp [len]; /-> ⊢ (0 < b.2 ∨ 0 < pad M.m b) ∧ (0 < c.2 ∨ 0 < pad M.m c) -/ omega)
    fun w p hp j => place_lt_len (p.1 j).2 (by simpa [lty] using hM.dep_le _ _ (mem_range.1 (mem_sigma.1 hp).2) (k.succAbove j)))
  --> H : Rep (¬((![b, c] 0).1 = BC.per ∧ (![b, c] 1).1 = BC.per)) fun a s => short M k ![b, c] a s * rexp (((layers M hM k ![b, c]).coulomb a s (fun j => (![b, c] j).1) fun j => len M.m (![b, c] j)) - if (![b, c] 0).1 = BC.per ∧ (![b, c] 1).1 = BC.per then (layers M hM k ![b, c]).zero a s (↑(len M.m (![b, c] 0)) * ↑(len M.m (![b, c] 1))) else 0)
  unfold slice
  split
  --> h✝ : b.1 = BC.per ∧ c.1 = BC.per
  --> ⊢ IsRotor M.m (b.2 * c.2) fun x => (fun a b c => total (alph M k ![b, c]) a fun s => if (![b, c] 0).1 = BC.per ∧ (![b, c] 1).1 = BC.per → a.1 = BC.per → ∑ i ∈ range a.2, (layers M hM k ![b, c]).chg (atWall a i) (s i) = 0 then short M k ![b, c] a s * rexp ((layers M hM k ![b, c]).coulomb a s (fun j => (![b, c] j).1) fun j => len M.m (![b, c] j)) else 0) x b c
  next hp =>
    --> hp : b.1 = BC.per ∧ c.1 = BC.per
    replace hp : (![b, c] 0).1 = .per ∧ (![b, c] 1).1 = .per := hp
    simp only [hp, and_self, if_true, not_true] at H
    --> H : Rep False fun a s => short M k ![b, c] a s * rexp (… - …)
    convert (layers M hM k ![b, c]).isRotor (alph M k _) (by simp +contextual [alph, hM.neg_mem]) (N := b.2 * c.2)
      (by positivity) H (fun _ _ => by simp [short, exp_pos, prod_nonneg fun _ _ => prod_nonneg fun _ _ => (hM.w_pos ..).le])
      fun s hs => by simp only [chg_per M hM k _ hp s hs] using 3
    simp at hp
    --> hp : b.1 = BC.per ∧ c.1 = BC.per  ⊢ (long)
    simp [hp, len, pad, mul_assoc, ← exp_add]
  --> h✝ : ¬(b.1 = BC.per ∧ c.1 = BC.per)
  --> ⊢ IsSpec fun x => (fun a b c => total (alph M k ![b, c]) a fun s => if (![b, c] 0).1 = BC.per ∧ (![b, c] 1).1 = BC.per → a.1 = BC.per → ∑ i ∈ range a.2, (layers M hM k ![b, c]).chg (atWall a i) (s i) = 0 then short M k ![b, c] a s * rexp ((layers M hM k ![b, c]).coulomb a s (fun j => (![b, c] j).1) fun j => len M.m (![b, c] j)) else 0) x b c
  next hp =>
    --> hp : ¬(b.1 = BC.per ∧ c.1 = BC.per)
    exact H.isSpec (alph M k _) (by simp +contextual [alph, hM.neg_mem]) _ (by simp [hp, -and_imp]) (absurd hp)

theorem Z_pos (γ : Geo) : 0 < M.Z γ := by
  have this (s : Cell γ → ℕ → ℝ) : 0 < ∏ c : Cell γ, M.w c.ty (s c) := prod_pos fun _ _ => hM.w_pos ..
  refine mul_pos (exp_pos _) (sum_pos' (fun s _ => by have := this s; positivity) ?_)
  --> ⊢ ∃ i ∈ Fintype.piFinset fun c => M.A c.ty, 0 < if (∀ (k : Fin 3), (γ k).1 = BC.per) → ∑ c, i c 0 = 0 then (∏ c, M.w c.ty (i c)) * rexp (-∑ c, ∑ d, M.pair γ c d (i c) (i d)) else 0
  by_cases h : ∀ k, (γ k).1 = .per
  --> h : ∀ (k : Fin 3), (γ k).1 = BC.per
  · exact ⟨fun _ => ionState 0, by unfold Cell.ty; /-> ⊢ (fun x => ionState 0) ∈ Fintype.piFinset fun c => M.A fun k => atWall (γ k) ↑(c k) -/ simp [atWall, h, hM.bulk_A],
      by simp [ionState, Problem.charge, exp_pos, this fun _ => _]⟩
  --> h : ¬∀ (k : Fin 3), (γ k).1 = BC.per
  · obtain ⟨s, hs⟩ := Fintype.piFinset_nonempty.2 fun c : Cell γ => hM.nonempty c.ty
    --> s : Cell γ → ℕ → ℝ;  hs : s ∈ Fintype.piFinset fun c => M.A c.ty
    exact ⟨s, hs, by simp [h, this, exp_pos]⟩

theorem Z_torus (L : ℕ) : M.Z (fun _ => (.per, L)) = Ztor L := by
  have ty (c : Cell fun _ => (.per, L)) : c.ty = .bulk := by ext; /-> x✝ : Fin 3  ⊢ c.ty x✝ = Ty.bulk x✝ -/ simp [Cell.ty, atWall]
  have inj : ionState.Injective := fun a b h => by
    --> a b : Fin 3;  h : ionState a = ionState b  ⊢ a = b
    have := congrFun h 0; revert this; /-> ⊢ ionState a 0 = ionState b 0 → a = b -/ fin_cases a <;> fin_cases b <;> norm_num [ionState, Problem.charge]
  rw [Model.Z, Ztor, show len M.m (.per, L) = L from rfl, eq_comm]
  refine congrArg _ (sum_nbij (ionState ∘ ·) (by simp [ty, hM.bulk_A]) inj.comp_left.injOn (fun s hs => ?_) ?_)
  --> s : (Cell fun x => (BC.per, L)) → ℕ → ℝ;  hs : s ∈ ↑(Fintype.piFinset fun c => M.A c.ty)
  --> ⊢ s ∈ (fun x => ionState ∘ x) '' ↑univ
  · simpa [ty, hM.bulk_A, Classical.skolem, funext_iff] using hs
  · simp [Model.pair, ty, hM.bulk_w, hM.bulk_nq, hM.bulk_q, sum_range (n := M.r), hM.bulk_u, ionState, mul_sum, len, pad,
      show ∀ x k, place M.m (.per, L) x (M.dep .bulk 0 k) = x from fun x k => by
        --> x : ℕ;  k : Fin 3  ⊢ place M.m (BC.per, L) x (M.dep Ty.bulk 0 k) = x
        have := hM.dep_le .bulk 0 (by simp [hM.bulk_nq]) k; /-> this : M.dep Ty.bulk 0 k ≤ if Ty.bulk k = true then M.m else 0 -/ simp_all [place, pad]]

end RP

theorem Model.admissible (h : ModeExpansion) (M : Model) (hM : M.Valid) : Admissible M.m M.Z := by
  refine ⟨fun γ _ => RP.Z_pos M hM γ, fun L _ => RP.Z_torus M hM L, ?_, ?_, ?_⟩ <;>
    [let k : Fin 3 := 0; let k : Fin 3 := 1; let k : Fin 3 := 2] <;>
  · refine (congrArg (AxisOK M.m) ?_).mp (RP.axisOK M hM k h)
    ext a b c; rw [RP.Z_slice M hM k]
    refine congrArg (RP.slice M hM k · a) ?_
    ext1 j; fin_cases j <;> rfl

end Cb
end
end

section -- Elim.Main
namespace Cb

theorem Elim.realised (F0 : Num.Geo.facts) (F1 : Ker.Num.facts) (F2 : Elim.Data.facts) (F3 : Elim.Num.facts) :
    ∃ Z, Admissible Numerics.geoM Z ∧ Realises Z := by
  obtain ⟨M, hM, e, h⟩ := Elim.exists_model F0 F2 F3 (fun _ => Ker.kerG_spec F1) fun _ => Ker.kerF_spec F1
  --> M : Model;  hM : M.Valid;  e : M.m = Numerics.geoM;  h : Realises M.Z
  exact ⟨M.Z, e ▸ M.admissible Ker.modeExpansion hM, h⟩

end Cb
end

section -- Eng.Sample
/-! Sequential sampling: the product of the normalisers is an unbiased estimate of the total weight. -/

noncomputable section
namespace Cb.Eng.F
open Finset MeasureTheory Chance

def pad {n} (s : Fin n → Fin 3) (k : ℕ) : ℕ := if h : k < n then s ⟨k, h⟩ else 0

theorem pad_val {n} (s) (k : Fin n) : pad s k = s k := dif_pos k.2

def Past {α : Type} (a : ℕ → (ℕ → ℕ) → α) : Prop := ∀ k s t, (∀ j < k, s j = t j) → a k s = a k t

def total (a : ℕ → ℕ) : ℕ := a 0 + a 1 + a 2

def pick (a : ℕ → ℕ) (u : ℕ) : ℕ := (if u < a 0 then 0 else 1) + if u < a 0 + a 1 then 0 else 1

theorem pick_lt (a u) : pick a u < 3 := by grind [pick]

def along {n} (f : ℕ → (ℕ → ℕ) → ℕ → ℝ) (s : Fin n → Fin 3) : ℝ := ∏ k : Fin n, f k (pad s) (s k)

theorem walk_mean {n a} {r : ℕ → ℕ} {σ : Draw → ℕ → ℕ} (inj : Function.Injective fun k : Fin n => r k) (ha : Past a) (pos : ∀ k s, 0 < total (a k s))
    (h : ∀ d, ∀ k < n, σ d k = pick (a k (σ d)) (randint d (r k) (total (a k (σ d))))) :
    Measurable (fun d => ∏ k : Fin n, (total (a k (σ d)) : ℝ)) ∧ ∫ d, ∏ k : Fin n, (total (a k (σ d)) : ℝ) ∂law = ∑ s, @along n (a · · ·) s := by
  let T (s : Fin n → Fin 3) (k : Fin n) := total (a k (pad s))
  let S (s k) := {u ∈ range (T s k) | pick (a k (pad s)) u = s k}
  let E (s) := ⋂ k ∈ (univ : Finset (Fin n)), (randint · (r k) (T s k)) ⁻¹' S s k
  have m (s) : MeasurableSet (E s) := measurableSet_biInter _ fun k _ => measurable_randint _ _ (Finset.measurableSet _)
  have e (d) : ∏ k : Fin n, (total (a k (σ d)) : ℝ) = ∑ s, (E s).indicator (fun _ => ∏ k, (T s k : ℝ)) d := by
    let s (k : Fin n) : Fin 3 := ⟨σ d k, h d k k.2 ▸ pick_lt ..⟩
    have e (t) (k : Fin n) (h : ∀ j < k, t j = s j) : a k (pad t) = a k (σ d) := ha _ _ _ fun j l => by rw [pad, dif_pos (l.trans k.2), h _ l]
    have E (t) : d ∈ E t ↔ ∀ k : Fin n, pick (a k (pad t)) (randint d (r k) (T t k)) = t k := by simp [E, S, randint, Nat.mod_lt, T, pos]
    --> ⊢ ∏ k, ↑(total (a (↑k) (σ d))) = ∑ s, (E✝ s).indicator (fun x => ∏ k, ↑(T s k)) d
    rw [Fintype.sum_eq_single s fun t l => Set.indicator_of_notMem (fun H => l <| funext fun k => ?_) _, Set.indicator_of_mem]
    --> ⊢ ∏ k, ↑(total (a (↑k) (σ d))) = ∏ k, ↑(T s k)
    · simp [T, e]
    --> ⊢ d ∈ E✝ s
    · simp [E, T, e, ← h]; /-> ⊢ ∀ (k : Fin n), σ d ↑k = ↑(s k) -/ simp [s]
    --> t : Fin n → Fin 3;  l : t ≠ s;  H : d ∈ E✝ t;  k : Fin n  ⊢ t k = s k
    induction k using WellFoundedLT.induction with | _ k ih
    --> ih : ∀ y < k, t y = s y
    simp only [Fin.ext_iff, ← (E t).1 H, T, e t k ih, ← h d k k.2, s]
  --> e : ∀ (d : Draw), ∏ k, ↑(total (a (↑k) (σ d))) = ∑ s, (E s).indicator (fun x => ∏ k, ↑(T s k)) d
  simp only [e]
  --> ⊢ (Measurable fun d => ∑ s, (E s).indicator (fun x => ∏ k, ↑(T s k)) d) ∧ ∫ (d : Draw), ∑ s, (E s).indicator (fun x => ∏ k, ↑(T s k)) d ∂law = …
  refine ⟨measurable_sum _ fun s _ => measurable_const.indicator (m s), ?_⟩
  --> ⊢ ∫ (d : Draw), ∑ s, (E s).indicator (fun x => ∏ k, ↑(T s k)) d ∂law = ∑ s, along (fun x1 x2 x3 => ↑(a x1 x2 x3)) s
  rw [integral_finsetSum _ fun s _ => (integrable_const _).indicator (m s)]; congr! 1 with s
  --> s : Fin n → Fin 3;  a✝ : s ∈ univ
  --> ⊢ ∫ (a : Draw), (E s).indicator (fun x => ∏ k, ↑(T s k)) a ∂law = along (fun x1 x2 x3 => ↑(a x1 x2 x3)) s
  have : law.real (E s) = ∏ k : Fin n, law.real ((randint · (r k) (T s k)) ⁻¹' S s k) :=
    (congrArg _ ((indep_uniform.precomp inj).measure_inter_preimage_eq_mul univ (sets := fun k => (fun u : ℝ => ⌊T s k * u⌋₊ % T s k) ⁻¹' S s k) fun k _ =>
      (measurable_from_nat (f := … (left out)
  rw [integral_indicator_const _ (m s), this, smul_eq_mul, ← prod_mul_distrib, along]; congr! 1 with k
  --> k : Fin n;  a✝ : k ∈ univ
  --> ⊢ law.real ((fun x => randint x (r ↑k) (T s k)) ⁻¹' ↑(S s k)) * ↑(T s k) = ↑(a (↑k) (pad s) ↑(s k))
  rw [MC.law_mem _ (by simp +contextual [S]), div_mul_cancel₀ _ (Nat.cast_ne_zero.2 (pos ..).ne')]
  --> ⊢ ↑(#(S s k)) = ↑(a (↑k) (pad s) ↑(s k))
  suffices ∀ a (v : Fin 3), {u ∈ range (total a) | pick a u = v} = Ico (∑ i ∈ range v, a i) (∑ i ∈ range v, a i + a v) by simp [S, T, this]
  intro a v; ext u; /-> ha : Past a✝²;  pos : ∀ (k : ℕ) (s : ℕ → ℕ), 0 < total (a✝² k s);  h : ∀ (d : Draw), ∀ k < n, σ d k = pick (a✝² k (σ d)) (randint d (r k) (total (a✝² k (σ d))));  e : ∀ (d : Draw), ∏ k, ↑(total (a✝² (↑k) (σ d))) = ∑ s, (E s).indicator (fun x => ∏ k, ↑(T s k)) d;  a : ℕ → ℕ;  v : Fin 3;  u : ℕ  ⊢ u ∈ {u ∈ range (total a) | pick a u = ↑v} ↔ u ∈ Ico (∑ i ∈ range ↑v, a i) (∑ i ∈ range ↑v, a i + a ↑v) -/ fin_cases v <;> simp only [sum_range_succ, sum_range_zero] <;> grind only [pick, total, mem_filter, mem_range, mem_Ico]

theorem along_close {f g : ℕ → (ℕ → ℕ) → ℕ → ℝ} (hf : Past f) (hg : Past g) {η : ℝ} (n)
    (h : ∀ k < n, ∀ s, ∑ v : Fin 3, |f k s v| ≤ 1 ∧ ∑ v : Fin 3, |g k s v| ≤ 1 ∧ ∑ v : Fin 3, |g k s v - f k s v| ≤ η) :
    ∑ s, |@along n f s| ≤ 1 ∧ ∑ s, |@along n g s - along f s| ≤ n * η := by
  induction n with
  --> h : ∀ k < 0, ∀ (s : ℕ → ℕ), ∑ v, |f k s ↑v| ≤ 1 ∧ ∑ v, |g k s ↑v| ≤ 1 ∧ ∑ v, |g k s ↑v - f k s ↑v| ≤ η
  --> ⊢ ∑ s, |along f s| ≤ 1 ∧ ∑ s, |along g s - along f s| ≤ ↑0 * η
  | zero => simp [along]
  | succ n ih =>
  --> ih : (∀ k < n, ∀ (s : ℕ → ℕ), ∑ v, |f k s ↑v| ≤ 1 ∧ ∑ v, |g k s ↑v| ≤ 1 ∧ ∑ v, |g k s ↑v - f k s ↑v| ≤ η) → ∑ s, |along f s| ≤ 1 ∧ ∑ s, |along g s - along f s| ≤ ↑n * η
  --> h : ∀ k < n + 1, ∀ (s : ℕ → ℕ), ∑ v, |f k s ↑v| ≤ 1 ∧ ∑ v, |g k s ↑v| ≤ 1 ∧ ∑ v, |g k s ↑v - f k s ↑v| ≤ η
  --> ⊢ ∑ s, |along f s| ≤ 1 ∧ ∑ s, |along g s - along f s| ≤ ↑(n + 1) * η
  obtain ⟨a, b⟩ := ih fun k _ => h k (by omega)
  --> a : ∑ s, |along f s| ≤ 1;  b : ∑ s, |along g s - along f s| ≤ ↑n * η
  specialize h n (by simp)
  --> h : ∀ (s : ℕ → ℕ), ∑ v, |f n s ↑v| ≤ 1 ∧ ∑ v, |g n s ↑v| ≤ 1 ∧ ∑ v, |g n s ↑v - f n s ↑v| ≤ η
  have e {f} (h : Past f) (s v) : along f (Fin.snocEquiv (fun _ => Fin 3) (v, s)) = @along n f s * f n (pad s) v := by
    have (k) (l : k ≤ n) := h k (pad (Fin.snoc s v)) (pad s) fun j k => by simp [pad, Fin.snoc, k.trans_le l, k.le.trans l]
    --> this : ∀ k ≤ n, f k (pad (Fin.snoc s v)) = f k (pad s)
    simp [along, Fin.prod_univ_castSucc, Fin.snocEquiv, this]
  --> e : ∀ {f : ℕ → (ℕ → ℕ) → ℕ → ℝ}, Past f → ∀ (s : Fin n → Fin 3) (v : Fin 3), along f ((Fin.snocEquiv fun x => Fin 3) (v, s)) = along f s * f n (pad s) ↑v
  simp only [← (Fin.snocEquiv fun _ => Fin 3).sum_comp, Fintype.sum_prod_type_right, e hf, e hg, abs_mul, ← mul_sum]
  --> ⊢ ∑ x, |along f x| * ∑ i, |f n (pad x) ↑i| ≤ 1 ∧ ∑ x, ∑ x_1, |along g x * g n (pad x) ↑x_1 - along f x * f n (pad x) ↑x_1| ≤ ↑(n + 1) * η
  refine ⟨(sum_le_sum fun s _ => by grw [(h _).1, mul_one]).trans a, ?_⟩
  --> ⊢ ∑ x, ∑ x_1, |along g x * g n (pad x) ↑x_1 - along f x * f n (pad x) ↑x_1| ≤ ↑(n + 1) * η
  trans ∑ s, (|@along n g s - along f s| * 1 + |along f s| * η)
  --> ⊢ … ≤ ∑ s, (|along g s - along f s| * 1 + |along f s| * η)
  · gcongr with s
    --> s : Fin n → Fin 3;  a✝ : s ∈ univ
    --> ⊢ ∑ x, |along g s * g n (pad s) ↑x - along f s * f n (pad s) ↑x| ≤ |along g s - along f s| * 1 + |along f s| * η
    grw [← (h (pad s)).2.1, ← (h (pad s)).2.2, mul_sum, mul_sum, ← sum_add_distrib]; gcongr
    --> x : Fin 3;  a✝ : x ∈ univ
    --> ⊢ … ≤ |along g s - along f s| * |g n (pad s) ↑x| + |along f s| * |g n (pad s) ↑x - f n (pad s) ↑x|
    grw [← abs_mul, ← abs_mul, ← abs_add_le]; ring_nf; /-> ⊢ … ≤ |along g s * g n (pad s) ↑x - along f s * f n (pad s) ↑x| -/ rfl
  --> ⊢ ∑ s, (|along g s - along f s| * 1 + |along f s| * η) ≤ ↑(n + 1) * η
  have : 0 ≤ η := le_trans (by positivity) (h 0).2.2
  grw [sum_add_distrib, ← sum_mul, ← sum_mul, a, b]; push_cast; /-> ⊢ ↑n * η * 1 + 1 * η ≤ (↑n + 1) * η -/ linarith

theorem bet {X : Draw → ℝ} {B K μ : ℝ} {i N} (m : Measurable X) (b : ∀ d, X d ∈ Set.Icc B K) (l : μ < K)
    (h : 1 / 10 ^ 9 < law.real {d | 10 ^ 9 ≤ ∏ t ∈ range N, (K - X (part (part d i) t)) / (K - μ)}) : ∫ d, X d ∂law ≤ μ := by
  have p := sub_pos.2 l
  --> p : 0 < K - μ
  contrapose! h
  --> h : μ < ∫ (d : Draw), X d ∂law
  --> ⊢ law.real {d | 10 ^ 9 ≤ ∏ t ∈ range N, (K - X (part (part d i) t)) / (K - μ)} ≤ 1 / 10 ^ 9
  refine MC.markov (X := fun d => (K - X d) / (K - μ)) (B := (K - B) / (K - μ)) (by fun_prop) (fun d => ⟨by grw [(b d).2]; simp, by grw [(b d).1]⟩) ?_ i N
  --> ⊢ ∫ (d : Draw), (K - X d) / (K - μ) ∂law ≤ 1
  rw [integral_div, div_le_one p, integral_sub (by fun_prop) (.of_mem_Icc _ _ m.aemeasurable (.of_forall b))]; grw [h]; /-> ⊢ ∫ (a : Draw), K ∂law - ∫ (a : Draw), X a ∂law ≤ K - ∫ (d : Draw), X d ∂law -/ simp

end Cb.Eng.F
end
end

section -- Eng.Ldl
/-! Symmetric elimination, and sums over ions. -/

noncomputable section
namespace Cb.Eng.F
open Real Finset MeasureTheory Problem
open Elim (qf)

structure IsLDL (n : ℕ) (M U : ℕ → ℕ → ℝ) : Prop where
  eq : ∀ i j, U i j = if j < i then 0 else M i j - ∑ l ∈ range i, U l i * U l j / U l l
  symm : ∀ i j, M i j = M j i
  pos : ∀ i < n, 0 < U i i

namespace IsLDL
variable {n : ℕ} {M U : ℕ → ℕ → ℝ} (h : IsLDL n M U)
include h

theorem entry {i j : ℕ} (l : i < n ∨ j < n) : M i j = ∑ l ∈ range n, U l i * U l j / U l l := by
  wlog k : i ≤ j generalizing i j
  --> this : ∀ {i j : ℕ}, i < n ∨ j < n → i ≤ j → M i j = ∑ l ∈ range n, U l i * U l j / U l l;  k : ¬i ≤ j
  · rw [h.symm, this l.symm (by omega)]; /-> ⊢ ∑ l ∈ range n, U l j * U l i / U l l = ∑ l ∈ range n, U l i * U l j / U l l -/ simp only [mul_comm]
  --> k : i ≤ j
  rw [← sum_subset (range_mono (show i + 1 ≤ n by omega)) fun l _ k => by rw [h.eq, if_pos (by simpa using k)]; /-> l : ℕ;  x✝ : l ∈ range n;  k : l ∉ range (i + 1)  ⊢ 0 * U l j / U l l = 0 -/ simp,
    sum_range_succ, mul_div_cancel_left₀ _ (h.pos i (by omega)).ne', h.eq i j, if_neg k.not_gt, add_sub_cancel]

theorem unitri (l i : Fin n) (k : i ≤ l) : U l i / U l l = if i = l then 1 else 0 := by
  obtain rfl | k := k.eq_or_lt
  --> k : i ≤ i  ⊢ U ↑i ↑i / U ↑i ↑i = if i = i then 1 else 0
  · simp [(h.pos _ i.2).ne']
  --> k : i < l
  · rw [h.eq]; /-> ⊢ (if ↑i < ↑l then 0 else M ↑l ↑i - ∑ l_1 ∈ range ↑l, U l_1 ↑l * U l_1 ↑i / U l_1 l_1) / U ↑l ↑l = if i = l then 1 else 0 -/ simp [k, k.ne]

theorem form (m : ℕ) (y : ℕ → ℝ) : qf (range (n + m)) M y = ∑ l ∈ range n, U l l * (∑ i ∈ range (n + m), y i * (U l i / U l l)) ^ 2
    + qf (range m) (fun i j => M (n + i) (n + j) - ∑ l ∈ range n, U l (n + i) * U l (n + j) / U l l) fun i => y (n + i) := by
  have e : ∑ l ∈ range n, U l l * (∑ i ∈ range (n + m), y i * (U l i / U l l)) ^ 2
      = qf (range (n + m)) (fun i j => ∑ l ∈ range n, U l i * U l j / U l l) y := by
    simp only [qf, sq, sum_mul, mul_sum, sum_comm (t := range n)]
    --> ⊢ ∑ x ∈ range n, ∑ x_1 ∈ range (n + m), ∑ i ∈ range (n + m), U x x * (y i * (U x i / U x x) * (y x_1 * (U x x_1 / U x x))) = ∑ y_1 ∈ range n, ∑ x ∈ range (n + m), ∑ x_1 ∈ range (n + m), U y_1 x * U y_1 x_1 / U y_1 y_1 * y x * y x_1
    congr! 3 with l hl
    --> l : ℕ;  hl : l ∈ range n;  a✝¹ : x✝¹ ∈ range (n + m);  a✝ : x✝ ∈ range (n + m)
    --> ⊢ U l l * (y x✝ * (U l x✝ / U l l) * (y x✝¹ * (U l x✝¹ / U l l))) = U l x✝¹ * U l x✝ / U l l * y x✝¹ * y x✝
    have := h.pos l (mem_range.1 hl)
    --> this : 0 < U l l
    field_simp
  have z (f : ℕ → ℝ) (h : ∀ i < n, f i = 0) : ∑ i ∈ range (n + m), f i = ∑ i ∈ range m, f (n + i) := by
    rw [sum_range_add, sum_eq_zero (by simpa), zero_add]
  rw [e, ← sub_eq_iff_eq_add']
  --> ⊢ qf (range (n + m)) M y - qf (range (n + m)) (fun i j => ∑ l ∈ range n, U l i * U l j / U l l) y = …
  simp only [qf, ← sum_sub_distrib, ← sub_mul]
  --> ⊢ ∑ x ∈ range (n + m), ∑ x_1 ∈ range (n + m), (M x x_1 - ∑ l ∈ range n, U l x * U l x_1 / U l l) * y x * y x_1 = ∑ x ∈ range m, ∑ x_1 ∈ range m, (M (n + x) (n + x_1) - ∑ l ∈ range n, U l (n + x) * U l (n + x_1) / U l l) * y (n + x) * y (n + x_1)
  rw [z _ fun i l => by simp [h.entry (.inl l)]]
  --> ⊢ ∑ i ∈ range m, ∑ x ∈ range (n + m), (M (n + i) x - ∑ l ∈ range n, U l (n + i) * U l x / U l l) * y (n + i) * y x = …
  exact sum_congr rfl fun _ _ => z _ fun i l => by simp [h.entry (.inr l)]

theorem integral {κ : Type} [Fintype κ] [DecidableEq κ] (r : κ ≃ Fin n) (m : ℕ) {Y : (κ → ℝ) → ℕ → ℝ} {y : ℕ → ℝ}
    (h1 : ∀ ω k, Y ω (r k) = ω k) (h2 : ∀ ω i, Y ω (n + i) = y i) :
    ∫ ω, exp (-qf (range (n + m)) M (Y ω) / 2) = √(2 * π) ^ n * exp (-∑ l ∈ range n, log (U l l) / 2) *
      exp (-qf (range m) (fun i j => M (n + i) (n + j) - ∑ l ∈ range n, U l (n + i) * U l (n + j) / U l l) y / 2) := by
  have s (f : ℕ → ℝ) : ∑ i ∈ range n, f i = ∑ k, f (r k) := by rw [sum_range, ← r.sum_comp]
  simp only [h.form, sum_range_add, h2, neg_add, add_div, exp_add, integral_mul_const, s, h1]
  refine congrArg (· * _) (.trans (.trans ?_ (Elim.integral_squares (.of fun i l => U (r l) (r i) / U (r l) (r l))
    (Elim.det_unitri _ (r ·) fun i l k => by simp [h.unitri _ _ k]) (fun l => U (r l) (r l) / 2)
    fun l => ∑ i ∈ range m, y i * (U (r l) (n + i) / U (r l) (r l)))) ?_)
  --> ⊢ ∫ (a : κ → ℝ), rexp ((-∑ k, U ↑(r k) ↑(r k) * (∑ x, a x * (U ↑(r k) ↑(r x) / U ↑(r k) ↑(r k)) + ∑ x ∈ range m, y x * (U (↑(r k)) (n + x) / U ↑(r k) ↑(r k))) ^ 2) / 2) = ∫ (y_1 : κ → ℝ), rexp (-∑ k, U ↑(r k) ↑(r k) / 2 * (Matrix.vecMul y_1 (Matrix.of fun i l => U ↑(r l) ↑(r i) / U ↑(r l) ↑(r l)) k + ∑ i ∈ range m, y i * (U (↑(r k)) (n + i) / U ↑(r k) ↑(r k))) ^ 2)
  · simp only [neg_div, sum_div, div_mul_eq_mul_div, Matrix.vecMul, dotProduct, Matrix.of_apply]
  --> ⊢ ∏ k, √(π / (U ↑(r k) ↑(r k) / 2)) = √(2 * π) ^ n * rexp (-∑ k, log (U ↑(r k) ↑(r k)) / 2)
  · rw [← sum_neg_distrib, exp_sum, ← Fin.prod_const, ← r.prod_comp, ← prod_mul_distrib]
    --> ⊢ ∏ k, √(π / (U ↑(r k) ↑(r k) / 2)) = ∏ x, √(2 * π) * rexp (-(log (U ↑(r x) ↑(r x)) / 2))
    refine prod_congr rfl fun k _ => ?_
    --> k : κ;  x✝ : k ∈ univ
    --> ⊢ √(π / (U ↑(r k) ↑(r k) / 2)) = √(2 * π) * rexp (-(log (U ↑(r k) ↑(r k)) / 2))
    have := h.pos _ (r k).2
    --> this : 0 < U ↑(r k) ↑(r k)
    rw [exp_neg, exp_half, exp_log this, div_div_eq_mul_div, sqrt_div' _ this.le, mul_comm π, div_eq_mul_inv]

end IsLDL

def one (c d x : ℝ) : ℝ := ∑ v, exp ((c * charge v ^ 2 - d * (charge v + x) ^ 2) / 2)

theorem one_le {c d B : ℝ} (hd : 0 < d) (h : ∀ g : ℕ, g < 33 → one c d (g / 32) ≤ B) (x : ℝ) : one c d x ≤ exp (d / 8192) * B := by
  wlog h0 : 0 ≤ x generalizing x
  --> this : ∀ (x : ℝ), 0 ≤ x → one c d x ≤ rexp (d / 8192) * B;  h0 : ¬0 ≤ x
  · refine (this (-x) (by linarith)).trans_eq' ?_
    --> ⊢ one c d (-x) = one c d x
    simp [one, Fin.sum_univ_three, charge]; /-> ⊢ rexp (-(d * x ^ 2) / 2) + rexp ((c - d * (1 + -x) ^ 2) / 2) + rexp ((c - d * (-1 + -x) ^ 2) / 2) = rexp (-(d * x ^ 2) / 2) + rexp ((c - d * (1 + x) ^ 2) / 2) + rexp ((c - d * (-1 + x) ^ 2) / 2) -/ ring_nf
  --> h0 : 0 ≤ x
  obtain h1 | h1 := le_or_gt 1 x
  --> h1 : 1 ≤ x
  · grw [← h 32 (by decide), one, one, mul_sum]
    --> ⊢ ∑ v, rexp ((c * charge v ^ 2 - d * (charge v + x) ^ 2) / 2) ≤ ∑ i, rexp (d / 8192) * rexp ((c * charge i ^ 2 - d * (charge i + ↑32 / 32) ^ 2) / 2)
    refine sum_le_sum fun v _ => ?_
    --> v : Fin 3;  x✝ : v ∈ univ
    --> ⊢ … ≤ rexp (d / 8192) * rexp ((c * charge v ^ 2 - d * (charge v + ↑32 / 32) ^ 2) / 2)
    have : 0 ≤ charge v + 1 := by fin_cases v <;> norm_num [charge]
    grw [← h1, ← one_le_exp (x := d / 8192) (by positivity)]; /-> ⊢ rexp ((c * charge v ^ 2 - d * (charge v + 1) ^ 2) / 2) ≤ 1 * … -/ simp
  --> h1 : x < 1
  have l := Nat.floor_le (a := 32 * x) (by positivity)
  --> l : ↑⌊32 * x⌋₊ ≤ 32 * x
  have u := (Nat.lt_floor_add_one (32 * x)).le
  --> u : 32 * x ≤ ↑⌊32 * x⌋₊ + 1
  generalize ⌊32 * x⌋₊ = g at l u
  --> g : ℕ;  l : ↑g ≤ 32 * x;  u : 32 * x ≤ ↑g + 1
  have hg : g < 32 := by rify; /-> ⊢ ↑g < 32 -/ linarith
  obtain ⟨t, rfl⟩ : ∃ t, x = (g + t) / 32 := ⟨32 * x - g, by ring⟩
  --> ⊢ one c d ((↑g + t) / 32) ≤ rexp (d / 8192) * B
  have t0 : 0 ≤ t := by linarith
  have t1 : 0 ≤ 1 - t := by linarith
  have : (1 - t) * one c d (g / 32) + t * one c d ((g + 1 : ℕ) / 32) ≤ B := by grw [h _ (by omega), h _ (by omega)]; /-> ⊢ (1 - t) * B + t * B ≤ B -/ linarith
  grw [← this]
  --> ⊢ one c d ((↑g + t) / 32) ≤ rexp (d / 8192) * ((1 - t) * one c d (↑g / 32) + t * one c d (↑(g + 1) / 32))
  simp only [one, mul_sum, ← sum_add_distrib]
  --> ⊢ ∑ v, rexp ((c * charge v ^ 2 - d * (charge v + (↑g + t) / 32) ^ 2) / 2) ≤ ∑ i, rexp (d / 8192) * ((1 - t) * rexp ((c * charge i ^ 2 - d * (charge i + ↑g / 32) ^ 2) / 2) + t * rexp ((c * charge i ^ 2 - d * (charge i + ↑(g + 1) / 32) ^ 2) / 2))
  refine sum_le_sum fun v _ => ?_
  --> v : Fin 3;  x✝ : v ∈ univ
  --> ⊢ … ≤ rexp (d / 8192) * ((1 - t) * rexp ((c * charge v ^ 2 - d * (charge v + ↑g / 32) ^ 2) / 2) + t * rexp ((c * charge v ^ 2 - d * (charge v + ↑(g + 1) / 32) ^ 2) / 2))
  have cv (a b) : exp ((1 - t) * a + t * b) ≤ (1 - t) * exp a + t * exp b := convexOn_exp.2 trivial trivial t1 t0 (by ring)
  grw [← cv, ← exp_add, exp_le_exp, Nat.cast_succ]
  --> ⊢ … / 2 ≤ d / 8192 + ((1 - t) * … + t * ((c * charge v ^ 2 - d * (charge v + (↑g + 1) / 32) ^ 2) / 2))
  linarith [mul_nonneg hd.le (sq_nonneg (t - 1 / 2))]

/-- Listing the occupied positions. -/
theorem sum_listed {ι : Type} [Fintype ι] [DecidableEq ι] {n : ℕ} (u : Fin n → ι) (P : ι → Prop) [DecidablePred P]
    (h : ∀ a, (∑ i, if u i = a then 1 else 0) = if P a then 1 else 0) (ε : Fin n → ℕ) (F : (ι → ℤ) → ℝ) :
    ∑ q ∈ Fintype.piFinset fun a => if P a then {0, 1, -1} else {0}, F q
      = ∑ s : Fin n → Fin 3, F fun a => ∑ i, if u i = a then (-1) ^ ε i * ![0, 1, -1] (s i) else 0 := by
  simp only [← card_filter] at h
  --> h : ∀ (a : ι), #{i | u i = a} = if P a then 1 else 0
  have inj : u.Injective := fun i j e => card_le_one.1 ((h (u j)).trans_le (by split <;> simp)) i (by simpa) j (by simp)
  have hP (a) : P a ↔ ∃ i, u i = a := by simpa [← not_iff_not (a := P a)] using congrArg (· = 0) (h a).symm
  have m (k : ℕ) (z : ℤ) : z ∈ ({0, 1, -1} : Finset ℤ) ↔ ∃ v, (-1) ^ k * ![0, 1, -1] v = z := by
    obtain e | e := neg_one_pow_eq_or ℤ k <;> simp [e, Fin.exists_fin_succ] <;> omega
  symm
  --> ⊢ (∑ s, …) = ∑ q ∈ Fintype.piFinset fun a => if P a then {0, 1, -1} else {0}, F q
  refine sum_nbij (fun s a => ∑ i, if u i = a then (-1) ^ ε i * ![0, 1, -1] (s i) else 0)
    (fun s _ => Fintype.mem_piFinset.2 fun a => ?_) (fun s _ t _ e => funext fun i => ?_) (fun q hq => ?_) fun _ _ => rfl
  --> s : Fin n → Fin 3;  x✝ : s ∈ univ;  a : ι
  --> ⊢ (∑ i, if u i = a then (-1) ^ ε i * ![0, 1, -1] (s i) else 0) ∈ if P a then {0, 1, -1} else {0}
  · split_ifs with k <;> rw [hP] at k
    --> k : ∃ i, u i = a  ⊢ (∑ i, if u i = a then (-1) ^ ε i * ![0, 1, -1] (s i) else 0) ∈ {0, 1, -1}
    · obtain ⟨i, rfl⟩ := k; rw [m (ε i)]; /-> i : Fin n  ⊢ ∃ v, (-1) ^ ε i * ![0, 1, -1] v = ∑ i_1, if u i_1 = u i then (-1) ^ ε i_1 * ![0, 1, -1] (s i_1) else 0 -/ simp [inj.eq_iff]
    --> k : ¬∃ i, u i = a  ⊢ (∑ i, if u i = a then (-1) ^ ε i * ![0, 1, -1] (s i) else 0) ∈ {0}
    · simp [not_exists.1 k]
  --> s : Fin n → Fin 3;  x✝¹ : s ∈ ↑univ;  t : Fin n → Fin 3;  x✝ : t ∈ ↑univ
  --> e : (fun s a => ∑ i, if u i = a then (-1) ^ ε i * ![0, 1, -1] (s i) else 0) s = (fun s a => ∑ i, if u i = a then (-1) ^ ε i * ![0, 1, -1] (s i) else 0) t
  --> i : Fin n  ⊢ s i = t i
  · exact (by decide : (![0, 1, -1] : Fin 3 → ℤ).Injective) (by simpa [inj.eq_iff] using congrFun e (u i))
  --> q : ι → ℤ;  hq : q ∈ ↑(Fintype.piFinset fun a => if P a then {0, 1, -1} else {0})
  --> ⊢ q ∈ (fun s a => ∑ i, if u i = a then (-1) ^ ε i * ![0, 1, -1] (s i) else 0) '' ↑univ
  · rw [mem_coe, Fintype.mem_piFinset] at hq
    --> hq : ∀ (a : ι), q a ∈ if P a then {0, 1, -1} else {0}
    choose s hs using fun i => (m (ε i) (q (u i))).1 (by simpa only [hP, exists_apply_eq_apply, if_true] using hq (u i))
    --> s : Fin n → Fin (Nat.succ 0).succ.succ;  hs : ∀ (i : Fin n), (-1) ^ ε i * ![0, 1, -1] (s i) = q (u i)
    refine ⟨s, mem_univ _, funext fun a => ?_⟩
    --> a : ι  ⊢ (fun s a => ∑ i, if u i = a then (-1) ^ ε i * ![0, 1, -1] (s i) else 0) s a = q a
    obtain ⟨i, rfl⟩ | k := em (∃ i, u i = a)
    --> i : Fin n
    --> ⊢ (fun s a => ∑ i, if u i = a then (-1) ^ ε i * ![0, 1, -1] (s i) else 0) s (u i) = q (u i)
    · simp [inj.eq_iff, hs]
    --> k : ¬∃ i, u i = a
    · simpa [hP, not_exists.1 k, eq_comm (a := q a)] using hq a

end Cb.Eng.F
end
end

section -- Eng.Inner
/-! The inner products of the half-box vectors are partition functions. -/

noncomputable section
namespace Cb.Eng.F
open Real Finset MeasureTheory Problem Numerics
open Elim (qf)
open Fock (gam Gam meh scal Factors mehler hasSum_pi)

theorem tay_tilt (z : Fin 8 → ℝ) (A b) : tay (fun i j => z i * z j * A i j) (fun i => z i * b i) = fun n => (∏ m, z m ^ n m) * tay A b n := by
  refine Fock.IsTay.eq ⟨by simp [(isTay_tay A b).1], fun m n => ?_⟩
  --> m : Fin 8;  n : Fin 8 → ℕ
  --> ⊢ ↑(n m) * (fun n => (∏ m, z m ^ n m) * tay A b n) n = (fun i => z i * b i) m * sh (unit m) (fun n => (∏ m, z m ^ n m) * tay A b n) n + ∑ j, ((fun i j => z i * z j * A i j) m j + (fun i j => z i * z j * A i j) j m) / 2 * sh (unit m + unit j) (fun n => (∏ m, z m ^ n m) * tay A b n) n
  have e (u f) : (∏ m, z m ^ n m) * sh u f n = (∏ m, z m ^ u m) * sh u (fun n => (∏ m, z m ^ n m) * f n) n := by
    unfold sh; split_ifs with h
    --> h : u ≤ n
    --> ⊢ (∏ m, z m ^ n m) * f (n - u) = (∏ m, z m ^ u m) * (fun n => (∏ m, z m ^ n m) * f n) (n - u)
    · simp only [← mul_assoc, ← prod_mul_distrib, Pi.sub_apply, pow_mul_pow_sub _ (h _)]
    --> h : ¬u ≤ n  ⊢ (∏ m, z m ^ n m) * 0 = (∏ m, z m ^ u m) * 0
    · simp
  rw [mul_left_comm, (isTay_tay A b).2]
  --> ⊢ (∏ m, z m ^ n m) * (b m * sh (unit m) (tay A b) n + ∑ j, (A m j + A j m) / 2 * sh (unit m + unit j) (tay A b) n) = …
  simp only [mul_add, mul_sum, mul_left_comm (∏ m, z m ^ n m), e]
  --> ⊢ b m * ((∏ m_1, z m_1 ^ unit m m_1) * …) + ∑ x, (A m x + A x m) / 2 * ((∏ m_1, z m_1 ^ (unit m + unit x) m_1) * sh (unit m + unit x) … n) = z m * b m * sh (unit m) (fun n => (∏ m, z m ^ n m) * tay A b n) n + ∑ x, (z m * z x * A m x + z x * z m * A x m) / 2 * sh (unit m + unit x) (fun n => (∏ m, z m ^ n m) * tay A b n) n
  simp [pow_add, prod_mul_distrib, -pow_ite, show ∀ i, ∏ m, z m ^ unit i m = z i by simp [Pi.single_apply]]
  --> ⊢ b m * (z m * …) + ∑ x, (A m x + A x m) / 2 * (z m * z x * …) = …
  exact congrArg₂ _ (by ring) (sum_congr rfl fun _ _ => by ring)

theorem sum_blocks (k : ℕ) (f : ℕ → ℝ) : ∑ i ∈ range (8 * k), f i = ∑ h ∈ range k, ∑ x : Fin 8, f (8 * h + x) := by
  induction k with
  --> ⊢ ∑ i ∈ range (8 * 0), f i = ∑ h ∈ range 0, ∑ x, f (8 * h + ↑x)
  | zero => rfl
  --> ih : ∑ i ∈ range (8 * k), f i = ∑ h ∈ range k, ∑ x, f (8 * h + ↑x)
  --> ⊢ ∑ i ∈ range (8 * (k + 1)), f i = ∑ h ∈ range (k + 1), ∑ x, f (8 * h + ↑x)
  | succ k ih => rw [mul_add_one, sum_range_add, ih, sum_range_succ _ k, sum_range (n := 8)]

theorem blocks (h : ℕ) (x : Fin 8) : (8 * h + x) / 8 = h ∧ (8 * h + x) % 8 = x := by omega

theorem engQt_symm (e k s i j : ℕ) : engQt e k s i j = engQt e k s j i := by
  unfold engQt; generalize i / 8 = g, j / 8 = h, i % 8 = x, j % 8 = y
  --> g h x y : ℕ  ⊢ engQ e k s g h x y = engQ e k s h g y x
  simp only [engQ, ite_not, eq_comm (a := h) (b := g), eq_comm (a := y) (b := x), eq_comm (a := h % 2) (b := g % 2),
    mul_comm (engB e k s h _ _) (engB e k s g _ _), engC_symm _ _ _ y x]
  exact congrArg (· + _) (by obtain rfl | l := eq_or_ne g h <;> simp only [*, if_false])

theorem engJ_symm (e k i j : ℕ) : engJ e k i j = engJ e k j i := by
  simp only [engJ, engKP, mul_sum]
  --> ⊢ ∑ x ∈ range 5, ∑ a ∈ range 16, ∑ i_1 ∈ range 16, engPu e (engKind k) x a i * (engK e (engSub k x) x a i_1 * engPu e (engKind k) x i_1 j) = ∑ x ∈ range 5, ∑ a ∈ range 16, ∑ i_1 ∈ range 16, engPu e (engKind k) x a j * (engK e (engSub k x) x a i_1 * engPu e (engKind k) x i_1 i)
  refine sum_congr rfl fun s _ => sum_comm.trans (sum_congr rfl fun a _ => sum_congr rfl fun b _ => ?_)
  --> s : ℕ;  x✝² : s ∈ range 5;  a : ℕ;  x✝¹ : a ∈ range 16;  b : ℕ;  x✝ : b ∈ range 16
  --> ⊢ engPu e (engKind k) s b i * (engK e (engSub k s) s b a * engPu e (engKind k) s a j) = engPu e (engKind k) s a j * (engK e (engSub k s) s a b * engPu e (engKind k) s b i)
  simp only [engK, engQt_symm _ _ _ (16 + a), mul_comm (engQU _ _ _ _ (16 + a))]; ring

def tilt (e k s : ℕ) (n : Idx) : ℝ := ∏ m : Fin 8, engTilt e k s m ^ n m

variable (F : _root_.Eng.Gram.facts) {e k s : ℕ} (he : e < engCount)
include F he

theorem factors (hk : k < 6) (hs : s < 5) {h : ℕ} (hh : h < 2) : Factors engTau
    (fun i j : Fin 8 => engTilt e k s i * engTilt e k s j * engA e (engT k h) s i j) fun i j => engB e k s h i j := by
  obtain ⟨h1, h2⟩ := (F.2.1 e he k hk s hs).2 h hh
  --> h1 : ∀ i < 8, 0 < engCovU e k s h i i
  --> h2 : psd 8 fun i j => (if i = j then 2 * engTau else 0) - ∑ m ∈ range 8, engB e k s h m i * engB e k s h m j
  have H : IsLDL 8 (engCov e k s h) (engCovU e k s h) := ⟨fun _ _ => engCovU.eq_1 ..,
    fun i j => by simp only [engCov, mul_comm (engTilt e k s i), engA_symm _ _ _ i, eq_comm (a := i)], h1⟩
  refine ⟨fun i j => ?_, fun z => ?_⟩
  --> i j : Fin 8
  --> ⊢ … i j = scal (-engTau) i j + ∑ k_1, (fun i j => engB e k s h ↑i ↑j) i k_1 * (fun i j => engB e k s h ↑i ↑j) j k_1
  · simp only [engB, hh, if_true, div_mul_div_comm, mul_self_sqrt (h1 _ (Fin.is_lt _)).le]
    --> ⊢ … = scal (-engTau) i j + ∑ x, engCovU e k s h ↑x ↑i * engCovU e k s h ↑x ↑j / engCovU e k s h ↑x ↑x
    rw [← (H.entry (j := j) (.inl i.2)).trans (sum_range _)]
    --> ⊢ engTilt e k s ↑i * engTilt e k s ↑j * engA e (engT k h) s ↑i ↑j = scal (-engTau) i j + engCov e k s h ↑i ↑j
    simp only [scal, engCov, Fin.val_inj]; /-> ⊢ … = (if i = j then -engTau else 0) + (engTilt e k s ↑i * engTilt e k s ↑j * engA e (engT k h) s ↑i ↑j + if i = j then engTau else 0) -/ split_ifs <;> ring
  --> z : Fin 8 → ℝ
  --> ⊢ ∑ m, (∑ k_1, (fun i j => engB e k s h ↑i ↑j) m k_1 * z k_1) ^ 2 ≤ 2 * engTau * ∑ k, z k ^ 2
  · have := h2 fun i => if h : i < 8 then z ⟨i, h⟩ else 0
    --> this : 0 ≤ ∑ i ∈ range 8, ∑ j ∈ range 8, (if h : i < 8 then z ⟨i, h⟩ else 0) * (fun i j => (if i = j then 2 * engTau else 0) - ∑ m ∈ range 8, engB e k s h m i * engB e k s h m j) i j * if h : j < 8 then z ⟨j, h⟩ else 0
    simp [sum_range, mul_sub, sub_mul, Fin.val_inj] at this
    --> this : ∑ x, ∑ x_1, (z x * ∑ i, engB e k s h ↑i ↑x * engB e k s h ↑i ↑x_1) * z x_1 ≤ ∑ x, z x * (2 * engTau) * z x
    simp only [sq, sum_mul, mul_sum] at this ⊢
    --> this : ∑ x, ∑ x_1, ∑ i, z x * (engB e k s h ↑i ↑x * engB e k s h ↑i ↑x_1) * z x_1 ≤ ∑ x, z x * (2 * engTau) * z x
    --> ⊢ ∑ x, ∑ x_1, ∑ i, engB e k s h ↑x ↑i * z i * (engB e k s h ↑x ↑x_1 * z x_1) ≤ ∑ i, 2 * engTau * (z i * z i)
    rw [sum_comm_cycle] at this
    --> this : ∑ z_1, ∑ x, ∑ y, z x * (engB e k s h ↑z_1 ↑x * engB e k s h ↑z_1 ↑y) * z y ≤ ∑ x, z x * (2 * engTau) * z x
    refine (this.trans_eq' ?_).trans_eq (sum_congr rfl fun _ _ => by ring)
    --> ⊢ ∑ z_1, ∑ x, ∑ y, z x * (engB e k s h ↑z_1 ↑x * engB e k s h ↑z_1 ↑y) * z y = …
    congr! 3; /-> x✝² : Fin 8;  a✝² : x✝² ∈ univ;  x✝¹ : Fin 8;  a✝¹ : x✝¹ ∈ univ;  x✝ : Fin 8;  a✝ : x✝ ∈ univ  ⊢ z x✝¹ * (engB e k s h ↑x✝² ↑x✝¹ * engB e k s h ↑x✝² ↑x✝) * z x✝ = engB e k s h ↑x✝² ↑x✝ * z x✝ * (engB e k s h ↑x✝² ↑x✝¹ * z x✝¹) -/ ring

theorem kernel (hk : k < 6) (hs : s < 5) (p p' : Fin 8 → ℤ) (y : ℕ → ℝ)
    (hp : ∀ x : Fin 8, y (8 * 0 + x) = p x) (hp' : ∀ x : Fin 8, y (8 * 1 + x) = p' x) :
    HasSum (fun n => tilt e k s n ^ 2 * (vec e (engT k 0) s p n * vec e (engT k 1) s p' n))
      (exp (-engDet e k s - qf (range 16) (engK e k s) y / 2)) := by
  have H : IsLDL 16 (engQt e k s) (engQU e k s) := ⟨fun _ _ => engQU.eq_1 .., engQt_symm e k s, (F.2.1 e he k hk s hs).1⟩
  have hτ : 0 < 1 - engTau ^ 2 := by norm_num [engTau]
  let C (h) (p : Fin 8 → ℤ) := ∑ x : Fin 8, ∑ y : Fin 8, engC e (engT k h) s x y * p x * p y
  let b (h) (p : Fin 8 → ℤ) (m : Fin 8) := engTilt e k s m * ∑ x : Fin 8, engY e (engT k h) s m x * p x
  refine (congrArg₂ (HasSum · ·) (funext fun n => ?_) ?_).mp ((mehler (sub_pos.1 hτ) (factors F he hk hs two_pos)
    (factors F he hk hs one_lt_two) (b 0 p) (b 1 p')).mul_left (exp (-C 0 p / 2) * exp (-C 1 p' / 2)))
  --> n : Idx
  --> ⊢ rexp (-C 0 p / 2) * rexp (-C 1 p' / 2) * (fock (fun i j => engTilt e k s ↑i * engTilt e k s ↑j * engA e (engT k 0) s ↑i ↑j) (b 0 p) n * fock (fun i j => engTilt e k s ↑i * engTilt e k s ↑j * engA e (engT k 1) s ↑i ↑j) (b 1 p') n) = …
  · simp only [vec, fock, b, C, tay_tilt (engTilt e k s ·), tilt]; ring
  --> ⊢ rexp (-C 0 p / 2) * rexp (-C 1 p' / 2) * ∫ (z : (Fin 8 → ℝ) × (Fin 8 → ℝ)), Gam z.1 * Gam z.2 * ∏ m, meh engTau (b 0 p m + ∑ k_1, engB e k s 0 ↑m ↑k_1 * z.1 k_1) (b 1 p' m + ∑ k_1, engB e k s 1 ↑m ↑k_1 * z.2 k_1) = rexp …
  let r : Fin 8 ⊕ Fin 8 ≃ Fin 16 := finSumFinEquiv
  obtain ⟨Y, h1, h2⟩ : ∃ Y : (Fin 8 ⊕ Fin 8 → ℝ) → ℕ → ℝ, (∀ ω k, Y ω (r k) = ω k) ∧ ∀ ω i, Y ω (16 + i) = y i :=
    ⟨fun ω i => if h : i < 16 then ω (r.symm ⟨i, h⟩) else y (i - 16), by simp⟩
  trans exp (-4 * log (1 - engTau ^ 2)) / √(2 * π) ^ 16 * ∫ ω, exp (-qf (range (16 + 16)) (engQt e k s) (Y ω) / 2)
  swap
  --> ⊢ rexp (-4 * log (1 - engTau ^ 2)) / √(2 * π) ^ 16 * ∫ (ω : Fin 8 ⊕ Fin 8 → ℝ), rexp (-qf (range (16 + 16)) (engQt e k s) (Y ω) / 2) = …
  · rw [H.integral r 16 h1 h2, mul_assoc, ← mul_assoc, div_mul_cancel₀ _ (by positivity), ← exp_add, ← exp_add, exp_eq_exp]
    --> ⊢ -4 * log (1 - engTau ^ 2) + (-∑ l ∈ range 16, log (engQU e k s l l) / 2 + -qf (range 16) (fun i j => engQt e k s (16 + i) (16 + j) - ∑ l ∈ range 16, engQU e k s l (16 + i) * engQU e k s l (16 + j) / engQU e k s l l) y / 2) = -engDet e k s - qf (range 16) (engK e k s) y / 2
    unfold engDet engK; /-> ⊢ … = -(4 * log (1 - engTau ^ 2) + ∑ l ∈ range 16, log (engQU e k s l l) / 2) - qf (range 16) (fun i j => engQt e k s (16 + i) (16 + j) - ∑ l ∈ range 16, engQU e k s l (16 + i) * engQU e k s l (16 + j) / engQU e k s l l) y / 2 -/ ring
  --> ⊢ … = rexp (-4 * log (1 - engTau ^ 2)) / √(2 * π) ^ 16 * ∫ (ω : Fin 8 ⊕ Fin 8 → ℝ), rexp (-qf (range (16 + 16)) (engQt e k s) (Y ω) / 2)
  rw [← (volume_measurePreserving_sumPiEquivProdPi fun _ => ℝ).integral_comp', ← integral_const_mul, ← integral_const_mul]
  refine congrArg _ (funext fun ω => ?_)
  --> ω : Fin 8 ⊕ Fin 8 → ℝ
  --> ⊢ … * (Gam ((MeasurableEquiv.sumPiEquivProdPi fun x => ℝ) ω).1 * Gam ((MeasurableEquiv.sumPiEquivProdPi fun x => ℝ) ω).2 * ∏ m, meh engTau (b 0 p m + ∑ k_1, engB e k s 0 ↑m ↑k_1 * ((MeasurableEquiv.sumPiEquivProdPi fun x => ℝ) ω).1 k_1) (b 1 p' m + ∑ k_1, engB e k s 1 ↑m ↑k_1 * ((MeasurableEquiv.sumPiEquivProdPi fun x => ℝ) ω).2 k_1)) = … * …
  set z := MeasurableEquiv.sumPiEquivProdPi (fun _ => ℝ) ω
  --> ⊢ … * (Gam z.1 * Gam z.2 * ∏ m, meh engTau (b 0 p m + ∑ k_1, engB e k s 0 ↑m ↑k_1 * z.1 k_1) (b 1 p' m + ∑ k_1, engB e k s 1 ↑m ↑k_1 * z.2 k_1)) = …
  have eY (x : Fin 8) : Y ω (8 * 0 + x) = z.1 x ∧ Y ω (8 * 1 + x) = z.2 x ∧ Y ω (8 * 2 + x) = p x ∧ Y ω (8 * 3 + x) = p' x :=
    ⟨by rw [mul_zero, zero_add]; exact h1 ω (.inl x), h1 ω (.inr x), by rw [← hp, ← h2 ω]; congr 1; omega, by rw [← hp', ← h2 ω]; congr 1; /-> x : Fin 8  ⊢ 8 * 3 + ↑x = 16 + (8 * 1 + ↑x) -/ omega⟩
  clear_value z
  generalize Y ω = v at eY
  --> v : ℕ → ℝ
  --> eY : ∀ (x : Fin 8), v (8 * 0 + ↑x) = z.1 x ∧ v (8 * 1 + ↑x) = z.2 x ∧ v (8 * 2 + ↑x) = ↑(p x) ∧ v (8 * 3 + ↑x) = ↑(p' x)
  --> ⊢ … = … * rexp (-qf (range (16 + 16)) (engQt e k s) v / 2)
  let X (h) (m : Fin 8) := ∑ i : Fin 8, engB e k s h m i * v (8 * h + i)
  have eX (m : Fin 8) : ∑ i : Fin 8, engB e k s 0 m i * z.1 i = X 0 m ∧ ∑ i : Fin 8, engB e k s 1 m i * z.2 i = X 1 m ∧
      b 0 p m = X 2 m ∧ b 1 p' m = X 3 m := by
    simp only [X, eY]; /-> ⊢ True ∧ True ∧ b 0 p m = ∑ x, engB e k s 2 ↑m ↑x * ↑(p x) ∧ b 1 p' m = ∑ x, engB e k s 3 ↑m ↑x * ↑(p' x) -/ simp [engB, b, mul_sum, mul_assoc]
  have eQ : qf (range (8 * 4)) (engQt e k s) v = ∑ i, z.1 i ^ 2 + ∑ i, z.2 i ^ 2 + C 0 p + C 1 p' + ∑ m, ∑ g ∈ range 4, ∑ h ∈ range 4,
      (if g % 2 = h % 2 then engTau else -1) / (1 - engTau ^ 2) * (X g m * X h m) := by
    simp only [qf, sum_blocks, engQt, blocks, engQ, add_mul, sum_add_distrib, sum_comm (s := univ) (t := range 4)]
    refine congrArg₂ _ ?_ ?_
    --> ⊢ ∑ x ∈ range 4, ∑ y ∈ range 4, ∑ x_1, ∑ x_2, (if x ≠ y then 0 else if y < 2 then ↑(if ↑x_1 = ↑x_2 then 1 else 0) else engC e (engT k (y - 2)) s ↑x_1 ↑x_2) * v (8 * x + ↑x_1) * v (8 * y + ↑x_2) = …
    · simp only [sum_range_succ, eY]; simp [C, sq, Fin.val_inj]
    --> ⊢ ∑ x ∈ range 4, ∑ y ∈ range 4, ∑ x_1, ∑ x_2, ((if x % 2 = y % 2 then engTau else -1) / (1 - engTau ^ 2) * ∑ x_3 ∈ range 8, engB e k s x x_3 ↑x_1 * engB e k s y x_3 ↑x_2) * v (8 * x + ↑x_1) * v (8 * y + ↑x_2) = ∑ x ∈ range 4, ∑ y ∈ range 4, ∑ x_1, (if x % 2 = y % 2 then engTau else -1) / (1 - engTau ^ 2) * (X x x_1 * X y x_1)
    · simp only [X, sum_mul_sum]; simp only [sum_range (n := 8), mul_sum, sum_mul]
      --> ⊢ ∑ x ∈ range 4, ∑ x_1 ∈ range 4, ∑ x_2, ∑ x_3, ∑ i, (if x % 2 = x_1 % 2 then engTau else -1) / (1 - engTau ^ 2) * (engB e k s x ↑i ↑x_2 * engB e k s x_1 ↑i ↑x_3) * v (8 * x + ↑x_2) * v (8 * x_1 + ↑x_3) = ∑ x ∈ range 4, ∑ x_1 ∈ range 4, ∑ x_2, ∑ x_3, ∑ i, (if x % 2 = x_1 % 2 then engTau else -1) / (1 - engTau ^ 2) * (engB e k s x ↑x_2 ↑x_3 * v (8 * x + ↑x_3) * (engB e k s x_1 ↑x_2 ↑i * v (8 * x_1 + ↑i)))
      refine sum_congr rfl fun _ _ => sum_congr rfl fun _ _ => sum_comm_cycle.trans ?_
      --> x✝² : x✝³ ∈ range 4;  x✝ : x✝¹ ∈ range 4
      --> ⊢ ∑ z, ∑ x, ∑ y, (if x✝³ % 2 = x✝¹ % 2 then engTau else -1) / (1 - engTau ^ 2) * (engB e k s x✝³ ↑z ↑x * engB e k s x✝¹ ↑z ↑y) * v (8 * x✝³ + ↑x) * v (8 * x✝¹ + ↑y) = ∑ x, ∑ x_1, ∑ i, (if x✝³ % 2 = x✝¹ % 2 then engTau else -1) / (1 - engTau ^ 2) * (engB e k s x✝³ ↑x ↑x_1 * v (8 * x✝³ + ↑x_1) * (engB e k s x✝¹ ↑x ↑i * v (8 * x✝¹ + ↑i)))
      congr! 3; ring
  have em (m) : meh engTau (X 2 m + X 0 m) (X 3 m + X 1 m) = exp (-(∑ g ∈ range 4, ∑ h ∈ range 4,
      (if g % 2 = h % 2 then engTau else -1) / (1 - engTau ^ 2) * (X g m * X h m)) / 2 - log (1 - engTau ^ 2) / 2) := by
    rw [meh, exp_sub, exp_half (log _), exp_log hτ]
    --> ⊢ rexp (((X 2 m + X 0 m) * (X 3 m + X 1 m) - engTau * ((X 2 m + X 0 m) ^ 2 + (X 3 m + X 1 m) ^ 2) / 2) / (1 - engTau ^ 2)) / √(1 - engTau ^ 2) = rexp (… / 2) / √(1 - engTau ^ 2)
    congr 2; generalize 1 - engTau ^ 2 = w; simp [sum_range_succ]; /-> w : ℝ  ⊢ (long) -/ ring
  rw [eQ]
  --> ⊢ … = … * rexp (-(∑ i, z.1 i ^ 2 + ∑ i, z.2 i ^ 2 + C 0 p + C 1 p' + ∑ m, ∑ g ∈ range 4, ∑ h ∈ range 4, (if g % 2 = h % 2 then engTau else -1) / (1 - engTau ^ 2) * (X g m * X h m)) / 2)
  simp only [eX, em, Gam, gam, prod_div_distrib, ← exp_sum, ← sum_div, sum_neg_distrib, sum_sub_distrib, Fin.prod_const,
    Fin.sum_const, div_mul_eq_mul_div (exp _), mul_div_assoc' (exp _), ← exp_add, div_div, ← pow_add, nsmul_eq_mul]
  refine congrArg (exp · / _) ?_
  --> ⊢ -C 0 p / 2 + -C 1 p' / 2 + ((-∑ x, z.1 x ^ 2) / 2 + (-∑ x, z.2 x ^ 2) / 2 + ((-∑ x, ∑ g ∈ range 4, ∑ h ∈ range 4, … * (X g x * X h x)) / 2 - ↑8 * log (1 - engTau ^ 2) / 2)) = -4 * log (1 - engTau ^ 2) + -(∑ x, z.1 x ^ 2 + ∑ x, z.2 x ^ 2 + C 0 p + C 1 p' + ∑ x, ∑ g ∈ range 4, ∑ h ∈ range 4, (if g % 2 = h % 2 then engTau else -1) / (1 - engTau ^ 2) * (X g x * X h x)) / 2
  push_cast; /-> ⊢ -C 0 p / 2 + -C 1 p' / 2 + (… + (… - 8 * log (1 - engTau ^ 2) / 2)) = … -/ ring

omit F he in
/-- The value of job `k`. -/
def _root_.Cb.Eng.gram (e k : ℕ) : ℝ := exp (engLg e k) * Zq (engN e k) (engJ e k)

theorem hasSum_job (k : ℕ) : HasSum (fun n => (∏ σ : Fin 5, tilt e (engSub k σ) σ (n σ) ^ 2) *
    (V e (engT k 0) n * V e (engT k 1) n)) (gram e k) := by
  have hk : engKind k < 3 := by unfold engKind; /-> ⊢ k % 3 < 3 -/ omega
  have sub (s) : engSub k s < 6 ∧ engKind (engSub k s) = engKind k := by unfold engSub engKind; /-> ⊢ (k % 3 + if k / 3 = s + 1 then 3 else 0) < 6 ∧ (k % 3 + if k / 3 = s + 1 then 3 else 0) % 3 = k % 3 -/ split_ifs <;> omega
  obtain ⟨h1, h2⟩ := F.1 e he _ hk
  --> h1 : ∀ i < engIons e (engKind k), engU e (engKind k) i 0 < 2 ∧ engU e (engKind k) i 1 < 8 ∧ engU e (engKind k) i 2 < 4
  --> h2 : ∀ h < 2, ∀ x < 8, ∀ y < 4, (∑ i ∈ range (engIons e (engKind k)), if engU e (engKind k) i 0 = h ∧ engU e (engKind k) i 1 = x ∧ engU e (engKind k) i 2 = y then 1 else 0) = if y < engSize e ((engKind k + h) / 2) x then 1 else 0
  obtain ⟨u, hu⟩ : ∃ u : Fin (engIons e (engKind k)) → Fin 2 × Fin 8 × Fin 4, ∀ i,
      (u i).1 = engU e (engKind k) i 0 ∧ (u i).2.1 = engU e (engKind k) i 1 ∧ (u i).2.2 = engU e (engKind k) i 2 :=
    ⟨fun i => (⟨_, (h1 i i.2).1⟩, ⟨_, (h1 i i.2).2.1⟩, ⟨_, (h1 i i.2).2.2⟩), by simp⟩
  have c (f g : (Fin 8 → Fin 4 → ℤ) → ℝ) : (∑ q ∈ confs e (engT k 0), f q) * ∑ q ∈ confs e (engT k 1), g q =
      ∑ q ∈ Fintype.piFinset fun a : Fin 2 × Fin 8 × Fin 4 => if a.2.2.1 < engSize e (engT k a.1) a.2.1 then {0, 1, -1} else {0},
        (f fun x i => q (0, x, i)) * g fun x i => q (1, x, i) := by
    rw [sum_mul_sum, ← sum_product']
    --> ⊢ ∑ x ∈ confs e (engT k 0) ×ˢ confs e (engT k 1), f x.1 * g x.2 = …
    exact sum_nbij' (fun q a => ![q.1, q.2] a.1 a.2.1 a.2.2) (fun q => (fun x i => q (0, x, i), fun x i => q (1, x, i)))
      (by simp [confs, orbit, -and_imp]) (by simp [confs, orbit, -and_imp]) (fun _ _ => rfl) (by simp [funext_iff]) fun _ _ => rfl
  have l := sum_listed u (fun a => a.2.2.1 < engSize e (engT k a.1) a.2.1)
    (fun a => .trans (by simp only [sum_range, Prod.ext_iff, Fin.ext_iff, hu]) (h2 _ a.1.2 _ a.2.1.2 _ a.2.2.2)) (engU e (engKind k) · 0)
  --> l : ∀ (F : (Fin 2 × Fin 8 × Fin 4 → ℤ) → ℝ), ∑ q ∈ Fintype.piFinset fun a => if ↑a.2.2 < engSize e (engT k ↑a.1) ↑a.2.1 then {0, 1, -1} else {0}, F q = ∑ s, F fun a => ∑ i, if u i = a then (-1) ^ engU e (engKind k) (↑i) 0 * ![0, 1, -1] (s i) else 0
  simp only [V, contract, mul_mul_mul_comm (exp _), c, l, mul_left_comm (∏ _, _) (exp _ * exp _)]
  rw [gram, engLg, sub_eq_add_neg, exp_add, exp_add, mul_assoc (_ * _)]
  refine .mul_left _ ?_
  simp only [Zq, mul_sum, ← prod_mul_distrib]
  refine hasSum_sum fun s _ => ?_
  --> s : Fin (engIons e (engKind k)) → Fin 3;  x✝ : s ∈ univ  ⊢ (long)
  let q (h x y) : ℤ := ∑ i, if u i = (h, x, y) then (-1) ^ engU e (engKind k) i 0 * ![0, 1, -1] (s i) else 0
  let y (σ a) := ∑ i : Fin (engIons e (engKind k)), engPu e (engKind k) σ a i * charge (s i)
  have hy (σ) (h : Fin 2) (x : Fin 8) : y σ (8 * h + x) = sec e σ (q h) x := by
    simp only [sec, q, mul_sum, y, engPu, blocks, ← hu, Fin.val_inj]
    --> ⊢ ∑ x_1, (if (u x_1).1 = h then (↑(engP e σ ↑x ↑(u x_1).2.1 ↑(u x_1).2.2) - 1) * (-1) ^ ↑(u x_1).1 else 0) * charge (s x_1) = ↑(∑ x_1, ∑ x_2, ∑ i, (↑(engP e σ ↑x ↑x_1 ↑x_2) - 1) * if u i = (h, x_1, x_2) then (-1) ^ ↑(u i).1 * ![0, 1, -1] (s i) else 0)
    rw [sum_comm_cycle, Int.cast_sum]
    --> ⊢ … = ∑ x_1, ↑(∑ x_2, ∑ y, (↑(engP e σ ↑x ↑x_2 ↑y) - 1) * if u x_1 = (h, x_2, y) then (-1) ^ ↑(u x_1).1 * ![0, 1, -1] (s x_1) else 0)
    refine sum_congr rfl fun i _ => ?_
    --> i : Fin (engIons e (engKind k));  x✝ : i ∈ univ
    --> ⊢ (if (u i).1 = h then (↑(engP e σ ↑x ↑(u i).2.1 ↑(u i).2.2) - 1) * (-1) ^ ↑(u i).1 else 0) * charge (s i) = ↑(∑ x_1, ∑ y, (↑(engP e σ ↑x ↑x_1 ↑y) - 1) * if u i = (h, x_1, y) then (-1) ^ ↑(u i).1 * ![0, 1, -1] (s i) else 0)
    have this (v) : charge v = (![0, 1, -1] v : ℤ) := by fin_cases v <;> simp [charge]
    simp [Prod.ext_iff, ite_and, this, mul_assoc]
  have H := hasSum_pi fun σ : Fin 5 => kernel F he (sub σ).1 σ.2 _ _ (y σ) (hy σ 0) (hy σ 1)
  --> H : HasSum (fun n => ∏ i, tilt e (engSub k ↑i) (↑i) (n i) ^ 2 * (vec e (engT (engSub k ↑i) 0) (↑i) (sec e (↑i) (q 0)) (n i) * vec e (engT (engSub k ↑i) 1) (↑i) (sec e (↑i) (q 1)) (n i))) (∏ i, rexp (-engDet e (engSub k ↑i) ↑i - qf (range 16) (engK e (engSub k ↑i) ↑i) (y ↑i) / 2))
  --> ⊢ (long)
  simp only [engT, sub] at H
  --> H : HasSum (fun n => ∏ x, tilt e (engSub k ↑x) (↑x) (n x) ^ 2 * (vec e ((engKind k + 0) / 2) (↑x) (sec e (↑x) (q 0)) (n x) * vec e ((engKind k + 1) / 2) (↑x) (sec e (↑x) (q 1)) (n x))) …
  --> ⊢ (long)
  refine (congrArg (HasSum _ ·) ?_).mp H
  --> ⊢ ∏ i, rexp (-engDet e (engSub k ↑i) ↑i - qf (range 16) (engK e (engSub k ↑i) ↑i) (y ↑i) / 2) = rexp (-∑ s ∈ range 5, engDet e (engSub k s) s) * rexp ((-∑ i, ∑ j, engJ e k ↑i ↑j * charge (s i) * charge (s j)) / 2)
  rw [← exp_sum, ← exp_add, sum_sub_distrib, sum_neg_distrib, ← sum_div, neg_div, sub_eq_add_neg,
    sum_range, exp_eq_exp, add_right_inj, neg_inj, div_left_inj' two_ne_zero]
  --> ⊢ ∑ i, qf (range 16) (engK e (engSub k ↑i) ↑i) (y ↑i) = ∑ i, ∑ j, engJ e k ↑i ↑j * charge (s i) * charge (s j)
  unfold engN
  simp only [qf, y, engJ, engKP, sum_range (n := 5), mul_assoc, sum_mul]
  --> ⊢ ∑ i, ∑ x ∈ range 16, ∑ x_1 ∈ range 16, engK e (engSub k ↑i) (↑i) x x_1 * ∑ x_2, engPu e (engKind k) (↑i) x ↑x_2 * (charge (s x_2) * ∑ i_1, engPu e (engKind k) (↑i) x_1 ↑i_1 * charge (s i_1)) = ∑ x, ∑ x_1, ∑ x_2, ∑ x_3 ∈ range 16, engPu e (engKind k) (↑x_2) x_3 ↑x * ∑ x_4 ∈ range 16, engK e (engSub k ↑x_2) (↑x_2) x_3 x_4 * (engPu e (engKind k) (↑x_2) x_4 ↑x_1 * (charge (s x) * charge (s x_1)))
  simp only [mul_sum, sum_comm (s := (univ : Finset (Fin (engIons ..)))) (t := range 16),
    sum_comm (s := (univ : Finset (Fin (engIons ..)))) (t := (univ : Finset (Fin 5)))]
  --> ⊢ ∑ x, ∑ x_1 ∈ range 16, ∑ x_2 ∈ range 16, ∑ x_3, ∑ i, engK e (engSub k ↑x) (↑x) x_1 x_2 * (engPu e (engKind k) (↑x) x_1 ↑x_3 * (charge (s x_3) * (engPu e (engKind k) (↑x) x_2 ↑i * charge (s i)))) = ∑ x, ∑ x_1 ∈ range 16, ∑ y ∈ range 16, ∑ x_2, ∑ x_3, engPu e (engKind k) (↑x) x_1 ↑x_2 * (engK e (engSub k ↑x) (↑x) x_1 y * (engPu e (engKind k) (↑x) y ↑x_3 * (charge (s x_2) * charge (s x_3))))
  congr! 5; ring

theorem _root_.Cb.Eng.hasSum_gram (hk : k < 3) : HasSum (fun n => V e (k / 2) n * V e ((k + 1) / 2) n) (gram e k) := by
  simpa [tilt, engTilt, engSub, engT, engKind, Nat.mod_eq_of_lt hk, Nat.div_eq_of_lt hk, hk.not_ge] using hasSum_job F he k

theorem _root_.Cb.Eng.hasSum_dvec : HasSum (fun n => dvec e n ^ 2) (gram e 0 - 2 * gram e 1 + gram e 2) :=
  (((hasSum_gram F he (by decide)).sub ((hasSum_gram F he (by decide)).mul_left 2)).add (hasSum_gram F he (by decide))).congr_fun
    fun n => by simp [dvec]; /-> ⊢ (V e 0 n - V e 1 n) ^ 2 = V e 0 n * V e 0 n - 2 * (V e 0 n * V e 1 n) + V e 1 n * V e 1 n -/ ring

end Cb.Eng.F
end
end

section -- Eng.Walk
/-! The samplers of Tail.py, and the tail bound. -/

noncomputable section
namespace Cb.Eng.F
open Real Finset MeasureTheory Numerics Chance
open Cb.Gen (cle divMod)

variable {i j k e : ℕ} {d : Draw}

def ch (v : ℕ) : ℝ := if v = 0 then 0 else if v = 1 then 1 else -1

theorem ch_eq (v : Fin 3) : Problem.charge v = ch v := by fin_cases v <;> rfl

def felt (i k : ℕ) (s : ℕ → ℕ) : ℕ := ∑ x ∈ range k, engTerm (engRow i k x) (s x)

def odds (i k : ℕ) (s : ℕ → ℕ) : ℕ → ℕ := engOdds (64 * i + k) (felt i k s)

def ideal (i k : ℕ) (s : ℕ → ℕ) (v : ℕ) : ℝ :=
  exp ((engShift (64 * i + k) * ch v ^ 2 - (∑ x ∈ range k, engChol i k x * ch (s x) + engChol i k k * ch v) ^ 2) / 2) / exp (engKap (2 * (64 * i + k)) / 16777216)

theorem step_pick (a z) : engStep a z d = 243 * total (engOdds a z) + pick (engOdds a z) (randint d (engSlot a) (total (engOdds a z))) := by
  simp only [engStep, total, pick, engOdds, engDecay, engWeight, engTerm]

theorem st_eq (hk : k < 64) : letI a := odds i k (engWalk.st i d · % 3)
    engWalk.st i d k / 243 = total a ∧ engWalk.st i d k % 3 = pick a (randint d (engSlot (64 * i + k)) (total a)) := by
  have E := engWalk.st.eq_1 i d
  --> E : ∀ (k : ℕ), engWalk.st i d k = if k = 0 then engStep (64 * i) 0 d else 3 * (engWalk.st i d (k - 1) % 81) + engStep (64 * i + k) (∑ g ∈ range ((k + 4) / 5), engFar (243 * (13 * (64 * i + k) + g) + engWalk.st i d (k - 1 - 5 * g) % 243)) d
  generalize engWalk.st i d = S at *
  --> S : ℕ → ℕ
  --> E : ∀ (k : ℕ), S k = if k = 0 then engStep (64 * i) 0 d else 3 * (S (k - 1) % 81) + engStep (64 * i + k) (∑ g ∈ range ((k + 4) / 5), engFar (243 * (13 * (64 * i + k) + g) + S (k - 1 - 5 * g) % 243)) d
  --> ⊢ S k / 243 = total (odds i k fun x => S x % 3) ∧ S k % 3 = pick (odds i k fun x => S x % 3) (randint d (engSlot (64 * i + k)) (total (odds i k fun x => S x % 3)))
  have H (k) : S (k + 1) % 243 / 3 = S k % 81 := by
    rw [E, if_neg (by simp), step_pick, k.add_sub_cancel]; generalize e : pick .. = v; have := e ▸ pick_lt ..; omega
  have D (k r) (h : r < 5) : S (k + r) % 243 / 3 ^ r % 3 = S k % 3 := by
    have := H k; have := H (k + 1); have := H (k + 2); have := H (k + 3); clear H E
    --> this✝² : S (k + 1) % 243 / 3 = S k % 81;  this✝¹ : S (k + 1 + 1) % 243 / 3 = S (k + 1) % 81
    --> this✝ : S (k + 2 + 1) % 243 / 3 = S (k + 2) % 81;  this : S (k + 3 + 1) % 243 / 3 = S (k + 3) % 81
    interval_cases r <;> simp only [add_assoc, Nat.reduceAdd, add_zero] at * <;> omega
  have F (n) : ∑ g ∈ range n, engFar (243 * (13 * (64 * i + k) + g) + S (k - 1 - 5 * g) % 243)
      = ∑ x ∈ range (5 * n) with x < k, engTerm (engRow i k (k - 1 - x)) (S (k - 1 - x) % 3) ∨ 13 < n := by
    refine (le_or_gt ..).imp_left fun h => ?_
    --> h : n ≤ 13
    --> ⊢ ∑ g ∈ range n, engFar (243 * (13 * (64 * i + k) + g) + S (k - 1 - 5 * g) % 243) = ∑ x ∈ range (5 * n) with x < k, engTerm (engRow i k (k - 1 - x)) (S (k - 1 - x) % 3)
    rw [sum_filter]
    --> ⊢ … = ∑ a ∈ range (5 * n), if a < k then engTerm (engRow i k (k - 1 - a)) (S (k - 1 - a) % 3) else 0
    induction n with
    --> h : 0 ≤ 13  ⊢ ∑ g ∈ range 0, … = ∑ a ∈ range (5 * 0), …
    | zero => rfl
    | succ n ih =>
    --> ih : n ≤ 13 → ∑ g ∈ range n, engFar (243 * (13 * (64 * i + k) + g) + S (k - 1 - 5 * g) % 243) = ∑ a ∈ range (5 * n), if a < k then engTerm (engRow i k (k - 1 - a)) (S (k - 1 - a) % 3) else 0
    --> h : n + 1 ≤ 13  ⊢ ∑ g ∈ range (n + 1), … = ∑ a ∈ range (5 * (n + 1)), …
    rw [sum_range_succ, ih (by omega), mul_add_one, sum_range_add]
    --> ⊢ (∑ a ∈ range (5 * n), …) + engFar (243 * (13 * (64 * i + k) + n) + S (k - 1 - 5 * n) % 243) = (∑ x ∈ range (5 * n), if x < k then engTerm (engRow i k (k - 1 - x)) (S (k - 1 - x) % 3) else 0) + ∑ x ∈ range 5, if 5 * n + x < k then engTerm (engRow i k (k - 1 - (5 * n + x))) (S (k - 1 - (5 * n + x)) % 3) else 0
    simp only [engFar, divMod (Nat.mod_lt (y := 243) _ (by simp)), divMod h, divMod hk, ← engTerm.eq_1]
    --> ⊢ (… + ∑ x ∈ range 5, if 5 * n + x < k then engTerm (engRow i k (k - 1 - (5 * n + x))) (S (k - 1 - 5 * n) % 243 / 3 ^ x % 3) else 0) = (∑ a ∈ range (5 * n), if a < k then engTerm (engRow i k (k - 1 - a)) (S (k - 1 - a) % 3) else 0) + …
    congr! 4 with r hr l
    --> r : ℕ;  hr : r ∈ range 5;  l : 5 * n + r < k
    --> ⊢ S (k - 1 - 5 * n) % 243 / 3 ^ r % 3 = S (k - 1 - (5 * n + r)) % 3
    rw [← D (k - 1 - (5 * n + r)) r (mem_range.1 hr)]; congr 4; /-> ⊢ k - 1 - 5 * n = k - 1 - (5 * n + r) + r -/ omega
  have : ∃ x, S k = 3 * (x % 81) + engStep (64 * i + k) (felt i k (S · % 3)) d := by
    rw [E]; split
    --> h✝ : k = 0
    --> ⊢ ∃ x, engStep (64 * i) 0 d = 3 * (x % 81) + engStep (64 * i + k) (felt i k fun x => S x % 3) d
    · exact ⟨0, by simp [‹k = 0›, felt]⟩
    --> h✝ : ¬k = 0
    --> ⊢ ∃ x, 3 * (S (k - 1) % 81) + engStep (64 * i + k) (∑ g ∈ range ((k + 4) / 5), engFar (243 * (13 * (64 * i + k) + g) + S (k - 1 - 5 * g) % 243)) d = …
    rw [(F _).resolve_right (by omega), show {x ∈ range (5 * ((k + 4) / 5)) | x < k} = range k by ext; simp; omega, felt, ← sum_range_reflect (fun x => engTerm (engRow i k x) _)]
    --> ⊢ ∃ x, 3 * (S (k - 1) % 81) + engStep (64 * i + k) (∑ x ∈ range k, engTerm (engRow i k (k - 1 - x)) (S (k - 1 - x) % 3)) d = 3 * (x % 81) + engStep (64 * i + k) (∑ j ∈ range k, engTerm (engRow i k (k - 1 - j)) (S (k - 1 - j) % 3)) d
    exact ⟨_, rfl⟩
  obtain ⟨x, e⟩ := this
  --> x : ℕ;  e : S k = 3 * (x % 81) + engStep (64 * i + k) (felt i k fun x => S x % 3) d
  rw [e, step_pick, odds]; generalize e : pick .. = v; have := e ▸ pick_lt ..; omega

theorem term_ch (x v) : (engTerm (engRow i k x) v : ℝ) = 4294967296 + 268435456 * (engChol i k x * ch v) := by
  have : engRow i k x ≤ 8589934592 := by simp only [engRow]; /-> ⊢ (if k < x then 4294967296 else min 8589934592 (genFloor (4294967296.5 + 268435456 * engJU i (engSteps i - 1 - k) (engSteps i - 1 - x) / √(engJU i (engSteps i - 1 - k) (engSteps i - 1 - k))) 0 4294967296)) ≤ 8589934592 -/ split <;> omega
  unfold engTerm ch engChol; /-> ⊢ ↑(if v = 0 then 4294967296 else if v = 1 then engRow i k x else 8589934592 - engRow i k x) = 4294967296 + 268435456 * ((↑(engRow i k x) / 268435456 - 16) * if v = 0 then 0 else if v = 1 then 1 else -1) -/ split_ifs <;> push_cast [this] <;> ring

variable (G : _root_.Eng.Tail.facts)
include G

theorem decay_near (x : ℕ) : |(engDecay x / 1073741824 : ℝ) - exp (-x / 16777216)| ≤ 3e-9 ∨ 536870911 < x := by
  refine (le_or_gt ..).imp_left fun h => ?_
  --> h : x ≤ 536870911  ⊢ |↑(engDecay x) / 1073741824 - rexp (-↑x / 16777216)| ≤ 3e-9
  have a := G.2.1 (32768 + x / 32768) (by omega); have b := G.2.1 (x % 32768) (by omega)
  --> a : |↑(engExp (32768 + x / 32768)) - engExpR (32768 + x / 32768)| ≤ 1
  --> b : |↑(engExp (x % 32768)) - engExpR (x % 32768)| ≤ 1
  rw [engExpR, if_neg (by omega), Nat.add_sub_cancel_left] at a; rw [engExpR, if_pos (by omega)] at b
  --> a : |↑(engExp (32768 + x / 32768)) - 2147483648 * rexp (-↑(32768 * (x / 32768)) / 16777216)| ≤ 1
  --> b : |↑(engExp (x % 32768)) - 2147483648 * rexp (-↑(x % 32768) / 16777216)| ≤ 1
  have l (n : ℕ) : exp (-n / 16777216) ∈ Set.Icc 0 1 := ⟨exp_nonneg _, by simp [neg_div]; /-> n : ℕ  ⊢ 0 ≤ ↑n / 16777216 -/ positivity⟩
  rw [← Gen.ceq (x.div_add_mod 32768), Nat.cast_add, neg_add, add_div, exp_add, engDecay]
  --> ⊢ |↑(engExp (32768 + x / 32768) * engExp (x % 32768) / 4294967296 + 1) / 1073741824 - rexp (-↑(32768 * (x / 32768)) / 16777216) * rexp (-↑(x % 32768) / 16777216)| ≤ 3e-9
  generalize engExp (_ + _) = u at *; generalize engExp _ = v at *
  --> u : ℕ;  a : |↑u - 2147483648 * rexp (-↑(32768 * (x / 32768)) / 16777216)| ≤ 1;  v : ℕ
  --> b : |↑v - 2147483648 * rexp (-↑(x % 32768) / 16777216)| ≤ 1
  --> ⊢ |↑(u * v / 4294967296 + 1) / 1073741824 - …| ≤ 3e-9
  have := (show 4294967296 * (u * v / 4294967296) ≤ u * v ∧ u * v ≤ 4294967296 * (u * v / 4294967296 + 1) by omega).imp cle cle
  --> this : ↑(4294967296 * (u * v / 4294967296)) ≤ ↑(u * v) ∧ ↑(u * v) ≤ ↑(4294967296 * (u * v / 4294967296 + 1))
  obtain ⟨p, q⟩ := l (32768 * (x / 32768)); have r := (l (x % 32768)).2
  --> p : 0 ≤ rexp (-↑(32768 * (x / 32768)) / 16777216);  q : rexp (-↑(32768 * (x / 32768)) / 16777216) ≤ 1
  --> r : rexp (-↑(x % 32768) / 16777216) ≤ 1
  push_cast [abs_le] at a b p q this ⊢; constructor <;> nlinarith only [a, b, p, q, r, this, v.cast_nonneg (α := ℝ)]

theorem odds_near (hk : k < 64) (s v) : |odds i k s v / 1073741824 - ideal i k s v| ≤ 7e-8 := by
  have (n : ℕ) (y : ℝ) (a : n ≤ y) (b : y ≤ n + 1) : |exp (-(min n 536870911 : ℕ) / 16777216) - exp (-y / 16777216)| ≤ 6e-8 := by
    rw [abs_of_nonneg (by grw [min_le_left, a, sub_self])]
    --> ⊢ rexp (-↑(min n 536870911) / 16777216) - rexp (-y / 16777216) ≤ 6e-8
    obtain h | h := le_total n 536870911
    --> h : n ≤ 536870911
    · grw [min_eq_left h, b, neg_add, add_div, exp_add, ← add_one_le_exp (-1 / _)]
      --> ⊢ rexp (-↑n / 16777216) - rexp (-↑n / 16777216) * (-1 / 16777216 + 1) ≤ 6e-8
      linarith [show exp (-n / 16777216) ≤ 1 by simp [neg_div]; /-> ⊢ 0 ≤ ↑n / 16777216 -/ positivity]
    --> h : 536870911 ≤ n
    grw [min_eq_right h, ← exp_nonneg (-y / _), show (-(536870911 : ℕ) / 16777216 : ℝ) ≤ (17 : ℕ) * -1 by norm_num, exp_nat_mul, exp_neg_one_lt_d9]; /-> ⊢ 0.3678794412 ^ 17 - 0 ≤ 6e-8 -/ norm_num
  simp only [odds, engOdds, engWeight, engSelf, divMod hk]
  --> ⊢ |↑(engDecay (min ((max (felt i k s + engTerm (engRow i k k) v) (4294967296 * (k + 1)) - min (felt i k s + engTerm (engRow i k k) v) (4294967296 * (k + 1))) * (max (felt i k s + engTerm (engRow i k k) v) (4294967296 * (k + 1)) - min (felt i k s + engTerm (engRow i k k) v) (4294967296 * (k + 1))) / 8589934592 + engKap (2 * (64 * i + k) + min v 1)) 536870911)) / 1073741824 - ideal i k s v| ≤ 7e-8
  generalize e : max (_ : ℕ) _ - min _ _ = t
  --> t : ℕ
  --> e : max (felt i k s + engTerm (engRow i k k) v) (4294967296 * (k + 1)) - min (felt i k s + engTerm (engRow i k k) v) (4294967296 * (k + 1)) = t
  --> ⊢ |↑(engDecay (min (t * t / 8589934592 + engKap (2 * (64 * i + k) + min v 1)) 536870911)) / 1073741824 - ideal i k s v| ≤ 7e-8
  replace e : (t * t : ℝ) = 2 ^ 56 * (∑ x ∈ range k, engChol i k x * ch (s x) + engChol i k k * ch v) ^ 2 := by
    rw [← e, Nat.cast_sub min_le_max]; push_cast [max_sub_min_eq_abs, abs_mul_abs_self, felt, term_ch, sum_add_distrib, ← mul_sum]; simp; /-> ⊢ (4294967296 * (↑k + 1) - (↑k * 4294967296 + 268435456 * ∑ i_1 ∈ range k, engChol i k i_1 * ch (s i_1) + (4294967296 + 268435456 * (engChol i k k * ch v)))) * (4294967296 * (↑k + 1) - (↑k * 4294967296 + 268435456 * ∑ i_1 ∈ range k, engChol i k i_1 * ch (s i_1) + (4294967296 + 268435456 * (engChol i k k * ch v)))) = 2 ^ 56 * (∑ i_1 ∈ range k, engChol i k i_1 * ch (s i_1) + engChol i k k * ch v) ^ 2 -/ ring
  have r := (show 8589934592 * (t * t / 8589934592) ≤ t * t ∧ t * t ≤ 8589934592 * (t * t / 8589934592 + 1) by omega).imp cle cle
  --> r : ↑(8589934592 * (t * t / 8589934592)) ≤ ↑(t * t) ∧ ↑(t * t) ≤ ↑(8589934592 * (t * t / 8589934592 + 1))
  rw [show ideal i k s v = exp (-(t * t / 8589934592 + engKap (2 * (64 * i + k) + min v 1)) / 16777216) by
    rw [ideal, e, ← exp_sub, engShift, exp_eq_exp]; generalize ∑ _ ∈ range k, (_ : ℝ) = y; /-> y : ℝ  ⊢ ((↑(engKap (2 * (64 * i + k))) - ↑(engKap (2 * (64 * i + k) + 1))) / 8388608 * ch v ^ 2 - (y + engChol i k k * ch v) ^ 2) / 2 - ↑(engKap (2 * (64 * i + k))) / 16777216 = -(2 ^ 56 * (y + engChol i k k * ch v) ^ 2 / 8589934592 + …) / 16777216 -/ rcases v with _ | _ | v <;> simp [ch] <;> ring]
  --> ⊢ |… - rexp (-(↑t * ↑t / 8589934592 + ↑(engKap (2 * (64 * i + k) + min v 1))) / 16777216)| ≤ 7e-8
  refine (abs_sub_le ..).trans <| (add_le_add ((decay_near G _).resolve_right (by omega)) (this _ _ ?_ ?_)).trans (by norm_num) <;> push_cast at r ⊢ <;> linarith

theorem odds_sums (hi : i < 20 * engCount) (hk : k < engSteps i) (s) : ∑ v : Fin 3, |ideal i k s v| ≤ 1 ∧ ∑ v : Fin 3, |(odds i k s v / 1073741824 : ℝ)| ≤ 1 ∧
    ∑ v : Fin 3, |odds i k s v / 1073741824 - ideal i k s v| ≤ 21e-8 := by
  obtain ⟨n, h, -⟩ := G.1 i hi
  --> n : engSteps i ≤ 64
  --> h : ∀ k < engSteps i, engSite (64 * i + k) < engSteps i ∧ 0 < engChol i k k ∧ (∀ x < engSteps i, x = k ∨ engSite (64 * i + x) ≠ engSite (64 * i + k) ∧ engSlot (64 * i + x) ≠ engSlot (64 * i + k)) ∧ ∀ g < 33, engOne (engShift (64 * i + k)) (engChol i k k ^ 2) (↑g / 32) ≤ 0.999999 * rexp (↑(engKap (2 * (64 * i + k))) / 16777216 - engChol i k k ^ 2 / 8192)
  obtain ⟨-, p, -, h⟩ := h k hk
  --> p : 0 < engChol i k k
  --> h : ∀ g < 33, engOne (engShift (64 * i + k)) (engChol i k k ^ 2) (↑g / 32) ≤ 0.999999 * rexp (↑(engKap (2 * (64 * i + k))) / 16777216 - engChol i k k ^ 2 / 8192)
  have a : ∑ v : Fin 3, |ideal i k s v| ≤ 0.999999 := by
    have := one_le (c := engShift (64 * i + k)) (pow_pos p 2) (fun g l => (h g l).trans_eq' (by simp [one, engOne, Fin.sum_univ_three, Problem.charge, add_comm (1 : ℝ), neg_add_eq_sub]))
      ((∑ x ∈ range k, engChol i k x * ch (s x)) / engChol i k k)
    --> this : one (engShift (64 * i + k)) (engChol i k k ^ 2) ((∑ x ∈ range k, engChol i k x * ch (s x)) / engChol i k k) ≤ rexp (engChol i k k ^ 2 / 8192) * (0.999999 * rexp (↑(engKap (2 * (64 * i + k))) / 16777216 - engChol i k k ^ 2 / 8192))
    rw [mul_left_comm, ← exp_add, add_sub_cancel, one] at this
    --> this : ∑ v, rexp ((engShift (64 * i + k) * Problem.charge v ^ 2 - engChol i k k ^ 2 * (Problem.charge v + … / engChol i k k) ^ 2) / 2) ≤ 0.999999 * rexp (↑(engKap (2 * (64 * i + k))) / 16777216)
    simp only [ideal, abs_div, abs_exp, ← sum_div, div_le_iff₀ (exp_pos _)]
    --> ⊢ ∑ i_1, rexp ((engShift (64 * i + k) * ch ↑i_1 ^ 2 - (∑ x ∈ range k, engChol i k x * ch (s x) + engChol i k k * ch ↑i_1) ^ 2) / 2) ≤ 0.999999 * rexp (↑(engKap (2 * (64 * i + k))) / 16777216)
    refine this.trans_eq' ?_; simp only [ch_eq]; congr! 4; /-> x✝ : Fin 3;  a✝ : x✝ ∈ univ  ⊢ engChol i k k ^ 2 * (ch ↑x✝ + (∑ x ∈ range k, engChol i k x * ch (s x)) / engChol i k k) ^ 2 = (… + engChol i k k * ch ↑x✝) ^ 2 -/ field
  have b : ∑ v : Fin 3, |odds i k s v / 1073741824 - ideal i k s v| ≤ 21e-8 := (sum_le_sum fun _ _ => odds_near G (by omega) ..).trans (by norm_num)
  refine ⟨by linarith, ?_, b⟩
  --> ⊢ ∑ v, |↑(odds i k s ↑v) / 1073741824| ≤ 1
  have := sum_le_sum fun (v : Fin 3) (_ : v ∈ univ) => abs_sub_abs_le_abs_sub (odds i k s v / 1073741824 : ℝ) (ideal i k s v)
  --> this : ∑ i_1, (|↑(odds i k s ↑i_1) / 1073741824| - |ideal i k s ↑i_1|) ≤ ∑ i_1, |↑(odds i k s ↑i_1) / 1073741824 - ideal i k s ↑i_1|
  rw [sum_sub_distrib] at this; /-> this : ∑ x, |↑(odds i k s ↑x) / 1073741824| - ∑ x, |ideal i k s ↑x| ≤ … -/ linarith

theorem gram_ideal (hi : i < 20 * engCount) : |gram (i / 20) (engJob i) - engSup i * ∑ s, @along (engSteps i) (ideal i) s| ≤ 11e-6 * (engSup i * ∑ s, @along (engSteps i) (ideal i) s) := by
  obtain ⟨-, h, r⟩ := G.1 i hi
  --> h : ∀ k < engSteps i, engSite (64 * i + k) < engSteps i ∧ 0 < engChol i k k ∧ (∀ x < engSteps i, x = k ∨ engSite (64 * i + x) ≠ engSite (64 * i + k) ∧ engSlot (64 * i + x) ≠ engSlot (64 * i + k)) ∧ ∀ g < 33, engOne (engShift (64 * i + k)) (engChol i k k ^ 2) (↑g / 32) ≤ 0.999999 * rexp (↑(engKap (2 * (64 * i + k))) / 16777216 - engChol i k k ^ 2 / 8192)
  --> r : ∑ x ∈ range (engSteps i), ∑ y ∈ range (engSteps i), |engJs i x y - ∑ k ∈ range (engSteps i), engChol i k x * engChol i k y| ≤ 2e-5
  rw [gram, ← engSteps, Enum.Zq_perm (J' := fun x y => engJs i x y - if x = y then engShift (64 * i + x) else 0) (.ofBijective (fun k => ⟨_, (h k k.2).1⟩) <|
    Finite.injective_iff_bijective.1 fun x k e => Fin.ext (((h k k.2).2.2.1 x x.2).resolve_right (·.1 (congrArg Fin.val e)))) fun _ _ => (add_sub_cancel_right ..).symm]
  --> ⊢ |(rexp (engLg (i / 20) (engJob i)) * Zq (engSteps i) fun x y => engJs i x y - if x = y then engShift (64 * i + x) else 0) - engSup i * ∑ s, along (ideal i) s| ≤ …
  simp only [Zq, mul_sum]; rw [← sum_sub_distrib]
  --> ⊢ |∑ x, (rexp (engLg (i / 20) (engJob i)) * rexp ((-∑ x_1, ∑ x_2, (engJs i ↑x_1 ↑x_2 - if ↑x_1 = ↑x_2 then engShift (64 * i + ↑x_1) else 0) * Problem.charge (x x_1) * Problem.charge (x x_2)) / 2) - engSup i * along (ideal i) x)| ≤ ∑ i_1, 11e-6 * (engSup i * along (ideal i) i_1)
  refine (abs_sum_le_sum_abs ..).trans (sum_le_sum fun s _ => ?_)
  --> s : Fin (engSteps i) → Fin 3;  x✝ : s ∈ univ
  --> ⊢ |rexp (engLg (i / 20) (engJob i)) * rexp ((-∑ x, ∑ x_1, (engJs i ↑x ↑x_1 - if ↑x = ↑x_1 then engShift (64 * i + ↑x) else 0) * Problem.charge (s x) * Problem.charge (s x_1)) / 2) - engSup i * along (ideal i) s| ≤ 11e-6 * (engSup i * along (ideal i) s)
  simp only [sum_range] at r
  --> r : ∑ i_1, ∑ i_2, |engJs i ↑i_1 ↑i_2 - ∑ i_3, engChol i ↑i_3 ↑i_1 * engChol i ↑i_3 ↑i_2| ≤ 2e-5
  let z := ∑ x, ∑ y, (engJs i (Fin.val x) (Fin.val y) - ∑ k : Fin (engSteps i), engChol i k x * engChol i k y) * ch (s x) * ch (s y)
  have c (v) : |ch v| ≤ 1 := by unfold ch; /-> ⊢ |if v = 0 then 0 else if v = 1 then 1 else -1| ≤ 1 -/ split_ifs <;> simp
  have l : |z| ≤ 0.00002 := by grw [← r, abs_sum_le_sum_abs]; gcongr; grw [abs_sum_le_sum_abs]; gcongr 1; grw [abs_mul, abs_mul, c, c]; simp
  have e (k : Fin (engSteps i)) : ∑ x ∈ range k, engChol i k x * ch (pad s x) + engChol i k k * ch (s k) = ∑ x, engChol i k (Fin.val x) * ch (s x) := by
    rw [← pad_val, ← sum_range_succ, sum_subset (range_mono k.2) fun x _ h => by norm_num [engChol, engRow, show k < x by simpa using h], sum_range]; /-> ⊢ ∑ i_1, engChol i ↑k ↑i_1 * ch (pad s ↑i_1) = ∑ x, engChol i ↑k ↑x * ch ↑(s x) -/ simp only [pad_val]
  have p : 0 < engSup i * along (ideal i) s := by unfold engSup engUnit along ideal; /-> ⊢ 0 < (rexp (engLg (i / 20) (engJob i)) * ∏ k ∈ range (engSteps i), rexp (↑(engKap (2 * (64 * i + k))) / 16777216) / 1073741824) * 1073741824 ^ engSteps i * ∏ k, rexp ((engShift (64 * i + ↑k) * ch ↑(s k) ^ 2 - (∑ x ∈ range ↑k, engChol i (↑k) x * ch (pad s x) + engChol i ↑k ↑k * ch ↑(s k)) ^ 2) / 2) / rexp (↑(engKap (2 * (64 * i + ↑k))) / 16777216) -/ positivity
  have : |engSup i * along (ideal i) s * (exp (-z / 2) - 1 - -z / 2 + -z / 2)| ≤ 11e-6 * (engSup i * along (ideal i) s) := by
    replace l : |-z / 2| ≤ 1e-5 := by grw [abs_div, abs_neg, l]; /-> ⊢ 2e-5 / |2| ≤ 1e-5 -/ norm_num
    grw [abs_mul, abs_of_pos p, abs_add_le, abs_exp_sub_one_sub_id_le (by linarith), ← sq_abs, l]; /-> ⊢ engSup i * along (ideal i) s * (1e-5 ^ 2 + 1e-5) ≤ 11e-6 * (engSup i * along (ideal i) s) -/ linarith
  refine this.trans_eq' (congrArg _ ?_)
  --> ⊢ engSup i * along (ideal i) s * (rexp (-z / 2) - 1 - -z / 2 + -z / 2) = …
  rw [sub_add_cancel, mul_sub_one, sub_left_inj]
  --> ⊢ engSup i * along (ideal i) s * rexp (-z / 2) = …
  simp only [engSup, engUnit, along, ideal, e, ↓prod_range, prod_div_distrib, Fin.prod_const, ← exp_sum, ch_eq]
  --> ⊢ rexp (engLg (i / 20) (engJob i)) * (rexp (∑ x, ↑(engKap (2 * (64 * i + ↑x))) / 16777216) / 1073741824 ^ engSteps i) * 1073741824 ^ engSteps i * (rexp (∑ x, (engShift (64 * i + ↑x) * ch ↑(s x) ^ 2 - (∑ x_1, engChol i ↑x ↑x_1 * ch ↑(s x_1)) ^ 2) / 2) / rexp (∑ x, ↑(engKap (2 * (64 * i + ↑x))) / 16777216)) * rexp (-z / 2) = rexp (engLg (i / 20) (engJob i)) * rexp ((-∑ x, ∑ x_1, … * ch ↑(s x) * ch ↑(s x_1)) / 2)
  rw [mul_assoc (exp _), div_mul_cancel₀ _ (by positivity), mul_assoc (exp _), mul_div_cancel₀ _ (exp_ne_zero _), mul_assoc, ← exp_add _ (-z / 2), ← sum_div, ← add_div]
  --> ⊢ rexp (engLg (i / 20) (engJob i)) * rexp ((∑ i_1, (engShift (64 * i + ↑i_1) * ch ↑(s i_1) ^ 2 - (∑ x, engChol i ↑i_1 ↑x * ch ↑(s x)) ^ 2) + -z) / 2) = …
  simp only [z, sub_mul, sum_sub_distrib, sq, sum_mul_sum]; simp only [sum_mul, Fin.val_inj, ite_mul, zero_mul, Fintype.sum_ite_eq]
  rw [← sum_comm_cycle]; simp only [mul_assoc, mul_left_comm (ch _)]; ring_nf

theorem walk_spec (hi : i < 20 * engCount) : Measurable (engWalk i) ∧ (∀ d, engUnit i * engWalk i d ∈ Set.Icc 0 (engSup i)) ∧
    |gram (i / 20) (engJob i) - ∫ d, engUnit i * engWalk i d ∂law| ≤ 0.000025 * engSup i := by
  obtain ⟨n, h, -⟩ := G.1 i hi
  --> n : engSteps i ≤ 64
  --> h : ∀ k < engSteps i, engSite (64 * i + k) < engSteps i ∧ 0 < engChol i k k ∧ (∀ x < engSteps i, x = k ∨ engSite (64 * i + x) ≠ engSite (64 * i + k) ∧ engSlot (64 * i + x) ≠ engSlot (64 * i + k)) ∧ ∀ g < 33, engOne (engShift (64 * i + k)) (engChol i k k ^ 2) (↑g / 32) ≤ 0.999999 * rexp (↑(engKap (2 * (64 * i + k))) / 16777216 - engChol i k k ^ 2 / 8192)
  have P : Past (odds i) := fun k s t h => by simp [odds, felt, sum_range, h]
  have e (d) : ∏ k : Fin (engSteps i), (total (odds i k (engWalk.st i d · % 3)) : ℝ) = engWalk i d := by
    rw [engWalk, prod_range]; congr! 2 with k; /-> k : Fin (engSteps i);  a✝ : k ∈ univ  ⊢ total (odds i ↑k fun x => engWalk.st i d x % 3) = engWalk.st i d ↑k / 243 -/ exact (st_eq (by omega)).1.symm
  obtain ⟨m, I⟩ := walk_mean (n := engSteps i) (r := fun k => engSlot (64 * i + k)) (fun x k e => Fin.ext (((h k k.2).2.2.1 x x.2).resolve_right (·.2 e))) P
    (by simp [total, odds, engOdds, engDecay]) (σ := (engWalk.st i · · % 3)) fun d k _ => (st_eq (by omega)).2
  --> m : Measurable fun d => ∏ k, ↑(total (odds i ↑k fun x2 => engWalk.st i d x2 % 3))
  --> I : ∫ (d : Draw), ∏ k, ↑(total (odds i ↑k fun x2 => engWalk.st i d x2 % 3)) ∂law = ∑ s, along (fun x1 x2 x3 => ↑(odds i x1 x2 x3)) s
  simp only [e] at m I
  --> m : Measurable fun d => engWalk i d
  --> I : ∫ (d : Draw), engWalk i d ∂law = ∑ s, along (fun x1 x2 x3 => ↑(odds i x1 x2 x3)) s
  have u : 0 < engUnit i := by unfold engUnit; /-> ⊢ 0 < rexp (engLg (i / 20) (engJob i)) * ∏ k ∈ range (engSteps i), rexp (↑(engKap (2 * (64 * i + k))) / 16777216) / 1073741824 -/ positivity
  refine ⟨m, fun d => ⟨by rw [← e]; positivity, ?_⟩, ?_⟩
  --> d : Draw  ⊢ engUnit i * engWalk i d ≤ engSup i
  · rw [← e, engSup, ← Fin.prod_const]; gcongr with k
    --> k : Fin (engSteps i);  a✝ : k ∈ univ
    --> ⊢ ↑(total (odds i ↑k fun x => engWalk.st i d x % 3)) ≤ 1073741824
    have := (sum_le_sum fun _ _ => le_abs_self _).trans (odds_sums G hi k.2 (engWalk.st i d · % 3)).2.1
    --> this : ∑ i_1, ↑(odds i (↑k) (fun x => engWalk.st i d x % 3) ↑i_1) / 1073741824 ≤ 1
    simp [Fin.sum_univ_three] at this; push_cast [total]; /-> this : ↑(odds i (↑k) (fun x => engWalk.st i d x % 3) 0) / 1073741824 + ↑(odds i (↑k) (fun x => engWalk.st i d x % 3) 1) / 1073741824 + ↑(odds i (↑k) (fun x => engWalk.st i d x % 3) 2) / 1073741824 ≤ 1  ⊢ ↑(odds i (↑k) (fun x => engWalk.st i d x % 3) 0) + ↑(odds i (↑k) (fun x => engWalk.st i d x % 3) 1) + ↑(odds i (↑k) (fun x => engWalk.st i d x % 3) 2) ≤ 1073741824 -/ linarith
  --> ⊢ |gram (i / 20) (engJob i) - ∫ (d : Draw), engUnit i * engWalk i d ∂law| ≤ 25e-6 * engSup i
  obtain ⟨a, b⟩ := along_close (f := ideal i) (g := fun k s v => odds i k s v / 1073741824) (fun k s t h => by ext; /-> k : ℕ;  s t : ℕ → ℕ;  h : ∀ j < k, s j = t j  ⊢ ideal i k s x✝ = ideal i k t x✝ -/ simp [ideal, sum_range, h])
    (fun k s t h => by simp [P k s t h]) _ fun _ => odds_sums G hi
  --> a : ∑ s, |along (ideal i) s| ≤ 1
  --> b : ∑ s, |along (fun k s v => ↑(odds i k s v) / 1073741824) s - along (ideal i) s| ≤ ↑(engSteps i) * 21e-8
  have g := gram_ideal G hi
  --> g : |gram (i / 20) (engJob i) - engSup i * ∑ s, along (ideal i) s| ≤ 11e-6 * (engSup i * ∑ s, along (ideal i) s)
  grw [← abs_sum_le_sum_abs] at a b; grw [sum_sub_distrib, cle n] at b
  --> a : |∑ i_1, along (ideal i) i_1| ≤ 1
  --> b : |∑ x, along (fun k s v => ↑(odds i k s v) / 1073741824) x - ∑ x, along (ideal i) x| ≤ ↑64 * 21e-8
  rw [integral_const_mul, I, show engUnit i * _ = engSup i * ∑ s, @along (engSteps i) (fun k s v => odds i k s v / 1073741824) s by simp [engSup, along, ← sum_div]; /-> ⊢ engUnit i * ∑ s, ∏ x, ↑(odds i (↑x) (pad s) ↑(s x)) = engUnit i * 1073741824 ^ engSteps i * ((∑ i_1, ∏ x, ↑(odds i (↑x) (pad i_1) ↑(i_1 x))) / 1073741824 ^ engSteps i) -/ field]
  --> ⊢ |gram (i / 20) (engJob i) - engSup i * ∑ s, along (fun k s v => ↑(odds i k s v) / 1073741824) s| ≤ 25e-6 * engSup i
  have : 0 < engSup i := by unfold engSup; /-> ⊢ 0 < engUnit i * 1073741824 ^ engSteps i -/ positivity
  rw [abs_le] at a b g ⊢; constructor <;> nlinarith only [a, b, g, this]

variable (F : _root_.Eng.Gram.facts) (he : e < engCount)
include he

theorem tilted_le (σ : Fin 5) : gram e (3 * (σ + 1) + 0) - 2 * gram e (3 * (σ + 1) + 1) + gram e (3 * (σ + 1) + 2) ≤ engTilted (5 * e + σ) := by
  obtain ⟨-, -, a, b⟩ := G.2.2.1 (5 * e + σ) (by omega)
  --> a : engSup (4 * (5 * e + ↑σ)) + engSup (4 * (5 * e + ↑σ) + 3) ≤ engCap (5 * e + ↑σ)
  --> b : engMean (5 * e + ↑σ) < engCap (5 * e + ↑σ)
  have W (k) (h : k < 4 := by simp) := walk_spec G (i := 4 * (5 * e + σ) + k) (by omega)
  --> W : ∀ (k : ℕ), autoParam (k < 4) tilted_le._auto_1_2 → Measurable (engWalk (4 * (5 * e + ↑σ) + k)) ∧ (∀ (d : Draw), engUnit (4 * (5 * e + ↑σ) + k) * engWalk (4 * (5 * e + ↑σ) + k) d ∈ Set.Icc 0 (engSup (4 * (5 * e + ↑σ) + k))) ∧ |gram ((4 * (5 * e + ↑σ) + k) / 20) (engJob (4 * (5 * e + ↑σ) + k)) - ∫ (d : Draw), engUnit (4 * (5 * e + ↑σ) + k) * engWalk (4 * (5 * e + ↑σ) + k) d ∂law| ≤ 25e-6 * engSup (4 * (5 * e + ↑σ) + k)
  have I (k) (h : k < 4 := by simp) := Integrable.of_mem_Icc (μ := law) _ _ ((W k h).1.const_mul _).aemeasurable (.of_forall (W k h).2.1)
  --> I : ∀ (k : ℕ), autoParam (k < 4) tilted_le._auto_1_5 → Integrable (fun x => engUnit (4 * (5 * e + ↑σ) + k) * engWalk (4 * (5 * e + ↑σ) + k) x) law
  have := bet (X := engSample (5 * e + σ)) (B := -engSup (4 * (5 * e + σ) + 1) - engSup (4 * (5 * e + σ) + 2))
    (((((W 0).1.const_mul _).sub ((W 1).1.const_mul _)).sub ((W 2).1.const_mul _)).add ((W 3).1.const_mul _)) (fun d => by
      --> d : Draw
      --> ⊢ engSample (5 * e + ↑σ) d ∈ Set.Icc (-engSup (4 * (5 * e + ↑σ) + 1) - engSup (4 * (5 * e + ↑σ) + 2)) (engCap (5 * e + ↑σ))
      have w (k) (h : k < 4 := by simp) : _ ∧ _ := (W k h).2.1 d
      --> w : ∀ (k : ℕ), autoParam (k < 4) tilted_le._auto_1_7 → 0 ≤ engUnit (4 * (5 * e + ↑σ) + k) * engWalk (4 * (5 * e + ↑σ) + k) d ∧ engUnit (4 * (5 * e + ↑σ) + k) * engWalk (4 * (5 * e + ↑σ) + k) d ≤ engSup (4 * (5 * e + ↑σ) + k)
      constructor <;> simp only [engSample] <;> linarith! [w 0, w 1, w 2, w 3]) b
    (G.2.2.2.1.trans_le (measureReal_mono fun d h => (h.1 e he σ σ.2).trans_eq' (by norm_num)))
  --> this : ∫ (d : Draw), engSample (5 * e + ↑σ) d ∂law ≤ engMean (5 * e + ↑σ)
  simp only [engSample] at this
  --> this : ∫ (d : Draw), engUnit (4 * (5 * e + ↑σ) + 0) * engWalk (4 * (5 * e + ↑σ) + 0) d - engUnit (4 * (5 * e + ↑σ) + 1) * engWalk (4 * (5 * e + ↑σ) + 1) d - engUnit (4 * (5 * e + ↑σ) + 2) * engWalk (4 * (5 * e + ↑σ) + 2) d + engUnit (4 * (5 * e + ↑σ) + 3) * engWalk (4 * (5 * e + ↑σ) + 3) d ∂law ≤ engMean (5 * e + ↑σ)
  rw [integral_add (by exact ((I 0).sub (I 1)).sub (I 2)) (I 3), integral_sub (by exact (I 0).sub (I 1)) (I 2), integral_sub (I 0) (I 1)] at this
  --> this : ∫ (a : Draw), engUnit (4 * (5 * e + ↑σ) + 0) * engWalk (4 * (5 * e + ↑σ) + 0) a ∂law - ∫ (a : Draw), engUnit (4 * (5 * e + ↑σ) + 1) * engWalk (4 * (5 * e + ↑σ) + 1) a ∂law - ∫ (a : Draw), engUnit (4 * (5 * e + ↑σ) + 2) * engWalk (4 * (5 * e + ↑σ) + 2) a ∂law + ∫ (a : Draw), engUnit (4 * (5 * e + ↑σ) + 3) * engWalk (4 * (5 * e + ↑σ) + 3) a ∂law ≤ engMean (5 * e + ↑σ)
  have d (k) (h : k < 4) : (4 * (5 * e + σ) + k) / 20 = e ∧ engJob (4 * (5 * e + σ) + k) = 3 * (σ + 1) + (k + 1) / 2 := by unfold engJob; /-> ⊢ (4 * (5 * e + ↑σ) + k) / 20 = e ∧ 3 * ((4 * (5 * e + ↑σ) + k) / 4 % 5 + 1) + ((4 * (5 * e + ↑σ) + k) % 4 + 1) / 2 = 3 * (↑σ + 1) + (k + 1) / 2 -/ omega
  have w := And.intro (W 0).2.2 <| And.intro (W 1).2.2 <| And.intro (W 2).2.2 (W 3).2.2
  simp only [d, Nat.reduceLT, Nat.reduceAdd, Nat.reduceDiv, abs_le, engTilted, sum_range_succ, sum_range_zero] at w ⊢; /-> ⊢ … ≤ engMean (5 * e + ↑σ) + 25e-6 * (0 + engSup (4 * (5 * e + ↑σ) + 0) + engSup (4 * (5 * e + ↑σ) + 1) + engSup (4 * (5 * e + ↑σ) + 2) + engSup (4 * (5 * e + ↑σ) + 3)) -/ linarith

include F

/-- The tilt is large outside `S e σ`. -/
theorem tail_one (σ : Fin 5) (T : Finset (Fin 5 → Idx)) :
    ∑ n ∈ T with n σ ∉ S e σ, dvec e n ^ 2 ≤ engTilted (5 * e + σ) / exp (engX e σ * (engD e σ + 1 : ℕ)) ^ 2 := by
  obtain ⟨h1, h2, -⟩ := G.2.2.1 (5 * e + σ) (by omega)
  --> h1 : 0 ≤ engX ((5 * e + ↑σ) / 5) ((5 * e + ↑σ) % 5)
  --> h2 : ∀ m < 8, 0 < engW ((5 * e + ↑σ) / 5) ((5 * e + ↑σ) % 5) m
  simp only [divMod σ.2] at h1 h2
  --> h1 : 0 ≤ engX e ↑σ;  h2 : ∀ m < 8, 0 < engW e (↑σ) m
  have H (k) (h : k < 3 := by simp) : HasSum (fun n => tilt e 3 σ (n σ) ^ 2 * (V e (k / 2) n * V e ((k + 1) / 2) n)) (gram e (3 * (σ + 1) + k)) :=
    (hasSum_job F he _).congr_fun fun n => by
      --> k : ℕ;  h : k < 3;  n : Fin 5 → Idx
      --> ⊢ tilt e 3 (↑σ) (n σ) ^ 2 * (V e (k / 2) n * V e ((k + 1) / 2) n) = (∏ σ_1, tilt e (engSub (3 * (↑σ + 1) + k) ↑σ_1) (↑σ_1) (n σ_1) ^ 2) * (V e (engT (3 * (↑σ + 1) + k) 0) n * V e (engT (3 * (↑σ + 1) + k) 1) n)
      rw [Fintype.prod_eq_single σ] <;> simp +contextual [tilt, engTilt, engSub, engT, engKind, ↓divMod h, Fin.val_inj, h.not_ge, eq_comm (a := σ)]
  grw [← tilted_le G he]
  --> ⊢ … ≤ (gram e (3 * (↑σ + 1) + 0) - 2 * gram e (3 * (↑σ + 1) + 1) + gram e (3 * (↑σ + 1) + 2)) / …
  refine (sum_le_sum fun n hn => ?_).trans (sum_le_hasSum (f := fun n => tilt e 3 σ (n σ) ^ 2 * dvec e n ^ 2 / exp _ ^ 2) _ (fun n _ => by positivity)
    ((((H 0).sub ((H 1).mul_left 2)).add (H 2)).congr_fun (fun n => by simp [dvec]; ring) |>.div_const _))
  --> n : Fin 5 → Idx;  hn : n ∈ {n ∈ T | n σ ∉ S e ↑σ}
  --> ⊢ dvec e n ^ 2 ≤ tilt e 3 (↑σ) (n σ) ^ 2 * dvec e n ^ 2 / rexp (engX e ↑σ * ↑(engD e ↑σ + 1)) ^ 2
  rw [le_div_iff₀' (by positivity)]
  --> ⊢ rexp (engX e ↑σ * ↑(engD e ↑σ + 1)) ^ 2 * dvec e n ^ 2 ≤ tilt e 3 (↑σ) (n σ) ^ 2 * dvec e n ^ 2
  simp only [tilt, engTilt, le_rfl, if_true, ← exp_nat_mul, ← exp_sum, mul_left_comm _ (engX ..), ← mul_sum, ← Nat.cast_mul, ← Nat.cast_sum]
  --> ⊢ rexp (engX e ↑σ * ↑(2 * (engD e ↑σ + 1))) * dvec e n ^ 2 ≤ rexp (engX e ↑σ * ↑(2 * ∑ x, n σ x * if 0 < engR e ↑σ ↑x then engW e ↑σ ↑x else engD e ↑σ + 1)) * dvec e n ^ 2
  gcongr
  --> ⊢ engD e ↑σ + 1 ≤ ∑ x, n σ x * if 0 < engR e ↑σ ↑x then engW e ↑σ ↑x else engD e ↑σ + 1
  by_contra! h
  --> h : (∑ x, n σ x * if 0 < engR e ↑σ ↑x then engW e ↑σ ↑x else engD e ↑σ + 1) < engD e ↑σ + 1  ⊢ False
  have l (m) := (single_le_sum (fun _ _ => Nat.zero_le _) (mem_univ m)).trans_lt h
  --> l : ∀ (m : Fin 8), (n σ m * if 0 < engR e ↑σ ↑m then engW e ↑σ ↑m else engD e ↑σ + 1) < engD e ↑σ + 1
  have z (m : Fin 8) (h : ¬0 < engR e σ m) : n σ m = 0 := by have := l m; rw [if_neg h] at this; /-> this : n σ m * (engD e ↑σ + 1) < engD e ↑σ + 1 -/ nlinarith only [this]
  refine (mem_filter.1 hn).2 (mem_filter.2 ⟨Fintype.mem_piFinset.2 fun m => mem_range.2 ?_,
    (sum_le_sum fun m _ => ?_).trans (Nat.le_of_lt_succ h)⟩) <;> split_ifs with k
  --> m : Fin 8;  k : 0 < engR e ↑σ ↑m  ⊢ n σ m < engD e ↑σ + 1
  · exact (Nat.le_mul_of_pos_right _ (h2 m m.2)).trans_lt (by simpa only [if_pos k] using l m)
  --> m : Fin 8;  k : ¬0 < engR e ↑σ ↑m  ⊢ n σ m < 1
  all_goals first | exact (mul_comm ..).le | simp [z m k]

/-- The main theorem of part F. -/
theorem _root_.Cb.Eng.NormIn.gram {lo hi : ℝ} (h : NormIn e lo hi) : gram e 0 - 2 * gram e 1 + gram e 2 ∈ Set.Icc lo (hi + engTail e) := by
  obtain ⟨T, hT, h1, h2⟩ := h
  --> T : Fin 5 → Finset Idx;  hT : ∀ (σ : Fin 5), S e ↑σ ⊆ T σ
  --> h1 : lo ≤ ∑ n ∈ Fintype.piFinset T, dvec e n ^ 2;  h2 : ∑ n ∈ Fintype.piFinset T, dvec e n ^ 2 ≤ hi
  have H := hasSum_dvec F he
  --> H : HasSum (fun n => dvec e n ^ 2) (Eng.gram e 0 - 2 * Eng.gram e 1 + Eng.gram e 2)
  refine ⟨h1.trans (sum_le_hasSum _ (fun _ _ => sq_nonneg _) H), hasSum_le_of_sum_le H fun U => ?_⟩
  --> U : Finset (Fin 5 → Idx)  ⊢ ∑ i ∈ U, dvec e i ^ 2 ≤ hi + engTail e
  rw [← sum_inter_add_sum_sdiff U (Fintype.piFinset T), engTail, sum_range]
  --> ⊢ ∑ x ∈ U ∩ Fintype.piFinset T, dvec e x ^ 2 + ∑ x ∈ U \ Fintype.piFinset T, dvec e x ^ 2 ≤ hi + ∑ i, engTilted (5 * e + ↑i) / rexp (engX e ↑i * ↑(engD e ↑i + 1)) ^ 2
  refine add_le_add ((sum_le_sum_of_subset_of_nonneg inter_subset_right fun _ _ _ => sq_nonneg _).trans h2) ?_
  --> ⊢ ∑ x ∈ U \ Fintype.piFinset T, dvec e x ^ 2 ≤ ∑ i, engTilted (5 * e + ↑i) / rexp (engX e ↑i * ↑(engD e ↑i + 1)) ^ 2
  trans ∑ σ : Fin 5, ∑ n ∈ U \ Fintype.piFinset T with n σ ∉ S e σ, dvec e n ^ 2
  --> ⊢ ∑ x ∈ U \ Fintype.piFinset T, dvec e x ^ 2 ≤ ∑ σ, ∑ n ∈ U \ Fintype.piFinset T with n σ ∉ S e ↑σ, dvec e n ^ 2
  · simp only [sum_filter]; rw [sum_comm]
    --> ⊢ … ≤ ∑ y ∈ U \ Fintype.piFinset T, ∑ x, if y x ∉ S e ↑x then dvec e y ^ 2 else 0
    refine sum_le_sum fun n hn => ?_
    --> n : Fin 5 → Idx;  hn : n ∈ U \ Fintype.piFinset T
    --> ⊢ dvec e n ^ 2 ≤ ∑ x, if n x ∉ S e ↑x then dvec e n ^ 2 else 0
    obtain ⟨σ, h⟩ := not_forall.1 (mt Fintype.mem_piFinset.2 (mem_sdiff.1 hn).2)
    --> σ : Fin 5;  h : n σ ∉ T σ
    exact (single_le_sum (fun _ _ => by positivity) (mem_univ σ)).trans_eq' (if_pos (mt (@hT σ _) h))
  --> ⊢ ∑ σ, ∑ n ∈ U \ Fintype.piFinset T with n σ ∉ S e ↑σ, dvec e n ^ 2 ≤ …
  exact sum_le_sum fun σ _ => tail_one G F he σ _

end Cb.Eng.F
end
end

section -- Eng.Claims
/-! From bounds on `‖P d‖²` to the claims of Num/Claims. -/

noncomputable section
namespace Cb.Eng.F
open Real Finset Problem Numerics

theorem log_sum_lin {ι : Type} [Fintype ι] [Nonempty ι] (w X : ι → ℝ) {E : ℝ} (h : ∀ s, |X s| ≤ E) :
    ∃ m, ∀ t, |t| * E ≤ 1 → |log (∑ s, exp (w s + t * X s)) - log (∑ s, exp (w s)) - t * m| ≤ t ^ 2 * E ^ 2 := by
  have p (w : ι → ℝ) : 0 < ∑ s, exp (w s) := by positivity
  obtain ⟨m, hm⟩ : ∃ m, ∑ s, exp (w s) * X s = (∑ s, exp (w s)) * m := ⟨_, (mul_div_cancel₀ _ (p w).ne').symm⟩
  have e (a t) : (∑ s, exp (w s)) * (a + t * m) = ∑ s, exp (w s) * (a + t * X s) := by
    simp only [mul_add, sum_add_distrib, ← sum_mul, mul_left_comm _ t, ← mul_sum, hm]
  refine ⟨m, fun t ht => ?_⟩
  --> t : ℝ;  ht : |t| * E ≤ 1
  rw [← log_div (p _).ne' (p _).ne', abs_of_nonneg]
  --> ⊢ log ((∑ s, rexp (w s + t * X s)) / ∑ s, rexp (w s)) - t * m ≤ t ^ 2 * E ^ 2
  · grw [log_le_sub_one_of_pos (by positivity), sub_sub, sub_le_iff_le_add, div_le_iff₀' (p _), ← add_assoc, e]
    --> ⊢ ∑ s, rexp (w s + t * X s) ≤ ∑ s, rexp (w s) * (t ^ 2 * E ^ 2 + 1 + t * X s)
    refine sum_le_sum fun s _ => ?_
    --> s : ι;  x✝ : s ∈ univ  ⊢ rexp (w s + t * X s) ≤ rexp (w s) * (t ^ 2 * E ^ 2 + 1 + t * X s)
    grw [exp_add, ← h s, sq_abs]; gcongr
    --> ⊢ rexp (t * X s) ≤ t ^ 2 * X s ^ 2 + 1 + t * X s
    linarith [le_of_abs_le (abs_exp_sub_one_sub_id_le (x := t * X s) (by grw [abs_mul, h, ht]))]
  --> ⊢ 0 ≤ log ((∑ s, rexp (w s + t * X s)) / ∑ s, rexp (w s)) - t * m
  · rw [sub_nonneg, le_log_iff_exp_le (by positivity), le_div_iff₀' (p _)]
    --> ⊢ (∑ s, rexp (w s)) * rexp (t * m) ≤ ∑ s, rexp (w s + t * X s)
    refine ((e (exp (t * m) * (1 - t * m)) (exp (t * m) * t)).trans_le (sum_le_sum fun s _ => ?_)).trans_eq' (by ring)
    --> s : ι;  x✝ : s ∈ univ
    --> ⊢ rexp (w s) * (rexp (t * m) * (1 - t * m) + rexp (t * m) * t * X s) ≤ rexp (w s + t * X s)
    grw [← sub_add_cancel (t * X s) (t * m), exp_add, exp_add, ← add_one_le_exp (_ - _)]; /-> ⊢ … ≤ rexp (w s) * ((t * X s - t * m + 1) * rexp (t * m)) -/ linarith

theorem abs_mul_le {x E : ℝ} (c : ℝ) (h : |x| ≤ E) : -(|c| * E) ≤ c * x ∧ c * x ≤ |c| * E := abs_le.1 (by grw [abs_mul, h])

theorem log_Zq_lin (n : ℕ) (J J' : ℕ → ℕ → ℝ) {E t : ℝ} (hE : E = (∑ i ∈ range n, ∑ j ∈ range n, |J' i j - J i j|) / 2)
    (ht : (|t| + 1) * E ≤ 1) : |log (Zq n fun i j => J i j + t * (J' i j - J i j)) - log (Zq n J)
      - t * (log (Zq n J') - log (Zq n J))| ≤ (t ^ 2 + |t|) * E ^ 2 := by
  let w (J : ℕ → ℕ → ℝ) (s : Fin n → Fin 3) := -(∑ i : Fin n, ∑ j : Fin n, J i j * charge (s i) * charge (s j)) / 2
  obtain ⟨m, h⟩ := log_sum_lin (w J) (w (J' - J)) (E := E) fun s => by
    --> s : Fin n → Fin 3  ⊢ |w (J' - J) s| ≤ E
    have c (v) : |charge v| ≤ 1 := by fin_cases v <;> simp [charge]
    simp only [w, hE, abs_div, abs_neg, abs_two, sum_range]
    --> ⊢ |∑ i, ∑ j, (J' - J) ↑i ↑j * charge (s i) * charge (s j)| / 2 ≤ (∑ i, ∑ i_1, |J' ↑i ↑i_1 - J ↑i ↑i_1|) / 2
    grw [abs_sum_le_sum_abs]; gcongr; grw [abs_sum_le_sum_abs]; gcongr 1; grw [abs_mul, abs_mul, c, c]; /-> i✝ : Fin n;  a✝¹ : i✝ ∈ univ;  i : Fin n;  a✝ : i ∈ univ  ⊢ |(J' - J) ↑i✝ ↑i| * 1 * 1 ≤ |J' ↑i✝ ↑i - J ↑i✝ ↑i| -/ simp
  --> m : ℝ
  --> h : ∀ (t : ℝ), |t| * E ≤ 1 → |log (∑ s, rexp (w J s + t * w (J' - J) s)) - log (∑ s, rexp (w J s)) - t * m| ≤ t ^ 2 * E ^ 2
  have e (t s) : w J s + t * w (J' - J) s = w (fun i j => J i j + t * (J' i j - J i j)) s := by
    simp only [w, add_mul, sum_add_distrib, mul_assoc t, ← mul_sum, Pi.sub_apply]; /-> ⊢ (-∑ i, ∑ j, J ↑i ↑j * charge (s i) * charge (s j)) / 2 + t * ((-∑ x, ∑ x_1, (J' ↑x ↑x_1 - J ↑x ↑x_1) * charge (s x) * charge (s x_1)) / 2) = -(∑ x, ∑ x_1, J ↑x ↑x_1 * charge (s x) * charge (s x_1) + t * ∑ i, ∑ i_1, (J' ↑i ↑i_1 - J ↑i ↑i_1) * charge (s i) * charge (s i_1)) / 2 -/ ring
  simp only [e] at h
  --> h : ∀ (t : ℝ), |t| * E ≤ 1 → |log (∑ x, rexp (w (fun i j => J i j + t * (J' i j - J i j)) x)) - log (∑ s, rexp (w J s)) - t * m| ≤ t ^ 2 * E ^ 2
  replace h (t) (ht : |t| * E ≤ 1) : |log (Zq n fun i j => J i j + t * (J' i j - J i j)) - log (Zq n J) - t * m| ≤ _ := h t ht
  --> h : ∀ (t : ℝ), |t| * E ≤ 1 → |log (Zq n fun i j => J i j + t * (J' i j - J i j)) - log (Zq n J) - t * m| ≤ t ^ 2 * E ^ 2
  have h0 : 0 ≤ E := by rw [hE]; /-> ⊢ 0 ≤ (∑ i ∈ range n, ∑ j ∈ range n, |J' i j - J i j|) / 2 -/ positivity
  have h1 := abs_mul_le t (h 1 (by grw [← abs_nonneg t] at ht; /-> ht : (0 + 1) * E ≤ 1  ⊢ |1| * E ≤ 1 -/ simpa using ht))
  --> h1 : -(|t| * (1 ^ 2 * E ^ 2)) ≤ t * (log (Zq n fun i j => J i j + 1 * (J' i j - J i j)) - log (Zq n J) - 1 * m) ∧ t * (log (Zq n fun i j => J i j + 1 * (J' i j - J i j)) - log (Zq n J) - 1 * m) ≤ |t| * (1 ^ 2 * E ^ 2)
  have h2 := abs_le.1 (h t (by linarith))
  --> h2 : -(t ^ 2 * E ^ 2) ≤ log (Zq n fun i j => J i j + t * (J' i j - J i j)) - log (Zq n J) - t * m ∧ log (Zq n fun i j => J i j + t * (J' i j - J i j)) - log (Zq n J) - t * m ≤ t ^ 2 * E ^ 2
  simp only [one_mul, add_sub_cancel] at h1
  --> h1 : -(|t| * (1 ^ 2 * E ^ 2)) ≤ t * (log (Zq n fun i j => J' i j) - log (Zq n J) - m) ∧ t * (log (Zq n fun i j => J' i j) - log (Zq n J) - m) ≤ |t| * (1 ^ 2 * E ^ 2)
  exact abs_le.2 ⟨by linarith, by linarith⟩

theorem second_diff {x y z ρ lo hi : ℝ} (hy : |y| ≤ ρ) (hz : |z| ≤ ρ) (h0 : 0 ≤ exp x - 2 * exp y + exp z)
    (h : exp x - 2 * exp y + exp z ∈ Set.Icc lo hi) (hp : 0 < 1 + (lo * exp (-(3 * ρ)) - (exp (2 * ρ) - 1) ^ 2)) :
    log (1 + (lo * exp (-(3 * ρ)) - (exp (2 * ρ) - 1) ^ 2)) ≤ x - 2 * y + z ∧ x - 2 * y + z ≤ hi * exp (3 * ρ) := by
  have e : exp (x - 2 * y + z) = 1 + ((exp x - 2 * exp y + exp z) * exp (z - 2 * y) - (exp (z - y) - 1) ^ 2) := by
    simp only [two_mul, exp_add, exp_sub]; field_simp; /-> ⊢ rexp x * rexp z = rexp y ^ 2 + (rexp z * (rexp x - rexp y * (1 + 1) + rexp z) - (rexp z - rexp y) ^ 2) -/ ring
  rw [abs_le] at hy hz
  --> hy : -ρ ≤ y ∧ y ≤ ρ;  hz : -ρ ≤ z ∧ z ≤ ρ
  obtain ⟨h1, h2⟩ := h
  --> h1 : lo ≤ rexp x - 2 * rexp y + rexp z;  h2 : rexp x - 2 * rexp y + rexp z ≤ hi
  constructor
  --> ⊢ log (1 + (lo * rexp (-(3 * ρ)) - (rexp (2 * ρ) - 1) ^ 2)) ≤ x - 2 * y + z
  · grw [log_le_iff_le_exp hp, e, h1]
    --> ⊢ 1 + ((rexp x - 2 * rexp y + rexp z) * rexp (-(3 * ρ)) - (rexp (2 * ρ) - 1) ^ 2) ≤ 1 + ((rexp x - 2 * rexp y + rexp z) * rexp (z - 2 * y) - (rexp (z - y) - 1) ^ 2)
    refine add_le_add le_rfl (sub_le_sub (by gcongr; linarith) (sq_le_sq' ?_ (by gcongr; /-> ⊢ z - y ≤ 2 * ρ -/ linarith)))
    --> ⊢ -(rexp (2 * ρ) - 1) ≤ rexp (z - y) - 1
    linarith [add_one_le_exp (z - y), add_one_le_exp (2 * ρ)]
  --> ⊢ x - 2 * y + z ≤ hi * rexp (3 * ρ)
  · grw [← h2, ← show z - 2 * y ≤ 3 * ρ by linarith]
    --> ⊢ x - 2 * y + z ≤ (rexp x - 2 * rexp y + rexp z) * rexp (z - 2 * y)
    linarith [add_one_le_exp (x - 2 * y + z), sq_nonneg (exp (z - y) - 1)]

theorem yes {p : Prop} [Decidable p] (h : (if p then 1 else 0) = 1) : p := by simpa using h

def dev (e k : ℕ) : ℝ := log (Zq (engN e k) (engJ e k)) - log (Zq (engN e k) (effJ (engGeo e k)))

theorem dev_le (e k : ℕ) : |dev e k| ≤ engErr e k := Enum.abs_log_Zq_sub_le ..

def Gained (e : ℕ) (x : ℝ) : Prop := 0 ≤ x ∧ NormIn e (engLo e + x * |engGain e 0|) (engHi e - x * |engGain e 1|)

theorem down_pos {e x} (h : 0 < 1 + engDown e 0) (k : 0 ≤ x) : 0 < 1 + engDown e x := h.trans_le (by unfold engDown; /-> ⊢ 1 + ((engLo e + 0 * |engGain e 0|) * rexp (-(3 * engRho e)) - (rexp (2 * engRho e) - 1) ^ 2) ≤ 1 + ((engLo e + x * |engGain e 0|) * rexp (-(3 * engRho e)) - (rexp (2 * engRho e) - 1) ^ 2) -/ gcongr)

theorem side_le {e x y} (c) (p : 0 < 1 + engDown e 0) (x0 : 0 ≤ x) (x1 : 0 ≤ 1 - x) (h : y ∈ Set.Icc (log (1 + engDown e x)) (engUp e x)) :
    c * y ≤ (1 - x) * engSide c e 0 + x * engSide c e 1 := by
  obtain k | k := le_total 0 c <;> unfold engSide
  --> k : 0 ≤ c
  --> ⊢ c * y ≤ (1 - x) * max (c * engUp e 0) (c * log (1 + engDown e 0)) + x * max (c * engUp e 1) (c * log (1 + engDown e 1))
  · grw [← le_max_left, ← le_max_left, h.2]; unfold engUp; /-> ⊢ c * ((engHi e - x * |engGain e 1| + engTail e) * rexp (3 * engRho e)) ≤ (1 - x) * (c * ((engHi e - 0 * |engGain e 1| + engTail e) * rexp (3 * engRho e))) + x * (c * ((engHi e - 1 * |engGain e 1| + engTail e) * rexp (3 * engRho e))) -/ linarith
  --> k : c ≤ 0
  --> ⊢ c * y ≤ (1 - x) * max (c * engUp e 0) (c * log (1 + engDown e 0)) + x * max (c * engUp e 1) (c * log (1 + engDown e 1))
  have := (strictConcaveOn_log_Ioi.concaveOn.2 p (down_pos p zero_le_one) x1 x0 (by simp)).trans (h.1.trans_eq' (congrArg _ (by simp [engDown]; /-> ⊢ 1 + ((engLo e + x * |engGain e 0|) * rexp (-(3 * engRho e)) - (rexp (2 * engRho e) - 1) ^ 2) = (1 - x) * (1 + (engLo e * rexp (-(3 * engRho e)) - (rexp (2 * engRho e) - 1) ^ 2)) + x * (1 + ((engLo e + |engGain e 0|) * rexp (-(3 * engRho e)) - (rexp (2 * engRho e) - 1) ^ 2)) -/ ring)))
  --> this : (1 - x) • log (1 + engDown e 0) + x • log (1 + engDown e 1) ≤ y
  simp only [smul_eq_mul] at this
  --> this : (1 - x) * log (1 + engDown e 0) + x * log (1 + engDown e 1) ≤ y
  grw [← le_max_right, ← le_max_right]; /-> ⊢ c * y ≤ (1 - x) * (c * log (1 + engDown e 0)) + x * (c * log (1 + engDown e 1)) -/ linarith only [mul_le_mul_of_nonpos_left this k]

variable (F0 : _root_.Enum.Num.facts) (F1 : _root_.Eng.Gram.facts) (G : _root_.Eng.Tail.facts) (F2 : _root_.Eng.Claim.facts) {e k r : ℕ}
include F2

theorem log_gram (he : e < engMain) (hk : k < 3) : log (gram e k) = effLog (engGeo e k) + engOff e k + dev e k := by
  rw [gram, log_mul (exp_ne_zero _) (Enum.Zq_pos ..).ne', log_exp, effLog, (F2.1 e he).2.2.2.2 k hk, engOff, dev]; /-> ⊢ engLg e k + log (Zq (engN e k) (engJ e k)) = effC (engGeo e k) + log (Zq (engN e k) (effJ (engGeo e k))) + (engLg e k - effC (engGeo e k)) + (log (Zq (engN e k) (engJ e k)) - log (Zq (engN e k) (effJ (engGeo e k)))) -/ ring

include F0

theorem known (he : e < engMain) (hk : k < 3) (h : engHas e k r = 1) :
    |effLog (engGeo e k) + engTh e k r * dev e k - engVal e k r| ≤ engErr2 e k r := by
  obtain ⟨h1, h2, h3⟩ := yes h
  --> h1 : engSrc e k r < enumAll;  h2 : enumSites (engSrc e k r) = engN e k
  --> h3 : (|engTh e k r| + 1) * engErr e k ≤ 1
  have a := log_Zq_lin _ (effJ (engGeo e k)) (engJ e k) (E := engErr e k) rfl h3
  --> a : |log (Zq (engN e k) fun i j => effJ (engGeo e k) i j + engTh e k r * (engJ e k i j - effJ (engGeo e k) i j)) - log (Zq (engN e k) (effJ (engGeo e k))) - engTh e k r * (log (Zq (engN e k) (engJ e k)) - log (Zq (engN e k) (effJ (engGeo e k))))| ≤ (engTh e k r ^ 2 + |engTh e k r|) * engErr e k ^ 2
  have b := Enum.log_Zq_near F0 h1 fun i j => effJ (engGeo e k) i j + engTh e k r * engDiff e k i j
  --> b : |log (Zq (enumSites (engSrc e k r)) fun i j => effJ (engGeo e k) i j + engTh e k r * engDiff e k i j) - log (enumZ (engSrc e k r))| ≤ (∑ i ∈ range (enumSites (engSrc e k r)), ∑ j ∈ range (enumSites (engSrc e k r)), |effJ (engGeo e k) i j + engTh e k r * engDiff e k i j - enumJ (engSrc e k r) i j|) / 2
  rw [h2] at b
  --> b : |log (Zq (engN e k) …) - log (enumZ (engSrc e k r))| ≤ (∑ i ∈ range (engN e k), ∑ j ∈ range (engN e k), …) / 2
  grw [engErr2, ← a, ← b, abs_sub_comm (_ - _), ← abs_add_le, effLog, (F2.1 e he).2.2.2.2 k hk]
  exact (congrArg abs (by simp only [dev, engVal, engDiff]; ring)).le

include F1 G

theorem second (H : ∀ e < engMain, Gained e 0) (he : e < engMain) :
    (|log (gram e 1)| ≤ engRho e ∧ |log (gram e 2)| ≤ engRho e) ∧
      ∀ x, Gained e x → log (gram e 0) - 2 * log (gram e 1) + log (gram e 2) ∈ Set.Icc (log (1 + engDown e x)) (engUp e x) := by
  induction e using Nat.strong_induction_on with | _ e ih
  --> ih : ∀ m < e, m < engMain → (|log (gram m 1)| ≤ engRho m ∧ |log (gram m 2)| ≤ engRho m) ∧ ∀ (x : ℝ), Gained m x → log (gram m 0) - 2 * log (gram m 1) + log (gram m 2) ∈ Set.Icc (log (1 + engDown m x)) (engUp m x)
  obtain ⟨hc, hp, r1, r2, -⟩ := F2.1 e he
  --> hc : e < engCount;  hp : 0 < 1 + engDown e 0;  r1 : engRough e 1 = 1;  r2 : engRough e 2 = 1
  have r {k} (h : engRough e k = 1) (hk : k < 3) : |log (gram e k)| ≤ engRho e := by
    replace h := yes h
    --> h : if engHas e k 0 = 1 then |engVal e k 0 + engOff e k| + engErr2 e k 0 + |1 - engTh e k 0| * engErr e k ≤ engRho e else 0 < e ∧ engGeo (e - 1) 0 = engGeo e k ∧ 3 * engRho (e - 1) + max |log (1 + engDown (e - 1) 0)| |engUp (e - 1) 0| + engErr (e - 1) 0 + engErr e k + |engOff e k - engOff (e - 1) 0| ≤ engRho e
    rw [log_gram F2 he hk, abs_le]
    --> ⊢ -engRho e ≤ effLog (engGeo e k) + engOff e k + dev e k ∧ effLog (engGeo e k) + engOff e k + dev e k ≤ engRho e
    split_ifs at h with s
    --> s : engHas e k 0 = 1
    --> h : |engVal e k 0 + engOff e k| + engErr2 e k 0 + |1 - engTh e k 0| * engErr e k ≤ engRho e
    · have a := abs_le.1 (known F0 F2 he hk s)
      --> a : -engErr2 e k 0 ≤ effLog (engGeo e k) + engTh e k 0 * dev e k - engVal e k 0 ∧ effLog (engGeo e k) + engTh e k 0 * dev e k - engVal e k 0 ≤ engErr2 e k 0
      have b := abs_mul_le (1 - engTh e k 0) (dev_le e k)
      --> b : -(|1 - engTh e k 0| * engErr e k) ≤ (1 - engTh e k 0) * dev e k ∧ (1 - engTh e k 0) * dev e k ≤ |1 - engTh e k 0| * engErr e k
      have c := abs_le.1 (le_refl |engVal e k 0 + engOff e k|)
      --> c : -|engVal e k 0 + engOff e k| ≤ engVal e k 0 + engOff e k ∧ engVal e k 0 + engOff e k ≤ |engVal e k 0 + engOff e k|
      constructor <;> linarith only [a, b, c, h]
    --> s : ¬engHas e k 0 = 1
    --> h : 0 < e ∧ engGeo (e - 1) 0 = engGeo e k ∧ 3 * engRho (e - 1) + max |log (1 + engDown (e - 1) 0)| |engUp (e - 1) 0| + engErr (e - 1) 0 + engErr e k + |engOff e k - engOff (e - 1) 0| ≤ engRho e
    · obtain ⟨h0, g, h⟩ := h
      --> h0 : 0 < e;  g : engGeo (e - 1) 0 = engGeo e k
      --> h : 3 * engRho (e - 1) + max |log (1 + engDown (e - 1) 0)| |engUp (e - 1) 0| + engErr (e - 1) 0 + engErr e k + |engOff e k - engOff (e - 1) 0| ≤ engRho e
      obtain ⟨a, b⟩ := ih (e - 1) (by omega) (by omega)
      --> a : |log (gram (e - 1) 1)| ≤ engRho (e - 1) ∧ |log (gram (e - 1) 2)| ≤ engRho (e - 1)
      --> b : ∀ (x : ℝ), Gained (e - 1) x → log (gram (e - 1) 0) - 2 * log (gram (e - 1) 1) + log (gram (e - 1) 2) ∈ Set.Icc (log (1 + engDown (e - 1) x)) (engUp (e - 1) x)
      specialize b 0 (H _ (by omega))
      --> b : … ∈ Set.Icc (log (1 + engDown (e - 1) 0)) (engUp (e - 1) 0)
      have c := log_gram F2 (e := e - 1) (by omega) three_pos
      --> c : log (gram (e - 1) 0) = effLog (engGeo (e - 1) 0) + engOff (e - 1) 0 + dev (e - 1) 0
      rw [g] at c
      --> c : log (gram (e - 1) 0) = effLog (engGeo e k) + engOff (e - 1) 0 + dev (e - 1) 0
      replace a := a.symm.imp_right fun a => And.intro a <| And.intro (abs_le_max_abs_abs b.1 b.2) <|
        And.intro (dev_le e k) <| And.intro (dev_le (e - 1) 0) (le_refl |engOff e k - engOff (e - 1) 0|)
      --> a : … ∧ |log (gram (e - 1) 1)| ≤ engRho (e - 1) ∧ |log (gram (e - 1) 0) - 2 * log (gram (e - 1) 1) + log (gram (e - 1) 2)| ≤ max |log (1 + engDown (e - 1) 0)| |engUp (e - 1) 0| ∧ |dev e k| ≤ engErr e k ∧ |dev (e - 1) 0| ≤ engErr (e - 1) 0 ∧ |engOff e k - engOff (e - 1) 0| ≤ |engOff e k - engOff (e - 1) 0|
      simp only [abs_le] at a
      constructor <;> linarith only [a, c, h]
  have p (k) : exp (log (gram e k)) = gram e k := exp_log (mul_pos (exp_pos _) (Enum.Zq_pos ..))
  replace r1 := r r1 (by decide)
  --> r1 : |log (gram e 1)| ≤ engRho e
  replace r2 := r r2 (by decide)
  --> r2 : |log (gram e 2)| ≤ engRho e
  refine ⟨⟨r1, r2⟩, fun x h => second_diff r1 r2 ?_ ?_ (down_pos hp h.1)⟩ <;> simp only [p]
  --> x : ℝ;  h : Gained e x  ⊢ 0 ≤ gram e 0 - 2 * gram e 1 + gram e 2
  exacts [(hasSum_dvec F1 hc).nonneg fun _ => sq_nonneg _, h.2.gram G F1 hc]

theorem _root_.Cb.Eng.claims (H : ∃ θ : ℕ → ℝ, θ 0 + θ 1 = 1 ∧ ∀ e < 2, e < engCount → Gained e (θ e)) :
    ∀ i < claimCount, ∑ t ∈ range 6, claimC i t * effLog (claimGeo i t) ≤ claimBound i := by
  intro i hi
  --> i : ℕ;  hi : i < claimCount
  obtain ⟨θ, θ1, H⟩ := H
  --> θ : ℕ → ℝ;  θ1 : θ 0 + θ 1 = 1;  H : ∀ e < 2, e < engCount → Gained e (θ e)
  obtain ⟨m, C⟩ := F2.2.1
  --> m : engMain = 2
  --> C : ∀ i < claimCount, ∀ v < 2, (∀ k < 3, claimGeo i (3 * v + k) = engGeo v k ∧ ∀ r < 2, engHas v k r = 1 ∨ engMul i v k r = 0) ∧ ∑ e ∈ range 2, (engSide (claimC i (3 * e)) e ↑((e + v) % 2) + ∑ k ∈ range 3, engPart i e k) ≤ claimBound i
  replace H (e) (he : e < engMain) := H e (m ▸ he) (F2.1 e he).1
  --> H : ∀ e < engMain, Gained e (θ e)
  have t0 := (H 0 (by omega)).1; have t1 := (H 1 (by omega)).1
  --> t0 : 0 ≤ θ 0;  t1 : 0 ≤ θ 1
  suffices K : ∀ e < engMain, ∑ k ∈ range 3, claimC i (3 * e + k) * effLog (claimGeo i (3 * e + k))
      ≤ (1 - θ e) * engSide (claimC i (3 * e)) e 0 + θ e * engSide (claimC i (3 * e)) e 1 + ∑ k ∈ range 3, engPart i e k by
    --> K : ∀ e < engMain, ∑ k ∈ range 3, claimC i (3 * e + k) * effLog (claimGeo i (3 * e + k)) ≤ (1 - θ e) * engSide (claimC i (3 * e)) e 0 + θ e * engSide (claimC i (3 * e)) e 1 + ∑ k ∈ range 3, engPart i e k
    have a := add_le_add (K 0 (by omega)) (K 1 (by omega))
    --> a : ∑ k ∈ range 3, claimC i (3 * 0 + k) * effLog (claimGeo i (3 * 0 + k)) + ∑ k ∈ range 3, claimC i (3 * 1 + k) * effLog (claimGeo i (3 * 1 + k)) ≤ (1 - θ 0) * engSide (claimC i (3 * 0)) 0 0 + θ 0 * engSide (claimC i (3 * 0)) 0 1 + ∑ k ∈ range 3, engPart i 0 k + ((1 - θ 1) * engSide (claimC i (3 * 1)) 1 0 + θ 1 * engSide (claimC i (3 * 1)) 1 1 + ∑ k ∈ range 3, engPart i 1 k)
    have b := add_le_add (mul_le_mul_of_nonneg_left (C i hi 0 two_pos).2 t1) (mul_le_mul_of_nonneg_left (C i hi 1 one_lt_two).2 t0)
    --> b : θ 1 * ∑ e ∈ range 2, (engSide (claimC i (3 * e)) e ↑((e + 0) % 2) + ∑ k ∈ range 3, engPart i e k) + θ 0 * ∑ e ∈ range 2, (engSide (claimC i (3 * e)) e ↑((e + 1) % 2) + ∑ k ∈ range 3, engPart i e k) ≤ θ 1 * claimBound i + θ 0 * claimBound i
    norm_num [sum_range_succ, eq_sub_of_add_eq θ1] at a b ⊢; linarith only [a, b]
  intro e he
  --> e : ℕ;  he : e < engMain
  have h := (C i hi e (m ▸ he)).1
  --> h : ∀ k < 3, claimGeo i (3 * e + k) = engGeo e k ∧ ∀ r < 2, engHas e k r = 1 ∨ engMul i e k r = 0
  have a (k) (hk : k ∈ range 3) : claimC i (3 * e + k) * effLog (claimGeo i (3 * e + k)) ≤ engCoef i e k * log (gram e k) + engPart i e k := by
    rw [mem_range] at hk
    --> hk : k < 3
    have b (r) (hr : r ∈ range 2) : engMul i e k r * (effLog (engGeo e k) + engTh e k r * dev e k)
        ≤ if engHas e k r = 1 then engMul i e k r * engVal e k r + |engMul i e k r| * engErr2 e k r else 0 := by
      split_ifs with s
      --> s : engHas e k r = 1
      --> ⊢ engMul i e k r * (effLog (engGeo e k) + engTh e k r * dev e k) ≤ engMul i e k r * engVal e k r + |engMul i e k r| * engErr2 e k r
      · linarith only [(abs_mul_le (engMul i e k r) (known F0 F2 he hk s)).2]
      --> s : ¬engHas e k r = 1  ⊢ engMul i e k r * (effLog (engGeo e k) + engTh e k r * dev e k) ≤ 0
      · rw [((h k hk).2 r (mem_range.1 hr)).resolve_left s, zero_mul]
    grw [(h k hk).1, log_gram F2 he hk, engPart, ← sum_le_sum b, ← neg_le.1 (abs_mul_le _ (dev_le e k)).1]
    --> ⊢ claimC i (3 * e + k) * effLog (engGeo e k) ≤ engCoef i e k * (effLog (engGeo e k) + engOff e k + dev e k) + (∑ i_1 ∈ range 2, engMul i e k i_1 * (effLog (engGeo e k) + engTh e k i_1 * dev e k) + -((engCoef i e k + ∑ r ∈ range 2, engMul i e k r * engTh e k r) * dev e k) - engCoef i e k * engOff e k)
    simp only [sum_range_succ, sum_range_zero, engMul, if_true, one_ne_zero, if_false]; /-> ⊢ … ≤ … + (0 + (claimC i (3 * e + k) + engCoef i e k * (engTh e k 2 - 1)) * (effLog (engGeo e k) + engTh e k 0 * dev e k) + -engCoef i e k * engTh e k 2 * (effLog (engGeo e k) + engTh e k 1 * dev e k) + -((engCoef i e k + (0 + (claimC i (3 * e + k) + engCoef i e k * (engTh e k 2 - 1)) * engTh e k 0 + -engCoef i e k * engTh e k 2 * engTh e k 1)) * dev e k) - engCoef i e k * engOff e k) -/ exact le_of_eq (by ring)
  grw [sum_le_sum a, sum_add_distrib, ← side_le _ (F2.1 e he).2.1 (H e he).1 (by clear * - he m t0 t1 θ1; rw [m] at he; /-> he : e < 2  ⊢ 0 ≤ 1 - θ e -/ interval_cases e <;> linarith)
    ((second F0 F1 G F2 (fun e he => ⟨le_rfl, (H e he).2.imp fun _ => .imp_right fun h => by have := (H e he).1; grw [this]; exact h⟩) he).2 _ (H e he))]
  --> ⊢ ∑ x ∈ range 3, engCoef i e x * log (gram e x) + ∑ x ∈ range 3, engPart i e x ≤ claimC i (3 * e) * (log (gram e 0) - 2 * log (gram e 1) + log (gram e 2)) + ∑ k ∈ range 3, engPart i e k
  exact le_of_eq (by simp [sum_range_succ, engCoef]; /-> ⊢ claimC i (3 * e) * log (gram e 0) + -(claimC i (3 * e) * 2 * log (gram e 1)) + claimC i (3 * e) * log (gram e 2) = … -/ ring)

end Cb.Eng.F
end
end

section -- Lay.Near
/-! Fixed-point sums of products, and ragged tables. -/

set_option maxHeartbeats 200000
noncomputable section
namespace Cb.Lay
open Finset Numerics

open Lean Meta in
elab "env_top% " a:ident : term => do Macro.pack `Numerics s!"{a.getId}_" (← whnf (mkConst (`Numerics ++ a.getId ++ `Env)))

open Lean in
elab "eqn% " f:ident : term => do
  let f := `Numerics ++ f.getId
  mkConst <$> Meta.mkAuxLemma [] (← getConstInfo (f ++ `Eqn)).value! (mkConst (← Meta.getUnfoldEqnFor? f true).get!)

open Lean Meta in
elab "fact% " F:term:max f:ident : term => do
  let F ← Elab.Term.elabTermAndSynthesize F none
  let t ← instantiateMVars (← inferType F)
  let e := (← getConstInfo (`Numerics ++ f.getId ++ `Eqn)).value!
  let p := (Expr.proj ``And 1)^[e.appArg!.rawNatLit?.get!] (.bvar 0)
  return .app (mkConst (← mkAuxLemma [] (← mkArrow t e.appFn!.appArg!) (.lam `F t (.proj ``And 0 p) .default))) F

/-- Beta-reduces and resolves the projections in the type of a proof. -/
macro "tidy% " h:term : term => `(dsimp% only $h)

def Near (v : ℕ) (x e : ℝ) : Prop := v < 2 ^ 64 → |layVal v - x| ≤ e

/-- `t` is a sum of `n` terms. -/
def Part (s : ℝ) (t : ℕ) (n x e : ℝ) : Prop := t < 2 ^ 64 → |s * t / 2 ^ 61 - 3 * n - x| ≤ e

variable {a b v s t : ℕ} {x y e f n σ : ℝ}

theorem abs_val (h : v < 2 ^ 64) : |layVal v| ≤ 1 := by
  rify at h; rw [layVal, abs_le]; /-> h : ↑v < 2 ^ 64  ⊢ -1 ≤ ↑v / 9223372036854775808 - 1 ∧ ↑v / 9223372036854775808 - 1 ≤ 1 -/ constructor <;> linarith [v.cast_nonneg (α := ℝ)]

theorem near_bad : Near layBad x e := by norm_num [Near, layBad]

theorem near_if {p : Prop} [Decidable p] (h : p → Near v x e) : Near (if p then v else layBad) x e := by
  split; /-> h✝ : p  ⊢ Near v x e -/ exacts [h ‹_›, near_bad]

theorem near_self : Near v (layVal v) 0 := by simp [Near]

theorem near_zero (h : 0 ≤ e) : Near 9223372036854775808 0 e := by norm_num [Near, layVal, h]

theorem near_round (x : ℝ) : Near (layRound x) x (1 / 2 ^ 62) := by
  simp only [layRound]; generalize layFloor _ _ _ = v
  --> v : ℕ  ⊢ Near (if |↑v - 9223372036854775808 * (x + 1)| ≤ 2 then v else layBad) x (1 / 2 ^ 62)
  refine near_if fun h _ => ?_
  --> h : |↑v - 9223372036854775808 * (x + 1)| ≤ 2;  x✝ : v < 2 ^ 64  ⊢ |layVal v - x| ≤ 1 / 2 ^ 62
  rw [abs_le] at h; rw [layVal, abs_le]; /-> h : -2 ≤ ↑v - 9223372036854775808 * (x + 1) ∧ ↑v - 9223372036854775808 * (x + 1) ≤ 2  ⊢ -(1 / 2 ^ 62) ≤ ↑v / 9223372036854775808 - 1 - x ∧ ↑v / 9223372036854775808 - 1 - x ≤ 1 / 2 ^ 62 -/ constructor <;> linarith

theorem Near.mono (h : Near v x e) (k : x = y) (l : e ≤ f) : Near v y f := fun m => k ▸ (h m).trans l

theorem Near.abs (h : Near v x e) (k : v < 2 ^ 64) : |x| ≤ |layVal v| + e := by
  grw [← h k, ← abs_sub]; /-> ⊢ |x| ≤ |layVal v - (layVal v - x)| -/ simp

theorem Near.mul_le (h : Near a x e) (k : Near b y f) (p : a < 2 ^ 64) (q : b < 2 ^ 64) : |layVal a * layVal b - x * y| ≤ e + |x| * f := by
  grw [show layVal a * layVal b - x * y = (layVal a - x) * layVal b + x * (layVal b - y) by ring, abs_add_le, abs_mul, abs_mul, abs_val q, h p, k q, mul_one]

theorem part_term (hs : 0 < s) (h : a < 2 ^ 64 → b < 2 ^ 64 → |layVal a * layVal b - x| ≤ e) : Part s (layTerm a b s) 1 x (e + (s + 5) / 2 ^ 62) := by
  rw [layTerm]; split; /-> h✝ : 18446744073709551615 < a ∨ 18446744073709551615 < b  ⊢ Part (↑s) (a + b) 1 x (e + (↑s + 5) / 2 ^ 62) -/ · intro; /-> a✝ : a + b < 2 ^ 64  ⊢ |↑s * ↑(a + b) / 2 ^ 61 - 3 * 1 - x| ≤ e + (↑s + 5) / 2 ^ 62 -/ omega
  --> h✝ : ¬(18446744073709551615 < a ∨ 18446744073709551615 < b)
  --> ⊢ Part (↑s) ((a / 4294967296 * (b / 4294967296) / 2 + (a / 4294967296 * (b % 4294967296) / 8589934592 + a % 4294967296 * (b / 4294967296) / 8589934592 + (s / 2 + 9223372036854775808 - (a / 4 + b / 4)))) / s) 1 x (e + (↑s + 5) / 2 ^ 62)
  specialize h (by omega) (by omega)
  --> h : |layVal a * layVal b - x| ≤ e
  generalize hT : _ + (_ + _ : ℕ) = T
  --> T : ℕ
  --> hT : a / 4294967296 * (b / 4294967296) / 2 + (a / 4294967296 * (b % 4294967296) / 8589934592 + a % 4294967296 * (b / 4294967296) / 8589934592 + (s / 2 + 9223372036854775808 - (a / 4 + b / 4))) = T
  --> ⊢ Part (↑s) (T / s) 1 x (e + (↑s + 5) / 2 ^ 62)
  have p := congr($(Nat.div_add_mod a 4294967296) * $(Nat.div_add_mod b 4294967296))
  --> p : (4294967296 * (a / 4294967296) + a % 4294967296) * (4294967296 * (b / 4294967296) + b % 4294967296) = a * b
  have q := Nat.mul_lt_mul'' (Nat.mod_lt a (y := 4294967296) (by omega)) (Nat.mod_lt b (y := 4294967296) (by omega))
  --> q : a % 4294967296 * (b % 4294967296) < 4294967296 * 4294967296
  rw [show ∀ a b c d : ℕ, (4294967296 * a + b) * (4294967296 * c + d) = 2 ^ 64 * (a * c) + 2 ^ 32 * (a * d + b * c) + b * d by intros; ring] at p
  --> p : 2 ^ 64 * (a / 4294967296 * (b / 4294967296)) + 2 ^ 32 * (a / 4294967296 * (b % 4294967296) + a % 4294967296 * (b / 4294967296)) + a % 4294967296 * (b % 4294967296) = a * b
  have := Nat.div_add_mod T s; have := Nat.mod_lt T hs
  --> this✝ : s * (T / s) + T % s = T;  this : T % s < s
  generalize T / s = u at *
  --> u : ℕ;  this : s * u + T % s = T  ⊢ Part (↑s) u 1 x (e + (↑s + 5) / 2 ^ 62)
  obtain ⟨l, r⟩ : 2 ^ 65 * (s * u) + 2 ^ 63 * (a + b) ≤ 2 ^ 128 + a * b + 2 ^ 64 * (s + 5) ∧ 2 ^ 128 + a * b ≤ 2 ^ 65 * (s * u) + 2 ^ 63 * (a + b) + 2 ^ 64 * (s + 5) := by omega
  rify at l r; intro; rw [abs_le] at h ⊢; simp only [layVal] at h; constructor <;> linarith only [l, r, h.1, h.2]

theorem Near.term (h : Near a x e) (k : Near b y f) (s : ℕ) (hs : 0 < s := by omega) : Part s (layTerm a b s) 1 (x * y) (e + |x| * f + (s + 5) / 2 ^ 62) :=
  part_term hs (h.mul_le k)

namespace Part
theorem mono (h : Part σ t n x e) (k : x = y) (l : e ≤ f) : Part σ t n y f := fun m => k ▸ (h m).trans l

theorem add {m} (h : Part σ a n x e) (k : Part σ b m y f) : Part σ (a + b) (n + m) (x + y) (e + f) := fun l => by
  --> ⊢ |σ * ↑(a + b) / 2 ^ 61 - 3 * (n + m) - (x + y)| ≤ e + f
  grw [← h (by omega), ← k (by omega), ← abs_add_le]; /-> ⊢ … ≤ |σ * ↑a / 2 ^ 61 - 3 * n - x + (σ * ↑b / 2 ^ 61 - 3 * m - y)| -/ exact (congrArg abs (by push_cast; ring)).le

theorem sum {ι} {S : Finset ι} {t : ι → ℕ} {n x e : ι → ℝ} (h : ∀ i ∈ S, Part σ (t i) (n i) (x i) (e i)) :
    Part σ (∑ i ∈ S, t i) (∑ i ∈ S, n i) (∑ i ∈ S, x i) (∑ i ∈ S, e i) := by
  induction S using Finset.cons_induction with
  --> h : ∀ i ∈ ∅, Part σ (t i) (n i) (x i) (e i)
  --> ⊢ Part σ (∑ i ∈ ∅, t i) (∑ i ∈ ∅, n i) (∑ i ∈ ∅, x i) (∑ i ∈ ∅, e i)
  | empty => simp [Part]
  --> i : ι;  h✝ : i ∉ S
  --> k : (∀ i ∈ S, Part σ (t i) (n i) (x i) (e i)) → Part σ (∑ i ∈ S, t i) (∑ i ∈ S, n i) (∑ i ∈ S, x i) (∑ i ∈ S, e i)
  --> h : ∀ i_1 ∈ cons i S h✝, Part σ (t i_1) (n i_1) (x i_1) (e i_1)
  --> ⊢ Part σ (∑ i ∈ cons i S h✝, t i) (∑ i ∈ cons i S h✝, n i) (∑ i ∈ cons i S h✝, x i) (∑ i ∈ cons i S h✝, e i)
  | cons i S _ k => rw [forall_mem_cons] at h; /-> h : Part σ (t i) (n i) (x i) (e i) ∧ ∀ x_1 ∈ S, Part σ (t x_1) (n x_1) (x x_1) (e x_1) -/ simpa only [sum_cons] using h.1.add (k h.2)

theorem fin (h : Part σ t n x e) {c m : ℕ} (g : ℝ) (hs : 0 < σ) (hc : σ * c = 3 * 2 ^ 61 * n) (hm : m = 4 * σ * g) : Near (layFin t c m) (g * x) (g * (e + σ / 2 ^ 61)) := by
  simp only [layFin]
  --> ⊢ Near (if c ≤ t + 9223372036854775808 / m ∧ t ≤ 18446744073709551615 ∧ 0 < m then (t + 9223372036854775808 / m - c) * m else layBad) (g * x) (g * (e + σ / 2 ^ 61))
  have p := Nat.div_add_mod 9223372036854775808 m; have q := @Nat.mod_lt 9223372036854775808 m
  --> p : m * (9223372036854775808 / m) + 9223372036854775808 % m = 9223372036854775808
  --> q : 0 < m → 9223372036854775808 % m < m
  generalize _ / m = u, _ % m = r at *
  --> u r : ℕ;  p : m * u + r = 9223372036854775808;  q : 0 < m → r < m
  --> ⊢ Near (if c ≤ t + u ∧ t ≤ 18446744073709551615 ∧ 0 < m then (t + u - c) * m else layBad) (g * x) (g * (e + σ / 2 ^ 61))
  refine near_if fun ⟨a, b, d⟩ _ => ?_
  --> x✝¹ : c ≤ t + u ∧ t ≤ 18446744073709551615 ∧ 0 < m;  x✝ : (t + u - c) * m < 2 ^ 64;  a : c ≤ t + u
  --> b : t ≤ 18446744073709551615;  d : 0 < m  ⊢ |layVal ((t + u - c) * m) - g * x| ≤ g * (e + σ / 2 ^ 61)
  replace h := abs_le.1 (h (by omega)); specialize q d
  --> q : r < m;  h : -e ≤ σ * ↑t / 2 ^ 61 - 3 * n - x ∧ σ * ↑t / 2 ^ 61 - 3 * n - x ≤ e
  rify at p q d; push_cast [layVal, a]; rw [hm] at p q d ⊢
  --> p : 4 * σ * g * ↑u + ↑r = 9223372036854775808;  q : ↑r < 4 * σ * g;  d : 0 < 4 * σ * g
  --> ⊢ |(↑t + ↑u - ↑c) * (4 * σ * g) / 9223372036854775808 - 1 - g * x| ≤ g * (e + σ / 2 ^ 61)
  have g0 : 0 ≤ g := by nlinarith only [d, hs]
  have := mul_le_mul_of_nonneg_left h.1 g0; have := mul_le_mul_of_nonneg_left h.2 g0; have := congr(g * $hc)
  --> this✝¹ : g * -e ≤ g * (σ * ↑t / 2 ^ 61 - 3 * n - x)
  --> this✝ : g * (σ * ↑t / 2 ^ 61 - 3 * n - x) ≤ g * e;  this : g * (σ * ↑c) = g * (3 * 2 ^ 61 * n)
  rw [abs_le]; /-> ⊢ -(g * (e + σ / 2 ^ 61)) ≤ … ∧ (↑t + ↑u - ↑c) * (4 * σ * g) / 9223372036854775808 - 1 - g * x ≤ g * (e + σ / 2 ^ 61) -/ constructor <;> linarith [r.cast_nonneg (α := ℝ)]
end Part

theorem near_mul (h : a < 2 ^ 64 → b < 2 ^ 64 → |layVal a * layVal b - x| ≤ e) (g : ℕ) : Near (layMul a b g) (g * x) (g * (e + 1 / 2 ^ 59)) := by
  rw [layMul]; /-> ⊢ Near (layFin (layTerm a b 1) 6917529027641081856 (4 * g)) (↑g * x) (↑g * (e + 1 / 2 ^ 59)) -/ exact ((part_term one_pos h).fin g (by simp) (by norm_num) (by simp)).mono rfl (le_of_eq (by push_cast; /-> ⊢ ↑g * (e + (1 + 5) / 2 ^ 62 + 1 / 2 ^ 61) = ↑g * (e + 1 / 2 ^ 59) -/ ring))

theorem sum_mul_range {M : Type} [AddCommMonoid M] (m n : ℕ) (f : ℕ → M) : ∑ i ∈ range (m * n), f i = ∑ j ∈ range n, ∑ i ∈ range m, f (i + m * j) := by
  induction n with
  --> ⊢ ∑ i ∈ range (m * 0), f i = ∑ j ∈ range 0, ∑ i ∈ range m, f (i + m * j)
  | zero => simp
  --> h : ∑ i ∈ range (m * n), f i = ∑ j ∈ range n, ∑ i ∈ range m, f (i + m * j)
  --> ⊢ ∑ i ∈ range (m * (n + 1)), f i = ∑ j ∈ range (n + 1), ∑ i ∈ range m, f (i + m * j)
  | succ n h => simp only [Nat.mul_succ, sum_range_add _ _ m, sum_range_succ, h]; /-> ⊢ ∑ j ∈ range n, ∑ i ∈ range m, f (i + m * j) + ∑ x ∈ range m, f (m * n + x) = ∑ j ∈ range n, ∑ i ∈ range m, f (i + m * j) + ∑ i ∈ range m, f (i + m * n) -/ simp only [add_comm]

theorem digit_lt {m n : ℕ} (h : a < m) (k : b < n) : a + m * b < m * n := by nlinarith

theorem digit {m : ℕ} (h : a < m) : (∀ b, (a + m * b) % m = a) ∧ ∀ b, (a + m * b) / m = b := by
  simp [Nat.mod_eq_of_lt h, Nat.add_mul_div_left _ _ (Nat.zero_lt_of_lt h), h]

end Cb.Lay

namespace Numerics.layRag
open Finset
variable {n g h r : ℕ} {size : ℕ → ℕ} (R : layRag n size)

theorem succ (g) : R.pos (g + 1) = R.pos g + size g := R.pos_eq _

theorem mono : Monotone R.pos := monotone_nat_of_le_succ (by simp [succ])

theorem lt (k : g < h) (l : r < size g) : R.pos g + r < R.pos h := by have := R.mono k; rw [succ] at this; /-> this : R.pos g + size g ≤ R.pos h -/ omega

theorem le_iff (l : r < size g) : R.pos h ≤ R.pos g + r ↔ h ≤ g := by have := R.mono (a := h) (b := g); have := (R.lt (h := h) · l); /-> this✝ : h ≤ g → R.pos h ≤ R.pos g;  this : g < h → R.pos g + r < R.pos h -/ omega

theorem searched (i g m) : g ≤ R.search i g m ∧ R.search i g m ≤ g + m ∧ ∀ h, g < h → h ≤ g + m → (R.pos h ≤ i ↔ h ≤ R.search i g m) := by
  induction m using Nat.strong_induction_on generalizing g with | _ m H => ?_
  --> H : ∀ m_1 < m, ∀ (g : ℕ), g ≤ R.search i g m_1 ∧ R.search i g m_1 ≤ g + m_1 ∧ ∀ (h : ℕ), g < h → h ≤ g + m_1 → (R.pos h ≤ i ↔ h ≤ R.search i g m_1)
  rw [search_eq]; split_ifs; /-> h✝ : m = 0  ⊢ g ≤ g ∧ g ≤ g + m ∧ ∀ (h : ℕ), g < h → h ≤ g + m → (R.pos h ≤ i ↔ h ≤ g) -/ exact ⟨by omega, by omega, by omega⟩
  --> h✝¹ : ¬m = 0;  h✝ : i < R.pos (g + m / 2 + 1)
  --> ⊢ g ≤ R.search i g (m / 2) ∧ R.search i g (m / 2) ≤ g + m ∧ ∀ (h : ℕ), g < h → h ≤ g + m → (R.pos h ≤ i ↔ h ≤ R.search i g (m / 2))
  on_goal 1 => obtain ⟨a, b, c⟩ := H (m / 2) (by omega) g
  on_goal 2 => obtain ⟨a, b, c⟩ := H ((m - 1) / 2) (by omega) (g + m / 2 + 1)
  --> a : g ≤ R.search i g (m / 2);  b : R.search i g (m / 2) ≤ g + m / 2
  --> c : ∀ (h : ℕ), g < h → h ≤ g + m / 2 → (R.pos h ≤ i ↔ h ≤ R.search i g (m / 2))
  all_goals exact ⟨by omega, by omega, fun h => by have := c h; have := @mono _ _ R h (g + m / 2 + 1); have := @mono _ _ R (g + m / 2 + 1) h; omega⟩

theorem found (k : g < n) (l : r < size g) : R.find (R.pos g + r) = g := by
  have H (h) := R.le_iff (h := h) l; generalize _ + r = i at H; have := H g; have := H (g + 1)
  --> i : ℕ;  H : ∀ (h : ℕ), R.pos h ≤ i ↔ h ≤ g;  this✝ : R.pos g ≤ i ↔ g ≤ g
  --> this : R.pos (g + 1) ≤ i ↔ g + 1 ≤ g  ⊢ R.find i = g
  have a : R.page (i / 128) ≤ g ∧ g ≤ R.page (i / 128 + 1) := by
    simp only [page_eq, last_eq]; obtain ⟨-, a, b⟩ := R.searched (128 * (i / 128)) 0 n; have := b (g + 1); have := (R.searched (128 * (i / 128 + 1)) 0 n).2.2 g; omega
  simp only [find_eq, ← not_le, H]; generalize R.page (_ + 1) = q, R.page (_ / _) = p at *
  --> q p : ℕ;  a : p ≤ g ∧ g ≤ q  ⊢ (if ¬p + 1 ≤ g then p else R.search i p (q - p)) = g
  obtain ⟨b, c, d⟩ := R.searched i p (q - p); have := d g; have := d (g + 1); /-> b : p ≤ R.search i p (q - p);  c : R.search i p (q - p) ≤ p + (q - p);  d : ∀ (h : ℕ), p < h → h ≤ p + (q - p) → (R.pos h ≤ i ↔ h ≤ R.search i p (q - p));  this✝ : p < g → g ≤ p + (q - p) → (R.pos g ≤ i ↔ g ≤ R.search i p (q - p));  this : p < g + 1 → g + 1 ≤ p + (q - p) → (R.pos (g + 1) ≤ i ↔ g + 1 ≤ R.search i p (q - p)) -/ split <;> omega

theorem sum {M : Type} [AddCommMonoid M] (f : ℕ → M) (g m) :
    ∑ i ∈ range (R.pos (g + m) - R.pos g), f i = ∑ j ∈ range m, ∑ r ∈ range (size (g + j)), f (R.pos (g + j) - R.pos g + r) := by
  induction m with
  --> ⊢ ∑ i ∈ range (R.pos (g + 0) - R.pos g), f i = ∑ j ∈ range 0, …
  | zero => simp
  --> h : ∑ i ∈ range (R.pos (g + m) - R.pos g), f i = ∑ j ∈ range m, ∑ r ∈ range (size (g + j)), f (R.pos (g + j) - R.pos g + r)
  --> ⊢ ∑ i ∈ range (R.pos (g + (m + 1)) - R.pos g), f i = ∑ j ∈ range (m + 1), …
  | succ m h => rw [sum_range_succ, ← h, ← sum_range_add, ← add_assoc, succ, Nat.sub_add_comm (R.mono (by simp))]

theorem split {i m} (h : R.pos g + i < R.pos (g + m)) : ∃ j < m, ∃ r < size (g + j), R.pos g + i = R.pos (g + j) + r := by
  induction m with
  --> h : R.pos g + i < R.pos (g + 0)  ⊢ ∃ j < 0, ∃ r < size (g + j), R.pos g + i = R.pos (g + j) + r
  | zero => simp at h
  | succ m k =>
    --> k : R.pos g + i < R.pos (g + m) → ∃ j < m, ∃ r < size (g + j), R.pos g + i = R.pos (g + j) + r
    --> h : R.pos g + i < R.pos (g + (m + 1))
    --> ⊢ ∃ j < m + 1, ∃ r < size (g + j), R.pos g + i = R.pos (g + j) + r
    by_cases l : R.pos g + i < R.pos (g + m)
    --> l : R.pos g + i < R.pos (g + m)
    · exact (k l).imp fun j h => ⟨by omega, h.2⟩
    --> l : ¬R.pos g + i < R.pos (g + m)
    · rw [← add_assoc, succ] at h; /-> h : R.pos g + i < R.pos (g + m) + size (g + m) -/ exact ⟨m, by omega, R.pos g + i - R.pos (g + m), by omega⟩

end Numerics.layRag
end
end

section -- Prb.Defs
noncomputable section
namespace Cb.Prb
open Chance

def xi (d : Draw) (j : ℕ) : ℝ := Numerics.prbU d j - 3069

theorem prbU_le (d j) : Numerics.prbU d j ≤ 6138 := by simp only [Numerics.prbU]; /-> ⊢ randint d j 1152921504606846976 % 1024 + randint d j 1152921504606846976 / 1024 % 1024 + randint d j 1152921504606846976 / 1048576 % 1024 + randint d j 1152921504606846976 / 1073741824 % 1024 + randint d j 1152921504606846976 / 1099511627776 % 1024 + randint d j 1152921504606846976 / 1125899906842624 % 1024 ≤ 6138 -/ omega

theorem abs_xi_le (d j) : |xi d j| ≤ 3069 := by
  have := prbU_le d j
  --> this : Numerics.prbU d j ≤ 6138
  rify at this; simp [xi, abs_le]; /-> this : ↑(Numerics.prbU d j) ≤ 6138  ⊢ ↑(Numerics.prbU d j) ≤ 3069 + 3069 -/ linarith

end Cb.Prb
end
end

section -- Tre.Tape
/-! Fixed point, the map of a tape, and the probe vector of one sector. -/

noncomputable section
namespace Cb.Tre
set_option maxHeartbeats 200000
open Numerics Finset Chance Real
open Cb.Gen (sm cle ceq)

def off (x : ℕ) : ℝ := x / 2 ^ 60 - 1

def Good (n : ℕ) (x : ℕ → ℕ) : Prop := ∀ i < n, 0 < x i ∧ x i ≤ 2 ^ 61

/-- The table `x'` holds `x`. -/
def Fix (n : ℕ) (x' : ℕ → ℕ) (x : ℕ → ℝ) (B : ℝ → ℝ) : Prop := (∀ i < n, x' i ≤ 2 ^ 61) ∧ Apx (range n) (fun i => off (x' i)) x B

variable {e u s t l n a b : ℕ} {X : ℕ → ℕ} {x : ℕ → ℝ} {B : ℝ → ℝ} {d : Draw}

theorem bad_iff : ∑ i ∈ range n, treBad (X i) = 0 ↔ Good n X := by simp only [sum_eq_zero_iff, mem_range, treBad, one_ne_zero.symm.ite_eq_left_iff]; /-> ⊢ (∀ i < n, 0 < X i ∧ X i ≤ 2305843009213693952) ↔ Good n X -/ rfl

theorem layer (L : treLayer t l X) (h : L.bad = 0) : Good (treN t) L.out ∧ ∀ q, L.out q = treStep (treDesc (treAt t + treN t * l + q)) X :=
  ⟨bad_iff.1 (L.bad_eq ▸ h), L.at_eq ▸ L.out_eq⟩

theorem flip_spec (h : a ≤ 2 ^ 61) (w) : treFlip w a ≤ 2 ^ 61 ∧ off (treFlip w a) = (-1) ^ w * off a := by
  rw [neg_one_pow_eq_pow_mod_two, treFlip]; norm_num at h
  --> h : a ≤ 2305843009213693952
  --> ⊢ ((if w % 2 = 0 then a else 18446744073709551615 - a) % 4611686018427387904 + w % 2 * 2305843009213693953) % 4611686018427387904 ≤ 2 ^ 61 ∧ off (((if w % 2 = 0 then a else 18446744073709551615 - a) % 4611686018427387904 + w % 2 * 2305843009213693953) % 4611686018427387904) = (-1) ^ (w % 2) * off a
  obtain k | k := w.mod_two_eq_zero_or_one <;> simp only [k, if_true, one_ne_zero, if_false]
  --> k : w % 2 = 0
  --> ⊢ (a % 4611686018427387904 + 0 * 2305843009213693953) % 4611686018427387904 ≤ 2 ^ 61 ∧ off ((a % 4611686018427387904 + 0 * 2305843009213693953) % 4611686018427387904) = (-1) ^ 0 * off a
  · rw [show _ % _ = a by omega]; /-> ⊢ a ≤ 2 ^ 61 ∧ off a = (-1) ^ 0 * off a -/ simp [h]
  --> k : w % 2 = 1
  --> ⊢ ((18446744073709551615 - a) % 4611686018427387904 + 1 * 2305843009213693953) % 4611686018427387904 ≤ 2 ^ 61 ∧ off (((18446744073709551615 - a) % 4611686018427387904 + 1 * 2305843009213693953) % 4611686018427387904) = (-1) ^ 1 * off a
  · rw [show _ % _ = 2305843009213693952 - a by omega]; simp [h, off]; /-> ⊢ (2305843009213693952 - ↑a) / 2 ^ 60 - 1 = 1 - ↑a / 2 ^ 60 -/ ring

theorem mul_spec (h : a ≤ 2 ^ 61) (k : b ≤ 2 ^ 61) : treMul a b ≤ 2 ^ 61 ∧ |off a * off b - off (treMul a b)| ≤ 3e-18 := by
  have H := (Gen.hi_nat (4 * a) (4 * b)).imp cle cle
  --> H : ↑(2 ^ 64 * genHi (4 * a) (4 * b)) ≤ ↑(4 * a * (4 * b)) ∧ ↑(4 * a * (4 * b)) ≤ ↑(2 ^ 64 * (genHi (4 * a) (4 * b) + 3))
  have p := mul_nonneg (sub_nonneg.2 (cle h)) (sub_nonneg.2 (cle k))
  --> p : 0 ≤ (↑(2 ^ 61) - ↑a) * (↑(2 ^ 61) - ↑b)
  have q := cle (add_le_add (Nat.mul_le_mul_left b h) (Nat.mul_le_mul_left a k))
  --> q : ↑(b * a + a * b) ≤ ↑(b * 2 ^ 61 + a * 2 ^ 61)
  have r := cle (a * b).zero_le
  --> r : ↑0 ≤ ↑(a * b)
  rw [show treMul a b = 2305843009213693952 + genHi (4 * a) (4 * b) - (a + b) from rfl, ← Nat.cast_le (α := ℝ), abs_le]
  --> ⊢ ↑(2305843009213693952 + genHi (4 * a) (4 * b) - (a + b)) ≤ ↑(2 ^ 61) ∧ -3e-18 ≤ off a * off b - off (2305843009213693952 + genHi (4 * a) (4 * b) - (a + b)) ∧ off a * off b - off (2305843009213693952 + genHi (4 * a) (4 * b) - (a + b)) ≤ 3e-18
  generalize genHi _ _ = n at *
  --> n : ℕ;  H : ↑(2 ^ 64 * n) ≤ ↑(4 * a * (4 * b)) ∧ ↑(4 * a * (4 * b)) ≤ ↑(2 ^ 64 * (n + 3))
  --> ⊢ ↑(2305843009213693952 + n - (a + b)) ≤ ↑(2 ^ 61) ∧ -3e-18 ≤ off a * off b - off (2305843009213693952 + n - (a + b)) ∧ off a * off b - off (2305843009213693952 + n - (a + b)) ≤ 3e-18
  obtain l | l := le_total (a + b) (2305843009213693952 + n) <;> have := cle l
  on_goal 2 => rw [Nat.sub_eq_zero_of_le l]
  --> l : a + b ≤ 2305843009213693952 + n;  this : ↑(a + b) ≤ ↑(2305843009213693952 + n)
  all_goals push_cast [off, l] at H p q r this ⊢; and_intros <;> linarith only [H.1, H.2, p, q, r, this]

theorem dot_err {w : ℕ → ℕ} (E : a = 1152921504606846976 + ∑ k ∈ range n, treTerm (w k) (X k) - ∑ k ∈ range n, w k / 16) (p : 0 < a) (h : ∀ k < n, X k ≤ 2 ^ 61) :
    |∑ k ∈ range n, sm (w k) * off (X k) - off a| ≤ 2.61e-18 * n := by
  have T (w) {a} (h : a ≤ 2 ^ 61) : |sm w * off a - (treTerm w a - (w / 16 : ℕ)) / 2 ^ 60| ≤ 2.61e-18 := by
    have H := abs_le.1 (Gen.hi_spec (treFlip w a) w)
    --> H : -1.5 ≤ ↑(genHi (treFlip w a) w) + 1.5 - ↑(treFlip w a) * ↑w / 2 ^ 64 ∧ ↑(genHi (treFlip w a) w) + 1.5 - ↑(treFlip w a) * ↑w / 2 ^ 64 ≤ 1.5
    have p := cle (w.mul_div_le 16)
    --> p : ↑(16 * (w / 16)) ≤ ↑w
    have q := cle (w.lt_mul_div_succ (b := 16) (by simp)).le
    --> q : ↑w ≤ ↑(16 * (w / 16 + 1))
    have r := congr(w * $((flip_spec h w).2))
    --> r : ↑w * off (treFlip w a) = ↑w * ((-1) ^ w * off a)
    rw [show treTerm w a = genHi (treFlip w a) w from rfl, abs_le]
    --> ⊢ -261e-20 ≤ sm w * off a - (↑(genHi (treFlip w a) w) - ↑(w / 16)) / 2 ^ 60 ∧ sm w * off a - (↑(genHi (treFlip w a) w) - ↑(w / 16)) / 2 ^ 60 ≤ 261e-20
    push_cast [off, sm] at p q r ⊢; /-> r : ↑w * (↑(treFlip w a) / 2 ^ 60 - 1) = ↑w * ((-1) ^ w * (↑a / 2 ^ 60 - 1));  p : 16 * ↑(w / 16) ≤ ↑w;  q : ↑w ≤ 16 * (↑(w / 16) + 1)  ⊢ -261e-20 ≤ (-1) ^ w * ↑w / 2 ^ 64 * (↑a / 2 ^ 60 - 1) - … ∧ (-1) ^ w * ↑w / 2 ^ 64 * (↑a / 2 ^ 60 - 1) - … ≤ 261e-20 -/ constructor <;> linarith only [H.1, H.2, p, q, r]
  convert! (abs_sum_le_sum_abs ..).trans (sum_le_sum fun k hk => T (w k) (h k (mem_range.1 hk))) using 1
  --> ⊢ … = |∑ i ∈ range n, (sm (w i) * off (X i) - (↑(treTerm (w i) (X i)) - ↑(w i / 16)) / 2 ^ 60)|
  · rw [sum_sub_distrib, ← sum_div, sum_sub_distrib, E, off, Nat.cast_sub (Nat.lt_of_sub_pos (E ▸ p)).le]; push_cast; congr 2; /-> ⊢ (1152921504606846976 + ∑ x ∈ range n, ↑(treTerm (w x) (X x)) - ∑ x ∈ range n, ↑(w x / 16)) / 2 ^ 60 - 1 = (∑ x ∈ range n, ↑(treTerm (w x) (X x)) - ∑ x ∈ range n, ↑(w x / 16)) / 2 ^ 60 -/ ring
  --> ⊢ 261e-20 * ↑n = ∑ i ∈ range n, 261e-20
  · simp [mul_comm]

def len (b : ℕ) : ℕ := treLen (b % 1048576)

def mat (b a : ℕ) : ℕ → ℝ := treB (b % 1048576 + a)

def lay (t l : ℕ) (x : ℕ → ℝ) (q : ℕ) : ℝ := bd len mat (treRow t l) x (treSrc t l q)

def layT (t l : ℕ) (x : ℕ → ℝ) : ℕ → ℝ := bd len (fun t a b => mat t b a) (treRow t l) fun i => x (treBack t l i)

def lays (t : ℕ) : ℕ → (ℕ → ℝ) → ℕ → ℝ
  | 0, x => x
  | l + 1, x => lay t l (lays t l x)

def laysT (t : ℕ) : ℕ → (ℕ → ℝ) → ℕ → ℝ
  | 0, x => x
  | l + 1, x => laysT t l (layT t l x)

def run (t : ℕ) := lays t (treDepth t)

def runT (t : ℕ) := laysT t (treDepth t)

theorem exp_small {c : ℝ} (h : c ≤ 2.5e-6 := by norm_num) : exp c ^ 2 ≤ 1.0000051 ∧ exp c ≤ 1.001 := by
  grw [h, exp_bound_div_one_sub_of_interval] <;> norm_num

theorem eps_nonneg : 0 ≤ treEps t := by unfold treEps; /-> ⊢ 0 ≤ 27e-19 * ∑ l ∈ range (treDepth t), √↑(∑ q ∈ range (treN t), (treDesc (treAt t + treN t * l + q) % 128) ^ 2) -/ positivity

def wt (e u s i : ℕ) : ℝ := treWt e u s (treClass e s i) / 1152921504606846976

def zeta (e s : ℕ) (d : Draw) (i : ℕ) : ℝ := treZ e s d i - 3069

theorem zeta_eq (n) : zeta e s d n = if treSize e s = 1 then 1 else Prb.xi d n := by
  unfold zeta treZ; /-> ⊢ ↑(if treSize e s = 1 then 3070 else prbU d n) - 3069 = if treSize e s = 1 then 1 else Prb.xi d n -/ split_ifs <;> norm_num [Prb.xi]

theorem abs_zeta_le (n) : |zeta e s d n| ≤ 3069 := by rw [zeta_eq]; /-> ⊢ |if treSize e s = 1 then 1 else Prb.xi d n| ≤ 3069 -/ split <;> simp [Prb.abs_xi_le]

/-- `x` has the weighted random vectors. -/
def Drawn (e u : ℕ) (d : Draw) (x : ℕ → ℕ → ℝ) : Prop := ∀ s < 4, x s = fun i => wt e u s i * zeta e s (part d s) i

theorem start_fix (R : treSector e u s d) (ok : R.bad = 0) {x} (D : Drawn e u d x) (hs : s < 4) : Fix (treSize e s) R.y (x s) fun _ => treNorm e u s := by
  simp only [R.bad_eq, Nat.add_eq_zero_iff, bad_iff, one_ne_zero.symm.ite_eq_left_iff] at ok
  --> ok : (∑ tl ∈ range (treDepth (7 * e + s) + 1), ∑ tq ∈ range R.n, treBad (R.x tl tq) = 0 ∧ Good (treSize e s) R.y) ∧ √↑(∑ tq ∈ range (treSize e s), treSquare (R.y tq)) / 1048576 ≤ treNorm e u s
  have this (i) : wt e u s i * zeta e s (part d s) i = off (R.y i) ∨ R.y i = 0 := by
    refine or_iff_not_imp_right.2 fun h => ?_
    --> h : ¬R.y i = 0  ⊢ wt e u s i * zeta e s (part d s) i = off (R.y i)
    rw [R.y_eq, treStart] at h ⊢
    --> h : ¬1152921504606846976 + treWt e u s (treClass e s i) * (treZ e s (part d s) i - 3069) - treWt e u s (treClass e s i) * (3069 - treZ e s (part d s) i) = 0
    --> ⊢ wt e u s i * zeta e s (part d s) i = off (1152921504606846976 + treWt e u s (treClass e s i) * (treZ e s (part d s) i - 3069) - treWt e u s (treClass e s i) * (3069 - treZ e s (part d s) i))
    rw [off, Nat.cast_sub (Nat.lt_of_sub_ne_zero h).le]; push_cast [wt, zeta]
    --> ⊢ ↑(treWt e u s (treClass e s i)) / 1152921504606846976 * (↑(treZ e s (part d s) i) - 3069) = (1152921504606846976 + ↑(treWt e u s (treClass e s i)) * ↑(treZ e s (part d s) i - 3069) - ↑(treWt e u s (treClass e s i)) * ↑(3069 - treZ e s (part d s) i)) / 2 ^ 60 - 1
    obtain h | h := le_total (treZ e s (part d s) i) 3069 <;> rw [Nat.sub_eq_zero_of_le h, Nat.cast_sub h] <;> push_cast <;> ring
  have Y (i) (h : i ∈ range (treSize e s)) := (this i).resolve_right (ok.1.2 i (mem_range.1 h)).1.ne'
  --> Y : ∀ i ∈ range (treSize e s), wt e u s i * zeta e s (part d s) i = off (R.y i)
  refine ⟨(ok.1.2 · · |>.2), le_trans ?_ ok.2, by simp +contextual only [nrm, D s hs, Y]; /-> ⊢ √(∑ x ∈ range (treSize e s), (off (R.y x) - off (R.y x)) ^ 2) ≤ treNorm e u s - treNorm e u s -/ simp⟩
  --> ⊢ nrm (range (treSize e s)) (x s) ≤ √↑(∑ tq ∈ range (treSize e s), treSquare (R.y tq)) / 1048576
  simp +contextual only [nrm, D s hs, Y, treSquare, Nat.cast_sum, Nat.cast_pow, div_eq_inv_mul]
  --> ⊢ √(∑ x ∈ range (treSize e s), off (R.y x) ^ 2) ≤ 1048576⁻¹ * √(∑ x ∈ range (treSize e s), ↑((max (R.y x) 1152921504606846976 - min (R.y x) 1152921504606846976) / 1099511627776 + 1) ^ 2)
  refine nrm_mono _ (by simp) fun i _ => ?_
  --> i : ℕ;  x✝ : i ∈ range (treSize e s)
  --> ⊢ |off (R.y i)| ≤ 1048576⁻¹ * |↑((max (R.y i) 1152921504606846976 - min (R.y i) 1152921504606846976) / 1099511627776 + 1)|
  generalize h : _ / _ + 1 = k
  --> k : ℕ
  --> h : (max (R.y i) 1152921504606846976 - min (R.y i) 1152921504606846976) / 1099511627776 + 1 = k
  --> ⊢ |off (R.y i)| ≤ 1048576⁻¹ * |↑k|
  have : R.y i ≤ 2 ^ 60 + 2 ^ 40 * k ∧ 2 ^ 60 ≤ R.y i + 2 ^ 40 * k := by clear * - h; omega
  rify at this
  --> this : ↑(R.y i) ≤ 2 ^ 60 + 2 ^ 40 * ↑k ∧ 2 ^ 60 ≤ ↑(R.y i) + 2 ^ 40 * ↑k
  rw [Nat.abs_cast, off, abs_le]; /-> ⊢ -(1048576⁻¹ * ↑k) ≤ ↑(R.y i) / 2 ^ 60 - 1 ∧ ↑(R.y i) / 2 ^ 60 - 1 ≤ 1048576⁻¹ * ↑k -/ constructor <;> linarith only [this.1, this.2]

abbrev leaf (e : ℕ) (g : ℕ → ℕ → ℕ) (s : ℕ) : Fam ℕ := ⟨range (treSize e s), g s, (· s)⟩

def lin (e s : ℕ) (x : ℕ → ℝ) (i : ℕ) : ℝ := (if s < 4 then run else runT) (7 * e + s) x (trePos e s i)

abbrev raw (e s : ℕ) : Fam ℕ := ⟨range (genN (5 * e + s)), 0, fun x => lin e s (x s)⟩

variable (F : _root_.Tre.Num.facts) (he : e < engCount)
include F he

section
variable (hs : s < 7)
include hs

theorem cell {q} (ht : t = 7 * e + s) (hl : l < treDepth t) (hq : q < treN t) : let r := treRow t l q; let j := treSrc t l q; let w := treDesc (treAt t + treN t * l + q)
    (r % 64 < len (r / 64) ∧ r % 64 ≤ q ∧ q - r % 64 + len (r / 64) ≤ treN t ∧ ∀ k < len (r / 64), treRow t l (q - r % 64 + k) = 64 * (r / 64) + k)
    ∧ treHead r < treRows ∧ j < treN t ∧ treBack t l j = q ∧ treCls t (l + 1) q = treCls t l j ∧ w % 128 = len (treRow t l j / 64)
    ∧ w / 128 % 1048576 = treHead (treRow t l j) + treRow t l j % 64 ∧ w / 4294967296 = j - treRow t l j % 64 := by
  subst ht; /-> hl : l < treDepth (7 * e + s);  hq : q < treN (7 * e + s)  ⊢ (long) -/ exact zero_ne_one.ite_eq_left_iff.1 (((fact% F treCells) e he s hs).2 l hl q hq)

theorem iso_lay (ht : t = 7 * e + s) (hl : l < treDepth t) : Iso (range (treN t)) 1e-8 (treCls t l) (treCls t (l + 1)) (lay t l) (layT t l) := by
  have H {q} := cell F he hs ht hl (q := q)
  refine ((iso_bd (· / 1048576) len (treRow t l) mat (fun _ h => (H h).1) fun q h => ?_).comp (iso_perm (p := treSrc t l) (q := treBack t l) fun q h => ?_)).mono (add_zero _).le
  --> q : ℕ;  h : q < treN t
  --> ⊢ len (treRow t l q / 64) ≤ 64 ∧ Gram (len (treRow t l q / 64)) (mat (treRow t l q / 64)) ∧ Gram (len (treRow t l q / 64)) fun a b => mat (treRow t l q / 64) b a
  · obtain ⟨a, -, -, b⟩ := (fact% F treBlocks) _ (H h).2.1
    --> a : treLen (treHead (treRow t l q)) ≤ 64
    --> b : ∀ h < 2, ∑ a ∈ range (treLen (treHead (treRow t l q))), ∑ b ∈ range (treLen (treHead (treRow t l q))), ((∑ k ∈ range (treLen (treHead (treRow t l q))), if h = 0 then treB (treHead (treRow t l q) + a) k * treB (treHead (treRow t l q) + b) k else treB (treHead (treRow t l q) + k) a * treB (treHead (treRow t l q) + k) b) - if a = b then 1 else 0) ^ 2 ≤ 1e-16
    exact ⟨a, (b 1 one_lt_two).trans (by norm_num), (b 0 two_pos).trans (by norm_num)⟩
  --> q : ℕ;  h : q ∈ range (treN t)
  --> ⊢ treSrc t l q ∈ range (treN t) ∧ treBack t l (treSrc t l q) = q ∧ treCls t (l + 1) q = treRow t l (treSrc t l q) / 64 / 1048576
  obtain ⟨-, -, a, b, c, -⟩ := H (mem_range.1 h)
  --> a : treSrc t l q < treN t;  b : treBack t l (treSrc t l q) = q
  --> c : treCls t (l + 1) q = treCls t l (treSrc t l q)
  exact ⟨mem_range.2 a, b, c⟩

theorem iso_run : Iso (range (treN (7 * e + s))) 5e-7 (treCls (7 * e + s) 0) (treCls (7 * e + s) (treDepth (7 * e + s))) (run (7 * e + s)) (runT (7 * e + s)) := by
  have L := ((fact% F treCells) e he s hs).1
  --> L : treDepth (7 * e + s) ≤ 32
  generalize ht : 7 * e + s = t at L ⊢
  --> t : ℕ;  ht : 7 * e + s = t;  L : treDepth t ≤ 32
  --> ⊢ Iso (range (treN t)) 5e-7 (treCls t 0) (treCls t (treDepth t)) (run t) (runT t)
  have (l) (hl : l ≤ treDepth t) : Iso (range (treN t)) (l * 1e-8) (treCls t 0) (treCls t l) (lays t l) (laysT t l) := by
    induction l with
    --> hl : 0 ≤ treDepth t
    --> ⊢ Iso (range (treN t)) (↑0 * 1e-8) (treCls t 0) (treCls t 0) (lays t 0) (laysT t 0)
    | zero => exact (iso_perm (p := id) (q := id) (by simp)).mono (by simp)
    --> ih : l ≤ treDepth t → Iso (range (treN t)) (↑l * 1e-8) (treCls t 0) (treCls t l) (lays t l) (laysT t l)
    --> hl : l + 1 ≤ treDepth t
    --> ⊢ Iso (range (treN t)) (↑(l + 1) * 1e-8) (treCls t 0) (treCls t (l + 1)) (lays t (l + 1)) (laysT t (l + 1))
    | succ l ih => push_cast [add_one_mul]; /-> ⊢ Iso (range (treN t)) (↑l * 1e-8 + 1e-8) (treCls t 0) (treCls t (l + 1)) (lays t (l + 1)) (laysT t (l + 1)) -/ exact (ih (by omega)).comp (iso_lay F he hs ht.symm hl)
  exact (this _ le_rfl).mono (by grw [L]; /-> ⊢ ↑32 * 1e-8 ≤ 5e-7 -/ norm_num)

theorem step_err {q} (ht : t = 7 * e + s) (hl : l < treDepth t) (hq : q < treN t) (h : ∀ i < treN t, X i ≤ 2 ^ 61) (E : a = treStep (treDesc (treAt t + treN t * l + q)) X) (p : 0 < a) :
    |lay t l (fun i => off (X i)) q - off a| ≤ 2.61e-18 * |((treDesc (treAt t + treN t * l + q) % 128 : ℕ) : ℝ)| := by
  obtain ⟨-, -, j, -, -, w1, w2, w3⟩ := cell F he hs ht hl hq
  --> j : treSrc t l q < treN t
  --> w1 : treDesc (treAt t + treN t * l + q) % 128 = len (treRow t l (treSrc t l q) / 64)
  --> w2 : treDesc (treAt t + treN t * l + q) / 128 % 1048576 = treHead (treRow t l (treSrc t l q)) + treRow t l (treSrc t l q) % 64
  --> w3 : treDesc (treAt t + treN t * l + q) / 4294967296 = treSrc t l q - treRow t l (treSrc t l q) % 64
  obtain ⟨⟨o, -, n, -⟩, r, -⟩ := cell F he hs ht hl j
  --> o : treRow t l (treSrc t l q) % 64 < len (treRow t l (treSrc t l q) / 64)
  --> n : treSrc t l q - treRow t l (treSrc t l q) % 64 + len (treRow t l (treSrc t l q) / 64) ≤ treN t
  --> r : treHead (treRow t l (treSrc t l q)) < treRows
  obtain ⟨L, -, S, -⟩ := (fact% F treBlocks) _ r
  --> L : treLen (treHead (treRow t l (treSrc t l q))) ≤ 64
  --> S : ∀ a < treLen (treHead (treRow t l (treSrc t l q))), treHead (treRow t l (treSrc t l q)) + a < treRows ∧ treShape (treHead (treRow t l (treSrc t l q)) + a) 0 = a
  rw [treStep, w1, w2, w3, ((fact% F treBlocks) _ (S _ o).1).2.1, (S _ o).2, Nat.add_sub_cancel] at E
  --> E : a = 1152921504606846976 + ∑ tk ∈ range (len (treRow t l (treSrc t l q) / 64)), treTerm (treW (treHead (treRow t l (treSrc t l q)) + treRow t l (treSrc t l q) % 64) tk) (X (treSrc t l q - treRow t l (treSrc t l q) % 64 + tk)) - ∑ k ∈ range (treLen (treHead (treRow t l (treSrc t l q)))), treW (treHead (treRow t l (treSrc t l q)) + treRow t l (treSrc t l q) % 64) k / 16
  have B (r k) : treB r k = sm (treW r k) := by norm_num [eqn% treB, sm, ← neg_one_pow_eq_pow_mod_two]
  simp only [lay, bd, mat, B]
  --> ⊢ |∑ x ∈ range (len (treRow t l (treSrc t l q) / 64)), sm (treW (treRow t l (treSrc t l q) / 64 % 1048576 + treRow t l (treSrc t l q) % 64) x) * off (X (treSrc t l q - treRow t l (treSrc t l q) % 64 + x)) - off a| ≤ …
  apply (dot_err E p fun k hk => h _ (n.trans' (Nat.add_lt_add_left hk _))).trans
  --> ⊢ 261e-20 * ↑(len (treRow t l (treSrc t l q) / 64)) ≤ 261e-20 * |↑(treDesc (treAt t + treN t * l + q) % 128)|
  rw [w1, Nat.abs_cast]

theorem run_fix (ht : t = 7 * e + s) (X : ℕ → ℕ → ℕ) (h : Fix (treN t) (X 0) x B)
    (E : ∀ l < treDepth t, Good (treN t) (X (l + 1)) ∧ ∀ q, X (l + 1) q = treStep (treDesc (treAt t + treN t * l + q)) (X l)) :
    Fix (treN t) (X (treDepth t)) (run t x) fun z => 1.001 * B z + z * treEps t := by
  have (l) (hl : l ≤ treDepth t) : Fix (treN t) (X l) (lays t l x) fun z => exp (l * 1e-8) * (B z + z * 2.61e-18 * ∑ k ∈ range l, nrm (range (treN t)) fun q => (treDesc (treAt t + treN t * k + q) % 128 : ℕ)) := by
    induction l with
    --> hl : 0 ≤ treDepth t
    --> ⊢ Fix (treN t) (X 0) (lays t 0 x) fun z => rexp (↑0 * 1e-8) * (B z + z * 261e-20 * ∑ k ∈ range 0, …)
    | zero => simpa [lays] using h
    | succ l ih =>
      --> ih : l ≤ treDepth t → Fix (treN t) (X l) (lays t l x) fun z => rexp (↑l * 1e-8) * (B z + z * 261e-20 * ∑ k ∈ range l, nrm (range (treN t)) fun q => ↑(treDesc (treAt t + treN t * k + q) % 128))
      --> hl : l + 1 ≤ treDepth t
      --> ⊢ Fix (treN t) (X (l + 1)) (lays t (l + 1) x) fun z => rexp (↑(l + 1) * 1e-8) * (B z + z * 261e-20 * ∑ k ∈ range (l + 1), …)
      obtain ⟨b, A⟩ := ih (by omega)
      --> b : ∀ i < treN t, X l i ≤ 2 ^ 61
      --> A : Apx (range (treN t)) (fun i => off (X l i)) (lays t l x) fun z => rexp (↑l * 1e-8) * (B z + z * 261e-20 * ∑ k ∈ range l, nrm (range (treN t)) fun q => ↑(treDesc (treAt t + treN t * k + q) % 128))
      obtain ⟨g, E⟩ := E l hl
      --> g : Good (treN t) (X (l + 1))
      --> E : ∀ (q : ℕ), X (l + 1) q = treStep (treDesc (treAt t + treN t * l + q)) (X l)
      obtain ⟨p, q⟩ := (A.iso (iso_lay F he hs ht hl)).near (nrm_mono _ (by norm_num) fun q hq => step_err F he hs ht hl (mem_range.1 hq) b (E q) (g q (mem_range.1 hq)).1)
      --> p : nrm (range (treN t)) (lay t l (lays t l x)) ≤ (fun z => rexp 1e-8 * (rexp (↑l * 1e-8) * (B z + z * 261e-20 * ∑ k ∈ range l, nrm (range (treN t)) fun q => ↑(treDesc (treAt t + treN t * k + q) % 128))) + z * (261e-20 * nrm (range (treN t)) fun q => ↑(treDesc (treAt t + treN t * l + q) % 128))) 0
      refine ⟨(g · · |>.2), p.trans_eq ?_, q.trans ?_⟩
      on_goal 2 => have := le_mul_of_one_le_left (sqrt_nonneg (∑ q ∈ range (treN t), ((treDesc (treAt t + treN t * l + q) % 128 : ℕ) : ℝ) ^ 2)) (one_le_exp (x := l * 1e-8 + 1e-8) (by positivity)); rw [exp_add] at this
      --> ⊢ (fun z => rexp 1e-8 * (rexp (↑l * 1e-8) * (B z + z * 261e-20 * ∑ k ∈ range l, …)) + z * (261e-20 * nrm (range (treN t)) fun q => ↑(treDesc (treAt t + treN t * l + q) % 128))) 0 = (fun z => rexp (↑(l + 1) * 1e-8) * (B z + z * 261e-20 * ∑ k ∈ range (l + 1), nrm (range (treN t)) fun q => ↑(treDesc (treAt t + treN t * k + q) % 128))) 0
      all_goals push_cast [add_one_mul, exp_add, sum_range_succ, nrm]
      exacts [by ring, by linarith only [this]]
  obtain ⟨b, p, q⟩ := this _ le_rfl
  --> b : ∀ i < treN t, X (treDepth t) i ≤ 2 ^ 61
  --> p : nrm (range (treN t)) (lays t (treDepth t) x) ≤ (fun z => rexp (↑(treDepth t) * 1e-8) * (B z + z * 261e-20 * ∑ k ∈ range (treDepth t), nrm (range (treN t)) fun q => ↑(treDesc (treAt t + treN t * k + q) % 128))) 0
  have S := (exp_small (c := treDepth t * 1e-8) (by grw [ht, ((fact% F treCells) e he s hs).1]; norm_num)).2
  --> S : rexp (↑(treDepth t) * 1e-8) ≤ 1.001
  have M {x} := mul_le_mul_of_nonneg_right (a := x) S
  --> M : ∀ {x : ℝ}, 0 ≤ x → rexp (↑(treDepth t) * 1e-8) * x ≤ 1.001 * x
  have := @eps_nonneg t
  --> this : 0 ≤ treEps t
  simp only [treEps, run, Nat.cast_sum, Nat.cast_pow] at this ⊢
  --> this : 0 ≤ 27e-19 * ∑ x ∈ range (treDepth t), √(∑ x_1 ∈ range (treN t), ↑(treDesc (treAt t + treN t * x + x_1) % 128) ^ 2)
  --> ⊢ Fix (treN t) (X (treDepth t)) (lays t (treDepth t) x) fun z => 1.001 * B z + z * (27e-19 * ∑ x ∈ range (treDepth t), √(∑ x_1 ∈ range (treN t), ↑(treDesc (treAt t + treN t * x + x_1) % 128) ^ 2))
  exact ⟨b, by linarith only [p, M ((sqrt_nonneg _).trans h.2.1)], by linarith only [q, M ((sqrt_nonneg _).trans h.2.2), M this, this]⟩
end

variable (hs : s < 5)
include hs

theorem inj_size : Inj (range (treN (7 * e + s))) (range (treSize e s)) id := .of id fun _ h => ⟨range_mono ((fact% F treSectors) e he s hs).1 h, rfl⟩

theorem inj_pos : Inj (range (genN (5 * e + s))) (range (treN (7 * e + s))) (trePos e s) :=
  .of (treRaw e s) (by simpa only [mem_range] using ((fact% F treSectors) e he s hs).2.2)

theorem iso_lin : ∃ R, Iso (range (treN (7 * e + s))) 5e-7 0 0 ((if s < 4 then run else runT) (7 * e + s)) R := by
  have := (iso_run F he (s := s) (by omega)).flat
  --> this : Iso (range (treN (7 * e + s))) 5e-7 0 0 (run (7 * e + s)) (runT (7 * e + s))
  split; /-> h✝ : s < 4  ⊢ ∃ R, Iso (range (treN (7 * e + s))) 5e-7 0 0 (run (7 * e + s)) R -/ exacts [⟨_, this⟩, ⟨_, this.symm⟩]

theorem rep_raw : Rep 5e-7 (leaf e 0 s) (raw e s) :=
  have ⟨_, I⟩ := iso_lin F he hs
  (((Inj.rep (A := leaf e 0 s) (inj_size F he hs) (by simp)).trans (I.rep (· s))).trans (Inj.rep (B := raw e s) (inj_pos F he hs) fun _ _ => ⟨rfl, fun _ => rfl⟩)).mono

theorem lin_le {a} (h : nrm (range (treSize e s)) x ≤ a) : nrm (range (genN (5 * e + s))) (lin e s x) ≤ 1.001 * a :=
  have ⟨_, I⟩ := iso_lin F he hs
  ((inj_pos F he hs).le _).trans ((I.le (((inj_size F he hs).le x).trans h)).trans (mul_le_mul_of_nonneg_right (exp_small).2 ((sqrt_nonneg _).trans h)))

theorem sector_apx (h : s < 4) (R : treSector e u s d) (ok : R.bad = 0) {x} (D : Drawn e u d x) :
    Apx (range (genN (5 * e + s))) (fun i => off (min (2 ^ 61) (R.x (treDepth (7 * e + s)) (trePos e s i)))) (lin e s (x s)) fun z => 1.001 * treNorm e u s + z * treEps (7 * e + s) := by
  obtain ⟨b, A⟩ := start_fix R ok D h
  --> b : ∀ i < treSize e s, R.y i ≤ 2 ^ 61
  --> A : Apx (range (treSize e s)) (fun i => off (R.y i)) (x s) fun x => treNorm e u s
  rw [← show R.x 0 = R.y from funext (R.x_eq 0)] at b A
  --> b : ∀ i < treSize e s, R.x 0 i ≤ 2 ^ 61
  --> A : Apx (range (treSize e s)) (fun i => off (R.x 0 i)) (x s) fun x => treNorm e u s
  simp only [R.bad_eq, R.n_eq, Nat.add_eq_zero_iff] at ok
  --> ok : (∑ x ∈ range (treDepth (7 * e + s) + 1), ∑ x_1 ∈ range (treN (7 * e + s)), treBad (R.x x x_1) = 0 ∧ ∑ tq ∈ range (treSize e s), treBad (R.y tq) = 0) ∧ (if √↑(∑ tq ∈ range (treSize e s), treSquare (R.y tq)) / 1048576 ≤ treNorm e u s then 0 else 1) = 0
  have I := inj_size F he hs
  --> I : Inj (range (treN (7 * e + s))) (range (treSize e s)) id
  obtain ⟨b, A⟩ := run_fix F he (s := s) (by omega) rfl R.x ⟨fun i h => b i (mem_range.1 (I.2 i (mem_range.2 h))), A.comp I⟩ fun l hl =>
    ⟨bad_iff.1 (sum_eq_zero_iff.1 ok.1.1 _ (by simpa)), fun q => by rw [R.x_eq, R.at_eq, R.n_eq]; /-> l : ℕ;  hl : l < treDepth (7 * e + s);  q : ℕ  ⊢ (let tw := treDesc (treAt (7 * e + s) + treN (7 * e + s) * (l + 1 - 1) + q); let tx := fun tp => if l + 1 = 0 then 0 else R.x (l + 1 - 1) tp; if l + 1 = 0 then R.y q else treStep tw tx) = treStep (treDesc (treAt (7 * e + s) + treN (7 * e + s) * l + q)) (R.x l) -/ rfl⟩
  --> b : ∀ i < treN (7 * e + s), R.x (treDepth (7 * e + s)) i ≤ 2 ^ 61
  --> A : Apx (range (treN (7 * e + s))) (fun i => off (R.x (treDepth (7 * e + s)) i)) (run (7 * e + s) fun i => x s i) fun z => 1.001 * treNorm e u s + z * treEps (7 * e + s)
  have M (i) (h : i ∈ range (genN (5 * e + s))) := min_eq_right (b _ (mem_range.1 ((inj_pos F he hs).2 i h)))
  --> M : ∀ i ∈ range (genN (5 * e + s)), min (2 ^ 61) (R.x (treDepth (7 * e + s)) (trePos e s i)) = R.x (treDepth (7 * e + s)) (trePos e s i)
  simpa +contextual only [Apx, nrm, lin, if_pos h, M, id] using A.comp (inj_pos F he hs)

end Cb.Tre
end
end

section -- Tre.Tree
/-! The core as a multilinear form: its norms, and its computed values. -/

noncomputable section
namespace Cb.Tre
set_option maxHeartbeats 200000
open Numerics Finset Chance Real
open Cb.Gen (sm cle)

variable (e : ℕ)

abbrev kid (h s : ℕ) := leaf e (treClass e) (treKid e h s)

abbrev merge (h : ℕ) (A B : Fam ℕ) : Fam ℕ :=
  ⟨range (treN (7 * e + (5 + min h 1))), treCls (7 * e + (5 + min h 1)) (h / 2 * 2), fun x q => A.f x (treFst e h q) * B.f x (treSnd e h q)⟩

abbrev sideA : Fam ℕ := ⟨range (treN (7 * e + 5)), treCls (7 * e + 5) 3, fun x => run (7 * e + 5) ((merge e 0 (kid e 0 0) (kid e 0 1)).f x)⟩

abbrev cols : Fam ℕ := ⟨range (treN (7 * e + 6)), treCls (7 * e + 6) 2, fun x => run (7 * e + 6) ((merge e 1 (kid e 1 0) (kid e 1 1)).f x)⟩

abbrev rows : Fam ℕ := ⟨range (treN (7 * e + 6)), treCls (7 * e + 6) 0, fun x => runT (7 * e + 6) ((merge e 2 (sideA e) (leaf e (treClass e) 4)).f x)⟩

def seg (i : ℕ) := treSeg (e * treM + treSlot (e * treM + i))

def word (i k : ℕ) := treWord (seg e i / 4294967296 + k)

def col (i k : ℕ) := treTo e (seg e i % 4) (treNum (word e i k))

def coef (p : Σ _ : ℕ, ℕ) : ℝ := sm (word e p.1 p.2) * (-1) ^ col e p.1 p.2

abbrev core : Fam (Σ _ : ℕ, ℕ) := ⟨(range (treN (7 * e + 6))).sigma fun i => range (treCnt (seg e i)), fun p => (rows e).g p.1 + (cols e).g (col e p.1 p.2 / 2),
  fun x p => (rows e).f x p.1 * (cols e).f x (col e p.1 p.2 / 2)⟩

abbrev box (g := treClass e) := Fam.pi fun σ : Fin 5 => leaf e g σ

abbrev opens := (range (treSize e 4)).sigma fun w => range (treRange e w 0)

def approx (x : ℕ → ℕ → ℝ) (w : ℕ) : ℝ := ∑ k ∈ range (treRange e w 0),
  run (7 * e + 6) (fun i => ∑ k ∈ range (treCnt (seg e i)), coef e ⟨i, k⟩ * (cols e).f x (col e i k / 2)) (treWhere (treRange e w 2 + k)) * (sideA e).f x (treRange e w 1 + k)

def gain (h c : ℕ) : ℝ := treG (256 * (2 * h + e) + c) / 536870912

def sideB (u h : ℕ) (z : ℝ) : ℝ := 1.001 * (treNorm e u (treKid e h 0) * treNorm e u (treKid e h 1) + z * (3e-18 * √(treN (7 * e + (5 + h))))) + z * treEps (7 * e + (5 + h))

def coreB (u : ℕ) (z : ℝ) : ℝ := (1.001 * (√(engHi e) / treUnit e * sideB e u 1 z + z * (3e-18 * nrm (range (treN (7 * e + 6))) fun i => treCnt (seg e i))) + z * treEps (7 * e + 6))
  * sideB e u 0 z + z * (1e-17 * nrm (range (treSize e 4)) (treRange e · 0))

variable {e} {u m n h : ℕ} {X Y : ℕ → ℕ} {x y : ℕ → ℝ} {A B : ℝ → ℝ} {d : Draw}

theorem kids (e) : treKid e 0 1 = 1 ∧ treKid e 1 0 = 2 ∧ (treKid e 0 0 = 0 ∧ treKid e 1 1 = 3 ∨ treKid e 0 0 = 3 ∧ treKid e 1 1 = 0) := by simp [treKid]; /-> ⊢ treSwap e % 2 = 0 ∧ 3 - treSwap e % 2 * 3 = 3 ∨ treSwap e % 2 = 1 ∧ 3 - treSwap e % 2 * 3 = 0 -/ omega

theorem rep_box : Rep 0 (box e) ((((kid e 0 0).mul (kid e 0 1)).mul (leaf e (treClass e) 4)).mul ((kid e 1 0).mul (kid e 1 1))) := by
  obtain ⟨a, b, c | c⟩ := kids e <;> simp only [kid, a, b, c]
  on_goal 2 => refine Inj.rep (j := fun p => ![p.2.2, p.1.1.2, p.2.1, p.1.1.1, p.1.2]) (.of (fun n => (((n 3, n 1), n 4), n 2, n 0)) ?_) fun _ _ => ⟨?_, fun _ => ?_⟩
  --> a : treKid e 0 1 = 1;  b : treKid e 1 0 = 2;  c : treKid e 0 0 = 0 ∧ treKid e 1 1 = 3
  --> ⊢ Rep 0 (box e) ((((leaf e (treClass e) 0).mul (leaf e (treClass e) 1)).mul (leaf e (treClass e) 4)).mul ((leaf e (treClass e) 2).mul (leaf e (treClass e) 3)))
  on_goal 1 => refine Inj.rep (j := fun p => ![p.1.1.1, p.1.1.2, p.2.1, p.2.2, p.1.2]) (.of (fun n => (((n 0, n 1), n 4), n 2, n 3)) ?_) fun _ _ => ⟨?_, fun _ => ?_⟩
  --> ⊢ ∀ i ∈ ….s, ![i.1.1.1, i.1.1.2, i.2.1, i.2.2, i.1.2] ∈ (box e).s ∧ (((![i.1.1.1, i.1.1.2, i.2.1, i.2.2, i.1.2] 0, ![i.1.1.1, i.1.1.2, i.2.1, i.2.2, i.1.2] 1), ![i.1.1.1, i.1.1.2, i.2.1, i.2.2, i.1.2] 4), ![i.1.1.1, i.1.1.2, i.2.1, i.2.2, i.1.2] 2, ![i.1.1.1, i.1.1.2, i.2.1, i.2.2, i.1.2] 3) = i
  all_goals simp +contextual [Fin.forall_fin_succ, Fin.sum_univ_five, Fin.prod_univ_five] <;> ring

theorem last_err (L : treLast e X Y) (w) (h : ∀ k < treRange e w 0, X (treWhere (treRange e w 2 + k)) ≤ 2 ^ 61 ∧ Y (treRange e w 1 + k) ≤ 2 ^ 61) :
    |∑ k ∈ range (treRange e w 0), off (X (treWhere (treRange e w 2 + k))) * off (Y (treRange e w 1 + k)) - L.out w| ≤ 1e-17 * |(treRange e w 0 : ℝ)| := by
  have C (n) (f : ℕ → ℕ) : ∑ i ∈ range (n / 64 + 1), ∑ j ∈ range (min 64 (n - 64 * i)), f (64 * i + j) = ∑ k ∈ range n, f k := by
    rw [sum_range_induction _ (fun i => ∑ k ∈ range (min n (64 * i)), f k) (by simp), min_eq_left (by omega)]
    --> ⊢ ∀ k < n / 64 + 1, ∑ k ∈ range (min n (64 * (k + 1))), f k = ∑ k ∈ range (min n (64 * k)), f k + ∑ j ∈ range (min 64 (n - 64 * k)), f (64 * k + j)
    intro i h
    --> i : ℕ;  h : i < n / 64 + 1
    --> ⊢ ∑ k ∈ range (min n (64 * (i + 1))), f k = ∑ k ∈ range (min n (64 * i)), f k + ∑ j ∈ range (min 64 (n - 64 * i)), f (64 * i + j)
    rw [min_eq_right (b := 64 * i) (by omega), ← sum_range_add]; congr 2; /-> ⊢ min n (64 * (i + 1)) = 64 * i + min 64 (n - 64 * i) -/ omega
  have T {x a} (h : |x - off a| ≤ 3e-18) : |x - ((a / 8 : ℕ) / 144115188075855872 - 1)| ≤ 1e-17 := by
    have := (show 8 * (a / 8) ≤ a ∧ a ≤ 8 * (a / 8) + 7 by omega).imp cle cle
    --> this : ↑(8 * (a / 8)) ≤ ↑a ∧ ↑a ≤ ↑(8 * (a / 8) + 7)
    push_cast [abs_le, off] at h this ⊢; /-> h : -3e-18 ≤ x - (↑a / 2 ^ 60 - 1) ∧ x - (↑a / 2 ^ 60 - 1) ≤ 3e-18;  this : 8 * ↑(a / 8) ≤ ↑a ∧ ↑a ≤ 8 * ↑(a / 8) + 7  ⊢ -1e-17 ≤ x - (↑(a / 8) / 144115188075855872 - 1) ∧ x - (↑(a / 8) / 144115188075855872 - 1) ≤ 1e-17 -/ constructor <;> linarith only [h.1, h.2, this.1, this.2]
  convert! (abs_sum_le_sum_abs ..).trans (sum_le_sum fun k hk => T ((h k (mem_range.1 hk)).elim mul_spec).2) using 1
  --> ⊢ … = |∑ i ∈ range (treRange e w 0), (off (X (treWhere (treRange e w 2 + i))) * off (Y (treRange e w 1 + i)) - (↑(treMul (X (treWhere (treRange e w 2 + i))) (Y (treRange e w 1 + i)) / 8) / 144115188075855872 - 1))|
  · simp only [L.out_eq, L.chunk_eq, add_assoc, sum_sub_distrib, ← sum_div, ← Nat.cast_sum, ← C (treRange e w 0), sum_const, card_range, nsmul_one]
  --> ⊢ 1e-17 * |↑(treRange e w 0)| = ∑ i ∈ range (treRange e w 0), 1e-17
  · simp [mul_comm]

variable (F : _root_.Tre.Num.facts) (he : e < engCount)
include F he

theorem inj_pair (hh : h < 3) : Inj (range (treN (7 * e + (5 + min h 1)))) (range (treWide e (treKid e h 0)) ×ˢ range (treWide e (treKid e h 1))) fun q => (treFst e h q, treSnd e h q) :=
  .of (fun p => if h < 2 then treJoin e h p.1 p.2 else treWhere (treRange e p.2 2 + (p.1 - treRange e p.2 1))) fun q hq => by
    --> ⊢ (treFst e h q, treSnd e h q) ∈ range (treWide e (treKid e h 0)) ×ˢ range (treWide e (treKid e h 1)) ∧ (if h < 2 then treJoin e h (treFst e h q, treSnd e h q).1 (treFst e h q, treSnd e h q).2 else treWhere (treRange e (treFst e h q, treSnd e h q).2 2 + ((treFst e h q, treSnd e h q).1 - treRange e (treFst e h q, treSnd e h q).2 1))) = q
    obtain ⟨a, b, -, c⟩ := (fact% F trePairs) e he h hh q (mem_range.1 hq)
    --> a : treFst e h q < treWide e (treKid e h 0);  b : treSnd e h q < treWide e (treKid e h 1)
    --> c : if h < 2 then treJoin e h (treFst e h q) (treSnd e h q) = q else treRange e (treSnd e h q) 1 ≤ treFst e h q ∧ treFst e h q - treRange e (treSnd e h q) 1 < treRange e (treSnd e h q) 0 ∧ treWhere (treRange e (treSnd e h q) 2 + (treFst e h q - treRange e (treSnd e h q) 1)) = q
    refine ⟨mk_mem_product (mem_range.2 a) (mem_range.2 b), ?_⟩
    --> ⊢ (if h < 2 then treJoin e h (treFst e h q, treSnd e h q).1 (treFst e h q, treSnd e h q).2 else treWhere (treRange e (treFst e h q, treSnd e h q).2 2 + ((treFst e h q, treSnd e h q).1 - treRange e (treFst e h q, treSnd e h q).2 1))) = q
    split_ifs at c ⊢; /-> h✝ : h < 2;  c : treJoin e h (treFst e h q) (treSnd e h q) = q  ⊢ treJoin e h (treFst e h q, treSnd e h q).1 (treFst e h q, treSnd e h q).2 = q -/ exacts [c, c.2.2]

theorem rep_merge (h) (hh : h < 3) {A B : Fam ℕ} (a : (A.s, A.g) = (range (treWide e (treKid e h 0)), treGrade e (treKid e h 0)))
    (b : (B.s, B.g) = (range (treWide e (treKid e h 1)), treGrade e (treKid e h 1))) : Rep 0 (A.mul B) (merge e h A B) := by
  cases A; cases B; cases a; cases b
  --> f✝¹ f✝ : (ℕ → ℕ → ℝ) → ℕ → ℝ  ⊢ (long)
  exact Inj.rep (B := merge ..) (inj_pair F he hh) fun q hq => ⟨((fact% F trePairs) e he h hh q (mem_range.1 hq)).2.2.1, fun _ => rfl⟩

theorem row_spec {i} (hi : i ∈ range (treN (7 * e + 6))) : Inj (range (treCnt (seg e i))) (range (treN (7 * e + 6))) (col e i · / 2)
    ∧ ∀ k ∈ range (treCnt (seg e i)), treCls (7 * e + 6) 2 (col e i k / 2) = treCls (7 * e + 6) 2 (treTo e 0 (treNum (word e i k)) / 2) := by
  obtain ⟨g, S⟩ := (fact% F treSorted) e he i (mem_range.1 hi)
  --> g : treLine e i % 4 < treSyms e;  S : treMess (treCopy e) (treLine e i) = 0
  rw [eqn% treMess, sum_eq_zero_iff] at S
  --> S : ∀ i_1 ∈ range (treCnt (treLine e i)), (treNum (treWord (treLine e i / 4294967296 + i_1)) + 1 - if i_1 + 1 < treCnt (treLine e i) then treNum (treWord (treLine e i / 4294967296 + (i_1 + 1))) else treCopy e) = 0
  have M := strictMonoOn_Iic_of_lt_succ (ψ := fun k => if k < treCnt (seg e i) then treNum (word e i k) else treCopy e) (n := treCnt (seg e i)) fun k hk =>
    (if_pos hk).trans_lt (Nat.le_of_sub_eq_zero (S k (mem_range.2 hk)))
  --> M : StrictMonoOn (fun k => if k < treCnt (seg e i) then treNum (word e i k) else treCopy e) (Set.Iic (treCnt (seg e i)))
  have C (k) (hk : k < treCnt (seg e i)) := (fact% F treCopies) e he (seg e i % 4) g (treNum (word e i k)) (by simpa [hk] using M hk.le Set.self_mem_Iic hk)
  --> C : ∀ k < treCnt (seg e i), treTo e (seg e i % 4) (treNum (word e i k)) / 2 < treN (7 * e + 6) ∧ treUncol e (seg e i % 4) (treTo e (seg e i % 4) (treNum (word e i k)) / 2) = treNum (word e i k) ∧ treCls (7 * e + 6) 2 (treTo e (seg e i % 4) (treNum (word e i k)) / 2) = treCls (7 * e + 6) 2 (treTo e 0 (treNum (word e i k)) / 2)
  simp only [Inj, Set.InjOn, mem_coe, mem_range]
  --> ⊢ ((∀ ⦃x₁ : ℕ⦄, x₁ < treCnt (seg e i) → ∀ ⦃x₂ : ℕ⦄, x₂ < treCnt (seg e i) → col e i x₁ / 2 = col e i x₂ / 2 → x₁ = x₂) ∧ ∀ i_1 < treCnt (seg e i), col e i i_1 / 2 < treN (7 * e + 6)) ∧ ∀ k < treCnt (seg e i), …
  refine ⟨⟨fun a ha b hb E => M.injOn ha.le hb.le ?_, (C · · |>.1)⟩, (C · · |>.2.2)⟩
  --> a : ℕ;  ha : a < treCnt (seg e i);  b : ℕ;  hb : b < treCnt (seg e i)
  --> E : col e i a / 2 = col e i b / 2
  --> ⊢ (if a < treCnt (seg e i) then treNum (word e i a) else treCopy e) = if b < treCnt (seg e i) then treNum (word e i b) else treCopy e
  simpa only [ha, hb, if_true] using ((C a ha).2.1.symm.trans (congrArg _ E)).trans (C b hb).2.1

theorem inj_core : Inj (core e).s ((rows e).mul (cols e)).s fun p => (p.1, col e p.1 p.2 / 2) := by
  refine ⟨?_, fun p h => mk_mem_product (mem_sigma.1 h).1 ((row_spec F he (mem_sigma.1 h).1).1.2 _ (mem_sigma.1 h).2)⟩
  --> ⊢ Set.InjOn (fun p => (p.fst, col e p.fst p.snd / 2)) ↑(core e).s
  rintro ⟨i, a⟩ h ⟨j, b⟩ k E
  --> i a : ℕ;  h : ⟨i, a⟩ ∈ ↑(core e).s;  j b : ℕ;  k : ⟨j, b⟩ ∈ ↑(core e).s
  --> E : (fun p => (p.fst, col e p.fst p.snd / 2)) ⟨i, a⟩ = (fun p => (p.fst, col e p.fst p.snd / 2)) ⟨j, b⟩
  --> ⊢ ⟨i, a⟩ = ⟨j, b⟩
  simp only [Prod.mk.injEq, mem_coe, mem_sigma] at E h k
  --> E : i = j ∧ col e i a / 2 = col e j b / 2
  --> h : i ∈ range (treN (7 * e + 6)) ∧ a ∈ range (treCnt (seg e i))
  --> k : j ∈ range (treN (7 * e + 6)) ∧ b ∈ range (treCnt (seg e j))
  obtain ⟨rfl, E⟩ := E
  --> k : i ∈ range (treN (7 * e + 6)) ∧ b ∈ range (treCnt (seg e i));  E : col e i a / 2 = col e i b / 2
  --> ⊢ ⟨i, a⟩ = ⟨i, b⟩
  rw [(row_spec F he h.1).1.1 h.2 k.2 E]

theorem rep_core : Rep 15e-7 (box e) (core e) := by
  obtain ⟨d5, d6, -⟩ := (fact% F treRanges) e he
  --> d5 : treDepth (7 * e + 5) = 3;  d6 : treDepth (7 * e + 6) = 2
  have I := iso_run F he (s := 5) (by simp)
  --> I : Iso (range (treN (7 * e + 5))) 5e-7 (treCls (7 * e + 5) 0) (treCls (7 * e + 5) (treDepth (7 * e + 5))) (run (7 * e + 5)) (runT (7 * e + 5))
  have J := iso_run F he (s := 6) (by simp)
  --> J : Iso (range (treN (7 * e + 6))) 5e-7 (treCls (7 * e + 6) 0) (treCls (7 * e + 6) (treDepth (7 * e + 6))) (run (7 * e + 6)) (runT (7 * e + 6))
  rw [d5] at I; rw [d6] at J
  --> I : Iso (range (treN (7 * e + 5))) 5e-7 (treCls (7 * e + 5) 0) (treCls (7 * e + 5) 3) (run (7 * e + 5)) (runT (7 * e + 5))
  --> J : Iso (range (treN (7 * e + 6))) 5e-7 (treCls (7 * e + 6) 0) (treCls (7 * e + 6) 2) (run (7 * e + 6)) (runT (7 * e + 6))
  have K := kids e
  --> K : treKid e 0 1 = 1 ∧ treKid e 1 0 = 2 ∧ (treKid e 0 0 = 0 ∧ treKid e 1 1 = 3 ∨ treKid e 0 0 = 3 ∧ treKid e 1 1 = 0)
  have L {s} (h : s < 5) : (range (treSize e s), treClass e s) = (range (treWide e s), treGrade e s) := by unfold treWide treGrade; /-> ⊢ (range (treSize e s), treClass e s) = (range (if s < 5 then treSize e s else treN (7 * e + 5)), fun i => if s < 5 then treClass e s i else treCls (7 * e + 5) 3 i) -/ simp only [if_pos h]
  have A := (rep_merge F he 0 (by simp) (A := kid e 0 0) (B := kid e 0 1) (L (by omega)) (L (by omega))).trans (B' := sideA e) (I.rep _)
  --> A : Rep (0 + 5e-7) ((kid e 0 0).mul (kid e 0 1)) (sideA e)
  have B := (rep_merge F he 1 (by simp) (A := kid e 1 0) (B := kid e 1 1) (L (by omega)) (L (by omega))).trans (B' := cols e) (J.rep _)
  --> B : Rep (0 + 5e-7) ((kid e 1 0).mul (kid e 1 1)) (cols e)
  have C := (rep_merge F he 2 (by simp) (A := sideA e) (B := leaf e (treClass e) 4) (by unfold treWide treGrade; simp [treKid]) (L (s := 4) (by simp))).trans (B' := rows e) (J.symm.rep _)
  --> C : Rep (0 + 5e-7) ((sideA e).mul (leaf e (treClass e) 4)) (rows e)
  exact ((rep_box.trans (((A.mul (Inj.rep (A := leaf e (treClass e) 4) (j := id) (.of id (by simp)) (by simp))).trans C).mul B)).trans ((inj_core F he).rep (by simp))).mono

theorem sum_spec (h) : let S := treUnit e ^ 2 * wsq (core e).s (core e).g (gain e h) (coef e); (treEnd e h = 0 → treSum e h ≤ S) ∧ (treEnd e h = 1 → S ≤ treSum e h) := by
  have E (w s) (g : ℕ) : treUnit e ^ 2 * ((g / 536870912) ^ 2 * (sm w * (-1) ^ s) ^ 2) = (treUnit e / 536870912) ^ 2 * (w / 4294967296 * g / 4294967296) ^ 2 := by
    simp only [sm, mul_pow, div_pow, pow_right_comm (-1 : ℝ) _ 2, neg_one_sq]; /-> ⊢ treUnit e ^ 2 * (↑g ^ 2 / 536870912 ^ 2 * (1 ^ w * ↑w ^ 2 / (2 ^ 64) ^ 2 * 1 ^ s)) = treUnit e ^ 2 / 536870912 ^ 2 * (↑w ^ 2 / 4294967296 ^ 2 * ↑g ^ 2 / 4294967296 ^ 2) -/ ring
  have U (n : ℕ) : (n / 4294967296 : ℝ) ≤ (n / 4294967296 + 1 : ℕ) := by rw [div_le_iff₀ (by simp)]; norm_cast; /-> ⊢ n ≤ (n / 4294967296 + 1) * 4294967296 -/ omega
  simp only [eqn% treSum, wsq, sum_sigma, Nat.cast_sum, mul_sum, gain, coef, E, treSq, ← sq, Nat.cast_pow]
  constructor <;> refine fun z => sum_le_sum fun i hi => sum_le_sum fun k hk => ?_ <;> rw [z, (row_spec F he hi).2 k hk, ← add_assoc] <;> gcongr _ * ?_ ^ 2
  --> z : treEnd e h = 0;  i : ℕ;  hi : i ∈ range (treN (7 * e + 6));  k : ℕ
  --> hk : k ∈ range (treCnt (treLine e i))
  --> ⊢ ↑((treWord (treLine e i / 4294967296 + k) / 4294967296 + 0) * treG (256 * (2 * h + e) + treCls (7 * e + 6) 0 i + treCls (7 * e + 6) 2 (treTo e 0 (treNum (treWord (treLine e i / 4294967296 + k))) / 2)) / 4294967296 + 0) ≤ ↑(word e i k) / 4294967296 * ↑(treG (256 * (2 * h + e) + treCls (7 * e + 6) 0 i + treCls (7 * e + 6) 2 (treTo e 0 (treNum (word e i k)) / 2))) / 4294967296
  · grw [add_zero, Nat.cast_div_le, Nat.cast_mul, add_zero, Nat.cast_div_le]; /-> ⊢ ↑… / ↑4294967296 * ↑(treG (… + treCls (7 * e + 6) 2 (treTo e 0 (treNum (treWord (treLine e i / 4294967296 + k))) / 2))) / ↑4294967296 ≤ ↑(word e i k) / 4294967296 * ↑(treG (256 * (2 * h + e) + treCls (7 * e + 6) 0 i + …)) / 4294967296 -/ rfl
  --> z : treEnd e h = 1;  i : ℕ;  hi : i ∈ range (treN (7 * e + 6));  k : ℕ
  --> hk : k ∈ range (treCnt (seg e i))
  --> ⊢ ↑(word e i k) / 4294967296 * ↑(treG (256 * (2 * h + e) + treCls (7 * e + 6) 0 i + treCls (7 * e + 6) 2 (treTo e 0 (treNum (word e i k)) / 2))) / 4294967296 ≤ ↑((treWord (treLine e i / 4294967296 + k) / 4294967296 + 1) * treG (256 * (2 * h + e) + treCls (7 * e + 6) 0 i + treCls (7 * e + 6) 2 (treTo e 0 (treNum (treWord (treLine e i / 4294967296 + k))) / 2)) / 4294967296 + 1)
  · grw [U, ← Nat.cast_mul, U]; /-> ⊢ ↑((word e i k / 4294967296 + 1) * treG … / 4294967296 + 1) ≤ … -/ rfl

theorem open_spec {p} (h : p ∈ opens e) : let q := treWhere (treRange e p.1 2 + p.2); q < treN (7 * e + 6) ∧ treSnd e 2 q = p.1 ∧ treFst e 2 q = treRange e p.1 1 + p.2 :=
  ((fact% F treRanges) e he).2.2 _ (mem_range.1 (mem_sigma.1 h).1) _ (mem_range.1 (mem_sigma.1 h).2)

theorem inj_open : Inj (opens e) (range (treN (7 * e + 6))) fun p => treWhere (treRange e p.1 2 + p.2) :=
  .of (fun q => ⟨treSnd e 2 q, treFst e 2 q - treRange e (treSnd e 2 q) 1⟩) fun p h => by have ⟨a, b, c⟩ := open_spec F he h; simp [a, b, c]

theorem sum_approx (x) : ∑ w ∈ range (treSize e 4), x 4 w * approx e x w = ∑ p ∈ (core e).s, (core e).f x p * coef e p := by
  simp only [sum_sigma, mul_assoc, ← mul_sum, (iso_run F he (s := 6) (by simp)).symm.adj]
  --> ⊢ … = ∑ x_1 ∈ range (treN (7 * e + 6)), run (7 * e + 5) (fun q => x (treKid e 0 0) (treFst e 0 q) * x (treKid e 0 1) (treSnd e 0 q)) (treFst e 2 x_1) * (x 4 (treSnd e 2 x_1) * run (7 * e + 6) (fun i => ∑ i_1 ∈ range (treCnt (seg e i)), run (7 * e + 6) (fun q => x (treKid e 1 0) (treFst e 1 q) * x (treKid e 1 1) (treSnd e 1 q)) (col e i i_1 / 2) * coef e ⟨i, i_1⟩) x_1)
  simp only [approx, mul_sum _ _ (x 4 _), mul_comm _ (coef ..), sum_sigma']
  refine sum_nbij _ (inj_open F he).2 (inj_open F he).1 (fun q hq => ?_) fun p h => ?_
  --> q : ℕ;  hq : q ∈ ↑(range (treN (7 * e + 6)))
  --> ⊢ q ∈ (fun p => treWhere (treRange e p.fst 2 + p.snd)) '' ↑((range (treSize e 4)).sigma fun a => range (treRange e a 0))
  · obtain ⟨-, a, -, -, b, c⟩ := (fact% F trePairs) e he 2 (by simp) q (mem_range.1 hq)
    --> a : treSnd e 2 q < treWide e (treKid e 2 1)
    --> b : treFst e 2 q - treRange e (treSnd e 2 q) 1 < treRange e (treSnd e 2 q) 0
    --> c : treWhere (treRange e (treSnd e 2 q) 2 + (treFst e 2 q - treRange e (treSnd e 2 q) 1)) = q
    exact ⟨⟨_, _⟩, mem_sigma.2 ⟨mem_range.2 a, mem_range.2 b⟩, c⟩
  --> p : (_ : ℕ) × ℕ;  h : p ∈ (range (treSize e 4)).sigma fun a => range (treRange e a 0)  ⊢ (long)
  · rw [(open_spec F he h).2.1, (open_spec F he h).2.2]; ring

theorem merge_fix (hh : h < 2) (M : treMerge e h X Y) (a : Fix (treSize e (treKid e h 0)) X x A) (b : Fix (treSize e (treKid e h 1)) Y y B) :
    Fix (treN (7 * e + (5 + h))) M.out (fun q => x (treFst e h q) * y (treSnd e h q)) fun z => A z * B z + z * (3e-18 * √(treN (7 * e + (5 + h)))) := by
  have I := inj_pair F he (h := h) (by omega)
  --> I : Inj (range (treN (7 * e + (5 + min h 1)))) (range (treWide e (treKid e h 0)) ×ˢ range (treWide e (treKid e h 1))) fun q => (treFst e h q, treSnd e h q)
  have : treKid e h 0 < 5 ∧ treKid e h 1 < 5 ∧ min h 1 = h := by have := kids e; /-> this : treKid e 0 1 = 1 ∧ treKid e 1 0 = 2 ∧ (treKid e 0 0 = 0 ∧ treKid e 1 1 = 3 ∨ treKid e 0 0 = 3 ∧ treKid e 1 1 = 0) -/ interval_cases h <;> omega
  simp only [treWide, this, if_true] at I
  --> I : Inj (range (treN (7 * e + (5 + h)))) (range (treSize e (treKid e h 0)) ×ˢ range (treSize e (treKid e h 1))) …
  have S (q) (hq : q < _) := have k := mem_product.1 (I.2 q (mem_range.2 hq)); mul_spec (a.1 _ (mem_range.1 k.1)) (b.1 _ (mem_range.1 k.2))
  --> S : ∀ q < treN (7 * e + (5 + h)), treMul (X ((fun q => (treFst e h q, treSnd e h q)) q).1) (Y ((fun q => (treFst e h q, treSnd e h q)) q).2) ≤ 2 ^ 61 ∧ |off (X ((fun q => (treFst e h q, treSnd e h q)) q).1) * off (Y ((fun q => (treFst e h q, treSnd e h q)) q).2) - off (treMul (X ((fun q => (treFst e h q, treSnd e h q)) q).1) (Y ((fun q => (treFst e h q, treSnd e h q)) q).2))| ≤ 3e-18
  rw [funext M.out_eq, M.at_eq]
  --> ⊢ Fix (treN (7 * e + (5 + h))) (fun x => let tw := trePair ((3 * e + h) * treM + x); treMul (X (tw % 4294967296)) (Y (tw / 4294967296))) … …
  exact ⟨(S · · |>.1), ((a.2.mul b.2).comp I).near (nrm_const (by norm_num) (S · · |>.2))⟩

theorem two_fix (L : treLayer (7 * e + 6) 0 X) (M : treLayer (7 * e + 6) 1 L.out) (l : L.bad = 0) (m : M.bad = 0) (a : Fix (treN (7 * e + 6)) X x A) :
    Fix (treN (7 * e + 6)) M.out (run (7 * e + 6) x) fun z => 1.001 * A z + z * treEps (7 * e + 6) := by
  have := run_fix F he (s := 6) (by simp) rfl ([X, L.out].getD · M.out) a
  --> this : (∀ l < treDepth (7 * e + 6), Good (treN (7 * e + 6)) ([X, L.out].getD (l + 1) M.out) ∧ ∀ (q : ℕ), [X, L.out].getD (l + 1) M.out q = treStep (treDesc (treAt (7 * e + 6) + treN (7 * e + 6) * l + q)) ([X, L.out].getD l M.out)) → Fix (treN (7 * e + 6)) ([X, L.out].getD (treDepth (7 * e + 6)) M.out) (run (7 * e + 6) x) fun z => 1.001 * A z + z * treEps (7 * e + 6)
  rw [((fact% F treRanges) e he).2.1] at this
  --> this : (∀ l < 2, …) → Fix (treN (7 * e + 6)) ([X, L.out].getD 2 M.out) (run (7 * e + 6) x) …
  exact this fun | 0, _ => layer L l | 1, _ => layer M m

theorem probe_apx (P : treProbe e u d) (ok : P.bad = 0) {x} (D : Drawn e u d x) (C : nrm (core e).s (coef e) ≤ √(engHi e) / treUnit e) :
    Apx (range (treSize e 4)) P.core.out (approx e x) (coreB e u) := by
  simp only [P.bad_eq, Nat.add_eq_zero_iff, and_assoc] at ok
  --> ok : P.r0.bad = 0 ∧ P.r1.bad = 0 ∧ P.r2.bad = 0 ∧ P.r3.bad = 0 ∧ P.a1.bad = 0 ∧ P.a2.bad = 0 ∧ P.a3.bad = 0 ∧ P.b1.bad = 0 ∧ P.b2.bad = 0 ∧ P.c0.bad = 0 ∧ P.c1.bad = 0 ∧ P.c2.bad = 0
  obtain ⟨r0, r1, r2, r3, a1, a2, a3, b1, b2, c0, c1, c2⟩ := ok
  --> r0 : P.r0.bad = 0;  r1 : P.r1.bad = 0;  r2 : P.r2.bad = 0;  r3 : P.r3.bad = 0;  a1 : P.a1.bad = 0
  --> a2 : P.a2.bad = 0;  a3 : P.a3.bad = 0;  b1 : P.b1.bad = 0;  b2 : P.b2.bad = 0;  c0 : P.c0.bad = 0
  --> c1 : P.c1.bad = 0;  c2 : P.c2.bad = 0
  have K := kids e
  --> K : treKid e 0 1 = 1 ∧ treKid e 1 0 = 2 ∧ (treKid e 0 0 = 0 ∧ treKid e 1 1 = 3 ∨ treKid e 0 0 = 3 ∧ treKid e 1 1 = 0)
  have A := run_fix F he (s := 5) (by simp) rfl ([P.a0.out, P.a1.out, P.a2.out].getD · P.a3.out) (merge_fix F he two_pos P.a0 (start_fix _ r0 D (by omega)) (start_fix _ r1 D (by omega)))
  rw [((fact% F treRanges) e he).1] at A
  specialize A fun | 0, _ => layer _ a1 | 1, _ => layer _ a2 | 2, _ => layer _ a3
  --> A : Fix (treN (7 * e + 5)) ([P.a0.out, P.a1.out, P.a2.out].getD 3 P.a3.out) (run (7 * e + 5) fun q => x (treKid e 0 0) (treFst e 0 q) * x (treKid e 0 1) (treSnd e 0 q)) fun z => 1.001 * (treNorm e u (treKid e 0 0) * treNorm e u (treKid e 0 1) + z * (3e-18 * √↑(treN (7 * e + (5 + 0))))) + z * treEps (7 * e + 5)
  have B := two_fix F he _ _ b1 b2 (merge_fix F he one_lt_two P.b0 (start_fix _ r2 D (by omega)) (start_fix _ r3 D (by omega)))
  --> B : Fix (treN (7 * e + 6)) P.b2.out (run (7 * e + 6) fun q => x (treKid e 1 0) (treFst e 1 q) * x (treKid e 1 1) (treSnd e 1 q)) fun z => 1.001 * (treNorm e u (treKid e 1 0) * treNorm e u (treKid e 1 1) + z * (3e-18 * √↑(treN (7 * e + (5 + 1))))) + z * treEps (7 * e + 6)
  rw [P.c0.bad_eq, bad_iff] at c0
  --> c0 : Good (treN (7 * e + 6)) P.c0.out
  replace C := two_fix F he _ _ c1 c2 ⟨(c0 · · |>.2), ((Apx.const C).rows B.2 fun _ h => (row_spec F he h).1).near (nrm_mono (c := 3e-18) (treCnt <| seg e ·) (by norm_num) fun i hi => by
    --> i : ℕ;  hi : i ∈ range (treN (7 * e + 6))
    --> ⊢ |∑ k ∈ range (treCnt (seg e i)), coef e ⟨i, k⟩ * off (P.b2.out (col e i k / 2)) - off (P.c0.out i)| ≤ 3e-18 * |↑(treCnt (seg e i))|
    have S (k) (hk : k ∈ range (treCnt (seg e i))) := flip_spec (B.1 _ (mem_range.1 ((row_spec F he hi).1.2 k hk))) (col e i k)
    --> S : ∀ k ∈ range (treCnt (seg e i)), treFlip (col e i k) (P.b2.out ((fun x => col e i x / 2) k)) ≤ 2 ^ 61 ∧ off (treFlip (col e i k) (P.b2.out ((fun x => col e i x / 2) k))) = (-1) ^ col e i k * off (P.b2.out ((fun x => col e i x / 2) k))
    have := dot_err (w := word e i) (by simp only [P.c0.out_eq, P.c0.slot_eq, P.c0.col_eq, P.c0.at_eq, P.c0.n_eq, eqn% treRest]; rfl) (c0 i (mem_range.1 hi)).1 fun k hk => (S k (mem_range.2 hk)).1
    --> this : |∑ k ∈ range (treCnt (seg e i)), sm (word e i k) * off (treFlip (col e i k) (P.b2.out ((fun x => col e i x / 2) k))) - off (P.c0.out i)| ≤ 261e-20 * ↑(treCnt (seg e i))
    refine le_trans (le_of_eq ?_) (this.trans (by rw [Nat.abs_cast]; gcongr; /-> ⊢ 261e-20 ≤ 3e-18 -/ norm_num))
    --> ⊢ … = |∑ k ∈ range (treCnt (seg e i)), sm (word e i k) * off (treFlip (col e i k) (P.b2.out ((fun x => col e i x / 2) k))) - off (P.c0.out i)|
    simp +contextual only [S, coef, mul_assoc])⟩
  have I (w) (hw : w ∈ range (treSize e 4)) : Inj (range (treRange e w 0)) (range (treN (7 * e + 5))) (treRange e w 1 + ·) := .of (· - treRange e w 1) fun k hk =>
    have ⟨a, _, b⟩ := open_spec F he (p := ⟨w, k⟩) (mem_sigma.2 ⟨hw, hk⟩)
    ⟨mem_range.2 (b.ge.trans_lt ((fact% F trePairs) e he 2 (by simp) _ a).1), by simp⟩
  exact ((C.2.comp (inj_open F he)).rows A.2 I).near (nrm_mono _ (by norm_num) fun w hw => last_err P.core w fun k hk =>
    ⟨C.1 _ (open_spec F he (p := ⟨w, k⟩) (mem_sigma.2 ⟨hw, mem_range.2 hk⟩)).1, A.1 _ (mem_range.1 ((I w hw).2 k (mem_range.2 hk)))⟩)

theorem xi_apx (P : treProbe e u d) (ok : P.bad = 0) {x} (D : Drawn e u d x) {s} (h : s < 4) :
    Apx (range (genN (5 * e + s))) (fun i => off (P.xi s i)) (lin e s (x s)) fun z => 1.001 * treNorm e u s + z * treEps (7 * e + s) := by
  simp only [P.bad_eq, Nat.add_eq_zero_iff, and_assoc] at ok
  --> ok : P.r0.bad = 0 ∧ P.r1.bad = 0 ∧ P.r2.bad = 0 ∧ P.r3.bad = 0 ∧ P.a1.bad = 0 ∧ P.a2.bad = 0 ∧ P.a3.bad = 0 ∧ P.b1.bad = 0 ∧ P.b2.bad = 0 ∧ P.c0.bad = 0 ∧ P.c1.bad = 0 ∧ P.c2.bad = 0
  have K := kids e
  --> K : treKid e 0 1 = 1 ∧ treKid e 1 0 = 2 ∧ (treKid e 0 0 = 0 ∧ treKid e 1 1 = 3 ∨ treKid e 0 0 = 3 ∧ treKid e 1 1 = 0)
  have S {t} (R : treSector e u t d) (ok : R.bad = 0) (k : t = s) := sector_apx F he (by omega) (by omega) R ok D
  --> S : ∀ {t : ℕ} (R : treSector e u t d), R.bad = 0 → t = s → Apx (range (genN (5 * e + t))) (fun i => off (min (2 ^ 61) (R.x (treDepth (7 * e + t)) (trePos e t i)))) (lin e t (x t)) fun z => 1.001 * treNorm e u t + z * treEps (7 * e + t)
  simp only [P.xi_eq]; split_ifs
  --> h✝ : s = treKid e 0 0
  --> ⊢ Apx (range (genN (5 * e + s))) (fun i => off (min 2305843009213693952 (P.r0.x (treDepth (7 * e + s)) (trePos e s i)))) (lin e s (x s)) …
  on_goal 1 => obtain rfl : s = treKid e 0 0 := ‹_›
  on_goal 2 => obtain rfl : s = treKid e 0 1 := ‹_›
  on_goal 3 => obtain rfl : s = treKid e 1 0 := ‹_›
  on_goal 4 => obtain rfl : s = treKid e 1 1 := by omega
  --> ⊢ Apx (range (genN (5 * e + treKid e 0 0))) (fun i => off (min 2305843009213693952 (P.r0.x (treDepth (7 * e + treKid e 0 0)) (trePos e (treKid e 0 0) i)))) (lin e (treKid e 0 0) (x (treKid e 0 0))) fun z => 1.001 * treNorm e u (treKid e 0 0) + z * treEps (7 * e + treKid e 0 0)
  exacts [S _ ok.1 rfl, S _ ok.2.1 rfl, S _ ok.2.2.1 rfl, S _ ok.2.2.2.1 rfl]

end Cb.Tre
end
end

section -- Prb.Law
/-! The law of the probes, on a compact space. -/

noncomputable section
namespace Cb.Prb
open Chance Numerics Finset MeasureTheory Real

lemma integ {X} [TopologicalSpace X] [CompactSpace X] [MeasurableSpace X] [OpensMeasurableSpace X] {μ : Measure X}
    [IsFiniteMeasure μ] {f : X → ℝ} (h : Continuous f := by fun_prop) : Integrable f μ :=
  h.integrable_of_hasCompactSupport (.of_compactSpace f)

lemma map_update {X} [MeasurableSpace X] (μ : ℕ → Measure X) [∀ i, IsProbabilityMeasure (μ i)] (i) :
    ((Measure.infinitePi μ).prod (μ i)).map (fun p => Function.update p.1 i p.2) = .infinitePi μ := by
  refine Measure.eq_infinitePi _ fun s t ht => ?_
  --> s : Finset ℕ;  t : ℕ → Set X;  ht : ∀ (i : ℕ), MeasurableSet (t i)
  --> ⊢ (Measure.map … ((Measure.infinitePi μ).prod (μ i))) ((↑s).pi t) = ∏ i ∈ s, (μ i) (t i)
  rw [Measure.map_apply (by fun_prop) (.pi s.countable_toSet fun _ _ => ht _),
    show _ ⁻¹' _ = Set.pi (s.erase i) t ×ˢ if i ∈ s then t i else .univ by ext; simp [Function.update]; /-> x✝ : (ℕ → X) × X  ⊢ (∀ i_1 ∈ s, (if i_1 = i then x✝.2 else x✝.1 i_1) ∈ t i_1) ↔ (∀ i_1 ∈ s, ¬i_1 = i → x✝.1 i_1 ∈ t i_1) ∧ (i ∈ s → x✝.2 ∈ t i) -/ grind,
    Measure.prod_prod, Measure.infinitePi_pi _ fun _ _ => ht _]
  --> ⊢ (∏ i ∈ s.erase i, (μ i) (t i)) * (μ i) (if i ∈ s then t i else Set.univ) = ∏ i ∈ s, (μ i) (t i)
  split_ifs with h <;> simp [h, prod_erase_mul]

lemma ville {X} [MeasurableSpace X] (μ : Measure X) [IsProbabilityMeasure μ] {G : X → ENNReal} (m : Measurable G) (h : ∫⁻ x, G x ∂μ ≤ 1) (L) :
    L * Measure.infinitePi (fun _ => μ) {u | ∃ n, L ≤ ∏ t ∈ range n, G (u t)} ≤ 1 := by
  obtain ⟨S, S0, S1⟩ : ∃ S : ℕ → (ℕ → X) → ENNReal, S 0 = 1 ∧ ∀ n, S (n + 1) = fun u => if L ≤ S n u then S n u else S n u * G (u n) :=
    ⟨Nat.rec 1 fun n S u => if L ≤ S u then S u else S u * G (u n), rfl, fun _ => rfl⟩
  have A (n) : Measurable (S n) ∧ (∀ u x, ∀ k ≥ n, S n (Function.update u k x) = S n u) ∧ ∀ u, L ≤ S n u ∨ S n u = ∏ t ∈ range n, G (u t) := by
    induction n with
    --> ⊢ Measurable (S 0) ∧ (∀ (u : ℕ → X) (x : X), ∀ k ≥ 0, S 0 (Function.update u k x) = S 0 u) ∧ ∀ (u : ℕ → X), L ≤ S 0 u ∨ S 0 u = ∏ t ∈ range 0, G (u t)
    | zero => simp [S0, measurable_one]
    | succ n ih =>
      --> ih : Measurable (S n) ∧ (∀ (u : ℕ → X) (x : X), ∀ k ≥ n, S n (Function.update u k x) = S n u) ∧ ∀ (u : ℕ → X), L ≤ S n u ∨ S n u = ∏ t ∈ range n, G (u t)
      --> ⊢ Measurable (S (n + 1)) ∧ (∀ (u : ℕ → X) (x : X), ∀ k ≥ n + 1, S (n + 1) (Function.update u k x) = S (n + 1) u) ∧ ∀ (u : ℕ → X), L ≤ S (n + 1) u ∨ S (n + 1) u = ∏ t ∈ range (n + 1), G (u t)
      obtain ⟨a, b, c⟩ := ih
      --> a : Measurable (S n);  b : ∀ (u : ℕ → X) (x : X), ∀ k ≥ n, S n (Function.update u k x) = S n u
      --> c : ∀ (u : ℕ → X), L ≤ S n u ∨ S n u = ∏ t ∈ range n, G (u t)
      simp +contextual only [S1, prod_range_succ]
      exact ⟨.ite (measurableSet_le measurable_const a) a (by fun_prop), fun u x k h => by rw [b, Function.update_of_ne] <;> omega, fun u => by grind⟩
  have B (n) : ∫⁻ u, S n u ∂.infinitePi (fun _ => μ) ≤ 1 := by
    induction n with
    --> ⊢ (∫⁻ (u : ℕ → X), S 0 u ∂Measure.infinitePi fun x => μ) ≤ 1
    | zero => simp [S0]
    | succ n ih =>
      --> ih : (∫⁻ (u : ℕ → X), S n u ∂Measure.infinitePi fun x => μ) ≤ 1
      --> ⊢ (∫⁻ (u : ℕ → X), S (n + 1) u ∂Measure.infinitePi fun x => μ) ≤ 1
      rw [← map_update _ n, lintegral_map (A _).1 (by fun_prop)]
      --> ⊢ ∫⁻ (a : (ℕ → X) × X), S (n + 1) (Function.update a.1 n a.2) ∂(Measure.infinitePi fun x => μ).prod μ ≤ 1
      refine (lintegral_prod_le _).trans (le_trans (lintegral_mono fun u => ?_) ih)
      --> u : ℕ → X  ⊢ ∫⁻ (y : X), S (n + 1) (Function.update (u, y).1 n (u, y).2) ∂μ ≤ S n u
      by_cases k : L ≤ S n u <;> simp [S1, (A n).2.1, k, lintegral_const_mul, m, mul_le_of_le_one_right' h]
  --> B : ∀ (n : ℕ), (∫⁻ (u : ℕ → X), S n u ∂Measure.infinitePi fun x => μ) ≤ 1
  grw [measure_mono (t := ⋃ n, {u | L ≤ S n u}) (s := {u | ∃ n, L ≤ ∏ t ∈ range n, G (u t)}) fun u ⟨n, h⟩ => Set.mem_iUnion.2 ⟨n, ((A n).2.2 u).elim id (h.trans ·.ge)⟩,
    (monotone_nat_of_le_succ (by simp +contextual [S1])).measure_iUnion, ENNReal.mul_iSup]
  --> ⊢ ⨆ i, L * (Measure.infinitePi fun x => μ) {u | L ≤ S i u} ≤ 1
  exact iSup_le fun n => (mul_meas_ge_le_lintegral (A n).1 L).trans (B n)

lemma resample {X} [TopologicalSpace X] [CompactSpace X] [MeasurableSpace X] [OpensMeasurableSpace X] [SecondCountableTopology X]
    {μ : ℕ → Measure X} [∀ i, IsProbabilityMeasure (μ i)] (i) {f : (ℕ → X) → ℝ} (h : Continuous f) :
    ∫ u, f u ∂.infinitePi μ = ∫ u, ∫ v, f (Function.update u i v) ∂μ i ∂.infinitePi μ := by
  nth_rw 1 [← map_update μ i]
  --> ⊢ ∫ (u : ℕ → X), f u ∂Measure.map (fun p => Function.update p.1 i p.2) ((Measure.infinitePi μ).prod (μ i)) = …
  rw [integral_map (by fun_prop) h.aestronglyMeasurable, integral_prod]
  --> ⊢ Integrable (fun x => f (Function.update x.1 i x.2)) ((Measure.infinitePi μ).prod (μ i))
  exact integ

def letter (d : Draw) (j : ℕ) : Fin 6139 := .ofNat _ (prbU d j)

def val (x : Fin 6139) : ℝ := x.1 - 3069

@[fun_prop] lemma continuous_val : Continuous val := continuous_of_discreteTopology

lemma xi_eq (d j) : xi d j = val (letter d j) := by
  simp [xi, val, letter, Nat.mod_eq_of_lt (Nat.lt_succ_of_le (prbU_le d j))]

def digits (u : ℕ) : ℕ := ∑ i ∈ range 60, 2 ^ (i % 10) * (u / 2 ^ i % 2)

lemma prbU_eq (d j) : prbU d j = digits (randint d j (2 ^ 60)) := by
  have this (u) : u % 1024 = ∑ i ∈ range 10, 2 ^ i * (u / 2 ^ i % 2) := by simp [sum_range_succ]; /-> ⊢ u % 1024 = u % 2 + 2 * (u / 2 % 2) + 4 * (u / 4 % 2) + 8 * (u / 8 % 2) + 16 * (u / 16 % 2) + 32 * (u / 32 % 2) + 64 * (u / 64 % 2) + 128 * (u / 128 % 2) + 256 * (u / 256 % 2) + 512 * (u / 512 % 2) -/ omega
  simp [prbU, digits, this, sum_range_succ, Nat.div_div_eq_div_mul, add_assoc]

@[fun_prop] lemma measurable_letter (j) : Measurable (letter · j) := by simp only [letter, prbU_eq]; /-> ⊢ Measurable fun x => Fin.ofNat 6139 (digits (randint x j (2 ^ 60))) -/ fun_prop

def law0 (j : ℕ) := law.map (letter · j)

instance (j) : IsProbabilityMeasure (law0 j) := Measure.isProbabilityMeasure_map (by fun_prop)

abbrev law1 := Measure.infinitePi law0

abbrev law2 := Measure.infinitePi fun _ : ℕ => law1

lemma map_letter : law.map (fun d j => letter d j) = law1 := by
  refine ProbabilityTheory.iIndepFun.map_fun_eq_infinitePi_map measurable_letter ?_
  --> ⊢ ProbabilityTheory.iIndepFun (fun j d => letter d j) law
  simp only [letter, prbU_eq]
  --> ⊢ ProbabilityTheory.iIndepFun (fun j d => Fin.ofNat 6139 (digits (randint d j (2 ^ 60)))) law
  generalize 2 ^ 60 = n
  --> n : ℕ  ⊢ ProbabilityTheory.iIndepFun (fun j d => Fin.ofNat 6139 (digits (randint d j n))) law
  exact indep_uniform.comp _ fun _ => (measurable_from_nat (f := … (left out)

lemma int1 {f : _ → ℝ} (h : Continuous f) : ∫ v, f v ∂law1 = ∫ d, f (letter d) ∂law :=
  map_letter ▸ integral_map (by fun_prop) h.aestronglyMeasurable

lemma int2 {f : _ → ℝ} (h : Continuous f) : ∫ u, f u ∂law2 = ∫ d, f (fun σ j => letter (part d σ) j) ∂law := by
  have m := measurable_pi_lambda _ measurable_letter
  --> m : Measurable letter
  rw [← integral_map (μ := law) (by fun_prop) h.aestronglyMeasurable]
  --> ⊢ ∫ (u : ℕ → ℕ → Fin 6139), f u ∂law2 = ∫ (y : ℕ → ℕ → Fin 6139), f y ∂Measure.map (fun d σ j => letter (part d σ) j) law
  erw [(indep_part.comp _ fun _ => m).map_fun_eq_infinitePi_map (by fun_prop)]
  --> ⊢ ∫ (u : ℕ → ℕ → Fin 6139), f u ∂law2 = ∫ (y : ℕ → ℕ → Fin 6139), f y ∂Measure.infinitePi fun i => Measure.map (letter ∘ fun d => part d i) law
  simp only [((MeasurePreserving.mk m map_letter).comp (law_part _)).map_eq]

lemma int0 (j) (f : ℝ → ℝ) : ∫ x, f (val x) ∂law0 j =
    (∑ u ∈ range (2 ^ 60), f (∑ i ∈ range 60, 2 ^ (i % 10) * ((u / 2 ^ i % 2 : ℕ) - 1 / 2))) / 2 ^ 60 := by
  have this (f : ℕ → ℝ) {n} (h : 0 < n) : ∫ d, f (randint d j n) ∂law = (∑ u ∈ range n, f u) / n := by
    have m (u) := measurable_randint j n (measurableSet_singleton u)
    --> m : ∀ (u : ℕ), MeasurableSet ((fun x => randint x j n) ⁻¹' {u})
    convert integral_finsetSum (range n) fun u _ => (integrable_const (μ := law) (f u)).indicator (m u)
    --> x✝ : Draw
    --> ⊢ f (randint x✝ j n) = ∑ i ∈ range n, ((fun x => randint x j n) ⁻¹' {i}).indicator (fun x => f i) x✝
    · simp [Set.indicator, randint_lt _ _ h]
    --> ⊢ (∑ u ∈ range n, f u) / ↑n = ∑ i ∈ range n, ∫ (a : Draw), ((fun x => randint x j n) ⁻¹' {i}).indicator (fun x => f i) a ∂law
    · rw [sum_div]; congr! with u hu
      --> u : ℕ;  hu : u ∈ range n
      --> ⊢ f u / ↑n = ∫ (a : Draw), ((fun x => randint x j n) ⁻¹' {u}).indicator (fun x => f u) a ∂law
      erw [integral_indicator_const _ (m u), law_randint _ (mem_range.1 hu), smul_eq_mul]; /-> ⊢ f u / ↑n = 1 / ↑n * f u -/ ring
  have e (u) : ∑ i ∈ range 60, 2 ^ (i % 10) * ((u / 2 ^ i % 2 : ℕ) - 1 / 2 : ℝ) = digits u - 3069 := by
    push_cast [digits, mul_sub, sum_sub_distrib]; congr 1; /-> ⊢ ∑ x ∈ range 60, 2 ^ (x % 10) * (1 / 2) = 3069 -/ norm_num [sum_range_succ]
  rw [law0, integral_map (by fun_prop) .of_discrete]
  --> ⊢ ∫ (x : Draw), f (val (letter x j)) ∂law = …
  simp only [← xi_eq, xi, prbU_eq, e]
  --> ⊢ ∫ (x : Draw), f (↑(digits (randint x j (2 ^ 60))) - 3069) ∂law = (∑ x ∈ range (2 ^ 60), f (↑(digits x) - 3069)) / 2 ^ 60
  rw [this (f <| digits · - 3069) (by simp), Nat.cast_pow, Nat.cast_ofNat]

lemma bits_succ (c : ℕ → ℝ) (f : ℝ → ℝ) (n) : ∑ u ∈ range (2 ^ (n + 1)), f (∑ i ∈ range (n + 1), c i * ((u / 2 ^ i % 2 : ℕ) - 1 / 2)) =
    ∑ b ∈ range 2, ∑ u ∈ range (2 ^ n), f (∑ i ∈ range n, c (i + 1) * ((u / 2 ^ i % 2 : ℕ) - 1 / 2) + c 0 * (b - 1 / 2)) := by
  rw [← sum_product']
  --> ⊢ … = ∑ x ∈ range 2 ×ˢ range (2 ^ n), f (∑ i ∈ range n, c (i + 1) * (↑(x.2 / 2 ^ i % 2) - 1 / 2) + c 0 * (↑x.1 - 1 / 2))
  refine sum_nbij' (fun u => (u % 2, u / 2)) (fun p => p.1 + 2 * p.2) ?_ ?_ ?_ ?_ ?_ <;>
    simp [sum_range_succ', Nat.div_div_eq_div_mul, pow_succ'] <;> omega

/-- The characteristic function of `xi`. -/
def phi (s : ℝ) : ℝ := ∏ i ∈ range 60, cos (2 ^ (i % 10) * s / 2)

lemma cos0 (j s y) : ∫ x, cos (val x * s + y) ∂law0 j = phi s * cos y := by
  have this (c : ℕ → ℝ) (n) : ∑ u ∈ range (2 ^ n), cos ((∑ i ∈ range n, c i * ((u / 2 ^ i % 2 : ℕ) - 1 / 2)) * s + y) =
      2 ^ n * (∏ i ∈ range n, cos (c i * s / 2)) * cos y := by
    induction n generalizing c y with
    --> ⊢ ∑ u ∈ range (2 ^ 0), cos ((∑ i ∈ range 0, c i * (↑(u / 2 ^ i % 2) - 1 / 2)) * s + y) = (2 ^ 0 * ∏ i ∈ range 0, cos (c i * s / 2)) * cos y
    | zero => simp
    | succ n ih =>
      --> ih : ∀ (y : ℝ) (c : ℕ → ℝ), ∑ u ∈ range (2 ^ n), cos ((∑ i ∈ range n, c i * (↑(u / 2 ^ i % 2) - 1 / 2)) * s + y) = (2 ^ n * ∏ i ∈ range n, cos (c i * s / 2)) * cos y
      --> ⊢ ∑ u ∈ range (2 ^ (n + 1)), cos ((∑ i ∈ range (n + 1), c i * (↑(u / 2 ^ i % 2) - 1 / 2)) * s + y) = (2 ^ (n + 1) * ∏ i ∈ range (n + 1), cos (c i * s / 2)) * cos y
      simp only [bits_succ c (cos <| · * s + y), add_mul, add_assoc, ih, prod_range_succ']
      --> ⊢ ∑ x ∈ range 2, (2 ^ n * ∏ i ∈ range n, cos (c (i + 1) * s / 2)) * cos (c 0 * (↑x - 1 / 2) * s + y) = 2 ^ (n + 1) * ((∏ i ∈ range n, cos (c (i + 1) * s / 2)) * cos (c 0 * s / 2)) * cos y
      norm_num [sum_range_succ, cos_add]; generalize ∏ _ ∈ range n, (_ : ℝ) = p; /-> p : ℝ  ⊢ 2 ^ n * p * (cos (c 0 * (1 / 2) * s) * cos y + sin (c 0 * (1 / 2) * s) * sin y) + 2 ^ n * p * (cos (c 0 * (1 / 2) * s) * cos y - sin (c 0 * (1 / 2) * s) * sin y) = 2 ^ (n + 1) * (p * cos (c 0 * s / 2)) * cos y -/ ring_nf
  rw [int0 j (cos <| · * s + y), this, phi]; /-> ⊢ (2 ^ 60 * ∏ i ∈ range 60, cos (2 ^ (i % 10) * s / 2)) * cos y / 2 ^ 60 = (∏ i ∈ range 60, cos (2 ^ (i % 10) * s / 2)) * cos y -/ ring

lemma sq0 (j s y) : ∫ x, (val x * s + y) ^ 2 ∂law0 j = 524287.5 * s ^ 2 + y ^ 2 := by
  have this (c : ℕ → ℝ) (n) : ∑ u ∈ range (2 ^ n), ((∑ i ∈ range n, c i * ((u / 2 ^ i % 2 : ℕ) - 1 / 2)) * s + y) ^ 2 =
      2 ^ n * ((∑ i ∈ range n, c i ^ 2) / 4 * s ^ 2 + y ^ 2) := by
    induction n generalizing c y with
    --> ⊢ ∑ u ∈ range (2 ^ 0), ((∑ i ∈ range 0, c i * (↑(u / 2 ^ i % 2) - 1 / 2)) * s + y) ^ 2 = 2 ^ 0 * ((∑ i ∈ range 0, c i ^ 2) / 4 * s ^ 2 + y ^ 2)
    | zero => simp
    | succ n ih =>
      --> ih : ∀ (y : ℝ) (c : ℕ → ℝ), ∑ u ∈ range (2 ^ n), ((∑ i ∈ range n, c i * (↑(u / 2 ^ i % 2) - 1 / 2)) * s + y) ^ 2 = 2 ^ n * ((∑ i ∈ range n, c i ^ 2) / 4 * s ^ 2 + y ^ 2)
      --> ⊢ ∑ u ∈ range (2 ^ (n + 1)), ((∑ i ∈ range (n + 1), c i * (↑(u / 2 ^ i % 2) - 1 / 2)) * s + y) ^ 2 = 2 ^ (n + 1) * ((∑ i ∈ range (n + 1), c i ^ 2) / 4 * s ^ 2 + y ^ 2)
      simp only [bits_succ c fun x => (x * s + y) ^ 2, add_mul, add_assoc, ih]
      --> ⊢ ∑ x ∈ range 2, 2 ^ n * ((∑ i ∈ range n, c (i + 1) ^ 2) / 4 * s ^ 2 + (c 0 * (↑x - 1 / 2) * s + y) ^ 2) = …
      simp [sum_range_succ']; /-> ⊢ 2 ^ n * (… + (c 0 * (1 - 2⁻¹) * s + y) ^ 2) + 2 ^ n * ((∑ i ∈ range n, c (i + 1) ^ 2) / 4 * s ^ 2 + (-(c 0 * 2⁻¹ * s) + y) ^ 2) = 2 ^ (n + 1) * ((∑ i ∈ range n, c (i + 1) ^ 2 + c 0 ^ 2) / 4 * s ^ 2 + y ^ 2) -/ ring
  rw [int0 j fun x => (x * s + y) ^ 2, this]; /-> ⊢ 2 ^ 60 * ((∑ i ∈ range 60, (2 ^ (i % 10)) ^ 2) / 4 * s ^ 2 + y ^ 2) / 2 ^ 60 = 524287.5 * s ^ 2 + y ^ 2 -/ norm_num [sum_range_succ]

lemma cos1 (T : Finset ℕ) (a : ℕ → ℝ) : ∫ v, cos (∑ j ∈ T, val (v j) * a j) ∂law1 = ∏ j ∈ T, phi (a j) := by
  induction T using Finset.induction with
  --> ⊢ ∫ (v : ℕ → Fin 6139), cos (∑ j ∈ ∅, val (v j) * a j) ∂law1 = ∏ j ∈ ∅, phi (a j)
  | empty => simp
  | insert i T h ih =>
    --> i : ℕ;  h : i ∉ T
    --> ih : ∫ (v : ℕ → Fin 6139), cos (∑ j ∈ T, val (v j) * a j) ∂law1 = ∏ j ∈ T, phi (a j)
    --> ⊢ ∫ (v : ℕ → Fin 6139), cos (∑ j ∈ insert i T, val (v j) * a j) ∂law1 = ∏ j ∈ insert i T, phi (a j)
    rw [resample i (by fun_prop)]
    --> ⊢ ∫ (u : ℕ → Fin 6139), ∫ (v : Fin 6139), cos (∑ j ∈ insert i T, val (Function.update u i v j) * a j) ∂law0 i ∂Measure.infinitePi law0 = ∏ j ∈ insert i T, phi (a j)
    simp +contextual [h, ne_of_mem_of_not_mem _ h, cos0, integral_const_mul, ih]

lemma sq1 (T : Finset ℕ) (a : ℕ → ℝ) : ∫ v, (∑ j ∈ T, val (v j) * a j) ^ 2 ∂law1 = 524287.5 * ∑ j ∈ T, a j ^ 2 := by
  induction T using Finset.induction with
  --> ⊢ ∫ (v : ℕ → Fin 6139), (∑ j ∈ ∅, val (v j) * a j) ^ 2 ∂law1 = 524287.5 * ∑ j ∈ ∅, a j ^ 2
  | empty => simp
  | insert i T h ih =>
    --> i : ℕ;  h : i ∉ T
    --> ih : ∫ (v : ℕ → Fin 6139), (∑ j ∈ T, val (v j) * a j) ^ 2 ∂law1 = 524287.5 * ∑ j ∈ T, a j ^ 2
    --> ⊢ ∫ (v : ℕ → Fin 6139), (∑ j ∈ insert i T, val (v j) * a j) ^ 2 ∂law1 = 524287.5 * ∑ j ∈ insert i T, a j ^ 2
    rw [resample i (by fun_prop)]
    --> ⊢ ∫ (u : ℕ → Fin 6139), ∫ (v : Fin 6139), (∑ j ∈ insert i T, val (Function.update u i v j) * a j) ^ 2 ∂law0 i ∂Measure.infinitePi law0 = …
    simp +contextual [h, ne_of_mem_of_not_mem _ h, sq0]
    --> ⊢ ∫ (u : ℕ → Fin 6139), 524287.5 * a i ^ 2 + (∑ x ∈ T, val (u x) * a x) ^ 2 ∂Measure.infinitePi law0 = 524287.5 * (a i ^ 2 + ∑ j ∈ T, a j ^ 2)
    rw [integral_add, ih]
    --> ⊢ ∫ (a_1 : ℕ → Fin 6139), 524287.5 * a i ^ 2 ∂Measure.infinitePi law0 + 524287.5 * ∑ j ∈ T, a j ^ 2 = …
    exacts [by simp [mul_add], integ, integ]

end Cb.Prb
end
end

section -- Prb.Char
/-! A linear form in the probe is as unlikely to be small as a Gaussian. -/

noncomputable section
namespace Cb.Prb
open Finset MeasureTheory ProbabilityTheory Real

lemma cos_le {x : ℝ} (h0 : 0 ≤ x) (h : x < π / 2) : |cos x| ≤ exp (-x ^ 2 / 2) := by
  have := antitoneOn_of_deriv_nonpos (convex_Icc 0 x) (f := fun x => cos x * exp (x ^ 2 / 2)) (by fun_prop) (by fun_prop)
    (fun y hy => by
      --> y : ℝ;  hy : y ∈ interior (Set.Icc 0 x)  ⊢ deriv (fun x => cos x * rexp (x ^ 2 / 2)) y ≤ 0
      replace hy := interior_subset hy
      --> hy : y ∈ Set.Icc 0 x
      have := le_tan hy.1 (hy.2.trans_lt h)
      --> this : y ≤ tan y
      rw [tan_eq_sin_div_cos, le_div_iff₀ (cos_pos_of_mem_Ioo (by grind))] at this
      --> this : y * cos y ≤ sin y
      simp (disch := fun_prop)
      --> ⊢ cos y * (rexp (y ^ 2 / 2) * (2 * y / 2)) ≤ sin y * rexp (y ^ 2 / 2)
      linear_combination exp (y ^ 2 / 2) * this) ⟨le_rfl, h0⟩ ⟨h0, le_rfl⟩ h0
  --> this : (fun x => cos x * rexp (x ^ 2 / 2)) x ≤ (fun x => cos x * rexp (x ^ 2 / 2)) 0
  rw [abs_of_pos (cos_pos_of_mem_Ioo (by grind)), neg_div, exp_neg]
  --> ⊢ cos x ≤ (rexp (x ^ 2 / 2))⁻¹
  field_simp; /-> ⊢ cos x * rexp (x ^ 2 / 2) ≤ 1 -/ simpa using this

lemma phi_le_one (s) : |phi s| ≤ 1 := by
  rw [phi, abs_prod]; /-> ⊢ ∏ x ∈ range 60, |cos (2 ^ (x % 10) * s / 2)| ≤ 1 -/ exact prod_le_one (by simp) (by simp [abs_cos_le_one])

lemma phi_le (s) : |phi s| ≤ exp (-(524287.5 * s ^ 2) / 2) ∨ |phi s| ≤ 1 / 4096 + 524287.5 * s ^ 2 / 20000000 := by
  wlog h : 0 ≤ s
  --> this : ∀ (s : ℝ), 0 ≤ s → |phi s| ≤ rexp (-(524287.5 * s ^ 2) / 2) ∨ |phi s| ≤ 1 / 4096 + 524287.5 * s ^ 2 / 20000000
  --> h : ¬0 ≤ s
  · simpa [phi, neg_div] using this (-s) (by linarith)
  --> h : 0 ≤ s
  obtain l | l := lt_or_ge (512 * s) π
  --> l : 512 * s < π
  · left
    --> ⊢ |phi s| ≤ rexp (-(524287.5 * s ^ 2) / 2)
    rw [phi, abs_prod]
    --> ⊢ ∏ x ∈ range 60, |cos (2 ^ (x % 10) * s / 2)| ≤ rexp (-(524287.5 * s ^ 2) / 2)
    refine (prod_le_prod (by simp) fun i _ => cos_le (by positivity) ?_).trans ?_
    --> i : ℕ;  x✝ : i ∈ range 60  ⊢ 2 ^ (i % 10) * s / 2 < π / 2
    · grw [show i % 10 ≤ 9 by omega] <;> linarith
    --> ⊢ ∏ i ∈ range 60, rexp (-(2 ^ (i % 10) * s / 2) ^ 2 / 2) ≤ rexp (-(524287.5 * s ^ 2) / 2)
    · rw [← exp_sum]; norm_num [sum_range_succ]; linarith
  --> l : π ≤ 512 * s
  right
  --> ⊢ |phi s| ≤ 1 / 4096 + 524287.5 * s ^ 2 / 20000000
  obtain u | u := le_total 6.2 s
  --> u : 6.2 ≤ s
  · grw [phi_le_one, ← u]; /-> ⊢ 1 ≤ 1 / 4096 + 524287.5 * 6.2 ^ 2 / 20000000 -/ norm_num
  --> u : s ≤ 6.2
  have p := pi_gt_d2
  --> p : 3.14 < π
  have e : phi s * (1024 * sin (s / 2)) ^ 6 = sin (512 * s) ^ 6 := by
    rw [show 512 * s = 2 * (2 * (2 * (2 * (2 * (2 * (2 * (2 * (2 * (2 * (s / 2)))))))))) by ring]
    --> ⊢ phi s * (1024 * sin (s / 2)) ^ 6 = sin (2 * (2 * (2 * (2 * (2 * (2 * (2 * (2 * (2 * (2 * (s / 2))))))))))) ^ 6
    simp only [sin_two_mul, phi, prod_range_succ, prod_range_zero, Nat.reduceMod]; ring_nf
  have b : 4 * |sin (512 * s)| < 1024 * sin (s / 2) := by
    obtain v | v := le_total s 0.008
    --> v : s ≤ 8e-3
    · grw [← sin_pi_sub, abs_sin_le_abs, abs_of_nonpos (by linarith)]
      --> ⊢ 4 * -(π - 512 * s) < 1024 * sin (s / 2)
      linarith [sin_gt_sub_cube (x := s / 2) (by linarith), pow_le_pow_left₀ h v 3]
    --> v : 8e-3 ≤ s
    have : sin 0.004 ≤ sin (s / 2) := by
      obtain l | l := le_total s π
      on_goal 2 => rw [← sin_pi_sub (s / 2)]
      --> l : s ≤ π
      all_goals apply sin_le_sin_of_le_of_le_pi_div_two <;> linarith
    linarith only [this, abs_sin_le_one (512 * s), sin_gt_sub_cube (x := 0.004) (by norm_num)]
  have k : (0 : ℝ) < _ := b.trans_le' (by positivity)
  --> k : 0 < 1024 * sin (s / 2)
  refine le_add_of_le_of_nonneg (le_of_mul_le_mul_right ?_ (abs_pos_of_pos (pow_pos k 6))) (by positivity)
  --> ⊢ |phi s| * |(1024 * sin (s / 2)) ^ 6| ≤ 1 / 4096 * |(1024 * sin (s / 2)) ^ 6|
  grw [← abs_mul, e, abs_pow, abs_pow, abs_of_pos k, ← b.le]; /-> ⊢ |sin (512 * s)| ^ 6 ≤ 1 / 4096 * (4 * |sin (512 * s)|) ^ 6 -/ linarith

lemma prod_phi_le (T : Finset ℕ) (a : ℕ → ℝ) :
    ∏ j ∈ T, |phi (a j)| ≤ exp (-(524287.5 * ∑ j ∈ T, a j ^ 2) / 2) + 1 / 4096 + (524287.5 * ∑ j ∈ T, a j ^ 2) / 20000000 := by
  rw [add_assoc]
  --> ⊢ ∏ j ∈ T, |phi (a j)| ≤ … + (1 / 4096 + …)
  by_cases! h : ∀ j ∈ T, |phi (a j)| ≤ exp (-(524287.5 * a j ^ 2) / 2)
  --> h : ∀ j ∈ T, |phi (a j)| ≤ rexp (-(524287.5 * a j ^ 2) / 2)
  · exact le_add_of_le_of_nonneg ((prod_le_prod (by simp) h).trans (by simp [← exp_sum, ← sum_div, mul_sum])) (by positivity)
  --> h : ∃ j ∈ T, rexp (-(524287.5 * a j ^ 2) / 2) < |phi (a j)|
  obtain ⟨j, k, h⟩ := h
  --> j : ℕ;  k : j ∈ T;  h : rexp (-(524287.5 * a j ^ 2) / 2) < |phi (a j)|
  refine le_add_of_nonneg_of_le (exp_nonneg _) ?_
  --> ⊢ ∏ j ∈ T, |phi (a j)| ≤ 1 / 4096 + (524287.5 * ∑ j ∈ T, a j ^ 2) / 20000000
  grw [← mul_prod_erase T _ k, prod_le_one (by simp) fun _ _ => phi_le_one _, mul_one, (phi_le _).resolve_left h.not_ge, single_le_sum (fun j _ => sq_nonneg (a j)) k]

lemma laplace (T : Finset ℕ) (a : ℕ → ℝ) {t} (ht : 524287.5 * ∑ j ∈ T, a j ^ 2 = t) :
    ∫ v, exp (-(∑ j ∈ T, val (v j) * a j) ^ 2 / 2) ∂law1 ≤ 1 / √(1 + t) + 1 / 4096 + t / 20000000 := by
  have t0 : 0 ≤ t := ht ▸ by positivity
  have c (x : ℝ) : exp (-x ^ 2 / 2) = ∫ g, cos (x * g) ∂gaussianReal 0 1 := by
    have := congrArg RCLike.re (charFun_gaussianReal (μ := 0) (v := 1) x)
    --> this : RCLike.re (charFun (gaussianReal 0 1) x) = RCLike.re (Complex.exp (↑x * ↑0 * Complex.I - ↑↑1 * ↑x ^ 2 / 2))
    rw [charFun_apply_real, ← integral_re (.of_bound (by fun_prop) 1 (by simp [Complex.norm_exp]))] at this
    --> this : ∫ (x_1 : ℝ), RCLike.re (Complex.exp (↑x * ↑x_1 * Complex.I)) ∂gaussianReal 0 1 = …
    simpa [Complex.exp_re, sq, neg_div] using this.symm
  have e : ∫ g, exp (-(t * g ^ 2) / 2) ∂gaussianReal 0 1 = 1 / √(1 + t) := by
    have := congr((√(2 * π))⁻¹ * $(integral_gaussian ((1 + t) / 2)))
    --> this : (√(2 * π))⁻¹ * ∫ (x : ℝ), rexp (-((1 + t) / 2) * x ^ 2) = (√(2 * π))⁻¹ * √(π / ((1 + t) / 2))
    rw [← integral_const_mul] at this
    --> this : ∫ (a : ℝ), (√(2 * π))⁻¹ * rexp (-((1 + t) / 2) * a ^ 2) = (√(2 * π))⁻¹ * √(π / ((1 + t) / 2))
    rw [integral_gaussianReal_eq_integral_smul one_ne_zero]
    --> ⊢ ∫ (x : ℝ), gaussianPDFReal 0 1 x • rexp (-(t * x ^ 2) / 2) = 1 / √(1 + t)
    convert this using 1
    --> ⊢ … = ∫ (a : ℝ), (√(2 * π))⁻¹ * rexp (-((1 + t) / 2) * a ^ 2)
    · congr! 2; simp [gaussianPDFReal, mul_assoc, ← exp_add]; left; /-> ⊢ -x✝ ^ 2 / 2 + -(t * x✝ ^ 2) / 2 = -((1 + t) / 2 * x✝ ^ 2) -/ ring
    --> ⊢ 1 / √(1 + t) = (√(2 * π))⁻¹ * √(π / ((1 + t) / 2))
    · simp [pi_nonneg]; /-> ⊢ (√(1 + t))⁻¹ = (√π)⁻¹ * (√2)⁻¹ * (√π / (√(1 + t) / √2)) -/ field
  have v : ∫ g, g ^ 2 ∂gaussianReal 0 1 = 1 := by
    simp [integral_gaussianReal_eq_integral_smul, gaussianPDFReal, inv_mul_eq_div, -mul_inv_rev]
    --> ⊢ ∫ (x : ℝ), rexp (-x ^ 2 / 2) / (√2 * √π) * x ^ 2 = 1
    rw [← Complex.ofReal_inj, ← integral_complex_ofReal]; /-> ⊢ ∫ (x : ℝ), ↑(rexp (-x ^ 2 / 2) / (√2 * √π) * x ^ 2) = ↑1 -/ simpa [Fock.gam, Fock.herm] using Fock.mom (a := 1) (c := 1) (by simp) 0 2
  have I : Integrable (Function.uncurry fun v g => cos ((∑ j ∈ T, val (v j) * a j) * g)) (law1.prod (gaussianReal 0 1)) :=
    .of_bound (by fun_prop) 1 (.of_forall fun _ => abs_cos_le_one _)
  have I1 := Integrable.of_integral_ne_zero (e.trans_ne (by positivity))
  --> I1 : Integrable (fun a => rexp (-(t * a ^ 2) / 2)) (gaussianReal 0 1)
  have I3 := I1.add (integrable_const (1 / 4096))
  --> I3 : Integrable ((fun a => rexp (-(t * a ^ 2) / 2)) + fun x => 1 / 4096) (gaussianReal 0 1)
  have I2 := ((Integrable.of_integral_ne_zero (v.trans_ne one_ne_zero)).const_mul t).div_const 20000000
  --> I2 : Integrable (fun x => t * x ^ 2 / 20000000) (gaussianReal 0 1)
  simp only [c]
  --> ⊢ ∫ (v : ℕ → Fin 6139), ∫ (g : ℝ), cos ((∑ j ∈ T, val (v j) * a j) * g) ∂gaussianReal 0 1 ∂law1 ≤ …
  rw [integral_integral_swap I]
  --> ⊢ ∫ (y : ℝ), ∫ (x : ℕ → Fin 6139), cos ((∑ j ∈ T, val (x j) * a j) * y) ∂law1 ∂gaussianReal 0 1 ≤ …
  refine (integral_mono I.integral_prod_right (I3.add I2) fun g => ?_).trans ?_
  --> g : ℝ
  --> ⊢ ∫ (x : ℕ → Fin 6139), Function.uncurry (fun v g => cos ((∑ j ∈ T, val (v j) * a j) * g)) (x, g) ∂law1 ≤ (((fun a => rexp (-(t * a ^ 2) / 2)) + fun x => 1 / 4096) + fun x => t * x ^ 2 / 20000000) g
  · simp only [Function.uncurry, sum_mul, mul_assoc, cos1]
    --> ⊢ ∏ j ∈ T, phi (a j * g) ≤ …
    grw [le_abs_self (∏ _ ∈ T, _), abs_prod, prod_phi_le]
    --> ⊢ rexp (-(524287.5 * ∑ j ∈ T, (a j * g) ^ 2) / 2) + 1 / 4096 + (524287.5 * ∑ j ∈ T, (a j * g) ^ 2) / 20000000 ≤ …
    simp [← ht, mul_pow, ← sum_mul, mul_assoc]
  --> ⊢ ∫ (x : ℝ), (((fun a => rexp (-(t * a ^ 2) / 2)) + fun x => 1 / 4096) + fun x => t * x ^ 2 / 20000000) x ∂gaussianReal 0 1 ≤ …
  · rw [integral_add' I3 I2, integral_add' I1 (by fun_prop), e, integral_div _ (t * · ^ 2), integral_const_mul, v]; /-> ⊢ 1 / √(1 + t) + ∫ (a : ℝ), 1 / 4096 ∂gaussianReal 0 1 + t * 1 / 20000000 ≤ … -/ simp

end Cb.Prb
end
end

section -- Prb.Mix
/-! The Laplace transform of the sum of squares of multilinear forms. -/

noncomputable section
namespace Cb.Prb
open Chance Numerics Finset MeasureTheory ProbabilityTheory Real

variable {α ι : Type} [Fintype ι] {J : Finset ℕ} {T : Finset α} {i : ℕ → α → ℕ} {r : α → ℝ}

@[fun_prop] theorem measurable_xi (j) : Measurable (xi · j) := by simp only [xi_eq]; /-> ⊢ Measurable fun x => val (letter x j) -/ fun_prop

@[simp] lemma var_nonneg : (0 : ℝ) ≤ 524287.5 := by norm_num

lemma regroup (T : Finset α) {U : Finset ℕ} {j : α → ℕ} (h : ∀ a ∈ T, j a ∈ U) (x : ℕ → ℝ) (c : α → ℝ) :
    ∑ a ∈ T, x (j a) * c a = ∑ n ∈ U, x n * ∑ a ∈ T with j a = n, c a := by
  simp only [← sum_fiberwise_of_maps_to h, mul_sum]
  --> ⊢ ∑ j_1 ∈ U, ∑ a ∈ T with j a = j_1, x (j a) * c a = ∑ x_1 ∈ U, ∑ i ∈ T with j i = x_1, x x_1 * c i
  congr! 4; /-> x✝¹ : ℕ;  a✝¹ : x✝¹ ∈ U;  x✝ : α;  a✝ : x✝ ∈ {a ∈ T | j a = x✝¹}  ⊢ j x✝ = x✝¹ -/ grind

theorem integral_sq {j : α → ℕ} (h : Set.InjOn j T) (c : α → ℝ) :
    ∫ d, (∑ a ∈ T, xi d (j a) * c a) ^ 2 ∂law = 524287.5 * ∑ a ∈ T, c a ^ 2 := by
  simp only [regroup T (fun _ => mem_image_of_mem j) (xi _)]
  --> ⊢ ∫ (d : Draw), (∑ n ∈ image j T, xi d n * ∑ a ∈ T with j a = n, c a) ^ 2 ∂law = 524287.5 * ∑ a ∈ T, c a ^ 2
  simp only [xi_eq]
  --> ⊢ ∫ (d : Draw), (∑ x ∈ image j T, val (letter d x) * ∑ a ∈ T with j a = x, c a) ^ 2 ∂law = 524287.5 * ∑ a ∈ T, c a ^ 2
  rw [← (sq1 _ _).symm.trans (int1 (by fun_prop)), sum_image h]
  --> ⊢ 524287.5 * ∑ x ∈ T, (∑ a ∈ T with j a = j x, c a) ^ 2 = 524287.5 * ∑ a ∈ T, c a ^ 2
  congr! 3 with a ha
  --> a : α;  ha : a ∈ T  ⊢ ∑ a ∈ T with j a = j a, c a = c a
  exact sum_eq_single_of_mem a (by simpa) (by grind [Set.InjOn])

theorem integral_prod (J : Finset ℕ) {f : ℕ → Draw → ℝ} (h : ∀ σ, Measurable (f σ)) :
    ∫ d, ∏ σ ∈ J, f σ (part d σ) ∂law = ∏ σ ∈ J, ∫ d, f σ d ∂law := by
  simp only [← prod_coe_sort J]
  --> ⊢ ∫ (d : Draw), ∏ i, f (↑i) (part d ↑i) ∂law = ∏ i, ∫ (d : Draw), f (↑i) d ∂law
  rw [(indep_part.precomp Subtype.val_injective).integral_fun_prod_comp (f := fun σ : J => f σ)
    (fun _ => by fun_prop) fun _ => (h _).aestronglyMeasurable]
  --> ⊢ ∏ i, ∫ (ω : Draw), f (↑i) (part ω ↑i) ∂law = ∏ i, ∫ (d : Draw), f (↑i) d ∂law
  congr! 1 with σ
  --> σ : ↥J;  a✝ : σ ∈ univ  ⊢ ∫ (ω : Draw), f (↑σ) (part ω ↑σ) ∂law = ∫ (d : Draw), f (↑σ) d ∂law
  … (left out)

theorem markov {f g : Draw → ℝ} (h : ∀ d, f d ∈ Set.Icc 0 (g d)) (hg : Integrable g law) (h1 : ∫ d, g d ∂law ≤ 1) {L} (l : 0 < L) :
    law.real {d | ∃ n, L ≤ ∏ t ∈ range n, f (part d t)} ≤ L⁻¹ := by
  obtain ⟨G, m, e⟩ := hg.1.aemeasurable.ennreal_ofReal
  --> G : Draw → ENNReal;  m : Measurable G;  e : (fun x => ENNReal.ofReal (g x)) =ᵐ[law] G
  have V := ville law m (by rwa [← lintegral_congr_ae e, ← ofReal_integral_eq_lintegral_ofReal hg (.of_forall fun d => (h d).1.trans (h d).2), ENNReal.ofReal_le_one]) (.ofReal L)
  --> V : ENNReal.ofReal L * (Measure.infinitePi fun x => law) {u | ∃ n, ENNReal.ofReal L ≤ ∏ t ∈ range n, G (u t)} ≤ 1
  have P := indep_part.map_fun_eq_infinitePi_map measurable_part
  --> P : Measure.map (fun ω i => part ω i) law = Measure.infinitePi fun i => Measure.map (fun x => part x i) law
  simp only [(law_part _).map_eq] at P
  --> P : Measure.map (fun ω i => part ω i) law = Measure.infinitePi fun i => law
  grw [mul_comm, ← ENNReal.le_inv_iff_mul_le, ← ENNReal.ofReal_inv_of_pos l, ← P, ← Measure.le_map_apply (by fun_prop)] at V
  --> V : law ((fun ω i => part ω i) ⁻¹' {u | ∃ n, ENNReal.ofReal L ≤ ∏ t ∈ range n, G (u t)}) ≤ ENNReal.ofReal L⁻¹
  refine ENNReal.toReal_le_of_le_ofReal (by positivity) ((measure_mono_ae ?_).trans V)
  --> ⊢ … ≤ᵐ[law] (fun ω i => part ω i) ⁻¹' {u | ∃ n, ENNReal.ofReal L ≤ ∏ t ∈ range n, G (u t)}
  filter_upwards [ae_all_iff.2 fun t => (law_part t).quasiMeasurePreserving.ae e] with d e ⟨n, k⟩
  --> d : Draw;  e : ∀ (i : ℕ), ENNReal.ofReal (g (part d i)) = G (part d i);  n : ℕ
  --> k : L ≤ ∏ t ∈ range n, f (part d t)
  --> ⊢ ((fun ω i => part ω i) ⁻¹' {u | ∃ n, ENNReal.ofReal L ≤ ∏ t ∈ range n, G (u t)}) d
  use n
  --> ⊢ ENNReal.ofReal L ≤ ∏ t ∈ range n, G ((fun ω i => part ω i) d t)
  grw [k, ENNReal.ofReal_prod_of_nonneg fun _ _ => (h _).1]
  --> ⊢ ∏ i ∈ range n, ENNReal.ofReal (f (part d i)) ≤ ∏ t ∈ range n, G ((fun ω i => part ω i) d t)
  exact prod_le_prod' fun t _ => (ENNReal.ofReal_le_ofReal (h _).2).trans_eq (e t)

def Lucky (A : Set Draw) (x : ℝ) : Prop := 0 ≤ x ∧ exp (-(x * log 1000000000)) ≤ law.real A

/-- Independent tests have to share the luck. -/
theorem shares {A : ℕ → Set Draw} {n} (h : 1 / 10 ^ 9 < law.real {d | ∀ u < n, part d u ∈ A u}) : ∃ x : ℕ → ℝ, ∑ u ∈ range n, x u ≤ 1 ∧ ∀ u < n, Lucky (A u) (x u) := by
  have m (u) := measurableSet_toMeasurable law (A u)
  --> m : ∀ (u : ℕ), MeasurableSet (toMeasurable law (A u))
  grw [measureReal_mono (s₂ := ⋂ u ∈ range n, (part · u) ⁻¹' toMeasurable law (A u)) (s₁ := {d | ∀ u < n, _}) fun d h => Set.mem_iInter₂.2 fun u k => subset_toMeasurable _ _ (h u (mem_range.1 k)),
    Measure.real, indep_part.measure_inter_preimage_eq_mul _ fun u _ => m u] at h
  --> h : 1 / 10 ^ 9 < (∏ i ∈ range n, law ((fun d => part d i) ⁻¹' toMeasurable law (A i))).toReal
  simp only [(law_part _).measure_preimage (m _).nullMeasurableSet, measure_toMeasurable, ENNReal.toReal_prod, ← measureReal_def] at h
  --> h : 1 / 10 ^ 9 < ∏ i ∈ range n, law.real (A i)
  have p := prod_ne_zero_iff.1 (h.trans' (by positivity)).ne'
  --> p : ∀ a ∈ range n, law.real (A a) ≠ 0
  have l : 0 < log 1000000000 := by positivity
  refine ⟨fun u => -log (law.real (A u)) / log 1000000000, ?_, fun u k => ⟨div_nonneg (by simp [log_nonpos]) l.le, ?_⟩⟩
  --> ⊢ ∑ u ∈ range n, (fun u => -log (law.real (A u)) / log 1000000000) u ≤ 1
  · grw [← sum_div, sum_neg_distrib, ← log_prod p, div_le_one l, ← h, ← log_inv]; /-> ⊢ log (1 / 10 ^ 9)⁻¹ ≤ log 1000000000 -/ norm_num
  --> u : ℕ;  k : u < n
  --> ⊢ rexp (-((fun u => -log (law.real (A u)) / log 1000000000) u * log 1000000000)) ≤ law.real (A u)
  · rw [div_mul_cancel₀ _ l.ne', neg_neg, exp_log (by positivity [p u (mem_range.2 k)])]

def M (k : ℕ) (x : ℝ) : ℝ := prbMix k (fun c => exp (-(c * x) / 2))

lemma M_nonneg (k) {x} (h : 0 ≤ x) : 0 ≤ M k x := by unfold M prbMix; /-> ⊢ 0 ≤ |prbP k 20 0| + ∑ i ∈ range 20, |prbP k i 0| * (fun c => rexp (-(c * x) / 2)) |prbP k i 1| -/ positivity

@[fun_prop] lemma continuous_M (k) : Continuous (M k) := by unfold M prbMix; /-> ⊢ Continuous fun x => |prbP k 20 0| + ∑ i ∈ range 20, |prbP k i 0| * (fun c => rexp (-(c * x) / 2)) |prbP k i 1| -/ fun_prop

lemma cell (f : ℕ → ℝ) {x} : ∀ n, f (n + 1) ≤ x → ∃ g < n + 1, f (g + 1) ≤ x ∧ (g ≠ 0 → x ≤ f g)
  | 0, h => by simpa
  | n + 1, h => by have := cell f (x := x) n; /-> this : f (n + 1) ≤ x → ∃ g < n + 1, f (g + 1) ≤ x ∧ (g ≠ 0 → x ≤ f g)  ⊢ ∃ g < n + 1 + 1, f (g + 1) ≤ x ∧ (g ≠ 0 → x ≤ f g) -/ grind

lemma gauss_le_one (U : Finset α) (x : α → ℝ) {c} (h : 0 ≤ c) : exp (-(c * ∑ m ∈ U, x m ^ 2) / 2) ≤ 1 := by
  rw [exp_le_one_iff, neg_div, neg_nonpos]; /-> ⊢ 0 ≤ (c * ∑ m ∈ U, x m ^ 2) / 2 -/ positivity

lemma rows (U : Finset α) (T : Finset ℕ) (a : α → ℕ → ℝ) {c t} (c0 : 0 ≤ c) (t0 : 0 ≤ t) (h : t ≤ c * (524287.5 * ∑ m ∈ U, ∑ j ∈ T, a m j ^ 2)) :
    ∫ v, exp (-(c * ∑ m ∈ U, (∑ j ∈ T, val (v j) * a m j) ^ 2) / 2) ∂law1 ≤ prbLap t := by
  obtain rfl | t0 := t0.eq_or_lt
  --> t0 : 0 ≤ 0;  h : 0 ≤ c * (524287.5 * ∑ m ∈ U, ∑ j ∈ T, a m j ^ 2)
  --> ⊢ ∫ (v : ℕ → Fin 6139), rexp (-(c * ∑ m ∈ U, (∑ j ∈ T, val (v j) * a m j) ^ 2) / 2) ∂law1 ≤ prbLap 0
  · exact (integral_mono integ (integrable_const 1) fun v => gauss_le_one U _ c0).trans (by simp [prbLap])
  --> t0 : 0 < t
  let w (m) := ∑ j ∈ T, a m j ^ 2
  obtain ⟨S, hS⟩ : ∃ S, ∑ m ∈ U, w m = S := ⟨_, rfl⟩
  erw [hS] at h
  --> h : t ≤ c * (524287.5 * S)
  have S0 : 0 < S := by nlinarith only [h, c0, t0]
  have w1 : ∑ m ∈ U, w m / S = 1 := by rw [← sum_div, hS, div_self S0.ne']
  trans ∫ v, ∑ m ∈ U, w m / S * exp (-(∑ j ∈ T, val (v j) * (a m j * √(t / 524287.5 / w m))) ^ 2 / 2) ∂law1
  --> ⊢ … ≤ ∫ (v : ℕ → Fin 6139), ∑ m ∈ U, w m / S * rexp (-(∑ j ∈ T, val (v j) * (a m j * √(t / 524287.5 / w m))) ^ 2 / 2) ∂law1
  · refine integral_mono integ integ fun v => le_trans ?_ (convexOn_exp.map_sum_le (fun _ _ => by positivity) w1 (by simp))
    --> v : ℕ → Fin 6139
    --> ⊢ … ≤ rexp (∑ i ∈ U, (w i / S) • (-(∑ j ∈ T, val (v j) * (a i j * √(t / 524287.5 / w i))) ^ 2 / 2))
    simp (disch := positivity) only [← mul_assoc, ← sum_mul, mul_pow, sq_sqrt, exp_le_exp]
    --> ⊢ … / 2 ≤ ∑ x ∈ U, (w x / S) • (-((∑ i ∈ T, val (v i) * a x i) ^ 2 * (t / 524287.5 / w x)) / 2)
    rw [mul_sum, ← sum_neg_distrib, sum_div]
    --> ⊢ ∑ i ∈ U, -(c * (∑ j ∈ T, val (v j) * a i j) ^ 2) / 2 ≤ …
    gcongr with m
    --> m : α;  a✝ : m ∈ U
    --> ⊢ -(c * (∑ j ∈ T, val (v j) * a m j) ^ 2) / 2 ≤ (w m / S) • (-((∑ i ∈ T, val (v i) * a m i) ^ 2 * (t / 524287.5 / w m)) / 2)
    by_cases z : w m = 0
    --> z : w m = 0
    · simp [z, neg_div]; /-> ⊢ 0 ≤ c * (∑ j ∈ T, val (v j) * a m j) ^ 2 / 2 -/ positivity
    --> z : ¬w m = 0
    · grw [smul_eq_mul, h]; apply le_of_eq; /-> ⊢ … = w m / S * (-((∑ i ∈ T, val (v i) * a m i) ^ 2 * (c * (524287.5 * S) / 524287.5 / w m)) / 2) -/ field
  --> ⊢ ∫ (v : ℕ → Fin 6139), ∑ m ∈ U, w m / S * rexp (-(∑ j ∈ T, val (v j) * (a m j * √(t / 524287.5 / w m))) ^ 2 / 2) ∂law1 ≤ prbLap t
  rw [integral_finsetSum _ fun _ _ => integ, ← one_mul (prbLap t), ← w1, sum_mul]
  --> ⊢ ∑ i ∈ U, ∫ (a_1 : ℕ → Fin 6139), w i / S * rexp (-(∑ j ∈ T, val (a_1 j) * (a i j * √(t / 524287.5 / w i))) ^ 2 / 2) ∂law1 ≤ ∑ i ∈ U, w i / S * prbLap t
  gcongr with m
  --> m : α;  a✝ : m ∈ U
  --> ⊢ ∫ (a_1 : ℕ → Fin 6139), w m / S * rexp (-(∑ j ∈ T, val (a_1 j) * (a m j * √(t / 524287.5 / w m))) ^ 2 / 2) ∂law1 ≤ w m / S * prbLap t
  by_cases z : w m = 0
  --> z : w m = 0
  · simp [z]
  --> z : ¬w m = 0
  grw [integral_const_mul, laplace _ _ (t := t), prbLap]
  --> ⊢ 524287.5 * ∑ j ∈ T, (a m j * √(t / 524287.5 / w m)) ^ 2 = t
  simp (disch := positivity) only [← sum_mul, mul_pow, sq_sqrt]
  --> ⊢ 524287.5 * ((∑ i ∈ T, a m i ^ 2) * (t / 524287.5 / w m)) = t
  rw [mul_div_cancel₀ _ z]; /-> ⊢ 524287.5 * (t / 524287.5) = t -/ ring

lemma integral_M {X} [MeasurableSpace X] {μ : Measure X} [IsProbabilityMeasure μ] {f : X → ℝ} (k) (e : ∀ c, Integrable (fun x => exp (-(|c| * f x) / 2)) μ) :
    Integrable (fun x => M k (f x)) μ ∧ ∫ x, M k (f x) ∂μ = prbMix k (fun c => ∫ x, exp (-(c * f x) / 2) ∂μ) := by
  unfold M prbMix
  --> ⊢ Integrable (fun x => |prbP k 20 0| + ∑ i ∈ range 20, |prbP k i 0| * (fun c => rexp (-(c * f x) / 2)) |prbP k i 1|) μ ∧ ∫ (x : X), |prbP k 20 0| + ∑ i ∈ range 20, |prbP k i 0| * (fun c => rexp (-(c * f x) / 2)) |prbP k i 1| ∂μ = |prbP k 20 0| + ∑ i ∈ range 20, |prbP k i 0| * (fun c => ∫ (x : X), rexp (-(c * f x) / 2) ∂μ) |prbP k i 1|
  refine ⟨by fun_prop, ?_⟩
  --> ⊢ ∫ (x : X), |prbP k 20 0| + ∑ i ∈ range 20, |prbP k i 0| * (fun c => rexp (-(c * f x) / 2)) |prbP k i 1| ∂μ = |prbP k 20 0| + ∑ i ∈ range 20, |prbP k i 0| * (fun c => ∫ (x : X), rexp (-(c * f x) / 2) ∂μ) |prbP k i 1|
  simp (disch := intros; fun_prop) [integral_add, integral_finsetSum, integral_const_mul, integral_div]

variable (F : _root_.Prb.Test.facts)
include F

lemma step (U : Finset α) (T : Finset ℕ) (k) (hk : k < 4) (a : α → ℕ → ℝ) :
    ∫ v, M k (∑ m ∈ U, (∑ j ∈ T, val (v j) * a m j) ^ 2) ∂law1 ≤ M (k + 1) (524287.5 * ∑ m ∈ U, ∑ j ∈ T, a m j ^ 2) := by
  obtain ⟨g, hg, l, u⟩ := cell prbGrid (x := 524287.5 * ∑ m ∈ U, ∑ j ∈ T, a m j ^ 2) 4999 (by norm_num [prbGrid]; /-> ⊢ 0 ≤ ∑ m ∈ U, ∑ j ∈ T, a m j ^ 2 -/ positivity)
  --> g : ℕ;  hg : g < 4999 + 1;  l : prbGrid (g + 1) ≤ 524287.5 * ∑ m ∈ U, ∑ j ∈ T, a m j ^ 2
  --> u : g ≠ 0 → 524287.5 * ∑ m ∈ U, ∑ j ∈ T, a m j ^ 2 ≤ prbGrid g
  have g0 : 0 ≤ prbGrid (g + 1) := by grw [prbGrid, Nat.add_one_le_of_lt hg]; /-> ⊢ 0 ≤ (5000 / ↑(4999 + 1)) ^ 4 - 1 -/ norm_num
  rw [(integral_M k fun _ => integ).2]
  --> ⊢ (prbMix k fun c => ∫ (x : ℕ → Fin 6139), rexp (-(c * ∑ m ∈ U, (∑ j ∈ T, val (x j) * a m j) ^ 2) / 2) ∂law1) ≤ …
  refine le_trans ?_ (((fact% F prbSteps).2.2 k hk g hg).trans ?_) <;> simp only [M, prbMix] <;> gcongr
  --> x : ℕ;  a✝ : x ∈ range 20
  --> ⊢ ∫ (x_1 : ℕ → Fin 6139), rexp (-(|prbP k x 1| * ∑ m ∈ U, (∑ j ∈ T, val (x_1 j) * a m j) ^ 2) / 2) ∂law1 ≤ prbLap (min (|prbP k x 1| * prbGrid (g + 1)) 46000)
  · exact rows U T a (abs_nonneg _) (by positivity) (by grw [min_le_left, l])
  --> x : ℕ;  a✝ : x ∈ range 20
  --> ⊢ (if g = 0 then 0 else rexp (-(|prbP (k + 1) x 1| * prbGrid g) / 2)) ≤ rexp (-(|prbP (k + 1) x 1| * …) / 2)
  split
  --> h✝ : g = 0  ⊢ 0 ≤ rexp (-(|prbP (k + 1) x 1| * (524287.5 * ∑ m ∈ U, ∑ j ∈ T, a m j ^ 2)) / 2)
  exacts [exp_nonneg _, by grw [u ‹_›]]

lemma peel (k) (hk : #J + k ≤ 4) {β : Type} [DecidableEq β] (U : Finset β) (o : α → β) (h : ∀ a ∈ T, o a ∈ U)
    (inj : ∀ a ∈ T, ∀ b ∈ T, o a = o b → (∀ σ ∈ J, i σ a = i σ b) → a = b) :
    ∫ u, M k (∑ m ∈ U, (∑ a ∈ T with o a = m, (∏ σ ∈ J, val (u σ (i σ a))) * r a) ^ 2) ∂law2
      ≤ M (#J + k) (524287.5 ^ #J * ∑ a ∈ T, r a ^ 2) := by
  induction J using Finset.induction generalizing k β r with
  | empty =>
    --> hk : #∅ + k ≤ 4;  inj : ∀ a ∈ T, ∀ b ∈ T, o a = o b → (∀ σ ∈ ∅, i σ a = i σ b) → a = b
    --> ⊢ ∫ (u : ℕ → ℕ → Fin 6139), M k (∑ m ∈ U, (∑ a ∈ T with o a = m, (∏ σ ∈ ∅, val (u σ (i σ a))) * r a) ^ 2) ∂law2 ≤ M (#∅ + k) (524287.5 ^ #∅ * ∑ a ∈ T, r a ^ 2)
    simp [← sum_fiberwise_of_maps_to h, sq, sum_mul]
    --> ⊢ M k (∑ x ∈ U, ∑ i ∈ T with o i = x, r i * ∑ a ∈ T with o a = x, r a) ≤ M k (∑ j ∈ U, ∑ i ∈ T with o i = j, r i * r i)
    apply le_of_eq; congr! 4 with m hm a ha
    --> m : β;  hm : m ∈ U;  a : α;  ha : a ∈ {i ∈ T | o i = m}  ⊢ ∑ a ∈ T with o a = m, r a = r a
    exact sum_eq_single_of_mem a ha (by grind)
  | insert σ J n ih =>
    --> σ : ℕ;  n : σ ∉ J
    --> ih : ∀ {r : α → ℝ} (k : ℕ), #J + k ≤ 4 → ∀ {β : Type} [inst : DecidableEq β] (U : Finset β) (o : α → β), (∀ a ∈ T, o a ∈ U) → (∀ a ∈ T, ∀ b ∈ T, o a = o b → (∀ σ ∈ J, i σ a = i σ b) → a = b) → ∫ (u : ℕ → ℕ → Fin 6139), M k (∑ m ∈ U, (∑ a ∈ T with o a = m, (∏ σ ∈ J, val (u σ (i σ a))) * r a) ^ 2) ∂law2 ≤ M (#J + k) (524287.5 ^ #J * ∑ a ∈ T, r a ^ 2)
    --> hk : #(insert σ J) + k ≤ 4
    --> inj : ∀ a ∈ T, ∀ b ∈ T, o a = o b → (∀ σ_1 ∈ insert σ J, i σ_1 a = i σ_1 b) → a = b
    --> ⊢ ∫ (u : ℕ → ℕ → Fin 6139), M k (∑ m ∈ U, (∑ a ∈ T with o a = m, (∏ σ ∈ insert σ J, val (u σ (i σ a))) * r a) ^ 2) ∂law2 ≤ M (#(insert σ J) + k) (524287.5 ^ #(insert σ J) * ∑ a ∈ T, r a ^ 2)
    rw [resample σ (by fun_prop)]
    --> ⊢ (∫ (u : ℕ → ℕ → Fin 6139), ∫ (v : ℕ → Fin 6139), M k (∑ m ∈ U, (∑ a ∈ T with o a = m, (∏ σ_1 ∈ insert σ J, val (Function.update u σ v σ_1 (i σ_1 a))) * r a) ^ 2) ∂law1 ∂Measure.infinitePi fun x => law1) ≤ …
    refine (integral_mono_of_nonneg ?_ integ (.of_forall fun u => ?_)).trans
      ((ih (r := (r · * √524287.5)) (k + 1) (by grind) (U ×ˢ T.image (i σ)) (fun a => (o a, i σ a)) (by grind) (by simpa using inj)).trans_eq ?_)
    --> ⊢ 0 ≤ᵐ[Measure.infinitePi fun x => law1] fun u => …
    · exact .of_forall fun u => integral_nonneg fun v => M_nonneg _ (by positivity)
    --> u : ℕ → ℕ → Fin 6139
    --> ⊢ … ≤ M (k + 1) (∑ m ∈ U ×ˢ image (i σ) T, (∑ a ∈ T with (o a, i σ a) = m, (∏ σ ∈ J, val (u σ (i σ a))) * (r a * √524287.5)) ^ 2)
    · convert step F U (T.image (i σ)) k (by grind) fun m j => ∑ a ∈ {a ∈ T | o a = m} with i σ a = j, (∏ σ ∈ J, val (u σ (i σ a))) * r a using 2
      --> ⊢ partialOrder.toLE = instLE
      · rfl
      --> ⊢ (fun v => …) = fun v => M k (∑ m ∈ U, (∑ j ∈ image (i σ) T, val (v j) * ∑ a ∈ {a ∈ T | o a = m} with i σ a = j, (∏ σ ∈ J, val (u σ (i σ a))) * r a) ^ 2)
      · ext v; congr! 3
        --> v : ℕ → Fin 6139;  x✝ : β;  a✝ : x✝ ∈ U
        --> ⊢ ∑ a ∈ T with o a = x✝, … = ∑ j ∈ image (i σ) T, val (v j) * ∑ a ∈ {a ∈ T | o a = x✝} with i σ a = j, (∏ σ ∈ J, val (u σ (i σ a))) * r a
        rw [← regroup _ (by grind)]
        --> ⊢ … = ∑ a ∈ T with o a = x✝, val (v (i σ a)) * ((∏ σ ∈ J, val (u σ (i σ a))) * r a)
        simp +contextual [n, ne_of_mem_of_not_mem _ n, mul_assoc]
      --> ⊢ ∑ m ∈ U ×ˢ image (i σ) T, … = 524287.5 * ∑ m ∈ U, ∑ j ∈ image (i σ) T, (∑ a ∈ {a ∈ T | o a = m} with i σ a = j, (∏ σ ∈ J, val (u σ (i σ a))) * r a) ^ 2
      · simp [sum_product, filter_filter, ← mul_assoc, ← sum_mul, mul_pow, mul_comm (524287.5 : ℝ)]
    --> ⊢ M (#J + (k + 1)) (524287.5 ^ #J * ∑ a ∈ T, (r a * √524287.5) ^ 2) = …
    · simp [n, mul_pow, ← sum_mul]; /-> ⊢ M (#J + (k + 1)) (524287.5 ^ #J * ((∑ i ∈ T, r i ^ 2) * 524287.5)) = M (#J + 1 + k) (524287.5 ^ (#J + 1) * ∑ a ∈ T, r a ^ 2) -/ ring_nf

end Cb.Prb
end
end

section -- Prb.Rank
/-! The test. -/

noncomputable section
namespace Cb.Prb
set_option maxHeartbeats 200000
open Chance Numerics Finset MeasureTheory Real RealInnerProductSpace

variable {α ι : Type} [Fintype ι] {J : Finset ℕ} {T : Finset α} {i : ℕ → α → ℕ} {s m : ℕ} {f g : Draw → ℝ} {b c : ℝ}

/-- The root mean square of `f` is at most `b`. -/
def Rms (f : Draw → ℝ) (b : ℝ) : Prop := ∃ (Z : Draw → ℝ) (B : ℝ), Measurable Z ∧ 0 ≤ Z ∧ (∀ d, Z d ≤ B) ∧ ∫ d, Z d ∂law ≤ b ∧ ∀ d, f d ^ 2 ≤ b * Z d

theorem Rms.nonneg : Rms f b → 0 ≤ b := fun ⟨_, _, _, p, _, I, _⟩ => (integral_nonneg p).trans I

theorem Rms.of {B} (m : Measurable f) (b0 : 0 ≤ b) (h : ∀ d, f d ^ 2 ≤ B * b ^ 2) (I : ∫ d, f d ^ 2 ∂law ≤ b ^ 2) : Rms f b := by
  refine ⟨(f · ^ 2 / b), _, by fun_prop, fun d => by dsimp; positivity, fun d => div_le_div_of_nonneg_right (h d) b0, by grw [integral_div, I]; simp [sq], fun d => ?_⟩
  --> d : Draw  ⊢ f d ^ 2 ≤ b * (fun x => f x ^ 2 / b) d
  obtain rfl | k := eq_or_ne b 0
  --> b0 : 0 ≤ 0;  h : ∀ (d : Draw), f d ^ 2 ≤ B * 0 ^ 2;  I : ∫ (d : Draw), f d ^ 2 ∂law ≤ 0 ^ 2
  --> ⊢ f d ^ 2 ≤ 0 * (fun x => f x ^ 2 / 0) d
  exacts [by simpa using h d, (mul_div_cancel₀ _ k).ge]

theorem Rms.mono (h : Rms f b) (l : b ≤ c) (k : ∀ d, g d ^ 2 ≤ f d ^ 2) : Rms g c :=
  have ⟨Z, B, m, p, u, I, h⟩ := h; ⟨Z, B, m, p, u, I.trans l, fun d => by grw [k, h, l]; /-> ⊢ 0 ≤ Z d -/ exact p d⟩

theorem Rms.mul (h : Rms f b) (c0 : 0 ≤ c) : Rms (c * f ·) (c * b) :=
  have ⟨Z, B, m, p, u, I, h⟩ := h
  ⟨(c * Z ·), c * B, by fun_prop, fun d => mul_nonneg c0 (p d), fun d => by grw [← u], by grw [integral_const_mul, I], fun d => by linear_combination c ^ 2 * h d⟩

theorem Rms.sum {f : α → Draw → ℝ} {b : α → ℝ} (h : ∀ a, Rms (f a) (b a)) : Rms (∑ a ∈ T, f a ·) (∑ a ∈ T, b a) := by
  have b0 (a) := (h a).nonneg
  --> b0 : ∀ (a : α), 0 ≤ b a
  choose Z B m p u I h using h
  --> Z : α → Draw → ℝ;  B : α → ℝ;  m : ∀ (a : α), Measurable (Z a);  p : ∀ (a : α), 0 ≤ Z a
  --> u : ∀ (a : α) (d : Draw), Z a d ≤ B a;  I : ∀ (a : α), ∫ (d : Draw), Z a d ∂law ≤ b a
  --> h : ∀ (a : α) (d : Draw), f a d ^ 2 ≤ b a * Z a d
  refine ⟨(∑ a ∈ T, Z a ·), _, by fun_prop, fun d => sum_nonneg fun a _ => p a d, fun d => sum_le_sum fun a _ => u a d, ?_,
    fun d => sum_sq_le_sum_mul_sum_of_sq_le_mul _ (fun a _ => b0 a) (fun a _ => p a d) fun a _ => h a d⟩
  --> ⊢ ∫ (d : Draw), (fun x => ∑ a ∈ T, Z a x) d ∂law ≤ ∑ a ∈ T, b a
  grw [integral_finsetSum _ fun a _ => .of_mem_Icc _ _ (m a).aemeasurable (.of_forall fun d => ⟨p a d, u a d⟩), sum_le_sum fun a _ => I a]

theorem Rms.const (h : 0 ≤ c) : Rms (fun _ => c) c := .of (B := 1) measurable_const h (by simp) (by simp)

theorem Rms.add (h : Rms f b) (k : Rms g c) : Rms (fun d => f d + g d) (b + c) := by
  simpa using Rms.sum (T := univ) (f := (cond · f g)) (b := (cond · b c)) (Bool.rec k h)

theorem Rms.prod {f : ℕ → Draw → ℝ} {b : ℕ → ℝ} (h : ∀ a, Rms (f a) (b a)) : Rms (fun d => ∏ a ∈ J, f a (part d a)) (∏ a ∈ J, b a) := by
  choose Z B m p u I h using h
  --> Z : ℕ → Draw → ℝ;  B : ℕ → ℝ;  m : ∀ (a : ℕ), Measurable (Z a);  p : ∀ (a : ℕ), 0 ≤ Z a
  --> u : ∀ (a : ℕ) (d : Draw), Z a d ≤ B a;  I : ∀ (a : ℕ), ∫ (d : Draw), Z a d ∂law ≤ b a
  --> h : ∀ (a : ℕ) (d : Draw), f a d ^ 2 ≤ b a * Z a d
  refine ⟨fun d => ∏ a ∈ J, Z a (part d a), _, by fun_prop, fun d => prod_nonneg fun a _ => p a _, fun d => prod_le_prod (fun a _ => p a _) fun a _ => u a _,
    (integral_prod J m).trans_le (prod_le_prod (fun a _ => integral_nonneg (p a)) fun a _ => I a), fun d => ?_⟩
  --> d : Draw
  --> ⊢ (fun d => ∏ a ∈ J, f a (part d a)) d ^ 2 ≤ (∏ a ∈ J, b a) * (fun d => ∏ a ∈ J, Z a (part d a)) d
  rw [← prod_pow, ← prod_mul_distrib]; gcongr; /-> x : ℕ;  a✝ : x ∈ J  ⊢ f x (part d x) ^ 2 ≤ b x * Z x (part d x) -/ apply h

theorem Rms.diff {f g : ℕ → Draw → ℝ} {b c : ℕ → ℝ} (h : ∀ a, Rms (f a) (b a)) (k : ∀ a, Rms (g a) (c a)) :
    Rms (fun d => ∏ a ∈ J, (f a (part d a) + g a (part d a)) - ∏ a ∈ J, f a (part d a)) (∏ a ∈ J, (b a + c a) - ∏ a ∈ J, b a) := by
  have (x y : ℕ → ℝ) : ∏ a ∈ J, (x a + y a) - ∏ a ∈ J, x a = ∑ S ∈ J.powerset.erase ∅, ∏ a ∈ J, if a ∈ S then y a else x a := by
    simp [prod_add, add_comm _ (y _), prod_ite, filter_not, filter_mem_eq_inter]
    --> ⊢ ∑ t ∈ J.powerset, (∏ i ∈ t, y i) * ∏ i ∈ J \ t, x i = ∑ x_1 ∈ J.powerset, (∏ i ∈ J ∩ x_1, y i) * ∏ i ∈ J \ x_1, x i
    exact sum_congr rfl fun S h => by rw [inter_eq_right.2 (mem_powerset.1 h)]
  simp only [this]
  --> ⊢ Rms (fun d => ∑ S ∈ J.powerset.erase ∅, ∏ a ∈ J, if a ∈ S then g a (part d a) else f a (part d a)) (∑ S ∈ J.powerset.erase ∅, ∏ a ∈ J, if a ∈ S then c a else b a)
  exact .sum fun S => .prod (f := fun a d => if a ∈ S then g a d else f a d) fun a => by split_ifs; /-> S : Finset ℕ;  a : ℕ;  h✝ : a ∈ S  ⊢ Rms (fun d => g a d) (c a) -/ exacts [k a, h a]

lemma add_sq_div (hb : 0 < b) (hc : 0 < c) (x y) : (x + y) ^ 2 / (b + c) ≤ x ^ 2 / b + y ^ 2 / c := by
  field_simp; linarith [sq_nonneg (x * c - y * b)]

def Passed (s : ℕ) (f : Draw → ℝ) : Set Draw := {d | ∃ n, prbShort s n (∏ t ∈ range n, prbScore s (f (part d t))) (∏ t ∈ range n, prbScore (s + 4) (f (part d t))) = 0}

variable {o : α → ℕ} {r : α → ℝ} (F : _root_.Prb.Test.facts) (ho : ∀ a ∈ T, o a ∈ range m) (inj : ∀ a ∈ T, ∀ b ∈ T, o a = o b → (∀ σ ∈ J, i σ a = i σ b) → a = b)
include F ho inj

lemma score (k : #J ≤ 4) (c0 : 0 ≤ c) (h : c < ∑ a ∈ T, r a ^ 2) :
    ∫ d, exp (-(|b| * ∑ w ∈ range m, (∑ a ∈ T with o a = w, (∏ σ ∈ J, xi (part d σ) (i σ a)) * r a) ^ 2) / 2) ∂law ≤ prbM #J (524287.5 ^ #J * (|b| * c)) := by
  have := c0.trans_lt h
  --> this : 0 < ∑ a ∈ T, r a ^ 2
  simp only [xi_eq]
  --> ⊢ ∫ (d : Draw), rexp (-(|b| * ∑ x ∈ range m, (∑ x ∈ T with o x = x, (∏ x_1 ∈ J, val (letter (part d x_1) (i x_1 x))) * r x) ^ 2) / 2) ∂law ≤ …
  rw [← int2 (f := fun u => exp (-(|b| * ∑ w ∈ range m, (∑ a ∈ T with o a = w, (∏ σ ∈ J, val (u σ (i σ a))) * r a) ^ 2) / 2)) (by fun_prop)]
  --> ⊢ ∫ (u : ℕ → ℕ → Fin 6139), rexp (-(|b| * ∑ w ∈ range m, (∑ a ∈ T with o a = w, (∏ σ ∈ J, val (u σ (i σ a))) * r a) ^ 2) / 2) ∂law2 ≤ …
  refine (integral_mono integ integ fun u => ?_).trans ((peel (r := (r · * √(|b| * (c / ∑ a ∈ T, r a ^ 2)))) F 0 k _ o ho inj).trans_eq (congrArg (M #J) ?_))
    <;> simp (disch := positivity) only [← mul_assoc _ (r _), ← sum_mul, mul_pow, sq_sqrt]
  --> u : ℕ → ℕ → Fin 6139
  --> ⊢ … ≤ M 0 ((∑ i_1 ∈ range m, (∑ i_2 ∈ T with o i_2 = i_1, (∏ σ ∈ J, val (u σ (i σ i_2))) * r i_2) ^ 2) * (|b| * (c / ∑ a ∈ T, r a ^ 2)))
  · refine le_add_of_nonneg_of_le (abs_nonneg _) ?_
    --> ⊢ … ≤ ∑ i_1 ∈ range 20, |prbP 0 i_1 0| * (fun c_1 => rexp (-(c_1 * ((∑ i_2 ∈ range m, (∑ i_3 ∈ T with o i_3 = i_2, (∏ σ ∈ J, val (u σ (i σ i_3))) * r i_3) ^ 2) * (|b| * (c / ∑ a ∈ T, r a ^ 2)))) / 2)) |prbP 0 i_1 1|
    grw [← single_le_sum (fun _ _ => by positivity) (show 0 ∈ range 20 by simp)]
    --> ⊢ … ≤ |prbP 0 0 0| * (fun c_1 => rexp (-(c_1 * ((∑ i_1 ∈ range m, (∑ i_2 ∈ T with o i_2 = i_1, (∏ σ ∈ J, val (u σ (i σ i_2))) * r i_2) ^ 2) * (|b| * (c / ∑ a ∈ T, r a ^ 2)))) / 2)) |prbP 0 0 1|
    simp only [(fact% F prbSteps).1, (fact% F prbSteps).2.1, abs_one, one_mul]
    --> ⊢ … ≤ rexp (-… / 2)
    grw [(div_le_one this).2 h.le, mul_one, mul_comm]
  --> ⊢ 524287.5 ^ #J * ((∑ i ∈ T, r i ^ 2) * (|b| * (c / ∑ a ∈ T, r a ^ 2))) = 524287.5 ^ #J * (|b| * c)
  · field

theorem test (hs : s < 4) (b1 : b ≤ 1) (hJ : #J = prbK s)
    (hf : ∀ d, f d < 1 → √(∑ w ∈ range m, (∑ a ∈ T with o a = w, (∏ σ ∈ J, xi (part d σ) (i σ a)) * r a) ^ 2) ≤ f d + g d) (hg : Rms g (prbE s))
    (h : Lucky (Passed s f) b) : ∑ a ∈ T, r a ^ 2 ≤ prbLevel s ⌊300 * b⌋₊ := by
  obtain ⟨b0, h⟩ := h
  --> b0 : 0 ≤ b;  h : rexp (-(b * log 1000000000)) ≤ law.real (Passed s f)
  have l := Nat.floor_le (a := 300 * b) (by positivity); have u := Nat.lt_floor_add_one (300 * b)
  --> l : ↑⌊300 * b⌋₊ ≤ 300 * b;  u : 300 * b < ↑⌊300 * b⌋₊ + 1
  generalize ⌊300 * b⌋₊ = lv at l u ⊢
  --> lv : ℕ;  l : ↑lv ≤ 300 * b;  u : 300 * b < ↑lv + 1  ⊢ ∑ a ∈ T, r a ^ 2 ≤ prbLevel s lv
  replace h : (prbOdds lv)⁻¹ < _ := h.trans_lt' (by rw [prbOdds, ← exp_neg]; gcongr; /-> ⊢ b < (↑lv + 1) / 300 -/ linarith)
  --> h : (prbOdds lv)⁻¹ < law.real (Passed s f)
  refine le_of_not_gt fun c => ?_
  --> c : prbLevel s lv < ∑ a ∈ T, r a ^ 2  ⊢ False
  obtain ⟨k, e0, e1, m0⟩ := (fact% F prbCells) s hs lv (by rify; /-> ⊢ ↑lv < 301 -/ linarith)
  --> k : prbK s ≤ 4;  e0 : 0 < prbEps (prbOwn s lv);  e1 : 0 < 1 - prbEps (prbOwn s lv)
  --> m0 : 0 < prbMean s lv
  have e2 := hg.nonneg
  --> e2 : 0 ≤ prbE s
  obtain ⟨Z, B, mZ, z0, z1, IZ, hZ⟩ := hg
  --> Z : Draw → ℝ;  B : ℝ;  mZ : Measurable Z;  z0 : 0 ≤ Z;  z1 : ∀ (d : Draw), Z d ≤ B
  --> IZ : ∫ (d : Draw), Z d ∂law ≤ prbE s;  hZ : ∀ (d : Draw), g d ^ 2 ≤ prbE s * Z d
  let G (b d) := exp (-(|b| * ∑ w ∈ range m, (∑ a ∈ T with o a = w, (∏ σ ∈ J, xi (part d σ) (i σ a)) * r a) ^ 2) / 2)
  have I1 (b) : Integrable (G b) law := .of_mem_Icc 0 1 (by fun_prop) (.of_forall fun d => ⟨exp_nonneg _, gauss_le_one _ _ (abs_nonneg b)⟩)
  have I2 (b) := (Integrable.of_mem_Icc (μ := law) _ _ mZ.aemeasurable (.of_forall fun d => ⟨z0 d, z1 d⟩)).const_mul (|b| * prbE s / (1 - prbEps (prbOwn s lv)) / 2)
  --> I2 : ∀ (b : ℝ), Integrable (fun x => |b| * prbE s / (1 - prbEps (prbOwn s lv)) / 2 * Z x) law
  have I (j) (_ : j ∈ range 4) := ((I1 (prbT (prbOwn s lv) j 1)).add (I2 (prbT (prbOwn s lv) j 1))).const_mul |prbT (prbOwn s lv) j 0|
  --> I : ∀ j ∈ range 4, Integrable (fun x => |prbT (prbOwn s lv) j 0| * (G (prbT (prbOwn s lv) j 1) + fun x => |prbT (prbOwn s lv) j 1| * prbE s / (1 - prbEps (prbOwn s lv)) / 2 * Z x) x) law
  refine h.not_ge (le_trans (measureReal_mono fun d ⟨n, h⟩ => ?_) (markov (f := fun d => prbScore (prbOwn s lv) (f d) / prbMean s lv)
    (fun d => ⟨by unfold prbScore; positivity, ?_⟩) ((integrable_finsetSum _ I).div_const (prbMean s lv)) ?_ (exp_pos _)))
  --> d : Draw;  x✝ : d ∈ Passed s f;  n : ℕ
  --> h : prbShort s n (∏ t ∈ range n, prbScore s (f (part d t))) (∏ t ∈ range n, prbScore (s + 4) (f (part d t))) = 0
  --> ⊢ d ∈ {d | ∃ n, prbOdds lv ≤ ∏ t ∈ range n, prbScore (prbOwn s lv) (f (part d t)) / prbMean s lv}
  · use n
    --> ⊢ prbOdds lv ≤ ∏ t ∈ range n, prbScore (prbOwn s lv) (f (part d t)) / prbMean s lv
    rw [prod_div_distrib, prod_const, card_range, le_div_iff₀ (by positivity)]
    --> ⊢ prbOdds lv * prbMean s lv ^ n ≤ ∏ x ∈ range n, prbScore (prbOwn s lv) (f (part d x))
    refine le_of_le_of_eq (zero_ne_one.ite_eq_left_iff.1 <| sum_eq_zero_iff.1 h lv (mem_range.2 (by rify; linarith))) ?_
    --> ⊢ (if lv < prbCut s then ∏ t ∈ range n, prbScore (s + 4) (f (part d t)) else ∏ t ∈ range n, prbScore s (f (part d t))) = …
    unfold prbOwn; /-> ⊢ … = ∏ x ∈ range n, prbScore (if lv < prbCut s then s + 4 else s) (f (part d x)) -/ split <;> rfl
  --> d : Draw
  --> ⊢ prbScore (prbOwn s lv) (f d) / prbMean s lv ≤ (∑ i ∈ range 4, |prbT (prbOwn s lv) i 0| * (G (prbT (prbOwn s lv) i 1) + fun x => |prbT (prbOwn s lv) i 1| * prbE s / (1 - prbEps (prbOwn s lv)) / 2 * Z x) d) / prbMean s lv
  · have z : 0 ≤ Z d := z0 d
    simp only [prbScore, Pi.add_apply, G]; gcongr 2 with j
    --> j : ℕ;  a✝ : j ∈ range 4
    --> ⊢ (|prbT (prbOwn s lv) j 0| * if f d < 1 ∨ prbT (prbOwn s lv) j 1 = 0 then rexp (-(|prbT (prbOwn s lv) j 1| * (f d ^ 2 / prbEps (prbOwn s lv))) / 2) else 0) ≤ |prbT (prbOwn s lv) j 0| * (rexp (-(|prbT (prbOwn s lv) j 1| * ∑ w ∈ range m, (∑ a ∈ T with o a = w, (∏ σ ∈ J, xi (part d σ) (i σ a)) * r a) ^ 2) / 2) + |prbT (prbOwn s lv) j 1| * prbE s / (1 - prbEps (prbOwn s lv)) / 2 * Z d)
    generalize prbT (prbOwn s lv) j 1 = b
    --> b1 : b✝ ≤ 1;  b0 : 0 ≤ b✝;  l : ↑lv ≤ 300 * b✝;  u : 300 * b✝ < ↑lv + 1
    --> ⊢ (|prbT (prbOwn s lv) j 0| * if f d < 1 ∨ b = 0 then rexp (-(|b| * (f d ^ 2 / prbEps (prbOwn s lv))) / 2) else 0) ≤ |prbT (prbOwn s lv) j 0| * (rexp (-(|b| * …) / 2) + |b| * prbE s / (1 - prbEps (prbOwn s lv)) / 2 * Z d)
    gcongr; split; swap; /-> h✝ : ¬(f d < 1 ∨ b = 0)  ⊢ 0 ≤ rexp (-(|b| * ∑ w ∈ range m, (∑ a ∈ T with o a = w, (∏ σ ∈ J, xi (part d σ) (i σ a)) * r a) ^ 2) / 2) + |b| * prbE s / (1 - prbEps (prbOwn s lv)) / 2 * Z d -/ positivity
    --> h✝ : f d < 1 ∨ b = 0
    --> ⊢ rexp (-(|b| * (f d ^ 2 / prbEps (prbOwn s lv))) / 2) ≤ rexp (-(|b| * ∑ w ∈ range m, (∑ a ∈ T with o a = w, (∏ σ ∈ J, xi (part d σ) (i σ a)) * r a) ^ 2) / 2) + |b| * prbE s / (1 - prbEps (prbOwn s lv)) / 2 * Z d
    obtain k | rfl := ‹_ ∨ _›; swap; /-> b1 : b ≤ 1;  b0 : 0 ≤ b;  l : ↑lv ≤ 300 * b;  u : 300 * b < ↑lv + 1;  h✝ : f d < 1 ∨ 0 = 0  ⊢ rexp (-(|0| * (f d ^ 2 / prbEps (prbOwn s lv))) / 2) ≤ rexp (-(|0| * …) / 2) + |0| * prbE s / (1 - prbEps (prbOwn s lv)) / 2 * Z d -/ simp
    --> k : f d < 1
    have := add_sq_div e0 e1 (f d) (g d)
    --> this : (f d + g d) ^ 2 / (prbEps (prbOwn s lv) + (1 - prbEps (prbOwn s lv))) ≤ f d ^ 2 / prbEps (prbOwn s lv) + g d ^ 2 / (1 - prbEps (prbOwn s lv))
    rw [add_sub_cancel, div_one] at this
    --> this : (f d + g d) ^ 2 ≤ f d ^ 2 / prbEps (prbOwn s lv) + g d ^ 2 / (1 - prbEps (prbOwn s lv))
    grw [(sqrt_le_iff.1 (hf d ‹_›)).2, this, hZ, mul_add, neg_add, add_div, exp_add, ← add_one_le_exp (-(|b| * (prbE s * _ / _)) / 2)]
    --> ⊢ … ≤ rexp (-(|b| * (f d ^ 2 / prbEps (prbOwn s lv))) / 2) * (-(|b| * (prbE s * Z d / (1 - prbEps (prbOwn s lv)))) / 2 + 1) + …
    linear_combination |b| * prbE s / (1 - prbEps (prbOwn s lv)) / 2 * Z d * exp_le_one_iff.2 (show -(|b| * (f d ^ 2 / prbEps (prbOwn s lv))) / 2 ≤ 0 by rw [neg_div, neg_nonpos]; /-> ⊢ 0 ≤ |b| * (f d ^ 2 / prbEps (prbOwn s lv)) / 2 -/ positivity)
  --> ⊢ ∫ (d : Draw), (∑ i ∈ range 4, |prbT (prbOwn s lv) i 0| * (G (prbT (prbOwn s lv) i 1) + fun x => |prbT (prbOwn s lv) i 1| * prbE s / (1 - prbEps (prbOwn s lv)) / 2 * Z x) d) / prbMean s lv ∂law ≤ 1
  rw [integral_div, div_le_one m0, integral_finsetSum _ I, prbMean]
  --> ⊢ ∑ i ∈ range 4, ∫ (a : Draw), |prbT (prbOwn s lv) i 0| * … a ∂law ≤ ∑ j ∈ range 4, |prbT (prbOwn s lv) j 0| * (prbM (prbK s) (524287.5 ^ prbK s * (|prbT (prbOwn s lv) j 1| * prbLevel s lv)) + |prbT (prbOwn s lv) j 1| * prbE s / (1 - prbEps (prbOwn s lv)) / 2 * prbE s)
  gcongr 1
  --> inj : ∀ a ∈ T, ∀ b ∈ T, o a = o b → (∀ σ ∈ J, i✝ σ a = i✝ σ b) → a = b
  --> hf : ∀ (d : Draw), f d < 1 → √(∑ w ∈ range m, (∑ a ∈ T with o a = w, (∏ σ ∈ J, xi (part d σ) (i✝ σ a)) * r a) ^ 2) ≤ f d + g d
  --> i : ℕ;  a✝ : i ∈ range 4
  --> ⊢ … ≤ |prbT (prbOwn s lv) i 0| * (prbM (prbK s) (524287.5 ^ prbK s * (|prbT (prbOwn s lv) i 1| * prbLevel s lv)) + |prbT (prbOwn s lv) i 1| * prbE s / (1 - prbEps (prbOwn s lv)) / 2 * prbE s)
  grw [integral_const_mul, integral_add' (I1 _) (I2 _), integral_const_mul, IZ, ← hJ, ← score F ho inj (hJ ▸ k) (by unfold prbLevel; positivity) c]

end Cb.Prb
end
end

section -- Tre.Test
/-! From the probes of the residual to bounds on the norm of any tensor `D`. -/

noncomputable section
namespace Cb.Tre
set_option maxHeartbeats 200000
open Numerics Finset Chance MeasureTheory Real

variable {e u s : ℕ} {d : Draw} {D r : (Fin 5 → ℕ) → ℝ}

abbrev raws (e) := Fam.pi fun σ : Fin 5 => raw e σ

def form (S : Finset (Fin 5 → ℕ)) (x : ℕ → ℕ → ℝ) (D : (Fin 5 → ℕ) → ℝ) (w : ℕ) : ℝ := ∑ n ∈ S with n 4 = w, (∏ σ : Fin 4, x σ (n σ.castSucc)) * D n

def wts (e u : ℕ) (n : Fin 5 → ℕ) : ℝ := ∏ σ : Fin 5, wt e u σ (n σ)

theorem sum_open (S : Fin 5 → Finset ℕ) (x : ℕ → ℕ → ℝ) (D) :
    ∑ w ∈ S 4, x 4 w * form (Fintype.piFinset S) x D w = ∑ n ∈ Fintype.piFinset S, (∏ σ : Fin 5, x σ (n σ)) * D n := by
  simp only [← sum_fiberwise_of_maps_to (s := Fintype.piFinset S) fun _ h => Fintype.mem_piFinset.1 h 4, form, mul_sum, Fin.prod_univ_castSucc (n := 4), ← mul_assoc]
  --> ⊢ ∑ w ∈ S 4, ∑ x_1 ∈ Fintype.piFinset S with x_1 4 = w, (x 4 w * ∏ σ, x (↑σ) (x_1 σ.castSucc)) * D x_1 = ∑ j ∈ S 4, ∑ i ∈ Fintype.piFinset S with i 4 = j, (∏ i_1, x (↑i_1.castSucc) (i i_1.castSucc)) * x (↑(Fin.last 4)) (i (Fin.last 4)) * D i
  congr! 3 with w _ n h
  --> w : ℕ;  a✝ : w ∈ S 4;  n : Fin 5 → ℕ;  h : n ∈ {i ∈ Fintype.piFinset S | i 4 = w}
  --> ⊢ x 4 w * ∏ σ, x (↑σ) (n σ.castSucc) = (∏ i, x (↑i.castSucc) (n i.castSucc)) * x (↑(Fin.last 4)) (n (Fin.last 4))
  rw [mul_comm, ← (mem_filter.1 h).2]; /-> ⊢ (∏ σ, x (↑σ) (n σ.castSucc)) * x 4 (n 4) = … -/ rfl

def probe (e u : ℕ) (r : (Fin 5 → ℕ) → ℝ) (d : Draw) (w : ℕ) : ℝ :=
  ∑ n ∈ (box e).s with n 4 = w, (∏ σ ∈ range 4 with treSize e σ ≠ 1, Prb.xi (part d σ) (n (.ofNat 5 σ))) * (wts e u n * r n)

theorem probe_le {b} {y : ℕ → ℝ} (h : ∀ x v, Drawn e u d x → (x 4 = fun i => wt e u 4 i * v i)
    → 0 ≤ b ∧ ∑ n ∈ (box e).s, (box e).f x n * r n ≤ nrm (range (treSize e 4)) v * b + ∑ w ∈ range (treSize e 4), v w * y w) :
    nrm (range (treSize e 4)) (fun w => probe e u r d w - y w) ≤ b := by
  replace h (v : ℕ → ℝ) := h (fun s i => wt e u s i * (if s < 4 then zeta e s (part d s) else v) i) v (fun s h => by simp only [if_pos h]) rfl
  --> h : ∀ (v : ℕ → ℝ), 0 ≤ b ∧ ∑ n ∈ (box e).s, (box e).f (fun s i => wt e u s i * (if s < 4 then zeta e s (part d s) else v) i) n * r n ≤ …
  refine nrm_le (h 0).1 fun v => ?_
  --> v : ℕ → ℝ
  --> ⊢ ∑ i ∈ range (treSize e 4), v i * (probe e u r d i - y i) ≤ nrm (range (treSize e 4)) v * b
  simp only [mul_sub, sum_sub_distrib, sub_le_iff_le_add]
  --> ⊢ ∑ x ∈ range (treSize e 4), v x * probe e u r d x ≤ nrm (range (treSize e 4)) v * b + ∑ x ∈ range (treSize e 4), v x * y x
  let z (s) := if s < 4 then zeta e s (part d s) else v
  refine le_of_eq_of_le (.trans ?_ ((sum_open (range <| treSize e ·) z fun n => wts e u n * r n).trans (sum_congr rfl fun n _ => ?_))) (h v).2
  --> ⊢ … = ∑ w ∈ range (treSize e ↑4), z 4 w * form (Fintype.piFinset fun x => range (treSize e ↑x)) z (fun n => wts e u n * r n) w
  · simp only [probe, form, prod_filter, prod_range, z, Fin.is_lt, if_true, zeta_eq, ite_not, show ∀ σ : Fin 4, Fin.ofNat 5 σ = σ.castSucc by decide]; rfl
  --> n : Fin 5 → ℕ;  x✝ : n ∈ Fintype.piFinset fun x => range (treSize e ↑x)
  --> ⊢ (∏ σ, z (↑σ) (n σ)) * (wts e u n * r n) = (box e).f (fun s i => wt e u s i * (if s < 4 then zeta e s (part d s) else v) i) n * r n
  · simp only [wts, prod_mul_distrib]; /-> ⊢ (∏ σ, z (↑σ) (n σ)) * ((∏ σ, wt e u (↑σ) (n σ)) * r n) = ((∏ σ, wt e u (↑σ) (n σ)) * ∏ x, (if ↑x < 4 then zeta e (↑x) (part d ↑x) else v) (n x)) * r n -/ ring

def Residual (e : ℕ) (D r : (Fin 5 → ℕ) → ℝ) : Prop := ∀ x, ∑ n ∈ (box e).s, (box e).f x n * r n
  = ∑ i ∈ range (genN (5 * e + 4)), lin e 4 (x 4) i * form (raws e).s (fun s => lin e s (x s)) D i - treUnit e * ∑ w ∈ range (treSize e 4), x 4 w * approx e x w

def loss (e h : ℕ) (r : (Fin 5 → ℕ) → ℝ) : ℝ := ∑ u ∈ range 2, |treLam e h u| * ∑ n ∈ (box e).s, (wts e u n * r n) ^ 2

/-- `f` is the result of a run, in which the probe of `D` has the unknown error `err`. -/
def Scored (e u : ℕ) (D : (Fin 5 → ℕ) → ℝ) (d : Draw) (f err : ℝ) : Prop := 0 ≤ err ∧ ∃ (bad y a : _) (P : treProbe e u d) (S : treScore e u bad P.core.out y a),
  f = S.f ∧ (bad = 0 → P.bad = 0 ∧ nrm (range (genN (5 * e + 4))) (fun w => y w - form (raws e).s (fun s i => off (P.xi s i)) D w) ≤ a + err)

variable (F : _root_.Tre.Num.facts) (he : e < engCount)
include F he

theorem exists_dev (hu : u < 2) (hs : s < 4) (c : ℕ → ℝ) : ∃ g, 0 ≤ g
    ∧ Prb.Rms g (treDev e s / 1024 * nrm (range (genN (5 * e + s))) c) ∧ ∀ d (P : treProbe e u d), P.bad = 0 → |∑ i ∈ range (genN (5 * e + s)), off (P.xi s i) * c i| ≤ g (part d s) := by
  have h5 : s < 5 := by omega
  obtain ⟨T, E, N⟩ := rep_raw F he h5 c
  --> T : ℕ → ℝ
  --> E : ∀ (x : ℕ → ℕ → ℝ), ∑ j ∈ (raw e s).s, (raw e s).f x j * c j = ∑ i ∈ (leaf e 0 s).s, (leaf e 0 s).f x i * T i
  --> N : ∀ (w : ℕ → ℝ), Close 5e-7 (wsq (leaf e 0 s).s (leaf e 0 s).g w T) (wsq (raw e s).s (raw e s).g w c)
  let X (d) := ∑ j ∈ range (treSize e s), zeta e s d j * (wt e u s j * T j)
  have M : Prb.Rms (|X ·|) √(∑ j ∈ range (treSize e s), (if treSize e s = 1 then 1 else 724.08) ^ 2 * (wt e u s j * T j) ^ 2) := by
    refine .of (B := ∑ j ∈ range (treSize e s), 3069 ^ 2) (by simp only [X, zeta_eq]; split <;> fun_prop) (sqrt_nonneg _) (fun d => ?_) ?_ <;>
      simp (disch := positivity) only [sq_abs, sq_sqrt, X]
    --> d : Draw
    --> ⊢ (∑ j ∈ range (treSize e s), zeta e s d j * (wt e u s j * T j)) ^ 2 ≤ (∑ j ∈ range (treSize e s), 3069 ^ 2) * ∑ j ∈ range (treSize e s), …
    · grw [sum_mul_sq_le_sq_mul_sq]; gcongr 2
      --> i : ℕ;  a✝ : i ∈ range (treSize e s)  ⊢ zeta e s d i ^ 2 ≤ 3069 ^ 2
      exacts [by grw [← sq_abs, abs_zeta_le], le_mul_of_one_le_left (sq_nonneg _) (by split <;> norm_num)]
    --> ⊢ ∫ (d : Draw), (∑ j ∈ range (treSize e s), zeta e s d j * (wt e u s j * T j)) ^ 2 ∂law ≤ ∑ j ∈ range (treSize e s), …
    by_cases k : treSize e s = 1 <;> simp [zeta_eq, k, Prb.integral_sq (j := (·)) (Set.injOn_id _), ← mul_sum]
    --> k : ¬treSize e s = 1
    --> ⊢ 524287.5 * ∑ a ∈ range (treSize e s), (wt e u s a * T a) ^ 2 ≤ 724.08 ^ 2 * ∑ a ∈ range (treSize e s), (wt e u s a * T a) ^ 2
    gcongr; /-> ⊢ 524287.5 ≤ 724.08 ^ 2 -/ norm_num
  have e0 := mul_nonneg (@eps_nonneg (7 * e + s)) (sqrt_nonneg (∑ i ∈ range (genN (5 * e + s)), c i ^ 2))
  --> e0 : 0 ≤ treEps (7 * e + s) * √(∑ i ∈ range (genN (5 * e + s)), c i ^ 2)
  refine ⟨_, fun d => add_nonneg (abs_nonneg (X d)) e0, (M.add (.const e0)).mono ?_ fun _ => le_rfl, fun d P ok => ?_⟩
  --> ⊢ √(∑ j ∈ range (treSize e s), (if treSize e s = 1 then 1 else 724.08) ^ 2 * (wt e u s j * T j) ^ 2) + treEps (7 * e + s) * √(∑ i ∈ range (genN (5 * e + s)), c i ^ 2) ≤ ↑(treDev e s) / 1024 * nrm (range (genN (5 * e + s))) c
  · have W (c h) := le_sub_iff_add_le.2 (((fact% F treWeights) e he u hu s h5 c h).2.2.resolve_left hs.ne)
    --> W : ∀ c < 51, (1.001 * if treSize e s = 1 then 1 else 724.08) * (↑(treWt e u s c) / 1152921504606846976) ≤ ↑(treDev e s) / 1024 - treEps (7 * e + s)
    rw [← le_sub_iff_add_le, ← sub_mul]
    --> ⊢ … ≤ (↑(treDev e s) / 1024 - treEps (7 * e + s)) * nrm (range (genN (5 * e + s))) c
    refine le_of_sq_le_sq ?_ (mul_nonneg (le_trans (by positivity) (W 0 (by simp))) (sqrt_nonneg _))
    --> ⊢ … ^ 2 ≤ (… * nrm (range (genN (5 * e + s))) c) ^ 2
    replace N := (N 1).1
    --> N : wsq (leaf e 0 s).s (leaf e 0 s).g 1 T ≤ rexp 5e-7 ^ 2 * wsq (raw e s).s (raw e s).g 1 c
    simp only [wsq, Pi.one_apply, one_pow, one_mul] at N
    --> N : ∑ x ∈ range (treSize e s), T x ^ 2 ≤ rexp 5e-7 ^ 2 * ∑ x ∈ range (genN (5 * e + s)), c x ^ 2
    grw [(exp_small).2, ← div_le_iff₀' (by norm_num)] at N
    --> N : (∑ x ∈ range (treSize e s), T x ^ 2) / 1.001 ^ 2 ≤ ∑ x ∈ range (genN (5 * e + s)), c x ^ 2
    grw [sq_sqrt (by positivity), mul_pow, nrm_sq, ← N, sum_div, mul_sum]
    --> ⊢ ∑ j ∈ range (treSize e s), … ≤ ∑ i ∈ range (treSize e s), … ^ 2 * (T i ^ 2 / 1.001 ^ 2)
    gcongr 1 with j hj
    --> j : ℕ;  hj : j ∈ range (treSize e s)  ⊢ … ≤ … * (T j ^ 2 / 1.001 ^ 2)
    grw [← W _ (Nat.lt_succ_of_le (((fact% F treSectors) e he s h5).2.1 j (mem_range.1 hj))), wt]
    --> ⊢ … * (↑(treWt e u s (treClass e s j)) / 1152921504606846976 * T j) ^ 2 ≤ ((1.001 * if treSize e s = 1 then 1 else 724.08) * (↑(treWt e u s (treClass e s j)) / 1152921504606846976)) ^ 2 * (T j ^ 2 / 1.001 ^ 2)
    apply le_of_eq; /-> ⊢ (if treSize e s = 1 then 1 else 724.08) ^ 2 * (↑(treWt e u s (treClass e s j)) / 1152921504606846976 * T j) ^ 2 = ((1.001 * if treSize e s = 1 then 1 else 724.08) * (↑(treWt e u s (treClass e s j)) / 1152921504606846976)) ^ 2 * (T j ^ 2 / 1.001 ^ 2) -/ ring
  --> d : Draw;  P : treProbe e u d;  ok : P.bad = 0
  --> ⊢ … ≤ |X (part d s)| + treEps (7 * e + s) * √(∑ i ∈ range (genN (5 * e + s)), c i ^ 2)
  have A := (xi_apx F he P ok (x := fun s i => wt e u s i * zeta e s (part d s) i) (fun _ _ => rfl) hs).2
  --> A : (nrm (range (genN (5 * e + s))) fun i => lin e s (fun i => wt e u s i * zeta e s (part d s) i) i - (fun i => off (P.xi s i)) i) ≤ (fun z => 1.001 * treNorm e u s + z * treEps (7 * e + s)) 1 - (fun z => 1.001 * treNorm e u s + z * treEps (7 * e + s)) 0
  have a := dot_le (x := c) A le_rfl
  --> a : ∑ i ∈ range (genN (5 * e + s)), (lin e s (fun i => wt e u s i * zeta e s (part d s) i) i - (fun i => off (P.xi s i)) i) * c i ≤ ((fun z => 1.001 * treNorm e u s + z * treEps (7 * e + s)) 1 - (fun z => 1.001 * treNorm e u s + z * treEps (7 * e + s)) 0) * nrm (range (genN (5 * e + s))) c
  have b := dot_le (x := c) (nrm_comm.trans_le A) le_rfl
  --> b : ∑ i ∈ range (genN (5 * e + s)), (off (P.xi s i) - lin e s (fun i => wt e u s i * zeta e s (part d s) i) i) * c i ≤ ((fun z => 1.001 * treNorm e u s + z * treEps (7 * e + s)) 1 - (fun z => 1.001 * treNorm e u s + z * treEps (7 * e + s)) 0) * nrm (range (genN (5 * e + s))) c
  have E : _ = X (part d s) := (E fun s i => wt e u s i * zeta e s (part d s) i).trans (sum_congr rfl fun _ _ => by dsimp only; /-> x✝ : x✝¹ ∈ range (treSize e s)  ⊢ wt e u s x✝¹ * zeta e s (part d s) x✝¹ * T x✝¹ = zeta e s (part d s) x✝¹ * (wt e u s x✝¹ * T x✝¹) -/ ring)
  --> E : ∑ j ∈ (raw e s).s, (raw e s).f (fun s i => wt e u s i * zeta e s (part d s) i) j * c j = X (part d s)
  simp only [sub_mul, sum_sub_distrib] at a b E
  --> a : ∑ x ∈ range (genN (5 * e + s)), lin e s … x * c x - ∑ x ∈ range (genN (5 * e + s)), off (P.xi s x) * c x ≤ (1.001 * treNorm e u s + 1 * treEps (7 * e + s)) * nrm (range (genN (5 * e + s))) c - (1.001 * treNorm e u s + 0 * treEps (7 * e + s)) * nrm (range (genN (5 * e + s))) c
  --> b : ∑ x ∈ range (genN (5 * e + s)), off (P.xi s x) * c x - ∑ x ∈ range (genN (5 * e + s)), lin e s … x * c x ≤ (1.001 * treNorm e u s + 1 * treEps (7 * e + s)) * nrm (range (genN (5 * e + s))) c - (1.001 * treNorm e u s + 0 * treEps (7 * e + s)) * nrm (range (genN (5 * e + s))) c
  --> E : ∑ x ∈ range (genN (5 * e + s)), lin e s (fun i => wt e u s i * zeta e s (part d s) i) x * c x = X (part d s)
  exact abs_le.2 ⟨by linarith only [a, E, neg_abs_le (X (part d s))], by linarith only [b, E, le_abs_self (X (part d s))]⟩

theorem score_eq {bad c y a} (S : treScore e u bad c y a) (v : ℕ → ℝ) : ∑ i ∈ range (genN (5 * e + 4)), lin e 4 (fun i => wt e u 4 i * v i) i * y i
    - treUnit e * ∑ w ∈ range (treSize e 4), wt e u 4 w * v w * c w = ∑ w ∈ range (treSize e 4), v w * S.v w := by
  have X (l) : lays (7 * e + 4) l (S.x 0) = S.x l := by
    induction l with
    --> ⊢ lays (7 * e + 4) 0 (S.x 0) = S.x 0
    | zero => rfl
    --> ih : lays (7 * e + 4) l (S.x 0) = S.x l  ⊢ lays (7 * e + 4) (l + 1) (S.x 0) = S.x (l + 1)
    | succ l ih => rw [lays, ih]; /-> ⊢ lay (7 * e + 4) l (S.x l) = S.x (l + 1) -/ exact (funext (S.x_eq (l + 1))).symm
  obtain ⟨l, -, P⟩ := (fact% F treSectors) e he 4 (by simp)
  --> l : treN (7 * e + 4) ≤ treSize e 4
  --> P : ∀ i < genN (5 * e + 4), trePos e 4 i < treN (7 * e + 4) ∧ treRaw e 4 (trePos e 4 i) = i
  rw [sum_of_injOn (g := fun q => runT (7 * e + 4) (fun i => wt e u 4 i * v i) q * S.x 0 q) _ (inj_pos F he (by simp)).1 (inj_pos F he (by simp)).2,
    (iso_run F he (by simp)).symm.adj, run, X, ← inter_eq_right.2 (range_mono l), ← sum_ite_mem, mul_sum, ← sum_sub_distrib]
  --> ⊢ ∑ x ∈ range (treSize e 4), ((if x ∈ range (treN (7 * e + 4)) then wt e u 4 x * v x * S.x (treDepth (7 * e + 4)) x else 0) - treUnit e * (wt e u 4 x * v x * c x)) = …
  · refine sum_congr rfl fun _ _ => ?_
    --> x✝ : x✝¹ ∈ range (treSize e 4)
    --> ⊢ (if x✝¹ ∈ range (treN (7 * e + 4)) then wt e u 4 x✝¹ * v x✝¹ * S.x (treDepth (7 * e + 4)) x✝¹ else 0) - treUnit e * (wt e u 4 x✝¹ * v x✝¹ * c x✝¹) = v x✝¹ * S.v x✝¹
    simp only [mem_range, wt, S.v_eq]; /-> ⊢ (if x✝¹ < treN (7 * e + 4) then ↑(treWt e u 4 (treClass e 4 x✝¹)) / 1152921504606846976 * v x✝¹ * S.x (treDepth (7 * e + 4)) x✝¹ else 0) - treUnit e * (↑(treWt e u 4 (treClass e 4 x✝¹)) / 1152921504606846976 * v x✝¹ * c x✝¹) = v x✝¹ * (↑(treWt e u 4 (treClass e 4 x✝¹)) / 1152921504606846976 * ((if x✝¹ < treN (7 * e + 4) then S.x (treDepth (7 * e + 4)) x✝¹ else 0) - treUnit e * c x✝¹)) -/ split <;> ring
  --> ⊢ ∀ i ∈ range (treN (7 * e + 4)), i ∉ trePos e 4 '' ↑(range (genN (5 * e + 4))) → runT (7 * e + 4) (fun i => wt e u 4 i * v i) i * S.x 0 i = 0
  · exact fun q _ h => mul_eq_zero_of_right _ ((S.x_eq 0 q).trans (if_neg fun k => h ⟨_, mem_range.2 k.1, k.2⟩ : ite (_ ∧ _) .. = _))
  --> ⊢ ∀ i ∈ range (genN (5 * e + 4)), … = runT (7 * e + 4) (fun i => wt e u 4 i * v i) (trePos e 4 i) * S.x 0 (trePos e 4 i)
  · simp +contextual [S.x_eq 0, P, lin]

theorem entry {j n} (hj : j < treSets) (h : n ∈ (box e).s) (a b : ℝ) : let G := gain e j ((box e).g n) ^ 2 * b ^ 2; let L := ∑ u ∈ range 2, |treLam e j u| * (wts e u n * (a - b)) ^ 2
    (treEnd e j = 0 → G ≤ a ^ 2 + L) ∧ (treEnd e j = 1 → b ^ 2 ≤ G ∧ a ^ 2 ≤ G + L) := by
  have C (σ : Fin 5) := ((fact% F treSectors) e he σ σ.2).2.1 _ (mem_range.1 (Fintype.mem_piFinset.1 h σ))
  --> C : ∀ (σ : Fin 5), treClass e (↑σ) (n σ) ≤ 50
  intro G L
  --> G L : ℝ  ⊢ (treEnd e j = 0 → G ≤ a ^ 2 + L) ∧ (treEnd e j = 1 → b ^ 2 ≤ G ∧ a ^ 2 ≤ G + L)
  have W : treOmega e j ((box e).g n) * (a - b) ^ 2 ≤ L := by
    simp only [L, treOmega, sum_mul, mul_assoc, mul_pow _ (a - b), prod_range, ← prod_pow_eq_pow_sum, ← prod_mul_distrib, wts]
    --> ⊢ ∑ x ∈ range 2, |treLam e j x| * ((∏ x_1, |treTop e x ↑x_1| * |treQ e x| ^ treClass e (↑x_1) (n x_1)) ^ 2 * (a - b) ^ 2) ≤ ∑ x ∈ range 2, |treLam e j x| * ((∏ σ, wt e x (↑σ) (n σ)) ^ 2 * (a - b) ^ 2)
    gcongr with u hu σ
    --> u : ℕ;  hu : u ∈ range 2;  σ : Fin 5;  a✝ : σ ∈ univ
    --> ⊢ |treTop e u ↑σ| * |treQ e u| ^ treClass e (↑σ) (n σ) ≤ wt e u (↑σ) (n σ)
    exact ((fact% F treWeights) e he u (mem_range.1 hu) σ σ.2 _ (Nat.lt_succ_of_le (C σ))).1
  have l := (fact% F treGains) e he j hj ((box e).g n) ((sum_le_sum (s := univ) fun σ _ => C σ).trans_lt (show _ < 256 by simp))
  --> l : if treEnd e j = 0 then (↑(treG (256 * (2 * j + e) + (box e).g n)) / 536870912) ^ 2 * (treOmega e j ((box e).g n) + 1) ≤ treOmega e j ((box e).g n) else 0 < treOmega e j ((box e).g n) ∧ treOmega e j ((box e).g n) ≤ (↑(treG (256 * (2 * j + e) + (box e).g n)) / 536870912) ^ 2 * (treOmega e j ((box e).g n) - 1)
  have q : 0 ≤ treOmega e j ((box e).g n) := by unfold treOmega; /-> ⊢ 0 ≤ ∑ u ∈ range 2, |treLam e j u| * ((∏ s ∈ range 5, |treTop e u s|) * |treQ e u| ^ (box e).g n) ^ 2 -/ positivity
  simp only [G, gain]
  --> ⊢ (treEnd e j = 0 → (↑(treG (256 * (2 * j + e) + ∑ x, treClass e (↑x) (n x))) / 536870912) ^ 2 * b ^ 2 ≤ a ^ 2 + L) ∧ (treEnd e j = 1 → b ^ 2 ≤ (↑(treG (256 * (2 * j + e) + ∑ x, treClass e (↑x) (n x))) / 536870912) ^ 2 * b ^ 2 ∧ a ^ 2 ≤ (↑(treG (256 * (2 * j + e) + ∑ x, treClass e (↑x) (n x))) / 536870912) ^ 2 * b ^ 2 + L)
  generalize treOmega .. = ω at W l q
  --> ω : ℝ;  W : ω * (a - b) ^ 2 ≤ L
  --> l : if treEnd e j = 0 then … * (ω + 1) ≤ ω else 0 < ω ∧ ω ≤ … * (ω - 1);  q : 0 ≤ ω
  constructor <;> intro z <;> simp only [z, if_true, one_ne_zero, if_false] at l <;> grw [← W]
  --> z : treEnd e j = 0
  --> l : (↑(treG (256 * (2 * j + e) + ∑ x, treClass e (↑x) (n x))) / 536870912) ^ 2 * (ω + 1) ≤ ω
  --> ⊢ (↑(treG (256 * (2 * j + e) + ∑ x, treClass e (↑x) (n x))) / 536870912) ^ 2 * b ^ 2 ≤ a ^ 2 + ω * (a - b) ^ 2
  · refine le_of_mul_le_mul_right ?_ (add_pos_of_nonneg_of_pos q one_pos)
    --> ⊢ … * (ω + 1) ≤ (a ^ 2 + ω * (a - b) ^ 2) * (ω + 1)
    linear_combination b ^ 2 * l + sq_nonneg (a + ω * (a - b))
  --> z : treEnd e j = 1
  --> l : 0 < ω ∧ ω ≤ (↑(treG (256 * (2 * j + e) + ∑ x, treClass e (↑x) (n x))) / 536870912) ^ 2 * (ω - 1)
  --> ⊢ … ∧ a ^ 2 ≤ … + ω * (a - b) ^ 2
  constructor <;> refine le_of_mul_le_mul_right ?_ (pos_of_mul_pos_right (l.1.trans_le l.2) (sq_nonneg _))
  --> ⊢ b ^ 2 * (ω - 1) ≤ (↑(treG (256 * (2 * j + e) + ∑ x, treClass e (↑x) (n x))) / 536870912) ^ 2 * b ^ 2 * (ω - 1)
  · linear_combination b ^ 2 * l.2 + sq_nonneg b
  --> ⊢ a ^ 2 * (ω - 1) ≤ (… + ω * (a - b) ^ 2) * (ω - 1)
  · linear_combination b ^ 2 * l.2 + sq_nonneg (a - ω * (a - b))

theorem exists_residual (D) : ∃ r, Residual e D r ∧ ∀ j < treSets, (treEnd e j = 0 → treSum e j ≤ 1.0000051 * (1.0000051 * nrm (raws e).s D ^ 2 + loss e j r))
    ∧ (treEnd e j = 1 → (nrm (core e).s (coef e) * treUnit e) ^ 2 ≤ 1.0000051 * (1.0000051 * treSum e j) ∧ nrm (raws e).s D ^ 2 ≤ 1.0000051 * (1.0000051 * treSum e j + loss e j r)) := by
  obtain ⟨U, E, N⟩ := Rep.pi (fun σ : Fin 5 => rep_raw F he σ.2) D
  --> U : (Fin 5 → ℕ) → ℝ
  --> E : ∀ (x : ℕ → ℕ → ℝ), ∑ j ∈ (Fam.pi fun σ => raw e ↑σ).s, (Fam.pi fun σ => raw e ↑σ).f x j * D j = ∑ i ∈ (Fam.pi fun σ => leaf e 0 ↑σ).s, (Fam.pi fun σ => leaf e 0 ↑σ).f x i * U i
  --> N : ∀ (w : ℕ → ℝ), Close (↑5 * 5e-7) (wsq (Fam.pi fun σ => leaf e 0 ↑σ).s (Fam.pi fun σ => leaf e 0 ↑σ).g w U) (wsq (Fam.pi fun σ => raw e ↑σ).s (Fam.pi fun σ => raw e ↑σ).g w D)
  obtain ⟨T, E', N'⟩ := rep_core F he (treUnit e * coef e ·)
  --> T : (Fin 5 → ℕ) → ℝ
  --> E' : ∀ (x : ℕ → ℕ → ℝ), ∑ j ∈ (core e).s, (core e).f x j * (treUnit e * coef e j) = ∑ i ∈ (box e).s, (box e).f x i * T i
  --> N' : ∀ (w : ℕ → ℝ), Close 15e-7 (wsq (box e).s (box e).g w T) (wsq (core e).s (core e).g w fun x => treUnit e * coef e x)
  refine ⟨fun n => U n - T n, fun x => ?_, fun j hj => ?_⟩
  --> x : ℕ → ℕ → ℝ
  --> ⊢ ∑ n ∈ (box e).s, (box e).f x n * (fun n => U n - T n) n = ∑ i ∈ range (genN (5 * e + 4)), lin e 4 (x 4) i * form (raws e).s (fun s => lin e s (x s)) D i - treUnit e * ∑ w ∈ range (treSize e 4), x 4 w * approx e x w
  · simp only [mul_sub, sum_sub_distrib, sum_approx F he]
    exact congrArg₂ _ ((sum_open _ (fun s => lin e s (x s)) D).trans (E x)).symm ((E' x).symm.trans (by simp only [mul_sum, mul_left_comm]))
  --> j : ℕ;  hj : j < treSets
  --> ⊢ (treEnd e j = 0 → treSum e j ≤ 1.0000051 * (1.0000051 * nrm (raws e).s D ^ 2 + loss e j fun n => U n - T n)) ∧ (treEnd e j = 1 → … ∧ nrm (raws e).s D ^ 2 ≤ 1.0000051 * (1.0000051 * treSum e j + loss e j fun n => U n - T n))
  have K {c a b} (h : Close c a b) (l : c ≤ 2.5e-6 := by norm_num) (a0 : 0 ≤ a := by positivity) (b0 : 0 ≤ b := by positivity) : a ≤ 1.0000051 * b ∧ b ≤ 1.0000051 * a := by
    grw [← (exp_small l).1]; /-> ⊢ a ≤ rexp c ^ 2 * b ∧ b ≤ rexp c ^ 2 * a -/ exact h
  obtain ⟨n, n'⟩ := K (N 1)
  --> n : wsq (Fam.pi fun σ => leaf e 0 ↑σ).s (Fam.pi fun σ => leaf e 0 ↑σ).g 1 U ≤ 1.0000051 * wsq (Fam.pi fun σ => raw e ↑σ).s (Fam.pi fun σ => raw e ↑σ).g 1 D
  --> n' : wsq (Fam.pi fun σ => raw e ↑σ).s (Fam.pi fun σ => raw e ↑σ).g 1 D ≤ 1.0000051 * wsq (Fam.pi fun σ => leaf e 0 ↑σ).s (Fam.pi fun σ => leaf e 0 ↑σ).g 1 U
  have t := (K (N' 1)).2
  --> t : (wsq (core e).s (core e).g 1 fun x => treUnit e * coef e x) ≤ 1.0000051 * wsq (box e).s (box e).g 1 T
  obtain ⟨t1, t0⟩ := K (N' (gain e j))
  --> t1 : wsq (box e).s (box e).g (gain e j) T ≤ 1.0000051 * wsq (core e).s (core e).g (gain e j) fun x => treUnit e * coef e x
  --> t0 : (wsq (core e).s (core e).g (gain e j) fun x => treUnit e * coef e x) ≤ 1.0000051 * wsq (box e).s (box e).g (gain e j) T
  obtain ⟨s0, s1⟩ := sum_spec F he j
  --> s0 : treEnd e j = 0 → treSum e j ≤ treUnit e ^ 2 * wsq (core e).s (core e).g (gain e j) (coef e)
  --> s1 : treEnd e j = 1 → treUnit e ^ 2 * wsq (core e).s (core e).g (gain e j) (coef e) ≤ treSum e j
  have A (n h) := entry F he (n := n) hj h (U n) (T n)
  --> A : ∀ n ∈ (box e).s, have G := gain e j ((box e).g n) ^ 2 * T n ^ 2; have L := ∑ u ∈ range 2, |treLam e j u| * (wts e u n * (U n - T n)) ^ 2; (treEnd e j = 0 → G ≤ U n ^ 2 + L) ∧ (treEnd e j = 1 → T n ^ 2 ≤ G ∧ U n ^ 2 ≤ G + L)
  have a0 (z) := sum_le_sum (A · · |>.1 z)
  --> a0 : treEnd e j = 0 → ∑ i ∈ (box e).s, gain e j ((box e).g i) ^ 2 * T i ^ 2 ≤ ∑ i ∈ (box e).s, (U i ^ 2 + ∑ u ∈ range 2, |treLam e j u| * (wts e u i * (U i - T i)) ^ 2)
  have a (z) := sum_le_sum (A · · |>.2 z |>.1)
  --> a : treEnd e j = 1 → ∑ i ∈ (box e).s, T i ^ 2 ≤ ∑ i ∈ (box e).s, gain e j ((box e).g i) ^ 2 * T i ^ 2
  have a1 (z) := sum_le_sum (A · · |>.2 z |>.2)
  --> a1 : treEnd e j = 1 → ∑ i ∈ (box e).s, U i ^ 2 ≤ ∑ i ∈ (box e).s, (gain e j ((box e).g i) ^ 2 * T i ^ 2 + ∑ u ∈ range 2, |treLam e j u| * (wts e u i * (U i - T i)) ^ 2)
  simp only [wsq, Pi.one_apply, one_pow, one_mul, mul_pow (treUnit e), mul_left_comm _ (treUnit e ^ 2), ← mul_sum, sum_add_distrib, sum_comm (t := range 2)] at n n' t t0 t1 s0 s1 a a0 a1
  --> n : ∑ x ∈ Fintype.piFinset fun σ => range (treSize e ↑σ), U x ^ 2 ≤ 1.0000051 * ∑ x ∈ Fintype.piFinset fun σ => range (genN (5 * e + ↑σ)), D x ^ 2
  --> n' : ∑ x ∈ Fintype.piFinset fun σ => range (genN (5 * e + ↑σ)), D x ^ 2 ≤ 1.0000051 * ∑ x ∈ Fintype.piFinset fun σ => range (treSize e ↑σ), U x ^ 2
  --> t : treUnit e ^ 2 * ∑ i ∈ (range (treN (7 * e + 6))).sigma fun i => range (treCnt (seg e i)), coef e i ^ 2 ≤ 1.0000051 * ∑ x ∈ Fintype.piFinset fun σ => range (treSize e ↑σ), T x ^ 2
  --> t0 : treUnit e ^ 2 * ∑ i ∈ (range (treN (7 * e + 6))).sigma fun i => range (treCnt (seg e i)), gain e j (treCls (7 * e + 6) 0 i.fst + treCls (7 * e + 6) 2 (col e i.fst i.snd / 2)) ^ 2 * coef e i ^ 2 ≤ 1.0000051 * ∑ x ∈ Fintype.piFinset fun σ => range (treSize e ↑σ), gain e j (∑ x_1, treClass e (↑x_1) (x x_1)) ^ 2 * T x ^ 2
  --> t1 : ∑ x ∈ Fintype.piFinset fun σ => range (treSize e ↑σ), gain e j (∑ x_1, treClass e (↑x_1) (x x_1)) ^ 2 * T x ^ 2 ≤ treUnit e ^ 2 * (1.0000051 * ∑ i ∈ (range (treN (7 * e + 6))).sigma fun i => range (treCnt (seg e i)), gain e j (treCls (7 * e + 6) 0 i.fst + treCls (7 * e + 6) 2 (col e i.fst i.snd / 2)) ^ 2 * coef e i ^ 2)
  --> s0 : treEnd e j = 0 → treSum e j ≤ treUnit e ^ 2 * ∑ x ∈ (range (treN (7 * e + 6))).sigma fun i => range (treCnt (seg e i)), gain e j (treCls (7 * e + 6) 0 x.fst + treCls (7 * e + 6) 2 (col e x.fst x.snd / 2)) ^ 2 * coef e x ^ 2
  --> s1 : treEnd e j = 1 → treUnit e ^ 2 * ∑ x ∈ (range (treN (7 * e + 6))).sigma fun i => range (treCnt (seg e i)), gain e j (treCls (7 * e + 6) 0 x.fst + treCls (7 * e + 6) 2 (col e x.fst x.snd / 2)) ^ 2 * coef e x ^ 2 ≤ treSum e j
  --> a : treEnd e j = 1 → ∑ i ∈ Fintype.piFinset fun σ => range (treSize e ↑σ), T i ^ 2 ≤ ∑ x ∈ Fintype.piFinset fun σ => range (treSize e ↑σ), gain e j (∑ x_1, treClass e (↑x_1) (x x_1)) ^ 2 * T x ^ 2
  --> a0 : treEnd e j = 0 → ∑ x ∈ Fintype.piFinset fun σ => range (treSize e ↑σ), gain e j (∑ x_1, treClass e (↑x_1) (x x_1)) ^ 2 * T x ^ 2 ≤ ∑ x ∈ Fintype.piFinset fun σ => range (treSize e ↑σ), U x ^ 2 + ∑ x ∈ range 2, |treLam e j x| * ∑ i ∈ Fintype.piFinset fun σ => range (treSize e ↑σ), (wts e x i * (U i - T i)) ^ 2
  --> a1 : treEnd e j = 1 → ∑ i ∈ Fintype.piFinset fun σ => range (treSize e ↑σ), U i ^ 2 ≤ ∑ x ∈ Fintype.piFinset fun σ => range (treSize e ↑σ), gain e j (∑ x_1, treClass e (↑x_1) (x x_1)) ^ 2 * T x ^ 2 + ∑ x ∈ range 2, |treLam e j x| * ∑ i ∈ Fintype.piFinset fun σ => range (treSize e ↑σ), (wts e x i * (U i - T i)) ^ 2
  simp only [nrm_sq, mul_pow _ (treUnit e), loss]
  exact ⟨fun z => by linarith only [s0 z, t0, a0 z, n], fun z => ⟨by linarith only [t, a z, t1, s1 z], by linarith only [n', a1 z, t1, s1 z]⟩⟩

theorem Scored.le {f err t} (H : Scored e u D d f err) (hu : u < 2) (R : Residual e D r) (C : nrm (core e).s (coef e) ≤ √(engHi e) / treUnit e)
    (t0 : 0 ≤ t) (t1 : t ≤ 1) (tD : nrm (raws e).s D * t ≤ √(engHi e)) (ok : f < 1) : nrm (range (treSize e 4)) (probe e u (r · * t) d) ≤ f + 1.001 * err := by
  obtain ⟨e0, bad, y, a, P, S, rfl, H⟩ := H
  --> e0 : 0 ≤ err;  bad : ℕ;  y : ℕ → ℝ;  a : ℝ;  P : treProbe e u d;  S : treScore e u bad P.core.out y a
  --> H : bad = 0 → P.bad = 0 ∧ (nrm (range (genN (5 * e + 4))) fun w => y w - form (raws e).s (fun s i => off (P.xi s i)) D w) ≤ a + err
  --> ok : S.f < 1  ⊢ nrm (range (treSize e 4)) (probe e u (fun x => r x * t) d) ≤ S.f + 1.001 * err
  replace ok : bad = 0 := by_contra fun h => ok.not_ge (by simp [S.f_eq, h])
  rw [S.f_eq, add_assoc]
  --> ⊢ … ≤ √(∑ tq ∈ range (treSize e 4), S.v tq ^ 2) + ((if bad = 0 then 1.001 * |a| + treErr e u else 1) + 1.001 * err)
  refine nrm_add ((nrm_mono (f := (S.v · * t)) S.v zero_le_one fun _ _ => by grw [abs_mul, abs_of_nonneg t0, t1, mul_comm]).trans_eq (one_mul _))
    (probe_le fun x v X x4 => ?_) fun _ => (add_sub_cancel ..).symm
  --> x : ℕ → ℕ → ℝ;  v : ℕ → ℝ;  X : Drawn e u d x;  x4 : x 4 = fun i => wt e u 4 i * v i
  --> ⊢ 0 ≤ … + 1.001 * err ∧ ∑ n ∈ (box e).s, (box e).f x n * (r n * t) ≤ nrm (range (treSize e 4)) v * ((if bad = 0 then 1.001 * |a| + treErr e u else 1) + 1.001 * err) + ∑ w ∈ range (treSize e 4), v w * (S.v w * t)
  have W {s} (h : s < 5) (v) : nrm (range (treSize e s)) (fun i => wt e u s i * v i) ≤ nrm (range (treSize e s)) v := (nrm_mono v zero_le_one fun i hi => by
    --> x4 : x 4 = fun i => wt e u 4 i * v✝ i;  s : ℕ;  h : s < 5;  i : ℕ;  hi : i ∈ range (treSize e s)
    --> ⊢ |wt e u s i * v i| ≤ 1 * |v i|
    grw [abs_mul, wt, abs_of_nonneg (by positivity), ((fact% F treWeights) e he u hu s h _ (Nat.lt_succ_of_le (((fact% F treSectors) e he s h).2.1 i (mem_range.1 hi)))).2.1]
    --> ⊢ ↑1152921504606846976 / 1152921504606846976 * |v i| ≤ 1 * |v i|
    simp).trans_eq (one_mul _)
  simp only [← mul_assoc, ← sum_mul, if_pos ok]
  --> ⊢ 0 ≤ 1.001 * |a| + treErr e u + 1.001 * err ∧ (∑ i ∈ Fintype.piFinset fun σ => range (treSize e ↑σ), (∏ x_1, x (↑x_1) (i x_1)) * r i) * t ≤ nrm (range (treSize e 4)) v * (1.001 * |a| + treErr e u + 1.001 * err) + (∑ i ∈ range (treSize e 4), v i * S.v i) * t
  obtain ⟨ok, H⟩ := H ok
  --> ok : P.bad = 0
  --> H : (nrm (range (genN (5 * e + 4))) fun w => y w - form (raws e).s (fun s i => off (P.xi s i)) D w) ≤ a + err
  have L := lin_le F he (by simp) (W (s := 4) (by simp) v)
  --> L : nrm (range (genN (5 * e + 4))) (lin e 4 fun i => wt e u 4 i * v i) ≤ 1.001 * nrm (range (treSize e 4)) v
  have A := (Apx.pi fun σ : Fin 4 => xi_apx F he P ok X σ.2).2
  --> A : (nrm (Fintype.piFinset fun σ => range (genN (5 * e + ↑σ))) fun i => (fun n => ∏ σ, lin e (↑σ) (x ↑σ) (n σ)) i - (fun n => ∏ σ, off (P.xi (↑σ) (n σ))) i) ≤ (fun z => ∏ σ, (1.001 * treNorm e u ↑σ + z * treEps (7 * e + ↑σ))) 1 - (fun z => ∏ σ, (1.001 * treNorm e u ↑σ + z * treEps (7 * e + ↑σ))) 0
  have B := (probe_apx F he P ok X C).2
  --> B : (nrm (range (treSize e 4)) fun i => approx e x i - P.core.out i) ≤ coreB e u 1 - coreB e u 0
  have a1 := dot_le L (nrm_comm.trans_le (H.trans (add_le_add (le_abs_self a) le_rfl)))
  --> a1 : ∑ i ∈ range (genN (5 * e + 4)), lin e 4 (fun i => wt e u 4 i * v i) i * (form (raws e).s (fun s i => off (P.xi s i)) D i - y i) ≤ 1.001 * nrm (range (treSize e 4)) v * (|a| + err)
  have a2 := dot_le L ((nrm_open (k := 4) (fun σ => range (genN (5 * e + σ))) _ D).trans (nrm_mul_le A le_rfl))
  have a3 := dot_le (W (by simp) v) (nrm_comm.trans_le B)
  --> a3 : ∑ i ∈ range (treSize e 4), wt e u 4 i * v i * (P.core.out i - approx e x i) ≤ nrm (range (treSize e 4)) v * (coreB e u 1 - coreB e u 0)
  have a4 := score_eq F he S v
  --> a4 : ∑ i ∈ range (genN (5 * e + 4)), lin e 4 (fun i => wt e u 4 i * v i) i * y i - treUnit e * ∑ w ∈ range (treSize e 4), wt e u 4 w * v w * P.core.out w = ∑ w ∈ range (treSize e 4), v w * S.v w
  replace A := (sqrt_nonneg _).trans A
  --> A : 0 ≤ (fun z => ∏ σ, (1.001 * treNorm e u ↑σ + z * treEps (7 * e + ↑σ))) 1 - (fun z => ∏ σ, (1.001 * treNorm e u ↑σ + z * treEps (7 * e + ↑σ))) 0
  replace B := (sqrt_nonneg _).trans B
  --> B : 0 ≤ coreB e u 1 - coreB e u 0
  have u0 := ((fact% F treResult) e he).1
  --> u0 : 0 < treUnit e
  have E (z) : treBound e u z = 1.001 * √(engHi e) * ∏ s : Fin 4, (1.001 * treNorm e u s + z * treEps (7 * e + s)) + treUnit e * coreB e u z := by
    push_cast [eqn% treBound, prod_range]; rfl
  rw [R, x4, treErr, E, E]
  simp only [form, sub_mul _ _ (D _), sum_sub_distrib, mul_sub (lin ..), mul_sub (_ * v _), Fin.reduceLast] at a1 a2 a3 a4 A ⊢
  --> A : 0 ≤ ∏ σ, (1.001 * treNorm e u ↑σ + 1 * treEps (7 * e + ↑σ)) - ∏ σ, (1.001 * treNorm e u ↑σ + 0 * treEps (7 * e + ↑σ))
  --> a1 : ∑ x ∈ range (genN (5 * e + 4)), lin e 4 (fun i => wt e u 4 i * v i) x * ∑ x ∈ Fintype.piFinset fun σ => range (genN (5 * e + ↑σ)) with x 4 = x, (∏ x_1, off (P.xi (↑x_1) (x x_1.castSucc))) * D x - ∑ x ∈ range (genN (5 * e + 4)), lin e 4 (fun i => wt e u 4 i * v i) x * y x ≤ …
  --> a3 : ∑ x ∈ range (treSize e 4), wt e u 4 x * v x * P.core.out x - ∑ x_1 ∈ range (treSize e 4), wt e u 4 x_1 * v x_1 * approx e x x_1 ≤ …
  --> ⊢ (long)
  generalize ha : (∏ s : Fin 4, (_ + _ : ℝ)) - _ = α at A a2
  --> α : ℝ
  --> ha : ∏ s, (1.001 * treNorm e u ↑s + 1 * treEps (7 * e + ↑s)) - ∏ σ, (1.001 * treNorm e u ↑σ + 0 * treEps (7 * e + ↑σ)) = α
  --> A : 0 ≤ α  ⊢ (long)
  generalize hb : coreB .. - _ = β at B a3
  --> β : ℝ;  hb : coreB e u 1 - coreB e u 0 = β;  B : 0 ≤ β;  a3 : … ≤ nrm (range (treSize e 4)) v * β
  --> ⊢ (long)
  refine ⟨by linear_combination 1.001 * (abs_nonneg a + e0 + √(engHi e) * (A - ha)) + treUnit e * (B - hb), ?_⟩
  linear_combination t * (a1 + a2 + treUnit e * a3 + a4) + nrm (range (treSize e 4)) v *
    (1.001 * α * tD + (1.001 * (|a| + err) + treUnit e * β) * t1 - 1.001 * √(engHi e) * ha - treUnit e * hb)

theorem test (G : _root_.Prb.Test.facts) {f : ℕ → Draw → ℝ} {x : ℕ → ℝ} {θ : ℝ} (θ0 : 0 ≤ θ) (x1 : θ + x 0 + x 1 ≤ 1) (p : ∀ u < 2, Prb.Lucky (Prb.Passed (2 * e + u) (f u)) (x u))
    (H : ∀ u < 2, ∃ err : Draw → ℝ, (∀ d, Scored e u D d (f u d) (err d)) ∧ Prb.Rms (1.001 * err ·) (prbE (2 * e + u))) :
    ∑ n ∈ (raws e).s, D n ^ 2 ∈ Set.Icc (engLo e + θ * |engGain e 0|) (engHi e - θ * |engGain e 1|) := by
  obtain ⟨r, R, B⟩ := exists_residual F he D
  --> r : (Fin 5 → ℕ) → ℝ;  R : Residual e D r
  --> B : ∀ j < treSets, (treEnd e j = 0 → treSum e j ≤ 1.0000051 * (1.0000051 * nrm (raws e).s D ^ 2 + loss e j r)) ∧ (treEnd e j = 1 → (nrm (core e).s (coef e) * treUnit e) ^ 2 ≤ 1.0000051 * (1.0000051 * treSum e j) ∧ nrm (raws e).s D ^ 2 ≤ 1.0000051 * (1.0000051 * treSum e j + loss e j r))
  obtain ⟨u0, K, P⟩ := (fact% F treResult) e he
  --> u0 : 0 < treUnit e
  --> K : ∀ u < 2, 2 * e + u < 4 ∧ prbK (2 * e + u) = ∑ s ∈ range 4, if treSize e s ≠ 1 then 1 else 0
  --> P : ∀ v < 301, ∀ w < 301 - v, treGood e v w (treUse e 0 v w) (treUse e 1 v w)
  let v (u) := ⌊300 * x u⌋₊
  have a := (p 0 two_pos).1; have b := (p 1 one_lt_two).1
  --> a : 0 ≤ x 0;  b : 0 ≤ x 1
  have V : θ ≤ 1 - (v 0 + v 1) / 300 := by grw [Nat.floor_le (by positivity), Nat.floor_le (by positivity)]; /-> ⊢ θ ≤ 1 - (300 * x 0 + 300 * x 1) / 300 -/ linarith only [x1]
  have : v 0 + v 1 ≤ 300 := by rify; /-> ⊢ ↑(v 0) + ↑(v 1) ≤ 300 -/ linarith only [V, θ0]
  obtain ⟨l, l', h, h', Lo, Hi⟩ := P (v 0) (by omega) (v 1) (by omega)
  --> l : treUse e 0 (v 0) (v 1) < treSets;  l' : treEnd e (treUse e 0 (v 0) (v 1)) = 0
  --> h : treUse e 1 (v 0) (v 1) < treSets;  h' : treEnd e (treUse e 1 (v 0) (v 1)) = 1
  --> Lo : 1.0000051 * (1.0000051 * (engLo e + (1 - (↑(v 0) + ↑(v 1)) / 300) * |engGain e 0|) + treLoss e (treUse e 0 (v 0) (v 1)) (v 0) (v 1)) ≤ treSum e (treUse e 0 (v 0) (v 1))
  --> Hi : 1.0000051 * (1.0000051 * treSum e (treUse e 1 (v 0) (v 1)) + treLoss e (treUse e 1 (v 0) (v 1)) (v 0) (v 1)) + (1 - (↑(v 0) + ↑(v 1)) / 300) * |engGain e 1| < engHi e
  grw [← V] at Lo Hi
  --> Lo : 1.0000051 * (1.0000051 * (engLo e + θ * |engGain e 0|) + …) ≤ treSum e (treUse e 0 (v 0) (v 1))
  --> Hi : … + θ * |engGain e 1| < engHi e
  have lo := (B _ l).1 l'
  --> lo : treSum e (treUse e 0 (v 0) (v 1)) ≤ 1.0000051 * (1.0000051 * nrm (raws e).s D ^ 2 + loss e (treUse e 0 (v 0) (v 1)) r)
  obtain ⟨C', hi⟩ := (B _ h).2 h'
  --> C' : (nrm (core e).s (coef e) * treUnit e) ^ 2 ≤ 1.0000051 * (1.0000051 * treSum e (treUse e 1 (v 0) (v 1)))
  --> hi : nrm (raws e).s D ^ 2 ≤ 1.0000051 * (1.0000051 * treSum e (treUse e 1 (v 0) (v 1)) + loss e (treUse e 1 (v 0) (v 1)) r)
  generalize treUse e 1 .. = j at Hi hi C'
  --> j : ℕ
  --> Hi : 1.0000051 * (1.0000051 * treSum e j + treLoss e j (v 0) (v 1)) + θ * |engGain e 1| < engHi e
  --> hi : nrm (raws e).s D ^ 2 ≤ 1.0000051 * (1.0000051 * treSum e j + loss e j r)
  --> C' : (nrm (core e).s (coef e) * treUnit e) ^ 2 ≤ 1.0000051 * (1.0000051 * treSum e j)
  have s0 := (sq_nonneg _).trans C'
  --> s0 : 0 ≤ 1.0000051 * (1.0000051 * treSum e j)
  have g := mul_nonneg θ0 (abs_nonneg (engGain e 1))
  --> g : 0 ≤ θ * |engGain e 1|
  have L : 0 ≤ treLoss e j (v 0) (v 1) := by unfold treLoss prbLevel; /-> ⊢ 0 ≤ |treLam e j 0| * prbR (2 * e + 0) (v 0) ^ 2 + |treLam e j 1| * prbR (2 * e + 1) (v 1) ^ 2 -/ positivity
  have h0 : 1.0000051 * (1.0000051 * treSum e j) ≤ engHi e := by linarith only [Hi, L, g]
  have C := (le_div_iff₀ u0).2 (le_sqrt_of_sq_le (C'.trans h0))
  --> C : nrm (core e).s (coef e) ≤ √(engHi e) / treUnit e
  have T {t} (t0 : 0 ≤ t) (t1 : t ≤ 1) (tD : nrm (raws e).s D * t ≤ √(engHi e)) (h) : loss e h r * t ^ 2 ≤ treLoss e h (v 0) (v 1) := by
    refine le_of_le_of_eq (b := ∑ u ∈ range 2, |treLam e h u| * prbLevel (2 * e + u) (v u)) ?_ (by rw [sum_range_succ, sum_range_one]; /-> ⊢ |treLam e h 0| * prbLevel (2 * e + 0) (v 0) + |treLam e h 1| * prbLevel (2 * e + 1) (v 1) = treLoss e h (v 0) (v 1) -/ rfl)
    --> ⊢ loss e h r * t ^ 2 ≤ ∑ u ∈ range 2, |treLam e h u| * prbLevel (2 * e + u) (v u)
    simp only [loss, sum_mul, mul_assoc, ← mul_pow]
    --> ⊢ ∑ x ∈ range 2, |treLam e h x| * ∑ x_1 ∈ Fintype.piFinset fun σ => range (treSize e ↑σ), (wts e x x_1 * (r x_1 * t)) ^ 2 ≤ …
    gcongr 2 with u hu
    --> u : ℕ;  hu : u ∈ range 2
    --> ⊢ ∑ x ∈ Fintype.piFinset fun σ => range (treSize e ↑σ), (wts e u x * (r x * t)) ^ 2 ≤ prbLevel (2 * e + u) (v u)
    rw [mem_range] at hu
    --> hu : u < 2
    obtain ⟨err, S, I⟩ := H u hu
    --> err : Draw → ℝ;  S : ∀ (d : Draw), Scored e u D d (f u d) (err d)
    --> I : Prb.Rms (fun x => 1.001 * err x) (prbE (2 * e + u))
    obtain ⟨hs, k⟩ := K u hu
    --> hs : 2 * e + u < 4;  k : prbK (2 * e + u) = ∑ s ∈ range 4, if treSize e s ≠ 1 then 1 else 0
    refine Prb.test G (fun _ h => Fintype.mem_piFinset.1 h 4) (fun a ha b hb o i => funext fun σ => ?_) hs (by interval_cases u <;> linarith only [a, b, θ0, x1]) (by rw [k, card_filter]) (fun d => (S d).le F he hu R C t0 t1 tD) I (p u hu)
    --> a : Fin 5 → ℕ;  ha : a ∈ Fintype.piFinset fun σ => range (treSize e ↑σ);  b : Fin 5 → ℕ
    --> hb : b ∈ Fintype.piFinset fun σ => range (treSize e ↑σ);  o : a 4 = b 4
    --> i : ∀ σ ∈ {σ ∈ range 4 | treSize e σ ≠ 1}, a (Fin.ofNat 5 σ) = b (Fin.ofNat 5 σ);  σ : Fin 5
    --> ⊢ a σ = b σ
    have ha : _ < treSize e σ := mem_range.1 (Fintype.mem_piFinset.1 ha σ)
    --> ha : a σ < treSize e ↑σ
    have hb : _ < treSize e σ := mem_range.1 (Fintype.mem_piFinset.1 hb σ)
    --> hb : b σ < treSize e ↑σ
    have := i σ
    --> this : ↑σ ∈ {σ ∈ range 4 | treSize e σ ≠ 1} → a (Fin.ofNat 5 ↑σ) = b (Fin.ofNat 5 ↑σ)
    obtain rfl | k := eq_or_ne σ 4
    --> ha : a 4 < treSize e ↑4;  hb : b 4 < treSize e ↑4
    --> this : ↑4 ∈ {σ ∈ range 4 | treSize e σ ≠ 1} → a (Fin.ofNat 5 ↑4) = b (Fin.ofNat 5 ↑4)  ⊢ a 4 = b 4
    exacts [o, by clear * - ha hb this k; simp at this; /-> ha : a σ < treSize e ↑σ;  hb : b σ < treSize e ↑σ;  k : σ ≠ 4;  this : ↑σ < 4 → ¬treSize e ↑σ = 1 → a σ = b σ  ⊢ a σ = b σ -/ omega]
  rw [← nrm_sq]
  --> ⊢ nrm (raws e).s D ^ 2 ∈ Set.Icc (engLo e + θ * |engGain e 0|) (engHi e - θ * |engGain e 1|)
  generalize nrm _ D = n at hi lo T
  --> n : ℝ;  hi : n ^ 2 ≤ 1.0000051 * (1.0000051 * treSum e j + loss e j r)
  --> lo : treSum e (treUse e 0 (v 0) (v 1)) ≤ 1.0000051 * (1.0000051 * n ^ 2 + loss e (treUse e 0 (v 0) (v 1)) r)
  --> T : ∀ {t : ℝ}, 0 ≤ t → t ≤ 1 → n * t ≤ √(engHi e) → ∀ (h : ℕ), loss e h r * t ^ 2 ≤ treLoss e h (v 0) (v 1)
  --> ⊢ n ^ 2 ∈ Set.Icc (engLo e + θ * |engGain e 0|) (engHi e - θ * |engGain e 1|)
  obtain l | l := le_or_gt n √(engHi e)
  --> l : n ≤ √(engHi e)
  · specialize T zero_le_one le_rfl (by simpa)
    --> T : ∀ (h : ℕ), loss e h r * 1 ^ 2 ≤ treLoss e h (v 0) (v 1)
    exact ⟨by linarith only [T (treUse e 0 (v 0) (v 1)), lo, Lo], by linarith only [T j, hi, Hi]⟩
  --> l : √(engHi e) < n
  have n0 := (sqrt_nonneg _).trans_lt l
  --> n0 : 0 < n
  obtain ⟨t, t0, t1, E⟩ : ∃ t, 0 ≤ t ∧ t ≤ 1 ∧ n * t = √(engHi e) := ⟨_, by positivity, (div_le_one n0).2 l.le, mul_div_cancel₀ _ n0.ne'⟩
  refine absurd ?_ Hi.not_ge
  --> ⊢ engHi e ≤ 1.0000051 * (1.0000051 * treSum e j + treLoss e j (v 0) (v 1)) + θ * |engGain e 1|
  linear_combination t ^ 2 * hi + g + 1.0000051 * T t0 t1 E.le j + mul_le_of_le_one_right s0 (pow_le_one₀ t0 t1 (n := 2)) - congr($E ^ 2) - sq_sqrt (s0.trans h0)

end Cb.Tre
end
end

section -- Tre.Mean
/-! The contraction computes the probe of `dvec`, with a small mean error. -/

namespace Cb.Tre
set_option maxHeartbeats 200000
open Numerics Finset Cb.Eng Cb.Gen Cb.Ctr Chance MeasureTheory

variable {e u : ℕ} (O : Ctr.Ok) (he : e < engCount)
include O he

theorem probe_eq (ξ) {w} (hw : w ∈ range (genN (5 * e + 4))) : form (raws e).s ξ (fun n => dvec e fun σ => idx (5 * e + σ) (n σ)) w = half e 0 ξ w - half e 1 ξ w := by
  have K (f : Fin 5 → ℕ → ℝ) (ξ : Fin 4 → ℕ → ℝ) : ∑ n ∈ (raws e).s with n 4 = w, (∏ σ, ξ σ (n σ.castSucc)) * ∏ σ, f σ (n σ)
      = (∏ σ : Fin 4, ∑ i ∈ range (genN (5 * e + σ)), ξ σ i * f σ.castSucc i) * f 4 w := by
    simpa [Fin.prod_univ_castSucc (n := 4), prod_mul_distrib, sum_filter, mem_range.1 hw, mul_assoc,
      show ∀ f x, Fin.snoc (α := fun _ : Fin 5 => ℝ) f x 4 = x from fun _ _ => rfl] using
      Eq.symm <| prod_univ_sum (fun σ : Fin 5 => range (genN (5 * e + σ))) fun σ i => Fin.snoc (α := fun _ => ℝ) (ξ · i) (if i = w then 1 else 0) σ * f σ i
  have J (s : Fin 5) : genE (5 * e + s) = e ∧ (5 * e + s) % 5 = s := ⟨by rw [genE_add s.2]; simp [genE, Nat.mod_eq_of_lt he], by omega⟩
  have this {t} (ht : t < 2) (ξ) : half e t ξ w = ∑ n ∈ (raws e).s with n 4 = w, (∏ σ : Fin 4, ξ σ (n σ.castSucc)) * V e t fun σ => idx (5 * e + σ) (n σ) := by
    have c := sum_confs O.P ht (job_lt O he (0 : Fin 5).2)
    --> c : ∀ (f : (Fin 8 → Fin 4 → ℤ) → ℝ), (∑ q ∈ Q (5 * e + ↑0) t, f fun x => chg (q x)) = ∑ q ∈ confs (genE (5 * e + ↑0)) t, f q
    rw [(J 0).1] at c
    --> c : ∀ (f : (Fin 8 → Fin 4 → ℤ) → ℝ), (∑ q ∈ Q (5 * e + ↑0) t, f fun x => chg (q x)) = ∑ q ∈ confs e t, f q
    simp only [V, contract, half, mul_left_comm _ (Real.exp _), mul_sum, ← c]
    --> ⊢ ∑ i ∈ Q (5 * e) t, Real.exp (engL e t) * ((∏ s ∈ range 4, field (5 * e + s) t (ξ s) (pnt (5 * e + s) t i)) * ve (5 * e + 4) t (pnt (5 * e + 4) t i) w) = ∑ x ∈ Fintype.piFinset fun σ => range (genN (5 * e + ↑σ)) with x 4 = w, ∑ x_1 ∈ Q (5 * e + ↑0) t, Real.exp (engL e t) * ((∏ σ, ξ (↑σ) (x σ.castSucc)) * ∏ x_2, vec e t (↑x_2) (sec e ↑x_2 fun x => chg (x_1 x)) (idx (5 * e + ↑x_2) (x x_2)))
    refine (sum_congr rfl fun q hq => ?_).trans sum_comm
    --> q : Fin 8 → ℕ;  hq : q ∈ Q (5 * e) t
    --> ⊢ Real.exp (engL e t) * ((∏ s ∈ range 4, field (5 * e + s) t (ξ s) (pnt (5 * e + s) t q)) * ve (5 * e + 4) t (pnt (5 * e + 4) t q) w) = ∑ y ∈ … with y 4 = w, Real.exp (engL e t) * ((∏ σ, ξ (↑σ) (y σ.castSucc)) * ∏ x, vec e t (↑x) (sec e ↑x fun x => chg (q x)) (idx (5 * e + ↑x) (y x)))
    have this (s : Fin 5) (i) : vec e t s (sec e s (chg <| q ·)) (idx (5 * e + s) i) = ve (5 * e + s) t (pnt (5 * e + s) t q) i := by
      simp only [ve, pnt_spec O.P ht (job_lt O he s.2) (q := q) (by rwa [Q, genE_add s.2]), J]
    simp only [this, ← mul_sum, prod_range]
    --> ⊢ Real.exp (engL e t) * ((∏ i, field (5 * e + ↑i) t (ξ ↑i) (pnt (5 * e + ↑i) t q)) * …) = Real.exp (engL e t) * ∑ i ∈ … with i 4 = w, (∏ σ, ξ (↑σ) (i σ.castSucc)) * ∏ x, ve (5 * e + ↑x) t (pnt (5 * e + ↑x) t q) (i x)
    exact congrArg _ (K (fun s => ve (5 * e + s) t (pnt (5 * e + s) t q)) (ξ ·)).symm
  simp only [this two_pos, this one_lt_two, form, dvec, mul_sub, sum_sub_distrib]

theorem mean_err (F : _root_.Tre.Num.facts) (hu : u < 2) : ∃ f, 0 ≤ f ∧ Prb.Rms f ((Ctr.env e 2 (treDev e) - Ctr.env e 1 (treDev e)) / 65536)
    ∧ ∀ d (P : treProbe e u d) (C : conProbe e 0 P.xi (treDev e)), P.bad = 0 → err e (fun s p => |genScale (5 * e + s) * field (5 * e + s) 0 (fun i => off (P.xi s i)) p|)
      (fun s p => |conVal (C.get s p) - genScale (5 * e + s) * field (5 * e + s) 0 (fun i => off (P.xi s i)) p|) ≤ f d := by
  choose G B A L using fun s : ℕ => exists_dev F he hu (s.mod_lt four_pos)
  --> G : ℕ → (ℕ → ℝ) → Draw → ℝ;  B : ∀ (s : ℕ) (c : ℕ → ℝ), 0 ≤ G s c
  --> A : ∀ (s : ℕ) (c : ℕ → ℝ), Prb.Rms (G s c) (↑(treDev e (s % 4)) / 1024 * nrm (range (genN (5 * e + s % 4))) c)
  --> L : ∀ (s : ℕ) (c : ℕ → ℝ) (d : Draw) (P : treProbe e u d), P.bad = 0 → |∑ i ∈ range (genN (5 * e + s % 4)), off (P.xi (s % 4) i) * c i| ≤ G s c (part d (s % 4))
  choose! δ D S using fun s (h : s < 4) p => run_spec (p := p) O.gen.R O.gen.C (job_lt O he (s := s)) (by omega) O.gen.I O.gen.X
  --> δ : ℕ → ℕ → ℕ → ℝ
  --> D : ∀ s < 4, ∀ p < genCnt (5 * e + s) 0 8, nrm (range (genN (5 * e + s))) (δ s p) ≤ ↑(genErr (5 * e + s) 1 p) / 2 ^ 40
  let v (s p i) := genScale (5 * e + s) * ve (5 * e + s) 0 p i
  have W (q) : 0 ≤ wq e q := by obtain ⟨-, _, k⟩ := Ctr.unit_eq O he 0 two_pos; rw [add_zero] at k; unfold wq; /-> left✝ : 0 < conUnit e 0;  k : 0 < kap (2 * conFour (5 * e))  ⊢ 0 ≤ conUnit e 0 * kap (2 * conFour (5 * e)) * (↑(genNorm (5 * e + 4) (pnt (5 * e + 4) 0 q)) / ↑(genScale (5 * e + 4))) -/ positivity
  have l {q s} (h : q ∈ Q (5 * e) 0) (hs : s < 4) := (pnt_spec O.P two_pos (job_lt O he (s := s)) (q := q) (by rwa [Q, genE_add (by omega)])).1
  --> l : ∀ {q : Fin 8 → ℕ} {s : ℕ}, q ∈ Q (5 * e) 0 → s < 4 → pnt (5 * e + s) 0 q < genCnt (5 * e + s) (4 * 0) 8
  have J := Prb.Rms.sum (T := Q (5 * e) 0) fun q => (Prb.Rms.diff (J := range 4) (fun s => A s (v s (pnt (5 * e + s) 0 q)))
    fun s => (A s (δ s (pnt (5 * e + s) 0 q))).add (.const (c := genErr (5 * e + s) 0 (pnt (5 * e + s) 0 q) / 2 ^ 40) (by positivity))).mul (W q)
  refine ⟨fun d => err e (fun s p => G s (v s p) (part d s)) fun s p => G s (δ s p) (part d s) + genErr (5 * e + s) 0 p / 2 ^ 40,
    fun d => sum_nonneg fun q _ => mul_nonneg (W q) (sub_nonneg.2 (prod_le_prod (fun _ _ => B _ _ _) fun _ _ => le_add_of_nonneg_right (add_nonneg (B _ _ _) (by positivity)))),
    J.mono ((le_div_iff₀' (by simp)).2 ?_) fun _ => le_rfl, fun d P C ok => sum_le_sum fun q hq => mul_le_mul_of_nonneg_left ((le_abs_self _).trans ((one_mul _).ge.trans (prod_near le_rfl 4 fun s hs => ⟨?_, ?_⟩))) (W q)⟩
  rotate_left
  --> d : Draw;  P : treProbe e u d;  C : conProbe e 0 P.xi (treDev e);  ok : P.bad = 0;  q : Fin 8 → ℕ
  --> hq : q ∈ Q (5 * e) 0;  s : ℕ;  hs : s < 4
  --> ⊢ |… s (pnt (5 * e + s) 0 q)| ≤ (fun s p => G s (v s p) (part d s)) s (pnt (5 * e + s) 0 q)
  · simpa only [Nat.mod_eq_of_lt hs, abs_abs, field, mul_sum, mul_left_comm, v] using L s (v s _) d P ok
  --> d : Draw;  P : treProbe e u d;  C : conProbe e 0 P.xi (treDev e);  ok : P.bad = 0;  q : Fin 8 → ℕ
  --> hq : q ∈ Q (5 * e) 0;  s : ℕ;  hs : s < 4
  --> ⊢ 1 * |… s (pnt (5 * e + s) 0 q) + (fun s p => …) s (pnt (5 * e + s) 0 q) - (fun s p => |↑(genScale (5 * e + s)) * field (5 * e + s) 0 (fun i => off (P.xi s i)) p|) s (pnt (5 * e + s) 0 q)| ≤ (fun s p => G s (δ s p) (part d s) + ↑(genErr (5 * e + s) 0 p) / 2 ^ 40) s (pnt (5 * e + s) 0 q)
  · specialize L s; rw [Nat.mod_eq_of_lt hs] at L; beta_reduce
    --> L : ∀ (c : ℕ → ℝ) (d : Draw) (P : treProbe e u d), P.bad = 0 → |∑ i ∈ range (genN (5 * e + s)), off (P.xi s i) * c i| ≤ G s c (part d s)
    --> ⊢ (long)
    grw [add_sub_cancel_left, abs_abs, one_mul, ← L _ d P ok, C.get_eq, if_neg (by simp)]
    --> ⊢ |conVal (C.g.out (genSlot (5 * e + s) (pnt (5 * e + s) 0 q))) - ↑(genScale (5 * e + s)) * field (5 * e + s) 0 (fun i => off (P.xi s i)) (pnt (5 * e + s) 0 q)| ≤ |∑ i ∈ range (genN (5 * e + s)), off (P.xi s i) * δ s (pnt (5 * e + s) 0 q) i| + ↑(genErr (5 * e + s) 0 (pnt (5 * e + s) 0 q)) / 2 ^ 40
    simpa only [show (5 * e + s) % 5 = s by omega] using! S s hs _ (l hq hs) C.g (by omega) fun _ _ => (P.xi_eq ..).trans_le (min_le_left ..)
  simp only [Ctr.env, mul_sum, ← sum_sub_distrib, ← mul_sub, mul_left_comm _ (wq e _)]
  refine sum_le_sum fun q hq => mul_le_mul_of_nonneg_left ?_ (W q)
  --> q : Fin 8 → ℕ;  hq : q ∈ Q (5 * e) 0  ⊢ (long)
  have this (n) : conVal (576460752303423488 + n) = n := by rw [conVal, Nat.cast_add, Nat.cast_ofNat, add_sub_cancel_left]
  simp only [conEnv, this, if_true, Nat.reduceEqDiff, if_false, add_zero, Nat.cast_add (_ * _)]
  refine (mul_le_mul_of_nonneg_left (le_abs_self _) (by simp)).trans (prod_near (by simp) 4 fun s hs => ?_)
  --> s : ℕ;  hs : s < 4  ⊢ (long)
  specialize l hq hs; specialize D s hs _ l
  --> D : nrm (range (genN (5 * e + s))) (δ s (pnt (5 * e + s) 0 q)) ≤ ↑(genErr (5 * e + s) 1 (pnt (5 * e + s) 0 q)) / 2 ^ 40
  --> l : pnt (5 * e + s) 0 q < genCnt (5 * e + s) (4 * 0) 8  ⊢ (long)
  generalize pnt _ 0 q = p at l D ⊢
  --> p : ℕ;  l : p < genCnt (5 * e + s) (4 * 0) 8
  --> D : nrm (range (genN (5 * e + s))) (δ s p) ≤ ↑(genErr (5 * e + s) 1 p) / 2 ^ 40  ⊢ (long)
  constructor
  --> ⊢ |↑(treDev e (s % 4)) / 1024 * nrm (range (genN (5 * e + s % 4))) (v s p)| ≤ ↑(treDev e s * (genNorm (5 * e + s) p / 1024 + 1))
  · have : (genNorm (5 * e + s) p : ℝ) ≤ 1024 * (genNorm (5 * e + s) p / 1024 + 1 : ℕ) := by norm_cast; /-> ⊢ genNorm (5 * e + s) p ≤ 1024 * (genNorm (5 * e + s) p / 1024 + 1) -/ omega
    grw [abs_of_nonneg (A s _).nonneg, Nat.mod_eq_of_lt hs]
    --> ⊢ ↑(treDev e s) / 1024 * nrm (range (genN (5 * e + s))) (v s p) ≤ …
    simp only [v, nrm, mul_pow, ← mul_sum]
    --> ⊢ ↑(treDev e s) / 1024 * √(↑(genScale (5 * e + s)) ^ 2 * ∑ i ∈ range (genN (5 * e + s)), ve (5 * e + s) 0 p i ^ 2) ≤ …
    grw [genNorm_spec O.gen (job_lt O he) l]
    --> ⊢ ↑(treDev e s) / 1024 * √(↑(genNorm (5 * e + s) p) ^ 2) ≤ ↑(treDev e s * (genNorm (5 * e + s) p / 1024 + 1))
    generalize genNorm _ p = n at this ⊢
    --> n : ℕ;  this : ↑n ≤ 1024 * ↑(n / 1024 + 1)
    --> ⊢ ↑(treDev e s) / 1024 * √(↑n ^ 2) ≤ ↑(treDev e s * (n / 1024 + 1))
    grw [Real.sqrt_sq (by simp), this]; push_cast; /-> ⊢ ↑(treDev e s) / 1024 * (1024 * (↑(n / 1024) + 1)) ≤ ↑(treDev e s) * (↑(n / 1024) + 1) -/ linarith only []
  --> ⊢ 65536 * |↑(treDev e (s % 4)) / 1024 * nrm (range (genN (5 * e + s % 4))) (v s p) + (↑(treDev e (s % 4)) / 1024 * nrm (range (genN (5 * e + s % 4))) (δ s p) + ↑(genErr (5 * e + s) 0 p) / 2 ^ 40) - ↑(treDev e (s % 4)) / 1024 * nrm (range (genN (5 * e + s % 4))) (v s p)| ≤ ↑((genErr (5 * e + s) 0 p + treDev e s * genErr (5 * e + s) 1 p / 1024) / 16777216 + 1)
  grw [add_sub_cancel_left, abs_of_nonneg (by positivity), Nat.mod_eq_of_lt hs, D]
  --> ⊢ 65536 * (↑(treDev e s) / 1024 * (↑(genErr (5 * e + s) 1 p) / 2 ^ 40) + ↑(genErr (5 * e + s) 0 p) / 2 ^ 40) ≤ …
  generalize genErr _ 0 p = a, genErr _ 1 p = b, treDev e s = c
  --> a b c : ℕ  ⊢ 65536 * (↑c / 1024 * (↑b / 2 ^ 40) + ↑a / 2 ^ 40) ≤ ↑((a + c * b / 1024) / 16777216 + 1)
  have := cle (show 1024 * a + c * b ≤ 2 ^ 34 * ((a + c * b / 1024) / 16777216 + 1) by omega)
  --> this : ↑(1024 * a + c * b) ≤ ↑(2 ^ 34 * ((a + c * b / 1024) / 16777216 + 1))
  push_cast at this ⊢; /-> this : 1024 * ↑a + ↑c * ↑b ≤ 17179869184 * (↑((a + c * b / 1024) / 16777216) + 1)  ⊢ 65536 * (↑c / 1024 * (↑b / 2 ^ 40) + ↑a / 2 ^ 40) ≤ ↑((a + c * b / 1024) / 16777216) + 1 -/ linarith only [this]

end Cb.Tre
end

section -- Tre.Main
namespace Cb.Tre
open Numerics Finset Cb.Eng Cb.Gen Cb.Ctr Chance MeasureTheory

theorem run_elim : ∀ e u mode d (P : ℝ → Prop), (∀ E : treRun.Env e u mode d, P E.ret) → P (treRun e u mode d) := env_elim% treRun

set_option maxHeartbeats 200000

def Errors (d : Draw) : Prop := ∀ e < 2, ∀ u < 2, ∃ n, 0 ≤ min (treJob d e 2 n 0) (treJob d e 2 n 1) ∧ (treJob d e 2 n 1 - treJob d e 2 n 0) / 65000 ≤ prbE (2 * e + u)

noncomputable def wealth (d : Draw) (s n : ℕ) : ℝ := ∏ t ∈ range n, prbScore s (treRun (s % 4 / 2) (s % 2) 0 (part (part d (s % 4)) t))

theorem loop {d r n0 n1 n2 n3} (h : treLoop d r n0 n1 n2 n3 (wealth d 0 n0) (wealth d 1 n1) (wealth d 2 n2) (wealth d 3 n3) (wealth d 4 n0) (wealth d 5 n1) (wealth d 6 n2) (wealth d 7 n3) = 0) :
    (∀ s < 4, part d s ∈ Prb.Passed s (treRun (s / 2) (s % 2) 0)) ∧ (19 ≤ r → Errors d) := by
  induction r using Nat.strong_induction_on generalizing n0 n1 n2 n3 with | _ r ih
  --> ih : ∀ m < r, ∀ {n0 n1 n2 n3 : ℕ}, treLoop d m n0 n1 n2 n3 (wealth d 0 n0) (wealth d 1 n1) (wealth d 2 n2) (wealth d 3 n3) (wealth d 4 n0) (wealth d 5 n1) (wealth d 6 n2) (wealth d 7 n3) = 0 → (∀ s < 4, part d s ∈ Prb.Passed s (treRun (s / 2) (s % 2) 0)) ∧ (19 ≤ m → Errors d)
  rw [treLoop] at h
  obtain ⟨z, h⟩ | ⟨z, h⟩ := ite_eq_iff.1 h
  --> z : r = 0
  · refine ⟨fun s k => ?_, by simp [z]⟩
    --> s : ℕ;  k : s < 4  ⊢ part d s ∈ Prb.Passed s (treRun (s / 2) (s % 2) 0)
    have := (Nat.min_eq_zero_iff.1 (sum_eq_zero_iff.1 h s (mem_range.2 k))).resolve_left one_ne_zero
    simp only [pow_zero, mul_one] at this
    interval_cases s <;> exact ⟨_, this⟩
  --> z : ¬r = 0
  obtain ⟨a, h⟩ := (ite_eq_iff.1 h).resolve_right (one_ne_zero ·.2)
  have K {s n m} : wealth d s (n + m) = wealth d s n * ∏ t ∈ range m, prbScore s (if t < m then treRun (s % 4 / 2) (s % 2) (0 * (t + 1)) (part (part d (s % 4)) (n + t)) else 0) := by
    simp +contextual only [wealth, prod_range_add, ← mem_range, if_true, zero_mul]
  replace ih (a b c e) := @ih _ (Nat.sub_one_lt z) (n0 + a) (n1 + b) (n2 + c) (n3 + e)
  --> ih : ∀ (a b c e : ℕ), treLoop d (r - 1) (n0 + a) (n1 + b) (n2 + c) (n3 + e) (wealth d 0 (n0 + a)) (wealth d 1 (n1 + b)) (wealth d 2 (n2 + c)) (wealth d 3 (n3 + e)) (wealth d 4 (n0 + a)) (wealth d 5 (n1 + b)) (wealth d 6 (n2 + c)) (wealth d 7 (n3 + e)) = 0 → … ∧ (19 ≤ r - 1 → Errors d)
  simp only [K, Nat.reduceDiv, Nat.reduceMod, Nat.reduceSub, Nat.reduceMul, Nat.reduceAdd, Nat.reduceLT, Nat.reduceEqDiff, if_true, if_false] at ih h
  refine (ih _ _ _ _ h).imp_right fun k l => if h : r = 19 then fun e he u hu => ⟨if e = 0 then n2 else n3, ?_⟩ else k (by clear * - h l; /-> l : 19 ≤ r;  h : ¬r = 19  ⊢ 19 ≤ r - 1 -/ omega)
  --> k : 19 ≤ r - 1 → Errors d;  l : 19 ≤ r;  h : r = 19;  e : ℕ;  he : e < 2;  u : ℕ;  hu : u < 2
  --> ⊢ 0 ≤ min (treJob d e 2 (if e = 0 then n2 else n3) 0) (treJob d e 2 (if e = 0 then n2 else n3) 1) ∧ (treJob d e 2 (if e = 0 then n2 else n3) 1 - treJob d e 2 (if e = 0 then n2 else n3) 0) / 65000 ≤ prbE (2 * e + u)
  specialize a e he u hu
  clear * - a h he
  interval_cases e <;> simpa [h, treJob] using a

theorem normIn {e θ} {x : ℕ → ℝ} (O : Ctr.Ok) (he : e < engCount) (F : _root_.Tre.Num.facts) (G : _root_.Prb.Test.facts) {d} (N : Errors d) (e2 : e < 2) (θ0 : 0 ≤ θ) (x1 : θ + x 0 + x 1 ≤ 1)
    (p : ∀ u < 2, Prb.Lucky (Prb.Passed (2 * e + u) (treRun e u 0)) (x u)) : NormIn e (engLo e + θ * |engGain e 0|) (engHi e - θ * |engGain e 1|) := by
  have R (m d) (h : m ≠ 0) := run_elim e 0 m d (fun x => 0 ≤ x → if m = 1 then x ≤ Ctr.env e m (treDev e) else Ctr.env e m (treDev e) ≤ x) fun E => by
    --> N : Errors d✝;  m : ℕ;  h : m ≠ 0;  E : treRun.Env e 0 m d
    --> ⊢ 0 ≤ E.ret → if m = 1 then E.ret ≤ Ctr.env e m (treDev e) else Ctr.env e m (treDev e) ≤ E.ret
    have := (env_spec O he E.co · h)
    --> this : E.co.fa.ok = 1 → |E.co.size 0 - Ctr.env e m fun s => treDev e s| ≤ E.co.size 1
    rw [E.ret_eq, if_neg h]; clear * - this; /-> ⊢ (0 ≤ if E.co.fa.ok ≠ 1 then -1 else if m = 1 then E.co.size 0 - E.co.size 1 else E.co.size 0 + E.co.size 1) → if m = 1 then (if E.co.fa.ok ≠ 1 then -1 else if m = 1 then E.co.size 0 - E.co.size 1 else E.co.size 0 + E.co.size 1) ≤ Ctr.env e m (treDev e) else Ctr.env e m (treDev e) ≤ if E.co.fa.ok ≠ 1 then -1 else if m = 1 then E.co.size 0 - E.co.size 1 else E.co.size 0 + E.co.size 1 -/ grind
  --> R : ∀ (m : ℕ) (d : Draw), m ≠ 0 → 0 ≤ treRun e 0 m d → if m = 1 then treRun e 0 m d ≤ Ctr.env e m (treDev e) else Ctr.env e m (treDev e) ≤ treRun e 0 m d
  refine ⟨fun σ => (range (genN (5 * e + σ))).image (idx (5 * e + σ)), fun σ => ?_, ?_⟩
  --> σ : Fin 5  ⊢ S e ↑σ ⊆ (fun σ => image (idx (5 * e + ↑σ)) (range (genN (5 * e + ↑σ)))) σ
  · simpa only [show (5 * e + σ) / 5 = e ∧ (5 * e + σ) % 5 = σ by omega] using S_subset O.gen.I (job_lt O he σ.2) (by omega)
  --> ⊢ ∑ n ∈ Fintype.piFinset fun σ => image (idx (5 * e + ↑σ)) (range (genN (5 * e + ↑σ))), dvec e n ^ 2 ∈ Set.Icc (engLo e + θ * |engGain e 0|) (engHi e - θ * |engGain e 1|)
  rw [Fintype.piFinset_image, sum_image (s := (raws e).s) (g := fun n (σ : Fin 5) => idx (5 * e + σ) (n σ)) fun a ha b hb h => funext fun σ : Fin 5 =>
    idx_inj O.gen.I (job_lt O he σ.2) (Fintype.mem_piFinset.1 ha σ) (Fintype.mem_piFinset.1 hb σ) (congrFun h σ)]
  --> ⊢ ∑ x ∈ (raws e).s, (dvec e fun σ => idx (5 * e + ↑σ) (x σ)) ^ 2 ∈ …
  refine test F he G (f := (treRun e · 0)) θ0 x1 p fun u hu => ?_
  --> u : ℕ;  hu : u < 2
  --> ⊢ ∃ err, (∀ (d : Draw), Scored e u (fun x => dvec e fun σ => idx (5 * e + ↑σ) (x σ)) d (treRun e u 0 d) (err d)) ∧ Prb.Rms (fun x => 1.001 * err x) (prbE (2 * e + u))
  obtain ⟨err, m0, m1, L⟩ := mean_err O he F hu
  --> err : Draw → ℝ;  m0 : 0 ≤ err
  --> m1 : Prb.Rms err ((Ctr.env e 2 (treDev e) - Ctr.env e 1 (treDev e)) / 65536)
  --> L : ∀ (d : Draw) (P : treProbe e u d) (C : conProbe e 0 P.xi (treDev e)), P.bad = 0 → (Ctr.err e (fun s p => |↑(genScale (5 * e + s)) * field (5 * e + s) 0 (fun i => off (P.xi s i)) p|) fun s p => |conVal (C.get s p) - ↑(genScale (5 * e + s)) * field (5 * e + s) 0 (fun i => off (P.xi s i)) p|) ≤ err d
  refine ⟨err, fun d => ⟨m0 d, ?_⟩, (m1.mul (by norm_num)).mono ?_ fun _ => le_rfl⟩
  --> N : Errors d✝
  --> ⊢ ∃ bad y a P S, treRun e u 0 d = S.f ∧ (bad = 0 → P.bad = 0 ∧ (nrm (range (genN (5 * e + 4))) fun w => y w - form (raws e).s (fun s i => off (P.xi s i)) … w) ≤ a + err d)
  · obtain ⟨E, h⟩ := run_elim e u 0 d (∃ E : treRun.Env e u 0 d, · = E.sc.f) fun E => ⟨E, E.ret_eq⟩
    --> E : treRun.Env e u 0 d;  h : treRun e u 0 d = E.sc.f
    refine ⟨_, _, _, E.pr, E.sc, h, fun k => ?_⟩
    --> k : (if E.co.fa.ok = 1 then E.pr.bad else 1) = 0
    --> ⊢ E.pr.bad = 0 ∧ (nrm (range (genN (5 * e + 4))) fun w => E.co.w.out w - form (raws e).s (fun s i => off (E.pr.xi s i)) … w) ≤ E.co.size 1 + err d
    obtain ⟨ok, k⟩ := (ite_eq_iff.1 k).resolve_right (one_ne_zero ·.2)
    --> ok : E.co.fa.ok = 1;  k : E.pr.bad = 0
    grw [← L d _ E.co k, ← probe_spec O he E.co ok (ξ := fun s i => off (E.pr.xi s i)) fun _ _ _ => rfl]
    --> ⊢ E.pr.bad = 0 ∧ … ≤ √(∑ w ∈ range (genN (5 * e + 4)), (E.co.w.out w - (half e 0 (fun s i => off (E.pr.xi s i)) w - half e 1 (fun s i => off (E.pr.xi s i)) w)) ^ 2)
    exact ⟨k, (congrArg _ (sum_congr rfl fun w hw => by rw [← probe_eq O he _ hw])).le⟩
  --> ⊢ 1.001 * ((Ctr.env e 2 (treDev e) - Ctr.env e 1 (treDev e)) / 65536) ≤ prbE (2 * e + u)
  obtain ⟨n, a, b⟩ := N e e2 u hu
  --> n : ℕ;  a : 0 ≤ min (treJob d e 2 n 0) (treJob d e 2 n 1)
  --> b : (treJob d e 2 n 1 - treJob d e 2 n 0) / 65000 ≤ prbE (2 * e + u)
  simp only [treJob, le_min_iff, Nat.reduceMod, Nat.reduceDiv, Nat.reduceAdd, one_mul] at a b
  --> a : 0 ≤ treRun e 0 1 (part (part d (2 * e + 2)) (n + 0)) ∧ 0 ≤ treRun e 0 2 (part (part d (2 * e + 2)) (n + 1))
  --> b : (treRun e 0 2 (part (part d (2 * e + 2)) (n + 1)) - treRun e 0 1 (part (part d (2 * e + 2)) (n + 0))) / 65000 ≤ prbE (2 * e + u)
  linarith only [b, m1.nonneg, show _ ≤ Ctr.env e 1 _ from R 1 _ one_ne_zero a.1, show Ctr.env e 2 _ ≤ _ from R 2 _ two_ne_zero a.2]

/-- The result of the engine. -/
theorem norms (O : Ctr.Ok) (N : _root_.Tre.Top.facts) (F : _root_.Tre.Num.facts) (G : _root_.Prb.Test.facts) :
    ∃ θ : ℕ → ℝ, θ 0 + θ 1 = 1 ∧ ∀ e < 2, e < engCount → 0 ≤ θ e ∧ NormIn e (engLo e + θ e * |engGain e 0|) (engHi e - θ e * |engGain e 1|) := by
  have L (d) := @loop d 20 0 0 0 0
  --> L : ∀ (d : Draw), treLoop d 20 0 0 0 0 (wealth d 0 0) (wealth d 1 0) (wealth d 2 0) (wealth d 3 0) (wealth d 4 0) (wealth d 5 0) (wealth d 6 0) (wealth d 7 0) = 0 → (∀ s < 4, part d s ∈ Prb.Passed s (treRun (s / 2) (s % 2) 0)) ∧ (19 ≤ 20 → Errors d)
  simp only [wealth, prod_range_zero] at L
  --> L : ∀ (d : Draw), treLoop d 20 0 0 0 0 1 1 1 1 1 1 1 1 = 0 → …
  obtain ⟨d, h⟩ := nonempty_of_measureReal_ne_zero (N.1.trans' (by simp)).ne'
  --> d : Draw;  h : d ∈ {d | Tre.Top.passes d}
  obtain ⟨x, l, p⟩ := Prb.shares (N.1.trans_le <| measureReal_mono fun d h => (L d h.1).1)
  --> x : ℕ → ℝ;  l : ∑ u ∈ range 4, x u ≤ 1
  --> p : ∀ u < 4, Prb.Lucky (Prb.Passed u (treRun (u / 2) (u % 2) 0)) (x u)
  have := (p 0 (by simp)).1; have := (p 1 (by simp)).1; have := (p 2 (by simp)).1; have := (p 3 (by simp)).1
  --> this✝² : 0 ≤ x 0;  this✝¹ : 0 ≤ x 1;  this✝ : 0 ≤ x 2;  this : 0 ≤ x 3
  simp only [sum_range_succ, sum_range_zero] at l
  --> l : 0 + x 0 + x 1 + x 2 + x 3 ≤ 1
  refine ⟨fun e => if e = 0 then 1 - (x 0 + x 1) else x 0 + x 1, by simp, fun e k he => ⟨?_,
    normIn O he F G ((L d h.1).2 (by simp)) k ?_ (x := fun u => x (2 * e + u)) ?_ fun u hu => ?_⟩⟩
  --> e : ℕ;  k : e < 2;  he : e < engCount
  --> ⊢ 0 ≤ (fun e => if e = 0 then 1 - (x 0 + x 1) else x 0 + x 1) e
  iterate 3 interval_cases e <;> norm_num <;> linarith
  --> e : ℕ;  k : e < 2;  he : e < engCount;  u : ℕ;  hu : u < 2
  --> ⊢ Prb.Lucky (Prb.Passed (2 * e + u) (treRun e u 0)) (x (2 * e + u))
  simpa only [show (2 * e + u) / 2 = e ∧ (2 * e + u) % 2 = u by omega] using p (2 * e + u) (by omega)

end Cb.Tre
end

section -- Lay.Item
/-! Items, codes and boxes. -/

set_option maxHeartbeats 200000
noncomputable section
namespace Cb.Lay
open Finset Numerics

abbrev lyS : lyS.Env := env_top% lyS
abbrev lyB : lyB.Env := env_top% lyB

structure Item (n k i : ℕ) : Prop where
  F : _root_.Lay.Index.facts
  hn : n < 7
  hk : k ≤ lyCap n
  mem : lyIn n k i

variable {n k l i j r e b c s : ℕ} {m f g : ℕ → ℕ}

theorem make_congr (h : ∀ v < n, f v = g v) : lyMake n f = lyMake n g := congrArg (lyItem n) (sum_congr rfl (by simp +contextual [h]))

namespace Item
variable (h : Item n k i)
include h

theorem ok : lyItemOk n k i := by
  obtain ⟨F, a, b, c, d⟩ := h
  --> F : Lay.Index.facts;  a : n < 7;  b : k ≤ lyCap n;  c : lyAt (32 * n + k) ≤ i
  --> d : i < lyAt (32 * n + k) + lySize (32 * n + k)
  simpa [c] using (((fact% F lyItems) n a).2.2 k (by omega)).2 (i - lyAt (32 * n + k)) (by omega)

theorem lt : i < 65536 := h.ok.1
theorem dm : lyDm i = n := h.ok.2.1
theorem dg : lyDg i = k := h.ok.2.2.1
theorem sum : ∑ v ∈ range n, lyEx (8 * i + v) = k := h.ok.2.2.2.1
theorem make (e : ∀ v < n, m v = lyEx (8 * i + v)) : lyMake n m = i := (make_congr e).trans h.ok.2.2.2.2.1
theorem le : k ≤ 20 := h.hk.trans (h.F.1 n h.hn).1
theorem rk : lyRk i < lySize (32 * n + k) ∧ lyAt (32 * n + k) + lyRk i = i := by have ⟨_, _⟩ := h.mem; rw [lyRk, h.dm, h.dg]; /-> left✝ : lyAt (32 * n + k) ≤ i;  right✝ : i < lyAt (32 * n + k) + lySize (32 * n + k)  ⊢ i - lyAt (32 * n + k) < lySize (32 * n + k) ∧ lyAt (32 * n + k) + (i - lyAt (32 * n + k)) = i -/ omega
theorem ex_le {v} (l : v < n) : lyEx (8 * i + v) ≤ k := h.sum ▸ single_le_sum (f := fun v => lyEx (8 * i + v)) (by simp) (mem_range.2 l)

theorem up_down {v} (l : v < n) : lyUp (8 * i + v) = lyMake n (fun w => lyEx (8 * i + w) + if w = v then 1 else 0)
    ∧ lyDown (8 * i + v) = lyMake n fun w => lyEx (8 * i + w) - if w = v then 1 else 0 := by
  have := h.hn
  --> this : n < 7
  simp only [eqn% lyUp, eqn% lyDown, show (8 * i + v) / 8 = i ∧ (8 * i + v) % 8 = v by omega, h.dm, and_self]
end Item

theorem make_spec (F : _root_.Lay.Index.facts) (hn : n < 7) (hk : k ≤ lyCap n) (h : ∑ v ∈ range n, m v = k) :
    Item n k (lyMake n m) ∧ ∀ v < n, lyEx (8 * lyMake n m + v) = m v := by
  suffices ∃ i, Item n k i ∧ ∀ v < n, lyEx (8 * i + v) = m v by obtain ⟨i, a, b⟩ := this; rw [a.make fun v l => (b v l).symm]; /-> i : ℕ;  a : Item n k i;  b : ∀ v < n, lyEx (8 * i + v) = m v  ⊢ Item n k i ∧ ∀ v < n, lyEx (8 * i + v) = m v -/ exact ⟨a, b⟩
  induction k generalizing m with
  | zero =>
    --> hk : 0 ≤ lyCap n;  h : ∑ v ∈ range n, m v = 0  ⊢ ∃ i, Item n 0 i ∧ ∀ v < n, lyEx (8 * i + v) = m v
    have a : Item n 0 _ := ⟨F, hn, hk, le_rfl, by rw [(F.1 n hn).2.1]; /-> ⊢ lyAt (32 * n + 0) < lyAt (32 * n + 0) + 1 -/ omega⟩
    --> a : Item n 0 (lyAt (32 * n + 0))
    have := a.sum; simp only [sum_eq_zero_iff, mem_range] at this h
    --> this : ∀ i < n, lyEx (8 * lyAt (32 * n + 0) + i) = 0;  h : ∀ i < n, m i = 0
    exact ⟨_, a, fun v l => by rw [h v l, this v l]⟩
  | succ k ih =>
    --> ih : ∀ {m : ℕ → ℕ}, k ≤ lyCap n → ∑ v ∈ range n, m v = k → ∃ i, Item n k i ∧ ∀ v < n, lyEx (8 * i + v) = m v
    --> hk : k + 1 ≤ lyCap n;  h : ∑ v ∈ range n, m v = k + 1
    --> ⊢ ∃ i, Item n (k + 1) i ∧ ∀ v < n, lyEx (8 * i + v) = m v
    obtain ⟨v, l, p⟩ := exists_ne_zero_of_sum_ne_zero (h.trans_ne k.succ_ne_zero)
    --> v : ℕ;  l : v ∈ range n;  p : m v ≠ 0
    obtain ⟨i, a, b⟩ := @ih (fun w => m w - if w = v then 1 else 0) (by omega) (by rw [sum_tsub_distrib _ (by grind only), h, sum_ite_eq', if_pos l]; /-> ⊢ k + 1 - 1 = k -/ rfl)
    --> i : ℕ;  a : Item n k i;  b : ∀ v_1 < n, lyEx (8 * i + v_1) = m v_1 - if v_1 = v then 1 else 0
    obtain ⟨c, d⟩ := a.ok.2.2.2.2.2.resolve_left (by omega) v (mem_range.1 l)
    --> c : lyIn n (k + 1) (lyUp (8 * i + v))
    --> d : ∀ w < n, lyEx (8 * lyUp (8 * i + v) + w) = lyEx (8 * i + w) + if w = v then 1 else 0
    exact ⟨_, ⟨F, hn, hk, c⟩, fun w q => by rw [d w q, b w q]; clear * - p; /-> w : ℕ  ⊢ ((m w - if w = v then 1 else 0) + if w = v then 1 else 0) = m w -/ grind only⟩

theorem Item.plus (h : Item n k i) (g : Item n l j) (p : k + l ≤ lyCap n) :
    lyPlus i j = lyMake n (fun v => lyEx (8 * i + v) + lyEx (8 * j + v)) ∧ Item n (k + l) (lyPlus i j) := by
  refine (and_iff_left_of_imp fun e => e ▸ (make_spec h.F h.hn p (by rw [sum_add_distrib, h.sum, g.sum])).1).2 ?_
  --> ⊢ lyPlus i j = lyMake n fun v => lyEx (8 * i + v) + lyEx (8 * j + v)
  have := g.le; have := h.lt
  --> this✝ : l ≤ 20;  this : i < 65536
  have e : (32 * i + l) / 32 = i ∧ (32 * i + l) % 32 = l := by omega
  have := lyS.found (g := 32 * i + l) (r := lyRk j) (by omega) (by simp only [e, h.dm, h.dg, p, if_true, g.rk])
  --> this : lyS.find (lyS.pos (32 * i + l) + lyRk j) = 32 * i + l
  simp only at this; /-> this : lyS_find (lyS_pos (32 * i + l) + lyRk j) = 32 * i + l -/ simp only [lyPlus, eqn% lyShift, g.dg, this, e, h.dm, Nat.add_sub_cancel_left, g.rk]

theorem all4 {P : ℕ → Prop} : (∀ s < 4, P s) ↔ P 0 ∧ P 1 ∧ P 2 ∧ P 3 := by simp only [Nat.forall_lt_succ_left]; simp

theorem sum4 {M : Type} [AddCommMonoid M] (f : ℕ → M) : ∑ s ∈ range 4, f s = f 0 + f 1 + f 2 + f 3 := by simp [sum_range_succ]

theorem prod4 {M : Type} [CommMonoid M] (f : ℕ → M) : ∏ s ∈ range 4, f s = f 0 * f 1 * f 2 * f 3 := by simp [prod_range_succ]

theorem part_pack (h : ∀ s < 4, f s < 65536) : lyPack f < 2 ^ 64 ∧ ∀ s < 4, lyPart (lyPack f) s = f s := by
  simp only [all4, lyPart, lyPack, Nat.reduceEqDiff, reduceIte] at *; omega

theorem pack_congr (h : ∀ s < 4, f s = g s) : lyPack f = lyPack g := by simp only [lyPack, all4.1 h]

theorem pack_part (k : c < 2 ^ 64) (h : ∀ s < 4, f s = lyPart c s) : lyPack f = c := by
  rw [pack_congr h]; simp only [lyPart, lyPack, Nat.reduceEqDiff, reduceIte]; /-> ⊢ c % 65536 + 65536 * (c / 65536 % 65536 + 65536 * (c / 4294967296 % 65536 + 65536 * (c / 281474976710656 % 65536))) = c -/ omega

structure Sect (e : ℕ) : Prop where
  I : _root_.Lay.In.facts
  F : _root_.Lay.Index.facts
  he : e < fokCount

theorem Sect.dim (S : Sect e) (h : s < 4) : layDim e s < 7 ∧ layTop e ≤ lyCap (layDim e s) ∧ layTop e ≤ 20 := by
  have := S.F.2.1 e S.he s h; have := (S.F.1 (layDim e s) (by omega)).1; /-> this✝ : layDim e s ≤ 6 ∧ layTop e ≤ lyCap (layDim e s);  this : lyCap (layDim e s) ≤ 20 -/ omega

theorem lyN_eq (e) : ∀ s < 4, lyN (4 * e + s) = layDim e s := fun s h => by rw [lyN]; /-> ⊢ layDim ((4 * e + s) / 4) ((4 * e + s) % 4) = layDim e s -/ congr 1 <;> omega

structure Code (e b c : ℕ) : Prop where
  S : Sect e
  hb : b < 2 ^ 64
  hc : c < 2 ^ 64
  deg : lyDeg b ≤ layTop e
  item : ∀ s < 4, Item (layDim e s) (lyPart b s) (lyPart c s)

theorem part_le (b) : ∀ s < 4, lyPart b s ≤ lyDeg b := by rw [all4, lyDeg]; /-> ⊢ lyPart b 0 ≤ lyPart b 0 + lyPart b 1 + lyPart b 2 + lyPart b 3 ∧ lyPart b 1 ≤ lyPart b 0 + lyPart b 1 + lyPart b 2 + lyPart b 3 ∧ lyPart b 2 ≤ lyPart b 0 + lyPart b 1 + lyPart b 2 + lyPart b 3 ∧ lyPart b 3 ≤ lyPart b 0 + lyPart b 1 + lyPart b 2 + lyPart b 3 -/ omega

theorem Sect.pack (S : Sect e) (hb : b < 2 ^ 64) (d : lyDeg b ≤ layTop e) (h : ∀ s < 4, Item (layDim e s) (lyPart b s) (f s)) :
    Code e b (lyPack f) ∧ ∀ s < 4, lyPart (lyPack f) s = f s :=
  have p := part_pack fun s l => (h s l).lt
  ⟨⟨S, hb, p.1, d, fun s l => (p.2 s l).symm ▸ h s l⟩, p.2⟩

theorem Sect.pack₂ (S : Sect e) (d : ∑ s ∈ range 4, g s ≤ layTop e) (h : ∀ s < 4, Item (layDim e s) (g s) (f s)) :
    Code e (lyPack g) (lyPack f) ∧ lyDeg (lyPack g) = ∑ s ∈ range 4, g s ∧ (∀ s < 4, lyPart (lyPack g) s = g s) ∧ ∀ s < 4, lyPart (lyPack f) s = f s := by
  have p := part_pack fun s l => (h s l).le.trans_lt (by omega)
  --> p : lyPack g < 2 ^ 64 ∧ ∀ s < 4, lyPart (lyPack g) s = g s
  have q : lyDeg (lyPack g) = ∑ s ∈ range 4, g s := by simp only [lyDeg, sum4, all4.1 p.2]
  exact (S.pack p.1 (by omega) fun s l => (p.2 s l).symm ▸ h s l).imp_right (⟨q, p.2, ·⟩)

theorem Sect.code (S : Sect e) (hb : b < 2 ^ 64) (d : lyDeg b ≤ layTop e) (h : r < lyVol e b) : Code e b (lyCode e b r) ∧ lyPlace e b (lyCode e b r) = r := by
  let z := lySide e b
  let f (s) := if s = 0 then r % z 0 else if s = 1 then r / z 0 % z 1 else if s = 2 then r / z 0 / z 1 % z 2 else r / z 0 / z 1 / z 2
  have u {a b c : ℕ} (h : a < b * c) : a % b < b ∧ a / b < c := ⟨Nat.mod_lt _ (Nat.pos_of_lt_mul_right h), Nat.div_lt_of_lt_mul h⟩
  have a : ∀ s < 4, f s < z s := all4.2 ⟨(u h).1, (u (u h).2).1, u (u (u h).2).2⟩
  have i (s) (l : s < 4) : Item (layDim e s) (lyPart b s) (lyAt (32 * lyN (4 * e + s) + lyPart b s) + f s) :=
    ⟨S.F, (S.dim l).1, by grw [part_le b s l, d, (S.dim l).2.1], by rw [← lyN_eq e s l]; /-> s : ℕ;  l : s < 4  ⊢ lyIn (lyN (4 * e + s)) (lyPart b s) (lyAt (32 * lyN (4 * e + s) + lyPart b s) + f s) -/ exact ⟨by omega, Nat.add_lt_add_left (a s l) _⟩⟩
  obtain ⟨p, q⟩ := S.pack hb d i
  --> p : Code e b (lyPack fun s => lyAt (32 * lyN (4 * e + s) + lyPart b s) + f s)
  --> q : ∀ s < 4, lyPart (lyPack fun s => lyAt (32 * lyN (4 * e + s) + lyPart b s) + f s) s = lyAt (32 * lyN (4 * e + s) + lyPart b s) + f s
  rw [show lyPack _ = lyCode e b r by simp only [lyPack, eqn% lyCode, f, z, Nat.reduceEqDiff, reduceIte]] at p q
  --> p : Code e b (lyCode e b r)
  --> q : ∀ s < 4, lyPart (lyCode e b r) s = lyAt (32 * lyN (4 * e + s) + lyPart b s) + f s
  have t (s) (l : s < 4) : lyRk (lyPart (lyCode e b r) s) = f s := by have := (i s l).rk.2; rw [q s l]; rw [lyN_eq e s l] at *; /-> this : lyAt (32 * layDim e s + lyPart b s) + lyRk (lyAt (32 * layDim e s + lyPart b s) + f s) = lyAt (32 * layDim e s + lyPart b s) + f s  ⊢ lyRk (lyAt (32 * layDim e s + lyPart b s) + f s) = f s -/ omega
  exact ⟨p, by simp only [eqn% lyPlace, all4.1 t, f, z, Nat.reduceEqDiff, reduceIte, Nat.mod_add_div]⟩

theorem cls_lt (b) : lyCls b < 4 := by rw [lyCls]; /-> ⊢ (lyPart b 1 + lyPart b 3) % 2 + 2 * ((lyPart b 2 + lyPart b 3) % 2) < 4 -/ omega

namespace Code
variable (h : Code e b c)
include h

theorem box : layBox c = b := by rw [eqn% layBox, pack_part h.hb fun s l => (h.item s l).dg]

theorem rk : ∀ s < 4, lyRk (lyPart c s) < lySide e b s := fun s l => by rw [lySide, lyN_eq e s l]; /-> ⊢ lyRk (lyPart c s) < lySize (32 * layDim e s + lyPart b s) -/ exact (h.item s l).rk.1

theorem place : lyPlace e b c < lyVol e b ∧ lyCode e b (lyPlace e b c) = c := by
  obtain ⟨p, q, r, t⟩ := all4.1 h.rk; rw [eqn% lyPlace]
  --> p : lyRk (lyPart c 0) < lySide e b 0;  q : lyRk (lyPart c 1) < lySide e b 1
  --> r : lyRk (lyPart c 2) < lySide e b 2;  t : lyRk (lyPart c 3) < lySide e b 3
  --> ⊢ lyRk (lyPart c 0) + lySide e b 0 * (lyRk (lyPart c 1) + lySide e b 1 * (lyRk (lyPart c 2) + lySide e b 2 * lyRk (lyPart c 3))) < lyVol e b ∧ lyCode e b (lyRk (lyPart c 0) + lySide e b 0 * (lyRk (lyPart c 1) + lySide e b 1 * (lyRk (lyPart c 2) + lySide e b 2 * lyRk (lyPart c 3)))) = c
  refine ⟨digit_lt p (digit_lt q (digit_lt r t)), .trans ?_ (pack_part h.hc fun s l => (h.item s l).rk.2)⟩
  --> ⊢ … = lyPack fun s => lyAt (32 * layDim e s + lyPart b s) + lyRk (lyPart c s)
  simp only [eqn% lyCode, lyPack, all4.1 (lyN_eq e), digit p, digit q, digit r]

theorem num : lyListed b (lyNum b) ∧ lyNum b < 16384 := by
  have d := h.deg.trans (h.S.dim four_pos).2.2
  --> d : lyDeg b ≤ 20
  have := (h.S.F.2.2.2.1 (4 * lyDeg b + lyCls b) (by have := cls_lt b; omega)).1
  --> this : lyBox0 (4 * lyDeg b + lyCls b) + lyBoxes (4 * lyDeg b + lyCls b) ≤ 16384
  refine (and_iff_left_of_imp fun k => k.2.2.trans_le this).2 ?_
  --> ⊢ lyListed b (lyNum b)
  rw [lyDeg] at d; rw [← pack_part h.hb fun _ _ => rfl, lyPack]
  --> d : lyPart b 0 + lyPart b 1 + lyPart b 2 + lyPart b 3 ≤ 20
  --> ⊢ lyListed (lyPart b 0 + 65536 * (lyPart b 1 + 65536 * (lyPart b 2 + 65536 * lyPart b 3))) (lyNum (lyPart b 0 + 65536 * (lyPart b 1 + 65536 * (lyPart b 2 + 65536 * lyPart b 3))))
  exact ((fact% h.S.F lyOnto) _ (by omega) _ (by omega) _ (by omega) _ (by omega)).resolve_left (by omega)

theorem corners : lyCorners (16384 * e + lyNum b) = lyB_pos (16384 * e + lyNum b) - lyStart e (4 * lyDeg b + lyCls b) 0 := by
  simp only [eqn% lyCorners, add_comm _ (lyNum b), digit h.num.2, h.num.1.1, h.deg, if_true]

theorem rank : lyStart e (4 * lyDeg b + lyCls b) 0 + layRank e c = lyB_pos (16384 * e + lyNum b) + lyPlace e b c := by
  have := lyB.mono (Nat.add_le_add_left h.num.1.2.1 (16384 * e))
  --> this : lyB.pos (16384 * e + lyBox0 (4 * lyDeg b + lyCls b)) ≤ lyB.pos (16384 * e + lyNum b)
  have k (s) (l : s < 4) : letI x := lyCard (lyPart c s); x % 65536 = lyRk (lyPart c s) ∧ x / 65536 % 65536 = lyPart b s ∧ x / 65536 / 65536 = lySide e b s := by
    have i := h.item s l; have := i.rk.2; have := i.lt; have := i.le
    --> i : Item (layDim e s) (lyPart b s) (lyPart c s)
    --> this✝¹ : lyAt (32 * layDim e s + lyPart b s) + lyRk (lyPart c s) = lyPart c s
    --> this✝ : lyPart c s < 65536;  this : lyPart b s ≤ 20
    rw [eqn% lyCard, lySide, lyN_eq e s l, i.dm, i.dg]; /-> ⊢ (lyRk (lyPart c s) + 65536 * (lyPart b s + 65536 * lySize (32 * layDim e s + lyPart b s))) % 65536 = lyRk (lyPart c s) ∧ (lyRk (lyPart c s) + 65536 * (lyPart b s + 65536 * lySize (32 * layDim e s + lyPart b s))) / 65536 % 65536 = lyPart b s ∧ (lyRk (lyPart c s) + 65536 * (lyPart b s + 65536 * lySize (32 * layDim e s + lyPart b s))) / 65536 / 65536 = lySize (32 * layDim e s + lyPart b s) -/ omega
  rw [show layRank e c = lyCorners (16384 * e + lyNum b) + lyPlace e b c by simp only [eqn% layRank, eqn% lyPlace, all4.1 k, eqn% lyNum, lyNo], h.corners]
  --> ⊢ lyStart e (4 * lyDeg b + lyCls b) 0 + (lyB_pos (16384 * e + lyNum b) - lyStart e (4 * lyDeg b + lyCls b) 0 + lyPlace e b c) = …
  simp only [lyStart, add_zero] at this ⊢; /-> this : lyB_pos (16384 * e + lyBox0 (4 * lyDeg b + lyCls b)) ≤ lyB_pos (16384 * e + lyNum b)  ⊢ lyB_pos (16384 * e + lyBox0 (4 * lyDeg b + lyCls b)) + (lyB_pos (16384 * e + lyNum b) - lyB_pos (16384 * e + lyBox0 (4 * lyDeg b + lyCls b)) + lyPlace e b c) = … -/ omega

theorem mon : layRank e c < layCnt e (lyDeg b) (lyCls b) ∧ layMon e (lyDeg b) (lyCls b) (layRank e c) = c := by
  obtain ⟨⟨p, -, q⟩, r⟩ := h.num
  --> r : lyNum b < 16384;  p : lyBox (lyNum b) = b
  --> q : lyNum b < lyBox0 (4 * lyDeg b + lyCls b) + lyBoxes (4 * lyDeg b + lyCls b)
  have t : (16384 * e + lyNum b) / 16384 = e ∧ (16384 * e + lyNum b) % 16384 = lyNum b := by omega
  have u := lyB.found (g := 16384 * e + lyNum b) (r := lyPlace e b c) (by have := h.S.he; /-> this : e < fokCount  ⊢ 16384 * e + lyNum b < 16384 * fokCount -/ omega)
  --> u : (lyPlace e b c < if lyDeg (lyBox ((16384 * e + lyNum b) % 16384)) ≤ layTop ((16384 * e + lyNum b) / 16384) then lyVol ((16384 * e + lyNum b) / 16384) (lyBox ((16384 * e + lyNum b) % 16384)) else 0) → lyB.find (lyB.pos (16384 * e + lyNum b) + lyPlace e b c) = 16384 * e + lyNum b
  have v := lyB.lt (r := lyPlace e b c) (Nat.add_lt_add_left q (16384 * e))
  --> v : (lyPlace e b c < if lyDeg (lyBox ((16384 * e + lyNum b) % 16384)) ≤ layTop ((16384 * e + lyNum b) / 16384) then lyVol ((16384 * e + lyNum b) / 16384) (lyBox ((16384 * e + lyNum b) % 16384)) else 0) → lyB.pos (16384 * e + lyNum b) + lyPlace e b c < lyB.pos (16384 * e + (lyBox0 (4 * lyDeg b + lyCls b) + lyBoxes (4 * lyDeg b + lyCls b)))
  simp only [t, p, h.deg, if_true, h.place, true_implies] at u v
  --> u : lyB_find (lyB_pos (16384 * e + lyNum b) + lyPlace e b c) = 16384 * e + lyNum b
  --> v : lyB_pos (16384 * e + lyNum b) + lyPlace e b c < lyB_pos …
  constructor
  --> ⊢ layRank e c < layCnt e (lyDeg b) (lyCls b)
  · have := h.rank; simp only [layCnt, lyStart, add_assoc] at *; /-> this : lyB_pos (16384 * e + (lyBox0 (4 * lyDeg b + lyCls b) + 0)) + layRank e c = lyB_pos (16384 * e + lyNum b) + lyPlace e b c  ⊢ layRank e c < lyB_pos (16384 * e + (lyBox0 (4 * lyDeg b + lyCls b) + lyBoxes (4 * lyDeg b + lyCls b))) - lyB_pos (16384 * e + (lyBox0 (4 * lyDeg b + lyCls b) + 0)) -/ omega
  --> ⊢ layMon e (lyDeg b) (lyCls b) (layRank e c) = c
  · simp only [eqn% layMon, h.rank, u, t, p, Nat.add_sub_cancel_left, h.place]
end Code

theorem Sect.box (S : Sect e) {x} (hk : k ≤ layTop e) (hx : x < 4) (h : j < lyBoxes (4 * k + x)) : ∃ b, lyBox (lyBox0 (4 * k + x) + j) = b ∧ b < 2 ^ 64 ∧ lyDeg b = k ∧ lyCls b = x
    ∧ lyBox0 (4 * k + x) + j = lyNum b ∧ lyBox (lyNum b) = b ∧ (16384 * e + lyNum b) / 16384 = e ∧ (16384 * e + lyNum b) % 16384 = lyNum b := by
  obtain ⟨p, q⟩ := (fact% S.F lyInto) (4 * k + x) (by have := S.dim four_pos; /-> this : layDim e 0 < 7 ∧ layTop e ≤ lyCap (layDim e 0) ∧ layTop e ≤ 20  ⊢ 4 * k + x < 84 -/ omega)
  --> p : lyBox0 (4 * k + x) + lyBoxes (4 * k + x) ≤ 16384
  --> q : ∀ j < lyBoxes (4 * k + x), lyNum (lyBox (lyBox0 (4 * k + x) + j)) = lyBox0 (4 * k + x) + j ∧ lyBox (lyBox0 (4 * k + x) + j) ≤ 18446744073709551615 ∧ 4 * lyDeg (lyBox (lyBox0 (4 * k + x) + j)) + lyCls (lyBox (lyBox0 (4 * k + x) + j)) = 4 * k + x
  obtain ⟨q, r⟩ := q j h
  --> q : lyNum (lyBox (lyBox0 (4 * k + x) + j)) = lyBox0 (4 * k + x) + j
  --> r : lyBox (lyBox0 (4 * k + x) + j) ≤ 18446744073709551615 ∧ 4 * lyDeg (lyBox (lyBox0 (4 * k + x) + j)) + lyCls (lyBox (lyBox0 (4 * k + x) + j)) = 4 * k + x
  refine ⟨_, rfl, ?_⟩; rw [q]; have := cls_lt (lyBox (lyBox0 (4 * k + x) + j)); omega

theorem Sect.code_mon (S : Sect e) {x} (hk : k ≤ layTop e) (hx : x < 4) (h : r < layCnt e k x) :
    ∃ b, Code e b (layMon e k x r) ∧ lyDeg b = k ∧ lyCls b = x ∧ layRank e (layMon e k x r) = r := by
  obtain ⟨j, l, i, p, q⟩ := lyB.split (Nat.add_lt_of_lt_sub' (by simpa only [layCnt, lyStart, add_zero] using h))
  --> j : ℕ;  l : j < lyBoxes (4 * k + x);  i : ℕ
  --> p : i < if lyDeg (lyBox ((16384 * e + lyBox0 (4 * k + x) + j) % 16384)) ≤ layTop ((16384 * e + lyBox0 (4 * k + x) + j) / 16384) then lyVol ((16384 * e + lyBox0 (4 * k + x) + j) / 16384) (lyBox ((16384 * e + lyBox0 (4 * k + x) + j) % 16384)) else 0
  --> q : lyB.pos (16384 * e + lyBox0 (4 * k + x)) + r = lyB.pos (16384 * e + lyBox0 (4 * k + x) + j) + i
  obtain ⟨b, -, hb, rfl, rfl, t⟩ := S.box hk hx l
  --> b : ℕ;  hb : b < 2 ^ 64;  hk : lyDeg b ≤ layTop e;  hx : lyCls b < 4
  --> h : r < layCnt e (lyDeg b) (lyCls b);  l : j < lyBoxes (4 * lyDeg b + lyCls b)
  --> p : i < if lyDeg (lyBox ((16384 * e + lyBox0 (4 * lyDeg b + lyCls b) + j) % 16384)) ≤ layTop ((16384 * e + lyBox0 (4 * lyDeg b + lyCls b) + j) / 16384) then lyVol ((16384 * e + lyBox0 (4 * lyDeg b + lyCls b) + j) / 16384) (lyBox ((16384 * e + lyBox0 (4 * lyDeg b + lyCls b) + j) % 16384)) else 0
  --> q : lyB.pos (16384 * e + lyBox0 (4 * lyDeg b + lyCls b)) + r = lyB.pos (16384 * e + lyBox0 (4 * lyDeg b + lyCls b) + j) + i
  --> t : lyBox0 (4 * lyDeg b + lyCls b) + j = lyNum b ∧ lyBox (lyNum b) = b ∧ (16384 * e + lyNum b) / 16384 = e ∧ (16384 * e + lyNum b) % 16384 = lyNum b
  --> ⊢ ∃ b_1, Code e b_1 (layMon e (lyDeg b) (lyCls b) r) ∧ lyDeg b_1 = lyDeg b ∧ lyCls b_1 = lyCls b ∧ layRank e (layMon e (lyDeg b) (lyCls b) r) = r
  simp only [add_assoc _ _ j, t, hk, if_true] at p q
  --> p : i < lyVol e b
  --> q : lyB_pos (16384 * e + lyBox0 (4 * lyDeg b + lyCls b)) + r = lyB_pos (16384 * e + lyNum b) + i
  obtain ⟨c, d⟩ := S.code hb hk p
  --> c : Code e b (lyCode e b i);  d : lyPlace e b (lyCode e b i) = i
  obtain rfl : layRank e (lyCode e b i) = r := by have := c.rank; simp only [lyStart, add_zero] at this; /-> this : lyB_pos (16384 * e + lyBox0 (4 * lyDeg b + lyCls b)) + layRank e (lyCode e b i) = lyB_pos (16384 * e + lyNum b) + lyPlace e b (lyCode e b i) -/ omega
  --> ⊢ ∃ b_1, Code e b_1 (layMon e (lyDeg b) (lyCls b) (layRank e (lyCode e b i))) ∧ lyDeg b_1 = lyDeg b ∧ lyCls b_1 = lyCls b ∧ layRank e (layMon e (lyDeg b) (lyCls b) (layRank e (lyCode e b i))) = layRank e (lyCode e b i)
  rw [c.mon.2]; /-> ⊢ ∃ b_1, Code e b_1 (lyCode e b i) ∧ lyDeg b_1 = lyDeg b ∧ lyCls b_1 = lyCls b ∧ layRank e (lyCode e b i) = layRank e (lyCode e b i) -/ exact ⟨b, c, rfl, rfl, rfl⟩

end Cb.Lay
end
end

section -- Fock.Quad
/-! Formal Gaussian integrals of nondegenerate quadratic functions of any signature. -/

noncomputable section
namespace Cb.Fock
open Real Finset Matrix MeasureTheory

variable {E F G : Type} [AddCommGroup E] [Module ℝ E] [AddCommGroup F] [Module ℝ F] [AddCommGroup G] [Module ℝ G] {ι κ : Type}

@[fun_prop] def Aff (f : E → F) : Prop := ∃ (L : E →ₗ[ℝ] F) (c : F), ∀ x, f x = L x + c

namespace Aff
variable {f g : E → F} {u : E → ι → ℝ} {r : E → ℝ}

theorem lin (L : E →ₗ[ℝ] F) : Aff L := ⟨L, 0, by simp⟩
@[fun_prop] theorem id : Aff fun x : E => x := lin .id
@[fun_prop] theorem const (c : F) : Aff fun _ : E => c := ⟨0, c, by simp⟩
@[fun_prop] theorem comp {g : F → G} (hg : Aff g) (hf : Aff f) : Aff fun x => g (f x) := by
  obtain ⟨⟨L, c, h⟩, K, d, k⟩ := hf, hg; /-> L : E →ₗ[ℝ] F;  c : F;  h : ∀ (x : E), f x = L x + c;  K : F →ₗ[ℝ] G;  d : G;  k : ∀ (x : F), g x = K x + d -/ exact ⟨K ∘ₗ L, K c + d, by simp [h, k, add_assoc]⟩
@[fun_prop] theorem apply (i : ι) : Aff fun x : ι → E => x i := ⟨.proj i, 0, by simp⟩
@[fun_prop] theorem pi {f : E → ι → F} (h : ∀ i, Aff (f · i)) : Aff fun x i => f x i := by
  choose L c h using h; /-> L : ι → E →ₗ[ℝ] F;  c : ι → F;  h : ∀ (i : ι) (x : E), (fun x => f x i) x = (L i) x + c i -/ exact ⟨.pi L, c, fun x => funext (h · x)⟩
@[fun_prop] theorem prod {g : E → G} (hf : Aff f) (hg : Aff g) : Aff fun x => (f x, g x) := by
  obtain ⟨⟨L, c, h⟩, K, d, k⟩ := hf, hg; /-> L : E →ₗ[ℝ] F;  c : F;  h : ∀ (x : E), f x = L x + c;  K : E →ₗ[ℝ] G;  d : G;  k : ∀ (x : E), g x = K x + d -/ exact ⟨L.prod K, (c, d), by simp [h, k]⟩
@[fun_prop] theorem fst {f : E → F × G} (h : Aff f) : Aff fun x => (f x).1 := (lin (.fst ..)).comp h
@[fun_prop] theorem snd {f : E → F × G} (h : Aff f) : Aff fun x => (f x).2 := (lin (.snd ..)).comp h
@[fun_prop] theorem add (hf : Aff f) (hg : Aff g) : Aff fun x => f x + g x := (lin (.coprod .id .id)).comp (hf.prod hg)
@[fun_prop] theorem neg (h : Aff f) : Aff fun x => -f x := (lin (-.id)).comp h
@[fun_prop] theorem sub (hf : Aff f) (hg : Aff g) : Aff fun x => f x - g x := by simpa [sub_eq_add_neg] using hf.add hg.neg
@[fun_prop] theorem smul (c : ℝ) (h : Aff f) : Aff fun x => c • f x := (lin (c • .id)).comp h
@[fun_prop] theorem smul_const (c : F) (h : Aff r) : Aff fun x => r x • c := (lin (.toSpanSingleton _ _ c)).comp h
@[fun_prop] theorem const_mul (c : ℝ) (h : Aff r) : Aff fun x => c * r x := h.smul c
@[fun_prop] theorem mul_const (c : ℝ) (h : Aff r) : Aff fun x => r x * c := h.smul_const c
@[fun_prop] theorem div_const (c : ℝ) (h : Aff r) : Aff fun x => r x / c := h.mul_const _
@[fun_prop] theorem sum {f : ι → E → F} (s : Finset ι) (h : ∀ i, Aff (f i)) : Aff fun x => ∑ i ∈ s, f i x := by
  choose L c h using h; /-> L : ι → E →ₗ[ℝ] F;  c : ι → F;  h : ∀ (i : ι) (x : E), f i x = (L i) x + c i -/ exact ⟨s.sum L, s.sum c, by simp [h, sum_add_distrib]⟩
@[fun_prop] theorem elim {v : E → κ → ℝ} (hu : Aff u) (hv : Aff v) : Aff fun x => Sum.elim (u x) (v x) :=
  pi <| Sum.forall.2 ⟨fun i => (apply i).comp hu, fun i => (apply i).comp hv⟩
variable [Fintype ι]
@[fun_prop] theorem const_dot (c : ι → ℝ) (h : Aff u) : Aff fun x => c ⬝ᵥ u x := by unfold dotProduct; /-> ⊢ Aff fun x => ∑ i, c i * u x i -/ fun_prop
@[fun_prop] theorem dot_const (c : ι → ℝ) (h : Aff u) : Aff fun x => u x ⬝ᵥ c := by unfold dotProduct; /-> ⊢ Aff fun x => ∑ i, u x i * c i -/ fun_prop
@[fun_prop] theorem mulVec (A : Matrix κ ι ℝ) (h : Aff u) : Aff fun x => A *ᵥ u x := pi fun _ => h.const_dot _
@[fun_prop] theorem vecMul (A : Matrix ι κ ℝ) (h : Aff u) : Aff fun x => u x ᵥ* A := pi fun _ => h.dot_const _

theorem split [DecidableEq ι] {f : E × (ι → ℝ) → ℝ} (h : Aff f) : ∃ b, ∃ c : E → ℝ, Aff c ∧ ∀ p x, f (p, x) = b ⬝ᵥ x + c p := by
  have : Aff fun p => f (p, 0) := by fun_prop
  obtain ⟨L, c, h⟩ := h
  --> L : E × (ι → ℝ) →ₗ[ℝ] ℝ;  c : ℝ;  h : ∀ (x : E × (ι → ℝ)), f x = L x + c
  obtain ⟨b, e⟩ := (dotProductEquiv ℝ ι).surjective (L ∘ₗ .inr ..)
  --> b : ι → ℝ;  e : (dotProductEquiv ℝ ι) b = L ∘ₗ LinearMap.inr ℝ E (ι → ℝ)
  exact ⟨b, _, this, fun p x => by simp [h, show b ⬝ᵥ x = L (0, x) from congr($e x), ← add_assoc, ← map_add]⟩

end Aff

@[fun_prop] inductive Quad : (E → ℝ) → Prop
  | mul' {f g : E → ℝ} : Aff f → Aff g → Quad fun x => f x * g x
  | add' {f g} : Quad f → Quad g → Quad fun x => f x + g x

namespace Quad
variable {f g : E → ℝ}

@[fun_prop] theorem mul (hf : Aff f) (hg : Aff g) : Quad fun x => f x * g x := mul' hf hg
@[fun_prop] theorem add (hf : Quad f) (hg : Quad g) : Quad fun x => f x + g x := add' hf hg
@[fun_prop] theorem aff (h : Aff f) : Quad f := by simpa using mul h (.const 1)
@[fun_prop] theorem const (c : ℝ) : Quad fun _ : E => c := aff (.const c)
@[fun_prop] theorem comp {u : F → E} (h : Quad f) (hu : Aff u) : Quad fun x => f (u x) := by
  induction h with
  --> f : Aff f✝;  g : Aff g✝  ⊢ Quad fun x => (fun x => f✝ x * g✝ x) (u x)
  | mul' f g => exact mul (f.comp hu) (g.comp hu)
  --> a✝¹ : Quad f✝;  a✝ : Quad g✝;  f : Quad fun x => f✝ (u x);  g : Quad fun x => g✝ (u x)
  --> ⊢ Quad fun x => (fun x => f✝ x + g✝ x) (u x)
  | add' _ _ f g => exact f.add g
theorem comp₂ {f : F → G → ℝ} {u : E → F} {v : E → G} (h : Quad fun x : F × G => f x.1 x.2) (hu : Aff u) (hv : Aff v) :
    Quad fun x => f (u x) (v x) := h.comp (hu.prod hv)
@[fun_prop] theorem const_mul (c : ℝ) (h : Quad f) : Quad fun x => c * f x := by
  induction h with
  --> f : Aff f✝;  g : Aff g✝  ⊢ Quad fun x => c * (fun x => f✝ x * g✝ x) x
  | mul' f g => simpa only [mul_assoc] using mul (f.const_mul c) g
  --> a✝¹ : Quad f✝;  a✝ : Quad g✝;  f : Quad fun x => c * f✝ x;  g : Quad fun x => c * g✝ x
  --> ⊢ Quad fun x => c * (fun x => f✝ x + g✝ x) x
  | add' _ _ f g => simpa only [mul_add] using f.add g
@[fun_prop] theorem div_const (c : ℝ) (h : Quad f) : Quad fun x => f x / c := by simpa only [inv_mul_eq_div] using h.const_mul c⁻¹
@[fun_prop] theorem neg (h : Quad f) : Quad fun x => -f x := by simpa using h.const_mul (-1)
@[fun_prop] theorem sub (hf : Quad f) (hg : Quad g) : Quad fun x => f x - g x := hf.add hg.neg
@[fun_prop] theorem sum {f : ι → E → ℝ} (s : Finset ι) (h : ∀ i, Quad (f i)) : Quad fun x => ∑ i ∈ s, f i x :=
  sum_fn s f ▸ sum_induction _ _ (fun _ _ => add) (const 0) fun i _ => h i
@[fun_prop] theorem dot [Fintype ι] {u v : E → ι → ℝ} (hu : Aff u) (hv : Aff v) : Quad fun x => u x ⬝ᵥ v x :=
  sum _ fun i => mul ((Aff.apply i).comp hu) ((Aff.apply i).comp hv)

end Quad

variable [Fintype ι] [Fintype κ] {H A A' : Matrix ι ι ℝ} {b b' : ι → ℝ} {c c' V W : ℝ} {f g : (ι → ℝ) → ℝ}

theorem mulVec_dot (A : Matrix κ ι ℝ) (x y) : A *ᵥ x ⬝ᵥ y = x ⬝ᵥ Aᵀ *ᵥ y := by rw [dotProduct_mulVec, vecMul_transpose]

theorem dot_flip (A : Matrix κ ι ℝ) (x y) : x ⬝ᵥ A *ᵥ y = y ⬝ᵥ Aᵀ *ᵥ x := by rw [dotProduct_comm, mulVec_dot]

/-- Expands into terms `x ⬝ᵥ A *ᵥ B *ᵥ y`. -/
macro "dots" " [" hs:Lean.Parser.Tactic.simpLemma,* "]" loc:(Lean.Parser.Tactic.location)? : tactic =>
  `(tactic| simp only [mulVec_dot, ← mulVec_transpose, ← mulVec_mulVec, mulVec_add, mulVec_sub, mulVec_neg, mulVec_smul, mulVec_zero,
    add_mulVec, sub_mulVec, neg_mulVec, smul_mulVec, zero_mulVec, one_mulVec, dotProduct_add, dotProduct_sub, dotProduct_neg,
    dotProduct_smul, dotProduct_zero, add_dotProduct, sub_dotProduct, neg_dotProduct, smul_dotProduct, zero_dotProduct, transpose_add,
    transpose_sub, transpose_neg, transpose_smul, transpose_zero, transpose_one, transpose_mul, transpose_pow, transpose_transpose,
    fromBlocks_mulVec, fromBlocks_transpose, sumElim_dotProduct_sumElim, Sum.elim_comp_inl, Sum.elim_comp_inr, smul_eq_mul, $hs,*] $(loc)?)

omit [Fintype ι] [Fintype κ] in
theorem forall_elim {α : Type} {P : (ι ⊕ κ → α) → Prop} (h : ∀ x y, P (Sum.elim x y)) (x) : P x := Sum.elim_comp_inl_inr x ▸ h _ _

def quad (H : Matrix ι ι ℝ) (b : ι → ℝ) (c : ℝ) (x : ι → ℝ) : ℝ := x ⬝ᵥ H *ᵥ x / 2 + b ⬝ᵥ x + c

@[fun_prop] theorem Quad.quad {b u : E → ι → ℝ} {c : E → ℝ} (hb : Aff b) (hc : Quad c) (hu : Aff u) :
    Quad fun x => quad H (b x) (c x) (u x) := by unfold Fock.quad; /-> ⊢ Quad fun x => u x ⬝ᵥ H *ᵥ u x / 2 + b x ⬝ᵥ u x + c x -/ fun_prop

theorem quad_add (h : Hᵀ = H) {x} (e : H *ᵥ x + b = 0) (y) : quad H b c (x + y) = y ⬝ᵥ H *ᵥ y / 2 + (b ⬝ᵥ x / 2 + c) := by
  dots [quad, eq_neg_of_add_eq_zero_right e, h, dot_flip H y x]; /-> ⊢ (x ⬝ᵥ H *ᵥ x + x ⬝ᵥ H *ᵥ y + (x ⬝ᵥ H *ᵥ y + y ⬝ᵥ H *ᵥ y)) / 2 + (-(x ⬝ᵥ H *ᵥ x) + -(x ⬝ᵥ H *ᵥ y)) + c = y ⬝ᵥ H *ᵥ y / 2 + (-(x ⬝ᵥ H *ᵥ x) / 2 + c) -/ ring

variable [DecidableEq ι] [DecidableEq κ]

theorem quad_inj (h : Aᵀ = A) (h' : A'ᵀ = A') (e : ∀ x, quad A b c x = quad A' b' c' x) : A = A' ∧ b = b' ∧ c = c' := by
  have k (x y) : x ⬝ᵥ A *ᵥ y = x ⬝ᵥ A' *ᵥ y ∧ b ⬝ᵥ x = b' ⬝ᵥ x := by
    have := And.intro (And.intro (e x) (e y)) <| And.intro (e 0) <| And.intro (e (-x)) (e (x + y))
    --> this : (quad A b c x = quad A' b' c' x ∧ quad A b c y = quad A' b' c' y) ∧ quad A b c 0 = quad A' b' c' 0 ∧ quad A b c (-x) = quad A' b' c' (-x) ∧ quad A b c (x + y) = quad A' b' c' (x + y)
    dots [quad, dot_flip _ y x, h, h'] at this
    constructor <;> linarith only [this]
  exact ⟨by ext i j; simpa using (k (Pi.single i 1) (Pi.single j 1)).1, dotProduct_eq _ _ (k · 0 |>.2), by simpa [quad] using e 0⟩

theorem Quad.split {f : E × (ι → ℝ) → ℝ} (h : Quad f) : ∃ H b, Hᵀ = H ∧ Aff b ∧ ∀ p x, f (p, x) = Fock.quad H (b p) (f (p, 0)) x := by
  induction h with
  | mul' f g =>
    --> f : Aff f✝;  g : Aff g✝
    --> ⊢ ∃ H b, Hᵀ = H ∧ Aff b ∧ ∀ (p : E) (x : ι → ℝ), (fun x => f✝ x * g✝ x) (p, x) = Fock.quad H (b p) ((fun x => f✝ x * g✝ x) (p, 0)) x
    obtain ⟨⟨u, c, hc, f⟩, v, d, hd, g⟩ := f.split, g.split
    --> f✝ : Aff f✝¹;  g✝ : Aff g✝¹;  u : ι → ℝ;  c : E → ℝ;  hc : Aff c
    --> f : ∀ (p : E) (x : ι → ℝ), f✝¹ (p, x) = u ⬝ᵥ x + c p;  v : ι → ℝ;  d : E → ℝ;  hd : Aff d
    --> g : ∀ (p : E) (x : ι → ℝ), g✝¹ (p, x) = v ⬝ᵥ x + d p
    --> ⊢ ∃ H b, Hᵀ = H ∧ Aff b ∧ ∀ (p : E) (x : ι → ℝ), (fun x => f✝¹ x * g✝¹ x) (p, x) = Fock.quad H (b p) ((fun x => f✝¹ x * g✝¹ x) (p, 0)) x
    refine ⟨vecMulVec u v + vecMulVec v u, fun p => c p • v + d p • u, by simp [add_comm], by fun_prop, fun p x => ?_⟩
    --> p : E;  x : ι → ℝ
    --> ⊢ (fun x => f✝¹ x * g✝¹ x) (p, x) = Fock.quad (vecMulVec u v + vecMulVec v u) ((fun p => c p • v + d p • u) p) ((fun x => f✝¹ x * g✝¹ x) (p, 0)) x
    dots [f, g, Fock.quad, vecMulVec_mulVec, op_smul_eq_mul, dotProduct_comm x]; /-> ⊢ (u ⬝ᵥ x + c p) * (v ⬝ᵥ x + d p) = (u ⬝ᵥ x * v ⬝ᵥ x + v ⬝ᵥ x * u ⬝ᵥ x) / 2 + (c p * v ⬝ᵥ x + d p * u ⬝ᵥ x) + (0 + c p) * (0 + d p) -/ ring
  | add' _ _ f g =>
    --> a✝¹ : Quad f✝;  a✝ : Quad g✝
    --> f : ∃ H b, Hᵀ = H ∧ Aff b ∧ ∀ (p : E) (x : ι → ℝ), f✝ (p, x) = Fock.quad H (b p) (f✝ (p, 0)) x
    --> g : ∃ H b, Hᵀ = H ∧ Aff b ∧ ∀ (p : E) (x : ι → ℝ), g✝ (p, x) = Fock.quad H (b p) (g✝ (p, 0)) x
    --> ⊢ ∃ H b, Hᵀ = H ∧ Aff b ∧ ∀ (p : E) (x : ι → ℝ), (fun x => f✝ x + g✝ x) (p, x) = Fock.quad H (b p) ((fun x => f✝ x + g✝ x) (p, 0)) x
    obtain ⟨⟨H, b, h, hb, f⟩, K, c, k, hc, g⟩ := f, g
    --> H : Matrix ι ι ℝ;  b : E → ι → ℝ;  h : Hᵀ = H;  hb : Aff b
    --> f : ∀ (p : E) (x : ι → ℝ), f✝ (p, x) = Fock.quad H (b p) (f✝ (p, 0)) x;  K : Matrix ι ι ℝ
    --> c : E → ι → ℝ;  k : Kᵀ = K;  hc : Aff c
    --> g : ∀ (p : E) (x : ι → ℝ), g✝ (p, x) = Fock.quad K (c p) (g✝ (p, 0)) x
    exact ⟨H + K, _, by simp [h, k], hb.add hc, fun p x => by dots [f p x, g p x, Fock.quad]; /-> p : E;  x : ι → ℝ  ⊢ x ⬝ᵥ H *ᵥ x / 2 + b p ⬝ᵥ x + f✝ (p, 0) + (x ⬝ᵥ K *ᵥ x / 2 + c p ⬝ᵥ x + g✝ (p, 0)) = (x ⬝ᵥ H *ᵥ x + x ⬝ᵥ K *ᵥ x) / 2 + (b p ⬝ᵥ x + c p ⬝ᵥ x) + (f✝ (p, 0) + g✝ (p, 0)) -/ ring⟩

theorem Quad.eq (h : Quad f) : ∃ H b c, Hᵀ = H ∧ f = Fock.quad H b c :=
  have ⟨H, b, h, _, e⟩ := (h.comp (Aff.snd (F := ℝ) .id)).split
  ⟨H, b 0, _, h, funext (e 0)⟩

/-- `V` is `∫ exp f` by the rule of stationary phase, without phases or factors 2π. -/
def Stat (f : (ι → ℝ) → ℝ) (V : ℝ) : Prop := ∃ H b c, Hᵀ = H ∧ (∀ x, f x = quad H b c x) ∧
  H.det ≠ 0 ∧ ∃ x, H *ᵥ x + b = 0 ∧ V = exp (b ⬝ᵥ x / 2 + c - log H.det / 2)

abbrev Stat₂ (f : (ι → ℝ) → (κ → ℝ) → ℝ) (V : ℝ) : Prop := Stat (fun x : ι ⊕ κ → ℝ => f (x ∘ .inl) (x ∘ .inr)) V

theorem stat_iff (h : Hᵀ = H) (e : ∀ x, f x = quad H b c x) :
    Stat f V ↔ H.det ≠ 0 ∧ ∃ x, H *ᵥ x + b = 0 ∧ V = exp (b ⬝ᵥ x / 2 + c - log H.det / 2) := by
  refine ⟨fun ⟨K, b', c', k, e', r⟩ => ?_, fun r => ⟨_, _, _, h, e, r⟩⟩
  --> x✝ : Stat f V;  K : Matrix ι ι ℝ;  b' : ι → ℝ;  c' : ℝ;  k : Kᵀ = K
  --> e' : ∀ (x : ι → ℝ), f x = quad K b' c' x
  --> r : K.det ≠ 0 ∧ ∃ x, K *ᵥ x + b' = 0 ∧ V = rexp (b' ⬝ᵥ x / 2 + c' - log K.det / 2)
  --> ⊢ H.det ≠ 0 ∧ ∃ x, H *ᵥ x + b = 0 ∧ V = rexp (b ⬝ᵥ x / 2 + c - log H.det / 2)
  obtain ⟨rfl, rfl, rfl⟩ := quad_inj h k fun x => (e x).symm.trans (e' x)
  --> k : Hᵀ = H;  e' : ∀ (x : ι → ℝ), f x = quad H b c x
  --> r : H.det ≠ 0 ∧ ∃ x, H *ᵥ x + b = 0 ∧ V = rexp (b ⬝ᵥ x / 2 + c - log H.det / 2)
  exact r

theorem solve_iff (h : H.det ≠ 0) (x) : H *ᵥ x + b = 0 ↔ x = -(H⁻¹ *ᵥ b) :=
  ⟨fun e => by simp [eq_neg_of_add_eq_zero_right e, mulVec_neg, h], fun e => by simp [e, mulVec_neg, h]⟩

theorem stat_quad (h : Hᵀ = H) (e : ∀ x, f x = quad H b c x) : Stat f V ↔ H.det ≠ 0 ∧ V = exp (c - (b ⬝ᵥ H⁻¹ *ᵥ b + log H.det) / 2) :=
  (stat_iff h e).trans <| and_congr_right fun h => by dots [solve_iff h, exists_eq_left]; /-> ⊢ V = rexp (-(b ⬝ᵥ H⁻¹ *ᵥ b) / 2 + c - log H.det / 2) ↔ V = rexp (c - (b ⬝ᵥ H⁻¹ *ᵥ b + log H.det) / 2) -/ ring_nf

namespace Stat

theorem pos (h : Stat f V) : 0 < V := by obtain ⟨_, _, _, _, _, _, _, _, rfl⟩ := h; /-> w✝³ : Matrix ι ι ℝ;  w✝² : ι → ℝ;  left✝³ : w✝³ᵀ = w✝³;  left✝² : ∀ (x : ι → ℝ), f x = quad w✝³ w✝² w✝¹ x;  left✝¹ : w✝³.det ≠ 0;  w✝ : ι → ℝ;  left✝ : w✝³ *ᵥ w✝ + w✝² = 0  ⊢ 0 < rexp (w✝² ⬝ᵥ w✝ / 2 + w✝¹ - log w✝³.det / 2) -/ exact exp_pos _

theorem congr (h : Stat f V) (e : ∀ x, f x = g x) (k : V = W := by rfl) : Stat g W := k ▸ funext e ▸ h

theorem exp_log (h : Stat f V) : Stat f (exp (log V)) := by rwa [Real.exp_log h.pos]

theorem quad (h : Stat f V) : Quad f := by obtain ⟨_, _, _, _, e, _⟩ := h; rw [funext e]; /-> w✝² : Matrix ι ι ℝ;  w✝¹ : ι → ℝ;  left✝ : w✝²ᵀ = w✝²;  e : ∀ (x : ι → ℝ), f x = Fock.quad w✝² w✝¹ w✝ x;  right✝ : w✝².det ≠ 0 ∧ ∃ x, w✝² *ᵥ x + w✝¹ = 0 ∧ V = rexp (w✝¹ ⬝ᵥ x / 2 + w✝ - log w✝².det / 2)  ⊢ Quad (Fock.quad w✝² w✝¹ w✝) -/ fun_prop

theorem unique (h : Stat f V) (k : Stat f W) : V = W := by
  have ⟨_, _, _, s, e, _⟩ := h
  --> w✝² : Matrix ι ι ℝ;  w✝¹ : ι → ℝ;  s : w✝²ᵀ = w✝²;  e : ∀ (x : ι → ℝ), f x = Fock.quad w✝² w✝¹ w✝ x
  --> right✝ : w✝².det ≠ 0 ∧ ∃ x, w✝² *ᵥ x + w✝¹ = 0 ∧ V = rexp (w✝¹ ⬝ᵥ x / 2 + w✝ - log w✝².det / 2)
  rw [stat_quad s e] at h k; /-> k : w✝².det ≠ 0 ∧ W = rexp (w✝ - (w✝¹ ⬝ᵥ w✝²⁻¹ *ᵥ w✝¹ + log w✝².det) / 2);  h : w✝².det ≠ 0 ∧ V = rexp (w✝ - (w✝¹ ⬝ᵥ w✝²⁻¹ *ᵥ w✝¹ + log w✝².det) / 2) -/ rw [h.2, k.2]

theorem add_const (h : Stat f V) (a : ℝ) : Stat (fun x => f x + a) (V * exp a) :=
  have ⟨H, b, c, s, e, d, x, k, l⟩ := h
  ⟨H, b, c + a, s, by simp [e, Fock.quad, add_assoc], d, x, k, by rw [l, ← exp_add]; /-> ⊢ rexp (b ⬝ᵥ x / 2 + c - log H.det / 2 + a) = rexp (b ⬝ᵥ x / 2 + (c + a) - log H.det / 2) -/ ring_nf⟩

theorem equiv (h : Stat f V) (σ : ι ≃ κ) : Stat (fun x => f (x ∘ σ)) V :=
  have ⟨H, b, c, s, e, d, x, k, l⟩ := h
  ⟨H.submatrix σ.symm σ.symm, b ∘ σ.symm, c, by simp [s], by simp [e, Fock.quad, submatrix_mulVec_equiv], by simpa,
    x ∘ σ.symm, by simpa [submatrix_mulVec_equiv, Function.comp_assoc] using! congr($k ∘ σ.symm), by simpa [Function.comp_assoc]⟩

theorem flip {f : (ι → ℝ) → (κ → ℝ) → ℝ} (h : Stat₂ f V) : Stat₂ (fun y x => f x y) V := h.equiv (.sumComm ..)

theorem param {f : E → (ι → ℝ) → ℝ} {g : E → ℝ} (q : Quad fun x : _ × _ => f x.1 x.2) (h : ∀ p, Stat (f p) (exp (g p))) :
    ∃ (H : Matrix ι ι ℝ) (X : E → ι → ℝ), Hᵀ = H ∧ H.det ≠ 0 ∧ Aff X ∧ ∀ p x, f p (X p + x) = x ⬝ᵥ H *ᵥ x / 2 + g p + log H.det / 2 := by
  obtain ⟨H, b, s, hb, e⟩ := q.split
  --> H : Matrix ι ι ℝ;  b : E → ι → ℝ;  s : Hᵀ = H;  hb : Aff b
  --> e : ∀ (p : E) (x : ι → ℝ), f (p, x).1 (p, x).2 = Fock.quad H (b p) (f (p, 0).1 (p, 0).2) x
  choose d X k l using fun p => (stat_iff s (e p)).1 (h p)
  --> d : ∀ (p : E), H.det ≠ 0;  X : E → ι → ℝ;  k : ∀ (p : E), H *ᵥ X p + b p = 0
  --> l : ∀ (p : E), rexp (g p) = rexp (b p ⬝ᵥ X p / 2 + f (p, 0).1 (p, 0).2 - log H.det / 2)
  refine ⟨H, X, s, d 0, ?_, fun p x => (e ..).trans ?_⟩
  --> ⊢ Aff X
  · rw [funext fun p => (solve_iff (d 0) _).1 (k p)]; /-> ⊢ Aff fun p => -(H⁻¹ *ᵥ b p) -/ fun_prop
  --> p : E;  x : ι → ℝ
  --> ⊢ Fock.quad H (b p) (f (p, 0).1 (p, 0).2) (X p + x) = x ⬝ᵥ H *ᵥ x / 2 + g p + log H.det / 2
  · rw [quad_add s (k p), exp_injective (l p)]; /-> ⊢ x ⬝ᵥ H *ᵥ x / 2 + (b p ⬝ᵥ X p / 2 + f (p, 0).1 (p, 0).2) = x ⬝ᵥ H *ᵥ x / 2 + (b p ⬝ᵥ X p / 2 + f (p, 0).1 (p, 0).2 - log H.det / 2) + log H.det / 2 -/ ring

theorem isQuad {f : E → (ι → ℝ) → ℝ} {g : E → ℝ} (q : Quad fun x : _ × _ => f x.1 x.2) (h : ∀ p, Stat (f p) (exp (g p))) : Quad g := by
  obtain ⟨H, X, -, -, a, e⟩ := param q h
  --> H : Matrix ι ι ℝ;  X : E → ι → ℝ;  a : Aff X
  --> e : ∀ (p : E) (x : ι → ℝ), f p (X p + x) = x ⬝ᵥ H *ᵥ x / 2 + g p + log H.det / 2
  simpa [-add_zero, e] using (q.comp (Aff.id.prod (a.add (.const 0)))).sub (.const (log H.det / 2))

theorem shear {f : (ι → ℝ) → (κ → ℝ) → ℝ} (h : Stat₂ f V) {X} (a : Aff X) : Stat₂ (fun p x => f p (X p + x)) V := by
  obtain ⟨L, u, a⟩ := a
  --> L : (ι → ℝ) →ₗ[ℝ] κ → ℝ;  u : κ → ℝ;  a : ∀ (x : ι → ℝ), X x = L x + u
  obtain ⟨B, rfl⟩ := toLin'.surjective L
  --> B : Matrix κ ι ℝ;  a : ∀ (x : ι → ℝ), X x = (toLin' B) x + u
  suffices ∀ (U : Matrix (ι ⊕ κ) _ ℝ) u f, U.det = 1 → Stat f V → Stat (fun x => f (U *ᵥ x + u)) V by
    --> this : ∀ (U : Matrix (ι ⊕ κ) (ι ⊕ κ) ℝ) (u : ι ⊕ κ → ℝ) (f : (ι ⊕ κ → ℝ) → ℝ), U.det = 1 → Stat f V → Stat (fun x => f (U *ᵥ x + u)) V
    simpa [a, fromBlocks_mulVec, ← Sum.elim_add_add, add_right_comm _ u] using this (fromBlocks 1 0 B 1) (Sum.elim 0 u) _ (by simp) h
  --> ⊢ ∀ (U : Matrix (ι ⊕ κ) (ι ⊕ κ) ℝ) (u : ι ⊕ κ → ℝ) (f : (ι ⊕ κ → ℝ) → ℝ), U.det = 1 → Stat f V → Stat (fun x => f (U *ᵥ x + u)) V
  rintro U u f hU ⟨H, b, c, s, e, d, x, k, rfl⟩
  --> a : ∀ (x : ι → ℝ), X x = (toLin' B) x + u✝;  U : Matrix (ι ⊕ κ) (ι ⊕ κ) ℝ;  u : ι ⊕ κ → ℝ
  --> f : (ι ⊕ κ → ℝ) → ℝ;  hU : U.det = 1;  H : Matrix (ι ⊕ κ) (ι ⊕ κ) ℝ;  b : ι ⊕ κ → ℝ;  c : ℝ
  --> s : Hᵀ = H;  e : ∀ (x : ι ⊕ κ → ℝ), f x = Fock.quad H b c x;  d : H.det ≠ 0;  x : ι ⊕ κ → ℝ
  --> k : H *ᵥ x + b = 0;  h : Stat₂ f✝ (rexp (b ⬝ᵥ x / 2 + c - log H.det / 2))
  --> ⊢ Stat (fun x => f (U *ᵥ x + u)) (rexp (b ⬝ᵥ x / 2 + c - log H.det / 2))
  obtain ⟨x, rfl⟩ : ∃ y, x = U *ᵥ y + u := ⟨U⁻¹ *ᵥ (x - u), by simp [hU]⟩
  --> ⊢ Stat (fun x => f (U *ᵥ x + u)) (rexp (b ⬝ᵥ (U *ᵥ x + u) / 2 + c - log H.det / 2))
  obtain rfl := eq_neg_of_add_eq_zero_right k
  --> e : ∀ (x_1 : ι ⊕ κ → ℝ), f x_1 = Fock.quad H (-(H *ᵥ (U *ᵥ x + u))) c x_1
  --> k : H *ᵥ (U *ᵥ x + u) + -(H *ᵥ (U *ᵥ x + u)) = 0
  --> h : Stat₂ f✝ (rexp (-(H *ᵥ (U *ᵥ x + u)) ⬝ᵥ (U *ᵥ x + u) / 2 + c - log H.det / 2))
  --> ⊢ Stat (fun x => f (U *ᵥ x + u)) (rexp (-(H *ᵥ (U *ᵥ x + u)) ⬝ᵥ (U *ᵥ x + u) / 2 + c - log H.det / 2))
  refine ⟨Uᵀ * H * U, -((Uᵀ * H * U) *ᵥ x), f u, by simp [s, mul_assoc], fun y => ?_, by simpa [hU], x, add_neg_cancel _, congrArg _ ?_⟩
  --> y : ι ⊕ κ → ℝ  ⊢ (fun x => f (U *ᵥ x + u)) y = Fock.quad (Uᵀ * H * U) (-((Uᵀ * H * U) *ᵥ x)) (f u) y
  · have := dot_flip (H * U) u y
    --> this : u ⬝ᵥ (H * U) *ᵥ y = y ⬝ᵥ (H * U)ᵀ *ᵥ u
    dots [e, Fock.quad, s] at this ⊢; /-> this : u ⬝ᵥ H *ᵥ U *ᵥ y = y ⬝ᵥ Uᵀ *ᵥ H *ᵥ u  ⊢ (y ⬝ᵥ Uᵀ *ᵥ H *ᵥ U *ᵥ y + u ⬝ᵥ H *ᵥ U *ᵥ y + (y ⬝ᵥ Uᵀ *ᵥ H *ᵥ u + u ⬝ᵥ H *ᵥ u)) / 2 + (-(x ⬝ᵥ Uᵀ *ᵥ H *ᵥ U *ᵥ y + u ⬝ᵥ H *ᵥ U *ᵥ y) + -(x ⬝ᵥ Uᵀ *ᵥ H *ᵥ u + u ⬝ᵥ H *ᵥ u)) + c = y ⬝ᵥ Uᵀ *ᵥ H *ᵥ U *ᵥ y / 2 + -(x ⬝ᵥ Uᵀ *ᵥ H *ᵥ U *ᵥ y) + (u ⬝ᵥ H *ᵥ u / 2 + -(x ⬝ᵥ Uᵀ *ᵥ H *ᵥ u + u ⬝ᵥ H *ᵥ u) + c) -/ linarith
  --> ⊢ … - log H.det / 2 = -((Uᵀ * H * U) *ᵥ x) ⬝ᵥ x / 2 + f u - log (Uᵀ * H * U).det / 2
  · have := dot_flip (H * U) u x
    --> this : u ⬝ᵥ (H * U) *ᵥ x = x ⬝ᵥ (H * U)ᵀ *ᵥ u
    dots [e, Fock.quad, s, det_mul, det_transpose, hU, one_mul, mul_one] at this ⊢; /-> this : u ⬝ᵥ H *ᵥ U *ᵥ x = x ⬝ᵥ Uᵀ *ᵥ H *ᵥ u  ⊢ (-(x ⬝ᵥ Uᵀ *ᵥ H *ᵥ U *ᵥ x + u ⬝ᵥ H *ᵥ U *ᵥ x) + -(x ⬝ᵥ Uᵀ *ᵥ H *ᵥ u + u ⬝ᵥ H *ᵥ u)) / 2 + c - log H.det / 2 = -(x ⬝ᵥ Uᵀ *ᵥ H *ᵥ U *ᵥ x) / 2 + (u ⬝ᵥ H *ᵥ u / 2 + -(x ⬝ᵥ Uᵀ *ᵥ H *ᵥ u + u ⬝ᵥ H *ᵥ u) + c) - log H.det / 2 -/ linarith

theorem fubini {f : (κ → ℝ) → (ι → ℝ) → ℝ} {g} (q : Quad fun x : _ × _ => f x.1 x.2) (h : ∀ p, Stat (f p) (exp (g p))) :
    Stat₂ f V ↔ Stat g V := by
  obtain ⟨H, X, s, d, a, e⟩ := param q h
  --> H : Matrix ι ι ℝ;  X : (κ → ℝ) → ι → ℝ;  s : Hᵀ = H;  d : H.det ≠ 0;  a : Aff X
  --> e : ∀ (p : κ → ℝ) (x : ι → ℝ), f p (X p + x) = x ⬝ᵥ H *ᵥ x / 2 + g p + log H.det / 2
  obtain ⟨K, b, c, k, rfl⟩ := (isQuad q h).eq
  --> K : Matrix κ κ ℝ;  b : κ → ℝ;  c : ℝ;  k : Kᵀ = K
  --> h : ∀ (p : κ → ℝ), Stat (f p) (rexp (Fock.quad K b c p))
  --> e : ∀ (p : κ → ℝ) (x : ι → ℝ), f p (X p + x) = x ⬝ᵥ H *ᵥ x / 2 + Fock.quad K b c p + log H.det / 2
  --> ⊢ Stat₂ f V ↔ Stat (Fock.quad K b c) V
  trans Stat₂ (fun p x => f p (X p + x)) V
  --> ⊢ Stat₂ f V ↔ Stat₂ (fun p x => f p (X p + x)) V
  · exact ⟨(shear · a), fun h => by simpa using shear h a.neg⟩
  --> ⊢ Stat₂ (fun p x => f p (X p + x)) V ↔ Stat (Fock.quad K b c) V
  rw [stat_quad k fun _ => rfl, Stat₂, stat_quad (H := fromBlocks K 0 0 H) (b := Sum.elim b 0) (c := c + log H.det / 2) (by dots [s, k])
    (forall_elim fun p x => by dots [e, Fock.quad]; ring), det_fromBlocks_zero₂₁, mul_ne_zero_iff_right d]
  --> ⊢ K.det ≠ 0 ∧ V = rexp (c + log H.det / 2 - ((b ⊕ᵥ 0) ⬝ᵥ (fromBlocks K 0 0 H)⁻¹ *ᵥ (b ⊕ᵥ 0) + log (K.det * H.det)) / 2) ↔ K.det ≠ 0 ∧ V = rexp (c - (b ⬝ᵥ K⁻¹ *ᵥ b + log K.det) / 2)
  refine and_congr_right fun l => ?_
  --> l : K.det ≠ 0
  --> ⊢ V = rexp (c + log H.det / 2 - ((b ⊕ᵥ 0) ⬝ᵥ (fromBlocks K 0 0 H)⁻¹ *ᵥ (b ⊕ᵥ 0) + log (K.det * H.det)) / 2) ↔ V = rexp (c - (b ⬝ᵥ K⁻¹ *ᵥ b + log K.det) / 2)
  rw [inv_fromBlocks_zero₂₁_of_isUnit_iff _ _ _ (by simp [isUnit_iff_isUnit_det, d, l]), log_mul l d]
  --> ⊢ V = rexp (c + log H.det / 2 - ((b ⊕ᵥ 0) ⬝ᵥ fromBlocks K⁻¹ (-(K⁻¹ * 0 * H⁻¹)) 0 H⁻¹ *ᵥ (b ⊕ᵥ 0) + (log K.det + log H.det)) / 2) ↔ …
  dots []; /-> ⊢ V = rexp (c + log H.det / 2 - (b ⬝ᵥ K⁻¹ *ᵥ b + 0 + (0 + 0) + (log K.det + log H.det)) / 2) ↔ … -/ ring_nf

theorem swap {f : (κ → ℝ) → (ι → ℝ) → ℝ} {g k} (h : Stat g V) (q : Quad fun x : _ × _ => f x.1 x.2)
    (hg : ∀ p, Stat (f p) (exp (g p))) (hk : ∀ x, Stat (f · x) (exp (k x))) : Stat k V :=
  (fubini (q.comp (u := fun x : _ × _ => (x.2, x.1)) (by fun_prop)) hk).1 (flip ((fubini q hg).2 h))

theorem add {g : (κ → ℝ) → ℝ} (hf : Stat f V) (hg : Stat g W) : Stat₂ (fun x y => f x + g y) (V * W) :=
  (fubini ((hf.quad.comp Aff.id.fst).add (hg.quad.comp Aff.id.snd)) fun p => (hg.exp_log.add_const (f p)).congr (fun _ => add_comm ..)
    (by rw [mul_comm, ← exp_add])).2 (by simpa only [Real.exp_log hg.pos] using hf.add_const (log W))

end Stat

theorem abs_det {U : Matrix ι ι ℝ} (h : U * Uᵀ = 1) : |U.det| = 1 := by
  rw [← sqrt_mul_self_eq_abs]; /-> ⊢ √(U.det * U.det) = 1 -/ simpa using congrArg det h

theorem stat_block {C : Matrix ι ι ℝ} (s : Aᵀ = A) (s' : A'ᵀ = A') (z w) (hz : C *ᵥ w = A *ᵥ z + b) (hw : Cᵀ *ᵥ z = A' *ᵥ w + b')
    (e : (fromBlocks C (-A) (-A') Cᵀ).det = V) (d : V ≠ 0) :
    Stat₂ (fun z w => quad A b c z + quad A' b' c' w - z ⬝ᵥ C *ᵥ w) (exp (c + c' + (b ⬝ᵥ z + b' ⬝ᵥ w - log V) / 2)) := by
  replace e : |(fromBlocks A (-C) (-Cᵀ) A').det| = |V| := by
    rw [← mul_one |det _|, ← abs_det (ι := ι ⊕ ι) (U := fromBlocks 0 (-1) (-1) 0), ← abs_mul, ← det_mul] <;>
      simp [fromBlocks_multiply, fromBlocks_transpose, e]
  refine ⟨_, Sum.elim b b', c + c', ?_, forall_elim fun x y => ?_, abs_ne_zero.1 (e.trans_ne (by simpa)), Sum.elim z w, ?_, ?_⟩
  --> ⊢ (fromBlocks A (-C) (-Cᵀ) A')ᵀ = fromBlocks A (-C) (-Cᵀ) A'
  · dots [s, s']
  --> x y : ι → ℝ
  --> ⊢ (fun x => … (x ∘ Sum.inl) (x ∘ Sum.inr)) (x ⊕ᵥ y) = quad (fromBlocks A (-C) (-Cᵀ) A') (b ⊕ᵥ b') (c + c') (x ⊕ᵥ y)
  · dots [quad, dot_flip C]; /-> ⊢ x ⬝ᵥ A *ᵥ x / 2 + b ⬝ᵥ x + c + (y ⬝ᵥ A' *ᵥ y / 2 + b' ⬝ᵥ y + c') - y ⬝ᵥ Cᵀ *ᵥ x = (x ⬝ᵥ A *ᵥ x + -(y ⬝ᵥ Cᵀ *ᵥ x) + (-(y ⬝ᵥ Cᵀ *ᵥ x) + y ⬝ᵥ A' *ᵥ y)) / 2 + (b ⬝ᵥ x + b' ⬝ᵥ y) + (c + c') -/ ring
  --> ⊢ fromBlocks A (-C) (-Cᵀ) A' *ᵥ (z ⊕ᵥ w) + (b ⊕ᵥ b') = 0
  · dots [hz, hw, ← Sum.elim_add_add]; /-> ⊢ A *ᵥ z + -(A *ᵥ z + b) + b ⊕ᵥ (-(A' *ᵥ w + b') + A' *ᵥ w + b') = 0 -/ simp
  --> ⊢ rexp … = rexp ((b ⊕ᵥ b') ⬝ᵥ (z ⊕ᵥ w) / 2 + (c + c') - log (fromBlocks A (-C) (-Cᵀ) A').det / 2)
  · rw [← log_abs (det _), e, log_abs]; dots []; /-> ⊢ rexp (c + c' + (b ⬝ᵥ z + b' ⬝ᵥ w - log V) / 2) = rexp ((b ⬝ᵥ z + b' ⬝ᵥ w) / 2 + (c + c') - log V / 2) -/ ring_nf

theorem stat_pair (s : Aᵀ = A) (s' : A'ᵀ = A') (z w) (hz : w = A *ᵥ z + b) (hw : z = A' *ᵥ w + b') (d : (1 - A * A').det ≠ 0) :
    Stat₂ (fun z w => quad A b c z + quad A' b' c' w - z ⬝ᵥ w) (exp (c + c' + (b ⬝ᵥ z + b' ⬝ᵥ w - log (1 - A * A').det) / 2)) := by
  simpa using stat_block (C := 1) (c := c) (c' := c') s s' z w (by simpa) (by simpa) (by rw [transpose_one, det_fromBlocks_one₂₂]; simp) d

theorem spectral (h : Aᵀ = A) : ∃ (U : Matrix ι ι ℝ) (d : ι → ℝ), U * Uᵀ = 1 ∧ A = Uᵀ * diagonal d * U ∧
    ∀ i, ∃ x ≠ 0, x ⬝ᵥ x = 1 ∧ x ⬝ᵥ A *ᵥ x = d i := by
  obtain ⟨U, d, u, e⟩ : ∃ (U : Matrix ι ι ℝ) (d : ι → ℝ), U * Uᵀ = 1 ∧ A = Uᵀ * diagonal d * U :=
    let ⟨U, h⟩ := diagonalise h; ⟨Uᵀ, h⟩
  refine ⟨U, d, u, e, fun i => ⟨Uᵀ *ᵥ Pi.single i 1, (and_iff_right_of_imp (by rintro h e; simp [e] at h)).2 ?_⟩⟩
  --> i : ι
  --> ⊢ Uᵀ *ᵥ Pi.single i 1 ⬝ᵥ Uᵀ *ᵥ Pi.single i 1 = 1 ∧ Uᵀ *ᵥ Pi.single i 1 ⬝ᵥ A *ᵥ Uᵀ *ᵥ Pi.single i 1 = d i
  simp only [mulVec_dot, mulVec_mulVec, e, mul_assoc, u]; /-> ⊢ Pi.single i 1 ⬝ᵥ (Uᵀᵀ * Uᵀ) *ᵥ Pi.single i 1 = 1 ∧ Pi.single i 1 ⬝ᵥ (Uᵀᵀ * (Uᵀ * (diagonal d * 1))) *ᵥ Pi.single i 1 = d i -/ simp [← mul_assoc, u]

theorem Quad.integral (q : Quad f) (h : ∀ x ≠ 0, f x + f (-x) < 2 * f 0) : Stat f ((∫ x, exp (f x)) / √(2 * π) ^ Fintype.card ι) := by
  obtain ⟨H, b, c, s, rfl⟩ := q.eq
  --> H : Matrix ι ι ℝ;  b : ι → ℝ;  c : ℝ;  s : Hᵀ = H;  q : Quad (Fock.quad H b c)
  --> h : ∀ (x : ι → ℝ), x ≠ 0 → Fock.quad H b c x + Fock.quad H b c (-x) < 2 * Fock.quad H b c 0
  --> ⊢ Stat (Fock.quad H b c) ((∫ (x : ι → ℝ), rexp (Fock.quad H b c x)) / √(2 * π) ^ Fintype.card ι)
  obtain ⟨U, d, u, e, v⟩ := spectral s
  --> U : Matrix ι ι ℝ;  d : ι → ℝ;  u : U * Uᵀ = 1;  e : H = Uᵀ * diagonal d * U
  --> v : ∀ (i : ι), ∃ x, x ≠ 0 ∧ x ⬝ᵥ x = 1 ∧ x ⬝ᵥ H *ᵥ x = d i
  have n (i) : d i < 0 := by
    obtain ⟨x, l, -, k⟩ := v i
    --> x : ι → ℝ;  l : x ≠ 0;  k : x ⬝ᵥ H *ᵥ x = d i
    have := h x l
    --> this : Fock.quad H b c x + Fock.quad H b c (-x) < 2 * Fock.quad H b c 0
    dots [Fock.quad] at this; /-> this : x ⬝ᵥ H *ᵥ x / 2 + b ⬝ᵥ x + c + (- -(x ⬝ᵥ H *ᵥ x) / 2 + -(b ⬝ᵥ x) + c) < 2 * (0 / 2 + 0 + c) -/ linarith
  have D : H.det = ∏ i, d i := by rw [e, det_mul_comm, ← mul_assoc, u]; /-> ⊢ (1 * diagonal d).det = ∏ i, d i -/ simp
  have D0 : H.det ≠ 0 := D ▸ prod_ne_zero_iff.2 fun i _ => (n i).ne
  obtain ⟨x, k⟩ : ∃ x, H *ᵥ x + b = 0 := ⟨_, (solve_iff D0 _).2 rfl⟩
  refine ⟨H, b, c, s, fun _ => rfl, D0, x, k, ?_⟩
  --> ⊢ (∫ (x : ι → ℝ), rexp (Fock.quad H b c x)) / √(2 * π) ^ Fintype.card ι = rexp (b ⬝ᵥ x / 2 + c - log H.det / 2)
  have m (y) : y ᵥ* U ⬝ᵥ H *ᵥ (y ᵥ* U) / 2 = ∑ i, -(-d i / 2) * y i ^ 2 := by
    simp only [← mulVec_transpose, mulVec_dot, mulVec_mulVec, e, mul_assoc, u]
    --> ⊢ y ⬝ᵥ (Uᵀᵀ * (Uᵀ * (diagonal d * 1))) *ᵥ y / 2 = ∑ i, -(-d i / 2) * y i ^ 2
    simp only [← mul_assoc, transpose_transpose, u, mul_one, one_mul, dotProduct, mulVec_diagonal, sum_div]; congr! 1; /-> x✝ : ι;  a✝ : x✝ ∈ univ  ⊢ y x✝ * d x✝ * y x✝ / 2 = -(-d x✝ / 2) * y x✝ ^ 2 -/ ring
  have g (i) : √(π / (-d i / 2)) = √(2 * π) / exp (log (d i) / 2) := by
    rw [exp_half, exp_log_of_neg (n i), ← sqrt_div (by positivity), div_div_eq_mul_div, mul_comm]
  rw [← integral_add_left_eq_self _ x]
  --> ⊢ (∫ (x_1 : ι → ℝ), rexp (Fock.quad H b c (x + x_1)) ∂volume) / √(2 * π) ^ Fintype.card ι = …
  simp only [quad_add s k, exp_add _ (_ + c), integral_mul_const]
  --> ⊢ (∫ (a : ι → ℝ), rexp (a ⬝ᵥ H *ᵥ a / 2) ∂volume) * rexp (b ⬝ᵥ x / 2 + c) / √(2 * π) ^ Fintype.card ι = …
  rw [Elim.integral_vecMul U (det_ne_zero_of_right_inverse u) (by fun_prop), abs_det u, D, log_prod fun i _ => (n i).ne, exp_sub]
  --> ⊢ (1 * ∫ (y : ι → ℝ), rexp (y ᵥ* U ⬝ᵥ H *ᵥ y ᵥ* U / 2)) * rexp (b ⬝ᵥ x / 2 + c) / √(2 * π) ^ Fintype.card ι = rexp (b ⬝ᵥ x / 2 + c) / rexp ((∑ i, log (d i)) / 2)
  simp only [m, sum_div, exp_sum, integral_fintype_prod_volume_eq_prod fun i x => exp (-(-d i / 2) * x ^ 2), integral_gaussian, g,
    prod_div_distrib, prod_const, card_univ]
  --> ⊢ 1 * (√(2 * π) ^ Fintype.card ι / ∏ x, rexp (log (d x) / 2)) * rexp (b ⬝ᵥ x / 2 + c) / √(2 * π) ^ Fintype.card ι = rexp (b ⬝ᵥ x / 2 + c) / ∏ x, rexp (log (d x) / 2)
  field_simp

end Cb.Fock
end
end

section -- Fock.Basic
/-! The real Bargmann space. A vector `F` is the entire function `F.sym`, with Taylor coefficients `F.coeff`, and `‖zⁿ‖² = n!`. -/

noncomputable section
namespace Cb

def Fock (ι : Type) : Type := lp (fun _ : ι → ℕ => ℝ) 2
  deriving NormedAddCommGroup, InnerProductSpace ℝ, CompleteSpace

namespace Fock
open Real Finset Matrix RealInnerProductSpace
open ContinuousLinearMap (adjoint adjoint_inner_left adjoint_inner_right)

variable {ι κ β : Type}

/-- `zⁿ / √n!` -/
irreducible_def basis : HilbertBasis (ι → ℕ) ℝ (Fock ι) := ⟨.refl ..⟩

theorem hasSum_basis (F G : Fock ι) : HasSum (fun n => ⟪basis n, F⟫ * ⟪basis n, G⟫) ⟪F, G⟫ := by
  simpa only [real_inner_comm F] using basis.hasSum_inner_mul_inner F G

theorem inner_basis [Fintype ι] (m n : ι → ℕ) : ⟪basis m, basis n⟫ = if m = n then 1 else 0 := orthonormal_iff_ite.1 basis.orthonormal ..

theorem ext_basis {F G : Fock ι} (h : ∀ n, ⟪basis n, F⟫ = ⟪basis n, G⟫) : F = G :=
  ext_inner_left ℝ fun _ => (hasSum_basis ..).unique (by simpa only [h] using hasSum_basis ..)

theorem exists_basis {c : (ι → ℕ) → ℝ} (h : Summable fun n => c n * c n) : ∃ F : Fock ι, ∀ n, ⟪basis n, F⟫ = c n :=
  ⟨basis.repr.symm ⟨c, memℓp_gen (by simpa [sq] using h)⟩, fun n => by rw [← basis.repr_apply_apply, basis.repr.apply_symm_apply]⟩

variable [Fintype ι] [Fintype κ] {F G : Fock ι} {f g : (ι → ℝ) → ℝ} {c d : (ι → ℕ) → ℝ}

/-! ## Taylor series -/

def pw (z : ι → ℝ) (n : ι → ℕ) : ℝ := ∏ i, z i ^ n i

theorem pw_add (z : ι → ℝ) (m n) : pw z (m + n) = pw z m * pw z n := by simp [pw, pow_add, prod_mul_distrib]

theorem pw_mul (z w : ι → ℝ) (n) : pw (z * w) n = pw z n * pw w n := by simp [pw, mul_pow, prod_mul_distrib]

theorem pw_smul (r : ℝ) (z : ι → ℝ) (n) : pw (r • z) n = r ^ (∑ i, n i) * pw z n := by
  simp [pw, mul_pow, prod_mul_distrib, prod_pow_eq_pow_sum]

theorem pw_single [DecidableEq ι] (z : ι → ℝ) (i k) : pw z (Pi.single i k) = z i ^ k := by simp [pw, Pi.single_apply]

def HasTay (f : (ι → ℝ) → ℝ) (c : (ι → ℕ) → ℝ) : Prop := ∀ z, HasSum (fun n => c n * pw z n) (f z)

theorem hasSum_exp (x : ℝ) : HasSum (fun k : ℕ => x ^ k / k.factorial) (exp x) := exp_eq_exp_ℝ ▸ NormedSpace.expSeries_div_hasSum_exp x

/-- Comparing the coefficients of `r ^ k`. -/
theorem hasSum_fiber {a : β → ℝ} {d : β → ℕ} {p : ℕ → ℝ} {f : ℝ → ℝ} (ha : ∀ r, HasSum (fun n => r ^ d n * a n) (f r))
    (hp : ∀ r, HasSum (fun k => r ^ k * p k) (f r)) (k) : HasSum (fun n => if d n = k then a n else 0) (p k) := by
  have H {p : ℕ → ℝ} (h : ∀ r, HasSum (fun k => r ^ k * p k) (f r)) : HasFPowerSeriesAt f (.ofScalars ℝ p) 0 :=
    hasFPowerSeriesAt_iff.2 (.of_forall (by simpa))
  rw [FormalMultilinearSeries.ofScalars_series_injective ℝ ℝ <| (H hp).eq_formalMultilinearSeries <|
    H (p := fun k => ∑' n : d ⁻¹' {k}, a n) fun r => ((ha r).tsum_fiberwise d).congr_fun fun k =>
      tsum_mul_left.symm.trans (tsum_congr fun n => by rw [n.2])]
  --> ⊢ HasSum (fun n => if d n = k then a n else 0) ((fun k => ∑' (n : ↑(d ⁻¹' {k})), a ↑n) k)
  have s : Summable a := by simpa using (ha 1).summable
  exact (hasSum_subtype_iff_indicator.1 (s.subtype _).hasSum).congr_fun (by simp [Set.indicator])

namespace HasTay

theorem congr (h : HasTay f c) (e : ∀ z, f z = g z) (k : ∀ n, c n = d n) : HasTay g d := funext e ▸ funext k ▸ h

theorem add (h : HasTay f c) (k : HasTay g d) : HasTay (fun z => f z + g z) fun n => c n + d n :=
  fun z => by simpa only [add_mul] using (h z).add (k z)

theorem sub (h : HasTay f c) (k : HasTay g d) : HasTay (fun z => f z - g z) fun n => c n - d n :=
  fun z => by simpa only [sub_mul] using (h z).sub (k z)

theorem const_mul (h : HasTay f c) (a : ℝ) : HasTay (a * f ·) (a * c ·) := fun z => by simpa only [mul_assoc] using (h z).mul_left a

theorem sum {f : β → (ι → ℝ) → ℝ} {c : β → (ι → ℕ) → ℝ} {s : Finset β} (h : ∀ i ∈ s, HasTay (f i) (c i)) :
    HasTay (∑ i ∈ s, f i ·) (∑ i ∈ s, c i ·) := fun z => by simpa only [Finset.sum_mul] using hasSum_sum fun i k => h i k z

theorem mono (m : ι → ℕ) : HasTay (pw · m) fun n => if n = m then 1 else 0 :=
  fun z => (hasSum_ite_eq m _).congr_fun fun n => by split <;> simp [*]

theorem scale (h : HasTay f c) (w : ι → ℝ) : HasTay (fun z => f (w * z)) fun n => c n * pw w n :=
  fun z => by simpa only [pw_mul, mul_assoc] using h (w * z)

theorem unique (h : HasTay f c) (k : HasTay f d) : c = d := by
  classical
  ext m
  --> m : ι → ℕ  ⊢ c m = d m
  suffices ∀ s : Finset ι, HasTay (fun _ => 0) fun n => if ∀ i ∈ s, n i = m i then c n - d n else 0 by
    --> this : ∀ (s : Finset ι), HasTay (fun x => 0) fun n => if ∀ i ∈ s, n i = m i then c n - d n else 0
    simpa [← funext_iff, pw, sub_eq_zero] using (this univ 1).tsum_eq
  --> ⊢ ∀ (s : Finset ι), HasTay (fun x => 0) fun n => if ∀ i ∈ s, n i = m i then c n - d n else 0
  refine Finset.induction (by simpa using h.sub k) fun i s _ h z => ?_
  --> i : ι;  s : Finset ι;  x✝ : i ∉ s
  --> h : HasTay (fun x => 0) fun n => if ∀ i ∈ s, n i = m i then c n - d n else 0;  z : ι → ℝ
  --> ⊢ HasSum (fun n => (fun n => if ∀ i_1 ∈ insert i s, n i_1 = m i_1 then c n - d n else 0) n * pw z n) ((fun x => 0) z)
  simpa only [forall_mem_insert, ite_and, ite_mul, zero_mul] using hasSum_fiber (d := fun n : ι → ℕ => n i) (p := fun _ => 0)
    (a := fun n => (if ∀ i ∈ s, n i = m i then c n - d n else 0) * pw z n) (fun r => (h (Pi.mulSingle i r * z)).congr_fun fun n => by
      --> r : ℝ;  n : ι → ℕ
      --> ⊢ r ^ n i * ((if ∀ i ∈ s, n i = m i then c n - d n else 0) * pw z n) = (fun n => if ∀ i ∈ s, n i = m i then c n - d n else 0) n * pw (Pi.mulSingle i r * z) n
      rw [pw_mul, mul_left_comm]; simp [pw, Pi.mulSingle_apply]) (by simp) (m i)

theorem series_mul (h : HasTay f c) {a : β → ℝ} {u : β → ι → ℕ} (k : ∀ z, HasSum (fun k => a k * pw z (u k)) (g z)) :
    HasTay (fun z => g z * f z) fun n => ∑' k, a k * sh (u k) c n := fun z => by
  --> ⊢ HasSum (fun n => (fun n => ∑' (k : β), a k * sh (u k) c n) n * pw z n) ((fun z => g z * f z) z)
  have s := summable_mul_of_summable_norm (k z).summable.norm (h z).summable.norm
  --> s : Summable fun x => a x.1 * pw z (u x.1) * (c x.2 * pw z x.2)
  replace s := (k z).mul (h z) s
  --> s : HasSum (fun x => a x.1 * pw z (u x.1) * (c x.2 * pw z x.2)) (g z * f z)
  suffices H : HasSum (fun x : _ × _ => a x.2 * sh (u x.2) c x.1 * pw z x.1) (g z * f z) by
    --> H : HasSum (fun x => a x.2 * sh (u x.2) c x.1 * pw z x.1) (g z * f z)
    simpa only [tsum_mul_right] using H.prod_fiberwise fun n => (H.summable.prod_factor n).hasSum
  --> ⊢ HasSum (fun x => a x.2 * sh (u x.2) c x.1 * pw z x.1) (g z * f z)
  rw [← Function.Injective.hasSum_iff (g := fun x : _ × _ => (u x.1 + x.2, x.1)) (by rintro ⟨⟩ ⟨⟩; simp; grind) fun x h => ?_]
  --> ⊢ HasSum ((fun x => a x.2 * sh (u x.2) c x.1 * pw z x.1) ∘ fun x => (u x.1 + x.2, x.1)) (g z * f z)
  · exact s.congr_fun fun x => by simp [sh, pw_add]; /-> x : β × (ι → ℕ)  ⊢ a x.1 * c x.2 * (pw z (u x.1) * pw z x.2) = a x.1 * pw z (u x.1) * (c x.2 * pw z x.2) -/ ring
  --> x : (ι → ℕ) × β;  h : x ∉ Set.range fun x => (u x.1 + x.2, x.1)
  --> ⊢ a x.2 * sh (u x.2) c x.1 * pw z x.1 = 0
  · rw [sh, if_neg fun l => h ⟨(x.2, x.1 - u x.2), by simp [add_tsub_cancel_of_le l]⟩]; /-> ⊢ a x.2 * 0 * pw z x.1 = 0 -/ simp

theorem mul [DecidableEq ι] (h : HasTay f c) (k : HasTay g d) : HasTay (fun z => f z * g z) fun n => ∑ m ∈ Iic n, c m * d (n - m) :=
  (k.series_mul h).congr (fun _ => rfl) fun n =>
    (tsum_eq_sum (by simp +contextual [sh])).trans (sum_congr rfl (by simp +contextual [sh]))

theorem sh (h : HasTay f c) (u) : HasTay (fun z => pw z u * f z) (sh u c) := by
  simpa using h.series_mul (β := Unit) (a := 1) (u := fun _ => u) fun _ => hasSum_fintype _

theorem step (h : HasTay f c) (a u) : HasTay (fun z => exp (a * pw z u) * f z) (step a u c) :=
  h.series_mul fun z => (hasSum_exp _).congr_fun fun k => by simp [pw, pow_mul', prod_pow]; /-> ⊢ a ^ k / ↑k.factorial * (∏ x, z x ^ u x) ^ k = (a * ∏ x, z x ^ u x) ^ k / ↑k.factorial -/ ring

end HasTay

theorem hasTay_tay [DecidableEq ι] (A : ι → ι → ℝ) (b : ι → ℝ) :
    HasTay (fun z => exp ((∑ i, ∑ j, A i j * z i * z j) / 2 + b ⬝ᵥ z)) (tay A b) := by
  suffices ∀ s : Finset (ι × ι), HasTay (fun z => exp ((∑ p ∈ s, A p.1 p.2 * z p.1 * z p.2) / 2 + b ⬝ᵥ z))
      (tay (fun i j => if (i, j) ∈ s then A i j else 0) b) by simpa [Fintype.sum_prod_type] using this univ
  refine Finset.induction (fun z => ?_) fun ⟨i, j⟩ s hs h => (h.step (A i j / 2) (unit i + unit j)).congr (fun z => ?_) (congrFun (tay_step _ _ _ ?_ _).symm)
  --> z : ι → ℝ
  --> ⊢ HasSum (fun n => tay (fun i j => if (i, j) ∈ ∅ then A i j else 0) b n * pw z n) ((fun z => rexp ((∑ p ∈ ∅, A p.1 p.2 * z p.1 * z p.2) / 2 + b ⬝ᵥ z)) z)
  · simp only [sum_empty, zero_div, zero_add, dotProduct, exp_sum]
    --> ⊢ HasSum (fun n => tay (fun i j => if (i, j) ∈ ∅ then A i j else 0) b n * pw z n) (∏ x, rexp (b x * z x))
    exact (hasSum_pi fun _ => hasSum_exp _).congr_fun fun n => by simp [tay_diag, herm_zero, pw, mul_pow, prod_mul_distrib]; /-> n : ι → ℕ  ⊢ ((∏ x, b x ^ n x) / ∏ x, ↑(n x).factorial) * ∏ i, z i ^ n i = ((∏ x, b x ^ n x) * ∏ x, z x ^ n x) / ∏ x, ↑(n x).factorial -/ ring
  --> x✝ : ι × ι;  s : Finset (ι × ι)
  --> h : HasTay (fun z => rexp ((∑ p ∈ s, A p.1 p.2 * z p.1 * z p.2) / 2 + b ⬝ᵥ z)) (tay (fun i j => if (i, j) ∈ s then A i j else 0) b)
  --> i j : ι;  hs : (i, j) ∉ s;  z : ι → ℝ
  --> ⊢ rexp (A i j / 2 * pw z (unit i + unit j)) * … = rexp ((∑ p ∈ insert (i, j) s, A p.1 p.2 * z p.1 * z p.2) / 2 + b ⬝ᵥ z)
  · rw [← exp_add, sum_insert hs, pw_add, pw_single, pw_single]; /-> ⊢ rexp (A i j / 2 * (z i ^ 1 * z j ^ 1) + …) = rexp ((A (i, j).1 (i, j).2 * z (i, j).1 * z (i, j).2 + ∑ x ∈ s, A x.1 x.2 * z x.1 * z x.2) / 2 + b ⬝ᵥ z) -/ ring_nf
  --> x✝ : ι × ι;  s : Finset (ι × ι)
  --> h : HasTay (fun z => rexp ((∑ p ∈ s, A p.1 p.2 * z p.1 * z p.2) / 2 + b ⬝ᵥ z)) (tay (fun i j => if (i, j) ∈ s then A i j else 0) b)
  --> i j : ι;  hs : (i, j) ∉ s
  --> ⊢ ∀ (x y : ι), ((if (x, y) ∈ insert (i, j) s then A x y else 0) + if (y, x) ∈ insert (i, j) s then A y x else 0) / 2 = (((if (x, y) ∈ s then A x y else 0) + if (y, x) ∈ s then A y x else 0) / 2 + if x = i ∧ y = j then A i j / 2 else 0) + if x = j ∧ y = i then A i j / 2 else 0
  · have e (x y) : (if (x, y) ∈ insert (i, j) s then A x y else 0)
        = (if (x, y) ∈ s then A x y else 0) + 2 * if x = i ∧ y = j then A i j / 2 else 0 := by clear h; grind
    intro x y; simp only [e, and_comm (a := y = i)]; ring

theorem hasTay_quad [DecidableEq ι] (A : Matrix ι ι ℝ) (b c) : HasTay (fun z => exp (quad A b c z)) fun n => exp c * tay (A · ·) b n :=
  ((hasTay_tay (A · ·) b).const_mul (exp c)).congr (fun z => by
    --> ⊢ rexp c * rexp ((∑ i, ∑ j, A i j * z i * z j) / 2 + b ⬝ᵥ z) = rexp (quad A b c z)
    simp only [← exp_add, quad, add_comm c, mulVec, dotProduct, Finset.mul_sum]; congr! 6; ring) fun _ => rfl

/-! ## Coefficients and symbols -/

def coeff (F : Fock ι) (n : ι → ℕ) : ℝ := ⟪basis n, F⟫ / √(fact n)

theorem sqrt_fact (n : ι → ℕ) : √(fact n) ≠ 0 := by unfold fact; /-> ⊢ √(∏ m, ↑(n m).factorial) ≠ 0 -/ positivity

theorem sq_fact (n : ι → ℕ) : √(fact n) * √(fact n) = fact n := mul_self_sqrt (by unfold fact; /-> ⊢ 0 ≤ ∏ m, ↑(n m).factorial -/ positivity)

theorem basis_inner (F : Fock ι) (n) : ⟪basis n, F⟫ = √(fact n) * F.coeff n := (mul_div_cancel₀ _ (sqrt_fact n)).symm

theorem hasSum_inner (F G : Fock ι) : HasSum (fun n => fact n * (F.coeff n * G.coeff n)) ⟪F, G⟫ := by
  simpa only [basis_inner, mul_mul_mul_comm √_ (coeff ..), sq_fact] using hasSum_basis F G

theorem ext_coeff (h : ∀ n, F.coeff n = G.coeff n) : F = G := ext_basis fun n => by simp only [basis_inner, h]

theorem exists_coeff (h : Summable fun n => fact n * (c n * c n)) : ∃ F : Fock ι, ∀ n, F.coeff n = c n := by
  simpa only [basis_inner, mul_right_inj' (sqrt_fact _)] using exists_basis (c := fun n => √(fact n) * c n)
    (by simpa only [mul_mul_mul_comm √_ (c _), sq_fact])

theorem hasSum_pw (z : ι → ℝ) : HasSum (fun n => pw z n / fact n) (exp (∑ i, z i)) := by
  simpa only [pw, fact, exp_sum, prod_div_distrib] using hasSum_pi fun i => hasSum_exp (z i)

theorem fact_cancel (n : ι → ℕ) (x y : ℝ) : fact n * (x / fact n * y) = y * x := by unfold fact; /-> ⊢ (∏ m, ↑(n m).factorial) * ((x / ∏ m, ↑(n m).factorial) * y) = y * x -/ field_simp

theorem exists_coh (z : ι → ℝ) : ∃ F : Fock ι, ∀ n, F.coeff n = pw z n / fact n :=
  exists_coeff ((hasSum_pw (z * z)).summable.congr fun n => by rw [fact_cancel, pw_mul]; /-> ⊢ pw z n * pw z n / fact n = pw z n / fact n * pw z n -/ ring)

/-- The coherent vector `w ↦ exp (w ⬝ᵥ z)`. -/
def coh (z : ι → ℝ) : Fock ι := (exists_coh z).choose

theorem coeff_coh (z : ι → ℝ) (n) : (coh z).coeff n = pw z n / fact n := (exists_coh z).choose_spec n

def sym (F : Fock ι) (z : ι → ℝ) : ℝ := ⟪coh z, F⟫

theorem hasTay (F : Fock ι) : HasTay F.sym F.coeff := fun z => by simpa only [coeff_coh, fact_cancel, sym] using hasSum_inner (coh z) F

theorem HasTay.coeff_eq (h : HasTay f c) (e : ∀ z, F.sym z = f z) : F.coeff = c := F.hasTay.unique (funext e ▸ h)

theorem HasTay.sym_eq (h : HasTay f c) (e : ∀ n, F.coeff n = c n) (z) : F.sym z = f z := (F.hasTay z).unique (funext e ▸ h z)

@[ext] theorem ext (h : ∀ z, F.sym z = G.sym z) : F = G := ext_coeff (congrFun (G.hasTay.coeff_eq h))

theorem sym_coh (w z : ι → ℝ) : (coh w).sym z = exp (z ⬝ᵥ w) :=
  (hasTay _ z).unique ((hasSum_pw (z * w)).congr_fun fun n => by rw [coeff_coh, pw_mul]; /-> ⊢ pw w n / fact n * pw z n = pw z n * pw w n / fact n -/ ring)

theorem inner_coh (z w : ι → ℝ) : ⟪coh z, coh w⟫ = exp (z ⬝ᵥ w) := sym_coh w z

theorem sym_sum (s : Finset β) (a : β → ℝ) (F : β → Fock ι) (z) : (∑ i ∈ s, a i • F i).sym z = ∑ i ∈ s, a i * (F i).sym z := by
  simp only [sym, inner_sum, inner_smul_right]

/-- The vector with symbol `f`, if there is one. -/
def ofSym (f : (ι → ℝ) → ℝ) : Fock ι := Classical.epsilon fun F => ∀ z, F.sym z = f z

theorem sym_ofSym (h : ∃ F : Fock ι, ∀ z, F.sym z = f z) : ∀ z, (ofSym f).sym z = f z := Classical.epsilon_spec h

theorem ofSym_eq (h : ∀ z, F.sym z = f z) : ofSym f = F := ext fun z => by rw [sym_ofSym ⟨F, h⟩, h]

theorem sym_basis (m : ι → ℕ) (z) : (basis m).sym z = pw z m / √(fact m) := by
  rw [sym, real_inner_comm, basis_inner, coeff_coh, mul_div_left_comm, sqrt_div_self, div_eq_mul_inv]

/-! ## Operators defined on coherent vectors -/

theorem dense_coh : DenseRange (Finsupp.linearCombination ℝ (coh (ι := ι))) := by
  rw [DenseRange, ← LinearMap.coe_range, Submodule.dense_iff_topologicalClosure_eq_top, Submodule.topologicalClosure_eq_top_iff, eq_bot_iff]
  --> ⊢ (Finsupp.linearCombination ℝ coh).rangeᗮ ≤ ⊥
  exact fun F h => ext fun z => (h _ ⟨.single z 1, by simp⟩).trans (inner_zero_right _).symm

variable {H : Type} [NormedAddCommGroup H] [InnerProductSpace ℝ H] [CompleteSpace H]

theorem ext_coh {X Y : Fock ι →L[ℝ] H} (h : ∀ z, X (coh z) = Y (coh z)) : X = Y :=
  (adjoint (𝕜 := ℝ) (E := Fock ι) (F := H)).injective <| ContinuousLinearMap.ext fun _ => ext fun z => by simp only [sym, adjoint_inner_right, h]

theorem exists_isometry (u : (ι → ℝ) → H) (h : ∀ z w, ⟪u z, u w⟫ = exp (z ⬝ᵥ w)) :
    ∃ X : Fock ι →L[ℝ] H, (∀ z, X (coh z) = u z) ∧ ∀ F, ‖X F‖ = ‖F‖ := by
  have e (x) : ‖Finsupp.linearCombination ℝ u x‖ = ‖Finsupp.linearCombination ℝ coh x‖ := by
    simp only [norm_eq_sqrt_real_inner, Finsupp.linearCombination_apply, Finsupp.sum_inner, Finsupp.inner_sum, inner_smul_left, inner_smul_right, h, inner_coh]
  have k := LinearMap.extendOfNorm_eq dense_coh ⟨1, fun x => (e x).trans_le (one_mul _).ge⟩
  --> k : ∀ (x : (ι → ℝ) →₀ ℝ), ((Finsupp.linearCombination ℝ u).extendOfNorm (Finsupp.linearCombination ℝ coh)) ((Finsupp.linearCombination ℝ coh) x) = (Finsupp.linearCombination ℝ u) x
  obtain ⟨X, k⟩ : ∃ X : Fock ι →L[ℝ] H, ∀ x, X (Finsupp.linearCombination ℝ coh x) = Finsupp.linearCombination ℝ u x := ⟨_, k⟩
  exact ⟨X, fun z => by simpa using k (.single z 1),
    fun F => dense_coh.induction_on F (isClosed_eq X.continuous.norm continuous_norm) fun x => by rw [k, e]⟩

/-- Second quantisation, `F ↦ F (Aᵀ ·)`. -/
def lift (A : Matrix κ ι ℝ) : Fock ι →L[ℝ] Fock κ := Classical.epsilon fun X => (∀ z, X (coh z) = coh (A *ᵥ z)) ∧ ‖X‖ ≤ 1

/-- `‖A‖ ≤ 1` -/
def Short (A : Matrix κ ι ℝ) : Prop := ∀ x, A *ᵥ x ⬝ᵥ A *ᵥ x ≤ x ⬝ᵥ x

theorem Short.spec {A : Matrix κ ι ℝ} (h : Short A) : (∀ z, lift A (coh z) = coh (A *ᵥ z)) ∧ ‖lift A‖ ≤ 1 := by
  classical
  obtain ⟨U, d, -, e, v⟩ := spectral (A := 1 - Aᵀ * A) (by dots [])
  --> U : Matrix ι ι ℝ;  d : ι → ℝ;  e : 1 - Aᵀ * A = Uᵀ * diagonal d * U
  --> v : ∀ (i : ι), ∃ x, x ≠ 0 ∧ x ⬝ᵥ x = 1 ∧ x ⬝ᵥ (1 - Aᵀ * A) *ᵥ x = d i
  have p (i) : 0 ≤ d i := by
    obtain ⟨x, -, -, k⟩ := v i
    --> x : ι → ℝ;  k : x ⬝ᵥ (1 - Aᵀ * A) *ᵥ x = d i
    have := h x
    --> this : A *ᵥ x ⬝ᵥ A *ᵥ x ≤ x ⬝ᵥ x
    dots [] at k this; /-> k : x ⬝ᵥ x - x ⬝ᵥ Aᵀ *ᵥ A *ᵥ x = d i;  this : x ⬝ᵥ Aᵀ *ᵥ A *ᵥ x ≤ x ⬝ᵥ x -/ linarith
  obtain ⟨B, e⟩ : ∃ B : Matrix ι ι ℝ, Bᵀ * B = 1 - Aᵀ * A :=
    ⟨diagonal (fun i => √(d i)) * U, by simp [e, mul_assoc, ← mul_assoc (diagonal _), p]⟩
  obtain ⟨X, hX, nX⟩ := exists_isometry (fun z => coh (Sum.elim (A *ᵥ z) (B *ᵥ z))) fun z w => by
    --> z w : ι → ℝ  ⊢ ⟪coh (A *ᵥ z ⊕ᵥ B *ᵥ z), coh (A *ᵥ w ⊕ᵥ B *ᵥ w)⟫ = rexp (z ⬝ᵥ w)
    simp [inner_coh, mulVec_dot, e, sub_mulVec]
  --> X : Fock ι →L[ℝ] Fock (κ ⊕ ι);  hX : ∀ (z : ι → ℝ), X (coh z) = coh (A *ᵥ z ⊕ᵥ B *ᵥ z)
  --> nX : ∀ (F : Fock ι), ‖X F‖ = ‖F‖
  obtain ⟨Y, hY, nY⟩ := exists_isometry (fun z : κ → ℝ => coh (Sum.elim z (0 : ι → ℝ))) fun z w => by simp [inner_coh]
  --> Y : Fock κ →L[ℝ] Fock (κ ⊕ ι);  hY : ∀ (z : κ → ℝ), Y (coh z) = coh (z ⊕ᵥ 0)
  --> nY : ∀ (F : Fock κ), ‖Y F‖ = ‖F‖
  refine Classical.epsilon_spec (p := fun X : Fock ι →L[ℝ] Fock κ => (∀ z, X (coh z) = coh (A *ᵥ z)) ∧ ‖X‖ ≤ 1)
    ⟨adjoint Y ∘L X, fun z => ext fun w => by simp [sym, adjoint_inner_right, hX, hY, inner_coh], ?_⟩
  --> ⊢ ‖adjoint Y ∘SL X‖ ≤ 1
  grw [ContinuousLinearMap.opNorm_comp_le, adjoint.norm_map, X.opNorm_le_bound zero_le_one (by simp [nX]),
    Y.opNorm_le_bound zero_le_one (by simp [nY]), mul_one]

theorem adjoint_coh {X : Fock ι →L[ℝ] Fock κ} {A : Matrix κ ι ℝ} (h : ∀ z, X (coh z) = coh (A *ᵥ z)) (z) :
    adjoint X (coh z) = coh (Aᵀ *ᵥ z) := ext fun w => by simp only [sym, adjoint_inner_right, h, inner_coh, mulVec_dot]

theorem Short.sym {A : Matrix κ ι ℝ} (h : Short A) (F z) : (lift A F).sym z = F.sym (Aᵀ *ᵥ z) := by
  rw [Fock.sym, ← adjoint_inner_left, adjoint_coh h.spec.1, Fock.sym]

/-- Parity. -/
def par : Fock ι →L[ℝ] Fock ι := letI := Classical.decEq ι; lift (-1)

theorem par_coh (z : ι → ℝ) : par (coh z) = coh (-z) := by rw [par, (Short.spec _).1] <;> simp [Short, neg_mulVec]

theorem sym_par (F : Fock ι) (z) : (par F).sym z = F.sym (-z) := by rw [par, Short.sym] <;> simp [Short, neg_mulVec]

theorem coeff_par (F : Fock ι) (n) : (par F).coeff n = (-1) ^ (∑ i, n i) * F.coeff n := by
  rw [(F.hasTay.scale (-1)).coeff_eq (F := par F)] <;> simp [sym_par, pw, prod_pow_eq_pow_sum, mul_comm]

theorem par_par (F : Fock ι) : par (par F) = F := ext fun z => by simp only [sym_par, neg_neg]

theorem adjoint_par : adjoint (par (ι := ι)) = par := ext_coh fun z => ext fun w => by simp [sym, adjoint_inner_right, par_coh, inner_coh]

theorem par_basis (n : ι → ℕ) : par (basis n) = (-1 : ℝ) ^ (∑ i, n i) • basis n := ext_coeff fun m => by
  --> ⊢ (par (basis n)).coeff m = (((-1) ^ ∑ i, n i) • basis n).coeff m
  rw [coeff_par]; simp only [coeff, inner_smul_right, inner_basis]; /-> ⊢ ((-1) ^ ∑ i, m i) * ((if m = n then 1 else 0) / √(fact m)) = (((-1) ^ ∑ i, n i) * if m = n then 1 else 0) / √(fact m) -/ split <;> simp [*, div_eq_mul_inv]

end Cb.Fock
end
end

section -- Fock.Op
/-! Tensor products, Hilbert-Schmidt operators, traces. -/

noncomputable section
namespace Cb.Fock
open Real Finset RealInnerProductSpace
open ContinuousLinearMap (adjoint adjoint_inner_left adjoint_inner_right)

variable {ι κ μ : Type}

theorem hasSum_tens {f : (ι → ℕ) → ℝ} {g : (κ → ℕ) → ℝ} {a b} (hf : HasSum f a) (hg : HasSum g b) :
    HasSum (fun n : ι ⊕ κ → ℕ => f (n ∘ .inl) * g (n ∘ .inr)) (a * b) :=
  have s := summable_mul_of_summable_norm hf.summable.norm hg.summable.norm
  ((Equiv.sumArrowEquivProdArrow ι κ ℕ).hasSum_iff.2 (hf.mul hg s) :)

theorem exists_tens (x : Fock ι) (y : Fock κ) : ∃ K : Fock (ι ⊕ κ), ∀ n, ⟪basis n, K⟫ = ⟪basis (n ∘ .inl), x⟫ * ⟪basis (n ∘ .inr), y⟫ :=
  exists_basis ((hasSum_tens (hasSum_basis x x) (hasSum_basis y y)).summable.congr fun _ => by ring)

def tens (x : Fock ι) (y : Fock κ) : Fock (ι ⊕ κ) := (exists_tens x y).choose

theorem basis_tens (x : Fock ι) (y : Fock κ) (n) : ⟪basis n, tens x y⟫ = ⟪basis (n ∘ .inl), x⟫ * ⟪basis (n ∘ .inr), y⟫ :=
  (exists_tens x y).choose_spec n

theorem inner_tens (x x' : Fock ι) (y y' : Fock κ) : ⟪tens x y, tens x' y'⟫ = ⟪x, x'⟫ * ⟪y, y'⟫ :=
  (hasSum_basis ..).unique ((hasSum_tens (hasSum_basis x x') (hasSum_basis y y')).congr_fun fun _ => by simp only [basis_tens]; /-> ⊢ ⟪basis (x✝ ∘ Sum.inl), x⟫ * ⟪basis (x✝ ∘ Sum.inr), y⟫ * (⟪basis (x✝ ∘ Sum.inl), x'⟫ * ⟪basis (x✝ ∘ Sum.inr), y'⟫) = ⟪basis (x✝ ∘ Sum.inl), x⟫ * ⟪basis (x✝ ∘ Sum.inl), x'⟫ * (⟪basis (x✝ ∘ Sum.inr), y⟫ * ⟪basis (x✝ ∘ Sum.inr), y'⟫) -/ ring)

theorem norm_tens (x : Fock ι) (y : Fock κ) : ‖tens x y‖ = ‖x‖ * ‖y‖ := by
  simp only [norm_eq_sqrt_real_inner, inner_tens, sqrt_mul real_inner_self_nonneg]

theorem tens_bilin : IsBoundedBilinearMap ℝ fun p : Fock ι × Fock κ => tens p.1 p.2 := by
  refine ⟨?_, ?_, ?_, ?_, 1, one_pos, by simp [norm_tens]⟩ <;> refine fun _ _ _ => ext_basis fun n => ?_ <;>
    simp only [basis_tens, inner_add_right, inner_smul_right] <;> ring

theorem exists_op (ι κ) : ∃ O : Fock (ι ⊕ κ) →L[ℝ] Fock κ →L[ℝ] Fock ι, ∀ K x y, ⟪x, O K y⟫ = ⟪tens x y, K⟫ := by
  have this (K : Fock (ι ⊕ κ)) (y) : ∃ v, ∀ x, ⟪x, v⟫ = ⟪tens x y, K⟫ :=
    ⟨_, (adjoint_inner_right ((tens_bilin (ι := ι)).toContinuousLinearMap.flip y) · K)⟩
  choose f h using this
  --> f : Fock (ι ⊕ κ) → Fock κ → Fock ι
  --> h : ∀ (K : Fock (ι ⊕ κ)) (y : Fock κ) (x : Fock ι), ⟪x, f K y⟫ = ⟪x.tens y, K⟫
  refine ⟨IsBoundedBilinearMap.toContinuousLinearMap (f := fun p : _ × _ => f p.1 p.2) ⟨?_, ?_, ?_, ?_, 1, one_pos, fun K y => ?_⟩, fun _ _ _ => h ..⟩
  --> ⊢ ∀ (x₁ x₂ : Fock (ι ⊕ κ)) (y : Fock κ), f (x₁ + x₂, y).1 (x₁ + x₂, y).2 = f (x₁, y).1 (x₁, y).2 + f (x₂, y).1 (x₂, y).2
  iterate 4 exact fun _ _ _ => ext_basis fun n => by simp only [h, inner_add_right, inner_smul_right, inner_add_left, real_inner_smul_left,
    show ∀ x y z, tens x (y + z) = tens x y + tens x z from tens_bilin.add_right, show ∀ (c : ℝ) x y, tens x (c • y) = c • tens x y from tens_bilin.smul_right]
  --> K : Fock (ι ⊕ κ);  y : Fock κ  ⊢ ‖f (K, y).1 (K, y).2‖ ≤ 1 * ‖K‖ * ‖y‖
  have := real_inner_le_norm (tens (f K y) y) K
  --> this : ⟪(f K y).tens y, K⟫ ≤ ‖(f K y).tens y‖ * ‖K‖
  rw [← h, real_inner_self_eq_norm_sq, norm_tens] at this
  --> this : ‖f K y‖ ^ 2 ≤ ‖f K y‖ * ‖y‖ * ‖K‖
  nlinarith only [this, mul_nonneg (norm_nonneg K) (norm_nonneg y)]

/-- The operator with kernel `K`. -/
def op : Fock (ι ⊕ κ) →L[ℝ] Fock κ →L[ℝ] Fock ι := (exists_op ι κ).choose

theorem inner_op (K : Fock (ι ⊕ κ)) (x y) : ⟪x, op K y⟫ = ⟪tens x y, K⟫ := (exists_op ι κ).choose_spec K x y

theorem norm_op (K : Fock (ι ⊕ κ)) : ‖op K‖ ≤ ‖K‖ :=
  ContinuousLinearMap.opNorm_le_of_re_inner_le (norm_nonneg _) fun y x h k => by
    --> ⊢ RCLike.re ⟪(op K) y, x⟫ ≤ ‖K‖
    rw [real_inner_comm, inner_op]; /-> ⊢ RCLike.re ⟪x.tens y, K⟫ ≤ ‖K‖ -/ simpa [norm_tens, h, k] using real_inner_le_norm (tens x y) K

def HS (X : Fock κ →L[ℝ] Fock ι) : Prop := Summable fun n => ‖X (basis n)‖ ^ 2

variable {X : Fock κ →L[ℝ] Fock ι}

theorem hs_iff : HS X ↔ Summable fun p : _ × _ => ⟪basis p.2, X (basis p.1)⟫ * ⟪basis p.2, X (basis p.1)⟫ := by
  rw [summable_prod_of_nonneg fun _ => mul_self_nonneg _]; /-> ⊢ HS X ↔ (∀ (x : κ → ℕ), Summable fun y => ⟪basis (x, y).2, X (basis (x, y).1)⟫ * ⟪basis (x, y).2, X (basis (x, y).1)⟫) ∧ Summable fun x => ∑' (y : ι → ℕ), ⟪basis (x, y).2, X (basis (x, y).1)⟫ * ⟪basis (x, y).2, X (basis (x, y).1)⟫ -/ simp [HS, (hasSum_basis ..).summable, (hasSum_basis ..).tsum_eq]

theorem HS.adj (h : HS X) : HS (adjoint X) :=
  hs_iff.2 ((hs_iff.1 h).prod_symm.congr fun _ => by rw [adjoint_inner_right, real_inner_comm]; /-> ⊢ ⟪X (basis x✝.swap.1), basis x✝.swap.2⟫ * ⟪X (basis x✝.swap.1), basis x✝.swap.2⟫ = ⟪X (basis x✝.2), basis x✝.1⟫ * ⟪X (basis x✝.2), basis x✝.1⟫ -/ rfl)

theorem HS.comp_left (h : HS X) (Y : Fock ι →L[ℝ] Fock μ) : HS (Y ∘L X) :=
  (h.mul_left (‖Y‖ ^ 2)).of_nonneg_of_le (fun _ => sq_nonneg _) fun n => by grw [← mul_pow, ← Y.le_opNorm]; /-> ⊢ ‖(Y ∘SL X) (basis n)‖ ^ 2 ≤ ‖Y (X (basis n))‖ ^ 2 -/ rfl

theorem HS.comp_right (h : HS X) (Y : Fock μ →L[ℝ] Fock κ) : HS (X ∘L Y) := by simpa using (h.adj.comp_left (adjoint Y)).adj

variable [Fintype ι] [Fintype κ]

theorem tens_basis (m : ι → ℕ) (n : κ → ℕ) : tens (basis m) (basis n) = basis (Sum.elim m n) :=
  ext_basis <| forall_elim fun a b => by simp [basis_tens, inner_basis, Sum.elim_eq_iff, ite_and, -mul_ite]

theorem coeff_tens (x : Fock ι) (y : Fock κ) (n) : (tens x y).coeff n = x.coeff (n ∘ .inl) * y.coeff (n ∘ .inr) := by
  simp only [coeff, basis_tens, div_mul_div_comm, fact, Fintype.prod_sum_type]; rw [sqrt_mul (by positivity)]; /-> ⊢ ⟪basis (n ∘ Sum.inl), x⟫ * ⟪basis (n ∘ Sum.inr), y⟫ / (√(∏ a₁, ↑(n (Sum.inl a₁)).factorial) * √(∏ a₂, ↑(n (Sum.inr a₂)).factorial)) = ⟪basis (n ∘ Sum.inl), x⟫ * ⟪basis (n ∘ Sum.inr), y⟫ / (√(∏ m, ↑((n ∘ Sum.inl) m).factorial) * √(∏ m, ↑((n ∘ Sum.inr) m).factorial)) -/ rfl

theorem tens_coh (z : ι → ℝ) (w : κ → ℝ) : tens (coh z) (coh w) = coh (Sum.elim z w) :=
  ext_coeff fun n => by simp [coeff_tens, coeff_coh, div_mul_div_comm, pw, fact]

theorem sym_tens (x : Fock ι) (y : Fock κ) (z w) : (tens x y).sym (Sum.elim z w) = x.sym z * y.sym w := by
  simp only [sym, ← tens_coh, inner_tens]

theorem sym_op (K : Fock (ι ⊕ κ)) (z w) : (op K (coh w)).sym z = K.sym (Sum.elim z w) := by simp only [sym, inner_op, tens_coh]

theorem sym_adjoint (X : Fock κ →L[ℝ] Fock ι) (z w) : (adjoint X (coh z)).sym w = (X (coh w)).sym z := by
  rw [sym, sym, adjoint_inner_right, real_inner_comm]

theorem hasSum_op (K K' : Fock (ι ⊕ κ)) : HasSum (fun n => ⟪op K (basis n), op K' (basis n)⟫) ⟪K, K'⟫ :=
  (((Equiv.prodComm ..).trans (Equiv.sumArrowEquivProdArrow ι κ ℕ).symm).hasSum_iff.2 (hasSum_basis K K')).prod_fiberwise
    fun n => (hasSum_basis ..).congr_fun fun m => by simp only [inner_op, tens_basis]; /-> ⊢ ((fun n => ⟪basis n, K⟫ * ⟪basis n, K'⟫) ∘ ⇑((Equiv.prodComm (κ → ℕ) (ι → ℕ)).trans (Equiv.sumArrowEquivProdArrow ι κ ℕ).symm)) (n, m) = ⟪basis (Sum.elim m n), K⟫ * ⟪basis (Sum.elim m n), K'⟫ -/ rfl

theorem hs_op (K : Fock (ι ⊕ κ)) : HS (op K) := by simpa [HS] using (hasSum_op K K).summable

theorem HS.eq_op (h : HS X) : ∃ K, op K = X := by
  obtain ⟨K, e⟩ := exists_basis (c := fun n => ⟪basis (n ∘ Sum.inl), X (basis (n ∘ .inr))⟫)
    (((Equiv.sumArrowEquivProdArrow ι κ ℕ).trans (.prodComm ..)).summable_iff.2 (hs_iff.1 h) :)
  --> K : Fock (ι ⊕ κ)
  --> e : ∀ (n : ι ⊕ κ → ℕ), ⟪basis n, K⟫ = ⟪basis (n ∘ Sum.inl), X (basis (n ∘ Sum.inr))⟫
  have k (n) : op K (basis n) = X (basis n) := ext_basis fun m => by simp [inner_op, tens_basis, e]
  exact ⟨K, ContinuousLinearMap.ext fun y => ((basis.hasSum_repr y).mapL (op K)).unique (by simpa [k] using (basis.hasSum_repr y).mapL X)⟩

def tr (X : Fock ι →L[ℝ] Fock ι) : ℝ := ∑' n, ⟪basis n, X (basis n)⟫

def HasTr (X : Fock ι →L[ℝ] Fock ι) (v : ℝ) : Prop := HasSum (fun n => ⟪basis n, X (basis n)⟫) v

theorem hasTr_op (K K' : Fock (ι ⊕ κ)) : HasTr (adjoint (op K) ∘L op K') ⟪K, K'⟫ := by
  simpa [HasTr, adjoint_inner_right] using hasSum_op K K'

end Cb.Fock
end
end

section -- Fock.Deg
/-! Coordinate projections, degrees, and norms of homogeneous polynomials. -/

noncomputable section
namespace Cb.Fock
open Real Finset Matrix RealInnerProductSpace

variable {ι κ β γ : Type}

theorem summable_ite {a : β → ℝ} (h : Summable a) (P : β → Prop) [DecidablePred P] : Summable fun j => if P j then a j else 0 :=
  (h.indicator {j | P j}).congr (by simp [Set.indicator])

theorem hasSum_group {a : β → ℝ} {d : β → γ} {p w : γ → ℝ} {v} [DecidableEq γ] (h : HasSum (fun j => w (d j) * a j) v)
    (hp : ∀ k, HasSum (fun j => if d j = k then a j else 0) (p k)) : HasSum (fun k => w k * p k) v :=
  (h.tsum_fiberwise d).congr_fun fun k => by
    --> ⊢ w k * p k = ∑' (b : ↑(d ⁻¹' {k})), w (d ↑b) * a ↑b
    rw [_root_.tsum_subtype _ fun j => w (d j) * a j, ← ((hp k).mul_left _).tsum_eq]; /-> ⊢ (∑' (b : β), w k * if d b = k then a b else 0) = ∑' (x : β), (d ⁻¹' {k}).indicator (fun j => w (d j) * a j) x -/ simp +contextual [Set.indicator]

theorem hasSum_mul {f : β → ℝ} {g : γ → ℝ} {a b} (hf : HasSum f a) (hg : HasSum g b) : HasSum (fun x : _ × _ => f x.1 * g x.2) (a * b) :=
  have s := summable_mul_of_summable_norm hf.summable.norm hg.summable.norm
  hf.mul hg s

section Cut
variable (P Q : (ι → ℕ) → Prop) (F G : Fock ι)

open Classical in
theorem exists_cut : ∃ X : Fock ι →L[ℝ] Fock ι, ∀ F, (∀ n, ⟪basis n, X F⟫ = if P n then ⟪basis n, F⟫ else 0) ∧ ‖X F‖ ≤ ‖F‖ := by
  choose f h using fun F => exists_basis (c := fun n => if P n then ⟪basis n, F⟫ else 0)
    (by simpa +contextual using summable_ite (hasSum_basis F F).summable P)
  --> f : Fock ι → Fock ι;  h : ∀ (F : Fock ι) (n : ι → ℕ), ⟪basis n, f F⟫ = if P n then ⟪basis n, F⟫ else 0
  have l (F) : ‖f F‖ ≤ ‖F‖ := by
    simp only [norm_eq_sqrt_real_inner]
    --> ⊢ √⟪f F, f F⟫ ≤ √⟪F, F⟫
    exact sqrt_le_sqrt (hasSum_le (fun n => by rw [h]; split <;> simp [mul_self_nonneg]) (hasSum_basis ..) (hasSum_basis ..))
  refine ⟨LinearMap.mkContinuous ⟨⟨f, ?_⟩, ?_⟩ 1 fun F => (l F).trans (one_mul _).ge, fun F => ⟨h F, l F⟩⟩ <;>
    exact fun _ _ => ext_basis fun n => by by_cases k : P n <;> simp [h, k, inner_add_right, inner_smul_right]

/-- Keeps the monomials that satisfy `P`. -/
def cut : Fock ι →L[ℝ] Fock ι := (exists_cut P).choose

theorem basis_cut (n) [Decidable (P n)] : ⟪basis n, cut P F⟫ = if P n then ⟪basis n, F⟫ else 0 :=
  (((exists_cut P).choose_spec F).1 n).trans (by congr)

theorem norm_cut : ‖cut P F‖ ≤ ‖F‖ := ((exists_cut P).choose_spec F).2

theorem inner_cut : ⟪cut P F, G⟫ = ⟪F, cut P G⟫ :=
  by classical exact (hasSum_basis ..).unique (by simpa [basis_cut] using hasSum_basis F (cut P G))

theorem cut_cut : cut P (cut Q F) = cut (fun n => P n ∧ Q n) F := by classical exact ext_basis (by simp [basis_cut, ite_and])

theorem cut_comm : cut P (cut Q F) = cut Q (cut P F) := by simp only [cut_cut, and_comm]

theorem cut_add_not : cut P F + cut (¬P ·) F = F := by classical exact ext_basis fun n => by by_cases h : P n <;> simp [basis_cut, inner_add_right, h]

theorem pythagoras : ‖cut P F‖ ^ 2 + ‖cut (¬P ·) F‖ ^ 2 = ‖F‖ ^ 2 := by
  simp only [← real_inner_self_eq_norm_sq, inner_cut, cut_cut, and_self, ← inner_add_right, cut_add_not]

variable {P Q}

theorem cut_all (h : ∀ n, P n) : cut P F = F := by classical exact ext_basis fun n => by rw [basis_cut, if_pos (h n)]

theorem cut_none (h : ∀ n, ¬P n) : cut P F = 0 := by classical exact ext_basis fun n => by rw [basis_cut, if_neg (h n), inner_zero_right]

theorem norm_cut_mono (h : ∀ n, P n → Q n) : ‖cut P F‖ ≤ ‖cut Q F‖ := by
  simpa only [cut_cut, and_iff_left_of_imp (h _)] using norm_cut P (cut Q F)

end Cut

variable [Fintype ι] [Fintype κ] {F G : Fock ι} {i j k : ℕ} {f g : (ι → ℝ) → ℝ} {a b : ℝ}

theorem coeff_cut (P) (F : Fock ι) (n) [Decidable (P n)] : (cut P F).coeff n = if P n then F.coeff n else 0 := by
  simp [coeff, basis_cut, ite_div]

def deg (n : ι → ℕ) : ℕ := ∑ i, n i

theorem deg_add (m n : ι → ℕ) : deg (m + n) = deg m + deg n := sum_add_distrib

theorem pw_scale (r : ℝ) (z : ι → ℝ) (n) : pw (r • z) n = r ^ deg n * pw z n := pw_smul ..

abbrev hom (k : ℕ) : Fock ι →L[ℝ] Fock ι := cut (deg · = k)

theorem hasSum_degrees {a : β → ℝ} {d : β → ℕ} {f : ℝ → ℝ} (h : ∀ r, HasSum (fun j => r ^ d j * a j) (f r)) :
    ∃ p : ℕ → ℝ, ∀ r, HasSum (fun k => r ^ k * p k) (f r) :=
  ⟨_, fun r => hasSum_group (h r) fun _ => (summable_ite (by simpa using (h 1).summable) _).hasSum⟩

theorem HasTay.ray {c} (h : HasTay f c) (z) (r : ℝ) : HasSum (fun n => r ^ deg n * (c n * pw z n)) (f (r • z)) := by
  simpa only [pw_scale, mul_left_comm] using h (r • z)

/-- Degrees can be read off from any expansion along a ray. -/
theorem sym_cut {a : β → ℝ} {d : β → ℕ} {z} (h : ∀ r : ℝ, HasSum (fun j => r ^ d j * a j) (F.sym (r • z))) (P : ℕ → Prop) [DecidablePred P] :
    HasSum (fun j => if P (d j) then a j else 0) ((cut (P <| deg ·) F).sym z) := by
  obtain ⟨p, k⟩ := hasSum_degrees h
  --> p : ℕ → ℝ;  k : ∀ (r : ℝ), HasSum (fun k => r ^ k * p k) (F.sym (r • z))
  have H {β : Type} {a : β → ℝ} {d : β → ℕ} (h : ∀ r : ℝ, HasSum (fun j => r ^ d j * a j) (F.sym (r • z))) :
      HasSum (fun j => if P (d j) then a j else 0) (∑' k, (if P k then 1 else 0) * p k) := by
    obtain ⟨v, s⟩ := summable_ite (a := a) (by simpa using (h 1).summable) (P <| d ·)
    --> v : ℝ;  s : HasSum (fun j => if P (d j) then a j else 0) v
    rwa [(hasSum_group (v := v) (by simpa) (hasSum_fiber h k)).tsum_eq]
  rw [(hasTay _ z).unique ((H (F.hasTay.ray z)).congr_fun (by simp [coeff_cut]))]
  --> ⊢ HasSum (fun j => if P (d j) then a j else 0) (∑' (k : ℕ), (if P k then 1 else 0) * p k)
  exact H h

theorem hasSum_hom (F : Fock ι) (z) (r : ℝ) : HasSum (fun k => r ^ k * (hom k F).sym z) (F.sym (r • z)) :=
  hasSum_group (F.hasTay.ray z r) fun k => sym_cut (F.hasTay.ray z) (· = k)

theorem sym_hom {p : ℕ → ℝ} {z} (h : ∀ r : ℝ, HasSum (fun k => r ^ k * p k) (F.sym (r • z))) (k) : (hom k F).sym z = p k := by
  simpa using (sym_cut h (· = k)).tsum_eq.symm

theorem hasSum_inner_hom (F G : Fock ι) : HasSum (fun k => ⟪hom k F, hom k G⟫) ⟪F, G⟫ := by
  simpa using hasSum_group (w := 1) (d := deg) ((hasSum_basis F G).mul_left 1) fun k =>
    (hasSum_basis (hom k F) (hom k G)).congr_fun (by simp +contextual [basis_cut])

theorem hom_cut (P : ℕ → Prop) [Decidable (P k)] (F : Fock ι) : hom k (cut (P <| deg ·) F) = if P k then hom k F else 0 :=
  by classical exact ext_basis fun n => by split <;> simp +contextual [basis_cut, *]

theorem hasSum_norm_hom (F : Fock ι) (P : ℕ → Prop) [DecidablePred P] : HasSum (fun k => if P k then ‖hom k F‖ ^ 2 else 0) (‖cut (P <| deg ·) F‖ ^ 2) := by
  simpa [hom_cut, apply_ite norm] using hasSum_inner_hom (cut (P <| deg ·) F) (cut (P <| deg ·) F)

theorem sym_cut_congr {G : Fock κ} {z w} (h : ∀ r : ℝ, F.sym (r • z) = G.sym (r • w)) (P : ℕ → Prop) :
    (cut (P <| deg ·) F).sym z = (cut (P <| deg ·) G).sym w :=
  by classical exact (sym_cut (F.hasTay.ray z) P).unique (sym_cut (fun r => h r ▸ F.hasTay.ray z r) P)

theorem Short.cut {A : Matrix κ ι ℝ} (h : Short A) (P : ℕ → Prop) (F) : cut (P <| deg ·) (lift A F) = lift A (cut (P <| deg ·) F) :=
  ext fun z => (sym_cut_congr (by simp [h.sym, mulVec_smul]) P).trans (h.sym ..).symm

theorem Short.transpose {A : Matrix κ ι ℝ} (h : Short A) : Short Aᵀ := fun x => by
  --> ⊢ Aᵀ *ᵥ x ⬝ᵥ Aᵀ *ᵥ x ≤ x ⬝ᵥ x
  have a : 0 ≤ (x - A *ᵥ Aᵀ *ᵥ x) ⬝ᵥ (x - A *ᵥ Aᵀ *ᵥ x) := sum_nonneg fun _ _ => mul_self_nonneg _
  have b := h (Aᵀ *ᵥ x)
  --> b : A *ᵥ Aᵀ *ᵥ x ⬝ᵥ A *ᵥ Aᵀ *ᵥ x ≤ Aᵀ *ᵥ x ⬝ᵥ Aᵀ *ᵥ x
  dots [] at a b ⊢; /-> a : 0 ≤ x ⬝ᵥ x - x ⬝ᵥ A *ᵥ Aᵀ *ᵥ x - (x ⬝ᵥ A *ᵥ Aᵀ *ᵥ x - x ⬝ᵥ A *ᵥ Aᵀ *ᵥ A *ᵥ Aᵀ *ᵥ x);  b : x ⬝ᵥ A *ᵥ Aᵀ *ᵥ A *ᵥ Aᵀ *ᵥ x ≤ x ⬝ᵥ A *ᵥ Aᵀ *ᵥ x  ⊢ x ⬝ᵥ A *ᵥ Aᵀ *ᵥ x ≤ x ⬝ᵥ x -/ linarith

def Hom (k : ℕ) (f : (ι → ℝ) → ℝ) : Prop := ∀ (r : ℝ) z, f (r • z) = r ^ k * f z

theorem Hom.mul (h : Hom i f) (k : Hom j g) : Hom (i + j) fun z => f z * g z := fun r z => by simp only [h r, k r]; /-> ⊢ r ^ i * f z * (r ^ j * g z) = r ^ (i + j) * (f z * g z) -/ ring

theorem isHom (F : Fock ι) (k) : Hom k (hom k F).sym := fun r z =>
  sym_hom (p := fun k => r ^ k * (hom k F).sym z) (fun s => by simpa only [mul_pow, mul_assoc, smul_smul] using hasSum_hom F z (s * r)) k

theorem Hom.eq (h : Hom k F.sym) (j) : hom j F = if j = k then F else 0 := ext fun z =>
  sym_hom (p := fun j => (if j = k then F else 0).sym z) (fun r => (hasSum_ite_eq k _).congr_fun fun j => by rw [h]; split <;> simp [sym, *]) j

/-- `f` is the symbol of a vector of norm at most `a`. -/
def Bdd (f : (ι → ℝ) → ℝ) (a : ℝ) : Prop := ∃ F : Fock ι, ‖F‖ ≤ a ∧ ∀ z, F.sym z = f z

theorem bdd (F : Fock ι) : Bdd F.sym ‖F‖ := ⟨F, le_rfl, fun _ => rfl⟩

namespace Bdd

theorem nonneg (h : Bdd f a) : 0 ≤ a := (norm_nonneg _).trans h.choose_spec.1

theorem norm_le (h : Bdd f a) (e : ∀ z, F.sym z = f z) : ‖F‖ ≤ a := by obtain ⟨G, l, k⟩ := h; /-> G : Fock ι;  l : ‖G‖ ≤ a;  k : ∀ (z : ι → ℝ), G.sym z = f z -/ rwa [ext fun z => (e z).trans (k z).symm]

theorem congr (h : Bdd f a) (e : ∀ z, f z = g z) : Bdd g a := funext e ▸ h

theorem mono (h : Bdd f a) (l : a ≤ b) : Bdd f b := h.imp fun _ h => ⟨h.1.trans l, h.2⟩

theorem zero : Bdd (fun _ : ι → ℝ => 0) 0 := ⟨0, by simp [sym]⟩

theorem add : Bdd f a → Bdd g b → Bdd (fun z => f z + g z) (a + b)
  | ⟨F, l, e⟩, ⟨G, m, k⟩ => ⟨F + G, norm_add_le_of_le l m, by simp [← e, ← k, sym, inner_add_right]⟩

theorem const_mul (c : ℝ) : Bdd f a → Bdd (c * f ·) (|c| * a)
  | ⟨F, l, e⟩ => ⟨c • F, by grw [norm_smul, l, norm_eq_abs], by simp [← e, sym, inner_smul_right]⟩

theorem sum {f : β → (ι → ℝ) → ℝ} {a : β → ℝ} {s : Finset β} (h : ∀ j ∈ s, Bdd (f j) (a j)) : Bdd (∑ j ∈ s, f j ·) (∑ j ∈ s, a j) := by
  choose! F l e using h
  --> F : β → Fock ι;  l : ∀ j ∈ s, ‖F j‖ ≤ a j;  e : ∀ j ∈ s, ∀ (z : ι → ℝ), (F j).sym z = f j z
  exact ⟨_, norm_sum_le_of_le _ l, fun z => (inner_sum ..).trans (sum_congr rfl (e · · z))⟩

theorem series {f : β → (ι → ℝ) → ℝ} {a : β → ℝ} (h : ∀ j, Bdd (f j) (a j)) (s : HasSum a b) (t : ∀ z, HasSum (f · z) (g z)) : Bdd g b := by
  choose F l e using h
  --> F : β → Fock ι;  l : ∀ (j : β), ‖F j‖ ≤ a j;  e : ∀ (j : β) (z : ι → ℝ), (F j).sym z = f j z
  exact ⟨_, tsum_of_norm_bounded s l, fun z => ((s.summable.of_norm_bounded l).hasSum.mapL (innerSL ℝ (coh z))).unique ((t z).congr_fun (e · z))⟩

theorem comp {A : Matrix ι κ ℝ} (s : Short A) : Bdd f a → Bdd (f <| A *ᵥ ·) a
  | ⟨F, l, e⟩ => ⟨lift Aᵀ F, by grw [ContinuousLinearMap.le_opNorm, s.transpose.spec.2, l, one_mul], fun z => (s.transpose.sym ..).trans (e _)⟩

theorem subst {A : Matrix ι κ ℝ} (h : Bdd f a) (e : Hom k f) (p : 0 < b) (s : ∀ x, A *ᵥ x ⬝ᵥ A *ᵥ x ≤ b ^ 2 * x ⬝ᵥ x) : Bdd (f <| A *ᵥ ·) (b ^ k * a) := by
  simpa [smul_mulVec, e _, p.ne', abs_of_pos p] using (h.comp (A := b⁻¹ • A) fun x => by
    --> x : κ → ℝ  ⊢ (b⁻¹ • A) *ᵥ x ⬝ᵥ (b⁻¹ • A) *ᵥ x ≤ x ⬝ᵥ x
    have := s x
    --> this : A *ᵥ x ⬝ᵥ A *ᵥ x ≤ b ^ 2 * x ⬝ᵥ x
    dots [] at this ⊢; field_simp; exact this).const_mul (b ^ k)

theorem hom {G : Fock κ} {A : Matrix ι κ ℝ} (s : Short A) (h : ∀ z, G.sym z = F.sym (A *ᵥ z)) (P : ℕ → Prop) : ‖cut (P <| deg ·) G‖ ≤ ‖cut (P <| deg ·) F‖ :=
  ((bdd _).comp s).norm_le fun _ => sym_cut_congr (by simp [h, mulVec_smul]) P

end Bdd

/-! ## Sums over the monomials of one degree. Polynomials are given by their derivatives at 0. -/

variable [DecidableEq ι] {c d : (ι → ℕ) → ℝ}

def mons (k : ℕ) : Finset (ι → ℕ) := piAntidiag univ k

theorem mem_mons {n : ι → ℕ} : n ∈ mons k ↔ deg n = k := by simp [mons, deg]

def avg (k : ℕ) (c : (ι → ℕ) → ℝ) : ℝ := ∑ n ∈ mons k, c n / fact n

def nrm (k : ℕ) (c : (ι → ℕ) → ℝ) : ℝ := √(avg k (c · ^ 2))

def poly (k : ℕ) (c : (ι → ℕ) → ℝ) (z : ι → ℝ) : ℝ := avg k fun n => c n * pw z n

def der (F : Fock ι) (n : ι → ℕ) : ℝ := fact n * F.coeff n

def HasDer (f : (ι → ℝ) → ℝ) (c : (ι → ℕ) → ℝ) : Prop := HasTay f fun n => c n / fact n

theorem HasTay.der (h : HasTay f c) : HasDer f fun n => fact n * c n := by simpa [HasDer, (fact_pos _).ne']

theorem hasDer (F : Fock ι) : HasDer F.sym F.der := F.hasTay.der

theorem HasDer.unique (h : HasDer f c) (k : HasDer f d) : c = d := by simpa [funext_iff, (fact_pos _).ne'] using HasTay.unique h k

theorem hasSum_avg (k) (c : (ι → ℕ) → ℝ) : HasSum (fun n => if deg n = k then c n / fact n else 0) (avg k c) := by
  simpa +contextual only [avg, ← mem_mons, if_true] using hasSum_sum_of_ne_finset_zero (f := fun n => if n ∈ mons k then c n / fact n else 0) fun _ h => if_neg h

theorem avg_congr (h : ∀ n, deg n = k → c n = d n) : avg k c = avg k d := sum_congr rfl fun n m => by rw [h n (mem_mons.1 m)]

@[gcongr] theorem avg_le (h : ∀ n, c n ≤ d n) : avg k c ≤ avg k d := sum_le_sum fun n _ => div_le_div_of_nonneg_right (h n) (fact_pos n).le

theorem avg_nil : avg k (fun _ : ι → ℕ => 0) = 0 := by simp [avg]

theorem avg_add : avg k (fun n => c n + d n) = avg k c + avg k d := by simp only [avg, add_div, sum_add_distrib]

theorem avg_sub : avg k (fun n => c n - d n) = avg k c - avg k d := by simp only [avg, sub_div, sum_sub_distrib]

theorem avg_mul : avg k (c · * a) = avg k c * a := by simp only [avg, Finset.sum_mul, div_mul_eq_mul_div]

theorem mul_avg : avg k (a * c ·) = a * avg k c := by simp only [mul_comm a, avg_mul]

theorem avg_sum {s : Finset β} {c : β → (ι → ℕ) → ℝ} : avg k (∑ j ∈ s, c j ·) = ∑ j ∈ s, avg k (c j) := by simp only [avg, sum_div]; /-> ⊢ ∑ x ∈ mons k, ∑ i ∈ s, c i x / fact x = ∑ j ∈ s, ∑ n ∈ mons k, c j n / fact n -/ exact sum_comm

theorem avg_zero (c : (ι → ℕ) → ℝ) : avg 0 c = c 0 := by simp [avg, mons, fact]

theorem deg_unit (i : ι) : deg (unit i) = 1 := by simp [deg]

theorem avg_succ (k) (c : (ι → ℕ) → ℝ) : avg (k + 1) c = (∑ i, avg k fun n => c (unit i + n)) / (k + 1) := by
  have this (i) : avg k (fun n => c (unit i + n)) = avg (k + 1) fun n => c n * n i := by
    refine sum_of_injOn (unit i + ·) (add_right_injective _).injOn (by simp +contextual [Set.MapsTo, mem_mons, deg_add, deg_unit, add_comm]) (fun n h l => ?_) fun n _ => ?_
    --> n : ι → ℕ;  h : n ∈ mons (k + 1);  l : n ∉ (fun x => unit i + x) '' ↑(mons k)
    --> ⊢ (fun n => c n * ↑(n i)) n / fact n = 0
    · suffices n i = 0 by simp [this]
      by_contra z
      --> z : ¬n i = 0  ⊢ False
      obtain ⟨n, rfl⟩ := exists_add_of_le (a := unit i) (b := n) (update_le_iff.2 ⟨by omega, by simp⟩)
      --> h : unit i + n ∈ mons (k + 1);  l : unit i + n ∉ (fun x => unit i + x) '' ↑(mons k)
      --> z : ¬(unit i + n) i = 0
      simp [mem_mons, deg_add, deg_unit] at h l; /-> h : 1 + deg n = k + 1;  l : ¬deg n = k -/ omega
    --> n : ι → ℕ;  x✝ : n ∈ mons k
    --> ⊢ (fun n => c (unit i + n)) n / fact n = (fun n => c n * ↑(n i)) (unit i + n) / fact (unit i + n)
    · simp [fact, Fintype.prod_eq_mul_prod_subtype_ne _ i, coe_ne, add_comm 1, Nat.factorial_succ]; /-> ⊢ c (unit i + n) / (↑(n i).factorial * ∏ x, ↑(n ↑x).factorial) = c (unit i + n) * (↑(n i) + 1) / ((↑(n i) + 1) * ↑(n i).factorial * ∏ x, ↑(n ↑x).factorial) -/ field_simp
  simp +contextual only [this, ← avg_sum, ← Finset.mul_sum, ← Nat.cast_sum]
  --> ⊢ avg (k + 1) c = (avg (k + 1) fun x => c x * ↑(∑ x_1, x x_1)) / (↑k + 1)
  rw [eq_div_iff (by positivity), ← avg_mul]
  --> ⊢ (avg (k + 1) fun x => c x * (↑k + 1)) = avg (k + 1) fun x => c x * ↑(∑ x_1, x x_1)
  exact avg_congr fun n h => congrArg _ (mod_cast h.symm)

theorem avg_avg (i j) (c : (ι → ℕ) → ℝ) : avg i (fun m => avg j fun n => c (m + n)) = (i + j).choose i * avg (i + j) c := by
  induction i generalizing c with
  --> ⊢ (avg 0 fun m => avg j fun n => c (m + n)) = ↑((0 + j).choose 0) * avg (0 + j) c
  | zero => simp [avg_zero]
  | succ i ih =>
    --> ih : ∀ (c : (ι → ℕ) → ℝ), (avg i fun m => avg j fun n => c (m + n)) = ↑((i + j).choose i) * avg (i + j) c
    --> ⊢ (avg (i + 1) fun m => avg j fun n => c (m + n)) = ↑((i + 1 + j).choose (i + 1)) * avg (i + 1 + j) c
    have := congrArg (Nat.cast (R := ℝ)) (Nat.add_one_mul_choose_eq (i + j) i)
    --> this : ↑((i + j + 1) * (i + j).choose i) = ↑((i + j + 1).choose (i + 1) * (i + 1))
    simp only [add_right_comm i 1, avg_succ, add_assoc (unit _), fun l => ih (c <| unit l + ·), ← Finset.mul_sum]
    --> ⊢ (↑((i + j).choose i) * ∑ i_1, avg (i + j) fun x => c (unit i_1 + x)) / (↑i + 1) = ↑((i + j + 1).choose (i + 1)) * ((∑ i_1, avg (i + j) fun n => c (unit i_1 + n)) / (↑(i + j) + 1))
    push_cast at this ⊢; field_simp; /-> this : (↑i + ↑j + 1) * ↑((i + j).choose i) = ↑((i + j + 1).choose (i + 1)) * (↑i + 1)  ⊢ … * (↑i + ↑j + 1) = (∑ i_1, avg (i + j) fun x => c (unit i_1 + x)) * (↑i + 1) * ↑((i + j + 1).choose (i + 1)) -/ linear_combination (∑ l, avg (i + j) (c <| unit l + ·)) * this

theorem nrm_nonneg : 0 ≤ nrm k c := sqrt_nonneg _

theorem nrm_sq : nrm k c ^ 2 = avg k (c · ^ 2) := sq_sqrt (avg_nil.ge.trans (avg_le fun _ => sq_nonneg _))

theorem nrm_mono (h : ∀ n, |c n| ≤ d n) : nrm k c ≤ nrm k d := sqrt_le_sqrt (avg_le fun n => by grw [← h, sq_abs])

theorem nrm_mul (h : 0 ≤ a) : nrm k (a * c ·) = a * nrm k c := by simp only [nrm, mul_pow, mul_avg, sqrt_mul (sq_nonneg a), sqrt_sq h]

theorem abs_avg_le : |avg k fun n => c n * d n| ≤ nrm k c * nrm k d := by
  refine abs_le_of_sq_le_sq ?_ (mul_nonneg nrm_nonneg nrm_nonneg)
  --> ⊢ (avg k fun n => c n * d n) ^ 2 ≤ (nrm k c * nrm k d) ^ 2
  rw [mul_pow, nrm_sq, nrm_sq]
  --> ⊢ (avg k fun n => c n * d n) ^ 2 ≤ (avg k fun x => c x ^ 2) * avg k fun x => d x ^ 2
  refine sum_sq_le_sum_mul_sum_of_sq_le_mul _ ?_ ?_ fun _ _ => le_of_eq (by ring) <;> exact fun n _ => div_nonneg (sq_nonneg _) (fact_pos n).le

theorem nrm_add : nrm k (fun n => c n + d n) ≤ nrm k c + nrm k d := by
  refine sqrt_le_iff.2 ⟨add_nonneg nrm_nonneg nrm_nonneg, ?_⟩
  --> ⊢ (avg k fun x => (fun n => c n + d n) x ^ 2) ≤ (nrm k c + nrm k d) ^ 2
  simp only [add_sq, avg_add, mul_assoc, mul_avg, nrm_sq]; /-> ⊢ (((avg k fun n => c n ^ 2) + 2 * avg k fun x => c x * d x) + avg k fun n => d n ^ 2) ≤ (avg k fun x => c x ^ 2) + 2 * (nrm k c * nrm k d) + avg k fun x => d x ^ 2 -/ grw [← abs_avg_le, ← le_abs_self]

theorem nrm_nrm (i j) (c : (ι → ℕ) → ℝ) : nrm i (fun m => nrm j fun n => c (m + n)) = √((i + j).choose i) * nrm (i + j) c := by
  rw [nrm]; simp only [nrm_sq, avg_avg i j (c · ^ 2)]; /-> ⊢ √(↑((i + j).choose i) * avg (i + j) fun x => c x ^ 2) = √↑((i + j).choose i) * nrm (i + j) c -/ exact sqrt_mul (by positivity) _

theorem norm_hom (F : Fock ι) (k) : ‖hom k F‖ = nrm k F.der := by
  rw [norm_eq_sqrt_real_inner]
  --> ⊢ √⟪(hom k) F, (hom k) F⟫ = nrm k F.der
  refine congrArg _ ((hasSum_inner ..).unique ((hasSum_avg ..).congr_fun fun n => ?_))
  --> n : ι → ℕ
  --> ⊢ fact n * (((hom k) F).coeff n * ((hom k) F).coeff n) = if deg n = k then F.der n ^ 2 / fact n else 0
  rw [coeff_cut, der]; /-> ⊢ fact n * ((if deg n = k then F.coeff n else 0) * if deg n = k then F.coeff n else 0) = if deg n = k then (fact n * F.coeff n) ^ 2 / fact n else 0 -/ split <;> simp [field]

theorem HasDer.ray (h : HasDer f c) (z) (r : ℝ) : HasSum (fun k => r ^ k * poly k c z) (f (r • z)) :=
  hasSum_group (HasTay.ray h z r) fun k => by simpa only [div_mul_eq_mul_div, poly] using hasSum_avg k fun n => c n * pw z n

theorem hom_eq_poly (F : Fock ι) (k z) : (hom k F).sym z = poly k F.der z := sym_hom (F.hasDer.ray z) k

theorem hom_poly (k) (c : (ι → ℕ) → ℝ) : Hom k (poly k c) := fun r z => .trans (avg_congr fun n h => by rw [pw_scale, h, mul_left_comm]) mul_avg

theorem bdd_poly₂ (i j) (E : (ι → ℕ) → (ι → ℕ) → ℝ) : Bdd (fun z => poly i (fun m => poly j (E m) z) z) (√((i + j).choose i) * nrm i fun m => nrm j (E m)) := by
  obtain ⟨H, h⟩ : ∃ H : Fock ι, ∀ F, ⟪F, H⟫ = avg i fun m => avg j fun n => E m n * F.der (m + n) := by
    refine ⟨∑ m ∈ mons i, ∑ n ∈ mons j, (E m n * √(fact (m + n)) / fact n / fact m) • basis (m + n), fun F => ?_⟩
    --> F : Fock ι
    --> ⊢ ⟪F, ∑ m ∈ mons i, ∑ n ∈ mons j, (E m n * √(fact (m + n)) / fact n / fact m) • basis (m + n)⟫ = …
    simp only [inner_sum, inner_smul_right, real_inner_comm (basis _) F, basis_inner, avg, sum_div, der]
    --> ⊢ ∑ x ∈ mons i, ∑ x_1 ∈ mons j, E x x_1 * √(fact (x + x_1)) / fact x_1 / fact x * (√(fact (x + x_1)) * F.coeff (x + x_1)) = ∑ n ∈ mons i, ∑ i ∈ mons j, E n i * (fact (n + i) * F.coeff (n + i)) / fact i / fact n
    congr! 2 with m _ n; nth_rw 3 [← sq_fact (m + n)]; /-> m : ι → ℕ;  a✝¹ : m ∈ mons i;  n : ι → ℕ;  a✝ : n ∈ mons j  ⊢ E m n * √(fact (m + n)) / fact n / fact m * (√(fact (m + n)) * F.coeff (m + n)) = E m n * (√(fact (m + n)) * √(fact (m + n)) * F.coeff (m + n)) / fact n / fact m -/ ring
  refine ⟨H, ?_, fun z => (h _).trans (avg_congr fun m _ => .trans (avg_congr fun n _ => ?_) avg_mul)⟩
  --> ⊢ ‖H‖ ≤ √↑((i + j).choose i) * nrm i fun m => nrm j (E m)
  · suffices ‖H‖ ^ 2 ≤ nrm i (fun m => nrm j (E m)) * (√((i + j).choose i) * ‖H‖) by
      --> this : ‖H‖ ^ 2 ≤ (nrm i fun m => nrm j (E m)) * (√↑((i + j).choose i) * ‖H‖)
      nlinarith only [this, mul_nonneg (sqrt_nonneg ((i + j).choose i)) (nrm_nonneg (k := i) (c := fun m => nrm j (E m)))]
    grw [← real_inner_self_eq_norm_sq, h, ← norm_cut (deg · = i + j), norm_hom, ← nrm_nrm, ← abs_avg_le, ← le_abs_self]
    --> ⊢ (avg i fun m => avg j fun n => E m n * H.der (m + n)) ≤ avg i fun n => nrm j (E n) * nrm j fun n_1 => H.der (n + n_1)
    exacts [avg_le fun _ => le_of_abs_le abs_avg_le, nrm_nonneg]
  --> z : ι → ℝ;  m : ι → ℕ;  x✝¹ : deg m = i;  n : ι → ℕ;  x✝ : deg n = j
  --> ⊢ E m n * (coh z).der (m + n) = E m n * pw z n * pw z m
  · rw [der, coeff_coh, mul_div_cancel₀ _ (fact_pos _).ne', pw_add]; /-> ⊢ E m n * (pw z m * pw z n) = E m n * pw z n * pw z m -/ ring

theorem bdd_poly (k) (c : (ι → ℕ) → ℝ) : Bdd (poly k c) (nrm k c) := by
  simpa [poly.eq_1 0, nrm.eq_1 0, avg_zero, pw, nrm_nonneg] using bdd_poly₂ 0 k fun _ => c

protected theorem Bdd.poly (h : Bdd f a) (p : Hom i f) : ∃ c, nrm i c ≤ a ∧ f = poly i c := by
  obtain ⟨F, l, e⟩ := h
  --> F : Fock ι;  l : ‖F‖ ≤ a;  e : ∀ (z : ι → ℝ), F.sym z = f z
  obtain rfl : F.sym = f := funext e
  --> ⊢ ∃ c, nrm i c ≤ a ∧ F.sym = poly i c
  exact ⟨F.der, by grw [← norm_hom, norm_cut, l], funext fun z => by rw [← hom_eq_poly, p.eq, if_pos rfl]⟩

theorem Bdd.mul (hf : Bdd f a) (hg : Bdd g b) (p : Hom i f) (q : Hom j g) : Bdd (fun z => f z * g z) (√((i + j).choose i) * (a * b)) := by
  obtain ⟨⟨c, l, rfl⟩, d, m, rfl⟩ := hf.poly p, hg.poly q
  --> c : (ι → ℕ) → ℝ;  l : nrm i c ≤ a;  hf : Bdd (poly i c) a;  p : Hom i (poly i c);  d : (ι → ℕ) → ℝ
  --> m : nrm j d ≤ b;  hg : Bdd (poly j d) b;  q : Hom j (poly j d)
  --> ⊢ Bdd (fun z => poly i c z * poly j d z) (√↑((i + j).choose i) * (a * b))
  refine ((bdd_poly₂ i j (c · * d ·)).congr fun z => ?_).mono ?_
  --> z : ι → ℝ  ⊢ poly i (fun m => poly j (fun x2 => c m * d x2) z) z = poly i c z * poly j d z
  · simp only [poly, mul_assoc, mul_avg]; /-> ⊢ (avg i fun n => c n * ((avg j fun x => d x * pw z x) * pw z n)) = (avg i fun n => c n * pw z n) * avg j fun n => d n * pw z n -/ simp only [mul_comm (avg j _), ← mul_assoc, avg_mul]
  --> ⊢ (√↑((i + j).choose i) * nrm i fun m => nrm j fun x2 => c m * d x2) ≤ √↑((i + j).choose i) * (a * b)
  · grw [nrm_mono (d := (b * |c ·|)) fun n => ?_, nrm_mul hg.nonneg, mul_comm a, ← l]
    --> ⊢ √↑((i + j).choose i) * (b * nrm i fun x => |c x|) ≤ √↑((i + j).choose i) * (b * nrm i c)
    · simp [nrm]
    --> ⊢ 0 ≤ b
    · exact hg.nonneg
    --> n : ι → ℕ  ⊢ |nrm j fun x2 => c n * d x2| ≤ b * |c n|
    grw [abs_of_nonneg nrm_nonneg, ← m, mul_comm, ← nrm_mul (abs_nonneg _)]; /-> ⊢ (nrm j fun x2 => c n * d x2) ≤ nrm j fun x => |c n| * d x -/ simp [nrm, mul_pow]

end Cb.Fock
end
end

section -- Lay.Mono
/-! Monomials as codes. -/

set_option maxHeartbeats 200000
noncomputable section
namespace Cb.Lay
open Finset Numerics Cb.Fock

abbrev Mono (e : ℕ) := Fin (layN e) → ℕ

variable {e k x r s b c : ℕ} {m n : Mono e}

def sub (m : Mono e) (s v : ℕ) : ℕ := if h : layOff e s + v < layN e then m ⟨_, h⟩ else 0

def sdeg (m : Mono e) (s : ℕ) : ℕ := ∑ i : Fin _, if laySec e i = s then m i else 0

def enc (m : Mono e) : ℕ := lyPack fun s => lyMake (layDim e s) (sub m s)

/-- The xor of the sectors. -/
def cls (m : Mono e) : ℕ := (sdeg m 1 + sdeg m 3) % 2 + 2 * ((sdeg m 2 + sdeg m 3) % 2)

theorem cls_lt_four (m : Mono e) : cls m < 4 := by rw [cls]; /-> ⊢ (sdeg m 1 + sdeg m 3) % 2 + 2 * ((sdeg m 2 + sdeg m 3) % 2) < 4 -/ omega

theorem sdeg_add (s) : sdeg (m + n) s = sdeg m s + sdeg n s := by simp [sdeg, ← sum_add_distrib, ite_add_ite]

theorem cls_add : cls (m + n) = (cls m + cls n) % 2 + 2 * ((cls m / 2 + cls n / 2) % 2) := by simp only [cls, sdeg_add]; /-> ⊢ (sdeg m 1 + sdeg n 1 + (sdeg m 3 + sdeg n 3)) % 2 + 2 * ((sdeg m 2 + sdeg n 2 + (sdeg m 3 + sdeg n 3)) % 2) = ((sdeg m 1 + sdeg m 3) % 2 + 2 * ((sdeg m 2 + sdeg m 3) % 2) + ((sdeg n 1 + sdeg n 3) % 2 + 2 * ((sdeg n 2 + sdeg n 3) % 2))) % 2 + 2 * ((((sdeg m 1 + sdeg m 3) % 2 + 2 * ((sdeg m 2 + sdeg m 3) % 2)) / 2 + ((sdeg n 1 + sdeg n 3) % 2 + 2 * ((sdeg n 2 + sdeg n 3) % 2)) / 2) % 2) -/ omega

theorem cls_add_zero : cls (m + n) = 0 ↔ cls n = cls m := by have := cls_lt_four m; have := cls_lt_four n; rw [cls_add]; /-> this✝ : cls m < 4;  this : cls n < 4  ⊢ (cls m + cls n) % 2 + 2 * ((cls m / 2 + cls n / 2) % 2) = 0 ↔ cls n = cls m -/ omega

namespace Sect
variable (S : Sect e)
include S

theorem var (i : Fin (layN e)) : laySec e i < 4 ∧ layPos e i < layDim e (laySec e i) ∧ layOff e (laySec e i) + layPos e i = i := (S.I.1 e S.he).2.2.1 i i.2

theorem off {v} (l : s < 4) (h : v < layDim e s) : layOff e s + v < layN e ∧ laySec e (layOff e s + v) = s ∧ layPos e (layOff e s + v) = v :=
  ((S.I.1 e S.he).2.2.2 s l).2 v h

@[to_additive] theorem prod_var {M : Type} [CommMonoid M] (f : ℕ → ℕ → M) : ∏ i : Fin (layN e), f (laySec e i) (layPos e i) = ∏ s ∈ range 4, ∏ v ∈ range (layDim e s), f s v := by
  rw [prod_sigma']
  --> ⊢ ∏ i, f (laySec e ↑i) (layPos e ↑i) = ∏ x ∈ (range 4).sigma fun s => range (layDim e s), f x.fst x.snd
  refine prod_nbij (fun i => ⟨laySec e i, layPos e i⟩) (by simp [S.var]) (fun i _ j _ h => ?_) (fun ⟨s, v⟩ h => ?_) fun _ _ => rfl
  --> i : Fin (layN e);  x✝¹ : i ∈ ↑univ;  j : Fin (layN e);  x✝ : j ∈ ↑univ
  --> h : (fun i => ⟨laySec e ↑i, layPos e ↑i⟩) i = (fun i => ⟨laySec e ↑i, layPos e ↑i⟩) j  ⊢ i = j
  · simpa only [S.var, Fin.val_inj] using congr(layOff e $(h).1 + $(h).2)
  --> x✝ : (_ : ℕ) × ℕ;  s v : ℕ;  h : ⟨s, v⟩ ∈ ↑((range 4).sigma fun s => range (layDim e s))
  --> ⊢ ⟨s, v⟩ ∈ (fun i => ⟨laySec e ↑i, layPos e ↑i⟩) '' ↑univ
  · simp at h; have := S.off h.1 h.2; /-> h : s < 4 ∧ v < layDim e s;  this : layOff e s + v < layN e ∧ laySec e (layOff e s + v) = s ∧ layPos e (layOff e s + v) = v -/ exact ⟨⟨_, this.1⟩, by simp [this]⟩

theorem sub_var (i : Fin _) : sub m (laySec e i.1) (layPos e i) = m i := by simp [sub, S.var]

theorem sum_sub (l : s < 4) : ∑ v ∈ range (layDim e s), sub m s v = sdeg m s := by
  simpa [S.sub_var, l, sdeg] using (S.sum_var fun t v => if t = s then sub m t v else 0).symm

theorem sum_sdeg : ∑ s ∈ range 4, sdeg m s = deg m := by simp [sdeg, sum_comm (s := range 4), S.var, deg]

theorem cls_unit (i : Fin (layN e)) : cls (unit i) = laySec e i := by
  have a (s) : sdeg (unit i) s = if laySec e i = s then 1 else 0 := by rw [sdeg, sum_eq_single i] <;> simp +contextual
  simp only [cls, a]; have := (S.var i).1; /-> this : laySec e ↑i < 4  ⊢ ((if laySec e ↑i = 1 then 1 else 0) + if laySec e ↑i = 3 then 1 else 0) % 2 + 2 * (((if laySec e ↑i = 2 then 1 else 0) + if laySec e ↑i = 3 then 1 else 0) % 2) = laySec e ↑i -/ interval_cases laySec e i <;> rfl

section
variable (h : deg m ≤ layTop e)
include h

theorem item (s) (l : s < 4) : Item (layDim e s) (sdeg m s) (lyMake (layDim e s) (sub m s)) ∧ ∀ v < layDim e s, lyEx (8 * lyMake (layDim e s) (sub m s) + v) = sub m s v :=
  make_spec S.F (S.dim l).1 (by grw [← (S.dim l).2.1, ← h, ← S.sum_sdeg, ← single_le_sum (by simp) (mem_range.2 l)]) (S.sum_sub l)

theorem code_enc : Code e (lyPack (sdeg m)) (enc m) ∧ lyDeg (lyPack (sdeg m)) = deg m ∧ (∀ s < 4, lyPart (lyPack (sdeg m)) s = sdeg m s)
    ∧ ∀ s < 4, lyPart (enc m) s = lyMake (layDim e s) (sub m s) := by
  rw [← S.sum_sdeg] at *; /-> h : ∑ s ∈ range 4, sdeg m s ≤ layTop e  ⊢ Code e (lyPack (sdeg m)) (enc m) ∧ lyDeg (lyPack (sdeg m)) = ∑ s ∈ range 4, sdeg m s ∧ … -/ exact S.pack₂ h fun s l => (S.item (S.sum_sdeg ▸ h) s l).1

theorem ex_enc {v} (l : s < 4) (k : v < layDim e s) : lyEx (8 * lyPart (enc m) s + v) = sub m s v := by rw [(S.code_enc h).2.2.2 s l, (S.item h s l).2 v k]

theorem cls_box : lyCls (lyPack (sdeg m)) = cls m := by simp [lyCls, cls, S.code_enc h]

theorem exp_enc (i : Fin _) : layExp e (enc m) i.1 = m i := by simp only [eqn% layExp, S.ex_enc h, S.var, S.sub_var]

theorem deg_enc : layDeg (enc m) = deg m := by simp only [eqn% layDeg, (S.code_enc h).1.box, S.code_enc h]

theorem cls_enc : layCls (enc m) = cls m := by simp only [eqn% layCls, (S.code_enc h).1.box, S.cls_box h]

theorem fact_enc : layFact (enc m) = fact m := by
  rw [eqn% layFact, ← prod4 (lyFact <| lyPart _ ·), fact]; norm_cast
  --> ⊢ ∏ s ∈ range 4, lyFact (lyPart (enc m) s) = ∏ i, (m i).factorial
  refine (prod_congr rfl fun s l => ?_).trans ((S.prod_var fun s v => (sub m s v).factorial).symm.trans (by simp only [S.sub_var])); rw [mem_range] at l
  --> s : ℕ;  l : s < 4  ⊢ lyFact (lyPart (enc m) s) = ∏ v ∈ range (layDim e s), (sub m s v).factorial
  rw [lyFact, ((S.code_enc h).1.item s l).dm]; /-> ⊢ ∏ v ∈ range (layDim e s), ∏ j ∈ range (lyEx (8 * lyPart (enc m) s + v)), (j + 1) = … -/ exact prod_congr rfl (by simp +contextual [S.ex_enc h l])

theorem mon_rank : layRank e (enc m) < layCnt e (deg m) (cls m) ∧ layMon e (deg m) (cls m) (layRank e (enc m)) = enc m := by
  simpa only [S.code_enc h, S.cls_box h] using (S.code_enc h).1.mon

theorem sub_enc (k : deg n ≤ layTop e) : laySub (enc m) (enc n) = enc (m - n) := by
  rw [eqn% laySub]; refine pack_congr fun s l => ?_
  --> s : ℕ;  l : s < 4
  --> ⊢ (lyMake (lyDm (lyPart (enc m) s)) fun v => lyEx (8 * lyPart (enc m) s + v) - lyEx (8 * lyPart (enc n) s + v)) = lyMake (layDim e s) (sub (m - n) s)
  rw [((S.code_enc h).1.item s l).dm]; /-> ⊢ (lyMake (layDim e s) …) = lyMake (layDim e s) (sub (m - n) s) -/ exact make_congr fun v p => by simp only [S.ex_enc, h, k, l, p, sub]; /-> v : ℕ;  p : v < layDim e s  ⊢ ((if h : layOff e s + v < layN e then m ⟨layOff e s + v, h⟩ else 0) - if h : layOff e s + v < layN e then n ⟨layOff e s + v, h⟩ else 0) = if h : layOff e s + v < layN e then (m - n) ⟨layOff e s + v, h⟩ else 0 -/ split <;> rfl

theorem down_enc (i : Fin (layN e)) : layDown e (enc m) i = enc (m - unit i) := by
  rw [eqn% layDown]; refine pack_congr fun s l => ?_
  --> s : ℕ;  l : s < 4
  --> ⊢ (if s = laySec e ↑i then lyDown (8 * lyPart (enc m) s + layPos e ↑i) else lyPart (enc m) s) = lyMake (layDim e s) (sub (m - unit i) s)
  have a (v) (p : v < layDim e s) : sub (m - unit i) s v = sub m s v - if s = laySec e i ∧ v = layPos e i then 1 else 0 := by
    have a := S.off l p; have b := (S.var i).2.2
    --> a : layOff e s + v < layN e ∧ laySec e (layOff e s + v) = s ∧ layPos e (layOff e s + v) = v
    --> b : layOff e (laySec e ↑i) + layPos e ↑i = ↑i
    simp only [sub, a, dite_true, Pi.sub_apply, Pi.single_apply, Fin.ext_iff]; clear * - a b; /-> ⊢ (m ⟨layOff e s + v, ⋯⟩ - if layOff e s + v = ↑i then 1 else 0) = m ⟨layOff e s + v, ⋯⟩ - … -/ grind only
  split_ifs with k
  --> k : s = laySec e ↑i
  --> ⊢ lyDown (8 * lyPart (enc m) s + layPos e ↑i) = lyMake (layDim e s) (sub (m - unit i) s)
  · rw [(((S.code_enc h).1.item s l).up_down (k ▸ (S.var i).2.1)).2]; /-> ⊢ (lyMake (layDim e s) fun w => lyEx (8 * lyPart (enc m) s + w) - if w = layPos e ↑i then 1 else 0) = … -/ exact make_congr fun v p => by rw [a v p, S.ex_enc h l p]; /-> v : ℕ;  p : v < layDim e s  ⊢ (sub m s v - if v = layPos e ↑i then 1 else 0) = sub m s v - if s = laySec e ↑i ∧ v = layPos e ↑i then 1 else 0 -/ simp [k]
  --> k : ¬s = laySec e ↑i  ⊢ lyPart (enc m) s = lyMake (layDim e s) (sub (m - unit i) s)
  · rw [(S.code_enc h).2.2.2 s l]; /-> ⊢ lyMake (layDim e s) (sub m s) = lyMake (layDim e s) (sub (m - unit i) s) -/ exact make_congr fun v p => by simp [a v p, k]
end

theorem add_enc (h : deg m + deg n ≤ layTop e) : layAdd (enc m) (enc n) = enc (m + n) := by
  have a := le_of_add_le_left h; have b := le_of_add_le_right h
  --> a : deg m ≤ layTop e;  b : deg n ≤ layTop e
  rw [eqn% layAdd]; refine pack_congr fun s l => ?_
  --> s : ℕ;  l : s < 4
  --> ⊢ lyPlus (lyPart (enc m) s) (lyPart (enc n) s) = lyMake (layDim e s) (sub (m + n) s)
  have p := S.item a s l; have q := S.item b s l
  --> p : Item (layDim e s) (sdeg m s) (lyMake (layDim e s) (sub m s)) ∧ ∀ v < layDim e s, lyEx (8 * lyMake (layDim e s) (sub m s) + v) = sub m s v
  --> q : Item (layDim e s) (sdeg n s) (lyMake (layDim e s) (sub n s)) ∧ ∀ v < layDim e s, lyEx (8 * lyMake (layDim e s) (sub n s) + v) = sub n s v
  rw [(S.code_enc a).2.2.2 s l, (S.code_enc b).2.2.2 s l, (p.1.plus q.1 (sdeg_add s ▸ (S.item (deg_add m n ▸ h) s l).1.hk)).1]
  --> ⊢ (lyMake (layDim e s) fun v => lyEx (8 * lyMake (layDim e s) (sub m s) + v) + lyEx (8 * lyMake (layDim e s) (sub n s) + v)) = lyMake (layDim e s) (sub (m + n) s)
  exact make_congr fun v k => by simp only [p.2 v k, q.2 v k, sub]; /-> v : ℕ;  k : v < layDim e s  ⊢ ((if h : layOff e s + v < layN e then m ⟨layOff e s + v, h⟩ else 0) + if h : layOff e s + v < layN e then n ⟨layOff e s + v, h⟩ else 0) = if h : layOff e s + v < layN e then (m + n) ⟨layOff e s + v, h⟩ else 0 -/ split <;> rfl

theorem enc_eq {f : ℕ → ℕ} (h : ∀ i, f i.1 = m i) : layEnc e f = enc m := pack_congr fun s l => make_congr fun v p => by rw [sub, dif_pos (S.off l p).1, ← h]

theorem one_eq : layOne e = enc (0 : Mono e) := by rw [eqn% layOne]; /-> ⊢ (layEnc e fun j => 0) = enc 0 -/ exact S.enc_eq fun _ => rfl

theorem unit_eq (i : Fin (layN e)) : layUnit e i = enc (unit i) := by rw [eqn% layUnit]; /-> ⊢ (layEnc e fun j => if j = ↑i then 1 else 0) = enc (unit i) -/ exact S.enc_eq (by simp [Pi.single_apply, Fin.val_inj])

theorem mon_spec (hk : k ≤ layTop e) (hx : x < 4) (h : r < layCnt e k x) : ∃ m : Mono e, layMon e k x r = enc m ∧ deg m = k ∧ cls m = x ∧ layRank e (enc m) = r := by
  obtain ⟨b, p, rfl, rfl, q⟩ := S.code_mon hk hx h
  --> b : ℕ;  hk : lyDeg b ≤ layTop e;  hx : lyCls b < 4;  h : r < layCnt e (lyDeg b) (lyCls b)
  --> p : Code e b (layMon e (lyDeg b) (lyCls b) r);  q : layRank e (layMon e (lyDeg b) (lyCls b) r) = r
  --> ⊢ ∃ m, layMon e (lyDeg b) (lyCls b) r = enc m ∧ deg m = lyDeg b ∧ cls m = lyCls b ∧ layRank e (enc m) = r
  generalize layMon e _ _ r = c at *
  --> c : ℕ;  p : Code e b c;  q : layRank e c = r
  --> ⊢ ∃ m, c = enc m ∧ deg m = lyDeg b ∧ cls m = lyCls b ∧ layRank e (enc m) = r
  let m : Mono e := fun i => lyEx (8 * lyPart c (laySec e i) + layPos e i)
  have a (s) (l : s < 4) (v) (k : v < layDim e s) : sub m s v = lyEx (8 * lyPart c s + v) := by simp [sub, m, S.off l k]
  have d (s) (l : s < 4) : sdeg m s = lyPart b s := by rw [← S.sum_sub l, ← (p.item s l).sum]; /-> ⊢ ∑ v ∈ range (layDim e s), sub m s v = ∑ v ∈ range (layDim e s), lyEx (8 * lyPart c s + v) -/ exact sum_congr rfl (by simpa using a s l)
  have : enc m = c := pack_part p.hc fun s l => (p.item s l).make (a s l)
  exact ⟨m, by simp only [this, q, ← S.sum_sdeg, sum4, cls, all4.1 d, lyDeg, lyCls, and_self]⟩

theorem sum_mon {M : Type} [AddCommMonoid M] (hk : k ≤ layTop e) (hx : x < 4) {f : ℕ → M} {g : Mono e → M}
    (h : ∀ r m, layMon e k x r = enc m → deg m = k → cls m = x → layRank e (enc m) = r → f r = g m) : ∑ r ∈ range (layCnt e k x), f r = ∑ m ∈ mons k with cls m = x, g m := by
  have a (m : Mono e) (h : m ∈ (mons k).filter (@cls e · = x)) : deg m = k ∧ cls m = x := by simpa [mem_mons] using h
  have b (m h) := (a m h).2 ▸ (a m h).1 ▸ S.mon_rank ((a m h).1.trans_le hk)
  --> b : ∀ m ∈ {x_1 ∈ mons k | cls x_1 = x}, layRank e (enc m) < layCnt e k x ∧ layMon e k x (layRank e (enc m)) = enc m
  refine .symm <| sum_nbij (layRank e <| enc ·) (fun m l => mem_range.2 (b m l).1) (fun m p n q t => funext fun i => ?_) (fun r l => ?_)
    fun m l => (h _ m (b m l).2 (a m l).1 (a m l).2 rfl).symm
  --> m : Mono e;  p : m ∈ ↑({m ∈ mons k | cls m = x});  n : Mono e;  q : n ∈ ↑({m ∈ mons k | cls m = x})
  --> t : (fun x => layRank e (enc x)) m = (fun x => layRank e (enc x)) n;  i : Fin (layN e)  ⊢ m i = n i
  · simpa only [b m p, b n q, S.exp_enc, a m p, a n q, hk] using congr(layExp e (layMon e k x $t) i)
  --> r : ℕ;  l : r ∈ ↑(range (layCnt e k x))
  --> ⊢ r ∈ (fun x => layRank e (enc x)) '' ↑({m ∈ mons k | cls m = x})
  · exact (S.mon_spec hk hx (mem_range.1 l)).imp fun m h => by simp [mem_mons, h]

end Sect
end Cb.Lay
end
end

section -- Fock.Gauss
/-! Inner products and traces of Gaussians are formal Gaussian integrals. -/

noncomputable section
namespace Cb.Fock
open Real Finset Matrix RealInnerProductSpace Filter Topology MeasureTheory
open ContinuousLinearMap (adjoint adjoint_inner_left adjoint_inner_right)

variable {ι κ μ : Type} [Fintype ι] [Fintype κ] [Fintype μ] [DecidableEq ι] [DecidableEq κ] [DecidableEq μ] {A A' : Matrix ι ι ℝ} {F G : Fock ι}

/-- `‖A‖ < 1` -/
def Contr (A : Matrix ι ι ℝ) : Prop := Aᵀ = A ∧ ∀ x ≠ 0, |x ⬝ᵥ A *ᵥ x| < x ⬝ᵥ x

theorem dot_nonneg (x : ι → ℝ) : 0 ≤ x ⬝ᵥ x := sum_nonneg fun _ _ => mul_self_nonneg _

theorem dot_pos {x : ι → ℝ} (h : x ≠ 0) : 0 < x ⬝ᵥ x := (dot_nonneg x).lt_of_ne' (by simpa)

theorem Contr.factors (h : Contr A) : ∀ᶠ τ : ℝ in 𝓝 1, ∃ L : Matrix ι ι ℝ, A = -τ • 1 + L * Lᵀ ∧ ∀ z, L *ᵥ z ⬝ᵥ L *ᵥ z ≤ 2 * τ * z ⬝ᵥ z := by
  obtain ⟨U, d, u, e, v⟩ := spectral h.1
  --> U : Matrix ι ι ℝ;  d : ι → ℝ;  u : U * Uᵀ = 1;  e : A = Uᵀ * diagonal d * U
  --> v : ∀ (i : ι), ∃ x, x ≠ 0 ∧ x ⬝ᵥ x = 1 ∧ x ⬝ᵥ A *ᵥ x = d i
  have l (i) : |d i| < 1 := by obtain ⟨x, a, b, c⟩ := v i; /-> x : ι → ℝ;  a : x ≠ 0;  b : x ⬝ᵥ x = 1;  c : x ⬝ᵥ A *ᵥ x = d i -/ simpa [b, c] using h.2 x a
  filter_upwards [eventually_all.2 fun i => lt_mem_nhds (l i)] with τ l
  --> τ : ℝ;  l : ∀ (i : ι), |d i| < τ
  simp only [abs_lt] at l
  --> l : ∀ (i : ι), -τ < d i ∧ d i < τ
  have s (i) := mul_self_sqrt (show 0 ≤ τ + d i by linarith [l i])
  --> s : ∀ (i : ι), √(τ + d i) * √(τ + d i) = τ + d i
  refine ⟨Uᵀ * diagonal fun i => √(τ + d i), ?_, fun z => ?_⟩
  --> ⊢ A = -τ • 1 + (Uᵀ * diagonal fun i => √(τ + d i)) * (Uᵀ * diagonal fun i => √(τ + d i))ᵀ
  · simp [e, mul_assoc, ← mul_assoc (diagonal _), s]
    --> ⊢ Uᵀ * (diagonal d * U) = -(τ • 1) + Uᵀ * ((diagonal fun i => τ + d i) * U)
    simp [← diagonal_add, ← smul_one_eq_diagonal, add_mul, mul_add, mul_eq_one_comm.1 u]
  --> z : ι → ℝ
  --> ⊢ (Uᵀ * diagonal fun i => √(τ + d i)) *ᵥ z ⬝ᵥ (Uᵀ * diagonal fun i => √(τ + d i)) *ᵥ z ≤ 2 * τ * z ⬝ᵥ z
  · rw [← mulVec_mulVec, mulVec_dot, transpose_transpose, mulVec_mulVec, u, one_mulVec]
    --> ⊢ (diagonal fun i => √(τ + d i)) *ᵥ z ⬝ᵥ (diagonal fun i => √(τ + d i)) *ᵥ z ≤ 2 * τ * z ⬝ᵥ z
    simp only [dotProduct, mulVec_diagonal, mul_mul_mul_comm √_ (z _), s, Finset.mul_sum]
    --> ⊢ ∑ x, (τ + d x) * (z x * z x) ≤ ∑ i, 2 * τ * (z i * z i)
    exact sum_le_sum fun i _ => mul_le_mul_of_nonneg_right (by linarith [l i]) (mul_self_nonneg _)

theorem stat_std (b : ι → ℝ) : Stat (fun x => b ⬝ᵥ x - x ⬝ᵥ x / 2) (exp (b ⬝ᵥ b / 2)) :=
  ⟨-1, b, 0, by simp, fun x => by dots [quad]; ring, by simp [det_neg], b, by simp [neg_mulVec], by simp [det_neg]⟩

theorem stat_fock (h : Contr A) (h' : Contr A') (b b') :
    ∃ V, HasSum (fun n => fock (A · ·) b n * fock (A' · ·) b' n) V ∧ Stat₂ (fun z w => quad A b 0 z + quad A' b' 0 w - z ⬝ᵥ w) V := by
  obtain ⟨τ, t1, ⟨L, e, l⟩, ⟨L', e', l'⟩, t0⟩ := (h.factors.and (h'.factors.and (lt_mem_nhds one_pos))).exists_lt
  --> τ : ℝ;  t1 : τ < 1;  L : Matrix ι ι ℝ;  e : A = -τ • 1 + L * Lᵀ
  --> l : ∀ (z : ι → ℝ), L *ᵥ z ⬝ᵥ L *ᵥ z ≤ 2 * τ * z ⬝ᵥ z;  t0 : 0 < τ;  L' : Matrix ι ι ℝ
  --> e' : A' = -τ • 1 + L' * L'ᵀ;  l' : ∀ (z : ι → ℝ), L' *ᵥ z ⬝ᵥ L' *ᵥ z ≤ 2 * τ * z ⬝ᵥ z
  have t2 : 0 < 1 - τ ^ 2 := by nlinarith
  have f {A L : Matrix ι ι ℝ} (e : A = -τ • 1 + L * Lᵀ) (l : ∀ z, L *ᵥ z ⬝ᵥ L *ᵥ z ≤ 2 * τ * z ⬝ᵥ z) : Factors τ A L :=
    ⟨by simp [e, scal, Matrix.mul_apply, Matrix.one_apply, -neg_smul], by simp only [sq]; /-> h : Contr A✝;  e✝ : A✝ = -τ • 1 + L✝ * L✝ᵀ;  l✝ : ∀ (z : ι → ℝ), L✝ *ᵥ z ⬝ᵥ L✝ *ᵥ z ≤ 2 * τ * z ⬝ᵥ z  ⊢ ∀ (z : ι → ℝ), ∑ x, (∑ k, L x k * z k) * ∑ k, L x k * z k ≤ 2 * τ * ∑ x, z x * z x -/ exact l⟩
  refine ⟨_, mehler (sub_pos.1 t2) (f e l) (f e' l') b b', ?_⟩
  --> ⊢ Stat₂ … (∫ (z : (ι → ℝ) × (ι → ℝ)), Gam z.1 * Gam z.2 * ∏ m, meh τ (b m + ∑ k, L m k * z.1 k) (b' m + ∑ k, L' m k * z.2 k))
  let m (x y : ι → ℝ) := (x ⬝ᵥ y - τ * (x ⬝ᵥ x + y ⬝ᵥ y) / 2) / (1 - τ ^ 2) - Fintype.card ι * log (1 - τ ^ 2) / 2
  have hm (x y) : Stat₂ (fun z w => quad (-τ • 1) x 0 z + quad (-τ • 1) y 0 w - z ⬝ᵥ w) (exp (m x y)) := by
    have d : (1 - (-τ • 1) * (-τ • 1) : Matrix ι ι ℝ) = (1 - τ ^ 2) • 1 := by rw [smul_one_mul]; /-> ⊢ 1 - -τ • -τ • 1 = (1 - τ ^ 2) • 1 -/ module
    refine (stat_pair (by simp) (by simp) ((1 - τ ^ 2)⁻¹ • (y - τ • x)) ((1 - τ ^ 2)⁻¹ • (x - τ • y)) ?_ ?_
      (by rw [d]; simp [t2.ne'])).congr (fun _ => rfl) (congrArg _ ?_)
    --> ⊢ (1 - τ ^ 2)⁻¹ • (x - τ • y) = (-τ • 1) *ᵥ (1 - τ ^ 2)⁻¹ • (y - τ • x) + x
    iterate 2 dots []; match_scalars <;> field_simp; ring
    --> ⊢ 0 + 0 + (x ⬝ᵥ (1 - τ ^ 2)⁻¹ • (y - τ • x) + y ⬝ᵥ (1 - τ ^ 2)⁻¹ • (x - τ • y) - log (1 - -τ • 1 * -τ • 1).det) / 2 = m x y
    dots [d, det_smul, det_one, mul_one, log_pow, m, dotProduct_comm y x]; field_simp; /-> ⊢ 0 * (1 + 1) * (1 - τ ^ 2) * 2 + (x ⬝ᵥ y - τ * x ⬝ᵥ x + (x ⬝ᵥ y - τ * y ⬝ᵥ y) - (1 - τ ^ 2) * ↑(Fintype.card ι) * log (1 - τ ^ 2)) = x ⬝ᵥ y * 2 - τ * (x ⬝ᵥ x + y ⬝ᵥ y) - (1 - τ ^ 2) * ↑(Fintype.card ι) * log (1 - τ ^ 2) -/ ring
  let g (p p' : ι → ℝ) := m (b + L *ᵥ p) (b' + L' *ᵥ p') + (-(p ⬝ᵥ p) / 2 + -(p' ⬝ᵥ p') / 2)
  refine Stat.swap (g := fun p => g (p ∘ Sum.inl) (p ∘ .inr)) (f := fun p r => quad (-τ • 1) (b + L *ᵥ p ∘ .inl) 0 (r ∘ .inl)
    + quad (-τ • 1) (b' + L' *ᵥ p ∘ .inr) 0 (r ∘ .inr) - r ∘ .inl ⬝ᵥ r ∘ .inr + (-(p ∘ .inl ⬝ᵥ p ∘ .inl) / 2 + -(p ∘ .inr ⬝ᵥ p ∘ .inr) / 2))
    ((Quad.integral (by simp only [g, m]; fun_prop) (forall_elim fun p p' k => ?_)).congr (fun _ => rfl) ?_) (by fun_prop)
    (fun p => by rw [exp_add]; exact (hm ..).add_const _) (forall_elim fun z w => ?_)
  --> p p' : ι → ℝ;  k : p ⊕ᵥ p' ≠ 0
  --> ⊢ g ((p ⊕ᵥ p') ∘ Sum.inl) ((p ⊕ᵥ p') ∘ Sum.inr) + g ((-(p ⊕ᵥ p')) ∘ Sum.inl) ((-(p ⊕ᵥ p')) ∘ Sum.inr) < 2 * g (0 ∘ Sum.inl) (0 ∘ Sum.inr)
  · change g p p' + g (-p) (-p') < 2 * g 0 0
    have k := mul_pos (pow_pos (sub_pos.2 t1) 2) (dot_pos k)
    --> k : 0 < (1 - τ) ^ 2 * (p ⊕ᵥ p') ⬝ᵥ (p ⊕ᵥ p')
    have l := mul_le_mul_of_nonneg_left (add_le_add (l p) (l' p')) (sub_pos.2 t1).le
    --> l : (1 - τ) * (L *ᵥ p ⬝ᵥ L *ᵥ p + L' *ᵥ p' ⬝ᵥ L' *ᵥ p') ≤ (1 - τ) * (2 * τ * p ⬝ᵥ p + 2 * τ * p' ⬝ᵥ p')
    simp only [g, m, mulVec_neg]
    generalize L *ᵥ p = x, L' *ᵥ p' = y at l
    --> x y : ι → ℝ;  l : (1 - τ) * (x ⬝ᵥ x + y ⬝ᵥ y) ≤ (1 - τ) * (2 * τ * p ⬝ᵥ p + 2 * τ * p' ⬝ᵥ p')
    --> ⊢ (long)
    have := dot_nonneg (x - y)
    --> this : 0 ≤ (x - y) ⬝ᵥ (x - y)  ⊢ (long)
    dots [dotProduct_comm y x] at this k ⊢
    --> this : 0 ≤ x ⬝ᵥ x - x ⬝ᵥ y - (x ⬝ᵥ y - y ⬝ᵥ y);  k : 0 < (1 - τ) ^ 2 * (p ⬝ᵥ p + p' ⬝ᵥ p')  ⊢ (long)
    field_simp; linarith only [k, l, this]
  --> ⊢ (∫ (x : ι ⊕ ι → ℝ), rexp (g (x ∘ Sum.inl) (x ∘ Sum.inr))) / √(2 * π) ^ Fintype.card (ι ⊕ ι) = ∫ (z : (ι → ℝ) × (ι → ℝ)), …
  · rw [← (volume_measurePreserving_sumPiEquivProdPi fun _ => ℝ).integral_comp', ← integral_div]
    --> ⊢ ∫ (a : ι ⊕ ι → ℝ), rexp (g (a ∘ Sum.inl) (a ∘ Sum.inr)) / √(2 * π) ^ Fintype.card (ι ⊕ ι) = ∫ (x : ι ⊕ ι → ℝ), Gam ((MeasurableEquiv.sumPiEquivProdPi fun x => ℝ) x).1 * Gam ((MeasurableEquiv.sumPiEquivProdPi fun x => ℝ) x).2 * ∏ m, meh τ (b m + ∑ k, L m k * ((MeasurableEquiv.sumPiEquivProdPi fun x => ℝ) x).1 k) (b' m + ∑ k, L' m k * ((MeasurableEquiv.sumPiEquivProdPi fun x => ℝ) x).2 k)
    refine congrArg _ (funext <| forall_elim fun p p' => ?_)
    --> p p' : ι → ℝ
    --> ⊢ rexp (g ((p ⊕ᵥ p') ∘ Sum.inl) ((p ⊕ᵥ p') ∘ Sum.inr)) / √(2 * π) ^ Fintype.card (ι ⊕ ι) = Gam (… (p ⊕ᵥ p')).1 * Gam (… (p ⊕ᵥ p')).2 * ∏ m, meh τ (b m + ∑ k, L m k * (… (p ⊕ᵥ p')).1 k) (b' m + ∑ k, L' m k * (… (p ⊕ᵥ p')).2 k)
    change exp (g p p') / _ = Gam p * Gam p' * ∏ m, meh τ ((b + L *ᵥ p) m) ((b' + L' *ᵥ p') m)
    --> ⊢ rexp (g p p') / √(2 * π) ^ Fintype.card (ι ⊕ ι) = Gam p * Gam p' * ∏ m, meh τ ((b + L *ᵥ p) m) ((b' + L' *ᵥ p') m)
    simp only [g, m, Gam, gam, meh, prod_div_distrib, ← exp_sum, ← sum_div, sum_neg_distrib, sum_sub_distrib, sum_add_distrib, ← Finset.mul_sum,
      prod_const, card_univ, dotProduct, ← sq, exp_add, exp_sub, mul_div_assoc (Nat.cast _ : ℝ), exp_nat_mul, exp_half (log _), exp_log t2, Fintype.card_sum]
    field_simp; /-> ⊢ (√(2 * π) ^ Fintype.card ι) ^ 2 = √(2 * π) ^ (Fintype.card ι + Fintype.card ι) -/ ring
  --> z w : ι → ℝ
  --> ⊢ Stat (fun x => quad (-τ • 1) (b + L *ᵥ x ∘ Sum.inl) 0 ((z ⊕ᵥ w) ∘ Sum.inl) + quad (-τ • 1) (b' + L' *ᵥ x ∘ Sum.inr) 0 ((z ⊕ᵥ w) ∘ Sum.inr) - (z ⊕ᵥ w) ∘ Sum.inl ⬝ᵥ (z ⊕ᵥ w) ∘ Sum.inr + (-(x ∘ Sum.inl ⬝ᵥ x ∘ Sum.inl) / 2 + -(x ∘ Sum.inr ⬝ᵥ x ∘ Sum.inr) / 2)) (rexp (… ((z ⊕ᵥ w) ∘ Sum.inl) ((z ⊕ᵥ w) ∘ Sum.inr)))
  · refine (((stat_std (Lᵀ *ᵥ z)).add (stat_std (L'ᵀ *ᵥ w))).add_const (quad (-τ • 1) b 0 z + quad (-τ • 1) b' 0 w - z ⬝ᵥ w)).congr
      (forall_elim fun p p' => ?_) ?_
    --> p p' : ι → ℝ  ⊢ (long)
    · dots [quad, dot_flip L, dot_flip L']; /-> ⊢ p ⬝ᵥ Lᵀ *ᵥ z - p ⬝ᵥ p / 2 + (p' ⬝ᵥ L'ᵀ *ᵥ w - p' ⬝ᵥ p' / 2) + (-τ * z ⬝ᵥ z / 2 + b ⬝ᵥ z + 0 + (-τ * w ⬝ᵥ w / 2 + b' ⬝ᵥ w + 0) - z ⬝ᵥ w) = -τ * z ⬝ᵥ z / 2 + (b ⬝ᵥ z + p ⬝ᵥ Lᵀ *ᵥ z) + 0 + (-τ * w ⬝ᵥ w / 2 + (b' ⬝ᵥ w + p' ⬝ᵥ L'ᵀ *ᵥ w) + 0) - z ⬝ᵥ w + (-(p ⬝ᵥ p) / 2 + -(p' ⬝ᵥ p') / 2) -/ ring
    --> ⊢ rexp (Lᵀ *ᵥ z ⬝ᵥ Lᵀ *ᵥ z / 2) * rexp (L'ᵀ *ᵥ w ⬝ᵥ L'ᵀ *ᵥ w / 2) * rexp (quad (-τ • 1) b 0 z + quad (-τ • 1) b' 0 w - z ⬝ᵥ w) = rexp …
    · dots [quad, e, e', ← exp_add]; /-> ⊢ rexp (z ⬝ᵥ L *ᵥ Lᵀ *ᵥ z / 2 + w ⬝ᵥ L' *ᵥ L'ᵀ *ᵥ w / 2 + (-τ * z ⬝ᵥ z / 2 + b ⬝ᵥ z + 0 + (-τ * w ⬝ᵥ w / 2 + b' ⬝ᵥ w + 0) - z ⬝ᵥ w)) = rexp ((-τ * z ⬝ᵥ z + z ⬝ᵥ L *ᵥ Lᵀ *ᵥ z) / 2 + b ⬝ᵥ z + 0 + ((-τ * w ⬝ᵥ w + w ⬝ᵥ L' *ᵥ L'ᵀ *ᵥ w) / 2 + b' ⬝ᵥ w + 0) - z ⬝ᵥ w) -/ ring_nf

theorem coeff_gauss {b c} (h : ∀ z, F.sym z = exp (quad A b c z)) (n) : F.coeff n = exp c * tay (A · ·) b n :=
  congrFun ((hasTay_quad A b c).coeff_eq h) n

theorem fock_mul (A A' : Matrix ι ι ℝ) (b b' c c' n) :
    fact n * (exp c * tay (A · ·) b n * (exp c' * tay (A' · ·) b' n)) = fock (A · ·) b n * fock (A' · ·) b' n * exp (c + c') := by
  rw [← sq_fact, exp_add]; unfold fock; /-> ⊢ √(fact n) * √(fact n) * … = √(fact n) * tay (fun x1 x2 => A x1 x2) b n * (√(fact n) * tay (fun x1 x2 => A' x1 x2) b' n) * (rexp c * rexp c') -/ ring

theorem Contr.exists (h : Contr A) (b c) : ∃ F : Fock ι, ∀ z, F.sym z = exp (quad A b c z) :=
  have ⟨_, s, _⟩ := stat_fock h h b b
  (exists_coeff ((s.mul_right _).congr_fun (fock_mul A A b b c c)).summable).imp fun _ => (hasTay_quad A b c).sym_eq

theorem herm_summable {a y : ℝ} (h : Summable fun k => k.factorial * herm a y k * herm a y k) : |a| < 1 := by
  by_contra! l
  --> l : 1 ≤ |a|  ⊢ False
  obtain ⟨S, h⟩ := h
  --> S : ℝ;  h : HasSum (fun k => ↑k.factorial * herm a y k * herm a y k) S
  obtain ⟨s, s1, b, s0⟩ := ((ContinuousAt.eventually_lt (f := fun s => S * √(1 - s ^ 2)) (g := fun _ => 1) (by fun_prop) (by fun_prop)
    (by simp)).and (lt_mem_nhds one_pos)).exists_lt
  --> s : ℝ;  s1 : s < 1;  b : S * √(1 - s ^ 2) < 1;  s0 : 0 < s
  obtain ⟨r, rfl⟩ : ∃ r, r ^ 2 * |a| = s := ⟨√(s / |a|), by rw [sq_sqrt (by positivity)]; /-> ⊢ s / |a| * |a| = s -/ field_simp⟩
  have e : (r ^ 2 * |a|) ^ 2 = (-(r ^ 2 * a)) ^ 2 := by simp [mul_pow]
  have t := e ▸ pow_lt_one₀ s0.le s1 two_ne_zero
  --> t : (-(r ^ 2 * a)) ^ 2 < 1
  have k (k) : herm (r ^ 2 * a) (r * y) k = r ^ k * herm a y k := by fun_induction herm a y k <;> simp [herm, *]; /-> ih2✝ : herm (r ^ 2 * a) (r * y) (k✝ + 1) = r ^ (k✝ + 1) * herm a y (k✝ + 1);  ih1✝ : herm (r ^ 2 * a) (r * y) k✝ = r ^ k✝ * herm a y k✝  ⊢ (r * y * (r ^ (k✝ + 1) * herm a y (k✝ + 1)) + r ^ 2 * a * (r ^ k✝ * herm a y k✝)) / (↑k✝ + 2) = r ^ (k✝ + 1 + 1) * ((y * herm a y (k✝ + 1) + a * herm a y k✝) / (↑k✝ + 2)) -/ ring
  rw [e] at b
  --> b : S * √(1 - (-(r ^ 2 * a)) ^ 2) < 1
  refine b.not_ge (le_trans (one_le_exp (div_nonneg ?_ (sub_pos.2 t).le)) ((div_le_iff₀ (sqrt_pos.2 (sub_pos.2 t))).1
    (hasSum_le (fun n => ?_) (mehler_one t (r * y) (r * y)) h)))
  --> ⊢ 0 ≤ r * y * (r * y) - -(r ^ 2 * a) * ((r * y) ^ 2 + (r * y) ^ 2) / 2
  · generalize -(r ^ 2 * a) = τ, r * y = x at t
    --> τ x : ℝ;  t : τ ^ 2 < 1  ⊢ 0 ≤ x * x - τ * (x ^ 2 + x ^ 2) / 2
    nlinarith only [sq_nonneg x, show τ ≤ 1 by nlinarith only [t]]
  --> n : ℕ
  --> ⊢ ↑n.factorial * herm (- -(r ^ 2 * a)) (r * y) n * herm (- -(r ^ 2 * a)) (r * y) n ≤ ↑n.factorial * herm a y n * herm a y n
  · rw [neg_neg, k, mul_assoc, mul_assoc _ (herm ..) (herm ..), ← sq, ← sq, mul_pow, pow_right_comm]
    --> ⊢ ↑n.factorial * ((r ^ 2) ^ n * herm a y n ^ 2) ≤ ↑n.factorial * herm a y n ^ 2
    grw [show r ^ 2 ≤ 1 by nlinarith only [l, s1, sq_nonneg r], one_pow, one_mul]

theorem contr_of {b c} (s : Aᵀ = A) (h : ∀ z, F.sym z = exp (quad A b c z)) : Contr A := by
  refine ⟨s, fun x l => ?_⟩
  --> x : ι → ℝ;  l : x ≠ 0  ⊢ |x ⬝ᵥ A *ᵥ x| < x ⬝ᵥ x
  replace l := dot_pos l
  --> l : 0 < x ⬝ᵥ x
  suffices ∀ x, x ⬝ᵥ x = 1 → |x ⬝ᵥ A *ᵥ x| < 1 by
    --> this : ∀ (x : ι → ℝ), x ⬝ᵥ x = 1 → |x ⬝ᵥ A *ᵥ x| < 1
    have := this ((√(x ⬝ᵥ x))⁻¹ • x)
    --> this : (√(x ⬝ᵥ x))⁻¹ • x ⬝ᵥ (√(x ⬝ᵥ x))⁻¹ • x = 1 → |(√(x ⬝ᵥ x))⁻¹ • x ⬝ᵥ A *ᵥ (√(x ⬝ᵥ x))⁻¹ • x| < 1
    dots [← mul_assoc, ← mul_inv, mul_self_sqrt l.le] at this
    --> this : (x ⬝ᵥ x)⁻¹ * x ⬝ᵥ x = 1 → |(x ⬝ᵥ x)⁻¹ * x ⬝ᵥ A *ᵥ x| < 1
    simpa [l.ne', abs_of_pos l, inv_mul_lt_one₀ l] using this
  intro x u
  --> l : 0 < x✝ ⬝ᵥ x✝;  u : x ⬝ᵥ x = 1
  let U : Matrix Unit ι ℝ := .of fun _ => x
  have k : Short U := fun y => by
    --> y : ι → ℝ  ⊢ U *ᵥ y ⬝ᵥ U *ᵥ y ≤ y ⬝ᵥ y
    have := dot_nonneg (y - (x ⬝ᵥ y) • x)
    --> this : 0 ≤ (y - (x ⬝ᵥ y) • x) ⬝ᵥ (y - (x ⬝ᵥ y) • x)
    dots [u, dotProduct_comm y x] at this
    --> this : 0 ≤ y ⬝ᵥ y - x ⬝ᵥ y * x ⬝ᵥ y - x ⬝ᵥ y * (x ⬝ᵥ y - x ⬝ᵥ y * 1)
    simpa [U, mulVec] using this
  have := coeff_gauss (F := lift U F) (A := diagonal fun _ => x ⬝ᵥ A *ᵥ x) (b := fun _ => b ⬝ᵥ x) (c := c) fun z => by
    --> z : Unit → ℝ
    --> ⊢ ((lift U) F).sym z = rexp (quad (diagonal fun x_1 => x ⬝ᵥ A *ᵥ x) (fun x_1 => b ⬝ᵥ x) c z)
    rw [k.sym, h, show Uᵀ *ᵥ z = z () • x by ext; /-> l : 0 < x✝¹ ⬝ᵥ x✝¹;  x✝ : ι  ⊢ (Uᵀ *ᵥ z) x✝ = (z () • x) x✝ -/ simp [U, mulVec, mul_comm]]
    --> ⊢ rexp (quad A b c (z () • x)) = rexp (quad (diagonal fun x_1 => x ⬝ᵥ A *ᵥ x) (fun x_1 => b ⬝ᵥ x) c z)
    dots [quad, dotProduct_pUnit, mulVec_diagonal]; /-> ⊢ rexp (z () * (z () * x ⬝ᵥ A *ᵥ x) / 2 + z () * b ⬝ᵥ x + c) = rexp (z PUnit.unit * (x ⬝ᵥ A *ᵥ x * z PUnit.unit) / 2 + b ⬝ᵥ x * z PUnit.unit + c) -/ ring_nf
  --> this : ∀ (n : Unit → ℕ), ((lift U) F).coeff n = rexp c * tay (fun x1 x2 => diagonal (fun x_1 => x ⬝ᵥ A *ᵥ x) x1 x2) (fun x_1 => b ⬝ᵥ x) n
  refine herm_summable (y := b ⬝ᵥ x) ((((Equiv.funUnique Unit ℕ).symm.summable_iff.2
    (hasSum_inner (lift U F) (lift U F)).summable).div_const (exp c ^ 2)).congr fun n => ?_)
  --> n : ℕ
  --> ⊢ ((fun n => fact n * (((lift U) F).coeff n * ((lift U) F).coeff n)) ∘ ⇑(Equiv.funUnique Unit ℕ).symm) n / rexp c ^ 2 = ↑n.factorial * herm (x ⬝ᵥ A *ᵥ x) (b ⬝ᵥ x) n * herm (x ⬝ᵥ A *ᵥ x) (b ⬝ᵥ x) n
  rw [Function.comp, this, tay_diag (by simp)]; simp [fact]; /-> ⊢ ↑n.factorial * (rexp c * herm (x ⬝ᵥ A *ᵥ x) (b ⬝ᵥ x) n * (rexp c * herm (x ⬝ᵥ A *ᵥ x) (b ⬝ᵥ x) n)) / rexp c ^ 2 = … -/ field_simp

/-- Mehler's formula. -/
theorem stat_inner {f g : (ι → ℝ) → ℝ} (hf : Quad f) (hg : Quad g) (hF : ∀ z, F.sym z = exp (f z)) (hG : ∀ z, G.sym z = exp (g z)) :
    Stat₂ (fun z w => f z + g w - z ⬝ᵥ w) ⟪F, G⟫ := by
  obtain ⟨⟨A, b, c, s, rfl⟩, A', b', c', s', rfl⟩ := hf.eq, hg.eq
  --> A : Matrix ι ι ℝ;  b : ι → ℝ;  c : ℝ;  s : Aᵀ = A;  hf : Quad (quad A b c)
  --> hF : ∀ (z : ι → ℝ), F.sym z = rexp (quad A b c z);  A' : Matrix ι ι ℝ;  b' : ι → ℝ;  c' : ℝ
  --> s' : A'ᵀ = A';  hg : Quad (quad A' b' c');  hG : ∀ (z : ι → ℝ), G.sym z = rexp (quad A' b' c' z)
  --> ⊢ Stat₂ (fun z w => quad A b c z + quad A' b' c' w - z ⬝ᵥ w) ⟪F, G⟫
  obtain ⟨V, h, k⟩ := stat_fock (contr_of s hF) (contr_of s' hG) b b'
  --> V : ℝ;  h : HasSum (fun n => fock (fun x1 x2 => A x1 x2) b n * fock (fun x1 x2 => A' x1 x2) b' n) V
  --> k : Stat₂ (fun z w => quad A b 0 z + quad A' b' 0 w - z ⬝ᵥ w) V
  refine (k.add_const (c + c')).congr (fun _ => by simp only [quad]; ring) ((h.mul_right _).unique ?_)
  --> ⊢ HasSum (fun i => fock (fun x1 x2 => A x1 x2) b i * fock (fun x1 x2 => A' x1 x2) b' i * rexp (c + c')) ⟪F, G⟫
  simpa only [coeff_gauss hF, coeff_gauss hG, fock_mul] using hasSum_inner F G

/-- `F` is a formal mixture of the Gaussians `exp (e · y)`. -/
def Mix (F : Fock ι) (e : (ι → ℝ) → (κ → ℝ) → ℝ) : Prop := Quad (fun x : _ × _ => e x.1 x.2) ∧ ∀ z, Stat (e z) (F.sym z)

theorem Mix.inner {e : _ → (κ → ℝ) → ℝ} {e' : _ → (μ → ℝ) → ℝ} {k : _ → _ → ℝ} (hF : Mix F e) (hG : Mix G e')
    (h : ∀ y y', Stat₂ (fun z w => e z y + e' w y' - z ⬝ᵥ w) (exp (k y y'))) : Stat₂ k ⟪F, G⟫ := by
  obtain ⟨⟨p, f⟩, q, g⟩ := hF, hG
  --> p : Quad fun x => e x.1 x.2;  f : ∀ (z : ι → ℝ), Stat (e z) (F.sym z);  q : Quad fun x => e' x.1 x.2
  --> g : ∀ (z : ι → ℝ), Stat (e' z) (G.sym z)
  have f' := (f · |>.exp_log)
  --> f' : ∀ (x : ι → ℝ), Stat (e x) (rexp (log (F.sym x)))
  have g' := (g · |>.exp_log)
  --> g' : ∀ (x : ι → ℝ), Stat (e' x) (rexp (log (G.sym x)))
  refine (stat_inner (Stat.isQuad p f') (Stat.isQuad q g') (fun z => (f z).unique (f' z)) fun z => (g z).unique (g' z)).swap
    (f := fun x y => e (x ∘ .inl) (y ∘ .inl) + e' (x ∘ .inr) (y ∘ .inr) - x ∘ .inl ⬝ᵥ x ∘ .inr)
    (((p.comp₂ ?_ ?_).add (q.comp₂ ?_ ?_)).sub ?_) (fun x => by simp only [sub_eq_add_neg, exp_add]; exact ((f' _).add (g' _)).add_const _) fun y => h ..
  --> ⊢ Aff fun x => x.1 ∘ Sum.inl
  all_goals fun_prop

def IsGauss (X : Fock ι →L[ℝ] Fock ι) : Prop := HS X ∧ ∃ f : _ → _ → ℝ, Quad (fun x : _ × _ => f x.1 x.2) ∧ ∀ z w, (X (coh w)).sym z = exp (f z w)

theorem IsGauss.tr {X Y : Fock ι →L[ℝ] Fock ι} (hX : IsGauss X) (hY : IsGauss Y) :
    ∃ V, HasTr (X * Y) V ∧ Stat₂ (fun z w => log (((X * Y) (coh w)).sym z) - z ⬝ᵥ w) V := by
  obtain ⟨⟨a, f, p, hX⟩, b, g, q, hY⟩ := hX, hY
  --> a : HS X;  f : (ι → ℝ) → (ι → ℝ) → ℝ;  p : Quad fun x => f x.1 x.2
  --> hX : ∀ (z w : ι → ℝ), (X (coh w)).sym z = rexp (f z w);  b : HS Y;  g : (ι → ℝ) → (ι → ℝ) → ℝ
  --> q : Quad fun x => g x.1 x.2;  hY : ∀ (z w : ι → ℝ), (Y (coh w)).sym z = rexp (g z w)
  obtain ⟨⟨K, a⟩, K', b⟩ := a.adj.eq_op, b.eq_op
  --> K : Fock (ι ⊕ ι);  a : op K = adjoint X;  K' : Fock (ι ⊕ ι);  b : op K' = Y
  refine ⟨⟪K, K'⟫, by simpa [a, b] using! hasTr_op K K', ?_⟩
  --> ⊢ Stat₂ (fun z w => log (((X * Y) (coh w)).sym z) - z ⬝ᵥ w) ⟪K, K'⟫
  have := stat_inner (F := K) (G := K') (f := fun x => f (x ∘ .inr) (x ∘ .inl)) (g := fun x => g (x ∘ .inl) (x ∘ .inr))
    (p.comp₂ ?_ ?_) (q.comp₂ ?_ ?_) (forall_elim (by simp [← sym_op, a, sym_adjoint, hX])) (forall_elim (by simp [← sym_op, b, hY]))
  --> this : Stat₂ (fun z w => f (z ∘ Sum.inr) (z ∘ Sum.inl) + g (w ∘ Sum.inl) (w ∘ Sum.inr) - z ⬝ᵥ w) ⟪K, K'⟫
  refine (Stat.fubini (f := fun x (y : ι ⊕ ι → ℝ) => f (x ∘ .inl) (y ∘ .inl) + g (y ∘ .inr) (x ∘ .inr) - y ∘ .inl ⬝ᵥ y ∘ .inr - x ∘ .inl ⬝ᵥ x ∘ .inr)
    ((((p.comp₂ ?_ ?_).add (q.comp₂ ?_ ?_)).sub ?_).sub ?_) (forall_elim fun z w => ?main)).1
      ((this.equiv ((Equiv.sumSumSumComm ..).trans (.sumComm ..))).congr fun _ => by dsimp only; rw [sub_sub, dotProduct_block]; /-> x✝ : (ι ⊕ ι) ⊕ ι ⊕ ι → ℝ  ⊢ (long) -/ rfl)
  case main =>
    --> z w : ι → ℝ
    --> ⊢ Stat (fun y => f ((z ⊕ᵥ w) ∘ Sum.inl) (y ∘ Sum.inl) + g (y ∘ Sum.inr) ((z ⊕ᵥ w) ∘ Sum.inr) - y ∘ Sum.inl ⬝ᵥ y ∘ Sum.inr - (z ⊕ᵥ w) ∘ Sum.inl ⬝ᵥ (z ⊕ᵥ w) ∘ Sum.inr) (rexp (… ((z ⊕ᵥ w) ∘ Sum.inl) ((z ⊕ᵥ w) ∘ Sum.inr)))
    have := stat_inner (F := adjoint X (coh z)) (p.comp₂ (.const z) .id) (q.comp₂ .id (.const w)) (by simp [sym_adjoint, hX]) (hY · w)
    --> this : Stat₂ (fun z_1 w_1 => f z z_1 + g w_1 w - z_1 ⬝ᵥ w_1) ⟪(adjoint X) (coh z), Y (coh w)⟫
    rw [adjoint_inner_left] at this
    --> this : Stat₂ (fun z_1 w_1 => f z z_1 + g w_1 w - z_1 ⬝ᵥ w_1) ⟪coh z, X (Y (coh w))⟫
    exact (this.exp_log.add_const _).congr (fun _ => rfl) (exp_add ..).symm
  --> ⊢ Aff fun x => x.1 ∘ Sum.inl
  all_goals fun_prop

end Cb.Fock
end
end

section -- Fock.Ring
/-! The layer operator `T (z, w) = exp (z ⬝ t w) Ψ (M (z - w))`. Its rings and chains are again values of a `Ψ`. -/

noncomputable section
namespace Cb.Fock
open Real Finset Matrix RealInnerProductSpace
open ContinuousLinearMap (adjoint adjoint_inner_left adjoint_inner_right)

/-- Weights and charges of the configurations of a layer. -/
structure Src (β κ : Type) where
  w : β → ℝ
  p : β → κ → ℝ

/-- The parameters of `exp (z A z / 2) Ψ_Γ (M z)`. -/
structure Par (ι κ : Type) where
  A : Matrix ι ι ℝ
  M : Matrix κ ι ℝ
  Γ : Matrix κ κ ℝ

variable {ι κ β : Type} {n : ℕ}

def Src.pow (S : Src β κ) (n : ℕ) : Src (Fin n → β) (Fin n × κ) := ⟨fun s => ∏ k, S.w (s k), fun s a => S.p (s a.1) a.2⟩

def Src.Even (S : Src β κ) : Prop := ∃ σ : β ≃ β, ∀ s, S.w (σ s) = S.w s ∧ S.p (σ s) = -S.p s

def Par.ker (P : Par ι κ) : Par (ι ⊕ ι) κ := ⟨fromBlocks 0 P.A P.A 0, fromCols P.M (-P.M), P.Γ⟩

def big (n : ℕ) (B : ℕ → ℕ → Matrix κ κ ℝ) : Matrix (Fin n × κ) (Fin n × κ) ℝ := .of fun a b => (B a.1 b.1 a.2 b.2 + B b.1 a.1 b.2 a.2) / 2

theorem big_symm (B : ℕ → ℕ → Matrix κ κ ℝ) : (big n B)ᵀ = big n B := by ext; /-> i✝ j✝ : Fin n × κ  ⊢ (big n B)ᵀ i✝ j✝ = big n B i✝ j✝ -/ simp [big, add_comm]

variable [Fintype ι] [Fintype κ] [Fintype β]

theorem big_form (B : ℕ → ℕ → Matrix κ κ ℝ) (y) : y ⬝ᵥ big n B *ᵥ y = ∑ k : Fin n, ∑ j : Fin n, (y ⟨k, ·⟩) ⬝ᵥ B k j *ᵥ (y ⟨j, ·⟩) := by
  let C : Matrix (Fin n × κ) (Fin n × κ) ℝ := .of fun a b => B a.1 b.1 a.2 b.2
  trans y ⬝ᵥ C *ᵥ y
  --> ⊢ y ⬝ᵥ big n B *ᵥ y = y ⬝ᵥ C *ᵥ y
  · dots [show big n B = (2⁻¹ : ℝ) • (C + Cᵀ) from Matrix.ext fun _ _ => div_eq_inv_mul .., dot_flip C]; /-> ⊢ 2⁻¹ * (y ⬝ᵥ Cᵀ *ᵥ y + y ⬝ᵥ Cᵀ *ᵥ y) = y ⬝ᵥ Cᵀ *ᵥ y -/ ring
  --> ⊢ y ⬝ᵥ C *ᵥ y = ∑ k, ∑ j, (fun x => y (k, x)) ⬝ᵥ B ↑k ↑j *ᵥ fun x => y (j, x)
  simp only [mulVec, dotProduct, Fintype.sum_prod_type, Finset.mul_sum]
  --> ⊢ ∑ x, ∑ y_1, ∑ x_1, ∑ i, y (x, y_1) * (C (x, y_1) (x_1, i) * y (x_1, i)) = ∑ x, ∑ j, ∑ x_1, ∑ i, y (x, x_1) * (B (↑x) (↑j) x_1 i * y (j, i))
  exact sum_congr rfl fun _ _ => sum_comm

variable [DecidableEq ι] [DecidableEq κ] {P W : Par ι κ} {S : Src β κ} {V c : ℝ}

def dens (Γ : Matrix κ κ ℝ) (b : κ → ℝ) : ℝ := exp (-((b ⬝ᵥ Γ⁻¹ *ᵥ b + log Γ.det) / 2))

theorem dens_neg (Γ : Matrix κ κ ℝ) (b) : dens Γ (-b) = dens Γ b := by simp [dens, mulVec_neg]

theorem stat_dens {Γ : Matrix κ κ ℝ} {f b c} (h : Γᵀ = Γ) (e : ∀ x, f x = quad Γ b c x) : Stat f V ↔ Γ.det ≠ 0 ∧ V = exp c * dens Γ b := by
  rw [stat_quad h e, dens, ← exp_add, sub_eq_add_neg]

def Src.Psi (S : Src β κ) (Γ : Matrix κ κ ℝ) (b : κ → ℝ) : ℝ := ∑ s, S.w s * dens Γ (b - S.p s)

theorem Src.Even.Psi (h : S.Even) (Γ b) : S.Psi Γ (-b) = S.Psi Γ b :=
  have ⟨σ, h⟩ := h
  Fintype.sum_equiv σ _ _ fun s => by rw [← dens_neg]; /-> ⊢ S.w s * dens Γ (-(-b - S.p s)) = S.w (σ s) * dens Γ (b - S.p (σ s)) -/ simp [h, add_comm]

theorem Stat.insert {f : (κ → ℝ) → (Fin n × κ → ℝ) → ℝ} (h : Stat₂ f V) (k : Fin (n + 1)) :
    Stat (fun y : Fin (n + 1) × κ → ℝ => f (y ⟨k, ·⟩) fun a => y (k.succAbove a.1, a.2)) V :=
  h.equiv (.ofBijective (Sum.elim (k, ·) fun a => (k.succAbove a.1, a.2))
    ⟨by simp +contextual [Function.Injective], by simp [Function.Surjective, k.forall_iff_succAbove]⟩)

namespace Par

structure Good (P : Par ι κ) : Prop where
  A : P.Aᵀ = P.A
  Γ : P.Γᵀ = P.Γ
  det : P.Γ.det ≠ 0
  lt : ∀ x ≠ 0, |x ⬝ᵥ P.A *ᵥ x - P.M *ᵥ x ⬝ᵥ P.Γ⁻¹ *ᵥ P.M *ᵥ x| < x ⬝ᵥ x

def gauss (P : Par ι κ) (q : κ → ℝ) : Fock ι := ofSym fun z => exp (z ⬝ᵥ P.A *ᵥ z / 2) * dens P.Γ (P.M *ᵥ z - q)

def state (P : Par ι κ) (S : Src β κ) : Fock ι := ∑ s, S.w s • P.gauss (S.p s)

def T (P : Par ι κ) (S : Src β κ) : Fock ι →L[ℝ] Fock ι := op (P.ker.state S)

theorem gauss_eq (h : P.Γᵀ = P.Γ) (q z) : exp (z ⬝ᵥ P.A *ᵥ z / 2) * dens P.Γ (P.M *ᵥ z - q)
    = exp (quad (P.A - P.Mᵀ * P.Γ⁻¹ * P.M) ((P.Mᵀ * P.Γ⁻¹) *ᵥ q) (-((q ⬝ᵥ P.Γ⁻¹ *ᵥ q + log P.Γ.det) / 2)) z) := by
  have := dot_flip (P.Mᵀ * P.Γ⁻¹) z q
  --> this : z ⬝ᵥ (P.Mᵀ * P.Γ⁻¹) *ᵥ q = q ⬝ᵥ (P.Mᵀ * P.Γ⁻¹)ᵀ *ᵥ z
  dots [dens, quad, ← exp_add, exp_eq_exp, transpose_nonsing_inv, h] at this ⊢; /-> this : z ⬝ᵥ P.Mᵀ *ᵥ P.Γ⁻¹ *ᵥ q = q ⬝ᵥ P.Γ⁻¹ *ᵥ P.M *ᵥ z  ⊢ z ⬝ᵥ P.A *ᵥ z / 2 + -((z ⬝ᵥ P.Mᵀ *ᵥ P.Γ⁻¹ *ᵥ P.M *ᵥ z - q ⬝ᵥ P.Γ⁻¹ *ᵥ P.M *ᵥ z - (z ⬝ᵥ P.Mᵀ *ᵥ P.Γ⁻¹ *ᵥ q - q ⬝ᵥ P.Γ⁻¹ *ᵥ q) + log P.Γ.det) / 2) = (z ⬝ᵥ P.A *ᵥ z - z ⬝ᵥ P.Mᵀ *ᵥ P.Γ⁻¹ *ᵥ P.M *ᵥ z) / 2 + q ⬝ᵥ P.Γ⁻¹ *ᵥ P.M *ᵥ z + -… -/ linarith

namespace Good

theorem sym_gauss (h : P.Good) (q z) : (P.gauss q).sym z = exp (z ⬝ᵥ P.A *ᵥ z / 2) * dens P.Γ (P.M *ᵥ z - q) := by
  simp only [gauss, gauss_eq h.Γ]
  --> ⊢ (ofSym fun z => rexp (quad (P.A - P.Mᵀ * P.Γ⁻¹ * P.M) ((P.Mᵀ * P.Γ⁻¹) *ᵥ q) (-((q ⬝ᵥ P.Γ⁻¹ *ᵥ q + log P.Γ.det) / 2)) z)).sym z = rexp (quad (P.A - P.Mᵀ * P.Γ⁻¹ * P.M) ((P.Mᵀ * P.Γ⁻¹) *ᵥ q) (-((q ⬝ᵥ P.Γ⁻¹ *ᵥ q + log P.Γ.det) / 2)) z)
  refine sym_ofSym (Contr.exists ⟨by dots [h.A, h.Γ, transpose_nonsing_inv, Matrix.mul_assoc], ?_⟩ _ _) z
  --> ⊢ ∀ (x : ι → ℝ), x ≠ 0 → |x ⬝ᵥ (P.A - P.Mᵀ * P.Γ⁻¹ * P.M) *ᵥ x| < x ⬝ᵥ x
  have := h.lt
  --> this : ∀ (x : ι → ℝ), x ≠ 0 → |x ⬝ᵥ P.A *ᵥ x - P.M *ᵥ x ⬝ᵥ P.Γ⁻¹ *ᵥ P.M *ᵥ x| < x ⬝ᵥ x
  dots [] at this ⊢; /-> this : ∀ (x : ι → ℝ), x ≠ 0 → |x ⬝ᵥ P.A *ᵥ x - x ⬝ᵥ P.Mᵀ *ᵥ P.Γ⁻¹ *ᵥ P.M *ᵥ x| < x ⬝ᵥ x  ⊢ ∀ (x : ι → ℝ), x ≠ 0 → |x ⬝ᵥ P.A *ᵥ x - x ⬝ᵥ P.Mᵀ *ᵥ P.Γ⁻¹ *ᵥ P.M *ᵥ x| < x ⬝ᵥ x -/ exact this

theorem sym_state (h : P.Good) (S : Src β κ) (z) : (P.state S).sym z = exp (z ⬝ᵥ P.A *ᵥ z / 2) * S.Psi P.Γ (P.M *ᵥ z) := by
  simp only [state, sym_sum, h.sym_gauss, Src.Psi, Finset.mul_sum, mul_left_comm (exp _)]

theorem mix (h : P.Good) (q) : Mix (P.gauss q) fun z y => quad P.Γ (P.M *ᵥ z - q) (z ⬝ᵥ P.A *ᵥ z / 2) y :=
  ⟨by fun_prop, fun z => (stat_dens h.Γ fun _ => rfl).2 ⟨h.det, h.sym_gauss q z⟩⟩

theorem t (h : P.ker.Good) : P.Aᵀ = P.A := congr($(h.A).toBlocks₁₂)

theorem sym_layer (h : P.ker.Good) (q z w) : (op (P.ker.gauss q) (coh w)).sym z = exp (z ⬝ᵥ P.A *ᵥ w) * dens P.Γ (P.M *ᵥ (z - w) - q) := by
  rw [sym_op, h.sym_gauss]; dots [ker, fromCols_mulVec_sumElim, dot_flip P.A w z, h.t]; /-> ⊢ rexp ((0 + z ⬝ᵥ P.A *ᵥ w + (z ⬝ᵥ P.A *ᵥ w + 0)) / 2) * dens P.Γ (P.M *ᵥ z + -(P.M *ᵥ w) - q) = rexp (z ⬝ᵥ P.A *ᵥ w) * dens P.Γ (P.M *ᵥ z - P.M *ᵥ w - q) -/ ring_nf

theorem sym_T (h : P.ker.Good) (S : Src β κ) (z w) : (P.T S (coh w)).sym z = exp (z ⬝ᵥ P.A *ᵥ w) * S.Psi P.Γ (P.M *ᵥ (z - w)) := by
  rw [T, sym_op, state, sym_sum]; /-> ⊢ ∑ i, S.w i * (P.ker.gauss (S.p i)).sym (z ⊕ᵥ w) = rexp (z ⬝ᵥ P.A *ᵥ w) * S.Psi P.Γ (P.M *ᵥ (z - w)) -/ simp only [← sym_op, h.sym_layer, Src.Psi, Finset.mul_sum, mul_left_comm (exp _)]

theorem adjoint_T (h : P.ker.Good) (e : S.Even) : adjoint (P.T S) = P.T S := ext_coh fun z => Fock.ext fun w => by
  --> ⊢ ((adjoint (P.T S)) (coh z)).sym w = ((P.T S) (coh z)).sym w
  rw [sym_adjoint, h.sym_T, h.sym_T, dot_flip, h.t, ← e.Psi, ← mulVec_neg, neg_sub]

theorem par_T (h : P.ker.Good) (e : S.Even) : Commute par (P.T S) := ext_coh fun z => Fock.ext fun w => by
  --> ⊢ ((par * P.T S) (coh z)).sym w = ((P.T S * par) (coh z)).sym w
  change (par (P.T S _)).sym w = (P.T S (par _)).sym w
  --> ⊢ (par ((P.T S) (coh z))).sym w = ((P.T S) (par (coh z))).sym w
  rw [sym_par, par_coh, h.sym_T, h.sym_T, ← e.Psi]; dots []; /-> ⊢ rexp (-(w ⬝ᵥ P.A *ᵥ z)) * S.Psi P.Γ (-(-(P.M *ᵥ w) - P.M *ᵥ z)) = rexp (-(w ⬝ᵥ P.A *ᵥ z)) * S.Psi P.Γ (P.M *ᵥ w - -(P.M *ᵥ z)) -/ ring_nf

theorem par_state (h : P.Good) (e : S.Even) : par (P.state S) = P.state S := Fock.ext fun z => by dots [sym_par, h.sym_state, e.Psi, neg_neg]

end Good

def word (P : Par ι κ) (q : Fin n → κ → ℝ) : Fock ι →L[ℝ] Fock ι := (List.ofFn fun k => op (P.ker.gauss (q k))).prod

theorem word_succ (q : Fin (n + 1) → κ → ℝ) : P.word q = op (P.ker.gauss (q 0)) * P.word (q ·.succ) := by simp [word]

theorem T_pow (n) : P.T S ^ n = ∑ s : Fin n → β, (∏ k, S.w (s k)) • P.word (S.p <| s ·) := by
  induction n with
  --> ⊢ P.T S ^ 0 = ∑ s, (∏ k, S.w (s k)) • P.word fun x => S.p (s x)
  | zero => simp [word]
  | succ n ih =>
    --> ih : P.T S ^ n = ∑ s, (∏ k, S.w (s k)) • P.word fun x => S.p (s x)
    --> ⊢ P.T S ^ (n + 1) = ∑ s, (∏ k, S.w (s k)) • P.word fun x => S.p (s x)
    rw [pow_succ', ih, ← (Fin.consEquiv fun _ => β).sum_comp, Fintype.sum_prod_type, T, state, map_sum, Finset.sum_mul_sum]
    --> ⊢ (∑ i, ∑ j, op (S.w i • P.ker.gauss (S.p i)) * (∏ k, S.w (j k)) • P.word fun x => S.p (j x)) = ∑ x, ∑ y, (∏ k, S.w ((Fin.consEquiv fun x => β) (x, y) k)) • P.word fun x_1 => S.p ((Fin.consEquiv fun x => β) (x, y) x_1)
    simp only [map_smul, smul_mul_smul_comm, word_succ, Fin.prod_univ_succ]; /-> ⊢ ∑ x, ∑ x_1, (S.w x * ∏ k, S.w (x_1 k)) • (op (P.ker.gauss (S.p x)) * P.word fun x => S.p (x_1 x)) = ∑ x, ∑ x_1, (S.w ((Fin.consEquiv fun x => β) (x, x_1) 0) * ∏ i, S.w ((Fin.consEquiv fun x => β) (x, x_1) i.succ)) • (op (P.ker.gauss (S.p ((Fin.consEquiv fun x => β) (x, x_1) 0))) * P.word fun x_2 => S.p ((Fin.consEquiv fun x => β) (x, x_1) x_2.succ)) -/ rfl

def left (P : Par ι κ) (y : Fin n → κ → ℝ) : ι → ℝ := ∑ k : Fin n, y k ᵥ* (P.M * P.A ^ k.1)

def right (P : Par ι κ) (y : Fin n → κ → ℝ) : ι → ℝ := ∑ k : Fin n, y k ᵥ* (P.M * P.A ^ (n - (k + 1)))

def mid (P : Par ι κ) (k j : ℕ) : Matrix κ κ ℝ := if k = j then P.Γ else if k < j then (-2 : ℝ) • (P.M * P.A ^ (j - (k + 1)) * P.Mᵀ) else 0

def ex (P : Par ι κ) (q y : Fin n → κ → ℝ) (z w : ι → ℝ) : ℝ :=
  (∑ k : Fin n, ∑ j : Fin n, y k ⬝ᵥ P.mid k j *ᵥ y j) / 2 - ∑ k, q k ⬝ᵥ y k + P.left y ⬝ᵥ z - P.right y ⬝ᵥ w + z ⬝ᵥ P.A ^ n *ᵥ w

@[fun_prop] theorem quad_ex {E : Type} [AddCommGroup E] [Module ℝ E] {y : E → Fin n → κ → ℝ} {z w : E → ι → ℝ} (q) (hy : Aff y) (hz : Aff z)
    (hw : Aff w) : Quad fun x => P.ex q (y x) (z x) (w x) := by unfold ex left right; /-> ⊢ Quad fun x => (∑ k, ∑ j, y x k ⬝ᵥ P.mid ↑k ↑j *ᵥ y x j) / 2 - ∑ k, q k ⬝ᵥ y x k + (∑ k, y x k ᵥ* (P.M * P.A ^ ↑k)) ⬝ᵥ z x - (∑ k, y x k ᵥ* (P.M * P.A ^ (n - (↑k + 1)))) ⬝ᵥ w x + z x ⬝ᵥ P.A ^ n *ᵥ w x -/ fun_prop

theorem stat_eval {f : (ι → ℝ) → ℝ} (h : Quad f) (b c) : Stat₂ (fun z w => b ⬝ᵥ z + c + f w - z ⬝ᵥ w) (exp (c + f b)) := by
  obtain ⟨A, b', c', s, rfl⟩ := h.eq
  --> A : Matrix ι ι ℝ;  b' : ι → ℝ;  c' : ℝ;  s : Aᵀ = A;  h : Quad (quad A b' c')
  --> ⊢ Stat₂ (fun z w => b ⬝ᵥ z + c + quad A b' c' w - z ⬝ᵥ w) (rexp (c + quad A b' c' b))
  refine (stat_pair (A := 0) (b := b) (b' := b') (c := c) (c' := c') rfl s _ b (by simp) rfl (by simp)).congr (by simp [quad]) ?_
  --> ⊢ rexp (c + c' + (b ⬝ᵥ (A *ᵥ b + b') + b' ⬝ᵥ b - log (1 - 0 * A).det) / 2) = rexp (c + quad A b' c' b)
  simp [quad, dotProduct_comm b']; /-> ⊢ c + c' + (b ⬝ᵥ A *ᵥ b + b ⬝ᵥ b' + b ⬝ᵥ b') / 2 = c + (b ⬝ᵥ A *ᵥ b / 2 + b ⬝ᵥ b' + c') -/ ring

theorem ex_succ (h : P.Aᵀ = P.A) (q y : Fin (n + 1) → κ → ℝ) (z w) :
    P.ex q y z w = quad P.Γ (P.M *ᵥ z - q 0) 0 (y 0) + P.ex (q ·.succ) (y ·.succ) (P.A *ᵥ z - y 0 ᵥ* P.M) w := by
  have a (k j) : P.mid (k + 1) (j + 1) = P.mid k j ∧ P.mid (k + 1) 0 = 0 := by simp [mid]
  have b (j u v) : u ⬝ᵥ P.mid 0 (j + 1) *ᵥ v = -2 * v ⬝ᵥ P.M *ᵥ P.A ^ j *ᵥ P.Mᵀ *ᵥ u := by
    rw [dot_flip, mid, if_neg (by simp), if_pos (by simp)]; dots [h]; /-> ⊢ -2 * v ⬝ᵥ P.M *ᵥ P.A ^ (j + 1 - (0 + 1)) *ᵥ P.Mᵀ *ᵥ u = -2 * v ⬝ᵥ P.M *ᵥ P.A ^ j *ᵥ P.Mᵀ *ᵥ u -/ rfl
  dots [ex, left, right, quad, Fin.sum_univ_succ, Fin.val_succ, Fin.val_zero, a, (a _ 0).2, b, h, sum_dotProduct, Nat.add_sub_add_right, Nat.sub_zero,
    pow_succ, pow_zero, ← Finset.mul_sum, sum_sub_distrib, show P.mid 0 0 = P.Γ from rfl, zero_add]
  simp only [mulVec_mulVec _ _ P.A, mulVec_mulVec _ P.A, pow_mul_comm', dot_flip P.M (y 0) z]; dots []; ring

theorem Good.stat_word (h : P.ker.Good) (q : Fin n → κ → ℝ) (w z) : Stat (fun y : Fin n × κ → ℝ => P.ex q (y ⟨·, ·⟩) z w) ((P.word q (coh w)).sym z) := by
  induction n generalizing z with
  --> q : Fin 0 → κ → ℝ
  | zero => exact ⟨0, 0, z ⬝ᵥ w, rfl, by simp [ex, left, right, quad], by simp, 0, by simp, by simp [word, sym_coh]⟩
  | succ n ih =>
    --> ih : ∀ (q : Fin n → κ → ℝ) (z : ι → ℝ), Stat (fun y => P.ex q (fun x1 x2 => y (x1, x2)) z w) (((P.word q) (coh w)).sym z)
    --> q : Fin (n + 1) → κ → ℝ
    have a : Mix (adjoint (op (P.ker.gauss (q 0))) (coh z)) fun u y => quad P.Γ (P.M *ᵥ (z - u) - q 0) (z ⬝ᵥ P.A *ᵥ u) y :=
      ⟨by fun_prop, fun u => (stat_dens h.Γ fun _ => rfl).2 ⟨h.det, (sym_adjoint ..).trans (h.sym_layer ..)⟩⟩
    refine ((a.inner ⟨by fun_prop, ih (q ·.succ)⟩ fun y y' => (stat_eval (f := (P.ex (q ·.succ) (y' ⟨·, ·⟩) · w)) (by fun_prop)
      (P.A *ᵥ z - y ᵥ* P.M) (quad P.Γ (P.M *ᵥ z - q 0) 0 y)).congr (forall_elim fun u v => ?_)).insert 0).congr
      (fun y => (ex_succ h.t q (y ⟨·, ·⟩) z w).symm) (by rw [adjoint_inner_left, word_succ]; /-> ⊢ ⟪coh z, (op (P.ker.gauss (q 0))) ((P.word fun x => q x.succ) (coh w))⟫ = ((op (P.ker.gauss (q 0)) * P.word fun x => q x.succ) (coh w)).sym z -/ rfl)
    --> y : κ → ℝ;  y' : Fin n × κ → ℝ;  u v : ι → ℝ
    --> ⊢ (fun z_1 w_1 => (P.A *ᵥ z - y ᵥ* P.M) ⬝ᵥ z_1 + quad P.Γ (P.M *ᵥ z - q 0) 0 y + P.ex (fun x => q x.succ) (fun x1 x2 => y' (x1, x2)) w_1 w - z_1 ⬝ᵥ w_1) ((u ⊕ᵥ v) ∘ Sum.inl) ((u ⊕ᵥ v) ∘ Sum.inr) = (fun z_1 w_1 => quad P.Γ (P.M *ᵥ (z - z_1) - q 0) (z ⬝ᵥ P.A *ᵥ z_1) y + P.ex (fun x => q x.succ) (fun x1 x2 => y' (x1, x2)) w_1 w - z_1 ⬝ᵥ w_1) ((u ⊕ᵥ v) ∘ Sum.inl) ((u ⊕ᵥ v) ∘ Sum.inr)
    dots [quad, h.t, dot_flip P.M]; /-> ⊢ z ⬝ᵥ P.A *ᵥ u - u ⬝ᵥ P.Mᵀ *ᵥ y + (y ⬝ᵥ P.Γ *ᵥ y / 2 + (z ⬝ᵥ P.Mᵀ *ᵥ y - q 0 ⬝ᵥ y) + 0) + P.ex (fun x => q x.succ) (fun x1 x2 => y' (x1, x2)) v w - u ⬝ᵥ v = y ⬝ᵥ P.Γ *ᵥ y / 2 + (z ⬝ᵥ P.Mᵀ *ᵥ y - u ⬝ᵥ P.Mᵀ *ᵥ y - q 0 ⬝ᵥ y) + z ⬝ᵥ P.A *ᵥ u + P.ex (fun x => q x.succ) (fun x1 x2 => y' (x1, x2)) v w - u ⬝ᵥ v -/ ring

theorem quad_big (B) (q : Fin n → κ → ℝ) (c y) : quad (big n B) (0 - fun a => q a.1 a.2) c y
    = (∑ k : Fin n, ∑ j : Fin n, (y ⟨k, ·⟩) ⬝ᵥ B k j *ᵥ (y ⟨j, ·⟩)) / 2 - ∑ k, q k ⬝ᵥ (y ⟨k, ·⟩) + c := by
  rw [quad, big_form, zero_sub, neg_dotProduct, dotProduct, Fintype.sum_prod_type]; /-> ⊢ … + -∑ x, ∑ y_1, q (x, y_1).1 (x, y_1).2 * y (x, y_1) + c = ((∑ k, ∑ j, (fun x => y (k, x)) ⬝ᵥ B ↑k ↑j *ᵥ fun x => y (j, x)) / 2 - ∑ k, q k ⬝ᵥ fun x => y (k, x)) + c -/ rfl

theorem sum_outer (U U' : ℕ → Matrix κ ι ℝ) (N : Matrix ι ι ℝ) (y : Fin n → κ → ℝ) :
    ∑ k : Fin n, ∑ j : Fin n, y k ⬝ᵥ (U k * N * (U' j)ᵀ) *ᵥ y j = (∑ k : Fin n, y k ᵥ* U k) ⬝ᵥ N *ᵥ ∑ k : Fin n, y k ᵥ* U' k := by
  rw [sum_dotProduct]; /-> ⊢ ∑ k, ∑ j, y k ⬝ᵥ (U ↑k * N * (U' ↑j)ᵀ) *ᵥ y j = ∑ i, y i ᵥ* U ↑i ⬝ᵥ N *ᵥ ∑ k, y k ᵥ* U' ↑k -/ dots [mulVec_sum, dotProduct_sum]

/-- The covariance of `n` layers with direct part `B` and a loop `U D⁻¹ U'ᵀ`. -/
def cov (n : ℕ) (B : ℕ → ℕ → Matrix κ κ ℝ) (U U' : ℕ → Matrix κ ι ℝ) (D : Matrix ι ι ℝ) := big n fun k j => B k j + U k * D⁻¹ * (U' j)ᵀ

theorem stat_cov {B U U'} {D : Matrix ι ι ℝ} {q : Fin n → κ → ℝ} {f} (h : Stat f V) (e : ∀ y : Fin n → κ → ℝ, f (fun a : _ × _ => y a.1 a.2) =
    ((∑ k : Fin n, ∑ j : Fin n, y k ⬝ᵥ B k.1 j.1 *ᵥ y j) + (∑ k : Fin n, y k ᵥ* U k.1) ⬝ᵥ D⁻¹ *ᵥ (∑ k : Fin n, y k ᵥ* U' k.1)) / 2 - ∑ k, q k ⬝ᵥ y k + c) :
    V = exp c * dens (cov n B U U' D) (0 - fun a => q a.1 a.2) := by
  refine ((stat_dens (big_symm _) fun y => (e (y ⟨·, ·⟩)).trans ?_).1 h).2
  --> y : Fin n × κ → ℝ
  --> ⊢ (((∑ k, ∑ j, (fun x2 => y (k, x2)) ⬝ᵥ B ↑k ↑j *ᵥ fun x2 => y (j, x2)) + (∑ k, (fun x2 => y (k, x2)) ᵥ* U ↑k) ⬝ᵥ D⁻¹ *ᵥ ∑ k, (fun x2 => y (k, x2)) ᵥ* U' ↑k) / 2 - ∑ k, q k ⬝ᵥ fun x2 => y (k, x2)) + c = quad (big n fun k j => B k j + U k * D⁻¹ * (U' j)ᵀ) (0 - fun a => q a.1 a.2) c y
  simp only [quad_big, add_mulVec, dotProduct_add, sum_add_distrib, sum_outer]

def ringCov (P : Par ι κ) (n : ℕ) (D : Matrix ι ι ℝ) :=
  cov n P.mid (fun k => (-2 : ℝ) • (P.M * P.A ^ (n - (k + 1)) * D)) (fun k => P.M * P.A ^ k) (1 - P.A ^ n * D)

variable {D : Matrix ι ι ℝ} {U : Fock ι →L[ℝ] Fock ι}

theorem Good.tr_word (h : P.ker.Good) (hU : ∀ z, U (coh z) = coh (D *ᵥ z)) (hn : 2 ≤ n) (d : (1 - P.A ^ n * D).det ≠ 0) (q : Fin n → κ → ℝ) :
    HasTr (P.word q * U) (exp (-log (1 - P.A ^ n * D).det) * dens (P.ringCov n D) (0 - fun a => q a.1 a.2)) := by
  have a {n} (q : Fin n → κ → ℝ) (z w) : Stat _ ((P.word q (U (coh w))).sym z) := hU w ▸ h.stat_word q (D *ᵥ w) z
  --> a : ∀ {n : ℕ} (q : Fin n → κ → ℝ) (z w : ι → ℝ), Stat (fun y => P.ex q (fun x1 x2 => y (x1, x2)) z (D *ᵥ w)) (((P.word q) (U (coh w))).sym z)
  obtain ⟨V, k, l⟩ : ∃ V, HasTr (P.word q * U) V ∧ Stat₂ (fun z w => log (((P.word q * U) (coh w)).sym z) - z ⬝ᵥ w) V := by
    obtain ⟨n, rfl⟩ := Nat.exists_eq_add_of_le' hn
    --> hn : 2 ≤ n + 2;  d : (1 - P.A ^ (n + 2) * D).det ≠ 0;  q : Fin (n + 2) → κ → ℝ
    rw [word_succ, mul_assoc]
    --> ⊢ ∃ V, HasTr (op (P.ker.gauss (q 0)) * ((P.word fun x => q x.succ) * U)) V ∧ Stat₂ (fun z w => log (((op (P.ker.gauss (q 0)) * ((P.word fun x => q x.succ) * U)) (coh w)).sym z) - z ⬝ᵥ w) V
    refine IsGauss.tr ⟨hs_op _, _, ?_, fun z w => (h.sym_layer ..).trans (exp_add ..).symm⟩
      ⟨?_, _, Stat.isQuad ?_ fun x => (a _ x.1 x.2).exp_log, fun z w => (exp_log (a _ z w).pos).symm⟩
    --> ⊢ Quad fun x => x.1 ⬝ᵥ P.A *ᵥ x.2 + -(((P.M *ᵥ (x.1 - x.2) - q 0) ⬝ᵥ P.Γ⁻¹ *ᵥ (P.M *ᵥ (x.1 - x.2) - q 0) + log P.Γ.det) / 2)
    exacts [by fun_prop, by rw [word_succ]; exact ((hs_op _).comp_right _).comp_right _, by fun_prop]
  refine (congrArg (HasTr _) ?_).mp k
  --> ⊢ V = rexp (-log (1 - P.A ^ n * D).det) * dens (P.ringCov n D) (0 - fun a => q a.1 a.2)
  obtain ⟨C, hC⟩ : ∃ C, C = 1 - P.A ^ n * D := ⟨_, rfl⟩
  rw [ringCov]; rw [← hC] at d ⊢
  --> d : C.det ≠ 0
  --> ⊢ V = rexp (-log C.det) * dens (cov n P.mid (fun k => -2 • (P.M * P.A ^ (n - (k + 1)) * D)) (fun k => P.M * P.A ^ k) C) (0 - fun a => q a.1 a.2)
  have b (y) := stat_block (A := 0) (A' := 0) (C := C) (b := P.left y) (b' := -(P.right y ᵥ* D)) (c := P.ex q y 0 0) (c' := 0) rfl rfl
    (Cᵀ⁻¹ *ᵥ -(P.right y ᵥ* D)) (C⁻¹ *ᵥ P.left y) (by simp [d]) (by simp [d]) (by simp) (mul_ne_zero d d)
  --> b : ∀ (y : Fin n → κ → ℝ), Stat₂ (fun z w => quad 0 (P.left y) (P.ex q y 0 0) z + quad 0 (-(P.right y ᵥ* D)) 0 w - z ⬝ᵥ C *ᵥ w) (rexp (P.ex q y 0 0 + 0 + (P.left y ⬝ᵥ Cᵀ⁻¹ *ᵥ -(P.right y ᵥ* D) + -(P.right y ᵥ* D) ⬝ᵥ C⁻¹ *ᵥ P.left y - log (C.det * C.det)) / 2))
  refine stat_cov (l.swap (f := fun x y => P.ex q (y ⟨·, ·⟩) (x ∘ .inl) (D *ᵥ x ∘ .inr) - x ∘ .inl ⬝ᵥ x ∘ .inr) (by fun_prop)
    (fun x => ((a q (x ∘ .inl) (x ∘ .inr)).exp_log.add_const (-(x ∘ .inl ⬝ᵥ x ∘ .inr))).congr (fun _ => rfl) (exp_add ..).symm) fun y => (b (y ⟨·, ·⟩)).congr (forall_elim fun z w => ?_)) fun y => ?_
  --> y : Fin n × κ → ℝ;  z w : ι → ℝ
  --> ⊢ (fun z w => quad 0 (P.left fun x1 x2 => y (x1, x2)) (P.ex q (fun x1 x2 => y (x1, x2)) 0 0) z + quad 0 (-((P.right fun x1 x2 => y (x1, x2)) ᵥ* D)) 0 w - z ⬝ᵥ C *ᵥ w) ((z ⊕ᵥ w) ∘ Sum.inl) ((z ⊕ᵥ w) ∘ Sum.inr) = P.ex q (fun x1 x2 => y (x1, x2)) ((z ⊕ᵥ w) ∘ Sum.inl) (D *ᵥ (z ⊕ᵥ w) ∘ Sum.inr) - (z ⊕ᵥ w) ∘ Sum.inl ⬝ᵥ (z ⊕ᵥ w) ∘ Sum.inr
  · dots [quad, ex, hC]; ring
  --> y : Fin n → κ → ℝ  ⊢ (long)
  · rw [← left]; dots [ex, log_mul d d, dot_flip Cᵀ⁻¹, transpose_nonsing_inv, right, sum_dotProduct, ← Finset.mul_sum]; ring

/-- Rings. -/
theorem Good.ring (h : P.ker.Good) (hU : ∀ z, U (coh z) = coh (D *ᵥ z)) (hn : 2 ≤ n) (d : (1 - P.A ^ n * D).det ≠ 0) (S : Src β κ) :
    HasTr (P.T S ^ n * U) (exp (-log (1 - P.A ^ n * D).det) * (S.pow n).Psi (P.ringCov n D) 0) := by
  simp only [T_pow, Finset.sum_mul, smul_mul_assoc, HasTr, _root_.sum_apply, _root_.smul_apply, inner_sum, inner_smul_right, Src.Psi,
    Finset.mul_sum, mul_left_comm (exp _)]
  --> ⊢ HasSum (fun n_1 => ∑ x, (∏ k, S.w (x k)) * ⟪basis n_1, ((P.word fun x_1 => S.p (x x_1)) * U) (basis n_1)⟫) (∑ x, (S.pow n).w x * (rexp (-log (1 - P.A ^ n * D).det) * dens (P.ringCov n D) (0 - (S.pow n).p x)))
  exact hasSum_sum fun s _ => (h.tr_word hU hn d _).mul_left _

/-! In a chain, layers `0` and `n + 1` are the walls. -/

def chB (P W : Par ι κ) (n k j : ℕ) : Matrix κ κ ℝ := if 0 < k ∧ k ≤ n ∧ 0 < j ∧ j ≤ n then P.mid k j else if k = j then W.Γ else 0

def chL (W : Par ι κ) (k : ℕ) : Matrix κ ι ℝ := if k = 0 then -W.M else 0

def chQ (P : Par ι κ) (n k : ℕ) : Matrix κ ι ℝ := if 0 < k ∧ k ≤ n then -(P.M * P.A ^ (n - k)) else 0

def chW (W : Par ι κ) (n k : ℕ) : Matrix κ ι ℝ := if k ≤ n then 0 else W.M

def chR (P W : Par ι κ) (n k : ℕ) : Matrix κ ι ℝ := (if 0 < k ∧ k ≤ n then P.M * P.A ^ (k - 1) else 0) + (P.chQ n k * W.A + W.chW n k) * P.A ^ n

def chD (P W : Par ι κ) (n : ℕ) : Matrix ι ι ℝ := 1 - W.A * (P.A ^ n * W.A * P.A ^ n)

def chainCov (P W : Par ι κ) (n : ℕ) := cov (n + 2) (fun k j => P.chB W n k j + (P.chQ n k * W.A + (2 : ℝ) • W.chW n k) * (P.chQ n j)ᵀ + W.chL k * (P.chR W n j)ᵀ)
  (fun k => W.chL k * (P.A ^ n * W.A * P.A ^ n) + P.chR W n k) (fun k => W.chL k + P.chR W n k * W.A) (P.chD W n)

theorem sum_chain {M : Type} [AddCommMonoid M] (f : Fin (n + 2) → M) : ∑ k, f k = f 0 + (∑ k : Fin n, f k.castSucc.succ + f (Fin.last n).succ) := by
  rw [Fin.sum_univ_succ, Fin.sum_univ_castSucc]

theorem Good.chain_word (h : P.ker.Good) (k : W.Good) (d : (P.chD W n).det ≠ 0) (q : Fin (n + 2) → κ → ℝ) :
    ⟪W.gauss (-q 0), P.word (q ·.castSucc.succ) (W.gauss (q (Fin.last n).succ))⟫
      = exp (-log (P.chD W n).det / 2) * dens (P.chainCov W n) (0 - fun a => q a.1 a.2) := by
  let Q (y : Fin (n + 1) × κ → ℝ) := -P.right (y ⟨·.castSucc, ·⟩)
  let R (y : Fin (n + 1) × κ → ℝ) := P.left (y ⟨·.castSucc, ·⟩) + (Q y ᵥ* W.A + (y ⟨.last n, ·⟩) ᵥ* W.M) ᵥ* P.A ^ n
  let c (y : Fin (n + 1) × κ → ℝ) := P.ex (q ·.castSucc.succ) (y ⟨·.castSucc, ·⟩) 0 0
    + quad W.Γ (W.M *ᵥ Q y - q (Fin.last n).succ) (Q y ⬝ᵥ W.A *ᵥ Q y / 2) (y ⟨.last n, ·⟩)
  have a : Mix (P.word (q ·.castSucc.succ) (W.gauss (q (Fin.last n).succ))) fun z y => quad (P.A ^ n * W.A * P.A ^ n) (R y) (c y) z := by
    refine ⟨by simp only [R, c, Q, left, right]; fun_prop, fun z => ?_⟩
    --> z : ι → ℝ
    --> ⊢ Stat ((fun z y => …) z) (((P.word fun x => q x.castSucc.succ) (W.gauss (q (Fin.last n).succ))).sym z)
    have a : Mix (adjoint (P.word (q ·.castSucc.succ)) (coh z)) fun w (y : Fin n × κ → ℝ) => P.ex (q ·.castSucc.succ) (y ⟨·, ·⟩) z w :=
      ⟨by fun_prop, fun w => sym_adjoint _ z w ▸ h.stat_word ..⟩
    refine ((Stat.flip (a.inner (k.mix (q (Fin.last n).succ)) fun y v => (stat_eval (f := fun w => quad W.Γ (W.M *ᵥ w - q (Fin.last n).succ) (w ⬝ᵥ W.A *ᵥ w / 2) v) (by fun_prop)
      (P.A ^ n *ᵥ z - P.right (y ⟨·, ·⟩)) (P.ex (q ·.castSucc.succ) (y ⟨·, ·⟩) z 0)).congr (forall_elim fun u v => ?_))).insert (.last n)).congr
      (fun y => ?_) (adjoint_inner_left ..)
    --> y : Fin n × κ → ℝ;  v✝ : κ → ℝ;  u v : ι → ℝ  ⊢ (long)
    · dots [ex, h.t]; ring
    --> y : Fin (n + 1) × κ → ℝ  ⊢ (long)
    · have := And.intro (dot_flip (P.A ^ n * W.A) z (Q y)) (dot_flip (P.A ^ n * W.Mᵀ) z (y ⟨.last n, ·⟩))
      --> this : z ⬝ᵥ (P.A ^ n * W.A) *ᵥ Q y = Q y ⬝ᵥ (P.A ^ n * W.A)ᵀ *ᵥ z ∧ (z ⬝ᵥ (P.A ^ n * W.Mᵀ) *ᵥ fun x => y (Fin.last n, x)) = (fun x => y (Fin.last n, x)) ⬝ᵥ (P.A ^ n * W.Mᵀ)ᵀ *ᵥ z
      --> ⊢ (long)
      dots [ex, quad, h.t, k.A, Q, R, c, Fin.succAbove_last] at this ⊢; /-> this : -(z ⬝ᵥ P.A ^ n *ᵥ W.A *ᵥ P.right fun x1 x2 => y (x1.castSucc, x2)) = -((P.right fun x1 x2 => y (x1.castSucc, x2)) ⬝ᵥ W.A *ᵥ P.A ^ n *ᵥ z) ∧ (z ⬝ᵥ P.A ^ n *ᵥ W.Mᵀ *ᵥ fun x => y (Fin.last n, x)) = (fun x => y (Fin.last n, x)) ⬝ᵥ W.M *ᵥ P.A ^ n *ᵥ z  ⊢ (long) -/ linarith only [this]
  have b : Mix (W.gauss (-q 0)) fun z y => quad W.Γ (-(W.M *ᵥ z - -q 0)) (z ⬝ᵥ W.A *ᵥ z / 2) y :=
    ⟨by fun_prop, fun z => (stat_dens k.Γ fun _ => rfl).2 ⟨k.det, by rw [dens_neg, k.sym_gauss]⟩⟩
  have e (v y) := stat_pair (A' := P.A ^ n * W.A * P.A ^ n) (b := -(v ᵥ* W.M)) (b' := R y) (c := quad W.Γ (-q 0) 0 v) (c' := c y) k.A
    (by dots [k.A, h.t, mul_assoc]) _ ((P.chD W n)⁻¹ *ᵥ (-(v ᵥ* W.M) + R y ᵥ* W.A)) (by
      --> v : κ → ℝ;  y : Fin (n + 1) × κ → ℝ
      --> ⊢ (P.chD W n)⁻¹ *ᵥ (-(v ᵥ* W.M) + R y ᵥ* W.A) = W.A *ᵥ ((P.A ^ n * W.A * P.A ^ n) *ᵥ (P.chD W n)⁻¹ *ᵥ (-(v ᵥ* W.M) + R y ᵥ* W.A) + R y) + -(v ᵥ* W.M)
      have this (x) : P.chD W n *ᵥ (P.chD W n)⁻¹ *ᵥ x = x := by simp [d]
      specialize this (-(v ᵥ* W.M) + R y ᵥ* W.A)
      --> this : P.chD W n *ᵥ (P.chD W n)⁻¹ *ᵥ (-(v ᵥ* W.M) + R y ᵥ* W.A) = -(v ᵥ* W.M) + R y ᵥ* W.A
      generalize (P.chD W n)⁻¹ *ᵥ _ = x at this ⊢
      --> x : ι → ℝ;  this : P.chD W n *ᵥ x = -(v ᵥ* W.M) + R y ᵥ* W.A
      --> ⊢ x = W.A *ᵥ ((P.A ^ n * W.A * P.A ^ n) *ᵥ x + R y) + -(v ᵥ* W.M)
      dots [chD, k.A] at this ⊢; linear_combination this) rfl d
  --> e : ∀ (v : κ → ℝ) (y : Fin (n + 1) × κ → ℝ), Stat₂ (fun z w => quad W.A (-(v ᵥ* W.M)) (quad W.Γ (-q 0) 0 v) z + quad (P.A ^ n * W.A * P.A ^ n) (R y) (c y) w - z ⬝ᵥ w) (rexp (quad W.Γ (-q 0) 0 v + c y + (-(v ᵥ* W.M) ⬝ᵥ ((P.A ^ n * W.A * P.A ^ n) *ᵥ (P.chD W n)⁻¹ *ᵥ (-(v ᵥ* W.M) + R y ᵥ* W.A) + R y) + R y ⬝ᵥ (P.chD W n)⁻¹ *ᵥ (-(v ᵥ* W.M) + R y ᵥ* W.A) - log (1 - W.A * (P.A ^ n * W.A * P.A ^ n)).det) / 2))
  refine stat_cov ((b.inner a fun v y => (e v y).congr (forall_elim fun z w => ?_)).insert 0) fun y => ?_
  --> v : κ → ℝ;  y : Fin (n + 1) × κ → ℝ;  z w : ι → ℝ
  --> ⊢ (fun z w => quad W.A (-(v ᵥ* W.M)) (quad W.Γ (-q 0) 0 v) z + quad (P.A ^ n * W.A * P.A ^ n) (R y) (c y) w - z ⬝ᵥ w) ((z ⊕ᵥ w) ∘ Sum.inl) ((z ⊕ᵥ w) ∘ Sum.inr) = (fun z w => quad W.Γ (-(W.M *ᵥ z - -q 0)) (z ⬝ᵥ W.A *ᵥ z / 2) v + quad (P.A ^ n * W.A * P.A ^ n) (R y) (c y) w - z ⬝ᵥ w) ((z ⊕ᵥ w) ∘ Sum.inl) ((z ⊕ᵥ w) ∘ Sum.inr)
  · dots [quad, dot_flip W.M]; /-> ⊢ z ⬝ᵥ W.A *ᵥ z / 2 + -(z ⬝ᵥ W.Mᵀ *ᵥ v) + (v ⬝ᵥ W.Γ *ᵥ v / 2 + -(q 0 ⬝ᵥ v) + 0) + (w ⬝ᵥ P.A ^ n *ᵥ W.A *ᵥ P.A ^ n *ᵥ w / 2 + R y ⬝ᵥ w + c y) - z ⬝ᵥ w = v ⬝ᵥ W.Γ *ᵥ v / 2 + -(z ⬝ᵥ W.Mᵀ *ᵥ v - -(q 0 ⬝ᵥ v)) + z ⬝ᵥ W.A *ᵥ z / 2 + (w ⬝ᵥ P.A ^ n *ᵥ W.A *ᵥ P.A ^ n *ᵥ w / 2 + R y ⬝ᵥ w + c y) - z ⬝ᵥ w -/ ring
  --> y : Fin (n + 2) → κ → ℝ  ⊢ (long)
  have r : ∑ k : Fin (n + 2), y k ᵥ* P.chR W n k = R (fun a => y a.1.succ a.2) ∧ ∑ k : Fin (n + 2), y k ᵥ* P.chQ n k = Q (fun a => y a.1.succ a.2)
      ∧ ∑ k : Fin (n + 2), y k ᵥ* W.chL k = -(y 0 ᵥ* W.M) ∧ ∑ k : Fin (n + 2), y k ᵥ* W.chW n k = y (Fin.last n).succ ᵥ* W.M := by
    refine (and_iff_right_of_imp fun r => ?_).2 (by simp [sum_chain, chQ, chL, chW, Q, right, vecMul_neg])
    --> r : (∑ k, y k ᵥ* P.chQ n ↑k = Q fun a => y a.1.succ a.2) ∧ ∑ k, y k ᵥ* W.chL ↑k = -(y 0 ᵥ* W.M) ∧ ∑ k, y k ᵥ* W.chW n ↑k = y (Fin.last n).succ ᵥ* W.M
    --> ⊢ ∑ k, y k ᵥ* P.chR W n ↑k = R fun a => y a.1.succ a.2
    simp only [chR, vecMul_add, ← vecMul_vecMul, sum_add_distrib, ← sum_vecMul, r]; /-> ⊢ (∑ x, y x ᵥ* if 0 < ↑x ∧ ↑x ≤ n then P.M * P.A ^ (↑x - 1) else 0) + ((Q fun a => y a.1.succ a.2) ᵥ* W.A + y (Fin.last n).succ ᵥ* W.M) ᵥ* P.A ^ n = R fun a => y a.1.succ a.2 -/ simp [sum_chain, R, left]
  have s (U U' : ℕ → Matrix κ ι ℝ) := sum_outer U U' 1 y
  --> s : ∀ (U U' : ℕ → Matrix κ ι ℝ), ∑ k, ∑ j, y k ⬝ᵥ (U ↑k * 1 * (U' ↑j)ᵀ) *ᵥ y j = (∑ k, y k ᵥ* U ↑k) ⬝ᵥ 1 *ᵥ ∑ k, y k ᵥ* U' ↑k
  --> ⊢ (long)
  simp only [Matrix.mul_one, one_mulVec] at s
  --> s : ∀ (U U' : ℕ → Matrix κ ι ℝ), ∑ x, ∑ x_1, y x ⬝ᵥ (U ↑x * (U' ↑x_1)ᵀ) *ᵥ y x_1 = (∑ k, y k ᵥ* U ↑k) ⬝ᵥ ∑ k, y k ᵥ* U' ↑k
  --> ⊢ (long)
  have t : ∑ k : Fin (n + 2), ∑ j : Fin (n + 2), y k ⬝ᵥ P.chB W n k j *ᵥ y j = y 0 ⬝ᵥ W.Γ *ᵥ y 0 + (∑ k : Fin n, ∑ j : Fin n,
      y k.castSucc.succ ⬝ᵥ P.mid k j *ᵥ y j.castSucc.succ + y (Fin.last n).succ ⬝ᵥ W.Γ *ᵥ y (Fin.last n).succ) := by
    simp [sum_chain, chB, mid, (Fin.is_lt _).ne, (Fin.is_lt _).ne']
  conv_rhs => simp only [add_mulVec, dotProduct_add, sum_add_distrib, s, s fun k => P.chQ n k * W.A + (2 : ℝ) • W.chW n k, t,
    vecMul_add, ← vecMul_vecMul, vecMul_smul, ← Finset.smul_sum, ← sum_vecMul, r]
  rw [← chD, sum_chain fun k => q k ⬝ᵥ y k]
  simp only [Fin.succAbove_zero, c]
  generalize (P.chD W n)⁻¹ *ᵥ _ = x
  --> x : ι → ℝ  ⊢ (long)
  dots [quad, ex, dot_flip W.Mᵀ]; ring

/-- Chains. -/
theorem Good.chain (h : P.ker.Good) (k : W.Good) (d : (P.chD W n).det ≠ 0) (e : S.Even) :
    ⟪W.state S, (P.T S ^ n) (W.state S)⟫ = exp (-log (P.chD W n).det / 2) * (S.pow (n + 2)).Psi (P.chainCov W n) 0 := by
  obtain ⟨σ, e⟩ := e
  --> σ : β ≃ β;  e : ∀ (s : β), S.w (σ s) = S.w s ∧ S.p (σ s) = -S.p s
  rw [state]; nth_rw 1 [← σ.sum_comp]
  --> ⊢ ⟪∑ i, S.w (σ i) • W.gauss (S.p (σ i)), (P.T S ^ n) (∑ s, S.w s • W.gauss (S.p s))⟫ = …
  rw [Src.Psi, ← (Fin.consEquiv fun _ => β).sum_comp, Fintype.sum_prod_type, sum_inner, map_sum]
  --> ⊢ ∑ i, ⟪S.w (σ i) • W.gauss (S.p (σ i)), ∑ x, (P.T S ^ n) (S.w x • W.gauss (S.p x))⟫ = rexp (-log (P.chD W n).det / 2) * ∑ x, ∑ y, (S.pow (n + 2)).w ((Fin.consEquiv fun x => β) (x, y)) * dens (P.chainCov W n) (0 - (S.pow (n + 2)).p ((Fin.consEquiv fun x => β) (x, y)))
  simp only [T_pow, ← (Fin.snocEquiv fun _ => β).sum_comp, Fintype.sum_prod_type, _root_.sum_apply, inner_sum, Finset.mul_sum]
  --> ⊢ ∑ x, ∑ x_1, ∑ i, ⟪S.w (σ x) • W.gauss (S.p (σ x)), ((∏ k, S.w (i k)) • P.word fun x => S.p (i x)) (S.w x_1 • W.gauss (S.p x_1))⟫ = ∑ x, ∑ x_1, ∑ i, rexp (-log (P.chD W n).det / 2) * ((S.pow (n + 2)).w ((Fin.consEquiv fun x => β) (x, (Fin.snocEquiv fun x => β) (x_1, i))) * dens (P.chainCov W n) (0 - (S.pow (n + 2)).p ((Fin.consEquiv fun x => β) (x, (Fin.snocEquiv fun x => β) (x_1, i)))))
  congr! 3 with a _ b _ s
  --> a : β;  a✝² : a ∈ univ;  b : β;  a✝¹ : b ∈ univ;  s : Fin n → β;  a✝ : s ∈ univ
  --> ⊢ ⟪S.w (σ a) • W.gauss (S.p (σ a)), ((∏ k, S.w (s k)) • P.word fun x => S.p (s x)) (S.w b • W.gauss (S.p b))⟫ = rexp (-log (P.chD W n).det / 2) * ((S.pow (n + 2)).w ((Fin.consEquiv fun x => β) (a, (Fin.snocEquiv fun x => β) (b, s))) * dens (P.chainCov W n) (0 - (S.pow (n + 2)).p ((Fin.consEquiv fun x => β) (a, (Fin.snocEquiv fun x => β) (b, s)))))
  have := h.chain_word k d fun k => S.p (Fin.consEquiv (fun _ => β) (a, Fin.snocEquiv (fun _ => β) (b, s)) k)
  rw [mul_left_comm, Src.pow, ← this]
  --> ⊢ … = { w := fun s => ∏ k, S.w (s k), p := fun s a => S.p (s a.1) a.2 }.w … * ⟪W.gauss (-S.p ((Fin.consEquiv fun x => β) … 0)), (P.word fun x => S.p ((Fin.consEquiv fun x => β) (a, (Fin.snocEquiv fun x => β) (b, s)) x.castSucc.succ)) (W.gauss (S.p ((Fin.consEquiv fun x => β) (a, (Fin.snocEquiv fun x => β) (b, s)) (Fin.last n).succ)))⟫
  simp [e, inner_smul_left, inner_smul_right, Fin.prod_univ_succ (n := n + 1), Fin.prod_univ_castSucc (n := n)]; /-> ⊢ S.w b * ((∏ k, S.w (s k)) * (S.w a * ⟪W.gauss (-S.p a), (P.word fun x => S.p (s x)) (W.gauss (S.p b))⟫)) = S.w a * ((∏ k, S.w (s k)) * S.w b) * ⟪W.gauss (-S.p a), (P.word fun x => S.p (s x)) (W.gauss (S.p b))⟫ -/ ring

end Par
end Cb.Fock
end
end

section -- Fock.Block
/-! Block-diagonal matrices given by tables. -/

noncomputable section
namespace Cb.Fock
open Real Finset Matrix

variable {S l m n : ℕ} (f g : ℕ → ℕ → ℕ → ℝ)

def mat (m n : ℕ) (f : ℕ → ℕ → ℝ) : Matrix (Fin m) (Fin n) ℝ := .of fun i j => f i j

def blk : Matrix (Fin m × Fin S) (Fin n × Fin S) ℝ := blockDiagonal fun s => mat m n (f s)

local notation "Blk" m:max n:max => Matrix (Fin m × Fin S) (Fin n × Fin S) ℝ

theorem blk_apply (i j) : (blk f : Blk m n) i j = if i.2 = j.2 then f i.2 i.1 j.1 else 0 := rfl

theorem blk_congr {f g} (h : ∀ s < S, ∀ i < m, ∀ j < n, f s i j = g s i j) : (blk f : Blk m n) = blk g := by ext; /-> i✝ : Fin m × Fin S;  j✝ : Fin n × Fin S  ⊢ blk f i✝ j✝ = blk g i✝ j✝ -/ simp [blk_apply, h]

theorem blk_mul : (blk f : Blk l m) * (blk g : Blk m n) = blk fun s i j => ∑ k ∈ range m, f s i k * g s k j := by
  simp only [blk, ← blockDiagonal_mul, sum_range]; /-> ⊢ (blockDiagonal fun k => mat l m (f ↑k) * mat m n (g ↑k)) = blockDiagonal fun s => mat l n fun i j => ∑ i_1, f (↑s) i ↑i_1 * g (↑s) (↑i_1) j -/ rfl

theorem blk_add : (blk f + blk g : Blk m n) = blk fun s i j => f s i j + g s i j := (blockDiagonal_add ..).symm
theorem blk_sub : (blk f - blk g : Blk m n) = blk fun s i j => f s i j - g s i j := (blockDiagonal_sub ..).symm
theorem blk_neg : (-blk f : Blk m n) = blk fun s i j => -f s i j := (blockDiagonal_neg ..).symm
theorem blk_smul (c : ℝ) : (c • blk f : Blk m n) = blk fun s i j => c * f s i j := (blockDiagonal_smul ..).symm
theorem blk_transpose : (blk f : Blk m n)ᵀ = blk fun s i j => f s j i := blockDiagonal_transpose _
theorem blk_zero : (0 : Blk m n) = blk fun _ _ _ => 0 := blockDiagonal_zero.symm
theorem blk_one : (1 : Blk n n) = blk fun _ i j => if i = j then 1 else 0 := by simp only [← blockDiagonal_one, blk, mat, Fin.val_inj]; /-> ⊢ blockDiagonal 1 = blockDiagonal fun s => of fun i j => if i = j then 1 else 0 -/ rfl
theorem blk_ite (p : Prop) [Decidable p] : (if p then blk f else blk g : Blk m n) = blk fun s i j => if p then f s i j else g s i j := by
  split <;> rfl

/-- Collects an expression into one `blk`. -/
macro "blks" " [" hs:Lean.Parser.Tactic.simpLemma,* "]" loc:(Lean.Parser.Tactic.location)? : tactic =>
  `(tactic| simp only [blk_mul, blk_add, blk_sub, blk_neg, blk_smul, blk_transpose, blk_zero, blk_one, blk_ite, Nat.cast_ite, Nat.cast_one,
    Nat.cast_zero, $hs,*] $(loc)?)

theorem blk_mulVec (x i) : ((blk f : Blk m n) *ᵥ x) i = ∑ j : Fin n, f i.2 i.1 j * x (j, i.2) := by
  simp [mulVec, dotProduct, blk_apply, Fintype.sum_prod_type]

theorem blk_scal (c : ℕ → ℝ) : (blk f : Blk m n) * diagonal (fun i : Fin n × Fin S => c i.2) = blk fun s i j => c s * f s i j := by
  ext; /-> i✝ : Fin m × Fin S;  j✝ : Fin n × Fin S  ⊢ (blk f * diagonal fun i => c ↑i.2) i✝ j✝ = blk (fun s i j => c s * f s i j) i✝ j✝ -/ simp +contextual [blk_apply, mul_comm]

variable {ι κ σ : Type} [Fintype ι] [Fintype κ] [Fintype σ] [DecidableEq σ]

theorem block_form (A : σ → Matrix ι κ ℝ) (x y) : x ⬝ᵥ blockDiagonal A *ᵥ y = ∑ s, (x ⟨·, s⟩) ⬝ᵥ A s *ᵥ (y ⟨·, s⟩) := by
  simp [mulVec, dotProduct, blockDiagonal_apply, Fintype.sum_prod_type_right]

theorem blk_form (x y) : x ⬝ᵥ (blk f : Blk m n) *ᵥ y = ∑ s : Fin S, ∑ i : Fin m, ∑ j : Fin n, x (i, s) * f s i j * y (j, s) := by
  rw [blk, block_form]; simp only [mulVec, dotProduct, Finset.mul_sum, mul_assoc]; /-> ⊢ ∑ s, ∑ x_1, ∑ i, x (x_1, s) * (mat m n (f ↑s) x_1 i * y (i, s)) = ∑ x_1, ∑ x_2, ∑ x_3, x (x_2, x_1) * (f ↑x_1 ↑x_2 ↑x_3 * y (x_3, x_1)) -/ rfl

theorem HasTay.pi {f : σ → (ι → ℝ) → ℝ} {c : σ → (ι → ℕ) → ℝ} (h : ∀ s, HasTay (f s) (c s)) :
    HasTay (fun z : ι × σ → ℝ => ∏ s, f s (z ⟨·, s⟩)) fun n => ∏ s, c s (n ⟨·, s⟩) := fun z =>
  (((Equiv.curry ι σ ℕ).trans (.piComm _)).hasSum_iff.2 (hasSum_pi fun s => h s _)).congr_fun fun n => by
    --> ⊢ (fun n => ∏ s, c s fun x => n (x, s)) n * pw z n = ((fun n => ∏ i, c i (n i) * pw (fun x => z (x, i)) (n i)) ∘ ⇑((Equiv.curry ι σ ℕ).trans (Equiv.piComm fun a a_1 => ℕ))) n
    rw [pw, Fintype.prod_prod_type_right, ← prod_mul_distrib]; /-> ⊢ ∏ x, (c x fun x_1 => n (x_1, x)) * ∏ x_1, z (x_1, x) ^ n (x_1, x) = … -/ rfl

theorem hasTay_blk (b c) : HasTay (fun z => exp (quad (blk f : Blk n n) b c z))
    fun m => exp c * ∏ s : Fin S, tay (fun i j : Fin n => f s i j) (b ⟨·, s⟩) (m ⟨·, s⟩) :=
  ((HasTay.pi fun _ => hasTay_tay _ _).const_mul _).congr (fun z => by
    --> ⊢ rexp c * ∏ s, rexp ((∑ i, ∑ j, f ↑s ↑i ↑j * (fun x => z (x, s)) i * (fun x => z (x, s)) j) / 2 + (fun x => b (x, s)) ⬝ᵥ fun x => z (x, s)) = rexp (quad (blk f) b c z)
    simp only [quad, blk_form, ← exp_sum, ← exp_add, sum_add_distrib, ← sum_div, add_comm c, mul_comm (f ..)]
    --> ⊢ rexp (((∑ i, ∑ x, ∑ x_1, z (x, i) * f ↑i ↑x ↑x_1 * z (x_1, i)) / 2 + ∑ x, (fun x_1 => b (x_1, x)) ⬝ᵥ fun x_1 => z (x_1, x)) + c) = rexp ((∑ s, ∑ i, ∑ j, z (i, s) * f ↑s ↑i ↑j * z (j, s)) / 2 + b ⬝ᵥ z + c)
    simp only [dotProduct, Fintype.sum_prod_type_right]) fun _ => rfl

theorem sweep {A : ℕ → ℕ → ℝ} {W : ℕ → ℕ → ℕ → ℝ} (h0 : ∀ i j, W 0 i j = A i j) (h : ∀ l i j, W (l + 1) i j
    = W l i j - (if i = l then W l i i + 1 else W l i l) * (if j = l then W l j j - 1 else W l l j) / W l l l) (p : ∀ l < n, W l l l ≠ 0) :
    mat n n A * mat n n (W n) = 1 ∧ (mat n n A).det = ∏ l ∈ range n, W l l l := by
  let X (l) (P : ℕ → Prop) [DecidablePred P] := mat n n fun i j => if P i then W l i j else if i = j then 1 else 0
  have o : (mat n n fun i j => if i = j then 1 else 0) = 1 := by simp only [mat, Fin.val_inj]; /-> ⊢ (of fun i j => if i = j then 1 else 0) = 1 -/ rfl
  suffices ∀ l ≤ n, mat n n A * X l (· < l) = X l (l ≤ ·) ∧ (X l (· < l)).det = (∏ l ∈ range l, W l l l)⁻¹ by
    --> this : ∀ l ≤ n, ((mat n n A * X l fun x => x < l) = X l fun x => l ≤ x) ∧ (X l fun x => x < l).det = (∏ l ∈ range l, W l l l)⁻¹
    obtain ⟨a, b⟩ : mat n n A * mat n n (W n) = 1 ∧ (mat n n (W n)).det = (∏ l ∈ range n, W l l l)⁻¹ := by
      simpa only [X, ← o, mat, Fin.is_lt, (Fin.is_lt _).not_ge, if_true, if_false] using this n le_rfl
    exact ⟨a, eq_of_mul_inv_eq_one (by rw [← b, ← det_mul, a, det_one])⟩
  intro l hl
  --> l : ℕ;  hl : l ≤ n
  induction l with
  --> hl : 0 ≤ n
  --> ⊢ ((mat n n A * X 0 fun x => x < 0) = X 0 fun x => 0 ≤ x) ∧ (X 0 fun x => x < 0).det = (∏ l ∈ range 0, W l l l)⁻¹
  | zero => simp [X, o, h0]
  | succ l ih =>
    --> ih : l ≤ n → ((mat n n A * X l fun x => x < l) = X l fun x => l ≤ x) ∧ (X l fun x => x < l).det = (∏ l ∈ range l, W l l l)⁻¹
    --> hl : l + 1 ≤ n
    --> ⊢ ((mat n n A * X (l + 1) fun x => x < l + 1) = X (l + 1) fun x => l + 1 ≤ x) ∧ (X (l + 1) fun x => x < l + 1).det = (∏ l ∈ range (l + 1), W l l l)⁻¹
    specialize p l hl
    --> p : W l l l ≠ 0
    lift l to Fin n using hl
    --> l : Fin n;  p : W ↑l ↑l ↑l ≠ 0
    --> ih : ↑l ≤ n → ((mat n n A * X ↑l fun x => x < ↑l) = X ↑l fun x => ↑l ≤ x) ∧ (X ↑l fun x => x < ↑l).det = (∏ l ∈ range ↑l, W l l l)⁻¹
    --> ⊢ ((mat n n A * X (↑l + 1) fun x => x < ↑l + 1) = X (↑l + 1) fun x => ↑l + 1 ≤ x) ∧ (X (↑l + 1) fun x => x < ↑l + 1).det = (∏ l ∈ range (↑l + 1), W l l l)⁻¹
    let E : Matrix (Fin n) (Fin n) ℝ := 1 - replicateCol Unit (Pi.single l (1 : ℝ)) * replicateRow Unit fun j : Fin n => (if j = l then W l j j - 1 else W l l j) / W l l l
    have e (P Q) [DecidablePred P] [DecidablePred Q] (k : ∀ i, Q i ↔ (P i ↔ i ≠ l.1)) : X (l + 1) Q = X l P * E := by
      ext i j
      --> i j : Fin n  ⊢ X (↑l + 1) Q i j = (X (↑l) P * E) i j
      simp only [E, Matrix.mul_sub, mul_one]
      --> ⊢ X (↑l + 1) Q i j = (X (↑l) P - X (↑l) P * (replicateCol Unit (Pi.single l 1) * replicateRow Unit fun j => (if j = l then W ↑l ↑j ↑j - 1 else W ↑l ↑l ↑j) / W ↑l ↑l ↑l)) i j
      simp [X, mat, h, k, Matrix.mul_apply, Pi.single_apply, Fin.val_inj]
      clear h h0 ih o k E X; grind
    rw [e (· < l) _ (by omega), e (l ≤ ·) _ (by omega), ← mul_assoc, det_mul, (ih l.2.le).1, (ih l.2.le).2, prod_range_succ, mul_inv, det_one_sub_mul_comm]
    --> ⊢ (X ↑l fun x => ↑l ≤ x) * E = (X ↑l fun x => ↑l ≤ x) * E ∧ (∏ l ∈ range ↑l, W l l l)⁻¹ * (1 - (replicateRow Unit fun j => (if j = l then W ↑l ↑j ↑j - 1 else W ↑l ↑l ↑j) / W ↑l ↑l ↑l) * replicateCol Unit (Pi.single l 1)).det = (∏ x ∈ range ↑l, W x x x)⁻¹ * (W ↑l ↑l ↑l)⁻¹
    simp; left; field_simp; /-> ⊢ W ↑l ↑l ↑l - (W ↑l ↑l ↑l - 1) = 1 -/ ring

end Cb.Fock
end
end

section -- Fock.Layer
/-! The layer operator `T e` and the wall `V e` of section `e`. -/

noncomputable section
namespace Cb.Fock
open Real Finset Matrix RealInnerProductSpace Numerics Problem
open ContinuousLinearMap (adjoint)

abbrev Mode (e : ℕ) := Fin (fokN e) × Fin (fokS e)
abbrev Var (e : ℕ) := Fin (fokV e) × Fin (fokS e)
abbrev Conf (e : ℕ) := Fin (fokSites e) → Fin 3

def chg {e : ℕ} (q : Conf e) (v : Var e) : ℝ := ∑ x : Fin (fokSites e), (fokP e v.2 v.1 x - 1) * charge (q x)

def Psi (e h : ℕ) (u : Var e → ℝ) : ℝ :=
  ∑ q : Conf e, exp (quad (-blk (fokB e h)) (blk (fokY e h) *ᵥ chg q) (fokL e h - chg q ⬝ᵥ blk (fokC e h) *ᵥ chg q / 2) u)

def src (e : ℕ) : Src (Conf e) (Var e) := ⟨fun q => exp (fokLw e 0 + chg q ⬝ᵥ blk (fokG e 2) *ᵥ chg q / 2), chg⟩

def lay (e h : ℕ) : Par (Mode e) (Var e) := ⟨blk (fokA e h), blk (fokM e h), blk (fokG e (h % 2))⟩

def wall (e h : ℕ) : Fock (Mode e) := exp (fokLw e (h % 2) - fokLw e 0) • (lay e h).state (src e)

irreducible_def kerT (e : ℕ) : Fock (Mode e ⊕ Mode e) := (lay e 0).ker.state (src e)

def T (e : ℕ) : Fock (Mode e) →L[ℝ] Fock (Mode e) := op (kerT e)

irreducible_def V (e : ℕ) : Fock (Mode e) := wall e 1

/-- Kinds 0, 1, 2 are per, anti, dir. -/
def moment (e kind n : ℕ) : ℝ := if kind = 2 then ⟪V e, (T e ^ (n - 2)) (V e)⟫ else tr (T e ^ n * par ^ kind)

theorem hasTay_Psi (e h : ℕ) (A : ℕ → ℕ → ℕ → ℝ) : HasTay (fun u => exp (u ⬝ᵥ blk A *ᵥ u / 2) * Psi e h u) fun m =>
    ∑ q : Conf e, exp (fokL e h - chg q ⬝ᵥ blk (fokC e h) *ᵥ chg q / 2) * ∏ s : Fin (fokS e),
      tay (fun i j : Fin (fokV e) => A s i j - fokB e h s i j) (fun i => ∑ v : Fin (fokV e), fokY e h s i v * chg q (v, s)) (m ⟨·, s⟩) := by
  simp only [Psi, Finset.mul_sum]
  --> ⊢ HasTay (fun u => ∑ i, rexp (u ⬝ᵥ blk A *ᵥ u / 2) * rexp (quad (-blk (fokB e h)) (blk (fokY e h) *ᵥ chg i) (fokL e h - chg i ⬝ᵥ blk (fokC e h) *ᵥ chg i / 2) u)) …
  refine .sum fun q _ => (hasTay_blk (fun s i j => A s i j - fokB e h s i j) (blk (fokY e h) *ᵥ chg q) _).congr (fun z => ?_) fun m => by
    --> q : Conf e;  x✝ : q ∈ univ;  m : Fin (fokV e) × Fin (fokS e) → ℕ
    --> ⊢ (rexp (?m.137 q x✝) * ∏ s, tay … (fun x => (blk (fokY e h) *ᵥ chg q) (x, s)) fun x => m (x, s)) = rexp (fokL e h - chg q ⬝ᵥ blk (fokC e h) *ᵥ chg q / 2) * ∏ s, tay (fun i j => A ↑s ↑i ↑j - fokB e h ↑s ↑i ↑j) … fun x => m (x, s)
    simp only [blk_mulVec]; /-> ⊢ (rexp (?m.137 q x✝) * ∏ x, tay (fun i j => A ↑x ↑i ↑j - fokB e h ↑x ↑i ↑j) (fun x_1 => ∑ x_2, fokY e h ↑x ↑x_1 ↑x_2 * chg q (x_2, x)) fun x_1 => m (x_1, x)) = … * ∏ x, tay (fun i j => A ↑x ↑i ↑j - fokB e h ↑x ↑i ↑j) (fun x_1 => ∑ x_2, fokY e h ↑x ↑x_1 ↑x_2 * chg q (x_2, x)) fun x_1 => m (x_1, x) -/ rfl
  --> q : Conf e;  x✝ : q ∈ univ;  z : Fin (fokV e) × Fin (fokS e) → ℝ
  --> ⊢ rexp (quad (blk fun s i j => A s i j - fokB e h s i j) (blk (fokY e h) *ᵥ chg q) … z) = rexp (z ⬝ᵥ blk A *ᵥ z / 2) * rexp (quad (-blk (fokB e h)) (blk (fokY e h) *ᵥ chg q) (fokL e h - chg q ⬝ᵥ blk (fokC e h) *ᵥ chg q / 2) z)
  dots [← blk_sub, quad, ← exp_add, exp_eq_exp]; /-> ⊢ (z ⬝ᵥ blk A *ᵥ z - z ⬝ᵥ blk (fokB e h) *ᵥ z) / 2 + chg q ⬝ᵥ (blk (fokY e h))ᵀ *ᵥ z + … = z ⬝ᵥ blk A *ᵥ z / 2 + (-(z ⬝ᵥ blk (fokB e h) *ᵥ z) / 2 + chg q ⬝ᵥ (blk (fokY e h))ᵀ *ᵥ z + …) -/ ring

theorem src_even (e : ℕ) : (src e).Even := by
  have a (v) : charge (-v) = -charge v := by fin_cases v; /-> ⊢ charge (-(fun i => i) ⟨0, ⋯⟩) = -charge ((fun i => i) ⟨0, ⋯⟩) -/ exacts [neg_zero.symm, rfl, (neg_neg _).symm]
  have b (q : Conf e) : chg (-q) = -chg q := by ext; /-> x✝ : Var e  ⊢ chg (-q) x✝ = (-chg q) x✝ -/ simp [chg, a]
  exact ⟨.neg _, fun q => by dots [src, Equiv.neg_apply, b, neg_neg, and_self]⟩

theorem fokA_symm (e h s i j : ℕ) : fokA e h s i j = fokA e h s j i := by simp only [fokA, max_comm, min_comm]

theorem lay_symm (e h : ℕ) : (lay e h).Aᵀ = (lay e h).A ∧ (lay e h).Γᵀ = (lay e h).Γ := by
  constructor <;> exact (blk_transpose _).trans (blk_congr (by simp [fokA, fokG, max_comm, min_comm]))

variable {S n e m h : ℕ} {A : ℕ → ℕ → ℕ → ℝ}

theorem inv_spec (a : fokInv S n A) (h : a.ok = 1) :
    (@blk S n n A)⁻¹ = blk (a.W · n) ∧ (@blk S n n A).det ≠ 0 ∧ log (@blk S n n A).det = a.ld := by
  replace h := (ite_ne_right_iff.1 ((a.ok_eq.symm.trans h).trans_ne one_ne_zero)).1
  --> h : ∀ fs < S, ∀ fl < n, a.W fs fl fl fl ≠ 0
  have k (s : Fin S) := sweep (A := A s) (W := a.W s) (fun _ _ => a.W_eq ..) (fun _ _ _ => a.W_eq ..) (h s s.2)
  --> k : ∀ (s : Fin S), mat n n (A ↑s) * mat n n (a.W (↑s) n) = 1 ∧ (mat n n (A ↑s)).det = ∏ l ∈ range n, a.W (↑s) l l l
  have p (s : Fin S) := prod_ne_zero_iff.2 fun l k => h s s.2 l (mem_range.1 k)
  --> p : ∀ (s : Fin S), ∏ x ∈ range n, a.W (↑s) x x x ≠ 0
  simp only [blk, det_blockDiagonal, k, a.ld_eq, log_abs, sum_range]
  --> ⊢ ((blockDiagonal fun s => mat n n (A ↑s))⁻¹ = blockDiagonal fun s => mat n n (a.W (↑s) n)) ∧ ∏ x, ∏ l ∈ range n, a.W (↑x) l l l ≠ 0 ∧ log (∏ x, ∏ l ∈ range n, a.W (↑x) l l l) = ∑ i, log (∏ fl ∈ range n, a.W (↑i) fl fl fl)
  exact ⟨inv_eq_right_inv (by simp only [← blockDiagonal_mul, k]; exact blockDiagonal_one), prod_ne_zero_iff.2 fun s _ => p s, log_prod fun s _ => p s⟩

theorem blk_psd (h : ∀ s < S, psd n (A s)) (x : Fin n × Fin S → ℝ) : 0 ≤ x ⬝ᵥ blk A *ᵥ x := by
  rw [blk_form]
  --> ⊢ 0 ≤ ∑ s, ∑ i, ∑ j, x (i, s) * A ↑s ↑i ↑j * x (j, s)
  exact sum_nonneg fun s _ => by simpa [sum_range] using h s s.2 fun i => if h : i < n then x (⟨i, h⟩, s) else 0

theorem exists_GInv (e h : ℕ) : ∃ a : fokInv (fokS e) (fokV e) (fokG e h), ∀ k s v w,
    fokGInv e h k s v w = if k = 0 then a.W s (fokV e) v w else if k = 1 then a.ld else a.ok :=
  ⟨⟨fokGInv.a_W e h, fun _ _ _ _ => fokGInv.a_W.eq_1 .., _, rfl, _, rfl⟩, fun _ _ _ _ => rfl⟩

theorem pair_val {m n : ℕ} (a : Fin m × Fin n) : (finProdFinEquiv a).1 / n = a.1 ∧ (finProdFinEquiv a).1 % n = a.2 := by
  simpa only [Prod.ext_iff, Fin.ext_iff] using! finProdFinEquiv.symm_apply_apply a

section Cov
variable {B U X D} (c : fokCov e n B U X D)

theorem cov_Zq : Zq (n * fokSites e) c.J
    = ∑ q : Fin n → Conf e, exp (-(∑ k : Fin n, ∑ l : Fin n, chg (q k) ⬝ᵥ blk (c.K · k l) *ᵥ chg (q l)) / 2) := by
  rw [← (Equiv.curry ..).sum_comp]
  --> ⊢ Zq (n * fokSites e) c.J = ∑ i, rexp ((-∑ k, ∑ l, chg ((Equiv.curry (Fin n) (Fin (fokSites e)) (Fin 3)) i k) ⬝ᵥ (blk fun x => c.K x ↑k ↑l) *ᵥ chg ((Equiv.curry (Fin n) (Fin (fokSites e)) (Fin 3)) i l)) / 2)
  refine Fintype.sum_bijective _ finProdFinEquiv.bijective.comp_right _ _ fun q => congrArg (fun x => exp (-x / 2)) ?_
  --> q : Fin (n * fokSites e) → Fin 3
  --> ⊢ ∑ i, ∑ j, c.J ↑i ↑j * charge (q i) * charge (q j) = ∑ k, ∑ l, chg (… (q ∘ ⇑finProdFinEquiv) k) ⬝ᵥ (blk fun x => c.K x ↑k ↑l) *ᵥ chg (… (q ∘ ⇑finProdFinEquiv) l)
  let P : Matrix (Var e) (Fin (fokSites e)) ℝ := .of fun v x => fokP e v.2 v.1 x - 1
  have a (k x l y) : c.J (finProdFinEquiv (m := n) (k, x)) (finProdFinEquiv (m := n) (l, y)) = (Pᵀ * ((blk (c.K · k l) : Matrix (Var e) (Var e) ℝ) * P)) x y := by
    rw [c.J_eq, Matrix.mul_apply, Fintype.sum_prod_type_right]
    --> ⊢ (∑ fs ∈ range (fokS e), ∑ fv ∈ range (fokV e), if fokP e fs fv (↑(finProdFinEquiv (k, x)) % fokSites e) = 1 then 0 else (↑(fokP e fs fv (↑(finProdFinEquiv (k, x)) % fokSites e)) - 1) * c.KP (↑(finProdFinEquiv (l, y))) (↑(finProdFinEquiv (k, x)) / fokSites e) fs fv) = ∑ y_1, ∑ x_1, Pᵀ x (x_1, y_1) * ((blk fun x => c.K x ↑k ↑l) * P) (x_1, y_1) y
    simp only [sum_range, pair_val, c.KP_eq]
    --> ⊢ (∑ i, ∑ i_1, if fokP e ↑i ↑i_1 ↑x = 1 then 0 else (↑(fokP e ↑i ↑i_1 ↑x) - 1) * ∑ i_2, c.K ↑i ↑k ↑l ↑i_1 ↑i_2 * (↑(fokP e ↑i ↑i_2 ↑y) - 1)) = …
    congr! 2; /-> x✝¹ : Fin (fokS e);  a✝¹ : x✝¹ ∈ univ;  x✝ : Fin (fokV e);  a✝ : x✝ ∈ univ  ⊢ (if fokP e ↑x✝¹ ↑x✝ ↑x = 1 then 0 else (↑(fokP e ↑x✝¹ ↑x✝ ↑x) - 1) * ∑ i, c.K ↑x✝¹ ↑k ↑l ↑x✝ ↑i * (↑(fokP e ↑x✝¹ ↑i ↑y) - 1)) = Pᵀ x (x✝, x✝¹) * ((blk fun x => c.K x ↑k ↑l) * P) (x✝, x✝¹) y -/ split <;> simp [P, Matrix.mul_apply, blk_apply, Fintype.sum_prod_type, *]
  simp only [← finProdFinEquiv.sum_comp, Fintype.sum_prod_type, a, show ∀ q, chg q = P *ᵥ (charge <| q ·) from fun _ => rfl, mulVec_dot, mulVec_mulVec]
  --> ⊢ ∑ x, ∑ x_1, ∑ x_2, ∑ x_3, (Pᵀ * ((blk fun x_4 => c.K x_4 ↑x ↑x_2) * P)) x_1 x_3 * charge (q (finProdFinEquiv (x, x_1))) * charge (q (finProdFinEquiv (x_2, x_3))) = ∑ x, ∑ x_1, (fun x_2 => charge (… (q ∘ ⇑finProdFinEquiv) x x_2)) ⬝ᵥ (Pᵀ * ((blk fun x_2 => c.K x_2 ↑x ↑x_1) * P)) *ᵥ fun x => charge (… (q ∘ ⇑finProdFinEquiv) x_1 x)
  simp only [mulVec, dotProduct, Finset.mul_sum, mul_assoc]
  --> ⊢ ∑ x, ∑ x_1, ∑ x_2, ∑ x_3, … * (… * …) = ∑ x, ∑ x_1, ∑ x_2, ∑ i, … * ((Pᵀ * ((blk fun x_3 => c.K x_3 ↑x ↑x_1) * P)) x_2 i * charge (… (q ∘ ⇑finProdFinEquiv) x_1 i))
  refine sum_congr rfl fun k _ => sum_comm.trans ?_
  --> k : Fin n;  x✝ : k ∈ univ
  --> ⊢ ∑ y, ∑ x, ∑ x_1, (Pᵀ * ((blk fun x => c.K x ↑k ↑y) * P)) x x_1 * (charge (q (finProdFinEquiv (k, x))) * charge (q (finProdFinEquiv (y, x_1)))) = ∑ x, ∑ x_1, ∑ i, charge (… (q ∘ ⇑finProdFinEquiv) k x_1) * ((Pᵀ * ((blk fun x_2 => c.K x_2 ↑k ↑x) * P)) x_1 i * charge (… (q ∘ ⇑finProdFinEquiv) x i))
  congr! 3; /-> a✝² : x✝² ∈ univ;  x✝¹ : Fin (fokSites e);  a✝¹ : x✝¹ ∈ univ;  x✝ : Fin (fokSites e);  a✝ : x✝ ∈ univ  ⊢ (Pᵀ * ((blk fun x => c.K x ↑k ↑x✝²) * P)) x✝¹ x✝ * (charge (q (finProdFinEquiv (k, x✝¹))) * charge (q (finProdFinEquiv (x✝², x✝)))) = charge (… (q ∘ ⇑finProdFinEquiv) k x✝¹) * ((Pᵀ * ((blk fun x => c.K x ↑k ↑x✝²) * P)) x✝¹ x✝ * charge (… (q ∘ ⇑finProdFinEquiv) x✝² x✝)) -/ exact mul_left_comm ..

theorem cov_spec (h : c.ok = 1) : (blk D : Matrix (Mode e) _ _).det ≠ 0 ∧ log (blk D : Matrix (Mode e) _ _).det = c.d.ld ∧
    ((src e).pow n).Psi (Par.cov (ι := Mode e) n (fun k l => blk (B · k l)) (fun k => blk (U · k)) (fun k => blk (X · k)) (blk D)) 0
      = exp c.lg * Zq (n * fokSites e) c.J := by
  rw [c.ok_eq, mul_eq_one] at h
  --> h : c.d.ok = 1 ∧ c.g.ok = 1
  obtain ⟨⟨d1, d2, d3⟩, g1, -, g3⟩ := inv_spec _ h.1, inv_spec _ h.2
  --> d1 : (blk D)⁻¹ = blk fun x => c.d.W x (fokN e);  d2 : (blk D).det ≠ 0;  d3 : log (blk D).det = c.d.ld
  --> g1 : (blk fun fs fa fb => (c.H fs fa fb + c.H fs fb fa) / 2)⁻¹ = blk fun x => c.g.W x (n * fokV e)
  --> g3 : log (blk fun fs fa fb => (c.H fs fa fb + c.H fs fb fa) / 2).det = c.g.ld
  refine ⟨d2, d3, ?_⟩
  --> ⊢ ((src e).pow n).Psi (Par.cov n (fun k l => blk fun x => B x k l) (fun k => blk fun x => U x k) (fun k => blk fun x => X x k) (blk D)) 0 = rexp c.lg * Zq (n * fokSites e) c.J
  let σ : Fin n × Var e ≃ Fin (n * fokV e) × Fin (fokS e) := (Equiv.prodAssoc ..).symm.trans (finProdFinEquiv.prodCongr (.refl _))
  have s (a) : σ a = (finProdFinEquiv (a.1, a.2.1), a.2.2) := rfl
  trans ((src e).pow n).Psi ((blk fun s a b => (c.H s a b + c.H s b a) / 2).submatrix σ σ) 0
  --> ⊢ … = ((src e).pow n).Psi ((blk fun s a b => (c.H s a b + c.H s b a) / 2).submatrix ⇑σ ⇑σ) 0
  · congr 1; ext ⟨k, v, r⟩ ⟨l, w, t⟩
    --> k : Fin n;  v : Fin (fokV e);  r : Fin (fokS e);  l : Fin n;  w : Fin (fokV e);  t : Fin (fokS e)
    --> ⊢ Par.cov n (fun k l => blk fun x => B x k l) (fun k => blk fun x => U x k) (fun k => blk fun x => X x k) (blk D) (k, v, r) (l, w, t) = … ⇑σ ⇑σ (k, v, r) (l, w, t)
    blks [Par.cov, d1, big, of_apply, submatrix_apply, blk_apply, c.H_eq, c.UD_eq, s, pair_val, eq_comm (a := t)]
    split <;> simp only [‹_›, add_zero, zero_div]
  --> ⊢ ((src e).pow n).Psi ((blk fun s a b => (c.H s a b + c.H s b a) / 2).submatrix ⇑σ ⇑σ) 0 = rexp c.lg * Zq (n * fokSites e) c.J
  simp only [cov_Zq, Src.Psi, dens, inv_submatrix_equiv, det_submatrix_equiv_self, g1, g3, Finset.mul_sum, Src.pow, src, ← exp_sum, ← exp_add, c.lg_eq]
  --> ⊢ ∑ x, rexp (∑ x_1, (fokLw e 0 + chg (x x_1) ⬝ᵥ blk (fokG e 2) *ᵥ chg (x x_1) / 2) + -(((0 - fun a => chg (x a.1) a.2) ⬝ᵥ (blk fun x => c.g.W x (n * fokV e)).submatrix ⇑σ ⇑σ *ᵥ (0 - fun a => chg (x a.1) a.2) + c.g.ld) / 2)) = ∑ x, rexp (↑n * fokLw e 0 - c.g.ld / 2 + (-∑ k, ∑ l, chg (x k) ⬝ᵥ (blk fun x => c.K x ↑k ↑l) *ᵥ chg (x l)) / 2)
  refine sum_congr rfl fun q _ => congrArg _ ?_
  --> q : Fin n → Conf e;  x✝ : q ∈ univ
  --> ⊢ ∑ x, (fokLw e 0 + chg (q x) ⬝ᵥ blk (fokG e 2) *ᵥ chg (q x) / 2) + -(((0 - fun a => chg (q a.1) a.2) ⬝ᵥ … *ᵥ (0 - fun a => chg (q a.1) a.2) + c.g.ld) / 2) = ↑n * fokLw e 0 - c.g.ld / 2 + (-∑ k, ∑ l, chg (q k) ⬝ᵥ (blk fun x => c.K x ↑k ↑l) *ᵥ chg (q l)) / 2
  suffices ∑ k : Fin n, ∑ l : Fin n, chg (q k) ⬝ᵥ blk (c.K · k l) *ᵥ chg (q l) = (fun a => chg (q a.1) a.2) ⬝ᵥ
      (blk (c.g.W · (n * fokV e))).submatrix σ σ *ᵥ (fun a => chg (q a.1) a.2) - ∑ k, chg (q k) ⬝ᵥ blk (fokG e 2) *ᵥ chg (q k) by
    --> this : ∑ k, ∑ l, chg (q k) ⬝ᵥ (blk fun x => c.K x ↑k ↑l) *ᵥ chg (q l) = ((fun a => chg (q a.1) a.2) ⬝ᵥ (blk fun x => c.g.W x (n * fokV e)).submatrix ⇑σ ⇑σ *ᵥ fun a => chg (q a.1) a.2) - ∑ k, chg (q k) ⬝ᵥ blk (fokG e 2) *ᵥ chg (q k)
    dots [this, sum_add_distrib, Fin.sum_const, nsmul_eq_mul, ← sum_div]; /-> ⊢ ↑n * fokLw e 0 + (∑ i, chg (q i) ⬝ᵥ blk (fokG e 2) *ᵥ chg (q i)) / 2 + -((0 - (0 - (fun a => chg (q a.1) a.2) ⬝ᵥ … *ᵥ fun a => chg (q a.1) a.2) + c.g.ld) / 2) = ↑n * fokLw e 0 - c.g.ld / 2 + -(((fun a => chg (q a.1) a.2) ⬝ᵥ (blk fun x => c.g.W x (n * fokV e)).submatrix ⇑σ ⇑σ *ᵥ fun a => chg (q a.1) a.2) - ∑ i, chg (q i) ⬝ᵥ blk (fokG e 2) *ᵥ chg (q i)) / 2 -/ ring
  have a (k l : Fin n) : blk (c.K · k l) = (blk (c.g.W · (n * fokV e))).submatrix (σ ⟨k, ·⟩) (σ ⟨l, ·⟩) - (if k = l then 1 else 0 : ℝ) • blk (fokG e 2) := by
    ext v w; /-> v w : Fin (fokV e) × Fin (fokS e)  ⊢ blk (fun x => c.K x ↑k ↑l) v w = (… - …) v w -/ by_cases t : v.2 = w.2 <;> simp [blk_apply, s, t, c.K_eq, Fin.val_inj, -ite_smul]
  dots [a, sum_sub_distrib, boole_mul, Fintype.sum_ite_eq, sub_left_inj]
  --> ⊢ ∑ x, ∑ x_1, chg (q x) ⬝ᵥ (… (fun x_2 => σ (x, x_2)) fun x => σ (x_1, x)) *ᵥ chg (q x_1) = (fun a => chg (q a.1) a.2) ⬝ᵥ (blk fun x => c.g.W x (n * fokV e)).submatrix ⇑σ ⇑σ *ᵥ fun a => chg (q a.1) a.2
  simp only [mulVec, dotProduct, Fintype.sum_prod_type (α₂ := Var e), Finset.mul_sum]
  --> ⊢ ∑ x, ∑ x_1, ∑ x_2, ∑ i, chg (q x) x_2 * (… (fun x_3 => σ (x, x_3)) (fun x => σ (x_1, x)) x_2 i * chg (q x_1) i) = ∑ x, ∑ x_1, ∑ x_2, ∑ x_3, chg (q x) x_1 * (… ⇑σ ⇑σ (x, x_1) (x_2, x_3) * chg (q x_2) x_3)
  exact sum_congr rfl fun _ _ => sum_comm

end Cov

theorem mod_two (m : ℕ) : 2 * m % 2 = 0 ∧ (2 * m + 1) % 2 = 1 := by omega

variable (F : _root_.Fock.Model.facts) (he : e < fokCount)
include F he

theorem lay_pow (hm : m < fokModels) (k : ℕ) : (blk (fokA e (2 * m)) : Matrix (Mode e) (Mode e) ℝ) ^ k = blk (fokPow e m · k) := by
  induction k <;> blks [pow_zero, pow_succ] <;> try blks [‹_›]
  --> ⊢ (blk fun x i j => if i = j then 1 else 0) = blk fun x => fokPow e m x 0
  · unfold fokPow; /-> ⊢ (blk fun x i j => if i = j then 1 else 0) = blk fun x i j => if i = j then fokA e (2 * m) x i i ^ 0 else 0 -/ simp only [pow_zero]
  --> a✝ : blk (fokA e (2 * m)) ^ n✝ = blk fun x => fokPow e m x n✝
  --> ⊢ (blk fun s i j => ∑ k ∈ range (fokN e), fokPow e m s n✝ i k * fokA e (2 * m) s k j) = blk fun x => fokPow e m x (n✝ + 1)
  refine blk_congr fun s hs i hi j hj => ?_
  --> s : ℕ;  hs : s < fokS e;  i : ℕ;  hi : i < fokN e;  j : ℕ;  hj : j < fokN e
  --> ⊢ ∑ k ∈ range (fokN e), fokPow e m s n✝ i k * fokA e (2 * m) s k j = fokPow e m s (n✝ + 1) i j
  obtain h | h := F.2.2.2.1 e he m hm s hs i hi j hj <;> by_cases i = j <;> simp_all [fokPow, pow_succ]

theorem lay_inv (h) : (lay e h).Γ⁻¹ = blk (fokK e (h % 2)) ∧ (lay e h).Γ.det ≠ 0 ∧ fokLw e (h % 2) = fokL e (h % 2) + log (lay e h).Γ.det / 2 := by
  obtain ⟨a, k⟩ := exists_GInv e (h % 2)
  --> a : fokInv (fokS e) (fokV e) (fokG e (h % 2))
  --> k : ∀ (k s v w : ℕ), fokGInv e (h % 2) k s v w = if k = 0 then a.W s (fokV e) v w else if k = 1 then a.ld else ↑a.ok
  obtain ⟨b, c, d⟩ := inv_spec a (by simpa [k] using (F.1 e he).1 _ (h.mod_lt two_pos))
  --> b : (blk (fokG e (h % 2)))⁻¹ = blk fun x => a.W x (fokV e);  c : (blk (fokG e (h % 2))).det ≠ 0
  --> d : log (blk (fokG e (h % 2))).det = a.ld
  exact ⟨b.trans (blk_congr (by simp +contextual [fokK, k])), c, by rw [fokLw, k, ← d]; /-> ⊢ fokL e (h % 2) + (if 1 = 0 then a.W 0 (fokV e) 0 0 else if 1 = 1 then log (blk (fokG e (h % 2))).det else ↑a.ok) / 2 = … -/ rfl⟩

theorem good (hm : m < fokModels) : (lay e (2 * m)).ker.Good ∧ (lay e (2 * m + 1)).Good := by
  have a (k c : ℕ) (x) (hk : k < 3 := by decide) (hc : c < 2 := by decide) : letI P := lay e (2 * m + k / 2);
      0 ≤ 0.999 * x ⬝ᵥ x + (-1) ^ c * (x ⬝ᵥ P.A *ᵥ x + (if k = 2 then -1 else 2 * k : ℝ) * x ⬝ᵥ (P.Mᵀ * P.Γ⁻¹ * P.M) *ᵥ x) := by
    simp only [← smul_eq_mul (α := ℝ) _ (x ⬝ᵥ _), ← dotProduct_smul, ← dotProduct_add, ← smul_mulVec, ← add_mulVec]
    --> ⊢ 0 ≤ x ⬝ᵥ (0.999 • x + ((-1) ^ c • ((lay e (2 * m + k / 2)).A + (if k = 2 then -1 else 2 * ↑k) • …)) *ᵥ x)
    nth_rw 2 [← one_mulVec x]
    --> ⊢ 0 ≤ x ⬝ᵥ (0.999 • 1 *ᵥ x + …)
    rw [← smul_mulVec, ← add_mulVec, (lay_inv F he _).1]
    --> ⊢ 0 ≤ x ⬝ᵥ (0.999 • 1 + (-1) ^ c • ((lay e (2 * m + k / 2)).A + (if k = 2 then -1 else 2 * ↑k) • ((lay e (2 * m + k / 2)).Mᵀ * blk (fokK e ((2 * m + k / 2) % 2)) * (lay e (2 * m + k / 2)).M))) *ᵥ x
    have := blk_psd ((F.1 e he).2 m hm k hk c hc) x
    --> this : 0 ≤ x ⬝ᵥ (blk fun s i j => 0.999 * ↑(if i = j then 1 else 0) + (-1) ^ c * fokHess e (2 * m + k / 2) (if k = 2 then -1 else ↑(2 * k)) s i j) *ᵥ x
    blks [lay, Nat.cast_mul] at this ⊢; exact this
  refine ⟨⟨by dots [Par.ker, lay_symm], (lay_symm ..).2, (lay_inv F he _).2.1, forall_elim fun z w l => ?_⟩,
    (lay_symm ..).1, (lay_symm ..).2, (lay_inv F he _).2.1, fun x l => ?_⟩
  --> z w : Mode e → ℝ;  l : z ⊕ᵥ w ≠ 0
  --> ⊢ |(z ⊕ᵥ w) ⬝ᵥ (lay e (2 * m)).ker.A *ᵥ (z ⊕ᵥ w) - (lay e (2 * m)).ker.M *ᵥ (z ⊕ᵥ w) ⬝ᵥ (lay e (2 * m)).ker.Γ⁻¹ *ᵥ (lay e (2 * m)).ker.M *ᵥ (z ⊕ᵥ w)| < (z ⊕ᵥ w) ⬝ᵥ (z ⊕ᵥ w)
  · have := And.intro (dot_pos l) <| And.intro (And.intro (a 0 0 (z + w)) (a 0 1 (z + w))) (And.intro (a 1 0 (z - w)) (a 1 1 (z - w)))
    simp only [Nat.reduceDiv, Nat.reduceEqDiff, if_false, Nat.cast_zero, Nat.cast_one, add_zero] at this
    dots [Par.ker, fromCols_mulVec_sumElim, abs_lt] at this ⊢
    constructor <;> linarith only [this]
  --> x : Mode e → ℝ;  l : x ≠ 0
  --> ⊢ |x ⬝ᵥ (lay e (2 * m + 1)).A *ᵥ x - (lay e (2 * m + 1)).M *ᵥ x ⬝ᵥ (lay e (2 * m + 1)).Γ⁻¹ *ᵥ (lay e (2 * m + 1)).M *ᵥ x| < x ⬝ᵥ x
  · have := And.intro (dot_pos l) (And.intro (a 2 0 x) (a 2 1 x))
    --> this : 0 < x ⬝ᵥ x ∧ 0 ≤ 0.999 * x ⬝ᵥ x + (-1) ^ 0 * (x ⬝ᵥ (lay e (2 * m + 2 / 2)).A *ᵥ x + (if 2 = 2 then -1 else 2 * ↑2) * x ⬝ᵥ ((lay e (2 * m + 2 / 2)).Mᵀ * (lay e (2 * m + 2 / 2)).Γ⁻¹ * (lay e (2 * m + 2 / 2)).M) *ᵥ x) ∧ 0 ≤ 0.999 * x ⬝ᵥ x + (-1) ^ 1 * (x ⬝ᵥ (lay e (2 * m + 2 / 2)).A *ᵥ x + (if 2 = 2 then -1 else 2 * ↑2) * x ⬝ᵥ ((lay e (2 * m + 2 / 2)).Mᵀ * (lay e (2 * m + 2 / 2)).Γ⁻¹ * (lay e (2 * m + 2 / 2)).M) *ᵥ x)
    dots [Nat.reduceDiv, if_true, abs_lt] at this ⊢
    --> this : 0 < x ⬝ᵥ x ∧ 0 ≤ 0.999 * x ⬝ᵥ x + (-1) ^ 0 * (x ⬝ᵥ (lay e (2 * m + 1)).A *ᵥ x + -1 * x ⬝ᵥ (lay e (2 * m + 1)).Mᵀ *ᵥ (lay e (2 * m + 1)).Γ⁻¹ *ᵥ (lay e (2 * m + 1)).M *ᵥ x) ∧ 0 ≤ 0.999 * x ⬝ᵥ x + (-1) ^ 1 * (x ⬝ᵥ (lay e (2 * m + 1)).A *ᵥ x + -1 * x ⬝ᵥ (lay e (2 * m + 1)).Mᵀ *ᵥ (lay e (2 * m + 1)).Γ⁻¹ *ᵥ (lay e (2 * m + 1)).M *ᵥ x)
    --> ⊢ -(x ⬝ᵥ x) < x ⬝ᵥ (lay e (2 * m + 1)).A *ᵥ x - x ⬝ᵥ (lay e (2 * m + 1)).Mᵀ *ᵥ … ∧ x ⬝ᵥ (lay e (2 * m + 1)).A *ᵥ x - x ⬝ᵥ (lay e (2 * m + 1)).Mᵀ *ᵥ (lay e (2 * m + 1)).Γ⁻¹ *ᵥ (lay e (2 * m + 1)).M *ᵥ x < x ⬝ᵥ x
    constructor <;> linarith only [this]

theorem Psi_eq (h z) : Psi e (h % 2) (blk (fokX e h) *ᵥ z) = exp (fokLw e (h % 2) - fokLw e 0) * (src e).Psi (lay e h).Γ ((lay e h).M *ᵥ z) := by
  obtain ⟨R, k⟩ : ∃ R : Matrix (Var e) (Var e) ℝ, blk (fokY e (h % 2)) = Rᵀ * (lay e h).Γ⁻¹ ∧ blk (fokB e (h % 2)) = Rᵀ * (lay e h).Γ⁻¹ * R
      ∧ blk (fokC e (h % 2)) = (lay e h).Γ⁻¹ - blk (fokG e 2) ∧ (lay e h).M *ᵥ z = R *ᵥ blk (fokX e h) *ᵥ z :=
    ⟨blk (fokR e (h % 2)), by rw [(lay_inv F he h).1]; blks [mulVec_mulVec]; exact ⟨rfl, rfl, rfl, rfl⟩⟩
  simp only [Psi, Src.Psi, Finset.mul_sum, src, dens, ← exp_add, k]
  --> ⊢ ∑ x, rexp (quad (-(Rᵀ * (lay e h).Γ⁻¹ * R)) ((Rᵀ * (lay e h).Γ⁻¹) *ᵥ chg x) (fokL e (h % 2) - chg x ⬝ᵥ ((lay e h).Γ⁻¹ - blk (fokG e 2)) *ᵥ chg x / 2) (blk (fokX e h) *ᵥ z)) = ∑ x, rexp (fokLw e (h % 2) - fokLw e 0 + (fokLw e 0 + chg x ⬝ᵥ blk (fokG e 2) *ᵥ chg x / 2 + -(((R *ᵥ blk (fokX e h) *ᵥ z - chg x) ⬝ᵥ (lay e h).Γ⁻¹ *ᵥ (R *ᵥ blk (fokX e h) *ᵥ z - chg x) + log (lay e h).Γ.det) / 2)))
  generalize (blk (fokX e h) *ᵥ z : Var e → ℝ) = u
  --> u : Var e → ℝ
  --> ⊢ ∑ x, rexp (quad (-(Rᵀ * (lay e h).Γ⁻¹ * R)) ((Rᵀ * (lay e h).Γ⁻¹) *ᵥ chg x) … u) = ∑ x, rexp (fokLw e (h % 2) - fokLw e 0 + (… + -(((R *ᵥ u - chg x) ⬝ᵥ (lay e h).Γ⁻¹ *ᵥ (R *ᵥ u - chg x) + log (lay e h).Γ.det) / 2)))
  refine sum_congr rfl fun q _ => congrArg _ ?_
  --> q : Conf e;  x✝ : q ∈ univ
  --> ⊢ quad (-(Rᵀ * (lay e h).Γ⁻¹ * R)) ((Rᵀ * (lay e h).Γ⁻¹) *ᵥ chg q) (fokL e (h % 2) - chg q ⬝ᵥ ((lay e h).Γ⁻¹ - blk (fokG e 2)) *ᵥ chg q / 2) u = fokLw e (h % 2) - fokLw e 0 + (fokLw e 0 + chg q ⬝ᵥ blk (fokG e 2) *ᵥ chg q / 2 + -(((R *ᵥ u - chg q) ⬝ᵥ (lay e h).Γ⁻¹ *ᵥ (R *ᵥ u - chg q) + log (lay e h).Γ.det) / 2))
  have := dot_flip (Rᵀ * (lay e h).Γ⁻¹) u (chg q)
  --> this : u ⬝ᵥ (Rᵀ * (lay e h).Γ⁻¹) *ᵥ chg q = chg q ⬝ᵥ (Rᵀ * (lay e h).Γ⁻¹)ᵀ *ᵥ u
  dots [quad, transpose_nonsing_inv, lay_symm] at this ⊢
  --> this : u ⬝ᵥ Rᵀ *ᵥ (lay e h).Γ⁻¹ *ᵥ chg q = chg q ⬝ᵥ (lay e h).Γ⁻¹ *ᵥ R *ᵥ u
  --> ⊢ -(u ⬝ᵥ Rᵀ *ᵥ (lay e h).Γ⁻¹ *ᵥ R *ᵥ u) / 2 + chg q ⬝ᵥ (lay e h).Γ⁻¹ *ᵥ R *ᵥ u + (fokL e (h % 2) - (chg q ⬝ᵥ (lay e h).Γ⁻¹ *ᵥ chg q - chg q ⬝ᵥ blk (fokG e 2) *ᵥ chg q) / 2) = fokLw e (h % 2) - fokLw e 0 + (… + -((u ⬝ᵥ Rᵀ *ᵥ (lay e h).Γ⁻¹ *ᵥ R *ᵥ u - chg q ⬝ᵥ (lay e h).Γ⁻¹ *ᵥ R *ᵥ u - (u ⬝ᵥ Rᵀ *ᵥ (lay e h).Γ⁻¹ *ᵥ chg q - chg q ⬝ᵥ (lay e h).Γ⁻¹ *ᵥ chg q) + log (lay e h).Γ.det) / 2))
  linarith only [this, (lay_inv F he h).2.2]

theorem sym_lay (hm : m < fokModels) (z w) :
    ((lay e (2 * m)).T (src e) (coh w)).sym z = exp (z ⬝ᵥ blk (fokA e (2 * m)) *ᵥ w) * Psi e 0 (blk (fokX e (2 * m)) *ᵥ (z - w)) := by
  have := Psi_eq F he (2 * m)
  --> this : ∀ (z : Fin (fokN e) × Fin (fokS e) → ℝ), Psi e (2 * m % 2) (blk (fokX e (2 * m)) *ᵥ z) = rexp (fokLw e (2 * m % 2) - fokLw e 0) * (src e).Psi (lay e (2 * m)).Γ ((lay e (2 * m)).M *ᵥ z)
  simp only [mod_two, sub_self, exp_zero, one_mul] at this
  --> this : ∀ (z : Fin (fokN e) × Fin (fokS e) → ℝ), Psi e 0 (blk (fokX e (2 * m)) *ᵥ z) = …
  rw [this]; /-> ⊢ … = … * (src e).Psi (lay e (2 * m)).Γ ((lay e (2 * m)).M *ᵥ (z - w)) -/ exact (good F he hm).1.sym_T ..

theorem sym_wall (hm : m < fokModels) (z) :
    (wall e (2 * m + 1)).sym z = exp (z ⬝ᵥ blk (fokA e (2 * m + 1)) *ᵥ z / 2) * Psi e 1 (blk (fokX e (2 * m + 1)) *ᵥ z) := by
  rw [wall, sym, inner_smul_right, ← sym, (good F he hm).2.sym_state, mul_left_comm, ← Psi_eq F he, (mod_two m).2]; /-> ⊢ rexp (z ⬝ᵥ (lay e (2 * m + 1)).A *ᵥ z / 2) * … = rexp (z ⬝ᵥ blk (fokA e (2 * m + 1)) *ᵥ z / 2) * Psi e 1 (blk (fokX e (2 * m + 1)) *ᵥ z) -/ rfl

omit F he in
theorem T_eq (e) : T e = (lay e (2 * 0)).T (src e) := by rw [T, kerT_def]; /-> ⊢ op ((lay e 0).ker.state (src e)) = (lay e (2 * 0)).T (src e) -/ rfl

theorem sym_T (z w) : (T e (coh w)).sym z = exp (z ⬝ᵥ blk (fokA e 0) *ᵥ w) * Psi e 0 (blk (fokX e 0) *ᵥ (z - w)) := by
  rw [T_eq, sym_lay F he F.2.1]

theorem sym_V (z) : (V e).sym z = exp (z ⬝ᵥ blk (fokA e 1) *ᵥ z / 2) * Psi e 1 (blk (fokX e 1) *ᵥ z) := V_def e ▸ sym_wall F he F.2.1 z

theorem adjoint_T : adjoint (T e) = T e := T_eq e ▸ (good F he F.2.1).1.adjoint_T (src_even e)

theorem par_T : Commute par (T e) := T_eq e ▸ (good F he F.2.1).1.par_T (src_even e)

theorem par_V : par (V e) = V e := by rw [V_def, wall, map_smul, (good F he F.2.1).2.par_state (src_even e)]

theorem ring_spec (hm : m < fokModels) {sg} (a : fokRing e m n sg) (h : a.c.ok = 1) (hn : 2 ≤ n) {U : Fock (Mode e) →L[ℝ] Fock (Mode e)}
    (hU : ∀ z, U (coh z) = coh fun i => (-1) ^ sg i.2 * z i) : HasTr ((lay e (2 * m)).T (src e) ^ n * U) (exp a.lg * Zq (n * fokSites e) a.c.J) := by
  obtain ⟨d, l, p⟩ := cov_spec _ h
  --> d : (blk fun fs fi fj => ↑(if fi = fj then 1 else 0) - (-1) ^ sg fs * fokPow e m fs n fi fj).det ≠ 0
  --> l : log (blk fun fs fi fj => ↑(if fi = fj then 1 else 0) - (-1) ^ sg fs * fokPow e m fs n fi fj).det = a.c.d.ld
  --> p : ((src e).pow n).Psi (Par.cov n (fun k l => blk fun x fv fw => fokMid e m x k l fv fw) (fun k => blk fun x fv fi => -2 * ((-1) ^ sg x * fokMt e m x (n - (k + 1)) fv fi)) (fun k => blk fun x fv fi => fokMt e m x k fv fi) (blk fun fs fi fj => ↑(if fi = fj then 1 else 0) - (-1) ^ sg fs * fokPow e m fs n fi fj)) 0 = rexp a.c.lg * Zq (n * fokSites e) a.c.J
  have := fun d => (good F he hm).1.ring (D := diagonal fun i => (-1) ^ sg i.2) (U := U)
    (fun z => (hU z).trans (congrArg _ (funext fun _ => by rw [mulVec_diagonal]))) hn d (src e)
  --> this : (1 - (lay e (2 * m)).A ^ n * diagonal fun i => (-1) ^ sg ↑i.2).det ≠ 0 → HasTr ((lay e (2 * m)).T (src e) ^ n * U) (rexp (-log (1 - (lay e (2 * m)).A ^ n * diagonal fun i => (-1) ^ sg ↑i.2).det) * ((src e).pow n).Psi ((lay e (2 * m)).ringCov n (diagonal fun i => (-1) ^ sg ↑i.2)) 0)
  have mid : (lay e (2 * m)).mid = fun k l => blk (fokMid e m · k l) := by unfold Par.mid; blks [lay, lay_pow F he hm, mod_two]; /-> ⊢ (fun k j => blk fun s i j_1 => if k = j then fokG e 0 s i j_1 else if k < j then -2 * ∑ k_1 ∈ range (fokN e), (∑ k_2 ∈ range (fokN e), fokM e (2 * m) s i k_2 * fokPow e m s (j - (k + 1)) k_2 k_1) * fokM e (2 * m) s j_1 k_1 else 0) = … -/ rfl
  rw [Par.ringCov, mid] at this
  --> this : … → HasTr ((lay e (2 * m)).T (src e) ^ n * U) (… * ((src e).pow n).Psi (Par.cov n (fun k l => blk fun x => fokMid e m x k l) (fun k => -2 • ((lay e (2 * m)).M * (lay e (2 * m)).A ^ (n - (k + 1)) * diagonal fun i => (-1) ^ sg ↑i.2)) (fun k => (lay e (2 * m)).M * (lay e (2 * m)).A ^ k) (1 - (lay e (2 * m)).A ^ n * diagonal fun i => (-1) ^ sg ↑i.2)) 0)
  generalize c : a.c.J = J, b : a.c.lg = x, k : a.c.d.ld = y, (lay e (2 * m)).T (src e) = X at l p this
  --> J : ℕ → ℕ → ℝ;  x y : ℝ;  X : Fock (Mode e) →L[ℝ] Fock (Mode e);  c : a.c.J = J;  b : a.c.lg = x
  --> k : a.c.d.ld = y
  --> l : log (blk fun fs fi fj => ↑(if fi = fj then 1 else 0) - (-1) ^ sg fs * fokPow e m fs n fi fj).det = y
  --> p : … = rexp x * Zq (n * fokSites e) J;  this : … → HasTr (X ^ n * U) …
  --> ⊢ HasTr (X ^ n * U) (rexp a.lg * Zq (n * fokSites e) J)
  blks [lay, lay_pow F he hm, mod_two, blk_scal _ fun s => (-1) ^ sg s, fokMt] at this d l p
  --> d : (blk fun fs fi fj => (if fi = fj then 1 else 0) - (-1) ^ sg fs * fokPow e m fs n fi fj).det ≠ 0
  --> l : log (blk fun fs fi fj => (if fi = fj then 1 else 0) - (-1) ^ sg fs * fokPow e m fs n fi fj).det = y
  --> p : ((src e).pow n).Psi (Par.cov n … (fun k => blk fun x fv fi => -2 * ((-1) ^ sg x * ∑ i ∈ range (fokN e), fokM e (2 * m) x fv i * fokPow e m x (n - (k + 1)) i fi)) (fun k => blk fun x fv fi => ∑ i ∈ range (fokN e), fokM e (2 * m) x fv i * fokPow e m x k i fi) (blk fun fs fi fj => (if fi = fj then 1 else 0) - …)) 0 = rexp x * Zq (n * fokSites e) J
  rw [a.lg_eq, b, k, sub_eq_neg_add, exp_add, mul_assoc, ← p, ← l]
  exact this d

theorem chain_spec (hm : m < fokModels) (a : fokChain e m n) (h : a.c.ok = 1) : ⟪wall e (2 * m + 1), ((lay e (2 * m)).T (src e) ^ n) (wall e (2 * m + 1))⟫ = exp a.lg * Zq ((n + 2) * fokSites e) a.c.J := by
  obtain ⟨d, l, p⟩ := cov_spec _ h
  --> d : (blk a.D).det ≠ 0;  l : log (blk a.D).det = a.c.d.ld
  --> p : ((src e).pow (n + 2)).Psi (Par.cov (n + 2) (fun k l => blk fun x => a.B x k l) (fun k => blk fun x => a.U x k) (fun k => blk fun x => a.X x k) (blk a.D)) 0 = rexp a.c.lg * Zq ((n + 2) * fokSites e) a.c.J
  have D : (lay e (2 * m)).chD (lay e (2 * m + 1)) n = blk a.D := by blks [Par.chD, lay, lay_pow F he hm, mod_two, funext₃ a.D_eq, a.A_eq, a.SA_eq]
  have := (good F he hm).1.chain (n := n) (good F he hm).2 (by rwa [D]) (src_even e)
  --> this : ⟪(lay e (2 * m + 1)).state (src e), ((lay e (2 * m)).T (src e) ^ n) ((lay e (2 * m + 1)).state (src e))⟫ = rexp (-log ((lay e (2 * m)).chD (lay e (2 * m + 1)) n).det / 2) * ((src e).pow (n + 2)).Psi ((lay e (2 * m)).chainCov (lay e (2 * m + 1)) n) 0
  suffices k : (lay e (2 * m)).chainCov (lay e (2 * m + 1)) n = Par.cov (ι := Mode e) (n + 2) (fun k l => blk (a.B · k l)) (fun k => blk (a.U · k)) (fun k => blk (a.X · k)) (blk a.D) by
    --> k : (lay e (2 * m)).chainCov (lay e (2 * m + 1)) n = Par.cov (n + 2) (fun k l => blk fun x => a.B x k l) (fun k => blk fun x => a.U x k) (fun k => blk fun x => a.X x k) (blk a.D)
    rw [D, l, k, p] at this
    --> this : … = rexp (-a.c.d.ld / 2) * (rexp a.c.lg * Zq ((n + 2) * fokSites e) a.c.J)
    simp only [wall, map_smul, real_inner_smul_left, inner_smul_right, this]
    --> ⊢ rexp (fokLw e ((2 * m + 1) % 2) - fokLw e 0) * (rexp (fokLw e ((2 * m + 1) % 2) - fokLw e 0) * (rexp (-a.c.d.ld / 2) * (rexp a.c.lg * Zq ((n + 2) * fokSites e) a.c.J))) = …
    generalize Zq .. = Z
    --> Z : ℝ  ⊢ … * (… * (rexp (-a.c.d.ld / 2) * (rexp a.c.lg * Z))) = rexp a.lg * Z
    simp only [← mul_assoc, ← exp_add, (mod_two m).2, a.lg_eq]; /-> ⊢ rexp (fokLw e 1 - fokLw e 0 + (fokLw e 1 - fokLw e 0 + (-a.c.d.ld / 2 + a.c.lg))) * Z = rexp (2 * (fokLw e 1 - fokLw e 0) + a.c.lg - a.c.d.ld / 2) * Z -/ ring_nf
  rw [Par.chainCov, D]
  blks [Par.chR, Par.chL, Par.chQ, Par.chW, Par.chB, Par.mid, lay, lay_pow F he hm, mod_two, funext₂ (a.B_eq _ _ _), funext₂ (a.U_eq _ _), funext₂ (a.X_eq _ _),
    a.R_eq, a.QA_eq, a.A_eq, a.SA_eq, fokChL, fokChQ, fokChW, fokChB, fokMid, fokMtM, fokMt]

end Cb.Fock
end
end

section -- Lay.Fun
/-! The function of array `a`, and its derivatives at 0. -/

set_option maxHeartbeats 200000
noncomputable section
namespace Cb.Lay
open Real Finset Matrix Numerics Cb.Fock

variable (e a : ℕ)

structure Job : Prop extends Sect e where
  sec : layE a = e
  top : layD a ≤ layTop e

def logW (h : ℕ) (q : Conf e) : ℝ := fokL e h - chg q ⬝ᵥ blk (fokC e h) *ᵥ chg q / 2

def matA : Matrix (Fin (layN e)) (Fin (layN e)) ℝ := of fun i j => if laySec e i = laySec e j then layA a i j else 0

def vecY (q : Conf e) (i : Fin (layN e)) : ℝ := ∑ v : Var e, if v.2 = laySec e i then layY a i v.1 * chg q v else 0

def trueFun (u : Fin (layN e) → ℝ) : ℝ := ∑ q, exp (quad (matA e a) (vecY e a q) (logW e (layH a) q) u)

def trueDer (m : Mono e) : ℝ := fact m * ∑ q, exp (logW e (layH a) q) * tay (matA e a · ·) (vecY e a q) m

theorem hasDer_true : HasDer (trueFun e a) (trueDer e a) := (HasTay.sum fun _ _ => hasTay_quad _ _ _).der

end Cb.Lay
end
end

section -- Lay.Defs
/-! What the arrays mean. -/

noncomputable section
namespace Cb.Lay
open Finset Numerics Cb.Fock

variable (e a : ℕ)

def coef (m : Mono e) : ℝ := layCoef a (enc m)

structure Spec : Prop extends Job e a where
  err : ∀ k ≤ layD a, nrm k (fun m => trueDer e a m - coef e a m) ≤ layErr a k
  norm : ∀ k ≤ layD a, layLo a k ≤ nrm k (coef e a) ∧ nrm k (coef e a) ≤ layHi a k
  zero (m) : ¬(deg m % 2 = 0 ∧ cls m = 0) → trueDer e a m = 0
  hankel {x} (h : layDots x) {m : Mono e} {l} (p) : deg m + l ≤ layD a →
    h.out a (enc m) l p (h.total a (enc m) l p) = ∑ n ∈ mons l, coef e a (m + n) * layShort (x (p + layRank e (enc n)))

end Cb.Lay
end
end

section -- Lay.Cells
/-! One cell. -/

set_option maxHeartbeats 200000
noncomputable section
namespace Cb.Lay
open Finset Numerics Cb.Fock

theorem part_if {p : Prop} [Decidable p] {s t n x e} (h : p → Part s t n x e) : Part s (if p then t else layBad) n x e := by
  split; exact h ‹_›; /-> h✝ : ¬p  ⊢ Part s layBad n x e -/ norm_num [Part, layBad]

theorem digits {a b c : ℕ} (h : a < b * c) : a % b < b ∧ a / b < c := ⟨Nat.mod_lt _ (Nat.pos_of_lt_mul_right h), Nat.div_lt_of_lt_mul h⟩

theorem mul_halves (a b : ℕ) : ∃ r < 4294967296 * 4294967296, a * b = 2 ^ 64 * (a / 4294967296 * (b / 4294967296)) + 2 ^ 32 * (a / 4294967296 * (b % 4294967296) + a % 4294967296 * (b / 4294967296)) + r :=
  ⟨_, Nat.mul_lt_mul'' (Nat.mod_lt a (y := 4294967296) (by omega)) (Nat.mod_lt b (y := 4294967296) (by omega)),
    congr($(Nat.div_add_mod a 4294967296) * $(Nat.div_add_mod b 4294967296)).symm.trans (by ring)⟩

structure Kind (k : ℕ) : Prop where
  F : _root_.Lay.Cell.facts
  hk : k < lyKinds

variable {k i y z t s q : ℕ}

/-- Function `i` of list `z`, as a measure on the points. -/
def dic (k z i : ℕ) (F : ℕ → ℝ) : ℝ := ∑ t ∈ range (lyLen (lyRow (4 * k + z) + i)), lyDic (lyRow (4 * k + z) + i) t * F (lyKid (lyRow (4 * k + z) + i) t 0)

def basic (k i : ℕ) (F : ℕ → ℝ) : ℝ := ∑ q ∈ range (3 ^ lyK k), lyBasic k i q * F q

theorem sum_basic (S : Finset ℕ) (F : ℕ → ℕ → ℝ) : ∑ t ∈ S, basic k i (F t) = basic k i fun q => ∑ t ∈ S, F t q := by
  simp only [basic, mul_sum]; /-> ⊢ ∑ t ∈ S, ∑ q ∈ range (3 ^ lyK k), lyBasic k i q * F t q = ∑ x ∈ range (3 ^ lyK k), ∑ i_1 ∈ S, lyBasic k i x * F i_1 x -/ exact sum_comm

theorem e1_nonneg : 0 ≤ lyE1 k z i := by rw [lyE1]; /-> ⊢ 0 ≤ ∑ t ∈ range (lyLen (lyRow (4 * k + z) + i)), |lyDic (lyRow (4 * k + z) + i) t| -/ positivity
theorem one_le_e2 (h : 1 ≤ lyKap k 2) : 1 ≤ lyE2 k i := by rw [lyE2]; /-> ⊢ 1 ≤ if i < lyRad (16 * k + 3) then max (max (lyKap k 2) (↑(max 1 (lyLen (lyRow (4 * k + 3) + i))) / lyKap k 1)) (max (lyE12 k i 0) (lyE12 k i 1)) else 1 -/ split <;> simp [h]
theorem one_le_e3 : 1 ≤ lyE3 i := by rw [lyE3]; /-> ⊢ 1 ≤ if lyOwn i % 4 = 2 then max 1 (∑ t ∈ range (lyLen i), |lyWeight i t| * lyE2 (lyOwn i / 4) (lyCol (32 * i + t)) + ↑(lyGain i * (lyLen i + 2)) / 23) else 1 -/ split <;> simp

namespace Kind
variable (K : Kind k)
include K

theorem row (l : y < 4) (h : i < lyRad (16 * k + y)) : lyRowOk k y (lyRow (4 * k + y) + i) := (fact% K.F lyRowsOk) k K.hk y l i h

theorem kid (h : i < lyRad (16 * k + 3)) (l : t < lyLen (lyRow (4 * k + 3) + i)) (p : z < 2) : lyKid (lyRow (4 * k + 3) + i) t z < lyRad (16 * k + z) :=
  ((K.row (by omega) h).2.2 t l z p).1

theorem point (p : z < 2) (h : i < lyRad (16 * k + z)) (l : t < lyLen (lyRow (4 * k + z) + i)) : lyKid (lyRow (4 * k + z) + i) t 0 < lyRad (16 * k + (4 + z)) := by
  have := (K.row (by omega) h).2.2 t l; /-> this : if z = 3 then ∀ z_1 < 2, lyKid (lyRow (4 * k + z) + i) t z_1 < lyRad (16 * k + z_1) ∧ lyTag (lyRow (4 * k + z_1) + lyKid (lyRow (4 * k + z) + i) t z_1) = lyPow (lyRow (4 * k + z) + i) z_1 else lyKid (lyRow (4 * k + z) + i) t 0 < lyRad (16 * k + if z = 2 then 3 else 4 + z) -/ rwa [if_neg (by omega), if_neg (by omega)] at this

theorem few (p : z < 2) : lyRad (16 * k + (4 + z)) ≤ 25 := by simpa using (K.F.2.1 k K.hk (2 * z) (by omega)).2.2.2.1

theorem pt (l : s < 4) (h : i < lyRad (16 * k + (4 + s / 2))) : lyPt k s i < lyRad (16 * k + (6 + s)) := (K.F.2.1 k K.hk s l).2.2.2.2 i (h.trans_le (K.few (by omega)))

theorem conf (h : q < 3 ^ lyK k) : type_of% ((fact% K.F lyConfOk) k K.hk q h) := (fact% K.F lyConfOk) k K.hk q h

theorem dic_eq (p : z < 2) (h : i < lyRad (16 * k + z)) (F) : dic k z i F = ∑ x ∈ range 25, lyF1 k z i x * F x := by
  simp only [lyF1, sum_mul]; rw [sum_comm]
  --> ⊢ dic k z i F = ∑ y ∈ range (lyLen (lyRow (4 * k + z) + i)), ∑ x ∈ range 25, (if lyKid (lyRow (4 * k + z) + i) y 0 = x then lyDic (lyRow (4 * k + z) + i) y else 0) * F x
  exact sum_congr rfl fun t l => by simp [(K.point p h (mem_range.1 l)).trans_le (K.few p)]

theorem dic_mul (h : i < lyRad (16 * k + 3)) (F G) :
    ∑ t ∈ range (lyLen (lyRow (4 * k + 3) + i)), dic k 0 (lyKid (lyRow (4 * k + 3) + i) t 0) F * dic k 1 (lyKid (lyRow (4 * k + 3) + i) t 1) G
    = basic k i fun q => F (lyX k 0 q) * G (lyX k 1 q) := calc
  _ = ∑ x ∈ range 25, ∑ y ∈ range 25, lyF2 k i x y * (F x * G y) := by
    simp only [lyF2, sum_mul, sum_comm (t := range (lyLen _))]
    --> ⊢ … = ∑ y ∈ range (lyLen (lyRow (4 * k + 3) + i)), ∑ x ∈ range 25, ∑ x_1 ∈ range 25, lyF1 k 0 (lyKid (lyRow (4 * k + 3) + i) y 0) x * lyF1 k 1 (lyKid (lyRow (4 * k + 3) + i) y 1) x_1 * (F x * G x_1)
    refine sum_congr rfl fun t l => ?_
    --> t : ℕ;  l : t ∈ range (lyLen (lyRow (4 * k + 3) + i))
    --> ⊢ … = ∑ x ∈ range 25, ∑ x_1 ∈ range 25, lyF1 k 0 (lyKid (lyRow (4 * k + 3) + i) t 0) x * lyF1 k 1 (lyKid (lyRow (4 * k + 3) + i) t 1) x_1 * (F x * G x_1)
    have a (z p) := K.dic_eq (z := z) p (K.kid h (mem_range.1 l) p)
    --> a : ∀ z < 2, ∀ (F : ℕ → ℝ), dic k z (lyKid (lyRow (4 * k + 3) + i) t z) F = ∑ x ∈ range 25, lyF1 k z (lyKid (lyRow (4 * k + 3) + i) t z) x * F x
    simp only [a 0 two_pos, a 1 one_lt_two, sum_mul_sum, mul_mul_mul_comm]
  _ = ∑ x ∈ range 25, ∑ y ∈ range 25, ∑ q ∈ range (3 ^ lyK k), if lyX k 0 q = x ∧ lyX k 1 q = y then lyF2 k i x y * (F x * G y) else 0 := by
    congr! 2 with x a y b
    --> x : ℕ;  a : x ∈ range 25;  y : ℕ;  b : y ∈ range 25  ⊢ lyF2 k i x y * (F x * G y) = …
    obtain c | c := (fact% K.F lyOnce) k K.hk x (mem_range.1 a) y (mem_range.1 b)
    --> c : (∑ q ∈ range (3 ^ lyK k), if lyX k 0 q = x ∧ lyX k 1 q = y then 1 else 0) = 1
    · rw [← sum_filter, sum_const, card_filter, c, one_smul]
    --> c : ∀ i < lyRad (16 * k + 3), lyF2 k i x y = 0
    · simp [c i h]
  _ = _ := by
    simp only [sum_comm (t := range (3 ^ _))]
    --> ⊢ (∑ y ∈ range (3 ^ lyK k), ∑ x ∈ range 25, ∑ x_1 ∈ range 25, if lyX k 0 y = x ∧ lyX k 1 y = x_1 then lyF2 k i x x_1 * (F x * G x_1) else 0) = …
    refine sum_congr rfl fun q l => ?_
    --> q : ℕ;  l : q ∈ range (3 ^ lyK k)
    --> ⊢ (∑ x ∈ range 25, ∑ x_1 ∈ range 25, if lyX k 0 q = x ∧ lyX k 1 q = x_1 then lyF2 k i x x_1 * (F x * G x_1) else 0) = lyBasic k i q * (fun q => F (lyX k 0 q) * G (lyX k 1 q)) q
    simp [ite_and, lyBasic, h, (K.conf (mem_range.1 l)).2.1]

theorem e2_le (h : i < lyRad (16 * k + 3)) : max 1 (lyLen (lyRow (4 * k + 3) + i) : ℝ) ≤ lyKap k 1 * lyE2 k i
    ∧ ∀ z < 2, ∑ t ∈ range (lyLen (lyRow (4 * k + 3) + i)), lyE1 k z (lyKid (lyRow (4 * k + 3) + i) t z) ≤ lyKap k 0 * lyE2 k i := by
  obtain ⟨-, a, b, -⟩ := K.F.2.1 k K.hk 0 four_pos
  --> a : 0 < lyKap k 0;  b : 0 < lyKap k 1
  simp only [← div_le_iff₀' a, ← div_le_iff₀' b]; /-> ⊢ … / lyKap k 1 ≤ lyE2 k i ∧ ∀ z < 2, (∑ t ∈ …, …) / lyKap k 0 ≤ lyE2 k i -/ simp [lyE2, h, lyE12, Nat.le_one_iff_eq_zero_or_eq_one]

theorem lin {ι} [Fintype ι] (h : i < lyRad (16 * k + 2)) {f} {ω : ι → ℝ} {π : ι → ℕ} {R : ℝ} (l : 1 / 2 ^ 53 ≤ R)
    (H : ∀ c < lyRad (16 * k + 3), Near (f c) (∑ q, ω q * lyBasic k c (π q)) (R * lyE2 k c)) :
    Near (lyLin (lyRow (4 * k + 2) + i) f) (∑ q, ω q * (lyUnit (lyRow (4 * k + 2) + i) * lyF3 k (lyRow (4 * k + 2) + i) (π q))) (R * lyE3 (lyRow (4 * k + 2) + i)) := by
  obtain ⟨a, b, c⟩ := K.row (by omega) h
  --> a : lyOwn (lyRow (4 * k + 2) + i) = 4 * k + 2
  --> b : 0 < lyGain (lyRow (4 * k + 2) + i) ∧ lyLen (lyRow (4 * k + 2) + i) ≤ 32
  --> c : ∀ t < lyLen (lyRow (4 * k + 2) + i), if 2 = 3 then ∀ z < 2, lyKid (lyRow (4 * k + 2) + i) t z < lyRad (16 * k + z) ∧ lyTag (lyRow (4 * k + z) + lyKid (lyRow (4 * k + 2) + i) t z) = lyPow (lyRow (4 * k + 2) + i) z else lyKid (lyRow (4 * k + 2) + i) t 0 < lyRad (16 * k + if 2 = 2 then 3 else 4 + 2)
  generalize lyRow _ + i = r at *
  --> r : ℕ;  a : lyOwn r = 4 * k + 2;  b : 0 < lyGain r ∧ lyLen r ≤ 32
  --> c : ∀ t < lyLen r, if 2 = 3 then ∀ z < 2, lyKid r t z < lyRad (16 * k + z) ∧ lyTag (lyRow (4 * k + z) + lyKid r t z) = lyPow r z else lyKid r t 0 < …
  --> ⊢ Near (lyLin r f) (∑ q, ω q * (lyUnit r * lyF3 k r (π q))) (R * lyE3 r)
  have o : lyOwn r % 4 = 2 ∧ lyOwn r / 4 = k := by omega
  have w (t) (l : t ∈ range (lyLen r)) : Near (lyW (32 * r + t)) (lyWeight r t / lyGain r) (1 / 2 ^ 62) := by
    rw [mem_range] at l
    --> l : t < lyLen r
    simpa only [lyW, show (32 * r + t) / 32 = r ∧ (32 * r + t) % 32 = t by omega, l, o, and_self, if_true] using near_round _
  have g := b.1; rify at g
  --> g : 0 < ↑(lyGain r)
  refine ((Part.sum fun t l => (w t l).term (H _ (c t (mem_range.1 l))) 16).fin (lyGain r) (by simp) (by simp; ring) (by norm_num)).mono ?_ ?_
  --> ⊢ ↑(lyGain r) * ∑ i ∈ range (lyLen r), lyWeight r i / ↑(lyGain r) * ∑ q, ω q * lyBasic k (lyKid r i 0) (π q) = ∑ q, ω q * (lyUnit r * lyF3 k r (π q))
  · simp only [lyF3, mul_sum]; rw [sum_comm]; congr! 2; rw [lyWeight, lyKid]; field_simp; /-> x✝¹ : ι;  a✝¹ : x✝¹ ∈ univ;  a✝ : x✝ ∈ range (lyLen r)  ⊢ lyWt (32 * r + x✝) * lyUnit r * ω x✝¹ * lyBasic k (lyCol (32 * r + (x✝ + 16 * 0))) (π x✝¹) = lyWt (32 * r + x✝) * lyUnit r * ω x✝¹ * lyBasic k (lyCol (32 * r + x✝)) (π x✝¹) -/ rfl
  --> ⊢ ↑(lyGain r) * (∑ i ∈ range (lyLen r), (1 / 2 ^ 62 + |lyWeight r i / ↑(lyGain r)| * (R * lyE2 k (lyKid r i 0)) + (↑16 + 5) / 2 ^ 62) + ↑16 / 2 ^ 61) ≤ R * lyE3 r
  · simp only [lyE3, o, if_true]; grw [← le_max_right, mul_add R, mul_sum, sum_add_distrib, sum_add_distrib, add_comm (∑ _ ∈ _, _), add_assoc, add_assoc, mul_add, mul_sum]
    --> ⊢ ∑ i ∈ range (lyLen r), ↑(lyGain r) * (|lyWeight r i / ↑(lyGain r)| * (R * lyE2 k (lyKid r i 0))) + ↑(lyGain r) * (∑ x ∈ range (lyLen r), 1 / 2 ^ 62 + (∑ x ∈ range (lyLen r), (↑16 + 5) / 2 ^ 62 + ↑16 / 2 ^ 61)) ≤ ∑ i ∈ range (lyLen r), R * (|lyWeight r i| * lyE2 k (lyCol (32 * r + i))) + R * (↑(lyGain r * (lyLen r + 2)) / 23)
    refine add_le_add (sum_congr rfl fun t _ => ?_).le ?_
    --> t : ℕ;  x✝ : t ∈ range (lyLen r)
    --> ⊢ ↑(lyGain r) * (|lyWeight r t / ↑(lyGain r)| * (R * lyE2 k (lyKid r t 0))) = R * (|lyWeight r t| * lyE2 k (lyCol (32 * r + t)))
    · simp [abs_div, lyKid, field]
    --> ⊢ ↑(lyGain r) * (∑ x ∈ range (lyLen r), 1 / 2 ^ 62 + (∑ x ∈ range (lyLen r), (↑16 + 5) / 2 ^ 62 + ↑16 / 2 ^ 61)) ≤ R * (↑(lyGain r * (lyLen r + 2)) / 23)
    · grw [← l]; simp; /-> ⊢ ↑(lyGain r) * (↑(lyLen r) * (2 ^ 62)⁻¹ + (↑(lyLen r) * ((16 + 5) / 2 ^ 62) + 16 / 2 ^ 61)) ≤ (2 ^ 53)⁻¹ * (↑(lyGain r) * (↑(lyLen r) + 2) / 23) -/ nlinarith only [g, (lyLen r).cast_nonneg (α := ℝ)]

end Kind

end Cb.Lay
end
end

section -- Lay.Half
/-! Three cells, and the sums of the basic functions. -/

set_option maxHeartbeats 200000
noncomputable section
namespace Cb.Lay
open Finset Numerics Cb.Fock

abbrev lyH : lyH.Env := env_top% lyH
abbrev lyG0 : lyG0.Env := env_top% lyG0
abbrev lyG1 : lyG1.Env := env_top% lyG1
abbrev lyG2 : lyG2.Env := env_top% lyG2
abbrev lyL : lyL.Env := env_top% lyL
abbrev lyT1 : lyT1.Env := env_top% lyT1
abbrev lyT2 : lyT2.Env := env_top% lyT2

variable {h y z u v t w s a b : ℕ} {d : ℕ → ℕ} {X Y E : ℝ}

theorem grid {n r c f g i j} (G : lyGrid n r c f) (l : g < n) (p : i < r g) (q : j < c g) : G.out (G.r.pos g + j + c g * i) = f g i j := by
  simp only [G.out_eq, add_assoc, G.r.found l (digit_lt q p), Nat.add_sub_cancel_left, digit q]

theorem all3 {P : ℕ → Prop} : (∀ s < 3, P s) ↔ P 0 ∧ P 1 ∧ P 2 := by simp only [Nat.forall_lt_succ_left]; simp

theorem prod3 {M : Type} [CommMonoid M] (f : ℕ → M) : ∏ s ∈ range 3, f s = f 0 * f 1 * f 2 := by simp [prod_range_succ]

def v3 (a b c j : ℕ) := if j = 0 then a else if j = 1 then b else c

theorem v3_eq {c} : v3 a b c 0 = a ∧ v3 a b c 1 = b ∧ v3 a b c 2 = c := ⟨rfl, rfl, rfl⟩

theorem sum_digit {M : Type} [AddCommMonoid M] (m n) (F : ℕ → ℕ → M) : ∑ t ∈ range (m * n), F (t % m) (t / m) = ∑ b ∈ range n, ∑ a ∈ range m, F a b := by
  rw [sum_mul_range]; /-> ⊢ ∑ j ∈ range n, ∑ i ∈ range m, F ((i + m * j) % m) ((i + m * j) / m) = ∑ b ∈ range n, ∑ a ∈ range m, F a b -/ exact sum_congr rfl fun _ _ => sum_congr rfl fun _ l => by simp only [digit (mem_range.1 l)]

def Ok (h y : ℕ) (d : ℕ → ℕ) := ∀ j < 3, d j < lyRd h y j

theorem Ok.lt (k : Ok h y d) : lyJoin h y d < lyAll h y := have ⟨a, b, c⟩ := all3.1 k; digit_lt a (digit_lt b c)

theorem Ok.dig (k : Ok h y d) : ∀ j < 3, lyDig h y (lyJoin h y d) j = d j := by
  have ⟨a, b, _⟩ := all3.1 k
  --> a : d 0 < lyRd h y 0;  b : d 1 < lyRd h y 1;  right✝ : d 2 < lyRd h y 2
  simp only [all3, lyDig, lyJoin, digit a, digit b]; /-> ⊢ (if True then d 0 else if 0 = 1 then d 1 else d 2) = d 0 ∧ (if 1 = 0 then d 0 else if True then d 1 else d 2) = d 1 ∧ (if 2 = 0 then d 0 else if 2 = 1 then d 1 else d 2) = d 2 -/ simp

theorem ok_dig (l : u < lyAll h y) : Ok h y (lyDig h y u) := all3.2 ⟨(digits l).1, digits (digits l).2⟩

theorem row_eq (j) : lyRowOf h y u j = lyRow (4 * lyKind (3 * h + j) + y) + lyDig h y u j := by rw [eqn% lyRowOf, lyRw]

theorem sum_kids (p : y ≠ 2) (l : u < lyAll h y) (F : (ℕ → ℕ → ℕ) → ℝ) : ∑ t ∈ range (lyTerms h y u), F (lyKids h y u t)
    = ∑ c ∈ range (lyLn h y u 2), ∑ b ∈ range (lyLn h y u 1), ∑ a ∈ range (lyLn h y u 0), F fun z j => lyKid (lyRowOf h y u j) (v3 a b c j) z := by
  rw [lyTerms, if_pos ⟨p, l⟩, ← sum_digit, ← sum_digit]; /-> ⊢ ∑ t ∈ range (lyLn h y u 0 * (lyLn h y u 1 * lyLn h y u 2)), F (lyKids h y u t) = ∑ t ∈ range (lyLn h y u 0 * (lyLn h y u 1 * lyLn h y u 2)), F fun z j => lyKid (lyRowOf h y u j) (v3 (t % lyLn h y u 0) (t / lyLn h y u 0 % lyLn h y u 1) (t / lyLn h y u 0 / lyLn h y u 1) j) z -/ rfl

theorem sum_prod_kids (p : y ≠ 2) (l : u < lyAll h y) (z) (f : ℕ → ℕ → ℝ) :
    ∑ t ∈ range (lyTerms h y u), ∏ j ∈ range 3, f j (lyKids h y u t z j) = ∏ j ∈ range 3, ∑ t ∈ range (lyLn h y u j), f j (lyKid (lyRowOf h y u j) t z) := by
  rw [sum_kids p l fun d => ∏ j ∈ range 3, f j (d z j)]; /-> ⊢ ∑ c ∈ range (lyLn h y u 2), ∑ b ∈ range (lyLn h y u 1), ∑ a ∈ range (lyLn h y u 0), ∏ j ∈ range 3, f j ((fun z j => lyKid (lyRowOf h y u j) (v3 a b c j) z) z j) = … -/ simp only [prod3, v3_eq, ← sum_mul, ← mul_sum]

theorem kids (l : t < lyTerms h y u) (j) (p : j < 3) : lyDig h y u j < lyRd h y j ∧ ∃ a < lyLen (lyRw h y j (lyDig h y u j)), lyKids h y u t z j = lyKid (lyRw h y j (lyDig h y u j)) a z := by
  rw [lyTerms] at l; split at l; swap; /-> h✝ : ¬(y ≠ 2 ∧ u < lyAll h y);  l : t < 0 -/ omega
  --> h✝ : y ≠ 2 ∧ u < lyAll h y;  l : t < lyLn h y u 0 * (lyLn h y u 1 * lyLn h y u 2)
  rw [← eqn% lyRowOf]; refine ⟨ok_dig (by omega) j p, _, ?_, rfl⟩
  --> ⊢ (if j = 0 then t % lyLn h y u 0 else if j = 1 then t / lyLn h y u 0 % lyLn h y u 1 else t / lyLn h y u 0 / lyLn h y u 1) < lyLen (lyRowOf h y u j)
  revert j; /-> ⊢ ∀ j < 3, (if j = 0 then t % lyLn h y u 0 else if j = 1 then t / lyLn h y u 0 % lyLn h y u 1 else t / lyLn h y u 0 / lyLn h y u 1) < lyLen (lyRowOf h y u j) -/ exact all3.2 ⟨(digits l).1, digits (digits l).2⟩

def dics (h z u : ℕ) (F : ℕ → ℝ) : ℝ := ∑ t ∈ range (lyTerms h z u), (∏ j ∈ range 3, (lyKids h z u t 1 j - 8 : ℝ)) * F (lyJoin h (4 + z) (lyKids h z u t 0))

def nest (L : ℕ → (ℕ → ℝ) → ℝ) (F : (ℕ → ℕ) → ℝ) := L 2 fun c => L 1 fun b => L 0 fun a => F (v3 a b c)

def basics (h u : ℕ) := nest fun j => basic (lyKind (3 * h + j)) (lyDig h 3 u j)

def err1 (h z u : ℕ) := ∏ j ∈ range 3, lyE1 (lyKind (3 * h + j)) z (lyDig h z u j)

def err2 (h u : ℕ) := ∏ j ∈ range 3, lyE2 (lyKind (3 * h + j)) (lyDig h 3 u j)

def kid (h u t z : ℕ) := lyJoin h z (lyKids h 3 u t z)

def pts (h z : ℕ) (q : ℕ → ℕ) := lyJoin h (4 + z) fun j => lyX (lyKind (3 * h + j)) z (q j)

theorem err1_nonneg : 0 ≤ err1 h z u := prod_nonneg fun _ _ => e1_nonneg

theorem Ok.dics (k : Ok h z d) (p : z ≠ 2) (F) : dics h z (lyJoin h z d) F = nest (fun j => dic (lyKind (3 * h + j)) z (d j)) (F <| lyJoin h (4 + z) ·) := by
  rw [Lay.dics, sum_kids p k.lt fun d => (∏ j ∈ range 3, (d 1 j - 8 : ℝ)) * F (lyJoin h (4 + z) (d 0))]
  --> ⊢ ∑ c ∈ range (lyLn h z (lyJoin h z d) 2), ∑ b ∈ range (lyLn h z (lyJoin h z d) 1), ∑ a ∈ range (lyLn h z (lyJoin h z d) 0), (∏ j ∈ range 3, (↑((fun z_1 j => lyKid (lyRowOf h z (lyJoin h z d) j) (v3 a b c j) z_1) 1 j) - 8)) * F (lyJoin h (4 + z) ((fun z_1 j => lyKid (lyRowOf h z (lyJoin h z d) j) (v3 a b c j) z_1) 0)) = …
  simp only [prod3, lyLn, lyJoin.eq_1 h (4 + z), row_eq, all3.1 k.dig, v3_eq, nest, dic, mul_sum, lyDic]; congr! 3; /-> a✝² : x✝² ∈ range (lyLen (lyRow (4 * lyKind (3 * h + 2) + z) + d 2));  a✝¹ : x✝¹ ∈ range (lyLen (lyRow (4 * lyKind (3 * h + 1) + z) + d 1));  a✝ : x✝ ∈ range (lyLen (lyRow (4 * lyKind (3 * h + 0) + z) + d 0))  ⊢ (long) -/ ring

theorem part_exact {a b c σ} (k : v < 2 * h → |σ * (v - h) / 2 ^ 61 - X| ≤ E) :
    Part σ (lyExact (lyProd a b c) v h) (σ * h / 2 ^ 55 / 3) ((a - 8) * (b - 8) * (c - 8) * X) (|((a - 8) * (b - 8) * (c - 8) : ℝ)| * E) := by
  rw [lyExact]; refine part_if fun ⟨p, q, r⟩ _ => ?_
  --> x✝¹ : v < 2 * h ∧ lyProd a b c ≤ 128 ∧ 64 * v ≤ lyProd a b c * v + h * (128 - lyProd a b c)
  --> x✝ : lyProd a b c * v + h * (128 - lyProd a b c) - 64 * v < 2 ^ 64;  p : v < 2 * h
  --> q : lyProd a b c ≤ 128;  r : 64 * v ≤ lyProd a b c * v + h * (128 - lyProd a b c)
  --> ⊢ |σ * ↑(lyProd a b c * v + h * (128 - lyProd a b c) - 64 * v) / 2 ^ 61 - 3 * (σ * ↑h / 2 ^ 55 / 3) - (↑a - 8) * (↑b - 8) * (↑c - 8) * X| ≤ |(↑a - 8) * (↑b - 8) * (↑c - 8)| * E
  grw [← k p, ← abs_mul]; push_cast [r, q]; rw [lyProd] at q ⊢; split_ifs at q ⊢ with r
  --> r : 8 * (a * b + a * c + b * c + 56) ≤ a * b * c + 64 * (a + b + c)
  --> q : a * b * c + 64 * (a + b + c) - 8 * (a * b + a * c + b * c + 56) ≤ 128
  --> ⊢ |σ * (↑(a * b * c + 64 * (a + b + c) - 8 * (a * b + a * c + b * c + 56)) * ↑v + ↑h * (128 - ↑(a * b * c + 64 * (a + b + c) - 8 * (a * b + a * c + b * c + 56))) - 64 * ↑v) / 2 ^ 61 - 3 * (σ * ↑h / 2 ^ 55 / 3) - (↑a - 8) * (↑b - 8) * (↑c - 8) * X| ≤ |(↑a - 8) * (↑b - 8) * (↑c - 8) * (σ * (↑v - ↑h) / 2 ^ 61 - X)|
  · exact (congrArg abs (by push_cast [r]; ring)).le
  --> r : ¬8 * (a * b + a * c + b * c + 56) ≤ a * b * c + 64 * (a + b + c);  q : layBad ≤ 128
  --> ⊢ |σ * (↑layBad * ↑v + ↑h * (128 - ↑layBad) - 64 * ↑v) / 2 ^ 61 - 3 * (σ * ↑h / 2 ^ 55 / 3) - (↑a - 8) * (↑b - 8) * (↑c - 8) * X| ≤ |(↑a - 8) * (↑b - 8) * (↑c - 8) * (σ * (↑v - ↑h) / 2 ^ 61 - X)|
  · simp [layBad] at q

theorem near_times (p : Near a (2 * X - 1) (1 / 2 ^ 62)) (q : Near b (2 * Y - 1) (1 / 2 ^ 62)) : Near (lyTimes a b) (X * Y) (49 / 2 ^ 67) := by
  rw [lyTimes]; refine near_if fun l _ => ?_
  --> l : a ≤ 18446744073709551615 ∧ b ≤ 18446744073709551615
  --> x✝ : (a / 4294967296 * (b / 4294967296) + a / 4294967296 * (b % 4294967296) / 4294967296 + a % 4294967296 * (b / 4294967296) / 4294967296 + 2) / 2 + 9223372036854775808 < 2 ^ 64
  --> ⊢ |layVal ((a / 4294967296 * (b / 4294967296) + a / 4294967296 * (b % 4294967296) / 4294967296 + a % 4294967296 * (b / 4294967296) / 4294967296 + 2) / 2 + 9223372036854775808) - X * Y| ≤ 49 / 2 ^ 67
  have m := p.mul_le q (by omega) (by omega); grw [p.abs (by omega), abs_val (by omega)] at m
  --> m : |layVal a * layVal b - (2 * X - 1) * (2 * Y - 1)| ≤ 1 / 2 ^ 62 + (1 + 1 / 2 ^ 62) * (1 / 2 ^ 62)
  specialize p (by omega); specialize q (by omega); obtain ⟨_, _⟩ := mul_halves a b
  --> p : |layVal a - (2 * X - 1)| ≤ 1 / 2 ^ 62;  q : |layVal b - (2 * Y - 1)| ≤ 1 / 2 ^ 62
  --> h✝ : w✝ < 4294967296 * 4294967296 ∧ a * b = 2 ^ 64 * (a / 4294967296 * (b / 4294967296)) + 2 ^ 32 * (a / 4294967296 * (b % 4294967296) + a % 4294967296 * (b / 4294967296)) + w✝
  generalize hT : _ + 9223372036854775808 = T
  --> T : ℕ
  --> hT : (a / 4294967296 * (b / 4294967296) + a / 4294967296 * (b % 4294967296) / 4294967296 + a % 4294967296 * (b / 4294967296) / 4294967296 + 2) / 2 + 9223372036854775808 = T
  --> ⊢ |layVal T - X * Y| ≤ 49 / 2 ^ 67
  obtain ⟨l, r⟩ : 2 ^ 65 * T ≤ 2 ^ 128 + a * b + 2 ^ 65 ∧ 2 ^ 128 + a * b ≤ 2 ^ 65 * T + 2 ^ 65 := by omega
  rify at l r; simp only [abs_le, layVal] at p q m ⊢; constructor <;> linarith only [l, r, p.1, p.2, q.1, q.2, m.1, m.2]

structure Half (h : ℕ) : Prop where
  M : _root_.Lay.Mom.facts
  hh : h < 4 * fokCount
  kind : ∀ j < 3, Kind (lyKind (3 * h + j))
  kap : ∀ j < 3, 0 < j + h % 2 → 1 ≤ lyKap (lyKind (3 * h + j)) 2

namespace Half
variable (H : Half h)
include H

theorem ok_kid (l : t < lyTerms h 3 u) (p : z < 2) : Ok h z (lyKids h 3 u t z) := fun j q =>
  have ⟨a, _, b, c⟩ := kids (z := z) l j q; c ▸ (H.kind j q).kid a b p

theorem ok_point (l : t < lyTerms h z u) (p : z < 2) : Ok h (4 + z) (lyKids h z u t 0) := fun j q =>
  have ⟨a, _, b, c⟩ := kids (z := 0) l j q; c ▸ (H.kind j q).point p a b

theorem list (l : u < lyAll h y) (p : y < 2 ∨ y = 3) : lyL_pos (131072 * h + 8192 * y + u + 1) - lyL_pos (131072 * h + 8192 * y + u) = lyTerms h y u
    ∧ ∀ t < lyTerms h y u, lyList (lyL_pos (131072 * h + 8192 * y + u) + t) = lyEntry h y u t := by
  have := (fact% H.M lyAllOk) h H.hh; have := this.1 y; have := H.hh
  --> this✝¹ : (∀ z < 2, lyAll h z ≤ 8192 ∧ lyAll h (4 + z) ≤ 65536) ∧ lyAll h 3 ≤ 65536
  --> this✝ : y < 2 → lyAll h y ≤ 8192 ∧ lyAll h (4 + y) ≤ 65536;  this : h < 4 * fokCount
  generalize e : _ + u = g
  --> g : ℕ;  e : 131072 * h + 8192 * y + u = g
  --> ⊢ lyL_pos (g + 1) - lyL_pos g = lyTerms h y u ∧ ∀ t < lyTerms h y u, lyList (lyL_pos g + t) = lyEntry h y u t
  obtain ⟨n, e⟩ : g < 524288 * fokCount ∧ g / 131072 = h ∧ lyY g = y ∧ g % 131072 - 8192 * y = u := by rw [lyY]; obtain rfl | rfl | rfl : y = 0 ∨ y = 1 ∨ y = 3 := (by omega); /-> ⊢ g < 524288 * fokCount ∧ g / 131072 = h ∧ min 3 (g % 131072 / 8192) = 0 ∧ g % 131072 - 8192 * 0 = u -/ all_goals omega
  have a := tidy% lyL.succ g; have b (t) := tidy% lyL.found (r := t) n
  --> a : lyL.pos (g + 1) = lyL.pos g + lyTerms (g / 131072) (lyY g) (g % 131072 - 8192 * lyY g)
  --> b : ∀ t < lyTerms (g / 131072) (lyY g) (g % 131072 - 8192 * lyY g), lyL.find (lyL.pos g + t) = g
  simp only [e] at a b; /-> a : lyL_pos (g + 1) = lyL_pos g + lyTerms h y u;  b : ∀ t < lyTerms h y u, lyL_find (lyL_pos g + t) = g -/ simp +contextual [a, lyList, b, e]

theorem flat {f F} (T : lyFlat f) (p : z < 2) (l : u < lyAll h z) (k : ∀ x < lyAll h (4 + z), Near (f a b x) (F x) E) :
    Near (T.out a b (131072 * h + 8192 * z + u)) (dics h z u F) (err1 h z u * E) := by
  obtain ⟨m, n⟩ := H.list l (.inl p); simp only [T.out_eq, m]
  --> m : lyL_pos (131072 * h + 8192 * z + u + 1) - lyL_pos (131072 * h + 8192 * z + u) = lyTerms h z u
  --> n : ∀ t < lyTerms h z u, lyList (lyL_pos (131072 * h + 8192 * z + u) + t) = lyEntry h z u t  ⊢ (long)
  generalize lyL_pos _ = g at n
  --> g : ℕ;  n : ∀ t < lyTerms h z u, lyList (g + t) = lyEntry h z u t  ⊢ (long)
  have o (t) (q : t ∈ range (lyTerms h z u)) := (H.ok_point (mem_range.1 q) p).lt
  --> o : ∀ t ∈ range (lyTerms h z u), lyJoin h (4 + z) (lyKids h z u t 0) < lyAll h (4 + z)  ⊢ (long)
  let x (t) := lyJoin h (4 + z) (lyKids h z u t 0)
  have s (σ y) (G : ℕ → ℕ) (X : ℕ → ℝ) (E) (k : ∀ x < lyAll h (4 + z), G (f a b x) < 2 * y → |σ * (G (f a b x) - y) / 2 ^ 61 - X x| ≤ E) :=
    Part.sum (S := range (lyTerms h z u)) (t := fun t => lyExact (lyList (g + t) / 65536) (G (f a b (lyList (g + t) % 65536))) y) (σ := σ) (n := fun _ => σ * y / 2 ^ 55 / 3)
      (x := fun t => (∏ j ∈ range 3, (lyKids h z u t 1 j - 8 : ℝ)) * X (x t)) (e := fun t => |∏ j ∈ range 3, (lyKids h z u t 1 j - 8 : ℝ)| * E) fun t q => by
    --> k✝ : ∀ x < lyAll h (4 + z), Near (f a b x) (F x) E✝;  σ : ℝ;  y : ℕ;  G : ℕ → ℕ;  X : ℕ → ℝ
    --> k : ∀ x < lyAll h (4 + z), G (f a b x) < 2 * y → |σ * (↑(G (f a b x)) - ↑y) / 2 ^ 61 - X x| ≤ E
    --> t : ℕ;  q : t ∈ range (lyTerms h z u)
    --> ⊢ Part σ (lyExact (lyList (g + t) / 65536) (G (f a b (lyList (g + t) % 65536))) y) (σ * ↑y / 2 ^ 55 / 3) ((∏ j ∈ range 3, (↑(lyKids h z u t 1 j) - 8)) * X (x t)) (|∏ j ∈ range 3, (↑(lyKids h z u t 1 j) - 8)| * E)
    simp only [n t (mem_range.1 q), eqn% lyEntry, lyPair, show z ≠ 3 by omega, if_false, digit ((o t q).trans_le (((fact% H.M lyAllOk) h H.hh).1 z p).2), prod3]
    --> ⊢ Part σ (lyExact (lyProd (lyKids h z u t 1 0) (lyKids h z u t 1 1) (lyKids h z u t 1 2)) (G (f a b (lyJoin h (4 + z) (lyKids h z u t 0)))) y) (σ * ↑y / 2 ^ 55 / 3) ((↑(lyKids h z u t 1 0) - 8) * (↑(lyKids h z u t 1 1) - 8) * (↑(lyKids h z u t 1 2) - 8) * X (x t)) (|(↑(lyKids h z u t 1 0) - 8) * (↑(lyKids h z u t 1 1) - 8) * (↑(lyKids h z u t 1 2) - 8)| * E)
    exact part_exact (k _ (o t q))
  refine near_if fun ⟨i, j, q, r⟩ _ => ?_
  --> x✝ : 4294967296 * (∑ x ∈ range (lyTerms h z u), lyExact (lyList (g + x) / 65536) (f a b (lyList (g + x) % 65536) / 4294967296) 2147483648 + 2147483648 - 137438953472 * lyTerms h z u) + ∑ x ∈ range (lyTerms h z u), lyExact (lyList (g + x) / 65536) (f a b (lyList (g + x) % 65536) % 4294967296 + 4294967296) 4294967296 - 274877906944 * lyTerms h z u < 2 ^ 64
  --> i : 137438953472 * lyTerms h z u ≤ ∑ x ∈ range (lyTerms h z u), lyExact (lyList (g + x) / 65536) (f a b (lyList (g + x) % 65536) / 4294967296) 2147483648 + 2147483648
  --> j : 274877906944 * lyTerms h z u ≤ 4294967296 * (∑ x ∈ range (lyTerms h z u), lyExact (lyList (g + x) / 65536) (f a b (lyList (g + x) % 65536) / 4294967296) 2147483648 + 2147483648 - 137438953472 * lyTerms h z u) + ∑ x ∈ range (lyTerms h z u), lyExact (lyList (g + x) / 65536) (f a b (lyList (g + x) % 65536) % 4294967296 + 4294967296) 4294967296
  --> q : ∑ x ∈ range (lyTerms h z u), lyExact (lyList (g + x) / 65536) (f a b (lyList (g + x) % 65536) / 4294967296) 2147483648 ≤ 18446744073709551615
  --> r : ∑ x ∈ range (lyTerms h z u), lyExact (lyList (g + x) / 65536) (f a b (lyList (g + x) % 65536) % 4294967296 + 4294967296) 4294967296 ≤ 18446744073709551615
  --> ⊢ |layVal (4294967296 * (∑ x ∈ range (lyTerms h z u), lyExact (lyList (g + x) / 65536) (f a b (lyList (g + x) % 65536) / 4294967296) 2147483648 + 2147483648 - 137438953472 * lyTerms h z u) + ∑ x ∈ range (lyTerms h z u), lyExact (lyList (g + x) / 65536) (f a b (lyList (g + x) % 65536) % 4294967296 + 4294967296) 4294967296 - 274877906944 * lyTerms h z u) - dics h z u F| ≤ err1 h z u * E
  replace q := s (2 ^ 30) 2147483648 (· / 4294967296) (fun x => F x - (f a b x % 4294967296 : ℕ) / 2 ^ 63) E (fun x l m => (k x l (by clear * - m; omega)).trans_eq' (by
    --> x : ℕ;  l : x < lyAll h (4 + z);  m : f a b x / 4294967296 < 2 * 2147483648
    --> ⊢ |layVal (f a b x) - F x| = |2 ^ 30 * (↑(f a b x / 4294967296) - ↑2147483648) / 2 ^ 61 - (F x - ↑(f a b x % 4294967296) / 2 ^ 63)|
    have := (f a b x).div_add_mod 4294967296; generalize f a b x / _ = c, f a b x % _ = d at this; rw [← this, layVal]; congr 1; push_cast; ring)) (Nat.lt_succ_of_le q)
  --> q : |2 ^ 30 * ↑(∑ i ∈ range (lyTerms h z u), lyExact (lyList (g + i) / 65536) (f a b (lyList (g + i) % 65536) / 4294967296) 2147483648) / 2 ^ 61 - 3 * ∑ i ∈ range (lyTerms h z u), 2 ^ 30 * ↑2147483648 / 2 ^ 55 / 3 - ∑ i ∈ range (lyTerms h z u), (∏ j ∈ range 3, (↑(lyKids h z u i 1 j) - 8)) * (F (x i) - ↑(f a b (x i) % 4294967296) / 2 ^ 63)| ≤ ∑ i ∈ range (lyTerms h z u), |∏ j ∈ range 3, (↑(lyKids h z u i 1 j) - 8)| * E
  replace r := s (1 / 4) 4294967296 (· % 4294967296 + 4294967296) (fun x => (f a b x % 4294967296 : ℕ) / 2 ^ 63) 0 (fun _ _ _ => abs_nonpos_iff.2 (by push_cast; ring)) (Nat.lt_succ_of_le r)
  --> r : |1 / 4 * ↑(∑ i ∈ range (lyTerms h z u), lyExact (lyList (g + i) / 65536) (f a b (lyList (g + i) % 65536) % 4294967296 + 4294967296) 4294967296) / 2 ^ 61 - 3 * ∑ i ∈ range (lyTerms h z u), 1 / 4 * ↑4294967296 / 2 ^ 55 / 3 - ∑ i ∈ range (lyTerms h z u), (∏ j ∈ range 3, (↑(lyKids h z u i 1 j) - 8)) * (↑(f a b (x i) % 4294967296) / 2 ^ 63)| ≤ ∑ i ∈ range (lyTerms h z u), |∏ j ∈ range 3, (↑(lyKids h z u i 1 j) - 8)| * 0
  simp only [← sum_mul, abs_prod, sum_prod_kids p.ne l 1 fun _ x => |x - 8|, lyLn, row_eq, err1, lyE1, lyDic, mul_sub, sum_sub_distrib, sum_const, card_range, nsmul_eq_mul, abs_le, x, dics,
    layVal, Nat.cast_sub i, Nat.cast_sub j, Nat.cast_add, Nat.cast_mul, Nat.cast_ofNat] at q r ⊢
  constructor <;> linarith only [q, r]

theorem pair (l : u < lyAll h 3) (q : t < lyTerms h 3 u) :
    lyList (lyL_pos (131072 * h + 8192 * 3 + u) + t) % 65536 = lyColNo h 0 (kid h u t 0) ∧ lyList (lyL_pos (131072 * h + 8192 * 3 + u) + t) / 65536 = lyColNo h 1 (kid h u t 1) := by
  have : lyColNo h 0 (kid h u t 0) < 65536 := by have := (H.ok_kid q two_pos).lt; have := ((fact% H.M lyAllOk) h H.hh).1 0; rw [lyColNo, kid]; /-> this✝ : lyJoin h 0 (lyKids h 3 u t 0) < lyAll h 0;  this : 0 < 2 → lyAll h 0 ≤ 8192 ∧ lyAll h (4 + 0) ≤ 65536  ⊢ (if h % 2 = 0 then lyJoin h 0 (lyKids h 3 u t 0) else lyBefore (h / 2 * 4 + 2 * 0 + lyOdd h 0 (lyJoin h 0 (lyKids h 3 u t 0))) (lyJoin h 0 (lyKids h 3 u t 0)) % 8192) < 65536 -/ split <;> omega
  simp only [(H.list l (.inr rfl)).2 t q, eqn% lyEntry, lyPair, if_true, ← kid.eq_1, digit this, and_self]

theorem dics_mul (l : u < lyAll h 3) (F G) :
    ∑ t ∈ range (lyTerms h 3 u), dics h 0 (kid h u t 0) F * dics h 1 (kid h u t 1) G = basics h u fun q => F (pts h 0 q) * G (pts h 1 q) := by
  let N (z) (F : ℕ → ℝ) (d : ℕ → ℕ → ℕ) := nest (fun j => dic (lyKind (3 * h + j)) z (d z j)) (F <| lyJoin h (4 + z) ·)
  refine .trans (sum_congr rfl fun t q => ?_) ((sum_kids (by omega) l fun d => N 0 F d * N 1 G d).trans ?_)
  --> t : ℕ;  q : t ∈ range (lyTerms h 3 u)
  --> ⊢ dics h 0 (kid h u t 0) F * dics h 1 (kid h u t 1) G = N 0 F (lyKids h 3 u t) * N 1 G (lyKids h 3 u t)
  · congr 1 <;> exact (H.ok_kid (mem_range.1 q) (by omega)).dics (by omega) _
  --> ⊢ (∑ c ∈ range (lyLn h 3 u 2), ∑ b ∈ range (lyLn h 3 u 1), ∑ a ∈ range (lyLn h 3 u 0), (N 0 F fun z j => lyKid (lyRowOf h 3 u j) (v3 a b c j) z) * N 1 G fun z j => lyKid (lyRowOf h 3 u j) (v3 a b c j) z) = …
  · simp only [sum_comm (s := range (lyLn h 3 u 2))]; rw [sum_comm]
    --> ⊢ (∑ y ∈ range (lyLn h 3 u 0), ∑ x ∈ range (lyLn h 3 u 1), ∑ x_1 ∈ range (lyLn h 3 u 2), (N 0 F fun z j => lyKid (lyRowOf h 3 u j) (v3 y x x_1 j) z) * N 1 G fun z j => lyKid (lyRowOf h 3 u j) (v3 y x x_1 j) z) = …
    simp only [N, basics, nest, sum_basic, v3_eq, lyLn, row_eq, all3.1 fun j p => (H.kind j p).dic_mul (ok_dig l j p), pts, lyJoin]

theorem err1_le (p : z < 2) (l : u < lyAll h z) : err1 h z u ≤ 32 ^ 3 :=
  (prod_le_prod (fun _ _ => e1_nonneg) fun j q => have q := mem_range.1 q; (fact% (H.kind j q).F lyE1Ok) _ (H.kind j q).hk z p _ (ok_dig l j q)).trans_eq (by simp)

theorem terms_le (l : u < lyAll h 3) : 1 ≤ lyKaps h 1 * err2 h u ∧ lyTerms h 3 u ≤ lyKaps h 1 * err2 h u := by
  rw [lyTerms, if_pos (by omega), ← mul_assoc, ← prod3, lyKaps, err2, ← prod_mul_distrib]; push_cast [lyLn, row_eq]
  --> ⊢ 1 ≤ ∏ x ∈ range 3, lyKap (lyKind (3 * h + x)) 1 * lyE2 (lyKind (3 * h + x)) (lyDig h 3 u x) ∧ ∏ i ∈ range 3, ↑(lyLen (lyRow (4 * lyKind (3 * h + i) + 3) + lyDig h 3 u i)) ≤ ∏ x ∈ range 3, lyKap (lyKind (3 * h + x)) 1 * lyE2 (lyKind (3 * h + x)) (lyDig h 3 u x)
  refine (forall₂_and.1 fun j q => ?_).imp one_le_prod (prod_le_prod (by simp))
  --> j : ℕ;  q : j ∈ range 3
  --> ⊢ 1 ≤ lyKap (lyKind (3 * h + j)) 1 * lyE2 (lyKind (3 * h + j)) (lyDig h 3 u j) ∧ ↑(lyLen (lyRow (4 * lyKind (3 * h + j) + 3) + lyDig h 3 u j)) ≤ lyKap (lyKind (3 * h + j)) 1 * lyE2 (lyKind (3 * h + j)) (lyDig h 3 u j)
  rw [mem_range] at q; /-> q : j < 3 -/ exact max_le_iff.1 ((H.kind j q).e2_le (ok_dig l j q)).1

theorem sum_err1 (l : u < lyAll h 3) (p : z < 2) : ∑ t ∈ range (lyTerms h 3 u), err1 h z (kid h u t z) ≤ lyKaps h 0 * err2 h u := by
  refine (Eq.trans (sum_congr rfl fun t q => prod_congr rfl ?_) (sum_prod_kids (by omega) l z fun j => lyE1 (lyKind (3 * h + j)) z)).trans_le ?_
  --> t : ℕ;  q : t ∈ range (lyTerms h 3 u)
  --> ⊢ ∀ x ∈ range 3, lyE1 (lyKind (3 * h + x)) z (lyDig h z (kid h u t z) x) = lyE1 (lyKind (3 * h + x)) z (lyKids h 3 u t z x)
  · simp +contextual [kid, (H.ok_kid (mem_range.1 q) p).dig]
  --> ⊢ ∏ j ∈ range 3, ∑ t ∈ range (lyLn h 3 u j), lyE1 (lyKind (3 * h + j)) z (lyKid (lyRowOf h 3 u j) t z) ≤ lyKaps h 0 * err2 h u
  simp only [lyKaps, err2, ← prod_mul_distrib, lyLn, row_eq]
  --> ⊢ ∏ x ∈ range 3, ∑ x_1 ∈ range (lyLen (lyRow (4 * lyKind (3 * h + x) + 3) + lyDig h 3 u x)), lyE1 (lyKind (3 * h + x)) z (lyKid (lyRow (4 * lyKind (3 * h + x) + 3) + lyDig h 3 u x) x_1 z) ≤ ∏ x ∈ range 3, lyKap (lyKind (3 * h + x)) 0 * lyE2 (lyKind (3 * h + x)) (lyDig h 3 u x)
  exact prod_le_prod (fun _ _ => sum_nonneg fun _ _ => e1_nonneg) fun j q => have q := mem_range.1 q; ((H.kind j q).e2_le (ok_dig l j q)).2 z p

theorem pts_spec (p : s < 4) (l : u < lyAll h (4 + s / 2)) :
    lyPts h s u < lyAll h (6 + s) ∧ ∀ j < 3, lyDig h (6 + s) (lyPts h s u) j = lyPt (lyKind (3 * h + j)) s (lyDig h (4 + s / 2) u j) := by
  have : Ok h (6 + s) _ := fun j q => (H.kind j q).pt p (ok_dig l j q)
  --> this : Ok h (6 + s) fun j => lyPt (lyKind (3 * h + j)) s (lyDig h (4 + s / 2) u j)
  rw [eqn% lyPts, if_pos l]; /-> ⊢ (lyJoin h (6 + s) fun j => …) < lyAll h (6 + s) ∧ ∀ j < 3, lyDig h (6 + s) (lyJoin h (6 + s) fun j => lyPt (lyKind (3 * h + j)) s (lyDig h (4 + s / 2) u j)) j = lyPt (lyKind (3 * h + j)) s (lyDig h (4 + s / 2) u j) -/ exact ⟨this.lt, this.dig⟩
end Half

structure Weight (w : ℕ) : Prop where
  C : _root_.Lay.Cell.facts
  M : _root_.Lay.Mom.facts
  hw : w < 2 * fokCount

def leaf (w s u v : ℕ) := Real.exp (lyQuad w s fun o => lyValue (lyKind (6 * w + o)) s (lyPt (lyKind (6 * w + o)) s (lyDig6 w (4 + s / 2) u v o)))

def point (w z u v : ℕ) := leaf w (2 * z) u v * leaf w (2 * z + 1) u v

theorem six : (∀ j, 3 * (2 * w) + j = 6 * w + j) ∧ ∀ j, 3 * (2 * w + 1) + j = 6 * w + (3 + j) := by constructor <;> omega

namespace Weight
variable (W : Weight w)
include W

theorem cell {o} (l : o < 6) : type_of% ((fact% W.M lyCellOk) w W.hw o l) := W.M.1 w W.hw o l

theorem var (l : s < 4) (p : v < layDim (w / 2) s) : type_of% ((fact% W.M lyVarOk) w W.hw s l v p) := (fact% W.M lyVarOk) w W.hw s l v p

theorem kind {o} (l : o < 6) : Kind (lyKind (6 * w + o)) := ⟨W.C, (W.cell l).1⟩

theorem half (l : h / 2 = w) : Half h :=
  have e (j) : 3 * h + j = 6 * w + (h % 2 * 3 + j) := by omega
  ⟨W.M, by have := W.hw; omega, fun j l => e j ▸ W.kind (by omega), fun j l p => e j ▸ ((fact% W.M lyKapOk) w W.hw _ (by omega)).resolve_left (by omega)⟩

theorem left : Half (2 * w) := W.half (by omega)

theorem right : Half (2 * w + 1) := W.half (by omega)

theorem quad_congr (l : s < 4) {p q : ℕ → ℝ} (k : ∀ o < 6, p o = q o) : lyQuad w s p = lyQuad w s q := by
  simp only [lyQuad, sum_range, fun i : Fin _ => k _ (W.var l i.2).1]

theorem factor (l : s < 4) (p : u < lyAll (2 * w) (4 + z)) (q : v < lyAll (2 * w + 1) (4 + z)) (e : s / 2 = z) : Near (lyFactor w s u v) (2 * leaf w s u v - 1) (1 / 2 ^ 62) := by
  subst e; have a := W.left.pts_spec l p; have b := W.right.pts_spec l q
  --> p : u < lyAll (2 * w) (4 + s / 2);  q : v < lyAll (2 * w + 1) (4 + s / 2)
  --> a : lyPts (2 * w) s u < lyAll (2 * w) (6 + s) ∧ ∀ j < 3, lyDig (2 * w) (6 + s) (lyPts (2 * w) s u) j = lyPt (lyKind (3 * (2 * w) + j)) s (lyDig (2 * w) (4 + s / 2) u j)
  --> b : lyPts (2 * w + 1) s v < lyAll (2 * w + 1) (6 + s) ∧ ∀ j < 3, lyDig (2 * w + 1) (6 + s) (lyPts (2 * w + 1) s v) j = lyPt (lyKind (3 * (2 * w + 1) + j)) s (lyDig (2 * w + 1) (4 + s / 2) v j)
  have := tidy% grid lyH (g := 4 * w + s) (i := lyPts (2 * w) s u) (j := lyPts (2 * w + 1) s v) (by have := W.hw; /-> this : w < 2 * fokCount  ⊢ 4 * w + s < 8 * fokCount -/ omega)
  --> this : lyPts (2 * w) s u < lyAll (2 * ((4 * w + s) / 4)) (6 + (4 * w + s) % 4) → lyPts (2 * w + 1) s v < lyAll (2 * ((4 * w + s) / 4) + 1) (6 + (4 * w + s) % 4) → lyH.out (lyH.r.pos (4 * w + s) + lyPts (2 * w + 1) s v + lyAll (2 * ((4 * w + s) / 4) + 1) (6 + (4 * w + s) % 4) * lyPts (2 * w) s u) = lyLeaf ((4 * w + s) / 4) ((4 * w + s) % 4) (lyPts (2 * w) s u) (lyPts (2 * w + 1) s v)
  simp only [show (4 * w + s) / 4 = w ∧ (4 * w + s) % 4 = s by omega] at this
  --> this : lyPts (2 * w) s u < lyAll (2 * w) (6 + s) → lyPts (2 * w + 1) s v < lyAll (2 * w + 1) (6 + s) → lyH_out (lyH_r_pos (4 * w + s) + lyPts (2 * w + 1) s v + lyAll (2 * w + 1) (6 + s) * lyPts (2 * w) s u) = lyLeaf w s (lyPts (2 * w) s u) (lyPts (2 * w + 1) s v)
  simp only [lyFactor, this a.1 b.1, eqn% lyLeaf]; rw [W.quad_congr l fun o l => ?_]; /-> ⊢ Near (layRound (2 * Real.exp (lyQuad w s ?m.157) - 1)) (2 * leaf w s u v - 1) (1 / 2 ^ 62) -/ exact near_round _
  --> o : ℕ;  l : o < 6
  --> ⊢ lyValue (lyKind (6 * w + o)) s (lyDig6 w (6 + s) (lyPts (2 * w) s u) (lyPts (2 * w + 1) s v) o) = lyValue (lyKind (6 * w + o)) s (lyPt (lyKind (6 * w + o)) s (lyDig6 w (4 + s / 2) u v o))
  simp only [lyDig6]; split
  --> h✝ : o < 3
  --> ⊢ lyValue (lyKind (6 * w + o)) s (lyDig (2 * w) (6 + s) (lyPts (2 * w) s u) o) = lyValue (lyKind (6 * w + o)) s (lyPt (lyKind (6 * w + o)) s (lyDig (2 * w) (4 + s / 2) u o))
  · rw [a.2 o ‹_›, six.1]
  --> h✝ : ¬o < 3
  --> ⊢ lyValue (lyKind (6 * w + o)) s (lyDig (2 * w + 1) (6 + s) (lyPts (2 * w + 1) s v) (o - 3)) = lyValue (lyKind (6 * w + o)) s (lyPt (lyKind (6 * w + o)) s (lyDig (2 * w + 1) (4 + s / 2) v (o - 3)))
  · rw [b.2 _ (by omega), six.2, Nat.add_sub_cancel' (by omega)]

theorem step2 (l : z < 2) (p : u < lyAll (2 * w) z) (q : v < lyAll (2 * w + 1) z) (o : lyOdd (2 * w) z u = lyOdd (2 * w + 1) z v) :
    Near (lyG2_out (lyG2_r_pos (2 * w + z) + lyCols (2 * w + z) * u + lyColNo (2 * w + 1) z v)) (dics (2 * w + 1) z v fun y => dics (2 * w) z u (point w z · y))
      (err1 (2 * w + 1) z v * (err1 (2 * w) z u * (49 / 2 ^ 67))) := by
  have n : 2 * w + z < 4 * fokCount := by have := W.hw; /-> this : w < 2 * fokCount -/ omega
  have a (i j) := tidy% grid lyG0 (i := i) (j := j) n; have b (i) := tidy% grid lyG1 (i := i) (j := u) n; have c := tidy% grid lyG2 (i := u) (j := lyColNo (2 * w + 1) z v) n
  --> a : ∀ (i j : ℕ), i < lyAll (2 * ((2 * w + z) / 2) + 1) (4 + (2 * w + z) % 2) → j < lyAll (2 * ((2 * w + z) / 2)) (4 + (2 * w + z) % 2) → lyG0.out (lyG0.r.pos (2 * w + z) + j + lyAll (2 * ((2 * w + z) / 2)) (4 + (2 * w + z) % 2) * i) = lyPoint ((2 * w + z) / 2) ((2 * w + z) % 2) j i
  --> b : ∀ i < lyAll (2 * ((2 * w + z) / 2) + 1) (4 + (2 * w + z) % 2), u < lyAll (2 * ((2 * w + z) / 2)) ((2 * w + z) % 2) → lyG1.out (lyG1.r.pos (2 * w + z) + u + lyAll (2 * ((2 * w + z) / 2)) ((2 * w + z) % 2) * i) = lyStep1 ((2 * w + z) / 2) ((2 * w + z) % 2) u i
  --> c : u < lyAll (2 * ((2 * w + z) / 2)) ((2 * w + z) % 2) → lyColNo (2 * w + 1) z v < lyCols (2 * w + z) → lyG2.out (lyG2.r.pos (2 * w + z) + lyColNo (2 * w + 1) z v + lyCols (2 * w + z) * u) = lyStep2 ((2 * w + z) / 2) ((2 * w + z) % 2) u (lyColNo (2 * w + 1) z v)
  simp only [show (2 * w + z) / 2 = w ∧ (2 * w + z) % 2 = z by omega] at a b c
  --> a : ∀ (i j : ℕ), i < lyAll (2 * w + 1) (4 + z) → j < lyAll (2 * w) (4 + z) → lyG0_out (lyG0_r_pos (2 * w + z) + j + lyAll (2 * w) (4 + z) * i) = lyPoint w z j i
  --> b : ∀ i < lyAll (2 * w + 1) (4 + z), u < lyAll (2 * w) z → lyG1_out (lyG1_r_pos (2 * w + z) + u + lyAll (2 * w) z * i) = lyStep1 w z u i
  --> c : u < lyAll (2 * w) z → … → lyG2_out (lyG2_r_pos (2 * w + z) + lyColNo (2 * w + 1) z v + lyCols (2 * w + z) * u) = lyStep2 w z u (lyColNo (2 * w + 1) z v)
  obtain ⟨d, e⟩ := (fact% W.M lyColOk) w W.hw z l v q
  --> d : lyColNo (2 * w + 1) z v < lyCols (2 * w + z)
  --> e : lyColOf (16384 * (2 * w + z) + 8192 * lyOdd (2 * w + 1) z v + lyColNo (2 * w + 1) z v) = v
  rw [add_right_comm, c p d, lyStep2, o, e]
  --> ⊢ Near (lyT2_out (lyG1_r_pos (2 * w + z) + u) (lyAll (2 * w) z) (131072 * (2 * w + 1) + 8192 * z + v)) … …
  refine W.right.flat lyT2 l q fun y r => ?_
  --> y : ℕ;  r : y < lyAll (2 * w + 1) (4 + z)
  --> ⊢ Near (lyG1_out (lyG1_r_pos (2 * w + z) + u + lyAll (2 * w) z * y)) (dics (2 * w) z u fun x => point w z x y) (err1 (2 * w) z u * (49 / 2 ^ 67))
  rw [b y r p, lyStep1]; refine W.left.flat (b := 0) lyT1 l p fun x s => ?_
  --> x : ℕ;  s : x < lyAll (2 * w) (4 + z)
  --> ⊢ Near (lyG0_out (lyG0_r_pos (2 * w + z) + lyAll (2 * w) (4 + z) * y + x)) (point w z x y) (49 / 2 ^ 67)
  rw [add_right_comm, a y x r s]; /-> ⊢ Near (lyPoint w z x y) (point w z x y) (49 / 2 ^ 67) -/ apply near_times <;> exact W.factor (by omega) s r (by omega)

theorem step3 (p : u < lyAll (2 * w) 3) (q : v < lyAll (2 * w + 1) 3) : Near (lyStep3 w u v) (lyAmp w / 4096 * basics (2 * w + 1) v fun b => basics (2 * w) u fun a =>
    point w 0 (pts (2 * w) 0 a) (pts (2 * w + 1) 0 b) * point w 1 (pts (2 * w) 1 a) (pts (2 * w + 1) 1 b)) (lyEps0 w * err2 (2 * w + 1) v * err2 (2 * w) u) := by
  simp only [lyStep3, (W.left.list p (.inr rfl)).1, (W.right.list q (.inr rfl)).1, eqn% lyOuter, eqn% lyInner]
  refine near_if fun o => ?_
  --> o : lyOdds (2 * w) 0 u = lyOdds (2 * w + 1) 0 v ∧ lyOdds (2 * w) 1 u = lyOdds (2 * w + 1) 1 v
  --> ⊢ (long)
  have inner {t} {n : ℕ} {X E} (k : Part (128 : ℕ) t (∑ _ ∈ range n, 1) X E) : Part 1024 (if t ≤ 18446744073709551615 ∧ 54043195528445952 * n ≤ t + 270215977642229760
      then (t + 270215977642229760 - 54043195528445952 * n) / 8 else layBad) 5 X (E + 1 / 2 ^ 51) := part_if fun l _ => by
    --> t n : ℕ;  X E : ℝ;  k : Part (↑128) t (∑ x ∈ range n, 1) X E
    --> l : t ≤ 18446744073709551615 ∧ 54043195528445952 * n ≤ t + 270215977642229760
    --> x✝ : (t + 270215977642229760 - 54043195528445952 * n) / 8 < 2 ^ 64
    --> ⊢ |1024 * ↑((t + 270215977642229760 - 54043195528445952 * n) / 8) / 2 ^ 61 - 3 * 5 - X| ≤ E + 1 / 2 ^ 51
    specialize k (by omega); generalize e : _ / 8 = T
    --> k : |↑128 * ↑t / 2 ^ 61 - 3 * ∑ x ∈ range n, 1 - X| ≤ E;  T : ℕ
    --> e : (t + 270215977642229760 - 54043195528445952 * n) / 8 = T
    --> ⊢ |1024 * ↑T / 2 ^ 61 - 3 * 5 - X| ≤ E + 1 / 2 ^ 51
    obtain ⟨a, b⟩ : 8 * T + 3 * 2 ^ 54 * n ≤ t + 15 * 2 ^ 54 ∧ t + 15 * 2 ^ 54 ≤ 8 * T + 3 * 2 ^ 54 * n + 8 := by omega
    rify at a b; simp [abs_le] at k; rw [abs_le]; /-> a : 8 * ↑T + 3 * 2 ^ 54 * ↑n ≤ ↑t + 15 * 2 ^ 54;  b : ↑t + 15 * 2 ^ 54 ≤ 8 * ↑T + 3 * 2 ^ 54 * ↑n + 8;  k : X ≤ 128 * ↑t / 2 ^ 61 - 3 * ↑n + E ∧ 128 * ↑t / 2 ^ 61 ≤ E + X + 3 * ↑n  ⊢ -(E + 1 / 2 ^ 51) ≤ 1024 * ↑T / 2 ^ 61 - 3 * 5 - X ∧ 1024 * ↑T / 2 ^ 61 - 3 * 5 - X ≤ E + 1 / 2 ^ 51 -/ constructor <;> linarith only [a, b, k.1, k.2]
  let X (s t z) := dics (2 * w + 1) z (kid (2 * w + 1) v t z) fun y => dics (2 * w) z (kid (2 * w) u s z) (point w z · y)
  let E (s t z) := err1 (2 * w + 1) z (kid (2 * w + 1) v t z) * (err1 (2 * w) z (kid (2 * w) u s z) * (49 / 2 ^ 67))
  refine ((Part.sum fun s a => inner (Part.sum (x := fun t => X s t 0 * X s t 1) (e := fun t => E s t 0 + 1.01 * E s t 1 + 133 / 2 ^ 62) fun t b => ?_)).fin
    (lyAmp w / 4096) (by simp) (by simp; ring) (by ring)).mono ?_ ?_
  --> s : ℕ;  a : s ∈ range (lyTerms (2 * w) 3 u);  t : ℕ;  b : t ∈ range (lyTerms (2 * w + 1) 3 v)
  --> ⊢ (long)
  · rw [mem_range] at a b; simp only [W.left.pair p a, W.right.pair q b, lyColNo.eq_1 (2 * w), Nat.mul_mod_right, if_true]
    --> a : s < lyTerms (2 * w) 3 u;  b : t < lyTerms (2 * w + 1) 3 v
    --> ⊢ Part (↑128) (layTerm (lyG2_out (lyG2_r_pos (2 * w + 0) + lyCols (2 * w + 0) * kid (2 * w) u s 0 + lyColNo (2 * w + 1) 0 (kid (2 * w + 1) v t 0))) (lyG2_out (lyG2_r_pos (2 * w + 1) + lyCols (2 * w + 1) * kid (2 * w) u s 1 + lyColNo (2 * w + 1) 1 (kid (2 * w + 1) v t 1))) 128) 1 (X s t 0 * X s t 1) (E s t 0 + 1.01 * E s t 1 + 133 / 2 ^ 62)
    have odd {h u t z} (H : Half h) (p : u < lyAll h 3) (a : t < lyTerms h 3 u) (l : z < 2) : lyOdd h z (kid h u t z) = lyOdds h z u := by
      rw [lyOdd, lyOdds, if_pos p, kid, if_pos (H.ok_kid a l).lt]; congr 1; refine sum_congr rfl fun j q => ?_
      --> j : ℕ;  q : j ∈ range 3
      --> ⊢ lyTag (lyRowOf h z (lyJoin h z (lyKids h 3 u t z)) j) = lyPow (lyRowOf h 3 u j) z
      rw [mem_range] at q; obtain ⟨b, _, c, d⟩ := kids (z := z) a j q
      --> q : j < 3;  b : lyDig h 3 u j < lyRd h 3 j;  c : w✝ < lyLen (lyRw h 3 j (lyDig h 3 u j))
      --> d : lyKids h 3 u t z j = lyKid (lyRw h 3 j (lyDig h 3 u j)) w✝ z
      rw [row_eq, row_eq, (H.ok_kid a l).dig j q, d]; /-> ⊢ lyTag (lyRow (4 * lyKind (3 * h + j) + z) + lyKid (lyRw h 3 j (lyDig h 3 u j)) w✝ z) = lyPow (lyRow (4 * lyKind (3 * h + j) + 3) + lyDig h 3 u j) z -/ exact (((H.kind j q).row (by omega) b).2.2 _ c z l).2
    have k (z) (l : z < 2) : Near _ (X s t z) (E s t z) := W.step2 l (W.left.ok_kid a l).lt (W.right.ok_kid b l).lt (by
      --> z : ℕ;  l : z < 2
      --> ⊢ lyOdd (2 * w) z (kid (2 * w) u s z) = lyOdd (2 * w + 1) z (kid (2 * w + 1) v t z)
      rw [odd W.left p a l, odd W.right q b l]; interval_cases z; /-> l : 0 < 2  ⊢ lyOdds (2 * w) 0 u = lyOdds (2 * w + 1) 0 v -/ exacts [o.1, o.2])
    --> k : ∀ z < 2, Near (lyG2_out (lyG2_r_pos (2 * w + z) + lyCols (2 * w + z) * kid (2 * w) u s z + lyColNo (2 * w + 1) z (kid (2 * w + 1) v t z))) (X s t z) (E s t z)
    refine (part_term (e := E s t 0 + 1.01 * E s t 1) (by omega) fun c d => ((k 0 two_pos).mul_le (k 1 one_lt_two) c d).trans ?_).mono rfl (by norm_num)
    --> c : lyG2_out (lyG2_r_pos (2 * w + 0) + lyCols (2 * w + 0) * kid (2 * w) u s 0 + lyColNo (2 * w + 1) 0 (kid (2 * w + 1) v t 0)) < 2 ^ 64
    --> d : lyG2_out (lyG2_r_pos (2 * w + 1) + lyCols (2 * w + 1) * kid (2 * w) u s 1 + lyColNo (2 * w + 1) 1 (kid (2 * w + 1) v t 1)) < 2 ^ 64
    --> ⊢ E s t 0 + |X s t 0| * E s t 1 ≤ E s t 0 + 1.01 * E s t 1
    have := @err1_nonneg; gcongr; /-> this : ∀ {h z u : ℕ}, 0 ≤ err1 h z u  ⊢ 0 ≤ E s t 1 -/ exact (abs_nonneg _).trans (k 1 one_lt_two d)
    --> this : ∀ {h z u : ℕ}, 0 ≤ err1 h z u  ⊢ |X s t 0| ≤ 1.01
    grw [(k 0 two_pos).abs c, abs_val c]; simp only [E, kid]
    --> ⊢ 1 + err1 (2 * w + 1) 0 (lyJoin (2 * w + 1) 0 (lyKids (2 * w + 1) 3 v t 0)) * (err1 (2 * w) 0 (lyJoin (2 * w) 0 (lyKids (2 * w) 3 u s 0)) * (49 / 2 ^ 67)) ≤ 1.01
    grw [W.left.err1_le two_pos (W.left.ok_kid a two_pos).lt, W.right.err1_le two_pos (W.right.ok_kid b two_pos).lt]; norm_num; /-> ⊢ 0 ≤ err1 (2 * w + 1) 0 (lyJoin (2 * w + 1) 0 (lyKids (2 * w + 1) 3 v t 0)) -/ exact this
  --> ⊢ ↑(lyAmp w) / 4096 * ∑ i ∈ range (lyTerms (2 * w) 3 u), ∑ i_1 ∈ range (lyTerms (2 * w + 1) 3 v), X i i_1 0 * X i i_1 1 = ↑(lyAmp w) / 4096 * …
  · simp only [X, W.right.dics_mul q, basics.eq_1 _ v, nest, sum_basic, W.left.dics_mul p]
  --> ⊢ ↑(lyAmp w) / 4096 * (∑ i ∈ range (lyTerms (2 * w) 3 u), (∑ i_1 ∈ range (lyTerms (2 * w + 1) 3 v), (E i i_1 0 + 1.01 * E i i_1 1 + 133 / 2 ^ 62) + 1 / 2 ^ 51) + 1024 / 2 ^ 61) ≤ lyEps0 w * err2 (2 * w + 1) v * err2 (2 * w) u
  · simp only [E, sum_add_distrib, ← mul_sum, ← sum_mul, sum_const, card_range, nsmul_eq_mul]
    have n {h u z} : 0 ≤ ∑ t ∈ range (lyTerms h 3 u), err1 h z (kid h u t z) := sum_nonneg fun _ _ => err1_nonneg
    have a (z l) := mul_le_mul (W.left.sum_err1 p l) (W.right.sum_err1 (z := z) q l) n (n.trans (W.left.sum_err1 p l))
    --> a : ∀ z < 2, (∑ t ∈ range (lyTerms (2 * w) 3 u), err1 (2 * w) z (kid (2 * w) u t z)) * ∑ t ∈ range (lyTerms (2 * w + 1) 3 v), err1 (2 * w + 1) z (kid (2 * w + 1) v t z) ≤ lyKaps (2 * w) 0 * err2 (2 * w) u * (lyKaps (2 * w + 1) 0 * err2 (2 * w + 1) v)
    --> ⊢ (long)
    obtain ⟨f, b⟩ := W.left.terms_le p; have c := (W.right.terms_le q).2; have b0 := zero_le_one.trans f
    --> f : 1 ≤ lyKaps (2 * w) 1 * err2 (2 * w) u
    --> b : ↑(lyTerms (2 * w) 3 u) ≤ lyKaps (2 * w) 1 * err2 (2 * w) u
    --> c : ↑(lyTerms (2 * w + 1) 3 v) ≤ lyKaps (2 * w + 1) 1 * err2 (2 * w + 1) v
    --> b0 : 0 ≤ lyKaps (2 * w) 1 * err2 (2 * w) u  ⊢ (long)
    have e : 1 ≤ err2 (2 * w + 1) v := one_le_prod fun j l => one_le_e2 (W.right.kap j (mem_range.1 l) (by omega))
    replace f := one_le_mul_of_one_le_of_one_le f e
    --> f : 1 ≤ lyKaps (2 * w) 1 * err2 (2 * w) u * err2 (2 * w + 1) v  ⊢ (long)
    have : 0 ≤ err2 (2 * w) u := nonneg_of_mul_nonneg_right b0 <| prod_pos fun j l => ((fact% W.C lyPtOk) _ (W.left.kind j (mem_range.1 l)).hk 0 four_pos).2.2.1
    grw [lyEps0, mul_assoc (max _ _ / _), ← le_max_right, mul_div_assoc (_ / _), mul_assoc (_ / _)]; gcongr _ * ?_
    linarith only [a 0 two_pos, a 1 one_lt_two, (mul_nonneg n n).trans (a 0 two_pos), mul_le_mul b c (by simp) b0, mul_le_mul b e (by simp) b0, mul_nonneg b0 ((Nat.cast_nonneg _).trans c), f]

end Weight

end Cb.Lay
end
end

section -- Lay.Moment
/-! The moments of the charges. -/

set_option maxHeartbeats 200000
noncomputable section
namespace Cb.Lay
open Finset Numerics Cb.Fock

abbrev lyR0 : lyR0.Env := env_top% lyR0
abbrev lyR1 : lyR1.Env := env_top% lyR1
abbrev lyR2 : lyR2.Env := env_top% lyR2
abbrev lyT4 : lyT4.Env := env_top% lyT4
abbrev lyT5 : lyT5.Env := env_top% lyT5

variable {e w o s v y c : ℕ} {Q : ℕ → ℕ}

theorem sparse {n z f g p x E} (S : lySparse n z f) (h : Near (f g p) x E) : Near (S.get g p) x E := by
  simp only [S.get_eq, S.rows_eq, S.r.succ, add_lt_add_iff_left]
  --> ⊢ Near (if g < n ∧ S.first g ≤ p ∧ p - S.first g < z g 1 then S.out (S.r.pos g + (p - S.first g)) else layBad) x E
  exact near_if fun ⟨a, b, c⟩ => by simpa [S.out_eq, S.r.found a c, b]

theorem le_mul_prod {R : ℝ} {S : Finset ℕ} {f : ℕ → ℝ} (h : 1 / 2 ^ 53 ≤ R) (k : ∀ j ∈ S, 1 ≤ f j) : 1 / 2 ^ 53 ≤ R * ∏ j ∈ S, f j :=
  h.trans (le_mul_of_one_le_right (by linarith only [h]) (one_le_prod k))

def power (k i q : ℕ) := lyUnit (lyRow (4 * k + 2) + i) * lyF3 k (lyRow (4 * k + 2) + i) q

theorem Half.tri {ι} [Fintype ι] {h f i} (H : Half h) (T : lyTri f) (a b) (F : ℕ → ℕ) (o : Ok h 2 i) {ω : ι → ℝ} {π : ι → ℕ → ℕ} {R : ℝ} (l : 1 / 2 ^ 53 ≤ R)
    (hf : ∀ u x E, Near (lyLin (lyRw h 2 0 (i 0)) (F <| · + u)) x E → Near (f a b (lyRw h 2 0 (i 0)) u) x E)
    (n : ∀ d, Ok h 3 d → Near (F (lyJoin h 3 d)) (∑ q, ω q * ∏ j ∈ range 3, lyBasic (lyKind (3 * h + j)) (d j) (π q j)) (R * ∏ j ∈ range 3, lyE2 (lyKind (3 * h + j)) (d j))) :
    Near (T.out a b (lyRw h 2 0 (i 0)) (lyRd h 3 0) (lyRw h 2 1 (i 1)) (lyRd h 3 1) (lyRw h 2 2 (i 2))) (∑ q, ω q * ∏ j ∈ range 3, power (lyKind (3 * h + j)) (i j) (π q j)) (R * ∏ j ∈ range 3, lyE3 (lyRow (4 * lyKind (3 * h + j) + 2) + i j)) := by
  let k (j) := lyKind (3 * h + j)
  let P (m v) (d : ℕ → ℕ) := Near v (∑ q, ω q * ∏ j ∈ range 3, if j < m then power (k j) (i j) (π q j) else lyBasic (k j) (d j) (π q j))
    (R * ∏ j ∈ range 3, if j < m then lyE3 (lyRow (4 * k j + 2) + i j) else lyE2 (k j) (d j))
  have s (m) (p : m < 3) {f d} (D : ℕ → ℕ → ℕ) (e : ∀ c, D c m = c ∧ ∀ j < 3, j ≠ m → D c j = d j) (n : ∀ c < lyRd h 3 m, P m (f c) (D c)) :
      P (m + 1) (lyLin (lyRow (4 * k m + 2) + i m) f) d := by
    have x (f : ℕ → ℝ) (g : ℕ → ℕ → ℝ) (c) : ∏ j ∈ (range 3).erase m, (if j < m + 1 then f j else g j (d j)) = ∏ j ∈ (range 3).erase m, if j < m then f j else g j (D c j) :=
      prod_congr rfl (by simp +contextual [(e c).2, Nat.le_iff_lt_or_eq])
    simp only [P, ← prod_erase_mul _ _ (mem_range.2 p), ← mul_assoc, lt_irrefl, lt_add_one, reduceIte, (e _).1] at n ⊢
    --> n : ∀ c < lyRd h 3 m, Near (f c) (∑ x, (ω x * ∏ j ∈ (range 3).erase m, if j < m then power (k j) (i j) (π x j) else lyBasic (k j) (D c j) (π x j)) * lyBasic (k m) c (π x m)) ((R * ∏ x ∈ (range 3).erase m, if x < m then lyE3 (lyRow (4 * k x + 2) + i x) else lyE2 (k x) (D c x)) * lyE2 (k m) c)
    --> ⊢ Near … (∑ x, (ω x * ∏ j ∈ (range 3).erase m, if j < m + 1 then power (k j) (i j) (π x j) else lyBasic (k j) (d j) (π x j)) * power (k m) (i m) (π x m)) ((R * ∏ x ∈ (range 3).erase m, if x < m + 1 then lyE3 (lyRow (4 * k x + 2) + i x) else lyE2 (k x) (d x)) * lyE3 (lyRow (4 * k m + 2) + i m))
    refine (H.kind m p).lin (o m p) (le_mul_prod l fun j q => ?_) fun c p => (n c p).mono ?_ ?_
    --> j : ℕ;  q : j ∈ (range 3).erase m
    --> ⊢ 1 ≤ if j < m + 1 then lyE3 (lyRow (4 * k j + 2) + i j) else lyE2 (k j) (d j)
    · simp at q; split; /-> q : ¬j = m ∧ j < 3;  h✝ : j < m + 1  ⊢ 1 ≤ lyE3 (lyRow (4 * k j + 2) + i j) -/ exacts [one_le_e3, one_le_e2 (H.kap j q.2 (by omega))]
    --> c : ℕ;  p : c < lyRad (16 * lyKind (3 * h + m) + 3)
    --> ⊢ ∑ x, (ω x * ∏ j ∈ (range 3).erase m, if j < m then power (k j) (i j) (π x j) else lyBasic (k j) (D c j) (π x j)) * lyBasic (k m) c (π x m) = ∑ q, (ω q * ∏ j ∈ (range 3).erase m, if j < m + 1 then power (k j) (i j) (π q j) else lyBasic (k j) (d j) (π q j)) * lyBasic (lyKind (3 * h + m)) c (π q m)
    · congr! 3 with q; /-> q : ι;  a✝ : q ∈ univ  ⊢ (∏ j ∈ (range 3).erase m, if j < m then power (k j) (i j) (π q j) else lyBasic (k j) (D c j) (π q j)) = … -/ exact (x _ (fun j d => lyBasic (k j) d (π q j)) c).symm
    --> c : ℕ;  p : c < lyRad (16 * lyKind (3 * h + m) + 3)
    --> ⊢ (R * ∏ x ∈ (range 3).erase m, if x < m then lyE3 (lyRow (4 * k x + 2) + i x) else lyE2 (k x) (D c x)) * lyE2 (k m) c ≤ … * lyE2 (lyKind (3 * h + m)) c
    · rw [x _ (lyE2 <| k ·) c]
  simp only [T.out_eq, T.mid_eq]
  --> ⊢ Near (lyLin (lyRw h 2 2 (i 2)) fun lc => lyLin (lyRw h 2 1 (i 1)) fun lc_1 => f a b (lyRw h 2 0 (i 0)) (lyRd h 3 0 * (lc_1 + lyRd h 3 1 * lc))) … …
  refine Near.mono (s 2 (by omega) (d := v3 0 0 0) (v3 0 0) ?_ fun c r => s 1 (by omega) (v3 0 · c) ?_ fun b q => hf _ _ _ <| s 0 (by omega) (v3 · b c) ?_
    fun a p => n (v3 a b c) (all3.2 ⟨p, q, r⟩)) ?_ ?_ <;> simp [all3, prod3, v3_eq, k]

def pc (q : Conf e) (s v : ℕ) : ℝ := ∑ x : Fin (fokSites e), (fokP e s v x - 1) * Problem.charge (q x)

def cellOf (w : ℕ) (q : Conf e) (o : ℕ) : ℕ := finFunctionFinEquiv fun j : Fin (lyK (lyKind (6 * w + o))) => if h : lySite w o j < fokSites e then q ⟨_, h⟩ else 0

def confOf (w : ℕ) (Q : ℕ → ℕ) : Conf (w / 2) := fun x => .ofNat 3 (Q (lyWhere w x 0) / 3 ^ lyWhere w x 1)

def mirror (y : ℕ) (q : Conf (w / 2)) := confOf w fun o => lySym (lyKind (6 * w + o)) y (cellOf w q o)

def cellP (w : ℕ) (q : Conf e) (s o : ℕ) := lyP (lyKind (6 * w + o)) s (cellOf w q o)

def wgt (w : ℕ) (q : Conf e) := lyNorm w * Real.exp (logW e (w % 2) q)

def rise (n c : ℕ) (g : ℕ → ℕ → ℝ) := ∏ v ∈ range n, ∏ x ∈ range (lyEx (8 * c + v)), g v (x + 1)

def monom (w s c : ℕ) (q : Conf e) := rise (layDim e s) c fun v x => lySig (lyKindOf w s v) s * pc q s v / √x

theorem cell_lt (w) (q : Conf e) (o) : cellOf w q o < 3 ^ lyK (lyKind (6 * w + o)) := Fin.isLt _

theorem Sect.sum_chg (S : Sect e) (q : Conf e) (f : ℕ → ℕ → ℝ) : ∑ v : Var e, f v.2 v.1 * chg q v = ∑ s ∈ range 4, ∑ v ∈ range (layDim e s), f s v * pc q s v := by
  have a := S.I.1 e S.he
  --> a : fokS e = 4 ∧ layOff e 4 = layN e ∧ (∀ i < layN e, laySec e i < 4 ∧ layPos e i < layDim e (laySec e i) ∧ layOff e (laySec e i) + layPos e i = i) ∧ ∀ s < 4, layDim e s ≤ fokV e ∧ ∀ v < layDim e s, layOff e s + v < layN e ∧ laySec e (layOff e s + v) = s ∧ layPos e (layOff e s + v) = v
  rw [← a.1, sum_range, Fintype.sum_prod_type_right]; congr! with s
  --> s : Fin (fokS e);  a✝ : s ∈ univ
  --> ⊢ ∑ x, f ↑(x, s).2 ↑(x, s).1 * chg q (x, s) = ∑ v ∈ range (layDim e ↑s), f (↑s) v * pc q (↑s) v
  refine (sum_range fun v => f s v * pc q s v).symm.trans (sum_subset (range_mono (a.2.2.2 s (by omega)).1) fun v p l => ?_).symm
  --> v : ℕ;  p : v ∈ range (fokV e);  l : v ∉ range (layDim e ↑s)  ⊢ f (↑s) v * pc q (↑s) v = 0
  rw [mem_range] at p l; /-> p : v < fokV e;  l : ¬v < layDim e ↑s -/ simp [pc, ((S.I.2.1 e S.he s s.2 v p).2.resolve_left l).2]

theorem Sect.sum_sec (S : Sect e) (q : Conf e) (l : s < 4) (f : ℕ → ℝ) : ∑ v : Var e, (if v.2 = s then f v.1 * chg q v else 0) = ∑ v ∈ range (layDim e s), f v * pc q s v := by
  simpa [l] using S.sum_chg q fun t v => if t = s then f v else 0

namespace Weight
variable (W : Weight w) (q : Conf (w / 2))
include W

theorem site (x : Fin (fokSites (w / 2))) : type_of% (W.M.2.1 w W.hw x x.2) := W.M.2.1 w W.hw x x.2

theorem cell_digit (x : Fin _) : cellOf w q (lyWhere w x.1 0) / 3 ^ lyWhere w x 1 % 3 = q x :=
  (finFunctionFinEquiv_symm_apply_val _ ⟨_, (W.site x).2.1⟩).symm.trans (by rw [Equiv.symm_apply_apply]; /-> ⊢ ↑(if h : lySite w (lyWhere w (↑x) 0) ↑⟨lyWhere w (↑x) 1, ⋯⟩ < fokSites (w / 2) then q ⟨lySite w (lyWhere w (↑x) 0) ↑⟨lyWhere w (↑x) 1, ⋯⟩, h⟩ else 0) = ↑(q x) -/ simp [W.site x])

theorem conf_cell (h : ∀ o < 6, Q o = cellOf w q o) : confOf w Q = q := by ext x; rw [← W.cell_digit q, ← h _ (W.site x).1]; /-> x : Fin (fokSites (w / 2))  ⊢ ↑(confOf w Q x) = Q (lyWhere w (↑x) 0) / 3 ^ lyWhere w (↑x) 1 % 3 -/ rfl

theorem cell_conf (l : o < 6) (h : Q o < 3 ^ lyK (lyKind (6 * w + o))) : cellOf w (confOf w Q) o = Q o :=
  congrArg Fin.val ((finFunctionFinEquiv.eq_symm_apply (x := ⟨_, h⟩)).1 (by ext j; /-> j : Fin (lyK (lyKind (6 * w + o)))  ⊢ ↑(if h : lySite w o ↑j < fokSites (w / 2) then confOf w Q ⟨lySite w o ↑j, h⟩ else 0) = ↑(finFunctionFinEquiv.symm ⟨Q o, h⟩ j) -/ simp [(W.cell l).2.2.1 j j.2, confOf]))

theorem pc_eq (l : s < 4) (p : v < layDim (w / 2) s) : pc q s v = cellP w q s (lyCellOf w s v) := by
  obtain ⟨a, -, b⟩ := W.var l p
  --> a : lyCellOf w s v < 6
  --> b : ∀ o < 6, ∀ j < lyK (lyKind (6 * w + o)), fokP (w / 2) s v (lySite w o j) = if o = lyCellOf w s v then lySgn (lyKind (6 * w + o)) s j else 1
  generalize lyCellOf w s v = o at *
  --> o : ℕ;  a : o < 6
  --> b : ∀ o_1 < 6, ∀ j < lyK (lyKind (6 * w + o_1)), fokP (w / 2) s v (lySite w o_1 j) = if o_1 = o then lySgn (lyKind (6 * w + o_1)) s j else 1
  --> ⊢ pc q s v = cellP w q s o
  have c (j : Fin _) := (W.cell a).2.2.1 j.1 j.2
  --> c : ∀ (j : Fin (lyK (lyKind (6 * w + o)))), lySite w o ↑j < fokSites (w / 2) ∧ lyWhere w (lySite w o ↑j) 0 = o ∧ lyWhere w (lySite w o ↑j) 1 = ↑j
  rw [cellP, lyP, sum_range]
  --> ⊢ pc q s v = ∑ i, (↑(lySgn (lyKind (6 * w + o)) s ↑i) - 1) * (↑((cellOf w q o / 3 ^ ↑i % 3 + 1) % 3) - 1)
  refine .symm <| Fintype.sum_of_injective (fun j => ⟨_, (c j).1⟩) (fun i j h => ?_) _ _ (fun x h => ?_) fun j => ?_
  --> i j : Fin (lyK (lyKind (6 * w + o)))
  --> h : (fun j => ⟨lySite w o ↑j, ⋯⟩) i = (fun j => ⟨lySite w o ↑j, ⋯⟩) j  ⊢ i = j
  · simpa only [c, Fin.val_inj] using congr(lyWhere w $h 1)
  --> x : Fin (fokSites (w / 2));  h : x ∉ Set.range fun j => ⟨lySite w o ↑j, ⋯⟩
  --> ⊢ (↑(fokP (w / 2) s v ↑x) - 1) * Problem.charge (q x) = 0
  · obtain ⟨c, d, e⟩ := W.site x
    --> c : lyWhere w (↑x) 0 < 6;  d : lyWhere w (↑x) 1 < lyK (lyKind (6 * w + lyWhere w (↑x) 0))
    --> e : lySite w (lyWhere w (↑x) 0) (lyWhere w (↑x) 1) = ↑x
    rw [← e, b _ c _ d, if_neg (by rintro rfl; exact h ⟨⟨_, d⟩, Fin.ext e⟩)]; /-> ⊢ (↑1 - 1) * Problem.charge (q x) = 0 -/ simp
  --> j : Fin (lyK (lyKind (6 * w + o)))
  --> ⊢ (↑(lySgn (lyKind (6 * w + o)) s ↑j) - 1) * (↑((cellOf w q o / 3 ^ ↑j % 3 + 1) % 3) - 1) = (↑(fokP (w / 2) s v ↑⟨lySite w o ↑j, ⋯⟩) - 1) * Problem.charge (q ⟨lySite w o ↑j, ⋯⟩)
  · have := W.cell_digit q ⟨_, (c j).1⟩
    --> this : cellOf w q (lyWhere w (↑⟨lySite w o ↑j, ⋯⟩) 0) / 3 ^ lyWhere w (↑⟨lySite w o ↑j, ⋯⟩) 1 % 3 = ↑(q ⟨lySite w o ↑j, ⋯⟩)
    simp only [c] at this; rw [this, b o a j j.2, if_pos rfl]; generalize q _ = x; /-> this : cellOf w q o / 3 ^ ↑j % 3 = ↑(q ⟨lySite w o ↑j, ⋯⟩);  x : Fin 3  ⊢ … * (↑((↑x + 1) % 3) - 1) = (↑(lySgn (lyKind (6 * w + o)) s ↑j) - 1) * Problem.charge x -/ fin_cases x <;> norm_num [Problem.charge]

theorem logW_eq (S : Sect (w / 2)) : logW _ (w % 2) q = ∑ s ∈ range 4, lyQuad w s (cellP w q s) - (∑ s ∈ range 4, lyLog w s - fokL (w / 2) (w % 2)) := by
  have a (v : Var (w / 2)) : (blk (fokC (w / 2) (w % 2))).mulVec (chg q) v = _ := .trans (by simp [Matrix.mulVec, dotProduct, blk_apply, Fin.val_inj, eq_comm (a := v.2), lyC])
    (S.sum_sec q (v.2.2.trans_eq (S.I.1 _ S.he).1) (lyC w v.2 v.1))
  --> a : ∀ (v : Var (w / 2)), (blk (fokC (w / 2) (w % 2))).mulVec (chg q) v = ∑ v_1 ∈ range (layDim (w / 2) ↑v.2), lyC w (↑v.2) (↑v.1) v_1 * pc q (↑v.2) v_1
  rw [logW, dotProduct_comm, dotProduct]; simp only [a]; rw [S.sum_chg q fun s i => ∑ v ∈ range (layDim (w / 2) s), lyC w s i v * pc q s v]
  --> ⊢ fokL (w / 2) (w % 2) - (∑ s ∈ range 4, ∑ v ∈ range (layDim (w / 2) s), (∑ v_1 ∈ range (layDim (w / 2) s), lyC w s v v_1 * pc q s v_1) * pc q s v) / 2 = …
  simp only [lyQuad, sum_sub_distrib, ← sum_div, sum_range, W.pc_eq q, Fin.isLt, mul_comm (cellP ..)]; /-> ⊢ fokL (w / 2) (w % 2) - (∑ x, ∑ x_1, (∑ x_2, lyC w ↑x ↑x_1 ↑x_2 * cellP w q (↑x) (lyCellOf w ↑x ↑x_2)) * cellP w q (↑x) (lyCellOf w ↑x ↑x_1)) / 2 = ∑ i, lyLog w ↑i - (∑ i, ∑ i_1, (∑ i_2, lyC w ↑i ↑i_1 ↑i_2 * cellP w q (↑i) (lyCellOf w ↑i ↑i_2)) * cellP w q (↑i) (lyCellOf w ↑i ↑i_1)) / 2 - (∑ i, lyLog w ↑i - fokL (w / 2) (w % 2)) -/ ring

theorem sym (p : y < 3) (l : o < 6) : type_of% (((W.kind l).conf (cell_lt w q o)).2.2.2 y p) := ((W.kind l).conf (cell_lt w q o)).2.2.2 y p

theorem cell_mirror (p : y < 3) (l : o < 6) : cellOf w (mirror y q) o = lySym (lyKind (6 * w + o)) y (cellOf w q o) := W.cell_conf l (W.sym q p l).1

theorem cellP_mirror (p : y < 3) (h : s < 4) (l : o < 6) : cellP w (mirror y q) s o = lySign y s * cellP w q s o := by
  rw [cellP, W.cell_mirror q p l, (W.sym q p l).2.2 s h, cellP]

theorem sum_mirror (S : Sect (w / 2)) (p : y < 3) (f : Conf (w / 2) → ℝ) : ∑ q, Real.exp (logW _ (w % 2) q) * f (mirror y q) = ∑ q, Real.exp (logW _ (w % 2) q) * f q := by
  refine Fintype.sum_bijective (mirror y) (Function.Involutive.bijective fun q => W.conf_cell q fun o l => by rw [W.cell_mirror q p l, (W.sym q p l).2.1]) _ _ fun q => ?_
  --> q : Conf (w / 2)  ⊢ … = Real.exp (logW (w / 2) (w % 2) (mirror y q)) * f (mirror y q)
  simp only [W.logW_eq _ S]; congr 3; refine sum_congr rfl fun s l => ?_
  --> s : ℕ;  l : s ∈ range 4  ⊢ lyQuad w s (cellP w q s) = lyQuad w s (cellP w (mirror y q) s)
  rw [mem_range] at l; rw [W.quad_congr l fun _ => W.cellP_mirror q p l, lySign, neg_one_pow_eq_ite]; /-> l : s < 4  ⊢ lyQuad w s (cellP w q s) = lyQuad w s fun x => (if Even (if y = 0 then 1 else s / y) then 1 else -1) * cellP w q s x -/ split_ifs <;> simp [lyQuad]

theorem basics_eq (S : Sect (w / 2)) {a b} (p : Ok (2 * w) 3 a) (r : Ok (2 * w + 1) 3 b) : Near (lyStep3 w (lyJoin (2 * w) 3 a) (lyJoin (2 * w + 1) 3 b))
    (∑ q : Conf (w / 2), wgt w q * (∏ j ∈ range 3, lyBasic (lyKind (3 * (2 * w + 1) + j)) (b j) (cellOf w q (3 + j))) * ∏ j ∈ range 3, lyBasic (lyKind (3 * (2 * w) + j)) (a j) (cellOf w q j))
    (lyEps0 w * (∏ j ∈ range 3, lyE2 (lyKind (3 * (2 * w + 1) + j)) (b j)) * ∏ j ∈ range 3, lyE2 (lyKind (3 * (2 * w) + j)) (a j)) := by
  refine (W.step3 p.lt r.lt).mono ?_ (by simp only [err2, prod3, all3.1 p.dig, all3.1 r.dig, le_rfl])
  --> ⊢ (↑(lyAmp w) / 4096 * basics (2 * w + 1) (lyJoin (2 * w + 1) 3 b) fun b => basics (2 * w) (lyJoin (2 * w) 3 a) fun a => point w 0 (pts (2 * w) 0 a) (pts (2 * w + 1) 0 b) * point w 1 (pts (2 * w) 1 a) (pts (2 * w + 1) 1 b)) = ∑ q, …
  simp only [basics, nest, basic, all3.1 p.dig, all3.1 r.dig, mul_sum, six, Nat.reduceAdd]; simp only [← sum_product']
  refine .symm <| sum_nbij' (fun q => (cellOf w q 5, cellOf w q 4, cellOf w q 3, cellOf w q 2, cellOf w q 1, cellOf w q 0))
    (fun (f, e, d, c, b, a) => confOf w fun o => if o < 3 then v3 a b c o else v3 d e f (o - 3)) (fun _ _ => by simp only [mem_product, mem_range, cell_lt, and_self]) (fun _ _ => mem_univ _)
    (fun q _ => W.conf_cell q fun o l => by interval_cases o <;> simp [v3]) (fun (f, e, d, c, b, a) h => ?_) fun q _ => ?_
  --> p : Ok (2 * w) 3 a✝;  r : Ok (2 * w + 1) 3 b✝;  x✝ : ℕ × ℕ × ℕ × ℕ × ℕ × ℕ;  f e d c b a : ℕ
  --> h : (f, e, d, c, b, a) ∈ range (3 ^ lyK (lyKind (6 * w + 5))) ×ˢ range (3 ^ lyK (lyKind (6 * w + 4))) ×ˢ range (3 ^ lyK (lyKind (6 * w + 3))) ×ˢ range (3 ^ lyK (lyKind (6 * w + 2))) ×ˢ range (3 ^ lyK (lyKind (6 * w + 1))) ×ˢ range (3 ^ lyK (lyKind (6 * w + 0)))
  --> ⊢ (long)
  · simp only [mem_product, mem_range] at h; /-> h : f < 3 ^ lyK (lyKind (6 * w + 5)) ∧ e < 3 ^ lyK (lyKind (6 * w + 4)) ∧ d < 3 ^ lyK (lyKind (6 * w + 3)) ∧ c < 3 ^ lyK (lyKind (6 * w + 2)) ∧ b < 3 ^ lyK (lyKind (6 * w + 1)) ∧ a < 3 ^ lyK (lyKind (6 * w + 0))  ⊢ (long) -/ simp only [W.cell_conf, Nat.reduceLT, Nat.reduceSub, reduceIte, v3_eq, h]
  --> q : Conf (w / 2);  x✝ : q ∈ univ  ⊢ (long)
  obtain ⟨o, l, z⟩ | z := em (∃ o < 6, ∀ i, lyBasic (lyKind (6 * w + o)) i (cellOf w q o) = 0)
  --> o : ℕ;  l : o < 6;  z : ∀ (i : ℕ), lyBasic (lyKind (6 * w + o)) i (cellOf w q o) = 0  ⊢ (long)
  · interval_cases o <;> simp only [prod3, Nat.reduceAdd, z, zero_mul, mul_zero]
  --> z : ¬∃ o < 6, ∀ (i : ℕ), lyBasic (lyKind (6 * w + o)) i (cellOf w q o) = 0  ⊢ (long)
  have Z (o l) := ((W.kind l).conf (cell_lt w q o)).2.2.1.resolve_left fun h => z ⟨o, l, fun i =>
    if p : _ then sq_eq_zero_iff.1 ((sum_eq_zero_iff_of_nonneg fun _ _ => sq_nonneg _).1 h i (mem_range.2 p)) else if_neg p⟩
  --> Z : ∀ o < 6, ∀ s < 4, lyX (lyKind (6 * w + o)) (s / 2) (cellOf w q o) < lyRad (16 * lyKind (6 * w + o) + (4 + s / 2)) ∧ lyValue (lyKind (6 * w + o)) s (lyPt (lyKind (6 * w + o)) s (lyX (lyKind (6 * w + o)) (s / 2) (cellOf w q o))) = lyP (lyKind (6 * w + o)) s (cellOf w q o)
  --> ⊢ (long)
  have x (s z : ℕ) (l : s < 4) (h : s / 2 = z) : leaf w s (pts (2 * w) z (v3 (cellOf w q 0) (cellOf w q 1) (cellOf w q 2))) (pts (2 * w + 1) z (v3 (cellOf w q 3) (cellOf w q 4) (cellOf w q 5)))
      = Real.exp (lyQuad w s (cellP w q s)) := by
    subst h; refine congrArg Real.exp (W.quad_congr l fun o p => .trans ?_ (Z o p s l).2); apply congrArg; apply congrArg
    --> z : ¬∃ o < 6, ∀ (i : ℕ), lyBasic (lyKind (6 * w + o)) i (cellOf w q o) = 0;  o : ℕ;  p : o < 6
    --> ⊢ lyDig6 w (4 + s / 2) (pts (2 * w) (s / 2) …) (pts (2 * w + 1) (s / 2) …) o = lyX (lyKind (6 * w + o)) (s / 2) (cellOf w q o)
    have k {h} (H : h ≤ 2 * w + 1) (n : ℕ → ℕ) (e : ∀ j, 3 * h + j = 6 * w + n j) : Ok h (4 + s / 2) fun j => lyX (lyKind (3 * h + j)) (s / 2) (cellOf w q (n j)) :=
      fun j p => by rw [lyRd]; simp only [e]; /-> h : ℕ;  H : h ≤ 2 * w + 1;  n : ℕ → ℕ;  e : ∀ (j : ℕ), 3 * h + j = 6 * w + n j;  j : ℕ;  p : j < 3  ⊢ lyX (lyKind (6 * w + n j)) (s / 2) (cellOf w q (n j)) < lyRad (16 * lyKind (6 * w + n j) + (4 + s / 2)) -/ exact (Z _ (by have := e j; omega) s l).1
    rw [lyDig6]; split
    --> h✝ : o < 3  ⊢ lyDig (2 * w) (4 + s / 2) … o = …
    · simpa [pts, lyJoin, v3, six] using (k (by omega) id six.1).dig o ‹_›
    --> h✝ : ¬o < 3  ⊢ lyDig (2 * w + 1) (4 + s / 2) … (o - 3) = …
    · simpa [pts, lyJoin, v3, six, not_lt.1 ‹_›] using (k le_rfl _ six.2).dig (o - 3) (by omega)
  simp only [point, x, Nat.reduceMul, Nat.reduceAdd, Nat.reduceLT, Nat.reduceDiv, wgt, W.logW_eq q S, lyNorm, mul_assoc (_ / _), ← Real.exp_add, add_sub_cancel]
  simp only [sum4, add_assoc (_ : ℝ), prod3, Nat.reduceAdd]; ring

theorem prod_cells (S : Sect (w / 2)) (l : s < 4) (g : ℕ → ℕ → ℝ) (h : ∀ o, g o 0 = 1) :
    ∏ o ∈ range 6, g o (lyExpOf (6 * w + o) c s) = ∏ v ∈ range (layDim (w / 2) s), g (lyCellOf w s v) (lyEx (8 * c + v)) := by
  have a {v} (p : v ∈ range _) := W.var l (mem_range.1 p)
  --> a : ∀ {v : ℕ}, v ∈ range (layDim (w / 2) s) → lyCellOf w s v < 6 ∧ lyVar (4 * (6 * w + lyCellOf w s v) + s) = v ∧ ∀ o < 6, ∀ j < lyK (lyKind (6 * w + o)), fokP (w / 2) s v (lySite w o j) = if o = lyCellOf w s v then lySgn (lyKind (6 * w + o)) s j else 1
  refine .symm <| prod_of_injOn (lyCellOf w s) (fun u p v q e => ?_) (fun v p => mem_range.2 (a p).1) (fun o p q => ?_) fun v p => ?_
  --> u : ℕ;  p : u ∈ ↑(range (layDim (w / 2) s));  v : ℕ;  q : v ∈ ↑(range (layDim (w / 2) s))
  --> e : lyCellOf w s u = lyCellOf w s v  ⊢ u = v
  · rw [← (a p).2.1, e, (a q).2.1]
  --> o : ℕ;  p : o ∈ range 6;  q : o ∉ lyCellOf w s '' ↑(range (layDim (w / 2) s))
  --> ⊢ g o (lyExpOf (6 * w + o) c s) = 1
  · rw [lyExpOf, if_pos (((W.cell (mem_range.1 p)).2.2.2 s l).resolve_right fun r => q ⟨_, mem_range.2 r.1, r.2⟩), h]
  --> v : ℕ;  p : v ∈ range (layDim (w / 2) s)
  --> ⊢ g (lyCellOf w s v) (lyEx (8 * c + v)) = g (lyCellOf w s v) (lyExpOf (6 * w + lyCellOf w s v) c s)
  · rw [lyExpOf, (a p).2.1, if_neg ((mem_range.1 p).trans (S.dim l).1).ne]

theorem unfold (S : Sect (w / 2)) {i : ℕ → ℕ} {x : ℕ → ℕ → ℕ} (h : ∀ o < 6, i o < lyRad (16 * lyKind (6 * w + o) + 2) ∧ ∀ s < 4, lyPow (lyRow (4 * lyKind (6 * w + o) + 2) + i o) s = x o s)
    (p : ∀ y < 3, ∏ o ∈ range 6, ∏ s ∈ range 4, lySign y s ^ x o s = 1) : ∑ q : Conf (w / 2), wgt w q * ∏ o ∈ range 6, power (lyKind (6 * w + o)) (i o) (cellOf w q o)
    = ∑ q : Conf (w / 2), wgt w q * ∏ o ∈ range 6, ∏ s ∈ range 4, (lySig (lyKind (6 * w + o)) s * cellP w q s o) ^ x o s / lyRoot (x o s) := by
  let F (y) (q : Conf (w / 2)) (o) := letI k := lyKind (6 * w + o); lyUnit (lyRow (4 * k + 2) + i o) * lyFold k (lyRow (4 * k + 2) + i o) y (cellOf w q o)
  let M (q : Conf (w / 2)) (o) := ∏ s ∈ range 4, (lySig (lyKind (6 * w + o)) s * cellP w q s o) ^ x o s / lyRoot (x o s)
  have a (q o) (l : o < 6) : F (lyHalf (lyKind (6 * w + o))) q o = M q o := by
    refine (congrArg (lyUnit _ * ·) ((fact% W.C lyMonOk) _ ((W.kind l).conf (cell_lt w q o)).1 _ (W.kind l).hk _ (h o l).1)).trans ?_
    --> ⊢ lyUnit (lyRow (4 * lyKind (6 * w + o) + 2) + i o) * ∏ s ∈ range 4, lyPP (lyKind (6 * w + o)) s (cellOf w q o) (lyPow (lyRow (4 * lyKind (6 * w + o) + 2) + i o) s) = M q o
    rw [lyUnit, ← prod_mul_distrib, ((W.kind l).row (by omega) (h o l).1).1]
    --> ⊢ ∏ x ∈ range 4, lySig ((4 * lyKind (6 * w + o) + 2) / 4) x ^ lyPow … x / lyRoot (lyPow … x) * lyPP (lyKind (6 * w + o)) x (cellOf w q o) (lyPow (lyRow (4 * lyKind (6 * w + o) + 2) + i o) x) = M q o
    exact prod_congr rfl (by simp +contextual [(h o l).2, lyPP, cellP, Nat.mul_add_div, mul_pow, div_mul_eq_mul_div])
  have l : 4 < 6 := by omega
  have b (y) : ∑ q, wgt w q * ((∏ o ∈ (range 6).erase 4, M q o) * F 0 q 4) = ∑ q, wgt w q * ((∏ o ∈ (range 6).erase 4, M q o) * F y q 4) := by
    induction y with | zero => rfl | succ y k => ?_
    --> k : ∑ q, wgt w q * ((∏ o ∈ (range 6).erase 4, M q o) * F 0 q 4) = ∑ q, wgt w q * ((∏ o ∈ (range 6).erase 4, M q o) * F y q 4)
    --> ⊢ … = ∑ q, wgt w q * ((∏ o ∈ (range 6).erase 4, M q o) * F (y + 1) q 4)
    have t := y.mod_lt three_pos; specialize p _ t; rw [← prod_erase_mul _ _ (mem_range.2 l)] at p
    --> p : (∏ x_1 ∈ (range 6).erase 4, ∏ s ∈ range 4, lySign (y % 3) s ^ x x_1 s) * ∏ s ∈ range 4, lySign (y % 3) s ^ x 4 s = 1
    --> t : y % 3 < 3
    have c (q) : ∏ o ∈ (range 6).erase 4, M (mirror (y % 3) q) o = (∏ s ∈ range 4, lySign (y % 3) s ^ x 4 s)⁻¹ * ∏ o ∈ (range 6).erase 4, M q o := by
      simp only [← eq_inv_of_mul_eq_one_left p, M, ← prod_mul_distrib]; congr! 2 with o l s r
      --> o : ℕ;  l : o ∈ (range 6).erase 4;  s : ℕ;  r : s ∈ range 4
      --> ⊢ (lySig (lyKind (6 * w + o)) s * cellP w (mirror (y % 3) q) s o) ^ x o s / lyRoot (x o s) = lySign (y % 3) s ^ x o s * ((lySig (lyKind (6 * w + o)) s * cellP w q s o) ^ x o s / lyRoot (x o s))
      rw [W.cellP_mirror q t (mem_range.1 r) (mem_range.1 (mem_of_mem_erase l))]; /-> ⊢ (lySig (lyKind (6 * w + o)) s * (lySign (y % 3) s * cellP w q s o)) ^ x o s / lyRoot (x o s) = … -/ ring
    have d (q) : F (y + 1) q 4 = (F y q 4 + (∏ s ∈ range 4, lySign (y % 3) s ^ x 4 s)⁻¹ * F y (mirror (y % 3) q) 4) / 2 := by
      simp only [F, (eqn% lyFold) _ _ (y + 1), y.succ_ne_zero, if_false, Nat.add_sub_cancel, W.cell_mirror q t l, lyChar, prod4, all4.1 (h 4 l).2, lySign, mul_inv, ← inv_pow, inv_neg_one]; ring
    have e := W.sum_mirror S t fun q => lyNorm w / 2 * ((∏ o ∈ (range 6).erase 4, M q o) * F y q 4)
    --> e : ∑ q, Real.exp (logW (w / 2) (w % 2) q) * (lyNorm w / 2 * ((∏ o ∈ (range 6).erase 4, M (mirror (y % 3) q) o) * F y (mirror (y % 3) q) 4)) = ∑ q, Real.exp (logW (w / 2) (w % 2) q) * (lyNorm w / 2 * ((∏ o ∈ (range 6).erase 4, M q o) * F y q 4))
    rw [k]; refine add_right_cancel (.trans ?_ (congrArg (_ + ·) e.symm)); simp only [← sum_add_distrib, c, d, wgt]; congr! 1; /-> x✝ : Conf (w / 2);  a✝ : x✝ ∈ univ  ⊢ (long) -/ ring
  convert b (lyHalf (lyKind (6 * w + 4))) using 3 with q _ q <;> rw [← prod_erase_mul _ _ (mem_range.2 l)]
  --> q : Conf (w / 2);  a✝ : q ∈ univ
  --> ⊢ (∏ x ∈ (range 6).erase 4, power (lyKind (6 * w + x)) (i x) (cellOf w q x)) * power (lyKind (6 * w + 4)) (i 4) (cellOf w q 4) = (∏ o ∈ (range 6).erase 4, M q o) * F 0 q 4
  · have z (o) : F 0 q o = power (lyKind (6 * w + o)) (i o) (cellOf w q o) := congrArg (lyUnit _ * ·) ((eqn% lyFold) _ _ 0 _)
    simp only [← z]; congr! 2 with o l; simp at l; /-> o : ℕ;  l : ¬o = 4 ∧ o < 6  ⊢ F 0 q o = M q o -/ rw [← a q o l.2, (W.cell l.2).2.1.resolve_left l.1]
  --> q : Conf (w / 2);  a✝ : q ∈ univ
  --> ⊢ (∏ x_1 ∈ (range 6).erase 4, ∏ s ∈ range 4, (lySig (lyKind (6 * w + x_1)) s * cellP w q s x_1) ^ x x_1 s / lyRoot (x x_1 s)) * ∏ s ∈ range 4, (lySig (lyKind (6 * w + 4)) s * cellP w q s 4) ^ x 4 s / lyRoot (x 4 s) = (∏ o ∈ (range 6).erase 4, M q o) * F (lyHalf (lyKind (6 * w + 4))) q 4
  · rw [a q 4 l]

theorem lookup {k : ℕ → ℕ} (I : ∀ s < 4, Item (layDim (w / 2) s) (k s) (lyPart c s)) (h j) (e : 3 * h + j = 6 * w + o ∧ j < 3 ∧ o < 6) {r} (p : lyCell (6 * w + o) (lyHalfTag h c / 1048576 ^ j) = r) (l : r < 65536) :
    ∃ i < lyRad (16 * lyKind (6 * w + o) + 2), r = lyRow (4 * lyKind (6 * w + o) + 2) + i ∧ ∀ s < 4, lyPow r s = lyExpOf (6 * w + o) (lyPart c s) s := by
  have b (j) (_ : j < 3) (s) (q : s < 4) : lyExpOf (3 * h + j) (lyPart c s) s < 21 := by
    rw [show 3 * h + j = 6 * w + (3 * h + j) % 6 by omega, lyExpOf]; split; omega; grw [(I s q).ex_le (((W.cell (by omega)).2.2.2 s q).resolve_left ‹_›).1, (I s q).le]; /-> h✝ : ¬lyVar (4 * (6 * w + (3 * h + j) % 6) + s) = 7  ⊢ 20 < 21 -/ omega
  have t (s) (q : s < 4) : lyTags (262144 * h + (65536 * s + lyPart c s)) = lyExps h (lyPart c s) s := by have := (I s q).lt; rw [lyTags]; /-> this : lyPart c s < 65536  ⊢ lyExps (… / 262144) ((262144 * h + (65536 * s + lyPart c s)) % 65536) ((262144 * h + (65536 * s + lyPart c s)) / 65536 % 4) = lyExps h (lyPart c s) s -/ congr 1 <;> omega
  have d := digit (Nat.mod_lt (lyHalfTag h c / 1048576 ^ j) (y := 262144) (by omega))
  --> d : (∀ (b : ℕ), (lyHalfTag h c / 1048576 ^ j % 262144 + 262144 * b) % 262144 = lyHalfTag h c / 1048576 ^ j % 262144) ∧ ∀ (b : ℕ), (lyHalfTag h c / 1048576 ^ j % 262144 + 262144 * b) / 262144 = b
  simp only [eqn% lyCell, lyFound, d, lyLookup] at p; split_ifs at p with q; swap; /-> q : ¬(lyLoc (16384 * lyKind (6 * w + o) + lyBoxNo (lyHalfTag h c / 1048576 ^ j % 262144 % 194481)) < lyRad (16 * lyKind (6 * w + o) + 2) ∧ lyTag (lyRow (4 * lyKind (6 * w + o) + 2) + lyLoc (16384 * lyKind (6 * w + o) + lyBoxNo (lyHalfTag h c / 1048576 ^ j % 262144 % 194481))) = lyHalfTag h c / 1048576 ^ j % 262144);  p : 65536 = r -/ omega
  --> q : lyLoc (16384 * lyKind (6 * w + o) + lyBoxNo (lyHalfTag h c / 1048576 ^ j % 262144 % 194481)) < lyRad (16 * lyKind (6 * w + o) + 2) ∧ lyTag (lyRow (4 * lyKind (6 * w + o) + 2) + lyLoc (16384 * lyKind (6 * w + o) + lyBoxNo (lyHalfTag h c / 1048576 ^ j % 262144 % 194481))) = lyHalfTag h c / 1048576 ^ j % 262144
  --> p : lyRow (4 * lyKind (6 * w + o) + 2) + lyLoc (16384 * lyKind (6 * w + o) + lyBoxNo (lyHalfTag h c / 1048576 ^ j % 262144 % 194481)) = r
  refine ⟨_, q.1, p.symm, ?_⟩
  --> ⊢ ∀ s < 4, lyPow r s = lyExpOf (6 * w + o) (lyPart c s) s
  have : lyHalfTag h c / 1048576 ^ j % 262144 = letI f (s) := lyExpOf (3 * h + j) (lyPart c s) s; f 0 + 21 * (f 1 + 21 * (f 2 + 21 * f 3)) := by
    let T (j) := letI f (s) := lyExpOf (3 * h + j) (lyPart c s) s; f 0 + 21 * (f 1 + 21 * (f 2 + 21 * f 3))
    have a : ∀ j < 3, T j < 262144 := fun j l => by have := all4.1 (b j l); clear * - this; simp only [T]; /-> this : lyExpOf (3 * h + j) (lyPart c 0) 0 < 21 ∧ lyExpOf (3 * h + j) (lyPart c 1) 1 < 21 ∧ lyExpOf (3 * h + j) (lyPart c 2) 2 < 21 ∧ lyExpOf (3 * h + j) (lyPart c 3) 3 < 21  ⊢ lyExpOf (3 * h + j) (lyPart c 0) 0 + 21 * (lyExpOf (3 * h + j) (lyPart c 1) 1 + 21 * (lyExpOf (3 * h + j) (lyPart c 2) 2 + 21 * lyExpOf (3 * h + j) (lyPart c 3) 3)) < 262144 -/ omega
    rw [show lyHalfTag h c = T 0 + 1048576 * (T 1 + 1048576 * T 2) by simp only [eqn% lyHalfTag, all4.1 t, lyExps, T]; ring]; change _ = T j
    --> ⊢ (T 0 + 1048576 * (T 1 + 1048576 * T 2)) / 1048576 ^ j % 262144 = T j
    have x (j l) := digit ((a j l).trans (c := 1048576) (by decide)); have := a j e.2.1; replace e := e.2.1; clear_value T; clear * - x e this
    --> x : ∀ j < 3, (∀ (b : ℕ), (T j + 1048576 * b) % 1048576 = T j) ∧ ∀ (b : ℕ), (T j + 1048576 * b) / 1048576 = b
    --> this : T j < 262144;  e : j < 3
    interval_cases j <;> simp only [pow_succ, ← Nat.div_div_eq_div_mul, pow_zero, Nat.div_one, all3.1 x] <;> omega
  obtain ⟨a, b, c, d⟩ := all4.1 (b j e.2.1); simp only [e.1] at a b c d this
  --> I : ∀ s < 4, Item (layDim (w / 2) s) (k s) (lyPart c✝ s)
  --> b✝ : ∀ j < 3, ∀ s < 4, lyExpOf (3 * h + j) (lyPart c✝ s) s < 21
  --> t : ∀ s < 4, lyTags (262144 * h + (65536 * s + lyPart c✝ s)) = lyExps h (lyPart c✝ s) s
  --> d✝ : (∀ (b : ℕ), (lyHalfTag h c✝ / 1048576 ^ j % 262144 + 262144 * b) % 262144 = lyHalfTag h c✝ / 1048576 ^ j % 262144) ∧ ∀ (b : ℕ), (lyHalfTag h c✝ / 1048576 ^ j % 262144 + 262144 * b) / 262144 = b
  --> q : lyLoc (16384 * lyKind (6 * w + o) + lyBoxNo (lyHalfTag h c✝ / 1048576 ^ j % 262144 % 194481)) < lyRad (16 * lyKind (6 * w + o) + 2) ∧ lyTag (lyRow (4 * lyKind (6 * w + o) + 2) + lyLoc (16384 * lyKind (6 * w + o) + lyBoxNo (lyHalfTag h c✝ / 1048576 ^ j % 262144 % 194481))) = lyHalfTag h c✝ / 1048576 ^ j % 262144
  --> p : lyRow (4 * lyKind (6 * w + o) + 2) + lyLoc (16384 * lyKind (6 * w + o) + lyBoxNo (lyHalfTag h c✝ / 1048576 ^ j % 262144 % 194481)) = r
  --> a : lyExpOf (6 * w + o) (lyPart c✝ 0) 0 < 21;  b : lyExpOf (6 * w + o) (lyPart c✝ 1) 1 < 21
  --> c : lyExpOf (6 * w + o) (lyPart c✝ 2) 2 < 21;  d : lyExpOf (6 * w + o) (lyPart c✝ 3) 3 < 21
  --> this : lyHalfTag h c✝ / 1048576 ^ j % 262144 = lyExpOf (6 * w + o) (lyPart c✝ 0) 0 + 21 * (lyExpOf (6 * w + o) (lyPart c✝ 1) 1 + 21 * (lyExpOf (6 * w + o) (lyPart c✝ 2) 2 + 21 * lyExpOf (6 * w + o) (lyPart c✝ 3) 3))
  --> ⊢ ∀ s < 4, lyPow r s = lyExpOf (6 * w + o) (lyPart c✝ s) s
  simp only [all4, lyPow, ← p, q]; /-> ⊢ lyHalfTag h c✝ / 1048576 ^ j % 262144 / 21 ^ 0 % 21 = lyExpOf (6 * w + o) (lyPart c✝ 0) 0 ∧ lyHalfTag h c✝ / 1048576 ^ j % 262144 / 21 ^ 1 % 21 = lyExpOf (6 * w + o) (lyPart c✝ 1) 1 ∧ lyHalfTag h c✝ / 1048576 ^ j % 262144 / 21 ^ 2 % 21 = lyExpOf (6 * w + o) (lyPart c✝ 2) 2 ∧ lyHalfTag h c✝ / 1048576 ^ j % 262144 / 21 ^ 3 % 21 = lyExpOf (6 * w + o) (lyPart c✝ 3) 3 -/ simp only [this, pow_succ, ← Nat.div_div_eq_div_mul, pow_zero, Nat.div_one, digit a, digit b, digit c, Nat.mod_eq_of_lt d, and_self]

theorem mom (S : Sect e) (he : w / 2 = e) {k : ℕ → ℕ} (I : ∀ s < 4, Item (layDim e s) (k s) (lyPart c s)) (p : k 1 % 2 = k 0 % 2 ∧ k 2 % 2 = k 0 % 2 ∧ k 3 % 2 = k 0 % 2) : Near (lyMom w c)
    (∑ q : Conf e, wgt w q * ∏ s ∈ range 4, monom w s (lyPart c s) q) (lyEps w * ∏ s ∈ range 4, ∏ v ∈ range (layDim e s), (lyRise (lyKindOf w s v) s (lyEx (8 * lyPart c s + v)) / 16 : ℝ)) := by
  subst he; simp only [eqn% lyMom, max_lt_iff]; refine near_if fun ⟨m, g⟩ => ?_
  --> S : Sect (w / 2);  I : ∀ s < 4, Item (layDim (w / 2) s) (k s) (lyPart c s)
  --> m : (lyCell (6 * w + 0) (lyHalfTag (2 * w) c) < 65536 ∧ lyCell (6 * w + 1) (lyHalfTag (2 * w) c / 1048576) < 65536 ∧ lyCell (6 * w + 2) (lyHalfTag (2 * w) c / 1099511627776) < 65536) ∧ lyCell (6 * w + 3) (lyHalfTag (2 * w + 1) c) < 65536 ∧ lyCell (6 * w + 4) (lyHalfTag (2 * w + 1) c / 1048576) < 65536 ∧ lyCell (6 * w + 5) (lyHalfTag (2 * w + 1) c / 1099511627776) < 65536
  --> ⊢ (long)
  choose! i a b d using fun o (l : o < 6) => W.lookup (o := o) I (2 * w + o / 3) (o % 3) (by omega) rfl (by interval_cases o <;> simp only [Nat.reduceDiv, Nat.reduceMod, Nat.reducePow, add_zero (2 * w), Nat.div_one, m])
  --> i : ℕ → ℕ;  a : ∀ o < 6, i o < lyRad (16 * lyKind (6 * w + o) + 2)
  --> b : ∀ o < 6, lyCell (6 * w + o) (lyHalfTag (2 * w + o / 3) c / 1048576 ^ (o % 3)) = lyRow (4 * lyKind (6 * w + o) + 2) + i o
  --> d : ∀ o < 6, ∀ s < 4, lyPow (lyCell (6 * w + o) (lyHalfTag (2 * w + o / 3) c / 1048576 ^ (o % 3))) s = lyExpOf (6 * w + o) (lyPart c s) s
  --> ⊢ (long)
  have h (o l) := And.intro (a o l) (b o l ▸ d o l); generalize lyGuess _ _ _ _ = x at *
  --> h : ∀ o < 6, i o < lyRad (16 * lyKind (6 * w + o) + 2) ∧ ∀ s < 4, lyPow (lyRow (4 * lyKind (6 * w + o) + 2) + i o) s = lyExpOf (6 * w + o) (lyPart c s) s
  --> x : ℕ
  --> g : lyKey x / 72057594037927936 = w ∧ lyPart (lyKey x) 0 = lyCell (6 * w + 0) (lyHalfTag (2 * w) c) ∧ lyPart (lyKey x) 1 = lyCell (6 * w + 1) (lyHalfTag (2 * w) c / 1048576) ∧ lyPart (lyKey x) 2 = lyCell (6 * w + 2) (lyHalfTag (2 * w) c / 1099511627776)
  --> ⊢ Near (lyT5_out x (lyRank0 w) (lyCell (6 * w + 3) (lyHalfTag (2 * w + 1) c)) (lyRd (2 * w + 1) 3 0) (lyCell (6 * w + 4) (lyHalfTag (2 * w + 1) c / 1048576)) (lyRd (2 * w + 1) 3 1) (lyCell (6 * w + 5) (lyHalfTag (2 * w + 1) c / 1099511627776))) … (lyEps w * ∏ s ∈ range 4, ∏ v ∈ range (layDim (w / 2) s), …)
  simp only [Nat.forall_lt_succ_right, Nat.reduceDiv, Nat.reduceMod, Nat.reducePow, add_zero (2 * w), Nat.div_one] at b; simp only [b] at g ⊢; clear a b d m
  --> g : lyKey x / 72057594037927936 = w ∧ lyPart (lyKey x) 0 = lyRow (4 * lyKind (6 * w + 0) + 2) + i 0 ∧ lyPart (lyKey x) 1 = lyRow (4 * lyKind (6 * w + 1) + 2) + i 1 ∧ lyPart (lyKey x) 2 = lyRow (4 * lyKind (6 * w + 2) + 2) + i 2
  --> ⊢ Near (lyT5_out x (lyRank0 w) (lyRow (4 * lyKind (6 * w + 3) + 2) + i 3) (lyRd (2 * w + 1) 3 0) (lyRow (4 * lyKind (6 * w + 4) + 2) + i 4) (lyRd (2 * w + 1) 3 1) (lyRow (4 * lyKind (6 * w + 5) + 2) + i 5)) … …
  have ε : 1 / 2 ^ 53 ≤ lyEps0 w := by grw [lyEps0, ← le_max_left]; /-> ⊢ 1 / 2 ^ 53 ≤ 1 / 9007199254740992 -/ norm_num
  have n {u v x E} (e : u = v) (h : Near v x E) : Near u x E := e ▸ h
  refine n ?_ <| (W.right.tri lyT5 x (lyRank0 w) (lyR2_get x <| lyRank <| lyRank0 w + ·) (i := (i <| 3 + ·)) (π := fun q j => cellOf w q (3 + j)) (fun j l => by rw [lyRd, six.2]; /-> j : ℕ;  l : j < 3  ⊢ (fun x => i (3 + x)) j < lyRad (16 * lyKind (6 * w + (3 + j)) + 2) -/ exact (h _ (by omega)).1)
    (ω := fun q : Conf (w / 2) => wgt w q * ∏ j ∈ range 3, power (lyKind (3 * (2 * w) + j)) (i j) (cellOf w q j)) (R := lyEps0 w * ∏ j ∈ range 3, lyE3 (lyRow (4 * lyKind (3 * (2 * w) + j) + 2) + i j))
    (le_mul_prod ε fun _ _ => one_le_e3) (by simp only [eqn% lyStep5, lyR2_get, imp_self, implies_true]) fun b r => sparse lyR2 ?_).mono ?_ ?_
  --> ⊢ lyT5_out x (lyRank0 w) … (lyRd (2 * w + 1) 3 0) … (lyRd (2 * w + 1) 3 1) … = lyT5.out x (lyRank0 w) (lyRw (2 * w + 1) 2 0 (i (3 + 0))) (lyRd (2 * w + 1) 3 0) (lyRw (2 * w + 1) 2 1 (i (3 + 1))) (lyRd (2 * w + 1) 3 1) (lyRw (2 * w + 1) 2 2 (i (3 + 2)))
  · simp only [lyRw, six, Nat.reduceAdd]
  --> b : ℕ → ℕ;  r : Ok (2 * w + 1) 3 b
  --> ⊢ Near (lyStep4 (lyKey x) (lyRank (lyRank0 w + lyJoin (2 * w + 1) 3 b))) (∑ q, (wgt w q * ∏ j ∈ range 3, power (lyKind (3 * (2 * w) + j)) (i j) (cellOf w q j)) * ∏ j ∈ range 3, lyBasic (lyKind (3 * (2 * w + 1) + j)) (b j) (cellOf w q (3 + j))) ((lyEps0 w * ∏ j ∈ range 3, lyE3 (lyRow (4 * lyKind (3 * (2 * w) + j) + 2) + i j)) * ∏ j ∈ range 3, lyE2 (lyKind (3 * (2 * w + 1) + j)) (b j))
  · simp only [eqn% lyStep4, g, mul_right_comm (_ : ℝ) (∏ j ∈ range 3, power (lyKind (3 * (2 * w) + j)) (i j) _)]; rw [mul_right_comm (lyEps0 w)]; simp only [← six.1]
    refine W.left.tri lyT4 _ _ (fun u => lyR0_get (u + 65536 * w) (lyRank (lyRank0 w + lyJoin (2 * w + 1) 3 b))) (i := i) (fun j l => by rw [lyRd, six.1]; exact (h _ (by omega)).1) (le_mul_prod ε fun j l => one_le_e2 (W.right.kap j (mem_range.1 l) (by omega)))
      (fun _ _ _ h => ?_) fun a p => sparse lyR0 ?_
    --> x✝¹ x✝ : ℝ
    --> h : Near (lyLin (lyRw (2 * w) 2 0 (i 0)) fun x => lyR0_get (x + x✝² + 65536 * w) (lyRank (lyRank0 w + lyJoin (2 * w + 1) 3 b))) x✝¹ x✝
    --> ⊢ Near (lyMemo w (lyRank (lyRank0 w + lyJoin (2 * w + 1) 3 b)) (lyRw (2 * w) 2 0 (i 0)) x✝²) x✝¹ x✝
    · simp only [eqn% lyMemo]; exact near_if fun p => sparse lyR1 (by simpa only [eqn% lyFirst, p] using h)
    --> a : ℕ → ℕ;  p : Ok (2 * w) 3 a
    --> ⊢ Near (lyStep3 ((lyJoin (2 * w) 3 a + 65536 * w) / 65536) ((lyJoin (2 * w) 3 a + 65536 * w) % 65536) (lyOrder …)) (∑ q, (wgt w q * …) * ∏ j ∈ range 3, lyBasic (lyKind (3 * (2 * w) + j)) (a j) (cellOf w q j)) ((lyEps0 w * …) * ∏ j ∈ range 3, lyE2 (lyKind (3 * (2 * w) + j)) (a j))
    simpa only [digit (p.lt.trans_le ((fact% W.M lyAllOk) _ W.left.hh).2), (fact% W.M lyRankOk) w W.hw _ r.lt] using W.basics_eq S p r
  --> ⊢ ∑ q, (wgt w q * ∏ j ∈ range 3, power (lyKind (3 * (2 * w) + j)) (i j) (cellOf w q j)) * ∏ j ∈ range 3, power (lyKind (3 * (2 * w + 1) + j)) (i (3 + j)) (cellOf w q (3 + j)) = ∑ q, …
  all_goals clear g
  · refine .trans (by simp only [prod_range_add _ 3 3, six, mul_assoc]) ((W.unfold S h fun y l => ?_).trans ?_)
    --> y : ℕ;  l : y < 3
    --> ⊢ ∏ o ∈ range 6, ∏ s ∈ range 4, lySign y s ^ lyExpOf (6 * w + o) (lyPart c s) s = 1
    · rw [prod_comm, prod_congr rfl fun s l => W.prod_cells S (mem_range.1 l) (fun _ x => lySign y s ^ x) (by simp)]
      --> ⊢ ∏ s ∈ range 4, ∏ v ∈ range (layDim (w / 2) s), lySign y s ^ lyEx (8 * lyPart c s + v) = 1
      simp only [prod_pow_eq_pow_sum, prod4, all4.1 fun s l => (I s l).sum]; simp only [lySign, ← pow_mul, ← pow_add]
      --> ⊢ (-1) ^ ((if y = 0 then 1 else 0 / y) * k 0 + (if y = 0 then 1 else 1 / y) * k 1 + (if y = 0 then 1 else 2 / y) * k 2 + (if y = 0 then 1 else 3 / y) * k 3) = 1
      refine Even.neg_one_pow (Nat.even_iff.2 ?_); /-> ⊢ ((if y = 0 then 1 else 0 / y) * k 0 + (if y = 0 then 1 else 1 / y) * k 1 + (if y = 0 then 1 else 2 / y) * k 2 + (if y = 0 then 1 else 3 / y) * k 3) % 2 = 0 -/ interval_cases y <;> simp <;> omega
    --> ⊢ ∑ q, wgt w q * ∏ o ∈ range 6, ∏ s ∈ range 4, (lySig (lyKind (6 * w + o)) s * cellP w q s o) ^ lyExpOf (6 * w + o) (lyPart c s) s / lyRoot (lyExpOf (6 * w + o) (lyPart c s) s) = …
    congr! 2 with q; rw [prod_comm]; refine prod_congr rfl fun s l => ?_
    --> q : Conf (w / 2);  a✝ : q ∈ univ;  s : ℕ;  l : s ∈ range 4
    --> ⊢ ∏ x ∈ range 6, (lySig (lyKind (6 * w + x)) s * cellP w q s x) ^ lyExpOf (6 * w + x) (lyPart c s) s / lyRoot (lyExpOf (6 * w + x) (lyPart c s) s) = monom w s (lyPart c s) q
    rw [mem_range] at l; rw [W.prod_cells S l (fun o x => (lySig (lyKind (6 * w + o)) s * cellP w q s o) ^ x / lyRoot x) (by simp [lyRoot])]
    --> l : s < 4
    --> ⊢ ∏ v ∈ range (layDim (w / 2) s), (lySig (lyKind (6 * w + lyCellOf w s v)) s * cellP w q s (lyCellOf w s v)) ^ lyEx (8 * lyPart c s + v) / lyRoot (lyEx (8 * lyPart c s + v)) = monom w s (lyPart c s) q
    refine prod_congr rfl fun v p => ?_
    --> v : ℕ;  p : v ∈ range (layDim (w / 2) s)
    --> ⊢ … = ∏ x ∈ range (lyEx (8 * lyPart c s + v)), (fun v x => lySig (lyKindOf w s v) s * pc q s v / √↑x) v (x + 1)
    rw [prod_div_distrib, ← Real.sqrt_prod _ fun _ _ => Nat.cast_nonneg _, ← Nat.cast_prod, W.pc_eq q l (mem_range.1 p), prod_range_add_one_eq_factorial]; /-> ⊢ … = (∏ x ∈ range (lyEx (8 * lyPart c s + v)), lySig (lyKindOf w s v) s * cellP w q s (lyCellOf w s v)) / √↑(lyEx (8 * lyPart c s + v)).factorial -/ simp [lyRoot, lyKindOf]
  --> ⊢ (lyEps0 w * ∏ j ∈ range 3, lyE3 (lyRow (4 * lyKind (3 * (2 * w) + j) + 2) + i j)) * ∏ j ∈ range 3, lyE3 (lyRow (4 * lyKind (3 * (2 * w + 1) + j) + 2) + i (3 + j)) ≤ lyEps w * ∏ s ∈ range 4, ∏ v ∈ range (layDim (w / 2) s), ↑(lyRise (lyKindOf w s v) s (lyEx (8 * lyPart c s + v))) / 16
  · trans lyEps0 w * ∏ o ∈ range 6, lyE3 (lyRow (4 * lyKind (6 * w + o) + 2) + i o)
    --> ⊢ … ≤ lyEps0 w * ∏ o ∈ range 6, lyE3 (lyRow (4 * lyKind (6 * w + o) + 2) + i o)
    · simp only [prod_range_add _ 3 3, six, mul_assoc, le_rfl]
    --> ⊢ lyEps0 w * ∏ o ∈ range 6, lyE3 (lyRow (4 * lyKind (6 * w + o) + 2) + i o) ≤ …
    rw [lyEps, mul_assoc]; gcongr _ * ?_
    --> ⊢ … ≤ (∏ o ∈ range 6, lyBound (lyKind (6 * w + o))) * …
    refine (prod_le_prod (fun _ _ => zero_le_one.trans one_le_e3) fun o l => (fact% W.M lyBoundOk) _ (W.kind (mem_range.1 l)).hk _ (h o (mem_range.1 l)).1).trans_eq ?_
    --> ⊢ ∏ i_1 ∈ range 6, lyBound (lyKind (6 * w + i_1)) * ∏ s ∈ range 4, ↑(lyRise (lyKind (6 * w + i_1)) s (lyPow (lyRow (4 * lyKind (6 * w + i_1) + 2) + i i_1) s)) / 16 = …
    rw [prod_mul_distrib, prod_comm]; congr 1; refine prod_congr rfl fun s l => ?_
    --> s : ℕ;  l : s ∈ range 4
    --> ⊢ ∏ x ∈ range 6, ↑(lyRise (lyKind (6 * w + x)) s (lyPow (lyRow (4 * lyKind (6 * w + x) + 2) + i x) s)) / 16 = …
    rw [mem_range] at l
    --> l : s < 4
    exact (prod_congr rfl fun o p => by rw [(h o (mem_range.1 p)).2 s l]).trans (W.prod_cells S l (fun o x => lyRise (lyKind (6 * w + o)) s x / 16) (by simp [lyRise]))

end Weight

end Cb.Lay
end
end

section -- Lay.Herm
/-! The Hermite polynomials of one sector. -/

set_option maxHeartbeats 200000
noncomputable section
namespace Cb.Lay
open Finset Numerics Cb.Fock

variable {e a s u n k l i j c v p : ℕ}

structure Cap (n k : ℕ) : Prop where
  F : _root_.Lay.Index.facts
  hn : n < 7
  hk : k ≤ lyCap n

def Col (n k c : ℕ) := Item n (lyDg c) c ∧ lyDg c ≤ k ∧ lyDg c % 2 = k % 2

namespace Item
variable (I : Item n k i)
include I

theorem cap : Cap n k := ⟨I.F, I.hn, I.hk⟩

theorem col (h : k ≤ l ∧ k % 2 = l % 2 := by omega) : Col n l i := by rw [Col, I.dg]; /-> ⊢ Item n k i ∧ k ≤ l ∧ k % 2 = l % 2 -/ exact ⟨I, h⟩

theorem width : lyWidth i = lyLong n k := by rw [eqn% lyWidth, I.dm, I.dg]

theorem down (l : v < n) (p : 0 < lyEx (8 * i + v)) : Item n (k - 1) (lyDown (8 * i + v)) ∧ ∀ w < n, lyEx (8 * lyDown (8 * i + v) + w) + (if w = v then 1 else 0) = lyEx (8 * i + w) := by
  have a (w) : (if w = v then 1 else 0) ≤ lyEx (8 * i + w) := by split <;> subst_vars <;> omega
  rw [(I.up_down l).2]
  --> ⊢ Item n (k - 1) (lyMake n fun w => lyEx (8 * i + w) - if w = v then 1 else 0) ∧ ∀ w < n, (lyEx ((8 * lyMake n fun w => lyEx (8 * i + w) - if w = v then 1 else 0) + w) + if w = v then 1 else 0) = lyEx (8 * i + w)
  exact (make_spec I.F I.hn (by grw [← I.hk]; omega) (by simp [sum_tsub_distrib, a, I.sum, l])).imp_right fun h w q => by rw [h w q, Nat.sub_add_cancel (a w)]

theorem up_down_eq (l : v < n) (p : 0 < lyEx (8 * i + v)) : lyUp (8 * lyDown (8 * i + v) + v) = i := ((I.down l p).1.up_down l).1.trans (I.make (I.down l p).2)

theorem up (l : v < n) (p : k < lyCap n) : Item n (k + 1) (lyUp (8 * i + v)) ∧ lyEx (8 * lyUp (8 * i + v) + v) = lyEx (8 * i + v) + 1 ∧ lyDown (8 * lyUp (8 * i + v) + v) = i := by
  obtain ⟨c, d⟩ := I.ok.2.2.2.2.2.resolve_left p.ne v l
  --> c : lyIn n (k + 1) (lyUp (8 * i + v))
  --> d : ∀ w < n, lyEx (8 * lyUp (8 * i + v) + w) = lyEx (8 * i + w) + if w = v then 1 else 0
  have J : Item _ _ _ := ⟨I.F, I.hn, p, c⟩
  --> J : Item n k.succ (lyUp (8 * i + v))
  exact ⟨J, by simp [d, l], (J.up_down l).2.trans (I.make (by simp +contextual [d]))⟩

theorem rise (l : v < n) (p : 0 < lyEx (8 * i + v)) (g) : rise n i g = g v (lyEx (8 * i + v)) * rise n (lyDown (8 * i + v)) g := by
  rw [← prod_ite_eq_of_mem' _ _ (fun v => g v (lyEx (8 * i + v))) (mem_range.2 l), Lay.rise, Lay.rise, ← prod_mul_distrib]
  --> ⊢ ∏ v ∈ range n, ∏ x ∈ range (lyEx (8 * i + v)), g v (x + 1) = ∏ x ∈ range n, (if x = v then g x (lyEx (8 * i + x)) else 1) * ∏ x_1 ∈ range (lyEx (8 * lyDown (8 * i + v) + x)), g x (x_1 + 1)
  refine prod_congr rfl fun w q => ?_
  --> w : ℕ;  q : w ∈ range n
  --> ⊢ ∏ x ∈ range (lyEx (8 * i + w)), g w (x + 1) = (if w = v then g w (lyEx (8 * i + w)) else 1) * ∏ x ∈ range (lyEx (8 * lyDown (8 * i + v) + w)), g w (x + 1)
  rw [← (I.down l p).2 w (mem_range.1 q)]; /-> ⊢ ∏ x ∈ range (lyEx (8 * lyDown (8 * i + v) + w) + if w = v then 1 else 0), g w (x + 1) = (if w = v then g w (lyEx (8 * lyDown (8 * i + v) + w) + if w = v then 1 else 0) else 1) * … -/ split <;> simp [prod_range_succ_comm]

theorem zero (h : k = 0 := by rfl) : lyLong n k = 1 ∧ i = lyAt (32 * n) ∧ ∀ v < n, lyEx (8 * i + v) = 0 := by
  subst h; obtain ⟨-, a, b⟩ := I.F.1 n I.hn; replace b := (b 0 (by omega)).1; have c := I.mem
  --> I : Item n 0 i;  a : lySize (32 * n + 0) = 1
  --> b : lyAt (32 * n + (0 + 2)) = lyAt (32 * n + 0) + lySize (32 * n + 0);  c : lyIn n 0 i
  --> ⊢ lyLong n 0 = 1 ∧ i = lyAt (32 * n) ∧ ∀ v < n, lyEx (8 * i + v) = 0
  simp only [lyLong, lyIn, add_zero, Nat.zero_mod] at *; /-> a : lySize (32 * n) = 1;  b : lyAt (32 * n + (0 + 2)) = lyAt (32 * n) + lySize (32 * n);  c : lyAt (32 * n) ≤ i ∧ i < lyAt (32 * n) + lySize (32 * n)  ⊢ lyAt (32 * n + (0 + 2)) - lyAt (32 * n) = 1 ∧ i = lyAt (32 * n) ∧ ∀ v < n, lyEx (8 * i + v) = 0 -/ exact ⟨by omega, by omega, fun v l => Nat.le_zero.1 (I.ex_le l)⟩
end Item

namespace Cap
variable (C : Cap n k)
include C

theorem mono (l) (h : l ≤ k := by omega) : Cap n l := ⟨C.F, C.hn, h.trans C.hk⟩

theorem col_iff : lyAt (32 * n + k % 2) ≤ lyAt (32 * n + (k + 2)) ∧ (Col n k c ↔ lyAt (32 * n + k % 2) ≤ c ∧ c < lyAt (32 * n + (k + 2))) := by
  induction k using Nat.strong_induction_on with | _ k h => ?_
  --> h : ∀ m < k, Cap n m → lyAt (32 * n + m % 2) ≤ lyAt (32 * n + (m + 2)) ∧ (Col n m c ↔ lyAt (32 * n + m % 2) ≤ c ∧ c < lyAt (32 * n + (m + 2)))
  have a := ((C.F.1 n C.hn).2.2 k (Nat.lt_succ_of_le C.hk)).1
  --> a : lyAt (32 * n + (k + 2)) = lyAt (32 * n + k) + lySize (32 * n + k)
  have b : Col n k c ↔ lyIn n k c ∨ 2 ≤ k ∧ Col n (k - 2) c := ⟨fun ⟨I, _⟩ => if h : lyDg c = k then .inl (h ▸ I.mem) else .inr ⟨by omega, I.col⟩,
    (·.elim (Item.col ⟨C.F, C.hn, C.hk, ·⟩) fun ⟨_, I, _⟩ => I.col)⟩
  rw [b, lyIn]; clear b; obtain l | l := lt_or_ge k 2
  --> l : k < 2
  --> ⊢ … ∧ (lyAt (32 * n + k) ≤ c ∧ c < lyAt (32 * n + k) + lySize (32 * n + k) ∨ 2 ≤ k ∧ Col n (k - 2) c ↔ …)
  · simp only [Nat.mod_eq_of_lt l, l.not_ge, false_and, or_false]; /-> ⊢ lyAt (32 * n + k) ≤ lyAt (32 * n + (k + 2)) ∧ (… ↔ lyAt (32 * n + k) ≤ c ∧ c < lyAt (32 * n + (k + 2))) -/ omega
  --> l : 2 ≤ k
  --> ⊢ … ∧ (lyAt (32 * n + k) ≤ c ∧ c < lyAt (32 * n + k) + lySize (32 * n + k) ∨ 2 ≤ k ∧ Col n (k - 2) c ↔ …)
  · obtain ⟨p, q⟩ := h (k - 2) (by omega) (C.mono _)
    --> p : lyAt (32 * n + (k - 2) % 2) ≤ lyAt (32 * n + (k - 2 + 2))
    --> q : Col n (k - 2) c ↔ lyAt (32 * n + (k - 2) % 2) ≤ c ∧ c < lyAt (32 * n + (k - 2 + 2))
    rw [Nat.sub_add_cancel l, ← Nat.mod_eq_sub_mod l] at p q; rw [q]; /-> p : lyAt (32 * n + k % 2) ≤ lyAt (32 * n + k);  q : Col n (k - 2) c ↔ lyAt (32 * n + k % 2) ≤ c ∧ c < lyAt (32 * n + k)  ⊢ … ∧ (… ∨ 2 ≤ k ∧ lyAt (32 * n + k % 2) ≤ c ∧ c < lyAt (32 * n + k) ↔ …) -/ omega

theorem column (h : Col n k c) : lyColumn c < lyLong n k ∧ lyAt (32 * n + k % 2) + lyColumn c = c := by
  have := C.col_iff.2.1 h; rw [lyColumn, lyLong, h.1.dm, h.2.2]; /-> this : lyAt (32 * n + k % 2) ≤ c ∧ c < lyAt (32 * n + (k + 2))  ⊢ c - lyAt (32 * n + k % 2) < lyAt (32 * n + (k + 2)) - lyAt (32 * n + k % 2) ∧ lyAt (32 * n + k % 2) + (c - lyAt (32 * n + k % 2)) = c -/ omega

theorem col (h : j < lyLong n k) : Col n k (lyAt (32 * n + k % 2) + j) ∧ lyColumn (lyAt (32 * n + k % 2) + j) = j :=
  (and_iff_left_of_imp fun a => add_left_cancel (C.column a).2).2 (C.col_iff.2.2 (by rw [lyLong] at h; /-> h : j < lyAt (32 * n + (k + 2)) - lyAt (32 * n + k % 2)  ⊢ lyAt (32 * n + k % 2) ≤ lyAt (32 * n + k % 2) + j ∧ lyAt (32 * n + k % 2) + j < lyAt (32 * n + (k + 2)) -/ omega))

theorem long_le (h : l ≤ k ∧ l % 2 = k % 2) : lyLong n l ≤ lyLong n k := le_of_forall_lt fun _ p =>
  have ⟨⟨I, _⟩, b⟩ := (C.mono l).col p; b ▸ (C.column I.col).1
end Cap

def below (x : ℕ) := if 0 < lyEx x then lyColumn (lyDown x) else 0

theorem Cap.shift (C : Cap n (k + 1)) (l : v < n) (p W : ℕ → ℝ) : p v * ∑ j ∈ range (lyLong n k), W j * rise n (lyAt (32 * n + k % 2) + j) (p · / √·)
    = ∑ j ∈ range (lyLong n (k + 1)), letI c := lyAt (32 * n + (k + 1) % 2) + j; √(lyEx (8 * c + v)) * (W (below (8 * c + v)) * rise n c (p · / √·)) := by
  have D := C.mono k
  --> D : Cap n k
  let f (j) := lyUp (8 * (lyAt (32 * n + k % 2) + j) + v)
  have a {j} (h : j ∈ range (lyLong n k)) := D.col (mem_range.1 h)
  --> a : ∀ {j : ℕ}, j ∈ range (lyLong n k) → Col n k (lyAt (32 * n + k % 2) + j) ∧ lyColumn (lyAt (32 * n + k % 2) + j) = j
  have b {j} (h) := (@a j h).1.1.up l ((a h).1.2.1.trans_lt C.hk)
  --> b : ∀ {j : ℕ}, j ∈ range (lyLong n k) → Item n (lyDg (lyAt (32 * n + k % 2) + j) + 1) (lyUp (8 * (lyAt (32 * n + k % 2) + j) + v)) ∧ lyEx (8 * lyUp (8 * (lyAt (32 * n + k % 2) + j) + v) + v) = lyEx (8 * (lyAt (32 * n + k % 2) + j) + v) + 1 ∧ lyDown (8 * lyUp (8 * (lyAt (32 * n + k % 2) + j) + v) + v) = lyAt (32 * n + k % 2) + j
  have c {j} (h) := C.column ((@b j h).1.col (by have := (a h).1.2; /-> j : ℕ;  h : j ∈ range (lyLong n k);  this : lyDg (lyAt (32 * n + k % 2) + j) ≤ k ∧ lyDg (lyAt (32 * n + k % 2) + j) % 2 = k % 2  ⊢ lyDg (lyAt (32 * n + k % 2) + j) + 1 ≤ k + 1 ∧ (lyDg (lyAt (32 * n + k % 2) + j) + 1) % 2 = (k + 1) % 2 -/ omega))
  --> c : ∀ {j : ℕ}, j ∈ range (lyLong n k) → lyColumn (lyUp (8 * (lyAt (32 * n + k % 2) + j) + v)) < lyLong n (k + 1) ∧ lyAt (32 * n + (k + 1) % 2) + lyColumn (lyUp (8 * (lyAt (32 * n + k % 2) + j) + v)) = lyUp (8 * (lyAt (32 * n + k % 2) + j) + v)
  rw [mul_sum]; refine sum_of_injOn (lyColumn <| f ·) (fun i p j q e => ?_) (fun j h => mem_range.2 (c h).1) (fun j h q => ?_) fun j h => ?_
  --> i : ℕ;  p : i ∈ ↑(range (lyLong n k));  j : ℕ;  q : j ∈ ↑(range (lyLong n k))
  --> e : (fun x => lyColumn (f x)) i = (fun x => lyColumn (f x)) j  ⊢ i = j
  · simpa [f, c p, c q, b p, b q] using congr(lyDown (8 * (lyAt (32 * n + (k + 1) % 2) + $e) + v))
  --> j : ℕ;  h : j ∈ range (lyLong n (k + 1));  q : j ∉ (fun x => lyColumn (f x)) '' ↑(range (lyLong n k))
  --> ⊢ √↑(lyEx (8 * (lyAt (32 * n + (k + 1) % 2) + j) + v)) * (W (below (8 * (lyAt (32 * n + (k + 1) % 2) + j) + v)) * rise n (lyAt (32 * n + (k + 1) % 2) + j) fun x1 x2 => p x1 / √↑x2) = 0
  · obtain ⟨⟨I, _⟩, e⟩ := C.col (mem_range.1 h)
    --> e : lyColumn (lyAt (32 * n + (k + 1) % 2) + j) = j
    --> I : Item n (lyDg (lyAt (32 * n + (k + 1) % 2) + j)) (lyAt (32 * n + (k + 1) % 2) + j)
    --> right✝ : lyDg (lyAt (32 * n + (k + 1) % 2) + j) ≤ k + 1 ∧ lyDg (lyAt (32 * n + (k + 1) % 2) + j) % 2 = (k + 1) % 2
    generalize _ + j = x at *; obtain z | z := (lyEx (8 * x + v)).eq_zero_or_pos; /-> x : ℕ;  e : lyColumn x = j;  I : Item n (lyDg x) x;  right✝ : lyDg x ≤ k + 1 ∧ lyDg x % 2 = (k + 1) % 2;  z : lyEx (8 * x + v) = 0  ⊢ √↑(lyEx (8 * x + v)) * (W (below (8 * x + v)) * rise n x fun x1 x2 => p x1 / √↑x2) = 0 -/ simp [z]
    --> x : ℕ;  e : lyColumn x = j;  I : Item n (lyDg x) x
    --> right✝ : lyDg x ≤ k + 1 ∧ lyDg x % 2 = (k + 1) % 2;  z : lyEx (8 * x + v) > 0
    --> ⊢ √↑(lyEx (8 * x + v)) * (W (below (8 * x + v)) * rise n x fun x1 x2 => p x1 / √↑x2) = 0
    have := I.ex_le l; have d := D.column (I.down l z).1.col
    --> this : lyEx (8 * x + v) ≤ lyDg x
    --> d : lyColumn (lyDown (8 * x + v)) < lyLong n k ∧ lyAt (32 * n + k % 2) + lyColumn (lyDown (8 * x + v)) = lyDown (8 * x + v)
    cases q ⟨_, mem_range.2 d.1, by simp only [f, d, I.up_down_eq l z, e]⟩
  --> j : ℕ;  h : j ∈ range (lyLong n k)
  --> ⊢ p v * (W j * …) = √↑(lyEx (8 * (lyAt (32 * n + (k + 1) % 2) + lyColumn (f j)) + v)) * (W (below (8 * (lyAt (32 * n + (k + 1) % 2) + lyColumn (f j)) + v)) * rise n (lyAt (32 * n + (k + 1) % 2) + lyColumn (f j)) fun x1 x2 => p x1 / √↑x2)
  · simp only [f, c h, (b h).1.rise l (by simp [b h]), below, b h, a h, Nat.succ_pos, if_true]; /-> ⊢ … = √↑(lyEx (8 * (lyAt (32 * n + k % 2) + j) + v) + 1) * (W j * (p v / √↑(lyEx (8 * (lyAt (32 * n + k % 2) + j) + v) + 1) * rise n (lyAt (32 * n + k % 2) + j) fun x1 x2 => p x1 / √↑x2)) -/ field_simp

structure Arr (e a : ℕ) : Prop extends Sect e where
  sec : layE a = e
  C : _root_.Lay.Cell.facts
  M : _root_.Lay.Mom.facts
  A : _root_.Lay.Mat.facts
  T : _root_.Lay.Top.facts

theorem Arr.size (A : Arr e a) : a < layJobs ∧ a < 64 ∧ layD a % 2 = 0 ∧ 4 ≤ layD a ∧ layD a ≤ layTop e ∧ layTop e ≤ 20 := by
  have l : a < layJobs := by have := A.he; rw [← A.sec, layE] at this; rw [layJobs]; /-> this : a / 4 < fokCount  ⊢ a < 4 * fokCount -/ omega
  have := A.A.1.1; have := A.sec ▸ A.A.1.2 a l; have := A.dim four_pos; /-> this✝¹ : layJobs ≤ 64;  this✝ : layD a % 2 = 0 ∧ 4 ≤ layD a ∧ layD a ≤ layTop e;  this : layDim e 0 < 7 ∧ layTop e ≤ lyCap (layDim e 0) ∧ layTop e ≤ 20 -/ omega

theorem Arr.base (A : Arr e a) : lyUw a / 2 = e ∧ lyUw a % 2 = layH a ∧ lyUd a = layD a := by
  simp only [lyUw, lyUd, Nat.mod_eq_of_lt A.size.2.1, A.sec, A.size, layH, if_true, and_true]; /-> ⊢ (2 * e + (a + 1) / 2 % 2) / 2 = e ∧ (2 * e + (a + 1) / 2 % 2) % 2 = (a + 1) / 2 % 2 -/ omega

theorem Arr.weight (A : Arr e a) : Weight (lyUw a) := ⟨A.C, A.M, by have := A.base; have := A.he; /-> this✝ : lyUw a / 2 = e ∧ lyUw a % 2 = layH a ∧ lyUd a = layD a;  this : e < fokCount  ⊢ lyUw a < 2 * fokCount -/ omega⟩

theorem Arr.unit (A : Arr e a) (s) : (a + 64 * s) % 64 = a ∧ (a + 64 * s) / 64 = s ∧ (a + 64 * s) % 4 = a % 4
    ∧ lyUn (a + 64 * s) = layDim e (s % 4) ∧ lyUd (a + 64 * s) = layD a ∧ lyUw (a + 64 * s) = lyUw a := by
  simp only [lyUn, lyUd, lyUw, digit A.size.2.1, Nat.mod_eq_of_lt A.size.2.1, A.size, A.sec, if_true, and_true, true_and]; /-> ⊢ (a + 64 * s) % 4 = a % 4 -/ omega

structure Un (e a s u n : ℕ) : Prop extends Arr e a where
  hs : s < 4
  hu : a + 64 * s = u
  hn : layDim e s = n

def emb (e s i : ℕ) : Mono e := fun x => if laySec e x = s then lyEx (8 * i + layPos e x) else 0

def hpoly (a s i : ℕ) (q : Conf e) := rise (layDim e s) i (fun v x => x / lyRatio (a + 64 * s) v x) * tay (matA e a · ·) (vecY e a q) (emb e s i)

def coA (u i v : ℕ) := lyCo u (lyPiv i) 1 v (lyEx (8 * lyDad i + v))

def hcoef (u n : ℕ) : ℕ → ℕ → ℕ → ℝ
  | 0, _, _ => 1
  | k + 1, i, j => lyField u i 0 4 / 32 * ∑ v ∈ range n, letI x := 8 * (lyAt (32 * n + (k + 1) % 2) + j) + v
    lyCo u (lyPiv i) 0 v (lyEx x) * hcoef u n k (lyDad i) (below x) + if j < lyField u i 1 v then coA u i v * hcoef u n (k - 1) (lyDown (8 * lyDad i + v)) j else 0

theorem ratio_pos (u v x) : 0 < lyRatio u v x := by rw [lyRatio]; /-> ⊢ 0 < 128 / ↑(lyBoost u v x + 1) -/ positivity

theorem coA_zero (h : lyEx (8 * lyDad i + v) = 0) : coA u i v = 0 := by simp [coA, lyCo, h]

theorem sh_self (m n : Mono e) (f) : sh m f (m + n) = f n := by simp [sh]

theorem Sect.one (S : Sect e) (I : Item (layDim e s) 0 i) (q : Conf e) : hpoly a s i q = 1 ∧ monom (lyUw a) s i q = 1 := by
  have a : emb e s i = 0 := funext fun x => ite_eq_right_iff.2 fun h => I.zero.2.2 _ (h ▸ (S.var x).2.1)
  --> ⊢ hpoly a✝ s i q = 1 ∧ monom (lyUw a✝) s i q = 1
  have b (g) : rise (layDim e s) i g = 1 := prod_eq_one (by simp +contextual [I.zero.2.2])
  simp [hpoly, monom, a, b, (isTay_tay ..).1]

theorem Sect.tay_emb (S : Sect e) (q) {m : Mono e} (h : deg m ≤ layTop e) :
    tay (matA e a · ·) (vecY e a q) m = ∏ s ∈ range 4, tay (matA e a · ·) (vecY e a q) (emb e s (lyPart (enc m) s)) := by
  let r (s) (m : Mono e) : Mono e := fun x => if laySec e x = s then m x else 0
  have T := isTay_tay (matA e a · ·) (vecY e a q)
  --> T : IsTay (fun x1 x2 => matA e a x1 x2) (vecY e a q) (tay (fun x1 x2 => matA e a x1 x2) (vecY e a q))
  refine (congrFun (IsTay.eq (f := fun m => ∏ s ∈ range 4, tay (matA e a · ·) (vecY e a q) (r s m)) ?_) m).trans
    (by congr! 2; funext x; /-> a✝ : x✝ ∈ range 4;  x : Fin (layN e)  ⊢ r x✝ m x = emb e x✝ (lyPart (enc m) x✝) x -/ exact ite_congr rfl (by rintro rfl; exact (S.exp_enc h x).symm) fun _ => rfl)
  --> ⊢ IsTay (fun x1 x2 => matA e a x1 x2) (vecY e a q) fun m => ∏ s ∈ range 4, tay (fun x1 x2 => matA e a x1 x2) (vecY e a q) (r s m)
  generalize tay (matA e a · ·) _ = f at *
  --> f : (Fin (layN e) → ℕ) → ℝ;  T : IsTay (fun x1 x2 => matA e a x1 x2) (vecY e a q) f
  --> ⊢ IsTay (fun x1 x2 => matA e a x1 x2) (vecY e a q) fun m => ∏ s ∈ range 4, f (r s m)
  refine ⟨prod_eq_one fun _ _ => by simpa [r] using! T.1, fun x m => ?_⟩
  --> h : deg m✝ ≤ layTop e;  x : Fin (layN e);  m : Fin (layN e) → ℕ
  --> ⊢ ↑(m x) * (fun m => ∏ s ∈ range 4, f (r s m)) m = vecY e a q x * sh (unit x) (fun m => ∏ s ∈ range 4, f (r s m)) m + ∑ j, ((fun x1 x2 => matA e a x1 x2) x j + (fun x1 x2 => matA e a x1 x2) j x) / 2 * sh (unit x + unit j) (fun m => ∏ s ∈ range 4, f (r s m)) m
  have l := mem_range.2 (S.var x).1
  --> l : laySec e ↑x ∈ range 4
  have k (u : Mono e) (p : ∀ y : Fin _, laySec e y ≠ laySec e x → u y = 0) :
      sh u (fun m => ∏ s ∈ range 4, f (r s m)) m = sh u f (r (laySec e x) m) * ∏ s ∈ (range 4).erase (laySec e x), f (r s m) := by
    rw [sh, sh, ite_mul, zero_mul, ← mul_prod_erase _ _ l]; clear * - p
    --> ⊢ (if u ≤ m then f (r (laySec e ↑x) (m - u)) * ∏ x ∈ (range 4).erase (laySec e ↑x), f (r x (m - u)) else 0) = if u ≤ r (laySec e ↑x) m then f (r (laySec e ↑x) m - u) * … else 0
    classical refine if_congr (forall_congr' fun y => ?_) (congrArg₂ _ (congrArg f (funext fun y => ?_)) (prod_congr rfl fun s l => congrArg f (funext fun y => ?_))) rfl
    --> y : Fin (layN e)  ⊢ u y ≤ m y ↔ u y ≤ r (laySec e ↑x) m y
    all_goals simp only [r, Pi.sub_apply]; specialize p y; grind only [mem_erase]
  rw [k _ (by clear * -; grind only [Pi.single_apply]), sum_congr (s₁ := univ) rfl (g := fun j => (matA e a x j + matA e a j x) / 2 * sh (unit x + unit j) f (r (laySec e x) m)
    * ∏ s ∈ (range 4).erase (laySec e x), f (r s m)) fun j _ => ?_, ← sum_mul, ← mul_assoc, ← add_mul, ← T.2, mul_assoc, mul_prod_erase _ (f <| r · m) l]; /-> ⊢ ↑(m x) * (fun m => ∏ s ∈ range 4, f (r s m)) m = ↑(r (laySec e ↑x) m x) * ∏ x ∈ range 4, f (r x m) -/ simp [r]
  --> j : Fin (layN e);  x✝ : j ∈ univ
  --> ⊢ … = (matA e a x j + matA e a j x) / 2 * sh (unit x + unit j) f (r (laySec e ↑x) m) * ∏ s ∈ (range 4).erase (laySec e ↑x), f (r s m)
  by_cases p : laySec e j = laySec e x
  --> p : laySec e ↑j = laySec e ↑x
  · rw [k _ (by clear * - p; grind only [Pi.single_apply, Pi.add_apply]), mul_assoc]
  --> p : ¬laySec e ↑j = laySec e ↑x
  · simp [matA, p, Ne.symm p]

namespace Un
variable (U : Un e a s u n)
include U

theorem eq : u % 64 = a ∧ u / 64 = s ∧ u % 4 = a % 4 ∧ lyUn u = n ∧ lyUd u = layD a ∧ lyUw u = lyUw a := by
  simpa only [U.hu, Nat.mod_eq_of_lt U.hs, U.hn] using U.unit s

theorem small : u < 256 ∧ n < 7 ∧ layD a ≤ 20 ∧ layD a ≤ lyCap n := by have := U.size; have := U.dim U.hs; obtain ⟨-, _, _, rfl⟩ := U; /-> this✝ : a < layJobs ∧ a < 64 ∧ layD a % 2 = 0 ∧ 4 ≤ layD a ∧ layD a ≤ layTop e ∧ layTop e ≤ 20;  this : layDim e s < 7 ∧ layTop e ≤ lyCap (layDim e s) ∧ layTop e ≤ 20;  hs✝ : s < 4;  hu✝ : a + 64 * s = u  ⊢ u < 256 ∧ layDim e s < 7 ∧ layD a ≤ 20 ∧ layD a ≤ lyCap (layDim e s) -/ omega

theorem cap (k) (h : k ≤ layD a := by omega) : Cap n k := ⟨U.F, U.small.2.1, h.trans U.small.2.2.2⟩

theorem piv (I : Item n (k + 1) i) : lyPiv i < n ∧ 0 < lyEx (8 * i + lyPiv i) := I.dm ▸ (U.A.2.1 i I.lt).resolve_left (by simp [I.dg])

theorem dad (I : Item n (k + 1) i) : Item n k (lyDad i) := (I.down (U.piv I).1 (U.piv I).2).1

theorem emb_down (I : Item n k i) {x : Fin (layN e)} (h : laySec e x = s) (p : 0 < lyEx (8 * i + layPos e x)) : emb e s i = unit x + emb e s (lyDown (8 * i + layPos e x)) := by
  obtain rfl := U.hn; ext y; have := (I.down (h ▸ (U.var x).2.1) p).2 (layPos e y); have a := U.var x; have b := U.var y
  --> U : Un e a✝ s u (layDim e s);  I : Item (layDim e s) k i;  y : Fin (layN e)
  --> this : layPos e ↑y < layDim e s → (lyEx (8 * lyDown (8 * i + layPos e ↑x) + layPos e ↑y) + if layPos e ↑y = layPos e ↑x then 1 else 0) = lyEx (8 * i + layPos e ↑y)
  --> a : laySec e ↑x < 4 ∧ layPos e ↑x < layDim e (laySec e ↑x) ∧ layOff e (laySec e ↑x) + layPos e ↑x = ↑x
  --> b : laySec e ↑y < 4 ∧ layPos e ↑y < layDim e (laySec e ↑y) ∧ layOff e (laySec e ↑y) + layPos e ↑y = ↑y
  --> ⊢ emb e s i y = (unit x + emb e s (lyDown (8 * i + layPos e ↑x))) y
  simp only [emb, Pi.add_apply, Pi.single_apply, Fin.ext_iff]; clear U I; /-> ⊢ (if laySec e ↑y = s then lyEx (8 * i + layPos e ↑y) else 0) = (if ↑y = ↑x then 1 else 0) + if laySec e ↑y = s then lyEx (8 * lyDown (8 * i + layPos e ↑x) + layPos e ↑y) else 0 -/ grind only

theorem hpoly_rec (I : Item n (k + 1) i) (q : Conf e) : hpoly a s i q = lyField u i 0 4 / 32 * ∑ v ∈ range n,
    (lyYs u (lyPiv i) v * (lySig (lyKindOf (lyUw a) s v) s * pc q s v * hpoly a s (lyDad i) q) + coA u i v * hpoly a s (lyDown (8 * lyDad i + v)) q) := by
  obtain rfl := U.hn; obtain ⟨l, p⟩ := U.piv I; obtain ⟨x, o⟩ := U.off U.hs l
  --> U : Un e a s u (layDim e s);  I : Item (layDim e s) (k + 1) i;  l : lyPiv i < layDim e s
  --> p : 0 < lyEx (8 * i + lyPiv i);  x : layOff e s + lyPiv i < layN e
  --> o : laySec e (layOff e s + lyPiv i) = s ∧ layPos e (layOff e s + lyPiv i) = lyPiv i
  --> ⊢ hpoly a s i q = ↑(lyField u i 0 4) / 32 * ∑ v ∈ range (layDim e s), …
  have d := U.emb_down I (x := ⟨_, x⟩) o.1; have T := (isTay_tay (matA e a · ·) (vecY e a q)).2 ⟨_, x⟩ (emb e s i); have J := U.dad I
  --> d : 0 < lyEx (8 * i + layPos e ↑⟨layOff e s + lyPiv i, x⟩) → emb e s i = unit ⟨layOff e s + lyPiv i, x⟩ + emb e s (lyDown (8 * i + layPos e ↑⟨layOff e s + lyPiv i, x⟩))
  --> J : Item (layDim e s) k (lyDad i)
  simp only [hpoly, I.rise l p, U.hu, coA]; simp only [o, p, true_implies] at d
  --> d : emb e s i = unit ⟨layOff e s + lyPiv i, x⟩ + emb e s (lyDown (8 * i + lyPiv i))  ⊢ (long)
  generalize tay (matA e a · ·) _ = f at *; rw [← lyDad] at *; generalize lyDad i = j at *
  --> f : (Fin (layN e) → ℕ) → ℝ
  --> T : ↑(emb e s i ⟨layOff e s + lyPiv i, x⟩) * f (emb e s i) = vecY e a q ⟨layOff e s + lyPiv i, x⟩ * sh (unit ⟨layOff e s + lyPiv i, x⟩) f (emb e s i) + ∑ j, ((fun x1 x2 => matA e a x1 x2) ⟨layOff e s + lyPiv i, x⟩ j + (fun x1 x2 => matA e a x1 x2) j ⟨layOff e s + lyPiv i, x⟩) / 2 * sh (unit ⟨layOff e s + lyPiv i, x⟩ + unit j) f (emb e s i)
  --> j : ℕ;  J : Item (layDim e s) k j;  d : emb e s i = unit ⟨layOff e s + lyPiv i, x⟩ + emb e s j
  --> ⊢ (long)
  have b (y : Fin (layN e)) : (matA e a ⟨_, x⟩ y + matA e a y ⟨_, x⟩) / 2 * sh (unit y) f (emb e s j) = (fun t v => if t = s then
      (layA1 e (a % 4) s (lyPiv i) v + layA1 e (a % 4) s v (lyPiv i)) / 2 * (if 0 < lyEx (8 * j + v) then f (emb e s (lyDown (8 * j + v))) else 0) else 0) (laySec e y) (layPos e y) := by
    simp only [matA, Matrix.of_apply, layA, o, U.sec, eq_comm (a := s)]; split_ifs with h k
    --> I : Item (layDim e s) (k✝ + 1) i;  J : Item (layDim e s) k✝ j;  h : laySec e ↑y = s
    --> k : 0 < lyEx (8 * j + layPos e ↑y)
    --> ⊢ (layA1 e (a % 4) s (lyPiv i) (layPos e ↑y) + layA1 e (a % 4) (laySec e ↑y) (layPos e ↑y) (lyPiv i)) / 2 * sh (unit y) f (emb e s j) = (layA1 e (a % 4) s (lyPiv i) (layPos e ↑y) + layA1 e (a % 4) s (layPos e ↑y) (lyPiv i)) / 2 * f (emb e s (lyDown (8 * j + layPos e ↑y)))
    · rw [U.emb_down J h k, sh_self, h]
    --> I : Item (layDim e s) (k✝ + 1) i;  J : Item (layDim e s) k✝ j;  h : laySec e ↑y = s
    --> k : ¬0 < lyEx (8 * j + layPos e ↑y)
    --> ⊢ (layA1 e (a % 4) s (lyPiv i) (layPos e ↑y) + layA1 e (a % 4) (laySec e ↑y) (layPos e ↑y) (lyPiv i)) / 2 * sh (unit y) f (emb e s j) = (layA1 e (a % 4) s (lyPiv i) (layPos e ↑y) + layA1 e (a % 4) s (layPos e ↑y) (lyPiv i)) / 2 * 0
    · rw [sh, if_neg fun l => k (by simpa [emb, h] using! l y)]; /-> ⊢ (layA1 e (a % 4) s (lyPiv i) (layPos e ↑y) + layA1 e (a % 4) (laySec e ↑y) (layPos e ↑y) (lyPiv i)) / 2 * 0 = (layA1 e (a % 4) s (lyPiv i) (layPos e ↑y) + layA1 e (a % 4) s (layPos e ↑y) (lyPiv i)) / 2 * 0 -/ simp
    --> h : ¬laySec e ↑y = s  ⊢ (0 + 0) / 2 * sh (unit y) f (emb e s j) = 0
    · simp
  --> b : ∀ (y : Fin (layN e)), (matA e a ⟨layOff e s + lyPiv i, x⟩ y + matA e a y ⟨layOff e s + lyPiv i, x⟩) / 2 * sh (unit y) f (emb e s j) = (fun t v => if t = s then (layA1 e (a % 4) s (lyPiv i) v + layA1 e (a % 4) s v (lyPiv i)) / 2 * if 0 < lyEx (8 * j + v) then f (emb e s (lyDown (8 * j + v))) else 0 else 0) (laySec e ↑y) (layPos e ↑y)
  --> ⊢ (long)
  conv_rhs at T => simp only [← sh_sh, d, sh_self]; rw [Fintype.sum_congr _ _ b]; erw [U.sum_var fun t v => if t = s then
    (layA1 e (a % 4) s (lyPiv i) v + layA1 e (a % 4) s v (lyPiv i)) / 2 * (if 0 < lyEx (8 * j + v) then f (emb e s (lyDown (8 * j + v))) else 0) else 0]
  --> T : … = … * f (emb e s j) + ∑ s_1 ∈ range 4, ∑ v ∈ range (layDim e s_1), if s_1 = s then (layA1 e (a % 4) s (lyPiv i) v + layA1 e (a % 4) s v (lyPiv i)) / 2 * if 0 < lyEx (8 * j + v) then f (emb e s (lyDown (8 * j + v))) else 0 else 0
  --> ⊢ (long)
  simp only [emb.eq_1 e s i ⟨_, x⟩, vecY, layY, o, U.sum_sec q U.hs, U.sec, if_true, sum_ite_irrel, sum_const_zero, sum_ite_eq', mem_range, U.hs, sum_mul, ← sum_add_distrib] at T
  --> T : ↑(lyEx (8 * i + lyPiv i)) * f (emb e s i) = ∑ x ∈ range (layDim e s), (layY1 e (a % 4) s (lyPiv i) x * pc q s x * f (emb e s j) + (layA1 e (a % 4) s (lyPiv i) x + layA1 e (a % 4) s x (lyPiv i)) / 2 * if 0 < lyEx (8 * j + x) then f (emb e s (lyDown (8 * j + x))) else 0)
  --> ⊢ (long)
  convert congr(lyField u i 0 4 / 32 * (rise (layDim e s) j (fun v x => x / lyRatio u v x) / 4 * $T)) using 1
  --> ⊢ (↑(lyEx (8 * i + lyPiv i)) / lyRatio u (lyPiv i) (lyEx (8 * i + lyPiv i)) * rise (layDim e s) j fun v x => ↑x / lyRatio u v x) * f (emb e s i) = ↑(lyField u i 0 4) / 32 * ((rise (layDim e s) j fun v x => ↑x / lyRatio u v x) / 4 * (↑(lyEx (8 * i + lyPiv i)) * f (emb e s i)))
  · simp [lyField, lyRatio.eq_1 u (lyPiv i)]; field_simp; /-> ⊢ … * f (emb e s i) * 32 * 4 = (128 * rise (layDim e s) j fun v x => ↑x / lyRatio u v x) * f (emb e s i) -/ ring
  congr 1; rw [mul_sum]; refine sum_congr rfl fun v h => ?_
  --> v : ℕ;  h : v ∈ range (layDim e s)  ⊢ (long)
  rw [mem_range] at h; have := ratio_pos u v (lyEx (8 * j + v))
  --> h : v < layDim e s;  this : 0 < lyRatio u v (lyEx (8 * j + v))  ⊢ (long)
  have : 0 < lySig (lyKindOf (lyUw a) s v) s := (U.C.2.1 _ (U.weight.kind (U.weight.var U.hs (U.base.1.symm ▸ h)).1).hk s U.hs).1
  simp only [lyYs, lyCo, U.eq, U.sec, l, h, and_self, one_ne_zero, reduceIte]; split_ifs with p
  --> p : 0 < lyEx (8 * j + v)  ⊢ (long)
  · rw [J.rise h p]; field_simp; ring
  --> p : ¬0 < lyEx (8 * j + v)  ⊢ (long)
  · rw [Nat.eq_zero_of_not_pos p]; field_simp; ring

theorem field (I : Item n k (lyDad i)) (l : v < n) : lyField u i 1 v = 0 ∧ lyEx (8 * lyDad i + v) = 0 ∨
    lyField u i 1 v = lyLong n (k - 1) ∧ lyEx (8 * lyDad i + v) ≠ 0 ∧ 0 < k ∧ Item n (k - 1) (lyDown (8 * lyDad i + v)) := by
  obtain p | p := (lyEx (8 * lyDad i + v)).eq_zero_or_pos
  --> p : lyEx (8 * lyDad i + v) = 0
  · simp [lyField, p]
  --> p : lyEx (8 * lyDad i + v) > 0
  · simp [lyField, U.eq, l.not_ge, p.ne', (I.down l p).1, (I.down l p).1.width, p.trans_le (I.ex_le l)]

theorem hpoly_eq (I : Item n k i) (q : Conf e) : hpoly a s i q = ∑ j ∈ range (lyLong n k), hcoef u n k i j * monom (lyUw a) s (lyAt (32 * n + k % 2) + j) q := by
  induction k using Nat.strong_induction_on generalizing i with | _ k h => ?_
  --> h : ∀ m < k, ∀ {i : ℕ}, Item n m i → hpoly a s i q = ∑ j ∈ range (lyLong n m), hcoef u n m i j * monom (lyUw a) s (lyAt (32 * n + m % 2) + j) q
  obtain _ | k := k
  --> h : ∀ m < 0, ∀ {i : ℕ}, Item n m i → hpoly a s i q = ∑ j ∈ range (lyLong n m), hcoef u n m i j * monom (lyUw a) s (lyAt (32 * n + m % 2) + j) q
  --> I : Item n 0 i
  --> ⊢ hpoly a s i q = ∑ j ∈ range (lyLong n 0), hcoef u n 0 i j * monom (lyUw a) s (lyAt (32 * n + 0 % 2) + j) q
  · obtain rfl := U.hn; /-> U : Un e a s u (layDim e s);  h : ∀ m < 0, ∀ {i : ℕ}, Item (layDim e s) m i → hpoly a s i q = ∑ j ∈ range (lyLong (layDim e s) m), hcoef u (layDim e s) m i j * monom (lyUw a) s (lyAt (32 * layDim e s + m % 2) + j) q;  I : Item (layDim e s) 0 i  ⊢ hpoly a s i q = ∑ j ∈ range (lyLong (layDim e s) 0), hcoef u (layDim e s) 0 i j * monom (lyUw a) s (lyAt (32 * layDim e s + 0 % 2) + j) q -/ simp [I.zero.1, hcoef, ← I.zero.2.1, U.one I]
  --> h : ∀ m < k + 1, …;  I : Item n (k + 1) i
  --> ⊢ hpoly a s i q = ∑ j ∈ range (lyLong n (k + 1)), hcoef u n (k + 1) i j * monom (lyUw a) s (lyAt (32 * n + (k + 1) % 2) + j) q
  rw [U.hpoly_rec I]; simp only [hcoef, mul_assoc (_ / _), ← mul_sum, sum_mul]; rw [sum_comm]; congr! 2 with v l
  --> v : ℕ;  l : v ∈ range n  ⊢ (long)
  rw [mem_range] at l; simp only [add_mul, sum_add_distrib]; congr 1
  --> l : v < n
  --> ⊢ lyYs u (lyPiv i) v * (lySig (lyKindOf (lyUw a) s v) s * pc q s v * hpoly a s (lyDad i) q) = ∑ x ∈ range (lyLong n (k + 1)), lyCo u (lyPiv i) 0 v (lyEx (8 * (lyAt (32 * n + (k + 1) % 2) + x) + v)) * hcoef u n k (lyDad i) (below (8 * (lyAt (32 * n + (k + 1) % 2) + x) + v)) * monom (lyUw a) s (lyAt (32 * n + (k + 1) % 2) + x) q
  · simp only [h k (by omega) (U.dad I), monom, U.hn]; rw [I.cap.shift l fun v => lySig (lyKindOf (lyUw a) s v) s * pc q s v]
    simp only [mul_sum, lyCo, U.eq, U.piv I, l, and_self, if_true, mul_assoc]
  --> l : v < n
  --> ⊢ coA u i v * hpoly a s (lyDown (8 * lyDad i + v)) q = ∑ x ∈ range (lyLong n (k + 1)), (if x < lyField u i 1 v then coA u i v * hcoef u n (k - 1) (lyDown (8 * lyDad i + v)) x else 0) * monom (lyUw a) s (lyAt (32 * n + (k + 1) % 2) + x) q
  obtain p | ⟨p, -, _, J⟩ := U.field (U.dad I) l
  --> p : lyField u i 1 v = 0 ∧ lyEx (8 * lyDad i + v) = 0
  · simp [p, coA_zero]
  --> p : lyField u i 1 v = lyLong n (k - 1);  left✝ : 0 < k;  J : Item n (k - 1) (lyDown (8 * lyDad i + v))
  rw [h _ (by omega) J, p, mul_sum, show (k - 1) % 2 = (k + 1) % 2 by omega]
  --> ⊢ ∑ i_1 ∈ range (lyLong n (k - 1)), coA u i v * (hcoef u n (k - 1) (lyDown (8 * lyDad i + v)) i_1 * monom (lyUw a) s (lyAt (32 * n + (k + 1) % 2) + i_1) q) = ∑ x ∈ range (lyLong n (k + 1)), (if x < lyLong n (k - 1) then … else 0) * …
  exact sum_subset_zero_on_sdiff (range_mono (I.cap.long_le (by omega))) (by simp +contextual [-not_lt]) (by simp +contextual [mul_assoc])

end Un

end Cb.Lay
end
end

section -- Lay.Dot
/-! The stored rows, and their products with fibres. -/

set_option maxHeartbeats 200000
noncomputable section
namespace Cb.Lay
open Finset Numerics Cb.Fock

abbrev lyU : lyU.Env := env_top% lyU
abbrev lyM : lyM.Env := env_top% lyM
abbrev lyV : lyV.Env := env_top% lyV

variable {e a s u n k l i j c v t : ℕ} {f : ℕ → ℕ} {R : ℝ} {ω : Conf e → ℝ}

def Good (u n : ℕ) (f : ℕ → ℕ) (k : ℕ) := ∀ i, Item n k i → ∀ j < lyLong n k, Near (f (lyM_pos (lyRowNo u i) + j)) (hcoef u n k i j) |lyDel (lyRowNo u i)|

def entry (f : ℕ → ℕ) (g j : ℕ) := lyNext (32 * g) j (8 * (lyInfo (32 * g + 1) + j)) (lyInfo (32 * g + 2)) (lyInfo (32 * g + 3)) f

def beta (u c : ℕ) : ℝ := lyBet u c / 16 ^ lyUn u

def Fibre (a s u n k : ℕ) (f : ℕ → ℕ) (ω : Conf e → ℝ) (R : ℝ) := lyTol (lyUw a) ≤ R ∧ ∀ c, Col n k c → Near (f c) (∑ q, ω q * monom (lyUw a) s c q) (R * beta u c)

/-- Sums of squares, rounded down. -/
def Squares (t s d n : ℕ) (f : ℕ → ℕ) := t < 2 ^ 64 → (∀ j < n, f j < 2 ^ 64) ∧ s * t ≤ ∑ j ∈ range n, f j * f j ∧ ∑ j ∈ range n, f j * f j ≤ s * t + d

def Kern (K : ℕ → ℕ → ℕ → ℕ) (f : ℕ → ℕ) := ∀ p q n, 0 < n → K p q n < 2 ^ 64 → K p q n = lyTen p q n f

theorem Squares.add {d} (h : Squares t s d n f) (g : Squares v s e k (f <| n + ·)) : Squares (t + v) s (d + e) (n + k) f := fun _ => by
  --> ⊢ (∀ j < n + k, f j < 2 ^ 64) ∧ s * (t + v) ≤ ∑ j ∈ range (n + k), f j * f j ∧ ∑ j ∈ range (n + k), f j * f j ≤ s * (t + v) + (d + e)
  specialize h (by omega); specialize g (by omega); simp only [sum_range_add, mul_add s] at g ⊢
  --> h : (∀ j < n, f j < 2 ^ 64) ∧ s * t ≤ ∑ j ∈ range n, f j * f j ∧ ∑ j ∈ range n, f j * f j ≤ s * t + d
  --> g : (∀ j < k, f (n + j) < 2 ^ 64) ∧ s * v ≤ ∑ x ∈ range k, f (n + x) * f (n + x) ∧ ∑ x ∈ range k, f (n + x) * f (n + x) ≤ s * v + e
  --> ⊢ (∀ j < n + k, f j < 2 ^ 64) ∧ s * t + s * v ≤ ∑ j ∈ range n, f j * f j + ∑ x ∈ range k, f (n + x) * f (n + x) ∧ ∑ j ∈ range n, f j * f j + ∑ x ∈ range k, f (n + x) * f (n + x) ≤ s * t + s * v + (d + e)
  exact ⟨fun j _ => (lt_or_ge j n).elim (h.1 j) fun l => by simpa [l] using g.1 (j - n) (by omega), by omega⟩

theorem squares (n f) : Squares (∑ j ∈ range n, lySqr (f j)) (2 ^ 64) (2 ^ 65 * n) n f := by
  induction n with | zero => simp [Squares] | succ n h => ?_
  --> h : Squares (∑ j ∈ range n, lySqr (f j)) (2 ^ 64) (2 ^ 65 * n) n f
  --> ⊢ Squares (∑ j ∈ range (n + 1), lySqr (f j)) (2 ^ 64) (2 ^ 65 * (n + 1)) (n + 1) f
  rw [sum_range_succ, mul_add]; apply h.add; simp only [Squares, sum_range_one, Nat.lt_one_iff, forall_eq, add_zero, lySqr]; generalize f n = x
  --> x : ℕ
  --> ⊢ x / 4294967296 * (x / 4294967296) + x / 4294967296 * (x % 4294967296) / 2147483648 < 2 ^ 64 → x < 2 ^ 64 ∧ 2 ^ 64 * (x / 4294967296 * (x / 4294967296) + x / 4294967296 * (x % 4294967296) / 2147483648) ≤ x * x ∧ x * x ≤ 2 ^ 64 * (x / 4294967296 * (x / 4294967296) + x / 4294967296 * (x % 4294967296) / 2147483648) + 2 ^ 65 * 1
  obtain ⟨r, _, a⟩ := mul_halves x x; rw [mul_comm (_ % _)] at a; have := @Nat.mul_self_le_mul_self 4294967296 (x / 4294967296); /-> r : ℕ;  left✝ : r < 4294967296 * 4294967296;  a : x * x = 2 ^ 64 * (x / 4294967296 * (x / 4294967296)) + 2 ^ 32 * (x / 4294967296 * (x % 4294967296) + x / 4294967296 * (x % 4294967296)) + r;  this : 4294967296 ≤ x / 4294967296 → 4294967296 * 4294967296 ≤ x / 4294967296 * (x / 4294967296) -/ omega

theorem Kern.tens {K} (h : Kern K f) (p q n) : Squares (lyTens p q n K) (2 ^ 71) (2 ^ 64 * 148 * ((n + 9) / 10)) n fun j => lyMat (p + j) + f (q + j) := by
  suffices ∀ k ≤ (n + 9) / 10, Squares (∑ j ∈ range k, lyCoarse (K (p + 10 * j) (q + 10 * j) (n - 10 * j))) (2 ^ 71) (2 ^ 64 * 148 * k) (min n (10 * k)) fun j => lyMat (p + j) + f (q + j) by
    --> this : ∀ k ≤ (n + 9) / 10, Squares (∑ j ∈ range k, lyCoarse (K (p + 10 * j) (q + 10 * j) (n - 10 * j))) (2 ^ 71) (2 ^ 64 * 148 * k) (min n (10 * k)) fun j => lyMat (p + j) + f (q + j)
    specialize this _ le_rfl; /-> this : Squares (∑ j ∈ range ((n + 9) / 10), …) (2 ^ 71) (2 ^ 64 * 148 * ((n + 9) / 10)) (min n (10 * ((n + 9) / 10))) fun j => lyMat (p + j) + f (q + j) -/ rwa [min_eq_left (by omega)] at this
  intro k l; induction k with | zero => simp [Squares] | succ k H => ?_
  --> k : ℕ
  --> H : k ≤ (n + 9) / 10 → Squares (∑ j ∈ range k, lyCoarse (K (p + 10 * j) (q + 10 * j) (n - 10 * j))) (2 ^ 71) (2 ^ 64 * 148 * k) (min n (10 * k)) fun j => lyMat (p + j) + f (q + j)
  --> l : k + 1 ≤ (n + 9) / 10
  --> ⊢ Squares (∑ j ∈ range (k + 1), …) (2 ^ 71) (2 ^ 64 * 148 * (k + 1)) (min n (10 * (k + 1))) fun j => lyMat (p + j) + f (q + j)
  rw [sum_range_succ, mul_add, show min n (10 * (k + 1)) = min n (10 * k) + min (n - 10 * k) 10 by omega]; apply (H (by omega)).add
  --> ⊢ Squares (lyCoarse (K (p + 10 * k) (q + 10 * k) (n - 10 * k))) (2 ^ 71) (2 ^ 64 * 148 * 1) (min (n - 10 * k) 10) fun x => lyMat (p + (min n (10 * k) + x)) + f (q + (min n (10 * k) + x))
  have a := squares (min (n - 10 * k) 10) fun j => lyMat (p + 10 * k + j) + f (q + 10 * k + j)
  --> a : Squares (∑ j ∈ range (min (n - 10 * k) 10), lySqr (lyMat (p + 10 * k + j) + f (q + 10 * k + j))) (2 ^ 64) (2 ^ 65 * min (n - 10 * k) 10) (min (n - 10 * k) 10) fun j => lyMat (p + 10 * k + j) + f (q + 10 * k + j)
  rw [min_eq_right (a := n) (by omega), lyCoarse]; simp only [← add_assoc]; intro b; split_ifs at b ⊢; /-> h✝ : 18446744073709551615 < K (p + 10 * k) (q + 10 * k) (n - 10 * k);  b : K (p + 10 * k) (q + 10 * k) (n - 10 * k) < 2 ^ 64  ⊢ (long) -/ omega
  --> h✝ : ¬18446744073709551615 < K (p + 10 * k) (q + 10 * k) (n - 10 * k)
  --> b : K (p + 10 * k) (q + 10 * k) (n - 10 * k) / 128 < 2 ^ 64  ⊢ (long)
  rw [← lyTen, ← h _ _ _ (by omega) (by omega)] at a; specialize a (by omega); simp only at a ⊢; exact ⟨a.1, by omega⟩

theorem near_dot {x y} {g f₁ g₁ : ℕ → ℕ} {X E : ℕ → ℝ} (h : ∀ j < n, ∃ a b, f j = lyDrop a ∧ g j = lyDrop b ∧ (a < 2 ^ 64 → b < 2 ^ 64 → |layVal a * layVal b - X j| ≤ E j))
    (z : ∀ j, f₁ j = 2 ^ 59 ∧ g₁ j = 2 ^ 59) : letI S (t) (f g : ℕ → ℕ) := Squares t (2 ^ 71) (2 ^ 64 * 148 * ((n + 9) / 10)) n fun j => f j + g j
    S t f g → S x f g₁ → S y f₁ g → Near (lyDot t x y n) (∑ j ∈ range n, X j) (∑ j ∈ range n, E j + n * (3900 / 2 ^ 62) + 1 / 2 ^ 46) := by
  simp only [z, eqn% lyDot]; refine fun a b c => near_if fun l => (Part.fin (σ := 8192) (n := (x + y) / 3 / 2 ^ 48) (e := ∑ j ∈ range n, E j + n * (3900 / 2 ^ 62) + 3 / 2 ^ 48)
    (fun _ => ?_) 1 (by simp) (by push_cast; ring) (by norm_num)).mono (one_mul _) (by linarith only)
  --> a : Squares t (2 ^ 71) (2 ^ 64 * 148 * ((n + 9) / 10)) n fun j => f j + g j
  --> b : Squares x (2 ^ 71) (2 ^ 64 * 148 * ((n + 9) / 10)) n fun j => f j + 2 ^ 59
  --> c : Squares y (2 ^ 71) (2 ^ 64 * 148 * ((n + 9) / 10)) n fun j => 2 ^ 59 + g j
  --> l : x + y ≤ 18446744073709551615;  x✝ : t + 562949953421312 * n < 2 ^ 64
  --> ⊢ |8192 * ↑(t + 562949953421312 * n) / 2 ^ 61 - 3 * ((↑x + ↑y) / 3 / 2 ^ 48) - ∑ j ∈ range n, X j| ≤ … + 3 / 2 ^ 48
  obtain ⟨p, a⟩ := a (by omega); replace b := (b (by omega)).2; replace c := (c (by omega)).2
  --> p : ∀ j < n, (fun j => f j + g j) j < 2 ^ 64
  --> a : 2 ^ 71 * t ≤ ∑ j ∈ range n, (fun j => f j + g j) j * (fun j => f j + g j) j ∧ ∑ j ∈ range n, (fun j => f j + g j) j * (fun j => f j + g j) j ≤ 2 ^ 71 * t + 2 ^ 64 * 148 * ((n + 9) / 10)
  --> b : 2 ^ 71 * x ≤ ∑ j ∈ range n, (fun j => f j + 2 ^ 59) j * (fun j => f j + 2 ^ 59) j ∧ ∑ j ∈ range n, (fun j => f j + 2 ^ 59) j * (fun j => f j + 2 ^ 59) j ≤ 2 ^ 71 * x + 2 ^ 64 * 148 * ((n + 9) / 10)
  --> c : 2 ^ 71 * y ≤ ∑ j ∈ range n, (fun j => 2 ^ 59 + g j) j * (fun j => 2 ^ 59 + g j) j ∧ ∑ j ∈ range n, (fun j => 2 ^ 59 + g j) j * (fun j => 2 ^ 59 + g j) j ≤ 2 ^ 71 * y + 2 ^ 64 * 148 * ((n + 9) / 10)
  have d : |∑ j ∈ range n, ((((f j + g j) * (f j + g j) : ℕ) - ((f j + 2 ^ 59) * (f j + 2 ^ 59) : ℕ) - ((2 ^ 59 + g j) * (2 ^ 59 + g j) : ℕ)) / 2 ^ 119 + 2 - X j)| ≤ ∑ j ∈ range n, (E j + 1 / 2 ^ 58) := by
    grw [abs_sum_le_sum_abs]; gcongr with j l; rw [mem_range] at l; obtain ⟨a, b, c, d, e⟩ := h j l; specialize p j l; beta_reduce at p; rw [c, d] at p ⊢; clear * - p e
    --> j a b : ℕ;  p : lyDrop a + lyDrop b < 2 ^ 64
    --> e : a < 2 ^ 64 → b < 2 ^ 64 → |layVal a * layVal b - X j| ≤ E j
    --> ⊢ |(↑((lyDrop a + lyDrop b) * (lyDrop a + lyDrop b)) - ↑((lyDrop a + 2 ^ 59) * (lyDrop a + 2 ^ 59)) - ↑((2 ^ 59 + lyDrop b) * (2 ^ 59 + lyDrop b))) / 2 ^ 119 + 2 - X j| ≤ E j + 1 / 2 ^ 58
    have k (a) (h : lyDrop a < 2 ^ 64) : a < 2 ^ 64 ∧ 16 * lyDrop a < 2 ^ 64 ∧ Near (16 * lyDrop a) (layVal a) (1 / 2 ^ 59) := by
      obtain ⟨p, q, r⟩ : a < 2 ^ 64 ∧ 16 * lyDrop a ≤ a ∧ a ≤ 16 * lyDrop a + 16 := by rw [lyDrop] at *; /-> p : (if 18446744073709551615 < a✝ then a✝ else a✝ / 16) + lyDrop b < 2 ^ 64;  h : (if 18446744073709551615 < a then a else a / 16) < 2 ^ 64  ⊢ a < 2 ^ 64 ∧ (16 * if 18446744073709551615 < a then a else a / 16) ≤ a ∧ a ≤ (16 * if 18446744073709551615 < a then a else a / 16) + 16 -/ split_ifs at * <;> omega
      refine ⟨p, by omega, fun _ => ?_⟩; rify at q r; push_cast [layVal, abs_le]; /-> x✝ : 16 * lyDrop a < 2 ^ 64;  q : 16 * ↑(lyDrop a) ≤ ↑a;  r : ↑a ≤ 16 * ↑(lyDrop a) + 16  ⊢ -(1 / 2 ^ 59) ≤ 16 * ↑(lyDrop a) / 9223372036854775808 - 1 - (↑a / 9223372036854775808 - 1) ∧ 16 * ↑(lyDrop a) / 9223372036854775808 - 1 - (↑a / 9223372036854775808 - 1) ≤ 1 / 2 ^ 59 -/ constructor <;> linarith only [q, r]
    obtain ⟨a, c, f⟩ := k a (by omega); obtain ⟨b, d, g⟩ := k b (by omega); have := f.mul_le g c d; grw [abs_val a] at this; specialize e a b
    --> p : lyDrop a✝ + lyDrop b✝ < 2 ^ 64;  e : |layVal a✝ * layVal b✝ - X j| ≤ E j;  a : a✝ < 2 ^ 64
    --> c : 16 * lyDrop a✝ < 2 ^ 64;  f : Near (16 * lyDrop a✝) (layVal a✝) (1 / 2 ^ 59);  b : b✝ < 2 ^ 64
    --> d : 16 * lyDrop b✝ < 2 ^ 64;  g : Near (16 * lyDrop b✝) (layVal b✝) (1 / 2 ^ 59)
    --> this : |layVal (16 * lyDrop a✝) * layVal (16 * lyDrop b✝) - layVal a✝ * layVal b✝| ≤ 1 / 2 ^ 59 + 1 * (1 / 2 ^ 59)
    --> ⊢ |(↑((lyDrop a✝ + lyDrop b✝) * (lyDrop a✝ + lyDrop b✝)) - ↑((lyDrop a✝ + 2 ^ 59) * (lyDrop a✝ + 2 ^ 59)) - ↑((2 ^ 59 + lyDrop b✝) * (2 ^ 59 + lyDrop b✝))) / 2 ^ 119 + 2 - X j| ≤ E j + 1 / 2 ^ 58
    push_cast [abs_le, layVal] at this e ⊢; constructor <;> linarith only [this.1, this.2, e.1, e.2]
  simp only [sum_sub_distrib, sum_add_distrib, ← sum_div, sum_const, card_range, nsmul_eq_mul, abs_le] at d ⊢
  --> ⊢ -(… + 3 / 2 ^ 48) ≤ 8192 * ↑(t + 562949953421312 * n) / 2 ^ 61 - 3 * ((↑x + ↑y) / 3 / 2 ^ 48) - ∑ j ∈ range n, X j ∧ 8192 * ↑(t + 562949953421312 * n) / 2 ^ 61 - 3 * ((↑x + ↑y) / 3 / 2 ^ 48) - ∑ j ∈ range n, X j ≤ ∑ j ∈ range n, E j + ↑n * (3900 / 2 ^ 62) + 3 / 2 ^ 48
  have e := (n + 9).mul_div_le 10; generalize (n + 9) / 10 = k at *; simp only [Nat.reducePow] at a b c d; rify at a b c d e ⊢; constructor <;> linarith only [a.1, a.2, b.1, b.2, c.1, c.2, d.1, d.2, e, n.cast_nonneg (α := ℝ)]

theorem mat_end (j) : lyMat (lyEnd + j) = 2 ^ 59 ∧ lyLow (lyV_pos 16384 + j) = 2 ^ 59 := by simp [lyMat, lyLow, lyDrop]

theorem kern_low : Kern lyLowTen lyLow := fun _ _ _ _ _ => (eqn% lyLowTen) _ _ _

theorem part_nil (h : 0 ≤ R) : Part (8 : ℕ) 864691128455135232 1 0 R := by norm_num [Part, h]

theorem near_one : Near 18446744073709551615 1 (1 / 2 ^ 62) := by norm_num [Near, layVal]

theorem le_tol (w) : 5e-14 ≤ lyTol w := le_max_right ..

theorem tol_pos (w) : 0 < lyTol w := by linarith [le_tol w]

theorem one_le_amplify (g) : 1 ≤ lyAmplify g := le_max_left ..

theorem peakErr_nonneg (f i) : 0 ≤ lyPeakErr f u i ∨ lyGam u < 0 := by
  refine (le_or_gt 0 (lyGam u)).imp_left fun _ => ?_
  --> x✝ : 0 ≤ lyGam u  ⊢ 0 ≤ lyPeakErr f u i
  induction f using Nat.strong_induction_on generalizing i with | _ f h => ?_
  --> h : ∀ m < f, ∀ (i : ℕ), 0 ≤ lyPeakErr m u i
  rw [eqn% lyPeakErr]; split; /-> h✝ : f = 0  ⊢ 0 ≤ lyAmplify (lyRowNo u i) -/ exact zero_le_one.trans (one_le_amplify _)
  --> h✝ : ¬f = 0
  --> ⊢ 0 ≤ ↑(lyField u i 0 4) / 32 * (lyGam u * lyPeakErr (f - 1) u (lyDad i) + ∑ v ∈ range (lyUn u), |lyCo u (lyPiv i) 1 v (lyEx (8 * lyDad i + v))| * lyPeakErr (f - 2) u (lyDown (8 * lyDad i + v)) + 1e-3)
  grw [← h (f - 1) (by omega), ← sum_nonneg fun _ _ => mul_nonneg (abs_nonneg _) (h (f - 2) (by omega) _)]; /-> ⊢ 0 ≤ ↑(lyField u i 0 4) / 32 * (lyGam u * 0 + 0 + 1e-3) -/ positivity

theorem Sect.nil (S : Sect e) (l : s < 4) : Item (layDim e s) 0 (lyAt (32 * layDim e s + 0)) :=
  ⟨S.F, (S.dim l).1, by simp, le_rfl, by rw [(S.F.1 _ (S.dim l).1).2.1]; /-> ⊢ lyAt (32 * layDim e s + 0) < lyAt (32 * layDim e s + 0) + 1 -/ omega⟩

theorem Arr.un (A : Arr e a) (l : s < 4) : Un e a s (a + 64 * s) (layDim e s) := ⟨A, l, rfl, rfl⟩

theorem Un.beta_eq (U : Un e a s u n) (I : Item n k c) : beta u c = ∏ v ∈ range n, (lyRise (lyKindOf (lyUw a) s v) s (lyEx (8 * c + v)) / 16 : ℝ) := by
  simp only [beta, lyBet, U.eq]; generalize h : _ + c = x; have := I.lt; have := U.hs
  --> x : ℕ;  h : 262144 * lyUw a + 65536 * s + c = x;  this✝ : c < 65536;  this : s < 4
  --> ⊢ ↑(lyBeta x) / 16 ^ n = ∏ v ∈ range n, ↑(lyRise (lyKindOf (lyUw a) s v) s (lyEx (8 * c + v))) / 16
  simp [lyBeta, lyRises, show x / 262144 = lyUw a ∧ x / 65536 % 4 = s ∧ x % 65536 = c by omega, U.base, U.hn]

theorem Un.one_le_beta (U : Un e a s u n) (I : Item n k c) : 1 ≤ beta u c :=
  U.beta_eq I ▸ one_le_prod fun _ _ => by grw [lyRise, ← Nat.le_add_right]; /-> ⊢ 1 ≤ ↑16 / 16 -/ simp

theorem Arr.mom (A : Arr e a) {k : ℕ → ℕ} (I : ∀ s < 4, Item (layDim e s) (k s) (lyPart c s)) (p : k 1 % 2 = k 0 % 2 ∧ k 2 % 2 = k 0 % 2 ∧ k 3 % 2 = k 0 % 2) : Near (lyMom (lyUw a) c)
    (∑ q : Conf e, wgt (lyUw a) q * ∏ s ∈ range 4, monom (lyUw a) s (lyPart c s) q) (lyTol (lyUw a) * ∏ s ∈ range 4, beta (a + 64 * s) (lyPart c s)) :=
  (A.weight.mom A.toSect A.base.1 I p).mono rfl (by grw [prod_congr rfl fun s l => (A.un (mem_range.1 l)).beta_eq (I s (mem_range.1 l)), lyTol, ← le_max_left])

namespace Un
variable (U : Un e a s u n)
include U

theorem row (I : Item n k i) (h : k ≤ layD a := by omega) : (∀ g, u + 256 * (k + 20 - layD a) < g → lyRowNo u i < lyU_pos g)
    ∧ lyRowNo u i < lyU_pos 5376 ∧ lyRu (lyRowNo u i) = u ∧ lyRi (lyRowNo u i) = i := by
  simp only [eqn% lyRowNo, I.dg, U.eq]; have := U.small; have := U.eq.1
  --> this✝ : u < 256 ∧ n < 7 ∧ layD a ≤ 20 ∧ layD a ≤ lyCap n;  this : u % 64 = a
  --> ⊢ (∀ (g : ℕ), u + 256 * (k + 20 - layD a) < g → lyU_pos (u + 256 * (k + 20 - layD a)) + lyRk i < lyU_pos g) ∧ lyU_pos (u + 256 * (k + 20 - layD a)) + lyRk i < lyU_pos 5376 ∧ lyRu (lyU_pos (u + 256 * (k + 20 - layD a)) + lyRk i) = u ∧ lyRi (lyU_pos (u + 256 * (k + 20 - layD a)) + lyRk i) = i
  generalize e : u + _ = g
  --> U : Un e✝ a s u n;  g : ℕ;  e : u + 256 * (k + 20 - layD a) = g
  --> ⊢ (∀ (g_1 : ℕ), g < g_1 → lyU_pos g + lyRk i < lyU_pos g_1) ∧ lyU_pos g + lyRk i < lyU_pos 5376 ∧ lyRu (lyU_pos g + lyRk i) = u ∧ lyRi (lyU_pos g + lyRk i) = i
  obtain ⟨l, e⟩ : g < 5376 ∧ g % 64 = a ∧ g % 256 = u ∧ g / 256 + layD a = k + 20 := by omega
  have a := tidy% lyU.found (r := lyRk i) l; have b (h) := tidy% lyU.lt (g := g) (h := h) (r := lyRk i)
  --> U : Un e✝¹ a✝ s u n;  h : k ≤ layD a✝;  this✝ : u < 256 ∧ n < 7 ∧ layD a✝ ≤ 20 ∧ layD a✝ ≤ lyCap n
  --> this : u % 64 = a✝;  e✝ : u + 256 * (k + 20 - layD a✝) = g
  --> e : g % 64 = a✝ ∧ g % 256 = u ∧ g / 256 + layD a✝ = k + 20
  --> a : (lyRk i < if g % 64 < layJobs ∧ 20 ≤ g / 256 + lyUd (g % 256) then lySize (lyLevel g) else 0) → lyU.find (lyU.pos g + lyRk i) = g
  --> b : ∀ (h : ℕ), g < h → (lyRk i < if g % 64 < layJobs ∧ 20 ≤ g / 256 + lyUd (g % 256) then lySize (lyLevel g) else 0) → lyU.pos g + lyRk i < lyU.pos h
  simp [lyLevel, e, U.eq, U.size, I.rk] at a b; /-> a : lyU_find (lyU_pos g + lyRk i) = g;  b : ∀ (h : ℕ), g < h → lyU_pos g + lyRk i < lyU_pos h -/ simp +contextual [lyRu, lyRi, a, b, l, lyLevel, e, U.eq, I.rk]

theorem info (I : Item n k i) (h : k ≤ layD a) (l : v < 32) : lyInfo (32 * lyRowNo u i + v) = lyField u i (v / 8) (v % 8) := by
  simp only [lyInfo, add_comm _ v, digit l, U.row I]; /-> ⊢ lyField u i ((v + 32 * lyRowNo u i) / 8 % 4) ((v + 32 * lyRowNo u i) % 8) = lyField u i (v / 8) (v % 8) -/ congr 1 <;> omega

theorem cf {z x} (p : i < n) (q : z < 2) (r : v < n) (h : x ≤ layD a) : Near (lyCf (4096 * u + 512 * i + (256 * z + (32 * v + x)))) (lyCo u i z v x) (1 / 2 ^ 62) := by
  generalize e : (_ + _ : ℕ) = g; have := U.small
  --> U : Un e✝ a s u n;  g : ℕ;  e : 4096 * u + 512 * i + (256 * z + (32 * v + x)) = g
  --> this : u < 256 ∧ n < 7 ∧ layD a ≤ 20 ∧ layD a ≤ lyCap n
  --> ⊢ Near (lyCf g) (lyCo u i z v x) (1 / 2 ^ 62)
  simpa only [lyCf, show g / 4096 = u ∧ g / 512 % 8 = i ∧ g / 256 % 2 = z ∧ g / 32 % 8 = v ∧ g % 32 = x by omega, U.eq, p, r, h, and_self, if_true] using near_round _

theorem near_coA (I : Item n (k + 1) i) (h : k < layD a) (l : v < n) (p : lyEx (8 * lyDad i + v) ≠ 0) : Near (lyField u i 3 v) (coA u i v) (1 / 2 ^ 62) := by
  simpa [lyField, U.eq, l.not_ge, p] using! U.cf (U.piv I).1 one_lt_two l (((U.dad I).ex_le l).trans h.le)

theorem next (I : Item n k i) (h : k ≤ layD a) (p : j < lyLong n k) (G : ∀ l < k, Good u n f l) :
    lyM_find (lyM_pos (lyRowNo u i) + j) = lyRowNo u i ∧ Near (entry f (lyRowNo u i) j) (hcoef u n k i j) |lyDel (lyRowNo u i)| := by
  refine ⟨lyM.found (U.row I).2.1 (by simpa only [U.row I, I.width]), .mono ?_ rfl (le_abs_self _)⟩
  --> ⊢ Near (entry f (lyRowNo u i) j) (hcoef u n k i j) (lyDel (lyRowNo u i))
  rw [eqn% lyDel]; simp only [entry, lyNext, U.info I h, Nat.reduceLT, Nat.reduceDiv, Nat.reduceMod, U.row I]
  generalize g : lyField u i 0 4 = m; simp only [lyField, Nat.reduceEqDiff, reduceIte, I.dg, I.dm, U.eq]
  --> m : ℕ;  g : lyField u i 0 4 = m  ⊢ (long)
  obtain _ | k := k
  --> I : Item n 0 i;  h : 0 ≤ layD a;  p : j < lyLong n 0;  G : ∀ l < 0, Good u n f l  ⊢ (long)
  · exact near_one.mono (by simp [hcoef]) (by norm_num)
  --> I : Item n (k + 1) i;  h : k + 1 ≤ layD a;  p : j < lyLong n (k + 1);  G : ∀ l < k + 1, Good u n f l
  --> ⊢ (long)
  obtain ⟨⟨C, o⟩, -⟩ := I.cap.col p; have J := U.dad I
  --> C : Item n (lyDg (lyAt (32 * n + (k + 1) % 2) + j)) (lyAt (32 * n + (k + 1) % 2) + j)
  --> o : lyDg (lyAt (32 * n + (k + 1) % 2) + j) ≤ k + 1 ∧ lyDg (lyAt (32 * n + (k + 1) % 2) + j) % 2 = (k + 1) % 2
  --> J : Item n k (lyDad i)  ⊢ (long)
  simp only [hcoef, g, k.succ_ne_zero, if_false]; generalize lyAt _ + j = c at *; clear g
  --> c : ℕ;  C : Item n (lyDg c) c;  o : lyDg c ≤ k + 1 ∧ lyDg c % 2 = (k + 1) % 2  ⊢ (long)
  have lt {l j} (J : Item n l j) (p : l ≤ k) : lyRowNo u j < lyRowNo u i := by
    rw [(eqn% lyRowNo) u i]; /-> ⊢ lyRowNo u j < lyU_pos (u + 256 * (lyDg i + 20 - lyUd u)) + lyRk i -/ exact Nat.lt_add_right _ ((U.row J).1 _ (by have := U.small; simp only [U.eq, I.dg]; /-> this : u < 256 ∧ n < 7 ∧ layD a ≤ 20 ∧ layD a ≤ lyCap n  ⊢ u + 256 * (l + 20 - layD a) < u + 256 * (k + 1 + 20 - layD a) -/ omega))
  refine ((Part.sum (σ := (8 : ℕ)) (n := fun _ => 1 + 1) (e := fun v => 1 / 2 ^ 62 + |lyCo u (lyPiv i) 0 v (lyEx (8 * c + v))| * |lyDel (lyRowNo u (lyDad i))| + (8 + 5) / 2 ^ 62
    + (1 / 2 ^ 62 + |coA u i v| * (if lyRowNo u (lyDown (8 * lyDad i + v)) < lyRowNo u i then |lyDel (lyRowNo u (lyDown (8 * lyDad i + v)))| else 0) + (8 + 5) / 2 ^ 62))
    fun v l => ?_).fin (m / 32) (by simp) (by simp; ring) (by push_cast; ring)).mono rfl ?_
  --> v : ℕ;  l : v ∈ range n  ⊢ (long)
  · rw [mem_range] at l; have := U.small; have := C.ex_le l; apply Part.add
    --> l : v < n;  this✝ : u < 256 ∧ n < 7 ∧ layD a ≤ 20 ∧ layD a ≤ lyCap n
    --> this : lyEx (8 * c + v) ≤ lyDg c
    --> ⊢ Part (↑8) (layTerm (lyCf (4096 * u + 512 * lyPiv i + lyDn (8 * c + v) % 256)) (f (lyM_pos (lyRowNo u (lyDad i)) + lyDn (8 * c + v) / 256)) 8) 1 (lyCo u (lyPiv i) 0 v (lyEx (8 * c + v)) * hcoef u n k (lyDad i) (below (8 * c + v))) (1 / 2 ^ 62 + |lyCo u (lyPiv i) 0 v (lyEx (8 * c + v))| * |lyDel (lyRowNo u (lyDad i))| + (8 + 5) / 2 ^ 62)
    · rw [show lyDn (8 * c + v) = 256 * 0 + (32 * v + lyEx (8 * c + v)) + 256 * below (8 * c + v) by rw [lyDn, below]; omega, (digit (by omega)).1, (digit (by omega)).2]
      --> ⊢ Part (↑8) (layTerm (lyCf (4096 * u + 512 * lyPiv i + (256 * 0 + (32 * v + lyEx (8 * c + v))))) (f (lyM_pos (lyRowNo u (lyDad i)) + below (8 * c + v))) 8) 1 … …
      refine (U.cf (U.piv I).1 two_pos l (by omega)).term (G k (by omega) _ J _ ?_) 8
      --> ⊢ below (8 * c + v) < lyLong n k
      rw [below]; split; /-> h✝ : 0 < lyEx (8 * c + v)  ⊢ lyColumn (lyDown (8 * c + v)) < lyLong n k -/ exacts [(J.cap.column (C.down l ‹_›).1.col).1, Nat.zero_lt_of_lt (J.cap.column J.col).1]
    --> l : v < n;  this✝ : u < 256 ∧ n < 7 ∧ layD a ≤ 20 ∧ layD a ≤ lyCap n
    --> this : lyEx (8 * c + v) ≤ lyDg c  ⊢ (long)
    have x (z) (q : z < 4) : lyInfo (32 * lyRowNo u i + v + 8 * z) = lyField u i z v := by rw [add_assoc, U.info I h (by omega)]; /-> ⊢ lyField u i ((v + 8 * z) / 8) ((v + 8 * z) % 8) = lyField u i z v -/ congr 1 <;> omega
    rw [x 1 (by omega), x 2 (by omega), x 3 (by omega)]; by_cases q : j < lyField u i 1 v <;> simp only [q, reduceIte]; swap; /-> q : ¬j < lyField u i 1 v  ⊢ Part (↑8) 864691128455135232 1 0 ((1 / 2 ^ 62 + |coA u i v| * if lyRowNo u (lyDown (8 * lyDad i + v)) < lyRowNo u i then |lyDel (lyRowNo u (lyDown (8 * lyDad i + v)))| else 0) + (8 + 5) / 2 ^ 62) -/ exact part_nil (by positivity)
    --> q : j < lyField u i 1 v
    --> ⊢ Part (↑8) (layTerm (lyField u i 3 v) (f (lyField u i 2 v + j)) 8) 1 (coA u i v * hcoef u n (k - 1) (lyDown (8 * lyDad i + v)) j) ((1 / 2 ^ 62 + |coA u i v| * if lyRowNo u (lyDown (8 * lyDad i + v)) < lyRowNo u i then |lyDel (lyRowNo u (lyDown (8 * lyDad i + v)))| else 0) + (8 + 5) / 2 ^ 62)
    obtain ⟨r, t, _, K⟩ := (U.field J l).resolve_left (by omega)
    --> r : lyField u i 1 v = lyLong n (k - 1);  t : lyEx (8 * lyDad i + v) ≠ 0;  left✝ : 0 < k
    --> K : Item n (k - 1) (lyDown (8 * lyDad i + v))
    simp only [lt K (by omega), lyField.eq_1 u i 2, U.eq, l.not_ge, t, or_self, Nat.reduceEqDiff, reduceIte]
    --> ⊢ Part (↑8) (layTerm (lyField u i 3 v) (f (lyM_pos … + j)) 8) 1 (coA u i v * hcoef u n (k - 1) (lyDown (8 * lyDad i + v)) j) (1 / 2 ^ 62 + |coA u i v| * |lyDel (lyRowNo u (lyDown (8 * lyDad i + v)))| + (8 + 5) / 2 ^ 62)
    exact (U.near_coA I h l t).term (G _ (by omega) _ K _ (r ▸ q)) 8
  · gcongr _ * ?_
    have := Real.sum_mul_le_sqrt_mul_sqrt (range n) (|lyYs u (lyPiv i) ·|) fun v => √(lyEx (8 * c + v))
    --> this : ∑ i_1 ∈ range n, |lyYs u (lyPiv i) i_1| * √↑(lyEx (8 * c + i_1)) ≤ √(∑ i_1 ∈ range n, |lyYs u (lyPiv i) i_1| ^ 2) * √(∑ i ∈ range n, √↑(lyEx (8 * c + i)) ^ 2)
    --> ⊢ (long)
    simp [← Nat.cast_sum, C.sum] at this; grw [o.1] at this; simp only [lt J le_rfl, lyYn, U.eq, U.piv I, if_true]; grw [← this]
    --> this : … ≤ √(∑ x ∈ range n, lyYs u (lyPiv i) x ^ 2) * √↑(k + 1)  ⊢ (long)
    simp only [sum_add_distrib, ← sum_mul, sum_const, card_range, nsmul_eq_mul, coA]
    rw [sum_congr rfl (g := fun v => |lyYs u (lyPiv i) v| * √(lyEx (8 * c + v))) (by simp +contextual [lyCo, U.eq, U.piv I])]
    linarith only [show (n : ℝ) ≤ 6 from mod_cast Nat.le_of_lt_succ I.hn]

theorem good : ∀ k ≤ layD a, Good u n (fun i => if i < lyMid then lyM6_get i else lyM7_entry i) k := by
  have r {g f} (F : lyRule f) (G : ∀ k ≤ layD a, Good u n f k) (e : ∀ i, g i = f i ∨ g i = F.entry i) : ∀ k ≤ layD a, Good u n g k := fun k h i I j p => by
    --> U : Un e✝ a s u n;  g f : ℕ → ℕ;  F : lyRule f;  G : ∀ k ≤ layD a, Good u n f k
    --> e : ∀ (i : ℕ), g i = f i ∨ g i = F.entry i;  k : ℕ;  h : k ≤ layD a;  i : ℕ;  I : Item n k i;  j : ℕ
    --> p : j < lyLong n k  ⊢ Near (g (lyM_pos (lyRowNo u i) + j)) (hcoef u n k i j) |lyDel (lyRowNo u i)|
    obtain ⟨a, b⟩ := U.next I h p fun l _ => G l (by omega)
    --> U : Un e✝ a✝ s u n;  G : ∀ k ≤ layD a✝, Good u n f k;  h : k ≤ layD a✝
    --> a : lyM_find (lyM_pos (lyRowNo u i) + j) = lyRowNo u i
    --> b : Near (entry f (lyRowNo u i) j) (hcoef u n k i j) |lyDel (lyRowNo u i)|
    obtain e | e := e (lyM_pos (lyRowNo u i) + j) <;> simp only [e, F.entry_eq, F.new_eq, a, Nat.add_sub_cancel_left]; /-> U : Un e✝¹ a✝ s u n;  e : g (lyM_pos (lyRowNo u i) + j) = f (lyM_pos (lyRowNo u i) + j)  ⊢ Near (f (lyM_pos (lyRowNo u i) + j)) (hcoef u n k i j) |lyDel (lyRowNo u i)| -/ exacts [G k h i I j p, b]
  have s {l m f} (F : lyFloor l m f) (G : ∀ k ≤ layD a, Good u n f k) : ∀ k ≤ layD a, Good u n F.get k := r F.r G fun _ => by
    --> l m : ℕ;  f : ℕ → ℕ;  F : lyFloor l m f;  G : ∀ k ≤ layD a, Good u n f k
    --> ⊢ F.get x✝ = f x✝ ∨ F.get x✝ = F.r.entry x✝
    simp +contextual only [F.get_eq, F.out_eq, F.old_eq, Nat.add_sub_cancel']; /-> ⊢ (if F.first ≤ x✝ then if x✝ < F.mid then f x✝ else F.r.entry x✝ else f x✝) = f x✝ ∨ (if F.first ≤ x✝ then if x✝ < F.mid then f x✝ else F.r.entry x✝ else f x✝) = F.r.entry x✝ -/ split_ifs <;> simp
  have t {m f} (F : lyFloor 0 m f) (G) := (funext fun _ => by simp [F.get_eq, F.first_eq, lyCut, tidy% lyU.pos_eq 0, tidy% lyM.pos_eq 0] : F.get = F.out) ▸ s F G
  --> t : ∀ {m : ℕ} {f : ℕ → ℕ} (F : lyFloor 0 m f), (∀ k ≤ layD a, Good u n f k) → ∀ k ≤ layD a, Good u n F.out k
  refine (r (env_top% lyM7) · fun _ => by split <;> simp) <| s (env_top% lyM6) <| s (env_top% lyM5) <| t (env_top% lyM4) <| t (env_top% lyM3) fun k => ?_
  --> k : ℕ  ⊢ k ≤ layD a → Good u n lyM0 k
  induction k using Nat.strong_induction_on with | _ k G => ?_
  --> G : ∀ m < k, m ≤ layD a → Good u n lyM0 m
  intro h i I j p; rw [eqn% lyM0]
  --> h : k ≤ layD a;  i : ℕ;  I : Item n k i;  j : ℕ;  p : j < lyLong n k
  --> ⊢ Near (have g := lyM_find (lyM_pos (lyRowNo u i) + j); have j_1 := lyM_pos (lyRowNo u i) + j - lyM_pos g; lyNext (32 * g) j_1 (8 * (lyInfo (32 * g + 1) + j_1)) (lyInfo (32 * g + 2)) (lyInfo (32 * g + 3)) fun p => if p < lyM_pos (lyRowNo u i) + j then lyM0 p else layBad) (hcoef u n k i j) |lyDel (lyRowNo u i)|
  obtain ⟨a, b⟩ := U.next (f := fun p => if p < lyM_pos (lyRowNo u i) + j then lyM0 p else layBad) I h p fun l q i I j p => near_if fun _ => G l q (by omega) i I j p
  --> U : Un e a✝ s✝ u n
  --> r : ∀ {g f : ℕ → ℕ} (F : lyRule f), (∀ k ≤ layD a✝, Good u n f k) → … → ∀ k ≤ layD a✝, Good u n g k
  --> s : ∀ {l m : ℕ} {f : ℕ → ℕ} (F : lyFloor l m f), (∀ k ≤ layD a✝, Good u n f k) → ∀ k ≤ layD a✝, Good u n F.get k
  --> t : ∀ {m : ℕ} {f : ℕ → ℕ} (F : lyFloor 0 m f), (∀ k ≤ layD a✝, Good u n f k) → ∀ k ≤ layD a✝, Good u n F.out k
  --> G : ∀ m < k, m ≤ layD a✝ → Good u n lyM0 m;  h : k ≤ layD a✝
  --> a : lyM_find (lyM_pos (lyRowNo u i) + j) = lyRowNo u i
  --> b : Near (entry (fun p => if p < lyM_pos (lyRowNo u i) + j then lyM0 p else layBad) (lyRowNo u i) j) (hcoef u n k i j) |lyDel (lyRowNo u i)|
  simpa only [a, Nat.add_sub_cancel_left] using! b

theorem stored (I : Item n k i) (h : k + 2 ≤ layD a) (p : j < lyLong n k) : lyM_pos (lyRowNo u i) + j < lyEnd := by
  rw [lyEnd, lyCut]; /-> ⊢ lyM_pos (lyRowNo u i) + j < lyM_pos (lyU_pos (256 * 19)) -/ exact lyM.lt ((U.row I).1 _ (by have := U.small; omega)) (by simpa only [U.row I, I.width])

theorem dot {K q} (I : Item n k i) (h : k + 2 ≤ layD a) (H : Kern K f) {g} (F : Fibre a s u n k g ω R) (d : ∀ c, Col n k c → f (q + lyColumn c) = lyDrop (g c)) :
    Near (lyDot (lyTens (lyM_pos (lyRowNo u i)) q (lyLong n k) K) (lyXi (lyRowNo u i)) (lyTens lyEnd q (lyLong n k) K) (lyLong n k)) (∑ q, ω q * hpoly a s i q) (R * lyAmplify (lyRowNo u i)) := by
  have t := tol_pos (lyUw a); have r := t.trans_le F.1; rw [lyXi, if_pos (Nat.lt_of_add_right_lt (U.stored I h (I.cap.column I.col).1)), eqn% lyLowSum, (U.row I).2.2.2, I.width]
  --> t : 0 < lyTol (lyUw a);  r : 0 < R
  --> ⊢ Near (lyDot … (lyTens (lyM_pos (lyRowNo u i)) (lyV_pos 16384) (lyLong n k) lyLowTen) (lyTens lyEnd q (lyLong n k) K) (lyLong n k)) (∑ q, ω q * hpoly a s i q) (R * lyAmplify (lyRowNo u i))
  refine (near_dot (X := fun j => hcoef u n k i j * ∑ q, ω q * monom (lyUw a) s (lyAt (32 * n + k % 2) + j) q) (E := fun j => |lyDel (lyRowNo u i)|
    + (lyDev (16 * lyMat (lyM_pos (lyRowNo u i) + j)) / 1099511627776 + 1 : ℕ) * (1 / 8388608 + |lyDel (lyRowNo u i)|) * (R * beta u (lyAt (32 * n + k % 2) + j)))
    (fun j l => ?_) mat_end (H.tens _ _ _) (kern_low.tens _ _ _) (H.tens _ _ _)).mono ?_ ?_
  --> j : ℕ;  l : j < lyLong n k
  --> ⊢ ∃ a_1 b, lyMat (lyM_pos (lyRowNo u i) + j) = lyDrop a_1 ∧ f (q + j) = lyDrop b ∧ (a_1 < 2 ^ 64 → b < 2 ^ 64 → |layVal a_1 * layVal b - hcoef u n k i j * ∑ q, ω q * monom (lyUw a) s (lyAt (32 * n + k % 2) + j) q| ≤ |lyDel (lyRowNo u i)| + ↑(lyDev (16 * lyMat (lyM_pos (lyRowNo u i) + j)) / 1099511627776 + 1) * (1 / 8388608 + |lyDel (lyRowNo u i)|) * (R * beta u (lyAt (32 * n + k % 2) + j)))
  · have G := U.good k (by omega) i I j l; beta_reduce at G; have H := F.2 _ (I.cap.col l).1; specialize d _ (I.cap.col l).1; simp only [I.cap.col l] at d
    --> G : Near (if lyM_pos (lyRowNo u i) + j < lyMid then lyM6_get (lyM_pos (lyRowNo u i) + j) else lyM7_entry (lyM_pos (lyRowNo u i) + j)) (hcoef u n k i j) |lyDel (lyRowNo u i)|
    --> H : Near (g (lyAt (32 * n + k % 2) + j)) (∑ q, ω q * monom (lyUw a) s (lyAt (32 * n + k % 2) + j) q) (R * beta u (lyAt (32 * n + k % 2) + j))
    --> d : f (q + j) = lyDrop (g (lyAt (32 * n + k % 2) + j))
    simp only [lyMat, U.stored I h l, if_true]; refine ⟨_, _, rfl, d, fun p q => ?_⟩
    --> d : f (q✝ + j) = lyDrop (g (lyAt (32 * n + k % 2) + j))
    --> p : (if lyM_pos (lyRowNo u i) + j < lyMid then lyM6_get (lyM_pos (lyRowNo u i) + j) else lyM7_entry (lyM_pos (lyRowNo u i) + j)) < 2 ^ 64
    --> q : g (lyAt (32 * n + k % 2) + j) < 2 ^ 64
    --> ⊢ |layVal (if lyM_pos (lyRowNo u i) + j < lyMid then lyM6_get (lyM_pos (lyRowNo u i) + j) else lyM7_entry (lyM_pos (lyRowNo u i) + j)) * layVal (g (lyAt (32 * n + k % 2) + j)) - …| ≤ |lyDel (lyRowNo u i)| + ↑(lyDev (16 * lyDrop (if lyM_pos (lyRowNo u i) + j < lyMid then lyM6_get (lyM_pos (lyRowNo u i) + j) else lyM7_entry (lyM_pos (lyRowNo u i) + j))) / 1099511627776 + 1) * … * …
    grw [G.mul_le H p q, beta]; gcongr; grw [G.abs p]; generalize ite (_ < lyMid) (lyM6_get _) _ = x at p ⊢; generalize e : (_ + 1 : ℕ) = y
    --> ω : Conf e✝ → ℝ;  U : Un e✝ a s u n;  x : ℕ;  p : x < 2 ^ 64;  y : ℕ
    --> e : lyDev (16 * lyDrop x) / 1099511627776 + 1 = y
    --> ⊢ |layVal x| + |lyDel (lyRowNo u i)| ≤ ↑y * (1 / 8388608 + |lyDel (lyRowNo u i)|)
    obtain ⟨a, b, c⟩ : x ≤ 2 ^ 63 + 2 ^ 40 * y ∧ 2 ^ 63 ≤ x + 2 ^ 40 * y ∧ 1 ≤ y := by clear * - e p; rw [lyDev, lyDrop, if_neg (by omega)] at e; have : x / 16 < 2 ^ 59 + 2 ^ 36 * y := (by omega); /-> e : (16 * (x / 16) - 9223372036854775808 + (9223372036854775808 - 16 * (x / 16))) / 1099511627776 + 1 = y -/ omega
    rify at a b c; grw [mul_add, ← le_mul_of_one_le_left (abs_nonneg _) c, add_le_add_iff_right, layVal, abs_le]; /-> a : ↑x ≤ 2 ^ 63 + 2 ^ 40 * ↑y;  b : 2 ^ 63 ≤ ↑x + 2 ^ 40 * ↑y;  c : 1 ≤ ↑y  ⊢ -(↑y * (1 / 8388608)) ≤ ↑x / 9223372036854775808 - 1 ∧ ↑x / 9223372036854775808 - 1 ≤ ↑y * (1 / 8388608) -/ constructor <;> linarith only [a, b]
  --> ⊢ ∑ j ∈ range (lyLong n k), hcoef u n k i j * ∑ q, ω q * monom (lyUw a) s (lyAt (32 * n + k % 2) + j) q = ∑ q, ω q * hpoly a s i q
  · simp only [U.hpoly_eq I, mul_sum, mul_left_comm (ω _)]; /-> ⊢ ∑ x ∈ range (lyLong n k), ∑ i_1, hcoef u n k i x * (ω i_1 * monom (lyUw a) s (lyAt (32 * n + k % 2) + x) i_1) = ∑ x, ∑ x_1 ∈ range (lyLong n k), hcoef u n k i x_1 * (ω x * monom (lyUw a) s (lyAt (32 * n + k % 2) + x_1) x) -/ exact sum_comm
  --> ⊢ ∑ j ∈ range (lyLong n k), (|lyDel (lyRowNo u i)| + ↑(lyDev (16 * lyMat (lyM_pos (lyRowNo u i) + j)) / 1099511627776 + 1) * (1 / 8388608 + |lyDel (lyRowNo u i)|) * (R * beta u (lyAt (32 * n + k % 2) + j))) + ↑(lyLong n k) * (3900 / 2 ^ 62) + 1 / 2 ^ 46 ≤ R * lyAmplify (lyRowNo u i)
  · grw [lyAmplify, ← le_max_right]
    simp only [U.row I, U.eq, h, U.info I (by omega), Nat.reduceLT, Nat.reduceDiv, Nat.reduceMod, lyField, reduceIte, one_ne_zero, I.width, I.dm, I.dg, eqn% lyMass, Nat.cast_sum, sum_div, sum_mul,
      mul_add R, mul_sum, add_comm |_| (_ * _)]
    rw [sum_add_distrib, add_assoc, add_assoc]; refine add_le_add (sum_congr rfl fun j _ => ?_).le ?_
    --> j : ℕ;  x✝ : j ∈ range (lyLong n k)
    --> ⊢ … = R * (↑((lyDev (16 * lyMat (lyM_pos (lyRowNo u i) + j)) / 1099511627776 + 1) * lyBeta (262144 * lyUw a + 65536 * s + lyAt (32 * n + k % 2) + j)) / ↑(16 ^ n) * (1 / 8388608 + |lyDel (lyRowNo u i)|))
    · push_cast [beta, lyBet, U.eq, add_assoc]; /-> ⊢ (↑(… / 1099511627776) + 1) * … * (R * (↑(lyBeta (262144 * lyUw a + (65536 * s + (lyAt (32 * n + k % 2) + j)))) / 16 ^ n)) = R * ((↑(… / 1099511627776) + 1) * ↑(lyBeta (262144 * lyUw a + (65536 * s + (lyAt (32 * n + k % 2) + j)))) / 16 ^ n * …) -/ ring
    --> ⊢ ∑ x ∈ range (lyLong n k), |lyDel (lyRowNo u i)| + (↑(lyLong n k) * (3900 / 2 ^ 62) + 1 / 2 ^ 46) ≤ R * ((↑(lyLong n k) * (|lyDel (lyRowNo u i)| + 3900 / 4611686018427387904) + 1 / 70368744177664) / lyTol (lyUw a))
    · grw [← F.1, mul_div_cancel₀ _ t.ne', sum_const]; /-> ⊢ #(range (lyLong n k)) • |lyDel (lyRowNo u i)| + … ≤ … + 1 / 70368744177664 -/ norm_num [mul_add, add_assoc]

theorem pure : Fibre a s u n (layD a) (lyLower 0 u) (@wgt e (lyUw a)) (lyTol (lyUw a)) := by
  refine ⟨le_rfl, fun c ⟨I, l, p⟩ => ?_⟩
  --> c : ℕ;  x✝ : Col n (layD a) c;  I : Item n (lyDg c) c;  l : lyDg c ≤ layD a
  --> p : lyDg c % 2 = layD a % 2
  --> ⊢ Near (lyLower 0 u c) (∑ q, wgt (lyUw a) q * monom (lyUw a) s c q) (lyTol (lyUw a) * beta u c)
  rw [U.size.2.2.1] at p; obtain rfl := U.hn; rw [eqn% lyLower]; simp only [lyPure, U.row I, p, if_true, eqn% lyAlone, U.eq, U.sec]
  --> p : lyDg c % 2 = 0;  U : Un e a s u (layDim e s);  x✝ : Col (layDim e s) (layD a) c
  --> I : Item (layDim e s) (lyDg c) c
  --> ⊢ Near (lyMom (lyUw a) (lyPack fun s_1 => if s_1 = s then c else lyAt (32 * layDim e s_1 + 0))) … (lyTol (lyUw a) * beta u c)
  have J (t) (l : t < 4) : Item (layDim e t) (if t = s then lyDg c else 0) (if t = s then c else lyAt (32 * layDim e t + 0)) := by split_ifs with h; /-> h : t = s  ⊢ Item (layDim e t) (lyDg c) c -/ exacts [h ▸ I, U.nil l]
  have P := (part_pack fun t l => (J t l).lt).2
  --> P : ∀ s_1 < 4, lyPart (lyPack fun t => if t = s then c else lyAt (32 * layDim e t + 0)) s_1 = if s_1 = s then c else lyAt (32 * layDim e s_1 + 0)
  refine (U.mom (fun t l => (P t l).symm ▸ J t l) (by split_ifs <;> omega)).mono ?_ (le_of_eq ?_) <;> simp +contextual only [fun t l => P t (mem_range.1 l)]
  --> ⊢ ∑ x, wgt (lyUw a) x * ∏ x_1 ∈ range 4, monom (lyUw a) x_1 (if x_1 = s then c else lyAt (32 * layDim e x_1 + 0)) x = ∑ q, …
  · congr! 2; /-> x✝ : Conf e;  a✝ : x✝ ∈ univ  ⊢ ∏ x ∈ range 4, monom (lyUw a) x (if x = s then c else lyAt (32 * layDim e x + 0)) x✝ = monom (lyUw a) s c x✝ -/ rw [prod_eq_single_of_mem s (mem_range.2 U.hs) fun t l h => by rw [if_neg h, (U.one (U.nil (mem_range.1 l)) _).2], if_pos rfl]
  --> ⊢ lyTol (lyUw a) * ∏ x ∈ range 4, beta (a + 64 * x) (if x = s then c else lyAt (32 * layDim e x + 0)) = lyTol (lyUw a) * beta u c
  · rw [prod_eq_single_of_mem s (mem_range.2 U.hs) fun t l h => ?_, if_pos rfl, U.hu]
    --> t : ℕ;  l : t ∈ range 4;  h : t ≠ s
    --> ⊢ beta (a + 64 * t) (if t = s then c else lyAt (32 * layDim e t + 0)) = 1
    rw [mem_range] at l; rw [if_neg h, (U.un l).beta_eq (U.nil l)]; /-> l : t < 4  ⊢ ∏ v ∈ range (layDim e t), ↑(lyRise (lyKindOf (lyUw a) t v) t (lyEx (8 * lyAt (32 * layDim e t + 0) + v))) / 16 = 1 -/ exact prod_eq_one fun v p => by rw [(U.nil l).zero.2.2 v (mem_range.1 p)]; /-> v : ℕ;  p : v ∈ range (layDim e t)  ⊢ ↑(lyRise (lyKindOf (lyUw a) t v) t 0) / 16 = 1 -/ simp [lyRise]

theorem gam (I : Item n k c) (h : k < layD a) : 1 ≤ lyGam u ∧ ∀ i < n, ∑ v ∈ range n, |lyCo u i 0 v (lyEx (8 * c + v) + 1)| * beta u (lyUp (8 * c + v)) ≤ (lyGam u - 0.001) * beta u c := by
  simpa [U.row I, U.eq, I.dg, h.ne, beta, ← mul_div_assoc, ← sum_div, div_le_div_iff_of_pos_right] using U.T.1 _ (U.row I).2.1

theorem one_le_gam : 1 ≤ lyGam u := (U.gam (U.hn ▸ U.nil U.hs) (by have := U.size; omega)).1

theorem lower (F : Fibre a s u n (k + 1) (lyLower t u) ω R) (h : k < layD a) (p : i < n) :
    Fibre a s u n k (lyLower (8 * t + i + 1) u) (fun q => ω q * ∑ v ∈ range n, lyYs u i v * (lySig (lyKindOf (lyUw a) s v) s * pc q s v)) (R * lyGam u) := by
  have r := (tol_pos _).le.trans F.1; have := U.small
  --> r : 0 ≤ R;  this : u < 256 ∧ n < 7 ∧ layD a ≤ 20 ∧ layD a ≤ lyCap n
  refine ⟨F.1.trans (le_mul_of_one_le_right r U.one_le_gam), fun c ⟨I, _⟩ => ?_⟩
  --> c : ℕ;  x✝ : Col n k c;  I : Item n (lyDg c) c;  right✝ : lyDg c ≤ k ∧ lyDg c % 2 = k % 2
  --> ⊢ Near (lyLower (8 * t + i + 1) u c) (∑ q, … q * monom (lyUw a) s c q) (R * lyGam u * beta u c)
  rw [eqn% lyLower]; simp only [Nat.succ_ne_zero, if_false, U.eq, show (8 * t + i + 1) % 8 - 1 = i ∧ (8 * t + i + 1) / 8 = t by omega]
  --> ⊢ Near (layFin (∑ x ∈ range n, layTerm (lyCf (4096 * u + 512 * i + (256 * 0 + (32 * x + (lyEx (8 * c + x) + 1))))) (lyLower t u (lyUp (8 * c + x))) 8) (864691128455135232 * n) 32) (∑ x, (ω x * ∑ v ∈ range n, lyYs u i v * (lySig (lyKindOf (lyUw a) s v) s * pc x s v)) * monom (lyUw a) s c x) (R * lyGam u * beta u c)
  have b {v} (l : v ∈ range n) := I.up (mem_range.1 l) (by omega)
  --> b : ∀ {v : ℕ}, v ∈ range n → Item n (lyDg c + 1) (lyUp (8 * c + v)) ∧ lyEx (8 * lyUp (8 * c + v) + v) = lyEx (8 * c + v) + 1 ∧ lyDown (8 * lyUp (8 * c + v) + v) = c
  refine ((Part.sum fun v l => (U.cf p two_pos (mem_range.1 l) (x := lyEx (8 * c + v) + 1) (by have := I.ex_le (mem_range.1 l); omega)).term
    (F.2 _ (b l).1.col) 8).fin 1 (by simp) (by simp; ring) (by norm_num)).mono ?_ ?_
  --> ⊢ 1 * ∑ i_1 ∈ range n, lyCo u i 0 i_1 (lyEx (8 * c + i_1) + 1) * ∑ q, ω q * monom (lyUw a) s (lyUp (8 * c + i_1)) q = ∑ x, …
  · simp only [one_mul, mul_sum, sum_mul]; rw [sum_comm]; refine sum_congr rfl fun q _ => sum_congr rfl fun v l => ?_
    --> q : Conf e;  x✝ : q ∈ univ;  v : ℕ;  l : v ∈ range n
    --> ⊢ lyCo u i 0 v (lyEx (8 * c + v) + 1) * (ω q * monom (lyUw a) s (lyUp (8 * c + v)) q) = ω q * (lyYs u i v * (lySig (lyKindOf (lyUw a) s v) s * pc q s v)) * monom (lyUw a) s c q
    simp only [monom, U.hn, (b l).1.rise (mem_range.1 l) (by simp [b l]), b l, lyCo, U.eq, p, mem_range.1 l, and_self, if_true]; /-> ⊢ lyYs u i v * √↑(lyEx (8 * c + v) + 1) * (ω q * (lySig (lyKindOf (lyUw a) s v) s * pc q s v / √↑(lyEx (8 * c + v) + 1) * rise n c fun v x => lySig (lyKindOf (lyUw a) s v) s * pc q s v / √↑x)) = … * rise n c fun v x => lySig (lyKindOf (lyUw a) s v) s * pc q s v / √↑x -/ field_simp
  --> ⊢ 1 * (∑ i_1 ∈ range n, (1 / 2 ^ 62 + |lyCo u i 0 i_1 (lyEx (8 * c + i_1) + 1)| * (R * beta u (lyUp (8 * c + i_1))) + (↑8 + 5) / 2 ^ 62) + ↑8 / 2 ^ 61) ≤ R * lyGam u * beta u c
  · simp only [sum_add_distrib, mul_left_comm _ R, ← mul_sum, sum_const, card_range, nsmul_eq_mul]; grw [(U.gam I (by omega)).2 i p, I.hn]; push_cast
    --> ⊢ 1 * (7 * (1 / 2 ^ 62) + R * ((lyGam u - 1e-3) * beta u c) + 7 * ((8 + 5) / 2 ^ 62) + 8 / 2 ^ 61) ≤ R * lyGam u * beta u c
    linarith only [le_tol (lyUw a), F.1, le_mul_of_one_le_right r (U.one_le_beta I)]

theorem peak (f) (I : Item n k i) (F : Fibre a s u n l (lyLower t u) ω R)
    (h : l + (min 1 t + min 1 (t / 8)) = layD a ∧ k + 2 ≤ layD a + f ∧ f ≤ k ∧ k % 2 = l % 2 ∧ f + layD a ≤ l + 2 ∧ t % 8 ≤ n ∧ t / 8 ≤ n := by omega) :
    Near (lyPeak f t u i) (∑ q, ω q * hpoly a s i q) (R * lyPeakErr f u i) := by
  have := U.small; induction f using Nat.strong_induction_on generalizing k i l t ω R with | _ f H => ?_
  --> this : u < 256 ∧ n < 7 ∧ layD a ≤ 20 ∧ layD a ≤ lyCap n
  --> H : ∀ m < f, ∀ {k l i t : ℕ} {R : ℝ} {ω : Conf e → ℝ}, Item n k i → Fibre a s u n l (lyLower t u) ω R → l + (min 1 t + min 1 (t / 8)) = layD a ∧ k + 2 ≤ layD a + m ∧ m ≤ k ∧ k % 2 = l % 2 ∧ m + layD a ≤ l + 2 ∧ t % 8 ≤ n ∧ t / 8 ≤ n → Near (lyPeak m t u i) (∑ q, ω q * hpoly a s i q) (R * lyPeakErr m u i)
  rw [eqn% lyPeak, eqn% lyPeakErr]; split
  --> h✝ : f = 0
  --> ⊢ Near (lyLowGet (lyRowNo u i) t) (∑ q, ω q * hpoly a s i q) (R * lyAmplify (lyRowNo u i))
  · have : lyLowGet (lyRowNo u i) t = lyLowDot (lyRowNo u i) t := by simp +contextual [lyLowGet, lyLowMemo]
    simp only [this, lyLowDot, lyLowEta, eqn% lyLowSum, U.row I, I.width, I.dg, show (64 * u + t) / 64 = u ∧ layD a - (layD a - k) = k by omega, U.eq]
    --> ⊢ Near (lyDot (lyTens (lyM_pos (lyRowNo u i)) (lyV_pos (64 * u + t)) (lyLong n k) lyLowTen) (lyXi (lyRowNo u i)) (lyTens lyEnd (lyV_pos (64 * u + t)) (lyAt (32 * n + (k + 2)) - lyAt (32 * n + k % 2)) lyLowTen) (lyLong n k)) (∑ q, ω q * hpoly a s i q) (R * lyAmplify (lyRowNo u i))
    refine U.dot I (by omega) kern_low ⟨F.1, fun c ⟨J, _⟩ => F.2 c J.col⟩ fun c ⟨J, _⟩ => ?_
    --> c : ℕ;  x✝ : Col n k c;  J : Item n (lyDg c) c;  right✝ : lyDg c ≤ k ∧ lyDg c % 2 = k % 2
    --> ⊢ lyLow (lyV_pos (64 * u + t) + lyColumn c) = lyDrop (lyLower t u c)
    generalize e : 64 * u + t = g
    --> U : Un e✝ a s u n;  H : ∀ m < f, ∀ {k l i t : ℕ} {R : ℝ} {ω : Conf e✝ → ℝ}, …;  ω : Conf e✝ → ℝ
    --> g : ℕ;  e : 64 * u + t = g  ⊢ lyLow (lyV_pos g + lyColumn c) = lyDrop (lyLower t u c)
    obtain ⟨p, e⟩ : g < 16384 ∧ g / 64 = u ∧ g % 64 = t ∧ g % 8 = t % 8 ∧ layD a - (min 1 t + min 1 (t / 8)) = l := by omega
    have C : Col n l c := J.col
    have a := tidy% lyV.found (r := lyColumn c) p; have b := tidy% lyV.lt (r := lyColumn c) p
    --> U : Un e✝¹ a✝ s u n;  this✝ : u < 256 ∧ n < 7 ∧ layD a✝ ≤ 20 ∧ layD a✝ ≤ lyCap n
    --> H : ∀ m < f, ∀ {k l i t : ℕ} {R : ℝ} {ω : Conf e✝¹ → ℝ}, Item n k i → Fibre a✝ s u n l (lyLower t u) ω R → l + (min 1 t + min 1 (t / 8)) = layD a✝ ∧ k + 2 ≤ layD a✝ + m ∧ m ≤ k ∧ k % 2 = l % 2 ∧ m + layD a✝ ≤ l + 2 ∧ t % 8 ≤ n ∧ t / 8 ≤ n → Near (lyPeak m t u i) (∑ q, ω q * hpoly a✝ s i q) (R * lyPeakErr m u i)
    --> F : Fibre a✝ s u n l (lyLower t u) ω R
    --> h : l + (min 1 t + min 1 (t / 8)) = layD a✝ ∧ k + 2 ≤ layD a✝ + f ∧ f ≤ k ∧ k % 2 = l % 2 ∧ f + layD a✝ ≤ l + 2 ∧ t % 8 ≤ n ∧ t / 8 ≤ n
    --> e : g / 64 = u ∧ g % 64 = t ∧ g % 8 = t % 8 ∧ layD a✝ - (min 1 t + min 1 (t / 8)) = l
    --> a : (lyColumn c < if g / 64 % 64 < layJobs ∧ g % 8 ≤ lyUn (g / 64) ∧ g % 64 / 8 ≤ lyUn (g / 64) then lyLong (lyUn (g / 64)) (lyUd (g / 64) - (min 1 (g % 64) + min 1 (g % 64 / 8))) else 0) → lyV.find (lyV.pos g + lyColumn c) = g
    --> b : (lyColumn c < if g / 64 % 64 < layJobs ∧ g % 8 ≤ lyUn (g / 64) ∧ g % 64 / 8 ≤ lyUn (g / 64) then lyLong (lyUn (g / 64)) (lyUd (g / 64) - (min 1 (g % 64) + min 1 (g % 64 / 8))) else 0) → lyV.pos g + lyColumn c < lyV.pos 16384
    simp only [e, U.eq, U.size, h, and_self, if_true, (U.cap l).column C, true_implies] at a b
    --> a : lyV_find (lyV_pos g + lyColumn c) = g;  b : lyV_pos g + lyColumn c < lyV_pos 16384
    simp only [lyLow, a, b, e, U.eq, Nat.add_sub_cancel_left, (U.cap l).column C, if_true]
  --> h✝ : ¬f = 0  ⊢ (long)
  obtain _ | k := k; /-> I : Item n 0 i;  h : … ∧ 0 + 2 ≤ layD a + f ∧ f ≤ 0 ∧ 0 % 2 = l % 2 ∧ …  ⊢ (long) -/ omega
  --> I : Item n (k + 1) i;  h : … ∧ k + 1 + 2 ≤ layD a + f ∧ f ≤ k + 1 ∧ (k + 1) % 2 = l % 2 ∧ …  ⊢ (long)
  obtain _ | l := l; /-> F : Fibre a s u n 0 (lyLower t u) ω R;  h : 0 + (min 1 t + min 1 (t / 8)) = layD a ∧ k + 1 + 2 ≤ layD a + f ∧ f ≤ k + 1 ∧ (k + 1) % 2 = 0 % 2 ∧ f + layD a ≤ 0 + 2 ∧ t % 8 ≤ n ∧ t / 8 ≤ n  ⊢ (long) -/ omega
  --> F : Fibre a s u n (l + 1) (lyLower t u) ω R
  --> h : l + 1 + (min 1 t + min 1 (t / 8)) = layD a ∧ k + 1 + 2 ≤ layD a + f ∧ f ≤ k + 1 ∧ (k + 1) % 2 = (l + 1) % 2 ∧ f + layD a ≤ l + 1 + 2 ∧ t % 8 ≤ n ∧ t / 8 ≤ n
  --> ⊢ (long)
  have r := (le_tol _).trans F.1
  --> r : 5e-14 ≤ R  ⊢ (long)
  refine (((near_one.term (H _ (by omega) (U.dad I) (U.lower F (by omega) (U.piv I).1) (by have := (U.piv I).1; omega)) 8).add
    (Part.sum (n := fun _ => 1) (x := fun v => coA u i v * ∑ q, ω q * hpoly a s (lyDown (8 * lyDad i + v)) q)
    (e := fun v => 1 / 2 ^ 62 + |coA u i v| * (R * lyPeakErr (f - 2) u (lyDown (8 * lyDad i + v))) + (8 + 5) / 2 ^ 62) fun v p => ?_)).fin
    (lyField u i 0 4 / 32) (by simp) (by simp; ring) (by push_cast; ring)).mono ?_ ?_
  --> v : ℕ;  p : v ∈ range (lyUn u)
  --> ⊢ Part (↑8) (if lyEx (8 * lyDad i + v) = 0 then 864691128455135232 else layTerm (lyField u i 3 v) (lyPeak (f - 2) t u (lyDown (8 * lyDad i + v))) 8) 1 (coA u i v * ∑ q, ω q * hpoly a s (lyDown (8 * lyDad i + v)) q) (1 / 2 ^ 62 + |coA u i v| * (R * lyPeakErr (f - 2) u (lyDown (8 * lyDad i + v))) + (8 + 5) / 2 ^ 62)
  · simp only [mem_range, U.eq] at p; obtain q | ⟨-, q, _, J⟩ := U.field (U.dad I) p
    --> p : v < n;  q : lyField u i 1 v = 0 ∧ lyEx (8 * lyDad i + v) = 0
    · rw [if_pos q.2, coA_zero q.2, zero_mul]; /-> ⊢ Part (↑8) 864691128455135232 1 0 (1 / 2 ^ 62 + |0| * … + (8 + 5) / 2 ^ 62) -/ exact part_nil (by norm_num)
    --> p : v < n;  q : lyEx (8 * lyDad i + v) ≠ 0;  left✝ : 0 < k
    --> J : Item n (k - 1) (lyDown (8 * lyDad i + v))
    · rw [if_neg q]; /-> ⊢ Part (↑8) (layTerm (lyField u i 3 v) … 8) 1 … … -/ exact (U.near_coA I (by omega) p q).term (H _ (by omega) J F (by omega)) 8
  --> ⊢ ↑(lyField u i 0 4) / 32 * (1 * ∑ q, (ω q * ∑ v ∈ range n, lyYs u (lyPiv i) v * (lySig (lyKindOf (lyUw a) s v) s * pc q s v)) * hpoly a s (lyDad i) q + ∑ i_1 ∈ range (lyUn u), coA u i i_1 * ∑ q, ω q * hpoly a s (lyDown (8 * lyDad i + i_1)) q) = ∑ q, ω q * hpoly a s i q
  · simp only [U.hpoly_rec I, U.eq, mul_sum, sum_mul, sum_comm (s := range n), ← sum_add_distrib]; congr! 2; ring
  · simp only [mul_left_comm _ R, sum_add_distrib, ← mul_sum, sum_const, card_range, nsmul_eq_mul, U.eq, coA]; rw [mul_left_comm R (_ / _)]; gcongr _ * ?_
    push_cast; linarith only [r, show (n : ℝ) < 7 from mod_cast I.hn]

end Un

end Cb.Lay
end
end

section -- Lay.Passes
/-! The four passes. -/

set_option maxHeartbeats 200000
noncomputable section
namespace Cb.Lay
open Finset Numerics Cb.Fock

abbrev lyA : lyA.Env := env_top% lyA
abbrev lyZ : lyZ.Env := env_top% lyZ

variable {e a s u n k i t : ℕ} {m : Mono e}

/-- Position `t` is sector `t` before its pass, and `t + 4` after it. -/
def fn (a t i : ℕ) (q : Conf e) := if t < 4 then monom (lyUw a) t i q else hpoly a (t - 4) i q

def fnErr (a t i : ℕ) := if t < 4 then beta (a + 64 * t) i else lyAmplify (lyRowNo (a + 64 * (t - 4)) i)

def Stage (e a t : ℕ) (f : ℕ → ℕ → ℕ) := ∀ ⦃i j k l p q r s⦄,
  Item (layDim e (t % 4)) p i → Item (layDim e ((t + 1) % 4)) q j → Item (layDim e ((t + 2) % 4)) r k → Item (layDim e ((t + 3) % 4)) s l →
  p + q + r + s ≤ layD a ∧ q % 2 = p % 2 ∧ r % 2 = p % 2 ∧ s % 2 = p % 2 → (0 < t → s < layD a) ∧ (1 < t → r < layD a) ∧ (2 < t → q < layD a) ∧ (3 < t → p < layD a) →
  Near (f a (i + 65536 * (j + 65536 * (k + 65536 * l)))) (∑ q : Conf e, wgt (lyUw a) q * (fn a t i q * fn a (t + 1) j q * fn a (t + 2) k q * fn a (t + 3) l q))
    (lyTol (lyUw a) * (fnErr a t i * fnErr a (t + 1) j * fnErr a (t + 2) k * fnErr a (t + 3) l))

def rowErr (u i : ℕ) := lyPeakErr (if lyDg i = lyUd u then 2 else 0) u i

def hsum (e a c : ℕ) := ∑ q : Conf e, wgt (lyUw a) q * ∏ s ∈ range 4, hpoly a s (lyPart c s) q

def conv (a c : ℕ) := ∏ s ∈ range 4, lyConv (lyRowNo (a + 64 * s) (lyPart c s))

theorem tau_pos (a) : 0 < lyTau a := by rw [lyTau]; /-> ⊢ 0 < ↑(lyShrink a + 1) / 256 -/ positivity

theorem conv_pos (g) : 0 < lyConv g := prod_pos fun _ _ => prod_pos fun _ _ => div_pos (ratio_pos ..) (tau_pos _)

theorem near_undo {x X E r} (u i) (h : Near x X (E + r)) (p : 0 ≤ r := by positivity) :
    Near (lyUndo u i x) (lyConv (lyRowNo u i) * X) (lyConv (lyRowNo u i) * E + (1.01 * r + 9 / 2 ^ 62)) := by
  rw [eqn% lyUndo, lyCv]; have c := conv_pos (lyRowNo u i); generalize lyConv _ = y at *
  --> y : ℝ;  c : 0 < y
  --> ⊢ Near (layFin (layTerm (layRound y) x 1) 6917529027641081856 (4 * 1)) (y * X) (y * E + (1.01 * r + 9 / 2 ^ 62))
  refine ((part_term (x := y * X) (e := 1 / 2 ^ 62 + (y * E + 1.01 * r)) one_pos fun a b => ?_).fin 1 (by simp) (by norm_num) (by simp)).mono (one_mul _) (by push_cast; /-> ⊢ 1 * (1 / 2 ^ 62 + (y * E + 1.01 * r) + (1 + 5) / 2 ^ 62 + 1 / 2 ^ 61) ≤ y * E + (1.01 * r + 9 / 2 ^ 62) -/ linarith only)
  --> a : layRound y < 2 ^ 64;  b : x < 2 ^ 64
  --> ⊢ |layVal (layRound y) * layVal x - y * X| ≤ 1 / 2 ^ 62 + (y * E + 1.01 * r)
  grw [(near_round y).mul_le h a b, abs_of_pos c, mul_add]; gcongr; grw [le_abs_self y, (near_round y).abs a, abs_val a]; /-> ⊢ 1 + 1 / 2 ^ 62 ≤ 1.01 -/ norm_num

theorem Sect.part (S : Sect e) (h : deg m ≤ layTop e) (s) (l : s < 4) : Item (layDim e s) (sdeg m s) (lyPart (enc m) s) :=
  ((S.code_enc h).2.2.2 s l).symm ▸ (S.item h s l).1

theorem Item.parts {j l n₁ n₂ n₃ p q r s} (I : Item n p i) (J : Item n₁ q j) (K : Item n₂ r k) (L : Item n₃ s l) :
    letI f := lyPart (i + 65536 * (j + 65536 * (k + 65536 * l))); f 0 = i ∧ f 1 = j ∧ f 2 = k ∧ f 3 = l :=
  all4.1 (part_pack (f := ([i, j, k, l][·]!)) (all4.2 ⟨I.lt, J.lt, K.lt, L.lt⟩)).2

theorem quick {f} (Q : lyQuick f) : Kern Q.out f := fun p q n h l => by
  --> ⊢ Q.out p q n = lyTen p q n f
  simp only [Q.out_eq] at *; split_ifs at l ⊢; swap; /-> h✝ : ¬(p < lyLimit 0 ∧ q < lyLimit 1);  l : layBad < 2 ^ 64  ⊢ layBad = lyTen p q n f -/ simp [layBad] at l
  --> h✝ : p < lyLimit 0 ∧ q < lyLimit 1
  --> l : (lyUnroll n fun lk => lySqr (lyMat (p + lk) + f (q + lk))) < 2 ^ 64
  --> ⊢ (lyUnroll n fun lk => lySqr (lyMat (p + lk) + f (q + lk))) = lyTen p q n f
  rw [lyTen]; generalize (fun j => lySqr _) = g; clear l; obtain l | l := le_or_gt 10 n
  --> g : ℕ → ℕ;  l : 10 ≤ n  ⊢ lyUnroll n g = (range (min n 10)).sum g
  · obtain ⟨n, rfl⟩ := Nat.exists_eq_add_of_le' l; /-> h : 0 < n + 10;  l : 10 ≤ n + 10  ⊢ lyUnroll (n + 10) g = (range (min (n + 10) 10)).sum g -/ simp [lyUnroll, sum_range_succ, add_assoc]
  --> g : ℕ → ℕ;  l : n < 10  ⊢ lyUnroll n g = (range (min n 10)).sum g
  · interval_cases n <;> simp [lyUnroll, sum_range_succ, add_assoc]

namespace Arr
variable (A : Arr e a)
include A

theorem pass {f} (X : lyFill t f) (S : Stage e a t f) (h : t < 4 := by omega) : ∀ ⦃G⦄ (P : lyPass t X.first G), Kern G X.out → Stage e a (t + 1) P.get := by
  intro G P H i j k l p q r s I J K L d o; have U := A.un h; have := A.size
  --> G : ℕ → ℕ → ℕ → ℕ;  P : lyPass t X.first G;  H : Kern G X.out;  i j k l p q r s : ℕ
  --> I : Item (layDim e ((t + 1) % 4)) p i;  J : Item (layDim e ((t + 1 + 1) % 4)) q j
  --> K : Item (layDim e ((t + 1 + 2) % 4)) r k;  L : Item (layDim e ((t + 1 + 3) % 4)) s l
  --> d : p + q + r + s ≤ layD a ∧ q % 2 = p % 2 ∧ r % 2 = p % 2 ∧ s % 2 = p % 2
  --> o : (0 < t + 1 → s < layD a) ∧ (1 < t + 1 → r < layD a) ∧ (2 < t + 1 → q < layD a) ∧ (3 < t + 1 → p < layD a)
  --> U : Un e a t (a + 64 * t) (layDim e t)
  --> this : a < layJobs ∧ a < 64 ∧ layD a % 2 = 0 ∧ 4 ≤ layD a ∧ layD a ≤ layTop e ∧ layTop e ≤ 20
  --> ⊢ Near (P.get a (i + 65536 * (j + 65536 * (k + 65536 * l)))) (∑ q, wgt (lyUw a) q * (fn a (t + 1) i q * fn a (t + 1 + 1) j q * fn a (t + 1 + 2) k q * fn a (t + 1 + 3) l q)) (lyTol (lyUw a) * (fnErr a (t + 1) i * fnErr a (t + 1 + 1) j * fnErr a (t + 1 + 2) k * fnErr a (t + 1 + 3) l))
  simp only [add_assoc t, Nat.reduceAdd, Nat.add_mod_right, Nat.mod_eq_of_lt h] at J K L ⊢
  --> J : Item (layDim e ((t + 2) % 4)) q j;  K : Item (layDim e ((t + 3) % 4)) r k
  --> L : Item (layDim e t) s l
  --> ⊢ Near … (∑ x, wgt (lyUw a) x * (fn a (t + 1) i x * fn a (t + 2) j x * fn a (t + 3) k x * fn a (t + 4) l x)) (lyTol (lyUw a) * (fnErr a (t + 1) i * fnErr a (t + 2) j * fnErr a (t + 3) k * fnErr a (t + 4) l))
  have b {t k i} (I : Item (layDim e (t % 4)) k i) : 1 ≤ fnErr a t i := by
    rw [fnErr]; split_ifs with l; /-> L : Item (layDim e t✝) s l✝;  l : t < 4  ⊢ 1 ≤ beta (a + 64 * t) i -/ exacts [(A.un l).one_le_beta (Nat.mod_eq_of_lt l ▸ I), one_le_amplify _]
  have z := fun j (_ : j < 4) => (A.unit (t + j)).2.2.2.1
  --> z : ∀ j < 4, lyUn (a + 64 * (t + j)) = layDim e ((t + j) % 4)
  simp only [all4, mul_add, ← add_assoc, Nat.reduceMul] at z; have R := U.row L
  --> z : lyUn (a + 64 * t + 0) = layDim e ((t + 0) % 4) ∧ lyUn (a + 64 * t + 64) = layDim e ((t + 1) % 4) ∧ lyUn (a + 64 * t + 128) = layDim e ((t + 2) % 4) ∧ lyUn (a + 64 * t + 192) = layDim e ((t + 3) % 4)
  --> R : (∀ (g : ℕ), a + 64 * t + 256 * (s + 20 - layD a) < g → lyRowNo (a + 64 * t) l < lyU_pos g) ∧ lyRowNo (a + 64 * t) l < lyU_pos 5376 ∧ lyRu (lyRowNo (a + 64 * t) l) = a + 64 * t ∧ lyRi (lyRowNo (a + 64 * t) l) = l
  simp only [P.get_eq, I.parts J K L, tidy% lyM.succ (lyRowNo _ _), R, L.width, Nat.add_sub_cancel_left, eqn% lySeg, eqn% lySlot, I.dg, J.dg, K.dg, L.dg]
  rw [if_pos (Nat.lt_of_add_right_lt (U.stored L (by omega) (L.cap.column L.col).1))]
  --> ⊢ Near (lyDot (P.tens (lyM_pos (lyRowNo (a + 64 * t) l)) (lyAddr (p + 21 * q + 441 * r + 9261 * (a + 64 * t)) (lyFibre i j k) - X.first) (lyLong (layDim e t) s)) (lyXi (lyRowNo (a + 64 * t) l)) (P.eta (lyZ_pos (p + 21 * q + 441 * r + 9261 * (a + 64 * t)) + (s / 2 + lyFibDegs (p + 21 * q + 441 * r + 9261 * (a + 64 * t)) * lyFibre i j k) - P.base)) (lyLong (layDim e t) s)) … …
  obtain ⟨g, x, n, u, v, e⟩ : ∃ g, p + 21 * q + 441 * r + 9261 * (a + 64 * t) = g ∧ g < 2370816 ∧ 592704 * t ≤ g ∧ g < 592704 * (t + 1)
      ∧ g / 9261 = a + 64 * t ∧ g % 21 = p ∧ g / 21 % 21 = q ∧ g / 441 % 21 = r ∧ p + q + r ≤ layD a := by
    refine ⟨_, rfl, ?_⟩; generalize e : _ + 9261 * _ = g; clear o
    --> A : Arr e✝ a;  S : Stage e✝ a t f;  I : Item (layDim e✝ ((t + 1) % 4)) p i
    --> U : Un e✝ a t (a + 64 * t) (layDim e✝ t)
    --> this : a < layJobs ∧ a < 64 ∧ layD a % 2 = 0 ∧ 4 ≤ layD a ∧ layD a ≤ layTop e✝ ∧ layTop e✝ ≤ 20
    --> J : Item (layDim e✝ ((t + 2) % 4)) q j;  K : Item (layDim e✝ ((t + 3) % 4)) r k
    --> L : Item (layDim e✝ t) s l;  b : ∀ {t k i : ℕ}, Item (layDim e✝ (t % 4)) k i → 1 ≤ fnErr a t i
    --> z : lyUn (a + 64 * t + 0) = layDim e✝ ((t + 0) % 4) ∧ lyUn (a + 64 * t + 64) = layDim e✝ ((t + 1) % 4) ∧ lyUn (a + 64 * t + 128) = layDim e✝ ((t + 2) % 4) ∧ lyUn (a + 64 * t + 192) = layDim e✝ ((t + 3) % 4)
    --> g : ℕ;  e : p + 21 * q + 441 * r + 9261 * (a + 64 * t) = g
    --> ⊢ g < 2370816 ∧ 592704 * t ≤ g ∧ g < 592704 * (t + 1) ∧ g / 9261 = a + 64 * t ∧ g % 21 = p ∧ g / 21 % 21 = q ∧ g / 441 % 21 = r ∧ p + q + r ≤ layD a
    simp only [show g / 21 = q + 21 * (r + 21 * (a + 64 * t)) by omega, show g / 441 = r + 21 * (a + 64 * t) by omega]; /-> ⊢ g < 2370816 ∧ 592704 * t ≤ g ∧ g < 592704 * (t + 1) ∧ g / 9261 = a + 64 * t ∧ g % 21 = p ∧ (q + 21 * (r + 21 * (a + 64 * t))) % 21 = q ∧ (r + 21 * (a + 64 * t)) % 21 = r ∧ p + q + r ≤ layD a -/ and_intros <;> omega
  --> ⊢ Near (lyDot (P.tens (lyM_pos (lyRowNo (a + 64 * t) l)) … (lyLong (layDim e✝ t) s)) (lyXi (lyRowNo (a + 64 * t) l)) … (lyLong (layDim e✝ t) s)) … …
  have F : lyFibre i j k < lyBulk (g / 9261) (g % 21) (g / 21 % 21) (g / 441 % 21) := by
    simpa only [e, lyBulk, eqn% lyFibre, lyPeers, I.dm, I.dg, J.dm, J.dg, U.eq, this, d, z.2, and_self, if_true] using digit_lt I.rk.1 (digit_lt J.rk.1 K.rk.1)
  have m : lyRoom g = layD a - (p + q + r) := by simp only [lyRoom, e, U.eq]
  have y : s / 2 < lyFibDegs g := by rw [lyFibDegs, m]; clear * - d; /-> e : ℕ  ⊢ s / 2 < (layD a - (p + q + r)) / 2 + 1 -/ omega
  rw [x, P.eta_eq, Nat.add_sub_cancel' (P.base_eq ▸ le_add_right (lyZ.mono u))]
  simp only [tidy% lyZ.found n (digit_lt y F), Nat.add_sub_cancel_left, digit y, P.tens_eq, e, U.eq, ← d.2.2.2, Nat.mod_add_div]
  --> ⊢ Near (lyDot (lyTens (lyM_pos (lyRowNo (a + 64 * t) l)) (lyAddr g (lyFibre i j k) - X.first) (lyLong (layDim e✝ t) s) G) (lyXi (lyRowNo (a + 64 * t) l)) (lyTens lyEnd (lyAddr g (lyFibre i j k) - X.first) (lyLong (layDim e✝ t) s) G) (lyLong (layDim e✝ t) s)) … …
  refine (U.dot (ω := fun q => wgt (lyUw a) q * (fn a (t + 1) i q * fn a (t + 2) j q * fn a (t + 3) k q)) L (by clear x e; omega) H
    ⟨le_mul_of_one_le_right (tol_pos _).le (one_le_mul_of_one_le_of_one_le (one_le_mul_of_one_le_of_one_le (b I) (b J)) (b K)),
    fun c C => (S ((Nat.mod_eq_of_lt h).symm ▸ C.1) I J K (by have := C.2; clear * - this d; omega) (by clear * - o h; omega)).mono ?_ (le_of_eq ?_)⟩ fun c ⟨C, c₁⟩ => ?_).mono
    (by simp [fn.eq_1 a (t + 4), mul_assoc]) (by simp [fnErr.eq_1 a (t + 4), mul_assoc])
  --> c : ℕ;  C : Col (layDim e✝ t) s c
  --> ⊢ ∑ q, wgt (lyUw a) q * (fn a t c q * fn a (t + 1) i q * fn a (t + 2) j q * fn a (t + 3) k q) = ∑ q, (fun q => wgt (lyUw a) q * (fn a (t + 1) i q * fn a (t + 2) j q * fn a (t + 3) k q)) q * monom (lyUw a) t c q
  · congr! 1; rw [fn.eq_1 a t, if_pos h]; /-> x✝ : Conf e✝;  a✝ : x✝ ∈ univ  ⊢ wgt (lyUw a) x✝ * (monom (lyUw a) t c x✝ * fn a (t + 1) i x✝ * fn a (t + 2) j x✝ * fn a (t + 3) k x✝) = … x✝ * monom (lyUw a) t c x✝ -/ ring
  --> c : ℕ;  C : Col (layDim e✝ t) s c
  --> ⊢ lyTol (lyUw a) * (fnErr a t c * fnErr a (t + 1) i * fnErr a (t + 2) j * fnErr a (t + 3) k) = lyTol (lyUw a) * (… * fnErr a (t + 3) k) * beta (a + 64 * t) c
  · rw [fnErr.eq_1 a t, if_pos h]; /-> ⊢ lyTol (lyUw a) * (beta (a + 64 * t) c * fnErr a (t + 1) i * fnErr a (t + 2) j * fnErr a (t + 3) k) = … -/ ring
  --> c : ℕ;  x✝ : Col (layDim e✝ t) s c;  C : Item (layDim e✝ t) (lyDg c) c
  --> c₁ : lyDg c ≤ s ∧ lyDg c % 2 = s % 2
  --> ⊢ X.out (lyAddr g (lyFibre i j k) - X.first + lyColumn c) = lyDrop (f a (c + 65536 * (i + 65536 * (j + 65536 * k))))
  obtain ⟨w, o, x⟩ : lyRoom g % 2 = p % 2 ∧ lyRoom g ≤ layD a ∧ lyDg c ≤ lyRoom g ∧ lyDg c % 2 = lyRoom g % 2 := by clear * - this d m c₁; /-> e : ℕ;  this : a < layJobs ∧ a < 64 ∧ layD a % 2 = 0 ∧ 4 ≤ layD a ∧ layD a ≤ layTop e ∧ layTop e ≤ 20 -/ omega
  obtain ⟨x, y⟩ := (U.cap _ o).column (C.col x); rw [w] at y
  --> x : lyColumn c < lyLong (layDim e✝ t) (lyRoom g)
  --> y : lyAt (32 * layDim e✝ t + p % 2) + lyColumn c = c
  replace x : lyColumn c < lyFibLen g := by simpa only [eqn% lyFibLen, e, U.eq]
  obtain ⟨u, v⟩ : lyA_pos g + (lyColumn c + lyFibLen g * lyFibre i j k) < X.last ∧ X.first + (lyAddr g (lyFibre i j k) - X.first + lyColumn c) = lyA_pos g + (lyColumn c + lyFibLen g * lyFibre i j k) := by
    have a : lyA_pos _ ≤ lyA_pos _ := lyA.mono u; have b : lyA_pos _ + _ < lyA_pos _ := lyA.lt v (digit_lt x F); rw [X.last_eq, X.first_eq, eqn% lyAddr]; clear * - a b; /-> e : ℕ;  a : lyA_pos (592704 * t) ≤ lyA_pos g;  b : lyA_pos g + (lyColumn c + lyFibLen g * lyFibre i j k) < lyA_pos (592704 * (t + 1))  ⊢ … < lyA_pos (592704 * (t + 1)) ∧ lyA_pos (592704 * t) + (lyA_pos g + lyFibLen g * lyFibre i j k - lyA_pos (592704 * t) + lyColumn c) = … -/ omega
  simp only [X.out_eq, u, v, if_true, X.entry_eq, tidy% lyA.found n (digit_lt x F)]
  --> ⊢ lyDrop (f (g / 9261 % 64) (lyWho g (lyA_pos g + (lyColumn c + lyFibLen g * lyFibre i j k)))) = …
  simp only [eqn% lyWho, eqn% lyFibre, lyPeers, I.dm, I.dg, J.dm, J.dg, e, U.eq, z.2, Nat.add_sub_cancel_left, digit x, digit I.rk.1, digit J.rk.1, y, I.rk, J.rk, K.rk]

theorem true_zero (p : ¬(deg m % 2 = 0 ∧ cls m = 0)) : trueDer e a m = 0 := by
  obtain ⟨y, l, o⟩ : ∃ y < 3, ∏ s ∈ range 4, lySign y s ^ sdeg m s = -1 := by
    simp only [lySign, ← pow_mul, prod_pow_eq_pow_sum, sum4, neg_one_pow_eq_neg_one_iff_odd (by norm_num : (-1 : ℝ) ≠ 1), Nat.odd_iff]
    --> ⊢ ∃ y < 3, ((if y = 0 then 1 else 0 / y) * sdeg m 0 + (if y = 0 then 1 else 1 / y) * sdeg m 1 + (if y = 0 then 1 else 2 / y) * sdeg m 2 + (if y = 0 then 1 else 3 / y) * sdeg m 3) % 2 = 1
    contrapose! p; simp [all3] at p; rw [← A.sum_sdeg, sum4, cls]; /-> p : (sdeg m 0 + sdeg m 1 + sdeg m 2 + sdeg m 3) % 2 = 0 ∧ (sdeg m 1 + 2 * sdeg m 2 + 3 * sdeg m 3) % 2 = 0 ∧ (sdeg m 2 + sdeg m 3) % 2 = 0  ⊢ (sdeg m 0 + sdeg m 1 + sdeg m 2 + sdeg m 3) % 2 = 0 ∧ (sdeg m 1 + sdeg m 3) % 2 + 2 * ((sdeg m 2 + sdeg m 3) % 2) = 0 -/ omega
  let σ (i : Fin (layN e)) := lySign y (laySec e i)
  replace o : ∏ i, σ i ^ m i = -1 := by simpa [sdeg, ← prod_pow_eq_pow_sum, prod_comm (s := range 4), A.var] using o
  suffices ∀ u, trueFun e a (σ * u) = trueFun e a u by
    --> this : ∀ (u : Fin (layN e) → ℝ), trueFun e a (σ * u) = trueFun e a u
    simpa [(fact_pos m).ne', self_eq_neg] using congrFun (HasTay.unique (d := fun m => (∏ i, σ i ^ m i) * (trueDer e a m / fact m)) (hasDer_true e a)
      fun u => this u ▸ (hasDer_true e a _).congr_fun fun _ => by simp only [pw, Pi.mul_apply, mul_pow, prod_mul_distrib]; ring) m |>.trans congr($o * _)
  obtain rfl := A.base.1; intro u
  --> m : Mono (lyUw a / 2);  A : Arr (lyUw a / 2) a;  σ u : Fin (layN (lyUw a / 2)) → ℝ
  --> ⊢ trueFun (lyUw a / 2) a (σ * u) = trueFun (lyUw a / 2) a u
  simp only [trueFun, quad, add_comm _ (logW ..), Real.exp_add (logW ..), ← A.base.2.1]; rw [← A.weight.sum_mirror A.toSect l]
  --> ⊢ ∑ q, Real.exp (logW (lyUw a / 2) (lyUw a % 2) q) * Real.exp ((σ * u) ⬝ᵥ (matA (lyUw a / 2) a).mulVec (σ * u) / 2 + vecY (lyUw a / 2) a (mirror y q) ⬝ᵥ (σ * u)) = ∑ x, Real.exp (logW (lyUw a / 2) (lyUw a % 2) x) * Real.exp (u ⬝ᵥ (matA (lyUw a / 2) a).mulVec u / 2 + vecY (lyUw a / 2) a x ⬝ᵥ u)
  have s (i) : σ i * σ i = 1 := by simp only [σ, lySign, ← mul_pow]; /-> ⊢ ((-1 * -1) ^ if y = 0 then 1 else laySec (lyUw a / 2) ↑i / y) = 1 -/ simp
  simp only [Matrix.mulVec, dotProduct, mul_sum, Pi.mul_apply]; congr! 5 with q _ i
  --> q : Conf (lyUw a / 2);  a✝ : q ∈ univ
  --> ⊢ ∑ x, ∑ i, σ x * u x * (matA (lyUw a / 2) a x i * (σ i * u i)) = ∑ x, ∑ i, u x * (matA (lyUw a / 2) a x i * u i)
  · congr! 2 with i _ j; rw [matA, Matrix.of_apply]; split_ifs with h
    --> i : Fin (layN (lyUw a / 2));  a✝¹ : i ∈ univ;  j : Fin (layN (lyUw a / 2));  a✝ : j ∈ univ
    --> h : laySec (lyUw a / 2) ↑i = laySec (lyUw a / 2) ↑j
    --> ⊢ σ i * u i * (layA a ↑i ↑j * (σ j * u j)) = u i * (layA a ↑i ↑j * u j)
    · rw [show σ j = σ i from congrArg (lySign y) h.symm]; /-> ⊢ σ i * u i * (layA a ↑i ↑j * (σ i * u j)) = u i * (layA a ↑i ↑j * u j) -/ linear_combination u i * layA a i j * u j * s i
    --> i : Fin (layN (lyUw a / 2));  a✝¹ : i ∈ univ;  j : Fin (layN (lyUw a / 2));  a✝ : j ∈ univ
    --> h : ¬laySec (lyUw a / 2) ↑i = laySec (lyUw a / 2) ↑j
    --> ⊢ σ i * u i * (0 * (σ j * u j)) = u i * (0 * u j)
    · simp
  --> q : Conf (lyUw a / 2);  a✝¹ : q ∈ univ;  i : Fin (layN (lyUw a / 2));  a✝ : i ∈ univ
  --> ⊢ vecY (lyUw a / 2) a (mirror y q) i * (σ i * u i) = vecY (lyUw a / 2) a q i * u i
  · have t := (A.var i).1
    --> t : laySec (lyUw a / 2) ↑i < 4
    simp only [vecY, A.sum_sec _ t, sum_mul]; congr! 1 with v r; rw [mem_range] at r
    --> v : ℕ;  r : v < layDim (lyUw a / 2) (laySec (lyUw a / 2) ↑i)
    --> ⊢ layY a (↑i) v * pc (mirror y q) (laySec (lyUw a / 2) ↑i) v * (σ i * u i) = layY a (↑i) v * pc q (laySec (lyUw a / 2) ↑i) v * u i
    simp only [A.weight.pc_eq _ t r, A.weight.cellP_mirror q l t (A.weight.var t r).1]; have := s i; simp only [σ] at this ⊢; clear * - this; /-> this : lySign y (laySec (lyUw a / 2) ↑i) * lySign y (laySec (lyUw a / 2) ↑i) = 1  ⊢ layY a (↑i) v * (lySign y (laySec (lyUw a / 2) ↑i) * cellP (lyUw a) q (laySec (lyUw a / 2) ↑i) (lyCellOf (lyUw a) (laySec (lyUw a / 2) ↑i) v)) * (lySign y (laySec (lyUw a / 2) ↑i) * u i) = layY a (↑i) v * cellP (lyUw a) q (laySec (lyUw a / 2) ↑i) (lyCellOf (lyUw a) (laySec (lyUw a / 2) ↑i) v) * u i -/ grind only

variable (h : deg m ≤ layD a)
include h

theorem le_top : deg m ≤ layTop e := h.trans A.size.2.2.2.2.1

theorem near_der (p : deg m % 2 = 0 ∧ cls m = 0) : letI f := lyPart (enc m)
    Near (lyDer a (f 0) (f 1) (f 2) (f 3)) (conv a (enc m) * hsum e a (enc m)) (lyTol (lyUw a) * (conv a (enc m) * ∏ s ∈ range 4, rowErr (a + 64 * s) (f s)) + 37 / 2 ^ 62) := by
  have I := A.part (A.le_top h); have := A.size; rw [← A.sum_sdeg, sum4] at h p; rw [cls] at p
  --> h : sdeg m 0 + sdeg m 1 + sdeg m 2 + sdeg m 3 ≤ layD a
  --> p : (sdeg m 0 + sdeg m 1 + sdeg m 2 + sdeg m 3) % 2 = 0 ∧ (sdeg m 1 + sdeg m 3) % 2 + 2 * ((sdeg m 2 + sdeg m 3) % 2) = 0
  --> I : ∀ s < 4, Item (layDim e s) (sdeg m s) (lyPart (enc m) s)
  --> this : a < layJobs ∧ a < 64 ∧ layD a % 2 = 0 ∧ 4 ≤ layD a ∧ layD a ≤ layTop e ∧ layTop e ≤ 20
  simp only [conv, hsum, lyDer]; generalize lyPart (enc m) = f, sdeg m = k at *
  --> f k : ℕ → ℕ;  h : k 0 + k 1 + k 2 + k 3 ≤ layD a
  --> p : (k 0 + k 1 + k 2 + k 3) % 2 = 0 ∧ (k 1 + k 3) % 2 + 2 * ((k 2 + k 3) % 2) = 0
  --> I : ∀ s < 4, Item (layDim e s) (k s) (f s)
  --> ⊢ Near (lyUndo (a + 64 * 0) (f 0) (lyUndo (a + 64 * 1) (f 1) (lyUndo (a + 64 * 2) (f 2) (lyUndo (a + 64 * 3) (f 3) (lyHerm a (f 0) (f 1) (f 2) (f 3)))))) ((∏ s ∈ range 4, lyConv (lyRowNo (a + 64 * s) (f s))) * ∑ q, wgt (lyUw a) q * ∏ s ∈ range 4, hpoly a s (f s) q) (lyTol (lyUw a) * ((∏ s ∈ range 4, lyConv (lyRowNo (a + 64 * s) (f s))) * ∏ s ∈ range 4, rowErr (a + 64 * s) (f s)) + 37 / 2 ^ 62)
  suffices Near (lyHerm a (f 0) (f 1) (f 2) (f 3)) (∑ q : Conf e, wgt (lyUw a) q * ∏ s ∈ range 4, hpoly a s (f s) q) (lyTol (lyUw a) * ∏ s ∈ range 4, rowErr (a + 64 * s) (f s) + 0) from
    (near_undo _ _ <| near_undo _ _ <| near_undo _ _ <| near_undo _ _ this).mono (by rw [prod4]; ring) (by simp only [prod4]; /-> this : Near (lyHerm a (f 0) (f 1) (f 2) (f 3)) (∑ q, wgt (lyUw a) q * ∏ s ∈ range 4, hpoly a s (f s) q) (lyTol (lyUw a) * ∏ s ∈ range 4, rowErr (a + 64 * s) (f s) + 0)  ⊢ (long) -/ linarith only)
  --> ⊢ Near (lyHerm a (f 0) (f 1) (f 2) (f 3)) (∑ q, …) (lyTol (lyUw a) * … + 0)
  have b (s) (l : s < 4) : rowErr (a + 64 * s) (f s) = lyPeakErr (if k s = layD a then 2 else 0) (a + 64 * s) (f s) := by simp only [rowErr, A.unit, (I s l).dg]
  by_cases! t : ∀ s < 4, k s ≠ layD a
  --> t : ∀ s < 4, k s ≠ layD a
  · obtain ⟨i, j, k, l⟩ := all4.1 I; rw [all4] at t
    --> h : k✝ 0 + k✝ 1 + k✝ 2 + k✝ 3 ≤ layD a
    --> p : (k✝ 0 + k✝ 1 + k✝ 2 + k✝ 3) % 2 = 0 ∧ (k✝ 1 + k✝ 3) % 2 + 2 * ((k✝ 2 + k✝ 3) % 2) = 0
    --> I : ∀ s < 4, Item (layDim e s) (k✝ s) (f s)
    --> b : ∀ s < 4, rowErr (a + 64 * s) (f s) = lyPeakErr (if k✝ s = layD a then 2 else 0) (a + 64 * s) (f s)
    --> t : k✝ 0 ≠ layD a ∧ k✝ 1 ≠ layD a ∧ k✝ 2 ≠ layD a ∧ k✝ 3 ≠ layD a;  i : Item (layDim e 0) (k✝ 0) (f 0)
    --> j : Item (layDim e 1) (k✝ 1) (f 1);  k : Item (layDim e 2) (k✝ 2) (f 2)
    --> l : Item (layDim e 3) (k✝ 3) (f 3)
    have S : Stage e a 0 fun a c => lyMom (lyUw a) c := fun i j k l p q r s I J K L d _ => by
      --> h : k✝¹ 0 + k✝¹ 1 + k✝¹ 2 + k✝¹ 3 ≤ layD a
      --> p✝ : (k✝¹ 0 + k✝¹ 1 + k✝¹ 2 + k✝¹ 3) % 2 = 0 ∧ (k✝¹ 1 + k✝¹ 3) % 2 + 2 * ((k✝¹ 2 + k✝¹ 3) % 2) = 0
      --> I✝ : ∀ s < 4, Item (layDim e s) (k✝¹ s) (f s)
      --> b : ∀ s < 4, rowErr (a + 64 * s) (f s) = lyPeakErr (if k✝¹ s = layD a then 2 else 0) (a + 64 * s) (f s)
      --> t : k✝¹ 0 ≠ layD a ∧ k✝¹ 1 ≠ layD a ∧ k✝¹ 2 ≠ layD a ∧ k✝¹ 3 ≠ layD a
      --> i✝ : Item (layDim e 0) (k✝¹ 0) (f 0);  j✝ : Item (layDim e 1) (k✝¹ 1) (f 1)
      --> k✝ : Item (layDim e 2) (k✝¹ 2) (f 2);  l✝ : Item (layDim e 3) (k✝¹ 3) (f 3);  i j k l p q r s : ℕ
      --> I : Item (layDim e (0 % 4)) p i;  J : Item (layDim e ((0 + 1) % 4)) q j
      --> K : Item (layDim e ((0 + 2) % 4)) r k;  L : Item (layDim e ((0 + 3) % 4)) s l
      --> d : p + q + r + s ≤ layD a ∧ q % 2 = p % 2 ∧ r % 2 = p % 2 ∧ s % 2 = p % 2
      --> x✝ : (0 < 0 → s < layD a) ∧ (1 < 0 → r < layD a) ∧ (2 < 0 → q < layD a) ∧ (3 < 0 → p < layD a)
      --> ⊢ Near ((fun a c => lyMom (lyUw a) c) a (i + 65536 * (j + 65536 * (k + 65536 * l)))) (∑ q, wgt (lyUw a) q * (fn a 0 i q * fn a (0 + 1) j q * fn a (0 + 2) k q * fn a (0 + 3) l q)) (lyTol (lyUw a) * (fnErr a 0 i * fnErr a (0 + 1) j * fnErr a (0 + 2) k * fnErr a (0 + 3) l))
      simpa [prod4, fn, fnErr, I.parts J K L] using A.mom (c := i + 65536 * (j + 65536 * (k + 65536 * l))) (k := ([p, q, r, s][·]!)) (by simp [all4, I.parts J K L, I, J, K, L]) d.2
    replace S := tidy% A.pass (t := 0) (env_top% lyX0) S
    --> S : ∀ ⦃G : ℕ → ℕ → ℕ → ℕ⦄ (P : lyPass 0 { first := lyX0_first, first_eq := lyX0_first.eq_def, last := lyX0_last, last_eq := lyX0_last.eq_def, entry := lyX0_entry, entry_eq := ⋯, out := lyX0_out, out_eq := ⋯ }.first G), Kern G { first := lyX0_first, first_eq := lyX0_first.eq_def, last := lyX0_last, last_eq := lyX0_last.eq_def, entry := lyX0_entry, entry_eq := ⋯, out := lyX0_out, out_eq := ⋯ }.out → Stage e a (0 + 1) P.get
    replace S := tidy% S (env_top% lyY0) (tidy% quick (env_top% lyK0))
    --> S : Stage e a (0 + 1) { base := lyY0_base, base_eq := lyY0_base.eq_def, tens := lyY0_tens, tens_eq := ⋯, eta := lyY0_eta, eta_eq := ⋯, get := lyY0_get, get_eq := ⋯ }.get
    replace S := tidy% A.pass (t := 1) (env_top% lyX1) S
    --> S : ∀ ⦃G : ℕ → ℕ → ℕ → ℕ⦄ (P : lyPass 1 { first := lyX1_first, first_eq := lyX1_first.eq_def, last := lyX1_last, last_eq := lyX1_last.eq_def, entry := lyX1_entry, entry_eq := ⋯, out := lyX1_out, out_eq := ⋯ }.first G), Kern G { first := lyX1_first, first_eq := lyX1_first.eq_def, last := lyX1_last, last_eq := lyX1_last.eq_def, entry := lyX1_entry, entry_eq := ⋯, out := lyX1_out, out_eq := ⋯ }.out → Stage e a (1 + 1) P.get
    replace S := tidy% S (env_top% lyY1) fun _ _ _ _ _ => (eqn% lyK1) _ _ _
    --> S : Stage e a (1 + 1) { base := lyY1_base, base_eq := lyY1_base.eq_def, tens := lyY1_tens, tens_eq := ⋯, eta := lyY1_eta, eta_eq := ⋯, get := lyY1_get, get_eq := ⋯ }.get
    replace S := tidy% A.pass (t := 2) (env_top% lyX2) S
    --> S : ∀ ⦃G : ℕ → ℕ → ℕ → ℕ⦄ (P : lyPass 2 { first := lyX2_first, first_eq := lyX2_first.eq_def, last := lyX2_last, last_eq := lyX2_last.eq_def, entry := lyX2_entry, entry_eq := ⋯, out := lyX2_out, out_eq := ⋯ }.first G), Kern G { first := lyX2_first, first_eq := lyX2_first.eq_def, last := lyX2_last, last_eq := lyX2_last.eq_def, entry := lyX2_entry, entry_eq := ⋯, out := lyX2_out, out_eq := ⋯ }.out → Stage e a (2 + 1) P.get
    replace S := tidy% S (env_top% lyY2) (tidy% quick (env_top% lyK2))
    --> S : Stage e a (2 + 1) { base := lyY2_base, base_eq := lyY2_base.eq_def, tens := lyY2_tens, tens_eq := ⋯, eta := lyY2_eta, eta_eq := ⋯, get := lyY2_get, get_eq := ⋯ }.get
    replace S := tidy% A.pass (t := 3) (env_top% lyX3) S
    --> S : ∀ ⦃G : ℕ → ℕ → ℕ → ℕ⦄ (P : lyPass 3 { first := lyX3_first, first_eq := lyX3_first.eq_def, last := lyX3_last, last_eq := lyX3_last.eq_def, entry := lyX3_entry, entry_eq := ⋯, out := lyX3_out, out_eq := ⋯ }.first G), Kern G { first := lyX3_first, first_eq := lyX3_first.eq_def, last := lyX3_last, last_eq := lyX3_last.eq_def, entry := lyX3_entry, entry_eq := ⋯, out := lyX3_out, out_eq := ⋯ }.out → Stage e a (3 + 1) P.get
    replace S := tidy% S (env_top% lyY3) fun _ _ _ _ _ => (eqn% lyK3) _ _ _
    --> S : Stage e a (3 + 1) { base := lyY3_base, base_eq := lyY3_base.eq_def, tens := lyY3_tens, tens_eq := ⋯, eta := lyY3_eta, eta_eq := ⋯, get := lyY3_get, get_eq := ⋯ }.get
    simpa [eqn% lyHerm, i.dg, j.dg, k.dg, l.dg, A.base, t, prod4, rowErr, (eqn% lyPeakErr) 0, fn, fnErr, A.unit 1, A.unit 2, A.unit 3] using S i j k l (by omega) (by omega)
  --> t : ∃ s < 4, k s = layD a
  obtain ⟨s, l, t⟩ := t; have U := A.un l
  --> s : ℕ;  l : s < 4;  t : k s = layD a;  U : Un e a s (a + 64 * s) (layDim e s)
  have z (r) (q : r < 4) (_ : r ≠ s) : k r = 0 := by interval_cases r <;> interval_cases s <;> omega
  rw [show lyHerm a _ _ _ _ = lyPeak 2 0 (a + 64 * s) (f s) by
    simp only [eqn% lyHerm, all4.1 fun s l => (I s l).dg, A.base]; /-> ⊢ (if k 0 = layD a then lyPeak 2 0 (a + 64 * 0) (f 0) else if k 1 = layD a then lyPeak 2 0 (a + 64 * 1) (f 1) else if k 2 = layD a then lyPeak 2 0 (a + 64 * 2) (f 2) else if k 3 = layD a then lyPeak 2 0 (a + 64 * 3) (f 3) else lyY3_get a (f 0 + 65536 * (f 1 + 65536 * (f 2 + 65536 * f 3)))) = lyPeak 2 0 (a + 64 * s) (f s) -/ interval_cases s <;> simp [t, z, show 0 ≠ layD a by omega]]
  --> ⊢ Near (lyPeak 2 0 (a + 64 * s) (f s)) … …
  refine (U.peak 2 (I s l) U.pure).mono (sum_congr rfl fun q _ => ?_) ?_
  --> q : Conf e;  x✝ : q ∈ univ
  --> ⊢ wgt (lyUw a) q * hpoly a s (f s) q = wgt (lyUw a) q * ∏ s ∈ range 4, hpoly a s (f s) q
  · rw [prod_eq_single_of_mem s (mem_range.2 l) fun r p h => (A.one (z r (mem_range.1 p) h ▸ I r (mem_range.1 p)) q).1]
  --> ⊢ lyTol (lyUw a) * lyPeakErr 2 (a + 64 * s) (f s) ≤ … + 0
  have := tol_pos (lyUw a); have := (peakErr_nonneg 2 (f s)).resolve_right (by linarith only [U.one_le_gam] : ¬lyGam (a + 64 * s) < 0)
  --> this✝ : 0 < lyTol (lyUw a);  this : 0 ≤ lyPeakErr 2 (a + 64 * s) (f s)
  grw [← mul_prod_erase _ _ (mem_range.2 l), b s l, if_pos t, ← one_le_prod fun r p => ?_, mul_one, add_zero]
  --> r : ℕ;  p : r ∈ (range 4).erase s  ⊢ 1 ≤ rowErr (a + 64 * r) (f r)
  simp at p; rw [b r p.2, z r p.2 p.1, if_neg (by omega), eqn% lyPeakErr]; /-> p : ¬r = s ∧ r < 4  ⊢ 1 ≤ if 0 = 0 then lyAmplify (lyRowNo (a + 64 * r) (f r)) else ↑(lyField (a + 64 * r) (f r) 0 4) / 32 * (lyGam (a + 64 * r) * lyPeakErr (0 - 1) (a + 64 * r) (lyDad (f r)) + ∑ v ∈ range (lyUn (a + 64 * r)), |lyCo (a + 64 * r) (lyPiv (f r)) 1 v (lyEx (8 * lyDad (f r) + v))| * lyPeakErr (0 - 2) (a + 64 * r) (lyDown (8 * lyDad (f r) + v)) + 1e-3) -/ exact one_le_amplify _

theorem true_eq : lyTau a ^ deg m * (conv a (enc m) * hsum e a (enc m)) = lyNorm (lyUw a) * trueDer e a m := by
  have l := A.le_top h; have I := A.part l
  --> l : deg m ≤ layTop e;  I : ∀ s < 4, Item (layDim e s) (sdeg m s) (lyPart (enc m) s)
  simp only [hsum, trueDer, mul_sum, wgt, A.base, mul_left_comm _ (_ * Real.exp _)]; congr! 1 with q
  --> q : Conf e;  a✝ : q ∈ univ
  --> ⊢ lyNorm (lyUw a) * Real.exp (logW e (layH a) q) * (lyTau a ^ deg m * (conv a (enc m) * ∏ s ∈ range 4, hpoly a s (lyPart (enc m) s) q)) = lyNorm (lyUw a) * (fact m * (Real.exp (logW e (layH a) q) * tay (fun x1 x2 => matA e a x1 x2) (vecY e a q) m))
  rw [mul_assoc, mul_left_comm (fact m), ← A.fact_enc l, eqn% layFact, ← prod4 (lyFact <| lyPart _ ·), A.tay_emb q l, ← A.sum_sdeg, ← prod_pow_eq_pow_sum]
  --> ⊢ lyNorm (lyUw a) * (Real.exp (logW e (layH a) q) * ((∏ i ∈ range 4, lyTau a ^ sdeg m i) * …)) = lyNorm (lyUw a) * (Real.exp (logW e (layH a) q) * (↑(∏ s ∈ range 4, lyFact (lyPart (enc m) s)) * ∏ s ∈ range 4, tay (fun x1 x2 => matA e a x1 x2) (vecY e a q) (emb e s (lyPart (enc m) s))))
  simp only [Nat.cast_prod, conv, ← prod_mul_distrib]; congr! 3 with s p
  --> s : ℕ;  p : s ∈ range 4
  --> ⊢ lyTau a ^ sdeg m s * (lyConv (lyRowNo (a + 64 * s) (lyPart (enc m) s)) * hpoly a s (lyPart (enc m) s) q) = ↑(lyFact (lyPart (enc m) s)) * …
  have d := (single_le_sum (by simp) p).trans (A.sum_sdeg.trans_le h); rw [mem_range] at p
  --> p : s < 4;  d : sdeg m s ≤ layD a
  simp only [lyConv, (A.un p).row (I s p) d, (A.un p).eq, hpoly, rise, ← mul_assoc, lyFact, Nat.cast_prod]
  rw [← (I s p).sum, ← prod_pow_eq_pow_sum, (I s p).dm]; simp only [pow_eq_prod_const, ← prod_mul_distrib]; congr! 3 with v _ x
  --> v : ℕ;  a✝¹ : v ∈ range (layDim e s);  x : ℕ;  a✝ : x ∈ range (lyEx (8 * lyPart (enc m) s + v))
  --> ⊢ lyTau a * (lyRatio (a + 64 * s) v (x + 1) / lyTau a) * (↑(x + 1) / lyRatio (a + 64 * s) v (x + 1)) = ↑(x + 1)
  have := tau_pos a; have := ratio_pos (a + 64 * s) v (x + 1); /-> this✝ : 0 < lyTau a;  this : 0 < lyRatio (a + 64 * s) v (x + 1) -/ field_simp

end Arr

end Cb.Lay
end
end

section -- Lay.Box
/-! Sums over boxes, and Hankel products. -/

set_option maxHeartbeats 200000
noncomputable section
namespace Cb.Lay
open Finset Numerics Cb.Fock

variable {e a b c k l x s : ℕ} {m n : Mono e}

theorem Code.corner (h : Code e b c) : lyCorner e b + lyPlace e b c = layRank e c := by
  have := h.rank; have := lyB.mono (Nat.add_le_add_left h.num.1.2.1 (16384 * e))
  --> this✝ : lyStart e (4 * lyDeg b + lyCls b) 0 + layRank e c = lyB_pos (16384 * e + lyNum b) + lyPlace e b c
  --> this : lyB.pos (16384 * e + lyBox0 (4 * lyDeg b + lyCls b)) ≤ lyB.pos (16384 * e + lyNum b)
  simp only [eqn% lyCorner, h.corners, lyStart, add_zero] at *; /-> this✝ : lyB_pos (16384 * e + lyBox0 (4 * lyDeg b + lyCls b)) ≤ lyB_pos (16384 * e + lyNum b);  this : lyB_pos … + layRank e c = lyB_pos (16384 * e + lyNum b) + lyPlace e b c  ⊢ lyB_pos (16384 * e + lyNum b) - lyB_pos (16384 * e + lyBox0 (4 * lyDeg b + lyCls b)) + lyPlace e b c = layRank e c -/ omega

theorem short_mul (x y) : layShort x * layShort y = (2 * lyMatch x y - 281474943156225) / 281474976710656 := by
  push_cast [layShort, lyMatch, show ∀ x : ℕ, x % 16777216 ≤ 16777215 by omega]; /-> ⊢ (2 * ↑(x % 16777216) - 16777215) * 59604644775390625e-24 * ((2 * ↑(y % 16777216) - 16777215) * 59604644775390625e-24) = (2 * (↑(x % 16777216) * ↑(y % 16777216) + (16777215 - ↑(x % 16777216)) * (16777215 - ↑(y % 16777216))) - 281474943156225) / 281474976710656 -/ ring

theorem short_int : layShort (layInt a c) = layShort (layLimb a c) := by rw [layShort, layInt, Nat.mod_mod, layShort]

def line (s n y z : ℕ) (g : ℕ → ℕ → ℕ) (q p : ℕ) := ∑ i ∈ range n, g (q + y * (lyMove (s + i) % 65536)) (p + z * i)

theorem line_comm (s t n k y z u v g) : line s n y z (line t k u v g) = line t k u v (line s n y z g) := by
  ext q p; simp only [line]; rw [sum_comm]; /-> q p : ℕ  ⊢ ∑ y_1 ∈ range k, ∑ x ∈ range n, g (q + y * (lyMove (s + x) % 65536) + u * (lyMove (t + y_1) % 65536)) (p + z * x + v * y_1) = ∑ i ∈ range k, ∑ i_1 ∈ range n, g (q + u * (lyMove (t + i) % 65536) + y * (lyMove (s + i_1) % 65536)) (p + v * i + z * i_1) -/ simp only [add_right_comm]

theorem line_add (y z g q p) : line s a y z g q p + line (s + a) b y z g q (p + z * a) = line s (a + b) y z g q p := by
  simp only [line, sum_range_add, add_assoc, mul_add]

theorem sum_match (f g : ℕ → ℕ) : ∑ i ∈ range k, lyMatch (f i) (g i)
    = 2 * ∑ i ∈ range k, f i % 16777216 * (g i % 16777216) + 281474943156225 * k - 16777215 * ∑ i ∈ range k, (f i % 16777216 + g i % 16777216) := by
  refine Nat.eq_sub_of_add_eq ?_
  --> ⊢ ∑ i ∈ range k, lyMatch (f i) (g i) + … = 2 * ∑ i ∈ range k, f i % 16777216 * (g i % 16777216) + 281474943156225 * k
  induction k with
  --> ⊢ ∑ i ∈ range 0, lyMatch (f i) (g i) + 16777215 * ∑ i ∈ range 0, (f i % 16777216 + g i % 16777216) = 2 * ∑ i ∈ range 0, f i % 16777216 * (g i % 16777216) + 281474943156225 * 0
  | zero => rfl
  --> h : ∑ i ∈ range k, lyMatch (f i) (g i) + 16777215 * ∑ i ∈ range k, (f i % 16777216 + g i % 16777216) = 2 * ∑ i ∈ range k, f i % 16777216 * (g i % 16777216) + 281474943156225 * k
  --> ⊢ ∑ i ∈ range (k + 1), lyMatch (f i) (g i) + 16777215 * ∑ i ∈ range (k + 1), (f i % 16777216 + g i % 16777216) = 2 * ∑ i ∈ range (k + 1), f i % 16777216 * (g i % 16777216) + 281474943156225 * (k + 1)
  | succ k h => simp only [sum_range_succ]; rw [lyMatch]; zify [show ∀ x : ℕ, x % 16777216 ≤ 16777215 by omega] at h ⊢; linear_combination h

theorem dots_line {x} (H : layDots x) (q p s n y z) : H.f0 q p s n y z = line s n y z (fun q p => lyMatch (lyOut q) (x p)) q p := by
  induction n with
  --> ⊢ H.f0 q p s 0 y z = line s 0 y z (fun q p => lyMatch (lyOut q) (x p)) q p
  | zero => rw [H.f0_eq, if_pos rfl, line, sum_range_zero]
  | succ n h =>
    --> h : H.f0 q p s n y z = line s n y z (fun q p => lyMatch (lyOut q) (x p)) q p
    --> ⊢ H.f0 q p s (n + 1) y z = line s (n + 1) y z (fun q p => lyMatch (lyOut q) (x p)) q p
    rw [H.f0_eq, if_neg (by omega)]; split_ifs with l; swap; /-> l : ¬((n + 1) % 7 = 0 ∧ s + (n + 1) < lyRuns ∧ y < 4294967296 ∧ z < 4294967296)  ⊢ H.f0 q p s (n + 1 - 1) y z + lyMatch (lyOut (q + y * (lyMove (s + (n + 1 - 1)) % 65536))) (x (p + z * (n + 1 - 1))) = … -/ · simp only [Nat.add_sub_cancel, h, line, sum_range_succ]
    --> l : (n + 1) % 7 = 0 ∧ s + (n + 1) < lyRuns ∧ y < 4294967296 ∧ z < 4294967296
    --> ⊢ H.sevens q p s ((n + 1) / 7 - 1) y z = line s (n + 1) y z (fun q p => lyMatch (lyOut q) (x p)) q p
    generalize e : _ - 1 = k; rw [show n + 1 = 7 + 7 * k by omega]; replace l := l.2.2; clear h e
    --> k : ℕ;  l : y < 4294967296 ∧ z < 4294967296
    --> ⊢ H.sevens q p s k y z = line s (7 + 7 * k) y z (fun q p => lyMatch (lyOut q) (x p)) q p
    have r (i) : ∀ k < 4, lyPart (lyRun i) k = lyMove (i + k) % 65536 := by rw [eqn% lyRun]; /-> ⊢ ∀ k < 4, lyPart (lyPack fun k => lyMove (i + k) % 65536) k = lyMove (i + k) % 65536 -/ exact (part_pack fun _ _ => by omega).2
    induction k generalizing s p <;> rw [H.sevens_eq, ← line_add, line, sum_match] <;>
      simp only [all4.1 (r _), Nat.mod_eq_of_lt l.1, Nat.mod_eq_of_lt l.2, sum_range_succ, sum_range_zero, add_zero, zero_add, mul_zero, add_assoc s, Nat.reduceAdd, Nat.reduceMul, if_true]
    · rw [line, sum_range_zero, add_zero]
    --> a✝ : ∀ (p s : ℕ), H.sevens q p s n✝ y z = line s (7 + 7 * n✝) y z (fun q p => lyMatch (lyOut q) (x p)) q p
    --> ⊢ (long)
    · rename_i k h; /-> h : ∀ (p s : ℕ), H.sevens q p s k y z = line s (7 + 7 * k) y z (fun q p => lyMatch (lyOut q) (x p)) q p  ⊢ (long) -/ rw [if_neg k.succ_ne_zero, Nat.add_sub_cancel, h, add_comm k, mul_one_add]

theorem dots_cube {x} (H : layDots x) (q p r i s j u t k y z) :
    H.f4 q p r i s j u t k y z = line t k y z (line s j u i (line r i 1 1 fun q p => lyMatch (lyOut q) (x p))) q p := by
  have h (n f) : lySum n f = ∑ i ∈ range n, f i := by simp +contextual [lySum]
  have a (q p r i a b s j u v t k y z) : H.f2 q p r i a b s j u v t k y z = line t k y z (line s j u v (line r i a b fun q p => lyMatch (lyOut q) (x p))) q p := by
    simp only [H.f2_eq, H.f1_eq, h, dots_line, line]
  simp only [H.f4_eq, H.f3_eq, a, line_comm r, line_comm s t, line_comm s (t + _), ite_self, ← Nat.cast_add, line_add, Nat.add_sub_cancel' (k.div_le_self 2)]

namespace Sect
variable (S : Sect e)
include S

theorem sum_box {M : Type} [AddCommMonoid M] (hk : k ≤ layTop e) (hx : x < 4) (F : ℕ → ℕ → M) {g : Mono e → M}
    (h : ∀ m, deg m = k → cls m = x → F (lyPack (sdeg m)) (lyPlace e (lyPack (sdeg m)) (enc m)) = g m) :
    ∑ j ∈ range (lyBoxes (4 * k + x)), (letI b := lyBox (lyBox0 (4 * k + x) + j); ∑ r ∈ range (lyVol e b), F b r) = ∑ m ∈ mons k with cls m = x, g m := by
  rw [← S.sum_mon hk hx (f := fun r => letI c := layMon e k x r; F (layBox c) (lyPlace e (layBox c) c)) fun r m p q t _ => by rw [p, (S.code_enc (q.trans_le hk)).1.box, h m q t]]
  --> ⊢ … = ∑ r ∈ range (layCnt e k x), F (layBox (layMon e k x r)) (lyPlace e (layBox (layMon e k x r)) (layMon e k x r))
  refine .trans (sum_congr rfl fun j l => ?_) (lyB.sum _ (16384 * e + lyBox0 (4 * k + x)) _).symm
  --> j : ℕ;  l : j ∈ range (lyBoxes (4 * k + x))  ⊢ (long)
  obtain ⟨b, -, hb, rfl, rfl, t⟩ := S.box hk hx (mem_range.1 l)
  --> b : ℕ;  hb : b < 2 ^ 64;  hk : lyDeg b ≤ layTop e;  hx : lyCls b < 4
  --> h : ∀ (m : Fin (layN e) → ℕ), deg m = lyDeg b → cls m = lyCls b → …
  --> l : j ∈ range (lyBoxes (4 * lyDeg b + lyCls b))
  --> t : lyBox0 (4 * lyDeg b + lyCls b) + j = lyNum b ∧ lyBox (lyNum b) = b ∧ (16384 * e + lyNum b) / 16384 = e ∧ (16384 * e + lyNum b) % 16384 = lyNum b
  --> ⊢ (long)
  simp only [add_assoc _ _ j, t, hk, if_true]; congr! 1 with r p
  --> r : ℕ;  p : r ∈ range (lyVol e b)
  --> ⊢ F b r = F (layBox (layMon e (lyDeg b) (lyCls b) (lyB_pos (16384 * e + lyNum b) - lyB_pos (16384 * e + lyBox0 (4 * lyDeg b + lyCls b)) + r))) (lyPlace e (layBox (layMon e (lyDeg b) (lyCls b) (lyB_pos (16384 * e + lyNum b) - lyB_pos (16384 * e + lyBox0 (4 * lyDeg b + lyCls b)) + r))) (layMon e (lyDeg b) (lyCls b) (lyB_pos (16384 * e + lyNum b) - lyB_pos (16384 * e + lyBox0 (4 * lyDeg b + lyCls b)) + r)))
  obtain ⟨c, d⟩ := S.code hb hk (mem_range.1 p); have := c.corner
  --> c : Code e b (lyCode e b r);  d : lyPlace e b (lyCode e b r) = r
  --> this : lyCorner e b + lyPlace e b (lyCode e b r) = layRank e (lyCode e b r)
  simp only [eqn% lyCorner, c.corners, d, lyStart, add_zero] at this; /-> this : lyB_pos (16384 * e + lyNum b) - lyB_pos (16384 * e + lyBox0 (4 * lyDeg b + lyCls b)) + r = layRank e (lyCode e b r) -/ simp only [this, c.mon, c.box, d]

theorem sum_sides {M : Type} [AddCommMonoid M] (hk : k ≤ layTop e) (hx : x < 4) (F : ℕ → ℕ → ℕ → ℕ → ℕ → M) {g : Mono e → M}
    (h : ∀ m, deg m = k → cls m = x → letI f := lyPart (enc m); F (lyPack (sdeg m)) (lyRk (f 0)) (lyRk (f 1)) (lyRk (f 2)) (lyRk (f 3)) = g m) :
    ∑ j ∈ range (lyBoxes (4 * k + x)), (letI b := lyBox (lyBox0 (4 * k + x) + j)
      ∑ s ∈ range (lySide e b 3), ∑ r ∈ range (lySide e b 2), ∑ q ∈ range (lySide e b 1), ∑ p ∈ range (lySide e b 0), F b p q r s) = ∑ m ∈ mons k with cls m = x, g m := by
  rw [← S.sum_box hk hx (fun b r => letI z := lySide e b; F b (r % z 0) (r / z 0 % z 1) (r / z 0 / z 1 % z 2) (r / z 0 / z 1 / z 2)) fun m p q => ?_]
  · congr! 1; rw [← sum_digit, ← sum_digit, ← sum_digit]; /-> a✝ : x✝ ∈ range (lyBoxes (4 * k + x))  ⊢ (long) -/ rfl
  --> m : Fin (layN e) → ℕ;  p : deg m = k;  q : cls m = x  ⊢ (long)
  obtain ⟨a, b, c, -⟩ := all4.1 (S.code_enc (p.trans_le hk)).1.rk
  --> a : lyRk (lyPart (enc m) 0) < lySide e (lyPack (sdeg m)) 0
  --> b : lyRk (lyPart (enc m) 1) < lySide e (lyPack (sdeg m)) 1
  --> c : lyRk (lyPart (enc m) 2) < lySide e (lyPack (sdeg m)) 2  ⊢ (long)
  simp only [eqn% lyPlace, digit a, digit b, digit c, h m p q]

theorem move (h : deg m + deg n ≤ layTop e) (s) (l : s < 4) : lyMove (lyMoves (enc m) (lyPack (sdeg n)) s + lyRk (lyPart (enc n) s)) % 65536 = lyRk (lyPart (enc (m + n)) s) := by
  have i := S.part (deg_add m n ▸ h) s l
  --> i : Item (layDim e s) (sdeg (m + n) s) (lyPart (enc (m + n)) s)
  refine (congrArg (· % 65536) ?_).trans (Nat.mod_eq_of_lt (Nat.lt_of_add_left_lt (i.rk.2.trans_lt i.lt)))
  --> ⊢ lyMove (lyMoves (enc m) (lyPack (sdeg n)) s + lyRk (lyPart (enc n) s)) = lyRk (lyPart (enc (m + n)) s)
  have b := le_of_add_le_right h
  --> b : deg n ≤ layTop e
  rw [← S.add_enc h, eqn% layAdd, (part_pack fun s l => ((S.part (le_of_add_le_left h) s l).plus (S.part b s l) (sdeg_add s ▸ (S.part (deg_add m n ▸ h) s l).hk)).2.lt).2 s l,
    eqn% lyMove, lyPlus, eqn% lyMoves, (S.part b s l).dg, (S.code_enc b).2.2.1 s l]

theorem limb {x} (H : layDots x) (p) (h : deg m + l ≤ layTop e) (o : layE (a % 64) = e) :
    lyCentre a (enc m) l (H.total a (enc m) l p) = ∑ n ∈ mons l with cls n = cls m, layShort (layInt a (enc (m + n))) * layShort (x (p + layRank e (enc n))) := by
  have hl := le_of_add_le_right h; have hm := le_of_add_le_left h
  --> hl : l ≤ layTop e;  hm : deg m ≤ layTop e
  simp only [short_int, short_mul, ← sum_div, sum_sub_distrib, ← mul_sum, eqn% lyCentre, H.total_eq, H.piece_eq, o, S.deg_enc hm, S.cls_enc hm]; congr 2; swap
  --> ⊢ 281474943156225 * ↑(layCnt e l (cls m)) = ∑ x ∈ mons l with cls x = cls m, 281474943156225
  · rw [← S.sum_mon hl (cls_lt_four m) fun _ _ _ _ _ _ => rfl]; /-> ⊢ 281474943156225 * ↑(layCnt e l (cls m)) = ∑ r ∈ range (layCnt e l (cls m)), 281474943156225 -/ simp [mul_comm]
  --> ⊢ 2 * ∑ x_1 ∈ range (lyBoxes (4 * l + cls m)), H.box e (enc m) (lyBox (lyBox0 (4 * l + cls m) + x_1)) (lyO_pos (32 * a + (deg m + l))) p = 2 * ∑ i ∈ mons l with cls i = cls m, ↑(lyMatch (layLimb a (enc (m + i))) (x (p + layRank e (enc i))))
  simp only [H.box_eq, dots_cube, line, Nat.cast_sum, one_mul]; congr 1
  refine S.sum_sides hl (cls_lt_four m) (fun b i j k r => letI d := layBox (enc m) + b; letI z := lySide e d; letI n := lySide e b; letI t := lyMoves (enc m) b
    (lyMatch (lyOut (lyO_pos (32 * a + (deg m + l)) + lyCorner e d + z 0 * z 1 * z 2 * (lyMove (t 3 + r) % 65536) + z 0 * z 1 * (lyMove (t 2 + k) % 65536) + z 0 * (lyMove (t 1 + j) % 65536) + lyMove (t 0 + i) % 65536))
      (x (p + lyCorner e b + n 0 * n 1 * n 2 * r + n 0 * n 1 * k + n 0 * j + i)) : ℝ)) ?_
  rintro n rfl -; have d := deg_add m n ▸ h
  --> n : Fin (layN e) → ℕ;  h : deg m + deg n ≤ layTop e;  hl : deg n ≤ layTop e
  --> d : deg (m + n) ≤ layTop e  ⊢ (long)
  have : lyPack (sdeg m) + lyPack (sdeg n) = lyPack (sdeg (m + n)) := by simp only [lyPack, sdeg_add]; /-> ⊢ sdeg m 0 + 65536 * (sdeg m 1 + 65536 * (sdeg m 2 + 65536 * sdeg m 3)) + (sdeg n 0 + 65536 * (sdeg n 1 + 65536 * (sdeg n 2 + 65536 * sdeg n 3))) = sdeg m 0 + sdeg n 0 + 65536 * (sdeg m 1 + sdeg n 1 + 65536 * (sdeg m 2 + sdeg n 2 + 65536 * (sdeg m 3 + sdeg n 3))) -/ ring
  simp only [all4.1 (S.move h), (S.code_enc hm).1.box, this, eqn% layLimb, o, S.deg_enc d, deg_add, ← (S.code_enc d).1.corner, ← (S.code_enc hl).1.corner, eqn% lyPlace]
  congr 3 <;> ring

theorem nrm_prod (h : k ≤ layTop e) (f : ℕ → ℕ → ℝ) : nrm k (fun m : Mono e => if cls m = 0 then ∏ s ∈ range 4, |f s (lyPart (enc m) s)| else 0)
    = √(∑ j ∈ range (lyBoxes (4 * k + 0)), ∏ s ∈ range 4, letI i := 32 * lyN (4 * e + s) + lyPart (lyBox (lyBox0 (4 * k + 0) + j)) s
      ∑ r ∈ range (lySize i), f s (lyAt i + r) ^ 2 / lyFact (lyAt i + r)) := by
  let g (b s r) := letI i := lyAt (32 * lyN (4 * e + s) + lyPart b s) + r; f s i ^ 2 / lyFact i
  refine congrArg _ (.trans ?_ ((S.sum_sides h four_pos (fun b p q r s => g b 0 p * g b 1 q * g b 2 r * g b 3 s)
    (g := fun m => (∏ s ∈ range 4, f s (lyPart (enc m) s) ^ 2) / fact m) fun m p _ => ?_).symm.trans ?_))
  --> ⊢ (avg k fun x => (fun m => …) x ^ 2) = ∑ m ∈ mons k with cls m = 0, (∏ s ∈ range 4, f s (lyPart (enc m) s) ^ 2) / fact m
  · simp [avg, sum_filter, ite_div, ← prod_pow]
  --> m : Fin (layN e) → ℕ;  p : deg m = k;  x✝ : cls m = 0
  --> ⊢ g (lyPack (sdeg m)) 0 (lyRk (lyPart (enc m) 0)) * g (lyPack (sdeg m)) 1 (lyRk (lyPart (enc m) 1)) * g (lyPack (sdeg m)) 2 (lyRk (lyPart (enc m) 2)) * g (lyPack (sdeg m)) 3 (lyRk (lyPart (enc m) 3)) = (∏ s ∈ range 4, f s (lyPart (enc m) s) ^ 2) / fact m
  · subst p; simp only [g, all4.1 (lyN_eq e), all4.1 (S.code_enc h).2.2.1, all4.1 fun s l => (S.part h s l).rk, prod4, ← S.fact_enc h, eqn% layFact]; push_cast; /-> h : deg m ≤ layTop e  ⊢ (long) -/ ring
  · simp only [← sum_mul, ← mul_sum, prod4, g, lySide]

end Sect

end Cb.Lay
end
end

section -- Lay.Spec
/-! The arrays are correct. -/

set_option maxHeartbeats 200000
noncomputable section
namespace Cb.Lay
open Finset Numerics Cb.Fock

abbrev lyO : lyO.Env := env_top% lyO

variable {e a k r : ℕ} {m : Mono e}

namespace Arr
variable (A : Arr e a) (O : _root_.Lay.Out.facts)
include A

theorem coef_eq (h : deg m ≤ layD a) : coef e a m = if deg m % 2 = 0 ∧ cls m = 0 then
    layScale a (deg m) * (layShort (layInt a (enc m)) + if layFine a < deg m then 0 else layShort (layInt (a + 64) (enc m)) / 16777216) else 0 := by
  simp only [coef, layCoef, A.deg_enc, A.cls_enc, A.le_top h]; congr 2; split; /-> h✝ : layFine a < deg m  ⊢ layShort (layInt a (enc m)) = layShort (layInt a (enc m)) + 0 -/ simp
  --> h✝ : ¬layFine a < deg m
  --> ⊢ layVal (layWord a (enc m)) = layShort (layInt a (enc m)) + layShort (layInt (a + 64) (enc m)) / 16777216
  push_cast [layVal, layWord, layShort, layInt, Nat.mod_mod]; /-> ⊢ (1099511627776 * ↑(layLimb a (enc m) % 16777216) + 65536 * ↑(layLimb (a + 64) (enc m) % 16777216) + 32768) / 9223372036854775808 - 1 = (2 * ↑(layLimb a (enc m) % 16777216) - 16777215) * 59604644775390625e-24 + (2 * ↑(layLimb (a + 64) (enc m) % 16777216) - 16777215) * 59604644775390625e-24 / 16777216 -/ ring

theorem sq_le (h : k ≤ layD a) : lySq a k ≤ avg k (coef e a · ^ 2)
    ∧ avg k (coef e a · ^ 2) ≤ lySq a k + if layFine a < k ∧ k % 2 = 0 then (layScale a k / 16777216) ^ 2 * layCnt (layE a) k 0 else 0 := by
  have l := h.trans A.size.2.2.2.2.1
  --> l : k ≤ layTop e
  have s : ∑ r ∈ range (layCnt e k 0), layCoef a (layMon e k 0 r) ^ 2 / layFact (layMon e k 0 r) = avg k (coef e a · ^ 2) := by
    refine (A.sum_mon l four_pos ?_).trans (sum_filter_of_ne fun m p q => ?_)
    --> ⊢ ∀ (r : ℕ) (m : Mono e), layMon e k 0 r = enc m → deg m = k → cls m = 0 → layRank e (enc m) = r → … = (fun x => coef e a x ^ 2) m / fact m
    · rintro r m p rfl - -; /-> r : ℕ;  m : Mono e;  h : deg m ≤ layD a;  l : deg m ≤ layTop e;  p : layMon e (deg m) 0 r = enc m  ⊢ layCoef a (layMon e (deg m) 0 r) ^ 2 / ↑(layFact (layMon e (deg m) 0 r)) = … -/ simp only [p, A.fact_enc l, coef]
    --> m : Mono e;  p : m ∈ mons k;  q : (fun x => coef e a x ^ 2) m / fact m ≠ 0  ⊢ cls m = 0
    · contrapose! q; /-> q : cls m ≠ 0  ⊢ coef e a m ^ 2 / fact m = 0 -/ simp [A.coef_eq ((mem_mons.1 p).trans_le h), q]
  by_cases p : k % 2 = 0; swap
  --> p : ¬k % 2 = 0
  · rw [avg_congr (d := fun _ => 0) fun m q => by simp only [A.coef_eq (q.trans_le h), q, p]; simp]; simp only [lySq.eq_1 a k, p]; simp [avg_nil]
  --> p : k % 2 = 0
  by_cases q : layFine a < k <;> simp only [← s, lySq.eq_1 a k, p, q, h, A.sec, and_true, reduceIte, add_zero, le_rfl]
  --> q : layFine a < k
  --> ⊢ (layScale a k / 16777216) ^ 2 * ↑(lySquares e k (lyO_pos (32 * a + k))) ≤ ∑ x ∈ range (layCnt e k 0), layCoef a (layMon e k 0 x) ^ 2 / ↑(layFact (layMon e k 0 x)) ∧ ∑ x ∈ range (layCnt e k 0), layCoef a (layMon e k 0 x) ^ 2 / ↑(layFact (layMon e k 0 x)) ≤ (layScale a k / 16777216) ^ 2 * ↑(lySquares e k (lyO_pos (32 * a + k))) + (layScale a k / 16777216) ^ 2 * ↑(layCnt e k 0)
  rw [← mul_add, ← nsmul_one (layCnt ..), nsmul_eq_sum_const, eqn% lySquares, Nat.cast_sum, ← sum_add_distrib, mul_sum, mul_sum]
  --> ⊢ ∑ i ∈ range (layCnt e k 0), (layScale a k / 16777216) ^ 2 * ↑((2 * lyMatch (lyOut (lyO_pos (32 * a + k) + i)) (lyOut (lyO_pos (32 * a + k) + i)) - 281474943156225) / layFact (layMon e k 0 i)) ≤ … ∧ … ≤ ∑ i ∈ range (layCnt e k 0), (layScale a k / 16777216) ^ 2 * (↑((2 * lyMatch (lyOut (lyO_pos (32 * a + k) + i)) (lyOut (lyO_pos (32 * a + k) + i)) - 281474943156225) / layFact (layMon e k 0 i)) + 1)
  refine (forall₂_and.1 fun r t => ?_).imp sum_le_sum sum_le_sum
  --> r : ℕ;  t : r ∈ range (layCnt e k 0)  ⊢ (long)
  obtain ⟨m, t, rfl, c⟩ := A.mon_spec l four_pos (mem_range.1 t)
  --> m : Mono e;  c : cls m = 0 ∧ layRank e (enc m) = r;  h : deg m ≤ layD a;  l : deg m ≤ layTop e
  --> s : ∑ r ∈ range (layCnt e (deg m) 0), layCoef a (layMon e (deg m) 0 r) ^ 2 / ↑(layFact (layMon e (deg m) 0 r)) = avg (deg m) fun x => coef e a x ^ 2
  --> p : deg m % 2 = 0;  q : layFine a < deg m;  t✝ : r ∈ range (layCnt e (deg m) 0)
  --> t : layMon e (deg m) 0 r = enc m  ⊢ (long)
  simp only [t, layCoef, A.deg_enc l, A.cls_enc l, c, p, q, and_self, if_true, short_int, eqn% layLimb, Nat.mod_eq_of_lt A.size.2.1, A.sec]
  generalize lyOut _ = x, layFact _ = f
  --> x f : ℕ
  --> ⊢ (layScale a (deg m) / 16777216) ^ 2 * ↑((2 * lyMatch x x - 281474943156225) / f) ≤ (layScale a (deg m) * layShort x) ^ 2 / ↑f ∧ (layScale a (deg m) * layShort x) ^ 2 / ↑f ≤ (layScale a (deg m) / 16777216) ^ 2 * (↑((2 * lyMatch x x - 281474943156225) / f) + 1)
  have b : 281474943156225 ≤ 2 * lyMatch x x := by rify; /-> ⊢ 281474943156225 ≤ 2 * ↑(lyMatch x x) -/ linarith only [short_mul x x, mul_self_nonneg (layShort x)]
  rw [show (layScale a (deg m) * layShort x) ^ 2 / f = (layScale a (deg m) / 16777216) ^ 2 * ((2 * lyMatch x x - 281474943156225 : ℕ) / f) by
    rw [mul_pow, sq (layShort x), short_mul]; push_cast [b]; /-> ⊢ layScale a (deg m) ^ 2 * ((2 * ↑(lyMatch x x) - 281474943156225) / 281474976710656) / ↑f = (layScale a (deg m) / 16777216) ^ 2 * ((2 * ↑(lyMatch x x) - 281474943156225) / ↑f) -/ ring]
  --> ⊢ … ≤ (layScale a (deg m) / 16777216) ^ 2 * (↑(2 * lyMatch x x - 281474943156225) / ↑f) ∧ (layScale a (deg m) / 16777216) ^ 2 * (↑(2 * lyMatch x x - 281474943156225) / ↑f) ≤ …
  generalize 2 * lyMatch x x - 281474943156225 = y; rw [← Nat.floor_div_eq_div (K := ℝ) y f]; constructor <;> gcongr _ * ?_; /-> y : ℕ  ⊢ ↑⌊↑y / ↑f⌋₊ ≤ ↑y / ↑f -/ exacts [Nat.floor_le (by positivity), (Nat.lt_floor_add_one _).le]

include O

theorem limbs (h : deg m ≤ layD a) (p : deg m % 2 = 0 ∧ cls m = 0) : letI f := lyPart (enc m)
    letI x := layFin (lyDer a (f 0) (f 1) (f 2) (f 3)) 9223372036854775808 (lyZoom (32 * a + deg m))
    layLimb a (enc m) < 16777216 ∧ layLimb a (enc m) = x / 1099511627776 ∧ (deg m ≤ layFine a → layLimb (a + 64) (enc m) = x / 65536 % 16777216) := by
  have s := A.size; have M := p.2 ▸ A.mon_rank (A.le_top h)
  --> s : a < layJobs ∧ a < 64 ∧ layD a % 2 = 0 ∧ 4 ≤ layD a ∧ layD a ≤ layTop e ∧ layTop e ≤ 20
  --> M : layRank e (enc m) < layCnt e (deg m) 0 ∧ layMon e (deg m) 0 (layRank e (enc m)) = enc m
  simp only [eqn% layLimb, A.deg_enc (A.le_top h), Nat.add_mod_right, Nat.mod_eq_of_lt s.2.1, A.sec]
  --> ⊢ lyOut (lyO_pos (32 * a + deg m) + layRank e (enc m)) < 16777216 ∧ lyOut (lyO_pos (32 * a + deg m) + layRank e (enc m)) = … ∧ (deg m ≤ layFine a → lyOut (lyO_pos (32 * (a + 64) + deg m) + layRank e (enc m)) = …)
  generalize layRank e _ = r, deg m = k at *; replace p := p.1
  --> r k : ℕ;  h : k ≤ layD a;  M : r < layCnt e k 0 ∧ layMon e k 0 r = enc m;  p : k % 2 = 0
  --> ⊢ lyOut (lyO_pos (32 * a + k) + r) < 16777216 ∧ lyOut (lyO_pos (32 * a + k) + r) = layFin … 9223372036854775808 (lyZoom (32 * a + k)) / 1099511627776 ∧ (k ≤ layFine a → lyOut (lyO_pos (32 * (a + 64) + k) + r) = layFin … 9223372036854775808 (lyZoom (32 * a + k)) / 65536 % 16777216)
  have t (g) (q : g = 32 * a + k ∨ k ≤ layFine a ∧ g = 32 * (a + 64) + k) : lyO_find (lyO_pos g + r) = g ∧ (g < 2048 → lyO_pos g + r < lyO_pos 2048) := by
    refine (fun x => ⟨lyO.found (by omega) x, (lyO.lt · x)⟩) (?_ : r < _)
    --> ⊢ r < if g / 32 % 64 < layJobs ∧ g % 2 = 0 ∧ g % 32 ≤ layD (g / 32 % 64) ∧ (g < 2048 ∨ g % 32 ≤ layFine (g / 32 % 64)) then layCnt (layE (g / 32 % 64)) (g % 32) 0 else 0
    simp only [show g / 32 % 64 = a ∧ g % 32 = k by omega, A.sec]; rw [if_pos (by omega)]; /-> ⊢ r < layCnt e k 0 -/ exact M.1
  refine ⟨O.1.1 _ ((t _ (.inl rfl)).2 (by omega)), ?_, fun l => ?_⟩ <;> rw [tidy% eqn% lyOut, (t _ (by omega)).1] <;>
    simp only [eqn% lyRaw, t _ (.inl rfl), Nat.add_sub_cancel_left, reduceIte, A.sec, M, show (32 * a + k) / 32 = a ∧ (32 * a + k) % 32 = k ∧ 32 * a + k < 2048
      ∧ ¬32 * (a + 64) + k < 2048 ∧ (32 * a + k) % 2048 = 32 * a + k ∧ (32 * (a + 64) + k) % 2048 = 32 * a + k by omega]

theorem units_pos (k) : 0 < lyUnits a k := div_pos (pow_pos (tau_pos a) _) (O.1.2 a A.size.1)

theorem true_units (h : deg m ≤ layD a) : trueDer e a m = lyUnits a (deg m) * (conv a (enc m) * hsum e a (enc m)) := by
  rw [lyUnits, div_mul_eq_mul_div, A.true_eq h, mul_div_cancel_left₀ _ (O.1.2 a A.size.1).ne']

theorem coef_err (h : deg m ≤ layD a) (p : deg m % 2 = 0 ∧ cls m = 0) : |trueDer e a m - coef e a m| ≤ lyUnits a (deg m) * lyTol (lyUw a) * ∏ s ∈ range 4, lyShare 0 (a + 64 * s) (lyPart (enc m) s)
    + (lyUnits a (deg m) * 5 / 576460752303423488 + layScale a (deg m) / (if layFine a < deg m then 16777216 else 281474976710656 : ℕ)) := by
  have n {v x e} (h : Near v x e) (z : ℕ) := Part.fin (σ := 1 / 4) (n := 1 / 3) (t := v) (x := x) (c := 9223372036854775808) (m := z)
    (fun l => (h l).trans_eq' (by rw [layVal]; congr 1; ring)) z (by simp) (by norm_num) (by simp)
  --> n : ∀ {v : ℕ} {x e : ℝ}, Near v x e → ∀ (z : ℕ), Near (layFin v 9223372036854775808 z) (↑z * x) (↑z * (e + 1 / 4 / 2 ^ 61))
  replace n := n (A.near_der h p) (lyZoom (32 * a + deg m)); have l := A.limbs O h p; have u := A.units_pos O (deg m)
  --> n : Near (layFin (lyDer a (lyPart (enc m) 0) (lyPart (enc m) 1) (lyPart (enc m) 2) (lyPart (enc m) 3)) 9223372036854775808 (lyZoom (32 * a + deg m))) (↑(lyZoom (32 * a + deg m)) * (conv a (enc m) * hsum e a (enc m))) (↑(lyZoom (32 * a + deg m)) * (lyTol (lyUw a) * (conv a (enc m) * ∏ s ∈ range 4, rowErr (a + 64 * s) (lyPart (enc m) s)) + 37 / 2 ^ 62 + 1 / 4 / 2 ^ 61))
  --> l : layLimb a (enc m) < 16777216 ∧ layLimb a (enc m) = layFin (lyDer a (lyPart (enc m) 0) (lyPart (enc m) 1) (lyPart (enc m) 2) (lyPart (enc m) 3)) 9223372036854775808 (lyZoom (32 * a + deg m)) / 1099511627776 ∧ (deg m ≤ layFine a → layLimb (a + 64) (enc m) = layFin (lyDer a (lyPart (enc m) 0) (lyPart (enc m) 1) (lyPart (enc m) 2) (lyPart (enc m) 3)) 9223372036854775808 (lyZoom (32 * a + deg m)) / 65536 % 16777216)
  --> u : 0 < lyUnits a (deg m)
  have z : (0 : ℝ) < lyZoom (32 * a + deg m) := by rw [lyZoom]; /-> ⊢ 0 < ↑(max 1 (if 0 < lyZoomed (32 * a + deg m) then lyZoomed (32 * a + deg m) else 9223372036854775808 / (lyMaxAll (32 * a + deg m) 16 + 2))) -/ positivity
  simp only [A.true_units O h, A.coef_eq h, p, and_self, if_true, lyShare, prod_mul_distrib, ← rowErr.eq_1, ← conv.eq_1, short_int, layScale]; clear p h
  --> ⊢ |lyUnits a (deg m) * (conv a (enc m) * hsum e a (enc m)) - lyUnits a (deg m) / ↑(lyZoom (32 * a + deg m)) * (layShort (layLimb a (enc m)) + if layFine a < deg m then 0 else layShort (layLimb (a + 64) (enc m)) / 16777216)| ≤ lyUnits a (deg m) * lyTol (lyUw a) * (conv a (enc m) * ∏ x ∈ range 4, rowErr (a + 64 * x) (lyPart (enc m) x)) + (… + lyUnits a (deg m) / ↑(lyZoom (32 * a + deg m)) / …)
  generalize layFin _ _ _ = x at *; generalize (lyZoom _ : ℝ) = Z at *
  --> x : ℕ
  --> l : layLimb a (enc m) < 16777216 ∧ layLimb a (enc m) = x / 1099511627776 ∧ (deg m ≤ layFine a → layLimb (a + 64) (enc m) = x / 65536 % 16777216)
  --> Z : ℝ;  z : 0 < Z;  n : Near x (Z * (conv a (enc m) * hsum e a (enc m))) (Z * …)
  --> ⊢ |… - lyUnits a (deg m) / Z * …| ≤ … + (… + lyUnits a (deg m) / Z / …)
  generalize layLimb a _ = i, layLimb (a + 64) _ = j, conv a _ * hsum .. = X, deg m = k at *
  --> i j : ℕ;  X : ℝ;  k : ℕ;  u : 0 < lyUnits a k
  --> l : i < 16777216 ∧ i = x / 1099511627776 ∧ (k ≤ layFine a → j = x / 65536 % 16777216)
  --> n : Near x (Z * X) …
  --> ⊢ |lyUnits a k * X - lyUnits a k / Z * (layShort i + if layFine a < k then 0 else layShort j / 16777216)| ≤ lyUnits a k * lyTol (lyUw a) * … + (lyUnits a k * 5 / 576460752303423488 + lyUnits a k / Z / ↑(if layFine a < k then 16777216 else 281474976710656))
  generalize e : (layShort i + if layFine a < k then 0 else layShort j / 16777216) = y
  --> m : Mono e✝;  A : Arr e✝ a;  y : ℝ
  --> e : (layShort i + if layFine a < k then 0 else layShort j / 16777216) = y
  --> ⊢ |lyUnits a k * X - lyUnits a k / Z * y| ≤ …
  have r : |layVal x - y| ≤ 1 / (if layFine a < k then 16777216 else 281474976710656 : ℕ) := by
    subst e; rw [layShort, layShort, Nat.mod_eq_of_lt l.1, layVal, abs_le]; split
    --> e : ℕ;  m : Mono e;  A : Arr e a;  h✝ : layFine a < k
    --> ⊢ -(1 / ↑16777216) ≤ ↑x / 9223372036854775808 - 1 - ((↑(2 * i) - 16777215) * 59604644775390625e-24 + 0) ∧ ↑x / 9223372036854775808 - 1 - ((↑(2 * i) - 16777215) * 59604644775390625e-24 + 0) ≤ 1 / ↑16777216
    · obtain ⟨a, b⟩ : 2 ^ 40 * i ≤ x ∧ x ≤ 2 ^ 40 * (i + 1) := by omega
      rify at a b ⊢; /-> a : 2 ^ 40 * ↑i ≤ ↑x;  b : ↑x ≤ 2 ^ 40 * (↑i + 1)  ⊢ -(1 / 16777216) ≤ ↑x / 9223372036854775808 - 1 - ((2 * ↑i - 16777215) * 59604644775390625e-24 + 0) ∧ ↑x / 9223372036854775808 - 1 - ((2 * ↑i - 16777215) * 59604644775390625e-24 + 0) ≤ 1 / 16777216 -/ constructor <;> linarith only [a, b]
    --> e : ℕ;  m : Mono e;  A : Arr e a;  h✝ : ¬layFine a < k
    --> ⊢ -(1 / ↑281474976710656) ≤ ↑x / 9223372036854775808 - 1 - ((↑(2 * i) - 16777215) * 59604644775390625e-24 + (↑(2 * (j % 16777216)) - 16777215) * 59604644775390625e-24 / 16777216) ∧ ↑x / 9223372036854775808 - 1 - ((↑(2 * i) - 16777215) * 59604644775390625e-24 + (↑(2 * (j % 16777216)) - 16777215) * 59604644775390625e-24 / 16777216) ≤ 1 / ↑281474976710656
    · rw [Nat.mod_eq_of_lt (by omega)]; obtain ⟨a, b⟩ : 2 ^ 40 * i + 65536 * j ≤ x ∧ x ≤ 2 ^ 40 * i + 65536 * (j + 1) := by omega
      --> ⊢ -(1 / ↑281474976710656) ≤ ↑x / 9223372036854775808 - 1 - (… + (↑(2 * j) - 16777215) * 59604644775390625e-24 / 16777216) ∧ ↑x / 9223372036854775808 - 1 - (… + (↑(2 * j) - 16777215) * 59604644775390625e-24 / 16777216) ≤ 1 / ↑281474976710656
      rify at a b ⊢; /-> a : 2 ^ 40 * ↑i + 65536 * ↑j ≤ ↑x;  b : ↑x ≤ 2 ^ 40 * ↑i + 65536 * (↑j + 1)  ⊢ -(1 / 281474976710656) ≤ ↑x / 9223372036854775808 - 1 - ((2 * ↑i - 16777215) * 59604644775390625e-24 + (2 * ↑j - 16777215) * 59604644775390625e-24 / 16777216) ∧ ↑x / 9223372036854775808 - 1 - ((2 * ↑i - 16777215) * 59604644775390625e-24 + (2 * ↑j - 16777215) * 59604644775390625e-24 / 16777216) ≤ 1 / 281474976710656 -/ constructor <;> linarith only [a, b]
  grw [show lyUnits a k * X - _ = lyUnits a k / Z * (Z * X - y) by field_simp, abs_mul, abs_of_pos (div_pos u z), abs_sub_le _ (layVal x), r, abs_sub_comm, n (by omega),
    mul_add, ← mul_assoc, div_mul_cancel₀ _ z.ne', mul_one_div]; /-> ⊢ lyUnits a k * (lyTol (lyUw a) * (conv a (enc m) * ∏ s ∈ range 4, rowErr (a + 64 * s) (lyPart (enc m) s)) + 37 / 2 ^ 62 + 1 / 4 / 2 ^ 61) + … ≤ lyUnits a k * lyTol (lyUw a) * (conv a (enc m) * ∏ x ∈ range 4, rowErr (a + 64 * x) (lyPart (enc m) x)) + (lyUnits a k * 5 / 576460752303423488 + lyUnits a k / Z / ↑(if layFine a < k then 16777216 else 281474976710656)) -/ linarith only [u]

theorem spec : Spec e a := by
  refine ⟨⟨A.toSect, A.sec, A.size.2.2.2.2.1⟩, fun k h => ?_, fun k h => (A.sq_le h).imp Real.sqrt_le_sqrt Real.sqrt_le_sqrt, fun _ => A.true_zero, fun H m l p h => ?_⟩
  --> k : ℕ;  h : k ≤ layD a  ⊢ (nrm k fun m => trueDer e a m - coef e a m) ≤ layErr a k
  · have s (z) : lySpread z a k = _ := .trans (by
      --> z : ℕ
      --> ⊢ lySpread z a k = √(∑ j ∈ range (lyBoxes (4 * k + 0)), ∏ s ∈ range 4, ∑ r ∈ range (lySize (32 * lyN (4 * e + s) + lyPart (lyBox (lyBox0 (4 * k + 0) + j)) s)), lyShare z (a + 64 * s) (lyAt (32 * lyN (4 * e + s) + lyPart (lyBox (lyBox0 (4 * k + 0) + j)) s) + r) ^ 2 / ↑(lyFact (lyAt (32 * lyN (4 * e + s) + lyPart (lyBox (lyBox0 (4 * k + 0) + j)) s) + r)))
      rw [eqn% lySpread]; congr! 3 with j p s q
      --> j : ℕ;  p : j ∈ range (lyBoxes (4 * k + 0));  s : ℕ;  q : s ∈ range 4
      --> ⊢ lyShares z a s (lyPart (lyBox (lyBox0 (4 * k + 0) + j)) s) = …
      obtain ⟨b, e, -, rfl, -⟩ := A.box (h.trans A.size.2.2.2.2.1) four_pos (mem_range.1 p)
      --> A : Arr e✝ a;  b : ℕ;  h : lyDeg b ≤ layD a;  p : j ∈ range (lyBoxes (4 * lyDeg b + 0))
      --> e : lyBox (lyBox0 (4 * lyDeg b + 0) + j) = b
      --> ⊢ lyShares z a s (lyPart (lyBox (lyBox0 (4 * lyDeg b + 0) + j)) s) = ∑ r ∈ range (lySize (32 * lyN (4 * e✝ + s) + lyPart (lyBox (lyBox0 (4 * lyDeg b + 0) + j)) s)), lyShare z (a + 64 * s) (lyAt (32 * lyN (4 * e✝ + s) + lyPart (lyBox (lyBox0 (4 * lyDeg b + 0) + j)) s) + r) ^ 2 / ↑(lyFact (lyAt (32 * lyN (4 * e✝ + s) + lyPart (lyBox (lyBox0 (4 * lyDeg b + 0) + j)) s) + r))
      simp only [e, lyShares, A.sec, (part_le b s (mem_range.1 q)).trans h, if_true]) (A.nrm_prod (h.trans A.size.2.2.2.2.1) fun s => lyShare z (a + 64 * s)).symm
    --> s : ∀ (z : ℕ), lySpread z a k = nrm k fun m => if cls m = 0 then ∏ s ∈ range 4, |lyShare z (a + 64 * s) (lyPart (enc m) s)| else 0
    have n {c d : Mono e → ℝ} (h : ∀ m, deg m = k → |c m| ≤ d m) : nrm k c ≤ nrm k d :=
      Real.sqrt_le_sqrt (sum_le_sum fun m l => div_le_div_of_nonneg_right (by beta_reduce; grw [← h m (mem_mons.1 l), sq_abs]) (fact_pos m).le)
    have := A.units_pos O k; have := tol_pos (lyUw a)
    --> this✝ : 0 < lyUnits a k;  this : 0 < lyTol (lyUw a)
    by_cases p : k % 2 = 0 <;> simp only [layErr, p, h, and_true, reduceIte]; swap
    --> p : ¬k % 2 = 0  ⊢ (nrm k fun m => trueDer e a m - coef e a m) ≤ 0
    · refine (n (d := 0) ?_).trans (by simp [nrm, avg_nil]); rintro m rfl; rw [A.coef_eq h, if_neg (p ·.1), A.true_zero (p ·.1)]; /-> m : Fin (layN e) → ℕ;  h : deg m ≤ layD a;  s : ∀ (z : ℕ), lySpread z a (deg m) = nrm (deg m) …;  n : ∀ {c d : Mono e → ℝ}, (∀ (m_1 : Fin (layN e) → ℕ), deg m_1 = deg m → |c m_1| ≤ d m_1) → nrm (deg m) c ≤ nrm (deg m) d;  this : 0 < lyUnits a (deg m);  p : ¬deg m % 2 = 0  ⊢ |0 - 0| ≤ 0 m -/ simp
    --> p : k % 2 = 0
    --> ⊢ … ≤ lyUnits a k * lyTol (lyUw a) * lySpread 0 a k + (lyUnits a k * 5 / 576460752303423488 + layScale a k / ↑(if layFine a < k then 16777216 else 281474976710656)) * lySpread 1 a k
    grw [s, s, ← nrm_mul (by positivity), ← nrm_mul (by rw [layScale]; positivity), ← nrm_add]; apply n; rintro m rfl
    --> m : Fin (layN e) → ℕ;  h : deg m ≤ layD a;  s : ∀ (z : ℕ), lySpread z a (deg m) = nrm (deg m) …
    --> n : ∀ {c d : Mono e → ℝ}, (∀ (m_1 : Fin (layN e) → ℕ), deg m_1 = deg m → |c m_1| ≤ d m_1) → nrm (deg m) c ≤ nrm (deg m) d
    --> this : 0 < lyUnits a (deg m);  p : deg m % 2 = 0
    --> ⊢ |trueDer e a m - coef e a m| ≤ (lyUnits a (deg m) * lyTol (lyUw a) * if cls m = 0 then ∏ s ∈ range 4, |lyShare 0 (a + 64 * s) (lyPart (enc m) s)| else 0) + (lyUnits a (deg m) * 5 / 576460752303423488 + layScale a (deg m) / ↑(if layFine a < deg m then 16777216 else 281474976710656)) * if cls m = 0 then ∏ s ∈ range 4, |lyShare 1 (a + 64 * s) (lyPart (enc m) s)| else 0
    by_cases q : cls m = 0 <;> simp only [q, reduceIte]
    --> q : cls m = 0  ⊢ |trueDer e a m - coef e a m| ≤ lyUnits a (deg m) * lyTol (lyUw a) * … + … * …
    · grw [A.coef_err O h ⟨p, q⟩, ← abs_prod, ← le_abs_self (∏ _ ∈ _, _)]; /-> ⊢ lyUnits a (deg m) * lyTol (lyUw a) * ∏ s ∈ range 4, … + … ≤ lyUnits a (deg m) * lyTol (lyUw a) * ∏ x ∈ range 4, lyShare 0 (a + 64 * x) (lyPart (enc m) x) + (lyUnits a (deg m) * 5 / 576460752303423488 + layScale a (deg m) / ↑(if layFine a < deg m then 16777216 else 281474976710656)) * … -/ simp [lyShare.eq_1 1]
    --> q : ¬cls m = 0  ⊢ |trueDer e a m - coef e a m| ≤ lyUnits a (deg m) * lyTol (lyUw a) * 0 + … * 0
    · simp [A.coef_eq h, q, A.true_zero]
  --> x✝ : ℕ → ℕ;  H : layDots x✝;  m : Mono e;  l p : ℕ;  h : deg m + l ≤ layD a
  --> ⊢ H.out a (enc m) l p (H.total a (enc m) l p) = ∑ n ∈ mons l, coef e a (m + n) * layShort (x✝ (p + layRank e (enc n)))
  have c (n) (q : n ∈ mons l) := A.coef_eq (m := m + n) (by rwa [deg_add, mem_mons.1 q])
  --> c : ∀ n ∈ mons l, coef e a (m + n) = if deg (m + n) % 2 = 0 ∧ cls (m + n) = 0 then layScale a (deg (m + n)) * (layShort (layInt a (enc (m + n))) + if layFine a < deg (m + n) then 0 else layShort (layInt (a + 64) (enc (m + n))) / 16777216) else 0
  simp only [H.out_eq, A.deg_enc (A.le_top (le_of_add_le_left h)), A.limb H p (h.trans A.size.2.2.2.2.1), Nat.add_mod_right, Nat.mod_eq_of_lt A.size.2.1, A.sec, sum_filter, sum_div]
  --> ⊢ (if (deg m + l) % 2 = 0 then layScale a (deg m + l) * ((∑ a_1 ∈ mons l, if cls a_1 = cls m then layShort (layInt a (enc (m + a_1))) * layShort (x✝ (p + layRank e (enc a_1))) else 0) + if layFine a < deg m + l then 0 else ∑ i ∈ mons l, (if cls i = cls m then layShort (layInt (a + 64) (enc (m + i))) * layShort (x✝ (p + layRank e (enc i))) else 0) / 16777216) else 0) = …
  split_ifs <;> simp only [add_zero, ← sum_add_distrib, mul_sum, eq_comm (a := (0 : ℝ))]
  --> h✝¹ : (deg m + l) % 2 = 0;  h✝ : layFine a < deg m + l
  --> ⊢ (∑ i ∈ mons l, layScale a (deg m + l) * if cls i = cls m then layShort (layInt a (enc (m + i))) * … else 0) = …
  all_goals (first | apply sum_congr rfl | apply sum_eq_zero); intro n q; by_cases cls n = cls m <;> simp only [c n q, deg_add, mem_mons.1 q, cls_add_zero, ite_and, reduceIte, *] <;> ring

end Arr

end Cb.Lay
end
end

section -- Solo.Defs
noncomputable section
namespace Cb.Solo
open Real Finset Numerics Cb.Fock Cb.Lay

variable (e s : ℕ)

def va (q : Conf e) (v : ℕ) : ℝ := ∑ x : Fin (fokSites e), (fokP e s v x - 1) * Problem.charge (q x)

def vy (q : Conf e) (i : ℕ) : ℝ := ∑ v ∈ range (layDim e s), soloL e s i v * va e s q v

def vg (q : Conf e) : ℝ := logW e 0 q + (∑ v ∈ range (layDim e s), ∑ w ∈ range (layDim e s), soloD e s v w * va e s q v * va e s q w) / 2

def Sums : Prop := ∑ q, ∑ p, exp (vg e s q + vg e s p + ∑ i ∈ range 6, vy e s q i * vy e s p i) ≤ soloSum e s

end Cb.Solo
end
end

section -- Solo.Margin
/-! The marginal of the weight on one sector. -/

set_option maxHeartbeats 200000
noncomputable section
namespace Cb.Solo.Tree
open Finset Numerics Cb.Fock Cb.Lay

abbrev grid0 : soloG0.Env := env_top% soloG0
abbrev grid1 : soloG1.Env := env_top% soloG1
abbrev grid2 : soloG2.Env := env_top% soloG2
abbrev stage0 : soloS0.Env := env_top% soloS0
abbrev stage1 : soloS1.Env := env_top% soloS1
abbrev stage2 : soloS2.Env := env_top% soloS2

variable {k j n o u v a x y e s : ℕ} {Q : ℕ → ℕ} {f : ℕ → ℕ → ℝ}

theorem form_tri (n) (p : ℕ → ℝ) : soloForm n (soloTri f) p = ∑ v ∈ range n, ∑ w ∈ range n, p v * f v w * p w := by
  induction n with
  --> ⊢ soloForm 0 (soloTri f) p = ∑ v ∈ range 0, ∑ w ∈ range 0, p v * f v w * p w
  | zero => rfl
  | succ n h =>
    --> h : soloForm n (soloTri f) p = ∑ v ∈ range n, ∑ w ∈ range n, p v * f v w * p w
    --> ⊢ soloForm (n + 1) (soloTri f) p = ∑ v ∈ range (n + 1), ∑ w ∈ range (n + 1), p v * f v w * p w
    rw [soloForm, sum_range_succ, ← soloForm, h]; simp only [sum_range_succ, sum_add_distrib, mul_add, ← add_assoc]
    --> ⊢ ∑ v ∈ range n, ∑ w ∈ range n, p v * f v w * p w + p n * ∑ sw ∈ range n, soloTri f n sw * p sw + p n * (soloTri f n n * p n) = ∑ v ∈ range n, ∑ w ∈ range n, p v * f v w * p w + ∑ w ∈ range n, p n * f n w * p w + ∑ x ∈ range n, p x * f x n * p n + p n * f n n * p n
    refine congrArg₂ _ ?_ (by simp [soloTri, mul_assoc]); rw [add_assoc, add_right_inj, ← sum_add_distrib, mul_sum]
    --> ⊢ ∑ i ∈ range n, p n * (soloTri f n i * p i) = ∑ x ∈ range n, (p n * f n x * p x + p x * f x n * p n)
    exact sum_congr rfl fun v l => by rw [soloTri, if_pos (mem_range.1 l)]; /-> v : ℕ;  l : v ∈ range n  ⊢ p n * ((f n v + f v n) * p v) = p n * f n v * p v + p v * f v n * p n -/ ring

def place (k j n : ℕ) (Q : ℕ → ℕ) := ∑ o ∈ range n, soloSize k j o * soloDig k j o (Q o)

theorem place_succ : place k j (n + 1) Q = place k j n Q + soloSize k j n * soloDig k j n (Q n) := sum_range_succ ..

theorem size_succ : soloSize k j (n + 1) = soloSize k j n * soloRad k j n := prod_range_succ ..

theorem size_dvd (h : o ≤ n) : soloSize k j o ∣ soloSize k j n := prod_dvd_prod_of_subset _ _ _ (range_mono h)

def Link (k j a x y : ℕ) (Q : ℕ → ℕ) := ∀ o < 6, soloLink k j a x y o (Q o)

theorem Link.lt (h : Link k j a x y Q) (l : n ≤ 6) : place k j n Q < soloSize k j n := by
  induction n with
  --> l : 0 ≤ 6  ⊢ place k j 0 Q < soloSize k j 0
  | zero => exact Nat.one_pos
  --> p : n ≤ 6 → place k j n Q < soloSize k j n;  l : n + 1 ≤ 6
  --> ⊢ place k j (n + 1) Q < soloSize k j (n + 1)
  | succ n p => rw [place_succ, size_succ]; /-> ⊢ place k j n Q + soloSize k j n * soloDig k j n (Q n) < soloSize k j n * soloRad k j n -/ exact digit_lt (p (le_of_lt l)) (h n l).1

theorem Link.dig (h : Link k j a x y Q) (l : o < 6) : place k j 6 Q / soloSize k j o % soloRad k j o = soloDig k j o (Q o) := by
  obtain ⟨c, p⟩ := dvd_sum (s := Ico (o + 1) 6) fun i l => (@size_dvd k j _ _ (mem_Ico.1 l).1).mul_right (soloDig k j i (Q i))
  --> c : ℕ;  p : ∑ i ∈ Ico (o + 1) 6, soloSize k j i * soloDig k j i (Q i) = soloSize k j (o + 1) * c
  rw [place, ← sum_range_add_sum_Ico _ l, p, ← place, place_succ, size_succ, mul_assoc, add_assoc, ← mul_add, (digit (h.lt l.le)).2, (digit (h o l).1).1]

theorem find_eq (h : ∀ i < k, soloAt (a + i) ≤ soloAt (a + i + 1)) (l : k ≤ n) (p : soloAt (a + k) + u < soloAt (a + k + 1)) :
    soloFind a n (soloAt (a + k) + u) = k ∧ soloAt a ≤ soloAt (a + k) := by
  induction k generalizing a n with rw [soloFind]
  --> h : ∀ i < 0, soloAt (a + i) ≤ soloAt (a + i + 1);  l : 0 ≤ n
  --> p : soloAt (a + 0) + u < soloAt (a + 0 + 1)
  --> ⊢ (if n = 0 ∨ soloAt (a + 0) + u < soloAt (a + 1) then 0 else soloFind (a + 1) (n - 1) (soloAt (a + 0) + u) + 1) = 0 ∧ soloAt a ≤ soloAt (a + 0)
  | zero => exact ⟨if_pos (.inr p), le_rfl⟩
  | succ k I =>
    --> I : ∀ {n a : ℕ}, (∀ i < k, soloAt (a + i) ≤ soloAt (a + i + 1)) → k ≤ n → soloAt (a + k) + u < soloAt (a + k + 1) → soloFind a n (soloAt (a + k) + u) = k ∧ soloAt a ≤ soloAt (a + k)
    --> h : ∀ i < k + 1, soloAt (a + i) ≤ soloAt (a + i + 1);  l : k + 1 ≤ n
    --> p : soloAt (a + (k + 1)) + u < soloAt (a + (k + 1) + 1)
    --> ⊢ (if n = 0 ∨ soloAt (a + (k + 1)) + u < soloAt (a + 1) then 0 else soloFind (a + 1) (n - 1) (soloAt (a + (k + 1)) + u) + 1) = k + 1 ∧ soloAt a ≤ soloAt (a + (k + 1))
    have := @I (n - 1) (a + 1); simp only [add_right_comm a 1] at this
    --> this : (∀ i < k, soloAt (a + i + 1) ≤ soloAt (a + i + 1 + 1)) → k ≤ n - 1 → soloAt (a + k + 1) + u < soloAt (a + k + 1 + 1) → soloFind (a + 1) (n - 1) (soloAt (a + k + 1) + u) = k ∧ soloAt (a + 1) ≤ soloAt (a + k + 1)
    obtain ⟨b, c⟩ := this (fun i l => h (i + 1) (Nat.succ_lt_succ l)) (Nat.le_sub_one_of_lt l) p
    --> b : soloFind (a + 1) (n - 1) (soloAt (a + k + 1) + u) = k;  c : soloAt (a + 1) ≤ soloAt (a + k + 1)
    exact ⟨(if_neg (not_or_intro (Nat.ne_zero_of_lt l) (le_add_right c).not_gt)).trans congr($b + 1), (h 0 k.succ_pos).trans c⟩

theorem flip_digits (h : u + v + 1 = a * n) : u % a + v % a + 1 = a ∧ u / a + v / a + 1 = n := by
  have p := Nat.pos_of_lt_mul_right h.le; have := u.mod_lt p; have := v.mod_lt p
  --> p : 0 < a;  this✝ : u % a < a;  this : v % a < a
  replace h : a * n = a * (u / a + v / a) + (u % a + v % a + 1) := by linear_combination h.symm + (u.div_add_mod a).symm + (v.div_add_mod a).symm
  generalize u / a + _ = k, u % a = x, v % a = y at *
  --> k x y : ℕ;  this✝ : x < a;  this : y < a;  h : a * n = a * k + (x + y + 1)
  --> ⊢ x + y + 1 = a ∧ k + 1 = n
  obtain rfl : k + 1 = n := le_antisymm (Nat.lt_of_mul_lt_mul_left (a := a) (by simp [h])) (Nat.le_of_lt_succ (Nat.lt_of_mul_lt_mul_left (a := a) (by simp only [Nat.mul_succ]; /-> ⊢ a * n < a * k + a + a -/ omega)))
  --> ⊢ x + y + 1 = a ∧ k + 1 = k + 1
  exact ⟨(Nat.add_left_cancel h).symm, rfl⟩

theorem va_neg (q : Conf e) : va e s (-q) v = -va e s q v := by
  have a (v) : Problem.charge (-v) = -Problem.charge v := by fin_cases v; /-> v : ℕ  ⊢ Problem.charge (-(fun i => i) ⟨0, ⋯⟩) = -Problem.charge ((fun i => i) ⟨0, ⋯⟩) -/ exacts [neg_zero.symm, rfl, (neg_neg _).symm]
  simp [va, a]

theorem go_nonneg (T : soloStage k f) (h : ∀ x y, 0 ≤ f x y) : 0 ≤ T.go j n u x y := by
  induction n generalizing u x y <;> rw [T.go_eq] <;> refine sum_nonneg fun _ _ => ?_
  --> x✝ : x✝¹ ∈ range (soloLen (soloRow k j 0 (u / soloSize k j 0)))
  --> ⊢ 0 ≤ if 0 = 0 then f (x + soloStep (10 * soloRow k j 0 (u / soloSize k j 0) + x✝¹)) (y + soloStep (10 * soloRow k j 0 (u / soloSize k j 0) + x✝¹ + 5)) else T.go j (0 - 1) (u % soloSize k j 0) (x + soloStep (10 * soloRow k j 0 (u / soloSize k j 0) + x✝¹)) (y + soloStep (10 * soloRow k j 0 (u / soloSize k j 0) + x✝¹ + 5))
  exacts [h .., by apply_assumption]

theorem stage_le {ι} (T : soloStage k f) (h : ∀ x y, 0 ≤ f x y) {Q : ι → ℕ → ℕ} (L : ∀ q, Link k j a x y (Q q)) {ω : ι → ℝ} {S : Finset ι} {X Y} (l : n ≤ 6)
    (hu : ∀ q ∈ S, place k j n (Q q) = u) (H : ∀ R ⊆ S, ∀ p ∈ R, (∀ q ∈ R, ∀ o < n, soloDig (k + 3) j o (Q q o) = soloDig (k + 3) j o (Q p o)) →
      ∑ q ∈ R, ω q ≤ f (X + place a x n (Q p)) (Y + place 0 y n (Q p) * (1 - k / 2))) : ∑ q ∈ S, ω q ≤ if n = 0 then f X Y else T.go j (n - 1) u X Y := by
  induction n generalizing u X Y S with
  --> l : 0 ≤ 6;  hu : ∀ q ∈ S, place k j 0 (Q q) = u
  --> H : ∀ R ⊆ S, ∀ p ∈ R, (∀ q ∈ R, ∀ o < 0, …) → ∑ q ∈ R, ω q ≤ f (X + place a x 0 (Q p)) (Y + place 0 y 0 (Q p) * (1 - k / 2))
  --> ⊢ ∑ q ∈ S, ω q ≤ if 0 = 0 then f X Y else T.go j (0 - 1) u X Y
  | zero => obtain rfl | ⟨p, m⟩ := S.eq_empty_or_nonempty; /-> hu : ∀ q ∈ ∅, place k j 0 (Q q) = u;  H : ∀ R ⊆ ∅, ∀ p ∈ R, (∀ q ∈ R, ∀ o < 0, soloDig (k + 3) j o (Q q o) = soloDig (k + 3) j o (Q p o)) → ∑ q ∈ R, ω q ≤ f (X + place a x 0 (Q p)) (Y + place 0 y 0 (Q p) * (1 - k / 2))  ⊢ ∑ q ∈ ∅, ω q ≤ if 0 = 0 then f X Y else T.go j (0 - 1) u X Y -/ exacts [h .., by simpa [place] using H S le_rfl p m nofun]
  | succ n I =>
    --> I : ∀ {u : ℕ} {S : Finset ι} {X Y : ℕ}, n ≤ 6 → (∀ q ∈ S, place k j n (Q q) = u) → (∀ R ⊆ S, ∀ p ∈ R, (∀ q ∈ R, ∀ o < n, soloDig (k + 3) j o (Q q o) = soloDig (k + 3) j o (Q p o)) → ∑ q ∈ R, ω q ≤ f (X + place a x n (Q p)) (Y + place 0 y n (Q p) * (1 - k / 2))) → ∑ q ∈ S, ω q ≤ if n = 0 then f X Y else T.go j (n - 1) u X Y
    --> l : n + 1 ≤ 6;  hu : ∀ q ∈ S, place k j (n + 1) (Q q) = u
    --> H : ∀ R ⊆ S, ∀ p ∈ R, (∀ q ∈ R, ∀ o < n + 1, …) → ∑ q ∈ R, ω q ≤ f (X + place a x (n + 1) (Q p)) (Y + place 0 y (n + 1) (Q p) * (1 - k / 2))
    --> ⊢ ∑ q ∈ S, ω q ≤ if n + 1 = 0 then f X Y else T.go j (n + 1 - 1) u X Y
    replace hu (q) (m : q ∈ S) : u % soloSize k j n = place k j n (Q q) ∧ u / soloSize k j n = soloDig k j n (Q q n) := by
      simp only [← hu q m, place_succ, digit ((L q).lt (le_of_lt l)), and_self]
    rw [if_neg n.succ_ne_zero, T.go_eq]
    --> ⊢ ∑ q ∈ S, ω q ≤ let m := soloSize k j (n + 1 - 1); let r := soloRow k j (n + 1 - 1) (u / m); ∑ t ∈ range (soloLen r), if n + 1 - 1 = 0 then f (X + soloStep (10 * r + t)) (Y + soloStep (10 * r + t + 5)) else T.go j (n + 1 - 1 - 1) (u % m) (X + soloStep (10 * r + t)) (Y + soloStep (10 * r + t + 5))
    refine (sum_fiberwise_of_maps_to (g := fun q => soloDig (k + 3) j n (Q q n)) (fun q m => mem_range.2 ?_) _).ge.trans (sum_le_sum fun t _ =>
      I (le_of_lt l) (fun q m => (hu q (mem_filter.1 m).1).1.symm) fun R r p m z => ?_)
    --> q : ι;  m : q ∈ S
    --> ⊢ soloDig (k + 3) j n (Q q n) < soloLen (soloRow k j (n + 1 - 1) (u / soloSize k j (n + 1 - 1)))
    · exact (hu q m).2 ▸ (L q n l).2.1
    --> t : ℕ;  x✝ : t ∈ range (soloLen (soloRow k j (n + 1 - 1) (u / soloSize k j (n + 1 - 1))))
    --> R : Finset ι;  r : R ⊆ {i ∈ S | soloDig (k + 3) j n (Q i n) = t};  p : ι;  m : p ∈ R
    --> z : ∀ q ∈ R, ∀ o < n, soloDig (k + 3) j o (Q q o) = soloDig (k + 3) j o (Q p o)
    --> ⊢ ∑ q ∈ R, ω q ≤ f (X + soloStep (10 * soloRow k j (n + 1 - 1) (u / soloSize k j (n + 1 - 1)) + t) + place a x n (Q p)) (Y + soloStep (10 * soloRow k j (n + 1 - 1) (u / soloSize k j (n + 1 - 1)) + t + 5) + place 0 y n (Q p) * (1 - k / 2))
    replace r {q} (m) := mem_filter.1 (@r q m)
    --> r : ∀ {q : ι}, q ∈ R → q ∈ S ∧ soloDig (k + 3) j n (Q q n) = t
    refine (H R (fun _ m => (r m).1) p m fun q w => Nat.forall_lt_succ_right.2 ⟨z q w, (r w).2.trans (r m).2.symm⟩).trans_eq ?_
    --> ⊢ f (X + place a x (n + 1) (Q p)) (Y + place 0 y (n + 1) (Q p) * (1 - k / 2)) = …
    simp only [place_succ, Nat.add_sub_cancel, hu p (r m).1, ← (r m).2, (L p n l).2.2, add_comm (place ..), add_mul]; /-> ⊢ f (X + (soloSize a x n * soloDig a x n (Q p n) + place a x n (Q p))) (Y + (soloSize 0 y n * soloDig 0 y n (Q p n) * (1 - k / 2) + place 0 y n (Q p) * (1 - k / 2))) = f (X + soloSize a x n * soloDig a x n (Q p n) + place a x n (Q p)) (Y + soloSize 0 y n * soloDig 0 y n (Q p n) * (1 - k / 2) + place 0 y n (Q p) * (1 - k / 2)) -/ simp only [add_assoc]

theorem Link.same {P} (h : Link k j a x y Q) (l : Link k j a x y P) (p : place k j 6 Q = place k j 6 P) (q : ∀ o < 6, soloDig (k + 3) j o (Q o) = soloDig (k + 3) j o (P o)) :
    place a x 6 Q = place a x 6 P ∧ place 0 y 6 Q * (1 - k / 2) = place 0 y 6 P * (1 - k / 2) := by
  simp only [place, sum_mul]; constructor <;> refine sum_congr rfl fun o m => ?_ <;> rw [mem_range] at m
  --> o : ℕ;  m : o < 6  ⊢ soloSize a x o * soloDig a x o (Q o) = soloSize a x o * soloDig a x o (P o)
  · rw [← (h o m).2.2.1, ← h.dig m, p, l.dig m, q o m, (l o m).2.2.1]
  --> o : ℕ;  m : o < 6
  --> ⊢ soloSize 0 y o * soloDig 0 y o (Q o) * (1 - k / 2) = soloSize 0 y o * soloDig 0 y o (P o) * (1 - k / 2)
  · rw [← (h o m).2.2.2, ← h.dig m, p, l.dig m, q o m, (l o m).2.2.2]

def cellAt (q : Conf e) (o : ℕ) : ℕ := finFunctionFinEquiv fun i : Fin (soloIons e o) => Function.extend (fun x : Fin (fokSites e) => (soloCell e x, soloPos e x)) q 0 (o, i)

theorem grid_nonneg : (∀ x, 0 ≤ soloG0_out x) ∧ (∀ x, 0 ≤ soloG1_out x) ∧ ∀ x, 0 ≤ soloG2_out x :=
  have a (x) := (Real.exp_nonneg _).trans (grid0.out_eq x).ge
  have b (x) := (go_nonneg stage1 fun x y => mul_nonneg (a x) (a y)).trans (grid1.out_eq x).ge
  ⟨a, b, fun x => (go_nonneg stage2 fun x _ => b x).trans (grid2.out_eq x).ge⟩

def factor (q : Conf e) (j : ℕ) := soloG0_out (soloAt (40 * 0 + j) + place 0 j 6 (cellAt q))

variable (M : _root_.Solo.Marg.facts) (he : e < fokCount)
include M

theorem grid_eq (G : soloGrid k f) (h : j < 4 * fokCount) (l : Link k j a x y Q) (p : k < 3 := by decide) : G.out (soloAt (40 * k + j) + place k j 6 Q) = f j (place k j 6 Q) := by
  have a (j h) := (((fact% M soloMargOk) j h).2.2 k (p.trans (by decide))).2.resolve_left p.not_ge
  --> l : Link k j a✝ x y Q
  --> a : ∀ j < 4 * fokCount, soloAt (40 * k + j) + soloSize k j 6 ≤ soloAt (40 * k + j + 1)
  simp only [G.out_eq, find_eq (fun i l => le_of_add_le_left (a i (l.trans h))) h.le ((Nat.add_lt_add_left (l.lt le_rfl) _).trans_le (a j h)), Nat.add_sub_cancel_left]

theorem val_flip (h : j < 4 * fokCount) (p : x + y + 1 = soloSize 0 j 6) (l : v < fokV (j / 4)) : soloVal j x v = -soloVal j y v := by
  obtain ⟨a, b, -⟩ := ((fact% M soloMargOk) j h).2.1 v l
  --> a : soloOwn j v < 6;  b : 2 * soloMid j v + 1 = ↑(soloRad 0 j (soloOwn j v))
  obtain ⟨c, d⟩ := @size_dvd 0 j _ (_ + 1) a; rw [d, size_succ, mul_assoc] at p
  --> c : ℕ;  p : x + y + 1 = soloSize 0 j (soloOwn j v) * (soloRad 0 j (soloOwn j v) * c)
  --> d : soloSize 0 j 6 = soloSize 0 j (soloOwn j v + 1) * c
  rw [← (flip_digits (flip_digits p).2).1] at b; push_cast at b; rw [soloVal, soloVal]; /-> b : 2 * soloMid j v + 1 = ↑(x / soloSize 0 j (soloOwn j v) % soloRad 0 j (soloOwn j v)) + ↑(y / soloSize 0 j (soloOwn j v) % soloRad 0 j (soloOwn j v)) + 1  ⊢ ↑(x / soloSize 0 j (soloOwn j v) % soloRad 0 j (soloOwn j v)) - soloMid j v = -(↑(y / soloSize 0 j (soloOwn j v) % soloRad 0 j (soloOwn j v)) - soloMid j v) -/ linear_combination -b

include he

theorem cellAt_pos (q : Conf e) (x : Fin _) : soloCell e x.1 < 6 ∧ cellAt q (soloCell e x) / 3 ^ soloPos e x % 3 = q x := by
  have a (x : Fin _) := (e.mul_div_cancel_left four_pos ▸ ((fact% M soloMargOk) (4 * e) (by simpa)).1 : soloSiteOk e) x.1 x.2
  --> a : ∀ (x : Fin (fokSites e)), soloCell e ↑x < 6 ∧ soloPos e ↑x < soloIons e (soloCell e ↑x) ∧ ∀ y < fokSites e, soloCell e ↑x ≠ soloCell e y ∨ soloPos e ↑x ≠ soloPos e y ∨ ↑x = y
  refine ⟨(a x).1, (finFunctionFinEquiv_symm_apply_val _ ⟨_, (a x).2.1⟩).symm.trans ?_⟩
  --> ⊢ ↑(finFunctionFinEquiv.symm (finFunctionFinEquiv fun i => Function.extend (fun x => (soloCell e ↑x, soloPos e ↑x)) q 0 (soloCell e ↑x, ↑i)) ⟨soloPos e ↑x, ⋯⟩) = ↑(q x)
  rw [Equiv.symm_apply_apply]; refine congrArg _ (Function.Injective.extend_apply (fun x y h => Fin.ext ?_) ..)
  --> y : Fin (fokSites e);  h : (soloCell e ↑x, soloPos e ↑x) = (soloCell e ↑y, soloPos e ↑y)  ⊢ ↑x = ↑y
  simpa [Prod.mk.inj h] using (a x).2.2 y y.2

theorem links (hs : s < 4) (q : Conf e) : 4 * e + s < 4 * fokCount ∧ (4 * e + s) / 4 = e ∧ (4 * e + s) % 4 = s ∧ letI j := 4 * e + s;
    Link 0 j 2 (soloFar j) (soloNear j) (cellAt q) ∧ Link 2 (soloFar j) 1 (soloFar j) j (cellAt q) ∧ Link 1 (soloFar j) 0 (soloFar j) (soloFar j + 1) (cellAt q) := by
  obtain ⟨a, b, c⟩ : 4 * e + s < 4 * fokCount ∧ (4 * e + s) / 4 = e ∧ (4 * e + s) % 4 = s := by omega
  have d (o l) := (((fact% M soloMargOk) _ a).2.2 o l).1.2 (cellAt q o) (b.symm ▸ Fin.isLt _)
  exact ⟨a, b, c, (d · · |>.1), (d · · |>.2.1), (d · · |>.2.2.1)⟩

theorem val_place (hs : s < 4) (q : Conf e) (l : v < fokV e) : soloVal (4 * e + s) (place 0 (4 * e + s) 6 (cellAt q)) v = va e s q v := by
  obtain ⟨a, b, c, d, -⟩ := links M he hs q
  --> a : 4 * e + s < 4 * fokCount;  b : (4 * e + s) / 4 = e;  c : (4 * e + s) % 4 = s
  --> d : Link 0 (4 * e + s) 2 (soloFar (4 * e + s)) (soloNear (4 * e + s)) (cellAt q)
  have := ((fact% M soloMargOk) _ a).2.1 v; rw [b, c] at this; obtain ⟨a, -, b, c⟩ := this l
  --> this : v < fokV e → soloVarOk e s (4 * e + s) v (soloOwn (4 * e + s) v)
  --> a : soloOwn (4 * e + s) v < 6
  --> b : ∀ x < fokSites e, fokP e s v x = 1 ∨ soloCell e x = soloOwn (4 * e + s) v
  --> c : ∀ q < 3 ^ soloIons e (soloOwn (4 * e + s) v), ↑(soloDig 0 (4 * e + s) (soloOwn (4 * e + s) v) q) - soloMid (4 * e + s) v = ∑ x ∈ range (fokSites e), (↑(fokP e s v x) - 1) * (↑((q / 3 ^ soloPos e x % 3 + 1) % 3) - 1)
  rw [soloVal, d.dig a, c (cellAt ..) (Fin.isLt _), sum_range]; refine sum_congr rfl fun x _ => ?_
  --> x : Fin (fokSites e);  x✝ : x ∈ univ
  --> ⊢ (↑(fokP e s v ↑x) - 1) * (↑((cellAt q (soloOwn (4 * e + s) v) / 3 ^ soloPos e ↑x % 3 + 1) % 3) - 1) = (↑(fokP e s v ↑x) - 1) * Problem.charge (q x)
  obtain h | h := b x x.2; /-> h : fokP e s v ↑x = 1 -/ · simp [h]
  --> h : soloCell e ↑x = soloOwn (4 * e + s) v
  rw [← h, (cellAt_pos M he q x).2]; generalize q x = y; /-> y : Fin 3  ⊢ (↑(fokP e s v ↑x) - 1) * (↑((↑y + 1) % 3) - 1) = (↑(fokP e s v ↑x) - 1) * Problem.charge y -/ fin_cases y <;> norm_num [Problem.charge]

theorem place_neg (hs : s < 4) (q : Conf e) (l : n ≤ 6) : place 0 (4 * e + s) n (cellAt q) + place 0 (4 * e + s) n (cellAt (-q)) + 1 = soloSize 0 (4 * e + s) n := by
  induction n with | zero => rfl | succ n h => ?_
  --> h : n ≤ 6 → place 0 (4 * e + s) n (cellAt q) + place 0 (4 * e + s) n (cellAt (-q)) + 1 = soloSize 0 (4 * e + s) n
  --> l : n + 1 ≤ 6
  --> ⊢ place 0 (4 * e + s) (n + 1) (cellAt q) + place 0 (4 * e + s) (n + 1) (cellAt (-q)) + 1 = soloSize 0 (4 * e + s) (n + 1)
  suffices p : soloRad 0 (4 * e + s) n = soloDig 0 (4 * e + s) n (cellAt q n) + soloDig 0 (4 * e + s) n (cellAt (-q) n) + 1 by
    --> p : soloRad 0 (4 * e + s) n = soloDig 0 (4 * e + s) n (cellAt q n) + soloDig 0 (4 * e + s) n (cellAt (-q) n) + 1
    rw [place_succ, place_succ, size_succ, p]; /-> ⊢ place 0 (4 * e + s) n (cellAt q) + soloSize 0 (4 * e + s) n * soloDig 0 (4 * e + s) n (cellAt q n) + (place 0 (4 * e + s) n (cellAt (-q)) + soloSize 0 (4 * e + s) n * soloDig 0 (4 * e + s) n (cellAt (-q) n)) + 1 = soloSize 0 (4 * e + s) n * (soloDig 0 (4 * e + s) n (cellAt q n) + soloDig 0 (4 * e + s) n (cellAt (-q) n) + 1) -/ linear_combination h (le_of_lt l)
  obtain ⟨a, b, -⟩ := links M he hs q; replace a := ((fact% M soloMargOk) _ a).2; rw [b] at a
  --> b : (4 * e + s) / 4 = e
  --> a : (∀ v < fokV e, soloVarOk e ((4 * e + s) % 4) (4 * e + s) v (soloOwn (4 * e + s) v)) ∧ ∀ o < 6, soloCellOk e (4 * e + s) (soloFar (4 * e + s)) o ∧ (3 ≤ o ∨ soloAt (40 * o + (4 * e + s)) + soloSize o (4 * e + s) 6 ≤ soloAt (40 * o + (4 * e + s) + 1))
  obtain h | ⟨h, p⟩ := (a.2 n l).1.1
  --> h : soloRad 0 (4 * e + s) n = 1
  · simp only [h, fun q => Nat.lt_one_iff.1 (((links M he hs q).2.2.2.1 n l).1.trans_eq h)]
  --> h : soloOwn (4 * e + s) (n + 6) < fokV e;  p : soloOwn (4 * e + s) (soloOwn (4 * e + s) (n + 6)) = n
  have c := (a.1 _ h).2.1; have d := val_place M he hs (-q) h
  --> c : 2 * soloMid (4 * e + s) (soloOwn (4 * e + s) (n + 6)) + 1 = ↑(soloRad 0 (4 * e + s) (soloOwn (4 * e + s) (soloOwn (4 * e + s) (n + 6))))
  --> d : soloVal (4 * e + s) (place 0 (4 * e + s) 6 (cellAt (-q))) (soloOwn (4 * e + s) (n + 6)) = va e s (-q) (soloOwn (4 * e + s) (n + 6))
  simp only [va_neg, ← val_place M he hs q h, soloVal, p, (links M he hs _).2.2.2.1.dig l] at c d; rify; /-> c : 2 * soloMid (4 * e + s) (soloOwn (4 * e + s) (n + 6)) + 1 = ↑(soloRad 0 (4 * e + s) n);  d : ↑(soloDig 0 (4 * e + s) n (cellAt (-q) n)) - soloMid (4 * e + s) (soloOwn (4 * e + s) (n + 6)) = -(↑(soloDig 0 (4 * e + s) n (cellAt q n)) - soloMid (4 * e + s) (soloOwn (4 * e + s) (n + 6)))  ⊢ ↑(soloRad 0 (4 * e + s) n) = ↑(soloDig 0 (4 * e + s) n (cellAt q n)) + ↑(soloDig 0 (4 * e + s) n (cellAt (-q) n)) + 1 -/ linear_combination -c - d

omit M he in
theorem factors (q : Conf e) : Real.exp (logW e 0 q - fokL e 0) = ∏ s ∈ range (fokS e), Real.exp (soloForm (fokV e) (soloTri (-fokC e 0 s · · / 2)) (va e s q)) := by
  simp only [← Real.exp_sum, logW, sub_sub_cancel_left, blk_form, form_tri, sum_range, sum_div, ← sum_neg_distrib, chg, va]; congr! 4; /-> x✝² : Fin (fokS e);  a✝² : x✝² ∈ univ;  x✝¹ : Fin (fokV e);  a✝¹ : x✝¹ ∈ univ;  x✝ : Fin (fokV e);  a✝ : x✝ ∈ univ  ⊢ -(((∑ x, (↑(fokP e ↑x✝² ↑x✝¹ ↑x) - 1) * Problem.charge (q x)) * fokC e 0 ↑x✝² ↑x✝¹ ↑x✝ * ∑ x, (↑(fokP e ↑x✝² ↑x✝ ↑x) - 1) * Problem.charge (q x)) / 2) = (∑ x, (↑(fokP e ↑x✝² ↑x✝¹ ↑x) - 1) * Problem.charge (q x)) * (-fokC e 0 ↑x✝² ↑x✝¹ ↑x✝ / 2) * ∑ x, (↑(fokP e ↑x✝² ↑x✝ ↑x) - 1) * Problem.charge (q x) -/ ring

theorem factor_eq (hs : s < 4) (q : Conf e) : factor q (4 * e + s) = Real.exp (soloForm (fokV e) (soloTri (-fokC e 0 s · · / 2)) (va e s q)) := by
  obtain ⟨a, b, c, d, -⟩ := links M he hs q
  --> a : 4 * e + s < 4 * fokCount;  b : (4 * e + s) / 4 = e;  c : (4 * e + s) % 4 = s
  --> d : Link 0 (4 * e + s) 2 (soloFar (4 * e + s)) (soloNear (4 * e + s)) (cellAt q)
  refine (grid_eq M grid0 a d).trans (congrArg Real.exp ((form_tri (f := (-fokC _ 0 _ · · / 2)) ..).trans ?_))
  --> ⊢ ∑ v ∈ range (fokV ((4 * e + s) / 4)), ∑ w ∈ range (fokV ((4 * e + s) / 4)), soloVal (4 * e + s) (place 0 (4 * e + s) 6 (cellAt q)) v * (-fokC ((4 * e + s) / 4) 0 ((4 * e + s) % 4) v w / 2) * soloVal (4 * e + s) (place 0 (4 * e + s) 6 (cellAt q)) w = soloForm (fokV e) … (va e s q)
  rw [b, c]; /-> ⊢ ∑ v ∈ range (fokV e), ∑ w ∈ range (fokV e), … * (-fokC e 0 s v w / 2) * … = … -/ simp only [form_tri, sum_range, val_place M he hs q (Fin.isLt _)]

theorem marg_le (h : fokS e = 4) (hs : s < 4) (u) : ∑ q with place 0 (4 * e + s) 6 (cellAt q) = u, Real.exp (logW e 0 q - fokL e 0) ≤ soloMarg (4 * e + s) u := by
  have L := links M he hs; obtain ⟨a, b, c⟩ := grid_nonneg
  --> L : ∀ (q : Conf e), 4 * e + s < 4 * fokCount ∧ (4 * e + s) / 4 = e ∧ (4 * e + s) % 4 = s ∧ Link 0 (4 * e + s) 2 (soloFar (4 * e + s)) (soloNear (4 * e + s)) (cellAt q) ∧ Link 2 (soloFar (4 * e + s)) 1 (soloFar (4 * e + s)) (4 * e + s) (cellAt q) ∧ Link 1 (soloFar (4 * e + s)) 0 (soloFar (4 * e + s)) (soloFar (4 * e + s) + 1) (cellAt q)
  --> a : ∀ (x : ℕ), 0 ≤ soloG0_out x;  b : ∀ (x : ℕ), 0 ≤ soloG1_out x;  c : ∀ (x : ℕ), 0 ≤ soloG2_out x
  have w (q) : Real.exp (logW e 0 q - fokL e 0) = factor q (soloFar (4 * e + s)) * factor q (soloFar (4 * e + s) + 1) * factor q (soloNear (4 * e + s)) * factor q (4 * e + s) := by
    have : soloFar (4 * e + s) = 4 * e + (2 - s / 2 * 2) ∧ soloNear (4 * e + s) = 4 * e + (s + 1 - s % 2 * 2) := by rw [soloFar, soloNear]; /-> ⊢ (4 * e + s) / 4 * 4 + 2 - (4 * e + s) % 4 / 2 * 2 = 4 * e + (2 - s / 2 * 2) ∧ 4 * e + s + 1 - (4 * e + s) % 2 * 2 = 4 * e + (s + 1 - s % 2 * 2) -/ omega
    rw [factors, h, ← prod_congr rfl fun s l => factor_eq M he (mem_range.1 l) q, this.1, this.2]; clear * - hs
    --> ⊢ ∏ s ∈ range 4, factor q (4 * e + s) = factor q (4 * e + (2 - s / 2 * 2)) * factor q (4 * e + (2 - s / 2 * 2) + 1) * factor q (4 * e + (s + 1 - s % 2 * 2)) * factor q (4 * e + s)
    interval_cases s <;> simp only [prod_range_succ, prod_range_zero, add_assoc, seval] <;> ring
  generalize 4 * e + s = j at *
  --> j : ℕ
  --> L : ∀ (q : Conf e), j < 4 * fokCount ∧ j / 4 = e ∧ j % 4 = s ∧ Link 0 j 2 (soloFar j) (soloNear j) (cellAt q) ∧ Link 2 (soloFar j) 1 (soloFar j) j (cellAt q) ∧ Link 1 (soloFar j) 0 (soloFar j) (soloFar j + 1) (cellAt q)
  --> w : ∀ (q : Conf e), Real.exp (logW e 0 q - fokL e 0) = factor q (soloFar j) * factor q (soloFar j + 1) * factor q (soloNear j) * factor q j
  --> ⊢ ∑ q with place 0 j 6 (cellAt q) = u, Real.exp (logW e 0 q - fokL e 0) ≤ soloMarg j u
  obtain ⟨l, r, -⟩ := L 0; have t : soloFar j < 4 * fokCount := by rw [soloFar]; /-> l : j < 4 * fokCount;  r : j / 4 = e  ⊢ j / 4 * 4 + 2 - j % 4 / 2 * 2 < 4 * fokCount -/ omega
  --> l : j < 4 * fokCount;  r : j / 4 = e
  replace L (q) := (L q).2.2.2; simp only [forall_and] at L; obtain ⟨A, B, C⟩ := L
  --> A : ∀ (x : Conf e), Link 0 j 2 (soloFar j) (soloNear j) (cellAt x)
  --> B : ∀ (x : Conf e), Link 2 (soloFar j) 1 (soloFar j) j (cellAt x)
  --> C : ∀ (x : Conf e), Link 1 (soloFar j) 0 (soloFar j) (soloFar j + 1) (cellAt x)
  simp only [w]; rw [sum_congr rfl fun q m => by rw [factor.eq_1 q j, (mem_filter.1 m).2], ← sum_mul]
  --> ⊢ (∑ i with place 0 j 6 (cellAt i) = u, factor i (soloFar j) * factor i (soloFar j + 1) * factor i (soloNear j)) * soloG0_out (soloAt (40 * 0 + j) + u) ≤ soloMarg j u
  refine mul_le_mul_of_nonneg_right (stage_le stage0 (fun x y => mul_nonneg (c x) (a y)) A le_rfl (fun q m => (mem_filter.1 m).2) fun R i p m x => ?_) (a _)
  --> R : Finset (Conf e);  i : R ⊆ {q | place 0 j 6 (cellAt q) = u};  p : Conf e;  m : p ∈ R
  --> x : ∀ q ∈ R, ∀ o < 6, soloDig (0 + 3) j o (cellAt q o) = soloDig (0 + 3) j o (cellAt p o)
  --> ⊢ ∑ q ∈ R, factor q (soloFar j) * factor q (soloFar j + 1) * factor q (soloNear j) ≤ soloG2_out (soloAt (40 * 2 + soloFar j) + place 2 (soloFar j) 6 (cellAt p)) * soloG0_out (soloAt (40 * 0 + soloNear j) + place 0 (soloNear j) 6 (cellAt p) * (1 - 0 / 2))
  replace i {q} (n : q ∈ R) := (mem_filter.1 (i n)).2.trans (mem_filter.1 (i m)).2.symm
  --> i : ∀ {q : Conf e}, q ∈ R → place 0 j 6 (cellAt q) = place 0 j 6 (cellAt p)
  have X (q n) := (A q).same (A p) (i n) (x q n)
  --> X : ∀ q ∈ R, place 2 (soloFar j) 6 (cellAt q) = place 2 (soloFar j) 6 (cellAt p) ∧ place 0 (soloNear j) 6 (cellAt q) * (1 - 0 / 2) = place 0 (soloNear j) 6 (cellAt p) * (1 - 0 / 2)
  simp only [Nat.reduceDiv, Nat.sub_zero, mul_one] at X ⊢; rw [sum_congr rfl fun q m => by rw [factor.eq_1 q (soloNear j), (X q m).2], ← sum_mul]
  --> X : ∀ q ∈ R, … ∧ place 0 (soloNear j) 6 (cellAt q) = place 0 (soloNear j) 6 (cellAt p)
  --> ⊢ (∑ i ∈ R, factor i (soloFar j) * factor i (soloFar j + 1)) * soloG0_out (soloAt (40 * 0 + soloNear j) + place 0 (soloNear j) 6 (cellAt p)) ≤ … * soloG0_out (soloAt (40 * 0 + soloNear j) + place 0 (soloNear j) 6 (cellAt p))
  refine mul_le_mul_of_nonneg_right ((stage_le stage2 (fun x _ => b x) B le_rfl (X · · |>.1) fun R₁ i₁ p₁ m₁ y => ?_).trans (grid_eq M grid2 t (B p)).ge) (a _)
  --> R₁ : Finset (Conf e);  i₁ : R₁ ⊆ R;  p₁ : Conf e;  m₁ : p₁ ∈ R₁
  --> y : ∀ q ∈ R₁, ∀ o < 6, soloDig (2 + 3) (soloFar j) o (cellAt q o) = soloDig (2 + 3) (soloFar j) o (cellAt p₁ o)
  --> ⊢ ∑ q ∈ R₁, factor q (soloFar j) * factor q (soloFar j + 1) ≤ soloG1_out (soloAt (40 * 1 + soloFar j) + place 1 (soloFar j) 6 (cellAt p₁))
  have Y (q n) := ((B q).same (B p₁) ((X q (i₁ n)).1.trans (X _ (i₁ m₁)).1.symm) (y q n)).1
  --> Y : ∀ q ∈ R₁, place 1 (soloFar j) 6 (cellAt q) = place 1 (soloFar j) 6 (cellAt p₁)
  refine (stage_le stage1 (fun x y => mul_nonneg (a x) (a y)) C le_rfl Y fun R₂ i₂ p₂ m₂ z => ?_).trans (grid_eq M grid1 t (C p₁)).ge
  --> R₂ : Finset (Conf e);  i₂ : R₂ ⊆ R₁;  p₂ : Conf e;  m₂ : p₂ ∈ R₂
  --> z : ∀ q ∈ R₂, ∀ o < 6, soloDig (1 + 3) (soloFar j) o (cellAt q o) = soloDig (1 + 3) (soloFar j) o (cellAt p₂ o)
  --> ⊢ ∑ q ∈ R₂, … ≤ soloG0_out (soloAt (40 * 0 + soloFar j) + place 0 (soloFar j) 6 (cellAt p₂)) * soloG0_out (soloAt (40 * 0 + (soloFar j + 1)) + place 0 (soloFar j + 1) 6 (cellAt p₂) * (1 - 1 / 2))
  simp only [Nat.reduceDiv, Nat.sub_zero, mul_one]; refine (sum_eq_single_of_mem _ m₂ fun q n k => (k (funext fun v => Fin.ext ?_)).elim).le
  --> q : Conf e;  n : q ∈ R₂;  k : q ≠ p₂;  v : Fin (fokSites e)  ⊢ ↑(q v) = ↑(p₂ v)
  obtain ⟨o, k⟩ := cellAt_pos M he q v; rw [← k, ← (cellAt_pos M he p₂ v).2]; congr 2; subst r
  --> he : j / 4 < fokCount;  h : fokS (j / 4) = 4
  --> w : ∀ (q : Conf (j / 4)), Real.exp (logW (j / 4) 0 q - fokL (j / 4) 0) = …
  --> A : ∀ (x : Conf (j / 4)), Link 0 j 2 (soloFar j) (soloNear j) (cellAt x)
  --> B : ∀ (x : Conf (j / 4)), Link 2 (soloFar j) 1 (soloFar j) j (cellAt x)
  --> C : ∀ (x : Conf (j / 4)), Link 1 (soloFar j) 0 (soloFar j) (soloFar j + 1) (cellAt x)
  --> R : Finset (Conf (j / 4));  p : Conf (j / 4)
  --> i : ∀ {q : Conf (j / 4)}, q ∈ R → place 0 j 6 (cellAt q) = place 0 j 6 (cellAt p)
  --> R₁ : Finset (Conf (j / 4));  p₁ : Conf (j / 4);  R₂ : Finset (Conf (j / 4));  p₂ q : Conf (j / 4)
  --> v : Fin (fokSites (j / 4));  o : soloCell (j / 4) ↑v < 6
  --> k : cellAt q (soloCell (j / 4) ↑v) / 3 ^ soloPos (j / 4) ↑v % 3 = ↑(q v)
  --> ⊢ cellAt q (soloCell (j / 4) ↑v) = cellAt p₂ (soloCell (j / 4) ↑v)
  refine ((((((((fact% M soloMargOk) j l).2.2 _ o).1.2 (cellAt p₂ _) (Fin.isLt _)).2.2.2 (cellAt q _) (Fin.isLt _)).neg_resolve_left ?_).neg_resolve_left
    ((x q (i₁ (i₂ n)) _ o).trans (x _ (i₁ (i₂ m₂)) _ o).symm)).neg_resolve_left ((y q (i₂ n) _ o).trans (y _ (i₂ m₂) _ o).symm)).neg_resolve_left (z q n _ o)
  --> ⊢ soloDig 0 j (soloCell (j / 4) ↑v) (cellAt q (soloCell (j / 4) ↑v)) = soloDig 0 j (soloCell (j / 4) ↑v) (cellAt p₂ (soloCell (j / 4) ↑v))
  rw [← (A q).dig o, i (i₁ (i₂ n)), ← i (i₁ (i₂ m₂)), (A _).dig o]

theorem marg_flip (h : fokS e = 4) (hs : s < 4) (p : u + v + 1 = soloSize 0 (4 * e + s) 6) :
    ∑ q with place 0 (4 * e + s) 6 (cellAt q) = u, Real.exp (logW e 0 q - fokL e 0) ≤ soloMarg (4 * e + s) v := by
  refine (sum_equiv (.neg _) (fun q => ?_) (by simp [factors, form_tri, va_neg])).trans_le (marg_le M he h hs v)
  --> q : Conf e  ⊢ q ∈ {q | …} ↔ (Equiv.neg (Conf e)) q ∈ {q | place 0 (4 * e + s) 6 (cellAt q) = v}
  have := Nat.succ.inj ((place_neg M he hs q le_rfl).trans p.symm)
  --> this : place 0 (4 * e + s) 6 (cellAt q) + place 0 (4 * e + s) 6 (cellAt (-q)) = u + v
  simpa using ⟨fun h => Nat.add_left_cancel (h ▸ this), fun h => Nat.add_right_cancel (h ▸ this)⟩

end Cb.Solo.Tree
end
end

section -- Solo.Tree
/-! The double sum, by Mehler's formula in one variable at a time. -/

set_option maxHeartbeats 200000
noncomputable section
namespace Cb.Solo.Tree
open Real Finset Numerics Cb.Fock Cb.Lay

variable {j n o i e s : ℕ}

theorem rest_le {w c d : ℕ → ℝ} {A B C} (p : ∀ k, 0 ≤ w k) (a : HasSum (fun k => w k * (c k * c k)) A) (b : HasSum (fun k => w k * (d k * d k)) B) (h : HasSum (fun k => w k * (c k * d k)) C) (S) :
    C - ∑ k ∈ S, w k * (c k * d k) ≤ √(A - ∑ k ∈ S, w k * (c k * c k)) * √(B - ∑ k ∈ S, w k * (d k * d k)) := by
  rw [← sqrt_mul (sub_nonneg.2 (sum_le_hasSum S (fun k _ => mul_nonneg (p k) (mul_self_nonneg _)) a))]
  --> ⊢ C - ∑ k ∈ S, w k * (c k * d k) ≤ √((A - ∑ i ∈ S, w i * (c i * c i)) * (B - ∑ k ∈ S, w k * (d k * d k)))
  refine le_sqrt_of_sq_le ((fun a b c (h : discrim a (2 * c) b ≤ (0 : ℝ)) => show c ^ 2 ≤ a * b by rw [discrim] at h; linarith) _ _ _ (discrim_le_zero fun t => ?_))
  --> t : ℝ
  --> ⊢ 0 ≤ (A - ∑ i ∈ S, w i * (c i * c i)) * (t * t) + 2 * (C - ∑ k ∈ S, w k * (c k * d k)) * t + (B - ∑ k ∈ S, w k * (d k * d k))
  have := sum_le_hasSum S (fun k _ => (mul_nonneg (p k) (sq_nonneg (c k * t + d k))).trans_eq (by ring)) (((a.mul_right (t * t)).add (h.mul_right (2 * t))).add b)
  --> this : ∑ i ∈ S, (w i * (c i * c i) * (t * t) + w i * (c i * d i) * (2 * t) + w i * (d i * d i)) ≤ A * (t * t) + C * (2 * t) + B
  simp only [sum_add_distrib, ← sum_mul] at this; /-> this : (∑ i ∈ S, w i * (c i * c i)) * (t * t) + (∑ i ∈ S, w i * (c i * d i)) * (2 * t) + ∑ x ∈ S, w x * (d x * d x) ≤ A * (t * t) + C * (2 * t) + B -/ linarith

def spot (j o u : ℕ) := soloGap j o * (u % soloRad 0 j o : ℕ) + soloLin j o (u / soloRad 0 j o * soloSize 0 j (o + 1))

def arg (j o u : ℕ) := soloWt j o 0 0 * spot j o u

def wave (j o k u : ℕ) := k.factorial * herm (-soloTau j o) (arg j o u) k * exp (arg j o u ^ 2 * soloWt j o 1 0)

theorem herm_flip (a y k) : herm a (-y) k = (-1) ^ k * herm a y k := by
  fun_induction herm a y k <;> simp [herm, *]; ring

theorem bell_sum (h : soloTau j o ^ 2 < 1) (u w) : HasSum (fun k => soloWt j o 0 k * (wave j o k u * wave j o k w)) (soloBell (spot j o u - spot j o w)) := by
  have b := sub_pos.2 h; have c : 1 + soloTau j o ≠ 0 := fun p => by simp [eq_neg_of_add_eq_zero_right p] at h
  --> b : 0 < 1 - soloTau j o ^ 2
  have d (u w) : arg j o u * arg j o w = (1 - soloTau j o ^ 2) * (spot j o u * spot j o w) := by rw [arg, arg, mul_mul_mul_comm]; /-> ⊢ soloWt j o 0 0 * soloWt j o 0 0 * (spot j o u * spot j o w) = … -/ simp [soloWt, b.le]
  refine (congrArg (HasSum _ ·) ?_).mp (((mehler_one h (arg j o u) (arg j o w)).mul_right (√(1 - soloTau j o ^ 2) * (exp (arg j o u ^ 2 * soloWt j o 1 0) * exp (arg j o w ^ 2 * soloWt j o 1 0)))).congr_fun
    fun k => by rw [soloWt, if_pos rfl, wave, wave]; field)
  --> ⊢ meh (soloTau j o) (arg j o u) (arg j o w) * (√(1 - soloTau j o ^ 2) * (rexp (arg j o u ^ 2 * soloWt j o 1 0) * rexp (arg j o w ^ 2 * soloWt j o 1 0))) = soloBell (spot j o u - spot j o w)
  rw [meh, ← mul_assoc, div_mul_cancel₀ _ (by positivity)]; simp only [soloBell, ← exp_add, sq (arg ..), d, soloWt, one_ne_zero, reduceIte]; congr 1; field

def bells (j : ℕ) : ℕ → ℕ → ℕ → ℕ → ℝ
  | 0, _, _, _ => 1
  | n + 1, o, u, w => soloBell (spot j o u - spot j o w) * bells j n (o + 1) (u / soloRad 0 j o) (w / soloRad 0 j o)

theorem bells_mem (j n o u w) : bells j n o u w ∈ unitInterval := by
  induction n generalizing o u w with
  --> ⊢ bells j 0 o u w ∈ unitInterval
  | zero => exact unitInterval.one_mem
  --> h : ∀ (o u w : ℕ), bells j n o u w ∈ unitInterval  ⊢ bells j (n + 1) o u w ∈ unitInterval
  | succ n h => exact unitInterval.mul_mem ⟨exp_nonneg _, exp_le_one_iff.2 (div_nonpos_of_nonpos_of_nonneg (neg_nonpos.2 (mul_self_nonneg _)) zero_le_two)⟩ (h ..)

def double (j n o : ℕ) (T : ℕ → ℝ) := ∑ u ∈ range (2 * soloHalf j o + 1), T u * ∑ w ∈ range (2 * soloHalf j o + 1), T w * bells j n o u w

def child (j o : ℕ) (T : ℕ → ℝ) (k : ℕ) (v : ℕ) := ∑ x ∈ range (soloRad 0 j o), T (x + soloRad 0 j o * v) * wave j o k (x + soloRad 0 j o * v)

def remain (j o n : ℕ) (T : ℕ → ℝ) (v : ℕ) := √(soloForm (soloRad 0 j o) (soloGram j o) (fun x => T (x + soloRad 0 j o * v)) - ∑ k ∈ range n, soloWt j o 0 k * (child j o T k v * child j o T k v))

def Flips (m k : ℕ) (T : ℕ → ℝ) := ∀ ⦃u w⦄, u + w = 2 * m → T u = (-1) ^ k * T w

theorem sum_flip {f g : ℕ → ℝ} (h : ∀ u w, u + w + 1 = n → f u = g w) : ∑ u ∈ range n, f u = ∑ u ∈ range n, g u :=
  (sum_congr rfl fun u l => h _ _ (by rw [Nat.sub_sub, add_right_comm, add_comm 1, Nat.add_sub_of_le (mem_range.1 l)])).trans (sum_range_reflect ..)

def Node (A : soloWork j) (o i : ℕ) (T : ℕ → ℝ) := i < soloCount (soloTab 1 j + o) ∧ Flips (soloHalf j o) (soloDeg j o i) T ∧ ∀ u < soloWide j o, A.t (soloSlot 1 j o i + u) = T u

variable (F : _root_.Solo.Sum.facts) (hj : j < 4 * fokCount)
include F hj

theorem level (l : o < 6) : type_of% (((fact% F soloLevelOk) j hj).2 o l) := ((fact% F soloLevelOk) j hj).2 o l

theorem spot_eq (l : o < 6) (u) : spot j o (u / soloSize 0 j o) = soloLin j o u := by
  rw [spot, soloGap, soloLin, sum_mul, ← sum_add_distrib, Nat.div_div_eq_div_mul, ← size_succ]; refine sum_congr rfl fun v m => ?_
  --> v : ℕ;  m : v ∈ range (layDim (j / 4) (j % 4))
  --> ⊢ (if o = soloOwn j v then soloL (j / 4) (j % 4) o v else 0) * ↑(u / soloSize 0 j o % soloRad 0 j o) + soloL (j / 4) (j % 4) o v * soloVal j (u / soloSize 0 j (o + 1) * soloSize 0 j (o + 1)) v = soloL (j / 4) (j % 4) o v * soloVal j u v
  obtain h | h := (level F hj l).2.2.2.2.2.1 v (mem_range.1 m); swap; /-> h : soloL (j / 4) (j % 4) o v = 0 -/ · simp [h]
  --> h : o ≤ soloOwn j v
  obtain rfl | h := h.eq_or_lt <;> simp only [soloVal]
  --> l : soloOwn j v < 6;  h : soloOwn j v ≤ soloOwn j v  ⊢ (long)
  · rw [← Nat.mod_mul_right_div_self (_ * _), size_succ, Nat.mul_mod_left]; simp; /-> ⊢ soloL (j / 4) (j % 4) (soloOwn j v) v * ↑(u / soloSize 0 j (soloOwn j v) % soloRad 0 j (soloOwn j v)) + -(soloL (j / 4) (j % 4) (soloOwn j v) v * soloMid j v) = soloL (j / 4) (j % 4) (soloOwn j v) v * (↑(u / soloSize 0 j (soloOwn j v) % soloRad 0 j (soloOwn j v)) - soloMid j v) -/ ring
  --> h : o < soloOwn j v
  --> ⊢ … + soloL (j / 4) (j % 4) o v * (↑(u / soloSize 0 j (o + 1) * soloSize 0 j (o + 1) / soloSize 0 j (soloOwn j v) % soloRad 0 j (soloOwn j v)) - soloMid j v) = soloL (j / 4) (j % 4) o v * (↑(u / soloSize 0 j (soloOwn j v) % soloRad 0 j (soloOwn j v)) - soloMid j v)
  obtain ⟨c, p⟩ := @size_dvd 0 j _ (o + 1) h
  --> c : ℕ;  p : soloSize 0 j (soloOwn j v) = soloSize 0 j (o + 1) * c
  by_cases z : soloSize 0 j (o + 1) = 0 <;> simp [h.ne, p, ← Nat.div_div_eq_div_mul, z]

theorem bells_eq (u w) : bells j 6 0 u w = ∏ o ∈ range 6, soloBell (soloLin j o u - soloLin j o w) := by
  have a (u) : u / soloSize 0 j 0 = u := u.div_one
  conv_lhs => rw [← a u, ← a w]
  --> ⊢ bells j 6 0 (u / soloSize 0 j 0) (w / soloSize 0 j 0) = …
  simp only [bells, Nat.div_div_eq_div_mul, ← size_succ, Nat.reduceAdd, spot_eq F hj, Nat.reduceLT, prod_range_succ, prod_range_zero]; ring

theorem slot_eq {z k u} (h : k < soloCount (soloTab z j + o)) (l : o < 6) (p : u < soloWide j o) (q : z < 2 := by decide) : letI x := soloSlot z j o k + u;
    x < soloAt (soloTab z j + o + 1) ∧ x ≠ 0 ∧ soloFind (soloTab z j) 6 x = o ∧ (x - soloAt (soloTab z j + o)) / soloWide j o = k ∧ (x - soloAt (soloTab z j + o)) % soloWide j o = u := by
  have a (o) (l : o < 6) := (level F hj l).2.2.2.2.2.2.1 z q
  --> a : ∀ o < 6, 0 < soloAt (soloTab z j + o) ∧ soloSlot z j o (soloCount (soloTab z j + o)) ≤ soloAt (soloTab z j + o + 1)
  have b := (Nat.add_lt_add_left (digit_lt p h) _).trans_le (a o l).2
  --> b : soloAt (soloTab z j + o) + (u + soloWide j o * k) < soloAt (soloTab z j + o + 1)
  rw [soloSlot, add_right_comm _ _ u, add_assoc _ u, Nat.add_sub_cancel_left]
  --> ⊢ soloAt (soloTab z j + o) + (u + soloWide j o * k) < soloAt (soloTab z j + o + 1) ∧ soloAt (soloTab z j + o) + (u + soloWide j o * k) ≠ 0 ∧ soloFind (soloTab z j) 6 (soloAt (soloTab z j + o) + (u + soloWide j o * k)) = o ∧ (u + soloWide j o * k) / soloWide j o = k ∧ (u + soloWide j o * k) % soloWide j o = u
  exact ⟨b, (Nat.add_pos_left (a o l).1 _).ne', (find_eq (fun i p => le_of_add_le_left (a i (p.trans l)).2) l.le b).1, (digit p).2 _, (digit p).1 _⟩

theorem wide_le (l : o < 6) : soloHalf j o < soloWide j o ∧ soloWide j o ≤ 2 * soloHalf j o + 1 ∧ ∀ x < soloRad 0 j o, ∀ v ≤ soloHalf j (o + 1), x + soloRad 0 j o * v < soloWide j o := by
  obtain ⟨-, a, b, -⟩ := level F hj l; rw [b]
  --> a : 2 * soloHalf j o + 1 = soloRad 0 j o * (2 * soloHalf j (o + 1) + 1)
  --> b : soloWide j o = soloRad 0 j o * (soloHalf j (o + 1) + 1)
  --> ⊢ soloHalf j o < soloRad 0 j o * (soloHalf j (o + 1) + 1) ∧ soloRad 0 j o * (soloHalf j (o + 1) + 1) ≤ 2 * soloHalf j o + 1 ∧ ∀ x < soloRad 0 j o, ∀ v ≤ soloHalf j (o + 1), x + soloRad 0 j o * v < soloRad 0 j o * (soloHalf j (o + 1) + 1)
  exact ⟨Nat.lt_of_mul_lt_mul_left (a.trans_le (by rw [mul_left_comm]; gcongr; exact Nat.le_succ _)), by rw [a, two_mul]; gcongr; simp, fun _ p _ q => digit_lt p (Nat.succ_le_succ q)⟩

theorem wave_eq (A : soloWork j) {k u} (l : o < 6) (p : u < soloWide j o) (h : k + 1 < soloCount (soloTab 0 j + o)) : A.h (soloSlot 0 j o (k + 1) + u) = wave j o k u := by
  have a : A.h (soloSlot 0 j o 0 + u) = arg j o u := by
    rw [A.h_eq]; simp only [slot_eq F hj (Nat.zero_lt_of_lt h) l p, reduceIte]
    --> ⊢ (soloWt j o 0 0 * if o = 0 ∧ j = 4 * fokCount - 4 then soloEarly 0 u else soloLin j o (u * soloSize 0 j o)) = arg j o u
    rw [ite_eq_right_iff.2 (by rintro ⟨rfl, rfl⟩; simp [soloEarly, soloSize]), ← spot_eq F hj l, Nat.mul_div_cancel _ (level F hj l).2.2.2.2.1, arg]
  have b {i k} (h : i < k) : min (soloAt (soloTab 0 j + o) + soloWide j o * i + u) (soloSlot 0 j o k + u - 1) = soloSlot 0 j o i + u :=
    min_eq_left (Nat.le_sub_one_of_lt (by simp [soloSlot, h, Nat.zero_lt_of_lt p]))
  have c (k) := @b 0 (k + 1) k.succ_pos; rw [mul_zero, add_zero] at c
  --> c : ∀ (k : ℕ), min (soloAt (soloTab 0 j + o) + u) (soloSlot 0 j o (k + 1) + u - 1) = soloSlot 0 j o 0 + u
  induction k using Nat.strong_induction_on with | _ k I => ?_
  --> I : ∀ m < k, m + 1 < soloCount (soloTab 0 j + o) → A.h (soloSlot 0 j o (m + 1) + u) = wave j o m u
  replace I (m l) := I m l ((Nat.succ_lt_succ l).trans h)
  --> I : ∀ m < k, A.h (soloSlot 0 j o (m + 1) + u) = wave j o m u
  rw [A.h_eq]; simp only [slot_eq F hj h l p, c, a]; rw [b (by simp), b (by simp)]
  --> ⊢ (if False then 0 else if k + 1 = 0 then soloWt j o 0 0 * if o = 0 ∧ j = 4 * fokCount - 4 then soloEarly 0 u else soloLin j o (u * soloSize 0 j o) else if k + 1 = 1 then rexp (arg j o u ^ 2 * soloWt j o 1 0) else arg j o u * A.h (soloSlot 0 j o (k + 1 - 1) + u) - soloWt j o 1 (k + 1 - 1) * A.h (soloSlot 0 j o (k + 1 - 2) + u)) = wave j o k u
  (obtain _ | _ | k := k <;> simp [I, wave, herm, soloWt, Nat.factorial_succ]); /-> h : k + 1 + 1 + 1 < soloCount (soloTab 0 j + o);  I : ∀ m < k + 1 + 1, A.h (soloSlot 0 j o (m + 1) + u) = wave j o m u  ⊢ (long) -/ field

theorem node_of {A : soloWork j} {T} (l : o < 6) (h : i < soloCount (soloTab 1 j + o)) (f : Flips (soloHalf j o) (soloDeg j o i) T)
    (H : ∀ u ≤ soloHalf j o, (if o = 0 then soloMass j u else ∑ x ∈ range (soloRad 0 j (o - 1)), A.t (min (soloSlot 1 j (o - 1) (soloUp j o i) + (x + soloRad 0 j (o - 1) * u)) (soloSlot 1 j o i + u - 1))
      * A.h (soloSlot 0 j (o - 1) (soloRank j o i + 1) + (x + soloRad 0 j (o - 1) * u))) = T u) : Node A o i T := by
  obtain ⟨a, b, -⟩ := wide_le F hj l
  --> a : soloHalf j o < soloWide j o;  b : soloWide j o ≤ 2 * soloHalf j o + 1
  replace H (u) (p : u ≤ soloHalf j o) : A.t (soloSlot 1 j o i + u) = T u := by
    rw [A.t_eq, ← H u p]; simp only [slot_eq F hj h l (p.trans_lt a), p.not_gt, if_false, add_assoc, add_comm (soloRad .. * u)]
    exact if_congr .rfl (ite_eq_right_iff.2 (· ▸ rfl)) rfl
  refine ⟨h, f, fun u p => (le_or_gt ..).elim (H u) fun q => ?_⟩
  --> u : ℕ;  p : u < soloWide j o;  q : soloHalf j o < u  ⊢ A.t (soloSlot 1 j o i + u) = T u
  replace b := Nat.add_sub_of_le (Nat.le_of_lt_succ (p.trans_le b))
  --> b : u + (2 * soloHalf j o - u) = 2 * soloHalf j o
  replace a : 2 * soloHalf j o - u ≤ soloHalf j o := by simp [two_mul, q.le]
  rw [A.t_eq, f b, ← H _ a]; simp only [slot_eq F hj h l p, q, reduceIte, min_eq_left (Nat.le_sub_one_of_lt (Nat.add_lt_add_left (a.trans_lt q) _))]

theorem flip_row (l : o < 6) {x y v w} (p : x + y + 1 = soloRad 0 j o) (q : v + w = 2 * soloHalf j (o + 1)) : x + soloRad 0 j o * v + (y + soloRad 0 j o * w) = 2 * soloHalf j o := by
  linear_combination p + soloRad 0 j o * q + (level F hj l).2.1.symm

variable (V : ∀ x y, x + y + 1 = soloSize 0 j 6 → ∀ v : Fin (layDim (j / 4) (j % 4)), soloVal j x v = -soloVal j y v)
include V

theorem spot_flip (l : o < 6) {u w} (h : u + w = 2 * soloHalf j o) : spot j o u = -spot j o w := by
  obtain ⟨a, -, -, -, b, -⟩ := level F hj l; obtain ⟨m, c⟩ := Nat.exists_add_one_eq.2 b
  --> a : soloSize 0 j 6 = soloSize 0 j o * (2 * soloHalf j o + 1);  b : 0 < soloSize 0 j o;  m : ℕ
  --> c : m + 1 = soloSize 0 j o
  rw [← (digit b).2 u, ← (digit c.le).2 w, spot_eq F hj l, spot_eq F hj l]
  --> ⊢ soloLin j o (0 + soloSize 0 j o * u) = -soloLin j o (m + soloSize 0 j o * w)
  simp only [soloLin, sum_range, V (0 + soloSize 0 j o * u) (m + soloSize 0 j o * w) (by rw [a, ← h, ← c]; ring), mul_neg, sum_neg_distrib]

theorem child_flip {T} (l : o < 6) (h : Flips (soloHalf j o) n T) (k) : Flips (soloHalf j (o + 1)) (n + k) (child j o T k) := fun v w q => by
  --> ⊢ child j o T k v = (-1) ^ (n + k) * child j o T k w
  rw [child, child, Finset.mul_sum]; refine sum_flip fun x y p => ?_; replace p := flip_row F hj l p q
  --> x y : ℕ;  p : x + soloRad 0 j o * v + (y + soloRad 0 j o * w) = 2 * soloHalf j o
  --> ⊢ T (x + soloRad 0 j o * v) * wave j o k (x + soloRad 0 j o * v) = (-1) ^ (n + k) * (T (y + soloRad 0 j o * w) * wave j o k (y + soloRad 0 j o * w))
  simp only [h p, wave, arg, spot_flip F hj V l p, mul_neg, herm_flip, neg_sq]; ring

theorem node_le {T m} {g : ℕ → ℝ} (l : o < 6) (f : Flips (soloHalf j o) m T) (h : ∀ k ∈ range n, double j i (o + 1) (child j o T k) ≤ g k) :
    double j (i + 1) o T ≤ (2 * ∑ v ∈ range (soloHalf j (o + 1)), remain j o n T v + remain j o n T (soloHalf j (o + 1))) ^ 2 + ∑ k ∈ range n, soloWt j o 0 k * g k := by
  obtain ⟨-, a, -, b, -⟩ := level F hj l
  --> a : 2 * soloHalf j o + 1 = soloRad 0 j o * (2 * soloHalf j (o + 1) + 1);  b : soloTau j o ^ 2 < 1
  have p (k) : 0 ≤ soloWt j o 0 k := div_nonneg (sqrt_nonneg _) (Nat.cast_nonneg _)
  let r := soloRad 0 j o; let c := child j o T
  let G (v w) := ∑ x ∈ range r, ∑ y ∈ range r, T (x + r * v) * soloBell (spot j o (x + r * v) - spot j o (y + r * w)) * T (y + r * w)
  have q (v w) : HasSum (fun k => soloWt j o 0 k * (c k v * c k w)) (G v w) := (hasSum_sum fun x _ => hasSum_sum fun y _ => ((bell_sum b ..).mul_left _).mul_right _).congr_fun fun k => by
    --> v w k : ℕ
    --> ⊢ soloWt j o 0 k * (c k v * c k w) = ∑ i ∈ range r, ∑ i_1 ∈ range r, T (i + r * v) * (soloWt j o 0 k * (wave j o k (i + r * v) * wave j o k (i_1 + r * w))) * T (i_1 + r * w)
    simp only [c, child, sum_mul_sum]; simp only [Finset.mul_sum]; congr! 2; /-> a✝¹ : x✝¹ ∈ range r;  a✝ : x✝ ∈ range r  ⊢ soloWt j o 0 k * (T (x✝¹ + soloRad 0 j o * v) * wave j o k (x✝¹ + soloRad 0 j o * v) * (T (x✝ + soloRad 0 j o * w) * wave j o k (x✝ + soloRad 0 j o * w))) = T (x✝¹ + r * v) * (soloWt j o 0 k * (wave j o k (x✝¹ + r * v) * wave j o k (x✝ + r * w))) * T (x✝ + r * w) -/ ring
  have d (x : Fin (soloRad 0 j o)) := digit x.2
  --> d : ∀ (x : Fin (soloRad 0 j o)), (∀ (b : ℕ), (↑x + soloRad 0 j o * b) % soloRad 0 j o = ↑x) ∧ ∀ (b : ℕ), (↑x + soloRad 0 j o * b) / soloRad 0 j o = b
  have t (v) : remain j o n T v = √(G v v - _) := congrArg (fun x => √(x - _)) ((form_tri (f := fun x y => soloBell (soloGap j o * x - soloGap j o * y)) ..).trans (by
    --> v : ℕ
    --> ⊢ ∑ v_1 ∈ range (soloRad 0 j o), ∑ w ∈ range (soloRad 0 j o), T (v_1 + soloRad 0 j o * v) * soloBell (soloGap j o * ↑v_1 - soloGap j o * ↑w) * T (w + soloRad 0 j o * v) = G v v
    simp only [G, r, sum_range, spot, d, add_sub_add_right_eq_sub]))
  --> t : ∀ (v : ℕ), remain j o n T v = √(G v v - ∑ k ∈ range n, soloWt j o 0 k * (child j o T k v * child j o T k v))
  have z : ∑ v ∈ range (soloHalf j (o + 1)), remain j o n T v = ∑ v ∈ _, remain j o n T (soloHalf j (o + 1) + 1 + v) := sum_flip fun v w p => by
    --> v w : ℕ;  p : v + w + 1 = soloHalf j (o + 1)
    --> ⊢ remain j o n T v = remain j o n T (soloHalf j (o + 1) + 1 + w)
    have a (k) : c k v * c k v = c k (soloHalf j (o + 1) + 1 + w) * c k (soloHalf j (o + 1) + 1 + w) := by
      simp [c, @child_flip _ _ _ F hj V _ l f k v (soloHalf j (o + 1) + 1 + w) (by linear_combination p), ← sq, mul_pow, pow_right_comm _ _ 2]
    rw [t, t, (q v v).unique (by simpa only [a] using q ..)]; /-> ⊢ √(G (soloHalf j (o + 1) + 1 + w) (soloHalf j (o + 1) + 1 + w) - ∑ k ∈ range n, soloWt j o 0 k * (child j o T k v * child j o T k v)) = √(G (soloHalf j (o + 1) + 1 + w) (soloHalf j (o + 1) + 1 + w) - ∑ k ∈ range n, soloWt j o 0 k * (child j o T k (soloHalf j (o + 1) + 1 + w) * child j o T k (soloHalf j (o + 1) + 1 + w))) -/ exact congrArg (fun x => √(_ - x)) (sum_congr rfl fun k _ => congrArg _ (a k))
  --> z : ∑ v ∈ range (soloHalf j (o + 1)), remain j o n T v = ∑ v ∈ range (soloHalf j (o + 1)), remain j o n T (soloHalf j (o + 1) + 1 + v)
  grw [← sum_le_sum fun k l => mul_le_mul_of_nonneg_left (h k l) (p k), two_mul, add_right_comm (∑ _ ∈ _, _), ← sum_range_succ, z, ← sum_range_add, add_right_comm _ 1, ← two_mul, sq, sum_mul_sum]
  --> ⊢ double j (i + 1) o T ≤ ∑ i ∈ range (2 * soloHalf j (o + 1) + 1), ∑ j_1 ∈ range (2 * soloHalf j (o + 1) + 1), remain j o n T i * remain j o n T j_1 + ∑ i_1 ∈ range n, soloWt j o 0 i_1 * double j i (o + 1) (child j o T i_1)
  have u (v w) := (mul_le_mul (rest_le p (q v v) (q w w) (q v w) (range n)) (bells_mem j i (o + 1) v w).2 (bells_mem ..).1 (mul_nonneg (sqrt_nonneg _) (sqrt_nonneg _))).trans_eq (mul_one _)
  --> u : ∀ (v w : ℕ), (G v w - ∑ k ∈ range n, soloWt j o 0 k * (c k v * c k w)) * bells j i (o + 1) v w ≤ √(G v v - ∑ k ∈ range n, soloWt j o 0 k * (c k v * c k v)) * √(G w w - ∑ k ∈ range n, soloWt j o 0 k * (c k w * c k w))
  simp only [c, ← t, sub_mul, sub_le_iff_le_add] at u
  --> u : ∀ (v w : ℕ), G v w * bells j i (o + 1) v w ≤ remain j o n T v * remain j o n T w + (∑ x ∈ range n, soloWt j o 0 x * (child j o T x v * child j o T x w)) * bells j i (o + 1) v w
  refine (le_of_eq ?_).trans ((sum_le_sum (s := range (2 * soloHalf j (o + 1) + 1)) fun v _ => sum_le_sum (s := range (2 * soloHalf j (o + 1) + 1)) fun w _ => u v w).trans_eq ?_)
  --> ⊢ double j (i + 1) o T = ∑ i_1 ∈ range (2 * soloHalf j (o + 1) + 1), ∑ i_2 ∈ range (2 * soloHalf j (o + 1) + 1), G i_1 i_2 * bells j i (o + 1) i_1 i_2
  · simp only [double, a, sum_mul_range, Finset.mul_sum, G, r, sum_mul, sum_range (n := soloRad 0 j o), bells, d]
    refine sum_congr rfl fun v _ => sum_comm.trans ?_; congr! 3; ring
  --> ⊢ ∑ i_1 ∈ range (2 * soloHalf j (o + 1) + 1), ∑ i_2 ∈ range (2 * soloHalf j (o + 1) + 1), (remain j o n T i_1 * remain j o n T i_2 + (∑ x ∈ range n, soloWt j o 0 x * (child j o T x i_1 * child j o T x i_2)) * bells j i (o + 1) i_1 i_2) = …
  · simp only [sum_add_distrib]; refine congrArg _ ?_; simp only [double, Finset.mul_sum, sum_mul, sum_comm (s := range n)]; congr! 3; /-> a✝² : x✝² ∈ range (2 * soloHalf j (o + 1) + 1);  a✝¹ : x✝¹ ∈ range (2 * soloHalf j (o + 1) + 1);  a✝ : x✝ ∈ range n  ⊢ soloWt j o 0 x✝ * (child j o T x✝ x✝² * child j o T x✝ x✝¹) * bells j i (o + 1) x✝² x✝¹ = soloWt j o 0 x✝ * (child j o T x✝ x✝² * (child j o T x✝ x✝¹ * bells j i (o + 1) x✝² x✝¹)) -/ ring

theorem node_child {A : soloWork j} {T k} (l : o < 6) (N : Node A o i T) (h : k < soloKids j o i) : o < 5 ∧ Node A (o + 1) (soloFirst j o i + k) (child j o T k) := by
  obtain ⟨a, b, c, d⟩ := (level F hj l).2.2.2.2.2.2.2 i N.1 k h
  --> a : o < 5;  b : k + 1 < soloCount (soloTab 0 j + o)
  --> c : soloFirst j o i + k < soloCount (soloTab 1 j + (o + 1))
  --> d : soloUp j (o + 1) (soloFirst j o i + k) = i
  have r : soloRank j (o + 1) (soloFirst j o i + k) = k := by simp [soloRank, d]
  refine ⟨a, node_of F hj (Nat.succ_lt_succ a) c (by rw [soloDeg, d, r]; exact child_flip F hj V l N.2.1 k) fun u p => sum_congr rfl fun x q => ?_⟩
  --> u : ℕ;  p : u ≤ soloHalf j (o + 1);  x : ℕ;  q : x ∈ range (soloRad 0 j o)
  --> ⊢ A.t (min (soloSlot 1 j (o + 1 - 1) (soloUp j (o + 1) (soloFirst j o i + k)) + (x + soloRad 0 j (o + 1 - 1) * u)) (soloSlot 1 j (o + 1) (soloFirst j o i + k) + u - 1)) * A.h (soloSlot 0 j (o + 1 - 1) (soloRank j (o + 1) (soloFirst j o i + k) + 1) + (x + soloRad 0 j (o + 1 - 1) * u)) = T (x + soloRad 0 j o * u) * wave j o k (x + soloRad 0 j o * u)
  replace p := (wide_le F hj l).2.2 x (mem_range.1 q) u p
  --> p : x + soloRad 0 j o * u < soloWide j o
  rw [d, r, Nat.add_sub_cancel, wave_eq F hj A l p b, min_eq_left, N.2.2 _ p]
  --> ⊢ soloSlot 1 j o i + (x + soloRad 0 j o * u) ≤ soloSlot 1 j (o + 1) (soloFirst j o i + k) + u - 1
  exact Nat.le_sub_one_of_lt (Nat.lt_add_right _ (Nat.lt_add_right _ (slot_eq F hj N.1 l p).1))

theorem out_le {A : soloWork j} {T} (h : n + o = 5) (N : Node A o i T) : double j (n + 1) o T ≤ A.out n i := by
  induction n using Nat.strong_induction_on generalizing o i T with | _ n I => ?_
  --> I : ∀ m < n, ∀ {o i : ℕ} {T : ℕ → ℝ}, m + o = 5 → Node A o i T → double j (m + 1) o T ≤ A.out m i
  have l : o < 6 := Nat.succ_le_succ (le_of_add_le_right h.le)
  have a (k l') := node_child F hj V l N (k := k) (mem_range.1 l')
  --> a : ∀ k ∈ range (soloKids j o i), o < 5 ∧ Node A (o + 1) (soloFirst j o i + k) (child j o T k)
  have r (v) (p : v ≤ soloHalf j (o + 1)) : A.rest o i v = remain j o (soloKids j o i) T v := by
    refine (A.rest_eq ..).trans (congrArg _ (congrArg₂ _ ?_ (sum_congr rfl fun k q => ?_)))
    --> ⊢ (soloForm (soloRad 0 j o) (fun x y => soloGram j o x y) fun x => A.t (soloSlot 1 j o i + soloRad 0 j o * v + x)) = soloForm (soloRad 0 j o) (soloGram j o) fun x => T (x + soloRad 0 j o * v)
    · simp only [funext₂ (soloGram.eq_1 j o), ← soloTri.eq_1 fun x y => soloBell (soloGap j o * x - soloGap j o * y), form_tri, sum_range, ← N.2.2 _ ((wide_le F hj l).2.2 _ (Fin.isLt _) v p), add_assoc, add_comm (_ * v)]
    --> k : ℕ;  q : k ∈ range (soloKids j o i)
    --> ⊢ soloWt j o 0 k * A.t (soloSlot 1 j (o + 1) (soloFirst j o i) + v + soloWide j (o + 1) * k) ^ 2 = soloWt j o 0 k * (child j o T k v * child j o T k v)
    · rw [← sq, ← (a k q).2.2.2 v (p.trans_lt (wide_le F hj (Nat.succ_lt_succ (a k q).1)).1), add_right_comm, soloSlot, soloSlot, mul_add, add_assoc (soloAt _)]
  rw [A.out_eq]; simp only [Nat.sub_eq_of_eq_add' h.symm, N.1, if_true, r _ le_rfl]; rw [sum_congr rfl fun v p => r v (mem_range_le p)]
  --> ⊢ double j (n + 1) o T ≤ (2 * (range (soloHalf j (o + 1))).sum (remain j o (soloKids j o i) T) + remain j o (soloKids j o i) T (soloHalf j (o + 1))) ^ 2 + ∑ x ∈ range (soloKids j o i), if n = 0 then 0 else soloWt j o 0 x * A.out (n - 1) (soloFirst j o i + x)
  refine (node_le F hj V l N.2.1 fun k q => ?_).trans_eq (congrArg _ (sum_congr rfl fun k _ => by rw [mul_ite (n = 0) _ 0 (A.out (n - 1) (soloFirst j o i + k)), mul_zero]))
  --> k : ℕ;  q : k ∈ range (soloKids j o i)
  --> ⊢ double j n (o + 1) (child j o T k) ≤ if n = 0 then 0 else A.out (n - 1) (soloFirst j o i + k)
  obtain _ | n := n
  --> I : ∀ m < 0, ∀ {o i : ℕ} {T : ℕ → ℝ}, m + o = 5 → Node A o i T → double j (m + 1) o T ≤ A.out m i
  --> h : 0 + o = 5
  --> ⊢ double j 0 (o + 1) (child j o T k) ≤ if 0 = 0 then 0 else A.out (0 - 1) (soloFirst j o i + k)
  exacts [((a k q).1.ne (o.zero_add ▸ h)).elim, I n n.lt_succ_self ((Nat.succ_add_eq_add_succ ..).symm.trans h) (a k q).2]

theorem job_le : double j 6 0 (fun u => soloMass j (min u (2 * soloHalf j 0 - u))) ≤ soloJob j := (env_elim% soloJob) j _ fun E => by
  --> ⊢ (double j 6 0 fun u => soloMass j (min u (2 * soloHalf j 0 - u))) ≤ E.ret
  refine E.ret_eq ▸ out_le F hj V rfl (node_of F hj (by decide) ((fact% F soloLevelOk) j hj).1 (fun u w h => ?_) fun u h => ?_)
  --> u w : ℕ;  h : u + w = 2 * soloHalf j 0
  --> ⊢ soloMass j (min u (2 * soloHalf j 0 - u)) = (-1) ^ soloDeg j 0 0 * soloMass j (min w (2 * soloHalf j 0 - w))
  · rw [soloDeg, ← h]; /-> ⊢ soloMass j (min u (u + w - u)) = ((-1) ^ if 0 = 0 then 0 else soloDeg j (0 - 1) (soloUp j 0 0) + soloRank j 0 0) * soloMass j (min w (u + w - w)) -/ simp [min_comm]
  --> u : ℕ;  h : u ≤ soloHalf j 0
  --> ⊢ (if 0 = 0 then soloMass j u else ∑ x ∈ range (soloRad 0 j (0 - 1)), E.a.t (min (soloSlot 1 j (0 - 1) (soloUp j 0 0) + (x + soloRad 0 j (0 - 1) * u)) (soloSlot 1 j 0 0 + u - 1)) * E.a.h (soloSlot 0 j (0 - 1) (soloRank j 0 0 + 1) + (x + soloRad 0 j (0 - 1) * u))) = …
  · rw [min_eq_left (Nat.le_sub_of_add_le (by grw [two_mul, h]))]; /-> ⊢ … = soloMass j u -/ rfl

omit F hj V in
theorem _root_.Cb.Solo.sums {e s} (M : _root_.Solo.Marg.facts) (F : _root_.Solo.Sum.facts) (he : e < fokCount) (h : fokS e = 4) (hs : s < 4) (l : layDim e s ≤ fokV e) : Sums e s := by
  obtain ⟨a, b, c, -⟩ := links M he hs 0
  --> a : 4 * e + s < 4 * fokCount;  b : (4 * e + s) / 4 = e;  c : (4 * e + s) % 4 = s
  have v (q) (v : Fin _) := val_place M he hs q (v.2.trans_le l)
  --> v : ∀ (q : Conf e) (v : Fin (layDim e s)), soloVal (4 * e + s) (place 0 (4 * e + s) 6 (cellAt q)) ↑v = va e s q ↑v
  have V (x y) (p : x + y + 1 = _) (v : Fin (layDim ((4 * e + s) / 4) ((4 * e + s) % 4))) := val_flip M a p (v.2.trans_le (by rwa [b, c]))
  --> V : ∀ (x y : ℕ), x + y + 1 = soloSize 0 (4 * e + s) 6 → ∀ (v : Fin (layDim ((4 * e + s) / 4) ((4 * e + s) % 4))), soloVal (4 * e + s) x ↑v = -soloVal (4 * e + s) y ↑v
  let I (q : Conf e) := place 0 (4 * e + s) 6 (cellAt q)
  let m (q) := exp (vg e s q + (∑ i ∈ range 6, vy e s q i * vy e s q i) / 2)
  have w {f : ℕ → ℝ} (p : ∀ u, 0 ≤ f u) : ∑ q, m q * f (I q) ≤ ∑ u ∈ range (2 * soloHalf (4 * e + s) 0 + 1), soloMass (4 * e + s) (min u (2 * soloHalf (4 * e + s) 0 - u)) * f u := by
    have r := (level F a (o := 0) (by decide)).1.trans (Nat.one_mul _)
    --> r : soloSize 0 (4 * e + s) 6 = 2 * soloHalf (4 * e + s) 0 + 1
    refine (sum_fiberwise_of_maps_to (fun q _ => mem_range.2 (((links M he hs q).2.2.2.1.lt le_rfl).trans_eq r)) _).ge.trans (sum_le_sum fun u k => ?_)
    --> u : ℕ;  k : u ∈ range (2 * soloHalf (4 * e + s) 0 + 1)
    --> ⊢ ∑ i with place 0 (4 * e + s) 6 (cellAt i) = u, m i * f (I i) ≤ …
    rw [← Nat.add_sub_of_le (mem_range_succ_iff.1 k)] at r
    --> r : soloSize 0 (4 * e + s) 6 = u + (2 * soloHalf (4 * e + s) 0 - u) + 1
    have t (n u) : soloLeaf 1 n (4 * e + s) u = _ := form_tri (f := soloMat 1 _ _) ..
    --> t : ∀ (n u : ℕ), soloLeaf 1 n (4 * e + s) u = ∑ v ∈ range n, ∑ w ∈ range n, soloVal (4 * e + s) u v * soloMat 1 ((4 * e + s) / 4) ((4 * e + s) % 4) v w * soloVal (4 * e + s) u w
    refine le_trans ?_ (mul_le_mul_of_nonneg_right (min_rec' (_ ≤ soloMass (4 * e + s) ·) (mul_le_mul_of_nonneg_right (marg_le M he h hs u) (exp_nonneg _)) ?_) (p u)); swap
    --> ⊢ (∑ q with place 0 (4 * e + s) 6 (cellAt q) = u, rexp (logW e 0 q - fokL e 0)) * rexp (fokL ((4 * e + s) / 4) 0 + soloLeaf 1 (layDim ((4 * e + s) / 4) ((4 * e + s) % 4)) (4 * e + s) u) ≤ soloMass (4 * e + s) (2 * soloHalf (4 * e + s) 0 - u)
    · grw [marg_flip M he h hs r.symm]; /-> ⊢ soloMarg (4 * e + s) (2 * soloHalf (4 * e + s) 0 - u) * … ≤ … -/ simp only [soloMass, t, sum_range, V _ _ r.symm, neg_mul, mul_neg, neg_neg, le_rfl]
    --> ⊢ … ≤ (∑ q with place 0 (4 * e + s) 6 (cellAt q) = u, rexp (logW e 0 q - fokL e 0)) * rexp (fokL ((4 * e + s) / 4) 0 + soloLeaf 1 (layDim ((4 * e + s) / 4) ((4 * e + s) % 4)) (4 * e + s) u) * f u
    rw [sum_mul, sum_mul, t]; refine (sum_congr rfl fun q k => ?_).le; obtain rfl := (mem_filter.1 k).2
    --> q : Conf e
    --> r : soloSize 0 (4 * e + s) 6 = place 0 (4 * e + s) 6 (cellAt q) + (2 * soloHalf (4 * e + s) 0 - place 0 (4 * e + s) 6 (cellAt q)) + 1
    --> k✝ : place 0 (4 * e + s) 6 (cellAt q) ∈ range (2 * soloHalf (4 * e + s) 0 + 1)
    --> k : q ∈ {i | place 0 (4 * e + s) 6 (cellAt i) = place 0 (4 * e + s) 6 (cellAt q)}
    --> ⊢ m q * f (I q) = rexp (logW e 0 q - fokL e 0) * rexp (fokL ((4 * e + s) / 4) 0 + ∑ v ∈ range …, ∑ w ∈ range (layDim ((4 * e + s) / 4) ((4 * e + s) % 4)), soloVal (4 * e + s) (place 0 (4 * e + s) 6 (cellAt q)) v * soloMat 1 ((4 * e + s) / 4) ((4 * e + s) % 4) v w * soloVal (4 * e + s) (place 0 (4 * e + s) 6 (cellAt q)) w) * f (place 0 (4 * e + s) 6 (cellAt q))
    rw [← exp_add, ← add_assoc, b, c, sub_add_cancel]; refine congrArg (exp · * _) ?_
    --> ⊢ vg e s q + (∑ i ∈ range 6, vy e s q i * vy e s q i) / 2 = logW e 0 q + ∑ v ∈ range (layDim e s), ∑ w ∈ range (layDim e s), … * soloMat 1 e s v w * …
    simp only [soloMat, one_ne_zero, if_false, vg, vy, sum_mul_sum, sum_range (n := layDim e s), v, sum_comm (s := range 6), add_assoc, add_div, mul_add, add_mul, sum_add_distrib, sum_div]
    --> ⊢ logW e 0 q + (∑ x, ∑ i, soloD e s ↑x ↑i * va e s q ↑x * va e s q ↑i / 2 + ∑ x, ∑ x_1, ∑ i ∈ range 6, soloL e s i ↑x * va e s q ↑x * (soloL e s i ↑x_1 * va e s q ↑x_1) / 2) = logW e 0 q + (∑ x, ∑ x_1, va e s q ↑x * (soloD e s ↑x ↑x_1 / 2) * va e s q ↑x_1 + ∑ x, ∑ x_1, (va e s q ↑x * ∑ i ∈ range 6, soloL e s i ↑x * soloL e s i ↑x_1 / 2) * va e s q ↑x_1)
    simp only [Finset.mul_sum, sum_mul]; refine congrArg _ (congrArg₂ _ ?_ ?_); (congr! 2; ring); congr! 3; /-> x✝² : Fin (layDim e s);  a✝² : x✝² ∈ univ;  x✝¹ : Fin (layDim e s);  a✝¹ : x✝¹ ∈ univ;  a✝ : x✝ ∈ range 6  ⊢ soloL e s x✝ ↑x✝² * va e s q ↑x✝² * (soloL e s x✝ ↑x✝¹ * va e s q ↑x✝¹) / 2 = va e s q ↑x✝² * (soloL e s x✝ ↑x✝² * soloL e s x✝ ↑x✝¹ / 2) * va e s q ↑x✝¹ -/ ring
  have p (u w) := (bells_mem (4 * e + s) 6 0 u w).1
  --> p : ∀ (u w : ℕ), 0 ≤ bells (4 * e + s) 6 0 u w
  have z (u) : 0 ≤ ∑ q, m q * _ := sum_nonneg fun q _ => mul_nonneg (exp_nonneg _) (p u (I q))
  --> z : ∀ (u : ℕ), 0 ≤ ∑ q, m q * bells (4 * e + s) 6 0 u (I q)
  grw [Sums, soloSum, ← job_le F a V, double, ← w fun u => (z u).trans (w (p u))]; gcongr with q
  --> q : Conf e;  a✝ : q ∈ univ
  --> ⊢ ∑ p, rexp (vg e s q + vg e s p + ∑ i ∈ range 6, vy e s q i * vy e s p i) ≤ m q * ∑ u ∈ range (2 * soloHalf (4 * e + s) 0 + 1), soloMass (4 * e + s) (min u (2 * soloHalf (4 * e + s) 0 - u)) * bells (4 * e + s) 6 0 (I q) u
  grw [← w (p _), Finset.mul_sum]; refine (sum_congr rfl fun r _ => ?_).le
  --> r : Conf e;  x✝ : r ∈ univ
  --> ⊢ rexp (vg e s q + vg e s r + ∑ i ∈ range 6, vy e s q i * vy e s r i) = m q * (m r * bells (4 * e + s) 6 0 (I q) (I r))
  have y (q o) : soloLin (4 * e + s) o (I q) = vy e s q o := by rw [soloLin, b, c]; /-> ⊢ ∑ v ∈ range (layDim e s), soloL e s o v * soloVal (4 * e + s) (I q) v = vy e s q o -/ simp only [vy, sum_range, I, v]
  simp only [m, bells_eq F a, y, soloBell, ← exp_sum, ← exp_add, exp_eq_exp, mul_sub, sub_mul, mul_comm (vy e s r _) (vy e s q _), ← sum_div, sum_neg_distrib, sum_sub_distrib]; /-> ⊢ vg e s q + vg e s r + … = vg e s q + (∑ i ∈ range 6, vy e s q i * vy e s q i) / 2 + (vg e s r + (∑ i ∈ range 6, vy e s r i * vy e s r i) / 2 + -(∑ x ∈ range 6, vy e s q x * vy e s q x - ∑ x ∈ range 6, vy e s q x * vy e s r x - (∑ x ∈ range 6, vy e s q x * vy e s r x - ∑ x ∈ range 6, vy e s r x * vy e s r x)) / 2) -/ ring

end Cb.Solo.Tree
end
end

section -- Fock.Series
/-! Polynomials as differential operators, and double series. -/

noncomputable section
namespace Cb.Fock
open Real Finset Matrix RealInnerProductSpace

variable {ι κ β γ : Type}

theorem summable_group {a : β → ℝ} {d : β → γ} {p w : γ → ℝ} [DecidableEq γ] (h : Summable fun k => |w k| * p k)
    (hp : ∀ k, HasSum (fun j => if d j = k then |a j| else 0) (p k)) : Summable fun j => w (d j) * a j := by
  suffices Summable fun x : γ × β => |w x.1| * if d x.2 = x.1 then |a x.2| else 0 from
    .of_abs ((this.comp_injective (i := fun j => (d j, j)) fun _ _ => congrArg Prod.snd).congr (by simp))
  --> ⊢ Summable fun x => |w x.1| * if d x.2 = x.1 then |a x.2| else 0
  replace hp (k) := (hp k).mul_left |w k|
  --> hp : ∀ (k : γ), HasSum (fun i => |w k| * if d i = k then |a i| else 0) (|w k| * p k)
  exact (summable_prod_of_nonneg fun _ => by dsimp; positivity).2 ⟨(hp · |>.summable), h.congr (hp · |>.tsum_eq.symm)⟩

theorem hasSum_finite (a : β → ℝ) {P : β → Prop} [DecidablePred P] (s : Finset β) (h : ∀ j, j ∈ s ↔ P j) :
    HasSum (fun j => if P j then a j else 0) (∑ j ∈ s, a j) :=
  (hasSum_subtype_iff_indicator.1 (s.hasSum a)).congr_fun (by simp [Set.indicator, h])

variable [Fintype ι] [Fintype κ] [DecidableEq ι] [DecidableEq κ] {F : Fock ι} {N i j k : ℕ} {f g : (ι → ℝ) → ℝ} {B c d : (ι → ℕ) → ℝ} {v : ℝ}

theorem HasDer.congr (h : HasDer f c) (e : ∀ z, f z = g z) : HasDer g c := funext e ▸ h

theorem HasDer.const_mul (h : HasDer f c) (a : ℝ) : HasDer (a * f ·) (a * c ·) := by simpa only [HasDer, mul_div] using HasTay.const_mul h a

theorem HasDer.scale (h : HasDer f c) (r : ℝ) : HasDer (f <| r • ·) fun n => r ^ deg n * c n :=
  fun z => (HasTay.ray h z r).congr_fun fun n => by ring

theorem hasDer_exp (x : ι → ℝ) : HasDer (exp <| · ⬝ᵥ x) (pw x) := (coh x).hasTay.congr (sym_coh x) (coeff_coh x)

theorem HasTay.fiber {a : β → ℝ} {u : β → ι → ℕ} (h : HasTay f c) (k : ∀ z, HasSum (fun j => pw z (u j) * a j) (f z)) :
    ∀ n, HasSum (fun j => if u j = n then a j else 0) (c n) := by
  choose d s using fun n => summable_ite (a := a) (by simpa [pw] using (k 1).summable) (u · = n)
  --> d : (ι → ℕ) → ℝ;  s : ∀ (n : ι → ℕ), HasSum (fun j => if u j = n then a j else 0) (d n)
  rwa [h.unique fun z => (hasSum_group (k z) s).congr_fun fun _ => mul_comm ..]

theorem HasDer.taylor (h : HasDer f c) (x y) : HasSum (fun p : _ × _ => c (p.1 + p.2) * (pw x p.1 / fact p.1 * (pw y p.2 / fact p.2))) (f (x + y)) := by
  have b (x y : ι → ℝ) := HasTay.fiber (hasDer_exp (x + y)) (u := fun p : _ × _ => p.1 + p.2) (a := fun p => pw x p.1 / fact p.1 * (pw y p.2 / fact p.2)) fun z => by
    --> z : ι → ℝ
    --> ⊢ HasSum (fun j => pw z (j.1 + j.2) * (pw x j.1 / fact j.1 * (pw y j.2 / fact j.2))) (rexp (z ⬝ᵥ (x + y)))
    rw [dotProduct_add, exp_add]; /-> ⊢ HasSum … (rexp (z ⬝ᵥ x) * rexp (z ⬝ᵥ y)) -/ exact (hasSum_mul (hasDer_exp x z) (hasDer_exp y z)).congr_fun fun _ => by rw [pw_add]; /-> x✝ : (ι → ℕ) × (ι → ℕ)  ⊢ pw z x✝.1 * pw z x✝.2 * (pw x x✝.1 / fact x✝.1 * (pw y x✝.2 / fact x✝.2)) = (fun n => pw x n / fact n) x✝.1 * pw z x✝.1 * ((fun n => pw y n / fact n) x✝.2 * pw z x✝.2) -/ ring
  --> b : ∀ (x y : ι → ℝ) (n : ι → ℕ), HasSum (fun j => if j.1 + j.2 = n then pw x j.1 / fact j.1 * (pw y j.2 / fact j.2) else 0) (pw (x + y) n / fact n)
  obtain ⟨v, s⟩ := summable_group (w := c) (a := fun p : _ × _ => pw x p.1 / fact p.1 * (pw y p.2 / fact p.2)) (d := fun p => p.1 + p.2)
    (p := fun n => pw (|x| + |y|) n / fact n) (.of_abs ((h (|x| + |y|)).summable.abs.congr fun _ => by simp [abs_div]; /-> x✝ : ι → ℕ  ⊢ |c x✝| / |fact x✝| * |pw (|x| + |y|) x✝| = |c x✝| * (|pw (|x| + |y|) x✝| / |fact x✝|) -/ ring))
    fun n => by simpa [pw, abs_div, abs_prod, fact] using b |x| |y| n
  --> v : ℝ;  s : HasSum (fun j => c (j.1 + j.2) * (pw x j.1 / fact j.1 * (pw y j.2 / fact j.2))) v
  rwa [(h _).unique ((hasSum_group s (b x y)).congr_fun fun _ => by ring)]

def upto (N : ℕ) (c : (ι → ℕ) → ℝ) : ℝ := ∑ l ∈ range (N + 1), avg l c

def trunc (N : ℕ) (c : (ι → ℕ) → ℝ) (n : ι → ℕ) : ℝ := if deg n ≤ N then c n else 0

def Low (N : ℕ) (c : (ι → ℕ) → ℝ) : Prop := ∀ n, N < deg n → c n = 0

theorem low_trunc : Low N (trunc N c) := fun _ h => if_neg h.not_ge

theorem Low.add (h : Low N c) (m) : Low N (c <| m + ·) := fun n l => h _ (by rw [deg_add]; /-> ⊢ N < deg m + deg n -/ omega)

theorem Low.hasSum (h : Low N c) : HasSum (fun n => c n / fact n) (upto N c) :=
  (hasSum_sum fun l _ => hasSum_avg l c).congr_fun fun n => by simp +contextual [h n]

theorem HasDer.umbra {a : β → ℝ} (u : β → ι → ℕ) (h : HasDer f c) (k : ∀ z, HasSum (fun j => pw z (u j) * a j) (f z)) (l : Low N B) :
    HasSum (fun j => B (u j) * a j) (upto N fun n => B n * c n) := by
  simp only [upto, avg, mul_div_assoc]
  --> ⊢ HasSum (fun j => B (u j) * a j) (∑ l ∈ range (N + 1), ∑ x ∈ mons l, B x * (c x / fact x))
  refine (hasSum_sum fun _ _ => hasSum_sum fun n _ => (HasTay.fiber h k n).mul_left _).congr_fun fun j => ?_
  --> j : β  ⊢ B (u j) * a j = ∑ i ∈ range (N + 1), ∑ i ∈ mons i, B i * if u j = i then a j else 0
  simp +contextual [mem_mons, l _]

/-- `c (∂) B` -/
def act (N : ℕ) (c B : (ι → ℕ) → ℝ) (n : ι → ℕ) : ℝ := upto N fun m => c m * B (n + m)

theorem Low.act (h : Low N B) : Low N (act N c B) := fun n l => by simp [Fock.act, upto, add_comm n, (h.add · n l), avg_nil]

theorem Low.sum (l : Low N B) {u : β → ι → ℕ} {c : β → _ → ℝ} {a : β → ℝ} (h : HasSum (fun p : _ × _ => B (u p.1 + p.2) * (c p.1 p.2 / fact p.2 * a p.1)) v) :
    HasSum (fun j => Fock.act N (c j) B (u j) * a j) v :=
  h.prod_fiberwise fun j => ((Low.hasSum fun n k => mul_eq_zero_of_right _ (l.add _ n k)).mul_right _).congr_fun fun _ => by ring

def Phi (N : ℕ) (c B : (ι → ℕ) → ℝ) (n : ι → ℕ) : (ι → ℕ) → ℝ := act N (fun m => (-1) ^ deg m * c (n + m)) B

theorem contract {x y e} (hf : HasDer f c) (hg : HasDer g d) (l : Low N B) (h : HasDer (fun z => f (x - z) * exp (z ⬝ᵥ y) * g z) e) :
    HasSum (fun p : _ × _ => Phi N c (act N d B) p.1 p.2 * (pw x p.1 / fact p.1 * (pw y p.2 / fact p.2))) (upto N fun n => B n * e n) := by
  refine l.act.sum (l.sum (h.umbra _ (fun z => ?_) l))
  --> z : ι → ℝ
  --> ⊢ HasSum (fun j => pw z (j.1.1.2 + j.1.2 + j.2) * (d j.2 / fact j.2 * ((-1) ^ deg j.1.2 * c (j.1.1.1 + j.1.2) / fact j.1.2 * (pw x j.1.1.1 / fact j.1.1.1 * (pw y j.1.1.2 / fact j.1.1.2))))) (f (x - z) * rexp (z ⬝ᵥ y) * g z)
  rw [sub_eq_add_neg]
  --> ⊢ HasSum … (f (x + -z) * rexp (z ⬝ᵥ y) * g z)
  refine (hasSum_mul ((((Equiv.prodAssoc ..).trans (.prodCongrRight fun _ => .prodComm ..)).trans (Equiv.prodAssoc ..).symm).hasSum_iff.2
    (hasSum_mul (hf.taylor ..) (hasDer_exp y z))) (hg z)).congr_fun fun p => ?_
  --> p : (((ι → ℕ) × (ι → ℕ)) × (ι → ℕ)) × (ι → ℕ)  ⊢ (long)
  rw [← neg_one_smul ℝ z]; simp only [pw_scale, pw_add]; simp; /-> ⊢ pw z p.1.1.2 * pw z p.1.2 * pw z p.2 * (d p.2 / fact p.2 * ((-1) ^ deg p.1.2 * c (p.1.1.1 + p.1.2) / fact p.1.2 * (pw x p.1.1.1 / fact p.1.1.1 * (pw y p.1.1.2 / fact p.1.1.2)))) = c (p.1.1.1 + p.1.2) * (pw x p.1.1.1 / fact p.1.1.1 * ((-1) ^ deg p.1.2 * pw z p.1.2 / fact p.1.2)) * (pw y p.1.1.2 / fact p.1.1.2 * pw z p.1.1.2) * (d p.2 / fact p.2 * pw z p.2) -/ ring

theorem hasSum_avg₂ (k) (c : (ι → ℕ) → (κ → ℕ) → ℝ) : HasSum (fun p : _ × _ => if deg p.1 + deg p.2 = k then c p.1 p.2 / fact p.2 / fact p.1 else 0)
    (∑ i ∈ range (k + 1), avg i fun m => avg (k - i) (c m)) := by
  simp only [avg, sum_div, ← sum_product']
  --> ⊢ HasSum … (∑ i ∈ range (k + 1), ∑ x ∈ mons i ×ˢ mons (k - i), c x.1 x.2 / fact x.2 / fact x.1)
  refine (hasSum_sum fun i _ => hasSum_finite _ _ fun _ => mem_product).congr_fun fun p => ?_
  --> p : (ι → ℕ) × (κ → ℕ)
  --> ⊢ (if deg p.1 + deg p.2 = k then c p.1 p.2 / fact p.2 / fact p.1 else 0) = ∑ i ∈ range (k + 1), if p.1 ∈ mons i ∧ p.2 ∈ mons (k - i) then c p.1 p.2 / fact p.2 / fact p.1 else 0
  simp only [mem_mons, ite_and, sum_ite_eq, mem_range]; rw [← ite_and]
  --> ⊢ … = if deg p.1 < k + 1 ∧ deg p.2 = k - deg p.1 then c p.1 p.2 / fact p.2 / fact p.1 else 0
  exact if_congr (by omega) rfl rfl

def poly₂ (k : ℕ) (c : (ι → ℕ) → (κ → ℕ) → ℝ) (x : ι → ℝ) (y : κ → ℝ) : ℝ := ∑ i ∈ range (k + 1), poly i (fun m => poly (k - i) (c m) y) x

theorem poly_sub {x} : poly k (fun n => c n - d n) x = poly k c x - poly k d x := by simp only [poly, sub_mul, avg_sub]

theorem poly₂_sub {c d : (ι → ℕ) → (κ → ℕ) → ℝ} {x y} : poly₂ k (fun m n => c m n - d m n) x y = poly₂ k c x y - poly₂ k d x y := by
  simp only [poly₂, poly_sub, sum_sub_distrib]

theorem Hom.comp (h : Hom k f) (M : Matrix ι κ ℝ) : Hom k (f <| M *ᵥ ·) := fun r z => by simp only [mulVec_smul, h r]

theorem hom_pair {c} {M M' : Matrix κ ι ℝ} : Hom k fun z => poly₂ k c (M *ᵥ z) (M' *ᵥ z) := fun r z => by
  --> ⊢ (fun z => poly₂ k c (M *ᵥ z) (M' *ᵥ z)) (r • z) = r ^ k * (fun z => poly₂ k c (M *ᵥ z) (M' *ᵥ z)) z
  dots [poly₂, hom_poly _ _ r, Finset.mul_sum]
  --> ⊢ ∑ x ∈ range (k + 1), r ^ x * poly x (fun m => r ^ (k - x) * poly (k - x) (c m) (M' *ᵥ z)) (M *ᵥ z) = ∑ i ∈ range (k + 1), r ^ k * poly i (fun m => poly (k - i) (c m) (M' *ᵥ z)) (M *ᵥ z)
  congr! 1 with i l; /-> i : ℕ;  l : i ∈ range (k + 1)  ⊢ r ^ i * poly i (fun m => r ^ (k - i) * poly (k - i) (c m) (M' *ᵥ z)) (M *ᵥ z) = … -/ simp only [poly.eq_1 i, mul_assoc, mul_avg, ← pow_mul_pow_sub r (mem_range_succ_iff.1 l)]

theorem ray₂ {c : (ι → ℕ) → (κ → ℕ) → ℝ} {x y} {r : ℝ} (h : HasSum (fun p : _ × _ => c p.1 p.2 * (pw (r • x) p.1 / fact p.1 * (pw (r • y) p.2 / fact p.2))) v) :
    HasSum (fun k => r ^ k * poly₂ k c x y) v := by
  simp only [poly₂, poly, ← avg_mul]
  --> ⊢ HasSum (fun k => r ^ k * ∑ i ∈ range (k + 1), avg i fun n => avg (k - i) fun x_1 => c n x_1 * pw y x_1 * pw x n) v
  exact hasSum_group (h.congr_fun fun _ => by simp only [pw_scale]; ring) fun _ => hasSum_avg₂ ..

/-- Along the ray of `z`, `F` is `exp q * ∑ p`. -/
def Ray (F : Fock ι) (z : ι → ℝ) (q : ℝ) (p : ℕ → ℝ) : Prop := ∀ r : ℝ, HasSum (fun k => r ^ k * p k) (F.sym (r • z) / exp (r ^ 2 * q))

def dress (q : ℝ) (p : ℕ → ℝ) (k : ℕ) : ℝ := ∑ j ∈ range (k / 2 + 1), q ^ j / j.factorial * p (k - 2 * j)

theorem Ray.cut {z q p} (h : Ray F z q p) (P : ℕ → Prop) [DecidablePred P] :
    HasSum (fun x : ℕ × ℕ => if P (2 * x.1 + x.2) then q ^ x.1 / x.1.factorial * p x.2 else 0) ((cut (P <| deg ·) F).sym z) :=
  sym_cut (fun r => by convert! hasSum_mul (hasSum_exp (r ^ 2 * q)) (h r) using 2 <;> field) P

theorem Ray.hom {z q p} (h : Ray F z q p) (k) : (hom k F).sym z = dress q p k :=
  ((h.cut (· = k)).unique (hasSum_finite _ ((range (k / 2 + 1)).image fun j => (j, k - 2 * j)) (by simp; omega))).trans (sum_image fun _ _ _ _ => congrArg Prod.fst)

/-! ## Norms -/

variable {a b : ℝ}

theorem nrm_congr (h : ∀ n, deg n = k → c n = d n) : nrm k c = nrm k d := congrArg sqrt (avg_congr fun n e => by rw [h n e])

theorem nrm_abs : nrm k (|c ·|) = nrm k c := by simp [nrm]

theorem nrm_smul : nrm k (a * c ·) = |a| * nrm k c := by rw [← nrm_mul (abs_nonneg a)]; /-> ⊢ (nrm k fun x => a * c x) = nrm k fun x => |a| * c x -/ simp [nrm, mul_pow]

theorem nrm_sum {s : Finset β} {c : β → (ι → ℕ) → ℝ} : nrm k (∑ j ∈ s, c j ·) ≤ ∑ j ∈ s, nrm k (c j) := by
  rw [← Finset.sum_fn]; /-> ⊢ nrm k (∑ c_1 ∈ s, c c_1) ≤ ∑ j ∈ s, nrm k (c j) -/ exact le_sum_of_subadditive _ (by simp [nrm, avg]) (fun _ _ => nrm_add) ..

theorem bdd_two (i j) (E : (ι → ℕ) → (κ → ℕ) → ℝ) : Bdd (fun z => poly i (fun m => poly j (E m) (z ∘ Sum.inr)) (z ∘ Sum.inl)) (nrm i fun m => nrm j (E m)) := by
  refine ⟨∑ m ∈ mons i, ∑ n ∈ mons j, (E m n / √(fact n) / √(fact m)) • tens (basis m) (basis n),
    ((norm_eq_sqrt_real_inner _).trans (congrArg _ ?_)).le, forall_elim fun x y => ?_⟩
  --> ⊢ ⟪∑ m ∈ mons i, ∑ n ∈ mons j, (E m n / √(fact n) / √(fact m)) • (basis m).tens (basis n), ∑ m ∈ mons i, ∑ n ∈ mons j, (E m n / √(fact n) / √(fact m)) • (basis m).tens (basis n)⟫ = avg i fun x => (fun m => nrm j (E m)) x ^ 2
  · simp +contextual [sum_inner, inner_sum, inner_smul_left, inner_smul_right, inner_tens, inner_basis, nrm_sq, avg, sum_div, -inner_self_eq_norm_sq_to_K]
    --> ⊢ ∑ x ∈ mons i, ∑ x_1 ∈ mons j, E x x_1 / √(fact x_1) / √(fact x) * (E x x_1 / √(fact x_1) / √(fact x)) = ∑ x ∈ mons i, ∑ i ∈ mons j, E x i ^ 2 / fact i / fact x
    simp only [div_mul_div_comm, sq_fact, sq]
  --> x : ι → ℝ;  y : κ → ℝ
  --> ⊢ (∑ m ∈ mons i, ∑ n ∈ mons j, (E m n / √(fact n) / √(fact m)) • (basis m).tens (basis n)).sym (x ⊕ᵥ y) = … (x ⊕ᵥ y)
  · simp only [sym, ← tens_coh, inner_sum, inner_smul_right, inner_tens, poly, avg, Finset.sum_mul, sum_div]
    --> ⊢ ∑ x_1 ∈ mons i, ∑ x_2 ∈ mons j, E x_1 x_2 / √(fact x_2) / √(fact x_1) * (⟪coh x, basis x_1⟫ * ⟪coh y, basis x_2⟫) = ∑ x_1 ∈ mons i, ∑ i ∈ mons j, E x_1 i * pw ((x ⊕ᵥ y) ∘ Sum.inr) i / fact i * pw ((x ⊕ᵥ y) ∘ Sum.inl) x_1 / fact x_1
    congr! 2 with m _ n
    --> m : ι → ℕ;  a✝¹ : m ∈ mons i;  n : κ → ℕ;  a✝ : n ∈ mons j
    --> ⊢ E m n / √(fact n) / √(fact m) * (⟪coh x, basis m⟫ * ⟪coh y, basis n⟫) = E m n * pw ((x ⊕ᵥ y) ∘ Sum.inr) n / fact n * pw ((x ⊕ᵥ y) ∘ Sum.inl) m / fact m
    simp only [← sym.eq_1, sym_basis]
    --> ⊢ E m n / √(fact n) / √(fact m) * (pw x m / √(fact m) * (pw y n / √(fact n))) = …
    conv_rhs => rw [← sq_fact m, ← sq_fact n]
    --> ⊢ … = E m n * pw ((x ⊕ᵥ y) ∘ Sum.inr) n / (√(fact n) * √(fact n)) * pw ((x ⊕ᵥ y) ∘ Sum.inl) m / (√(fact m) * √(fact m))
    dsimp; /-> ⊢ … = E m n * pw y n / (√(fact n) * √(fact n)) * pw x m / (√(fact m) * √(fact m)) -/ ring

theorem Bdd.lin {f : ι → (ι → ℝ) → ℝ} {a : ι → ℝ} (h : ∀ i, Bdd (f i) (a i)) (p : ∀ i, Hom k (f i)) :
    Bdd (fun z => ∑ i, f i z * z i) (√(k + 1) * √(∑ i, a i ^ 2)) := by
  choose c l e using fun i => (h i).poly (p i)
  --> c : ι → (ι → ℕ) → ℝ;  l : ∀ (i : ι), nrm k (c i) ≤ a i;  e : ∀ (i : ι), f i = poly k (c i)
  refine ((bdd_poly₂ 1 k fun m n => ∑ i, m i * c i n).congr fun z => ?_).mono ?_
  --> z : ι → ℝ  ⊢ poly 1 (fun m => poly k (fun n => ∑ i, ↑(m i) * c i n) z) z = ∑ i, f i z * z i
  · simp [poly.eq_1 1, avg_succ, avg_zero, pw_single, Pi.single_apply, e]
  --> ⊢ (√↑((1 + k).choose 1) * nrm 1 fun m => nrm k fun n => ∑ i, ↑(m i) * c i n) ≤ √(↑k + 1) * √(∑ i, a i ^ 2)
  · grw [← l]; /-> ⊢ … ≤ √(↑k + 1) * √(∑ i, nrm k (c i) ^ 2) -/ simp [nrm.eq_1 1, avg_succ, avg_zero, Pi.single_apply, add_comm]
    --> i : ι;  a✝ : i ∈ univ  ⊢ 0 ≤ nrm k (c i)
    exact nrm_nonneg

def fro (A : Matrix κ ι ℝ) : ℝ := √(∑ i, ∑ j, A i j ^ 2)

/-- `‖A‖ ≤ |b|` -/
def Lip (A : Matrix κ ι ℝ) (b : ℝ) : Prop := ∀ x, A *ᵥ x ⬝ᵥ A *ᵥ x ≤ b ^ 2 * x ⬝ᵥ x

theorem dot_sq (x y : ι → ℝ) : (x ⬝ᵥ y) ^ 2 ≤ x ⬝ᵥ x * y ⬝ᵥ y := by simpa only [sq] using! sum_mul_sq_le_sq_mul_sq univ x y

theorem lip_fro (A : Matrix κ ι ℝ) : Lip A (fro A) := fun x => by
  --> ⊢ A *ᵥ x ⬝ᵥ A *ᵥ x ≤ fro A ^ 2 * x ⬝ᵥ x
  rw [fro, sq_sqrt (by positivity), Finset.sum_mul]
  --> ⊢ A *ᵥ x ⬝ᵥ A *ᵥ x ≤ ∑ i, (∑ j, A i j ^ 2) * x ⬝ᵥ x
  exact sum_le_sum fun i _ => by simpa only [sq] using! dot_sq (A i) x

theorem abs_form_le (A : Matrix κ ι ℝ) (y x) : |y ⬝ᵥ A *ᵥ x| ≤ fro A * ((y ⬝ᵥ y + x ⬝ᵥ x) / 2) := by
  have := dot_nonneg x; have := dot_nonneg y
  --> this✝ : 0 ≤ x ⬝ᵥ x;  this : 0 ≤ y ⬝ᵥ y
  refine abs_le_of_sq_le_sq ?_ (by unfold fro; /-> ⊢ 0 ≤ √(∑ i, ∑ j, A i j ^ 2) * ((y ⬝ᵥ y + x ⬝ᵥ x) / 2) -/ positivity)
  --> ⊢ (y ⬝ᵥ A *ᵥ x) ^ 2 ≤ (fro A * ((y ⬝ᵥ y + x ⬝ᵥ x) / 2)) ^ 2
  grw [dot_sq, lip_fro A x]; /-> ⊢ y ⬝ᵥ y * (fro A ^ 2 * x ⬝ᵥ x) ≤ (fro A * ((y ⬝ᵥ y + x ⬝ᵥ x) / 2)) ^ 2 -/ linarith [sq_nonneg (fro A * (y ⬝ᵥ y - x ⬝ᵥ x))]

def qf (Q : Matrix ι ι ℝ) (z : ι → ℝ) : ℝ := z ⬝ᵥ Q *ᵥ z / 2

theorem hom_qf (Q : Matrix ι ι ℝ) : Hom 2 (qf Q) := fun r z => by dots [qf]; /-> ⊢ r * (r * z ⬝ᵥ Q *ᵥ z) / 2 = r ^ 2 * (z ⬝ᵥ Q *ᵥ z / 2) -/ ring

theorem bdd_const (a : ℝ) : Bdd (fun _ : ι → ℝ => a) |a| :=
  ((bdd_poly 0 fun _ => a).congr (by simp [poly, avg_zero, pw])).mono (by simp [nrm, avg_zero, sqrt_sq_eq_abs])

theorem bdd_qf (Q : Matrix ι ι ℝ) : Bdd (qf Q) (fro Q / √2) := by
  refine (((Bdd.lin (k := 1) (fun i => .lin (k := 0) (bdd_const <| Q i ·) (by simp [Hom])) (by simp [Hom, Finset.mul_sum, mul_left_comm])).const_mul 2⁻¹).congr fun z => ?_).mono ?_
  --> z : ι → ℝ  ⊢ 2⁻¹ * ∑ i, (∑ i_1, Q i i_1 * z i_1) * z i = qf Q z
  · rw [qf, dotProduct_comm, div_eq_inv_mul]; /-> ⊢ 2⁻¹ * ∑ i, (∑ i_1, Q i i_1 * z i_1) * z i = 2⁻¹ * Q *ᵥ z ⬝ᵥ z -/ rfl
  --> ⊢ |2⁻¹| * (√(↑1 + 1) * √(∑ i, (√(↑0 + 1) * √(∑ i_1, |Q i i_1| ^ 2)) ^ 2)) ≤ fro Q / √2
  · norm_num [sum_nonneg, sq_nonneg, fro]; field_simp; /-> ⊢ √2 ^ 2 * √(∑ x, ∑ x_1, Q x x_1 ^ 2) ≤ 2 * √(∑ x, ∑ x_1, Q x x_1 ^ 2) -/ simp

theorem Bdd.pow (h : Bdd f a) (p : Hom k f) (Q j) : Bdd (fun z => qf Q z ^ j / j.factorial * f z) ((fro Q * (k / 2 + 1)) ^ j * a) := by
  induction j with
  --> ⊢ Bdd (fun z => qf Q z ^ 0 / ↑(Nat.factorial 0) * f z) ((fro Q * (↑k / 2 + 1)) ^ 0 * a)
  | zero => simpa
  | succ j ih =>
    --> ih : Bdd (fun z => qf Q z ^ j / ↑j.factorial * f z) ((fro Q * (↑k / 2 + 1)) ^ j * a)
    --> ⊢ Bdd (fun z => qf Q z ^ (j + 1) / ↑(j + 1).factorial * f z) ((fro Q * (↑k / 2 + 1)) ^ (j + 1) * a)
    refine ((((bdd_qf Q).mul (j := 2 * j + k) ih (hom_qf Q) fun r z => by simp only [p r, hom_qf Q r]; ring).const_mul (j + 1)⁻¹).congr
      fun z => by push_cast [j.factorial_succ]; field).mono ?_
    --> ⊢ |(↑j + 1)⁻¹| * (√↑((2 + (2 * j + k)).choose 2) * (fro Q / √2 * ((fro Q * (↑k / 2 + 1)) ^ j * a))) ≤ (fro Q * (↑k / 2 + 1)) ^ (j + 1) * a
    have := h.nonneg; have : 0 ≤ fro Q := sqrt_nonneg _
    grw [show √((2 + (2 * j + k)).choose 2) ≤ √2 * ((j + 1) * (k / 2 + 1)) from sqrt_le_iff.2 ⟨by positivity, ?_⟩, abs_of_pos (by positivity)]
    --> ⊢ (↑j + 1)⁻¹ * (√2 * ((↑j + 1) * (↑k / 2 + 1)) * …) ≤ …
    · exact le_of_eq (by field)
    --> ⊢ ↑((2 + (2 * j + k)).choose 2) ≤ (√2 * ((↑j + 1) * (↑k / 2 + 1))) ^ 2
    rw [mul_pow, sq_sqrt two_pos.le, Nat.cast_choose_two, ← sub_nonneg]; push_cast; ring_nf; /-> ⊢ 0 ≤ 1 + ↑j + ↑j * ↑k * 2 + ↑j * ↑k ^ 2 + ↑j ^ 2 * ↑k * 2 + ↑j ^ 2 * ↑k ^ 2 * (1 / 2) + ↑k * (1 / 2) -/ positivity

theorem bdd_pair {M M' : Matrix κ ι ℝ} (h : ∀ z, M *ᵥ z ⬝ᵥ M *ᵥ z / a ^ 2 + M' *ᵥ z ⬝ᵥ M' *ᵥ z / b ^ 2 ≤ z ⬝ᵥ z) (p : 0 < a) (q : 0 < b) (k E) :
    Bdd (fun z => poly₂ k E (M *ᵥ z) (M' *ᵥ z)) (∑ i ∈ range (k + 1), a ^ i * b ^ (k - i) * nrm i fun m => nrm (k - i) (E m)) := by
  refine .sum fun i _ => ((((bdd_two i (k - i) E).comp (A := fromRows (a⁻¹ • M) (b⁻¹ • M')) fun z => (h z).trans_eq' ?_).const_mul
    (a ^ i * b ^ (k - i))).congr fun z => ?_).mono (by rw [abs_of_pos (by positivity)])
  --> i : ℕ;  x✝ : i ∈ range (k + 1);  z : ι → ℝ
  --> ⊢ M *ᵥ z ⬝ᵥ M *ᵥ z / a ^ 2 + M' *ᵥ z ⬝ᵥ M' *ᵥ z / b ^ 2 = (a⁻¹ • M).fromRows (b⁻¹ • M') *ᵥ z ⬝ᵥ (a⁻¹ • M).fromRows (b⁻¹ • M') *ᵥ z
  · dots [fromRows_mulVec]; /-> ⊢ z ⬝ᵥ Mᵀ *ᵥ M *ᵥ z / a ^ 2 + z ⬝ᵥ M'ᵀ *ᵥ M' *ᵥ z / b ^ 2 = a⁻¹ * (a⁻¹ * z ⬝ᵥ Mᵀ *ᵥ M *ᵥ z) + b⁻¹ * (b⁻¹ * z ⬝ᵥ M'ᵀ *ᵥ M' *ᵥ z) -/ ring
  --> i : ℕ;  x✝ : i ∈ range (k + 1);  z : ι → ℝ
  --> ⊢ a ^ i * b ^ (k - i) * poly i (fun m => poly (k - i) (E m) (((a⁻¹ • M).fromRows (b⁻¹ • M') *ᵥ z) ∘ Sum.inr)) (((a⁻¹ • M).fromRows (b⁻¹ • M') *ᵥ z) ∘ Sum.inl) = poly i (fun m => poly (k - i) (E m) (M' *ᵥ z)) (M *ᵥ z)
  · dots [fromRows_mulVec, hom_poly _ _ _]; simp only [poly.eq_1 i, mul_assoc, mul_avg, inv_pow]; /-> ⊢ a ^ i * (b ^ (k - i) * ((a ^ i)⁻¹ * ((b ^ (k - i))⁻¹ * avg i fun x => poly (k - i) (E x) (M' *ᵥ z) * pw (M *ᵥ z) x))) = avg i fun n => poly (k - i) (E n) (M' *ᵥ z) * pw (M *ᵥ z) n -/ field

end Cb.Fock
end
end

section -- Fock.Wall
/-! The layer operator applied to a truncated wall, and the norms of what is left. -/

noncomputable section
namespace Cb.Fock
open Real Finset Matrix RealInnerProductSpace
open ContinuousLinearMap (adjoint adjoint_inner_left adjoint_inner_right)

variable {ι κ β : Type} [Fintype ι] [Fintype κ] [DecidableEq ι] [DecidableEq κ] {V F G G' : Fock ι} {X L : Matrix κ ι ℝ} {Q t : Matrix ι ι ℝ}
  {H : Matrix κ κ ℝ} {f g : (κ → ℝ) → ℝ} {B c d : (κ → ℕ) → ℝ} {N i j k : ℕ} {a b : ℝ}

theorem inner_congr (hL : L * Xᵀ = 1) (c) (f : _ → ℝ) (h : ∀ w, F.sym w = exp (c ⬝ᵥ w) * f (X *ᵥ w))
    (k : ∀ a, G.sym (c + Xᵀ *ᵥ a) = G'.sym (c + Xᵀ *ᵥ a)) : ⟪F, G⟫ = ⟪F, G'⟫ := by
  let N := (⨆ a, ℝ ∙ coh (c + Xᵀ *ᵥ a))ᗮ
  have m (H) : H ∈ N ↔ ∀ a, H.sym (c + Xᵀ *ᵥ a) = 0 := by
    simp only [N, ← Submodule.iInf_orthogonal, Submodule.mem_iInf, Submodule.mem_orthogonal_singleton_iff_inner_right, sym]
  obtain ⟨H, p, q⟩ := Submodule.HasOrthogonalProjection.exists_orthogonal (K := N) F
  --> H : Fock ι;  p : H ∈ N;  q : F - H ∈ Nᗮ
  simp only [Submodule.mem_orthogonal, m, sym] at q h k; rw [m] at p
  --> h : ∀ (w : ι → ℝ), ⟪coh w, F⟫ = rexp (c ⬝ᵥ w) * f (X *ᵥ w)
  --> k : ∀ (a : κ → ℝ), ⟪coh (c + Xᵀ *ᵥ a), G⟫ = ⟪coh (c + Xᵀ *ᵥ a), G'⟫
  --> p : ∀ (a : κ → ℝ), H.sym (c + Xᵀ *ᵥ a) = 0
  --> q : ∀ (u : Fock ι), (∀ (a : κ → ℝ), ⟪coh (c + Xᵀ *ᵥ a), u⟫ = 0) → ⟪u, F - H⟫ = 0
  suffices H = 0 by simpa [this, inner_sub_right, real_inner_comm F, sub_eq_zero, k] using q (G - G')
  ext w
  --> w : ι → ℝ  ⊢ H.sym w = sym 0 w
  obtain ⟨a, e⟩ := mulVec_surjective_iff_isUnit.2 (PosDef.conjTranspose_mul_self Xᵀ fun x y e => by simpa [hL] using congr(L *ᵥ $e)).isUnit (X *ᵥ (w - c))
  --> a : κ → ℝ;  e : (Xᵀᴴ * Xᵀ) *ᵥ a = X *ᵥ (w - c)
  obtain ⟨v, p, e⟩ : ∃ v, ⟪coh v, H⟫ = 0 ∧ X *ᵥ v = X *ᵥ w := ⟨_, p a, by simpa [mulVec_add, mulVec_sub, eq_sub_iff_add_eq'] using e⟩
  have := q (exp (c ⬝ᵥ v) • coh w - exp (c ⬝ᵥ w) • coh v) fun a => by dots [inner_sub_right, inner_smul_right, inner_coh, e, exp_add]; /-> e✝ : (Xᵀᴴ * Xᵀ) *ᵥ a✝ = X *ᵥ (w - c)  ⊢ rexp (c ⬝ᵥ v) * (rexp (c ⬝ᵥ w) * rexp (a ⬝ᵥ X *ᵥ w)) - rexp (c ⬝ᵥ w) * (rexp (c ⬝ᵥ v) * rexp (a ⬝ᵥ X *ᵥ w)) = 0 -/ ring
  --> this : ⟪rexp (c ⬝ᵥ v) • coh w - rexp (c ⬝ᵥ w) • coh v, F - H⟫ = 0
  simpa [inner_sub_right, inner_sub_left, inner_smul_left, h, p, e, mul_left_comm, sym] using this

theorem exists_trial (s : Qᵀ = Q) (h : fro Q < 1) (L : Matrix κ ι ℝ) (N) (B : _ → ℝ) : ∃ (W : Fock ι) (G : _ → Fock ι),
    (∀ y z, (G y).sym z = exp (qf Q z) * exp (y ⬝ᵥ L *ᵥ z)) ∧ ∀ F, ∃ c, HasDer (⟪F, G ·⟫) c ∧ ⟪F, W⟫ = upto N fun n => B n * c n := by
  obtain ⟨ε, p, l⟩ := exists_pos_mul_lt (sub_pos.2 h) (fro L)
  --> ε : ℝ;  p : 0 < ε;  l : fro L * ε < 1 - fro Q
  obtain ⟨K, k⟩ := Contr.exists (A := fromBlocks Q (ε • Lᵀ) (ε • L) 0) ⟨by dots [s], forall_elim fun z y n => by
    --> z : ι → ℝ;  y : κ → ℝ;  n : z ⊕ᵥ y ≠ 0
    --> ⊢ |(z ⊕ᵥ y) ⬝ᵥ fromBlocks Q (ε • Lᵀ) (ε • L) 0 *ᵥ (z ⊕ᵥ y)| < (z ⊕ᵥ y) ⬝ᵥ (z ⊕ᵥ y)
    have := mul_lt_mul_of_pos_right l (dot_pos n)
    --> this : fro L * ε * (z ⊕ᵥ y) ⬝ᵥ (z ⊕ᵥ y) < (1 - fro Q) * (z ⊕ᵥ y) ⬝ᵥ (z ⊕ᵥ y)
    dots [dot_flip Lᵀ, add_zero] at this ⊢
    --> this : fro L * ε * (z ⬝ᵥ z + y ⬝ᵥ y) < (1 - fro Q) * (z ⬝ᵥ z + y ⬝ᵥ y)
    --> ⊢ |z ⬝ᵥ Q *ᵥ z + ε * y ⬝ᵥ L *ᵥ z + ε * y ⬝ᵥ L *ᵥ z| < z ⬝ᵥ z + y ⬝ᵥ y
    grw [abs_add_three, abs_mul, abs_of_pos p, abs_form_le, abs_form_le]
    --> ⊢ fro Q * ((z ⬝ᵥ z + z ⬝ᵥ z) / 2) + ε * (fro L * ((y ⬝ᵥ y + z ⬝ᵥ z) / 2)) + ε * (fro L * ((y ⬝ᵥ y + z ⬝ᵥ z) / 2)) < z ⬝ᵥ z + y ⬝ᵥ y
    linarith [mul_nonneg (a := fro Q) (sqrt_nonneg _) (dot_nonneg y)]⟩ 0 0
  --> K : Fock (ι ⊕ κ)
  --> k : ∀ (z : ι ⊕ κ → ℝ), K.sym z = rexp (quad (fromBlocks Q (ε • Lᵀ) (ε • L) 0) 0 0 z)
  refine ⟨op K (∑ l ∈ range (N + 1), ∑ n ∈ mons l, (B n * ε⁻¹ ^ deg n / √(fact n)) • basis n), (op K <| coh <| ε⁻¹ • ·), fun y z => ?_,
    fun F => ⟨_, ((adjoint (op K) F).hasDer.scale ε⁻¹).congr fun y => by rw [sym, adjoint_inner_right, real_inner_comm], ?_⟩⟩
  --> y : κ → ℝ;  z : ι → ℝ
  --> ⊢ ((fun x => (op K) (coh (ε⁻¹ • x))) y).sym z = rexp (qf Q z) * rexp (y ⬝ᵥ L *ᵥ z)
  · dots [sym_op, k, quad, qf, dot_flip Lᵀ, ← exp_add, exp_eq_exp]; /-> ⊢ (z ⬝ᵥ Q *ᵥ z + ε⁻¹ * (ε * y ⬝ᵥ L *ᵥ z) + (ε * (ε⁻¹ * y ⬝ᵥ L *ᵥ z) + ε⁻¹ * 0)) / 2 + 0 + 0 = z ⬝ᵥ Q *ᵥ z / 2 + y ⬝ᵥ L *ᵥ z -/ field
  --> F : Fock ι
  --> ⊢ ⟪F, (op K) (∑ l ∈ range (N + 1), ∑ n ∈ mons l, (B n * ε⁻¹ ^ deg n / √(fact n)) • basis n)⟫ = upto N fun n => B n * (ε⁻¹ ^ deg n * ((adjoint (op K)) F).der n)
  simp only [← adjoint_inner_left (op K), inner_sum, inner_smul_right, real_inner_comm (basis _) (adjoint (op K) F), basis_inner, upto, avg, der]
  --> ⊢ ∑ x ∈ range (N + 1), ∑ x ∈ mons x, B x * ε⁻¹ ^ deg x / √(fact x) * (√(fact x) * ((adjoint (op K)) F).coeff x) = ∑ l ∈ range (N + 1), ∑ n ∈ mons l, B n * (ε⁻¹ ^ deg n * (fact n * ((adjoint (op K)) F).coeff n)) / fact n
  congr! 2 with _ _ n; /-> a✝¹ : x✝ ∈ range (N + 1);  n : κ → ℕ;  a✝ : n ∈ mons x✝  ⊢ B n * ε⁻¹ ^ deg n / √(fact n) * (√(fact n) * ((adjoint (op K)) F).coeff n) = … -/ field [sqrt_fact n, (fact_pos n).ne']

theorem ray_of (h : ∀ z, F.sym z = exp (qf Q z) * G.sym (Xᵀ *ᵥ L *ᵥ z)) (z) : Ray F z (qf Q z) fun l => (hom l G).sym (Xᵀ *ᵥ L *ᵥ z) := fun r => by
  --> ⊢ HasSum (fun k => r ^ k * (fun l => ((hom l) G).sym (Xᵀ *ᵥ L *ᵥ z)) k) (F.sym (r • z) / rexp (r ^ 2 * qf Q z))
  rw [h, hom_qf, mul_div_cancel_left₀ _ (exp_ne_zero _), mulVec_smul, mulVec_smul]; /-> ⊢ HasSum (fun k => r ^ k * (fun l => ((hom l) G).sym (Xᵀ *ᵥ L *ᵥ z)) k) (G.sym (r • Xᵀ *ᵥ L *ᵥ z)) -/ exact hasSum_hom ..

theorem inner_hom (F G : Fock ι) (k) : ⟪hom k F, hom k G⟫ = avg k fun n => F.der n * G.der n :=
  (hasSum_inner ..).unique ((hasSum_avg ..).congr_fun fun n => by simp only [coeff_cut, der]; /-> ⊢ fact n * ((if deg n = k then F.coeff n else 0) * if deg n = k then G.coeff n else 0) = if deg n = k then fact n * F.coeff n * (fact n * G.coeff n) / fact n else 0 -/ split <;> field)

theorem tail_inner (F G : Fock ι) (N) : ⟪cut (N < deg ·) F, cut (N < deg ·) G⟫ = ⟪F, G⟫ - ∑ k ∈ range (N + 1), ⟪hom k F, hom k G⟫ :=
  (hasSum_inner_hom ..).unique (((hasSum_inner_hom F G).sub (hasSum_finite _ _ fun _ => mem_range_succ_iff)).congr_fun fun k => by
    --> ⊢ ⟪(hom k) ((cut fun x => N < deg x) F), (hom k) ((cut fun x => N < deg x) G)⟫ = ⟪(hom k) F, (hom k) G⟫ - if k ≤ N then ⟪(hom k) F, (hom k) G⟫ else 0
    by_cases h : N < k <;> simp [hom_cut (N < ·), ← not_lt, h])

theorem tail_sq (F : Fock ι) (N) : ‖cut (N < deg ·) F‖ ^ 2 = ‖F‖ ^ 2 - ∑ k ∈ range (N + 1), ‖hom k F‖ ^ 2 := by simpa using tail_inner F F N

theorem fact_elim (m : ι → ℕ) (n : κ → ℕ) : fact (Sum.elim m n) = fact m * fact n := Fintype.prod_sum_type _

theorem avg_elim (k) (c : (ι ⊕ κ → ℕ) → ℝ) : avg k c = ∑ i ∈ range (k + 1), avg i fun m => avg (k - i) (c <| Sum.elim m ·) :=
  (hasSum_avg k c).unique <| ((Equiv.sumArrowEquivProdArrow ι κ ℕ).hasSum_iff.2 (hasSum_avg₂ ..)).congr_fun <| forall_elim fun m n => by
    --> ⊢ (if deg (m ⊕ᵥ n) = k then c (m ⊕ᵥ n) / fact (m ⊕ᵥ n) else 0) = ((fun p => if deg p.1 + deg p.2 = k then c (p.1 ⊕ᵥ p.2) / fact p.2 / fact p.1 else 0) ∘ ⇑(Equiv.sumArrowEquivProdArrow ι κ ℕ)) (m ⊕ᵥ n)
    rw [fact_elim, div_mul_eq_div_div_swap, deg, Fintype.sum_sum_type]; /-> ⊢ (if ∑ a₁, (m ⊕ᵥ n) (Sum.inl a₁) + ∑ a₂, (m ⊕ᵥ n) (Sum.inr a₂) = k then c (m ⊕ᵥ n) / fact n / fact m else 0) = … -/ rfl

structure Split (V : Fock ι) (X L : Matrix κ ι ℝ) (Q : Matrix ι ι ℝ) (B : (κ → ℕ) → ℝ) : Prop where
  inv : L * Xᵀ = 1
  symm : Qᵀ = Q
  zero : ∀ a, X *ᵥ Q *ᵥ Xᵀ *ᵥ a = 0
  sym : ∀ z, V.sym z = exp (qf Q z) * V.sym (Xᵀ *ᵥ L *ᵥ z)
  der : HasDer (V.sym <| Xᵀ *ᵥ ·) B

theorem split {Y : Matrix κ ι ℝ} (h : ∀ z, V.sym z = exp (qf t z) * f (Y *ᵥ z)) (s : tᵀ = t) (k : H * (Y * Xᵀ) = 1) (d : HasDer (V.sym <| Xᵀ *ᵥ ·) B) :
    Split V X (H * Y) (t - (H * Y)ᵀ * (X * t * Xᵀ * (H * Y))) B := by
  have a (a) := congr($k *ᵥ a)
  --> a : ∀ (a : κ → ℝ), (H * (Y * Xᵀ)) *ᵥ a = 1 *ᵥ a
  have b (a) := congr($(mul_eq_one_comm.1 k) *ᵥ a)
  --> b : ∀ (a : κ → ℝ), (Y * Xᵀ * H) *ᵥ a = 1 *ᵥ a
  dots [] at a b
  --> a : ∀ (a : κ → ℝ), H *ᵥ Y *ᵥ Xᵀ *ᵥ a = a;  b : ∀ (a : κ → ℝ), Y *ᵥ Xᵀ *ᵥ H *ᵥ a = a
  exact ⟨by rwa [Matrix.mul_assoc], by dots [s, Matrix.mul_assoc], fun x => dotProduct_eq _ _ fun y => by dots [a, sub_self],
    fun z => by dots [h, qf, b, ← mul_assoc, ← exp_add]; ring_nf, d⟩

namespace Split
variable (S : Split V X L Q B)
include S

theorem hom (k a) : (hom k V).sym (Xᵀ *ᵥ a) = poly k B a := sym_hom (by simpa only [mulVec_smul] using S.der.ray a) k

theorem trial {T : Fock ι →L[ℝ] Fock ι} (hT : ∀ z w, (T (coh w)).sym z = exp (z ⬝ᵥ t *ᵥ w) * (f (X *ᵥ (z - w)) * exp (qf H (X *ᵥ (z - w)))))
    (ht : tᵀ = t) (hH : Hᵀ = H) (hf : HasDer f c) (hg : HasDer (exp <| qf H ·) d) (l : fro Q < 1) (N) {M} (hM : M = X - X * (Q * t)) :
    ∃ W, (∀ z, W.sym z = exp (qf Q z) * (cut (deg · ≤ N) V).sym (Xᵀ *ᵥ L *ᵥ z)) ∧
      ∀ z, Ray (T W) z (qf (t * (Q * t) + Mᵀ * (H * M)) z) (poly₂ · (Phi N c (act N d (trunc N B))) (M *ᵥ z) ((L * t - H * M) *ᵥ z)) := by
  obtain ⟨W, G, a, b⟩ := exists_trial S.symm l L N (trunc N B)
  --> W : Fock ι;  G : (κ → ℝ) → Fock ι
  --> a : ∀ (y : κ → ℝ) (z : ι → ℝ), (G y).sym z = rexp (qf Q z) * rexp (y ⬝ᵥ L *ᵥ z)
  --> b : ∀ (F : Fock ι), ∃ c, HasDer (fun x => ⟪F, G x⟫) c ∧ ⟪F, W⟫ = upto N fun n => trunc N B n * c n
  refine ⟨W, fun z => ?_, fun z r => ray₂ ?_⟩
  --> z : ι → ℝ  ⊢ W.sym z = rexp (qf Q z) * ((cut fun x => deg x ≤ N) V).sym (Xᵀ *ᵥ L *ᵥ z)
  · obtain ⟨e, p, q⟩ := b (coh z)
    --> e : (κ → ℕ) → ℝ;  p : HasDer (fun x => ⟪coh z, G x⟫) e
    --> q : ⟪coh z, W⟫ = upto N fun n => trunc N B n * e n
    rw [Fock.sym, q, (p.congr (a · z)).unique ((hasDer_exp _).const_mul _), (sym_cut (hasSum_hom V _) (· ≤ N)).unique (hasSum_finite _ _ fun _ => mem_range_succ_iff)]
    --> ⊢ (upto N fun n => trunc N B n * (fun x => rexp (qf Q z) * pw (L *ᵥ z) x) n) = rexp (qf Q z) * ∑ j ∈ range N.succ, ((Fock.hom j) V).sym (Xᵀ *ᵥ L *ᵥ z)
    simp only [S.hom, Finset.mul_sum, poly, ← mul_avg]
    --> ⊢ (upto N fun n => trunc N B n * (rexp (qf Q z) * pw (L *ᵥ z) n)) = ∑ x ∈ range N.succ, avg x fun x => rexp (qf Q z) * (B x * pw (L *ᵥ z) x)
    exact sum_congr rfl fun k l => avg_congr fun n e => by rw [trunc, e, if_pos (mem_range_succ_iff.1 l), mul_left_comm]
  --> z : ι → ℝ;  r : ℝ
  --> ⊢ HasSum (fun p => Phi N c (act N d (trunc N B)) p.1 p.2 * (pw (r • M *ᵥ z) p.1 / fact p.1 * (pw (r • (L * t - H * M) *ᵥ z) p.2 / fact p.2))) ((T W).sym (r • z) / rexp (r ^ 2 * qf (t * (Q * t) + Mᵀ * (H * M)) z))
  rw [← hom_qf, ← mulVec_smul, ← mulVec_smul]; generalize r • z = z
  --> ⊢ HasSum (fun p => … * (pw (M *ᵥ z) p.1 / fact p.1 * (pw ((L * t - H * M) *ᵥ z) p.2 / fact p.2))) ((T W).sym z / rexp (qf (t * (Q * t) + Mᵀ * (H * M)) z))
  obtain ⟨e, p, q⟩ := b ((exp (qf (t * (Q * t) + Mᵀ * (H * M)) z))⁻¹ • adjoint T (coh z))
  --> e : (κ → ℕ) → ℝ
  --> p : HasDer (fun x => ⟪(rexp (qf (t * (Q * t) + Mᵀ * (H * M)) z))⁻¹ • (adjoint T) (coh z), G x⟫) e
  --> q : ⟪(rexp (qf (t * (Q * t) + Mᵀ * (H * M)) z))⁻¹ • (adjoint T) (coh z), W⟫ = upto N fun n => trunc N B n * e n
  rw [div_eq_inv_mul, Fock.sym, ← adjoint_inner_left, ← real_inner_smul_left, q]
  --> ⊢ HasSum … (upto N fun n => trunc N B n * e n)
  refine contract hf hg low_trunc (p.congr fun y => ?_)
  --> y : κ → ℝ
  --> ⊢ ⟪(rexp (qf (t * (Q * t) + Mᵀ * (H * M)) z))⁻¹ • (adjoint T) (coh z), G y⟫ = f (M *ᵥ z - y) * rexp (y ⬝ᵥ (L * t - H * M) *ᵥ z) * rexp (qf H y)
  rw [real_inner_smul_left, inner_congr S.inv (t *ᵥ z) (fun u => f (X *ᵥ z - u) * exp (qf H (X *ᵥ z - u))) (fun w => by dots [sym_adjoint, hT, ht])
    (G' := exp (-qf Q (t *ᵥ z)) • coh (Q *ᵥ t *ᵥ z + Lᵀ *ᵥ y)) fun u => ?_, inner_smul_right, adjoint_inner_left, ← Fock.sym, hT,
    show X *ᵥ (z - (Q *ᵥ t *ᵥ z + Lᵀ *ᵥ y)) = M *ᵥ z - y by have := congr($(S.inv)ᵀ *ᵥ y); dots [hM] at this ⊢; /-> this : X *ᵥ Lᵀ *ᵥ y = y  ⊢ X *ᵥ z - (X *ᵥ Q *ᵥ t *ᵥ z + X *ᵥ Lᵀ *ᵥ y) = X *ᵥ z - X *ᵥ Q *ᵥ t *ᵥ z - y -/ rw [this, sub_sub]]
  --> ⊢ … * (rexp (-qf Q (t *ᵥ z)) * (rexp (z ⬝ᵥ t *ᵥ (Q *ᵥ t *ᵥ z + Lᵀ *ᵥ y)) * (f (M *ᵥ z - y) * rexp (qf H (M *ᵥ z - y))))) = …
  · dots [mul_left_comm _ (f _), mul_assoc (f _), ← exp_neg, ← exp_add, qf, dot_flip Mᵀ z (H *ᵥ y), dot_flip L y, ht, hH]; congr 2; /-> ⊢ -((z ⬝ᵥ t *ᵥ Q *ᵥ t *ᵥ z + z ⬝ᵥ Mᵀ *ᵥ H *ᵥ M *ᵥ z) / 2) + (-(z ⬝ᵥ t *ᵥ Q *ᵥ t *ᵥ z / 2) + (z ⬝ᵥ t *ᵥ Q *ᵥ t *ᵥ z + z ⬝ᵥ t *ᵥ Lᵀ *ᵥ y + (z ⬝ᵥ Mᵀ *ᵥ H *ᵥ M *ᵥ z - y ⬝ᵥ H *ᵥ M *ᵥ z - (y ⬝ᵥ H *ᵥ M *ᵥ z - y ⬝ᵥ H *ᵥ y)) / 2)) = z ⬝ᵥ t *ᵥ Lᵀ *ᵥ y - y ⬝ᵥ H *ᵥ M *ᵥ z + y ⬝ᵥ H *ᵥ y / 2 -/ ring
  --> u : κ → ℝ
  --> ⊢ (G y).sym (t *ᵥ z + Xᵀ *ᵥ u) = (rexp (-qf Q (t *ᵥ z)) • coh (Q *ᵥ t *ᵥ z + Lᵀ *ᵥ y)).sym (t *ᵥ z + Xᵀ *ᵥ u)
  generalize t *ᵥ z = x
  --> x : ι → ℝ  ⊢ (G y).sym (x + Xᵀ *ᵥ u) = (rexp (-qf Q x) • coh (Q *ᵥ x + Lᵀ *ᵥ y)).sym (x + Xᵀ *ᵥ u)
  rw [a, Fock.sym, inner_smul_right, inner_coh]
  --> ⊢ rexp (qf Q (x + Xᵀ *ᵥ u)) * rexp (y ⬝ᵥ L *ᵥ (x + Xᵀ *ᵥ u)) = rexp (-qf Q x) * rexp ((x + Xᵀ *ᵥ u) ⬝ᵥ (Q *ᵥ x + Lᵀ *ᵥ y))
  dots [← exp_add, exp_eq_exp, qf, dot_flip L y, dot_flip Q x (Xᵀ *ᵥ u), S.symm, S.zero]; /-> ⊢ (x ⬝ᵥ Q *ᵥ x + u ⬝ᵥ X *ᵥ Q *ᵥ x + (u ⬝ᵥ X *ᵥ Q *ᵥ x + 0)) / 2 + (x ⬝ᵥ Lᵀ *ᵥ y + u ⬝ᵥ X *ᵥ Lᵀ *ᵥ y) = -(x ⬝ᵥ Q *ᵥ x / 2) + (x ⬝ᵥ Q *ᵥ x + u ⬝ᵥ X *ᵥ Q *ᵥ x + (x ⬝ᵥ Lᵀ *ᵥ y + u ⬝ᵥ X *ᵥ Lᵀ *ᵥ y)) -/ ring

theorem rest {W : Fock ι} (h : ∀ z, W.sym z = exp (qf Q z) * (cut (deg · ≤ N) V).sym (Xᵀ *ᵥ L *ᵥ z)) (hL : Lip L b) (p : 0 < b)
    (ha : fro Q * (N / 2 + 1) ≤ a) (q : a < 1) : cut (N < deg ·) (V - W) = V - W ∧
    ‖V - W - cut (N < deg ·) V‖ ≤ ∑ l ∈ range (N + 1), a ^ ((N - l) / 2 + 1) * (b ^ l * nrm l B) / (1 - a) := by
  have k : cut (N < deg ·) (V - W) = V - W := ext_basis fun n => by
    --> n : ι → ℕ  ⊢ ⟪basis n, (cut fun x => N < deg x) (V - W)⟫ = ⟪basis n, V - W⟫
    rw [basis_cut, ite_eq_left_iff]; intro l
    --> l : ¬N < deg n  ⊢ 0 = ⟪basis n, V - W⟫
    suffices Fock.hom (deg n) (V - W) = 0 by simpa only [basis_cut, if_true, inner_zero_right] using congr(⟪basis n, $this.symm⟫)
    rw [map_sub, sub_eq_zero]; ext z
    --> z : ι → ℝ  ⊢ ((Fock.hom (deg n)) V).sym z = ((Fock.hom (deg n)) W).sym z
    simp only [(ray_of h z).hom, (ray_of S.sym z).hom, dress, hom_cut (· ≤ N), if_pos ((Nat.sub_le ..).trans (not_lt.1 l))]
  refine ⟨k, ?_⟩
  --> ⊢ ‖V - W - (cut fun x => N < deg x) V‖ ≤ ∑ l ∈ range (N + 1), a ^ ((N - l) / 2 + 1) * (b ^ l * nrm l B) / (1 - a)
  have f : 0 ≤ fro Q := sqrt_nonneg _
  have a0 : 0 ≤ a := ha.trans' (by positivity)
  rw [← k, map_sub, sub_sub_cancel_left, norm_neg]
  --> ⊢ ‖(cut fun x => N < deg x) W‖ ≤ ∑ l ∈ range (N + 1), a ^ ((N - l) / 2 + 1) * (b ^ l * nrm l B) / (1 - a)
  refine (Bdd.series (f := fun j z => ∑ l ∈ range (N + 1), if N < 2 * j + l then qf Q z ^ j / j.factorial * poly l B (L *ᵥ z) else 0)
    (fun j => .sum fun l m => ?_) (hasSum_sum (f := fun l j => if N < 2 * j + l then a ^ j * (b ^ l * nrm l B) else 0) fun l m => ?_)
    fun z => ((ray_of h z).cut (N < ·)).prod_fiberwise fun j => (hasSum_finite _ _ fun _ => mem_range_succ_iff).congr_fun fun l => ?_).norm_le fun _ => rfl
  --> j l : ℕ;  m : l ∈ range (N + 1)
  --> ⊢ Bdd (fun z => if N < 2 * j + l then qf Q z ^ j / ↑j.factorial * poly l B (L *ᵥ z) else 0) (if N < 2 * j + l then a ^ j * (b ^ l * nrm l B) else 0)
  · have c := (bdd_poly l B).subst (hom_poly l B) p hL
    --> c : Bdd (fun x => poly l B (L *ᵥ x)) (b ^ l * nrm l B)
    have := c.nonneg
    --> this : 0 ≤ b ^ l * nrm l B
    split; /-> h✝ : N < 2 * j + l  ⊢ Bdd (fun z => qf Q z ^ j / ↑j.factorial * poly l B (L *ᵥ z)) (a ^ j * (b ^ l * nrm l B)) -/ exacts [(c.pow (fun r z => by simp only [mulVec_smul, hom_poly l B r]; rfl) Q j).mono (by grw [← ha, ← mem_range_succ_iff.1 m]), .zero]
  --> l : ℕ;  m : l ∈ range (N + 1)
  --> ⊢ HasSum (fun j => if N < 2 * j + l then a ^ j * (b ^ l * nrm l B) else 0) (… / (1 - a))
  · rw [mem_range] at m
    --> m : l < N + 1
    rw [← hasSum_nat_add_iff' ((N - l) / 2 + 1), sum_eq_zero fun j h => if_neg (by rw [mem_range] at h; omega), sub_zero]
    --> ⊢ HasSum (fun n => if N < 2 * (n + ((N - l) / 2 + 1)) + l then a ^ (n + ((N - l) / 2 + 1)) * (b ^ l * nrm l B) else 0) …
    exact ((hasSum_geometric_of_lt_one a0 q).mul_left _).congr_fun fun j => by rw [if_pos (by omega)]; /-> j : ℕ  ⊢ a ^ (j + ((N - l) / 2 + 1)) * (b ^ l * nrm l B) = a ^ ((N - l) / 2 + 1) * (b ^ l * nrm l B) * a ^ j -/ ring
  --> z : ι → ℝ;  j l : ℕ
  --> ⊢ (if N < 2 * (j, l).1 + (j, l).2 then qf Q z ^ (j, l).1 / ↑(j, l).1.factorial * ((Fock.hom (j, l).2) ((cut fun x => deg x ≤ N) V)).sym (Xᵀ *ᵥ L *ᵥ z) else 0) = if l ≤ N then if N < 2 * j + l then qf Q z ^ j / ↑j.factorial * poly l B (L *ᵥ z) else 0 else 0
  · simp only [hom_cut (· ≤ N), ← S.hom]; /-> ⊢ (if N < 2 * j + l then qf Q z ^ j / ↑j.factorial * (if l ≤ N then (Fock.hom l) V else 0).sym (Xᵀ *ᵥ L *ᵥ z) else 0) = if l ≤ N then if N < 2 * j + l then qf Q z ^ j / ↑j.factorial * ((Fock.hom l) V).sym (Xᵀ *ᵥ L *ᵥ z) else 0 else 0 -/ split_ifs <;> simp [Fock.sym]

end Split

/-! ## Diagonal Gaussians -/

def gaus (h : κ → ℝ) (n : κ → ℕ) : ℝ := ∏ i, (n i).factorial * herm (h i) 0 (n i)

theorem hasDer_gaus (h : κ → ℝ) : HasDer (exp <| qf (diagonal h) ·) (gaus h) := by
  simpa [quad, tay_diag fun _ _ => diagonal_apply_ne h, fact, ← prod_mul_distrib] using! (hasTay_quad (diagonal h) 0 0).der

theorem act_gaus (l : Low N B) (h : κ → ℝ) (n) : act N (gaus h) B n = upto ((N - deg n) / 2) fun m => B (n + (m + m)) * pw (h · / 2) m := by
  simp only [act, mul_comm (gaus ..)]
  --> ⊢ (upto N fun m => B (n + m) * gaus h m) = …
  refine ((hasDer_gaus h).umbra (fun m => m + m) (fun z => ?_) (l.add n)).unique
    ((Low.hasSum fun m k => mul_eq_zero_of_left (l _ (by simp only [deg_add]; omega)) _).congr_fun fun _ => mul_div ..)
  --> z : κ → ℝ
  --> ⊢ HasSum (fun j => pw z (j + j) * (pw (fun x => h x / 2) j / fact j)) (rexp (qf (diagonal h) z))
  convert! hasSum_pw (z * z * (h · / 2)) using 2
  --> ⊢ pw z (x✝ + x✝) * (pw (fun x => h x / 2) x✝ / fact x✝) = pw (z * z * fun x => h x / 2) x✝ / fact x✝
  · simp only [pw_add, pw_mul, mul_div]
  --> ⊢ qf (diagonal h) z = ∑ i, (z * z * fun x => h x / 2) i
  · simp only [qf, dotProduct, mulVec_diagonal, sum_div, Pi.mul_apply]; congr! 1; /-> x✝ : κ;  a✝ : x✝ ∈ univ  ⊢ z x✝ * (h x✝ * z x✝) / 2 = z x✝ * z x✝ * (h x✝ / 2) -/ ring

theorem nrm_prod {c W : ℕ → ℕ → ℝ} (h : ∀ l, W 0 l = if l = 0 then 1 else 0) (k : ∀ i l, W (i + 1) l = ∑ a ∈ range (l + 1), c i a ^ 2 / a.factorial * W i (l - a)) (n l) :
    nrm l (fun m : Fin n → ℕ => ∏ i, c i.1 (m i)) = √(W n l) := by
  have : W n l = (∏ i ∈ range n, PowerSeries.mk fun a => c i a ^ 2 / a.factorial).coeff l := by
    induction n generalizing l <;> simp [prod_range_succ_comm, PowerSeries.coeff_mul, Nat.sum_antidiagonal_eq_sum_range_succ_mk, *]
  rw [this, prod_range, PowerSeries.coeff_prod, nrm, avg, ← sum_attach]
  --> ⊢ √(∑ x ∈ (mons l).attach, (∏ i, c (↑i) (↑x i)) ^ 2 / fact ↑x) = √(∑ l ∈ univ.finsuppAntidiag l, ∏ i, (PowerSeries.coeff (l i)) (PowerSeries.mk fun a => c (↑i) a ^ 2 / ↑a.factorial))
  simp [finsuppAntidiag, prod_pow]; /-> ⊢ … = √(∑ x ∈ (univ.piAntidiag l).attach, (∏ x_1, c (↑x_1) (↑x x_1)) ^ 2 / ∏ x_1, ↑(↑x x_1).factorial) -/ rfl

/-! ## Errors of contractions -/

def Nrm (i j : ℕ) (E : (κ → ℕ) → (κ → ℕ) → ℝ) (a : ℝ) : Prop := nrm i (fun m => nrm j (E m)) ≤ a

namespace Nrm
variable {E E' : (κ → ℕ) → (κ → ℕ) → ℝ}

theorem of (h : ∀ m, nrm j (E m) ≤ c m) (k : nrm i c ≤ a) : Nrm i j E a := k.trans' (nrm_mono fun m => (abs_of_nonneg nrm_nonneg).trans_le (h m))

theorem congr (h : Nrm i j E a) (e : ∀ m, deg m = i → ∀ n, deg n = j → |E' m n| ≤ |E m n|) : Nrm i j E' a := by
  refine h.trans' (sqrt_le_sqrt ?_)
  --> ⊢ (avg i fun x => (fun m => nrm j (E' m)) x ^ 2) ≤ avg i fun x => (fun m => nrm j (E m)) x ^ 2
  simp only [nrm_sq, avg, fact]; gcongr ∑ m ∈ _, (∑ n ∈ _, ?_ / _) / _ with m p n q
  --> m : κ → ℕ;  p : m ∈ mons i;  n : κ → ℕ;  q : n ∈ mons j  ⊢ E' m n ^ 2 ≤ E m n ^ 2
  exact sq_le_sq.2 (e m (mem_mons.1 p) n (mem_mons.1 q))

theorem add (h : Nrm i j E a) (k : Nrm i j E' b) : Nrm i j (fun m n => E m n + E' m n) (a + b) := of (fun _ => nrm_add) (nrm_add.trans (add_le_add h k))

theorem sum {s : Finset β} {E : β → (κ → ℕ) → _} {a : β → ℝ} (h : ∀ l ∈ s, Nrm i j (E l) (a l)) : Nrm i j (∑ l ∈ s, E l · ·) (∑ l ∈ s, a l) :=
  of (fun _ => nrm_sum) (nrm_sum.trans (sum_le_sum h))

theorem mul (h : Nrm i k E a) (l : Nrm j k E' b) : Nrm i j (fun m n => avg k fun x => E m x * E' n x) (b * a) := by
  have p := nrm_nonneg.trans l
  --> p : 0 ≤ b
  refine of (c := fun m => b * nrm k (E m)) (fun m => ?_) ((nrm_mul p).trans_le (mul_le_mul_of_nonneg_left h p))
  --> m : κ → ℕ  ⊢ (nrm j fun n => avg k fun x => E m x * E' n x) ≤ b * nrm k (E m)
  grw [nrm_mono fun _ => abs_avg_le, nrm_mul nrm_nonneg, mul_comm]; /-> ⊢ (nrm j fun x => nrm k (E' x)) * nrm k (E m) ≤ b * nrm k (E m) -/ exact mul_le_mul_of_nonneg_right l nrm_nonneg

theorem hankel (h : nrm (i + j) c ≤ a) : Nrm i j (fun m n => c (m + n)) (√((i + j).choose i) * a) := by grw [Nrm, nrm_nrm, h]

theorem const : Nrm i j (fun _ n => a * c n) (|a| * nrm j c * nrm i fun _ : κ → ℕ => 1) :=
  of (fun _ => (nrm_smul.trans (mul_one _).symm).le) (nrm_mul (mul_nonneg (abs_nonneg a) nrm_nonneg)).le

end Nrm

theorem Low.act_eq (h : Low N B) (n) : Fock.act N c B n = ∑ l ∈ range (N + 1 - deg n), avg l fun m => c m * B (n + m) :=
  (sum_subset (range_mono (Nat.sub_le ..)) fun l _ k => .trans (avg_congr fun m e => mul_eq_zero_of_right _ (h _ (by rw [deg_add]; simp at k; omega))) avg_nil).symm

theorem act_trunc (n) : act N c (trunc N B) n = ∑ l ∈ range (N + 1 - deg n), avg l fun m => c m * B (n + m) :=
  (low_trunc.act_eq n).trans (sum_congr rfl fun l k => avg_congr fun m e => congrArg _ (if_pos (by rw [deg_add]; simp at k; /-> k : l < N + 1 - deg n  ⊢ deg n + deg m ≤ N -/ omega)))

theorem nrm_act {a : ℕ → ℝ} (h : ∀ l ≤ N, nrm l B ≤ a l) (k) :
    nrm k (act N c (trunc N B)) ≤ ∑ l ∈ range (N + 1 - k), nrm l c * (√((k + l).choose k) * a (k + l)) := by
  grw [nrm_congr fun n e => by rw [act_trunc, e], nrm_sum]
  --> ⊢ (∑ j ∈ range (N + 1 - k), nrm k fun n => avg j fun m => c m * B (n + m)) ≤ …
  gcongr with l m
  --> l : ℕ;  m : l ∈ range (N + 1 - k)
  --> ⊢ (nrm k fun n => avg l fun m => c m * B (n + m)) ≤ nrm l c * (√↑((k + l).choose k) * a (k + l))
  grw [nrm_mono fun _ => abs_avg_le, nrm_mul nrm_nonneg, nrm_nrm, h _ (by simp at m; omega)]; /-> ⊢ 0 ≤ nrm l c -/ exact nrm_nonneg

end Cb.Fock
end
end

section -- Lay.Blocks
/-! Block matrices between the modes, the padded variables `Var e` and the active modes `Act e`. -/

noncomputable section
namespace Cb.Lay
open Real Finset Matrix Numerics Cb.Fock

abbrev Act (e : ℕ) := Fin (layN e)

class Lab (ι : Type) where
  (sec pos : ι → ℕ) (dim : ℕ → ℕ)

open Lab

class Dims (ι : Type) [Lab ι] : Prop where
  four : ∀ i : ι, sec i < 4
  lt : ∀ i : ι, pos i < dim ι (sec i)
  inj : ∀ i j : ι, i = j ↔ sec i = sec j ∧ pos i = pos j
  surj : ∀ s < 4, ∀ v < dim ι s, ∃ i : ι, sec i = s ∧ pos i = v

variable {e m n S : ℕ}

instance : Lab (Fin n × Fin S) := ⟨(·.2), (·.1), fun _ => n⟩

instance : Lab (Act e) := ⟨(laySec e ·), (layPos e ·), layDim e⟩

instance [h : Fact (Sect e)] : Dims (Fin n × Fin (fokS e)) := by
  rw [(h.1.I.1 e h.1.he).1]
  --> ⊢ Dims (Fin n × Fin 4)
  exact ⟨(·.2.2), (·.1.2), by simp [sec, pos, Fin.val_inj, and_comm], fun s h v k => ⟨(⟨v, k⟩, ⟨s, h⟩), rfl, rfl⟩⟩

instance [h : Fact (Sect e)] : Dims (Act e) :=
  ⟨(h.1.var · |>.1), (h.1.var · |>.2.1), fun i j => ⟨by simp +contextual, fun k => by
    --> ⊢ i = j
    simpa only [sec, pos, h.1.var, Fin.val_inj] using congr(layOff e $(k.1) + $(k.2))⟩, fun _ a _ b => ⟨⟨_, (h.1.off a b).1⟩, (h.1.off a b).2⟩⟩

variable {ι κ μ : Type} [Lab ι] [Lab κ] [Lab μ] (f g : ℕ → ℕ → ℕ → ℝ)

def bl : Matrix ι κ ℝ := of fun i j => if sec i = sec j then f (sec i) (pos i) (pos j) else 0

local notation "Mx" m:max n:max => Matrix m n ℝ

theorem bl_apply (i : ι) (j : κ) : bl f i j = if sec i = sec j then f (sec i) (pos i) (pos j) else 0 := rfl
theorem blk_eq : (blk f : Mx (Fin m × Fin S) (Fin n × Fin S)) = bl f := by ext; /-> i✝ : Fin m × Fin S;  j✝ : Fin n × Fin S  ⊢ blk f i✝ j✝ = bl f i✝ j✝ -/ simp [blk_apply, bl_apply, sec, pos, Fin.val_inj]
theorem dim_prod (s) : dim (Fin n × Fin S) s = n := rfl
theorem dim_act : dim (Act e) = layDim e := rfl
theorem bl_add : (bl f + bl g : Mx ι κ) = bl fun s i j => f s i j + g s i j := by ext; /-> i✝ : ι;  j✝ : κ  ⊢ (bl f + bl g) i✝ j✝ = bl (fun s i j => f s i j + g s i j) i✝ j✝ -/ simp [bl_apply, ite_add_ite]
theorem bl_sub : (bl f - bl g : Mx ι κ) = bl fun s i j => f s i j - g s i j := by ext; /-> i✝ : ι;  j✝ : κ  ⊢ (bl f - bl g) i✝ j✝ = bl (fun s i j => f s i j - g s i j) i✝ j✝ -/ simp [bl_apply, ite_sub_ite]
theorem bl_neg : (-bl f : Mx ι κ) = bl fun s i j => -f s i j := by ext; /-> i✝ : ι;  j✝ : κ  ⊢ (-bl f) i✝ j✝ = bl (fun s i j => -f s i j) i✝ j✝ -/ simp [bl_apply, neg_ite]
theorem bl_smul (c : ℝ) : (c • bl f : Mx ι κ) = bl fun s i j => c * f s i j := by ext; /-> i✝ : ι;  j✝ : κ  ⊢ (c • bl f) i✝ j✝ = bl (fun s i j => c * f s i j) i✝ j✝ -/ simp [bl_apply]
theorem bl_transpose : (bl f : Mx ι κ)ᵀ = bl fun s i j => f s j i := by ext i; /-> i : κ;  j✝ : ι  ⊢ (bl f)ᵀ i j✝ = bl (fun s i j => f s j i) i j✝ -/ simp +contextual [bl_apply, eq_comm (a := sec i)]

variable [Dims ι]

theorem bl_one [DecidableEq ι] : (1 : Mx ι ι) = bl fun _ i j => if i = j then 1 else 0 := by ext; /-> i✝ j✝ : ι  ⊢ 1 i✝ j✝ = bl (fun x i j => if i = j then 1 else 0) i✝ j✝ -/ simp [bl_apply, one_apply, Dims.inj, ite_and]

variable [Dims κ]

theorem bl_congr {f g} (h : ∀ s < 4, ∀ i < dim ι s, ∀ j < dim κ s, f s i j = g s i j) : (bl f : Mx ι κ) = bl g :=
  Matrix.ext fun i j => ite_congr rfl (fun e => h _ (Dims.four i) _ (Dims.lt i) _ (e ▸ Dims.lt j)) fun _ => rfl

variable [Fintype κ]

theorem sum_lab (f : ℕ → ℕ → ℝ) : ∑ i : κ, f (sec i) (pos i) = ∑ s ∈ range 4, ∑ v ∈ range (dim κ s), f s v := by
  rw [sum_sigma']
  --> ⊢ ∑ i, f (sec i) (pos i) = ∑ x ∈ (range 4).sigma fun s => range (dim κ s), f x.fst x.snd
  exact sum_nbij (fun i : κ => Sigma.mk (sec i) (pos i)) (by simp [Dims.four, Dims.lt]) (fun _ _ _ _ => by simp [Dims.inj]) (fun ⟨s, v⟩ => by simpa using (Dims.surj s · v)) fun _ _ => rfl

theorem sum_bl (i : ι) (g : ℕ → ℕ → ℝ) : ∑ j : κ, bl f i j * g (sec j) (pos j) = ∑ v ∈ range (dim κ (sec i)), f (sec i) (pos i) v * g (sec i) v :=
  (sum_lab fun s v => (if sec i = s then f (sec i) (pos i) v else 0) * g s v).trans (by simp [Dims.four])

theorem bl_mul : (bl f : Mx ι κ) * (bl g : Mx κ μ) = bl fun s i j => ∑ k ∈ range (dim κ s), f s i k * g s k j :=
  Matrix.ext fun i j => (sum_bl f i fun s v => if s = sec j then g s v (pos j) else 0).trans (by simp [bl_apply])

/-- Collects an expression into one `bl`. Needs `Fact (Sect e)`. -/
macro "bls" " [" hs:Lean.Parser.Tactic.simpLemma,* "]" loc:(Lean.Parser.Tactic.location)? : tactic =>
  `(tactic| simp only [blk_eq, bl_mul, bl_add, bl_sub, bl_neg, bl_smul, bl_transpose, bl_one, dim_prod, dim_act, Nat.cast_ite, Nat.cast_one,
    Nat.cast_zero, $hs,*] $(loc)?)

variable [Fintype ι]

theorem sum_sum_bl (g : ℕ → ℕ → ℕ → ℕ → ℝ) : ∑ i : ι, ∑ j : κ, bl f i j * g (sec i) (pos i) (sec j) (pos j)
    = ∑ s ∈ range 4, ∑ i ∈ range (dim ι s), ∑ j ∈ range (dim κ s), f s i j * g s i s j := by
  simp only [sum_bl, ← sum_lab]

theorem fro_bl : fro (bl f : Mx ι κ) = √(∑ s ∈ range 4, ∑ i ∈ range (dim ι s), ∑ j ∈ range (dim κ s), f s i j ^ 2) := by
  simp only [fro, sq]
  --> ⊢ √(∑ x, ∑ x_1, bl f x x_1 * bl f x x_1) = √(∑ x ∈ range 4, ∑ x_1 ∈ range (dim ι x), ∑ x_2 ∈ range (dim κ x), f x x_1 x_2 * f x x_1 x_2)
  exact congrArg _ ((sum_sum_bl f fun s i t j => if s = t then f s i j else 0).trans (by simp))

theorem bl_psd {f} (h : ∀ s < 4, psd (dim ι s) (f s)) (x : ι → ℝ) : 0 ≤ x ⬝ᵥ bl f *ᵥ x := by
  obtain ⟨y, rfl⟩ := Function.Injective.surjective_comp_right (f := fun i : ι => (sec i, pos i)) (fun _ _ => by simp [Dims.inj]) x
  --> y : ℕ × ℕ → ℝ
  --> ⊢ 0 ≤ (fun g => g ∘ fun i => (sec i, pos i)) y ⬝ᵥ bl f *ᵥ (fun g => g ∘ fun i => (sec i, pos i)) y
  simp only [dotProduct, mulVec, Finset.mul_sum, mul_left_comm _ (bl ..)]
  --> ⊢ 0 ≤ ∑ x, ∑ x_1, bl f x x_1 * ((y ∘ fun i => (sec i, pos i)) x * (y ∘ fun i => (sec i, pos i)) x_1)
  exact (sum_nonneg fun s l => (h s (mem_range.1 l) (y ⟨s, ·⟩)).trans_eq (by congr! 2; ring)).trans (sum_sum_bl f fun s i t j => y (s, i) * y (t, j)).ge

end Cb.Lay
end
end

section -- Fock.Active
/-! The auxiliary models, restricted to the active modes. -/

noncomputable section
namespace Cb.Fock
open Real Finset Matrix RealInnerProductSpace Numerics

def KerLe (e m : ℕ) (B : ℝ) : Prop := ∃ K : Fock (Var e ⊕ Var e), ‖K‖ ^ 2 ≤ B ∧
  ∀ z w, K.sym (Sum.elim z w) = exp (z ⬝ᵥ blk (fokA e (2 * m)) *ᵥ w) * Psi e 0 (blk (fokX e (2 * m)) *ᵥ (z - w))

theorem restrict {ι κ : Type} [Fintype ι] [Fintype κ] [DecidableEq ι] [DecidableEq κ] {A : Matrix ι κ ℝ} (h : Aᵀ * A = 1) (F : Fock ι) :
    ∃ G : Fock κ, ‖G‖ ≤ ‖F‖ ∧ ∀ z, G.sym z = F.sym (A *ᵥ z) := by
  have s : Short Aᵀ := fun x => by
    --> x : ι → ℝ  ⊢ Aᵀ *ᵥ x ⬝ᵥ Aᵀ *ᵥ x ≤ x ⬝ᵥ x
    have := dot_nonneg (x - A *ᵥ Aᵀ *ᵥ x)
    --> this : 0 ≤ (x - A *ᵥ Aᵀ *ᵥ x) ⬝ᵥ (x - A *ᵥ Aᵀ *ᵥ x)
    dots [show ∀ y, Aᵀ *ᵥ A *ᵥ y = y by simp [h]] at this ⊢; /-> this : 0 ≤ x ⬝ᵥ x - x ⬝ᵥ A *ᵥ Aᵀ *ᵥ x - (x ⬝ᵥ A *ᵥ Aᵀ *ᵥ x - x ⬝ᵥ A *ᵥ Aᵀ *ᵥ x)  ⊢ x ⬝ᵥ A *ᵥ Aᵀ *ᵥ x ≤ x ⬝ᵥ x -/ linarith
  exact ⟨_, by simpa using ContinuousLinearMap.le_of_opNorm_le _ s.spec.2 F, s.sym F⟩

variable (F : _root_.Fock.Model.facts) {e m : ℕ} (he : e < fokCount)
include F he

theorem exists_incl : ∃ E : Matrix (Mode e) (Var e) ℝ, Eᵀ * E = 1 ∧ (∀ f z, Eᵀ *ᵥ blk f *ᵥ E *ᵥ z = blk f *ᵥ z) ∧
    ∀ f z, (blk f *ᵥ E *ᵥ z : Var e → ℝ) = blk f *ᵥ z := by
  have l (i) (h : i < fokV e) := h.trans_le (F.2.2.1 e he)
  --> l : ∀ i < fokV e, i < fokN e
  refine ⟨blk fun _ i j => if i = j then 1 else 0, ?_, fun f z => ?_, fun f z => ?_⟩ <;> blks [mulVec_mulVec]
  --> ⊢ (blk fun s i j => ∑ k ∈ range (fokN e), (if k = i then 1 else 0) * if k = j then 1 else 0) = blk fun x i j => if i = j then 1 else 0
  all_goals rw [blk_congr]; simp +contextual [l, eq_comm]

theorem kerLe (hm : m < fokModels) {B} (l : tr ((lay e (2 * m)).T (src e) ^ 2 * par ^ 0) ≤ B) : KerLe e m B := by
  obtain ⟨E, k⟩ := exists_incl F he
  --> E : Matrix (Mode e) (Var e) ℝ
  --> k : Eᵀ * E = 1 ∧ (∀ (f : ℕ → ℕ → ℕ → ℝ) (z : Var e → ℝ), Eᵀ *ᵥ blk f *ᵥ E *ᵥ z = blk f *ᵥ z) ∧ ∀ (f : ℕ → ℕ → ℕ → ℝ) (z : Var e → ℝ), blk f *ᵥ E *ᵥ z = blk f *ᵥ z
  obtain ⟨K, n, s⟩ := restrict (A := fromBlocks E 0 0 E) (by simp [fromBlocks_transpose, fromBlocks_multiply, k]) ((lay e (2 * m)).ker.state (src e))
  --> K : Fock (Var e ⊕ Var e);  n : ‖K‖ ≤ ‖(lay e (2 * m)).ker.state (src e)‖
  --> s : ∀ (z : Var e ⊕ Var e → ℝ), K.sym z = ((lay e (2 * m)).ker.state (src e)).sym (fromBlocks E 0 0 E *ᵥ z)
  refine ⟨K, ?_, fun z w => by dots [s, ← sym_op ((lay ..).ker.state _), ← Par.T.eq_1, sym_lay F he hm, k, add_zero, zero_add]⟩
  --> ⊢ ‖K‖ ^ 2 ≤ B
  grw [n, ← l, ← real_inner_self_eq_norm_sq]
  --> ⊢ ⟪(lay e (2 * m)).ker.state (src e), (lay e (2 * m)).ker.state (src e)⟫ ≤ tr ((lay e (2 * m)).T (src e) ^ 2 * par ^ 0)
  rw [← (hasTr_op ..).tsum_eq, ← Par.T, (good F he hm).1.adjoint_T (src_even e), pow_zero, mul_one, sq]; /-> ⊢ ∑' (b : Mode e → ℕ), ⟪basis b, ((lay e (2 * m)).T (src e) ∘SL (lay e (2 * m)).T (src e)) (basis b)⟫ ≤ tr ((lay e (2 * m)).T (src e) * (lay e (2 * m)).T (src e)) -/ rfl

end Cb.Fock
end
end

section -- Fock.Jobs
/-! The moments of the layer models are the listed partition functions. -/

noncomputable section
namespace Cb.Fock
open Real Finset Numerics

theorem par_pow {ι : Type} [Fintype ι] (k : ℕ) (z : ι → ℝ) : (par ^ k : _ →L[ℝ] _) (coh z) = coh fun i => (-1) ^ k * z i := by
  induction k generalizing z <;> simp [pow_succ, par_coh, *]

variable (F : _root_.Fock.Model.facts) (G : _root_.Fock.Cmp.facts) {j e x m : ℕ}

/-- `v` is `exp (c + effLog - fokOff)` up to `E`. -/
def Fits (j : ℕ) (v c E : ℝ) : Prop := E < 1 → ∃ x, v = exp (c + x) ∧ |effLog (fokGeo j) - (fokOff j + x)| ≤ E

include G

theorem fits (hj : j < fokJobs) {v c l J} {ok : ℕ} (h : ok = 1 → v = exp (c + l) * Zq (fokIons j) J) : Fits j v c (if ok = 1 then fokDist j l J else 1) := by
  obtain ⟨-, -, hs, hu⟩ := G.1 j hj
  --> hs : geoSites (fokGeo j) = fokIons j
  --> hu : ∀ a < fokIons j, fokU j a < fokIons j ∧ ∀ b < a, fokU j b ≠ fokU j a
  split <;> intro k; swap; /-> h✝ : ¬ok = 1;  k : 1 < 1  ⊢ ∃ x, v = rexp (c + x) ∧ |effLog (fokGeo j) - (fokOff j + x)| ≤ 1 -/ exact k.false.elim
  --> h✝ : ok = 1;  k : fokDist j l J < 1
  --> ⊢ ∃ x, v = rexp (c + x) ∧ |effLog (fokGeo j) - (fokOff j + x)| ≤ fokDist j l J
  obtain ⟨σ, u⟩ := Enum.exists_perm fun i h => ⟨(hu i h).1, fun k l => by have := (hu i h).2 k; have := (hu k l).2 i; /-> h✝¹ : ok = 1 → v = rexp (c + l✝) * Zq (fokIons j) J;  k✝ : fokDist j l✝ J < 1;  i : ℕ;  h : i < fokIons j;  k : ℕ;  l : k < fokIons j;  this✝ : k < i → fokU j k ≠ fokU j i;  this : i < k → fokU j i ≠ fokU j k  ⊢ i = k ∨ fokU j i ≠ fokU j k -/ omega⟩
  --> σ : Equiv.Perm (Fin (fokIons j));  u : ∀ (i : Fin (fokIons j)), ↑(σ i) = fokU j ↑i
  refine ⟨l + log (Zq (fokIons j) J), by rw [← add_assoc, exp_add, exp_log (Enum.Zq_pos ..), h ‹_›], ?_⟩
  --> ⊢ |effLog (fokGeo j) - (fokOff j + (l + log (Zq (fokIons j) J)))| ≤ fokDist j l J
  grw [fokDist, ← Enum.abs_log_Zq_sub_le, ← abs_add_le, effLog, hs,
    Enum.Zq_perm (J' := fun x y => effJ (fokGeo j) (fokU j x) (fokU j y)) σ (by simp only [u, implies_true])]
  --> ⊢ |effC (fokGeo j) + log (Zq (fokIons j) fun x y => effJ (fokGeo j) (fokU j x) (fokU j y)) - …| ≤ |effC (fokGeo j) - (fokOff j + l) + (log (Zq (fokIons j) fun x y => effJ (fokGeo j) (fokU j x) (fokU j y)) - log (Zq (fokIons j) J))|
  exact (congrArg abs (by ring)).le

include F

theorem fits_ring (hj : j < fokJobs) (hm : m < fokModels) (c) : Fits j (tr ((lay (fokSec j) (2 * m)).T (src _) ^ fokLen j * par ^ fokKind j)) c (fokRingErr j m c) :=
  (env_elim% fokRingErr) j m c _ fun E => E.ret_eq ▸ fits G hj fun h => by
    --> ⊢ tr ((lay (fokSec j) (2 * m)).T (src (fokSec j)) ^ fokLen j * par ^ fokKind j) = rexp (c + (E.a.lg - c)) * Zq (fokIons j) E.a.c.J
    rw [add_sub_cancel]; /-> ⊢ … = rexp E.a.lg * Zq (fokIons j) E.a.c.J -/ exact (ring_spec F (G.1 j hj).1 hm E.a h (G.1 j hj).2.1 (par_pow _)).tsum_eq

theorem job (hj : j < fokJobs) : ∃ x, moment (fokSec j) (fokKind j) (fokLen j) = exp x ∧ |effLog (fokGeo j) - (fokOff j + x)| ≤ fokErr j := by
  suffices Fits j (moment (fokSec j) (fokKind j) (fokLen j)) 0 (fokErr j) by simpa only [zero_add] using this (G.2.1 j hj).1
  unfold fokErr moment; split
  --> h✝ : fokKind j = 2
  --> ⊢ Fits j (inner ℝ (V (fokSec j)) ((T (fokSec j) ^ (fokLen j - 2)) (V (fokSec j)))) 0 (fokChainErr j)
  · refine (env_elim% fokChainErr) j _ fun E => E.ret_eq ▸ fits G hj fun h => ?_
    --> E : fokChainErr.Env j;  h : E.a.c.ok = 1
    --> ⊢ inner ℝ (V (fokSec j)) … = rexp (0 + E.a.lg) * Zq (fokIons j) E.a.c.J
    rw [T_eq, V_def, chain_spec F (G.1 j hj).1 F.2.1 _ h]
    --> ⊢ rexp E.a.lg * Zq ((fokLen j - 2 + 2) * fokSites (fokSec j)) E.a.c.J = …
    generalize E.a.c.J = J; rw [Nat.sub_add_cancel (G.1 j hj).2.1, zero_add]; /-> J : ℕ → ℕ → ℝ  ⊢ rexp E.a.lg * Zq (fokLen j * fokSites (fokSec j)) J = rexp E.a.lg * Zq (fokIons j) J -/ rfl
  --> h✝ : ¬fokKind j = 2  ⊢ Fits j (tr (T (fokSec j) ^ fokLen j * par ^ fokKind j)) 0 (fokRingErr j 0 0)
  · rw [T_eq]; /-> ⊢ Fits j (tr ((lay (fokSec j) (2 * 0)).T (src (fokSec j)) ^ fokLen j * par ^ fokKind j)) 0 (fokRingErr j 0 0) -/ exact fits_ring F G hj F.2.1 0

variable (he : e < fokCount)
include he

theorem job_at (hx : x < 27) (hj : fokJob e x < fokJobs) :
    ∃ y, moment e (x % 3) (x / 3) = exp y ∧ |effLog (fokGeo (fokJob e x)) - (fokOff (fokJob e x) + y)| ≤ fokErr (fokJob e x) := by
  simpa only [(G.2.2.1 e he x hx).1.resolve_left hj.not_ge] using job F G hj

theorem given (H : Given) (x) (hx : x = 6 ∨ x = 8 ∨ x = 11 ∨ x = 14 := by decide) : ∃ y, moment e (x % 3) (x / 3) = exp y ∧ |y - fokVal e x| ≤ fokRad e x := by
  obtain ⟨a, b, c⟩ := (G.2.2.1 e he x (by omega)).2.neg_resolve_left hx
  --> a : fokJob e x < fokJobs;  b : fokGeo (fokJob e x) < geoCount;  c : givenRad (fokGeo (fokJob e x)) < 1
  obtain ⟨y, p, q⟩ := job_at F G he (by omega) a
  --> y : ℝ;  p : moment e (x % 3) (x / 3) = rexp y
  --> q : |effLog (fokGeo (fokJob e x)) - (fokOff (fokJob e x) + y)| ≤ fokErr (fokJob e x)
  refine ⟨y, p, ?_⟩
  --> ⊢ |y - fokVal e x| ≤ fokRad e x
  grw [fokRad, fokVal, ← q, ← H _ b c, ← abs_sub]; /-> ⊢ |y - (givenMid (fokGeo (fokJob e x)) - fokOff (fokJob e x))| ≤ |effLog (fokGeo (fokJob e x)) - givenMid (fokGeo (fokJob e x)) - (effLog (fokGeo (fokJob e x)) - (fokOff (fokJob e x) + y))| -/ exact (congrArg abs (by ring)).le

theorem kerLe_given (H : Given) : KerLe e 1 (fokKer e) := by
  obtain ⟨d, a⟩ := G.2.2.1 e he 6 (by omega)
  --> d : fokJobs ≤ fokJob e 6 ∨ fokSec (fokJob e 6) = e ∧ fokKind (fokJob e 6) = 6 % 3 ∧ fokLen (fokJob e 6) = 6 / 3
  --> a : ¬(6 = 6 ∨ 6 = 8 ∨ 6 = 11 ∨ 6 = 14) ∨ fokJob e 6 < fokJobs ∧ fokGeo (fokJob e 6) < geoCount ∧ givenRad (fokGeo (fokJob e 6)) < 1
  obtain ⟨⟨a, b, c⟩, m, l⟩ := a.neg_resolve_left (.inl rfl), G.2.2.2.1
  --> a : fokJob e 6 < fokJobs;  b : fokGeo (fokJob e 6) < geoCount;  c : givenRad (fokGeo (fokJob e 6)) < 1
  --> m : 1 < fokModels;  l : ∀ e < fokCount, fokKerErr e < 1
  obtain ⟨⟨y, p, q⟩, d, k⟩ := fits_ring F G a m _ (l e he), d.resolve_left a.not_ge
  --> y : ℝ
  --> p : tr ((lay (fokSec (fokJob e 6)) (2 * 1)).T (src (fokSec (fokJob e 6))) ^ fokLen (fokJob e 6) * par ^ fokKind (fokJob e 6)) = rexp (fokShift e + y)
  --> q : |effLog (fokGeo (fokJob e 6)) - (fokOff (fokJob e 6) + y)| ≤ fokRingErr (fokJob e 6) 1 (fokShift e)
  --> d : fokSec (fokJob e 6) = e;  k : fokKind (fokJob e 6) = 6 % 3 ∧ fokLen (fokJob e 6) = 6 / 3
  rw [d, k.1, k.2] at p
  --> p : tr ((lay e (2 * 1)).T (src e) ^ (6 / 3) * par ^ (6 % 3)) = rexp (fokShift e + y)
  exact kerLe F he m (p.trans_le (exp_le_exp.2 (by rw [fokVal, fokKerErr]; /-> ⊢ fokShift e + y ≤ fokShift e + (givenMid (fokGeo (fokJob e 6)) - fokOff (fokJob e 6) + givenRad (fokGeo (fokJob e 6)) + fokRingErr (fokJob e 6) 1 (fokShift e)) -/ linarith only [abs_le.1 q, abs_le.1 (H _ b c)])))

end Cb.Fock
end
end

section -- Lay.Act
/-! `T e` and `V e` in terms of the functions of the arrays. -/

noncomputable section
namespace Cb.Lay
open Real Finset Matrix Numerics Cb.Fock

abbrev row (e : ℕ) (f : ℕ → ℕ → ℕ → ℝ) : Matrix (Act e) (Mode e) ℝ := bl f
abbrev sqr (e : ℕ) (f : ℕ → ℕ → ℕ → ℝ) : Matrix (Mode e) (Mode e) ℝ := bl f
abbrev incl (e k : ℕ) : Matrix (Act e) (Var e) ℝ := bl (layS0 e k)

def halfGam (e : ℕ) (i : Act e) : ℝ := layGam e i / 2

def psi (e : ℕ) (u : Act e → ℝ) : ℝ := Psi e 0 ((incl e 0)ᵀ *ᵥ u)

/-- The active kernel. -/
def K (e : ℕ) : Fock (Act e ⊕ Act e) :=
  ofSym fun x => exp (x ∘ .inl ⬝ᵥ bl (fokA e 2) *ᵥ x ∘ .inr) * psi e (x ∘ .inl - x ∘ .inr)

structure Base (e : ℕ) : Prop extends Sect e where
  M : _root_.Fock.Model.facts
  R : _root_.Lay.Frames.facts
  C : _root_.Fock.Cmp.facts
  G : Given

variable {e k : ℕ}

theorem symm_A (e h) : (sqr e (fokA e h))ᵀ = bl (fokA e h) := (bl_transpose _).trans (congrArg _ (funext₃ fun _ _ _ => fokA_symm ..))

namespace Sect
variable (S : Sect e)
include S

theorem true_eq (k u) (h : k < 4 := by decide) : trueFun e (4 * e + k) u = exp (qf (bl (layA0 e k)) u) * Psi e (layH k) ((incl e k)ᵀ *ᵥ u) := by
  have := Fact.mk S
  --> this : Fact (Sect e)
  have l : layE (4 * e + k) = e ∧ (4 * e + k) % 4 = k ∧ layH (4 * e + k) = layH k := by unfold layE layH; /-> ⊢ (4 * e + k) / 4 = e ∧ (4 * e + k) % 4 = k ∧ (4 * e + k + 1) / 2 % 2 = (k + 1) / 2 % 2 -/ omega
  have a : matA e (4 * e + k) = bl (layA0 e k) - incl e k * blk (n := fokV e) (m := fokV e) (S := fokS e) (fokB e (layH k)) * (incl e k)ᵀ := by
    bls [matA, layA, l]; /-> ⊢ (of fun i j => if laySec e ↑i = laySec e ↑j then layA1 e k (laySec e ↑i) (layPos e ↑i) (layPos e ↑j) else 0) = bl fun s i j => layA0 e k s i j - ∑ k_1 ∈ range (fokV e), (∑ k_2 ∈ range (fokV e), layS0 e k s i k_2 * fokB e (layH k) s k_2 k_1) * layS0 e k s j k_1 -/ rfl
  have b (q) : vecY e (4 * e + k) q = incl e k *ᵥ blk (fokY e (layH k)) *ᵥ chg q := by
    ext; bls [mulVec_mulVec, vecY, layY, l, eq_comm (b := laySec ..), ← ite_zero_mul]; /-> x✝ : Fin (layN e)  ⊢ ∑ x, (if laySec e ↑x✝ = ↑x.2 then layY1 e k (laySec e ↑x✝) (layPos e ↑x✝) ↑x.1 else 0) * chg q x = ((bl fun s i j => ∑ k_1 ∈ range (fokV e), layS0 e k s i k_1 * fokY e (layH k) s k_1 j) *ᵥ chg q) x✝ -/ rfl
  simp only [trueFun, Psi, Finset.mul_sum, ← exp_add]
  --> ⊢ ∑ q, rexp (quad (matA e (4 * e + k)) (vecY e (4 * e + k) q) (logW e (layH (4 * e + k)) q) u) = ∑ x, rexp (qf (bl (layA0 e k)) u + quad (-blk (fokB e (layH k))) (blk (fokY e (layH k)) *ᵥ chg x) (fokL e (layH k) - chg x ⬝ᵥ blk (fokC e (layH k)) *ᵥ chg x / 2) ((incl e k)ᵀ *ᵥ u))
  congr! 2; dots [a, b, quad, qf, logW, l]; /-> x✝ : Conf e;  a✝ : x✝ ∈ univ  ⊢ (long) -/ ring

theorem pad : (blk (fokX e 2) : Matrix (Var e) (Var e) ℝ) * (incl e 0)ᵀ = (incl e 0)ᵀ ∧ ∀ h < 2, (incl e 0)ᵀ * row e (fokX e h) = blk (fokX e h) := by
  have := Fact.mk S
  --> this : Fact (Sect e)
  have a := S.I.2.1 e S.he; push_cast [(S.I.1 e S.he).1] at a
  --> a : ∀ s < 4, ∀ v < fokV e, (∀ w < fokV e, (fokX e 2 s v w = if v = w ∧ v < layDim e s then 1 else 0) ∧ (v = w ∨ fokA e 2 s v w = 0)) ∧ (v < layDim e s ∨ (∀ h < 2, ∀ j < fokN e, fokX e h s v j = 0) ∧ ∀ x < fokSites e, fokP e s v x = 1)
  bls []
  --> ⊢ ((bl fun s i j => ∑ k ∈ range (fokV e), fokX e 2 s i k * layS0 e 0 s j k) = bl fun s i j => layS0 e 0 s j i) ∧ ∀ h < 2, (bl fun s i j => ∑ k ∈ range (layDim e s), layS0 e 0 s k i * fokX e h s k j) = bl (fokX e h)
  refine ⟨bl_congr fun s l v p w q => ?_, fun h k => bl_congr fun s l v p j q => ?_⟩ <;> obtain ⟨a, b⟩ := a s l v p <;> simp [layS0, layH, dim_prod] at q ⊢
  --> s : ℕ;  l : s < 4;  v : ℕ;  p : v < Lab.dim (Fin (fokV e) × Fin (fokS e)) s;  w : ℕ
  --> q : w < Lab.dim (Act e) s
  --> a : ∀ w < fokV e, (fokX e 2 s v w = if v = w ∧ v < layDim e s then 1 else 0) ∧ (v = w ∨ fokA e 2 s v w = 0)
  --> b : v < layDim e s ∨ (∀ h < 2, ∀ j < fokN e, fokX e h s v j = 0) ∧ ∀ x < fokSites e, fokP e s v x = 1
  --> ⊢ (if w < fokV e then fokX e 2 s v w else 0) = if w = v then 1 else 0
  · have := ((S.I.1 e S.he).2.2.2 s l).1; rw [dim_act] at q; /-> q : w < layDim e s;  this : layDim e s ≤ fokV e -/ grind only
  --> h : ℕ;  k : h < 2;  s : ℕ;  l : s < 4;  v : ℕ;  p : v < Lab.dim (Var e) s;  j : ℕ;  q : j < fokN e
  --> a : ∀ w < fokV e, (fokX e 2 s v w = if v = w ∧ v < layDim e s then 1 else 0) ∧ (v = w ∨ fokA e 2 s v w = 0)
  --> b : v < layDim e s ∨ (∀ h < 2, ∀ j < fokN e, fokX e h s v j = 0) ∧ ∀ x < fokSites e, fokP e s v x = 1
  --> ⊢ layDim e s ≤ v → 0 = fokX e h s v j
  · grind only

theorem diag (f : ℝ → ℝ) (h : f 0 = 0) : diagonal (fun i : Act e => f (layGam e i)) = bl fun s v w => f (fokA e 2 s v w) := by
  have := Fact.mk S
  --> this : Fact (Sect e)
  have a := S.I.2.1 e S.he; rw [(S.I.1 e S.he).1] at a
  --> a : ∀ s < 4, ∀ v < fokV e, (∀ w < fokV e, fokX e 2 s v w = ↑(if v = w ∧ v < layDim e s then 1 else 0) ∧ (v = w ∨ fokA e 2 s v w = 0)) ∧ (v < layDim e s ∨ (∀ h < 2, ∀ j < fokN e, fokX e h s v j = 0) ∧ ∀ x < fokSites e, fokP e s v x = 1)
  have l (i) := (S.var i).2.1.trans_le ((S.I.1 e S.he).2.2.2 _ (S.var i).1).1
  --> l : ∀ (i : Fin (layN e)), layPos e ↑i < fokV e
  ext i j
  --> i j : Act e  ⊢ diagonal (fun i => f (layGam e ↑i)) i j = bl (fun s v w => f (fokA e 2 s v w)) i j
  replace a := ((a _ (S.var i).1 _ (l i)).1 _ (l j)).2
  --> a : layPos e ↑i = layPos e ↑j ∨ fokA e 2 (laySec e ↑i) (layPos e ↑i) (layPos e ↑j) = 0
  simp only [diagonal_apply, Dims.inj i j, bl_apply, layGam, Lab.sec, Lab.pos]; /-> ⊢ (if laySec e ↑i = laySec e ↑j ∧ layPos e ↑i = layPos e ↑j then f (fokA e 2 (laySec e ↑i) (layPos e ↑i) (layPos e ↑i)) else 0) = if laySec e ↑i = laySec e ↑j then f (fokA e 2 (laySec e ↑i) (layPos e ↑i) (layPos e ↑j)) else 0 -/ grind only

theorem half_eq : diagonal (halfGam e) = bl (fokA e 2 · · · / 2) := S.diag (· / 2) (zero_div _)

theorem gam_eq : bl (fokA e 2) = (2 : ℝ) • diagonal (halfGam e) := by simp only [S.half_eq, bl_smul, mul_div_cancel₀ _ (two_ne_zero' ℝ)]

theorem t_diag : sqr e (fokA e 0) = diagonal fun i => fokA e 0 i.2 i.1 i.1 := by
  have := Fact.mk S
  --> this : Fact (Sect e)
  ext i j
  --> i j : Mode e  ⊢ sqr e (fokA e 0) i j = diagonal (fun i => fokA e 0 ↑i.2 ↑i.1 ↑i.1) i j
  have := (S.I.2.2.1 e S.he _ (Dims.four i)).2 _ i.1.2 _ j.1.2
  --> this : ↑i.1 = ↑j.1 ∨ fokA e 0 (Lab.sec i) ↑i.1 ↑j.1 = 0
  simp only [diagonal_apply, Dims.inj i j, bl_apply, Lab.sec, Lab.pos] at *; /-> this : ↑i.1 = ↑j.1 ∨ fokA e 0 ↑i.2 ↑i.1 ↑j.1 = 0  ⊢ (if ↑i.2 = ↑j.2 then fokA e 0 ↑i.2 ↑i.1 ↑j.1 else 0) = if ↑i.2 = ↑j.2 ∧ ↑i.1 = ↑j.1 then fokA e 0 ↑i.2 ↑i.1 ↑i.1 else 0 -/ grind only

theorem ortho : row e (layX0 e) * (row e (layX0 e))ᵀ = 1 ∧ row e (fokX e 0) * (row e (layX0 e))ᵀ * row e (layX0 e) = bl (fokX e 0) := by
  have := Fact.mk S
  --> this : Fact (Sect e)
  have p (s l) := (S.I.2.2.1 e S.he s l).1
  --> p : ∀ s < 4, ∀ v < layDim e s, 0 < layLen e s v
  let c (s v w) := (∑ i ∈ range (fokN e), layGS e s w i * fokX e 0 s v i) / layLen e s w
  have a (s v j) : layGS e s v j = fokX e 0 s v j - ∑ w ∈ range v, c s v w * layGS e s w j := by
    have T (g : ℕ → ℝ) (m) : ∑ i ∈ range (7 * m), g i = ∑ a ∈ range m, ∑ b ∈ range 7, g (7 * a + b) := by
      induction m with | zero => rfl | succ m ih => rw [mul_add_one, sum_range_add, ih, sum_range_succ _ m]
    have S (f : ℕ → ℝ) : ∑ i ∈ range (fokN e), f i = ∑ i ∈ range (7 * (fokN e / 7 + 1)), if i < fokN e then f i else 0 := by
      rw [← sum_filter]; congr 1; ext; simp only [mem_filter, mem_range]; /-> ⊢ a✝ < fokN e ↔ a✝ < 7 * (fokN e / 7 + 1) ∧ a✝ < fokN e -/ omega
    rw [layGS]; simp +contextual only [c, layLen, S, T, ← mem_range, if_true, one_ne_zero, if_false]
  have b (s) (l : s < 4) (v) : v < layDim e s → ∀ w < v, ∑ i ∈ range (fokN e), layGS e s w i * layGS e s v i = 0 := by
    induction v using Nat.strong_induction_on with | _ v h => ?_
    --> h : ∀ m < v, m < layDim e s → ∀ w < m, ∑ i ∈ range (fokN e), layGS e s w i * layGS e s m i = 0
    intro q w r
    --> q : v < layDim e s;  w : ℕ;  r : w < v
    simp only [a s v, mul_sub, sum_sub_distrib, Finset.mul_sum, mul_left_comm _ (c ..)]
    --> ⊢ ∑ x ∈ range (fokN e), layGS e s w x * fokX e 0 s v x - ∑ x ∈ range (fokN e), ∑ x_1 ∈ range v, c s v x_1 * (layGS e s w x * layGS e s x_1 x) = 0
    rw [sum_comm, sum_eq_single_of_mem w (mem_range.2 r) fun x m n => ?_, ← Finset.mul_sum, ← layLen, div_mul_cancel₀ _ (p s l w (by omega)).ne', sub_self]
    --> x : ℕ;  m : x ∈ range v;  n : x ≠ w
    --> ⊢ ∑ x_1 ∈ range (fokN e), c s v x * (layGS e s w x_1 * layGS e s x x_1) = 0
    rw [mem_range] at m; rw [← Finset.mul_sum]
    --> m : x < v  ⊢ c s v x * ∑ i ∈ range (fokN e), layGS e s w i * layGS e s x i = 0
    exact mul_eq_zero_of_right _ (n.lt_or_gt.elim (by simpa only [mul_comm] using h w r (by omega) x) (h x m (by omega) w))
  suffices h : _ by
    --> h : ?m.396
    refine ⟨h, ?_⟩
    --> h : row e (layX0 e) * (row e (layX0 e))ᵀ = 1
    --> ⊢ row e (fokX e 0) * (row e (layX0 e))ᵀ * row e (layX0 e) = bl (fokX e 0)
    suffices k : row e (fokX e 0) = (bl fun s v w => ((if w = v then 1 else 0) + if w ∈ range v then c s v w else 0) * √(layLen e s w) : Matrix (Act e) (Act e) ℝ) * row e (layX0 e) by
      --> k : row e (fokX e 0) = (bl fun s v w => ((if w = v then 1 else 0) + if w ∈ range v then c s v w else 0) * √(layLen e s w)) * row e (layX0 e)
      rw [k, Matrix.mul_assoc (bl _), h, Matrix.mul_one, ← k]
    bls []; refine bl_congr fun s l v (q : v < layDim e s) j _ => .trans ?_ (sum_congr rfl fun w m => by
      --> s : ℕ;  l : s < 4;  v : ℕ;  q : v < layDim e s;  j : ℕ;  x✝ : j < Lab.dim (Mode e) s;  w : ℕ
      --> m : w ∈ range (layDim e s)  ⊢ ?m.507 s l v q j x✝ w = … * layX0 e s w j
      rw [layX0, if_pos (mem_range.1 m), mul_assoc, mul_div_cancel₀ _ (sqrt_ne_zero'.2 (p s l w (mem_range.1 m)))])
    --> s : ℕ;  l : s < 4;  v : ℕ;  q : v < layDim e s;  j : ℕ;  x✝ : j < Lab.dim (Mode e) s
    --> ⊢ fokX e 0 s v j = ∑ w ∈ range (layDim e s), … * layGS e s w j
    simp only [add_mul, sum_add_distrib, ite_mul, zero_mul, sum_ite_mem]; /-> ⊢ fokX e 0 s v j = (∑ x ∈ range (layDim e s), if x = v then 1 * layGS e s x j else 0) + ∑ i ∈ range (layDim e s) ∩ range v, c s v i * layGS e s i j -/ simp [q, q.le, a s v]
  --> ⊢ row e (layX0 e) * (row e (layX0 e))ᵀ = 1
  bls []; refine bl_congr fun s l v (q : v < layDim e s) w (r : w < layDim e s) => ?_
  --> s : ℕ;  l : s < 4;  v : ℕ;  q : v < layDim e s;  w : ℕ;  r : w < layDim e s
  --> ⊢ ∑ k ∈ range (fokN e), layX0 e s v k * layX0 e s w k = if v = w then 1 else 0
  simp only [layX0, q, r, if_true, div_mul_div_comm, ← sum_div]
  --> ⊢ (∑ i ∈ range (fokN e), layGS e s v i * layGS e s w i) / (√(layLen e s v) * √(layLen e s w)) = if v = w then 1 else 0
  obtain h | rfl | h := lt_trichotomy v w
  --> h : v < w
  · simp [b s l w r v h, h.ne]
  --> r : v < layDim e s
  --> ⊢ (∑ i ∈ range (fokN e), layGS e s v i * layGS e s v i) / (√(layLen e s v) * √(layLen e s v)) = if v = v then 1 else 0
  · simp [← layLen.eq_1, (p s l v q).le, (p s l v q).ne']
  --> h : w < v
  · simp [mul_comm (layGS e s v _), b s l v q w h, h.ne']

theorem psi_ortho (z) : trueFun e (4 * e + 3) (row e (layX0 e) *ᵥ z) = psi e (row e (fokX e 0) *ᵥ z) := by
  have := Fact.mk S
  --> this : Fact (Sect e)
  have a : incl e 3 = row e (layX0 e) * ((incl e 0)ᵀ * row e (fokX e 0))ᵀ := by rw [S.pad.2 0 two_pos]; bls []; /-> ⊢ incl e 3 = bl fun s i j => ∑ k ∈ range (fokN e), layX0 e s i k * fokX e 0 s j k -/ rfl
  have b := congr($(S.ortho.2) *ᵥ z)
  --> b : (row e (fokX e 0) * (row e (layX0 e))ᵀ * row e (layX0 e)) *ᵥ z = bl (fokX e 0) *ᵥ z
  dots [S.true_eq 3, a, qf, show bl (layA0 e 3) = (0 : Matrix (Act e) (Act e) ℝ) by ext; simp [bl, layA0, layH], zero_div, exp_zero, one_mul] at b ⊢
  --> b : row e (fokX e 0) *ᵥ (row e (layX0 e))ᵀ *ᵥ row e (layX0 e) *ᵥ z = bl (fokX e 0) *ᵥ z
  --> ⊢ Psi e (layH 3) ((incl e 0)ᵀ *ᵥ row e (fokX e 0) *ᵥ (row e (layX0 e))ᵀ *ᵥ row e (layX0 e) *ᵥ z) = psi e (row e (fokX e 0) *ᵥ z)
  rw [b]; /-> ⊢ Psi e (layH 3) ((incl e 0)ᵀ *ᵥ bl (fokX e 0) *ᵥ z) = psi e (row e (fokX e 0) *ᵥ z) -/ rfl

theorem psi_theta (u) : psi e u = trueFun e (4 * e) u * exp (qf (diagonal (halfGam e)) u) := by
  rw [psi, show trueFun e (4 * e) u = _ from S.true_eq 0 u, show bl (layA0 e 0) = _ from (bl_smul (fokA e 2) _).symm, S.gam_eq, mul_right_comm, ← exp_add]
  --> ⊢ Psi e 0 ((incl e 0)ᵀ *ᵥ u) = rexp (qf (-0.5 • 2 • diagonal (halfGam e)) u + qf (diagonal (halfGam e)) u) * Psi e (layH 0) ((incl e 0)ᵀ *ᵥ u)
  dots [qf]; ring_nf; rw [exp_zero, one_mul]; /-> ⊢ Psi e 0 ((incl e 0)ᵀ *ᵥ u) = Psi e (layH 0) ((incl e 0)ᵀ *ᵥ u) -/ rfl

end Sect

namespace Base
variable (B : Base e)
include B

theorem sym_T (z w) : (T e (coh w)).sym z = exp (z ⬝ᵥ bl (fokA e 0) *ᵥ w) * psi e (row e (fokX e 0) *ᵥ (z - w)) := by
  rw [Fock.sym_T B.M B.he, psi, mulVec_mulVec, B.pad.2 0 two_pos, blk_eq]

theorem wall (k u) (h : k < 4 ∧ layH k = 1 := by exact ⟨by decide, rfl⟩) : trueFun e (4 * e + k) u = (V e).sym ((row e (layFrame e k))ᵀ *ᵥ u) := by
  have := Fact.mk B.1
  --> this : Fact (Sect e)
  obtain ⟨a, b⟩ : bl (layA0 e k) = row e (layFrame e k) * sqr e (fokA e 1) * (row e (layFrame e k))ᵀ
      ∧ incl e k = row e (layFrame e k) * (bl (fokX e 1) : Matrix (Var e) (Mode e) ℝ)ᵀ := by
    unfold incl layA0 layS0; /-> ⊢ (bl fun s v w => if layH k = 1 then ∑ j ∈ range (fokN e), layFD e k s v j * layFrame e k s w j else if k = 0 then -0.5 * fokA e 2 s v w else 0) = … ∧ (bl fun s v w => if layH k = 1 then ∑ j ∈ range (fokN e), layFrame e k s v j * fokX e 1 s w j else if k = 3 then ∑ j ∈ range (fokN e), layX0 e s v j * fokX e 0 s w j else if v = w then 1 else 0) = … -/ bls [h, if_true, layFD, and_self]
  rw [B.true_eq k u h.1, a, b]; /-> ⊢ rexp (qf (row e (layFrame e k) * sqr e (fokA e 1) * (row e (layFrame e k))ᵀ) u) * Psi e (layH k) ((row e (layFrame e k) * (bl (fokX e 1))ᵀ)ᵀ *ᵥ u) = … -/ dots [sym_V B.M B.he, qf, h, blk_eq]

theorem kernel : ‖K e‖ ^ 2 ≤ fokKer e ∧ ∀ z w, (K e).sym (Sum.elim z w) = exp (z ⬝ᵥ bl (fokA e 2) *ᵥ w) * psi e (z - w) := by
  have := Fact.mk B.1
  --> this : Fact (Sect e)
  obtain ⟨F, l, s⟩ := kerLe_given B.M B.C B.he B.G
  --> F : Fock (Var e ⊕ Var e);  l : ‖F‖ ^ 2 ≤ fokKer e
  --> s : ∀ (z w : Var e → ℝ), F.sym (z ⊕ᵥ w) = rexp (z ⬝ᵥ blk (fokA e (2 * 1)) *ᵥ w) * Psi e 0 (blk (fokX e (2 * 1)) *ᵥ (z - w))
  have a (s) (l : s < 4) (v) (h : v < layDim e s) := h.trans_le ((B.I.1 e B.he).2.2.2 s l).1
  --> a : ∀ s < 4, ∀ v < layDim e s, v < fokV e
  replace a (f) : incl e 0 * (bl f : Matrix (Var e) (Var e) ℝ) * (incl e 0)ᵀ = bl f := by
    bls []; /-> ⊢ (bl fun s i j => ∑ k ∈ range (fokV e), (∑ k_1 ∈ range (fokV e), layS0 e 0 s i k_1 * f s k_1 k) * layS0 e 0 s j k) = bl f -/ exact bl_congr fun s l v p w q => by simp [layS0, layH, a s l v p, a s l w q]
  obtain ⟨G, n, t⟩ := Fock.restrict (A := fromBlocks (incl e 0)ᵀ 0 0 (incl e 0)ᵀ) (by
    --> ⊢ (fromBlocks (incl e 0)ᵀ 0 0 (incl e 0)ᵀ)ᵀ * fromBlocks (incl e 0)ᵀ 0 0 (incl e 0)ᵀ = 1
    have := a fun _ i j => if i = j then 1 else 0
    --> this : (incl e 0 * bl fun x i j => if i = j then 1 else 0) * (incl e 0)ᵀ = bl fun x i j => if i = j then 1 else 0
    simp only [← bl_one, Matrix.mul_one] at this; simp [fromBlocks_transpose, fromBlocks_multiply, this]) F
  --> G : Fock (Act e ⊕ Act e);  n : ‖G‖ ≤ ‖F‖
  --> t : ∀ (z : Act e ⊕ Act e → ℝ), G.sym z = F.sym (fromBlocks (incl e 0)ᵀ 0 0 (incl e 0)ᵀ *ᵥ z)
  suffices h : _ by rw [K, ofSym_eq (F := G) (forall_elim h)]; /-> h : ∀ (x y : Act e → ℝ), G.sym (x ⊕ᵥ y) = rexp ((x ⊕ᵥ y) ∘ Sum.inl ⬝ᵥ bl (fokA e 2) *ᵥ (x ⊕ᵥ y) ∘ Sum.inr) * psi e ((x ⊕ᵥ y) ∘ Sum.inl - (x ⊕ᵥ y) ∘ Sum.inr)  ⊢ ‖G‖ ^ 2 ≤ fokKer e ∧ ∀ (z w : Act e → ℝ), G.sym (z ⊕ᵥ w) = rexp (z ⬝ᵥ bl (fokA e 2) *ᵥ w) * psi e (z - w) -/ exact ⟨by grw [n, l], h⟩
  --> ⊢ ∀ (x y : Act e → ℝ), G.sym (x ⊕ᵥ y) = rexp ((x ⊕ᵥ y) ∘ Sum.inl ⬝ᵥ bl (fokA e 2) *ᵥ (x ⊕ᵥ y) ∘ Sum.inr) * psi e ((x ⊕ᵥ y) ∘ Sum.inl - (x ⊕ᵥ y) ∘ Sum.inr)
  intro z w
  --> z w : Act e → ℝ
  --> ⊢ G.sym (z ⊕ᵥ w) = rexp ((z ⊕ᵥ w) ∘ Sum.inl ⬝ᵥ bl (fokA e 2) *ᵥ (z ⊕ᵥ w) ∘ Sum.inr) * psi e ((z ⊕ᵥ w) ∘ Sum.inl - (z ⊕ᵥ w) ∘ Sum.inr)
  have b (u) := congr($(B.pad.1) *ᵥ u)
  --> b : ∀ (u : Act e → ℝ), (blk (fokX e 2) * (incl e 0)ᵀ) *ᵥ u = (incl e 0)ᵀ *ᵥ u
  simp only [← mulVec_mulVec, blk_eq] at b
  --> b : ∀ (u : Act e → ℝ), bl (fokX e 2) *ᵥ (incl e 0)ᵀ *ᵥ u = (incl e 0)ᵀ *ᵥ u
  dots [t, s, psi, ← a, add_zero, zero_add, b, blk_eq]

theorem sym_K (z w) : (K e).sym (Sum.elim z w) = trueFun e (4 * e) (z - w) * exp (qf (diagonal (halfGam e)) (z + w)) := by
  dots [B.kernel, B.psi_theta, B.gam_eq, mul_left_comm (exp _), ← exp_add, qf, dot_flip _ w z, diagonal_transpose]; /-> ⊢ trueFun e (4 * e) (z - w) * rexp (2 * z ⬝ᵥ diagonal (halfGam e) *ᵥ w + (z ⬝ᵥ diagonal (halfGam e) *ᵥ z - z ⬝ᵥ diagonal (halfGam e) *ᵥ w - (z ⬝ᵥ diagonal (halfGam e) *ᵥ w - w ⬝ᵥ diagonal (halfGam e) *ᵥ w)) / 2) = trueFun e (4 * e) (z - w) * rexp ((z ⬝ᵥ diagonal (halfGam e) *ᵥ z + z ⬝ᵥ diagonal (halfGam e) *ᵥ w + (z ⬝ᵥ diagonal (halfGam e) *ᵥ w + w ⬝ᵥ diagonal (halfGam e) *ᵥ w)) / 2) -/ ring_nf

theorem split : Split (V e) (row e (fokX e 0)) (bl (layL e)) (bl (layQ e)) (trueDer e (4 * e + 1)) := by
  have := Fact.mk B.1
  --> this : Fact (Sect e)
  have := Fock.split (X := row e (fokX e 0)) (t := bl (fokA e 1)) (f := (Psi e 1 <| (incl e 0)ᵀ *ᵥ ·)) (Y := row e (fokX e 1)) (H := bl fun s => fokSweep e s (layDim e s))
    (fun z => by rw [sym_V B.M B.he, mulVec_mulVec, B.pad.2 1 one_lt_two, blk_eq]; rfl) (symm_A e 1) (mul_eq_one_comm.1 ?_) ((hasDer_true e _).congr (B.wall 1 ·))
  --> this : (V e).Split (row e (fokX e 0)) ((bl fun s => fokSweep e s (layDim e s)) * row e (fokX e 1)) (bl (fokA e 1) - ((bl fun s => fokSweep e s (layDim e s)) * row e (fokX e 1))ᵀ * (row e (fokX e 0) * bl (fokA e 1) * (row e (fokX e 0))ᵀ * ((bl fun s => fokSweep e s (layDim e s)) * row e (fokX e 1)))) (trueDer e (4 * e + 1))
  · bls [] at this; exact this
  --> ⊢ (row e (fokX e 1) * (row e (fokX e 0))ᵀ * bl fun s => fokSweep e s (layDim e s)) = 1
  bls []
  --> ⊢ (bl fun s i j => ∑ k ∈ range (layDim e s), (∑ k_1 ∈ range (fokN e), fokX e 1 s i k_1 * fokX e 0 s k k_1) * fokSweep e s (layDim e s) k j) = bl fun x i j => if i = j then 1 else 0
  refine bl_congr fun s l v p w q => ?_
  --> s : ℕ;  l : s < 4;  v : ℕ;  p : v < Lab.dim (Act e) s;  w : ℕ;  q : w < Lab.dim (Act e) s
  --> ⊢ ∑ k ∈ range (layDim e s), (∑ k_1 ∈ range (fokN e), fokX e 1 s v k_1 * fokX e 0 s k k_1) * fokSweep e s (layDim e s) k w = if v = w then 1 else 0
  simpa [Matrix.mul_apply, mat, one_apply, sum_range (n := layDim ..)] using
    congr($((sweep (W := fokSweep e s) (fun _ _ => fokSweep.eq_1 ..) (fun _ _ _ => fokSweep.eq_1 ..) ((B.R.1 e B.he).2.1 s l)).1) ⟨v, p⟩ ⟨w, q⟩)

theorem lips : (Short (row e (layU e)) ∧ Short (row e (fokX e 0))) ∧ Lip (row e (layL e)) 1.01 ∧
    ∀ z, row e (layM1 e) *ᵥ z ⬝ᵥ row e (layM1 e) *ᵥ z / (53 / 50) ^ 2 + row e (layM2 e) *ᵥ z ⬝ᵥ row e (layM2 e) *ᵥ z / (1 / 4) ^ 2 ≤ z ⬝ᵥ z := by
  have := Fact.mk B.1
  --> this : Fact (Sect e)
  let G (f) := (row e f)ᵀ * row e f
  have a (k z) (h : k < 4 := by decide) := bl_psd (ι := Mode e) ((B.R.1 e B.he).2.2 k h) z
  replace a (z) : letI P (A) := 0 ≤ z ⬝ᵥ (1 - A : Matrix (Mode e) (Mode e) ℝ) *ᵥ z
      P (G (layU e)) ∧ P ((0.981 : ℝ) • G (layL e)) ∧ P ((2500 / 2809 : ℝ) • G (layM1 e) + (16 : ℝ) • G (layM2 e)) ∧ P (G (fokX e 0)) := by
    bls [G] at a ⊢; exact ⟨a 0 z, a 1 z, a 2 z, a 3 z⟩
  and_intros <;> intro z <;> dots [G, div_pow, div_div_eq_mul_div] at a ⊢ <;> linarith only [a z, dot_nonneg z]

end Base
end Cb.Lay
end
end

section -- Lay.Sym
/-! Invariance under parity and the two mirrors. -/

noncomputable section
namespace Cb.Lay
open Real Finset Matrix Numerics Cb.Fock Lab RealInnerProductSpace
open ContinuousLinearMap (adjoint adjoint_inner_left adjoint_inner_right)

variable {e : ℕ} {ι κ : Type} [Lab ι] [Lab κ] [Fintype ι] [Fintype κ] [DecidableEq ι] [DecidableEq κ] (k : Fin 3) {F G : Fock ι}

abbrev Ev (m : Mono e) : Prop := deg m % 2 = 0 ∧ cls m = 0

def sg (i : ι) : ℝ := (-1) ^ ![1, sec i % 2, sec i / 2] k

theorem bl_sg (f) (z : κ → ℝ) : (bl f : Matrix ι κ ℝ) *ᵥ (sg k * z) = sg k * bl f *ᵥ z := by
  ext i; /-> i : ι  ⊢ (bl f *ᵥ (sg k * z)) i = (sg k * bl f *ᵥ z) i -/ simp +contextual [mulVec, dotProduct, bl_apply, Finset.mul_sum, sg, mul_left_comm]

theorem sg_sg (z : ι → ℝ) : sg k * (sg k * z) = z := by ext; /-> x✝ : ι  ⊢ (sg k * (sg k * z)) x✝ = z x✝ -/ simp [sg, ← mul_assoc, ← mul_pow]

theorem sg_dot (z w : ι → ℝ) : (sg k * z) ⬝ᵥ (sg k * w) = z ⬝ᵥ w := by simp [dotProduct, sg, mul_mul_mul_comm _ (z _), ← mul_pow]

def Invt (F : Fock ι) : Prop := ∀ k z, F.sym (sg k * z) = F.sym z

theorem Sect.sum_label (S : Sect e) (m : Mono e) (g : ℕ → ℕ) : ∑ i : Act e, g (laySec e i) * m i = ∑ s ∈ range 4, g s * sdeg m s := by simp [sdeg, Finset.mul_sum, sum_comm (s := range 4), S.var]

theorem Sect.ev_iff (S : Sect e) (m : Mono e) : Ev m ↔ ∀ k, pw (sg k) m = 1 := by
  simp only [pw, sg, sec, ← pow_mul, prod_pow_eq_pow_sum, fun k => S.sum_label m fun s => ![1, s % 2, s / 2] k, neg_one_pow_eq_one_iff_even (R := ℝ) (by norm_num), Nat.even_iff]
  --> ⊢ Ev m ↔ ∀ (k : Fin 3), (∑ s ∈ range 4, ![1, s % 2, s / 2] k * sdeg m s) % 2 = 0
  simp [Fin.forall_fin_succ, sum_range_succ, Ev, ← S.sum_sdeg, cls]

theorem Sect.invt_iff (S : Sect e) {f} {c : Mono e → ℝ} (h : HasDer f c) : (∀ k z, f (sg k * z) = f z) ↔ ∀ m, ¬Ev m → c m = 0 := by
  trans ∀ k m, c m / fact m * pw (sg k) m = c m / fact m
  --> ⊢ … ↔ ∀ (k : Fin 3) (m : Mono e), c m / fact m * pw (sg k) m = c m / fact m
  · exact forall_congr' fun k => ⟨fun e => congrFun (((HasTay.scale h _).congr e fun _ => rfl).unique h), fun e z => ((HasTay.scale h _).congr (fun _ => rfl) e z).unique (h z)⟩
  --> ⊢ (∀ (k : Fin 3) (m : Mono e), c m / fact m * pw (sg k) m = c m / fact m) ↔ ∀ (m : Mono e), ¬Ev m → c m = 0
  rw [forall_comm]; /-> ⊢ (∀ (b : Mono e) (a : Fin 3), c b / fact b * pw (sg a) b = c b / fact b) ↔ ∀ (m : Mono e), ¬Ev m → c m = 0 -/ simp only [S.ev_iff, mul_right_eq_self₀, div_eq_zero_iff, (fact_pos _).ne', or_false, forall_or_right, ← or_iff_not_imp_left]

namespace Invt

theorem sub (h : Invt F) (l : Invt G) : Invt (F - G) := by simp_all [Invt, Fock.sym, inner_sub_right]

theorem smul (h : Invt F) (c : ℝ) : Invt (c • F) := by simp_all [Invt, Fock.sym, inner_smul_right]

theorem cut (h : Invt F) (P : ℕ → Prop) : Invt (cut (P <| deg ·) F) := fun k z => sym_cut_congr (fun r => by rw [← mul_smul_comm, h]) P

theorem lift (h : Invt F) {f} (s : Short (bl f : Matrix κ ι ℝ)) : Invt (lift (bl f : Matrix κ ι ℝ) F) := fun k z => by simp only [s.sym, bl_transpose, bl_sg, h k]

theorem par (h : Invt F) : par F = F := Fock.ext fun z => by rw [sym_par, ← h 0 z]; congr; ext; /-> x✝ : ι  ⊢ (-z) x✝ = (sg 0 * z) x✝ -/ simp [sg]

theorem cls {F : Fock (Act e)} (h : Invt F) (S : Sect e) : Fock.cut (cls · = 0) F = F := ext_coeff fun m => by
  --> ⊢ ((Fock.cut fun x => Lay.cls x = 0) F).coeff m = F.coeff m
  rw [coeff_cut, ite_eq_left_iff]
  --> ⊢ ¬Lay.cls m = 0 → 0 = F.coeff m
  exact fun l => (eq_zero_of_ne_zero_of_mul_left_eq_zero (fact_pos m).ne' ((S.invt_iff F.hasDer).1 h m (l ·.2))).symm

theorem map (h : Invt F) {T : Fock ι →L[ℝ] Fock ι} (t : ∀ k z w, (T (coh (sg k * w))).sym (sg k * z) = (T (coh w)).sym z) : Invt (T F) := fun k z => by
  --> ⊢ (T F).sym (sg k * z) = (T F).sym z
  obtain ⟨U, u, -⟩ := exists_isometry (fun z : ι → ℝ => coh (sg k * z)) (by simp [inner_coh, sg_dot])
  --> U : Fock ι →L[ℝ] Fock ι;  u : ∀ (z : ι → ℝ), U (coh z) = coh (sg k * z)
  have a : adjoint U F = F := Fock.ext fun z => by simpa only [Fock.sym, adjoint_inner_right, u] using h k z
  have b (w) : adjoint U (coh w) = coh (sg k * w) := Fock.ext fun z => by rw [Fock.sym, adjoint_inner_right, u, inner_coh, sym_coh, ← sg_dot k, sg_sg]
  have c : adjoint U * T * adjoint U = T := ext_coh fun w => Fock.ext fun z => by simpa [Fock.sym, adjoint_inner_right, u, b] using t k z w
  simpa [Fock.sym, adjoint_inner_right, u, a] using congr(($c F).sym z)

end Invt
end Cb.Lay
end
end

section -- Fock.Half
/-! Kernels `f (z - w) g (z + w)`. -/

noncomputable section
namespace Cb.Fock
open Real Finset Matrix RealInnerProductSpace

variable {κ : Type} [Fintype κ] [DecidableEq κ] {K : Fock (κ ⊕ κ)} {F G : Fock κ} {n : ℕ}

theorem hom_tens (F G F' G' : Fock κ) (n) :
    ⟪hom n (tens F G), hom n (tens F' G')⟫ = ∑ k ∈ range (n + 1), ⟪hom k F, hom k F'⟫ * ⟪hom (n - k) G, hom (n - k) G'⟫ := by
  simp only [inner_hom, avg_elim, ← avg_mul]; simp only [← mul_avg, der, coeff_tens, fact_elim]
  --> ⊢ (∑ x ∈ range (n + 1), avg x fun m => avg (n - x) fun x => fact m * fact x * (F.coeff ((m ⊕ᵥ x) ∘ Sum.inl) * G.coeff ((m ⊕ᵥ x) ∘ Sum.inr)) * (fact m * fact x * (F'.coeff ((m ⊕ᵥ x) ∘ Sum.inl) * G'.coeff ((m ⊕ᵥ x) ∘ Sum.inr)))) = ∑ x ∈ range (n + 1), avg x fun x_1 => avg (n - x) fun x => fact x_1 * F.coeff x_1 * (fact x_1 * F'.coeff x_1) * (fact x * G.coeff x * (fact x * G'.coeff x))
  congr! 5; dsimp; /-> a✝ : x✝² ∈ range (n + 1);  x✝¹ x✝ : κ → ℕ  ⊢ fact x✝¹ * fact x✝ * (F.coeff x✝¹ * G.coeff x✝) * (fact x✝¹ * fact x✝ * (F'.coeff x✝¹ * G'.coeff x✝)) = fact x✝¹ * F.coeff x✝¹ * (fact x✝¹ * F'.coeff x✝¹) * (fact x✝ * G.coeff x✝ * (fact x✝ * G'.coeff x✝)) -/ ring

def rot (κ) [DecidableEq κ] : Matrix (κ ⊕ κ) (κ ⊕ κ) ℝ := (√2)⁻¹ • fromBlocks 1 (-1) 1 1

theorem rot_apply (z w : κ → ℝ) : rot κ *ᵥ Sum.elim z w = Sum.elim ((√2)⁻¹ • (z - w)) ((√2)⁻¹ • (z + w)) := by
  dots [rot, fromBlocks_smul, smul_add, sub_eq_add_neg]

theorem short_rot : Short (rot κ) := forall_elim fun z w => by rw [rot_apply]; dots []; field_simp; norm_num; /-> ⊢ z ⬝ᵥ z - w ⬝ᵥ z - (z ⬝ᵥ w - w ⬝ᵥ w) + (z ⬝ᵥ z + w ⬝ᵥ z + (z ⬝ᵥ w + w ⬝ᵥ w)) ≤ 2 * (z ⬝ᵥ z + w ⬝ᵥ w) -/ linarith

theorem kernel_split {f : (κ → ℝ) → ℝ} (h : ∀ z w, K.sym (Sum.elim z w) = f (z - w) * G.sym ((√2)⁻¹ • (z + w))) (g : G.sym 0 = 1) :
    ∃ F : Fock κ, (∀ u, F.sym u = f (√2 • u)) ∧ ‖tens F G‖ ≤ ‖K‖ := by
  have a (u v) : K.sym ((rot κ)ᵀ *ᵥ Sum.elim u v) = f (√2 • u) * G.sym v := by
    dots [rot, fromBlocks_smul, h]; /-> ⊢ f ((√2)⁻¹ • u + (√2)⁻¹ • v - ((√2)⁻¹ • -u + (√2)⁻¹ • v)) * G.sym ((√2)⁻¹ • ((√2)⁻¹ • u + (√2)⁻¹ • v + ((√2)⁻¹ • -u + (√2)⁻¹ • v))) = f (√2 • u) * G.sym v -/ congr 2 <;> match_scalars <;> field_simp <;> norm_num
  have b := (bdd K).comp short_rot.transpose
  --> b : Bdd (fun x => K.sym ((rot κ)ᵀ *ᵥ x)) ‖K‖
  obtain ⟨F, -, e⟩ := b.comp (A := fromRows (1 : Matrix κ κ ℝ) 0) (by simp [Short])
  --> F : Fock κ;  e : ∀ (z : κ → ℝ), F.sym z = (fun x => K.sym ((rot κ)ᵀ *ᵥ fromRows 1 0 *ᵥ x)) z
  simp only [fromRows_mulVec, one_mulVec, zero_mulVec, a, g, mul_one] at e
  --> e : ∀ (z : κ → ℝ), F.sym z = f (√2 • z)
  exact ⟨F, e, b.norm_le (forall_elim fun _ _ => by rw [sym_tens, a, e])⟩

theorem inner_scaled {f g c d} (hf : HasDer f c) (hg : HasDer g d) (a : ∀ u, F.sym u = f (√2 • u)) (b : ∀ u, G.sym u = g (√2 • u)) (k) :
    ⟪hom k F, hom k G⟫ = 2 ^ k * avg k fun n => c n * d n := by
  rw [inner_hom, (F.hasDer.congr a).unique (hf.scale _), (G.hasDer.congr b).unique (hg.scale _), ← mul_avg]
  --> ⊢ (avg k fun n => (fun n => √2 ^ deg n * c n) n * (fun n => √2 ^ deg n * d n) n) = avg k fun x => 2 ^ k * (c x * d x)
  exact avg_congr fun n e => by simp [mul_mul_mul_comm _ (c n), ← mul_pow, e]

theorem exists_gaus {h : κ → ℝ} (l : ∀ i, h i ^ 2 < 1) : ∃ G : Fock κ, (∀ u, G.sym u = exp (qf (diagonal h) u)) ∧ ‖G‖ ^ 2 = ∏ i, 1 / √(1 - h i ^ 2) := by
  have s : HasSum (fun n => fact n * (gaus h n / fact n * (gaus h n / fact n))) (∏ i, 1 / √(1 - h i ^ 2)) := by
    simpa [meh, gaus, fact, ← prod_div_distrib, ← prod_mul_distrib, Nat.factorial_ne_zero, mul_assoc] using hasSum_pi fun i => mehler_one ((neg_sq _).trans_lt (l i)) 0 0
  exact (exists_coeff s.summable).imp fun G e => ⟨HasTay.sym_eq (hasDer_gaus h) e, .symm (s.unique (by simpa [e] using hasSum_inner G G))⟩

end Cb.Fock
end
end

section -- Lay.Tail
/-! Pythagoras. -/

noncomputable section
namespace Cb.Lay
open Real Finset Matrix Numerics Cb.Fock RealInnerProductSpace

variable {e a k n : ℕ}

theorem Spec.above (S : Spec e a) (k) (h : k ≤ layD a) : nrm k (trueDer e a) ≤ layAbove a k := by
  grw [layAbove, ← (S.norm k h).2, ← S.err k h, ← nrm_add]; /-> ⊢ nrm k (trueDer e a) ≤ nrm k fun n => coef e a n + (trueDer e a n - coef e a n) -/ simp

theorem Spec.below (S : Spec e a) (h : k ≤ layD a) : layBelow a k ^ 2 ≤ nrm k (trueDer e a) ^ 2 := by
  refine pow_le_pow_left₀ (le_max_left ..) (max_le nrm_nonneg (sub_le_iff_le_add.2 ?_)) 2
  --> ⊢ layLo a k ≤ nrm k (trueDer e a) + layErr a k
  grw [(S.norm k h).1, ← S.err k h, ← nrm_abs (c := trueDer e a), ← nrm_abs (c := fun _ => _ - _), ← nrm_add]
  --> ⊢ nrm k (coef e a) ≤ nrm k fun n => |trueDer e a n| + |trueDer e a n - coef e a n|
  exact nrm_mono fun m => by grw [← abs_sub, sub_sub_cancel]

theorem Spec.invt (S : Spec e a) : ∀ k u, trueFun e a (sg k * u) = trueFun e a u := (S.invt_iff (hasDer_true e a)).2 S.zero

theorem gs_eq (e l) : nrm l (gaus (halfGam e)) = fokGs e 0 l ∧ nrm l (fun _ : Mono e => 1) = fokGs e 1 l ∧ nrm l (fact (ι := Act e)) = fokGs e 2 l := by
  have a (k) : _ = fokGs e k l := nrm_prod (c := fokFactor e k) (W := fokConv e k) (fun _ => fokConv.eq_1 ..) (fun _ _ => fokConv.eq_1 ..) _ _
  --> a : ∀ (k : ℕ), (nrm l fun m => ∏ i, fokFactor e k (↑i) (m i)) = fokGs e k l
  have b (x : ℝ) (a : ℕ) : a.factorial * herm x 0 a = if a % 2 = 0 then ∏ b ∈ range (a / 2), (2 * b + 1) * x else 0 := by
    induction a using Nat.twoStepInduction with
    | more a h => 
      --> h : ↑a.factorial * herm x 0 a = if a % 2 = 0 then ∏ b ∈ range (a / 2), (2 * ↑b + 1) * x else 0
      --> a✝ : ↑(a + 1).factorial * herm x 0 (a + 1) = if (a + 1) % 2 = 0 then ∏ b ∈ range ((a + 1) / 2), (2 * ↑b + 1) * x else 0
      --> ⊢ ↑(a + 2).factorial * herm x 0 (a + 2) = if (a + 2) % 2 = 0 then ∏ b ∈ range ((a + 2) / 2), (2 * ↑b + 1) * x else 0
      obtain ⟨a, rfl | rfl⟩ := a.even_or_odd' <;> simp [herm, prod_range_succ, Nat.factorial_ne_zero] at h ⊢
      --> a✝ : ↑(2 * a + 1).factorial * herm x 0 (2 * a + 1) = if (2 * a + 1) % 2 = 0 then ∏ b ∈ range ((2 * a + 1) / 2), (2 * ↑b + 1) * x else 0
      --> h : ↑(2 * a).factorial * herm x 0 (2 * a) = ∏ x_1 ∈ range a, (2 * ↑x_1 + 1) * x
      --> ⊢ ↑(2 * a + 2).factorial * (x * herm x 0 (2 * a) / (2 * ↑a + 2)) = (∏ x_1 ∈ range a, (2 * ↑x_1 + 1) * x) * ((2 * ↑a + 1) * x)
      · push_cast [← h, Nat.factorial_succ]; /-> ⊢ (2 * ↑a + 1 + 1) * ((2 * ↑a + 1) * ↑(2 * a).factorial) * … = ↑(2 * a).factorial * herm x 0 (2 * a) * ((2 * ↑a + 1) * x) -/ field
      --> a✝ : ↑(2 * a + 1 + 1).factorial * herm x 0 (2 * a + 1 + 1) = if (2 * a + 1 + 1) % 2 = 0 then ∏ b ∈ range ((2 * a + 1 + 1) / 2), (2 * ↑b + 1) * x else 0
      --> h : herm x 0 (2 * a + 1) = 0  ⊢ (x = 0 ∨ herm x 0 (2 * a + 1) = 0) ∨ 2 * ↑a + 1 + 2 = 0
      · simp [h]
    | _ => simp [herm]
  unfold gaus fact; /-> ⊢ (nrm l fun n => ∏ i, ↑(n i).factorial * herm (halfGam e i) 0 (n i)) = fokGs e 0 l ∧ (nrm l fun x => 1) = fokGs e 1 l ∧ (nrm l fun n => ∏ m, ↑(n m).factorial) = fokGs e 2 l -/ simp [← a, fokFactor, b, Nat.mod_eq_of_lt, halfGam]

structure Ctx (e : ℕ) : Prop extends Base e where
  N : _root_.Lay.Norms.facts
  spec : ∀ k < 4, Spec e (4 * e + k)

structure Rem (e n : ℕ) (R : Fock (Mode e)) : Prop where
  invt : Invt R
  high : cut (n < deg ·) R = R
  active : ∀ a, (R + cut (deg · ≤ n) (V e)).sym ((row e (fokX e 0))ᵀ *ᵥ a) = (V e).sym ((row e (fokX e 0))ᵀ *ᵥ a)
  norm : ‖R‖ ≤ layRest e n
  near : ‖R - cut (n < deg ·) (V e)‖ ≤ layRest e n - √(layVTail e n)
  sym : ∀ z, R.sym z = exp (qf (bl (layQ e)) z) * R.sym ((row e (fokX e 0))ᵀ *ᵥ bl (layL e) *ᵥ z)
  le : n ≤ 20

namespace Ctx
variable (C : Ctx e)
include C

theorem theta : Spec e (4 * e) := C.spec 0 four_pos

theorem beta : Spec e (4 * e + 1) := C.spec 1 (by decide)

theorem invt_V : Invt (V e) := fun k z => by
  --> ⊢ (V e).sym (sg k * z) = (V e).sym z
  have this (u) : (V e).sym ((row e (fokX e 0))ᵀ *ᵥ u) = _ := (C.wall 1 u).symm
  --> this : ∀ (u : Act e → ℝ), (V e).sym ((row e (fokX e 0))ᵀ *ᵥ u) = trueFun e (4 * e + 1) u
  rw [C.split.sym, C.split.sym z]; /-> ⊢ rexp (qf (bl (layQ e)) (sg k * z)) * (V e).sym ((row e (fokX e 0))ᵀ *ᵥ bl (layL e) *ᵥ (sg k * z)) = rexp (qf (bl (layQ e)) z) * (V e).sym ((row e (fokX e 0))ᵀ *ᵥ bl (layL e) *ᵥ z) -/ simp only [this, qf, bl_sg, sg_dot, C.beta.invt]

theorem invt_T {F} (h : Invt F) : Invt (T e F) := h.map fun k z w => by simp only [C.sym_T, C.psi_theta, C.half_eq, ← mul_sub, qf, bl_sg, sg_dot, C.theta.invt]

theorem vtail (h : n ≤ layD (4 * e + 2)) : ‖cut (n < deg ·) (V e)‖ ^ 2 ≤ layVTail e n := by
  refine (tail_sq ..).trans_le (sub_le_sub ?_ (sum_le_sum fun k l => ?_))
  --> ⊢ ‖V e‖ ^ 2 ≤ rexp (fokVal e 8 + fokRad e 8)
  · obtain ⟨y, p, q⟩ := given C.M C.C C.he C.G 8
    --> y : ℝ;  p : moment e (8 % 3) (8 / 3) = rexp y;  q : |y - fokVal e 8| ≤ fokRad e 8
    grw [← q, ← le_abs_self]; /-> ⊢ ‖V e‖ ^ 2 ≤ rexp (fokVal e 8 + (y - fokVal e 8)) -/ simp [← p, moment]
  --> k : ℕ;  l : k ∈ range (n + 1)  ⊢ layBelow (4 * e + 2) k ^ 2 ≤ ‖(hom k) (V e)‖ ^ 2
  obtain ⟨F, -, s⟩ := (bdd (V e)).comp C.lips.1.1.transpose
  --> F : Fock (Act e);  s : ∀ (z : Act e → ℝ), F.sym z = (fun x => (V e).sym ((row e (layU e))ᵀ *ᵥ x)) z
  grw [← Bdd.hom C.lips.1.1.transpose s (· = k), norm_hom, HasDer.unique (HasDer.congr F.hasDer fun u => (s u).trans (C.wall 2 u).symm) (hasDer_true e _)]
  --> ⊢ layBelow (4 * e + 2) k ^ 2 ≤ nrm k (trueDer e (4 * e + 2)) ^ 2
  exact (C.spec 2 (by decide)).below ((mem_range_succ_iff.1 l).trans h)

theorem fro_eq : fro (sqr e (layQ e)) = fokFro e 0 ∧ fro (sqr e (layQ2 e)) = fokFro e 1 := have := Fact.mk C.toSect; ⟨fro_bl _, fro_bl _⟩

theorem rest (h : n ≤ layD (4 * e + 1)) (k : n ≤ layD (4 * e + 2)) : ∃ R, Rem e n R ∧ ∀ z, Ray (T e (V e - R)) z (qf (bl (layQ2 e)) z)
    (poly₂ · (Phi n (trueDer e (4 * e)) (act n (gaus (halfGam e)) (Fock.trunc n (trueDer e (4 * e + 1))))) (bl (layM1 e) *ᵥ z) (bl (layM2 e) *ᵥ z)) := by
  have := Fact.mk C.toSect
  --> this : Fact (Sect e)
  have f := (C.R.1 e C.he).1
  --> f : fokFro e 0 ≤ 1e-2
  have t := (h.trans C.beta.top).trans (C.dim four_pos).2.2
  --> t : n ≤ 20
  have g : fokFro e 0 * (n / 2 + 1) < 1 := by grw [f, t]; /-> ⊢ 1e-2 * (↑20 / 2 + 1) < 1 -/ norm_num
  obtain ⟨W, a, b⟩ := C.split.trial (fun z w => (C.sym_T z w).trans (congrArg _ (C.psi_theta _))) (symm_A e 0) (diagonal_transpose _) (hasDer_true e _)
    (hasDer_gaus _) (by linarith [C.fro_eq.1]) n (M := bl (layM1 e)) (by bls []; /-> ⊢ bl (layM1 e) = bl fun s i j => fokX e 0 s i j - ∑ k ∈ range (fokN e), fokX e 0 s i k * ∑ k_1 ∈ range (fokN e), layQ e s k k_1 * fokA e 0 s k_1 j -/ rfl)
  --> W : Fock (Mode e)
  --> a : ∀ (z : Mode e → ℝ), W.sym z = rexp (qf (bl (layQ e)) z) * ((cut fun x => deg x ≤ n) (V e)).sym ((row e (fokX e 0))ᵀ *ᵥ bl (layL e) *ᵥ z)
  --> b : ∀ (z : Mode e → ℝ), ((T e) W).Ray z (qf (bl (fokA e 0) * (bl (layQ e) * bl (fokA e 0)) + (bl (layM1 e))ᵀ * (diagonal (halfGam e) * bl (layM1 e))) z) fun x => poly₂ x (Phi n (trueDer e (4 * e)) (act n (gaus (halfGam e)) (trunc n (trueDer e (4 * e + 1))))) (bl (layM1 e) *ᵥ z) ((bl (layL e) * bl (fokA e 0) - diagonal (halfGam e) * bl (layM1 e)) *ᵥ z)
  obtain ⟨q, r⟩ := C.split.rest a C.lips.2.1 (by norm_num) (by rw [C.fro_eq.1]) g
  --> q : (cut fun x => n < deg x) (V e - W) = V e - W
  --> r : ‖V e - W - (cut fun x => n < deg x) (V e)‖ ≤ ∑ l ∈ range (n + 1), (fokFro e 0 * (↑n / 2 + 1)) ^ ((n - l) / 2 + 1) * (1.01 ^ l * nrm l (trueDer e (4 * e + 1))) / (1 - fokFro e 0 * (↑n / 2 + 1))
  replace r : _ ≤ layRest e n - √(layVTail e n) := r.trans <| le_sub_iff_add_le'.2 <| add_le_add le_rfl <| by
    --> ⊢ ∑ l ∈ range (n + 1), (fokFro e 0 * (↑n / 2 + 1)) ^ ((n - l) / 2 + 1) * (1.01 ^ l * nrm l (trueDer e (4 * e + 1))) / (1 - fokFro e 0 * (↑n / 2 + 1)) ≤ ∑ l ∈ range (n + 1), (fokFro e 0 * (↑n / 2 + 1)) ^ ((n - l) / 2 + 1) * (1.01 ^ l * layAbove (4 * e + 1) l) / (1 - fokFro e 0 * (↑n / 2 + 1))
    have := sub_pos.2 g; have : 0 ≤ fokFro e 0 := sqrt_nonneg _
    gcongr with l m; /-> l : ℕ;  m : l ∈ range (n + 1)  ⊢ nrm l (trueDer e (4 * e + 1)) ≤ layAbove (4 * e + 1) l -/ exact C.beta.above _ ((mem_range_succ_iff.1 m).trans h)
  --> r : ‖V e - W - (cut fun x => n < deg x) (V e)‖ ≤ layRest e n - √(layVTail e n)
  refine ⟨_, ⟨C.invt_V.sub fun k z => by simp only [a, qf, bl_transpose, bl_sg, sg_dot, C.invt_V.cut (· ≤ n) k], q,
    fun z => by rw [Fock.sym, inner_add_right, inner_sub_right, ← Fock.sym.eq_1 W, a, mulVec_mulVec z, C.split.inv]; dots [qf, C.split.zero]; /-> z : Act e → ℝ  ⊢ ⟪coh ((row e (fokX e 0))ᵀ *ᵥ z), V e⟫ - rexp (0 / 2) * ((cut fun x => deg x ≤ n) (V e)).sym ((row e (fokX e 0))ᵀ *ᵥ z) + ⟪coh ((row e (fokX e 0))ᵀ *ᵥ z), (cut fun x => deg x ≤ n) (V e)⟫ = (V e).sym ((row e (fokX e 0))ᵀ *ᵥ z) -/ simp [Fock.sym],
    (norm_le_norm_sub_add ..).trans ((add_le_add r (le_sqrt_of_sq_le (C.vtail k))).trans_eq (sub_add_cancel ..)), r, fun z => ?_, t⟩, ?_⟩
  --> z : Mode e → ℝ
  --> ⊢ (V e - W).sym z = rexp (qf (bl (layQ e)) z) * (V e - W).sym ((row e (fokX e 0))ᵀ *ᵥ bl (layL e) *ᵥ z)
  · simp only [Fock.sym, inner_sub_right]; simp only [← Fock.sym.eq_1, a, C.split.sym z, mulVec_mulVec _ (row e (layL e)), C.split.inv]
    --> ⊢ rexp (qf (bl (layQ e)) z) * (V e).sym … - rexp (qf (bl (layQ e)) z) * ((cut fun x => deg x ≤ n) (V e)).sym ((row e (fokX e 0))ᵀ *ᵥ bl (layL e) *ᵥ z) = rexp (qf (bl (layQ e)) z) * ((V e).sym ((row e (fokX e 0))ᵀ *ᵥ bl (layL e) *ᵥ z) - rexp (qf (bl (layQ e)) ((row e (fokX e 0))ᵀ *ᵥ bl (layL e) *ᵥ z)) * ((cut fun x => deg x ≤ n) (V e)).sym ((row e (fokX e 0))ᵀ *ᵥ 1 *ᵥ bl (layL e) *ᵥ z))
    dots [qf, C.split.zero, zero_div, exp_zero, one_mul, mul_sub]
  --> ⊢ ∀ (z : Mode e → ℝ), ((T e) (V e - (V e - W))).Ray z (qf (bl (layQ2 e)) z) …
  rw [sub_sub_cancel]
  --> ⊢ ∀ (z : Mode e → ℝ), ((T e) W).Ray z (qf (bl (layQ2 e)) z) …
  bls [C.half_eq] at b; exact b

theorem rem_hom {R} (h : Rem e n R) (p : n < k) (l : k ≤ layD (4 * e + 1)) : layBelow (4 * e + 1) k ^ 2 ≤ ‖hom k (lift (row e (fokX e 0)) R)‖ ^ 2 := by
  have S := C.lips.1.2
  --> S : Short (row e (fokX e 0))
  grw [C.beta.below l, (C.split.der.congr fun z => ((S.sym _ z).trans (h.active z)).symm).unique (hasDer _), ← norm_hom, map_add, map_add, ← S.cut (· ≤ n),
    hom_cut (· ≤ n), if_neg p.not_ge, add_zero]

end Ctx
end Cb.Lay
end
end

section -- Lay.Phi
/-! The low degrees of `T e (V e)`. -/

noncomputable section
namespace Cb.Lay
open Real Finset Matrix Numerics Cb.Fock

variable {e t a k : ℕ} {m n : Mono e}

theorem ev_add : Ev (m + n) ↔ (deg m + deg n) % 2 = 0 ∧ cls n = cls m := by rw [Ev, deg_add, cls_add_zero]

theorem ev_twice : Ev (n + (m + m)) ↔ Ev n := by rw [ev_add, cls_add_zero.2 rfl, deg_add, Ev]; /-> ⊢ (deg n + (deg m + deg m)) % 2 = 0 ∧ 0 = cls n ↔ deg n % 2 = 0 ∧ cls n = 0 -/ omega

theorem zero_mono : deg (0 : Mono e) = 0 ∧ cls (0 : Mono e) = 0 := by simp [deg, cls, sdeg]

theorem short_div (w) {f} (h : 0 < f) : |fokLong w - f * fokLong (fokDiv w f)| ≤ f / 2 ^ 46 := by
  have a (x : ℕ) : (f * (x / f : ℕ) : ℝ) ≤ x ∧ (x : ℝ) < f * ((x / f : ℕ) + 1) := mod_cast ⟨x.mul_div_le f, Nat.lt_mul_div_succ x h⟩
  rw [fokLong, fokLong, Nat.mod_eq_of_lt (a := fokDiv ..), fokDiv, abs_le]
  --> ⊢ -(↑f / 2 ^ 46) ≤ (↑(2 * (w % 281474976710656)) - 281474976710655) / 281474976710656 - ↑f * ((↑(2 * (w % 281474976710656 / f + (140737488355328 - 140737488355328 / f))) - 281474976710655) / 281474976710656) ∧ (↑(2 * (w % 281474976710656)) - 281474976710655) / 281474976710656 - ↑f * ((↑(2 * (w % 281474976710656 / f + (140737488355328 - 140737488355328 / f))) - 281474976710655) / 281474976710656) ≤ ↑f / 2 ^ 46
  · push_cast [Nat.div_le_self]; /-> ⊢ -(↑f / 2 ^ 46) ≤ (2 * ↑(w % 281474976710656) - 281474976710655) / 281474976710656 - ↑f * ((2 * (↑(w % 281474976710656 / f) + (140737488355328 - ↑(140737488355328 / f))) - 281474976710655) / 281474976710656) ∧ (2 * ↑(w % 281474976710656) - 281474976710655) / 281474976710656 - ↑f * ((2 * (↑(w % 281474976710656 / f) + (140737488355328 - ↑(140737488355328 / f))) - 281474976710655) / 281474976710656) ≤ ↑f / 2 ^ 46 -/ constructor <;> linarith only [a (w % 281474976710656), a 140737488355328, Nat.one_le_cast (α := ℝ) |>.2 h]
  --> ⊢ fokDiv w f < 281474976710656
  obtain rfl | l : f = 1 ∨ 2 ≤ f := by omega
  --> ⊢ fokDiv w 1 < 281474976710656
  all_goals unfold fokDiv
  --> ⊢ w % 281474976710656 / 1 + (140737488355328 - 140737488355328 / 1) < 281474976710656
  exacts [by omega, by grw [Nat.sub_le, ← l]; /-> h : 0 < f;  a : ∀ (x : ℕ), ↑f * ↑(x / f) ≤ ↑x ∧ ↑x < ↑f * (↑(x / f) + 1);  l : 2 ≤ f  ⊢ w % 281474976710656 / 2 + 140737488355328 < 281474976710656 -/ omega]

def limbs (k v : ℕ) : ℝ := layShort (v / 16777216) + if 28 < k then 0 else layShort v / 16777216

theorem long_limbs (k v) : |fokLong v - limbs k v| ≤ fokUlp k - 2.4e-10 := by
  have : v % 16777216 < 16777215 + 1 := by omega
  rw [fokLong, limbs, layShort, layShort, fokUlp, Nat.mod_mul (a := 16777216) (b := 16777216), abs_le]
  generalize v % _ = r at *; rw [Nat.lt_add_one_iff] at this
  --> r : ℕ;  this : r ≤ 16777215  ⊢ (long)
  rify at this ⊢; /-> this : ↑r ≤ 16777215  ⊢ (long) -/ split <;> constructor <;> linarith [r.cast_nonneg (α := ℝ)]

theorem long_short (v) : fokLong (16777216 * (v % 16777216) + 8388608) = layShort (v % 16777216) + 1 / 2 ^ 48 := by
  rw [fokLong, layShort, Nat.mod_eq_of_lt (by omega), Nat.mod_mod]; push_cast; /-> ⊢ (2 * (16777216 * ↑(v % 16777216) + 8388608) - 281474976710655) / 281474976710656 = (2 * ↑(v % 16777216) - 16777215) * 59604644775390625e-24 + 1 / 2 ^ 48 -/ ring

theorem round_spec {s x} (h : fokRound s x < 281474976710656) : |x - s * fokLong (fokRound s x)| ≤ |s| / 4200000000 := by
  simp only [fokRound] at *; generalize layFloor _ _ _ = v at *
  --> v : ℕ
  --> h : (if |x - s * fokLong (65536 * v + 32768)| ≤ |s| / 4200000000 then 65536 * v + 32768 else 281474976710656) < 281474976710656
  --> ⊢ |x - s * fokLong (if |x - s * fokLong (65536 * v + 32768)| ≤ |s| / 4200000000 then 65536 * v + 32768 else 281474976710656)| ≤ |s| / 4200000000
  split_ifs at h ⊢ with k; /-> k : |x - s * fokLong (65536 * v + 32768)| ≤ |s| / 4200000000;  h : 65536 * v + 32768 < 281474976710656  ⊢ |x - s * fokLong (65536 * v + 32768)| ≤ |s| / 4200000000 -/ exacts [k, h.false.elim]

theorem Sect.coef_zero (S : Sect e) (h : deg m ≤ layTop e) (k : ¬Ev m) : coef e a m = 0 := if_neg (by rwa [S.deg_enc h, S.cls_enc h])

def rough (e k : ℕ) (m : Mono e) : ℝ := if 28 < k then if Ev m then layScale (4 * e) (deg m) * layShort (layInt (4 * e) (enc m)) else 0 else coef e (4 * e) m

theorem Sect.rough_le (S : Sect e) {l} (h : l ≤ layTop e) (k) : nrm l (fun m => coef e (4 * e) m - rough e k m) ≤ fokDrop e k l := by
  rw [fokDrop, ← (gs_eq ..).2.1, ← nrm_smul]
  --> ⊢ … ≤ nrm l fun x => (if 28 < k ∧ l ≤ layFine (4 * e) then layScale (4 * e) l / 16777216 else 0) * 1
  refine sqrt_le_sqrt (sum_le_sum fun m p => div_le_div_of_nonneg_right (sq_le_sq.2 ?_) (fact_pos m).le)
  --> m : Fin (layN e) → ℕ;  p : m ∈ mons l
  --> ⊢ |(fun m => coef e (4 * e) m - rough e k m) m| ≤ |(fun x => …) m|
  obtain rfl := mem_mons.1 p
  --> h : deg m ≤ layTop e;  p : m ∈ mons (deg m)
  --> ⊢ … ≤ |(fun x => (if 28 < k ∧ deg m ≤ layFine (4 * e) then layScale (4 * e) (deg m) / 16777216 else 0) * 1) m|
  by_cases a : 28 < k; swap; /-> a : ¬28 < k -/ · simp only [rough, a, if_false, sub_self, abs_zero, abs_nonneg]
  --> a : 28 < k
  by_cases b : Ev m; swap; /-> b : ¬Ev m -/ · simp only [rough, if_neg b, S.coef_zero h b, ite_self, sub_self, abs_zero, abs_nonneg]
  --> b : Ev m
  simp only [rough, coef, layCoef, S.deg_enc h, S.cls_enc h, if_pos b, a, if_true, true_and, ← not_lt (b := deg m), ite_not]
  --> ⊢ |(layScale (4 * e) (deg m) * if layFine (4 * e) < deg m then layShort (layInt (4 * e) (enc m)) else layVal (layWord (4 * e) (enc m))) - layScale (4 * e) (deg m) * layShort (layInt (4 * e) (enc m))| ≤ |(if layFine (4 * e) < deg m then 0 else layScale (4 * e) (deg m) / 16777216) * 1|
  split; /-> h✝ : layFine (4 * e) < deg m  ⊢ |… - layScale (4 * e) (deg m) * layShort (layInt (4 * e) (enc m))| ≤ |0 * 1| -/ · simp
  --> h✝ : ¬layFine (4 * e) < deg m
  --> ⊢ |layScale (4 * e) (deg m) * layVal (layWord (4 * e) (enc m)) - …| ≤ |layScale (4 * e) (deg m) / 16777216 * 1|
  rw [← mul_sub, div_mul_eq_mul_div, mul_div_assoc, abs_mul, abs_mul]; refine mul_le_mul_of_nonneg_left (.trans ?_ (le_abs_self _)) (abs_nonneg _)
  --> ⊢ |layVal (layWord (4 * e) (enc m)) - layShort (layInt (4 * e) (enc m))| ≤ 1 / 16777216
  have r (a) : layInt a (enc m) < 16777216 := Nat.mod_lt _ (by simp)
  have q : _ + 1 ≤ _ := r (4 * e + 64); have p := r (4 * e); rw [layShort, layVal, layWord, Nat.mod_eq_of_lt p, abs_le]; clear * - p q
  --> q : layInt (4 * e + 64) (enc m) + 1 ≤ 16777216;  p : layInt (4 * e) (enc m) < 16777216
  --> ⊢ -(1 / 16777216) ≤ ↑(1099511627776 * layInt (4 * e) (enc m) + 65536 * layInt (4 * e + 64) (enc m) + 32768) / 9223372036854775808 - 1 - (↑(2 * layInt (4 * e) (enc m)) - 16777215) * 59604644775390625e-24 ∧ ↑(1099511627776 * layInt (4 * e) (enc m) + 65536 * layInt (4 * e + 64) (enc m) + 32768) / 9223372036854775808 - 1 - (↑(2 * layInt (4 * e) (enc m)) - 16777215) * 59604644775390625e-24 ≤ 1 / 16777216
  generalize layInt (4 * e) _ = i, layInt _ _ = j at *
  --> i j : ℕ;  q : j + 1 ≤ 16777216;  p : i < 16777216
  --> ⊢ -(1 / 16777216) ≤ ↑(1099511627776 * i + 65536 * j + 32768) / 9223372036854775808 - 1 - (↑(2 * i) - 16777215) * 59604644775390625e-24 ∧ ↑(1099511627776 * i + 65536 * j + 32768) / 9223372036854775808 - 1 - (↑(2 * i) - 16777215) * 59604644775390625e-24 ≤ 1 / 16777216
  rify at q ⊢; /-> q : ↑j + 1 ≤ 16777216  ⊢ -(1 / 16777216) ≤ (1099511627776 * ↑i + 65536 * ↑j + 32768) / 9223372036854775808 - 1 - (2 * ↑i - 16777215) * 59604644775390625e-24 ∧ (1099511627776 * ↑i + 65536 * ↑j + 32768) / 9223372036854775808 - 1 - (2 * ↑i - 16777215) * 59604644775390625e-24 ≤ 1 / 16777216 -/ constructor <;> linarith only [q, j.cast_nonneg (α := ℝ)]

def phi (e t : ℕ) (m n : Mono e) : ℝ := layPhi e t (enc m) (enc n)

def heat (e t : ℕ) (B : Mono e → ℝ) : Mono e → ℝ := act (layCut e t) (gaus (halfGam e)) (Fock.trunc (layCut e t) B)

def vecOf (e t : ℕ) (n m : Mono e) : ℝ := if Ev (n + m) then if deg m = 0 ∨ layMax e t < deg n + min (cls n) 1 then fokAct e t (enc (n + m)) else
  fokScale e t (deg n + deg m) * (fact m * limbs (fokDear e t (deg n + deg m)) (fokVec (fokP1_row e t (enc n) (deg m) + layRank e (enc m)))) else 0

abbrev cache : fokMs.Env := env_top% fokMs
abbrev pairs0 : fokP0.Env := env_top% fokP0
abbrev pairs1 : fokP1.Env := env_top% fokP1
abbrev pairs2 : fokP2.Env := env_top% fokP2

theorem mon_eq {x} (he : e < fokCount) (hx : x < 4) (k r) : fokMon e k x r = layMon e k x r := by
  simp only [fokMon, ite_eq_right_iff, tidy% cache.succ, add_lt_add_iff_left]; intro h
  --> h : k < 16 ∧ r < if (64 * e + 16 * x + k) % 16 ≤ min 9 (layCut ((64 * e + 16 * x + k) / 64) 0) then layCnt ((64 * e + 16 * x + k) / 64) ((64 * e + 16 * x + k) % 16) ((64 * e + 16 * x + k) / 16 % 4) else 0
  --> ⊢ fokMons (fokMs_pos (64 * e + 16 * x + k) + r) = layMon e k x r
  simp only [fokMons, tidy% cache.found (g := 64 * e + 16 * x + k) (by omega) h.2, Nat.add_sub_cancel_left]
  --> ⊢ layMon ((64 * e + 16 * x + k) / 64) ((64 * e + 16 * x + k) % 16) ((64 * e + 16 * x + k) / 16 % 4) r = layMon e k x r
  congrm layMon ?_ ?_ ?_ r <;> omega

structure Cut (e t : ℕ) : Prop extends Ctx e where
  L : _root_.Lay.Low.facts
  D : _root_.Lay.Defect.facts
  ht : t < 2

namespace Cut
variable (C : Cut e t)
include C

theorem sizes : (max 4 (layFine (4 * e + 1)) < layCut e t ∧ layMax e t < 8 ∧ layMax e t ≤ layCut e t ∧ layCut e t ≤ layD (4 * e + 1) ∧ layCut e t ≤ layD (4 * e + 2)
    ∧ layMax e t + layCut e t ≤ layD (4 * e)) ∧ layD (4 * e) ≤ layTop e := ⟨C.L.1 e C.he t C.ht, C.theta.top⟩

theorem pairs {use} (P : fokPairs use) (n m : Mono e) (h : Ev (n + m)) (l : deg n + deg m ≤ layCut e t ∧ deg n + min (cls n) 1 ≤ layMax e t ∧ use e t (deg n) (deg m) = 0) :
    letI i := P.row e t (enc n) (deg m) + layRank e (enc m); letI g := P.R.find i
    i < P.R.pos (2048 * fokCount) ∧ fokSe g = e ∧ fokSt g = t ∧ fokSb g = deg n ∧ g % 32 = deg m ∧ fokFst g (i - P.R.pos g) = enc n ∧ fokSnd g (i - P.R.pos g) = enc m := by
  obtain ⟨p, q, r⟩ : deg n ≤ layTop e ∧ deg m ≤ layTop e ∧ deg n < 8 := by have := C.sizes; /-> this : (max 4 (layFine (4 * e + 1)) < layCut e t ∧ layMax e t < 8 ∧ layMax e t ≤ layCut e t ∧ layCut e t ≤ layD (4 * e + 1) ∧ layCut e t ≤ layD (4 * e + 2) ∧ layMax e t + layCut e t ≤ layD (4 * e)) ∧ layD (4 * e) ≤ layTop e -/ omega
  rw [ev_add] at h
  --> h : (deg n + deg m) % 2 = 0 ∧ cls m = cls n
  simp only [P.row_eq, C.deg_enc p, C.cls_enc p, add_assoc (P.R.pos _)]
  generalize a : _ + 32 * deg n + deg m = g
  --> g : ℕ;  a : 2048 * e + 1024 * t + 256 * cls n + 32 * deg n + deg m = g  ⊢ (long)
  replace a : g < 2048 * fokCount ∧ fokSe g = e ∧ fokSt g = t ∧ fokSx g = cls n ∧ fokSb g = deg n ∧ g % 32 = deg m := by
    have := cls_lt_four n; have := C.ht; have := C.he; have := (C.dim four_pos).2.2; unfold fokSe fokSt fokSx fokSb; clear h l; /-> this✝² : cls n < 4;  this✝¹ : t < 2;  this✝ : e < fokCount;  this : layTop e ≤ 20  ⊢ g < 2048 * fokCount ∧ g / 2048 = e ∧ g / 1024 % 2 = t ∧ g / 256 % 4 = cls n ∧ g / 32 % 8 = deg n ∧ g % 32 = deg m -/ omega
  have b : fokCols g = layCnt e (deg m) (cls n) := by simp [fokCols, a, l, h]
  replace p := C.mon_rank p; replace q := h.2 ▸ C.mon_rank q
  --> p : layRank e (enc n) < layCnt e (deg n) (cls n) ∧ layMon e (deg n) (cls n) (layRank e (enc n)) = enc n
  --> q : layRank e (enc m) < layCnt e (deg m) (cls n) ∧ layMon e (deg m) (cls n) (layRank e (enc m)) = enc m
  --> ⊢ (long)
  suffices s : _ by
    --> s : ?m.263  ⊢ (long)
    refine ⟨P.R.lt a.1 s, ?_⟩
    --> s : fokCols g * layRank e (enc n) + layRank e (enc m) < if use (fokSe g) (fokSt g) (fokSb g) (g % 32) = 0 then fokCols g * layCnt (fokSe g) (fokSb g) (fokSx g) else 0
    --> ⊢ (long)
    rw [P.R.found a.1 s]; /-> ⊢ fokSe g = e ∧ fokSt g = t ∧ fokSb g = deg n ∧ g % 32 = deg m ∧ fokFst g (P.R.pos g + (fokCols g * layRank e (enc n) + layRank e (enc m)) - P.R.pos g) = enc n ∧ fokSnd g (P.R.pos g + (fokCols g * layRank e (enc n) + layRank e (enc m)) - P.R.pos g) = enc m -/ simp [fokFst, fokSnd, mon_eq C.he (cls_lt_four n), a, b, Nat.mul_add_div q.1.pos, Nat.mod_eq_of_lt, Nat.div_eq_of_lt, p, q]
  --> ⊢ fokCols g * layRank e (enc n) + layRank e (enc m) < if use (fokSe g) (fokSt g) (fokSb g) (g % 32) = 0 then fokCols g * layCnt (fokSe g) (fokSb g) (fokSx g) else 0
  simp only [a, l, if_true, b]; /-> ⊢ layCnt e (deg m) (cls n) * layRank e (enc n) + layRank e (enc m) < layCnt e (deg m) (cls n) * layCnt e (deg n) (cls n) -/ nlinarith only [p.1, q.1]

theorem single (h : Ev m) (l : deg m < layCut e t) : letI i := fokRow0 e t (deg m) + layRank e (enc m); letI g := fokP0_R_find i
    i < fokP0_R_pos (2048 * fokCount) ∧ fokSe g = e ∧ fokSt g = t ∧ fokSnd g (i - fokP0_R_pos g) = enc m := by
  simp only [fokRow0, C.one_eq, tidy% C.pairs pairs0 0 m (by rwa [zero_add]) (by simp only [zero_mono]; omega), and_self]

theorem laps (j) (h : Ev n) (l : deg n + 2 * j ≤ layCut e t) :
    fokLaps j e t (enc n) = avg j fun m => coef e (4 * e + 1) (n + (m + m)) * pw (halfGam e · / 2) m := by
  induction j generalizing n with
  --> l : deg n + 2 * 0 ≤ layCut e t
  --> ⊢ fokLaps 0 e t (enc n) = avg 0 fun m => coef e (4 * e + 1) (n + (m + m)) * pw (fun x => halfGam e x / 2) m
  | zero => rw [fokLaps]; /-> ⊢ (if 0 = 0 then layCoef (4 * e + 1) (enc n) else if 0 = 1 then fokLap (fokRow0 e t (layDeg (enc n)) + layRank e (enc n)) else (∑ v ∈ range (layN e), fokH e v * fokLaps (0 - 1) e t (layAdd (enc n) (fokTwice e v))) / ↑0) = … -/ simp [avg_zero, pw, coef]
  | succ j ih =>
    --> ih : ∀ {n : Mono e}, Ev n → deg n + 2 * j ≤ layCut e t → fokLaps j e t (enc n) = avg j fun m => coef e (4 * e + 1) (n + (m + m)) * pw (fun x => halfGam e x / 2) m
    --> l : deg n + 2 * (j + 1) ≤ layCut e t  ⊢ fokLaps (j + 1) e t (enc n) = avg (j + 1) …
    have := C.sizes
    --> this : (max 4 (layFine (4 * e + 1)) < layCut e t ∧ layMax e t < 8 ∧ layMax e t ≤ layCut e t ∧ layCut e t ≤ layD (4 * e + 1) ∧ layCut e t ≤ layD (4 * e + 2) ∧ layMax e t + layCut e t ≤ layD (4 * e)) ∧ layD (4 * e) ≤ layTop e
    trans (∑ v ∈ range (layN e), fokH e v * fokLaps j e t (layAdd (enc n) (fokTwice e v))) / (j + 1)
    --> ⊢ fokLaps (j + 1) e t (enc n) = (∑ v ∈ range (layN e), fokH e v * fokLaps j e t (layAdd (enc n) (fokTwice e v))) / (↑j + 1)
    · rw [fokLaps]; /-> ⊢ (if j + 1 = 0 then layCoef (4 * e + 1) (enc n) else if j + 1 = 1 then fokLap (fokRow0 e t (layDeg (enc n)) + layRank e (enc n)) else (∑ v ∈ range (layN e), fokH e v * fokLaps (j + 1 - 1) e t (layAdd (enc n) (fokTwice e v))) / ↑(j + 1)) = … -/ cases j <;> simp [C.deg_enc (m := n) (by omega), fokLap, C.single h (by omega), fokLaps.eq_1 0]
    --> ⊢ (∑ v ∈ range (layN e), fokH e v * fokLaps j e t (layAdd (enc n) (fokTwice e v))) / (↑j + 1) = …
    rw [avg_succ, sum_range]; congr! 2 with v
    --> v : Fin (layN e);  a✝ : v ∈ univ
    --> ⊢ fokH e ↑v * fokLaps j e t (layAdd (enc n) (fokTwice e ↑v)) = avg j fun n_1 => coef e (4 * e + 1) (n + (unit v + n_1 + (unit v + n_1))) * pw (fun x => halfGam e x / 2) (unit v + n_1)
    simp (disch := simp only [deg_add, deg_unit]; omega) only [fokTwice, C.unit_eq, C.add_enc, ih (ev_twice.2 h), ← mul_avg]
    --> ⊢ (avg j fun x => fokH e ↑v * (coef e (4 * e + 1) (n + (unit v + unit v) + (x + x)) * pw (fun x => halfGam e x / 2) x)) = …
    simp only [pw_add, pw_single, fokH, Nat.mod_eq_of_lt v.2, halfGam]; /-> ⊢ (avg j fun x => layGam e ↑v / 2 / 2 * (… * pw (fun x => layGam e ↑x / 2 / 2) x)) = avg j fun n_1 => … * ((layGam e ↑v / 2 / 2) ^ 1 * pw (fun x => layGam e ↑x / 2 / 2) n_1) -/ ring_nf

theorem act_eq (l : deg n ≤ layCut e t) : fokAct e t (enc n) = heat e t (coef e (4 * e + 1)) n := by
  have := C.sizes
  --> this : (max 4 (layFine (4 * e + 1)) < layCut e t ∧ layMax e t < 8 ∧ layMax e t ≤ layCut e t ∧ layCut e t ≤ layD (4 * e + 1) ∧ layCut e t ≤ layD (4 * e + 2) ∧ layMax e t + layCut e t ≤ layD (4 * e)) ∧ layD (4 * e) ≤ layTop e
  rw [heat, act_gaus low_trunc, fokAct, C.deg_enc (by omega), C.cls_enc (by omega), ite_sum_zero]
  --> ⊢ (∑ x ∈ range ((layCut e t - deg n) / 2 + 1), if deg n % 2 = 0 ∧ cls n = 0 then fokLaps x e t (enc n) else 0) = upto ((layCut e t - deg n) / 2) fun m => trunc (layCut e t) (coef e (4 * e + 1)) (n + (m + m)) * pw (fun x => halfGam e x / 2) m
  refine sum_congr rfl fun j k => ?_
  --> j : ℕ;  k : j ∈ range ((layCut e t - deg n) / 2 + 1)
  --> ⊢ (if deg n % 2 = 0 ∧ cls n = 0 then fokLaps j e t (enc n) else 0) = avg j …
  rw [mem_range] at k
  --> k : j < (layCut e t - deg n) / 2 + 1
  split_ifs with h
  --> h : deg n % 2 = 0 ∧ cls n = 0  ⊢ fokLaps j e t (enc n) = …
  · exact (C.laps j h (by omega)).trans (avg_congr fun m _ => by rw [Fock.trunc, if_pos (by simp only [deg_add]; /-> m : Act e → ℕ;  x✝ : deg m = j  ⊢ deg n + (deg m + deg m) ≤ layCut e t -/ omega)])
  --> h : ¬(deg n % 2 = 0 ∧ cls n = 0)
  --> ⊢ 0 = avg j fun m => trunc (layCut e t) (coef e (4 * e + 1)) (n + (m + m)) * pw (fun x => halfGam e x / 2) m
  · exact avg_nil.symm.trans (avg_congr fun m _ => by rw [Fock.trunc, C.coef_zero (by simp only [deg_add]; omega) (mt ev_twice.1 h)]; /-> m : Fin (layN e) → ℕ;  x✝ : deg m = j  ⊢ 0 = (if deg (n + (m + m)) ≤ layCut e t then 0 else 0) * pw (fun x => halfGam e x / 2) m -/ simp)

theorem int_spec (h : Ev n) (l : deg n ≤ layCut e t) :
    |fokAct e t (enc n) - fokScale e t (deg n) * fokLong (fokInt e t (deg n) (enc n))| ≤ |fokScale e t (deg n)| / 4200000000 := by
  have p : deg n ≤ layTop e := by have := C.sizes; omega
  have i : fokInt e t (deg n) (enc n) = if deg n ≠ layCut e t then fokInts (fokRow0 e t (deg n) + layRank e (enc n)) else 16777216 * layInt (4 * e + 1) (enc n) + 8388608 := by
    have := C.he; have := C.L.2.2.1
    --> this✝ : e < fokCount;  this : fokCount ≤ 16
    rw [eqn% fokInt, fokCut, add_comm _ t, layInt, eqn% layLimb, Nat.mod_eq_of_lt (b := 64) (by omega)]; /-> ⊢ (have r := layRank e (enc n); if deg n ≠ layCut ((t + 2 * e) / 2) ((t + 2 * e) % 2) then fokInts (fokRow0 e t (deg n) + r) else 16777216 * (lyOut (lyO_pos (32 * (4 * e + 1) + deg n) + r) % 16777216) + 8388608) = if deg n ≠ layCut e t then … else 16777216 * (lyOut (lyO_pos (32 * (4 * e + 1) + layDeg (enc n)) + layRank (layE (4 * e + 1)) (enc n)) % 16777216) + 8388608 -/ simp only [digit C.ht, C.deg_enc p, C.beta.sec]
  by_cases k : deg n = layCut e t
  --> k : deg n = layCut e t
  · simp [i, fokAct, fokScale, fokLaps.eq_1 0, layCoef, C.deg_enc p, C.cls_enc p, ← k, h.1, h.2, k ▸ max_lt_iff.1 C.sizes.1.1, layInt, long_short, mul_add]
    --> ⊢ |layScale (4 * e + 1) (deg n)| * (2 ^ 48)⁻¹ ≤ |layScale (4 * e + 1) (deg n)| / 4200000000
    rw [div_eq_mul_inv]; gcongr; /-> ⊢ 4200000000 ≤ 2 ^ 48 -/ norm_num
  --> k : ¬deg n = layCut e t
  have a := C.single h (by omega)
  --> a : fokRow0 e t (deg n) + layRank e (enc n) < fokP0_R_pos (2048 * fokCount) ∧ fokSe (fokP0_R_find (fokRow0 e t (deg n) + layRank e (enc n))) = e ∧ fokSt (fokP0_R_find (fokRow0 e t (deg n) + layRank e (enc n))) = t ∧ fokSnd (fokP0_R_find (fokRow0 e t (deg n) + layRank e (enc n))) (fokRow0 e t (deg n) + layRank e (enc n) - fokP0_R_pos (fokP0_R_find (fokRow0 e t (deg n) + layRank e (enc n)))) = enc n
  have b := C.L.2.1 _ a.1
  --> b : fokInts (fokRow0 e t (deg n) + layRank e (enc n)) < 281474976710656
  simp only [i, if_pos k, fokInts, a, C.deg_enc p] at b ⊢; /-> b : fokRound (fokScale e t (deg n)) (fokAct e t (enc n)) < 281474976710656  ⊢ |fokAct e t (enc n) - fokScale e t (deg n) * fokLong (fokRound (fokScale e t (deg n)) (fokAct e t (enc n)))| ≤ |fokScale e t (deg n)| / 4200000000 -/ exact round_spec b

theorem vec_spec (h : deg n + deg m ≤ layCut e t) :
    |heat e t (coef e (4 * e + 1)) (n + m) - vecOf e t n m| ≤ |(if deg m = 0 then 0 else fokScale e t (deg n + deg m) * fokUlp (fokDear e t (deg n + deg m))) * fact m| := by
  have p : deg n + deg m ≤ layTop e := by have := C.sizes; omega
  have q := (deg_add ..).trans_le p
  --> q : deg (n + m) ≤ layTop e
  rw [← C.act_eq (by rwa [deg_add]), vecOf]
  --> ⊢ |fokAct e t (enc (n + m)) - if Ev (n + m) then if deg m = 0 ∨ layMax e t < deg n + min (cls n) 1 then fokAct e t (enc (n + m)) else fokScale e t (deg n + deg m) * (fact m * limbs (fokDear e t (deg n + deg m)) (fokVec (fokP1_row e t (enc n) (deg m) + layRank e (enc m)))) else 0| ≤ …
  split <;> rename_i k
  swap; /-> k : ¬Ev (n + m)  ⊢ |fokAct e t (enc (n + m)) - 0| ≤ … -/ · rw [fokAct, C.deg_enc q, C.cls_enc q, if_neg k, sub_self, abs_zero]; /-> ⊢ 0 ≤ |(if deg m = 0 then 0 else fokScale e t (deg n + deg m) * fokUlp (fokDear e t (deg n + deg m))) * fact m| -/ positivity
  --> k : Ev (n + m)  ⊢ |fokAct e t (enc (n + m)) - …| ≤ …
  split; /-> h✝ : deg m = 0 ∨ layMax e t < deg n + min (cls n) 1  ⊢ |fokAct e t (enc (n + m)) - fokAct e t (enc (n + m))| ≤ … -/ · rw [sub_self, abs_zero]; positivity
  --> h✝ : ¬(deg m = 0 ∨ layMax e t < deg n + min (cls n) 1)  ⊢ |fokAct e t (enc (n + m)) - …| ≤ …
  rw [if_neg (c := deg m = 0) (by omega)]
  --> ⊢ … ≤ |… * fact m|
  have c := tidy% C.pairs pairs1 n m k (by omega)
  generalize fokP1_row _ _ _ _ + _ = i at *
  --> i : ℕ
  --> c : i < pairs1.R.pos (2048 * fokCount) ∧ fokSe (pairs1.R.find i) = e ∧ fokSt (pairs1.R.find i) = t ∧ fokSb (pairs1.R.find i) = deg n ∧ pairs1.R.find i % 32 = deg m ∧ fokFst (pairs1.R.find i) (i - pairs1.R.pos (pairs1.R.find i)) = enc n ∧ fokSnd (pairs1.R.find i) (i - pairs1.R.pos (pairs1.R.find i)) = enc m
  --> ⊢ |fokAct e t (enc (n + m)) - fokScale e t (deg n + deg m) * (fact m * limbs (fokDear e t (deg n + deg m)) (fokVec i))| ≤ …
  have a := C.int_spec k (by rwa [deg_add])
  --> a : |fokAct e t (enc (n + m)) - fokScale e t (deg (n + m)) * fokLong (fokInt e t (deg (n + m)) (enc (n + m)))| ≤ |fokScale e t (deg (n + m))| / 4200000000
  have b := fact_pos m
  --> b : 0 < fact m
  simp only [eqn% fokVec, c, C.add_enc p, deg_add, ← C.fact_enc (le_add_self.trans p), Nat.cast_pos] at a b ⊢
  --> a : |fokAct e t (enc (n + m)) - fokScale e t (deg n + deg m) * fokLong (fokInt e t (deg n + deg m) (enc (n + m)))| ≤ |fokScale e t (deg n + deg m)| / 4200000000
  --> b : 0 < layFact (enc m)
  --> ⊢ |fokAct e t (enc (n + m)) - fokScale e t (deg n + deg m) * (↑(layFact (enc m)) * limbs (fokDear e t (deg n + deg m)) (fokDiv (fokInt e t (deg n + deg m) (enc (n + m))) (layFact (enc m))))| ≤ |… * ↑(layFact (enc m))|
  grw [abs_sub_le _ (fokScale e t (deg n + deg m) * fokLong (fokInt e t (deg n + deg m) (enc (n + m)))), a, ← mul_sub, abs_mul]
  --> ⊢ |fokScale e t (deg n + deg m)| / 4200000000 + |fokScale e t (deg n + deg m)| * |fokLong … - ↑(layFact (enc m)) * limbs (fokDear e t (deg n + deg m)) (fokDiv (fokInt e t (deg n + deg m) (enc (n + m))) (layFact (enc m)))| ≤ …
  generalize fokInt _ _ _ _ = w, layFact _ = f at b ⊢
  --> w f : ℕ;  b : 0 < f
  --> ⊢ … + |fokScale e t (deg n + deg m)| * |fokLong w - ↑f * limbs (fokDear e t (deg n + deg m)) (fokDiv w f)| ≤ |… * ↑f|
  grw [abs_sub_le _ (f * fokLong (fokDiv w f)), short_div _ b, ← mul_sub, abs_mul, long_limbs, Nat.abs_cast, div_eq_mul_inv, ← mul_add, mul_assoc, abs_mul, ← le_abs_self (_ * _)]
  --> ⊢ |fokScale e t (deg n + deg m)| * (4200000000⁻¹ + (↑f / 2 ^ 46 + ↑f * (… - 24e-11))) ≤ |fokScale e t (deg n + deg m)| * (fokUlp (fokDear e t (deg n + deg m)) * ↑f)
  gcongr _ * ?_; /-> ⊢ 4200000000⁻¹ + … ≤ … * ↑f -/ linarith only [Nat.one_le_cast (α := ℝ) |>.2 b]

theorem phi_eq (h : deg m + deg n ≤ layMax e t) :
    phi e t m n = ∑ l ∈ range (layCut e t + 1 - deg n), avg l fun x => (-1) ^ deg x * rough e (fokDear e t (deg n + l)) (m + x) * vecOf e t n x := by
  have s := C.sizes
  --> s : (max 4 (layFine (4 * e + 1)) < layCut e t ∧ layMax e t < 8 ∧ layMax e t ≤ layCut e t ∧ layCut e t ≤ layD (4 * e + 1) ∧ layCut e t ≤ layD (4 * e + 2) ∧ layMax e t + layCut e t ≤ layD (4 * e)) ∧ layD (4 * e) ≤ layTop e
  obtain ⟨p, q⟩ : deg m ≤ layTop e ∧ deg n ≤ layTop e := by omega
  have o (k : cls m = cls n) : ¬layMax e t < deg n + min (cls n) 1 := by
    have (z : deg m = 0) : cls m = 0 := by simp [show m = 0 by simpa [deg, funext_iff] using z, zero_mono]
    omega
  trans if Ev (n + m) then fokEntry e t (enc m) (enc n) fun l => fokHk_total (4 * e) (enc m) l (fokP1_row e t (enc n) l) else 0
  --> ⊢ phi e t m n = if Ev (n + m) then fokEntry e t (enc m) (enc n) fun l => fokHk_total (4 * e) (enc m) l (fokP1_row e t (enc n) l) else 0
  · simp only [phi, layPhi, C.deg_enc, C.cls_enc, p, q, ← ev_add]
    --> ⊢ (if Ev (n + m) then fokPhi (fokP2_row e t (enc n) (deg m) + layRank e (enc m)) else 0) = …
    refine ite_congr rfl (fun k => ?_) fun _ => rfl
    --> k : Ev (n + m)
    --> ⊢ fokPhi (fokP2_row e t (enc n) (deg m) + layRank e (enc m)) = fokEntry e t (enc m) (enc n) fun l => fokHk_total (4 * e) (enc m) l (fokP1_row e t (enc n) l)
    have c := tidy% C.pairs pairs2 n m k (by have := o (ev_add.1 k).2; /-> this : ¬layMax e t < deg n + min (cls n) 1  ⊢ deg n + deg m ≤ layCut e t ∧ deg n + min (cls n) 1 ≤ layMax e t ∧ deg n + deg m - layMax e t = 0 -/ omega)
    simp only [fokPhi, c]; refine congrArg (fokEntry e t _ _) (funext fun l => ?_)
    --> l : ℕ  ⊢ fokTotal e t (enc m) (enc n) … l = …
    rw [fokTotal, ite_eq_right_iff, fokHk_total]; rintro rfl
    --> ⊢ (∑ j ∈ range (lyBoxes (4 * (layCut e t - layDeg (enc n)) + layCls (enc m))), if j < 76 then fokPieces j … else fokPiece j e t (enc m) (enc n)) = ∑ lj ∈ range (lyBoxes (4 * (layCut e t - layDeg (enc n)) + layCls (enc m))), fokHk_piece (4 * e) (enc m) (layCut e t - layDeg (enc n)) (fokP1_row e t (enc n) (layCut e t - layDeg (enc n))) lj
    exact sum_congr rfl fun j h => by simp only [fokPieces, c, ite_self, fokPiece, mem_range.1 h, if_true]
  --> ⊢ (if Ev (n + m) then fokEntry e t (enc m) (enc n) fun l => fokHk_total (4 * e) (enc m) l (fokP1_row e t (enc n) l) else 0) = …
  have a (c) : fokActs e t c = fokAct e t c := by simp +contextual [fokActs, fokAct0]
  rw [fokEntry, ite_sum_zero, C.deg_enc q]
  --> ⊢ (∑ x ∈ range (layCut e t + 1 - deg n), if Ev (n + m) then if x = 0 then layCoef (4 * e) (enc m) * fokActs e t (enc n) else if (deg n + x) % 2 = 0 then (-1) ^ x * fokScale e t (deg n + x) * fokDot (4 * e) (enc m) x (fokP1_row e t (enc n) x) (fokDear e t (deg n + x)) (fokHk_total (4 * e) (enc m) x (fokP1_row e t (enc n) x)) else 0 else 0) = …
  refine sum_congr rfl fun l k => ?_
  --> l : ℕ;  k : l ∈ range (layCut e t + 1 - deg n)
  --> ⊢ (if Ev (n + m) then if l = 0 then … else if (deg n + l) % 2 = 0 then (-1) ^ l * fokScale e t (deg n + l) * fokDot (4 * e) (enc m) l (fokP1_row e t (enc n) l) (fokDear e t (deg n + l)) (fokHk_total (4 * e) (enc m) l (fokP1_row e t (enc n) l)) else 0 else 0) = …
  rw [mem_range] at k
  --> k : l < layCut e t + 1 - deg n
  have z (x : Mono e) (h : deg x = l) (v : ¬Ev (m + x)) : rough e (fokDear e t (deg n + l)) (m + x) = 0 := by
    rw [rough, if_neg v, C.coef_zero (by rw [deg_add]; omega) v, ite_self]
  have d (r i) : fokDot (4 * e) (enc m) l r i (fokHk_total (4 * e) (enc m) l r) = ∑ x ∈ mons l, rough e i (m + x) * limbs i (fokVec (r + layRank e (enc x))) := by
    rw [fokDot]; split <;> rename_i v <;> simp only [rough, limbs, v, if_true, if_false]
    --> v : 28 < i
    --> ⊢ (if (layDeg (enc m) + l) % 2 = 0 then layScale (4 * e) (layDeg (enc m) + l) * lyCentre (4 * e) (enc m) l (fokHk_total (4 * e) (enc m) l r) else 0) = ∑ x ∈ mons l, (if Ev (m + x) then layScale (4 * e) (deg (m + x)) * layShort (layInt (4 * e) (enc (m + x))) else 0) * (layShort (fokVec (r + layRank e (enc x)) / 16777216) + 0)
    · rw [tidy% C.limb (a := 4 * e) (m := m) (l := l) (env_top% fokHk) r (by omega) (by have := C.he; have := C.L.2.2.1; unfold layE; omega), C.deg_enc p, sum_filter, Finset.mul_sum, ite_sum_zero]
      --> ⊢ (∑ x ∈ mons l, if (deg m + l) % 2 = 0 then layScale (4 * e) (deg m + l) * if cls x = cls m then … * … else 0 else 0) = ∑ x ∈ mons l, (if Ev (m + x) then layScale (4 * e) (deg (m + x)) * layShort (layInt (4 * e) (enc (m + x))) else 0) * (layShort (fokVec (r + layRank e (enc x)) / 16777216) + 0)
      exact sum_congr rfl fun x h => by simp only [ev_add, deg_add, mem_mons.1 h, ite_and, ite_zero_mul, mul_ite_zero, add_zero, mul_assoc]
    --> v : ¬28 < i
    --> ⊢ fokHk_out (4 * e) (enc m) l r (fokHk_total (4 * e) (enc m) l r) + fokHl_out (4 * e) (enc m) l r (fokHl_total (4 * e) (enc m) l r) / 16777216 = ∑ x ∈ mons l, coef e (4 * e) (m + x) * (layShort (fokVec (r + layRank e (enc x)) / 16777216) + layShort (fokVec (r + layRank e (enc x))) / 16777216)
    rw [tidy% C.theta.hankel (env_top% fokHk) r (by omega), tidy% C.theta.hankel (env_top% fokHl) r (by omega)]
    --> ⊢ ∑ n ∈ mons l, coef e (4 * e) (m + n) * layShort (fokVec (r + layRank e (enc n)) / 16777216) + (∑ n ∈ mons l, coef e (4 * e) (m + n) * layShort (fokVec (r + layRank e (enc n)))) / 16777216 = …
    simp only [mul_add, sum_add_distrib, sum_div, mul_div]
  simp only [ev_add, a, d, vecOf] at z ⊢
  --> z : ∀ (x : Mono e), deg x = l → ¬((deg m + deg x) % 2 = 0 ∧ cls x = cls m) → …  ⊢ (long)
  have u : rough e (fokDear e t (deg n)) m = coef e (4 * e) m := if_neg (by rw [fokDear, if_neg (by omega)]; /-> ⊢ ¬28 < 0 -/ decide)
  clear s h k a d
  obtain rfl | k := eq_or_ne l 0
  --> z : ∀ (x : Mono e), deg x = 0 → … → rough e (fokDear e t (deg n + 0)) (m + x) = 0  ⊢ (long)
  · specialize z 0; simp only [avg_zero, zero_mono, u, coef, true_or, add_zero] at z ⊢; /-> z : True → ¬(deg m % 2 = 0 ∧ 0 = cls m) → layCoef (4 * e) (enc m) = 0  ⊢ (long) -/ grind only
  --> k : l ≠ 0  ⊢ (long)
  simp only [if_neg k, Finset.mul_sum, ite_sum_zero]
  refine sum_congr rfl fun x h => ?_
  --> x : Fin (layN e) → ℕ;  h : x ∈ mons l  ⊢ (long)
  rw [mem_mons] at h; specialize z x h
  --> z : ¬((deg m + deg x) % 2 = 0 ∧ cls x = cls m) → rough e (fokDear e t (deg n + l)) (m + x) = 0
  --> h : deg x = l  ⊢ (long)
  simp only [h, k, false_or, eq_div_iff (fact_pos x).ne']; generalize deg n + min _ _ = y at *; /-> y : ℕ;  o : cls m = cls n → ¬layMax e t < y  ⊢ (long) -/ grind only

theorem phi_err {i j} (h : i + j ≤ layMax e t) :
    Nrm i j (fun m n => Phi (layCut e t) (trueDer e (4 * e)) (heat e t (trueDer e (4 * e + 1))) m n - phi e t m n) (layPhiErr e t i j) := by
  have s := C.sizes
  --> s : (max 4 (layFine (4 * e + 1)) < layCut e t ∧ layMax e t < 8 ∧ layMax e t ≤ layCut e t ∧ layCut e t ≤ layD (4 * e + 1) ∧ layCut e t ≤ layD (4 * e + 2) ∧ layMax e t + layCut e t ≤ layD (4 * e)) ∧ layD (4 * e) ≤ layTop e
  have g {l a} {c : Mono e → ℝ} (h : nrm (i + l) c ≤ a) := (Nrm.hankel h).congr (E' := fun m x => (-1) ^ deg x * c (m + x)) (by simp)
  --> g : ∀ {l : ℕ} {a : ℝ} {c : Mono e → ℝ}, nrm (i + l) c ≤ a → Nrm i l (fun m x => (-1) ^ deg x * c (m + x)) (√↑((i + l).choose i) * a)
  refine (Nrm.sum fun l k =>
    have k : i + l ≤ layD (4 * e) ∧ j + l ≤ layCut e t := by rw [mem_range] at k; /-> k : l < layCut e t + 1 - j -/ omega
    have r := C.rough_le (k.1.trans s.2) (fokDear e t (j + l))
    ((g (nrm_add.trans (add_le_add (C.theta.err _ k.1) r))).mul (.hankel ((nrm_act (c := gaus (halfGam e)) (N := layCut e t) (fun l _ => C.beta.above l (by omega)) _).trans_eq (by simp only [gs_eq]; rfl)))).add
    ((g (nrm_add.trans (add_le_add (C.theta.norm _ k.1).2 (((nrm_mono fun _ => (abs_neg _).le).trans_eq nrm_abs).trans r)))).mul (.add (.hankel ((nrm_act (c := gaus (halfGam e)) (N := layCut e t) (fun l _ => C.beta.err l (by omega)) _).trans_eq (by simp only [gs_eq]; /-> l : ℕ;  k✝ : l ∈ range (layCut e t + 1 - j);  k : i + l ≤ layD (4 * e) ∧ j + l ≤ layCut e t;  r : (nrm (i + l) fun m => coef e (4 * e) m - rough e (fokDear e t (j + l)) m) ≤ fokDrop e (fokDear e t (j + l)) (i + l)  ⊢ ∑ x ∈ range (layCut e t + 1 - (j + l)), fokGs e 0 x * (√↑((j + l + x).choose (j + l)) * layErr (4 * e + 1) (j + l + x)) = fokActN e t 1 (j + l) -/ rfl)))
      (le_of_le_of_eq (Nrm.const.congr (E' := fun n m => heat e t (coef e (4 * e + 1)) (n + m) - vecOf e t n m) (E := fun _ m => (if l = 0 then 0 else fokScale e t (j + l) * fokUlp (fokDear e t (j + l))) * fact m)
        (by rintro n rfl m rfl; exact C.vec_spec k.2)) (by simp only [gs_eq]))))).congr ?_
  rintro m rfl n rfl
  --> m : Fin (layN e) → ℕ
  --> g : ∀ {l : ℕ} {a : ℝ} {c : Mono e → ℝ}, nrm (deg m + l) c ≤ a → Nrm (deg m) l … (√↑((deg m + l).choose (deg m)) * a)
  --> n : Fin (layN e) → ℕ;  h : deg m + deg n ≤ layMax e t  ⊢ (long)
  rw [C.phi_eq h, Phi, heat, low_trunc.act.act_eq, ← sum_sub_distrib]
  simp only [← avg_sub, ← avg_add]
  refine le_of_eq (congrArg _ (sum_congr rfl fun l _ => avg_congr fun x _ => ?_))
  --> l : ℕ;  x✝¹ : l ∈ range (layCut e t + 1 - deg n);  x : Fin (layN e) → ℕ;  x✝ : deg x = l  ⊢ (long)
  simp only [heat, act_trunc, mul_sub, avg_sub, sum_sub_distrib]; ring

theorem low : ∃ R, Rem e (layCut e t) R ∧ ∀ k ≤ layMax e t,
    Bdd (fun z => (hom k (T e (V e - R))).sym z - dress (qf (bl (layQ2 e)) z) (poly₂ · (phi e t) (bl (layM1 e) *ᵥ z) (bl (layM2 e) *ᵥ z)) k) (layTVErr e t k) := by
  have s := C.sizes
  --> s : (max 4 (layFine (4 * e + 1)) < layCut e t ∧ layMax e t < 8 ∧ layMax e t ≤ layCut e t ∧ layCut e t ≤ layD (4 * e + 1) ∧ layCut e t ≤ layD (4 * e + 2) ∧ layMax e t + layCut e t ≤ layD (4 * e)) ∧ layD (4 * e) ≤ layTop e
  obtain ⟨R, a, b⟩ := C.rest (n := layCut e t) (by omega) (by omega)
  --> R : Fock (Mode e);  a : Rem e (layCut e t) R
  --> b : ∀ (z : Mode e → ℝ), ((T e) (V e - R)).Ray z (qf (bl (layQ2 e)) z) fun x => poly₂ x (Phi (layCut e t) (trueDer e (4 * e)) (act (layCut e t) (gaus (halfGam e)) (trunc (layCut e t) (trueDer e (4 * e + 1))))) (bl (layM1 e) *ᵥ z) (bl (layM2 e) *ᵥ z)
  refine ⟨R, a, fun k l => ?_⟩
  --> k : ℕ;  l : k ≤ layMax e t
  simp only [(b _).hom, dress, ← sum_sub_distrib, ← mul_sub, ← poly₂_sub, layTVErr, ← C.fro_eq.2]
  refine .sum fun j _ => ((bdd_pair C.lips.2.2 (by norm_num) (by norm_num) _ _).mono ?_).pow hom_pair ..
  --> j : ℕ;  x✝ : j ∈ range (k / 2 + 1)
  --> ⊢ (∑ i ∈ range (k - 2 * j + 1), (53 / 50) ^ i * (1 / 4) ^ (k - 2 * j - i) * nrm i fun m => nrm (k - 2 * j - i) fun n => Phi (layCut e t) (trueDer e (4 * e)) (act (layCut e t) (gaus (halfGam e)) (trunc (layCut e t) (trueDer e (4 * e + 1)))) m n - phi e t m n) ≤ ∑ a ∈ range (k - 2 * j + 1), (53 / 50) ^ a * (1 / 4) ^ (k - 2 * j - a) * layPhiErr e t a (k - 2 * j - a)
  gcongr with i p; /-> i : ℕ;  p : i ∈ range (k - 2 * j + 1)  ⊢ (nrm i …) ≤ layPhiErr e t i (k - 2 * j - i) -/ exact C.phi_err (by rw [mem_range] at p; /-> p : i < k - 2 * j + 1  ⊢ i + (k - 2 * j - i) ≤ layMax e t -/ omega)

end Cut

theorem Ctx.low_V (C : Ctx e) (h : k ≤ layD (4 * e + 1)) :
    Bdd (fun z => (hom k (V e)).sym z - dress (qf (bl (layQ e)) z) (poly · (coef e (4 * e + 1)) (bl (layL e) *ᵥ z)) k) (layVErr e k) := by
  have this (z) := (ray_of C.split.sym z).hom k
  --> this : ∀ (z : Mode e → ℝ), ((hom k) (V e)).sym z = dress (qf (bl (layQ e)) z) (fun l => ((hom l) (V e)).sym ((row e (fokX e 0))ᵀ *ᵥ bl (layL e) *ᵥ z)) k
  simp only [C.split.hom] at this
  --> this : ∀ (z : Mode e → ℝ), ((hom k) (V e)).sym z = dress (qf (bl (layQ e)) z) (fun l => poly l (trueDer e (4 * e + 1)) (bl (layL e) *ᵥ z)) k
  simp only [this, dress, ← sum_sub_distrib, ← mul_sub, ← poly_sub, layVErr, ← C.fro_eq.1]
  --> ⊢ Bdd (fun z => ∑ x ∈ range (k / 2 + 1), qf (bl (layQ e)) z ^ x / ↑x.factorial * poly (k - 2 * x) (fun n => trueDer e (4 * e + 1) n - coef e (4 * e + 1) n) (bl (layL e) *ᵥ z)) (∑ x ∈ range (k / 2 + 1), (fro (sqr e (layQ e)) * (↑(k - 2 * x) / 2 + 1)) ^ x * (1.01 ^ (k - 2 * x) * layErr (4 * e + 1) (k - 2 * x)))
  exact .sum fun j _ => (((bdd_poly _ _).mono (C.beta.err _ (by omega))).subst (hom_poly _ _) (by norm_num) C.lips.2.1).pow ((hom_poly _ _).comp _) ..

end Cb.Lay
end
end

section -- Fock.Form
/-! Quartics as symmetric tensors. -/

noncomputable section
namespace Cb.Fock
open Real Finset Matrix

variable {ι κ : Type}

structure Form (f : (ι → ℝ) → ℝ) (Λ : (ι → ℝ) → (ι → ℝ) → (ι → ℝ) → (ι → ℝ) → ℝ) : Prop where
  lin : ∀ x y z, IsLinearMap ℝ (Λ x y z)
  s1 : ∀ x y z w, Λ x y z w = Λ y x z w
  s2 : ∀ x y z w, Λ x y z w = Λ x z y w
  s3 : ∀ x y z w, Λ x y z w = Λ x y w z
  diag : ∀ x, f x = Λ x x x x / 24

def polarise (f : (ι → ℝ) → ℝ) (x y z w : ι → ℝ) : ℝ := letI D (x) (f : _ → ℝ) (v) := f (v + x) - f v; D x (D y (D z (D w f))) 0

namespace Form
variable {f g : (ι → ℝ) → ℝ} {Λ Λ'} (h : Form f Λ)
include h

theorem lins : (∀ y z w, IsLinearMap ℝ (Λ · y z w)) ∧ (∀ x z w, IsLinearMap ℝ (Λ x · z w)) ∧ ∀ x y w, IsLinearMap ℝ (Λ x y · w) := by
  have a (x y w) : IsLinearMap ℝ (Λ x y · w) := by simpa only [h.s3 _ _ _ w] using h.lin ..
  have b (x z w) : IsLinearMap ℝ (Λ x · z w) := by simpa only [h.s2 _ _ z] using a ..
  exact ⟨fun y _ _ => by simpa only [h.s1 _ y] using b .., b, a⟩

theorem polar (x y z w) : Λ x y z w = polarise f x y z w := by
  have a (x y z w) := (h.lins.1 y z w).1 x; have b (x y z w) := (h.lins.2.1 x z w).1 y
  --> a : ∀ (x y z w y_1 : ι → ℝ), Λ (x + y_1) y z w = Λ x y z w + Λ y_1 y z w
  --> b : ∀ (x y z w y_1 : ι → ℝ), Λ x (y + y_1) z w = Λ x y z w + Λ x y_1 z w
  have c (x y z w) := (h.lins.2.2 x y w).1 z; have d (x y z) := (h.lin x y z).1
  --> c : ∀ (x y z w y_1 : ι → ℝ), Λ x y (z + y_1) w = Λ x y z w + Λ x y y_1 w
  --> d : ∀ (x y z x_1 y_1 : ι → ℝ), Λ x y z (x_1 + y_1) = Λ x y z x_1 + Λ x y z y_1
  have e : Λ 0 0 0 0 = 0 := (h.lin ..).map_zero
  simp only [polarise, zero_add]; simp only [h.diag, a, b, c, d, e]; simp only [h.s1, h.s2, h.s3]; ring

theorem hom : Hom 4 f := fun r x => by
  --> ⊢ f (r • x) = r ^ 4 * f x
  dots [h.diag, fun y z w => (h.lins.1 y z w).2, fun x z w => (h.lins.2.1 x z w).2, fun x y w => (h.lins.2.2 x y w).2, (h.lin _ _ _).2]; /-> ⊢ r * (r * (r * (r * Λ x x x x))) / 24 = r ^ 4 * (Λ x x x x / 24) -/ ring

theorem add (k : Form g Λ') : Form (f + g) (Λ + Λ') :=
  ⟨fun x y z => ((h.lin x y z).mk' + (k.lin x y z).mk').isLinear, fun _ _ _ _ => congrArg₂ (· + ·) (h.s1 ..) (k.s1 ..), fun _ _ _ _ => congrArg₂ (· + ·) (h.s2 ..) (k.s2 ..),
    fun _ _ _ _ => congrArg₂ (· + ·) (h.s3 ..) (k.s3 ..), by simp [h.diag, k.diag, add_div]⟩

theorem comp [Fintype κ] (M : Matrix ι κ ℝ) : Form (f <| M *ᵥ ·) fun x y z w => Λ (M *ᵥ x) (M *ᵥ y) (M *ᵥ z) (M *ᵥ w) :=
  ⟨fun _ _ _ => ((h.lin ..).mk' ∘ₗ M.mulVecLin).isLinear, fun _ _ _ _ => h.s1 .., fun _ _ _ _ => h.s2 .., fun _ _ _ _ => h.s3 .., fun _ => h.diag _⟩

end Form

variable [Fintype ι] [Fintype κ] [DecidableEq ι] [DecidableEq κ] {f g : (ι → ℝ) → ℝ} {P P' : ι → ι → ι → ι → ℝ}

local notation "E" i:max => Pi.single i 1

def dirn (x : ι → ℝ) (c : (ι → ℕ) → ℝ) (n : ι → ℕ) : ℝ := ∑ i, x i * c (unit i + n)

theorem dirn_comm (x y : ι → ℝ) (c) : dirn x (dirn y c) = dirn y (dirn x c) := by
  ext; simp only [dirn, Finset.mul_sum]; rw [sum_comm]; /-> x✝ : ι → ℕ  ⊢ ∑ y_1, ∑ x_1, x x_1 * (y y_1 * c (unit y_1 + (unit x_1 + x✝))) = ∑ i, ∑ i_1, y i * (x i_1 * c (unit i_1 + (unit i + x✝))) -/ simp only [mul_left_comm, add_left_comm]

theorem poly_zero (c) (x : ι → ℝ) : poly 0 c x = c 0 := by simp [poly, avg_zero, pw]

theorem poly_succ (k c) (x : ι → ℝ) : poly (k + 1) c x = poly k (dirn x c) x / (k + 1) := by
  simp only [poly, avg_succ, dirn, Finset.sum_mul, avg_sum, pw_add, pw_single]; congr! 4; /-> x✝¹ : ι;  a✝ : x✝¹ ∈ univ;  x✝ : ι → ℕ  ⊢ c (unit x✝¹ + x✝) * (x x✝¹ ^ 1 * pw x x✝) = x x✝¹ * c (unit x✝¹ + x✝) * pw x x✝ -/ ring

theorem poly₂_eq (k c) (x : ι → ℝ) (y : κ → ℝ) : poly₂ k c x y = poly k (fun m => c (m ∘ .inl) (m ∘ .inr)) (Sum.elim x y) := by
  simp only [poly₂, poly, ← avg_mul, avg_elim]; /-> ⊢ (∑ i ∈ range (k + 1), avg i fun n => avg (k - i) fun x_1 => c n x_1 * pw y x_1 * pw x n) = ∑ i ∈ range (k + 1), avg i fun m => avg (k - i) fun x_1 => c ((m ⊕ᵥ x_1) ∘ Sum.inl) ((m ⊕ᵥ x_1) ∘ Sum.inr) * pw (x ⊕ᵥ y) (m ⊕ᵥ x_1) -/ simp [pw, mul_left_comm, mul_comm]

def pick (p : ι → κ) (a : ι → ℝ) : Matrix κ ι ℝ := of fun x i => if x = p i then a i else 0

theorem poly_two (p : ι → κ) (a c w) : poly 2 c (pick p a *ᵥ w) = qf (of fun i j => a i * a j * c (unit (p i) + unit (p j))) w := by
  have this (g : κ → ℝ) : ∑ x, (pick p a *ᵥ w) x * g x = ∑ i, w i * (a i * g (p i)) := (mulVec_dot ..).trans (by simp [mulVec, dotProduct, pick])
  simp only [poly_succ, poly_zero, dirn, this]; norm_num [qf, mulVec, dotProduct, Finset.mul_sum]; congr! 2; /-> x✝¹ : ι;  a✝¹ : x✝¹ ∈ univ;  x✝ : ι;  a✝ : x✝ ∈ univ  ⊢ w x✝¹ * (a x✝¹ * (w x✝ * (a x✝ * c (unit (p x✝) + unit (p x✝¹))))) = w x✝¹ * (a x✝¹ * a x✝ * c (unit (p x✝¹) + unit (p x✝)) * w x✝) -/ ring

def Ten (f : (ι → ℝ) → ℝ) (P : ι → ι → ι → ι → ℝ) : Prop := ∃ Λ, Form f Λ ∧ ∀ i j k l, Λ (E i) (E j) (E k) (E l) = P i j k l

theorem Ten.add : Ten f P → Ten g P' → Ten (f + g) (P + P')
  | ⟨_, h, a⟩, ⟨_, k, b⟩ => ⟨_, h.add k, by simp [a, b]⟩

theorem ten_poly (p : ι → κ) (a c) : Ten (poly 4 c <| pick p a *ᵥ ·) fun i j k l => a i * a j * a k * a l * c (unit (p i) + unit (p j) + unit (p k) + unit (p l)) := by
  refine ⟨_, .comp (f := poly 4 c) (Λ := fun x y z w => dirn w (dirn z (dirn y (dirn x c))) 0) ⟨fun _ _ _ => ⟨(add_dotProduct · · _), (smul_dotProduct · · _)⟩,
    fun x y _ _ => by rw [dirn_comm x], fun _ y _ _ => by rw [dirn_comm _ y], fun _ _ _ _ => by rw [dirn_comm], fun _ => ?_⟩ _, fun _ _ _ _ => ?_⟩
  --> x✝ : κ → ℝ  ⊢ poly 4 c x✝ = dirn x✝ (dirn x✝ (dirn x✝ (dirn x✝ c))) 0 / 24
  · simp only [poly_succ, poly_zero]; /-> ⊢ … / (↑0 + 1) / (↑1 + 1) / (↑2 + 1) / (↑3 + 1) = dirn x✝ (dirn x✝ (dirn x✝ (dirn x✝ c))) 0 / 24 -/ ring
  --> x✝³ x✝² x✝¹ x✝ : ι
  --> ⊢ dirn (pick p a *ᵥ E x✝) (dirn (pick p a *ᵥ E x✝¹) (dirn (pick p a *ᵥ E x✝²) (dirn (pick p a *ᵥ E x✝³) c))) 0 = (fun i j k l => …) x✝³ x✝² x✝¹ x✝
  · simp [dirn, pick, add_assoc]; /-> ⊢ a x✝ * (a x✝¹ * (a x✝² * (a x✝³ * c (unit (p x✝³) + (unit (p x✝²) + (unit (p x✝¹) + unit (p x✝))))))) = a x✝³ * a x✝² * a x✝¹ * a x✝ * c (unit (p x✝³) + (unit (p x✝²) + (unit (p x✝¹) + unit (p x✝)))) -/ ring

def six (A B : ι → ι → ℝ) (i j k l : ι) : ℝ := A i j * B k l + A i k * B j l + A i l * B j k + A j k * B i l + A j l * B i k + A k l * B i j

theorem ten_qf {A B : Matrix ι ι ℝ} (a : Aᵀ = A) (b : Bᵀ = B) : Ten (qf A * qf B) (six (A · ·) (B · ·)) := by
  replace a := a ▸ dot_flip A; replace b := b ▸ dot_flip B
  --> a : ∀ (x y : ι → ℝ), x ⬝ᵥ A *ᵥ y = y ⬝ᵥ A *ᵥ x;  b : ∀ (x y : ι → ℝ), x ⬝ᵥ B *ᵥ y = y ⬝ᵥ B *ᵥ x
  refine ⟨six (· ⬝ᵥ A *ᵥ ·) (· ⬝ᵥ B *ᵥ ·), ⟨fun _ _ _ => ⟨?_, ?_⟩, ?_, ?_, ?_, ?_⟩, by simp [six]⟩ <;> intros <;> dots [six, qf, Pi.mul_apply] <;> grind only

theorem lin_eq (h : IsLinearMap ℝ f) (x) : f x = ∑ i, x i * f (E i) := by
  conv_lhs => rw [pi_eq_sum_univ' x, ← h.mk'_apply, map_sum]
  --> ⊢ ∑ x_1, (IsLinearMap.mk' f h) (x x_1 • E x_1) = ∑ i, x i * f (E i)
  simp

def pass (G : Matrix ι ι ℝ) (P : ι → ι → ι → ι → ℝ) (i j k l : ι) : ℝ := ∑ x, G l x * P i j x k

theorem Form.der {F : Fock κ} {Λ} (k : Form F.sym Λ) (a b c d) : F.der (unit a + (unit b + (unit c + unit d))) = Λ (E a) (E b) (E c) (E d) := by
  obtain ⟨Λ', l, q⟩ := ten_poly id 1 F.der
  --> Λ' : (κ → ℝ) → (κ → ℝ) → (κ → ℝ) → (κ → ℝ) → ℝ;  l : Form (fun x => poly 4 F.der (pick id 1 *ᵥ x)) Λ'
  --> q : ∀ (i j k l : κ), Λ' (E i) (E j) (E k) (E l) = (fun i j k l => 1 i * 1 j * 1 k * 1 l * F.der (unit (id i) + unit (id j) + unit (id k) + unit (id l))) i j k l
  simp only [show pick id 1 = (1 : Matrix κ κ ℝ) from rfl, one_mulVec, ← hom_eq_poly, k.hom.eq, if_true] at l
  --> l : Form (fun x => F.sym x) Λ'
  rw [k.polar, ← l.polar, q]; /-> ⊢ … = (fun i j k l => 1 i * 1 j * 1 k * 1 l * F.der (unit (id i) + unit (id j) + unit (id k) + unit (id l))) a b c d -/ simp [add_assoc]

theorem der_qf {F : Fock κ} {A} (s : Aᵀ = A) (h : F.sym = qf A) (a b) : F.der (unit a + unit b) = A a b := by
  have k (z) := poly_two id 1 F.der z
  --> k : ∀ (z : κ → ℝ), poly 2 F.der (pick id 1 *ᵥ z) = qf (of fun i j => 1 i * 1 j * F.der (unit (id i) + unit (id j))) z
  simp only [show pick id 1 = (1 : Matrix κ κ ℝ) from rfl, one_mulVec, ← hom_eq_poly, (h ▸ hom_qf A).eq, if_true, h, qf] at k
  --> k : ∀ (z : κ → ℝ), z ⬝ᵥ A *ᵥ z / 2 = z ⬝ᵥ (of fun i j => 1 i * 1 j * F.der (unit (id i) + unit (id j))) *ᵥ z / 2
  obtain ⟨u, v, w⟩ := k (E a + E b), k (E a), k (E b)
  --> u : (E a + E b) ⬝ᵥ A *ᵥ (E a + E b) / 2 = (E a + E b) ⬝ᵥ (of fun i j => 1 i * 1 j * F.der (unit (id i) + unit (id j))) *ᵥ (E a + E b) / 2
  --> v : E a ⬝ᵥ A *ᵥ E a / 2 = E a ⬝ᵥ (of fun i j => 1 i * 1 j * F.der (unit (id i) + unit (id j))) *ᵥ E a / 2
  --> w : E b ⬝ᵥ A *ᵥ E b / 2 = E b ⬝ᵥ (of fun i j => 1 i * 1 j * F.der (unit (id i) + unit (id j))) *ᵥ E b / 2
  simp [mulVec_add, add_comm (unit b), IsSymm.apply s a b] at u v w; /-> u : A a a + A a b + (A a b + A b b) = F.der (unit a + unit a) + F.der (unit a + unit b) + (F.der (unit a + unit b) + F.der (unit b + unit b));  v : A a a = F.der (unit a + unit a);  w : A b b = F.der (unit b + unit b) -/ linarith only [u, v, w]

theorem Ten.norm_eq (h : Ten f P) {F : Fock κ} {M : Matrix ι κ ℝ} (e : ∀ z, F.sym z = f (M *ᵥ z)) :
    letI W := pass (M * Mᵀ) (pass (M * Mᵀ) P); ‖F‖ = √((∑ i, ∑ j, ∑ k, ∑ l, W i j k l * W k l i j) / 24) := by
  obtain ⟨Λ, h, p⟩ := h
  --> Λ : (ι → ℝ) → (ι → ℝ) → (ι → ℝ) → (ι → ℝ) → ℝ;  h : Form f Λ
  --> p : ∀ (i j k l : ι), Λ (E i) (E j) (E k) (E l) = P i j k l
  have k := funext e ▸ h.comp M
  --> k : Form F.sym fun x y z w => Λ (M *ᵥ x) (M *ᵥ y) (M *ᵥ z) (M *ᵥ w)
  let G (i j) := (M * Mᵀ) i j
  have a {f g : (ι → ℝ) → ℝ} (h : IsLinearMap ℝ f) (k : IsLinearMap ℝ g) : ∑ a, f (M *ᵥ E a) * g (M *ᵥ E a) = ∑ i, f (E i) * g (G i) := by
    simp only [lin_eq h (_ *ᵥ _), lin_eq k (_ *ᵥ _), lin_eq k (G _)]; simp only [mulVec_single_one]
    --> ⊢ ∑ x, (∑ x_1, M.col x x_1 * f (E x_1)) * ∑ x_1, M.col x x_1 * g (E x_1) = ∑ x, f (E x) * ∑ i, G x i * g (E i)
    exact (mulVec_dot Mᵀ _ (Mᵀ *ᵥ _)).trans (congrArg _ (mulVec_mulVec ..))
  replace a (x y z w) : ∑ a, ∑ b, Λ x y (M *ᵥ E a) (M *ᵥ E b) * Λ z w (M *ᵥ E a) (M *ᵥ E b) = ∑ i, ∑ j, Λ (G i) (G j) z w * Λ (E i) (E j) x y := by
    simp only [a (h.lin ..) (h.lin ..)]; rw [sum_comm]; simp only [fun u v => a (h.lins.2.2 x y u) (h.lins.2.2 z w v)]; rw [sum_comm]
    --> ⊢ ∑ y_1, ∑ x_1, Λ x y (E y_1) (E x_1) * Λ z w (G y_1) (G x_1) = ∑ i, ∑ j, Λ (G i) (G j) z w * Λ (E i) (E j) x y
    simp only [h.s1, h.s2, h.s3, mul_comm]
  have b (i j k l) : pass (M * Mᵀ) (pass (M * Mᵀ) P) i j k l = Λ (G k) (G l) (E i) (E j) := by
    simp only [pass, ← p, ← lin_eq (h.lins.2.2 ..), ← lin_eq (h.lin ..), G]; /-> ⊢ Λ (E i) (E j) ((M * Mᵀ) k) ((M * Mᵀ) l) = Λ (fun j => (M * Mᵀ) k j) (fun j => (M * Mᵀ) l j) (E i) (E j) -/ simp only [h.s1, h.s2, h.s3]
  have c {α β : Type} [Fintype α] [Fintype β] (f : α → α → β → β → ℝ) : ∑ a, ∑ b, ∑ i, ∑ j, f a b i j = ∑ i, ∑ j, ∑ a, ∑ b, f a b i j := by
    simp only [sum_comm (s := (univ : Finset α)) (t := (univ : Finset β))]
  have := norm_hom F 4
  --> this : ‖(hom 4) F‖ = nrm 4 F.der
  simp only [k.hom.eq, if_true, nrm, avg_succ, avg_zero, add_zero, k.der, sq, ← sum_div, a] at this
  --> this : ‖F‖ = √((∑ i, ∑ i_1, ∑ i_2, ∑ j, Λ (G i_2) (G j) (M *ᵥ E i) (M *ᵥ E i_1) * Λ (E i_2) (E j) (M *ᵥ E i) (M *ᵥ E i_1)) / (↑0 + 1) / (↑1 + 1) / (↑2 + 1) / (↑3 + 1))
  rw [this, c]; simp only [a, b]; simp only [h.s1, h.s2, h.s3]; /-> ⊢ √((∑ x, ∑ x_1, ∑ x_2, ∑ x_3, Λ (G x_2) (G x_3) (E x) (E x_1) * Λ (G x) (G x_1) (E x_2) (E x_3)) / (↑0 + 1) / (↑1 + 1) / (↑2 + 1) / (↑3 + 1)) = √((∑ x, ∑ x_1, ∑ x_2, ∑ x_3, Λ (G x_2) (G x_3) (E x) (E x_1) * Λ (G x) (G x_1) (E x_2) (E x_3)) / 24) -/ norm_num [div_div]

end Cb.Fock
end
end

section -- Lay.Tri
/-! `d = T V - μ V` as a polynomial in the variables `Tri e`. -/

noncomputable section
namespace Cb.Lay
open Real Finset Matrix Numerics Cb.Fock Lab

abbrev Tri (e : ℕ) := Fin (layN e * 3)

variable {e t h k a b : ℕ} {m n : Act e ⊕ Act e → ℕ} {c d : ℕ → ℕ}

instance : Lab (Tri e) := ⟨fun i => laySec e (i / 3), (fokPos3 e ·), (3 * layDim e ·)⟩

theorem Sect.ix (S : Sect e) (i : Tri e) : fokIx e (sec i) (pos i) = i ∧ pos i < 3 * layDim e (sec i) ∧ sec i < 4 := by
  have := S.var i.divNat; dsimp [fokIx, sec, pos, fokPos3] at *; /-> this : laySec e (↑i / 3) < 4 ∧ layPos e (↑i / 3) < layDim e (laySec e (↑i / 3)) ∧ layOff e (laySec e (↑i / 3)) + layPos e (↑i / 3) = ↑i / 3  ⊢ 3 * layOff e (laySec e (↑i / 3)) + (3 * layPos e (↑i / 3) + ↑i % 3) = ↑i ∧ 3 * layPos e (↑i / 3) + ↑i % 3 < 3 * layDim e (laySec e (↑i / 3)) ∧ laySec e (↑i / 3) < 4 -/ omega

instance [h : Fact (Sect e)] : Dims (Tri e) := by
  refine ⟨(h.1.ix · |>.2.2), (h.1.ix · |>.2.1), fun i j => ⟨by simp +contextual, fun k => Fin.ext (by rw [← (h.1.ix i).1, k.1, k.2, (h.1.ix j).1])⟩,
    fun s a v (b : v < 3 * _) => ?_⟩
  --> s : ℕ;  a : s < 4;  v : ℕ;  b : v < 3 * layDim e s  ⊢ ∃ i, sec i = s ∧ pos i = v
  have := h.1.off a (v := v / 3) (by omega)
  --> this : layOff e s + v / 3 < layN e ∧ laySec e (layOff e s + v / 3) = s ∧ layPos e (layOff e s + v / 3) = v / 3
  exact ⟨⟨3 * layOff e s + v, by omega⟩, by simp [sec, pos, fokPos3, Nat.mul_add_div, this, Nat.div_add_mod]⟩

abbrev stack (e : ℕ) : Matrix (Tri e) (Mode e) ℝ := bl (fokM3 e)
abbrev hess (e t h : ℕ) : Matrix (Tri e) (Tri e) ℝ := bl (fokC2 e t h)

def leg (i : Tri e) : Act e ⊕ Act e := if i.1 % 3 = 0 then .inl i.divNat else .inr i.divNat

def owns (h : ℕ) (i : Tri e) : ℝ := if i.1 % 3 / 2 = h then 1 else 0

def co (e t h : ℕ) (m : Act e ⊕ Act e → ℕ) : ℝ := if h = 0 then phi e t (m ∘ .inl) (m ∘ .inr) else -layMu e * coef e (4 * e + 1) (m ∘ Sum.inl + m ∘ Sum.inr)

def term (e t h k : ℕ) (w : Tri e → ℝ) : ℝ := poly k (co e t h) (pick leg (owns h) *ᵥ w)

def defect (e : ℕ) : Fock (Mode e) := T e (V e) - layMu e • V e

theorem term_stack (z) : term e t 0 k (stack e *ᵥ z) = poly₂ k (phi e t) (bl (layM1 e) *ᵥ z) (bl (layM2 e) *ᵥ z)
    ∧ term e t 1 k (stack e *ᵥ z) = -layMu e * poly k (coef e (4 * e + 1)) (bl (layL e) *ᵥ z) := by
  have a (i) : (stack e *ᵥ z) i = (row e (if i.1 % 3 = 0 then layM1 e else if i.1 % 3 = 1 then layM2 e else layL e) *ᵥ z) i.divNat := by
    simp [mulVec, bl_apply, fokM3, pos, sec, fokPos3, Nat.mul_add_div, ite_apply]
  generalize stack e *ᵥ z = w at a
  --> w : Tri e → ℝ;  a : ∀ (i : Tri e), w i = …  ⊢ term e t 0 k w = … ∧ term e t 1 k w = …
  obtain ⟨a, b⟩ : pick leg (owns 0) *ᵥ w = Sum.elim (bl (layM1 e) *ᵥ z) (bl (layM2 e) *ᵥ z) ∧ pick leg (owns 1) *ᵥ w = Sum.elim (0 : Act e → ℝ) (bl (layL e) *ᵥ z) := by
    have b (p : Act e × Fin 3) : (finProdFinEquiv p).divNat = p.1 := Fin.ext (pair_val p).1
    constructor <;> ext (x | x) <;> rw [mulVec, dotProduct, ← finProdFinEquiv.sum_comp] <;> simp only [pick, of_apply, leg, owns, a, b, pair_val] <;>
      simp [Fintype.sum_prod_type, Fin.sum_univ_three, -Nat.div_eq_zero_iff]
  refine ⟨by rw [term, a, poly₂_eq]; rfl, .trans (b := poly₂ k (fun m n => -layMu e * coef e (4 * e + 1) (m + n)) 0 _) (by rw [term, b, poly₂_eq]; rfl) ?_⟩
  --> ⊢ poly₂ k (fun m n => -layMu e * coef e (4 * e + 1) (m + n)) 0 (bl (layL e) *ᵥ z) = …
  rw [poly₂, sum_eq_single 0 (fun i _ l => by rw [← zero_smul ℝ 0, hom_poly]; simp [l]) (by simp), poly_zero]
  --> ⊢ poly (k - 0) (fun n => -layMu e * coef e (4 * e + 1) (0 + n)) (bl (layL e) *ᵥ z) = …
  simp only [poly, mul_assoc, mul_avg, zero_add]; /-> ⊢ (-layMu e * avg (k - 0) fun x => coef e (4 * e + 1) x * pw (bl (layL e) *ᵥ z) x) = -layMu e * avg k fun n => coef e (4 * e + 1) n * pw (bl (layL e) *ᵥ z) n -/ rfl

/-- `c 0` and `c 1` are the codes of the two halves of `m`, which has degree `k`. The bits of its class are `a` and `b`. -/
structure Coded (k a b : ℕ) (m : Act e ⊕ Act e → ℕ) (c : ℕ → ℕ) : Prop where
  code : c 0 = enc (m ∘ .inl) ∧ c 1 = enc (m ∘ .inr)
  deg : deg (m ∘ .inl) + deg (m ∘ .inr) = k
  cls : cls (m ∘ Sum.inl + m ∘ Sum.inr) = a % 2 + 2 * (b % 2)

theorem Sect.coded (S : Sect e) (i : Tri e) : Coded 1 (sec i) (sec i / 2) (unit (leg i)) (fokUnit e · i) := by
  have a := S.unit_eq i.divNat; have := (S.ix i).2.2
  --> a : layUnit e ↑(Fin.divNat i) = enc (unit (Fin.divNat i));  this : sec i < 4
  have b (x : Act e) : unit (Sum.inl x) = Sum.elim (unit x) (0 : Mono e) ∧ unit (Sum.inr x) = Sum.elim (0 : Mono e) (unit x) := by simp
  dsimp [sec] at a this
  --> a : layUnit e (↑i / 3) = enc (unit (Fin.divNat i));  this : laySec e (↑i / 3) < 4
  unfold leg; split <;> simp only [b] <;> constructor <;> simp only [Sum.elim_comp_inl, Sum.elim_comp_inr] <;>
    simp [fokUnit, Nat.one_le_iff_ne_zero, S.one_eq, zero_mono, deg_unit, S.cls_unit, sec, *] <;> omega

theorem Coded.add {l x y} (h : Coded k a b m c) (g : Coded l x y n d) (C : Cut e t) (p : k + l ≤ 4 := by decide) :
    Coded (k + l) (a + x) (b + y) (m + n) fun r => layAdd (c r) (d r) := by
  have := C.sizes; have := h.deg; have := g.deg
  --> this✝¹ : (max 4 (layFine (4 * e + 1)) < layCut e t ∧ layMax e t < 8 ∧ layMax e t ≤ layCut e t ∧ layCut e t ≤ layD (4 * e + 1) ∧ layCut e t ≤ layD (4 * e + 2) ∧ layMax e t + layCut e t ≤ layD (4 * e)) ∧ layD (4 * e) ≤ layTop e
  --> this✝ : Fock.deg (m ∘ Sum.inl) + Fock.deg (m ∘ Sum.inr) = k
  --> this : Fock.deg (n ∘ Sum.inl) + Fock.deg (n ∘ Sum.inr) = l
  constructor <;> simp (disch := omega) only [Pi.add_comp, h.code, g.code, C.add_enc, and_self, deg_add]
  --> ⊢ Fock.deg (m ∘ Sum.inl) + Fock.deg (n ∘ Sum.inl) + (Fock.deg (m ∘ Sum.inr) + Fock.deg (n ∘ Sum.inr)) = k + l
  · omega
  --> ⊢ Lay.cls (m ∘ Sum.inl + n ∘ Sum.inl + (m ∘ Sum.inr + n ∘ Sum.inr)) = (a + x) % 2 + 2 * ((b + y) % 2)
  · rw [add_add_add_comm, cls_add, h.cls, g.cls]; /-> ⊢ (a % 2 + 2 * (b % 2) + (x % 2 + 2 * (y % 2))) % 2 + 2 * (((a % 2 + 2 * (b % 2)) / 2 + (x % 2 + 2 * (y % 2)) / 2) % 2) = (a + x) % 2 + 2 * ((b + y) % 2) -/ omega

namespace Cut
variable (C : Cut e t)
include C

theorem co_eq (g : Coded k a b m c) (h) (p : k ≤ 4 := by decide) : co e t h m = fokCo e t h (c 0) (c 1) ∧ (a % 2 + b % 2 ≠ 0 → co e t h m = 0) := by
  obtain ⟨p, q, r⟩ : deg (m ∘ .inl) ≤ layTop e ∧ deg (m ∘ .inr) ≤ layTop e ∧ deg (m ∘ .inl) + deg (m ∘ .inr) ≤ layTop e := by have := C.sizes; have := g.deg; /-> this✝ : (max 4 (layFine (4 * e + 1)) < layCut e t ∧ layMax e t < 8 ∧ layMax e t ≤ layCut e t ∧ layCut e t ≤ layD (4 * e + 1) ∧ layCut e t ≤ layD (4 * e + 2) ∧ layMax e t + layCut e t ≤ layD (4 * e)) ∧ layD (4 * e) ≤ layTop e;  this : deg (m ∘ Sum.inl) + deg (m ∘ Sum.inr) = k -/ omega
  refine ⟨by simp only [fokCo, g.code, C.add_enc r]; rfl, fun l => ?_⟩
  --> l : a % 2 + b % 2 ≠ 0  ⊢ co e t h m = 0
  replace l := g.cls.trans_ne (c := 0) (by omega)
  --> l : cls (m ∘ Sum.inl + m ∘ Sum.inr) ≠ 0
  rw [co, C.coef_zero (by rwa [deg_add]) (l ·.2), phi, layPhi, C.cls_enc p, C.cls_enc q]; /-> ⊢ (if h = 0 then if (layDeg (enc (m ∘ Sum.inr)) + layDeg (enc (m ∘ Sum.inl))) % 2 = 0 ∧ cls (m ∘ Sum.inl) = cls (m ∘ Sum.inr) then fokPhi (fokP2_row e t (enc (m ∘ Sum.inr)) (layDeg (enc (m ∘ Sum.inl))) + layRank e (enc (m ∘ Sum.inl))) else 0 else -layMu e * 0) = 0 -/ simp [Ne.symm (mt cls_add_zero.2 l)]

theorem hess_eq (h) : hess e t h = of fun i j => owns h i * owns h j * co e t h (unit (leg i) + unit (leg j)) := by
  ext i j
  --> i j : Tri e
  --> ⊢ hess e t h i j = of (fun i j => owns h i * owns h j * co e t h (unit (leg i) + unit (leg j))) i j
  obtain ⟨a, b⟩ := C.co_eq ((C.coded i).add (C.coded j) C) h
  --> a : co e t h (unit (leg i) + unit (leg j)) = fokCo e t h (layAdd (fokUnit e 0 ↑i) (fokUnit e 0 ↑j)) (layAdd (fokUnit e 1 ↑i) (fokUnit e 1 ↑j))
  --> b : (sec i + sec j) % 2 + (sec i / 2 + sec j / 2) % 2 ≠ 0 → co e t h (unit (leg i) + unit (leg j)) = 0
  obtain ⟨p, q⟩ := C.ix i, C.ix j
  --> p : fokIx e (sec i) (pos i) = ↑i ∧ pos i < 3 * layDim e (sec i) ∧ sec i < 4
  --> q : fokIx e (sec j) (pos j) = ↑j ∧ pos j < 3 * layDim e (sec j) ∧ sec j < 4
  rw [hess, bl_apply, of_apply]; split_ifs with k
  --> k : sec i = sec j
  --> ⊢ fokC2 e t h (sec i) (pos i) (pos j) = owns h i * owns h j * co e t h (unit (leg i) + unit (leg j))
  · rw [fokC2, if_pos C.ht, p.1, k, q.1, a]; simp only [owns, ite_zero_mul_ite_zero]; /-> ⊢ fokCo2 e t h ↑i ↑j = (if ↑i % 3 / 2 = h ∧ ↑j % 3 / 2 = h then 1 * 1 else 0) * fokCo e t h (layAdd (fokUnit e 0 ↑i) (fokUnit e 0 ↑j)) (layAdd (fokUnit e 1 ↑i) (fokUnit e 1 ↑j)) -/ simp [fokCo2, fokTwo]
  --> k : ¬sec i = sec j  ⊢ 0 = owns h i * owns h j * co e t h (unit (leg i) + unit (leg j))
  · rw [b (by omega), mul_zero]

theorem term_low (w) : term e t h 0 w = fokC0 e t h ∧ term e t h 2 w = qf (hess e t h) w :=
  ⟨(poly_zero ..).trans (C.co_eq (k := 0) (a := 0) (b := 0) (c := fun _ => layOne e) (by constructor <;> simp [zero_mono, C.one_eq]) h).1, C.hess_eq h ▸ poly_two ..⟩

theorem low_defect : ∃ R, Rem e (layCut e t) R ∧ ∀ k ≤ layMax e t,
    Bdd (fun z => (hom k (defect e - T e R)).sym z - ∑ h ∈ range 2, dress (qf (bl (fokQ e h)) z) (term e t h · (stack e *ᵥ z)) k) (layYErr e t k) := by
  obtain ⟨R, a, b⟩ := C.low
  --> R : Fock (Mode e);  a : Rem e (layCut e t) R
  --> b : ∀ k ≤ layMax e t, Bdd (fun z => ((hom k) ((T e) (V e - R))).sym z - dress (qf (bl (layQ2 e)) z) (fun x => poly₂ x (phi e t) (bl (layM1 e) *ᵥ z) (bl (layM2 e) *ᵥ z)) k) (layTVErr e t k)
  refine ⟨R, a, fun k l => ((b k l).add ((C.low_V (by have := C.sizes; omega)).const_mul _)).congr fun z => ?_⟩
  --> k : ℕ;  l : k ≤ layMax e t;  z : Mode e → ℝ
  --> ⊢ ((hom k) ((T e) (V e - R))).sym z - dress (qf (bl (layQ2 e)) z) (fun x => poly₂ x (phi e t) (bl (layM1 e) *ᵥ z) (bl (layM2 e) *ᵥ z)) k + -layMu e * (((hom k) (V e)).sym z - dress (qf (bl (layQ e)) z) (fun x => poly x (coef e (4 * e + 1)) (bl (layL e) *ᵥ z)) k) = …
  rw [sum_range_succ, sum_range_one, show fokQ e 0 = layQ2 e from rfl, show fokQ e 1 = layQ e from rfl]
  --> ⊢ … = … - (dress (qf (bl (layQ2 e)) z) (fun x => term e t 0 x (stack e *ᵥ z)) k + dress (qf (bl (layQ e)) z) (fun x => term e t 1 x (stack e *ᵥ z)) k)
  simp only [term_stack, dress, mul_left_comm _ (-_ : ℝ), ← Finset.mul_sum, defect, map_sub, map_smul, Fock.sym, inner_sub_right, inner_smul_right]; ring

end Cut

theorem Sect.mcm (S : Sect e) : bl (fokMCM e t h) = (stack e)ᵀ * (hess e t h * stack e) ∧ bl (fokY2 e t h) = sqr e (fokMCM e t h) + fokC0 e t h • sqr e (fokQ e h) := by
  have := Fact.mk S
  --> this : Fact (Sect e)
  bls []; /-> ⊢ (bl (fokMCM e t h) = bl fun s i j => ∑ k ∈ range (Lab.dim (Tri e) s), fokM3 e s k i * ∑ k_1 ∈ range (Lab.dim (Tri e) s), fokC2 e t h s k k_1 * fokM3 e s k_1 j) ∧ bl (fokY2 e t h) = bl fun s i j => fokMCM e t h s i j + fokC0 e t h * fokQ e h s i j -/ exact ⟨rfl, rfl⟩

def Sparse (P : Tri e → Tri e → Tri e → Tri e → ℝ) : Prop := ∀ i j k l, P i j k l = P j i k l ∧ (fokXor e i j k ≠ sec l → P i j k l = 0)

end Cb.Lay
end
end

section -- Lay.Four
/-! The degrees 0, 2 and 4 of `defect e`. -/

noncomputable section
namespace Cb.Lay
open Real Finset Matrix Numerics Cb.Fock Lab RealInnerProductSpace

variable {e : ℕ}

theorem Ctx.vacuum (C : Ctx e) : ‖V e - coh 0‖ ≤ layV0 e := by
  have a := C.split.hom 0 0
  --> a : ((hom 0) (V e)).sym ((row e (fokX e 0))ᵀ *ᵥ 0) = poly 0 (trueDer e (4 * e + 1)) 0
  have b := C.beta.err 0 zero_le
  --> b : (nrm 0 fun m => trueDer e (4 * e + 1) m - coef e (4 * e + 1) m) ≤ layErr (4 * e + 1) 0
  obtain ⟨y, p, q⟩ := given C.M C.C C.he C.G 8
  --> y : ℝ;  p : moment e (8 % 3) (8 / 3) = rexp y;  q : |y - fokVal e 8| ≤ fokRad e 8
  rw [sym_hom (p := Pi.single 0 ((V e).sym 0)) fun r => (hasSum_ite_eq 0 _).congr_fun (by simp +contextual [Pi.single_apply]), poly_zero] at a
  --> a : Pi.single 0 ((V e).sym 0) 0 = trueDer e (4 * e + 1) 0
  simp [nrm, avg_zero, sqrt_sq_eq_abs, ← a, coef, ← C.one_eq, Fock.sym, moment] at b p
  --> b : |⟪coh 0, V e⟫ - layCoef (4 * e + 1) (layOne e)| ≤ layErr (4 * e + 1) 0;  p : ‖V e‖ ^ 2 = rexp y
  refine le_sqrt_of_sq_le ?_
  --> ⊢ ‖V e - coh 0‖ ^ 2 ≤ rexp (fokVal e 8 + fokRad e 8) - 2 * (layCoef (4 * e + 1) (layOne e) - layErr (4 * e + 1) 0) + 1
  grw [← q, ← le_abs_self, norm_sub_sq_real, p, ← real_inner_self_eq_norm_sq, inner_coh, real_inner_comm]
  --> ⊢ rexp y - 2 * ⟪coh 0, V e⟫ + rexp (0 ⬝ᵥ 0) ≤ rexp (fokVal e 8 + (y - fokVal e 8)) - … + 1
  simp; /-> ⊢ rexp y ≤ rexp y - 2 * (layCoef (4 * e + 1) (layOne e) - layErr (4 * e + 1) 0) + 2 * ⟪coh 0, V e⟫ -/ linarith only [abs_le.1 b]

theorem layX2_symm (e s i j) : layX2 e s i j = layX2 e s j i := by rw [layX2, layX2, add_comm]

theorem Cut.two (C : Cut e 0) : ∃ R, Rem e (layCut e 0) R ∧ ‖hom 0 (defect e - T e R)‖ ≤ layY0 e
    ∧ Bdd (fun z => (hom 2 (defect e - T e R)).sym z - qf (bl (layX2 e)) z) (layYErr e 0 2) := by
  obtain ⟨R, a, b⟩ := C.low_defect
  --> R : Fock (Mode e);  a : Rem e (layCut e 0) R
  --> b : ∀ k ≤ layMax e 0, Bdd (fun z => ((hom k) (defect e - (T e) R)).sym z - ∑ h ∈ range 2, dress (qf (bl (fokQ e h)) z) (fun x => term e 0 h x (stack e *ᵥ z)) k) (layYErr e 0 k)
  refine ⟨R, a, ((b 0 zero_le).add (bdd_const _)).norm_le (by simp [dress, C.term_low]), (b 2 (C.D.1 e C.he 0 C.ht)).congr fun z => congrArg _ ?_⟩
  --> z : Mode e → ℝ
  --> ⊢ ∑ h ∈ range 2, dress (qf (bl (fokQ e h)) z) (fun x => term e 0 h x (stack e *ᵥ z)) 2 = qf (bl (layX2 e)) z
  let Y := sqr e (fokY2 e 0 0) + sqr e (fokY2 e 0 1)
  rw [show bl (layX2 e) = (0.5 : ℝ) • (Y + Yᵀ) by bls [Y]; /-> ⊢ bl (layX2 e) = bl fun s i j => 0.5 * (fokY2 e 0 0 s i j + fokY2 e 0 1 s i j + (fokY2 e 0 0 s j i + fokY2 e 0 1 s j i)) -/ rfl]
  --> ⊢ ∑ h ∈ range 2, dress (qf (bl (fokQ e h)) z) (fun x => term e 0 h x (stack e *ᵥ z)) 2 = qf (0.5 • (Y + Yᵀ)) z
  trans qf Y z
  --> ⊢ ∑ h ∈ range 2, dress (qf (bl (fokQ e h)) z) (fun x => term e 0 h x (stack e *ᵥ z)) 2 = qf Y z
  · simp only [dress, sum_range_succ, Nat.reduceDiv, Nat.reduceMul, Nat.reduceSub, C.term_low]
    dots [Y, C.mcm, qf, sum_range_zero, Nat.factorial]; push_cast; ring
  --> ⊢ qf Y z = qf (0.5 • (Y + Yᵀ)) z
  · dots [qf, dot_flip Y]; /-> ⊢ z ⬝ᵥ Yᵀ *ᵥ z / 2 = 0.5 * (z ⬝ᵥ Yᵀ *ᵥ z + z ⬝ᵥ Yᵀ *ᵥ z) / 2 -/ ring

def dressed (e h : ℕ) : Matrix (Tri e) (Tri e) ℝ := hess e 1 h + (fokC0 e 1 h / 2) • hess e 2 h

def quartic (e h : ℕ) : (Tri e → ℝ) → ℝ := term e 1 h 4 + qf (hess e 2 h) * qf (dressed e h)

def y₂ (e) : Fock (Mode e) := ofSym (qf (bl (layX2 e)))

def y₄ (e) : Fock (Mode e) := ofSym fun z => (quartic e 0 + quartic e 1) (stack e *ᵥ z)

namespace Cut
variable (C : Cut e 1)
include C

theorem tensor (h) : letI P (i j k l : Tri e) := fokP4 e h i j k l; Ten (quartic e h) P ∧ Sparse P := by
  have a : (hess e 2 h)ᵀ = hess e 2 h := by unfold hess fokC2; /-> ⊢ (bl fun s v w => if 2 < 2 then fokCo2 e 2 h (fokIx e s v) (fokIx e s w) else layA3 e h s (max v w) (min v w))ᵀ = bl fun s v w => if 2 < 2 then fokCo2 e 2 h (fokIx e s v) (fokIx e s w) else layA3 e h s (max v w) (min v w) -/ simp [bl_transpose, max_comm, min_comm]
  have b : (dressed e h)ᵀ = dressed e h := by dots [dressed, a, C.hess_eq]; congr 1; ext; /-> i✝ j✝ : Tri e  ⊢ (of fun i j => owns h i * owns h j * co e 1 h (unit (leg i) + unit (leg j)))ᵀ i✝ j✝ = of (fun i j => owns h i * owns h j * co e 1 h (unit (leg i) + unit (leg j))) i✝ j✝ -/ simp [add_comm, mul_comm]
  have c (i j : Tri e) : fokAR e 0 h i j = hess e 2 h i j ∧ fokAR e 1 h i j = dressed e h i j := by
    bls [dressed]; /-> ⊢ fokAR e 0 h ↑i ↑j = hess e 2 h i j ∧ fokAR e 1 h ↑i ↑j = bl (fun s i j => fokC2 e 1 h s i j + fokC0 e 1 h / 2 * fokC2 e 2 h s i j) i j -/ constructor <;> exact if_pos (max_lt i.2 j.2)
  have d (i j k l) := C.co_eq (((C.coded i).add (C.coded j) C).add ((C.coded k).add (C.coded l) C) C) h
  simp only [← add_assoc] at d
  replace c (i j k l : Tri e) : fokP4 e h i j k l = owns h i * owns h j * owns h k * owns h l * co e 1 h (unit (leg i) + unit (leg j) + unit (leg k) + unit (leg l))
      + Fock.six (hess e 2 h · ·) (dressed e h · ·) i j k l := by
    simp only [fokP4, c, d, owns, ite_zero_mul_ite_zero, mul_one, and_assoc]; rw [boole_mul]; rfl
  simp only [c]
  refine ⟨(ten_poly ..).add (ten_qf a b), fun i j k l => ⟨?_, fun p => ?_⟩⟩
  --> i j k l : Tri e  ⊢ (long)
  · simp only [Fock.six, IsSymm.apply a i j, IsSymm.apply b i j]; ring_nf
  --> i j k l : Tri e;  p : fokXor e ↑i ↑j ↑k ≠ sec l
  --> ⊢ (fun i j k l => owns h i * owns h j * owns h k * owns h l * co e 1 h (unit (leg i) + unit (leg j) + unit (leg k) + unit (leg l)) + Fock.six (fun x1 x2 => hess e 2 h x1 x2) (fun x1 x2 => dressed e h x1 x2) i j k l) i j k l = 0
  have z (i j k l) (p : ¬(sec i = sec j ∧ sec k = sec l)) : hess e 2 h i j * dressed e h k l = 0 := by bls [dressed, bl_apply, ite_zero_mul_ite_zero, if_neg p]
  replace p : (sec i + sec j + sec k + sec l) % 2 + (sec i / 2 + sec j / 2 + sec k / 2 + sec l / 2) % 2 ≠ 0 := by
    have := (C.ix l).2.2; simp only [fokXor, sec] at p this ⊢; /-> p : (laySec e (↑i / 3) + laySec e (↑j / 3) + laySec e (↑k / 3)) % 2 + 2 * ((laySec e (↑i / 3) / 2 + laySec e (↑j / 3) / 2 + laySec e (↑k / 3) / 2) % 2) ≠ laySec e (↑l / 3);  this : laySec e (↑l / 3) < 4  ⊢ (laySec e (↑i / 3) + laySec e (↑j / 3) + laySec e (↑k / 3) + laySec e (↑l / 3)) % 2 + (laySec e (↑i / 3) / 2 + laySec e (↑j / 3) / 2 + laySec e (↑k / 3) / 2 + laySec e (↑l / 3) / 2) % 2 ≠ 0 -/ omega
  simp (disch := omega) only [(d i j k l).2 p, Fock.six, z]; /-> ⊢ owns h i * owns h j * owns h k * owns h l * 0 + (0 + 0 + 0 + 0 + 0 + 0) = 0 -/ ring

theorem quart : letI P (i j k l : Tri e) := fokQuart e i j k l; Ten (quartic e 0 + quartic e 1) P ∧ Sparse P := by
  obtain ⟨⟨a, b⟩, c, d⟩ := C.tensor 0, C.tensor 1
  --> a : Ten (quartic e 0) fun i j k l => fokP4 e 0 ↑i ↑j ↑k ↑l
  --> b : Sparse fun i j k l => fokP4 e 0 ↑i ↑j ↑k ↑l
  --> c : Ten (quartic e 1) fun i j k l => fokP4 e 1 ↑i ↑j ↑k ↑l
  --> d : Sparse fun i j k l => fokP4 e 1 ↑i ↑j ↑k ↑l
  simp only [fokQuart]
  --> ⊢ (Ten (quartic e 0 + quartic e 1) fun i j k l => fokP4 e 0 ↑i ↑j ↑k ↑l + fokP4 e 1 ↑i ↑j ↑k ↑l) ∧ Sparse fun i j k l => fokP4 e 0 ↑i ↑j ↑k ↑l + fokP4 e 1 ↑i ↑j ↑k ↑l
  exact ⟨a.add c, fun i j k l => ⟨congrArg₂ _ (b ..).1 (d ..).1, fun p => (congrArg₂ _ ((b ..).2 p) ((d ..).2 p)).trans (add_zero _)⟩⟩

theorem four (l : 4 ≤ layMax e 1) : (∀ z, (y₄ e).sym z = (quartic e 0 + quartic e 1) (stack e *ᵥ z))
    ∧ ∃ R, Rem e (layCut e 1) R ∧ ‖hom 4 (defect e - T e R) - y₄ e‖ ≤ layY4Err e := by
  have := Fact.mk C.toSect
  --> this : Fact (Sect e)
  obtain ⟨R, a, b⟩ := C.low_defect
  --> R : Fock (Mode e);  a : Rem e (layCut e 1) R
  --> b : ∀ k ≤ layMax e 1, Bdd (fun z => ((hom k) (defect e - (T e) R)).sym z - ∑ h ∈ range 2, dress (qf (bl (fokQ e h)) z) (fun x => term e 1 h x (stack e *ᵥ z)) k) (layYErr e 1 k)
  suffices h : Bdd (fun z => (hom 4 (defect e - T e R)).sym z - (quartic e 0 + quartic e 1) (stack e *ᵥ z)) (layY4Err e) by
    --> h : Bdd (fun z => ((hom 4) (defect e - (T e) R)).sym z - (quartic e 0 + quartic e 1) (stack e *ᵥ z)) (layY4Err e)
    obtain ⟨G, p, q⟩ := h
    --> G : Fock (Mode e);  p : ‖G‖ ≤ layY4Err e
    --> q : ∀ (z : Mode e → ℝ), G.sym z = (fun z => ((hom 4) (defect e - (T e) R)).sym z - (quartic e 0 + quartic e 1) (stack e *ᵥ z)) z
    replace q (z) := (inner_sub_right ..).trans ((congrArg _ (q z)).trans (sub_sub_cancel ..))
    --> q : ∀ (z : Mode e → ℝ), ⟪coh z, (hom 4) (defect e - (T e) R) - G⟫ = (quartic e 0 + quartic e 1) (stack e *ᵥ z)
    rw [y₄, ofSym_eq q]; /-> ⊢ (∀ (z : Mode e → ℝ), ((hom 4) (defect e - (T e) R) - G).sym z = …) ∧ ∃ R_1, Rem e (layCut e 1) R_1 ∧ ‖(hom 4) (defect e - (T e) R_1) - ((hom 4) (defect e - (T e) R) - G)‖ ≤ layY4Err e -/ exact ⟨q, R, a, by rwa [sub_sub_cancel]⟩
  refine (((b 4 l).add (.sum (s := range 2) fun h _ => (bdd_qf (sqr e (fokD e h))).mul
    (bdd_qf (sqr e (fokY2 e 1 h) - (fokC0 e 1 h / 2) • sqr e (fokD e h))) (hom_qf _) (hom_qf _))).congr fun z => ?_).mono (by bls [fro_bl]; /-> ⊢ layYErr e 1 4 + ∑ x ∈ range 2, √↑((2 + 2).choose 2) * (√(∑ x_1 ∈ range 4, ∑ x_2 ∈ range (fokN e), ∑ j ∈ range (fokN e), fokD e x x_1 x_2 j ^ 2) / √2 * (√(∑ x_1 ∈ range 4, ∑ x_2 ∈ range (fokN e), ∑ j ∈ range (fokN e), (fokY2 e 1 x x_1 x_2 j - fokC0 e 1 x / 2 * fokD e x x_1 x_2 j) ^ 2) / √2)) ≤ layY4Err e -/ rfl)
  --> z : Mode e → ℝ
  --> ⊢ … - ∑ h ∈ range 2, dress (qf (bl (fokQ e h)) z) (fun x => term e 1 h x (stack e *ᵥ z)) 4 + ∑ j ∈ range 2, qf (sqr e (fokD e j)) z * qf (sqr e (fokY2 e 1 j) - (fokC0 e 1 j / 2) • sqr e (fokD e j)) z = ((hom 4) (defect e - (T e) R)).sym z - …
  simp only [quartic, Pi.add_apply, Pi.mul_apply, dress, sum_range_succ, Nat.reduceDiv, Nat.reduceMul, Nat.reduceSub, C.term_low]
  dots [show ∀ h, sqr e (fokD e h) = _ from fun h => (bl_sub (fokQ e h) (fokMCM e 2 h)).symm, dressed, C.mcm, qf, sum_range_zero, Nat.factorial]; push_cast; ring

end Cut
end Cb.Lay
end
end

section -- Op.Vecs
/-! The explicit part of the defect, and its slices. Slot 0 is Γ(X) yy, and slot `sid i` is Γ(X) a_w yy, where w is row `i` of opY. Slots 1 to 3 are unused. -/

noncomputable section
namespace Cb.Lay
open Real Finset Matrix Numerics Cb.Fock Lab

variable {e k : ℕ}

theorem Sect.xor (S : Sect e) {i j k l u v w x : Tri e} (h : fokXor e i j k = sec l)
    (p : ∀ f : ℕ → ℕ, f (sec i) + f (sec j) + f (sec k) + f (sec l) = f (sec u) + f (sec v) + f (sec w) + f (sec x) := by intro; ring) : fokXor e u v w = sec x := by
  have a := p id; have b := p (· / 2); have := (S.ix x).2.2; simp only [fokXor, sec, id] at a b h this ⊢
  --> h : (laySec e (↑i / 3) + laySec e (↑j / 3) + laySec e (↑k / 3)) % 2 + 2 * ((laySec e (↑i / 3) / 2 + laySec e (↑j / 3) / 2 + laySec e (↑k / 3) / 2) % 2) = laySec e (↑l / 3)
  --> a : laySec e (↑i / 3) + laySec e (↑j / 3) + laySec e (↑k / 3) + laySec e (↑l / 3) = laySec e (↑u / 3) + laySec e (↑v / 3) + laySec e (↑w / 3) + laySec e (↑x / 3)
  --> b : laySec e (↑i / 3) / 2 + laySec e (↑j / 3) / 2 + laySec e (↑k / 3) / 2 + laySec e (↑l / 3) / 2 = laySec e (↑u / 3) / 2 + laySec e (↑v / 3) / 2 + laySec e (↑w / 3) / 2 + laySec e (↑x / 3) / 2
  --> this : laySec e (↑x / 3) < 4
  --> ⊢ (laySec e (↑u / 3) + laySec e (↑v / 3) + laySec e (↑w / 3)) % 2 + 2 * ((laySec e (↑u / 3) / 2 + laySec e (↑v / 3) / 2 + laySec e (↑w / 3) / 2) % 2) = laySec e (↑x / 3)
  generalize laySec e = f at *; grind only

theorem ten {lo hi n f i j k s v} (a : fokTen lo hi n f) (h : fokXor e i j k = s) (p : v < n * layDim e s) : a.T e i j k v = f e i j k s v := by
  trans a.new e i j k v
  --> ⊢ a.T e i j k v = a.new e i j k v
  · simp +contextual only [a.T_eq, a.old_eq, ite_self]
  --> ⊢ a.new e i j k v = f e i j k s v
  rw [a.new_eq, h, if_pos p]

theorem Sect.sum_row (S : Sect e) {G : ℕ → ℕ → ℕ → ℝ} {g : ℕ → ℝ} {F : Tri e → ℝ} {ι} [Lab ι] [Dims ι] (l : ι) (h : ∀ x, sec l = sec x → g (pos x) = F x) :
    ∑ w ∈ range (3 * layDim e (sec l)), G (sec l) (pos l) w * g w = ∑ x, bl G l x * F x := by
  have := Fact.mk S
  --> this : Fact (Sect e)
  exact (sum_bl (κ := Tri e) G l fun _ => g).symm.trans (by simp +contextual only [bl_apply, ite_zero_mul, h])

theorem Sect.pass (S : Sect e) {P} (G) (h : Sparse P) : Sparse (e := e) (pass (bl G) P) := by
  refine fun i j k l => ⟨by simp only [Fock.pass, (h i j _ _).1], fun p => sum_eq_zero fun x _ => ?_⟩
  --> i j k l : Tri e;  p : fokXor e ↑i ↑j ↑k ≠ sec l;  x : Tri e;  x✝ : x ∈ univ
  --> ⊢ bl G l x * P i j x k = 0
  rw [bl_apply, ite_zero_mul, ite_eq_right_iff]
  --> ⊢ sec l = sec x → G (sec l) (pos l) (pos x) * P i j x k = 0
  exact fun q => mul_eq_zero_of_right _ ((h ..).2 fun r => p (q ▸ S.xor r))

def twice (i j : ℕ) : ℝ := if j = i then 1 else if j < i then 2 else 0

theorem fokHalf_eq (i : Fin k) {f : ℕ → ℝ} {F : Fin k → ℝ} (h : ∀ j : Fin k, j.1 ≤ i → f j = F j) : fokHalf i f = ∑ j : Fin k, twice i j * F j := by
  rw [fokHalf, sum_subset_zero_on_sdiff (range_mono i.2) (g := fun j => twice i j * f j) (by grind [twice]) (by push_cast; grind [twice]), sum_range]
  --> ⊢ ∑ i_1, twice ↑i ↑i_1 * f ↑i_1 = ∑ j, twice ↑i ↑j * F j
  exact sum_congr rfl fun j _ => by specialize h j; /-> j : Fin k;  h : ↑j ≤ ↑i → f ↑j = F j;  x✝ : j ∈ univ  ⊢ twice ↑i ↑j * f ↑j = twice ↑i ↑j * F j -/ grind only [twice]

theorem sum_twice {F : Fin k → Fin k → ℝ} (h : ∀ i j, F i j = F j i) : ∑ i : Fin k, ∑ j : Fin k, twice i j * F i j = ∑ i, ∑ j, F i j := by
  have a (i j : Fin k) : twice i j * F i j = 2 * F j i - twice j i * F j i := by rw [h i]; clear h; /-> ⊢ twice ↑i ↑j * F j i = 2 * F j i - twice ↑j ↑i * F j i -/ grind only [twice]
  have := (Fintype.sum_congr _ _ fun i => Fintype.sum_congr _ _ (a i)).trans sum_comm
  --> this : ∑ a, ∑ a_1, twice ↑a ↑a_1 * F a a_1 = ∑ y, ∑ x, (2 * F y x - twice ↑y ↑x * F y x)
  simp only [sum_sub_distrib, ← Finset.mul_sum] at this; /-> this : ∑ a, ∑ a_1, twice ↑a ↑a_1 * F a a_1 = 2 * ∑ i, ∑ i_1, F i i_1 - ∑ x, ∑ x_1, twice ↑x ↑x_1 * F x x_1 -/ linarith only [this]

theorem sum_eighth {n} {F : Fin n → Fin n → Fin n → Fin n → ℝ} (a : ∀ i j k l, F i j k l = F j i k l) (b : ∀ i j k l, F i j k l = F k l i j) :
    ∑ i : Fin n, ∑ k : Fin n, twice i k * ∑ j : Fin n, twice i j * ∑ l : Fin n, twice k l * F i j k l = ∑ i, ∑ j, ∑ k, ∑ l, F i j k l := by
  rw [sum_twice fun i k => by simp only [Finset.mul_sum]; rw [sum_comm]; simp only [b i, mul_left_comm], ← sum_twice (F := (∑ k, ∑ l, F · · k l)) fun i j => by simp only [a i j]]
  --> ⊢ ∑ i, ∑ j, ∑ j_1, twice ↑i ↑j_1 * ∑ l, twice ↑j ↑l * F i j_1 j l = ∑ i, ∑ j, twice ↑i ↑j * ∑ k, ∑ l, F i j k l
  congr! 1 with i; rw [sum_comm]; congr! 1 with j; /-> i : Fin n;  a✝¹ : i ∈ univ;  j : Fin n;  a✝ : j ∈ univ  ⊢ ∑ x, twice ↑i ↑j * ∑ l, twice ↑x ↑l * F i j x l = twice ↑i ↑j * ∑ k, ∑ l, F i j k l -/ rw [← Finset.mul_sum, sum_twice fun k l => by rw [b, a, b]]

theorem Sect.y4 (S : Sect e) {f z} {P : Tri e → Tri e → Tri e → Tri e → ℝ} (E : fokY4.Env e z) (h : Ten f P) (s : Sparse P) (q : ∀ i j k l : Tri e, fokQuart e i j k l = P i j k l) :
    letI W := Fock.pass (bl (fokG3 e z)) (Fock.pass (bl (fokG3 e z)) P); E.ret = √((∑ i, ∑ j, ∑ k, ∑ l, W i j k l * W k l i j) / 24) := by
  have := Fact.mk S
  --> this : Fact (Sect e)
  obtain ⟨Λ, h, p⟩ := h
  --> Λ : (Tri e → ℝ) → (Tri e → ℝ) → (Tri e → ℝ) → (Tri e → ℝ) → ℝ;  h : Form f Λ
  --> p : ∀ (i j k l : Tri e), Λ (Pi.single i 1) (Pi.single j 1) (Pi.single k 1) (Pi.single l 1) = P i j k l
  have b {i j k l : Tri e} (x : fokXor e i j k = sec l) : E.b.T e i j k (pos l) = ∑ y, bl (fokG3 e z) l y * P i j k y := by
    rw [ten _ x (S.ix l).2.1, E.p_eq]; /-> ⊢ ∑ w ∈ range (3 * layDim e (sec l)), fokG3 e z (sec l) (pos l) w * vecP0_T e (↑i) (↑j) (↑k) w = ∑ y, bl (fokG3 e z) l y * P i j k y -/ exact S.sum_row l fun y r => by rw [tidy% ten (env_top% vecP0) (x.trans r) (S.ix y).2.1, (S.ix y).1, q]
  replace s := S.pass (fokG3 e z) (S.pass (fokG3 e z) s)
  --> s : Sparse (Fock.pass (bl (fokG3 e z)) (Fock.pass (bl (fokG3 e z)) P))
  set W := Fock.pass _ (Fock.pass _ P)
  --> ⊢ E.ret = √((∑ i, ∑ j, ∑ k, ∑ l, W i j k l * W k l i j) / 24)
  have c {i j k l : Tri e} (o : j.1 ≤ i) (x : fokXor e i j k = sec l) : E.c i j k l = W i j k l := by
    rw [E.c_eq, E.q_eq]; refine S.sum_row l fun y r => ?_
    --> y : Tri e;  r : sec l = sec y
    --> ⊢ E.b.T e (max (↑i) (fokIx e (laySec e (↑l / 3)) 0 + pos y)) (max (↑j) (min (↑i) (fokIx e (laySec e (↑l / 3)) 0 + pos y))) (min (↑j) (fokIx e (laySec e (↑l / 3)) 0 + pos y)) (fokPos3 e ↑k) = Fock.pass (bl (fokG3 e z)) P i j y k
    rw [show fokIx e (laySec e (l / 3)) 0 + pos y = y from congr(fokIx e $r (pos y)).trans (S.ix y).1]; rw [r] at x
    --> x : fokXor e ↑i ↑j ↑k = sec y
    --> ⊢ E.b.T e (max ↑i ↑y) (max (↑j) (min ↑i ↑y)) (min ↑j ↑y) (fokPos3 e ↑k) = Fock.pass (bl (fokG3 e z)) P i j y k
    obtain u | u | u : i.1 ≤ y ∧ j.1 ≤ y ∨ y.1 ≤ i ∧ j.1 ≤ y ∨ y.1 ≤ i ∧ y.1 ≤ j := by omega
    all_goals simp only [max_eq_left, max_eq_right, min_eq_left, min_eq_right, u, o]; exact (b (S.xor x)).trans (by simp only [Fock.pass, ← p, h.s1, h.s2, h.s3])
  have d (i j k l) : W i j k l = W i j l k := by simp only [W, Fock.pass, Finset.mul_sum]; rw [sum_comm]; /-> ⊢ ∑ y, ∑ x, bl (fokG3 e z) l x * (bl (fokG3 e z) k y * P i j y x) = ∑ x, ∑ i_1, bl (fokG3 e z) k x * (bl (fokG3 e z) l i_1 * P i j i_1 x) -/ simp only [← p, h.s3, mul_left_comm]
  rw [E.ret_eq, sum_range, ← sum_eighth (fun i j k l => by rw [(s ..).1, d k]) fun _ _ _ _ => mul_comm ..]; simp only [E.t_eq, E.r_eq]; congr! 3 with i
  --> i : Fin (layN e * 3);  a✝ : i ∈ univ
  --> ⊢ (fokHalf ↑i fun k => fokHalf ↑i fun j => fokHalf k fun l => if fokXor e (↑i) j k = laySec e (l / 3) then E.c (↑i) j k l * E.c k l (↑i) j else 0) = ∑ k, twice ↑i ↑k * ∑ j, twice ↑i ↑j * ∑ l, twice ↑k ↑l * (W i j k l * W k l i j)
  refine fokHalf_eq i fun k _ => fokHalf_eq i fun j u => fokHalf_eq k fun l v => ?_
  --> k : Fin (layN e * 3);  x✝ : ↑k ≤ ↑i;  j : Fin (layN e * 3);  u : ↑j ≤ ↑i;  l : Fin (layN e * 3)
  --> v : ↑l ≤ ↑k
  --> ⊢ (if fokXor e ↑i ↑j ↑k = laySec e (↑l / 3) then E.c ↑i ↑j ↑k ↑l * E.c ↑k ↑l ↑i ↑j else 0) = W i j k l * W k l i j
  split_ifs with x
  --> x : fokXor e ↑i ↑j ↑k = laySec e (↑l / 3)
  --> ⊢ E.c ↑i ↑j ↑k ↑l * E.c ↑k ↑l ↑i ↑j = W i j k l * W k l i j
  exacts [by rw [c u x, c v (S.xor x)], (mul_eq_zero_of_left ((s ..).2 x) _).symm]

local notation "δ" i:max => Pi.single i 1

theorem Sect.leg (S : Sect e) {ι} [Lab ι] [Dims ι] (i : ι) {L z f p} [Decidable p] (h : IsLinearMap ℝ L) (k : ∀ x : Tri e, sec i = sec x → L (δ x) = if p then f (pos x) else 0) :
    L (bl (vecDot e z 0) i) = if p then vecLeg e z (sec i) (pos i) f else 0 := by
  rw [lin_eq h]; split_ifs at k ⊢
  --> h✝ : p;  k : ∀ (x : Tri e), sec i = sec x → L (δ x) = f (pos x)
  --> ⊢ ∑ i_1, bl (vecDot e z 0) i i_1 * L (δ i_1) = vecLeg e z (sec i) (pos i) f
  exacts [(S.sum_row i (k · · |>.symm)).symm, by simp +contextual [bl_apply, k]]

theorem sorted {Q : Fin k → Fin k → Prop} {i j} (h : ∀ i j, Q i j → Q j i) : Q (max i j) (min i j) → Q i j := by
  obtain p | p := le_total i j <;> simp +contextual [p, h j i]

abbrev xor3 (a b c : ℕ) := (a + b + c) % 2 + 2 * ((a / 2 + b / 2 + c / 2) % 2)

theorem Sect.cube (S : Sect e) {f Λ} (h : Form f Λ) (p : ∀ i j k l : Tri e, Λ (δ i) (δ j) (δ k) (δ l) = if fokXor e i j k = sec l then fokQuart e i j k l else 0) (i : Tri e) (a b c : Act e) :
    letI M := bl (vecDot e 2 0); Λ (δ i) (M a) (M b) (M c) = if xor3 (sec i) (sec a) (sec b) = sec c then vecQ3 e i a b c else 0 := by
  have := Fact.mk S
  --> this : Fact (Sect e)
  have o {a : Act e} {x : Tri e} (r : sec a = sec x) : fokIx e (laySec e a) (pos x) = x := congr(fokIx e $r (pos x)).trans (S.ix x).1
  rw [vecQ3]; refine S.leg a (h.lins.2.1 ..) fun j r => ?_
  --> j : Tri e;  r : sec a = sec j
  --> ⊢ Λ (δ i) (δ j) (bl (vecDot e 2 0) b) (bl (vecDot e 2 0) c) = if … then vecQ2 e (↑i) (fokIx e (laySec e ↑a) (pos j)) ↑b ↑c else 0
  rw [o r, r, vecQ2]; refine S.leg b (h.lins.2.2 ..) fun k r => ?_
  --> k : Tri e;  r : sec b = sec k
  --> ⊢ Λ (δ i) (δ j) (δ k) (bl (vecDot e 2 0) c) = if xor3 (sec i) (sec j) (sec b) = sec c then vecSort e (max ↑i ↑j) (min ↑i ↑j) (fokIx e (laySec e ↑b) (pos k)) (layPos e ↑c) else 0
  rw [o r, r, vecSort]; generalize q : vecP1_T _ _ _ _ _ = t
  --> t : ℝ
  --> q : vecP1_T e (max (max ↑i ↑j) ↑k) (max (min ↑i ↑j) (min (max ↑i ↑j) ↑k)) (min (min ↑i ↑j) (min (max ↑i ↑j) ↑k)) (layPos e ↑c) = t
  --> ⊢ Λ (δ i) (δ j) (δ k) (bl (vecDot e 2 0) c) = if xor3 (sec i) (sec j) (sec k) = sec c then t else 0
  let Q (i j k : Tri e) := Λ (δ i) (δ j) (δ k) (bl (vecDot e 2 0) c) = if xor3 (sec i) (sec j) (sec k) = sec c then t else 0
  have s (i j k) : (Q i j k ↔ Q j i k) ∧ (Q i j k ↔ Q i k j) := by simp only [Q, xor3, h.s1, h.s2, add_comm, add_left_comm, add_assoc, and_self]
  refine sorted (Q := (Q · · k)) (fun _ _ => (s ..).1.1) (sorted (Q := (Q · _ ·)) (by simp only [s, imp_self, implies_true]) (sorted (fun _ _ => (s ..).2.1) ?_))
  --> ⊢ Q (max (max i j) k) (max (min i j) (min (max i j) k)) (min (min i j) (min (max i j) k))
  suffices ∀ i j k : Tri e, vecP1_T e i j k (pos c) = t → Q i j k from this _ _ _ (by simpa only [Fin.coe_max, Fin.coe_min, pos] using q)
  --> ⊢ ∀ (i j k : Tri e), vecP1_T e (↑i) (↑j) (↑k) (pos c) = t → Q i j k
  intro i j k q
  --> r✝ : sec a = sec j✝;  r : sec b = sec k✝
  --> q✝ : vecP1_T e (max (max ↑i✝ ↑j✝) ↑k✝) (max (min ↑i✝ ↑j✝) (min (max ↑i✝ ↑j✝) ↑k✝)) (min (min ↑i✝ ↑j✝) (min (max ↑i✝ ↑j✝) ↑k✝)) (layPos e ↑c) = t
  --> q : vecP1_T e (↑i) (↑j) (↑k) (pos c) = t
  refine (S.leg c (f := vecP0_T e i j k) (p := fokXor e i j k = sec c) (h.lin ..) fun l r => ?_).trans (ite_congr rfl (fun x => ?_) fun _ => rfl)
  --> l : Tri e;  r : sec c = sec l
  --> ⊢ Λ (δ i) (δ j) (δ k) (δ l) = if fokXor e ↑i ↑j ↑k = sec c then vecP0_T e (↑i) (↑j) (↑k) (pos l) else 0
  · rw [p, r]; /-> ⊢ (if fokXor e ↑i ↑j ↑k = sec l then fokQuart e ↑i ↑j ↑k ↑l else 0) = if fokXor e ↑i ↑j ↑k = sec l then vecP0_T e (↑i) (↑j) (↑k) (pos l) else 0 -/ exact ite_congr rfl (fun x => by rw [tidy% ten (env_top% vecP0) x (S.ix l).2.1, (S.ix l).1]) fun _ => rfl
  --> x : xor3 (sec i) (sec j) (sec k) = sec c  ⊢ vecLeg e 2 (sec c) (pos c) (vecP0_T e ↑i ↑j ↑k) = t
  rw [← q, tidy% ten (env_top% vecP1) (v := pos c) x ((S.var c).2.1.trans_eq (one_mul _).symm), vecQ1, vecLeg]

theorem Cut.le_top (C : Cut e 1) {n} (h : n = k) (l : k ≤ 4) : n ≤ layTop e := by have := C.sizes; /-> this : (max 4 (layFine (4 * e + 1)) < layCut e 1 ∧ layMax e 1 < 8 ∧ layMax e 1 ≤ layCut e 1 ∧ layCut e 1 ≤ layD (4 * e + 1) ∧ layCut e 1 ≤ layD (4 * e + 2) ∧ layMax e 1 + layCut e 1 ≤ layD (4 * e)) ∧ layD (4 * e) ≤ layTop e -/ omega

theorem Cut.pivot (C : Cut e 1) {m : Mono e} (h : deg m = k + 1) (l : k < 4 := by decide) : ∃ (a : Act e) (n : Mono e), m = unit a + n ∧ deg n = k ∧ vecPiv e (enc m) = a ∧ vecRest e (enc m) = enc n := by
  have t := C.le_top h l
  --> t : deg m ≤ layTop e
  have p (i) (q : i ≤ layN e) (a : Act e) (r : a < i) (s : m a ≠ 0) : ∃ b, m b ≠ 0 ∧ vecSeek e (enc m) i = b := by
    induction i with
    --> q : 0 ≤ layN e;  r : ↑a < 0  ⊢ ∃ b, m b ≠ 0 ∧ vecSeek e (enc m) 0 = ↑b
    | zero => omega
    | succ i ih =>
      --> ih : i ≤ layN e → ↑a < i → ∃ b, m b ≠ 0 ∧ vecSeek e (enc m) i = ↑b;  q : i + 1 ≤ layN e
      --> r : ↑a < i + 1  ⊢ ∃ b, m b ≠ 0 ∧ vecSeek e (enc m) (i + 1) = ↑b
      rw [vecSeek, if_neg i.succ_ne_zero, Nat.add_sub_cancel, C.exp_enc t ⟨i, q⟩]; split_ifs with u
      --> u : m ⟨i, q⟩ = 0  ⊢ ∃ b, m b ≠ 0 ∧ vecSeek e (enc m) i = ↑b
      exacts [ih (le_of_lt q) ((Nat.le_of_lt_succ r).lt_of_ne (by rintro rfl; exact s u)), ⟨_, u, rfl⟩]
  obtain ⟨a, -, s⟩ := exists_ne_zero_of_sum_ne_zero (h.trans_ne k.succ_ne_zero)
  --> a : Fin (layN e);  s : m a ≠ 0
  obtain ⟨a, s, q⟩ := p _ le_rfl a a.2 s
  --> s✝ : m a✝ ≠ 0;  q : vecSeek e (enc m) (layN e) = ↑a
  obtain ⟨n, rfl⟩ := exists_add_of_le (a := unit a) (b := m) (update_le_iff.2 ⟨Nat.pos_of_ne_zero s, by simp⟩)
  --> n : Fin (layN e) → ℕ;  h : deg (unit a + n) = k + 1;  t : deg (unit a + n) ≤ layTop e
  --> p : ∀ i ≤ layN e, ∀ (a_1 : Act e), ↑a_1 < i → (unit a + n) a_1 ≠ 0 → ∃ b, (unit a + n) b ≠ 0 ∧ vecSeek e (enc (unit a + n)) i = ↑b
  --> s✝ : (unit a + n) a✝ ≠ 0;  s : (unit a + n) a ≠ 0;  q : vecSeek e (enc (unit a + n)) (layN e) = ↑a
  --> ⊢ ∃ a_1 n_1, unit a + n = unit a_1 + n_1 ∧ deg n_1 = k ∧ vecPiv e (enc (unit a + n)) = ↑a_1 ∧ vecRest e (enc (unit a + n)) = enc n_1
  exact ⟨a, n, rfl, by simpa [deg_add, deg_unit, add_comm 1] using h, q, by rw [vecRest, vecPiv, q, C.down_enc t, add_tsub_cancel_left]⟩

theorem sym_y₂ : (y₂ e).sym = qf (bl (layX2 e)) := funext (sym_ofSym ((bdd_qf _).imp fun _ => And.right))

theorem symm_X2 : (sqr e (layX2 e))ᵀ = bl (layX2 e) := (bl_transpose _).trans (congrArg _ (funext₃ fun _ _ _ => layX2_symm ..))

variable {κ : Type} [Fintype κ] [DecidableEq κ] {A : Matrix κ (Mode e) ℝ}

theorem lift_y₂ (s : Short A) (a b) : (lift A (y₂ e)).der (unit a + unit b) = (A * (A * (sqr e (layX2 e))ᵀ)ᵀ) a b :=
  der_qf (by simp [symm_X2, Matrix.mul_assoc]) (by ext; dots [s.sym, sym_y₂, qf]) ..

theorem Sect.dot (S : Sect e) (ι κ) [Lab ι] [Dims ι] [Lab κ] [Dims κ] (z y) (a : Lab.dim ι = vecLen e z) (b : Lab.dim κ = vecLen e y) :
    bl (vecDot e z y) = (bl (vecRow e z) : Matrix ι (Mode e) ℝ) * (bl (vecRow e y) : Matrix κ (Mode e) ℝ)ᵀ := by
  have := Fact.mk S
  --> this : Fact (Sect e)
  bls []; /-> ⊢ bl (vecDot e z y) = bl fun s i j => ∑ k ∈ range (fokN e), vecRow e z s i k * vecRow e y s j k -/ exact bl_congr fun s _ v p w q => if_pos ⟨a ▸ p, b ▸ q⟩

theorem vecRows : vecRow e 0 = fokM3 e ∧ vecRow e 1 = layX2 e ∧ vecRow e 2 = fokX e 0 ∧ vecRow e 3 = opY e ∧ ∀ z, vecRow e (z + 4) = opDamp e z := by simp [funext_iff, vecRow]

end Cb.Lay

namespace Cb.Op
open Finset Matrix Numerics Cb.Fock Cb.Lay Lab RealInnerProductSpace

def yy (e : ℕ) : Fock (Mode e) := y₂ e + y₄ e

def slot (e q : ℕ) : Fock (Act e) := ∑ m ∈ (range 5).biUnion mons with (deg m + min q 1 = 2 ∨ deg m + min q 1 = 4) ∧ cls m = q % 4, opCo e q (enc m) • basis m

abbrev sid {e} (i : Mode e) := sec i + 4 * (pos i + 1)

structure Vecs (e : ℕ) : Prop where
  invt : Invt (yy e)
  split : hom 2 (yy e) + hom 4 (yy e) = yy e
  two (z) : (hom 2 (yy e)).sym z = qf (bl (layX2 e)) z
  four : ∃ R, Rem e (layCut e 1) R ∧ ‖hom 4 (defect e - T e R - yy e)‖ ≤ layY4Err e
  zero : slot e 0 = lift (row e (fokX e 0)) (yy e)
  one {β} [Fintype β] [DecidableEq β] (c : ℝ) (Y : Matrix β (Mode e) ℝ) (μ i k) : Short (fromRows (c • row e (fokX e 0)) Y) → Y μ = sqr e (opY e) i →
    hom k (op (lift (fromRows (c • row e (fokX e 0)) Y) (yy e)) (basis (unit μ))) = c ^ k • hom k (slot e (sid i))
  co (q m) : q < 4 * fokN e + 4 → ⟪basis m, slot e q⟫ = if (deg m + min q 1 = 2 ∨ deg m + min q 1 = 4) ∧ cls m = q % 4 then opCo e q (enc m) else 0
  sq (q k) : q < 4 * fokN e + 4 → ‖hom k (slot e q)‖ ^ 2 = opSq e q k
  tot {β} [Fintype β] [DecidableEq β] (D : Matrix β (Mode e) ℝ) (z k) : z < 2 → Short D → Dᵀ * D = bl (opDamp e z) → ‖lift D (hom k (yy e))‖ ^ 2 = opTot e z k

variable {e : ℕ} {κ : Type} [Fintype κ] [DecidableEq κ] {A : Matrix κ (Mode e) ℝ}

theorem basis_slot (q m) : ⟪basis m, slot e q⟫ = if (deg m + min q 1 = 2 ∨ deg m + min q 1 = 4) ∧ cls m = q % 4 then opCo e q (enc m) else 0 := by
  simp only [slot, inner_sum, inner_smul_right, orthonormal_iff_ite.1 basis.orthonormal, mul_boole, sum_ite_eq]
  --> ⊢ (if m ∈ {m ∈ (range 5).biUnion mons | …} then opCo e q (enc m) else 0) = if (deg m + min q 1 = 2 ∨ deg m + min q 1 = 4) ∧ cls m = q % 4 then opCo e q (enc m) else 0
  exact if_congr (by simp [mem_mons]; omega) rfl rfl

namespace Vecs
variable (C : Cut e 1) (l : 4 ≤ layMax e 1)
include C l

theorem hom_yy (k) : hom k (yy e) = (if k = 2 then y₂ e else 0) + if k = 4 then y₄ e else 0 := by
  rw [yy, map_add, Hom.eq (k := 2) (F := y₂ e) (sym_y₂ ▸ hom_qf _), Hom.eq (k := 4) (F := y₄ e) (funext (C.four l).1 ▸ C.quart.1.choose_spec.1.hom.comp (stack e))]

theorem der_yy (s : Short A) (n) : (lift A (yy e)).der n = (if deg n = 2 then (lift A (y₂ e)).der n else 0) + if deg n = 4 then (lift A (y₄ e)).der n else 0 := by
  rw [der, ← (coeff_cut (deg · = deg n) _ n).trans (if_pos rfl), s.cut (· = _), hom_yy C l]
  --> ⊢ fact n * ((lift A) ((if deg n = 2 then y₂ e else 0) + if deg n = 4 then y₄ e else 0)).coeff n = …
  have : (0 : Fock κ).coeff n = 0 := by simpa using coeff_cut (fun _ => False) 0 n
  generalize deg n = k; /-> k : ℕ  ⊢ fact n * ((lift A) ((if k = 2 then y₂ e else 0) + if k = 4 then y₄ e else 0)).coeff n = (if k = 2 then ((lift A) (y₂ e)).der n else 0) + if k = 4 then ((lift A) (y₄ e)).der n else 0 -/ by_cases k = 2 <;> by_cases k = 4 <;> simp [der, *]

theorem der_lift (s : Short A) {ι} [Lab ι] [Dims ι] (z) (d : dim ι = vecLen e z) (J : Mono e →+ κ → ℕ) (u : Act e → κ) (c : ℝ) (hJ : ∀ a, J (unit a) = unit (u a))
    (hu : ∀ a, A (u a) = c • row e (fokX e 0) a) (x) (i : ι) (hx : A x = bl (vecRow e z) i) (m) (hd : deg (J m) = deg m) :
    (lift A (yy e)).der (unit x + J m) = c ^ deg m * if (deg m = 1 ∨ deg m = 3) ∧ cls m = sec i then vecDer e z (sec i) (pos i) (enc m) else 0 := by
  have := Fact.mk C.toSect
  --> this : Fact (Sect e)
  have o {n : Mono e} (h : deg n = 0) : n = 0 := by simpa [deg, funext_iff] using h
  rw [der_yy C l s, deg_add, deg_unit, hd, add_comm 1]
  --> ⊢ ((if deg m + 1 = 2 then ((lift A) (y₂ e)).der (unit x + J m) else 0) + if deg m + 1 = 4 then ((lift A) (y₄ e)).der (unit x + J m) else 0) = …
  by_cases h : deg m = 1 ∨ deg m = 3; swap
  --> h : ¬(deg m = 1 ∨ deg m = 3)
  · simp [not_or.1 h]
  --> h : deg m = 1 ∨ deg m = 3
  obtain h | h := h <;> have t := C.le_top h (by decide) <;> simp [h, vecDer, C.deg_enc t] <;> obtain ⟨a, n, rfl, p, q⟩ := C.pivot h
  --> a : Act e;  n : Mono e;  hd : deg (J (unit a + n)) = deg (unit a + n);  h : deg (unit a + n) = 1
  --> t : deg (unit a + n) ≤ layTop e;  p : deg n = 0
  --> q : vecPiv e (enc (unit a + n)) = ↑a ∧ vecRest e (enc (unit a + n)) = enc n
  --> ⊢ ((lift A) (y₂ e)).der (unit x + J (unit a + n)) = if cls (unit a + n) = sec i then c * vecForm e z 2 1 (sec i) (pos i) (layPos e (vecPiv e (enc (unit a + n)))) else 0
  · obtain rfl := o p
    --> hd : deg (J (unit a + 0)) = deg (unit a + 0);  h : deg (unit a + 0) = 1
    --> t : deg (unit a + 0) ≤ layTop e;  p : deg 0 = 0
    --> q : vecPiv e (enc (unit a + 0)) = ↑a ∧ vecRest e (enc (unit a + 0)) = enc 0
    --> ⊢ ((lift A) (y₂ e)).der (unit x + J (unit a + 0)) = if cls (unit a + 0) = sec i then c * vecForm e z 2 1 (sec i) (pos i) (layPos e (vecPiv e (enc (unit a + 0)))) else 0
    rw [q.1, add_zero, hJ, lift_y₂ s, C.cls_unit]
    --> ⊢ (A * (A * (sqr e (layX2 e))ᵀ)ᵀ) x (u a) = if laySec e ↑a = sec i then c * vecForm e z 2 1 (sec i) (pos i) (layPos e ↑a) else 0
    trans c * ((bl (vecRow e z) : Matrix ι (Mode e) ℝ) * (row e (vecDot e 2 1))ᵀ) i a
    --> ⊢ (A * (A * (sqr e (layX2 e))ᵀ)ᵀ) x (u a) = c * (bl (vecRow e z) * (Lay.row e (vecDot e 2 1))ᵀ) i a
    · simp only [Lay.row, C.dot (Act e) (Mode e) 2 1 rfl rfl, vecRows, Matrix.mul_apply, transpose_apply, hx, hu, Pi.smul_apply, smul_eq_mul, mul_assoc, ← Finset.mul_sum, mul_left_comm _ c]
    --> ⊢ c * (bl (vecRow e z) * (Lay.row e (vecDot e 2 1))ᵀ) i a = …
    bls [bl_apply, vecForm, eq_comm (b := sec i), one_ne_zero, if_false, mul_ite_zero]; /-> ⊢ (if sec i = sec a then c * ∑ k ∈ range (fokN e), vecRow e z (sec i) (pos i) k * vecDot e 2 1 (sec i) (pos a) k else 0) = if sec i = laySec e ↑a then c * ∑ x ∈ range (fokN e), vecRow e z (sec i) (pos i) x * vecDot e 2 1 (sec i) (layPos e ↑a) x else 0 -/ rfl
  --> a : Act e;  n : Mono e;  hd : deg (J (unit a + n)) = deg (unit a + n);  h : deg (unit a + n) = 3
  --> t : deg (unit a + n) ≤ layTop e;  p : deg n = 2
  --> q : vecPiv e (enc (unit a + n)) = ↑a ∧ vecRest e (enc (unit a + n)) = enc n
  --> ⊢ ((lift A) (y₄ e)).der (unit x + J (unit a + n)) = if cls (unit a + n) = sec i then c ^ 3 * ∑ fw_0 ∈ range (3 * layDim e (sec i)), vecDot e z 0 (sec i) (pos i) fw_0 * vecP3 e (sec i) (layRank e (enc (unit a + n))) fw_0 else 0
  obtain ⟨b, n, rfl, p, q'⟩ := C.pivot p
  --> b : Act e;  hd : deg (J (unit a + (unit b + n))) = deg (unit a + (unit b + n))
  --> h : deg (unit a + (unit b + n)) = 3;  t : deg (unit a + (unit b + n)) ≤ layTop e
  --> p✝ : deg (unit b + n) = 2
  --> q : vecPiv e (enc (unit a + (unit b + n))) = ↑a ∧ vecRest e (enc (unit a + (unit b + n))) = enc (unit b + n)
  --> p : deg n = 1;  q' : vecPiv e (enc (unit b + n)) = ↑b ∧ vecRest e (enc (unit b + n)) = enc n
  --> ⊢ ((lift A) (y₄ e)).der (unit x + J (unit a + (unit b + n))) = if cls (unit a + (unit b + n)) = sec i then c ^ 3 * ∑ fw_0 ∈ range (3 * layDim e (sec i)), vecDot e z 0 (sec i) (pos i) fw_0 * vecP3 e (sec i) (layRank e (enc (unit a + (unit b + n)))) fw_0 else 0
  obtain ⟨g, n, rfl, p, q''⟩ := C.pivot p
  --> g : Act e;  hd : deg (J (unit a + (unit b + (unit g + n)))) = deg (unit a + (unit b + (unit g + n)))
  --> h : deg (unit a + (unit b + (unit g + n))) = 3;  t : deg (unit a + (unit b + (unit g + n))) ≤ layTop e
  --> p✝¹ : deg (unit b + (unit g + n)) = 2
  --> q : vecPiv e (enc (unit a + (unit b + (unit g + n)))) = ↑a ∧ vecRest e (enc (unit a + (unit b + (unit g + n)))) = enc (unit b + (unit g + n))
  --> p✝ : deg (unit g + n) = 1
  --> q' : vecPiv e (enc (unit b + (unit g + n))) = ↑b ∧ vecRest e (enc (unit b + (unit g + n))) = enc (unit g + n)
  --> p : deg n = 0;  q'' : vecPiv e (enc (unit g + n)) = ↑g ∧ vecRest e (enc (unit g + n)) = enc n
  --> ⊢ ((lift A) (y₄ e)).der (unit x + J (unit a + (unit b + (unit g + n)))) = if cls (unit a + (unit b + (unit g + n))) = sec i then c ^ 3 * ∑ fw_0 ∈ range (3 * layDim e (sec i)), vecDot e z 0 (sec i) (pos i) fw_0 * vecP3 e (sec i) (layRank e (enc (unit a + (unit b + (unit g + n))))) fw_0 else 0
  obtain rfl := o p
  --> hd : deg (J (unit a + (unit b + (unit g + 0)))) = deg (unit a + (unit b + (unit g + 0)))
  --> h : deg (unit a + (unit b + (unit g + 0))) = 3;  t : deg (unit a + (unit b + (unit g + 0))) ≤ layTop e
  --> p✝¹ : deg (unit b + (unit g + 0)) = 2
  --> q : vecPiv e (enc (unit a + (unit b + (unit g + 0)))) = ↑a ∧ vecRest e (enc (unit a + (unit b + (unit g + 0)))) = enc (unit b + (unit g + 0))
  --> p✝ : deg (unit g + 0) = 1
  --> q' : vecPiv e (enc (unit b + (unit g + 0))) = ↑b ∧ vecRest e (enc (unit b + (unit g + 0))) = enc (unit g + 0)
  --> p : deg 0 = 0;  q'' : vecPiv e (enc (unit g + 0)) = ↑g ∧ vecRest e (enc (unit g + 0)) = enc 0
  --> ⊢ ((lift A) (y₄ e)).der (unit x + J (unit a + (unit b + (unit g + 0)))) = if cls (unit a + (unit b + (unit g + 0))) = sec i then c ^ 3 * ∑ fw_0 ∈ range (3 * layDim e (sec i)), vecDot e z 0 (sec i) (pos i) fw_0 * vecP3 e (sec i) (layRank e (enc (unit a + (unit b + (unit g + 0))))) fw_0 else 0
  obtain ⟨⟨Λ, f, P⟩, w⟩ := C.quart
  --> w : Sparse fun i j k l => fokQuart e ↑i ↑j ↑k ↑l
  --> Λ : (Tri e → ℝ) → (Tri e → ℝ) → (Tri e → ℝ) → (Tri e → ℝ) → ℝ;  f : Form (quartic e 0 + quartic e 1) Λ
  --> P : ∀ (i j k l : Tri e), Λ (Pi.single i 1) (Pi.single j 1) (Pi.single k 1) (Pi.single l 1) = (fun i j k l => fokQuart e ↑i ↑j ↑k ↑l) i j k l
  have r := h ▸ C.mon_rank t
  --> r : layRank e (enc (unit a + (unit b + (unit g + 0)))) < layCnt e 3 (cls (unit a + (unit b + (unit g + 0)))) ∧ layMon e 3 (cls (unit a + (unit b + (unit g + 0)))) (layRank e (enc (unit a + (unit b + (unit g + 0))))) = enc (unit a + (unit b + (unit g + 0)))
  have v {ι} [Lab ι] [Dims ι] (z) (d : dim ι = vecLen e z) (i : ι) : stack e *ᵥ bl (vecRow e z) i = bl (vecDot e z 0) i := by
    rw [C.dot ι (Tri e) z 0 d rfl, vecRows.1, mul_apply_eq_vecMul, vecMul_transpose]
  have k : Form (lift A (y₄ e)).sym _ := funext (fun z => (s.sym _ z).trans ((C.four l).1 _)) ▸ (f.comp (stack e)).comp Aᵀ
  --> k : Form ((lift A) (y₄ e)).sym fun x y z w => Λ (stack e *ᵥ Aᵀ *ᵥ x) (stack e *ᵥ Aᵀ *ᵥ y) (stack e *ᵥ Aᵀ *ᵥ z) (stack e *ᵥ Aᵀ *ᵥ w)
  simp only [add_zero] at *
  --> P : ∀ (i j k l : Tri e), … = fokQuart e ↑i ↑j ↑k ↑l
  --> hd : deg (J (unit a + (unit b + unit g))) = deg (unit a + (unit b + unit g))
  --> h : deg (unit a + (unit b + unit g)) = 3;  t : deg (unit a + (unit b + unit g)) ≤ layTop e
  --> p✝ : deg (unit b + unit g) = 2
  --> q : vecPiv e (enc (unit a + (unit b + unit g))) = ↑a ∧ vecRest e (enc (unit a + (unit b + unit g))) = enc (unit b + unit g)
  --> p : deg (unit g) = 1
  --> q' : vecPiv e (enc (unit b + unit g)) = ↑b ∧ vecRest e (enc (unit b + unit g)) = enc (unit g)
  --> q'' : vecPiv e (enc (unit g)) = ↑g ∧ vecRest e (enc (unit g)) = enc 0
  --> r : layRank e (enc (unit a + (unit b + unit g))) < layCnt e 3 (cls (unit a + (unit b + unit g))) ∧ layMon e 3 (cls (unit a + (unit b + unit g))) (layRank e (enc (unit a + (unit b + unit g)))) = enc (unit a + (unit b + unit g))
  --> ⊢ ((lift A) (y₄ e)).der (unit x + J (unit a + (unit b + unit g))) = if cls (unit a + (unit b + unit g)) = sec i then c ^ 3 * ∑ x ∈ range (3 * layDim e (sec i)), vecDot e z 0 (sec i) (pos i) x * vecP3 e (sec i) (layRank e (enc (unit a + (unit b + unit g)))) x else 0
  simp only [map_add, hJ, k.der, mulVec_single_one, col_transpose, Matrix.row, Lay.row, mulVec_smul, ← mul_ite_zero, hx, hu, ← vecRows.2.2.1, v z d, v (ι := Act e) 2 rfl,
    fun x z w => (f.lins.2.1 x z w).2, fun x y w => (f.lins.2.2 x y w).2, (f.lin _ _ _).2, smul_smul, ← pow_three]
  --> ⊢ c ^ 3 • Λ (bl (vecDot e z 0) i) (bl (vecDot e 2 0) a) (bl (vecDot e 2 0) b) (bl (vecDot e 2 0) g) = c ^ 3 * if … then … else 0
  refine congrArg (c ^ 3 * ·) (C.leg i (f.lins.1 ..) fun j y => ?_)
  --> j : Tri e;  y : sec i = sec j
  --> ⊢ Λ (Pi.single j 1) (bl (vecDot e 2 0) a) (bl (vecDot e 2 0) b) (bl (vecDot e 2 0) g) = if … then vecP3 e (sec i) … (pos j) else 0
  rw [C.cube f fun _ _ _ _ => (P ..).trans (left_eq_ite_iff.2 (w ..).2), y]
  --> ⊢ (if xor3 (sec j) (sec a) (sec b) = sec g then vecQ3 e ↑j ↑a ↑b ↑g else 0) = if cls (unit a + (unit b + unit g)) = sec j then vecP3 e (sec j) … (pos j) else 0
  refine if_ctx_congr ?_ (fun y => ?_) fun _ => rfl
  --> ⊢ xor3 (sec j) (sec a) (sec b) = sec g ↔ cls (unit a + (unit b + unit g)) = sec j
  · have n : ∀ i < 4, ∀ a < 4, ∀ b < 4, ∀ c < 4, xor3 i a b = c ↔ xor3 a (xor3 b c 0) 0 = i := by decide
    simp only [cls_add, C.cls_unit]; /-> ⊢ … ↔ (laySec e ↑a + ((laySec e ↑b + laySec e ↑g) % 2 + 2 * ((laySec e ↑b / 2 + laySec e ↑g / 2) % 2))) % 2 + 2 * ((laySec e ↑a / 2 + ((laySec e ↑b + laySec e ↑g) % 2 + 2 * ((laySec e ↑b / 2 + laySec e ↑g / 2) % 2)) / 2) % 2) = sec j -/ exact n _ (Dims.four j) _ (Dims.four a) _ (Dims.four b) _ (Dims.four g)
  --> y : cls (unit a + (unit b + unit g)) = sec j
  --> ⊢ vecQ3 e ↑j ↑a ↑b ↑g = vecP3 e (sec j) (layRank e (enc (unit a + (unit b + unit g)))) (pos j)
  rw [y] at r; /-> r : … < layCnt e 3 (sec j) ∧ layMon e 3 (sec j) … = enc (unit a + (unit b + unit g)) -/ simp only [vecP3, r, q, q', q'', C.ix, and_self, if_true]

theorem invt_y₄ : Invt (y₄ e) := fun k z => by
  --> ⊢ (y₄ e).sym (sg k * z) = (y₄ e).sym z
  obtain ⟨⟨Λ, f, p⟩, w⟩ := C.quart
  --> w : Sparse fun i j k l => fokQuart e ↑i ↑j ↑k ↑l
  --> Λ : (Tri e → ℝ) → (Tri e → ℝ) → (Tri e → ℝ) → (Tri e → ℝ) → ℝ;  f : Form (quartic e 0 + quartic e 1) Λ
  --> p : ∀ (i j k l : Tri e), Λ (Pi.single i 1) (Pi.single j 1) (Pi.single k 1) (Pi.single l 1) = (fun i j k l => fokQuart e ↑i ↑j ↑k ↑l) i j k l
  have a (x) : Λ x x x x = ∑ i, x i * ∑ j, x j * ∑ k, x k * ∑ l, x l * fokQuart e i j k l := by
    simp only [← p, ← lin_eq (f.lin ..), ← lin_eq (f.lins.2.2 ..), ← lin_eq (f.lins.2.1 ..), ← lin_eq (f.lins.1 ..)]
  have n : ∀ k, ∀ a < 4, ∀ b < 4, ∀ c < 4, letI g s := ![1, s % 2, s / 2] k; Even (g a + g b + g c + g (xor3 a b c)) := by decide
  simp only [(C.four l).1, bl_sg, f.diag, a, Finset.mul_sum, Pi.mul_apply]; congr! 5 with a _ b _ c _ d
  --> a : Tri e;  a✝³ : a ∈ univ;  b : Tri e;  a✝² : b ∈ univ;  c : Tri e;  a✝¹ : c ∈ univ;  d : Tri e
  --> a✝ : d ∈ univ
  --> ⊢ sg k a * (bl (fokM3 e) *ᵥ z) a * (sg k b * (bl (fokM3 e) *ᵥ z) b * (sg k c * (bl (fokM3 e) *ᵥ z) c * (sg k d * (bl (fokM3 e) *ᵥ z) d * fokQuart e ↑a ↑b ↑c ↑d))) = (stack e *ᵥ z) a * ((stack e *ᵥ z) b * ((stack e *ᵥ z) c * ((stack e *ᵥ z) d * fokQuart e ↑a ↑b ↑c ↑d)))
  by_cases h : xor3 (sec a) (sec b) (sec c) = sec d; swap
  --> h : ¬xor3 (sec a) (sec b) (sec c) = sec d
  · simp only [(w a b c d).2 h, mul_zero]
  --> h : xor3 (sec a) (sec b) (sec c) = sec d
  have := (n k _ (C.ix a).2.2 _ (C.ix b).2.2 _ (C.ix c).2.2).neg_one_pow (α := ℝ)
  --> this : (-1) ^ ((fun s => ![1, s % 2, s / 2] k) (sec a) + (fun s => ![1, s % 2, s / 2] k) (sec b) + (fun s => ![1, s % 2, s / 2] k) (sec c) + (fun s => ![1, s % 2, s / 2] k) (xor3 (sec a) (sec b) (sec c))) = 1
  refine .trans ?_ ((congrArg (· * _) this).trans (one_mul _)); simp only [sg, h, pow_add]; ring

theorem total (s : Short A) (z k) (p : z < 2) (h : Aᵀ * A = bl (opDamp e z)) : ‖lift A (hom k (yy e))‖ ^ 2 = opTot e z k := by
  have := Fact.mk C.toSect
  --> this : Fact (Sect e)
  have n := norm_hom (hom k (lift A (yy e))) k
  --> n : ‖(hom k) ((hom k) ((lift A) (yy e)))‖ = nrm k ((hom k) ((lift A) (yy e))).der
  simp only [cut_cut, and_self] at n
  --> n : ‖(cut fun n => deg n = k) ((lift A) (yy e))‖ = nrm k ((hom k) ((lift A) (yy e))).der
  rw [s.cut (· = k), hom_yy C l] at n
  --> n : ‖(lift A) ((if k = 2 then y₂ e else 0) + if k = 4 then y₄ e else 0)‖ = nrm k ((lift A) ((if k = 2 then y₂ e else 0) + if k = 4 then y₄ e else 0)).der
  rw [hom_yy C l, opTot, if_pos p]
  --> ⊢ ‖(lift A) ((if k = 2 then y₂ e else 0) + if k = 4 then y₄ e else 0)‖ ^ 2 = if k = 2 then (∑ s ∈ range 4, ∑ i ∈ range (fokN e), ∑ j ∈ range (fokN e), vecDot e (z + 4) 1 s i j * vecDot e (z + 4) 1 s j i) / 2 else if k = 4 then fokY4 e z ^ 2 else 0
  obtain rfl | a := eq_or_ne k 2
  --> n : ‖(lift A) ((if 2 = 2 then y₂ e else 0) + if 2 = 4 then y₄ e else 0)‖ = nrm 2 ((lift A) ((if 2 = 2 then y₂ e else 0) + if 2 = 4 then y₄ e else 0)).der
  --> ⊢ ‖(lift A) ((if 2 = 2 then y₂ e else 0) + if 2 = 4 then y₄ e else 0)‖ ^ 2 = if 2 = 2 then … else if 2 = 4 then fokY4 e z ^ 2 else 0
  · let B := sqr e (vecDot e (z + 4) 1)
    let G := A * (A * (sqr e (layX2 e))ᵀ)ᵀ
    rw [n, nrm_sq]; norm_num [avg_succ, avg_zero, lift_y₂ s, -transpose_mul]
    --> ⊢ ∑ x, ∑ x_1, (A * (A * (sqr e (layX2 e))ᵀ)ᵀ) x x_1 ^ 2 = ∑ s ∈ range 4, …
    trans (G * Gᵀ).trace; /-> ⊢ ∑ x, ∑ x_1, (A * (A * (sqr e (layX2 e))ᵀ)ᵀ) x x_1 ^ 2 = (G * Gᵀ).trace -/ · simp only [pow_two, Matrix.trace, Matrix.diag, Matrix.mul_apply (M := G), transpose_apply G]; /-> ⊢ ∑ x, ∑ x_1, … * (A * (A * (sqr e (layX2 e))ᵀ)ᵀ) x x_1 = ∑ i, ∑ j, G i j * G i j -/ rfl
    --> ⊢ (G * Gᵀ).trace = …
    trans (B * Bᵀᵀ).trace
    --> ⊢ (G * Gᵀ).trace = (B * Bᵀᵀ).trace
    · simp [G, B, C.dot (Mode e) (Mode e) (z + 4) 1 rfl rfl, vecRows, ← h, symm_X2, Matrix.mul_assoc, trace_mul_comm Aᵀ]
    --> ⊢ (B * Bᵀᵀ).trace = …
    rw [bl_transpose]; /-> ⊢ (B * (bl fun s i j => vecDot e (z + 4) 1 s j i)ᵀ).trace = … -/ exact (sum_sum_bl _ fun s i t j => if s = t then vecDot e (z + 4) 1 s j i else 0).trans (by simp [dim_prod])
  --> a : k ≠ 2
  simp only [if_neg a, zero_add]; split; swap; /-> h✝ : ¬k = 4  ⊢ ‖(lift A) 0‖ ^ 2 = 0 -/ simp
  --> h✝ : k = 4  ⊢ ‖(lift A) (y₄ e)‖ ^ 2 = fokY4 e z ^ 2
  refine congrArg (· ^ 2) ((env_elim% fokY4) e z (_ = ·) fun E => ?_)
  --> E : fokY4.Env e z  ⊢ ‖(lift A) (y₄ e)‖ = E.ret
  rw [C.y4 E C.quart.1 C.quart.2 fun _ _ _ _ => rfl, show bl (fokG3 e z) = stack e * Aᵀ * (stack e * Aᵀ)ᵀ from ?_]
  --> ⊢ ‖(lift A) (y₄ e)‖ = √((∑ i, ∑ j, ∑ k, ∑ l, Fock.pass (stack e * Aᵀ * (stack e * Aᵀ)ᵀ) (Fock.pass (stack e * Aᵀ * (stack e * Aᵀ)ᵀ) fun i j k l => fokQuart e ↑i ↑j ↑k ↑l) i j k l * Fock.pass (stack e * Aᵀ * (stack e * Aᵀ)ᵀ) (Fock.pass (stack e * Aᵀ * (stack e * Aᵀ)ᵀ) fun i j k l => fokQuart e ↑i ↑j ↑k ↑l) k l i j) / 24)
  · exact C.quart.1.norm_eq fun z => by rw [s.sym, (C.four l).1, mulVec_mulVec]
  --> ⊢ bl (fokG3 e z) = stack e * Aᵀ * (stack e * Aᵀ)ᵀ
  trans stack e * (bl (vecDot e (z + 4) 0) : Matrix (Mode e) (Tri e) ℝ)
  --> ⊢ bl (fokG3 e z) = stack e * bl (vecDot e (z + 4) 0)
  · unfold fokG3 vecForm; rw [bl_mul (κ := Mode e)]; /-> ⊢ (bl fun s v w => ∑ j ∈ range (fokN e), vecRow e 0 s v j * if 0 = 0 then vecDot e (z + 4) 0 s j w else vecDot e (z + 4) 1 s w j) = bl fun s i j => ∑ k ∈ range (dim (Mode e) s), fokM3 e s i k * vecDot e (z + 4) 0 s k j -/ bls [vecRows, if_true]
  --> ⊢ stack e * bl (vecDot e (z + 4) 0) = stack e * Aᵀ * (stack e * Aᵀ)ᵀ
  simp [C.dot (Mode e) (Tri e) (z + 4) 0 rfl rfl, vecRows, ← h, Matrix.mul_assoc]

end Vecs

open Vecs in
theorem vecs (C : Cut e 1) (F : _root_.Op.Vec.facts) : Vecs e := by
  have l := F.1 e C.he
  --> l : 4 ≤ layMax e 1
  have := Fact.mk C.toSect
  --> this : Fact (Sect e)
  have b {κ} [Fintype κ] [DecidableEq κ] (F : Fock κ) (m) : ⟪basis m, F⟫ = F.der m / √(fact m) := by rw [basis_inner, der, mul_div_right_comm, Real.div_sqrt]
  refine ⟨fun k z => ?_, ?_, by simp [hom_yy C l, sym_y₂], by simpa [hom_yy C l] using (C.four l).2, ext_basis fun m => ?_, fun {β} _ _ c Y μ i k s h => ext_basis fun m => ?_,
    fun _ _ _ => basis_slot .., fun q k h => ?_, fun D z k p s => total C l s z k p⟩
  --> k : Fin 3;  z : Mode e → ℝ  ⊢ (yy e).sym (sg k * z) = (yy e).sym z
  · simp only [yy, Fock.sym, inner_add_right]; /-> ⊢ ⟪coh (sg k * z), y₂ e⟫ + ⟪coh (sg k * z), y₄ e⟫ = ⟪coh z, y₂ e⟫ + ⟪coh z, y₄ e⟫ -/ simp only [← Fock.sym.eq_1, invt_y₄ C l k, sym_y₂, qf, bl_sg, sg_dot]
  --> ⊢ (hom 2) (yy e) + (hom 4) (yy e) = yy e
  · simp [hom_yy C l, ← yy.eq_1]
  --> m : Act e → ℕ  ⊢ ⟪basis m, slot e 0⟫ = ⟪basis m, (lift (Lay.row e (fokX e 0))) (yy e)⟫
  · rw [basis_slot, b]
    --> ⊢ (if (deg m + min 0 1 = 2 ∨ deg m + min 0 1 = 4) ∧ cls m = 0 % 4 then opCo e 0 (enc m) else 0) = ((lift (Lay.row e (fokX e 0))) (yy e)).der m / √(fact m)
    by_cases h : deg m = 2 ∨ deg m = 4; swap
    --> h : ¬(deg m = 2 ∨ deg m = 4)
    · simp [der_yy C l C.lips.1.2, not_or.1 h]
    --> h : deg m = 2 ∨ deg m = 4
    obtain ⟨k, h, p, o⟩ : ∃ k, deg m = k + 1 ∧ k < 4 ∧ (k = 1 ∨ k = 3) := h.elim (⟨1, ·, by decide⟩) (⟨3, ·, by decide⟩)
    obtain ⟨a, n, rfl, rfl, q⟩ := C.pivot h p
    --> a : Act e;  n : Mono e;  h✝ : deg (unit a + n) = 2 ∨ deg (unit a + n) = 4
    --> q : vecPiv e (enc (unit a + n)) = ↑a ∧ vecRest e (enc (unit a + n)) = enc n;  p : deg n < 4
    --> o : deg n = 1 ∨ deg n = 3;  h : deg (unit a + n) = deg n + 1
    --> ⊢ (if (deg (unit a + n) + min 0 1 = 2 ∨ deg (unit a + n) + min 0 1 = 4) ∧ cls (unit a + n) = 0 % 4 then opCo e 0 (enc (unit a + n)) else 0) = … (unit a + n) / √(fact (unit a + n))
    have := der_lift C l C.lips.1.2 2 rfl (.id _) id 1 (by simp) (by simp) a a (by rw [vecRows.2.2.1]) n rfl
    --> this : ((lift (Lay.row e (fokX e 0))) (yy e)).der (unit a + (AddMonoidHom.id (Mono e)) n) = 1 ^ deg n * if (deg n = 1 ∨ deg n = 3) ∧ cls n = sec a then vecDer e 2 (sec a) (pos a) (enc n) else 0
    rw [AddMonoidHom.id_apply] at this
    --> this : … (unit a + n) = …
    simp [this, opCo, h, o, q, C.fact_enc (C.le_top h p), cls_add_zero, C.cls_unit, sec, pos, ite_div]
  --> β : Type;  x✝¹ : Fintype β;  x✝ : DecidableEq β;  c : ℝ;  Y : Matrix β (Mode e) ℝ;  μ : β;  i : Mode e
  --> k : ℕ;  s : Short ((c • Lay.row e (fokX e 0)).fromRows Y);  h : Y μ = sqr e (opY e) i;  m : Act e → ℕ
  --> ⊢ ⟪basis m, (hom k) ((op ((lift ((c • Lay.row e (fokX e 0)).fromRows Y)) (yy e))) (basis (unit μ)))⟫ = ⟪basis m, c ^ k • (hom k) (slot e (sid i))⟫
  · simp only [inner_smul_right, basis_cut, mul_ite, mul_zero]; refine ite_congr rfl (fun p => ?_) fun _ => rfl
    --> p : deg m = k  ⊢ ⟪basis m, … (basis (unit μ))⟫ = c ^ k * ⟪basis m, slot e (sid i)⟫
    have := der_lift C l s 3 rfl ⟨⟨fun m : Mono e => Sum.elim m (0 : β → ℕ), by simp⟩, by simp [← Sum.elim_add_add]⟩ .inl c (by simp) (fun _ => rfl) (.inr μ) i (by rwa [vecRows.2.2.2.1]) m (by simp [deg])
    --> this : ((lift ((c • Lay.row e (fokX e 0)).fromRows Y)) (yy e)).der (unit (Sum.inr μ) + { toFun := fun m => m ⊕ᵥ 0, map_zero' := ⋯, map_add' := ⋯ } m) = c ^ deg m * if (deg m = 1 ∨ deg m = 3) ∧ cls m = sec i then vecDer e 3 (sec i) (pos i) (enc m) else 0
    rw [AddMonoidHom.coe_mk, ZeroHom.coe_mk, unit, ← Sum.elim_zero_single, ← Sum.elim_add_add, zero_add, add_zero] at this
    --> this : … (m ⊕ᵥ Pi.single μ 1) = …
    have o : min (sid i) 1 = 1 ∧ sid i ≠ 0 := by unfold sid; /-> ⊢ min (sec i + 4 * (pos i + 1)) 1 = 1 ∧ sec i + 4 * (pos i + 1) ≠ 0 -/ omega
    have f : fact (unit μ) = 1 := prod_eq_one (by simp [Pi.single_apply, apply_ite])
    rw [inner_op, tens_basis, b, this, basis_slot, fact_elim, f, mul_one, mul_div_assoc, ← p, ite_div, zero_div]
    --> ⊢ (c ^ deg m * if (deg m = 1 ∨ deg m = 3) ∧ cls m = sec i then vecDer e 3 (sec i) (pos i) (enc m) / √(fact m) else 0) = c ^ deg m * if (deg m + min (sid i) 1 = 2 ∨ deg m + min (sid i) 1 = 4) ∧ cls m = sid i % 4 then opCo e (sid i) (enc m) else 0
    simp only [opCo, o, digit (Dims.four i), if_false, Nat.add_sub_cancel, Nat.reduceEqDiff]
    --> ⊢ … = c ^ deg m * if (deg m = 1 ∨ deg m = 3) ∧ cls m = sec i then vecDer e 3 (sec i) (pos i) (enc m) / √↑(layFact (enc m)) else 0
    congr! 4 with p; /-> p : (deg m = 1 ∨ deg m = 3) ∧ cls m = sec i  ⊢ fact m = ↑(layFact (enc m)) -/ obtain p | p := p <;> rw [C.fact_enc (C.le_top p (by decide))]
  --> q k : ℕ;  h : q < 4 * fokN e + 4  ⊢ ‖(hom k) (slot e q)‖ ^ 2 = opSq e q k
  rw [← real_inner_self_eq_norm_sq, (hasSum_basis ..).unique (hasSum_sum_of_ne_finset_zero (s := mons k) (by simp +contextual [basis_cut, mem_mons])), opSq]
  --> ⊢ ∑ b ∈ mons k, ⟪basis b, (hom k) (slot e q)⟫ * ⟪basis b, (hom k) (slot e q)⟫ = if (k + min q 1 = 2 ∨ k + min q 1 = 4) ∧ q < 4 * fokN e + 4 then ∑ r ∈ range (layCnt e k (q % 4)), opCo e q (layMon e k (q % 4) r) ^ 2 else 0
  simp +contextual only [basis_cut, basis_slot, fun m : Mono e => (mem_mons (k := k) (n := m)).1, h, and_true]
  --> ⊢ (∑ x ∈ mons k, (if True then if (k + min q 1 = 2 ∨ k + min q 1 = 4) ∧ cls x = q % 4 then opCo e q (enc x) else 0 else 0) * if True then if (k + min q 1 = 2 ∨ k + min q 1 = 4) ∧ cls x = q % 4 then opCo e q (enc x) else 0 else 0) = if k + min q 1 = 2 ∨ k + min q 1 = 4 then … else 0
  by_cases p : k + min q 1 = 2 ∨ k + min q 1 = 4; swap; /-> p : ¬(k + min q 1 = 2 ∨ k + min q 1 = 4) -/ simp [p]
  --> p : k + min q 1 = 2 ∨ k + min q 1 = 4
  simp only [p, true_and, if_true, ite_zero_mul_ite_zero, and_self, ← sum_filter]
  --> ⊢ ∑ a ∈ mons k with cls a = q % 4, opCo e q (enc a) * opCo e q (enc a) = …
  exact (C.sum_mon (C.le_top (k := k) rfl (by omega)) (q.mod_lt four_pos) fun _ _ a _ _ _ => by rw [a, pow_two]).symm

end Cb.Op
end
end

section -- Op.Imgs
namespace Cb.Op
open Numerics Cb.Fock Cb.Lay RealInnerProductSpace

/-- The images of the slots under `K`. -/
structure Imgs (e : ℕ) : Prop where
  norm (q k) : q < 4 * fokN e + 4 → k + 4 ≤ opTop e → (k + min q 1) % 2 = 0 → q < opSlots e k → ‖hom k (op (K e) (slot e q))‖ ≤ opImg e q k
  dot (q h) : q < 4 * fokN e + 4 → h < 2 → |⟪hom (2 * h + 2 - min q 1) (slot e q), op (K e) (hom (4 - min q 1) (slot e q))⟫ - slDot e q h| ≤ opSlip e

end Cb.Op
end

section -- Op.Kern
/-! Recurrences for the entries of a kernel `f (z + w) exp ((z - w) γ (z - w) / 4)`, and bounds on matrices. -/

set_option maxHeartbeats 400000
noncomputable section
namespace Cb.Blk
open Real Finset Matrix Cb.Fock RealInnerProductSpace

variable {ι κ : Type}

def Form (s : Finset ι) (t : Finset κ) (A : ι → κ → ℝ) (b : ℝ) : Prop := ∀ y : κ → ℝ, ∑ i ∈ s, (∑ j ∈ t, A i j * y j) ^ 2 ≤ b ^ 2 * ∑ j ∈ t, y j ^ 2

namespace Form
variable {s : Finset ι} {t : Finset κ} {A B : ι → κ → ℝ} {a b c : ℝ}

theorem frob (h : ∑ i ∈ s, ∑ j ∈ t, A i j ^ 2 ≤ b ^ 2) : Form s t A b := fun y => by
  --> ⊢ ∑ i ∈ s, (∑ j ∈ t, A i j * y j) ^ 2 ≤ b ^ 2 * ∑ j ∈ t, y j ^ 2
  grw [← h, sum_mul]; /-> ⊢ ∑ i ∈ s, (∑ j ∈ t, A i j * y j) ^ 2 ≤ ∑ i ∈ s, (∑ j ∈ t, A i j ^ 2) * ∑ j ∈ t, y j ^ 2 -/ exact sum_le_sum fun _ _ => sum_mul_sq_le_sq_mul_sq ..

theorem mono (h : Form s t A a) (p : 0 ≤ a) (l : a ≤ b) : Form s t A b := fun y => by grw [h y, l]

theorem dot (h : Form s t A b) (p : 0 ≤ b) (x : ι → ℝ) (y : κ → ℝ) : |∑ i ∈ s, x i * ∑ j ∈ t, A i j * y j| ≤ b * (√(∑ i ∈ s, x i ^ 2) * √(∑ j ∈ t, y j ^ 2)) := by
  refine abs_le_of_sq_le_sq ?_ (by positivity)
  --> ⊢ (∑ i ∈ s, x i * ∑ j ∈ t, A i j * y j) ^ 2 ≤ (b * (√(∑ i ∈ s, x i ^ 2) * √(∑ j ∈ t, y j ^ 2))) ^ 2
  grw [sum_mul_sq_le_sq_mul_sq, h y]; simp (disch := positivity) only [mul_pow, sq_sqrt]; /-> ⊢ (∑ i ∈ s, x i ^ 2) * (b ^ 2 * ∑ j ∈ t, y j ^ 2) ≤ b ^ 2 * ((∑ i ∈ s, x i ^ 2) * ∑ j ∈ t, y j ^ 2) -/ linarith

theorem plus (h : Form s t A b) (p : 0 ≤ c * b) (q : 0 ≤ a) (e : Form s t (fun i j => B i j - c * A i j) a) : Form s t B (c * b + a) := fun y => by
  --> ⊢ ∑ i ∈ s, (∑ j ∈ t, B i j * y j) ^ 2 ≤ (c * b + a) ^ 2 * ∑ j ∈ t, y j ^ 2
  have f : ∑ i ∈ s, (c * ∑ j ∈ t, A i j * y j) ^ 2 ≤ (c * b) ^ 2 * ∑ j ∈ t, y j ^ 2 := by simp only [mul_pow, ← mul_sum]; /-> ⊢ c ^ 2 * ∑ i ∈ s, (∑ j ∈ t, A i j * y j) ^ 2 ≤ c ^ 2 * b ^ 2 * ∑ j ∈ t, y j ^ 2 -/ grw [h y, mul_assoc]
  have g := le_of_abs_le (e.dot (by positivity) (fun i => c * ∑ j ∈ t, A i j * y j) y)
  --> g : ∑ i ∈ s, (c * ∑ j ∈ t, A i j * y j) * ∑ j ∈ t, (B i j - c * A i j) * y j ≤ a * (√(∑ i ∈ s, (c * ∑ j ∈ t, A i j * y j) ^ 2) * √(∑ j ∈ t, y j ^ 2))
  grw [f, sqrt_mul (sq_nonneg _), sqrt_sq p, mul_assoc (c * b), mul_self_sqrt (by positivity)] at g
  --> g : ∑ i ∈ s, (c * ∑ j ∈ t, A i j * y j) * ∑ j ∈ t, (B i j - c * A i j) * y j ≤ a * (c * b * ∑ j ∈ t, y j ^ 2)
  have := add_le_add (add_le_add (e y) f) (add_le_add g g)
  --> this : ∑ i ∈ s, (∑ j ∈ t, (fun i j => B i j - c * A i j) i j * y j) ^ 2 + ∑ i ∈ s, (c * ∑ j ∈ t, A i j * y j) ^ 2 + (∑ i ∈ s, (c * ∑ j ∈ t, A i j * y j) * ∑ j ∈ t, (B i j - c * A i j) * y j + ∑ i ∈ s, (c * ∑ j ∈ t, A i j * y j) * ∑ j ∈ t, (B i j - c * A i j) * y j) ≤ a ^ 2 * ∑ j ∈ t, y j ^ 2 + (c * b) ^ 2 * ∑ j ∈ t, y j ^ 2 + (a * (c * b * ∑ j ∈ t, y j ^ 2) + a * (c * b * ∑ j ∈ t, y j ^ 2))
  simp only [← sum_add_distrib] at this
  --> this : ∑ x ∈ s, ((∑ x_1 ∈ t, (B x x_1 - c * A x x_1) * y x_1) ^ 2 + (c * ∑ j ∈ t, A x j * y j) ^ 2 + ((c * ∑ j ∈ t, A x j * y j) * ∑ x_1 ∈ t, (B x x_1 - c * A x x_1) * y x_1 + (c * ∑ j ∈ t, A x j * y j) * ∑ x_1 ∈ t, (B x x_1 - c * A x x_1) * y x_1)) ≤ …
  refine (this.trans_eq (by ring)).trans_eq' (sum_congr rfl fun i _ => ?_)
  --> i : ι;  x✝ : i ∈ s
  --> ⊢ (∑ x ∈ t, (B i x - c * A i x) * y x) ^ 2 + (c * ∑ j ∈ t, A i j * y j) ^ 2 + ((c * ∑ j ∈ t, A i j * y j) * ∑ x ∈ t, (B i x - c * A i x) * y x + (c * ∑ j ∈ t, A i j * y j) * ∑ x ∈ t, (B i x - c * A i x) * y x) = (∑ j ∈ t, B i j * y j) ^ 2
  simp only [sub_mul _ _ (y _), sum_sub_distrib, mul_assoc, ← mul_sum]; /-> ⊢ (∑ x ∈ t, B i x * y x - c * ∑ i_1 ∈ t, A i i_1 * y i_1) ^ 2 + (c * ∑ j ∈ t, A i j * y j) ^ 2 + (c * ((∑ j ∈ t, A i j * y j) * (∑ x ∈ t, B i x * y x - c * ∑ i_1 ∈ t, A i i_1 * y i_1)) + c * ((∑ j ∈ t, A i j * y j) * (∑ x ∈ t, B i x * y x - c * ∑ i_1 ∈ t, A i i_1 * y i_1))) = (∑ j ∈ t, B i j * y j) ^ 2 -/ ring

theorem near (h : Form s t A b) (p : 0 ≤ c * b) (q : 0 ≤ a) (k : ∀ i ∈ s, ∀ j ∈ t, |B i j - c * A i j| ≤ a) : Form s t B (c * b + a * √(#s * #t)) :=
  h.plus p (by positivity) <| frob <| (sum_le_sum fun i l => sum_le_sum fun j m => sq_le_sq.2 ((k i l j m).trans (le_abs_self a))).trans_eq (by simp [mul_pow]; /-> ⊢ ↑(#s) * (↑(#t) * a ^ 2) = a ^ 2 * (↑(#s) * ↑(#t)) -/ ring)

theorem adj (u : ι → ℝ) (v : κ → ℝ) : ∑ j ∈ t, (∑ i ∈ s, A i j * u i) * v j = ∑ i ∈ s, u i * ∑ j ∈ t, A i j * v j := by
  simp only [sum_mul, mul_sum]; rw [sum_comm]; congr! 2; /-> x✝¹ : ι;  a✝¹ : x✝¹ ∈ s;  x✝ : κ;  a✝ : x✝ ∈ t  ⊢ A x✝¹ x✝ * u x✝¹ * v x✝ = u x✝¹ * (A x✝¹ x✝ * v x✝) -/ ring

theorem flip (h : Form s t A b) : Form t s (fun j i => A i j) b := fun y => by
  --> ⊢ ∑ i ∈ t, (∑ j ∈ s, (fun j i => A i j) i j * y j) ^ 2 ≤ b ^ 2 * ∑ j ∈ s, y j ^ 2
  have c := sum_mul_sq_le_sq_mul_sq s y fun i => ∑ j ∈ t, A i j * ∑ i ∈ s, A i j * y i
  --> c : (∑ i ∈ s, y i * ∑ j ∈ t, A i j * ∑ i ∈ s, A i j * y i) ^ 2 ≤ (∑ i ∈ s, y i ^ 2) * ∑ i ∈ s, (∑ j ∈ t, A i j * ∑ i ∈ s, A i j * y i) ^ 2
  grw [h _, ← adj] at c; simp only [← sq] at c ⊢
  --> c : (∑ x ∈ t, (∑ i ∈ s, A i x * y i) ^ 2) ^ 2 ≤ (∑ i ∈ s, y i ^ 2) * (b ^ 2 * ∑ x ∈ t, (∑ i ∈ s, A i x * y i) ^ 2)
  --> ⊢ ∑ x ∈ t, (∑ x_1 ∈ s, A x_1 x * y x_1) ^ 2 ≤ b ^ 2 * ∑ j ∈ s, y j ^ 2
  have : 0 ≤ b ^ 2 * ∑ i ∈ s, y i ^ 2 := by positivity
  by_contra! l; /-> l : b ^ 2 * ∑ j ∈ s, y j ^ 2 < ∑ x ∈ t, (∑ x_1 ∈ s, A x_1 x * y x_1) ^ 2  ⊢ False -/ nlinarith only [c, l, this]

theorem gram (h : Form s s (fun i k => ∑ j ∈ t, A i j * A k j) b) (p : 0 ≤ b) : Form s t A √b := flip (A := fun j i => A i j) fun u => by
  --> ⊢ ∑ i ∈ t, (∑ j ∈ s, (fun j i => A i j) i j * u j) ^ 2 ≤ √b ^ 2 * ∑ j ∈ s, u j ^ 2
  rw [sq_sqrt p]; refine ((le_of_abs_le (h.dot p u u)).trans_eq (by rw [mul_self_sqrt (by positivity)])).trans_eq' ?_
  --> ⊢ ∑ i ∈ s, u i * ∑ j ∈ s, (∑ j_1 ∈ t, A i j_1 * A j j_1) * u j = …
  simp only [sq]; rw [adj]; congr! 2; simp only [sum_mul, mul_sum, mul_assoc]; /-> x✝ : ι;  a✝ : x✝ ∈ s  ⊢ ∑ x ∈ s, ∑ x_1 ∈ t, A x✝ x_1 * (A x x_1 * u x) = ∑ x ∈ t, ∑ i ∈ s, A x✝ x * (A i x * u i) -/ exact sum_comm

theorem blocks {f : ι → ℕ} {g : κ → ℕ} {y : κ → ℝ} {n} (p : ∀ i, f i < n) (q : ∀ j, g j < n) (z : ∀ i j, A i j ≠ 0 → g j = f i)
    (h : ∀ x < n, Form {i ∈ s | f i = x} {j ∈ t | g j = x} A b ∨ ∀ j, g j = x → y j = 0) : ∑ i ∈ s, (∑ j ∈ t, A i j * y j) ^ 2 ≤ b ^ 2 * ∑ j ∈ t, y j ^ 2 := by
  rw [← sum_fiberwise_of_maps_to fun i _ => mem_range.2 (p i), ← sum_fiberwise_of_maps_to fun i _ => mem_range.2 (q i), mul_sum]
  --> ⊢ ∑ j ∈ range n, ∑ i ∈ s with f i = j, (∑ j ∈ t, A i j * y j) ^ 2 ≤ ∑ i ∈ range n, b ^ 2 * ∑ i ∈ t with g i = i, y i ^ 2
  gcongr with x l
  --> x : ℕ;  l : x ∈ range n
  --> ⊢ ∑ i ∈ s with f i = x, (∑ j ∈ t, A i j * y j) ^ 2 ≤ b ^ 2 * ∑ i ∈ t with g i = x, y i ^ 2
  rw [sum_congr rfl fun i m => by rw [← sum_filter_of_ne (p := (g · = x)) fun j _ k => (z i j (left_ne_zero_of_mul k)).trans (mem_filter.1 m).2]]
  --> ⊢ ∑ i ∈ s with f i = x, (∑ x ∈ t with g x = x, A i x * y x) ^ 2 ≤ b ^ 2 * ∑ i ∈ t with g i = x, y i ^ 2
  obtain h | h := h x (mem_range.1 l); /-> h : Form ({i ∈ s | f i = x}) ({j ∈ t | g j = x}) A b -/ · exact h y
  --> h : ∀ (j : κ), g j = x → y j = 0
  simp +contextual [sum_filter, h]

end Form

variable [Fintype ι] [DecidableEq ι] {f g : (ι → ℝ) → ℝ} {c d : (ι → ℕ) → ℝ} {γ : ι → ℝ} {k : (ι → ℕ) → (ι → ℕ) → ℝ}

theorem line (h : HasDer f c) {x v a} (k : HasDerivAt (fun t : ℝ => f (x + t • v)) a 0) : HasSum (fun n => (∑ j, v j * c (n + unit j)) / fact n * pw x n) a := by
  have s (r : ℝ) : HasSum (fun p : _ × _ => r ^ deg p.2 * (pw v p.2 * c (p.1 + p.2) / fact p.1 * pw x p.1 / fact p.2)) (f (x + r • v)) :=
    (h.taylor ..).congr_fun fun p => by rw [pw_scale]; /-> r : ℝ;  p : (ι → ℕ) × (ι → ℕ)  ⊢ r ^ deg p.2 * (pw v p.2 * c (p.1 + p.2) / fact p.1 * pw x p.1 / fact p.2) = c (p.1 + p.2) * (pw x p.1 / fact p.1 * (r ^ deg p.2 * pw v p.2 / fact p.2)) -/ ring
  --> s : ∀ (r : ℝ), HasSum (fun p => r ^ deg p.2 * (pw v p.2 * c (p.1 + p.2) / fact p.1 * pw x p.1 / fact p.2)) (f (x + r • v))
  obtain ⟨p, t⟩ := hasSum_degrees s
  --> p : ℕ → ℝ;  t : ∀ (r : ℝ), HasSum (fun k => r ^ k * p k) (f (x + r • v))
  have : HasFPowerSeriesAt (fun t : ℝ => f (x + t • v)) (.ofScalars ℝ p) 0 := hasFPowerSeriesAt_iff.2 (.of_forall (by simpa))
  rw [show a = p 1 by simpa using k.unique this.hasDerivAt]
  --> ⊢ HasSum (fun n => (∑ j, v j * c (n + unit j)) / fact n * pw x n) (p 1)
  refine (hasSum_fiber s t 1).prod_fiberwise fun n => ?_
  --> n : ι → ℕ
  --> ⊢ HasSum (fun c_1 => if deg (n, c_1).2 = 1 then pw v (n, c_1).2 * c ((n, c_1).1 + (n, c_1).2) / fact (n, c_1).1 * pw x (n, c_1).1 / fact (n, c_1).2 else 0) (… * pw x n)
  convert hasSum_avg 1 (fun m => pw v m * c (n + m) / fact n * pw x n) using 1
  --> ⊢ (∑ j, v j * c (n + unit j)) / fact n * pw x n = avg 1 fun m => pw v m * c (n + m) / fact n * pw x n
  simp [avg_succ, avg_zero, pw_single, sum_div, sum_mul]

/-- Coordinates in the orthonormal basis. -/
def On (f : (ι → ℝ) → ℝ) (c : (ι → ℕ) → ℝ) : Prop := HasTay f fun n => c n / √(fact n)

theorem on (F : Fock ι) : On F.sym (⟪basis ·, F⟫) := F.hasTay

theorem fact_up (n : ι → ℕ) (i) : √(fact (n + unit i)) = √(n i + 1) * √(fact n) := by
  rw [← sqrt_mul (by positivity), fact, fact, ← Fintype.prod_ite_eq' i (n · + 1 : ι → ℝ), ← prod_mul_distrib]
  --> ⊢ √(∏ m, ↑((n + unit i) m).factorial) = √(∏ x, (if x = i then ↑(n x) + 1 else 1) * ↑(n x).factorial)
  congr! 2 with j; /-> j : ι;  a✝ : j ∈ univ  ⊢ ↑((n + unit i) j).factorial = (if j = i then ↑(n j) + 1 else 1) * ↑(n j).factorial -/ split <;> simp [*, Nat.factorial_succ]

theorem peel (n : ι → ℕ) (i) : n i = 0 ∨ ∃ m, n = m + unit i := (n i).eq_zero_or_pos.imp_right fun h =>
  le_iff_exists_add'.1 fun j => by by_cases j = i <;> simp [*, Nat.succ_le_iff]

theorem On.unique (h : On f c) (k : On g d) (e : ∀ z, f z = g z) (n) : c n = d n :=
  (div_left_inj' (sqrt_fact n)).1 (congrFun ((HasTay.congr h e fun _ => rfl).unique k) n)

theorem On.mul (h : On f c) (i) : On (fun z => z i * f z) fun n => √(n i) * c (n - unit i) := (HasTay.sh h (unit i)).congr (by simp [pw_single]) fun n => by
  --> ⊢ sh (unit i) (fun n => c n / √(fact n)) n = (fun n => √↑(n i) * c (n - unit i)) n / √(fact n)
  obtain e | ⟨m, rfl⟩ := peel n i
  --> e : n i = 0
  · rw [sh, if_neg fun l => by simpa [e] using l i]; /-> ⊢ 0 = (fun n => √↑(n i) * c (n - unit i)) n / √(fact n) -/ simp [e]
  --> m : ι → ℕ
  --> ⊢ sh (unit i) (fun n => c n / √(fact n)) (m + unit i) = (fun n => √↑(n i) * c (n - unit i)) (m + unit i) / √(fact (m + unit i))
  simp [sh, fact_up]; /-> ⊢ c m / √(fact m) = √(↑(m i) + 1) * c m / (√(↑(m i) + 1) * √(fact m)) -/ field

theorem On.line (h : On f c) {v} (k : ∀ x, HasDerivAt (fun t : ℝ => f (x + t • v)) (g x) 0) : On g fun n => v ⬝ᵥ fun j => √(n j + 1) * c (n + unit j) := fun x =>
  (Blk.line (HasTay.der h) (k x)).congr_fun fun n => by
    --> ⊢ (fun n => (fun n => v ⬝ᵥ fun j => √(↑(n j) + 1) * c (n + unit j)) n / √(fact n)) n * pw x n = (∑ j, v j * (fact (n + unit j) * (c (n + unit j) / √(fact (n + unit j))))) / fact n * pw x n
    simp only [dotProduct, sum_div]; congr! 2 with j
    --> j : ι;  a✝ : j ∈ univ  ⊢ v j * (√(↑(n j) + 1) * c (n + unit j)) / √(fact n) = … / fact n
    nth_rw 1 [← sq_fact (n + _)]; nth_rw 2 [← sq_fact n]; rw [fact_up]; /-> ⊢ … = v j * (√(↑(n j) + 1) * √(fact n) * (√(↑(n j) + 1) * √(fact n)) * (c (n + unit j) / (√(↑(n j) + 1) * √(fact n)))) / (√(fact n) * √(fact n)) -/ field [sqrt_fact n]

def Rec (γ : ι → ℝ) (k : (ι → ℕ) → (ι → ℕ) → ℝ) : Prop :=
  ∀ a b i, √(a i + 1) * k (a + unit i) b - √(b i + 1) * k a (b + unit i) = γ i * (√(a i) * k (a - unit i) b - √(b i) * k a (b - unit i))

theorem qf_diag (z : ι → ℝ) : qf (diagonal (γ · / 2)) z = ∑ i, γ i / 4 * z i ^ 2 := by simp only [qf, dotProduct, mulVec_diagonal, sum_div]; congr! 1; /-> x✝ : ι;  a✝ : x✝ ∈ univ  ⊢ z x✝ * (γ x✝ / 2 * z x✝) / 2 = γ x✝ / 4 * z x✝ ^ 2 -/ ring

theorem On.recur {g : (ι ⊕ ι → ℝ) → ℝ} {c} (h : On g c) (e : ∀ z w, g (Sum.elim z w) = f (z + w) * exp (qf (diagonal (γ · / 2)) (z - w))) :
    Rec γ (c <| Sum.elim · ·) := fun a b i => by
  --> ⊢ √(↑(a i) + 1) * (fun x1 x2 => c (x1 ⊕ᵥ x2)) (a + unit i) b - √(↑(b i) + 1) * (fun x1 x2 => c (x1 ⊕ᵥ x2)) a (b + unit i) = γ i * (√↑(a i) * (fun x1 x2 => c (x1 ⊕ᵥ x2)) (a - unit i) b - √↑(b i) * (fun x1 x2 => c (x1 ⊕ᵥ x2)) a (b - unit i))
  have p := h.line (v := Sum.elim (Pi.single i 1) (-Pi.single i 1)) (g := fun x => γ i * (x (.inl i) * g x - x (.inr i) * g x)) <| forall_elim fun z w => by
    --> z w : ι → ℝ
    --> ⊢ HasDerivAt (fun t => g (z ⊕ᵥ w + t • (Pi.single i 1 ⊕ᵥ -Pi.single i 1))) (γ i * ((z ⊕ᵥ w) (Sum.inl i) * g (z ⊕ᵥ w) - (z ⊕ᵥ w) (Sum.inr i) * g (z ⊕ᵥ w))) 0
    have := ((HasDerivAt.fun_sum (u := univ) fun j _ => (((hasDerivAt_mul_const (x := 0) ((Pi.single i 2 : ι → ℝ) j)).const_add (z j - w j)).fun_pow 2).const_mul (γ j / 4)).exp).const_mul (f (z + w))
    --> this : HasDerivAt (fun y => f (z + w) * rexp (∑ i_1, γ i_1 / 4 * (z i_1 - w i_1 + y * Pi.single i 2 i_1) ^ 2)) (f (z + w) * (rexp (∑ i_1, γ i_1 / 4 * (z i_1 - w i_1 + 0 * Pi.single i 2 i_1) ^ 2) * ∑ i_1, γ i_1 / 4 * (↑2 * (z i_1 - w i_1 + 0 * Pi.single i 2 i_1) ^ (2 - 1) * Pi.single i 2 i_1))) 0
    refine (this.congr_deriv (by simp [e, qf_diag, Pi.single_apply]; ring)).congr_of_eventuallyEq (.of_forall fun t => ?_)
    --> t : ℝ
    --> ⊢ … t = (fun y => f (z + w) * rexp (∑ i_1, γ i_1 / 4 * (z i_1 - w i_1 + y * Pi.single i 2 i_1) ^ 2)) t
    refine (congrArg g ?_).trans ((e (z + t • Pi.single i 1) (w - t • Pi.single i 1)).trans ?_); /-> ⊢ z ⊕ᵥ w + t • (Pi.single i 1 ⊕ᵥ -Pi.single i 1) = z + t • Pi.single i 1 ⊕ᵥ (w - t • Pi.single i 1) -/ · ext (j | j) <;> simp [sub_eq_add_neg]
    --> ⊢ f (z + t • Pi.single i 1 + (w - t • Pi.single i 1)) * rexp (qf (diagonal fun x => γ x / 2) (z + t • Pi.single i 1 - (w - t • Pi.single i 1))) = …
    rw [add_add_sub_cancel, qf_diag]; dsimp only; congr! 5 with j; by_cases l : j = i <;> simp [l]; /-> j : ι;  a✝ : j ∈ univ;  l : j = i  ⊢ z i + t - (w i - t) = z i - w i + t * 2 -/ ring
  --> p : On (fun x => γ i * (x (Sum.inl i) * g x - x (Sum.inr i) * g x)) fun n => (Pi.single i 1 ⊕ᵥ -Pi.single i 1) ⬝ᵥ fun j => √(↑(n j) + 1) * c (n + unit j)
  have q := p.unique (d := fun n => γ i * (√(n (.inl i)) * c (n - unit (.inl i)) - √(n (.inr i)) * c (n - unit (.inr i))))
    (((HasTay.sub (h.mul (.inl i)) (h.mul (.inr i))).const_mul (γ i)).congr (fun _ => rfl) fun n => by ring) (fun _ => rfl) (Sum.elim a b)
  --> q : ((Pi.single i 1 ⊕ᵥ -Pi.single i 1) ⬝ᵥ fun j => √(↑((a ⊕ᵥ b) j) + 1) * c (a ⊕ᵥ b + unit j)) = γ i * (√↑((a ⊕ᵥ b) (Sum.inl i)) * c (a ⊕ᵥ b - unit (Sum.inl i)) - √↑((a ⊕ᵥ b) (Sum.inr i)) * c (a ⊕ᵥ b - unit (Sum.inr i)))
  simp [dotProduct, Pi.single_apply, ← sub_eq_add_neg] at q
  --> q : √(↑(a i) + 1) * c (a ⊕ᵥ b + unit (Sum.inl i)) - √(↑(b i) + 1) * c (a ⊕ᵥ b + unit (Sum.inr i)) = γ i * (√↑(a i) * c (a ⊕ᵥ b - unit (Sum.inl i)) - √↑(b i) * c (a ⊕ᵥ b - unit (Sum.inr i)))
  refine .trans ?_ (q.trans ?_) <;> dsimp only <;> congr! <;> ext (j | j) <;> simp [Pi.single_apply]

theorem Rec.swap (h : Rec γ k) (a b i) (x y) : k (Function.update a i x) (Function.update b i y) = k (Function.update a i y) (Function.update b i x) := by
  have u (a : ι → ℕ) (x) : Function.update a i x + unit i = Function.update a i (x + 1) ∧ Function.update a i x - unit i = Function.update a i (x - 1) := by
    constructor <;> ext j <;> by_cases l : j = i <;> simp [l]
  replace h (x y) := h (Function.update a i x) (Function.update b i y) i
  --> h : ∀ (x y : ℕ), √(↑(Function.update a i x i) + 1) * k (Function.update a i x + unit i) (Function.update b i y) - √(↑(Function.update b i y i) + 1) * k (Function.update a i x) (Function.update b i y + unit i) = γ i * (√↑(Function.update a i x i) * k (Function.update a i x - unit i) (Function.update b i y) - √↑(Function.update b i y i) * k (Function.update a i x) (Function.update b i y - unit i))
  simp only [u, Function.update_self] at h
  --> h : ∀ (x y : ℕ), √(↑x + 1) * k (Function.update a i (x + 1)) (Function.update b i y) - √(↑y + 1) * k (Function.update a i x) (Function.update b i (y + 1)) = γ i * (√↑x * k (Function.update a i (x - 1)) (Function.update b i y) - √↑y * k (Function.update a i x) (Function.update b i (y - 1)))
  induction e : max x y using Nat.strong_induction_on generalizing x y with | _ N t
  --> N : ℕ
  --> t : ∀ m < N, ∀ (x y : ℕ), max x y = m → k (Function.update a i x) (Function.update b i y) = k (Function.update a i y) (Function.update b i x)
  --> e : max x y = N
  wlog l : y < x generalizing x y
  --> this : ∀ (x y : ℕ), max x y = N → y < x → k (Function.update a i x) (Function.update b i y) = k (Function.update a i y) (Function.update b i x)
  --> l : ¬y < x
  · obtain rfl | l := (not_lt.1 l).eq_or_lt; /-> e : max x x = N;  l : ¬x < x  ⊢ k (Function.update a i x) (Function.update b i x) = k (Function.update a i x) (Function.update b i x) -/ exacts [rfl, (this y x (by omega) l).symm]
  --> l : y < x
  obtain ⟨x, rfl⟩ := Nat.exists_add_one_eq.2 (Nat.zero_lt_of_lt l)
  --> e : max (x + 1) y = N;  l : y < x + 1
  --> ⊢ k (Function.update a i (x + 1)) (Function.update b i y) = k (Function.update a i y) (Function.update b i (x + 1))
  have p := h x y; have q := h y x
  --> p : √(↑x + 1) * k (Function.update a i (x + 1)) (Function.update b i y) - √(↑y + 1) * k (Function.update a i x) (Function.update b i (y + 1)) = γ i * (√↑x * k (Function.update a i (x - 1)) (Function.update b i y) - √↑y * k (Function.update a i x) (Function.update b i (y - 1)))
  --> q : √(↑y + 1) * k (Function.update a i (y + 1)) (Function.update b i x) - √(↑x + 1) * k (Function.update a i y) (Function.update b i (x + 1)) = γ i * (√↑y * k (Function.update a i (y - 1)) (Function.update b i x) - √↑x * k (Function.update a i y) (Function.update b i (x - 1)))
  rw [t _ (by omega) (x - 1) y rfl, t _ (by omega) x (y - 1) rfl] at p
  --> p : … = γ i * (√↑x * k (Function.update a i y) (Function.update b i (x - 1)) - √↑y * k (Function.update a i (y - 1)) (Function.update b i x))
  refine mul_left_cancel₀ (a := √(x + 1)) (by positivity) ?_
  --> ⊢ √(↑x + 1) * … = √(↑x + 1) * …
  obtain rfl | l := eq_or_ne x y; · linarith
  --> l : x ≠ y
  rw [t _ (by omega) x (y + 1) rfl] at p; /-> p : … - √(↑y + 1) * k (Function.update a i (y + 1)) (Function.update b i x) = … -/ linarith

theorem Rec.sort (h : Rec γ k) (a b) : k a b = k (a ⊔ b) (a ⊓ b) := by
  suffices ∀ s : Finset ι, k a b = k (s.piecewise (a ⊔ b) a) (s.piecewise (a ⊓ b) b) by simpa using this univ
  refine Finset.induction (by simp) fun i s l e => ?_
  --> i : ι;  s : Finset ι;  l : i ∉ s;  e : k a b = k (s.piecewise (a ⊔ b) a) (s.piecewise (a ⊓ b) b)
  --> ⊢ k a b = k ((insert i s).piecewise (a ⊔ b) a) ((insert i s).piecewise (a ⊓ b) b)
  have u (c a : ι → ℕ) : Function.update (s.piecewise c a) i (a i) = s.piecewise c a := by simp [l]
  obtain m | m := le_total (a i) (b i) <;> simp [piecewise_insert, m, u, e]
  --> m : a i ≤ b i
  --> ⊢ k (s.piecewise (a ⊔ b) a) (s.piecewise (a ⊓ b) b) = k (Function.update (s.piecewise (a ⊔ b) a) i (b i)) (Function.update (s.piecewise (a ⊓ b) b) i (a i))
  rw [h.swap, u, u]

theorem Rec.step (h : Rec γ k) (d m i) : k (d + (m + unit i)) (m + unit i) = (√(d i + m i + 2) * k (d + (unit i + unit i) + m) m - γ i * √(d i + m i + 1) * k (d + m) m
    + γ i * √(m i) * k (d + (unit i + unit i) + (m - unit i)) (m - unit i)) / √(m i + 1) := by
  have := h (d + m + unit i) m i
  --> this : √(↑((d + m + unit i) i) + 1) * k (d + m + unit i + unit i) m - √(↑(m i) + 1) * k (d + m + unit i) (m + unit i) = γ i * (√↑((d + m + unit i) i) * k (d + m + unit i - unit i) m - √↑(m i) * k (d + m + unit i) (m - unit i))
  have u : √(m i) * k (d + (unit i + unit i) + (m - unit i)) (m - unit i) = √(m i) * k (d + m + unit i) (m - unit i) := by
    obtain e | ⟨m, rfl⟩ := peel m i; /-> e : m i = 0 -/ · simp [e]
    --> this : √(↑((d + (m + unit i) + unit i) i) + 1) * k (d + (m + unit i) + unit i + unit i) (m + unit i) - √(↑((m + unit i) i) + 1) * k (d + (m + unit i) + unit i) (m + unit i + unit i) = γ i * (√↑((d + (m + unit i) + unit i) i) * k (d + (m + unit i) + unit i - unit i) (m + unit i) - √↑((m + unit i) i) * k (d + (m + unit i) + unit i) (m + unit i - unit i))
    --> ⊢ √↑((m + unit i) i) * k (d + (unit i + unit i) + (m + unit i - unit i)) (m + unit i - unit i) = √↑((m + unit i) i) * k (d + (m + unit i) + unit i) (m + unit i - unit i)
    rw [add_tsub_cancel_right]; congr 2; /-> ⊢ d + (unit i + unit i) + m = d + (m + unit i) + unit i -/ abel
  rw [eq_div_iff (by positivity), mul_assoc _ √(m i), u]; simp at this; generalize unit i = e at *; ring_nf at this ⊢; linarith

def horner (γ : ι → ℝ) (c : (ι → ℕ) → ℝ) : ℕ → ℕ → (ι → ℕ) → ℝ
  | 0, _, _ => 0
  | t + 1, r, m => (if deg m = 2 * t then c m / √(fact m) else 0) + ∑ i, γ i / 4 * (√(m i) * √(m i - 1 : ℕ)) / (r + 1) * horner γ c t (r + 1) (m - unit i - unit i)

theorem on_horner (t r) : On (fun z => ∑ j ∈ range t, qf (diagonal (γ · / 2)) z ^ j * r.factorial / (r + j).factorial * poly (2 * (t - (j + 1))) c z) (horner γ c t r) := by
  induction t generalizing r with
  --> ⊢ On (fun z => ∑ j ∈ range 0, … * poly (2 * (0 - (j + 1))) c z) (horner γ c 0 r)
  | zero => intro; /-> ⊢ HasSum (fun n => (fun n => horner γ c 0 r n / √(fact n)) n * pw z✝ n) (… z✝) -/ simp [horner]
  | succ t h =>
    --> h : ∀ (r : ℕ), On (fun z => ∑ j ∈ range t, qf (diagonal fun x => γ x / 2) z ^ j * ↑r.factorial / ↑(r + j).factorial * poly (2 * (t - (j + 1))) c z) (horner γ c t r)
    --> ⊢ On (fun z => ∑ j ∈ range (t + 1), … * poly (2 * (t + 1 - (j + 1))) c z) (horner γ c (t + 1) r)
    have p : HasTay (poly (2 * t) c) fun n => if deg n = 2 * t then c n / √(fact n) / √(fact n) else 0 := fun z =>
      (hasSum_avg ..).congr_fun fun n => by simp only [div_div, sq_fact]; /-> z : ι → ℝ;  n : ι → ℕ  ⊢ (if deg n = 2 * t then c n / fact n else 0) * pw z n = if deg n = 2 * t then c n * pw z n / fact n else 0 -/ split <;> ring
    refine (p.add (.sum (s := univ) fun i _ => .const_mul (((h (r + 1)).mul i).mul i) (γ i / 4 / (r + 1)))).congr (fun z => ?_) fun n => ?_
    --> z : ι → ℝ
    --> ⊢ poly (2 * t) c z + ∑ i, γ i / 4 / (↑r + 1) * (z i * (z i * ∑ j ∈ range t, … * ↑(r + 1).factorial / ↑(r + 1 + j).factorial * poly (2 * (t - (j + 1))) c z)) = ∑ j ∈ range (t + 1), qf (diagonal fun x => γ x / 2) z ^ j * ↑r.factorial / ↑(r + j).factorial * poly (2 * (t + 1 - (j + 1))) c z
    · rw [sum_range_succ', add_comm]; congr 1; swap; /-> ⊢ poly (2 * t) c z = qf (diagonal fun x => γ x / 2) z ^ 0 * ↑r.factorial / ↑(r + 0).factorial * poly (2 * (t + 1 - (0 + 1))) c z -/ · simp [Nat.factorial_ne_zero]
      --> ⊢ … = ∑ k ∈ range t, qf (diagonal fun x => γ x / 2) z ^ (k + 1) * ↑r.factorial / ↑(r + (k + 1)).factorial * poly (2 * (t + 1 - (k + 1 + 1))) c z
      simp only [mul_sum]; rw [sum_comm]; congr! 1 with j
      --> j : ℕ;  a✝ : j ∈ range t
      --> ⊢ ∑ x, γ x / 4 / (↑r + 1) * (z x * (z x * (… * poly (2 * (t - (j + 1))) c z))) = qf (diagonal fun x => γ x / 2) z ^ (j + 1) * ↑r.factorial / ↑(r + (j + 1)).factorial * poly (2 * (t + 1 - (j + 1 + 1))) c z
      rw [pow_succ, Nat.add_sub_add_right, add_assoc r, add_comm 1 j, r.factorial_succ]; generalize qf _ z ^ j = x
      --> x : ℝ
      --> ⊢ ∑ x_1, γ x_1 / 4 / (↑r + 1) * (z x_1 * (z x_1 * (x * ↑((r + 1) * r.factorial) / ↑(r + (j + 1)).factorial * poly (2 * (t - (j + 1))) c z))) = x * qf (diagonal fun x => γ x / 2) z * ↑r.factorial / ↑(r + (j + 1)).factorial * poly (2 * (t - (j + 1))) c z
      simp only [qf_diag, mul_sum, sum_mul, sum_div]; congr! 1; push_cast; /-> x✝ : ι;  a✝ : x✝ ∈ univ  ⊢ γ x✝ / 4 / (↑r + 1) * (z x✝ * (z x✝ * (x * ((↑r + 1) * ↑r.factorial) / ↑(r + (j + 1)).factorial * poly (2 * (t - (j + 1))) c z))) = x * (γ x✝ / 4 * z x✝ ^ 2) * ↑r.factorial / ↑(r + (j + 1)).factorial * poly (2 * (t - (j + 1))) c z -/ field
    --> n : ι → ℕ
    --> ⊢ (if deg n = 2 * t then c n / √(fact n) / √(fact n) else 0) + ∑ i, γ i / 4 / (↑r + 1) * ((fun n => √↑(n i) * (√↑((n - unit i) i) * horner γ c t (r + 1) (n - unit i - unit i))) n / √(fact n)) = horner γ c (t + 1) r n / √(fact n)
    · simp [horner, add_div, sum_div, ite_div]; congr! 1; /-> x✝ : ι;  a✝ : x✝ ∈ univ  ⊢ γ x✝ / 4 / (↑r + 1) * (√↑(n x✝) * (√↑(n x✝ - 1) * horner γ c t (r + 1) (n - unit x✝ - unit x✝)) / √(fact n)) = γ x✝ / 4 * (√↑(n x✝) * √↑(n x✝ - 1)) / (↑r + 1) * horner γ c t (r + 1) (n - unit x✝ - unit x✝) / √(fact n) -/ ring

theorem On.edge {g : (ι ⊕ ι → ℝ) → ℝ} {c} {K : Fock (ι ⊕ ι)} (h : On g c) (p : HasDer f d) (q : ∀ z, g (Sum.elim z 0) = K.sym (Sum.elim z 0))
    (e : ∀ z, K.sym (Sum.elim z 0) = f z * exp (qf (diagonal (γ · / 2)) z)) (m t) (l : deg m = 2 * t) : c (Sum.elim m 0) = horner γ d (t + 1) 0 m := by
  obtain ⟨F, -, s⟩ := (bdd K).comp (A := fromRows (1 : Matrix ι ι ℝ) 0) (by simp [Short])
  --> F : Fock ι;  s : ∀ (z : ι → ℝ), F.sym z = (fun x => K.sym (fromRows 1 0 *ᵥ x)) z
  simp only [fromRows_mulVec, one_mulVec, zero_mulVec] at s
  --> s : ∀ (z : ι → ℝ), F.sym z = K.sym (z ⊕ᵥ 0)
  have a : On (g <| Sum.elim · 0) (c <| Sum.elim · 0) := fun z => by
    --> z : ι → ℝ
    --> ⊢ HasSum (fun n => (fun n => (fun x => c (x ⊕ᵥ 0)) n / √(fact n)) n * pw z n) ((fun x => g (x ⊕ᵥ 0)) z)
    refine ((Function.Injective.hasSum_iff (g := fun m : ι → ℕ => Sum.elim m (0 : ι → ℕ)) (fun _ _ h => congr($h ∘ Sum.inl)) (forall_elim fun a b l => ?_)).2 (h _)).congr_fun (by simp [pw, fact])
    --> a b : ι → ℕ;  l : a ⊕ᵥ b ∉ Set.range fun m => m ⊕ᵥ 0
    --> ⊢ (fun n => c n / √(fact n)) (a ⊕ᵥ b) * pw (z ⊕ᵥ 0) (a ⊕ᵥ b) = 0
    obtain ⟨i, k⟩ : ∃ i, b i ≠ 0 := Function.ne_iff.1 fun k => l ⟨a, k ▸ rfl⟩
    exact mul_eq_zero_of_right _ (prod_eq_zero (mem_univ (.inr i)) (zero_pow k))
  rw [a.unique (on F) (by simp [s, q]), ← (on (hom (2 * t) F)).unique (on_horner (t + 1) 0) fun z => ?_, basis_cut, if_pos l]
  --> z : ι → ℝ
  --> ⊢ ((hom (2 * t)) F).sym z = ∑ j ∈ range (t + 1), qf (diagonal fun x => γ x / 2) z ^ j * ↑(Nat.factorial 0) / ↑(0 + j).factorial * poly (2 * (t + 1 - (j + 1))) d z
  rw [Ray.hom (q := qf (diagonal (γ · / 2)) z) (p := (poly · d z)) fun r => by simpa [s, e, hom_qf _ r] using p.ray z r]; /-> ⊢ dress (qf (diagonal fun x => γ x / 2) z) (fun x => poly x d z) (2 * t) = … -/ simp [dress, Nat.mul_sub]

theorem hom_sum (x : Fock ι) (k) : hom k x = ∑ m ∈ mons k, ⟪basis m, x⟫ • basis m := ext_basis (by simp [basis_cut, inner_sum, inner_smul_right, inner_basis, mem_mons])

theorem hom_norm (x : Fock ι) (k) : ‖hom k x‖ ^ 2 = ∑ m ∈ mons k, ⟪basis m, x⟫ ^ 2 := by
  rw [← real_inner_self_eq_norm_sq, hom_sum, basis.orthonormal.inner_sum]; /-> ⊢ ∑ i ∈ mons k, (starRingEnd ℝ) ⟪basis i, x⟫ * ⟪basis i, x⟫ = ∑ m ∈ mons k, ⟪basis m, x⟫ ^ 2 -/ simp [sq]

structure Kern (γ : ι → ℝ) (d : (ι → ℕ) → ℝ) (k : (ι → ℕ) → (ι → ℕ) → ℝ) : Prop where
  recur : Rec γ k
  edge (m t) : deg m = 2 * t → k m 0 = horner γ d (t + 1) 0 m
  sign (s : ι → ℝ) : (∀ i, s i ^ 2 = 1) → (∀ m, d m * pw s m = d m) → ∀ a b, k a b * pw s (a + b) = k a b

theorem exists_kern {K : Fock (ι ⊕ ι)} (s : ∀ z w, K.sym (Sum.elim z w) = f (z - w) * exp (qf (diagonal (γ · / 2)) (z + w))) (hf : HasDer f c) {N} (l : Low N d)
    (h : ∀ i, γ i ^ 2 < 1) : ∃ k, Kern γ d k ∧ ∀ i j x y, |⟪hom i x, op K (hom j y)⟫ - (-1) ^ j * ∑ a ∈ mons i, ⟪basis a, x⟫ * ∑ b ∈ mons j, k a b * ⟪basis b, y⟫| ≤
      √(∑ n ∈ range (i + j + 1), 2 ^ n * nrm n (c - d) ^ 2 * (2 ^ (i + j - n) * nrm (i + j - n) (gaus (γ · / 2)) ^ 2)) * (‖hom i x‖ * ‖hom j y‖) := by
  obtain ⟨G, g, -⟩ := exists_gaus h
  --> G : Fock ι;  g : ∀ (u : ι → ℝ), G.sym u = rexp (qf (diagonal γ) u)
  replace g (u) : G.sym u = exp (qf (diagonal (γ · / 2)) (√2 • u)) := by
    rw [g, hom_qf, qf_diag]; simp [qf, dotProduct, mulVec_diagonal, sum_div, mul_sum]; congr! 1; /-> x✝ : ι;  a✝ : x✝ ∈ univ  ⊢ u x✝ * (γ x✝ * u x✝) / 2 = 2 * (γ x✝ / 4 * u x✝ ^ 2) -/ ring
  obtain ⟨F, p, -⟩ := kernel_split (K := K) (f := f) (G := G) (by simp [s, g]) (by simp [g, qf])
  --> F : Fock ι;  p : ∀ (u : ι → ℝ), F.sym u = f (√2 • u)
  obtain ⟨E, q⟩ := exists_coeff (c := fun n => √2 ^ deg n * d n / fact n) <|
    (Low.hasSum (N := N) (c := fun n => (√2 ^ deg n * d n) ^ 2) fun n k => by simp [l n k]).summable.congr fun n => by rw [fact_cancel]; /-> n : ι → ℕ  ⊢ (√2 ^ deg n * d n) ^ 2 / fact n = √2 ^ deg n * d n / fact n * (√2 ^ deg n * d n) -/ ring
  --> E : Fock ι;  q : ∀ (n : ι → ℕ), E.coeff n = √2 ^ deg n * d n / fact n
  have hd : HasDer (E.sym <| (√2)⁻¹ • ·) d := HasTay.congr (E.hasDer.scale _) (fun _ => rfl) fun n => by simp only [der, q, inv_pow]; /-> n : ι → ℕ  ⊢ (√2 ^ deg n)⁻¹ * (fact n * (√2 ^ deg n * d n / fact n)) / fact n = d n / fact n -/ field [(fact_pos n).ne']
  obtain ⟨L, -, r⟩ := (bdd (tens E G)).comp short_rot
  --> L : Fock (ι ⊕ ι);  r : ∀ (z : ι ⊕ ι → ℝ), L.sym z = (fun x => (E.tens G).sym (rot ι *ᵥ x)) z
  have t (z w) : L.sym (Sum.elim z w) = E.sym ((√2)⁻¹ • (z - w)) * exp (qf (diagonal (γ · / 2)) (z + w)) := by simp [r, rot_apply, sym_tens, g]
  have u (a b z w : ι → ℝ) := (Sum.elim_mul_mul a z b w).symm
  --> u : ∀ (a b z w : ι → ℝ), (a ⊕ᵥ b) * (z ⊕ᵥ w) = a * z ⊕ᵥ b * w
  have o : On (L.sym <| Sum.elim (1 : ι → ℝ) (-1) * ·) fun n => (-1) ^ deg (n ∘ .inr) * ⟪basis n, L⟫ := (L.hasTay.scale _).congr (fun _ => rfl) fun n => by
    --> n : ι ⊕ ι → ℕ
    --> ⊢ L.coeff n * pw (1 ⊕ᵥ -1) n = (fun n => (-1) ^ deg (n ∘ Sum.inr) * ⟪basis n, L⟫) n / √(fact n)
    simp [pw, deg, prod_pow_eq_pow_sum, coeff]; /-> ⊢ ⟪basis n, L⟫ / √(fact n) * (-1) ^ ∑ i, n (Sum.inr i) = ((-1) ^ ∑ i, n (Sum.inr i)) * ⟪basis n, L⟫ / √(fact n) -/ ring
  refine ⟨_, ⟨o.recur (f := (E.sym <| (√2)⁻¹ • ·)) (by simp [u, t, sub_eq_add_neg]), o.edge (K := L) hd (by simp [u]) (by simp [t]), fun v a b m n => ?_⟩, fun i j x y => ?_⟩
  --> v : ι → ℝ;  a : ∀ (i : ι), v i ^ 2 = 1;  b : ∀ (m : ι → ℕ), d m * pw v m = d m;  m n : ι → ℕ
  --> ⊢ (-1) ^ deg ((m ⊕ᵥ n) ∘ Sum.inr) * ⟪basis (m ⊕ᵥ n), L⟫ * pw v (m + n) = (-1) ^ deg ((m ⊕ᵥ n) ∘ Sum.inr) * ⟪basis (m ⊕ᵥ n), L⟫
  · have e := (E.hasTay.scale v).sym_eq (F := E) fun n => by simp only [q, div_mul_eq_mul_div, mul_assoc, b]
    --> e : ∀ (z : ι → ℝ), E.sym z = E.sym (v * z)
    have := congrFun ((L.hasTay.scale (Sum.elim v v)).coeff_eq (F := L) (forall_elim fun z w => by
      --> z w : ι → ℝ  ⊢ L.sym (z ⊕ᵥ w) = L.sym ((v ⊕ᵥ v) * (z ⊕ᵥ w))
      simp only [u, t, ← mul_sub, ← mul_add, ← mul_smul_comm, ← e, qf_diag, Pi.mul_apply, mul_pow, a, one_mul])) (Sum.elim m n)
    --> this : L.coeff (m ⊕ᵥ n) = L.coeff (m ⊕ᵥ n) * pw (v ⊕ᵥ v) (m ⊕ᵥ n)
    simp only [basis_inner]; nth_rw 2 [this]; rw [pw_add]; /-> ⊢ (-1) ^ deg ((m ⊕ᵥ n) ∘ Sum.inr) * (√(fact (m ⊕ᵥ n)) * L.coeff (m ⊕ᵥ n)) * (pw v m * pw v n) = (-1) ^ deg ((m ⊕ᵥ n) ∘ Sum.inr) * (√(fact (m ⊕ᵥ n)) * (L.coeff (m ⊕ᵥ n) * pw (v ⊕ᵥ v) (m ⊕ᵥ n))) -/ simp [pw, mul_assoc]
  --> i j : ℕ;  x y : Fock ι
  --> ⊢ |⟪(hom i) x, (op K) ((hom j) y)⟫ - (-1) ^ j * ∑ a ∈ mons i, ⟪basis a, x⟫ * ∑ b ∈ mons j, (-1) ^ deg ((a ⊕ᵥ b) ∘ Sum.inr) * ⟪basis (a ⊕ᵥ b), L⟫ * ⟪basis b, y⟫| ≤ …
  rw [show (-1) ^ j * _ = ⟪hom i x, op L (hom j y)⟫ from ?_, ← inner_sub_right, ← _root_.sub_apply, ← map_sub]; swap
  --> ⊢ … = ⟪(hom i) x, (op L) ((hom j) y)⟫
  · rw [hom_sum, hom_sum, sum_inner]; simp only [map_sum, map_smul, inner_sum, inner_smul_right, real_inner_smul_left]; simp only [inner_op, tens_basis, mul_sum]
    --> ⊢ ∑ x_1 ∈ mons i, ∑ i ∈ mons j, (-1) ^ j * (⟪basis x_1, x⟫ * ((-1) ^ deg ((x_1 ⊕ᵥ i) ∘ Sum.inr) * ⟪basis (x_1 ⊕ᵥ i), L⟫ * ⟪basis i, y⟫)) = ∑ x_1 ∈ mons i, ∑ x_2 ∈ mons j, ⟪basis x_2, y⟫ * (⟪basis x_1, x⟫ * ⟪basis (x_1 ⊕ᵥ x_2), L⟫)
    congr! 2 with a _ b m; rw [Sum.elim_comp_inr, mem_mons.1 m]; /-> a : ι → ℕ;  a✝ : a ∈ mons i;  b : ι → ℕ;  m : b ∈ mons j  ⊢ (-1) ^ j * (⟪basis a, x⟫ * ((-1) ^ j * ⟪basis (a ⊕ᵥ b), L⟫ * ⟪basis b, y⟫)) = ⟪basis b, y⟫ * (⟪basis a, x⟫ * ⟪basis (a ⊕ᵥ b), L⟫) -/ obtain h | h := neg_one_pow_eq_or ℝ j <;> rw [h] <;> ring
  --> ⊢ |⟪(hom i) x, (op (K - L)) ((hom j) y)⟫| ≤ …
  have a : tens (hom i x) (hom j y) = hom (i + j) (tens (hom i x) (hom j y)) := ext_basis fun n => by
    --> n : ι ⊕ ι → ℕ
    --> ⊢ ⟪basis n, ((hom i) x).tens ((hom j) y)⟫ = ⟪basis n, (hom (i + j)) (((hom i) x).tens ((hom j) y))⟫
    simp only [basis_cut, basis_tens, show deg n = deg (n ∘ .inl) + deg (n ∘ .inr) from Fintype.sum_sum_type _]; split_ifs <;> simp; /-> h✝² : deg (n ∘ Sum.inl) = i;  h✝¹ : deg (n ∘ Sum.inr) = j;  h✝ : ¬deg (n ∘ Sum.inl) + deg (n ∘ Sum.inr) = i + j  ⊢ ⟪basis (n ∘ Sum.inl), x⟫ = 0 ∨ ⟪basis (n ∘ Sum.inr), y⟫ = 0 -/ omega
  have w {κ} [Fintype κ] (F G : Fock κ) (z) : (F - G).sym z = F.sym z - G.sym z := inner_sub_right ..
  have b : ∀ x, (K - L).sym x = (tens (F - E) G).sym (rot _ *ᵥ x) := forall_elim (by simp [s, t, rot_apply, sym_tens, p, g, w, sub_mul])
  --> b : ∀ (x : ι ⊕ ι → ℝ), (K - L).sym x = ((F - E).tens G).sym (rot ι *ᵥ x)
  have e : HasDer (fun u => f u - E.sym ((√2)⁻¹ • u)) (c - d) := (HasTay.sub hf hd).congr (fun _ => rfl) fun _ => (sub_div ..).symm
  grw [inner_op, a, inner_cut, abs_real_inner_le_norm, norm_tens, mul_comm, Bdd.hom short_rot b (· = i + j)]
  --> ⊢ ‖(cut fun x => deg x = i + j) ((F - E).tens G)‖ * (‖(hom i) x‖ * ‖(hom j) y‖) ≤ …
  gcongr; rw [norm_eq_sqrt_real_inner, hom_tens]
  --> ⊢ √(∑ k ∈ range (i + j + 1), ⟪(hom k) (F - E), (hom k) (F - E)⟫ * ⟪(hom (i + j - k)) G, (hom (i + j - k)) G⟫) ≤ …
  simp only [inner_scaled (hasDer_gaus _) (hasDer_gaus _) g g, inner_scaled (F := F - E) (G := F - E) e e (by simp [p, w]) (by simp [p, w]), nrm_sq]; /-> ⊢ √(∑ x ∈ range (i + j + 1), (2 ^ x * avg x fun n => (c - d) n * (c - d) n) * (2 ^ (i + j - x) * avg (i + j - x) fun n => gaus (fun x => γ x / 2) n * gaus (fun x => γ x / 2) n)) ≤ √(∑ x ∈ range (i + j + 1), (2 ^ x * avg x fun x => (c - d) x ^ 2) * (2 ^ (i + j - x) * avg (i + j - x) fun x => gaus (fun x => γ x / 2) x ^ 2)) -/ simp only [sq, le_rfl]

end Cb.Blk
end
end

section -- Op.Entry
/-! The entries computed by Block.py. -/

set_option maxHeartbeats 400000
noncomputable section
namespace Cb.Blk
open Real Finset Numerics Cb.Fock Cb.Lay

abbrev nrmA : nrmA.Env := env_top% nrmA
abbrev nrmH : nrmH.Env := env_top% nrmH
abbrev nrmY : nrmY.Env := env_top% nrmY
abbrev nrmMid : nrmMid.Env := env_top% nrmMid
abbrev nrmPsi : nrmPsi.Env := env_top% nrmPsi
abbrev nrmM : nrmM.Env := env_top% nrmM

variable {e t r x j : ℕ} {k : Mono e → Mono e → ℝ} {d m : Mono e}

theorem size_eq (h : e < fokCount) (p : x < 4) (q : j < 32) : nrmSize (x + 4 * j + 128 * e) = layCnt e j x := by
  rw [nrmSize, if_pos (by omega)]; /-> ⊢ layCnt ((x + 4 * j + 128 * e) / 128) ((x + 4 * j + 128 * e) % 128 / 4) ((x + 4 * j + 128 * e) % 4) = layCnt e j x -/ congr <;> omega

theorem listed {n key seg} (L : nrmList n key seg) (g) (l : r < layCnt e j x) (k : key g = x + 4 * j + 128 * e) (h : e < fokCount ∧ x < 4 ∧ j < 32 ∧ g < n) :
    L.R.find (L.R.pos g + r) = g ∧ L.code (L.R.pos g + r) = layMon e j x r ∧ ∀ h > g, L.R.pos g + r < L.R.pos h := by
  rw [← size_eq h.1 h.2.1 h.2.2.1, ← k] at l
  --> l : r < nrmSize (key g)
  have := L.R.found h.2.2.2 l
  --> this : L.R.find (L.R.pos g + r) = g
  refine ⟨this, ?_, fun _ p => L.R.lt p l⟩
  --> ⊢ L.code (L.R.pos g + r) = layMon e j x r
  simp only [L.code_eq, this, k]; /-> ⊢ layMon ((x + 4 * j + 128 * e) / 128) ((x + 4 * j + 128 * e) % 128 / 4) ((x + 4 * j + 128 * e) % 4) (L.R.pos g + r - L.R.pos g) = layMon e j x r -/ congr <;> omega

theorem near_unit {a b} {x y f : ℝ} (k : Near b y f) (h : Near a x (1 / 2 ^ 62) ∧ |x| ≤ 1) (g : ℕ) : Near (layMul a b g) (g * (x * y)) (g * (1 / 2 ^ 62 + f + 1 / 2 ^ 59)) :=
  near_mul (fun p q => by have := (abs_nonneg _).trans (k q); grw [h.1.mul_le k p q, h.2, one_mul]) g

theorem ev_two (i) : Ev (d + (unit i + unit i)) ↔ Ev d := by
  rw [Ev, Ev, cls_add, cls_add_zero.2 rfl, deg_add, deg_add]; have := cls_lt_four d; /-> this : cls d < 4  ⊢ (deg d + (deg (unit i) + deg (unit i))) % 2 = 0 ∧ (cls d + 0) % 2 + 2 * ((cls d / 2 + 0 / 2) % 2) = 0 ↔ deg d % 2 = 0 ∧ cls d = 0 -/ omega

theorem deg_nil : deg m = 0 ↔ m = 0 := by simp [deg, funext_iff]

theorem le_deg (m : Mono e) (i) : m i ≤ deg m := single_le_sum (by simp) (mem_univ i)

theorem affine (f g : ℕ → ℕ) (l : x < 4) (p : r < 65536) (q : g x % 65536 = 0) (h : ∀ t < 4, f t = (if x = t then r else 0) + g t) :
    nrmA_place e (f 0) (f 1) (f 2) (f 3) = nrmA_place e (g 0) (g 1) (g 2) (g 3) + nrmStride x (g 0) (g 1) (g 2) * r := by
  have : (r + g x) % 65536 = r ∧ (r + g x) / 65536 = g x / 65536 ∧ (r + g x) / 4294967296 = g x / 4294967296 := by omega
  interval_cases x <;> simp only [nrmA_place, nrmStride, all4.1 h, Nat.reduceEqDiff, reduceIte, zero_add, this, q] <;> ring

def sA (e t : ℕ) := e + 16 * (8 + t - opTop e / 2)
def aA (m : Mono e) := nrmA_R_pos (sA e (deg m / 2)) + layRank e (enc m)
def aH (m : Mono e) := nrmH_R_pos (cls m + 4 * deg m + 36 * e) + layRank e (enc m)
def lH (m : Mono e) := aH m - nrmH_R_pos (36 * e)
def Ent (k : Mono e → Mono e → ℝ) (v : ℕ) (d m : Mono e) : Prop := Near v (k (d + m) m / 2) (6 ^ deg m / 2 ^ 49)
def Hor (v t r : ℕ) (m : Mono e) : Prop := Near v (horner (fun i : Act e => layGam e i) (trunc (opTop e) (coef e (4 * e))) t r m / 2) (1 / 2 ^ 49)

structure Run (k : Mono e → Mono e → ℝ) : Prop extends Spec e (4 * e), Kern (fun i : Act e => layGam e i) (trunc (opTop e) (coef e (4 * e))) k where
  B : _root_.Op.Block.facts

namespace Run
variable (R : Run k)
include R

theorem dims : e < fokCount ∧ fokCount ≤ 16 ∧ layD (4 * e) ≤ layTop e ∧ 8 ≤ opTop e ∧ opTop e ≤ 16 ∧ opTop e % 2 = 0 ∧ opTop e ≤ layD (4 * e) ∧ layN e ≤ 20 :=
  have := fact% R.B nrmDims; ⟨R.he, this.1, R.top, this.2 e R.he⟩

theorem gam (i : Act e) : |layGam e i| ≤ 1 / 5 := ((fact% R.B nrmSmall) e R.he i i.2).trans (by norm_num)

theorem seg (h : 2 * t ≤ opTop e) : nrmSeg (sA e t) = 0 + 4 * (2 * t) + 128 * e ∧ sA e t % 16 = e ∧ sA e t < 144 := by
  have := R.dims; have : sA e t % 16 = e := by rw [sA]; /-> this : e < fokCount ∧ fokCount ≤ 16 ∧ layD (4 * e) ≤ layTop e ∧ 8 ≤ opTop e ∧ opTop e ≤ 16 ∧ opTop e % 2 = 0 ∧ opTop e ≤ layD (4 * e) ∧ layN e ≤ 20  ⊢ (e + 16 * (8 + t - opTop e / 2)) % 16 = e -/ omega
  rw [nrmSeg, this, sA, if_pos] <;> omega

theorem atA (h : Ev d) (l : deg d ≤ opTop e) : nrmA_R_find (aA d) = sA e (deg d / 2) ∧ sA e (deg d / 2) % 16 = e ∧ nrmA_code (aA d) = enc d ∧
    nrmA_adr e (enc d) = aA d ∧ ∀ g, 16 + deg d < opTop e + 2 * (g / 16) → aA d < nrmA_R_pos g := by
  have := R.dims; have p := R.mon_rank (m := d) (by omega); have s := R.seg (t := deg d / 2) (by omega); have := h.1; have := h.2
  --> this✝¹ : e < fokCount ∧ fokCount ≤ 16 ∧ layD (4 * e) ≤ layTop e ∧ 8 ≤ opTop e ∧ opTop e ≤ 16 ∧ opTop e % 2 = 0 ∧ opTop e ≤ layD (4 * e) ∧ layN e ≤ 20
  --> p : layRank e (enc d) < layCnt e (deg d) (cls d) ∧ layMon e (deg d) (cls d) (layRank e (enc d)) = enc d
  --> s : nrmSeg (sA e (deg d / 2)) = 0 + 4 * (2 * (deg d / 2)) + 128 * e ∧ sA e (deg d / 2) % 16 = e ∧ sA e (deg d / 2) < 144
  --> this✝ : deg d % 2 = 0;  this : cls d = 0
  obtain ⟨a, b, c⟩ := tidy% listed nrmA (sA e (deg d / 2)) p.1 (by omega) (by omega)
  --> a : nrmA_R_find (nrmA_R_pos (sA e (deg d / 2)) + layRank e (enc d)) = sA e (deg d / 2)
  --> b : nrmA_code (nrmA_R_pos (sA e (deg d / 2)) + layRank e (enc d)) = layMon e (deg d) (cls d) (layRank e (enc d))
  --> c : ∀ h > sA e (deg d / 2), nrmA_R_pos (sA e (deg d / 2)) + layRank e (enc d) < nrmA_R_pos h
  have := (fact% R.B nrmAOk) _ (c _ s.2.2)
  --> this : nrmA_adr (nrmA_R_find (nrmA_R_pos (sA e (deg d / 2)) + layRank e (enc d)) % 16) (nrmA_code (nrmA_R_pos (sA e (deg d / 2)) + layRank e (enc d))) = nrmA_R_pos (sA e (deg d / 2)) + layRank e (enc d)
  rw [a, b, p.2, s.2.1] at this; /-> this : nrmA_adr e (enc d) = nrmA_R_pos (sA e (deg d / 2)) + layRank e (enc d) -/ exact ⟨a, s.2.1, b.trans p.2, this, fun g l => c _ (by rw [sA]; /-> g : ℕ;  l : 16 + deg d < opTop e + 2 * (g / 16)  ⊢ g > e + 16 * (8 + deg d / 2 - opTop e / 2) -/ omega)⟩

theorem atH (l : deg m ≤ 8) : nrmH_R_find (aH m) = cls m + 4 * deg m + 36 * e ∧ nrmH_code (aH m) = enc m ∧ nrmH_adr e (enc m) = aH m ∧
    nrmH_R_pos (36 * e) + lH m = aH m ∧ ∀ g ≥ 4 * deg m + 4 + 36 * e, aH m < nrmH_R_pos g := by
  have := R.dims; have p := R.mon_rank (m := m) (by omega); have := cls_lt_four m
  --> this✝ : e < fokCount ∧ fokCount ≤ 16 ∧ layD (4 * e) ≤ layTop e ∧ 8 ≤ opTop e ∧ opTop e ≤ 16 ∧ opTop e % 2 = 0 ∧ opTop e ≤ layD (4 * e) ∧ layN e ≤ 20
  --> p : layRank e (enc m) < layCnt e (deg m) (cls m) ∧ layMon e (deg m) (cls m) (layRank e (enc m)) = enc m
  --> this : cls m < 4
  obtain ⟨a, b, c⟩ := tidy% listed nrmH (cls m + 4 * deg m + 36 * e) p.1 (by omega) (by omega)
  --> a : nrmH_R_find (nrmH_R_pos (cls m + 4 * deg m + 36 * e) + layRank e (enc m)) = cls m + 4 * deg m + 36 * e
  --> b : nrmH_code (nrmH_R_pos (cls m + 4 * deg m + 36 * e) + layRank e (enc m)) = layMon e (deg m) (cls m) (layRank e (enc m))
  --> c : ∀ h > cls m + 4 * deg m + 36 * e, nrmH_R_pos (cls m + 4 * deg m + 36 * e) + layRank e (enc m) < nrmH_R_pos h
  have := (fact% R.B nrmHOk) _ (c _ (by omega))
  --> this : nrmH_adr (nrmH_R_find (nrmH_R_pos (cls m + 4 * deg m + 36 * e) + layRank e (enc m)) / 36) (nrmH_code (nrmH_R_pos (cls m + 4 * deg m + 36 * e) + layRank e (enc m))) = nrmH_R_pos (cls m + 4 * deg m + 36 * e) + layRank e (enc m)
  rw [a, b, p.2, show _ / 36 = e by omega] at this
  --> this : nrmH_adr e (enc m) = nrmH_R_pos (cls m + 4 * deg m + 36 * e) + layRank e (enc m)
  exact ⟨a, b.trans p.2, this, Nat.add_sub_of_le (le_add_right (nrmH.R.mono (by omega))), fun g l => c _ (by omega)⟩

theorem root (l : deg m ≤ 8) : lH m = 0 ↔ m = 0 := by
  have z : deg (0 : Mono e) = 0 ∧ cls (0 : Mono e) = 0 := by simp [deg, cls, sdeg]
  have p := (R.mon_rank (m := 0) (by omega)).1
  --> p : layRank e (enc 0) < layCnt e (deg 0) (cls 0)
  obtain ⟨n, -, a, -, b⟩ := R.mon_spec (by omega) (by omega) (Nat.zero_lt_of_lt p)
  --> n : Mono e;  a : deg n = deg 0;  b : layRank e (enc n) = 0
  rw [z.1, deg_nil] at a; subst a
  --> b : layRank e (enc 0) = 0
  refine ⟨fun h => deg_nil.1 ?_, fun h => by simp [h, lH, aH, z, b]⟩
  --> h : lH m = 0  ⊢ deg m = 0
  have := (R.atH (m := 0) (by omega)).2.2.2; have := this.2 (cls m + 4 * deg m + 36 * e); rw [lH, aH] at h; /-> h : nrmH_R_pos (cls m + 4 * deg m + 36 * e) + layRank e (enc m) - nrmH_R_pos (36 * e) = 0;  this✝ : nrmH_R_pos (36 * e) + lH 0 = aH 0 ∧ ∀ g ≥ 4 * deg 0 + 4 + 36 * e, aH 0 < nrmH_R_pos g;  this : cls m + 4 * deg m + 36 * e ≥ 4 * deg 0 + 4 + 36 * e → aH 0 < nrmH_R_pos (cls m + 4 * deg m + 36 * e) -/ omega

theorem theta (h : Ev m) (l : deg m ≤ opTop e) : Near (nrmTheta e (deg m) (enc m) (layRank e (enc m))) (coef e (4 * e) m / √(fact m) / 2) (1 / 2 ^ 52) := by
  have := R.dims; have p : deg m ≤ layTop e := by omega
  --> this : e < fokCount ∧ fokCount ≤ 16 ∧ layD (4 * e) ≤ layTop e ∧ 8 ≤ opTop e ∧ opTop e ≤ 16 ∧ opTop e % 2 = 0 ∧ opTop e ≤ layD (4 * e) ∧ layN e ≤ 20
  rw [eqn% nrmTheta, ← R.fact_enc p]
  --> ⊢ Near (layMul (nrmRoot (lyPart (enc m) 3)) (nrmMul (nrmMul (nrmMul (layMul (if layFine (4 * e) < deg m then 1099511627776 * (lyOut (lyO_pos (32 * (4 * e) + deg m) + layRank e (enc m)) % 16777216) + 549755813888 else layWord (4 * e) (enc m)) (nrmScale (deg m + 32 * e)) 1) (lyPart (enc m) 0)) (lyPart (enc m) 1)) (lyPart (enc m) 2)) 8) (coef e (4 * e) m / √↑(layFact (enc m)) / 2) (1 / 2 ^ 52)
  have a (i) : Near (nrmRoot i) (1 / √(lyFact i)) (1 / 2 ^ 62) ∧ |1 / √(lyFact i)| ≤ 1 :=
    ⟨near_round _, by rw [one_div, ← sqrt_inv, abs_of_nonneg (sqrt_nonneg _), sqrt_le_one]; /-> i : ℕ  ⊢ (↑(lyFact i))⁻¹ ≤ 1 -/ apply Nat.cast_inv_le_one⟩
  rw [show lyOut _ % _ = layInt (4 * e) (enc m) % 16777216 by rw [layInt, Nat.mod_mod, eqn% layLimb, R.deg_enc p, Nat.mod_eq_of_lt (b := 64) (by omega), R.sec]]
  --> ⊢ Near (layMul (nrmRoot (lyPart (enc m) 3)) (nrmMul (nrmMul (nrmMul (layMul (if layFine (4 * e) < deg m then 1099511627776 * (layInt (4 * e) (enc m) % 16777216) + 549755813888 else layWord (4 * e) (enc m)) (nrmScale (deg m + 32 * e)) 1) (lyPart (enc m) 0)) (lyPart (enc m) 1)) (lyPart (enc m) 2)) 8) … (1 / 2 ^ 52)
  generalize q : ite (layFine (4 * e) < deg m) _ (layWord ..) = v
  --> v : ℕ
  --> q : (if layFine (4 * e) < deg m then 1099511627776 * (layInt (4 * e) (enc m) % 16777216) + 549755813888 else layWord (4 * e) (enc m)) = v
  --> ⊢ Near (layMul (nrmRoot (lyPart (enc m) 3)) (nrmMul (nrmMul (nrmMul (layMul v (nrmScale (deg m + 32 * e)) 1) (lyPart (enc m) 0)) (lyPart (enc m) 1)) (lyPart (enc m) 2)) 8) … (1 / 2 ^ 52)
  have b : Near v (layVal v) (1 / 2 ^ 62) ∧ |layVal v| ≤ 1 := ⟨near_self.mono rfl (by simp), abs_val (by simp only [← q, layWord, layInt]; /-> ⊢ (if layFine (4 * e) < deg m then 1099511627776 * (layLimb (4 * e) (enc m) % 16777216 % 16777216) + 549755813888 else 1099511627776 * (layLimb (4 * e) (enc m) % 16777216) + 65536 * (layLimb (4 * e + 64) (enc m) % 16777216) + 32768) < 2 ^ 64 -/ split <;> omega)⟩
  simp only [eqn% nrmMul, nrmScale, digit (show deg m < 32 by omega), l, if_true]
  --> ⊢ Near (layMul (nrmRoot (lyPart (enc m) 3)) (layMul (nrmRoot (lyPart (enc m) 2)) (layMul (nrmRoot (lyPart (enc m) 1)) (layMul (nrmRoot (lyPart (enc m) 0)) (layMul v (layRound (layScale (4 * e) (deg m) / 16)) 1) 1) 1) 1) 8) … (1 / 2 ^ 52)
  refine (near_unit (near_unit (near_unit (near_unit (near_unit (near_round _) b _) (a _) _) (a _) _) (a _) _) (a _) _).mono ?_ (by norm_num)
  --> ⊢ ↑8 * (1 / √↑(lyFact (lyPart (enc m) 3)) * (↑1 * (1 / √↑(lyFact (lyPart (enc m) 2)) * (↑1 * (1 / √↑(lyFact (lyPart (enc m) 1)) * (↑1 * (1 / √↑(lyFact (lyPart (enc m) 0)) * (↑1 * (layVal v * (layScale (4 * e) (deg m) / 16)))))))))) = … / 2
  have c (x) : layVal (1099511627776 * (x % 16777216) + 549755813888) = layShort x := by push_cast [layShort, layVal]; /-> ⊢ (1099511627776 * ↑(x % 16777216) + 549755813888) / 9223372036854775808 - 1 = (2 * ↑(x % 16777216) - 16777215) * 59604644775390625e-24 -/ ring
  simp [← q, apply_ite layVal, c, coef, layCoef, R.deg_enc p, R.cls_enc p, h.1, h.2, eqn% layFact, lyPart, -mul_ite, -ite_mul]; ring

theorem co (i : Act e) (t) {d p} (h : d + 2 * p ≤ opTop e ∧ p < 8 ∧ t < 4) : Near (nrmCo (t + (4 * d + 128 * (p + 8 * (i + 32 * e))))) (nrmCoef (layGam e i) p d t) (1 / 2 ^ 62) := by
  have := R.dims; generalize l : t + _ = j
  --> this : e < fokCount ∧ fokCount ≤ 16 ∧ layD (4 * e) ≤ layTop e ∧ 8 ≤ opTop e ∧ opTop e ≤ 16 ∧ opTop e % 2 = 0 ∧ opTop e ≤ layD (4 * e) ∧ layN e ≤ 20
  --> j : ℕ;  l : t + (4 * d + 128 * (p + 8 * (↑i + 32 * e))) = j
  --> ⊢ Near (nrmCo j) (nrmCoef (layGam e ↑i) p d t) (1 / 2 ^ 62)
  simp only [nrmCo, show j / 32768 = e ∧ j / 1024 % 32 = i ∧ j / 128 % 8 = p ∧ j / 4 % 32 = d ∧ j % 4 = t by and_intros <;> omega, h, i.2, and_self, if_true, near_round]

theorem close (h : Ev m) (p : deg m = 2 * t) (q : 2 * (t + r) ≤ opTop e) (f : ℕ → ℕ) (l : ∀ d : Mono e, Ev d → deg d + 2 = deg m → Hor (f (aA d)) t (r + 1) d) :
    Hor (nrmClose (sA e t) (aA m) (enc m) (∑ s ∈ range 4, nrmTerms e s (lyPart (enc m) s) r fun v => f (nrmLess e (enc m) s v))) (t + 1) r m := by
  have D := R.dims; have s := R.seg (t := t) (by omega); have o : deg m ≤ layTop e := by omega
  --> D : e < fokCount ∧ fokCount ≤ 16 ∧ layD (4 * e) ≤ layTop e ∧ 8 ≤ opTop e ∧ opTop e ≤ 16 ∧ opTop e % 2 = 0 ∧ opTop e ≤ layD (4 * e) ∧ layN e ≤ 20
  --> s : nrmSeg (sA e t) = 0 + 4 * (2 * t) + 128 * e ∧ sA e t % 16 = e ∧ sA e t < 144
  rw [eqn% nrmClose, show aA m - nrmA_R_pos (sA e t) = layRank e (enc m) by simp [aA, p], s.2.1, show _ % 128 / 4 = deg m by omega, sum_congr rfl fun s l => by rw [nrmTerms, lyN_eq e s (mem_range.1 l)], ← R.sum_var]
  have one : Near 18446744073709551615 1 (1 / 2 ^ 62) := by norm_num [Near, layVal]
  refine (((one.term (R.theta h (by omega)) 16).add (.sum (n := fun _ => 1) (e := fun i => 22 / 2 ^ 62 + m i / (20 * 2 ^ 49)) (x := fun i : Act e => nrmCoef (layGam e i) r (m i) 3 *
    horner (fun i : Act e => layGam e i) (trunc (opTop e) (coef e (4 * e))) t (r + 1) (m - unit i - unit i) / 2) fun i _ => ?_)).fin 1 (by simp) (by simp; ring) (by norm_num)).mono ?_ ?_
  --> i : Act e;  x✝ : i ∈ univ  ⊢ (long)
  · have : nrmOff (4 * e + laySec e i) + layPos e i = i + 32 * e := by have := R.var i; simp only [add_comm (4 * e), nrmOff, digit this.1]; /-> this : laySec e ↑i < 4 ∧ layPos e ↑i < layDim e (laySec e ↑i) ∧ layOff e (laySec e ↑i) + layPos e ↑i = ↑i  ⊢ layOff e (laySec e ↑i) + 32 * e + layPos e ↑i = ↑i + 32 * e -/ omega
    simp only [R.ex_enc o, R.var, R.sub_var, this, add_assoc 3]; split; swap
    --> h✝ : ¬2 ≤ m i
    --> ⊢ Lay.Part (↑16) 432345564227567616 1 (nrmCoef (layGam e ↑i) r (m i) 3 * horner (fun i => layGam e ↑i) (trunc (opTop e) (coef e (4 * e))) t (r + 1) (m - unit i - unit i) / 2) (22 / 2 ^ 62 + ↑(m i) / (20 * 2 ^ 49))
    · norm_num [Lay.Part, nrmCoef, show m i - 1 = 0 by omega]; /-> ⊢ 0 ≤ 11 / 2305843009213693952 + ↑(m i) / 11258999068426240 -/ positivity
    --> h✝ : 2 ≤ m i
    --> ⊢ Lay.Part (↑16) (layTerm (nrmCo (3 + (4 * m i + 128 * (r + 8 * (↑i + 32 * e))))) (f (nrmLess e (enc m) (laySec e ↑i) (layPos e ↑i))) 16) 1 (nrmCoef (layGam e ↑i) r (m i) 3 * horner (fun i => layGam e ↑i) (trunc (opTop e) (coef e (4 * e))) t (r + 1) (m - unit i - unit i) / 2) (22 / 2 ^ 62 + ↑(m i) / (20 * 2 ^ 49))
    have u : m - unit i - unit i + (unit i + unit i) = m := by ext j; by_cases l : j = i <;> simp [l]; /-> j : Fin (layN e);  l : j = i  ⊢ m i - 1 - 1 + 2 = m i -/ omega
    have v := congr(deg $u); simp only [deg_add, deg_unit] at v
    --> v : deg (m - unit i - unit i) + (1 + 1) = deg m
    rw [← u, ev_two] at h
    --> h : Ev (m - unit i - unit i)
    have w (c) : nrmDown c (laySec e i) (layPos e i) = layDown e c i := rfl
    rw [eqn% nrmLess, w, w, R.down_enc o, R.down_enc (o.trans' (sum_le_sum (by simp))), (R.atA h (by omega)).2.2.2.1]
    --> ⊢ Lay.Part (↑16) (layTerm … (f (aA (m - unit i - unit i))) 16) 1 … …
    refine ((R.co i 3 (by have := le_deg m i; omega)).term (l _ h v) 16).mono (by ring) ?_
    --> ⊢ 1 / 2 ^ 62 + |nrmCoef (layGam e ↑i) r (m i) 3| * (1 / 2 ^ 49) + (↑16 + 5) / 2 ^ 62 ≤ 22 / 2 ^ 62 + ↑(m i) / (20 * 2 ^ 49)
    simp (disch := positivity) only [nrmCoef, if_true, abs_div, abs_mul, abs_of_nonneg]
    --> ⊢ 1 / 2 ^ 62 + |layGam e ↑i| / 4 * (√↑(m i) * √↑(m i - 1)) / ↑(r + 1) * (1 / 2 ^ 49) + (↑16 + 5) / 2 ^ 62 ≤ …
    grw [R.gam i, Nat.sub_le, mul_self_sqrt (by simp), div_le_self (b := ((r + 1 : ℕ) : ℝ)) (by positivity) (by simp)]; push_cast; /-> ⊢ 1 / 2 ^ 62 + 1 / 5 / 4 * ↑(m i) * (1 / 2 ^ 49) + (16 + 5) / 2 ^ 62 ≤ 22 / 2 ^ 62 + ↑(m i) / (20 * 2 ^ 49) -/ linarith
  --> ⊢ 1 * (1 * (coef e (4 * e) m / √(fact m) / 2) + ∑ i, nrmCoef (layGam e ↑i) r (m i) 3 * horner (fun i => layGam e ↑i) (trunc (opTop e) (coef e (4 * e))) t (r + 1) (m - unit i - unit i) / 2) = horner (fun i => layGam e ↑i) (trunc (opTop e) (coef e (4 * e))) (t + 1) r m / 2
  · simp [horner, ← p, Fock.trunc, show deg m ≤ opTop e by omega, add_div, sum_div, nrmCoef]
  --> ⊢ 1 * (1 / 2 ^ 62 + |1| * (1 / 2 ^ 52) + (↑16 + 5) / 2 ^ 62 + ∑ i, (22 / 2 ^ 62 + ↑(m i) / (20 * 2 ^ 49)) + ↑16 / 2 ^ 61) ≤ 1 / 2 ^ 49
  have a : deg m ≤ 16 ∧ layN e ≤ 20 := by omega
  rw [deg] at a; rify at a; simp only [sum_add_distrib, ← sum_div]; simp; /-> a : ∑ x, ↑(m x) ≤ 16 ∧ ↑(layN e) ≤ 20  ⊢ (2 ^ 62)⁻¹ + (2 ^ 52)⁻¹ + (16 + 5) / 2 ^ 62 + (↑(layN e) * 22 / 2 ^ 62 + (∑ i, ↑(m i)) / (20 * 2 ^ 49)) + 16 / 2 ^ 61 ≤ (2 ^ 49)⁻¹ -/ linarith

theorem hor (h : Ev m) (p : deg m = 2 * t) (q : 2 * (t + (r + 1)) ≤ opTop e) : Hor (nrmHor (nrmY_pos (7 - r) + aA m)) (t + 1) (r + 1) m := by
  have := R.dims
  --> this : e < fokCount ∧ fokCount ≤ 16 ∧ layD (4 * e) ≤ layTop e ∧ 8 ≤ opTop e ∧ opTop e ≤ 16 ∧ opTop e % 2 = 0 ∧ opTop e ≤ layD (4 * e) ∧ layN e ≤ 20
  induction t using Nat.strong_induction_on generalizing r m with | _ t ih
  --> ih : ∀ m < t, ∀ {r : ℕ} {m_1 : Mono e}, Ev m_1 → deg m_1 = 2 * m → 2 * (m + (r + 1)) ≤ opTop e → Hor (nrmHor (nrmY_pos (7 - r) + aA m_1)) (m + 1) (r + 1) m_1
  have a := R.atA h (by omega); rw [show _ / 2 = t by omega] at a
  --> a : nrmA_R_find (aA m) = sA e t ∧ sA e t % 16 = e ∧ nrmA_code (aA m) = enc m ∧ nrmA_adr e (enc m) = aA m ∧ ∀ (g : ℕ), 16 + deg m < opTop e + 2 * (g / 16) → aA m < nrmA_R_pos g
  rw [eqn% nrmHor]; simp only [tidy% nrmY.found (g := 7 - r) (by omega) (a.2.2.2.2 _ (by omega)), Nat.add_sub_cancel_left, a, show 8 - (7 - r) = r + 1 by omega]
  --> ⊢ Hor (nrmClose (sA e t) (aA m) (enc m) (∑ x ∈ range 4, nrmTerms e x (lyPart (enc m) x) (r + 1) fun v => if nrmY_pos (7 - r - 1) + nrmLess e (enc m) x v < nrmY_pos (7 - r) + aA m then nrmHor (nrmY_pos (7 - r - 1) + nrmLess e (enc m) x v) else layBad)) (t + 1) (r + 1) m
  refine R.close h p q (fun a => if _ + a < _ then nrmHor (_ + a) else _) fun d h l => near_if fun _ => ?_
  --> d : Mono e;  h : Ev d;  l : deg d + 2 = deg m
  --> x✝ : nrmY_pos (7 - r - 1) + aA d < nrmY_pos (7 - r) + aA m
  --> ⊢ Near (nrmHor (nrmY_pos (7 - r - 1) + aA d)) (horner (fun i => layGam e ↑i) (trunc (opTop e) (coef e (4 * e))) t (r + 1 + 1) d / 2) (1 / 2 ^ 49)
  obtain _ | t := t; /-> ih : ∀ m < 0, ∀ {r : ℕ} {m_1 : Mono e}, Ev m_1 → deg m_1 = 2 * m → 2 * (m + (r + 1)) ≤ opTop e → Hor (nrmHor (nrmY_pos (7 - r) + aA m_1)) (m + 1) (r + 1) m_1;  p : deg m = 2 * 0;  q : 2 * (0 + (r + 1)) ≤ opTop e;  a : nrmA_R_find (aA m) = sA e 0 ∧ sA e 0 % 16 = e ∧ …  ⊢ Near … (horner (fun i => layGam e ↑i) (trunc (opTop e) (coef e (4 * e))) 0 (r + 1 + 1) d / 2) (1 / 2 ^ 49) -/ · omega
  --> ih : ∀ m < t + 1, …;  p : deg m = 2 * (t + 1);  q : 2 * (t + 1 + (r + 1)) ≤ opTop e
  --> a : nrmA_R_find (aA m) = sA e (t + 1) ∧ sA e (t + 1) % 16 = e ∧ …
  --> ⊢ Near … (horner (fun i => layGam e ↑i) (trunc (opTop e) (coef e (4 * e))) (t + 1) (r + 1 + 1) d / 2) (1 / 2 ^ 49)
  exact ih t (by omega) (r := r + 1) h (by omega) (by omega)

theorem level {f} (L : nrmLevel r f) (h : Ev m) (p : deg m = 2 * t) (q : 2 * (t + r) ≤ opTop e)
    (l : ∀ u (d : Mono e), Ev d → deg d = 2 * u → u < t → Hor (f (aA d)) (u + 1) (r + 1) d) : Hor (L.out (aA m)) (t + 1) r m := by
  simp only [L.out_eq, L.terms_eq, R.atA h (by omega)]; rw [show deg m / 2 = t by omega]
  --> ⊢ Hor (nrmClose (sA e t) (aA m) (enc m) (∑ x ∈ range 4, nrmTerms e x (lyPart (enc m) x) r fun mv => f (nrmLess e (enc m) x mv))) (t + 1) r m
  refine R.close h p q f fun d h _ => ?_
  --> d : Mono e;  h : Ev d;  x✝ : deg d + 2 = deg m  ⊢ Hor (f (aA d)) t (r + 1) d
  obtain _ | t := t; /-> p : deg m = 2 * 0;  q : 2 * (0 + r) ≤ opTop e;  l : ∀ (u : ℕ) (d : Mono e), Ev d → deg d = 2 * u → u < 0 → Hor (f (aA d)) (u + 1) (r + 1) d  ⊢ Hor (f (aA d)) 0 (r + 1) d -/ · omega
  --> p : deg m = 2 * (t + 1);  q : 2 * (t + 1 + r) ≤ opTop e
  --> l : ∀ (u : ℕ) (d : Mono e), Ev d → deg d = 2 * u → u < t + 1 → Hor (f (aA d)) (u + 1) (r + 1) d
  --> ⊢ Hor (f (aA d)) (t + 1) (r + 1) d
  exact l t d h (by omega) (by omega)

theorem psi (h : Ev d) (l : deg d ≤ opTop e) (p : deg m ≤ 8) {v} (q : m ≠ 0 → Ent k v d m) : Ent k (if lH m = 0 then nrmPsi_out (aA d) else v) d m := by
  simp only [R.root p]; split; swap; /-> h✝ : ¬m = 0  ⊢ Ent k v d m -/ · exact q ‹_›
  --> h✝ : m = 0  ⊢ Ent k (nrmPsi_out (aA d)) d m
  subst m; have p : deg d = 2 * (deg d / 2) := by omega
  --> q : 0 ≠ 0 → Ent k v d 0  ⊢ Ent k (nrmPsi_out (aA d)) d 0
  simp only [Ent, add_zero, R.edge _ _ p, deg_nil.2, pow_zero]
  --> ⊢ Near (nrmPsi_out (aA d)) (horner (fun i => layGam e ↑i) (trunc (opTop e) (coef e (4 * e))) (deg d / 2 + 1) 0 d / 2) (1 / 2 ^ 49)
  exact R.level nrmPsi h p (by omega) fun _ _ h p _ => R.level nrmMid h p (by omega) fun _ _ h p _ => R.hor (r := 1) h p (by omega)

theorem up (h : Ev d) (l : deg d + 2 ≤ opTop e) (i : Act e) : let w := nrmUp (laySec e i + 4 * aA d); let t := nrmTwo (layPos e i + 8 * (w % 65536))
    t % 32 = d i ∧ nrmRaise w t = aA (d + (unit i + unit i)) := by
  have D := R.dims; have V := R.var i; have := le_deg d i; have k := (ev_two i).2 h
  --> R : Run k✝
  --> D : e < fokCount ∧ fokCount ≤ 16 ∧ layD (4 * e) ≤ layTop e ∧ 8 ≤ opTop e ∧ opTop e ≤ 16 ∧ opTop e % 2 = 0 ∧ opTop e ≤ layD (4 * e) ∧ layN e ≤ 20
  --> V : laySec e ↑i < 4 ∧ layPos e ↑i < layDim e (laySec e ↑i) ∧ layOff e (laySec e ↑i) + layPos e ↑i = ↑i
  --> this : d i ≤ deg d;  k : Ev (d + (unit i + unit i))
  generalize q : d + _ = n at k ⊢
  --> n : Mono e;  q : d + (unit i + unit i) = n;  k : Ev n
  --> ⊢ let w := nrmUp (laySec e ↑i + 4 * aA d); let t := …; t % 32 = d i ∧ nrmRaise w t = aA n
  have : deg n = deg d + 2 := by simp [← q, deg_add, deg_unit]
  obtain ⟨o, o'⟩ : deg d ≤ layTop e ∧ deg n ≤ layTop e := by omega
  have a (t) (l : t < 4) : lyPart (enc n) t = lyMake (layDim e t) fun v => lyEx (8 * lyPart (enc d) t + v) + if laySec e i = t ∧ v = layPos e i then 2 else 0 :=
    ((R.code_enc o').2.2.2 t l).trans <| make_congr fun v k => by
      --> R : Run k✝¹;  t : ℕ;  l : t < 4;  v : ℕ;  k : v < layDim e t
      --> ⊢ sub n t v = lyEx (8 * lyPart (enc d) t + v) + if laySec e ↑i = t ∧ v = layPos e ↑i then 2 else 0
      have := ((R.I.1 e R.he).2.2.2 t l).2 v k
      --> this : layOff e t + v < layN e ∧ laySec e (layOff e t + v) = t ∧ layPos e (layOff e t + v) = v
      rw [R.ex_enc o l k]; simp only [sub, this, ← q, dite_true, Pi.add_apply, Pi.single_apply, Fin.ext_iff]; clear * - this V; /-> ⊢ d ⟨layOff e t + v, ⋯⟩ + ((if layOff e t + v = ↑i then 1 else 0) + if layOff e t + v = ↑i then 1 else 0) = d ⟨layOff e t + v, ⋯⟩ + … -/ grind only
  have I := (R.code_enc o).1.item; have J := (R.code_enc o').1.item _ V.1; have K := I _ V.1
  --> I : ∀ s < 4, Item (layDim e s) (lyPart (lyPack (sdeg d)) s) (lyPart (enc d) s)
  --> J : Item (layDim e (laySec e ↑i)) (lyPart (lyPack (sdeg n)) (laySec e ↑i)) (lyPart (enc n) (laySec e ↑i))
  --> K : Item (layDim e (laySec e ↑i)) (lyPart (lyPack (sdeg d)) (laySec e ↑i)) (lyPart (enc d) (laySec e ↑i))
  rw [(R.code_enc o).2.2.1 _ V.1] at K; rw [(R.code_enc o').2.2.1 _ V.1, show sdeg n _ = sdeg d (laySec e i) + 2 by
    --> K : Item (layDim e (laySec e ↑i)) (sdeg d (laySec e ↑i)) (lyPart (enc d) (laySec e ↑i))
    simp only [← q, sdeg_add]; rw [sdeg.eq_1 (unit i), Fintype.sum_eq_single i] <;> simp +contextual] at J
  --> J : Item (layDim e (laySec e ↑i)) (sdeg d (laySec e ↑i) + 2) (lyPart (enc n) (laySec e ↑i))
  --> K : Item (layDim e (laySec e ↑i)) (sdeg d (laySec e ↑i)) (lyPart (enc d) (laySec e ↑i))
  have r : lyRk _ < _ := (Nat.sub_le ..).trans_lt J.lt
  --> r : lyRk (lyPart (enc n) (laySec e ↑i)) < 65536
  have A := R.atA k (by omega); have F := (A.2.2.2.2 144 (by omega)).trans_le (fact% R.B nrmFits).1
  --> A : nrmA_R_find (aA n) = sA e (deg n / 2) ∧ sA e (deg n / 2) % 16 = e ∧ nrmA_code (aA n) = enc n ∧ nrmA_adr e (enc n) = aA n ∧ ∀ (g : ℕ), 16 + deg n < opTop e + 2 * (g / 16) → aA n < nrmA_R_pos g
  --> F : aA n < 268435456
  have P := A.2.2.2.1.symm.trans <| affine (nrmKey <| lyPart (enc n) ·) (fun t => nrmHead (lyPart (enc d) t) (laySec e i) t) V.1 r (by simp [nrmHead]) fun t l => by
    --> t : ℕ;  l : t < 4
    --> ⊢ nrmKey (lyPart (enc n) t) = (if laySec e ↑i = t then lyRk (lyPart (enc n) (laySec e ↑i)) else 0) + nrmHead (lyPart (enc d) t) (laySec e ↑i) t
    rw [nrmHead]; split; /-> h✝ : laySec e ↑i = t  ⊢ nrmKey (lyPart (enc n) t) = lyRk (lyPart (enc n) (laySec e ↑i)) + 65536 * (lySize (32 * lyDm (lyPart (enc d) t) + (lyDg (lyPart (enc d) t) + 2)) + 65536 * (lyDg (lyPart (enc d) t) + 2)) -/ · subst t; /-> l : laySec e ↑i < 4  ⊢ nrmKey (lyPart (enc n) (laySec e ↑i)) = lyRk (lyPart (enc n) (laySec e ↑i)) + 65536 * (lySize (32 * lyDm (lyPart (enc d) (laySec e ↑i)) + (lyDg (lyPart (enc d) (laySec e ↑i)) + 2)) + 65536 * (lyDg (lyPart (enc d) (laySec e ↑i)) + 2)) -/ rw [nrmKey, J.dm, J.dg, K.dm, K.dg]
    --> h✝ : ¬laySec e ↑i = t  ⊢ nrmKey (lyPart (enc n) t) = 0 + nrmKey (lyPart (enc d) t)
    simp only [a t l, ‹¬_›, false_and, if_false, add_zero, zero_add, (I t l).ok.2.2.2.2.1]
  --> P : aA n = nrmA_place e (nrmHead (lyPart (enc d) 0) (laySec e ↑i) 0) (nrmHead (lyPart (enc d) 1) (laySec e ↑i) 1) (nrmHead (lyPart (enc d) 2) (laySec e ↑i) 2) (nrmHead (lyPart (enc d) 3) (laySec e ↑i) 3) + nrmStride (laySec e ↑i) (nrmHead (lyPart (enc d) 0) (laySec e ↑i) 0) (nrmHead (lyPart (enc d) 1) (laySec e ↑i) 1) (nrmHead (lyPart (enc d) 2) (laySec e ↑i) 2) * lyRk (lyPart (enc n) (laySec e ↑i))
  simp only [eqn% nrmUp, digit V.1, R.atA h (by omega), eqn% nrmTwo, nrmRaise, digit K.lt, digit (show layPos e i < 8 by have := K.hn; omega), K.dm]
  simp only [add_comm (layPos ..), R.ex_enc o V.1 V.2.1, R.sub_var, digit (show d i < 32 by omega), P, digit (le_self_add.trans_lt (P ▸ F)), true_and]
  replace a := a _ V.1; simp only [true_and] at a; /-> a : lyPart (enc n) (laySec e ↑i) = lyMake (layDim e (laySec e ↑i)) fun v => lyEx (8 * lyPart (enc d) (laySec e ↑i) + v) + if v = layPos e ↑i then 2 else 0  ⊢ (long) -/ rw [← a, Nat.mod_eq_of_lt J.lt, Nat.mod_eq_of_lt r]

theorem info (h : m ≠ 0) (l : 2 * deg m ≤ opTop e) : ∃ (i : Act e) (n : Mono e), m = n + unit i ∧
    nrmInfo (aH m) = n i + 8 * (i + 32 * e) + 4096 * (layPos e i + 8 * (laySec e i + 4 * (lH n + 8388608 * lH (n - unit i)))) := by
  have := R.dims; have := cls_lt_four m; have o : deg m ≤ layTop e := by omega
  --> this✝ : e < fokCount ∧ fokCount ≤ 16 ∧ layD (4 * e) ≤ layTop e ∧ 8 ≤ opTop e ∧ opTop e ≤ 16 ∧ opTop e % 2 = 0 ∧ opTop e ≤ layD (4 * e) ∧ layN e ≤ 20
  --> this : cls m < 4
  obtain ⟨j, p : m j ≠ 0⟩ := Function.ne_iff.1 h; rw [← R.exp_enc o] at p
  --> j : Fin (layN e);  p : layExp e (enc m) ↑j ≠ 0
  have a (i) : nrmMode e (enc m) i ≤ i ∧ (j ≤ i → layExp e (enc m) (nrmMode e (enc m) i) ≠ 0) := by clear * - p; fun_induction nrmMode <;> grind
  obtain ⟨i, b⟩ : ∃ i : Act e, nrmMode e (enc m) (layN e - 1) = i := ⟨⟨_, (a _).1.trans_lt (Nat.sub_one_lt_of_lt j.2)⟩, rfl⟩
  replace a := (a (layN e - 1)).2 (by omega); rw [b, R.exp_enc o] at a
  --> a : m i ≠ 0
  obtain ⟨n, c⟩ := (peel m i).resolve_left a
  --> n : Fin (layN e) → ℕ;  c : m = n + unit i
  refine ⟨i, n, c, ?_⟩
  --> ⊢ nrmInfo (aH m) = n i + 8 * (↑i + 32 * e) + 4096 * (layPos e ↑i + 8 * (laySec e ↑i + 4 * (lH n + 8388608 * lH (n - unit i))))
  have u := R.atH (m := m) (by omega)
  --> u : nrmH_R_find (aH m) = cls m + 4 * deg m + 36 * e ∧ nrmH_code (aH m) = enc m ∧ nrmH_adr e (enc m) = aH m ∧ nrmH_R_pos (36 * e) + lH m = aH m ∧ ∀ g ≥ 4 * deg m + 4 + 36 * e, aH m < nrmH_R_pos g
  simp only [nrmInfo, show nrmH_R_find (aH m) / 36 = e ∧ nrmH_R_find (aH m) % 36 / 4 = deg m by omega, l, u.2, nrmPeel, b, R.exp_enc o, R.down_enc o, if_true]
  --> ⊢ m i - 1 + 8 * (↑i + 32 * e) + 4096 * (layPos e ↑i + 8 * (laySec e ↑i + 4 * (nrmH_adr e (enc (m - unit i)) - nrmH_R_pos (36 * e) + 8388608 * (nrmH_adr e (layDown e (enc (m - unit i)) ↑i) - nrmH_R_pos (36 * e))))) = …
  subst c; rw [deg_add] at l; have : deg (n - unit i) ≤ deg n := sum_le_sum (by simp)
  --> h : n + unit i ≠ 0;  l : 2 * (deg n + deg (unit i)) ≤ opTop e;  o : deg (n + unit i) ≤ layTop e
  --> p : layExp e (enc (n + unit i)) ↑j ≠ 0;  b : nrmMode e (enc (n + unit i)) (layN e - 1) = ↑i
  --> a : (n + unit i) i ≠ 0
  --> u : nrmH_R_find (aH (n + unit i)) = cls (n + unit i) + 4 * deg (n + unit i) + 36 * e ∧ nrmH_code (aH (n + unit i)) = enc (n + unit i) ∧ nrmH_adr e (enc (n + unit i)) = aH (n + unit i) ∧ nrmH_R_pos (36 * e) + lH (n + unit i) = aH (n + unit i) ∧ ∀ g ≥ 4 * deg (n + unit i) + 4 + 36 * e, aH (n + unit i) < nrmH_R_pos g
  --> ⊢ (n + unit i) i - 1 + 8 * (↑i + 32 * e) + 4096 * (layPos e ↑i + 8 * (laySec e ↑i + 4 * (nrmH_adr e (enc (n + unit i - unit i)) - nrmH_R_pos (36 * e) + 8388608 * (nrmH_adr e (layDown e (enc (n + unit i - unit i)) ↑i) - nrmH_R_pos (36 * e))))) = …
  simp (disch := omega) [R.down_enc, R.atH, lH]

theorem chain (h : Ev d) (z : m ≠ 0) (l : deg d + 2 * deg m ≤ opTop e) (f g : ℕ → ℕ → ℕ)
    (H : ∀ d n, Ev d → deg n < deg m → deg d + 2 * deg n ≤ opTop e → Ent k (f (aA d) (lH n)) d n ∧ (deg d + 2 * deg n + 2 ≤ opTop e → Ent k (g (aA d) (lH n)) d n)) :
    let p := nrmInfo (nrmH_R_pos (36 * e) + lH m); let q := p / 4096 / 8; let x := q / 4 % 8388608
    let w := nrmUp (q % 4 + 4 * aA d); let t := nrmTwo (p / 4096 % 8 + 8 * (w % 65536)); let u := nrmRaise w t
    Ent k (nrmStep (p % 4096) (4 * (t % 32) + 128 * (p % 4096)) (f u x) (g (aA d) x) (if p % 4096 % 8 = 0 then 0 else g u (q / 4 / 8388608))) d m := by
  have D := R.dims; rw [(R.atH (by omega)).2.2.2.1]
  --> D : e < fokCount ∧ fokCount ≤ 16 ∧ layD (4 * e) ≤ layTop e ∧ 8 ≤ opTop e ∧ opTop e ≤ 16 ∧ opTop e % 2 = 0 ∧ opTop e ≤ layD (4 * e) ∧ layN e ≤ 20
  --> ⊢ let p := nrmInfo (aH m); …
  obtain ⟨i, n, rfl, p⟩ := R.info z (by omega)
  --> i : Act e;  n : Mono e;  z : n + unit i ≠ 0;  l : deg d + 2 * deg (n + unit i) ≤ opTop e
  --> H : ∀ (d : Mono e) (n_1 : Fin (layN e) → ℕ), Ev d → deg n_1 < deg (n + unit i) → deg d + 2 * deg n_1 ≤ opTop e → Ent k (f (aA d) (lH n_1)) d n_1 ∧ (deg d + 2 * deg n_1 + 2 ≤ opTop e → Ent k (g (aA d) (lH n_1)) d n_1)
  --> p : nrmInfo (aH (n + unit i)) = n i + 8 * (↑i + 32 * e) + 4096 * (layPos e ↑i + 8 * (laySec e ↑i + 4 * (lH n + 8388608 * lH (n - unit i))))
  --> ⊢ let p := nrmInfo (aH (n + unit i)); let q := p / 4096 / 8; let x := q / 4 % 8388608; let w := nrmUp (q % 4 + 4 * aA d); let t := …; let u := nrmRaise w t; Ent k … d (n + unit i)
  have a := le_deg d i; have b := le_deg n i; have v := (ev_two i).2 h
  --> a : d i ≤ deg d;  b : n i ≤ deg n;  v : Ev (d + (unit i + unit i))
  have w : deg (d + (unit i + unit i)) = deg d + 2 := by simp [deg_add, deg_unit]
  have o : deg (n - unit i) + min (n i) 1 ≤ deg n := by
    rw [← Fintype.sum_pi_single' i (min (n i) 1), deg, ← sum_add_distrib]; refine sum_le_sum fun j _ => ?_; /-> j : Fin (layN e);  x✝ : j ∈ univ  ⊢ (n - unit i) j + Pi.single i (min (n i) 1) j ≤ n j -/ by_cases l : j = i <;> simp [l]
  simp only [Ent, deg_add, deg_unit] at l H ⊢
  --> l : deg d + 2 * (deg n + 1) ≤ opTop e
  --> H : ∀ (d : Mono e) (n_1 : Fin (layN e) → ℕ), Ev d → deg n_1 < deg n + 1 → deg d + 2 * deg n_1 ≤ opTop e → Near (f (aA d) (lH n_1)) (k (d + n_1) n_1 / 2) (6 ^ deg n_1 / 2 ^ 49) ∧ (deg d + 2 * deg n_1 + 2 ≤ opTop e → Near (g (aA d) (lH n_1)) (k (d + n_1) n_1 / 2) (6 ^ deg n_1 / 2 ^ 49))
  --> ⊢ (long)
  have x : lH n < 8388608 := (Nat.sub_le ..).trans_lt (((R.atH (by omega)).2.2.2.2 _ (by omega)).trans_le (fact% R.B nrmFits).2)
  have V := R.var i; have y := V.2.1.trans (R.dim V.1).1
  --> V : laySec e ↑i < 4 ∧ layPos e ↑i < layDim e (laySec e ↑i) ∧ layOff e (laySec e ↑i) + layPos e ↑i = ↑i
  --> y : layPos e ↑i < 7  ⊢ (long)
  simp only [p, digit (show n i + 8 * (i + 32 * e) < 4096 by omega), digit (show n i < 8 by omega), digit (show layPos e i < 8 by omega), digit V.1, digit x, R.up h (by omega), nrmStep]
  have c (t) (l : t < 4 := by decide) := R.co i t (d := d i) (p := n i) (by omega)
  --> c : ∀ (t : ℕ), autoParam (t < 4) chain._auto_1_12 → Near (nrmCo (t + (4 * d i + 128 * (n i + 8 * (↑i + 32 * e))))) (nrmCoef (layGam e ↑i) (n i) (d i) t) (1 / 2 ^ 62)
  --> ⊢ (long)
  refine (((((c 0).term (H _ n v (by omega) (by omega)).1 2).add ((c 1).term ((H d n h (by omega) (by omega)).2 (by omega)) 2)).add (m := 1)
    (y := nrmCoef (layGam e i) (n i) (d i) 2 * (k (d + (unit i + unit i) + (n - unit i)) (n - unit i) / 2))
    (f := 1 / 2 ^ 62 + |nrmCoef (layGam e i) (n i) (d i) 2| * (6 ^ deg n / 2 ^ 49) + (2 + 5) / 2 ^ 62) ?_).fin 8 (by simp) (by norm_num) (by norm_num)).mono ?_ ?_
  --> ⊢ Lay.Part (↑2) (if n i = 0 then 3458764513820540928 else layTerm (nrmCo (2 + (4 * d i + 128 * (n i + 8 * (↑i + 32 * e))))) (if n i = 0 then 0 else g (aA (d + (unit i + unit i))) (lH (n - unit i))) 2) 1 (nrmCoef (layGam e ↑i) (n i) (d i) 2 * (k (d + (unit i + unit i) + (n - unit i)) (n - unit i) / 2)) (1 / 2 ^ 62 + |nrmCoef (layGam e ↑i) (n i) (d i) 2| * (6 ^ deg n / 2 ^ 49) + (2 + 5) / 2 ^ 62)
  · split_ifs with q; /-> q : n i = 0  ⊢ Lay.Part (↑2) 3458764513820540928 1 … … -/ · norm_num [Lay.Part, nrmCoef, q]
    --> q : ¬n i = 0  ⊢ Lay.Part (↑2) (layTerm … (g (aA (d + (unit i + unit i))) (lH (n - unit i))) 2) 1 … …
    exact (c 2).term (((H _ _ v (by omega) (by omega)).2 (by omega)).mono rfl (by gcongr; norm_num; omega)) 2
  --> ⊢ 8 * (nrmCoef (layGam e ↑i) (n i) (d i) 0 * (k (d + (unit i + unit i) + n) n / 2) + nrmCoef (layGam e ↑i) (n i) (d i) 1 * (k (d + n) n / 2) + nrmCoef (layGam e ↑i) (n i) (d i) 2 * (k (d + (unit i + unit i) + (n - unit i)) (n - unit i) / 2)) = k (d + (n + unit i)) (n + unit i) / 2
  · rw [R.recur.step]; simp [nrmCoef]; /-> ⊢ 8 * (√(↑(d i) + ↑(n i) + 2) / √(↑(n i) + 1) / 8 * … + -(layGam e ↑i * √(↑(d i) + ↑(n i) + 1)) / √(↑(n i) + 1) / 8 * (k (d + n) n / 2) + layGam e ↑i * √↑(n i) / √(↑(n i) + 1) / 8 * …) = (√(↑(d i) + ↑(n i) + 2) * k (d + (unit i + unit i) + n) n - layGam e ↑i * √(↑(d i) + ↑(n i) + 1) * k (d + n) n + layGam e ↑i * √↑(n i) * k (d + (unit i + unit i) + (n - unit i)) (n - unit i)) / √(↑(n i) + 1) / 2 -/ ring
  --> ⊢ 8 * (1 / 2 ^ 62 + |nrmCoef (layGam e ↑i) (n i) (d i) 0| * (6 ^ deg n / 2 ^ 49) + (↑2 + 5) / 2 ^ 62 + (1 / 2 ^ 62 + |nrmCoef (layGam e ↑i) (n i) (d i) 1| * (6 ^ deg n / 2 ^ 49) + (↑2 + 5) / 2 ^ 62) + (1 / 2 ^ 62 + |nrmCoef (layGam e ↑i) (n i) (d i) 2| * (6 ^ deg n / 2 ^ 49) + (2 + 5) / 2 ^ 62) + ↑2 / 2 ^ 61) ≤ 6 ^ (deg n + 1) / 2 ^ 49
  have u (t : ℕ) (l : t ≤ 2) : √(d i + n i + t : ℕ) ≤ 4 := sqrt_le_iff.2 (by norm_cast; /-> t : ℕ;  l : t ≤ 2  ⊢ 0 ≤ 4 ∧ d i + n i + t ≤ 4 ^ 2 -/ omega)
  have y : √(n i) ≤ 4 := sqrt_le_iff.2 (by norm_cast; /-> ⊢ 0 ≤ 4 ∧ n i ≤ 4 ^ 2 -/ omega)
  simp (disch := positivity) only [nrmCoef, Nat.reduceEqDiff, reduceIte, abs_div, abs_mul, abs_neg, abs_of_nonneg]
  --> ⊢ 8 * (1 / 2 ^ 62 + √↑(d i + n i + 2) / √↑(n i + 1) / 8 * (6 ^ deg n / 2 ^ 49) + (↑2 + 5) / 2 ^ 62 + (1 / 2 ^ 62 + |layGam e ↑i| * √↑(d i + n i + 1) / √↑(n i + 1) / 8 * (6 ^ deg n / 2 ^ 49) + (↑2 + 5) / 2 ^ 62) + (1 / 2 ^ 62 + |layGam e ↑i| * √↑(n i) / √↑(n i + 1) / 8 * (6 ^ deg n / 2 ^ 49) + (2 + 5) / 2 ^ 62) + ↑2 / 2 ^ 61) ≤ 6 ^ (deg n + 1) / 2 ^ 49
  grw [R.gam i, u 1 one_le_two, u 2 le_rfl, y, ← show 1 ≤ √(n i + 1 : ℕ) by simp, pow_succ 6]; push_cast; /-> ⊢ 8 * (1 / 2 ^ 62 + 4 / 1 / 8 * (6 ^ deg n / 2 ^ 49) + (2 + 5) / 2 ^ 62 + (1 / 2 ^ 62 + 1 / 5 * 4 / 1 / 8 * (6 ^ deg n / 2 ^ 49) + (2 + 5) / 2 ^ 62) + (1 / 2 ^ 62 + 1 / 5 * 4 / 1 / 8 * (6 ^ deg n / 2 ^ 49) + (2 + 5) / 2 ^ 62) + 2 / 2 ^ 61) ≤ 6 ^ deg n * 6 / 2 ^ 49 -/ linarith only [one_le_pow₀ (n := deg n) (a := (6 : ℝ)) (by simp)]

theorem slow (h : Ev d) (l : deg d + 2 * deg m ≤ opTop e) (z : m ≠ 0) : Ent k (nrmSlow (nrmH_R_pos (36 * e)) (aA d) (lH m)) d m := by
  have := R.dims
  --> this : e < fokCount ∧ fokCount ≤ 16 ∧ layD (4 * e) ≤ layTop e ∧ 8 ≤ opTop e ∧ opTop e ≤ 16 ∧ opTop e % 2 = 0 ∧ opTop e ≤ layD (4 * e) ∧ layN e ≤ 20
  induction p : deg m using Nat.strong_induction_on generalizing d m with | _ t ih
  --> t : ℕ
  --> ih : ∀ m < t, ∀ {d m_1 : Mono e}, Ev d → deg d + 2 * deg m_1 ≤ opTop e → m_1 ≠ 0 → deg m_1 = m → Ent k (nrmSlow (nrmH_R_pos (36 * e)) (aA d) (lH m_1)) d m_1
  --> p : deg m = t
  rw [eqn% nrmSlow]; extract_lets _ _ _ _ _ _ f
  --> f : ℕ → ℕ → ℕ
  --> ⊢ Ent k (nrmStep (p✝ % 4096) j✝ (f u✝ x✝) (f (aA d) x✝) (if p✝ % 4096 % 8 = 0 then 0 else f u✝ (q✝ / 4 / 8388608))) d m
  exact R.chain h z l f f fun d n h a b => (fun h => ⟨h, fun _ => h⟩) <| R.psi h (by omega) (by omega) fun z => near_if fun _ => ih _ (p ▸ a) h b z rfl

theorem memo (h : Ev d) (l : deg d + 2 * deg m ≤ opTop e) (z : m ≠ 0) (p : aA d / 8 < nrmGroups) (q : lH m < nrmWide (aA d)) : Ent k (nrmMemo (nrmM_pos (aA d / 8) + (aA d % 8 + 8 * lH m))) d m := by
  have := R.dims; have a : aA d % 8 < 8 := by omega
  --> this : e < fokCount ∧ fokCount ≤ 16 ∧ layD (4 * e) ≤ layTop e ∧ 8 ≤ opTop e ∧ opTop e ≤ 16 ∧ opTop e % 2 = 0 ∧ opTop e ≤ layD (4 * e) ∧ layN e ≤ 20
  have b (n) := max_le_iff.1 (nrmWidest.eq_1 (aA d / 8) (n + 1)).ge
  --> b : ∀ (n : ℕ), nrmWidest (aA d / 8) (n + 1 - 1) ≤ nrmWidest (aA d / 8) (n + 1) ∧ nrmWide (n + 1 - 1 + 8 * (aA d / 8)) ≤ nrmWidest (aA d / 8) (n + 1)
  have c : nrmM_find (nrmM_pos _ + _) = _ := nrmM.found p (digit_lt a (q.trans_le (by simpa [Nat.mod_add_div] using (b _).2.trans (monotone_nat_of_le_succ (b · |>.1) a))))
  --> c : nrmM_find (nrmM_pos (aA d / 8) + (aA d % 8 + 8 * lH m)) = aA d / 8
  simp only [eqn% nrmMemo, c, digit a, Nat.mod_add_div, q.not_ge, or_false, Nat.add_sub_cancel_left, R.root (m := m) (by omega), z, if_false, R.atA h (by omega)]; /-> ⊢ Ent k (nrmSlow (nrmH_R_pos (36 * e)) (aA d) (lH m)) d m -/ exact R.slow h l z

theorem low (h : Ev d) (l : deg d + 2 * deg m + 2 ≤ opTop e) : Ent k (nrmLow (aA d) (lH m)) d m := by
  have := R.dims; have a := R.atA h (by omega); have b := (R.atH (m := m) (by omega)).2.2.2
  --> this : e < fokCount ∧ fokCount ≤ 16 ∧ layD (4 * e) ≤ layTop e ∧ 8 ≤ opTop e ∧ opTop e ≤ 16 ∧ opTop e % 2 = 0 ∧ opTop e ≤ layD (4 * e) ∧ layN e ≤ 20
  --> a : nrmA_R_find (aA d) = sA e (deg d / 2) ∧ sA e (deg d / 2) % 16 = e ∧ nrmA_code (aA d) = enc d ∧ nrmA_adr e (enc d) = aA d ∧ ∀ (g : ℕ), 16 + deg d < opTop e + 2 * (g / 16) → aA d < nrmA_R_pos g
  --> b : nrmH_R_pos (36 * e) + lH m = aH m ∧ ∀ g ≥ 4 * deg m + 4 + 36 * e, aH m < nrmH_R_pos g
  refine R.psi h (by omega) (by omega) fun z => ?_
  --> z : m ≠ 0  ⊢ Ent k (nrmMemo (nrmM_pos (aA d / 8) + (aA d % 8 + 8 * lH m))) d m
  have := deg_nil.not.2 z; refine R.memo h (by omega) z (Nat.lt_succ_of_le (Nat.div_le_div_right (a.2.2.2.2 112 (by omega)).le)) ?_
  --> this : ¬deg m = 0  ⊢ lH m < nrmWide (aA d)
  have := b.2 (4 * (8 - sA e (deg d / 2) / 16) + 36 * e) (by rw [sA]; omega); simp only [nrmWide, a]; /-> this : aH m < nrmH_R_pos (4 * (8 - sA e (deg d / 2) / 16) + 36 * e)  ⊢ lH m < nrmH_R_pos (4 * (8 - sA e (deg d / 2) / 16) + 36 * e) - nrmH_R_pos (36 * e) -/ omega

theorem quick (h : Ev d) (l : deg d + 2 * deg m ≤ opTop e) (z : m ≠ 0) : Ent k (nrmQuick (nrmH_R_pos (36 * e)) (aA d) (lH m)) d m := by
  have := R.dims
  --> this : e < fokCount ∧ fokCount ≤ 16 ∧ layD (4 * e) ≤ layTop e ∧ 8 ≤ opTop e ∧ opTop e ≤ 16 ∧ opTop e % 2 = 0 ∧ opTop e ≤ layD (4 * e) ∧ layN e ≤ 20
  induction p : deg m using Nat.strong_induction_on generalizing d m with | _ t ih
  --> t : ℕ
  --> ih : ∀ m < t, ∀ {d m_1 : Mono e}, Ev d → deg d + 2 * deg m_1 ≤ opTop e → m_1 ≠ 0 → deg m_1 = m → Ent k (nrmQuick (nrmH_R_pos (36 * e)) (aA d) (lH m_1)) d m_1
  --> p : deg m = t
  rw [eqn% nrmQuick]
  exact R.chain h z l (fun a x => if x = 0 then nrmPsi_out a else if x < lH m then nrmQuick _ a x else layBad) nrmLow fun d n h a b =>
    ⟨R.psi h (by omega) (by omega) fun z => near_if fun _ => ih _ (p ▸ a) h b z rfl, R.low h⟩

theorem get (h : Ev d) (l : deg d + 2 * deg m ≤ opTop e) : Ent k (nrmGet (nrmH_R_pos (36 * e)) (aA d) (lH m)) d m :=
  have := R.dims; R.psi h (by omega) (by omega) (R.quick h l)

theorem any (h : Ev d) (l : deg d + 2 * deg m ≤ opTop e) : Ent k (nrmAny (nrmH_R_pos (36 * e)) (aA d) (lH m)) d m := by
  have := R.dims; refine R.psi h (by omega) (by omega) fun z => ?_
  --> this : e < fokCount ∧ fokCount ≤ 16 ∧ layD (4 * e) ≤ layTop e ∧ 8 ≤ opTop e ∧ opTop e ≤ 16 ∧ opTop e % 2 = 0 ∧ opTop e ≤ layD (4 * e) ∧ layN e ≤ 20
  --> z : m ≠ 0  ⊢ (long)
  split_ifs with p; exacts [R.memo h l z p.1 p.2, R.quick h l z]

end Cb.Blk.Run
end
end

section -- Op.Count
/-! Hilbert-Schmidt norms: counting the pairs `(a, b)` with given `gap a b` and `a ⊓ b`. -/

set_option maxHeartbeats 400000
noncomputable section
namespace Cb.Blk
open Real Finset Numerics Cb.Fock Cb.Lay

abbrev nrmS : nrmS.Env := env_top% nrmS
abbrev nrmW : nrmW.Env := env_top% nrmW

variable {e t r x y j i l b : ℕ} {k : Mono e → Mono e → ℝ} {d m n : Mono e}

def gap (a b : Mono e) : Mono e := a - b + (b - a)
def Ms (e k x : ℕ) : Finset (Mono e) := {m ∈ mons k | cls m = x}
def ways (d : Mono e) (j y x : ℕ) : ℕ := ∑ a ∈ Fintype.piFinset ({0, d ·}), if (cls a + y) % 2 + 2 * ((cls a / 2 + y / 2) % 2) = x ∧ deg a = j then 1 else 0

theorem mem_Ms : m ∈ Ms e j x ↔ deg m = j ∧ cls m = x := by simp [Ms, mem_mons]

theorem gap_spec (h : cls n = cls m) : deg (gap m n) + 2 * deg (m ⊓ n) = deg m + deg n ∧ cls (gap m n) = 0 ∧ deg (m - n) + deg (m ⊓ n) = deg m ∧
    m - n + m ⊓ n = m ∧ gap m n + m ⊓ n = m ⊔ n := by
  obtain ⟨a, b, c⟩ : gap m n + (m ⊓ n + m ⊓ n) = m + n ∧ m - n + m ⊓ n = m ∧ gap m n + m ⊓ n = m ⊔ n := by and_intros <;> ext <;> simp [gap] <;> omega
  rw [← cls_add_zero, ← a, cls_add_zero, cls_add_zero.2 rfl] at h
  --> h : 0 = cls (gap m n)
  exact ⟨by simp only [two_mul, ← deg_add, a], h.symm, by rw [← deg_add, b], b, c⟩

theorem sum_inj {α β} {s : Finset α} {t : Finset β} {f : α → ℕ} {g : β → ℕ} (p : α → β) (h : p.Injective) (k : ∀ a ∈ s, p a ∈ t) (l : ∀ a ∈ s, f a = g (p a)) : ∑ a ∈ s, f a ≤ ∑ b ∈ t, g b :=
  ((sum_congr rfl l).trans (sum_map s ⟨p, h⟩ g).symm).trans_le (sum_le_sum_of_subset (by simpa [subset_iff]))

theorem sum_pairs (w : Mono e → Mono e → ℕ) : ∑ a ∈ Ms e i x, ∑ b ∈ Ms e l x, w (gap a b) (a ⊓ b) ≤
    ∑ j ∈ range (i + 1), ∑ y ∈ range 4, ∑ d ∈ Ms e (i + l - 2 * j) 0, ways d (i - j) y x * ∑ h ∈ Ms e j y, w d h := by
  simp only [ways, sum_mul_sum]; simp only [sum_sigma']
  refine sum_inj (fun p => ⟨deg (p.1 ⊓ p.2), cls (p.1 ⊓ p.2), gap p.1 p.2, p.1 - p.2, p.1 ⊓ p.2⟩) ?_ ?_ ?_ <;> rintro ⟨a, b⟩
  --> a b : Mono e
  --> ⊢ ∀ ⦃a₂ : (_ : Mono e) × Mono e⦄, (fun p => ⟨deg (p.fst ⊓ p.snd), ⟨cls (p.fst ⊓ p.snd), ⟨gap p.fst p.snd, ⟨p.fst - p.snd, p.fst ⊓ p.snd⟩⟩⟩⟩) ⟨a, b⟩ = (fun p => ⟨deg (p.fst ⊓ p.snd), ⟨cls (p.fst ⊓ p.snd), ⟨gap p.fst p.snd, ⟨p.fst - p.snd, p.fst ⊓ p.snd⟩⟩⟩⟩) a₂ → ⟨a, b⟩ = a₂
  · rintro ⟨c, d⟩ h
    --> c d : Mono e
    --> h : (fun p => ⟨deg (p.fst ⊓ p.snd), ⟨cls (p.fst ⊓ p.snd), ⟨gap p.fst p.snd, ⟨p.fst - p.snd, p.fst ⊓ p.snd⟩⟩⟩⟩) ⟨a, b⟩ = (fun p => ⟨deg (p.fst ⊓ p.snd), ⟨cls (p.fst ⊓ p.snd), ⟨gap p.fst p.snd, ⟨p.fst - p.snd, p.fst ⊓ p.snd⟩⟩⟩⟩) ⟨c, d⟩
    --> ⊢ ⟨a, b⟩ = ⟨c, d⟩
    have (i : Act e) := congr(($(h).2.2.1 i, $(h).2.2.2.1 i, $(h).2.2.2.2 i))
    congr 1 <;> ext i <;> have := this i <;> simp [gap] at this <;> omega
  --> a b : Mono e
  --> ⊢ (⟨a, b⟩ ∈ (Ms e i x).sigma fun a => Ms e l x) → ⟨deg (⟨a, b⟩.fst ⊓ ⟨a, b⟩.snd), ⟨cls (⟨a, b⟩.fst ⊓ ⟨a, b⟩.snd), ⟨gap ⟨a, b⟩.fst ⟨a, b⟩.snd, ⟨⟨a, b⟩.fst - ⟨a, b⟩.snd, ⟨a, b⟩.fst ⊓ ⟨a, b⟩.snd⟩⟩⟩⟩ ∈ (range (i + 1)).sigma fun a => (range 4).sigma fun a_2 => (Ms e (i + l - 2 * a) 0).sigma fun a_3 => (Fintype.piFinset fun x => {0, a_3 x}).sigma fun a_4 => Ms e a a_2
  all_goals intro h; simp only [mem_sigma, mem_Ms, mem_range] at h ⊢; obtain ⟨p, q, r, s, -⟩ := gap_spec (h.2.2.trans h.1.2.symm)
  --> h : (deg a = i ∧ cls a = x) ∧ deg b = l ∧ cls b = x
  --> p : deg (gap a b) + 2 * deg (a ⊓ b) = deg a + deg b;  q : cls (gap a b) = 0
  --> r : deg (a - b) + deg (a ⊓ b) = deg a;  s : a - b + a ⊓ b = a
  --> ⊢ deg (a ⊓ b) < i + 1 ∧ cls (a ⊓ b) < 4 ∧ (deg (gap a b) = i + l - 2 * deg (a ⊓ b) ∧ cls (gap a b) = 0) ∧ (a - b ∈ Fintype.piFinset fun x => {0, gap a b x}) ∧ True ∧ True
  · exact ⟨by omega, cls_lt_four _, by omega, by simp [gap]; omega, trivial, trivial⟩
  --> h : (deg a = i ∧ cls a = x) ∧ deg b = l ∧ cls b = x
  --> p : deg (gap a b) + 2 * deg (a ⊓ b) = deg a + deg b;  q : cls (gap a b) = 0
  --> r : deg (a - b) + deg (a ⊓ b) = deg a;  s : a - b + a ⊓ b = a
  --> ⊢ w (gap a b) (a ⊓ b) = (if (cls (a - b) + cls (a ⊓ b)) % 2 + 2 * ((cls (a - b) / 2 + cls (a ⊓ b) / 2) % 2) = x ∧ deg (a - b) = i - deg (a ⊓ b) then 1 else 0) * w (gap a b) (a ⊓ b)
  rw [if_pos (by rw [← cls_add, s]; omega), one_mul]

open Polynomial in
theorem prod_ways (Y : MvPolynomial ℕ ℕ) (i n) :
    ∏ v ∈ range n, ∑ a ∈ {0, lyEx (8 * i + v)}, Y ^ a = ∑ k ∈ range (∑ v ∈ range n, lyEx (8 * i + v) + 1), nrmWays i n k • Y ^ k := by
  refine .trans (by simp) ((aeval_eq_sum_range' (p := ∏ v ∈ range n, ∑ a ∈ {0, lyEx (8 * i + v)}, (X : ℕ[X]) ^ a) ?_ Y).trans (sum_congr rfl fun k l => congrArg (· • _) ?_))
  --> ⊢ (∏ v ∈ range n, ∑ a ∈ {0, lyEx (8 * i + v)}, X ^ a).natDegree < ∑ v ∈ range n, lyEx (8 * i + v) + 1
  · exact Nat.lt_succ_of_le ((natDegree_prod_le ..).trans (sum_le_sum fun v _ => natDegree_sum_le_of_forall_le _ _ (by simp)))
  --> k : ℕ;  l : k ∈ range (∑ v ∈ range n, lyEx (8 * i + v) + 1)
  --> ⊢ (∏ v ∈ range n, ∑ a ∈ {0, lyEx (8 * i + v)}, X ^ a).coeff k = nrmWays i n k
  clear l; induction n generalizing k with rw [nrmWays]
  --> ⊢ (∏ v ∈ range 0, ∑ a ∈ {0, lyEx (8 * i + v)}, X ^ a).coeff k = if 0 = 0 then 1 - k else nrmWays i (0 - 1) k + if 0 < lyEx (8 * i + (0 - 1)) ∧ lyEx (8 * i + (0 - 1)) ≤ k then nrmWays i (0 - 1) (k - lyEx (8 * i + (0 - 1))) else 0
  | zero => cases k <;> simp [coeff_one]
  --> h : ∀ (k : ℕ), (∏ v ∈ range n, ∑ a ∈ {0, lyEx (8 * i + v)}, X ^ a).coeff k = nrmWays i n k
  --> ⊢ (∏ v ∈ range (n + 1), ∑ a ∈ {0, lyEx (8 * i + v)}, X ^ a).coeff k = if n + 1 = 0 then 1 - k else nrmWays i (n + 1 - 1) k + if 0 < lyEx (8 * i + (n + 1 - 1)) ∧ lyEx (8 * i + (n + 1 - 1)) ≤ k then nrmWays i (n + 1 - 1) (k - lyEx (8 * i + (n + 1 - 1))) else 0
  | succ n h => obtain l | l := (lyEx (8 * i + n)).eq_zero_or_pos; simp [prod_range_succ, l, h]; /-> l : lyEx (8 * i + n) > 0 -/ simp [prod_range_succ, l, l.ne, mul_add, coeff_mul_X_pow', h]

def cnt (b s k i : ℕ) : ℕ := nrmCnt (i + 65536 * min k (lyPart b s - k))
def mult (b c r s t u : ℕ) : ℕ := cnt b 3 u (lyPart c 3) * (cnt b 2 t (lyPart c 2) * (cnt b 1 s (lyPart c 1) * cnt b 0 r (lyPart c 0)))
def splits (b : ℕ) (f : ℕ → ℕ → ℕ → ℕ → ℕ) : ℕ := ∑ u ∈ range (lyPart b 3 + 1), ∑ t ∈ range (lyPart b 2 + 1), ∑ s ∈ range (lyPart b 1 + 1), ∑ r ∈ range (lyPart b 0 + 1), f r s t u

theorem sum_splits (C : Code e b (enc d)) (h : deg d ≤ layTop e) (F : ℕ → ℕ → ℕ → ℕ → ℕ) :
    ∑ a ∈ Fintype.piFinset ({0, d ·}), F (sdeg a 0) (sdeg a 1) (sdeg a 2) (sdeg a 3) ≤ splits b fun r s t u => mult b (enc d) r s t u * F r s t u := by
  let X : ℕ → MvPolynomial ℕ ℕ := .X
  obtain ⟨L, l⟩ : ∃ L : _ →ₗ[ℕ] ℕ, ∀ r s t u, L (X 0 ^ r * X 1 ^ s * X 2 ^ t * X 3 ^ u) = F r s t u :=
    ⟨(MvPolynomial.basisMonomials ℕ ℕ).constr ℕ fun a => F (a 0) (a 1) (a 2) (a 3), fun r s t u => by
      --> r s t u : ℕ
      --> ⊢ (((MvPolynomial.basisMonomials ℕ ℕ).constr ℕ) fun a => F (a 0) (a 1) (a 2) (a 3)) (X 0 ^ r * X 1 ^ s * X 2 ^ t * X 3 ^ u) = F r s t u
      simp only [X, MvPolynomial.X_pow_eq_monomial, MvPolynomial.monomial_mul, mul_one]; /-> ⊢ … ((MvPolynomial.monomial ((((fun₀ | 0 => r) + fun₀ | 1 => s) + fun₀ | 2 => t) + fun₀ | 3 => u)) 1) = F r s t u -/ exact (Module.Basis.constr_basis ..).trans (by simp)⟩
  --> L : MvPolynomial ℕ ℕ →ₗ[ℕ] ℕ
  --> l : ∀ (r s t u : ℕ), L (X 0 ^ r * X 1 ^ s * X 2 ^ t * X 3 ^ u) = F r s t u
  have a : ∑ a ∈ Fintype.piFinset ({0, d ·}), ∏ s ∈ range 4, X s ^ sdeg a s = ∏ s ∈ range 4, ∑ k ∈ range (lyPart b s + 1), nrmWays (lyPart (enc d) s) (layDim e s) k • X s ^ k := by
    refine .trans ?_ ((C.S.prod_var fun s v => ∑ a ∈ {0, lyEx (8 * lyPart (enc d) s + v)}, X s ^ a).trans (prod_congr rfl fun s l => by rw [prod_ways, (C.item s (mem_range.1 l)).sum]))
    --> ⊢ … = ∏ i, ∑ a ∈ {0, lyEx (8 * lyPart (enc d) (laySec e ↑i) + layPos e ↑i)}, X (laySec e ↑i) ^ a
    simp only [C.S.ex_enc h, C.S.var, C.S.sub_var, prod_univ_sum]; congr! 1 with a
    --> a : Fin (layN e) → ℕ;  a✝ : a ∈ Fintype.piFinset fun x => {0, d x}
    --> ⊢ ∏ s ∈ range 4, X s ^ sdeg a s = ∏ i, X (laySec e ↑i) ^ a i
    simp +contextual only [← C.S.sub_var (m := a), C.S.prod_var fun s v => X s ^ sub a s v, prod_pow_eq_pow_sum, ← C.S.sum_sub, ← mem_range]
  simp only [prod4] at a; simp only [mul_sum] at a; simp only [sum_mul] at a; apply_fun L at a
  simp only [map_sum, smul_mul_assoc, mul_smul_comm, map_smul, l, smul_eq_mul] at a
  --> a : ∑ x ∈ Fintype.piFinset fun x => {0, d x}, F (sdeg x 0) (sdeg x 1) (sdeg x 2) (sdeg x 3) = ∑ x ∈ range (lyPart b 3 + 1), ∑ x_1 ∈ range (lyPart b 2 + 1), ∑ x_2 ∈ range (lyPart b 1 + 1), ∑ x_3 ∈ range (lyPart b 0 + 1), nrmWays (lyPart (enc d) 3) (layDim e 3) x * (nrmWays (lyPart (enc d) 2) (layDim e 2) x_1 * (nrmWays (lyPart (enc d) 1) (layDim e 1) x_2 * (nrmWays (lyPart (enc d) 0) (layDim e 0) x_3 * F x_3 x_2 x_1 x)))
  have c (s) {k} (p : k ∈ range (lyPart b s + 1)) (l : s < 4 := by decide) : nrmWays (lyPart (enc d) s) (layDim e s) k ≤ cnt b s k (lyPart (enc d) s) := by
    have := C.item s l; simp only [cnt, nrmCnt, digit this.lt, this.dm, this.dg, min_def]; /-> this : Item (layDim e s) (lyPart b s) (lyPart (enc d) s)  ⊢ … ≤ max (nrmWays (lyPart (enc d) s) (layDim e s) (if k ≤ lyPart b s - k then k else lyPart b s - k)) (nrmWays (lyPart (enc d) s) (layDim e s) (lyPart b s - if k ≤ lyPart b s - k then k else lyPart b s - k)) -/ split <;> simp [Nat.sub_sub_self (mem_range_succ_iff.1 p)]
  simp only [a, splits, mult]; refine sum_le_sum fun _ u => sum_le_sum fun _ t => sum_le_sum fun _ s => sum_le_sum fun _ r => ?_
  --> u : x✝³ ∈ range (lyPart b 3 + 1);  t : x✝² ∈ range (lyPart b 2 + 1);  s : x✝¹ ∈ range (lyPart b 1 + 1)
  --> r : x✝ ∈ range (lyPart b 0 + 1)
  --> ⊢ nrmWays (lyPart (enc d) 3) (layDim e 3) x✝³ * (nrmWays (lyPart (enc d) 2) (layDim e 2) x✝² * (nrmWays (lyPart (enc d) 1) (layDim e 1) x✝¹ * (nrmWays (lyPart (enc d) 0) (layDim e 0) x✝ * F x✝ x✝¹ x✝² x✝³))) ≤ cnt b 3 x✝³ (lyPart (enc d) 3) * (cnt b 2 x✝² (lyPart (enc d) 2) * (cnt b 1 x✝¹ (lyPart (enc d) 1) * cnt b 0 x✝ (lyPart (enc d) 0))) * F x✝ x✝¹ x✝² x✝³
  grw [← c 0 r, ← c 1 s, ← c 2 t, ← c 3 u]; /-> ⊢ … ≤ nrmWays (lyPart (enc d) 3) (layDim e 3) x✝³ * (nrmWays (lyPart (enc d) 2) (layDim e 2) x✝² * (nrmWays (lyPart (enc d) 1) (layDim e 1) x✝¹ * nrmWays (lyPart (enc d) 0) (layDim e 0) x✝)) * F x✝ x✝¹ x✝² x✝³ -/ exact le_of_eq (by ring)

theorem cube_eq (S : Sect e) (h : lyDeg b ≤ layTop e) (l : lyDeg b ≤ 16) (r s t u) : let k := nrmFold b 0 r (nrmFold b 1 s (nrmFold b 2 t (nrmFold b 3 u 0)))
    k < 81 ∧ ∀ p, nrmCube e p b k = ∑ i ∈ range (lyVol e b), mult b (lyCode e b i) r s t u * nrmSqs (i + p) := by
  have a (s k) : min k (lyPart b s - k) < nrmHalf b s := by rw [eqn% nrmHalf]; /-> ⊢ min k (lyPart b s - k) < lyPart b s / 2 + 1 -/ omega
  simp only [eqn% nrmFold, mul_zero, add_zero]
  --> ⊢ min r (lyPart b 0 - r) + nrmHalf b 0 * (min s (lyPart b 1 - s) + nrmHalf b 1 * (min t (lyPart b 2 - t) + nrmHalf b 2 * min u (lyPart b 3 - u))) < 81 ∧ ∀ (p : ℕ), nrmCube e p b (min r (lyPart b 0 - r) + nrmHalf b 0 * (min s (lyPart b 1 - s) + nrmHalf b 1 * (min t (lyPart b 2 - t) + nrmHalf b 2 * min u (lyPart b 3 - u)))) = …
  refine ⟨(digit_lt (a ..) (digit_lt (a ..) (digit_lt (a ..) (a ..)))).trans_le ?_, fun p => ?_⟩
  --> ⊢ nrmHalf b 0 * (nrmHalf b 1 * (nrmHalf b 2 * nrmHalf b 3)) ≤ 81
  · have : ∀ a < 9, ∀ b < 9 - a, ∀ c < 9 - a - b, ∀ d < 9 - a - b - c, (a + 1) * ((b + 1) * ((c + 1) * (d + 1))) ≤ 81 := by decide +kernel
    rw [lyDeg] at l; simp only [eqn% nrmHalf]; /-> l : lyPart b 0 + lyPart b 1 + lyPart b 2 + lyPart b 3 ≤ 16  ⊢ (lyPart b 0 / 2 + 1) * ((lyPart b 1 / 2 + 1) * ((lyPart b 2 / 2 + 1) * (lyPart b 3 / 2 + 1))) ≤ 81 -/ apply this <;> omega
  --> p : ℕ
  simp only [eqn% nrmCube, digit (a _ _), a, if_true, eqn% lyVol, sum_mul_range, eqn% nrmLine, mul_sum]
  congr! 4 with z k y l x m w n; rw [mem_range] at k l m n
  --> z : ℕ;  k : z < lySide e b 3;  y : ℕ;  l : y < lySide e b 2;  x : ℕ;  m : x < lySide e b 1;  w : ℕ
  --> n : w < lySide e b 0  ⊢ (long)
  have q (s) {r} (p : r < lySide e b s) (l : s < 4 := by decide) : nrmFirst e b s + r < 65536 := Item.lt (k := lyPart b s)
    ⟨S.F, (S.dim l).1, by grw [part_le b s l, h, (S.dim l).2.1], by rw [← lyN_eq e s l]; /-> p : r < lySide e b s;  l : s < 4  ⊢ lyIn (lyN (4 * e + s)) (lyPart b s) (nrmFirst e b s + r) -/ exact ⟨le_self_add, Nat.add_lt_add_left p _⟩⟩
  have := all4.1 (part_pack (f := fun s => nrmFirst e b s + if s = 0 then w else if s = 1 then x else if s = 2 then y else z) (all4.2 ⟨q 0 n, q 1 m, q 2 l, q 3 k⟩)).2
  simp only [lyPack, Nat.reduceEqDiff, reduceIte] at this
  simp only [mult, eqn% lyCode, digit l, digit m, digit n, ← eqn% nrmFirst, this, cnt]; simp only [mul_assoc, add_assoc, add_left_comm (nrmFirst ..)]

theorem sq_bound {v} {a : ℝ} (h : Near v (a / 2) (6 ^ j / 2 ^ 49)) (t) : (min |a| 2 * 2 ^ (31 + t)) ^ 2 ≤ nrmSq v (16384 * 6 ^ j) (2 ^ t) := by
  simp only [nrmSq, ← sq, Nat.cast_pow]; refine pow_le_pow_left₀ (by positivity) ?_ 2
  --> ⊢ min |a| 2 * 2 ^ (31 + t) ≤ ↑((max v 9223372036854775808 - min v 9223372036854775808 + 16384 * 6 ^ j) * 2 ^ t / 2147483648 + 1)
  have p : min |a| 2 * 2 ^ 62 ≤ (max v 9223372036854775808 - min v 9223372036854775808 + 16384 * 6 ^ j : ℕ) := by
    push_cast [min_le_max, max_sub_min_eq_abs']
    --> ⊢ min |a| 2 * 2 ^ 62 ≤ |↑v - 9223372036854775808| + 16384 * 6 ^ j
    have p := abs_le.1 (le_refl |(v : ℝ) - 9223372036854775808|)
    --> p : -|↑v - 9223372036854775808| ≤ ↑v - 9223372036854775808 ∧ ↑v - 9223372036854775808 ≤ |↑v - 9223372036854775808|
    by_cases! l : v < 2 ^ 64
    --> l : v < 2 ^ 64
    · have := abs_le.1 (h l); rw [layVal] at this; grw [min_le_left]; /-> this : -(6 ^ j / 2 ^ 49) ≤ ↑v / 9223372036854775808 - 1 - a / 2 ∧ ↑v / 9223372036854775808 - 1 - a / 2 ≤ 6 ^ j / 2 ^ 49  ⊢ |a| * 2 ^ 62 ≤ |↑v - 9223372036854775808| + 16384 * 6 ^ j -/ cases abs_choice a <;> linarith
    --> l : 2 ^ 64 ≤ v
    grw [min_le_right]; rify at l; /-> l : 2 ^ 64 ≤ ↑v  ⊢ 2 * 2 ^ 62 ≤ |↑v - 9223372036854775808| + 16384 * 6 ^ j -/ linarith [pow_pos (a := (6 : ℝ)) (by simp) j]
  generalize (_ + _ * _ : ℕ) = w at *
  --> w : ℕ;  p : min |a| 2 * 2 ^ 62 ≤ ↑w  ⊢ min |a| 2 * 2 ^ (31 + t) ≤ ↑(w * 2 ^ t / 2147483648 + 1)
  have := Nat.lt_mul_div_succ (w * 2 ^ t) (b := 2147483648) (by omega); generalize (_ + 1 : ℕ) = u at *
  --> u : ℕ;  this : w * 2 ^ t < 2147483648 * u  ⊢ min |a| 2 * 2 ^ (31 + t) ≤ ↑u
  rify at this; rw [pow_add]; /-> this : ↑w * 2 ^ t < 2147483648 * ↑u  ⊢ min |a| 2 * (2 ^ 31 * 2 ^ t) ≤ ↑u -/ linarith [mul_le_mul_of_nonneg_right p (pow_nonneg zero_le_two t)]

def sqw (d m : Mono e) : ℕ := nrmSq (nrmGet (nrmH_R_pos (36 * e)) (aA d) (lH m)) (16384 * 6 ^ deg m) (2 ^ (deg d / 2 + deg m))

theorem Run.boxes (R : Run k) (h : 2 * (t + j) ≤ opTop e) (l : y < 4) : ∑ d ∈ Ms e (2 * t) 0, ways d i y x * ∑ h ∈ Ms e j y, sqw d h ≤ nrmBoxes (y + 4 * j + 36 * sA e t) (2 * t) i x := by
  have D := R.dims; have s := R.seg (t := t) (by omega); have o : 2 * t ≤ layTop e := by omega
  --> D : e < fokCount ∧ fokCount ≤ 16 ∧ layD (4 * e) ≤ layTop e ∧ 8 ≤ opTop e ∧ opTop e ≤ 16 ∧ opTop e % 2 = 0 ∧ opTop e ≤ layD (4 * e) ∧ layN e ≤ 20
  --> s : nrmSeg (sA e t) = 0 + 4 * (2 * t) + 128 * e ∧ sA e t % 16 = e ∧ sA e t < 144
  generalize q : y + _ + _ = g
  --> g : ℕ;  q : y + 4 * j + 36 * sA e t = g
  --> ⊢ ∑ d ∈ Ms e (2 * t) 0, ways d i y x * ∑ h ∈ Ms e j y, sqw d h ≤ nrmBoxes g (2 * t) i x
  have G : g / 36 = sA e t ∧ g % 36 = y + 4 * j ∧ g % 576 = y + 4 * j + 36 * e ∧ g / 576 + (y + 4 * j) / 4 ≤ 8 ∧ (0 + 4 * (2 * t) + 128 * e) % 128 = 4 * (2 * t) + 0 ∧
      0 + 4 * (2 * t) + 128 * e ≠ 2048 := by rw [sA] at *; /-> s : nrmSeg (e + 16 * (8 + t - opTop e / 2)) = 0 + 4 * (2 * t) + 128 * e ∧ (e + 16 * (8 + t - opTop e / 2)) % 16 = e ∧ e + 16 * (8 + t - opTop e / 2) < 144;  q : y + 4 * j + 36 * (e + 16 * (8 + t - opTop e / 2)) = g  ⊢ g / 36 = e + 16 * (8 + t - opTop e / 2) ∧ … -/ and_intros <;> omega
  have G' : g < 5184 := by omega
  have N : nrmNum g = layCnt e j y := by simp only [nrmNum, G, s, if_true]; /-> ⊢ nrmSize (y + 4 * j + 128 * e) = layCnt e j y -/ exact size_eq R.he l (by omega)
  have P : nrmPow (2 * g) = 16384 * 6 ^ j ∧ nrmPow (2 * g + 1) = 2 ^ (t + j) := by
    rw [nrmPow, nrmPow, if_pos (by omega), if_neg (by omega), show _ / 72 = sA e t by omega]; /-> ⊢ 16384 * 6 ^ (2 * g % 72 / 8) = 16384 * 6 ^ j ∧ 2 ^ (nrmSeg (sA e t) % 128 / 8 + (2 * g + 1) % 72 / 8) = 2 ^ (t + j) -/ constructor <;> congr <;> omega
  have A (d) : _ = ∑ h ∈ Ms e j y, sqw d h := R.sum_mon (f := fun r => nrmSq (nrmGet (nrmH_R_pos (36 * e)) (aA d) (nrmH_R_pos (y + 4 * j + 36 * e) + r - nrmH_R_pos (36 * e)))
    (16384 * 6 ^ j) (2 ^ (deg d / 2 + j))) (by omega) l (by rintro _ _ - rfl rfl rfl; rfl)
  --> A : ∀ (d : Mono e), ∑ r ∈ range (layCnt e j y), nrmSq (nrmGet (nrmH_R_pos (36 * e)) (aA d) (nrmH_R_pos (y + 4 * j + 36 * e) + r - nrmH_R_pos (36 * e))) (16384 * 6 ^ j) (2 ^ (deg d / 2 + j)) = ∑ h ∈ Ms e j y, sqw d h
  rw [nrmBoxes, N]; split_ifs with z; /-> z : layCnt e j y = 0  ⊢ ∑ d ∈ Ms e (2 * t) 0, ways d i y x * ∑ h ∈ Ms e j y, sqw d h ≤ 0 -/ · simp [← A, z]
  --> z : ¬layCnt e j y = 0
  --> ⊢ … ≤ ∑ j ∈ range (lyBoxes (4 * (2 * t) + 0)), nrmSplits (nrmW_pos g + 81 * j) g (lyBox (lyBox0 (4 * (2 * t) + 0) + j)) i x
  rw [Ms, ← R.sum_mon o four_pos (f := fun r => ways (e := e) (layExp e (layMon e (2 * t) 0 r) ·) i y x * nrmSqs (nrmS_pos g + r)) fun r d a b c u => by
    --> r : ℕ;  d : Mono e;  a : layMon e (2 * t) 0 r = enc d;  b : deg d = 2 * t;  c : cls d = 0
    --> u : layRank e (enc d) = r
    --> ⊢ ways (fun x => layExp e (layMon e (2 * t) 0 r) ↑x) i y x * nrmSqs (nrmS_pos g + r) = …
    have p := (R.mon_rank (b ▸ o)).1; rw [u, b, c, ← size_eq R.he four_pos (by omega)] at p
    --> p : r < nrmSize (0 + 4 * (2 * t) + 128 * e)
    have : nrmS_find (nrmS_pos g + r) = g := nrmS.found G' (by simpa only [N, z, if_false, G, s])
    simp only [eqn% nrmSqs, this, G, s, P, N, ← A, a, R.exp_enc (b ▸ o)]; simp [aA, b, u]]
  --> ⊢ ∑ r ∈ range (layCnt e (2 * t) 0), ways (fun x => layExp e (layMon e (2 * t) 0 r) ↑x) i y x * nrmSqs (nrmS_pos g + r) ≤ …
  refine (lyB.sum ..).trans_le (sum_le_sum fun n p => ?_); rw [mem_range] at p
  --> n : ℕ;  p : n < lyBoxes (4 * (2 * t) + 0)  ⊢ (long)
  obtain ⟨b, a, hb, c, d, u⟩ := R.box o four_pos p
  --> b : ℕ;  a : lyBox (lyBox0 (4 * (2 * t) + 0) + n) = b;  hb : b < 2 ^ 64;  c : lyDeg b = 2 * t
  --> d : lyCls b = 0
  --> u : lyBox0 (4 * (2 * t) + 0) + n = lyNum b ∧ lyBox (lyNum b) = b ∧ (16384 * e + lyNum b) / 16384 = e ∧ (16384 * e + lyNum b) % 16384 = lyNum b
  --> ⊢ (long)
  have cu := cube_eq R.toSect (c ▸ o) (by omega)
  --> cu : ∀ (r s t u : ℕ), have k := nrmFold b 0 r (nrmFold b 1 s (nrmFold b 2 t (nrmFold b 3 u 0))); k < 81 ∧ ∀ (p : ℕ), nrmCube e p b k = ∑ i ∈ range (lyVol e b), mult b (lyCode e b i) r s t u * nrmSqs (i + p)
  --> ⊢ (long)
  have W (k) (l : k < 81) : nrmWt (nrmW_pos g + 81 * n + k) = nrmCube e (nrmS_pos g + (lyStart e (4 * (2 * t) + 0) n - lyStart e (4 * (2 * t) + 0) 0)) b k := by
    have : nrmW_find (nrmW_pos g + (k + 81 * n)) = g := nrmW.found G' (by simpa only [N, z, G, s, or_self, if_false] using digit_lt l p)
    rw [add_assoc, add_comm _ k]; /-> ⊢ nrmWt (nrmW_pos g + (k + 81 * n)) = … -/ simp only [eqn% nrmWt, this, G, s, Nat.add_sub_cancel_left, digit l, a]
  let F (r s t u) := if (s + u + g) % 2 + 2 * ((t + u + g / 2) % 2) = x ∧ r + s + t + u = i then 1 else 0
  trans ∑ v ∈ range (lyVol e b), splits b (fun r s t u => mult b (lyCode e b v) r s t u * F r s t u) * nrmSqs (v + (nrmS_pos g + (lyStart e (4 * (2 * t) + 0) n - lyStart e (4 * (2 * t) + 0) 0)))
  · simp only [lyStart, add_assoc _ _ n, u, c, o, if_true]; refine sum_le_sum fun v w => ?_
    --> v : ℕ;  w : v ∈ range (lyVol e b)  ⊢ (long)
    obtain ⟨C, w⟩ := R.code hb (c ▸ o) (mem_range.1 w)
    --> C : Code e b (lyCode e b v);  w : lyPlace e b (lyCode e b v) = v  ⊢ (long)
    have r := C.rank; have m := C.mon; simp only [c, d, w, lyStart, add_zero (_ + _)] at r m
    --> r : lyB_pos (16384 * e + lyBox0 (4 * (2 * t) + 0)) + layRank e (lyCode e b v) = lyB_pos (16384 * e + lyNum b) + v
    --> m : layRank e (lyCode e b v) < layCnt e (2 * t) 0 ∧ layMon e (2 * t) 0 (layRank e (lyCode e b v)) = lyCode e b v
    --> ⊢ (long)
    obtain ⟨δ, f, f', -⟩ := R.mon_spec o four_pos m.1; rw [m.2] at f
    --> δ : Mono e;  f : lyCode e b v = enc δ;  f' : deg δ = 2 * t  ⊢ (long)
    have : lyB_pos (16384 * e + lyBox0 (4 * (2 * t) + 0)) ≤ lyB_pos (16384 * e + lyNum b) := lyB.mono (by clear * - u; /-> ⊢ 16384 * e + lyBox0 (4 * (2 * t) + 0) ≤ 16384 * e + lyNum b -/ omega)
    rw [add_comm v, add_assoc (nrmS_pos g), add_zero (_ + _), show _ - _ + v = layRank e (lyCode e b v) by clear * - r this; omega, m.2, f]
    --> ⊢ ways (fun x => layExp e (enc δ) ↑x) i y x * nrmSqs (nrmS_pos g + layRank e (enc δ)) ≤ (splits b fun r s t u => mult b (enc δ) r s t u * F r s t u) * nrmSqs (nrmS_pos g + layRank e (enc δ))
    grw [← sum_splits (f ▸ C) (f' ▸ o)]; simp only [R.exp_enc (f' ▸ o), ways, F, ← R.sum_sdeg, sum4, cls]
    refine le_of_eq ?_; congr! 5; clear * - q l; /-> x✝ : Fin (layN e) → ℕ  ⊢ ((sdeg x✝ 1 + sdeg x✝ 3) % 2 + 2 * ((sdeg x✝ 2 + sdeg x✝ 3) % 2) + y) % 2 + 2 * ((((sdeg x✝ 1 + sdeg x✝ 3) % 2 + 2 * ((sdeg x✝ 2 + sdeg x✝ 3) % 2)) / 2 + y / 2) % 2) = (sdeg x✝ 1 + sdeg x✝ 3 + g) % 2 + 2 * ((sdeg x✝ 2 + sdeg x✝ 3 + g / 2) % 2) -/ omega
  --> ⊢ ∑ v ∈ range (lyVol e b), (splits b fun r s t u => mult b (lyCode e b v) r s t u * F r s t u) * nrmSqs (v + (nrmS_pos g + (lyStart e (4 * (2 * t) + 0) n - lyStart e (4 * (2 * t) + 0) 0))) ≤ nrmSplits (nrmW_pos g + 81 * n) g (lyBox (lyBox0 (4 * (2 * t) + 0) + n)) i x
  simp only [a, eqn% nrmSplits, splits, sum_mul, sum_comm (s := range (lyVol e b)), W _ (cu _ _ _ _).1, (cu _ _ _ _).2, F]
  refine le_of_eq ?_; congr! 3; /-> a✝² : x✝² ∈ range (lyPart b 3 + 1);  a✝¹ : x✝¹ ∈ range (lyPart b 2 + 1);  a✝ : x✝ ∈ range (lyPart b 1 + 1)  ⊢ (long) -/ split_ifs with p <;> simp only [p] <;> simp

theorem Run.squares (R : Run k) (h : i + l = 2 * t) (p : i ≤ l) (q : 2 * t ≤ opTop e) (r : nrmHS e t i x < 2) : 0 ≤ nrmHS e t i x ∧ ∑ a ∈ Ms e i x, ∑ b ∈ Ms e l x, k a b ^ 2 ≤ nrmHS e t i x ^ 2 := by
  have z : 0 ≤ nrmHS e t i x := by rw [nrmHS]; /-> ⊢ 0 ≤ if i ≤ t ∧ 2 * t ≤ opTop e then √↑(∑ j ∈ range (i + 1), ∑ y ∈ range 4, nrmBoxes (y + 4 * j + 36 * (e + 16 * (8 + (t - j) - opTop e / 2))) (2 * (t - j)) (i - j) x) / ↑(2 ^ (31 + t)) else 0 -/ positivity
  have s : ∑ a ∈ Ms e i x, ∑ b ∈ Ms e l x, min |k a b| 2 ^ 2 ≤ nrmHS e t i x ^ 2 := by
    rw [nrmHS, if_pos (by omega), div_pow, sq_sqrt (by positivity), le_div_iff₀ (by positivity)]
    --> ⊢ (∑ a ∈ Ms e i x, ∑ b ∈ Ms e l x, min |k a b| 2 ^ 2) * ↑(2 ^ (31 + t)) ^ 2 ≤ ↑(∑ j ∈ range (i + 1), ∑ y ∈ range 4, nrmBoxes (y + 4 * j + 36 * (e + 16 * (8 + (t - j) - opTop e / 2))) (2 * (t - j)) (i - j) x)
    refine .trans ?_ (Nat.cast_le.2 ((sum_pairs (e := e) (i := i) (l := l) (x := x) sqw).trans (sum_le_sum fun j a => sum_le_sum fun y b => ?_)))
    --> ⊢ … ≤ ↑(∑ a ∈ Ms e i x, ∑ b ∈ Ms e l x, sqw (gap a b) (a ⊓ b))
    · push_cast [sum_mul, ← mul_pow]; gcongr with a u b v; rw [mem_Ms] at u v
      --> a : Mono e;  u : deg a = i ∧ cls a = x;  b : Mono e;  v : deg b = l ∧ cls b = x
      --> ⊢ (min |k a b| 2 * 2 ^ (31 + t)) ^ 2 ≤ ↑(sqw (gap a b) (a ⊓ b))
      obtain ⟨c, d, -, -, f⟩ := gap_spec (v.2.trans u.2.symm)
      --> c : deg (gap a b) + 2 * deg (a ⊓ b) = deg a + deg b;  d : cls (gap a b) = 0
      --> f : gap a b + a ⊓ b = a ⊔ b
      rw [R.recur.sort, ← f, sqw, show _ / 2 + _ = t by omega]; /-> ⊢ (min |k (gap a b + a ⊓ b) (a ⊓ b)| 2 * 2 ^ (31 + t)) ^ 2 ≤ ↑(nrmSq (nrmGet (nrmH_R_pos (36 * e)) (aA (gap a b)) (lH (a ⊓ b))) (16384 * 6 ^ deg (a ⊓ b)) (2 ^ t)) -/ exact sq_bound (R.get ⟨by omega, d⟩ (by omega)) t
    --> j : ℕ;  a : j ∈ range (i + 1);  y : ℕ;  b : y ∈ range 4
    --> ⊢ ∑ d ∈ Ms e (i + l - 2 * j) 0, ways d (i - j) y x * ∑ h ∈ Ms e j y, sqw d h ≤ …
    rw [mem_range] at a b; rw [h, ← Nat.mul_sub]; /-> a : j < i + 1;  b : y < 4  ⊢ ∑ d ∈ Ms e (2 * (t - j)) 0, … ≤ … -/ exact R.boxes (by omega) b
  refine ⟨z, s.trans_eq' (sum_congr rfl fun a u => sum_congr rfl fun b v => ?_)⟩
  --> a : Mono e;  u : a ∈ Ms e i x;  b : Mono e;  v : b ∈ Ms e l x  ⊢ min |k a b| 2 ^ 2 = k a b ^ 2
  grw [← single_le_sum (fun _ _ => by positivity) u, ← single_le_sum (fun _ _ => by positivity) v] at s
  --> s : min |k a b| 2 ^ 2 ≤ nrmHS e t i x ^ 2
  rw [min_eq_left_of_lt (by simpa using (le_of_sq_le_sq s z).trans_lt r), sq_abs]

end Cb.Blk
end
end

section -- Op.Channel
/-! The operator with kernel `G (X z) (X w) * exp (z ⬝ᵥ s *ᵥ w)` is a sum of copies of `G`. -/

set_option maxHeartbeats 100000
noncomputable section
namespace Cb.Op
open Real Finset Matrix Cb.Fock RealInnerProductSpace

variable {ι κ β : Type}

theorem abs_sum_le {f g : β → ℝ} {a b} (hf : HasSum f a) (hg : HasSum g b) (h : ∀ m, |f m| ≤ g m) : |a| ≤ b := hf.norm_le_of_bounded hg h

theorem sum_mul_le {a b : β → ℝ} {A B} (ha : HasSum (a · ^ 2) (A ^ 2)) (hb : HasSum (b · ^ 2) (B ^ 2)) (s : Finset β) : ∑ m ∈ s, a m * b m ≤ |A| * |B| := by
  grw [sum_mul_le_sqrt_mul_sqrt, sum_le_hasSum s (fun _ _ => sq_nonneg _) ha, sum_le_hasSum s (fun _ _ => sq_nonneg _) hb, sqrt_sq_eq_abs, sqrt_sq_eq_abs]

theorem schwarz {f a b : β → ℝ} {A B c} (ha : HasSum (a · ^ 2) (A ^ 2)) (hb : HasSum (b · ^ 2) (B ^ 2)) (p : 0 ≤ c) (h : ∀ m, |f m| ≤ c * (a m * b m)) :
    ∃ v, HasSum f v ∧ |v| ≤ c * (|A| * |B|) := by
  have l (s) : ∑ m ∈ s, |f m| ≤ c * (|A| * |B|) := by grw [← sum_mul_le ha hb s, Finset.mul_sum]; /-> ⊢ ∑ m ∈ s, |f m| ≤ ∑ i ∈ s, c * (a i * b i) -/ exact sum_le_sum fun m _ => h m
  have s := summable_of_sum_le (fun _ => abs_nonneg _) l
  --> s : Summable fun x => |f x|
  exact ⟨_, s.of_abs.hasSum, (abs_sum_le s.of_abs.hasSum s.hasSum fun _ => le_rfl).trans (s.tsum_le_of_sum_le l)⟩

theorem schwarz' {f a b : β → ℝ} {v A B c} (hf : HasSum f v) (ha : HasSum (a · ^ 2) A) (hb : HasSum (b · ^ 2) B) (p : 0 ≤ c) (h : ∀ m, |f m| ≤ c * (a m * b m)) :
    |v| ≤ c * (√A * √B) := by
  rw [← sq_sqrt (ha.nonneg fun _ => sq_nonneg _)] at ha; rw [← sq_sqrt (hb.nonneg fun _ => sq_nonneg _)] at hb
  --> ha : HasSum (fun x => a x ^ 2) (√A ^ 2);  hb : HasSum (fun x => b x ^ 2) (√B ^ 2)
  obtain ⟨_, k, l⟩ := schwarz ha hb p h
  --> k : HasSum f w✝;  l : |w✝| ≤ c * (|√A| * |√B|)
  simpa only [k.unique hf, abs_of_nonneg (sqrt_nonneg _)] using l

theorem norm_le_of {v : Fock ι} {c} (p : 0 ≤ c) (h : |⟪v, v⟫| ≤ c * ‖v‖) : ‖v‖ ≤ c := by
  rw [real_inner_self_eq_norm_sq, abs_sq] at h; /-> h : ‖v‖ ^ 2 ≤ c * ‖v‖ -/ nlinarith only [h, p]

theorem cut_eq {P Q : (ι → ℕ) → Prop} (x : Fock ι) (h : ∀ n, P n ↔ Q n) : cut P x = cut Q x := by rw [funext (propext <| h ·)]

theorem tens_cut (P Q) (x : Fock ι) (y : Fock κ) : tens (cut P x) (cut Q y) = cut (fun n => P (n ∘ .inl) ∧ Q (n ∘ .inr)) (tens x y) := by
  classical exact ext_basis fun n => by simp only [basis_cut, basis_tens, ite_zero_mul_ite_zero]

variable [Fintype ι] [Fintype κ]

/-- The degrees `a, a + 2, …` below `b`, where 0 is infinity. -/
abbrev In (a b k : ℕ) : Prop := a ≤ k ∧ (b = 0 ∨ k < b) ∧ k % 2 = a % 2

abbrev band (a b : ℕ) : Fock ι →L[ℝ] Fock ι := cut (In a b <| deg ·)

theorem deg_sum (n : ι ⊕ κ → ℕ) : deg n = deg (n ∘ .inl) + deg (n ∘ .inr) := Fintype.sum_sum_type n

theorem deg_eq_zero {n : ι → ℕ} : deg n = 0 ↔ n = 0 := by simp [deg, funext_iff]

theorem hasSum_sq (x : Fock ι) : HasSum (‖hom · x‖ ^ 2) (‖x‖ ^ 2) := by simpa only [real_inner_self_eq_norm_sq] using hasSum_inner_hom x x

theorem hom_scale {x y : Fock ι} {c : ℝ} (h : ∀ z, x.sym z = y.sym (c • z)) (k) : hom k x = c ^ k • hom k y := ext fun z =>
  (sym_cut_congr (fun r => by rw [h, smul_comm]) (· = k)).trans ((isHom y k c z).trans (inner_smul_right ..).symm)

theorem diag_mul [DecidableEq ι] (v z : ι → ℝ) : diagonal v *ᵥ z = v * z := funext (mulVec_diagonal v z)

theorem pw_le {v : ι → ℝ} {σ} (h : ∀ i, |v i| ≤ σ) (m) : |pw v m| ≤ σ ^ deg m := by
  simp only [pw, abs_prod, abs_pow, ← prod_pow_eq_pow_sum, deg]; gcongr; /-> x : ι;  a✝ : x ∈ univ  ⊢ |v x| ≤ σ -/ apply h

theorem sum_op {A : Matrix (κ ⊕ β) ι ℝ} [Fintype β] (x) : HasSum (fun m => ‖op (lift A x) (basis m)‖ ^ 2) (‖lift A x‖ ^ 2) := by
  simpa only [← real_inner_self_eq_norm_sq] using Fock.hasSum_op ..

theorem exists_root {A : Matrix ι ι ℝ} (s : Aᵀ = A) (h : ∀ x, 0 ≤ x ⬝ᵥ A *ᵥ x) : ∃ B : Matrix ι ι ℝ, ∀ z, Bᵀ *ᵥ B *ᵥ z = A *ᵥ z := by
  classical
  obtain ⟨U, d, -, e, v⟩ := spectral s
  --> U : Matrix ι ι ℝ;  d : ι → ℝ;  e : A = Uᵀ * diagonal d * U
  --> v : ∀ (i : ι), ∃ x, x ≠ 0 ∧ x ⬝ᵥ x = 1 ∧ x ⬝ᵥ A *ᵥ x = d i
  have p (i) : 0 ≤ d i := (v i).choose_spec.2.2 ▸ h _
  exact ⟨diagonal (fun i => √(d i)) * U, by simp [e, mul_assoc, ← mul_assoc (diagonal _), p]⟩

variable (X : Matrix κ ι ℝ) (s : Matrix ι ι ℝ) (σ : ℝ) (G : Fock κ →L[ℝ] Fock κ) (L : Fock ι →L[ℝ] Fock ι)

def Lifts : Prop := ∀ z w, (L (coh w)).sym z = exp (z ⬝ᵥ s *ᵥ w) * ⟪coh (X *ᵥ z), G (coh (X *ᵥ w))⟫

structure Chan where
  (Y : Matrix (ι ⊕ ι ⊕ ι) ι ℝ) (ev : ι ⊕ ι ⊕ ι → ℝ)
  abs : ∀ i, |ev i| ≤ σ
  one : ∀ z w, X *ᵥ z ⬝ᵥ X *ᵥ w + Y *ᵥ z ⬝ᵥ Y *ᵥ w = z ⬝ᵥ w
  dot : ∀ z w, Y *ᵥ z ⬝ᵥ (ev * Y *ᵥ w) = z ⬝ᵥ s *ᵥ w

variable {X s σ G L}

/-- Given rows `W` with eigenvalues `v` extend to a channel. -/
theorem chan [DecidableEq ι] (W : Matrix ι ι ℝ) (v : ι → ℝ) {r} (e : sᵀ = s) (p : 0 < r) (q : r ≤ σ) (l : ∀ i, |v i| ≤ σ)
    (h : ∀ k < 2, ∀ z, 0 ≤ z ⬝ᵥ ((1 / 2 : ℝ) • (1 - Xᵀ * X - Wᵀ * W + ((-1) ^ k / r) • (s - Wᵀ * (diagonal v * W)))) *ᵥ z) :
    ∃ C : Chan X s σ, (∀ i, C.Y (.inl i) = W i ∧ C.ev (.inl i) = v i) ∧ ∀ i, |C.ev (.inr i)| ≤ r := by
  obtain ⟨A, a⟩ := exists_root (by dots [e, diagonal_transpose, Matrix.mul_assoc]) (h 0 two_pos)
  --> A : Matrix ι ι ℝ
  --> a : ∀ (z : ι → ℝ), Aᵀ *ᵥ A *ᵥ z = ((1 / 2) • (1 - Xᵀ * X - Wᵀ * W + ((-1) ^ 0 / r) • (s - Wᵀ * (diagonal v * W)))) *ᵥ z
  obtain ⟨B, b⟩ := exists_root (by dots [e, diagonal_transpose, Matrix.mul_assoc]) (h 1 one_lt_two)
  --> B : Matrix ι ι ℝ
  --> b : ∀ (z : ι → ℝ), Bᵀ *ᵥ B *ᵥ z = ((1 / 2) • (1 - Xᵀ * X - Wᵀ * W + ((-1) ^ 1 / r) • (s - Wᵀ * (diagonal v * W)))) *ᵥ z
  refine ⟨⟨fromRows W (fromRows A B), Sum.elim v (Sum.elim (r • 1) (-r • 1)), by simp [abs_of_pos p, q, l], fun z w => ?_, fun z w => ?_⟩, fun _ => ⟨rfl, rfl⟩, by simp [abs_of_pos p]⟩ <;>
    dots [fromRows_mulVec, ← Sum.elim_mul_mul, smul_one_mul, a, b, diag_mul] <;> field

/-- `∑ k, f (min (k + j) 20) * ‖hom k x‖ ^ 2` -/
def wt (f : ℕ → ℝ) (j : ℕ) (x : Fock ι) : ℝ := f 20 * ‖x‖ ^ 2 + ∑ a ∈ range 20, (f a - f 20) * ‖cut (deg · + j = a) x‖ ^ 2

theorem hasSum_wt (f : ℕ → ℝ) (j) (x : Fock ι) : HasSum (fun k => f (min (k + j) 20) * ‖hom k x‖ ^ 2) (wt f j x) :=
  (((hasSum_sq x).mul_left _).add (hasSum_sum fun a _ => (hasSum_norm_hom x (· + j = a)).mul_left _)).congr_fun fun k => by
    --> ⊢ f (min (k + j) 20) * ‖(hom k) x‖ ^ 2 = f 20 * ‖(hom k) x‖ ^ 2 + ∑ i ∈ range 20, (f i - f 20) * if k + j = i then ‖(hom k) x‖ ^ 2 else 0
    simp only [mul_ite, mul_zero, sum_ite_eq, mem_range, min_def_lt]; /-> ⊢ f (if k + j < 20 then k + j else 20) * ‖(hom k) x‖ ^ 2 = f 20 * ‖(hom k) x‖ ^ 2 + if k + j < 20 then (f (k + j) - f 20) * ‖(hom k) x‖ ^ 2 else 0 -/ split <;> ring

namespace Chan
variable (C : Chan X s σ) (x y : Fock ι) (m : ι ⊕ ι ⊕ ι → ℕ)
include C

theorem short : Short X := fun z => by classical linarith [C.one z z, dot_nonneg (C.Y *ᵥ z)]

theorem tall : Short (fromRows X C.Y) := fun z => by simp [C.one]

@[irreducible] def sl : Fock ι →L[ℝ] Fock κ := op.flip (basis m) ∘L lift (fromRows X C.Y)

theorem sl_eq : C.sl m x = op (lift (fromRows X C.Y) x) (basis m) := by rw [sl]; /-> ⊢ (op.flip (basis m) ∘SL lift (X.fromRows C.Y)) x = (op ((lift (X.fromRows C.Y)) x)) (basis m) -/ rfl

theorem sl_coh (z) : C.sl m (coh z) = ⟪basis m, coh (C.Y *ᵥ z)⟫ • coh (X *ᵥ z) := ext_basis fun n => by
  --> ⊢ ⟪basis n, (C.sl m) (coh z)⟫ = ⟪basis n, ⟪basis m, coh (C.Y *ᵥ z)⟫ • coh (X *ᵥ z)⟫
  rw [sl_eq, inner_op, C.tall.spec.1, fromRows_mulVec, ← tens_coh, inner_tens, inner_smul_right, mul_comm]

theorem sl_cut (P : ℕ → Prop) : C.sl m (cut (P <| deg ·) x) = cut (P <| deg · + deg m) (C.sl m x) := ext_basis fun n => by
  --> ⊢ ⟪basis n, (C.sl m) ((cut fun x => P (deg x)) x)⟫ = ⟪basis n, (cut fun x => P (deg x + deg m)) ((C.sl m) x)⟫
  classical simp only [sl_eq, ← C.tall.cut, basis_cut, inner_op, tens_basis, deg_sum (ι := κ), Sum.elim_comp_inl, Sum.elim_comp_inr]; /-> ⊢ (if P (deg n + deg m) then ⟪basis (n ⊕ᵥ m), (lift (X.fromRows C.Y)) x⟫ else 0) = if P (deg n + deg m) then ⟪basis (n ⊕ᵥ m), (lift (X.fromRows C.Y)) x⟫ else 0 -/ congr

theorem sl_zero : C.sl 0 = lift X := ext_coh fun z => by simp [sl_coh, C.short.spec.1, basis_inner, coeff_coh, pw, fact]

theorem sum_sq : HasSum (‖C.sl · x‖ ^ 2) (‖x‖ ^ 2) := by
  obtain ⟨J, h, n⟩ := exists_isometry (coh <| fromRows X C.Y *ᵥ ·) fun z w => by simp [inner_coh, C.one]
  --> J : Fock ι →L[ℝ] Fock (κ ⊕ ι ⊕ ι ⊕ ι);  h : ∀ (z : ι → ℝ), J (coh z) = coh (X.fromRows C.Y *ᵥ z)
  --> n : ∀ (F : Fock ι), ‖J F‖ = ‖F‖
  rw [← n, ext_coh fun z => (h z).trans (C.tall.spec.1 z).symm]
  --> ⊢ HasSum (fun x_1 => ‖(C.sl x_1) x‖ ^ 2) (‖(lift (X.fromRows C.Y)) x‖ ^ 2)
  simpa only [sl_eq, ← real_inner_self_eq_norm_sq] using Fock.hasSum_op ..

theorem sum_wt (f) : HasSum (fun m => wt f (deg m) (C.sl m x)) (wt f 0 x) :=
  ((C.sum_sq x).mul_left _).add (hasSum_sum fun a _ => .mul_left _ ((C.sum_sq _).congr_fun fun m => by rw [C.sl_cut x m (· + 0 = a)]; /-> ⊢ ‖(cut fun x => deg x + deg m = a) ((C.sl m) x)‖ ^ 2 = ‖(cut fun x => deg x + deg m + 0 = a) ((C.sl m) x)‖ ^ 2 -/ rfl))

def Form (G : Fock κ →L[ℝ] Fock κ) (v : ℝ) : Prop := HasSum (fun m => pw C.ev m * ⟪C.sl m x, G (C.sl m y)⟫) v

theorem abs_pw (a) : |pw C.ev m * a| ≤ σ ^ deg m * |a| := by grw [abs_mul, pw_le C.abs]

theorem sl_hom (a) : C.sl m (hom a x) = if deg m ≤ a then hom (a - deg m) (C.sl m x) else 0 := by
  rw [C.sl_cut _ _ (· = a)]; split; /-> h✝ : deg m ≤ a  ⊢ (cut fun x => deg x + deg m = a) ((C.sl m) x) = (hom (a - deg m)) ((C.sl m) x) -/ exacts [cut_eq _ (by omega), cut_none _ (by omega)]

theorem damp [DecidableEq ι] (d) (h : ∀ i, |d i| ≤ 1) : ∃ D : Matrix (κ ⊕ ι ⊕ ι ⊕ ι) ι ℝ, Short D ∧ Dᵀ * D = 1 - C.Yᵀ * (diagonal (1 - d * d) * C.Y)
    ∧ ∀ x, HasSum (fun m => (|pw d m| * ‖C.sl m x‖) ^ 2) (‖lift D x‖ ^ 2) := by
  let D := fromRows X (diagonal d * C.Y)
  have a (z w) : D *ᵥ z ⬝ᵥ D *ᵥ w = z ⬝ᵥ w - C.Y *ᵥ z ⬝ᵥ ((1 - d * d) * C.Y *ᵥ w) := by
    simp only [D, fromRows_mulVec, sumElim_dotProduct_sumElim, ← C.one z w, ← mulVec_mulVec, diag_mul, add_sub_assoc, ← dotProduct_sub]
    --> ⊢ X *ᵥ z ⬝ᵥ X *ᵥ w + (d * C.Y *ᵥ z) ⬝ᵥ (d * C.Y *ᵥ w) = X *ᵥ z ⬝ᵥ X *ᵥ w + C.Y *ᵥ z ⬝ᵥ (C.Y *ᵥ w - (1 - d * d) * C.Y *ᵥ w)
    exact congrArg _ (sum_congr rfl fun _ _ => by dsimp; /-> x✝¹ : ι ⊕ ι ⊕ ι;  x✝ : x✝¹ ∈ univ  ⊢ d x✝¹ * (C.Y *ᵥ z) x✝¹ * (d x✝¹ * (C.Y *ᵥ w) x✝¹) = (C.Y *ᵥ z) x✝¹ * ((C.Y *ᵥ w) x✝¹ - (1 - d x✝¹ * d x✝¹) * (C.Y *ᵥ w) x✝¹) -/ ring)
  have S : Short D := fun z => (a z z).trans_le (sub_le_self _ (sum_nonneg fun i _ => by
    --> z : ι → ℝ;  i : ι ⊕ ι ⊕ ι;  x✝ : i ∈ univ  ⊢ 0 ≤ (C.Y *ᵥ z) i * ((1 - d * d) * C.Y *ᵥ z) i
    dsimp; rw [mul_left_comm]; /-> ⊢ 0 ≤ (1 - d i * d i) * ((C.Y *ᵥ z) i * (C.Y *ᵥ z) i) -/ exact mul_nonneg (sub_nonneg.2 (abs_le_one_iff_mul_self_le_one.1 (h i))) (mul_self_nonneg _)))
  refine ⟨D, S, ext_iff_mulVec.2 fun w => dotProduct_eq _ _ fun z => ?_, fun x => (sum_op x).congr_fun fun m => ?_⟩
  --> w z : ι → ℝ  ⊢ (Dᵀ * D) *ᵥ w ⬝ᵥ z = (1 - C.Yᵀ * (diagonal (1 - d * d) * C.Y)) *ᵥ w ⬝ᵥ z
  · simp only [dotProduct_comm _ z]; dots [diag_mul] at a ⊢; /-> a : ∀ (z w : ι → ℝ), z ⬝ᵥ Dᵀ *ᵥ D *ᵥ w = z ⬝ᵥ w - z ⬝ᵥ C.Yᵀ *ᵥ ((1 - d * d) * C.Y *ᵥ w)  ⊢ z ⬝ᵥ Dᵀ *ᵥ D *ᵥ w = z ⬝ᵥ w - z ⬝ᵥ C.Yᵀ *ᵥ ((1 - d * d) * C.Y *ᵥ w) -/ apply a
  --> x : Fock ι;  m : ι ⊕ ι ⊕ ι → ℕ  ⊢ (|pw d m| * ‖(C.sl m) x‖) ^ 2 = ‖(op ((lift D) x)) (basis m)‖ ^ 2
  have : op.flip (basis m) ∘L lift D = pw d m • C.sl m := ext_coh fun z => ext_basis fun n => by
    --> z : ι → ℝ;  n : κ → ℕ
    --> ⊢ ⟪basis n, (op.flip (basis m) ∘SL lift D) (coh z)⟫ = ⟪basis n, (pw d m • C.sl m) (coh z)⟫
    simp only [ContinuousLinearMap.comp_apply, ContinuousLinearMap.flip_apply, _root_.smul_apply, inner_op, S.spec.1, sl_coh, inner_smul_right]
    --> ⊢ ⟪(basis n).tens (basis m), coh (D *ᵥ z)⟫ = pw d m * (⟪basis m, coh (C.Y *ᵥ z)⟫ * ⟪basis n, coh (X *ᵥ z)⟫)
    simp only [D, fromRows_mulVec, ← tens_coh, inner_tens, ← mulVec_mulVec, diag_mul, basis_inner, coeff_coh, pw_mul]; /-> ⊢ √(fact n) * (pw (X *ᵥ z) n / fact n) * (√(fact m) * (pw d m * pw (C.Y *ᵥ z) m / fact m)) = pw d m * (√(fact m) * (pw (C.Y *ᵥ z) m / fact m) * (√(fact n) * (pw (X *ᵥ z) n / fact n))) -/ ring
  rw [← norm_eq_abs, ← norm_smul, ← _root_.smul_apply, ← this]; /-> ⊢ ‖(op.flip (basis m) ∘SL lift D) x‖ ^ 2 = ‖(op ((lift D) x)) (basis m)‖ ^ 2 -/ rfl

theorem form_coh (z w G) : C.Form (coh z) (coh w) G (exp (z ⬝ᵥ s *ᵥ w) * ⟪coh (X *ᵥ z), G (coh (X *ᵥ w))⟫) := by
  rw [← C.dot, ← inner_coh]
  --> ⊢ C.Form (coh z) (coh w) G (⟪coh (C.Y *ᵥ z), coh (C.ev * C.Y *ᵥ w)⟫ * ⟪coh (X *ᵥ z), G (coh (X *ᵥ w))⟫)
  exact ((hasSum_basis ..).mul_right _).congr_fun fun m => by simp only [sl_coh, map_smul, inner_smul_right, real_inner_smul_left, basis_inner, coeff_coh, pw_mul]; /-> m : ι ⊕ ι ⊕ ι → ℕ  ⊢ pw C.ev m * (√(fact m) * (pw (C.Y *ᵥ w) m / fact m) * (√(fact m) * (pw (C.Y *ᵥ z) m / fact m) * ⟪coh (X *ᵥ z), G (coh (X *ᵥ w))⟫)) = √(fact m) * (pw (C.Y *ᵥ z) m / fact m) * (√(fact m) * (pw C.ev m * pw (C.Y *ᵥ w) m / fact m)) * ⟪coh (X *ᵥ z), G (coh (X *ᵥ w))⟫ -/ ring

theorem form_le {c} (p : 0 ≤ c) (h : ∀ m, σ ^ deg m * |⟪C.sl m x, G (C.sl m y)⟫| ≤ c * (‖C.sl m x‖ * ‖C.sl m y‖)) : ∃ v, C.Form x y G v ∧ |v| ≤ c * (‖x‖ * ‖y‖) := by
  simpa only [abs_norm, Form] using schwarz (C.sum_sq x) (C.sum_sq y) p fun m => (C.abs_pw m _).trans (h m)

theorem exists_form (p : 0 ≤ σ) (l : σ ≤ 1) (G) : ∃ L, Lifts X s G L ∧ ∀ x y, C.Form x y G ⟪x, L y⟫ := by
  choose b h k using fun x y => C.form_le x y (G := G) (norm_nonneg G) fun m => by
    --> x y : Fock ι;  m : ι ⊕ ι ⊕ ι → ℕ
    --> ⊢ σ ^ deg m * |⟪(C.sl m) x, G ((C.sl m) y)⟫| ≤ ‖G‖ * (‖(C.sl m) x‖ * ‖(C.sl m) y‖)
    grw [l, one_pow, one_mul, abs_real_inner_le_norm, G.le_opNorm, mul_left_comm]
  --> b : Fock ι → Fock ι → ℝ;  h : ∀ (x y : Fock ι), C.Form x y G (b x y)
  --> k : ∀ (x y : Fock ι), |b x y| ≤ ‖G‖ * (‖x‖ * ‖y‖)
  have B : IsBoundedBilinearMap ℝ fun p : _ × _ => b p.2 p.1 := by
    refine ⟨fun x y z => (h ..).unique (((h z x).add (h z y)).congr_fun ?_), fun c x y => (h ..).unique (((h y x).mul_left c).congr_fun ?_),
      fun x y z => (h ..).unique (((h y x).add (h z x)).congr_fun ?_), fun c x y => (h ..).unique (((h y x).mul_left c).congr_fun ?_),
      max ‖G‖ 1, by positivity, fun x y => (k ..).trans (by grw [← le_max_left]; linarith)⟩ <;> intro m <;>
    simp only [map_add, map_smul, inner_add_left, inner_add_right, inner_smul_right, real_inner_smul_left] <;> ring
  --> B : IsBoundedBilinearMap ℝ fun p => b p.2 p.1
  have e (x y) : C.Form x y G ⟪x, InnerProductSpace.continuousLinearMapOfBilin (𝕜 := ℝ) B.toContinuousLinearMap y⟫ := by
    rw [real_inner_comm]; erw [InnerProductSpace.continuousLinearMapOfBilin_apply]; /-> ⊢ C.Form x y G ((B.toContinuousLinearMap y) x) -/ exact h x y
  exact ⟨_, fun z w => (e ..).unique (C.form_coh ..), e⟩

theorem form (p : 0 ≤ σ) (l : σ ≤ 1) (h : Lifts X s G L) : C.Form x y G ⟪x, L y⟫ := by
  obtain ⟨M, k, e⟩ := C.exists_form p l G
  --> M : Fock ι →L[ℝ] Fock ι;  k : Lifts X s G M;  e : ∀ (x y : Fock ι), C.Form x y G ⟪x, M y⟫
  exact (ext_coh fun w => ext fun z => (k z w).trans (h z w).symm) ▸ e x y

variable {C x y} {v : ℝ} (F : C.Form x y G v)
include F

theorem Form.le {c} (p : 0 ≤ c) (h : ∀ m, σ ^ deg m * |⟪C.sl m x, G (C.sl m y)⟫| ≤ c * (‖C.sl m x‖ * ‖C.sl m y‖)) : |v| ≤ c * (‖x‖ * ‖y‖) :=
  have ⟨_, h, k⟩ := C.form_le x y p h
  h.unique F ▸ k

theorem Form.le_wt (f a) (h : ∀ m, σ ^ deg m * |⟪C.sl m x, G (C.sl m y)⟫| ≤ wt f (deg m) (C.sl m x) + if m = 0 then a else 0) : |v| ≤ wt f 0 x + a :=
  abs_sum_le F ((C.sum_wt x f).add (hasSum_ite_eq 0 a)) fun m => (C.abs_pw m _).trans (h m)

end Chan

/-! ## The low degrees of a kernel, and the rest -/

def low (D : ℕ) (c : ℝ) (G : Fock κ →L[ℝ] Fock κ) : Fock κ →L[ℝ] Fock κ :=
  ∑ k ∈ range (D + 1), ∑ l ∈ range (D + 1), (if k + l ≤ D then 1 / c ^ (k + l) else 0) • hom k ∘L G ∘L hom l

theorem inner_low (D c x y) : ⟪x, low D c G y⟫ = ∑ k ∈ range (D + 1), ∑ l ∈ range (D + 1), if k + l ≤ D then ⟪hom k x, G (hom l y)⟫ / c ^ (k + l) else 0 := by
  simp only [low, _root_.sum_apply, _root_.smul_apply, ContinuousLinearMap.comp_apply, inner_sum, inner_smul_right, inner_cut, ite_mul, zero_mul, one_div_mul_eq_div]

theorem low_hom (D c x y k l) : ⟪hom k x, low D c G (hom l y)⟫ = if k + l ≤ D then ⟪hom k x, G (hom l y)⟫ / c ^ (k + l) else 0 := by
  rw [inner_low, ← sum_product', sum_eq_single (k, l) (fun p _ h => ?_) fun h => if_neg (by grind)] <;> simp only [hom_cut (· = k), hom_cut (· = l), if_true]
  --> p : ℕ × ℕ;  x✝ : p ∈ range (D + 1) ×ˢ range (D + 1);  h : p ≠ (k, l)
  --> ⊢ (if p.1 + p.2 ≤ D then ⟪if p.1 = k then (hom p.1) x else 0, G (if p.2 = l then (hom p.2) y else 0)⟫ / c ^ (p.1 + p.2) else 0) = 0
  obtain h | h := not_and_or.1 (mt Prod.ext_iff.2 h) <;> simp [h]

theorem lifts_low {D} {c : ℝ} (p : c ≠ 0) : Lifts (c • X) s (low D c G) L ↔ Lifts X s (low D 1 G) L := by
  have e (z : κ → ℝ) := hom_scale (x := coh (c • z)) (y := coh z) (c := c) (by simp [sym_coh])
  --> e : ∀ (z : κ → ℝ) (k : ℕ), (hom k) (coh (c • z)) = c ^ k • (hom k) (coh z)
  simp only [Lifts, inner_low, smul_mulVec, e, map_smul, inner_smul_right, real_inner_smul_left, one_pow]
  --> ⊢ (∀ (z w : ι → ℝ), (L (coh w)).sym z = rexp (z ⬝ᵥ s *ᵥ w) * ∑ x ∈ range (D + 1), ∑ x_1 ∈ range (D + 1), if x + x_1 ≤ D then c ^ x_1 * (c ^ x * ⟪(hom x) (coh (X *ᵥ z)), G ((hom x_1) (coh (X *ᵥ w)))⟫) / c ^ (x + x_1) else 0) ↔ ∀ (z w : ι → ℝ), (L (coh w)).sym z = rexp (z ⬝ᵥ s *ᵥ w) * ∑ x ∈ range (D + 1), ∑ x_1 ∈ range (D + 1), if x + x_1 ≤ D then ⟪(hom x) (coh (X *ᵥ z)), G ((hom x_1) (coh (X *ᵥ w)))⟫ / 1 else 0
  congr! 7; /-> a✝⁴ a✝³ : ι → ℝ;  a✝² : x✝¹ ∈ range (D + 1);  a✝¹ : x✝ ∈ range (D + 1);  a✝ : x✝¹ + x✝ ≤ D  ⊢ c ^ x✝ * (c ^ x✝¹ * ⟪(hom x✝¹) (coh (X *ᵥ a✝⁴)), G ((hom x✝) (coh (X *ᵥ a✝³)))⟫) / c ^ (x✝¹ + x✝) = ⟪(hom x✝¹) (coh (X *ᵥ a✝⁴)), G ((hom x✝) (coh (X *ᵥ a✝³)))⟫ / 1 -/ field

theorem tail_le {D} {K : Fock (κ ⊕ κ)} {x y} (P Q) (h : cut P x = x) (k : cut Q y = y) :
    |⟪x, (op K - low D 1 (op K)) y⟫| ≤ ‖cut (fun n => D < deg n ∧ P (n ∘ .inl) ∧ Q (n ∘ .inr)) K‖ * ‖cut (D < deg ·) (tens x y)‖ := by
  have a := tens_cut P Q x y
  --> a : ((cut P) x).tens ((cut Q) y) = (cut fun n => P (n ∘ Sum.inl) ∧ Q (n ∘ Sum.inr)) (x.tens y)
  rw [h, k] at a
  --> a : x.tens y = (cut fun n => P (n ∘ Sum.inl) ∧ Q (n ∘ Sum.inr)) (x.tens y)
  grw [mul_comm, ← abs_real_inner_le_norm]
  --> ⊢ |⟪x, (op K - low D 1 (op K)) y⟫| ≤ |⟪(cut fun x => D < deg x) (x.tens y), …⟫|
  refine (congrArg abs ?_).le
  --> ⊢ ⟪x, (op K - low D 1 (op K)) y⟫ = …
  trans ⟪cut (D < deg ·) (tens x y), K⟫
  --> ⊢ ⟪x, (op K - low D 1 (op K)) y⟫ = ⟪(cut fun x => D < deg x) (x.tens y), K⟫
  · simp only [_root_.sub_apply, inner_sub_right, inner_low, inner_op, tens_cut, one_pow, div_one, ← sum_filter]
    --> ⊢ ⟪x.tens y, K⟫ - ∑ x_1 ∈ range (D + 1), ∑ a ∈ range (D + 1) with x_1 + a ≤ D, ⟪(cut fun n => deg (n ∘ Sum.inl) = x_1 ∧ deg (n ∘ Sum.inr) = a) (x.tens y), K⟫ = …
    refine ((hasSum_basis ..).sub (hasSum_sum fun _ _ => hasSum_sum fun _ _ => hasSum_basis ..)).unique ((hasSum_basis ..).congr_fun fun n => ?_)
    --> n : κ ⊕ κ → ℕ
    --> ⊢ ⟪basis n, x.tens y⟫ * ⟪basis n, K⟫ - ∑ i ∈ range (D + 1), ∑ i_1 ∈ range (D + 1) with i + i_1 ≤ D, ⟪basis n, (cut fun n => deg (n ∘ Sum.inl) = i ∧ deg (n ∘ Sum.inr) = i_1) (x.tens y)⟫ * ⟪basis n, K⟫ = ⟪basis n, (cut fun x => D < deg x) (x.tens y)⟫ * ⟪basis n, K⟫
    simp [basis_cut, deg_sum, ite_and]; /-> ⊢ (⟪basis n, x.tens y⟫ * ⟪basis n, K⟫ - if deg (n ∘ Sum.inl) ≤ D then if deg (n ∘ Sum.inr) ≤ D then if deg (n ∘ Sum.inl) + deg (n ∘ Sum.inr) ≤ D then ⟪basis n, x.tens y⟫ * ⟪basis n, K⟫ else 0 else 0 else 0) = if D < deg (n ∘ Sum.inl) + deg (n ∘ Sum.inr) then ⟪basis n, x.tens y⟫ * ⟪basis n, K⟫ else 0 -/ grind
  --> ⊢ ⟪(cut fun x => D < deg x) (x.tens y), K⟫ = …
  · nth_rw 1 [a]; simp only [← inner_cut, cut_cut]; congr 1; /-> ⊢ … (x.tens y) = (cut fun n => (D < deg n ∧ P (n ∘ Sum.inl) ∧ Q (n ∘ Sum.inr)) ∧ D < deg n) (x.tens y) -/ exact cut_eq _ (by tauto)

theorem tail_sq {D w} (p : 0 < w) (P Q : ℕ → Prop) (x : Fock κ) (h : ∀ k l, P k → ¬Q k ∧ (P l ∨ Q l → k + l ≤ D)) :
    ‖cut (D < deg ·) (tens x x)‖ ≤ (w + 1 / w) / 2 * ‖x‖ ^ 2 - (w - 1 / w) / 2 * ‖cut (P <| deg ·) x‖ ^ 2 - ((w + 1 / w) / 2 - 1) * ‖cut (Q <| deg ·) x‖ ^ 2 := by
  have s {ι} (x : Fock ι) (P Q R : _ → Prop) (h : ∀ n, (P n ∨ Q n → R n) ∧ ¬(P n ∧ Q n)) : ‖cut P x‖ ^ 2 + ‖cut Q x‖ ^ 2 ≤ ‖cut R x‖ ^ 2 := by
    rw [← pythagoras P (cut R x), cut_cut, cut_cut]; /-> ⊢ ‖(cut P) x‖ ^ 2 + ‖(cut Q) x‖ ^ 2 ≤ ‖(cut fun n => P n ∧ R n) x‖ ^ 2 + ‖(cut fun n => ¬P n ∧ R n) x‖ ^ 2 -/ gcongr <;> exact norm_cut_mono _ (by grind only)
  have a := (pythagoras (D < deg ·) (tens x x)).le
  --> a : ‖(cut fun x => D < deg x) (x.tens x)‖ ^ 2 + ‖(cut fun x => ¬D < deg x) (x.tens x)‖ ^ 2 ≤ ‖x.tens x‖ ^ 2
  have b := s x (P <| deg ·) (Q <| deg ·) (fun _ => True) fun _ => ⟨fun _ => trivial, fun k => (h _ 0 k.1).1 k.2⟩
  --> b : ‖(cut fun x => P (deg x)) x‖ ^ 2 + ‖(cut fun x => Q (deg x)) x‖ ^ 2 ≤ ‖(cut fun x => True) x‖ ^ 2
  have c : ‖tens (cut (P <| deg ·) x) (cut (P <| deg ·) x)‖ ^ 2 + (‖tens (cut (P <| deg ·) x) (cut (Q <| deg ·) x)‖ ^ 2 + ‖tens (cut (Q <| deg ·) x) (cut (P <| deg ·) x)‖ ^ 2)
      ≤ ‖cut (¬D < deg ·) (tens x x)‖ ^ 2 := by
    simp only [tens_cut]
    --> ⊢ ‖(cut fun n => P (deg (n ∘ Sum.inl)) ∧ P (deg (n ∘ Sum.inr))) (x.tens x)‖ ^ 2 + (‖(cut fun n => P (deg (n ∘ Sum.inl)) ∧ Q (deg (n ∘ Sum.inr))) (x.tens x)‖ ^ 2 + ‖(cut fun n => Q (deg (n ∘ Sum.inl)) ∧ P (deg (n ∘ Sum.inr))) (x.tens x)‖ ^ 2) ≤ …
    refine (add_le_add_right (s _ _ _ (fun n => deg n ≤ D ∧ (Q (deg (n ∘ .inl)) ∨ Q (deg (n ∘ .inr)))) ?_) _).trans (s _ _ _ _ ?_) <;>
      intro n <;> rw [deg_sum] <;> clear * - h <;> grind only [h (deg (n ∘ .inl)) (deg (n ∘ .inr)), h (deg (n ∘ .inr)) (deg (n ∘ .inl))]
  grw [← c] at a; grw [norm_cut fun _ => True] at b; simp only [norm_tens, mul_pow] at a
  --> b : ‖(cut fun x => P (deg x)) x‖ ^ 2 + ‖(cut fun x => Q (deg x)) x‖ ^ 2 ≤ ‖x‖ ^ 2
  --> a : … + (‖(cut fun x => P (deg x)) x‖ ^ 2 * ‖(cut fun x => P (deg x)) x‖ ^ 2 + (‖(cut fun x => P (deg x)) x‖ ^ 2 * ‖(cut fun x => Q (deg x)) x‖ ^ 2 + ‖(cut fun x => Q (deg x)) x‖ ^ 2 * ‖(cut fun x => P (deg x)) x‖ ^ 2)) ≤ ‖x‖ ^ 2 * ‖x‖ ^ 2
  obtain ⟨C, c, e⟩ := exists_nonneg_add_of_le b
  --> C : ℝ;  c : 0 ≤ C
  --> e : ‖(cut fun x => P (deg x)) x‖ ^ 2 + ‖(cut fun x => Q (deg x)) x‖ ^ 2 + C = ‖x‖ ^ 2
  rw [← e] at a ⊢; generalize ‖cut (P <| deg ·) x‖ = A, ‖cut (Q <| deg ·) x‖ = B at *
  --> A B : ℝ;  b : A ^ 2 + B ^ 2 ≤ ‖x‖ ^ 2
  --> a : … + (A ^ 2 * A ^ 2 + (A ^ 2 * B ^ 2 + B ^ 2 * A ^ 2)) ≤ (A ^ 2 + B ^ 2 + C) * (A ^ 2 + B ^ 2 + C)
  --> e : A ^ 2 + B ^ 2 + C = ‖x‖ ^ 2
  --> ⊢ … ≤ (w + 1 / w) / 2 * (A ^ 2 + B ^ 2 + C) - (w - 1 / w) / 2 * A ^ 2 - ((w + 1 / w) / 2 - 1) * B ^ 2
  refine (le_of_sq_le_sq (b := A ^ 2 / w + B ^ 2 + (w + 1 / w) / 2 * C) ((le_sub_iff_add_le.2 a).trans ?_) (by positivity)).trans_eq (by ring)
  --> ⊢ (A ^ 2 + B ^ 2 + C) * (A ^ 2 + B ^ 2 + C) - (A ^ 2 * A ^ 2 + (A ^ 2 * B ^ 2 + B ^ 2 * A ^ 2)) ≤ (A ^ 2 / w + B ^ 2 + (w + 1 / w) / 2 * C) ^ 2
  exact (le_add_of_nonneg_right (b := (A ^ 2 / w - (w - 1 / w) / 2 * C) ^ 2 + (2 * A ^ 2 + (w - 1) ^ 2 * C) * B ^ 2 / w) (by positivity)).trans_eq (by field)

end Cb.Op
end
end

section -- Op.Defs
/-! Interfaces; see README.md. -/

noncomputable section
namespace Cb.Op
open Finset Matrix Numerics Cb.Fock RealInnerProductSpace

variable (e k : ℕ)

/-- `z = 0` is for the class 0 only. -/
def Norms (K : Fock (Fin (layN e)) →L[ℝ] Fock (Fin (layN e))) : Prop := ∀ k l, k + l ≤ opTop e → (k + l) % 2 = 0 → ∀ z < 2, ∀ x y,
  (z = 0 → cut (Lay.cls · = 0) y = y) → |⟪hom k x, K (hom l y)⟫| ≤ opNorm e k l z * (‖hom k x‖ * ‖hom l y‖)

def Rads : Prop := ∀ a b c d, a % 2 = c % 2 → ∀ x, ‖band a b (T e (band c d x))‖ ≤ opRad e a b c d * ‖x‖

/-- `f` is a tight frame of degree `k`, and `B` approximates its image in the higher degrees below 8. -/
def Moments : Prop := ∃ (p : Type) (_ : Fintype p) (_ : DecidableEq p) (f B : p → Fock (Mode e)) (A : Matrix p p ℝ),
  (∀ x, ∑ i, ⟪f i, x⟫ • f i = hom k x) ∧ Aᵀ = A ∧ fro (of (fun i j => ⟪f i, T e (f j)⟫) - A) ≤ opEps e k 0 ∧
  √(∑ i, ‖band (k + 2) 8 (T e (f i)) - B i‖ ^ 2) ≤ opEps e k 1 ∧
  ∀ m, (m + 1 < opDepth e 0 → (A ^ (m + 1)).trace = opMom e k 0 (m + 1)) ∧ (m < opDepth e 1 → (A ^ m * of fun i j => ⟪B i, B j⟫).trace = opMom e k 1 m)

end Cb.Op
end
end

section -- Op.Bets
/-! An operator norm from the HS norm and a sample of the rows. -/

set_option maxHeartbeats 200000
noncomputable section
namespace Cb.Blk
open Real Finset Numerics Chance MeasureTheory

theorem mean_randint (j) (f : ℕ → ℝ) {n} (h : 0 < n) : ∫ d, f (randint d j n) ∂law = (∑ u ∈ range n, f u) / n := …  -- left out, as it's much like another proof

theorem mean_tile (g) (f : ℕ → ℝ) {n} (h : 0 < n) : ∫ d, ∏ j ∈ range g, f (randint d j n) ∂law = ((∑ u ∈ range n, f u) / n) ^ g := by
  simp only [prod_range]
  --> ⊢ ∫ (d : Draw), ∏ i, f (randint d (↑i) n) ∂law = ((∑ u ∈ range n, f u) / ↑n) ^ g
  exact ((indep_uniform.precomp (@Fin.val_injective g)).integral_fun_prod_comp (f := fun _ (u : ℝ) => f (⌊n * u⌋₊ % n)) (fun _ => (measurable_uniform _).aemeasurable) fun _ =>
    ((measurable_from_nat (f := … (left out)
    ((prod_congr rfl fun _ _ => mean_randint _ f h).trans (Fin.prod_const ..))

theorem betRow_le {b c x y : ℝ} (hb : 0 ≤ b) (p : 0 ≤ y) (l : y ≤ x) : betRow b c x ≤ (1 + b * (x - y)) * exp (c * y) := by
  obtain ⟨s, t, u, v, w, rfl⟩ := Icc_subset_segment ⟨p, l⟩
  --> s t : ℝ;  u : 0 ≤ s;  v : 0 ≤ t;  w : s + t = 1;  p : 0 ≤ s • 0 + t • x;  l : s • 0 + t • x ≤ x
  --> ⊢ betRow b c x ≤ (1 + b * (x - (s • 0 + t • x))) * rexp (c * (s • 0 + t • x))
  have a : 0 ≤ betRow b c x := le_min (by have := p.trans l; positivity) (exp_nonneg _)
  have h := convexOn_exp.2 (x := 0) trivial (y := -(c * x)) trivial u v w
  --> h : rexp (s • 0 + t • -(c * x)) ≤ s • rexp 0 + t • rexp (-(c * x))
  simp only [smul_eq_mul, mul_zero, zero_add, exp_zero, mul_neg, exp_neg, mul_one] at h ⊢
  --> h : (rexp (t * (c * x)))⁻¹ ≤ s + t * (rexp (c * x))⁻¹
  --> ⊢ betRow b c x ≤ (1 + b * (x - t * x)) * rexp (c * (t * x))
  grw [← mul_inv_le_iff₀ (exp_pos _), mul_left_comm c, h, mul_add, mul_left_comm _ t, mul_inv_le_one_of_le₀ (a := betRow ..) (min_le_right ..) (exp_nonneg _), betRow, min_le_left]
  --> ⊢ (1 + b * x) * s + t * 1 ≤ 1 + b * (x - t * x)
  linear_combination (1 + b * x) * w

variable {κ : Type} {t : Finset κ} {A : ℕ → κ → ℝ} {b c H r : ℝ} {g M T i : ℕ}

def Tiled (g : ℕ) (t : Finset κ) (b c : ℝ) (A : ℕ → κ → ℝ) (w : ℝ) : Prop :=
  w = 0 ∨ ∃ x l, w = betTile g b c x l ∧ Form (range g) t A l ∧ ∀ i < g, 0 ≤ x i ∧ x i ≤ ∑ j ∈ t, A i j ^ 2

theorem bet {W : Draw → ℝ} (hb : 0 ≤ b) (hc : 0 ≤ c) (hM : 0 < M) (hs : ∑ u ∈ range M, ∑ j ∈ t, A u j ^ 2 ≤ H ^ 2)
    (hW : ∀ d, Tiled g t b c (fun i => A (randint d i M)) (W d))
    (h : 1 / 10 ^ 9 < law.real {d | 1000000000 ≤ betWealth T g M b H r fun t => W (part (part d i) t)}) : Form (range M) t A r := fun v => by
  --> ⊢ ∑ i ∈ range M, (∑ j ∈ t, A i j * v j) ^ 2 ≤ r ^ 2 * ∑ j ∈ t, v j ^ 2
  have cs (u) := sum_mul_sq_le_sq_mul_sq t (A u) v
  --> cs : ∀ (u : ℕ), (∑ i ∈ t, A u i * v i) ^ 2 ≤ (∑ i ∈ t, A u i ^ 2) * ∑ i ∈ t, v i ^ 2
  obtain z | z := (sum_nonneg (s := t) fun j _ => sq_nonneg (v j)).eq_or_lt
  --> z : 0 = ∑ i ∈ t, v i ^ 2
  · grw [cs]; /-> ⊢ ∑ i ∈ range M, (∑ i_1 ∈ t, A i i_1 ^ 2) * ∑ i ∈ t, v i ^ 2 ≤ r ^ 2 * ∑ j ∈ t, v j ^ 2 -/ simp [← z]
  --> z : 0 < ∑ i ∈ t, v i ^ 2
  let y (u) := (∑ j ∈ t, A u j * v j) ^ 2 / ∑ j ∈ t, v j ^ 2
  replace cs (u) : y u ≤ _ := (div_le_iff₀ z).2 (cs u)
  --> cs : ∀ (u : ℕ), y u ≤ ∑ i ∈ t, A u i ^ 2
  let f (u) := 1 + b * (∑ j ∈ t, A u j ^ 2 - y u)
  have p (u) : 0 < f u := add_pos_of_pos_of_nonneg one_pos (mul_nonneg hb (sub_nonneg.2 (cs u)))
  have w (d) : 0 ≤ W d ∧ W d ≤ ∏ i ∈ range g, f (randint d i M) := by
    obtain a | ⟨x, l, a, k, q⟩ := hW d <;> rw [a]; /-> a : W d = 0  ⊢ 0 ≤ 0 ∧ 0 ≤ ∏ i ∈ range g, f (randint d i M) -/ · exact ⟨le_rfl, prod_nonneg fun _ _ => (p _).le⟩
    --> x : ℕ → ℝ;  l : ℝ;  a : W d = betTile g b c x l;  k : Form (range g) t (fun i => A (randint d i M)) l
    --> q : ∀ i < g, 0 ≤ x i ∧ x i ≤ ∑ j ∈ t, (fun i => A (randint d i M)) i j ^ 2
    --> ⊢ 0 ≤ betTile g b c x l ∧ betTile g b c x l ≤ ∏ i ∈ range g, f (randint d i M)
    have n (i) (m : i ∈ range g) : 0 ≤ betRow b c (x i) := le_min (by have := (q i (mem_range.1 m)).1; positivity) (exp_nonneg _)
    refine ⟨div_nonneg (prod_nonneg n) (exp_nonneg _), ?_⟩; have := prod_nonneg n
    --> this : 0 ≤ ∏ i ∈ range g, betRow b c (x i)  ⊢ betTile g b c x l ≤ ∏ i ∈ range g, f (randint d i M)
    grw [betTile, ← (div_le_iff₀ z).2 (k v), sum_div, Finset.mul_sum, exp_sum, ← prod_div_distrib]
    --> ⊢ ∏ x_1 ∈ range g, betRow b c (x x_1) / rexp (c * ((∑ j ∈ t, (fun i => A (randint d i M)) x_1 j * v j) ^ 2 / ∑ i ∈ t, v i ^ 2)) ≤ ∏ i ∈ range g, f (randint d i M)
    refine prod_le_prod (fun i m => div_nonneg (n i m) (exp_nonneg _)) fun i m => (div_le_iff₀ (exp_pos _)).2 (le_trans ?_ (betRow_le hb (by positivity) (cs _)))
    --> h : 1 / 10 ^ 9 < law.real {d | 1000000000 ≤ betWealth T g M b H r fun t => W (part (part d i✝) t)}
    --> m : i ∈ range g  ⊢ betRow b c (x i) ≤ betRow b c (∑ j ∈ t, A (randint d i M) j ^ 2)
    grw [betRow, (q i (mem_range.1 m)).2]; /-> ⊢ min (1 + b * ∑ j ∈ t, (fun i => A (randint d i M)) i j ^ 2) (rexp (c * ∑ j ∈ t, (fun i => A (randint d i M)) i j ^ 2)) ≤ … -/ rfl
  have m : 0 < (∑ u ∈ range M, f u) / M := div_pos (sum_pos (fun _ _ => p _) ⟨0, mem_range.2 hM⟩) (Nat.cast_pos.2 hM)
  rw [← div_le_iff₀ z, sum_div]; by_contra! k
  --> k : r ^ 2 < ∑ i ∈ range M, (∑ j ∈ t, A i j * v j) ^ 2 / ∑ i ∈ t, v i ^ 2  ⊢ False
  replace k : (∑ u ∈ range M, f u) / M ≤ 1 + b * (H ^ 2 - r ^ 2) / M := by
    grw [← hs, k, sum_add_distrib, ← Finset.mul_sum, sum_sub_distrib]; /-> ⊢ (∑ x ∈ range M, 1 + b * (∑ x ∈ range M, ∑ j ∈ t, A x j ^ 2 - ∑ x ∈ range M, y x)) / ↑M ≤ 1 + b * (∑ u ∈ range M, ∑ j ∈ t, A u j ^ 2 - ∑ i ∈ range M, (∑ j ∈ t, A i j * v j) ^ 2 / ∑ i ∈ t, v i ^ 2) / ↑M -/ simp [add_div, hM.ne', y]
  refine h.not_ge (le_trans (measureReal_mono fun d e => le_trans (α := ℝ) (by norm_num) (le_trans (α := ℝ) e ?_)) (MC.markov
    (X := fun d => (∏ i ∈ range g, f (randint d i M)) / ((∑ u ∈ range M, f u) / M) ^ g)
    ((Finset.measurable_prod _ fun _ _ => (measurable_from_nat (f := f)).comp (measurable_randint ..)).div_const _)
    (fun d => ⟨div_nonneg ((w d).1.trans (w d).2) (pow_pos m _).le, div_le_div_of_nonneg_right (prod_le_prod (g := fun _ => ∑ u ∈ range M, f u) (fun _ _ => (p _).le)
      fun _ _ => single_le_sum (fun u _ => (p u).le) (mem_range.2 (randint_lt _ _ hM))) (pow_pos m _).le⟩) ?_ i T))
  --> d : Draw;  e : d ∈ {d | 1000000000 ≤ betWealth T g M b H r fun t => W (part (part d i) t)}
  --> ⊢ (betWealth T g M b H r fun t => W (part (part d i) t)) ≤ ∏ t ∈ range T, (∏ i_1 ∈ range g, f (randint (part (part d i) t) i_1 M)) / ((∑ u ∈ range M, f u) / ↑M) ^ g
  · rw [prod_div_distrib, prod_const, card_range, ← pow_mul]
    --> ⊢ … ≤ (∏ x ∈ range T, ∏ i_1 ∈ range g, f (randint (part (part d i) x) i_1 M)) / ((∑ u ∈ range M, f u) / ↑M) ^ (g * T)
    exact div_le_div₀ (prod_nonneg fun _ _ => (w _).1.trans (w _).2) (prod_le_prod (fun _ _ => (w _).1) fun _ _ => (w _).2) (pow_pos m _) (pow_le_pow_left₀ m.le k _)
  --> ⊢ ∫ (d : Draw), (∏ i ∈ range g, f (randint d i M)) / ((∑ u ∈ range M, f u) / ↑M) ^ g ∂law ≤ 1
  · rw [integral_div, mean_tile g f hM]; /-> ⊢ ((∑ u ∈ range M, f u) / ↑M) ^ g / ((∑ u ∈ range M, f u) / ↑M) ^ g ≤ 1 -/ exact div_self_le_one _

section
variable {N n p : ℕ} {size s : ℕ → ℕ} (R : layRag N size) (l : p + n ≤ N) (h : ∀ i < n, 0 < s i ∧ size (p + i) = s i * s i)

/-- Row `i` becomes `s i ^ 2` copies of itself, divided by `s i`. -/
def copies (p : ℕ) (s : ℕ → ℕ) (A : ℕ → κ → ℝ) (u : ℕ) (j : κ) := A (R.find (R.pos p + u) - p) j / s (R.find (R.pos p + u) - p)

include l h

theorem sum_copies (j) : ∑ u ∈ range (R.pos (p + n) - R.pos p), copies R p s A u j ^ 2 = ∑ i ∈ range n, A i j ^ 2 := by
  rw [R.sum]; refine sum_congr rfl fun i m => ?_; rw [mem_range] at m
  --> i : ℕ;  m : i < n
  --> ⊢ ∑ r ∈ range (size (p + i)), copies R p s A (R.pos (p + i) - R.pos p + r) j ^ 2 = A i j ^ 2
  rw [sum_congr rfl fun u k => by rw [copies, ← add_assoc, Nat.add_sub_of_le (R.mono le_self_add), R.found ((Nat.add_lt_add_left m p).trans_le l) (mem_range.1 k)]]
  --> ⊢ ∑ u ∈ range (size (p + i)), (A (p + i - p) j / ↑(s (p + i - p))) ^ 2 = A i j ^ 2
  simp [h i m, ← sq, div_pow, mul_div_cancel₀, (h i m).1.ne']

theorem hs_copies : ∑ u ∈ range (R.pos (p + n) - R.pos p), ∑ j ∈ t, copies R p s A u j ^ 2 = ∑ i ∈ range n, ∑ j ∈ t, A i j ^ 2 := by
  simp only [sum_comm (t := t), sum_copies R l h]

theorem unsplit (F : Form (range (R.pos (p + n) - R.pos p)) t (copies R p s A) r) : Form (range n) t A r := fun y =>
  (F y).trans_eq' (.trans (by simp only [copies, div_mul_eq_mul_div, sum_div]) (sum_copies (A := fun i _ => ∑ j ∈ t, A i j * y j) R l h ()))

omit h in
theorem find_copy {u} (k : u < R.pos (p + n) - R.pos p) : ∃ i < n, R.find (R.pos p + u) = p + i :=
  (R.split (Nat.add_lt_of_lt_sub' k)).imp fun _ ⟨a, _, b, c⟩ => ⟨a, c ▸ R.found ((Nat.add_lt_add_left a p).trans_le l) b⟩

end
end Cb.Blk
end
end

section -- Op.Tile
/-! Operator norms by tiles of rows, and the proof of `Norms`. -/

set_option maxHeartbeats 400000
noncomputable section
namespace Cb.Blk
open Real Finset Numerics Cb.Fock Cb.Lay RealInnerProductSpace

variable {e t x i l g w : ℕ} {k : Mono e → Mono e → ℝ} {m n : Mono e} {f : ℕ → ℕ → ℕ} {b : ℝ}

theorem cut_spec {p m d} (h : nrmCut p m d < 2 ^ 64) : p < 2 ^ 64 ∧ |(p - m - 2 * d * (nrmCut p m d - 1048576) : ℝ)| ≤ d := by
  simp only [nrmCut] at *; split_ifs at * with l; swap; /-> l : ¬(0 < (p + 2097153 * d - m) / (2 * d) ∧ max p m ≤ 18446744073709551615);  h : layBad < 2 ^ 64  ⊢ p < 2 ^ 64 ∧ |↑p - ↑m - 2 * ↑d * (↑layBad - 1048576)| ≤ ↑d -/ · simp [layBad] at h
  --> l : 0 < (p + 2097153 * d - m) / (2 * d) ∧ max p m ≤ 18446744073709551615
  --> h : (p + 2097153 * d - m) / (2 * d) < 2 ^ 64
  --> ⊢ p < 2 ^ 64 ∧ |↑p - ↑m - 2 * ↑d * (↑((p + 2097153 * d - m) / (2 * d)) - 1048576)| ≤ ↑d
  have c := Nat.div_pos_iff.1 l.1; have a := Nat.div_add_mod (p + 2097153 * d - m) (2 * d); have b := (p + 2097153 * d - m).mod_lt c.1
  --> c : 0 < 2 * d ∧ 2 * d ≤ p + 2097153 * d - m
  --> a : 2 * d * ((p + 2097153 * d - m) / (2 * d)) + (p + 2097153 * d - m) % (2 * d) = p + 2097153 * d - m
  --> b : (p + 2097153 * d - m) % (2 * d) < 2 * d
  generalize _ / (2 * d) = v, _ % (2 * d) = r at *
  --> v r : ℕ;  l : 0 < v ∧ max p m ≤ 18446744073709551615;  h : v < 2 ^ 64
  --> a : 2 * d * v + r = p + 2097153 * d - m;  b : r < 2 * d
  --> ⊢ p < 2 ^ 64 ∧ |↑p - ↑m - 2 * ↑d * (↑v - 1048576)| ≤ ↑d
  refine ⟨by omega, ?_⟩; rify [show m ≤ p + 2097153 * d by omega] at a b; rw [abs_le]; /-> a : 2 * ↑d * ↑v + ↑r = ↑p + 2097153 * ↑d - ↑m;  b : ↑r < 2 * ↑d  ⊢ -↑d ≤ ↑p - ↑m - 2 * ↑d * (↑v - 1048576) ∧ ↑p - ↑m - 2 * ↑d * (↑v - 1048576) ≤ ↑d -/ constructor <;> linarith only [a, b, r.cast_nonneg (α := ℝ)]

def Good (g w : ℕ) (f : ℕ → ℕ → ℕ) (b : ℝ) : Prop := 0 ≤ b ∧ (∀ i ∈ range g, ∀ j ∈ range w, f i j < 2 ^ 64) ∧ Form (range g) (range w) (f · · - 1048576) b

theorem gram_spec (G : nrmGram g w t f) (q : ∀ i ∈ range g, ∀ j ∈ range g, G.out i j < 2 ^ 64) : (∀ i ∈ range g, ∀ j ∈ range w, f i j < 2 ^ 64) ∧
    ∀ i ∈ range g, ∀ j ∈ range g, |∑ v ∈ range w, (f i v - 1048576 : ℝ) * (f j v - 1048576) - 2 * G.unit * (G.out i j - 1048576)| ≤ G.unit := by
  replace q (i l j m) := G.out_eq i j ▸ cut_spec (G.out_eq i j ▸ q i l j m)
  --> q : ∀ i ∈ range g, ∀ j ∈ range g, G.raw (min i j) (max i j) + G.raw g g < 2 ^ 64 ∧ |↑(G.raw (min i j) (max i j) + G.raw g g) - ↑(G.raw i g + G.raw j g) - 2 * ↑G.unit * (↑(G.out i j) - 1048576)| ≤ ↑G.unit
  have W {v} (l : v ∈ range G.wid) (i) := G.word_eq (v + G.wid * i); simp +contextual only [mem_range, digit, G.col_eq, ite_self, G.three_eq] at W
  --> W : ∀ {v : ℕ}, v < G.wid → ∀ (i : ℕ), G.word (v + G.wid * i) = G.get i (3 * v) + 2097152 * G.get i (1 + 3 * v) + 4398046511104 * G.get i (2 + 3 * v)
  have a {i j} (l : i ≤ g) (m : j < 3 * G.wid) : G.get i j < 2097152 := by
    obtain rfl | l := l.eq_or_lt; /-> G : nrmGram i w t f;  q : ∀ i_1 ∈ range i, ∀ j ∈ range i, G.raw (min i_1 j) (max i_1 j) + G.raw i i < 2 ^ 64 ∧ |↑(G.raw (min i_1 j) (max i_1 j) + G.raw i i) - ↑(G.raw i_1 i + G.raw j i) - 2 * ↑G.unit * (↑(G.out i_1 j) - 1048576)| ≤ ↑G.unit;  W : ∀ {v : ℕ}, v < G.wid → ∀ (i_1 : ℕ), G.word (v + G.wid * i_1) = G.get i_1 (3 * v) + 2097152 * G.get i_1 (1 + 3 * v) + 4398046511104 * G.get i_1 (2 + 3 * v);  l : i ≤ i -/ · simp [G.get_eq]
    --> l : i < g
    have c := (q i (mem_range.2 l) i (mem_range.2 l)).1; have d : j / 3 < G.wid := by omega
    --> c : G.raw (min i i) (max i i) + G.raw g g < 2 ^ 64
    grw [G.raw_eq, if_pos min_le_max, G.dot_eq, ← single_le_sum (by simp) (mem_range.2 d), nrmDot, min_self] at c
    --> c : (if 18446744073709551615 < G.word (j / 3 + G.wid * i) then G.word (j / 3 + G.wid * i) else G.word (j / 3 + G.wid * i) % 2097152 * (G.word (j / 3 + G.wid * max i i) % 2097152) + G.word (j / 3 + G.wid * i) / 2097152 % 2097152 * (G.word (j / 3 + G.wid * max i i) / 2097152 % 2097152) + G.word (j / 3 + G.wid * i) / 4398046511104 * (G.word (j / 3 + G.wid * max i i) / 4398046511104)) + G.raw g g < 2 ^ 64
    have : G.get i (j % 3 + 3 * (j / 3)) < 2 ^ 64 := by
      replace c : G.word (j / 3 + G.wid * i) < 2 ^ 64 := by split at c <;> omega
      rw [W d] at c; have := j.mod_lt three_pos; interval_cases j % 3; rw [zero_add]; /-> c : G.get i (3 * (j / 3)) + 2097152 * G.get i (1 + 3 * (j / 3)) + 4398046511104 * G.get i (2 + 3 * (j / 3)) < 2 ^ 64;  this : 0 < 3  ⊢ G.get i (3 * (j / 3)) < 2 ^ 64 -/ all_goals omega
    simp only [Nat.mod_add_div, G.get_eq, layBad] at this ⊢; clear * - this; /-> this : (if (if i < g ∧ j < w then f i j else 1048576) < 2097152 then if i < g ∧ j < w then f i j else 1048576 else 4294967296 * 4294967296) < 2 ^ 64  ⊢ (if (if i < g ∧ j < w then f i j else 1048576) < 2097152 then if i < g ∧ j < w then f i j else 1048576 else 4294967296 * 4294967296) < 2097152 -/ grind only
  have c (i j) (l : i ≤ j ∧ j ≤ g := by omega) : G.raw i j = ∑ v ∈ range (3 * G.wid), G.get i v * G.get j v := by
    rw [G.raw_eq, if_pos l.1, G.dot_eq, sum_mul_range]; congr! 1 with v m; rw [mem_range] at m
    --> v : ℕ;  m : v < G.wid
    --> ⊢ nrmDot (G.word (v + G.wid * i)) (G.word (v + G.wid * j)) = ∑ i_1 ∈ range 3, G.get i (i_1 + 3 * v) * G.get j (i_1 + 3 * v)
    have u {a b c w : ℕ} (_ : w = a + 2097152 * b + 4398046511104 * c) (_ : a < 2097152 ∧ b < 2097152 ∧ c < 2097152) :
      ¬18446744073709551615 < w ∧ w % 2097152 = a ∧ w / 2097152 % 2097152 = b ∧ w / 4398046511104 = c := by omega
    replace u (i) (l : i ≤ g) := u (W m i) (by and_intros <;> exact a l (by omega))
    --> u : ∀ i ≤ g, ¬18446744073709551615 < G.word (v + G.wid * i) ∧ G.word (v + G.wid * i) % 2097152 = G.get i (3 * v) ∧ G.word (v + G.wid * i) / 2097152 % 2097152 = G.get i (1 + 3 * v) ∧ G.word (v + G.wid * i) / 4398046511104 = G.get i (2 + 3 * v)
    simp [nrmDot, u j l.2, u i (l.1.trans l.2), sum_range_succ]
  have W := G.wid_eq
  --> W : G.wid = w / 3 + 1
  refine ⟨fun i l j m => ?_, fun i l j m => ?_⟩
  --> i : ℕ;  l : i ∈ range g;  j : ℕ;  m : j ∈ range w  ⊢ f i j < 2 ^ 64
  · rw [mem_range] at l m; have := a (j := j) l.le (by omega); simp only [G.get_eq, layBad] at this; clear * - this l m; /-> l : i < g;  m : j < w;  this : (if (if i < g ∧ j < w then f i j else 1048576) < 2097152 then if i < g ∧ j < w then f i j else 1048576 else 4294967296 * 4294967296) < 2097152 -/ grind only
  --> i : ℕ;  l : i ∈ range g;  j : ℕ;  m : j ∈ range g
  refine (q i l j m).2.trans_eq' ?_; congr 2; rw [mem_range] at l m
  --> l : i < g;  m : j < g  ⊢ ↑(G.raw (min i j) (max i j) + G.raw g g) - ↑(G.raw i g + G.raw j g) = …
  trans ∑ v ∈ range (3 * G.wid), (G.get i v - 1048576 : ℝ) * (G.get j v - 1048576)
  --> ⊢ … = ∑ v ∈ range (3 * G.wid), (↑(G.get i v) - 1048576) * (↑(G.get j v) - 1048576)
  · rw [c (min ..) (max ..), c g g, c i g, c j g]; push_cast [← sum_add_distrib, ← sum_sub_distrib]; congr! 1
    --> a✝ : x✝ ∈ range (3 * G.wid)
    --> ⊢ ↑(G.get (min i j) x✝) * ↑(G.get (max i j) x✝) + ↑(G.get g x✝) * ↑(G.get g x✝) - (↑(G.get i x✝) * ↑(G.get g x✝) + ↑(G.get j x✝) * ↑(G.get g x✝)) = (↑(G.get i x✝) - 1048576) * (↑(G.get j x✝) - 1048576)
    obtain h | h := le_total i j <;> simp [h, G.get_eq g] <;> ring
  --> ⊢ ∑ v ∈ range (3 * G.wid), (↑(G.get i v) - 1048576) * (↑(G.get j v) - 1048576) = …
  refine (sum_subset_zero_on_sdiff (range_mono (by omega)) (fun v h => by simp [G.get_eq, mem_range.not.1 (mem_sdiff.1 h).2]) fun v h => ?_).symm; rw [mem_range] at h
  --> v : ℕ;  h : v < w
  --> ⊢ (↑(f i v) - 1048576) * (↑(f j v) - 1048576) = (↑(G.get i v) - 1048576) * (↑(G.get j v) - 1048576)
  have {i} (l : i < g) : G.get i v = f i v := by have := a (j := v) l.le (by omega); simp only [G.get_eq, layBad] at this ⊢; clear * - this l h; /-> this : (if (if i < g ∧ v < w then f i v else 1048576) < 2097152 then if i < g ∧ v < w then f i v else 1048576 else 4294967296 * 4294967296) < 2097152  ⊢ (if (if i < g ∧ v < w then f i v else 1048576) < 2097152 then if i < g ∧ v < w then f i v else 1048576 else 4294967296 * 4294967296) = f i v -/ grind only
  rw [this l, this m]

theorem Good.back (G : nrmGram g w t f) (h : Good g g G.out b) : Good g w f (nrmBack g G.unit b) :=
  have ⟨p, q, r⟩ := h; have s := gram_spec G q
  ⟨sqrt_nonneg _, s.1, .gram ((r.near (c := 2 * G.unit) (by positivity) G.unit.cast_nonneg s.2).mono (by positivity) (by simp; linarith)) (by positivity)⟩

theorem op_spec (N : nrmOp g w t f) (l : N.frob ≤ 18446744073709551615) : Good g w f N.out ∧ ∀ i ∈ range g, (N.G1.unit * (2 * N.G1.out i i - 2097153) : ℕ) ≤ ∑ v ∈ range w, (f i v - 1048576 : ℝ) ^ 2 := by
  have h := Good.back N.G2 <| .back N.G3 (b := √N.frob) ⟨sqrt_nonneg _, fun i a j b => by
    --> i : ℕ;  a : i ∈ range g;  j : ℕ;  b : j ∈ range g  ⊢ N.G3.out i j < 2 ^ 64
    grw [N.frob_eq, ← single_le_sum (by simp) a, ← single_le_sum (by simp) b, ← Nat.le_self_pow two_ne_zero, N.mag_eq] at l; split at l <;> omega, .frob <| by
    --> ⊢ ∑ i ∈ range g, ∑ j ∈ range g, (↑(N.G3.out i j) - 1048576) ^ 2 ≤ √↑N.frob ^ 2
    simp only [Nat.cast_nonneg, sq_sqrt]; simp only [N.frob_eq, N.mag_eq, Nat.cast_sum, Nat.cast_pow]
    --> ⊢ … ≤ ∑ x ∈ range g, ∑ x_1 ∈ range g, ↑(if 2097152 ≤ N.G3.out x x_1 then N.G3.out x x_1 else N.G3.out x x_1 - 1048576 + (1048576 - N.G3.out x x_1)) ^ 2
    refine sum_le_sum fun i _ => sum_le_sum fun j _ => sq_le_sq' (neg_le_sub_iff_le_add.2 ?_) (sub_le_iff_le_add.2 ?_) <;> norm_cast <;> split <;> omega⟩
  --> h : Good g g N.G1.out (nrmBack g N.G2.unit (nrmBack g N.G3.unit √↑N.frob))
  refine ⟨N.out_eq ▸ h.back N.G1, fun i m => ?_⟩
  --> i : ℕ;  m : i ∈ range g
  obtain p | p := le_total (2 * N.G1.out i i) 2097153; /-> p : 2 * N.G1.out i i ≤ 2097153 -/ · rw [Nat.sub_eq_zero_of_le p, mul_zero, Nat.cast_zero]; /-> ⊢ 0 ≤ ∑ v ∈ range w, (↑(f i v) - 1048576) ^ 2 -/ positivity
  --> p : 2097153 ≤ 2 * N.G1.out i i
  push_cast [p, sq]; /-> ⊢ ↑N.G1.unit * (2 * ↑(N.G1.out i i) - 2097153) ≤ ∑ x ∈ range w, (↑(f i x) - 1048576) * (↑(f i x) - 1048576) -/ linarith only [neg_le_of_abs_le ((gram_spec N.G1 h.2.1).2 i m i m)]

theorem row_low {u v : ℕ → ℝ} {a c x : ℝ} (p : 0 ≤ a) (h : x ≤ ∑ j ∈ range w, u j ^ 2) (k : ∑ j ∈ range w, (v j - c * u j) ^ 2 ≤ a ^ 2) (q : 0 ≤ c) : max 0 (c * √x - a) ^ 2 ≤ ∑ j ∈ range w, v j ^ 2 := by
  refine (le_sqrt (le_max_left ..) (by positivity)).1 (max_le (sqrt_nonneg _) (sub_le_iff_le_add.2 ?_))
  --> ⊢ c * √x ≤ √(∑ j ∈ range w, v j ^ 2) + a
  grw [h, ← (sqrt_le_left p).2 k]; refine le_of_sq_le_sq ?_ (by positivity)
  --> ⊢ (c * √(∑ j ∈ range w, u j ^ 2)) ^ 2 ≤ (√(∑ j ∈ range w, v j ^ 2) + √(∑ j ∈ range w, (v j - c * u j) ^ 2)) ^ 2
  have s := sum_mul_le_sqrt_mul_sqrt (range w) v fun j => c * u j - v j
  --> s : ∑ i ∈ range w, v i * (c * u i - v i) ≤ √(∑ i ∈ range w, v i ^ 2) * √(∑ i ∈ range w, (c * u i - v i) ^ 2)
  simp (disch := positivity) only [add_sq, mul_pow, sq_sqrt, sub_sq_comm (v _), mul_assoc]; grw [← s]
  --> ⊢ c ^ 2 * ∑ j ∈ range w, u j ^ 2 ≤ ∑ j ∈ range w, v j ^ 2 + 2 * ∑ i ∈ range w, v i * (c * u i - v i) + ∑ x ∈ range w, (c * u x - v x) ^ 2
  simp only [mul_sum, ← sum_add_distrib]; gcongr 1; /-> i : ℕ;  a✝ : i ∈ range w  ⊢ c ^ 2 * u i ^ 2 ≤ v i ^ 2 + 2 * (v i * (c * u i - v i)) + (c * u i - v i) ^ 2 -/ linarith only

abbrev nrmC : nrmC.Env := env_top% nrmC

theorem rand_spec {p o M q d j c r} (A : ℕ → ℕ → ℝ) (z : 0 < M) (h : ∀ u < M, letI i := nrmC_find (nrmC_pos o + u) - o; 0 < betStake (o + i) ∧ ∀ c < w, Near (nrmEntry e (p + i) (q + c)) (A i c / 2) (6 ^ j / 2 ^ 49)) :
    Tiled g (range w) b c (fun i => copies nrmC o (betStake <| o + ·) A (Chance.randint r i M)) (nrmRand e p o M g q w d j b c r) := (env_elim% nrmRand) e p o M g q w d j b c r _ fun E => by
  --> ⊢ Tiled g (range w) b c (fun i => copies nrmC o (fun x => betStake (o + x)) A (Chance.randint r i M)) E.ret
  rw [E.ret_eq]; split_ifs with l; swap; /-> l : ¬E.N.frob ≤ 18446744073709551615  ⊢ Tiled g (range w) b c (fun i => copies nrmC o (fun x => betStake (o + x)) A (Chance.randint r i M)) 0 -/ · simp [Tiled]
  --> l : E.N.frob ≤ 18446744073709551615
  --> ⊢ Tiled g (range w) b c … (betTile g b c E.low (E.step * E.N.out + √(∑ i ∈ range g, E.err i ^ 2)))
  obtain ⟨⟨a, n, F⟩, x⟩ := op_spec E.N l
  --> x : ∀ i ∈ range g, ↑(E.N.G1.unit * (2 * E.N.G1.out i i - 2097153)) ≤ ∑ v ∈ range w, (↑(E.ent i v) - 1048576) ^ 2
  --> a : 0 ≤ E.N.out;  n : ∀ i ∈ range g, ∀ j_1 ∈ range w, E.ent i j_1 < 2 ^ 64
  --> F : Form (range g) (range w) (fun x1 x2 => ↑(E.ent x1 x2) - 1048576) E.N.out
  replace h (i) := h _ (Chance.randint_lt r i z); unfold copies; simp only [← E.row_eq] at h ⊢
  --> h : ∀ (i : ℕ), 0 < betStake (o + E.row i) ∧ ∀ c_1 < w, Near (nrmEntry e (p + E.row i) (q + c_1)) (A (E.row i) c_1 / 2) (6 ^ j / 2 ^ 49)
  --> ⊢ Tiled g (range w) b c (fun i j_1 => A (E.row i) j_1 / ↑(betStake (o + E.row i))) …
  have s : 0 ≤ E.step := by rw [E.step_eq]; /-> ⊢ 0 ≤ ↑d / 2305843009213693952 -/ positivity
  have k (i) (u : i ∈ range g) : ∑ c ∈ range w, (A (E.row i) c / betStake (o + E.row i) - E.step * (E.ent i c - 1048576)) ^ 2 ≤ E.err i ^ 2 := by
    refine (sum_le_card_nsmul _ _ ((((d + 16384 * 6 ^ j / betStake (o + E.row i)) / 2 ^ 62) : ℝ) ^ 2) fun c v => sq_le_sq.2 (le_trans ?_ (le_abs_self _))).trans_eq
      (by simp [E.err_eq, E.root_eq, mul_pow, div_pow]; /-> ⊢ ↑w * ((↑d + 16384 * 6 ^ j / ↑(betStake (o + E.row i))) ^ 2 / (2 ^ 62) ^ 2) = (↑d + 16384 * 6 ^ j / ↑(betStake (o + E.row i))) ^ 2 * (↑w / 4611686018427387904 ^ 2) -/ ring)
    --> E : nrmRand.Env e p o M g q w d j b c✝ r
    --> h : ∀ (i : ℕ), 0 < betStake (o + E.row i) ∧ ∀ c < w, Near (nrmEntry e (p + E.row i) (q + c)) (A (E.row i) c / 2) (6 ^ j / 2 ^ 49)
    --> c : ℕ;  v : c ∈ range w
    --> ⊢ |A (E.row i) c / ↑(betStake (o + E.row i)) - E.step * (↑(E.ent i c) - 1048576)| ≤ (↑d + 16384 * 6 ^ j / ↑(betStake (o + E.row i))) / 2 ^ 62
    specialize n i u c v; rw [E.ent_eq] at n ⊢; obtain ⟨x, y⟩ := cut_spec n; have z := (h i).2 c (mem_range.1 v) x; have t := (Nat.cast_pos (α := ℝ)).2 (h i).1
    --> n : (let u := E.row i; nrmCut (nrmEntry e (p + u) (q + c)) 9223372036854775808 (d * betStake (o + u))) < 2 ^ 64
    --> x : nrmEntry e (p + E.row i) (q + c) < 2 ^ 64
    --> y : |↑(nrmEntry e (p + E.row i) (q + c)) - ↑9223372036854775808 - 2 * ↑(d * betStake (o + E.row i)) * (↑(nrmCut (nrmEntry e (p + E.row i) (q + c)) 9223372036854775808 (d * betStake (o + E.row i))) - 1048576)| ≤ ↑(d * betStake (o + E.row i))
    --> z : |layVal (nrmEntry e (p + E.row i) (q + c)) - A (E.row i) c / 2| ≤ 6 ^ j / 2 ^ 49
    --> t : 0 < ↑(betStake (o + E.row i))
    --> ⊢ |… - E.step * (↑(let u := E.row i; nrmCut (nrmEntry e (p + u) (q + c)) 9223372036854775808 (d * betStake (o + u))) - 1048576)| ≤ …
    simp only [abs_le, layVal, E.step_eq, Nat.cast_ofNat, Nat.cast_mul] at y z ⊢
    --> y : -(↑d * ↑(betStake (o + E.row i))) ≤ ↑(nrmEntry e (p + E.row i) (q + c)) - 9223372036854775808 - 2 * (↑d * ↑(betStake (o + E.row i))) * … ∧ ↑(nrmEntry e (p + E.row i) (q + c)) - 9223372036854775808 - 2 * (↑d * ↑(betStake (o + E.row i))) * (↑(nrmCut (nrmEntry e (p + E.row i) (q + c)) 9223372036854775808 (d * betStake (o + E.row i))) - 1048576) ≤ ↑d * ↑(betStake (o + E.row i))
    --> z : -(6 ^ j / 2 ^ 49) ≤ ↑(nrmEntry e (p + E.row i) (q + c)) / 9223372036854775808 - 1 - A (E.row i) c / 2 ∧ ↑(nrmEntry e (p + E.row i) (q + c)) / 9223372036854775808 - 1 - A (E.row i) c / 2 ≤ 6 ^ j / 2 ^ 49
    --> ⊢ (long)
    constructor <;> refine le_of_mul_le_mul_right ?_ t <;> field_simp <;> linarith only [y.1, y.2, z.1, z.2]
  refine .inr ⟨_, _, rfl, F.plus (mul_nonneg s a) (sqrt_nonneg _) (.frob ((sum_le_sum k).trans (sq_sqrt (by positivity)).ge)), fun i u => ?_⟩
  --> i : ℕ;  u : i < g
  --> ⊢ 0 ≤ E.low i ∧ E.low i ≤ ∑ j_1 ∈ range w, (fun i j_2 => A (E.row i) j_2 / ↑(betStake (o + E.row i))) i j_1 ^ 2
  rw [← mem_range] at u; simp only [E.low_eq, Nat.cast_zero]
  --> u : i ∈ range g
  --> ⊢ 0 ≤ max 0 (E.step * √↑(E.N.G1.unit * (2 * E.N.G1.out i i - 2097153)) - E.err i) ^ 2 ∧ max 0 (E.step * √↑(E.N.G1.unit * (2 * E.N.G1.out i i - 2097153)) - E.err i) ^ 2 ≤ ∑ x ∈ range w, (A (E.row i) x / ↑(betStake (o + E.row i))) ^ 2
  exact ⟨sq_nonneg _, row_low (by rw [E.err_eq, E.root_eq]; positivity) (x i u) (k i u) s⟩

theorem tile_spec {p n T B q d j} (A : ℕ → ℕ → ℝ) (h : ∀ r, ∀ c < w, Near (if r < n then nrmEntry e (p + r) (q + c) else 9223372036854775808) (A r c / 2) (6 ^ j / 2 ^ 49)) :
    nrmTile e p n t T B g q w d j < 2 → Form (range g) (range w) (fun r => A (r % B + B * (t + T * (r / B)))) (nrmTile e p n t T B g q w d j) :=
    (env_elim% nrmTile) e p n t T B g q w d j (fun b => b < 2 → Form _ _ _ b) fun E => by
  --> ⊢ E.ret < 2 → Form (range g) (range w) (fun r => A (r % B + B * (t + T * (r / B)))) E.ret
  rw [E.ret_eq]; split_ifs with l; swap; /-> l : ¬E.N.frob ≤ 18446744073709551615  ⊢ 2 < 2 → Form (range g) (range w) (fun r => A (r % B + B * (t + T * (r / B)))) 2 -/ · simp
  --> l : E.N.frob ≤ 18446744073709551615
  --> ⊢ (↑(2 * d) * E.N.out + ↑(d + 16384 * 6 ^ j) * √↑(g * w)) / ↑(2 ^ 62) < 2 → Form (range g) (range w) … ((↑(2 * d) * E.N.out + ↑(d + 16384 * 6 ^ j) * √↑(g * w)) / ↑(2 ^ 62))
  obtain ⟨a, b, c⟩ := (op_spec E.N l).1
  --> a : 0 ≤ E.N.out;  b : ∀ i ∈ range g, ∀ j_1 ∈ range w, E.ent i j_1 < 2 ^ 64
  --> c : Form (range g) (range w) (fun x1 x2 => ↑(E.ent x1 x2) - 1048576) E.N.out
  refine fun _ => (c.near (c := 2 * d / 2 ^ 62) (a := (d + 16384 * 6 ^ j) / 2 ^ 62) (by positivity) (by positivity) fun r u c v => ?_).mono (by positivity) (by simp; /-> x✝ : (↑(2 * d) * E.N.out + ↑(d + 16384 * 6 ^ j) * √↑(g * w)) / ↑(2 ^ 62) < 2  ⊢ 2 * ↑d / 2 ^ 62 * E.N.out + (↑d + 16384 * 6 ^ j) / 2 ^ 62 * (√↑g * √↑w) ≤ (2 * ↑d * E.N.out + (↑d + 16384 * 6 ^ j) * (√↑g * √↑w)) / 4611686018427387904 -/ linarith)
  --> x✝ : (↑(2 * d) * E.N.out + ↑(d + 16384 * 6 ^ j) * √↑(g * w)) / ↑(2 ^ 62) < 2;  r : ℕ;  u : r ∈ range g
  --> c : ℕ;  v : c ∈ range w
  --> ⊢ |A (r % B + B * (t + T * (r / B))) c - 2 * ↑d / 2 ^ 62 * (↑(E.ent r c) - 1048576)| ≤ (↑d + 16384 * 6 ^ j) / 2 ^ 62
  specialize b r u c v; simp only [E.ent_eq, E.row_eq] at b ⊢; obtain ⟨x, y⟩ := cut_spec b; have z := h _ c (mem_range.1 v) x
  --> b : nrmCut (if r % B + B * (t + T * (r / B)) < n then nrmEntry e (p + (r % B + B * (t + T * (r / B)))) (q + c) else 9223372036854775808) 9223372036854775808 d < 2 ^ 64
  --> x : (if r % B + B * (t + T * (r / B)) < n then nrmEntry e (p + (r % B + B * (t + T * (r / B)))) (q + c) else 9223372036854775808) < 2 ^ 64
  --> y : |↑(if r % B + B * (t + T * (r / B)) < n then nrmEntry e (p + (r % B + B * (t + T * (r / B)))) (q + c) else 9223372036854775808) - ↑9223372036854775808 - 2 * ↑d * (↑(nrmCut (if r % B + B * (t + T * (r / B)) < n then nrmEntry e (p + (r % B + B * (t + T * (r / B)))) (q + c) else 9223372036854775808) 9223372036854775808 d) - 1048576)| ≤ ↑d
  --> z : |layVal (if r % B + B * (t + T * (r / B)) < n then nrmEntry e (p + (r % B + B * (t + T * (r / B)))) (q + c) else 9223372036854775808) - A (r % B + B * (t + T * (r / B))) c / 2| ≤ 6 ^ j / 2 ^ 49
  --> ⊢ |A (r % B + B * (t + T * (r / B))) c - 2 * ↑d / 2 ^ 62 * (↑(nrmCut (if r % B + B * (t + T * (r / B)) < n then nrmEntry e (p + (r % B + B * (t + T * (r / B)))) (q + c) else 9223372036854775808) 9223372036854775808 d) - 1048576)| ≤ (↑d + 16384 * 6 ^ j) / 2 ^ 62
  simp only [abs_le, layVal, Nat.cast_ofNat] at y z ⊢; constructor <;> linarith only [y.1, y.2, z.1, z.2]

namespace Run
variable (R : Run k)
include R

theorem mix (h : deg m + deg n ≤ layTop e) (u : deg m ≤ 8 ∧ deg n ≤ 8) (z) (w : z < 2) (s) (l : s < 4) :
    nrmPair (z + nrmMix (lyPart (enc m) s) (lyPart (enc n) s)) = nrmKey (lyPart (enc (if z = 0 then gap m n else m ⊓ n)) s) := by
  have a := le_of_add_le_left h; have b := le_of_add_le_right h
  --> a : deg m ≤ layTop e;  b : deg n ≤ layTop e
  rw [eqn% nrmMix, (R.code_enc (m := if z = 0 then gap m n else m ⊓ n) ((sum_le_sum fun i _ => by split <;> simp [gap]; omega).trans ((deg_add m n).trans_le h))).2.2.2 s l]
  --> ⊢ nrmPair (z + 2 * (lyS_pos (32 * lyPart (enc m) s + lyDg (lyPart (enc n) s)) + lyRk (lyPart (enc n) s))) = nrmKey (lyMake (layDim e s) (sub (if z = 0 then gap m n else m ⊓ n) s))
  obtain ⟨p, p'⟩ := R.item a s l; obtain ⟨q, q'⟩ := R.item b s l
  --> p : Item (layDim e s) (sdeg m s) (lyMake (layDim e s) (sub m s))
  --> p' : ∀ v < layDim e s, lyEx (8 * lyMake (layDim e s) (sub m s) + v) = sub m s v
  --> q : Item (layDim e s) (sdeg n s) (lyMake (layDim e s) (sub n s))
  --> q' : ∀ v < layDim e s, lyEx (8 * lyMake (layDim e s) (sub n s) + v) = sub n s v
  rw [(R.code_enc a).2.2.2 s l, (R.code_enc b).2.2.2 s l]; generalize lyMake _ (sub m s) = i, lyMake _ (sub n s) = j at *
  --> i j : ℕ;  p : Item (layDim e s) (sdeg m s) i;  p' : ∀ v < layDim e s, lyEx (8 * i + v) = sub m s v
  --> q : Item (layDim e s) (sdeg n s) j;  q' : ∀ v < layDim e s, lyEx (8 * j + v) = sub n s v
  --> ⊢ nrmPair (z + 2 * (lyS_pos (32 * i + lyDg j) + lyRk j)) = …
  have c (m : Mono e) : sdeg m s ≤ deg m := R.sum_sdeg ▸ single_le_sum (by simp) (mem_range.2 l)
  have := c m; have := c n; have := p.lt
  --> this✝¹ : sdeg m s ≤ deg m;  this✝ : sdeg n s ≤ deg n;  this : i < 65536
  have d : (32 * i + sdeg n s) / 32 = i ∧ (32 * i + sdeg n s) % 32 = sdeg n s ∧ sdeg n s ≤ 8 ∧ sdeg m s ≤ 8 := by omega
  have : lyS_find (lyS_pos (32 * i + sdeg n s) + lyRk j) = _ := lyS.found (g := 32 * i + sdeg n s) (by omega) (by simp only [d, p.dm, p.dg, ← sdeg_add, (R.item (deg_add m n ▸ h) s l).1.hk, if_true, q.rk])
  --> this : lyS_find (lyS_pos (32 * i + sdeg n s) + lyRk j) = 32 * i + sdeg n s
  simp only [eqn% nrmPair, digit w, q.dg, p.dg, this, d, p.dm, Nat.add_sub_cancel_left, q.rk, and_self, if_true]
  --> ⊢ nrmKey (lyMake (layDim e s) fun v => if z = 0 then lyEx (8 * i + v) - lyEx (8 * j + v) + (lyEx (8 * j + v) - lyEx (8 * i + v)) else min (lyEx (8 * i + v)) (lyEx (8 * j + v))) = …
  exact congrArg _ <| make_congr fun v k => by simp only [p' v k, q' v k, sub]; /-> R : Run k✝;  v : ℕ;  k : v < layDim e s  ⊢ (long) -/ split_ifs <;> rfl

theorem either (h : deg m + deg n ≤ opTop e ∧ (deg m + deg n) % 2 = 0 ∧ cls n = cls m ∧ deg m ≤ 8 ∧ deg n ≤ 8) (j) (p : m ⊓ n ≤ j) : Near (nrmEntry e (aH m) (aH n)) (k m n / 2) (6 ^ deg j / 2 ^ 49) := by
  have := R.dims; obtain ⟨a, b, c, -, d⟩ := gap_spec h.2.2.1
  --> this : e < fokCount ∧ fokCount ≤ 16 ∧ layD (4 * e) ≤ layTop e ∧ 8 ≤ opTop e ∧ opTop e ≤ 16 ∧ opTop e % 2 = 0 ∧ opTop e ≤ layD (4 * e) ∧ layN e ≤ 20
  --> a : deg (gap m n) + 2 * deg (m ⊓ n) = deg m + deg n;  b : cls (gap m n) = 0
  --> c : deg (m - n) + deg (m ⊓ n) = deg m;  d : gap m n + m ⊓ n = m ⊔ n
  have v : Ev (gap m n) := ⟨by omega, b⟩
  have A : nrmA_place .. = _ := (nrmA.adr_eq ..).symm.trans (R.atA v (by omega)).2.2.2.1
  --> A : nrmA_place e (nrmKey (lyPart (enc (gap m n)) 0)) (nrmKey (lyPart (enc (gap m n)) 1)) (nrmKey (lyPart (enc (gap m n)) 2)) (nrmKey (lyPart (enc (gap m n)) 3)) = aA (gap m n)
  have H : nrmH_place .. = _ := (nrmH.adr_eq ..).symm.trans (R.atH (m := m ⊓ n) (by omega)).2.2.1
  --> H : nrmH_place e (nrmKey (lyPart (enc (m ⊓ n)) 0)) (nrmKey (lyPart (enc (m ⊓ n)) 1)) (nrmKey (lyPart (enc (m ⊓ n)) 2)) (nrmKey (lyPart (enc (m ⊓ n)) 3)) = aH (m ⊓ n)
  simp (disch := omega) only [eqn% nrmEntry, nrmCode, R.atH, R.mix, reduceIte, Nat.reduceEqDiff, A, H]
  --> ⊢ Near (nrmAny (nrmH_R_pos (36 * e)) (aA (gap m n)) (aH (m ⊓ n) - nrmH_R_pos (36 * e))) (k m n / 2) (6 ^ deg j / 2 ^ 49)
  exact (R.any (m := m ⊓ n) v (by omega)).mono (by rw [d, ← R.recur.sort]) (pow_le_pow_right₀ (by simp) (sum_le_sum fun i _ => p i) |> (div_le_div_of_nonneg_right · (by positivity)))

theorem entry (h : deg m + deg n ≤ opTop e ∧ (deg m + deg n) % 2 = 0 ∧ cls n = cls m ∧ deg m ≤ 8 ∧ deg n ≤ 8) : Near (nrmEntry e (aH m) (aH n)) (k m n / 2) (6 ^ deg m / 2 ^ 49) := R.either h m inf_le_left

theorem symm (a b) : k b a = k a b := by rw [R.recur.sort, R.recur.sort a, sup_comm, inf_comm]

theorem enum (h : x < 4) : ∃ m : ℕ → ℕ → Mono e, (∀ i r, i ≤ 8 → r < layCnt e i x → layMon e i x r = enc (m i r) ∧ deg (m i r) = i ∧ cls (m i r) = x ∧ layRank e (enc (m i r)) = r) ∧
    ∀ {i}, i ≤ 8 → ∀ f : _ → ℝ, ∑ r ∈ range (layCnt e i x), f (m i r) = ∑ a ∈ Ms e i x, f a := by
  have := R.dims
  --> this : e < fokCount ∧ fokCount ≤ 16 ∧ layD (4 * e) ≤ layTop e ∧ 8 ≤ opTop e ∧ opTop e ≤ 16 ∧ opTop e % 2 = 0 ∧ opTop e ≤ layD (4 * e) ∧ layN e ≤ 20
  choose! m a using fun i r (l : i ≤ 8) => R.mon_spec (k := i) (r := r) (by omega) h
  --> m : ℕ → ℕ → Mono e
  --> a : ∀ (i r : ℕ), i ≤ 8 → r < layCnt e i x → layMon e i x r = enc (m i r) ∧ deg (m i r) = i ∧ cls (m i r) = x ∧ layRank e (enc (m i r)) = r
  refine ⟨m, a, @fun i l f => R.sum_mon (by omega) h fun r n u v w z => ?_⟩
  --> i : ℕ;  l : i ≤ 8;  f : Mono e → ℝ;  r : ℕ;  n : Mono e;  u : layMon e i x r = enc n;  v : deg n = i
  --> w : cls n = x;  z : layRank e (enc n) = r  ⊢ f (m i r) = f n
  have o : deg n ≤ layTop e := by omega
  have a := a i r l (z ▸ v ▸ w ▸ (R.mon_rank o).1); congr; ext; /-> a : layMon e i x r = enc (m i r) ∧ deg (m i r) = i ∧ cls (m i r) = x ∧ layRank e (enc (m i r)) = r;  x✝ : Fin (layN e)  ⊢ m i r x✝ = n x✝ -/ rw [← R.exp_enc (m := m i r) (by omega), ← a.1, u, R.exp_enc o]

theorem drawn (h : i + l ≤ opTop e ∧ (i + l) % 2 = 0 ∧ x < 4 ∧ i ≤ 6 ∧ l ≤ 8 ∧ i ≤ l ∧ 0 < betPlan e i l x 0) : Form (Ms e i x) (Ms e l x) k |betOdds e i l x 2| := by
  obtain ⟨m, a, s⟩ := R.enum h.2.2.1; obtain ⟨p, q⟩ := fact% R.B nrmFair; have I : i ≤ 8 := (by omega); have L := h.2.2.2.2.1
  --> m : ℕ → ℕ → Mono e
  --> a : ∀ (i r : ℕ), i ≤ 8 → r < layCnt e i x → layMon e i x r = enc (m i r) ∧ deg (m i r) = i ∧ cls (m i r) = x ∧ layRank e (enc (m i r)) = r
  --> s : ∀ {i : ℕ}, i ≤ 8 → ∀ (f : Mono e → ℝ), ∑ r ∈ range (layCnt e i x), f (m i r) = ∑ a ∈ Ms e i x, f a
  --> p : ∀ i < betStakes, 0 < betStake i
  --> q : ∀ e < fokCount, ∀ k < 7, ∀ l < 9, ∀ x < 4, betPlan e k l x 0 = 0 ∨ betPlan e k l x 2 + layCnt e l x ≤ betStakes ∧ 0 < nrmTickets e k l x ∧ nrmHS e ((k + l) / 2) k x < 2
  --> L : l ≤ 8
  obtain ⟨o, M, H⟩ := (q e R.he i (by omega) l (by omega) x h.2.2.1).resolve_left (by omega)
  --> o : betPlan e i l x 2 + layCnt e l x ≤ betStakes;  M : 0 < nrmTickets e i l x
  --> H : nrmHS e ((i + l) / 2) i x < 2
  replace p (r) (u : r < layCnt e l x) : let s := betStake (betPlan e i l x 2 + r); 0 < s ∧ s * s = s * s := ⟨p _ (by omega), rfl⟩
  suffices F : Form (range (layCnt e l x)) (range (layCnt e i x)) (fun r c => k (m i c) (m l r)) |betOdds e i l x 2| from
    .flip (A := flip k) fun y => by simpa only [← s I, ← s L, flip] using F (y <| m i ·)
  refine unsplit nrmC o p (bet (abs_nonneg (betOdds e i l x 0)) (abs_nonneg (betOdds e i l x 1)) M ?_ (fun d => rand_spec (e := e) (j := i) (g := betPlan e i l x 1) (d := betPlan e i l x 3)
    (p := nrmH_R_pos (x + 4 * l + 36 * e)) (q := nrmH_R_pos (x + 4 * i + 36 * e)) _ M fun u v => ?_) (i := 98) (T := betPlan e i l x 0) (H := nrmHS e ((i + l) / 2) i x)
    (R.B.2.2.2.2.2.2.2.1.trans_le (MeasureTheory.measureReal_mono fun d (u : _root_.Op.Block.passes d) => ?_)))
  --> ⊢ ∑ u ∈ range (nrmC.pos (betPlan e i l x 2 + layCnt e l x) - nrmC.pos (betPlan e i l x 2)), ∑ j ∈ range (layCnt e i x), copies nrmC (betPlan e i l x 2) (fun i_1 => betStake (betPlan e i l x 2 + i_1)) (fun r c => k (m i c) (m l r)) u j ^ 2 ≤ nrmHS e ((i + l) / 2) i x ^ 2
  · refine (hs_copies nrmC o p).trans_le ((R.squares (l := l) (by omega) (by omega) (by omega) H).2.trans_eq' ?_); simp only [← s I, ← s L]; /-> ⊢ ∑ r ∈ range (layCnt e i x), ∑ r_1 ∈ range (layCnt e l x), k (m i r) (m l r_1) ^ 2 = ∑ i_1 ∈ range (layCnt e l x), ∑ j ∈ range (layCnt e i x), k (m i j) (m l i_1) ^ 2 -/ exact sum_comm
  --> d : Chance.Draw;  u : ℕ
  --> v : u < nrmC.pos (betPlan e i l x 2 + layCnt e l x) - nrmC.pos (betPlan e i l x 2)
  --> ⊢ 0 < betStake (betPlan e i l x 2 + (nrmC_find (nrmC_pos (betPlan e i l x 2) + u) - betPlan e i l x 2)) ∧ ∀ c < layCnt e i x, Near (nrmEntry e (nrmH_R_pos (x + 4 * l + 36 * e) + (nrmC_find (nrmC_pos (betPlan e i l x 2) + u) - betPlan e i l x 2)) (nrmH_R_pos (x + 4 * i + 36 * e) + c)) (k (m i c) (m l (nrmC_find (nrmC_pos (betPlan e i l x 2) + u) - betPlan e i l x 2)) / 2) (6 ^ i / 2 ^ 49)
  · obtain ⟨r, b, c : nrmC_find (nrmC_pos _ + _) = _⟩ := find_copy nrmC o v
    --> r : ℕ;  b : r < layCnt e l x
    --> c : nrmC_find (nrmC_pos (betPlan e i l x 2) + u) = betPlan e i l x 2 + r
    rw [c, Nat.add_sub_cancel_left]; refine ⟨(p r b).1, fun c g => ?_⟩
    --> c : ℕ;  g : c < layCnt e i x
    --> ⊢ Near (nrmEntry e (nrmH_R_pos (x + 4 * l + 36 * e) + r) …) (k (m i c) (m l r) / 2) (6 ^ i / 2 ^ 49)
    have f := a i c I g; have g := a l r L b
    --> f : layMon e i x c = enc (m i c) ∧ deg (m i c) = i ∧ cls (m i c) = x ∧ layRank e (enc (m i c)) = c
    --> g : layMon e l x r = enc (m l r) ∧ deg (m l r) = l ∧ cls (m l r) = x ∧ layRank e (enc (m l r)) = r
    simpa only [aH, f, g, R.symm (m i c)] using R.either (m := m l r) (by clear * - f g h; omega) (m i c) inf_le_right
  --> d : Chance.Draw;  u : Op.Block.passes d  ⊢ (long)
  have := R.dims; replace u := u.1 (e / 4) (by omega) _ (e.mod_lt four_pos) i (by omega) (l / 3) (by omega) _ (l.mod_lt three_pos) x h.2.2.1
  --> this : e < fokCount ∧ fokCount ≤ 16 ∧ layD (4 * e) ≤ layTop e ∧ 8 ≤ opTop e ∧ opTop e ≤ 16 ∧ opTop e % 2 = 0 ∧ opTop e ≤ layD (4 * e) ∧ layN e ≤ 20
  --> u : fokCount ≤ e % 4 + 4 * (e / 4) ∨ betPlan (e % 4 + 4 * (e / 4)) i (l % 3 + 3 * (l / 3)) x 0 = 0 ∨ 1000000000 ≤ nrmWealth (e % 4 + 4 * (e / 4)) i (l % 3 + 3 * (l / 3)) x d
  --> ⊢ (long)
  simp only [Nat.mod_add_div, Nat.cast_ofNat] at u; /-> u : fokCount ≤ e ∨ betPlan e i l x 0 = 0 ∨ 1000000000 ≤ nrmWealth e i l x d  ⊢ (long) -/ exact (u.resolve_left R.he.not_ge).resolve_left (by omega)

theorem piece (h : i + l ≤ opTop e ∧ (i + l) % 2 = 0 ∧ x < 4 ∧ i ≤ 6 ∧ l ≤ 8) (p : 0 < nrmTiles e i l x)
    (q : ∑ t ∈ range (nrmTiles e i l x), nrmPiece e i l x t ^ 2 = b ^ 2) (z : 0 ≤ b) (r : b < 2) : Form (Ms e i x) (Ms e l x) k b := fun y => by
  --> ⊢ ∑ i ∈ Ms e i x, (∑ j ∈ Ms e l x, k i j * y j) ^ 2 ≤ b ^ 2 * ∑ j ∈ Ms e l x, y j ^ 2
  obtain ⟨m, a, s⟩ := R.enum h.2.2.1
  --> m : ℕ → ℕ → Mono e
  --> a : ∀ (i r : ℕ), i ≤ 8 → r < layCnt e i x → layMon e i x r = enc (m i r) ∧ deg (m i r) = i ∧ cls (m i r) = x ∧ layRank e (enc (m i r)) = r
  --> s : ∀ {i : ℕ}, i ≤ 8 → ∀ (f : Mono e → ℝ), ∑ r ∈ range (layCnt e i x), f (m i r) = ∑ a ∈ Ms e i x, f a
  have c (t) (u : t ∈ range (nrmTiles e i l x)) : nrmPiece e i l x t < 2 := (le_of_sq_le_sq (by grw [← q, ← single_le_sum (fun _ _ => sq_nonneg _) u]) z).trans_lt r
  simp only [← q, sum_mul, ← s h.2.2.2.2, ← s (i := i) (by omega), nrmPiece] at c ⊢; clear q; generalize nrmTiles e i l x = T at *
  --> T : ℕ;  p : 0 < T
  --> c : ∀ t ∈ range T, nrmTile e (nrmH_R_pos (x + 4 * i + 36 * e)) (layCnt e i x) t T (min 15 (3 + layCnt e i x * layCnt e l x / 3000000) + 1) ((min 15 (3 + layCnt e i x * layCnt e l x / 3000000) + 1) * (layCnt e i x / ((min 15 (3 + layCnt e i x * layCnt e l x / 3000000) + 1) * T) + 1)) (nrmH_R_pos (x + 4 * l + 36 * e)) (layCnt e l x) (nrmUnit e i l x) i < 2
  --> ⊢ (long)
  generalize min 15 _ = B at c ⊢
  --> B : ℕ
  --> c : ∀ t ∈ range T, nrmTile e (nrmH_R_pos (x + 4 * i + 36 * e)) (layCnt e i x) t T (B + 1) ((B + 1) * (layCnt e i x / ((B + 1) * T) + 1)) (nrmH_R_pos (x + 4 * l + 36 * e)) (layCnt e l x) (nrmUnit e i l x) i < 2
  --> ⊢ ∑ r ∈ range (layCnt e i x), (∑ r_1 ∈ range (layCnt e l x), k (m i r) (m l r_1) * y (m l r_1)) ^ 2 ≤ ∑ i_1 ∈ range T, nrmTile e (nrmH_R_pos (x + 4 * i + 36 * e)) (layCnt e i x) i_1 T (B + 1) ((B + 1) * (layCnt e i x / ((B + 1) * T) + 1)) (nrmH_R_pos (x + 4 * l + 36 * e)) (layCnt e l x) (nrmUnit e i l x) i ^ 2 * ∑ r ∈ range (layCnt e l x), y (m l r) ^ 2
  rw [← sum_congr rfl fun _ h => if_pos (mem_range.1 h), sum_subset (range_mono (Nat.lt_mul_div_succ _ (b := (B + 1) * T) (by positivity)).le)
    fun _ _ h => if_neg (mem_range.not.1 h), mul_assoc]
  --> ⊢ (∑ x_1 ∈ range ((B + 1) * (T * (layCnt e i x / ((B + 1) * T) + 1))), if x_1 < layCnt e i x then (∑ r ∈ range (layCnt e l x), k (m i x_1) (m l r) * y (m l r)) ^ 2 else 0) ≤ …
  simp only [sum_mul_range]; rw [sum_comm]; refine sum_le_sum fun t w => ?_
  --> t : ℕ;  w : t ∈ range T
  --> ⊢ (∑ x_1 ∈ range (layCnt e i x / ((B + 1) * T) + 1), ∑ i_1 ∈ range (B + 1), if i_1 + (B + 1) * (t + T * x_1) < layCnt e i x then (∑ r ∈ range (layCnt e l x), k (m i (i_1 + (B + 1) * (t + T * x_1))) (m l r) * y (m l r)) ^ 2 else 0) ≤ nrmTile e (nrmH_R_pos (x + 4 * i + 36 * e)) (layCnt e i x) t T (B + 1) … (nrmH_R_pos (x + 4 * l + 36 * e)) (layCnt e l x) (nrmUnit e i l x) i ^ 2 * …
  refine (tile_spec (fun r c => if r < layCnt e i x then k (m i r) (m l c) else 0) (fun r c g => ?_) (c t w) (y <| m l ·)).trans_eq' ?_
  --> r c : ℕ;  g : c < layCnt e l x
  --> ⊢ Near (if r < layCnt e i x then nrmEntry e (nrmH_R_pos (x + 4 * i + 36 * e) + r) (nrmH_R_pos (x + 4 * l + 36 * e) + c) else 9223372036854775808) ((if r < layCnt e i x then k (m i r) (m l c) else 0) / 2) (6 ^ i / 2 ^ 49)
  · split; swap; /-> h✝ : ¬r < layCnt e i x  ⊢ Near 9223372036854775808 (0 / 2) (6 ^ i / 2 ^ 49) -/ · exact (near_zero le_rfl).mono (by simp) (by positivity)
    --> h✝ : r < layCnt e i x  ⊢ Near (nrmEntry e … …) (k (m i r) (m l c) / 2) (6 ^ i / 2 ^ 49)
    have f := a i r (by omega) ‹_›; have g := a l c h.2.2.2.2 g
    --> f : layMon e i x r = enc (m i r) ∧ deg (m i r) = i ∧ cls (m i r) = x ∧ layRank e (enc (m i r)) = r
    --> g : layMon e l x c = enc (m l c) ∧ deg (m l c) = l ∧ cls (m l c) = x ∧ layRank e (enc (m l c)) = c
    simpa only [aH, f, g] using R.entry (m := m i r) (n := m l c) (by omega)
  rw [sum_mul_range]; refine sum_congr rfl fun _ _ => sum_congr rfl fun _ h => ?_
  --> x✝¹ : x✝² ∈ range (layCnt e i x / ((B + 1) * T) + 1);  h : x✝ ∈ range (B + 1)
  --> ⊢ (∑ j ∈ range (layCnt e l x), (fun r c => if r % (B + 1) + (B + 1) * (t + T * (r / (B + 1))) < layCnt e i x then k (m i (r % (B + 1) + (B + 1) * (t + T * (r / (B + 1))))) (m l c) else 0) (x✝ + (B + 1) * x✝²) j * y (m l j)) ^ 2 = if x✝ + (B + 1) * (t + T * x✝²) < layCnt e i x then (∑ r ∈ range (layCnt e l x), k (m i (x✝ + (B + 1) * (t + T * x✝²))) (m l r) * y (m l r)) ^ 2 else 0
  simp only [digit (mem_range.1 h)]; /-> ⊢ (∑ x_1 ∈ range (layCnt e l x), (if … then k … (m l x_1) else 0) * y (m l x_1)) ^ 2 = if x✝ + (B + 1) * (t + T * x✝²) < layCnt e i x then (∑ r ∈ range (layCnt e l x), k (m i (x✝ + (B + 1) * (t + T * x✝²))) (m l r) * y (m l r)) ^ 2 else 0 -/ split <;> simp

theorem best (h : i + l ≤ opTop e ∧ (i + l) % 2 = 0 ∧ x < 4 ∧ i ≤ l) (p : nrmBest e i l x ≤ b) (q : b < 2) : nrmErr e (i + l) ≤ b ∧ Form (Ms e i x) (Ms e l x) k (b - nrmErr e (i + l)) := by
  rw [nrmBest, ← le_sub_iff_add_le] at p; generalize a : ite (6 < i ∨ 8 < l) (nrmHS ..) _ = c at p
  --> c : ℝ
  --> a : (if 6 < i ∨ 8 < l then nrmHS e ((i + l) / 2) i x else if 0 < betPlan e i l x 0 then |betOdds e i l x 2| else if nrmTiles e i l x = 0 then nrmHS e ((i + l) / 2) i x else √(∑ t ∈ range (nrmTiles e i l x), nrmPieces (nrmT_pos (x + 4 * l + 36 * i + 252 * e) + t) ^ 2)) = c
  --> p : c ≤ b - nrmErr e (i + l)
  replace q : c < 2 := (p.trans (sub_le_self _ (sqrt_nonneg _))).trans_lt q
  suffices 0 ≤ c ∧ Form (Ms e i x) (Ms e l x) k c from ⟨by linarith, this.2.mono this.1 p⟩
  have s (q) := (R.squares (l := l) (t := (i + l) / 2) (x := x) (by omega) h.2.2.2 (by omega) q).imp_right Form.frob
  --> s : nrmHS e ((i + l) / 2) i x < 2 → 0 ≤ nrmHS e ((i + l) / 2) i x ∧ Form (Ms e i x) (Ms e l x) k (nrmHS e ((i + l) / 2) i x)
  split_ifs at a <;> subst a; exact s q; exact ⟨abs_nonneg _, R.drawn (by omega)⟩; /-> h✝² : ¬(6 < i ∨ 8 < l);  h✝¹ : ¬0 < betPlan e i l x 0;  h✝ : nrmTiles e i l x = 0;  p : nrmHS e ((i + l) / 2) i x ≤ b - nrmErr e (i + l);  q : nrmHS e ((i + l) / 2) i x < 2  ⊢ 0 ≤ nrmHS e ((i + l) / 2) i x ∧ Form (Ms e i x) (Ms e l x) k (nrmHS e ((i + l) / 2) i x) -/ exact s q
  --> h✝² : ¬(6 < i ∨ 8 < l);  h✝¹ : ¬0 < betPlan e i l x 0;  h✝ : ¬nrmTiles e i l x = 0
  --> p : √(∑ t ∈ range (nrmTiles e i l x), nrmPieces (nrmT_pos (x + 4 * l + 36 * i + 252 * e) + t) ^ 2) ≤ b - nrmErr e (i + l)
  --> q : √(∑ t ∈ range (nrmTiles e i l x), nrmPieces (nrmT_pos (x + 4 * l + 36 * i + 252 * e) + t) ^ 2) < 2
  --> ⊢ 0 ≤ √(∑ t ∈ range (nrmTiles e i l x), nrmPieces (nrmT_pos (x + 4 * l + 36 * i + 252 * e) + t) ^ 2) ∧ Form (Ms e i x) (Ms e l x) k √(∑ t ∈ range (nrmTiles e i l x), nrmPieces (nrmT_pos (x + 4 * l + 36 * i + 252 * e) + t) ^ 2)
  refine ⟨sqrt_nonneg _, R.piece (by omega) (by omega) ?_ (sqrt_nonneg _) q⟩
  --> ⊢ ∑ t ∈ range (nrmTiles e i l x), nrmPiece e i l x t ^ 2 = … ^ 2
  rw [sq_sqrt (sum_nonneg fun _ _ => sq_nonneg _)]; refine sum_congr rfl fun t v => ?_; generalize w : x + _ + _ + _ = g
  --> t : ℕ;  v : t ∈ range (nrmTiles e i l x);  g : ℕ;  w : x + 4 * l + 36 * i + 252 * e = g
  --> ⊢ nrmPiece e i l x t ^ 2 = nrmPieces (nrmT_pos g + t) ^ 2
  have a : g / 252 = e ∧ g / 36 % 7 = i ∧ g / 4 % 9 = l ∧ g % 4 = x := by rw [show g / 36 = i + 7 * e by omega]; /-> ⊢ g / 252 = e ∧ (i + 7 * e) % 7 = i ∧ g / 4 % 9 = l ∧ g % 4 = x -/ and_intros <;> omega
  have : nrmT_find (nrmT_pos g + t) = g := (env_top% nrmT).found (by have := R.he; omega) (by simpa [a] using v)
  simp [nrmPieces, this, a]

theorem same (h : k m n ≠ 0) : cls n = cls m := by
  have a (m : Mono e) : (∀ s, pw (sg s) m = 1) ↔ Ev m := by
    refine .trans ⟨fun h s z => by rw [pw_mul, h, one_mul], fun h s => by simpa [pw] using h s 1⟩ ((R.invt_iff (HasTay.mono m).der).trans ?_)
    --> ⊢ (∀ (m_1 : Mono e), ¬Ev m_1 → (fact m_1 * if m_1 = m then 1 else 0) = 0) ↔ Ev m
    simp only [not_imp_comm (a := Ev _)]; /-> ⊢ (∀ (m_1 : Mono e), ¬(fact m_1 * if m_1 = m then 1 else 0) = 0 → Ev m_1) ↔ Ev m -/ simp [(fact_pos _).ne']
  refine cls_add_zero.1 ((a _).1 fun s => (mul_eq_left₀ h).1 (R.sign _ (fun i => by simp [sg, pow_right_comm]) (fun m => ?_) m n)).2
  --> h : k m✝ n ≠ 0;  s : Fin 3;  m : Act e → ℕ
  --> ⊢ trunc (opTop e) (coef e (4 * e)) m * pw (sg s) m = trunc (opTop e) (coef e (4 * e)) m
  by_cases l : Ev m; /-> l : Ev m -/ · rw [(a m).2 l, mul_one]
  --> l : ¬Ev m
  rw [Fock.trunc]; split; swap; /-> h✝ : ¬deg m ≤ opTop e  ⊢ 0 * pw (sg s) m = 0 -/ · simp
  --> h✝ : deg m ≤ opTop e  ⊢ coef e (4 * e) m * pw (sg s) m = coef e (4 * e) m
  have := R.dims; /-> this : e < fokCount ∧ fokCount ≤ 16 ∧ layD (4 * e) ≤ layTop e ∧ 8 ≤ opTop e ∧ opTop e ≤ 16 ∧ opTop e % 2 = 0 ∧ opTop e ≤ layD (4 * e) ∧ layN e ≤ 20 -/ rw [coef, layCoef, if_neg (by rwa [R.deg_enc, R.cls_enc] <;> omega), zero_mul]

end Run

theorem run (C : Ctx e) (B : _root_.Op.Block.facts) : ∃ k, Run k ∧ ∀ i j x y, i + j ≤ opTop e →
    |⟪hom i x, op (K e) (hom j y)⟫ - (-1) ^ j * ∑ a ∈ mons i, ⟪basis a, x⟫ * ∑ b ∈ mons j, k a b * ⟪basis b, y⟫| ≤ nrmErr e (i + j) * (‖hom i x‖ * ‖hom j y‖) := by
  obtain ⟨k, a, b⟩ := exists_kern C.sym_K (hasDer_true e _) (low_trunc (N := opTop e) (c := coef e (4 * e))) fun i : Act e => C.N.1 e C.he i i.2
  --> k : (Act e → ℕ) → (Act e → ℕ) → ℝ
  --> a : Kern (fun x => layGam e ↑x) (trunc (opTop e) (coef e (4 * e))) k
  --> b : ∀ (i j : ℕ) (x y : Fock (Act e)), |⟪(hom i) x, (op (K e)) ((hom j) y)⟫ - (-1) ^ j * ∑ a ∈ mons i, ⟪basis a, x⟫ * ∑ b ∈ mons j, k a b * ⟪basis b, y⟫| ≤ √(∑ n ∈ range (i + j + 1), 2 ^ n * nrm n (trueDer e (4 * e) - trunc (opTop e) (coef e (4 * e))) ^ 2 * (2 ^ (i + j - n) * nrm (i + j - n) (gaus fun x => layGam e ↑x / 2) ^ 2)) * (‖(hom i) x‖ * ‖(hom j) y‖)
  have R : Run k := ⟨C.theta, a, B⟩; have := R.dims
  --> this : e < fokCount ∧ fokCount ≤ 16 ∧ layD (4 * e) ≤ layTop e ∧ 8 ≤ opTop e ∧ opTop e ≤ 16 ∧ opTop e % 2 = 0 ∧ opTop e ≤ layD (4 * e) ∧ layN e ≤ 20
  refine ⟨k, R, fun i j x y h => (b ..).trans ?_⟩
  --> i j : ℕ;  x y : Fock (Act e);  h : i + j ≤ opTop e
  --> ⊢ √(∑ n ∈ range (i + j + 1), 2 ^ n * nrm n (trueDer e (4 * e) - trunc (opTop e) (coef e (4 * e))) ^ 2 * (2 ^ (i + j - n) * nrm (i + j - n) (gaus fun x => layGam e ↑x / 2) ^ 2)) * (‖(hom i) x‖ * ‖(hom j) y‖) ≤ …
  simp only [nrmErr, fokGa2, ← (gs_eq ..).1]; unfold halfGam; gcongr with n s; /-> n : ℕ;  s : n ∈ range (i + j + 1)  ⊢ 0 ≤ nrm n (trueDer e (4 * e) - trunc (opTop e) (coef e (4 * e))) -/ exact nrm_nonneg
  --> n : ℕ;  s : n ∈ range (i + j + 1)
  --> ⊢ nrm n (trueDer e (4 * e) - trunc (opTop e) (coef e (4 * e))) ≤ layErr (4 * e) n
  rw [mem_range] at s; /-> s : n < i + j + 1 -/ exact (nrm_congr fun m u => by simp [Fock.trunc, show deg m ≤ opTop e by omega]).trans_le (R.err n (by omega))

theorem norms (C : Ctx e) (B : _root_.Op.Block.facts) : Op.Norms e (op (K e)) := fun i l p q z r x y h => by
  --> ⊢ |⟪(hom i) x, (op (K e)) ((hom l) y)⟫| ≤ opNorm e i l z * (‖(hom i) x‖ * ‖(hom l) y‖)
  obtain ⟨k, R, b⟩ := run C B; have := R.dims
  --> k : Mono e → Mono e → ℝ;  R : Run k
  --> b : ∀ (i j : ℕ) (x y : Fock (Act e)), i + j ≤ opTop e → |⟪(hom i) x, (op (K e)) ((hom j) y)⟫ - (-1) ^ j * ∑ a ∈ mons i, ⟪basis a, x⟫ * ∑ b ∈ mons j, k a b * ⟪basis b, y⟫| ≤ nrmErr e (i + j) * (‖(hom i) x‖ * ‖(hom j) y‖)
  --> this : e < fokCount ∧ fokCount ≤ 16 ∧ layD (4 * e) ≤ layTop e ∧ 8 ≤ opTop e ∧ opTop e ≤ 16 ∧ opTop e % 2 = 0 ∧ opTop e ≤ layD (4 * e) ∧ layN e ≤ 20
  have c (x) (s : x < 3 * z + 1) := (((fact% B nrmOk) e C.he i (by omega) l (by omega) z r x s).resolve_left (by omega)).elim (R.best (by omega))
  --> c : ∀ x < 3 * z + 1, nrmErr e (min i l + max i l) ≤ opNorm e i l z ∧ Form (Ms e (min i l) x) (Ms e (max i l) x) k (opNorm e i l z - nrmErr e (min i l + max i l))
  rw [min_add_max] at c; have d := sub_nonneg.2 (c 0 (by omega)).1
  --> c : ∀ x < 3 * z + 1, nrmErr e (i + l) ≤ opNorm e i l z ∧ Form (Ms e (min i l) x) (Ms e (max i l) x) k (opNorm e i l z - nrmErr e (i + l))
  --> d : 0 ≤ opNorm e i l z - nrmErr e (i + l)
  replace b := (abs_sub_abs_le_abs_sub ..).trans (b i l x y p); rw [abs_mul, abs_neg_one_pow, one_mul, sub_le_iff_le_add'] at b
  --> b : |⟪(hom i) x, (op (K e)) ((hom l) y)⟫| ≤ |∑ a ∈ mons i, ⟪basis a, x⟫ * ∑ b ∈ mons l, k a b * ⟪basis b, y⟫| + nrmErr e (i + l) * (‖(hom i) x‖ * ‖(hom l) y‖)
  grw [b]; rw [← sub_add_cancel (opNorm ..) (nrmErr e (i + l)), add_mul]; gcongr ?_ + _
  --> ⊢ |∑ a ∈ mons i, ⟪basis a, x⟫ * ∑ b ∈ mons l, k a b * ⟪basis b, y⟫| ≤ (opNorm e i l z - nrmErr e (i + l)) * (‖(hom i) x‖ * ‖(hom l) y‖)
  · refine abs_le_of_sq_le_sq ?_ (by positivity)
    --> ⊢ (∑ a ∈ mons i, …) ^ 2 ≤ ((opNorm e i l z - nrmErr e (i + l)) * (‖(hom i) x‖ * ‖(hom l) y‖)) ^ 2
    grw [sum_mul_sq_le_sq_mul_sq, mul_pow, mul_pow, mul_left_comm, hom_norm, hom_norm]; gcongr _ * ?_
    --> ⊢ ∑ i ∈ mons i, (∑ b ∈ mons l, k i b * ⟪basis b, y⟫) ^ 2 ≤ (opNorm e i l z - nrmErr e (i + l)) ^ 2 * ∑ m ∈ mons l, ⟪basis m, y⟫ ^ 2
    refine Form.blocks cls_lt_four cls_lt_four (fun _ _ => R.same) fun x s => (lt_or_ge x (3 * z + 1)).imp (fun s => ?_) fun s m u => by
      --> b : |⟪(hom i) x✝, (op (K e)) ((hom l) y)⟫| ≤ |∑ a ∈ mons i, ⟪basis a, x✝⟫ * ∑ b ∈ mons l, k a b * ⟪basis b, y⟫| + nrmErr e (i + l) * (‖(hom i) x✝‖ * ‖(hom l) y‖)
      --> x : ℕ;  s✝ : x < 4;  s : 3 * z + 1 ≤ x;  m : Fin (layN e) → ℕ;  u : cls m = x  ⊢ ⟪basis m, y⟫ = 0
      rw [← h (by omega), basis_cut, if_neg (by omega)]
    --> b : |⟪(hom i) x✝, (op (K e)) ((hom l) y)⟫| ≤ |∑ a ∈ mons i, ⟪basis a, x✝⟫ * ∑ b ∈ mons l, k a b * ⟪basis b, y⟫| + nrmErr e (i + l) * (‖(hom i) x✝‖ * ‖(hom l) y‖)
    --> x : ℕ;  s✝ : x < 4;  s : x < 3 * z + 1
    --> ⊢ Form ({i ∈ mons i | cls i = x}) ({j ∈ mons l | cls j = x}) k (opNorm e i l z - nrmErr e (i + l))
    obtain u | u := le_total i l; /-> u : i ≤ l -/ · simpa [u, Ms] using (c x s).2
    --> u : l ≤ i
    simpa [u, funext₂ R.symm, Ms] using (c x s).2.flip

end Cb.Blk
end
end

section -- Op.Images
/-! Products of `K` with the slots. -/

set_option maxHeartbeats 400000
noncomputable section
namespace Cb.Blk
open Real Finset Numerics Cb.Fock Cb.Lay RealInnerProductSpace

variable {e q t l : ℕ} {k : Mono e → Mono e → ℝ} {m : Mono e}

theorem seg_eq (e q) (h : l ≤ 8) : letI g := q % 4 + 4 * l + 36 * e; g / 36 = e ∧ g % 36 / 4 = l ∧ g % 4 = q % 4 ∧ q % 4 + 4 * (q / 4) = q := by grind only [min_def]

theorem lt_js (h : l ≤ 8) (p : q < imgLim e l) : q / 4 < imgJs (q % 4 + 4 * l + 36 * e) := by simp only [imgJs, seg_eq e q h]; /-> ⊢ q / 4 < (imgLim e l + 3 - q % 4) / 4 -/ grind only [min_def]

theorem lt_lim (h : q < 4 * fokN e + 4 ∧ (l + min q 1) % 2 = 0 ∧ (4 < l → q < opSlots e l) := by grind only [min_def]) : q < imgLim e l := by rw [imgLim]; /-> ⊢ q < min (if l % 2 = 1 then 4 * fokN e + 4 else 1) (if 4 < l then opSlots e l else 4 * fokN e + 4) -/ split_ifs <;> grind only [min_def]

def times (k : Mono e → Mono e → ℝ) (q l : ℕ) (m : Mono e) := ∑ b ∈ mons l, k m b * ⟪basis b, Op.slot e q⟫

namespace Run
variable (R : Run k) (V : Op.Vecs e) (hq : q < 4 * fokN e + 4)
include R V hq

theorem sum_slot (h : l + min q 1 = 2 ∨ l + min q 1 = 4) : ∃ b : ℕ → Mono e,
    (∀ r < layCnt e l (q % 4), deg (b r) = l ∧ cls (b r) = q % 4 ∧ layRank e (enc (b r)) = r) ∧
    ∀ f : Mono e → ℝ, ∑ r ∈ range (layCnt e l (q % 4)), imgCo (q % 4 + 4 * l + 36 * e) (q / 4) r * f (b r) = ∑ m ∈ mons l, ⟪basis m, Op.slot e q⟫ * f m := by
  have := R.dims; have o : l ≤ layTop e := by grind only [min_def]
  --> this : e < fokCount ∧ fokCount ≤ 16 ∧ layD (4 * e) ≤ layTop e ∧ 8 ≤ opTop e ∧ opTop e ≤ 16 ∧ opTop e % 2 = 0 ∧ opTop e ≤ layD (4 * e) ∧ layN e ≤ 20
  choose! b a using fun r => R.mon_spec (r := r) o (q.mod_lt four_pos)
  --> b : ℕ → Mono e
  --> a : ∀ r < layCnt e l (q % 4), layMon e l (q % 4) r = enc (b r) ∧ deg (b r) = l ∧ cls (b r) = q % 4 ∧ layRank e (enc (b r)) = r
  refine ⟨b, fun r p => (a r p).2, fun f => .trans (R.sum_mon o (by grind only [min_def]) fun r n u v w z => ?_) (sum_filter_of_ne fun m _ p => ?_)⟩
  --> f : Mono e → ℝ;  r : ℕ;  n : Mono e;  u : layMon e l (q % 4) r = enc n;  v : deg n = l
  --> w : cls n = q % 4;  z : layRank e (enc n) = r
  --> ⊢ imgCo (q % 4 + 4 * l + 36 * e) (q / 4) r * f (b r) = ⟪basis n, Op.slot e q⟫ * f n
  · subst v; have a := a r (z ▸ w ▸ (R.mon_rank o).1)
    --> h : deg n + min q 1 = 2 ∨ deg n + min q 1 = 4;  o : deg n ≤ layTop e
    --> a✝ : ∀ r < layCnt e (deg n) (q % 4), layMon e (deg n) (q % 4) r = enc (b r) ∧ deg (b r) = deg n ∧ cls (b r) = q % 4 ∧ layRank e (enc (b r)) = r
    --> u : layMon e (deg n) (q % 4) r = enc n
    --> a : layMon e (deg n) (q % 4) r = enc (b r) ∧ deg (b r) = deg n ∧ cls (b r) = q % 4 ∧ layRank e (enc (b r)) = r
    --> ⊢ imgCo (q % 4 + 4 * deg n + 36 * e) (q / 4) r * f (b r) = ⟪basis n, Op.slot e q⟫ * f n
    rw [show b r = n by ext; rw [← R.exp_enc (m := b r) (by grind only [min_def]), ← a.1, u, R.exp_enc o], V.co _ _ hq, if_pos ⟨h, w⟩, ← (R.atH (by grind only [min_def])).2.1]
    --> ⊢ imgCo (q % 4 + 4 * deg n + 36 * e) (q / 4) r * f n = opCo e q (nrmH_code (aH n)) * f n
    simp only [eqn% imgCo, seg_eq e q (l := deg n) (by grind only [min_def]), aH, w, z]
  --> f : Mono e → ℝ;  m : Mono e;  x✝ : m ∈ mons l;  p : ⟪basis m, Op.slot e q⟫ * f m ≠ 0  ⊢ cls m = q % 4
  · contrapose! p; /-> p : cls m ≠ q % 4  ⊢ ⟪basis m, Op.slot e q⟫ * f m = 0 -/ simp [V.co _ _ hq, p]

variable (F : _root_.Op.Image.facts)
include F

theorem row (h : deg m ≤ 8 ∧ deg m + 4 ≤ opTop e ∧ cls m = q % 4 ∧ t < 2 ∧ (deg m + min q 1) % 2 = 0 ∧ (4 < deg m → q < opSlots e (deg m)) := by grind only [min_def]) :
    |imgRow e q (deg m) t (layRank e (enc m)) - times k q (imgDeg (deg m) t) m| ≤ 2e-16 := by
  have := R.dims; have M := ((fact% F imgDotOk) e R.he q hq t h.2.2.2.1).1; have r := h.2.2.1 ▸ (R.mon_rank (m := m) (by grind only [min_def])).1
  --> this : e < fokCount ∧ fokCount ≤ 16 ∧ layD (4 * e) ≤ layTop e ∧ 8 ≤ opTop e ∧ opTop e ≤ 16 ∧ opTop e % 2 = 0 ∧ opTop e ≤ layD (4 * e) ∧ layN e ≤ 20
  --> M : imgMass e q (2 * t + 2 - min q 1) ≤ 3e-5;  r : layRank e (enc m) < layCnt e (deg m) (q % 4)
  obtain ⟨l, p, o⟩ : ∃ l, imgDeg (deg m) t = l ∧ 2 * t + 2 - min q 1 = l := ⟨_, rfl, by rw [imgDeg]; /-> ⊢ 2 * t + 2 - min q 1 = 2 * t + 2 - deg m % 2 -/ grind only [min_def]⟩
  obtain ⟨b, a, s⟩ := R.sum_slot V hq (l := l) (by grind only [min_def])
  --> b : ℕ → Mono e
  --> a : ∀ r < layCnt e l (q % 4), deg (b r) = l ∧ cls (b r) = q % 4 ∧ layRank e (enc (b r)) = r
  --> s : ∀ (f : Mono e → ℝ), ∑ r ∈ range (layCnt e l (q % 4)), imgCo (q % 4 + 4 * l + 36 * e) (q / 4) r * f (b r) = ∑ m ∈ mons l, ⟪basis m, Op.slot e q⟫ * f m
  have u := seg_eq e q h.1; have v := seg_eq e q (l := l) (by grind only [min_def]); have d := digit h.2.2.2.1
  --> u : (q % 4 + 4 * deg m + 36 * e) / 36 = e ∧ (q % 4 + 4 * deg m + 36 * e) % 36 / 4 = deg m ∧ (q % 4 + 4 * deg m + 36 * e) % 4 = q % 4 ∧ q % 4 + 4 * (q / 4) = q
  --> v : (q % 4 + 4 * l + 36 * e) / 36 = e ∧ (q % 4 + 4 * l + 36 * e) % 36 / 4 = l ∧ (q % 4 + 4 * l + 36 * e) % 4 = q % 4 ∧ q % 4 + 4 * (q / 4) = q
  --> d : (∀ (b : ℕ), (t + 2 * b) % 2 = t) ∧ ∀ (b : ℕ), (t + 2 * b) / 2 = b
  have J := lt_js (e := e) (q := q) h.1 lt_lim; have L := lt_js (e := e) (q := q) (l := l) (by grind only [min_def]) lt_lim
  --> J : q / 4 < imgJs (q % 4 + 4 * deg m + 36 * e);  L : q / 4 < imgJs (q % 4 + 4 * l + 36 * e)
  have N (r) (p : r < _) := R.entry (m := b r) (n := m) (by have := a r p; /-> r : ℕ;  p : r < layCnt e l (q % 4);  this : deg (b r) = l ∧ cls (b r) = q % 4 ∧ layRank e (enc (b r)) = r  ⊢ deg (b r) + deg m ≤ opTop e ∧ (deg (b r) + deg m) % 2 = 0 ∧ cls m = cls (b r) ∧ deg (b r) ≤ 8 ∧ deg m ≤ 8 -/ grind only [min_def])
  --> N : ∀ r < layCnt e l (q % 4), Near (nrmEntry e (aH (b r)) (aH m)) (k (b r) m / 2) (6 ^ deg (b r) / 2 ^ 49)
  simp +contextual only [aH, a, h] at N; simp only [eqn% imgRow, eqn% imgMass, o, p] at M ⊢
  --> N : ∀ r < layCnt e l (q % 4), Near (nrmEntry e (nrmH_R_pos (q % 4 + 4 * l + 36 * e) + r) (nrmH_R_pos (q % 4 + 4 * deg m + 36 * e) + layRank e (enc m))) (k (b r) m / 2) (6 ^ l / 2 ^ 49)
  --> M : ∑ i ∈ range (layCnt e l (q % 4)), (|imgCo (q % 4 + 4 * l + 36 * e) (q / 4) i| + 1e-9) ≤ 3e-5
  --> ⊢ |layVal (imgP_out (imgP_r_pos (t + 2 * (q % 4 + 4 * deg m + 36 * e)) + q / 4 + imgJs (q % 4 + 4 * deg m + 36 * e) * layRank e (enc m))) * 3814697265625e-18 - times k q l m| ≤ 2e-16
  generalize hg : q % 4 + 4 * deg m + 36 * e = g, hc : q % 4 + 4 * l + 36 * e = c, layRank e (enc m) = i at *
  --> g c i : ℕ;  hg : q % 4 + 4 * deg m + 36 * e = g;  hc : q % 4 + 4 * l + 36 * e = c
  --> r : i < layCnt e (deg m) (q % 4)
  --> s : ∀ (f : Mono e → ℝ), ∑ r ∈ range (layCnt e l (q % 4)), imgCo c (q / 4) r * f (b r) = …
  --> u : g / 36 = e ∧ g % 36 / 4 = deg m ∧ g % 4 = q % 4 ∧ q % 4 + 4 * (q / 4) = q
  --> v : c / 36 = e ∧ c % 36 / 4 = l ∧ c % 4 = q % 4 ∧ q % 4 + 4 * (q / 4) = q;  J : q / 4 < imgJs g
  --> L : q / 4 < imgJs c
  --> N : ∀ r < layCnt e l (q % 4), Near (nrmEntry e (nrmH_R_pos c + r) (nrmH_R_pos g + i)) (k (b r) m / 2) (6 ^ l / 2 ^ 49)
  --> M : ∑ i ∈ range (layCnt e l (q % 4)), (|imgCo c (q / 4) i| + 1e-9) ≤ 3e-5
  --> ⊢ |layVal (imgP_out (imgP_r_pos (t + 2 * g) + q / 4 + imgJs g * i)) * 3814697265625e-18 - times k q l m| ≤ 2e-16
  obtain ⟨x, y, z⟩ : t + 2 * g < 72 * fokCount ∧ c < 36 * fokCount ∧ l ≤ 4 ∧ c % 36 < 20 ∧ 0 < l ∧ (l + min q 1) % 2 = 0 := by grind only [min_def]
  have w : imgSeg (t + 2 * g) = c ∧ imgCnt c = layCnt e l (q % 4) ∧ i < imgCnt g := by simp only [imgSeg, imgCnt, d, u, v, p, hc, r, and_self]
  have P := tidy% grid (env_top% imgP) (i := i) (j := q / 4) x
  have E (r) := tidy% grid (env_top% imgE) (i := i) (j := r) x
  have W (r) := tidy% grid (env_top% imgV) (i := q / 4) (j := r) y
  simp only [d, w, v, z, J, L, and_self, if_true, true_implies] at P E W
  --> P : imgP_out (imgP_r_pos (t + 2 * g) + q / 4 + imgJs g * i) = imgMul (t + 2 * g) i (q / 4)
  --> E : ∀ (r : ℕ), (i < if 1 < imgJs g then imgCnt g else 0) → r < layCnt e l (q % 4) → imgE_out (imgE_r_pos (t + 2 * g) + r + layCnt e l (q % 4) * i) = imgEnt (t + 2 * g) i r
  --> W : ∀ r < layCnt e l (q % 4), imgV_out (imgV_r_pos c + r + layCnt e l (q % 4) * (q / 4)) = layRound (524288 * imgCo c (q / 4) r)
  have f := (fact% F imgFits) _ x i; simp only [d] at f; specialize f w.2.2 _ J
  --> f : imgP_out (imgP_r_pos (t + 2 * g) + q / 4 + imgJs g * i) ≤ 18446744073709551615
  suffices n : Near _ (524288 / 2 * times k q l m) 3.8e-11 by specialize n (Nat.lt_succ_of_le f); rw [abs_le] at n ⊢; /-> n : -38e-12 ≤ layVal (imgP_out (imgP_r_pos (t + 2 * g) + q / 4 + imgJs g * i)) - 524288 / 2 * times k q l m ∧ layVal (imgP_out (imgP_r_pos (t + 2 * g) + q / 4 + imgJs g * i)) - 524288 / 2 * times k q l m ≤ 38e-12  ⊢ -2e-16 ≤ … ∧ layVal (imgP_out (imgP_r_pos (t + 2 * g) + q / 4 + imgJs g * i)) * 3814697265625e-18 - times k q l m ≤ 2e-16 -/ constructor <;> linarith only [n.1, n.2]
  --> ⊢ Near (imgP_out (imgP_r_pos (t + 2 * g) + q / 4 + imgJs g * i)) (524288 / 2 * times k q l m) 38e-12
  simp only [P, eqn% imgMul, w]; clear hg hc o h this P f
  --> ⊢ Near (layFin (imgSum (t + 2 * g) i (imgV_r_pos c + layCnt e l (q % 4) * (q / 4)) (imgE_r_pos (t + 2 * g) + layCnt e l (q % 4) * i) (layCnt e l (q % 4))) (3377699720527872 * layCnt e l (q % 4)) 8192) (524288 / 2 * times k q l m) 38e-12
  rw [show imgSum _ _ _ _ _ = ∑ r ∈ range (layCnt e l (q % 4)), layTerm (layRound (524288 * imgCo c (q / 4) r)) (nrmEntry e (nrmH_R_pos c + r) (nrmH_R_pos g + i)) 2048 by
    rw [eqn% imgSum, d.2]; /-> ⊢ (if 1 < imgJs g then ∑ r ∈ range (layCnt e l (q % 4)), layTerm (imgV_out (imgV_r_pos c + layCnt e l (q % 4) * (q / 4) + r)) (imgE_out (imgE_r_pos (t + 2 * g) + layCnt e l (q % 4) * i + r)) 2048 else ∑ r ∈ range (layCnt e l (q % 4)), layTerm (imgV_out (imgV_r_pos c + layCnt e l (q % 4) * (q / 4) + r)) (imgEnt (t + 2 * g) i r) 2048) = … -/ split_ifs with h <;> refine sum_congr rfl fun r p => ?_ <;> simp only [add_right_comm _ _ r, W, E, mem_range.1 p, h, if_true, w, eqn% imgEnt, d, u]]
  --> ⊢ Near (layFin (∑ r ∈ range (layCnt e l (q % 4)), layTerm (layRound (524288 * imgCo c (q / 4) r)) (nrmEntry e (nrmH_R_pos c + r) (nrmH_R_pos g + i)) 2048) … 8192) (524288 / 2 * times k q l m) 38e-12
  refine ((Part.sum fun r p => (near_round (524288 * imgCo c (q / 4) r)).term (N r (mem_range.1 p)) 2048).fin 1 (by simp) (by simp; ring) (by norm_num)).mono ?_ ?_
  --> ⊢ 1 * ∑ i ∈ range (layCnt e l (q % 4)), 524288 * imgCo c (q / 4) i * (k (b i) m / 2) = 524288 / 2 * times k q l m
  · simp only [times, mul_comm (k m _), ← s, mul_sum]; congr! 1; rw [R.symm]; /-> a✝ : x✝ ∈ range (layCnt e l (q % 4))  ⊢ 1 * (524288 * imgCo c (q / 4) x✝ * (k m (b x✝) / 2)) = 524288 / 2 * (imgCo c (q / 4) x✝ * k m (b x✝)) -/ ring
  --> ⊢ 1 * (∑ i ∈ range (layCnt e l (q % 4)), (1 / 2 ^ 62 + |524288 * imgCo c (q / 4) i| * (6 ^ l / 2 ^ 49) + (↑2048 + 5) / 2 ^ 62) + ↑2048 / 2 ^ 61) ≤ 38e-12
  · grw [sum_le_sum (g := fun r => 1.25e-6 * (|imgCo c (q / 4) r| + 1e-9)) fun r _ => ?_, ← mul_sum]; /-> ⊢ 1 * (125e-8 * ∑ i ∈ range (layCnt e l (q % 4)), (|imgCo c (q / 4) i| + 1e-9) + ↑2048 / 2 ^ 61) ≤ 38e-12 -/ linarith only [M]
    --> r : ℕ;  x✝ : r ∈ range (layCnt e l (q % 4))
    --> ⊢ 1 / 2 ^ 62 + |524288 * imgCo c (q / 4) r| * (6 ^ l / 2 ^ 49) + (↑2048 + 5) / 2 ^ 62 ≤ 125e-8 * (|imgCo c (q / 4) r| + 1e-9)
    grw [z.1, abs_mul] <;> norm_num; /-> ⊢ 1 / 4611686018427387904 + 524288 * |imgCo c (q / 4) r| * (81 / 35184372088832) + 2053 / 4611686018427387904 ≤ 1 / 800000 * (|imgCo c (q / 4) r| + 1 / 1000000000) -/ linarith only [abs_nonneg (imgCo c (q / 4) r)]

theorem rows (h : l ≤ 8 ∧ l + 4 ≤ opTop e ∧ (l + min q 1) % 2 = 0 ∧ q < opSlots e l) : ∑ m ∈ mons l, (times k q (imgDeg l 0) m + times k q (imgDeg l 1) m) ^ 2
    ≤ ∑ i ∈ range (layCnt e l (q % 4)), (|imgRow e q l 0 i + imgRow e q l 1 i| + 4e-16) ^ 2 := by
  have := R.dims
  --> this : e < fokCount ∧ fokCount ≤ 16 ∧ layD (4 * e) ≤ layTop e ∧ 8 ≤ opTop e ∧ opTop e ≤ 16 ∧ opTop e % 2 = 0 ∧ opTop e ≤ layD (4 * e) ∧ layN e ≤ 20
  rw [R.sum_mon (g := fun m => (|imgRow e q l 0 (layRank e (enc m)) + imgRow e q l 1 (layRank e (enc m))| + 4e-16) ^ 2) (by grind only [min_def]) (by grind only [min_def]) fun _ _ _ _ _ h => by rw [h], sum_filter]
  --> ⊢ … ≤ ∑ a ∈ mons l, if cls a = q % 4 then (|imgRow e q l 0 (layRank e (enc a)) + imgRow e q l 1 (layRank e (enc a))| + 4e-16) ^ 2 else 0
  gcongr with m p; obtain rfl := mem_mons.1 p; split
  --> m : Fin (layN e) → ℕ
  --> h : deg m ≤ 8 ∧ deg m + 4 ≤ opTop e ∧ (deg m + min q 1) % 2 = 0 ∧ q < opSlots e (deg m)
  --> p : m ∈ mons (deg m);  h✝ : cls m = q % 4
  --> ⊢ (times k q (imgDeg (deg m) 0) m + times k q (imgDeg (deg m) 1) m) ^ 2 ≤ (|imgRow e q (deg m) 0 (layRank e (enc m)) + imgRow e q (deg m) 1 (layRank e (enc m))| + 4e-16) ^ 2
  · rw [← sq_abs]; gcongr; grw [show (4e-16 : ℝ) = 2e-16 + 2e-16 by norm_num, ← add_le_add (R.row V hq F (m := m) (t := 0)) (R.row V hq F (m := m) (t := 1)), ← abs_add_le, ← abs_sub]
    --> ⊢ |times k q (imgDeg (deg m) 0) m + times k q (imgDeg (deg m) 1) m| ≤ |… - (imgRow e q (deg m) 0 (layRank e (enc m)) - times k q (imgDeg (deg m) 0) m + (imgRow e q (deg m) 1 (layRank e (enc m)) - times k q (imgDeg (deg m) 1) m))|
    exact (congrArg abs (by ring)).le
  --> m : Fin (layN e) → ℕ
  --> h : deg m ≤ 8 ∧ deg m + 4 ≤ opTop e ∧ (deg m + min q 1) % 2 = 0 ∧ q < opSlots e (deg m)
  --> p : m ∈ mons (deg m);  h✝ : ¬cls m = q % 4
  --> ⊢ (times k q (imgDeg (deg m) 0) m + times k q (imgDeg (deg m) 1) m) ^ 2 ≤ 0
  · have this (l) : times k q l m = 0 := sum_eq_zero fun b _ => mul_eq_zero.2 <| or_iff_not_imp_left.2 fun p => by simp [V.co _ _ hq, R.same p, ‹¬cls m = _›]
    simp [this]

end Run

theorem imgs (C : Ctx e) (B : _root_.Op.Block.facts) (F : _root_.Op.Image.facts) (V : Op.Vecs e) : Op.Imgs e := by
  obtain ⟨k, R, b⟩ := run C B; have := R.dims
  --> k : Mono e → Mono e → ℝ;  R : Run k
  --> b : ∀ (i j : ℕ) (x y : Fock (Act e)), i + j ≤ opTop e → |⟪(hom i) x, (op (K e)) ((hom j) y)⟫ - (-1) ^ j * ∑ a ∈ mons i, ⟪basis a, x⟫ * ∑ b ∈ mons j, k a b * ⟪basis b, y⟫| ≤ nrmErr e (i + j) * (‖(hom i) x‖ * ‖(hom j) y‖)
  --> this : e < fokCount ∧ fokCount ≤ 16 ∧ layD (4 * e) ≤ layTop e ∧ 8 ≤ opTop e ∧ opTop e ≤ 16 ∧ opTop e % 2 = 0 ∧ opTop e ≤ layD (4 * e) ∧ layN e ≤ 20
  have n (q l) (h : q < 4 * fokN e + 4) : √(opSq e q l) = ‖hom l (Op.slot e q)‖ := by rw [← V.sq q l h, sqrt_sq (norm_nonneg _)]
  refine ⟨fun q l h p r s => ?_, fun q t h p => ?_⟩
  --> q l : ℕ;  h : q < 4 * fokN e + 4;  p : l + 4 ≤ opTop e;  r : (l + min q 1) % 2 = 0
  --> s : q < opSlots e l  ⊢ ‖(hom l) ((op (K e)) (Op.slot e q))‖ ≤ opImg e q l
  · obtain ⟨f, g⟩ := (fact% F imgOk) e C.he; specialize g l
    --> f : ∀ k < 9, ∀ q < 4 * fokN e + 4, imgNorm e k q ≤ opImg e q k;  g : l < 13 → l < 9 ∨ opSlots e l = 0
    have v : hom (imgDeg l 0) (Op.slot e q) + hom (imgDeg l 1) (Op.slot e q) = Op.slot e q := ext_basis fun m => by
      --> m : Act e → ℕ
      --> ⊢ ⟪basis m, (hom (imgDeg l 0)) (Op.slot e q) + (hom (imgDeg l 1)) (Op.slot e q)⟫ = ⟪basis m, Op.slot e q⟫
      simp only [inner_add_right, basis_cut, V.co _ _ h, imgDeg]; clear * - r; /-> ⊢ ((if deg m = 2 * 0 + 2 - l % 2 then if (deg m + min q 1 = 2 ∨ deg m + min q 1 = 4) ∧ cls m = q % 4 then opCo e q (enc m) else 0 else 0) + if deg m = 2 * 1 + 2 - l % 2 then if (deg m + min q 1 = 2 ∨ deg m + min q 1 = 4) ∧ cls m = q % 4 then opCo e q (enc m) else 0 else 0) = if (deg m + min q 1 = 2 ∨ deg m + min q 1 = 4) ∧ cls m = q % 4 then opCo e q (enc m) else 0 -/ grind only [min_def]
    grw [← f l (by grind only [min_def]) q h, eqn% imgNorm, if_pos ⟨lt_lim, r⟩, ← R.rows V h F (by grind only [min_def])]
    --> ⊢ … ≤ √(∑ m ∈ mons l, (times k q (imgDeg l 0) m + times k q (imgDeg l 1) m) ^ 2) + ∑ t ∈ range 2, imgErr e (l + imgDeg l t) * √(opSq e q (imgDeg l t))
    simp only [sum_range_succ, sum_range_zero, n _ _ h, imgErr]; refine Op.norm_le_of (by unfold nrmErr; positivity) ?_
    --> ⊢ |⟪(hom l) ((op (K e)) (Op.slot e q)), (hom l) ((op (K e)) (Op.slot e q))⟫| ≤ (… + (0 + nrmErr e (l + imgDeg l 0) * ‖(hom (imgDeg l 0)) (Op.slot e q)‖ + nrmErr e (l + imgDeg l 1) * ‖(hom (imgDeg l 1)) (Op.slot e q)‖)) * ‖(hom l) ((op (K e)) (Op.slot e q))‖
    replace b (t) (u : t < 2) := b l (imgDeg l t) (op (K e) (Op.slot e q)) (Op.slot e q) (by rw [imgDeg]; /-> t : ℕ;  u : t < 2  ⊢ l + (2 * t + 2 - l % 2) ≤ opTop e -/ grind only [min_def])
    --> b : ∀ t < 2, |⟪(hom l) ((op (K e)) (Op.slot e q)), (op (K e)) ((hom (imgDeg l t)) (Op.slot e q))⟫ - (-1) ^ imgDeg l t * ∑ a ∈ mons l, ⟪basis a, (op (K e)) (Op.slot e q)⟫ * ∑ b ∈ mons (imgDeg l t), k a b * ⟪basis b, Op.slot e q⟫| ≤ nrmErr e (l + imgDeg l t) * (‖(hom l) ((op (K e)) (Op.slot e q))‖ * ‖(hom (imgDeg l t)) (Op.slot e q)‖)
    nth_rw 1 [← inner_cut, cut_cut]; nth_rw 2 [← v]; generalize op (K e) (Op.slot e q) = x at *
    --> x : Fock (Act e)
    --> b : ∀ t < 2, |⟪(hom l) x, …⟫ - (-1) ^ imgDeg l t * ∑ a ∈ mons l, ⟪basis a, x⟫ * …| ≤ nrmErr e (l + imgDeg l t) * (‖(hom l) x‖ * ‖(hom (imgDeg l t)) (Op.slot e q)‖)
    --> ⊢ |⟪(cut fun n => deg n = l ∧ deg n = l) x, (op (K e)) ((hom (imgDeg l 0)) (Op.slot e q) + (hom (imgDeg l 1)) (Op.slot e q))⟫| ≤ … * ‖(hom l) x‖
    have c := abs_le_sqrt (sum_mul_sq_le_sq_mul_sq (mons l) (⟪basis ·, x⟫) fun m => times k q (imgDeg l 0) m + times k q (imgDeg l 1) m)
    --> c : |∑ i ∈ mons l, ⟪basis i, x⟫ * (times k q (imgDeg l 0) i + times k q (imgDeg l 1) i)| ≤ √((∑ i ∈ mons l, ⟪basis i, x⟫ ^ 2) * ∑ i ∈ mons l, (times k q (imgDeg l 0) i + times k q (imgDeg l 1) i) ^ 2)
    have d (t) : (-1 : ℝ) ^ imgDeg l t = (-1) ^ l := by rw [neg_one_pow_eq_pow_mod_two, neg_one_pow_eq_pow_mod_two l, imgDeg]; congr 1; /-> ⊢ (2 * t + 2 - l % 2) % 2 = l % 2 -/ grind only [min_def]
    rw [← hom_norm, sqrt_mul (sq_nonneg _), sqrt_sq (norm_nonneg _)] at c
    --> c : … ≤ ‖(hom l) x‖ * √(∑ i ∈ mons l, …)
    simp only [and_self, map_add, inner_add_right, mul_add (inner ..), sum_add_distrib, ← times.eq_1, d, abs_le] at b c ⊢
    --> b : ∀ t < 2, -(nrmErr e (l + imgDeg l t) * …) ≤ ⟪(hom l) x, (op (K e)) ((hom (imgDeg l t)) (Op.slot e q))⟫ - (-1) ^ l * ∑ x_1 ∈ mons l, ⟪basis x_1, x⟫ * times k q (imgDeg l t) x_1 ∧ ⟪(hom l) x, (op (K e)) ((hom (imgDeg l t)) (Op.slot e q))⟫ - (-1) ^ l * ∑ x_1 ∈ mons l, ⟪basis x_1, x⟫ * times k q (imgDeg l t) x_1 ≤ nrmErr e (l + imgDeg l t) * (‖(hom l) x‖ * ‖(hom (imgDeg l t)) (Op.slot e q)‖)
    --> c : -(‖(hom l) x‖ * …) ≤ ∑ x_1 ∈ mons l, ⟪basis x_1, x⟫ * times k q (imgDeg l 0) x_1 + ∑ x_1 ∈ mons l, ⟪basis x_1, x⟫ * times k q (imgDeg l 1) x_1 ∧ ∑ x_1 ∈ mons l, ⟪basis x_1, x⟫ * times k q (imgDeg l 0) x_1 + ∑ x_1 ∈ mons l, ⟪basis x_1, x⟫ * times k q (imgDeg l 1) x_1 ≤ ‖(hom l) x‖ * √(∑ i ∈ mons l, (times k q (imgDeg l 0) i + times k q (imgDeg l 1) i) ^ 2)
    --> ⊢ (long)
    obtain u | u := neg_one_pow_eq_or ℝ l <;> rw [u] at b <;> constructor <;> linarith only [b 0 two_pos, b 1 one_lt_two, c]
  --> q t : ℕ;  h : q < 4 * fokN e + 4;  p : t < 2
  --> ⊢ |⟪(hom (2 * t + 2 - min q 1)) (Op.slot e q), (op (K e)) ((hom (4 - min q 1)) (Op.slot e q))⟫ - slDot e q t| ≤ opSlip e
  obtain ⟨f, g⟩ := (fact% F imgDotOk) e C.he q h t p
  --> f : imgMass e q (2 * t + 2 - min q 1) ≤ 3e-5
  --> g : |imgDot e q (2 * t + 2 - min q 1) - slDot e q t| + imgSlip e q (2 * t + 2 - min q 1) ≤ opSlip e
  generalize u : 2 * t + 2 - min q 1 = l at *
  --> l : ℕ;  u : 2 * t + 2 - min q 1 = l;  f : imgMass e q l ≤ 3e-5
  --> g : |imgDot e q l - slDot e q t| + imgSlip e q l ≤ opSlip e
  --> ⊢ |⟪(hom l) (Op.slot e q), (op (K e)) ((hom (4 - min q 1)) (Op.slot e q))⟫ - slDot e q t| ≤ opSlip e
  obtain ⟨m, a, s⟩ := R.sum_slot V h (l := l) (by grind only [min_def])
  --> m : ℕ → Mono e
  --> a : ∀ r < layCnt e l (q % 4), deg (m r) = l ∧ cls (m r) = q % 4 ∧ layRank e (enc (m r)) = r
  --> s : ∀ (f : Mono e → ℝ), ∑ r ∈ range (layCnt e l (q % 4)), imgCo (q % 4 + 4 * l + 36 * e) (q / 4) r * f (m r) = ∑ m ∈ mons l, ⟪basis m, Op.slot e q⟫ * f m
  have v : 4 - min q 1 = imgDeg l 1 := by rw [imgDeg]; /-> ⊢ 4 - min q 1 = 2 * 1 + 2 - l % 2 -/ grind only [min_def]
  grw [← g, v, abs_sub_le _ (imgDot e q l), add_comm, eqn% imgSlip, n _ _ h, n _ _ h]; gcongr _ + ?_
  --> ⊢ |⟪(hom l) (Op.slot e q), (op (K e)) ((hom (imgDeg l 1)) (Op.slot e q))⟫ - imgDot e q l| ≤ imgErr e (l + imgDeg l 1) * (‖(hom l) (Op.slot e q)‖ * ‖(hom (imgDeg l 1)) (Op.slot e q)‖) + 6e-21
  refine (abs_sub_le ..).trans (add_le_add (b _ _ _ _ (by grind only [min_def])) ?_)
  --> ⊢ |(-1) ^ imgDeg l 1 * ∑ a ∈ mons l, ⟪basis a, Op.slot e q⟫ * ∑ b ∈ mons (imgDeg l 1), k a b * ⟪basis b, Op.slot e q⟫ - imgDot e q l| ≤ 6e-21
  rw [eqn% imgMass] at f
  --> f : ∑ i ∈ range (layCnt e l (q % 4)), (|imgCo (q % 4 + 4 * l + 36 * e) (q / 4) i| + 1e-9) ≤ 3e-5
  grw [← s, eqn% imgDot, ← mul_sub, abs_mul, abs_neg_one_pow, ← sum_sub_distrib, abs_sum_le_sum_abs, sum_le_sum (g := fun r => (|imgCo (q % 4 + 4 * l + 36 * e) (q / 4) r| + 1e-9) * 2e-16) fun r w => ?_, ← sum_mul]
  --> ⊢ 1 * ((∑ i ∈ range (layCnt e l (q % 4)), (|imgCo (q % 4 + 4 * l + 36 * e) (q / 4) i| + 1e-9)) * 2e-16) ≤ 6e-21
  · linarith only [f]
  --> r : ℕ;  w : r ∈ range (layCnt e l (q % 4))
  --> ⊢ |imgCo (q % 4 + 4 * l + 36 * e) (q / 4) r * ∑ b ∈ mons (imgDeg l 1), k (m r) b * ⟪basis b, Op.slot e q⟫ - imgCo (q % 4 + 4 * l + 36 * e) (q / 4) r * imgRow e q l 1 r| ≤ (|imgCo (q % 4 + 4 * l + 36 * e) (q / 4) r| + 1e-9) * 2e-16
  specialize a r (mem_range.1 w); have c := R.row V h F (m := m r) (t := 1); simp only [a] at c
  --> a : deg (m r) = l ∧ cls (m r) = q % 4 ∧ layRank e (enc (m r)) = r
  --> c : |imgRow e q l 1 r - times k q (imgDeg l 1) (m r)| ≤ 2e-16
  rw [← mul_sub, abs_mul, abs_sub_comm]; gcongr; norm_num; /-> ⊢ |imgRow e q l 1 r - ∑ b ∈ mons (imgDeg l 1), k (m r) b * ⟪basis b, Op.slot e q⟫| ≤ 2e-16 -/ exact c

end Cb.Blk
end
end

section -- Op.Dyson
/-! Matrices on pairs, and the renewal equation for traces. -/

set_option maxHeartbeats 200000
noncomputable section
namespace Cb.Op
open Finset Matrix Kronecker

variable {ι κ μ β : Type} (a b : Matrix κ ι ℝ) (x : Matrix μ κ ℝ)

def kr := a ⊗ₖ a

def sy : Matrix (κ × κ) (ι × ι) ℝ := of fun p q => (a p.1 q.1 * b p.2 q.2 + a p.1 q.2 * b p.2 q.1) / 2

def Bose (M : Matrix (κ × κ) β ℝ) : Prop := ∀ i j q, M (j, i) q = M (i, j) q

theorem kr_apply (p q) : kr a p q = a p.1 q.1 * a p.2 q.2 := rfl

theorem kr_transpose : (kr a)ᵀ = kr aᵀ := rfl

variable [Fintype ι] [Fintype κ] {M N : Matrix (κ × κ) β ℝ}

theorem kr_mul : kr x * kr a = kr (x * a) := (mul_kronecker_mul ..).symm

theorem kr_sy : kr x * sy a b = sy (x * a) (x * b) := by
  ext; simp only [Matrix.mul_apply, sy, of_apply, kr_apply, sum_mul_sum, ← sum_add_distrib, sum_div, Fintype.sum_prod_type]; congr! 2; /-> i✝ : μ × μ;  j✝ : ι × ι;  x✝¹ : κ;  a✝¹ : x✝¹ ∈ univ;  x✝ : κ;  a✝ : x✝ ∈ univ  ⊢ x i✝.1 x✝¹ * x i✝.2 x✝ * ((a x✝¹ j✝.1 * b x✝ j✝.2 + a x✝¹ j✝.2 * b x✝ j✝.1) / 2) = (x i✝.1 x✝¹ * a x✝¹ j✝.1 * (x i✝.2 x✝ * b x✝ j✝.2) + x i✝.1 x✝¹ * a x✝¹ j✝.2 * (x i✝.2 x✝ * b x✝ j✝.1)) / 2 -/ ring

theorem sy_kr (y) : sy x y * kr a = sy (x * a) (y * a) := by
  ext; simp only [Matrix.mul_apply, sy, of_apply, kr_apply, sum_mul_sum, add_div, add_mul, sum_add_distrib, sum_div]
  --> i✝ : μ × μ;  j✝ : ι × ι
  --> ⊢ ∑ x_1, x i✝.1 x_1.1 * y i✝.2 x_1.2 / 2 * (a x_1.1 j✝.1 * a x_1.2 j✝.2) + ∑ x_1, x i✝.1 x_1.2 * y i✝.2 x_1.1 / 2 * (a x_1.1 j✝.1 * a x_1.2 j✝.2) = ∑ x_1, ∑ i, x i✝.1 x_1 * a x_1 j✝.1 * (y i✝.2 i * a i j✝.2) / 2 + ∑ x_1, ∑ i, x i✝.1 x_1 * a x_1 j✝.2 * (y i✝.2 i * a i j✝.1) / 2
  rw [Fintype.sum_prod_type, Fintype.sum_prod_type_right]; /-> ⊢ ∑ x_1, ∑ y_1, x i✝.1 (x_1, y_1).1 * y i✝.2 (x_1, y_1).2 / 2 * (a (x_1, y_1).1 j✝.1 * a (x_1, y_1).2 j✝.2) + ∑ y_1, ∑ x_1, x i✝.1 (x_1, y_1).2 * y i✝.2 (x_1, y_1).1 / 2 * (a (x_1, y_1).1 j✝.1 * a (x_1, y_1).2 j✝.2) = … -/ congr! 3 <;> ring

theorem trace_sy (a b : Matrix ι ι ℝ) : (sy a b + sy b a).trace = a.trace * b.trace + (a * b).trace := by
  have (a b : Matrix ι ι ℝ) : (sy a b).trace = (a.trace * b.trace + (a * b).trace) / 2 := by
    simp only [trace, Matrix.diag, Matrix.mul_apply, sy, of_apply, sum_mul_sum, ← sum_add_distrib, sum_div, Fintype.sum_prod_type]
  rw [trace_add, this, this, trace_mul_comm]; /-> ⊢ (a.trace * b.trace + (b * a).trace) / 2 + (b.trace * a.trace + (b * a).trace) / 2 = a.trace * b.trace + (b * a).trace -/ ring

namespace Bose
variable (h : Bose M)
include h

theorem add (k : Bose N) : Bose (M + N) := fun i j q => congr($(h i j q) + $(k i j q))

theorem mul [Fintype β] (N : Matrix β μ ℝ) : Bose (M * N) := fun i j q => by simp only [Matrix.mul_apply, h i j]

theorem sy_mul : sy x x * M = kr x * M := by
  ext; simp only [Matrix.mul_apply, sy, of_apply, kr_apply, div_mul_eq_mul_div, ← sum_div, add_mul, sum_add_distrib]
  --> i✝ : μ × μ;  j✝ : β
  --> ⊢ (∑ x_1, x i✝.1 x_1.1 * x i✝.2 x_1.2 * M x_1 j✝ + ∑ x_1, x i✝.1 x_1.2 * x i✝.2 x_1.1 * M x_1 j✝) / 2 = ∑ j, x i✝.1 j.1 * x i✝.2 j.2 * M j j✝
  refine .trans ?_ (add_self_div_two _)
  --> ⊢ … = (… + ∑ j, x i✝.1 j.1 * x i✝.2 j.2 * M j j✝) / 2
  congr 2; /-> ⊢ ∑ x_1, x i✝.1 x_1.2 * x i✝.2 x_1.1 * M x_1 j✝ = ∑ j, x i✝.1 j.1 * x i✝.2 j.2 * M j j✝ -/ exact Fintype.sum_equiv (.prodComm ..) _ _ fun q => congrArg _ (h q.2 q.1 _)

theorem kr [Fintype μ] : Bose (kr x * M) := h.sy_mul x ▸ mul (fun i j q => by dsimp [sy]; ring) M

end Bose

variable [DecidableEq ι] [DecidableEq κ]

def Renewal (a : Matrix ι ι ℝ) (x : Matrix κ ι ℝ) (S : Matrix (ι × ι) (ι × ι) ℝ) (W : Matrix (κ × κ) (κ × κ) ℝ) (Z : ℕ → Matrix (κ × κ) (κ × κ) ℝ) : Prop := ∀ m,
  Bose (Z m) ∧ Bose (Z m)ᵀ ∧ Z m = ∑ j ∈ range m, (kr (x * a ^ j) * (S * kr (x * a ^ (m - 1 - j))ᵀ) + kr (x * a ^ j * xᵀ) * W * Z (m - 1 - j))

theorem dyson {a : Matrix ι ι ℝ} {x : Matrix κ ι ℝ} {A S : Matrix (ι × ι) (ι × ι) ℝ} {W : Matrix (κ × κ) (κ × κ) ℝ} (e : A = sy a a + kr xᵀ * W * kr x)
    (ha : aᵀ = a) (hA : Bose A) (hS : Bose S) (tS : Sᵀ = S) : ∃ Z, Renewal a x S W Z ∧ ∀ m, (A ^ m * S).trace = (kr (a ^ m) * S).trace + (W * Z m).trace := by
  obtain ⟨U, z, s⟩ : ∃ U : ℕ → _, U 0 = 0 ∧ ∀ m, U (m + 1) = A * U m + S * kr (a ^ m) := ⟨Nat.rec (0 : Matrix _ (ι × ι) ℝ) fun m U => A * U + S * kr (a ^ m), rfl, fun _ => rfl⟩
  --> U : ℕ → Matrix (ι × ι) (ι × ι) ℝ;  z : U 0 = 0;  s : ∀ (m : ℕ), U (m + 1) = A * U m + S * kr (a ^ m)
  set V := kr xᵀ * W * kr x
  replace e {M : Matrix _ (ι × ι) ℝ} (h : Bose M) : A * M = kr a * M + V * M := by rw [e, add_mul, h.sy_mul]
  have H (m) : Bose (U m) ∧ Bose (U m)ᵀ ∧ A * U m + S * kr (a ^ m) = U m * kr a + A ^ m * S ∧ U m = ∑ j ∈ range m, kr (a ^ j) * (S * kr (a ^ (m - 1 - j)) + V * U (m - 1 - j)) := by
    have o : kr (1 : Matrix ι ι ℝ) = 1 := one_kronecker_one
    induction m with
    --> ⊢ Bose (U 0) ∧ Bose (U 0)ᵀ ∧ A * U 0 + S * kr (a ^ 0) = U 0 * kr a + A ^ 0 * S ∧ U 0 = ∑ j ∈ range 0, kr (a ^ j) * (S * kr (a ^ (0 - 1 - j)) + V * U (0 - 1 - j))
    | zero => simp [z, Bose, o]
    | succ m h =>
      --> h : Bose (U m) ∧ Bose (U m)ᵀ ∧ A * U m + S * kr (a ^ m) = U m * kr a + A ^ m * S ∧ U m = ∑ j ∈ range m, kr (a ^ j) * (S * kr (a ^ (m - 1 - j)) + V * U (m - 1 - j))
      --> ⊢ Bose (U (m + 1)) ∧ Bose (U (m + 1))ᵀ ∧ A * U (m + 1) + S * kr (a ^ (m + 1)) = U (m + 1) * kr a + A ^ (m + 1) * S ∧ U (m + 1) = ∑ j ∈ range (m + 1), kr (a ^ j) * (S * kr (a ^ (m + 1 - 1 - j)) + V * U (m + 1 - 1 - j))
      obtain ⟨p, q, r, t⟩ := h
      --> p : Bose (U m);  q : Bose (U m)ᵀ;  r : A * U m + S * kr (a ^ m) = U m * kr a + A ^ m * S
      --> t : U m = ∑ j ∈ range m, kr (a ^ j) * (S * kr (a ^ (m - 1 - j)) + V * U (m - 1 - j))
      rw [s, transpose_add, transpose_mul, transpose_mul, tS]
      --> ⊢ Bose (A * U m + S * kr (a ^ m)) ∧ Bose ((U m)ᵀ * Aᵀ + (kr (a ^ m))ᵀ * S) ∧ A * (A * U m + S * kr (a ^ m)) + S * kr (a ^ (m + 1)) = (A * U m + S * kr (a ^ m)) * kr a + A ^ (m + 1) * S ∧ A * U m + S * kr (a ^ m) = …
      refine ⟨(hA.mul _).add (hS.mul _), (q.mul _).add (hS.kr (a ^ m)ᵀ), ?_, ?_⟩
      --> ⊢ A * (A * U m + S * kr (a ^ m)) + S * kr (a ^ (m + 1)) = (A * U m + S * kr (a ^ m)) * kr a + A ^ (m + 1) * S
      · nth_rw 1 [r]; rw [pow_succ, pow_succ', ← kr_mul]; /-> ⊢ A * (U m * kr a + A ^ m * S) + S * (kr (a ^ m) * kr a) = (A * U m + S * kr (a ^ m)) * kr a + A * A ^ m * S -/ noncomm_ring
      --> ⊢ A * U m + S * kr (a ^ m) = ∑ j ∈ range (m + 1), kr (a ^ j) * (S * kr (a ^ (m + 1 - 1 - j)) + V * U (m + 1 - 1 - j))
      · rw [e p, sum_range_succ']; nth_rw 1 [t]
        --> ⊢ kr a * ∑ j ∈ range m, kr (a ^ j) * (S * kr (a ^ (m - 1 - j)) + V * U (m - 1 - j)) + V * U m + S * kr (a ^ m) = ∑ k ∈ range m, kr (a ^ (k + 1)) * (S * kr (a ^ (m + 1 - 1 - (k + 1))) + V * U (m + 1 - 1 - (k + 1))) + kr (a ^ 0) * (S * kr (a ^ (m + 1 - 1 - 0)) + V * U (m + 1 - 1 - 0))
        simp [Finset.mul_sum, pow_succ', ← kr_mul, mul_assoc, o, Nat.sub_sub, add_comm 1]; /-> ⊢ ∑ i ∈ range m, kr a * (kr (a ^ i) * (S * kr (a ^ (m - (i + 1))) + V * U (m - (i + 1)))) + V * U m + S * kr (a ^ m) = ∑ x ∈ range m, kr a * (kr (a ^ x) * (S * kr (a ^ (m - (x + 1))) + V * U (m - (x + 1)))) + (S * kr (a ^ m) + V * U m) -/ abel
  refine ⟨fun m => kr x * U m * kr xᵀ, fun m => ⟨((H m).1.kr x).mul _, ?_, ?_⟩, fun m => ?_⟩ <;> dsimp only
  --> m : ℕ  ⊢ Bose (kr x * U m * kr xᵀ)ᵀ
  · simp only [transpose_mul]; /-> ⊢ Bose ((kr xᵀ)ᵀ * ((U m)ᵀ * (kr x)ᵀ)) -/ exact ((H m).2.1.mul _).kr x
  --> m : ℕ
  --> ⊢ kr x * U m * kr xᵀ = ∑ j ∈ range m, (kr (x * a ^ j) * (S * kr (x * a ^ (m - 1 - j))ᵀ) + kr (x * a ^ j * xᵀ) * W * (kr x * U (m - 1 - j) * kr xᵀ))
  · rw [(H m).2.2.2]; /-> ⊢ (kr x * ∑ j ∈ range m, kr (a ^ j) * (S * kr (a ^ (m - 1 - j)) + V * U (m - 1 - j))) * kr xᵀ = … -/ simp only [Matrix.mul_sum, Matrix.sum_mul, transpose_mul, transpose_pow, ha, ← kr_mul, Matrix.mul_add, Matrix.add_mul, Matrix.mul_assoc, V]
  --> m : ℕ  ⊢ (A ^ m * S).trace = (kr (a ^ m) * S).trace + (W * (kr x * U m * kr xᵀ)).trace
  · have := congrArg trace (H m).2.2.1
    --> this : (A * U m + S * kr (a ^ m)).trace = (U m * kr a + A ^ m * S).trace
    simp only [e (H m).1, trace_add, trace_mul_comm S, trace_mul_comm (U m), V] at this
    --> this : (kr a * U m).trace + (kr xᵀ * W * kr x * U m).trace + (kr (a ^ m) * S).trace = (kr a * U m).trace + (A ^ m * S).trace
    rw [← Matrix.mul_assoc, trace_mul_comm _ (kr xᵀ)]
    --> ⊢ (A ^ m * S).trace = (kr (a ^ m) * S).trace + (kr xᵀ * (W * (kr x * U m))).trace
    simp only [Matrix.mul_assoc] at this ⊢; /-> this : (kr a * U m).trace + (kr xᵀ * (W * (kr x * U m))).trace + (kr (a ^ m) * S).trace = … -/ linarith only [this]

end Cb.Op
end
end

section -- Op.Wick
/-! Ladder operators on arrays of derivatives, and the first columns of `exp (z t w) Ψ (X (z - w))`. -/

set_option maxHeartbeats 200000
noncomputable section
namespace Cb.Op
open Real Finset Matrix Cb.Fock RealInnerProductSpace

abbrev Arr (ι : Type) := (ι → ℕ) → ℝ

variable {ι κ : Type} [DecidableEq ι] [DecidableEq κ] (i j k l : ι) (c d : Arr ι) (t : ι → ℝ) (L s : ℕ)

def D : Arr ι →ₗ[ℝ] Arr ι := .funLeft ℝ ℝ (unit i + ·)

def Z : Arr ι →ₗ[ℝ] Arr ι := .pi fun m => (m i : ℝ) • .proj (m - unit i)

theorem D_apply (m) : D i c m = c (unit i + m) := rfl

theorem Z_apply (m) : Z i c m = m i * c (m - unit i) := rfl

theorem D_comm : D i (D j c) = D j (D i c) := funext fun _ => congrArg c (add_left_comm ..)

theorem D_Z : D i (Z j c) = Z j (D i c) + (1 : Matrix ι ι ℝ) i j • c := by
  ext m
  --> m : ι → ℕ  ⊢ (D i) ((Z j) c) m = ((Z j) ((D i) c) + 1 i j • c) m
  have e : (m j : ℝ) * c (unit i + (m - unit j)) = m j * c (unit i + m - unit j) := by
    by_cases h : m j = 0
    --> h : m j = 0
    · simp [h]
    --> h : ¬m j = 0
    · congr 2; ext a; simp [Pi.single_apply]; /-> a : ι  ⊢ (if a = i then 1 else 0) + (m a - if a = j then 1 else 0) = (if a = i then 1 else 0) + m a - if a = j then 1 else 0 -/ grind
  simp only [Pi.add_apply, D_apply, Z_apply, e]
  --> ⊢ ↑(unit i j + m j) * c (unit i + m - unit j) = ↑(m j) * c (unit i + m - unit j) + (1 i j • c) m
  by_cases h : i = j <;> simp [h, add_mul, add_comm, one_apply]

def step := t i • Z i c - D i c

def col := D i (D j c) - t i • Z i (D j c) - t j • Z j (D i c) + (t i * t j) • Z i (Z j c)

theorem col_eq : col i j c t = step i (step j c t) t + diagonal t i j • c := by
  simp only [col, step, map_sub, map_smul, D_Z]; rw [show diagonal t i j = (1 : Matrix ι ι ℝ) i j * t j by simp +contextual [one_apply, diagonal_apply]]; /-> ⊢ (D i) ((D j) c) - t i • (Z i) ((D j) c) - t j • (Z j) ((D i) c) + (t i * t j) • (Z i) ((Z j) c) = t i • (t j • (Z i) ((Z j) c) - (Z i) ((D j) c)) - (t j • ((Z j) ((D i) c) + 1 i j • c) - (D i) ((D j) c)) + (1 i j * t j) • c -/ module

variable [Fintype ι] [Fintype κ]

def dot : Arr ι →ₗ[ℝ] Arr ι →ₗ[ℝ] ℝ := .mk₂ ℝ (fun c d => avg L fun m => c m * d m)
  (by simp [add_mul, avg_add]) (by simp [mul_assoc, mul_avg]) (by simp [mul_add, avg_add]) (by simp [← mul_avg, mul_left_comm])

theorem dot_eq : dot L c d = avg L fun m => c m * d m := rfl

theorem dot_comm : dot L c d = dot L d c := avg_congr fun _ _ => mul_comm ..

theorem dot_self : dot L c c = nrm L c ^ 2 := by rw [nrm_sq]; /-> ⊢ ((dot L) c) c = avg L fun x => c x ^ 2 -/ simp only [sq, dot_eq]

theorem dot_pos : 0 ≤ dot L c c := dot_self c L ▸ sq_nonneg _

theorem dot_zero : dot 0 c d = c 0 * d 0 := avg_zero _

theorem dot_succ : dot (L + 1) c d = (∑ i, dot L (D i c) (D i d)) / (L + 1) := avg_succ ..

theorem dot_Z : dot L (Z i c) d = if L = 0 then 0 else dot (L - 1) c (D i d) := by
  induction L generalizing c d with
  --> ⊢ ((dot 0) ((Z i) c)) d = if 0 = 0 then 0 else ((dot (0 - 1)) c) ((D i) d)
  | zero => simp [dot_zero, Z_apply]
  | succ L h =>
    --> h : ∀ (c d : Arr ι), ((dot L) ((Z i) c)) d = if L = 0 then 0 else ((dot (L - 1)) c) ((D i) d)
    --> ⊢ ((dot (L + 1)) ((Z i) c)) d = if L + 1 = 0 then 0 else ((dot (L + 1 - 1)) c) ((D i) d)
    rw [dot_succ]; simp only [D_Z, LinearMap.map_add₂, LinearMap.map_smul₂, h]
    --> ⊢ (∑ x, ((if L = 0 then 0 else ((dot (L - 1)) ((D x) c)) ((D i) ((D x) d))) + 1 x i • ((dot L) c) ((D x) d))) / (↑L + 1) = …
    cases L <;> simp [one_apply, sum_add_distrib, dot_succ, D_comm i]; /-> h : ∀ (c d : Arr ι), ((dot (n✝ + 1)) ((Z i) c)) d = if n✝ + 1 = 0 then 0 else ((dot (n✝ + 1 - 1)) c) ((D i) d)  ⊢ (∑ x, ((dot n✝) ((D x) c)) ((D x) ((D i) d)) + (∑ x, ((dot n✝) ((D x) c)) ((D x) ((D i) d))) / (↑n✝ + 1)) / (↑n✝ + 1 + 1) = (∑ x, ((dot n✝) ((D x) c)) ((D x) ((D i) d))) / (↑n✝ + 1) -/ field

def size := ∑ l ∈ range L, dot l c c

theorem size_add (a b : ℝ) : size (a • c + b • d) L ≤ 2 * (a ^ 2 * size c L + b ^ 2 * size d L) := by
  simp only [size, Finset.mul_sum, ← sum_add_distrib, dot_eq, ← mul_avg, ← avg_add]
  --> ⊢ (∑ l ∈ range L, avg l fun m => (a • c + b • d) m * (a • c + b • d) m) ≤ ∑ x ∈ range L, avg x fun x => 2 * (a ^ 2 * (c x * c x) + b ^ 2 * (d x * d x))
  exact sum_le_sum fun l _ => avg_le fun m => by dsimp; /-> l : ℕ;  x✝ : l ∈ range L;  m : ι → ℕ  ⊢ (a * c m + b * d m) * (a * c m + b * d m) ≤ 2 * (a ^ 2 * (c m * c m) + b ^ 2 * (d m * d m)) -/ linarith [sq_nonneg (a * c m - b * d m)]

theorem size_mono {L s} (h : L ≤ s := by omega) : size c L ≤ size c s := sum_le_sum_of_subset_of_nonneg (range_mono h) fun _ _ _ => dot_pos ..

theorem size_step (h : L < 8) : ∑ i, size (step i c t) (L + 1) ≤ 16 * (1 + ∑ i, t i ^ 2) * size c (L + 2) := by
  have e {l} (m : l ∈ range (L + 1)) : (l + 1 : ℝ) ≤ 8 := mod_cast (mem_range.1 m).trans_le h
  have a (i) : size (Z i c) (L + 1) ≤ 8 * size c (L + 2) := by
    grw [size_mono (s := L + 2) (Z i c), ← size_mono c (L := L + 1) (s := L + 2), size, sum_range_succ', dot_Z, if_pos rfl, add_zero, size, Finset.mul_sum]
    --> ⊢ ∑ k ∈ range (L + 1), ((dot (k + 1)) ((Z i) c)) ((Z i) c) ≤ ∑ i ∈ range (L + 1), 8 * ((dot i) c) c
    gcongr with l m
    --> l : ℕ;  m : l ∈ range (L + 1)  ⊢ ((dot (l + 1)) ((Z i) c)) ((Z i) c) ≤ 8 * ((dot l) c) c
    grw [← e m, dot_Z, if_neg (by omega), dot_eq, dot_eq, ← mul_avg]
    --> ⊢ (avg (l + 1 - 1) fun m => c m * (D i) ((Z i) c) m) ≤ avg l fun x => (↑l + 1) * (c x * c x)
    refine sum_le_sum fun n h => div_le_div_of_nonneg_right ?_ (fact_pos n).le
    --> n : ι → ℕ;  h : n ∈ mons (l + 1 - 1)
    --> ⊢ (fun m => c m * (D i) ((Z i) c) m) n ≤ (fun x => (↑l + 1) * (c x * c x)) n
    have : (n i : ℝ) ≤ l := mod_cast (single_le_sum (by simp) (mem_univ i)).trans (mem_mons.1 h).le
    simp [D_apply, Z_apply]; /-> ⊢ c n * ((1 + ↑(n i)) * c n) ≤ (↑l + 1) * (c n * c n) -/ linear_combination c n ^ 2 * this
    --> ⊢ 0 ≤ ((dot l) c) c
    exact dot_pos ..
  have b : ∑ i, size (D i c) (L + 1) ≤ 8 * size c (L + 2) := by
    unfold size
    --> ⊢ ∑ i, ∑ l ∈ range (L + 1), ((dot l) ((D i) c)) ((D i) c) ≤ 8 * ∑ l ∈ range (L + 2), ((dot l) c) c
    grw [sum_comm, sum_range_succ' _ (L + 1), ← dot_pos c 0, add_zero, Finset.mul_sum]
    --> ⊢ ∑ y ∈ range (L + 1), ∑ x, ((dot y) ((D x) c)) ((D x) c) ≤ ∑ i ∈ range (L + 1), 8 * ((dot (i + 1)) c) c
    gcongr with l m
    --> l : ℕ;  m : l ∈ range (L + 1)  ⊢ ∑ x, ((dot l) ((D x) c)) ((D x) c) ≤ 8 * ((dot (l + 1)) c) c
    grw [← e m, dot_succ, mul_div_cancel₀]
    --> ⊢ ↑l + 1 ≠ 0
    exacts [by positivity, dot_pos ..]
  simp only [step, sub_eq_add_neg, ← neg_one_smul ℝ (D _ c)]
  --> ⊢ ∑ x, size (t x • (Z x) c + -1 • (D x) c) (L + 1) ≤ 16 * (1 + ∑ i, t i ^ 2) * size c (L + 2)
  grw [size_add, a, ← Finset.mul_sum, sum_add_distrib, ← Finset.sum_mul, ← Finset.mul_sum, b]; /-> ⊢ 2 * ((∑ i, t i ^ 2) * (8 * size c (L + 2)) + (-1) ^ 2 * (8 * size c (L + 2))) ≤ … -/ linarith

theorem size_col : (∑ i, ∑ j, size (col i j c t) 7) / 2 ≤ ((16 * (1 + ∑ i, t i ^ 2)) ^ 2 + ∑ i, t i ^ 2) * size c 9 := by
  simp only [col_eq]
  --> ⊢ (∑ x, ∑ x_1, size (step x (step x_1 c t) t + diagonal t x x_1 • c) 7) / 2 ≤ …
  have a (c d : Arr ι) := size_add c d 7 1
  --> a : ∀ (c d : Arr ι) (b : ℝ), size (1 • c + b • d) 7 ≤ 2 * (1 ^ 2 * size c 7 + b ^ 2 * size d 7)
  simp only [one_smul] at a
  --> a : ∀ (c d : Arr ι) (b : ℝ), size (c + b • d) 7 ≤ 2 * (1 ^ 2 * size c 7 + b ^ 2 * size d 7)
  grw [a, sum_comm]
  --> ⊢ (∑ y, ∑ x, 2 * (1 ^ 2 * size (step x (step y c t) t) 7 + diagonal t x y ^ 2 * size c 7)) / 2 ≤ …
  simp only [← Finset.mul_sum, sum_add_distrib, ← Finset.sum_mul]
  --> ⊢ 2 * (1 ^ 2 * ∑ i, ∑ i_1, size (step i_1 (step i c t) t) 7 + (∑ i, ∑ i_1, diagonal t i_1 i ^ 2) * size c 7) / 2 ≤ …
  grw [size_step _ t 6 (by decide), ← Finset.mul_sum, size_step _ t 7 (by decide), size_mono c (L := 7) (s := 9)]
  --> ⊢ 2 * (1 ^ 2 * (16 * (1 + ∑ i, t i ^ 2) * (16 * (1 + ∑ i, t i ^ 2) * size c (7 + 2))) + (∑ i, ∑ i_1, diagonal t i_1 i ^ 2) * size c 9) / 2 ≤ …
  simp [diagonal_apply]; /-> ⊢ 16 * (1 + ∑ i, t i ^ 2) * (16 * (1 + ∑ i, t i ^ 2) * size c 9) + (∑ i, t i ^ 2) * size c 9 ≤ … -/ linarith

/-! ## Substitution -/

variable (X : Matrix κ ι ℝ)

instance : LeftCommutative fun i (φ : Arr κ →ₗ[ℝ] ℝ) => φ ∘ₗ ∑ a, X a i • D a := ⟨fun i j φ => LinearMap.ext fun c => by
  --> ⊢ ((φ ∘ₗ ∑ a, X a j • D a) ∘ₗ ∑ a, X a i • D a) c = ((φ ∘ₗ ∑ a, X a i • D a) ∘ₗ ∑ a, X a j • D a) c
  simp [Finset.mul_sum]; rw [sum_comm]; congr! 2; /-> x✝¹ : κ;  a✝¹ : x✝¹ ∈ univ;  x✝ : κ;  a✝ : x✝ ∈ univ  ⊢ X x✝ j * (X x✝¹ i * φ ((D x✝) ((D x✝¹) c))) = X x✝¹ i * (X x✝ j * φ ((D x✝¹) ((D x✝) c))) -/ rw [D_comm, mul_left_comm]⟩

def subst : Arr κ →ₗ[ℝ] Arr ι := .pi fun m => (∑ i, m i • {i} : Multiset ι).foldr (fun i (φ : Arr κ →ₗ[ℝ] ℝ) => φ ∘ₗ ∑ a, X a i • D a) (.proj 0)

theorem subst_zero (c) : subst X c 0 = c 0 := by simp [subst]

theorem D_subst (c) : D i (subst X c) = ∑ a, X a i • subst X (D a c) := by ext; /-> x✝ : ι → ℕ  ⊢ (D i) ((subst X) c) x✝ = (∑ a, X a i • (subst X) ((D a) c)) x✝ -/ simp [D_apply i, subst, add_smul, sum_add_distrib, Pi.single_apply]

theorem dot_subst {β} (u : β → Arr ι) (v : β → Arr κ) (f : κ → β → β) (z : ∀ b, u b 0 = v b 0) (hu : ∀ a b, u (f a b) = ∑ i, X a i • D i (u b))
    (hv : ∀ a b, D a (v b) = v (f a b)) (c b) : dot L (subst X c) (u b) = dot L c (v b) := by
  induction L generalizing c b with
  --> ⊢ ((dot 0) ((subst X) c)) (u b) = ((dot 0) c) (v b)
  | zero => simp only [dot_zero, subst_zero, z]
  --> h : ∀ (c : Arr κ) (b : β), ((dot L) ((subst X) c)) (u b) = ((dot L) c) (v b)
  --> ⊢ ((dot (L + 1)) ((subst X) c)) (u b) = ((dot (L + 1)) c) (v b)
  | succ L h => simp [dot_succ, D_subst, hv, ← h, hu]; /-> ⊢ (∑ x, ∑ x_1, X x_1 x * ((dot L) ((subst X) ((D x_1) c))) ((D x) (u b))) / (↑L + 1) = (∑ x, ∑ x_1, X x x_1 * ((dot L) ((subst X) ((D x) c))) ((D x_1) (u b))) / (↑L + 1) -/ rw [sum_comm]

theorem subst_iso {X : Matrix κ ι ℝ} (h : X * Xᵀ = 1) : ∀ c d, dot L (subst X c) (subst X d) = dot L c d :=
  dot_subst L X _ id (D ·) (subst_zero X) (fun a b => by
    --> ⊢ (subst X) ((D a) b) = ∑ i, X a i • (D i) ((subst X) b)
    simp only [D_subst, smul_sum, smul_smul]; rw [sum_comm]
    --> ⊢ (subst X) ((D a) b) = ∑ y, ∑ x, (X a x * X y x) • (subst X) ((D y) b)
    simp [← sum_smul, show ∀ b, ∑ i, X a i * X b i = _ from congrFun₂ h a, one_apply]) fun _ _ => rfl

theorem hasDer_poly : HasDer (poly L c) fun n => if deg n = L then c n else 0 := fun z => (hasSum_avg ..).congr_fun fun n => by dsimp only; /-> ⊢ (if deg n = L then c n else 0) / fact n * pw z n = if deg n = L then c n * pw z n / fact n else 0 -/ split <;> ring

theorem eq_subst {f c d} (h : HasDer f c) (k : HasDer (f <| X *ᵥ ·) d) : d = subst X c := funext fun n => by
  --> ⊢ d n = (subst X) c n
  suffices e : ∀ z, poly (deg n) d z = poly (deg n) (subst X c) z by simpa using congrFun (((hasDer_poly _ _).congr e).unique (hasDer_poly _ _)) n
  intro z
  --> z : ι → ℝ
  trans poly (deg n) c (X *ᵥ z)
  --> ⊢ poly (deg n) d z = poly (deg n) c (X *ᵥ z)
  · simpa using (hasSum_fiber (d := id) (k.ray z) (by simpa only [mulVec_smul] using h.ray _) (deg n)).tsum_eq
  --> ⊢ poly (deg n) c (X *ᵥ z) = poly (deg n) ((subst X) c) z
  simpa [dot_eq, poly] using (dot_subst (deg n) X (fun r : ℝ => r • pw z) (· • pw (X *ᵥ z)) (fun a r => (X *ᵥ z) a * r) (by simp [pw])
    (fun a r => by ext; simp [D_apply, pw_add, pw_single, mulVec, dotProduct, Finset.sum_mul]; congr! 1; /-> a : κ;  r : ℝ;  x✝ : ι;  a✝ : x✝ ∈ univ  ⊢ X a x✝ * z x✝ * r * pw z x✝¹ = X a x✝ * (r * (z x✝ * pw z x✝¹)) -/ ring)
    (fun a r => by ext; simp [D_apply, pw_add, pw_single]; ring) c 1).symm

/-! ## Wick's theorem, for the degrees in `P` -/

variable (P : ℕ → Prop) [DecidablePred P]

def pair : Arr ι →ₗ[ℝ] Arr ι →ₗ[ℝ] ℝ := ∑ L ∈ range 8 with L + s < 8 ∧ P (L + s), dot L

theorem pair_eq : pair s P c d = ∑ L ∈ range 8, if L + s < 8 ∧ P (L + s) then dot L c d else 0 := by simp [pair, ← sum_filter]

theorem pair_symm : pair s P c d = pair s P d c := by simp only [pair_eq, dot_comm c]

theorem pair_Z : pair s P (Z i c) d = pair (s + 1) P c (D i d) := by
  rw [pair_eq, pair_eq, sum_range_succ', sum_range_succ _ 7, if_neg (c := 7 + _ < _ ∧ _) (by omega)]
  --> ⊢ ((∑ k ∈ range 7, if k + 1 + s < 8 ∧ P (k + 1 + s) then ((dot (k + 1)) ((Z i) c)) d else 0) + if 0 + s < 8 ∧ P (0 + s) then ((dot 0) ((Z i) c)) d else 0) = (∑ x ∈ range 7, if x + (s + 1) < 8 ∧ P (x + (s + 1)) then ((dot x) c) ((D i) d) else 0) + 0
  simp [dot_Z, add_assoc, add_comm 1]

theorem pair_Z' : pair s P c (Z i d) = pair (s + 1) P (D i c) d := by rw [pair_symm, pair_Z, pair_symm]

/-- A leg on the right if `h`. -/
def leg (h : Bool) (F : ℕ → Arr ι →ₗ[ℝ] Arr ι →ₗ[ℝ] ℝ) (s) :=
  ∑ g : Bool, (if g then t i else -1) • if g = h then F (s + g.toNat) ∘ₗ D i else (F (s + g.toNat)).compl₂ (D i)

theorem leg_apply (F) : leg i t false F s c d = t i * F (s + 1) c (D i d) - F s (D i c) d ∧ leg i t true F s c d = t i * F (s + 1) (D i c) d - F s c (D i d) := by
  simp [leg, sub_eq_add_neg]

theorem wick₁ : pair 0 P (step i c t) (step j c t) = leg i t false (leg j t true (pair · P)) 0 c c + pair 1 P c c * (t i * (1 : Matrix ι ι ℝ) i j * t j) := by
  simp [step, leg_apply, pair_Z', D_Z, pair_Z, D_comm j i]; /-> ⊢ t i * (t j * ((pair 2 P) ((D j) c)) ((D i) c) + t j * (1 i j * ((pair 1 P) c) c) - ((pair 1 P) c) ((D i) ((D j) c))) - (t j * ((pair 1 P) ((D i) ((D j) c))) c - ((pair 0 P) ((D i) c)) ((D j) c)) = t i * (t j * ((pair 2 P) ((D j) c)) ((D i) c) - ((pair 1 P) c) ((D i) ((D j) c))) - (t j * ((pair 1 P) ((D i) ((D j) c))) c - ((pair 0 P) ((D i) c)) ((D j) c)) + … -/ ring

theorem wick₂ {S F : Matrix ι ι ℝ} (hs : ∀ i j, S i j = t i * (1 : Matrix ι ι ℝ) i j * t j)
    (hf : ∀ i j, F i j = leg i t false (leg j t true (pair · P)) 1 c c + pair 2 P c c / 2 * S i j) : pair 0 P (col i j c t) (col k l c t)
    = S i k * F j l + S i l * F j k + F i k * S j l + F i l * S j k + leg i t false (leg j t false (leg k t true (leg l t true (pair · P)))) 0 c c := by
  simp [col, leg_apply, pair_Z', D_Z, pair_Z, hs, hf, D_comm j i, D_comm k i, D_comm l i, D_comm k j, D_comm l j, D_comm l k]; ring

/-! ## Vectors -/

def mono (m : ι → ℕ) : Fock ι := √(fact m) • basis m

theorem inner_mono (m) (x : Fock ι) : ⟪mono m, x⟫ = x.der m := by rw [mono, real_inner_smul_left, basis_inner, ← mul_assoc, sq_fact, der]

theorem der_sub (x y : Fock ι) : (x - y).der = x.der - y.der := by ext; /-> x✝ : ι → ℕ  ⊢ (x - y).der x✝ = (x.der - y.der) x✝ -/ simp only [← inner_mono, inner_sub_right, Pi.sub_apply]

theorem der_smul (a : ℝ) (x : Fock ι) : (a • x).der = a • x.der := by ext; /-> x✝ : ι → ℕ  ⊢ (a • x).der x✝ = (a • x.der) x✝ -/ simp [← inner_mono, inner_smul_right]

theorem inner_pair (h : ∀ L, P L → L < 8) (x y : Fock ι) : ⟪cut (P <| deg ·) x, cut (P <| deg ·) y⟫ = pair 0 P x.der y.der := by
  rw [pair_eq, ← sum_filter]
  --> ⊢ … = ∑ a ∈ range 8 with a + 0 < 8 ∧ P (a + 0), ((dot a) x.der) y.der
  refine (hasSum_inner ..).unique ((hasSum_sum fun L _ => hasSum_avg L _).congr_fun fun n => ?_)
  --> n : ι → ℕ
  --> ⊢ fact n * (((cut fun x => P (deg x)) x).coeff n * ((cut fun x => P (deg x)) y).coeff n) = ∑ i ∈ range 8 with i + 0 < 8 ∧ P (i + 0), if deg n = i then x.der n * y.der n / fact n else 0
  by_cases p : P (deg n) <;> simp [coeff_cut, p, h, der]; /-> p : P (deg n)  ⊢ fact n * (x.coeff n * y.coeff n) = fact n * x.coeff n * (fact n * y.coeff n) / fact n -/ field [(fact_pos n).ne']

theorem exists_vec : ∃ x : Fock ι, ∀ m, deg m < 8 → x.der m = c m := by
  obtain ⟨x, h⟩ := exists_coeff (c := fun n => Fock.trunc 7 c n / fact n) ((Low.hasSum (N := 7) (c := (Fock.trunc 7 c · ^ 2))
    fun n h => by simp [low_trunc n h]).summable.congr fun n => by field [(fact_pos n).ne'])
  --> x : Fock ι;  h : ∀ (n : ι → ℕ), x.coeff n = trunc 7 c n / fact n
  exact ⟨x, fun m l => by rw [der, h, mul_div_cancel₀ _ (fact_pos m).ne', Fock.trunc, if_pos (by omega)]⟩

theorem hasDer_dir {f g c} {a : _ → ℝ} {b} (h : HasDer f c) (v : ι → ℝ) (e : ∀ z (r : ℝ), f (z + r • v) = exp (r * a z) * exp (r ^ 2 * b) * f z)
    (k : ∀ z, g z = a z * f z) : HasDer g fun m => ∑ i, v i * D i c m := fun z => by
  --> ⊢ HasSum (fun n => (fun n => (fun m => ∑ i, v i * (D i) c m) n / fact n) n * pw z n) (g z)
  have A (r : ℝ) : HasSum (fun p : _ × _ => r ^ deg p.2 * (pw v p.2 * c (p.2 + p.1) / fact p.2 / fact p.1 * pw z p.1)) (f (z + r • v)) :=
    (h.taylor ..).congr_fun fun p => by rw [pw_scale, add_comm]; /-> r : ℝ;  p : (ι → ℕ) × (ι → ℕ)  ⊢ r ^ deg p.2 * (pw v p.2 * c (p.1 + p.2) / fact p.2 / fact p.1 * pw z p.1) = c (p.1 + p.2) * (pw z p.1 / fact p.1 * (r ^ deg p.2 * pw v p.2 / fact p.2)) -/ ring
  --> A : ∀ (r : ℝ), HasSum (fun p => r ^ deg p.2 * (pw v p.2 * c (p.2 + p.1) / fact p.2 / fact p.1 * pw z p.1)) (f (z + r • v))
  have B (r : ℝ) : HasSum (fun p : ℕ × ℕ => r ^ (p.1 + 2 * p.2) * (a z ^ p.1 / p.1.factorial * b ^ p.2 / p.2.factorial * f z)) (f (z + r • v)) :=
    e z r ▸ ((hasSum_mul (hasSum_exp _) (hasSum_exp _)).mul_right _).congr_fun fun p => by ring
  obtain ⟨p, h⟩ := hasSum_degrees A
  --> p : ℕ → ℝ;  h : ∀ (r : ℝ), HasSum (fun k => r ^ k * p k) (f (z + r • v))
  rw [show g z = p 1 by rw [(hasSum_fiber B h 1).unique (hasSum_single (1, 0) fun _ _ => if_neg (by grind only [cases Prod]))]; /-> ⊢ g z = if (1, 0).1 + 2 * (1, 0).2 = 1 then a z ^ (1, 0).1 / ↑(1, 0).1.factorial * b ^ (1, 0).2 / ↑(1, 0).2.factorial * f z else 0 -/ simp [k]]
  --> ⊢ HasSum (fun n => (fun n => (fun m => ∑ i, v i * (D i) c m) n / fact n) n * pw z n) (p 1)
  refine (hasSum_fiber A h 1).prod_fiberwise fun m => ?_
  --> m : ι → ℕ
  --> ⊢ HasSum (fun c_1 => if deg (m, c_1).2 = 1 then pw v (m, c_1).2 * c ((m, c_1).2 + (m, c_1).1) / fact (m, c_1).2 / fact (m, c_1).1 * pw z (m, c_1).1 else 0) (… m * pw z m)
  simpa [avg_succ 0, avg_zero, pw_single, ite_div, D_apply] using ((hasSum_avg 1 fun n => pw v n * c (n + m)).div_const (fact m)).mul_right (pw z m)

theorem hasDer_Z {f c} (h : HasDer f c) : HasDer (fun z => z i * f z) (Z i c) := (HasTay.sh h (unit i)).congr (by simp [pw_single]) fun n => by
  --> ⊢ sh (unit i) (fun n => c n / fact n) n = (Z i) c n / fact n
  rw [sh, Z_apply]; split
  --> h✝ : unit i ≤ n  ⊢ c (n - unit i) / fact (n - unit i) = ↑(n i) * c (n - unit i) / fact n
  · obtain ⟨m, rfl⟩ := exists_add_of_le ‹_›
    --> m : ι → ℕ;  h✝ : unit i ≤ unit i + m
    --> ⊢ c (unit i + m - unit i) / fact (unit i + m - unit i) = ↑((unit i + m) i) * c (unit i + m - unit i) / fact (unit i + m)
    have : fact (unit i + m) = (1 + m i) * fact m := by
      rw [← Fintype.prod_ite_eq' i (1 + m · : _ → ℝ), fact, fact, ← prod_mul_distrib]
      --> ⊢ ∏ m_1, ↑((unit i + m) m_1).factorial = ∏ x, (if x = i then 1 + ↑(m x) else 1) * ↑(m x).factorial
      congr! 1 with j; /-> j : ι;  a✝ : j ∈ univ  ⊢ ↑((unit i + m) j).factorial = (if j = i then 1 + ↑(m j) else 1) * ↑(m j).factorial -/ by_cases h : j = i <;> simp [h, add_comm, Nat.factorial_succ]
    simp [this]; /-> ⊢ c m / fact m = (1 + ↑(m i)) * c m / ((1 + ↑(m i)) * fact m) -/ field
  --> h✝ : ¬unit i ≤ n  ⊢ 0 = ↑(n i) * c (n - unit i) / fact n
  · simp [show n i = 0 by simp [Pi.le_def, Pi.single_apply] at *; /-> h✝ : ∃ x, n x < if x = i then 1 else 0 -/ grind only]

theorem columns {K : Fock (ι ⊕ ι)} {f c t} {X : Matrix κ ι ℝ} (d : HasDer f c) (h : ∀ z w, K.sym (Sum.elim z w) = exp (z ⬝ᵥ diagonal t *ᵥ w) * f (X *ᵥ (z - w))) :
    (∀ i, (op K (mono (unit i))).der = step i (subst X c) t) ∧ ∀ i j, (op K (mono (unit i + unit j))).der = col i j (subst X c) t := by
  have e (m n) : K.der (Sum.elim m n) = (op K (mono n)).der m := by
    simp only [← inner_mono, mono, map_smul, inner_smul_right, real_inner_smul_left, inner_op, tens_basis]
    --> ⊢ √(fact (m ⊕ᵥ n)) * ⟪basis (m ⊕ᵥ n), K⟫ = √(fact n) * (√(fact m) * ⟪basis (m ⊕ᵥ n), K⟫)
    rw [show fact (Sum.elim m n) = fact m * fact n from Fintype.prod_sum_type _, sqrt_mul (fact_pos m).le]; /-> ⊢ √(fact m) * √(fact n) * ⟪basis (m ⊕ᵥ n), K⟫ = √(fact n) * (√(fact m) * ⟪basis (m ⊕ᵥ n), K⟫) -/ ring
  have z : (op K (mono 0)).der = subst X c := eq_subst X d ((hasDer _).congr fun z => by
    --> z : ι → ℝ  ⊢ ((op K) (mono 0)).sym z = f (X *ᵥ z)
    rw [show (mono 0 : Fock ι) = coh 0 from ext (by simp [mono, fact, sym_basis, sym_coh, pw]), sym_op, h]; /-> ⊢ rexp (z ⬝ᵥ diagonal t *ᵥ 0) * f (X *ᵥ (z - 0)) = f (X *ᵥ z) -/ simp)
  have r (i n) : (op K (mono (unit i + n))).der = step i (op K (mono n)).der t + (t i * n i) • (op K (mono (n - unit i))).der := funext fun m => by
    --> i : ι;  n m : ι → ℕ
    --> ⊢ ((op K) (mono (unit i + n))).der m = (step i ((op K) (mono n)).der t + (t i * ↑(n i)) • ((op K) (mono (n - unit i))).der) m
    have := HasTay.unique (hasDer_dir (a := fun z => t i * (z (.inl i) + z (.inr i))) (b := t i) K.hasDer (Sum.elim (Pi.single i 1) (Pi.single i 1))
      (forall_elim fun z w r => ?_) fun _ => ?_) ((HasTay.add (hasDer_Z (.inl i) K.hasDer) (hasDer_Z (.inr i) K.hasDer)).const_mul (t i))
    --> this : (fun n => (fun m => ∑ i_1, (Pi.single i 1 ⊕ᵥ Pi.single i 1) i_1 * (D i_1) K.der m) n / fact n) = fun x => t i * ((Z (Sum.inl i)) K.der x / fact x + (Z (Sum.inr i)) K.der x / fact x)
    · replace := congrFun this (Sum.elim m n)
      --> this : … (m ⊕ᵥ n) / fact (m ⊕ᵥ n) = t i * ((Z (Sum.inl i)) K.der (m ⊕ᵥ n) / fact (m ⊕ᵥ n) + (Z (Sum.inr i)) K.der (m ⊕ᵥ n) / fact (m ⊕ᵥ n))
      rw [← add_div, mul_div_assoc', div_left_inj' (fact_pos _).ne'] at this
      --> this : … = t i * ((Z (Sum.inl i)) K.der (m ⊕ᵥ n) + (Z (Sum.inr i)) K.der (m ⊕ᵥ n))
      simp [Pi.single_apply] at this
      --> this : (D (Sum.inl i)) K.der (m ⊕ᵥ n) + (D (Sum.inr i)) K.der (m ⊕ᵥ n) = …
      simp only [D_apply, Z_apply, unit, ← Sum.elim_single_zero, ← Sum.elim_zero_single, ← Sum.elim_add_add, ← Sum.elim_sub_sub, e] at this
      --> this : ((op K) (mono (0 + n))).der (Pi.single i 1 + m) + ((op K) (mono (Pi.single i 1 + n))).der (0 + m) = t i * (↑((m ⊕ᵥ n) (Sum.inl i)) * ((op K) (mono (n - 0))).der (m - Pi.single i 1) + ↑((m ⊕ᵥ n) (Sum.inr i)) * ((op K) (mono (n - Pi.single i 1))).der (m - 0))
      simp [step, D_apply, Z_apply] at this ⊢; /-> this : ((op K) (mono n)).der (Pi.single i 1 + m) + … m = t i * (↑(m i) * ((op K) (mono n)).der (m - Pi.single i 1) + ↑(n i) * … m)  ⊢ ((op K) (mono (unit i + n))).der m = t i * (↑(m i) * ((op K) (mono n)).der (m - unit i)) - ((op K) (mono n)).der (unit i + m) + t i * ↑(n i) * ((op K) (mono (n - unit i))).der m -/ linear_combination this
    --> z w : ι → ℝ;  r : ℝ
    --> ⊢ K.sym (z ⊕ᵥ w + r • (Pi.single i 1 ⊕ᵥ Pi.single i 1)) = rexp (r * (t i * ((z ⊕ᵥ w) (Sum.inl i) + (z ⊕ᵥ w) (Sum.inr i)))) * rexp (r ^ 2 * t i) * K.sym (z ⊕ᵥ w)
    · rw [show ∀ a b : ι → ℝ, r • Sum.elim a b = _ from Sum.comp_elim (r * ·), ← Sum.elim_add_add, h, h, add_sub_add_right_eq_sub, ← mul_assoc (_ * _), ← exp_add, ← exp_add]
      --> ⊢ rexp ((z + (fun x => r * x) ∘ Pi.single i 1) ⬝ᵥ diagonal t *ᵥ (w + (fun x => r * x) ∘ Pi.single i 1)) * f (X *ᵥ (z - w)) = rexp (r * … + r ^ 2 * t i + z ⬝ᵥ diagonal t *ᵥ w) * f (X *ᵥ (z - w))
      congr 2; change (z + r • _) ⬝ᵥ _ *ᵥ (w + r • _) = _; dots [single_dotProduct, diagonal_mulVec_single, dotProduct_single, mulVec_diagonal]; simp; /-> ⊢ z ⬝ᵥ diagonal t *ᵥ w + r * (t i * w i) + r * ((z i + r) * t i) = r * (t i * (z i + w i)) + r ^ 2 * t i + z ⬝ᵥ diagonal t *ᵥ w -/ ring
    --> x✝ : ι ⊕ ι → ℝ
    --> ⊢ t i * (x✝ (Sum.inl i) * K.sym x✝ + x✝ (Sum.inr i) * K.sym x✝) = t i * (x✝ (Sum.inl i) + x✝ (Sum.inr i)) * K.sym x✝
    · ring
  have a (i) : (op K (mono (unit i))).der = step i (subst X c) t := by simpa [z] using r i 0
  exact ⟨a, fun i j => by rw [r, a, col_eq]; /-> i j : ι  ⊢ step i (step j ((subst X) c) t) t + (t i * ↑(unit j i)) • ((op K) (mono (unit j - unit i))).der = step i (step j ((subst X) c) t) t + diagonal t i j • (subst X) c -/ by_cases h : i = j <;> simp [h, z]⟩

end Cb.Op
end
end

section -- Op.Gram
/-! Correctness of Gam.py. -/

set_option maxHeartbeats 200000
noncomputable section
namespace Cb.Op
open Real Finset Numerics Cb.Fock Cb.Lay

abbrev opI : opI.Env := env_top% opI
abbrev opJ : opJ.Env := env_top% opJ
abbrev opK : opK.Env := env_top% opK

def arr (e) (m : Mono e) : ℝ := opCoef e (enc m)

structure Deep (e : ℕ) : Prop extends Spec e (4 * e + 3) where
  gam : _root_.Op.Gam.facts

theorem sum_chunks (f : ℕ → ℝ) (w n q) : ∑ j ∈ range q, ∑ r ∈ range (min w (n - w * j)), f (w * j + r) = ∑ r ∈ range (min (w * q) n), f r := by
  induction q with
  --> ⊢ ∑ j ∈ range 0, ∑ r ∈ range (min w (n - w * j)), f (w * j + r) = ∑ r ∈ range (min (w * 0) n), f r
  | zero => simp
  | succ q h =>
    --> h : ∑ j ∈ range q, ∑ r ∈ range (min w (n - w * j)), f (w * j + r) = ∑ r ∈ range (min (w * q) n), f r
    --> ⊢ ∑ j ∈ range (q + 1), ∑ r ∈ range (min w (n - w * j)), f (w * j + r) = ∑ r ∈ range (min (w * (q + 1)) n), f r
    rw [sum_range_succ, h, show min (w * (q + 1)) n = min (w * q) n + min w (n - w * q) by rw [Nat.mul_succ]; omega, sum_range_add]
    --> ⊢ ∑ r ∈ range (min (w * q) n), f r + ∑ r ∈ range (min w (n - w * q)), f (w * q + r) = ∑ x ∈ range (min (w * q) n), f x + ∑ x ∈ range (min w (n - w * q)), f (min (w * q) n + x)
    congr! 3 with r h; rw [mem_range] at h; /-> r : ℕ;  h : r < min w (n - w * q)  ⊢ w * q + r = min (w * q) n + r -/ omega

theorem agree (x y) : (opAgree (x % 16777216) (y % 16777216) : ℝ) = (2 ^ 48 * (layShort x * layShort y) + 16777215 ^ 2) / 2 := by
  simp only [eqn% opAgree, layShort]; push_cast [show ∀ x, x % 16777216 ≤ 16777215 by omega]; /-> ⊢ ↑(x % 16777216) * ↑(y % 16777216) + (16777215 - ↑(x % 16777216)) * (16777215 - ↑(y % 16777216)) = (2 ^ 48 * ((2 * ↑(x % 16777216) - 16777215) * 59604644775390625e-24 * ((2 * ↑(y % 16777216) - 16777215) * 59604644775390625e-24)) + 16777215 ^ 2) / 2 -/ ring

theorem prod_eq (g h) (m : opMass (opCol g) = ∑ r ∈ range (opLen g), opWt (opI_pos (opCol g) + r)) : opProd g h = ∑ r ∈ range (opLen g),
    opWt (opI_pos (opCol g) + r) / (opFac (g / 16384 % 8) : ℝ) * (2 * opAgree (opRow (opJ_pos g + r)) (opRow (opJ_pos h + r)) - 16777215 ^ 2) / 2 ^ 48 := by
  simp only [eqn% opProd, eqn% opChunk, m, Nat.cast_sum, add_assoc, Nat.cast_mul]
  rw [sum_chunks fun r => opWt (_ + r) * opAgree (opRow (_ + r)) (opRow (_ + r)), min_eq_right (Nat.lt_mul_div_succ _ (Nat.succ_pos _)).le]
  --> ⊢ (2 * ∑ r ∈ range (opLen g), ↑(opWt (opI_pos (opCol g) + r)) * … - (∑ x ∈ range (opLen g), ↑(opWt (opI_pos (opCol g) + x))) * 281474943156225) / ↑(opFac (g / 16384 % 8)) / 281474976710656 = ∑ r ∈ range (opLen g), ↑(opWt (opI_pos (opCol g) + r)) / ↑(opFac (g / 16384 % 8)) * (2 * ↑(opAgree (opRow (opJ_pos g + r)) (opRow (opJ_pos h + r))) - 16777215 ^ 2) / 2 ^ 48
  simp only [Finset.mul_sum, Finset.sum_mul, ← sum_sub_distrib, sum_div]
  --> ⊢ ∑ i ∈ range (opLen g), (2 * (↑(opWt (opI_pos (opCol g) + i)) * ↑(opAgree (opRow (opJ_pos g + i)) (opRow (opJ_pos h + i)))) - ↑(opWt (opI_pos (opCol g) + i)) * 281474943156225) / ↑(opFac (g / 16384 % 8)) / 281474976710656 = …
  exact sum_congr rfl fun _ _ => by ring

namespace Deep
variable {e l g h k s : ℕ} (S : Deep e) {m n : Mono e}
include S

theorem deep : 8 ≤ layD (4 * e + 3) := ((fact% S.gam opDeep) e S.he).1

theorem le (h : k ≤ 8 := by omega) : k ≤ layTop e := h.trans (S.deep.trans S.top)

theorem arr_eq (h : deg m ≤ 8) : arr e m = if deg m % 2 = 0 ∧ cls m = 0 then opScale e (deg m) * layShort (layInt (4 * e + 3) (enc m)) else 0 := by
  rw [arr, opCoef, S.deg_enc S.le, S.cls_enc S.le]

theorem arr_zero : arr e 0 = 1 := by simpa [S.arr_eq, deg, cls, sdeg, opScale, S.one_eq] using inv_mul_cancel₀ ((fact% S.gam opDeep) e S.he).2

theorem size_le (h : k ≤ 9) : size (trueDer e (4 * e + 3) - arr e) k ≤ opSize e k := sum_le_sum fun l p => by
  --> ⊢ ((dot l) (trueDer e (4 * e + 3) - arr e)) (trueDer e (4 * e + 3) - arr e) ≤ (layErr (4 * e + 3) l + √(∑ x ∈ range 4, opLost e l x)) ^ 2
  replace p : l ≤ 8 := by rw [mem_range] at p; /-> p : l < k -/ omega
  rw [dot_self]; gcongr; /-> ⊢ 0 ≤ nrm l (trueDer e (4 * e + 3) - arr e) -/ exact nrm_nonneg
  --> ⊢ nrm l (trueDer e (4 * e + 3) - arr e) ≤ layErr (4 * e + 3) l + √(∑ x ∈ range 4, opLost e l x)
  grw [← sub_add_sub_cancel _ (coef e (4 * e + 3)), Pi.add_def, nrm_add]
  --> ⊢ nrm l (trueDer e (4 * e + 3) - coef e (4 * e + 3)) + nrm l (coef e (4 * e + 3) - arr e) ≤ …
  refine add_le_add (S.err l (p.trans S.deep)) (congrArg sqrt ?_).ge
  --> ⊢ ∑ x ∈ range 4, opLost e l x = avg l fun x => (coef e (4 * e + 3) - arr e) x ^ 2
  exact (sum_congr rfl fun x q => S.sum_mon S.le (mem_range.1 q) fun r m a b _ _ => by rw [a, opOff, S.fact_enc S.le]; rfl).trans
    (sum_fiberwise_of_maps_to (fun m _ => mem_range.2 (cls_lt_four m)) _)

theorem row (H : opHas e l (enc m) g = 1) (d : deg m + l ≤ 8) : (g < 131072 * fokCount ∧ g / 16384 % 8 = l ∧ opUse g = 1 ∧ opCol g = 32 * e + 4 * l + cls m ∧ opLen g = layCnt e l (cls m))
    ∧ opMass (opCol g) = ∑ r ∈ range (opLen g), opWt (opI_pos (opCol g) + r) ∧ ∀ r < layCnt e l (cls m), opMon (opI_pos (opCol g) + r) = layMon e l (cls m) r
    ∧ opRow (opJ_pos g + r) = layInt (4 * e + 3) (layAdd (enc m) (layMon e l (cls m) r)) % 16777216 := by
  rw [opHas, one_ne_zero.ite_eq_left_iff] at H
  --> H : g / 131072 = e ∧ g / 16384 % 8 = l ∧ opKey g = enc m ∧ opUse g = 1
  have := S.he
  --> this : e < fokCount
  have := cls_lt_four m
  --> this : cls m < 4
  have a : opCol g = 32 * e + 4 * l + cls m ∧ opLen g = layCnt e l (cls m) := by simp only [opCol, opLen, H, S.cls_enc (m := m) S.le, if_true, and_self]
  have b : opCol g / 32 = e ∧ opCol g % 32 / 4 = l ∧ opCol g % 4 = cls m := by omega
  refine ⟨by omega, by simp only [opMass, b, a.2], fun r p => (and_iff_left_of_imp fun q => ?_).2 ?_⟩
  --> r : ℕ;  p : r < layCnt e l (cls m);  q : opMon (opI_pos (opCol g) + r) = layMon e l (cls m) r
  --> ⊢ opRow (opJ_pos g + r) = layInt (4 * e + 3) (layAdd (enc m) (layMon e l (cls m) r)) % 16777216
  · simp only [opRow, show opJ_find (opJ_pos g + r) = g from opJ.found (by omega) (by omega), Nat.add_sub_cancel_left, q, H]
  --> r : ℕ;  p : r < layCnt e l (cls m)  ⊢ opMon (opI_pos (opCol g) + r) = layMon e l (cls m) r
  · simp only [opMon, show opI_find (opI_pos (opCol g) + r) = _ from opI.found (by omega) (by simpa only [b]), Nat.add_sub_cancel_left, b]

theorem memo (p : deg m + l ≤ 8) (q : deg n + l ≤ 8) (c : cls n = cls m) :
    opMemo e l (enc m) (enc n) g h = ∑ r ∈ range (layCnt e l (cls m)), opTerm e (enc m) (enc n) (layMon e l (cls m) r) := by
  rw [opMemo, S.cls_enc S.le, ite_eq_right_iff]
  --> ⊢ opHas e l (enc m) g = 1 ∧ opHas e l (enc n) h = 1 ∧ g ≤ h ∧ h - g < opMates g → opTab (opK_pos g + (h - g)) = …
  intro ⟨a, b, u, v⟩
  --> a : opHas e l (enc m) g = 1;  b : opHas e l (enc n) h = 1;  u : g ≤ h;  v : h - g < opMates g
  replace a := S.row a p
  --> a : (g < 131072 * fokCount ∧ g / 16384 % 8 = l ∧ opUse g = 1 ∧ opCol g = 32 * e + 4 * l + cls m ∧ opLen g = layCnt e l (cls m)) ∧ opMass (opCol g) = ∑ r ∈ range (opLen g), opWt (opI_pos (opCol g) + r) ∧ ∀ r < layCnt e l (cls m), opMon (opI_pos (opCol g) + r) = layMon e l (cls m) r ∧ opRow (opJ_pos g + r) = layInt (4 * e + 3) (layAdd (enc m) (layMon e l (cls m) r)) % 16777216
  replace b := c ▸ S.row b q
  --> b : (h < 131072 * fokCount ∧ h / 16384 % 8 = l ∧ opUse h = 1 ∧ opCol h = 32 * e + 4 * l + cls m ∧ opLen h = layCnt e l (cls m)) ∧ opMass (opCol h) = ∑ r ∈ range (opLen h), opWt (opI_pos (opCol h) + r) ∧ ∀ r < layCnt e l (cls m), opMon (opI_pos (opCol h) + r) = layMon e l (cls m) r ∧ opRow (opJ_pos h + r) = layInt (4 * e + 3) (layAdd (enc n) (layMon e l (cls m) r)) % 16777216
  simp only [opTab, show opK_find (opK_pos g + _) = g from opK.found a.1.1 v, Nat.add_sub_cancel_left, Nat.add_sub_cancel' u, a.1, b.1, and_self, if_true]
  --> ⊢ opProd g h = ∑ r ∈ range (layCnt e l (cls m)), opTerm e (enc m) (enc n) (layMon e l (cls m) r)
  rw [prod_eq g h a.2.1]
  --> ⊢ ∑ r ∈ range (opLen g), ↑(opWt (opI_pos (opCol g) + r)) / ↑(opFac (g / 16384 % 8)) * (2 * ↑(opAgree (opRow (opJ_pos g + r)) (opRow (opJ_pos h + r))) - 16777215 ^ 2) / 2 ^ 48 = …
  refine sum_congr (by simp only [a.1]) fun r w => ?_
  --> r : ℕ;  w : r ∈ range (layCnt e l (cls m))
  --> ⊢ ↑(opWt (opI_pos (opCol g) + r)) / ↑(opFac (g / 16384 % 8)) * (2 * ↑(opAgree (opRow (opJ_pos g + r)) (opRow (opJ_pos h + r))) - 16777215 ^ 2) / 2 ^ 48 = opTerm e (enc m) (enc n) (layMon e l (cls m) r)
  rw [mem_range] at w
  --> w : r < layCnt e l (cls m)
  obtain ⟨x, y, rfl, -⟩ := S.mon_spec S.le (cls_lt_four m) w
  --> x : Mono e;  p : deg m + deg x ≤ 8;  q : deg n + deg x ≤ 8
  --> a : (g < 131072 * fokCount ∧ g / 16384 % 8 = deg x ∧ opUse g = 1 ∧ opCol g = 32 * e + 4 * deg x + cls m ∧ opLen g = layCnt e (deg x) (cls m)) ∧ … ∧ ∀ r < layCnt e (deg x) (cls m), opMon (opI_pos (opCol g) + r) = layMon e (deg x) (cls m) r ∧ opRow (opJ_pos g + r) = layInt (4 * e + 3) (layAdd (enc m) (layMon e (deg x) (cls m) r)) % 16777216
  --> b : (h < 131072 * fokCount ∧ h / 16384 % 8 = deg x ∧ opUse h = 1 ∧ opCol h = 32 * e + 4 * deg x + cls m ∧ opLen h = layCnt e (deg x) (cls m)) ∧ … ∧ ∀ r < layCnt e (deg x) (cls m), opMon (opI_pos (opCol h) + r) = layMon e (deg x) (cls m) r ∧ opRow (opJ_pos h + r) = layInt (4 * e + 3) (layAdd (enc n) (layMon e (deg x) (cls m) r)) % 16777216
  --> w : r < layCnt e (deg x) (cls m);  y : layMon e (deg x) (cls m) r = enc x
  --> ⊢ … = opTerm e (enc m) (enc n) (layMon e (deg x) (cls m) r)
  have f := S.fact_enc (m := x) S.le
  --> f : ↑(layFact (enc x)) = fact x
  simp only [opWt, a.2.2 r w, b.2.2 r w, agree, opTerm, y, a.1.2.1, S.deg_enc (m := x) S.le, opFac, prod_range_add_one_eq_factorial]
  --> ⊢ ↑((deg x).factorial / layFact (enc x)) / ↑(deg x).factorial * (2 * ((2 ^ 48 * (layShort (layInt (4 * e + 3) (layAdd (enc m) (enc x))) * layShort (layInt (4 * e + 3) (layAdd (enc n) (enc x)))) + 16777215 ^ 2) / 2) - 16777215 ^ 2) / 2 ^ 48 = layShort (layInt (4 * e + 3) (layAdd (enc m) (enc x))) * layShort (layInt (4 * e + 3) (layAdd (enc n) (enc x))) / ↑(layFact (enc x))
  rw [Nat.cast_div_charZero]; /-> ⊢ ↑(deg x).factorial / ↑(layFact (enc x)) / ↑(deg x).factorial * … / 2 ^ 48 = … -/ field
  --> ⊢ layFact (enc x) ∣ (deg x).factorial
  rw [fact] at f; norm_cast at f
  --> f : layFact (enc x) = ∏ i, (x i).factorial
  exact f ▸ Nat.prod_factorial_dvd_factorial_sum ..

theorem dot_arr (p : deg m + l ≤ 8) (q : deg n + l ≤ 8) : dot l (arr e <| m + ·) (arr e <| n + ·) = if cls n = cls m then opDot e l (enc m) (enc n) else 0 := by
  rw [dot_eq, avg_congr fun x h => by rw [S.arr_eq (by rwa [deg_add, h]), S.arr_eq (by rwa [deg_add, h]), deg_add, deg_add, h, ite_zero_mul_ite_zero],
    opDot, S.deg_enc S.le, S.deg_enc S.le, ← ite_and]
  simp only [cls_add_zero]
  split_ifs with h
  --> h : cls n = cls m ∧ (deg m + l) % 2 = 0 ∧ (deg n + l) % 2 = 0
  --> ⊢ (avg l fun x => if ((deg m + l) % 2 = 0 ∧ cls x = cls m) ∧ (deg n + l) % 2 = 0 ∧ cls x = cls n then opScale e (deg m + l) * layShort (layInt (4 * e + 3) (enc (m + x))) * (opScale e (deg n + l) * layShort (layInt (4 * e + 3) (enc (n + x)))) else 0) = opScale e (deg m + l) * opScale e (deg n + l) * opMemo e l (enc m) (enc n) (opSeg e l (enc m)) (opSeg e l (enc n))
  · rw [S.memo p q h.1, Finset.mul_sum]
    --> ⊢ … = ∑ i ∈ range (layCnt e l (cls m)), … * opTerm e (enc m) (enc n) (layMon e l (cls m) i)
    refine ((S.sum_mon S.le (cls_lt_four m) fun r x a b c _ => ?_).trans (sum_filter_of_ne (by simp +contextual))).symm
    --> r : ℕ;  x : Mono e;  a : layMon e l (cls m) r = enc x;  b : deg x = l;  c : cls x = cls m
    --> x✝ : layRank e (enc x) = r
    --> ⊢ … * opTerm e (enc m) (enc n) (layMon e l (cls m) r) = (fun x => if ((deg m + l) % 2 = 0 ∧ cls x = cls m) ∧ (deg n + l) % 2 = 0 ∧ cls x = cls n then opScale e (deg m + l) * layShort (layInt (4 * e + 3) (enc (m + x))) * (opScale e (deg n + l) * layShort (layInt (4 * e + 3) (enc (n + x)))) else 0) x / fact x
    rw [a, opTerm, S.add_enc S.le, S.add_enc S.le, S.fact_enc S.le]; beta_reduce; rw [if_pos (by omega)]; /-> ⊢ … * (… * … / fact x) = opScale e (deg m + l) * layShort (layInt (4 * e + 3) (enc (m + x))) * (opScale e (deg n + l) * layShort (layInt (4 * e + 3) (enc (n + x)))) / fact x -/ ring
  --> h : ¬(cls n = cls m ∧ (deg m + l) % 2 = 0 ∧ (deg n + l) % 2 = 0)
  --> ⊢ (avg l fun x => if ((deg m + l) % 2 = 0 ∧ cls x = cls m) ∧ (deg n + l) % 2 = 0 ∧ cls x = cls n then opScale e (deg m + l) * layShort (layInt (4 * e + 3) (enc (m + x))) * (opScale e (deg n + l) * layShort (layInt (4 * e + 3) (enc (n + x)))) else 0) = 0
  · exact (avg_congr fun _ _ => if_neg (by omega)).trans avg_nil

theorem pair_arr (p : deg m + k % 2 ≤ 2 + s ∧ deg n + k % 2 ≤ 2 + s ∧ s ≤ 4) : pair s (In (k + 2) 8) (arr e <| m + ·) (arr e <| n + ·) = opPair e k s (enc m) (enc n) := by
  have a {m n} (p : deg m + k % 2 ≤ 2 + s ∧ deg n + k % 2 ≤ 2 + s ∧ s ≤ 4) : pair s (In (k + 2) 8) (arr e <| m + ·) (arr e <| n + ·)
      = if cls n = cls m then ∑ l ∈ range 8, if l + s < 8 ∧ k + 2 ≤ l + s ∧ (l + s) % 2 = k % 2 then opDot e l (enc m) (enc n) else 0 else 0 := by
    rw [pair_eq, ite_sum_zero]
    --> ⊢ (∑ L ∈ range 8, if L + s < 8 ∧ In (k + 2) 8 (L + s) then ((dot L) fun x => arr e (m + x)) fun x => arr e (n + x) else 0) = ∑ x ∈ range 8, if cls n = cls m then if x + s < 8 ∧ k + 2 ≤ x + s ∧ (x + s) % 2 = k % 2 then opDot e x (enc m) (enc n) else 0 else 0
    refine sum_congr rfl fun l _ => (ite_congr rfl (fun _ => S.dot_arr (by grind only) (by grind only)) fun _ => rfl).trans ?_
    --> l : ℕ;  x✝ : l ∈ range 8
    --> ⊢ (if l + s < 8 ∧ In (k + 2) 8 (l + s) then if cls n = cls m then opDot e l (enc m) (enc n) else 0 else 0) = if cls n = cls m then if l + s < 8 ∧ k + 2 ≤ l + s ∧ (l + s) % 2 = k % 2 then opDot e l (enc m) (enc n) else 0 else 0
    simp only [← ite_and]; /-> ⊢ (if (l + s < 8 ∧ In (k + 2) 8 (l + s)) ∧ cls n = cls m then opDot e l (enc m) (enc n) else 0) = if cls n = cls m ∧ … then opDot e l (enc m) (enc n) else 0 -/ exact if_congr (by grind only) rfl rfl
  rw [opPair, S.cls_enc S.le, S.cls_enc S.le]
  --> ⊢ … = if cls n = cls m then if opSeg e 0 (enc m) ≤ opSeg e 0 (enc n) then (fun x y => ∑ l ∈ range 8, if l + s < 8 ∧ k + 2 ≤ l + s ∧ (l + s) % 2 = k % 2 then opDot e l x y else 0) (enc m) (enc n) else (fun x y => ∑ l ∈ range 8, if l + s < 8 ∧ k + 2 ≤ l + s ∧ (l + s) % 2 = k % 2 then opDot e l x y else 0) (enc n) (enc m) else 0
  by_cases h : opSeg e 0 (enc m) ≤ opSeg e 0 (enc n)
  --> h : opSeg e 0 (enc m) ≤ opSeg e 0 (enc n)
  · rw [a p, if_pos h]
  --> h : ¬opSeg e 0 (enc m) ≤ opSeg e 0 (enc n)
  · rw [pair_symm, a (by omega), if_neg h]; /-> ⊢ (if cls m = cls n then ∑ l ∈ range 8, if … then opDot e l (enc n) (enc m) else 0 else 0) = if cls n = cls m then … else 0 -/ exact if_congr eq_comm rfl rfl

end Cb.Op.Deep
end
end

section -- Op.Legs
/-! The blocks `A` and `S` in terms of matrices on one or two legs. -/

set_option maxHeartbeats 400000
noncomputable section
namespace Cb.Op
open Real Finset Matrix Numerics Cb.Fock Cb.Lay Lab

abbrev Leg (e : ℕ) := Bool × Act e
abbrev Mx (ι κ : Type) := Matrix ι κ ℝ
abbrev Sq (ι : Type) := Mx ι ι

variable {e : ℕ}

instance : Lab (Leg e) := ⟨(sec ·.2), fun u => 2 * pos u.2 + u.1.toNat, (2 * layDim e ·)⟩

theorem pos_leg (u : Leg e) : sec u = sec u.2 ∧ pos u / 2 = pos u.2 ∧ pos u % 2 = u.1.toNat := by have := u.1.toNat_le; simp only [sec, pos, true_and]; /-> this : u.1.toNat ≤ 1  ⊢ (2 * layPos e ↑u.2 + u.1.toNat) / 2 = layPos e ↑u.2 ∧ (2 * layPos e ↑u.2 + u.1.toNat) % 2 = u.1.toNat -/ omega

theorem dim_leg (s) : dim (Leg e) s = 2 * layDim e s := rfl

instance [Fact (Sect e)] : Dims (Leg e) where
  four u := Dims.four u.2
  lt u := by have := Dims.lt u.2; rw [← (pos_leg u).1, ← (pos_leg u).2.1, dim_act] at this; rw [dim_leg]; /-> this : pos u / 2 < layDim e (sec u)  ⊢ pos u < 2 * layDim e (sec u) -/ omega
  inj u v := ⟨by simp +contextual, fun h => by
    --> ⊢ u = v
    have := pos_leg u; have := pos_leg v
    --> this✝ : sec u = sec u.2 ∧ pos u / 2 = pos u.2 ∧ pos u % 2 = u.1.toNat
    --> this : sec v = sec v.2 ∧ pos v / 2 = pos v.2 ∧ pos v % 2 = v.1.toNat
    exact Prod.ext ((by decide : ∀ a b : Bool, a.toNat = b.toNat → a = b) _ _ (by omega)) ((Dims.inj ..).2 (by omega))⟩
  surj s l v h := by
    --> ⊢ ∃ i, sec i = s ∧ pos i = v
    obtain ⟨a, p, q⟩ := Dims.surj (ι := Act e) s l (v / 2) (Nat.div_lt_of_lt_mul h)
    --> a : Act e;  p : sec a = s;  q : pos a = v / 2
    exact ⟨(v.bodd, a), p, show 2 * pos a + _ = v by rw [q, ← Nat.mod_two_of_bodd, Nat.div_add_mod]⟩

def grow (h : Bool) (u : Leg e) (m : Mono e) : Mono e := if u.1 = h then m + unit u.2 else m

theorem grow_le (h u) (m : Mono e) : deg (grow h u m) ≤ deg m + if h then u.1.toNat else 1 := by
  obtain ⟨_ | _, a⟩ := u <;> cases h <;> simp [grow, deg_add, deg_unit]

variable (e)

def tt (i : Mode e) : ℝ := fokA e 0 (sec i) (pos i) (pos i)
def X0 : Mx (Act e) (Mode e) := bl (layX0 e)
def LL : Mx (Leg e) (Mode e) := bl (opL e)
def part (m : Mono e) := subst (X0 e) (arr e <| m + ·)
def FF : Sq (Act e) := of (opF e · ·)
def WW : Sq (Act e × Act e) := of fun p q => opW e p.1 p.2 q.1 q.2
def G4 (z : ℕ) : Sq (Leg e × Leg e) := of fun p q => pair (p.1.1.toNat + p.2.1.toNat + q.1.1.toNat + q.2.1.toNat) (In (2 ^ (z + 1) + 2) 8)
  (part e (grow true q.2 (grow true q.1 (grow false p.2 (grow false p.1 0))))) (part e (grow false q.2 (grow false q.1 (grow true p.2 (grow true p.1 0))))) / 2
def A1 : Sq (Mode e) := bl (opA e)
def BB (h y : ℕ) : Sq (Mode e) := bl (opB e h y)
def A2 : Sq (Mode e × Mode e) := of fun p q => D p.2 (D p.1 (col q.1 q.2 (part e 0) (tt e))) 0 / 2
def S2 (z : ℕ) : Sq (Mode e × Mode e) := of fun p q => pair 0 (In (2 ^ (z + 1) + 2) 8) (col p.1 p.2 (part e 0) (tt e)) (col q.1 q.2 (part e 0) (tt e)) / 2
def SS (h) := sy (BB e h 0) (BB e h 1) + sy (BB e h 1) (BB e h 0) + if h = 0 then 0 else kr (LL e)ᵀ * (G4 e (h - 1) * kr (LL e))

variable {e} {ι : Type} [Lab ι] (i j : Mode e) {m n : Mono e}

def cl (p : ι × ι) : ℕ := opXor (sec p.1) (sec p.2)

theorem xor_cl [Dims ι] (p : ι × ι) : opXor (cl p) (sec p.1) = sec p.2 ∧ cl p < 4 := (by decide : ∀ s < 4, ∀ t < 4, opXor (opXor s t) s = t ∧ opXor s t < 4) _ (Dims.four _) _ (Dims.four _)

theorem D_part : D i (part e m) = ∑ a, X0 e a i • part e (m + unit a) := by simp only [part, D_subst, add_assoc]; /-> ⊢ ∑ a, X0 e a i • (subst (X0 e)) ((D a) fun x => arr e (m + x)) = ∑ x, X0 e x i • (subst (X0 e)) fun x_1 => arr e (m + (unit x + x_1)) -/ rfl

theorem leg_part (h F s) : leg i (tt e) h F s (part e m) (part e n) = ∑ u, LL e u i * F (s + u.1.toNat) (part e (grow h u m)) (part e (grow (!h) u n)) := by
  have l (u) : LL e u i = (if u.1 then tt e i else -1) * X0 e u.2 i := by
    simp +contextual only [LL, X0, bl_apply, opL, pos_leg, tt, mul_ite, mul_zero, Bool.toNat_eq_one]
  cases h <;> simp [leg_apply, Fintype.sum_prod_type, l, grow, D_part, Finset.mul_sum, mul_assoc, sub_eq_add_neg]

theorem cls_grow (u m n) : opXor (cls (grow false u m)) (cls (e := e) (grow true u n)) = opXor (opXor (cls m) (cls n)) (cls (unit u.2)) := by
  have a : ∀ s < 4, ∀ t < 4, ∀ u < 4, opXor (opXor s u) t = opXor (opXor s t) u ∧ opXor s (opXor t u) = opXor (opXor s t) u := by decide
  replace a := a _ (cls_lt_four m) _ (cls_lt_four n) _ (cls_lt_four (unit u.2))
  --> a : opXor (opXor (cls m) (cls (unit u.2))) (cls n) = opXor (opXor (cls m) (cls n)) (cls (unit u.2)) ∧ opXor (cls m) (opXor (cls n) (cls (unit u.2))) = opXor (opXor (cls m) (cls n)) (cls (unit u.2))
  obtain ⟨_ | _, u⟩ := u
  --> u : Act e
  --> a : opXor (opXor (cls m) (cls (unit (false, u).2))) (cls n) = opXor (opXor (cls m) (cls n)) (cls (unit (false, u).2)) ∧ opXor (cls m) (opXor (cls n) (cls (unit (false, u).2))) = opXor (opXor (cls m) (cls n)) (cls (unit (false, u).2))
  --> ⊢ opXor (cls (grow false (false, u) m)) (cls (grow true (false, u) n)) = opXor (opXor (cls m) (cls n)) (cls (unit (false, u).2))
  exacts [(congrArg (opXor · _) cls_add).trans a.1, (congrArg _ cls_add).trans a.2]

theorem xor_symm (s t) : opXor s t = opXor t s := by rw [opXor, opXor, add_comm s, add_comm (s / 2)]

theorem xor_zero [Dims ι] (p q : ι × ι) : opXor (opXor (opXor (opXor 0 (sec p.1)) (sec p.2)) (sec q.1)) (sec q.2) = 0 → cl p = cl q :=
  (by decide : ∀ a b c d : Fin 4, opXor (opXor (opXor (opXor 0 a) b) c) d = 0 → opXor a b = opXor c d) ⟨_, Dims.four _⟩ ⟨_, Dims.four _⟩ ⟨_, Dims.four _⟩ ⟨_, Dims.four _⟩

theorem cls_zero : cls (0 : Mono e) = 0 := by simp [cls, sdeg]

namespace Deep
variable (S : Deep e)
include S

theorem pair_part {k s} (h : deg m + k % 2 ≤ 2 + s ∧ deg n + k % 2 ≤ 2 + s ∧ s ≤ 4) : pair s (In (k + 2) 8) (part e m) (part e n) = opPair e k s (enc m) (enc n) := by
  simp only [← S.pair_arr h, pair_eq, part, subst_iso _ (X := X0 e) S.ortho.1]

theorem index (a : Act e) : layOff e (sec a) + pos a = a := (S.var a).2.2

theorem leg_enc (h u) {c k} (p : c = enc m ∧ deg m ≤ k) (l : k < 8 := by decide) : opLeg e h.toNat (sec u) (pos u) c = enc (grow h u m) ∧ deg (grow h u m) ≤ k + 1 := by
  simp only [opLeg, pos_leg, S.index, S.unit_eq, p.1, S.add_enc (m := m) (n := unit u.2) (S.le (by rw [deg_unit]; /-> ⊢ deg m + 1 ≤ 8 -/ omega))]
  --> ⊢ (if u.1.toNat = h.toNat then enc (m + unit u.2) else enc m) = enc (grow h u m) ∧ deg (grow h u m) ≤ k + 1
  obtain ⟨_ | _, a⟩ := u <;> cases h <;> simp [grow, deg_add, deg_unit] <;> omega

theorem one_enc : layOne e = enc (0 : Mono e) ∧ deg (0 : Mono e) ≤ 0 := ⟨S.one_eq, (deg_eq_zero.2 rfl).le⟩

theorem G4_eq {z} (p q) : (cl p ≠ cl q → G4 e z p q = 0) ∧ (cl p = cl q → cl q = 0 ∨ 0 < opDepth e 1 → G4 e z p q = opG4 e (cl q + 4 * z) (sec p.1) (sec q.1) (pos p.1) (pos p.2) (pos q.1) (pos q.2)) := by
  have := Fact.mk S.toSect
  --> this : Fact (Sect e)
  have b (s) : opXor (cl q + 4 * z) s = opXor (cl q) s := by unfold opXor; /-> ⊢ (cl q + 4 * z + s) % 2 + 2 * (((cl q + 4 * z) / 2 + s / 2) % 2) = (cl q + s) % 2 + 2 * ((cl q / 2 + s / 2) % 2) -/ omega
  have c : (cl q + 4 * z) / 4 = z ∧ (cl q + 4 * z) % 4 = cl q := by have := (xor_cl q).2; /-> this : cl q < 4 -/ omega
  have a (g h) := S.leg_enc h q.2 (S.leg_enc h q.1 (S.leg_enc g p.2 (S.leg_enc g p.1 S.one_enc)))
  --> a : ∀ (g h : Bool), opLeg e h.toNat (sec q.2) (pos q.2) (opLeg e h.toNat (sec q.1) (pos q.1) (opLeg e g.toNat (sec p.2) (pos p.2) (opLeg e g.toNat (sec p.1) (pos p.1) (layOne e)))) = enc (grow h q.2 (grow h q.1 (grow g p.2 (grow g p.1 0)))) ∧ deg (grow h q.2 (grow h q.1 (grow g p.2 (grow g p.1 0)))) ≤ 0 + 1 + 1 + 1 + 1
  rw [G4, of_apply, S.pair_part ⟨?_, ?_, by grw [p.1.1.toNat_le, p.2.1.toNat_le, q.1.1.toNat_le, q.2.1.toNat_le]⟩]
  rotate_left
  --> ⊢ deg (grow true q.2 (grow true q.1 (grow false p.2 (grow false p.1 0)))) + 2 ^ (z + 1) % 2 ≤ 2 + (p.1.1.toNat + p.2.1.toNat + q.1.1.toNat + q.2.1.toNat)
  iterate 2 grw [grow_le, grow_le, grow_le, grow_le, S.one_enc.2]; simp; omega
  refine ⟨fun h => ?_, fun h k => ?_⟩
  --> h : cl p ≠ cl q
  --> ⊢ opPair e (2 ^ (z + 1)) (p.1.1.toNat + p.2.1.toNat + q.1.1.toNat + q.2.1.toNat) (enc (grow true q.2 (grow true q.1 (grow false p.2 (grow false p.1 0))))) (enc (grow false q.2 (grow false q.1 (grow true p.2 (grow true p.1 0))))) / 2 = 0
  · rw [opPair, S.cls_enc ((a ..).2.trans S.le), S.cls_enc ((a ..).2.trans S.le), if_neg fun k => h (xor_zero p q ?_), zero_div]
    --> k : cls (grow false q.2 (grow false q.1 (grow true p.2 (grow true p.1 0)))) = cls (grow true q.2 (grow true q.1 (grow false p.2 (grow false p.1 0))))
    --> ⊢ opXor (opXor (opXor (opXor 0 (sec p.1)) (sec p.2)) (sec q.1)) (sec q.2) = 0
    replace k := (by grind only [opXor] : ∀ s t, s = t → opXor s t = 0) _ _ k
    --> k : opXor (cls …) (cls …) = 0
    rw [cls_grow, cls_grow, xor_symm (cls _), cls_grow, cls_grow] at k
    --> k : opXor (opXor (opXor (opXor (opXor (cls 0) (cls 0)) (cls (unit p.1.2))) (cls (unit p.2.2))) (cls (unit q.1.2))) (cls (unit q.2.2)) = 0
    simpa only [S.cls_unit, cls_zero] using! k
  --> h : cl p = cl q;  k : cl q = 0 ∨ 0 < opDepth e 1
  --> ⊢ opPair e (2 ^ (z + 1)) (p.1.1.toNat + p.2.1.toNat + q.1.1.toNat + q.2.1.toNat) (enc (grow true q.2 (grow true q.1 (grow false p.2 (grow false p.1 0))))) (enc (grow false q.2 (grow false q.1 (grow true p.2 (grow true p.1 0))))) / 2 = …
  · rw [← (a ..).1, ← (a ..).1]; simp only [opG4, b, c, xor_cl, h ▸ xor_cl p, ← dim_leg, Dims.lt, k, fun u => (pos_leg (e := e) u).2.2]; rfl

theorem T2_eq : bl (opT2 e) i j = tt e i * (1 : Sq _) i j * tt e j := by
  have := Fact.mk S.toSect
  --> this : Fact (Sect e)
  simp +contextual [bl_one, bl_apply, opT2, tt, sq]

theorem one_leg (k) : bl (opOne e k) i j = leg i (tt e) false (leg j (tt e) true (pair · (In (2 ^ k + 2) 8))) (min k 1) (part e 0) (part e 0)
    + pair (min k 1 + 1) (In (2 ^ k + 2) 8) (part e 0) (part e 0) / (min k 1 + 1 : ℕ) * bl (opT2 e) i j := by
  have := Fact.mk S.toSect
  --> this : Fact (Sect e)
  rw [S.pair_part (by grw [S.one_enc.2]; omega), ← S.one_eq]
  --> ⊢ bl (opOne e k) i j = … + opPair e (2 ^ k) (min k 1 + 1) (layOne e) (layOne e) / ↑(min k 1 + 1) * bl (opT2 e) i j
  trans ((LL e)ᵀ * ((bl (opG2 e k) : Sq (Leg e)) * LL e) + (opPair e (2 ^ k) (min k 1 + 1) (layOne e) (layOne e) / (min k 1 + 1 : ℕ)) • sqr e (opT2 e)) i j
  --> ⊢ bl (opOne e k) i j = ((LL e)ᵀ * (bl (opG2 e k) * LL e) + (… / ↑(min k 1 + 1)) • sqr e (opT2 e)) i j
  · bls [LL]; /-> ⊢ bl (opOne e k) i j = bl (fun s i j => ∑ k_1 ∈ range (dim (Leg e) s), opL e s k_1 i * ∑ k_2 ∈ range (dim (Leg e) s), opG2 e k s k_1 k_2 * opL e s k_2 j + … / ↑(min k 1 + 1) * opT2 e s i j) i j -/ rfl
  --> ⊢ ((LL e)ᵀ * (bl (opG2 e k) * LL e) + (… / ↑(min k 1 + 1)) • sqr e (opT2 e)) i j = ((leg i (tt e) false (leg j (tt e) true fun x => pair x (In (2 ^ k + 2) 8)) (min k 1)) (part e 0)) (part e 0) + opPair e (2 ^ k) (min k 1 + 1) (layOne e) (layOne e) / ↑(min k 1 + 1) * bl (opT2 e) i j
  refine (add_left_inj (G := ℝ) _).2 ?_
  --> ⊢ ((LL e)ᵀ * (bl (opG2 e k) * LL e)) i j = …
  simp only [leg_part, Matrix.mul_apply]
  --> ⊢ ∑ j_1, (LL e)ᵀ i j_1 * ∑ j_2, bl (opG2 e k) j_1 j_2 * LL e j_2 j = ∑ x, LL e x i * ∑ u, LL e u j * ((pair (min k 1 + x.1.toNat + u.1.toNat) (In (2 ^ k + 2) 8)) (part e (grow true u (grow false x 0)))) (part e (grow (!true) u (grow (!false) x 0)))
  refine sum_congr rfl fun u _ => congrArg _ (sum_congr rfl fun v _ => (mul_comm ..).trans (congrArg _ ?_))
  --> u : Leg e;  x✝¹ : u ∈ univ;  v : Leg e;  x✝ : v ∈ univ
  --> ⊢ bl (opG2 e k) u v = ((pair (min k 1 + u.1.toNat + v.1.toNat) (In (2 ^ k + 2) 8)) (part e (grow true v (grow false u 0)))) (part e (grow (!true) v (grow (!false) u 0)))
  have a (g h) := S.leg_enc h v (S.leg_enc g u S.one_enc)
  --> a : ∀ (g h : Bool), opLeg e h.toNat (sec v) (pos v) (opLeg e g.toNat (sec u) (pos u) (layOne e)) = enc (grow h v (grow g u 0)) ∧ deg (grow h v (grow g u 0)) ≤ 0 + 1 + 1
  rw [S.pair_part ⟨?_, ?_, by grw [u.1.toNat_le, v.1.toNat_le]; omega⟩, bl_apply]
  rotate_left
  --> ⊢ deg (grow true v (grow false u 0)) + 2 ^ k % 2 ≤ 2 + (min k 1 + u.1.toNat + v.1.toNat)
  iterate 2 grw [grow_le, grow_le, S.one_enc.2]; cases k <;> simp <;> omega
  --> ⊢ (if sec u = sec v then opG2 e k (sec u) (pos u) (pos v) else 0) = opPair e (2 ^ k) (min k 1 + u.1.toNat + v.1.toNat) (enc (grow true v (grow false u 0))) (enc …)
  split_ifs with h
  --> h : sec u = sec v  ⊢ opG2 e k (sec u) (pos u) (pos v) = …
  · rw [← (a ..).1, ← (a ..).1, opG2, if_pos ⟨Dims.lt u, h ▸ Dims.lt v⟩, h, (pos_leg u).2.2, (pos_leg v).2.2]; /-> ⊢ opPair e (2 ^ k) (min k 1 + u.1.toNat + v.1.toNat) (opLeg e 1 (sec v) (pos v) (opLeg e 0 (sec v) (pos u) (layOne e))) (opLeg e 0 (sec v) (pos v) (opLeg e 1 (sec v) (pos u) (layOne e))) = opPair e (2 ^ k) (min k 1 + u.1.toNat + v.1.toNat) (opLeg e true.toNat (sec v) (pos v) (opLeg e false.toNat (sec v) (pos u) (layOne e))) (opLeg e (!true).toNat (sec v) (pos v) (opLeg e (!false).toNat (sec v) (pos u) (layOne e))) -/ rfl
  --> h : ¬sec u = sec v
  --> ⊢ 0 = opPair e (2 ^ k) (min k 1 + u.1.toNat + v.1.toNat) (enc (grow true v (grow false u 0))) (enc (grow (!true) v (grow (!false) u 0)))
  rw [opPair, S.cls_enc ((a ..).2.trans S.le), S.cls_enc ((a ..).2.trans S.le), if_neg fun k => h ?_]
  --> k : cls (grow (!true) v (grow (!false) u 0)) = cls (grow true v (grow false u 0))  ⊢ sec u = sec v
  replace k := (by grind only [opXor] : ∀ s t, s = t → opXor s t = 0) _ _ k
  --> k : opXor (cls (grow (!true) v (grow (!false) u 0))) (cls (grow true v (grow false u 0))) = 0
  rw [Bool.not_true, Bool.not_false, cls_grow, xor_symm (cls _), cls_grow, cls_zero, S.cls_unit, S.cls_unit] at k
  --> k : opXor (opXor (opXor 0 0) (laySec e ↑u.2)) (laySec e ↑v.2) = 0
  exact (by decide : ∀ s < 4, ∀ t < 4, opXor (opXor 0 s) t = 0 → s = t) _ (Dims.four _) _ (Dims.four _) k

theorem S2_eq {z} : S2 e z = SS e (z + 1) := by
  ext p q
  --> p q : Mode e × Mode e  ⊢ S2 e z p q = SS e (z + 1) p q
  rw [S2, of_apply, wick₂ (hs := fun i j => S.T2_eq i j) (hf := fun i j => (S.one_leg i j (z + 1)).trans (by rw [min_eq_right le_add_self]; rfl)), add_div]
  --> ⊢ (bl (opT2 e) p.1 q.1 * bl (opOne e (z + 1)) p.2 q.2 + bl (opT2 e) p.1 q.2 * bl (opOne e (z + 1)) p.2 q.1 + bl (opOne e (z + 1)) p.1 q.1 * bl (opT2 e) p.2 q.2 + bl (opOne e (z + 1)) p.1 q.2 * bl (opT2 e) p.2 q.1) / 2 + ((leg p.1 (tt e) false (leg p.2 (tt e) false (leg q.1 (tt e) true (leg q.2 (tt e) true fun x => pair x (In (2 ^ (z + 1) + 2) 8)))) 0) (part e 0)) (part e 0) / 2 = SS e (z + 1) p q
  refine congr($(show _ = sy (bl (opT2 e)) (bl (opOne e (z + 1))) p q + sy (bl (opOne e (z + 1))) (bl (opT2 e)) p q by dsimp [sy]; ring) + $(?_))
  --> ⊢ … = (if z + 1 = 0 then 0 else kr (LL e)ᵀ * (G4 e (z + 1 - 1) * kr (LL e))) p q
  simp only [leg_part, Nat.add_one_ne_zero, if_false, Matrix.mul_apply, Fintype.sum_prod_type (α₁ := Leg e), Finset.mul_sum, sum_div, kr_apply, G4, zero_add]
  congr! 4; dsimp [not]; /-> x✝³ : Leg e;  a✝³ : x✝³ ∈ univ;  x✝² : Leg e;  a✝² : x✝² ∈ univ;  x✝¹ : Leg e;  a✝¹ : x✝¹ ∈ univ;  x✝ : Leg e;  a✝ : x✝ ∈ univ  ⊢ (long) -/ ring

theorem FF_apply (a b) : FF e a b = -arr e (unit a + unit b) := by rw [arr, ← S.add_enc (S.le (by simp [deg_unit])), ← S.unit_eq, ← S.unit_eq]; /-> ⊢ FF e a b = -opCoef e (layAdd (layUnit e ↑a) (layUnit e ↑b)) -/ rfl

theorem FF_eq : FF e = bl fun s v w => opF e (layOff e s + v) (layOff e s + w) := by
  ext a b; rw [bl_apply, S.index]; split_ifs with h
  --> a b : Act e;  h : sec a = sec b  ⊢ FF e a b = opF e (↑a) (layOff e (sec a) + pos b)
  · rw [h, S.index]; /-> ⊢ FF e a b = opF e ↑a ↑b -/ rfl
  --> a b : Act e;  h : ¬sec a = sec b  ⊢ FF e a b = 0
  rw [S.FF_apply, S.arr_eq (by simp [deg_add, deg_unit]), if_neg (by rw [cls_add_zero, S.cls_unit, S.cls_unit]; exact (h ·.2.symm)), neg_zero]

theorem WW_eq : WW e = of (fun p q : _ × _ => arr e (unit p.1 + unit p.2 + unit q.1 + unit q.2) / 2) - sy (FF e) (FF e) := by
  ext p q; simp [WW, eqn% opW, S.unit_eq, S.add_enc, deg_add, deg_unit, @S.le]; /-> p q : Act e × Act e  ⊢ opCoef e (enc …) / 2 - opSy (fun i j => opF e i j) (fun i j => opF e i j) ↑p.1 ↑p.2 ↑q.1 ↑q.2 = arr e (unit p.1 + unit p.2 + unit q.1 + unit q.2) / 2 - sy (FF e) (FF e) p q -/ rfl

theorem WW_bose : Bose (WW e) ∧ Bose (WW e)ᵀ := by
  rw [S.WW_eq]; constructor <;> intro a b q <;> dsimp [sy]
  --> a b : Act e;  q : Act e × Act e
  --> ⊢ arr e (unit b + unit a + unit q.1 + unit q.2) / 2 - (FF e b q.1 * FF e a q.2 + FF e b q.2 * FF e a q.1) / 2 = arr e (unit a + unit b + unit q.1 + unit q.2) / 2 - (FF e a q.1 * FF e b q.2 + FF e a q.2 * FF e b q.1) / 2
  · rw [add_comm (unit a)]; /-> ⊢ … = arr e (unit b + unit a + unit q.1 + unit q.2) / 2 - … -/ ring
  --> a b : Act e;  q : Act e × Act e
  --> ⊢ arr e (unit q.1 + unit q.2 + unit b + unit a) / 2 - (FF e q.1 b * FF e q.2 a + FF e q.1 a * FF e q.2 b) / 2 = arr e (unit q.1 + unit q.2 + unit a + unit b) / 2 - (FF e q.1 a * FF e q.2 b + FF e q.1 b * FF e q.2 a) / 2
  · rw [add_right_comm _ (unit a)]; /-> ⊢ … = arr e (unit q.1 + unit q.2 + unit b + unit a) / 2 - … -/ ring

theorem WW_zero {p q} (h : cl p ≠ cl q) : WW e p q = 0 := by
  have := Fact.mk S.toSect
  --> this : Fact (Sect e)
  rw [S.WW_eq, Matrix.sub_apply, of_apply, S.arr_eq (by simp [deg_add, deg_unit]), ← zero_add (unit p.1), if_neg fun k => h (xor_zero p q ?_)]
  --> ⊢ 0 / 2 - sy (FF e) (FF e) p q = 0
  · simp only [sy, of_apply, S.FF_eq, bl_apply, ite_zero_mul_ite_zero]
    --> ⊢ 0 / 2 - ((if sec p.1 = sec q.1 ∧ sec p.2 = sec q.2 then opF e (layOff e (sec p.1) + pos p.1) (layOff e (sec p.1) + pos q.1) * opF e (layOff e (sec p.2) + pos p.2) (layOff e (sec p.2) + pos q.2) else 0) + if sec p.1 = sec q.2 ∧ sec p.2 = sec q.1 then opF e (layOff e (sec p.1) + pos p.1) (layOff e (sec p.1) + pos q.2) * opF e (layOff e (sec p.2) + pos p.2) (layOff e (sec p.2) + pos q.1) else 0) / 2 = 0
    rw [if_neg (by grind only [cl]), if_neg (by grind only [cl, xor_symm])]; /-> ⊢ 0 / 2 - (0 + 0) / 2 = 0 -/ simp
  --> k : deg (0 + unit p.1 + unit p.2 + unit q.1 + unit q.2) % 2 = 0 ∧ cls (0 + unit p.1 + unit p.2 + unit q.1 + unit q.2) = 0
  --> ⊢ opXor (opXor (opXor (opXor 0 (sec p.1)) (sec p.2)) (sec q.1)) (sec q.2) = 0
  · simpa only [cls_add, S.cls_unit, cls_zero] using! k.2

theorem A1_eq : A1 e = diagonal (tt e) + (X0 e)ᵀ * FF e * X0 e := by
  have := Fact.mk S.toSect
  --> this : Fact (Sect e)
  erw [← S.t_diag]; bls [S.FF_eq, X0]; /-> ⊢ A1 e = bl fun s i j => fokA e 0 s i j + ∑ k ∈ range (layDim e s), (∑ k_1 ∈ range (layDim e s), layX0 e s k_1 i * opF e (layOff e s + k_1) (layOff e s + k)) * layX0 e s k j -/ rfl

-- If such steps are left to `rfl`, nanoda evaluates the entries and runs out of memory. Test with tools/nanoda.
theorem FF_symm : (FF e)ᵀ = FF e := by ext; /-> i✝ j✝ : Act e  ⊢ (FF e)ᵀ i✝ j✝ = FF e i✝ j✝ -/ rw [transpose_apply, S.FF_apply, S.FF_apply, add_comm]

theorem A1_symm : (A1 e)ᵀ = A1 e := by simp [S.A1_eq, Matrix.mul_assoc, S.FF_symm]

theorem hess_eq : D i (D j (part e 0)) 0 = -((X0 e)ᵀ * FF e * X0 e) i j := by
  rw [D_comm, Matrix.mul_assoc]; simp only [D_part, map_sum, map_smul]; /-> ⊢ (∑ x, X0 e x i • ∑ a, X0 e a j • part e (0 + unit x + unit a)) 0 = -((X0 e)ᵀ * (FF e * X0 e)) i j -/ simp [part, subst_zero, Matrix.mul_apply, S.FF_apply, mul_comm]

theorem part_zero : part e 0 0 = 1 := (subst_zero ..).trans S.arr_zero

theorem A1_apply : A1 e i j = D i (step j (part e 0) (tt e)) 0 := by
  simp only [step, map_sub, map_smul, D_Z]; /-> ⊢ A1 e i j = (tt e j • ((Z j) ((D i) (part e 0)) + 1 i j • part e 0) - (D i) ((D j) (part e 0))) 0 -/ by_cases h : i = j <;> simp [S.A1_eq, S.hess_eq, Z_apply, S.part_zero, h, one_apply]

theorem A2_eq : A2 e = sy (A1 e) (A1 e) + kr (X0 e)ᵀ * WW e * kr (X0 e) := by
  rw [S.WW_eq, Matrix.mul_sub, Matrix.sub_mul, kr_sy, sy_kr, S.A1_eq, Matrix.mul_assoc (kr _), ← one_mul (diagonal _)]
  --> ⊢ A2 e = sy (1 * diagonal (tt e) + (X0 e)ᵀ * FF e * X0 e) (1 * diagonal (tt e) + (X0 e)ᵀ * FF e * X0 e) + (kr (X0 e)ᵀ * ((of fun p q => arr e (unit p.1 + unit p.2 + unit q.1 + unit q.2) / 2) * kr (X0 e)) - sy ((X0 e)ᵀ * FF e * X0 e) ((X0 e)ᵀ * FF e * X0 e))
  ext p q
  --> p q : Mode e × Mode e  ⊢ A2 e p q = (… + …) p q
  rw [Matrix.add_apply, Matrix.sub_apply, Matrix.mul_apply, show Finset.sum _ _ = D p.2 (D p.1 (D q.1 (D q.2 (part e 0)))) 0 / 2 from ?_]
  --> ⊢ A2 e p q = sy … … p q + ((D p.2) ((D p.1) ((D q.1) ((D q.2) (part e 0)))) 0 / 2 - sy ((X0 e)ᵀ * FF e * X0 e) ((X0 e)ᵀ * FF e * X0 e) p q)
  · simp [A2, col, D_Z, Z_apply, S.hess_eq, S.part_zero, sy, -one_mul, -Matrix.one_mul]; ring
  --> ⊢ ∑ j, kr (X0 e)ᵀ p j * … j q = (D p.2) ((D p.1) ((D q.1) ((D q.2) (part e 0)))) 0 / 2
  rw [D_comm q.1]; simp only [D_comm p.1, D_comm p.2 q.2, D_comm p.2 q.1]; simp only [D_part, map_sum, map_smul]
  --> ⊢ … = (∑ x, X0 e x p.1 • ∑ x_1, X0 e x_1 p.2 • ∑ x_2, X0 e x_2 q.1 • ∑ a, X0 e a q.2 • part e (0 + unit x + unit x_1 + unit x_2 + unit a)) 0 / 2
  simp [part, subst_zero, Matrix.mul_apply, Fintype.sum_prod_type, kr_apply, Finset.mul_sum, sum_div]; congr! 4; /-> x✝³ : Act e;  a✝³ : x✝³ ∈ univ;  x✝² : Act e;  a✝² : x✝² ∈ univ;  x✝¹ : Fin (layN e);  a✝¹ : x✝¹ ∈ univ;  x✝ : Fin (layN e);  a✝ : x✝ ∈ univ  ⊢ X0 e x✝³ p.1 * X0 e x✝² p.2 * (arr e (unit x✝³ + unit x✝² + unit x✝¹ + unit x✝) / 2 * (X0 e x✝¹ q.1 * X0 e x✝ q.2)) = X0 e x✝³ p.1 * (X0 e x✝² p.2 * (X0 e x✝¹ q.1 * (X0 e x✝ q.2 * arr e (unit x✝³ + unit x✝² + unit x✝¹ + unit x✝)))) / 2 -/ ring

end Cb.Op.Deep
end
end

section -- Op.Moments
/-! Correctness of Mom.py. -/

set_option maxHeartbeats 400000
noncomputable section
namespace Cb.Op
open Real Finset Matrix Numerics Cb.Fock Cb.Lay Lab RealInnerProductSpace

variable {e k m n h x j r : ℕ}

theorem two_legs {ι κ} [Lab ι] [Lab κ] [Dims ι] [Dims κ] [Fintype κ] {f} {p : ι × ι} {M : κ × κ → ℝ} {G : ℕ → ℕ → ℝ}
    (h : ∀ u : κ × κ, sec p.1 = sec u.1 ∧ sec p.2 = sec u.2 ∧ cl p = cl u → M u = G (pos u.1) (pos u.2)) :
    ∑ u, kr (bl f) p u * M u = opTwo (dim κ (sec p.1)) (dim κ (sec p.2)) (f (sec p.1) (pos p.1)) (f (sec p.2) (pos p.2)) G := by
  rw [Fintype.sum_prod_type, opTwo, ]
  --> ⊢ ∑ x, ∑ y, kr (bl f) p (x, y) * M (x, y) = ∑ ov ∈ range (dim κ (sec p.1)), f (sec p.1) (pos p.1) ov * ∑ ow ∈ range (dim κ (sec p.2)), f (sec p.2) (pos p.2) ow * G ov ow
  refine .trans (sum_congr rfl fun u _ => ?_) (sum_bl f p.1 fun _ v => ∑ w ∈ _, f _ _ w * G v w)
  --> u : κ;  x✝ : u ∈ univ
  --> ⊢ ∑ y, kr (bl f) p (u, y) * M (u, y) = bl f p.1 u * ∑ w ∈ range (dim κ (sec p.2)), f (sec p.2) (pos p.2) w * G (pos u) w
  rw [← sum_bl f p.2 fun _ => G _, Finset.mul_sum]
  --> ⊢ ∑ y, kr (bl f) p (u, y) * M (u, y) = ∑ i, bl f p.1 u * (bl f p.2 i * G (pos u) (pos i))
  simp +contextual only [kr_apply, bl_apply, ite_mul, mul_ite, zero_mul, mul_zero, h, cl, and_self, mul_assoc]

theorem trace_bl [Fact (Sect e)] (f) : (bl f : Sq (Mode e)).trace = opTr e fun s i => f s i i := by
  simp only [trace, Matrix.diag, bl_apply, if_true]; /-> ⊢ ∑ i, f (sec i) (pos i) (pos i) = opTr e fun s i => f s i i -/ exact sum_lab fun s i => f s i i

theorem A1_pow [Fact (Sect e)] : ∀ m ≤ 8, A1 e ^ m = bl (opPw_get e m) := by
  have s {n f k} (E : opSquare n f) (h : ∀ m ≤ k, A1 e ^ m = bl (f e m)) (l : n ≤ 2 * k + 1) (m) (p : m ≤ 2 * k) : A1 e ^ m = bl (E.get e m) := by
    by_cases q : 2 * m < n
    --> q : 2 * m < n
    on_goal 1 => rw [h m (by omega)]
    on_goal 2 => rw [← pow_mul_pow_sub _ (m.div_le_self 2), h _ (by omega), h _ (by omega), bl_mul]
    --> ⊢ bl (f e m) = bl (E.get e m)
    all_goals exact bl_congr (by simp +contextual [E.get_eq, q, dim_prod])
  refine s (env_top% opPw) (s (env_top% opPw4) (s (k := 1) (env_top% opPw2) (fun m h => ?_) le_rfl) le_rfl) (by decide)
  --> m : ℕ;  h : m ≤ 1  ⊢ A1 e ^ m = bl (opPw1 e m)
  interval_cases m <;> bls [pow_zero, pow_one] <;> exact bl_congr (by simp [opPw1])

def At (x r : ℕ) (p : Act e × Act e) : Prop := r < opCnt e x ∧ opAt e x r 0 = p.1 ∧ opAt e x r 1 = p.2 ∧ cl p = x

theorem sum_pairs (F : _root_.Op.Mom.facts) (he : e < fokCount) (l : x < 4) {f : Act e × Act e → ℝ} {g : ℕ → ℝ} (s : ∀ p, f (p.2, p.1) = f p)
    (h : ∀ r p, At x r p → g r = opMul e x r * f p) : ∑ p with cl p = x, f p = ∑ r ∈ range (opCnt e x), g r := by
  obtain ⟨a, b⟩ := (fact% F opPairs) e he x l
  --> a : ∀ r < opCnt e x, opAt e x r 0 < layN e ∧ opAt e x r 1 < layN e ∧ opXor (laySec e (opAt e x r 0)) (laySec e (opAt e x r 1)) = x
  --> b : ∀ a < layN e, ∀ b < layN e, opXor (laySec e a) (laySec e b) ≠ x ∨ opHits e x a b + opHits e x b a = 2
  trans ∑ p : Act e × Act e with cl p = x, opHits e x p.1 p.2 * f p
  --> ⊢ ∑ p with cl p = x, f p = ∑ p with cl p = x, ↑(opHits e x ↑p.1 ↑p.2) * f p
  · rw [eq_comm, ← add_self_div_two (∑ p ∈ _, _)]
    --> ⊢ (… + ∑ p with cl p = x, ↑(opHits e x ↑p.1 ↑p.2) * f p) / 2 = ∑ p with cl p = x, f p
    nth_rw 2 [sum_equiv (.prodComm ..) (t := {p | cl p = x}) (g := fun p : Act e × Act e => opHits e x p.2 p.1 * f p)]
    case hfg => exact fun p _ => congrArg _ (s p).symm
    case hst => simp only [mem_filter]; /-> ⊢ ∀ (i : Act e × Act e), i ∈ univ ∧ cl i = x ↔ (Equiv.prodComm (Act e) (Act e)) i ∈ univ ∧ cl ((Equiv.prodComm (Act e) (Act e)) i) = x -/ simp [cl, xor_symm]
    --> ⊢ (… + ∑ i with cl i = x, ↑(opHits e x ↑i.2 ↑i.1) * f i) / 2 = ∑ p with cl p = x, f p
    rw [← sum_add_distrib, sum_div]
    --> ⊢ ∑ i with cl i = x, (↑(opHits e x ↑i.1 ↑i.2) * f i + ↑(opHits e x ↑i.2 ↑i.1) * f i) / 2 = ∑ p with cl p = x, f p
    exact sum_congr rfl fun p m => by rw [← add_mul, ← Nat.cast_add, (b _ p.1.2 _ p.2.2).neg_resolve_left (mem_filter.1 m).2]; /-> p : Act e × Act e;  m : p ∈ {p | cl p = x}  ⊢ ↑2 * f p / 2 = f p -/ ring
  --> ⊢ ∑ p with cl p = x, ↑(opHits e x ↑p.1 ↑p.2) * f p = ∑ r ∈ range (opCnt e x), g r
  simp only [opHits, Nat.cast_sum, Finset.sum_mul]; rw [sum_comm]
  --> ⊢ ∑ y ∈ range (opCnt e x), ∑ x_1 with cl x_1 = x, ↑(if opAt e x y 0 = ↑x_1.1 ∧ opAt e x y 1 = ↑x_1.2 then opMul e x y else 0) * f x_1 = ∑ r ∈ range (opCnt e x), g r
  refine sum_congr rfl fun r m => ?_
  --> r : ℕ;  m : r ∈ range (opCnt e x)
  --> ⊢ ∑ x_1 with cl x_1 = x, ↑(if opAt e x r 0 = ↑x_1.1 ∧ opAt e x r 1 = ↑x_1.2 then opMul e x r else 0) * f x_1 = g r
  obtain ⟨a, b, c⟩ := a r (mem_range.1 m)
  --> a : opAt e x r 0 < layN e;  b : opAt e x r 1 < layN e
  --> c : opXor (laySec e (opAt e x r 0)) (laySec e (opAt e x r 1)) = x
  rw [sum_eq_single_of_mem (⟨_, a⟩, ⟨_, b⟩) (mem_filter.2 ⟨mem_univ _, by exact c⟩) fun p _ k => by rw [if_neg fun h => k (by simp [h])]; simp, if_pos ⟨rfl, rfl⟩, ← h]
  --> ⊢ At x r (⟨opAt e x r 0, a⟩, ⟨opAt e x r 1, b⟩)
  exact ⟨mem_range.1 m, rfl, rfl, c⟩

theorem act_eq (a : Act e) : laySec e a = sec a ∧ layPos e a = pos a ∧ a.1 < layN e := ⟨rfl, rfl, a.2⟩

theorem col_symm {ι} [DecidableEq ι] (i j : ι) (c t) : col i j c t = col j i c t := by
  have : Z i (Z j c) = Z j (Z i c) := by
    obtain rfl | h := eq_or_ne i j; /-> ⊢ (Z i) ((Z i) c) = (Z i) ((Z i) c) -/ rfl
    --> h : i ≠ j
    ext; /-> x✝ : ι → ℕ  ⊢ (Z i) ((Z j) c) x✝ = (Z j) ((Z i) c) x✝ -/ simp [Z_apply, h, h.symm, tsub_right_comm, mul_left_comm]
  rw [col, col, this, D_comm]; /-> ⊢ (D j) ((D i) c) - t i • (Z i) ((D j) c) - t j • (Z j) ((D i) c) + (t i * t j) • (Z j) ((Z i) c) = (D j) ((D i) c) - t j • (Z j) ((D i) c) - t i • (Z i) ((D j) c) + (t j * t i) • (Z j) ((Z i) c) -/ module

theorem A2_bose : Bose (A2 e) := fun _ _ _ => by dsimp [A2]; /-> ⊢ (D x✝²) ((D x✝¹) (col x✝.1 x✝.2 (part e 0) (tt e))) 0 / 2 = (D x✝¹) ((D x✝²) (col x✝.1 x✝.2 (part e 0) (tt e))) 0 / 2 -/ rw [D_comm]

theorem SS_zero : SS e 0 = sy 1 1 ∨ ¬Sect e := or_not_of_imp fun S => by
  --> ⊢ SS e 0 = sy 1 1
  have := Fact.mk S
  --> this : Fact (Sect e)
  have this (y) : BB e 0 y = (0.5 ^ y : ℝ) • 1 := by bls []; /-> ⊢ BB e 0 y = bl fun s i j => 0.5 ^ y * if i = j then 1 else 0 -/ exact bl_congr (by simp [opB])
  ext; simp [SS, this, sy]; /-> i✝ j✝ : Mode e × Mode e  ⊢ (1 i✝.1 j✝.1 * (0.5 * 1 i✝.2 j✝.2) + 1 i✝.1 j✝.2 * (0.5 * 1 i✝.2 j✝.1)) / 2 + (0.5 * 1 i✝.1 j✝.1 * 1 i✝.2 j✝.2 + 0.5 * 1 i✝.1 j✝.2 * 1 i✝.2 j✝.1) / 2 = (1 i✝.1 j✝.1 * 1 i✝.2 j✝.2 + 1 i✝.1 j✝.2 * 1 i✝.2 j✝.1) / 2 -/ ring

namespace Deep
variable (S : Deep e) {p q : Act e × Act e}
include S

theorem H_eq (a : At (cl p) r q) (l : j + k < opDepth e h) (m : j ≤ 8 ∧ k ≤ 8) (o : h < 2) :
    (kr (X0 e * A1 e ^ j) * (SS e h * kr (X0 e * A1 e ^ k)ᵀ)) p q = opH e h (cl p) j k p.1 p.2 r := by
  have := Fact.mk S.toSect
  --> this : Fact (Sect e)
  have P (y) : X0 e * A1 e ^ j * BB e h y * (X0 e * A1 e ^ k)ᵀ = of fun a b : Act e => opP e h y j k a b := by
    bls [X0, A1_pow, m, BB]; ext a b
    --> a b : Act e
    --> ⊢ bl (fun s i j_1 => ∑ k_1 ∈ range (fokN e), (∑ k ∈ range (fokN e), (∑ k_2 ∈ range (fokN e), layX0 e s i k_2 * opPw_get e j s k_2 k) * opB e h y s k k_1) * ∑ k_2 ∈ range (fokN e), layX0 e s j_1 k_2 * opPw_get e k s k_2 k_1) a b = of (fun a b => opP e h y j k ↑a ↑b) a b
    simp only [of_apply, opP, opXB, act_eq, l, show j < opDepth e h by omega, ← dim_act, Dims.lt, true_and, if_true]; /-> ⊢ … = if sec a = sec b then ∑ x ∈ range (fokN e), (∑ x_1 ∈ range (fokN e), opXA e j (sec a) (pos a) x_1 * opB e h y (sec a) x_1 x) * opXA e k (sec a) (pos b) x else 0 -/ rfl
  have L (j) (m : j ≤ 8) : X0 e * A1 e ^ j * (LL e)ᵀ = bl (opXL e j) := by bls [X0, A1_pow, m, LL]; /-> ⊢ (bl fun s i j_1 => ∑ k ∈ range (fokN e), (∑ k_1 ∈ range (fokN e), layX0 e s i k_1 * opPw_get e j s k_1 k) * opL e s j_1 k) = bl (opXL e j) -/ rfl
  simp only [opH, a.2.1, a.2.2.1, SS, show h - 1 = 0 by omega, Matrix.mul_add, Matrix.add_mul, ← Matrix.mul_assoc (kr _)]
  refine congr($(by simp only [sy_kr, kr_sy, P]; rfl) + $(?_))
  --> ⊢ ((kr (X0 e * A1 e ^ j) * if h = 0 then 0 else kr (LL e)ᵀ * G4 e 0 * kr (LL e)) * kr (X0 e * A1 e ^ k)ᵀ) p q = if h = 0 then 0 else ∑ ov_1_2 ∈ range (2 * layDim e (laySec e ↑p.1)), opXL e j (laySec e ↑p.1) (layPos e ↑p.1) ov_1_2 * ∑ ow_1_2 ∈ range (2 * layDim e (laySec e ↑p.2)), opXL e j (laySec e ↑p.2) (layPos e ↑p.2) ow_1_2 * opU e (cl p) k r (laySec e ↑p.1) ov_1_2 ow_1_2
  split_ifs with z; /-> z : h = 0  ⊢ (kr (X0 e * A1 e ^ j) * 0 * kr (X0 e * A1 e ^ k)ᵀ) p q = 0 -/ simp
  --> z : ¬h = 0
  --> ⊢ (kr (X0 e * A1 e ^ j) * (kr (LL e)ᵀ * G4 e 0 * kr (LL e)) * kr (X0 e * A1 e ^ k)ᵀ) p q = …
  rw [← Matrix.mul_assoc, ← Matrix.mul_assoc, kr_mul, L j m.1, Matrix.mul_assoc, kr_mul, Matrix.mul_assoc, ← transpose_transpose (LL e), ← transpose_mul, L k m.2]
  --> ⊢ (kr (bl (opXL e j)) * (G4 e 0 * kr (bl (opXL e k))ᵀ)) p q = …
  refine two_legs fun u s => ?_
  --> u : Leg e × Leg e;  s : sec p.1 = sec u.1 ∧ sec p.2 = sec u.2 ∧ cl p = cl u
  --> ⊢ (G4 e 0 * kr (bl (opXL e k))ᵀ) u q = opU e (cl p) k r (laySec e ↑p.1) (pos u.1) (pos u.2)
  replace z : 0 < opDepth e 1 := by grind only
  simp only [opU, a.1, a.2.1, a.2.2.1, z]
  --> ⊢ (G4 e 0 * kr (bl (opXL e k))ᵀ) u q = if True ∧ pos u.1 < 2 * layDim e (laySec e ↑p.1) ∧ pos u.2 < 2 * layDim e (opXor (cl p) (laySec e ↑p.1)) ∧ True then ∑ x ∈ range (2 * layDim e (laySec e ↑q.1)), opXL e k (laySec e ↑q.1) (layPos e ↑q.1) x * ∑ x_1 ∈ range (2 * layDim e (laySec e ↑q.2)), opXL e k (laySec e ↑q.2) (layPos e ↑q.2) x_1 * opG e (cl p) (laySec e ↑p.1) (laySec e ↑q.1) (pos u.1) (pos u.2) x x_1 else 0
  rw [if_pos (by simp only [act_eq, s, xor_cl, ← dim_leg, Dims.lt, and_self])]
  --> ⊢ (G4 e 0 * kr (bl (opXL e k))ᵀ) u q = …
  refine (dotProduct_comm ..).trans (two_legs (p := q) (M := G4 e 0 u) fun v t => ?_)
  --> v : Leg e × Leg e;  t : sec q.1 = sec v.1 ∧ sec q.2 = sec v.2 ∧ cl q = cl v
  --> ⊢ G4 e 0 u v = opG e (cl p) (laySec e ↑p.1) (laySec e ↑q.1) (pos u.1) (pos u.2) (pos v.1) (pos v.2)
  rw [(S.G4_eq u v).2 (by rw [← s.2.2, ← t.2.2, a.2.2.2]) (.inr z), ← s.1, ← t.1, ← t.2.2, a.2.2.2]; /-> ⊢ opG4 e (cl p + 4 * 0) (sec p.1) (sec q.1) (pos u.1) (pos u.2) (pos v.1) (pos v.2) = … -/ rfl

theorem N_eq (a : At x j p) (b : At x r q) (m : k ≤ 8) : opN e x k j r = opMul e x r * (kr (X0 e * A1 e ^ k * (X0 e)ᵀ) * WW e) p q := by
  have := Fact.mk S.toSect
  --> this : Fact (Sect e)
  unfold At at a b
  --> a : j < opCnt e x ∧ opAt e x j 0 = ↑p.1 ∧ opAt e x j 1 = ↑p.2 ∧ cl p = x
  --> b : r < opCnt e x ∧ opAt e x r 0 = ↑q.1 ∧ opAt e x r 1 = ↑q.2 ∧ cl q = x
  bls [X0, A1_pow, m, eqn% opN, opLegs, a, b, one_mul, and_self, if_true]
  congr 1; symm; refine two_legs (M := (WW e · q)) fun u s => ?_
  --> u : Act e × Act e;  s : sec p.1 = sec u.1 ∧ sec p.2 = sec u.2 ∧ cl p = cl u
  --> ⊢ WW e u q = opW e (layOff e (laySec e ↑p.1) + pos u.1) (layOff e (laySec e ↑p.2) + pos u.2) ↑q.1 ↑q.2
  simp only [act_eq, s, S.index]; /-> ⊢ WW e u q = opW e ↑u.1 ↑u.2 ↑q.1 ↑q.2 -/ rfl

theorem Z_eq (F : _root_.Op.Mom.facts) {Z} (R : Renewal (A1 e) (X0 e) (SS e h) (WW e) Z) (o : h < 2) :
    ∀ m < 9, m < opDepth e h → ∀ x i j p q, At x i p → At x j q → opZ8_get e h x m j i = Z m p q := by
  have := Fact.mk S.toSect
  --> this : Fact (Sect e)
  let P n (f : ℕ → ℕ → ℕ → ℕ → ℕ → ℕ → ℝ) := ∀ m < n, m < 9 → m < opDepth e h → ∀ x i j p q, At x i p → At x j q → f e h x m j i = Z m p q
  suffices s : ∀ {n f} (E : opNext n f), P n f → P (n + 1) E.get from fun m l =>
    (s (env_top% opZ8) <|
    s (env_top% opZ7) <| s (env_top% opZ6) <| s (env_top% opZ5) <| s (env_top% opZ4) <| s (env_top% opZ3) <| s (env_top% opZ2) <| s (env_top% opZ1) (by simp [P, show Z 0 = 0 from (R 0).2.2])) m l l
  intro n f E H m k l d x i j p q a b
  --> n : ℕ;  f : ℕ → ℕ → ℕ → ℕ → ℕ → ℕ → ℝ;  E : opNext n f;  H : P n f;  m : ℕ;  k : m < n + 1;  l : m < 9
  --> d : m < opDepth e h;  x i j : ℕ;  p q : Act e × Act e;  a : At x i p;  b : At x j q
  --> ⊢ E.get e h x m j i = Z m p q
  rw [E.get_eq]; split_ifs with c; swap
  --> c : ¬m = n  ⊢ f e h x m j i = Z m p q
  · exact H m (by omega) l d _ _ _ _ _ a b
  --> c : m = n  ⊢ E.tab e h x j i = Z m p q
  subst c
  --> E : opNext m f;  H : P m f;  k : m < m + 1
  obtain rfl := a.2.2.2
  --> a : At (cl p) i p;  b : At (cl p) j q  ⊢ E.tab e h (cl p) j i = Z m p q
  rw [E.tab_eq, if_pos ⟨d, a.1, b.1⟩, (R m).2.2, Matrix.sum_apply, a.2.1, a.2.2.1]
  --> ⊢ ∑ oj ∈ range m, (opH e h (cl p) oj (m - 1 - oj) (↑p.1) (↑p.2) j + ∑ oi ∈ range (opCnt e (cl p)), opN e (cl p) oj i oi * f e h (cl p) (m - 1 - oj) j oi) = ∑ c ∈ range m, (kr (X0 e * A1 e ^ c) * (SS e h * kr (X0 e * A1 e ^ (m - 1 - c))ᵀ) + kr (X0 e * A1 e ^ c * (X0 e)ᵀ) * WW e * Z (m - 1 - c)) p q
  refine sum_congr rfl fun t c => ?_
  --> t : ℕ;  c : t ∈ range m
  --> ⊢ opH e h (cl p) t (m - 1 - t) (↑p.1) (↑p.2) j + ∑ oi ∈ range (opCnt e (cl p)), opN e (cl p) t i oi * f e h (cl p) (m - 1 - t) j oi = (kr (X0 e * A1 e ^ t) * (SS e h * kr (X0 e * A1 e ^ (m - 1 - t))ᵀ) + kr (X0 e * A1 e ^ t * (X0 e)ᵀ) * WW e * Z (m - 1 - t)) p q
  rw [mem_range] at c
  --> c : t < m
  have w : t ≤ 8 := by omega
  rw [← S.H_eq b (by omega) (by omega) o]
  --> ⊢ (kr (X0 e * A1 e ^ t) * …) p q + ∑ oi ∈ range (opCnt e (cl p)), opN e (cl p) t i oi * f e h (cl p) (m - 1 - t) j oi = (kr (X0 e * A1 e ^ t) * (SS e h * kr (X0 e * A1 e ^ (m - 1 - t))ᵀ) + …) p q
  refine congrArg _ ((sum_filter_of_ne fun u _ z => ?_).symm.trans (sum_pairs F S.he (xor_cl p).2 (fun u => ?_) fun r u v => ?_)).symm
  --> u : Act e × Act e;  x✝ : u ∈ univ
  --> z : (fun j => (kr (X0 e * A1 e ^ t * (X0 e)ᵀ) * WW e) p j) u * (fun j => Z (m - 1 - t) j q) u ≠ 0
  --> ⊢ cl u = cl p
  · obtain ⟨v, -, z⟩ := exists_ne_zero_of_sum_ne_zero (left_ne_zero_of_mul z)
    --> v : Act e × Act e;  z : (fun j => kr (X0 e * A1 e ^ t * (X0 e)ᵀ) p j) v * (fun j => WW e j u) v ≠ 0
    bls [X0, A1_pow, w] at z
    --> z : kr (bl fun s i j => ∑ k ∈ range (fokN e), (∑ k_1 ∈ range (fokN e), layX0 e s i k_1 * opPw_get e t s k_1 k) * layX0 e s j k) p v * WW e v u ≠ 0
    simp [kr_apply, bl_apply] at z
    --> z : sec p.2 = sec v.2 ∧ sec p.1 = sec v.1 ∧ (¬∑ k ∈ range (fokN e), (∑ k_1 ∈ range (fokN e), layX0 e (sec p.1) (pos p.1) k_1 * opPw_get e t (sec p.1) k_1 k) * layX0 e (sec p.1) (pos v.1) k = 0 ∧ ¬∑ k ∈ range (fokN e), (∑ k_1 ∈ range (fokN e), layX0 e (sec p.2) (pos p.2) k_1 * opPw_get e t (sec p.2) k_1 k) * layX0 e (sec p.2) (pos v.2) k = 0) ∧ ¬WW e v u = 0
    simp only [← not_imp_comm.1 S.WW_zero z.2.2.2]; /-> ⊢ cl v = cl p -/ simp only [cl, z]
  --> u : Act e × Act e
  --> ⊢ (fun j => (kr (X0 e * A1 e ^ t * (X0 e)ᵀ) * WW e) p j) (u.2, u.1) * (fun j => Z (m - 1 - t) j q) (u.2, u.1) = (fun j => (kr (X0 e * A1 e ^ t * (X0 e)ᵀ) * WW e) p j) u * (fun j => Z (m - 1 - t) j q) u
  · simp only [(R _).1 u.1 u.2, Matrix.mul_apply (N := WW e), show ∀ v, WW e v _ = _ from S.WW_bose.2 u.1 u.2]; /-> ⊢ (∑ x, kr (X0 e * A1 e ^ t * (X0 e)ᵀ) p x * (WW e)ᵀ (u.1, u.2) x) * Z (m - 1 - t) (u.1, u.2) q = (∑ j, kr (X0 e * A1 e ^ t * (X0 e)ᵀ) p j * WW e j u) * Z (m - 1 - t) u q -/ rfl
  --> r : ℕ;  u : Act e × Act e;  v : At (cl p) r u
  --> ⊢ opN e (cl p) t i r * f e h (cl p) (m - 1 - t) j r = ↑(opMul e (cl p) r) * ((fun j => (kr (X0 e * A1 e ^ t * (X0 e)ᵀ) * WW e) p j) u * (fun j => Z (m - 1 - t) j q) u)
  · rw [S.N_eq a v w, H _ (by omega) (by omega) (by omega) _ _ _ _ _ v b, mul_assoc]

theorem free_eq (l : m ≤ 8) (d : m < opDepth e h) (o : h < 2) : (kr (A1 e ^ m) * SS e h).trace = opFree e h m := by
  have := Fact.mk S.toSect
  --> this : Fact (Sect e)
  have B (y) : A1 e ^ m * BB e h y = bl (opAB e h y m) := by
    bls [A1_pow, l, BB]; /-> ⊢ (bl fun s i j => ∑ k ∈ range (fokN e), opPw_get e m s i k * opB e h y s k j) = bl (opAB e h y m) -/ exact bl_congr (by interval_cases h <;> simp +contextual [opAB, opAS, opB, dim_prod, mul_comm])
  rw [SS, show h - 1 = 0 by omega, mul_add, mul_add, trace_add, kr_sy, kr_sy, trace_sy]
  --> ⊢ (A1 e ^ m * BB e h 0).trace * (A1 e ^ m * BB e h 1).trace + (A1 e ^ m * BB e h 0 * (A1 e ^ m * BB e h 1)).trace + (kr (A1 e ^ m) * if h = 0 then 0 else kr (LL e)ᵀ * (G4 e 0 * kr (LL e))).trace = opFree e h m
  refine congr($(by bls [B, trace_bl]; rfl) + $(?_))
  --> ⊢ … = if h = 0 then 0 else ∑ s ∈ range 4, ∑ u ∈ range (2 * layDim e s), ∑ t ∈ range 4, ∑ v ∈ range (2 * layDim e t), ∑ ov_3 ∈ range (2 * layDim e s), opLL e m s u ov_3 * ∑ ow_3 ∈ range (2 * layDim e t), opLL e m t v ow_3 * opG e (opXor s t) s s ov_3 ow_3 u v
  split_ifs with z; /-> z : h = 0  ⊢ (kr (A1 e ^ m) * 0).trace = 0 -/ simp
  --> z : ¬h = 0  ⊢ (kr (A1 e ^ m) * (kr (LL e)ᵀ * (G4 e 0 * kr (LL e)))).trace = …
  rw [← Matrix.mul_assoc, ← Matrix.mul_assoc, trace_mul_cycle, kr_mul, kr_mul, ← Matrix.mul_assoc]
  --> ⊢ (kr (LL e * A1 e ^ m * (LL e)ᵀ) * G4 e 0).trace = …
  simp only [← dim_leg, ← sum_lab (κ := Leg e)]
  --> ⊢ … = ∑ i, ∑ i_1, ∑ x ∈ range (dim (Leg e) (sec i)), opLL e m (sec i) (pos i) x * ∑ ow_3 ∈ range (dim (Leg e) (sec i_1)), opLL e m (sec i_1) (pos i_1) ow_3 * opG e (opXor (sec i) (sec i_1)) (sec i) (sec i) x ow_3 (pos i) (pos i_1)
  bls [A1_pow, l, LL, trace, Fintype.sum_prod_type (α₁ := Leg e)]
  --> ⊢ ∑ x, ∑ y, (kr (bl fun s i j => ∑ k ∈ range (fokN e), (∑ k_1 ∈ range (fokN e), opL e s i k_1 * opPw_get e m s k_1 k) * opL e s j k) * G4 e 0).diag (x, y) = …
  refine sum_congr rfl fun u _ => sum_congr rfl fun v _ => two_legs (p := (u, v)) fun w s => ((S.G4_eq ..).2 s.2.2.symm (by grind only)).trans ?_
  --> u : Leg e;  x✝¹ : u ∈ univ;  v : Leg e;  x✝ : v ∈ univ;  w : Leg e × Leg e
  --> s : sec (u, v).1 = sec w.1 ∧ sec (u, v).2 = sec w.2 ∧ cl (u, v) = cl w
  --> ⊢ opG4 e (cl (u, v) + 4 * 0) (sec w.1) (sec (u, v).1) (pos w.1) (pos w.2) (pos (u, v).1) (pos (u, v).2) = opG e (opXor (sec u) (sec v)) (sec u) (sec u) (pos w.1) (pos w.2) (pos u) (pos v)
  rw [← s.1]; /-> ⊢ opG4 e (cl (u, v) + 4 * 0) (sec (u, v).1) (sec (u, v).1) (pos w.1) (pos w.2) (pos (u, v).1) (pos (u, v).2) = … -/ rfl

theorem mom_two (F : _root_.Op.Mom.facts) (d : m < opDepth e h) (o : h < 2) : (A2 e ^ m * SS e h).trace = opMom e 2 h m := by
  have := Fact.mk S.toSect
  --> this : Fact (Sect e)
  have l := d.trans_le ((fact% F opDepths) e S.he h o)
  --> l : m < 9
  have s : Bose (SS e h) ∧ (SS e h)ᵀ = SS e h := by
    interval_cases h
    --> d : m < opDepth e 0;  o : 0 < 2  ⊢ Bose (SS e 0) ∧ (SS e 0)ᵀ = SS e 0
    · rw [SS_zero.neg_resolve_right S.toSect]
      --> ⊢ Bose (sy 1 1) ∧ (sy 1 1)ᵀ = sy 1 1
      exact ⟨fun _ _ _ => by dsimp [sy]; ring, by nth_rw 1 [← transpose_one (n := Mode e)]; nth_rw 2 [← transpose_one (n := Mode e)]; ext; dsimp [sy]; /-> i✝ j✝ : Mode e × Mode e  ⊢ (1 i✝.1 j✝.1 * 1 i✝.2 j✝.2 + 1 i✝.2 j✝.1 * 1 i✝.1 j✝.2) / 2 = (1 i✝.1 j✝.1 * 1 i✝.2 j✝.2 + 1 i✝.1 j✝.2 * 1 i✝.2 j✝.1) / 2 -/ ring⟩
    --> d : m < opDepth e 1;  o : 1 < 2  ⊢ Bose (SS e 1) ∧ (SS e 1)ᵀ = SS e 1
    · exact S.S2_eq ▸ ⟨fun _ _ _ => by dsimp [S2]; rw [col_symm], by ext; dsimp [S2]; /-> i✝ j✝ : Mode e × Mode e  ⊢ ((pair 0 (In 4 8)) (col j✝.1 j✝.2 (part e 0) (tt e))) (col i✝.1 i✝.2 (part e 0) (tt e)) / 2 = ((pair 0 (In 4 8)) (col i✝.1 i✝.2 (part e 0) (tt e))) (col j✝.1 j✝.2 (part e 0) (tt e)) / 2 -/ rw [pair_symm]⟩
  obtain ⟨Z, R, t⟩ := dyson S.A2_eq S.A1_symm A2_bose s.1 s.2
  --> Z : ℕ → Matrix (Act e × Act e) (Act e × Act e) ℝ;  R : Renewal (A1 e) (X0 e) (SS e h) (WW e) Z
  --> t : ∀ (m : ℕ), (A2 e ^ m * SS e h).trace = (kr (A1 e ^ m) * SS e h).trace + (WW e * Z m).trace
  rw [t, S.free_eq (by omega) d o, opMom, if_pos d, if_pos rfl, trace, ← sum_fiberwise_of_maps_to fun p _ => mem_range.2 (xor_cl p).2]
  --> ⊢ opFree e h m + ∑ j ∈ range 4, ∑ i with cl i = j, (WW e * Z m).diag i = opFree e h m + ∑ x ∈ range 4, ∑ p ∈ range (opCnt e x), ↑(opMul e x p) * ∑ q ∈ range (opCnt e x), ↑(opMul e x q) * (opW e (opAt e x p 0) (opAt e x p 1) (opAt e x q 0) (opAt e x q 1) * opZ8_get e h x m p q)
  refine congrArg _ (sum_congr rfl fun x c => sum_pairs F S.he (mem_range.1 c) (fun p => ?_) fun i p a => congrArg _ ?_)
  --> x : ℕ;  c : x ∈ range 4;  p : Act e × Act e  ⊢ (WW e * Z m).diag (p.2, p.1) = (WW e * Z m).diag p
  · exact sum_congr rfl fun q _ => congrArg₂ (· * ·) (S.WW_bose.1 ..) ((R m).2.1 ..)
  --> x : ℕ;  c : x ∈ range 4;  i : ℕ;  p : Act e × Act e;  a : At x i p
  --> ⊢ ∑ q ∈ range (opCnt e x), ↑(opMul e x q) * (opW e (opAt e x i 0) (opAt e x i 1) (opAt e x q 0) (opAt e x q 1) * opZ8_get e h x m i q) = (WW e * Z m).diag p
  refine ((sum_filter_of_ne fun u _ z => ?_).symm.trans (sum_pairs F S.he (mem_range.1 c) (fun u => ?_) fun r u v => ?_)).symm
  --> u : Act e × Act e;  x✝ : u ∈ univ;  z : (fun j => WW e p j) u * (fun j => Z m j p) u ≠ 0  ⊢ cl u = x
  · rw [← not_imp_comm.1 S.WW_zero (left_ne_zero_of_mul z), a.2.2.2]
  --> u : Act e × Act e
  --> ⊢ (fun j => WW e p j) (u.2, u.1) * (fun j => Z m j p) (u.2, u.1) = (fun j => WW e p j) u * (fun j => Z m j p) u
  · exact congrArg₂ (· * ·) (S.WW_bose.2 ..) ((R m).1 ..)
  --> r : ℕ;  u : Act e × Act e;  v : At x r u
  --> ⊢ ↑(opMul e x r) * (opW e (opAt e x i 0) (opAt e x i 1) (opAt e x r 0) (opAt e x r 1) * opZ8_get e h x m i r) = ↑(opMul e x r) * ((fun j => WW e p j) u * (fun j => Z m j p) u)
  · rw [S.Z_eq F R o m l d _ _ _ _ _ v a, a.2.1, a.2.2.1, v.2.1, v.2.2.1]; /-> ⊢ ↑(opMul e x r) * (opW e ↑p.1 ↑p.2 ↑u.1 ↑u.2 * Z m u p) = … -/ rfl

theorem A2_symm : (A2 e)ᵀ = A2 e := by
  have s {ι} {a : Sq ι} (h : aᵀ = a) : (sy a a)ᵀ = sy a a := by nth_rw 1 2 [← h]; ext; dsimp [sy]; /-> i✝ j✝ : ι × ι  ⊢ (a i✝.1 j✝.1 * a i✝.2 j✝.2 + a i✝.2 j✝.1 * a i✝.1 j✝.2) / 2 = (a i✝.1 j✝.1 * a i✝.2 j✝.2 + a i✝.1 j✝.2 * a i✝.2 j✝.1) / 2 -/ ring
  have : (WW e)ᵀ = WW e := by
    rw [S.WW_eq, transpose_sub, s S.FF_symm, sub_left_inj]; ext; rw [transpose_apply, of_apply, of_apply]; congr 2; /-> i✝ j✝ : Act e × Act e  ⊢ unit j✝.1 + unit j✝.2 + unit i✝.1 + unit i✝.2 = unit i✝.1 + unit i✝.2 + unit j✝.1 + unit j✝.2 -/ abel
  simp [S.A2_eq, s S.A1_symm, this, kr_transpose, Matrix.mul_assoc]

end Deep

/-! ## Frames -/

structure Frame {p} [Fintype p] (k b) (f B : p → Fock (Mode e)) (A S : Sq p) : Prop where
  tight : ∀ x, ∑ i, ⟪f i, x⟫ • f i = hom k x
  near : fro (of (fun i j => ⟪f i, T e (f j)⟫) - A) ≤ opEps e k 0
  far : √(∑ i, ‖band b 8 (T e (f i)) - B i‖ ^ 2) ≤ opEps e k 0
  gram : of (fun i j => ⟪B i, B j⟫) = S

theorem frame {p} [Fintype p] {m : p → Mode e → ℕ} {c : p → Arr (Mode e)} {w : ℝ} (b) (l : k < 3 ∧ b % 2 = k % 2) (d : ∀ i, deg (m i) = k) (t : ∀ a, avg k a = ∑ i, w ^ 2 * a (m i))
    (E : √(w ^ 2 * ∑ i, size ((T e (mono (m i))).der - c i) (7 + k % 2)) ≤ opEps e k 0) :
    ∃ B, Frame k b (fun i => w • mono (m i)) B (of fun i j => w ^ 2 * c j (m i)) (of fun i j => w ^ 2 * pair 0 (In b 8) (c i) (c j)) := by
  choose v h using fun i => exists_vec (c i)
  --> v : p → Fock (Mode e);  h : ∀ (i : p) (m : Mode e → ℕ), deg m < 8 → (v i).der m = c i m
  have P (P : ℕ → Prop) [DecidablePred P] (o : ∀ L, P L → L < 7 + k % 2) : √(∑ i, ‖cut (P <| deg ·) (T e (w • mono (m i)) - w • v i)‖ ^ 2) ≤ opEps e k 0 := by
    grw [← E, Finset.mul_sum]; gcongr with i
    --> i : p;  a✝ : i ∈ univ  ⊢ … ≤ w ^ 2 * size (((T e) (mono (m i))).der - c i) (7 + k % 2)
    rw [map_smul, ← smul_sub, map_smul, norm_smul, mul_pow, norm_eq_abs, sq_abs, ← real_inner_self_eq_norm_sq, inner_pair P (by grind only), pair_eq, ← sum_filter, der_sub]
    --> ⊢ w ^ 2 * ∑ a ∈ range 8 with a + 0 < 8 ∧ P (a + 0), ((dot a) (((T e) (mono (m i))).der - (v i).der)) (((T e) (mono (m i))).der - (v i).der) ≤ …
    gcongr
    --> ⊢ ∑ a ∈ range 8 with a + 0 < 8 ∧ P (a + 0), ((dot a) (((T e) (mono (m i))).der - (v i).der)) (((T e) (mono (m i))).der - (v i).der) ≤ size (((T e) (mono (m i))).der - c i) (7 + k % 2)
    refine le_of_eq_of_le (sum_congr rfl fun L q => avg_congr fun n r => ?_) (sum_le_sum_of_subset_of_nonneg (by simp +contextual [subset_iff, o]) fun _ _ _ => dot_pos ..)
    --> L : ℕ;  q : L ∈ {a ∈ range 8 | a + 0 < 8 ∧ P (a + 0)};  n : Mode e → ℕ;  r : deg n = L
    --> ⊢ … n * … n = (((T e) (mono (m i))).der - c i) n * (((T e) (mono (m i))).der - c i) n
    simp only [Pi.sub_apply, h i n (r ▸ (mem_filter.1 q).2.1)]
  have g (x y : Fock (Mode e)) : ∑ i, ⟪w • mono (m i), x⟫ * ⟪w • mono (m i), y⟫ = ⟪hom k x, hom k y⟫ := by
    rw [inner_pair (· = k) (by omega), pair_eq, sum_eq_single_of_mem k (by grind) (by simp +contextual), if_pos (by omega), dot_eq, t]
    --> ⊢ ∑ i, ⟪w • mono (m i), x⟫ * ⟪w • mono (m i), y⟫ = ∑ i, w ^ 2 * (x.der (m i) * y.der (m i))
    simp only [real_inner_smul_left, inner_mono]; congr! 1; /-> x✝ : p;  a✝ : x✝ ∈ univ  ⊢ w * x.der (m x✝) * (w * y.der (m x✝)) = w ^ 2 * (x.der (m x✝) * y.der (m x✝)) -/ ring
  refine ⟨fun i => band b 8 (w • v i), fun x => ext_inner_right ℝ fun y => ?_, (P (· = k) (by omega)).trans_eq' ?_, ?_, ?_⟩
  --> x y : Fock (Mode e)  ⊢ ⟪∑ i, ⟪w • mono (m i), x⟫ • w • mono (m i), y⟫ = ⟪(hom k) x, y⟫
  · simp only [sum_inner, real_inner_smul_left (w • _), g, ← inner_cut, cut_cut, and_self]
  --> ⊢ √(∑ i, ‖(cut fun x => deg x = k) ((T e) (w • mono (m i)) - w • v i)‖ ^ 2) = fro ((of fun i j => ⟪w • mono (m i), (T e) (w • mono (m j))⟫) - of fun i j => w ^ 2 * c j (m i))
  · rw [fro, sum_comm]; simp only [← real_inner_self_eq_norm_sq, ← g]; congr! 3 with j _ i
    --> j : p;  a✝¹ : j ∈ univ;  i : p;  a✝ : i ∈ univ
    --> ⊢ ⟪w • mono (m i), (T e) (w • mono (m j)) - w • v j⟫ * ⟪w • mono (m i), (T e) (w • mono (m j)) - w • v j⟫ = … i j ^ 2
    simp only [Matrix.sub_apply, of_apply, inner_sub_right, inner_smul_right, real_inner_smul_left, inner_mono, h j (m i) (by grind only)]; /-> ⊢ (w * ((T e) (w • mono (m j))).der (m i) - w * (w * c j (m i))) * (w * ((T e) (w • mono (m j))).der (m i) - w * (w * c j (m i))) = (w * ((T e) (w • mono (m j))).der (m i) - w ^ 2 * c j (m i)) ^ 2 -/ ring
  --> ⊢ √(∑ i, ‖(band b 8) ((T e) (w • mono (m i))) - (band b 8) (w • v i)‖ ^ 2) ≤ opEps e k 0
  · simpa only [map_sub] using P (In b 8) (by grind only)
  --> ⊢ (of fun i j => ⟪(band b 8) (w • v i), (band b 8) (w • v j)⟫) = of …
  ext i j
  --> i j : p  ⊢ of (fun i j => …) i j = of (fun i j => …) i j
  simp only [of_apply, map_smul, inner_smul_right, real_inner_smul_left, inner_pair (In b 8) (by grind only), pair_eq, sq, mul_assoc]
  --> ⊢ w * (w * ∑ L ∈ range 8, if L + 0 < 8 ∧ In b 8 (L + 0) then ((dot L) (v i).der) (v j).der else 0) = w * (w * ∑ L ∈ range 8, if L + 0 < 8 ∧ In b 8 (L + 0) then ((dot L) (c i)) (c j) else 0)
  congr! 4 with L _ q
  --> L : ℕ;  a✝ : L ∈ range 8;  q : L + 0 < 8 ∧ In b 8 (L + 0)
  --> ⊢ ((dot L) (v i).der) (v j).der = ((dot L) (c i)) (c j)
  exact avg_congr fun n r => by simp only [h _ n (r ▸ q.1)]

def f₂ (p : Mode e × Mode e) : Fock (Mode e) := √2⁻¹ • mono (unit p.1 + unit p.2)

theorem frames (S : Deep e) (C : Base e) (z) : (∃ B, Frame 1 3 (mono <| unit ·) B (A1 e) (bl (opOne e 0))) ∧ ∃ B, Frame 2 (2 ^ (z + 1) + 2) f₂ B (A2 e) (S2 e z) := by
  have := Fact.mk S.toSect
  --> this : Fact (Sect e)
  have c := columns (K := kerT e) (t := tt e) (X := X0 e) (hasDer_true e (4 * e + 3)) fun z w => by erw [← sym_op, C.sym_T, S.psi_ortho, ← S.t_diag]
  --> c : (∀ (i : Mode e), ((op (kerT e)) (mono (unit i))).der = step i ((subst (X0 e)) (trueDer e (4 * e + 3))) (tt e)) ∧ ∀ (i j : Mode e), ((op (kerT e)) (mono (unit i + unit j))).der = col i j ((subst (X0 e)) (trueDer e (4 * e + 3))) (tt e)
  set d := subst (X0 e) (trueDer e (4 * e + 3)) - part e 0
  have a : size d 9 ≤ opSize e 9 := by simpa only [d, part, zero_add, ← (subst _).map_sub, size, subst_iso _ (X := X0 e) S.ortho.1] using S.size_le le_rfl
  have t : opTr e _ = ∑ i, tt e i ^ 2 := (sum_lab (κ := Mode e) fun s i => fokA e 0 s i i ^ 2).symm
  --> t : (opTr e fun os oi => fokA e 0 os oi oi ^ 2) = ∑ i, tt e i ^ 2
  constructor
  --> ⊢ ∃ B, Frame 1 3 (fun x => mono (unit x)) B (A1 e) (bl (opOne e 0))
  · convert frame (k := 1) (m := unit) (c := (step · (part e 0) (tt e))) (w := 1) 3 (by decide) deg_unit (by simp [avg_succ 0, avg_zero]) (sqrt_le_sqrt ?_) using 3
    --> x✝ : Mode e → Fock (Mode e)  ⊢ (fun x => mono (unit x)) = fun i => 1 • mono (unit i)
    · simp
    --> x✝ : Mode e → Fock (Mode e)  ⊢ A1 e = of fun i j => 1 ^ 2 * step j (part e 0) (tt e) (unit i)
    · ext; /-> i✝ j✝ : Mode e  ⊢ A1 e i✝ j✝ = of (fun i j => 1 ^ 2 * step j (part e 0) (tt e) (unit i)) i✝ j✝ -/ simp [S.A1_apply, D_apply]
    --> x✝ : Mode e → Fock (Mode e)
    --> ⊢ bl (opOne e 0) = of fun i j => 1 ^ 2 * ((pair 0 (In 3 8)) (step i (part e 0) (tt e))) (step j (part e 0) (tt e))
    · ext; /-> i✝ j✝ : Mode e  ⊢ bl (opOne e 0) i✝ j✝ = of (fun i j => …) i✝ j✝ -/ simp [S.one_leg _ _ 0, wick₁, S.T2_eq]
    --> ⊢ 1 ^ 2 * ∑ i, size (((T e) (mono (unit i))).der - step i (part e 0) (tt e)) (7 + 1 % 2) ≤ ((16 * (1 + ∑ os_0 ∈ range 4, ∑ oi_0 ∈ range (fokN e), fokA e 0 os_0 oi_0 oi_0 ^ 2)) ^ 1 + ↑(1 - 1) * ∑ os_0 ∈ range 4, ∑ oi_0 ∈ range (fokN e), fokA e 0 os_0 oi_0 oi_0 ^ 2) * opSize e 9
    grw [← opTr, t, ← a]; norm_num; grw [← size_step _ _ 7 (by decide)]
    --> ⊢ ∑ x, size (((T e) (mono (unit x))).der - step x (part e 0) (tt e)) 8 ≤ ∑ i, size (step i d (tt e)) (7 + 1)
    refine le_of_eq (sum_congr rfl fun i _ => congrArg (size · 8) ?_)
    --> i : Mode e;  x✝ : i ∈ univ
    --> ⊢ ((T e) (mono (unit i))).der - step i (part e 0) (tt e) = step i d (tt e)
    simp only [T, c, step, d, map_sub]; /-> ⊢ tt e i • (Z i) ((subst (X0 e)) (trueDer e (4 * e + 3))) - (D i) ((subst (X0 e)) (trueDer e (4 * e + 3))) - (tt e i • (Z i) (part e 0) - (D i) (part e 0)) = tt e i • ((Z i) ((subst (X0 e)) (trueDer e (4 * e + 3))) - (Z i) (part e 0)) - ((D i) ((subst (X0 e)) (trueDer e (4 * e + 3))) - (D i) (part e 0)) -/ module
  --> ⊢ ∃ B, Frame 2 (2 ^ (z + 1) + 2) f₂ B (A2 e) (S2 e z)
  · convert! frame (k := 2) (m := fun p : _ × _ => unit p.1 + unit p.2) (c := fun p => col p.1 p.2 (part e 0) (tt e)) (w := √2⁻¹) (2 ^ (z + 1) + 2) (by omega) (by simp [deg_add, deg_unit])
      (fun a => by norm_num [avg_succ, avg_zero, Fintype.sum_prod_type (α₁ := Mode e), ← Finset.mul_sum]; ring) (sqrt_le_sqrt ?_) using 3
    --> x✝ : Mode e × Mode e → Fock (Mode e)
    --> ⊢ A2 e = of fun i j => √2⁻¹ ^ 2 * col j.1 j.2 (part e 0) (tt e) (unit i.1 + unit i.2)
    iterate 2 ext; simp [A2, S2, D_apply, div_eq_inv_mul]
    --> ⊢ √2⁻¹ ^ 2 * ∑ i, size (((T e) (mono (unit i.1 + unit i.2))).der - col i.1 i.2 (part e 0) (tt e)) (7 + 2 % 2) ≤ ((16 * (1 + ∑ os_0 ∈ range 4, ∑ oi_0 ∈ range (fokN e), fokA e 0 os_0 oi_0 oi_0 ^ 2)) ^ 2 + ↑(2 - 1) * ∑ os_0 ∈ range 4, ∑ oi_0 ∈ range (fokN e), fokA e 0 os_0 oi_0 oi_0 ^ 2) * opSize e 9
    grw [← opTr, t, ← a]; norm_num
    --> ⊢ 1 / 2 * ∑ x, size (((T e) (mono (unit x.1 + unit x.2))).der - col x.1 x.2 (part e 0) (tt e)) 7 ≤ ((16 * (1 + ∑ i, tt e i ^ 2)) ^ 2 + ∑ i, tt e i ^ 2) * size d 9
    grw [← size_col, Fintype.sum_prod_type, one_div_mul_eq_div]
    --> ⊢ (∑ x, ∑ y, size (((T e) (mono (unit (x, y).1 + unit (x, y).2))).der - col (x, y).1 (x, y).2 (part e 0) (tt e)) 7) / 2 ≤ (∑ i, ∑ j, size (col i j d (tt e)) 7) / 2
    refine le_of_eq ?_; congr! 4
    --> x✝¹ : Mode e;  a✝¹ : x✝¹ ∈ univ;  x✝ : Mode e;  a✝ : x✝ ∈ univ
    --> ⊢ ((T e) (mono (unit (x✝¹, x✝).1 + unit (x✝¹, x✝).2))).der - col (x✝¹, x✝).1 (x✝¹, x✝).2 (part e 0) (tt e) = col x✝¹ x✝ d (tt e)
    simp only [T, c, col, d, map_sub]; module

theorem moments (S : Deep e) (C : Base e) (F : _root_.Op.Mom.facts) : Moments e 1 ∧ Moments e 2 := by
  have := Fact.mk S.toSect
  --> this : Fact (Sect e)
  obtain ⟨⟨B, a⟩, B', b⟩ := frames S C 0
  --> B : Mode e → Fock (Mode e);  a : Frame 1 3 (fun x => mono (unit x)) B (A1 e) (bl (opOne e 0))
  --> B' : Mode e × Mode e → Fock (Mode e);  b : Frame 2 (2 ^ (0 + 1) + 2) f₂ B' (A2 e) (S2 e 0)
  have l {m h} (d : m < opDepth e h) (o : h < 2) : m ≤ 8 := by have := (fact% F opDepths) e S.he h o; /-> this : opDepth e h ≤ 9 -/ omega
  refine ⟨⟨_, _, inferInstance, _, B, _, a.1, S.A1_symm, a.2, a.3, fun m => ⟨fun d => ?_, fun d => ?_⟩⟩,
    _, _, inferInstance, _, B', _, b.1, S.A2_symm, b.2, b.3, fun m => ⟨fun d => ?_, fun d => ?_⟩⟩
  --> m : ℕ;  d : m + 1 < opDepth e 0  ⊢ (A1 e ^ (m + 1)).trace = opMom e 1 0 (m + 1)
  · rw [opMom, if_pos d, A1_pow _ (l d two_pos), trace_bl]; rfl
  --> m : ℕ;  d : m < opDepth e 1  ⊢ (A1 e ^ m * of fun i j => ⟪B i, B j⟫).trace = opMom e 1 1 m
  · rw [opMom, if_pos d, A1_pow _ (l d one_lt_two), a.4, bl_mul, trace_bl]; rfl
  --> m : ℕ;  d : m + 1 < opDepth e 0  ⊢ (A2 e ^ (m + 1)).trace = opMom e 2 0 (m + 1)
  · have : SS e 0 * A2 e = A2 e := by rw [SS_zero.neg_resolve_right S.toSect, A2_bose.sy_mul, kr, one_kronecker_one, one_mul]
    rw [← S.mom_two F d two_pos, trace_mul_comm, pow_succ', ← mul_assoc, this]
  --> m : ℕ;  d : m < opDepth e 1  ⊢ (A2 e ^ m * of fun i j => ⟪B' i, B' j⟫).trace = opMom e 2 1 m
  · rw [b.4, S.S2_eq, S.mom_two F d one_lt_two]

end Cb.Op
end
end

section -- Op.Two
/-! The explicit part of degree 2 of the defect, and its image. -/

set_option maxHeartbeats 200000
noncomputable section
namespace Cb.Op
open Real Finset Matrix Numerics Cb.Fock Cb.Lay Lab RealInnerProductSpace

variable {ι κ : Type} {e : ℕ}

def flat (Y : Sq ι) (p : ι × ι) := √2⁻¹ * Y p.1 p.2

variable [Fintype ι] [Fintype κ]

theorem kr_flat (x : Mx κ ι) (Y) : kr x *ᵥ flat Y = flat (x * Y * xᵀ) := by
  ext; simp only [mulVec, dotProduct, Fintype.sum_prod_type_right, flat, Matrix.mul_apply, Finset.mul_sum, Finset.sum_mul]; congr! 2; dsimp [kr_apply]; /-> x✝² : κ × κ;  x✝¹ : ι;  a✝¹ : x✝¹ ∈ univ;  x✝ : ι;  a✝ : x✝ ∈ univ  ⊢ x x✝².1 x✝ * x x✝².2 x✝¹ * (√2⁻¹ * Y x✝ x✝¹) = √2⁻¹ * (x x✝².1 x✝ * Y x✝ x✝¹ * x x✝².2 x✝¹) -/ ring

theorem sy_flat (x z : Mx κ ι) {Y} (h : Yᵀ = Y) : sy x z *ᵥ flat Y = flat (x * Y * zᵀ) := by
  ext p; rw [← add_halves (flat _ p)]; nth_rw 3 [← h]
  --> p : κ × κ  ⊢ (sy x z *ᵥ flat Y) p = flat (x * Y * zᵀ) p / 2 + flat (x * Yᵀ * zᵀ) p / 2
  simp only [mulVec, dotProduct, sy, of_apply, add_div, add_mul, sum_add_distrib, flat, Matrix.mul_apply, Finset.mul_sum, Finset.sum_mul, sum_div]
  --> ⊢ ∑ x_1, x p.1 x_1.1 * z p.2 x_1.2 / 2 * (√2⁻¹ * Y x_1.1 x_1.2) + ∑ x_1, x p.1 x_1.2 * z p.2 x_1.1 / 2 * (√2⁻¹ * Y x_1.1 x_1.2) = ∑ x_1, ∑ i, √2⁻¹ * (x p.1 i * Y i x_1 * zᵀ x_1 p.2) / 2 + ∑ x_1, ∑ i, √2⁻¹ * (x p.1 i * Yᵀ i x_1 * zᵀ x_1 p.2) / 2
  rw [Fintype.sum_prod_type_right, Fintype.sum_prod_type]; /-> ⊢ ∑ y, ∑ x_1, x p.1 (x_1, y).1 * z p.2 (x_1, y).2 / 2 * (√2⁻¹ * Y (x_1, y).1 (x_1, y).2) + ∑ x_1, ∑ y, x p.1 (x_1, y).2 * z p.2 (x_1, y).1 / 2 * (√2⁻¹ * Y (x_1, y).1 (x_1, y).2) = … -/ congr! 3 <;> dsimp <;> ring

theorem flat_dot (Y Z : Sq ι) : flat Y ⬝ᵥ flat Z = (∑ i, ∑ j, Y i j * Z i j) / 2 := by
  simp only [dotProduct, flat, mul_mul_mul_comm _ (Y ..), mul_self_sqrt (inv_pos.2 two_pos).le, inv_mul_eq_div, sum_div, Fintype.sum_prod_type]

theorem Frame.apply {k b f B} {A S : Sq ι} (F : Frame (e := e) k b f B A S) (y : ι → ℝ) : letI x := ∑ i, y i • f i; |⟪x, T e x⟫ - y ⬝ᵥ A *ᵥ y| ≤ opEps e k 0 * y ⬝ᵥ y := by
  classical
  have n := F.near
  --> n : fro ((of fun i j => ⟪f i, (T e) (f j)⟫) - A) ≤ opEps e k 0
  set E := _ - A
  have a (i) : ⟪f i, T e (∑ i, y i • f i)⟫ = (A *ᵥ y + E *ᵥ y) i := by rw [← add_mulVec, add_sub_cancel]; /-> ⊢ ⟪f i, (T e) (∑ i, y i • f i)⟫ = ((of fun i j => ⟪f i, (T e) (f j)⟫) *ᵥ y) i -/ simp [inner_sum, inner_smul_right, mulVec, dotProduct, mul_comm]
  grw [← n, ← add_self_div_two (y ⬝ᵥ y), ← abs_form_le]
  --> ⊢ |⟪∑ i, y i • f i, (T e) (∑ i, y i • f i)⟫ - y ⬝ᵥ A *ᵥ y| ≤ |y ⬝ᵥ E *ᵥ y|
  · simp only [sum_inner, real_inner_smul_left, a]; /-> ⊢ |∑ x, y x * (A *ᵥ y + E *ᵥ y) x - y ⬝ᵥ A *ᵥ y| ≤ |y ⬝ᵥ E *ᵥ y| -/ rw [← dotProduct, dotProduct_add, add_sub_cancel_left]
  --> ⊢ 0 ≤ y ⬝ᵥ y
  · exact dot_nonneg y

variable [Lab ι] [Lab κ] [Dims ι] [Dims κ]

theorem flat_bl (f g) : flat (bl f : Sq ι) ⬝ᵥ flat (bl g) = opInner (dim ι) f g / 2 := by
  rw [flat_dot, opInner, ← sum_sum_bl f fun s i _ => g s i]; /-> ⊢ (∑ i, ∑ j, bl f i j * bl g i j) / 2 = (∑ i, ∑ j, bl f i j * g (sec i) (pos i) (pos j)) / 2 -/ simp +contextual [bl_apply]

theorem cong_eq {m n x y z} (E : opCong m n x y z) (a : m e = dim κ := by rfl) (b : n e = dim ι := by rfl) :
    (bl (x e) : Mx κ ι) * (bl (y e) : Sq ι) * (bl (z e) : Mx κ ι)ᵀ = bl (E.get e) := by
  bls []; /-> ⊢ (bl fun s i j => ∑ k ∈ range (dim ι s), (∑ k_1 ∈ range (dim ι s), x e s i k_1 * y e s k_1 k) * z e s j k) = bl (E.get e) -/ exact bl_congr (by simp +contextual [E.get_eq, E.half_eq, a, b, -mem_range, mem_range.1])

theorem graded {M : Sq (ι × ι)} (G : ℕ → ℕ → ℕ → ℕ → ℕ → ℕ → ℝ) (z : ∀ p q, cl p ≠ cl q → M p q = 0)
    (h : ∀ p q, sec p.2 = sec p.1 ∧ sec q.2 = sec q.1 ∧ cl p = 0 ∧ cl q = 0 → M p q = G (sec p.1) (pos p.1) (pos p.2) (sec q.1) (pos q.1) (pos q.2)) (f) :
    M *ᵥ flat (bl f) = flat (bl fun s v w => opInner (dim ι) f (G s v w)) := funext fun p => by
  --> ⊢ (M *ᵥ flat (bl f)) p = flat (bl fun s v w => opInner (dim ι) f (G s v w)) p
  have c (p : ι × ι) : cl p = 0 ↔ sec p.1 = sec p.2 := (by decide : ∀ s < 4, ∀ t < 4, opXor s t = 0 ↔ s = t) _ (Dims.four _) _ (Dims.four _)
  rw [flat, bl_apply, opInner, ← sum_sum_bl f fun s i _ => G _ _ _ s i]
  --> ⊢ (M *ᵥ flat (bl f)) p = √2⁻¹ * if sec p.1 = sec p.2 then ∑ i, ∑ j, bl f i j * G (sec p.1) (pos p.1) (pos p.2) (sec i) (pos i) (pos j) else 0
  simp only [mulVec, dotProduct, Fintype.sum_prod_type, ite_sum_zero, Finset.mul_sum, flat, bl_apply]
  --> ⊢ ∑ x, ∑ x_1, M p (x, x_1) * (√2⁻¹ * if sec x = sec x_1 then f (sec x) (pos x) (pos x_1) else 0) = ∑ x, ∑ i, √2⁻¹ * if sec p.1 = sec p.2 then (if sec x = sec i then f (sec x) (pos x) (pos i) else 0) * G (sec p.1) (pos p.1) (pos p.2) (sec x) (pos x) (pos i) else 0
  refine sum_congr rfl fun i _ => sum_congr rfl fun j _ => ?_
  --> i : ι;  x✝¹ : i ∈ univ;  j : ι;  x✝ : j ∈ univ
  --> ⊢ M p (i, j) * (√2⁻¹ * if sec i = sec j then f (sec i) (pos i) (pos j) else 0) = √2⁻¹ * if sec p.1 = sec p.2 then (if sec i = sec j then f (sec i) (pos i) (pos j) else 0) * G (sec p.1) (pos p.1) (pos p.2) (sec i) (pos i) (pos j) else 0
  specialize z p (i, j); specialize h p (i, j); have := c p; specialize c (i, j)
  --> c : cl (i, j) = 0 ↔ sec (i, j).1 = sec (i, j).2
  --> h : sec p.2 = sec p.1 ∧ sec (i, j).2 = sec (i, j).1 ∧ cl p = 0 ∧ cl (i, j) = 0 → M p (i, j) = G (sec p.1) (pos p.1) (pos p.2) (sec (i, j).1) (pos (i, j).1) (pos (i, j).2)
  --> z : cl p ≠ cl (i, j) → M p (i, j) = 0;  this : cl p = 0 ↔ sec p.1 = sec p.2
  grind only

def x₂ (e) := ∑ p, flat (bl (layX2 e)) p • f₂ (e := e) p

theorem sym_x₂ (z) : (x₂ e).sym z = qf (bl (layX2 e)) z := by
  have a (m) : ⟪coh z, mono m⟫ = pw z m := by rw [real_inner_comm, inner_mono, der, coeff_coh, mul_div_cancel₀ _ (fact_pos m).ne']
  convert! flat_dot (bl (layX2 e)) (vecMulVec z z) using 1
  --> ⊢ (x₂ e).sym z = flat (bl (layX2 e)) ⬝ᵥ flat (vecMulVec z z)
  · simp only [x₂, Fock.sym, inner_sum, inner_smul_right, f₂, a, pw_add, pw_single, pow_one]; /-> ⊢ ∑ x, flat (bl (layX2 e)) x * (√2⁻¹ * (z x.1 * z x.2)) = flat (bl (layX2 e)) ⬝ᵥ flat (vecMulVec z z) -/ rfl
  --> ⊢ qf (bl (layX2 e)) z = (∑ i, ∑ j, bl (layX2 e) i j * vecMulVec z z i j) / 2
  · simp only [qf, dotProduct, mulVec, Finset.mul_sum, vecMulVec_apply, mul_left_comm (z _)]

theorem image_x₂ (S : Deep e) (C : Base e) : |⟪x₂ e, T e (x₂ e)⟫ - opIp e 1| ≤ opEps e 2 0 * opIp e 0 := by
  have := Fact.mk S.toSect
  --> this : Fact (Sect e)
  obtain ⟨B, F⟩ := (frames S C 0).2
  --> B : Mode e × Mode e → Fock (Mode e);  F : Frame 2 (2 ^ (0 + 1) + 2) f₂ B (A2 e) (S2 e 0)
  let Y := sqr e (layX2 e)
  have s : Yᵀ = Y := (bl_transpose _).trans (congrArg _ (funext₃ fun _ _ _ => layX2_symm ..))
  have a : A2 e *ᵥ flat Y = flat (bl fun s i j => opYA_get e s i j + opYW_get e s i j) := by
    dots [S.A2_eq, sy_flat _ _ s, kr_flat, A1, X0]
    --> ⊢ flat (bl (opA e) * Y * (bl (opA e))ᵀ) + kr (bl (layX0 e))ᵀ *ᵥ WW e *ᵥ flat (bl (layX0 e) * Y * (bl (layX0 e))ᵀ) = …
    rw [cong_eq (env_top% opYA), cong_eq (env_top% opYX), graded (fun s v w t i j => opW e (layOff e s + v) (layOff e s + w) (layOff e t + i) (layOff e t + j)) (fun _ _ => S.WW_zero)
      fun p q h => by rw [S.index, S.index, ← h.1, ← h.2.1, S.index, S.index]; rfl, kr_flat, bl_congr (ι := Act e) (κ := Act e) (g := opWY e) fun _ _ _ a _ b => by exact (if_pos ⟨a, b⟩).symm,
      bl_transpose, cong_eq (env_top% opYW)]
    --> ⊢ flat (bl ({ half := opYA_half, half_eq := ⋯, get := opYA_get, get_eq := ⋯ }.get e)) + flat (bl ({ half := opYW_half, half_eq := ⋯, get := opYW_get, get_eq := ⋯ }.get e)) = …
    exact funext fun p => (mul_add ..).symm.trans (congrArg (flat · p) (bl_add ..))
  simpa only [a, Y, flat_bl] using! F.apply (flat Y)

end Cb.Op
end
end

section -- Solo.One
/-! The norm of `Θ (√2 u)` inside one sector. -/

noncomputable section
namespace Cb.Lay
open Real Finset Matrix Numerics Cb.Fock RealInnerProductSpace

theorem bdd_mixture {ι β : Type} [Fintype ι] [DecidableEq ι] [Fintype β] {A W : Matrix ι ι ℝ} (h : Contr A) (w : (1 - A * A) * W = 1) (b : β → ι → ℝ) (c : β → ℝ) :
    Bdd (fun z => ∑ q, exp (quad A (b q) (c q) z)) √(∑ q, ∑ r, exp (c q + c r + qf (W * A) (b q) + qf (W * A) (b r) + b q ⬝ᵥ W *ᵥ b r - log (1 - A * A).det / 2)) := by
  choose F f using fun q => h.exists (b q) (c q)
  --> F : β → Fock ι;  f : ∀ (q : β) (z : ι → ℝ), (F q).sym z = rexp (quad A (b q) (c q) z)
  refine ⟨∑ q, F q, ((norm_eq_sqrt_real_inner _).trans (congrArg _ ?_)).le, fun z => (inner_sum ..).trans (sum_congr rfl fun q _ => f q z)⟩
  --> ⊢ ⟪∑ q, F q, ∑ q, F q⟫ = ∑ q, …
  have s : Wᵀ = W := by rw [← inv_eq_right_inv w]; /-> ⊢ (1 - A * A)⁻¹ᵀ = (1 - A * A)⁻¹ -/ dots [transpose_nonsing_inv, h.1]
  have t (x) := congr($(Commute.units_inv_right (a := A) (u := ⟨_, W, w, mul_eq_one_comm.1 w⟩) (.sub_right (.one_right _) (.mul_right rfl rfl))) *ᵥ x)
  --> t : ∀ (x : ι → ℝ), (A * ↑{ val := 1 - A * A, inv := W, val_inv := w, inv_val := ⋯ }⁻¹) *ᵥ x = (↑{ val := 1 - A * A, inv := W, val_inv := w, inv_val := ⋯ }⁻¹ * A) *ᵥ x
  have u (x) := congr($(mul_eq_one_comm.1 w) *ᵥ x)
  --> u : ∀ (x : ι → ℝ), (W * (1 - A * A)) *ᵥ x = 1 *ᵥ x
  dots [Units.inv_mk, sub_eq_iff_comm] at t u
  --> t : ∀ (x : ι → ℝ), A *ᵥ W *ᵥ x = W *ᵥ A *ᵥ x;  u : ∀ (x : ι → ℝ), W *ᵥ x - x = W *ᵥ A *ᵥ A *ᵥ x
  rw [sum_inner]; congr! 1 with q; rw [inner_sum]; congr! 1 with r
  --> q : β;  a✝¹ : q ∈ univ;  r : β;  a✝ : r ∈ univ  ⊢ ⟪F q, F r⟫ = …
  refine ((stat_inner (by fun_prop) (by fun_prop) (f q) (f r)).unique (stat_pair h.1 h.1 (W *ᵥ (b r + A *ᵥ b q)) (W *ᵥ (b q + A *ᵥ b r)) ?_ ?_
    (det_ne_zero_of_right_inverse w))).trans (congrArg _ ?_)
  --> ⊢ W *ᵥ (b q + A *ᵥ b r) = A *ᵥ W *ᵥ (b r + A *ᵥ b q) + b q
  iterate 2 dots [t, ← u]; abel
  --> ⊢ c q + c r + (b q ⬝ᵥ W *ᵥ (b r + A *ᵥ b q) + b r ⬝ᵥ W *ᵥ (b q + A *ᵥ b r) - log (1 - A * A).det) / 2 = … - log (1 - A * A).det / 2
  dots [qf, dot_flip W (b r) (b q), s]; /-> ⊢ c q + c r + (b q ⬝ᵥ W *ᵥ b r + b q ⬝ᵥ W *ᵥ A *ᵥ b q + (b q ⬝ᵥ W *ᵥ b r + b r ⬝ᵥ W *ᵥ A *ᵥ b r) - log (1 - A * A).det) / 2 = c q + c r + b q ⬝ᵥ W *ᵥ A *ᵥ b q / 2 + b r ⬝ᵥ W *ᵥ A *ᵥ b r / 2 + b q ⬝ᵥ W *ᵥ b r - log (1 - A * A).det / 2 -/ ring

variable {e s : ℕ}

theorem Sect.solo (S : Sect e) (F : _root_.Solo.Schur.facts) (l : s < 4) (H : Solo.Sums e s) :
    0 ≤ schOne e s ∧ Bdd (fun u => trueFun e (4 * e) (√2 • ((fun i : Act e => if laySec e i = s then 1 else 0) * u))) √(schOne e s) := by
  obtain ⟨w, p⟩ := (fact% F schGood) e S.he s l
  --> w : ∀ l < layDim e s, schInv e s l l l ≠ 0
  --> p : psd (layDim e s) fun i j => schInv e s 0 i j - 1e-3 * if i = j then 1 else 0
  replace w := sweep (W := schInv e s) (fun _ _ => rfl) (fun _ _ _ => schInv.eq_1 ..) w
  --> w : mat (layDim e s) (layDim e s) (schInv e s 0) * mat (layDim e s) (layDim e s) (schInv e s (layDim e s)) = 1 ∧ (mat (layDim e s) (layDim e s) (schInv e s 0)).det = ∏ l ∈ range (layDim e s), schInv e s l l l
  let n := layDim e s; let A := mat n n (schA e s); let Y := mat n n (layY1 e 0 s); let W := mat n n (schInv e s n); let L := mat 6 n (soloL e s); let D := mat n n (soloD e s)
  let a (q : Conf e) (v : Fin n) := pc q s v
  let j (v : Fin n) : Act e := ⟨_, (S.off l v.2).1⟩
  have o (v) : laySec e (j v) = s ∧ layPos e (j v) = v := (S.off l v.2).2
  have J (f : Act e → ℝ) : ∑ i : Act e, (if laySec e i = s then f i else 0) = ∑ v, f (j v) :=
    (Fintype.sum_of_injective j (fun _ _ => by simp [j, Fin.val_inj]) _ _ (fun i h => if_neg fun k => h (by subst k; exact ⟨⟨_, (S.var i).2.1⟩, Fin.ext (S.var i).2.2⟩))
      fun v => (if_pos (o v).1).symm).symm
  obtain ⟨E, k⟩ : ∃ E : Matrix _ _ ℝ, ∀ x, E *ᵥ x = x ∘ j := ⟨of fun v => Pi.single (j v) 1, fun _ => funext fun _ => single_one_dotProduct ..⟩
  --> E : Matrix (Fin n) (Act e) ℝ;  k : ∀ (x : Act e → ℝ), E *ᵥ x = x ∘ j
  have d : mat n n (schInv e s 0) = 1 - A * A := by ext; refine (schInv.eq_1 ..).trans ?_; simp [sum_range, Fin.val_inj]; /-> i✝ j✝ : Fin n  ⊢ (if i✝ = j✝ then 1 else 0) - ∑ i, schA e s ↑i✝ ↑i * schA e s ↑i ↑j✝ = 1 i✝ j✝ - (A * A) i✝ j✝ -/ rfl
  have t : Aᵀ = A := ext fun _ _ => add_comm ..
  have c : Contr A := ⟨t, fun x h => abs_lt_of_sq_lt_sq (by
    --> x : Fin n → ℝ;  h : x ≠ 0  ⊢ (x ⬝ᵥ A *ᵥ x) ^ 2 < (x ⬝ᵥ x) ^ 2
    have : 0 ≤ x ⬝ᵥ (mat n n (schInv e s 0) - (0.001 : ℝ) • 1) *ᵥ x := by
      simpa [sum_range, mulVec, dotProduct, Finset.mul_sum, mat, mul_assoc, one_apply, Fin.val_inj, n] using p fun i => if h : i < n then x ⟨i, h⟩ else 0
    grw [dot_sq]; dots [d, t] at this ⊢; nlinarith only [this, dot_pos h]) (dot_nonneg x)⟩
  suffices b : _ ≤ schOne e s by
    --> b : ?m.451 ≤ schOne e s
    refine ⟨b.trans' ?_, (((bdd_mixture c (d ▸ w.1) (√2 • Y *ᵥ a ·) (logW e 0)).comp (A := E) fun x => ?_).congr fun u => sum_congr rfl fun q _ => congrArg _ ?_).mono (sqrt_le_sqrt b)⟩
    --> b : ∑ q, ∑ r, rexp (logW e 0 q + logW e 0 r + qf (mat (layDim e s) (layDim e s) (schInv e s (layDim e s)) * A) (√2 • Y *ᵥ a q) + qf (mat (layDim e s) (layDim e s) (schInv e s (layDim e s)) * A) (√2 • Y *ᵥ a r) + √2 • Y *ᵥ a q ⬝ᵥ mat (layDim e s) (layDim e s) (schInv e s (layDim e s)) *ᵥ √2 • Y *ᵥ a r - log (1 - A * A).det / 2) ≤ schOne e s
    --> ⊢ 0 ≤ ∑ q, ∑ r, rexp (logW e 0 q + logW e 0 r + qf (mat (layDim e s) (layDim e s) (schInv e s (layDim e s)) * A) (√2 • Y *ᵥ a q) + qf (mat (layDim e s) (layDim e s) (schInv e s (layDim e s)) * A) (√2 • Y *ᵥ a r) + √2 • Y *ᵥ a q ⬝ᵥ mat (layDim e s) (layDim e s) (schInv e s (layDim e s)) *ᵥ √2 • Y *ᵥ a r - log (1 - A * A).det / 2)
    · positivity
    --> b : ∑ q, ∑ r, rexp (logW e 0 q + logW e 0 r + qf (mat (layDim e s) (layDim e s) (schInv e s (layDim e s)) * A) (√2 • Y *ᵥ a q) + qf (mat (layDim e s) (layDim e s) (schInv e s (layDim e s)) * A) (√2 • Y *ᵥ a r) + √2 • Y *ᵥ a q ⬝ᵥ mat (layDim e s) (layDim e s) (schInv e s (layDim e s)) *ᵥ √2 • Y *ᵥ a r - log (1 - A * A).det / 2) ≤ schOne e s
    --> x : Act e → ℝ  ⊢ E *ᵥ x ⬝ᵥ E *ᵥ x ≤ x ⬝ᵥ x
    · exact k x ▸ (J (x * x)).ge.trans (sum_le_sum fun i _ => by split; /-> i : Act e;  x✝ : i ∈ univ;  h✝ : laySec e ↑i = s  ⊢ (x * x) i ≤ x i * x i -/ exacts [le_rfl, mul_self_nonneg _])
    --> b : ∑ q, ∑ r, rexp (logW e 0 q + logW e 0 r + qf (mat (layDim e s) (layDim e s) (schInv e s (layDim e s)) * A) (√2 • Y *ᵥ a q) + qf (mat (layDim e s) (layDim e s) (schInv e s (layDim e s)) * A) (√2 • Y *ᵥ a r) + √2 • Y *ᵥ a q ⬝ᵥ mat (layDim e s) (layDim e s) (schInv e s (layDim e s)) *ᵥ √2 • Y *ᵥ a r - log (1 - A * A).det / 2) ≤ schOne e s
    --> u : Act e → ℝ;  q : Conf e;  x✝ : q ∈ univ
    --> ⊢ quad A (√2 • Y *ᵥ a q) (logW e 0 q) (E *ᵥ u) = quad (matA e (4 * e)) (vecY e (4 * e) q) (logW e (layH (4 * e)) q) …
    have m : layE (4 * e) = e ∧ 4 * e % 4 = 0 ∧ layH (4 * e) = 0 := by clear * -; unfold layE layH; /-> ⊢ 4 * e / 4 = e ∧ 4 * e % 4 = 0 ∧ (4 * e + 1) / 2 % 2 = 0 -/ omega
    have y (v) : vecY e (4 * e) q (j v) = (Y *ᵥ a q) v := by simp only [vecY, layY, m, o, S.sum_sec q l, sum_range]; /-> ⊢ ∑ i, layY1 e 0 s ↑v ↑i * pc q s ↑i = (Y *ᵥ a q) v -/ rfl
    have z (x) : x ⬝ᵥ ((fun i : Act e => if laySec e i = s then 1 else 0) * u) = x ∘ j ⬝ᵥ u ∘ j := by simp [dotProduct, J]
    have B : A = (matA e (4 * e)).submatrix j j + ((matA e (4 * e)).submatrix j j)ᵀ := by ext; simp [matA, layA, m, o]; /-> i✝ j✝ : Fin n  ⊢ A i✝ j✝ = layA1 e 0 s ↑i✝ ↑j✝ + layA1 e 0 s ↑j✝ ↑i✝ -/ rfl
    dots [quad, k, m, B, show ∀ (M : Matrix (Fin n) _ ℝ) x, x ⬝ᵥ Mᵀ *ᵥ x = x ⬝ᵥ M *ᵥ x from fun _ _ => dot_flip ..]
    --> ⊢ (u ∘ j ⬝ᵥ (matA e (4 * e)).submatrix j j *ᵥ u ∘ j + u ∘ j ⬝ᵥ (matA e (4 * e)).submatrix j j *ᵥ u ∘ j) / 2 + √2 * a q ⬝ᵥ Yᵀ *ᵥ u ∘ j + logW e 0 q = √2 * (√2 * … ⬝ᵥ matA e (4 * e) *ᵥ ((fun i => if laySec e ↑i = s then 1 else 0) * u)) / 2 + √2 * vecY e (4 * e) q ⬝ᵥ ((fun i => if laySec e ↑i = s then 1 else 0) * u) + logW e 0 q
    rw [dotProduct_comm (_ * u), z, z, show vecY e _ q ∘ j = _ from funext y, show (matA e (4 * e) *ᵥ _) ∘ j = (matA e (4 * e)).submatrix j j *ᵥ u ∘ j from funext fun _ => z _]
    --> ⊢ … = √2 * (√2 * (matA e (4 * e)).submatrix j j *ᵥ u ∘ j ⬝ᵥ u ∘ j) / 2 + √2 * Y *ᵥ a q ⬝ᵥ u ∘ j + logW e 0 q
    simp only [dotProduct_comm _ (u ∘ j), dot_flip Y, ← mul_assoc, mul_self_sqrt two_pos.le, two_mul]
  --> ⊢ ∑ q, ∑ r, rexp (logW e 0 q + logW e 0 r + qf (mat (layDim e s) (layDim e s) (schInv e s (layDim e s)) * A) (√2 • Y *ᵥ a q) + qf (mat (layDim e s) (layDim e s) (schInv e s (layDim e s)) * A) (√2 • Y *ᵥ a r) + √2 • Y *ᵥ a q ⬝ᵥ mat (layDim e s) (layDim e s) (schInv e s (layDim e s)) *ᵥ √2 • Y *ᵥ a r - log (1 - A * A).det / 2) ≤ schOne e s
  replace H : letI g q := logW e 0 q + qf D (a q); ∑ q, ∑ r, exp (g q + g r + L *ᵥ a q ⬝ᵥ L *ᵥ a r) ≤ soloSum e s := by
    simp only [Solo.Sums, Solo.vg, Solo.vy, sum_range] at H; simp only [qf, dotProduct, mulVec.eq_1 D, Finset.mul_sum _ _ (a _ _), ← mul_assoc, mul_comm (a _ _) (D _ _)]; exact H
  have f : schOff e s 0 = fro ((2 : ℝ) • (Yᵀ * (W * Y)) - Lᵀ * L) ∧ schOff e s 1 = fro ((2 : ℝ) • (Yᵀ * (W * (A * Y))) - D) := by
    simp only [schOff, sum_range]; exact ⟨rfl, rfl⟩
  have g (M q r) : a q ⬝ᵥ M *ᵥ a r ≤ fro M * ∑ v ∈ range n, (∑ x ∈ range (fokSites e), |(fokP e s v x - 1 : ℝ)|) ^ 2 := by
    suffices h : ∀ q, a q ⬝ᵥ a q ≤ _ from (le_of_abs_le (abs_form_le ..)).trans (mul_le_mul_of_nonneg_left (le_of_le_of_eq
      (div_le_div_of_nonneg_right (add_le_add (h q) (h r)) two_pos.le) (add_self_div_two _)) (sqrt_nonneg _))
    --> ⊢ ∀ (q : Conf e), a q ⬝ᵥ a q ≤ ∑ v ∈ range n, (∑ x ∈ range (fokSites e), |↑(fokP e s v x) - 1|) ^ 2
    refine fun q => (sum_range _).ge.trans' (sum_le_sum fun v _ => ?_)
    --> v : Fin n;  x✝ : v ∈ univ  ⊢ a q v * a q v ≤ (∑ x ∈ range (fokSites e), |↑(fokP e s (↑v) x) - 1|) ^ 2
    rw [← sq, ← sq_abs, sum_range]; gcongr
    --> ⊢ |a q v| ≤ ∑ i, |↑(fokP e s ↑v ↑i) - 1|
    refine (abs_sum_le_sum_abs ..).trans (sum_le_sum fun x _ => (abs_mul ..).trans_le (mul_le_of_le_one_right (abs_nonneg _) ?_))
    --> x : Fin (fokSites e);  x✝ : x ∈ univ  ⊢ |Problem.charge (q x)| ≤ 1
    generalize q x = i; /-> i : Fin 3  ⊢ |Problem.charge i| ≤ 1 -/ fin_cases i <;> simp [Problem.charge]
  grw [schOne, ← H, ← w.2, f.1, f.2, d]; simp only [sum_mul, ← exp_add]; gcongr ∑ q, ∑ r, exp ?_ with q _ r
  --> q : Conf e;  a✝¹ : q ∈ univ;  r : Conf e;  a✝ : r ∈ univ
  --> ⊢ … - log (1 - A * A).det / 2 ≤ logW e 0 q + qf D (a q) + (logW e 0 r + qf D (a r)) + L *ᵥ a q ⬝ᵥ L *ᵥ a r + ((fro (2 • (Yᵀ * (W * Y)) - Lᵀ * L) + fro (2 • (Yᵀ * (W * (A * Y))) - D)) * ∑ v ∈ range (layDim e s), (∑ x ∈ range (fokSites e), |↑(fokP e s v x) - 1|) ^ 2 - log (1 - A * A).det / 2)
  rw [add_mul, ← add_self_div_two (fro (_ - D) * _)]; grw [← g (_ - _ * L) q r]; nth_grw 1 [← g _ q q]; grw [← g _ r r]
  --> ⊢ … ≤ … + (a q ⬝ᵥ (2 • (Yᵀ * (W * Y)) - Lᵀ * L) *ᵥ a r + (a q ⬝ᵥ (2 • (Yᵀ * (W * (A * Y))) - D) *ᵥ a q + a r ⬝ᵥ (2 • (Yᵀ * (W * (A * Y))) - D) *ᵥ a r) / 2 - log (1 - A * A).det / 2)
  dots [qf, ← mul_assoc, mul_self_sqrt two_pos.le]; linarith only

end Cb.Lay
end
end

section -- Fock.Swap
/-! Negating some modes of `w` swaps them between `z - w` and `z + w`. -/
noncomputable section
namespace Cb.Fock
open Real Finset Matrix RealInnerProductSpace

variable {κ : Type} [Fintype κ] [DecidableEq κ] {K X Y : Fock (κ ⊕ κ)} (a b : κ → ℕ)

def swp (j : κ ⊕ κ) := if a (j.elim id id) % 2 = 0 then j else j.swap

theorem swp_swp (j) : swp a (swp b j) = swp (a + b) j := by cases j <;> simp only [swp, Pi.add_apply] <;> split_ifs <;> simp at * <;> omega

theorem swp_inv {β} : Function.Involutive fun x : _ → β => x ∘ swp a := fun _ => by ext; simp only [Function.comp, swp_swp]; /-> x✝ : κ ⊕ κ  ⊢ x✝¹ (swp (a + a) x✝) = x✝¹ x✝ -/ simp [swp, ← two_mul]

theorem swp_bij : (swp a).Bijective := Function.Involutive.bijective (congrFun (swp_inv a id))

theorem exists_swaps : ∃ S : Fock (κ ⊕ κ) →L[ℝ] Fock (κ ⊕ κ), ∀ X, (∀ x, (S X).sym x = X.sym (x ∘ swp a)) ∧ ∀ m, ⟪basis m, S X⟫ = ⟪basis (m ∘ swp a), X⟫ := by
  obtain ⟨A, e⟩ : ∃ A : Matrix _ _ ℝ, ∀ x, A *ᵥ x = x ∘ swp a := ⟨of fun i => Pi.single (swp a i) 1, fun _ => funext fun _ => single_one_dotProduct ..⟩
  --> A : Matrix (κ ⊕ κ) (κ ⊕ κ) ℝ;  e : ∀ (x : κ ⊕ κ → ℝ), A *ᵥ x = x ∘ swp a
  have s : Short Aᵀ := .transpose fun x => e x ▸ ((swp_bij a).sum_comp fun i => x i * x i).le
  have t (X x) : (lift Aᵀ X).sym x = X.sym (x ∘ swp a) := by rw [s.sym, transpose_transpose, e]
  refine ⟨_, fun X => ⟨t X, fun m => ?_⟩⟩
  --> X : Fock (κ ⊕ κ);  m : κ ⊕ κ → ℕ  ⊢ ⟪basis m, (lift Aᵀ) X⟫ = ⟪basis (m ∘ swp a), X⟫
  have : HasTay (lift Aᵀ X).sym (X.coeff <| · ∘ swp a) := fun x => t X x ▸ ((swp_inv a).toPerm.hasSum_iff.2 (X.hasTay _)).congr_fun fun m =>
    congrArg _ ((swp_bij a).prod_comp fun i => x i ^ m i).symm
  rw [basis_inner, basis_inner, (hasTay _).unique this, fact, ← (swp_bij a).prod_comp]; /-> ⊢ √(∏ i, ↑(m (swp a i)).factorial) * (fun x => X.coeff (x ∘ swp a)) m = √(fact (m ∘ swp a)) * X.coeff (m ∘ swp a) -/ rfl

def swaps := (exists_swaps a).choose

theorem basis_swaps (m) : ⟪basis m, swaps a X⟫ = ⟪basis (m ∘ swp a), X⟫ := ((exists_swaps a).choose_spec X).2 m

def sift (p : ℕ) (X : Fock (κ ⊕ κ)) := (2⁻¹ : ℝ) • (X + (-1 : ℝ) ^ p • swaps a X)

abbrev Sifted (p : ℕ) (m : κ ⊕ κ → ℕ) : Prop := (∑ i, a i * (m ∘ .inr) i) % 2 = p % 2

theorem kernel_sift (p) (h : ∀ x, K.sym x = X.sym (rot κ *ᵥ x)) : ∀ x, (cut (Sifted a p) K).sym x = (sift a p X).sym (rot κ *ᵥ x) := forall_elim fun z w => by
  --> ⊢ ((cut (Sifted a p)) K).sym (z ⊕ᵥ w) = (sift a p X).sym (rot κ *ᵥ (z ⊕ᵥ w))
  rw [((K.hasTay.add ((K.hasTay.scale (Sum.elim 1 ((-1) ^ a ·))).const_mul ((-1) ^ p))).const_mul 2⁻¹).sym_eq fun m => ?_]
  --> ⊢ 2⁻¹ * (K.sym (z ⊕ᵥ w) + (-1) ^ p * K.sym ((1 ⊕ᵥ fun x => (-1) ^ a x) * (z ⊕ᵥ w))) = …
  · simp only [h]; simp only [sift, sym, inner_add_right, inner_smul_right]
    --> ⊢ 2⁻¹ * (⟪coh (rot κ *ᵥ (z ⊕ᵥ w)), X⟫ + (-1) ^ p * ⟪coh (rot κ *ᵥ …), X⟫) = 2⁻¹ * (⟪coh (rot κ *ᵥ (z ⊕ᵥ w)), X⟫ + (-1) ^ p * ⟪coh (rot κ *ᵥ (z ⊕ᵥ w)), (swaps a) X⟫)
    simp only [← sym.eq_1, swaps, ((exists_swaps a).choose_spec X).1, ← Sum.elim_mul_mul, rot_apply]; congr 4
    --> ⊢ (√2)⁻¹ • (1 * z - (fun x => (-1) ^ a x) * w) ⊕ᵥ (√2)⁻¹ • (1 * z + (fun x => (-1) ^ a x) * w) = ((√2)⁻¹ • (z - w) ⊕ᵥ (√2)⁻¹ • (z + w)) ∘ swp a
    ext (i | i) <;> obtain e | e := (a i).mod_two_eq_zero_or_one <;> simp [swp, neg_one_pow_eq_pow_mod_two (a i), e, sub_eq_add_neg]
  --> m : κ ⊕ κ → ℕ
  --> ⊢ ((cut (Sifted a p)) K).coeff m = 2⁻¹ * (K.coeff m + (-1) ^ p * (K.coeff m * pw (1 ⊕ᵥ fun x => (-1) ^ a x) m))
  rw [coeff_cut, show pw _ m = (-1) ^ ∑ i, a i * (m ∘ .inr) i by simp [pw, ← pow_mul, prod_pow_eq_pow_sum]]; simp only [Sifted]; generalize ∑ i, a i * (m ∘ .inr) i = q
  --> q : ℕ
  --> ⊢ (if q % 2 = p % 2 then K.coeff m else 0) = 2⁻¹ * (K.coeff m + (-1) ^ p * (K.coeff m * (-1) ^ q))
  obtain e | e := p.mod_two_eq_zero_or_one <;> obtain f | f := q.mod_two_eq_zero_or_one <;> simp [neg_one_pow_eq_pow_mod_two p, neg_one_pow_eq_pow_mod_two q, e, f] <;> ring

def Schur (H h : (κ ⊕ κ → ℕ) → ℝ) (X : Fock (κ ⊕ κ)) (v : ℝ) : Prop := ∃ c, HasSum c v ∧ ∀ m, H m / h m * ⟪basis m, X⟫ ^ 2 ≤ c m

theorem Schur.sift {H h k v} (S : Schur H h X v) (p) (e : ∀ m, 0 < H m ∧ 0 < h m ∧ H (m ∘ swp a) = H m ∧ k m = (h m + h (m ∘ swp a)) / 2) : Schur H k (sift a p X) v := by
  obtain ⟨c, s, l⟩ := S
  --> c : (κ ⊕ κ → ℕ) → ℝ;  s : HasSum c v;  l : ∀ (m : κ ⊕ κ → ℕ), H m / h m * ⟪basis m, X⟫ ^ 2 ≤ c m
  refine ⟨fun m => (c m + c (m ∘ swp a)) / 2, add_self_div_two v ▸ (s.add ((swp_inv a).toPerm.hasSum_iff.2 s)).div_const 2, fun m => ?_⟩
  --> m : κ ⊕ κ → ℕ  ⊢ H m / k m * ⟪basis m, Fock.sift a p X⟫ ^ 2 ≤ (fun m => (c m + c (m ∘ swp a)) / 2) m
  obtain ⟨⟨_, _, e⟩, -, _, -⟩ := e m, e (m ∘ swp a)
  --> left✝² : 0 < H m;  left✝¹ : 0 < h m;  e : H (m ∘ swp a) = H m ∧ k m = (h m + h (m ∘ swp a)) / 2
  --> left✝ : 0 < h (m ∘ swp a)
  simp only [Fock.sift, inner_smul_right, inner_add_right, basis_swaps]; grw [← l, ← l, e.1, e.2]
  --> ⊢ H m / ((h m + h (m ∘ swp a)) / 2) * (2⁻¹ * (⟪basis m, X⟫ + (-1) ^ p * ⟪basis (m ∘ swp a), X⟫)) ^ 2 ≤ (H m / h m * ⟪basis m, X⟫ ^ 2 + H m / h (m ∘ swp a) * ⟪basis (m ∘ swp a), X⟫ ^ 2) / 2
  have := sq_nonneg (h (m ∘ swp a) * ⟪basis m, X⟫ - (-1) ^ p * h m * ⟪basis (m ∘ swp a), X⟫)
  --> this : 0 ≤ (h (m ∘ swp a) * ⟪basis m, X⟫ - (-1) ^ p * h m * ⟪basis (m ∘ swp a), X⟫) ^ 2
  field_simp; /-> ⊢ h m * h (m ∘ swp a) * … ^ 2 ≤ (h m + h (m ∘ swp a)) * (h (m ∘ swp a) * ⟪basis m, X⟫ ^ 2 + h m * ⟪basis (m ∘ swp a), X⟫ ^ 2) -/ obtain e | e := neg_one_pow_eq_or ℝ p <;> rw [e] at this ⊢ <;> linarith only [this]

end Cb.Fock
end
end

section -- Solo.Class
/-! The tail of `K` on each parity and class, by a Schur test. -/

set_option maxHeartbeats 400000
noncomputable section
namespace Cb.Lay
open Real Finset Matrix Numerics Cb.Fock RealInnerProductSpace Classical

variable {e k s : ℕ} {m n : Mono e}

theorem schSq_spec (x a) : schSq x a = a.factorial * herm x 0 a * herm x 0 a ∧ (schSq x a ≠ 0 → a % 2 = 0 ∧ (x = 0 → a = 0)) := by
  induction a using Nat.twoStepInduction <;> rw [eqn% schSq]
  case more a h _ => exact ⟨by simp [herm, h.1, Nat.factorial_succ]; field, by simp +contextual [h.2]⟩
  --> ⊢ (if 0 = 0 then 1 else if 0 = 1 then 0 else x ^ 2 * ↑(0 - 1) / ↑0 * schSq x (0 - 2)) = ↑(Nat.factorial 0) * herm x 0 0 * herm x 0 0 ∧ ((if 0 = 0 then 1 else if 0 = 1 then 0 else x ^ 2 * ↑(0 - 1) / ↑0 * schSq x (0 - 2)) ≠ 0 → 0 % 2 = 0 ∧ (x = 0 → 0 = 0))
  all_goals simp [herm]

theorem schSum_eq (n f) : schSum n f = ∑ a ∈ range n, f a := by
  suffices h : ∀ k, ∑ b ∈ range k, ∑ c ∈ range (min 7 (n - 7 * b)), f (c + 7 * b) = ∑ a ∈ range (min n (7 * k)), f a from (h _).trans (by rw [min_eq_left (by omega)])
  --> ⊢ ∀ (k : ℕ), ∑ b ∈ range k, ∑ c ∈ range (min 7 (n - 7 * b)), f (c + 7 * b) = ∑ a ∈ range (min n (7 * k)), f a
  refine fun k => sum_range_induction _ (fun k => ∑ a ∈ range (min n (7 * k)), f a) (by simp) k fun k _ => ?_
  --> k : ℕ;  x✝ : k < k✝
  --> ⊢ ∑ a ∈ range (min n (7 * (k + 1))), f a = ∑ a ∈ range (min n (7 * k)), f a + ∑ c ∈ range (min 7 (n - 7 * k)), f (c + 7 * k)
  rw [show min n (7 * (k + 1)) = min n (7 * k) + min 7 (n - 7 * k) by omega, sum_range_add]
  --> ⊢ ∑ x ∈ range (min n (7 * k)), f x + ∑ x ∈ range (min 7 (n - 7 * k)), f (min n (7 * k) + x) = …
  exact congrArg _ (sum_congr rfl fun c h => congrArg f (by rw [mem_range] at h; /-> c : ℕ;  h : c < min 7 (n - 7 * k)  ⊢ min n (7 * k) + c = c + 7 * k -/ omega))

theorem conv_eq {c W : ℕ → ℕ → ℝ} (h : ∀ i l, W i l = if i = 0 then if l = 0 then 1 else 0 else schSum (l + 1) fun a => c (i - 1) a * W (i - 1) (l - a)) (n l) :
    HasSum (fun m : Fin n → ℕ => if deg m = l then ∏ i, c i.1 (m i) else 0) (W n l) := by
  have : W n l = (∏ i ∈ range n, PowerSeries.mk (c i)).coeff l := by
    induction n generalizing l <;> rw [h] <;> clear h <;> simp [schSum_eq, prod_range_succ_comm, PowerSeries.coeff_mul, Nat.sum_antidiagonal_eq_sum_range_succ_mk, *]
  convert hasSum_finite _ (mons l) fun _ => mem_mons
  --> ⊢ W n l = ∑ j ∈ mons l, ∏ i, c (↑i) (j i)
  rw [this, prod_range, PowerSeries.coeff_prod, ← sum_attach (mons l)]; simp [finsuppAntidiag]; /-> ⊢ ∑ x ∈ (univ.piAntidiag l).attach, ∏ x_1, c (↑x_1) (↑x x_1) = ∑ x ∈ (mons l).attach, ∏ i, c (↑i) (↑x i) -/ rfl

def gmass (e : ℕ) (m : Mono e) : ℝ := ∏ i, schSq (layGam e i.1) (m i)

def kind (m : Mono e) (s : ℕ) : ℕ := if sdeg (m · % 2) s = 0 then schKind (sdeg m s) else 3

theorem kind_lt (m : Mono e) (s) : kind m s < 4 := by unfold kind schKind; /-> ⊢ (if sdeg (fun x => m x % 2) s = 0 then min 2 ((sdeg m s + 1) / 2) else 3) < 4 -/ split <;> omega

theorem pack_kind (m : Mono e) : schPack (kind m) < 256 ∧ ∀ s < 4, schDig (schPack (kind m)) s = kind m s := by
  have := kind_lt m 0; have := kind_lt m 1; have := kind_lt m 2; have := kind_lt m 3
  --> this✝² : kind m 0 < 4;  this✝¹ : kind m 1 < 4;  this✝ : kind m 2 < 4;  this : kind m 3 < 4
  simp only [all4, schDig, schPack]; /-> ⊢ kind m 0 + 4 * kind m 1 + 16 * kind m 2 + 64 * kind m 3 < 256 ∧ (kind m 0 + 4 * kind m 1 + 16 * kind m 2 + 64 * kind m 3) / 4 ^ 0 % 4 = kind m 0 ∧ (kind m 0 + 4 * kind m 1 + 16 * kind m 2 + 64 * kind m 3) / 4 ^ 1 % 4 = kind m 1 ∧ (kind m 0 + 4 * kind m 1 + 16 * kind m 2 + 64 * kind m 3) / 4 ^ 2 % 4 = kind m 2 ∧ (kind m 0 + 4 * kind m 1 + 16 * kind m 2 + 64 * kind m 3) / 4 ^ 3 % 4 = kind m 3 -/ omega

irreducible_def typ (m : Mono e) : Fin 256 := ⟨_, (pack_kind m).1⟩

theorem dig_typ (h : s < 4) : schDig (typ m) s = kind m s := typ_def m ▸ (pack_kind m).2 s h

abbrev dir (e l : ℕ) (i : Act e) : ℕ := schDir l (laySec e i)

def test (e l : ℕ) (m : Act e ⊕ Act e → ℕ) : ℝ := schAv l e (typ (m ∘ .inl)) (typ (m ∘ .inr))

theorem test_succ (l m) : test e (l + 1) m = (test e l m + test e l (m ∘ swp (dir e l))) / 2 := by
  have a (m n : Mono e) : schMix l (typ m) (typ n) = typ fun i => if dir e l i % 2 = 0 then m i else n i := by
    suffices h : ∀ s < 4, schDig (if schDir l s % 2 = 0 then typ m else typ n) s = kind (fun i => if dir e l i % 2 = 0 then m i else n i) s by
      --> h : ∀ s < 4, schDig (if schDir l s % 2 = 0 then ↑(typ m) else ↑(typ n)) s = kind (fun i => if dir e l i % 2 = 0 then m i else n i) s
      simp only [eqn% schMix, schPack, h, Nat.reduceLT]; rw [typ_def]; /-> ⊢ kind (fun i => …) 0 + 4 * kind (fun i => if dir e l i % 2 = 0 then m i else n i) 1 + 16 * kind (fun i => if dir e l i % 2 = 0 then m i else n i) 2 + 64 * kind (fun i => if dir e l i % 2 = 0 then m i else n i) 3 = ↑⟨schPack (kind fun i => if dir e l i % 2 = 0 then m i else n i), ⋯⟩ -/ rfl
    intro s h; /-> s : ℕ;  h : s < 4 -/ split_ifs with k <;> simp +contextual only [dig_typ h, kind, sdeg, dir, k, if_true, if_false]
  rw [test, eqn% schAv, if_neg l.add_one_ne_zero, l.add_sub_cancel, a, a]; simp only [test, Function.comp_def, swp, apply_ite m]; rfl

theorem test_swp {j l} (h : j < l) (m) : test e l (m ∘ swp (dir e j)) = test e l m := by
  induction h generalizing m with
  --> ⊢ test e j.succ (m ∘ swp (dir e j)) = test e j.succ m
  | refl => rw [test_succ, test_succ, add_comm]; /-> ⊢ (test e j ((m ∘ swp (dir e j)) ∘ swp (dir e j)) + test e j (m ∘ swp (dir e j))) / 2 = (test e j m + test e j (m ∘ swp (dir e j))) / 2 -/ simp only [swp_inv _ _]
  --> a✝ : j.succ.le m✝;  h : ∀ (m : Act e ⊕ Act e → ℕ), test e m✝ (m ∘ swp (dir e j)) = test e m✝ m
  --> ⊢ test e m✝.succ (m ∘ swp (dir e j)) = test e m✝.succ m
  | step _ h => rw [test_succ, test_succ, h, ← h (m ∘ _)]; /-> ⊢ (test e m✝ m + test e m✝ ((m ∘ swp (dir e j)) ∘ swp (dir e m✝))) / 2 = (test e m✝ m + test e m✝ ((m ∘ swp (dir e m✝)) ∘ swp (dir e j))) / 2 -/ simp only [Function.comp_def, swp_swp, add_comm (dir e j)]

theorem av_pos (l x y) : 0 < schAv l e x y := by
  induction l generalizing x y <;> rw [eqn% schAv]
  --> ⊢ 0 < if 0 = 0 then schH e x y else (schAv (0 - 1) e x y + schAv (0 - 1) e (schMix (0 - 1) x y) (schMix (0 - 1) y x)) / 2
  · rw [if_pos rfl, schH]; /-> ⊢ 0 < √(1e-26 + |∑ k ∈ range (if ∑ s ∈ range 4, schDig y s / 3 = 0 then 10 else 0), schGuess e k x * schG e k y|) -/ positivity
  --> a✝ : ∀ (x y : ℕ), 0 < schAv n✝ e x y
  --> ⊢ 0 < if n✝ + 1 = 0 then schH e x y else (schAv (n✝ + 1 - 1) e x y + schAv (n✝ + 1 - 1) e (schMix (n✝ + 1 - 1) x y) (schMix (n✝ + 1 - 1) y x)) / 2
  · rename_i h; /-> h : ∀ (x y : ℕ), 0 < schAv n✝ e x y -/ exact half_pos (add_pos (h ..) (h ..))

namespace Sect
variable (S : Sect e)
include S

theorem typ_enc (h : deg m ≤ layTop e) : schLook e k (enc m) = schQ e k (typ m) := by
  suffices a : ∀ s < 4, schItem (lyPart (enc m) s) = kind m s by simp only [schLook, typ_def, schPack, a, Nat.reduceLT]
  intro s l; have i := (S.code_enc h).1.item s l
  --> s : ℕ;  l : s < 4;  i : Item (layDim e s) (lyPart (lyPack (sdeg m)) s) (lyPart (enc m) s)
  rw [eqn% schItem, i.dm, i.dg, (S.code_enc h).2.2.1 s l, kind, ← S.sum_sub (m := (m · % 2)) l]
  --> ⊢ (if ∑ v ∈ range (layDim e s), lyEx (8 * lyPart (enc m) s + v) % 2 = 0 then schKind (sdeg m s) else 3) = if ∑ v ∈ range (layDim e s), sub (fun x => m x % 2) s v = 0 then schKind (sdeg m s) else 3
  congr! 3 with v p; rw [mem_range] at p; /-> v : ℕ;  p : v < layDim e s  ⊢ lyEx (8 * lyPart (enc m) s + v) % 2 = sub (fun x => m x % 2) s v -/ simp only [S.ex_enc h l p, sub, dif_pos (S.off l p).1]

theorem not_never (h : 2 * k ≤ deg m) : ¬schNever k (typ m) := fun ⟨a, b⟩ => by
  --> ⊢ False
  grw [← S.sum_sdeg, sum_le_card_nsmul _ _ 2 fun s l => ?_] at h; /-> h : 2 * k ≤ #(range 4) • 2 -/ · simp at h; /-> h : 2 * k ≤ 8 -/ omega
  --> h : 2 * k ≤ ∑ s ∈ range 4, sdeg m s;  s : ℕ;  l : s ∈ range 4  ⊢ sdeg m s ≤ 2
  have := sum_eq_zero_iff.1 b s l
  --> this : schDig (↑(typ m)) s / 2 = 0
  rw [dig_typ (mem_range.1 l), kind, schKind] at this; /-> this : (if sdeg (fun x => m x % 2) s = 0 then min 2 ((sdeg m s + 1) / 2) else 3) / 2 = 0 -/ split at this <;> omega

theorem pw_mask : pw (fun i : Act e => if laySec e i = s then 1 else 0) m = if schOut (typ m) s = 0 then 1 else 0 := by
  have a (s) : kind m s = 0 ↔ sdeg m s = 0 := by
    have : sdeg (m · % 2) s ≤ sdeg m s := sum_le_sum fun _ _ => by grind only
    unfold kind schKind; /-> ⊢ (if sdeg (fun x => m x % 2) s = 0 then min 2 ((sdeg m s + 1) / 2) else 3) = 0 ↔ sdeg m s = 0 -/ split <;> omega
  simp +contextual [pw, zero_pow_eq, ← ite_or, prod_boole, schOut, dig_typ, a, sdeg]
  --> ⊢ (if ∀ (i : Act e), laySec e ↑i = s ∨ m i = 0 then 1 else 0) = if ∀ i < 4, ¬i = s → ∀ (i_1 : Fin (layN e)), laySec e ↑i_1 = i → m i_1 = 0 then 1 else 0
  exact if_congr (by have := (S.var · |>.1); clear a; grind only) rfl rfl

theorem hasSum_box (d : Fin 4 → ℕ) : HasSum (fun m => if (sdeg m ·.1) = d then gmass e m else 0) (∏ s, schSec e s.1 (layN e) (d s)) := by
  refine ((Function.Injective.hasSum_iff (g := fun (m : Mono e) (s : Fin 4) (i : Act e) => if laySec e i = s then m i else 0)
    (fun m n h => funext fun i => by simpa using congr($h ⟨_, (S.var i).1⟩ i)) fun m => not_imp_comm.1 fun h => ?_).2
    (hasSum_pi fun s => conv_eq (c := (schSq <| schGam e s.1 ·)) ((eqn% schSec) e s.1) _ (d s))).congr_fun fun m => ?_
  --> m : Fin 4 → Act e → ℕ
  --> h : ¬(∏ i, if deg (m i) = d i then ∏ i_1, schSq (schGam e ↑i ↑i_1) (m i i_1) else 0) = 0
  --> ⊢ m ∈ Set.range fun m s i => if laySec e ↑i = ↑s then m i else 0
  · refine ⟨fun i => m ⟨_, (S.var i).1⟩ i, funext₂ fun s i => ite_eq_iff'.2 ⟨fun k => by simp only [k], fun k => ?_⟩⟩
    --> s : Fin 4;  i : Act e;  k : ¬laySec e ↑i = ↑s  ⊢ 0 = m s i
    exact (((schSq_spec ..).2 (prod_ne_zero_iff.1 (ite_ne_right_iff.1 (prod_ne_zero_iff.1 h s (mem_univ _))).2 i (mem_univ _))).2 (if_neg (k ·.2))).symm
  --> m : Mono e
  --> ⊢ (if (fun x => sdeg m ↑x) = d then gmass e m else 0) = ((fun n => ∏ i, if deg (n i) = d i then ∏ i_1, schSq (schGam e ↑i ↑i_1) (n i i_1) else 0) ∘ fun m s i => if laySec e ↑i = ↑s then m i else 0) m
  refine .trans ?_ Fintype.prod_ite_zero.symm; rw [prod_comm]
  --> ⊢ … = if ∀ (i : Fin 4), deg ((fun m s i => if laySec e ↑i = ↑s then m i else 0) m i) = d i then ∏ y, ∏ x, schSq (schGam e ↑x ↑y) ((fun m s i => if laySec e ↑i = ↑s then m i else 0) m x y) else 0
  refine @if_congr _ _ _ _ (_) _ _ _ _ funext_iff (prod_congr rfl fun i _ => .symm ((Fintype.prod_eq_single ⟨_, (S.var i).1⟩ fun s h => ?_).trans (by simp [schGam]))) rfl
  --> i : Fin (layN e);  x✝ : i ∈ univ;  s : Fin 4;  h : s ≠ ⟨laySec e ↑i, ⋯⟩
  --> ⊢ schSq (schGam e ↑s ↑i) ((fun m s i => if laySec e ↑i = ↑s then m i else 0) m s i) = 1
  exact (congrArg _ (if_neg (Fin.val_ne_of_ne h).symm)).trans ((eqn% schSq) _ 0)

theorem hasSum_typ (g : ∀ i < layN e, layGam e i ^ 2 < 1) (k) (y : Fin 256) :
    HasSum (fun m => if opTop e < 2 * k + deg m ∧ typ m = y then gmass e m else 0) (schG e k y) := by
  have t (x : ℕ → ℝ) (h : ∀ i : Act e, x i ^ 2 < 1) := hasSum_pi fun i : Act e => show HasSum (schSq (x i)) (1 / √(1 - x i ^ 2)) by
    simpa [meh, ← (schSq_spec ..).1] using mehler_one ((neg_sq _).trans_lt (h i)) 0 0
  --> t : ∀ (x : ℕ → ℝ), (∀ (i : Act e), x ↑i ^ 2 < 1) → HasSum (fun n => ∏ i, schSq (x ↑i) (n i)) (∏ i, 1 / √(1 - x ↑i ^ 2))
  have a (s n) : HasSum (schPick e s n) (schAll e s n) := by
    have b (f : ℕ → ℝ) := hasSum_finite f (range 3) fun _ => mem_range
    --> b : ∀ (f : ℕ → ℝ), HasSum (fun j => if j < 3 then f j else 0) (∑ j ∈ range 3, f j)
    rw [eqn% schAll]; split; swap; /-> h✝ : ¬n = 2  ⊢ HasSum (schPick e s n) (∑ l ∈ range 3, schPick e s n l) -/ · exact (b _).congr_fun fun l => by rw [schPick, schKind, ← ite_and]; /-> l : ℕ  ⊢ (if min 2 ((l + 1) / 2) = n then schSec e s (layN e) l else 0) = if l < 3 ∧ min 2 ((l + 1) / 2) = n then schSec e s (layN e) l else 0 -/ exact if_congr (by omega) rfl rfl
    --> h✝ : n = 2
    --> ⊢ HasSum (schPick e s n) (∏ i ∈ range (layN e), 1 / √(1 - schGam e s i ^ 2) - ∑ l ∈ range 3, schSec e s (layN e) l)
    refine ((hasSum_group (w := fun _ => 1) ?_ (conv_eq (c := (schSq <| schGam e s ·)) ((eqn% schSec) e s) (layN e))).sub (b _)).congr_fun fun l => by
      --> l : ℕ  ⊢ schPick e s n l = 1 * schSec e s (layN e) l - if l < 3 then schSec e s (layN e) l else 0
      simp only [schPick, show schKind l = n ↔ ¬l < 3 by rw [schKind]; omega, ite_not]; /-> ⊢ (if l < 3 then 0 else schSec e s (layN e) l) = … -/ split <;> ring
    --> ⊢ HasSum (fun j => 1 * ∏ i, schSq (schGam e s ↑i) (j i)) (∏ i ∈ range (layN e), 1 / √(1 - schGam e s i ^ 2))
    simpa only [prod_range, one_mul] using t (schGam e s) fun i => by rw [schGam]; split; /-> i : Act e;  h✝ : ↑i < layN e ∧ laySec e ↑i = s  ⊢ layGam e ↑i ^ 2 < 1 -/ exacts [g i i.2, by simp]
  obtain ⟨v, h⟩ := summable_ite (a := gmass e) (t _ fun i => g i i.2).summable fun m => opTop e < 2 * k + deg m ∧ typ m = y
  --> v : ℝ;  h : HasSum (fun j => if opTop e < 2 * k + deg j ∧ typ j = y then gmass e j else 0) v
  suffices v = schG e k y from this ▸ h
  rw [eqn% schG, prod_range]
  --> ⊢ v = ∏ i, schAll e (↑i) (schDig ↑y ↑i) - ∑ l ∈ range (opTop e + 1 - 2 * k), schConv e (↑y) 4 l
  refine (hasSum_group (w := fun d : Fin 4 → ℕ => if opTop e < 2 * k + deg d ∧ ∀ s, schKind (d s) = schDig y s.1 then 1 else 0) (h.congr_fun fun m => ?_) S.hasSum_box).unique
    (((hasSum_pi fun _ => a ..).sub (hasSum_sum fun l _ => conv_eq (c := fun s => schPick e s (schDig y s)) ((eqn% schConv) e y) 4 l)).congr_fun fun d => ?_)
  --> m : Mono e
  --> ⊢ (if (opTop e < 2 * k + deg fun x => sdeg m ↑x) ∧ ∀ (s : Fin 4), schKind (sdeg m ↑s) = schDig ↑y ↑s then 1 else 0) * gmass e m = if opTop e < 2 * k + deg m ∧ typ m = y then gmass e m else 0
  · by_cases z : gmass e m = 0; /-> z : gmass e m = 0 -/ · simp only [z, mul_zero, ite_self]
    --> z : ¬gmass e m = 0
    have p (s : Fin 4) : schKind (sdeg m s) = schDig (typ m) s := by
      rw [dig_typ s.2, kind, if_pos]; /-> ⊢ sdeg (fun x => m x % 2) ↑s = 0 -/ simp [sdeg, ((schSq_spec ..).2 (prod_ne_zero_iff.1 z _ (mem_univ _))).1]
    simp only [boole_mul, p]; refine if_congr (and_congr (by rw [deg, ← sum_range, S.sum_sdeg]) ?_) rfl rfl
    --> ⊢ (∀ (s : Fin 4), schDig ↑(typ m) ↑s = schDig ↑y ↑s) ↔ typ m = y
    clear * -; simp [Fin.forall_fin_succ, schDig]; /-> ⊢ ↑(typ m) % 4 = ↑y % 4 ∧ ↑(typ m) / 4 % 4 = ↑y / 4 % 4 ∧ ↑(typ m) / 16 % 4 = ↑y / 16 % 4 ∧ ↑(typ m) / 64 % 4 = ↑y / 64 % 4 ↔ typ m = y -/ omega
  --> d : Fin 4 → ℕ
  --> ⊢ (if opTop e < 2 * k + deg d ∧ ∀ (s : Fin 4), schKind (d s) = schDig ↑y ↑s then 1 else 0) * ∏ s, schSec e (↑s) (layN e) (d s) = ∏ i, schPick e (↑i) (schDig ↑y ↑i) (d i) - ∑ i ∈ range (opTop e + 1 - 2 * k), if deg d = i then ∏ i, schPick e (↑i) (schDig ↑y ↑i) (d i) else 0
  simp only [schPick, Fintype.prod_ite_zero, sum_ite_eq, mem_range, ite_and]; clear * -; /-> ⊢ (if opTop e < 2 * k + deg d then if … then 1 else 0 else 0) * ∏ s, schSec e (↑s) (layN e) (d s) = (if ∀ (i : Fin 4), schKind (d i) = schDig ↑y ↑i then ∏ i, schSec e (↑i) (layN e) (d i) else 0) - if deg d < opTop e + 1 - 2 * k then if ∀ (i : Fin 4), schKind (d i) = schDig ↑y ↑i then ∏ i, schSec e (↑i) (layN e) (d i) else 0 else 0 -/ grind only

end Sect

namespace Ctx
variable (C : Ctx e)
include C

theorem saved (h : 2 * k ≤ layD (4 * e)) : schSaved e k ≤ avg (2 * k) fun m => schQ e k (typ m) * coef e (4 * e) m ^ 2 := by
  have t := h.trans C.theta.top
  --> t : 2 * k ≤ layTop e
  have a (f : ℕ → ℝ) {c : Mono e → ℝ} (p : ∀ m, 0 ≤ c m) (l : ∀ m, deg m = 2 * k → cls m = 0 → f (enc m) ≤ c m / fact m) : _ ≤ avg (2 * k) c :=
    (C.sum_mon t four_pos (f := (f <| layMon e (2 * k) 0 ·)) fun _ _ a _ _ _ => congrArg f a).trans_le <| (sum_filter ..).trans_le <| sum_le_sum fun m d => by
      --> f : ℕ → ℝ;  c : Mono e → ℝ;  p : ∀ (m : Mono e), 0 ≤ c m
      --> l : ∀ (m : Fin (layN e) → ℕ), deg m = 2 * k → cls m = 0 → f (enc m) ≤ c m / fact m;  m : Mono e
      --> d : m ∈ mons (2 * k)  ⊢ (if cls m = 0 then f (enc m) else 0) ≤ c m / fact m
      split; /-> h✝ : cls m = 0  ⊢ f (enc m) ≤ c m / fact m -/ exacts [l m (mem_mons.1 d) ‹_›, div_nonneg (p m) (fact_pos m).le]
  --> a : ∀ (f : ℕ → ℝ) {c : Mono e → ℝ}, (∀ (m : Mono e), 0 ≤ c m) → (∀ (m : Fin (layN e) → ℕ), deg m = 2 * k → cls m = 0 → f (enc m) ≤ c m / fact m) → ∑ r ∈ range (layCnt e (2 * k) 0), f (layMon e (2 * k) 0 r) ≤ avg (2 * k) c
  rw [eqn% schSaved, if_pos h, Nat.cast_sum, Finset.mul_sum]; split
  --> h✝ : layCnt e (2 * k) 0 < 130000
  --> ⊢ ∑ r ∈ range (layCnt e (2 * k) 0), schSlow e k (layMon e (2 * k) 0 r) ≤ …
  · exact a _ (fun _ => by positivity) fun m d _ => by rw [← d] at t; rw [eqn% schSlow, C.typ_enc t, C.fact_enc t, mul_div]; /-> m : Fin (layN e) → ℕ;  t : deg m ≤ layTop e;  d : deg m = 2 * k;  x✝ : cls m = 0  ⊢ ↑(schQ e k ↑(typ m)) * layCoef (4 * e) (enc m) ^ 2 / fact m ≤ … / fact m -/ rfl
  --> h✝ : ¬layCnt e (2 * k) 0 < 130000
  --> ⊢ ∑ i ∈ range (layCnt e (2 * k) 0), (layScale (4 * e) (2 * k) / 16777216) ^ 2 * ↑(schFast e k (layMon e (2 * k) 0 i)) ≤ …
  refine a (_ * schFast e k ·) (fun _ => by positivity) fun m p c => ?_
  --> m : Fin (layN e) → ℕ;  p : deg m = 2 * k;  c : cls m = 0  ⊢ … * ↑(schFast e k (enc m)) ≤ … / fact m
  rw [← p] at t; have := fact_pos m
  --> t : deg m ≤ layTop e;  this : 0 < fact m
  simp only [eqn% schFast, coef, layCoef, C.deg_enc t, C.cls_enc t, C.typ_enc t, c, p, Nat.mul_mod_right, and_self, if_true, Nat.cast_mul]; grw [Nat.cast_div_le, C.fact_enc t]
  --> ⊢ … * (↑(schQ e k ↑(typ m)) * (↑(schDev (layInt (4 * e) (enc m)) (if layFine (4 * e) < 2 * k then 1 else 0) * schDev (layInt (4 * e) (enc m)) (if layFine (4 * e) < 2 * k then 1 else 0)) / fact m)) ≤ ↑(schQ e k ↑(typ m)) * (layScale (4 * e) (2 * k) * if layFine (4 * e) < 2 * k then layShort (layInt (4 * e) (enc m)) else layVal (layWord (4 * e) (enc m))) ^ 2 / fact m
  generalize x : schDev _ _ = d, y : ite (layFine (4 * e) < 2 * k) (layShort _) _ = v
  --> d : ℕ;  v : ℝ;  x : schDev (layInt (4 * e) (enc m)) (if layFine (4 * e) < 2 * k then 1 else 0) = d
  --> y : (if layFine (4 * e) < 2 * k then layShort (layInt (4 * e) (enc m)) else layVal (layWord (4 * e) (enc m))) = v
  --> ⊢ … * (↑(schQ e k ↑(typ m)) * (↑(d * d) / fact m)) ≤ ↑(schQ e k ↑(typ m)) * (layScale (4 * e) (2 * k) * v) ^ 2 / fact m
  suffices d / 16777216 ≤ |v| by grw [mul_pow, ← sq_abs v, ← this]; /-> this : ↑d / 16777216 ≤ |v|  ⊢ … ≤ ↑(schQ e k ↑(typ m)) * (layScale (4 * e) (2 * k) ^ 2 * (↑d / 16777216) ^ 2) / fact m -/ exact le_of_eq (by push_cast; /-> ⊢ … * (↑(schQ e k ↑(typ m)) * (↑d * ↑d / fact m)) = … -/ ring)
  have r (a) : layInt a (enc m) < 16777216 := Nat.mod_lt _ (by simp)
  have p := r (4 * e); have q : _ + 1 ≤ _ := r (4 * e + 64); rw [← y, layShort, layVal, layWord, Nat.mod_eq_of_lt p]; clear * - x p q
  --> p : layInt (4 * e) (enc m) < 16777216;  q : layInt (4 * e + 64) (enc m) + 1 ≤ 16777216
  --> ⊢ ↑d / 16777216 ≤ |if layFine (4 * e) < 2 * k then (↑(2 * layInt (4 * e) (enc m)) - 16777215) * 59604644775390625e-24 else ↑(1099511627776 * layInt (4 * e) (enc m) + 65536 * layInt (4 * e + 64) (enc m) + 32768) / 9223372036854775808 - 1|
  generalize layInt (4 * e) _ = i, layInt _ _ = j at *
  --> i j : ℕ;  x : schDev i (if layFine (4 * e) < 2 * k then 1 else 0) = d;  p : i < 16777216
  --> q : j + 1 ≤ 16777216
  --> ⊢ ↑d / 16777216 ≤ |if layFine (4 * e) < 2 * k then (↑(2 * i) - 16777215) * 59604644775390625e-24 else ↑(1099511627776 * i + 65536 * j + 32768) / 9223372036854775808 - 1|
  rw [← x, schDev]; clear x; generalize x : _ - 8388608 = d
  --> x : max i (16777215 - i) - 8388608 = d
  --> ⊢ ↑(2 * d + if layFine (4 * e) < 2 * k then 1 else 0) / 16777216 ≤ …
  obtain l | l : d + 8388608 = i ∨ d + i = 8388607 := by omega
  all_goals rify at l q; have := j.cast_nonneg (α := ℝ); push_cast
  --> l : ↑d + 8388608 = ↑i;  q : ↑j + 1 ≤ 16777216;  this : 0 ≤ ↑j
  --> ⊢ (2 * ↑d + …) / 16777216 ≤ |if layFine (4 * e) < 2 * k then (2 * ↑i - 16777215) * 59604644775390625e-24 else (1099511627776 * ↑i + 65536 * ↑j + 32768) / 9223372036854775808 - 1|
  · grw [← le_abs_self]; /-> ⊢ (2 * ↑d + if layFine (4 * e) < 2 * k then 1 else 0) / 16777216 ≤ if layFine (4 * e) < 2 * k then (2 * ↑i - 16777215) * 59604644775390625e-24 else (1099511627776 * ↑i + 65536 * ↑j + 32768) / 9223372036854775808 - 1 -/ split <;> linarith only [l, this]
  --> l : ↑d + ↑i = 8388607;  q : ↑j + 1 ≤ 16777216;  this : 0 ≤ ↑j
  --> ⊢ (2 * ↑d + …) / 16777216 ≤ |if layFine (4 * e) < 2 * k then (2 * ↑i - 16777215) * 59604644775390625e-24 else (1099511627776 * ↑i + 65536 * ↑j + 32768) / 9223372036854775808 - 1|
  · grw [← neg_le_abs]; /-> ⊢ (2 * ↑d + if layFine (4 * e) < 2 * k then 1 else 0) / 16777216 ≤ -if layFine (4 * e) < 2 * k then (2 * ↑i - 16777215) * 59604644775390625e-24 else (1099511627776 * ↑i + 65536 * ↑j + 32768) / 9223372036854775808 - 1 -/ split <;> linarith only [l, q]

theorem ev_K (m) : ⟪basis m, K e⟫ = 0 ∨ Ev (m ∘ .inl + m ∘ .inr) := by
  rw [C.ev_iff, ← forall_or_left]; intro k
  --> k : Fin 3  ⊢ ⟪basis m, K e⟫ = 0 ∨ pw (sg k) (m ∘ Sum.inl + m ∘ Sum.inr) = 1
  have := congrFun (((K e).hasTay.scale (Sum.elim (sg k) (sg k))).coeff_eq (F := K e) (forall_elim (by
    --> ⊢ ∀ (x y : Act e → ℝ), (K e).sym (x ⊕ᵥ y) = (K e).sym ((sg k ⊕ᵥ sg k) * (x ⊕ᵥ y))
    simp only [← Sum.elim_mul_mul, C.sym_K, C.half_eq, ← mul_sub, ← mul_add, qf, bl_sg, sg_dot, C.theta.invt, implies_true]))) m
  --> this : (K e).coeff m = (K e).coeff m * pw (sg k ⊕ᵥ sg k) m
  exact (mul_right_eq_self₀.1 this.symm).symm.imp (by simp +contextual [basis_inner]) (by rw [pw_add]; /-> ⊢ pw (sg k ⊕ᵥ sg k) m = 1 → pw (sg k) (m ∘ Sum.inl) * pw (sg k) (m ∘ Sum.inr) = 1 -/ simp [pw])

theorem cls_K (x v) : cut (cls · = x) (op (K e) v) = op (K e) (cut (cls · = x) v) := ext_inner_left ℝ fun u => by
  --> ⊢ ⟪u, (cut fun x_1 => cls x_1 = x) ((op (K e)) v)⟫ = ⟪u, (op (K e)) ((cut fun x_1 => cls x_1 = x) v)⟫
  rw [← inner_cut, inner_op, inner_op]; refine (hasSum_basis ..).unique ((hasSum_basis ..).congr_fun fun m => ?_)
  --> m : Fin (layN e) ⊕ Act e → ℕ
  --> ⊢ ⟪basis m, ((cut fun x_1 => cls x_1 = x) u).tens v⟫ * ⟪basis m, K e⟫ = ⟪basis m, u.tens ((cut fun x_1 => cls x_1 = x) v)⟫ * ⟪basis m, K e⟫
  obtain h | h := C.ev_K m; /-> h : ⟪basis m, K e⟫ = 0 -/ · simp [h]
  --> h : Ev (m ∘ Sum.inl + m ∘ Sum.inr)
  simp [basis_tens, basis_cut, cls_add_zero.1 h.2]

theorem cut_K (n) {r x} (hr : r < 2) (hx : x < 4) : cut (fun m => n < deg m ∧ deg (m ∘ .inl) % 2 = r ∧ cls (m ∘ .inl) = x) (K e)
    = cut (Sifted (dir e 2) (x / 2)) (cut (Sifted (dir e 1) x) (cut (Sifted 1 r) (cut (n < deg ·) (K e)))) := ext_basis fun m => by
  --> ⊢ ⟪basis m, (cut fun m => n < deg m ∧ deg (m ∘ Sum.inl) % 2 = r ∧ cls (m ∘ Sum.inl) = x) (K e)⟫ = ⟪basis m, (cut (Sifted (dir e 2) (x / 2))) ((cut (Sifted (dir e 1) x)) ((cut (Sifted 1 r)) ((cut fun x => n < deg x) (K e))))⟫
  obtain h | ⟨h, l⟩ := C.ev_K m; · simp [basis_cut, h]
  --> h : deg (m ∘ Sum.inl + m ∘ Sum.inr) % 2 = 0;  l : cls (m ∘ Sum.inl + m ∘ Sum.inr) = 0
  simp only [basis_cut, ← ite_and]; refine if_congr ?_ rfl rfl; rw [← cls_add_zero.1 l]; rw [deg_add] at h; clear * - C h hr hx
  --> h : (deg (m ∘ Sum.inl) + deg (m ∘ Sum.inr)) % 2 = 0
  --> ⊢ n < deg m ∧ deg (m ∘ Sum.inl) % 2 = r ∧ cls (m ∘ Sum.inr) = x ↔ Sifted (dir e 2) (x / 2) m ∧ Sifted (dir e 1) x m ∧ Sifted 1 r m ∧ n < deg m
  have a (m : Mono e) : cls m = x ↔ (∑ i, dir e 2 i * m i) % 2 = x / 2 % 2 ∧ (∑ i, dir e 1 i * m i) % 2 = x % 2 := by
    clear h; simp [dir, schDir, C.sum_label _ (· / 2), C.sum_label _ (·), sum4, cls]; /-> ⊢ (sdeg m 1 + sdeg m 3) % 2 + 2 * ((sdeg m 2 + sdeg m 3) % 2) = x ↔ (sdeg m 2 + sdeg m 3) % 2 = x / 2 % 2 ∧ (sdeg m 1 + 2 * sdeg m 2 + 3 * sdeg m 3) % 2 = x % 2 -/ grind only
  simp only [a, Sifted, Pi.one_apply, one_mul, ← deg.eq_1, show deg (m ∘ .inl) % 2 = r ↔ deg (m ∘ .inr) % 2 = r % 2 by clear a; omega]; clear * -; /-> ⊢ n < deg m ∧ deg (m ∘ Sum.inr) % 2 = r % 2 ∧ (deg fun i => dir e 2 i * (m ∘ Sum.inr) i) % 2 = x / 2 % 2 ∧ (deg fun i => dir e 1 i * (m ∘ Sum.inr) i) % 2 = x % 2 ↔ (deg fun i => dir e 2 i * (m ∘ Sum.inr) i) % 2 = x / 2 % 2 ∧ (deg fun i => dir e 1 i * (m ∘ Sum.inr) i) % 2 = x % 2 ∧ deg (m ∘ Sum.inr) % 2 = r % 2 ∧ n < deg m -/ tauto

theorem known (N : _root_.Solo.Schur.facts) (h : k < layD (4 * e) / 2 + 1) : avg (2 * k) (fun m => schCost e k (typ m) * trueDer e (4 * e) m ^ 2) ≤ schKnown e k := by
  obtain ⟨a, b, c⟩ := ((fact% N schOk) e C.he).2.2 k h
  --> a : 0 ≤ schFit e k 1;  b : 0 ≤ schFit e k 2
  --> c : ∀ x < 256, schNever k x ∨ schCost e k x < schFit e k 2 ∧ schFit e k 1 * ↑(schQ e k x) ≤ schRoom e k x
  replace h : 2 * k ≤ layD (4 * e) := by omega
  grw [schKnown, C.saved h, ← C.theta.err _ h, ← show schFit e k 0 * nrm (2 * k) (coef e (4 * e)) ^ 2 ≤ max _ _ from ?_]
  --> ⊢ … ≤ schFit e k 2 * (nrm (2 * k) fun m => trueDer e (4 * e) m - coef e (4 * e) m) ^ 2 + schFit e k 0 * nrm (2 * k) (coef e (4 * e)) ^ 2 - schFit e k 1 * avg (2 * k) fun m => ↑(schQ e k ↑(typ m)) * coef e (4 * e) m ^ 2
  · simp only [nrm_sq, ← mul_avg, ← avg_add, ← avg_sub]
    --> ⊢ … ≤ avg (2 * k) fun n => schFit e k 2 * (trueDer e (4 * e) n - coef e (4 * e) n) ^ 2 + schFit e k 0 * coef e (4 * e) n ^ 2 - schFit e k 1 * (↑(schQ e k ↑(typ n)) * coef e (4 * e) n ^ 2)
    refine sum_le_sum fun m d => div_le_div_of_nonneg_right ?_ (fact_pos m).le
    --> m : Fin (layN e) → ℕ;  d : m ∈ mons (2 * k)  ⊢ (fun m => …) m ≤ (fun n => …) m
    obtain ⟨p, q⟩ := (c _ (typ m).2).resolve_left (C.not_never (mem_mons.1 d).ge)
    --> p : schCost e k ↑(typ m) < schFit e k 2
    --> q : schFit e k 1 * ↑(schQ e k ↑(typ m)) ≤ schRoom e k ↑(typ m)
    beta_reduce; grw [← mul_assoc, q, schRoom]; rw [← sub_pos] at p
    --> p : 0 < schFit e k 2 - schCost e k ↑(typ m)
    --> ⊢ … ≤ schFit e k 2 * (trueDer e (4 * e) m - coef e (4 * e) m) ^ 2 + schFit e k 0 * coef e (4 * e) m ^ 2 - (schFit e k 0 - schCost e k ↑(typ m) * schFit e k 2 / (schFit e k 2 - schCost e k ↑(typ m))) * coef e (4 * e) m ^ 2
    have := sq_nonneg ((schFit e k 2 - schCost e k (typ m)) * trueDer e (4 * e) m - schFit e k 2 * coef e (4 * e) m)
    --> this : 0 ≤ ((schFit e k 2 - schCost e k ↑(typ m)) * trueDer e (4 * e) m - schFit e k 2 * coef e (4 * e) m) ^ 2
    field_simp; /-> ⊢ … * … ≤ (schFit e k 2 * (trueDer e (4 * e) m - coef e (4 * e) m) ^ 2 + coef e (4 * e) m ^ 2 * schFit e k 0) * (schFit e k 2 - schCost e k ↑(typ m)) - coef e (4 * e) m ^ 2 * (schFit e k 0 * (schFit e k 2 - schCost e k ↑(typ m)) - schCost e k ↑(typ m) * schFit e k 2) -/ linarith only [this]
  --> ⊢ schFit e k 0 * nrm (2 * k) (coef e (4 * e)) ^ 2 ≤ max (schFit e k 0 * layLo (4 * e) (2 * k) ^ 2) (schFit e k 0 * layHi (4 * e) (2 * k) ^ 2)
  · obtain ⟨p, q⟩ := C.theta.norm _ h
    --> p : layLo (4 * e) (2 * k) ≤ nrm (2 * k) (coef e (4 * e))
    --> q : nrm (2 * k) (coef e (4 * e)) ≤ layHi (4 * e) (2 * k)
    exact le_max_iff.2 ((le_total ..).imp (mul_le_mul_of_nonpos_left (pow_le_pow_left₀ (sqrt_nonneg _) p 2)) (mul_le_mul_of_nonneg_left (pow_le_pow_left₀ nrm_nonneg q 2)))
  --> ⊢ 0 ≤ nrm (2 * k) fun m => trueDer e (4 * e) m - coef e (4 * e) m
  · exact nrm_nonneg

theorem priced (N : _root_.Solo.Schur.facts) (H : ∀ s < 4, Solo.Sums e s) {F : Fock (Act e)} (f : ∀ u, F.sym u = trueFun e (4 * e) (√2 • u))
    (p : ‖F‖ ^ 2 ≤ fokKer e / ∏ i ∈ range (layN e), 1 / √(1 - layGam e i ^ 2)) (t : opTop e ≤ layD (4 * e)) {v}
    (h : HasSum (fun m : _ × _ => schW e (typ m.1) (typ m.2) * if opTop e < deg m.1 + deg m.2 then ⟪basis m.1, F⟫ ^ 2 * gmass e m.2 else 0) v) : √v ≤ opTail e := by
  obtain ⟨a, b, -⟩ := (fact% N schOk) e C.he
  --> a : ∀ s < 5, 0 ≤ schMu e s
  --> b : ∀ x < 256, schNever (layD (4 * e) / 2 + 1) x ∨ schCost e (layD (4 * e) / 2 + 1) x ≤ 0
  have d (m) : ⟪basis m, F⟫ ^ 2 = 2 ^ deg m * trueDer e (4 * e) m ^ 2 / fact m := by
    rw [basis_inner, HasTay.coeff_eq ((hasDer_true e _).scale _) f]; simp [mul_pow, div_pow, pow_right_comm √2, (fact_pos m).le]; /-> ⊢ fact m * (2 ^ deg m * trueDer e (4 * e) m ^ 2 / fact m ^ 2) = 2 ^ deg m * trueDer e (4 * e) m ^ 2 / fact m -/ field
  have q (F : Fock (Act e)) : HasSum (⟪basis ·, F⟫ ^ 2) (‖F‖ ^ 2) := by simpa [sq] using hasSum_basis F F
  refine sqrt_le_sqrt <| (hasSum_le (fun m => ?_) (h.prod_fiberwise (g := fun m => (∑ y : Fin 256, schW e (typ m) y * schG e (min (deg m / 2) (layD (4 * e) / 2 + 1)) y) * ⟪basis m, F⟫ ^ 2) fun m => ?_)
    ((hasSum_sum fun k _ => (hasSum_avg ..).mul_left (2 ^ (2 * k))).add (((q F).mul_left _).add (hasSum_sum fun s _ => (q (cut (fun m => schOut (typ m) s = 0) F)).mul_left _)))).trans <|
    add_le_add (sum_le_sum fun k l => mul_le_mul_of_nonneg_left (C.known N (mem_range.1 l)) (by positivity)) <|
    add_le_add (mul_le_mul_of_nonneg_left p (a 4 (by decide))) (sum_le_sum fun s l => mul_le_mul_of_nonneg_left ?_ (a s (Nat.le.step (mem_range.1 l))))
  rotate_right
  --> s : ℕ;  l : s ∈ range 4  ⊢ ‖(cut fun m => schOut (↑(typ m)) s = 0) F‖ ^ 2 ≤ schOne e s
  · obtain ⟨o, b⟩ := C.solo N (mem_range.1 l) (H s (mem_range.1 l))
    --> o : 0 ≤ schOne e s
    --> b : Bdd (fun u => trueFun e (4 * e) (√2 • ((fun i => if laySec e ↑i = s then 1 else 0) * u))) √(schOne e s)
    refine (le_sqrt (norm_nonneg _) o).1 (b.norm_le fun u => ((F.hasTay.scale _).sym_eq (fun m => ?_) u).trans (f _))
    --> u : Act e → ℝ;  m : Act e → ℕ
    --> ⊢ (… F).coeff m = F.coeff m * pw (fun i => if laySec e ↑i = s then 1 else 0) m
    rw [coeff_cut, C.pw_mask, mul_boole]
  --> m : Mono e
  --> ⊢ (∑ y, schW e ↑(typ m) ↑y * schG e (min (deg m / 2) (layD (4 * e) / 2 + 1)) ↑y) * ⟪basis m, F⟫ ^ 2 ≤ (∑ i ∈ range (layD (4 * e) / 2 + 1), 2 ^ (2 * i) * if deg m = 2 * i then schCost e i ↑(typ m) * trueDer e (4 * e) m ^ 2 / fact m else 0) + (schMu e 4 * ⟪basis m, F⟫ ^ 2 + ∑ i ∈ range 4, schMu e i * ⟪basis m, (cut fun m => schOut (↑(typ m)) i = 0) F⟫ ^ 2)
  all_goals obtain o | o := (_root_.em (deg m % 2 = 0)).symm; · simp [basis_cut, d, C.theta.zero m (o ·.1)]
  --> o : deg m % 2 = 0
  · simp only [show ∀ k, deg m = 2 * k ↔ deg m / 2 = k by omega, sum_ite_eq, mem_range, basis_cut, ite_pow, zero_pow two_ne_zero, mul_ite_zero]
    --> ⊢ … ≤ (if deg m / 2 < layD (4 * e) / 2 + 1 then 2 ^ (2 * (deg m / 2)) * (schCost e (deg m / 2) ↑(typ m) * trueDer e (4 * e) m ^ 2 / fact m) else 0) + (schMu e 4 * ⟪basis m, F⟫ ^ 2 + ∑ x ∈ range 4, if schOut (↑(typ m)) x = 0 then schMu e x * ⟪basis m, F⟫ ^ 2 else 0)
    simp only [← ite_zero_mul _ (schMu ..), ← sum_mul]
    --> ⊢ … ≤ … + (schMu e 4 * ⟪basis m, F⟫ ^ 2 + (∑ i ∈ range 4, if schOut (↑(typ m)) i = 0 then schMu e i else 0) * ⟪basis m, F⟫ ^ 2)
    rw [← sum_range fun y => schW e _ y * schG e _ y, ← add_eq_of_eq_sub ((eqn% schCost) _ _ _), add_mul, add_mul, add_le_add_iff_right]; split_ifs with l
    --> l : deg m / 2 < layD (4 * e) / 2 + 1  ⊢ schCost e … ↑(typ m) * ⟪basis m, F⟫ ^ 2 ≤ …
    · rw [min_eq_left l.le, d, Nat.mul_div_cancel' (by omega)]; /-> ⊢ schCost e (deg m / 2) ↑(typ m) * (2 ^ deg m * trueDer e (4 * e) m ^ 2 / fact m) ≤ 2 ^ deg m * … -/ exact le_of_eq (by ring)
    --> l : ¬deg m / 2 < layD (4 * e) / 2 + 1
    --> ⊢ schCost e (min (deg m / 2) (layD (4 * e) / 2 + 1)) ↑(typ m) * ⟪basis m, F⟫ ^ 2 ≤ 0
    · rw [min_eq_right (not_lt.1 l)]; /-> ⊢ schCost e (layD (4 * e) / 2 + 1) ↑(typ m) * ⟪basis m, F⟫ ^ 2 ≤ 0 -/ exact mul_nonpos_of_nonpos_of_nonneg ((b _ (typ m).2).resolve_left (C.not_never (by omega))) (sq_nonneg _)
  --> o : deg m % 2 = 0
  --> ⊢ HasSum (fun c => schW e ↑(typ (m, c).1) ↑(typ (m, c).2) * if opTop e < deg (m, c).1 + deg (m, c).2 then ⟪basis (m, c).1, F⟫ ^ 2 * gmass e (m, c).2 else 0) (… * ⟪basis m, F⟫ ^ 2)
  refine ((hasSum_sum fun y _ => (C.hasSum_typ (C.N.1 e C.he) _ y).mul_left _).mul_right _).congr_fun fun n => ?_
  --> n : Fin (layN e) → ℕ
  --> ⊢ (schW e ↑(typ (m, n).1) ↑(typ (m, n).2) * if opTop e < deg (m, n).1 + deg (m, n).2 then ⟪basis (m, n).1, F⟫ ^ 2 * gmass e (m, n).2 else 0) = (∑ i, schW e ↑(typ m) ↑i * if opTop e < 2 * min (deg m / 2) (layD (4 * e) / 2 + 1) + deg n ∧ typ n = i then gmass e n else 0) * ⟪basis m, F⟫ ^ 2
  simp only [show opTop e < 2 * min (deg m / 2) (layD (4 * e) / 2 + 1) + deg n ↔ opTop e < deg m + deg n by omega]
  --> ⊢ (schW e ↑(typ m) ↑(typ n) * if opTop e < deg m + deg n then ⟪basis m, F⟫ ^ 2 * gmass e n else 0) = (∑ x, schW e ↑(typ m) ↑x * if opTop e < deg m + deg n ∧ typ n = x then gmass e n else 0) * ⟪basis m, F⟫ ^ 2
  split_ifs with l <;> simp only [l, true_and, false_and, mul_ite_zero, Fintype.sum_ite_eq, if_false, mul_zero, sum_const_zero] <;> ring

theorem eighth (N : _root_.Solo.Schur.facts) (H : ∀ s < 4, Solo.Sums e s) (h : opTop e ≤ layD (4 * e)) {r x} (hr : r < 2) (hx : x < 4) :
    ‖cut (fun m => opTop e < deg m ∧ deg (m ∘ .inl) % 2 = r ∧ cls (m ∘ .inl) = x) (K e)‖ ≤ opTail e := by
  obtain ⟨G, g, q⟩ := exists_gaus fun i : Act e => C.N.1 e C.he i i.2
  --> G : Fock (Act e);  g : ∀ (u : Act e → ℝ), G.sym u = rexp (qf (diagonal fun i => layGam e ↑i) u)
  --> q : ‖G‖ ^ 2 = ∏ i, 1 / √(1 - layGam e ↑i ^ 2)
  have a (m) : ⟪basis m, G⟫ ^ 2 = gmass e m := by
    rw [basis_inner, HasTay.coeff_eq (hasDer_gaus _) g, mul_pow, sq_sqrt (fact_pos m).le]
    --> ⊢ fact m * (fun n => gaus (fun i => layGam e ↑i) n / fact n) m ^ 2 = gmass e m
    simp [gmass, (schSq_spec ..).1, sq, gaus, fact, ← prod_div_distrib, ← prod_mul_distrib, Nat.factorial_ne_zero, mul_assoc]
  replace g (u) : G.sym u = exp (qf (diagonal (halfGam e)) (√2 • u)) := by
    rw [g, hom_qf, (C.diag (·) rfl).trans C.gam_eq]; dots [qf]; /-> ⊢ rexp (2 * u ⬝ᵥ diagonal (halfGam e) *ᵥ u / 2) = rexp (√2 ^ 2 * (u ⬝ᵥ diagonal (halfGam e) *ᵥ u / 2)) -/ simp [mul_div]
  have s (z w) : (K e).sym (Sum.elim z w) = trueFun e (4 * e) (z - w) * G.sym ((√2)⁻¹ • (z + w)) := by simp [C.sym_K, g]
  obtain ⟨F, f, p⟩ := kernel_split s (by simp [g, qf])
  --> F : Fock (Act e);  f : ∀ (u : Act e → ℝ), F.sym u = trueFun e (4 * e) (√2 • u)
  --> p : ‖F.tens G‖ ≤ ‖K e‖
  replace s : ∀ x, (K e).sym x = (tens F G).sym (rot _ *ᵥ x) := forall_elim (by simp [s, rot_apply, sym_tens, f])
  --> s : ∀ (x : Act e ⊕ Act e → ℝ), (K e).sym x = (F.tens G).sym (rot (Act e) *ᵥ x)
  obtain ⟨v, t⟩ := summable_group (w := fun y : Fin 256 × Fin 256 => schW e y.1 y.2) (d := fun m => (typ (m ∘ .inl), typ (m ∘ Sum.inr))) .of_finite
    fun _ => (summable_ite (hasSum_basis (cut (opTop e < deg ·) (tens F G)) (cut (opTop e < deg ·) (tens F G))).summable.abs _).hasSum
  --> v : ℝ
  --> t : HasSum (fun j => schW e ↑(typ (j ∘ Sum.inl), typ (j ∘ Sum.inr)).1 ↑(typ (j ∘ Sum.inl), typ (j ∘ Sum.inr)).2 * (⟪basis j, (cut fun x => opTop e < deg x) (F.tens G)⟫ * ⟪basis j, (cut fun x => opTop e < deg x) (F.tens G)⟫)) v
  have b (l p) {X} (S : Schur (test e 3) (test e l) X v) (h : l < 3 := by decide) := S.sift _ p fun m => ⟨av_pos .., av_pos .., test_swp h m, test_succ l m⟩
  --> b : ∀ (l p : ℕ) {X : Fock (Act e ⊕ Act e)}, Schur (test e 3) (test e l) X v → autoParam (l < 3) eighth._auto_1_7 → Schur (test e 3) (test e (l + 1)) (sift (dir e l) p X) v
  obtain ⟨c, w, l⟩ := b 2 (x / 2) (b 1 x (b 0 r (X := cut (opTop e < deg ·) (tens F G)) ⟨_, t, fun m => by rw [sq]; /-> m : Act e ⊕ Act e → ℕ  ⊢ test e 3 m / test e 0 m * (⟪basis m, (cut fun x => opTop e < deg x) (F.tens G)⟫ * ⟪basis m, (cut fun x => opTop e < deg x) (F.tens G)⟫) ≤ schW e ↑(typ (m ∘ Sum.inl), typ (m ∘ Sum.inr)).1 ↑(typ (m ∘ Sum.inl), typ (m ∘ Sum.inr)).2 * (⟪basis m, (cut fun x => opTop e < deg x) (F.tens G)⟫ * ⟪basis m, (cut fun x => opTop e < deg x) (F.tens G)⟫) -/ rfl⟩))
  --> c : (Act e ⊕ Act e → ℕ) → ℝ;  w : HasSum c v
  --> l : ∀ (m : Act e ⊕ Act e → ℕ), test e 3 m / test e (2 + 1) m * ⟪basis m, sift (dir e 2) (x / 2) (sift (dir e 1) x (sift (dir e 0) r ((cut fun x => opTop e < deg x) (F.tens G))))⟫ ^ 2 ≤ c m
  have u := Bdd.hom short_rot (kernel_sift (dir e 2) (x / 2) <| kernel_sift (dir e 1) x <| kernel_sift 1 r fun z => sym_cut_congr (fun r => by rw [s, mulVec_smul]) (opTop e < ·)) fun _ => True
  --> u : ‖(cut fun x => True) ((cut (Sifted (dir e 2) (x / 2))) ((cut (Sifted (dir e 1) x)) ((cut (Sifted 1 r)) ((cut fun x => opTop e < deg x) (K e)))))‖ ≤ ‖(cut fun x => True) (sift (dir e 2) (x / 2) (sift (dir e 1) x (sift 1 r ((cut fun x => opTop e < deg x) (F.tens G)))))‖
  simp only [cut_all _ fun _ => trivial] at u; rw [C.cut_K _ hr hx]
  --> u : ‖(cut (Sifted (dir e 2) (x / 2))) …‖ ≤ ‖sift (dir e 2) (x / 2) …‖
  --> ⊢ ‖(cut (Sifted (dir e 2) (x / 2))) ((cut (Sifted (dir e 1) x)) ((cut (Sifted 1 r)) ((cut fun x => opTop e < deg x) (K e))))‖ ≤ opTail e
  refine (u.trans <| (norm_eq_sqrt_real_inner _).trans_le <| sqrt_le_sqrt <| hasSum_le (fun m => (l m).trans_eq' ?_) (hasSum_basis ..) w).trans
    (C.priced N H f ?_ h ((Equiv.sumArrowEquivProdArrow ..).hasSum_iff.1 (t.congr_fun <| forall_elim fun m n => congrArg (schW e (typ m) (typ n) * ·) ?_)))
  --> m : Act e ⊕ Act e → ℕ
  --> ⊢ test e 3 m / test e (2 + 1) m * ⟪basis m, sift (dir e 2) (x / 2) (sift (dir e 1) x (sift (dir e 0) r ((cut fun x => opTop e < deg x) (F.tens G))))⟫ ^ 2 = ⟪basis m, sift (dir e 2) (x / 2) (sift (dir e 1) x (sift 1 r ((cut fun x => opTop e < deg x) (F.tens G))))⟫ * ⟪basis m, sift (dir e 2) (x / 2) (sift (dir e 1) x (sift 1 r ((cut fun x => opTop e < deg x) (F.tens G))))⟫
  · rw [test, div_self (av_pos ..).ne', one_mul, sq]; /-> ⊢ … * ⟪basis m, sift (dir e 2) (x / 2) (sift (dir e 1) x (sift (dir e 0) r …))⟫ = … * ⟪basis m, sift (dir e 2) (x / 2) (sift (dir e 1) x (sift 1 r ((cut fun x => opTop e < deg x) (F.tens G))))⟫ -/ rfl
  --> ⊢ ‖F‖ ^ 2 ≤ fokKer e / ∏ i ∈ range (layN e), 1 / √(1 - layGam e i ^ 2)
  · grw [prod_range, le_div_iff₀ (prod_pos fun i _ => by simpa using C.N.1 e C.he i i.2), ← q, ← mul_pow, ← norm_tens, p, C.kernel.1]
  --> m n : Fin (layN e) → ℕ  ⊢ (long)
  · rw [← sq, basis_cut, basis_tens, ite_pow, mul_pow, a, zero_pow two_ne_zero]; exact if_congr (by rw [deg.eq_1 (Sum.elim m n), Fintype.sum_sum_type]; rfl) rfl rfl

end Ctx
end Cb.Lay
end
end

section -- Op.Bands
/-! Norms of the blocks of `T e`. -/

set_option maxHeartbeats 200000
noncomputable section
namespace Cb.Op
open Real Finset Matrix Numerics Cb.Fock Cb.Lay RealInnerProductSpace

structure Hyp (e : ℕ) : Prop extends Ctx e where
  rad : _root_.Op.Rad.facts
  norms : Norms e (op (K e))
  th : _root_.Op.Theta.facts
  sch : _root_.Solo.Schur.facts
  solos : ∀ s < 4, Solo.Sums e s

abbrev XX (e : ℕ) := row e (fokX e 0)

def lo (e : ℕ) := Classical.epsilon (Lifts (XX e) (bl (opS e)) (low (opTop e) 1 (op (K e))))

def Mirror {e} (z : ℕ) (y : Fock (Mode e)) : Prop := ∀ l ≤ 20, z ≤ l → cut (cls · = 0) (lift (XX e) (hom l y)) = lift (XX e) (hom l y)

theorem le_max {e n z a b c d j} (h : j < 21) : √(∑ k ∈ range (opTop e + 1), ∑ l ∈ range (opTop e + 1), opEnt e n z a b c d j k l ^ 2) ≤ √(opMax e n z a b c d 21) := by
  grw [← monotone_nat_of_le_succ (f := opMax e n z a b c d) (fun j => (le_max_left ..).trans (opMax.eq_1 (j := j + 1) ..).ge) h]
  --> ⊢ … ≤ √(opMax e n z a b c d j.succ)
  exact sqrt_le_sqrt ((le_max_right ..).trans (opMax.eq_1 (j := j + 1) ..).ge)

theorem form_le_fro {β} (s : Finset β) (a b : β → ℝ) (M : β → β → ℝ) :
    ∑ k ∈ s, ∑ l ∈ s, a k * M k l * b l ≤ √(∑ k ∈ s, ∑ l ∈ s, M k l ^ 2) * √((∑ k ∈ s, a k ^ 2) * ∑ l ∈ s, b l ^ 2) := by
  simpa only [sum_product, sum_mul_sum, mul_pow, mul_assoc, mul_left_comm (M ..)] using sum_mul_le_sqrt_mul_sqrt (s ×ˢ s) (fun x => M x.1 x.2) fun x => a x.1 * b x.2

/-- Identities between coordinate projections. -/
macro "cuts" : tactic => `(tactic| exact ext_basis fun _ => by simp only [basis_cut, inner_add_right, inner_sub_right, inner_zero_right]; grind only)

theorem even {ι} [Lab ι] [Fintype ι] [DecidableEq ι] {x : Fock ι} (h : Invt x) : band 0 0 x = x := ext_coeff fun n => by
  --> ⊢ ((band 0 0) x).coeff n = x.coeff n
  have := coeff_par x n
  --> this : (par x).coeff n = ((-1) ^ ∑ i, n i) * x.coeff n
  rw [h.par, neg_one_pow_eq_ite] at this
  --> this : x.coeff n = (if Even (∑ i, n i) then 1 else -1) * x.coeff n
  rw [coeff_cut]; simp only [Nat.even_iff] at this; unfold deg; /-> this : x.coeff n = (if (∑ i, n i) % 2 = 0 then 1 else -1) * x.coeff n  ⊢ (if In 0 0 (∑ i, n i) then x.coeff n else 0) = x.coeff n -/ grind only

theorem idem {e} (a b) (x : Fock (Mode e)) : band a b (band a b x) = band a b x := by simp only [cut_cut, and_self]

theorem amgm {w : ℝ} (h : 0 < w) (u v) : 2 * u * v ≤ u ^ 2 / w + w * v ^ 2 := by field_simp; /-> ⊢ 2 * u * v * w ≤ u ^ 2 + v ^ 2 * w ^ 2 -/ linarith only [sq_nonneg (u - w * v)]

abbrev hi (e : ℕ) := op (K e) - low (opTop e) 1 (op (K e))

/-- The Hilbert-Schmidt norm of the blocks `P` of the tail, in parity `p` and class `c`. -/
@[irreducible] def piece (e p c : ℕ) (P : ℕ → ℕ → Prop) : NNReal :=
  ‖cut (fun n => (opTop e < deg n ∧ deg (n ∘ .inl) % 2 = p % 2 ∧ cls (n ∘ .inl) = c) ∧ P (deg (n ∘ .inl)) (deg (n ∘ .inr))) (K e)‖₊

abbrev edge (e p c : ℕ) (P : ℕ → Prop) : ℝ := 99 / 140 * piece e p c (P · ∨ P ·)

abbrev Pure {e} (p c : ℕ) (x : Fock (Act e)) : Prop := cut (fun n => deg n % 2 = p % 2 ∧ cls n = c) x = x

theorem piece_add (e p c) (P Q R : ℕ → ℕ → Prop) (h : ∀ k l, opTop e < k + l → (P k l ∨ Q k l → R k l) ∧ ¬(P k l ∧ Q k l) := by omega) :
    (piece e p c P ^ 2 + piece e p c Q ^ 2 : ℝ) ≤ piece e p c R ^ 2 := by
  simp only [piece, coe_nnnorm]
  refine le_of_le_of_eq ?_ (pythagoras (fun n => P (deg (n ∘ .inl)) (deg (n ∘ .inr))) _)
  simp only [cut_cut]; gcongr <;> exact norm_cut_mono _ fun n => by rw [deg_sum]; grind only [h (deg (n ∘ .inl)) (deg (n ∘ .inr))]

theorem sum_cls {e} (x y : Fock (Act e)) : HasSum (fun c : Fin 4 => ⟪cut (cls · = c) x, cut (cls · = c) y⟫) ⟪x, y⟫ := by
  convert hasSum_fintype _
  --> ⊢ ⟪x, y⟫ = ∑ b, ⟪(cut fun x => cls x = ↑b) x, (cut fun x => cls x = ↑b) y⟫
  refine (hasSum_basis ..).unique ((hasSum_sum fun _ _ => hasSum_basis ..).congr_fun fun n => ?_)
  --> n : Act e → ℕ
  --> ⊢ ⟪basis n, x⟫ * ⟪basis n, y⟫ = ∑ i, ⟪basis n, (cut fun x => cls x = ↑i) x⟫ * ⟪basis n, (cut fun x => cls x = ↑i) y⟫
  rw [Fintype.sum_eq_single ⟨_, cls_lt_four n⟩] <;> simp +contextual [basis_cut, Fin.ext_iff, eq_comm]

theorem sq_cls {e} (x : Fock (Act e)) : HasSum (fun c : Fin 4 => ‖cut (cls · = c) x‖ ^ 2) (‖x‖ ^ 2) := by simpa only [real_inner_self_eq_norm_sq] using sum_cls x x

theorem wt_cls {e} (f j) (x : Fock (Act e)) : HasSum (fun c : Fin 4 => wt f j (cut (cls · = c) x)) (wt f j x) :=
  ((sq_cls x).mul_left _).add (hasSum_sum fun a _ => .mul_left _ ((sq_cls _).congr_fun fun _ => by rw [cut_comm]))

namespace Hyp
variable {e n z a b c d : ℕ} (H : Hyp e) {x y : Fock (Mode e)}
include H

theorem s_eq : bl (opS e) = sqr e (fokA e 0) - (XX e)ᵀ * ((bl (fokA e 2) : Matrix (Act e) (Act e) ℝ) * XX e) := by
  have := Fact.mk H.toSect
  --> this : Fact (Sect e)
  bls []; /-> ⊢ bl (opS e) = bl fun s i j => fokA e 0 s i j - ∑ k ∈ range (layDim e s), fokX e 0 s k i * ∑ k_1 ∈ range (layDim e s), fokA e 2 s k k_1 * fokX e 0 s k_1 j -/ rfl

theorem s_symm : (sqr e (opS e))ᵀ = bl (opS e) := by dots [sqr, H.s_eq, symm_A, H.gam_eq, diagonal_transpose, Matrix.mul_assoc]

theorem room (h : n < 5) (l : a < 2) (z) : 0 ≤ z ⬝ᵥ sqr e (fun s i j => if n < 4 then opRoom e n a s i j else slRoom e a s i j) *ᵥ z := by
  have := Fact.mk H.toSect
  --> this : Fact (Sect e)
  refine bl_psd (fun s p => ?_) z
  --> s : ℕ;  p : s < 4
  --> ⊢ psd (Lab.dim (Mode e) s) fun i j => if n < 4 then opRoom e n a s i j else slRoom e a s i j
  simpa only [show s + 4 * (a + 2 * n) < 40 by omega, if_true, digit p, digit l, dim_prod] using (fact% H.th opPsd) e H.he (s + 4 * (a + 2 * n)) (by omega)

theorem data : opC e 3 = 1 ∧ opSig e 3 = 1 ∧ opTop e ≤ layD (4 * e) ∧ (12 ≤ opTop e ∧ opTop e ≤ 16) ∧
    ∀ n < 4, 0 < opC e n ∧ 0 ≤ opSig e n ∧ opSig e n ≤ 1 ∧ Nonempty (Chan (opC e n • XX e) (bl (opS e)) (opSig e n)) := by
  have := Fact.mk H.toSect
  --> this : Fact (Sect e)
  obtain ⟨a, b, c, d, h⟩ := (fact% H.rad opChans) e H.he
  --> a : opC e 3 = 1;  b : opSig e 3 = 1;  c : opTop e ≤ layD (4 * e);  d : 12 ≤ opTop e ∧ opTop e ≤ 16
  --> h : ∀ n < 4, 0 < opC e n ∧ 0 < opSig e n ∧ opSig e n ≤ 1
  refine ⟨a, b, c, d, fun n l => ?_⟩
  --> n : ℕ;  l : n < 4
  obtain ⟨a, b, c⟩ := h n l
  --> a : 0 < opC e n;  b : 0 < opSig e n;  c : opSig e n ≤ 1
  refine ⟨a, b.le, c, (chan 0 0 H.s_symm b le_rfl (by simp [b.le]) fun k q z => ?_).nonempty⟩
  --> k : ℕ;  q : k < 2;  z : Mode e → ℝ
  --> ⊢ 0 ≤ z ⬝ᵥ ((1 / 2) • (1 - (opC e n • XX e)ᵀ * opC e n • XX e - 0ᵀ * 0 + ((-1) ^ k / opSig e n) • (sqr e (opS e) - 0ᵀ * (diagonal 0 * 0)))) *ᵥ z
  simp only [Matrix.mul_zero, sub_zero]; bls []
  --> ⊢ 0 ≤ z ⬝ᵥ (bl fun s i j => 1 / 2 * ((if i = j then 1 else 0) - ∑ k ∈ range (layDim e s), opC e n * fokX e 0 s k i * (opC e n * fokX e 0 s k j) + (-1) ^ k / opSig e n * opS e s i j)) *ᵥ z
  have := H.room (n := n) (by omega) q z
  --> this : 0 ≤ z ⬝ᵥ (sqr e fun s i j => if n < 4 then opRoom e n k s i j else slRoom e k s i j) *ᵥ z
  simp only [l, if_true, eqn% opRoom] at this; /-> this : 0 ≤ z ⬝ᵥ (sqr e fun s i j => 1 / 2 * ((↑(if i = j then 1 else 0) - fokGram e s i j fun f t v x => opC e n * fokX e 0 t v x) + (-1) ^ k / opSig e n * opS e s i j)) *ᵥ z -/ exact mod_cast this

theorem one : Nonempty (Chan (XX e) (bl (opS e)) 1) := by simpa only [H.data, one_smul] using (H.data.2.2.2.2 3 (by decide)).2.2.2

theorem lifts_lo : Lifts (XX e) (bl (opS e)) (low (opTop e) 1 (op (K e))) (lo e) :=
  Classical.epsilon_spec ((H.one.some.exists_form zero_le_one le_rfl _).imp fun _ => And.left)

theorem form_tail (x y) : H.one.some.Form x y (hi e) (⟪x, T e y⟫ - ⟪x, lo e y⟫) := by
  rw [← inner_sub_right]
  --> ⊢ ⋯.some.Form x y (hi e) ⟪x, (T e) y - (lo e) y⟫
  refine H.one.some.form x y (L := T e - lo e) zero_le_one le_rfl fun z w => (inner_sub_right ..).trans ?_
  --> z w : Mode e → ℝ
  --> ⊢ ⟪coh z, ↑(T e) (coh w)⟫ - ⟪coh z, ↑(lo e) (coh w)⟫ = rexp (z ⬝ᵥ bl (opS e) *ᵥ w) * ⟪coh (XX e *ᵥ z), (hi e) (coh (XX e *ᵥ w))⟫
  rw [_root_.sub_apply, inner_sub_right, mul_sub, ← H.lifts_lo]
  --> ⊢ … = rexp (z ⬝ᵥ bl (opS e) *ᵥ w) * ⟪coh (XX e *ᵥ z), (op (K e)) (coh (XX e *ᵥ w))⟫ - ((lo e) (coh w)).sym z
  refine congrArg (· - _) ((H.sym_T z w).trans ?_)
  --> ⊢ rexp (z ⬝ᵥ bl (fokA e 0) *ᵥ w) * psi e (Lay.row e (fokX e 0) *ᵥ (z - w)) = …
  rw [← Fock.sym, sym_op, H.kernel.2, ← mul_assoc, ← exp_add, H.s_eq]
  --> ⊢ … = rexp (z ⬝ᵥ (sqr e (fokA e 0) - (XX e)ᵀ * (bl (fokA e 2) * XX e)) *ᵥ w + XX e *ᵥ z ⬝ᵥ bl (fokA e 2) *ᵥ XX e *ᵥ w) * psi e (XX e *ᵥ z - XX e *ᵥ w)
  dots [sub_add_cancel]

theorem top : 12 ≤ opTop e ∧ opTop e ≤ 16 := H.data.2.2.2.1

theorem piece_le (p P) (h : c < 4) : piece e p c P ≤ opTail e := by
  grw [piece, coe_nnnorm, ← H.eighth H.sch H.solos H.data.2.2.1 (Nat.mod_lt p two_pos) h]; /-> ⊢ ‖(cut fun n => (opTop e < deg n ∧ deg (n ∘ Sum.inl) % 2 = p % 2 ∧ cls (n ∘ Sum.inl) = c) ∧ P (deg (n ∘ Sum.inl)) (deg (n ∘ Sum.inr))) (K e)‖ ≤ ‖(cut fun m => opTop e < deg m ∧ deg (m ∘ Sum.inl) % 2 = p % 2 ∧ cls (m ∘ Sum.inl) = c) (K e)‖ -/ exact norm_cut_mono _ fun _ => And.left

theorem slope {w} (p : 0 < w) (h : a ≤ min b 1) (u : Fock (Act e)) : ‖cut (opTop e < deg ·) (tens u u)‖ ≤ wt (opSlope e w a) b u := by
  have := H.top
  --> this : 12 ≤ opTop e ∧ opTop e ≤ 16
  grw [tail_sq p (· + b ≤ 6) (fun k => 6 < k + b ∧ k + b + 6 ≤ opTop e + 2 * a) u (by omega)]
  --> ⊢ (w + 1 / w) / 2 * ‖u‖ ^ 2 - (w - 1 / w) / 2 * ‖(cut fun x => deg x + b ≤ 6) u‖ ^ 2 - ((w + 1 / w) / 2 - 1) * ‖(cut fun x => 6 < deg x + b ∧ deg x + b + 6 ≤ opTop e + 2 * a) u‖ ^ 2 ≤ wt (opSlope e w a) b u
  refine hasSum_le (fun k => ?_) ((((hasSum_sq u).mul_left _).sub ((hasSum_norm_hom u (· + b ≤ 6)).mul_left _)).sub
    ((hasSum_norm_hom u fun k => 6 < k + b ∧ k + b + 6 ≤ opTop e + 2 * a).mul_left _)) (hasSum_wt ..)
  --> k : ℕ
  --> ⊢ (((w + 1 / w) / 2 * ‖(hom k) u‖ ^ 2 - (w - 1 / w) / 2 * if k + b ≤ 6 then ‖(hom k) u‖ ^ 2 else 0) - ((w + 1 / w) / 2 - 1) * if 6 < k + b ∧ k + b + 6 ≤ opTop e + 2 * a then ‖(hom k) u‖ ^ 2 else 0) ≤ opSlope e w a (min (k + b) 20) * ‖(hom k) u‖ ^ 2
  rw [opSlope]; /-> ⊢ … ≤ (if min (k + b) 20 ≤ 6 then 1 / w else if min (k + b) 20 + 6 ≤ opTop e + 2 * a then 1 else (w + 1 / w) / 2) * ‖(hom k) u‖ ^ 2 -/ split_ifs <;> first | omega | linarith only []

theorem tail_pos : 0 ≤ opTail e := NNReal.zero_le_coe.trans (H.piece_le 0 Eq four_pos)

theorem edge_pos (b) : 0 ≤ opEdge e b := by unfold opEdge; /-> ⊢ 0 ≤ if 0 < b ∧ b ≤ 5 then 99 / 140 * opTail e else opTail e -/ positivity [H.tail_pos]

theorem rad_pos : 0 ≤ opLow e z a b c d + min (opEdge e b) (opEdge e d) := by unfold opLow opEdge; /-> ⊢ 0 ≤ (have f := fun n => √(opMax e n z a b c d 21); min (f 0) (min (f 1) (f 2))) + min (if 0 < b ∧ b ≤ 5 then 99 / 140 * opTail e else opTail e) (if 0 < d ∧ d ≤ 5 then 99 / 140 * opTail e else opTail e) -/ positivity [H.tail_pos]

theorem symm (x y) : ⟪x, T e y⟫ = ⟪y, T e x⟫ := by rw [← ContinuousLinearMap.adjoint_inner_left, adjoint_T H.M H.he, real_inner_comm]

theorem hi_symm (u v) : ⟪u, hi e v⟫ = ⟪v, hi e u⟫ := by
  have a : (op (K e)).adjoint = op (K e) := ext_coh fun z => Fock.ext fun w => by
    --> z w : Act e → ℝ
    --> ⊢ ((ContinuousLinearMap.adjoint (op (K e))) (coh z)).sym w = ((op (K e)) (coh z)).sym w
    rw [sym_adjoint, sym_op, sym_op, H.sym_K, H.sym_K, add_comm, ← (H.invt_iff (hasDer_true e _)).2 H.theta.zero 0]; congr 2; ext; /-> x✝ : Fin (layN e)  ⊢ (sg 0 * (z - w)) x✝ = (w - z) x✝ -/ simp [sg]
  have b (u v) : ⟪u, op (K e) v⟫ = ⟪v, op (K e) u⟫ := by rw [← ContinuousLinearMap.adjoint_inner_left, a, real_inner_comm]
  simp only [_root_.sub_apply, inner_sub_right, inner_low, b u, b (hom _ u)]; rw [sum_comm]; /-> ⊢ (⟪v, (op (K e)) u⟫ - ∑ y ∈ range (opTop e + 1), ∑ x ∈ range (opTop e + 1), if x + y ≤ opTop e then ⟪(hom y) v, (op (K e)) ((hom x) u)⟫ / 1 ^ (x + y) else 0) = ⟪v, (op (K e)) u⟫ - ∑ k ∈ range (opTop e + 1), ∑ l ∈ range (opTop e + 1), if k + l ≤ opTop e then ⟪(hom k) v, (op (K e)) ((hom l) u)⟫ / 1 ^ (k + l) else 0 -/ simp only [Nat.add_comm]

theorem lo_symm (x y) : ⟪x, lo e y⟫ = ⟪y, lo e x⟫ := by
  linarith only [H.symm x y, (H.form_tail x y).unique ((H.form_tail y x).congr_fun fun _ => by rw [H.hi_symm])]

theorem hi_le (P Q : ℕ → Prop) {u v} (h : Pure a c u) (k : cut (P <| deg ·) u = u) (l : cut (Q <| deg ·) v = v) :
    |⟪u, hi e v⟫| ≤ piece e a c (P · ∧ Q ·) * ‖cut (opTop e < deg ·) (tens u v)‖ := by
  grw [piece, coe_nnnorm, tail_le _ _ ((cut_cut ..).symm.trans ((congrArg _ h).trans k)) l]
  --> ⊢ ‖(cut fun n => opTop e < deg n ∧ (P (deg (n ∘ Sum.inl)) ∧ deg (n ∘ Sum.inl) % 2 = a % 2 ∧ cls (n ∘ Sum.inl) = c) ∧ Q (deg (n ∘ Sum.inr))) (K e)‖ * … ≤ ‖(cut fun n => (opTop e < deg n ∧ deg (n ∘ Sum.inl) % 2 = a % 2 ∧ cls (n ∘ Sum.inl) = c) ∧ P (deg (n ∘ Sum.inl)) ∧ Q (deg (n ∘ Sum.inr))) (K e)‖ * ‖(cut fun x => opTop e < deg x) (u.tens v)‖
  gcongr 1; /-> ⊢ ‖(cut fun n => opTop e < deg n ∧ (P (deg (n ∘ Sum.inl)) ∧ deg (n ∘ Sum.inl) % 2 = a % 2 ∧ cls (n ∘ Sum.inl) = c) ∧ Q (deg (n ∘ Sum.inr))) (K e)‖ ≤ ‖(cut fun n => (opTop e < deg n ∧ deg (n ∘ Sum.inl) % 2 = a % 2 ∧ cls (n ∘ Sum.inl) = c) ∧ P (deg (n ∘ Sum.inl)) ∧ Q (deg (n ∘ Sum.inr))) (K e)‖ -/ exact norm_cut_mono _ fun _ => by tauto

theorem hi_tail {u} (h : Pure a c u) (l : c < 4) (v) : |⟪u, hi e v⟫| ≤ opTail e * ‖cut (opTop e < deg ·) (tens u v)‖ := by
  grw [H.hi_le (0 ≤ ·) (0 ≤ ·) (v := v) h (by cuts) (by cuts), H.piece_le _ _ l]

theorem hi_edge (P : ℕ → Prop) {u v} (h : Pure a c u) (k : Pure a c v) (l : cut (P <| deg ·) u = u) (p : ∀ k, P k → k ≤ 4 := by omega) :
    |⟪u, hi e v⟫| ≤ edge e a c P * ‖u‖ * ‖cut (opTop e < deg · + 4) v‖ := by
  have b : ‖cut (opTop e < deg ·) (tens u (cut (0 ≤ deg ·) v))‖ ≤ ‖tens u (cut (opTop e < deg · + 4) v)‖
      ∧ ‖cut (opTop e < deg ·) (tens (cut (0 ≤ deg ·) v) u)‖ ≤ ‖tens (cut (opTop e < deg · + 4) v) u‖ := by
    rw [← l]; simp only [tens_cut, cut_cut]; clear h k l; /-> ⊢ ‖(cut fun n => opTop e < deg n ∧ P (deg (n ∘ Sum.inl)) ∧ 0 ≤ deg (n ∘ Sum.inr)) (u.tens v)‖ ≤ ‖(cut fun n => P (deg (n ∘ Sum.inl)) ∧ opTop e < deg (n ∘ Sum.inr) + 4) (u.tens v)‖ ∧ ‖(cut fun n => opTop e < deg n ∧ 0 ≤ deg (n ∘ Sum.inl) ∧ P (deg (n ∘ Sum.inr))) (v.tens u)‖ ≤ ‖(cut fun n => opTop e < deg (n ∘ Sum.inl) + 4 ∧ P (deg (n ∘ Sum.inr))) (v.tens u)‖ -/ constructor <;> exact norm_cut_mono _ fun n => by rw [deg_sum]; grind
  have w := cut_all v fun n => (deg n).zero_le
  --> w : (cut fun n => 0 ≤ deg n) v = v
  simp only [w, norm_tens] at b
  --> b : ‖(cut fun x => opTop e < deg x) (u.tens v)‖ ≤ ‖u‖ * ‖(cut fun x => opTop e < deg x + 4) v‖ ∧ ‖(cut fun x => opTop e < deg x) (v.tens u)‖ ≤ ‖(cut fun x => opTop e < deg x + 4) v‖ * ‖u‖
  have f := H.hi_le P (0 ≤ ·) h l w; have g := H.hi_le (0 ≤ ·) P k w l
  --> f : |⟪u, (hi e) v⟫| ≤ ↑(piece e a c fun x1 x2 => P x1 ∧ 0 ≤ x2) * ‖(cut fun x => opTop e < deg x) (u.tens v)‖
  --> g : |⟪v, (hi e) u⟫| ≤ ↑(piece e a c fun x1 x2 => 0 ≤ x1 ∧ P x2) * ‖(cut fun x => opTop e < deg x) (v.tens u)‖
  have q := piece_add e a c (P · ∧ 0 ≤ ·) (0 ≤ · ∧ P ·) (P · ∨ P ·) (by grind [H.top])
  --> q : ↑(piece e a c fun x1 x2 => P x1 ∧ 0 ≤ x2) ^ 2 + ↑(piece e a c fun x1 x2 => 0 ≤ x1 ∧ P x2) ^ 2 ≤ ↑(piece e a c fun x1 x2 => P x1 ∨ P x2) ^ 2
  have t {x y z : ℝ} (h : x ^ 2 + y ^ 2 ≤ z ^ 2) (p : 0 ≤ z) : (x + y) / 2 ≤ 99 / 140 * z := le_of_sq_le_sq (by linarith only [h, sq_nonneg z, sq_nonneg (x - y)]) (by positivity)
  grw [b.1] at f; grw [b.2, H.hi_symm] at g; grw [edge, ← t q NNReal.zero_le_coe]; /-> f : |⟪u, (hi e) v⟫| ≤ ↑(piece e a c fun x1 x2 => P x1 ∧ 0 ≤ x2) * (‖u‖ * ‖(cut fun x => opTop e < deg x + 4) v‖);  g : |⟪u, (hi e) v⟫| ≤ ↑(piece e a c fun x1 x2 => 0 ≤ x1 ∧ P x2) * (‖(cut fun x => opTop e < deg x + 4) v‖ * ‖u‖)  ⊢ |⟪u, (hi e) v⟫| ≤ (↑(piece e a c fun x1 x2 => P x1 ∧ 0 ≤ x2) + ↑(piece e a c fun x1 x2 => 0 ≤ x1 ∧ P x2)) / 2 * ‖u‖ * … -/ linarith only [f, g]

theorem hi_cls (u v) : HasSum (fun c : Fin 4 => ⟪cut (cls · = c) u, hi e (cut (cls · = c) v)⟫) ⟪u, hi e v⟫ := (sum_cls ..).congr_fun fun c => by
  --> ⊢ ⟪(cut fun x => cls x = ↑c) u, (hi e) ((cut fun x => cls x = ↑c) v)⟫ = ⟪(cut fun x => cls x = ↑c) u, (cut fun x => cls x = ↑c) ((hi e) v)⟫
  simp only [_root_.sub_apply, low, _root_.sum_apply, _root_.smul_apply, ContinuousLinearMap.comp_apply, map_sub, map_sum, map_smul, cut_comm (cls · = c) (deg · = _), H.cls_K]

theorem pure (h : band a b x = x) (m c) (p : a % 2 = n % 2 := by rfl) : Pure (n + deg m) c (cut (cls · = c) (H.one.some.sl m x)) := by
  rw [← h, Chan.sl_cut _ _ _ (In a b)]; /-> ⊢ Pure (n + deg m) c ((cut fun x => cls x = c) ((cut fun x => In a b (deg x + deg m)) ((⋯.some.sl m) x))) -/ cuts

theorem slice_tail (hx : band a b x = x) (hy : band c d y = y) (p : a % 2 = c % 2) (m) :
    |⟪H.one.some.sl m x, hi e (H.one.some.sl m y)⟫| ≤ opEdge e b * (‖H.one.some.sl m x‖ * ‖H.one.some.sl m y‖) := by
  refine (schwarz' (H.hi_cls ..) (sq_cls (H.one.some.sl m x)) (sq_cls (H.one.some.sl m y)) (H.edge_pos b) fun k => ?_).trans_eq (by simp)
  --> k : Fin 4
  --> ⊢ |⟪(cut fun x => cls x = ↑k) ((⋯.some.sl m) x), (hi e) ((cut fun x => cls x = ↑k) ((⋯.some.sl m) y))⟫| ≤ opEdge e b * (‖(cut fun x => cls x = ↑k) ((⋯.some.sl m) x)‖ * ‖(cut fun x => cls x = ↑k) ((⋯.some.sl m) y)‖)
  have := H.tail_pos
  --> this : 0 ≤ opTail e
  rw [opEdge]; split
  --> h✝ : 0 < b ∧ b ≤ 5  ⊢ … ≤ 99 / 140 * opTail e * …
  · grw [H.hi_edge (· ≤ 4) (H.pure hx m k p) (H.pure hy m k) (by rw [← hx, Chan.sl_cut _ _ _ (In a b)]; cuts), edge, H.piece_le _ _ k.2, norm_cut (opTop e < deg · + 4), mul_assoc]
  --> h✝ : ¬(0 < b ∧ b ≤ 5)  ⊢ … ≤ opTail e * …
  · grw [H.hi_tail (H.pure hx m k p) k.2, norm_cut, norm_tens]

theorem tail_band (hx : band a b x = x) (hy : band c d y = y) (p : a % 2 = c % 2) : |⟪x, T e y⟫ - ⟪x, lo e y⟫| ≤ min (opEdge e b) (opEdge e d) * (‖x‖ * ‖y‖) := by
  rw [min_def]; split <;> refine (H.form_tail x y).le (H.edge_pos _) fun m => ?_
  --> h✝ : opEdge e b ≤ opEdge e d;  m : Mode e ⊕ Mode e ⊕ Mode e → ℕ
  --> ⊢ 1 ^ deg m * |⟪(⋯.some.sl m) x, (hi e) ((⋯.some.sl m) y)⟫| ≤ opEdge e b * (‖(⋯.some.sl m) x‖ * ‖(⋯.some.sl m) y‖)
  · grw [H.slice_tail hx hy p]; /-> ⊢ 1 ^ deg m * (opEdge e b * …) ≤ opEdge e b * (‖(⋯.some.sl m) x‖ * ‖(⋯.some.sl m) y‖) -/ simp
  --> h✝ : ¬opEdge e b ≤ opEdge e d;  m : Mode e ⊕ Mode e ⊕ Mode e → ℕ
  --> ⊢ 1 ^ deg m * |⟪(⋯.some.sl m) x, (hi e) ((⋯.some.sl m) y)⟫| ≤ opEdge e d * (‖(⋯.some.sl m) x‖ * ‖(⋯.some.sl m) y‖)
  · grw [H.hi_symm, H.slice_tail hy hx p.symm]; /-> ⊢ 1 ^ deg m * (opEdge e d * (‖(⋯.some.sl m) y‖ * ‖(⋯.some.sl m) x‖)) ≤ … -/ simp [mul_comm]

theorem form_lo (h : n < 4) (hx : band a b x = x) (hy : band c d y = y) (p : a % 2 = c % 2) (M : Mirror z y) :
    ∃ (C : Chan (opC e n • XX e) (bl (opS e)) (opSig e n)) (G : _), C.Form x y G ⟪x, lo e y⟫ ∧ ∀ m, opSig e n ^ deg m * |⟪C.sl m x, G (C.sl m y)⟫|
      ≤ ∑ k ∈ range (opTop e + 1), ∑ l ∈ range (opTop e + 1), ‖hom k (C.sl m x)‖ * opEnt e n z a b c d (min (deg m) 20) k l * ‖hom l (C.sl m y)‖ := by
  obtain ⟨c0, s0, s1, ⟨C⟩⟩ := H.data.2.2.2.2 n h
  --> c0 : 0 < opC e n;  s0 : 0 ≤ opSig e n;  s1 : opSig e n ≤ 1
  --> C : Chan (opC e n • XX e) (bl (opS e)) (opSig e n)
  refine ⟨C, _, C.form x y s0 s1 ((lifts_low c0.ne').2 H.lifts_lo), fun m => ?_⟩
  --> m : Mode e ⊕ Mode e ⊕ Mode e → ℕ
  --> ⊢ opSig e n ^ deg m * |⟪(C.sl m) x, (low (opTop e) (opC e n) (op (K e))) ((C.sl m) y)⟫| ≤ …
  grw [inner_low, abs_sum_le_sum_abs, Finset.mul_sum]; gcongr with k
  --> k : ℕ;  a✝ : k ∈ range (opTop e + 1)
  --> ⊢ opSig e n ^ deg m * |∑ l ∈ range (opTop e + 1), if k + l ≤ opTop e then ⟪(hom k) ((C.sl m) x), (op (K e)) ((hom l) ((C.sl m) y))⟫ / opC e n ^ (k + l) else 0| ≤ …
  grw [abs_sum_le_sum_abs, Finset.mul_sum]; gcongr 1 with l
  --> l : ℕ;  a✝ : l ∈ range (opTop e + 1)  ⊢ opSig e n ^ deg m * |…| ≤ …
  have o {a b x k} (h : band a b x = x) (l : ¬In a b (k + deg m)) : hom k (C.sl m x) = 0 := by rw [← h, C.sl_cut _ _ (In a b), hom_cut (In a b <| · + deg m), if_neg l]
  by_cases q : k + l ≤ opTop e ∧ In a b (k + deg m) ∧ In c d (l + deg m)
  swap
  --> q : ¬(k + l ≤ opTop e ∧ In a b (k + deg m) ∧ In c d (l + deg m))
  · refine le_of_eq_of_le (b := 0) ?_ (by unfold opEnt opScaled opBlk; positivity)
    --> ⊢ opSig e n ^ deg m * |if k + l ≤ opTop e then ⟪(hom k) ((C.sl m) x), (op (K e)) ((hom l) ((C.sl m) y))⟫ / opC e n ^ (k + l) else 0| = 0
    rw [not_and_or, not_and_or] at q
    --> q : ¬k + l ≤ opTop e ∨ ¬In a b (k + deg m) ∨ ¬In c d (l + deg m)
    obtain q | q | q := q
    --> q : ¬k + l ≤ opTop e
    exacts [by simp [q], by simp [o hx q], by simp [o hy q]]
  --> q : k + l ≤ opTop e ∧ In a b (k + deg m) ∧ In c d (l + deg m)
  have v : (k + l) % 2 = 0 := by omega
  rw [if_pos q.1, opEnt, if_pos (by omega), opScaled, opBlk, if_pos ⟨q.1, v⟩, abs_div, abs_pow, abs_of_pos c0]
  --> ⊢ opSig e n ^ deg m * (|…| / opC e n ^ (k + l)) ≤ ‖(hom k) ((C.sl m) x)‖ * (opSig e n ^ min (deg m) 20 * (|opNorm e k l (if min (deg m) 20 = 0 ∧ z ≤ l then 0 else 1)| / opC e n ^ (k + l))) * ‖(hom l) ((C.sl m) y)‖
  have N := H.norms k l q.1 v (if min (deg m) 20 = 0 ∧ z ≤ l then 0 else 1) (by split <;> decide) (C.sl m x) (hom l (C.sl m y)) fun h => by
    --> h : (if min (deg m) 20 = 0 ∧ z ≤ l then 0 else 1) = 0
    --> ⊢ (cut fun x => cls x = 0) ((hom l) ((C.sl m) y)) = (hom l) ((C.sl m) y)
    rw [zero_ne_one.ite_eq_left_iff] at h
    --> h : min (deg m) 20 = 0 ∧ z ≤ l
    have := H.data.2.2.2.1
    --> this : 12 ≤ opTop e ∧ opTop e ≤ 16
    have S := H.one.some.short
    --> S : Short (XX e)
    rw [deg_eq_zero.1 (show deg m = 0 by omega), C.sl_zero, hom_scale (y := lift (XX e) y) (c := opC e n) fun z => by dots [C.short.sym, S.sym],
      map_smul, S.cut (· = l), M l (by omega) (by omega)]
  --> N : |⟪(hom k) ((C.sl m) x), (op (K e)) ((hom l) ((hom l) ((C.sl m) y)))⟫| ≤ opNorm e k l (if min (deg m) 20 = 0 ∧ z ≤ l then 0 else 1) * (‖(hom k) ((C.sl m) x)‖ * ‖(hom l) ((hom l) ((C.sl m) y))‖)
  simp only [cut_cut, and_self] at N
  --> N : |⟪(hom k) ((C.sl m) x), (op (K e)) ((cut fun n => deg n = l) ((C.sl m) y))⟫| ≤ … * (‖(hom k) ((C.sl m) x)‖ * ‖(cut fun n => deg n = l) ((C.sl m) y)‖)
  grw [N, le_abs_self (opNorm ..), pow_le_pow_of_le_one s0 s1 (min_le_left (deg m) 20)]
  --> ⊢ opSig e n ^ min (deg m) 20 * (… * (‖(hom k) ((C.sl m) x)‖ * ‖(cut fun n => deg n = l) ((C.sl m) y)‖) / opC e n ^ (k + l)) ≤ ‖(hom k) ((C.sl m) x)‖ * (opSig e n ^ min (deg m) 20 * (|opNorm e k l (if min (deg m) 20 = 0 ∧ z ≤ l then 0 else 1)| / opC e n ^ (k + l))) * ‖(hom l) ((C.sl m) y)‖
  exact le_of_eq (by ring)

theorem lo_band (hx : band a b x = x) (hy : band c d y = y) (p : a % 2 = c % 2) (M : Mirror z y) : |⟪x, lo e y⟫| ≤ opLow e z a b c d * (‖x‖ * ‖y‖) := by
  simp only [opLow, min_mul_of_nonneg _ _ (show 0 ≤ ‖x‖ * ‖y‖ by positivity), le_min_iff]
  --> ⊢ |⟪x, (lo e) y⟫| ≤ √(opMax e 0 z a b c d 21) * (‖x‖ * ‖y‖) ∧ |⟪x, (lo e) y⟫| ≤ √(opMax e 1 z a b c d 21) * (‖x‖ * ‖y‖) ∧ |⟪x, (lo e) y⟫| ≤ √(opMax e 2 z a b c d 21) * (‖x‖ * ‖y‖)
  suffices h : ∀ n < 4, |⟪x, lo e y⟫| ≤ √(opMax e n z a b c d 21) * (‖x‖ * ‖y‖) by simp [h]
  intro n h
  --> n : ℕ;  h : n < 4
  obtain ⟨C, G, F, h⟩ := H.form_lo h hx hy p M
  --> C : Chan (opC e n • XX e) (bl (opS e)) (opSig e n);  G : Fock (Act e) →L[ℝ] Fock (Act e)
  --> F : C.Form x y G ⟪x, (lo e) y⟫
  --> h : ∀ (m : Mode e ⊕ Mode e ⊕ Mode e → ℕ), opSig e n ^ deg m * |⟪(C.sl m) x, G ((C.sl m) y)⟫| ≤ ∑ k ∈ range (opTop e + 1), ∑ l ∈ range (opTop e + 1), ‖(hom k) ((C.sl m) x)‖ * opEnt e n z a b c d (min (deg m) 20) k l * ‖(hom l) ((C.sl m) y)‖
  have s (u : Fock (Act e)) (s) := sum_le_hasSum s (fun _ _ => sq_nonneg _) (hasSum_sq u)
  --> s : ∀ (u : Fock (Act e)) (s : Finset ℕ), ∑ i ∈ s, ‖(hom i) u‖ ^ 2 ≤ ‖u‖ ^ 2
  exact F.le (sqrt_nonneg _) fun m => by grw [h, form_le_fro, le_max (by omega), s, s, ← mul_pow, sqrt_sq (by positivity)]

theorem norm_band (hy : band c d y = y) (M : Mirror z y) (a b) (p : a % 2 = c % 2) : ‖band a b (T e y)‖ ≤ (opLow e z a b c d + min (opEdge e b) (opEdge e d)) * ‖y‖ := by
  have hx := idem a b (T e y)
  --> hx : (band a b) ((band a b) ((T e) y)) = (band a b) ((T e) y)
  refine norm_le_of (mul_nonneg H.rad_pos (norm_nonneg _)) ?_
  --> ⊢ |⟪(band a b) ((T e) y), (band a b) ((T e) y)⟫| ≤ … * ‖(band a b) ((T e) y)‖
  rw [← inner_cut, hx]
  --> ⊢ |⟪(band a b) ((T e) y), (T e) y⟫| ≤ …
  linarith only [H.lo_band hx hy p M, (abs_sub_abs_le_abs_sub ..).trans (H.tail_band hx hy p)]

theorem rads : Rads e := fun a b c d p y => (H.norm_band (z := 21) (idem ..) (fun _ _ _ => by omega) a b p).trans (mul_le_mul_of_nonneg_left (norm_cut ..) H.rad_pos)

theorem tail_zero (x y) : ⟪hom 2 x, T e (hom 2 y)⟫ = ⟪hom 2 x, lo e (hom 2 y)⟫ := by
  have := H.top
  --> this : 12 ≤ opTop e ∧ opTop e ≤ 16
  simpa [sub_eq_zero] using (H.form_tail (hom 2 x) (hom 2 y)).le le_rfl fun m => by
    --> m : Mode e ⊕ Mode e ⊕ Mode e → ℕ
    --> ⊢ 1 ^ deg m * |⟪(⋯.some.sl m) ((hom 2) x), (hi e) ((⋯.some.sl m) ((hom 2) y))⟫| ≤ 0 * (‖(⋯.some.sl m) ((hom 2) x)‖ * ‖(⋯.some.sl m) ((hom 2) y)‖)
    simp only [Chan.sl_hom]; /-> ⊢ 1 ^ deg m * |⟪if deg m ≤ 2 then (hom (2 - deg m)) ((⋯.some.sl m) x) else 0, (hi e) (if deg m ≤ 2 then (hom (2 - deg m)) ((⋯.some.sl m) y) else 0)⟫| ≤ 0 * (‖if deg m ≤ 2 then (hom (2 - deg m)) ((⋯.some.sl m) x) else 0‖ * ‖if deg m ≤ 2 then (hom (2 - deg m)) ((⋯.some.sl m) y) else 0‖) -/ split <;> simp [inner_sub_right, low_hom, show 2 - deg m + (2 - deg m) ≤ opTop e by omega]

theorem share : ∃ c < 20, piece e 0 0 (4 < · ∧ 4 < ·) ≤ opIn e c ∧ piece e 0 0 (· ≤ 4 ∨ · ≤ 4) ≤ opOut e (c + 1) := by
  have (t : NNReal) (n) (h : t ≤ opOut e (n + 1)) : ∃ c < n + 1, opOut e c ≤ t ∧ t ≤ opOut e (c + 1) := by
    induction n with
    --> h : ↑t ≤ opOut e (0 + 1)  ⊢ ∃ c < 0 + 1, opOut e c ≤ ↑t ∧ ↑t ≤ opOut e (c + 1)
    | zero => exact ⟨0, one_pos, by simp [opOut], h⟩
    --> i : ↑t ≤ opOut e (n + 1) → ∃ c < n + 1, opOut e c ≤ ↑t ∧ ↑t ≤ opOut e (c + 1)
    --> h : ↑t ≤ opOut e (n + 1 + 1)  ⊢ ∃ c < n + 1 + 1, opOut e c ≤ ↑t ∧ ↑t ≤ opOut e (c + 1)
    | succ n i => exact (le_total ..).elim (fun l => (i l).imp fun _ => .imp_left (by omega)) (⟨n + 1, by omega, ·, h⟩)
  obtain ⟨c, l, a, b⟩ := this _ 19 ((H.piece_le 0 (· ≤ 4 ∨ · ≤ 4) four_pos).trans (by simp [opOut]))
  --> c : ℕ;  l : c < 19 + 1;  a : opOut e c ≤ ↑(piece e 0 0 fun x1 x2 => x1 ≤ 4 ∨ x2 ≤ 4)
  --> b : ↑(piece e 0 0 fun x1 x2 => x1 ≤ 4 ∨ x2 ≤ 4) ≤ opOut e (c + 1)
  have : 0 ≤ opOut e c := mul_nonneg H.tail_pos (by have : (c : ℝ) < 20 := (mod_cast l); ring_nf; /-> ⊢ 0 ≤ ↑c * (1 / 10) + ↑c ^ 2 * (-1 / 400) -/ nlinarith only [this, c.cast_nonneg (α := ℝ)])
  refine ⟨c, l, le_sqrt_of_sq_le ?_, b⟩
  --> ⊢ ↑(piece e 0 0 fun x1 x2 => 4 < x1 ∧ 4 < x2) ^ 2 ≤ opTail e ^ 2 - opOut e c ^ 2
  grw [a, ← H.piece_le 0 (0 ≤ · + ·) four_pos, le_sub_iff_add_le]; /-> ⊢ … + ↑(piece e 0 0 fun x1 x2 => x1 ≤ 4 ∨ x2 ≤ 4) ^ 2 ≤ ↑(piece e 0 0 fun x1 x2 => 0 ≤ x1 + x2) ^ 2 -/ exact piece_add _ _ _ _ _ _

theorem active (h : Invt x) : Pure 0 0 (lift (XX e) x) := by
  replace h := h.lift H.one.some.short
  --> h : Invt ((lift (bl (fokX e 0))) x)
  rw [← h.cls H.toSect, ← even h]; /-> ⊢ Pure 0 0 ((cut fun x => cls x = 0) ((band 0 0) ((lift (bl (fokX e 0))) x))) -/ cuts

/-- The active part of `y` sees only one row of the tail. -/
theorem tail_row (hx : hom a x = x) (l : a % 2 = 0 ∧ a ≤ 4) (i : Invt x) (j : Invt y) : |⟪x, T e y⟫ - ⟪x, lo e y⟫|
    ≤ ‖x‖ * √(opEdge e 5 ^ 2 * ‖y‖ ^ 2 - (opEdge e 5 ^ 2 - edge e 0 0 (· = a) ^ 2) * ‖lift (XX e) y‖ ^ 2) := by
  rw [← one_mul (‖x‖ * _), ← sqrt_sq (norm_nonneg x)]
  --> ⊢ |⟪x, (T e) y⟫ - ⟪x, (lo e) y⟫| ≤ 1 * (√(‖x‖ ^ 2) * …)
  refine schwarz' (b := fun m => (if m = 0 then edge e 0 0 (· = a) else opEdge e 5) * ‖H.one.some.sl m y‖) (H.form_tail x y) (H.one.some.sum_sq x)
    ((((H.one.some.sum_sq y).mul_left _).sub (hasSum_ite_eq 0 _)).congr_fun fun m => by split; (rw [‹m = 0›, Chan.sl_zero]; ring); ring) zero_le_one fun m => ?_
  --> m : Mode e ⊕ Mode e ⊕ Mode e → ℕ
  --> ⊢ |pw ⋯.some.ev m * ⟪(⋯.some.sl m) x, (hi e) ((⋯.some.sl m) y)⟫| ≤ 1 * (‖(⋯.some.sl m) x‖ * ((if m = 0 then edge e 0 0 fun x => x = a else opEdge e 5) * ‖(⋯.some.sl m) y‖))
  grw [Chan.abs_pw, one_pow]; split
  --> h✝ : m = 0  ⊢ 1 * |…| ≤ 1 * (‖(⋯.some.sl m) x‖ * ((edge e 0 0 fun x => x = a) * ‖(⋯.some.sl m) y‖))
  · grw [‹m = 0›, Chan.sl_zero, H.hi_edge (· = a) (H.active i) (H.active j) (by rw [H.one.some.short.cut (· = a), hx]), norm_cut]; /-> ⊢ 1 * ((edge e 0 0 fun x => x = a) * ‖(lift (XX e)) x‖ * ‖(lift (XX e)) y‖) ≤ 1 * (‖(lift (XX e)) x‖ * ((edge e 0 0 fun x => x = a) * ‖(lift (XX e)) y‖)) -/ linarith only []
  --> h✝ : ¬m = 0
  --> ⊢ 1 * |⟪(⋯.some.sl m) x, (hi e) ((⋯.some.sl m) y)⟫| ≤ 1 * (‖(⋯.some.sl m) x‖ * (opEdge e 5 * ‖(⋯.some.sl m) y‖))
  · grw [H.slice_tail (a := 0) (b := 5) (by rw [← hx]; cuts) (even j) rfl]; /-> ⊢ 1 * (opEdge e 5 * (‖(⋯.some.sl m) x‖ * ‖(⋯.some.sl m) y‖)) ≤ … -/ linarith only []

theorem tail_share (S : c < 20 ∧ piece e 0 0 (4 < · ∧ 4 < ·) ≤ opIn e c ∧ piece e 0 0 (· ≤ 4 ∨ · ≤ 4) ≤ opOut e (c + 1)) (h : Invt x) :
    |⟪x, T e x⟫ - ⟪x, lo e x⟫| ≤ wt (opCost e c) 0 x + -∑ k ∈ range (opTop e + 1), opSaved e c k * ‖lift (XX e) (hom k x)‖ ^ 2 := (H.form_tail x x).le_wt _ _ fun m => by
  --> ⊢ 1 ^ deg m * |⟪(⋯.some.sl m) x, (hi e) ((⋯.some.sl m) x)⟫| ≤ wt (opCost e c) (deg m) ((⋯.some.sl m) x) + if m = 0 then -∑ k ∈ range (opTop e + 1), opSaved e c k * ‖(lift (XX e)) ((hom k) x)‖ ^ 2 else 0
  have := H.tail_pos; have := H.top
  --> this✝ : 0 ≤ opTail e;  this : 12 ≤ opTop e ∧ opTop e ≤ 16
  have w := ((fact% H.th opMults) e H.he c S.1).1 3 (by decide)
  --> w : ∀ a < 21, 0 < opLam e c 3 a
  rw [one_pow, one_mul]; split_ifs with z; swap
  --> z : ¬m = 0
  --> ⊢ |⟪(⋯.some.sl m) x, (hi e) ((⋯.some.sl m) x)⟫| ≤ wt (opCost e c) (deg m) ((⋯.some.sl m) x) + 0
  · have p := fun c => H.pure (even h) m c rfl
    --> p : ∀ (c : ℕ), Pure (0 + deg m) c ((cut fun x => cls x = c) ((⋯.some.sl m) x))
    generalize H.one.some.sl m x = u at *
    --> u : Fock (Act e);  p : ∀ (c : ℕ), Pure (0 + deg m) c ((cut fun x => cls x = c) u)
    --> ⊢ |⟪u, (hi e) u⟫| ≤ wt (opCost e c) (deg m) u + 0
    refine (abs_sum_le (H.hi_cls u u) ((wt_cls (opSlope e (opLam e c 3 0) 1) (deg m) u).mul_left (opTail e)) fun k => ?_).trans
      (hasSum_le (fun k => ?_) ((hasSum_wt ..).mul_left _) ((hasSum_wt ..).add hasSum_zero))
    --> k : Fin 4
    --> ⊢ |⟪(cut fun x => cls x = ↑k) u, (hi e) ((cut fun x => cls x = ↑k) u)⟫| ≤ opTail e * wt (opSlope e (opLam e c 3 0) 1) (deg m) ((cut fun x => cls x = ↑k) u)
    · grw [H.hi_tail (p k) k.2, H.slope (w 0 (by decide)) (a := 1) (b := deg m) (by have := mt deg_eq_zero.1 z; /-> this : ¬deg m = 0  ⊢ 1 ≤ min (deg m) 1 -/ omega)]
    --> k : ℕ
    --> ⊢ opTail e * (opSlope e (opLam e c 3 0) 1 (min (k + deg m) 20) * ‖(hom k) u‖ ^ 2) ≤ opCost e c (min (k + deg m) 20) * ‖(hom k) u‖ ^ 2 + 0
    · grw [opCost, ← le_max_left]; /-> ⊢ … ≤ opTail e * opSlope e (opLam e c 3 0) 1 (min (k + deg m) 20) * ‖(hom k) u‖ ^ 2 + 0 -/ linarith only []
  --> z : m = 0
  --> ⊢ |⟪(⋯.some.sl m) x, (hi e) ((⋯.some.sl m) x)⟫| ≤ wt (opCost e c) (deg m) ((⋯.some.sl m) x) + -∑ k ∈ range (opTop e + 1), opSaved e c k * ‖(lift (XX e)) ((hom k) x)‖ ^ 2
  have p := H.active h
  --> p : Pure 0 0 ((lift (XX e)) x)
  have r (k) := H.one.some.short.cut (· = k) x
  --> r : ∀ (k : ℕ), (cut fun x => deg x = k) ((lift (XX e)) x) = (lift (XX e)) ((cut fun x => deg x = k) x)
  simp only [z, deg_eq_zero.2, Chan.sl_zero, ← r]
  --> ⊢ |⟪(lift (XX e)) x, (hi e) ((lift (XX e)) x)⟫| ≤ wt (opCost e c) 0 ((lift (XX e)) x) + -∑ x_1 ∈ range (opTop e + 1), opSaved e c x_1 * ‖(cut fun x => deg x = x_1) ((lift (XX e)) x)‖ ^ 2
  generalize lift (XX e) x = u at *
  --> u : Fock (Act e);  p : Pure 0 0 u
  --> r : ∀ (k : ℕ), (cut fun x => deg x = k) u = (lift (XX e)) ((cut fun x => deg x = k) x)
  --> ⊢ |⟪u, (hi e) u⟫| ≤ wt (opCost e c) 0 u + -∑ x ∈ range (opTop e + 1), opSaved e c x * ‖(cut fun x_1 => deg x_1 = x) u‖ ^ 2
  have q (P) : Pure 0 0 (cut P u) := by rw [Pure, cut_comm, p]
  have a := H.hi_le (4 < ·) (4 < ·) (v := cut (4 < deg ·) u) (q (4 < deg ·)) (by cuts) (by cuts)
  --> a : |⟪(cut fun x => 4 < deg x) u, (hi e) ((cut fun x => 4 < deg x) u)⟫| ≤ ↑(piece e 0 0 fun x1 x2 => 4 < x1 ∧ 4 < x2) * ‖(cut fun x => opTop e < deg x) (((cut fun x => 4 < deg x) u).tens ((cut fun x => 4 < deg x) u))‖
  have b (v h) := H.hi_edge (v := v) (· ≤ 4) (q (deg · ≤ 4)) h (by cuts)
  --> b : ∀ (v : Fock (Act e)), Pure 0 0 v → |⟪(cut fun x => deg x ≤ 4) u, (hi e) v⟫| ≤ (edge e 0 0 fun x => x ≤ 4) * ‖(cut fun x => deg x ≤ 4) u‖ * ‖(cut fun x => opTop e < deg x + 4) v‖
  have f := b _ (q (4 < deg ·)); have g := b _ p
  --> f : |⟪(cut fun x => deg x ≤ 4) u, (hi e) ((cut fun x => 4 < deg x) u)⟫| ≤ (edge e 0 0 fun x => x ≤ 4) * ‖(cut fun x => deg x ≤ 4) u‖ * ‖(cut fun x => opTop e < deg x + 4) ((cut fun x => 4 < deg x) u)‖
  --> g : |⟪(cut fun x => deg x ≤ 4) u, (hi e) u⟫| ≤ (edge e 0 0 fun x => x ≤ 4) * ‖(cut fun x => deg x ≤ 4) u‖ * ‖(cut fun x => opTop e < deg x + 4) u‖
  have : 0 ≤ opIn e c := sqrt_nonneg _
  grw [S.2.1, H.slope (w 1 (by decide)) (a := 0) (b := 0) le_rfl] at a
  --> a : … ≤ opIn e c * wt (opSlope e (opLam e c 3 1) 0) 0 ((cut fun x => 4 < deg x) u)
  rw [show cut (opTop e < deg · + 4) (cut (4 < deg ·) u) = cut (opTop e < deg · + 4) u by cuts, H.hi_symm] at f
  --> f : |⟪(cut fun x => 4 < deg x) u, (hi e) ((cut fun x => deg x ≤ 4) u)⟫| ≤ … * ‖(cut fun x => opTop e < deg x + 4) u‖
  grw [edge, S.2.2] at f g
  --> f : … ≤ 99 / 140 * opOut e (c + 1) * ‖(cut fun x => deg x ≤ 4) u‖ * …
  --> g : … ≤ 99 / 140 * opOut e (c + 1) * ‖(cut fun x => deg x ≤ 4) u‖ * …
  have n := hasSum_norm_hom u
  --> n : ∀ (P : ℕ → Prop) [inst : DecidablePred P], HasSum (fun k => if P k then ‖(hom k) u‖ ^ 2 else 0) (‖(cut fun x => P (deg x)) u‖ ^ 2)
  have := hasSum_le (fun k => ?_) ((((hasSum_wt (opSlope e (opLam e c 3 1) 0) 0 (cut (4 < deg ·) u)).mul_left (opIn e c)).add
    ((((n (· ≤ 4)).mul_left ((99 / 140 * opOut e (c + 1)) ^ 2)).div_const (opLam e c 3 2)).add ((n (opTop e < · + 4)).mul_left (opLam e c 3 2)))).add
    (hasSum_finite (fun k => opSaved e c k * ‖hom k u‖ ^ 2) (range (opTop e + 1)) fun _ => mem_range_succ_iff)) (hasSum_wt (opCost e c) 0 u)
  --> this : opIn e c * wt (opSlope e (opLam e c 3 1) 0) 0 ((cut fun x => 4 < deg x) u) + ((99 / 140 * opOut e (c + 1)) ^ 2 * ‖(cut fun x => deg x ≤ 4) u‖ ^ 2 / opLam e c 3 2 + opLam e c 3 2 * ‖(cut fun x => opTop e < deg x + 4) u‖ ^ 2) + ∑ j ∈ range (opTop e + 1), opSaved e c j * ‖(hom j) u‖ ^ 2 ≤ wt (opCost e c) 0 u
  · have t := amgm (w 2 (by decide)) (99 / 140 * opOut e (c + 1) * ‖cut (deg · ≤ 4) u‖) ‖cut (opTop e < deg · + 4) u‖
    --> t : 2 * (99 / 140 * opOut e (c + 1) * ‖(cut fun x => deg x ≤ 4) u‖) * ‖(cut fun x => opTop e < deg x + 4) u‖ ≤ (99 / 140 * opOut e (c + 1) * ‖(cut fun x => deg x ≤ 4) u‖) ^ 2 / opLam e c 3 2 + opLam e c 3 2 * ‖(cut fun x => opTop e < deg x + 4) u‖ ^ 2
    rw [mul_pow] at t; rw [show cut (deg · ≤ 4) u = u - cut (4 < deg ·) u by cuts] at f g t this
    --> f : |⟪(cut fun x => 4 < deg x) u, (hi e) (u - (cut fun x => 4 < deg x) u)⟫| ≤ 99 / 140 * opOut e (c + 1) * ‖u - (cut fun x => 4 < deg x) u‖ * …
    --> g : |⟪u - (cut fun x => 4 < deg x) u, (hi e) u⟫| ≤ 99 / 140 * opOut e (c + 1) * ‖u - (cut fun x => 4 < deg x) u‖ * …
    --> this : … + ((99 / 140 * opOut e (c + 1)) ^ 2 * ‖u - (cut fun x => 4 < deg x) u‖ ^ 2 / opLam e c 3 2 + …) + … ≤ wt (opCost e c) 0 u
    --> t : 2 * (99 / 140 * opOut e (c + 1) * ‖u - (cut fun x => 4 < deg x) u‖) * … ≤ (99 / 140 * opOut e (c + 1)) ^ 2 * ‖u - (cut fun x => 4 < deg x) u‖ ^ 2 / opLam e c 3 2 + …
    simp only [map_sub, inner_sub_left, inner_sub_right, abs_le] at a f g ⊢
    --> a : -(opIn e c * …) ≤ ⟪(cut fun x => 4 < deg x) u, (hi e) ((cut fun x => 4 < deg x) u)⟫ ∧ ⟪(cut fun x => 4 < deg x) u, (hi e) ((cut fun x => 4 < deg x) u)⟫ ≤ opIn e c * wt (opSlope e (opLam e c 3 1) 0) 0 ((cut fun x => 4 < deg x) u)
    --> f : -(… * …) ≤ ⟪(cut fun x => 4 < deg x) u, (hi e) u⟫ - ⟪(cut fun x => 4 < deg x) u, (hi e) ((cut fun x => 4 < deg x) u)⟫ ∧ ⟪(cut fun x => 4 < deg x) u, (hi e) u⟫ - ⟪(cut fun x => 4 < deg x) u, (hi e) ((cut fun x => 4 < deg x) u)⟫ ≤ 99 / 140 * opOut e (c + 1) * ‖u - (cut fun x => 4 < deg x) u‖ * ‖(cut fun x => opTop e < deg x + 4) u‖
    --> g : -(… * …) ≤ ⟪u, (hi e) u⟫ - ⟪(cut fun x => 4 < deg x) u, (hi e) u⟫ ∧ ⟪u, (hi e) u⟫ - ⟪(cut fun x => 4 < deg x) u, (hi e) u⟫ ≤ 99 / 140 * opOut e (c + 1) * ‖u - (cut fun x => 4 < deg x) u‖ * ‖(cut fun x => opTop e < deg x + 4) u‖
    --> ⊢ -(wt (opCost e c) 0 u + …) ≤ ⟪u, (hi e) u⟫ ∧ ⟪u, (hi e) u⟫ ≤ wt (opCost e c) 0 u + -∑ x ∈ range (opTop e + 1), opSaved e c x * ‖(cut fun x_1 => deg x_1 = x) u‖ ^ 2
    constructor <;> linarith only [a, f, g, t, this]
  --> k : ℕ
  --> ⊢ (opIn e c * (opSlope e (opLam e c 3 1) 0 (min (k + 0) 20) * ‖(hom k) ((cut fun x => 4 < deg x) u)‖ ^ 2) + (((99 / 140 * opOut e (c + 1)) ^ 2 * if k ≤ 4 then ‖(hom k) u‖ ^ 2 else 0) / opLam e c 3 2 + opLam e c 3 2 * if opTop e < k + 4 then ‖(hom k) u‖ ^ 2 else 0) + if k ≤ opTop e then opSaved e c k * ‖(hom k) u‖ ^ 2 else 0) ≤ opCost e c (min (k + 0) 20) * ‖(hom k) u‖ ^ 2
  have t (w) : opSlope e w 0 (min k 20) = opSlope e w 0 k := if_congr (by omega) rfl (if_congr (by omega) rfl rfl)
  have : opEmpty e c k + (if k ≤ opTop e then opSaved e c k else 0) ≤ opCost e c (min k 20) := by
    refine le_max_of_le_right (add_le_add (by rw [opEmpty, opEmpty, t]; split_ifs <;> first | omega | rfl) ?_)
    --> ⊢ (if k ≤ opTop e then opSaved e c k else 0) ≤ opSaved e c (min k 20)
    split; /-> h✝ : k ≤ opTop e  ⊢ opSaved e c k ≤ opSaved e c (min k 20) -/ rw [min_eq_left (by omega)]
    --> h✝ : ¬k ≤ opTop e  ⊢ 0 ≤ opSaved e c (min k 20)
    unfold opSaved; /-> ⊢ 0 ≤ if 4 < min k 20 then opLam e c 1 (min k 20) else 0 -/ positivity [((fact% H.th opMults) e H.he c S.1).1 1 (by decide) (min k 20) (by omega)]
  grw [add_zero, ← this, opEmpty, hom_cut (4 < ·), t]; /-> ⊢ (opIn e c * (opSlope e (opLam e c 3 1) 0 k * ‖if 4 < k then (hom k) u else 0‖ ^ 2) + … + …) ≤ (((if 4 < k then opIn e c * opSlope e (opLam e c 3 1) 0 k else (99 / 140 * opOut e (c + 1)) ^ 2 / opLam e c 3 2) + if opTop e < k + 4 then opLam e c 3 2 else 0) + if k ≤ opTop e then opSaved e c k else 0) * ‖(hom k) u‖ ^ 2 -/ split_ifs <;> first | omega | exact le_of_eq (by simp -failIfUnchanged only [norm_zero]; ring)

end Cb.Op.Hyp
end
end

section -- Op.Slice
/-! The image of `yy` under `lo`. The slices `idx o` of the explicit channel are the slots; `Rest` has the others. -/

set_option maxHeartbeats 200000
noncomputable section
namespace Cb.Op
open Real Finset Matrix Numerics Cb.Fock Cb.Lay Lab RealInnerProductSpace

variable {e a b h k l z : ℕ}

abbrev Wide (e : ℕ) := Mode e ⊕ Mode e ⊕ Mode e

abbrev lowK (e : ℕ) := low (opTop e) (opCy e) (op (K e))

def idx (o : Option (Mode e)) : Wide e → ℕ := o.elim 0 (unit <| .inl ·)

def num (o : Option (Mode e)) : ℕ := o.elim 0 sid

theorem deg_idx (o : Option (Mode e)) : deg (idx o) = min (num o) 1 := by cases o <;> simp [idx, num, deg_unit, deg_eq_zero, sid]; /-> val✝ : Mode e  ⊢ 1 ≤ sec val✝ + 4 * (pos val✝ + 1) -/ omega

abbrev Rest (e : ℕ) := {m // m ∉ univ.image (idx (e := e))}

theorem sum_rest {f : _ → ℝ} {v} (h : HasSum f v) : HasSum (fun m : Rest e => f m.1) (v - ∑ o, f (idx o)) := by
  rwa [← sum_image, ← Finset.hasSum_iff_compl]
  --> ⊢ Set.InjOn idx ↑univ
  intro o _ p _ h; ext i; have := congrFun h (.inl i); /-> o : Option (Mode e);  a✝¹ : o ∈ ↑univ;  p : Option (Mode e);  a✝ : p ∈ ↑univ;  h : idx o = idx p;  i : Mode e;  this : idx o (Sum.inl i) = idx p (Sum.inl i)  ⊢ o = some i ↔ p = some i -/ cases o <;> cases p <;> simp only [idx, Option.elim, Pi.single_apply, Pi.zero_apply] at this <;> grind only

structure Expl (J : Chan (opCy e • XX e) (bl (opS e)) (slSy e)) : Prop extends Hyp e, Vecs e, Imgs e where
  row (i) : J.Y (.inl i) = sqr e (opY e) i ∧ J.ev (.inl i) = opEv e (sec i) (pos i)
  small (i) : |J.ev (.inr i)| ≤ 1e-6

theorem diag_bl (f : ℕ → ℕ → ℝ) (g) : diagonal (fun i : Mode e => f (sec i) (pos i)) * sqr e g = bl fun s i j => f s i * g s i j := by ext; /-> i✝ j✝ : Mode e  ⊢ ((diagonal fun i => f (sec i) (pos i)) * sqr e g) i✝ j✝ = bl (fun s i j => f s i * g s i j) i✝ j✝ -/ simp [bl_apply]

theorem Hyp.expl (H : Hyp e) (V : Vecs e) (I : Imgs e) : ∃ C, Expl (e := e) C := by
  have := Fact.mk H.toSect
  --> this : Fact (Sect e)
  obtain ⟨-, a, -, b⟩ := (fact% H.th slOk) e H.he
  --> a : 1e-6 ≤ slSy e;  b : ∀ s < 4, ∀ i < fokN e, |opEv e s i| ≤ slSy e
  refine (chan (sqr e (opY e)) _ H.s_symm (by norm_num) a (fun i => b _ (Dims.four i) _ (Dims.lt i)) fun k q z => ?_).imp fun _ h => ⟨H, V, I, h.1, h.2⟩
  --> k : ℕ;  q : k < 2;  z : Mode e → ℝ
  --> ⊢ 0 ≤ z ⬝ᵥ ((1 / 2) • (1 - (opCy e • XX e)ᵀ * opCy e • XX e - (sqr e (opY e))ᵀ * sqr e (opY e) + ((-1) ^ k / 1e-6) • (sqr e (opS e) - (sqr e (opY e))ᵀ * ((diagonal fun i => opEv e (sec i) (pos i)) * sqr e (opY e))))) *ᵥ z
  have := H.room (n := 4) (by decide) q z
  --> this : 0 ≤ z ⬝ᵥ (sqr e fun s i j => if 4 < 4 then opRoom e 4 k s i j else slRoom e k s i j) *ᵥ z
  rw [diag_bl]; bls []; /-> ⊢ 0 ≤ z ⬝ᵥ (bl fun s i j => 1 / 2 * ((if i = j then 1 else 0) - ∑ k ∈ range (layDim e s), opCy e * fokX e 0 s k i * (opCy e * fokX e 0 s k j) - ∑ k ∈ range (fokN e), opY e s k i * opY e s k j + (-1) ^ k / 1e-6 * (opS e s i j - ∑ k ∈ range (fokN e), opY e s k i * (opEv e s k * opY e s k j)))) *ᵥ z -/ simpa [slRoom, opYY, opEY, fokGram] using this

namespace Expl
variable {C} (H : Expl (e := e) C) (x : Fock (Mode e)) (o : Option (Mode e))
include H


theorem ok : 0 < opCy e ∧ 0 < slSy e ∧ slSy e ≤ 1 := by grind only [(fact% H.th slOk) e H.he]

theorem all (f : ℕ → ℝ) : slAll e f = ∑ o : Option (Mode e), f (num o) := by
  have := Fact.mk H.toSect
  --> this : Fact (Sect e)
  rw [Fintype.sum_option]; /-> ⊢ slAll e f = f (num none) + ∑ i, f (num (some i)) -/ exact congrArg _ (sum_lab (κ := Mode e) fun s i => f (s + 4 * (i + 1))).symm

theorem slots : num o < 4 * fokN e + 4 ∧ pw C.ev (idx o) = slEv e (num o) ∧ ∀ k, hom k (C.sl (idx o) (yy e)) = opCy e ^ k • hom k (slot e (num o)) := by
  have := Fact.mk H.toSect
  --> this : Fact (Sect e)
  obtain - | i := o <;> dsimp only [idx, num, Option.elim]
  --> ⊢ 0 < 4 * fokN e + 4 ∧ pw C.ev 0 = slEv e 0 ∧ ∀ (k : ℕ), (hom k) ((C.sl 0) (yy e)) = opCy e ^ k • (hom k) (slot e 0)
  · exact ⟨by omega, by simp [pw, slEv], hom_scale fun z => by dots [C.sl_zero, H.zero, C.short.sym, H.lips.1.2.sym]⟩
  --> i : Mode e
  --> ⊢ sid i < 4 * fokN e + 4 ∧ pw C.ev (unit (Sum.inl i)) = slEv e (sid i) ∧ ∀ (k : ℕ), (hom k) ((C.sl (unit (Sum.inl i))) (yy e)) = opCy e ^ k • (hom k) (slot e (sid i))
  have p := Dims.four i; have : pos i < fokN e := i.1.2
  --> p : sec i < 4
  exact ⟨by unfold sid; omega, by simp [pw_single, H.row, slEv, sid, digit p], fun k => by rw [C.sl_eq, H.toVecs.one _ _ _ _ _ C.tall (H.row i).1]⟩

theorem sl_idx (p : 2 ≤ a) : C.sl (idx o) (hom a x) = hom (a - min (num o) 1) (C.sl (idx o) x) := by rw [C.sl_hom, deg_idx, if_pos (by omega)]

theorem block (u v) (p : (k + l) % 2 = 0 ∧ z < 2) (c : z = 0 → cut (cls · = 0) v = v) :
    |⟪hom k u, lowK e (hom l v)⟫| ≤ opBlk e k l z / opCy e ^ (k + l) * (‖hom k u‖ * ‖hom l v‖) := by
  have := H.ok.1
  --> this : 0 < opCy e
  simp only [low_hom, opBlk, p, and_true]; split; swap; /-> h✝ : ¬k + l ≤ opTop e  ⊢ |0| ≤ 0 / opCy e ^ (k + l) * (‖(hom k) u‖ * ‖(hom l) v‖) -/ simp
  --> h✝ : k + l ≤ opTop e
  --> ⊢ |⟪(hom k) u, (op (K e)) ((hom l) v)⟫ / opCy e ^ (k + l)| ≤ |opNorm e k l z| / opCy e ^ (k + l) * (‖(hom k) u‖ * ‖(hom l) v‖)
  grw [abs_div, abs_pow, abs_of_pos this, H.norms k l ‹_› p.1 z p.2 u v c, ← le_abs_self, mul_div_right_comm]

theorem damped (p : z < 2) (q : 2 ≤ b) : ∃ v, √v = slRest e z b ∧
    HasSum (fun m : Rest e => (|pw (Sum.elim (fun i => (C.ev (.inl i) / slSy e) ^ z) 1) m.1| * ‖C.sl m (hom b (yy e))‖) ^ 2) v := by
  have := Fact.mk H.toSect
  --> this : Fact (Sect e)
  obtain ⟨c, s, -⟩ := H.ok
  --> c : 0 < opCy e;  s : 0 < slSy e
  obtain ⟨D, S, d, h⟩ := C.damp (Sum.elim (fun i => (C.ev (.inl i) / slSy e) ^ z) 1)
    (Sum.forall.2 ⟨fun i => by grw [Sum.elim_inl, abs_pow, abs_div, C.abs, abs_of_pos s, div_self_le_one, one_pow], by simp⟩)
  --> D : Matrix (Act e ⊕ Mode e ⊕ Mode e ⊕ Mode e) (Mode e) ℝ;  S : Short D
  --> d : Dᵀ * D = 1 - C.Yᵀ * (diagonal (1 - ((fun i => (C.ev (Sum.inl i) / slSy e) ^ z) ⊕ᵥ 1) * ((fun i => (C.ev (Sum.inl i) / slSy e) ^ z) ⊕ᵥ 1)) * C.Y)
  --> h : ∀ (x : Fock (Mode e)), HasSum (fun m => (|pw ((fun i => (C.ev (Sum.inl i) / slSy e) ^ z) ⊕ᵥ 1) m| * ‖(C.sl m) x‖) ^ 2) (‖(lift D) x‖ ^ 2)
  replace h := sum_rest (h (hom b (yy e)))
  --> h : HasSum (fun m => (|pw … ↑m| * ‖(C.sl ↑m) ((hom b) (yy e))‖) ^ 2) (‖(lift D) ((hom b) (yy e))‖ ^ 2 - ∑ o, (|pw ((fun i => (C.ev (Sum.inl i) / slSy e) ^ z) ⊕ᵥ 1) (idx o)| * ‖(C.sl (idx o)) ((hom b) (yy e))‖) ^ 2)
  refine ⟨_, ?_, h⟩
  --> ⊢ √(‖(lift D) ((hom b) (yy e))‖ ^ 2 - ∑ o, (|pw … (idx o)| * ‖(C.sl (idx o)) ((hom b) (yy e))‖) ^ 2) = slRest e z b
  rw [← abs_of_nonneg (h.nonneg fun _ => sq_nonneg _), H.tot D z b p S]
  --> ⊢ √|opTot e z b - …| = slRest e z b
  · change _ = √|_ - slAll e fun q => (if q = 0 then 1 else (slEv e q / slSy e) ^ z) ^ 2 * ((opCy e ^ (b - min q 1)) ^ 2 * opSq e q (b - min q 1))|
    --> ⊢ … = √|opTot e z b - slAll e fun q => (if q = 0 then 1 else (slEv e q / slSy e) ^ z) ^ 2 * ((opCy e ^ (b - min q 1)) ^ 2 * opSq e q (b - min q 1))|
    rw [H.all]; congr! 4 with o
    --> o : Option (Mode e);  a✝ : o ∈ univ
    --> ⊢ … = (if num o = 0 then 1 else (slEv e (num o) / slSy e) ^ z) ^ 2 * ((opCy e ^ (b - min (num o) 1)) ^ 2 * opSq e (num o) (b - min (num o) 1))
    rw [H.sl_idx _ o q, (H.slots o).2.2, ← H.sq _ _ (H.slots o).1, ← (H.slots o).2.1]
    --> ⊢ (… * ‖opCy e ^ (b - min (num o) 1) • (hom (b - min (num o) 1)) (slot e (num o))‖) ^ 2 = (if num o = 0 then 1 else (pw C.ev (idx o) / slSy e) ^ z) ^ 2 * ((opCy e ^ (b - min (num o) 1)) ^ 2 * ‖(hom (b - min (num o) 1)) (slot e (num o))‖ ^ 2)
    cases o <;> simp only [idx, num, Option.elim, pw_single, norm_smul, mul_pow, norm_eq_abs, sq_abs] <;> simp [pw]
  --> ⊢ Dᵀ * D = bl (opDamp e z)
  rw [d]; trans 1 - (sqr e (opY e))ᵀ * (diagonal (fun i => 1 - (opEv e (sec i) (pos i) / slSy e) ^ 2) * sqr e (opY e)) * (z : ℝ) • 1
  --> ⊢ 1 - C.Yᵀ * (diagonal (1 - ((fun i => (C.ev (Sum.inl i) / slSy e) ^ z) ⊕ᵥ 1) * ((fun i => (C.ev (Sum.inl i) / slSy e) ^ z) ⊕ᵥ 1)) * C.Y) = 1 - (sqr e (opY e))ᵀ * ((diagonal fun i => 1 - (opEv e (sec i) (pos i) / slSy e) ^ 2) * sqr e (opY e)) * ↑z • 1
  · rw [Matrix.mul_smul, mul_one]; congr 1; ext; rw [Matrix.smul_apply, Matrix.mul_apply, Matrix.mul_apply]; /-> i✝ j✝ : Mode e  ⊢ ∑ j, C.Yᵀ i✝ j * … j j✝ = ↑z • ∑ j, (sqr e (opY e))ᵀ i✝ j * … j j✝ -/ interval_cases z <;> simp [H.row, sq]
  --> ⊢ 1 - (sqr e (opY e))ᵀ * ((diagonal fun i => 1 - (opEv e (sec i) (pos i) / slSy e) ^ 2) * sqr e (opY e)) * ↑z • 1 = bl (opDamp e z)
  · rw [Matrix.mul_smul, mul_one, diag_bl fun s i => 1 - (opEv e s i / slSy e) ^ 2]; bls []; congr; /-> ⊢ (fun s i j => (if i = j then 1 else 0) - ↑z * ∑ k ∈ range (fokN e), opY e s k i * ((1 - (opEv e s k / slSy e) ^ 2) * opY e s k j)) = opDamp e z -/ simp [funext_iff, opDamp, opYY, opEY]

def outside (_ : Expl C) (x y : Fock (Mode e)) := ⟪x, lo e y⟫ - ∑ o, pw C.ev (idx o) * ⟪C.sl (idx o) x, lowK e (C.sl (idx o) y)⟫

theorem far {v} (s : HasSum (fun m : Rest e => ‖C.sl m (hom a x)‖ ^ 2) v) (b) (p : a % 2 = 0 ∧ b % 2 = 0 ∧ 2 ≤ b := by omega) :
    |H.outside (hom a x) (hom b (yy e))| ≤ slFar e a b * √v := by
  obtain ⟨c, s0, s1⟩ := H.ok
  --> c : 0 < opCy e;  s0 : 0 < slSy e;  s1 : slSy e ≤ 1
  obtain ⟨w, r, h⟩ := H.damped one_lt_two p.2.2
  --> w : ℝ;  r : √w = slRest e 1 b
  --> h : HasSum (fun m => (|pw ((fun i => (C.ev (Sum.inl i) / slSy e) ^ 1) ⊕ᵥ 1) ↑m| * ‖(C.sl ↑m) ((hom b) (yy e))‖) ^ 2) w
  have M := monotone_nat_of_le_succ (f := slMax e a b) fun j => (le_max_left ..).trans (slMax.eq_1 (j := j + 1) ..).ge
  --> M : Monotone (slMax e a b)
  have M0 : 0 ≤ slMax e a b (min a b) := by grw [← M (Nat.zero_le _), slMax, if_pos rfl]
  refine (schwarz' (sum_rest (C.form _ _ s0.le s1 ((lifts_low c.ne').2 H.lifts_lo))) s h M0 fun ⟨m, n⟩ => ?_).trans_eq (by rw [r, slFar]; /-> ⊢ slMax e a b (min a b) * (√v * slRest e 1 b) = slMax e a b (min a b) * slRest e 1 b * √v -/ ring)
  --> x✝ : Rest e;  m : Wide e → ℕ;  n : m ∉ image idx univ
  --> ⊢ |pw C.ev ↑⟨m, n⟩ * ⟪(C.sl ↑⟨m, n⟩) ((hom a) x), (low (opTop e) (opCy e) (op (K e))) ((C.sl ↑⟨m, n⟩) ((hom b) (yy e)))⟫| ≤ slMax e a b (min a b) * (‖(C.sl ↑⟨m, n⟩) ((hom a) x)‖ * (|pw ((fun i => (C.ev (Sum.inl i) / slSy e) ^ 1) ⊕ᵥ 1) ↑⟨m, n⟩| * ‖(C.sl ↑⟨m, n⟩) ((hom b) (yy e))‖))
  simp only [C.sl_hom]; split_ifs <;> try simp only [map_zero, inner_zero_right, inner_zero_left, norm_zero, mul_zero, zero_mul, abs_zero, le_rfl]
  --> h✝¹ : deg m ≤ a;  h✝ : deg m ≤ b
  --> ⊢ |pw C.ev m * ⟪(hom (a - deg m)) ((C.sl m) x), (low (opTop e) (opCy e) (op (K e))) ((hom (b - deg m)) ((C.sl m) (yy e)))⟫| ≤ slMax e a b (min a b) * (‖(hom (a - deg m)) ((C.sl m) x)‖ * (|pw … m| * ‖(hom (b - deg m)) ((C.sl m) (yy e))‖))
  simp only [mem_image, mem_univ, true_and, not_exists] at n
  --> n : ∀ (x : Option (Mode e)), ¬idx x = m
  have j : deg m ≠ 0 := fun h => n none (deg_eq_zero.1 h).symm
  let f := Sum.elim (fun _ : Mode e => slSy e) (C.ev <| .inr ·)
  have t : |pw f m| ≤ if deg m = 1 then 1e-6 else slSy e ^ deg m := by
    split_ifs with h; swap; /-> h : ¬deg m = 1  ⊢ |pw f m| ≤ slSy e ^ deg m -/ exact pw_le (by simp [f, C.abs, abs_of_pos s0]) m
    --> h : deg m = 1  ⊢ |pw f m| ≤ 1e-6
    obtain ⟨i, h⟩ := (Finsupp.sum_eq_one_iff (Finsupp.equivFunOnFinite.symm m)).1 (by rwa [Finsupp.sum_fintype _ _ fun _ => rfl])
    --> i : Wide e;  h : Finsupp.equivFunOnFinite.symm m = fun₀ | i => 1
    obtain rfl : m = unit i := by simpa using congr(Finsupp.equivFunOnFinite $h)
    --> ⊢ |pw f (unit i)| ≤ 1e-6
    obtain i | i := i; /-> i : Mode e;  h✝² : deg (unit (Sum.inl i)) ≤ a;  h✝¹ : deg (unit (Sum.inl i)) ≤ b;  n : ∀ (x : Option (Mode e)), ¬idx x = unit (Sum.inl i);  j : deg (unit (Sum.inl i)) ≠ 0;  h✝ : deg (unit (Sum.inl i)) = 1;  h : Finsupp.equivFunOnFinite.symm (unit (Sum.inl i)) = fun₀ | Sum.inl i => 1  ⊢ |pw f (unit (Sum.inl i))| ≤ 1e-6 -/ exacts [(n i rfl).elim, by simpa [pw_single, f] using H.small i]
  nth_rw 1 [show C.ev = Sum.elim (fun i => (C.ev (.inl i) / slSy e) ^ 1) 1 * f by ext (i | i) <;> simp [f, s0.ne']]
  --> ⊢ |pw (… * f) m * ⟪(hom (a - deg m)) ((C.sl m) x), (low (opTop e) (opCy e) (op (K e))) ((hom (b - deg m)) ((C.sl m) (yy e)))⟫| ≤ slMax e a b (min a b) * (‖(hom (a - deg m)) ((C.sl m) x)‖ * (|pw ((fun i => (C.ev (Sum.inl i) / slSy e) ^ 1) ⊕ᵥ 1) m| * …))
  grw [pw_mul, abs_mul, abs_mul, H.block (z := 1) _ _ (by omega) nofun, t, ← M (a := deg m) (by omega), slMax, if_neg j, ← le_max_right]
  exacts [le_of_eq (by ring), by unfold opBlk; /-> ⊢ 0 ≤ (if a - deg m + (b - deg m) ≤ opTop e ∧ (a - deg m + (b - deg m)) % 2 = 0 then |opNorm e (a - deg m) (b - deg m) 1| else 0) / opCy e ^ (a - deg m + (b - deg m)) * (‖(hom (a - deg m)) ((C.sl m) x)‖ * …) -/ positivity]

theorem fall (p : a % 2 = 0 ∧ 2 ≤ a) : |⟪C.sl (idx o) (hom a x), lowK e (C.sl (idx o) (yy e))⟫|
    ≤ slFall e (num o) (min (num o) 1) (a - min (num o) 1) / opCy e ^ (a - min (num o) 1) * ‖C.sl (idx o) (hom a x)‖ := by
  obtain ⟨q, -, s⟩ := H.slots o
  --> q : num o < 4 * fokN e + 4
  --> s : ∀ (k : ℕ), (hom k) ((C.sl (idx o)) (yy e)) = opCy e ^ k • (hom k) (slot e (num o))
  have c := H.ok.1
  --> c : 0 < opCy e
  rw [← H.toVecs.split]; simp (disch := omega) only [map_add, H.sl_idx, s, map_smul, inner_add_right, inner_smul_right, slFall]
  generalize C.sl _ x = u; generalize num o = n at *
  --> u : Fock (Act e);  n : ℕ;  q : n < 4 * fokN e + 4
  --> s : ∀ (k : ℕ), (hom k) ((C.sl (idx o)) (yy e)) = opCy e ^ k • (hom k) (slot e n)  ⊢ (long)
  split_ifs with h
  --> h : a - min n 1 + 4 ≤ opTop e ∧ n < opSlots e (a - min n 1)
  --> ⊢ |opCy e ^ (2 - min n 1) * ⟪(hom (a - min n 1)) u, (lowK e) ((hom (2 - min n 1)) (slot e n))⟫ + opCy e ^ (4 - min n 1) * ⟪(hom (a - min n 1)) u, (lowK e) ((hom (4 - min n 1)) (slot e n))⟫| ≤ opImg e n (a - min n 1) / opCy e ^ (a - min n 1) * ‖(hom (a - min n 1)) u‖
  · have : hom (2 - min n 1) (slot e n) + hom (4 - min n 1) (slot e n) = slot e n := ext_basis fun m => by simp only [inner_add_right, basis_cut, H.co _ m q]; /-> m : Act e → ℕ  ⊢ ((if deg m = 2 - min n 1 then if (deg m + min n 1 = 2 ∨ deg m + min n 1 = 4) ∧ cls m = n % 4 then opCo e n (enc m) else 0 else 0) + if deg m = 4 - min n 1 then if (deg m + min n 1 = 2 ∨ deg m + min n 1 = 4) ∧ cls m = n % 4 then opCo e n (enc m) else 0 else 0) = if (deg m + min n 1 = 2 ∨ deg m + min n 1 = 4) ∧ cls m = n % 4 then opCo e n (enc m) else 0 -/ grind only [min_def]
    grw [low_hom, low_hom, if_pos (by omega), if_pos (by omega), ← H.norm _ _ q h.1 (by omega) h.2, div_mul_eq_mul_div, ← abs_real_inner_le_norm]
    --> ⊢ |opCy e ^ (2 - min n 1) * (⟪(hom (a - min n 1)) u, (op (K e)) ((hom (2 - min n 1)) (slot e n))⟫ / opCy e ^ (a - min n 1 + (2 - min n 1))) + opCy e ^ (4 - min n 1) * (⟪(hom (a - min n 1)) u, (op (K e)) ((hom (4 - min n 1)) (slot e n))⟫ / opCy e ^ (a - min n 1 + (4 - min n 1)))| ≤ |⟪(hom (a - min n 1)) ((op (K e)) (slot e n)), (hom (a - min n 1)) u⟫| / opCy e ^ (a - min n 1)
    nth_rw 3 [← this]
    --> ⊢ … ≤ |⟪(hom (a - min n 1)) ((op (K e)) ((hom (2 - min n 1)) (slot e n) + (hom (4 - min n 1)) (slot e n))), (hom (a - min n 1)) u⟫| / opCy e ^ (a - min n 1)
    rw [le_div_iff₀ (by positivity), ← abs_of_pos (pow_pos c (a - min n 1)), ← abs_mul, real_inner_comm (hom _ u), ← inner_cut]
    --> ⊢ |(… + …) * opCy e ^ (a - min n 1)| ≤ |⟪(cut fun x => deg x = a - min n 1) ((hom (a - min n 1)) u), (op (K e)) …⟫|
    simp only [cut_cut, and_self, map_add, inner_add_right]; /-> ⊢ … ≤ |⟪(cut fun x => deg x = a - min n 1) u, (op (K e)) ((hom (2 - min n 1)) (slot e n))⟫ + ⟪(cut fun x => deg x = a - min n 1) u, (op (K e)) ((hom (4 - min n 1)) (slot e n))⟫| -/ exact (congrArg abs (by field)).le
  --> h : ¬(a - min n 1 + 4 ≤ opTop e ∧ n < opSlots e (a - min n 1))
  --> ⊢ |opCy e ^ (2 - min n 1) * ⟪(hom (a - min n 1)) u, (lowK e) ((hom (2 - min n 1)) (slot e n))⟫ + opCy e ^ (4 - min n 1) * ⟪(hom (a - min n 1)) u, (lowK e) ((hom (4 - min n 1)) (slot e n))⟫| ≤ (opBlk e (a - min n 1) (2 - min n 1) (min n 1) * √(opSq e n (2 - min n 1)) + opBlk e (a - min n 1) (4 - min n 1) (min n 1) * √(opSq e n (4 - min n 1))) / opCy e ^ (a - min n 1) * ‖(hom (a - min n 1)) u‖
  have m (h : min n 1 = 0) : cut (cls · = 0) (slot e n) = slot e n := by rw [show n = 0 by omega, H.zero, (H.invt.lift H.lips.1.2).cls H.toSect]
  grw [abs_add_le, abs_mul, abs_mul, H.block _ _ (by omega) m, H.block _ _ (by omega) m]
  simp only [← H.sq _ _ q, sqrt_sq (norm_nonneg _), abs_pow, abs_of_pos c]; exact le_of_eq (by field)

theorem image (a) : ‖hom a (band 2 0 (lo e (yy e)))‖ ^ 2 ≤ slNorm e a := by
  rw [hom_cut (In 2 0), slNorm]; split_ifs with p q <;> try first | omega | simp; done
  --> p : In 2 0 a;  q : 2 ≤ a ∧ a % 2 = 0
  --> ⊢ ‖(hom a) ((lo e) (yy e))‖ ^ 2 ≤ (slFar e a 2 + slFar e a 4) ^ 2 + ((slEv e 0 * (slFall e 0 (min 0 1) (a - min 0 1) / opCy e ^ (a - min 0 1))) ^ 2 + ∑ os_0 ∈ range 4, ∑ oi_0 ∈ range (fokN e), (slEv e (os_0 + 4 * (oi_0 + 1)) * (slFall e (os_0 + 4 * (oi_0 + 1)) (min (os_0 + 4 * (oi_0 + 1)) 1) (a - min (os_0 + 4 * (oi_0 + 1)) 1) / opCy e ^ (a - min (os_0 + 4 * (oi_0 + 1)) 1))) ^ 2)
  set x := lo e (yy e)
  --> ⊢ ‖(hom a) x‖ ^ 2 ≤ …
  have s := sum_rest (C.sum_sq (hom a x))
  --> s : HasSum (fun m => ‖(C.sl ↑m) ((hom a) x)‖ ^ 2) (‖(hom a) x‖ ^ 2 - ∑ o, ‖(C.sl (idx o)) ((hom a) x)‖ ^ 2)
  let F (q) := slEv e q * (slFall e q (min q 1) (a - min q 1) / opCy e ^ (a - min q 1))
  have f : |‖hom a x‖ ^ 2| ≤ (slFar e a 2 + slFar e a 4) * √(‖hom a x‖ ^ 2 - ∑ o, ‖C.sl (idx o) (hom a x)‖ ^ 2) + ∑ o, |F (num o)| * ‖C.sl (idx o) (hom a x)‖ := by
    have this (o) : |pw C.ev (idx o) * ⟪C.sl (idx o) (hom a x), lowK e (C.sl (idx o) (yy e))⟫| ≤ |F (num o)| * ‖C.sl (idx o) (hom a x)‖ := by
      grw [abs_mul, H.fall x o q.symm, abs_mul, (H.slots o).2.1, ← le_abs_self (_ / _), mul_assoc]
    grw [add_mul, ← H.far x s 2, ← H.far x s 4, ← this, ← abs_sum_le_sum_abs, ← abs_add_le, ← abs_add_le, ← real_inner_self_eq_norm_sq, ← inner_cut, cut_cut]
    --> ⊢ |⟪(cut fun n => deg n = a ∧ deg n = a) x, x⟫| ≤ |H.outside ((hom a) x) ((hom 2) (yy e)) + H.outside ((hom a) x) ((hom 4) (yy e)) + ∑ i, pw C.ev (idx i) * ⟪(C.sl (idx i)) ((hom a) x), (lowK e) ((C.sl (idx i)) (yy e))⟫|
    simp only [outside, sub_add_sub_comm, ← sum_add_distrib, ← mul_add, ← inner_add_right, ← map_add, H.toVecs.split, sub_add_cancel, and_self, x, le_rfl]
  have g := sum_mul_sq_le_sq_mul_sq univ (Option.elim · (slFar e a 2 + slFar e a 4) (|F <| num ·|)) (Option.elim · √(‖hom a x‖ ^ 2 - ∑ o, ‖C.sl (idx o) (hom a x)‖ ^ 2) fun o => ‖C.sl (idx o) (hom a x)‖)
  --> g : (∑ i, (i.elim (slFar e a 2 + slFar e a 4) fun x => |F (num x)|) * i.elim √(‖(hom a) x‖ ^ 2 - ∑ o, ‖(C.sl (idx o)) ((hom a) x)‖ ^ 2) fun o => ‖(C.sl (idx o)) ((hom a) x)‖) ^ 2 ≤ (∑ i, (i.elim (slFar e a 2 + slFar e a 4) fun x => |F (num x)|) ^ 2) * ∑ i, (i.elim √(‖(hom a) x‖ ^ 2 - ∑ o, ‖(C.sl (idx o)) ((hom a) x)‖ ^ 2) fun o => ‖(C.sl (idx o)) ((hom a) x)‖) ^ 2
  simp only [Fintype.sum_option (α := Option _), Option.elim, sq_abs] at g
  --> g : ((slFar e a 2 + slFar e a 4) * … + ∑ x_1, |F (num x_1)| * ‖(C.sl (idx x_1)) ((hom a) x)‖) ^ 2 ≤ ((slFar e a 2 + slFar e a 4) ^ 2 + ∑ x, F (num x) ^ 2) * (… ^ 2 + ∑ x_1, ‖(C.sl (idx x_1)) ((hom a) x)‖ ^ 2)
  grw [← f, sq_sqrt (s.nonneg fun _ => sq_nonneg _), sub_add_cancel, sq_abs, sq] at g
  --> g : ‖(hom a) x‖ ^ 2 * ‖(hom a) x‖ ^ 2 ≤ ((slFar e a 2 + slFar e a 4) ^ 2 + ∑ x, F (num x) ^ 2) * ‖(hom a) x‖ ^ 2
  change _ ≤ _ + slAll e (F · ^ 2); rw [H.all]
  --> ⊢ ‖(hom a) x‖ ^ 2 ≤ (slFar e a 2 + slFar e a 4) ^ 2 + ∑ o, F (num o) ^ 2
  exact (sq_nonneg _).eq_or_lt.elim (·.ge.trans (by positivity)) (le_of_mul_le_mul_right g)

theorem pair (p : h < 2) : |⟪hom (2 * h + 2) (yy e), lo e (hom 4 (yy e))⟫ - slPair e 0 h| ≤ slPair e 1 h := by
  obtain ⟨v, r, s⟩ := H.damped (b := 2 * h + 2) two_pos le_add_self
  --> v : ℝ;  r : √v = slRest e 0 (2 * h + 2)
  --> s : HasSum (fun m => (|pw ((fun i => (C.ev (Sum.inl i) / slSy e) ^ 0) ⊕ᵥ 1) ↑m| * ‖(C.sl ↑m) ((hom (2 * h + 2)) (yy e))‖) ^ 2) v
  change |_ - slAll e fun q => slEv e q * slDot e q h| ≤ _ + slAll e (|slEv e ·| * opSlip e)
  --> ⊢ |… - slAll e fun q => slEv e q * slDot e q h| ≤ slFar e (2 * h + 2) 4 * slRest e 0 (2 * h + 2) + slAll e fun x => |slEv e x| * opSlip e
  grw [← r, ← H.far (a := 2 * h + 2) (yy e) (s.congr_fun (by simp [pw])) 4, H.all, H.all]
  --> ⊢ |… - ∑ o, slEv e (num o) * slDot e (num o) h| ≤ |H.outside ((hom (2 * h + 2)) (yy e)) ((hom 4) (yy e))| + ∑ o, |slEv e (num o)| * opSlip e
  refine (abs_sub_le ..).trans (add_le_add le_rfl ?_)
  --> ⊢ |∑ o, pw C.ev (idx o) * ⟪(C.sl (idx o)) ((hom (2 * h + 2)) (yy e)), (lowK e) ((C.sl (idx o)) ((hom 4) (yy e)))⟫ - …| ≤ ∑ o, |slEv e (num o)| * opSlip e
  grw [← sum_sub_distrib, abs_sum_le_sum_abs]; gcongr with o
  --> o : Option (Mode e);  a✝ : o ∈ univ
  --> ⊢ |… - slEv e (num o) * slDot e (num o) h| ≤ |slEv e (num o)| * opSlip e
  obtain ⟨q, a, b⟩ := H.slots o
  --> q : num o < 4 * fokN e + 4;  a : pw C.ev (idx o) = slEv e (num o)
  --> b : ∀ (k : ℕ), (hom k) ((C.sl (idx o)) (yy e)) = opCy e ^ k • (hom k) (slot e (num o))
  grw [← H.dot _ h q p, ← abs_mul]; simp (disch := omega) only [H.sl_idx, a, b, map_smul, inner_smul_right, real_inner_smul_left, low_hom]
  have := H.top
  --> this : 12 ≤ opTop e ∧ opTop e ≤ 16  ⊢ (long)
  rw [if_pos (by omega)]; exact (congrArg abs (by field [H.ok.1.ne'])).le

end Cb.Op.Expl
end
end

section -- Op.Weak
/-! The rest of the wall is mostly active: up to degree 68 because `L` is nearly short, and there is almost nothing above. -/

noncomputable section
namespace Cb.Lay
open Real Finset Matrix Numerics Cb.Fock RealInnerProductSpace

section
variable {ι κ : Type} [Fintype ι] [Fintype κ] [DecidableEq ι] [DecidableEq κ] {R : Fock ι} {A : Matrix ι ι ℝ} {X L : Matrix κ ι ℝ} {a b x t : ℝ} {N : ℕ}

theorem bdd_gauss (s : Aᵀ = A) (h : ∀ x, 0 ≤ 0.974 * x ⬝ᵥ x + x ⬝ᵥ A *ᵥ x ∧ 0 ≤ 0.01 * x ⬝ᵥ x - x ⬝ᵥ A *ᵥ x) (b c) :
    Bdd (exp <| quad A b c ·) (exp (c + qf ((1.01 : ℝ) • 1 + (0.5 : ℝ) • A) b + 0.8 * fro A ^ 2)) := by
  obtain ⟨F, f⟩ := Contr.exists ⟨s, fun x n => abs_lt.2 (by constructor <;> linarith [dot_pos n, h x])⟩ b c
  --> F : Fock ι;  f : ∀ (z : ι → ℝ), F.sym z = rexp (quad A b c z)
  obtain ⟨U, d, u, e, v⟩ := spectral s
  --> U : Matrix ι ι ℝ;  d : ι → ℝ;  u : U * Uᵀ = 1;  e : A = Uᵀ * diagonal d * U
  --> v : ∀ (i : ι), ∃ x, x ≠ 0 ∧ x ⬝ᵥ x = 1 ∧ x ⬝ᵥ A *ᵥ x = d i
  have l (i) : 0 ≤ 0.974 + d i ∧ 0 ≤ 0.01 - d i := by obtain ⟨x, -, p, q⟩ := v i; /-> x : ι → ℝ;  p : x ⬝ᵥ x = 1;  q : x ⬝ᵥ A *ᵥ x = d i -/ simpa only [p, q, mul_one] using h x
  have m (i) : d i * d i ≤ 0.95 := by nlinarith only [l i]
  have n (i) (_ : i ∈ univ) : 1 - d i * d i ≠ 0 := by linarith [m i]
  have q : A * A = Uᵀ * (diagonal d * diagonal d * U) := by simp only [e, mul_assoc, ← mul_assoc U, u, one_mul]
  have D : (1 - A * A).det = ∏ i, (1 - d i * d i) := by
    rw [q, det_one_sub_mul_comm, mul_assoc, u, mul_one, diagonal_mul_diagonal, ← diagonal_one, diagonal_sub, det_diagonal]
  have T : fro A ^ 2 = (A * Aᵀ).trace := (sq_sqrt (by positivity)).trans (by simp only [sq]; /-> ⊢ ∑ x, ∑ x_1, A x x_1 * A x x_1 = (A * Aᵀ).trace -/ rfl)
  rw [s, q, trace_mul_comm, mul_assoc, u, mul_one, diagonal_mul_diagonal, trace_diagonal] at T
  --> T : fro A ^ 2 = ∑ i, d i * d i
  obtain ⟨y, rfl⟩ : ∃ y : ι → ℝ, Uᵀ *ᵥ (y - diagonal d *ᵥ y) = b := ⟨U *ᵥ b / (1 - d), .trans (congrArg _ (a₂ := U *ᵥ b) <| funext fun i => by
    --> i : ι  ⊢ (U *ᵥ b / (1 - d) - diagonal d *ᵥ (U *ᵥ b / (1 - d))) i = (U *ᵥ b) i
    simp [mulVec_diagonal]; field [show 1 - d i ≠ 0 by linarith [l i]]) (by simp [mul_eq_one_comm.1 u])⟩
  --> ⊢ Bdd (fun x => rexp (quad A (Uᵀ *ᵥ (y - diagonal d *ᵥ y)) c x)) (rexp (c + qf (1.01 • 1 + 0.5 • A) (Uᵀ *ᵥ (y - diagonal d *ᵥ y)) + 0.8 * fro A ^ 2))
  replace u (x) : U *ᵥ Uᵀ *ᵥ x = x := by simp [u]
  refine ⟨F, le_of_sq_le_sq ?_ (exp_nonneg _), f⟩
  --> ⊢ ‖F‖ ^ 2 ≤ rexp (c + qf (1.01 • 1 + 0.5 • A) (Uᵀ *ᵥ (y - diagonal d *ᵥ y)) + 0.8 * fro A ^ 2) ^ 2
  rw [← real_inner_self_eq_norm_sq, (stat_inner (by fun_prop) (by fun_prop) f f).unique (stat_pair s s (Uᵀ *ᵥ y) (Uᵀ *ᵥ y) ?z ?z (D ▸ prod_ne_zero_iff.2 n)),
    ← exp_nat_mul, exp_le_exp, D, T, log_prod n]
  case z => dots [e, u]; /-> ⊢ Uᵀ *ᵥ y = Uᵀ *ᵥ diagonal d *ᵥ y + (Uᵀ *ᵥ y - Uᵀ *ᵥ diagonal d *ᵥ y) -/ abel
  --> ⊢ c + c + (Uᵀ *ᵥ (y - diagonal d *ᵥ y) ⬝ᵥ Uᵀ *ᵥ y + Uᵀ *ᵥ (y - diagonal d *ᵥ y) ⬝ᵥ Uᵀ *ᵥ y - ∑ i, log (1 - d i * d i)) / 2 ≤ ↑2 * (… + 0.8 * ∑ i, d i * d i)
  have a : -3.2 * ∑ i, d i * d i ≤ ∑ i, log (1 - d i * d i) := (Finset.mul_sum ..).trans_le <| sum_le_sum fun i _ => by
    --> i : ι;  x✝ : i ∈ univ  ⊢ -3.2 * (d i * d i) ≤ log (1 - d i * d i)
    have p := mul_self_nonneg (d i)
    --> p : 0 ≤ d i * d i
    have k := strictConcaveOn_log_Ioi.concaveOn.2 (by simp : (0 : ℝ) < 20⁻¹) (one_pos (α := ℝ)) (by linarith : 0 ≤ d i * d i * (20 / 19)) (by linarith [m i]) (add_sub_cancel ..)
    --> k : (d i * d i * (20 / 19)) • log 20⁻¹ + (1 - d i * d i * (20 / 19)) • log 1 ≤ log ((d i * d i * (20 / 19)) • 20⁻¹ + (1 - d i * d i * (20 / 19)) • 1)
    have : log 20 ≤ 3 := (log_le_iff_le_exp (by simp)).2 ((sum_le_exp_of_nonneg (by simp) 9).trans' (by norm_num [sum_range_succ, Nat.factorial]))
    simp only [log_inv, log_one, smul_eq_mul] at k
    --> k : d i * d i * (20 / 19) * -log 20 + (1 - d i * d i * (20 / 19)) * 0 ≤ log (d i * d i * (20 / 19) * 20⁻¹ + (1 - d i * d i * (20 / 19)) * 1)
    exact le_trans (by nlinarith only [this, p]) (k.trans_eq (congrArg _ (by ring)))
  suffices letI b := y - diagonal d *ᵥ y; b ⬝ᵥ y ≤ b ⬝ᵥ ((1.01 : ℝ) • b + (0.5 : ℝ) • diagonal d *ᵥ b) by dots [e, u, qf] at this ⊢; /-> this : y ⬝ᵥ y - y ⬝ᵥ (diagonal d)ᵀ *ᵥ y ≤ 1.01 * (y ⬝ᵥ y - y ⬝ᵥ (diagonal d)ᵀ *ᵥ y - (y ⬝ᵥ diagonal d *ᵥ y - y ⬝ᵥ (diagonal d)ᵀ *ᵥ diagonal d *ᵥ y)) + 0.5 * (y ⬝ᵥ diagonal d *ᵥ y - y ⬝ᵥ (diagonal d)ᵀ *ᵥ diagonal d *ᵥ y - (y ⬝ᵥ diagonal d *ᵥ diagonal d *ᵥ y - y ⬝ᵥ (diagonal d)ᵀ *ᵥ diagonal d *ᵥ diagonal d *ᵥ y))  ⊢ (long) -/ linarith only [a, this]
  refine sum_le_sum fun i _ => ?_
  --> i : ι;  x✝ : i ∈ univ  ⊢ (y - diagonal d *ᵥ y) i * y i ≤ (y - diagonal d *ᵥ y) i * … i
  have : 1 ≤ (1 - d i) * (1.01 + d i / 2) := by nlinarith only [l i]
  simp only [Pi.sub_apply, Pi.add_apply, Pi.smul_apply, smul_eq_mul, mulVec_diagonal]
  --> ⊢ (y i - d i * y i) * y i ≤ (y i - d i * y i) * (1.01 * (y i - d i * y i) + 0.5 * (d i * (y i - d i * y i)))
  linarith only [mul_le_mul_of_nonneg_left this (mul_nonneg (sq_nonneg (y i)) (show 0 ≤ 1 - d i by linarith [l i]))]

theorem cauchy_tail (h : Bdd (R.sym <| b • ·) a) (p : 1 ≤ b) (N) : ‖cut (N < deg ·) R‖ ≤ a / b ^ (N + 1) := by
  obtain ⟨F, l, f⟩ := h
  --> F : Fock ι;  l : ‖F‖ ≤ a;  f : ∀ (z : ι → ℝ), F.sym z = (fun x => R.sym (b • x)) z
  grw [← l]
  --> ⊢ ‖(cut fun x => N < deg x) R‖ ≤ ‖F‖ / b ^ (N + 1)
  refine le_of_sq_le_sq (div_pow ‖F‖ .. ▸ hasSum_le (fun k => ?_) (hasSum_norm_hom R (N < ·)) (.div_const (by simpa using hasSum_inner_hom F F : HasSum (‖hom · F‖ ^ 2) _) _)) (by positivity)
  --> k : ℕ  ⊢ (if N < k then ‖(hom k) R‖ ^ 2 else 0) ≤ ‖(hom k) F‖ ^ 2 / (b ^ (N + 1)) ^ 2
  split_ifs with q; swap; /-> q : ¬N < k  ⊢ 0 ≤ ‖(hom k) F‖ ^ 2 / (b ^ (N + 1)) ^ 2 -/ positivity
  --> q : N < k  ⊢ ‖(hom k) R‖ ^ 2 ≤ ‖(hom k) F‖ ^ 2 / (b ^ (N + 1)) ^ 2
  rw [le_div_iff₀' (by positivity), ← mul_pow, norm_hom F, (F.hasDer.congr f).unique (R.hasDer.scale b), nrm_congr fun n e => by rw [e], nrm_mul (by positivity), norm_hom]
  --> ⊢ (b ^ (N + 1) * nrm k R.der) ^ 2 ≤ (b ^ k * nrm k R.der) ^ 2
  have := nrm_nonneg (k := k) (c := R.der); gcongr; /-> this : 0 ≤ nrm k R.der  ⊢ N + 1 ≤ k -/ exact q

theorem weak_le (h : ∀ z, R.sym z = exp (qf A z) * R.sym (Xᵀ *ᵥ L *ᵥ z)) (S : Short X) (hL : Lip L b) (p : 1 ≤ b) (hx : fro A * (N / 2 + 1) ≤ x) (q : x ≤ 1)
    {β : ℕ → ℝ} (hβ : ∀ l, β l ≤ ‖hom l (lift X R)‖ ^ 2) (ha : ‖R‖ ≤ a) (ht : ‖cut (N < deg ·) R‖ ≤ t) : letI c := ((1 - x) / b ^ N) ^ 2
    ‖R‖ ^ 2 - ‖lift X R‖ ^ 2 ≤ (1 - c) * a ^ 2 + c * (t ^ 2 - ∑ l ∈ range (N + 1), ((b ^ N) ^ 2 - (b ^ l) ^ 2) * β l) := by
  let g (l) := ‖hom l (lift X R)‖
  let u (l) := ∑ j ∈ range (l / 2 + 1), x ^ j * g (l - 2 * j)
  have f : 0 ≤ fro A := sqrt_nonneg _
  have o : 0 ≤ x := hx.trans' (by positivity)
  replace q := sub_nonneg.2 q
  --> q : 0 ≤ 1 - x
  have y (n) : (1 - x) ^ 2 * ∑ l ∈ range n, u l ^ 2 + (1 - x) * (u n ^ 2 + u (n + 1) ^ 2) ≤ ∑ l ∈ range (n + 2), g l ^ 2 := by
    induction n with
    --> ⊢ (1 - x) ^ 2 * ∑ l ∈ range 0, u l ^ 2 + (1 - x) * (u 0 ^ 2 + u (0 + 1) ^ 2) ≤ ∑ l ∈ range (0 + 2), g l ^ 2
    | zero => simpa [u, sum_range_succ] using mul_le_of_le_one_left (by positivity) (sub_le_self 1 o)
    | succ n k =>
      --> k : (1 - x) ^ 2 * ∑ l ∈ range n, u l ^ 2 + (1 - x) * (u n ^ 2 + u (n + 1) ^ 2) ≤ ∑ l ∈ range (n + 2), g l ^ 2
      --> ⊢ (1 - x) ^ 2 * ∑ l ∈ range (n + 1), u l ^ 2 + (1 - x) * (u (n + 1) ^ 2 + u (n + 1 + 1) ^ 2) ≤ ∑ l ∈ range (n + 1 + 2), g l ^ 2
      rw [sum_range_succ, sum_range_succ, show u (n + 2) = x * u n + g (n + 2) by simp [u, sum_range_succ' _ (n / 2 + 1), Finset.mul_sum, pow_succ', mul_assoc, mul_add]]
      --> ⊢ (1 - x) ^ 2 * (∑ x ∈ range n, u x ^ 2 + u n ^ 2) + (1 - x) * (u (n + 1) ^ 2 + (x * u n + g (n + 2)) ^ 2) ≤ ∑ x ∈ range (n + 2), g x ^ 2 + g (n + 2) ^ 2
      linarith only [k, mul_nonneg o (sq_nonneg (g (n + 2) - (1 - x) * u n))]
  replace y := le_of_add_le_of_nonneg_left ((y (N + 1)).trans (sum_le_hasSum (a := ‖lift X R‖ ^ 2) _ (fun _ _ => sq_nonneg _) (by simpa using hasSum_inner_hom (lift X R) (lift X R)))) (by positivity)
  --> y : (1 - x) ^ 2 * ∑ l ∈ range (N + 1), u l ^ 2 ≤ ‖(lift X) R‖ ^ 2
  have k : ∑ l ∈ range (N + 1), (‖hom l R‖ ^ 2 + ((b ^ N) ^ 2 - (b ^ l) ^ 2) * β l) ≤ ∑ l ∈ range (N + 1), (b ^ N) ^ 2 * u l ^ 2 := sum_le_sum fun l m => by
    --> l : ℕ;  m : l ∈ range (N + 1)
    --> ⊢ ‖(hom l) R‖ ^ 2 + ((b ^ N) ^ 2 - (b ^ l) ^ 2) * β l ≤ (b ^ N) ^ 2 * u l ^ 2
    rw [mem_range_succ_iff] at m
    --> m : l ≤ N
    have : 0 ≤ (b ^ N) ^ 2 - (b ^ l) ^ 2 := sub_nonneg.2 (by gcongr)
    grw [hβ, show ‖hom l (lift X R)‖ ≤ u l by simp [u, g, sum_range_succ']; positivity, show ‖hom l R‖ ≤ b ^ l * u l from ?_]; /-> ⊢ (b ^ l * u l) ^ 2 + ((b ^ N) ^ 2 - (b ^ l) ^ 2) * u l ^ 2 ≤ (b ^ N) ^ 2 * u l ^ 2 -/ linarith only
    --> ⊢ ‖(hom l) R‖ ≤ b ^ l * u l
    rw [Finset.mul_sum]
    --> ⊢ ‖(hom l) R‖ ≤ ∑ i ∈ range (l / 2 + 1), b ^ l * (x ^ i * g (l - 2 * i))
    refine (Bdd.sum fun j _ => (((bdd _).subst (isHom (lift X R) (l - 2 * j)) (by positivity) hL).pow ((isHom _ _).comp L) A j).mono ?_).norm_le fun z => by
      --> z : ι → ℝ
      --> ⊢ ((hom l) R).sym z = ∑ j ∈ range (l / 2 + 1), qf A z ^ j / ↑j.factorial * ((hom (l - 2 * j)) ((lift X) R)).sym (L *ᵥ z)
      simp only [(ray_of h z).hom, fun k => S.cut (· = k), S.sym, dress]
    --> j : ℕ;  x✝ : j ∈ range (l / 2 + 1)
    --> ⊢ (fro A * (↑(l - 2 * j) / 2 + 1)) ^ j * (b ^ (l - 2 * j) * ‖(hom (l - 2 * j)) ((lift X) R)‖) ≤ b ^ l * (x ^ j * g (l - 2 * j))
    grw [mul_left_comm, ← hx]; /-> ⊢ b ^ (l - 2 * j) * (… * ‖(hom (l - 2 * j)) ((lift X) R)‖) ≤ b ^ l * ((fro A * (↑N / 2 + 1)) ^ j * g (l - 2 * j)) -/ gcongr <;> omega
  have c : 0 ≤ 1 - ((1 - x) / b ^ N) ^ 2 := by grw [← p, ← o]; /-> ⊢ 0 ≤ 1 - ((1 - 0) / 1 ^ N) ^ 2 -/ simp
  grw [← ha, ← ht, tail_sq, ← y]
  --> ⊢ ‖R‖ ^ 2 - (1 - x) ^ 2 * ∑ l ∈ range (N + 1), u l ^ 2 ≤ (1 - ((1 - x) / b ^ N) ^ 2) * ‖R‖ ^ 2 + ((1 - x) / b ^ N) ^ 2 * (‖R‖ ^ 2 - ∑ k ∈ range (N + 1), ‖(hom k) R‖ ^ 2 - …)
  rw [sum_add_distrib, ← Finset.mul_sum, ← div_le_iff₀' (by positivity)] at k
  --> k : (∑ x ∈ range (N + 1), ‖(hom x) R‖ ^ 2 + ∑ x ∈ range (N + 1), ((b ^ N) ^ 2 - (b ^ x) ^ 2) * β x) / (b ^ N) ^ 2 ≤ ∑ i ∈ range (N + 1), u i ^ 2
  linear_combination (1 - x) ^ 2 * k

end

theorem Ctx.weak {e n R} (C : Ctx e) (F : _root_.Op.Vec.facts) (h : Rem e n R) : ‖R‖ ^ 2 - ‖lift (row e (fokX e 0)) R‖ ^ 2 ≤ layWeak e n ^ 2 := by
  have := Fact.mk C.toSect
  --> this : Fact (Sect e)
  obtain ⟨f, p⟩ := F.2.1 e C.he
  --> f : fokFro e 0 * 35 ≤ 1
  --> p : ∀ k < 4, ∀ s < 4, psd (if k = 3 then fokV e else fokN e) fun i j => if k = 0 then vecId (1.00053 ^ 2) i j - ∑ fv_0 ∈ range (layDim e s), layL e s fv_0 i * layL e s fv_0 j else if k = 1 then vecId 0.974 i j + vecA e s i j else if k = 2 then vecId 1e-2 i j - vecA e s i j else fokC e 1 s i j - ∑ a ∈ range (fokN e), vecB e s a i * ∑ b ∈ range (fokN e), (vecId 1.01 a b + 0.5 * vecA e s a b) * vecB e s b j
  let X : Matrix (Var e) (Mode e) ℝ := bl (fokX e 1)
  let M (f) : Matrix (Var e) (Var e) ℝ := bl f
  let A := (1.43 ^ 2 : ℝ) • (sqr e (fokA e 1) - Xᵀ * (M (fokB e 1) * X))
  let B := (1.43 : ℝ) • (Xᵀ * M (fokY e 1))
  have a : A = bl (vecA e) ∧ B = bl (vecB e) := by bls [A, B, M, X]; /-> ⊢ (bl fun s i j => 1.43 ^ 2 * (fokA e 1 s i j - ∑ k ∈ range (fokV e), fokX e 1 s k i * ∑ k_1 ∈ range (fokV e), fokB e 1 s k k_1 * fokX e 1 s k_1 j)) = bl (vecA e) ∧ (bl fun s i j => 1.43 * ∑ k ∈ range (fokV e), fokX e 1 s k i * fokY e 1 s k j) = bl (vecB e) -/ exact ⟨rfl, rfl⟩
  replace p (z y) : 0 ≤ z ⬝ᵥ ((1.00053 ^ 2 : ℝ) • 1 - (row e (layL e))ᵀ * row e (layL e)) *ᵥ z ∧ (0 ≤ z ⬝ᵥ ((0.974 : ℝ) • 1 + A) *ᵥ z ∧ 0 ≤ z ⬝ᵥ ((0.01 : ℝ) • 1 - A) *ᵥ z)
      ∧ 0 ≤ y ⬝ᵥ (M (fokC e 1) - Bᵀ * (((1.01 : ℝ) • 1 + (0.5 : ℝ) • A : Matrix (Mode e) _ _) * B)) *ᵥ y := by
    bls [a, M]; exact ⟨bl_psd (p 0 four_pos) _, ⟨bl_psd (p 1 (by decide)) _, bl_psd (p 2 (by decide)) _⟩, bl_psd (p 3 (by decide)) _⟩
  --> p : ∀ (z : Mode e → ℝ) (y : Var e → ℝ), 0 ≤ z ⬝ᵥ (1.00053 ^ 2 • 1 - (row e (layL e))ᵀ * row e (layL e)) *ᵥ z ∧ (0 ≤ z ⬝ᵥ (0.974 • 1 + A) *ᵥ z ∧ 0 ≤ z ⬝ᵥ (1e-2 • 1 - A) *ᵥ z) ∧ 0 ≤ y ⬝ᵥ (M (fokC e 1) - Bᵀ * ((1.01 • 1 + 0.5 • A) * B)) *ᵥ y
  dots [] at p
  --> p : ∀ (z : Mode e → ℝ) (y : Var e → ℝ), 0 ≤ 1.00053 ^ 2 * z ⬝ᵥ z - z ⬝ᵥ (row e (layL e))ᵀ *ᵥ row e (layL e) *ᵥ z ∧ (0 ≤ 0.974 * z ⬝ᵥ z + z ⬝ᵥ A *ᵥ z ∧ 0 ≤ 1e-2 * z ⬝ᵥ z - z ⬝ᵥ A *ᵥ z) ∧ 0 ≤ y ⬝ᵥ M (fokC e 1) *ᵥ y - (1.01 * y ⬝ᵥ Bᵀ *ᵥ B *ᵥ y + 0.5 * y ⬝ᵥ Bᵀ *ᵥ A *ᵥ B *ᵥ y)
  have s : M (fokB e 1) = (M (fokR e 1))ᵀ * (lay e 1).Γ⁻¹ * M (fokR e 1) := by bls [lay_inv C.M C.he, M]; /-> ⊢ bl (fokB e 1) = bl fun s i j => ∑ k ∈ range (fokV e), (∑ k_1 ∈ range (fokV e), fokR e 1 s k_1 i * fokK e (1 % 2) s k_1 k) * fokR e 1 s k j -/ rfl
  have b : Bdd ((V e).sym <| (1.43 : ℝ) • ·) (∑ q : Conf e, exp (fokL e 1 + 0.8 * fro A ^ 2)) := by
    refine (Bdd.sum fun q _ => (bdd_gauss (by dots [A, s, transpose_nonsing_inv, lay_symm, symm_A, Matrix.mul_assoc]) (p · 0 |>.2.1) (B *ᵥ chg q) (logW e 1 q)).mono ?_).congr fun z => ?_
    --> q : Conf e;  x✝ : q ∈ univ
    --> ⊢ rexp (logW e 1 q + qf (1.01 • 1 + 0.5 • A) (B *ᵥ chg q) + 0.8 * fro A ^ 2) ≤ rexp (fokL e 1 + 0.8 * fro A ^ 2)
    · dots [exp_le_exp, logW, qf, blk_eq]; /-> ⊢ fokL e 1 - chg q ⬝ᵥ bl (fokC e 1) *ᵥ chg q / 2 + (1.01 * chg q ⬝ᵥ Bᵀ *ᵥ B *ᵥ chg q + 0.5 * chg q ⬝ᵥ Bᵀ *ᵥ A *ᵥ B *ᵥ chg q) / 2 + 0.8 * fro A ^ 2 ≤ fokL e 1 + 0.8 * fro A ^ 2 -/ linarith only [(p 0 (chg q)).2.2]
    --> z : Mode e → ℝ  ⊢ ∑ j, rexp (quad A (B *ᵥ chg j) (logW e 1 j) z) = (V e).sym (1.43 • z)
    simp only [sym_V C.M C.he, Psi, Finset.mul_sum, ← exp_add]
    --> ⊢ … = ∑ x, rexp (1.43 • z ⬝ᵥ blk (fokA e 1) *ᵥ 1.43 • z / 2 + quad (-blk (fokB e 1)) (blk (fokY e 1) *ᵥ chg x) (fokL e 1 - chg x ⬝ᵥ blk (fokC e 1) *ᵥ chg x / 2) (blk (fokX e 1) *ᵥ 1.43 • z))
    congr! 2; dots [quad, A, B, X, M, blk_eq, logW]; ring
  rw [a.1, fro_bl, sum_const, card_univ, Fintype.card_pi_const, Fintype.card_fin, nsmul_eq_mul, Nat.cast_pow] at b
  --> b : Bdd (fun x => (V e).sym (1.43 • x)) (↑3 ^ fokSites e * rexp (fokL e 1 + 0.8 * √(∑ s ∈ range 4, ∑ i ∈ range (Lab.dim (Mode e) s), ∑ j ∈ range (Lab.dim (Mode e) s), vecA e s i j ^ 2) ^ 2))
  refine (weak_le (N := 68) h.sym C.lips.1.2 (fun z => ?_) (by norm_num) (by norm_num [C.fro_eq]) f (fun l => ?_) h.norm ?_).trans ((le_max_left ..).trans sq_sqrt'.ge)
  --> z : Mode e → ℝ  ⊢ bl (layL e) *ᵥ z ⬝ᵥ bl (layL e) *ᵥ z ≤ 1.00053 ^ 2 * z ⬝ᵥ z
  · dots []; /-> ⊢ z ⬝ᵥ (bl (layL e))ᵀ *ᵥ bl (layL e) *ᵥ z ≤ 1.00053 ^ 2 * z ⬝ᵥ z -/ exact sub_nonneg.1 (p z 0).1
  --> l : ℕ
  --> ⊢ (if n < l ∧ l ≤ layD (4 * e + 1) then layBelow (4 * e + 1) l ^ 2 else 0) ≤ ‖(hom l) ((lift (row e (fokX e 0))) R)‖ ^ 2
  · split_ifs with k; /-> k : n < l ∧ l ≤ layD (4 * e + 1)  ⊢ layBelow (4 * e + 1) l ^ 2 ≤ ‖(hom l) ((lift (row e (fokX e 0))) R)‖ ^ 2 -/ exacts [C.rem_hom h k.1 k.2, sq_nonneg _]
  --> ⊢ ‖(cut fun x => 68 < deg x) R‖ ≤ layRest e n - √(layVTail e n) + 3 ^ fokSites e * rexp (fokL e 1 + 0.8 * √(∑ s ∈ range 4, ∑ i ∈ range (fokN e), ∑ j ∈ range (fokN e), vecA e s i j ^ 2) ^ 2) / 1.43 ^ (68 + 1)
  · refine (norm_le_norm_sub_add _ _).trans (add_le_add (h.near.trans' ((norm_cut (68 < deg ·) _).trans_eq' ?_)) (cauchy_tail b (by norm_num) 68))
    --> ⊢ ‖(cut fun x => 68 < deg x) (R - (cut fun x => n < deg x) (V e))‖ = ‖(cut fun x => 68 < deg x) R - (cut fun x => 68 < deg x) (V e)‖
    rw [map_sub, cut_cut]; congr! 5; have := h.le; /-> x✝ : Mode e → ℕ;  this : n ≤ 20  ⊢ 68 < deg x✝ ∧ n < deg x✝ ↔ 68 < deg x✝ -/ omega

end Cb.Lay
end
end

section -- Lay.Lin
/-! From bounds on `defect e` to the rows of Num/Res.py. -/

noncomputable section
namespace Cb.Lay
open Real Finset Numerics Cb.Fock RealInnerProductSpace

variable {e t : ℕ}

def rowVal (e i : ℕ) : ℝ := if i = 2 then ‖T e (defect e)‖ ^ 2 else (-1) ^ i * ⟪defect e, T e (defect e)⟫

def excess (e n : ℕ) : ℝ := ⟪V e, (T e ^ n) (V e)⟫ / exp (fokLine e n) - 1

theorem excess_eq {n y} (h : moment e ((3 * n + 8) % 3) ((3 * n + 8) / 3) = exp y) : excess e n = exp (y - fokLine e n) - 1 := by
  simp [excess, exp_sub, ← h, moment, Nat.mul_add_div]

theorem exp_small {y d : ℝ} (h : |exp y - 1| ≤ 5 * d) (l : d ≤ 0.0001) : |y - (exp y - 1)| ≤ 50 * d ^ 2 := by
  have c := sq_le_sq' (abs_le.1 h).1 (abs_le.1 h).2
  --> c : (rexp y - 1) ^ 2 ≤ (5 * d) ^ 2
  have a := mul_le_mul_of_nonneg_left (add_one_le_exp (-y)) (exp_nonneg y)
  --> a : rexp y * (-y + 1) ≤ rexp y * rexp (-y)
  have b := add_one_le_exp y
  --> b : y + 1 ≤ rexp y
  rw [← exp_add, add_neg_cancel, exp_zero] at a
  --> a : rexp y * (-y + 1) ≤ 1
  rw [abs_le] at *; /-> h : -(5 * d) ≤ rexp y - 1 ∧ rexp y - 1 ≤ 5 * d  ⊢ -(50 * d ^ 2) ≤ y - (rexp y - 1) ∧ y - (rexp y - 1) ≤ 50 * d ^ 2 -/ constructor <;> nlinarith

namespace Cut
variable (C : Cut e t)
include C

theorem excess_le (n) (h : n < 3 := by decide) : |excess e n| ≤ 0.41 * layEps e := by
  obtain ⟨a, -, b, c⟩ := (C.D.2.1 e C.he).1 n h
  --> a : |fokVal e (3 * n + 8) - fokLine e n| + fokRad e (3 * n + 8) ≤ 0.4 * layEps e;  b : 0 ≤ layEps e
  --> c : layEps e ≤ 1e-4
  obtain ⟨y, p, q⟩ := given C.M C.C C.he C.G (3 * n + 8) (by omega)
  --> y : ℝ;  p : moment e ((3 * n + 8) % 3) ((3 * n + 8) / 3) = rexp y
  --> q : |y - fokVal e (3 * n + 8)| ≤ fokRad e (3 * n + 8)
  replace q : |y - fokLine e n| ≤ 0.4 * layEps e := by grw [← a, ← q, add_comm, ← abs_sub_le]
  have := exp_small ((abs_exp_sub_one_le (q.trans (by linarith only [c]))).trans (by linarith only [q, b])) c
  --> this : |y - fokLine e n - (rexp (y - fokLine e n) - 1)| ≤ 50 * layEps e ^ 2
  rw [excess_eq p, abs_le]; /-> ⊢ -(0.41 * layEps e) ≤ rexp (y - fokLine e n) - 1 ∧ rexp (y - fokLine e n) - 1 ≤ 0.41 * layEps e -/ constructor <;> nlinarith only [abs_le.1 this, abs_le.1 q, b, c]

theorem overlaps (n) : ⟪V e, (T e ^ n) (defect e)⟫ = exp (fokLine e (n + 1)) * (excess e (n + 1) - excess e n)
    ∧ ⟪defect e, (T e ^ n) (defect e)⟫ = exp (fokLine e (n + 2)) * (excess e (n + 2) - 2 * excess e (n + 1) + excess e n) := by
  simp only [defect, inner_sub_left, ← ContinuousLinearMap.adjoint_inner_right, adjoint_T C.M C.he, map_sub, map_smul, inner_sub_right, inner_smul_right,
    real_inner_smul_left, ← mul_apply_eq_comp, ← pow_succ, ← pow_succ', excess, fokLine, exp_add, exp_nat_mul, layMu]
  constructor <;> field

theorem overlap (n) (h : n < 2 := by decide) : |⟪V e, (T e ^ n) (defect e)⟫| ≤ layEps e := by
  obtain ⟨-, a, b, -⟩ := (C.D.2.1 e C.he).1 (n + 1) (by omega)
  --> a : rexp (fokLine e (n + 1)) ≤ 1.1;  b : 0 ≤ layEps e
  grw [(C.overlaps n).1, abs_mul, abs_exp, abs_sub, C.excess_le n (by omega), C.excess_le _ (by omega), a]; /-> ⊢ 1.1 * (0.41 * layEps e + 0.41 * layEps e) ≤ layEps e -/ linarith only [b]

theorem lin {r : ℕ → ℕ → ℝ} (h : ∀ i < 3, rowVal e i ≤ r i 1 * ‖defect e‖ ^ 2 + r i 0) (k : ∀ i < 3, layRowOk e i (r i 1) (r i 0) = 1) {i} (l : i < 3) :
    ∑ t ∈ range 6, resC (3 * e + i) t * effLog (resGeo (3 * e + i) t) ≤ resBound (3 * e + i) := by
  replace k (i l) := (ite_ne_right_iff.1 ((k i l).trans_ne one_ne_zero)).1
  let D (n) := excess e (n + 2) - 2 * excess e (n + 1) + excess e n
  have s : ‖T e (defect e)‖ ^ 2 = ⟪defect e, (T e ^ 2) (defect e)⟫ := by
    rw [← real_inner_self_eq_norm_sq, ← ContinuousLinearMap.adjoint_inner_right, adjoint_T C.M C.he, sq]; /-> ⊢ ⟪defect e, (T e) ((T e) (defect e))⟫ = ⟪defect e, (T e * T e) (defect e)⟫ -/ rfl
  have z : 0 ≤ D 2 := nonneg_of_mul_nonneg_right ((sq_nonneg _).trans_eq (s.trans (C.overlaps 2).2)) (exp_pos _)
  replace h (i) (l : i < 3) : (-1) ^ i * D (i / 2 + 1) ≤ fokSlope e i (r i 1) * D 0 + fokLevel e i (r i 0) := by
    replace h := h i l
    --> h : rowVal e i ≤ r i 1 * ‖defect e‖ ^ 2 + r i 0
    rw [show rowVal e i = (-1) ^ i * ⟪defect e, (T e ^ (i / 2 + 1)) (defect e)⟫ by interval_cases i <;> simp [rowVal, s],
      show ‖defect e‖ ^ 2 = ⟪defect e, (T e ^ 0) (defect e)⟫ by simp] at h
    --> h : (-1) ^ i * ⟪defect e, (T e ^ (i / 2 + 1)) (defect e)⟫ ≤ r i 1 * ⟪defect e, (T e ^ 0) (defect e)⟫ + r i 0
    simp only [C.overlaps, fokSlope, fokLevel, D] at h ⊢; field_simp; linarith only [h]
  have x := And.intro (abs_le.1 (C.excess_le 0)) (And.intro (abs_le.1 (C.excess_le 1)) (abs_le.1 (C.excess_le 2)))
  --> x : (-(0.41 * layEps e) ≤ excess e 0 ∧ excess e 0 ≤ 0.41 * layEps e) ∧ (-(0.41 * layEps e) ≤ excess e 1 ∧ excess e 1 ≤ 0.41 * layEps e) ∧ -(0.41 * layEps e) ≤ excess e 2 ∧ excess e 2 ≤ 0.41 * layEps e
  obtain ⟨-, -, e0, e1⟩ := (C.D.2.1 e C.he).1 0 three_pos
  --> e0 : 0 ≤ layEps e;  e1 : layEps e ≤ 1e-4
  have d : |D 0| ≤ 2 * layEps e := abs_le.2 (by constructor <;> linarith only [x])
  have a (i) (l : i < 3 := by decide) : (-1) ^ i * D (i / 2 + 1) ≤ 0.3 * layEps e := by
    grw [h i l, le_abs_self (_ * D 0), abs_mul, d, (k i l).1, (k i l).2.1]; /-> ⊢ 0.1 * (2 * layEps e) + 0.1 * layEps e ≤ 0.3 * layEps e -/ linarith only
  replace a (n) (l : n < 5) : |excess e n| ≤ 5 * layEps e := by
    have := And.intro z (And.intro (a 0) (And.intro (a 1) (a 2)))
    --> this : 0 ≤ D 2 ∧ (-1) ^ 0 * D (0 / 2 + 1) ≤ 0.3 * layEps e ∧ (-1) ^ 1 * D (1 / 2 + 1) ≤ 0.3 * layEps e ∧ (-1) ^ 2 * D (2 / 2 + 1) ≤ 0.3 * layEps e
    norm_num [D] at this; rw [abs_le]; /-> this : 0 ≤ excess e 4 - 2 * excess e 3 + excess e 2 ∧ excess e 3 - 2 * excess e 2 + excess e 1 ≤ 3 / 10 * layEps e ∧ 2 * excess e 2 ≤ excess e 1 + 3 / 10 * layEps e + excess e 3 ∧ excess e 4 - 2 * excess e 3 + excess e 2 ≤ 3 / 10 * layEps e  ⊢ -(5 * layEps e) ≤ excess e n ∧ excess e n ≤ 5 * layEps e -/ interval_cases n <;> constructor <;> linarith only [this, x]
  obtain ⟨-, -, b, c, k⟩ := k i l
  --> b : resC (3 * e + i) 5 = 0
  --> c : ∀ t < 5, resGeo (3 * e + i) t = fokGeo (fokJob e (3 * t + 8)) ∧ resC (3 * e + i) t = (-1) ^ i * fokStencil (i / 2 + 1) t + resC (3 * e + i) 0 * fokStencil 0 t
  --> k : |fokSlope e i (r i 1) + resC (3 * e + i) 0| * (2 * layEps e) + fokLevel e i (r i 0) + ∑ t ∈ range 5, (resC (3 * e + i) t * fokOff (fokJob e (3 * t + 8)) + |resC (3 * e + i) t| * (fokErr (fokJob e (3 * t + 8)) + 50 * layEps e ^ 2)) ≤ resBound (3 * e + i)
  have y (n) (m : n ∈ range 5) : resC (3 * e + i) n * (effLog (resGeo (3 * e + i) n) - (excess e n + fokLine e n))
      ≤ resC (3 * e + i) n * fokOff (fokJob e (3 * n + 8)) + |resC (3 * e + i) n| * (fokErr (fokJob e (3 * n + 8)) + 50 * layEps e ^ 2) := by
    rw [mem_range] at m
    --> m : n < 5
    obtain ⟨y, p, q⟩ := job_at C.M C.C C.he (by omega) ((C.D.2.1 e C.he).2 n m)
    --> y : ℝ;  p : moment e ((3 * n + 8) % 3) ((3 * n + 8) / 3) = rexp y
    --> q : |effLog (fokGeo (fokJob e (3 * n + 8))) - (fokOff (fokJob e (3 * n + 8)) + y)| ≤ fokErr (fokJob e (3 * n + 8))
    grw [← q, ← exp_small (excess_eq p ▸ a n m) e1, ← abs_add_le, ← abs_mul, ← le_abs_self, excess_eq p, (c n m).1]; /-> ⊢ resC (3 * e + i) n * (effLog (fokGeo (fokJob e (3 * n + 8))) - (rexp (y - fokLine e n) - 1 + fokLine e n)) ≤ … + resC (3 * e + i) n * (effLog (fokGeo (fokJob e (3 * n + 8))) - (fokOff (fokJob e (3 * n + 8)) + y) + (y - fokLine e n - (rexp (y - fokLine e n) - 1))) -/ linarith only
  have w : ∑ n ∈ range 5, resC (3 * e + i) n * (excess e n + fokLine e n) = (-1) ^ i * D (i / 2 + 1) + resC (3 * e + i) 0 * D 0 := by
    rw [sum_congr rfl fun n m => by rw [(c n (mem_range.1 m)).2]]
    --> ⊢ ∑ n ∈ range 5, ((-1) ^ i * fokStencil (i / 2 + 1) n + resC (3 * e + i) 0 * fokStencil 0 n) * (excess e n + fokLine e n) = …
    obtain p | p : i / 2 = 0 ∨ i / 2 = 1 := by omega
    all_goals norm_num [p, sum_range_succ, fokStencil, fokLine, D]; ring
  replace y := sum_le_sum y
  --> y : ∑ i_1 ∈ range 5, resC (3 * e + i) i_1 * (effLog (resGeo (3 * e + i) i_1) - (excess e i_1 + fokLine e i_1)) ≤ ∑ i_1 ∈ range 5, (resC (3 * e + i) i_1 * fokOff (fokJob e (3 * i_1 + 8)) + |resC (3 * e + i) i_1| * (fokErr (fokJob e (3 * i_1 + 8)) + 50 * layEps e ^ 2))
  simp only [mul_sub, sum_sub_distrib, w] at y
  --> y : ∑ x ∈ range 5, resC (3 * e + i) x * effLog (resGeo (3 * e + i) x) - ((-1) ^ i * D (i / 2 + 1) + resC (3 * e + i) 0 * D 0) ≤ …
  grw [← d, ← abs_mul, ← le_abs_self] at k
  --> k : (fokSlope e i (r i 1) + resC (3 * e + i) 0) * D 0 + fokLevel e i (r i 0) + … ≤ resBound (3 * e + i)
  rw [sum_range_succ, b]; /-> ⊢ ∑ x ∈ range 5, resC (3 * e + i) x * effLog (resGeo (3 * e + i) x) + 0 * effLog (resGeo (3 * e + i) 5) ≤ resBound (3 * e + i) -/ linarith only [y, k, h i l]

end Cut
end Cb.Lay
end
end

section -- Op.Rows
/-! The three bounds on the defect. -/

set_option maxHeartbeats 400000
noncomputable section
namespace Cb.Op
open Real Finset Matrix Numerics Cb.Fock Cb.Lay RealInnerProductSpace

structure All (e : ℕ) : Prop extends Hyp e where
  gam : _root_.Op.Gam.facts
  vec : _root_.Op.Vec.facts
  imgs : Imgs e
  cuts (t) : t < 2 → Cut e t

variable {e a b c d k t cs : ℕ} {x y R : Fock (Mode e)}

theorem band_hom (k) (x : Fock (Mode e)) : band k (k + 1) x = hom k x := by cuts

theorem degree {m} (g y z : Fock (Mode e)) (i p) (h : 0 < m) (N : ‖z‖ ^ 2 ≤ slNorm e a) (Y : ‖y‖ ^ 2 = opTot e 0 a) (M : |⟪y, z⟫ - slMid e 0 a| ≤ slMid e 1 a) :
    (-1) ^ i * (2 * ⟪g, z⟫ + ⟪y, z⟫) - p * ‖g + y‖ ^ 2 ≤ opConst e i a p m + (m - p) * ‖g‖ ^ 2 := by
  simp only [opConst]; grw [← N, ← Y, ← M, ← abs_mul, ← le_abs_self]
  --> ⊢ … ≤ (‖z‖ ^ 2 + p ^ 2 * ‖y‖ ^ 2) / m - p * ‖y‖ ^ 2 + (-1) ^ i * (1 - 2 * p / m) * slMid e 0 a + (-1) ^ i * (1 - 2 * p / m) * (⟪y, z⟫ - slMid e 0 a) + (m - p) * ‖g‖ ^ 2
  refine (le_add_of_nonneg_right (b := ‖(-1 : ℝ) ^ i • z - p • y - m • g‖ ^ 2 / m) (by positivity)).trans_eq ?_
  --> ⊢ … + ‖(-1) ^ i • z - p • y - m • g‖ ^ 2 / m = …
  simp only [← real_inner_self_eq_norm_sq, inner_add_left, inner_add_right, inner_sub_left, inner_sub_right, inner_smul_right, real_inner_smul_left, real_inner_comm g, real_inner_comm y z]
  --> ⊢ (-1) ^ i * (2 * ⟪g, z⟫ + ⟪y, z⟫) - p * (⟪g, g⟫ + ⟪g, y⟫ + (⟪g, y⟫ + ⟪y, y⟫)) + ((-1) ^ i * ((-1) ^ i * ⟪z, z⟫ - p * ⟪y, z⟫ - m * ⟪g, z⟫) - p * ((-1) ^ i * ⟪y, z⟫ - p * ⟪y, y⟫ - m * ⟪g, y⟫) - m * ((-1) ^ i * ⟪g, z⟫ - p * ⟪g, y⟫ - m * ⟪g, g⟫)) / m = (⟪z, z⟫ + p ^ 2 * ⟪y, y⟫) / m - p * ⟪y, y⟫ + … + … + (m - p) * ⟪g, g⟫
  obtain h | h := neg_one_pow_eq_or ℝ i <;> rw [h] <;> field

theorem vacuum (x : Fock (Mode e)) : hom 0 x = ⟪coh 0, x⟫ • coh 0 := Fock.ext fun z => by
  --> ⊢ ((hom 0) x).sym z = (⟪coh 0, x⟫ • coh 0).sym z
  rw [← one_mul (Fock.sym ..), ← pow_zero (0 : ℝ), (hasSum_single 0 (by simp +contextual)).unique (hasSum_hom x z 0)]
  --> ⊢ x.sym (0 • z) = (⟪coh 0, x⟫ • coh 0).sym z
  simp [Fock.sym, inner_smul_right, inner_coh]

namespace All
variable (H : All e)
include H

theorem vecs : Vecs e := Op.vecs (H.cuts 1 one_lt_two) H.vec

theorem mirror (h : Invt x) : Mirror 0 x := fun l _ _ => ((h.cut (· = l)).lift H.one.some.short).cls H.toSect

theorem rho (h : Invt x) (a b c d) (p : a % 2 = c % 2 := by decide) {r} (l : ‖band c d x‖ ≤ r) : ‖band a b (T e (band c d x))‖ ≤ opRho e a b c d * r :=
  (H.norm_band (idem ..) (H.mirror (h.cut _)) a b p).trans (mul_le_mul_of_nonneg_left l H.rad_pos)

omit H in
theorem rem_band (h : Rem e (layCut e t) R) : band (opFrom e t) 0 R = R := by rw [← h.high, ← even h.invt, opFrom]; /-> ⊢ (band (2 * (layCut e t / 2 + 1)) 0) ((cut fun x => layCut e t < deg x) ((band 0 0) R)) = (cut fun x => layCut e t < deg x) ((band 0 0) R) -/ cuts

theorem invt : Invt (defect e) := (H.invt_T H.invt_V).sub (H.invt_V.smul _)

theorem zero_le (x) : ‖hom 0 x‖ ≤ |⟪V e, x⟫| + layV0 e * ‖x‖ := by
  grw [← H.vacuum, ← abs_real_inner_le_norm, ← abs_sub, vacuum, norm_smul, norm_eq_sqrt_real_inner (coh 0), inner_coh]; /-> ⊢ ‖⟪coh 0, x⟫‖ * √(rexp (0 ⬝ᵥ 0)) ≤ |⟪V e, x⟫ - ⟪V e - coh 0, x⟫| -/ simp [inner_sub_left]

theorem low : ‖band 0 1 (defect e)‖ ≤ opD0 e := by
  have C := H.cuts 0 two_pos
  --> C : Cut e 0
  obtain ⟨R, h, a, -⟩ := C.two
  --> R : Fock (Mode e);  h : Rem e (layCut e 0) R;  a : ‖(hom 0) (defect e - (T e) R)‖ ≤ layY0 e
  rw [band_hom]
  --> ⊢ ‖(hom 0) (defect e)‖ ≤ opD0 e
  have d : ‖defect e‖ ≤ √(2 * layEps e) := le_sqrt_of_sq_le (by
    --> ⊢ ‖defect e‖ ^ 2 ≤ 2 * layEps e
    obtain ⟨-, a, b, -⟩ := (C.D.2.1 e C.he).1 2 (by omega)
    --> a : rexp (fokLine e 2) ≤ 1.1;  b : 0 ≤ layEps e
    rw [← real_inner_self_eq_norm_sq]; refine (C.overlaps 0).2.trans_le (le_of_abs_le ?_)
    --> ⊢ |rexp (fokLine e (0 + 2)) * (excess e (0 + 2) - 2 * excess e (0 + 1) + excess e 0)| ≤ 2 * layEps e
    grw [abs_mul, abs_exp, abs_add_le, abs_sub, abs_mul, C.excess_le 0, C.excess_le 1, C.excess_le 2, a, abs_two]; /-> ⊢ 1.1 * (0.41 * layEps e + 2 * (0.41 * layEps e) + 0.41 * layEps e) ≤ 2 * layEps e -/ linarith only [b])
  have r := H.rho h.invt 0 0 (opFrom e 0) 0 (by simp [opFrom]) le_rfl
  --> r : ‖(band 0 0) ((T e) ((band (opFrom e 0) 0) R))‖ ≤ opRho e 0 0 (opFrom e 0) 0 * ‖(band (opFrom e 0) 0) R‖
  rw [rem_band h, even (H.invt_T h.invt)] at r
  --> r : ‖(T e) R‖ ≤ opRho e 0 0 (opFrom e 0) 0 * ‖R‖
  have v : ⟪V e, T e R⟫ = ⟪R, defect e + layMu e • cut (layCut e 0 < deg ·) (V e)⟫ := by
    simp only [H.symm _ R, defect, inner_add_right, inner_sub_right, inner_smul_right, ← inner_cut, h.high, sub_add_cancel]
  have : 0 ≤ layV0 e := sqrt_nonneg _
  have : 0 ≤ opRho e 0 0 (opFrom e 0) 0 := H.rad_pos
  have : 0 ≤ layMu e := exp_nonneg _
  grw [norm_le_norm_sub_add _ (hom 0 (T e R)), ← map_sub, a, H.zero_le, r, v, abs_real_inner_le_norm, norm_add_le, d, norm_smul_of_nonneg this,
    le_sqrt_of_sq_le (H.vtail (C.L.1 e H.he 0 two_pos).2.2.2.2.1), opD0, ← h.norm]
  --> ⊢ layY0 e + (‖R‖ * (√(2 * layEps e) + layMu e * √(layVTail e (layCut e 0))) + layV0 e * (opRho e 0 0 (opFrom e 0) 0 * ‖R‖)) ≤ layY0 e + (√(2 * layEps e) + layMu e * √(layVTail e (layCut e 0)) + layV0 e * opRho e 0 0 (opFrom e 0) 0) * ‖R‖
  linarith

theorem edge_le (P) : edge e 0 0 P ≤ opEdge e 5 := by grw [edge, H.piece_le _ _ four_pos]; /-> ⊢ 99 / 140 * opTail e ≤ opEdge e 5 -/ rfl

omit H in
theorem del_pos : 0 ≤ opDel e t 1 ∧ 0 ≤ opDel e t 2 := by simp [opDel, sq_nonneg]

theorem miss (l : t < 2) {u} (p : edge e 0 0 (· = 2 * t + 2) ≤ u) : ‖hom (2 * t + 2) (defect e - yy e)‖ ≤ opMiss e t u := by
  obtain ⟨R, h, a⟩ : ∃ R, Rem e (layCut e t) R ∧ ‖hom (2 * t + 2) (defect e - T e R - yy e)‖ ≤ if t = 0 then layYErr e 0 2 else layY4Err e := by
    interval_cases t; swap; /-> l : 1 < 2;  p : (edge e 0 0 fun x => x = 2 * 1 + 2) ≤ u  ⊢ ∃ R, Rem e (layCut e 1) R ∧ ‖(hom (2 * 1 + 2)) (defect e - (T e) R - yy e)‖ ≤ if 1 = 0 then layYErr e 0 2 else layY4Err e -/ exact H.vecs.four
    --> l : 0 < 2;  p : (edge e 0 0 fun x => x = 2 * 0 + 2) ≤ u
    --> ⊢ ∃ R, Rem e (layCut e 0) R ∧ ‖(hom (2 * 0 + 2)) (defect e - (T e) R - yy e)‖ ≤ if 0 = 0 then layYErr e 0 2 else layY4Err e
    exact (H.cuts 0 l).two.imp fun R h => ⟨h.1, h.2.2.norm_le fun z => by rw [← H.vecs.two, map_sub]; /-> R : Fock (Mode e);  h : Rem e (layCut e 0) R ∧ ‖(hom 0) (defect e - (T e) R)‖ ≤ layY0 e ∧ Bdd (fun z => ((hom 2) (defect e - (T e) R)).sym z - qf (bl (layX2 e)) z) (layYErr e 0 2);  z : Mode e → ℝ  ⊢ ((hom (2 * 0 + 2)) (defect e - (T e) R) - (hom (2 * 0 + 2)) (yy e)).sym z = ((hom 2) (defect e - (T e) R)).sym z - ((hom 2) (yy e)).sym z -/ exact inner_sub_right ..⟩
  have i := (H.invt_T h.invt).cut (· = 2 * t + 2)
  --> i : Invt ((cut fun x => deg x = 2 * t + 2) ((T e) R))
  have b := H.tail_row (a := 2 * t + 2) (by cuts) (by omega) i h.invt
  --> b : |⟪(cut fun x => deg x = 2 * t + 2) ((T e) R), (T e) R⟫ - ⟪(cut fun x => deg x = 2 * t + 2) ((T e) R), (lo e) R⟫| ≤ ‖(cut fun x => deg x = 2 * t + 2) ((T e) R)‖ * √(opEdge e 5 ^ 2 * ‖R‖ ^ 2 - (opEdge e 5 ^ 2 - (edge e 0 0 fun x => x = 2 * t + 2) ^ 2) * ‖(lift (XX e)) R‖ ^ 2)
  have c := H.lo_band (x := hom (2 * t + 2) (T e R)) (a := 2 * t + 2) (b := 2 * t + 3) (by cuts) (rem_band h) (by unfold opFrom; omega) (H.mirror h.invt)
  --> c : |⟪(hom (2 * t + 2)) ((T e) R), (lo e) R⟫| ≤ opLow e 0 (2 * t + 2) (2 * t + 3) (opFrom e t) 0 * (‖(hom (2 * t + 2)) ((T e) R)‖ * ‖R‖)
  have w : ‖R‖ ^ 2 - ‖lift (XX e) R‖ ^ 2 ≤ opDel e t 1 := le_min (H.weak H.vec h) (by grw [← h.norm]; /-> ⊢ ‖R‖ ^ 2 - ‖(lift (XX e)) R‖ ^ 2 ≤ ‖R‖ ^ 2 -/ simp)
  have q := sub_nonneg.2 (pow_le_pow_left₀ (by positivity) (H.edge_le (· = 2 * t + 2)) 2)
  --> q : 0 ≤ opEdge e 5 ^ 2 - (edge e 0 0 fun x => x = 2 * t + 2) ^ 2
  have := (@del_pos e t).2
  --> this : 0 ≤ opDel e t 2
  have : 0 ≤ opLow e 0 (2 * t + 2) (2 * t + 3) (opFrom e t) 0 := by unfold opLow; /-> ⊢ 0 ≤ have f := fun n => √(opMax e n 0 (2 * t + 2) (2 * t + 3) (opFrom e t) 0 21); min (f 0) (min (f 1) (f 2)) -/ positivity
  grw [norm_le_norm_sub_add _ (hom (2 * t + 2) (T e R)), ← map_sub, sub_right_comm, a, opMiss, ← p]
  --> ⊢ (if t = 0 then layYErr e 0 2 else layY4Err e) + ‖(hom (2 * t + 2)) ((T e) R)‖ ≤ opDel e t 0 + √(opDel e t 1 * opEdge e 5 ^ 2 + opDel e t 2 * (edge e 0 0 fun x => x = 2 * t + 2) ^ 2)
  simp only [opDel.eq_1 e t 0, if_true]; grw [← h.norm, add_assoc]
  --> ⊢ … ≤ (if t = 0 then layYErr e 0 2 else layY4Err e) + (opLow e 0 (2 * t + 2) (2 * t + 3) (opFrom e t) 0 * ‖R‖ + …)
  refine add_le_add_right (norm_le_of (by positivity) ?_) _
  --> ⊢ |⟪(hom (2 * t + 2)) ((T e) R), (hom (2 * t + 2)) ((T e) R)⟫| ≤ … * ‖(hom (2 * t + 2)) ((T e) R)‖
  grw [show _ - _ * ‖lift (XX e) R‖ ^ 2 ≤ opDel e t 1 * opEdge e 5 ^ 2 + opDel e t 2 * edge e 0 0 (· = 2 * t + 2) ^ 2 from ?_] at b
  --> b : … ≤ … * √(opDel e t 1 * opEdge e 5 ^ 2 + opDel e t 2 * …)
  · simp only [← inner_cut _ (hom _ _), cut_cut, and_self]; /-> ⊢ |⟪(cut fun x => deg x = 2 * t + 2) ((T e) R), (T e) R⟫| ≤ … -/ linarith only [c, (abs_sub_abs_le_abs_sub ..).trans b]
  --> ⊢ opEdge e 5 ^ 2 * ‖R‖ ^ 2 - (opEdge e 5 ^ 2 - …) * ‖(lift (XX e)) R‖ ^ 2 ≤ opDel e t 1 * opEdge e 5 ^ 2 + opDel e t 2 * (edge e 0 0 fun x => x = 2 * t + 2) ^ 2
  grw [show opDel e t 2 = layRest .. ^ 2 - opDel e t 1 from rfl, ← h.norm]; /-> ⊢ … ≤ opDel e t 1 * opEdge e 5 ^ 2 + (‖R‖ ^ 2 - opDel e t 1) * … -/ linarith only [mul_le_mul_of_nonneg_left w q]

theorem hom_yy (h : k ≠ 2 ∧ k ≠ 4) : hom k (yy e) = 0 := by rw [← H.vecs.split]; /-> ⊢ (hom k) ((hom 2) (yy e) + (hom 4) (yy e)) = 0 -/ cuts

theorem tot (k) : ‖hom k (yy e)‖ ^ 2 = opTot e 0 k := by
  have := Fact.mk H.toSect
  --> this : Fact (Sect e)
  have S : Short (1 : Sq (Mode e)) := fun _ => by simp
  rw [← H.vecs.tot 1 0 k two_pos S (by rw [transpose_one, one_mul, bl_one]; congr; /-> ⊢ (fun x i j => if i = j then 1 else 0) = opDamp e 0 -/ simp [funext_iff, opDamp])]
  --> ⊢ ‖(hom k) (yy e)‖ ^ 2 = ‖(lift 1) ((hom k) (yy e))‖ ^ 2
  congr 2; ext; /-> z✝ : Mode e → ℝ  ⊢ ((hom k) (yy e)).sym z✝ = ((lift 1) ((hom k) (yy e))).sym z✝ -/ simp [S.sym]

theorem image_yy (k) : ‖hom k (band 2 0 (lo e (yy e)))‖ ^ 2 ≤ slNorm e k := (H.expl H.vecs H.imgs).elim fun _ h => h.image k

theorem beyond (h : 20 < k) : slNorm e k = 0 ∧ opTot e 0 k = 0 := by
  have := H.top
  --> this : 12 ≤ opTop e ∧ opTop e ≤ 16
  have a (j l z) (p : j ≤ 4) : opBlk e (k - j) l z = 0 := if_neg (by omega)
  have b (j) (p : j ≤ 1) : ¬k - j + 4 ≤ opTop e := by omega
  rw [← H.tot, H.hom_yy (by omega)]
  --> ⊢ slNorm e k = 0 ∧ ‖0‖ ^ 2 = 0
  simp [slNorm, slFar, slFall, a, b, show ∀ l z, opBlk e k l z = 0 from (a 0 · · four_pos.le), show 2 ≤ k ∧ 4 ≤ k ∧ ¬k + 4 ≤ opTop e by omega, slMax]

theorem mid (k) : |⟪hom k (yy e), hom k (band 2 0 (lo e (yy e)))⟫ - slMid e 0 k| ≤ slMid e 1 k := by
  obtain ⟨_, E⟩ := H.expl H.vecs H.imgs
  --> w✝ : Chan (opCy e • XX e) (bl (opS e)) (slSy e);  E : Expl w✝
  have a := abs_le.1 (E.pair two_pos); have b := abs_le.1 (E.pair one_lt_two); have c := abs_le.1 (image_x₂ ⟨H.spec 3 (by decide), H.gam⟩ H.toBase)
  --> a : -slPair e 1 0 ≤ ⟪(hom (2 * 0 + 2)) (yy e), (lo e) ((hom 4) (yy e))⟫ - slPair e 0 0 ∧ ⟪(hom (2 * 0 + 2)) (yy e), (lo e) ((hom 4) (yy e))⟫ - slPair e 0 0 ≤ slPair e 1 0
  --> b : -slPair e 1 1 ≤ ⟪(hom (2 * 1 + 2)) (yy e), (lo e) ((hom 4) (yy e))⟫ - slPair e 0 1 ∧ ⟪(hom (2 * 1 + 2)) (yy e), (lo e) ((hom 4) (yy e))⟫ - slPair e 0 1 ≤ slPair e 1 1
  --> c : -(opEps e 2 0 * opIp e 0) ≤ ⟪x₂ e, (T e) (x₂ e)⟫ - opIp e 1 ∧ ⟪x₂ e, (T e) (x₂ e)⟫ - opIp e 1 ≤ opEps e 2 0 * opIp e 0
  rw [show x₂ e = hom 2 (yy e) by ext; rw [sym_x₂, H.vecs.two], H.tail_zero] at c
  --> c : -(opEps e 2 0 * opIp e 0) ≤ ⟪(hom 2) (yy e), (lo e) ((hom 2) (yy e))⟫ - opIp e 1 ∧ ⟪(hom 2) (yy e), (lo e) ((hom 2) (yy e))⟫ - opIp e 1 ≤ opEps e 2 0 * opIp e 0
  by_cases h : k = 2 ∨ k = 4; swap; /-> h : ¬(k = 2 ∨ k = 4) -/ simp [H.hom_yy, slMid, not_or.1 h]
  --> h : k = 2 ∨ k = 4
  rw [hom_cut (In 2 0), if_pos (by omega), ← inner_cut, cut_cut]; nth_rw 2 [← H.vecs.split]
  --> ⊢ |⟪(cut fun n => deg n = k ∧ deg n = k) (yy e), (lo e) ((hom 2) (yy e) + (hom 4) (yy e))⟫ - slMid e 0 k| ≤ slMid e 1 k
  obtain rfl | rfl := h <;> simp only [slMid, and_self, map_add, inner_add_right, abs_le, Nat.reduceEqDiff, reduceIte, hom, Nat.reduceMul, Nat.reduceAdd] at a b ⊢ <;>
    constructor <;> linarith only [a, b, c, H.lo_symm (hom 2 (yy e)) (hom 4 (yy e))]

theorem image : ‖T e (defect e)‖ ≤ opTd e 0 + opTd e 1 * ‖defect e‖ := by
  have v := sub_pos.2 ((fact% H.th opSchur) e H.he).2
  --> v : 0 < 1 - layV0 e
  have n {x : Fock (Mode e)} {f : ℕ → ℝ} (h : ∀ k, ‖hom k x‖ ^ 2 ≤ f k) (z : ∀ k, 20 < k → f k = 0) : ‖x‖ ≤ √(∑ k ∈ range 21, f k) :=
    le_sqrt_of_sq_le (hasSum_le h (hasSum_sq x) (hasSum_sum_of_ne_finset_zero fun k h => z k (by simpa using! h)))
  have y : band 2 5 (yy e) = yy e := by rw [← H.vecs.split]; /-> ⊢ (band 2 5) ((hom 2) (yy e) + (hom 4) (yy e)) = (hom 2) (yy e) + (hom 4) (yy e) -/ cuts
  have c : ‖band 2 0 (T e (yy e) - lo e (yy e))‖ ≤ opEdge e 5 * ‖yy e‖ := norm_le_of (by positivity [H.edge_pos 5]) (by
    --> ⊢ |⟪(band 2 0) ((T e) (yy e) - (lo e) (yy e)), (band 2 0) ((T e) (yy e) - (lo e) (yy e))⟫| ≤ opEdge e 5 * ‖yy e‖ * ‖(band 2 0) ((T e) (yy e) - (lo e) (yy e))‖
    grw [← inner_cut, idem, inner_sub_right, H.tail_band (idem ..) y rfl, min_le_right]; /-> ⊢ opEdge e 5 * (… * ‖yy e‖) ≤ opEdge e 5 * ‖yy e‖ * ‖(band 2 0) ((T e) (yy e) - (lo e) (yy e))‖ -/ linarith only [])
  have d : ‖band 0 0 (T e (defect e))‖ ≤ ‖hom 0 (T e (defect e))‖ + ‖band 2 0 (T e (band 0 0 (defect e)))‖ := by grw [even H.invt, ← norm_add_le]; /-> ⊢ ‖(band 0 0) ((T e) (defect e))‖ ≤ ‖(hom 0) ((T e) (defect e)) + (band 2 0) ((T e) (defect e))‖ -/ exact (congrArg _ (by cuts)).le
  have o := (H.cuts 0 two_pos).overlap 1
  --> o : |⟪V e, (T e ^ 1) (defect e)⟫| ≤ layEps e
  have m (t l) := H.rho (H.invt.sub H.vecs.invt) 2 0 (2 * t + 2) _ (by omega) (band_hom .. ▸ H.miss l (H.edge_le _))
  --> m : ∀ t < 2, ‖(band 2 0) ((T e) ((band (2 * t + 2) (2 * t + 2 + 1)) (defect e - yy e)))‖ ≤ opRho e 2 0 (2 * t + 2) (2 * t + 2 + 1) * opMiss e t (opEdge e 5)
  rw [even (H.invt_T H.invt), show band 0 0 (defect e) = band 0 1 (defect e) + band 2 3 (defect e - yy e) + band 4 5 (defect e - yy e) + band 6 0 (defect e) + band 2 5 (yy e) by cuts] at d
  --> d : ‖(T e) (defect e)‖ ≤ ‖(hom 0) ((T e) (defect e))‖ + ‖(band 2 0) ((T e) ((band 0 1) (defect e) + (band 2 3) (defect e - yy e) + (band 4 5) (defect e - yy e) + (band 6 0) (defect e) + (band 2 5) (yy e)))‖
  simp only [map_add, y, pow_one] at d o
  --> d : ‖(T e) (defect e)‖ ≤ ‖(hom 0) ((T e) (defect e))‖ + ‖(band 2 0) ((T e) ((band 0 1) (defect e))) + (band 2 0) ((T e) ((band 2 3) (defect e - yy e))) + (band 2 0) ((T e) ((band 4 5) (defect e - yy e))) + (band 2 0) ((T e) ((band 6 0) (defect e))) + (band 2 0) ((T e) (yy e))‖
  --> o : |⟪V e, (T e) (defect e)⟫| ≤ layEps e
  have := H.edge_pos 5
  --> this : 0 ≤ opEdge e 5
  grw [H.zero_le, o, norm_add_le, norm_add₄_le, H.rho H.invt 2 0 0 1 rfl H.low, m 0 two_pos, m 1 one_lt_two, H.rho H.invt 2 0 6 0 rfl (norm_cut ..),
    norm_le_norm_sub_add (band 2 0 _) (band 2 0 (lo e (yy e))), ← map_sub, c, n H.image_yy fun _ h => (H.beyond h).1, n (H.tot · |>.le) fun _ h => (H.beyond h).2] at d
  --> d : ‖(T e) (defect e)‖ ≤ layEps e + layV0 e * ‖(T e) (defect e)‖ + (opRho e 2 0 0 1 * opD0 e + opRho e 2 0 (2 * 0 + 2) (2 * 0 + 2 + 1) * opMiss e 0 (opEdge e 5) + opRho e 2 0 (2 * 1 + 2) (2 * 1 + 2 + 1) * opMiss e 1 (opEdge e 5) + opRho e 2 0 6 0 * ‖defect e‖ + (opEdge e 5 * √(∑ k ∈ range 21, opTot e 0 k) + √(∑ k ∈ range 21, slNorm e k)))
  rw [opTd, opTd, if_pos rfl, if_neg one_ne_zero, div_mul_eq_mul_div, ← add_div, le_div_iff₀ v]; /-> ⊢ ‖(T e) (defect e)‖ * (1 - layV0 e) ≤ layEps e + √(∑ a ∈ range 21, slNorm e a) + opEdge e 5 * √(∑ a ∈ range 21, opTot e 0 a) + opRho e 2 0 0 1 * opD0 e + opRho e 2 0 2 3 * opMiss e 0 (opEdge e 5) + opRho e 2 0 4 5 * opMiss e 1 (opEdge e 5) + opRho e 2 0 6 0 * ‖defect e‖ -/ linarith only [d]

theorem schur (lc : cs < 20) (h : band 2 0 x = x) (i : Invt x) : |⟪x, lo e x⟫| ≤ wt (opLam e cs 0) 0 x + ∑ k ∈ range (opTop e + 1), opLam e cs 1 k * ‖lift (XX e) (hom k x)‖ ^ 2 := by
  have p := ((fact% H.th opMults) e H.he cs lc).1 0 four_pos
  --> p : ∀ a < 21, 0 < opLam e cs 0 a
  obtain ⟨C, G, F, h⟩ := H.form_lo four_pos h h rfl (H.mirror i)
  --> C : Chan (opC e 0 • XX e) (bl (opS e)) (opSig e 0);  G : Fock (Act e) →L[ℝ] Fock (Act e)
  --> F : C.Form x x G ⟪x, (lo e) x⟫
  --> h : ∀ (m : Mode e ⊕ Mode e ⊕ Mode e → ℕ), opSig e 0 ^ deg m * |⟪(C.sl m) x, G ((C.sl m) x)⟫| ≤ ∑ k ∈ range (opTop e + 1), ∑ l ∈ range (opTop e + 1), ‖(hom k) ((C.sl m) x)‖ * opEnt e 0 0 2 0 2 0 (min (deg m) 20) k l * ‖(hom l) ((C.sl m) x)‖
  refine F.le_wt _ _ fun m => (h m).trans ?_
  --> m : Mode e ⊕ Mode e ⊕ Mode e → ℕ
  --> ⊢ ∑ k ∈ range (opTop e + 1), ∑ l ∈ range (opTop e + 1), ‖(hom k) ((C.sl m) x)‖ * opEnt e 0 0 2 0 2 0 (min (deg m) 20) k l * ‖(hom l) ((C.sl m) x)‖ ≤ wt (opLam e cs 0) (deg m) ((C.sl m) x) + if m = 0 then … else 0
  have q := (fact% H.th opPsd) e H.he (min (deg m) 20 + 21 * cs + 40) (by omega)
  simp only [le_add_self.not_gt, if_false, Nat.add_sub_cancel, digit (show min (deg m) 20 < 21 by omega)] at q
  --> q : psd (opTop e + 1) fun k l => (if k = l then opDiag e cs (min (deg m) 20) k else 0) - opEnt e 0 0 2 0 2 0 (min (deg m) 20) k l
  specialize q (‖hom · (C.sl m x)‖)
  --> q : 0 ≤ ∑ i ∈ range (opTop e + 1), ∑ j ∈ range (opTop e + 1), ‖(hom i) ((C.sl m) x)‖ * (fun k l => …) i j * ‖(hom j) ((C.sl m) x)‖
  simp +contextual only [mul_sub, sub_mul, sum_sub_distrib, sub_nonneg, mul_ite, ite_mul, mul_zero, zero_mul, sum_ite_eq, if_true, opDiag] at q
  --> q : ∑ x_1 ∈ range (opTop e + 1), ∑ x_2 ∈ range (opTop e + 1), ‖(hom x_1) ((C.sl m) x)‖ * opEnt e 0 0 2 0 2 0 (min (deg m) 20) x_1 x_2 * ‖(hom x_2) ((C.sl m) x)‖ ≤ ∑ x_1 ∈ range (opTop e + 1), ‖(hom x_1) ((C.sl m) x)‖ * (opLam e cs 0 (min (x_1 + min (deg m) 20) 20) + if min (deg m) 20 = 0 then opLam e cs 1 x_1 / (opC e 0 ^ x_1) ^ 2 else 0) * ‖(hom x_1) ((C.sl m) x)‖
  grw [← sum_le_hasSum (range (opTop e + 1)) (fun _ _ => mul_nonneg (p _ (by omega)).le (sq_nonneg _)) (hasSum_wt ..), ite_sum_zero, ← sum_add_distrib]
  --> ⊢ … ≤ ∑ x_1 ∈ range (opTop e + 1), (opLam e cs 0 (min (x_1 + deg m) 20) * ‖(hom x_1) ((C.sl m) x)‖ ^ 2 + if m = 0 then opLam e cs 1 x_1 * ‖(lift (XX e)) ((hom x_1) x)‖ ^ 2 else 0)
  simp only [sum_range] at q ⊢
  --> q : ∑ i, ∑ i_1, ‖(hom ↑i) ((C.sl m) x)‖ * opEnt e 0 0 2 0 2 0 (min (deg m) 20) ↑i ↑i_1 * ‖(hom ↑i_1) ((C.sl m) x)‖ ≤ ∑ i, ‖(hom ↑i) ((C.sl m) x)‖ * (opLam e cs 0 (min (↑i + min (deg m) 20) 20) + if min (deg m) 20 = 0 then opLam e cs 1 ↑i / (opC e 0 ^ ↑i) ^ 2 else 0) * ‖(hom ↑i) ((C.sl m) x)‖
  --> ⊢ ∑ i, ∑ i_1, ‖(hom ↑i) ((C.sl m) x)‖ * opEnt e 0 0 2 0 2 0 (min (deg m) 20) ↑i ↑i_1 * ‖(hom ↑i_1) ((C.sl m) x)‖ ≤ ∑ i, (opLam e cs 0 (min (↑i + deg m) 20) * ‖(hom ↑i) ((C.sl m) x)‖ ^ 2 + if m = 0 then opLam e cs 1 ↑i * ‖(lift (XX e)) ((hom ↑i) x)‖ ^ 2 else 0)
  refine q.trans_eq (sum_congr rfl fun k _ => ?_)
  --> k : Fin (opTop e + 1);  x✝ : k ∈ univ
  --> ⊢ ‖(hom ↑k) ((C.sl m) x)‖ * (opLam e cs 0 (min (↑k + min (deg m) 20) 20) + if min (deg m) 20 = 0 then opLam e cs 1 ↑k / (opC e 0 ^ ↑k) ^ 2 else 0) * ‖(hom ↑k) ((C.sl m) x)‖ = opLam e cs 0 (min (↑k + deg m) 20) * ‖(hom ↑k) ((C.sl m) x)‖ ^ 2 + if m = 0 then opLam e cs 1 ↑k * ‖(lift (XX e)) ((hom ↑k) x)‖ ^ 2 else 0
  simp only [show min (k + min (deg m) 20) 20 = min (k + deg m) 20 by omega, show min (deg m) 20 = 0 ↔ m = 0 by simp [deg_eq_zero]]
  --> ⊢ ‖(hom ↑k) ((C.sl m) x)‖ * (opLam e cs 0 (min (↑k + deg m) 20) + if m = 0 then … else 0) * ‖(hom ↑k) ((C.sl m) x)‖ = …
  split; swap; /-> h✝ : ¬m = 0  ⊢ ‖(hom ↑k) ((C.sl m) x)‖ * (opLam e cs 0 (min (↑k + deg m) 20) + 0) * ‖(hom ↑k) ((C.sl m) x)‖ = … + 0 -/ ring
  --> h✝ : m = 0
  --> ⊢ ‖(hom ↑k) ((C.sl m) x)‖ * (opLam e cs 0 (min (↑k + deg m) 20) + …) * ‖(hom ↑k) ((C.sl m) x)‖ = … + …
  have S := H.one.some.short
  --> S : Short (XX e)
  rw [‹m = 0›, C.sl_zero, hom_scale (y := lift (XX e) x) (c := opC e 0) fun z => by dots [C.short.sym, S.sym], S.cut (· = k.1)]
  --> ⊢ ‖opC e 0 ^ ↑k • (lift (XX e)) ((cut fun x => deg x = ↑k) x)‖ * (opLam e cs 0 (min (↑k + deg 0) 20) + …) * ‖opC e 0 ^ ↑k • (lift (XX e)) ((cut fun x => deg x = ↑k) x)‖ = opLam e cs 0 (min (↑k + deg 0) 20) * ‖opC e 0 ^ ↑k • (lift (XX e)) ((cut fun x => deg x = ↑k) x)‖ ^ 2 + …
  have := (H.data.2.2.2.2 0 four_pos).1
  --> this : 0 < opC e 0
  rw [norm_smul_of_nonneg (by positivity)]; /-> ⊢ opC e 0 ^ ↑k * ‖…‖ * … * (opC e 0 ^ ↑k * ‖…‖) = opLam e cs 0 (min (↑k + deg 0) 20) * (opC e 0 ^ ↑k * ‖…‖) ^ 2 + … -/ field

theorem misses (lc : cs < 20) (S : piece e 0 0 (· ≤ 4 ∨ · ≤ 4) ≤ opOut e (cs + 1)) :
    opNeed e cs 2 * ‖hom 2 (defect e - yy e)‖ ^ 2 + opNeed e cs 4 * ‖hom 4 (defect e - yy e)‖ ^ 2 ≤ opCase e cs := by
  obtain ⟨p, q, -⟩ := (fact% H.th opMults) e H.he cs lc
  --> p : ∀ z < 4, ∀ a < 21, 0 < opLam e cs z a;  q : ∀ t < 2, 0 ≤ opNeed e cs (2 * t + 2)
  have a (t) (l : t < 2) {b} (h : opPrice e cs t * opDel e t 2 ≤ b) : opNeed e cs (2 * t + 2) * ‖hom (2 * t + 2) (defect e - yy e)‖ ^ 2
      ≤ opPrice e cs t * (opDel e t 0 ^ 2 / opLam e cs 3 (t + 3) + opDel e t 1 * opEdge e 5 ^ 2) + b * edge e 0 0 (· = 2 * t + 2) ^ 2 := by
    specialize p 3 (by decide) (t + 3) (by omega); specialize q t l
    --> q : 0 ≤ opNeed e cs (2 * t + 2);  p : 0 < opLam e cs 3 (t + 3)
    obtain ⟨_, _⟩ := @del_pos e t
    --> left✝ : 0 ≤ opDel e t 1;  right✝ : 0 ≤ opDel e t 2
    grw [H.miss l le_rfl, opMiss, add_sq, amgm p, sq_sqrt (by positivity), ← h, opPrice]; exact le_of_eq (by field)
  have : 0 ≤ opPrice e cs 0 * opDel e 0 2 := mul_nonneg (mul_nonneg (q 0 two_pos) (by positivity [p 3 (by decide) 3 (by decide)])) del_pos.2
  grw [a 0 two_pos (le_max_left _ (opPrice e cs 1 * opDel e 1 2)), a 1 one_lt_two (le_max_right (opPrice e cs 0 * opDel e 0 2) _), opCase, ← S, mul_pow _ (piece e 0 0 (· ≤ 4 ∨ · ≤ 4) : ℝ),
    ← piece_add e 0 0 (· = 2 ∨ · = 2) (· = 4 ∨ · = 4) (· ≤ 4 ∨ · ≤ 4) (by have := H.top; omega), sum_range_succ, sum_range_one]
  simp only [edge, Nat.reduceMul, Nat.reduceAdd]; linarith only []

theorem theta {i} (l : i < 2) (hx : x = band 2 0 (defect e)) : (-1) ^ i * ⟪x, T e x⟫ ≤ opLevel e i + opGain e * ‖defect e‖ ^ 2 := by
  obtain ⟨cs, S⟩ := H.share
  --> cs : ℕ
  --> S : cs < 20 ∧ ↑(piece e 0 0 fun x1 x2 => 4 < x1 ∧ 4 < x2) ≤ opIn e cs ∧ ↑(piece e 0 0 fun x1 x2 => x1 ≤ 4 ∨ x2 ≤ 4) ≤ opOut e (cs + 1)
  obtain ⟨p, -, q⟩ := (fact% H.th opMults) e H.he cs S.1
  --> p : ∀ z < 4, ∀ a < 21, 0 < opLam e cs z a;  q : ∀ a < 21, a = 2 ∨ a = 4 ∨ opNeed e cs a ≤ 0
  have := ((fact% H.th opSchur) e H.he).1
  --> this : 0 ≤ opGain e
  obtain ⟨g, hg⟩ : ∃ g, g = x - yy e := exists_eq
  have b : band 2 0 g = g ∧ band 2 0 (yy e) = yy e ∧ hom 2 (defect e - yy e) = hom 2 g ∧ hom 4 (defect e - yy e) = hom 4 g := by
    rw [hg, hx, ← H.vecs.split]; split_ands <;> cuts
  have v : Invt x := hx ▸ H.invt.cut _
  have A := H.schur S.1 b.1 (hg ▸ v.sub H.vecs.invt); have B := H.tail_share S v
  --> A : |⟪g, (lo e) g⟫| ≤ wt (opLam e cs 0) 0 g + ∑ k ∈ range (opTop e + 1), opLam e cs 1 k * ‖(lift (XX e)) ((hom k) g)‖ ^ 2
  --> B : |⟪x, (T e) x⟫ - ⟪x, (lo e) x⟫| ≤ wt (opCost e cs) 0 x + -∑ k ∈ range (opTop e + 1), opSaved e cs k * ‖(lift (XX e)) ((hom k) x)‖ ^ 2
  grw [← (fact% H.th opCases) e H.he cs S.1 i (by omega), ← H.misses S.1 S.2.2, b.2.2.1, b.2.2.2, ← norm_cut (In 2 0 <| deg ·) (defect e), ← hx]
  --> ⊢ (-1) ^ i * ⟪x, (T e) x⟫ ≤ ∑ a ∈ range 21, opConst e i a (opGain e - opCost e cs a) (opLam e cs 2 a) + (opNeed e cs 2 * ‖(hom 2) g‖ ^ 2 + opNeed e cs 4 * ‖(hom 4) g‖ ^ 2) + opGain e * ‖x‖ ^ 2
  clear hx; obtain rfl := eq_sub_iff_add_eq.1 hg
  --> hg : g = g + yy e - yy e;  v : Invt (g + yy e)
  --> B : |⟪g + yy e, (T e) (g + yy e)⟫ - ⟪g + yy e, (lo e) (g + yy e)⟫| ≤ wt (opCost e cs) 0 (g + yy e) + -∑ k ∈ range (opTop e + 1), opSaved e cs k * ‖(lift (XX e)) ((hom k) (g + yy e))‖ ^ 2
  --> ⊢ (-1) ^ i * ⟪g + yy e, (T e) (g + yy e)⟫ ≤ … + opGain e * ‖g + yy e‖ ^ 2
  have f (f n) := hasSum_finite f (range (n + 1)) fun _ => mem_range_succ_iff
  --> f : ∀ (f : ℕ → ℝ) (n : ℕ), HasSum (fun j => if j ≤ n then f j else 0) (∑ j ∈ range (n + 1), f j)
  have z (x) := hasSum_inner_hom x (band 2 0 (lo e (yy e)))
  --> z : ∀ (x : Fock (Mode e)), HasSum (fun k => ⟪(hom k) x, (hom k) ((band 2 0) ((lo e) (yy e)))⟫) ⟪x, (band 2 0) ((lo e) (yy e))⟫
  have := hasSum_le (fun k => ?_) ((((hasSum_wt (opLam e cs 0) 0 g).add (f (fun k => opLam e cs 1 k * ‖lift (XX e) (hom k g)‖ ^ 2) (opTop e))).add
    ((hasSum_wt (opCost e cs) 0 (g + yy e)).sub (f (fun k => opSaved e cs k * ‖lift (XX e) (hom k (g + yy e))‖ ^ 2) (opTop e)))).add ((((z g).mul_left 2).add (z (yy e))).mul_left ((-1) ^ i)))
    ((((hasSum_ite_eq 2 (opNeed e cs 2 * ‖hom 2 g‖ ^ 2)).add (hasSum_ite_eq 4 (opNeed e cs 4 * ‖hom 4 g‖ ^ 2))).add ((hasSum_sq (g + yy e)).mul_left (opGain e))).add
    (hasSum_sum_of_ne_finset_zero (s := range 21) (f := fun a => opConst e i a (opGain e - opCost e cs (min a 20)) (opLam e cs 2 (min a 20))) fun k h => by
      --> k : ℕ;  h : k ∉ range 21
      --> ⊢ opConst e i k (opGain e - opCost e cs (min k 20)) (opLam e cs 2 (min k 20)) = 0
      simp at h; /-> h : 21 ≤ k -/ simp [opConst, H.beyond h, slMid, show k ≠ 2 ∧ k ≠ 4 by omega]))
  · simp +contextual only [← inner_cut, b, show ∀ a ∈ range 21, min a 20 = a by grind] at this
    have : ⟪g + yy e, lo e (g + yy e)⟫ = ⟪g, lo e g⟫ + 2 * ⟪g, lo e (yy e)⟫ + ⟪yy e, lo e (yy e)⟫ := by simp only [map_add, inner_add_left, inner_add_right, H.lo_symm (yy e) g]; /-> ⊢ ⟪g, (lo e) g⟫ + ⟪g, (lo e) (yy e)⟫ + (⟪g, (lo e) (yy e)⟫ + ⟪yy e, (lo e) (yy e)⟫) = … -/ ring
    rename_i t; obtain h | h := neg_one_pow_eq_or ℝ i <;> rw [h] at t ⊢ <;> linarith only [abs_le.1 A, abs_le.1 B, t, this]
  --> k : ℕ  ⊢ (long)
  replace p (z l) := p z l (min k 20) (by omega)
  --> p : ∀ z < 4, 0 < opLam e cs z (min k 20)  ⊢ (long)
  have a := degree (hom k g) _ _ i (opGain e - opCost e cs (min k 20)) (p 2 (by decide)) (H.image_yy k) (H.tot k) (H.mid k)
  --> a : (-1) ^ i * (2 * ⟪(hom k) g, (hom k) ((band 2 0) ((lo e) (yy e)))⟫ + ⟪(hom k) (yy e), (hom k) ((band 2 0) ((lo e) (yy e)))⟫) - (opGain e - opCost e cs (min k 20)) * ‖(hom k) g + (hom k) (yy e)‖ ^ 2 ≤ opConst e i k (opGain e - opCost e cs (min k 20)) (opLam e cs 2 (min k 20)) + (opLam e cs 2 (min k 20) - (opGain e - opCost e cs (min k 20))) * ‖(hom k) g‖ ^ 2
  --> ⊢ (long)
  have b : (if k ≤ opTop e then opLam e cs 1 k * ‖lift (XX e) (hom k g)‖ ^ 2 else 0) - (if k ≤ opTop e then opSaved e cs k * ‖lift (XX e) (hom k (g + yy e))‖ ^ 2 else 0)
      ≤ (opLam e cs 1 (min k 20) - opSaved e cs (min k 20)) * ‖hom k g‖ ^ 2 := by
    obtain h | h := lt_or_ge 4 k; /-> h : 4 < k -/ simp [opSaved, h, H.hom_yy (k := k) (by omega)]
    --> h : k ≤ 4
    specialize p 1 (by decide); have := H.top
    --> p : 0 < opLam e cs 1 (min k 20);  this : 12 ≤ opTop e ∧ opTop e ≤ 16
    simp only [opSaved, show min k 20 = k ∧ k ≤ opTop e by omega, h.not_gt, reduceIte] at p ⊢
    --> p : 0 < opLam e cs 1 k  ⊢ … - 0 * … ≤ (opLam e cs 1 k - 0) * ‖(hom k) g‖ ^ 2
    grw [ContinuousLinearMap.le_opNorm, H.lips.1.2.spec.2]; /-> ⊢ opLam e cs 1 k * (1 * ‖(hom k) g‖) ^ 2 - … ≤ … -/ simp
  have c : opNeed e cs (min k 20) * ‖hom k g‖ ^ 2 ≤ (if k = 2 then opNeed e cs 2 * ‖hom 2 g‖ ^ 2 else 0) + if k = 4 then opNeed e cs 4 * ‖hom 4 g‖ ^ 2 else 0 := by
    obtain rfl | rfl | h : k = 2 ∨ k = 4 ∨ k ≠ 2 ∧ k ≠ 4 := by omega
    --> ⊢ opNeed e cs (min 2 20) * ‖(hom 2) g‖ ^ 2 ≤ (if 2 = 2 then opNeed e cs 2 * ‖(hom 2) g‖ ^ 2 else 0) + if 2 = 4 then opNeed e cs 4 * ‖(hom 4) g‖ ^ 2 else 0
    simp; simp; grw [((q _ (by omega)).resolve_left (by omega)).resolve_left (by omega)]; /-> ⊢ 0 * ‖(hom k) g‖ ^ 2 ≤ … -/ simp [h]
  rw [opNeed] at c; rw [← map_add] at a; rw [add_zero]; /-> a : … - (opGain e - opCost e cs (min k 20)) * ‖(hom k) (g + yy e)‖ ^ 2 ≤ …;  c : (opLam e cs 0 (min k 20) + (opLam e cs 1 (min k 20) - opSaved e cs (min k 20)) + opLam e cs 2 (min k 20) + opCost e cs (min k 20) - opGain e) * ‖(hom k) g‖ ^ 2 ≤ …  ⊢ (long) -/ linarith only [a, b, c]

theorem poly {i} (h : i < 3) : rowVal e i ≤ opPoly e i 0 + opPoly e i 1 * ‖defect e‖ + opPoly e i 2 * ‖defect e‖ ^ 2 := by
  obtain rfl | l := eq_or_ne i 2
  --> h : 2 < 3  ⊢ rowVal e 2 ≤ opPoly e 2 0 + opPoly e 2 1 * ‖defect e‖ + opPoly e 2 2 * ‖defect e‖ ^ 2
  · grw [rowVal, if_pos rfl, H.image]; simp [opPoly]; /-> ⊢ (opTd e 0 + opTd e 1 * ‖defect e‖) ^ 2 ≤ opTd e 0 ^ 2 + 2 * opTd e 0 * opTd e 1 * ‖defect e‖ + opTd e 1 ^ 2 * ‖defect e‖ ^ 2 -/ linarith
  --> l : i ≠ 2
  have a := H.theta (i := i) (by omega) rfl
  --> a : (-1) ^ i * ⟪(band 2 0) (defect e), (T e) ((band 2 0) (defect e))⟫ ≤ opLevel e i + opGain e * ‖defect e‖ ^ 2
  have := (norm_nonneg _).trans H.low
  --> this : 0 ≤ opD0 e
  have : 0 ≤ layV0 e := sqrt_nonneg _
  have b : |⟪band 0 1 (defect e), T e (defect e)⟫| ≤ opD0 e * (layEps e + layV0 e * (opTd e 0 + opTd e 1 * ‖defect e‖)) := by
    grw [← idem, inner_cut, abs_real_inner_le_norm, H.low, band_hom, H.zero_le, H.image, ← (H.cuts 0 two_pos).overlap 1, pow_one]
  have c : ⟪band 0 1 (defect e), T e (band 0 1 (defect e))⟫ ≤ opD0 e * (opRho e 0 1 0 1 * opD0 e) := by
    grw [← H.rho H.invt 0 1 0 1 rfl H.low, ← H.low, ← real_inner_le_norm, ← inner_cut, idem]
  have d : 0 ≤ ⟪band 0 1 (defect e), T e (band 0 1 (defect e))⟫ := by
    rw [band_hom, vacuum, map_smul, inner_smul_right, real_inner_smul_left, ← mul_assoc, ← sq, ← Fock.sym.eq_1 (T e _), H.sym_T, psi, Psi]; /-> ⊢ 0 ≤ ⟪coh 0, defect e⟫ ^ 2 * (rexp (0 ⬝ᵥ bl (fokA e 0) *ᵥ 0) * ∑ q, rexp (quad (-blk (fokB e 0)) (blk (fokY e 0) *ᵥ chg q) (fokL e 0 - chg q ⬝ᵥ blk (fokC e 0) *ᵥ chg q / 2) ((incl e 0)ᵀ *ᵥ Lay.row e (fokX e 0) *ᵥ (0 - 0)))) -/ positivity
  nth_rw 1 2 3 4 [show band 2 0 (defect e) = band 0 0 (defect e) - band 0 1 (defect e) by cuts] at a
  --> a : (-1) ^ i * ⟪(band 0 0) (defect e) - (band 0 1) (defect e), (T e) ((band 0 0) (defect e) - (band 0 1) (defect e))⟫ ≤ …
  simp only [even H.invt, map_sub, inner_sub_left, inner_sub_right, H.symm (defect e) (band _ _ _)] at a
  --> a : (-1) ^ i * (⟪defect e, (T e) (defect e)⟫ - ⟪(band 0 1) (defect e), (T e) (defect e)⟫ - (⟪(band 0 1) (defect e), (T e) (defect e)⟫ - ⟪(band 0 1) (defect e), (T e) ((band 0 1) (defect e))⟫)) ≤ …
  obtain rfl | rfl : i = 0 ∨ i = 1 := by omega
  --> ⊢ rowVal e 0 ≤ opPoly e 0 0 + opPoly e 0 1 * ‖defect e‖ + opPoly e 0 2 * ‖defect e‖ ^ 2
  all_goals simp [rowVal, opPoly]; linarith only [a, abs_le.1 b, c, d]

theorem rows (i) (h : i < 3) : rowVal e i ≤ opRows e i 1 * ‖defect e‖ ^ 2 + opRows e i 0 := by
  have := (fact% H.th opGuessed) e H.he
  --> this : 0 < opGuess e
  grw [H.poly h, le_abs_self (opPoly e i 1), opRows, opRows, if_pos rfl, if_neg one_ne_zero]
  --> ⊢ opPoly e i 0 + |opPoly e i 1| * ‖defect e‖ + opPoly e i 2 * ‖defect e‖ ^ 2 ≤ (opPoly e i (2 * 1) + |opPoly e i 1| / 2 * (1 / opGuess e)) * ‖defect e‖ ^ 2 + (opPoly e i (2 * 0) + |opPoly e i 1| / 2 * opGuess e)
  refine (le_add_of_nonneg_right (b := |opPoly e i 1| / 2 * (‖defect e‖ - opGuess e) ^ 2 / opGuess e) (by positivity)).trans_eq (by field)

end All

theorem lin (H : ∀ e < fokCount, All e) (F : _root_.Op.Lin.facts) (i) (h : i < resCount) : ∑ t ∈ range 6, resC i t * effLog (resGeo i t) ≤ resBound i := by
  obtain ⟨a, b⟩ := fact% F opLin
  --> a : resCount ≤ 3 * fokCount
  --> b : ∀ e < (resCount + 2) / 3, ∀ i < 3, layRowOk e i (opRows e i 1) (opRows e i 0) = 1
  specialize H (i / 3) (by omega)
  --> H : All (i / 3)
  exact i.div_add_mod 3 ▸ (H.cuts 0 two_pos).lin H.rows (b _ (by omega)) (i.mod_lt three_pos)

end Cb.Op
end
end

section -- Tr.Norm
/-! Frobenius and operator norms, and the perturbation of traces. -/

set_option maxHeartbeats 100000
namespace Cb.Tr
open Finset Matrix Matrix.Norms.Frobenius

variable {l m n p : Type} [Fintype l] [Fintype m] [Fintype n] [Fintype p] {A B : Matrix m n ℝ} {a b r ε K : ℝ}

lemma norm_eq (A : Matrix m n ℝ) : ‖A‖ = √(∑ i, ∑ j, A i j ^ 2) := by simp [frobenius_norm_def, Real.sqrt_eq_rpow]

lemma sq_eq (A : Matrix m n ℝ) : ‖A‖ ^ 2 = ∑ j, ∑ i, A i j ^ 2 := by rw [norm_eq, Real.sq_sqrt (by positivity), sum_comm]

lemma sq_tr (A : Matrix m n ℝ) : ‖A‖ ^ 2 = trace (Aᵀ * A) := by rw [sq_eq]; simp only [sq]; rfl

lemma tr_le (A : Matrix m n ℝ) (B : Matrix n m ℝ) : |trace (A * B)| ≤ ‖A‖ * ‖B‖ := by
  refine abs_le_of_sq_le_sq ?_ (by positivity)
  rw [mul_pow, ← frobenius_norm_transpose A, sq_eq, sq_eq]
  simpa only [Fintype.sum_prod_type] using! sum_mul_sq_le_sq_mul_sq univ (fun x : m × n => A x.1 x.2) fun x => B x.2 x.1

structure Op (A : Matrix m n ℝ) (a : ℝ) : Prop where
  pos : 0 ≤ a
  le {p : Type} [Fintype p] (X : Matrix n p ℝ) : ‖A * X‖ ≤ a * ‖X‖

namespace Op

lemma of (h : ‖A‖ ≤ a) : Op A a := ⟨(norm_nonneg _).trans h, fun X => by grw [frobenius_norm_mul, h]⟩

lemma mono (h : Op A a) (k : a ≤ b) : Op A b := ⟨h.1.trans k, fun X => by grw [h.le, k]⟩

lemma near (h : Op A a) (k : ‖B - A‖ ≤ b) : Op B (a + b) :=
  ⟨add_nonneg h.1 (of k).1, fun X => by grw [norm_le_insert' (B * X) (A * X), ← Matrix.sub_mul, h.le, (of k).le, add_mul]⟩

lemma mul {B : Matrix n l ℝ} (h : Op A a) (k : Op B b) : Op (A * B) (a * b) :=
  ⟨mul_nonneg h.1 k.1, fun X => by have := h.1; /-> this : 0 ≤ a  ⊢ ‖A * B * X‖ ≤ a * b * ‖X‖ -/ grw [Matrix.mul_assoc, h.le, k.le, mul_assoc]⟩

lemma one [DecidableEq n] : Op (1 : Matrix n n ℝ) 1 := ⟨zero_le_one, by simp⟩

lemma pow [DecidableEq n] {A : Matrix n n ℝ} (h : Op A a) : ∀ k : ℕ, Op (A ^ k) (a ^ k)
  | 0 => one
  | k + 1 => (h.pow k).mul h

lemma tr (h : Op A a) : Op Aᵀ a := by
  refine ⟨h.1, fun X => ?_⟩
  --> X : Matrix m p✝ ℝ  ⊢ ‖Aᵀ * X‖ ≤ a * ‖X‖
  have : ‖Aᵀ * X‖ ^ 2 ≤ ‖X‖ * (a * ‖Aᵀ * X‖) := by
    grw [sq_tr, transpose_mul, Matrix.mul_assoc, le_abs_self (trace _), tr_le, transpose_transpose, h.le, frobenius_norm_transpose]
  nlinarith [mul_nonneg h.1 (norm_nonneg X)]

lemma right (h : Op A a) (X : Matrix p m ℝ) : ‖X * A‖ ≤ a * ‖X‖ := by simpa [← transpose_mul] using h.tr.le Xᵀ

lemma gram (h : Op (Aᵀ * A) 1) : Op A 1 := by
  refine ⟨h.1, fun X => le_of_sq_le_sq ?_ (by positivity)⟩
  --> X : Matrix n p✝ ℝ  ⊢ ‖A * X‖ ^ 2 ≤ (1 * ‖X‖) ^ 2
  grw [sq_tr, transpose_mul, Matrix.mul_assoc, le_abs_self (trace _), tr_le, ← Matrix.mul_assoc, h.le]; /-> ⊢ ‖Xᵀ‖ * (1 * ‖X‖) ≤ (1 * ‖X‖) ^ 2 -/ simp [sq]

end Op

variable [DecidableEq n]

open Classical in
noncomputable def proj (P : n → Prop) : Matrix n n ℝ := diagonal fun i => if P i then 1 else 0

variable {P Q : n → Prop}

@[simp] lemma proj_tr : (proj P)ᵀ = proj P := diagonal_transpose _

lemma proj_mul : proj P * proj Q = proj fun i => P i ∧ Q i := by simp [proj]; /-> ⊢ ∀ (i : n), (if Q i then if P i then 1 else 0 else 0) = if P i ∧ Q i then 1 else 0 -/ grind

@[simp] lemma proj_sq : proj P * proj P = proj P := by simp [proj_mul]

@[simp] lemma proj_proj (X : Matrix n p ℝ) : proj P * (proj P * X) = proj P * X := by simp [← Matrix.mul_assoc]

lemma op_proj : Op (proj P) 1 := by
  refine ⟨zero_le_one, fun X => ?_⟩
  --> X : Matrix n p✝ ℝ  ⊢ ‖proj P * X‖ ≤ 1 * ‖X‖
  simp only [norm_eq, one_mul]; gcongr √(∑ i, ∑ j, ?_)
  --> i : n;  a✝¹ : i ∈ univ;  j : p✝;  a✝ : j ∈ univ  ⊢ (proj P * X) i j ^ 2 ≤ X i j ^ 2
  simp [proj]; /-> ⊢ (if P i then X i j ^ 2 else 0) ≤ X i j ^ 2 -/ split <;> simp [sq_nonneg]

variable {A B G : Matrix n n ℝ} (hA : Op A r) (hB : Op B r) (h : ‖B - A‖ ≤ ε)
include hA hB h

lemma pow_near (k : ℕ) : ‖B ^ k - A ^ k‖ ≤ k * r ^ (k - 1) * ε := by
  induction' k with k ih
  --> ⊢ ‖B ^ 0 - A ^ 0‖ ≤ ↑0 * r ^ (0 - 1) * ε
  · simp
  --> ih : ‖B ^ k - A ^ k‖ ≤ ↑k * r ^ (k - 1) * ε
  --> ⊢ ‖B ^ (k + 1) - A ^ (k + 1)‖ ≤ ↑(k + 1) * r ^ (k + 1 - 1) * ε
  have := hA.1
  --> this : 0 ≤ r
  grw [show B ^ (k + 1) - A ^ (k + 1) = (B ^ k - A ^ k) * B + A ^ k * (B - A) by noncomm_ring, norm_add_le, hB.right, (hA.pow k).le, ih]
  --> ⊢ r * (↑k * r ^ (k - 1) * ε) + r ^ k * ‖B - A‖ ≤ ↑(k + 1) * r ^ (k + 1 - 1) * ε
  grw [h]; cases k <;> simp; apply le_of_eq; /-> ih : ‖B ^ (n✝ + 1) - A ^ (n✝ + 1)‖ ≤ ↑(n✝ + 1) * r ^ (n✝ + 1 - 1) * ε  ⊢ r * ((↑n✝ + 1) * r ^ n✝ * ε) + r ^ (n✝ + 1) * ε = (↑n✝ + 1 + 1) * r ^ (n✝ + 1) * ε -/ ring

lemma tr_near (hG : Op G b) (k : ℕ) (H : ∀ i j, i + j + 1 = k → ‖A ^ i * G * A ^ j‖ ≤ K) :
    |trace (G * B ^ k) - trace (G * A ^ k)| ≤ k * ((K + b * (k * r ^ (k - 2) * ε)) * ε) := by
  have e := sum_range_sub (fun j => trace (G * B ^ j * A ^ (k - j))) k
  --> e : ∑ i ∈ range k, ((G * B ^ (i + 1) * A ^ (k - (i + 1))).trace - (G * B ^ i * A ^ (k - i)).trace) = (G * B ^ k * A ^ (k - k)).trace - (G * B ^ 0 * A ^ (k - 0)).trace
  simp only [Nat.sub_self, pow_zero, mul_one, Nat.sub_zero] at e
  --> e : … = (G * B ^ k).trace - (G * A ^ k).trace
  grw [← e, abs_sum_le_sum_abs, sum_le_card_nsmul _ _ _ fun j hj => ?_, card_range, nsmul_eq_mul]
  --> j : ℕ;  hj : j ∈ range k
  --> ⊢ |(G * B ^ (j + 1) * A ^ (k - (j + 1))).trace - (G * B ^ j * A ^ (k - j)).trace| ≤ (K + b * (↑k * r ^ (k - 2) * ε)) * ε
  obtain ⟨i, rfl⟩ := Nat.exists_eq_add_of_lt (mem_range.1 hj)
  --> i : ℕ;  H : ∀ (i_1 j_1 : ℕ), i_1 + j_1 + 1 = j + i + 1 → ‖A ^ i_1 * G * A ^ j_1‖ ≤ K
  --> e : ∑ i_1 ∈ range (j + i + 1), ((G * B ^ (i_1 + 1) * A ^ (j + i + 1 - (i_1 + 1))).trace - (G * B ^ i_1 * A ^ (j + i + 1 - i_1)).trace) = (G * B ^ (j + i + 1)).trace - (G * A ^ (j + i + 1)).trace
  --> hj : j ∈ range (j + i + 1)
  --> ⊢ |(G * B ^ (j + 1) * A ^ (j + i + 1 - (j + 1))).trace - (G * B ^ j * A ^ (j + i + 1 - j)).trace| ≤ (K + b * (↑(j + i + 1) * r ^ (j + i + 1 - 2) * ε)) * ε
  have := hA.1; have := hG.1; have := (Op.of h).1
  --> this✝¹ : 0 ≤ r;  this✝ : 0 ≤ b;  this : 0 ≤ ε
  rw [show j + i + 1 - j = i + 1 by omega, show j + i + 1 - (j + 1) = i by omega, ← trace_sub, pow_succ' A, pow_succ B,
    show G * (B ^ j * B) * A ^ i - G * B ^ j * (A * A ^ i) = G * B ^ j * (B - A) * A ^ i by noncomm_ring, trace_mul_cycle, ← mul_assoc]
  --> ⊢ |(A ^ i * G * B ^ j * (B - A)).trace| ≤ (K + b * (↑(j + i + 1) * r ^ (j + i + 1 - 2) * ε)) * ε
  grw [tr_le, h, norm_le_insert' _ (A ^ i * G * A ^ j), H i j (by omega), ← mul_sub, ((hA.pow i).mul hG).le, pow_near hA hB h]
  --> ⊢ (K + r ^ i * b * (↑j * r ^ (j - 1) * ε)) * ε ≤ (K + b * (↑(j + i + 1) * r ^ (j + i + 1 - 2) * ε)) * ε
  gcongr (_ + ?_) * _
  --> ⊢ r ^ i * b * (↑j * r ^ (j - 1) * ε) ≤ b * (↑(j + i + 1) * r ^ (j + i + 1 - 2) * ε)
  cases' j with j
  --> H : ∀ (i_1 j : ℕ), i_1 + j + 1 = 0 + i + 1 → ‖A ^ i_1 * G * A ^ j‖ ≤ K
  --> e : ∑ i_1 ∈ range (0 + i + 1), ((G * B ^ (i_1 + 1) * A ^ (0 + i + 1 - (i_1 + 1))).trace - (G * B ^ i_1 * A ^ (0 + i + 1 - i_1)).trace) = (G * B ^ (0 + i + 1)).trace - (G * A ^ (0 + i + 1)).trace
  --> hj : 0 ∈ range (0 + i + 1)
  --> ⊢ r ^ i * b * (↑0 * r ^ (0 - 1) * ε) ≤ b * (↑(0 + i + 1) * r ^ (0 + i + 1 - 2) * ε)
  · simp; /-> ⊢ 0 ≤ b * ((↑i + 1) * r ^ (i - 1) * ε) -/ positivity
  --> H : ∀ (i_1 j_1 : ℕ), i_1 + j_1 + 1 = j + 1 + i + 1 → ‖A ^ i_1 * G * A ^ j_1‖ ≤ K
  --> e : ∑ i_1 ∈ range (j + 1 + i + 1), ((G * B ^ (i_1 + 1) * A ^ (j + 1 + i + 1 - (i_1 + 1))).trace - (G * B ^ i_1 * A ^ (j + 1 + i + 1 - i_1)).trace) = (G * B ^ (j + 1 + i + 1)).trace - (G * A ^ (j + 1 + i + 1)).trace
  --> hj : j + 1 ∈ range (j + 1 + i + 1)
  --> ⊢ r ^ i * b * (↑(j + 1) * r ^ (j + 1 - 1) * ε) ≤ b * (↑(j + 1 + i + 1) * r ^ (j + 1 + i + 1 - 2) * ε)
  grw [show j + 1 + i + 1 - 2 = j + i by omega, ← show j + 1 ≤ j + 1 + i + 1 by omega]; simp; apply le_of_eq; /-> ⊢ r ^ i * b * ((↑j + 1) * r ^ j * ε) = b * ((↑j + 1) * r ^ (j + i) * ε) -/ ring

end Cb.Tr
end

section -- Tr.Vacuum
/-! The top eigenvector of a finite matrix, and Wielandt's deflation. -/

set_option maxHeartbeats 400000
noncomputable section
namespace Cb.Tr
open Finset Matrix Matrix.Norms.Frobenius Numerics

variable {N : ℕ} {T U : Matrix (Fin N) (Fin N) ℝ} {V Ω o : Matrix (Fin N) Unit ℝ} {μ ε Λ : ℝ} {y : Fin N → ℝ}

def rot (U : Matrix (Fin N) (Fin N) ℝ) (y : Fin N → ℝ) := U * diagonal y * Uᵀ

lemma exists_rot (h : Tᵀ = T) : ∃ U y, Uᵀ * U = 1 ∧ T = rot U y := diagonalise h

lemma rot_pow (h : Uᵀ * U = 1) (m : ℕ) : rot U y ^ m = rot U (y ^ m) := by
  rw [rot, rot, ← diagonal_pow]; /-> ⊢ (U * diagonal y * Uᵀ) ^ m = U * diagonal y ^ m * Uᵀ -/ exact Units.conj_pow ⟨U, _, mul_eq_one_comm.1 h, h⟩ ..

lemma tr_rot (h : Uᵀ * U = 1) (m : ℕ) : trace (rot U y ^ m) = ∑ i, y i ^ m := by rw [rot_pow h, rot, trace_mul_cycle, h]; /-> ⊢ (1 * diagonal (y ^ m)).trace = ∑ i, y i ^ m -/ simp

lemma form_rot (h : Uᵀ * U = 1) (m : ℕ) : trace (Vᵀ * (rot U y ^ m * V)) = ∑ i, (Uᵀ * V) i () ^ 2 * y i ^ m := by
  trans trace ((Uᵀ * V)ᵀ * (diagonal (y ^ m) * (Uᵀ * V)))
  --> ⊢ (Vᵀ * (rot U y ^ m * V)).trace = ((Uᵀ * V)ᵀ * (diagonal (y ^ m) * (Uᵀ * V))).trace
  · rw [rot_pow h]; /-> ⊢ (Vᵀ * (rot U (y ^ m) * V)).trace = ((Uᵀ * V)ᵀ * (diagonal (y ^ m) * (Uᵀ * V))).trace -/ simp [rot, Matrix.mul_assoc]
  --> ⊢ ((Uᵀ * V)ᵀ * (diagonal (y ^ m) * (Uᵀ * V))).trace = ∑ i, (Uᵀ * V) i () ^ 2 * y i ^ m
  generalize Uᵀ * V = W
  --> W : Matrix (Fin N) Unit ℝ  ⊢ (Wᵀ * (diagonal (y ^ m) * W)).trace = ∑ i, W i () ^ 2 * y i ^ m
  rw [trace, Fintype.sum_unique, diag_apply, mul_apply]; congr! 1; simp; /-> x✝ : Fin N;  a✝ : x✝ ∈ univ  ⊢ W x✝ PUnit.unit * (y x✝ ^ m * W x✝ PUnit.unit) = W x✝ () ^ 2 * y x✝ ^ m -/ ring

def mom (d : Fin N → ℕ) (T : Matrix (Fin N) (Fin N) ℝ) (V : Matrix (Fin N) Unit ℝ) (x : ℕ) : ℝ :=
  if x % 3 = 2 then trace (Vᵀ * (T ^ (x / 3 - 2) * V)) else ∑ i, ((-1) ^ d i) ^ (x % 3) * (T ^ (x / 3)) i i

def sel (d : Fin N → ℕ) (a b i) := a ≤ d i ∧ (b = 0 ∨ d i < b) ∧ d i % 2 = a % 2

abbrev bd (d : Fin N → ℕ) (a b : ℕ) := proj (sel d a b)

lemma bd_pow {d : Fin N → ℕ} {a b m} (h : m ≠ 0) : bd d a b ^ m = bd d a b := IsIdempotentElem.pow_eq (by exact proj_sq) h

macro "bands" : tactic => `(tactic| (simp only [bd, proj, sel, ← diagonal_one, diagonal_mul_diagonal, diagonal_add]; (try rw [← diagonal_zero]); refine congrArg diagonal (funext fun i => ?_); grind))

variable {d : Fin N → ℕ}

lemma fixed (h : bd d 0 0 * T * Ω = μ • Ω) (k : μ ≠ 0) : bd d 0 0 * Ω = Ω := smul_right_injective _ k (by simp only [← Matrix.mul_smul, ← h, Matrix.mul_assoc, proj_proj])

lemma Op.join {P Q : Fin N → Prop} (h : Op (proj P * T) μ) (k : Op (proj Q * T) ε) (s : U = proj P + proj Q) (z : proj P * proj Q = 0 ∧ proj Q * proj P = 0) :
    Op (U * T) √(μ ^ 2 + ε ^ 2) := ⟨by positivity, fun X => le_of_sq_le_sq (by
  --> ⊢ ‖U * T * X‖ ^ 2 ≤ (√(μ ^ 2 + ε ^ 2) * ‖X‖) ^ 2
  grw [mul_pow, Real.sq_sqrt (by positivity), add_mul, ← mul_pow, ← mul_pow, ← h.le, ← k.le]
  --> ⊢ ‖U * T * X‖ ^ 2 ≤ ‖proj P * T * X‖ ^ 2 + ‖proj Q * T * X‖ ^ 2
  simp [s, sq_tr, Matrix.mul_assoc, Matrix.add_mul, Matrix.mul_add, ← Matrix.mul_assoc (proj _) (proj _), z]) (by positivity)⟩

variable (hT : Tᵀ = T) (hc : ∀ k < 2, Commute (bd d k 0) T)
include hT

lemma mom_six : mom d T V 6 = ‖T‖ ^ 2 := by rw [sq_tr, hT]; /-> ⊢ mom d T V 6 = (T * T).trace -/ simp [mom, sq, trace]

include hc in
lemma top (hV : bd d 0 0 * V = V) (h : mom d T V 14 + (μ ^ 2 - ε ^ 2) * mom d T V 8 < 2 * μ * mom d T V 11) (H : ‖T‖ ^ 2 < 1.91) (p : 0 < ε) (q : 0.996 + ε ≤ μ) :
    ∃ (S : Spectrum) (Ω : Matrix (Fin N) Unit ℝ) (Λ : ℝ), (∀ x, 6 ≤ x → S.Y x = mom d T V x) ∧ |Λ - μ| < ε ∧ Ωᵀ * Ω = 1 ∧ bd d 0 0 * T * Ω = Λ • Ω ∧
    ∀ m ≠ 0, trace ((bd d 0 0 * T) ^ m) = Λ ^ m + ∑ i, (Λ * S.y 0 i) ^ m ∧ trace ((bd d 1 0 * T) ^ m) = ∑ i, (Λ * S.y 1 i) ^ m := by
  have e (k h) := exists_rot (T := bd d k 0 * T) (by rw [transpose_mul, hT, proj_tr, hc k h])
  --> e : ∀ k < 2, ∃ U y, Uᵀ * U = 1 ∧ bd d k 0 * T = rot U y
  obtain ⟨⟨U, l, u, e⟩, W, l', w, f⟩ := e 0 two_pos, e 1 one_lt_two
  --> U : Matrix (Fin N) (Fin N) ℝ;  l : Fin N → ℝ;  u : Uᵀ * U = 1;  e : bd d 0 0 * T = rot U l
  --> W : Matrix (Fin N) (Fin N) ℝ;  l' : Fin N → ℝ;  w : Wᵀ * W = 1;  f : bd d 1 0 * T = rot W l'
  have v (m : ℕ) : T ^ m * V = rot U l ^ m * V := by
    rw [← e, hc 0 two_pos, (hc 0 two_pos).symm.mul_pow]
    --> ⊢ T ^ m * V = T ^ m * bd d 0 0 ^ m * V
    cases m; simp; /-> ⊢ T ^ (n✝ + 1) * V = T ^ (n✝ + 1) * bd d 0 0 ^ (n✝ + 1) * V -/ rw [bd_pow (by omega), Matrix.mul_assoc, hV]
  have M (x) (h : 6 ≤ x) : mom d T V x = if x % 3 = 2 then ∑ i, (Uᵀ * V) i () ^ 2 * l i ^ (x / 3 - 2) else ∑ i, l i ^ (x / 3) + (-1) ^ (x % 3) * ∑ i, l' i ^ (x / 3) := by
    rw [mom, v, form_rot u, ← tr_rot u, ← tr_rot w, ← e, ← f, (hc 0 two_pos).mul_pow, (hc 1 one_lt_two).mul_pow]
    --> ⊢ (if x % 3 = 2 then … else ∑ i, ((-1) ^ d i) ^ (x % 3) * (T ^ (x / 3)) i i) = if x % 3 = 2 then ∑ i, (Uᵀ * V) i () ^ 2 * l i ^ (x / 3 - 2) else (bd d 0 0 ^ (x / 3) * T ^ (x / 3)).trace + (-1) ^ (x % 3) * (bd d 1 0 ^ (x / 3) * T ^ (x / 3)).trace
    simp only [bd_pow (show x / 3 ≠ 0 by omega), trace, Finset.mul_sum, ← sum_add_distrib]
    --> ⊢ … = if x % 3 = 2 then … else ∑ x_1, ((bd d 0 0 * T ^ (x / 3)).diag x_1 + (-1) ^ (x % 3) * (bd d 1 0 * T ^ (x / 3)).diag x_1)
    congr! 2 with _ _ i; cases' (d i).mod_two_eq_zero_or_one with h h <;> simp [proj, neg_one_pow_eq_pow_mod_two (d i), h, sel]; /-> a✝¹ : ¬x % 3 = 2;  i : Fin N;  a✝ : i ∈ univ;  h : d i % 2 = 1  ⊢ d i = 0 → (T ^ (x / 3)) i i = 0 -/ omega
  obtain ⟨j, hj⟩ : ∃ j, (l j - μ) ^ 2 < ε ^ 2 := by
    contrapose! h; simp [M, Finset.mul_sum, ← sum_add_distrib]
    --> h : ∀ (j : Fin N), ε ^ 2 ≤ (l j - μ) ^ 2
    --> ⊢ ∑ i, 2 * μ * ((Uᵀ * V) i () ^ 2 * l i) ≤ ∑ x, ((Uᵀ * V) x () ^ 2 * l x ^ 2 + (μ ^ 2 - ε ^ 2) * (Uᵀ * V) x () ^ 2)
    exact sum_le_sum fun i _ => by linear_combination (Uᵀ * V) i () ^ 2 * h i
  replace hj := abs_lt_of_sq_lt_sq hj p.le
  --> hj : |l j - μ| < ε
  have q : 0.996 < l j := by linarith [abs_lt.1 hj]
  have p : 0 < l j := by linarith
  have c (A : Matrix (Fin N) Unit ℝ) : Uᵀ * (U * A) = A := by simp [← Matrix.mul_assoc, u]
  refine ⟨⟨N, (l j).log, (Uᵀ * V) j () ^ 2 / l j ^ 2, fun i => if i = j then 0 else (Uᵀ * V) i () ^ 2 / l j ^ 2, fun k i => (if k = 0 then if i = j then 0 else l i else l' i) / l j,
    fun i => ⟨by positivity, (div_le_one p).2 ?_⟩⟩, U * single j () (1 : ℝ), _, fun x h => ?_, hj, ?_, ?_, fun m h => ?_⟩
  --> i : Fin N  ⊢ (if 0 = 0 then if i = j then 0 else l i else l' i) ≤ l j
  · rw [if_pos rfl]; split_ifs with k; /-> k : i = j  ⊢ 0 ≤ l j -/ exact p.le
    --> k : ¬i = j  ⊢ l i ≤ l j
    simp [← mom_six (d := d) (V := V) hT, M] at H
    --> H : ∑ x, l x ^ 2 + ∑ x, l' x ^ 2 < 1.91
    nlinarith only [H, q, add_le_sum (fun i _ => sq_nonneg (l i)) (mem_univ i) (mem_univ j) k, univ.sum_nonneg fun i _ => sq_nonneg (l' i)]
  --> x : ℕ;  h : 6 ≤ x
  --> ⊢ { N := N, g := Real.log (l j), w0 := (Uᵀ * V) j () ^ 2 / l j ^ 2, w := fun i => if i = j then 0 else (Uᵀ * V) i () ^ 2 / l j ^ 2, y := fun k i => (if k = 0 then if i = j then 0 else l i else l' i) / l j, ok := ⋯ }.Y x = mom d T V x
  · obtain ⟨n, e⟩ := Nat.exists_eq_add_of_le' (show 2 ≤ x / 3 by omega)
    --> n : ℕ;  e : x / 3 = n + 2
    rw [M x h, Spectrum.Y, e]; split
    --> h✝ : x % 3 = 2  ⊢ (long)
    all_goals
      simp +contextual [Real.exp_log p, div_pow, div_mul_div_comm, ← sum_div]
      simp [sum_ite, filter_ne', ← sum_div]; field
  --> ⊢ (U * single j () 1)ᵀ * (U * single j () 1) = 1
  · ext; /-> i✝ j✝ : Unit  ⊢ ((U * single j () 1)ᵀ * (U * single j () 1)) i✝ j✝ = 1 i✝ j✝ -/ simp [Matrix.mul_assoc, c]
  --> ⊢ bd d 0 0 * T * (U * single j () 1) = l j • (U * single j () 1)
  · rw [e, rot, ← Matrix.mul_assoc, mul_assoc, u, mul_one]; ext; /-> j✝ : Unit  ⊢ (U * diagonal l * single j () 1) i✝ j✝ = (l j • (U * single j () 1)) i✝ j✝ -/ simp [mul_comm]
  --> m : ℕ;  h : m ≠ 0  ⊢ (long)
  simp only [mul_div_cancel₀ _ p.ne', e, f, tr_rot u, tr_rot w]; /-> ⊢ ∑ i, l i ^ m = l j ^ m + ∑ x, (if True then if x = j then 0 else l x else l' x) ^ m ∧ ∑ i, l' i ^ m = ∑ x, (if 1 = 0 then if x = j then 0 else l x else l' x) ^ m -/ simp [h, sum_ite, filter_ne']

abbrev two (d : Fin N → ℕ) (a : ℕ) := bd d (trcFrom 2 a) (trcTo 2 a)

lemma deflate (F : _root_.Tr.Num.facts) {e m j} (he : e < resSecs) (hm : m < 7) (hj : ∀ i, d i = 0 ↔ i = j) (u : Ωᵀ * Ω = 1) (h : bd d 0 0 * T * Ω = μ • Ω) (hμ : 0.997 ≤ μ)
    (v : ∀ a, Op (two d a * T * bd d 0 1) (trcBand e (trcFrom 2 a) (trcTo 2 a) 0 1)) (R : ∀ a < 3, ∀ b < 3, Op (two d a * T * two d b) (trcNorm e 2 a b)) :
    |trace ((bd d 0 0 * T) ^ (m + 2)) - μ ^ (m + 2) - trace ((bd d 2 0 * T) ^ (m + 2))| ≤ trcSlip e m := by
  obtain ⟨o, ho, oo, oc⟩ : ∃ o : Matrix _ Unit ℝ, oᵀ * o = 1 ∧ bd d 0 1 = o * oᵀ ∧ oᵀ * Ω = Ω j () • 1 :=
    ⟨single j () 1, by ext; simp, by simp; ext; simp [proj, diagonal, single, sel]; grind, by ext; /-> i✝ j✝ : Unit  ⊢ ((single j () 1)ᵀ * Ω) i✝ j✝ = (Ω j () • 1) i✝ j✝ -/ simp⟩
  --> o : Matrix (Fin N) Unit ℝ;  ho : oᵀ * o = 1;  oo : bd d 0 1 = o * oᵀ;  oc : oᵀ * Ω = Ω j () • 1
  clear hj; generalize Ω j () = c at oc
  --> c : ℝ;  oc : oᵀ * Ω = c • 1
  obtain ⟨F, G⟩ := F.2.1 e he
  --> F : ∀ a < 2, trcBand e (trcFrom 2 a) (trcTo 2 a) 0 1 + ∑ b ∈ range 2, trcNorm e 2 a b * trcVac e b ≤ 0.997 * trcVac e a ∧ 0 ≤ trcVac e a ∧ ∀ b < 2, trcNorm e 2 a b ≤ 0.1
  --> G : ∀ m < 7, ↑(m + 2) * ∑ a ∈ range 2, trcVac e a * trcWalk e (m + 1) a ≤ trcSlip e m
  obtain ⟨s, t, p⟩ : bd d 0 0 = bd d 0 1 + bd d 2 0 ∧ bd d 2 0 = two d 0 + two d 1 ∧ ∀ a, ∀ b < 2, two d a * bd d (2 * b) 0 = two d a := by
    clear * -; unfold two trcFrom trcTo; refine ⟨?_, ?_, fun _ _ _ => ?_⟩ <;> bands
  replace p (a) (x : Matrix (Fin N) Unit ℝ) : two d a * (bd d 0 0 * x) = two d a * x ∧ two d a * (bd d 2 0 * x) = two d a * x := by
    simp only [← Matrix.mul_assoc, p a 0 two_pos, p a 1 one_lt_two, and_self]
  replace v (a) : ‖two d a * T * o‖ ≤ trcBand e (trcFrom 2 a) (trcTo 2 a) 0 1 := by
    simpa [oo, Matrix.mul_assoc, ho, show ‖o‖ = 1 by rw [← Real.sqrt_sq (norm_nonneg o), sq_tr, ho]; simp] using (v a).le o
  have L {n : Type} [Fintype n] {A : Matrix n (Fin N) ℝ} {r : ℕ → ℝ} (h : ∀ b < 2, Op (A * two d b) (r b)) {x : Matrix (Fin N) Unit ℝ} {p : ℕ → ℝ}
      (k : ∀ b < 2, ‖two d b * x‖ ≤ p b) : ‖A * (bd d 2 0 * x)‖ ≤ ∑ b ∈ range 2, r b * p b := by
    grw [← sum_le_sum (g := fun b => r b * p b) fun b l => ((h b (mem_range.1 l)).le _).trans (mul_le_mul_of_nonneg_left (k b (mem_range.1 l)) (h b (mem_range.1 l)).1), ← norm_sum_le, t]
    --> ⊢ ‖A * ((two d 0 + two d 1) * x)‖ ≤ ‖∑ i ∈ range 2, A * two d i * (two d i * x)‖
    simp [sum_range_succ, Matrix.add_mul, Matrix.mul_add, Matrix.mul_assoc]
  replace R (a) (_ : a < 2) (b) (_ : b < 2) := R a (by omega) b (by omega)
  --> R : ∀ a < 2, ∀ b < 2, Op (two d a * T * two d b) (trcNorm e 2 a b)
  have B (a) (l : a < 2) : 0.997 * ‖two d a * Ω‖ ≤ |c| * (0.997 * trcVac e a - ∑ b ∈ range 2, trcNorm e 2 a b * trcVac e b) + ∑ b ∈ range 2, trcNorm e 2 a b * ‖two d b * Ω‖ := by
    grw [← (F a l).1, add_sub_cancel_right, ← v, ← L (R a l) fun _ _ => le_rfl, ← Real.norm_eq_abs, ← norm_smul, ← norm_add_le, hμ, ← norm_smul_of_nonneg (by positivity),
      ← Matrix.mul_smul, ← h, ← Matrix.mul_smul, ← Matrix.mul_add, show c • o = bd d 0 1 * Ω by simp [oo, Matrix.mul_assoc, oc], ← Matrix.add_mul, ← s, fixed h (by positivity)]
    --> ⊢ ‖two d a * (bd d 0 0 * T * Ω)‖ ≤ ‖two d a * T * Ω‖
    simp only [Matrix.mul_assoc, p, le_rfl]
  replace B (a) (l : a < 2) : ‖two d a * Ω‖ ≤ |c| * trcVac e a := by
    obtain ⟨b, k, M⟩ := exists_max_image (range 2) (fun a => ‖two d a * Ω‖ - |c| * trcVac e a) (by simp)
    --> b : ℕ;  k : b ∈ range 2
    --> M : ∀ x' ∈ range 2, ‖two d x' * Ω‖ - |c| * trcVac e x' ≤ ‖two d b * Ω‖ - |c| * trcVac e b
    simp only [mem_range] at k M; by_contra! n
    --> k : b < 2;  M : ∀ x' < 2, ‖two d x' * Ω‖ - |c| * trcVac e x' ≤ ‖two d b * Ω‖ - |c| * trcVac e b
    --> n : |c| * trcVac e a < ‖two d a * Ω‖  ⊢ False
    have q (i l') := (mul_le_mul_of_nonneg_left (M i l') (R b k i l').1).trans (mul_le_mul_of_nonneg_right ((F b k).2.2 i l') (by linarith [M a l]))
    --> q : ∀ i < 2, trcNorm e 2 b i * (‖two d i * Ω‖ - |c| * trcVac e i) ≤ 0.1 * (‖two d b * Ω‖ - |c| * trcVac e b)
    specialize B b k; simp only [sum_range_succ, sum_range_zero] at B; /-> B : 0.997 * ‖two d b * Ω‖ ≤ |c| * (0.997 * trcVac e b - (0 + trcNorm e 2 b 0 * trcVac e 0 + trcNorm e 2 b 1 * trcVac e 1)) + (0 + trcNorm e 2 b 0 * ‖two d 0 * Ω‖ + trcNorm e 2 b 1 * ‖two d 1 * Ω‖) -/ linarith only [B, q 0 two_pos, q 1 one_lt_two, n, M a l]
  have E : Ω = c • o + bd d 2 0 * Ω := (fixed h (by positivity)).symm.trans (by simp [s, Matrix.add_mul, oo, Matrix.mul_assoc, oc])
  have c0 : c ≠ 0 := by rintro rfl; simp at B; simp [t, Matrix.add_mul, B] at E; /-> oc : oᵀ * Ω = 0 • 1;  B : ∀ a ≤ 1, two d a * Ω = 0;  E : Ω = 0  ⊢ False -/ simp [E] at u
  replace v (b) (l : b < 2) : Op (oᵀ * T * two d b) (trcVac e b) := .of <| by
    --> b : ℕ;  l : b < 2  ⊢ ‖oᵀ * T * two d b‖ ≤ trcVac e b
    have := sum_nonneg fun i k => mul_nonneg (R b l i (mem_range.1 k)).1 (F i (mem_range.1 k)).2.1
    --> this : 0 ≤ ∑ i ∈ range 2, trcNorm e 2 b i * trcVac e i
    rw [← frobenius_norm_transpose]; simp [← Matrix.mul_assoc, hT]; /-> ⊢ ‖proj (sel d (trcFrom 2 b) (trcTo 2 b)) * T * o‖ ≤ trcVac e b -/ linarith only [v b, (F b l).1, (F b l).2.1, this]
  let M (t : ℝ) := (bd d 2 0 - (t / c) • (bd d 2 0 * Ω * oᵀ)) * T
  let W (m) (x : Matrix (Fin N) Unit ℝ) := bd d 2 0 * x = x ∧ ∀ a < 2, ‖two d a * x‖ ≤ |c| * trcWalk e m a
  have step {m x} (h : W m x) (t) (l : |t| ≤ 1) (j) : W (m + j) (M t ^ j * x) := by
    induction' j with j ih; /-> j : Fin N  ⊢ W (m + 0) (M t ^ 0 * x) -/ simpa
    --> ih : W (m + j) (M t ^ j * x)  ⊢ W (m + (j + 1)) (M t ^ (j + 1) * x)
    rw [pow_succ', Matrix.mul_assoc, ← ih.1]
    --> ⊢ W (m + (j + 1)) (M t * (bd d 2 0 * (M t ^ j * x)))
    refine ⟨by simp [M, ← Matrix.mul_assoc, mul_sub], fun a k => ?_⟩
    --> a : ℕ;  k : a < 2  ⊢ ‖two d a * (M t * (bd d 2 0 * (M t ^ j * x)))‖ ≤ |c| * trcWalk e (m + (j + 1)) a
    trans ‖two d a * T * (bd d 2 0 * (M t ^ j * x)) - (t / c) • (two d a * Ω * (oᵀ * T * (bd d 2 0 * (M t ^ j * x))))‖
    --> ⊢ … ≤ ‖two d a * T * (bd d 2 0 * (M t ^ j * x)) - (t / c) • (two d a * Ω * (oᵀ * T * (bd d 2 0 * (M t ^ j * x))))‖
    · generalize M t ^ j = A; /-> A : Matrix (Fin N) (Fin N) ℝ  ⊢ ‖two d a * (M t * (bd d 2 0 * (A * x)))‖ ≤ ‖two d a * T * (bd d 2 0 * (A * x)) - (t / c) • (two d a * Ω * (oᵀ * T * (bd d 2 0 * (A * x))))‖ -/ simp [M, Matrix.mul_assoc, Matrix.sub_mul, Matrix.mul_sub, p]
    --> ⊢ ‖two d a * T * (bd d 2 0 * (M t ^ j * x)) - (t / c) • (two d a * Ω * (oᵀ * T * (bd d 2 0 * (M t ^ j * x))))‖ ≤ |c| * trcWalk e (m + (j + 1)) a
    have := (F a k).2.1
    --> this : 0 ≤ trcVac e a
    grw [norm_sub_le, L (R a k) ih.2, norm_smul, frobenius_norm_mul, B a k, norm_div, Real.norm_eq_abs, l, L v ih.2, trcWalk]
    --> ⊢ ∑ b ∈ range 2, trcNorm e 2 a b * (|c| * trcWalk e (m + j) b) + 1 / ‖c‖ * (|c| * trcVac e a * ∑ b ∈ range 2, trcVac e b * (|c| * trcWalk e (m + j) b)) ≤ |c| * if m + (j + 1) = 0 then trcVac e a else ∑ b ∈ range 2, (trcNorm e 2 a b + trcVac e a * trcVac e b) * trcWalk e (m + (j + 1) - 1) b
    simp [sum_range_succ]; apply le_of_eq; /-> ⊢ trcNorm e 2 a 0 * (|c| * trcWalk e (m + j) 0) + trcNorm e 2 a 1 * (|c| * trcWalk e (m + j) 1) + |c|⁻¹ * (|c| * trcVac e a * (trcVac e 0 * (|c| * trcWalk e (m + j) 0) + trcVac e 1 * (|c| * trcWalk e (m + j) 1))) = |c| * ((trcNorm e 2 a 0 + trcVac e a * trcVac e 0) * trcWalk e (m + j) 0 + (trcNorm e 2 a 1 + trcVac e a * trcVac e 1) * trcWalk e (m + j) 1) -/ field
  have Z (m) : M 1 ^ (m + 1) = (1 - c⁻¹ • (Ω * oᵀ)) * (bd d 0 0 * T) ^ (m + 1) := by
    have o0 : oᵀ * bd d 0 0 = oᵀ := by simpa [oo, ← Matrix.mul_assoc, ho] using congr(oᵀ * $(show bd d 0 1 * bd d 0 0 = bd d 0 1 by clear * -; bands))
    rw [show M 1 = (1 - c⁻¹ • (Ω * oᵀ)) * (bd d 0 0 * T) by
      rw [← mul_assoc]; refine congrArg (· * T) ?_
      --> ⊢ bd d 2 0 - (1 / c) • (bd d 2 0 * Ω * oᵀ) = (1 - c⁻¹ • (Ω * oᵀ)) * bd d 0 0
      simp only [eq_sub_of_add_eq' E.symm, Matrix.sub_mul, Matrix.smul_mul, Matrix.mul_assoc, o0]; simp [s, oo, smul_sub, c0]; /-> ⊢ bd d 2 0 - (c⁻¹ • (Ω * oᵀ) - o * oᵀ) = o * oᵀ + bd d 2 0 - c⁻¹ • (Ω * oᵀ) -/ abel]
    --> ⊢ ((1 - c⁻¹ • (Ω * oᵀ)) * (bd d 0 0 * T)) ^ (m + 1) = (1 - c⁻¹ • (Ω * oᵀ)) * (bd d 0 0 * T) ^ (m + 1)
    generalize bd d 0 0 * T = A at h
    --> A : Matrix (Fin N) (Fin N) ℝ;  h : A * Ω = μ • Ω
    --> ⊢ ((1 - c⁻¹ • (Ω * oᵀ)) * A) ^ (m + 1) = (1 - c⁻¹ • (Ω * oᵀ)) * A ^ (m + 1)
    induction' m with m ih; /-> hm : m < 7  ⊢ ((1 - c⁻¹ • (Ω * oᵀ)) * A) ^ (0 + 1) = (1 - c⁻¹ • (Ω * oᵀ)) * A ^ (0 + 1) -/ simp
    --> ih : ((1 - c⁻¹ • (Ω * oᵀ)) * A) ^ (m + 1) = (1 - c⁻¹ • (Ω * oᵀ)) * A ^ (m + 1)
    --> ⊢ ((1 - c⁻¹ • (Ω * oᵀ)) * A) ^ (m + 1 + 1) = (1 - c⁻¹ • (Ω * oᵀ)) * A ^ (m + 1 + 1)
    rw [pow_succ', ih, pow_succ' A (m + 1)]; simp only [← mul_assoc]; congr 1
    --> ⊢ (1 - c⁻¹ • (Ω * oᵀ)) * A * (1 - c⁻¹ • (Ω * oᵀ)) = (1 - c⁻¹ • (Ω * oᵀ)) * A
    have h := congr($h * oᵀ); have k := congr($oc * oᵀ); rw [Matrix.mul_assoc] at h k
    --> h : A * (Ω * oᵀ) = μ • Ω * oᵀ;  k : oᵀ * (Ω * oᵀ) = c • 1 * oᵀ
    simp [mul_sub, sub_mul, Matrix.mul_assoc, h, k, c0, smul_comm _ μ]
  have K (i) : ∀ j, i + j = m + 2 → |trace (M 1 ^ (m + 2)) - trace (M 0 ^ i * M 1 ^ j)| ≤ i * ∑ a ∈ range 2, trcVac e a * trcWalk e (m + 1) a := by
    induction' i with i ih <;> intro j k; /-> j : ℕ;  k : 0 + j = m + 2  ⊢ |(M 1 ^ (m + 2)).trace - (M 0 ^ 0 * M 1 ^ j).trace| ≤ ↑0 * ∑ a ∈ range 2, trcVac e a * trcWalk e (m + 1) a -/ simp [← k]
    --> ih : ∀ (j : ℕ), i + j = m + 2 → |(M 1 ^ (m + 2)).trace - (M 0 ^ i * M 1 ^ j).trace| ≤ ↑i * ∑ a ∈ range 2, trcVac e a * trcWalk e (m + 1) a
    --> j : ℕ;  k : i + 1 + j = m + 2
    --> ⊢ |(M 1 ^ (m + 2)).trace - (M 0 ^ (i + 1) * M 1 ^ j).trace| ≤ ↑(i + 1) * …
    have w := step (step (m := 0) (x := bd d 2 0 * Ω) ⟨by simp, by unfold trcWalk; simpa only [p] using! B⟩ 0 (by simp) i) 1 (by simp) j
    --> w : W (0 + i + j) (M 1 ^ j * (M 0 ^ i * (bd d 2 0 * Ω)))
    have l := L v w.2
    --> l : ‖oᵀ * T * (bd d 2 0 * (M 1 ^ j * (M 0 ^ i * (bd d 2 0 * Ω))))‖ ≤ ∑ b ∈ range 2, trcVac e b * (|c| * trcWalk e (0 + i + j) b)
    rw [w.1, show 0 + i + j = m + 1 by omega, norm_eq] at l; simp only [Fintype.sum_unique, Real.sqrt_sq_eq_abs] at l
    --> l : |(oᵀ * T * …) default default| ≤ ∑ b ∈ range 2, trcVac e b * (|c| * trcWalk e (m + 1) b)
    have : trace (M 0 ^ i * M 1 ^ (j + 1)) - trace (M 0 ^ (i + 1) * M 1 ^ j) = -c⁻¹ * trace (oᵀ * T * (M 1 ^ j * (M 0 ^ i * (bd d 2 0 * Ω)))) := by
      rw [← Matrix.mul_assoc, trace_mul_comm (oᵀ * T * _), pow_succ', pow_succ]; generalize M 0 ^ i = A, M 1 ^ j = A'
      --> A A' : Matrix (Fin N) (Fin N) ℝ
      --> ⊢ (A * (M 1 * A')).trace - (A * M 0 * A').trace = -c⁻¹ * (A * (bd d 2 0 * Ω) * (oᵀ * T * A')).trace
      simp [M, sub_mul, mul_sub, Matrix.mul_assoc]
    grw [abs_sub_le, ih (j + 1) (by omega), this, abs_mul, trace, Fintype.sum_unique, diag_apply, l]; simp [sum_range_succ]; apply le_of_eq; /-> ⊢ ↑i * (trcVac e 0 * trcWalk e (m + 1) 0 + trcVac e 1 * trcWalk e (m + 1) 1) + |c|⁻¹ * (trcVac e 0 * (|c| * trcWalk e (m + 1) 0) + trcVac e 1 * (|c| * trcWalk e (m + 1) 1)) = (↑i + 1) * (trcVac e 0 * trcWalk e (m + 1) 0 + trcVac e 1 * trcWalk e (m + 1) 1) -/ field
  grw [← G m hm]; convert! K _ 0 rfl using 3
  --> ⊢ ((bd d 0 0 * T) ^ (m + 2)).trace - μ ^ (m + 2) = (M 1 ^ (m + 2)).trace
  · have q (n : ℕ) : (bd d 0 0 * T) ^ n * Ω = μ ^ n • Ω := by
      induction' n with m ih; /-> ⊢ (bd d 0 0 * T) ^ 0 * Ω = μ ^ 0 • Ω -/ simp
      --> hm : m✝ < 7
      --> K : ∀ (i j : ℕ), i + j = m✝ + 2 → |(M 1 ^ (m✝ + 2)).trace - (M 0 ^ i * M 1 ^ j).trace| ≤ ↑i * ∑ a ∈ range 2, trcVac e a * trcWalk e (m✝ + 1) a
      --> ih : (bd d 0 0 * T) ^ m * Ω = μ ^ m • Ω  ⊢ (bd d 0 0 * T) ^ (m + 1) * Ω = μ ^ (m + 1) • Ω
      rw [pow_succ', Matrix.mul_assoc, ih, Matrix.mul_smul, h, pow_succ, mul_smul]
    simp [Z, sub_mul, Matrix.mul_assoc, trace_mul_comm Ω, q, oc]; /-> ⊢ μ ^ (m + 2) = c⁻¹ * (μ ^ (m + 1 + 1) * c) -/ field
  --> ⊢ ((bd d 2 0 * T) ^ (m + 2)).trace = (M 0 ^ (m + 2) * M 1 ^ 0).trace
  all_goals simp [M]

include hc in
theorem vacuum (hV : bd d 0 0 * V = V) (h : mom d T V 14 + (μ ^ 2 - ε ^ 2) * mom d T V 8 < 2 * μ * mom d T V 11) (H : mom d T V 6 < 1.91)
    (hμ : |μ - 1| ≤ 0.003) (p : 0 < ε) (q : ε ≤ 0.001) : ∃ (S : Spectrum) (X : Matrix _ _ ℝ) (Ω : Matrix (Fin N) Unit ℝ), (∀ x, 6 ≤ x → S.Y x = mom d T V x) ∧
    Xᵀ = X ∧ ‖X‖ ≤ 1.4 ∧ ‖X - T‖ ≤ 1.4 * ε ∧ Ωᵀ * Ω = 1 ∧ bd d 0 0 * X * Ω = μ • Ω ∧
    ∀ k < 2, ∀ m ≠ 0, μ ^ m * ∑ i, S.y k i ^ m = trace ((bd d k 0 * X) ^ m) - (1 - k) * μ ^ m := by
  rw [mom_six hT] at H; rw [abs_le] at hμ
  --> H : ‖T‖ ^ 2 < 1.91;  hμ : -3e-3 ≤ μ - 1 ∧ μ - 1 ≤ 3e-3
  obtain ⟨S, Ω, Λ, Y, l, u, e, t⟩ := top hT hc hV h H p (by linarith)
  --> S : Spectrum;  Ω : Matrix (Fin N) Unit ℝ;  Λ : ℝ;  Y : ∀ (x : ℕ), 6 ≤ x → S.Y x = mom d T V x
  --> l : |Λ - μ| < ε;  u : Ωᵀ * Ω = 1;  e : bd d 0 0 * T * Ω = Λ • Ω
  --> t : ∀ (m : ℕ), m ≠ 0 → ((bd d 0 0 * T) ^ m).trace = Λ ^ m + ∑ i, (Λ * S.y 0 i) ^ m ∧ ((bd d 1 0 * T) ^ m).trace = ∑ i, (Λ * S.y 1 i) ^ m
  replace H : ‖T‖ ≤ 1.39 := by nlinarith only [H]
  have L : 0.996 ≤ Λ := by linarith [abs_lt.1 l]
  have D : ‖(μ / Λ) • T - T‖ ≤ 1.4 * ε := by
    grw [show (μ / Λ) • T - T = ((μ - Λ) / Λ) • T by match_scalars; field, norm_smul, H, norm_div, norm_sub_rev, Real.norm_eq_abs, l, ← Real.le_norm_self, ← L]
    --> ⊢ ε / 0.996 * 1.39 ≤ 1.4 * ε
    norm_num; /-> ⊢ ε / (249 / 250) * (139 / 100) ≤ 7 / 5 * ε -/ linarith
  refine ⟨S, _, Ω, Y, by simp [hT], by grw [norm_le_insert' _ T, D, H, q]; norm_num, D, u, by simp [e]; match_scalars; field, fun k hk m h => ?_⟩
  --> k : ℕ;  hk : k < 2;  m : ℕ;  h : m ≠ 0
  --> ⊢ μ ^ m * ∑ i, S.y k i ^ m = ((bd d k 0 * (μ / Λ) • T) ^ m).trace - (1 - ↑k) * μ ^ m
  interval_cases k <;> simp [smul_pow, t m h, mul_pow, div_pow, ← Finset.mul_sum] <;> field

end Cb.Tr
end
end

section -- Tr.Finite
/-! Compression to finitely many monomials. -/

set_option maxHeartbeats 200000
noncomputable section
namespace Cb.Tr
open Finset Matrix Matrix.Norms.Frobenius Cb.Fock RealInnerProductSpace Filter Topology

variable {ι p q : Type} [Fintype ι] (s : Finset (ι → ℕ)) (T : Fock ι →L[ℝ] Fock ι) (f : p → Fock ι) (x : Fock ι)

def nth (i : Fin #s) : ι → ℕ := s.equivFin.symm i

def cols : Matrix (Fin #s) p ℝ := of fun i j => ⟪basis (nth s i), f j⟫

def mat := cols s fun j => T (basis (nth s j))

abbrev keep : Fock ι →L[ℝ] Fock ι := cut (· ∈ s)

lemma nth_mem (i) : nth s i ∈ s := Subtype.prop _

lemma nth_inj {i j} : nth s i = nth s j ↔ i = j := by simp [nth]

lemma hasSum_nth (a : (ι → ℕ) → ℝ) : HasSum (fun n => if n ∈ s then a n else 0) (∑ i, a (nth s i)) := by
  convert! hasSum_sum_of_ne_finset_zero (s := s) (f := fun n => if n ∈ s then a n else 0) (L := .unconditional _) fun _ h => if_neg h
  --> ⊢ ∑ i, a (nth s i) = ∑ b ∈ s, if b ∈ s then a b else 0
  simp [nth, s.equivFin.symm.sum_comp (a ·), sum_attach]

lemma cols_gram (g : q → Fock ι) : (cols s f)ᵀ * cols s g = of fun i j => ⟪f i, keep s (g j)⟫ := by
  ext i j
  --> i : p;  j : q  ⊢ ((cols s f)ᵀ * cols s g) i j = of (fun i j => ⟪f i, (keep s) (g j)⟫) i j
  exact (hasSum_nth s fun n => ⟪basis n, f i⟫ * ⟪basis n, g j⟫).unique (by simpa [basis_cut] using hasSum_basis (f i) (keep s (g j)))

lemma cols_keep : cols s (keep s <| f ·) = cols s f := by simp [cols, basis_cut, nth_mem]

lemma keep_keep : keep s (keep s x) = keep s x := by simp [cut_cut]

lemma norm_cols [Fintype p] : ‖cols s f‖ = √(∑ j, ‖keep s (f j)‖ ^ 2) := by
  rw [← Real.sqrt_sq (norm_nonneg _), sq_tr, cols_gram]; simp only [← real_inner_self_eq_norm_sq, inner_cut, keep_keep]; /-> ⊢ √(of fun i j => ⟪f i, (keep s) (f j)⟫).trace = √(∑ x, ⟪f x, (keep s) (f x)⟫) -/ rfl

lemma proj_cols (P : _ → Prop) : proj (P <| nth s ·) * cols s f = cols s (cut P <| f ·) := by classical ext; /-> i✝ : Fin #s;  j✝ : p  ⊢ ((proj fun x => P (nth s x)) * cols s f) i✝ j✝ = cols s (fun x => (cut P) (f x)) i✝ j✝ -/ simp [proj, cols, basis_cut]

lemma cut_basis (P) (n : ι → ℕ) [Decidable (P n)] : cut P (basis n) = if P n then basis n else 0 := by
  classical refine ext_basis fun m => ?_; /-> m : ι → ℕ  ⊢ ⟪basis m, (cut P) (basis n)⟫ = ⟪basis m, if P n then basis n else 0⟫ -/ split <;> simp [basis_cut, inner_basis] <;> grind

variable {T} (hT : ∀ x y, ⟪x, T y⟫ = ⟪y, T x⟫)
include hT

lemma mat_symm : (mat s T)ᵀ = mat s T := Matrix.ext fun _ _ => hT ..

lemma mat_cols : mat s T * cols s f = cols s fun j => T (keep s (f j)) := by
  rw [← mat_symm s hT, mat, cols_gram]; /-> ⊢ (of fun i j => ⟪T (basis (nth s i)), (keep s) (f j)⟫) = cols s fun j => T ((keep s) (f j)) -/ exact Matrix.ext fun _ _ => (real_inner_comm ..).trans (hT ..)

lemma pow_cols (n : ℕ) : mat s T ^ n * cols s f = cols s fun j => ((T * keep s) ^ n) (f j) := by
  induction n <;> simp [pow_succ', Matrix.mul_assoc, mat_cols s _ hT, *]

lemma op_mat {P Q : _ → Prop} {r : ℝ} (h : ∀ x, ‖cut P (T (cut Q x))‖ ≤ r * ‖x‖) : Op (proj (P <| nth s ·) * mat s T * proj (Q <| nth s ·)) r := by
  have p : 0 ≤ r := by simpa [basis.orthonormal.1] using (norm_nonneg _).trans (h (basis 0))
  refine ⟨p, fun X => ?_⟩
  --> X : Matrix (Fin #s) p✝ ℝ
  --> ⊢ ‖((proj fun x => P (nth s x)) * mat s T * proj fun x => Q (nth s x)) * X‖ ≤ r * ‖X‖
  obtain ⟨f, rfl⟩ : ∃ f, cols s f = X := ⟨fun j => ∑ i, X i j • basis (nth s i), by ext; /-> i✝ : Fin #s;  j✝ : p✝  ⊢ cols s (fun j => ∑ i, X i j • basis (nth s i)) i✝ j✝ = X i✝ j✝ -/ simp [cols, inner_sum, inner_smul_right, inner_basis, nth_inj]⟩
  --> ⊢ ‖((proj fun x => P (nth s x)) * mat s T * proj fun x => Q (nth s x)) * cols s f‖ ≤ r * ‖cols s f‖
  rw [norm_cols, ← cols_keep, Matrix.mul_assoc, Matrix.mul_assoc, proj_cols, mat_cols s _ hT, proj_cols, norm_cols, ← Real.sqrt_sq p, ← Real.sqrt_mul (sq_nonneg _), Finset.mul_sum]
  --> ⊢ √(∑ j, ‖(keep s) ((cut P) (T ((keep s) ((cut Q) ((keep s) (f j))))))‖ ^ 2) ≤ √(∑ i, r ^ 2 * ‖(keep s) (f i)‖ ^ 2)
  gcongr; grw [← mul_pow, ← h]; gcongr; /-> j : p✝;  a✝ : j ∈ univ  ⊢ ‖(keep s) ((cut P) (T ((keep s) ((cut Q) ((keep s) (f j))))))‖ ≤ ‖(cut P) (T ((cut Q) ((keep s) (f j))))‖ -/ grw [norm_cut, cut_comm _ Q, keep_keep]

omit hT in
lemma tendsto_keep : Tendsto (keep · x) atTop (𝓝 x) := (basis.hasSum_repr x).congr fun s => ext_basis fun n => by
  --> ⊢ ⟪basis n, ∑ b ∈ s, (fun i => ↑(basis.repr x) i • basis i) b⟫ = ⟪basis n, (keep s) x⟫
  simp [inner_sum, inner_smul_right, inner_basis, basis_cut, HilbertBasis.repr_apply_apply]

theorem tendsto_mom (H : HS T) (k) : Tendsto (fun s => mom (deg <| nth s ·) (mat s T) (cols s fun _ => x) (k + 6)) atTop
    (𝓝 (if k % 3 = 2 then ⟪x, (T ^ (k / 3)) x⟫ else tr (T ^ (k / 3 + 2) * par ^ (k % 3)))) := by
  have K {f x} (h : Tendsto f atTop (𝓝 x)) : Tendsto (fun s => keep (ι := ι) s (f s)) atTop (𝓝 x) := by
    simpa using (squeeze_zero_norm (fun s : Finset _ => norm_cut (· ∈ s) _) (tendsto_iff_norm_sub_tendsto_zero.1 h)).add (tendsto_keep x)
  have L (n : ℕ) (x) : Tendsto (fun s : Finset (ι → ℕ) => ((T * keep s) ^ n) x) atTop (𝓝 ((T ^ n) x)) := by
    induction' n with n ih; /-> ⊢ Tendsto (fun s => ((T * keep s) ^ 0) x) atTop (𝓝 ((T ^ 0) x)) -/ simp
    --> ih : Tendsto (fun s => ((T * keep s) ^ n) x) atTop (𝓝 ((T ^ n) x))
    --> ⊢ Tendsto (fun s => ((T * keep s) ^ (n + 1)) x) atTop (𝓝 ((T ^ (n + 1)) x))
    simp only [pow_succ']; /-> ⊢ Tendsto (fun s => (T * keep s * (T * keep s) ^ n) x) atTop (𝓝 ((T * T ^ n) x)) -/ exact (T.continuous.tendsto _).comp (K ih)
  simp only [mom, show (k + 6) % 3 = k % 3 ∧ (k + 6) / 3 = k / 3 + 2 by omega]
  --> ⊢ Tendsto (fun s => if k % 3 = 2 then ((cols s fun x_1 => x)ᵀ * (mat s T ^ (k / 3 + 2 - 2) * cols s fun x_1 => x)).trace else ∑ x, ((-1) ^ deg (nth s x)) ^ (k % 3) * (mat s T ^ (k / 3 + 2)) x x) atTop …
  generalize k / 3 = n, k % 3 = b
  --> n b : ℕ
  --> ⊢ Tendsto (fun s => if b = 2 then ((cols s fun x_1 => x)ᵀ * (mat s T ^ (n + 2 - 2) * cols s fun x_1 => x)).trace else ∑ x, ((-1) ^ deg (nth s x)) ^ b * (mat s T ^ (n + 2)) x x) atTop (𝓝 (if b = 2 then ⟪x, (T ^ n) x⟫ else tr (T ^ (n + 2) * par ^ b)))
  split
  --> h✝ : b = 2  ⊢ Tendsto (fun s => …) atTop (𝓝 ⟪x, (T ^ n) x⟫)
  · simpa [pow_cols _ _ hT, cols_gram, trace] using tendsto_const_nhds.inner (𝕜 := ℝ) (K (L n x))
  --> h✝ : ¬b = 2  ⊢ Tendsto (fun s => …) atTop (𝓝 (tr (T ^ (n + 2) * par ^ b)))
  have P (m : ι → ℕ) : (par ^ b : _ →L[ℝ] _) (basis m) = ((-1 : ℝ) ^ deg m) ^ b • basis m := by
    clear * -; induction' b with b ih; /-> ⊢ (par ^ 0) (basis m) = ((-1) ^ deg m) ^ 0 • basis m -/ simp
    --> ih : (par ^ b) (basis m) = ((-1) ^ deg m) ^ b • basis m
    --> ⊢ (par ^ (b + 1)) (basis m) = ((-1) ^ deg m) ^ (b + 1) • basis m
    rw [pow_succ', pow_succ, mul_smul, deg, ← par_basis, ← map_smul]; /-> ⊢ (par * par ^ b) (basis m) = par (((-1) ^ ∑ i, m i) ^ b • basis m) -/ exact congrArg par ih
  --> P : ∀ (m : ι → ℕ), (par ^ b) (basis m) = ((-1) ^ deg m) ^ b • basis m
  convert! tendsto_tsum_of_dominated_convergence (H.mul_left (‖T‖ ^ n)) (fun m => ((tendsto_const_nhds (x := basis m)).inner (K (L (n + 2) (basis m)))).const_mul (((-1 : ℝ) ^ deg m) ^ b))
    (.of_forall fun s m => ?_) using 2 with s
  --> s : Finset (ι → ℕ)
  --> ⊢ … = ∑' (k : ι → ℕ), ((-1) ^ deg k) ^ b * ⟪basis k, (keep s) (((T * keep s) ^ (n + 2)) (basis k))⟫
  · simp only [basis_cut, mul_ite, mul_zero, (hasSum_nth s _).tsum_eq]
    --> ⊢ … = ∑ i, ((-1) ^ deg (nth s i)) ^ b * ⟪basis (nth s i), ((T * keep s) ^ (n + 2)) (basis (nth s i))⟫
    rw [pow_succ, show _ * mat s T = _ from pow_cols s _ hT _]; /-> ⊢ ∑ x, ((-1) ^ deg (nth s x)) ^ b * cols s (fun j => ((T * keep s) ^ (n + 1)) (T (basis (nth s j)))) x x = … -/ simp [cols, pow_succ, cut_basis, nth_mem]
  --> ⊢ tr (T ^ (n + 2) * par ^ b) = ∑' (k : ι → ℕ), ((-1) ^ deg k) ^ b * ⟪basis k, (T ^ (n + 2)) (basis k)⟫
  · exact tsum_congr fun m => by rw [← inner_smul_right, ← map_smul, ← P]; /-> m : ι → ℕ  ⊢ ⟪basis m, (T ^ (n + 2) * par ^ b) (basis m)⟫ = ⟪basis m, (T ^ (n + 2)) ((par ^ b) (basis m))⟫ -/ rfl
  --> s : Finset (ι → ℕ);  m : ι → ℕ
  --> ⊢ ‖((-1) ^ deg m) ^ b * ⟪basis m, (keep s) (((T * keep s) ^ (n + 2)) (basis m))⟫‖ ≤ ‖T‖ ^ n * ‖T (basis m)‖ ^ 2
  have B (x) : ‖((T * keep s) ^ n) x‖ ≤ ‖T‖ ^ n * ‖x‖ := by
    induction' n with n ih; /-> ⊢ ‖((T * keep s) ^ 0) x‖ ≤ ‖T‖ ^ 0 * ‖x‖ -/ simp
    --> ih : ‖((T * keep s) ^ n) x‖ ≤ ‖T‖ ^ n * ‖x‖  ⊢ ‖((T * keep s) ^ (n + 1)) x‖ ≤ ‖T‖ ^ (n + 1) * ‖x‖
    grw [pow_succ', pow_succ', mul_assoc ‖T‖, ← ih]; /-> ⊢ ‖(T * keep s * (T * keep s) ^ n) x‖ ≤ ‖T‖ * ‖((T * keep s) ^ n) x‖ -/ exact T.le_opNorm_of_le (norm_cut ..)
  rw [basis_cut, pow_succ', pow_succ]; split_ifs with h
  swap; simp; /-> h : m ∉ s  ⊢ 0 ≤ ‖T‖ ^ n * ‖T (basis m)‖ ^ 2 -/ positivity
  --> h : m ∈ s
  --> ⊢ ‖((-1) ^ deg m) ^ b * ⟪basis m, (T * keep s * ((T * keep s) ^ n * (T * keep s))) (basis m)⟫‖ ≤ ‖T‖ ^ n * ‖T (basis m)‖ ^ 2
  change ‖_ * ⟪_, T (keep s (((T * keep s) ^ n) (T (keep s _))))⟫‖ ≤ _
  --> ⊢ ‖((-1) ^ deg m) ^ b * ⟪basis m, T ((keep s) (((T * keep s) ^ n) (T ((keep s) (basis m)))))⟫‖ ≤ ‖T‖ ^ n * ‖T (basis m)‖ ^ 2
  grw [hT, norm_mul, norm_inner_le_norm, norm_cut, B]; /-> ⊢ ‖((-1) ^ deg m) ^ b‖ * (‖T‖ ^ n * ‖T ((keep s) (basis m))‖ * ‖T (basis m)‖) ≤ ‖T‖ ^ n * ‖T (basis m)‖ ^ 2 -/ simp [cut_basis, h, sq, mul_assoc]

end Cb.Tr
end
end

section -- Tr.Sos
/-! Cyclic sums of squares. -/

set_option maxHeartbeats 100000
noncomputable section
namespace Cb.Tr
open Finset Matrix Matrix.Norms.Frobenius Numerics

variable {n : Type} [Fintype n] [DecidableEq n] {a b j q u v w : ℕ}

lemma cons_spec : trcCons a w ≠ 0 ∧ (trcCons a w - 1) / 3 = w ∧ (trcCons a w - 1) % 3 = a % 3 := by unfold trcCons; /-> ⊢ 3 * w + a % 3 + 1 ≠ 0 ∧ (3 * w + a % 3 + 1 - 1) / 3 = w ∧ (3 * w + a % 3 + 1 - 1) % 3 = a % 3 -/ omega

lemma cons_cons : trcCons (trcCons a w - 1) v = trcCons a v := by rw [trcCons, cons_spec.2.2]; /-> ⊢ 3 * v + a % 3 + 1 = trcCons a v -/ rfl

lemma words {p : ℕ → Prop} (nil : p 0) (cons : ∀ a w, p w → p (trcCons a w)) : ∀ w, p w
  | 0 => nil
  | w + 1 => by simpa [trcCons, Nat.div_add_mod] using cons w _ (words nil cons (w / 3))

lemma join_eq : trcJoin 0 v = v := by rw [trcJoin]; /-> ⊢ (if 0 = 0 then v else trcJoin ((0 - 1) / 3) (trcCons (0 - 1) v)) = v -/ rfl

lemma join_cons : trcJoin (trcCons a u) v = trcJoin u (trcCons a v) := by rw [trcJoin]; /-> ⊢ (if trcCons a u = 0 then v else trcJoin ((trcCons a u - 1) / 3) (trcCons (trcCons a u - 1) v)) = trcJoin u (trcCons a v) -/ simp [cons_spec, cons_cons]

structure Blocks (n : Type) where
  T : Matrix n n ℝ
  s : ℕ → n → Prop
  symm : Tᵀ = T

namespace Blocks
variable (B : Blocks n)

abbrev P (a) := proj (B.s (a % 3))

def ev (w : ℕ) : Matrix n n ℝ := if w = 0 then 1 else B.P (w - 1) * (B.T * ev ((w - 1) / 3))

abbrev τ (w) := trace (B.ev w)

@[simp] lemma ev_nil : B.ev 0 = 1 := by rw [ev]; /-> ⊢ (if 0 = 0 then 1 else B.P (0 - 1) * (B.T * B.ev ((0 - 1) / 3))) = 1 -/ rfl

@[simp] lemma ev_cons : B.ev (trcCons a w) = B.P a * (B.T * B.ev w) := by rw [ev]; /-> ⊢ (if trcCons a w = 0 then 1 else B.P (trcCons a w - 1) * (B.T * B.ev ((trcCons a w - 1) / 3))) = B.P a * (B.T * B.ev w) -/ simp [cons_spec, P]

lemma ev_join : B.ev (trcJoin u v) = B.ev (trcJoin u 0) * B.ev v := by
  induction' u using words with a u ih generalizing v
  --> ⊢ B.ev (trcJoin 0 v) = B.ev (trcJoin 0 0) * B.ev v
  · simp [join_eq]
  --> a : ℕ;  ih : ∀ {v : ℕ}, B.ev (trcJoin u v) = B.ev (trcJoin u 0) * B.ev v
  --> ⊢ B.ev (trcJoin (trcCons a u) v) = B.ev (trcJoin (trcCons a u) 0) * B.ev v
  simp [join_cons, @ih (trcCons ..), mul_assoc]

lemma ev_rev : B.T * B.ev (trcJoin u v) = (B.T * B.ev u)ᵀ * B.ev v := by
  induction u using words generalizing v <;> simp [join_eq, join_cons, B.symm, mul_assoc, *]

lemma flip : B.τ (trcCons a (trcJoin w 0)) = B.τ (trcCons a w) := by
  rw [τ, ev_cons, ev_rev, ← trace_transpose_mul]; /-> ⊢ ((B.P a)ᵀ * ((B.T * B.ev w)ᵀ * B.ev 0)ᵀ).trace = B.τ (trcCons a w) -/ simp [τ]

lemma rev : B.τ (trcJoin w 0) = B.τ w := by
  induction w using words
  --> ⊢ B.τ (trcJoin 0 0) = B.τ 0
  · rw [join_eq]
  --> a✝ : B.τ (trcJoin w✝ 0) = B.τ w✝  ⊢ B.τ (trcJoin (trcCons a✝¹ w✝) 0) = B.τ (trcCons a✝¹ w✝)
  rw [← flip, τ, τ, join_cons, ev_join, trace_mul_comm]; /-> ⊢ (B.ev (trcCons a✝¹ 0) * B.ev (trcJoin w✝ 0)).trace = (B.ev (trcCons a✝¹ (trcJoin w✝ 0))).trace -/ simp [mul_assoc]

lemma least (k) : B.τ (trcLeast k w) = B.τ w := by
  have m {u v x} (h : B.τ u = x) (k : B.τ v = x) : B.τ (min u v) = x := min_rec' (B.τ · = x) h k
  induction' k with k ih generalizing w <;> rw [trcLeast]
  --> ⊢ B.τ (if 0 = 0 ∨ w = 0 then w else min (min w (trcJoin w 0)) (trcLeast (0 - 1) (trcJoin (trcCons (w - 1) (trcJoin ((w - 1) / 3) 0)) 0))) = B.τ w
  · rfl
  --> ih : ∀ {w : ℕ}, B.τ (trcLeast k w) = B.τ w
  --> ⊢ B.τ (if k + 1 = 0 ∨ w = 0 then w else min (min w (trcJoin w 0)) (trcLeast (k + 1 - 1) (trcJoin (trcCons (w - 1) (trcJoin ((w - 1) / 3) 0)) 0))) = B.τ w
  induction w using words <;> simp [cons_spec, cons_cons]
  --> a✝ : B.τ (if k + 1 = 0 ∨ w✝ = 0 then w✝ else min (min w✝ (trcJoin w✝ 0)) (trcLeast (k + 1 - 1) (trcJoin (trcCons (w✝ - 1) (trcJoin ((w✝ - 1) / 3) 0)) 0))) = B.τ w✝
  --> ⊢ B.τ (min (trcCons a✝¹ w✝) (min (trcJoin (trcCons a✝¹ w✝) 0) (trcLeast k (trcJoin (trcCons a✝¹ (trcJoin w✝ 0)) 0)))) = B.τ (trcCons a✝¹ w✝)
  exact m rfl (m B.rev (by rw [ih, rev, flip]))

lemma zeros (k) : B.ev (trcBits k 0) = (B.P 0 * B.T) ^ k := by
  induction k <;> rw [trcBits] <;> simp [*, pow_succ', mul_assoc]

lemma bits (k) : ∑ p ∈ range (2 ^ k), B.ev (trcBits k p) = ((B.P 0 + B.P 1) * B.T) ^ k := by
  induction' k with k ih <;> unfold trcBits
  --> ⊢ ∑ x ∈ range (2 ^ 0), B.ev (if 0 = 0 then 0 else trcCons (x / 2 ^ (0 - 1)) (trcBits (0 - 1) (x % 2 ^ (0 - 1)))) = ((B.P 0 + B.P 1) * B.T) ^ 0
  · simp
  --> ih : ∑ p ∈ range (2 ^ k), B.ev (trcBits k p) = ((B.P 0 + B.P 1) * B.T) ^ k
  --> ⊢ ∑ x ∈ range (2 ^ (k + 1)), B.ev (if k + 1 = 0 then 0 else trcCons (x / 2 ^ (k + 1 - 1)) (trcBits (k + 1 - 1) (x % 2 ^ (k + 1 - 1)))) = ((B.P 0 + B.P 1) * B.T) ^ (k + 1)
  rw [Nat.two_pow_succ, sum_range_add, pow_succ', ← ih, Finset.mul_sum, ← sum_add_distrib]
  --> ⊢ ∑ x ∈ range (2 ^ k), (… + B.ev (if k + 1 = 0 then 0 else trcCons ((2 ^ k + x) / 2 ^ (k + 1 - 1)) (trcBits (k + 1 - 1) ((2 ^ k + x) % 2 ^ (k + 1 - 1))))) = ∑ i ∈ range (2 ^ k), (B.P 0 + B.P 1) * B.T * B.ev (trcBits k i)
  congr! 1 with p h
  --> p : ℕ;  h : p ∈ range (2 ^ k)
  --> ⊢ B.ev (if k + 1 = 0 then 0 else trcCons (p / 2 ^ (k + 1 - 1)) (trcBits (k + 1 - 1) (p % 2 ^ (k + 1 - 1)))) + B.ev (if k + 1 = 0 then 0 else trcCons ((2 ^ k + p) / 2 ^ (k + 1 - 1)) (trcBits (k + 1 - 1) ((2 ^ k + p) % 2 ^ (k + 1 - 1)))) = (B.P 0 + B.P 1) * B.T * B.ev (trcBits k p)
  rw [mem_range] at h; /-> h : p < 2 ^ k -/ simp [Nat.div_eq_of_lt h, Nat.mod_eq_of_lt h, add_mul, mul_assoc]

lemma gram (s t : Finset ℕ) (z : ℕ → ℕ → ℝ) (U : ℕ → ℕ) : ∑ u ∈ s, ∑ v ∈ s, (∑ r ∈ t, z u r * z v r) * B.τ (trcPair j a (U u) (U v))
    = ∑ r ∈ t, ‖B.P a * B.T * (∑ u ∈ s, z u r • (B.ev (U u) * B.P j))‖ ^ 2 := by
  simp only [sq_tr, Finset.mul_sum, transpose_sum, Finset.sum_mul, trace_sum]
  --> ⊢ ∑ x ∈ s, ∑ x_1 ∈ s, ∑ i ∈ t, z x i * z x_1 i * B.τ (trcPair j a (U x) (U x_1)) = ∑ x ∈ t, ∑ x_1 ∈ s, ∑ i ∈ s, ((B.P a * B.T * z i x • (B.ev (U i) * B.P j))ᵀ * (B.P a * B.T * z x_1 x • (B.ev (U x_1) * B.P j))).trace
  rw [sum_comm, sum_comm_cycle]; congr! 3
  --> a✝² : x✝² ∈ t;  a✝¹ : x✝¹ ∈ s;  a✝ : x✝ ∈ s
  --> ⊢ z x✝ x✝² * z x✝¹ x✝² * B.τ (trcPair j a (U x✝) (U x✝¹)) = ((B.P a * B.T * z x✝ x✝² • (B.ev (U x✝) * B.P j))ᵀ * (B.P a * B.T * z x✝¹ x✝² • (B.ev (U x✝¹) * B.P j))).trace
  simp only [τ, trcPair, ev_cons, ev_rev, mul_smul_comm, ← mul_assoc, trace_smul]
  --> ⊢ z x✝ x✝² * z x✝¹ x✝² * (B.P j * (B.T * B.ev (U x✝))ᵀ * B.P a * B.T * B.ev (U x✝¹)).trace = z x✝¹ x✝² • ((z x✝ x✝² • (B.P a * B.T * B.ev (U x✝) * B.P j))ᵀ * B.P a * B.T * B.ev (U x✝¹) * B.P j).trace
  rw [trace_mul_comm _ (B.P j)]; simp [mul_assoc, B.symm]; /-> ⊢ z x✝ x✝² * (z x✝¹ x✝² * (B.P j * ((B.ev (U x✝))ᵀ * (B.T * (B.P a * (B.T * B.ev (U x✝¹)))))).trace) = z x✝¹ x✝² * (z x✝ x✝² * (proj (B.s (j % 3)) * ((B.ev (U x✝))ᵀ * (B.T * (proj (B.s (a % 3)) * (B.T * B.ev (U x✝¹)))))).trace) -/ ring

lemma size (h : ∀ a b, Op (B.P a * B.T * B.P b) (trcRho q (a % 3) (b % 3))) (H : ‖B.T‖ ≤ 1.4) : |B.τ (trcCons j (trcCons a w))| ≤ 1.4 * (trcSize q a w * 1.4) := by
  have H (a) : ‖B.P a * B.T‖ ≤ 1.4 := by grw [op_proj.le, one_mul, H]
  grw [τ, ev_cons, ← mul_assoc, tr_le, H]; gcongr
  --> ⊢ ‖B.ev (trcCons a w)‖ ≤ trcSize q a w * 1.4
  fun_induction trcSize q a w with
  --> ⊢ ‖B.ev (trcCons a 0)‖ ≤ 1 * 1.4
  | case1 a => simpa using H a
  | case2 a w k ih =>
    --> k : ¬w = 0;  ih : ‖B.ev (trcCons (w - 1) ((w - 1) / 3))‖ ≤ trcSize q (w - 1) ((w - 1) / 3) * 1.4
    --> ⊢ ‖B.ev (trcCons a w)‖ ≤ trcRho q (a % 3) ((w - 1) % 3) * trcSize q (w - 1) ((w - 1) / 3) * 1.4
    have h := h a (w - 1); have := h.1
    --> h : Op (B.P a * B.T * B.P (w - 1)) (trcRho q (a % 3) ((w - 1) % 3))
    --> this : 0 ≤ trcRho q (a % 3) ((w - 1) % 3)
    grw [mul_assoc, ← ih, ← h.le, ev_cons, ev]; /-> ⊢ ‖B.P a * (B.T * if w = 0 then 1 else B.P (w - 1) * (B.T * B.ev ((w - 1) / 3)))‖ ≤ ‖B.P a * B.T * B.P (w - 1) * B.ev (trcCons (w - 1) ((w - 1) / 3))‖ -/ simp [k, mul_assoc]

def Is (c : ℕ → ℝ) (y : ℝ) : Prop := ∑ x ∈ range trcReps, c x * B.τ (trcWord x) = y

variable {B} {c d : ℕ → ℝ} {y z : ℝ}

lemma Is.one (h : trcOk w = 1) : B.Is (fun x => if trcCls w = x then y else 0) (y * B.τ w) := by
  simp [trcOk] at h; simp [Is, h]; rw [← B.least 8, h.2, least]; /-> h : trcCls w < trcReps ∧ trcLeast 8 (trcWord (trcCls w)) = trcLeast 8 w  ⊢ B.τ w = B.τ w ∨ y = 0 -/ simp

lemma Is.add (h : B.Is c y) (k : B.Is d z) : B.Is (fun x => c x + d x) (y + z) := by simp_all [Is, add_mul, sum_add_distrib]

lemma Is.mul (h : B.Is c y) : B.Is (z * c ·) (z * y) := by simp_all [Is, mul_assoc, ← Finset.mul_sum]

lemma Is.sum {c : ℕ → ℕ → ℝ} (h : ∀ i < j, B.Is (c i) (d i)) : B.Is (∑ i ∈ range j, c i ·) (∑ i ∈ range j, d i) := by
  simp only [Is, Finset.sum_mul]; /-> ⊢ ∑ x ∈ range trcReps, ∑ i ∈ range j, c i x * B.τ (trcWord x) = ∑ i ∈ range j, d i -/ exact sum_comm.trans (sum_congr rfl fun i k => h i (mem_range.1 k))

variable (B)

def fact (h m : ℕ) := B.τ (trcCons h (trcBits (m + 1) 0)) - h * B.τ (trcCons 2 (trcBits (m + 1) 0))

theorem sos (F : _root_.Tr.Word.facts) {i} (hi : i < resRows) (h : ∀ a b, Op (B.P a * B.T * B.P b) (trcRho (resProb i) (a % 3) (b % 3))) (H : ‖B.T‖ ≤ 1.4)
    (M : ∀ m < 7, ∀ h < 2, |B.fact h m - trcMid (resProb i) h m| ≤ trcRad (resProb i) h m) :
    ∑ m ∈ range 7, resF i m / trcMu (resProb i / 2) ^ (m + 2) * trace (((B.P 0 + B.P 1) * B.T) ^ (m + 2))
      + ∑ m ∈ range 7, |resF i m / trcMu (resProb i / 2) ^ (m + 2)| * trcSlip (resProb i / 2) m ≤ resTop i := by
  obtain ⟨e, f, g, F, -⟩ := F
  --> e : ∀ b < trcBlocks, ∀ h < trcParts b, ∀ u < trcBlock b 3, ∀ v < trcBlock b 3, trcOk (trcEntry b h u v) = 1
  --> f : ∀ m < 7, ∀ p < 2 ^ (m + 2), trcOk (trcBits (m + 2) p) = 1
  --> g : ∀ m < 7, ∀ a < 3, trcOk (trcCons a (trcBits (m + 1) 0)) = 1
  --> F : ∀ i < resRows, ∑ x ∈ range trcReps, |trcCoef i x| * (1.4 * (trcSize (resProb i) (trcRep x 1) (trcRep x 2) * 1.4)) + ∑ m ∈ range 7, ∑ h ∈ range 2, (trcMult i h m * trcMid (resProb i) h m + |trcMult i h m| * trcRad (resProb i) h m) + ∑ m ∈ range 7, |resF i m / trcMu (resProb i / 2) ^ (m + 2)| * trcSlip (resProb i / 2) m ≤ resTop i
  have I : B.Is (trcCoef i) _ := .add (.add (.sum fun b hb => .sum fun h hh => .mul <| .sum fun u hu => .sum fun v hv => .one (e b hb h hh u hu v hv))
    (.sum fun m hm => .sum fun p hp => .one (f m hm p hp))) (.sum fun m hm => .sum fun p hp => .one (g m hm p hp))
  have l {x y z : ℝ} (h : |y| ≤ z) : x * y ≤ |x| * z := by grw [← h, ← abs_mul, ← le_abs_self]
  grw [← F i hi, add_le_add_iff_right, ← sum_le_sum fun x _ => l (B.size (j := trcRep x 0) h H), show ∑ x ∈ _, trcCoef i x * B.τ (trcCons ..) = _ from I, add_assoc, add_assoc]
  refine le_add_of_nonneg_of_le (sum_nonneg fun b _ => ?_) (le_add_of_le_of_nonneg (by simp [← bits, Finset.mul_sum]) ?_)
  --> b : ℕ;  x✝ : b ∈ range trcBlocks
  --> ⊢ 0 ≤ ∑ i_1 ∈ range (trcParts b), trcWeight (resProb i) b i_1 * ∑ i_2 ∈ range (trcBlock b 3), ∑ i_3 ∈ range (trcBlock b 3), (∑ r ∈ range 15, trcZ i b i_2 r * trcZ i b i_3 r) * B.τ (trcEntry b i_1 i_2 i_3)
  · unfold trcParts trcWeight trcEntry
    split <;> simp only [sum_range_succ _ 1, sum_range_one, if_true, one_ne_zero, if_false, gram]
    swap; /-> h✝ : ¬trcBlock b 2 < 3  ⊢ 0 ≤ 1 * ∑ r ∈ range 15, ‖B.P (trcBlock b 1) * B.T * ∑ u ∈ range (trcBlock b 3), trcZ i b u r • (B.ev (trcHalf b u) * B.P (trcBlock b 0))‖ ^ 2 -/ positivity
    --> h✝ : trcBlock b 2 < 3
    --> ⊢ 0 ≤ trcRho (resProb i) (trcBlock b 2 % 3) (trcBlock b 1 % 3) ^ 2 * ∑ r ∈ range 15, ‖B.P (trcBlock b 1) * B.T * ∑ u ∈ range (trcBlock b 3), trcZ i b u r • (B.ev (trcHalf b u) * B.P (trcBlock b 0))‖ ^ 2 + -1 * ∑ r ∈ range 15, ‖B.P (trcBlock b 2) * B.T * ∑ u ∈ range (trcBlock b 3), trcZ i b u r • (B.ev (trcCons (trcBlock b 1) (trcHalf b u)) * B.P (trcBlock b 0))‖ ^ 2
    rw [neg_one_mul, le_add_neg_iff_le, Finset.mul_sum]; gcongr
    --> r : ℕ;  a✝ : r ∈ range 15
    --> ⊢ … ≤ trcRho (resProb i) (trcBlock b 2 % 3) (trcBlock b 1 % 3) ^ 2 * ‖B.P (trcBlock b 1) * B.T * ∑ u ∈ range (trcBlock b 3), trcZ i b u r • (B.ev (trcHalf b u) * B.P (trcBlock b 0))‖ ^ 2
    have h := h (trcBlock b 2) (trcBlock b 1)
    --> h : Op (B.P (trcBlock b 2) * B.T * B.P (trcBlock b 1)) (trcRho (resProb i) (trcBlock b 2 % 3) (trcBlock b 1 % 3))
    grw [← mul_pow, ← h.le]; /-> ⊢ … ≤ ‖B.P (trcBlock b 2) * B.T * B.P (trcBlock b 1) * (B.P (trcBlock b 1) * B.T * …)‖ ^ 2 -/ simp [Finset.mul_sum, mul_assoc]
  --> ⊢ 0 ≤ ∑ i_1 ∈ range 7, ∑ i_2 ∈ range 3, (if i_2 = 2 then trcMult i 1 i_1 else -trcMult i i_2 i_1) * B.τ (trcCons i_2 (trcBits (i_1 + 1) 0)) + ∑ m ∈ range 7, ∑ h ∈ range 2, (trcMult i h m * trcMid (resProb i) h m + |trcMult i h m| * trcRad (resProb i) h m)
  rw [← sum_add_distrib]
  --> ⊢ 0 ≤ ∑ x ∈ range 7, (∑ i_1 ∈ range 3, (if i_1 = 2 then trcMult i 1 x else -trcMult i i_1 x) * B.τ (trcCons i_1 (trcBits (x + 1) 0)) + ∑ h ∈ range 2, (trcMult i h x * trcMid (resProb i) h x + |trcMult i h x| * trcRad (resProb i) h x))
  refine sum_nonneg fun m hm => ?_
  --> m : ℕ;  hm : m ∈ range 7
  --> ⊢ 0 ≤ ∑ i_1 ∈ range 3, (if i_1 = 2 then trcMult i 1 m else -trcMult i i_1 m) * B.τ (trcCons i_1 (trcBits (m + 1) 0)) + ∑ h ∈ range 2, (trcMult i h m * trcMid (resProb i) h m + |trcMult i h m| * trcRad (resProb i) h m)
  grw [← sum_le_sum fun h hh => add_le_add le_rfl (l (M m (mem_range.1 hm) h (mem_range.1 hh)))]
  --> ⊢ 0 ≤ … + ∑ i_1 ∈ range 2, (trcMult i i_1 m * trcMid (resProb i) i_1 m + trcMult i i_1 m * (B.fact i_1 m - trcMid (resProb i) i_1 m))
  simp [sum_range_succ, fact]; linarith

end Cb.Tr.Blocks
end
end

section -- Tr.Frame
/-! The known words, from approximate matrices in a tight frame. -/

set_option maxHeartbeats 400000
namespace Cb.Tr.Blocks
open Finset Matrix Matrix.Norms.Frobenius Numerics

variable {n p : Type} [Fintype n] [DecidableEq n] [Fintype p] [DecidableEq p] (B : Blocks n) {F C : Matrix n p ℝ} {A : Matrix p p ℝ} {s : n → Prop} {e k m : ℕ} {r b x y : ℝ}

theorem frame (hF : F * Fᵀ = B.P 0) (PF : B.P 0 * F = F) (oF : Op F 1) (hs : B.P 1 = proj s + B.P 2) (sP : proj s * B.P 1 = proj s) (hA : Aᵀ = A) (H : ‖B.T‖ ≤ 1.4)
    (hr : Op (B.P 0 * B.T * B.P 0) r) (hb : Op (B.P 1 * B.T * B.P 0) b) (hx : ‖Fᵀ * B.T * F - A‖ ≤ x) (hy : ‖proj s * B.T * F - C‖ ≤ y) (hm : m < 7)
    (M : ∀ m < 8, trace (A ^ (m + 1)) = opMom e k 0 (m + 1)) (S : |trace (A ^ m * (Cᵀ * C)) - opMom e k 1 m| ≤ 1e-30) :
    ∀ h < 2, |B.fact h m - opMom e k h (m + 2 - 2 * h)| ≤ trcDev e k h m r b x y := by
  have FP : Fᵀ * B.P 0 = Fᵀ := by simpa using congr(($PF)ᵀ)
  replace hr : Op (Fᵀ * B.T * F) r := by rw [← FP, ← congr(_ * $PF)]; /-> ⊢ Op (Fᵀ * B.P 0 * B.T * (B.P 0 * F)) r -/ simpa [Matrix.mul_assoc] using (oF.tr.mul hr).mul oF
  replace hb : Op (proj s * B.T * F) b := by rw [← sP, ← PF]; /-> ⊢ Op (proj s * B.P 1 * B.T * (B.P 0 * F)) b -/ simpa [Matrix.mul_assoc] using (op_proj.mul hb).mul oF
  replace H : ‖proj s * B.T * F‖ ≤ 1.4 := by grw [oF.right, op_proj.le, H]; /-> ⊢ 1 * (1 * 1.4) ≤ 1.4 -/ simp
  have E (m : ℕ) : (B.P 0 * B.T) ^ (m + 1) = F * (Fᵀ * B.T * F) ^ m * (Fᵀ * B.T) := by
    induction' m with m ih; swap; rw [pow_succ, ih]
    --> ih : (B.P 0 * B.T) ^ (m + 1) = F * (Fᵀ * B.T * F) ^ m * (Fᵀ * B.T)
    --> ⊢ F * (Fᵀ * B.T * F) ^ m * (Fᵀ * B.T) * (B.P 0 * B.T) = F * (Fᵀ * B.T * F) ^ (m + 1) * (Fᵀ * B.T)
    all_goals simp [← hF, Matrix.mul_assoc, pow_succ]
  replace E (h) : B.τ (trcCons h (trcBits (m + 1) 0)) = trace (Fᵀ * B.T * (B.P h * B.T * (F * (Fᵀ * B.T * F) ^ m))) := by
    rw [trace_mul_comm, τ, ev_cons, zeros, E]; /-> ⊢ (B.P h * (B.T * (F * (Fᵀ * B.T * F) ^ m * (Fᵀ * B.T)))).trace = (B.P h * B.T * (F * (Fᵀ * B.T * F) ^ m) * (Fᵀ * B.T)).trace -/ simp [Matrix.mul_assoc]
  replace E : B.fact 0 m = trace ((Fᵀ * B.T * F) ^ (m + 2)) ∧ B.fact 1 m = trace ((proj s * B.T * F)ᵀ * (proj s * B.T * F) * (Fᵀ * B.T * F) ^ m) := by
    simp [fact, E, ← hF, hs, pow_succ', Matrix.mul_assoc, Matrix.add_mul, Matrix.mul_add, B.symm]
  generalize Fᵀ * B.T * F = A' at *; generalize proj s * B.T * F = D at *
  --> A' : Matrix p p ℝ;  hx : ‖A' - A‖ ≤ x;  hr : Op A' r;  D : Matrix n p ℝ;  hy : ‖D - C‖ ≤ y
  --> hb : Op D b;  H : ‖D‖ ≤ 1.4
  --> E : B.fact 0 m = (A' ^ (m + 2)).trace ∧ B.fact 1 m = (Dᵀ * D * A' ^ m).trace
  have ha := hr.near ((norm_sub_rev ..).trans_le hx)
  --> ha : Op A (r + x)
  replace hr := hr.mono (le_add_of_nonneg_right (Op.of hx).1)
  --> hr : Op A' (r + x)
  have := hb.1; have := ha.1; have := (Op.of hy).1
  --> this✝¹ : 0 ≤ b;  this✝ : 0 ≤ r + x;  this : 0 ≤ y
  have N (m) (h : m < 7) : ‖A ^ (m + 1)‖ ≤ (r + x) ^ (m + 1 - min (m + 1) 4) * √(opMom e k 0 (min (m + 1 + (m + 1)) 8)) := by
    nth_rw 1 [show m + 1 = m + 1 - min (m + 1) 4 + (min m 3 + 1) by omega]; grw [pow_add, (ha.pow _).le]
    --> ⊢ (r + x) ^ (m + 1 - min (m + 1) 4) * ‖A ^ (min m 3 + 1)‖ ≤ …
    rw [← Real.sqrt_sq (norm_nonneg _), sq_tr, transpose_pow, hA, ← pow_add, ← add_assoc, M _ (by omega)]; apply le_of_eq; congr 3; /-> ⊢ min m 3 + 1 + min m 3 + 1 = min (m + 1 + (m + 1)) 8 -/ omega
  have K (m) (h : m < 7) : ‖D * A ^ m‖ ≤ trcHS e k (r + x) b m := by
    cases m; /-> hm : m < 7;  S : |(A ^ m * (Cᵀ * C)).trace - opMom e k 1 m| ≤ 1e-30;  E : B.fact 0 m = (A' ^ (m + 2)).trace ∧ B.fact 1 m = (Dᵀ * D * A' ^ m).trace;  h : 0 < 7  ⊢ ‖D * A ^ 0‖ ≤ trcHS e k (r + x) b 0 -/ simpa [trcHS]
    --> hm : m < 7;  S : |(A ^ m * (Cᵀ * C)).trace - opMom e k 1 m| ≤ 1e-30
    --> E : B.fact 0 m = (A' ^ (m + 2)).trace ∧ B.fact 1 m = (Dᵀ * D * A' ^ m).trace;  h : n✝ + 1 < 7
    --> ⊢ ‖D * A ^ (n✝ + 1)‖ ≤ trcHS e k (r + x) b (n✝ + 1)
    grw [hb.le, N _ (by omega)]; /-> ⊢ b * ((r + x) ^ (n✝ + 1 - min (n✝ + 1) 4) * √(opMom e k 0 (min (n✝ + 1 + (n✝ + 1)) 8))) ≤ trcHS e k (r + x) b (n✝ + 1) -/ rfl
  intro h hh; interval_cases h
  --> h : ℕ;  hh : 0 < 2  ⊢ |B.fact 0 m - opMom e k 0 (m + 2 - 2 * 0)| ≤ trcDev e k 0 m r b x y
  · simpa [E, trcDev, trcNear, M (m + 1) (by omega)] using! tr_near ha hr hx .one (m + 2) (K := trcHS e k (r + x) 1 (m + 1)) fun i j h => by
      --> i j : ℕ;  h : i + j + 1 = m + 2  ⊢ ‖A ^ i * 1 * A ^ j‖ ≤ trcHS e k (r + x) 1 (m + 1)
      simpa [← pow_add, show i + j = m + 1 by omega, trcHS] using N m hm
  --> h : ℕ;  hh : 1 < 2  ⊢ |B.fact 1 m - opMom e k 1 (m + 2 - 2 * 1)| ≤ trcDev e k 1 m r b x y
  grw [trcDev, if_neg one_ne_zero, trcNear, ← tr_near ha hr hx (hb.tr.mul hb) m fun i j h => ?_, ← S, E.2]
  --> ⊢ |(Dᵀ * D * A' ^ m).trace - opMom e k 1 (m + 2 - 2 * 1)| ≤ |(Dᵀ * D * A' ^ m).trace - (Dᵀ * D * A ^ m).trace| + (y * (2 * trcHS e k (r + x) b m + (r + x) ^ m * y) + |(A ^ m * (Cᵀ * C)).trace - opMom e k 1 m|)
  · refine (abs_sub_le ..).trans (add_le_add le_rfl ((abs_sub_le ..).trans (add_le_add ?_ le_rfl)))
    --> ⊢ |(Dᵀ * D * A ^ m).trace - (A ^ m * (Cᵀ * C)).trace| ≤ y * (2 * trcHS e k (r + x) b m + (r + x) ^ m * y)
    have := (Op.of (K m hm)).1
    --> this : 0 ≤ trcHS e k (r + x) b m
    grw [← hy, ← hy, ← K m hm, ← (ha.pow m).right, two_mul, ← norm_add_le, ← norm_sub_le, ← frobenius_norm_transpose, ← tr_le]
    --> ⊢ … ≤ |((D - C)ᵀ * (D * A ^ m + D * A ^ m - (D - C) * A ^ m)).trace|
    · have : trace (Cᵀ * D * A ^ m) = trace (Dᵀ * C * A ^ m) := by rw [← trace_transpose_mul]; /-> ⊢ ((Cᵀ * D)ᵀ * (A ^ m)ᵀ).trace = (Dᵀ * C * A ^ m).trace -/ simp [hA]
      simp [Matrix.mul_sub, Matrix.sub_mul, Matrix.mul_add, ← Matrix.mul_assoc, this, ↓trace_mul_comm (A ^ m)]

  --> i j : ℕ;  h : i + j + 1 = m
  --> ⊢ ‖A ^ i * (Dᵀ * D) * A ^ j‖ ≤ (r + x) ^ ((m - 1) / 2) * b * trcHS e k (r + x) b (m / 2)
  wlog l : i ≤ j generalizing i j with W
  --> W : ∀ (i j : ℕ), i + j + 1 = m → i ≤ j → ‖A ^ i * (Dᵀ * D) * A ^ j‖ ≤ (r + x) ^ ((m - 1) / 2) * b * trcHS e k (r + x) b (m / 2)
  --> l : ¬i ≤ j
  · rw [← frobenius_norm_transpose]; /-> ⊢ ‖(A ^ i * (Dᵀ * D) * A ^ j)ᵀ‖ ≤ (r + x) ^ ((m - 1) / 2) * b * trcHS e k (r + x) b (m / 2) -/ simpa [hA, mul_assoc] using W j i (by omega) (by omega)
  --> l : i ≤ j
  obtain ⟨t, rfl⟩ := Nat.exists_eq_add_of_le (show m / 2 ≤ j by omega)
  --> t : ℕ;  h : i + (m / 2 + t) + 1 = m;  l : i ≤ m / 2 + t
  --> ⊢ ‖A ^ i * (Dᵀ * D) * A ^ (m / 2 + t)‖ ≤ (r + x) ^ ((m - 1) / 2) * b * trcHS e k (r + x) b (m / 2)
  rw [pow_add, ← mul_assoc, ← Matrix.mul_assoc, Matrix.mul_assoc _ D]
  --> ⊢ ‖A ^ i * Dᵀ * (D * A ^ (m / 2)) * A ^ t‖ ≤ (r + x) ^ ((m - 1) / 2) * b * trcHS e k (r + x) b (m / 2)
  grw [(ha.pow t).right, ((ha.pow i).mul hb.tr).le, K _ (by omega), show (m - 1) / 2 = i + t by omega]; apply le_of_eq; /-> ⊢ (r + x) ^ t * ((r + x) ^ i * b * trcHS e k (r + x) b (m / 2)) = (r + x) ^ (i + t) * b * trcHS e k (r + x) b (m / 2) -/ ring

end Cb.Tr.Blocks
end

section -- Tr.Main
/-! The spectrum of each section satisfies the rows. -/

set_option maxHeartbeats 400000
noncomputable section
namespace Cb.Tr
open Finset Matrix Matrix.Norms.Frobenius Cb.Fock Cb.Op RealInnerProductSpace Filter Topology Numerics

variable {e : ℕ} (F : _root_.Fock.Model.facts)

lemma basis_par {ι} [Fintype ι] (n) (x : Fock ι) : ⟪basis n, par x⟫ = (-1) ^ (∑ i, n i) * ⟪basis n, x⟫ := by
  rw [← par.adjoint_inner_left, adjoint_par, par_basis, real_inner_smul_left]


abbrev dg (s : Finset (Mode e → ℕ)) (i) := deg (nth s i)

def Bands (e) {N} (d : Fin N → ℕ) (X : Matrix (Fin N) (Fin N) ℝ) := ∀ a b c f, a % 2 = c % 2 → Op (bd d a b * X * bd d c f) (trcBand e a b c f)

lemma rad (R : Hyp e) {s X} (D : ‖X - mat s (T e)‖ ≤ trcErr e) : Bands e (dg s) X := fun a b c d h => by
  --> ⊢ Op (bd (dg s) a b * X * bd (dg s) c d) (trcBand e a b c d)
  refine (op_mat s (P := (In a b <| deg ·)) (Q := (In c d <| deg ·)) R.symm fun y => ?_).near (show ‖_ - bd (dg s) a b * _ * bd (dg s) c d‖ ≤ _ by
    grw [← sub_mul, ← mul_sub, op_proj.right, op_proj.le, D]; /-> ⊢ 1 * (1 * trcErr e) ≤ trcErr e -/ simp)
  --> y : Fock (Mode e)
  --> ⊢ ‖(cut fun x => In a b (deg x)) ((T e) ((cut fun x => In c d (deg x)) y))‖ ≤ (opLow e 21 a b c d + if 0 < b ∧ 0 < d ∧ b + d ≤ opTop e + 2 then 0 else min (opEdge e b) (opEdge e d)) * ‖y‖
  split; swap; /-> h✝ : ¬(0 < b ∧ 0 < d ∧ b + d ≤ opTop e + 2)  ⊢ … ≤ (opLow e 21 a b c d + min (opEdge e b) (opEdge e d)) * ‖y‖ -/ exact R.rads a b c d h y
  --> h✝ : 0 < b ∧ 0 < d ∧ b + d ≤ opTop e + 2
  --> ⊢ ‖(cut fun x => In a b (deg x)) ((T e) ((cut fun x => In c d (deg x)) y))‖ ≤ (opLow e 21 a b c d + 0) * ‖y‖
  have p : 0 ≤ opLow e 21 a b c d := by unfold opLow; /-> ⊢ 0 ≤ have f := fun n => √(opMax e n 21 a b c d 21); min (f 0) (min (f 1) (f 2)) -/ positivity
  have t (x) : ⟪band a b x, T e (band c d y)⟫ = ⟪band a b x, lo e (band c d y)⟫ := by
    simpa [sub_eq_zero] using (R.form_tail (band a b x) (band c d y)).le le_rfl fun m => by
      --> m : Mode e ⊕ Mode e ⊕ Mode e → ℕ
      --> ⊢ 1 ^ deg m * |⟪(⋯.some.sl m) ((band a b) x), (hi e) ((⋯.some.sl m) ((band c d) y))⟫| ≤ 0 * (‖(⋯.some.sl m) ((band a b) x)‖ * ‖(⋯.some.sl m) ((band c d) y)‖)
      have k (a b x) (_ : 0 < b := by omega) : cut (deg · < b) (R.one.some.sl m (band a b x)) = R.one.some.sl m (band a b x) := by rw [Chan.sl_cut _ _ _ (In a b)]; /-> ⊢ (cut fun x => deg x < b) ((cut fun x => In a b (deg x + deg m)) ((⋯.some.sl m) x)) = (cut fun x => In a b (deg x + deg m)) ((⋯.some.sl m) x) -/ cuts
      grw [tail_le _ _ (k a b x) (k c d y), show cut _ (Lay.K e) = 0 from ext_basis fun n => by rw [basis_cut, if_neg (by rw [deg_sum]; omega), inner_zero_right]]; /-> ⊢ 1 ^ deg m * (‖0‖ * ‖(cut fun x => opTop e < deg x) (((⋯.some.sl m) ((band a b) x)).tens ((⋯.some.sl m) ((band c d) y)))‖) ≤ … -/ simp
  grw [add_zero, ← show ‖band c d y‖ ≤ _ from norm_cut ..]
  --> ⊢ … ≤ opLow e 21 a b c d * ‖(band c d) y‖
  refine norm_le_of (by positivity) ?_
  --> ⊢ |⟪…, (cut fun x => In a b (deg x)) ((T e) ((cut fun x => In c d (deg x)) y))⟫| ≤ opLow e 21 a b c d * ‖(band c d) y‖ * ‖(cut fun x => In a b (deg x)) ((T e) ((cut fun x => In c d (deg x)) y))‖
  rw [← inner_cut, idem, t]; /-> ⊢ |⟪(band a b) …, (lo e) ((band c d) y)⟫| ≤ … -/ exact (R.lo_band (z := 21) (idem a b _) (idem c d y) h fun _ _ _ => by omega).trans_eq (by ring)

lemma Bands.norm {N d X k} (B : @Bands e N d X) (h : Xᵀ = X) (t : 12 ≤ opTop e) (hk : k = 1 ∨ k = 2) (a b) :
    Op (bd d (trcFrom k a) (trcTo k a) * X * bd d (trcFrom k b) (trcTo k b)) (trcNorm e k a b) := by
  have z (a) : trcFrom k a < 10 ∧ trcFrom k a % 2 = k % 2 := by unfold trcFrom; /-> ⊢ (if a = 0 then k else if a = 1 then k + 2 else 10 - k) < 10 ∧ (if a = 0 then k else if a = 1 then k + 2 else 10 - k) % 2 = k % 2 -/ split_ifs <;> omega
  rw [trcNorm]; split; swap; /-> h✝ : ¬((a = 0 ∨ b = 0) ∧ a ≠ b)  ⊢ Op … (trcBand e (trcFrom k a) (trcTo k a) (trcFrom k b) (trcTo k b)) -/ exact B _ _ _ _ (by simp only [z])
  --> h✝ : (a = 0 ∨ b = 0) ∧ a ≠ b
  --> ⊢ Op … √(trcBand e (trcFrom k (a + b)) (2 * (opTop e / 2) + 1 - k) k (k + 1) ^ 2 + trcBand e (2 * (opTop e / 2) + 1 - k + 1) 0 k (k + 1) ^ 2)
  have J (a) := by
    have p := B (trcFrom k a) (2 * (opTop e / 2) + 1 - k) k (k + 1) (z a).2; have q := B (2 * (opTop e / 2) + 1 - k + 1) 0 k (k + 1) (by omega)
    --> a : ℕ
    --> p : Op (bd d (trcFrom k a) (2 * (opTop e / 2) + 1 - k) * X * bd d k (k + 1)) (trcBand e (trcFrom k a) (2 * (opTop e / 2) + 1 - k) k (k + 1))
    --> q : Op (bd d (2 * (opTop e / 2) + 1 - k + 1) 0 * X * bd d k (k + 1)) (trcBand e (2 * (opTop e / 2) + 1 - k + 1) 0 k (k + 1))
    rw [mul_assoc] at p q; specialize z a
    --> z : trcFrom k a < 10 ∧ trcFrom k a % 2 = k % 2;  p : Op (… * (X * bd d k (k + 1))) …
    --> q : Op (… * (X * bd d k (k + 1))) …
    exact p.join (U := bd d (trcFrom k a) 0) q (by clear * - z t hk; bands) (by clear * - z t hk; /-> ⊢ proj (sel d (trcFrom k a) (2 * (opTop e / 2) + 1 - k)) * proj (sel d (2 * (opTop e / 2) + 1 - k + 1) 0) = 0 ∧ proj (sel d (2 * (opTop e / 2) + 1 - k + 1) 0) * proj (sel d (trcFrom k a) (2 * (opTop e / 2) + 1 - k)) = 0 -/ constructor <;> bands)
  --> J : ∀ (a : ℕ), Op (bd d (trcFrom k a) 0 * (X * bd d k (k + 1))) √(trcBand e (trcFrom k a) (2 * (opTop e / 2) + 1 - k) k (k + 1) ^ 2 + trcBand e (2 * (opTop e / 2) + 1 - k + 1) 0 k (k + 1) ^ 2)
  obtain ⟨rfl | rfl, n⟩ := ‹_ ∧ _›
  --> h✝ : (0 = 0 ∨ b = 0) ∧ 0 ≠ b;  n : 0 ≠ b
  --> ⊢ Op (bd d (trcFrom k 0) (trcTo k 0) * X * bd d (trcFrom k b) (trcTo k b)) √(trcBand e (trcFrom k (0 + b)) (2 * (opTop e / 2) + 1 - k) k (k + 1) ^ 2 + …)
  · simpa [trcTo, n.symm, h, mul_assoc] using! (J b).tr
  --> h✝ : (a = 0 ∨ 0 = 0) ∧ a ≠ 0;  n : a ≠ 0
  --> ⊢ Op (bd d (trcFrom k a) (trcTo k a) * X * bd d (trcFrom k 0) (trcTo k 0)) √(trcBand e (trcFrom k (a + 0)) (2 * (opTop e / 2) + 1 - k) k (k + 1) ^ 2 + …)
  · simpa [trcTo, n, mul_assoc] using! J a

theorem rows (G : _root_.Tr.Word.facts) (N : _root_.Tr.Num.facts) (R : Hyp e) {i k} (M : Moments e k)
    (hi : i < resRows) (hq : resProb i / 2 = e) (hk : 2 - resProb i % 2 = k) : ∀ᶠ s : Finset (Mode e → ℕ) in atTop, ∀ X : Matrix (Fin #s) (Fin #s) ℝ, Xᵀ = X → ‖X‖ ≤ 1.4 →
    ‖X - mat s (T e)‖ ≤ trcErr e → ∑ m ∈ range 7, resF i m / trcMu e ^ (m + 2) * trace ((bd (dg s) k 0 * X) ^ (m + 2))
      + ∑ m ∈ range 7, |resF i m / trcMu e ^ (m + 2)| * trcSlip e m ≤ resTop i := by
  obtain ⟨p, _, _, f, g, A, hf, hA, x, y, M⟩ := M
  --> p : Type;  w✝¹ : Fintype p;  w✝ : DecidableEq p;  f g : p → Fock (Mode e);  A : Matrix p p ℝ
  --> hf : ∀ (x : Fock (Mode e)), ∑ i, ⟪f i, x⟫ • f i = (hom k) x;  hA : Aᵀ = A
  --> x : fro ((of fun i j => ⟪f i, (T e) (f j)⟫) - A) ≤ opEps e k 0
  --> y : √(∑ i, ‖(band (k + 2) 8) ((T e) (f i)) - g i‖ ^ 2) ≤ opEps e k 1
  --> M : ∀ (m : ℕ), (m + 1 < opDepth e 0 → (A ^ (m + 1)).trace = opMom e k 0 (m + 1)) ∧ (m < opDepth e 1 → (A ^ m * of fun i j => ⟪g i, g j⟫).trace = opMom e k 1 m)
  have N := (N.2.2.2.1 _ (N.2.2.1 i hi).1).resolve_left (N.2.2.1 i hi).2
  --> N : 8 < opDepth (resProb i / 2) 0 ∧ 6 < opDepth (resProb i / 2) 1 ∧ (∀ a < 3, ∀ b < 3, trcNorm (resProb i / 2) (2 - resProb i % 2) a b ≤ trcRho (resProb i) a b) ∧ ∀ m < 7, ∀ h < 2, trcNeed (resProb i / 2) (2 - resProb i % 2) h m + |opMom (resProb i / 2) (2 - resProb i % 2) h (m + 2 - 2 * h) - trcMid (resProb i) h m| ≤ trcRad (resProb i) h m
  rw [hq, hk] at N
  --> N : 8 < opDepth e 0 ∧ 6 < opDepth e 1 ∧ (∀ a < 3, ∀ b < 3, trcNorm e k a b ≤ trcRho (resProb i) a b) ∧ ∀ m < 7, ∀ h < 2, trcNeed e k h m + |opMom e k h (m + 2 - 2 * h) - trcMid (resProb i) h m| ≤ trcRad (resProb i) h m
  obtain ⟨d0, d1, ρ, N⟩ := N
  --> d0 : 8 < opDepth e 0;  d1 : 6 < opDepth e 1
  --> ρ : ∀ a < 3, ∀ b < 3, trcNorm e k a b ≤ trcRho (resProb i) a b
  --> N : ∀ m < 7, ∀ h < 2, trcNeed e k h m + |opMom e k h (m + 2 - 2 * h) - trcMid (resProb i) h m| ≤ trcRad (resProb i) h m
  replace hk : k = 1 ∨ k = 2 := by omega
  have L (m) (h : m < 7) : ∀ᶠ s in atTop, dist (trace (A ^ m * ((cols s g)ᵀ * cols s g))) (opMom e k 1 m) < 1e-30 := by
    simp only [← (M m).2 (by omega), cols_gram]
    --> ⊢ ∀ᶠ (s : Finset (Mode e → ℕ)) in atTop, dist (A ^ m * of fun i j => ⟪g i, (keep s) (g j)⟫).trace (A ^ m * of fun i j => ⟪g i, g j⟫).trace < 1e-30
    exact Metric.tendsto_nhds.1 (((continuous_const_mul _).matrix_trace.tendsto _).comp <| tendsto_pi_nhds.2 fun i => tendsto_pi_nhds.2 fun j =>
      tendsto_const_nhds.inner (tendsto_keep _)) _ (by norm_num)
  filter_upwards [(Set.finite_Iio 7).eventually_all.2 L, eventually_ge_atTop (mons k)] with s L hs X hX H D
  --> s : Finset (Mode e → ℕ)
  --> L : ∀ i ∈ Set.Iio 7, dist (A ^ i * ((cols s g)ᵀ * cols s g)).trace (opMom e k 1 i) < 1e-30
  --> hs : mons k ⊆ s;  X : Matrix (Fin #s) (Fin #s) ℝ;  hX : Xᵀ = X;  H : ‖X‖ ≤ 1.4
  --> D : ‖X - mat s (T e)‖ ≤ trcErr e
  have hf' (x y) : ∑ j, ⟪x, f j⟫ * ⟪y, f j⟫ = ⟪x, hom k y⟫ := by simp [← hf, inner_sum, inner_smul_right, real_inner_comm, mul_comm]
  have K {P} (h : ∀ n, deg n = k → P n) (j) : cut P (f j) = f j := ext_basis fun n => by
    --> P : (Mode e → ℕ) → Prop;  h : ∀ (n : Mode e → ℕ), deg n = k → P n;  j : p;  n : Mode e → ℕ
    --> ⊢ ⟪basis n, (cut P) (f j)⟫ = ⟪basis n, f j⟫
    classical rw [basis_cut, ite_eq_left_iff]; intro l
    --> l : ¬P n  ⊢ 0 = ⟪basis n, f j⟫
    have := hf' (basis n) (basis n)
    --> this : ∑ j, ⟪basis n, f j⟫ * ⟪basis n, f j⟫ = ⟪basis n, (hom k) (basis n)⟫
    simp [basis_cut, mt (h n) l, sum_mul_self_eq_zero_iff] at this; /-> this : ∀ (i : p), ⟪basis n, f i⟫ = 0 -/ rw [this]
  have ks := K (P := (· ∈ s)) fun n h => hs (mem_mons.2 h)
  --> ks : ∀ (j : p), (cut fun x => x ∈ s) (f j) = f j
  have FF : cols s f * (cols s f)ᵀ = bd (dg s) k (k + 1) := Matrix.ext fun _ _ => (hf' ..).trans (by
    --> x✝¹ x✝ : Fin #s  ⊢ ⟪basis (nth s x✝¹), (hom k) (basis (nth s x✝))⟫ = bd (dg s) k (k + 1) x✝¹ x✝
    clear * -; simp [basis_cut, inner_basis, nth_inj, proj, diagonal, sel, dg]; /-> ⊢ (if deg (nth s x✝¹) = k then if x✝¹ = x✝ then 1 else 0 else 0) = if x✝¹ = x✝ then if k ≤ deg (nth s x✝¹) ∧ deg (nth s x✝¹) ≤ k ∧ deg (nth s x✝¹) % 2 = k % 2 then 1 else 0 else 0 -/ grind)
  have PF : bd (dg s) k (k + 1) * cols s f = cols s f := (proj_cols s f (In k (k + 1) <| deg ·)).trans (congrArg _ (funext (K fun _ _ => by omega)))
  have oF : Op (cols s f) 1 := .tr (A := (cols s f)ᵀ) (.gram (by rw [transpose_transpose, FF]; /-> ⊢ Op (bd (dg s) k (k + 1)) 1 -/ exact op_proj))
  let B : Blocks _ := ⟨X, fun a => sel (dg s) (trcFrom k a) (trcTo k a), hX⟩
  have P : B.P 0 = bd (dg s) k (k + 1) ∧ B.P 1 = bd (dg s) (k + 2) 0 ∧ B.P 2 = bd (dg s) (10 - k) 0 := ⟨rfl, rfl, rfl⟩
  obtain ⟨p0, p1, p2⟩ : B.P 0 + B.P 1 = bd (dg s) k 0 ∧ B.P 1 = bd (dg s) (k + 2) 8 + B.P 2 ∧ bd (dg s) (k + 2) 8 * B.P 1 = bd (dg s) (k + 2) 8 := by
    simp only [P]; clear * - hk; /-> ⊢ bd (dg s) k (k + 1) + bd (dg s) (k + 2) 0 = bd (dg s) k 0 ∧ bd (dg s) (k + 2) 0 = bd (dg s) (k + 2) 8 + bd (dg s) (10 - k) 0 ∧ bd (dg s) (k + 2) 8 * bd (dg s) (k + 2) 0 = bd (dg s) (k + 2) 8 -/ and_intros <;> bands
  have O (a b) : Op (B.P a * X * B.P b) (trcNorm e k (a % 3) (b % 3)) := (rad R D).norm hX R.top.1 hk ..
  replace D (a b) : ‖B.P a * (X - mat s (T e)) * B.P b‖ ≤ trcErr e := by grw [op_proj.right, op_proj.le, D]; simp
  rw [← congrArg trcMu hq, ← congrArg trcSlip hq, ← p0]
  --> ⊢ ∑ m ∈ range 7, resF i m / trcMu (resProb i / 2) ^ (m + 2) * (((B.P 0 + B.P 1) * X) ^ (m + 2)).trace + ∑ m ∈ range 7, |resF i m / trcMu (resProb i / 2) ^ (m + 2)| * trcSlip (resProb i / 2) m ≤ resTop i
  refine B.sos G hi (fun a b => (O a b).mono (ρ _ (by omega) _ (by omega))) H fun m hm h hh => ?_
  --> m : ℕ;  hm : m < 7;  h : ℕ;  hh : h < 2
  --> ⊢ |B.fact h m - trcMid (resProb i) h m| ≤ trcRad (resProb i) h m
  grw [← N m hm h hh, trcNeed, ← B.frame FF PF oF p1 p2 hA H (O 0 0) (O 1 0) ?_ ?_ hm (fun m h => (M m).1 (by omega)) (L m hm).le h hh, ← abs_sub_le]
  --> ⊢ ‖(cols s f)ᵀ * B.T * cols s f - A‖ ≤ trcErr e + opEps e k 0
  · have FP : (cols s f)ᵀ * bd (dg s) k (k + 1) = (cols s f)ᵀ := by simpa using congr(($PF)ᵀ)
    grw [← x, fro, ← norm_eq, ← D 0 0, ← one_mul ‖_ * _‖, ← oF.right, ← one_mul ‖_ * _‖, ← oF.tr.le, ← norm_add_le, P.1, Matrix.mul_assoc _ (bd _ _ _), PF]
    --> ⊢ ‖(cols s f)ᵀ * B.T * cols s f - A‖ ≤ ‖(cols s f)ᵀ * (bd (dg s) k (k + 1) * (X - mat s (T e)) * cols s f) + ((of fun i j => ⟪f i, (T e) (f j)⟫) - A)‖
    simp only [← Matrix.mul_assoc, FP]; /-> ⊢ ‖(cols s f)ᵀ * B.T * cols s f - A‖ ≤ ‖(cols s f)ᵀ * (X - mat s (T e)) * cols s f + …‖ -/ simp [Matrix.mul_sub, Matrix.sub_mul, Matrix.mul_assoc, mat_cols _ _ R.symm, cols_gram, ks, ← inner_cut, B]
  --> ⊢ ‖proj (sel (dg s) (k + 2) 8) * B.T * cols s f - cols s g‖ ≤ trcErr e + opEps e k 1
  have y' : ‖bd (dg s) (k + 2) 8 * (mat s (T e) * cols s f) - cols s g‖ ≤ opEps e k 1 := by
    refine le_trans (le_trans (le_of_eq ?_) ((norm_cols s fun i => band (k + 2) 8 (T e (f i)) - g i).trans_le (by gcongr; apply norm_cut))) y
    --> ⊢ … = ‖cols s fun i => (band (k + 2) 8) ((T e) (f i)) - g i‖
    classical rw [mat_cols _ _ R.symm]; refine congrArg _ (Matrix.ext fun _ _ => ?_); /-> x✝¹ : Fin #s;  x✝ : p  ⊢ ((bd (dg s) (k + 2) 8 * cols s fun j => (T e) ((keep s) (f j))) - cols s g) x✝¹ x✝ = cols s (fun i => …) x✝¹ x✝ -/ simp [cols, ks, inner_sub_right, proj, basis_cut, sel, In]
  grw [← y', ← D 1 0, ← one_mul ‖_ * _‖, ← oF.right, ← one_mul ‖_ * _‖, ← (op_proj (P := sel (dg s) (k + 2) 8)).le, ← norm_add_le, P.1, Matrix.mul_assoc _ (bd _ _ _), PF]
  --> ⊢ … ≤ ‖proj (sel (dg s) (k + 2) 8) * (B.P 1 * (X - mat s (T e)) * cols s f) + (bd (dg s) (k + 2) 8 * (mat s (T e) * cols s f) - cols s g)‖
  simp [← Matrix.mul_assoc, p2, Matrix.mul_sub, Matrix.sub_mul, B]

include F in
theorem spectra (C : _root_.Fock.Cmp.facts) (G : _root_.Tr.Word.facts) (N : _root_.Tr.Num.facts) (H : Given)
    (R : ∀ e < fokCount, Hyp e) (M : ∀ e < fokCount, 8 < opDepth e 0 → Moments e 1 ∧ Moments e 2) : Spectra := by
  intro e h
  --> e : ℕ;  h : e < resSecs
  --> ⊢ ∃ S, S.Rows e ∧ ∀ x < 26, resAt e x < geoCount → 0 < S.Y x ∧ |Real.log (S.Y x) + resOff e x - effLog (resAt e x)| ≤ resErr e x
  have Ts := (R e (N.1 e h).1).symm
  --> Ts : ∀ (x y : Fock (Mode e)), ⟪x, (T e) y⟫ = ⟪y, (T e) x⟫
  obtain ⟨he, μ, p, q, t, r, J⟩ := N.1 e h
  --> he : e < fokCount;  μ : |trcMu e - 1| ≤ 3e-3;  p : 0 < trcEps e;  q : trcEps e ≤ 1e-3
  --> t : trcHi e 6 ≤ 1.9
  --> r : trcHi e 14 + (trcMu e ^ 2 - trcEps e ^ 2) * trcHi e 8 < 2 * trcMu e * Real.exp (fokVal e 11 - fokRad e 11)
  --> J : ∀ x < 26, geoCount ≤ resAt e x ∨ 6 ≤ x ∧ fokJob e x < fokJobs ∧ fokErr (fokJob e x) < resErr e x ∧ resAt e x = fokGeo (fokJob e x) ∧ ∀ h < 2, resOffd e x h = fokOffd (fokJob e x) h
  have L (x) (h : 6 ≤ x := by decide) : Tendsto (fun s => mom (dg s) (mat s (T e)) (cols s fun _ => V e) x) atTop (𝓝 (moment e (x % 3) (x / 3))) := by
    obtain ⟨x, rfl⟩ := Nat.exists_eq_add_of_le' h
    --> h : 6 ≤ x + 6
    --> ⊢ Tendsto (fun s => mom (dg s) (mat s (T e)) (cols s fun x => V e) (x + 6)) atTop (𝓝 (moment e ((x + 6) % 3) ((x + 6) / 3)))
    simp only [show (x + 6) % 3 = x % 3 ∧ (x + 6) / 3 = x / 3 + 2 by omega]; /-> ⊢ Tendsto … atTop (𝓝 (moment e (x % 3) (x / 3 + 2))) -/ exact tendsto_mom _ Ts (hs_op _) x
  --> L : ∀ (x : ℕ), autoParam (6 ≤ x) spectra._auto_1_1 → Tendsto (fun s => mom (dg s) (mat s (T e)) (cols s fun x => V e) x) atTop (𝓝 (moment e (x % 3) (x / 3)))
  have g (x) (h := by decide) := (given F C he H x h).elim (b := Real.exp (fokVal e x - fokRad e x) ≤ moment e (x % 3) (x / 3) ∧ moment e (x % 3) (x / 3) ≤ trcHi e x)
    fun y ⟨a, b⟩ => by simpa [a, trcHi, abs_le] using b
  --> g : ∀ (x : ℕ), autoParam (x = 6 ∨ x = 8 ∨ x = 11 ∨ x = 14) spectra._auto_1_4 → Real.exp (fokVal e x - fokRad e x) ≤ moment e (x % 3) (x / 3) ∧ moment e (x % 3) (x / 3) ≤ trcHi e x
  obtain ⟨s, z, t, r, A, B⟩ := Eventually.exists <| (eventually_ge_atTop {0}).and <| ((L 6).eventually_lt_const (u := 1.91) (by grw [(g 6).2, t]; norm_num)).and <|
    (((L 14).add ((L 8).const_mul (trcMu e ^ 2 - trcEps e ^ 2))).eventually_lt ((L 11).const_mul (2 * trcMu e)) (by
      --> ⊢ moment e (14 % 3) (14 / 3) + (trcMu e ^ 2 - trcEps e ^ 2) * moment e (8 % 3) (8 / 3) < 2 * trcMu e * moment e (11 % 3) (11 / 3)
      grw [(g 14).2, (g 8).2, r, (g 11).1] <;> nlinarith only [abs_le.1 μ, p, q])).and <| .and
    ((Set.finite_Iio resRows).eventually_all.2 fun i hi => eventually_imp_distrib_left.2 fun h => rows G N (R e he) (by
      --> i : ℕ;  hi : i ∈ Set.Iio resRows;  h : resProb i / 2 = e  ⊢ Moments e (2 - resProb i % 2)
      have M := M e he (h ▸ ((N.2.2.2.1 _ (N.2.2.1 i hi).1).resolve_left (N.2.2.1 i hi).2).1)
      --> M : Moments e 1 ∧ Moments e 2
      cases' (resProb i).mod_two_eq_zero_or_one with h h <;> simp [h, M]) hi h rfl)
    ((Set.finite_Iio 26).eventually_all.2 fun x hx => eventually_imp_distrib_left.2 fun h : resAt e x < geoCount => have J := (J x hx).resolve_left h.not_ge
      (L x J.1).eventually (p := fun y => 0 < y ∧ |y.log + resOff e x - effLog (resAt e x)| ≤ resErr e x) (by
        --> x : ℕ;  hx : x ∈ Set.Iio 26;  h : resAt e x < geoCount
        --> J : 6 ≤ x ∧ fokJob e x < fokJobs ∧ fokErr (fokJob e x) < resErr e x ∧ resAt e x = fokGeo (fokJob e x) ∧ ∀ h < 2, resOffd e x h = fokOffd (fokJob e x) h
        --> ⊢ ∀ᶠ (y : ℝ) in 𝓝 (moment e (x % 3) (x / 3)), 0 < y ∧ |Real.log y + resOff e x - effLog (resAt e x)| ≤ resErr e x
        obtain ⟨y, a, b⟩ := job_at F C he (by grind) J.2.1
        --> y : ℝ;  a : moment e (x % 3) (x / 3) = Real.exp y
        --> b : |effLog (fokGeo (fokJob e x)) - (fokOff (fokJob e x) + y)| ≤ fokErr (fokJob e x)
        rw [a]; refine (lt_mem_nhds y.exp_pos).and (Tendsto.eventually_le_const ?_ (((Real.continuousAt_log y.exp_ne_zero).tendsto.add_const _).sub_const _).abs)
        --> ⊢ |Real.log (Real.exp y) + resOff e x - effLog (resAt e x)| < resErr e x
        grw [← J.2.2.1, ← b]; /-> ⊢ … ≤ |effLog (fokGeo (fokJob e x)) - (fokOff (fokJob e x) + y)| -/ simp [J, resOff, fokOff, abs_sub_comm, add_comm]))
  --> s : Finset (Mode e → ℕ);  z : {0} ⊆ s;  t : mom (dg s) (mat s (T e)) (cols s fun x => V e) 6 < 1.91
  --> r : mom (dg s) (mat s (T e)) (cols s fun x => V e) 14 + (trcMu e ^ 2 - trcEps e ^ 2) * mom (dg s) (mat s (T e)) (cols s fun x => V e) 8 < 2 * trcMu e * mom (dg s) (mat s (T e)) (cols s fun x => V e) 11
  --> A : ∀ i ∈ Set.Iio resRows, resProb i / 2 = e → ∀ (X : Matrix (Fin #s) (Fin #s) ℝ), Xᵀ = X → ‖X‖ ≤ 1.4 → ‖X - mat s (T e)‖ ≤ trcErr e → ∑ m ∈ range 7, resF i m / trcMu e ^ (m + 2) * ((bd (dg s) (2 - resProb i % 2) 0 * X) ^ (m + 2)).trace + ∑ m ∈ range 7, |resF i m / trcMu e ^ (m + 2)| * trcSlip e m ≤ resTop i
  --> B : ∀ i ∈ Set.Iio 26, resAt e i < geoCount → 0 < mom (dg s) (mat s (T e)) (cols s fun x => V e) i ∧ |Real.log (mom (dg s) (mat s (T e)) (cols s fun x => V e) i) + resOff e i - effLog (resAt e i)| ≤ resErr e i
  obtain ⟨j, hj⟩ : ∃ j, nth s j = 0 := ⟨s.equivFin ⟨0, by simpa using z⟩, by simp [nth]⟩
  obtain ⟨S, X, Ω, Y, a, b, d, u, v, c⟩ := vacuum (mat_symm s Ts) (fun k hk => Matrix.ext fun i j => by
    --> hj : nth s j✝ = 0;  k : ℕ;  hk : k < 2;  i : Fin #s
    --> ⊢ (bd (dg s) k 0 * mat s (T e)) i j = (mat s (T e) * bd (dg s) k 0) i j
    have := congr(⟪basis (nth s i), $((par_T F he).eq) (basis (nth s j))⟫)
    --> this : ⟪basis (nth s i), (par * T e) (basis (nth s j))⟫ = ⟪basis (nth s i), (T e * par) (basis (nth s j))⟫
    simp [basis_par, par_basis, inner_smul_right] at this; simp only [neg_one_pow_eq_ite] at this
    --> this : ((if Even (∑ i_1, nth s i i_1) then 1 else -1) = if Even (∑ i, nth s j i) then 1 else -1) ∨ ⟪basis (nth s i), (T e) (basis (nth s j))⟫ = 0
    simp [proj, mat, cols, sel, dg, deg]; clear * - this hk; grind) (Matrix.ext fun i _ => by
    --> i : Fin #s;  x✝ : Unit  ⊢ (bd (dg s) 0 0 * cols s fun x => V e) i x✝ = cols s (fun x => V e) i x✝
    have := congr(⟪basis (nth s i), $(par_V F he)⟫)
    --> this : ⟪basis (nth s i), par (V e)⟫ = ⟪basis (nth s i), V e⟫
    simp [basis_par, neg_one_pow_eq_ite] at this
    --> this : Odd (∑ i_1, nth s i i_1) → -⟪basis (nth s i), V e⟫ = ⟪basis (nth s i), V e⟫
    simp [proj, cols, sel, dg, deg]; clear * - this; grind) r t μ p q
  --> S : Spectrum;  X : Matrix (Fin #s) (Fin #s) ℝ;  Ω : Matrix (Fin #s) Unit ℝ
  --> Y : ∀ (x : ℕ), 6 ≤ x → S.Y x = mom (dg s) (mat s (T e)) (cols s fun x => V e) x;  a : Xᵀ = X
  --> b : ‖X‖ ≤ 1.4;  d : ‖X - mat s (T e)‖ ≤ 1.4 * trcEps e;  u : Ωᵀ * Ω = 1
  --> v : bd (dg s) 0 0 * X * Ω = trcMu e • Ω
  --> c : ∀ k < 2, ∀ (m : ℕ), m ≠ 0 → trcMu e ^ m * ∑ i, S.y k i ^ m = ((bd (dg s) k 0 * X) ^ m).trace - (1 - ↑k) * trcMu e ^ m
  refine ⟨S, fun i hi k => ?_, fun x hx h => Y x ((J x hx).resolve_left h.not_ge).1 ▸ B x hx h⟩
  --> i : ℕ;  hi : i < resRows;  k : resProb i / 2 = e
  --> ⊢ ∑ t ∈ range 7, resF i t * ∑ j, S.y (resProb i % 2) j ^ (t + 2) ≤ resTop i
  have : trcMu e ≠ 0 := by grind
  have R' := rad (R e he) d
  --> R' : Bands e (dg s) X
  have D (m l) := deflate a N (m := m) (j := j) h (mem_range.1 l) (by simp [← nth_inj, hj, dg, deg, funext_iff]) u v (by linarith only [abs_le.1 μ])
    (fun a => R' _ _ _ _ (by unfold trcFrom; split_ifs <;> rfl)) fun _ _ _ _ => R'.norm a (R e he).top.1 (.inr rfl) ..
  --> D : ∀ m ∈ range 7, |((bd (dg s) 0 0 * X) ^ (m + 2)).trace - trcMu e ^ (m + 2) - ((bd (dg s) 2 0 * X) ^ (m + 2)).trace| ≤ trcSlip e m
  grw [← A i hi k X a b d, ← sum_add_distrib]; refine sum_le_sum fun m l => ?_
  --> m : ℕ;  l : m ∈ range 7
  --> ⊢ resF i m * ∑ j, S.y (resProb i % 2) j ^ (m + 2) ≤ resF i m / trcMu e ^ (m + 2) * ((bd (dg s) (2 - resProb i % 2) 0 * X) ^ (m + 2)).trace + |resF i m / trcMu e ^ (m + 2)| * trcSlip e m
  replace D : |trcMu e ^ (m + 2) * ∑ j, S.y (resProb i % 2) j ^ (m + 2) - trace ((bd (dg s) (2 - resProb i % 2) 0 * X) ^ (m + 2))| ≤ trcSlip e m := by
    grw [← D m l]; /-> ⊢ … ≤ |((bd (dg s) 0 0 * X) ^ (m + 2)).trace - trcMu e ^ (m + 2) - ((bd (dg s) 2 0 * X) ^ (m + 2)).trace| -/ cases' (resProb i).mod_two_eq_zero_or_one with h h <;> simp [h, c]
  grw [← D, ← abs_mul, ← le_abs_self]; apply le_of_eq; /-> ⊢ … = … + resF i m / trcMu e ^ (m + 2) * (trcMu e ^ (m + 2) * ∑ j, S.y (resProb i % 2) j ^ (m + 2) - ((bd (dg s) (2 - resProb i % 2) 0 * X) ^ (m + 2)).trace) -/ field

end Cb.Tr
end
end

section -- Final.Main
namespace Cb.Final
open Numerics

open Lean Elab Tactic in
/-- Proves the facts of any part from `h : Facts`. -/
elab "part_fact " h:term : tactic => do
  let .str m "facts" := (← getMainTarget).constName | failure
  evalTactic (← `(tactic| exact $(mkIdent (m.str "of_Facts")) $h))

/-- Proves nested structures of facts and hypotheses. -/
macro "facts_from " h:term : tactic => `(tactic| repeat' first | with_reducible assumption | part_fact $h | with_reducible constructor)

theorem bounds (h : Facts) : btLower ≤ value ∧ value ≤ btUpper := by
  apply Boot.bounds (hL := fun G => ?layers) (hZ := by apply Elim.realised <;> part_fact h) (hC := ?claims)
  --> ⊢ Num.Geo.facts
  any_goals part_fact h
  --> F0✝ : Num.Geo.facts;  F1✝ : Enum.Num.facts;  F2✝ : MC.Num.facts;  F3✝ : Boot.Num.facts
  --> F4✝ : Boot.In.facts
  --> ⊢ ∀ i < claimCount, ∑ t ∈ Finset.range 6, claimC i t * effLog (claimGeo i t) ≤ claimBound i
  case claims =>
    apply Eng.claims (H := by apply Tre.norms; facts_from h); /-> ⊢ Enum.Num.facts -/ facts_from h
  --> F0✝ : Num.Geo.facts;  F1✝ : Enum.Num.facts;  F2✝ : MC.Num.facts;  F3✝ : Boot.Num.facts
  --> F4✝ : Boot.In.facts;  G : Given
  --> ⊢ (∀ i < resCount, ∑ t ∈ Finset.range 6, resC i t * effLog (resGeo i t) ≤ resBound i) ∧ Spectra
  have S (e) (he : e < fokCount) (k) (hk : k < 4) : Lay.Spec e (4 * e + k) := by
    have : layE (4 * e + k) = e := by unfold layE; /-> ⊢ (4 * e + k) / 4 = e -/ omega
    apply Lay.Arr.spec; /-> ⊢ Lay.Arr e (4 * e + k) -/ facts_from h
  have A (e) (he : e < fokCount) : Op.All e := by
    have := S e he
    --> this : ∀ k < 4, Lay.Spec e (4 * e + k)
    have C : Lay.Ctx e := by facts_from h
    have (s) (l : s < 4) := Solo.sums (by part_fact h) (by part_fact h) he (C.I.1 e he).1 l ((C.I.1 e he).2.2.2 s l).1
    --> this : ∀ s < 4, Solo.Sums e s
    have := Blk.norms C (by part_fact h)
    --> this : Op.Norms e (Fock.op (Lay.K e))
    have (t) (_ : t < 2) : Lay.Cut e t := by facts_from h
    have := Blk.imgs C (by part_fact h) (by part_fact h) (Op.vecs (this 1 one_lt_two) (by part_fact h))
    --> this : Op.Imgs e
    facts_from h
  refine ⟨Op.lin A (by part_fact h), ?_⟩
  --> ⊢ Spectra
  apply Tr.spectra (R := fun e he => (A e he).toHyp) (M := fun e he _ => Op.moments ⟨S e he 3 (by decide), (A e he).gam⟩ (A e he).toBase (by part_fact h))
  --> ⊢ Fock.Model.facts
  facts_from h

end Cb.Final
end

section -- Final.Lower
end

section -- Final.Upper
theorem main : Facts → Upper (0.668028877930782850) :=
  fun h => (Cb.Final.bounds h).2.trans (Final.Num.of_Facts h).1.2
end
```
